# Cost of the random three-index assignment problem with capped costs: bounds proved in Lean

## Problem

There are n workers, n jobs and n machines. Each triple of a worker, a job and a machine costs min(n²U, 20), where the U are independent and uniform on [0,1]. An assignment is a set of n triples that uses each worker, each job and each machine once (the axial assignment problem). The number is the limit superior, as n goes to infinity, of the expected least cost of an assignment, divided by n.

## Result

The exact value is between 2.913266048599671727248 and 2.913266048599671910749. The gap is 6.3e-17 of its size.

## The claim in Lean 4

```lean
import Mathlib

namespace Problem

noncomputable section

abbrev Draws (n : ℕ) := Fin n × Fin n × Fin n → unitInterval

def least {n : ℕ} (U : Draws n) : ℝ :=
  ⨅ job : Equiv.Perm (Fin n), ⨅ machine : Equiv.Perm (Fin n),
    ∑ i, min ((n : ℝ) ^ 2 * (U (i, job i, machine i) : ℝ)) 20

def meanLeast (n : ℕ) : ℝ := ∫ U : Draws n, least U

end

end Problem

noncomputable def value : ℝ :=
  Filter.limsup (fun n : ℕ => Problem.meanLeast n / (n : ℝ)) Filter.atTop

def Lower (b : ℝ) : Prop := b ≤ value

def Upper (b : ℝ) : Prop := value ≤ b
```

## Numerical facts

The proof assumes some finite numerical facts, as the proposition `Facts`, with their definitions in the namespace `Numerics`. They were checked in ball arithmetic by a generated program, which isn't shown.

## Proof

These are the proof's source modules, each compiled separately. Generated modules, and some other modules and declarations, are left out, often including the final theorem. Some of these lemmas weren't needed in the end, and some belong to baselines or tests with numerical facts of their own. Only the facts behind the result above were checked. Comments that start with `-->` or `/->` are Lean's own output: what is new in the first goal and its hypotheses before the next tactic, apart from very long entries. In them, … is a subterm that hasn't changed since that goal or hypothesis was last shown.

```lean
section -- A.Fin
/-! The statement of A1 + A2: a finite planted scheme bounds `value`. It is proved in `A.FinMain` (`goalFin`). -/

noncomputable section

namespace AP.Ax

/-- What a vertex sees of an edge: its weight and the messages from the other two ends. -/
abbrev In (M : ℕ) (X : Type) := Fin M × X × X

def PS {Y : Type} [Fintype Y] (F : Multiset Y → ℝ) : ℝ :=
  ∑' d : ℕ, Real.exp (-20) / d.factorial * ∑ y : Fin d → Y, F (∑ i, {y i})

structure Scheme (M : ℕ) (C X : Type) where
  pc : C → ℝ
  K : C → C → C → ℝ
  p : X → ℝ
  cls : X → C
  u : X → ℕ
  hint : X → Fin (M + 1)
  f : C → Multiset (In M X) → X
  σ : C → Multiset (In M X) → ℝ

namespace Scheme
variable {M : ℕ} {C X : Type} [Fintype C] [Fintype X] [DecidableEq X] (s : Scheme M C X)

def μ (c : C) (y : In M X) : ℝ := 20 / M * s.K (s.cls y.2.1) (s.cls y.2.2) c * s.p y.2.1 * s.p y.2.2

def ref (c : C) (m : Multiset (In M X)) : ℝ := (m.map (s.μ c)).prod

def q (y : In M X) (x : X) : ℝ := s.pc (s.cls x) * PS fun m ↦ if s.f (s.cls x) m = x then s.σ (s.cls x) (y ::ₘ m) else 0

def starKL : ℝ := ∑ c, s.pc c * PS fun m ↦ s.σ c m * Real.log (s.σ c m / s.ref c m)

def edgeKL (g : In M X → X → ℝ) : ℝ := ∑ y, ∑ x, (s.q y x * g y x - s.μ (s.cls x) y * s.p x * Real.exp (g y x)) + 20

def weight : ℝ := ∑ y, ∑ x, s.q y x * if s.u y.2.1 + s.u y.2.2 + s.u x < y.1 then 20 * (y.1 : ℝ) / M else 0

def hints : ℝ := ∑ y, ∑ x, s.q y x * if s.hint x = 0 then 0 else 1

structure Valid : Prop where
  pc_nonneg : ∀ c, 0 ≤ s.pc c
  pc_sum : ∑ c, s.pc c = 1
  K_nonneg : ∀ a b c, 0 ≤ s.K a b c
  K_diag : ∀ c, 0 < s.K c c c
  K_rot : ∀ a b c, s.K a b c = s.K b c a
  K_sum : ∀ c, ∑ a, ∑ b, s.pc a * s.pc b * s.K a b c = 1
  p_nonneg : ∀ x, 0 ≤ s.p x
  cls_f : ∀ c m, s.cls (s.f c m) = c
  u_f : ∀ c m, ∀ y ∈ m, y.1.val ≤ s.u y.2.1 + s.u y.2.2 + s.u (s.f c m)
  σ_nonneg : ∀ c m, 0 ≤ s.σ c m
  σ_le : ∀ c m, s.σ c m ≤ 250000 * s.ref c m
  σ_sum : ∀ c, PS (s.σ c) = 1
  q_sum : ∑ y, ∑ x, s.q y x ≤ 10 ^ 20
  q_rot : ∀ w x₁ x₂ x₃, s.q (w, x₁, x₂) x₃ = s.q (w, x₂, x₃) x₁
  decode : ∀ R : X → X → Prop, (∀ x x', R x x' → s.hint x = s.hint x' ∧ (x = x' ∨ ∃ c m m', x = s.f c m ∧ x' = s.f c m' ∧
    Multiset.Rel (fun y y' ↦ y.1 = y'.1 ∧ R y.2.1 y'.2.1 ∧ R y.2.2 y'.2.2) m m')) → ∀ x x', R x x' → x = x'

end Scheme

def GoalFin : Prop := ∀ δ > 0, ∃ ε > 0, ∀ M > 0, ∃ η > 0, ∀ (C X : Type) [Fintype C] [Fintype X] [DecidableEq X] (s : Scheme M C X) g,
  s.Valid → s.hints ≤ η → 3 * s.starKL - 2 * s.edgeKL g ≤ ε → value ≤ 20 - s.weight + δ

end AP.Ax
end
end

section -- A.Arr
/-! Arrangements of a multiset, and the method of types. -/

open Finset Filter Topology Real Nat

noncomputable section

namespace AP.A2x

variable {A L ι : Type} {m : ℕ}

def ms [Fintype ι] (a : ι → A) : Multiset A := univ.val.map a

theorem ms_eq [Fintype ι] (a : ι → A) : ms a = ∑ i, {a i} := (Multiset.bind_singleton _ a).symm
theorem map_ms [Fintype ι] (a : ι → A) (g : A → L) : (ms a).map g = ms fun i ↦ g (a i) := Multiset.map_map ..
theorem card_ms (a : Fin m → A) : (ms a).card = m := by simp [ms]
theorem mem_ms [Fintype ι] (a : ι → A) (i : ι) : a i ∈ ms a := Multiset.mem_map_of_mem _ (mem_univ i)
theorem ms_succ (a : Fin (m + 1) → A) : ms a = a 0 ::ₘ ms fun i ↦ a (Fin.succ i) := by simp [ms_eq, Fin.sum_univ_succ]
theorem sum_ms [Fintype ι] (a : ι → A) (g : A → ℝ) : ((ms a).map g).sum = ∑ i, g (a i) := by rw [map_ms]; /-> ⊢ (ms fun i => g (a i)).sum = ∑ i, g (a i) -/ rfl
theorem prod_ms [Fintype ι] [CommMonoid L] (a : ι → A) (g : A → L) : ((ms a).map g).prod = ∏ i, g (a i) := by rw [map_ms]; /-> ⊢ (ms fun i => g (a i)).prod = ∏ i, g (a i) -/ rfl

variable [DecidableEq A] [DecidableEq L]

def mfac (D : Multiset A) : ℝ := ∏ a ∈ D.toFinset, ((D.count a)! : ℝ)

theorem mfac_pos (D : Multiset A) : 0 < mfac D := prod_pos fun _ _ ↦ by positivity

theorem mfac_eq {D : Multiset A} (U : Finset A) (h : D.toFinset ⊆ U) : mfac D = ∏ a ∈ U, ((D.count a)! : ℝ) :=
  prod_subset h (by simp +contextual)

theorem mfac_univ [Fintype A] (D : Multiset A) : mfac D = ∏ a, ((D.count a)! : ℝ) := mfac_eq _ (subset_univ _)

theorem mfac_cons (a : A) (D : Multiset A) : mfac (a ::ₘ D) = (a ::ₘ D).count a * mfac D := by
  have h : a ∈ (a ::ₘ D).toFinset := by simp
  rw [mfac, mfac_eq (a ::ₘ D).toFinset (by simp), ← mul_prod_erase _ _ h, ← mul_prod_erase _ _ h, ← mul_assoc]
  --> ⊢ ↑(Multiset.count a (a ::ₘ D))! * ∏ x ∈ (a ::ₘ D).toFinset.erase a, ↑(Multiset.count x (a ::ₘ D))! = ↑(Multiset.count a (a ::ₘ D)) * ↑(Multiset.count a D)! * ∏ x ∈ (a ::ₘ D).toFinset.erase a, ↑(Multiset.count x D)!
  congr 1
  --> ⊢ ↑(Multiset.count a (a ::ₘ D))! = ↑(Multiset.count a (a ::ₘ D)) * ↑(Multiset.count a D)!
  · simp [factorial_succ]
  --> ⊢ ∏ x ∈ (a ::ₘ D).toFinset.erase a, ↑(Multiset.count x (a ::ₘ D))! = ∏ x ∈ (a ::ₘ D).toFinset.erase a, ↑(Multiset.count x D)!
  · exact prod_congr rfl (by simp +contextual)

theorem mfac_map {g : A → L} (h : g.Injective) (D : Multiset A) : mfac (D.map g) = mfac D := by
  simp [mfac, Multiset.toFinset_map, prod_image h.injOn, Multiset.count_map_eq_count' _ _ h]

def arr (m : ℕ) (D : Multiset A) : Finset (Fin m → A) := {a ∈ Fintype.piFinset fun _ ↦ D.toFinset | ms a = D}

@[simp] theorem mem_arr {D : Multiset A} {a : Fin m → A} : a ∈ arr m D ↔ ms a = D := by
  simp only [arr, mem_filter, and_iff_right_iff_imp]
  --> ⊢ ms a = D → a ∈ Fintype.piFinset fun x => D.toFinset
  rintro rfl
  --> ⊢ a ∈ Fintype.piFinset fun x => (ms a).toFinset
  simp [mem_ms]

theorem card_lifts (g : A → L) (l : Fin m → L) (D : Multiset A) (h : D.map g = ms l) :
    #{a ∈ arr m D | ∀ i, g (a i) = l i} * mfac D = mfac (ms l) := by
  induction m generalizing D with
  | zero =>
    --> l : Fin 0 → L  ⊢ ↑(#({a ∈ arr 0 D | ∀ (i : Fin 0), g (a i) = l i})) * mfac D = mfac (ms l)
    obtain rfl : D = 0 := by simpa [ms] using h
    --> ⊢ ↑(#({a ∈ arr 0 0 | ∀ (i : Fin 0), g (a i) = l i})) * mfac 0 = mfac (ms l)
    simp [arr, ms, mfac]
  | succ m ih =>
    --> ih : ∀ (l : Fin m → L) (D : Multiset A), Multiset.map g D = ms l → ↑(#({a ∈ arr m D | ∀ (i : Fin m), g (a i) = l i})) * mfac D = mfac (ms l)
    --> l : Fin (m + 1) → L
    --> ⊢ ↑(#({a ∈ arr (m + 1) D | ∀ (i : Fin (m + 1)), g (a i) = l i})) * mfac D = mfac (ms l)
    have h1 : (ms l).count (l 0) = ∑ x ∈ D.toFinset with g x = l 0, D.count x := by
      rw [← h, Multiset.count_map, ← Multiset.toFinset_sum_count_eq]
      --> ⊢ ∑ a ∈ (Multiset.filter (fun a => l 0 = g a) D).toFinset, Multiset.count a (Multiset.filter (fun a => l 0 = g a) D) = …
      exact sum_congr (by simp [eq_comm]) (by simp +contextual)
    rw [ms_succ, mfac_cons, ← ms_succ, h1, card_eq_sum_card_fiberwise (f := (· 0)) (t := {x ∈ D.toFinset | g x = l 0})]
    --> ⊢ ↑(∑ b ∈ D.toFinset with g b = l 0, #({a ∈ {a ∈ arr (m + 1) D | ∀ (i : Fin (m + 1)), g (a i) = l i} | a 0 = b})) * mfac D = ↑(∑ x ∈ D.toFinset with g x = l 0, Multiset.count x D) * mfac (ms fun i => l i.succ)
    · simp only [cast_sum, sum_mul]
      --> ⊢ ∑ i ∈ D.toFinset with g i = l 0, ↑(#({a ∈ … | a 0 = i})) * mfac D = ∑ i ∈ D.toFinset with g i = l 0, ↑(Multiset.count i D) * mfac (ms fun i => l i.succ)
      refine sum_congr rfl fun x hx ↦ ?_
      --> x : A;  hx : x ∈ {x ∈ D.toFinset | g x = l 0}
      --> ⊢ ↑(#({a ∈ … | a 0 = x})) * mfac D = ↑(Multiset.count x D) * mfac (ms fun i => l i.succ)
      rw [mem_filter, Multiset.mem_toFinset] at hx
      --> hx : x ∈ D ∧ g x = l 0
      obtain ⟨D, rfl⟩ := Multiset.exists_cons_of_mem hx.1
      --> h : Multiset.map g (x ::ₘ D) = ms l
      --> h1 : Multiset.count (l 0) (ms l) = ∑ x_1 ∈ (x ::ₘ D).toFinset with g x_1 = l 0, Multiset.count x_1 (x ::ₘ D)
      --> hx : x ∈ x ::ₘ D ∧ g x = l 0
      --> ⊢ ↑(#({a ∈ {a ∈ arr (m + 1) (x ::ₘ D) | ∀ (i : Fin (m + 1)), g (a i) = l i} | a 0 = x})) * mfac (x ::ₘ D) = ↑(Multiset.count x (x ::ₘ D)) * mfac (ms fun i => l i.succ)
      rw [← ih _ D (by simpa [ms_succ, hx.2] using h), mfac_cons, mul_left_comm]
      --> ⊢ ↑(Multiset.count x (x ::ₘ D)) * (… * mfac D) = ↑(Multiset.count x (x ::ₘ D)) * (↑(#({a ∈ arr m D | ∀ (i : Fin m), g (a i) = l i.succ})) * mfac D)
      congr 3
      --> ⊢ #({a ∈ {a ∈ arr (m + 1) (x ::ₘ D) | ∀ (i : Fin (m + 1)), g (a i) = l i} | a 0 = x}) = #({a ∈ arr m D | ∀ (i : Fin m), g (a i) = l i.succ})
      refine card_nbij' Fin.tail (fun a ↦ Fin.cons x a) ?_ ?_ ?_ (fun _ _ ↦ by simp)
      --> ⊢ Set.MapsTo Fin.tail ↑… ↑…
      · simp +contextual [Set.MapsTo, ms_succ, Fin.tail_def]
        --> ⊢ ∀ ⦃x_1 : Fin (m + 1) → A⦄, (x_1 0 ::ₘ ms fun i => x_1 i.succ) = x ::ₘ D → (∀ (i : Fin (m + 1)), g (x_1 i) = l i) → x_1 0 = x → (ms fun k => x_1 k.succ) = D
        rintro a h - rfl
        --> a : Fin (m + 1) → A;  h✝ : Multiset.map g (a 0 ::ₘ D) = ms l
        --> h1 : Multiset.count (l 0) (ms l) = ∑ x ∈ (a 0 ::ₘ D).toFinset with g x = l 0, Multiset.count x (a 0 ::ₘ D)
        --> hx : a 0 ∈ a 0 ::ₘ D ∧ g (a 0) = l 0;  h : (a 0 ::ₘ ms fun i => a i.succ) = a 0 ::ₘ D
        --> ⊢ (ms fun k => a k.succ) = D
        simpa using h
      --> ⊢ Set.MapsTo (fun a => Fin.cons x a) ↑… ↑({a ∈ {a ∈ arr (m + 1) (x ::ₘ D) | ∀ (i : Fin (m + 1)), g (a i) = l i} | a 0 = x})
      · simp +contextual [Set.MapsTo, ms_succ, Fin.forall_fin_succ, hx.2]
      --> ⊢ Set.LeftInvOn (fun a => Fin.cons x a) Fin.tail ↑…
      · intro a ha
        --> a : Fin (m + 1) → A
        --> ha : a ∈ ↑({a ∈ {a ∈ arr (m + 1) (x ::ₘ D) | ∀ (i : Fin (m + 1)), g (a i) = l i} | a 0 = x})
        --> ⊢ (fun a => Fin.cons x a) (Fin.tail a) = a
        simp [← (mem_filter.1 ha).2]
    --> ⊢ Set.MapsTo (fun x => x 0) ↑… ↑({x ∈ D.toFinset | g x = l 0})
    · simp +contextual [Set.MapsTo]
      --> ⊢ ∀ ⦃x : Fin (m + 1) → A⦄, ms x = D → (∀ (i : Fin (m + 1)), g (x i) = l i) → x 0 ∈ D
      rintro a rfl -
      --> a : Fin (m + 1) → A;  h : Multiset.map g (ms a) = ms l
      --> h1 : Multiset.count (l 0) (ms l) = ∑ x ∈ (ms a).toFinset with g x = l 0, Multiset.count x (ms a)
      --> ⊢ a 0 ∈ ms a
      exact mem_ms a 0

theorem card_arr {D : Multiset A} (h : D.card = m) : #(arr m D) = m ! / mfac D := by
  have e : (ms fun _ : Fin m ↦ ()) = .replicate m () := by rw [ms, Multiset.map_const']; /-> ⊢ Multiset.replicate univ.val.card () = Multiset.replicate m () -/ simp
  --> e : (ms fun x => ()) = Multiset.replicate m ()
  simpa [eq_div_iff (mfac_pos D).ne', e, mfac_univ] using card_lifts (fun _ ↦ ()) (fun _ : Fin m ↦ ()) D (by simp [e, h])

theorem hasSum_PS [Fintype A] {F : Multiset A → ℝ} (μ : A → ℝ) (B : ℝ) (h : ∀ D, |F D| ≤ B * (D.map μ).prod) :
    HasSum (fun D ↦ exp (-20) / mfac D * F D) (Ax.PS F) := by
  let w (p : ℕ × Multiset A) : ℝ := exp (-20) / p.1 ! * #(arr p.1 p.2)
  have w0 p : 0 ≤ w p := by positivity
  have h1 (F : Multiset A → ℝ) d : HasSum (fun D ↦ w (d, D) * F D) (exp (-20) / d ! * ∑ y : Fin d → A, F (ms y)) := by
    refine ((hasSum_sum fun y _ ↦ hasSum_ite_eq (ms y) (F (ms y))).mul_left _).congr_fun fun D ↦ ?_
    --> D : Multiset A  ⊢ w (d, D) * F D = rexp (-20) / ↑d ! * ∑ i, if D = ms i then F (ms i) else 0
    rw [← sum_filter, sum_congr (s₂ := arr d D) (g := fun _ ↦ F D) (by ext; simp [eq_comm]) (by simp +contextual)]
    --> ⊢ w (d, D) * F D = rexp (-20) / ↑d ! * ∑ x ∈ arr d D, F D
    simp [w, mul_assoc]
  obtain ⟨a, ha⟩ : Summable fun p ↦ w p * F p.2 := by
    refine .of_norm_bounded (g := fun p ↦ w p * (B * (p.2.map μ).prod)) ?_ fun p ↦ ?_
    --> ⊢ Summable fun p => w p * (B * (Multiset.map μ p.2).prod)
    · refine (summable_prod_of_nonneg fun p ↦ mul_nonneg (w0 p) ((abs_nonneg _).trans (h _))).2 ⟨fun d ↦ (h1 _ d).summable, ?_⟩
      --> ⊢ Summable fun x => ∑' (y : Multiset A), w (x, y) * (B * (Multiset.map μ (x, y).2).prod)
      refine ((summable_pow_div_factorial (∑ a, μ a)).mul_left (exp (-20) * B)).congr fun d ↦ ?_
      --> d : ℕ
      --> ⊢ rexp (-20) * B * ((∑ a, μ a) ^ d / ↑d !) = ∑' (y : Multiset A), w (d, y) * (B * (Multiset.map μ (d, y).2).prod)
      simp only [(h1 _ d).tsum_eq, prod_ms, ← mul_sum, Fintype.sum_pow]
      --> ⊢ rexp (-20) * B * ((∑ p, ∏ i, μ (p i)) / ↑d !) = rexp (-20) / ↑d ! * (B * ∑ i, ∏ i_1, μ (i i_1))
      ring
    --> p : ℕ × Multiset A  ⊢ ‖w p * F p.2‖ ≤ w p * (B * (Multiset.map μ p.2).prod)
    · rw [norm_mul, norm_of_nonneg (w0 p)]
      --> ⊢ w p * ‖F p.2‖ ≤ w p * (B * (Multiset.map μ p.2).prod)
      exact mul_le_mul_of_nonneg_left (h _) (w0 p)
  obtain rfl := (ha.prod_fiberwise (h1 F)).tsum_eq
  --> ha : HasSum (fun p => w p * F p.2) (∑' (b : ℕ), rexp (-20) / ↑b ! * ∑ y, F (ms y))
  simp only [Ax.PS, ← ms_eq]
  --> ⊢ HasSum (fun D => rexp (-20) / mfac D * F D) (∑' (d : ℕ), rexp (-20) / ↑d ! * ∑ x, F (ms x))
  refine ((Equiv.prodComm _ _).hasSum_iff.2 ha).prod_fiberwise fun D ↦ (hasSum_ite_eq D.card _).congr_fun fun d ↦ ?_
  --> D : Multiset A;  d : ℕ
  --> ⊢ ((fun p => w p * F p.2) ∘ ⇑(Equiv.prodComm (Multiset A) ℕ)) (D, d) = if d = D.card then rexp (-20) / mfac D * F D else 0
  split_ifs with e
  --> e : d = D.card
  --> ⊢ ((fun p => w p * F p.2) ∘ ⇑(Equiv.prodComm (Multiset A) ℕ)) (D, d) = rexp (-20) / mfac D * F D
  · simp [w, card_arr e.symm, div_mul_div_cancel₀, factorial_ne_zero]
  --> e : ¬d = D.card  ⊢ ((fun p => w p * F p.2) ∘ ⇑(Equiv.prodComm (Multiset A) ℕ)) (D, d) = 0
  · simp [w, show arr d D = ∅ from eq_empty_of_forall_notMem fun a h ↦ e (by rw [← mem_arr.1 h, card_ms])]

theorem le_log_fac (j : ℕ) {z : ℝ} (h : 0 < z) : j * Real.log z - z ≤ Real.log j ! := by
  have := log_le_log (by positivity) (pow_div_factorial_le_exp z h.le j)
  --> this : Real.log (z ^ j / ↑j !) ≤ Real.log (rexp z)
  rw [Real.log_div (by positivity) (by positivity), log_exp, Real.log_pow] at this
  --> this : ↑j * Real.log z - Real.log ↑j ! ≤ z
  linarith

theorem log_fac_le (j : ℕ) : Real.log j ! ≤ (j + 1) * Real.log (j + 1) - j := by
  induction j with
  --> ⊢ Real.log ↑0! ≤ (↑0 + 1) * Real.log (↑0 + 1) - ↑0
  | zero => simp
  | succ j ih =>
    --> ih : Real.log ↑j ! ≤ (↑j + 1) * Real.log (↑j + 1) - ↑j
    --> ⊢ Real.log ↑(j + 1)! ≤ (↑(j + 1) + 1) * Real.log (↑(j + 1) + 1) - ↑(j + 1)
    have := log_le_sub_one_of_pos (x := (j + 1) / (j + 1 + 1)) (by positivity)
    --> this : Real.log ((↑j + 1) / (↑j + 1 + 1)) ≤ (↑j + 1) / (↑j + 1 + 1) - 1
    rw [Real.log_div (by positivity) (by positivity), le_sub_iff_add_le, le_div_iff₀ (by positivity)] at this
    --> this : (Real.log (↑j + 1) - Real.log (↑j + 1 + 1) + 1) * (↑j + 1 + 1) ≤ ↑j + 1
    push_cast [factorial_succ]
    --> ⊢ Real.log ((↑j + 1) * ↑j !) ≤ (↑j + 1 + 1) * Real.log (↑j + 1 + 1) - (↑j + 1)
    rw [log_mul (by positivity) (by positivity)]
    --> ⊢ Real.log (↑j + 1) + Real.log ↑j ! ≤ (↑j + 1 + 1) * Real.log (↑j + 1 + 1) - (↑j + 1)
    linarith

/-- `f n = n x + o(n)`. -/
def Rate (f : ℕ → ℝ) (x : ℝ) : Prop := Tendsto (fun n ↦ f n / n) atTop (𝓝 x)

section
variable {f g : ℕ → ℝ} {x y : ℝ}
theorem Rate.add (h : Rate f x) (k : Rate g y) : Rate (fun n ↦ f n + g n) (x + y) := (Tendsto.add h k).congr fun _ ↦ by ring
theorem Rate.sub (h : Rate f x) (k : Rate g y) : Rate (fun n ↦ f n - g n) (x - y) := (Tendsto.sub h k).congr fun _ ↦ by ring
theorem Rate.mul (h : Rate f x) (c : ℝ) : Rate (fun n ↦ f n * c) (x * c) := (Tendsto.mul_const c h).congr fun _ ↦ by ring
theorem Rate.min (h : Rate f x) (k : Rate g x) : Rate (fun n ↦ min (f n) (g n)) x := by
  simpa [Rate, min_div_div_right] using Tendsto.min h k
theorem Rate.congr (h : Rate f x) (k : ∀ n > 0, f n = g n) (e : x = y) : Rate g y :=
  e ▸ Tendsto.congr' ((eventually_gt_atTop 0).mono fun n h ↦ by simp only [k n h]) h
theorem Rate.sum [Fintype ι] {f : ι → ℕ → ℝ} {x : ι → ℝ} (h : ∀ i, Rate (f i) (x i)) : Rate (fun n ↦ ∑ i, f i n) (∑ i, x i) :=
  (tendsto_finsetSum _ fun i _ ↦ h i).congr fun _ ↦ (sum_div ..).symm
theorem rate_id : Rate (fun n ↦ n) 1 :=
  tendsto_nhds_of_eventually_eq ((eventually_ne_atTop 0).mono (by simp))
end

theorem Rate.fac {j : ℕ → ℕ} {x : ℝ} (h : Rate (fun n ↦ j n) x) :
    Rate (fun n ↦ Real.log (j n)! - j n * Real.log n) (x * Real.log x - x) := by
  have c := continuous_mul_log.tendsto x
  --> c : Tendsto (fun x => x * Real.log x) (𝓝 x) (𝓝 (x * Real.log x))
  have h1 : Rate (fun n ↦ j n + 1) x := by simpa using h.add tendsto_one_div_atTop_nhds_zero_nat
  have h2 := ((c.comp h1).sub h).add (isLittleO_log_id_atTop.tendsto_div_nhds_zero.comp tendsto_natCast_atTop_atTop)
  --> h2 : Tendsto (fun x => ((fun x => x * Real.log x) ∘ fun n => (fun n => ↑(j n) + 1) n / ↑n) x - (fun n => ↑(j n)) x / ↑x + ((fun x => Real.log x / id x) ∘ Nat.cast) x) atTop (𝓝 (x * Real.log x - x + 0))
  rw [add_zero] at h2
  --> h2 : Tendsto … atTop (𝓝 (x * Real.log x - x))
  refine tendsto_of_tendsto_of_tendsto_of_le_of_le' ((c.comp h).sub h) h2 ?_ ?_ <;>
    filter_upwards [eventually_gt_atTop 0] with n hn <;> dsimp
  --> n : ℕ;  hn : 0 < n
  --> ⊢ ↑(j n) / ↑n * Real.log (↑(j n) / ↑n) - ↑(j n) / ↑n ≤ (Real.log ↑(j n)! - ↑(j n) * Real.log ↑n) / ↑n
  · obtain e | e := (j n).eq_zero_or_pos
    --> e : j n = 0
    · simp [e]
    --> e : j n > 0
    grw [← le_log_fac (j n) (cast_pos.2 e), Real.log_div (by positivity) (by positivity)]
    --> ⊢ ↑(j n) / ↑n * (Real.log ↑(j n) - Real.log ↑n) - ↑(j n) / ↑n ≤ (↑(j n) * Real.log ↑(j n) - ↑(j n) - ↑(j n) * Real.log ↑n) / ↑n
    exact le_of_eq (by ring)
  --> n : ℕ;  hn : 0 < n
  --> ⊢ (Real.log ↑(j n)! - ↑(j n) * Real.log ↑n) / ↑n ≤ (↑(j n) + 1) / ↑n * Real.log ((↑(j n) + 1) / ↑n) - ↑(j n) / ↑n + Real.log ↑n / ↑n
  · grw [log_fac_le, Real.log_div (by positivity) (by positivity)]
    --> ⊢ ((↑(j n) + 1) * Real.log (↑(j n) + 1) - ↑(j n) - ↑(j n) * Real.log ↑n) / ↑n ≤ (↑(j n) + 1) / ↑n * (Real.log (↑(j n) + 1) - Real.log ↑n) - ↑(j n) / ↑n + Real.log ↑n / ↑n
    exact le_of_eq (by ring)

def Lim (k : ℕ → Multiset A) (q : A → ℝ) : Prop := ∀ a, Rate (fun n ↦ (k n).count a) (q a)

theorem hasSum_count (D : Multiset A) (g : A → ℝ) : HasSum (fun a ↦ D.count a * g a) (D.map g).sum := by
  simp only [sum_multiset_map_count, nsmul_eq_mul]
  --> ⊢ HasSum (fun a => ↑(Multiset.count a D) * g a) (∑ x ∈ D.toFinset, ↑(Multiset.count x D) * g x)
  exact hasSum_sum_of_ne_finset_zero (by simp +contextual)

theorem hasSum_mfac (D : Multiset A) : HasSum (fun a ↦ Real.log (D.count a)!) (Real.log (mfac D)) := by
  rw [mfac, log_prod fun _ _ ↦ by positivity]
  --> ⊢ HasSum (fun a => Real.log ↑(Multiset.count a D)!) (∑ i ∈ D.toFinset, Real.log ↑(Multiset.count i D)!)
  exact hasSum_sum_of_ne_finset_zero (by simp +contextual)

variable {k : ℕ → Multiset A} {q : A → ℝ}

theorem Lim.sum [Fintype A] (h : Lim k q) (g : A → ℝ) : Rate (fun n ↦ ((k n).map g).sum) (∑ a, q a * g a) :=
  (Rate.sum fun a ↦ (h a).mul (g a)).congr (fun _ _ ↦ (hasSum_fintype _).unique (hasSum_count _ _)) rfl

theorem Lim.fac [Fintype A] (h : Lim k q) :
    Rate (fun n ↦ Real.log (mfac (k n)) - (k n).card * Real.log n) (∑ a, (q a * Real.log (q a) - q a)) := by
  refine (Rate.sum fun a ↦ (h a).fac).congr (fun n _ ↦ (hasSum_fintype _).unique ((hasSum_mfac _).sub ?_)) rfl
  --> n : ℕ;  x✝ : n > 0
  --> ⊢ HasSum (fun i => ↑(Multiset.count i (k n)) * Real.log ↑n) (↑(k n).card * Real.log ↑n)
  simpa using hasSum_count (k n) fun _ ↦ Real.log n

theorem Lim.hasSum (h : Lim k q) {B x : ℝ} (hB : ∀ n a, (k n).count a ≤ B * q a * n) {g : A → ℝ}
    (hg : HasSum (fun a ↦ q a * g a) x) : Rate (fun n ↦ ((k n).map g).sum) x := by
  simp only [Rate, ← hg.tsum_eq, ← (hasSum_count _ g).tsum_eq, ← tsum_div_const]
  --> ⊢ Tendsto (fun n => ∑' (x : A), ↑(Multiset.count x (k n)) * g x / ↑n) atTop (𝓝 (∑' (b : A), q b * g b))
  refine tendsto_tsum_of_dominated_convergence (hg.summable.mul_left B).abs (fun a ↦ (h a).mul _) (.of_forall fun n a ↦ ?_)
  --> n : ℕ;  a : A  ⊢ ‖↑(Multiset.count a (k n)) * g a / ↑n‖ ≤ |B * (q a * g a)|
  rw [mul_div_right_comm, ← mul_assoc, norm_mul, abs_mul, norm_of_nonneg (by positivity)]
  --> ⊢ ↑(Multiset.count a (k n)) / ↑n * ‖g a‖ ≤ |B * q a| * |g a|
  exact mul_le_mul_of_nonneg_right (div_le_of_le_mul₀ n.cast_nonneg (abs_nonneg _) (by grw [hB, ← le_abs_self])) (abs_nonneg _)

theorem Lim.multinomial (h : Lim k q) {B : ℝ} (hB : ∀ n a, (k n).count a ≤ B * q a * n) (h0 : ∀ a, 0 ≤ q a) (h1 : HasSum q 1) :
    Rate (fun n ↦ Real.log (mfac (k n)) - (k n).card * Real.log n - ((k n).map fun a ↦ Real.log (q a)).sum) (-1) := by
  refine Rate.congr (f := fun n ↦ ∑' a, (Real.log ((k n).count a)! - (k n).count a * Real.log n - (k n).count a * Real.log (q a)))
    ?_ (fun n _ ↦ by rw [(((hasSum_mfac _).sub (hasSum_count _ _)).sub (hasSum_count _ _)).tsum_eq]; simp) h1.neg.tsum_eq
  --> ⊢ Rate (fun n => ∑' (a : A), (Real.log ↑(Multiset.count a (k n))! - ↑(Multiset.count a (k n)) * Real.log ↑n - ↑(Multiset.count a (k n)) * Real.log (q a))) (∑' (b : A), -q b)
  simp only [Rate, ← tsum_div_const]
  --> ⊢ Tendsto (fun n => ∑' (x : A), (Real.log ↑(Multiset.count x (k n))! - ↑(Multiset.count x (k n)) * Real.log ↑n - ↑(Multiset.count x (k n)) * Real.log (q x)) / ↑n) atTop (𝓝 (∑' (b : A), -q b))
  refine tendsto_tsum_of_dominated_convergence (h1.summable.mul_left (1 + B ^ 2))
    (fun a ↦ ((h a).fac.sub ((h a).mul _)).congr (fun _ _ ↦ rfl) (by ring)) ((eventually_gt_atTop 0).mono fun n hn a ↦ ?_)
  --> n : ℕ;  hn : 0 < n;  a : A
  --> ⊢ ‖(Real.log ↑(Multiset.count a (k n))! - ↑(Multiset.count a (k n)) * Real.log ↑n - ↑(Multiset.count a (k n)) * Real.log (q a)) / ↑n‖ ≤ (1 + B ^ 2) * q a
  specialize hB n a
  --> hB : ↑(Multiset.count a (k n)) ≤ B * q a * ↑n
  specialize h0 a
  --> h0 : 0 ≤ q a
  generalize (k n).count a = j at *
  --> j : ℕ;  hB : ↑j ≤ B * q a * ↑n
  --> ⊢ ‖(Real.log ↑j ! - ↑j * Real.log ↑n - ↑j * Real.log (q a)) / ↑n‖ ≤ (1 + B ^ 2) * q a
  obtain rfl | hj := j.eq_zero_or_pos
  --> hB : ↑0 ≤ B * q a * ↑n
  --> ⊢ ‖(Real.log ↑0! - ↑0 * Real.log ↑n - ↑0 * Real.log (q a)) / ↑n‖ ≤ (1 + B ^ 2) * q a
  · simp; /-> ⊢ 0 ≤ (1 + B ^ 2) * q a -/ positivity
  --> hj : j > 0
  have hq : 0 < q a := h0.lt_of_ne fun e ↦ by simp [← e, hj.ne'] at hB
  have a1 := le_log_fac j (z := q a * n) (by positivity)
  --> a1 : ↑j * Real.log (q a * ↑n) - q a * ↑n ≤ Real.log ↑j !
  have a2 : Real.log j ! ≤ j * Real.log j := Real.log_pow .. ▸ log_le_log (by positivity) (mod_cast j.factorial_le_pow)
  have a3 : j / (q a * n) ≤ B := by rwa [div_le_iff₀ (by positivity), ← mul_assoc]
  have a4 := mul_le_mul_of_nonneg_left ((Real.log_le_self (by positivity)).trans a3) j.cast_nonneg
  --> a4 : ↑j * Real.log (↑j / (q a * ↑n)) ≤ ↑j * B
  have a5 := mul_le_mul_of_nonneg_left hB (le_trans (by positivity) a3)
  --> a5 : B * ↑j ≤ B * (B * q a * ↑n)
  simp (disch := positivity) only [Real.log_div, log_mul] at a1 a4
  --> a1 : ↑j * (Real.log (q a) + Real.log ↑n) - q a * ↑n ≤ Real.log ↑j !
  --> a4 : ↑j * (Real.log ↑j - (Real.log (q a) + Real.log ↑n)) ≤ ↑j * B
  rw [norm_div, Real.norm_natCast, div_le_iff₀ (by positivity), norm_eq_abs, abs_le]
  --> ⊢ -((1 + B ^ 2) * q a * ↑n) ≤ Real.log ↑j ! - ↑j * Real.log ↑n - ↑j * Real.log (q a) ∧ Real.log ↑j ! - ↑j * Real.log ↑n - ↑j * Real.log (q a) ≤ (1 + B ^ 2) * q a * ↑n
  have : 0 ≤ q a * n := by positivity
  constructor <;> linarith [mul_nonneg (sq_nonneg B) this]

theorem exists_typical (h0 : ∀ a, 0 ≤ q a) (h1 : HasSum q 1) :
    ∃ (k : ℕ → Multiset A) (B : ℝ), Lim k q ∧ (∀ n a, (k n).count a ≤ B * q a * n) ∧ ∀ n, (k n).card = n := by
  have (n : ℕ) : ∃ D : Multiset A, ∀ a, D.count a = ⌊q a * n⌋₊ := by
    refine ⟨(Finsupp.ofSupportFinite (fun a ↦ ⌊q a * n⌋₊) ?_).toMultiset, Finsupp.count_toMultiset _⟩
    --> ⊢ (Function.support fun a => ⌊q a * ↑n⌋₊).Finite
    exact ((h1.mul_right (n : ℝ)).summable.tendsto_cofinite_zero.eventually_lt_const one_pos).mono fun _ ↦ floor_eq_zero.2
  choose k hk using this
  --> k : ℕ → Multiset A;  hk : ∀ (n : ℕ) (a : A), Multiset.count a (k n) = ⌊q a * ↑n⌋₊
  have l : Lim k q := fun a ↦ by simp only [hk]; /-> a : A  ⊢ Rate (fun n => ↑⌊q a * ↑n⌋₊) (q a) -/ exact (tendsto_nat_floor_mul_div_atTop (h0 a)).comp tendsto_natCast_atTop_atTop
  have b n a : (k n).count a ≤ q a * n := hk n a ▸ floor_le (mul_nonneg (h0 a) n.cast_nonneg)
  have c n : (k n).card ≤ n := by simpa using hasSum_le (by simpa using b n) (hasSum_count (k n) 1) (h1.mul_right (n : ℝ))
  have d := rate_id.sub (l.hasSum (B := 1) (g := 1) (x := 1) (by simpa) (by simpa))
  --> d : Rate (fun n => ↑n - (Multiset.map 1 (k n)).sum) (1 - 1)
  obtain ⟨z, hz⟩ : ∃ z, q z ≠ 0 := by
    by_contra! h
    --> h : ∀ (z : A), q z = 0  ⊢ False
    simpa [h] using h1.tsum_eq
  refine ⟨fun n ↦ k n + .replicate (n - (k n).card) z, 1 + (q z)⁻¹, fun a ↦ ?_, fun n a ↦ ?_, by simp [c]⟩ <;>
    simp only [Multiset.count_add, Multiset.count_replicate] <;> split_ifs with e
  --> a : A;  e : z = a  ⊢ Rate (fun n => ↑(Multiset.count a (k n) + (n - (k n).card))) (q a)
  · simpa [c] using (l a).add d
  --> a : A;  e : ¬z = a  ⊢ Rate (fun n => ↑(Multiset.count a (k n) + 0)) (q a)
  · exact l a
  --> n : ℕ;  a : A;  e : z = a  ⊢ ↑(Multiset.count a (k n) + (n - (k n).card)) ≤ (1 + (q z)⁻¹) * q a * ↑n
  · simp [← e, add_mul, hz]
    --> ⊢ ↑(Multiset.count z (k n)) + ↑(n - (k n).card) ≤ q z * ↑n + ↑n
    exact add_le_add (b n z) (by simp)
  --> n : ℕ;  a : A;  e : ¬z = a  ⊢ ↑(Multiset.count a (k n) + 0) ≤ (1 + (q z)⁻¹) * q a * ↑n
  · grw [add_zero, b, ← inv_nonneg.2 (h0 z)] <;> simp [h0]

end AP.A2x
end
end

section -- Core.Base
/-! Laws, and the predicates that `cont` proves. -/

open MeasureTheory Filter Topology

noncomputable section

namespace AP

/-- A compact metrizable space with its Borel σ-algebra. -/
class Cpt (X : Type*) [TopologicalSpace X] [MeasurableSpace X] : Prop
  extends BorelSpace X, CompactSpace X, SecondCountableTopology X, T2Space X

instance Cpt.prod {X Y : Type*} [TopologicalSpace X] [MeasurableSpace X] [Cpt X]
    [TopologicalSpace Y] [MeasurableSpace Y] [Cpt Y] : Cpt (X × Y) := {}

variable {X Y Z : Type*} [MeasurableSpace X] [MeasurableSpace Y]

/-- Every law and intensity is a finite measure, with the weak topology. -/
abbrev Law (X : Type*) [MeasurableSpace X] := FiniteMeasure X

abbrev IsProb (μ : Law X) : Prop := IsProbabilityMeasure (μ : Measure X)

/-- `∫ x ~ μ, f x` is Mathlib's `∫ x, f x ∂↑μ`, but infers the type of `x`. -/
macro "∫ " x:ident " ~ " μ:term ", " f:term:60 : term =>
  `(MeasureTheory.integral (G := ℝ) (FiniteMeasure.toMeasure $μ) fun $x ↦ $f)

open Lean PrettyPrinter Delaborator SubExpr in
@[app_delab MeasureTheory.integral] def delabLaw : Delab := whenPPOption getPPNotation do
  let e ← getExpr
  guard (e.getAppNumArgs == 7 && e.appArg!.isLambda && e.appFn!.appArg!.isAppOfArity ``FiniteMeasure.toMeasure 3)
  let μ ← withAppFn (withAppArg (withAppArg delab))
  withAppArg <| withBindingBodyUnusedName fun x ↦ do `(∫ $(⟨x⟩):ident ~ $μ, $(← delab))

/-- Total mass. -/
def tot (μ : Law X) : ℝ := ∫ x ~ μ, 1

theorem tot_eq (μ : Law X) : tot μ = (μ : Measure X).real Set.univ := by
  rw [tot, integral_const, smul_eq_mul, mul_one]
theorem tot_eq_mass (μ : Law X) : tot μ = μ.mass := tot_eq μ
theorem tot_nonneg (μ : Law X) : 0 ≤ tot μ := tot_eq μ ▸ measureReal_nonneg
theorem int_const (μ : Law X) (c : ℝ) : ∫ x ~ μ, c = tot μ * c := by rw [tot_eq, integral_const]; /-> ⊢ (↑μ).real Set.univ • c = (↑μ).real Set.univ * c -/ rfl
@[simp] theorem tot_prob (μ : Law X) [IsProb μ] : tot μ = 1 := by rw [tot_eq, probReal_univ]
theorem tot_pos (μ : Law X) [IsProb μ] : 0 < tot μ := tot_prob μ ▸ one_pos
theorem isProb_of_tot {μ : Law X} (h : tot μ = 1) : IsProb μ := isProbabilityMeasure_iff_real.2 (tot_eq μ ▸ h)

theorem abs_int_le_const {μ : Law X} {f : X → ℝ} {C : ℝ} (h : ∀ x, |f x| ≤ C) : |∫ x ~ μ, f x| ≤ tot μ * C := by
  rw [tot_eq, mul_comm]; /-> ⊢ |∫ x ~ μ, f x| ≤ C * (↑μ).real Set.univ -/ exact norm_integral_le_of_norm_le_const (f := f) (.of_forall h)

/-- Bounded and measurable. -/
@[fun_prop] structure BM (f : X → ℝ) : Prop where
  meas : Measurable f
  bdd : ∃ C, ∀ x, |f x| ≤ C

/-- Uniformly positive. -/
@[fun_prop] structure UP (f : Z → ℝ) : Prop where
  out : ∃ c > 0, ∀ x, c ≤ f x

/-- A bounded measurable kernel. -/
@[fun_prop] structure BK (κ : X → Law Y) : Prop where
  out : ∀ f : Y → ℝ, BM f → BM fun x ↦ ∫ y ~ κ x, f y

section UP
variable {f g : Z → ℝ}
theorem UP.pos (h : UP f) (x : Z) : 0 < f x := let ⟨_, a, b⟩ := h; a.trans_le (b x)
@[fun_prop] theorem UP.const {c : ℝ} (h : 0 < c) : UP fun _ : Z ↦ c := ⟨c, h, fun _ ↦ le_rfl⟩
theorem UP.comp {W : Type*} (h : UP f) (u : W → Z) : UP fun x ↦ f (u x) := let ⟨c, a, b⟩ := h; ⟨c, a, fun _ ↦ b _⟩
theorem UP.mono (hf : UP f) (h : ∀ x, f x ≤ g x) : UP g := let ⟨c, a, b⟩ := hf; ⟨c, a, fun x ↦ (b x).trans (h x)⟩
@[fun_prop] theorem UP.add (hf : UP f) (h : ∀ x, 0 ≤ g x) : UP fun x ↦ f x + g x := hf.mono fun x ↦ le_add_of_nonneg_right (h x)
@[fun_prop] theorem UP.add' (hf : UP f) (h : ∀ x, 0 ≤ g x) : UP fun x ↦ g x + f x := hf.mono fun x ↦ le_add_of_nonneg_left (h x)
@[fun_prop] protected theorem UP.max (hf : UP f) : UP fun x ↦ max (f x) (g x) := hf.mono fun _ ↦ le_max_left _ _
@[fun_prop] theorem UP.max' (hf : UP f) : UP fun x ↦ max (g x) (f x) := hf.mono fun _ ↦ le_max_right _ _
@[fun_prop] protected theorem UP.min (hf : UP f) (hg : UP g) : UP fun x ↦ min (f x) (g x) :=
  let ⟨_, a, b⟩ := hf; let ⟨_, c, d⟩ := hg; ⟨_, lt_min a c, fun x ↦ min_le_min (b x) (d x)⟩
@[fun_prop] theorem UP.mul (hf : UP f) (hg : UP g) : UP fun x ↦ f x * g x :=
  let ⟨_, a, b⟩ := hf; let ⟨_, c, d⟩ := hg; ⟨_, mul_pos a c, fun x ↦ mul_le_mul (b x) (d x) c.le (hf.pos x).le⟩
@[fun_prop] theorem UP.pow (hf : UP f) (n : ℕ) : UP fun x ↦ f x ^ n :=
  let ⟨_, a, b⟩ := hf; ⟨_, pow_pos a n, fun x ↦ pow_le_pow_left₀ a.le (b x) n⟩
@[fun_prop] theorem UP.sqrt (hf : UP f) : UP fun x ↦ √(f x) :=
  let ⟨_, a, b⟩ := hf; ⟨_, Real.sqrt_pos.2 a, fun x ↦ Real.sqrt_le_sqrt (b x)⟩
theorem UP.of_compact {W : Type*} [TopologicalSpace W] {K : Set W} (hK : IsCompact K) {φ : W → ℝ} (hφ : ContinuousOn φ K)
    (h : ∀ w ∈ K, 0 < φ w) {u : Z → W} (hu : ∀ x, u x ∈ K) : UP fun x ↦ φ (u x) :=
  let ⟨c, a, b⟩ := hK.exists_forall_le' hφ h; ⟨c, a, fun x ↦ b _ (hu x)⟩
end UP

section BM
variable {f g : X → ℝ} {ι : Type*}
theorem BM.integrable' (h : BM f) {μ : Measure X} [IsFiniteMeasure μ] : Integrable f μ :=
  let ⟨C, hC⟩ := h.2; .of_bound h.1.aestronglyMeasurable C (.of_forall hC)
theorem BM.integrable (h : BM f) {μ : Law X} : Integrable f μ := h.integrable'
theorem BM.bdd' (h : BM f) : ∃ C > 0, ∀ x, |f x| ≤ C :=
  let ⟨C, hC⟩ := h.2; ⟨max C 1, lt_max_of_lt_right one_pos, fun x ↦ le_max_of_le_left (hC x)⟩
@[fun_prop] theorem BM.const (c : ℝ) : BM fun _ : X ↦ c := ⟨measurable_const, _, fun _ ↦ le_rfl⟩
@[fun_prop] theorem BM.comp {u : Y → X} (h : BM f) (hu : Measurable u) : BM fun x ↦ f (u x) :=
  ⟨h.1.comp hu, h.2.imp fun _ h _ ↦ h _⟩
theorem BM.of_compact [TopologicalSpace Y] [OpensMeasurableSpace Y] {K : Set Y} (hK : IsCompact K) {φ : Y → ℝ}
    (hφ : ContinuousOn φ K) {u : X → Y} (hm : Measurable u) (hu : ∀ x, u x ∈ K) : BM fun x ↦ φ (u x) :=
  ⟨hφ.domRestrict.measurable.comp (hm.subtype_mk (h := hu)), (hK.exists_bound_of_continuousOn hφ).imp fun _ h x ↦ h _ (hu x)⟩
theorem _root_.Continuous.bm [TopologicalSpace X] [Cpt X] (h : Continuous f) : BM f :=
  .of_compact isCompact_univ h.continuousOn measurable_id fun _ ↦ trivial
theorem BM.of_finite [Finite X] [MeasurableSingletonClass X] : BM f :=
  ⟨measurable_of_finite f, Finite.exists_le _⟩
theorem BM.map (h : BM f) {φ : ℝ → ℝ} (hφ : Continuous φ) : BM fun x ↦ φ (f x) :=
  let ⟨_, hC⟩ := h.2; .of_compact isCompact_Icc hφ.continuousOn h.1 fun x ↦ abs_le.1 (hC x)
theorem BM.map₂ (hf : BM f) (hg : BM g) {φ : ℝ × ℝ → ℝ} (hφ : Continuous φ) : BM fun x ↦ φ (f x, g x) :=
  let ⟨_, a⟩ := hf.2; let ⟨_, b⟩ := hg.2
  .of_compact (isCompact_Icc.prod isCompact_Icc) hφ.continuousOn (hf.1.prodMk hg.1) fun x ↦ ⟨abs_le.1 (a x), abs_le.1 (b x)⟩
theorem BM.map_pos (h : BM f) (hp : UP f) {φ : ℝ → ℝ} (hφ : ∀ x > 0, ContinuousAt φ x) : BM fun x ↦ φ (f x) :=
  let ⟨_, hC⟩ := h.2; let ⟨_, a, b⟩ := hp
  .of_compact isCompact_Icc (fun x hx ↦ (hφ x (a.trans_le hx.1)).continuousWithinAt) h.1 fun x ↦ ⟨b x, le_of_abs_le (hC x)⟩
@[fun_prop] theorem BM.add (hf : BM f) (hg : BM g) : BM fun x ↦ f x + g x := (hf.map₂ hg continuous_add :)
@[fun_prop] theorem BM.sub (hf : BM f) (hg : BM g) : BM fun x ↦ f x - g x := (hf.map₂ hg continuous_sub :)
@[fun_prop] theorem BM.mul (hf : BM f) (hg : BM g) : BM fun x ↦ f x * g x := (hf.map₂ hg continuous_mul :)
@[fun_prop] theorem BM.mul_log (hf : BM f) : BM fun x ↦ f x * Real.log (f x) := (hf.map Real.continuous_mul_log :)
@[fun_prop] protected theorem BM.max (hf : BM f) (hg : BM g) : BM fun x ↦ max (f x) (g x) := (hf.map₂ hg continuous_max :)
@[fun_prop] protected theorem BM.min (hf : BM f) (hg : BM g) : BM fun x ↦ min (f x) (g x) := (hf.map₂ hg continuous_min :)
@[fun_prop] theorem BM.neg (hf : BM f) : BM fun x ↦ -f x := hf.map continuous_neg
@[fun_prop] protected theorem BM.abs (hf : BM f) : BM fun x ↦ |f x| := hf.map continuous_abs
@[fun_prop] theorem BM.exp (hf : BM f) : BM fun x ↦ Real.exp (f x) := hf.map Real.continuous_exp
@[fun_prop] theorem BM.sqrt (hf : BM f) : BM fun x ↦ √(f x) := hf.map Real.continuous_sqrt
@[fun_prop] theorem BM.pow (hf : BM f) (n : ℕ) : BM fun x ↦ f x ^ n := hf.map (continuous_pow n)
@[fun_prop] theorem BM.rpow' {c : ℝ} (hc : 0 ≤ c) (hf : BM f) : BM fun x ↦ f x ^ c := hf.map (Real.continuous_rpow_const hc)
@[fun_prop] theorem BM.rpow (hf : BM f) (hp : UP f) (c : ℝ) : BM fun x ↦ f x ^ c :=
  hf.map_pos hp fun x h ↦ Real.continuousAt_rpow_const x c (.inl h.ne')
@[fun_prop] theorem BM.inv (hf : BM f) (hp : UP f) : BM fun x ↦ (f x)⁻¹ := hf.map_pos hp fun _ h ↦ continuousAt_inv₀ h.ne'
@[fun_prop] theorem BM.log (hf : BM f) (hp : UP f) : BM fun x ↦ Real.log (f x) := hf.map_pos hp fun _ h ↦ Real.continuousAt_log h.ne'
@[fun_prop] theorem BM.div_const (hf : BM f) (c : ℝ) : BM fun x ↦ f x / c := hf.mul (.const c⁻¹)
@[fun_prop] theorem BM.div (hf : BM f) (hg : BM g) (hp : UP g) : BM fun x ↦ f x / g x := hf.mul (hg.inv hp)
@[fun_prop] protected theorem BM.ite {p : X → Prop} [DecidablePred p] (h : MeasurableSet {x | p x}) (hf : BM f) (hg : BM g) :
    BM fun x ↦ if p x then f x else g x :=
  let ⟨C, a⟩ := hf.2; let ⟨D, b⟩ := hg.2
  ⟨hf.1.ite h hg.1, max C D, fun x ↦ by split_ifs; exacts [le_max_of_le_left (a x), le_max_of_le_right (b x)]⟩
@[fun_prop] theorem BM.sum {s : Finset ι} {f : ι → X → ℝ} (h : ∀ i ∈ s, BM (f i)) : BM fun x ↦ ∑ i ∈ s, f i x := by
  rw [← Finset.sum_fn]; /-> ⊢ BM (∑ c ∈ s, f c) -/ exact Finset.sum_induction _ _ (fun _ _ ↦ BM.add) (.const 0) h
@[fun_prop] theorem BM.prod {s : Finset ι} {f : ι → X → ℝ} (h : ∀ i ∈ s, BM (f i)) : BM fun x ↦ ∏ i ∈ s, f i x := by
  rw [← Finset.prod_fn]; /-> ⊢ BM (∏ c ∈ s, f c) -/ exact Finset.prod_induction _ _ (fun _ _ ↦ BM.mul) (.const 1) h

@[fun_prop] theorem UP.exp (hf : BM f) : UP fun x ↦ Real.exp (f x) :=
  let ⟨_, a⟩ := hf.2; ⟨_, Real.exp_pos _, fun x ↦ Real.exp_le_exp.2 (abs_le.1 (a x)).1⟩
@[fun_prop] theorem UP.rpow (hp : UP f) (hf : BM f) (c : ℝ) : UP fun x ↦ f x ^ c :=
  (UP.exp ((hf.log hp).mul (.const c))).mono fun x ↦ (Real.rpow_def_of_pos (hp.pos x) c).ge
@[fun_prop] theorem UP.inv (hp : UP f) (hf : BM f) : UP fun x ↦ (f x)⁻¹ := (hp.rpow hf (-1)).mono fun _ ↦ (Real.rpow_neg_one _).le
@[fun_prop] theorem UP.div (hg : UP g) (hp : UP f) (hf : BM f) : UP fun x ↦ g x / f x := hg.mul (hp.inv hf)

variable {κ : X → Law Y} {F : X → Y → ℝ}
@[fun_prop] theorem BK.const (μ : Law Y) : BK fun _ : X ↦ μ := ⟨fun _ _ ↦ .const _⟩
@[fun_prop] theorem BK.comp [MeasurableSpace Z] {u : Z → X} (h : BK κ) (hu : Measurable u) : BK fun x ↦ κ (u x) :=
  ⟨fun f hf ↦ (h.1 f hf).comp hu⟩
theorem BM.indicator_one {s : Set X} (hs : MeasurableSet s) : BM (s.indicator 1) := by
  classical exact .ite hs (.const 1) (.const 0)
theorem BK.meas (h : BK κ) : Measurable fun x ↦ (κ x : Measure Y) :=
  Measure.measurable_of_measurable_coe _ fun s hs ↦ by
    --> ⊢ Measurable fun b => ↑(κ b) s
    simpa [integral_indicator_one hs] using (h.1 _ (.indicator_one hs)).1.ennreal_ofReal
def BK.ker (h : BK κ) : ProbabilityTheory.Kernel X Y := ⟨_, h.meas⟩
instance (h : BK κ) : ProbabilityTheory.IsFiniteKernel h.ker := by
  obtain ⟨C, hC⟩ := (h.1 _ (.const 1)).2
  --> C : ℝ;  hC : ∀ (x : X), |∫ y ~ κ x, 1| ≤ C
  refine ⟨.ofReal C, ENNReal.ofReal_lt_top, fun x ↦ ?_⟩
  --> x : X  ⊢ (h.ker x) Set.univ ≤ ENNReal.ofReal C
  exact (ofReal_measureReal (μ := (κ x : Measure Y))).ge.trans (ENNReal.ofReal_le_ofReal ((tot_eq _).ge.trans (le_of_abs_le (hC x))))
@[fun_prop] theorem BM.integral (h : BK κ) (hF : BM fun p : X × Y ↦ F p.1 p.2) : BM fun x ↦ ∫ y ~ κ x, F x y := by
  obtain ⟨C, hC⟩ := (h.1 _ (.const 1)).2
  --> C : ℝ;  hC : ∀ (x : X), |∫ y ~ κ x, 1| ≤ C
  obtain ⟨D, h0, hD⟩ := hF.bdd'
  --> D : ℝ;  h0 : D > 0;  hD : ∀ (x : X × Y), |F x.1 x.2| ≤ D
  exact ⟨(hF.1.stronglyMeasurable.integral_kernel_prod_right' (κ := h.ker)).measurable, C * D, fun x ↦
    (abs_int_le_const fun y ↦ hD (x, y)).trans (mul_le_mul_of_nonneg_right (le_of_abs_le (hC x)) h0.le)⟩
@[fun_prop] theorem UP.integral (h : ∀ x, IsProb (κ x)) (hp : UP fun p : X × Y ↦ F p.1 p.2) (hF : BM fun p : X × Y ↦ F p.1 p.2) :
    UP fun x ↦ ∫ y ~ κ x, F x y := by
  obtain ⟨c, a, b⟩ := hp
  --> c : ℝ;  a : c > 0;  b : ∀ (x : X × Y), c ≤ F x.1 x.2
  refine ⟨c, a, fun x ↦ le_trans ?_ (integral_mono (integrable_const c) (hF.comp (measurable_prodMk_left (x := x))).integrable fun y ↦ b (x, y))⟩
  --> x : X  ⊢ c ≤ ∫ x ~ κ x, c
  rw [int_const, tot_prob, one_mul]
end BM

@[fun_prop] theorem _root_.Continuous.int [TopologicalSpace Z] [TopologicalSpace X] [Cpt X] {μ : Z → Law X} {f : Z → X → ℝ}
    (hμ : Continuous μ) (hf : Continuous fun p : Z × X ↦ f p.1 p.2) : Continuous fun z ↦ ∫ x ~ μ z, f z x := by
  refine continuous_iff_continuousAt.2 fun z₀ ↦ ?_
  --> z₀ : Z  ⊢ ContinuousAt (fun z => ∫ x ~ μ z, f z x) z₀
  let g : C(Z, C(X, ℝ)) := ContinuousMap.curry ⟨_, hf⟩
  have h1 (φ : C(X, ℝ)) := (FiniteMeasure.continuous_integral_continuousMap φ).comp hμ
  --> h1 : ∀ (φ : C(X, ℝ)), Continuous[inst✝², _] ((fun μ => ∫ x ~ μ, φ x) ∘ μ)
  refine ((h1 (g z₀)).tendsto z₀).congr_dist (squeeze_zero (g := fun z ↦ tot (μ z) * dist (g z₀) (g z)) (fun _ ↦ dist_nonneg) (fun z ↦ ?_) ?_)
  --> z : Z
  --> ⊢ dist (((fun μ => ∫ x ~ μ, (g z₀) x) ∘ μ) z) (∫ x ~ μ z, f z x) ≤ tot (μ z) * dist (g z₀) (g z)
  · refine (congrArg abs (integral_sub (g z₀).2.bm.integrable (g z).2.bm.integrable)).ge.trans ?_
    --> ⊢ |∫ a ~ μ z, (g z₀).toFun a - (g z).toFun a| ≤ tot (μ z) * dist (g z₀) (g z)
    exact abs_int_le_const fun x ↦ ContinuousMap.dist_apply_le_dist (f := g z₀) (g := g z) x
  --> ⊢ Tendsto (fun z => tot (μ z) * dist (g z₀) (g z)) (𝓝 z₀) (𝓝 0)
  · exact ((h1 1).mul (continuous_const.dist g.continuous)).tendsto' _ _ (by simp)

theorem _root_.Continuous.meas_law [TopologicalSpace X] [OpensMeasurableSpace X] [TopologicalSpace Y] [Cpt Y] {κ : X → Law Y}
    (h : Continuous κ) : Measurable fun x ↦ (κ x : Measure Y) := by
  have (s : Set Y) (hs : IsClosed s) : Measurable fun x ↦ (κ x : Measure Y) s :=
    ENNReal.measurable_of_tendsto (fun n ↦ ((FiniteMeasure.continuous_lintegral_boundedContinuousFunction (hs.apprSeq n)).comp h).measurable)
      (tendsto_pi_nhds.2 fun x ↦ HasOuterApproxClosed.tendsto_lintegral_apprSeq hs _)
  exact .measure_of_isPiSystem (BorelSpace.measurable_eq.trans borel_eq_generateFrom_isClosed) isPiSystem_isClosed this (this _ isClosed_univ)

theorem _root_.Continuous.bk [TopologicalSpace X] [Cpt X] [TopologicalSpace Y] [Cpt Y] {κ : X → Law Y} (h : Continuous κ) : BK κ := by
  refine ⟨fun f hf ↦ ?_⟩
  --> f : Y → ℝ;  hf : BM f  ⊢ BM fun x => ∫ y ~ κ x, f y
  obtain ⟨C, hC⟩ := (h.int (f := fun _ _ ↦ 1) continuous_const).bm.2
  --> C : ℝ;  hC : ∀ (x : X), |∫ x ~ κ x, 1| ≤ C
  obtain ⟨D, h0, hD⟩ := hf.bdd'
  --> D : ℝ;  h0 : D > 0;  hD : ∀ (x : Y), |f x| ≤ D
  exact ⟨(hf.1.stronglyMeasurable.integral_kernel (κ := ⟨_, h.meas_law⟩)).measurable, C * D, fun x ↦
    (abs_int_le_const hD).trans (mul_le_mul_of_nonneg_right (le_of_abs_le (hC x)) h0.le)⟩

end AP
end
end

section -- Core.Auto
/-! The tactic `cont`: see notes/helper1.md. -/

open MeasureTheory

namespace AP.Auto

section
variable {X Y Z : Type*}
section
variable [TopologicalSpace X] {f g : X → ℝ} (hf : Continuous f) (hg : Continuous g)
theorem CC [TopologicalSpace Y] [TopologicalSpace Z] (g : Y → Z) (u : X → Y) (h : Continuous g) (hu : Continuous u) :
    Continuous fun x ↦ g (u x) := h.comp hu
theorem Ccoe [TopologicalSpace Y] [TopologicalSpace Z] {F : Type*} [FunLike F Y Z] [ContinuousMapClass F Y Z] (g : F) {u : X → Y}
    (hu : Continuous u) : Continuous fun x ↦ g (u x) := (map_continuous g).comp hu
theorem Cap [TopologicalSpace Z] (u : X → Y → Z) (i : Y) (h : Continuous u) : Continuous fun x ↦ u x i := (continuous_apply i).comp h
theorem Cite [TopologicalSpace Y] {p : Prop} [Decidable p] {f g : X → Y} (hf : p → Continuous f) (hg : ¬p → Continuous g) :
    Continuous fun x ↦ if p then f x else g x := continuous_if_const p hf hg
include hf
theorem Cpow (n : ℕ) : Continuous fun x ↦ f x ^ n := hf.pow n
theorem Cdivc (c : ℝ) : Continuous fun x ↦ f x / c := hf.div_const c
theorem Cinv (h : ∀ x, 0 < f x) : Continuous fun x ↦ (f x)⁻¹ := hf.inv₀ fun x ↦ (h x).ne'
theorem Crpow' {c : ℝ} (h : 0 ≤ c) : Continuous fun x ↦ f x ^ c := hf.rpow_const fun _ ↦ .inr h
theorem Cneg : Continuous fun x ↦ -f x := hf.neg
include hg
theorem Cadd : Continuous fun x ↦ f x + g x := hf.add hg
theorem Csub : Continuous fun x ↦ f x - g x := hf.sub hg
theorem Cmul : Continuous fun x ↦ f x * g x := hf.mul hg
theorem Cmax : Continuous fun x ↦ max (f x) (g x) := hf.max hg
theorem Cmin : Continuous fun x ↦ min (f x) (g x) := hf.min hg
theorem Cdiv (h : ∀ x, 0 < g x) : Continuous fun x ↦ f x / g x := hf.div hg fun x ↦ (h x).ne'
theorem Crpow (h : ∀ x, 0 < f x) : Continuous fun x ↦ f x ^ g x := hf.rpow hg fun x ↦ .inl (h x).ne'
end
theorem UU (g : Y → ℝ) (u : X → Y) (h : UP g) : UP fun x ↦ g (u x) := h.comp u
variable [MeasurableSpace Y]
theorem UC [TopologicalSpace Y] [Cpt Y] (g : Y → ℝ) (u : X → Y) (h : Continuous g) (h0 : ∀ y, 0 < g y) : UP fun x ↦ g (u x) :=
  .of_compact isCompact_univ h.continuousOn (fun y _ ↦ h0 y) fun _ ↦ trivial
theorem _root_.Continuous.up [TopologicalSpace Y] [Cpt Y] {g : Y → ℝ} (h : Continuous g) (h0 : ∀ y, 0 < g y) : UP g := UC g id h h0
variable [MeasurableSpace X] [MeasurableSpace Z]
theorem MM (g : Y → Z) (u : X → Y) (h : Measurable g) (hu : Measurable u) : Measurable fun x ↦ g (u x) := h.comp hu
theorem MC [TopologicalSpace Y] [TopologicalSpace Z] [OpensMeasurableSpace Y] [BorelSpace Z] (g : Y → Z) (u : X → Y)
    (h : Continuous g) (hu : Measurable u) : Measurable fun x ↦ g (u x) := h.measurable.comp hu
theorem Mpre [TopologicalSpace Y] [Cpt Y] [TopologicalSpace Z] {g : Y → Z} (h : Continuous g) [BorelSpace Z] : Measurable g := h.measurable
theorem MB (g : Y → ℝ) (u : X → Y) (h : BM g) (hu : Measurable u) : Measurable fun x ↦ g (u x) := h.1.comp hu
theorem Map {ι : Type*} (u : X → ι → Z) (i : ι) (h : Measurable u) : Measurable fun x ↦ u x i := h.eval
theorem BB (g : Y → ℝ) (u : X → Y) (h : BM g) (hu : Measurable u) : BM fun x ↦ g (u x) := h.comp hu
theorem BC [TopologicalSpace Y] [Cpt Y] (g : Y → ℝ) (u : X → Y) (h : Continuous g) (hu : Measurable u) : BM fun x ↦ g (u x) := h.bm.comp hu
theorem BC' (g : ℝ → ℝ) (u : X → ℝ) (h : Continuous g) (hu : BM u) : BM fun x ↦ g (u x) := hu.map h
theorem KK (g : Y → Law Z) (u : X → Y) (h : BK g) (hu : Measurable u) : BK fun x ↦ g (u x) := h.comp hu
theorem KC [TopologicalSpace Y] [Cpt Y] [TopologicalSpace Z] [Cpt Z] (g : Y → Law Z) (u : X → Y) (h : Continuous g)
    (hu : Measurable u) : BK fun x ↦ g (u x) := h.bk.comp hu
variable {p q : X → Prop} {u : X → Y} {f g : X → ℝ} {μ : Measure X} {a b c : ℝ}
theorem Seq [MeasurableSingletonClass Y] {y : Y} (h : Measurable u) : MeasurableSet {x | u x = y} := h (measurableSet_singleton y)
theorem Smem {s : Set Y} (h : Measurable u) (hs : MeasurableSet s) : MeasurableSet {x | u x ∈ s} := h hs
theorem Sand (h : MeasurableSet {x | p x}) (k : MeasurableSet {x | q x}) : MeasurableSet {x | p x ∧ q x} := h.inter k
theorem Sor (h : MeasurableSet {x | p x}) (k : MeasurableSet {x | q x}) : MeasurableSet {x | p x ∨ q x} := h.union k
theorem Snot (h : MeasurableSet {x | p x}) : MeasurableSet {x | ¬p x} := h.compl
theorem Isub (h : Integrable f μ) (k : Integrable g μ) : Integrable (fun x ↦ f x - g x) μ := h.sub k
theorem Imul (k : Integrable g μ) (h : BM f) : Integrable (fun x ↦ f x * g x) μ :=
  let ⟨_, a⟩ := h.2; k.bdd_mul h.1.aestronglyMeasurable (.of_forall a)
theorem Imul' (k : Integrable g μ) (h : BM f) : Integrable (fun x ↦ g x * f x) μ := by simpa only [mul_comm] using Imul k h
theorem Npi {X : Type*} {f : X → ℝ} (h : ∀ x, 0 ≤ f x) : 0 ≤ f := h
theorem Nint (h : ∀ x, 0 ≤ f x) : 0 ≤ ∫ x, f x ∂μ := integral_nonneg h
theorem Pint {μ : Law X} [IsProb μ] (h : ∀ x, 0 < f x) (hf : BM f) : 0 < ∫ x ~ μ, f x :=
  (integral_pos_iff_support_of_nonneg (fun x ↦ (h x).le) hf.integrable).2 (by simp [Function.support, (h _).ne'])
theorem PP (h : b < c) (k : a ≤ b) : a < c := k.trans_lt h
theorem PN (h : b ≤ c) (k : a < b) : a < c := k.trans_le h
theorem NP (h : b < c) (k : a ≤ b) : a ≤ c := k.trans h.le
theorem NN (h : b ≤ c) (k : a ≤ b) : a ≤ c := k.trans h
theorem Nrfl : a ≤ a := le_rfl
theorem Nlt (h : a < b) : a ≤ b := h.le
theorem Pone : (0 : ℝ) < 1 := one_pos
theorem Pnum (n : ℕ) [n.AtLeastTwo] : (0 : ℝ) < OfNat.ofNat n := Nat.ofNat_pos
theorem Padd (h : 0 < a) (k : 0 ≤ b) : 0 < a + b := add_pos_of_pos_of_nonneg h k
theorem Padd' (k : 0 < b) (h : 0 ≤ a) : 0 < a + b := add_pos_of_nonneg_of_pos h k
theorem Nadd (h : 0 ≤ a) (k : 0 ≤ b) : 0 ≤ a + b := add_nonneg h k
theorem Nadd' (h : c ≤ a) (k : 0 ≤ b) : c ≤ a + b := le_add_of_le_of_nonneg h k
theorem Nadd'' (k : c ≤ b) (h : 0 ≤ a) : c ≤ a + b := le_add_of_nonneg_of_le h k
theorem Pmul (h : 0 < a) (k : 0 < b) : 0 < a * b := mul_pos h k
theorem Nmul (h : 0 ≤ a) (k : 0 ≤ b) : 0 ≤ a * b := mul_nonneg h k
theorem Pdiv (h : 0 < a) (k : 0 < b) : 0 < a / b := div_pos h k
theorem Ndiv (h : 0 ≤ a) (k : 0 ≤ b) : 0 ≤ a / b := div_nonneg h k
end

open Lean Meta Elab Tactic Mathlib.Meta

/-- Rules by predicate and head symbol. `pre` and `post` are tried for every head, `key` for composing with a known fact. -/
def table : Std.HashMap (Name × Name) (List Name) := .ofList <| List.flatMap (fun (p, l) ↦ l.map fun (h, r) ↦ ((p, h), r)) [
  (``Continuous, [(`const, [``continuous_const]), (`var, [``continuous_id']), (`pi, [``continuous_pi]), (`ap, [``Cap]),
    (`post, [``continuous_of_discreteTopology]), (``Continuous, [``CC]), (``DFunLike.coe, [``Ccoe]), (``ite, [``Cite]),
    (``Prod.fst, [``Continuous.fst]), (``Prod.snd, [``Continuous.snd]), (``Prod.mk, [``Continuous.prodMk]),
    (``HAdd.hAdd, [``Cadd, ``Continuous.fun_add]), (``HSub.hSub, [``Csub]), (``HMul.hMul, [``Cmul, ``Continuous.fun_mul]),
    (``HDiv.hDiv, [``Cdivc, ``Cdiv]), (``HPow.hPow, [``Cpow, ``Crpow, ``Crpow']), (``Inv.inv, [``Cinv]), (``Neg.neg, [``Cneg]),
    (``Max.max, [``Cmax]), (``Min.min, [``Cmin]), (``Real.log, [``Continuous.log]), (``Real.exp, [``Continuous.rexp]),
    (``Real.sqrt, [``Continuous.sqrt]), (``integral, [``Continuous.int])]),
  (``Measurable, [(`const, [``measurable_const]), (`var, [``measurable_id']), (`pi, [``measurable_pi_lambda]), (`ap, [``Map]),
    (`pre, [``Mpre]), (`post, [``Measurable.of_discrete]), (``Measurable, [``MM]), (``BM, [``MB]), (``Continuous, [``MC]),
    (``Prod.fst, [``Measurable.fst]), (``Prod.snd, [``Measurable.snd]), (``Prod.mk, [``Measurable.prodMk]),
    (``HMul.hMul, [``Measurable.fun_mul]), (``ite, [``Measurable.ite]), (``integral, [``BM.meas])]),
  (``BM, [(`const, [``BM.const]), (`pre, [``Continuous.bm]), (`post, [``BM.of_finite]), (``BM, [``BB]), (``Continuous, [``BC', ``BC])]),
  (``UP, [(`const, [``UP.const]), (`pre, [``Continuous.up]), (``UP, [``UU]), (``Continuous, [``UC])]),
  (``BK, [(`const, [``BK.const]), (`pre, [``Continuous.bk]), (``BK, [``KK]), (``Continuous, [``KC])]),
  (``LT.lt, [(``LT.lt, [``PP]), (``LE.le, [``PN]), (``OfNat.ofNat, [``Pone, ``Pnum]), (``HAdd.hAdd, [``Padd, ``Padd']),
    (``HMul.hMul, [``Pmul]), (``HDiv.hDiv, [``Pdiv]), (``HSub.hSub, [``sub_pos_of_lt]), (``Inv.inv, [``inv_pos_of_pos]),
    (``HPow.hPow, [``Real.rpow_pos_of_pos, ``pow_pos, ``zpow_pos]), (``Real.sqrt, [``Real.sqrt_pos_of_pos]), (``integral, [``Pint]),
    (``Max.max, [``lt_max_of_lt_left, ``lt_max_of_lt_right]), (``Min.min, [``lt_min]), (``Neg.neg, [``neg_pos_of_neg]),
    (``Finset.sum, []), (``Finset.prod, [])]),
  (``LE.le, [(`pre, [``Nrfl]), (``LT.lt, [``NP]), (``LE.le, [``NN]), (``OfNat.ofNat, [``Nlt, ``Nat.one_le_ofNat]),
    (``HAdd.hAdd, [``Nadd, ``Nadd', ``Nadd'']), (``HMul.hMul, [``Nmul, ``one_le_mul_of_one_le_of_one_le, ``mul_self_nonneg]),
    (``HDiv.hDiv, [``Ndiv]), (``HSub.hSub, [``sub_nonneg_of_le]), (``Inv.inv, [``inv_nonneg_of_nonneg]),
    (``HPow.hPow, [``Real.rpow_nonneg, ``sq_nonneg, ``pow_nonneg, ``zpow_nonneg, ``one_le_pow₀, ``Real.one_le_rpow]), (``integral, [``Nint]),
    (``Max.max, [``le_max_of_le_left, ``le_max_of_le_right]), (``Min.min, [``le_min]), (``Neg.neg, [``neg_nonneg_of_nonpos]),
    (``Finset.sum, []), (``Finset.prod, [])]),
  (`other, [(``Ne, [``ne_of_gt, ``ne_of_lt, ``mul_ne_zero, ``div_ne_zero, ``pow_ne_zero]), (``Or, [``Or.inl, ``Or.inr]), (``And, [``And.intro]),
    (``Integrable, [``BM.integrable, ``Integrable.fun_add, ``Isub, ``Integrable.fun_neg, ``Integrable.const_mul, ``Integrable.mul_const,
      ``Integrable.div_const, ``integrable_finsetSum, ``Imul, ``Imul', ``BM.integrable']),
    (``IntervalIntegrable, [``Continuous.intervalIntegrable]), (``ContinuousOn, [``Continuous.continuousOn]),
    (``ContinuousAt, [``Continuous.continuousAt]), (``AEMeasurable, [``Measurable.aemeasurable]),
    (``AEStronglyMeasurable, [``Measurable.aestronglyMeasurable]), (``StronglyMeasurable, [``Measurable.stronglyMeasurable]),
    (``MeasurableSet, [``MeasurableSet.const, ``measurableSet_lt, ``measurableSet_le, ``Auto.Seq, ``measurableSet_eq_fun, ``Smem, ``Sand, ``Sor, ``Snot,
      ``measurableSet_Icc, ``measurableSet_Ioc, ``measurableSet_Ico, ``measurableSet_Ioo, ``measurableSet_Ioi, ``measurableSet_Iic,
      ``measurableSet_Ici, ``measurableSet_Iio, ``MeasurableSet.of_discrete])])]

structure St where
  cache : Std.HashMap Expr (Option Expr) := {}
  stuck : Array MessageData := #[]

structure Ctx where
  /-- Local facts: proof, predicate, head symbol. -/
  hyps : Array (Expr × Name × Name) := #[]
  nested : Bool := false

abbrev M := ReaderT Ctx <| StateRefT St MetaM

partial def head (e : Expr) : Name :=
  match e with
  | .lam _ _ b _ | .mdata _ b => head b
  | .app _ a => if e.isAppOfArity ``Function.HasUncurry.uncurry 5 || e.isAppOfArity ``Function.uncurry 4 then head a else head e.getAppFn
  | .const n _ => n
  | .fvar i => i.name
  | _ => .anonymous

def clean (e : Expr) : Expr :=
  match e.cleanupAnnotations.headBeta with
  | e@(.app (.app (.app (.app (.const n us) α) i) a) b) =>
    if n == ``GT.gt then mkApp4 (.const ``LT.lt us) α i b a else if n == ``GE.ge then mkApp4 (.const ``LE.le us) α i b a else e
  | e => e

def withHyps {α : Type} (xs : Array Expr) (k : M α) : M α := do
  let mut hs := (← read).hyps
  for x in xs do
    let d ← x.fvarId!.getDecl
    if d.isImplementationDetail then continue
    let t ← instantiateMVars d.type
    let e@(.app _ a) := clean t.cleanupAnnotations.getForallBody | continue
    hs := hs.push (x, head e, head a)
    if e.isAppOfArity ``And 2 then
      for (n, c) in [(``And.left, e.appFn!.appArg!), (``And.right, a)] do
        if let c@(.app _ a) := clean c.getForallBody then
          if table.contains (head c, head c) then
            hs := hs.push (← forallTelescope t.cleanupAnnotations fun ys e ↦ mkLambdaFVars ys (mkAppN (.const n []) ((clean e).getAppArgs.push (mkAppN x ys))), head c, head a)
  withReader ({ · with hyps := hs }) k

def ours (n : Name) : Bool := let r := (privateToUserName n).getRoot; r == `AP || r == `Numerics

def redProj (e : Expr) : Expr :=
  match e with
  | .app (.app (.app (.const n _) _) _) p =>
    if !p.isAppOfArity ``Prod.mk 4 then e else if n == ``Prod.fst then p.appFn!.appArg! else if n == ``Prod.snd then p.appArg! else e
  | _ => e

/-- One step of unfolding. -/
def step (e : Expr) : MetaM (Option Expr) := withDefault do
  let r ← withReducible (whnfCore (redProj e))
  let r ← if r != e || e.isProj then pure (some r) else do
    let .const n _ := e.getAppFn | pure none
    if let some i ← getProjectionFnInfo? n then
      if i.fromClass && e.getAppNumArgs > 0 && (e.getArg! 0).isForall then unfoldProjInst? e else pure none
    else if ours n || (← isReducible n) || [``id, ``Function.comp, ``Function.uncurry, ``Function.const, ``Prod.map].contains n then
      unfoldDefinition? e else pure none
  let some r := r | return none
  some <$> Meta.transform r (post := fun e ↦ do
    let .proj s i x := e | return .done (redProj e)
    return .done (redProj (← mkProjection x (getStructureFields (← getEnv) s)[i]!)))

partial def big (X : Expr) : MetaM Bool := do
  let X ← whnfR X
  if X.isArrow then return !X.bindingDomain!.isAppOf ``Fin && (← big X.bindingBody!)
  if X.isAppOfArity ``Prod 2 then X.getAppArgs.anyM big
  else return [`AP.Act, `AP.Survey, `AP.Conf, `AP.H, ``Real, ``Complex, ``WithLp, ``FiniteMeasure].any X.isAppOf

def isPath (y e : Expr) : List Name → Bool
  | [] => e == y
  | n :: r => e.isAppOfArity n 3 && isPath y e.appArg! r

/-- A tuple of metavariables, split as far as `e` splits `y`. -/
partial def pattern (y e t : Expr) (p : List Name) : MetaM Expr := do
  let .app (.app (.const ``Prod us) a) b ← whnfR t | mkFreshExprMVar t
  if (e.find? fun e ↦ isPath y e (``Prod.fst :: p) || isPath y e (``Prod.snd :: p)).isNone then return ← mkFreshExprMVar t
  return mkApp4 (.const ``Prod.mk us) a b (← pattern y e a (``Prod.fst :: p)) (← pattern y e b (``Prod.snd :: p))

partial def unUncurry (e : Expr) : MetaM Expr := do
  unless [``Function.HasUncurry.uncurry, ``Function.uncurry, ``id].any e.isAppOf || e.isHeadBetaTarget do return e
  let some r ← step e | return e
  unUncurry r

partial def etaPair (e : Expr) : Expr :=
  if e.isAppOfArity ``Prod.mk 4 then
    let a := etaPair e.appFn!.appArg!; let b := etaPair e.appArg!
    if a.isAppOfArity ``Prod.fst 3 && b.isAppOfArity ``Prod.snd 3 && a.appArg! == b.appArg! then a.appArg! else mkApp2 e.appFn!.appFn! a b
  else e

def open' (pf : Expr) : MetaM (Expr × Array Expr × Array BinderInfo × Expr) := do
  let pf ← if let .const n _ := pf then mkConstWithFreshMVarLevels n else pure pf
  let (xs, bs, t) ← forallMetaTelescope (← instantiateMVars (← inferType pf)).cleanupAnnotations
  return (pf.beta xs, xs, bs, clean t)

mutual
partial def finish (xs : Array Expr) (pf : Expr) : OptionT M Expr := do
  for x in xs do
    let m := x.mvarId!
    if ← m.isAssigned then continue
    let t ← instantiateMVars (← m.getType)
    if (← isClass? t).isSome then
      let .some v ← trySynthInstance t | failure
      m.assign v
    else
      guard (← isProp t)
      m.assign (← solve t)
  instantiateMVars pf

partial def rule (g pf : Expr) (hints : List Expr := []) (extra : Array Expr := #[]) : OptionT M Expr := do
  let (pf, xs, bs, t) ← open' pf
  let mut hs := hints
  for x in xs, b in bs do
    let h :: r := hs | break
    if b.isExplicit then
      guard (← isDefEq x h)
      hs := r
  guard (← isDefEq t g)
  finish (extra ++ xs) pf

partial def rules (g : Expr) (p h : Name) (hints : List Expr := []) (extra : Array Expr := #[]) : OptionT M Expr :=
  (table.getD (p, h) []).firstM fun n ↦ rule g (.const n []) hints extra

/-- Use a fact about the head symbol, by composition or transitivity. -/
partial def via (g pf : Expr) (p : Name) (isFun : Bool) : OptionT M Expr := do
  let (pf, xs, _, t) ← open' pf
  let q := head t
  guard (table.contains (p, q) && table.contains (q, q))
  let φ := t.appArg!
  unless isFun do
    guard (← isDefEq φ g.appArg!)
    return ← rules g p q [pf] xs
  let .lam n X b _ := g.appArg! | failure
  let .forallE _ Y _ _ ← whnfR (← inferType φ) | failure
  let u ← withLocalDeclD n X fun x ↦ do
    let (y, e) ← withLocalDeclD n Y fun y ↦ return (y, ← unUncurry (φ.beta #[y]))
    let u ← pattern y e Y []
    let e ← if u.isMVar then pure (e.replaceFVar y u) else Core.transform (m := MetaM) (e.replaceFVar y u) (post := fun e ↦ pure (.done (redProj e)))
    guard (← isDefEq e (b.instantiate1 x))
    let u ← instantiateMVars u
    guard (!(← hasAssignableMVar u))
    mkLambdaFVars #[x] (etaPair u)
  rules g p q [φ, u, pf] xs

partial def known (g : Expr) (p h : Name) (isFun : Bool) : OptionT M Expr := do
  (← read).hyps.firstM fun (x, q, k) ↦
    if k != h then failure else (if q == p then rule g x else failure) <|> (if table.contains (p, q) then via g x p isFun else failure)

partial def solveFun (g : Expr) (p : Name) : OptionT M Expr := do
  let f := g.appArg!.consumeMData.headBeta
  let f ← if f.isLambda then pure f else do
    let .forallE n X _ _ ← whnfD (← inferType f) | failure
    pure (.lam n X (.app f (.bvar 0)) .default)
  let .lam n X b _ := f | failure
  let b := (redProj b.consumeMData.headBeta).consumeMData
  let f := Expr.lam n X b .default
  let g := g.appFn!.app f
  if !b.hasLooseBVars then return ← rules g p `const
  if b.isBVar then return ← rules g p `var
  if b.isLambda then return ← rules g p `pi
  let h := head b
  let qs := [``Continuous, ``BM, ``UP, ``BK, ``Measurable].filter fun q ↦ q != p && table.contains (p, q)
  known g p h true <|> rules g p `pre <|> rules g p h <|>
  ((p :: qs).firstM fun q ↦ do (← FunProp.getTheoremsForFunction h q).firstM fun t ↦ do
    guard (t.appliedArgs == b.getAppNumArgs)
    let c := Expr.const t.thmOrigin.name []
    if t.form != .comp then via g c p true else if q == p then rule g c else if q == ``BM then rule g (.const ``BM.meas []) else failure) <|>
  (do solve (g.appFn!.app (← withLocalDeclD n X fun x ↦ do mkLambdaFVars #[x] (← OptionT.mk (step (b.instantiate1 x)))))) <|>
  (do guard (!(← big X)); rules g p `post) <|>
  (do let .app u i := b | failure
      guard (!i.hasLooseBVars && (u.getAppFn.isBVar || h == ``Prod.fst || h == ``Prod.snd || u.getAppFn.isFVar) && !(u.isApp && u.getAppFn.isFVar && !(← read).hyps.any (·.2.2 == h)))
      rules g p `ap [.lam n X u .default, i]) <|>
  (do guard (!table.contains (``Continuous, h) || h == ``DFunLike.coe || h == ``ite)
      let .comp φ u ← (← FunProp.getFunctionData f).decomposition | failure
      (p :: qs).firstM fun q ↦ rules g p q [φ, u])

partial def solveLe (g : Expr) (p : Name) : OptionT M Expr := do
  let e := g.appArg!.consumeMData.headBeta
  let a := g.appFn!.appArg!.headBeta
  let g := mkApp2 g.appFn!.appFn! a e
  let h := head e
  let own := ours h || e.getAppFn.isFVar
  let named (l : List Name) : OptionT M Expr := l.firstM fun n ↦ do
    guard ((← getEnv).contains n)
    rule g (.const n []) <|> via g (.const n []) p false
  let lib : OptionT M Expr := do
    guard (a.nat? == some 0)
    OptionT.mk (try? (Positivity.solve g) : MetaM _)
  if !(g.getArg! 0).headBeta.isConstOf ``Real then
    return ← known g p h false <|> if (g.getArg! 0).isForall && p == ``LE.le then rule g (.const ``Npi []) <|> do solve (← whnfD g) else lib
  known g p h false <|> (if a == e || e.nat?.isSome then rules g p `pre else failure) <|> rules g p h <|>
  (do guard (!g.hasFVar && !g.hasMVar && a.nat? != some 0)
      let r ← OptionT.mk (try? (withDefault (NormNum.eval g)) : MetaM _)
      guard r.expr.isTrue
      mkOfEqTrue (← r.getProof)) <|>
  (do guard h.isStr
      if e.nat? == some 1 then guard (head a).isStr; named [(head a).appendAfter "_le_one"]
      else named [h.appendAfter "_nonneg", h.appendAfter "_pos", h.appendBefore "one_le_"]) <|>
  (do solve (g.appFn!.app (← OptionT.mk (step e)))) <|>
  (do guard (!own && !table.contains (p, h) && (!(← read).nested || h == ``OfScientific.ofScientific || h == ``Nat.cast || h == ``NNReal.toReal)); lib)

partial def solve (g : Expr) : OptionT M Expr := OptionT.mk <| withIncRecDepth do
  let g := clean g
  if let some r := (← get).cache[g]? then return r
  let k := (← get).stuck.size
  modify fun s ↦ { s with cache := s.cache.insert g none }
  let r ← OptionT.run do
    if g.isForall then
      return ← forallTelescope g fun xs b ↦ do mkLambdaFVars xs (← OptionT.mk (withHyps xs (solve b).run))
    let p := head g
    if table.contains (p, `const) then solveFun g p
    else if p == ``LE.le || p == ``LT.lt then solveLe g p
    else (do (← read).hyps.firstM fun (x, q, _) ↦ if q == p then rule g x else failure) <|> rules g `other p
  let c : MessageDataContext := ⟨← getEnv, ← getMCtx, ← getLCtx, ← getOptions⟩
  modify fun s ↦ ⟨s.cache.insert g r, if r.isSome then s.stuck.take k else if s.stuck.size < 6 && !g.isForall then s.stuck.push (.withContext c g) else s.stuck⟩
  return r
end

def run {α : Type} (k : OptionT M α) (nested := false) : MetaM (Option α × St) := do profileitM Exception "cont" (← getOptions) <| withNewMCtxDepth <| withReducible do
  ((withHyps (← getLCtx).getFVars k.run).run { nested }).run {}

/-- Proves `Continuous`, `BM`, `Measurable`, `Integrable`, `0 < _`, `0 ≤ _`, `_ ≠ 0`, ... -/
elab "cont" : tactic => withMainContext do
  let g ← getMainGoal
  match ← run (solve (← instantiateMVars (← g.getType))) with
  | (some p, _) => g.assign (mkExpectedPropHint p (← g.getType))
  | (_, s) => throwError "cont failed on{indentExpr (← g.getType)}\nFirst failures:{indentD (.joinSep s.stuck.toList "\n")}"

/-- Lets `positivity` use `foo_pos`, `foo_nonneg`, our definitions and universally quantified hypotheses. -/
@[positivity (_ : ℝ)] meta def evalOurs : Positivity.PositivityExt where
  eval {u α} zα pα? e := match pα? with
    | none => pure .none
    | some _ => do
      let e : Expr ← instantiateMVars e
      unless (ours (head e) || e.isApp && e.getAppFn.isFVar) && (← whnfR α).isConstOf ``Real do return .none
      let lt := (← inferType (.const ``Pone [])).appFn!
      let le := (← inferType (.app (.const ``Nrfl []) lt.appArg!)).appFn!
      let (r, _) ← run (α := Expr ⊕ Expr) (nested := true) (Sum.inl <$> solve (lt.app e) <|> Sum.inr <$> solve (le.app e))
      return match r with | some (.inl p) => .positive (mkExpectedPropHint p (lt.app e)) | some (.inr p) => .nonnegative (mkExpectedPropHint p (le.app e)) | none => .none

elab "cont_fun" : tactic => do
  unless [``BM, ``Integrable, ``Continuous].contains (head (clean (← getMainTarget))) do throwError "not a goal for cont"
  evalTactic (← `(tactic| cont))

/-- The bundle replaces `:= by cont` by this auto-param of Mathlib's, since a local one would serialise elaboration. -/
macro_rules | `(tactic| cfc_cont_tac) => `(tactic| cont)

macro_rules | `(tactic| gcongr_discharger) => `(tactic| cont_fun)

end AP.Auto
end

section -- Core.Law
/-! Integrals against laws. -/

open MeasureTheory Filter Topology

noncomputable section

namespace AP

section
open Lean Parser Tactic
/-- Adds a lemma to `ipush`. (A file can't register a simp set of its own, so this borrows an unused one.) -/
macro "ipush" : attr => `(attr| typevec)
/-- `simp only` with `cont` as discharger. -/
macro "isimp" " [" l:simpLemma,* "]" loc:(location)? : tactic => `(tactic| simp (disch := cont) only [$l,*] $(loc)?)
/-- Expands integrals against `pt`, `wt`, `map`, `prod`, `cmul`, `+`, `•`, `∑`, ... -/
syntax "ipush" (" [" simpLemma,* "]")? (location)? : tactic
/-- Splits integrals by linearity. -/
syntax "isplit" (" [" simpLemma,* "]")? (location)? : tactic
/-- Merges integrals by linearity. -/
syntax "ipull" (" [" simpLemma,* "]")? (location)? : tactic
syntax "icongr" (ppSpace colGt ident)+ : tactic
syntax "imono" (ppSpace colGt ident)+ : tactic
end

variable {X Y Z W T ι : Type*} [MeasurableSpace X] [MeasurableSpace Y] [MeasurableSpace Z] [MeasurableSpace W] [MeasurableSpace T]
  {μ μ' : Law X} {ν : Law Y} {ρ : Law Z} {f g k : X → ℝ} {c : ℝ}

theorem int_congr {μ : Measure X} (h : ∀ x, f x = g x) : ∫ x, f x ∂μ = ∫ x, g x ∂μ := congrArg _ (funext h)
@[gcongr high] theorem int_mono' {μ : Measure X} (h : ∀ x, f x ≤ g x) (hf : Integrable f μ) (hg : Integrable g μ) :
    ∫ x, f x ∂μ ≤ ∫ x, g x ∂μ := integral_mono hf hg h
theorem int_const_prob [IsProb μ] : ∫ x ~ μ, c = c := by rw [int_const, tot_prob, one_mul]
theorem int_const_mul {μ : Measure X} : ∫ x, c * f x ∂μ = c * ∫ x, f x ∂μ := integral_const_mul _ _
theorem int_mul_const {μ : Measure X} : ∫ x, f x * c ∂μ = (∫ x, f x ∂μ) * c := integral_mul_const _ _
theorem int_div {μ : Measure X} : ∫ x, f x / c ∂μ = (∫ x, f x ∂μ) / c := integral_div _ _
theorem int_neg {μ : Measure X} : ∫ x, -f x ∂μ = -∫ x, f x ∂μ := integral_neg _
theorem int_add {μ : Measure X} (hf : Integrable f μ := by cont) (hg : Integrable g μ := by cont) :
    ∫ x, f x + g x ∂μ = ∫ x, f x ∂μ + ∫ x, g x ∂μ := integral_add hf hg
theorem int_sub {μ : Measure X} (hf : Integrable f μ := by cont) (hg : Integrable g μ := by cont) :
    ∫ x, f x - g x ∂μ = ∫ x, f x ∂μ - ∫ x, g x ∂μ := integral_sub hf hg
theorem int_sum {μ : Measure X} {s : Finset ι} {f : ι → X → ℝ} (hf : ∀ i ∈ s, Integrable (f i) μ := by cont) :
    ∫ x, ∑ i ∈ s, f i x ∂μ = ∑ i ∈ s, ∫ x, f i x ∂μ := integral_finsetSum s hf

attribute [ghost_simps ← high] int_mul_const
attribute [ghost_simps ←] int_const_mul int_div int_neg int_add int_sub int_sum

macro_rules
  | `(tactic| ipush $[[$l,*]]? $(loc)?) => `(tactic| isimp [typevec, $(l.getD ⟨#[]⟩),*] $(loc)?)
  | `(tactic| isplit $[[$l,*]]? $(loc)?) => `(tactic| isimp [int_const, tot_prob, one_mul, int_const_mul, int_mul_const, int_div,
      int_neg, int_add, int_sub, int_sum, $(l.getD ⟨#[]⟩),*] $(loc)?)
  | `(tactic| ipull $[[$l,*]]? $(loc)?) => `(tactic| isimp [ghost_simps, $(l.getD ⟨#[]⟩),*] $(loc)?)
  | `(tactic| icongr $xs*) => `(tactic| ($[with_reducible refine @int_congr _ (_) _ _ _ fun $xs ↦ ?_];*))
  | `(tactic| imono $xs*) => `(tactic| ($[((with_reducible refine int_mono' (fun $xs ↦ ?_) ?_ ?_) <;> [skip; cont; cont])];*))

theorem int_mono (h : ∀ x, f x ≤ g x) (hf : BM f := by cont) (hg : BM g := by cont) : ∫ x ~ μ, f x ≤ ∫ x ~ μ, g x := by
  imono x; /-> x : X  ⊢ f x ≤ g x -/ exact h x
theorem int_nonneg {μ : Measure X} (h : ∀ x, 0 ≤ f x) : 0 ≤ ∫ x, f x ∂μ := integral_nonneg h
theorem int_le_const [IsProb μ] (h : ∀ x, f x ≤ c) (hf : BM f := by cont) : ∫ x ~ μ, f x ≤ c := (int_mono h).trans_eq int_const_prob
theorem const_le_int [IsProb μ] (h : ∀ x, c ≤ f x) (hf : BM f := by cont) : c ≤ ∫ x ~ μ, f x := (int_mono h).trans_eq' int_const_prob
theorem abs_int_le (h : ∀ x, |f x| ≤ g x) (hg : BM g := by cont) : |∫ x ~ μ, f x| ≤ ∫ x ~ μ, g x :=
  norm_integral_le_of_norm_le (f := f) hg.integrable (.of_forall h)
theorem int_mul_int {g : Y → ℝ} : (∫ x ~ μ, f x) * (∫ y ~ ν, g y) = ∫ x ~ μ, ∫ y ~ ν, f x * g y := by isplit

theorem int_swap {f : X → Y → ℝ} (h : BM fun p : X × Y ↦ f p.1 p.2 := by cont) :
    ∫ x ~ μ, ∫ y ~ ν, f x y = ∫ y ~ ν, ∫ x ~ μ, f x y := integral_integral_swap h.integrable'
theorem int_rot3 {f : X → Y → Z → ℝ} (h : BM fun p : X × Y × Z ↦ f p.1 p.2.1 p.2.2 := by cont) :
    ∫ x ~ μ, ∫ y ~ ν, ∫ z ~ ρ, f x y z = ∫ z ~ ρ, ∫ x ~ μ, ∫ y ~ ν, f x y z := (int_congr fun _ ↦ int_swap).trans int_swap
theorem int_rot4 {σ : Law W} {f : X → Y → Z → W → ℝ} (h : BM fun p : X × Y × Z × W ↦ f p.1 p.2.1 p.2.2.1 p.2.2.2 := by cont) :
    ∫ x ~ μ, ∫ y ~ ν, ∫ z ~ ρ, ∫ w ~ σ, f x y z w = ∫ w ~ σ, ∫ x ~ μ, ∫ y ~ ν, ∫ z ~ ρ, f x y z w :=
  (int_congr fun _ ↦ int_rot3).trans int_swap
theorem int_rot5 {σ : Law W} {τ : Law T} {f : X → Y → Z → W → T → ℝ}
    (h : BM fun p : X × Y × Z × W × T ↦ f p.1 p.2.1 p.2.2.1 p.2.2.2.1 p.2.2.2.2 := by cont) :
    ∫ x ~ μ, ∫ y ~ ν, ∫ z ~ ρ, ∫ w ~ σ, ∫ t ~ τ, f x y z w t = ∫ t ~ τ, ∫ x ~ μ, ∫ y ~ ν, ∫ z ~ ρ, ∫ w ~ σ, f x y z w t :=
  (int_congr fun _ ↦ int_rot4).trans int_swap

/-- Cauchy-Schwarz. -/
theorem int_cs {μ : Measure X} (h : ∀ x, k x ^ 2 ≤ f x * g x) (f0 : ∀ x, 0 ≤ f x := by cont) (g0 : ∀ x, 0 ≤ g x := by cont)
    (hi : Integrable f μ ∧ Integrable g μ ∧ Integrable k μ := by cont) : (∫ x, k x ∂μ) ^ 2 ≤ (∫ x, f x ∂μ) * ∫ x, g x ∂μ := by
  obtain ⟨_, _, _⟩ := hi
  --> left✝¹ : Integrable f μ;  left✝ : Integrable g μ;  right✝ : Integrable k μ
  have (t : ℝ) : 0 ≤ (∫ x, f x ∂μ) * (t * t) + 2 * (∫ x, k x ∂μ) * t + ∫ x, g x ∂μ := by
    ipull
    --> ⊢ 0 ≤ ∫ (x : X), f x * (t * t) + 2 * k x * t + g x ∂μ
    refine int_nonneg fun x ↦ ?_
    --> x : X  ⊢ 0 ≤ f x * (t * t) + 2 * k x * t + g x
    have := two_mul_le_add_of_sq_le_mul (r := -k x * t) (mul_nonneg (f0 x) (sq_nonneg t)) (g0 x) (by linear_combination t ^ 2 * h x)
    --> this : 2 * (-k x * t) ≤ f x * t ^ 2 + g x
    linear_combination this
  have := discrim_le_zero this
  --> this : discrim (∫ (x : X), f x ∂μ) (2 * ∫ (x : X), k x ∂μ) (∫ (x : X), g x ∂μ) ≤ 0
  unfold discrim at this
  --> this : (2 * ∫ (x : X), k x ∂μ) ^ 2 - (4 * ∫ (x : X), f x ∂μ) * ∫ (x : X), g x ∂μ ≤ 0
  linear_combination this / 4
theorem int_mul_sq_le (hf : BM f := by cont) (hg : BM g := by cont) :
    (∫ x ~ μ, f x * g x) ^ 2 ≤ (∫ x ~ μ, f x ^ 2) * ∫ x ~ μ, g x ^ 2 := int_cs fun _ ↦ (mul_pow ..).le
theorem sq_int_le [IsProb μ] (hf : BM f := by cont) : (∫ x ~ μ, f x) ^ 2 ≤ ∫ x ~ μ, f x ^ 2 := by
  simpa only [mul_one, one_pow, int_const_prob] using int_mul_sq_le (μ := μ) hf (.const 1)

theorem int_jensen [IsProb μ] {s : Set ℝ} {φ : ℝ → ℝ} (h : ConvexOn ℝ s φ) (hs : IsClosed s) (hm : ∀ x, f x ∈ s)
    (hφ : ContinuousOn φ s := by cont) (hf : BM f := by cont) : φ (∫ x ~ μ, f x) ≤ ∫ x ~ μ, φ (f x) :=
  let ⟨_, a⟩ := hf.2
  h.map_integral_le hφ hs (.of_forall hm) hf.integrable
    (BM.of_compact (isCompact_Icc.inter_left hs) (hφ.mono fun _ h ↦ h.1) hf.1 fun x ↦ ⟨hm x, abs_le.1 (a x)⟩).integrable
theorem int_jensen_concave [IsProb μ] {s : Set ℝ} {φ : ℝ → ℝ} (h : ConcaveOn ℝ s φ) (hs : IsClosed s) (hm : ∀ x, f x ∈ s)
    (hφ : ContinuousOn φ s := by cont) (hf : BM f := by cont) : ∫ x ~ μ, φ (f x) ≤ φ (∫ x ~ μ, f x) :=
  neg_le_neg_iff.1 ((int_jensen h.neg hs hm hφ.neg).trans_eq int_neg)
theorem int_jensen_pos [IsProb μ] {φ : ℝ → ℝ} (h : ConvexOn ℝ (Set.Ioi 0) φ) (hp : UP f := by cont) (hf : BM f := by cont) :
    φ (∫ x ~ μ, f x) ≤ ∫ x ~ μ, φ (f x) :=
  let ⟨_, a, b⟩ := hp
  have a := Set.Ici_subset_Ioi.2 a
  int_jensen (h.subset a (convex_Ici _)) isClosed_Ici b ((h.continuousOn isOpen_Ioi).mono a)
theorem exp_int_le [IsProb μ] (hf : BM f := by cont) : Real.exp (∫ x ~ μ, f x) ≤ ∫ x ~ μ, Real.exp (f x) :=
  int_jensen convexOn_exp isClosed_univ fun _ ↦ trivial
theorem int_log_le [IsProb μ] (hp : UP f := by cont) (hf : BM f := by cont) : ∫ x ~ μ, Real.log (f x) ≤ Real.log (∫ x ~ μ, f x) :=
  neg_le_neg_iff.1 ((int_jensen_pos strictConcaveOn_log_Ioi.concaveOn.neg).trans_eq int_neg)
theorem int_rpow_le [IsProb μ] (h0 : 0 ≤ c) (h1 : c ≤ 1) (hp : ∀ x, 0 ≤ f x := by cont) (hf : BM f := by cont) :
    ∫ x ~ μ, f x ^ c ≤ (∫ x ~ μ, f x) ^ c := int_jensen_concave (Real.concaveOn_rpow h0 h1) isClosed_Ici hp

/-! ### Constructions -/

/-- The point mass. -/
def pt (x : X) : Law X := ⟨Measure.dirac x, inferInstance⟩

open Classical in
/-- `μ` with density `f`. -/
def wt (f : X → ℝ) (μ : Law X) : Law X :=
  if h : Integrable f (μ : Measure X) then
    ⟨(μ : Measure X).withDensity fun x ↦ ENNReal.ofReal (f x), isFiniteMeasure_withDensity_ofReal h.2⟩
  else 0

/-- Convolution. -/
def cmul [Mul X] (μ ν : Law X) : Law X := (μ.prod ν).map fun p ↦ p.1 * p.2

def cpow [Mul X] [One X] (μ : Law X) : ℕ → Law X
  | 0 => pt 1
  | n + 1 => cmul μ (cpow μ n)

open Classical ProbabilityTheory in
/-- The mixture of the `κ x`. -/
def lbind (μ : Law X) (κ : X → Law Y) : Law Y := if h : BK κ then ⟨h.ker ∘ₘ μ, inferInstance⟩ else 0

@[ipush] theorem int_pt [MeasurableSingletonClass X] {a : X} : ∫ x ~ pt a, f x = f a := integral_dirac _ _
@[ipush] theorem int_pt' {a : X} (hf : Measurable f := by cont) : ∫ x ~ pt a, f x = f a := integral_dirac' _ _ hf.stronglyMeasurable
@[ipush] theorem int_wt (g0 : ∀ x, 0 ≤ g x := by cont) (hg : BM g := by cont) : ∫ x ~ wt g μ, f x = ∫ x ~ μ, g x * f x := by
  rw [show wt g μ = _ from dif_pos hg.integrable]
  --> ⊢ ∫ x ~ ⟨(↑μ).withDensity fun x => ENNReal.ofReal (g x), ⋯⟩, f x = ∫ x ~ μ, g x * f x
  refine (integral_withDensity_eq_integral_toReal_smul hg.1.ennreal_ofReal (.of_forall fun _ ↦ ENNReal.ofReal_lt_top) _).trans ?_
  --> ⊢ ∫ x ~ μ, (ENNReal.ofReal (g x)).toReal • f x = ∫ x ~ μ, g x * f x
  isimp [ENNReal.toReal_ofReal, smul_eq_mul]
@[ipush] theorem int_map {u : Y → X} (hu : Measurable u := by cont) (hf : Measurable f := by cont) :
    ∫ x ~ ν.map u, f x = ∫ y ~ ν, f (u y) := integral_map hu.aemeasurable hf.aestronglyMeasurable
@[ipush] theorem int_prod {f : X × Y → ℝ} (hf : BM f := by cont) : ∫ p ~ μ.prod ν, f p = ∫ x ~ μ, ∫ y ~ ν, f (x, y) :=
  integral_prod _ hf.integrable'
@[ipush] theorem int_cmul [Mul X] [MeasurableMul₂ X] (hf : BM f := by cont) : ∫ z ~ cmul μ μ', f z = ∫ x ~ μ, ∫ y ~ μ', f (x * y) := by
  ipush [cmul]
@[ipush] theorem int_lbind {κ : Y → Law X} (h : BK κ := by cont) (hf : BM f := by cont) :
    ∫ x ~ lbind ν κ, f x = ∫ y ~ ν, ∫ x ~ κ y, f x := by
  rw [show lbind ν κ = _ from dif_pos h]
  --> ⊢ ∫ x ~ ⟨(↑ν).bind ⇑h.ker, ⋯⟩, f x = ∫ y ~ ν, ∫ x ~ κ y, f x
  exact (congrArg (integral · f) Measure.comp_eq_comp_const_apply).trans (ProbabilityTheory.Kernel.integral_comp hf.integrable')
@[ipush] theorem int_zero_law : ∫ x ~ (0 : Law X), f x = 0 := integral_zero_measure _
@[ipush] theorem int_add_law (hf : BM f := by cont) : ∫ x ~ μ + μ', f x = (∫ x ~ μ, f x) + ∫ x ~ μ', f x :=
  integral_add_measure hf.integrable hf.integrable
@[ipush] theorem int_smul_law {c : NNReal} : ∫ x ~ c • μ, f x = c * ∫ x ~ μ, f x := integral_smul_nnreal_measure _ _
@[ipush] theorem int_sum_law {s : Finset ι} {μ : ι → Law X} (hf : BM f := by cont) :
    ∫ x ~ ∑ i ∈ s, μ i, f x = ∑ i ∈ s, ∫ x ~ μ i, f x := by
  rw [FiniteMeasure.toMeasure_sum, integral_finsetSum_measure fun _ _ ↦ hf.integrable]
attribute [ipush] Real.coe_toNNReal tot_prob

instance (a : X) : IsProb (pt a) := Measure.dirac.isProbabilityMeasure
@[ipush] theorem tot_wt (g0 : ∀ x, 0 ≤ g x := by cont) (hg : BM g := by cont) : tot (wt g μ) = ∫ x ~ μ, g x := by ipush [tot, mul_one]
@[ipush] theorem tot_map {u : Y → X} (hu : Measurable u := by cont) : tot (ν.map u) = tot ν := int_map
@[ipush] theorem tot_prod : tot (μ.prod ν) = tot μ * tot ν := by rw [tot, int_prod]; /-> ⊢ ∫ x ~ μ, ∫ y ~ ν, 1 = tot μ * tot ν -/ exact int_const ..
@[ipush] theorem tot_cmul [Mul X] [MeasurableMul₂ X] : tot (cmul μ μ') = tot μ * tot μ' := by ipush [cmul]
@[ipush] theorem tot_cpow [Mul X] [One X] [MeasurableMul₂ X] {n : ℕ} : tot (cpow μ n) = tot μ ^ n := by
  induction n <;> simp only [cpow, tot_prob, tot_cmul, pow_zero, pow_succ', *]
@[ipush] theorem tot_lbind {κ : Y → Law X} (h : BK κ := by cont) : tot (lbind ν κ) = ∫ y ~ ν, tot (κ y) := int_lbind
@[ipush] theorem tot_zero : tot (0 : Law X) = 0 := int_zero_law
@[ipush] theorem tot_add : tot (μ + μ') = tot μ + tot μ' := int_add_law
@[ipush] theorem tot_smul {c : NNReal} : tot (c • μ) = c * tot μ := int_smul_law
@[ipush] theorem tot_sum {s : Finset ι} {μ : ι → Law X} : tot (∑ i ∈ s, μ i) = ∑ i ∈ s, tot (μ i) := int_sum_law
theorem isProb_map [IsProb ν] {u : Y → X} (hu : Measurable u := by cont) : IsProb (ν.map u) := isProb_of_tot (by ipush)
instance [IsProb μ] [IsProb ν] : IsProb (μ.prod ν) := isProb_of_tot (by ipush [mul_one])
instance [Mul X] [MeasurableMul₂ X] [IsProb μ] [IsProb μ'] : IsProb (cmul μ μ') := isProb_map
instance [Mul X] [One X] [MeasurableMul₂ X] [IsProb μ] (n : ℕ) : IsProb (cpow μ n) := isProb_of_tot (by ipush [one_pow])

theorem law_ext_bm (h : ∀ f : X → ℝ, BM f → ∫ x ~ μ, f x = ∫ x ~ μ', f x) : μ = μ' :=
  FiniteMeasure.eq_of_forall_apply_eq _ _ fun s hs ↦ by simpa [integral_indicator_one hs] using h _ (.indicator_one hs)

section Monoid
variable [CommMonoid X] [MeasurableMul₂ X] (μ ν ρ : Law X)
theorem cmul_comm : cmul μ ν = cmul ν μ := law_ext_bm fun f hf ↦ by ipush; rw [int_swap]; /-> ⊢ ∫ y ~ ν, ∫ x ~ μ, f (x * y) = ∫ x ~ ν, ∫ y ~ μ, f (x * y) -/ simp only [mul_comm]
theorem cmul_assoc : cmul (cmul μ ν) ρ = cmul μ (cmul ν ρ) := law_ext_bm fun f hf ↦ by ipush [mul_assoc]
theorem one_cmul : cmul (pt 1) μ = μ := law_ext_bm fun f hf ↦ by ipush [one_mul]
theorem cmul_one : cmul μ (pt 1) = μ := by rw [cmul_comm, one_cmul]
theorem cmul_left_comm : cmul μ (cmul ν ρ) = cmul ν (cmul μ ρ) := by rw [← cmul_assoc, cmul_comm μ, cmul_assoc]
end Monoid

/-- The law of the product of a Poisson process of intensity `μ`. -/
def V [Mul X] [One X] (μ : Law X) : Law X :=
  ⟨Measure.sum fun n : ℕ ↦ ENNReal.ofReal (Real.exp (-tot μ) / n.factorial) • (cpow μ n : Measure X), by
    --> ⊢ IsFiniteMeasure (Measure.sum fun n => ENNReal.ofReal (Real.exp (-tot μ) / ↑n.factorial) • ↑(cpow μ n))
    have h (n : ℕ) : tot (cpow μ n) ≤ tot μ ^ n := by
      induction n with
      --> ⊢ tot (cpow μ 0) ≤ tot μ ^ 0
      | zero => exact (tot_prob (pt 1)).le
      | succ n h =>
        --> h : tot (cpow μ n) ≤ tot μ ^ n  ⊢ tot (cpow μ (n + 1)) ≤ tot μ ^ (n + 1)
        have := tot_nonneg μ
        --> this : 0 ≤ tot μ
        grw [pow_succ', ← h, ← tot_prod, tot_eq_mass, tot_eq_mass]
        --> ⊢ ↑(FiniteMeasure.mass (cpow μ (n + 1))) ≤ ↑(FiniteMeasure.prod μ (cpow μ n)).mass
        exact FiniteMeasure.mass_map_le _ _
    refine ⟨lt_of_le_of_lt ?_ ((Real.summable_pow_div_factorial (tot μ)).mul_left (Real.exp (-tot μ))).tsum_ofReal_lt_top⟩
    --> ⊢ … Set.univ ≤ ∑' (i : ℕ), ENNReal.ofReal (Real.exp (-tot μ) * (tot μ ^ i / ↑i.factorial))
    rw [Measure.sum_apply _ .univ]
    --> ⊢ ∑' (i : ℕ), (ENNReal.ofReal (Real.exp (-tot μ) / ↑i.factorial) • ↑(cpow μ i)) Set.univ ≤ …
    refine ENNReal.tsum_le_tsum fun n ↦ ?_
    --> n : ℕ
    --> ⊢ (ENNReal.ofReal (Real.exp (-tot μ) / ↑n.factorial) • ↑(cpow μ n)) Set.univ ≤ ENNReal.ofReal (Real.exp (-tot μ) * (tot μ ^ n / ↑n.factorial))
    grw [← h, ← mul_comm_div, ENNReal.ofReal_mul (by positivity), tot_eq (cpow _ _), ofReal_measureReal]
    --> ⊢ … ≤ ENNReal.ofReal (Real.exp (-tot μ) / ↑n.factorial) * ↑(cpow μ n) Set.univ
    rfl⟩

/-! ### Kernels -/
section
variable {κ κ' : Z → Law X} {η : Z → Law Y}
@[fun_prop] protected theorem BK.pt {u : Z → X} (h : Measurable u) : BK fun z ↦ pt (u z) := ⟨fun f hf ↦ by ipush; /-> ⊢ BM fun x => f (u x) -/ cont⟩
@[fun_prop] protected theorem BK.wt {g : Z → X → ℝ} (h : BK κ) (hg : BM fun p : Z × X ↦ g p.1 p.2) (g0 : ∀ z x, 0 ≤ g z x) :
    BK fun z ↦ wt (g z) (κ z) := ⟨fun f hf ↦ by ipush; /-> ⊢ BM fun x => ∫ x_1 ~ κ x, g x x_1 * f x_1 -/ cont⟩
@[fun_prop] theorem BK.map {u : Z → X → Y} (h : BK κ) (hu : Measurable fun p : Z × X ↦ u p.1 p.2) :
    BK fun z ↦ (κ z).map (u z) := ⟨fun f hf ↦ by ipush; /-> ⊢ BM fun x => ∫ y ~ κ x, f (u x y) -/ cont⟩
@[fun_prop] theorem BK.prod (h : BK κ) (k : BK η) : BK fun z ↦ (κ z).prod (η z) := ⟨fun f hf ↦ by ipush; /-> ⊢ BM fun x => ∫ x_1 ~ κ x, ∫ y ~ η x, f (x_1, y) -/ cont⟩
@[fun_prop] theorem BK.add (h : BK κ) (k : BK κ') : BK fun z ↦ κ z + κ' z := ⟨fun f hf ↦ by ipush; /-> ⊢ BM fun x => (∫ y ~ κ x, f y) + ∫ y ~ κ' x, f y -/ cont⟩
@[fun_prop] theorem BK.smul {c : Z → NNReal} (h : BK κ) (k : BM fun z ↦ c z) : BK fun z ↦ c z • κ z := ⟨fun f hf ↦ by ipush; /-> ⊢ BM fun x => ↑(c x) * ∫ y ~ κ x, f y -/ cont⟩
@[fun_prop] theorem BK.sum {s : Finset ι} {κ : ι → Z → Law X} (h : ∀ i, BK (κ i)) : BK fun z ↦ ∑ i ∈ s, κ i z := ⟨fun f hf ↦ by ipush; /-> ⊢ BM fun x => ∑ i ∈ s, ∫ x ~ κ i x, f x -/ cont⟩
@[fun_prop] protected theorem BK.lbind {η : Z → X → Law Y} (h : BK κ) (k : BK fun p : Z × X ↦ η p.1 p.2) :
    BK fun z ↦ lbind (κ z) (η z) := ⟨fun f hf ↦ by ipush; /-> ⊢ BM fun x => ∫ y ~ κ x, ∫ x ~ η x y, f x -/ cont⟩
end

/-! ### The weak topology -/
variable [TopologicalSpace X] [Cpt X] [TopologicalSpace Y] [Cpt Y] {P : Type*} [TopologicalSpace P] {κ κ' : P → Law X} {η : P → Law Y}

theorem law_ext (h : ∀ f : X → ℝ, Continuous f → ∫ x ~ μ, f x = ∫ x ~ μ', f x) : μ = μ' :=
  FiniteMeasure.ext_of_forall_integral_eq fun f ↦ h f f.continuous
theorem law_tendsto {l : Filter ι} {κ : ι → Law X} :
    Tendsto κ l (𝓝 μ) ↔ ∀ f : X → ℝ, Continuous f → Tendsto (fun i ↦ ∫ x ~ κ i, f x) l (𝓝 (∫ x ~ μ, f x)) :=
  FiniteMeasure.tendsto_iff_forall_integral_tendsto.trans ⟨fun h f hf ↦ h (.mkOfCompact ⟨f, hf⟩), fun h f ↦ h f f.continuous⟩
theorem continuous_law (h : ∀ f : X → ℝ, Continuous f → Continuous fun p ↦ ∫ x ~ κ p, f x) : Continuous κ :=
  FiniteMeasure.continuous_iff_forall_continuous_integral.2 fun f ↦ h f f.continuous

@[fun_prop] theorem continuous_tot : Continuous (tot (X := X)) := by cont
@[fun_prop] theorem continuous_pt : Continuous (pt (X := X)) := continuous_law fun f hf ↦ by ipush; /-> ⊢ Continuous[inst✝¹, _] fun p => f p -/ cont
@[fun_prop] theorem continuous_wt {g : P → X → ℝ} (h : Continuous κ) (hg : Continuous fun p : P × X ↦ g p.1 p.2) (g0 : ∀ z x, 0 ≤ g z x) :
    Continuous fun z ↦ wt (g z) (κ z) := continuous_law fun f hf ↦ by ipush; /-> ⊢ Continuous[inst✝, _] fun p => ∫ x ~ κ p, g p x * f x -/ cont
@[fun_prop] theorem continuous_map {u : P → X → Y} (h : Continuous κ) (hu : Continuous fun p : P × X ↦ u p.1 p.2) :
    Continuous fun z ↦ (κ z).map (u z) := continuous_law fun f hf ↦ by ipush; /-> ⊢ Continuous[inst✝, _] fun p => ∫ y ~ κ p, f (u p y) -/ cont
@[fun_prop] theorem continuous_prod (h : Continuous κ) (k : Continuous η) : Continuous fun z ↦ (κ z).prod (η z) :=
  continuous_law fun f hf ↦ by ipush; /-> ⊢ Continuous[inst✝, _] fun p => ∫ x ~ κ p, ∫ y ~ η p, f (x, y) -/ cont
@[fun_prop] theorem continuous_cmul [Mul X] [ContinuousMul X] (h : Continuous κ) (k : Continuous κ') :
    Continuous fun z ↦ cmul (κ z) (κ' z) := by cont
@[fun_prop] theorem continuous_cpow [Mul X] [One X] [ContinuousMul X] (h : Continuous κ) (n : ℕ) : Continuous fun z ↦ cpow (κ z) n := by
  induction n <;> cont
@[fun_prop] theorem continuous_lbind {η : P → X → Law Y} (h : Continuous κ) (k : Continuous fun p : P × X ↦ η p.1 p.2) :
    Continuous fun z ↦ lbind (κ z) (η z) := continuous_law fun f hf ↦ by ipush; /-> ⊢ Continuous[inst✝, _] fun p => ∫ y ~ κ p, ∫ x ~ η p y, f x -/ cont

end AP
end
end

section -- Core.Defs
/-! The objects of SPEC.md, section 0. -/

open MeasureTheory

noncomputable section

namespace AP

/-- An activity `e^{yw}` or a cavity value `e^{yu}`. -/
@[ext] structure Act where
  val : ℝ
  one_le : 1 ≤ val
  le_max : val ≤ 250000

instance : TopologicalSpace Act := .induced Act.val inferInstance
instance : MeasurableSpace Act := borel Act
theorem Act.emb : Topology.IsEmbedding Act.val := ⟨⟨rfl⟩, fun _ _ ↦ Act.ext⟩
instance : Cpt Act where
  measurable_eq := rfl
  isCompact_univ := Act.emb.isCompact_preimage' (K := Set.Icc 1 250000) isCompact_Icc (fun x h ↦ ⟨⟨x, h.1, h.2⟩, rfl⟩)
    |>.of_isClosed_subset isClosed_univ fun a _ ↦ ⟨a.2, a.3⟩
  toSecondCountableTopology := Act.emb.secondCountableTopology
  toT2Space := Act.emb.t2Space
@[fun_prop] theorem Act.continuous_val : Continuous Act.val := continuous_induced_dom
theorem Act.val_pos (a : Act) : 0 < a.val := one_pos.trans_le a.2
theorem Act.one_le_val (a : Act) : 1 ≤ a.val := a.2

def clip (x : ℝ) : Act := ⟨max 1 (min x 250000), le_max_left _ _, max_le (by norm_num) (min_le_right _ _)⟩

instance : CommMonoid Act where
  mul a b := ⟨max a.val b.val, le_max_of_le_left a.one_le, max_le a.le_max b.le_max⟩
  one := ⟨1, le_rfl, by norm_num⟩
  mul_assoc _ _ _ := Act.ext (max_assoc _ _ _)
  one_mul a := Act.ext (max_eq_right a.one_le)
  mul_one a := Act.ext (max_eq_left a.one_le)
  mul_comm _ _ := Act.ext (max_comm _ _)

instance : ContinuousMul Act := ⟨continuous_induced_rng.2 (Act.continuous_val.fst'.max Act.continuous_val.snd')⟩
@[fun_prop] theorem continuous_clip : Continuous clip := continuous_induced_rng.2 (by cont : Continuous fun x : ℝ ↦ max 1 (min x 250000))

structure Survey where
  law : Law Act
  prob : IsProb law

attribute [instance] Survey.prob

instance : TopologicalSpace Survey := .induced Survey.law inferInstance
instance : MeasurableSpace Survey := borel Survey
@[ext] theorem Survey.ext {Φ Ψ : Survey} (h : Φ.law = Ψ.law) : Φ = Ψ := by cases Φ; /-> law✝ : Law Act;  prob✝ : IsProb law✝;  h : { law := law✝, prob := prob✝ }.law = Ψ.law  ⊢ { law := law✝, prob := prob✝ } = Ψ -/ congr
@[fun_prop] theorem Survey.continuous_law : Continuous Survey.law := continuous_induced_dom
def Survey.homeo : Survey ≃ₜ ProbabilityMeasure Act :=
  ⟨⟨fun Φ ↦ ⟨Φ.law, Φ.prob⟩, fun μ ↦ ⟨μ.toFiniteMeasure, μ.2⟩, fun _ ↦ rfl, fun _ ↦ rfl⟩,
    continuous_induced_rng.2 continuous_law, continuous_induced_rng.2 ProbabilityMeasure.toFiniteMeasure_continuous⟩
instance : Cpt Survey :=
  have := Survey.homeo.symm.compactSpace
  have := Survey.homeo.isEmbedding.metrizableSpace
  { measurable_eq := rfl }

/-- The deterministic survey. -/
def sure (a : Act) : Survey := ⟨pt a, Measure.dirac.isProbabilityMeasure⟩

instance : CommMonoid Survey where
  mul Φ Ψ := ⟨cmul Φ.law Ψ.law, inferInstance⟩
  one := sure 1
  mul_assoc _ _ _ := Survey.ext (cmul_assoc ..)
  one_mul _ := Survey.ext (one_cmul _)
  mul_one _ := Survey.ext (cmul_one _)
  mul_comm _ _ := Survey.ext (cmul_comm ..)

instance : ContinuousMul Survey := ⟨continuous_induced_rng.2 (continuous_cmul Survey.continuous_law.fst' Survey.continuous_law.snd')⟩

def S (Φ : Survey) : ℝ := ∫ a ~ Φ.law, a.val

theorem one_le_S (Φ : Survey) : 1 ≤ S Φ := const_le_int Act.one_le
theorem S_pos (Φ : Survey) : 0 < S Φ := one_pos.trans_le (one_le_S Φ)
@[fun_prop] theorem continuous_S : Continuous S := by cont

/-- `(1 - t) Φ + t Ψ`, with `t` clamped to `[0, 1]`. -/
def mix (t : ℝ) (Φ Ψ : Survey) : Survey :=
  ⟨(1 - max t 0).toNNReal • Φ.law + (min t 1).toNNReal • Ψ.law, isProb_of_tot (by ipush [Real.coe_toNNReal']; /-> ⊢ max (1 - max t 0) 0 * 1 + max (min t 1) 0 * 1 = 1 -/ grind)⟩

/-- `v(s) = P(A > s)`. -/
def tail (Φ : Survey) (s : ℝ) : ℝ := ∫ a ~ Φ.law, (if s < a.val then 1 else 0)

/-- `v · 1_[0,c]`. -/
def hinge (Φ : Survey) (c : ℝ) : ℝ := ∫ a ~ Φ.law, min a.val c

/-- `v · ṽ`. -/
def dot (Φ Ψ : Survey) : ℝ := ∫ b ~ Ψ.law, hinge Φ b.val

def Y (Φ : Survey) : ℝ := ∫ a ~ Φ.law, √a.val

def Q (Φ : Survey) : Law Act := wt (fun a ↦ a.val / S Φ) Φ.law

instance (Φ : Survey) : IsProb (Q Φ) := isProb_of_tot (by ipush [Q, int_div]; /-> ⊢ (∫ x ~ Φ.law, x.val) / S Φ = 1 -/ exact div_self (S_pos Φ).ne')

def edge (l : Act) (Φ Ψ : Survey) : Survey :=
  ⟨((Q Φ).prod (Q Ψ)).map fun p ↦ clip (l.val / (p.1.val * p.2.val)), isProb_map⟩

def zz (l : Act) (Φ Ψ Θ : Survey) : ℝ := ∫ a ~ Φ.law, ∫ b ~ Ψ.law, ∫ c ~ Θ.law, max l.val (a.val * b.val * c.val)

def BB (l : Act) (Φ Ψ Θ : Survey) : ℝ := ∫ a ~ Φ.law, ∫ b ~ Ψ.law, ∫ c ~ Θ.law, min l.val (a.val * b.val * c.val)

/-! ### One level -/

def E (ω : Law Act) (ν ν' : Law Survey) : Law Survey := (ω.prod (ν.prod ν')).map fun p ↦ edge p.1 p.2.1 p.2.2

def F (μ : Law Survey) : ℝ := ∫ Φ ~ V μ, Real.log (S Φ)

def link (μ ν : Law Survey) : ℝ := ∫ η ~ μ, ∫ Φ ~ ν, Real.log (S (η * Φ)) - Real.log (S Φ)

def G (ω : Law Act) (ν₁ ν₂ ν₃ : Law Survey) : ℝ := link (E ω ν₁ ν₂) ν₃

def bethe (ω : Law Act) (μ : Law Survey) : ℝ := 3 * F μ + G ω (V μ) (V μ) (V μ) - 3 * link μ (V μ)

def kl (μ μ₀ : Law Survey) : ℝ := F μ - F μ₀ - link μ (V μ) + link μ₀ (V μ)

def dw : Law ℝ := ⟨volume.restrict (Set.Icc 0 20), inferInstance⟩

def acts (y : ℝ) : Law Act := dw.map fun w ↦ clip (Real.exp (y * w))

def P (y : ℝ) (μ : Law Survey) : ℝ := bethe (acts y) μ / y

/-! ### Two levels: (prior, posterior) -/

abbrev Pair := Survey × Survey

def Λ (p : Pair) : ℝ := S p.2 / S p.1

def edge₂ (l : Act) (p q : Pair) : Pair := (edge l p.1 q.1, edge l p.2 q.2)

/-- The untilted edge step on pairs. -/
def Eu (ω : Law Act) (π π' : Law Pair) : Law Pair := (ω.prod (π.prod π')).map fun p ↦ edge₂ p.1 p.2.1 p.2.2

def E₂ (ω : Law Act) (π π' : Law Pair) : Law Pair := Eu ω (wt Λ π) (wt Λ π')

def F₂ (μ : Law Pair) : ℝ := ∫ p ~ V μ, Λ p * Real.log (Λ p)

def link₂ (μ π : Law Pair) : ℝ := ∫ e ~ μ, ∫ p ~ π, Λ (e * p) * (Real.log (Λ (e * p)) - Real.log (Λ p))

def G₂ (ω : Law Act) (π₁ π₂ π₃ : Law Pair) : ℝ := link₂ (E₂ ω π₁ π₂) π₃

/-- The potential, if `π` is a fixed point. -/
def U (ω : Law Act) (π : Law Pair) : ℝ := 3 * (∫ p ~ π, Λ p * Real.log (Λ p)) - 2 * G₂ ω π π π

def triv (ν : Law Survey) : Law Pair := ν.map fun Φ ↦ (Φ, Φ)

def full (ν : Law Survey) : Law Pair := lbind ν fun Φ ↦ Φ.law.map fun a ↦ (Φ, sure a)

/-- `π` is a martingale coupling with prior law `ν`. -/
structure Mart (ν : Law Survey) (π : Law Pair) : Prop where
  eq : ∀ f : Survey → Act → ℝ, Continuous ↿f → ∫ p ~ π, ∫ a ~ p.2.law, f p.1 a = ∫ Φ ~ ν, ∫ a ~ Φ.law, f Φ a

def ConvexPost (f : Pair → ℝ) : Prop :=
  ∀ Φ Ψ Θ t, 0 ≤ t → t ≤ 1 → f (Φ, mix t Ψ Θ) ≤ (1 - t) * f (Φ, Ψ) + t * f (Φ, Θ)

/-- `π'` is more informative than `π`. -/
def CxLE (π π' : Law Pair) : Prop := ∀ f : Pair → ℝ, Continuous f → ConvexPost f → ∫ p ~ π, f p ≤ ∫ p ~ π', f p

end AP
end
end

section -- Core.Survey
/-! Formulas for surveys. -/

open MeasureTheory

noncomputable section

namespace AP

variable {l a b : Act} {Φ Φ' Ψ Θ : Survey} {f : Act → ℝ} {t c x y : ℝ} {ω : Law Act} {ν ν' ν'' : Law Survey} {π π' : Law Pair}

@[simp, ipush] theorem Act.val_mul : (a * b).val = max a.val b.val := rfl
@[simp, ipush] theorem Act.val_one : (1 : Act).val = 1 := rfl
theorem clip_val (h : x ≤ 250000) : (clip x).val = max 1 x := congrArg _ (min_eq_left h)
theorem clip_val' (h1 : 1 ≤ x) (h : x ≤ 250000) : (clip x).val = x := (clip_val h).trans (max_eq_right h1)
@[simp] theorem clip_self : clip a.val = a := Act.ext (clip_val' a.2 a.3)
@[ipush] theorem clip_div_val (h : 1 ≤ x := by cont) : (clip (l.val / x)).val = max 1 (l.val / x) :=
  clip_val ((div_le_self l.val_pos.le h).trans l.3)

theorem survey_ext (h : ∀ f : Act → ℝ, Continuous f → ∫ a ~ Φ.law, f a = ∫ a ~ Ψ.law, f a) : Φ = Ψ := Survey.ext (law_ext h)
theorem continuous_survey {X : Type*} [TopologicalSpace X] {Φ : X → Survey} (h : Continuous fun x ↦ (Φ x).law) : Continuous Φ :=
  continuous_induced_rng.2 h
@[fun_prop] theorem Survey.continuous_mk {X : Type*} [TopologicalSpace X] {μ : X → Law Act} {k : ∀ x, IsProb (μ x)} (h : Continuous μ) :
    Continuous fun x ↦ Survey.mk (μ x) (k x) := continuous_survey h
@[fun_prop] theorem continuous_sure : Continuous sure := continuous_survey continuous_pt
@[fun_prop] theorem continuous_mix : Continuous fun p : ℝ × Survey × Survey ↦ mix p.1 p.2.1 p.2.2 := by cont
@[fun_prop] theorem continuous_hinge : Continuous fun p : Survey × ℝ ↦ hinge p.1 p.2 := by cont
@[fun_prop] theorem continuous_dot : Continuous fun p : Pair ↦ dot p.1 p.2 := by cont
@[fun_prop] theorem continuous_Y : Continuous Y := by cont
@[fun_prop] theorem continuous_Q : Continuous Q := by cont
@[fun_prop] theorem continuous_Λ : Continuous Λ := by cont
@[fun_prop] theorem continuous_edge : Continuous fun p : Act × Survey × Survey ↦ edge p.1 p.2.1 p.2.2 := by cont
@[fun_prop] theorem continuous_edge₂ : Continuous fun p : Act × Pair × Pair ↦ edge₂ p.1 p.2.1 p.2.2 := by cont
@[fun_prop] theorem continuous_zz : Continuous fun p : Act × Survey × Survey × Survey ↦ zz p.1 p.2.1 p.2.2.1 p.2.2.2 := by cont
@[fun_prop] theorem continuous_BB : Continuous fun p : Act × Survey × Survey × Survey ↦ BB p.1 p.2.1 p.2.2.1 p.2.2.2 := by cont
theorem Λ_pos (p : Pair) : 0 < Λ p := by unfold Λ; /-> ⊢ 0 < S p.2 / S p.1 -/ cont

/-! ### Integrals -/

@[ipush] theorem int_sure : ∫ b ~ (sure a).law, f b = f a := int_pt
@[ipush] theorem int_one : ∫ b ~ (1 : Survey).law, f b = f 1 := int_pt
@[ipush] theorem int_mul (hf : BM f := by cont) : ∫ a ~ (Φ * Ψ).law, f a = ∫ a ~ Φ.law, ∫ b ~ Ψ.law, f (a * b) := int_cmul
@[ipush] theorem int_mix (h0 : 0 ≤ t := by cont) (h1 : t ≤ 1 := by cont) (hf : BM f := by cont) :
    ∫ a ~ (mix t Φ Ψ).law, f a = (1 - t) * (∫ a ~ Φ.law, f a) + t * ∫ a ~ Ψ.law, f a := by ipush [mix, max_eq_left h0, min_eq_left h1]
@[ipush] theorem int_Q : ∫ a ~ Q Φ, f a = (∫ a ~ Φ.law, a.val * f a) / S Φ := by ipush [Q, div_mul_eq_mul_div, int_div]
@[ipush] theorem int_edge (hf : BM f := by cont) : ∫ a ~ (edge l Φ Ψ).law, f a =
    (∫ a ~ Φ.law, ∫ b ~ Ψ.law, a.val * b.val * f (clip (l.val / (a.val * b.val)))) / (S Φ * S Ψ) := by
  ipush [edge]; ipull; icongr a b; /-> a b : Act  ⊢ a.val * (b.val * f (clip (l.val / (a.val * b.val))) / S Ψ) / S Φ = … / (S Φ * S Ψ) -/ ring
@[ipush] theorem int_E {f : Survey → ℝ} (hf : BM f := by cont) : ∫ η ~ E ω ν ν', f η = ∫ l ~ ω, ∫ Φ ~ ν, ∫ Ψ ~ ν', f (edge l Φ Ψ) := by ipush [E]
@[ipush] theorem int_Eu {f : Pair → ℝ} (hf : BM f := by cont) : ∫ e ~ Eu ω π π', f e = ∫ l ~ ω, ∫ p ~ π, ∫ q ~ π', f (edge₂ l p q) := by ipush [Eu]
@[ipush] theorem int_E₂ {f : Pair → ℝ} (hf : BM f := by cont) :
    ∫ e ~ E₂ ω π π', f e = ∫ l ~ ω, ∫ p ~ π, ∫ q ~ π', Λ p * Λ q * f (edge₂ l p q) := by ipush [E₂, mul_assoc, int_const_mul]
@[ipush] theorem int_triv {f : Pair → ℝ} (hf : BM f := by cont) : ∫ p ~ triv ν, f p = ∫ Φ ~ ν, f (Φ, Φ) := int_map
@[ipush] theorem int_full {f : Pair → ℝ} (hf : BM f := by cont) : ∫ p ~ full ν, f p = ∫ Φ ~ ν, ∫ a ~ Φ.law, f (Φ, sure a) := by ipush [full]
theorem int_dw {f : ℝ → ℝ} : ∫ w ~ dw, f w = ∫ w in 0..20, f w :=
  integral_Icc_eq_integral_Ioc.trans (intervalIntegral.integral_of_le (by cont)).symm
theorem int_acts (hf : Measurable f := by cont) : ∫ l ~ acts y, f l = ∫ w in 0..20, f (clip (Real.exp (y * w))) := by ipush [acts, int_dw]
@[ipush] theorem tot_dw : tot dw = 20 := by rw [tot, int_dw]; /-> ⊢ ∫ (w : ℝ) in 0..20, 1 = 20 -/ simp
@[ipush] theorem tot_acts : tot (acts y) = 20 := by ipush [acts]
@[ipush] theorem tot_E : tot (E ω ν ν') = tot ω * (tot ν * tot ν') := by ipush [E]
@[ipush] theorem tot_Eu : tot (Eu ω π π') = tot ω * (tot π * tot π') := by ipush [Eu]
@[ipush] theorem tot_E₂ : tot (E₂ ω π π') = tot ω * ((∫ p ~ π, Λ p) * ∫ p ~ π', Λ p) := by ipush [E₂]
@[ipush] theorem tot_triv : tot (triv ν) = tot ν := int_triv
@[ipush] theorem tot_full : tot (full ν) = tot ν := by ipush [tot, int_const_prob]
instance [IsProb ν] : IsProb (triv ν) := isProb_map
instance [IsProb ν] : IsProb (full ν) := isProb_of_tot (by ipush)
@[fun_prop] theorem continuous_acts : Continuous acts := continuous_law fun f hf ↦ by
  --> ⊢ Continuous fun p => ∫ x ~ acts p, f x
  isimp [int_acts]; /-> ⊢ Continuous fun p => ∫ (w : ℝ) in 0..20, f (clip (Real.exp (p * w))) -/ exact intervalIntegral.continuous_parametric_intervalIntegral_of_continuous' (by cont) _ _

/-! ### `S`, `hinge`, `dot` -/

@[simp] theorem S_sure : S (sure a) = a.val := int_sure
@[simp] theorem S_one : S 1 = 1 := int_sure
theorem S_le (Φ : Survey) : S Φ ≤ 250000 := int_le_const Act.le_max
@[simp] theorem Λ_diag : Λ (Φ, Φ) = 1 := div_self (S_pos Φ).ne'
theorem S_mix (h0 : 0 ≤ t := by cont) (h1 : t ≤ 1 := by cont) : S (mix t Φ Ψ) = (1 - t) * S Φ + t * S Ψ := int_mix
theorem S_mul_eq : S (Φ * Ψ) = ∫ a ~ Φ.law, ∫ b ~ Ψ.law, max a.val b.val := int_mul

@[simp] theorem hinge_sure : hinge (sure a) c = min a.val c := int_sure
theorem hinge_mix (h0 : 0 ≤ t := by cont) (h1 : t ≤ 1 := by cont) : hinge (mix t Φ Ψ) c = (1 - t) * hinge Φ c + t * hinge Ψ c := int_mix
theorem hinge_le_S (Φ : Survey) (c : ℝ) : hinge Φ c ≤ S Φ := int_mono fun _ ↦ min_le_left _ _
theorem hinge_le (Φ : Survey) (c : ℝ) : hinge Φ c ≤ c := int_le_const fun _ ↦ min_le_right _ _
@[gcongr] theorem hinge_mono (h : x ≤ c) : hinge Φ x ≤ hinge Φ c := by unfold hinge; /-> ⊢ ∫ a ~ Φ.law, min a.val x ≤ ∫ a ~ Φ.law, min a.val c -/ gcongr
theorem hinge_of_le_one (h : c ≤ 1) : hinge Φ c = c := (int_congr fun a : Act ↦ min_eq_right (h.trans a.2)).trans int_const_prob
theorem hinge_pos (h : 0 < c) : 0 < hinge Φ c := by unfold hinge; /-> ⊢ 0 < ∫ a ~ Φ.law, min a.val c -/ cont
theorem hinge_nonneg (h : 0 ≤ c) : 0 ≤ hinge Φ c := by unfold hinge; /-> ⊢ 0 ≤ ∫ a ~ Φ.law, min a.val c -/ cont
theorem one_le_hinge (h : 1 ≤ c) : 1 ≤ hinge Φ c := const_le_int (by cont)

theorem dot_eq : dot Φ Ψ = ∫ a ~ Φ.law, ∫ b ~ Ψ.law, min a.val b.val := int_swap
theorem dot_comm (Φ Ψ : Survey) : dot Φ Ψ = dot Ψ Φ := by rw [dot_eq]; /-> ⊢ ∫ a ~ Φ.law, ∫ b ~ Ψ.law, min a.val b.val = dot Ψ Φ -/ simp only [dot, hinge, min_comm]
@[simp] theorem dot_sure : dot Φ (sure a) = hinge Φ a.val := int_sure
@[simp] theorem dot_one : dot Φ 1 = 1 := dot_sure.trans (hinge_of_le_one le_rfl)
theorem dot_mix (h0 : 0 ≤ t := by cont) (h1 : t ≤ 1 := by cont) : dot Θ (mix t Φ Ψ) = (1 - t) * dot Θ Φ + t * dot Θ Ψ := int_mix
theorem one_le_dot (Φ Ψ : Survey) : 1 ≤ dot Φ Ψ := const_le_int (by cont)
theorem dot_le_left (Φ Ψ : Survey) : dot Φ Ψ ≤ S Φ := int_le_const fun _ ↦ hinge_le_S _ _
theorem dot_le_right (Φ Ψ : Survey) : dot Φ Ψ ≤ S Ψ := dot_comm Φ Ψ ▸ dot_le_left _ _
theorem S_mul : S (Φ * Ψ) = S Φ + S Ψ - dot Φ Ψ := by
  isplit [S_mul_eq, dot_eq, fun a b : ℝ ↦ eq_sub_of_add_eq (max_add_min a b)]; /-> ⊢ ((∫ x ~ Φ.law, x.val) + ∫ x ~ Ψ.law, x.val) - ∫ x ~ Φ.law, ∫ x_1 ~ Ψ.law, min x.val x_1.val = S Φ + S Ψ - ∫ a ~ Φ.law, ∫ b ~ Ψ.law, min a.val b.val -/ rfl
theorem S_le_mul_left (Φ Ψ : Survey) : S Φ ≤ S (Φ * Ψ) := by rw [S_mul]; /-> ⊢ S Φ ≤ S Φ + S Ψ - dot Φ Ψ -/ linear_combination dot_le_right Φ Ψ
theorem S_le_mul_right (Φ Ψ : Survey) : S Ψ ≤ S (Φ * Ψ) := mul_comm Φ Ψ ▸ S_le_mul_left _ _

theorem one_le_Y (Φ : Survey) : 1 ≤ Y Φ := const_le_int fun a ↦ Real.one_le_sqrt.2 a.2
@[simp] theorem Y_sure : Y (sure a) = √a.val := int_sure
theorem Y_mix (h0 : 0 ≤ t := by cont) (h1 : t ≤ 1 := by cont) : Y (mix t Φ Ψ) = (1 - t) * Y Φ + t * Y Ψ := int_mix
theorem Y_sq_le (Φ : Survey) : Y Φ ^ 2 ≤ S Φ := le_of_le_of_eq sq_int_le (int_congr fun a ↦ Real.sq_sqrt a.val_pos.le)
theorem Y_le_sqrt (Φ : Survey) : Y Φ ≤ √(S Φ) := Real.le_sqrt_of_sq_le (Y_sq_le Φ)

/-! ### `zz`, `BB` -/

theorem zz_eq : zz l Φ Ψ Θ = l.val + S Φ * S Ψ * S Θ - BB l Φ Ψ Θ := by
  isplit [zz, BB, S, fun a b : ℝ ↦ eq_sub_of_add_eq (max_add_min a b)]
theorem zz_mix (h0 : 0 ≤ t := by cont) (h1 : t ≤ 1 := by cont) : zz l (mix t Φ Φ') Ψ Θ = (1 - t) * zz l Φ Ψ Θ + t * zz l Φ' Ψ Θ := int_mix
theorem BB_mix (h0 : 0 ≤ t := by cont) (h1 : t ≤ 1 := by cont) : BB l (mix t Φ Φ') Ψ Θ = (1 - t) * BB l Φ Ψ Θ + t * BB l Φ' Ψ Θ := int_mix
theorem int_zz_sure : ∫ a ~ Φ.law, zz l (sure a) Ψ Θ = zz l Φ Ψ Θ := by ipush [zz]
theorem int_BB_sure : ∫ a ~ Φ.law, BB l (sure a) Ψ Θ = BB l Φ Ψ Θ := by ipush [BB]
theorem BB_eq_hinge : BB l Φ Ψ Θ = ∫ a ~ Φ.law, ∫ b ~ Ψ.law, a.val * b.val * hinge Θ (l.val / (a.val * b.val)) := by
  ipull [BB, hinge, mul_min_of_nonneg, mul_div_cancel₀, min_comm l.val]

section
variable (l Φ Ψ Θ)
theorem BB_comm : BB l Φ Ψ Θ = BB l Ψ Φ Θ := by rw [BB, BB, int_swap]; icongr a b; /-> a b : Act  ⊢ ∫ c ~ Θ.law, min l.val (b.val * a.val * c.val) = ∫ c ~ Θ.law, min l.val (a.val * b.val * c.val) -/ rw [mul_comm]
theorem BB_comm' : BB l Φ Ψ Θ = BB l Φ Θ Ψ := by unfold BB; icongr a; rw [int_swap]; icongr b c; /-> a b c : Act  ⊢ min l.val (a.val * c.val * b.val) = min l.val (a.val * b.val * c.val) -/ rw [mul_right_comm]
theorem zz_comm : zz l Φ Ψ Θ = zz l Ψ Φ Θ := by rw [zz_eq, zz_eq, BB_comm, mul_comm (S Φ)]
theorem zz_comm' : zz l Φ Ψ Θ = zz l Φ Θ Ψ := by rw [zz_eq, zz_eq, BB_comm', mul_right_comm]
theorem one_le_BB : 1 ≤ BB l Φ Ψ Θ := const_le_int fun _ ↦ const_le_int fun _ ↦ const_le_int (by cont)
theorem BB_le_left : BB l Φ Ψ Θ ≤ l.val := int_le_const fun _ ↦ int_le_const fun _ ↦ int_le_const fun _ ↦ min_le_left _ _
theorem BB_le_right : BB l Φ Ψ Θ ≤ S Φ * S Ψ * S Θ := by ipull [BB, S]; imono a b c; /-> a b c : Act  ⊢ min l.val (a.val * b.val * c.val) ≤ a.val * b.val * c.val -/ exact min_le_right _ _
theorem le_zz_left : l.val ≤ zz l Φ Ψ Θ := by rw [zz_eq]; /-> ⊢ l.val ≤ l.val + S Φ * S Ψ * S Θ - BB l Φ Ψ Θ -/ linear_combination BB_le_right l Φ Ψ Θ
theorem le_zz_right : S Φ * S Ψ * S Θ ≤ zz l Φ Ψ Θ := by rw [zz_eq]; /-> ⊢ S Φ * S Ψ * S Θ ≤ l.val + S Φ * S Ψ * S Θ - BB l Φ Ψ Θ -/ linear_combination BB_le_left l Φ Ψ Θ
theorem one_le_zz : 1 ≤ zz l Φ Ψ Θ := l.2.trans (le_zz_left ..)
theorem zz_pos : 0 < zz l Φ Ψ Θ := l.val_pos.trans_le (le_zz_left ..)

/-! ### `edge`, `mix` -/

theorem edge_comm : edge l Φ Ψ = edge l Ψ Φ := survey_ext fun f hf ↦ by ipush; rw [int_swap]; /-> ⊢ (∫ y ~ Ψ.law, ∫ x ~ Φ.law, x.val * y.val * f (clip (l.val / (x.val * y.val)))) / (S Φ * S Ψ) = (∫ a ~ Ψ.law, ∫ b ~ Φ.law, a.val * b.val * f (clip (l.val / (a.val * b.val)))) / (S Ψ * S Φ) -/ simp only [mul_comm]
end

theorem S_edge_mul : S (edge l Φ Ψ * Θ) = zz l Φ Ψ Θ / (S Φ * S Ψ) := by
  ipush [S_mul_eq, zz]; congr 1; ipull; icongr a b c
  --> a b c : Act
  --> ⊢ a.val * b.val * max (max 1 (l.val / (a.val * b.val))) c.val = max l.val (a.val * b.val * c.val)
  rw [max_comm, ← max_assoc, max_eq_left c.2]; /-> ⊢ a.val * b.val * max c.val (l.val / (a.val * b.val)) = max l.val (a.val * b.val * c.val) -/ isimp [mul_max_of_nonneg, mul_div_cancel₀, max_comm l.val]
theorem S_edge_mul' : S (edge l Φ Ψ * Θ) = S Θ + l.val / (S Φ * S Ψ) - BB l Φ Ψ Θ / (S Φ * S Ψ) := by
  rw [S_edge_mul, zz_eq]; field_simp (disch := cont); /-> ⊢ l.val + S Φ * S Ψ * S Θ - BB l Φ Ψ Θ = S Φ * S Ψ * S Θ + l.val - BB l Φ Ψ Θ -/ ring
theorem S_edge : S (edge l Φ Ψ) = zz l Φ Ψ 1 / (S Φ * S Ψ) := by rw [← S_edge_mul, mul_one]
theorem S_edge_mul_le (l Φ Ψ Θ) : S (edge l Φ Ψ * Θ) ≤ S Θ + l.val / (S Φ * S Ψ) := S_edge_mul' ▸ sub_le_self _ (by cont)
theorem le_S_edge_mul (l : Act) (Φ Ψ Θ : Survey) : ∫ c ~ Θ.law, max c.val (l.val / (S Φ * S Ψ)) ≤ S (edge l Φ Ψ * Θ) := by
  rw [S_edge_mul, zz_comm', zz_comm, ← int_zz_sure]; ipull; imono c
  --> c : Act  ⊢ max c.val (l.val / (S Φ * S Ψ)) ≤ zz l (sure c) Φ Ψ / (S Φ * S Ψ)
  refine max_le ?_ (by grw [← le_zz_left])
  --> ⊢ c.val ≤ zz l (sure c) Φ Ψ / (S Φ * S Ψ)
  grw [← le_zz_right, S_sure, mul_assoc, mul_div_cancel_right₀ _ (by cont)]
theorem Λ_edge_mul {p q r : Pair} : Λ p * Λ q * Λ (edge₂ l p q * r) = zz l p.2 q.2 r.2 / zz l p.1 q.1 r.1 := by
  simp only [Λ, edge₂, Prod.fst_mul, Prod.snd_mul, S_edge_mul]; /-> ⊢ S p.2 / S p.1 * (S q.2 / S q.1) * (zz l p.2 q.2 r.2 / (S p.2 * S q.2) / (zz l p.1 q.1 r.1 / (S p.1 * S q.1))) = zz l p.2 q.2 r.2 / zz l p.1 q.1 r.1 -/ field_simp (disch := cont)

theorem sure_one : sure 1 = 1 := rfl
theorem sure_mul : sure (a * b) = sure a * sure b := survey_ext fun f hf ↦ by ipush
theorem edge_sure : edge l (sure a) (sure b) = sure (clip (l.val / (a.val * b.val))) :=
  survey_ext fun f hf ↦ by ipush [S_sure, mul_div_cancel_left₀]
@[simp] theorem mix_zero : mix 0 Φ Ψ = Φ := survey_ext fun f hf ↦ by ipush; /-> ⊢ ((1 - 0) * ∫ a ~ Φ.law, f a) + 0 * ∫ a ~ Ψ.law, f a = ∫ a ~ Φ.law, f a -/ ring
@[simp] theorem mix_one : mix 1 Φ Ψ = Ψ := survey_ext fun f hf ↦ by ipush; /-> ⊢ ((1 - 1) * ∫ a ~ Φ.law, f a) + 1 * ∫ a ~ Ψ.law, f a = ∫ a ~ Ψ.law, f a -/ ring
theorem mix_self (h0 : 0 ≤ t := by cont) (h1 : t ≤ 1 := by cont) : mix t Φ Φ = Φ := survey_ext fun f hf ↦ by ipush; /-> ⊢ ((1 - t) * ∫ a ~ Φ.law, f a) + t * ∫ a ~ Φ.law, f a = ∫ a ~ Φ.law, f a -/ ring
theorem mix_mul : mix t Φ Ψ * Θ = mix t (Φ * Θ) (Ψ * Θ) := survey_ext fun f hf ↦ by ipush [mix]
theorem mix_weight_le_one (h0 : 0 ≤ t) (h1 : t ≤ 1) : t * S Φ' / S (mix t Φ Φ') ≤ 1 := by
  rw [div_le_one (S_pos _), S_mix]; /-> ⊢ t * S Φ' ≤ (1 - t) * S Φ + t * S Φ' -/ cont
/-- `edge` is projective. -/
theorem edge_mix (h0 : 0 ≤ t := by cont) (h1 : t ≤ 1 := by cont) :
    edge l (mix t Φ Φ') Ψ = mix (t * S Φ' / S (mix t Φ Φ')) (edge l Φ Ψ) (edge l Φ' Ψ) := survey_ext fun f hf ↦ by
  --> ⊢ ∫ a ~ (edge l (mix t Φ Φ') Ψ).law, f a = ∫ a ~ (mix (t * S Φ' / S (mix t Φ Φ')) (edge l Φ Ψ) (edge l Φ' Ψ)).law, f a
  rw [int_mix (h1 := mix_weight_le_one h0 h1)]; ipush
  generalize (∫ a ~ Φ.law, ∫ b ~ Ψ.law, _) = x; generalize (∫ a ~ Φ'.law, ∫ b ~ Ψ.law, _) = y
  --> x y : ℝ
  --> ⊢ ((1 - t) * x + t * y) / (S (mix t Φ Φ') * S Ψ) = (1 - t * S Φ' / S (mix t Φ Φ')) * (x / (S Φ * S Ψ)) + t * S Φ' / S (mix t Φ Φ') * (y / (S Φ' * S Ψ))
  field_simp (disch := cont); rw [S_mix]; /-> ⊢ ((1 - t) * x + t * y) * S Φ = x * ((1 - t) * S Φ + t * S Φ' - t * S Φ') + t * y * S Φ -/ ring

/-! ### `E`, `G` -/

theorem E_comm (ω ν ν') : E ω ν ν' = E ω ν' ν := law_ext fun f hf ↦ by ipush; icongr l; rw [int_swap]; icongr Φ Ψ; /-> l : Act;  Φ Ψ : Survey  ⊢ f (edge l Ψ Φ) = f (edge l Φ Ψ) -/ rw [edge_comm]
theorem edge₂_comm (l p q) : edge₂ l p q = edge₂ l q p := Prod.ext (edge_comm ..) (edge_comm ..)
theorem Eu_comm (ω π π') : Eu ω π π' = Eu ω π' π := law_ext fun f hf ↦ by ipush; icongr l; rw [int_swap]; icongr p q; /-> l : Act;  p q : Pair  ⊢ f (edge₂ l q p) = f (edge₂ l p q) -/ rw [edge₂_comm]
theorem E₂_comm (ω π π') : E₂ ω π π' = E₂ ω π' π := Eu_comm ..
theorem G_eq : G ω ν ν' ν'' = ∫ l ~ ω, ∫ Φ ~ ν, ∫ Ψ ~ ν', ∫ Θ ~ ν'', Real.log (zz l Φ Ψ Θ / (S Φ * S Ψ * S Θ)) := by
  ipush [G, link, S_edge_mul, ← Real.log_div, div_div]
theorem G_comm (ω ν ν' ν'') : G ω ν ν' ν'' = G ω ν' ν ν'' := by rw [G, G, E_comm]
theorem G_comm' (ω ν ν' ν'') : G ω ν ν' ν'' = G ω ν ν'' ν' := by
  rw [G_eq, G_eq]; icongr l Φ; rw [int_swap]; icongr Ψ Θ; /-> l : Act;  Φ Ψ Θ : Survey  ⊢ Real.log (zz l Φ Θ Ψ / (S Φ * S Θ * S Ψ)) = Real.log (zz l Φ Ψ Θ / (S Φ * S Ψ * S Θ)) -/ rw [zz_comm', mul_right_comm]

end AP
end
end

section -- Core.Poisson
/-! Compound Poisson laws on a measurable commutative monoid. -/

open MeasureTheory Filter Topology

noncomputable section
set_option maxHeartbeats 200000

theorem Subtype.val_nonneg (t : unitInterval) : 0 ≤ t.1 := t.2.1
theorem Subtype.val_le_one (t : unitInterval) : t.1 ≤ 1 := t.2.2

namespace AP

instance : Cpt unitInterval := {}
/-- The uniform law on `[0, 1]`. -/
def unif : Law unitInterval := ⟨volume, inferInstance⟩
instance : IsProb unif := inferInstanceAs (IsProbabilityMeasure volume)
theorem int_unif (f : ℝ → ℝ) : ∫ t ~ unif, f t = ∫ t in 0..1, f t :=
  (integral_subtype measurableSet_Icc f).trans (integral_Icc_eq_integral_Ioc.trans (intervalIntegral.integral_of_le zero_le_one).symm)

variable {X Y Z : Type*} [MeasurableSpace X] [MeasurableSpace Y] [MeasurableSpace Z] {μ μ' σ : Law X} {f g : X → ℝ} {t : ℝ}

/-- `(1 - t) μ + t μ'`, for `0 ≤ t ≤ 1`. -/
def seg (t : ℝ) (μ μ' : Law X) : Law X := (1 - t).toNNReal • μ + t.toNNReal • μ'
@[ipush] theorem int_seg (h0 : 0 ≤ t := by cont) (h1 : t ≤ 1 := by cont) (hf : BM f := by cont) :
    ∫ x ~ seg t μ μ', f x = (1 - t) * (∫ x ~ μ, f x) + t * ∫ x ~ μ', f x := by ipush [seg]
@[ipush] theorem tot_seg (h0 : 0 ≤ t := by cont) (h1 : t ≤ 1 := by cont) : tot (seg t μ μ') = (1 - t) * tot μ + t * tot μ' := int_seg
@[simp] theorem seg_zero : seg 0 μ μ' = μ := by simp [seg]
@[simp] theorem seg_one : seg 1 μ μ' = μ' := by simp [seg]
theorem isProb_seg [IsProb μ] [IsProb μ'] (h0 : 0 ≤ t) (h1 : t ≤ 1) : IsProb (seg t μ μ') := isProb_of_tot (by ipush; /-> ⊢ (1 - t) * 1 + t * 1 = 1 -/ ring)

variable [CommMonoid X] [MeasurableMul₂ X] [CommMonoid Y] [MeasurableMul₂ Y]

theorem hasSum_V (μ : Law X) (hf : BM f) :
    HasSum (fun n : ℕ ↦ Real.exp (-tot μ) / n.factorial * ∫ x ~ cpow μ n, f x) (∫ x ~ V μ, f x) :=
  (hasSum_integral_measure (hf.integrable (μ := V μ))).congr_fun fun n ↦ by
    --> ⊢ Real.exp (-tot μ) / ↑n.factorial * ∫ x ~ cpow μ n, f x = ∫ (x : X), f x ∂ENNReal.ofReal (Real.exp (-tot μ) / ↑n.factorial) • ↑(cpow μ n)
    rw [integral_smul_measure, ENNReal.toReal_ofReal (by cont)]; /-> ⊢ … = (Real.exp (-tot μ) / ↑n.factorial) • ∫ x ~ cpow μ n, f x -/ rfl

/-- Characters. -/
theorem int_V_char (h1 : f 1 = 1) (hm : ∀ x y, f (x * y) = f x * f y) (hf : BM f := by cont) :
    ∫ x ~ V μ, f x = Real.exp ((∫ x ~ μ, f x) - tot μ) := by
  have h (n) : ∫ x ~ cpow μ n, f x = (∫ x ~ μ, f x) ^ n := by
    induction n with
    --> ⊢ ∫ x ~ cpow μ 0, f x = (∫ x ~ μ, f x) ^ 0
    | zero => ipush [cpow, h1, pow_zero]
    --> h : ∫ x ~ cpow μ n, f x = (∫ x ~ μ, f x) ^ n  ⊢ ∫ x ~ cpow μ (n + 1), f x = (∫ x ~ μ, f x) ^ (n + 1)
    | succ n h => ipush [cpow, hm, int_const_mul, int_mul_const, h, pow_succ']
  rw [sub_eq_add_neg, Real.exp_add]
  --> ⊢ ∫ x ~ V μ, f x = Real.exp (∫ x ~ μ, f x) * Real.exp (-tot μ)
  have := NormedSpace.expSeries_div_hasSum_exp (∫ x ~ μ, f x)
  --> this : HasSum (fun n => (∫ x ~ μ, f x) ^ n / ↑n.factorial) (NormedSpace.exp (∫ x ~ μ, f x))
  rw [← Real.exp_eq_exp_ℝ] at this
  --> this : HasSum (fun n => (∫ x ~ μ, f x) ^ n / ↑n.factorial) (Real.exp (∫ x ~ μ, f x))
  exact (hasSum_V μ hf).unique ((this.mul_right _).congr_fun fun n ↦ by rw [h]; /-> n : ℕ  ⊢ Real.exp (-tot μ) / ↑n.factorial * (∫ x ~ μ, f x) ^ n = (∫ x ~ μ, f x) ^ n / ↑n.factorial * Real.exp (-tot μ) -/ ring)

instance : IsProb (V μ) := isProb_of_tot (by rw [tot, int_V_char rfl (by simp), ← tot, sub_self, Real.exp_zero])

theorem V_map {u : X → Y} (h1 : u 1 = 1) (hm : ∀ x y, u (x * y) = u x * u y) (hu : Measurable u := by cont) :
    (V μ).map u = V (μ.map u) := by
  have h (n) : cpow (μ.map u) n = (cpow μ n).map u := by
    induction n with
    --> ⊢ cpow (FiniteMeasure.map μ u) 0 = FiniteMeasure.map (cpow μ 0) u
    | zero => exact law_ext_bm fun f hf ↦ by ipush [cpow, h1]
    --> h : cpow (FiniteMeasure.map μ u) n = FiniteMeasure.map (cpow μ n) u
    --> ⊢ cpow (FiniteMeasure.map μ u) (n + 1) = FiniteMeasure.map (cpow μ (n + 1)) u
    | succ n h => exact law_ext_bm fun f hf ↦ by ipush [cpow, hm, h]
  refine law_ext_bm fun f hf ↦ HasSum.unique ?_ (hasSum_V _ hf)
  --> f : Y → ℝ;  hf : BM f
  --> ⊢ HasSum (fun n => Real.exp (-tot (FiniteMeasure.map μ u)) / ↑n.factorial * ∫ x ~ cpow (FiniteMeasure.map μ u) n, f x) (∫ x ~ FiniteMeasure.map (V μ) u, f x)
  ipush [h]; /-> ⊢ HasSum (fun n => Real.exp (-tot μ) / ↑n.factorial * ∫ y ~ cpow μ n, f (u y)) (∫ y ~ V μ, f (u y)) -/ exact hasSum_V μ (hf.comp hu)

theorem ae_V {p : X → Prop} (hp : MeasurableSet {x | p x}) (h1 : p 1) (hm : ∀ x y, p x → p y → p (x * y))
    (h : ∀ᵐ x ∂(μ : Measure X), p x) : ∀ᵐ x ∂(V μ : Measure X), p x := by
  refine Measure.ae_sum_iff.2 fun n ↦ Measure.ae_smul_measure ?_ _
  --> n : ℕ  ⊢ ∀ᵐ (x : X) ∂↑(cpow μ n), p x
  induction n with
  --> ⊢ ∀ᵐ (x : X) ∂↑(cpow μ 0), p x
  | zero => exact (ae_dirac_iff hp).2 h1
  | succ n k =>
    --> k : ∀ᵐ (x : X) ∂↑(cpow μ n), p x  ⊢ ∀ᵐ (x : X) ∂↑(cpow μ (n + 1)), p x
    refine (ae_map_iff measurable_mul.aemeasurable hp).2 ((Measure.ae_prod_iff_ae_ae (measurable_mul hp)).2 ?_)
    --> ⊢ ∀ᵐ (x : X) ∂↑μ, ∀ᵐ (y : X) ∂↑(cpow μ n), (fun p => p.1 * p.2) (x, y) ∈ {x | p x}
    exact h.mono fun x a ↦ k.mono fun y ↦ hm x y a

open Finset in
theorem V_add (μ μ' : Law X) : V (μ + μ') = cmul (V μ) (V μ') := by
  have h (n) (f : X → ℝ) (hf : BM f) : ∫ x ~ cpow (μ + μ') n, f x =
      ∑ p ∈ antidiagonal n, n.choose p.1 * ∫ x ~ cmul (cpow μ p.1) (cpow μ' p.2), f x := by
    induction n generalizing f with
    --> ⊢ ∫ x ~ cpow (μ + μ') 0, f x = ∑ p ∈ HasAntidiagonal.antidiagonal 0, ↑(Nat.choose 0 p.1) * …
    | zero => simp [cpow, cmul_one]
    | succ n h =>
      --> h : ∀ (f : X → ℝ), BM f → ∫ x ~ cpow (μ + μ') n, f x = ∑ p ∈ HasAntidiagonal.antidiagonal n, ↑(n.choose p.1) * ∫ x ~ cmul (cpow μ p.1) (cpow μ' p.2), f x
      --> ⊢ ∫ x ~ cpow (μ + μ') (n + 1), f x = ∑ p ∈ HasAntidiagonal.antidiagonal (n + 1), ↑((n + 1).choose p.1) * …
      rw [sum_antidiagonal_choose_succ_mul (fun i j ↦ ∫ x ~ cmul (cpow μ i) (cpow μ' j), f x), cpow, cmul_comm, int_cmul, h _ (by cont),
        ← sum_add_distrib]
      --> ⊢ ∑ p ∈ HasAntidiagonal.antidiagonal n, ↑(n.choose p.1) * ∫ x ~ cmul (cpow μ p.1) (cpow μ' p.2), ∫ y ~ μ + μ', f (x * y) = ∑ x ∈ HasAntidiagonal.antidiagonal n, ((↑(n.choose x.1) * ∫ x ~ cmul (cpow μ x.1) (cpow μ' (x.2 + 1)), f x) + ↑(n.choose x.2) * ∫ x ~ cmul (cpow μ (x.1 + 1)) (cpow μ' x.2), f x)
      refine sum_congr rfl fun p hp ↦ ?_
      --> p : ℕ × ℕ;  hp : p ∈ HasAntidiagonal.antidiagonal n
      --> ⊢ … = (↑(n.choose p.1) * ∫ x ~ cmul (cpow μ p.1) (cpow μ' (p.2 + 1)), f x) + ↑(n.choose p.2) * ∫ x ~ cmul (cpow μ (p.1 + 1)) (cpow μ' p.2), f x
      rw [← Nat.choose_symm_of_eq_add (mem_antidiagonal.1 hp).symm, cpow, cpow, cmul_left_comm, cmul_assoc, cmul_comm μ, cmul_comm μ']
      --> ⊢ … = (↑(n.choose p.1) * ∫ x ~ cmul (cmul (cpow μ p.1) (cpow μ' p.2)) μ', f x) + ↑(n.choose p.1) * ∫ x ~ cmul (cmul (cpow μ p.1) (cpow μ' p.2)) μ, f x
      generalize cmul (cpow μ p.1) _ = σ
      --> σ : Law X
      --> ⊢ ↑(n.choose p.1) * ∫ x ~ σ, ∫ y ~ μ + μ', f (x * y) = (↑(n.choose p.1) * ∫ x ~ cmul σ μ', f x) + ↑(n.choose p.1) * ∫ x ~ cmul σ μ, f x
      ipush [int_add]; /-> ⊢ ↑(n.choose p.1) * ((∫ x ~ σ, ∫ y ~ μ, f (x * y)) + ∫ x ~ σ, ∫ y ~ μ', f (x * y)) = (↑(n.choose p.1) * ∫ x ~ σ, ∫ y ~ μ', f (x * y)) + ↑(n.choose p.1) * ∫ x ~ σ, ∫ y ~ μ, f (x * y) -/ ring
  refine law_ext_bm fun f hf ↦ (hasSum_V _ hf).unique ?_
  --> f : X → ℝ;  hf : BM f
  --> ⊢ HasSum (fun n => Real.exp (-tot (μ + μ')) / ↑n.factorial * ∫ x ~ cpow (μ + μ') n, f x) (∫ x ~ cmul (V μ) (V μ'), f x)
  have k := hf.integrable (μ := cmul (V μ) (V μ'))
  --> k : Integrable f ↑(cmul (V μ) (V μ'))
  have e (μ : Law X) : (V μ : Measure X) = .sum fun n : ℕ ↦ ENNReal.ofReal (Real.exp (-tot μ) / n.factorial) • (cpow μ n : Measure X) := rfl
  rw [cmul, FiniteMeasure.toMeasure_map, FiniteMeasure.toMeasure_prod, e, e, Measure.prod_sum, Measure.map_sum (by cont)] at k ⊢
  --> k : Integrable f (Measure.sum fun i => Measure.map (fun p => p.1 * p.2) ((ENNReal.ofReal (Real.exp (-tot μ) / ↑i.1.factorial) • ↑(cpow μ i.1)).prod (ENNReal.ofReal (Real.exp (-tot μ') / ↑i.2.factorial) • ↑(cpow μ' i.2))))
  --> ⊢ HasSum … (∫ (x : X), f x ∂Measure.sum fun i => Measure.map (fun p => p.1 * p.2) ((ENNReal.ofReal (Real.exp (-tot μ) / ↑i.1.factorial) • ↑(cpow μ i.1)).prod (ENNReal.ofReal (Real.exp (-tot μ') / ↑i.2.factorial) • ↑(cpow μ' i.2))))
  replace k := (HasAntidiagonal.sigmaAntidiagonalEquivProd (A := ℕ)).hasSum_iff.2 (hasSum_integral_measure k)
  --> k : HasSum ((fun i => ∫ (x : X), f x ∂…) ∘ ⇑HasAntidiagonal.sigmaAntidiagonalEquivProd) (∫ (x : X), f x ∂Measure.sum fun i => Measure.map (fun p => p.1 * p.2) ((ENNReal.ofReal (Real.exp (-tot μ) / ↑i.1.factorial) • ↑(cpow μ i.1)).prod (ENNReal.ofReal (Real.exp (-tot μ') / ↑i.2.factorial) • ↑(cpow μ' i.2))))
  refine k.sigma fun n ↦ ?_
  --> n : ℕ
  --> ⊢ HasSum (fun c => ((fun i => ∫ (x : X), f x ∂…) ∘ ⇑HasAntidiagonal.sigmaAntidiagonalEquivProd) ⟨n, c⟩) (Real.exp (-tot (μ + μ')) / ↑n.factorial * ∫ x ~ cpow (μ + μ') n, f x)
  rw [h n f hf, mul_sum, ← sum_coe_sort]
  --> ⊢ HasSum … (∑ i, … * (↑(n.choose (↑i).1) * ∫ x ~ cmul (cpow μ (↑i).1) (cpow μ' (↑i).2), f x))
  refine (hasSum_fintype _).congr_fun fun ⟨⟨i, j⟩, hp⟩ ↦ ?_
  --> x✝ : ↥(HasAntidiagonal.antidiagonal n);  i j : ℕ;  hp : (i, j) ∈ HasAntidiagonal.antidiagonal n
  --> ⊢ … ⟨n, ⟨(i, j), hp⟩⟩ = … * (↑(n.choose (↑⟨(i, j), hp⟩).1) * ∫ x ~ cmul (cpow μ (↑⟨(i, j), hp⟩).1) (cpow μ' (↑⟨(i, j), hp⟩).2), f x)
  obtain rfl : i + j = n := mem_antidiagonal.1 hp
  --> ⊢ … ⟨i + j, ⟨(i, j), hp⟩⟩ = Real.exp (-tot (μ + μ')) / ↑(i + j).factorial * (↑((i + j).choose (↑⟨(i, j), hp⟩).1) * …)
  isimp [Function.comp, HasAntidiagonal.sigmaAntidiagonalEquivProd_apply, Measure.prod_smul_left, Measure.prod_smul_right, Measure.map_smul,
    integral_smul_measure, ENNReal.toReal_ofReal, smul_eq_mul, tot_add, neg_add, Real.exp_add, Nat.cast_add_choose, cmul,
    FiniteMeasure.toMeasure_map, FiniteMeasure.toMeasure_prod]
  --> ⊢ Real.exp (-tot μ') / ↑j.factorial * (Real.exp (-tot μ) / ↑i.factorial * ∫ (x : X), f x ∂Measure.map (fun p => p.1 * p.2) ((↑(cpow μ i)).prod ↑(cpow μ' j))) = Real.exp (-tot μ) * Real.exp (-tot μ') / ↑(i + j).factorial * (↑(i + j).factorial / (↑i.factorial * ↑j.factorial) * ∫ (x : X), f x ∂Measure.map (fun p => p.1 * p.2) ((↑(cpow μ i)).prod ↑(cpow μ' j)))
  field_simp

/-- Palm's formula. `D x y` is the contribution of a group of points with product `x`, when the others have product `y`. -/
theorem palm_le {D : X → X → ℝ} (h1 : ∀ y, D 1 y ≤ 0) (hm : ∀ x x' y, D (x * x') y ≤ D x (x' * y) + D x' (x * y))
    (hD : BM fun p : X × X ↦ D p.1 p.2 := by cont) : ∫ x ~ V μ, D x 1 ≤ ∫ x ~ μ, ∫ y ~ V μ, D x y := by
  have h (n) : ∀ w, ∫ x ~ cpow μ (n + 1), D x w ≤ (n + 1) * ∫ y ~ cpow μ n, ∫ x ~ μ, D x (y * w) := by
    induction n with
    --> ⊢ ∀ (w : X), ∫ x ~ cpow μ (0 + 1), D x w ≤ (↑0 + 1) * ∫ y ~ cpow μ 0, ∫ x ~ μ, D x (y * w)
    | zero => intro w; ipush [cpow, cmul_one]; /-> w : X  ⊢ ∫ x ~ μ, D x w ≤ (↑0 + 1) * ∫ x ~ μ, D x (1 * w) -/ simp
    | succ n h =>
      --> h : ∀ (w : X), ∫ x ~ cpow μ (n + 1), D x w ≤ (↑n + 1) * ∫ y ~ cpow μ n, ∫ x ~ μ, D x (y * w)
      --> ⊢ ∀ (w : X), ∫ x ~ cpow μ (n + 1 + 1), D x w ≤ (↑(n + 1) + 1) * ∫ y ~ cpow μ (n + 1), ∫ x ~ μ, D x (y * w)
      intro w
      --> w : X
      rw [cpow, int_cmul]
      --> ⊢ ∫ x ~ μ, ∫ y ~ cpow μ (n + 1), D (x * y) w ≤ (↑(n + 1) + 1) * ∫ y ~ cpow μ (n + 1), ∫ x ~ μ, D x (y * w)
      grw [hm]; isplit; grw [h]
      --> ⊢ (∫ x ~ μ, ∫ x_1 ~ cpow μ (n + 1), D x (x_1 * w)) + ∫ x ~ μ, (↑n + 1) * ∫ y ~ cpow μ n, ∫ x_1 ~ μ, D x_1 (y * (x * w)) ≤ …
      rw [int_swap]; ipush [cpow, int_const_mul, mul_left_comm _ _ w, mul_assoc]; push_cast
      --> ⊢ (∫ x ~ μ, ∫ y ~ cpow μ n, ∫ x_1 ~ μ, D x_1 (x * (y * w))) + (↑n + 1) * ∫ x ~ μ, ∫ y ~ cpow μ n, ∫ x_1 ~ μ, D x_1 (x * (y * w)) ≤ (↑n + 1 + 1) * ∫ x ~ μ, ∫ y ~ cpow μ n, ∫ x_1 ~ μ, D x_1 (x * (y * w))
      exact le_of_eq (by ring)
  have a := (hasSum_nat_add_iff' 1).2 (hasSum_V μ (f := (D · 1)) (by cont))
  --> a : HasSum (fun n => Real.exp (-tot μ) / ↑(n + 1).factorial * ∫ x ~ cpow μ (n + 1), D x 1) ((∫ x ~ V μ, D x 1) - ∑ i ∈ Finset.range 1, Real.exp (-tot μ) / ↑i.factorial * ∫ x ~ cpow μ i, D x 1)
  have := hasSum_le (fun n ↦ ?_) a (hasSum_V μ (f := fun y ↦ ∫ x ~ μ, D x y) (by cont))
  --> this : (∫ x ~ V μ, D x 1) - ∑ i ∈ Finset.range 1, Real.exp (-tot μ) / ↑i.factorial * ∫ x ~ cpow μ i, D x 1 ≤ ∫ x ~ V μ, ∫ x_1 ~ μ, D x_1 x
  · ipush [Finset.sum_range_one, cpow] at this
    --> this : (∫ x ~ V μ, D x 1) - Real.exp (-tot μ) / ↑(Nat.factorial 0) * D 1 1 ≤ ∫ x ~ V μ, ∫ x_1 ~ μ, D x_1 x
    grw [int_swap, ← this, h1 1, mul_zero, sub_zero]
  --> n : ℕ
  --> ⊢ Real.exp (-tot μ) / ↑(n + 1).factorial * ∫ x ~ cpow μ (n + 1), D x 1 ≤ Real.exp (-tot μ) / ↑n.factorial * ∫ x ~ cpow μ n, ∫ x_1 ~ μ, D x_1 x
  · grw [h, Nat.factorial_succ]; push_cast [mul_one]; /-> ⊢ Real.exp (-tot μ) / ((↑n + 1) * ↑n.factorial) * ((↑n + 1) * ∫ y ~ cpow μ n, ∫ x ~ μ, D x y) ≤ Real.exp (-tot μ) / ↑n.factorial * ∫ y ~ cpow μ n, ∫ x ~ μ, D x y -/ exact le_of_eq (by field_simp)

theorem palm {D : X → X → ℝ} (h1 : ∀ y, D 1 y = 0) (hm : ∀ x x' y, D (x * x') y = D x (x' * y) + D x' (x * y))
    (hD : BM fun p : X × X ↦ D p.1 p.2 := by cont) : ∫ x ~ V μ, D x 1 = ∫ x ~ μ, ∫ y ~ V μ, D x y := by
  refine le_antisymm (palm_le (fun _ ↦ (h1 _).le) fun _ _ _ ↦ (hm ..).le) ?_
  --> ⊢ ∫ x ~ μ, ∫ y ~ V μ, D x y ≤ ∫ x ~ V μ, D x 1
  simpa only [int_neg, neg_le_neg_iff] using palm_le (μ := μ) (D := fun x y ↦ -D x y) (by simp [h1]) fun _ _ _ ↦ by rw [hm, neg_add]

theorem palm_subadd (h1 : g 1 = 0) (hm : ∀ x y, g (x * y) ≤ g x + g y) (h0 : ∀ x, 0 ≤ f x := by cont)
    (hf : BM f := by cont) (hg : BM g := by cont) : ∫ x ~ V μ, g x * f x ≤ ∫ x ~ μ, g x * ∫ y ~ V μ, f (x * y) := by
  simpa only [mul_one, int_const_mul] using palm_le (μ := μ) (D := fun x y ↦ g x * f (x * y)) (by simp [h1]) fun x x' y ↦ by
    --> x x' y : X  ⊢ g (x * x') * f (x * x' * y) ≤ g x * f (x * (x' * y)) + g x' * f (x' * (x * y))
    rw [mul_left_comm x', mul_assoc, ← add_mul]; /-> ⊢ g (x * x') * f (x * (x' * y)) ≤ (g x + g x') * f (x * (x' * y)) -/ grw [hm]

/-- The generator: `d/ds ∫ V (σ + s μ), f = ∫ V (σ + s μ), gen μ f`. -/
def gen (μ : Law X) (f : X → ℝ) (y : X) : ℝ := ∫ x ~ μ, f (x * y) - f y

theorem V_small {C : ℝ} (hf : BM f) (h : ∀ x, |f x| ≤ C) (h1 : f 1 = 0) : |(∫ x ~ V μ, f x) - ∫ x ~ μ, f x| ≤ 2 * C * tot μ ^ 2 := by
  suffices H : ∀ f : X → ℝ, BM f → (∀ x, |f x| ≤ C) → f 1 = 0 → (∫ x ~ V μ, f x) - ∫ x ~ μ, f x ≤ 2 * C * tot μ ^ 2 by
    --> H : ∀ (f : X → ℝ), BM f → (∀ (x : X), |f x| ≤ C) → f 1 = 0 → (∫ x ~ V μ, f x) - ∫ x ~ μ, f x ≤ 2 * C * tot μ ^ 2
    have := H _ hf.neg (by simpa) (by simpa)
    --> this : (∫ x ~ V μ, -f x) - ∫ x ~ μ, -f x ≤ 2 * C * tot μ ^ 2
    isplit [neg_sub_neg] at this
    --> this : (∫ x ~ μ, f x) - ∫ x ~ V μ, f x ≤ 2 * C * tot μ ^ 2
    exact abs_sub_le_iff.2 ⟨H f hf h h1, this⟩
  intro f hf h h1
  --> hf✝ : BM f✝;  h✝ : ∀ (x : X), |f✝ x| ≤ C;  h1✝ : f✝ 1 = 0
  have h2 (x) : f x ≤ C := le_of_abs_le (h x)
  have a := sum_le_hasSum (.range 2) (by cont) (hasSum_V μ ((BM.const C).sub hf))
  --> a : ∑ i ∈ Finset.range 2, Real.exp (-tot μ) / ↑i.factorial * ∫ x ~ cpow μ i, C - f x ≤ ∫ x ~ V μ, C - f x
  ipush [Finset.sum_range_succ, Finset.sum_range_zero, cpow, cmul_one, h1, int_sub, int_const] at a
  --> a : 0 + Real.exp (-tot μ) / ↑(Nat.factorial 0) * (tot μ ^ 0 * C - 0) + Real.exp (-tot μ) / ↑(Nat.factorial 1) * (tot μ ^ 1 * C - ∫ x ~ μ, f x) ≤ 1 * C - ∫ x ~ V μ, f x
  norm_num at a
  --> a : Real.exp (-tot μ) * C + Real.exp (-tot μ) * (tot μ * C - ∫ x ~ μ, f x) ≤ C - ∫ x ~ V μ, f x
  have b := neg_le_of_abs_le (abs_int_le_const (μ := μ) h)
  --> b : -(tot μ * C) ≤ ∫ x ~ μ, f x
  have c : Real.exp (-tot μ) ≤ 1 := by simpa using tot_nonneg μ
  have d : 0 ≤ C := h1 ▸ h2 1
  have : 0 ≤ tot μ := by positivity
  have e := mul_le_mul_of_nonneg_left b (sub_nonneg.2 c)
  --> e : (1 - Real.exp (-tot μ)) * -(tot μ * C) ≤ (1 - Real.exp (-tot μ)) * ∫ x ~ μ, f x
  linear_combination a + e + C * (1 + 2 * tot μ) * Real.add_one_le_exp (-tot μ)

theorem V_taylor (μ : Law X) (hf : BM f) : ∃ K ≥ 0, ∀ σ, ∀ h ≥ (0 : ℝ),
    |(∫ x ~ V (σ + h.toNNReal • μ), f x) - (∫ x ~ V σ, f x) - h * ∫ y ~ V σ, gen μ f y| ≤ K * h ^ 2 := by
  obtain ⟨C, _, hC⟩ := BM.bdd' (f := fun p : X × X ↦ f (p.1 * p.2) - f p.2) (by cont)
  --> C : ℝ;  left✝ : C > 0;  hC : ∀ (x : X × X), |f (x.1 * x.2) - f x.2| ≤ C
  refine ⟨2 * C * tot μ ^ 2, by cont, fun σ h h0 ↦ ?_⟩
  --> σ : Law X;  h : ℝ;  h0 : h ≥ 0  ⊢ … ≤ 2 * C * tot μ ^ 2 * h ^ 2
  ipush [V_add]; rw [← int_const_mul, ← int_sub, ← int_sub]
  --> ⊢ |∫ x ~ V σ, (∫ y ~ V (h.toNNReal • μ), f (x * y)) - f x - h * gen μ f x| ≤ 2 * C * tot μ ^ 2 * h ^ 2
  refine (abs_int_le_const fun y ↦ ?_).trans_eq (by rw [tot_prob, one_mul])
  --> y : X
  --> ⊢ |(∫ y_1 ~ V (h.toNNReal • μ), f (y * y_1)) - f y - h * gen μ f y| ≤ 2 * C * tot μ ^ 2 * h ^ 2
  have := V_small (μ := h.toNNReal • μ) (f := fun x ↦ f (x * y) - f y) (by cont) (fun x ↦ hC (x, y)) (by simp)
  --> this : |(∫ x ~ V (h.toNNReal • μ), f (x * y) - f y) - ∫ x ~ h.toNNReal • μ, f (x * y) - f y| ≤ 2 * C * tot (h.toNNReal • μ) ^ 2
  ipush at this
  --> this : |(∫ x ~ V (h.toNNReal • μ), f (x * y) - f y) - h * ∫ x ~ μ, f (x * y) - f y| ≤ 2 * C * (h * tot μ) ^ 2
  rw [int_sub, int_const_prob] at this
  --> this : |(∫ x ~ V (h.toNNReal • μ), f (x * y)) - f y - h * ∫ x ~ μ, f (x * y) - f y| ≤ 2 * C * (h * tot μ) ^ 2
  simp only [mul_comm y, gen]; /-> ⊢ |(∫ y_1 ~ V (h.toNNReal • μ), f (y_1 * y)) - f y - h * ∫ x ~ μ, f (x * y) - f y| ≤ 2 * C * tot μ ^ 2 * h ^ 2 -/ linear_combination this

theorem V_lip (μ : Law X) (hf : BM f) : ∃ K, ∀ σ, ∀ h ≥ (0 : ℝ), h ≤ 1 →
    |(∫ x ~ V (σ + h.toNNReal • μ), f x) - ∫ x ~ V σ, f x| ≤ K * h := by
  obtain ⟨K, _, a⟩ := V_taylor μ hf
  --> K : ℝ;  left✝ : K ≥ 0
  --> a : ∀ (σ : Law X), ∀ h ≥ 0, |((∫ x ~ V (σ + h.toNNReal • μ), f x) - ∫ x ~ V σ, f x) - h * ∫ y ~ V σ, gen μ f y| ≤ K * h ^ 2
  obtain ⟨_, C, b⟩ : BM (gen μ f) := by cont
  refine ⟨K + C, fun σ h h0 h1 ↦ ?_⟩
  --> σ : Law X;  h : ℝ;  h0 : h ≥ 0;  h1 : h ≤ 1
  --> ⊢ |(∫ x ~ V (σ + h.toNNReal • μ), f x) - ∫ x ~ V σ, f x| ≤ (K + C) * h
  have a := (abs_sub_abs_le_abs_sub ..).trans (a σ h h0)
  --> a : |(∫ x ~ V (σ + h.toNNReal • μ), f x) - ∫ x ~ V σ, f x| - |h * ∫ y ~ V σ, gen μ f y| ≤ K * h ^ 2
  grw [abs_mul, abs_of_nonneg h0, abs_int_le_const b, tot_prob] at a
  --> a : |(∫ x ~ V (σ + h.toNNReal • μ), f x) - ∫ x ~ V σ, f x| - h * (1 * C) ≤ K * h ^ 2
  linear_combination a + K * h * h1

theorem V_taylor₂ (μ μ' : Law X) (hf : BM f) : ∃ K ≥ 0, ∀ σ, ∀ h ≥ (0 : ℝ), h ≤ 1 → |(∫ x ~ V (σ + h.toNNReal • μ'), f x) -
    (∫ x ~ V (σ + h.toNNReal • μ), f x) - h * ∫ y ~ V (σ + h.toNNReal • μ), gen μ' f y - gen μ f y| ≤ K * h ^ 2 := by
  obtain ⟨A, _, a⟩ := V_taylor μ hf
  --> A : ℝ;  left✝ : A ≥ 0
  --> a : ∀ (σ : Law X), ∀ h ≥ 0, |((∫ x ~ V (σ + h.toNNReal • μ), f x) - ∫ x ~ V σ, f x) - h * ∫ y ~ V σ, gen μ f y| ≤ A * h ^ 2
  obtain ⟨B, _, b⟩ := V_taylor μ' hf
  --> B : ℝ;  left✝ : B ≥ 0
  --> b : ∀ (σ : Law X), ∀ h ≥ 0, |((∫ x ~ V (σ + h.toNNReal • μ'), f x) - ∫ x ~ V σ, f x) - h * ∫ y ~ V σ, gen μ' f y| ≤ B * h ^ 2
  obtain ⟨C, c⟩ := V_lip μ (f := fun y ↦ gen μ' f y - gen μ f y) (by cont)
  --> C : ℝ
  --> c : ∀ (σ : Law X), ∀ h ≥ 0, h ≤ 1 → |(∫ x ~ V (σ + h.toNNReal • μ), gen μ' f x - gen μ f x) - ∫ x ~ V σ, gen μ' f x - gen μ f x| ≤ C * h
  refine ⟨A + B + |C|, by cont, fun σ h h0 h1 ↦ ?_⟩
  --> σ : Law X;  h : ℝ;  h0 : h ≥ 0;  h1 : h ≤ 1  ⊢ … ≤ (A + B + |C|) * h ^ 2
  have a := abs_le.1 (a σ h h0); have b := abs_le.1 (b σ h h0); have c := abs_le.1 (c σ h h0 h1)
  --> a : -(A * h ^ 2) ≤ … ∧ ((∫ x ~ V (σ + h.toNNReal • μ), f x) - ∫ x ~ V σ, f x) - h * ∫ y ~ V σ, gen μ f y ≤ A * h ^ 2
  --> b : -(B * h ^ 2) ≤ … ∧ ((∫ x ~ V (σ + h.toNNReal • μ'), f x) - ∫ x ~ V σ, f x) - h * ∫ y ~ V σ, gen μ' f y ≤ B * h ^ 2
  --> c : -(C * h) ≤ … ∧ (∫ x ~ V (σ + h.toNNReal • μ), gen μ' f x - gen μ f x) - ∫ x ~ V σ, gen μ' f x - gen μ f x ≤ C * h
  rw [int_sub (μ := (V σ : Measure X))] at c
  --> c : -(C * h) ≤ … - ((∫ x ~ V σ, gen μ' f x) - ∫ x ~ V σ, gen μ f x) ∧ … - ((∫ x ~ V σ, gen μ' f x) - ∫ x ~ V σ, gen μ f x) ≤ C * h
  grw [← le_abs_self C]
  --> ⊢ … ≤ (A + B + C) * h ^ 2
  exact abs_le.2 ⟨by linear_combination a.2 + b.1 + h * c.2, by linear_combination a.1 + b.2 + h * c.1⟩

theorem hasDerivWithinAt_V_seg (ht : t ∈ Set.Icc 0 1) (hf : BM f := by cont) :
    HasDerivWithinAt (fun t ↦ ∫ x ~ V (seg t μ μ'), f x) (∫ y ~ V (seg t μ μ'), gen μ' f y - gen μ f y) (Set.Icc 0 1) t := by
  obtain ⟨A, A0, a⟩ := V_taylor₂ μ μ' hf
  --> A : ℝ;  A0 : A ≥ 0
  --> a : ∀ (σ : Law X), ∀ h ≥ 0, h ≤ 1 → |((∫ x ~ V (σ + h.toNNReal • μ'), f x) - ∫ x ~ V (σ + h.toNNReal • μ), f x) - h * ∫ y ~ V (σ + h.toNNReal • μ), gen μ' f y - gen μ f y| ≤ A * h ^ 2
  obtain ⟨B, B0, b⟩ := V_taylor₂ μ' μ hf
  --> B : ℝ;  B0 : B ≥ 0
  --> b : ∀ (σ : Law X), ∀ h ≥ 0, h ≤ 1 → |((∫ x ~ V (σ + h.toNNReal • μ), f x) - ∫ x ~ V (σ + h.toNNReal • μ'), f x) - h * ∫ y ~ V (σ + h.toNNReal • μ'), gen μ f y - gen μ' f y| ≤ B * h ^ 2
  have e {s t : ℝ} (_ : 0 ≤ s) (_ : s ≤ t) (_ : t ≤ 1) :
      ∃ σ, seg s μ μ' = σ + (t - s).toNNReal • μ ∧ seg t μ μ' = σ + (t - s).toNNReal • μ' := by
    refine ⟨(1 - t).toNNReal • μ + s.toNNReal • μ', ?_, ?_⟩ <;> refine law_ext_bm fun f hf ↦ ?_ <;> ipush <;> ring
  refine .of_isLittleO (Asymptotics.IsBigO.trans_isLittleO (.of_bound (A + B) ?_)
    ((Asymptotics.isLittleO_pow_sub_sub t one_lt_two).mono nhdsWithin_le_nhds))
  --> ⊢ ∀ᶠ (x : ℝ) in 𝓝[Set.Icc 0 1] t, ‖((∫ x ~ V (seg x μ μ'), f x) - ∫ x ~ V (seg t μ μ'), f x) - (x - t) • ∫ y ~ V (seg t μ μ'), gen μ' f y - gen μ f y‖ ≤ (A + B) * ‖‖x - t‖ ^ 2‖
  filter_upwards [self_mem_nhdsWithin] with s hs
  --> s : ℝ;  hs : s ∈ Set.Icc 0 1
  --> ⊢ ‖((∫ x ~ V (seg s μ μ'), f x) - ∫ x ~ V (seg t μ μ'), f x) - (s - t) • …‖ ≤ (A + B) * ‖‖s - t‖ ^ 2‖
  simp only [Real.norm_eq_abs, sq_abs, abs_pow, smul_eq_mul]
  --> ⊢ |… - (s - t) * …| ≤ (A + B) * (s - t) ^ 2
  obtain h | h := le_total t s
  --> h : t ≤ s
  · obtain ⟨σ, e1, e2⟩ := e ht.1 h hs.2
    --> σ : Law X;  e1 : seg t μ μ' = σ + (s - t).toNNReal • μ;  e2 : seg s μ μ' = σ + (s - t).toNNReal • μ'
    grw [e1, e2, a σ _ (sub_nonneg.2 h) (by linear_combination ht.1 + hs.2), B0, add_zero]
  --> h : s ≤ t
  · obtain ⟨σ, e1, e2⟩ := e hs.1 h ht.2
    --> σ : Law X;  e1 : seg s μ μ' = σ + (t - s).toNNReal • μ;  e2 : seg t μ μ' = σ + (t - s).toNNReal • μ'
    have := b σ _ (sub_nonneg.2 h) (by linear_combination ht.2 + hs.1)
    --> this : |((∫ x ~ V (σ + (t - s).toNNReal • μ), f x) - ∫ x ~ V (σ + (t - s).toNNReal • μ'), f x) - (t - s) * ∫ y ~ V (σ + (t - s).toNNReal • μ'), gen μ f y - gen μ' f y| ≤ B * (t - s) ^ 2
    rw [e1, e2]; isplit at this ⊢
    --> this : |… - (t - s) * ((∫ x ~ V (σ + (t - s).toNNReal • μ'), gen μ f x) - ∫ x ~ V (σ + (t - s).toNNReal • μ'), gen μ' f x)| ≤ B * (t - s) ^ 2
    --> ⊢ |((∫ x ~ V (σ + (t - s).toNNReal • μ), f x) - ∫ x ~ V (σ + (t - s).toNNReal • μ'), f x) - (s - t) * ((∫ x ~ V (σ + (t - s).toNNReal • μ'), gen μ' f x) - ∫ x ~ V (σ + (t - s).toNNReal • μ'), gen μ f x)| ≤ (A + B) * (s - t) ^ 2
    grw [A0]; /-> ⊢ … ≤ (0 + B) * (s - t) ^ 2 -/ refine le_trans (congrArg abs ?_).le (this.trans_eq ?_) <;> ring

/-- The average of `V` along a segment. -/
def Vbar (μ μ' : Law X) : Law X := lbind unif fun t ↦ V (seg t μ μ')

@[fun_prop] protected theorem BK.cpow {κ : Z → Law X} (h : BK κ) (n : ℕ) : BK fun z ↦ cpow (κ z) n := by induction n <;> cont

@[fun_prop] protected theorem BK.V {κ : Z → Law X} (h : BK κ) : BK fun z ↦ V (κ z) :=
  ⟨fun f hf ↦ ⟨measurable_of_tendsto_metrizable (by cont) (tendsto_pi_nhds.2 fun z ↦ (hasSum_V (κ z) hf).tendsto_sum_nat),
    hf.2.imp fun C a z ↦ by simpa using abs_int_le_const (μ := V (κ z)) a⟩⟩

@[ipush] theorem int_Vbar (hf : BM f := by cont) : ∫ x ~ Vbar μ μ', f x = ∫ t ~ unif, ∫ x ~ V (seg t μ μ'), f x := int_lbind
instance : IsProb (Vbar μ μ') := isProb_of_tot (by ipush [tot, int_const_prob])

theorem duhamel (μ μ' : Law X) (hf : BM f := by cont) :
    (∫ x ~ V μ', f x) - ∫ x ~ V μ, f x = ∫ y ~ Vbar μ μ', gen μ' f y - gen μ f y := by
  have c {f : X → ℝ} (hf : BM f) : ContinuousOn (fun t ↦ ∫ x ~ V (seg t μ μ'), f x) (Set.Icc 0 1) :=
    fun t h ↦ (hasDerivWithinAt_V_seg h hf).continuousWithinAt
  rw [int_Vbar, int_unif fun t ↦ ∫ y ~ V (seg t μ μ'), gen μ' f y - gen μ f y,
    intervalIntegral.integral_eq_sub_of_hasDerivAt_of_le zero_le_one (c hf)
    (fun t h ↦ (hasDerivWithinAt_V_seg ⟨h.1.le, h.2.le⟩ hf).hasDerivAt (Icc_mem_nhds h.1 h.2))
    ((c (by cont)).intervalIntegrable_of_Icc zero_le_one), seg_one, seg_zero]

/-- Duhamel's formula for equal masses. -/
theorem duhamel' (h : tot μ' = tot μ) (hf : BM f := by cont) :
    (∫ x ~ V μ', f x) - ∫ x ~ V μ, f x = ∫ y ~ Vbar μ μ', (∫ x ~ μ', f (x * y)) - ∫ x ~ μ, f (x * y) := by
  rw [duhamel μ μ']; icongr y; isplit [gen, h]; /-> y : X  ⊢ (∫ x ~ μ', f (x * y)) - tot μ * f y - ((∫ x ~ μ, f (x * y)) - tot μ * f y) = … -/ ring

theorem V_zero : V (0 : Law X) = pt 1 := law_ext_bm fun f hf ↦ (hasSum_V _ hf).unique <| by
  --> ⊢ HasSum (fun n => Real.exp (-tot 0) / ↑n.factorial * ∫ x ~ cpow 0 n, f x) (∫ x ~ pt 1, f x)
  refine (hasSum_ite_eq 0 _).congr_fun fun n ↦ ?_
  --> n : ℕ
  --> ⊢ Real.exp (-tot 0) / ↑n.factorial * ∫ x ~ cpow 0 n, f x = if n = 0 then ∫ x ~ pt 1, f x else 0
  cases n <;> ipush [cpow] <;> simp

@[fun_prop] theorem continuous_V [TopologicalSpace X] [Cpt X] [ContinuousMul X] : Continuous (V (X := X)) := by
  refine continuous_law fun f hf ↦ continuous_iff_continuousAt.2 fun μ ↦ ?_
  --> f : X → ℝ;  hf : Continuous[inst✝², _] f;  μ : Law X  ⊢ ContinuousAt (fun p => ∫ x ~ V p, f x) μ
  obtain ⟨C, _, hC⟩ := hf.bm.bdd'
  --> C : ℝ;  left✝ : C > 0;  hC : ∀ (x : X), |f x| ≤ C
  simp only [← (hasSum_V _ hf.bm).tsum_eq]
  --> ⊢ ContinuousAt (fun p => ∑' (b : ℕ), Real.exp (-tot p) / ↑b.factorial * ∫ x ~ cpow p b, f x) μ
  refine tendsto_tsum_of_dominated_convergence ((Real.summable_pow_div_factorial (tot μ + 1)).mul_right C)
    (fun n ↦ Continuous.tendsto (by cont) μ) ?_
  --> ⊢ ∀ᶠ (n : Law X) in 𝓝 μ, ∀ (k : ℕ), ‖Real.exp (-tot n) / ↑k.factorial * ∫ x ~ cpow n k, f x‖ ≤ (tot μ + 1) ^ k / ↑k.factorial * C
  filter_upwards [(continuous_tot.tendsto μ).eventually_le_const (lt_add_one _)] with σ h n
  --> σ : Law X;  h : tot σ ≤ tot μ + 1;  n : ℕ
  --> ⊢ ‖Real.exp (-tot σ) / ↑n.factorial * ∫ x ~ cpow σ n, f x‖ ≤ (tot μ + 1) ^ n / ↑n.factorial * C
  grw [norm_mul, Real.norm_of_nonneg (by cont), Real.norm_eq_abs, abs_int_le_const hC, tot_cpow,
    Real.exp_le_one_iff.2 (neg_nonpos.2 (tot_nonneg σ)), h]
  --> ⊢ 1 / ↑n.factorial * ((tot μ + 1) ^ n * C) ≤ (tot μ + 1) ^ n / ↑n.factorial * C
  exact le_of_eq (by ring)

end AP
end
end

section -- Core.Goals
/-! The statements that join the parts of SPEC.md. -/

open MeasureTheory Filter Topology

noncomputable section

namespace AP

def y₀ : ℝ := 0.617528

/-- All that K, M, F and E know about the activities. -/
def NearActs (ω : Law Act) : Prop :=
  ∃ l : ℝ → Act, Measurable l ∧ ω = dw.map l ∧ ∀ w ∈ Set.Icc (0 : ℝ) 20, |Real.log (l w).val - y₀ * w| ≤ 0.0003

def latPt (M : ℕ) (y : ℝ) (k : ℕ) : Act := clip (Real.exp (y * (20 * k / M)))

def latActs (M : ℕ) (y : ℝ) : Law Act := ∑ k ∈ Finset.range M, (20 / M : NNReal) • pt (latPt M y k)

def OnLattice (M : ℕ) (y : ℝ) (Φ : Survey) : Prop := ∀ᵐ a ∂(Φ.law : Measure Act), ∃ k < M, a = latPt M y k

def Fixed (ω : Law Act) (ν : Law Survey) : Prop := V (E ω ν ν) = ν

def Fixed₂ (ω : Law Act) (π : Law Pair) : Prop := V (E₂ ω π π) = π

def Endogenous (ω : Law Act) (ν : Law Survey) : Prop :=
  Tendsto (fun n ↦ (fun π ↦ V (Eu ω π π))^[n] (ν.prod ν)) atTop (𝓝 (triv ν))

/-- Theorem B. -/
def NoMiddle (ω : Law Act) (ν : Law Survey) : Prop := ∀ π, Mart ν π → Fixed₂ ω π → 0 < U ω π → π = full ν

/-- `m(triv) - m(π)`, which is `0.1609 * frac`. -/
def info (π : Law Pair) : ℝ := ∫ p ~ π, S p.1 ^ (-3 / 4 : ℝ) * (S p.1 ^ (2 / 5 : ℝ) - S p.2 ^ (2 / 5 : ℝ))

/-- From N, E and G. `P` has a local minimum in `O`, where it is at least `p`. -/
def Basin (Good : Law Survey → Prop) (p : ℝ) : Prop :=
  ∃ (O : Set (ℝ × Law Survey)) (p₁ : ℝ), IsOpen O ∧ (∃ x ∈ O, P x.1 x.2 < p₁) ∧ (∀ x ∈ closure O, P x.1 x.2 < p₁ → x ∈ O) ∧
    ∀ x ∈ O, |x.1 - y₀| ≤ 0.000014 ∧ Good (V x.2) ∧ p ≤ P x.1 x.2

def GoalL : Prop := ∀ y μ, 0.6 ≤ y → y ≤ 0.62 → 20 - P y μ ≤ value

def GoalX : Prop := ∀ Good p, Basin Good p → ∀ ε > 0, ∀ᶠ M in atTop, ∃ y ν,
  0.6 ≤ y ∧ y ≤ 0.62 ∧ NearActs (latActs M y) ∧ Good ν ∧ Fixed (latActs M y) ν ∧ (∀ᵐ Φ ∂(ν : Measure Survey), OnLattice M y Φ) ∧
  0 < U (latActs M y) (full ν) ∧ U (latActs M y) (full ν) ≤ ε ∧ p - ε ≤ bethe (latActs M y) (E (latActs M y) ν ν) / y

def GoalA : Prop := ∀ δ > 0, ∃ ε > 0, ∀ᶠ M in atTop, ∀ y ν, 0.6 ≤ y → y ≤ 0.62 → Fixed (latActs M y) ν →
  (∀ᵐ Φ ∂(ν : Measure Survey), OnLattice M y Φ) → Endogenous (latActs M y) ν → NoMiddle (latActs M y) ν →
  0 < U (latActs M y) (full ν) → U (latActs M y) (full ν) ≤ ε → value ≤ 20 - bethe (latActs M y) (E (latActs M y) ν ν) / y + δ

/-! K, M and F together prove this for G's `Good`. Provisional handovers: `info π ≤ 0.045` to K, `0.14 ≤ info π` to F. -/
def GoalB (Good : Law Survey → Prop) : Prop := ∀ ω ν, NearActs ω → Good ν → Fixed ω ν → Endogenous ω ν ∧ NoMiddle ω ν

theorem value_le_of_goals {Good : Law Survey → Prop} {p : ℝ} (hN : Basin Good p) (hX : GoalX) (hB : GoalB Good) (hA : GoalA) :
    value ≤ 20 - p := by
  refine le_of_forall_pos_le_add fun δ hδ ↦ ?_
  --> δ : ℝ;  hδ : 0 < δ  ⊢ value ≤ 20 - p + δ
  obtain ⟨ε, hε, h⟩ := hA (δ / 2) (by positivity)
  --> ε : ℝ;  hε : ε > 0
  --> h : ∀ᶠ (M : ℕ) in atTop, ∀ (y : ℝ) (ν : Law Survey), 0.6 ≤ y → y ≤ 0.62 → Fixed (latActs M y) ν → (∀ᵐ (Φ : Survey) ∂↑ν, OnLattice M y Φ) → Endogenous (latActs M y) ν → NoMiddle (latActs M y) ν → 0 < U (latActs M y) (full ν) → U (latActs M y) (full ν) ≤ ε → value ≤ 20 - bethe (latActs M y) (E (latActs M y) ν ν) / y + δ / 2
  obtain ⟨M, h, y, ν, h1, h2, h3, h4, h5, h6, h7, h8, h9⟩ := (h.and (hX Good p hN (min ε (δ / 2)) (by positivity))).exists
  --> M : ℕ
  --> h : ∀ (y : ℝ) (ν : Law Survey), 0.6 ≤ y → y ≤ 0.62 → Fixed (latActs M y) ν → (∀ᵐ (Φ : Survey) ∂↑ν, OnLattice M y Φ) → Endogenous (latActs M y) ν → NoMiddle (latActs M y) ν → 0 < U (latActs M y) (full ν) → U (latActs M y) (full ν) ≤ ε → value ≤ 20 - bethe (latActs M y) (E (latActs M y) ν ν) / y + δ / 2
  --> y : ℝ;  ν : Law Survey;  h1 : 0.6 ≤ y;  h2 : y ≤ 0.62;  h3 : NearActs (latActs M y);  h4 : Good ν
  --> h5 : Fixed (latActs M y) ν;  h6 : ∀ᵐ (Φ : Survey) ∂↑ν, OnLattice M y Φ
  --> h7 : 0 < U (latActs M y) (full ν);  h8 : U (latActs M y) (full ν) ≤ min ε (δ / 2)
  --> h9 : p - min ε (δ / 2) ≤ bethe (latActs M y) (E (latActs M y) ν ν) / y
  obtain ⟨e, n⟩ := hB _ ν h3 h4 h5
  --> e : Endogenous (latActs M y) ν;  n : NoMiddle (latActs M y) ν
  linarith [h y ν h1 h2 h5 h6 e n h7 (h8.trans (min_le_left _ _)), min_le_right ε (δ / 2)]

end AP
end
end

section -- Core.Two
/-! Martingale couplings and the convex order. -/

open MeasureTheory Filter Topology

noncomputable section

namespace AP

variable {X Z ι : Type*} [MeasurableSpace X] [MeasurableSpace Z] {ω : Law Act} {ν ν' : Law Survey} {π π' ρ ρ' : Law Pair}
  {f g : Pair → ℝ} {t : ℝ}

/-- Sample `a` from the survey `s x`. -/
def rev (s : X → Survey) (g : X → Act → Z) (μ : Law X) : Law Z := lbind μ fun x ↦ (s x).law.map (g x)

@[ipush] theorem int_rev {s : X → Survey} {g : X → Act → Z} {μ : Law X} {f : Z → ℝ} (hs : Measurable s := by cont)
    (hg : Measurable fun p : X × Act ↦ g p.1 p.2 := by cont) (hf : BM f := by cont) :
    ∫ z ~ rev s g μ, f z = ∫ x ~ μ, ∫ a ~ (s x).law, f (g x a) := by ipush [rev]

theorem rev_V [CommMonoid X] [MeasurableMul₂ X] [CommMonoid Z] [MeasurableMul₂ Z] {s : X → Survey} {g : X → Act → Z} {μ : Law X}
    (s1 : s 1 = 1 := by rfl) (sm : ∀ x y, s (x * y) = s x * s y := by intros; rfl) (g1 : g 1 1 = 1 := by rfl)
    (gm : ∀ x y a b, g (x * y) (a * b) = g x a * g y b := by simp [sure_mul])
    (hs : Measurable s := by cont) (hg : Measurable fun p : X × Act ↦ g p.1 p.2 := by cont) : rev s g (V μ) = V (rev s g μ) := by
  have h (n) : cpow (rev s g μ) n = rev s g (cpow μ n) := by
    induction n with
    --> ⊢ cpow (rev s g μ) 0 = rev s g (cpow μ 0)
    | zero => exact law_ext_bm fun f hf ↦ by ipush [cpow, s1, g1]
    --> h : cpow (rev s g μ) n = rev s g (cpow μ n)  ⊢ cpow (rev s g μ) (n + 1) = rev s g (cpow μ (n + 1))
    | succ n h => exact law_ext_bm fun f hf ↦ by ipush [cpow, sm, gm, h]; icongr x; /-> f : Z → ℝ;  hf : BM f;  x : X  ⊢ ∫ a ~ (s x).law, ∫ x_1 ~ cpow μ n, ∫ a_1 ~ (s x_1).law, f (g x a * g x_1 a_1) = ∫ y ~ cpow μ n, ∫ a ~ (s x).law, ∫ b ~ (s y).law, f (g x a * g y b) -/ rw [int_swap]
  have e : tot (rev s g μ) = tot μ := by ipush [tot, int_const_prob]
  refine law_ext_bm fun f hf ↦ HasSum.unique ?_ (hasSum_V _ hf)
  --> f : Z → ℝ;  hf : BM f
  --> ⊢ HasSum (fun n => Real.exp (-tot (rev s g μ)) / ↑n.factorial * ∫ x ~ cpow (rev s g μ) n, f x) (∫ x ~ rev s g (V μ), f x)
  ipush [h, e]; /-> ⊢ HasSum (fun n => Real.exp (-tot μ) / ↑n.factorial * ∫ x ~ cpow μ n, ∫ a ~ (s x).law, f (g x a)) (∫ x ~ V μ, ∫ a ~ (s x).law, f (g x a)) -/ exact hasSum_V μ (by cont)

theorem V_triv : V (triv ν) = triv (V ν) := (V_map rfl fun _ _ ↦ rfl).symm
theorem V_full : V (full ν) = full (V ν) := (rev_V (s := id) (g := fun Φ a ↦ (Φ, sure a))).symm
theorem Eu_triv : Eu ω (triv ν) (triv ν') = triv (E ω ν ν') := law_ext fun f hf ↦ by ipush [edge₂]
theorem E₂_triv : E₂ ω (triv ν) (triv ν') = triv (E ω ν ν') := law_ext fun f hf ↦ by ipush [edge₂, Λ_diag, one_mul]
theorem E₂_full : E₂ ω (full ν) (full ν') = full (E ω ν ν') := law_ext fun f hf ↦ by
  --> ⊢ ∫ x ~ E₂ ω (full ν) (full ν'), f x = ∫ x ~ full (E ω ν ν'), f x
  ipush [edge₂, Λ, S_sure, edge_sure]; icongr l Φ; rw [int_swap]; ipull; icongr Ψ a b; /-> l : Act;  Φ Ψ : Survey;  a b : Act  ⊢ a.val / S Φ * (b.val / S Ψ) * f (edge l Φ Ψ, sure (clip (l.val / (a.val * b.val)))) = a.val * b.val * f (edge l Φ Ψ, sure (clip (l.val / (a.val * b.val)))) / (S Φ * S Ψ) -/ ring
theorem cmul_triv : cmul (triv ν) (triv ν') = triv (cmul ν ν') := law_ext fun f hf ↦ by ipush [Prod.mk_mul_mk]
theorem cmul_full : cmul (full ν) (full ν') = full (cmul ν ν') := law_ext fun f hf ↦ by
  --> ⊢ ∫ x ~ cmul (full ν) (full ν'), f x = ∫ x ~ full (cmul ν ν'), f x
  ipush [Prod.mk_mul_mk, sure_mul]; icongr Φ; /-> Φ : Survey  ⊢ ∫ a ~ Φ.law, ∫ Φ_1 ~ ν', ∫ a_1 ~ Φ_1.law, f (Φ * Φ_1, sure a * sure a_1) = ∫ y ~ ν', ∫ a ~ Φ.law, ∫ b ~ y.law, f (Φ * y, sure a * sure b) -/ rw [int_swap]

theorem Fixed.isProb (h : Fixed ω ν) : IsProb ν := h ▸ inferInstance
theorem Fixed₂.isProb (h : Fixed₂ ω π) : IsProb π := h ▸ inferInstance
protected theorem Fixed.triv (h : Fixed ω ν) : Fixed₂ ω (triv ν) := by rw [Fixed₂, E₂_triv, V_triv, h]
protected theorem Fixed.full (h : Fixed ω ν) : Fixed₂ ω (full ν) := by rw [Fixed₂, E₂_full, V_full, h]

theorem G₂_eq : G₂ ω π π' ρ = ∫ l ~ ω, ∫ p ~ π, ∫ q ~ π', ∫ r ~ ρ,
    zz l p.2 q.2 r.2 / zz l p.1 q.1 r.1 * Real.log (zz l p.2 q.2 r.2 / zz l p.1 q.1 r.1 / (Λ p * Λ q * Λ r)) := by
  ipush [G₂, link₂, ← Λ_edge_mul, mul_div_mul_left, Real.log_div]; ipull; icongr l p q r; /-> l : Act;  p q r : Pair  ⊢ Λ p * Λ q * (Λ (edge₂ l p q * r) * (Real.log (Λ (edge₂ l p q * r)) - Real.log (Λ r))) = Λ p * Λ q * Λ (edge₂ l p q * r) * (Real.log (Λ (edge₂ l p q * r)) - Real.log (Λ r)) -/ ring
theorem G₂_comm (ω π π' ρ) : G₂ ω π π' ρ = G₂ ω π' π ρ := by rw [G₂, G₂, E₂_comm]
theorem G₂_comm' (ω π π' ρ) : G₂ ω π π' ρ = G₂ ω π ρ π' := by
  rw [G₂_eq, G₂_eq]; icongr l p; rw [int_swap]; icongr q r; /-> l : Act;  p q r : Pair  ⊢ zz l p.2 r.2 q.2 / zz l p.1 r.1 q.1 * Real.log (zz l p.2 r.2 q.2 / zz l p.1 r.1 q.1 / (Λ p * Λ r * Λ q)) = zz l p.2 q.2 r.2 / zz l p.1 q.1 r.1 * Real.log (zz l p.2 q.2 r.2 / zz l p.1 q.1 r.1 / (Λ p * Λ q * Λ r)) -/ rw [zz_comm', zz_comm' l p.1, mul_right_comm]

/-! ### `Mart` -/

theorem Mart.intro (h : ∀ f : Survey → Act → ℝ, (Continuous fun p : Survey × Act ↦ f p.1 p.2) →
    ∫ p ~ π, ∫ a ~ p.2.law, f p.1 a = ∫ Φ ~ ν, ∫ a ~ Φ.law, f Φ a) : Mart ν π := ⟨h⟩

theorem mart_iff : Mart ν π ↔ rev (·.2) (fun p a ↦ (p.1, a)) π = rev (·) (·, ·) ν := by
  refine ⟨fun h ↦ law_ext fun f hf ↦ ?_, fun h ↦ .intro fun f hf ↦ ?_⟩
  --> h : Mart ν π;  f : Survey × Act → ℝ;  hf : Continuous f
  --> ⊢ ∫ x ~ rev (fun x => x.2) (fun p a => (p.1, a)) π, f x = ∫ x ~ rev (fun x => x) (fun x1 x2 => (x1, x2)) ν, f x
  · ipush; /-> ⊢ ∫ x ~ π, ∫ a ~ x.2.law, f (x.1, a) = ∫ x ~ ν, ∫ a ~ x.law, f (x, a) -/ exact h.1 (fun Φ a ↦ f (Φ, a)) (by cont)
  --> h : rev (fun x => x.2) (fun p a => (p.1, a)) π = rev (fun x => x) (fun x1 x2 => (x1, x2)) ν
  --> f : Survey → Act → ℝ;  hf : Continuous fun p => f p.1 p.2
  --> ⊢ ∫ p ~ π, ∫ a ~ p.2.law, f p.1 a = ∫ Φ ~ ν, ∫ a ~ Φ.law, f Φ a
  · have := congrArg (fun μ ↦ ∫ p ~ μ, f p.1 p.2) h
    --> this : ∫ p ~ rev (fun x => x.2) (fun p a => (p.1, a)) π, f p.1 p.2 = ∫ p ~ rev (fun x => x) (fun x1 x2 => (x1, x2)) ν, f p.1 p.2
    ipush at this; /-> this : ∫ x ~ π, ∫ a ~ x.2.law, f x.1 a = ∫ x ~ ν, ∫ a ~ x.law, f x a -/ exact this

theorem isClosed_mart : IsClosed {π | Mart ν π} := by simp only [mart_iff]; /-> ⊢ IsClosed {π | rev (fun x => x.2) (fun p a => (p.1, a)) π = rev (fun x => x) (fun x1 x2 => (x1, x2)) ν} -/ exact isClosed_eq (by cont) (by cont)
theorem mart_triv : Mart ν (triv ν) := .intro fun f hf ↦ by ipush
theorem mart_full : Mart ν (full ν) := .intro fun f hf ↦ by ipush
protected theorem Mart.sum {s : Finset ι} {ν : ι → Law Survey} {π : ι → Law Pair} (h : ∀ i, Mart (ν i) (π i)) :
    Mart (∑ i ∈ s, ν i) (∑ i ∈ s, π i) := .intro fun f hf ↦ by ipush [(h _).1 f hf]

namespace Mart
variable (h : Mart ν π) (k : Mart ν' π')
include h

theorem eq_bm (f : Survey → Act → ℝ) (hf : BM fun p : Survey × Act ↦ f p.1 p.2 := by cont) :
    ∫ p ~ π, ∫ a ~ p.2.law, f p.1 a = ∫ Φ ~ ν, ∫ a ~ Φ.law, f Φ a := by
  have := congrArg (fun μ ↦ ∫ p ~ μ, f p.1 p.2) (mart_iff.1 h)
  --> this : ∫ p ~ rev (fun x => x.2) (fun p a => (p.1, a)) π, f p.1 p.2 = ∫ p ~ rev (fun x => x) (fun x1 x2 => (x1, x2)) ν, f p.1 p.2
  ipush at this; exact this
theorem fst (f : Survey → ℝ) (hf : BM f := by cont) : ∫ p ~ π, f p.1 = ∫ Φ ~ ν, f Φ := by
  simpa only [int_const_prob] using h.eq_bm fun Φ _ ↦ f Φ
theorem tot_eq : tot π = tot ν := h.fst fun _ ↦ 1
theorem isProb [IsProb ν] : IsProb π := isProb_of_tot (h.tot_eq.trans (tot_prob ν))
theorem mul_S (f : Survey → ℝ) (hf : BM f := by cont) : ∫ p ~ π, f p.1 * S p.2 = ∫ Φ ~ ν, f Φ * S Φ := by
  simpa only [int_const_mul, S] using h.eq_bm fun Φ a ↦ f Φ * a.val
theorem Λ_mul (f : Survey → ℝ) (hf : BM f := by cont) : ∫ p ~ π, Λ p * f p.1 = ∫ Φ ~ ν, f Φ := by
  convert h.mul_S (fun Φ ↦ f Φ / S Φ) using 3 <;> (try unfold Λ) <;> field_simp
theorem int_Λ : ∫ p ~ π, Λ p = tot ν := by simpa only [mul_one, tot] using h.Λ_mul fun _ ↦ 1
protected theorem smul (c : NNReal) : Mart (c • ν) (c • π) := .intro fun f hf ↦ by ipush [h.1 f hf]
protected theorem V : Mart (V ν) (V π) := by rw [mart_iff, rev_V, rev_V, mart_iff.1 h]
theorem eq_full (k : ∀ᵐ p ∂(π : Measure Pair), ∃ a, p.2 = sure a) : π = full ν := law_ext fun f hf ↦ by
  --> ⊢ ∫ x ~ π, f x = ∫ x ~ full ν, f x
  rw [int_full, ← h.eq_bm fun Φ a ↦ f (Φ, sure a)]
  --> ⊢ ∫ x ~ π, f x = ∫ p ~ π, ∫ a ~ p.2.law, f (p.1, sure a)
  exact integral_congr_ae (k.mono fun p ⟨a, e⟩ ↦ by ipush [e]; /-> p : Pair;  x✝ : ∃ a, p.2 = sure a;  a : Act;  e : p.2 = sure a  ⊢ f p = f (p.1, sure a) -/ rw [← e])

include k
theorem eq₂ (f : Survey → Survey → Act → Act → ℝ) (hf : BM fun p : Survey × Survey × Act × Act ↦ f p.1 p.2.1 p.2.2.1 p.2.2.2 := by cont) :
    ∫ p ~ π, ∫ q ~ π', ∫ a ~ p.2.law, ∫ b ~ q.2.law, f p.1 q.1 a b = ∫ Φ ~ ν, ∫ Ψ ~ ν', ∫ a ~ Φ.law, ∫ b ~ Ψ.law, f Φ Ψ a b := by
  convert h.eq_bm (fun Φ a ↦ ∫ Ψ ~ ν', ∫ b ~ Ψ.law, f Φ Ψ a b) using 3 with p <;> rw [int_swap]
  --> p : Pair
  --> ⊢ ∫ y ~ p.2.law, ∫ x ~ π', ∫ b ~ x.2.law, f p.1 x.1 y b = ∫ a ~ p.2.law, ∫ Ψ ~ ν', ∫ b ~ Ψ.law, f p.1 Ψ a b
  icongr a; /-> a : Act  ⊢ ∫ x ~ π', ∫ b ~ x.2.law, f p.1 x.1 a b = ∫ Ψ ~ ν', ∫ b ~ Ψ.law, f p.1 Ψ a b -/ exact k.eq_bm (f p.1 · a)
protected theorem add : Mart (ν + ν') (π + π') := .intro fun f hf ↦ by ipush [h.1 f hf, k.1 f hf]
protected theorem seg (t : ℝ) : Mart (seg t ν ν') (seg t π π') := (h.smul _).add (k.smul _)
protected theorem cmul : Mart (cmul ν ν') (cmul π π') := .intro fun f hf ↦ by ipush [Prod.snd_mul]; /-> ⊢ ∫ x ~ π, ∫ y ~ π', ∫ a ~ x.2.law, ∫ b ~ y.2.law, f (x * y).1 (a * b) = ∫ x ~ ν, ∫ y ~ ν', ∫ a ~ x.law, ∫ b ~ y.law, f (x * y) (a * b) -/ exact h.eq₂ k fun Φ Ψ a b ↦ f (Φ * Ψ) (a * b)
protected theorem E₂ : Mart (E ω ν ν') (E₂ ω π π') := .intro fun f hf ↦ by
  --> ⊢ ∫ p ~ E₂ ω π π', ∫ a ~ p.2.law, f p.1 a = ∫ Φ ~ E ω ν ν', ∫ a ~ Φ.law, f Φ a
  ipush [edge₂]; ipull; icongr l; rw [← h.eq₂ k _]; icongr p q a b; unfold Λ; /-> l : Act;  p q : Pair;  a b : Act  ⊢ S p.2 / S p.1 * (S q.2 / S q.1) * (a.val * b.val * f (edge l p.1 q.1) (clip (l.val / (a.val * b.val))) / (S p.2 * S q.2)) = a.val * b.val * f (edge l p.1 q.1) (clip (l.val / (a.val * b.val))) / (S p.1 * S q.1) -/ field_simp
end Mart

/-! ### `ConvexPost` and Jensen's inequality -/

theorem convexPost_S {φ : Survey → ℝ → ℝ} (h : ∀ Φ, ConvexOn ℝ (Set.Ioi 0) (φ Φ)) : ConvexPost fun p ↦ φ p.1 (S p.2) :=
  fun Φ Ψ Θ t h0 h1 ↦ by isimp [S_mix]; /-> ⊢ φ Φ ((1 - t) * S Ψ + t * S Θ) ≤ (1 - t) * φ Φ (S Ψ) + t * φ Φ (S Θ) -/ exact (h Φ).2 (S_pos Ψ) (S_pos Θ) (by cont) h0 (by ring)

protected theorem ConvexPost.int {μ : Law X} {f : X → Pair → ℝ} (h : ∀ x, ConvexPost (f x)) (hf : ∀ p, BM (f · p) := by cont) :
    ConvexPost fun p ↦ ∫ x ~ μ, f x p := fun Φ Ψ Θ t h0 h1 ↦ by ipull; imono x; /-> x : X  ⊢ f x (Φ, mix t Ψ Θ) ≤ (1 - t) * f x (Φ, Ψ) + t * f x (Φ, Θ) -/ exact h x Φ Ψ Θ t h0 h1

namespace ConvexPost
variable (h : ConvexPost f)
include h

theorem add (k : ConvexPost g) : ConvexPost fun p ↦ f p + g p := fun Φ Ψ Θ t a b ↦ by linear_combination h Φ Ψ Θ t a b + k Φ Ψ Θ t a b
theorem const_mul (c : Survey → ℝ) (k : ∀ Φ, 0 ≤ c Φ := by cont) : ConvexPost fun p ↦ c p.1 * f p :=
  fun Φ Ψ Θ t a b ↦ by have := k Φ; /-> this : 0 ≤ c Φ  ⊢ (fun p => c p.1 * f p) (Φ, mix t Ψ Θ) ≤ (1 - t) * (fun p => c p.1 * f p) (Φ, Ψ) + t * (fun p => c p.1 * f p) (Φ, Θ) -/ linear_combination c Φ * h Φ Ψ Θ t a b
theorem comp_mul (q : Pair) : ConvexPost fun p ↦ f (p * q) := fun Φ Ψ Θ t ↦ by simp only [Prod.mul_def, mix_mul]; /-> ⊢ 0 ≤ t → t ≤ 1 → f (Φ * q.1, mix t (Ψ * q.2) (Θ * q.2)) ≤ (1 - t) * f (Φ * q.1, Ψ * q.2) + t * f (Φ * q.1, Θ * q.2) -/ apply h
theorem comp_edge (l : Act) (q : Pair) : ConvexPost fun p ↦ Λ p * f (edge₂ l p q) := fun Φ Ψ Θ t a b ↦ by
  --> ⊢ (fun p => Λ p * f (edge₂ l p q)) (Φ, mix t Ψ Θ) ≤ (1 - t) * (fun p => Λ p * f (edge₂ l p q)) (Φ, Ψ) + t * (fun p => Λ p * f (edge₂ l p q)) (Φ, Θ)
  isimp [edge₂, edge_mix]; grw [h _ _ _ _ (by cont) (mix_weight_le_one a b)]
  --> ⊢ Λ (Φ, mix t Ψ Θ) * ((1 - t * S Θ / S (mix t Ψ Θ)) * f (edge l Φ q.1, edge l Ψ q.2) + t * S Θ / S (mix t Ψ Θ) * f (edge l Φ q.1, edge l Θ q.2)) ≤ (1 - t) * (Λ (Φ, Ψ) * f (edge l Φ q.1, edge l Ψ q.2)) + t * (Λ (Φ, Θ) * f (edge l Φ q.1, edge l Θ q.2))
  apply le_of_eq; unfold Λ; field_simp; rw [S_mix]; /-> ⊢ ((1 - t) * S Ψ + t * S Θ - t * S Θ) * f (edge l Φ q.1, edge l Ψ q.2) + t * S Θ * f (edge l Φ q.1, edge l Θ q.2) = f (edge l Φ q.1, edge l Ψ q.2) * (1 - t) * S Ψ + t * S Θ * f (edge l Φ q.1, edge l Θ q.2) -/ ring

theorem support (hf : Continuous f) {Φ Ψ : Survey} {c : ℝ} (hc : c < f (Φ, Ψ)) :
    ∃ g : C(Act, ℝ), (∀ Θ : Survey, ∫ a ~ Θ.law, g a < f (Φ, Θ)) ∧ ∫ a ~ Ψ.law, g a = c := by
  obtain ⟨d, hd⟩ : ∃ d : C(Act, ℝ) → Survey → ℝ, ∀ g Θ, (∫ a ~ Θ.law, g a) - ∫ a ~ Ψ.law, g a = d g Θ := ⟨_, fun _ _ ↦ rfl⟩
  have dc (g) : Continuous fun Θ ↦ d g Θ := by simp only [← hd]; /-> ⊢ Continuous fun Θ => (∫ a ~ Θ.law, g a) - ∫ a ~ Ψ.law, g a -/ cont
  obtain ⟨s, hs⟩ := isCompact_univ.elim_finite_subcover (fun g ↦ {Θ | c < f (Φ, Θ) + d g Θ ^ 2}) (fun g ↦ isOpen_lt (by cont) (by cont))
    fun Θ _ ↦ Set.mem_iUnion.2 <| by
      --> Θ : Survey;  x✝ : Θ ∈ Set.univ  ⊢ ∃ i, Θ ∈ {Θ | c < f (Φ, Θ) + d i Θ ^ 2}
      by_contra! k
      --> k : ∀ (i : C(Act, ℝ)), Θ ∉ {Θ | c < f (Φ, Θ) + d i Θ ^ 2}  ⊢ False
      simp only [Set.mem_ofPred, not_lt] at k
      --> k : ∀ (i : C(Act, ℝ)), f (Φ, Θ) + d i Θ ^ 2 ≤ c
      obtain rfl : Θ = Ψ := survey_ext fun g hg ↦ by
        --> g : Act → ℝ;  hg : Continuous g  ⊢ ∫ a ~ Θ.law, g a = ∫ a ~ Ψ.law, g a
        by_contra e
        --> e : ¬∫ a ~ Θ.law, g a = ∫ a ~ Ψ.law, g a  ⊢ False
        have := k ⟨fun a ↦ (c - f (Φ, Θ) + 1) * g a / ((∫ a ~ Θ.law, g a) - ∫ a ~ Ψ.law, g a), by cont⟩
        --> this : f (Φ, Θ) + d { toFun := fun a => (c - f (Φ, Θ) + 1) * g a / ((∫ a ~ Θ.law, g a) - ∫ a ~ Ψ.law, g a), continuous_toFun := ⋯ } Θ ^ 2 ≤ c
        isplit [← hd, ContinuousMap.coe_mk, ← sub_div, ← mul_sub, mul_div_cancel_right₀ _ (sub_ne_zero.2 e)] at this
        --> this : f (Φ, Θ) + (c - f (Φ, Θ) + 1) ^ 2 ≤ c
        nlinarith
      nlinarith [k 0]
  --> s : Finset C(Act, ℝ);  hs : Set.univ ⊆ ⋃ i ∈ s, {Θ | c < f (Φ, Θ) + d i Θ ^ 2}
  obtain ⟨Ξ, -, m⟩ := isCompact_univ.exists_isMinOn Set.univ_nonempty (f := fun Θ ↦ f (Φ, Θ) + ∑ g ∈ s, d g Θ ^ 2) (by cont)
  --> Ξ : Survey;  m : IsMinOn (fun Θ => f (Φ, Θ) + ∑ g ∈ s, d g Θ ^ 2) Set.univ Ξ
  refine ⟨⟨fun a ↦ c - 2 * ∑ g ∈ s, d g Ξ * (g a - ∫ a ~ Ψ.law, g a), by cont⟩, fun Θ ↦ ?_, by isplit [ContinuousMap.coe_mk]; /-> ⊢ c - 2 * ∑ x ∈ s, d x Ξ * ((∫ x_1 ~ Ψ.law, x x_1) - ∫ x_1 ~ Ψ.law, x x_1) = c -/ simp⟩
  --> Θ : Survey
  --> ⊢ ∫ a ~ Θ.law, { toFun := fun a => c - 2 * ∑ g ∈ s, d g Ξ * (g a - ∫ a ~ Ψ.law, g a), continuous_toFun := ⋯ } a < f (Φ, Θ)
  isplit [ContinuousMap.coe_mk, hd]
  --> ⊢ c - 2 * ∑ x ∈ s, d x Ξ * d x Θ < f (Φ, Θ)
  obtain ⟨g, hg, e⟩ := Set.mem_iUnion₂.1 (hs (Set.mem_univ Ξ))
  --> g : C(Act, ℝ);  hg : g ∈ s;  e : Ξ ∈ {Θ | c < f (Φ, Θ) + d g Θ ^ 2}
  have : 0 ≤ f (Φ, Θ) - f (Φ, Ξ) + 2 * ∑ g ∈ s, (d g Ξ * d g Θ - d g Ξ ^ 2 + 0 * (d g Θ - d g Ξ) ^ 2 / 2) := by
    refine ge_of_tendsto (x := 𝓝[>] 0) (Continuous.continuousWithinAt (by cont)
      (f := fun t ↦ f (Φ, Θ) - f (Φ, Ξ) + 2 * ∑ g ∈ s, (d g Ξ * d g Θ - d g Ξ ^ 2 + t * (d g Θ - d g Ξ) ^ 2 / 2))) ?_
    --> ⊢ ∀ᶠ (c : ℝ) in 𝓝[>] 0, 0 ≤ f (Φ, Θ) - f (Φ, Ξ) + 2 * ∑ g ∈ s, (d g Ξ * d g Θ - d g Ξ ^ 2 + c * (d g Θ - d g Ξ) ^ 2 / 2)
    filter_upwards [Ioc_mem_nhdsGT one_pos] with t ⟨a, b⟩
    --> t : ℝ;  a : 0 < t;  b : t ≤ 1
    --> ⊢ 0 ≤ f (Φ, Θ) - f (Φ, Ξ) + 2 * ∑ g ∈ s, (d g Ξ * d g Θ - d g Ξ ^ 2 + t * (d g Θ - d g Ξ) ^ 2 / 2)
    have e : ∑ g ∈ s, d g (mix t Ξ Θ) ^ 2 - ∑ g ∈ s, d g Ξ ^ 2 = 2 * t * ∑ g ∈ s, (d g Ξ * d g Θ - d g Ξ ^ 2 + t * (d g Θ - d g Ξ) ^ 2 / 2) := by
      ipush [← Finset.sum_sub_distrib, Finset.mul_sum, ← hd]; congr! 1; /-> a✝ : x✝ ∈ s  ⊢ ((((1 - t) * ∫ a ~ Ξ.law, x✝ a) + t * ∫ a ~ Θ.law, x✝ a) - ∫ a ~ Ψ.law, x✝ a) ^ 2 - ((∫ a ~ Ξ.law, x✝ a) - ∫ a ~ Ψ.law, x✝ a) ^ 2 = 2 * t * (((∫ a ~ Ξ.law, x✝ a) - ∫ a ~ Ψ.law, x✝ a) * ((∫ a ~ Θ.law, x✝ a) - ∫ a ~ Ψ.law, x✝ a) - ((∫ a ~ Ξ.law, x✝ a) - ∫ a ~ Ψ.law, x✝ a) ^ 2 + t * (((∫ a ~ Θ.law, x✝ a) - ∫ a ~ Ψ.law, x✝ a) - ((∫ a ~ Ξ.law, x✝ a) - ∫ a ~ Ψ.law, x✝ a)) ^ 2 / 2) -/ ring
    exact nonneg_of_mul_nonneg_left (by linear_combination isMinOn_univ_iff.1 m (mix t Ξ Θ) + h Φ Ξ Θ t a.le b + e) a
  simp only [zero_mul, zero_div, add_zero, Finset.sum_sub_distrib] at this
  --> this : 0 ≤ f (Φ, Θ) - f (Φ, Ξ) + 2 * (∑ x ∈ s, d x Ξ * d x Θ - ∑ x ∈ s, d x Ξ ^ 2)
  linarith [Finset.single_le_sum (fun g _ ↦ sq_nonneg (d g Ξ)) hg, sq_nonneg (d g Ξ), e.out]

theorem jensen (p : Pair) (hf : Continuous f := by cont) : f p ≤ ∫ a ~ p.2.law, f (p.1, sure a) :=
  le_of_forall_lt_imp_le_of_dense fun c hc ↦ by
    --> ⊢ c ≤ ∫ a ~ p.2.law, f (p.1, sure a)
    obtain ⟨g, k, rfl⟩ := h.support hf hc
    --> g : C(Act, ℝ);  k : ∀ (Θ : Survey), ∫ a ~ Θ.law, g a < f (p.1, Θ);  hc : ∫ a ~ p.2.law, g a < f p
    --> ⊢ ∫ a ~ p.2.law, g a ≤ ∫ a ~ p.2.law, f (p.1, sure a)
    imono a; /-> a : Act  ⊢ g a ≤ f (p.1, sure a) -/ exact int_sure.ge.trans (k _).le
end ConvexPost

theorem Mart.le_full (h : Mart ν π) : CxLE π (full ν) := fun f hf k ↦ by
  --> ⊢ ∫ p ~ π, f p ≤ ∫ p ~ full ν, f p
  rw [int_full, ← h.eq_bm fun Φ a ↦ f (Φ, sure a)]; imono p; /-> p : Pair  ⊢ f p ≤ ∫ a ~ p.2.law, f (p.1, sure a) -/ exact k.jensen p

theorem Mart.triv_le (h : Mart ν π) : CxLE (triv ν) π := fun f hf k ↦ by
  --> ⊢ ∫ p ~ triv ν, f p ≤ ∫ p ~ π, f p
  refine le_of_tendsto (x := 𝓝[>] 0) (f := fun ε ↦ ∫ Φ ~ ν, f (Φ, Φ) - 2 * ε)
    ((Continuous.tendsto' (by cont) _ _ (by ipush; simp)).mono_left nhdsWithin_le_nhds) (eventually_nhdsWithin_of_forall fun ε hε ↦ ?_)
  --> ε : ℝ;  hε : ε ∈ Set.Ioi 0  ⊢ ∫ Φ ~ ν, f (Φ, Φ) - 2 * ε ≤ ∫ p ~ π, f p
  obtain ⟨g, hg⟩ := exists_continuous_forall_mem_convex_of_local_const
    (t := fun Φ ↦ {g : C(Act, ℝ) | ∀ Θ : Survey, ∫ a ~ Θ.law, g a ≤ f (Φ, Θ) ∧ f (Φ, Φ) - 2 * ε ≤ ∫ a ~ Φ.law, g a})
    (fun Φ g a g' b s t hs ht e Θ ↦ by
      --> Φ : Survey;  g : C(Act, ℝ)
      --> a : g ∈ {g | ∀ (Θ : Survey), ∫ a ~ Θ.law, g a ≤ f (Φ, Θ) ∧ f (Φ, Φ) - 2 * ε ≤ ∫ a ~ Φ.law, g a}
      --> g' : C(Act, ℝ)
      --> b : g' ∈ {g | ∀ (Θ : Survey), ∫ a ~ Θ.law, g a ≤ f (Φ, Θ) ∧ f (Φ, Φ) - 2 * ε ≤ ∫ a ~ Φ.law, g a}
      --> s t : ℝ;  hs : 0 ≤ s;  ht : 0 ≤ t;  e : s + t = 1;  Θ : Survey
      --> ⊢ ∫ a ~ Θ.law, (s • g + t • g') a ≤ f (Φ, Θ) ∧ f (Φ, Φ) - 2 * ε ≤ ∫ a ~ Φ.law, (s • g + t • g') a
      isplit [ContinuousMap.add_apply, ContinuousMap.smul_apply, smul_eq_mul]
      --> ⊢ (s * ∫ x ~ Θ.law, g x) + t * ∫ x ~ Θ.law, g' x ≤ f (Φ, Θ) ∧ f (Φ, Φ) - 2 * ε ≤ (s * ∫ x ~ Φ.law, g x) + t * ∫ x ~ Φ.law, g' x
      exact ⟨convex_Iic (f (Φ, Θ)) (a Θ).1 (b Θ).1 hs ht e, convex_Ici (f (Φ, Φ) - 2 * ε) (a Θ).2 (b Θ).2 hs ht e⟩)
    fun Φ ↦ by
      --> Φ : Survey
      --> ⊢ ∃ c, ∀ᶠ (y : Survey) in 𝓝 Φ, c ∈ {g | ∀ (Θ : Survey), ∫ a ~ Θ.law, g a ≤ f (y, Θ) ∧ f (y, y) - 2 * ε ≤ ∫ a ~ y.law, g a}
      obtain ⟨g, a, b⟩ := k.support hf (sub_lt_self (f (Φ, Φ)) hε)
      --> g : C(Act, ℝ);  a : ∀ (Θ : Survey), ∫ a ~ Θ.law, g a < f (Φ, Θ);  b : ∫ a ~ Φ.law, g a = f (Φ, Φ) - ε
      refine ⟨g, (isCompact_univ.eventually_forall_of_forall_eventually fun Θ _ ↦ ?_).mono fun _ h Θ ↦ h Θ trivial⟩
      --> Θ : Survey;  x✝ : Θ ∈ Set.univ
      --> ⊢ ∀ᶠ (z : Survey × Survey) in 𝓝 (Φ, Θ), ∫ a ~ z.2.law, g a ≤ f (z.1, z.2) ∧ f (z.1, z.1) - 2 * ε ≤ ∫ a ~ z.1.law, g a
      refine .and ?_ ?_ <;> refine (ContinuousAt.eventually_lt (by cont) (by cont) ?_).mono fun _ ↦ le_of_lt
      --> ⊢ ∫ a ~ (Φ, Θ).2.law, g a < f ((Φ, Θ).1, (Φ, Θ).2)
      exacts [a Θ, by linarith [hε.out]]
  --> g : C(Survey, C(Act, ℝ))
  --> hg : ∀ (x : Survey), g x ∈ {g | ∀ (Θ : Survey), ∫ a ~ Θ.law, g a ≤ f (x, Θ) ∧ f (x, x) - 2 * ε ≤ ∫ a ~ x.law, g a}
  have c : Continuous fun p : Survey × Act ↦ g p.1 p.2 := g.uncurry.2
  exact (int_mono fun Φ ↦ (hg Φ Φ).2).trans ((h.1 (g · ·) c).ge.trans (int_mono fun p ↦ (hg p.1 p.2).1))

/-- A function that is affine in the posterior has the same integral for every coupling. -/
theorem Mart.affine (h : Mart ν π) (k : ∀ Φ Ψ Θ t, 0 ≤ t → t ≤ 1 → f (Φ, mix t Ψ Θ) = (1 - t) * f (Φ, Ψ) + t * f (Φ, Θ))
    (hf : Continuous f := by cont) : ∫ p ~ π, f p = ∫ Φ ~ ν, f (Φ, Φ) := by
  have := h.triv_le (-f ·) (by cont) fun Φ Ψ Θ t a b ↦ by linear_combination -k Φ Ψ Θ t a b
  --> this : ∫ p ~ triv ν, -f p ≤ ∫ p ~ π, -f p
  rw [int_neg, int_neg, neg_le_neg_iff] at this
  --> this : ∫ x ~ π, f x ≤ ∫ x ~ triv ν, f x
  rw [this.antisymm (h.triv_le f hf fun Φ Ψ Θ t a b ↦ (k Φ Ψ Θ t a b).le), int_triv]

/-! ### `CxLE` -/

@[refl] protected theorem CxLE.rfl : CxLE π π := fun _ _ _ ↦ le_rfl
protected theorem CxLE.sum {s : Finset ι} {π ρ : ι → Law Pair} (h : ∀ i, CxLE (π i) (ρ i)) : CxLE (∑ i ∈ s, π i) (∑ i ∈ s, ρ i) :=
  fun f a b ↦ by ipush; /-> ⊢ ∑ i ∈ s, ∫ x ~ π i, f x ≤ ∑ i ∈ s, ∫ x ~ ρ i, f x -/ exact Finset.sum_le_sum fun i _ ↦ h i f a b

namespace CxLE
variable (h : CxLE π π') (k : CxLE ρ ρ')
include h

theorem trans (k : CxLE π' ρ) : CxLE π ρ := fun f a b ↦ (h f a b).trans (k f a b)
theorem tot_eq : tot π = tot π' := by
  have (c : ℝ) := h (fun _ ↦ c) (by cont) fun _ _ _ _ _ _ ↦ by linarith
  --> this : ∀ (c : ℝ), ∫ p ~ π, c ≤ ∫ p ~ π', c
  simp only [int_const] at this
  --> this : ∀ (c : ℝ), tot π * c ≤ tot π' * c
  linarith [this 1, this (-1)]
protected theorem smul (c : NNReal) : CxLE (c • π) (c • π') := fun f a b ↦ by ipush; /-> ⊢ ↑c * ∫ p ~ π, f p ≤ ↑c * ∫ p ~ π', f p -/ grw [h f a b]
theorem cmul_left (ρ : Law Pair) : CxLE (cmul π ρ) (cmul π' ρ) := fun f a b ↦ by ipush; /-> ⊢ ∫ x ~ π, ∫ y ~ ρ, f (x * y) ≤ ∫ x ~ π', ∫ y ~ ρ, f (x * y) -/ exact h _ (by cont) (.int b.comp_mul)
theorem E₂_left (ρ : Law Pair) : CxLE (E₂ ω π ρ) (E₂ ω π' ρ) := fun f a b ↦ by
  --> ⊢ ∫ p ~ E₂ ω π ρ, f p ≤ ∫ p ~ E₂ ω π' ρ, f p
  ipush; imono l; rw [int_swap, int_swap (μ := π')]; imono q
  --> l : Act;  q : Pair  ⊢ ∫ x ~ π, Λ x * Λ q * f (edge₂ l x q) ≤ ∫ x ~ π', Λ x * Λ q * f (edge₂ l x q)
  simpa only [mul_assoc, mul_left_comm (Λ q)] using h _ (by cont) ((b.comp_edge l q).const_mul fun _ ↦ Λ q)

include k
protected theorem add : CxLE (π + ρ) (π' + ρ') := fun f a b ↦ by ipush; /-> ⊢ (∫ p ~ π, f p) + ∫ p ~ ρ, f p ≤ (∫ p ~ π', f p) + ∫ p ~ ρ', f p -/ grw [h f a b, k f a b]
protected theorem seg (t : ℝ) : CxLE (seg t π ρ) (seg t π' ρ') := (h.smul _).add (k.smul _)
protected theorem cmul : CxLE (cmul π ρ) (cmul π' ρ') := (h.cmul_left ρ).trans (by simpa only [cmul_comm π'] using k.cmul_left π')
protected theorem E₂ : CxLE (E₂ ω π ρ) (E₂ ω π' ρ') := (h.E₂_left ρ).trans (by simpa only [E₂_comm ω π'] using k.E₂_left π')
omit k
protected theorem V : CxLE (V π) (V π') := fun f a b ↦ by
  --> ⊢ ∫ p ~ V π, f p ≤ ∫ p ~ V π', f p
  have (n : ℕ) : CxLE (cpow π n) (cpow π' n) := n.rec .rfl fun _ ↦ h.cmul
  exact hasSum_le (fun n ↦ by grw [h.tot_eq, this n f a b]) (hasSum_V π a.bm) (hasSum_V π' a.bm)
end CxLE

end AP
end
end

section -- A.Pot
/-! A4: the potential increases along a decreasing super-solution. -/

open MeasureTheory Filter Topology Finset

noncomputable section

namespace AP.Pl

variable {ω : Law Act} {ν m : Law Survey} {μ μ' p q r : Law Pair} {t : ℝ}

def xlx (x : ℝ) : ℝ := x * Real.log x

theorem le_xlx {x y : ℝ} (hx : 0 < x := by cont) (hy : 0 < y := by cont) : x * Real.log y + x - y ≤ xlx x := by
  have := Real.log_le_sub_one_of_pos (div_pos hy hx)
  --> this : Real.log (y / x) ≤ y / x - 1
  isimp [Real.log_div, xlx] at this ⊢
  --> this : Real.log y - Real.log x ≤ y / x - 1  ⊢ x * Real.log y + x - y ≤ x * Real.log x
  linear_combination x * this + mul_div_cancel₀ y hx.ne'

def Lk (μ π : Law Pair) : ℝ := ∫ p ~ π, ∫ e ~ μ, xlx (Λ (e * p))

theorem Λ_mix_mul {Φ Ψ Θ : Survey} {p : Pair} (h0 : 0 ≤ t) (h1 : t ≤ 1) :
    Λ ((Φ, mix t Ψ Θ) * p) = (1 - t) * Λ ((Φ, Ψ) * p) + t * Λ ((Φ, Θ) * p) := by
  isimp [Λ, Prod.mul_def, mix_mul, S_mix]; /-> ⊢ ((1 - t) * S (Ψ * p.2) + t * S (Θ * p.2)) / S (Φ * p.1) = (1 - t) * (S (Ψ * p.2) / S (Φ * p.1)) + t * (S (Θ * p.2) / S (Φ * p.1)) -/ ring

theorem Lk_eq (h : Mart m μ) : Lk μ p = link₂ μ p + ∫ p ~ p, (∫ η ~ m, Λ ((η, η) * p)) * Real.log (Λ p) := by
  rw [link₂, int_swap, Lk, ← int_add]; icongr p
  --> p : Pair
  --> ⊢ ∫ e ~ μ, xlx (Λ (e * p)) = (∫ x ~ μ, Λ (x * p) * (Real.log (Λ (x * p)) - Real.log (Λ p))) + …
  rw [← h.affine (f := fun e ↦ Λ (e * p)) fun _ _ _ _ ↦ Λ_mix_mul]; ipull [xlx]; icongr e; /-> e : Pair  ⊢ Λ (e * p) * Real.log (Λ (e * p)) = Λ (e * p) * (Real.log (Λ (e * p)) - Real.log (Λ p)) + Λ (e * p) * Real.log (Λ p) -/ ring

theorem supermod (h : CxLE μ μ') (k : CxLE p q) : Lk μ' p - Lk μ p ≤ Lk μ' q - Lk μ q := by
  unfold Lk; rw [← int_sub, ← int_sub]
  --> ⊢ ∫ x ~ p, (∫ e ~ μ', xlx (Λ (e * x))) - ∫ e ~ μ, xlx (Λ (e * x)) ≤ ∫ x ~ q, (∫ e ~ μ', xlx (Λ (e * x))) - ∫ e ~ μ, xlx (Λ (e * x))
  refine k _ (by cont) fun Φ Ψ Θ t t0 t1 ↦ ?_
  --> Φ Ψ Θ : Survey;  t : ℝ;  t0 : 0 ≤ t;  t1 : t ≤ 1
  --> ⊢ (∫ e ~ μ', xlx (Λ (e * (Φ, mix t Ψ Θ)))) - ∫ e ~ μ, xlx (Λ (e * (Φ, mix t Ψ Θ))) ≤ (1 - t) * ((∫ e ~ μ', xlx (Λ (e * (Φ, Ψ)))) - ∫ e ~ μ, xlx (Λ (e * (Φ, Ψ)))) + t * ((∫ e ~ μ', xlx (Λ (e * (Φ, Θ)))) - ∫ e ~ μ, xlx (Λ (e * (Φ, Θ))))
  have := sub_nonneg.2 t1
  --> this : 0 ≤ 1 - t
  have key (a b c d : ℝ) (_ : 0 < a := by cont) (_ : 0 < b := by cont) (_ : 0 < c := by cont) (_ : 0 < d := by cont) :
      (1 - t) * a * Real.log c + t * b * Real.log d - ((1 - t) * a + t * b) * Real.log ((1 - t) * c + t * d) ≤
      (1 - t) * xlx a + t * xlx b - xlx ((1 - t) * a + t * b) := by
    have pos {a b : ℝ} (ha : 0 < a) (hb : 0 < b) : 0 < (1 - t) * a + t * b := convex_Ioi (0 : ℝ) ha hb this t0 (by ring)
    have := @pos a b ‹_› ‹_›; have hn := @pos c d ‹_› ‹_›
    --> this : 0 < (1 - t) * a + t * b;  hn : 0 < (1 - t) * c + t * d
    set m := (1 - t) * a + t * b; set n := (1 - t) * c + t * d
    --> ⊢ (1 - t) * a * Real.log c + t * b * Real.log d - m * Real.log n ≤ (1 - t) * xlx a + t * xlx b - xlx m
    have e := le_xlx (x := a) (y := c * (m / n)); have e' := le_xlx (x := b) (y := d * (m / n))
    --> e : a * Real.log (c * (m / n)) + a - c * (m / n) ≤ xlx a
    --> e' : b * Real.log (d * (m / n)) + b - d * (m / n) ≤ xlx b
    isimp [Real.log_mul, Real.log_div, xlx] at e e' ⊢
    --> e : a * (Real.log c + (Real.log m - Real.log n)) + a - c * (m / n) ≤ a * Real.log a
    --> e' : b * (Real.log d + (Real.log m - Real.log n)) + b - d * (m / n) ≤ b * Real.log b
    --> ⊢ … ≤ (1 - t) * (a * Real.log a) + t * (b * Real.log b) - m * Real.log m
    linear_combination (1 - t) * e + t * e' + mul_div_cancel₀ m hn.ne'
  have := h (fun e ↦ (1 - t) * xlx (Λ (e * (Φ, Ψ))) + t * xlx (Λ (e * (Φ, Θ))) - xlx (Λ (e * (Φ, mix t Ψ Θ)))) (by cont) fun ξ η θ s s0 s1 ↦ by
    --> ξ η θ : Survey;  s : ℝ;  s0 : 0 ≤ s;  s1 : s ≤ 1
    --> ⊢ (fun e => (1 - t) * xlx (Λ (e * (Φ, Ψ))) + t * xlx (Λ (e * (Φ, Θ))) - xlx (Λ (e * (Φ, mix t Ψ Θ)))) (ξ, mix s η θ) ≤ (1 - s) * (fun e => (1 - t) * xlx (Λ (e * (Φ, Ψ))) + t * xlx (Λ (e * (Φ, Θ))) - xlx (Λ (e * (Φ, mix t Ψ Θ)))) (ξ, η) + s * (fun e => (1 - t) * xlx (Λ (e * (Φ, Ψ))) + t * xlx (Λ (e * (Φ, Θ))) - xlx (Λ (e * (Φ, mix t Ψ Θ)))) (ξ, θ)
    have := sub_nonneg.2 s1
    --> this : 0 ≤ 1 - s
    have e (ζ) := key (Λ ((ξ, ζ) * (Φ, Ψ))) (Λ ((ξ, ζ) * (Φ, Θ))) (Λ ((ξ, mix s η θ) * (Φ, Ψ))) (Λ ((ξ, mix s η θ) * (Φ, Θ)))
    have (e : Pair) := Λ_mix_mul (Φ := Φ) (Ψ := Ψ) (Θ := Θ) (p := e) t0 t1
    --> this : ∀ (e : Pair), Λ ((Φ, mix t Ψ Θ) * e) = (1 - t) * Λ ((Φ, Ψ) * e) + t * Λ ((Φ, Θ) * e)
    simp only [mul_comm (Φ, _)] at this
    --> this : ∀ (e : Pair), Λ (e * (Φ, mix t Ψ Θ)) = (1 - t) * Λ (e * (Φ, Ψ)) + t * Λ (e * (Φ, Θ))
    simp only [this, Λ_mix_mul s0 s1, xlx] at e ⊢
    linear_combination (1 - s) * e η + s * e θ
  --> this : ∫ p ~ μ, (1 - t) * xlx (Λ (p * (Φ, Ψ))) + t * xlx (Λ (p * (Φ, Θ))) - xlx (Λ (p * (Φ, mix t Ψ Θ))) ≤ ∫ p ~ μ', (1 - t) * xlx (Λ (p * (Φ, Ψ))) + t * xlx (Λ (p * (Φ, Θ))) - xlx (Λ (p * (Φ, mix t Ψ Θ)))
  isplit at this; /-> this : (((1 - t) * ∫ x ~ μ, xlx (Λ (x * (Φ, Ψ)))) + t * ∫ x ~ μ, xlx (Λ (x * (Φ, Θ)))) - ∫ x ~ μ, xlx (Λ (x * (Φ, mix t Ψ Θ))) ≤ (((1 - t) * ∫ x ~ μ', xlx (Λ (x * (Φ, Ψ)))) + t * ∫ x ~ μ', xlx (Λ (x * (Φ, Θ)))) - ∫ x ~ μ', xlx (Λ (x * (Φ, mix t Ψ Θ))) -/ linear_combination this

theorem F₂_sub_le (h : CxLE μ μ') (k : CxLE (V μ') p) : F₂ μ' - F₂ μ ≤ Lk μ' p - Lk μ p := by
  refine le_of_eq_of_le ?_ (supermod h (p := Vbar μ μ') (.trans (fun f a b ↦ ?_) k))
  --> ⊢ F₂ μ' - F₂ μ = Lk μ' (Vbar μ μ') - Lk μ (Vbar μ μ')
  · rw [F₂, F₂, duhamel' h.tot_eq.symm, int_sub]; /-> ⊢ (∫ x ~ Vbar μ μ', ∫ x_1 ~ μ', Λ (x_1 * x) * Real.log (Λ (x_1 * x))) - ∫ x ~ Vbar μ μ', ∫ x_1 ~ μ, Λ (x_1 * x) * Real.log (Λ (x_1 * x)) = … -/ rfl
  --> f : Pair → ℝ;  a : Continuous f;  b : ConvexPost f  ⊢ ∫ p ~ Vbar μ μ', f p ≤ ∫ p ~ V μ', f p
  · ipush; /-> ⊢ ∫ t ~ unif, ∫ x ~ V (seg (↑t) μ μ'), f x ≤ ∫ p ~ V μ', f p -/ exact int_le_const fun t ↦ CxLE.V (fun f a b ↦ by ipush; have := sub_nonneg.2 t.2.2; linear_combination (1 - t.1) * h f a b) f a b

def Gam (ω : Law Act) (ν : Law Survey) (c : ℝ) (p : Law Pair) : ℝ := 2 / 3 * (G₂ ω p p p + c * (G₂ ω p p (full ν) - G₂ ω p p (triv ν)))

theorem Lk_sub_le {c : NNReal} (hp : Mart ν p) (hq : Mart ν q) (h : CxLE p q) (k : CxLE (q + c • triv ν) (p + c • full ν)) :
    Lk (E₂ ω q q) q - Lk (E₂ ω p p) q ≤ Gam ω ν c q - Gam ω ν c p := by
  have e {r a b} (hr : Mart ν r) (k : CxLE a b) : G₂ ω q r a - G₂ ω p r a ≤ G₂ ω q r b - G₂ ω p r b := by
    simpa only [Lk_eq (hp.E₂ hr), Lk_eq (hq.E₂ hr), add_sub_add_right_eq_sub, G₂] using supermod (h.E₂_left (ω := ω) r) k
  have l (a b r s) : G₂ ω a b (r + c • s) = G₂ ω a b r + c * G₂ ω a b s := by
    unfold G₂ link₂; generalize E₂ ω a b = μ; ipush; /-> μ : Law Pair  ⊢ ∫ e ~ μ, (∫ p ~ r, Λ (e * p) * (Real.log (Λ (e * p)) - Real.log (Λ p))) + ↑c * ∫ p ~ s, Λ (e * p) * (Real.log (Λ (e * p)) - Real.log (Λ p)) = (∫ e ~ μ, ∫ p ~ r, Λ (e * p) * (Real.log (Λ (e * p)) - Real.log (Λ p))) + ↑c * ∫ e ~ μ, ∫ p ~ s, Λ (e * p) * (Real.log (Λ (e * p)) - Real.log (Λ p)) -/ isplit
  have a := e hp k; have b := e hq k; have d := e hq h
  --> a : G₂ ω q p (q + c • triv ν) - G₂ ω p p (q + c • triv ν) ≤ G₂ ω q p (p + c • full ν) - G₂ ω p p (p + c • full ν)
  --> b : G₂ ω q q (q + c • triv ν) - G₂ ω p q (q + c • triv ν) ≤ G₂ ω q q (p + c • full ν) - G₂ ω p q (p + c • full ν)
  --> d : G₂ ω q q p - G₂ ω p q p ≤ G₂ ω q q q - G₂ ω p q q
  simp only [Lk_eq (hp.E₂ hp), Lk_eq (hq.E₂ hq), ← G₂.eq_1, Gam, l, G₂_comm ω q p, G₂_comm' ω _ q p] at a b d ⊢
  --> a : G₂ ω p q q + ↑c * G₂ ω p q (triv ν) - (G₂ ω p p q + ↑c * G₂ ω p p (triv ν)) ≤ G₂ ω p p q + ↑c * G₂ ω p q (full ν) - (G₂ ω p p p + ↑c * G₂ ω p p (full ν))
  --> b : G₂ ω q q q + ↑c * G₂ ω q q (triv ν) - (G₂ ω p q q + ↑c * G₂ ω p q (triv ν)) ≤ G₂ ω p q q + ↑c * G₂ ω q q (full ν) - (G₂ ω p p q + ↑c * G₂ ω p q (full ν))
  --> d : G₂ ω p q q - G₂ ω p p q ≤ G₂ ω q q q - G₂ ω p q q
  --> ⊢ (G₂ ω q q q + ∫ p ~ q, (∫ η ~ E ω ν ν, Λ ((η, η) * p)) * Real.log (Λ p)) - (G₂ ω p p q + ∫ p ~ q, (∫ η ~ E ω ν ν, Λ ((η, η) * p)) * Real.log (Λ p)) ≤ 2 / 3 * (G₂ ω q q q + ↑c * (G₂ ω q q (full ν) - G₂ ω q q (triv ν))) - 2 / 3 * (G₂ ω p p p + ↑c * (G₂ ω p p (full ν) - G₂ ω p p (triv ν)))
  linear_combination 2 / 3 * (a + b) + d / 3

variable {R : Type} [Ring R] (ω ν) (w : ℕ) (π : R → Law Pair)

def av (π : ℕ → Law Pair) : Law Pair := (w : NNReal)⁻¹ • ∑ i ∈ range w, π i
def bar (z : R) : Law Pair := av w fun j ↦ π (z + j)
def mu (z : R) : Law Pair := E₂ ω (bar w π z) (bar w π z)
def mub (x : R) : Law Pair := av w fun i ↦ mu ω w π (x - i)
def flux (i : ℕ) (x : R) : ℝ := Lk (mu ω w π (x - i)) (π x) - Lk (mu ω w π (x - i + 1)) (π x)
def Pot (x : R) : ℝ := F₂ (mub ω w π x) - Gam ω ν (w : ℝ)⁻¹ (bar w π x) - (w : ℝ)⁻¹ * ∑ i ∈ range w, ∑ k ∈ range i, flux ω w π i (x + k)

@[fun_prop] theorem continuous_bar (x : R) : Continuous fun π ↦ bar w π x := by cont
@[fun_prop] theorem continuous_mu (x : R) : Continuous fun π ↦ mu ω w π x := by cont

variable {ω ν w π} [NeZero w]

theorem av_const : av w (fun _ ↦ p) = p := by simp [av, ← Nat.cast_smul_eq_nsmul NNReal, NeZero.ne]
theorem mart_av {π : ℕ → Law Pair} (h : ∀ i, Mart ν (π i)) : Mart ν (av w π) := by
  simpa [av, ← Nat.cast_smul_eq_nsmul NNReal, NeZero.ne] using (Mart.sum (s := range w) h).smul (w : NNReal)⁻¹
theorem av_mono {π ρ : ℕ → Law Pair} (h : ∀ i, CxLE (π i) (ρ i)) : CxLE (av w π) (av w ρ) := (CxLE.sum h).smul _
theorem mart_bar (h : ∀ x, Mart ν (π x)) {x} : Mart ν (bar w π x) := mart_av fun _ ↦ h _
theorem mub_mono {ρ : R → Law Pair} {x x'} (h : ∀ i j, CxLE (π (x - i + j)) (ρ (x' - i + j))) : CxLE (mub ω w π x) (mub ω w ρ x') :=
  av_mono fun _ ↦ .E₂ (av_mono fun _ ↦ h _ _) (av_mono fun _ ↦ h _ _)
theorem mub_const {x : R} : mub ω w (fun _ ↦ p) x = E₂ ω p p := by simp only [mub, mu, bar, av_const]

theorem Pot_mono {π : ℤ → Law Pair} (h : ∀ x, Mart ν (π x)) (a : ∀ x x', x ≤ x' → CxLE (π x') (π x))
    (s : ∀ x, CxLE (V (mub ω w π x)) (π x)) : Monotone (Pot ω ν w π) := monotone_int_of_le_succ fun x ↦ by
  --> ⊢ Pot ω ν w π x ≤ Pot ω ν w π (x + 1)
  have e1 := F₂_sub_le (mub_mono (x := x + 1) fun i j ↦ a _ _ (by omega)) (s x)
  --> e1 : F₂ (mub ω w π x) - F₂ (mub ω w π (x + 1)) ≤ Lk (mub ω w π x) (π x) - Lk (mub ω w π (x + 1)) (π x)
  have e2 := Lk_sub_le (ω := ω) (c := (w : NNReal)⁻¹) (p := bar w π (x + 1)) (q := bar w π x) (mart_bar h) (mart_bar h)
    (av_mono fun i ↦ a _ _ (by omega)) <| by
      --> ⊢ CxLE (bar w π x + (↑w)⁻¹ • triv ν) (bar w π (x + 1) + (↑w)⁻¹ • full ν)
      simp only [bar, av, ← smul_add]
      --> ⊢ CxLE ((↑w)⁻¹ • (∑ x_1 ∈ range w, π (x + ↑x_1) + triv ν)) ((↑w)⁻¹ • (∑ x_1 ∈ range w, π (x + 1 + ↑x_1) + full ν))
      refine .smul ((CxLE.rfl.add (h (x + w)).triv_le).trans ?_) _
      --> ⊢ CxLE (∑ x_1 ∈ range w, π (x + ↑x_1) + π (x + ↑w)) (∑ x_1 ∈ range w, π (x + 1 + ↑x_1) + full ν)
      rw [← sum_range_succ, sum_range_succ']
      --> ⊢ CxLE (∑ k ∈ range w, π (x + ↑(k + 1)) + π (x + ↑0)) (∑ x_1 ∈ range w, π (x + 1 + ↑x_1) + full ν)
      exact .add (.sum fun i ↦ a _ _ (by omega)) (h _).le_full
  --> e2 : Lk (E₂ ω (bar w π x) (bar w π x)) (bar w π x) - Lk (E₂ ω (bar w π (x + 1)) (bar w π (x + 1))) (bar w π x) ≤ Gam ω ν (↑(↑w)⁻¹) (bar w π x) - Gam ω ν (↑(↑w)⁻¹) (bar w π (x + 1))
  have l1 (μ p) : Lk (av w μ) p = (w : ℝ)⁻¹ * ∑ i ∈ range w, Lk (μ i) p := by ipush [Lk, av]; isplit; /-> ⊢ ↑(↑w)⁻¹ * ∑ i ∈ range w, ∫ x ~ p, ∫ x_1 ~ μ i, xlx (Λ (x_1 * x)) = (↑w)⁻¹ * ∑ i ∈ range w, ∫ x ~ p, ∫ x_1 ~ μ i, xlx (Λ (x_1 * x)) -/ rfl
  have l2 (μ) : Lk μ (bar w π x) = (w : ℝ)⁻¹ * ∑ i ∈ range w, Lk μ (π (x + i)) := by ipush [Lk, av, bar]; /-> ⊢ ↑(↑w)⁻¹ * ∑ i ∈ range w, ∫ x ~ π (x + ↑i), ∫ e ~ μ, xlx (Λ (e * x)) = (↑w)⁻¹ * ∑ i ∈ range w, ∫ p ~ π (x + ↑i), ∫ e ~ μ, xlx (Λ (e * p)) -/ rfl
  have e3 (i : ℕ) (f : ℤ → ℝ) : ∑ k ∈ range i, f (x + 1 + k) = ∑ k ∈ range i, f (x + k) + f (x + i) - f x := by
    rw [← sum_range_succ, sum_range_succ']; /-> ⊢ ∑ k ∈ range i, f (x + 1 + ↑k) = ∑ k ∈ range i, f (x + ↑(k + 1)) + f (x + ↑0) - f x -/ simp [add_assoc, add_comm (1 : ℤ)]
  simp only [Pot, e3, sum_add_distrib, sum_sub_distrib]
  --> ⊢ F₂ (mub ω w π x) - Gam ω ν (↑w)⁻¹ (bar w π x) - (↑w)⁻¹ * ∑ i ∈ range w, ∑ k ∈ range i, flux ω w π i (x + ↑k) ≤ F₂ (mub ω w π (x + 1)) - Gam ω ν (↑w)⁻¹ (bar w π (x + 1)) - (↑w)⁻¹ * (∑ x_1 ∈ range w, ∑ k ∈ range x_1, flux ω w π x_1 (x + ↑k) + ∑ x_1 ∈ range w, flux ω w π x_1 (x + ↑x_1) - ∑ x_1 ∈ range w, flux ω w π x_1 x)
  simp only [flux, mub, mu, l1, l2, sum_sub_distrib, add_sub_cancel_right, add_sub_right_comm x 1, NNReal.coe_inv, NNReal.coe_natCast] at e1 e2 ⊢
  --> e1 : F₂ (av w fun i => E₂ ω (bar w π (x - ↑i)) (bar w π (x - ↑i))) - F₂ (av w fun i => E₂ ω (bar w π (x - ↑i + 1)) (bar w π (x - ↑i + 1))) ≤ (↑w)⁻¹ * ∑ i ∈ range w, Lk (E₂ ω (bar w π (x - ↑i)) (bar w π (x - ↑i))) (π x) - (↑w)⁻¹ * ∑ i ∈ range w, Lk (E₂ ω (bar w π (x - ↑i + 1)) (bar w π (x - ↑i + 1))) (π x)
  --> e2 : (↑w)⁻¹ * ∑ i ∈ range w, Lk (E₂ ω (bar w π x) (bar w π x)) (π (x + ↑i)) - (↑w)⁻¹ * ∑ i ∈ range w, Lk … (π (x + ↑i)) ≤ Gam ω ν (↑w)⁻¹ (bar w π x) - Gam ω ν (↑w)⁻¹ (bar w π (x + 1))
  --> ⊢ (long)
  linear_combination e1 + e2

theorem tendsto_Pot {l : Filter R} (h : ∀ k, Tendsto (fun x ↦ π (x + k)) l (𝓝 p)) :
    Tendsto (mub ω w π) l (𝓝 (E₂ ω p p)) ∧ Tendsto (Pot ω ν w π) l (𝓝 (F₂ (E₂ ω p p) - Gam ω ν (w : ℝ)⁻¹ p)) := by
  have := (Prod.tendsto_iff _ _).1 <| (Continuous.tendsto (f := fun π ↦ (mub ω w π (0 : R), Pot ω ν w π 0)) (by cont) _).comp (tendsto_pi_nhds.2 h)
  --> this : Tendsto (fun n => (((fun π => (mub ω w π 0, Pot ω ν w π 0)) ∘ fun i x => π (i + x)) n).1) l (𝓝 (mub ω w (fun x => p) 0, Pot ω ν w (fun x => p) 0).1) ∧ Tendsto (fun n => (((fun π => (mub ω w π 0, Pot ω ν w π 0)) ∘ fun i x => π (i + x)) n).2) l (𝓝 (mub ω w (fun x => p) 0, Pot ω ν w (fun x => p) 0).2)
  convert this using 2 <;> try funext x
  --> x : R  ⊢ mub ω w π x = (((fun π => (mub ω w π 0, Pot ω ν w π 0)) ∘ fun i x => π (i + x)) x).1
  all_goals simp [Pot, flux, mub, mu, bar, av_const, sub_eq_add_neg, add_assoc]

end AP.Pl
end
end

section -- A.Sat
/-! A4: threshold saturation. -/

open MeasureTheory Filter Topology Finset

noncomputable section

namespace AP

theorem law_ext_of_mul {X G : Type*} [TopologicalSpace X] [MeasurableSpace X] [Cpt X] [AddMonoid G] {μ μ' : Law X} (e : G → X → ℝ)
    (e0 : ∀ x, e 0 x = 1) (ea : ∀ g g' x, e (g + g') x = e g x * e g' x) (sep : ∀ x y, (∀ g, e g x = e g y) → x = y)
    (h : ∀ g, ∫ x ~ μ, e g x = ∫ x ~ μ', e g x) (c : ∀ g, Continuous (e g) := by cont) : μ = μ' := law_ext fun f hf ↦ by
  --> ⊢ ∫ x ~ μ, f x = ∫ x ~ μ', f x
  let s : Submonoid C(X, ℝ) := ⟨⟨Set.range fun g ↦ ⟨_, c g⟩, by rintro _ _ ⟨g, rfl⟩ ⟨g', rfl⟩; exact ⟨_, ContinuousMap.ext (ea g g')⟩⟩, 0, ContinuousMap.ext e0⟩
  refine closure_minimal (t := {f : C(X, ℝ) | ∫ x ~ μ, f x = ∫ x ~ μ', f x}) (fun f hf ↦ ?_)
    (isClosed_eq (.int continuous_const continuous_eval) (.int continuous_const continuous_eval))
    (ContinuousMap.continuousMap_mem_subalgebra_closure_of_separatesPoints (Algebra.adjoin ℝ s) (fun x y n ↦ ?_) ⟨f, hf⟩)
  --> hf✝ : Continuous[inst✝³, _] f✝;  f : C(X, ℝ);  hf : f ∈ ↑(Algebra.adjoin ℝ ↑s).toSubsemiring
  --> ⊢ f ∈ {f | ∫ x ~ μ, f x = ∫ x ~ μ', f x}
  · refine Submodule.span_induction (p := fun f _ ↦ f ∈ (_ : Set _)) ?_ (by simp) ?_ ?_ (s.closure_eq ▸ (Algebra.adjoin_eq_span ℝ _).le hf)
    --> ⊢ ∀ x ∈ ↑s, x ∈ {f | ∫ x ~ μ, f x = ∫ x ~ μ', f x}
    · rintro _ ⟨g, rfl⟩; /-> g : G  ⊢ (fun g => { toFun := e g, continuous_toFun := ⋯ }) g ∈ {f | ∫ x ~ μ, f x = ∫ x ~ μ', f x} -/ exact h g
    --> ⊢ ∀ (x y : C(X, ℝ)), x ∈ Submodule.span ℝ ↑s → y ∈ Submodule.span ℝ ↑s → x ∈ {f | ∫ x ~ μ, f x = ∫ x ~ μ', f x} → y ∈ {f | ∫ x ~ μ, f x = ∫ x ~ μ', f x} → x + y ∈ {f | ∫ x ~ μ, f x = ∫ x ~ μ', f x}
    · intro f g _ _ a b; /-> hf✝ : Continuous[inst✝³, _] f✝¹;  hf : f✝ ∈ ↑(Algebra.adjoin ℝ ↑s).toSubsemiring;  g : C(X, ℝ);  hx✝ : f ∈ Submodule.span ℝ ↑s;  hy✝ : g ∈ Submodule.span ℝ ↑s;  a : f ∈ {f | ∫ x ~ μ, f x = ∫ x ~ μ', f x};  b : g ∈ {f | ∫ x ~ μ, f x = ∫ x ~ μ', f x}  ⊢ f + g ∈ {f | ∫ x ~ μ, f x = ∫ x ~ μ', f x} -/ isplit [Set.mem_ofPred, ContinuousMap.add_apply, a.out, b.out]
    --> ⊢ ∀ (a : ℝ), ∀ x ∈ Submodule.span ℝ ↑s, x ∈ {f | ∫ x ~ μ, f x = ∫ x ~ μ', f x} → a • x ∈ {f | ∫ x ~ μ, f x = ∫ x ~ μ', f x}
    · intro c f _ a; /-> hf✝ : Continuous[inst✝³, _] f✝¹;  hf : f✝ ∈ ↑(Algebra.adjoin ℝ ↑s).toSubsemiring;  c : ℝ;  hx✝ : f ∈ Submodule.span ℝ ↑s;  a : f ∈ {f | ∫ x ~ μ, f x = ∫ x ~ μ', f x}  ⊢ c • f ∈ {f | ∫ x ~ μ, f x = ∫ x ~ μ', f x} -/ simp [integral_const_mul, a.out]
  --> x y : X;  n : x ≠ y  ⊢ ∃ f ∈ (fun f => ⇑f) '' ↑(Algebra.adjoin ℝ ↑s), f x ≠ f y
  · obtain ⟨g, k⟩ := not_forall.1 (mt (sep x y) n)
    --> g : G;  k : ¬e g x = e g y
    exact ⟨_, ⟨_, Algebra.subset_adjoin ⟨g, rfl⟩, rfl⟩, k⟩

theorem CxLE.antisymm {π π' : Law Pair} (h : CxLE π π') (k : CxLE π' π) : π = π' := by
  refine law_ext_of_mul (fun (g : C(Act, ℝ) × C(Act, ℝ)) p ↦ (∫ a ~ p.1.law, g.1 a).exp * (∫ a ~ p.2.law, g.2 a).exp) (by simp)
    (fun g g' p ↦ by isplit [Prod.fst_add, Prod.snd_add, ContinuousMap.add_apply, Real.exp_add]; /-> g g' : C(Act, ℝ) × C(Act, ℝ);  p : Pair  ⊢ Real.exp (∫ x ~ p.1.law, g.1 x) * Real.exp (∫ x ~ p.1.law, g'.1 x) * (Real.exp (∫ x ~ p.2.law, g.2 x) * Real.exp (∫ x ~ p.2.law, g'.2 x)) = Real.exp (∫ x ~ p.1.law, g.1 x) * Real.exp (∫ x ~ p.2.law, g.2 x) * (Real.exp (∫ x ~ p.1.law, g'.1 x) * Real.exp (∫ x ~ p.2.law, g'.2 x)) -/ ring)
    (fun p q e ↦ Prod.ext (survey_ext fun f hf ↦ by simpa using e (⟨f, hf⟩, 0)) (survey_ext fun f hf ↦ by simpa using e (0, ⟨f, hf⟩))) fun g ↦ ?_
  --> g : C(Act, ℝ) × C(Act, ℝ)
  --> ⊢ ∫ x ~ π, Real.exp (∫ a ~ x.1.law, g.1 a) * Real.exp (∫ a ~ x.2.law, g.2 a) = ∫ x ~ π', Real.exp (∫ a ~ x.1.law, g.1 a) * Real.exp (∫ a ~ x.2.law, g.2 a)
  have := ConvexPost.const_mul (f := fun p ↦ (∫ a ~ p.2.law, g.2 a).exp)
    (fun _ _ _ t a b ↦ by ipush; exact convexOn_exp.2 trivial trivial (by cont) a (by ring)) fun Φ ↦ (∫ a ~ Φ.law, g.1 a).exp
  --> this : ConvexPost fun p => Real.exp (∫ a ~ p.1.law, g.1 a) * Real.exp (∫ a ~ p.2.law, g.2 a)
  exact (h _ (by cont) this).antisymm (k _ (by cont) this)

namespace Pl

section
variable {α : Type} [TopologicalSpace α] [CompactSpace α] [PartialOrder α] [OrderClosedTopology α]

theorem mono_lim {ι : Type} [LinearOrder ι] [Nonempty ι] {u : ι → α} (h : Monotone u) : ∃ a, Tendsto u atTop (𝓝 a) := by
  obtain ⟨a, ha⟩ := exists_clusterPt_of_compactSpace (map u atTop)
  --> a : α;  ha : ClusterPt a (Filter.map u atTop)
  have {a b} (ha : MapClusterPt a atTop u) (hb : MapClusterPt b atTop u) : a ≤ b :=
    isClosed_Iic.mem_of_mapClusterPt ha (.of_forall fun n ↦ isClosed_Ici.mem_of_mapClusterPt hb ((eventually_ge_atTop n).mono fun _ ↦ (h ·)))
  exact ⟨a, tendsto_nhds_of_unique_mapClusterPt fun b hb ↦ (this hb ha).antisymm (this ha hb)⟩

theorem kleene [OrderBot α] (f : α → α) (m : Monotone f) (c : Continuous f) {R : Set α} (h : IsClosed R) (h0 : ⊥ ∈ R)
    (h1 : ∀ a ∈ R, f a ∈ R) : ∃ a ∈ R, f a = a :=
  (mono_lim (m.monotone_iterate_of_le_map bot_le)).imp fun _ k ↦
    ⟨h.mem_of_tendsto k (.of_forall fun n ↦ Set.MapsTo.iterate h1 n h0), isFixedPt_of_tendsto_iterate k c.continuousAt⟩
end

variable {ω : Law Act} {ν : Law Survey}

@[ext] structure Cp (ν : Law Survey) where
  law : Law Pair
  mart : Mart ν law

instance : TopologicalSpace (Cp ν) := .induced Cp.law inferInstance
@[fun_prop] theorem Cp.continuous_law : Continuous (Cp.law (ν := ν)) := continuous_induced_dom
instance : CompactSpace (Cp ν) := ⟨((IsInducing.induced Cp.law).isCompact_preimage' (K := {π | Mart ν π})
  ((isCompact_setOfPred_finiteMeasure_eq_of_compactSpace _ ν.mass).of_isClosed_subset isClosed_mart
    fun _ h ↦ by simpa [tot_eq_mass] using Mart.tot_eq h) fun π h ↦ ⟨⟨π, h⟩, rfl⟩).of_isClosed_subset isClosed_univ fun a _ ↦ a.2⟩
instance : PartialOrder (Cp ν) where
  le a b := CxLE a.1 b.1
  le_refl _ := .rfl
  le_trans _ _ _ := .trans
  le_antisymm _ _ a b := Cp.ext (a.antisymm b)
instance : BoundedOrder (Cp ν) where
  top := ⟨_, mart_full⟩
  bot := ⟨_, mart_triv⟩
  le_top a := a.2.le_full
  bot_le a := a.2.triv_le
instance : OrderClosedTopology (Cp ν) := ⟨by
  --> ⊢ IsClosed {p | p.1 ≤ p.2}
  simp only [show ∀ a b : Cp ν, a ≤ b ↔ CxLE a.1 b.1 from fun _ _ ↦ .rfl, CxLE, Set.ofPred_forall]
  --> ⊢ IsClosed (⋂ i, ⋂ (_ : Continuous i), ⋂ (_ : ConvexPost i), {x | ∫ p ~ x.1.law, i p ≤ ∫ p ~ x.2.law, i p})
  exact isClosed_iInter fun f ↦ isClosed_iInter fun _ ↦ isClosed_iInter fun _ ↦ isClosed_le (by cont) (by cont)⟩

section
variable (h : Fixed ω ν) (w : ℕ) [NeZero w] {R : Type} [Ring R] (s : R → Prop)

def TT (π : R → Cp ν) (x : R) : Cp ν := ⟨V (mub ω w (π · |>.1) x), by
  --> ⊢ Mart ν (V (mub ω w (fun x => (π x).law) x))
  conv => arg 1; rw [← h]
  --> ⊢ Mart (V (E ω ν ν)) (V (mub ω w (fun x => (π x).law) x))
  exact (mart_av fun _ ↦ .E₂ (mart_bar (π · |>.2)) (mart_bar (π · |>.2))).V⟩

theorem TT_mono : Monotone (TT h w (R := R)) := fun _ _ k _ ↦ (mub_mono fun _ _ ↦ k _).V

theorem TT_fix [DecidablePred s] {A : Set (R → Cp ν)} : IsClosed A → ⊥ ∈ A → (∀ π ∈ A, (fun x ↦ if s x then ⊤ else TT h w π x) ∈ A) →
    ∃ π ∈ A, (fun x ↦ if s x then ⊤ else TT h w π x) = π :=
  kleene _ (fun _ _ k x ↦ by dsimp only; split_ifs; /-> h✝ : s x  ⊢ ⊤ ≤ ⊤ -/ exacts [le_rfl, TT_mono h w k x])
    (continuous_pi fun x ↦ continuous_const.if_const _ (continuous_induced_rng.2 (by dsimp only [Function.comp_def, TT]; /-> ⊢ Continuous fun x_1 => V (mub ω w (fun x => (x_1 x).law) x) -/ cont)))
end

theorem half_line (h : Fixed ω ν) (B : NoMiddle ω ν) (u : 0 < U ω (full ν)) : ∃ (w : ℕ) (_ : NeZero w),
    ∀ σ : ℤ → Cp ν, (∀ x ≤ 0, σ x = ⊤) → TT h w σ ≤ σ → ∀ x, σ x = ⊤ := by
  obtain ⟨C, hC⟩ := (isCompact_range (f := fun p : Cp ν ↦ G₂ ω (full ν) (full ν) (full ν) - G₂ ω (full ν) (full ν) (triv ν) -
    (G₂ ω p.1 p.1 (full ν) - G₂ ω p.1 p.1 (triv ν))) (by cont)).bddAbove
  --> C : ℝ
  --> hC : C ∈ upperBounds (Set.range fun p => G₂ ω (full ν) (full ν) (full ν) - G₂ ω (full ν) (full ν) (triv ν) - (G₂ ω p.law p.law (full ν) - G₂ ω p.law p.law (triv ν)))
  obtain ⟨w, w0, hw⟩ := ((eventually_ne_atTop 0).and ((tendsto_const_div_atTop_nhds_zero_nat (2 * C)).eventually_lt_const u)).exists
  --> w : ℕ;  w0 : w ≠ 0;  hw : 2 * C / ↑w < U ω (full ν)
  have : NeZero w := ⟨w0⟩
  refine ⟨w, this, fun σ s0 s1 x ↦ ?_⟩
  --> σ : ℤ → Cp ν;  s0 : ∀ x ≤ 0, σ x = ⊤;  s1 : TT h w σ ≤ σ;  x : ℤ
  obtain ⟨π, ⟨a, b⟩, e⟩ := TT_fix h w (· ≤ 0) (isClosed_antitone.inter (isClosed_Iic (a := σ))) ⟨antitone_const, bot_le (a := σ)⟩ fun π ⟨a, b⟩ ↦ by
    --> π : ℤ → Cp ν;  x✝ : π ∈ {f | Antitone f} ∩ Set.Iic σ;  a : π ∈ {f | Antitone f};  b : π ∈ Set.Iic σ
    --> ⊢ (fun x => if x ≤ 0 then ⊤ else TT h w π x) ∈ {f | Antitone f} ∩ Set.Iic σ
    refine ⟨fun x y k ↦ ?_, fun x ↦ ?_⟩ <;> dsimp only <;> split_ifs with c
    --> y : ℤ;  k : x ≤ y;  c : y ≤ 0;  h✝ : x ≤ 0  ⊢ ⊤ ≤ ⊤
    exacts [le_rfl, by omega, le_top, (mub_mono fun _ _ ↦ a (by omega)).V, (s0 x c).ge, (TT_mono h w b).trans s1 x]
  --> π : ℤ → Cp ν;  e : (fun x => if x ≤ 0 then ⊤ else TT h w π x) = π;  a : π ∈ {f | Antitone f}
  --> b : π ∈ Set.Iic σ
  have e := funext_iff.1 e
  --> e : ∀ (x : ℤ), (if x ≤ 0 then ⊤ else TT h w π x) = π x
  obtain ⟨p, hp⟩ : ∃ p, Tendsto π atTop (𝓝 p) := have : CompactSpace (Cp ν)ᵒᵈ := inferInstanceAs (CompactSpace (Cp ν)); mono_lim (α := (Cp ν)ᵒᵈ) a.dual_right
  have hp' := (Cp.continuous_law.tendsto p).comp hp
  --> hp' : Tendsto (Cp.law ∘ π) atTop (𝓝 p.law)
  have t1 := tendsto_Pot (ω := ω) (ν := ν) (w := w) fun k ↦ hp'.comp (tendsto_atTop_add_const_right _ k tendsto_id)
  --> t1 : Tendsto (mub ω w (Cp.law ∘ π)) atTop (𝓝 (E₂ ω p.law p.law)) ∧ Tendsto (Pot ω ν w (Cp.law ∘ π)) atTop (𝓝 (F₂ (E₂ ω p.law p.law) - Gam ω ν (↑w)⁻¹ p.law))
  have t2 := tendsto_Pot (ω := ω) (ν := ν) (w := w) (π := (π · |>.1)) (p := full ν) fun k ↦ tendsto_nhds_of_eventually_eq <|
    (eventually_le_atBot (-k)).mono fun x c ↦ by rw [← e, if_pos (by omega)]; /-> k : ℤ;  c : x ≤ -k  ⊢ ⊤.law = full ν -/ rfl
  --> t2 : Tendsto (mub ω w fun x => (π x).law) atBot (𝓝 (E₂ ω (full ν) (full ν))) ∧ Tendsto (Pot ω ν w fun x => (π x).law) atBot (𝓝 (F₂ (E₂ ω (full ν) (full ν)) - Gam ω ν (↑w)⁻¹ (full ν)))
  have m := Pot_mono (π · |>.2) (fun _ _ k ↦ a k) fun x ↦ show TT h w π x ≤ π x by rw [← e x]; /-> ⊢ TT h w π x ≤ if x ≤ 0 then ⊤ else TT h w π x -/ split_ifs <;> simp
  --> m : Monotone (Pot ω ν w fun x => (π x).law)
  have f : Fixed₂ ω p.1 := tendsto_nhds_unique_of_eventuallyEq ((continuous_V.tendsto _).comp t1.1) hp' <|
    (eventually_gt_atTop 0).mono fun x c ↦ congrArg Cp.law ((if_neg c.not_ge).symm.trans (e x))
  have k := (m.le_of_tendsto t2.2 0).trans (m.ge_of_tendsto t1.2 0)
  --> k : F₂ (E₂ ω (full ν) (full ν)) - Gam ω ν (↑w)⁻¹ (full ν) ≤ F₂ (E₂ ω p.law p.law) - Gam ω ν (↑w)⁻¹ p.law
  rw [F₂, F₂, f, h.full, Gam, Gam] at k
  --> k : (∫ p ~ full ν, Λ p * Real.log (Λ p)) - 2 / 3 * (G₂ ω (full ν) (full ν) (full ν) + (↑w)⁻¹ * (G₂ ω (full ν) (full ν) (full ν) - G₂ ω (full ν) (full ν) (triv ν))) ≤ (∫ p ~ p.law, Λ p * Real.log (Λ p)) - 2 / 3 * (G₂ ω p.law p.law p.law + (↑w)⁻¹ * (G₂ ω p.law p.law (full ν) - G₂ ω p.law p.law (triv ν)))
  obtain rfl : p = ⊤ := Cp.ext (B _ p.2 f (by unfold U at hw ⊢; /-> hw : 2 * C / ↑w < (3 * ∫ p ~ full ν, Λ p * Real.log (Λ p)) - 2 * G₂ ω (full ν) (full ν) (full ν)  ⊢ 0 < (3 * ∫ p ~ p.law, Λ p * Real.log (Λ p)) - 2 * G₂ ω p.law p.law p.law -/ linear_combination 3 * k + hw + 2 / w * hC ⟨p, rfl⟩))
  exact top_unique ((Antitone.le_of_tendsto a hp x).trans (b x))

instance (n) [NeZero n] : Cpt (ZMod n) := {}

/-- Positions, their coupling and the seeds. -/
structure Geo (T : Type) [MeasurableSpace T] where
  pc : Law T
  prob : IsProb pc
  K : T → T → T → ℝ
  seed : T → Bool
  K_nonneg : ∀ a b c, 0 ≤ K a b c
  K_diag : ∀ c, 0 < K c c c
  K_rot : ∀ a b c, K a b c = K b c a
  K_sum : ∀ c, ∫ a ~ pc, ∫ b ~ pc, K a b c = 1

attribute [instance] Geo.prob

def Geo.Sat {T : Type} [MeasurableSpace T] (g : Geo T) (ω : Law Act) (ν : Law Survey) : Prop :=
  ∀ R : Set (T → Law Pair), IsClosed R → (fun _ ↦ triv ν) ∈ R → (∀ π ∈ R, ∀ μ : T → Law Pair, (∀ x, Mart ν (V (μ x))) →
    (∀ x f, BM f → ∫ e ~ μ x, f e = ∫ a ~ g.pc, ∫ b ~ g.pc, g.K a b x * ∫ e ~ E₂ ω (π a) (π b), f e) →
    (fun x ↦ if g.seed x then full ν else V (μ x)) ∈ R) → (fun _ ↦ full ν) ∈ R

theorem saturation (h : Fixed ω ν) (B : NoMiddle ω ν) (u : 0 < U ω (full ν)) {η : ℝ} (η0 : 0 < η) :
    ∃ (N : ℕ) (_ : NeZero N) (g : Geo (ZMod N)), g.Sat ω ν ∧ ∫ x ~ g.pc, (if g.seed x then 1 else 0) < η := by
  obtain ⟨w, _, H⟩ := half_line h B u
  --> w : ℕ;  w✝ : NeZero w;  H : ∀ (σ : ℤ → Cp ν), (∀ x ≤ 0, σ x = ⊤) → TT h w σ ≤ σ → ∀ (x : ℤ), σ x = ⊤
  obtain ⟨N, N0, hN⟩ := ((eventually_ne_atTop 0).and ((tendsto_const_div_atTop_nhds_zero_nat (w : ℝ)).eventually_lt_const η0)).exists
  --> N : ℕ;  N0 : N ≠ 0;  hN : ↑w / ↑N < η
  have : NeZero N := ⟨N0⟩
  have w0 := NeZero.pos w
  --> w0 : 0 < w
  obtain ⟨pc, hp⟩ : ∃ pc : Law (ZMod N), ∀ f : _ → ℝ, ∫ x ~ pc, f x = ∑ x, (N : ℝ)⁻¹ * f x :=
    ⟨∑ x, (N : NNReal)⁻¹ • pt x, fun f ↦ by ipush; /-> f : ZMod N → ℝ  ⊢ ∑ x, ↑(↑N)⁻¹ * f x = ∑ x, (↑N)⁻¹ * f x -/ rfl⟩
  --> pc : Law (ZMod N);  hp : ∀ (f : ZMod N → ℝ), ∫ x ~ pc, f x = ∑ x, (↑N)⁻¹ * f x
  have pr : IsProb pc := isProb_of_tot (by rw [tot, hp]; /-> ⊢ ∑ x, (↑N)⁻¹ * 1 = 1 -/ simp [N0])
  obtain ⟨j, hj⟩ : ∃ j : ZMod N → ZMod N → ℝ, ∀ z x, j z x = ∑ i ∈ range w, if z + i = x then (N : ℝ) * (w : ℝ)⁻¹ else 0 := ⟨_, fun _ _ ↦ rfl⟩
  have j0 (z x) : 0 ≤ j z x := by rw [hj]; /-> ⊢ 0 ≤ ∑ i ∈ range w, if z + ↑i = x then ↑N * (↑w)⁻¹ else 0 -/ positivity
  have j1 (x) : 0 < j x x := hj x x ▸ sum_pos' (fun _ _ ↦ by positivity) ⟨0, by simp [w0, NeZero.pos]⟩
  have j2 (z) (f : _ → ℝ) : ∫ x ~ pc, j z x * f x = (w : ℝ)⁻¹ * ∑ i ∈ range w, f (z + i) := by
    simp only [hp, hj, mul_sum, sum_mul]; rw [sum_comm]; /-> ⊢ ∑ y ∈ range w, ∑ x, (↑N)⁻¹ * ((if z + ↑y = x then ↑N * (↑w)⁻¹ else 0) * f x) = ∑ i ∈ range w, (↑w)⁻¹ * f (z + ↑i) -/ simp [N0, mul_assoc]
  have j3 (x) (f : _ → ℝ) : ∫ z ~ pc, j z x * f z = (w : ℝ)⁻¹ * ∑ i ∈ range w, f (x - i) := by
    simp only [hp, hj, mul_sum, sum_mul, ← eq_sub_iff_add_eq]; rw [sum_comm]; /-> ⊢ ∑ y ∈ range w, ∑ x_1, (↑N)⁻¹ * ((if x_1 = x - ↑y then ↑N * (↑w)⁻¹ else 0) * f x_1) = ∑ i ∈ range w, (↑w)⁻¹ * f (x - ↑i) -/ simp [N0, mul_assoc]
  have k (c) (f : _ → _ → ℝ) : ∫ a ~ pc, ∫ b ~ pc, (∫ z ~ pc, j z a * j z b * j z c) * f a b =
      ∫ z ~ pc, j z c * ∫ a ~ pc, j z a * ∫ b ~ pc, j z b * f a b := by ipull; rw [int_rot3]; icongr z a b; /-> z a b : ZMod N  ⊢ j z a * j z b * j z c * f a b = j z c * (j z a * (j z b * f a b)) -/ ring
  refine ⟨N, this, ⟨pc, pr, fun a b c ↦ ∫ z ~ pc, j z a * j z b * j z c, fun x ↦ ∃ i ∈ range w, x + i = 0, by cont,
    fun c ↦ by rw [hp]; /-> c : ZMod N  ⊢ 0 < ∑ x, (↑N)⁻¹ * (j x c * j x c * j x c) -/ exact sum_pos' (by cont) ⟨c, mem_univ c, by cont⟩,
    fun a b c ↦ by icongr z; ring, fun c ↦ ?_⟩, fun R cl r0 r1 ↦ ?_, lt_of_le_of_lt ?_ hN⟩
  --> c : ZMod N  ⊢ ∫ a ~ pc, ∫ b ~ pc, ∫ z ~ pc, j z a * j z b * j z c = 1
  · have := k c fun _ _ ↦ 1
    --> this : ∫ a ~ pc, ∫ b ~ pc, (∫ z ~ pc, j z a * j z b * j z c) * 1 = ∫ z ~ pc, j z c * ∫ a ~ pc, j z a * ∫ b ~ pc, j z b * 1
    simp only [j2, j3] at this; /-> this : … = (↑w)⁻¹ * ∑ i ∈ range w, (↑w)⁻¹ * ∑ i ∈ range w, (↑w)⁻¹ * ∑ i ∈ range w, 1 -/ simpa [w0.ne'] using this
  --> R : Set (ZMod N → Law Pair);  cl : IsClosed R;  r0 : (fun x => triv ν) ∈ R  ⊢ (fun x => full ν) ∈ R
  · have cl := cl.preimage (f := fun (π : _ → Cp ν) x ↦ (π x).1) (by cont)
    --> cl : IsClosed ((fun π x => (π x).law) ⁻¹' R)
    obtain ⟨π, a, e⟩ := TT_fix h w (fun x : ZMod N ↦ ∃ i ∈ range w, x + i = 0) cl r0 fun π a ↦ by
      --> π : ZMod N → Cp ν;  a : π ∈ (fun π x => (π x).law) ⁻¹' R
      --> ⊢ (fun x => if ∃ i ∈ range w, x + ↑i = 0 then ⊤ else TT h w π x) ∈ (fun π x => (π x).law) ⁻¹' R
      simp only [Set.mem_preimage, apply_ite Cp.law, decide_eq_true_iff] at r1 ⊢
      --> r1 : ∀ π ∈ R, ∀ (μ : ZMod N → Law Pair), (∀ (x : ZMod N), Mart ν (V (μ x))) → (∀ (x : ZMod N) (f : Pair → ℝ), BM f → ∫ e ~ μ x, f e = ∫ a ~ pc, ∫ b ~ pc, (∫ z ~ pc, j z a * j z b * j z x) * ∫ e ~ E₂ ω (π a) (π b), f e) → (fun x => if ∃ i ∈ range w, x + ↑i = 0 then full ν else V (μ x)) ∈ R
      --> ⊢ (fun x => if ∃ i ∈ range w, x + ↑i = 0 then ⊤.law else (TT h w π x).law) ∈ R
      refine r1 _ a _ (TT h w π · |>.2) fun x f hf ↦ ?_
      --> x : ZMod N;  f : Pair → ℝ;  hf : BM f
      --> ⊢ ∫ e ~ mub ω w (fun x => (π x).law) x, f e = ∫ a ~ pc, ∫ b ~ pc, (∫ z ~ pc, j z a * j z b * j z x) * ∫ e ~ E₂ ω ((fun π x => (π x).law) π a) ((fun π x => (π x).law) π b), f e
      have l (π p) : ∫ e ~ E₂ ω (av w π) p, f e = (w : ℝ)⁻¹ * ∑ i ∈ range w, ∫ e ~ E₂ ω p (π i), f e := by
        simp only [E₂_comm ω p]; ipush [av]; isplit; /-> ⊢ ↑(↑w)⁻¹ * ∑ i ∈ range w, ∫ x ~ ω, ∫ x_1 ~ π i, ∫ q ~ p, Λ x_1 * Λ q * f (edge₂ x x_1 q) = (↑w)⁻¹ * ∑ i ∈ range w, ∫ x ~ ω, ∫ x_1 ~ π i, ∫ q ~ p, Λ x_1 * Λ q * f (edge₂ x x_1 q) -/ rfl
      rw [k, mub, av, int_smul_law, int_sum_law]; simp only [j2, j3, mu, bar, l]; /-> ⊢ ↑(↑w)⁻¹ * ∑ i ∈ range w, (↑w)⁻¹ * ∑ x_1 ∈ range w, (↑w)⁻¹ * ∑ i_1 ∈ range w, ∫ x ~ E₂ ω (π (x - ↑i + ↑x_1)).law (π (x - ↑i + ↑i_1)).law, f x = (↑w)⁻¹ * ∑ i ∈ range w, (↑w)⁻¹ * ∑ i_1 ∈ range w, (↑w)⁻¹ * ∑ i_2 ∈ range w, ∫ x ~ E₂ ω (π (x - ↑i + ↑i_1)).law (π (x - ↑i + ↑i_2)).law, f x -/ rfl
    --> π : ZMod N → Cp ν;  a : π ∈ (fun π x => (π x).law) ⁻¹' R
    --> e : (fun x => if ∃ i ∈ range w, x + ↑i = 0 then ⊤ else TT h w π x) = π
    have e := funext_iff.1 e
    --> e : ∀ (x : ZMod N), (if ∃ i ∈ range w, x + ↑i = 0 then ⊤ else TT h w π x) = π x
    have := H (fun x ↦ if x ≤ 0 then ⊤ else π x) (fun _ c ↦ if_pos c) fun x ↦ by
      --> x : ℤ  ⊢ TT h w (fun x => if x ≤ 0 then ⊤ else π ↑x) x ≤ (fun x => if x ≤ 0 then ⊤ else π ↑x) x
      dsimp only; rw [← e]; split_ifs <;> try exact le_top
      --> h✝¹ : ¬x ≤ 0;  h✝ : ¬∃ i ∈ range w, ↑x + ↑i = 0
      --> ⊢ TT h w (fun x => if x ≤ 0 then ⊤ else π ↑x) x ≤ TT h w π ↑x
      have (i : ℕ) (k : i ∈ range w) (j : ℕ) : (if x - i + j ≤ 0 then ⊤ else π ↑(x - i + j)) = π (x - i + j) := by
        split_ifs with c <;> [skip; simp]
        --> c : x - ↑i + ↑j ≤ 0  ⊢ ⊤ = π (↑x - ↑i + ↑j)
        obtain ⟨n, c⟩ := Int.exists_eq_neg_ofNat c
        --> n : ℕ;  c : x - ↑i + ↑j = -↑n
        rw [← e, if_pos ⟨n, by grind, by simpa using congrArg (fun x : ℤ ↦ (x + n : ZMod N)) c⟩]
      exact (Cp.ext (by simp +contextual only [TT, mub, av, mu, bar, this])).le
    --> this : ∀ (x : ℤ), (if x ≤ 0 then ⊤ else π ↑x) = ⊤
    convert! a.out with x
    --> x : ZMod N  ⊢ full ν = (fun π x => (π x).law) π x
    obtain ⟨x, c, rfl⟩ : ∃ y : ℤ, ¬y ≤ 0 ∧ y = x := ⟨x.val + N, by omega, by simp⟩
    --> ⊢ full ν = (fun π x => (π x).law) π ↑x
    exact congrArg Cp.law ((this x).symm.trans (if_neg c))
  --> ⊢ (∫ x ~ { pc := pc, prob := pr, K := fun a b c => ∫ z ~ pc, j z a * j z b * j z c, seed := fun x => decide (∃ i ∈ range w, x + ↑i = 0), K_nonneg := ⋯, K_diag := ⋯, K_rot := ⋯, K_sum := ⋯ }.pc, if { pc := pc, prob := pr, K := fun a b c => ∫ z ~ pc, j z a * j z b * j z c, seed := fun x => decide (∃ i ∈ range w, x + ↑i = 0), K_nonneg := ⋯, K_diag := ⋯, K_rot := ⋯, K_sum := ⋯ }.seed x = true then 1 else 0) ≤ ↑w / ↑N
  · refine (int_mono (g := fun x : ZMod N ↦ ∑ i ∈ range w, if x + i = 0 then 1 else 0) fun x ↦ ?_).trans_eq ?_
    --> x : ZMod N  ⊢ (if … then 1 else 0) ≤ ∑ i ∈ range w, if x + ↑i = 0 then 1 else 0
    · split_ifs with c <;> [simpa [filter_nonempty_iff] using c; positivity]
    --> ⊢ (∫ x ~ …, ∑ i ∈ range w, if x + ↑i = 0 then 1 else 0) = ↑w / ↑N
    · rw [int_sum]; /-> ⊢ (∑ i ∈ range w, ∫ x ~ …, if x + ↑i = 0 then 1 else 0) = ↑w / ↑N -/ simp [hp, ← eq_sub_iff_add_eq, div_eq_mul_inv]

end AP.Pl
end
end

section -- A.Ideal
/-! A3: the recursion for (hidden label, position, observation). With exact arithmetic the observation converges to the label. -/

open MeasureTheory Filter Topology

noncomputable section

namespace AP.Pl
open Ax (In)

variable {M : ℕ} [NeZero M] {T O W X : Type} [MeasurableSpace T] [MeasurableSingletonClass T] [Fintype T]
  [MeasurableSpace O] [MeasurableSpace W] [MeasurableSpace X] [MeasurableSingletonClass X] [Fintype X]

scoped instance {Z : Type} : CommMonoid (Multiset Z) := inferInstanceAs (CommMonoid (Multiplicative (Multiset Z)))
scoped instance {Z : Type} : MeasurableSpace (Multiset Z) := ⊤
scoped instance [Mul W] [MeasurableMul₂ W] : MeasurableMul₂ (Pair × W) :=
  ⟨(measurable_fst.fst.mul measurable_snd.fst).prodMk (measurable_fst.snd.mul measurable_snd.snd)⟩

def Ω (M : ℕ) : Law (Fin M) := ∑ k, (20 / M : NNReal) • pt k
theorem int_Ω {f : Fin M → ℝ} : ∫ k ~ Ω M, f k = ∑ k, 20 / M * f k := by ipush [Ω]; /-> ⊢ ∑ x, ↑(20 / ↑M) * f x = ∑ k, 20 / ↑M * f k -/ rfl
theorem tot_Ω : tot (Ω M) = 20 := by rw [tot, int_Ω]; /-> ⊢ ∑ k, 20 / ↑M * 1 = 20 -/ simp [mul_div_cancel₀, NeZero.ne]

structure Env (M : ℕ) (T : Type) [MeasurableSpace T] extends Geo T where
  lat : Fin M → Act
  ν : Law Survey
  c : ℝ
  c_pos : 0 < c
  lat_val : ∀ k, (lat k).val = Real.exp (c * k)
  onLat : ∀ᵐ Φ ∂ν.toMeasure, ∀ᵐ a ∂Φ.law.toMeasure, ∃ k, a = lat k
  fixed : Fixed ((Ω M).map lat) ν

def imap {O W : Type} (k : O → W) (y : In M O) : In M W := (y.1, k y.2.1, k y.2.2)

structure Hom (s : Pair → Survey) : Prop where
  cts : Continuous s := by cont
  one : s 1 = 1 := by rfl
  mul : ∀ p q, s (p * q) = s p * s q := by intros; rfl
  edge : ∀ l p q, s (edge₂ l p q) = edge l (s p) (s q) := by intros; rfl

namespace Env
variable (g : Env M T)

instance : IsProb g.ν := g.fixed.isProb
abbrev ω : Law Act := (Ω M).map g.lat
@[fun_prop] theorem bm_K : BM fun p : T × T × T ↦ g.K p.1 p.2.1 p.2.2 := .of_finite
@[fun_prop] theorem meas_lat : Measurable fun k ↦ g.lat k := .of_discrete

def inp (pos : O → T) (e : In M O → W) (ρ : Law (Pair × O)) (x : T) : Law (Pair × W) :=
  (wt (fun z ↦ g.K (pos z.2.1.2) (pos z.2.2.2) x * (Λ z.2.1.1 * Λ z.2.2.1)) ((Ω M).prod (ρ.prod ρ))).map
    fun z ↦ (edge₂ (g.lat z.1) z.2.1.1 z.2.2.1, e (z.1, z.2.1.2, z.2.2.2))

def star (pos : X → T) (ρ : Law (Pair × X)) (x : T) : Law (Pair × Multiset (In M X)) := V (g.inp pos ({·}) ρ x)

structure Marg (pos : O → T) (ρ : Law (Pair × O)) : Prop where
  eq (f : Pair → T → ℝ) (hf : BM fun p : Pair × T ↦ f p.1 p.2 := by cont) : ∫ z ~ ρ, f z.1 (pos z.2) = ∫ p ~ full g.ν, ∫ x ~ g.pc, f p x

def glue (ρ : T → Law (Pair × Pair)) : Law (Pair × T × Pair) := lbind g.pc fun x ↦ (ρ x).map fun z ↦ (z.1, x, z.2)

def step (ρ : Law (Pair × T × Pair)) := g.glue fun x ↦ V (g.inp (·.1) (fun y ↦ edge₂ (g.lat y.1) y.2.1.2 y.2.2.2) ρ x)

def sd (z : Pair × T × Pair) : Pair × T × Pair := (z.1, z.2.1, z.2.2.1, if g.seed z.2.1 then z.1.2 else z.2.2.2)

@[fun_prop] theorem meas_sd : Measurable fun z ↦ g.sd z := by have : Measurable fun x ↦ g.seed x := .of_discrete; cont

def lift (s o : Pair → Survey) (π : T → Law Pair) := g.glue fun x ↦ rev s (fun p a ↦ ((p.1, sure a), o p, p.2)) (π x)

variable {g} {x : T}

@[ipush] theorem int_inp {pos : O → T} {e : In M O → W} {ρ f} (hp : Measurable pos := by cont) (he : Measurable e := by cont) (hf : BM f := by cont) :
    ∫ z ~ g.inp pos e ρ x, f z = ∫ w ~ Ω M, ∫ p ~ ρ, ∫ q ~ ρ,
      g.K (pos p.2) (pos q.2) x * (Λ p.1 * Λ q.1 * f (edge₂ (g.lat w) p.1 q.1, e (w, p.2, q.2))) := by ipush [inp, mul_assoc]

theorem bk (ρ : T → Law O) : BK ρ := ⟨fun _ _ ↦ .of_finite⟩

@[ipush] theorem int_glue {ρ f} (hf : BM f := by cont) : ∫ z ~ g.glue ρ, f z = ∫ x ~ g.pc, ∫ z ~ ρ x, f (z.1, x, z.2) := by
  have := bk ρ; /-> this : BK ρ -/ ipush [glue]

theorem star_hom [CommMonoid W] [MeasurableMul₂ W] {pos : O → T} {e : In M O → W} (k : X → O) {ρ : Law (Pair × X)}
    (hp : Measurable pos := by cont) (he : Measurable e := by cont) : V (g.inp pos e (ρ.map fun z ↦ (z.1, k z.2)) x) =
    (g.star (pos <| k ·) ρ x).map fun z ↦ (z.1, ((z.2.map (imap k)).map e).prod) := by
  rw [star, V_map rfl fun a b ↦ by simp [show a.2 * b.2 = a.2 + b.2 from rfl]]
  --> ⊢ … = V (FiniteMeasure.map (g.inp (fun x => pos (k x)) (fun x => {x}) ρ x) …)
  exact congrArg V (law_ext_bm fun f hf ↦ by ipush; /-> f : Pair × W → ℝ;  hf : BM f  ⊢ ∫ w ~ Ω M, ∫ y ~ ρ, ∫ y_1 ~ ρ, g.K (pos (k y.2)) (pos (k y_1.2)) x * (Λ y.1 * Λ y_1.1 * f (edge₂ (g.lat w) y.1 y_1.1, e (w, k y.2, k y_1.2))) = ∫ w ~ Ω M, ∫ p ~ ρ, ∫ q ~ ρ, g.K (pos (k p.2)) (pos (k q.2)) x * (Λ p.1 * Λ q.1 * f (edge₂ (g.lat w) p.1 q.1, (Multiset.map e (Multiset.map (imap k) {(w, p.2, q.2)})).prod)) -/ simp [imap])

section
variable {pos : X → T} {ρ : Law (Pair × X)} (h : g.Marg pos ρ)
include h

theorem Marg.two (f : Pair → Pair → ℝ) (hf : BM fun p : Pair × Pair ↦ f p.1 p.2 := by cont) :
    ∫ p ~ ρ, ∫ q ~ ρ, g.K (pos p.2) (pos q.2) x * f p.1 q.1 = ∫ p ~ full g.ν, ∫ q ~ full g.ν, f p q := by
  rw [int_congr fun p : Pair × X ↦ h.eq fun q b ↦ g.K (pos p.2) b x * f p.1 q, h.eq fun p a ↦ ∫ q ~ full g.ν, ∫ b ~ g.pc, g.K a b x * f p q]
  --> ⊢ ∫ p ~ full g.ν, ∫ x_1 ~ g.pc, ∫ q ~ full g.ν, ∫ b ~ g.pc, g.K x_1 b x * f p q = …
  isplit [g.K_sum]

theorem Marg.star (f : Pair → ℝ) (hf : BM f := by cont) : ∫ z ~ g.star pos ρ x, f z.1 = ∫ p ~ full g.ν, f p := by
  rw [← int_map (u := Prod.fst) (f := f), Env.star, V_map rfl fun _ _ ↦ rfl, ← g.fixed.full]; congr 3
  --> ⊢ FiniteMeasure.map (g.inp pos (fun x => {x}) ρ x) Prod.fst = E₂ (FiniteMeasure.map (Ω M) g.lat) (full g.ν) (full g.ν)
  exact law_ext fun f hf ↦ by rw [int_E₂, int_map, int_map, int_inp]; icongr w; /-> hf✝ : BM f✝;  hf : Continuous f;  w : Fin M  ⊢ ∫ p ~ ρ, ∫ q ~ ρ, g.K (pos p.2) (pos q.2) x * (Λ p.1 * Λ q.1 * f (edge₂ (g.lat w) p.1 q.1, {(w, p.2, q.2)}).1) = ∫ p ~ full g.ν, ∫ q ~ full g.ν, Λ p * Λ q * f (edge₂ (g.lat w) p q) -/ rw [← h.two (x := x) _]
end

theorem step_lift {s o} (hs : Hom s) (ho : Hom o) {π μ : T → Law Pair} (h : ∀ x f, BM f → ∫ e ~ μ x, f e =
    ∫ a ~ g.pc, ∫ b ~ g.pc, g.K a b x * ∫ l ~ g.ω, ∫ p ~ π a, ∫ q ~ π b, Λ (p.1, s p) * Λ (q.1, s q) * f (edge₂ l p q)) :
    g.step (g.lift s o π) = g.lift s o fun x ↦ V (μ x) := congrArg g.glue <| funext fun x ↦ by
  --> ⊢ V (g.inp (fun x => x.1) (fun y => edge₂ (g.lat y.1) y.2.1.2 y.2.2.2) (g.lift s o π) x) = rev s (fun p a => ((p.1, sure a), o p, p.2)) ((fun x => V (μ x)) x)
  have := hs.1; have := ho.1; have := bk π
  --> this✝¹ : Continuous s;  this✝ : Continuous o;  this : BK π
  rw [rev_V hs.2 hs.3 (by rw [ho.2]; rfl) (by simp [sure_mul, ho.3, -Prod.forall])]
  --> ⊢ … = V (rev s … (μ x))
  refine congrArg V (law_ext fun f hf ↦ ?_)
  --> f : Pair × Pair → ℝ;  hf : Continuous f
  --> ⊢ ∫ x ~ g.inp (fun x => x.1) … (g.lift s o π) x, f x = ∫ x ~ rev s … (μ x), f x
  ipush [lift, h, hs.4, ho.4]; ipull
  have e {Z : Type} [MeasurableSpace Z] (μ : Law Act) (ν : Law Z) (f h) := int_swap (μ := μ) (ν := ν) (f := f) h
  --> e : ∀ {Z : Type} [inst : MeasurableSpace Z] (μ : Law Act) (ν : Law Z) (f : Act → Z → ℝ), (BM fun p => f p.1 p.2) → ∫ x ~ μ, ∫ y ~ ν, f x y = ∫ y ~ ν, ∫ x ~ μ, f x y
  --> ⊢ (long)
  rw [int_swap]; icongr a; isimp [e (Z := T), e (Z := Pair)]
  --> a : T  ⊢ (long)
  rw [int_rot3]; icongr b w p q c d; simp only [Λ, S_sure, edge₂, edge_sure]; field_simp

variable [TopologicalSpace T] [Cpt T]

theorem ideal (hs : g.Sat g.ω g.ν) (he : Endogenous g.ω g.ν) {R : Set (Law (Pair × T × Pair))} (cl : IsClosed R)
    (h0 : (g.glue fun _ ↦ (full g.ν).prod (triv g.ν)) ∈ R) (h1 : ∀ ρ ∈ R, g.step ρ ∈ R) (h2 : ∀ ρ ∈ R, ρ.map g.sd ∈ R) :
    (g.glue fun _ ↦ (full g.ν).map fun p ↦ (p, p)) ∈ R := by
  have c {s o} (_ : Continuous s) (_ : Continuous o) : Continuous (g.lift s o) := continuous_law fun f hf ↦ by
    --> s o : Pair → Survey;  x✝¹ : Continuous s;  x✝ : Continuous o;  f : Pair × T × Pair → ℝ
    --> hf : Continuous[instTopologicalSpaceProd, _] f  ⊢ Continuous fun p => ∫ x ~ g.lift s o p, f x
    ipush [lift, integral_fintype, smul_eq_mul]; /-> ⊢ Continuous fun p => ∑ x, (↑g.pc).real {x} * ∫ x_1 ~ p x, ∫ a ~ (s x_1).law, f ((x_1.1, sure a), x, o x_1, x_1.2) -/ cont
  have a : g.lift (·.1) (·.2) (fun _ ↦ triv g.ν) ∈ R := by
    refine cl.mem_of_tendsto (((c continuous_fst continuous_snd).tendsto _).comp (tendsto_pi_nhds.2 fun _ ↦ he)) (.of_forall fun n ↦ ?_)
    --> n : ℕ
    --> ⊢ (g.lift Prod.fst Prod.snd ∘ fun i x => (fun π => V (Eu g.ω π π))^[i] (FiniteMeasure.prod g.ν g.ν)) n ∈ R
    induction n with
    --> ⊢ (g.lift Prod.fst Prod.snd ∘ fun i x => (fun π => V (Eu g.ω π π))^[i] (FiniteMeasure.prod g.ν g.ν)) 0 ∈ R
    | zero => convert h0; /-> ⊢ … = g.glue fun x => FiniteMeasure.prod (full g.ν) (triv g.ν) -/ exact law_ext fun f hf ↦ by ipush [Function.comp, Nat.iterate, lift]; icongr x Φ; /-> f : Pair × T × Pair → ℝ;  hf : Continuous[instTopologicalSpaceProd, _] f;  x : T;  Φ : Survey  ⊢ ∫ y ~ g.ν, ∫ a ~ Φ.law, f ((Φ, sure a), x, y, y) = ∫ a ~ Φ.law, ∫ Φ_1 ~ g.ν, f ((Φ, sure a), x, Φ_1, Φ_1) -/ rw [int_swap]
    | succ n h =>
      --> h : (g.lift Prod.fst Prod.snd ∘ fun i x => (fun π => V (Eu g.ω π π))^[i] (FiniteMeasure.prod g.ν g.ν)) n ∈ R
      --> ⊢ (g.lift Prod.fst Prod.snd ∘ fun i x => (fun π => V (Eu g.ω π π))^[i] (FiniteMeasure.prod g.ν g.ν)) (n + 1) ∈ R
      convert h1 _ h; simp only [Function.iterate_succ_apply', Function.comp]
      --> ⊢ (g.lift Prod.fst Prod.snd fun x => V (Eu g.ω ((fun π => V (Eu g.ω π π))^[n] (FiniteMeasure.prod g.ν g.ν)) ((fun π => V (Eu g.ω π π))^[n] (FiniteMeasure.prod g.ν g.ν)))) = g.step (g.lift Prod.fst Prod.snd fun x => (fun π => V (Eu g.ω π π))^[n] (FiniteMeasure.prod g.ν g.ν))
      exact (step_lift {} {} fun x f hf ↦ by simp only [int_mul_const, g.K_sum, Λ_diag, one_mul]; exact int_Eu).symm
  --> a : (g.lift (fun x => x.1) (fun x => x.2) fun x => triv g.ν) ∈ R
  convert (hs _ (cl.preimage (c continuous_snd continuous_fst)) ?_ fun π h μ m e ↦ ?_).out
  --> ⊢ (g.glue fun x => FiniteMeasure.map (full g.ν) fun p => (p, p)) = g.lift Prod.snd Prod.fst fun x => full g.ν
  · exact law_ext fun f hf ↦ by ipush [lift]
  --> ⊢ (fun x => triv g.ν) ∈ g.lift Prod.snd Prod.fst ⁻¹' R
  all_goals rw [Set.mem_preimage]
  --> ⊢ (g.lift Prod.snd Prod.fst fun x => triv g.ν) ∈ R
  · convert a using 1; /-> ⊢ (g.lift Prod.snd Prod.fst fun x => triv g.ν) = g.lift (fun x => x.1) (fun x => x.2) fun x => triv g.ν -/ exact law_ext fun f hf ↦ by ipush [lift]
  --> π : T → Law Pair;  h : π ∈ g.lift Prod.snd Prod.fst ⁻¹' R;  μ : T → Law Pair
  --> m : ∀ (x : T), Mart g.ν (V (μ x))
  --> e : ∀ (x : T) (f : Pair → ℝ), BM f → ∫ e ~ μ x, f e = ∫ a ~ g.pc, ∫ b ~ g.pc, g.K a b x * ∫ e ~ E₂ g.ω (π a) (π b), f e
  --> ⊢ (g.lift Prod.snd Prod.fst fun x => if g.seed x = true then full g.ν else V (μ x)) ∈ R
  · convert h2 _ (h1 _ h) using 1
    --> ⊢ … = FiniteMeasure.map (g.step (g.lift Prod.snd Prod.fst π)) g.sd
    rw [step_lift {} {} fun x f hf ↦ (e x f hf).trans (by isimp [int_E₂])]
    --> ⊢ … = FiniteMeasure.map (g.lift Prod.snd Prod.fst fun x => V (μ x)) g.sd
    refine law_ext fun f hf ↦ ?_
    --> f : Pair × T × Pair → ℝ;  hf : Continuous[instTopologicalSpaceProd, _] f
    --> ⊢ ∫ x ~ g.lift Prod.snd Prod.fst …, f x = ∫ x ~ …, f x
    ipush [lift]; icongr x; simp only [sd]; split_ifs <;> [ipush; rfl]
    --> x : T;  h✝ : g.seed x = true
    --> ⊢ ∫ Φ ~ g.ν, ∫ a ~ Φ.law, f ((Φ, sure a), x, Φ, sure a) = ∫ x_1 ~ V (μ x), ∫ a ~ x_1.2.law, f ((x_1.1, sure a), x, x_1.1, sure a)
    rw [← (m x).eq_bm _]

end AP.Pl.Env
end
end

section -- A.Reach
/-! A3: finite stationary schemes approximate the ideal recursion. -/

open MeasureTheory Filter Topology

noncomputable section

namespace AP.Pl
open Ax (In)

variable {M : ℕ} [NeZero M] {T C X Z W : Type}

/-- `k` can be computed from the graph and the values of `u` on `s`. -/
def Obs (f : C → Multiset (In M X) → X) (u : X → Fin M) (s : X → Prop) (k : X → Z) : Prop :=
  ∀ R : X → X → Prop, (∀ x x', R x x' → (s x → u x = u x') ∧ (x = x' ∨ ∃ c m m', x = f c m ∧ x' = f c m' ∧
    Multiset.Rel (fun y y' ↦ y.1 = y'.1 ∧ R y.2.1 y'.2.1 ∧ R y.2.2 y'.2.2) m m')) → ∀ x x', R x x' → k x = k x'

section
variable {f : C → Multiset (In M X) → X} {u : X → Fin M} {s : X → Prop} {k : X → Z}

theorem Obs.step (h : Obs f u s k) {k' : X → W} (φ : C → _ → W) (e : ∀ c m, k' (f c m) = φ c (m.map (imap k))) : Obs f u s k' := fun R a x x' r ↦ by
  --> ⊢ k' x = k' x'
  obtain rfl | ⟨c, m, m', rfl, rfl, b⟩ := (a x x' r).2; /-> r : R x x  ⊢ k' x = k' x -/ rfl
  --> c : C;  m m' : Multiset (In M X)
  --> b : Multiset.Rel (fun y y' => y.1 = y'.1 ∧ R y.2.1 y'.2.1 ∧ R y.2.2 y'.2.2) m m'
  --> r : R (f c m) (f c m')  ⊢ k' (f c m) = k' (f c m')
  rw [e, e, Multiset.rel_eq.1 (Multiset.rel_map.2 (b.mono fun y _ y' _ b ↦ _))]
  --> ⊢ ∀ y ∈ m, ∀ y' ∈ m', y.1 = y'.1 ∧ R y.2.1 y'.2.1 ∧ R y.2.2 y'.2.2 → imap k y = imap k y'
  intro y _ y' _ b; /-> y : In M X;  x✝¹ : y ∈ m;  y' : In M X;  x✝ : y' ∈ m';  b : y.1 = y'.1 ∧ R y.2.1 y'.2.1 ∧ R y.2.2 y'.2.2 -/ simp only [imap, b.1, h R a _ _ b.2.1, h R a _ _ b.2.2]

theorem obs_cls (φ : C → Z) (e : ∀ c m, k (f c m) = φ c) : Obs f u s k := .step (k := fun _ ↦ ()) (fun _ _ _ _ _ ↦ rfl) (fun c _ ↦ φ c) e

theorem Obs.fst (h : Obs f u s k) (t : _ → W) : Obs (fun c m ↦ (f c (m.map (imap (·.1))), t m)) (u ·.1) (s ·.1) (k ·.1) := fun R a x x' r ↦ by
  --> ⊢ (fun x => k x.1) x = (fun x => k x.1) x'
  refine h (Relation.Map R (·.1) (·.1)) ?_ _ _ ⟨x, x', r, rfl, rfl⟩
  --> ⊢ ∀ (x x' : X), Relation.Map R (fun x => x.1) (fun x => x.1) x x' → (s x → u x = u x') ∧ (x = x' ∨ ∃ c m m', x = f c m ∧ x' = f c m' ∧ Multiset.Rel (fun y y' => y.1 = y'.1 ∧ Relation.Map R (fun x => x.1) (fun x => x.1) y.2.1 y'.2.1 ∧ Relation.Map R (fun x => x.1) (fun x => x.1) y.2.2 y'.2.2) m m')
  rintro _ _ ⟨x, x', r, rfl, rfl⟩
  --> r✝ : R x✝ x'✝
  --> ⊢ (s ((fun x => x.1) x) → u ((fun x => x.1) x) = u ((fun x => x.1) x')) ∧ ((fun x => x.1) x = (fun x => x.1) x' ∨ ∃ c m m', (fun x => x.1) x = f c m ∧ (fun x => x.1) x' = f c m' ∧ …)
  refine (a x x' r).imp_right (.imp (congrArg _) ?_)
  --> ⊢ (∃ c m m', x = (fun c m => (f c (Multiset.map (imap fun x => x.1) m), t m)) c m ∧ x' = (fun c m => (f c (Multiset.map (imap fun x => x.1) m), t m)) c m' ∧ Multiset.Rel (fun y y' => y.1 = y'.1 ∧ R y.2.1 y'.2.1 ∧ R y.2.2 y'.2.2) m m') → …
  rintro ⟨c, m, m', rfl, rfl, b⟩
  --> c : C;  m m' : Multiset (In M (X × W))
  --> b : Multiset.Rel (fun y y' => y.1 = y'.1 ∧ R y.2.1 y'.2.1 ∧ R y.2.2 y'.2.2) m m'
  --> r : R ((fun c m => (f c (Multiset.map (imap fun x => x.1) m), t m)) c m) ((fun c m => (f c (Multiset.map (imap fun x => x.1) m), t m)) c m')
  --> ⊢ ∃ c_1 m_1 m'_1, (fun x => x.1) (… c m) = f c_1 m_1 ∧ (fun x => x.1) (… c m') = f c_1 m'_1 ∧ Multiset.Rel … m_1 m'_1
  exact ⟨c, _, _, rfl, rfl, Multiset.rel_map.2 (b.mono fun y _ y' _ b ↦ ⟨b.1, ⟨_, _, b.2.1, rfl, rfl⟩, _, _, b.2.2, rfl, rfl⟩)⟩
end

variable [MeasurableSpace T] [MeasurableSingletonClass T] [Fintype T] [MeasurableSpace C] [MeasurableSingletonClass C] [Fintype C]
  [MeasurableSpace X] [MeasurableSingletonClass X] [Fintype X] {g : Env M T}

structure Sch (g : Env M T) (pm : Law C) (X : Type) [MeasurableSpace X] where
  cls : X → T × C
  u : X → Fin M
  f : T × C → Multiset (In M X) → X
  ρ : Law (Pair × X)
  cls_f : ∀ c m, cls (f c m) = c
  u_f : ∀ c (m : Multiset (In M X)), ∀ y ∈ m, y.1.val ≤ u y.2.1 + u y.2.2 + u (f c m)
  stat (F : Pair × X → ℝ) (hF : BM F := by cont) : ∫ z ~ ρ, F z = ∫ c ~ g.pc.prod pm, ∫ z ~ g.star (cls · |>.1) ρ c.1, F (z.1, f c z.2)
  hid : ∀ᵐ z ∂ρ.toMeasure, z.1.2 = sure (g.lat (u z.2))
  marg : g.Marg (cls · |>.1) ρ
  dec : Obs f u (fun _ ↦ True) (·)

@[fun_prop] theorem Sch.meas_f {pm : Law C} (s : Sch g pm X) : Measurable fun p : _ × _ ↦ s.f p.1 p.2 := .of_discrete
@[fun_prop] theorem Env.continuous_K [TopologicalSpace T] [Cpt T] : Continuous fun p : T × T × T ↦ g.K p.1 p.2.1 p.2.2 := by cont
scoped instance : Cpt (Fin M) := {}

theorem ae_of_int [MeasurableSpace Z] {μ : Law Z} {p : Z → Prop} (h : ∀ f : Z → ℝ, BM f → (∀ x, p x → f x = 0) → ∫ x ~ μ, f x = 0)
    (hp : MeasurableSet {x | p x} := by cont) : ∀ᵐ x ∂μ.toMeasure, p x :=
  (measureReal_eq_zero_iff).1 ((integral_indicator_one hp.compl).symm.trans (h _ (.indicator_one hp.compl) (by simp)))

theorem int_eq_zero [MeasurableSpace Z] {μ : Law Z} {p : Z → Prop} {f : Z → ℝ} (h : ∀ᵐ x ∂μ.toMeasure, p x) (k : ∀ x, p x → f x = 0) :
    ∫ x ~ μ, f x = 0 := integral_eq_zero_of_ae (h.mono k)

theorem Env.lat_mono (g : Env M T) : StrictMono fun k ↦ (g.lat k).val := fun a b h ↦ by simpa [g.lat_val, g.c_pos]

theorem exists_base (g : Env M T) (pm : Law C) [IsProb pm] : ∃ s : Sch g pm ((T × C) × Fin M), ∀ F : Pair × T × C → ℝ, BM F →
    ∫ z ~ s.ρ, F (z.1, s.cls z.2) = ∫ p ~ full g.ν, ∫ c ~ g.pc.prod pm, F (p, c) := by
  obtain ⟨i, _, hi⟩ := (continuous_of_discreteTopology.isClosedEmbedding (f := fun k ↦ sure (g.lat k)) fun a b h ↦
    g.lat_mono.injective (by simpa using congrArg S h)).measurableEmbedding.exists_measurable_extend measurable_id fun _ ↦ ⟨0⟩
  --> i : Survey → Fin M;  left✝ : Measurable i;  hi : (i ∘ fun k => sure (g.lat k)) = id
  set ρ := ((full g.ν).prod (g.pc.prod pm)).map fun z ↦ (z.1, z.2, i z.1.2) with hρ
  obtain ⟨u, hu⟩ : ∃ u : Multiset (In M ((T × C) × Fin M)) → Fin M, ∀ m, u m = (m.map fun y ↦ ⟨y.1 - y.2.1.2 - y.2.2.2, by omega⟩).sup := ⟨_, fun _ ↦ rfl⟩
  clear_value ρ
  have m : g.Marg (·.1.1) ρ := ⟨fun f (hf : BM _) ↦ by ipush [hρ, int_const_prob]⟩
  replace hi (k) : i (sure (g.lat k)) = k := congrFun hi k
  have b : ∀ᵐ z ∂ρ.toMeasure, z.1.2 = sure (g.lat z.2.2) := ae_of_int fun f hf k ↦ by
    --> f : Pair × (T × C) × Fin M → ℝ;  hf : BM f
    --> k : ∀ (x : Pair × (T × C) × Fin M), x.1.2 = sure (g.lat x.2.2) → f x = 0  ⊢ ∫ x ~ ρ, f x = 0
    ipush [hρ]; /-> ⊢ ∫ Φ ~ g.ν, ∫ a ~ Φ.law, ∫ x ~ g.pc, ∫ y ~ pm, f ((Φ, sure a), (x, y), i (sure a)) = 0 -/ exact int_eq_zero g.onLat fun Φ h ↦ int_eq_zero h fun a ⟨j, h⟩ ↦ by simp [k, h, hi]
  have a (x) : ∀ᵐ z ∂(g.star (·.1.1) ρ x).toMeasure, z.1.2 = sure (g.lat (u z.2)) := by
    refine ae_V (by cont) (congrArg sure (Act.ext ?_)) (fun a b h k ↦ ?_) (ae_of_int fun f hf k ↦ ?_)
    --> ⊢ Act.val 1 = (g.lat (u 1.2)).val
    · simp [g.lat_val, show u 1 = 0 from hu 0]
    --> a b : Pair × Multiset (In M ((T × C) × Fin M));  h : a.1.2 = sure (g.lat (u a.2))
    --> k : b.1.2 = sure (g.lat (u b.2))  ⊢ (a * b).1.2 = sure (g.lat (u (a * b).2))
    · simp only [Prod.fst_mul, Prod.snd_mul, h, k, ← sure_mul]
      --> ⊢ sure (g.lat (u a.2) * g.lat (u b.2)) = sure (g.lat (u (a.2 * b.2)))
      exact congrArg _ (Act.ext (by simp [hu, show a.2 * b.2 = a.2 + b.2 from rfl, g.lat_mono.monotone.map_max]))
    --> f : Pair × Multiset (In M ((T × C) × Fin M)) → ℝ;  hf : BM f
    --> k : ∀ (x : Pair × Multiset (In M ((T × C) × Fin M))), x.1.2 = sure (g.lat (u x.2)) → f x = 0
    --> ⊢ ∫ x ~ g.inp (fun x => x.1.1) (fun x => {x}) ρ x, f x = 0
    · ipush; exact int_eq_zero (.of_forall fun _ ↦ trivial) fun w _ ↦ int_eq_zero b fun p hp ↦ int_eq_zero b fun q hq ↦ by
        --> w : Fin M;  x✝ : True;  p : Pair × (T × C) × Fin M;  hp : p.1.2 = sure (g.lat p.2.2)
        --> q : Pair × (T × C) × Fin M;  hq : q.1.2 = sure (g.lat q.2.2)
        --> ⊢ g.K p.2.1.1 q.2.1.1 x * (Λ p.1 * Λ q.1 * f (edge₂ (g.lat w) p.1 q.1, {(w, p.2, q.2)})) = 0
        rw [k, mul_zero, mul_zero]
        --> ⊢ (edge₂ (g.lat w) p.1 q.1, {(w, p.2, q.2)}).1.2 = sure (g.lat (u (edge₂ (g.lat w) p.1 q.1, {(w, p.2, q.2)}).2))
        simp only [edge₂, hp, hq, edge_sure]; refine congrArg _ (Act.ext ?_)
        --> ⊢ (clip ((g.lat w).val / ((g.lat p.2.2).val * (g.lat q.2.2).val))).val = (g.lat (u {(w, p.2, q.2)})).val
        rw [clip_div_val]; simp [hu, g.lat_val, ← Real.exp_add, ← Real.exp_sub, ← mul_add, ← mul_sub]
        --> ⊢ max 1 (Real.exp (g.c * (↑↑w - (↑↑p.2.2 + ↑↑q.2.2)))) = Real.exp (g.c * ↑(↑w - ↑p.2.2 - ↑q.2.2))
        rw [← Real.exp_zero, ← Real.exp_monotone.map_max, ← mul_zero g.c, ← mul_max_of_nonneg _ _ g.c_pos.le]
        --> ⊢ Real.exp (g.c * max 0 (↑↑w - (↑↑p.2.2 + ↑↑q.2.2))) = Real.exp (g.c * ↑(↑w - ↑p.2.2 - ↑q.2.2))
        congr; norm_cast; simp only [Int.subNatNat_eq_coe]; /-> ⊢ max 0 (↑↑w - ↑(↑p.2.2 + ↑q.2.2)) = ↑(↑w - ↑p.2.2 - ↑q.2.2) -/ omega
  refine ⟨⟨(·.1), (·.2), fun c m ↦ (c, u m), ρ, fun _ _ ↦ rfl, fun c m y h ↦ ?_, fun F (hF : BM _) ↦ ?_, b, m,
    fun R h x x' r ↦ Prod.ext (obs_cls (·) (fun _ _ ↦ rfl) R h x x' r) ((h x x' r).1 trivial)⟩, fun F hF ↦ by ipush [hρ]⟩
  --> c : T × C;  m : Multiset (In M ((T × C) × Fin M));  y : In M ((T × C) × Fin M);  h : y ∈ m
  --> ⊢ ↑y.1 ≤ ↑y.2.1.2 + ↑y.2.2.2 + ↑(c, u m).2
  · have := Fin.le_def.1 ((Multiset.le_sup (Multiset.mem_map_of_mem _ h)).trans (hu m).ge)
    --> this : ↑⟨↑y.1 - ↑y.2.1.2 - ↑y.2.2.2, ⋯⟩ ≤ ↑(u m)
    dsimp only at this ⊢; /-> this : ↑y.1 - ↑y.2.1.2 - ↑y.2.2.2 ≤ ↑(u m)  ⊢ ↑y.1 ≤ ↑y.2.1.2 + ↑y.2.2.2 + ↑(u m) -/ omega
  --> F : Pair × (T × C) × Fin M → ℝ;  hF : BM F
  --> ⊢ ∫ z ~ ρ, F z = ∫ c ~ FiniteMeasure.prod g.pc pm, ∫ z ~ g.star (fun x => x.1.1) ρ c.1, F (z.1, c, u z.2)
  · nth_rw 1 [hρ, int_map, int_prod, int_swap]; icongr c; rw [← m.star (x := c.1) _]
    --> c : T × C  ⊢ ∫ z ~ g.star (fun x => x.1.1) ρ c.1, F ((z.1, c).1, (z.1, c).2, i (z.1, c).1.2) = …
    exact integral_congr_ae ((a _).mono fun z h ↦ by simp only [h, hi])

inductive Reach (g : Env M T) (ρ : Law (Pair × T × Pair)) : Prop
  | mk {n} {pm : Law (Fin n)} [IsProb pm] {X} [MeasurableSpace X] [MeasurableSingletonClass X] [Fintype X] (s : Sch g pm X) (k : X → Pair) :
    Obs s.f s.u (fun x ↦ g.seed (s.cls x).1) k → ρ = s.ρ.map (fun z ↦ (z.1, (s.cls z.2).1, k z.2)) → Reach g ρ

variable [TopologicalSpace T] [Cpt T] {ρ : Law (Pair × T × Pair)}

theorem closure_of_fin {R} (h : ∀ n (i : Pair → Fin n) (d : Fin n → Pair), Measurable i → ρ.map (fun z ↦ (z.1, z.2.1, d (i z.2.2))) ∈ R) :
    ρ ∈ closure R := by
  let := TopologicalSpace.metrizableSpaceMetric Survey
  obtain ⟨d, hd⟩ := TopologicalSpace.exists_dense_seq Pair
  --> d : ℕ → Pair;  hd : DenseRange d
  have m (n) := (SimpleFunc.nearestPtInd d n).measurable
  --> m : ∀ (n : ℕ), Measurable ⇑(SimpleFunc.nearestPtInd d n)
  refine mem_closure_of_tendsto (b := atTop) (law_tendsto.2 fun f hf ↦ ?_)
    (.of_forall fun n ↦ h (n + 1) (fun p ↦ .ofNat _ (SimpleFunc.nearestPtInd d n p)) (d ·) (by cont))
  --> f : Pair × T × Pair → ℝ;  hf : Continuous[instTopologicalSpaceProd, _] f
  --> ⊢ Tendsto (fun i => ∫ x ~ FiniteMeasure.map ρ fun z => (z.1, z.2.1, d ↑(Fin.ofNat (i + 1) ((SimpleFunc.nearestPtInd d i) z.2.2))), f x) atTop (𝓝 (∫ x ~ ρ, f x))
  simp only [Fin.val_ofNat, Nat.mod_succ_eq_iff_lt.2 (Nat.lt_succ_of_le (SimpleFunc.nearestPtInd_le ..))]; ipush
  --> ⊢ Tendsto (fun i => ∫ y ~ ρ, f (y.1, y.2.1, d ((SimpleFunc.nearestPtInd d i) y.2.2))) atTop (𝓝 (∫ x ~ ρ, f x))
  obtain ⟨C, hC⟩ := hf.bm.2
  --> C : ℝ;  hC : ∀ (x : Pair × T × Pair), |f x| ≤ C
  exact tendsto_integral_of_dominated_convergence (fun _ ↦ C) (by cont) (by cont) (fun _ ↦ .of_forall fun _ ↦ hC _) <| .of_forall fun z ↦
    (Continuous.tendsto (f := fun p ↦ f (z.1, z.2.1, p)) (by cont) _).comp (SimpleFunc.tendsto_nearestPt (hd z.2.2))

theorem Reach.step : Reach g ρ → g.step ρ ∈ closure {ρ | Reach g ρ} := by
  rintro @⟨_, pm, _, X, _, _, _, s, k, o, rfl⟩
  --> pm : Law (Fin n✝);  X : Type;  s : Sch g pm X;  k : X → Pair
  --> o : Obs s.f s.u (fun x => g.seed (s.cls x).1 = true) k
  --> ⊢ g.step (FiniteMeasure.map s.ρ fun z => (z.1, (s.cls z.2).1, k z.2)) ∈ …
  refine closure_of_fin fun n i d hi ↦ ?_
  --> n : ℕ;  i : Pair → Fin n;  d : Fin n → Pair;  hi : Measurable i
  --> ⊢ (FiniteMeasure.map (g.step …) fun z => (z.1, z.2.1, d (i z.2.2))) ∈ {ρ | Reach g ρ}
  let φ (m : Multiset (In M Pair)) := i (m.map fun y ↦ edge₂ (g.lat y.1) y.2.1 y.2.2).prod
  obtain ⟨t, ht⟩ : ∃ t : _ → Fin n, ∀ m, t m = φ (Multiset.map (imap k) m) := ⟨_, fun _ ↦ rfl⟩
  --> t : Multiset (In M X) → Fin n;  ht : ∀ (m : Multiset (In M X)), t m = φ (Multiset.map (imap k) m)
  have := Env.bk fun x ↦ g.star (s.cls · |>.1) s.ρ x
  --> this : BK fun x => g.star (fun x => (s.cls x).1) s.ρ x
  obtain ⟨ρ, hρ⟩ : ∃ ρ : Law (Pair × X × Fin n), ∀ F, BM F → ∫ z ~ ρ, F z =
      ∫ c ~ g.pc.prod pm, ∫ z ~ g.star (s.cls · |>.1) s.ρ c.1, F (z.1, s.f c z.2, t z.2) :=
    ⟨lbind (g.pc.prod pm) fun c ↦ (g.star (s.cls · |>.1) s.ρ c.1).map fun z ↦ (z.1, s.f c z.2, t z.2), fun F hF ↦ by ipush⟩
  have e : ρ.map (fun z ↦ (z.1, z.2.1)) = s.ρ := law_ext_bm fun F hF ↦ by isimp [int_map, hρ]; /-> F : Pair × X → ℝ;  hF : BM F  ⊢ ∫ c ~ FiniteMeasure.prod g.pc pm, ∫ z ~ g.star (fun x => (s.cls x).1) s.ρ c.1, F (z.1, s.f c z.2) = ∫ x ~ s.ρ, F x -/ rw [s.stat F]
  refine .mk (pm := pm) ⟨(s.cls ·.1), (s.u ·.1), fun c m ↦ (s.f c (m.map (imap (·.1))), t (m.map (imap (·.1)))), ρ, fun _ _ ↦ s.cls_f ..,
    fun c m y h ↦ by exact s.u_f c _ _ (Multiset.mem_map_of_mem (imap Prod.fst) h), fun F (hF : BM _) ↦ ?_, ?_, ⟨fun f (hf : BM _) ↦ ?_⟩,
    (s.dec.fst _).step (fun c m ↦ (s.f c m, t m)) fun _ _ ↦ rfl⟩ (d ·.2)
    ((o.fst _).step (fun _ m ↦ d (φ m)) fun _ _ ↦ by simp only [ht, Multiset.map_map]; rfl) (law_ext fun f hf ↦ ?_)
  --> F : Pair × X × Fin n → ℝ;  hF : BM F
  --> ⊢ ∫ z ~ ρ, F z = ∫ c ~ FiniteMeasure.prod g.pc pm, ∫ z ~ g.star (fun x => (s.cls x.1).1) ρ c.1, F (z.1, s.f c (Multiset.map (imap fun x => x.1) z.2), t (Multiset.map (imap fun x => x.1) z.2))
  · rw [hρ F hF, ← e]; icongr c; rw [Env.star, Env.star_hom _, int_map]
    --> c : T × Fin n✝
    --> ⊢ ∫ y ~ …, F ((y.1, (Multiset.map (fun x => {x}) (Multiset.map (imap Prod.fst) y.2)).prod).1, s.f c (y.1, (Multiset.map (fun x => {x}) (Multiset.map (imap Prod.fst) y.2)).prod).2, t (y.1, (Multiset.map (fun x => {x}) (Multiset.map (imap Prod.fst) y.2)).prod).2) = ∫ z ~ g.star (fun x => (s.cls x.1).1) ρ c.1, …
    icongr z; /-> z : Pair × Multiset (In M (X × Fin n))  ⊢ F ((z.1, (Multiset.map (fun x => {x}) (Multiset.map (imap Prod.fst) z.2)).prod).1, s.f c (z.1, (Multiset.map (fun x => {x}) (Multiset.map (imap Prod.fst) z.2)).prod).2, t (z.1, (Multiset.map (fun x => {x}) (Multiset.map (imap Prod.fst) z.2)).prod).2) = … -/ congr <;> exact Multiset.sum_map_singleton _
  --> ⊢ ∀ᵐ (z : Pair × X × Fin n) ∂↑ρ, z.1.2 = sure (g.lat (s.u z.2.1))
  · exact ae_of_ae_map (f := fun z : _ × _ × _ ↦ (z.1, z.2.1)) (by cont) (e ▸ s.hid : ∀ᵐ z ∂(ρ.map _).toMeasure, _)
  --> f : Pair → T → ℝ;  hf : BM fun p => f p.1 p.2
  --> ⊢ ∫ z ~ ρ, f z.1 (s.cls z.2.1).1 = ∫ p ~ full g.ν, ∫ x ~ g.pc, f p x
  · rw [← s.marg.eq f, ← e, int_map]
  --> f : Pair × T × Pair → ℝ;  hf : Continuous[instTopologicalSpaceProd, _] f  ⊢ (long)
  · ipush [hρ, Env.step, int_const_prob, s.cls_f]; icongr x
    --> x : T
    --> ⊢ ∫ z ~ V (g.inp (fun x => x.1) (fun y => edge₂ (g.lat y.1) y.2.1.2 y.2.2.2) … x), f (z.1, x, d (i z.2)) = ∫ z ~ g.star (fun x => (s.cls x).1) s.ρ x, f (z.1, x, d (t z.2))
    rw [Env.star_hom fun x ↦ ((s.cls x).1, k x), int_map]; simp only [ht, φ, Multiset.map_map]; /-> ⊢ ∫ y ~ g.star (fun x => (s.cls x).1) s.ρ x, f (y.1, x, d (i (Multiset.map (… ∘ imap fun x => ((s.cls x).1, k x)) y.2).prod)) = ∫ z ~ g.star (fun x => (s.cls x).1) s.ρ x, f (z.1, x, d (i (Multiset.map ((fun y => edge₂ (g.lat y.1) y.2.1 y.2.2) ∘ imap k) z.2).prod)) -/ rfl

theorem reach (hs : g.Sat g.ω g.ν) (he : Endogenous g.ω g.ν) : (g.glue fun _ ↦ (full g.ν).map fun p ↦ (p, p)) ∈ closure {ρ | Reach g ρ} := by
  have : Continuous fun z ↦ g.sd z := .prodMk (by cont) <| .prodMk (by cont) <| .prodMk (by cont) <|
    .if (fun _ h ↦ (((isClopen_discrete {x | g.seed x}).preimage continuous_snd.fst).frontier_eq.le h).elim) (by cont) (by cont)
  refine g.ideal hs he isClosed_closure (closure_of_fin fun n i d hi ↦ ?_) (Set.MapsTo.closure_left (fun _ ↦ Reach.step) ?_ isClosed_closure)
    (Set.MapsTo.closure ?_ (by cont))
  --> n : ℕ;  i : Pair → Fin n;  d : Fin n → Pair;  hi : Measurable i
  --> ⊢ (FiniteMeasure.map (g.glue fun x => FiniteMeasure.prod (full g.ν) (triv g.ν)) fun z => (z.1, z.2.1, d (i z.2.2))) ∈ {ρ | Reach g ρ}
  · have : IsProb ((triv g.ν).map i) := isProb_map
    obtain ⟨s, h⟩ := exists_base g ((triv g.ν).map i)
    --> s : Sch g (FiniteMeasure.map (triv g.ν) i) ((T × Fin n) × Fin M)
    --> h : ∀ (F : Pair × T × Fin n → ℝ), BM F → ∫ z ~ s.ρ, F (z.1, s.cls z.2) = ∫ p ~ full g.ν, ∫ c ~ FiniteMeasure.prod g.pc (FiniteMeasure.map (triv g.ν) i), F (p, c)
    refine .mk s (fun x ↦ d (s.cls x).2) (obs_cls (d ·.2) (by simp [s.cls_f])) (law_ext fun f hf ↦ ?_)
    --> f : Pair × T × Pair → ℝ;  hf : Continuous[instTopologicalSpaceProd, _] f
    --> ⊢ ∫ x ~ FiniteMeasure.map … fun z => (z.1, z.2.1, d (i z.2.2)), f x = ∫ x ~ FiniteMeasure.map s.ρ fun z => (z.1, (s.cls z.2).1, d (s.cls z.2).2), f x
    rw [int_map, int_map, h (fun z ↦ f (z.1, z.2.1, d z.2.2)) (by cont)]; isimp [Env.int_glue, int_prod, int_map]; /-> ⊢ ∫ x ~ g.pc, ∫ x_1 ~ full g.ν, ∫ y ~ triv g.ν, f (x_1, x, d (i y)) = ∫ p ~ full g.ν, ∫ x ~ g.pc, ∫ y ~ triv g.ν, f (p, x, d (i y)) -/ exact int_swap
  --> ⊢ Continuous[FiniteMeasure.instTopologicalSpace, FiniteMeasure.instTopologicalSpace] g.step
  · refine continuous_law fun f hf ↦ ?_
    --> f : Pair × T × Pair → ℝ;  hf : Continuous[instTopologicalSpaceProd, _] f
    --> ⊢ Continuous[FiniteMeasure.instTopologicalSpace, _] fun p => ∫ x ~ g.step p, f x
    ipush [Env.step, integral_fintype, smul_eq_mul]; /-> ⊢ … fun p => ∑ x, (↑g.pc).real {x} * ∫ z ~ V (g.inp (fun x => x.1) (fun y => edge₂ (g.lat y.1) y.2.1.2 y.2.2.2) p x), f (z.1, x, z.2) -/ cont
  --> ⊢ Set.MapsTo (fun ρ => FiniteMeasure.map ρ g.sd) {ρ | Reach g ρ} {ρ | Reach g ρ}
  · rintro _ ⟨s, k, o, rfl⟩
    --> pm✝ : Law (Fin n✝);  s : Sch g pm✝ X✝;  k : X✝ → Pair
    --> o : Obs s.f s.u (fun x => g.seed (s.cls x).1 = true) k
    --> ⊢ (fun ρ => FiniteMeasure.map ρ g.sd) (FiniteMeasure.map s.ρ fun z => (z.1, (s.cls z.2).1, k z.2)) ∈ {ρ | Reach g ρ}
    refine .mk s (fun x ↦ ((k x).1, if g.seed (s.cls x).1 then sure (g.lat (s.u x)) else (k x).2)) (fun R h x x' r ↦ ?_) (law_ext fun f hf ↦ ?_)
    --> R : X✝ → X✝ → Prop
    --> h : ∀ (x x' : X✝), R x x' → ((fun x => g.seed (s.cls x).1 = true) x → s.u x = s.u x') ∧ (x = x' ∨ ∃ c m m', x = s.f c m ∧ x' = s.f c m' ∧ Multiset.Rel (fun y y' => y.1 = y'.1 ∧ R y.2.1 y'.2.1 ∧ R y.2.2 y'.2.2) m m')
    --> x x' : X✝;  r : R x x'
    --> ⊢ (fun x => ((k x).1, if g.seed (s.cls x).1 = true then sure (g.lat (s.u x)) else (k x).2)) x = (fun x => ((k x).1, if g.seed (s.cls x).1 = true then sure (g.lat (s.u x)) else (k x).2)) x'
    · simp +contextual [o R h x x' r, ← obs_cls (·) s.cls_f R h x x' r, (h x x' r).1]
    --> f : Pair × T × Pair → ℝ;  hf : Continuous[instTopologicalSpaceProd, _] f
    --> ⊢ ∫ x ~ …, f x = ∫ x ~ FiniteMeasure.map s.ρ fun z => (z.1, (s.cls z.2).1, (k z.2).1, if g.seed (s.cls z.2).1 = true then sure (g.lat (s.u z.2)) else (k z.2).2), f x
    · ipush; /-> ⊢ ∫ y ~ s.ρ, f (g.sd (y.1, (s.cls y.2).1, k y.2)) = ∫ y ~ s.ρ, f (y.1, (s.cls y.2).1, (k y.2).1, if g.seed (s.cls y.2).1 = true then sure (g.lat (s.u y.2)) else (k y.2).2) -/ exact integral_congr_ae (s.hid.mono fun z h ↦ by simp only [Env.sd, h])

end AP.Pl
end
end

section -- A.Weight
/-! The planted matching has the Bethe energy, up to ties. -/

open MeasureTheory

noncomputable section

namespace AP.Pl

variable {ω : Law Act} {ν : Law Survey} {κ : ℝ}

def ZZ (l : Act) (p q r : Pair) : ℝ := zz l p.2 q.2 r.2 / zz l p.1 q.1 r.1
def lg (p : Pair) : ℝ := Real.log (S p.2)
def gam (l : Act) (p q r : Pair) : ℝ := Real.log (ZZ l p q r / (Λ p * Λ q * Λ r))
def gain (l : Act) (p q r : Pair) : ℝ := if lg p + lg q + lg r < l.val.log then l.val.log else 0
def J (ω : Law Act) (ν : Law Survey) (f : Act → Pair → Pair → Pair → ℝ) : ℝ :=
  ∫ l ~ ω, ∫ p ~ full ν, ∫ q ~ full ν, ∫ r ~ full ν, ZZ l p q r * f l p q r

@[fun_prop] theorem continuous_ZZ : Continuous fun p : Act × Pair × Pair × Pair ↦ ZZ p.1 p.2.1 p.2.2.1 p.2.2.2 := by cont
@[fun_prop] theorem continuous_gam : Continuous fun p : Act × Pair × Pair × Pair ↦ gam p.1 p.2.1 p.2.2.1 p.2.2.2 := by cont
@[fun_prop] theorem continuous_lg : Continuous lg := by cont
theorem ZZ_rot (l p q r) : ZZ l p q r = ZZ l q r p := by rw [ZZ, ZZ]; /-> ⊢ zz l p.2 q.2 r.2 / zz l p.1 q.1 r.1 = zz l q.2 r.2 p.2 / zz l q.1 r.1 p.1 -/ congr 1 <;> rw [zz_comm, zz_comm']

theorem J_eq {f : Act → Pair → Pair → Pair → ℝ} (h : BM fun p : Act × Pair × Pair × Pair ↦ f p.1 p.2.1 p.2.2.1 p.2.2.2 := by cont) :
    J ω ν f = ∫ l ~ ω, ∫ Φ ~ ν, ∫ Ψ ~ ν, ∫ Θ ~ ν, (∫ a ~ Φ.law, ∫ b ~ Ψ.law, ∫ c ~ Θ.law,
      max l.val (a.val * b.val * c.val) * f l (Φ, sure a) (Ψ, sure b) (Θ, sure c)) / zz l Φ Ψ Θ := by
  ipush [J, @int_swap Act Survey]; ipull; icongr l Φ Ψ Θ a b c; ipush [ZZ, zz]; /-> l Φ Ψ : Survey;  Θ a b c : Act  ⊢ (max Θ.val (a.val * b.val * c.val) / ∫ a ~ l.law, ∫ b ~ Φ.law, ∫ c ~ Ψ.law, max Θ.val (a.val * b.val * c.val)) * f Θ (l, sure a) (Φ, sure b) (Ψ, sure c) = max Θ.val (a.val * b.val * c.val) * f Θ (l, sure a) (Φ, sure b) (Ψ, sure c) / ∫ a ~ l.law, ∫ b ~ Φ.law, ∫ c ~ Ψ.law, max Θ.val (a.val * b.val * c.val) -/ ring

theorem J_one [IsProb ν] : J ω ν (fun _ _ _ _ ↦ 1) = tot ω := by isplit [J_eq, mul_one, ← zz.eq_1, div_self]

theorem palm_full (h : Fixed ω ν) :
    ∫ p ~ full ν, Λ p * lg p ≤ J ω ν fun l p q r ↦ if lg p + lg q + lg r ≤ l.val.log then l.val.log - lg p - lg q else 0 := by
  have := palm_le (μ := rev (·) (·, ·) (E ω ν ν)) (D := fun x y ↦ (if y.2.val ≤ x.2.val then x.2.val * x.2.val.log else 0) / S (x.1 * y.1))
    (by simp) fun ⟨Φ, a⟩ ⟨Ψ, b⟩ y ↦ by
      --> x✝¹ x✝ y : Survey × Act;  Φ : Survey;  a : Act;  Ψ : Survey;  b : Act
      --> ⊢ (if y.2.val ≤ ((Φ, a) * (Ψ, b)).2.val then ((Φ, a) * (Ψ, b)).2.val * Real.log ((Φ, a) * (Ψ, b)).2.val else 0) / S (((Φ, a) * (Ψ, b)).1 * y.1) ≤ (if ((Ψ, b) * y).2.val ≤ (Φ, a).2.val then (Φ, a).2.val * Real.log (Φ, a).2.val else 0) / S ((Φ, a).1 * ((Ψ, b) * y).1) + (if ((Φ, a) * y).2.val ≤ (Ψ, b).2.val then (Ψ, b).2.val * Real.log (Ψ, b).2.val else 0) / S ((Ψ, b).1 * ((Φ, a) * y).1)
      simp only [Prod.fst_mul, Prod.snd_mul, mul_assoc Φ, mul_left_comm Ψ Φ, ← add_div, Act.val_mul]; gcongr
      --> ⊢ (if y.2.val ≤ max a.val b.val then max a.val b.val * Real.log (max a.val b.val) else 0) ≤ (if max b.val y.2.val ≤ a.val then a.val * Real.log a.val else 0) + if max a.val y.2.val ≤ b.val then b.val * Real.log b.val else 0
      have (a : Act) := Real.mul_log_nonneg a.2
      --> this : ∀ (a : Act), 0 ≤ a.val * Real.log a.val
      have := And.intro (this a) (this b)
      --> this : 0 ≤ a.val * Real.log a.val ∧ 0 ≤ b.val * Real.log b.val
      obtain h | h := le_total a.val b.val <;> simp only [max_eq_left, max_eq_right, h] <;> grind
  --> this : ∫ x ~ V (rev (fun x => x) (fun x1 x2 => (x1, x2)) (E ω ν ν)), (if 1.2.val ≤ x.2.val then x.2.val * Real.log x.2.val else 0) / S (x.1 * 1.1) ≤ ∫ x ~ rev (fun x => x) (fun x1 x2 => (x1, x2)) (E ω ν ν), ∫ y ~ V (rev (fun x => x) (fun x1 x2 => (x1, x2)) (E ω ν ν)), (if y.2.val ≤ x.2.val then x.2.val * Real.log x.2.val else 0) / S (x.1 * y.1)
  rw [← rev_V, h] at this; ipush [Prod.snd_one, Prod.fst_one, Act.one_le, if_true, mul_one, S_edge_mul] at this
  --> this : ∫ x ~ ν, ∫ a ~ x.law, a.val * Real.log a.val / S x ≤ ∫ l ~ ω, ∫ Φ ~ ν, ∫ Ψ ~ ν, (∫ a ~ Φ.law, ∫ b ~ Ψ.law, a.val * b.val * ∫ x ~ ν, ∫ a_1 ~ x.law, (if a_1.val ≤ max 1 (l.val / (a.val * b.val)) then max 1 (l.val / (a.val * b.val)) * Real.log (max 1 (l.val / (a.val * b.val))) else 0) / (zz l Φ Ψ x / (S Φ * S Ψ))) / (S Φ * S Ψ)
  refine le_trans (le_of_eq ?_) (this.trans ?_)
  --> ⊢ ∫ p ~ full ν, Λ p * lg p = ∫ x ~ ν, ∫ a ~ x.law, a.val * Real.log a.val / S x
  · ipush [Λ, lg, S_sure]; icongr Φ a; /-> Φ : Survey;  a : Act  ⊢ a.val / S Φ * Real.log a.val = a.val * Real.log a.val / S Φ -/ ring
  --> ⊢ ∫ l ~ ω, ∫ Φ ~ ν, ∫ Ψ ~ ν, (∫ a ~ Φ.law, ∫ b ~ Ψ.law, a.val * b.val * ∫ x ~ ν, ∫ a_1 ~ x.law, (if a_1.val ≤ max 1 (l.val / (a.val * b.val)) then max 1 (l.val / (a.val * b.val)) * Real.log (max 1 (l.val / (a.val * b.val))) else 0) / (zz l Φ Ψ x / (S Φ * S Ψ))) / (S Φ * S Ψ) ≤ …
  rw [J_eq]; ipull [@int_swap Act Survey _ _ (Survey.law _)]; imono l Φ Ψ Θ a b c
  --> l : Act;  Φ Ψ Θ : Survey;  a b c : Act
  --> ⊢ a.val * b.val * ((if c.val ≤ max 1 (l.val / (a.val * b.val)) then … else 0) / (zz l Φ Ψ Θ / (S Φ * S Ψ))) / (S Φ * S Ψ) ≤ (max l.val (a.val * b.val * c.val) * if lg (Φ, sure a) + lg (Ψ, sure b) + lg (Θ, sure c) ≤ Real.log l.val then Real.log l.val - lg (Φ, sure a) - lg (Ψ, sure b) else 0) / zz l Φ Ψ Θ
  isimp [lg, S_sure, ← Real.log_mul, Real.log_le_log_iff]
  --> ⊢ … ≤ (max l.val (a.val * b.val * c.val) * if a.val * b.val * c.val ≤ l.val then Real.log l.val - Real.log a.val - Real.log b.val else 0) / zz l Φ Ψ Θ
  obtain k | k := le_or_gt 1 (l.val / (a.val * b.val))
  --> k : 1 ≤ l.val / (a.val * b.val)
  · isimp [max_eq_right k, le_div_iff₀']; split_ifs with k <;> [skip; simp]
    --> k : a.val * b.val * c.val ≤ l.val
    --> ⊢ zz l Φ Ψ Θ * (a.val * b.val * (l.val / (a.val * b.val) * Real.log (l.val / (a.val * b.val)) / (zz l Φ Ψ Θ / (S Φ * S Ψ))) / (S Φ * S Ψ)) ≤ max l.val (a.val * b.val * c.val) * (Real.log l.val - Real.log a.val - Real.log b.val)
    isimp [max_eq_left k, Real.log_div, Real.log_mul]; apply le_of_eq; field_simp; /-> ⊢ Real.log l.val - (Real.log a.val + Real.log b.val) = Real.log l.val - Real.log a.val - Real.log b.val -/ ring
  --> k : l.val / (a.val * b.val) < 1
  · rw [max_eq_left k.le, if_neg (((div_lt_one (by cont)).1 k).trans_le (le_mul_of_one_le_right (by cont) c.2)).not_ge]; /-> ⊢ a.val * b.val * ((if c.val ≤ 1 then 1 * Real.log 1 else 0) / (zz l Φ Ψ Θ / (S Φ * S Ψ))) / (S Φ * S Ψ) ≤ max l.val (a.val * b.val * c.val) * 0 / zz l Φ Ψ Θ -/ simp

theorem bethe_le (h : Fixed ω ν) (hκ : ∀ x, ∫ l ~ ω, (if x = l.val.log then l.val.log else 0) ≤ κ) :
    bethe ω (E ω ν ν) + U ω (full ν) ≤ J ω ν gain + κ := by
  have := h.isProb
  --> this : IsProb ν
  have e1 : F (E ω ν ν) + ∫ p ~ full ν, Λ p * (Λ p).log = ∫ p ~ full ν, Λ p * lg p := by
    rw [F, h, ← mart_full.Λ_mul _]; ipull; icongr p; isimp [Λ, lg, Real.log_div]; /-> p : Pair  ⊢ S p.2 / S p.1 * Real.log (S p.1) + S p.2 / S p.1 * (Real.log (S p.2) - Real.log (S p.1)) = S p.2 / S p.1 * Real.log (S p.2) -/ ring
  have e2 : G ω ν ν ν + J ω ν gam = J ω ν fun l p q r ↦ max l.val.log (lg p + lg q + lg r) - (lg p + lg q + lg r) := by
    have : G ω ν ν ν = J ω ν fun l p q r ↦ (zz l p.1 q.1 r.1 / (S p.1 * S q.1 * S r.1)).log := by
      isplit [J_eq, G_eq, ← zz.eq_1, mul_div_cancel_left₀]
    ipull [this, J_eq]; icongr l Φ Ψ Θ a b c
    --> l : Act;  Φ Ψ Θ : Survey;  a b c : Act
    --> ⊢ max l.val (a.val * b.val * c.val) * Real.log (zz l Φ Ψ Θ / (S Φ * S Ψ * S Θ)) / zz l Φ Ψ Θ + max l.val (a.val * b.val * c.val) * gam l (Φ, sure a) (Ψ, sure b) (Θ, sure c) / zz l Φ Ψ Θ = max l.val (a.val * b.val * c.val) * (max (Real.log l.val) (lg (Φ, sure a) + lg (Ψ, sure b) + lg (Θ, sure c)) - (lg (Φ, sure a) + lg (Ψ, sure b) + lg (Θ, sure c))) / zz l Φ Ψ Θ
    isimp [gam, ZZ, Λ, lg, S_sure, zz.eq_1 l (sure a), int_sure, Real.log_div, Real.log_mul]
    rw [Real.strictMonoOn_log.monotoneOn.map_max l.val_pos (Set.mem_Ioi.2 (by cont))]; isimp [Real.log_mul]; ring
  have e3 : (J ω ν fun l p q r ↦ if lg p + lg q + lg r = l.val.log then l.val.log else 0) ≤ κ := by
    trans ∫ l ~ ω, ∫ p ~ full ν, ∫ q ~ full ν, ∫ r ~ full ν, if lg p + lg q + lg r = l.val.log then l.val.log else 0
    --> ⊢ … ≤ ∫ l ~ ω, ∫ p ~ full ν, ∫ q ~ full ν, ∫ r ~ full ν, if lg p + lg q + lg r = Real.log l.val then Real.log l.val else 0
    · ipush [J]; imono l Φ a Ψ b Θ c; split_ifs with k <;> [skip; simp]
      --> l : Act;  Φ : Survey;  a : Act;  Ψ : Survey;  b : Act;  Θ : Survey;  c : Act
      --> k : lg (Φ, sure a) + lg (Ψ, sure b) + lg (Θ, sure c) = Real.log l.val
      --> ⊢ ZZ l (Φ, sure a) (Ψ, sure b) (Θ, sure c) * Real.log l.val ≤ Real.log l.val
      isimp [lg, S_sure, ← Real.log_mul, le_antisymm_iff, Real.log_le_log_iff] at k
      --> k : a.val * b.val * c.val ≤ l.val ∧ l.val ≤ a.val * b.val * c.val
      refine mul_le_of_le_one_left (Real.log_nonneg l.2) ((div_le_one (by cont)).2 (le_trans ?_ (le_zz_left ..)))
      --> ⊢ zz l (Φ, sure a).2 (Ψ, sure b).2 (Θ, sure c).2 ≤ l.val
      ipush [zz]; /-> ⊢ max l.val (a.val * b.val * c.val) ≤ l.val -/ exact max_le le_rfl k.1
    --> ⊢ (∫ l ~ ω, ∫ p ~ full ν, ∫ q ~ full ν, ∫ r ~ full ν, …) ≤ κ
    · rw [← int_rot4]; /-> ⊢ (∫ x ~ full ν, ∫ y ~ full ν, ∫ z ~ full ν, ∫ w ~ ω, if lg x + lg y + lg z = Real.log w.val then Real.log w.val else 0) ≤ κ -/ exact int_le_const fun _ ↦ int_le_const fun _ ↦ int_le_const fun _ ↦ hκ _
  have r {f : Act → Pair → Pair → Pair → ℝ} (h : BM fun p : Act × Pair × Pair × Pair ↦ f p.1 p.2.1 p.2.2.1 p.2.2.2) :
      J ω ν f = J ω ν fun l p q r ↦ f l q r p := by unfold J; icongr l; rw [int_rot3 (.mul (by cont) (h.comp (measurable_prodMk_left (x := l))))]; icongr p q r; /-> l : Act;  p q r : Pair  ⊢ ZZ l q r p * f l q r p = ZZ l p q r * (fun l p q r => f l q r p) l p q r -/ rw [ZZ_rot l p]
  have p1 := palm_full h; have p2 := p1.trans_eq (r (by cont)); have p3 := p2.trans_eq (r (by cont))
  --> p1 : ∫ p ~ full ν, Λ p * lg p ≤ J ω ν fun l p q r => if lg p + lg q + lg r ≤ Real.log l.val then Real.log l.val - lg p - lg q else 0
  --> p2 : ∫ p ~ full ν, Λ p * lg p ≤ J ω ν fun l p q r => if lg q + lg r + lg p ≤ Real.log l.val then Real.log l.val - lg q - lg r else 0
  --> p3 : ∫ p ~ full ν, Λ p * lg p ≤ J ω ν fun l p q r => if lg r + lg p + lg q ≤ Real.log l.val then Real.log l.val - lg r - lg p else 0
  rw [bethe, U, h, ← G, show G₂ ω _ _ _ = J ω ν gam from G₂_eq]
  --> ⊢ 3 * F (E ω ν ν) + G ω ν ν ν - 3 * G ω ν ν ν + ((3 * ∫ p ~ full ν, Λ p * Real.log (Λ p)) - 2 * J ω ν gam) ≤ J ω ν gain + κ
  refine le_trans (le_trans ?_ (sub_le_sub (add_le_add_three p1 p2 p3) (add_le_add e2.ge e2.ge))) (le_trans ?_ (add_le_add le_rfl e3))
  --> ⊢ … ≤ (((∫ p ~ full ν, Λ p * lg p) + ∫ p ~ full ν, Λ p * lg p) + ∫ p ~ full ν, Λ p * lg p) - (G ω ν ν ν + J ω ν gam + (G ω ν ν ν + J ω ν gam))
  · linear_combination 3 * e1
  · ipull [J]; imono l p q r; simp only [← mul_add, ← mul_sub, gain]; gcongr _ * ?_; /-> l : Act;  p q r : Pair  ⊢ (long) -/ grind

end AP.Pl
end
end

section -- A.Conv
/-! A3: forget the hidden labels. -/

open MeasureTheory Finset

noncomputable section

namespace AP.Pl
open Ax (In PS)

variable {M : ℕ} [NeZero M] {T C X Z O : Type} [MeasurableSpace T] [MeasurableSingletonClass T] [Fintype T] [MeasurableSpace O]
  [MeasurableSpace C] [MeasurableSingletonClass C] [Fintype C] [MeasurableSpace X] [MeasurableSingletonClass X] [Fintype X] [DecidableEq X]

def piece (ρ : Law (Pair × X)) (x : X) : Law Pair := (wt (fun z ↦ if z.2 = x then 1 else 0) ρ).map (·.1)

theorem sum_piece (ρ : Law (Pair × X)) (F) (hF : BM F) : ∫ z ~ ρ, F z = ∑ x, ∫ p ~ piece ρ x, F (p, x) := by
  ipush [piece]; ipull; /-> ⊢ ∫ z ~ ρ, F z = ∫ x ~ ρ, ∑ i, (if x.2 = i then 1 else 0) * F (x.1, i) -/ simp

scoped instance : LeftCommutative (cmul (X := Pair)) := ⟨cmul_left_comm⟩
def conv (μ : Z → Law Pair) (m : Multiset Z) : Law Pair := (m.map μ).foldr cmul (pt 1)
theorem conv_cons {μ : Z → Law Pair} {y m} : conv μ (y ::ₘ m) = cmul (μ y) (conv μ m) := by simp [conv]
theorem tot_conv {μ : Z → Law Pair} {m} : tot (conv μ m) = (m.map fun y ↦ tot (μ y)).prod :=
  m.induction_on (tot_prob (pt 1)) fun y m h ↦ by simp [conv_cons, tot_cmul, h]

theorem int_cpow [Fintype Z] {μ : Z → Law Pair} {μ' : Law (Pair × Multiset Z)} (h : ∀ F, BM F → ∫ z ~ μ', F z = ∑ y, ∫ e ~ μ y, F (e, {y}))
    (d F) (hF : BM F) : ∫ z ~ cpow μ' d, F z = ∑ y : Fin d → Z, ∫ p ~ conv μ (∑ i, {y i}), F (p, ∑ i, {y i}) := by
  induction d generalizing F with
  --> ⊢ ∫ z ~ cpow μ' 0, F z = ∑ y, ∫ p ~ conv μ (∑ i, {y i}), F (p, ∑ i, {y i})
  | zero => simp [cpow, conv, int_pt]; /-> ⊢ F 1 = F (1, 0) -/ rfl
  | succ d k =>
    --> k : ∀ (F : Pair × Multiset Z → ℝ), BM F → ∫ z ~ cpow μ' d, F z = ∑ y, ∫ p ~ conv μ (∑ i, {y i}), F (p, ∑ i, {y i})
    --> ⊢ ∫ z ~ cpow μ' (d + 1), F z = ∑ y, ∫ p ~ conv μ (∑ i, {y i}), F (p, ∑ i, {y i})
    rw [cpow, int_cmul, h _ (by cont), ← (Fin.consEquiv _).sum_comp, Fintype.sum_prod_type]
    --> ⊢ ∑ y, ∫ e ~ μ y, ∫ y_1 ~ cpow μ' d, F ((e, {y}) * y_1) = ∑ x, ∑ y, ∫ p ~ conv μ (∑ i, {(Fin.consEquiv fun i => Z) (x, y) i}), F (p, ∑ i, {(Fin.consEquiv fun i => Z) (x, y) i})
    ipush [k, int_sum, Fin.sum_univ_succ, Fin.consEquiv_apply, Fin.cons_zero, Fin.cons_succ, Multiset.singleton_add, conv_cons]
    --> ⊢ ∑ x, ∑ i, ∫ x_1 ~ μ x, ∫ p ~ conv μ (∑ i_1, {i i_1}), F ((x_1, {x}) * (p, ∑ i_1, {i i_1})) = ∑ x, ∑ x_1, ∫ x_2 ~ μ x, ∫ y ~ conv μ (∑ x, {x_1 x}), F (x_2 * y, x ::ₘ ∑ x, {x_1 x})
    rfl

def Env.Tri (g : Env M T) (pos : O → T) (ρ : Law (Pair × O)) (F : Fin M → Pair × O → Pair × O → Pair × O → ℝ) : ℝ :=
  ∫ w ~ Ω M, ∫ r ~ ρ, ∫ p ~ ρ, ∫ q ~ ρ, g.K (pos p.2) (pos q.2) (pos r.2) * F w p q r

def Env.EF (g : Env M T) (pos : O → T) (k : O → Pair) (ρ : Law (Pair × O)) : ℝ :=
  g.Tri pos ρ (fun w p q r ↦ ZZ (g.lat w) p.1 q.1 r.1 * gam (g.lat w) (k p.2) (k q.2) (k r.2)) -
  g.Tri pos ρ fun w p q r ↦ Λ p.1 * Λ q.1 * Λ r.1 * (gam (g.lat w) (k p.2) (k q.2) (k r.2)).exp

def Env.err (g : Env M T) (x : T) (p q : Pair) : ℝ := (if g.seed x then 1 else 0) + 2 * |(lg p - lg q) / g.c|

@[fun_prop] theorem Geo.meas_seed (g : Geo T) : Measurable fun x ↦ g.seed x := .of_discrete

theorem bm4 {F : Act → Pair → Pair → Pair → ℝ} (h : BM fun p : Act × Pair × Pair × Pair ↦ F p.1 p.2.1 p.2.2.1 p.2.2.2) (Z : Type) (_ : MeasurableSpace Z)
    (l : Z → Act) (a b c : Z → Pair) (hl : Measurable l) (ha : Measurable a) (hb : Measurable b) (hc : Measurable c) :
    BM fun z ↦ F (l z) (a z) (b z) (c z) := (h.comp (hl.prodMk (ha.prodMk (hb.prodMk hc))) :)

theorem Λ_le (p) : Λ p ≤ 250000 := (div_le_self (by cont) (one_le_S _)).trans (S_le _)

namespace Sch
variable {g : Env M T} {pm : Law C} [IsProb pm] (s : Sch g pm X) (k : X → Pair)

def μ (x : T) (y : In M X) : Law Pair :=
  (20 / M * g.K (s.cls y.2.1).1 (s.cls y.2.2).1 x).toNNReal • E₂ (pt (g.lat y.1)) (piece s.ρ y.2.1) (piece s.ρ y.2.2)

def fin : Ax.Scheme M (T × C) X where
  pc c := (g.pc.prod pm).toMeasure.real {c}
  K a b c := g.K a.1 b.1 c.1
  p x := ∫ p ~ piece s.ρ x, Λ p
  cls := s.cls
  u x := s.u x
  hint x := if g.err (s.cls x).1 (1, sure (g.lat (s.u x))) (k x) < 1 then 0 else (s.u x).succ
  f := s.f
  σ c m := ∫ p ~ conv (s.μ c.1) m, Λ p

theorem hasSum_star (x) (F : Pair → Multiset (In M X) → ℝ) (hF : BM fun z : Pair × Multiset (In M X) ↦ F z.1 z.2 := by cont) :
    HasSum (fun d : ℕ ↦ Real.exp (-20) / d.factorial * ∑ y : Fin d → _, ∫ p ~ conv (s.μ x) (∑ i, {y i}), F p (∑ i, {y i}))
      (∫ z ~ g.star (s.cls · |>.1) s.ρ x, F z.1 z.2) := (hasSum_V _ hF).congr_fun fun d ↦ by
  --> ⊢ Real.exp (-20) / ↑d.factorial * ∑ y, ∫ p ~ conv (s.μ x) (∑ i, {y i}), F p (∑ i, {y i}) = Real.exp (-tot (g.inp (fun x => (s.cls x).1) (fun x => {x}) s.ρ x)) / ↑d.factorial * ∫ x ~ cpow (g.inp (fun x => (s.cls x).1) (fun x => {x}) s.ρ x) d, F x.1 x.2
  rw [int_cpow (μ := s.μ x) (fun F hF ↦ ?_) d _ hF, tot, Env.int_inp, s.marg.two fun p q ↦ Λ p * Λ q * 1]
  --> ⊢ … = Real.exp (-∫ w ~ Ω M, ∫ p ~ full g.ν, ∫ q ~ full g.ν, Λ p * Λ q * 1) / ↑d.factorial * ∑ y, ∫ p ~ conv (s.μ x) (∑ i, {y i}), F (p, ∑ i, {y i}).1 (p, ∑ i, {y i}).2
  · isplit [mart_full.int_Λ, tot_Ω, mul_one]
  --> hF✝ : BM fun z => F✝ z.1 z.2;  F : Pair × Multiset (In M X) → ℝ;  hF : BM F
  --> ⊢ ∫ z ~ g.inp (fun x => (s.cls x).1) (fun x => {x}) s.ρ x, F z = ∑ y, ∫ e ~ s.μ x y, F (e, {y})
  · ipush [μ, int_Ω, sum_piece s.ρ, Fintype.sum_prod_type]; /-> ⊢ ∑ k, 20 / ↑M * ∑ x_1, ∫ p ~ piece s.ρ x_1, ∑ x_2, ∫ p_1 ~ piece s.ρ x_2, g.K (s.cls x_1).1 (s.cls x_2).1 x * (Λ p * Λ p_1 * F (edge₂ (g.lat k) p p_1, {(k, x_1, x_2)})) = ∑ x_1, ∑ x_2, ∑ x_3, 20 / ↑M * g.K (s.cls x_2).1 (s.cls x_3).1 x * ∫ p ~ piece s.ρ x_2, ∫ q ~ piece s.ρ x_3, Λ p * Λ q * F (edge₂ (g.lat x_1) p q, {(x_1, x_2, x_3)}) -/ isplit [mul_sum, mul_assoc]

theorem ref_eq (c m) : (s.fin k).ref c m = tot (conv (s.μ c.1) m) := by
  ipush [tot_conv, μ, one_mul, ← mul_assoc]; /-> ⊢ (s.fin k).ref c m = (Multiset.map (fun y => (20 / ↑M * g.K (s.cls y.2.1).1 (s.cls y.2.2).1 c.1 * ∫ p ~ piece s.ρ y.2.1, Λ p) * ∫ p ~ piece s.ρ y.2.2, Λ p) m).prod -/ rfl

theorem pc_sum (f : _ → ℝ) : ∑ c, (s.fin k).pc c * f c = ∫ c ~ g.pc.prod pm, f c := (integral_fintype (by cont)).symm

theorem σ_le (c m) : (s.fin k).σ c m ≤ 250000 * (s.fin k).ref c m := by rw [ref_eq, mul_comm, ← int_const]; /-> ⊢ (s.fin k).σ c m ≤ ∫ x ~ conv (s.μ c.1) m, 250000 -/ exact int_mono Λ_le

def tri (F : Act → Pair → Pair → Pair → ℝ) (y : In M X) (x : X) : ℝ := 20 / M * g.K (s.cls y.2.1).1 (s.cls y.2.2).1 (s.cls x).1 *
  ∫ r ~ piece s.ρ x, ∫ p ~ piece s.ρ y.2.1, ∫ q ~ piece s.ρ y.2.2, F (g.lat y.1) p q r

theorem q_eq (y x) : (s.fin k).q y x = s.tri ZZ y x := by
  trans ∫ r ~ piece s.ρ x, ∫ e ~ s.μ (s.cls x).1 y, Λ (e * r)
  --> ⊢ (s.fin k).q y x = ∫ r ~ piece s.ρ x, ∫ e ~ s.μ (s.cls x).1 y, Λ (e * r)
  · rw [piece, int_map, int_wt, s.stat _, ← s.pc_sum k, Fintype.sum_eq_single (s.cls x)]
    --> ⊢ (s.fin k).q y x = (s.fin k).pc (s.cls x) * ∫ z ~ g.star (fun x => (s.cls x).1) s.ρ (s.cls x).1, (if (z.1, s.f (s.cls x) z.2).2 = x then 1 else 0) * ∫ e ~ s.μ (s.cls x).1 y, Λ (e * (z.1, s.f (s.cls x) z.2).1)
    · rw [← (s.hasSum_star _ fun r m ↦ (if s.f (s.cls x) m = x then 1 else 0) * ∫ e ~ s.μ (s.cls x).1 y, Λ (e * r)).tsum_eq]
      --> ⊢ (s.fin k).q y x = (s.fin k).pc (s.cls x) * ∑' (b : ℕ), Real.exp (-20) / ↑b.factorial * ∑ y_1, ∫ p ~ conv (s.μ (s.cls x).1) (∑ i, {y_1 i}), (if s.f (s.cls x) (∑ i, {y_1 i}) = x then 1 else 0) * ∫ e ~ s.μ (s.cls x).1 y, Λ (e * p)
      simp only [int_const_mul]; /-> ⊢ (s.fin k).q y x = (s.fin k).pc (s.cls x) * ∑' (b : ℕ), Real.exp (-20) / ↑b.factorial * ∑ x_1, (if s.f (s.cls x) (∑ i, {x_1 i}) = x then 1 else 0) * ∫ x_2 ~ conv (s.μ (s.cls x).1) (∑ i, {x_1 i}), ∫ e ~ s.μ (s.cls x).1 y, Λ (e * x_2) -/ isimp [Ax.Scheme.q, fin, PS, conv_cons, cmul_comm (s.μ _ y), int_cmul, boole_mul, @mul_comm Pair]
    --> ⊢ ∀ (x_1 : T × C), x_1 ≠ s.cls x → (s.fin k).pc x_1 * ∫ z ~ g.star (fun x => (s.cls x).1) s.ρ x_1.1, (if (z.1, s.f x_1 z.2).2 = x then 1 else 0) * ∫ e ~ s.μ (s.cls x).1 y, Λ (e * (z.1, s.f x_1 z.2).1) = 0
    · intro c h; /-> c : T × C;  h : c ≠ s.cls x  ⊢ (s.fin k).pc c * ∫ z ~ g.star (fun x => (s.cls x).1) s.ρ c.1, (if (z.1, s.f c z.2).2 = x then 1 else 0) * ∫ e ~ s.μ (s.cls x).1 y, Λ (e * (z.1, s.f c z.2).1) = 0 -/ simp [show ∀ m, s.f c m ≠ x from fun m e ↦ h (by rw [← e, s.cls_f])]
  --> ⊢ ∫ r ~ piece s.ρ x, ∫ e ~ s.μ (s.cls x).1 y, Λ (e * r) = s.tri ZZ y x
  · ipush [μ, Λ_edge_mul, int_const_mul]; /-> ⊢ 20 / ↑M * g.K (s.cls y.2.1).1 (s.cls y.2.2).1 (s.cls x).1 * ∫ x ~ piece s.ρ x, ∫ p ~ piece s.ρ y.2.1, ∫ q ~ piece s.ρ y.2.2, zz (g.lat y.1) p.2 q.2 x.2 / zz (g.lat y.1) p.1 q.1 x.1 = s.tri ZZ y x -/ rfl

theorem q₀_eq (y x) : (s.fin k).μ ((s.fin k).cls x) y * (s.fin k).p x = s.tri (fun _ p q r ↦ Λ p * Λ q * Λ r) y x := by
  isplit [tri, Ax.Scheme.μ, fin]; /-> ⊢ ((20 / ↑M * g.K (s.cls y.2.1).1 (s.cls y.2.2).1 (s.cls x).1 * ∫ p ~ piece s.ρ y.2.1, Λ p) * ∫ p ~ piece s.ρ y.2.2, Λ p) * ∫ p ~ piece s.ρ x, Λ p = 20 / ↑M * g.K (s.cls y.2.1).1 (s.cls y.2.2).1 (s.cls x).1 * (((∫ p ~ piece s.ρ y.2.1, Λ p) * ∫ p ~ piece s.ρ y.2.2, Λ p) * ∫ p ~ piece s.ρ x, Λ p) -/ ring

theorem sum_tri {F : Act → Pair → Pair → Pair → ℝ} {G : In M X → X → ℝ}
    (h : Continuous fun p : Act × Pair × Pair × Pair ↦ F p.1 p.2.1 p.2.2.1 p.2.2.2 := by cont) :
    ∑ y, ∑ x, s.tri F y x * G y x = g.Tri (s.cls · |>.1) s.ρ fun w p q r ↦ F (g.lat w) p.1 q.1 r.1 * G (w, p.2, q.2) r.2 := by
  have := bm4 h.bm
  --> this : ∀ (Z : Type) (x : MeasurableSpace Z) (l : Z → Act) (a b c : Z → Pair), Measurable l → Measurable a → Measurable b → Measurable c → BM fun z => F (l z) (a z) (b z) (c z)
  have : BM fun p : In M X × X ↦ G p.1 p.2 := .of_finite
  rw [Env.Tri, int_Ω, Fintype.sum_prod_type]; refine sum_congr rfl fun w _ ↦ ?_
  --> w : Fin M;  x✝ : w ∈ univ
  --> ⊢ ∑ y, ∑ x, s.tri F (w, y) x * G (w, y) x = 20 / ↑M * ∫ r ~ s.ρ, ∫ p ~ s.ρ, ∫ q ~ s.ρ, g.K (s.cls p.2).1 (s.cls q.2).1 (s.cls r.2).1 * (F (g.lat w) p.1 q.1 r.1 * G (w, p.2, q.2) r.2)
  isimp [↓sum_piece s.ρ, Fintype.sum_prod_type]; isimp [int_sum, mul_sum]
  --> ⊢ ∑ x, ∑ y, ∑ x_1, s.tri F (w, x, y) x_1 * G (w, x, y) x_1 = ∑ x, ∑ x_1, ∑ i, 20 / ↑M * ∫ x_2 ~ piece s.ρ x, ∫ x_3 ~ piece s.ρ x_1, ∫ p ~ piece s.ρ i, g.K (s.cls x_1).1 (s.cls i).1 (s.cls x).1 * (F (g.lat w) x_3 p x_2 * G (w, x_1, i) x)
  rw [sum_comm_cycle]; /-> ⊢ ∑ z, ∑ x, ∑ y, s.tri F (w, x, y) z * G (w, x, y) z = … -/ isplit [tri, mul_assoc]

theorem tri_ZZ (F : Act → Pair → Pair → Pair → ℝ) (h : BM fun p : Act × Pair × Pair × Pair ↦ F p.1 p.2.1 p.2.2.1 p.2.2.2 := by cont) :
    g.Tri (s.cls · |>.1) s.ρ (fun w p q r ↦ ZZ (g.lat w) p.1 q.1 r.1 * F (g.lat w) p.1 q.1 r.1) = J g.ω g.ν F := by
  rw [Env.Tri, J, int_map]; icongr w; generalize g.lat w = l; have := bm4 h
  --> w : Fin M;  l : Act
  --> this : ∀ (Z : Type) (x : MeasurableSpace Z) (l : Z → Act) (a b c : Z → Pair), Measurable l → Measurable a → Measurable b → Measurable c → BM fun z => F (l z) (a z) (b z) (c z)
  --> ⊢ ∫ r ~ s.ρ, ∫ p ~ s.ρ, ∫ q ~ s.ρ, g.K (s.cls p.2).1 (s.cls q.2).1 (s.cls r.2).1 * (ZZ l p.1 q.1 r.1 * F l p.1 q.1 r.1) = ∫ p ~ full g.ν, ∫ q ~ full g.ν, ∫ r ~ full g.ν, ZZ l p q r * F l p q r
  rw [int_congr fun r : Pair × X ↦ s.marg.two fun p q ↦ ZZ l p q r.1 * F l p q r.1,
    s.marg.eq fun r _ ↦ ∫ p ~ full g.ν, ∫ q ~ full g.ν, ZZ l p q r * F l p q r]
  --> ⊢ ∫ p ~ full g.ν, ∫ x ~ g.pc, ∫ p_1 ~ full g.ν, ∫ q ~ full g.ν, ZZ l p_1 q p * F l p_1 q p = …
  simp only [int_const_prob]; /-> ⊢ ∫ p ~ full g.ν, … = … -/ exact .symm int_rot3

theorem valid (o : Obs s.f s.u (fun x ↦ g.seed (s.cls x).1) k) : (s.fin k).Valid where
  pc_nonneg _ := measureReal_nonneg
  pc_sum := by simpa only [mul_one, int_const_prob] using s.pc_sum k fun _ ↦ 1
  K_nonneg _ _ _ := g.K_nonneg ..
  K_diag _ := g.K_diag _
  K_rot _ _ _ := g.K_rot ..
  K_sum c := by simp only [mul_assoc, ← mul_sum, pc_sum]; /-> ⊢ ∫ c_1 ~ FiniteMeasure.prod g.pc pm, ∫ c_2 ~ FiniteMeasure.prod g.pc pm, (s.fin k).K c_1 c_2 c = 1 -/ ipush [fin, int_const_prob, g.K_sum]
  p_nonneg _ := int_nonneg (by cont)
  cls_f := s.cls_f
  u_f := s.u_f
  σ_nonneg _ _ := int_nonneg (by cont)
  σ_le := s.σ_le k
  σ_sum c := (s.hasSum_star c.1 fun p _ ↦ Λ p).tsum_eq.trans (by rw [s.marg.star Λ, mart_full.int_Λ, tot_prob])
  q_sum := by
    --> ⊢ ∑ y, ∑ x, (s.fin k).q y x ≤ 10 ^ 20
    have := (s.sum_tri (F := ZZ) (G := fun _ _ ↦ 1)).trans (s.tri_ZZ fun _ _ _ _ ↦ 1)
    --> this : ∑ y, ∑ x, s.tri ZZ y x * 1 = J g.ω g.ν fun x x_1 x_2 x_3 => 1
    ipush [mul_one, J_one, tot_Ω, ← s.q_eq k] at this; /-> this : ∑ x, ∑ x_1, (s.fin k).q x x_1 = 20 -/ linarith
  q_rot _ _ _ _ := by rw [q_eq, q_eq, tri, tri, g.K_rot, ← int_rot3]; congr 1; icongr p q r; /-> p q r : Pair  ⊢ ZZ (g.lat (x✝³, x✝², x✝¹).1) p q r = ZZ (g.lat (x✝³, x✝¹, x✝).1) q r p -/ apply ZZ_rot
  decode R h := s.dec R fun x x' r ↦ by
    --> ⊢ ((fun x => True) x → s.u x = s.u x') ∧ (x = x' ∨ ∃ c m m', x = s.f c m ∧ x' = s.f c m' ∧ Multiset.Rel (fun y y' => y.1 = y'.1 ∧ R y.2.1 y'.2.1 ∧ R y.2.2 y'.2.2) m m')
    have a (x x') (r : R x x') : s.u x = s.u x' ∨ ∀ z, z = x ∨ z = x' → g.err (s.cls z).1 (1, sure (g.lat (s.u z))) (k z) < 1 := by
      have := (h x x' r).1; simp only [fin] at this; /-> this : (if g.err (s.cls x).1 (1, sure (g.lat (s.u x))) (k x) < 1 then 0 else (s.u x).succ) = if g.err (s.cls x').1 (1, sure (g.lat (s.u x'))) (k x') < 1 then 0 else (s.u x').succ -/ grind
    refine ⟨fun _ ↦ (a x x' r).elim id fun b ↦ ?_, (h x x' r).2⟩
    --> x✝ : (fun x => True) x
    --> b : ∀ (z : X), z = x ∨ z = x' → g.err (s.cls z).1 (1, sure (g.lat (s.u z))) (k z) < 1
    --> ⊢ s.u x = s.u x'
    have := o R (fun x x' r ↦ ⟨fun b ↦ (a x x' r).resolve_right (by simp [Env.err, b, -not_and]; grind), (h x x' r).2⟩) x x' r
    --> this : k x = k x'
    simp [Env.err, lg, g.lat_val, sub_div, g.c_pos.ne', this] at b
    --> b : (if g.seed (s.cls x).1 = true then 1 else 0) + 2 * |↑↑(s.u x) - Real.log (S (k x').2) / g.c| < 1 ∧ (if g.seed (s.cls x').1 = true then 1 else 0) + 2 * |↑↑(s.u x') - Real.log (S (k x').2) / g.c| < 1
    have : (s.u x : ℝ) < s.u x' + 1 ∧ (s.u x' : ℝ) < s.u x + 1 := by grind
    norm_cast at this; /-> this : ↑(s.u x) < ↑(s.u x') + 1 ∧ ↑(s.u x') < ↑(s.u x) + 1 -/ omega

theorem starKL_le : (s.fin k).starKL ≤ ∫ p ~ full g.ν, xlx (Λ p) := by
  rw [Ax.Scheme.starKL, pc_sum]; refine int_le_const (fun c ↦ ?_) .of_finite
  --> c : T × C
  --> ⊢ (PS fun m => (s.fin k).σ c m * Real.log ((s.fin k).σ c m / (s.fin k).ref c m)) ≤ ∫ p ~ full g.ν, xlx (Λ p)
  by_contra! n
  --> n : ∫ p ~ full g.ν, xlx (Λ p) < PS fun m => (s.fin k).σ c m * Real.log ((s.fin k).σ c m / (s.fin k).ref c m)
  --> ⊢ False
  refine n.not_ge <| (hasSum_le (fun d ↦ ?_) (Summable.hasSum ?_) (s.hasSum_star c.1 fun p _ ↦ xlx (Λ p))).trans_eq (s.marg.star (xlx <| Λ ·))
  --> d : ℕ
  --> ⊢ Real.exp (-20) / ↑d.factorial * ∑ y, (fun m => (s.fin k).σ c m * Real.log ((s.fin k).σ c m / (s.fin k).ref c m)) (∑ i, {y i}) ≤ Real.exp (-20) / ↑d.factorial * ∑ y, ∫ p ~ conv (s.μ c.1) (∑ i, {y i}), xlx (Λ p)
  · gcongr with y; simp only [ref_eq]; simp only [fin]; generalize conv _ _ = μ
    --> y : Fin d → In M X;  a✝ : y ∈ univ;  μ : Law Pair
    --> ⊢ (∫ p ~ μ, Λ p) * Real.log ((∫ p ~ μ, Λ p) / tot μ) ≤ ∫ p ~ μ, xlx (Λ p)
    obtain rfl | h := eq_or_ne μ 0; /-> ⊢ (∫ p ~ 0, Λ p) * Real.log ((∫ p ~ 0, Λ p) / tot 0) ≤ ∫ p ~ 0, xlx (Λ p) -/ simp
    --> h : μ ≠ 0
    have : 0 < tot μ := by simpa [tot_eq_mass, pos_iff_ne_zero]
    obtain ⟨a, _, b⟩ : UP Λ := by cont
    have : 0 < ∫ p ~ μ, Λ p := (int_mono b).trans_lt' (by isplit; /-> ⊢ 0 < tot μ * a -/ cont)
    refine le_of_eq_of_le ?_ (int_mono fun p ↦ le_xlx (x := Λ p) (y := (∫ p ~ μ, Λ p) / tot μ))
    --> ⊢ … = ∫ x ~ μ, Λ x * Real.log ((∫ p ~ μ, Λ p) / tot μ) + Λ x - (∫ p ~ μ, Λ p) / tot μ
    isplit [↓int_const, mul_div_cancel₀]; /-> ⊢ … = ((∫ p ~ μ, Λ p) * Real.log ((∫ p ~ μ, Λ p) / tot μ) + ∫ p ~ μ, Λ p) - ∫ p ~ μ, Λ p -/ ring
  --> ⊢ Summable fun d => Real.exp (-20) / ↑d.factorial * ∑ y, (fun m => (s.fin k).σ c m * Real.log ((s.fin k).σ c m / (s.fin k).ref c m)) (∑ i, {y i})
  · refine by_contra fun h ↦ n.not_ge ((tsum_eq_zero_of_not_summable h).trans_le ?_)
    --> h : ¬Summable fun d => Real.exp (-20) / ↑d.factorial * ∑ y, (fun m => (s.fin k).σ c m * Real.log ((s.fin k).σ c m / (s.fin k).ref c m)) (∑ i, {y i})
    --> ⊢ 0 ≤ ∫ p ~ full g.ν, xlx (Λ p)
    exact le_of_eq_of_le (by isplit [mart_full.int_Λ]; simp) (int_mono fun p ↦ le_xlx (x := Λ p) (y := 1))

theorem edgeKL_eq : (s.fin k).edgeKL (fun y x ↦ gam (g.lat y.1) (k y.2.1) (k y.2.2) (k x)) = g.EF (s.cls · |>.1) k s.ρ + 20 := by
  simp only [Ax.Scheme.edgeKL, q_eq, q₀_eq, sum_sub_distrib]; rw [s.sum_tri, s.sum_tri]; /-> ⊢ ((g.Tri (fun x => (s.cls x).1) s.ρ fun w p q r => ZZ (g.lat w) p.1 q.1 r.1 * gam (g.lat (w, p.2, q.2).1) (k (w, p.2, q.2).2.1) (k (w, p.2, q.2).2.2) (k r.2)) - g.Tri (fun x => (s.cls x).1) s.ρ fun w p q r => Λ p.1 * Λ q.1 * Λ r.1 * Real.exp (gam (g.lat (w, p.2, q.2).1) (k (w, p.2, q.2).2.1) (k (w, p.2, q.2).2.2) (k r.2))) + 20 = … -/ rfl

theorem weight_eq : (s.fin k).weight = J g.ω g.ν gain * (20 / M / g.c) := by
  simp only [Ax.Scheme.weight, q_eq]; rw [s.sum_tri, ← s.tri_ZZ gain]; ipull [Env.Tri]; icongr w
  --> w : Fin M
  --> ⊢ ∫ r ~ s.ρ, ∫ p ~ s.ρ, ∫ q ~ s.ρ, g.K (s.cls p.2).1 (s.cls q.2).1 (s.cls r.2).1 * (ZZ (g.lat w) p.1 q.1 r.1 * if (s.fin k).u p.2 + (s.fin k).u q.2 + (s.fin k).u r.2 < ↑w then 20 * ↑↑w / ↑M else 0) = ∫ x ~ s.ρ, ∫ x_1 ~ s.ρ, ∫ x_2 ~ s.ρ, g.K (s.cls x_1.2).1 (s.cls x_2.2).1 (s.cls x.2).1 * (ZZ (g.lat w) x_1.1 x_2.1 x.1 * gain (g.lat w) x_1.1 x_2.1 x.1) * (20 / ↑M / g.c)
  iterate 3 refine integral_congr_ae (s.hid.mono fun _ _ ↦ ?_)
  --> x✝⁵ : Pair × X;  x✝⁴ : x✝⁵.1.2 = sure (g.lat (s.u x✝⁵.2));  x✝³ : Pair × X
  --> x✝² : x✝³.1.2 = sure (g.lat (s.u x✝³.2));  x✝¹ : Pair × X;  x✝ : x✝¹.1.2 = sure (g.lat (s.u x✝¹.2))
  --> ⊢ (fun q => g.K (s.cls x✝³.2).1 (s.cls q.2).1 (s.cls x✝⁵.2).1 * (ZZ (g.lat w) x✝³.1 q.1 x✝⁵.1 * if (s.fin k).u x✝³.2 + (s.fin k).u q.2 + (s.fin k).u x✝⁵.2 < ↑w then 20 * ↑↑w / ↑M else 0)) x✝¹ = (fun x => g.K (s.cls x✝³.2).1 (s.cls x.2).1 (s.cls x✝⁵.2).1 * (ZZ (g.lat w) x✝³.1 x.1 x✝⁵.1 * gain (g.lat w) x✝³.1 x.1 x✝⁵.1) * (20 / ↑M / g.c)) x✝¹
  simp only [gain, lg, *, S_sure, g.lat_val, Real.log_exp, ← mul_add, mul_lt_mul_iff_right₀ g.c_pos, ← Nat.cast_add, Nat.cast_lt, fin]
  --> ⊢ g.K (s.cls x✝³.2).1 (s.cls x✝¹.2).1 (s.cls x✝⁵.2).1 * (ZZ (g.lat w) x✝³.1 x✝¹.1 x✝⁵.1 * if ↑(s.u x✝³.2) + ↑(s.u x✝¹.2) + ↑(s.u x✝⁵.2) < ↑w then 20 * ↑↑w / ↑M else 0) = g.K (s.cls x✝³.2).1 (s.cls x✝¹.2).1 (s.cls x✝⁵.2).1 * (ZZ (g.lat w) x✝³.1 x✝¹.1 x✝⁵.1 * if ↑(s.u x✝³.2) + ↑(s.u x✝¹.2) + ↑(s.u x✝⁵.2) < ↑w then g.c * ↑↑w else 0) * (20 / ↑M / g.c)
  split_ifs with h <;> [(erw [if_pos h]; field_simp); (erw [if_neg h]; /-> h : ¬↑(s.u x✝³.2) + ↑(s.u x✝¹.2) + ↑(s.u x✝⁵.2) < ↑w  ⊢ … * (ZZ (g.lat w) x✝³.1 x✝¹.1 x✝⁵.1 * 0) = … * (ZZ (g.lat w) x✝³.1 x✝¹.1 x✝⁵.1 * 0) * (20 / ↑M / g.c) -/ simp)]

theorem hints_le {B : ℝ} (h : ∀ l p q r, ZZ l p q r ≤ B) : (s.fin k).hints ≤ 20 * (B * ∫ z ~ s.ρ, g.err (s.cls z.2).1 z.1 (k z.2)) := by
  simp only [Ax.Scheme.hints, q_eq]; rw [s.sum_tri, Env.Tri]; grw [h]
  --> ⊢ ∫ w ~ Ω M, ∫ r ~ s.ρ, ∫ p ~ s.ρ, ∫ q ~ s.ρ, g.K (s.cls p.2).1 (s.cls q.2).1 (s.cls r.2).1 * (B * if (s.fin k).hint r.2 = 0 then 0 else 1) ≤ …
  have (x : T) := s.marg.two (x := x) fun _ _ ↦ B
  --> this : ∀ (x : T), ∫ p ~ s.ρ, ∫ q ~ s.ρ, g.K (s.cls p.2).1 (s.cls q.2).1 x * B = ∫ p ~ full g.ν, ∫ q ~ full g.ν, B
  simp only [← mul_assoc, int_mul_const (c := ite ..), this]; isplit [↓int_const, tot_Ω, mul_assoc]
  --> ⊢ 20 * (B * ∫ x ~ s.ρ, if (s.fin k).hint x.2 = 0 then 0 else 1) ≤ …
  have := (h 1 1 1 1).trans' (by cont : 0 ≤ ZZ 1 1 1 1)
  --> this : 0 ≤ B
  gcongr _ * (_ * ?_); refine integral_mono_ae (by cont) (by cont) (s.hid.mono fun z h ↦ ?_)
  --> z : Pair × X;  h : z.1.2 = sure (g.lat (s.u z.2))
  --> ⊢ (fun x => if (s.fin k).hint x.2 = 0 then 0 else 1) z ≤ (fun z => g.err (s.cls z.2).1 z.1 (k z.2)) z
  simp only [fin, Env.err, lg, h]; /-> ⊢ (if (if (if g.seed (s.cls z.2).1 = true then 1 else 0) + 2 * |(Real.log (S (sure (g.lat (s.u z.2)))) - Real.log (S (k z.2).2)) / g.c| < 1 then 0 else (s.u z.2).succ) = 0 then 0 else 1) ≤ (if g.seed (s.cls z.2).1 = true then 1 else 0) + 2 * |(Real.log (S (sure (g.lat (s.u z.2)))) - Real.log (S (k z.2).2)) / g.c| -/ grind

end AP.Pl.Sch
end
end

section -- A.Count
/-! A2 at finite size: count the labelled graphs of a given type, and decode them. -/

open Finset Real Nat AP.Ax

noncomputable section

namespace AP.A2x

abbrev Gr (C : Type) (M n m : ℕ) := (Fin 3 → (Fin n → C) × (Fin m → Fin n)) × (Fin m → Fin M)

variable {M n m : ℕ} {C X : Type} [Fintype C]

def mass (K : C → C → C → ℝ) (D : Fin 3 → Multiset C) : ℝ :=
  ((D 0).map fun a ↦ ((D 1).map fun b ↦ ((D 2).map (K a b)).sum).sum).sum

/-- The probability of a graph in the coupled Poisson model. -/
def prob (pc : C → ℝ) (K : C → C → C → ℝ) (g : Gr C M n m) : ℝ :=
  (∏ t, ∏ v, pc ((g.1 t).1 v)) * (exp (-(20 / n ^ 2 * mass K fun t ↦ ms (g.1 t).1)) / m !) *
    ∏ i, 20 / M * K ((g.1 0).1 ((g.1 0).2 i)) ((g.1 1).1 ((g.1 1).2 i)) ((g.1 2).1 ((g.1 2).2 i)) / n ^ 2

def Tail (pc : C → ℝ) (K : C → C → C → ℝ) (M n : ℕ) (W B : ℝ) : Prop := ∀ m (G : Finset (Gr C M n m)),
  (∀ g ∈ G, ∃ I : Finset (Fin m), (∀ t, Set.InjOn (g.1 t).2 I) ∧ W = ∑ i ∈ I, 20 * (g.2 i : ℝ) / M) → ∑ g ∈ G, prob pc K g ≤ B

abbrev Lk (M : ℕ) (X : Type) := In M X × X

def rot : Lk M X ≃ Lk M X := ⟨fun τ ↦ ((τ.1.1, τ.1.2.2, τ.2), τ.1.2.1), fun τ ↦ ((τ.1.1, τ.2, τ.1.2.1), τ.1.2.2), fun _ ↦ rfl, fun _ ↦ rfl⟩

/-- The labels of the three links of an edge. Edges tagged `false` absorb the rounding errors. -/
def ends (t : Fin 3) (e : Lk M X × Bool) : Lk M X := bif e.2 then ![rot e.1, rot.symm e.1, e.1] t else e.1

variable [Fintype X] [DecidableEq X] [DecidableEq C] (s : Scheme M C X)

def links (z : C × Multiset (In M X)) : Multiset (Lk M X) := z.2.map fun y ↦ (y, s.f z.1 (z.2.erase y))

def Fits (l : Fin m → Lk M X) (g : (Fin n → C) × (Fin m → Fin n)) : Prop :=
  ∀ i, (l i).2 = s.f (g.1 (g.2 i)) ((Finset.erase {j | g.2 j = g.2 i} i).val.map fun j ↦ (l j).1)

open Classical in
def side (n : ℕ) (D : Multiset C) (l : Fin m → Lk M X) : Finset ((Fin n → C) × (Fin m → Fin n)) := {g | ms g.1 = D ∧ Fits s l g}

theorem card_side {k : Multiset (C × Multiset (In M X))} (hk : k.card = n) {l : Fin m → Lk M X} (hl : ms l = k.bind (links s)) :
    n ! / mfac k * (mfac (k.bind (links s)) / (k.map fun z ↦ mfac z.2).prod) ≤ #(side s n (k.map Prod.fst) l) := by
  let he (z : Fin n → C × Multiset (In M X)) := ∑ v, (links s (z v)).map (Prod.mk v)
  have h1 z v τ : (he z).count (v, τ) = (links s (z v)).count τ := by
    rw [Multiset.count_sum', Fintype.sum_eq_single v (by simp +contextual), Multiset.count_map_eq_count' _ _ (Prod.mk_right_injective v)]
  have h2 z (a : Fin m → _) (h : a ∈ {a ∈ arr m (he z) | ∀ i, (a i).2 = l i}) v :
      links s (z v) = ({j | (a j).1 = v} : Finset _).val.map l := by
    rw [mem_filter, mem_arr] at h
    --> h : ms a = he z ∧ ∀ (i : Fin m), (a i).2 = l i
    ext τ
    --> τ : Lk M X
    --> ⊢ Multiset.count τ (links s (z v)) = Multiset.count τ (Multiset.map l {j | (a j).1 = v}.val)
    rw [← h1, ← h.1]
    --> ⊢ Multiset.count (v, τ) (ms a) = Multiset.count τ (Multiset.map l {j | (a j).1 = v}.val)
    simp only [ms, Multiset.count_map, filter_val, Multiset.filter_filter, ← h.2]
    --> ⊢ (Multiset.filter (fun a_1 => (v, τ) = a a_1) univ.val).card = (Multiset.filter (fun a_1 => τ = (a a_1).2 ∧ (a a_1).1 = v) univ.val).card
    congr! 3
    --> x✝ : Fin m;  a✝ : x✝ ∈ univ.val  ⊢ (v, τ) = a x✝ ↔ τ = (a x✝).2 ∧ (a x✝).1 = v
    grind
  --> h2 : ∀ (z : Fin n → C × Multiset (In M X)), ∀ a ∈ {a ∈ arr m (he z) | ∀ (i : Fin m), (a i).2 = l i}, ∀ (v : Fin n), links s (z v) = Multiset.map l {j | (a j).1 = v}.val
  have h3 z : (links s z).map Prod.fst = z.2 := by simp [links]
  refine le_trans (le_of_eq ?_) (cast_le.2 <| card_le_card_of_injOn (s := (arr n k).sigma fun z ↦ {a ∈ arr m (he z) | ∀ i, (a i).2 = l i})
    (fun x ↦ (fun v ↦ (x.1 v).1, fun i ↦ (x.2 i).1)) (fun ⟨z, a⟩ h ↦ ?_) fun ⟨z, a⟩ h ⟨z', a'⟩ h' e ↦ ?_)
  --> ⊢ … = ↑(#((arr n k).sigma fun z => {a ∈ arr m (he z) | ∀ (i : Fin m), (a i).2 = l i}))
  · rw [← card_arr hk, ← nsmul_eq_mul, card_sigma, cast_sum, sum_eq_card_nsmul fun z hz ↦ ?_]
    --> z : Fin n → C × Multiset (In M X);  hz : z ∈ arr n k
    --> ⊢ ↑(#({a ∈ arr m (he z) | ∀ (i : Fin m), (a i).2 = l i})) = mfac (k.bind (links s)) / …
    obtain rfl := mem_arr.1 hz
    --> hk : (ms z).card = n;  hl : ms l = (ms z).bind (links s);  hz : z ∈ arr n (ms z)
    --> ⊢ … = mfac ((ms z).bind (links s)) / (Multiset.map (fun z => mfac z.2) (ms z)).prod
    rw [← hl, ← card_lifts Prod.snd l (he z), prod_ms, eq_div_iff (prod_pos fun _ _ ↦ mfac_pos _).ne', mfac_univ, Fintype.prod_prod_type]
    --> ⊢ … * ∏ i, mfac (z i).2 = ↑(#({a ∈ arr m (he z) | ∀ (i : Fin m), (a i).2 = l i})) * ∏ x, ∏ y, ↑(Multiset.count (x, y) (he z))!
    · simp only [h1, ← mfac_univ]
      --> ⊢ … = … * ∏ x, mfac (links s (z x))
      congr! 2
      --> x✝ : Fin n;  a✝ : x✝ ∈ univ  ⊢ mfac (z x✝).2 = mfac (links s (z x✝))
      rw [links, mfac_map fun _ _ h ↦ (Prod.mk.inj h).1]
    --> ⊢ Multiset.map Prod.snd (he z) = ms l
    · rw [hl, Multiset.bind, map_ms]
      --> ⊢ Multiset.map Prod.snd (he z) = (ms fun i => links s (z i)).join
      exact (map_sum (Multiset.mapAddMonoidHom _) _ _).trans (sum_congr rfl (by simp))
  --> x✝ : (_ : Fin n → C × Multiset (In M X)) × (Fin m → Fin n × Lk M X)
  --> z : Fin n → C × Multiset (In M X);  a : Fin m → Fin n × Lk M X
  --> h : ⟨z, a⟩ ∈ ↑((arr n k).sigma fun z => {a ∈ arr m (he z) | ∀ (i : Fin m), (a i).2 = l i})
  --> ⊢ (fun x => (fun v => (x.fst v).1, fun i => (x.snd i).1)) ⟨z, a⟩ ∈ ↑(side s n (Multiset.map Prod.fst k) l)
  · rw [mem_coe, mem_sigma, mem_arr] at h
    --> h : ms ⟨z, a⟩.fst = k ∧ ⟨z, a⟩.snd ∈ {a ∈ arr m (he ⟨z, a⟩.fst) | ∀ (i : Fin m), (a i).2 = l i}
    simp only [side, mem_coe, mem_filter_univ, ← h.1, map_ms, true_and]
    --> ⊢ Fits s l (fun i => (z i).1, fun i => (a i).1)
    intro i
    --> i : Fin m
    --> ⊢ (l i).2 = s.f (….1 ((fun i => (z i).1, fun i => (a i).1).2 i)) (Multiset.map (fun j => (l j).1) ({j | (fun i => (z i).1, fun i => (a i).1).2 j = (fun i => (z i).1, fun i => (a i).1).2 i}.erase i).val)
    have e := h2 z a h.2 (a i).1
    --> e : links s (z (a i).1) = Multiset.map l {j | (a j).1 = (a i).1}.val
    obtain ⟨y, -, hy⟩ := Multiset.mem_map.1 (show l i ∈ links s _ from e ▸ Multiset.mem_map_of_mem _ (by simp))
    --> y : In M X;  hy : (y, s.f (z (a i).1).1 ((z (a i).1).2.erase y)) = l i
    apply congrArg (Multiset.map Prod.fst) at e
    --> e : Multiset.map Prod.fst (links s (z (a i).1)) = Multiset.map Prod.fst (Multiset.map l {j | (a j).1 = (a i).1}.val)
    rw [erase_val, Multiset.map_erase_of_mem _ _ (by simp), ← hy, ← h3, e, Multiset.map_map]
    --> ⊢ (y, s.f (z (a i).1).1 ((Multiset.map (Prod.fst ∘ l) {j | (a j).1 = (a i).1}.val).erase y)).2 = s.f … ((Multiset.map (fun j => (l j).1) ….val).erase (y, s.f (z (a i).1).1 ((Multiset.map (Prod.fst ∘ l) {j | (a j).1 = (a i).1}.val).erase y)).1)
    rfl
  --> x✝¹ x✝ : (_ : Fin n → C × Multiset (In M X)) × (Fin m → Fin n × Lk M X)
  --> z : Fin n → C × Multiset (In M X);  a : Fin m → Fin n × Lk M X
  --> h : ⟨z, a⟩ ∈ ↑((arr n k).sigma fun z => {a ∈ arr m (he z) | ∀ (i : Fin m), (a i).2 = l i})
  --> z' : Fin n → C × Multiset (In M X);  a' : Fin m → Fin n × Lk M X
  --> h' : ⟨z', a'⟩ ∈ ↑((arr n k).sigma fun z => {a ∈ arr m (he z) | ∀ (i : Fin m), (a i).2 = l i})
  --> e : (fun x => (fun v => (x.fst v).1, fun i => (x.snd i).1)) ⟨z, a⟩ = (fun x => (fun v => (x.fst v).1, fun i => (x.snd i).1)) ⟨z', a'⟩
  --> ⊢ ⟨z, a⟩ = ⟨z', a'⟩
  · rw [mem_coe, mem_sigma] at h h'
    --> h : ⟨z, a⟩.fst ∈ arr n k ∧ ⟨z, a⟩.snd ∈ {a ∈ arr m (he ⟨z, a⟩.fst) | ∀ (i : Fin m), (a i).2 = l i}
    --> h' : ⟨z', a'⟩.fst ∈ arr n k ∧ ⟨z', a'⟩.snd ∈ {a ∈ arr m (he ⟨z', a'⟩.fst) | ∀ (i : Fin m), (a i).2 = l i}
    obtain rfl : a = a' := funext fun i ↦ Prod.ext congr($(e).2 i) (((mem_filter.1 h.2).2 i).trans ((mem_filter.1 h'.2).2 i).symm)
    --> ⊢ ⟨z, a⟩ = ⟨z', a⟩
    congr 1
    --> ⊢ z = z'
    exact funext fun v ↦ Prod.ext congr($(e).1 v) (by rw [← h3, ← h3, h2 _ _ h.2, h2 _ _ h'.2])

def mark (e : Lk M X × Bool) (t : Fin 3) : Fin (M + 1) ⊕ Lk M X := bif e.2 then .inl (s.hint (ends t e).2) else .inr e.1

abbrev Sel (τ : Lk M X) : Prop := s.u τ.1.2.1 + s.u τ.1.2.2 + s.u τ.2 < τ.1.1

def gain (e : Lk M X × Bool) : ℝ := if Sel s e.1 then 20 * (e.1.1.1 : ℝ) / M else 0

def Ke (e : Lk M X × Bool) : ℝ := 20 / M * s.K (s.cls (ends 0 e).2) (s.cls (ends 1 e).2) (s.cls (ends 2 e).2)

variable {s} (hs : s.Valid)
include hs

theorem decode {e e' : Fin m → Lk M X × Bool} {g : Fin 3 → (Fin n → C) × (Fin m → Fin n)}
    (h : ∀ t, Fits s (fun i ↦ ends t (e i)) (g t)) (h' : ∀ t, Fits s (fun i ↦ ends t (e' i)) (g t))
    (hw : ∀ i, (e i).1.1.1 = (e' i).1.1.1) (hm : ∀ i t, mark s (e i) t = mark s (e' i) t) : e = e' := by
  have k i : e i = e' i ∨ (e i).2 ∧ (e' i).2 := by have := hm i 0; /-> this : mark s (e i) 0 = mark s (e' i) 0 -/ grind [mark]
  have r (e : Lk M X × Bool) (h : e.2) t : (ends t e).1 = (e.1.1.1, (ends (t + 1) e).2, (ends (t + 2) e).2) := by
    simp only [ends, h]; /-> ⊢ (bif true then ![rot e.1, rot.symm e.1, e.1] t else e.1).1 = (e.1.1.1, (bif true then ![rot e.1, rot.symm e.1, e.1] (t + 1) else e.1).2, (bif true then ![rot e.1, rot.symm e.1, e.1] (t + 2) else e.1).2) -/ fin_cases t <;> rfl
  have := hs.decode (fun x x' ↦ x = x' ∨ ∃ t i, x = (ends t (e i)).2 ∧ x' = (ends t (e' i)).2) (by
    --> ⊢ ∀ (x x' : X), (x = x' ∨ ∃ t i, x = (ends t (e i)).2 ∧ x' = (ends t (e' i)).2) → s.hint x = s.hint x' ∧ (x = x' ∨ ∃ c m_1 m', x = s.f c m_1 ∧ x' = s.f c m' ∧ Multiset.Rel (fun y y' => y.1 = y'.1 ∧ (y.2.1 = y'.2.1 ∨ ∃ t i, y.2.1 = (ends t (e i)).2 ∧ y'.2.1 = (ends t (e' i)).2) ∧ (y.2.2 = y'.2.2 ∨ ∃ t i, y.2.2 = (ends t (e i)).2 ∧ y'.2.2 = (ends t (e' i)).2)) m_1 m')
    rintro x x' (rfl | ⟨t, i, rfl, rfl⟩)
    --> x : X  ⊢ s.hint x = s.hint x ∧ (x = x ∨ ∃ c m_1 m', x = s.f c m_1 ∧ x = s.f c m' ∧ …)
    · simp
    --> t : Fin 3;  i : Fin m
    --> ⊢ s.hint (ends t (e i)).2 = s.hint (ends t (e' i)).2 ∧ ((ends t (e i)).2 = (ends t (e' i)).2 ∨ ∃ c m_1 m', (ends t (e i)).2 = s.f c m_1 ∧ (ends t (e' i)).2 = s.f c m' ∧ …)
    refine ⟨by have := hm i t; have := k i; grind [mark], .inr ⟨_, _, _, h t i, h' t i, Multiset.rel_map.2 (Multiset.rel_refl_of_refl_on fun j _ ↦ ?_)⟩⟩
    --> j : Fin m;  x✝ : j ∈ ({j | (g t).2 j = (g t).2 i}.erase i).val  ⊢ (long)
    obtain a | a := k j
    --> a : e j = e' j  ⊢ (long)
    · simp [a]
    --> a : (e j).2 = true ∧ (e' j).2 = true  ⊢ (long)
    rw [r _ a.1, r _ a.2]
    exact ⟨hw j, .inr ⟨_, _, rfl, rfl⟩, .inr ⟨_, _, rfl, rfl⟩⟩)
  --> this : ∀ (x x' : X), (x = x' ∨ ∃ t i, x = (ends t (e i)).2 ∧ x' = (ends t (e' i)).2) → x = x'
  funext i
  --> i : Fin m  ⊢ e i = e' i
  exact (k i).elim id fun a ↦ by
    --> a : (e i).2 = true ∧ (e' i).2 = true
    have u t := this _ _ (.inr ⟨t, i, rfl, rfl⟩)
    --> u : ∀ (t : Fin 3), (ends t (e i)).2 = (ends t (e' i)).2
    simp only [ends, a] at u
    --> u : ∀ (t : Fin 3), (bif true then ![rot (e i).1, rot.symm (e i).1, (e i).1] t else (e i).1).2 = (bif true then ![rot (e' i).1, rot.symm (e' i).1, (e' i).1] t else (e' i).1).2
    exact Prod.ext (Prod.ext (Prod.ext (hw i) (Prod.ext (u 0) (u 1))) (u 2)) (a.1.trans a.2.symm)

theorem Fits.inj {l : Fin m → Lk M X} {g : (Fin n → C) × (Fin m → Fin n)} (h : Fits s l g) : Set.InjOn g.2 {i | Sel s (l i)} := by
  have k i j (e : g.2 j = g.2 i) (d : j ≠ i) : (l j).1.1 ≤ s.u (l j).1.2.1 + s.u (l j).1.2.2 + s.u (l i).2 :=
    h i ▸ hs.u_f _ _ _ (Multiset.mem_map_of_mem _ (mem_val.mpr (by simp [e, d])))
  intro i (a : (_ : ℕ) < _) j (b : (_ : ℕ) < _) e
  --> i : Fin m;  a : s.u (l i).1.2.1 + s.u (l i).1.2.2 + s.u (l i).2 < ↑(l i).1.1;  j : Fin m
  --> b : s.u (l j).1.2.1 + s.u (l j).1.2.2 + s.u (l j).2 < ↑(l j).1.1;  e : g.2 i = g.2 j  ⊢ i = j
  have := k j i e
  --> this : i ≠ j → ↑(l i).1.1 ≤ s.u (l i).1.2.1 + s.u (l i).1.2.2 + s.u (l j).2
  have := k i j e.symm
  --> this : j ≠ i → ↑(l j).1.1 ≤ s.u (l j).1.2.1 + s.u (l j).1.2.2 + s.u (l i).2
  omega

theorem count_le {k : Multiset (C × Multiset (In M X))} (hk : k.card = n) {D : Multiset (Lk M X × Bool)}
    (hD : ∀ t, D.map (ends t) = k.bind (links s)) {w : Fin (M + 1) ⊕ Lk M X → ℝ} (w0 : ∀ a, 0 ≤ w a) (w1 : ∑ a, w a ≤ 1) {B : ℝ}
    (h : Tail s.pc s.K M n (D.map (gain s)).sum B) :
    D.card ! / mfac D * (n ! / mfac k * (mfac (k.bind (links s)) / (k.map fun z ↦ mfac z.2).prod)) ^ 3 *
      (((k.map Prod.fst).map s.pc).prod ^ 3 * (exp (-(20 / n ^ 2 * mass s.K fun _ ↦ k.map Prod.fst)) / D.card !) *
        (D.map fun e ↦ Ke s e / n ^ 2).prod * (D.map fun e ↦ ∏ t, w (mark s e t)).prod) ≤ B := by
  generalize hm : D.card = m
  --> m : ℕ;  hm : D.card = m  ⊢ ↑m ! / mfac D * … * (… * (… / ↑m !) * … * …) ≤ B
  let T (e : Fin m → Lk M X × Bool) := Fintype.piFinset fun t ↦ side s n (k.map Prod.fst) fun i ↦ ends t (e i)
  have hT {e g} (h : g ∈ T e) t : ms (g t).1 = k.map Prod.fst ∧ Fits s (fun i ↦ ends t (e i)) (g t) := by
    simpa [side] using Fintype.mem_piFinset.1 h t
  let ψ (x : Σ _ : Fin m → Lk M X × Bool, _) : Gr C M n m × _ := ((x.2, fun i ↦ (x.1 i).1.1.1), fun i ↦ mark s (x.1 i))
  have p0 (g : Gr C M n m) : 0 ≤ prob s.pc s.K g :=
    mul_nonneg (mul_nonneg (prod_nonneg fun _ _ ↦ prod_nonneg fun _ _ ↦ hs.pc_nonneg _) (by positivity))
      (prod_nonneg fun _ _ ↦ by grw [← hs.K_nonneg]; /-> g : Gr C M n m;  x✝¹ : Fin m;  x✝ : x✝¹ ∈ univ  ⊢ 0 ≤ 20 / ↑M * 0 / ↑n ^ 2 -/ simp)
  let F (p : Gr C M n m × (Fin m → Fin 3 → _)) := prob s.pc s.K p.1 * ∏ i, ∏ t, w (p.2 i t)
  have F0 p : 0 ≤ F p := mul_nonneg (p0 _) (prod_nonneg fun _ _ ↦ prod_nonneg fun _ _ ↦ w0 _)
  let G := ((arr m D).sigma T).image fun x ↦ (ψ x).1
  calc _ ≤ ∑ x ∈ (arr m D).sigma T, F (ψ x) := ?_
    _ ≤ ∑ p ∈ G ×ˢ univ, F p := by
      have := Classical.decEq (Gr C M n m × (Fin m → Fin 3 → Fin (M + 1) ⊕ Lk M X))
      --> this : DecidableEq (Gr C M n m × (Fin m → Fin 3 → Fin (M + 1) ⊕ Lk M X))
      refine (sum_image fun ⟨e, g⟩ h ⟨e', g'⟩ h' q ↦ ?_).ge.trans <| sum_le_sum_of_subset_of_nonneg
        (image_subset_iff.2 fun x h ↦ mem_product.2 ⟨mem_image_of_mem _ h, mem_univ _⟩) fun _ _ _ ↦ F0 _
      --> x✝¹ x✝ : (_ : Fin m → Lk M X × Bool) × (Fin 3 → (Fin n → C) × (Fin m → Fin n))
      --> e : Fin m → Lk M X × Bool;  g : Fin 3 → (Fin n → C) × (Fin m → Fin n)
      --> h : ⟨e, g⟩ ∈ ↑((arr m D).sigma T);  e' : Fin m → Lk M X × Bool
      --> g' : Fin 3 → (Fin n → C) × (Fin m → Fin n);  h' : ⟨e', g'⟩ ∈ ↑((arr m D).sigma T)
      --> q : ψ ⟨e, g⟩ = ψ ⟨e', g'⟩  ⊢ ⟨e, g⟩ = ⟨e', g'⟩
      rw [mem_coe, mem_sigma] at h h'
      --> h : ⟨e, g⟩.fst ∈ arr m D ∧ ⟨e, g⟩.snd ∈ T ⟨e, g⟩.fst
      --> h' : ⟨e', g'⟩.fst ∈ arr m D ∧ ⟨e', g'⟩.snd ∈ T ⟨e', g'⟩.fst
      obtain rfl : g = g' := congr($(q).1.1)
      --> ⊢ ⟨e, g⟩ = ⟨e', g⟩
      congr 1
      --> ⊢ e = e'
      exact decode hs (fun t ↦ (hT h.2 t).2) (fun t ↦ (hT h'.2 t).2) (fun i ↦ congr($(q).1.2 i)) fun i t ↦ congr($(q).2 i t)
    _ ≤ _ := ?_
    _ ≤ B := h m G (forall_mem_image.2 fun x hx ↦ ?_)
  --> ⊢ … ≤ ∑ x ∈ (arr m D).sigma T, F (ψ x)
  · rw [← card_arr hm, mul_assoc, ← nsmul_eq_mul, sum_sigma]
    --> ⊢ #(arr m D) • (… * …) ≤ ∑ a ∈ arr m D, ∑ s ∈ T a, F (ψ ⟨a, s⟩)
    refine card_nsmul_le_sum _ _ _ fun e he ↦ ?_
    --> e : Fin m → Lk M X × Bool;  he : e ∈ arr m D  ⊢ … * … ≤ ∑ s ∈ T e, F (ψ ⟨e, s⟩)
    obtain rfl := mem_arr.1 he
    --> hD : ∀ (t : Fin 3), Multiset.map (ends t) (ms e) = k.bind (links s)
    --> h : Tail s.pc s.K M n (Multiset.map (gain s) (ms e)).sum B;  hm : (ms e).card = m
    --> he : e ∈ arr m (ms e)
    --> ⊢ … * (… * (Multiset.map (fun e => Ke s e / ↑n ^ 2) (ms e)).prod * (Multiset.map (fun e => ∏ t, w (mark s e t)) (ms e)).prod) ≤ ∑ s ∈ T e, F (ψ ⟨e, s⟩)
    set a := (n ! / mfac k * _)
    --> ⊢ a ^ 3 * … ≤ ∑ s ∈ T e, F (ψ ⟨e, s⟩)
    have a0 : 0 < a := mul_pos (div_pos (by positivity) (mfac_pos _)) (div_pos (mfac_pos _)
      (Multiset.prod_pos (Multiset.forall_mem_map_iff.2 fun _ _ ↦ mfac_pos _)))
    have a1 : a ^ 3 ≤ #(T e) := by
      rw [Fintype.card_piFinset, cast_prod, ← Fin.prod_const]
      --> ⊢ ∏ _i, a ≤ ∏ i, ↑(#(side s n (Multiset.map Prod.fst k) fun i_1 => ends i (e i_1)))
      exact prod_le_prod (fun _ _ ↦ a0.le) fun t _ ↦ card_side s hk (by rw [← map_ms, hD])
    obtain ⟨g, hg⟩ := card_pos.1 (cast_pos.1 ((pow_pos a0 3).trans_le a1))
    --> g : Fin 3 → (Fin n → C) × (Fin m → Fin n);  hg : g ∈ T e
    have b c (h : ∀ g ∈ T e, F (ψ ⟨e, g⟩) = c) : a ^ 3 * c ≤ ∑ g ∈ T e, F (ψ ⟨e, g⟩) := by
      rw [sum_eq_card_nsmul h, nsmul_eq_mul]
      --> ⊢ a ^ 3 * c ≤ ↑(#(T e)) * c
      exact mul_le_mul_of_nonneg_right a1 (h g hg ▸ F0 _)
    refine b _ fun g hg ↦ ?_
    --> hg✝ : g✝ ∈ T e  ⊢ F (ψ ⟨e, g⟩) = … * …
    simp only [prod_ms]
    --> ⊢ F (ψ ⟨e, g⟩) = (… * ∏ i, Ke s (e i) / ↑n ^ 2) * ∏ i, ∏ t, w (mark s (e i) t)
    have := hT hg
    --> this : ∀ (t : Fin 3), ms (g t).1 = Multiset.map Prod.fst k ∧ Fits s (fun i => ends t (e i)) (g t)
    simp only [Fits] at this
    --> this : ∀ (t : Fin 3), … ∧ ∀ (i : Fin m), (ends t (e i)).2 = s.f ((g t).1 ((g t).2 i)) (Multiset.map (fun x => (ends t (e x)).1) ({j | (g t).2 j = (g t).2 i}.erase i).val)
    simp only [F, ψ, prob, ← prod_ms _ s.pc, this, Fin.prod_const, Ke, hs.cls_f]
  --> ⊢ ∑ p ∈ G ×ˢ univ, F p ≤ ∑ g ∈ G, prob s.pc s.K g
  · simp only [sum_product, F, ← mul_sum, ← Fintype.sum_pow fun a : Fin 3 → _ ↦ ∏ t, w (a t), ← Fintype.sum_pow w, ← pow_mul]
    --> ⊢ ∑ x ∈ G, prob s.pc s.K x * (∑ a, w a) ^ (3 * m) ≤ ∑ g ∈ G, prob s.pc s.K g
    exact sum_le_sum fun g _ ↦ mul_le_of_le_one_right (p0 g) (pow_le_one₀ (sum_nonneg fun _ _ ↦ w0 _) w1)
  --> x : (_ : Fin m → Lk M X × Bool) × (Fin 3 → (Fin n → C) × (Fin m → Fin n));  hx : x ∈ (arr m D).sigma T
  --> ⊢ ∃ I, (∀ (t : Fin 3), Set.InjOn ((ψ x).1.1 t).2 ↑I) ∧ (Multiset.map (gain s) D).sum = ∑ i ∈ I, 20 * ↑↑((ψ x).1.2 i) / ↑M
  · rw [mem_sigma, mem_arr] at hx
    --> hx : ms x.fst = D ∧ x.snd ∈ T x.fst
    refine ⟨univ.filter fun i ↦ Sel s (x.1 i).1, fun t ↦ ((hT hx.2 t).2.inj hs).mono fun i ↦ ?_, by rw [← hx.1, sum_ms, sum_filter]; /-> ⊢ ∑ i, gain s (x.fst i) = ∑ a, if Sel s (x.fst a).1 then 20 * ↑↑((ψ x).1.2 a) / ↑M else 0 -/ rfl⟩
    --> t : Fin 3;  i : Fin m  ⊢ i ∈ ↑{i | Sel s (x.fst i).1} → i ∈ {i | Sel s (ends t (x.fst i))}
    cases e : (x.1 i).2 <;> fin_cases t <;> simp [ends, Sel, e, rot] <;> omega

end AP.A2x
end
end

section -- L.Opt
/-! The optimal matching, when edges may lack their worker or job. Shared by L and A1. -/

open MeasureTheory Finset Real

noncomputable section

namespace AP.Lx

abbrev T (n : ℕ) := Option (Fin n) × Option (Fin n) × Fin n
abbrev Ten (n : ℕ) := T n → Act

variable {n : ℕ} {X X' R : Ten n} {K : T n → Prop} {e e' : T n} {a b : Act} {x : ℝ} {ι : Type} [Fintype ι]

instance : Cpt (Ten n) := {}

def Ok (e f : T n) : Prop := (e.1 = f.1 → e.1 = none) ∧ (e.2.1 = f.2.1 → e.2.1 = none) ∧ e.2.2 ≠ f.2.2

def Row (K : T n → Prop) : Prop := ∀ e f, K e → K f → ¬Ok e f

open Classical in
def O (X : Ten n) : ℝ := sup' {s : Finset (T n) | ∀ e ∈ s, ∀ f ∈ s, e ≠ f → Ok e f} ⟨∅, by simp⟩ fun s ↦ ∑ e ∈ s, log (X e).val

def sg (e : T n) (a : Act) : Ten n := fun f ↦ if f = e then a else 1

open Classical in
def cut (K : T n → Prop) (R : Ten n) : Ten n := fun e ↦ if K e then R e else 1

@[fun_prop] theorem continuous_O : Continuous (O (n := n)) := .finset_sup'_apply _ (by cont)
@[fun_prop] theorem continuous_sg : Continuous (sg e) := by cont
@[fun_prop] theorem continuous_cut : Continuous (cut K) := by cont

theorem sg_one : sg e 1 = 1 := funext fun _ ↦ ite_self _
theorem sg_mul (a b : Act) : sg e (a * b) = sg e a * sg e b := funext fun _ ↦ ite_mul_one
theorem cut_one : cut K 1 = 1 := by ext1; /-> x✝ : T n  ⊢ cut K 1 x✝ = 1 x✝ -/ simp [cut]
theorem cut_mul (a b : Ten n) : cut K (a * b) = cut K a * cut K b := by ext1; /-> x✝ : T n  ⊢ cut K (a * b) x✝ = (cut K a * cut K b) x✝ -/ simp only [cut, Pi.mul_apply, ite_mul_one]
theorem cut_sg (h : K e) : cut K (sg e a) = sg e a := by ext1; /-> ⊢ cut K (sg e a) x✝ = sg e a x✝ -/ grind [cut, sg]

theorem log_act (a : Act) : 0 ≤ log a.val := log_nonneg a.2

theorem le_O (X : Ten n) (s : Finset (T n)) (h : ∀ e ∈ s, ∀ f ∈ s, e ≠ f → Ok e f) : ∑ e ∈ s, log (X e).val ≤ O X :=
  le_sup' (fun s ↦ ∑ e ∈ s, log (X e).val) (by simpa using h)

theorem exists_O (X : Ten n) : ∃ s : Finset (T n), (∀ e ∈ s, ∀ f ∈ s, e ≠ f → Ok e f) ∧ O X = ∑ e ∈ s, log (X e).val :=
  (exists_mem_eq_sup' _ _).imp fun _ h ↦ ⟨by simpa using h.1, h.2⟩

attribute [irreducible] O

theorem O_nonneg (X : Ten n) : 0 ≤ O X := le_O X ∅ (by simp)
theorem O_one : O (1 : Ten n) = 0 := by simpa using (exists_O (1 : Ten n)).choose_spec.2

theorem O_le_mul (X R : Ten n) : O X ≤ O (X * R) := by
  obtain ⟨s, h, e⟩ := exists_O X
  --> s : Finset (T n);  h : ∀ e ∈ s, ∀ f ∈ s, e ≠ f → Ok e f;  e : O X = ∑ e ∈ s, log (X e).val
  grw [e, ← le_O _ s h]
  --> ⊢ ∑ e ∈ s, log (X e).val ≤ ∑ e ∈ s, log ((X * R) e).val
  gcongr; /-> e : T n;  a✝ : e ∈ s  ⊢ (X e).val ≤ ((X * R) e).val -/ simp

theorem O_cut_le (h : Row K) : O (X * cut K R) ≤ x ↔ O X ≤ x ∧ ∀ e, K e → O (X * sg e (R e)) ≤ x := by
  refine ⟨fun a ↦ ⟨(O_le_mul ..).trans a, fun e k ↦ (O_le_mul _ (cut K R)).trans (a.trans_eq' ?_)⟩, fun a ↦ ?_⟩
  --> a : O (X * cut K R) ≤ x;  e : T n;  k : K e  ⊢ O (X * cut K R) = O (X * sg e (R e) * cut K R)
  · congr 1; ext f
    --> f : T n  ⊢ ((X * cut K R) f).val = ((X * sg e (R e) * cut K R) f).val
    by_cases d : f = e <;> simp [sg, cut, d, k, Act.one_le]
  --> a : O X ≤ x ∧ ∀ (e : T n), K e → O (X * sg e (R e)) ≤ x  ⊢ O (X * cut K R) ≤ x
  obtain ⟨s, k, d⟩ := exists_O (X * cut K R)
  --> s : Finset (T n);  k : ∀ e ∈ s, ∀ f ∈ s, e ≠ f → Ok e f
  --> d : O (X * cut K R) = ∑ e ∈ s, log ((X * cut K R) e).val
  by_cases c : ∃ e ∈ s, K e
  --> c : ∃ e ∈ s, K e
  · obtain ⟨e, c, c'⟩ := c
    --> e : T n;  c : e ∈ s;  c' : K e
    grw [d, ← a.2 e c', ← le_O _ s k]
    --> ⊢ ∑ e ∈ s, log ((X * cut K R) e).val ≤ ∑ e_1 ∈ s, log ((X * sg e (R e)) e_1).val
    exact (sum_congr rfl fun f hf ↦ by simp [show cut K R f = sg e (R e) f by have := h e f; grind [cut, sg]]).le
  --> c : ¬∃ e ∈ s, K e
  · grw [d, ← a.1, ← le_O _ s k]
    --> ⊢ ∑ e ∈ s, log ((X * cut K R) e).val ≤ ∑ e ∈ s, log (X e).val
    exact (sum_congr rfl fun f hf ↦ by simp [cut, show ¬K f by grind]).le

theorem O_sg (h : ∀ f, Ok e f → Ok e' f) (h0 : 0 ≤ x) (k : log a.val ≤ log b.val + x) : O (X * sg e a) ≤ O (X * sg e' b) + x := by
  obtain ⟨s, hs, d⟩ := exists_O (X * sg e a)
  --> s : Finset (T n);  hs : ∀ e ∈ s, ∀ f ∈ s, e ≠ f → Ok e f
  --> d : O (X * sg e a) = ∑ e_1 ∈ s, log ((X * sg e a) e_1).val
  by_cases c : e ∈ s ∧ (X e).val ≤ a.val
  --> c : e ∈ s ∧ (X e).val ≤ a.val
  · have p f (hf : f ∈ s.erase e) : Ok e' f := by grind
    have q f : Ok e' f → Ok f e' := by grind [Ok]
    grw [d, ← le_O _ (insert e' (s.erase e)) (by grind), sum_insert fun h ↦ (p _ h).2.2 rfl, ← add_sum_erase _ _ c.1, add_right_comm]
    --> ⊢ log ((X * sg e a) e).val + ∑ x ∈ s.erase e, log ((X * sg e a) x).val ≤ log ((X * sg e' b) e').val + x + ∑ x ∈ s.erase e, log ((X * sg e' b) x).val
    gcongr with f hf
    --> ⊢ log ((X * sg e a) e).val ≤ log ((X * sg e' b) e').val + x
    · simpa [sg, c] using k.trans (by gcongr; /-> ⊢ b.val ≤ max (X e').val b.val -/ simp)
    --> f : T n;  hf : f ∈ s.erase e  ⊢ ((X * sg e a) f).val ≤ ((X * sg e' b) f).val
    · simp [sg, ne_of_mem_erase hf, -mul_ite]
  --> c : ¬(e ∈ s ∧ (X e).val ≤ a.val)
  grw [← h0, add_zero, d, ← O_le_mul, ← le_O _ s hs]
  --> ⊢ ∑ e_1 ∈ s, log ((X * sg e a) e_1).val ≤ ∑ e ∈ s, log (X e).val
  gcongr with f hf
  --> f : T n;  hf : f ∈ s  ⊢ ((X * sg e a) f).val ≤ (X f).val
  simp [sg]
  --> ⊢ (if f = e then X f * a else X f).val ≤ (X f).val
  split_ifs
  --> h✝ : f = e  ⊢ (X f * a).val ≤ (X f).val
  exacts [by grind [Act.val_mul], le_rfl]

theorem O_row (h : Row K) : O (X * cut K R) ≤ O X + log 250000 := (O_cut_le h).2 ⟨le_add_of_nonneg_right (by positivity), fun e _ ↦ by
  --> ⊢ O (X * sg e (R e)) ≤ O X + log 250000
  simpa [sg_one] using O_sg (X := X) (b := 1) (e := e) (fun _ ↦ id) (by positivity) (by simpa using log_le_log (R e).val_pos (R e).3)⟩

/-- The gain from the row `R`, which is a homomorphism in `R`. -/
def κ (K : T n → Prop) (X R : Ten n) : Act := clip (exp (O (X * cut K R) - O X))

theorem κ_val (h : Row K) : (κ K X R).val = exp (O (X * cut K R) - O X) :=
  clip_val' (by simp [O_le_mul]) (by grw [O_row h]; /-> ⊢ rexp (O X + log 250000 - O X) ≤ 250000 -/ simp [exp_log])
theorem κ_one (h : Row K) : κ K X 1 = 1 := by ext; /-> ⊢ (κ K X 1).val = Act.val 1 -/ simp [κ_val h, cut_one]
theorem κ_mul (h : Row K) (R R') : κ K X (R * R') = κ K X R * κ K X R' := by
  have (e) (a b : Act) : O (X * sg e (a * b)) = max (O (X * sg e a)) (O (X * sg e b)) := by
    refine le_antisymm ?_ (max_le (by rw [sg_mul, ← mul_assoc]; apply O_le_mul) (by rw [mul_comm a, sg_mul, ← mul_assoc]; /-> ⊢ O (X * sg e b) ≤ O (X * sg e b * sg e a) -/ apply O_le_mul))
    --> ⊢ O (X * sg e (a * b)) ≤ max (O (X * sg e a)) (O (X * sg e b))
    obtain d | d : a * b = a ∨ a * b = b := by simp [Act.ext_iff, le_total]
    all_goals simp [d]
  ext
  --> ⊢ (κ K X (R * R')).val = (κ K X R * κ K X R').val
  simp only [Act.val_mul, κ_val h, ← exp_monotone.map_max, max_sub_sub_right]
  --> ⊢ rexp (O (X * cut K (R * R')) - O X) = rexp (max (O (X * cut K R)) (O (X * cut K R')) - O X)
  congr 2
  --> ⊢ O (X * cut K (R * R')) = max (O (X * cut K R)) (O (X * cut K R'))
  refine eq_of_forall_ge_iff fun x ↦ ?_
  --> x : ℝ  ⊢ O (X * cut K (R * R')) ≤ x ↔ max (O (X * cut K R)) (O (X * cut K R')) ≤ x
  simp only [max_le_iff, O_cut_le h, Pi.mul_apply, this]
  --> ⊢ (O X ≤ x ∧ ∀ (e : T n), K e → O (X * sg e (R e)) ≤ x ∧ O (X * sg e (R' e)) ≤ x) ↔ (O X ≤ x ∧ ∀ (e : T n), K e → O (X * sg e (R e)) ≤ x) ∧ O X ≤ x ∧ ∀ (e : T n), K e → O (X * sg e (R' e)) ≤ x
  grind

def Supp (K : T n → Prop) (μ : Law (Ten n)) : Prop := μ.map (cut K) = μ

theorem Supp.V {μ : Law (Ten n)} (h : Supp K μ) : Supp K (V μ) := (V_map cut_one cut_mul (by cont)).trans (congrArg _ h)

theorem Supp.int {μ : Law (Ten n)} (h : Supp K μ) {f : Ten n → ℝ} (hf : BM f := by cont) : ∫ R ~ μ, f R = ∫ R ~ μ, f (cut K R) := by
  rw [← int_map (u := cut K), show _ = μ from h]

/-- A random graph. -/
@[ext] structure Pr (n : ℕ) where
  law : Law (Ten n)
  prob : IsProb law

attribute [instance] Pr.prob

instance : TopologicalSpace (Pr n) := .induced Pr.law inferInstance
instance : MeasurableSpace (Pr n) := borel _
@[fun_prop] theorem Pr.continuous_law : Continuous (Pr.law (n := n)) := continuous_induced_dom
instance : Cpt (Pr n) :=
  have e : Pr n ≃ₜ ProbabilityMeasure (Ten n) := ⟨⟨fun Φ ↦ ⟨Φ.law, Φ.prob⟩, fun μ ↦ ⟨μ.toFiniteMeasure, μ.2⟩, fun _ ↦ rfl, fun _ ↦ rfl⟩,
    continuous_induced_rng.2 Pr.continuous_law, continuous_induced_rng.2 ProbabilityMeasure.toFiniteMeasure_continuous⟩
  have := e.symm.compactSpace
  have := e.isEmbedding.metrizableSpace
  { measurable_eq := rfl }

instance : CommMonoid (Pr n) where
  mul Φ Ψ := ⟨cmul Φ.law Ψ.law, inferInstance⟩
  one := ⟨pt 1, inferInstance⟩
  mul_assoc _ _ _ := Pr.ext (cmul_assoc ..)
  one_mul _ := Pr.ext (one_cmul _)
  mul_one _ := Pr.ext (cmul_one _)
  mul_comm _ _ := Pr.ext (cmul_comm ..)

instance : ContinuousMul (Pr n) := ⟨continuous_induced_rng.2 (continuous_cmul Pr.continuous_law.fst' Pr.continuous_law.snd')⟩

@[ipush] theorem Pr.law_mul (Γ Δ : Pr n) : (Γ * Δ).law = cmul Γ.law Δ.law := rfl
@[ipush] theorem Pr.law_one : (1 : Pr n).law = pt 1 := rfl

def sgs (e : T n) (Φ : Survey) : Pr n := ⟨Φ.law.map (sg e), isProb_map⟩
@[ipush] theorem law_sgs (Φ : Survey) : (sgs e Φ).law = Φ.law.map (sg e) := rfl
@[fun_prop] theorem continuous_sgs : Continuous (sgs e) := continuous_induced_rng.2 (by cont : Continuous fun Φ : Survey ↦ Φ.law.map (sg e))

structure Chr {N : Type} [CommMonoid N] [MeasurableSpace N] (χ : N → ℝ) : Prop where
  one : χ 1 = 1
  mul : ∀ a b, χ (a * b) = χ a * χ b
  bm : BM χ

def lo (x : ℝ) (X : Ten n) : ℝ := if O X < x then 1 else 0

theorem lo_row (h : Row K) (x X) : ∃ χ, Chr χ ∧ ∀ μ, Supp K μ → ∫ R ~ μ, lo x (X * R) = lo x X * ∫ R ~ μ, χ R := by
  by_cases c : O X < x
  --> c : O X < x
  · refine ⟨fun R ↦ if (κ K X R).val < exp (x - O X) then 1 else 0, ⟨by simp [κ_one h, c], fun _ _ ↦ ?_, by cont⟩, fun μ k ↦ ?_⟩
    --> ⊢ (if (κ K X (x✝¹ * x✝)).val < rexp (x - O X) then 1 else 0) = (if (κ K X x✝¹).val < rexp (x - O X) then 1 else 0) * if (κ K X x✝).val < rexp (x - O X) then 1 else 0
    · simp only [κ_mul h, Act.val_mul]; /-> ⊢ (if max (κ K X x✝¹).val (κ K X x✝).val < rexp (x - O X) then 1 else 0) = … -/ grind
    --> μ : Law (Ten n);  k : Supp K μ
    --> ⊢ ∫ R ~ μ, lo x (X * R) = lo x X * ∫ R ~ μ, (fun R => if (κ K X R).val < rexp (x - O X) then 1 else 0) R
    · rw [k.int]; /-> ⊢ ∫ R ~ μ, lo x (X * cut K R) = lo x X * ∫ R ~ μ, (fun R => if (κ K X R).val < rexp (x - O X) then 1 else 0) R -/ simp [lo, c, κ_val h]
  --> c : ¬O X < x
  exact ⟨1, ⟨rfl, by simp, .const 1⟩, by simp [lo, c, fun R ↦ mt (O_le_mul X R).trans_lt c]⟩

theorem lo_prod {Φ Ψ : Survey} (h : ∀ χ, Chr χ → ∫ a ~ Ψ.law, χ a ≤ ∫ a ~ Φ.law, χ a) (u : ι → T n) (x) :
    ∫ R ~ (∏ i, sgs (u i) Ψ).law, lo x R ≤ ∫ R ~ (∏ i, sgs (u i) Φ).law, lo x R := by
  suffices ∀ Γ : Pr n, ∫ R ~ (Γ * ∏ i, sgs (u i) Ψ).law, lo x R ≤ ∫ R ~ (Γ * ∏ i, sgs (u i) Φ).law, lo x R by simpa using this 1
  induction (univ : Finset ι) using Finset.cons_induction with
  --> ⊢ ∀ (Γ : Pr n), ∫ R ~ (Γ * ∏ i ∈ ∅, sgs (u i) Ψ).law, lo x R ≤ ∫ R ~ (Γ * ∏ i ∈ ∅, sgs (u i) Φ).law, lo x R
  | empty => simp
  | cons i s _ ih =>
    --> i : ι;  s : Finset ι;  h✝ : i ∉ s
    --> ih : ∀ (Γ : Pr n), ∫ R ~ (Γ * ∏ i ∈ s, sgs (u i) Ψ).law, lo x R ≤ ∫ R ~ (Γ * ∏ i ∈ s, sgs (u i) Φ).law, lo x R
    --> ⊢ ∀ (Γ : Pr n), ∫ R ~ (Γ * ∏ i ∈ cons i s h✝, sgs (u i) Ψ).law, lo x R ≤ ∫ R ~ (Γ * ∏ i ∈ cons i s h✝, sgs (u i) Φ).law, lo x R
    intro Γ
    --> Γ : Pr n
    simp only [prod_cons, ← mul_assoc]
    --> ⊢ ∫ R ~ (Γ * sgs (u i) Ψ * ∏ i ∈ s, sgs (u i) Ψ).law, lo x R ≤ ∫ R ~ (Γ * sgs (u i) Φ * ∏ i ∈ s, sgs (u i) Φ).law, lo x R
    grw [ih, mul_right_comm, mul_right_comm Γ (sgs _ _)]
    --> ⊢ ∫ R ~ ((Γ * ∏ i ∈ s, sgs (u i) Φ) * sgs (u i) Ψ).law, lo x R ≤ ∫ R ~ ((Γ * ∏ i ∈ s, sgs (u i) Φ) * sgs (u i) Φ).law, lo x R
    generalize Γ * _ = Δ
    --> Δ : Pr n  ⊢ ∫ R ~ (Δ * sgs (u i) Ψ).law, lo x R ≤ ∫ R ~ (Δ * sgs (u i) Φ).law, lo x R
    isimp [Pr.law_mul, int_cmul]
    --> ⊢ ∫ x_1 ~ Δ.law, ∫ y ~ (sgs (u i) Ψ).law, lo x (x_1 * y) ≤ ∫ x_1 ~ Δ.law, ∫ y ~ (sgs (u i) Φ).law, lo x (x_1 * y)
    imono X
    --> X : Ten n  ⊢ ∫ y ~ (sgs (u i) Ψ).law, lo x (X * y) ≤ ∫ y ~ (sgs (u i) Φ).law, lo x (X * y)
    obtain ⟨χ, ⟨a, b, c⟩, d⟩ := lo_row (K := (· = u i)) (by simp +contextual [Row, Ok]) x X
    --> χ : Ten n → ℝ
    --> d : ∀ (μ : Law (Ten n)), Supp (fun x => x = u i) μ → ∫ R ~ μ, lo x (X * R) = lo x X * ∫ R ~ μ, χ R
    --> a : χ 1 = 1;  b : ∀ (a b : Ten n), χ (a * b) = χ a * χ b;  c : BM χ
    have s Φ : Supp (· = u i) (sgs (u i) Φ).law := law_ext fun f hf ↦ by ipush [cut_sg (K := (· = u i)) rfl]
    rw [d _ (s _), d _ (s _)]
    --> ⊢ lo x X * ∫ R ~ (sgs (u i) Ψ).law, χ R ≤ lo x X * ∫ R ~ (sgs (u i) Φ).law, χ R
    ipush
    --> ⊢ lo x X * ∫ y ~ Ψ.law, χ (sg (u i) y) ≤ lo x X * ∫ y ~ Φ.law, χ (sg (u i) y)
    grw [h (fun a ↦ χ (sg (u i) a)) ⟨by rwa [sg_one], by simp [sg_mul, b], by cont⟩]

theorem int_O_le {Γ Δ : Pr n} (h : ∀ x, ∫ R ~ Δ.law, lo x R ≤ ∫ R ~ Γ.law, lo x R) : ∫ R ~ Γ.law, O R ≤ ∫ R ~ Δ.law, O R := by
  have (Γ : Pr n) : ENNReal.ofReal (∫ R ~ Γ.law, O R) = ∫⁻ x in .Ioi 0, .ofReal (∫ R ~ Γ.law, 1 - lo x R) := by
    rw [ofReal_integral_eq_lintegral_ofReal (by cont) (.of_forall O_nonneg), lintegral_eq_lintegral_meas_le _ (.of_forall O_nonneg) (by cont)]
    --> ⊢ ∫⁻ (t : ℝ) in Set.Ioi 0, ↑Γ.law {a | t ≤ O a} = …
    congr with x
    --> x : ℝ  ⊢ ↑Γ.law {a | x ≤ O a} = ENNReal.ofReal (∫ R ~ Γ.law, 1 - lo x R)
    rw [← ofReal_measureReal, ← integral_indicator_one (by cont)]
    --> ⊢ ENNReal.ofReal (∫ x_1 ~ Γ.law, {a | x ≤ O a}.indicator 1 x_1) = ENNReal.ofReal (∫ R ~ Γ.law, 1 - lo x R)
    congr with R
    --> R : Ten n  ⊢ {a | x ≤ O a}.indicator 1 R = 1 - lo x R
    simp [Set.indicator, lo]; /-> ⊢ (if x ≤ O R then 1 else 0) = 1 - if O R < x then 1 else 0 -/ grind
  rw [← ENNReal.ofReal_le_ofReal_iff (by cont), this, this]
  --> ⊢ ∫⁻ (x : ℝ) in Set.Ioi 0, ENNReal.ofReal (∫ R ~ Γ.law, 1 - lo x R) ≤ ∫⁻ (x : ℝ) in Set.Ioi 0, ENNReal.ofReal (∫ R ~ Δ.law, 1 - lo x R)
  isplit
  --> ⊢ ∫⁻ (x : ℝ) in Set.Ioi 0, ENNReal.ofReal (1 - ∫ x_1 ~ Γ.law, lo x x_1) ≤ ∫⁻ (x : ℝ) in Set.Ioi 0, ENNReal.ofReal (1 - ∫ x_1 ~ Δ.law, lo x x_1)
  grw [h]

end AP.Lx
end
end

section -- L.Real
/-! The real model is a product of independent edges. -/

open MeasureTheory ProbabilityTheory Finset Real

noncomputable section

namespace AP.Lx

abbrev Tr (n : ℕ) := Fin n × Fin n × Fin n

variable {n : ℕ} {ι : Type} {y : ℝ}

def emb (t : Tr n) : T n := (some t.1, some t.2.1, t.2.2)

@[simp] theorem emb_inj {s t : Tr n} : emb s = emb t ↔ s = t := by simp [emb, Prod.ext_iff]

theorem le_O' (X : Ten n) (I : Finset ι) (f : ι → Tr n)
    (h : ∀ i ∈ I, ∀ j ∈ I, (f i).1 = (f j).1 ∨ (f i).2.1 = (f j).2.1 ∨ (f i).2.2 = (f j).2.2 → i = j) :
    ∑ i ∈ I, log (X (emb (f i))).val ≤ O X := by
  grw [← le_O X (I.image fun i ↦ emb (f i)), sum_image fun i a j b e ↦ h i a j b (by simp_all)]
  --> ⊢ ∀ e ∈ image (fun i => emb (f i)) I, ∀ f_1 ∈ image (fun i => emb (f i)) I, e ≠ f_1 → Ok e f_1
  simp only [forall_mem_image]
  --> ⊢ ∀ ⦃x : ι⦄, x ∈ I → ∀ ⦃x_1 : ι⦄, x_1 ∈ I → emb (f x) ≠ emb (f x_1) → Ok (emb (f x)) (emb (f x_1))
  grind [Ok, emb]

def act (n : ℕ) (y : ℝ) (u : ℝ) : Act := clip (exp (y * (20 - n ^ 2 * u)))

theorem log_clip (h : y ≤ 12.4) : log (clip (exp y)).val = max 0 y := by
  rw [clip_val, ← exp_zero, ← exp_monotone.map_max, log_exp]
  --> ⊢ rexp y ≤ 250000
  refine le_of_pow_le_pow_left₀ (n := 5) (by simp) (by simp) (le_trans (b := exp 1 ^ 62) ?_ (by grw [exp_one_lt_d9]; /-> ⊢ 2.7182818286 ^ 62 ≤ 250000 ^ 5 -/ norm_num))
  --> ⊢ rexp y ^ 5 ≤ rexp 1 ^ 62
  rw [← exp_nat_mul, ← exp_nat_mul, exp_le_exp]
  --> ⊢ ↑5 * y ≤ ↑62 * 1
  linear_combination 5 * h

theorem O_real (h0 : 0 < y) (h1 : y ≤ 0.62) (U : Problem.Draws n) : O (∏ t, sg (emb t) (act n y (U t))) = y * (20 * n - Problem.least U) := by
  set X := ∏ t, sg (emb t) (act n y (U t))
  --> ⊢ O X = y * (20 * ↑n - Problem.least U)
  have a t : log (X (emb t)).val = y * (20 - min ((n : ℝ) ^ 2 * U t) 20) := by
    have : (0 : ℝ) ≤ n ^ 2 * U t := by cont
    simp [X, sg, act]
    --> ⊢ log (clip (rexp (y * (20 - ↑n ^ 2 * ↑(U t))))).val = y * (20 - min (↑n ^ 2 * ↑(U t)) 20)
    rw [log_clip (by nlinarith), ← max_sub_sub_left, mul_max_of_nonneg _ _ h0.le, max_comm]
    --> ⊢ max (y * (20 - ↑n ^ 2 * ↑(U t))) 0 = max (y * (20 - ↑n ^ 2 * ↑(U t))) (y * (20 - 20))
    simp
  have b (p q : Equiv.Perm (Fin n)) : ∑ i, log (X (emb (i, p i, q i))).val = y * (20 * n - ∑ i, min ((n : ℝ) ^ 2 * U (i, p i, q i)) 20) := by
    simp [a, ← mul_sum, mul_comm (20 : ℝ)]
  apply le_antisymm
  --> ⊢ O X ≤ y * (20 * ↑n - Problem.least U)
  · obtain ⟨s, h, e⟩ := exists_O X
    --> s : Finset (T n);  h : ∀ e ∈ s, ∀ f ∈ s, e ≠ f → Ok e f;  e : O X = ∑ e ∈ s, log (X e).val
    let I := {t // emb t ∈ s}
    have c (i j : I) (k : i.1.1 = j.1.1 ∨ i.1.2.1 = j.1.2.1 ∨ i.1.2.2 = j.1.2.2) : i = j := by
      have := h _ i.2 _ j.2
      --> this : emb ↑i ≠ emb ↑j → Ok (emb ↑i) (emb ↑j)
      ext1; /-> ⊢ ↑i = ↑j -/ grind [Ok, emb]
    obtain ⟨p, hp⟩ := Equiv.Perm.exists_extending_pair (α := I) (·.1.1) (·.1.2.1) (fun i j _ ↦ c i j (by tauto)) fun i j _ ↦ c i j (by tauto)
    --> p : Equiv.Perm (Fin n);  hp : ∀ (a : I), p (↑a).1 = (↑a).2.1
    obtain ⟨q, hq⟩ := Equiv.Perm.exists_extending_pair (α := I) (·.1.1) (·.1.2.2) (fun i j _ ↦ c i j (by tauto)) fun i j _ ↦ c i j (by tauto)
    --> q : Equiv.Perm (Fin n);  hq : ∀ (a : I), q (↑a).1 = (↑a).2.2
    grw [Problem.least, Finite.ciInf_le _ p, Finite.ciInf_le _ q, ← b, e,
      ← sum_image (f := fun e ↦ log (X e).val) (g := fun i ↦ emb (i, p i, q i)) (by simp [Set.InjOn]), ← sum_filter_ne_zero]
    --> ⊢ ∑ x ∈ s with log (X x).val ≠ 0, log (X x).val ≤ ∑ x ∈ image (fun i => emb (i, p i, q i)) univ, log (X x).val
    refine sum_le_sum_of_subset_of_nonneg (fun e he ↦ ?_) fun _ _ _ ↦ log_act _
    --> e : T n;  he : e ∈ {x ∈ s | log (X x).val ≠ 0}  ⊢ e ∈ image (fun i => emb (i, p i, q i)) univ
    rw [mem_filter] at he
    --> he : e ∈ s ∧ log (X e).val ≠ 0
    obtain ⟨t, rfl⟩ : ∃ t, e = emb t := by
      by_contra! k
      --> k : ∀ (t : Tr n), e ≠ emb t  ⊢ False
      simp [X, sg, k] at he
    --> ⊢ emb t ∈ image (fun i => emb (i, p i, q i)) univ
    exact mem_image.2 ⟨t.1, mem_univ _, by simp [hp ⟨t, he.1⟩, hq ⟨t, he.1⟩]⟩
  --> ⊢ y * (20 * ↑n - Problem.least U) ≤ O X
  rw [← le_div_iff₀' h0, sub_le_comm]
  --> ⊢ 20 * ↑n - O X / y ≤ Problem.least U
  refine le_ciInf fun p ↦ le_ciInf fun q ↦ ?_
  --> p q : Equiv.Perm (Fin n)  ⊢ 20 * ↑n - O X / y ≤ ∑ i, min (↑n ^ 2 * ↑(U (i, p i, q i))) 20
  rw [sub_le_comm, le_div_iff₀' h0, ← b]
  --> ⊢ ∑ i, log (X (emb (i, p i, q i))).val ≤ O X
  exact le_O' _ _ _ (by simp)

def iid (n : ℕ) (Φ : Survey) : Pr n := ∏ t, sgs (emb t) Φ

def entry (n : ℕ) (y : ℝ) : Survey := ⟨unif.map fun u ↦ act n y u, isProb_map⟩

theorem int_real (h0 : 0 < y) (h1 : y ≤ 0.62) : ∫ X ~ (iid n (entry n y)).law, O X = y * (20 * n - Problem.meanLeast n) := by
  have a (s : Finset (Tr n)) : (∏ t ∈ s, sgs (emb t) (entry n y)).law =
      volume.map (∏ t ∈ s, fun U : Problem.Draws n ↦ sg (emb t) (act n y (U t))) := by
    induction s using Finset.cons_induction with
    --> ⊢ ↑(∏ t ∈ ∅, sgs (emb t) (entry n y)).law = Measure.map (∏ t ∈ ∅, fun U => sg (emb t) (act n y ↑(U t))) ℙ
    | empty => simp [Pi.one_def]; /-> ⊢ ↑(Pr.law 1) = Measure.dirac fun x => 1 -/ rfl
    | cons t s h ih =>
      --> t : Tr n;  h : t ∉ s
      --> ih : ↑(∏ t ∈ s, sgs (emb t) (entry n y)).law = Measure.map (∏ t ∈ s, fun U => sg (emb t) (act n y ↑(U t))) ℙ
      --> ⊢ ↑(∏ t ∈ cons t s h, sgs (emb t) (entry n y)).law = Measure.map (∏ t ∈ cons t s h, …) ℙ
      have m t : Measurable fun u : unitInterval ↦ sg (emb t : T n) (act n y u) := by cont
      have m' t := (m t).comp (measurable_pi_apply (X := fun _ ↦ unitInterval) t)
      --> m' : ∀ (t : Tr n), Measurable ((fun u => sg (emb t) (act n y ↑u)) ∘ fun f => f t)
      have := (iIndepFun_pi (μ := fun _ ↦ volume) fun t ↦ (m t).aemeasurable).indepFun_finsetProd_of_notMem m' h
      --> this : (∏ j ∈ s, fun ω => sg (emb j) (act n y ↑(ω j))) ⟂ᵢ[Measure.pi fun x => ℙ] fun ω => sg (emb t) (act n y ↑(ω t))
      rw [prod_cons, prod_cons]
      --> ⊢ ↑(sgs (emb t) (entry n y) * ∏ x ∈ s, sgs (emb x) (entry n y)).law = Measure.map ((fun U => sg (emb t) (act n y ↑(U t))) * ∏ x ∈ s, fun U => sg (emb x) (act n y ↑(U x))) ℙ
      refine Eq.trans ?_ (this.symm.map_mul_eq_map_mconv_map (m' t) (by rw [prod_fn]; cont)).symm
      --> ⊢ … = Measure.map ((fun u => sg (emb t) (act n y ↑u)) ∘ fun f => f t) (Measure.pi fun x => ℙ) ∗ₘ Measure.map (∏ j ∈ s, fun ω => sg (emb j) (act n y ↑(ω j))) (Measure.pi fun x => ℙ)
      refine congrArg₂ Measure.mconv (Eq.trans ?_ (Measure.map_map (m t) (measurable_pi_apply t))) ih
      --> ⊢ ↑(sgs (emb t) (entry n y)).law = Measure.map (fun u => sg (emb t) (act n y ↑u)) (Measure.map (fun f => f t) (Measure.pi fun x => ℙ))
      rw [(measurePreserving_eval _ t).map_eq]
      --> ⊢ ↑(sgs (emb t) (entry n y)).law = Measure.map (fun u => sg (emb t) (act n y ↑u)) ℙ
      exact Measure.map_map (by cont) (by cont)
  have b : Continuous fun U : Problem.Draws n ↦ O (∏ t, sg (emb t) (act n y (U t))) := by cont
  have : Cpt (Problem.Draws n) := {}
  have : Continuous (Problem.least (n := n)) := by simpa [O_real h0 h1, h0.ne'] using (continuous_const (y := (20 * n : ℝ))).fun_sub (b.div_const y)
  rw [iid, a, prod_fn, integral_map (by cont) (by cont)]
  --> ⊢ ∫ (x : Problem.Draws n), O (∏ c, sg (emb c) (act n y ↑(x c))) = y * (20 * ↑n - Problem.meanLeast n)
  isplit [O_real h0 h1]
  --> ⊢ y * ((20 * ∫ (x : Problem.Draws n), ↑n) - ∫ (x : Problem.Draws n), Problem.least x) = y * (20 * ↑n - Problem.meanLeast n)
  simp [Problem.meanLeast]

theorem Chr.cases {χ : Act → ℝ} (h : Chr χ) (a) : χ a = 0 ∨ χ a = 1 := by
  have := h.mul a a
  --> this : χ (a * a) = χ a * χ a
  rw [show a * a = a from Act.ext (max_self _)] at this
  --> this : χ a = χ a * χ a
  grind

theorem int_entry (h0 : 0 < y) (hn : 5 ≤ n) {χ : Act → ℝ} (h : Chr χ) :
    ∫ a ~ (entry n y).law, χ a = ((∫ a ~ acts y, χ a) - 20) / n ^ 2 + 1 := by
  have := h.bm
  --> this : BM χ
  let f w := χ (clip (exp (y * w)))
  have hf : BM f := by cont
  have i a b : IntervalIntegrable f volume a b := ⟨hf.integrable', hf.integrable'⟩
  have n5 : (5 : ℝ) ≤ n := mod_cast hn
  have e : ∫ w in 20 - n ^ 2..0, f w = ∫ w : ℝ in 20 - n ^ 2..0, 1 := intervalIntegral.integral_congr fun w hw ↦ by
    --> w : ℝ;  hw : w ∈ Set.uIcc (20 - ↑n ^ 2) 0  ⊢ f w = 1
    rw [Set.uIcc_of_le (by nlinarith)] at hw
    --> hw : w ∈ Set.Icc (20 - ↑n ^ 2) 0
    exact (congrArg χ (Act.ext (by simp [clip, mul_nonpos_of_nonneg_of_nonpos h0.le hw.2]))).trans h.one
  ipush [entry, int_acts, act]
  --> ⊢ ∫ y_1 ~ unif, χ (clip (rexp (y * (20 - ↑n ^ 2 * ↑y_1)))) = ((∫ (w : ℝ) in 0..20, χ (clip (rexp (y * w)))) - 20) / ↑n ^ 2 + 1
  rw [int_unif fun u ↦ f (20 - n ^ 2 * u), intervalIntegral.integral_comp_sub_mul _ (by positivity),
    ← intervalIntegral.integral_add_adjacent_intervals (i _ 0) (i ..), mul_one, e]
  --> ⊢ (↑n ^ 2)⁻¹ • ((∫ (w : ℝ) in 20 - ↑n ^ 2..0, 1) + ∫ (x : ℝ) in 0..20 - ↑n ^ 2 * 0, f x) = …
  simp [f]
  --> ⊢ (↑n ^ 2)⁻¹ * (↑n ^ 2 - 20 + ∫ (w : ℝ) in 0..20, χ (clip (rexp (y * w)))) = …
  field

def pois (n : ℕ) (ω : Law Act) : Law (Ten n) := ∑ t, ω.map (sg (emb t))

theorem V_pois (ω : Law Act) : V (pois n ω) = (iid n ⟨V ω, inferInstance⟩).law := by
  unfold pois iid
  --> ⊢ V (∑ t, FiniteMeasure.map ω (sg (emb t))) = (∏ t, sgs (emb t) { law := V ω, prob := ⋯ }).law
  induction (univ : Finset (Tr n)) using Finset.cons_induction with
  --> ⊢ V (∑ t ∈ ∅, FiniteMeasure.map ω (sg (emb t))) = (∏ t ∈ ∅, sgs (emb t) { law := V ω, prob := ⋯ }).law
  | empty => exact V_zero
  --> t : Tr n;  s : Finset (Tr n);  h : t ∉ s
  --> ih : V (∑ t ∈ s, FiniteMeasure.map ω (sg (emb t))) = (∏ t ∈ s, sgs (emb t) { law := V ω, prob := ⋯ }).law
  --> ⊢ V (∑ t ∈ cons t s h, FiniteMeasure.map ω (sg (emb t))) = (∏ t ∈ cons t s h, …).law
  | cons t s h ih => rw [sum_cons, prod_cons, V_add, ih, ← V_map sg_one sg_mul]; /-> ⊢ cmul (FiniteMeasure.map (V ω) (sg (emb t))) (∏ t ∈ s, …).law = (sgs (emb t) { law := V ω, prob := ⋯ } * ∏ x ∈ s, sgs (emb x) { law := V ω, prob := ⋯ }).law -/ rfl

end AP.Lx
end
end

section -- A.Rates
/-! A2: the exponential rate of the count. -/

open Finset Filter Topology Real AP.Ax
open scoped Nat

noncomputable section

namespace AP.A2x

variable {M : ℕ} {A C X : Type} [Fintype C] [Fintype X] [DecidableEq X] [DecidableEq C] {s : Scheme M C X}

theorem hasSum_fin {F : C × A → ℝ} {a : C → ℝ} (h : ∀ c, HasSum (fun D ↦ F (c, D)) (a c)) : HasSum F (∑ c, a c) := by
  refine (hasSum_sum (f := fun c z ↦ if z.1 = c then F z else 0) fun c _ ↦ ?_).congr_fun (by simp)
  --> c : C;  x✝ : c ∈ univ  ⊢ HasSum (fun z => if z.1 = c then F z else 0) (a c)
  refine ((Prod.mk_right_injective c).hasSum_iff (by simp +contextual [eq_comm])).1 ((h c).congr_fun (by simp))

theorem log_map_prod {D : Multiset A} {g : A → ℝ} (h : (D.map g).prod ≠ 0) : log (D.map g).prod = (D.map fun a ↦ log (g a)).sum := by
  rw [log_multiset_prod fun x hx e ↦ h (Multiset.prod_eq_zero (e ▸ hx)), Multiset.map_map]; /-> ⊢ (Multiset.map ((fun x => log x) ∘ g) D).sum = (Multiset.map (fun a => log (g a)) D).sum -/ rfl

def st (s : Scheme M C X) (z : C × Multiset (In M X)) : ℝ := s.pc z.1 * (exp (-20) / mfac z.2 * s.σ z.1 z.2)

variable (hs : s.Valid)
include hs

theorem ref_nonneg (c D) : 0 ≤ s.ref c D := Multiset.prod_map_nonneg fun _ _ ↦
  mul_nonneg (mul_nonneg (mul_nonneg (by positivity) (hs.K_nonneg ..)) (hs.p_nonneg _)) (hs.p_nonneg _)

theorem σ_zero {c D} (h : s.ref c D = 0) : s.σ c D = 0 := by linarith [hs.σ_nonneg c D, hs.σ_le c D]

theorem hasSum_st {g : C × Multiset (In M X) → ℝ} (B : ℝ) (h : ∀ c D, s.σ c D * |g (c, D)| ≤ B * s.ref c D) :
    HasSum (fun z ↦ st s z * g z) (∑ c, s.pc c * PS fun D ↦ s.σ c D * g (c, D)) :=
  hasSum_fin fun c ↦ ((hasSum_PS (s.μ c) B fun D ↦ by rw [abs_mul, abs_of_nonneg (hs.σ_nonneg ..)]; exact h c D).mul_left _).congr_fun
    (by simp [st, mul_assoc])

theorem count_links (c D y x) :
    (links s (c, D)).count (y, x) = if c = s.cls x then if s.f c (D.erase y) = x then D.count y else 0 else 0 := by
  have := hs.cls_f c (D.erase y)
  --> this : s.cls (s.f c (D.erase y)) = c
  by_cases e : s.f c (D.erase y) = x
  --> e : s.f c (D.erase y) = x
  · subst e
    --> ⊢ Multiset.count (y, s.f c (D.erase y)) (links s (c, D)) = if c = s.cls (s.f c (D.erase y)) then if s.f c (D.erase y) = s.f c (D.erase y) then Multiset.count y D else 0 else 0
    simpa [this, links] using Multiset.count_map_eq_count' (fun y ↦ (y, s.f c (D.erase y))) D (fun _ _ h ↦ congr($(h).1)) y
  --> e : ¬s.f c (D.erase y) = x
  · simp only [e, if_false, ite_self, links, Multiset.count_eq_zero, Multiset.mem_map]
    --> ⊢ ¬∃ a ∈ D, (a, s.f c (D.erase a)) = (y, x)
    grind

theorem hasSum_q (y x) : HasSum (fun z ↦ st s z * (links s z).count (y, x)) (s.q y x) := by
  refine (Function.Injective.hasSum_iff (g := fun D ↦ (s.cls x, y ::ₘ D)) (by simp [Function.Injective]) fun ⟨c, D⟩ h ↦ ?_).1 ?_
  --> x✝ : C × Multiset (In M X);  c : C;  D : Multiset (In M X)
  --> h : (c, D) ∉ Set.range fun D => (s.cls x, y ::ₘ D)
  --> ⊢ st s (c, D) * ↑(Multiset.count (y, x) (links s (c, D))) = 0
  · by_cases a : c = s.cls x
    --> a : c = s.cls x
    · simp [count_links hs, show y ∉ D from fun b ↦ h ⟨D.erase y, by simp [a, b]⟩]
    --> a : ¬c = s.cls x
    · simp [count_links hs, a]
  --> ⊢ HasSum ((fun z => st s z * ↑(Multiset.count (y, x) (links s z))) ∘ fun D => (s.cls x, y ::ₘ D)) (s.q y x)
  refine ((hasSum_PS (s.μ (s.cls x)) (250000 * s.μ (s.cls x) y) fun D ↦ ?_).mul_left _).congr_fun fun D ↦ ?_
  --> D : Multiset (In M X)
  --> ⊢ |if s.f (s.cls x) D = x then s.σ (s.cls x) (y ::ₘ D) else 0| ≤ 250000 * s.μ (s.cls x) y * (Multiset.map (s.μ (s.cls x)) D).prod
  · refine le_trans ?_ ((hs.σ_le (s.cls x) (y ::ₘ D)).trans (by simp [Scheme.ref, mul_assoc]))
    --> ⊢ |if s.f (s.cls x) D = x then s.σ (s.cls x) (y ::ₘ D) else 0| ≤ s.σ (s.cls x) (y ::ₘ D)
    split_ifs <;> simp [abs_of_nonneg, hs.σ_nonneg]
  --> D : Multiset (In M X)
  --> ⊢ … D = s.pc (s.cls x) * (rexp (-20) / mfac D * if s.f (s.cls x) D = x then s.σ (s.cls x) (y ::ₘ D) else 0)
  · simp [count_links hs, st, mfac_cons]
    --> ⊢ (if s.f (s.cls x) D = x then s.pc (s.cls x) * (rexp (-20) / ((↑(Multiset.count y D) + 1) * mfac D) * s.σ (s.cls x) (y ::ₘ D)) * (↑(Multiset.count y D) + 1) else 0) = if s.f (s.cls x) D = x then s.pc (s.cls x) * (rexp (-20) / mfac D * s.σ (s.cls x) (y ::ₘ D)) else 0
    field_simp

theorem exists_stars : ∃ k : ℕ → Multiset (C × Multiset (In M X)), (∀ n, (k n).card = n) ∧
    (∀ n, ∀ z ∈ k n, s.pc z.1 ≠ 0 ∧ s.σ z.1 z.2 ≠ 0) ∧ Lim (fun n ↦ (k n).map Prod.fst) s.pc ∧
    Lim (fun n ↦ (k n).bind (links s)) (fun τ ↦ s.q τ.1 τ.2) ∧
    Rate (fun n ↦ log n ! - log (mfac (k n)) + ((k n).map fun z ↦ log (s.pc z.1) - log (mfac z.2)).sum)
      (20 - s.starKL - ∑ τ : Lk M X, s.q τ.1 τ.2 * log (s.μ (s.cls τ.2) τ.1)) := by
  have h0 z : 0 ≤ st s z := mul_nonneg (hs.pc_nonneg _) (mul_nonneg (div_pos (exp_pos _) (mfac_pos _)).le (hs.σ_nonneg ..))
  have h1 : HasSum (st s) 1 := by simpa [hs.σ_sum, hs.pc_sum] using hasSum_st hs (g := 1) 250000 (by simp [hs.σ_le])
  obtain ⟨k, B, l, b, c⟩ := exists_typical h0 h1
  --> k : ℕ → Multiset (C × Multiset (In M X));  B : ℝ;  l : Lim k (st s)
  --> b : ∀ (n : ℕ) (a : C × Multiset (In M X)), ↑(Multiset.count a (k n)) ≤ B * st s a * ↑n
  --> c : ∀ (n : ℕ), (k n).card = n
  have p n : ∀ z ∈ k n, s.pc z.1 ≠ 0 ∧ s.σ z.1 z.2 ≠ 0 := fun z hz ↦ by constructor <;> intro e <;> simpa [st, e, hz] using b n z
  have q : Lim (fun n ↦ (k n).bind (links s)) (fun τ ↦ s.q τ.1 τ.2) := fun τ ↦ by
    --> τ : Lk M X
    --> ⊢ Rate (fun n => ↑(Multiset.count τ ((fun n => (k n).bind (links s)) n))) ((fun τ => s.q τ.1 τ.2) τ)
    simpa [Multiset.count_bind] using l.hasSum b (hasSum_q hs τ.1 τ.2)
  refine ⟨k, c, p, fun a ↦ ?_, q, ?_⟩
  --> a : C  ⊢ Rate (fun n => ↑(Multiset.count a ((fun n => Multiset.map Prod.fst (k n)) n))) (s.pc a)
  · refine (l.hasSum b (hasSum_st hs (g := fun z ↦ Multiset.count a {z.1}) 250000 fun c D ↦ ?_)).congr (fun n _ ↦ ?_) ?_
    --> c : C;  D : Multiset (In M X)  ⊢ s.σ c D * |↑(Multiset.count a {(c, D).1})| ≤ 250000 * s.ref c D
    · grw [← hs.σ_le]
      --> ⊢ s.σ c D * |↑(Multiset.count a {(c, D).1})| ≤ s.σ c D
      by_cases e : a = c <;> simp [e, hs.σ_nonneg]
    --> n : ℕ;  x✝ : n > 0  ⊢ (Multiset.map (fun a_1 => ↑(Multiset.count a {a_1.1})) (k n)).sum = …
    · simp only [← Multiset.bind_singleton (k n) Prod.fst, Multiset.count_bind]
      --> ⊢ … = ↑(Multiset.map (fun b => Multiset.count a {b.1}) (k n)).sum
      simp
    --> ⊢ (∑ c, s.pc c * PS fun D => s.σ c D * ↑(Multiset.count a {(c, D).1})) = s.pc a
    · rw [Fintype.sum_eq_single a fun _ h ↦ by simp [h.symm, PS]]
      --> ⊢ (s.pc a * PS fun D => s.σ a D * ↑(Multiset.count a {(a, D).1})) = s.pc a
      simp [hs.σ_sum]
  --> ⊢ Rate (fun n => log ↑n ! - log (mfac (k n)) + (Multiset.map (fun z => log (s.pc z.1) - log (mfac z.2)) (k n)).sum) (20 - s.starKL - ∑ τ, s.q τ.1 τ.2 * log (s.μ (s.cls τ.2) τ.1))
  obtain ⟨B, hB⟩ := (isCompact_Icc (a := 0) (b := 250000)).exists_bound_of_continuousOn continuous_mul_log.continuousOn
  --> b : ∀ (n : ℕ) (a : C × Multiset (In M X)), ↑(Multiset.count a (k n)) ≤ B✝ * st s a * ↑n
  --> hB : ∀ x ∈ Set.Icc 0 250000, ‖x * log x‖ ≤ B
  have r := l.hasSum b <| hasSum_st hs (g := fun z ↦ log (s.σ z.1 z.2 / s.ref z.1 z.2)) B fun c D ↦ by
    --> c : C;  D : Multiset (In M X)
    --> ⊢ s.σ c D * |log (s.σ (c, D).1 (c, D).2 / s.ref (c, D).1 (c, D).2)| ≤ B * s.ref c D
    obtain e | e := (ref_nonneg hs c D).eq_or_lt
    --> e : 0 = s.ref c D
    · simp [← e]
    --> e : 0 < s.ref c D
    have := hB _ ⟨div_nonneg (hs.σ_nonneg c D) e.le, (div_le_iff₀ e).2 (hs.σ_le c D)⟩
    --> this : ‖s.σ c D / s.ref c D * log (s.σ c D / s.ref c D)‖ ≤ B
    rwa [div_mul_eq_mul_div, norm_div, norm_mul, norm_of_nonneg e.le, norm_of_nonneg (hs.σ_nonneg ..), div_le_iff₀ e] at this
  --> r : Rate (fun n => (Multiset.map (fun a => log (s.σ a.1 a.2 / s.ref a.1 a.2)) (k n)).sum) (∑ c, s.pc c * PS fun D => s.σ c D * log (s.σ (c, D).1 (c, D).2 / s.ref (c, D).1 (c, D).2))
  refine ((((rate_id.fac.sub (l.multinomial b h0 h1)).add (rate_id.mul 20)).sub r).sub (q.sum fun τ ↦ log (s.μ (s.cls τ.2) τ.1))).congr
    (fun n _ ↦ ?_) (by simp [Scheme.starKL])
  --> n : ℕ;  x✝ : n > 0
  --> ⊢ log ↑n ! - ↑n * log ↑n - (log (mfac (k n)) - ↑(k n).card * log ↑n - (Multiset.map (fun a => log (st s a)) (k n)).sum) + ↑n * 20 - (Multiset.map (fun a => log (s.σ a.1 a.2 / s.ref a.1 a.2)) (k n)).sum - (Multiset.map (fun τ => log (s.μ (s.cls τ.2) τ.1)) ((k n).bind (links s))).sum = …
  have : ∀ z ∈ k n, log (s.pc z.1) - log (mfac z.2) = log (st s z) + 20 - log (s.σ z.1 z.2 / s.ref z.1 z.2) -
      (z.2.map fun y ↦ log (s.μ z.1 y)).sum := fun z hz ↦ by
    --> z : C × Multiset (In M X);  hz : z ∈ k n
    --> ⊢ log (s.pc z.1) - log (mfac z.2) = log (st s z) + 20 - log (s.σ z.1 z.2 / s.ref z.1 z.2) - (Multiset.map (fun y => log (s.μ z.1 y)) z.2).sum
    have e := mt (σ_zero hs) (p n z hz).2
    --> e : ¬s.ref z.1 z.2 = 0
    rw [log_div (p n z hz).2 e, ← log_map_prod e]
    --> ⊢ log (s.pc z.1) - log (mfac z.2) = log (st s z) + 20 - (log (s.σ z.1 z.2) - log (s.ref z.1 z.2)) - log (Multiset.map (s.μ z.1) z.2).prod
    simp [st, log_mul, log_div, p n z hz, (mfac_pos _).ne', Scheme.ref]
    --> ⊢ log (s.pc z.1) - log (mfac z.2) = log (s.pc z.1) + (-20 - log (mfac z.2) + log (s.σ z.1 z.2)) + 20 - (log (s.σ z.1 z.2) - …) - log (Multiset.map (s.μ z.1) z.2).prod
    ring
  rw [Multiset.map_congr rfl this]
  --> ⊢ … = log ↑n ! - log (mfac (k n)) + (Multiset.map (fun x => log (st s x) + 20 - log (s.σ x.1 x.2 / s.ref x.1 x.2) - (Multiset.map (fun y => log (s.μ x.1 y)) x.2).sum) (k n)).sum
  simp [c, Multiset.map_bind, links, hs.cls_f]
  --> ⊢ log ↑n ! - ↑n * log ↑n - (log (mfac (k n)) - ↑n * log ↑n - …) + ↑n * 20 - … - (Multiset.map (fun a => (Multiset.map (fun x => log (s.μ a.1 x)) a.2).sum) (k n)).sum = log ↑n ! - log (mfac (k n)) + ((Multiset.map (fun a => log (st s a)) (k n)).sum + ↑n * 20 - (Multiset.map (fun a => log (s.σ a.1 a.2 / s.ref a.1 a.2)) (k n)).sum - (Multiset.map (fun a => (Multiset.map (fun x => log (s.μ a.1 x)) a.2).sum) (k n)).sum)
  ring

theorem exists_edges {H : ℕ → Multiset (Lk M X)} (h : Lim H fun τ ↦ s.q τ.1 τ.2) :
    ∃ D : ℕ → Multiset (Lk M X × Bool), (∀ n t, (D n).map (ends t) = H n) ∧ Lim D fun e ↦ bif e.2 then s.q e.1.1 e.1.2 else 0 := by
  have (f : Lk M X → ℕ) : ∃ D : Multiset _, ∀ τ, D.count τ = f τ := ⟨_, (Finsupp.equivFunOnFinite.symm f).count_toMultiset⟩
  --> this : ∀ (f : Lk M X → ℕ), ∃ D, ∀ (τ : Lk M X), Multiset.count τ D = f τ
  choose N hN using fun n ↦ this fun τ ↦ min ((H n).count τ) (min ((H n).count (rot τ)) ((H n).count (rot.symm τ)))
  --> N : ℕ → Multiset (Lk M X)
  --> hN : ∀ (n : ℕ) (τ : Lk M X), Multiset.count τ (N n) = min (Multiset.count τ (H n)) (min (Multiset.count (rot τ) (H n)) (Multiset.count (rot.symm τ) (H n)))
  have a n : N n ≤ H n := Multiset.le_iff_count.2 (by simp [hN])
  have b n : (N n).map rot = N n := Multiset.ext' <| rot.surjective.forall.2 fun τ ↦ by
    --> n : ℕ;  τ : Lk M X
    --> ⊢ Multiset.count (rot τ) (Multiset.map (⇑rot) (N n)) = Multiset.count (rot τ) (N n)
    rw [Multiset.count_map_eq_count' _ _ rot.injective, hN, hN]
    --> ⊢ min (Multiset.count τ (H n)) (min (Multiset.count (rot τ) (H n)) (Multiset.count (rot.symm τ) (H n))) = min (Multiset.count (rot τ) (H n)) (min (Multiset.count (rot (rot τ)) (H n)) (Multiset.count (rot.symm (rot τ)) (H n)))
    simp [rot]; /-> ⊢ min (Multiset.count τ (H n)) (min (Multiset.count ((τ.1.1, τ.1.2.2, τ.2), τ.1.2.1) (H n)) (Multiset.count ((τ.1.1, τ.2, τ.1.2.1), τ.1.2.2) (H n))) = min (Multiset.count ((τ.1.1, τ.1.2.2, τ.2), τ.1.2.1) (H n)) (min (Multiset.count ((τ.1.1, τ.2, τ.1.2.1), τ.1.2.2) (H n)) (Multiset.count τ (H n))) -/ omega
  have c n : (N n).map rot.symm = N n := by simpa using congr($((b n).symm).map rot.symm)
  refine ⟨fun n ↦ (N n).map (·, true) + (H n - N n).map (·, false), fun n t ↦ by fin_cases t <;> simp [Function.comp_def, ends, a, b, c], fun ⟨τ, e⟩ ↦ ?_⟩
  --> x✝ : Lk M X × Bool;  τ : Lk M X;  e : Bool
  --> ⊢ Rate (fun n => ↑(Multiset.count (τ, e) ((fun n => Multiset.map (fun x => (x, true)) (N n) + Multiset.map (fun x => (x, false)) (H n - N n)) n))) ((fun e => bif e.2 then s.q e.1.1 e.1.2 else 0) (τ, e))
  have d : Rate (fun n ↦ (N n).count τ) (s.q τ.1 τ.2) := by
    push_cast [hN]
    --> ⊢ Rate (fun n => min (↑(Multiset.count τ (H n))) (min ↑(Multiset.count (rot τ) (H n)) ↑(Multiset.count (rot.symm τ) (H n)))) (s.q τ.1 τ.2)
    exact (h τ).min (.min ((h _).congr (fun _ _ ↦ rfl) (hs.q_rot ..).symm) ((h _).congr (fun _ _ ↦ rfl) (hs.q_rot ..)))
  have (e : Bool) D := Multiset.count_map_eq_count' _ D (Prod.mk_left_injective e) τ
  --> this : ∀ (e : Bool) (D : Multiset (Lk M X)), Multiset.count (τ, e) (Multiset.map (fun a => (a, e)) D) = Multiset.count τ D
  cases e
  --> ⊢ Rate (fun n => ↑(Multiset.count (τ, false) …)) (… (τ, false))
  · simpa [this, Multiset.le_iff_count.1 (a _)] using (h τ).sub d
  --> ⊢ Rate (fun n => ↑(Multiset.count (τ, true) …)) (… (τ, true))
  · simpa [this]

theorem rate_mass {k : ℕ → Multiset C} (h : Lim k s.pc) : Rate (fun n ↦ 20 / n ^ 2 * mass s.K fun _ ↦ k n) 20 := by
  have := tendsto_finsetSum univ fun c _ ↦ (h c |> Tendsto.mul) <| tendsto_finsetSum univ fun a _ ↦ tendsto_finsetSum univ fun b _ ↦
    (Tendsto.mul (h a) (h b)).mul_const (s.K a b c)
  --> this : Tendsto (fun b => ∑ c, (fun n => ↑(Multiset.count c (k n))) b / ↑b * ∑ c_1, ∑ c_2, (fun n => ↑(Multiset.count c_1 (k n))) b / ↑b * ((fun n => ↑(Multiset.count c_2 (k n))) b / ↑b) * s.K c_1 c_2 c) atTop (𝓝 (∑ c, s.pc c * ∑ c_1, ∑ c_2, s.pc c_1 * s.pc c_2 * s.K c_1 c_2 c))
  replace this := this.const_mul 20
  --> this : Tendsto (fun x => 20 * ∑ c, … x / ↑x * ∑ c_1, ∑ c_2, … x / ↑x * (… x / ↑x) * s.K c_1 c_2 c) atTop (𝓝 (20 * ∑ c, …))
  simp only [hs.K_sum, mul_one, hs.pc_sum] at this
  --> this : Tendsto (fun x => 20 * ∑ x_1, ↑(Multiset.count x_1 (k x)) / ↑x * ∑ x_2, ∑ x_3, ↑(Multiset.count x_2 (k x)) / ↑x * (↑(Multiset.count x_3 (k x)) / ↑x) * s.K x_2 x_3 x_1) atTop (𝓝 20)
  refine this.congr fun n ↦ ?_
  --> n : ℕ
  --> ⊢ 20 * ∑ x, ↑(Multiset.count x (k n)) / ↑n * ∑ x_1, ∑ x_2, ↑(Multiset.count x_1 (k n)) / ↑n * (↑(Multiset.count x_2 (k n)) / ↑n) * s.K x_1 x_2 x = … n / ↑n
  simp only [mass, (hasSum_count _ _).unique (hasSum_fintype _), mul_sum, sum_div]
  --> ⊢ ∑ x, ∑ x_1, ∑ i, 20 * (↑(Multiset.count x (k n)) / ↑n * (↑(Multiset.count x_1 (k n)) / ↑n * (↑(Multiset.count i (k n)) / ↑n) * s.K x_1 i x)) = ∑ x, ∑ x_1, ∑ i, 20 / ↑n ^ 2 * (↑(Multiset.count x (k n)) * (↑(Multiset.count x_1 (k n)) * (↑(Multiset.count i (k n)) * s.K x x_1 i))) / ↑n
  rw [← sum_comm_cycle]
  --> ⊢ ∑ x, ∑ y, ∑ z, 20 * (↑(Multiset.count z (k n)) / ↑n * (↑(Multiset.count x (k n)) / ↑n * (↑(Multiset.count y (k n)) / ↑n) * s.K x y z)) = …
  congr! 3
  --> x✝² : C;  a✝² : x✝² ∈ univ;  x✝¹ : C;  a✝¹ : x✝¹ ∈ univ;  x✝ : C;  a✝ : x✝ ∈ univ
  --> ⊢ 20 * (↑(Multiset.count x✝ (k n)) / ↑n * (↑(Multiset.count x✝² (k n)) / ↑n * (↑(Multiset.count x✝¹ (k n)) / ↑n) * s.K x✝² x✝¹ x✝)) = 20 / ↑n ^ 2 * (↑(Multiset.count x✝² (k n)) * (↑(Multiset.count x✝¹ (k n)) * (↑(Multiset.count x✝ (k n)) * s.K x✝² x✝¹ x✝))) / ↑n
  ring

theorem sum_rot (g : Lk M X → ℝ) (t) : ∑ τ : Lk M X, s.q τ.1 τ.2 * g (ends t (τ, true)) = ∑ τ : Lk M X, s.q τ.1 τ.2 * g τ := by
  fin_cases t
  --> ⊢ ∑ τ, s.q τ.1 τ.2 * g (ends ((fun i => i) ⟨0, ⋯⟩) (τ, true)) = ∑ τ, s.q τ.1 τ.2 * g τ
  exacts [Fintype.sum_equiv rot _ _ fun _ ↦ congrArg (· * _) (hs.q_rot ..),
    Fintype.sum_equiv rot.symm _ _ fun _ ↦ congrArg (· * _) (hs.q_rot ..).symm, rfl]

theorem q_nonneg (y x) : 0 ≤ s.q y x :=
  mul_nonneg (hs.pc_nonneg _) (tsum_nonneg fun _ ↦ mul_nonneg (by positivity) (sum_nonneg fun _ _ ↦ ite_nonneg (hs.σ_nonneg ..) le_rfl))

theorem edgeKL_le (g) : 2 * s.edgeKL g ≤ 40 + 2 * ∑ τ : Lk M X, (s.q τ.1 τ.2 * log (s.q τ.1 τ.2) - s.q τ.1 τ.2) +
    ∑ τ : Lk M X, s.q τ.1 τ.2 * log (Ke s (τ, true)) - 3 * ∑ τ : Lk M X, s.q τ.1 τ.2 * log (s.μ (s.cls τ.2) τ.1) := by
  let p t (τ : Lk M X) := s.q τ.1 τ.2 * log (s.p (ends t (τ, true)).2)
  have a t : ∑ τ, p t τ = ∑ τ, p 2 τ := sum_rot hs (fun τ ↦ log (s.p τ.2)) t
  have this y x : 2 * (s.q y x * g y x - s.μ (s.cls x) y * s.p x * exp (g y x)) + 3 * (s.q y x * log (s.μ (s.cls x) y)) + 2 * p 2 (y, x) ≤
      2 * (s.q y x * log (s.q y x) - s.q y x) + s.q y x * log (Ke s ((y, x), true)) + p 0 (y, x) + p 1 (y, x) := by
    have m0 : 0 ≤ s.μ (s.cls x) y := by simpa [Scheme.ref] using ref_nonneg hs (s.cls x) {y}
    have p0 := hs.p_nonneg x
    --> p0 : 0 ≤ s.p x
    obtain e | e := (q_nonneg hs y x).eq_or_lt
    --> e : 0 = s.q y x
    · simp [p, ← e]; /-> ⊢ 0 ≤ s.μ (s.cls x) y * s.p x * rexp (g y x) -/ positivity
    --> e : 0 < s.q y x
    have z {y x} (h : 0 < s.q y x) : s.μ (s.cls x) y ≠ 0 := fun e ↦ by simp [Scheme.q, PS, σ_zero hs, Scheme.ref, e] at h
    have m1 := z e
    --> m1 : s.μ (s.cls x) y ≠ 0
    have p1 : s.p x ≠ 0 := right_ne_zero_of_mul (z (e.trans_eq (hs.q_rot ..)))
    have b : log (s.μ (s.cls x) y) = log (Ke s ((y, x), true)) + log (s.p y.2.1) + log (s.p y.2.2) := by
      have l {a b : ℝ} (h : a * b ≠ 0) := log_mul (left_ne_zero_of_mul h) (right_ne_zero_of_mul h)
      --> l : ∀ {a b : ℝ}, a * b ≠ 0 → log (a * b) = log a + log b
      rw [Scheme.μ, l m1, l (left_ne_zero_of_mul m1)]; /-> ⊢ log (20 / ↑M * s.K (s.cls y.2.1) (s.cls y.2.2) (s.cls x)) + log (s.p y.2.1) + log (s.p y.2.2) = … -/ rfl
    have := log_le_sub_one_of_pos (x := s.μ (s.cls x) y * s.p x * exp (g y x) / s.q y x) (by positivity)
    --> this : log (s.μ (s.cls x) y * s.p x * rexp (g y x) / s.q y x) ≤ s.μ (s.cls x) y * s.p x * rexp (g y x) / s.q y x - 1
    simp (disch := positivity) only [log_div, log_mul, log_exp, le_sub_iff_add_le, le_div_iff₀, b] at this
    --> this : (log (Ke s ((y, x), true)) + log (s.p y.2.1) + log (s.p y.2.2) + log (s.p x) + g y x - log (s.q y x) + 1) * s.q y x ≤ …
    simp [p, ends, rot, b]
    --> ⊢ … + 3 * (s.q y x * (log (Ke s ((y, x), true)) + log (s.p y.2.1) + log (s.p y.2.2))) + 2 * (s.q y x * log (s.p x)) ≤ … + s.q y x * log (s.p y.2.1) + s.q y x * log (s.p y.2.2)
    linarith
  have := sum_le_sum (s := univ) fun (τ : Lk M X) _ ↦ this τ.1 τ.2
  --> this : ∑ i, (2 * (s.q i.1 i.2 * g i.1 i.2 - s.μ (s.cls i.2) i.1 * s.p i.2 * rexp (g i.1 i.2)) + 3 * (s.q i.1 i.2 * log (s.μ (s.cls i.2) i.1)) + 2 * p 2 (i.1, i.2)) ≤ ∑ i, (2 * (s.q i.1 i.2 * log (s.q i.1 i.2) - s.q i.1 i.2) + s.q i.1 i.2 * log (Ke s ((i.1, i.2), true)) + p 0 (i.1, i.2) + p 1 (i.1, i.2))
  simp only [sum_add_distrib, ← mul_sum, Prod.mk.eta] at this
  --> this : 2 * ∑ i, … + 3 * ∑ i, s.q i.1 i.2 * log (s.μ (s.cls i.2) i.1) + 2 * ∑ i, p 2 i ≤ 2 * ∑ i, … + ∑ x, s.q x.1 x.2 * log (Ke s (x, true)) + ∑ x, p 0 x + ∑ x, p 1 x
  rw [Scheme.edgeKL, ← Fintype.sum_prod_type']
  --> ⊢ 2 * (∑ x, (s.q x.1 x.2 * g x.1 x.2 - s.μ (s.cls x.2) x.1 * s.p x.2 * rexp (g x.1 x.2)) + 20) ≤ …
  linarith [a 0, a 1]

theorem rate_le (g) {w : Fin (M + 1) ⊕ Lk M X → ℝ} (w1 : ∑ a, exp (w a) ≤ 1) {B : ℕ → ℝ} {t : ℝ}
    (h : ∀ n ≥ 5, ∀ W, Tail s.pc s.K M n W (exp (B n - W * t))) :
    ∃ f x, Rate f x ∧ (∀ n ≥ 5, f n ≤ B n) ∧
      2 * s.edgeKL g - 3 * s.starKL + 3 * ∑ y, ∑ x, s.q y x * w (.inl (s.hint x)) + s.weight * t ≤ x := by
  obtain ⟨k, k1, k2, k3, k4, k5⟩ := exists_stars hs
  --> k : ℕ → Multiset (C × Multiset (In M X));  k1 : ∀ (n : ℕ), (k n).card = n
  --> k2 : ∀ (n : ℕ), ∀ z ∈ k n, s.pc z.1 ≠ 0 ∧ s.σ z.1 z.2 ≠ 0
  --> k3 : Lim (fun n => Multiset.map Prod.fst (k n)) s.pc
  --> k4 : Lim (fun n => (k n).bind (links s)) fun τ => s.q τ.1 τ.2
  --> k5 : Rate (fun n => log ↑n ! - log (mfac (k n)) + (Multiset.map (fun z => log (s.pc z.1) - log (mfac z.2)) (k n)).sum) (20 - s.starKL - ∑ τ, s.q τ.1 τ.2 * log (s.μ (s.cls τ.2) τ.1))
  obtain ⟨D, D1, D2⟩ := exists_edges hs k4
  --> D : ℕ → Multiset (Lk M X × Bool)
  --> D1 : ∀ (n : ℕ) (t : Fin 3), Multiset.map (ends t) (D n) = (k n).bind (links s)
  --> D2 : Lim D fun e => bif e.2 then s.q e.1.1 e.1.2 else 0
  refine ⟨_, _, ((((((k5.add k4.fac).mul 3).sub D2.fac).sub (rate_mass hs k3)).add (D2.sum fun e ↦ log (Ke s e))).add
    (D2.sum fun e ↦ ∑ t, w (mark s e t))).add ((D2.sum (gain s)).mul t), fun n hn ↦ ?_, ?_⟩
  --> n : ℕ;  hn : n ≥ 5  ⊢ (long)
  · have a := count_le hs (k1 n) (D1 n) (fun _ ↦ exp_nonneg _) w1 (h n hn _)
    have ex {A : Type} {D : Multiset A} {g : A → ℝ} (h : ∀ a ∈ D, 0 < g a) : (D.map g).prod = exp (D.map fun a ↦ log (g a)).sum := by
      have := Multiset.prod_pos (Multiset.forall_mem_map_iff.2 h)
      --> this : 0 < (Multiset.map g D).prod
      rw [← log_map_prod this.ne', exp_log this]
    have b : ∀ e ∈ D n, 0 < Ke s e := fun ⟨τ, e⟩ he ↦ by
      --> x✝ : Lk M X × Bool;  τ : Lk M X;  e : Bool;  he : (τ, e) ∈ D n  ⊢ 0 < Ke s (τ, e)
      have := τ.1.1.pos
      --> this : 0 < M
      refine mul_pos (by positivity) ?_
      --> ⊢ 0 < s.K (s.cls (ends 0 (τ, e)).2) (s.cls (ends 1 (τ, e)).2) (s.cls (ends 2 (τ, e)).2)
      cases e
      --> he : (τ, false) ∈ D n
      --> ⊢ 0 < s.K (s.cls (ends 0 (τ, false)).2) (s.cls (ends 1 (τ, false)).2) (s.cls (ends 2 (τ, false)).2)
      · exact hs.K_diag _
      --> he : (τ, true) ∈ D n
      --> ⊢ 0 < s.K (s.cls (ends 0 (τ, true)).2) (s.cls (ends 1 (τ, true)).2) (s.cls (ends 2 (τ, true)).2)
      obtain ⟨z, hz, h⟩ := Multiset.mem_bind.1 (D1 n 2 ▸ Multiset.mem_map_of_mem _ he)
      --> z : C × Multiset (In M X);  hz : z ∈ k n;  h : ends 2 (τ, true) ∈ links s z
      obtain ⟨y, hy, rfl : _ = τ⟩ := Multiset.mem_map.1 h
      --> y : In M X;  hy : y ∈ z.2;  he : ((y, s.f z.1 (z.2.erase y)), true) ∈ D n
      --> h : ends 2 ((y, s.f z.1 (z.2.erase y)), true) ∈ links s z
      --> ⊢ 0 < s.K (s.cls (ends 0 ((y, s.f z.1 (z.2.erase y)), true)).2) (s.cls (ends 1 ((y, s.f z.1 (z.2.erase y)), true)).2) (s.cls (ends 2 ((y, s.f z.1 (z.2.erase y)), true)).2)
      refine (hs.K_nonneg ..).lt_of_ne' fun e ↦ (k2 n z hz).2 (σ_zero hs (Multiset.prod_eq_zero (Multiset.mem_map.2 ⟨y, hy, ?_⟩)))
      --> e : s.K (s.cls (ends 0 ((y, s.f z.1 (z.2.erase y)), true)).2) (s.cls (ends 1 ((y, s.f z.1 (z.2.erase y)), true)).2) (s.cls (ends 2 ((y, s.f z.1 (z.2.erase y)), true)).2) = 0
      --> ⊢ s.μ z.1 y = 0
      simp [ends, rot, hs.cls_f] at e
      --> e : s.K (s.cls y.2.1) (s.cls y.2.2) z.1 = 0
      simp [Scheme.μ, e]
    simp only [Multiset.prod_map_div, Multiset.map_const', Multiset.prod_replicate, ← exp_sum, Multiset.map_map, Function.comp_def] at a
    rw [ex b, ex fun _ _ ↦ mfac_pos _, ex fun _ _ ↦ exp_pos _, ex fun z hz ↦ (hs.pc_nonneg _).lt_of_ne' (k2 n z hz).1, ← D1 n 2] at a
    have := mfac_pos (k n)
    --> this : 0 < mfac (k n)  ⊢ (long)
    have := mfac_pos (D n)
    --> this : 0 < mfac (D n)  ⊢ (long)
    have := mfac_pos ((D n).map (ends 2))
    --> this : 0 < mfac (Multiset.map (ends 2) (D n))  ⊢ (long)
    rw [← log_le_iff_le_exp (by positivity)] at a
    simp (disch := positivity) only [log_mul, log_div, log_pow, log_exp] at a
    simp only [← D1 n 2, Multiset.card_map, Multiset.sum_map_sub]
    linear_combination a
  have a := edgeKL_le hs g
  --> a : 2 * s.edgeKL g ≤ 40 + 2 * ∑ τ, (s.q τ.1 τ.2 * log (s.q τ.1 τ.2) - s.q τ.1 τ.2) + ∑ τ, s.q τ.1 τ.2 * log (Ke s (τ, true)) - 3 * ∑ τ, s.q τ.1 τ.2 * log (s.μ (s.cls τ.2) τ.1)
  --> ⊢ (long)
  have b := sum_rot hs fun τ ↦ w (.inl (s.hint τ.2))
  --> b : ∀ (t : Fin 3), ∑ τ, s.q τ.1 τ.2 * w (Sum.inl (s.hint (ends t (τ, true)).2)) = ∑ τ, s.q τ.1 τ.2 * w (Sum.inl (s.hint τ.2))
  --> ⊢ (long)
  simp only [Fintype.sum_prod_type (α₂ := Bool), Fintype.sum_bool, cond_true, cond_false, zero_mul, add_zero, sub_zero, mark,
    Fin.sum_univ_three, mul_add, sum_add_distrib, b, gain]
  rw [Scheme.weight, ← Fintype.sum_prod_type', ← Fintype.sum_prod_type']
  linarith

omit hs

def GoalA1 : Prop := ∀ (C : Type) [Fintype C] (pc : C → ℝ) (K : C → C → C → ℝ), (∀ c, 0 ≤ pc c) → ∑ c, pc c = 1 → (∀ a b c, 0 ≤ K a b c) →
  (∀ c, ∑ a, ∑ b, pc a * pc b * K a b c = 1) → ∀ M > 0, ∀ t > 0, t ≤ 1 / 25 → ∀ n ≥ 5, ∀ W,
  Tail pc K M n W (exp ((n * (20 + 625 * t) - Problem.meanLeast n) * t - W * t))

theorem meanLeast_nonneg (n : ℕ) : 0 ≤ Problem.meanLeast n / n := div_nonneg (MeasureTheory.integral_nonneg fun U ↦
  iInf_nonneg fun _ ↦ iInf_nonneg fun _ ↦ sum_nonneg fun _ _ ↦ le_min (mul_nonneg (by positivity) (U _).2.1) (by norm_num)) n.cast_nonneg

theorem goalFin_of (h : GoalA1) : GoalFin := by
  intro δ hδ
  --> δ : ℝ;  hδ : δ > 0
  --> ⊢ ∃ ε > 0, ∀ M > 0, ∃ η > 0, ∀ (C X : Type) [inst : Fintype C] [inst_1 : Fintype X] [inst_2 : DecidableEq X] (s : Scheme M C X) (g : In M X → X → ℝ), s.Valid → s.hints ≤ η → 3 * s.starKL - 2 * s.edgeKL g ≤ ε → value ≤ 20 - s.weight + δ
  obtain ⟨t, t0, t1, t2⟩ : ∃ t > 0, t ≤ 1 / 25 ∧ t ≤ δ / 632 := ⟨_, by positivity, min_le_left _ _, min_le_right _ _⟩
  refine ⟨t ^ 2, by positivity, fun M hM ↦ ?_⟩
  --> M : ℕ;  hM : M > 0
  --> ⊢ ∃ η > 0, ∀ (C X : Type) [inst : Fintype C] [inst_1 : Fintype X] [inst_2 : DecidableEq X] (s : Scheme M C X) (g : In M X → X → ℝ), s.Valid → s.hints ≤ η → 3 * s.starKL - 2 * s.edgeKL g ≤ t ^ 2 → value ≤ 20 - s.weight + δ
  have small {a : ℝ} (c : ℝ) (h : a < 1) : ∃ B > 0, a + c * exp (-B) < 1 :=
    ((eventually_gt_atTop 0).and (((tendsto_exp_neg_atTop_nhds_zero.const_mul c).const_add a).eventually_lt_const (by simpa))).exists
  obtain ⟨B, B0, B1⟩ := small M (exp_lt_one_iff.2 (neg_neg_of_pos (show 0 < t ^ 2 / 10 ^ 20 by positivity)))
  --> B : ℝ;  B0 : B > 0;  B1 : rexp (-(t ^ 2 / 10 ^ 20)) + ↑M * rexp (-B) < 1
  refine ⟨t ^ 2 / B, by positivity, fun C X _ _ _ s g hs h1 h2 ↦ ?_⟩
  --> C X : Type;  x✝² : Fintype C;  x✝¹ : Fintype X;  x✝ : DecidableEq X;  s : Scheme M C X
  --> g : In M X → X → ℝ;  hs : s.Valid;  h1 : s.hints ≤ t ^ 2 / B
  --> h2 : 3 * s.starKL - 2 * s.edgeKL g ≤ t ^ 2
  obtain ⟨B', -, B2⟩ := small (Fintype.card (Lk M X)) B1
  --> B' : ℝ;  B2 : rexp (-(t ^ 2 / 10 ^ 20)) + ↑M * rexp (-B) + ↑(Fintype.card (Lk M X)) * rexp (-B') < 1
  classical
  obtain ⟨f, x, r, a, b⟩ := rate_le hs g (w := Sum.elim (fun i ↦ if i = 0 then -(t ^ 2 / 10 ^ 20) else -B) fun _ ↦ -B')
    (by simpa [Fin.sum_univ_succ] using B2.le) (h C _ _ hs.pc_nonneg hs.pc_sum hs.K_nonneg hs.K_sum M hM t t0 t1)
  --> f : ℕ → ℝ;  x : ℝ;  r : Rate f x;  a : ∀ n ≥ 5, f n ≤ (↑n * (20 + 625 * t) - Problem.meanLeast n) * t
  --> b : 2 * s.edgeKL g - 3 * s.starKL + 3 * ∑ y, ∑ x, s.q y x * Sum.elim (fun i => if i = 0 then -(t ^ 2 / 10 ^ 20) else -B) (fun x => -B') (Sum.inl (s.hint x)) + s.weight * t ≤ x
  have c : -(t ^ 2 / 10 ^ 20) * ∑ y, ∑ x, s.q y x - B * s.hints ≤ ∑ y, ∑ x, s.q y x * if s.hint x = 0 then -(t ^ 2 / 10 ^ 20) else -B := by
    simp only [Scheme.hints, mul_sum, ← sum_sub_distrib]
    --> ⊢ ∑ x, ∑ x_1, (-(t ^ 2 / 10 ^ 20) * s.q x x_1 - B * (s.q x x_1 * if s.hint x_1 = 0 then 0 else 1)) ≤ …
    gcongr with y _ x
    --> r : Rate f x✝
    --> b : 2 * s.edgeKL g - 3 * s.starKL + 3 * ∑ y, ∑ x, s.q y x * Sum.elim (fun i => if i = 0 then -(t ^ 2 / 10 ^ 20) else -B) (fun x => -B') (Sum.inl (s.hint x)) + s.weight * t ≤ x✝
    --> y : In M X;  a✝¹ : y ∈ univ;  x : X;  a✝ : x ∈ univ
    --> ⊢ -(t ^ 2 / 10 ^ 20) * s.q y x - B * (s.q y x * if s.hint x = 0 then 0 else 1) ≤ …
    split_ifs <;> linarith [mul_nonneg (q_nonneg hs y x) (sq_nonneg t)]
  have d := (rate_id.mul (20 + 625 * t)).sub (r.mul t⁻¹)
  --> d : Rate (fun n => ↑n * (20 + 625 * t) - f n * t⁻¹) (1 * (20 + 625 * t) - x * t⁻¹)
  refine (limsup_le_limsup ((eventually_ge_atTop 5).mono fun n hn ↦ div_le_div_of_nonneg_right ?_ n.cast_nonneg)
    (isCoboundedUnder_le_of_le _ meanLeast_nonneg) d.isBoundedUnder_le).trans (d.limsup_eq.trans_le ?_)
  --> n : ℕ;  hn : 5 ≤ n  ⊢ Problem.meanLeast n ≤ ↑n * (20 + 625 * t) - f n * t⁻¹
  · rw [le_sub_comm, mul_inv_le_iff₀ t0]
    --> ⊢ f n ≤ (↑n * (20 + 625 * t) - Problem.meanLeast n) * t
    exact a n hn
  --> ⊢ 1 * (20 + 625 * t) - x * t⁻¹ ≤ 20 - s.weight + δ
  rw [sub_le_comm, le_mul_inv_iff₀ t0]
  --> ⊢ (1 * (20 + 625 * t) - (20 - s.weight + δ)) * t ≤ x
  dsimp only [Sum.elim] at b
  --> b : (2 * s.edgeKL g - 3 * s.starKL + 3 * ∑ y, ∑ x, s.q y x * if s.hint x = 0 then -(t ^ 2 / 10 ^ 20) else -B) + s.weight * t ≤ x
  linarith [(le_div_iff₀ B0).1 h1, mul_le_mul_of_nonneg_left hs.q_sum (sq_nonneg t), mul_le_mul_of_nonneg_left t2 t0.le]

end AP.A2x
end
end

section -- A.FinMain
/-! A1: coupled ≤ uncoupled ≤ real, and concentration. -/

open MeasureTheory Finset Real AP.Lx

noncomputable section

namespace AP.A2x

variable {n M : ℕ} {C ι : Type} [Fintype C] [Fintype ι] {pc : C → ℝ} {x : ℝ}

def above (x : ℝ) (μ : Law (Ten n)) : ℝ := ∫ X ~ V μ, 1 - lo x X

def slot (M : ℕ) (t : Tr n) (k : ℝ) : Law (Ten n) := ∑ w : Fin M, (20 / M * k / n ^ 2).toNNReal • pt (sg (emb t) (latPt M 0.6 w))

theorem supp_slot {p : Tr n → Fin n} (hp : ∀ s t, p s = p t → ¬Ok (emb s) (emb t)) (v : Fin n) :
    ∃ K, Row K ∧ ∀ k : Tr n → ℝ, Supp K (∑ t with p t = v, slot M t (k t)) := by
  obtain ⟨K, hK, h⟩ : ∃ K, Row K ∧ ∀ t, p t = v → K (emb t) := ⟨fun e ↦ ∃ t, p t = v ∧ emb t = e, by grind [Row], by grind⟩
  refine ⟨K, hK, fun k ↦ law_ext fun f hf ↦ ?_⟩
  --> k : Tr n → ℝ;  f : Ten n → ℝ;  hf : Continuous f
  --> ⊢ ∫ x ~ FiniteMeasure.map (∑ t with p t = v, slot M t (k t)) (cut K), f x = ∫ x ~ ∑ t with p t = v, slot M t (k t), f x
  ipush [slot]
  --> ⊢ ∑ x with p x = v, ∑ x_1, ↑(20 / ↑M * k x / ↑n ^ 2).toNNReal * f (cut K (sg (emb x) (latPt M 0.6 ↑x_1))) = ∑ x with p x = v, ∑ x_1, ↑(20 / ↑M * k x / ↑n ^ 2).toNNReal * f (sg (emb x) (latPt M 0.6 ↑x_1))
  exact sum_congr rfl fun t ht ↦ by simp only [cut_sg (h t (mem_filter.1 ht).2)]

theorem mcdiarmid (μ : ι → Law (Ten n)) (h : ∀ v, ∃ K, Row K ∧ Supp K (μ v)) {t : ℝ} (t0 : 0 ≤ t) (t1 : t * 15 ≤ 1) (s : Finset ι) (X) :
    ∫ R ~ V (∑ v ∈ s, μ v), exp (t * O (X * R)) ≤ exp (t * ∫ R ~ V (∑ v ∈ s, μ v), O (X * R)) * exp ((t * 15) ^ 2) ^ #s := by
  induction s using Finset.cons_induction generalizing X with
  --> ⊢ ∫ R ~ V (∑ v ∈ ∅, μ v), rexp (t * O (X * R)) ≤ rexp (t * ∫ R ~ V (∑ v ∈ ∅, μ v), O (X * R)) * rexp ((t * 15) ^ 2) ^ #∅
  | empty => simp [V_zero, int_pt]
  | cons v s _ ih =>
    --> v : ι;  h✝ : v ∉ s
    --> ih : ∀ (X : Ten n), ∫ R ~ V (∑ v ∈ s, μ v), rexp (t * O (X * R)) ≤ rexp (t * ∫ R ~ V (∑ v ∈ s, μ v), O (X * R)) * rexp ((t * 15) ^ 2) ^ #s
    --> ⊢ ∫ R ~ V (∑ v ∈ cons v s h✝, μ v), rexp (t * O (X * R)) ≤ rexp (t * ∫ R ~ V (∑ v ∈ cons v s h✝, μ v), O (X * R)) * rexp ((t * 15) ^ 2) ^ #(cons v s h✝)
    obtain ⟨K, hK, h⟩ := h v
    --> K : T n → Prop;  hK : Row K;  h : Supp K (μ v)
    ipush [sum_cons, V_add, ← mul_assoc]
    --> ⊢ ∫ x ~ V (μ v), ∫ y ~ V (∑ v ∈ s, μ v), rexp (t * O (X * x * y)) ≤ rexp (t * ∫ x ~ V (μ v), ∫ y ~ V (∑ v ∈ s, μ v), O (X * x * y)) * …
    grw [ih, int_mul_const, card_cons, pow_succ' (exp _), ← mul_assoc]
    --> ⊢ (∫ x ~ V (μ v), rexp (t * ∫ R ~ V (∑ v ∈ s, μ v), O (X * x * R))) * rexp ((t * 15) ^ 2) ^ #s ≤ … * rexp ((t * 15) ^ 2) * rexp ((t * 15) ^ 2) ^ #s
    gcongr ?_ * _
    --> ⊢ ∫ x ~ V (μ v), … ≤ …
    generalize ∑ v ∈ s, μ v = σ
    --> σ : Law (Ten n)
    --> ⊢ ∫ x ~ V (μ v), rexp (t * ∫ R ~ V σ, O (X * x * R)) ≤ rexp (t * ∫ x ~ V (μ v), ∫ y ~ V σ, O (X * x * y)) * rexp ((t * 15) ^ 2)
    let g r := t * ∫ R ~ V σ, O (X * cut K r * R) - O (X * R)
    have a r : |g r| ≤ t * 15 := by
      grw [abs_mul, abs_of_nonneg t0, abs_int_le_const (C := 15) fun R ↦ ?_, tot_prob, one_mul]
      --> R : Ten n  ⊢ |O (X * cut K r * R) - O (X * R)| ≤ 15
      grw [mul_right_comm, abs_of_nonneg (sub_nonneg.2 (O_le_mul ..)), O_row hK, show (250000 : ℝ) ≤ 2 ^ 18 by norm_num, log_pow, log_two_lt_d9]
      --> ⊢ O (X * R) + ↑18 * 0.6931471808 - O (X * R) ≤ 15
      norm_num
    have b r : exp (g r) ≤ g r + (t * 15) ^ 2 + 1 := by
      grw [← a r, sq_abs]; /-> ⊢ rexp (g r) ≤ g r + g r ^ 2 + 1 -/ linear_combination le_of_abs_le (abs_exp_sub_one_sub_id_le ((a r).trans t1))
    have c r : t * ∫ R ~ V σ, O (X * cut K r * R) = g r + t * ∫ R ~ V σ, O (X * R) := by isplit [g]; /-> ⊢ t * ∫ R ~ V σ, O (X * cut K r * R) = t * ((∫ R ~ V σ, O (X * cut K r * R)) - ∫ x ~ V σ, O (X * x)) + t * ∫ x ~ V σ, O (X * x) -/ ring
    have : BM g := by cont
    rw [← int_const_mul, h.V.int, h.V.int (f := fun r ↦ t * ∫ R ~ V σ, O (X * r * R))]
    --> ⊢ ∫ R ~ V (μ v), rexp (t * ∫ R_1 ~ V σ, O (X * cut K R * R_1)) ≤ rexp (∫ R ~ V (μ v), t * ∫ R_1 ~ V σ, O (X * cut K R * R_1)) * rexp ((t * 15) ^ 2)
    isplit [c, exp_add]
    --> ⊢ (∫ x ~ V (μ v), rexp (g x)) * rexp (t * ∫ R ~ V σ, O (X * R)) ≤ rexp (∫ x ~ V (μ v), g x) * rexp (t * ∫ R ~ V σ, O (X * R)) * rexp ((t * 15) ^ 2)
    grw [b, mul_right_comm, ← exp_add, ← add_one_le_exp (_ + _)]
    --> ⊢ (∫ x ~ V (μ v), g x + (t * 15) ^ 2 + 1) * rexp (t * ∫ R ~ V σ, O (X * R)) ≤ ((∫ x ~ V (μ v), g x) + (t * 15) ^ 2 + 1) * rexp (t * ∫ R ~ V σ, O (X * R))
    isplit [le_rfl]

theorem lat_le (hM : 0 < M) {χ : Act → ℝ} (c : Chr χ) : ∫ a ~ acts 0.6, χ a ≤ 20 / M * ∑ w ∈ range M, χ (latPt M 0.6 w) := by
  have := c.bm
  --> this : BM χ
  have a (a b : Act) (h : a.val ≤ b.val) : χ b ≤ χ a := by
    rw [← show a * b = b from Act.ext (max_eq_right h), c.mul]
    --> ⊢ χ a * χ b ≤ χ a
    cases c.cases a <;> cases c.cases b <;> simp [*]
  have := AntitoneOn.integral_le_sum (x₀ := 0) (a := M) (f := fun w ↦ χ (clip (exp (0.6 * (20 / M * w))))) fun _ _ _ _ h ↦ a _ _ (by
    --> x✝³ : ℝ;  x✝² : x✝³ ∈ Set.Icc 0 (0 + ↑M);  x✝¹ : ℝ;  x✝ : x✝¹ ∈ Set.Icc 0 (0 + ↑M);  h : x✝³ ≤ x✝¹
    --> ⊢ (clip (rexp (0.6 * (20 / ↑M * x✝³)))).val ≤ (clip (rexp (0.6 * (20 / ↑M * x✝¹)))).val
    simp only [clip]; /-> ⊢ max 1 (min (rexp (0.6 * (20 / ↑M * x✝³))) 250000) ≤ max 1 (min (rexp (0.6 * (20 / ↑M * x✝¹))) 250000) -/ gcongr)
  --> this : ∫ (x : ℝ) in 0..0 + ↑M, χ (clip (rexp (0.6 * (20 / ↑M * x)))) ≤ ∑ i ∈ range M, χ (clip (rexp (0.6 * (20 / ↑M * (0 + ↑i)))))
  rw [intervalIntegral.integral_comp_mul_left (fun w ↦ χ (clip (exp (0.6 * w)))) (by positivity), smul_eq_mul, inv_mul_le_iff₀ (by positivity)] at this
  --> this : ∫ (x : ℝ) in 20 / ↑M * 0..20 / ↑M * (0 + ↑M), χ (clip (rexp (0.6 * x))) ≤ 20 / ↑M * …
  rw [int_acts]
  --> ⊢ ∫ (w : ℝ) in 0..20, χ (clip (rexp (0.6 * w))) ≤ 20 / ↑M * ∑ w ∈ range M, χ (latPt M 0.6 w)
  simpa [hM.ne', latPt, mul_div_right_comm] using this

theorem above_one (hM : 0 < M) (hn : 5 ≤ n) {t : ℝ} (t0 : 0 ≤ t) (t1 : t * 15 ≤ 1) :
    above x (∑ t : Tr n, slot M t 1) ≤ exp (t * (0.6 * (20 * n - Problem.meanLeast n)) + n * (t * 15) ^ 2 - t * x) := by
  have a := mcdiarmid _ (fun v ↦ (supp_slot (n := n) (M := M) (p := (·.1)) (by grind [Ok, emb]) v).imp fun _ h ↦ ⟨h.1, h.2 fun _ ↦ 1⟩) t0 t1 univ 1
  --> a : ∫ R ~ V (∑ v, ∑ t with t.1 = v, slot M t 1), rexp (t * O (1 * R)) ≤ rexp (t * ∫ R ~ V (∑ v, ∑ t with t.1 = v, slot M t 1), O (1 * R)) * rexp ((t * 15) ^ 2) ^ #univ
  simp only [sum_fiberwise, one_mul, card_fin] at a
  --> a : ∫ R ~ V (∑ t, slot M t 1), rexp (t * O R) ≤ rexp (t * ∫ R ~ V (∑ t, slot M t 1), O R) * rexp ((t * 15) ^ 2) ^ n
  have b (X : Ten n) : 1 - lo x X ≤ exp (t * O X) / exp (t * x) := by
    unfold lo; split_ifs with h
    --> h : O X < x  ⊢ 1 - 1 ≤ rexp (t * O X) / rexp (t * x)
    · simp; /-> ⊢ 0 ≤ rexp (t * O X) / rexp (t * x) -/ cont
    --> h : ¬O X < x  ⊢ 1 - 0 ≤ rexp (t * O X) / rexp (t * x)
    · grw [← not_lt.1 h]; /-> ⊢ 1 - 0 ≤ rexp (t * x) / rexp (t * x) -/ simp
  grw [above, b, int_div, a, exp_sub, exp_add, exp_nat_mul, ← int_real (by norm_num) (by norm_num)]
  --> ⊢ rexp (t * ∫ R ~ V (∑ t, slot M t 1), O R) * rexp ((t * 15) ^ 2) ^ n / rexp (t * x) ≤ rexp (t * ∫ X ~ (iid n (entry n 0.6)).law, O X) * rexp ((t * 15) ^ 2) ^ n / rexp (t * x)
  gcongr exp (t * ?_) * _ / _
  --> ⊢ ∫ R ~ V (∑ t, slot M t 1), O R ≤ ∫ X ~ (iid n (entry n 0.6)).law, O X
  rw [show ∑ t, slot M t 1 = pois n ((1 / n ^ 2 : ℝ).toNNReal • latActs M 0.6) from sum_congr rfl fun t _ ↦ law_ext fun f hf ↦ by
    --> t0 : 0 ≤ t✝;  t1 : t✝ * 15 ≤ 1
    --> a : ∫ R ~ V (∑ t, slot M t 1), rexp (t✝ * O R) ≤ rexp (t✝ * ∫ R ~ V (∑ t, slot M t 1), O R) * rexp ((t✝ * 15) ^ 2) ^ n
    --> b : ∀ (X : Ten n), 1 - lo x X ≤ rexp (t✝ * O X) / rexp (t✝ * x);  t : Tr n;  x✝ : t ∈ univ
    --> f : Ten n → ℝ;  hf : Continuous f
    --> ⊢ ∫ x ~ slot M t 1, f x = ∫ x ~ FiniteMeasure.map ((1 / ↑n ^ 2).toNNReal • latActs M 0.6) (sg (emb t)), f x
    ipush [slot, latActs, sum_range, ← mul_sum]; push_cast; ring, V_pois]
  --> ⊢ ∫ R ~ (iid n { law := V ((1 / ↑n ^ 2).toNNReal • latActs M 0.6), prob := ⋯ }).law, O R ≤ …
  refine int_O_le (lo_prod (fun χ c ↦ ?_) _)
  --> χ : Act → ℝ;  c : Chr χ
  --> ⊢ ∫ a ~ (entry n 0.6).law, χ a ≤ ∫ a ~ { law := V ((1 / ↑n ^ 2).toNNReal • latActs M 0.6), prob := ⋯ }.law, χ a
  have := c.bm
  --> this : BM χ
  ipush [int_entry _ hn c, int_V_char c.one c.mul, latActs, ← mul_sum]
  --> ⊢ ((∫ a ~ acts 0.6, χ a) - 20) / ↑n ^ 2 + 1 ≤ rexp (1 / ↑n ^ 2 * (↑(20 / ↑M) * ∑ i ∈ range M, χ (latPt M 0.6 i)) - 1 / ↑n ^ 2 * (↑(20 / ↑M) * ∑ i ∈ range M, 1))
  grw [← add_one_le_exp, lat_le hM c]
  --> ⊢ (20 / ↑M * ∑ w ∈ range M, χ (latPt M 0.6 w) - 20) / ↑n ^ 2 + 1 ≤ … - … + 1
  exact le_of_eq (by simp; /-> ⊢ … = (↑n ^ 2)⁻¹ * (20 / ↑M * ∑ w ∈ range M, χ (latPt M 0.6 w)) - (↑n ^ 2)⁻¹ * (20 / ↑M * ↑M) -/ field)

variable (p0 : ∀ c, 0 ≤ pc c) (p1 : ∑ c, pc c = 1)
include p0 p1

theorem above_mix {K} (hK : Row K) {μ : C → Law (Ten n)} (h : ∀ a, Supp K (μ a)) (σ) :
    ∑ a, pc a * above x (σ + μ a) ≤ above x (σ + ∑ a, (pc a).toNNReal • μ a) := by
  have k : Supp K (∑ a, (pc a).toNNReal • μ a) := law_ext fun f hf ↦ by ipush [← (h _).int hf.bm]
  isplit [above, mul_sub, sum_sub_distrib, mul_one, p1, V_add, int_cmul]
  --> ⊢ 1 - ∑ x_1, pc x_1 * ∫ x_2 ~ V σ, ∫ y ~ V (μ x_1), lo x (x_2 * y) ≤ 1 - ∫ x_1 ~ V σ, ∫ y ~ V (∑ a, (pc a).toNNReal • μ a), lo x (x_1 * y)
  gcongr 1 - ?_
  --> ⊢ … ≤ ∑ x_1, pc x_1 * ∫ x_2 ~ V σ, ∫ y ~ V (μ x_1), lo x (x_2 * y)
  simp only [← int_const_mul (μ := (V σ : Measure (Ten n)))]
  --> ⊢ … ≤ ∑ x_1, ∫ x_2 ~ V σ, pc x_1 * ∫ y ~ V (μ x_1), lo x (x_2 * y)
  rw [← int_sum]
  --> ⊢ … ≤ ∫ x_1 ~ V σ, ∑ i, pc i * ∫ y ~ V (μ i), lo x (x_1 * y)
  imono X
  --> X : Ten n
  --> ⊢ ∫ y ~ V (∑ a, (pc a).toNNReal • μ a), lo x (X * y) ≤ ∑ i, pc i * ∫ y ~ V (μ i), lo x (X * y)
  obtain ⟨χ, ⟨a, b, c⟩, d⟩ := lo_row hK x X
  --> χ : Ten n → ℝ;  d : ∀ (μ : Law (Ten n)), Supp K μ → ∫ R ~ μ, lo x (X * R) = lo x X * ∫ R ~ μ, χ R
  --> a : χ 1 = 1;  b : ∀ (a b : Ten n), χ (a * b) = χ a * χ b;  c : BM χ
  ipush [d _ k.V, d _ (h _).V, int_V_char a b, mul_left_comm (pc _), ← mul_sum, ← sum_sub_distrib, ← mul_sub]
  --> ⊢ lo x X * rexp (∑ x, pc x * ((∫ x ~ μ x, χ x) - tot (μ x))) ≤ lo x X * ∑ i, pc i * rexp ((∫ R ~ μ i, χ R) - tot (μ i))
  gcongr
  --> ⊢ rexp (∑ x, pc x * ((∫ x ~ μ x, χ x) - tot (μ x))) ≤ ∑ i, pc i * rexp ((∫ R ~ μ i, χ R) - tot (μ i))
  exact convexOn_exp.map_sum_le (by cont) p1 (by simp)

theorem above_pi {N : ℕ} (μ : Fin N → C → Law (Ten n)) (h : ∀ v, ∃ K, Row K ∧ ∀ a, Supp K (μ v a)) (σ) :
    ∑ c : Fin N → C, (∏ v, pc (c v)) * above x (σ + ∑ v, μ v (c v)) ≤ above x (σ + ∑ v, ∑ a, (pc a).toNNReal • μ v a) := by
  induction N generalizing σ with
  --> μ : Fin 0 → C → Law (Ten n);  h : ∀ (v : Fin 0), ∃ K, Row K ∧ ∀ (a : C), Supp K (μ v a)
  | zero => simp
  | succ N ih =>
    --> ih : ∀ (μ : Fin N → C → Law (Ten n)), (∀ (v : Fin N), ∃ K, Row K ∧ ∀ (a : C), Supp K (μ v a)) → ∀ (σ : Law (Ten n)), ∑ c, (∏ v, pc (c v)) * above x (σ + ∑ v, μ v (c v)) ≤ above x (σ + ∑ v, ∑ a, (pc a).toNNReal • μ v a)
    --> μ : Fin (N + 1) → C → Law (Ten n);  h : ∀ (v : Fin (N + 1)), ∃ K, Row K ∧ ∀ (a : C), Supp K (μ v a)
    obtain ⟨K, a, b⟩ := h 0
    --> K : T n → Prop;  a : Row K;  b : ∀ (a : C), Supp K (μ 0 a)
    rw [← (Fin.consEquiv _).sum_comp]
    --> ⊢ ∑ i, (∏ v, pc ((Fin.consEquiv fun i => C) i v)) * above x (σ + ∑ v, μ v ((Fin.consEquiv fun i => C) i v)) ≤ …
    simp only [Fintype.sum_prod_type, Fin.prod_univ_succ, Fin.sum_univ_succ, Fin.consEquiv_apply, Fin.cons_zero, Fin.cons_succ,
      mul_assoc, ← mul_sum, ← add_assoc]
    --> ⊢ ∑ x_1, pc x_1 * ∑ i, (∏ x, pc (i x)) * above x (σ + μ 0 x_1 + ∑ x, μ x.succ (i x)) ≤ above x (σ + ∑ a, (pc a).toNNReal • μ 0 a + ∑ i, ∑ a, (pc a).toNNReal • μ i.succ a)
    refine (sum_le_sum fun a _ ↦ mul_le_mul_of_nonneg_left (ih _ (fun _ ↦ h _) _) (p0 a)).trans ?_
    --> ⊢ ∑ i, pc i * above x (σ + μ 0 i + ∑ v, ∑ a, (pc a).toNNReal • μ v.succ a) ≤ …
    simp only [add_right_comm σ _ (∑ _ : Fin N, _)]
    --> ⊢ ∑ x_1, pc x_1 * above x (σ + … + μ 0 x_1) ≤ above x (σ + ∑ v, ∑ a, (pc a).toNNReal • μ v.succ a + ∑ a, (pc a).toNNReal • μ 0 a)
    exact above_mix p0 p1 a b _

theorem above_avg (p : Tr n → Fin n) (k : C → Tr n → ℝ) (k0 : ∀ a t, 0 ≤ k a t := by cont)
    (hp : ∀ s t, p s = p t → ¬Ok (emb s) (emb t) := by grind [Ok, emb]) :
    ∑ c : Fin n → C, (∏ v, pc (c v)) * above x (∑ t, slot M t (k (c (p t)) t)) ≤ above x (∑ t, slot M t (∑ a, pc a * k a t)) := by
  have := above_pi (x := x) p0 p1 _ (fun v ↦ (supp_slot (M := M) hp v).imp fun _ h ↦ ⟨h.1, fun a ↦ h.2 (k a)⟩) 0
  --> this : ∑ c, (∏ v, pc (c v)) * above x (0 + ∑ v, ∑ t with p t = v, slot M t (k (c v) t)) ≤ above x (0 + ∑ v, ∑ a, (pc a).toNNReal • ∑ t with p t = v, slot M t (k a t))
  simp only [zero_add] at this
  --> this : ∑ x_1, (∏ v, pc (x_1 v)) * above x (∑ v, ∑ t with p t = v, slot M t (k (x_1 v) t)) ≤ above x (∑ v, …)
  simp only [← sum_fiberwise univ p]
  --> ⊢ ∑ x_1, (∏ v, pc (x_1 v)) * above x (∑ j, ∑ t with p t = j, slot M t (k (x_1 (p t)) t)) ≤ above x (∑ j, ∑ t with p t = j, slot M t (∑ a, pc a * k a t))
  convert this with c _ v _ t h v
  --> c : Fin n → C;  a✝¹ : c ∈ univ;  v : Fin n;  a✝ : v ∈ univ;  t : Tr n;  h : t ∈ {t | p t = v}
  --> ⊢ p t = v
  · exact (mem_filter.1 h).2
  --> v : Fin n;  a✝ : v ∈ univ
  --> ⊢ ∑ t with p t = v, slot M t (∑ a, pc a * k a t) = ∑ a, (pc a).toNNReal • ∑ t with p t = v, slot M t (k a t)
  simp only [smul_sum]
  --> ⊢ … = ∑ x, ∑ x_1 with p x_1 = v, (pc x).toNNReal • slot M x_1 (k x x_1)
  rw [sum_comm]
  --> ⊢ ∑ t with p t = v, slot M t (∑ a, pc a * k a t) = ∑ y with p y = v, ∑ x, (pc x).toNNReal • slot M y (k x y)
  refine sum_congr rfl fun t _ ↦ law_ext fun f hf ↦ ?_
  --> t : Tr n;  x✝ : t ∈ {i | p i = v};  f : Ten n → ℝ;  hf : Continuous f
  --> ⊢ ∫ x ~ slot M t (∑ a, pc a * k a t), f x = ∫ x ~ ∑ x, (pc x).toNNReal • slot M t (k x t), f x
  ipush [slot, ← mul_sum]
  --> ⊢ (20 / ↑M * ∑ a, pc a * k a t) / ↑n ^ 2 * ∑ i, f (sg (emb t) (latPt M 0.6 ↑i)) = ∑ x, pc x * (20 / ↑M * k x t / ↑n ^ 2 * ∑ i, f (sg (emb t) (latPt M 0.6 ↑i)))
  rw [mul_sum _ _ (20 / M : ℝ), sum_div, sum_mul]
  --> ⊢ ∑ i, 20 / ↑M * (pc i * k i t) / ↑n ^ 2 * … = …
  congr! 1; /-> x✝ : C;  a✝ : x✝ ∈ univ  ⊢ 20 / ↑M * (pc x✝ * k x✝ t) / ↑n ^ 2 * … = pc x✝ * (20 / ↑M * k x✝ t / ↑n ^ 2 * …) -/ ring

omit p0 p1

theorem int_cpow_sum (a : ι → NNReal) (X : ι → Ten n) (m : ℕ) {f : Ten n → ℝ} (hf : BM f) :
    ∫ R ~ cpow (∑ i, a i • pt (X i)) m, f R = ∑ g : Fin m → ι, (∏ j, (a (g j) : ℝ)) * f (∏ j, X (g j)) := by
  induction m generalizing f with
  --> ⊢ ∫ R ~ cpow (∑ i, a i • pt (X i)) 0, f R = ∑ g, (∏ j, ↑(a (g j))) * f (∏ j, X (g j))
  | zero => simp [cpow, int_pt]
  | succ m ih =>
    --> ih : ∀ {f : Ten n → ℝ}, BM f → ∫ R ~ cpow (∑ i, a i • pt (X i)) m, f R = ∑ g, (∏ j, ↑(a (g j))) * f (∏ j, X (g j))
    --> ⊢ ∫ R ~ cpow (∑ i, a i • pt (X i)) (m + 1), f R = ∑ g, (∏ j, ↑(a (g j))) * f (∏ j, X (g j))
    rw [← (Fin.consEquiv _).sum_comp]
    --> ⊢ … = ∑ i, (∏ j, ↑(a ((Fin.consEquiv fun i => ι) i j))) * f (∏ j, X ((Fin.consEquiv fun i => ι) i j))
    ipush [cpow, ih]
    --> ⊢ ∑ x, ↑(a x) * ∑ g, (∏ j, ↑(a (g j))) * f (X x * ∏ j, X (g j)) = …
    simp [Fintype.sum_prod_type, Fin.prod_univ_succ, mul_sum, mul_assoc]

theorem le_above (hM : 0 < M) (m : ℕ) (k : Tr n → ℝ) (k0 : ∀ t, 0 ≤ k t) : exp (-(20 / n ^ 2 * ∑ t, k t)) / m.factorial *
    ∑ g : Fin m → Tr n × Fin M, (∏ j, 20 / M * k (g j).1 / n ^ 2) * (1 - lo x (∏ j, sg (emb (g j).1) (latPt M 0.6 (g j).2))) ≤
    above x (∑ t, slot M t (k t)) := by
  have (X : Ten n) : lo x X ≤ 1 := by grind [lo]
  refine (le_hasSum (hasSum_V _ (by cont)) m (by cont)).trans_eq' ?_
  --> ⊢ rexp (-tot (∑ t, slot M t (k t))) / ↑m.factorial * ∫ x_1 ~ cpow (∑ t, slot M t (k t)) m, 1 - lo x x_1 = …
  simp only [slot]
  --> ⊢ rexp (-tot (∑ t, ∑ w, (20 / ↑M * k t / ↑n ^ 2).toNNReal • pt (sg (emb t) (latPt M 0.6 ↑w)))) / ↑m.factorial * ∫ x_1 ~ cpow (∑ t, ∑ w, (20 / ↑M * k t / ↑n ^ 2).toNNReal • pt (sg (emb t) (latPt M 0.6 ↑w))) m, 1 - lo x x_1 = …
  rw [← Fintype.sum_prod_type']
  --> ⊢ rexp (-tot (∑ x, (20 / ↑M * k x.1 / ↑n ^ 2).toNNReal • pt (sg (emb x.1) (latPt M 0.6 ↑x.2)))) / ↑m.factorial * ∫ x_1 ~ cpow (∑ x, (20 / ↑M * k x.1 / ↑n ^ 2).toNNReal • pt (sg (emb x.1) (latPt M 0.6 ↑x.2))) m, 1 - lo x x_1 = …
  ipush [int_cpow_sum]
  --> ⊢ rexp (-∑ x, 20 / ↑M * k x.1 / ↑n ^ 2 * 1) / ↑m.factorial * ∑ x_1, (∏ x, 20 / ↑M * k (x_1 x).1 / ↑n ^ 2) * (1 - lo x (∏ j, sg (emb (x_1 j).1) (latPt M 0.6 ↑(x_1 j).2))) = …
  congr 4
  --> ⊢ ∑ x, 20 / ↑M * k x.1 / ↑n ^ 2 * 1 = 20 / ↑n ^ 2 * ∑ t, k t
  rw [Fintype.sum_prod_type (α₂ := Fin M), mul_sum]
  --> ⊢ ∑ x, ∑ y, 20 / ↑M * k (x, y).1 / ↑n ^ 2 * 1 = ∑ i, 20 / ↑n ^ 2 * k i
  congr! 1; simp; /-> x✝ : Tr n;  a✝ : x✝ ∈ univ  ⊢ ↑M * (20 / ↑M * k x✝ / ↑n ^ 2) = 20 / ↑n ^ 2 * k x✝ -/ field

theorem goalA1 : GoalA1 := by
  intro C _ pc K p0 p1 K0 K1 M hM t t0 t1 n hn W m G hG
  --> C : Type;  pc : C → ℝ;  K : C → C → C → ℝ;  p0 : ∀ (c : C), 0 ≤ pc c;  p1 : ∑ c, pc c = 1
  --> K0 : ∀ (a b c : C), 0 ≤ K a b c;  K1 : ∀ (c : C), ∑ a, ∑ b, pc a * pc b * K a b c = 1;  M : ℕ
  --> hM : M > 0;  t : ℝ;  t0 : t > 0;  t1 : t ≤ 1 / 25;  n : ℕ;  hn : n ≥ 5;  W : ℝ;  m : ℕ
  --> G : Finset (Gr C M n m)
  --> hG : ∀ g ∈ G, ∃ I, (∀ (t : Fin 3), Set.InjOn (g.1 t).2 ↑I) ∧ W = ∑ i ∈ I, 20 * ↑↑(g.2 i) / ↑M
  --> ⊢ ∑ g ∈ G, prob pc K g ≤ rexp ((↑n * (20 + 625 * t) - Problem.meanLeast n) * t - W * t)
  let P (c : Fin n → C) := ∏ v, pc (c v)
  have P0 c : 0 ≤ P c := by cont
  trans ∑ c, P c * ∑ b, P b * ∑ a, P a * above (0.6 * W) (∑ t, slot M t (K (a t.1) (b t.2.1) (c t.2.2)))
  --> ⊢ ∑ g ∈ G, prob pc K g ≤ ∑ c, P c * ∑ b, P b * ∑ a, P a * above (0.6 * W) (∑ t, slot M t (K (a t.1) (b t.2.1) (c t.2.2)))
  · grw [← le_above hM m _ fun _ ↦ K0 ..]
    --> ⊢ ∑ g ∈ G, prob pc K g ≤ ∑ c, P c * ∑ b, P b * ∑ a, P a * (rexp (-(20 / ↑n ^ 2 * ∑ t, K (a t.1) (b t.2.1) (c t.2.2))) / ↑m.factorial * ∑ g, (∏ j, 20 / ↑M * K (a (g j).1.1) (b (g j).1.2.1) (c (g j).1.2.2) / ↑n ^ 2) * (1 - lo (0.6 * W) (∏ j, sg (emb (g j).1) (latPt M 0.6 ↑(g j).2))))
    let e : Gr C M n m ≃ (Fin n → C) × (Fin n → C) × (Fin n → C) × (Fin m → Tr n × Fin M) :=
      ⟨fun g ↦ ((g.1 2).1, (g.1 1).1, (g.1 0).1, fun i ↦ (((g.1 0).2 i, (g.1 1).2 i, (g.1 2).2 i), g.2 i)),
        fun (c, b, a, g) ↦ (![(a, fun i ↦ (g i).1.1), (b, fun i ↦ (g i).1.2.1), (c, fun i ↦ (g i).1.2.2)], fun i ↦ (g i).2),
        fun g ↦ Prod.ext (funext fun t ↦ by fin_cases t <;> rfl) rfl, fun _ ↦ rfl⟩
    simp only [mul_sum (ι := Fin _ → (_ : Type))]
    --> ⊢ ∑ g ∈ G, prob pc K g ≤ ∑ x, ∑ x_1, ∑ x_2, ∑ i, P x * (P x_1 * (P x_2 * (rexp (-(20 / ↑n ^ 2 * ∑ t, K (x_2 t.1) (x_1 t.2.1) (x t.2.2))) / ↑m.factorial * ((∏ j, 20 / ↑M * K (x_2 (i j).1.1) (x_1 (i j).1.2.1) (x (i j).1.2.2) / ↑n ^ 2) * (1 - lo (0.6 * W) (∏ j, sg (emb (i j).1) (latPt M 0.6 ↑(i j).2)))))))
    simp only [← Fintype.sum_prod_type']
    --> ⊢ ∑ g ∈ G, prob pc K g ≤ ∑ x, P x.1 * (P x.2.1 * (P x.2.2.1 * (rexp (-(20 / ↑n ^ 2 * ∑ t, K (x.2.2.1 t.1) (x.2.1 t.2.1) (x.1 t.2.2))) / ↑m.factorial * ((∏ j, 20 / ↑M * K (x.2.2.1 (x.2.2.2 j).1.1) (x.2.1 (x.2.2.2 j).1.2.1) (x.1 (x.2.2.2 j).1.2.2) / ↑n ^ 2) * (1 - lo (0.6 * W) (∏ j, sg (emb (x.2.2.2 j).1) (latPt M 0.6 ↑(x.2.2.2 j).2)))))))
    have (X : Ten n) : lo (0.6 * W) X ≤ 1 := by grind [lo]
    rw [← e.sum_comp]
    --> ⊢ ∑ g ∈ G, prob pc K g ≤ ∑ i, P (e i).1 * (P (e i).2.1 * (P (e i).2.2.1 * (rexp (-(20 / ↑n ^ 2 * ∑ t, K ((e i).2.2.1 t.1) ((e i).2.1 t.2.1) ((e i).1 t.2.2))) / ↑m.factorial * ((∏ j, 20 / ↑M * K ((e i).2.2.1 ((e i).2.2.2 j).1.1) ((e i).2.1 ((e i).2.2.2 j).1.2.1) ((e i).1 ((e i).2.2.2 j).1.2.2) / ↑n ^ 2) * (1 - lo (0.6 * W) (∏ j, sg (emb ((e i).2.2.2 j).1) (latPt M 0.6 ↑((e i).2.2.2 j).2)))))))
    refine (sum_le_univ_sum_of_nonneg (by cont)).trans_eq' (sum_congr rfl fun g hg ↦ ?_)
    --> g : Gr C M n m;  hg : g ∈ G
    --> ⊢ P (e g).1 * (P (e g).2.1 * (P (e g).2.2.1 * (rexp (-(20 / ↑n ^ 2 * ∑ t, K ((e g).2.2.1 t.1) ((e g).2.1 t.2.1) ((e g).1 t.2.2))) / ↑m.factorial * ((∏ j, 20 / ↑M * K ((e g).2.2.1 ((e g).2.2.2 j).1.1) ((e g).2.1 ((e g).2.2.2 j).1.2.1) ((e g).1 ((e g).2.2.2 j).1.2.2) / ↑n ^ 2) * (1 - lo (0.6 * W) (∏ j, sg (emb ((e g).2.2.2 j).1) (latPt M 0.6 ↑((e g).2.2.2 j).2))))))) = prob pc K g
    obtain ⟨I, a, rfl⟩ := hG g hg
    --> I : Finset (Fin m);  a : ∀ (t : Fin 3), Set.InjOn (g.1 t).2 ↑I
    --> hG : ∀ g_1 ∈ G, ∃ I_1, (∀ (t : Fin 3), Set.InjOn (g_1.1 t).2 ↑I_1) ∧ ∑ i ∈ I, 20 * ↑↑(g.2 i) / ↑M = ∑ i ∈ I_1, 20 * ↑↑(g_1.2 i) / ↑M
    --> this : ∀ (X : Ten n), lo (0.6 * ∑ i ∈ I, 20 * ↑↑(g.2 i) / ↑M) X ≤ 1
    --> ⊢ P (e g).1 * (P (e g).2.1 * (P (e g).2.2.1 * (… * (… * (1 - lo (0.6 * ∑ i ∈ I, 20 * ↑↑(g.2 i) / ↑M) …))))) = prob pc K g
    rw [lo, if_neg (not_lt.2 (le_trans ?_ (le_O' _ I (fun i ↦ ((e g).2.2.2 i).1) fun i b j c h ↦ h.elim3 (a 0 b c) (a 1 b c) (a 2 b c))))]
    --> ⊢ P (e g).1 * (P (e g).2.1 * (P (e g).2.2.1 * (… * (… * (1 - 0))))) = prob pc K g
    · simp only [show e g = (_, _, _, _) from rfl, prob, mass, sum_ms, Fin.prod_univ_three, Fintype.sum_prod_type, P]; ring
    --> ⊢ 0.6 * ∑ i ∈ I, 20 * ↑↑(g.2 i) / ↑M ≤ ∑ i ∈ I, log (… (emb ((e g).2.2.2 i).1)).val
    rw [mul_sum]
    --> ⊢ ∑ i ∈ I, 0.6 * (20 * ↑↑(g.2 i) / ↑M) ≤ …
    gcongr with i
    --> i : Fin m;  a✝ : i ∈ I  ⊢ 0.6 * (20 * ↑↑(g.2 i) / ↑M) ≤ …
    have : 20 * (g.2 i : ℝ) / M ≤ 20 := by grw [(g.2 i).2.le]; /-> ⊢ 20 * ↑M / ↑M ≤ 20 -/ simp [hM.ne']
    grw [← mul_prod_erase _ _ (mem_univ i), Pi.mul_apply, Act.val_mul, ← le_max_left, sg, if_pos rfl, latPt, log_clip]
    --> ⊢ 0.6 * (20 * ↑↑(g.2 i) / ↑M) ≤ max 0 (0.6 * (20 * ↑↑((e g).2.2.2 i).2 / ↑M))
    exacts [le_max_right .., (mul_le_mul_of_nonneg_left this (by cont)).trans (by norm_num)]
  --> ⊢ ∑ c, P c * ∑ b, P b * ∑ a, P a * above (0.6 * W) (∑ t, slot M t (K (a t.1) (b t.2.1) (c t.2.2))) ≤ …
  have a (b c : Fin n → C) := above_avg (x := 0.6 * W) (M := M) p0 p1 (·.1) fun a t ↦ K a (b t.2.1) (c t.2.2)
  --> a : ∀ (b c : Fin n → C), ∑ c_1, (∏ v, pc (c_1 v)) * above (0.6 * W) (∑ t, slot M t (K (c_1 t.1) (b t.2.1) (c t.2.2))) ≤ above (0.6 * W) (∑ t, slot M t (∑ a, pc a * K a (b t.2.1) (c t.2.2)))
  have b (c : Fin n → C) := above_avg (x := 0.6 * W) (M := M) p0 p1 (·.2.1) fun b t ↦ ∑ a, pc a * K a b (c t.2.2)
  --> b : ∀ (c : Fin n → C), ∑ c_1, (∏ v, pc (c_1 v)) * above (0.6 * W) (∑ t, slot M t (∑ a, pc a * K a (c_1 t.2.1) (c t.2.2))) ≤ above (0.6 * W) (∑ t, slot M t (∑ a, pc a * ∑ a_1, pc a_1 * K a_1 a (c t.2.2)))
  have c c : ∑ b, pc b * ∑ a, pc a * K a b c = 1 := by rw [← K1 c, sum_comm]; simp only [mul_sum]; congr! 2; /-> a✝¹ : x✝¹ ∈ univ;  a✝ : x✝ ∈ univ  ⊢ pc x✝¹ * (pc x✝ * K x✝ x✝¹ c) = pc x✝ * pc x✝¹ * K x✝ x✝¹ c -/ ring
  grw [a, b]
  --> ⊢ ∑ c, P c * above (0.6 * W) (∑ t, slot M t (∑ a, pc a * ∑ a_1, pc a_1 * K a_1 a (c t.2.2))) ≤ …
  simp only [c, ← sum_mul, P, ← Fintype.sum_pow, p1, one_pow, one_mul]
  --> ⊢ above (0.6 * W) (∑ x, slot M x 1) ≤ rexp ((↑n * (20 + 625 * t) - Problem.meanLeast n) * t - W * t)
  grw [above_one hM hn (t := t / 0.6) (by cont) (by linear_combination 25 * t1)]
  --> ⊢ rexp (t / 0.6 * (0.6 * (20 * ↑n - Problem.meanLeast n)) + ↑n * (t / 0.6 * 15) ^ 2 - t / 0.6 * (0.6 * W)) ≤ …
  exact exp_le_exp.2 (le_of_eq (by ring))

theorem _root_.AP.Ax.goalFin : Ax.GoalFin := goalFin_of goalA1

end AP.A2x
end
end

section -- A.Main
open MeasureTheory Filter Finset

namespace AP.Pl

theorem Env.exists_scheme {M : ℕ} [NeZero M] {T : Type} [MeasurableSpace T] [Fintype T] [TopologicalSpace T] [Cpt T] (g : Env M T)
    (hs : g.Sat g.ω g.ν) (he : Endogenous g.ω g.ν) {η ε B : ℝ} (hB : ∀ l p q r, ZZ l p q r ≤ B)
    (h1 : 20 * (B * ∫ x ~ g.pc, if g.seed x then 1 else 0) < η) (h2 : U g.ω (full g.ν) < ε) :
    ∃ (C X : Type) (_ : Fintype C) (_ : Fintype X) (_ : DecidableEq X) (s : Ax.Scheme M C X) (γ : _),
      s.Valid ∧ s.hints ≤ η ∧ 3 * s.starKL - 2 * s.edgeKL γ ≤ ε ∧ s.weight = J g.ω g.ν gain * (20 / M / g.c) := by
  have : Continuous fun x ↦ if g.seed x then (1 : ℝ) else 0 := continuous_of_discreteTopology
  have : Continuous fun k ↦ g.lat k := continuous_of_discreteTopology
  have := mem_closure_iff.1 (reach hs he) ({ρ | 20 * (B * ∫ z ~ ρ, g.err z.2.1 z.1 z.2.2) < η} ∩
    {ρ | 3 * (∫ p ~ full g.ν, xlx (Λ p)) - 2 * (g.EF (·.1) (·.2) ρ + 20) < ε})
    (.inter (isOpen_lt (by cont) (by cont)) (isOpen_lt (by cont) (by cont))) ⟨by
      --> ⊢ (g.glue fun x => FiniteMeasure.map (full g.ν) fun p => (p, p)) ∈ {ρ | 20 * (B * ∫ z ~ ρ, g.err z.2.1 z.1 z.2.2) < η}
      ipush [Set.mem_ofPred]; simpa [Env.err], h2.trans_eq' <| by
      --> ⊢ U g.ω (full g.ν) = (3 * ∫ p ~ full g.ν, xlx (Λ p)) - 2 * (g.EF (fun x => x.1) (fun x => x.2) (g.glue fun x => FiniteMeasure.map (full g.ν) fun p => (p, p)) + 20)
      have k (c) : ∫ a ~ g.pc, ∫ b ~ g.pc, g.K a b c = 1 := g.K_sum c
      have e (f : Act → Pair → Pair → Pair → ℝ) (h : BM fun p : Act × Pair × Pair × Pair ↦ f p.1 p.2.1 p.2.2.1 p.2.2.2) :
          ∫ w ~ Ω M, ∫ r ~ full g.ν, ∫ p ~ full g.ν, ∫ q ~ full g.ν, ZZ (g.lat w) p q r * f (g.lat w) p q r = J g.ω g.ν f := by
        have := bm4 h; rw [J, int_map]; icongr w; /-> this : ∀ (Z : Type) (x : MeasurableSpace Z) (l : Z → Act) (a b c : Z → Pair), Measurable l → Measurable a → Measurable b → Measurable c → BM fun z => f (l z) (a z) (b z) (c z);  w : Fin M  ⊢ … = ∫ p ~ full g.ν, ∫ q ~ full g.ν, ∫ r ~ full g.ν, ZZ (g.lat w) p q r * f (g.lat w) p q r -/ exact .symm int_rot3
      have e1 := (e (fun _ _ _ _ ↦ 1) (by cont)).trans (J_one.trans (Eq.trans tot_map tot_Ω))
      --> e1 : ∫ w ~ Ω M, ∫ r ~ full g.ν, ∫ p ~ full g.ν, ∫ q ~ full g.ν, ZZ (g.lat w) p q r * 1 = 20
      have e2 (l p q r) : Λ p * Λ q * Λ r * (gam l p q r).exp = ZZ l p q r := by isimp [gam, Real.exp_log, mul_div_cancel₀]
      isimp [Env.EF, Env.Tri, Env.int_glue, int_map (ν := full g.ν) _ _, e2]
      --> ⊢ U g.ω (full g.ν) = (3 * ∫ p ~ full g.ν, xlx (Λ p)) - 2 * (((∫ w ~ Ω M, ∫ x ~ g.pc, ∫ y ~ full g.ν, ∫ x_1 ~ g.pc, ∫ y_1 ~ full g.ν, ∫ x_2 ~ g.pc, ∫ y_2 ~ full g.ν, g.K x_1 x_2 x * (ZZ (g.lat w) y_1 y_2 y * gam (g.lat w) y_1 y_2 y)) - ∫ w ~ Ω M, ∫ x ~ g.pc, ∫ y ~ full g.ν, ∫ x_1 ~ g.pc, ∫ y_1 ~ full g.ν, ∫ x_2 ~ g.pc, ∫ y_2 ~ full g.ν, g.K x_1 x_2 x * ZZ (g.lat w) y_1 y_2 y) + 20)
      simp only [int_const_mul, int_mul_const, k, one_mul, int_const_prob, mul_one] at e1 ⊢
      --> e1 : ∫ w ~ Ω M, ∫ r ~ full g.ν, ∫ p ~ full g.ν, ∫ q ~ full g.ν, ZZ (g.lat w) p q r = 20
      --> ⊢ U g.ω (full g.ν) = (3 * ∫ p ~ full g.ν, xlx (Λ p)) - 2 * (((∫ w ~ Ω M, ∫ y ~ full g.ν, ∫ x ~ full g.ν, ∫ x_1 ~ full g.ν, ZZ (g.lat w) x x_1 y * gam (g.lat w) x x_1 y) - ∫ w ~ Ω M, ∫ y ~ full g.ν, ∫ x ~ full g.ν, ∫ x_1 ~ full g.ν, ZZ (g.lat w) x x_1 y) + 20)
      rw [e gam (by cont), e1, sub_add_cancel, U, G₂_eq]; /-> ⊢ (3 * ∫ p ~ full g.ν, Λ p * Real.log (Λ p)) - 2 * ∫ l ~ g.ω, ∫ p ~ full g.ν, ∫ q ~ full g.ν, ∫ r ~ full g.ν, zz l p.2 q.2 r.2 / zz l p.1 q.1 r.1 * Real.log (zz l p.2 q.2 r.2 / zz l p.1 q.1 r.1 / (Λ p * Λ q * Λ r)) = (3 * ∫ p ~ full g.ν, xlx (Λ p)) - 2 * J g.ω g.ν gam -/ rfl⟩
  --> this : ({ρ | 20 * (B * ∫ z ~ ρ, g.err z.2.1 z.1 z.2.2) < η} ∩ {ρ | (3 * ∫ p ~ full g.ν, xlx (Λ p)) - 2 * (g.EF (fun x => x.1) (fun x => x.2) ρ + 20) < ε} ∩ {ρ | Reach g ρ}).Nonempty
  obtain ⟨_, ⟨a, b⟩, s, k, o, rfl⟩ := this
  --> this : Continuous fun k => g.lat k;  pm✝ : Law (Fin n✝);  s : Sch g pm✝ X✝;  k : X✝ → Pair
  --> o : Obs s.f s.u (fun x => g.seed (s.cls x).1 = true) k
  --> a : (FiniteMeasure.map s.ρ fun z => (z.1, (s.cls z.2).1, k z.2)) ∈ {ρ | 20 * (B * ∫ z ~ ρ, g.err z.2.1 z.1 z.2.2) < η}
  --> b : (FiniteMeasure.map s.ρ fun z => (z.1, (s.cls z.2).1, k z.2)) ∈ {ρ | (3 * ∫ p ~ full g.ν, xlx (Λ p)) - 2 * (g.EF (fun x => x.1) (fun x => x.2) ρ + 20) < ε}
  classical
  refine ⟨_, _, _, _, _, _, fun y x ↦ gam (g.lat y.1) (k y.2.1) (k y.2.2) (k x), s.valid k o, (s.hints_le k hB).trans ?_, ?_, s.weight_eq k⟩
  --> ⊢ 20 * (B * ∫ z ~ s.ρ, g.err (s.cls z.2).1 z.1 (k z.2)) ≤ η
  · rw [Set.mem_ofPred, int_map] at a; /-> a : 20 * (B * ∫ y ~ s.ρ, g.err (y.1, (s.cls y.2).1, k y.2).2.1 (y.1, (s.cls y.2).1, k y.2).1 (y.1, (s.cls y.2).1, k y.2).2.2) < η -/ exact a.le
  --> ⊢ (3 * (s.fin k).starKL - 2 * (s.fin k).edgeKL fun y x => gam (g.lat y.1) (k y.2.1) (k y.2.2) (k x)) ≤ ε
  · grw [s.starKL_le, s.edgeKL_eq]; isimp [Set.mem_ofPred, Env.EF, Env.Tri, int_map] at b; exact b.le

theorem goalA_of_fin (H : Ax.GoalFin) : GoalA := fun δ δ0 ↦ by
  --> ⊢ ∃ ε > 0, ∀ᶠ (M : ℕ) in atTop, ∀ (y : ℝ) (ν : Law Survey), 0.6 ≤ y → y ≤ 0.62 → Fixed (latActs M y) ν → (∀ᵐ (Φ : Survey) ∂↑ν, OnLattice M y Φ) → Endogenous (latActs M y) ν → NoMiddle (latActs M y) ν → 0 < U (latActs M y) (full ν) → U (latActs M y) (full ν) ≤ ε → value ≤ 20 - bethe (latActs M y) (E (latActs M y) ν ν) / y + δ
  obtain ⟨ε, ε0, H⟩ := H (δ / 2) (by cont)
  --> ε : ℝ;  ε0 : ε > 0
  --> H : ∀ M > 0, ∃ η > 0, ∀ (C X : Type) [inst : Fintype C] [inst_1 : Fintype X] [inst_2 : DecidableEq X] (s : Ax.Scheme M C X) (g : Ax.In M X → X → ℝ), s.Valid → s.hints ≤ η → 3 * s.starKL - 2 * s.edgeKL g ≤ ε → value ≤ 20 - s.weight + δ / 2
  refine ⟨ε / 2, by cont, ?_⟩
  --> ⊢ ∀ᶠ (M : ℕ) in atTop, ∀ (y : ℝ) (ν : Law Survey), 0.6 ≤ y → y ≤ 0.62 → Fixed (latActs M y) ν → … → Endogenous (latActs M y) ν → NoMiddle (latActs M y) ν → 0 < U (latActs M y) (full ν) → U (latActs M y) (full ν) ≤ ε / 2 → …
  filter_upwards [eventually_gt_atTop 0, (tendsto_const_div_atTop_nhds_zero_nat (20 : ℝ)).eventually_le_const (by cont : 0 < δ / 10 ^ 6)]
    with M M0 hM y ν y1 y2 fx ol he hB u1 u2
  --> M : ℕ;  M0 : 0 < M;  hM : 20 / ↑M ≤ δ / 10 ^ 6;  y : ℝ;  ν : Law Survey;  y1 : 0.6 ≤ y;  y2 : y ≤ 0.62
  --> fx : Fixed (latActs M y) ν;  ol : ∀ᵐ (Φ : Survey) ∂↑ν, OnLattice M y Φ
  --> he : Endogenous (latActs M y) ν;  hB : NoMiddle (latActs M y) ν;  u1 : 0 < U (latActs M y) (full ν)
  --> u2 : U (latActs M y) (full ν) ≤ ε / 2
  obtain ⟨η, η0, H⟩ := H M M0
  --> η : ℝ;  η0 : η > 0
  --> H : ∀ (C X : Type) [inst : Fintype C] [inst_1 : Fintype X] [inst_2 : DecidableEq X] (s : Ax.Scheme M C X) (g : Ax.In M X → X → ℝ), s.Valid → s.hints ≤ η → 3 * s.starKL - 2 * s.edgeKL g ≤ ε → value ≤ 20 - s.weight + δ / 2
  obtain ⟨B, B0, b⟩ := continuous_ZZ.bm.bdd'
  --> B : ℝ;  B0 : B > 0;  b : ∀ (x : Act × Pair × Pair × Pair), |ZZ x.1 x.2.1 x.2.2.1 x.2.2.2| ≤ B
  obtain ⟨N, _, g, hs, h1⟩ := saturation fx hB u1 (η := η / 20 / B) (by cont)
  --> N : ℕ;  w✝ : NeZero N;  g : Geo (ZMod N);  hs : g.Sat (latActs M y) ν
  --> h1 : (∫ x ~ g.pc, if g.seed x = true then 1 else 0) < η / 20 / B
  have := NeZero.of_pos M0
  --> this : NeZero M
  have y0 : 0 < y := by linarith
  have v (k : Fin M) : (latPt M y k).val = Real.exp (20 * y / M * k) := by
    rw [latPt, clip_val' (Real.one_le_exp (by positivity))]; /-> ⊢ Real.exp (y * (20 * ↑↑k / ↑M)) = Real.exp (20 * y / ↑M * ↑↑k) -/ ring_nf
    --> ⊢ Real.exp (y * (20 * ↑↑k / ↑M)) ≤ 250000
    grw [y2, k.2.le, mul_div_cancel_right₀ _ (by positivity)]
    --> ⊢ Real.exp (0.62 * 20) ≤ 250000
    refine le_of_pow_le_pow_left₀ (n := 5) (by simp) (by simp) ?_
    --> ⊢ Real.exp (0.62 * 20) ^ 5 ≤ 250000 ^ 5
    grw [← Real.exp_nat_mul, show (5 : ℕ) * (0.62 * 20 : ℝ) = (62 : ℕ) by norm_num, ← Real.exp_one_pow, Real.exp_one_lt_d9]; norm_num
  have e : latActs M y = (Ω M).map (latPt M y ·) := law_ext fun f hf ↦ by ipush [latActs, Ω, sum_range]
  rw [e] at fx he u1 u2 hs ⊢
  --> fx : Fixed (FiniteMeasure.map (Ω M) fun x => latPt M y ↑x) ν
  --> he : Endogenous (FiniteMeasure.map (Ω M) fun x => latPt M y ↑x) ν
  --> u1 : 0 < U (FiniteMeasure.map (Ω M) fun x => latPt M y ↑x) (full ν)
  --> u2 : U (FiniteMeasure.map (Ω M) fun x => latPt M y ↑x) (full ν) ≤ ε / 2
  --> hs : g.Sat (FiniteMeasure.map (Ω M) fun x => latPt M y ↑x) ν
  --> ⊢ value ≤ 20 - bethe (FiniteMeasure.map (Ω M) fun x => latPt M y ↑x) (E (FiniteMeasure.map (Ω M) fun x => latPt M y ↑x) ν ν) / y + δ
  let g' : Env M _ := ⟨g, (latPt M y ·), ν, _, by positivity, v, ol.mono fun _ h ↦ h.mono fun _ ⟨k, a, b⟩ ↦ ⟨⟨k, a⟩, b⟩, fx⟩
  obtain ⟨C, X, _, _, _, s, γ, a1, a2, a3, a4⟩ := g'.exists_scheme hs he (fun l p q r ↦ le_of_abs_le (b (l, p, q, r)))
    ((lt_div_iff₀' (by cont)).1 ((lt_div_iff₀' B0).1 h1)) (u2.trans_lt (half_lt_self ε0))
  --> C X : Type;  w✝² : Fintype C;  w✝¹ : Fintype X;  w✝ : DecidableEq X;  s : Ax.Scheme M C X
  --> γ : Ax.In M X → X → ℝ;  a1 : s.Valid;  a2 : s.hints ≤ η;  a3 : 3 * s.starKL - 2 * s.edgeKL γ ≤ ε
  --> a4 : s.weight = J g'.ω g'.ν gain * (20 / ↑M / g'.c)
  have := bethe_le fx (κ := 20 / M * 250000) fun x ↦ by
    --> x : ℝ
    --> ⊢ (∫ l ~ FiniteMeasure.map (Ω M) fun x => latPt M y ↑x, if x = Real.log l.val then Real.log l.val else 0) ≤ 20 / ↑M * 250000
    ipush [int_Ω, ← mul_sum, ← sum_filter]; gcongr
    --> ⊢ ∑ a with x = Real.log (latPt M y ↑a).val, Real.log (latPt M y ↑a).val ≤ 250000
    grw [sum_le_card_nsmul _ _ 250000 fun k _ ↦ (Real.log_le_self (by cont)).trans (Act.le_max _), card_le_one.2, one_smul]
    --> ⊢ ∀ a ∈ {a | x = Real.log (latPt M y ↑a).val}, ∀ b ∈ {a | x = Real.log (latPt M y ↑a).val}, a = b
    · simp +contextual [v, y0.ne', M0.ne', Fin.val_inj]
  --> this : bethe (FiniteMeasure.map (Ω M) fun x => latPt M y ↑x) (E (FiniteMeasure.map (Ω M) fun x => latPt M y ↑x) ν ν) + U (FiniteMeasure.map (Ω M) fun x => latPt M y ↑x) (full ν) ≤ J (FiniteMeasure.map (Ω M) fun x => latPt M y ↑x) ν gain + 20 / ↑M * 250000
  grw [H C X s γ a1 a2 a3, a4, show 20 / M / g'.c = y⁻¹ by simp only [g']; /-> ⊢ 20 / ↑M / (20 * y / ↑M) = y⁻¹ -/ field_simp]
  --> ⊢ 20 - J g'.ω g'.ν gain * y⁻¹ + δ / 2 ≤ …
  have k : δ / 4 / y ≤ δ / 2 := by grw [← y1]; norm_num; /-> ⊢ δ / 4 / (3 / 5) ≤ δ / 2 -/ linarith
  simp only [Env.ω, g']; /-> ⊢ 20 - J … ν gain * y⁻¹ + δ / 2 ≤ 20 - bethe … (E (FiniteMeasure.map (Ω M) fun x => latPt M y ↑x) ν ν) / y + δ -/ linear_combination (this + u1.le + 250000 * hM) / y + k

end AP.Pl
end

section -- A.Goal
theorem AP.goalA : AP.GoalA := AP.Pl.goalA_of_fin AP.Ax.goalFin
end

section -- Core.Conf
open MeasureTheory Filter Topology

noncomputable section
set_option maxHeartbeats 200000

namespace AP

/-! Characters of the monoid of surveys. -/

variable {X : Type*} [MeasurableSpace X] {Φ Ψ : Survey} {g h : Act → ℝ} {t : ℝ} {μ μ₀ ν ν' : Law Survey}

/-- Lebesgue measure on the thresholds `[1, 250000]`. -/
def leb : Law Act := FiniteMeasure.map ⟨volume.restrict (.Ioc 1 250000), inferInstance⟩ clip

theorem int_leb (f : ℝ → ℝ) (hf : Measurable f := by cont) : ∫ s ~ leb, f s.val = ∫ s in 1..250000, f s := by
  rw [intervalIntegral.integral_of_le (by cont)]
  --> ⊢ ∫ s ~ leb, f s.val = ∫ (x : ℝ) in Set.Ioc 1 250000, f x ∂volume
  exact Eq.trans int_map (setIntegral_congr_fun measurableSet_Ioc fun s h ↦ congrArg f (clip_val' h.1.le h.2))
@[ipush] theorem tot_leb : tot leb = 249999 := (int_leb (fun _ ↦ 1) (by cont)).trans (by norm_num)

theorem tail_nonneg (Φ s) : 0 ≤ tail Φ s := by unfold tail; /-> ⊢ 0 ≤ ∫ a ~ Φ.law, if s < a.val then 1 else 0 -/ cont
theorem tail_le_one (Φ s) : tail Φ s ≤ 1 := int_le_const fun _ ↦ by split_ifs <;> cont
theorem tail_anti (Φ) : Antitone (tail Φ) := fun _ _ _ ↦ int_mono fun _ ↦ by grind
@[fun_prop] theorem bm_tail : BM fun p : Survey × ℝ ↦ tail p.1 p.2 := by cont
theorem tail_sure {a : Act} : tail (sure a) t = if t < a.val then 1 else 0 := int_sure
theorem tail_mul : tail (Φ * Ψ) t = tail Φ t + tail Ψ t - tail Φ t * tail Ψ t := by
  have (a b : ℝ) : (if t < max a b then 1 else 0 : ℝ) = ite (t < a) 1 0 + ite (t < b) 1 0 - ite (t < a) 1 0 * ite (t < b) 1 0 := by grind
  ipush [tail, this]; /-> ⊢ (∫ a ~ Φ.law, ∫ b ~ Ψ.law, ((if t < a.val then 1 else 0) + if t < b.val then 1 else 0) - (if t < a.val then 1 else 0) * if t < b.val then 1 else 0) = ((∫ a ~ Φ.law, if t < a.val then 1 else 0) + ∫ a ~ Ψ.law, if t < a.val then 1 else 0) - (∫ a ~ Φ.law, if t < a.val then 1 else 0) * ∫ a ~ Ψ.law, if t < a.val then 1 else 0 -/ isplit

theorem int_tail_mul (f : ℝ → ℝ) (hf : Measurable f := by cont) (hb : BM fun s : Act ↦ f s.val := by cont) :
    ∫ s ~ leb, tail Φ s.val * f s.val = ∫ a ~ Φ.law, ∫ s in 1..a.val, f s := by
  ipull [tail]; rw [int_swap]; icongr a
  --> a : Act  ⊢ ∫ x ~ leb, (if x.val < a.val then 1 else 0) * f x.val = ∫ (s : ℝ) in 1..a.val, f s
  rw [int_leb fun s ↦ ite (s < a.val) 1 0 * f s, ← intervalIntegral.integral_indicator ⟨a.2, a.3⟩]
  --> ⊢ ∫ (s : ℝ) in 1..250000, (if s < a.val then 1 else 0) * f s = ∫ (x : ℝ) in 1..250000, {x | x ≤ a.val}.indicator f x
  exact intervalIntegral.integral_congr_ae ((volume.ae_ne a.val).mono fun s h _ ↦ by simp [Set.indicator, h.le_iff_lt])
theorem int_tail : ∫ s ~ leb, tail Φ s.val = S Φ - 1 := by
  simpa (disch := cont) [int_sub, S] using int_tail_mul (Φ := Φ) fun _ ↦ 1
theorem int_tail_tail : ∫ s ~ leb, tail Φ s.val * tail Ψ s.val = dot Φ Ψ - 1 := by
  have := int_tail (Φ := Φ * Ψ)
  --> this : ∫ s ~ leb, tail (Φ * Ψ) s.val = S (Φ * Ψ) - 1
  simp only [tail_mul] at this
  --> this : ∫ s ~ leb, tail Φ s.val + tail Ψ s.val - tail Φ s.val * tail Ψ s.val = S (Φ * Ψ) - 1
  isplit [int_tail, S_mul] at this; /-> this : S Φ - 1 + (S Ψ - 1) - ∫ x ~ leb, tail Φ x.val * tail Ψ x.val = S Φ + S Ψ - dot Φ Ψ - 1 -/ linear_combination -this

def cdf (Φ : Survey) (s : Act) : ℝ := 1 - tail Φ s.val
theorem cdf_nonneg (Φ s) : 0 ≤ cdf Φ s := by unfold cdf; /-> ⊢ 0 ≤ 1 - tail Φ s.val -/ cont
theorem cdf_le_one (Φ s) : cdf Φ s ≤ 1 := sub_le_self _ (by cont)
theorem cdf_one : cdf 1 = fun _ ↦ 1 := funext fun s ↦ by simp [cdf, ← sure_one, tail_sure, s.2]
theorem cdf_mul : cdf (Φ * Ψ) = fun s ↦ cdf Φ s * cdf Ψ s := funext fun s ↦ by simp only [cdf, tail_mul]; /-> ⊢ 1 - (tail Φ s.val + tail Ψ s.val - tail Φ s.val * tail Ψ s.val) = (1 - tail Φ s.val) * (1 - tail Ψ s.val) -/ ring
theorem int_cdf : ∫ s ~ leb, cdf Φ s = 250000 - S Φ := by isplit [cdf, int_tail, tot_leb]; /-> ⊢ 249999 * 1 - (S Φ - 1) = 250000 - S Φ -/ ring

/-- A finite list of thresholds: its length and its entries. -/
structure Conf where out : ℕ × (ℕ → Act)
instance : MeasurableSpace Conf := .comap Conf.out inferInstance
@[fun_prop] theorem Conf.measurable_out : Measurable Conf.out := comap_measurable _
@[fun_prop] theorem Conf.measurable_mk : Measurable Conf.mk := measurable_comap_iff.2 measurable_id

variable {τ : Conf}

/-- `∏ s ∈ τ, h s`. -/
def cprod (h : Act → ℝ) (τ : Conf) : ℝ := ∏ i ∈ .range τ.1.1, h (τ.1.2 i)
theorem cprod_mul : cprod g τ * cprod h τ = cprod (fun s ↦ g s * h s) τ := Finset.prod_mul_distrib.symm
theorem cprod_one : cprod (fun _ ↦ 1) τ = 1 := Finset.prod_const_one
theorem abs_cprod : |cprod h τ| = cprod (|h ·|) τ := Finset.abs_prod ..
theorem cprod_nonneg (h0 : ∀ s, 0 ≤ h s) : 0 ≤ cprod h τ := Finset.prod_nonneg (by cont)
theorem cprod_le_one (h0 : ∀ s, 0 ≤ h s) (h1 : ∀ s, h s ≤ 1) : cprod h τ ≤ 1 := Finset.prod_le_one (by cont) fun _ _ ↦ h1 _
@[fun_prop] theorem measurable_cprod {h : X → Act → ℝ} {τ : X → Conf} (hh : Measurable fun p : X × Act ↦ h p.1 p.2) (hτ : Measurable τ) :
    Measurable fun x ↦ cprod (h x) (τ x) :=
  (measurable_from_prod_countable_right (mβ := ‹_›) (f := fun p : ℕ × X ↦ ∏ i ∈ .range p.1, h p.2 ((τ p.2).1.2 i)) (by dsimp only; cont)).comp
    (f := fun x ↦ ((τ x).1.1, x)) (by cont)
@[fun_prop] theorem bm_cprod {h : X → Act → ℝ} {τ : X → Conf} (h1 : ∀ x s, |h x s| ≤ 1) (hh : Measurable fun p : X × Act ↦ h p.1 p.2)
    (hτ : Measurable τ) : BM fun x ↦ cprod (h x) (τ x) := ⟨by cont, 1, fun _ ↦ abs_cprod ▸ by cont⟩

def χ (τ : Conf) (Φ : Survey) : ℝ := cprod (cdf Φ) τ
theorem χ_nonneg : 0 ≤ χ τ Φ := cprod_nonneg (by cont)
theorem χ_le_one : χ τ Φ ≤ 1 := cprod_le_one (by cont) (by cont)
theorem χ_one : χ τ 1 = 1 := by rw [χ, cdf_one, cprod_one]
theorem χ_mul (Φ Ψ) : χ τ (Φ * Ψ) = χ τ Φ * χ τ Ψ := by simp only [χ, cdf_mul, cprod_mul]
@[fun_prop] theorem bm_χ : BM fun p : Conf × Survey ↦ χ p.1 p.2 := bm_cprod (fun _ _ ↦ by rw [abs_of_nonneg] <;> cont) (by cont) (by cont)

/-- `leb^⊗n`. -/
def confN (n : ℕ) : Law Conf := (FiniteMeasure.pi fun _ : Fin n ↦ leb).map fun x ↦ ⟨n, fun i ↦ if h : i < n then x ⟨i, h⟩ else 1⟩
theorem int_confN {n : ℕ} (hh : Measurable h) : ∫ τ ~ confN n, cprod h τ = (∫ s ~ leb, h s) ^ n := by
  rw [confN, int_map (hu := Conf.measurable_mk.fun_comp (.prodMk (by cont) (measurable_pi_lambda _ fun i ↦ by split_ifs <;> cont)))]
  --> ⊢ ∫ y ~ FiniteMeasure.pi fun x => leb, cprod h { out := (n, fun i => if h : i < n then y ⟨i, h⟩ else 1) } = (∫ s ~ leb, h s) ^ n
  simp [cprod, Finset.prod_range, integral_fintype_prod_eq_pow]

open Classical in
/-- `∑ n, w n • leb^⊗n`. -/
def conf (w : ℕ → ℝ) : Law Conf := if h : IsFiniteMeasure (.sum fun n ↦ ((w n).toNNReal • confN n).toMeasure) then ⟨_, h⟩ else 0

theorem conf_cprod {w : ℕ → ℝ} (w0 : ∀ n, 0 ≤ w n) (hw : Summable fun n ↦ w n * 249999 ^ n) (hh : BM h)
    (k : Summable fun n ↦ w n * (∫ s ~ leb, |h s|) ^ n) :
    Integrable (cprod h) (conf w) ∧ HasSum (fun n ↦ w n * (∫ s ~ leb, h s) ^ n) (∫ τ ~ conf w, cprod h τ) := by
  have i {h} (hh : BM h) (k : Summable fun n ↦ w n * (∫ s ~ leb, |h s|) ^ n) :
      Integrable (cprod h) (.sum fun n ↦ ((w n).toNNReal • confN n).toMeasure) := by
    refine integrable_sum_measure (fun n ↦ .smul_measure_nnreal ?_) (by ipush [Real.norm_eq_abs, abs_cprod, int_confN]; /-> ⊢ Summable fun i => w i * (∫ s ~ leb, |h s|) ^ i -/ exact k)
    --> n : ℕ  ⊢ Integrable (cprod h) ↑(confN n)
    refine .mono' (g := cprod (|h ·| + 1)) (.of_integral_ne_zero (by isplit [int_confN, tot_leb]; cont)) (by cont) (.of_forall fun τ ↦ ?_)
    --> τ : Conf  ⊢ ‖cprod h τ‖ ≤ cprod (fun x => |h x| + 1) τ
    exact abs_cprod.trans_le (Finset.prod_le_prod (by cont) (by simp))
  have := i (.const 1) (by isplit [tot_leb, abs_one, mul_one]; /-> ⊢ Summable fun n => w n * 249999 ^ n -/ exact hw)
  --> this : Integrable (cprod fun x => 1) (Measure.sum fun n => ↑((w n).toNNReal • confN n))
  rw [funext fun τ ↦ cprod_one (τ := τ), integrable_const_iff_isFiniteMeasure one_ne_zero] at this
  --> this : IsFiniteMeasure (Measure.sum fun n => ↑((w n).toNNReal • confN n))
  rw [show conf w = _ from dif_pos this]
  --> ⊢ Integrable (cprod h) ↑⟨Measure.sum fun n => ↑((w n).toNNReal • confN n), this⟩ ∧ HasSum … (∫ τ ~ ⟨Measure.sum fun n => ↑((w n).toNNReal • confN n), this⟩, cprod h τ)
  exact ⟨i hh k, (hasSum_integral_measure (i hh k)).congr_fun fun n ↦ by ipush [int_confN]⟩

theorem int_conf_χ {w : ℕ → ℝ} {K : ℝ → ℝ} (w0 : ∀ n, 0 ≤ w n) (h : ∀ s, 1 ≤ s → s ≤ 250000 → HasSum (fun n ↦ w n * (250000 - s) ^ n) (K s)) :
    ∫ τ ~ conf w, χ τ Φ = K (S Φ) := by
  have a := h _ (one_le_S Φ) (S_le Φ)
  --> a : HasSum (fun n => w n * (250000 - S Φ) ^ n) (K (S Φ))
  rw [← int_cdf] at a
  --> a : HasSum (fun n => w n * (∫ s ~ leb, cdf Φ s) ^ n) (K (S Φ))
  refine (conf_cprod w0 ?_ (by cont) ?_).2.unique a
  --> ⊢ Summable fun n => w n * 249999 ^ n
  · convert (h 1 le_rfl (by cont)).summable; /-> x✝ : ℕ  ⊢ 249999 = 250000 - 1 -/ norm_num
  --> ⊢ Summable fun n => w n * (∫ s ~ leb, |cdf Φ s|) ^ n
  · isimp [abs_of_nonneg]; /-> ⊢ Summable fun n => w n * (∫ s ~ leb, cdf Φ s) ^ n -/ exact a.summable

/-- The Poisson process of rate `t` on the thresholds. -/
def poi (t : ℝ) : Law Conf := conf fun n ↦ Real.exp (-(t * 249999)) * t ^ n / n.factorial

theorem poi_cprod (ht : 0 ≤ t) (hh : BM h) :
    Integrable (cprod h) (poi t) ∧ ∫ τ ~ poi t, cprod h τ = Real.exp (t * ∫ s ~ leb, h s - 1) := by
  have a (x : ℝ) : HasSum (fun n : ℕ ↦ Real.exp (-(t * 249999)) * t ^ n / n.factorial * x ^ n) (Real.exp (t * (x - 249999))) := by
    rw [mul_sub, sub_eq_add_neg, Real.exp_add]
    --> ⊢ HasSum … (Real.exp (t * x) * Real.exp (-(t * 249999)))
    generalize Real.exp (-(t * 249999)) = c
    --> c : ℝ  ⊢ HasSum (fun n => c * t ^ n / ↑n.factorial * x ^ n) (Real.exp (t * x) * c)
    have := NormedSpace.expSeries_div_hasSum_exp (t * x)
    --> this : HasSum (fun n => (t * x) ^ n / ↑n.factorial) (NormedSpace.exp (t * x))
    rw [← Real.exp_eq_exp_ℝ] at this
    --> this : HasSum (fun n => (t * x) ^ n / ↑n.factorial) (Real.exp (t * x))
    exact (this.mul_right c).congr_fun fun n ↦ by ring
  replace a (x) := And.intro (a x) (a x).summable
  --> a : ∀ (x : ℝ), … ∧ Summable fun n => Real.exp (-(t * 249999)) * t ^ n / ↑n.factorial * x ^ n
  have := conf_cprod (by cont) (a 249999).2 hh (a (∫ s ~ leb, |h s|)).2
  --> this : Integrable (cprod h) ↑(conf fun n => Real.exp (-(t * 249999)) * t ^ n / ↑n.factorial) ∧ HasSum (fun n => Real.exp (-(t * 249999)) * t ^ n / ↑n.factorial * (∫ s ~ leb, h s) ^ n) (∫ τ ~ conf fun n => Real.exp (-(t * 249999)) * t ^ n / ↑n.factorial, cprod h τ)
  refine ⟨this.1, this.2.unique ?_⟩
  --> ⊢ HasSum (fun n => Real.exp (-(t * 249999)) * t ^ n / ↑n.factorial * (∫ s ~ leb, h s) ^ n) (Real.exp (t * ∫ s ~ leb, h s - 1))
  isplit [tot_leb, mul_one]; /-> ⊢ HasSum … (Real.exp (t * ((∫ x ~ leb, h x) - 249999))) -/ exact (a _).1
theorem integrable_poi (ht : 0 ≤ t := by cont) (hh : BM h := by cont) : Integrable (cprod h) (poi t) := (poi_cprod ht hh).1
theorem int_poi (ht : 0 ≤ t := by cont) (hh : BM h := by cont) : ∫ τ ~ poi t, cprod h τ = Real.exp (t * ∫ s ~ leb, h s - 1) :=
  (poi_cprod ht hh).2
theorem int_poi_χ (ht : 0 ≤ t := by cont) : ∫ τ ~ poi t, χ τ Φ = Real.exp t * Real.exp (-(t * S Φ)) := by
  unfold χ; rw [int_poi]; isplit [int_cdf, tot_leb, ← Real.exp_add]; congr 1; /-> ⊢ t * (250000 - S Φ - 249999 * 1) = t + -(t * S Φ) -/ ring
theorem isProb_poi (ht : 0 ≤ t) : IsProb (poi t) :=
  isProb_of_tot (by simpa only [χ_one, S_one, mul_one, ← Real.exp_add, add_neg_cancel, Real.exp_zero, tot] using int_poi_χ (Φ := 1) ht)

theorem hasSum_log {s : ℝ} (h1 : 1 ≤ s) (h2 : s ≤ 250000) :
    HasSum (fun n : ℕ ↦ 1 / (n * 250000 ^ n) * (250000 - s) ^ n) (Real.log 250000 - Real.log s) := by
  rw [← hasSum_nat_add_iff' 1]
  --> ⊢ HasSum (fun n => 1 / (↑(n + 1) * 250000 ^ (n + 1)) * (250000 - s) ^ (n + 1)) (Real.log 250000 - Real.log s - ∑ i ∈ Finset.range 1, 1 / (↑i * 250000 ^ i) * (250000 - s) ^ i)
  convert! Real.hasSum_pow_div_log_of_abs_lt_one (x := (250000 - s) / 250000) (by grind) using 1
  --> ⊢ … = fun n => ((250000 - s) / 250000) ^ (n + 1) / (↑n + 1)
  · ext n; push_cast [div_pow]; /-> n : ℕ  ⊢ 1 / ((↑n + 1) * 250000 ^ (n + 1)) * (250000 - s) ^ (n + 1) = (250000 - s) ^ (n + 1) / 250000 ^ (n + 1) / (↑n + 1) -/ field_simp
  --> ⊢ Real.log 250000 - Real.log s - … = -Real.log (1 - (250000 - s) / 250000)
  · isimp [one_sub_div, sub_sub_cancel, Real.log_div]; /-> ⊢ … = -(Real.log s - Real.log 250000) -/ simp

/-- The character measure of `log S`. -/
def dm : Law Conf := conf fun n ↦ 1 / (n * 250000 ^ n)
theorem int_dm_χ : ∫ τ ~ dm, χ τ Φ = Real.log 250000 - Real.log (S Φ) := int_conf_χ (by cont) @hasSum_log

/-- `a_ν(τ)`. -/
def ch (ν : Law Survey) (τ : Conf) : ℝ := ∫ Φ ~ ν, χ τ Φ
theorem ch_V : ch (V μ) τ = Real.exp (ch μ τ - tot μ) := int_V_char χ_one χ_mul
@[fun_prop] theorem up_ch_V : UP fun τ ↦ ch (V μ) τ := by simp only [ch_V]; /-> ⊢ UP fun τ => Real.exp (ch μ τ - tot μ) -/ cont

end AP
end
end

section -- Core.Char
open MeasureTheory Filter Topology

noncomputable section
set_option maxHeartbeats 200000

namespace AP

/-! `kl ≥ ½‖δ‖²_b`, rate by rate. -/

variable {X ι : Type*} [MeasurableSpace X] {Φ : Survey} {t s : ℝ} {μ μ₀ : Law Survey} {τ : Conf}

theorem min_at_one {f f' : ℝ → ℝ} {x : ℝ} (h : ∀ y ≥ min x 1, HasDerivAt f ((y - 1) * f' y) y) (h0 : ∀ y ≥ min x 1, 0 ≤ f' y) : f 1 ≤ f x := by
  have m {a b} (k : a < b) (ha : min x 1 ≤ a) := exists_hasDerivAt_eq_slope f _ k
    (HasDerivAt.continuousOn fun y hy ↦ h y (ha.trans hy.1)) fun y hy ↦ h y (ha.trans hy.1.le)
  --> m : ∀ {a b : ℝ}, a < b → min x 1 ≤ a → ∃ c ∈ Set.Ioo a b, (c - 1) * f' c = (f b - f a) / (b - a)
  obtain k | rfl | k := lt_trichotomy x 1
  on_goal 2 => rfl
  --> k : x < 1
  all_goals
    obtain ⟨y, ⟨a, b⟩, e⟩ := m k (by simp)
    rw [eq_div_iff (sub_pos.2 k).ne'] at e
    have := mul_nonneg (h0 y (by grind)) (sub_pos.2 k).le
    nlinarith

theorem kl_scalar {a b : ℝ} (ha : 0 < a) (hb : 0 < b) : (a - b) ^ 2 / ((2 * b + a) / 3) ≤ 2 * (b - a + (Real.log a - Real.log b) * a) := by
  have := min_at_one (x := a / b) (f := fun x ↦ Real.log x - (x - 1) * (5 * x + 1) / (2 * x * (x + 2))) (f' := fun x ↦ ((x - 1) / (x * (x + 2))) ^ 2)
    (fun y _ ↦ by
      --> y : ℝ;  x✝ : y ≥ min (a / b) 1
      --> ⊢ HasDerivAt (fun x => Real.log x - (x - 1) * (5 * x + 1) / (2 * x * (x + 2))) ((y - 1) * ((y - 1) / (y * (y + 2))) ^ 2) y
      have : 0 < y := by cont
      have i := hasDerivAt_id' y
      --> i : HasDerivAt (fun x => x) 1 y
      exact ((i.log this.ne').fun_sub (((i.sub_const 1).fun_mul ((i.const_mul 5).add_const 1)).fun_div
        ((i.const_mul 2).fun_mul (i.add_const 2)) (by cont))).congr_deriv (by field_simp; ring)) (by cont)
  --> this : Real.log 1 - (1 - 1) * (5 * 1 + 1) / (2 * 1 * (1 + 2)) ≤ Real.log (a / b) - (a / b - 1) * (5 * (a / b) + 1) / (2 * (a / b) * (a / b + 2))
  simp only [Real.log_one, sub_self, zero_mul, zero_div, sub_nonneg, Real.log_div ha.ne' hb.ne'] at this
  --> this : (a / b - 1) * (5 * (a / b) + 1) / (2 * (a / b) * (a / b + 2)) ≤ Real.log a - Real.log b
  grw [← this]; /-> ⊢ (a - b) ^ 2 / ((2 * b + a) / 3) ≤ 2 * (b - a + (a / b - 1) * (5 * (a / b) + 1) / (2 * (a / b) * (a / b + 2)) * a) -/ exact le_of_eq (by field_simp; /-> ⊢ (a - b) ^ 2 * 3 * (a + b * 2) = (b * 2 + a) * (2 * (b - a) * (a + b * 2) + (a - b) * (a * 5 + b)) -/ ring)

section
variable [CommMonoid X] [MeasurableMul₂ X] {μ μ₀ ν : Law X} {f : X → ℝ}

/-- `((μ - μ₀) * ν) f`, with the masses compensated. On a character it is `log (a / a₀) * a_ν`. -/
def dgen (μ μ₀ ν : Law X) (f : X → ℝ) : ℝ := ∫ y ~ ν, gen μ f y - gen μ₀ f y

theorem dgen_char (h1 : f 1 = 1) (hm : ∀ x y, f (x * y) = f x * f y) (hf : BM f := by cont) :
    dgen μ μ₀ ν f = (Real.log (∫ x ~ V μ, f x) - Real.log (∫ x ~ V μ₀, f x)) * ∫ x ~ ν, f x := by
  isplit [dgen, gen, hm, int_V_char h1 hm hf, Real.log_exp]; /-> ⊢ (((∫ x ~ μ, f x) * ∫ x ~ ν, f x) - tot μ * ∫ x ~ ν, f x) - (((∫ x ~ μ₀, f x) * ∫ x ~ ν, f x) - tot μ₀ * ∫ x ~ ν, f x) = ((∫ x ~ μ, f x) - tot μ - ((∫ x ~ μ₀, f x) - tot μ₀)) * ∫ x ~ ν, f x -/ ring

theorem int_dgen {T : Type*} [MeasurableSpace T] {m : Law T} {f : T → X → ℝ} (hf : BM fun p : T × X ↦ f p.1 p.2 := by cont) :
    ∫ τ ~ m, dgen μ μ₀ ν (f τ) = dgen μ μ₀ ν fun x ↦ ∫ τ ~ m, f τ x := by
  unfold dgen gen; rw [int_swap]; icongr y; rw [int_sub, int_swap, int_swap (ν := μ₀)]; /-> y : X  ⊢ (∫ y_1 ~ μ, ∫ x ~ m, f x (y_1 * y) - f x y) - ∫ y_1 ~ μ₀, ∫ x ~ m, f x (y_1 * y) - f x y = (∫ x ~ μ, (fun x => ∫ τ ~ m, f τ x) (x * y) - (fun x => ∫ τ ~ m, f τ x) y) - ∫ x ~ μ₀, (fun x => ∫ τ ~ m, f τ x) (x * y) - (fun x => ∫ τ ~ m, f τ x) y -/ ipull
end

/-- The linear functional with `kl = klf (-log S)`. -/
def klf (μ μ₀ : Law Survey) (f : Survey → ℝ) : ℝ := (∫ Φ ~ V μ₀, f Φ) - (∫ Φ ~ V μ, f Φ) + dgen μ μ₀ (V μ) f

theorem int_klf {m : Law X} {f : X → Survey → ℝ} (hf : BM fun p : X × Survey ↦ f p.1 p.2 := by cont) :
    ∫ x ~ m, klf μ μ₀ (f x) = klf μ μ₀ fun Φ ↦ ∫ x ~ m, f x Φ := by
  isplit [klf, int_dgen]; /-> ⊢ (((∫ x ~ m, ∫ Φ ~ V μ₀, f x Φ) - ∫ x ~ m, ∫ Φ ~ V μ, f x Φ) + dgen μ μ₀ (V μ) fun x => ∫ τ ~ m, f τ x) = ((∫ x ~ V μ₀, ∫ τ ~ m, f τ x) - ∫ x ~ V μ, ∫ τ ~ m, f τ x) + dgen μ μ₀ (V μ) fun x => ∫ τ ~ m, f τ x -/ rw [int_swap, int_swap (ν := V μ)]
theorem klf_affine {f : Survey → ℝ} (a b : ℝ) (hf : BM f := by cont) : klf μ μ₀ (fun Φ ↦ a * f Φ + b) = a * klf μ μ₀ f := by
  isplit [klf, dgen, gen]; ring
theorem kl_eq_klf : kl μ μ₀ = -klf μ μ₀ fun Φ ↦ Real.log (S Φ) := by
  rw [kl, link, link, int_swap, int_swap (μ := μ₀), klf, dgen, int_sub]; simp only [F, gen]; /-> ⊢ (((∫ Φ ~ V μ, Real.log (S Φ)) - ∫ Φ ~ V μ₀, Real.log (S Φ)) - ∫ y ~ V μ, ∫ x ~ μ, Real.log (S (x * y)) - Real.log (S y)) + ∫ y ~ V μ, ∫ x ~ μ₀, Real.log (S (x * y)) - Real.log (S y) = -(((∫ Φ ~ V μ₀, Real.log (S Φ)) - ∫ Φ ~ V μ, Real.log (S Φ)) + ((∫ y ~ V μ, ∫ x ~ μ, Real.log (S (x * y)) - Real.log (S y)) - ∫ y ~ V μ, ∫ x ~ μ₀, Real.log (S (x * y)) - Real.log (S y))) -/ ring
theorem klf_χ : (ch (V μ) τ - ch (V μ₀) τ) ^ 2 / ((2 * ch (V μ₀) τ + ch (V μ) τ) / 3) ≤ 2 * klf μ μ₀ (χ τ) := by
  rw [klf, dgen_char χ_one χ_mul]; /-> ⊢ … ≤ 2 * (((∫ Φ ~ V μ₀, χ τ Φ) - ∫ Φ ~ V μ, χ τ Φ) + (Real.log (∫ x ~ V μ, χ τ x) - Real.log (∫ x ~ V μ₀, χ τ x)) * ∫ x ~ V μ, χ τ x) -/ exact kl_scalar (up_ch_V.pos τ) (up_ch_V.pos τ)

/-- The part of `kl` at rate `t`. -/
def klt (μ μ₀ : Law Survey) (t : ℝ) : ℝ := klf μ μ₀ fun Φ ↦ Real.exp (-(t * S Φ))

theorem le_klt (ht : 0 ≤ t) :
    ∫ τ ~ poi t, (ch (V μ) τ - ch (V μ₀) τ) ^ 2 / ((2 * ch (V μ₀) τ + ch (V μ) τ) / 3) ≤ 2 * (Real.exp t * klt μ μ₀ t) := by
  grw [klf_χ, int_const_mul, int_klf, klt, ← klf_affine (Real.exp t) 0]; /-> ⊢ (2 * klf μ μ₀ fun Φ => ∫ x ~ poi t, χ x Φ) ≤ 2 * klf μ μ₀ fun Φ => Real.exp t * Real.exp (-(t * S Φ)) + 0 -/ isimp [int_poi_χ, add_zero, le_rfl]

/-- `e^{-t} E_τ χ_τ(Φ) ∏_{s ∈ τ} h s` at rate `t`. -/
def lap (t : ℝ) (h : Act → ℝ) (Φ : Survey) : ℝ := Real.exp (-(t * (S Φ + ∫ s ~ leb, cdf Φ s * (1 - h s))))

theorem int_poi_χ_cprod {h : Act → ℝ} (ht : 0 ≤ t := by cont) (hh : BM h := by cont) : ∫ τ ~ poi t, χ τ Φ * cprod h τ = Real.exp t * lap t h Φ := by
  isplit [χ, cprod_mul, int_poi, lap, mul_sub, int_cdf, tot_leb, ← Real.exp_add]; congr 1; /-> ⊢ (t * ∫ x ~ leb, cdf Φ x * h x) - t * (249999 * 1) = t + -(t * (S Φ + ((250000 - S Φ) * 1 - ∫ x ~ leb, cdf Φ x * h x))) -/ ring

theorem int_ch_mul {m : Law Conf} {ν : Law Survey} {f : Conf → ℝ} (hf : Integrable f m := by cont) :
    ∫ τ ~ m, ch ν τ * f τ = ∫ Φ ~ ν, ∫ τ ~ m, χ τ Φ * f τ := by
  ipull [ch]; /-> ⊢ ∫ τ ~ m, ∫ x ~ ν, χ τ x * f τ = ∫ Φ ~ ν, ∫ τ ~ m, χ τ Φ * f τ -/ exact integral_integral_swap (Auto.Imul (hf.comp_fst _) bm_χ)

theorem test_le_klt' (ht : 0 ≤ t) {f : Conf → ℝ} (h1 : Integrable f (poi t)) (h2 : Integrable (f · ^ 2) (poi t)) :
    2 * ((∫ τ ~ poi t, ch (V μ) τ * f τ) - ∫ τ ~ poi t, ch (V μ₀) τ * f τ) -
      (2 * (∫ τ ~ poi t, ch (V μ₀) τ * f τ ^ 2) + ∫ τ ~ poi t, ch (V μ) τ * f τ ^ 2) / 3 ≤ 2 * (Real.exp t * klt μ μ₀ t) := by
  grw [← le_klt ht]; ipull; imono τ
  --> τ : Conf
  --> ⊢ 2 * (ch (V μ) τ * f τ - ch (V μ₀) τ * f τ) - (2 * (ch (V μ₀) τ * f τ ^ 2) + ch (V μ) τ * f τ ^ 2) / 3 ≤ (ch (V μ) τ - ch (V μ₀) τ) ^ 2 / ((2 * ch (V μ₀) τ + ch (V μ) τ) / 3)
  have (μ : Law Survey) := (up_ch_V (μ := μ)).pos τ
  --> this : ∀ (μ : Law Survey), 0 < ch (V μ) τ
  rw [le_div_iff₀ (by cont)]
  --> ⊢ (… - …) * … ≤ (ch (V μ) τ - ch (V μ₀) τ) ^ 2
  linear_combination sq_nonneg (ch (V μ) τ - ch (V μ₀) τ - f τ * ((2 * ch (V μ₀) τ + ch (V μ) τ) / 3))

/-- The bound from the test function `f τ = ∑ c i * cprod (h i) τ`, with no characters left in the statement. -/
theorem test_le_klt (ht : 0 ≤ t) (I : Finset ι) (c : ι → ℝ) (h : ι → Act → ℝ) (hh : ∀ i, BM (h i) := by cont) :
    2 * ((∫ Φ ~ V μ, ∑ i ∈ I, c i * lap t (h i) Φ) - ∫ Φ ~ V μ₀, ∑ i ∈ I, c i * lap t (h i) Φ) -
      (∫ Φ ~ seg (1 / 3) (V μ₀) (V μ), ∑ i ∈ I, ∑ j ∈ I, c i * c j * lap t (fun s ↦ h i s * h j s) Φ) ≤ 2 * klt μ μ₀ t := by
  have i (h) (hh : BM h) := integrable_poi ht hh
  --> i : ∀ (h : Act → ℝ), BM h → Integrable (cprod h) ↑(poi t)
  have e (τ) : (∑ i ∈ I, c i * cprod (h i) τ) ^ 2 = ∑ i ∈ I, ∑ j ∈ I, c i * c j * cprod (fun s ↦ h i s * h j s) τ := by
    simp only [sq, Finset.sum_mul_sum, ← cprod_mul]; congr! 2; /-> x✝¹ : ι;  a✝¹ : x✝¹ ∈ I;  x✝ : ι;  a✝ : x✝ ∈ I  ⊢ c x✝¹ * cprod (h x✝¹) τ * (c x✝ * cprod (h x✝) τ) = c x✝¹ * c x✝ * (cprod (h x✝¹) τ * cprod (h x✝) τ) -/ ring
  refine le_of_mul_le_mul_left (le_trans (le_of_eq ?_) ((test_le_klt' ht (f := fun τ ↦ ∑ i ∈ I, c i * cprod (h i) τ) (by cont)
    (by simp only [e]; cont)).trans_eq (mul_left_comm ..))) (Real.exp_pos t)
  --> ⊢ Real.exp t * (… - …) = 2 * ((∫ τ ~ poi t, ch (V μ) τ * ∑ i ∈ I, c i * cprod (h i) τ) - ∫ τ ~ poi t, ch (V μ₀) τ * ∑ i ∈ I, c i * cprod (h i) τ) - ((2 * ∫ τ ~ poi t, ch (V μ₀) τ * (∑ i ∈ I, c i * cprod (h i) τ) ^ 2) + ∫ τ ~ poi t, ch (V μ) τ * (∑ i ∈ I, c i * cprod (h i) τ) ^ 2) / 3
  rw [int_seg (h1 := by norm_num)]
  --> ⊢ Real.exp t * (… - (((1 - 1 / 3) * ∫ x ~ V μ₀, ∑ i ∈ I, ∑ j ∈ I, c i * c j * lap t (fun s => h i s * h j s) x) + 1 / 3 * ∫ x ~ V μ, ∑ i ∈ I, ∑ j ∈ I, c i * c j * lap t (fun s => h i s * h j s) x)) = …
  simp only [e, Finset.mul_sum, mul_left_comm (ch _ _)]
  --> ⊢ … = 2 * ((∫ τ ~ poi t, ∑ x ∈ I, c x * (ch (V μ) τ * cprod (h x) τ)) - ∫ τ ~ poi t, ∑ x ∈ I, c x * (ch (V μ₀) τ * cprod (h x) τ)) - ((2 * ∫ τ ~ poi t, ∑ x ∈ I, ∑ x_1 ∈ I, c x * c x_1 * (ch (V μ₀) τ * cprod (fun s => h x s * h x_1 s) τ)) + ∫ τ ~ poi t, ∑ x ∈ I, ∑ x_1 ∈ I, c x * c x_1 * (ch (V μ) τ * cprod (fun s => h x s * h x_1 s) τ)) / 3
  isplit [int_ch_mul, int_poi_χ_cprod, mul_left_comm _ (Real.exp t), ← Finset.mul_sum]; ring

theorem klt_nonneg (ht : 0 ≤ t) : 0 ≤ klt μ μ₀ t := by simpa using test_le_klt (μ := μ) (μ₀ := μ₀) ht (∅ : Finset ℕ) 0 fun _ _ ↦ 0

/-- `e^{-t} dt` on `t > 0`. -/
def ex : Law ℝ := ⟨_, isFiniteMeasure_withDensity_ofReal (integrableOn_exp_neg_Ioi 0).2⟩
theorem int_ex {f : ℝ → ℝ} : ∫ t ~ ex, f t = ∫ t in .Ioi 0, Real.exp (-t) * f t := by
  refine (integral_withDensity_eq_integral_toReal_smul (by cont) (.of_forall fun _ ↦ ENNReal.ofReal_lt_top) _).trans ?_
  --> ⊢ ∫ (x : ℝ) in Set.Ioi 0, (ENNReal.ofReal (Real.exp (-x))).toReal • f x ∂volume = …
  isimp [ENNReal.toReal_ofReal, smul_eq_mul]
theorem BM.integrableOn_ex {f : ℝ → ℝ} (h : BM f) : IntegrableOn (fun t ↦ Real.exp (-t) * f t) (.Ioi 0) :=
  Auto.Imul' (integrableOn_exp_neg_Ioi 0) h

theorem int_unif_deriv {f f' : ℝ → ℝ} (h : ∀ t ∈ Set.Icc 0 1, HasDerivAt f (f' t) t) (c : Continuous fun t : unitInterval ↦ f' t := by cont) :
    ∫ t ~ unif, f' t = f 1 - f 0 := by
  rw [int_unif, intervalIntegral.integral_eq_sub_of_hasDerivAt (by rwa [Set.uIcc_of_le zero_le_one])
    ((continuousOn_iff_continuous_domRestrict.2 c).intervalIntegrable_of_Icc zero_le_one)]

theorem bm_exp_neg {f : X → ℝ} (h : ∀ x, 0 ≤ f x := by cont) (hf : Measurable f := by cont) : BM fun x ↦ Real.exp (-f x) :=
  ⟨by cont, 1, by simpa⟩

theorem kl_rates (μ μ₀) : IntegrableOn (fun t ↦ klt μ μ₀ t / t) (.Ioi 0) ∧ ∫ t in .Ioi 0, klt μ μ₀ t / t = kl μ μ₀ := by
  have : BM fun p : ℝ × unitInterval × Survey ↦ Real.exp (-(|p.1| * (p.2.1 * (S p.2.2 - 1)))) := bm_exp_neg
  let f (t : ℝ) (Φ) := ∫ u ~ unif, Real.exp (-(|t| * (u * (S Φ - 1)))) * (1 - S Φ)
  have e : Set.EqOn (fun t ↦ Real.exp (-t) * klf μ μ₀ (f t)) (fun t ↦ klt μ μ₀ t / t) (.Ioi 0) := fun t (h : 0 < t) ↦ by
    --> t : ℝ;  h : 0 < t  ⊢ (fun t => Real.exp (-t) * klf μ μ₀ (f t)) t = (fun t => klt μ μ₀ t / t) t
    have : f t = fun Φ ↦ Real.exp t / t * Real.exp (-(t * S Φ)) + -1 / t := funext fun Φ ↦ by
      --> Φ : Survey  ⊢ f t Φ = Real.exp t / t * Real.exp (-(t * S Φ)) + -1 / t
      simp only [f, abs_of_pos h]
      --> ⊢ ∫ u ~ unif, Real.exp (-(t * (↑u * (S Φ - 1)))) * (1 - S Φ) = Real.exp t / t * Real.exp (-(t * S Φ)) + -1 / t
      refine (int_unif_deriv (f' := fun u ↦ Real.exp (-(t * (u * (S Φ - 1)))) * (1 - S Φ)) fun u _ ↦
        (((hasDerivAt_mul_const (S Φ - 1)).const_mul t).fun_neg.exp.div_const t).congr_deriv (by field_simp; ring)).trans ?_
      --> ⊢ Real.exp (-(t * (1 * (S Φ - 1)))) / t - Real.exp (-(t * (0 * (S Φ - 1)))) / t = …
      simp [mul_sub, Real.exp_sub, Real.exp_neg]; /-> ⊢ Real.exp t / Real.exp (t * S Φ) / t - t⁻¹ = Real.exp t / t * (Real.exp (t * S Φ))⁻¹ + -1 / t -/ ring
    isimp [this, klf_affine, Real.exp_neg t, klt]; /-> ⊢ (Real.exp t)⁻¹ * (Real.exp t / t * klf μ μ₀ fun Φ => Real.exp (-(t * S Φ))) = (klf μ μ₀ fun Φ => Real.exp (-(t * S Φ))) / t -/ field_simp
  refine ⟨(BM.integrableOn_ex (by cont)).congr_fun e measurableSet_Ioi, ?_⟩
  --> ⊢ ∫ (t : ℝ) in Set.Ioi 0, klt μ μ₀ t / t = kl μ μ₀
  rw [← setIntegral_congr_fun measurableSet_Ioi e, ← int_ex, int_klf, kl_eq_klf, neg_eq_neg_one_mul, ← klf_affine _ 0]
  --> ⊢ (klf μ μ₀ fun Φ => ∫ x ~ ex, f x Φ) = klf μ μ₀ fun Φ => -1 * Real.log (S Φ) + 0
  congr 1; ext Φ
  --> Φ : Survey  ⊢ ∫ x ~ ex, f x Φ = -1 * Real.log (S Φ) + 0
  have a (c : ℝ) (h : 0 ≤ c) : ∫ t ~ ex, Real.exp (-(|t| * c)) = 1 / (c + 1) := by
    rw [int_ex, setIntegral_congr_fun (g := fun t ↦ Real.exp (-(c + 1) * t)) measurableSet_Ioi fun t (h : 0 < t) ↦ by
      --> t : ℝ;  h : 0 < t  ⊢ Real.exp (-t) * Real.exp (-(|t| * c)) = (fun t => Real.exp (-(c + 1) * t)) t
      simp only [abs_of_pos h, ← Real.exp_add]; ring_nf, integral_exp_mul_Ioi (by linarith), neg_div_neg_eq]; /-> ⊢ Real.exp (-(c + 1) * 0) / (c + 1) = 1 / (c + 1) -/ simp
  rw [int_swap]; isplit [a]
  --> ⊢ (∫ x ~ unif, 1 / (↑x * (S Φ - 1) + 1)) * (1 - S Φ) = -1 * Real.log (S Φ) + 0
  refine (int_mul_const.symm.trans (int_unif_deriv (f' := fun u ↦ 1 / (u * (S Φ - 1) + 1) * (1 - S Φ)) fun u ⟨_, _⟩ ↦
    (((hasDerivAt_mul_const (S Φ - 1)).add_const 1).log (by cont)).fun_neg.congr_deriv (by ring))).trans (by simp)

theorem kl_nonneg (μ μ₀) : 0 ≤ kl μ μ₀ := (kl_rates μ μ₀).2 ▸ setIntegral_nonneg measurableSet_Ioi fun t (_ : 0 < t) ↦ by cont

end AP
end
end

section -- B.Char
open MeasureTheory Filter Topology

noncomputable section
set_option maxHeartbeats 200000

namespace AP

namespace Bx

/-! Scalar inequalities and two-level characters. -/

theorem pade {x : ℝ} (h : 0 < x) : (x - 1) * ((10 * x + 19) * x + 1) / (3 * x * ((x + 6) * x + 3)) ≤ Real.log x := by
  simpa only [Real.log_one, sub_self, zero_mul, zero_div, sub_nonneg] using min_at_one (x := x)
    (f := fun x ↦ Real.log x - (x - 1) * ((10 * x + 19) * x + 1) / (3 * x * ((x + 6) * x + 3)))
    (f' := fun x ↦ ((x - 1) ^ 2 / (x * ((x + 6) * x + 3))) ^ 2) (fun y _ ↦ by
      --> y : ℝ;  x✝ : y ≥ min x 1
      --> ⊢ HasDerivAt (fun x => Real.log x - …) ((y - 1) * ((y - 1) ^ 2 / (y * ((y + 6) * y + 3))) ^ 2) y
      have : 0 < y := by cont
      have i := hasDerivAt_id' y
      --> i : HasDerivAt (fun x => x) 1 y
      exact ((i.log this.ne').fun_sub (((i.sub_const 1).fun_mul ((((i.const_mul 10).add_const 19).fun_mul i).add_const 1)).fun_div
        ((i.const_mul 3).fun_mul (((i.add_const 6).fun_mul i).add_const 3)) (by cont))).congr_deriv (by field_simp; ring)) (by cont)

theorem phi_ge {x : ℝ} (h : 0.912 ≤ x) : (x - 1) ^ 2 / (0.911 + 0.1 * x) + 6 * (x - 1) ≤ 2 * (1 + 2 * x) * Real.log x := by
  have h0 : 0 < x := by cont
  obtain k | k := le_total x 3
  --> k : x ≤ 3
  · grw [← pade h0, div_add' _ _ _ (by cont), ← mul_div_assoc, div_le_div_iff₀ (by cont) (by cont)]
    --> ⊢ ((x - 1) ^ 2 + 6 * (x - 1) * (0.911 + 0.1 * x)) * (3 * x * ((x + 6) * x + 3)) ≤ 2 * (1 + 2 * x) * ((x - 1) * ((10 * x + 19) * x + 1)) * (0.911 + 0.1 * x)
    have a (n : ℕ) : 0 ≤ (x - 1) ^ 2 * ((x - 0.912) * (3 - x) * x ^ n) := by cont
    have b : 0 ≤ (x - 1) ^ 2 * (x - 0.912) := by cont
    linarith [a 0, a 1, sq_nonneg (x - 1)]
  --> k : 3 ≤ x
  · have a := pade (x := x / 2 ^ 3) (by cont)
    --> a : (x / 2 ^ 3 - 1) * ((10 * (x / 2 ^ 3) + 19) * (x / 2 ^ 3) + 1) / (3 * (x / 2 ^ 3) * ((x / 2 ^ 3 + 6) * (x / 2 ^ 3) + 3)) ≤ Real.log (x / 2 ^ 3)
    rw [Real.log_div (by cont) (by cont), Real.log_pow, le_sub_iff_add_le] at a
    --> a : … + ↑3 * Real.log 2 ≤ Real.log x
    grw [← a, ← Real.log_two_gt_d9, div_add' _ _ _ (by cont), div_add' _ (_ * _) _ (by cont), ← mul_div_assoc (2 * _),
      div_le_div_iff₀ (by cont) (by cont)]
    --> ⊢ ((x - 1) ^ 2 + 6 * (x - 1) * (0.911 + 0.1 * x)) * (3 * (x / 2 ^ 3) * ((x / 2 ^ 3 + 6) * (x / 2 ^ 3) + 3)) ≤ 2 * (1 + 2 * x) * ((x / 2 ^ 3 - 1) * ((10 * (x / 2 ^ 3) + 19) * (x / 2 ^ 3) + 1) + ↑3 * 0.6931471803 * (3 * (x / 2 ^ 3) * ((x / 2 ^ 3 + 6) * (x / 2 ^ 3) + 3))) * (0.911 + 0.1 * x)
    have b (c : ℝ) (n : ℕ) : 0 ≤ (x - c) ^ 2 * (x - 3) ^ n := by cont
    linarith only [k, b 7 0, b 7 1, b 7 2, b 7 3, b 6 0, b 6 1, b 6 2, b 6 3]

theorem phi_tangent {x y : ℝ} (hx : 0.912 ≤ x) (hy : 0.912 ≤ y) : (x - y) * (2 + 1 / y) ≤ (1 + 2 * x) * (Real.log x - Real.log y) := by
  have h : 0 ≤ 6 * x * y - 2 * x - y := by nlinarith
  have a : 0 ≤ (x - y) ^ 2 * (6 * x * y - 2 * x - y) / (2 * x * y * (2 * y + x)) := by cont
  linear_combination (norm := (apply le_of_eq; field_simp; ring)) (1 + 2 * x) / (2 * x) * kl_scalar (a := x) (b := y) (by cont) (by cont) + a

theorem exp_le_prod {v : ℕ → ℝ} {p : ℝ} (h0 : ∀ i, 0 ≤ v i) (h : ∀ i, v i ≤ p) (h1 : p ≤ 1) (n : ℕ) :
    Real.exp (-∑ i ∈ .range n, v i) - p * Real.exp (-1) ≤ ∏ i ∈ .range n, (1 - v i) := by
  have p0 := (h0 0).trans (h 0)
  --> p0 : 0 ≤ p
  suffices Real.exp (-∑ i ∈ .range n, v i) * (1 - p * ∑ i ∈ .range n, v i) ≤ ∏ i ∈ .range n, (1 - v i) by
    --> this : Real.exp (-∑ i ∈ Finset.range n, v i) * (1 - p * ∑ i ∈ Finset.range n, v i) ≤ ∏ i ∈ Finset.range n, (1 - v i)
    linear_combination this + p * Real.mul_exp_neg_le_exp_neg_one (∑ i ∈ .range n, v i)
  induction n with
  --> ⊢ Real.exp (-∑ i ∈ Finset.range 0, v i) * (1 - p * ∑ i ∈ Finset.range 0, v i) ≤ ∏ i ∈ Finset.range 0, (1 - v i)
  | zero => simp
  | succ n k =>
    --> k : Real.exp (-∑ i ∈ Finset.range n, v i) * (1 - p * ∑ i ∈ Finset.range n, v i) ≤ ∏ i ∈ Finset.range n, (1 - v i)
    --> ⊢ Real.exp (-∑ i ∈ Finset.range (n + 1), v i) * (1 - p * ∑ i ∈ Finset.range (n + 1), v i) ≤ ∏ i ∈ Finset.range (n + 1), (1 - v i)
    have v1 := (h n).trans h1
    --> v1 : v n ≤ 1
    have := mul_le_one₀ h1 (h0 n) v1
    --> this : p * v n ≤ 1
    have a : Real.exp (-v n) * (1 - p * v n) ≤ 1 - v n := by
      rw [Real.exp_neg, inv_mul_le_iff₀ (by cont)]
      --> ⊢ 1 - p * v n ≤ Real.exp (v n) * (1 - v n)
      linear_combination mul_le_mul_of_nonneg_left (Real.add_one_le_exp (v n)) (sub_nonneg.2 v1) + v n * h n
    rw [Finset.prod_range_succ, Finset.sum_range_succ, neg_add, Real.exp_add]
    --> ⊢ Real.exp (-∑ x ∈ Finset.range n, v x) * Real.exp (-v n) * (1 - p * (∑ x ∈ Finset.range n, v x + v n)) ≤ (∏ x ∈ Finset.range n, (1 - v x)) * (1 - v n)
    refine le_trans ?_ (mul_le_mul k a (by cont) (Finset.prod_nonneg fun i _ ↦ sub_nonneg.2 ((h i).trans h1)))
    --> ⊢ … ≤ Real.exp (-∑ i ∈ Finset.range n, v i) * (1 - p * ∑ i ∈ Finset.range n, v i) * (Real.exp (-v n) * (1 - p * v n))
    rw [mul_mul_mul_comm]; gcongr _ * ?_
    --> ⊢ 1 - p * (∑ x ∈ Finset.range n, v x + v n) ≤ (1 - p * ∑ i ∈ Finset.range n, v i) * (1 - p * v n)
    linear_combination (by cont : 0 ≤ p * p * v n * ∑ i ∈ .range n, v i)

variable {τ : Conf × Conf} {ν : Law Survey} {π π' : Law Pair} {K : Pair → ℝ}

def χ₂ (τ : Conf × Conf) (p : Pair) : ℝ := χ τ.1 p.1 * χ τ.2 p.2
def ch₂ (π : Law Pair) (τ : Conf × Conf) : ℝ := ∫ p ~ π, χ₂ τ p
@[fun_prop] theorem bm_χ₂ : BM fun p : (Conf × Conf) × Pair ↦ χ₂ p.1 p.2 := by cont
@[fun_prop] theorem bm_ch₂ : BM (ch₂ π) := by cont
theorem χ₂_mul (p q) : χ₂ τ (p * q) = χ₂ τ p * χ₂ τ q := by simp only [χ₂, Prod.mul_def, χ_mul]; /-> ⊢ χ τ.1 p.1 * χ τ.1 q.1 * (χ τ.2 p.2 * χ τ.2 q.2) = χ τ.1 p.1 * χ τ.2 p.2 * (χ τ.1 q.1 * χ τ.2 q.2) -/ ring
theorem ch₂_cmul : ch₂ (cmul π π') τ = ch₂ π τ * ch₂ π' τ := by ipush [ch₂, χ₂_mul, int_mul_int]
theorem ch₂_add : ch₂ (π + π') τ = ch₂ π τ + ch₂ π' τ := int_add_law
theorem ch₂_smul {c : NNReal} : ch₂ (c • π) τ = c * ch₂ π τ := int_smul_law
theorem ch₂_V : ch₂ (V π) τ = Real.exp (ch₂ π τ - tot π) := int_V_char (by simp [χ₂, χ_one]) χ₂_mul

theorem ch₂_ge (h : Mart ν π) : ch₂ (triv ν) τ - (∫ Φ ~ ν, tail Φ 1) * Real.exp (-1) ≤ ch₂ π τ := by
  let s (Φ) := ∑ i ∈ .range τ.2.1.1, tail Φ (τ.2.1.2 i).val
  have e (Φ : Survey) (c) : ∫ a ~ Φ.law, tail (sure a) c = tail Φ c := by ipush [tail]
  have k (Φ : Survey) : ∫ a ~ Φ.law, s (sure a) = s Φ := by isplit [s, e]
  have := h.eq_bm fun Φ a ↦ χ τ.1 Φ * (Real.exp (-s Φ) * (s Φ - s (sure a) + 1) - tail (sure a) 1 * Real.exp (-1))
  --> this : ∫ p ~ π, ∫ a ~ p.2.law, χ τ.1 p.1 * (Real.exp (-s p.1) * (s p.1 - s (sure a) + 1) - tail (sure a) 1 * Real.exp (-1)) = ∫ Φ ~ ν, ∫ a ~ Φ.law, χ τ.1 Φ * (Real.exp (-s Φ) * (s Φ - s (sure a) + 1) - tail (sure a) 1 * Real.exp (-1))
  isplit [e, k] at this
  --> this : ∫ p ~ π, χ τ.1 p.1 * (Real.exp (-s p.1) * (s p.1 - s p.2 + 1) - tail p.2 1 * Real.exp (-1)) = ∫ Φ ~ ν, χ τ.1 Φ * (Real.exp (-s Φ) * (s Φ - s Φ + 1) - tail Φ 1 * Real.exp (-1))
  refine le_trans ?_ (this.ge.trans (int_mono fun p ↦ ?_))
  --> ⊢ … ≤ ∫ Φ ~ ν, χ τ.1 Φ * (Real.exp (-s Φ) * (s Φ - s Φ + 1) - tail Φ 1 * Real.exp (-1))
  · ipush [ch₂, χ₂]; ipull; imono Φ
    --> Φ : Survey
    --> ⊢ χ τ.1 Φ * χ τ.2 Φ - tail Φ 1 * Real.exp (-1) ≤ χ τ.1 Φ * (Real.exp (-s Φ) * (s Φ - s Φ) + Real.exp (-s Φ) - tail Φ 1 * Real.exp (-1))
    have : χ τ.2 Φ ≤ Real.exp (-s Φ) := by
      rw [← Finset.sum_neg_distrib, Real.exp_sum, χ, cprod]; /-> ⊢ ∏ i ∈ Finset.range τ.2.out.1, cdf Φ (τ.2.out.2 i) ≤ ∏ x ∈ Finset.range τ.2.out.1, Real.exp (-tail Φ (τ.2.out.2 x).val) -/ exact Finset.prod_le_prod (fun _ _ ↦ cdf_nonneg ..) fun _ _ ↦ Real.one_sub_le_exp_neg _
    linear_combination χ τ.1 Φ * this + tail Φ 1 * Real.exp (-1) * χ_le_one (τ := τ.1) (Φ := Φ)
  --> p : Pair
  --> ⊢ χ τ.1 p.1 * (Real.exp (-s p.1) * (s p.1 - s p.2 + 1) - tail p.2 1 * Real.exp (-1)) ≤ χ₂ τ p
  · grw [Real.add_one_le_exp, ← Real.exp_add, ← add_sub_assoc, neg_add_cancel, zero_sub, χ₂]; gcongr _ * ?_
    --> ⊢ Real.exp (-s p.2) - tail p.2 1 * Real.exp (-1) ≤ χ τ.2 p.2
    exact exp_le_prod (by cont) (fun _ ↦ tail_anti _ (Act.one_le _)) (by cont) _

/-- Positive mixtures of characters. -/
def PD (K : Pair → ℝ) : Prop := ∃ m : Law (Conf × Conf), ∀ π : Law Pair, ∫ p ~ π, K p = ∫ τ ~ m, ch₂ π τ

theorem pd_of (m m' : Law Conf) (h : ∀ p, K p = (∫ τ ~ m, χ τ p.1) * ∫ τ ~ m', χ τ p.2) : PD K :=
  ⟨m.prod m', fun π ↦ by unfold ch₂; rw [int_swap]; /-> ⊢ ∫ p ~ π, K p = ∫ y ~ π, ∫ x ~ FiniteMeasure.prod m m', χ₂ x y -/ ipush [h, χ₂, int_mul_int]⟩

theorem pd_exp {t t' : ℝ} (h : 0 ≤ t) (h' : 0 ≤ t') : PD fun p ↦ Real.exp (-(t * S p.1) - t' * S p.2) :=
  pd_of ((Real.exp t)⁻¹.toNNReal • poi t) ((Real.exp t')⁻¹.toNNReal • poi t') fun p ↦ by
    --> ⊢ Real.exp (-(t * S p.1) - t' * S p.2) = (∫ τ ~ (Real.exp t)⁻¹.toNNReal • poi t, χ τ p.1) * ∫ τ ~ (Real.exp t')⁻¹.toNNReal • poi t', χ τ p.2
    ipush [int_poi_χ, inv_mul_cancel_left₀, sub_eq_add_neg, Real.exp_add]

theorem pd_ent : PD fun p ↦ Λ p * Real.log (S p.2) - -250000 / S p.1 - (Real.log 250000 + 1) / S p.1 * S p.2 := by
  refine pd_of (conf fun n ↦ 1 / 250000 ^ (n + 1)) (conf fun n ↦ 250000 / (n * (n - 1 : ℕ) * 250000 ^ n)) fun p ↦ ?_
  --> p : Pair
  --> ⊢ … = (∫ τ ~ conf fun n => 1 / 250000 ^ (n + 1), χ τ p.1) * ∫ τ ~ conf fun n => 250000 / (↑n * ↑(n - 1) * 250000 ^ n), χ τ p.2
  rw [int_conf_χ (K := fun s ↦ (1 - (250000 - s) / 250000)⁻¹ / 250000) (by cont),
    int_conf_χ (K := fun s ↦ 250000 - s - s * (Real.log 250000 - Real.log s)) (by cont)]
  --> ⊢ … = (1 - (250000 - S p.1) / 250000)⁻¹ / 250000 * (250000 - S p.2 - S p.2 * (Real.log 250000 - Real.log (S p.2)))
  · rw [one_sub_div (by cont), sub_sub_cancel, Λ]; /-> ⊢ S p.2 / S p.1 * Real.log (S p.2) - -250000 / S p.1 - … = (S p.1 / 250000)⁻¹ / 250000 * … -/ ring
  --> ⊢ ∀ (s : ℝ), 1 ≤ s → s ≤ 250000 → HasSum (fun n => … * (250000 - s) ^ n) (250000 - s - s * (Real.log 250000 - Real.log s))
  · intro s h k
    --> s : ℝ;  h : 1 ≤ s;  k : s ≤ 250000
    rw [← hasSum_nat_add_iff' 2]
    --> ⊢ HasSum (fun n => 250000 / (↑(n + 2) * ↑(n + 2 - 1) * 250000 ^ (n + 2)) * (250000 - s) ^ (n + 2)) (250000 - s - s * (Real.log 250000 - Real.log s) - ∑ i ∈ Finset.range 2, 250000 / (↑i * ↑(i - 1) * 250000 ^ i) * (250000 - s) ^ i)
    convert! (((hasSum_nat_add_iff' 1).2 (hasSum_log h k)).mul_left (250000 - s)).sub (((hasSum_nat_add_iff' 2).2 (hasSum_log h k)).mul_left 250000) using 1
    --> ⊢ … = fun b => (250000 - s) * (1 / (↑(b + 1) * 250000 ^ (b + 1)) * (250000 - s) ^ (b + 1)) - 250000 * (1 / (↑(b + 2) * 250000 ^ (b + 2)) * (250000 - s) ^ (b + 2))
    · ext n; push_cast [pow_succ]; field_simp; /-> n : ℕ  ⊢ (250000 - s) ^ 2 * (250000 - s) ^ n = (250000 - s) ^ 2 * (250000 - s) ^ n * (↑n + 2 - (↑n + 1)) -/ ring
    --> ⊢ … - … = (250000 - s) * (Real.log 250000 - Real.log s - ∑ i ∈ Finset.range 1, 1 / (↑i * 250000 ^ i) * (250000 - s) ^ i) - 250000 * (Real.log 250000 - Real.log s - ∑ i ∈ Finset.range 2, 1 / (↑i * 250000 ^ i) * (250000 - s) ^ i)
    · norm_num [Finset.sum_range_succ]; /-> ⊢ … = (250000 - s) * (Real.log 250000 - Real.log s) - 250000 * (Real.log 250000 - Real.log s - 1 / 250000 * (250000 - s)) -/ ring
  --> ⊢ ∀ (s : ℝ), 1 ≤ s → s ≤ 250000 → HasSum (fun n => 1 / 250000 ^ (n + 1) * (250000 - s) ^ n) ((1 - (250000 - s) / 250000)⁻¹ / 250000)
  · exact fun s h k ↦ ((hasSum_geometric_of_lt_one (by cont) (by linarith)).div_const _).congr_fun fun n ↦ by rw [div_pow, pow_succ]; /-> s : ℝ;  h : 1 ≤ s;  k : s ≤ 250000;  n : ℕ  ⊢ 1 / (250000 ^ n * 250000) * (250000 - s) ^ n = (250000 - s) ^ n / 250000 ^ n / 250000 -/ field_simp

end Bx
end AP
end
end

section -- B.Main
open MeasureTheory Filter Topology

noncomputable section
set_option maxHeartbeats 200000

namespace AP

namespace Bx

/-! (C4) and (C2). -/

variable {ω : Law Act} {ν ν' : Law Survey} {π π' ρ : Law Pair} {τ : Conf × Conf} {f g K : Pair → ℝ}

def df (π π' : Law Pair) (f : Pair → ℝ) : ℝ := (∫ p ~ π, f p) - ∫ p ~ π', f p
def ent (p : Pair) : ℝ := Λ p * Real.log (S p.2)

/-- `𝒢(triv, π, π')`. -/
def Gz (ω : Law Act) (ν : Law Survey) (π π' : Law Pair) : ℝ :=
  ∫ l ~ ω, ∫ Θ ~ ν, ∫ p ~ π, ∫ q ~ π', zz l p.2 q.2 Θ * Real.log (zz l p.2 q.2 Θ) / zz l p.1 q.1 Θ
theorem Gz_comm (ω ν π π') : Gz ω ν π π' = Gz ω ν π' π := by unfold Gz; icongr l Θ; rw [int_swap]; icongr p q; /-> l : Act;  Θ : Survey;  p q : Pair  ⊢ zz l q.2 p.2 Θ * Real.log (zz l q.2 p.2 Θ) / zz l q.1 p.1 Θ = zz l p.2 q.2 Θ * Real.log (zz l p.2 q.2 Θ) / zz l p.1 q.1 Θ -/ rw [zz_comm, zz_comm l q.1]

/-- `𝒢(triv, δ, δ)`. -/
def Gdd (ω : Law Act) (ν : Law Survey) (π : Law Pair) : ℝ := Gz ω ν π π - Gz ω ν π (triv ν) - Gz ω ν (triv ν) π + Gz ω ν (triv ν) (triv ν)
theorem Gdd_eq (h : Mart ν π) : Gdd ω ν π = ∫ l ~ ω, ∫ Θ ~ ν, ∫ p ~ π, ∫ q ~ π,
    (zz l p.2 q.2 Θ * Real.log (zz l p.2 q.2 Θ) - zz l p.2 q.1 Θ * Real.log (zz l p.2 q.1 Θ) -
      zz l p.1 q.2 Θ * Real.log (zz l p.1 q.2 Θ) + zz l p.1 q.1 Θ * Real.log (zz l p.1 q.1 Θ)) / zz l p.1 q.1 Θ := by
  have : triv ν = π.map fun p ↦ (p.1, p.1) := law_ext fun f hf ↦ by ipush; /-> f : Pair → ℝ;  hf : Continuous f  ⊢ ∫ Φ ~ ν, f (Φ, Φ) = ∫ y ~ π, f (y.1, y.1) -/ exact (h.fst fun Φ ↦ f (Φ, Φ)).symm
  ipush [Gdd, Gz, this]; ipull [add_div, sub_div]

section
variable (h : Mart ν' π) (k : Mart ν' π')
include h k
theorem df_congr (c : Pair → ℝ) (e : ∀ p, f p = g p - c p)
    (a : ∀ Φ Ψ Θ t, 0 ≤ t → t ≤ 1 → c (Φ, mix t Ψ Θ) = (1 - t) * c (Φ, Ψ) + t * c (Φ, Θ) := by intros; isimp [mix_mul, S_mix, zz_mix]; ring)
    (hg : Continuous g := by cont) (hc : Continuous c := by cont) : (∫ p ~ π, f p) - ∫ p ~ π', f p = (∫ p ~ π, g p) - ∫ p ~ π', g p := by
  isplit [e, h.affine a hc, k.affine a hc]; /-> ⊢ ((∫ x ~ π, g x) - ∫ Φ ~ ν', c (Φ, Φ)) - ((∫ x ~ π', g x) - ∫ Φ ~ ν', c (Φ, Φ)) = (∫ x ~ π, g x) - ∫ x ~ π', g x -/ ring

theorem df_sub (α β : Survey → ℝ) (hα : Continuous α := by cont) (hβ : Continuous β := by cont) :
    df π π' (fun p ↦ Λ p * Real.log (S p.2) - α p.1 - β p.1 * S p.2) = df π π' ent :=
  df_congr h k (fun p ↦ α p.1 + β p.1 * S p.2) fun _ ↦ sub_sub ..

theorem link₂_sub (ρ) : link₂ π ρ - link₂ π' ρ = df (cmul π ρ) (cmul π' ρ) ent := by
  ipush [link₂, df]; iterate 4 rw [int_swap (ν := ρ)]
  --> ⊢ (∫ y ~ ρ, ∫ x ~ π, Λ (x * y) * (Real.log (Λ (x * y)) - Real.log (Λ y))) - ∫ y ~ ρ, ∫ x ~ π', Λ (x * y) * (Real.log (Λ (x * y)) - Real.log (Λ y)) = (∫ y ~ ρ, ∫ x ~ π, ent (x * y)) - ∫ y ~ ρ, ∫ x ~ π', ent (x * y)
  ipull; icongr q
  --> q : Pair
  --> ⊢ (∫ x ~ π, Λ (x * q) * (Real.log (Λ (x * q)) - Real.log (Λ q))) - ∫ x ~ π', Λ (x * q) * (Real.log (Λ (x * q)) - Real.log (Λ q)) = (∫ x ~ π, ent (x * q)) - ∫ x ~ π', ent (x * q)
  exact df_congr h k (fun p ↦ S (p.2 * q.2) / S (p.1 * q.1) * (Real.log (S (p.1 * q.1)) + Real.log (Λ q))) fun p ↦ by
    --> p : Pair
    --> ⊢ Λ (p * q) * (Real.log (Λ (p * q)) - Real.log (Λ q)) = ent (p * q) - S (p.2 * q.2) / S (p.1 * q.1) * (Real.log (S (p.1 * q.1)) + Real.log (Λ q))
    isimp [ent, Λ, Prod.mul_def, Real.log_div]; /-> ⊢ S (p.2 * q.2) / S (p.1 * q.1) * (Real.log (S (p.2 * q.2)) - Real.log (S (p.1 * q.1)) - (Real.log (S q.2) - Real.log (S q.1))) = S (p.2 * q.2) / S (p.1 * q.1) * Real.log (S (p.2 * q.2)) - S (p.2 * q.2) / S (p.1 * q.1) * (Real.log (S (p.1 * q.1)) + (Real.log (S q.2) - Real.log (S q.1))) -/ ring

theorem Gz_sub (ω ν ρ) : Gz ω ν ρ π - Gz ω ν ρ π' = df (cmul (E₂ ω ρ (triv ν)) π) (cmul (E₂ ω ρ (triv ν)) π') ent := by
  ipush [Gz, df]; ipull; icongr l; rw [int_swap]; icongr p Θ
  --> l : Act;  p : Pair;  Θ : Survey
  --> ⊢ (∫ q ~ π, zz l p.2 q.2 Θ * Real.log (zz l p.2 q.2 Θ) / zz l p.1 q.1 Θ) - ∫ q ~ π', zz l p.2 q.2 Θ * Real.log (zz l p.2 q.2 Θ) / zz l p.1 q.1 Θ = (∫ x ~ π, Λ p * Λ (Θ, Θ) * ent (edge₂ l p (Θ, Θ) * x)) - ∫ x ~ π', Λ p * Λ (Θ, Θ) * ent (edge₂ l p (Θ, Θ) * x)
  exact df_congr h k (fun q ↦ -zz l q.2 p.2 Θ / zz l q.1 p.1 Θ * Real.log (S p.2 * S Θ)) fun q ↦ by
    --> q : Pair
    --> ⊢ … = Λ p * Λ (Θ, Θ) * ent (edge₂ l p (Θ, Θ) * q) - -zz l q.2 p.2 Θ / zz l q.1 p.1 Θ * Real.log (S p.2 * S Θ)
    isimp [ent, ← mul_assoc, Λ_edge_mul]; isimp [Prod.snd_mul, edge₂, S_edge_mul, Real.log_div, zz_comm' l _ Θ, zz_comm l q.1, zz_comm l q.2]; /-> ⊢ … = zz l p.2 q.2 Θ / zz l p.1 q.1 Θ * (Real.log (zz l p.2 q.2 Θ) - Real.log (S p.2 * S Θ)) - -zz l p.2 q.2 Θ / zz l p.1 q.1 Θ * Real.log (S p.2 * S Θ) -/ ring

theorem df_le {η : ℝ} (a : ∀ p, |f p - g p| ≤ η * Λ p) (hf : BM f := by cont) (hg : BM g := by cont) :
    df π π' g ≤ df π π' f + 2 * η * tot ν' := by
  have b := int_mono (μ := π) fun p ↦ (abs_le.1 (a p)).1
  --> b : ∫ x ~ π, -(η * Λ x) ≤ ∫ x ~ π, f x - g x
  have c := int_mono (μ := π') fun p ↦ (abs_le.1 (a p)).2
  --> c : ∫ x ~ π', f x - g x ≤ ∫ x ~ π', η * Λ x
  isplit [h.int_Λ, k.int_Λ, df] at b c ⊢; /-> b : -(η * tot ν') ≤ (∫ x ~ π, f x) - ∫ x ~ π, g x;  c : (∫ x ~ π', f x) - ∫ x ~ π', g x ≤ η * tot ν'  ⊢ (∫ p ~ π, g p) - ∫ p ~ π', g p ≤ ((∫ p ~ π, f p) - ∫ p ~ π', f p) + 2 * η * tot ν' -/ linear_combination b + c
end

/-- The hypotheses of §B. -/
structure Fix (ω : Law Act) (ν : Law Survey) (π : Law Pair) : Prop where
  fix : Fixed ω ν
  mart : Mart ν π
  fix₂ : Fixed₂ ω π
  m₁ : ∫ η ~ E ω ν ν, tail η 1 ≤ 1 / 4

/-- `sig π triv - sig triv π = (μ₂ - μ₀) * (triv + 2π) - 3δ`. -/
def sig (ω : Law Act) (ν : Law Survey) (π a b : Law Pair) : Law Pair :=
  cmul (E₂ ω a a) (triv ν) + (2 : NNReal) • cmul (E₂ ω a a) π + (3 : NNReal) • b
def sg (ω : Law Act) (ν : Law Survey) (π : Law Pair) := df (sig ω ν π π (triv ν)) (sig ω ν π (triv ν) π)
theorem mart_sig (h : Mart ν π) (a : Mart ν π') (b : Mart ν ρ) :
    Mart (cmul (E ω ν ν) ν + (2 : NNReal) • cmul (E ω ν ν) ν + (3 : NNReal) • ν) (sig ω ν π π' ρ) :=
  (((a.E₂ a).cmul mart_triv).add (((a.E₂ a).cmul h).smul _)).add (b.smul _)

theorem U_add_sg (h : Mart ν π) (α β : Survey → ℝ) (hα : Continuous α := by cont) (hβ : Continuous β := by cont) :
    U ω π + sg ω ν π (fun p ↦ Λ p * Real.log (S p.2) - α p.1 - β p.1 * S p.2) = Gdd ω ν π := by
  have t : Mart ν (triv ν) := mart_triv
  rw [sg, df_sub (mart_sig h h t) (mart_sig h t h) α β]
  --> ⊢ U ω π + df (sig ω ν π π (triv ν)) (sig ω ν π (triv ν) π) ent = Gdd ω ν π
  have a := link₂_sub (h.E₂ h) (t.E₂ (ω := ω) t)
  --> a : ∀ (ρ : Law Pair), link₂ (E₂ ω π π) ρ - link₂ (E₂ ω (triv ν) (triv ν)) ρ = df (cmul (E₂ ω π π) ρ) (cmul (E₂ ω (triv ν) (triv ν)) ρ) ent
  have b := link₂_sub (h.E₂ t) (t.E₂ (ω := ω) t)
  --> b : ∀ (ρ : Law Pair), link₂ (E₂ ω π (triv ν)) ρ - link₂ (E₂ ω (triv ν) (triv ν)) ρ = df (cmul (E₂ ω π (triv ν)) ρ) (cmul (E₂ ω (triv ν) (triv ν)) ρ) ent
  have c := Gz_sub h t ω ν
  --> c : ∀ (ρ : Law Pair), Gz ω ν ρ π - Gz ω ν ρ (triv ν) = df (cmul (E₂ ω ρ (triv ν)) π) (cmul (E₂ ω ρ (triv ν)) (triv ν)) ent
  have z : G₂ ω (triv ν) (triv ν) (triv ν) = 0 := by ipush [G₂_eq, div_self]; /-> ⊢ ∫ l ~ ω, ∫ Φ ~ ν, ∫ Φ_1 ~ ν, ∫ Φ_2 ~ ν, 1 * Real.log (1 / (Λ (Φ, Φ) * Λ (Φ_1, Φ_1) * Λ (Φ_2, Φ_2))) = 0 -/ simp
  simp only [← G₂.eq_1, df] at a b c
  --> c : ∀ (ρ : Law Pair), Gz ω ν ρ π - Gz ω ν ρ (triv ν) = (∫ p ~ cmul (E₂ ω ρ (triv ν)) π, ent p) - ∫ p ~ cmul (E₂ ω ρ (triv ν)) (triv ν), ent p
  --> a : ∀ (ρ : Law Pair), G₂ ω π π ρ - G₂ ω (triv ν) (triv ν) ρ = (∫ p ~ cmul (E₂ ω π π) ρ, ent p) - ∫ p ~ cmul (E₂ ω (triv ν) (triv ν)) ρ, ent p
  --> b : ∀ (ρ : Law Pair), G₂ ω π (triv ν) ρ - G₂ ω (triv ν) (triv ν) ρ = (∫ p ~ cmul (E₂ ω π (triv ν)) ρ, ent p) - ∫ p ~ cmul (E₂ ω (triv ν) (triv ν)) ρ, ent p
  isimp [df, sig, int_add_law, int_smul_law, U, Gdd, NNReal.coe_ofNat]
  --> ⊢ (3 * ∫ p ~ π, Λ p * Real.log (Λ p)) - 2 * G₂ ω π π π + ((((∫ p ~ cmul (E₂ ω π π) (triv ν), ent p) + 2 * ∫ p ~ cmul (E₂ ω π π) π, ent p) + 3 * ∫ p ~ triv ν, ent p) - (((∫ p ~ cmul (E₂ ω (triv ν) (triv ν)) (triv ν), ent p) + 2 * ∫ p ~ cmul (E₂ ω (triv ν) (triv ν)) π, ent p) + 3 * ∫ p ~ π, ent p)) = Gz ω ν π π - Gz ω ν π (triv ν) - Gz ω ν (triv ν) π + Gz ω ν (triv ν) (triv ν)
  have d := df_congr h t (f := fun p ↦ Λ p * Real.log (Λ p)) (g := ent) (fun p ↦ S p.2 / S p.1 * Real.log (S p.1))
    fun p ↦ by isimp [ent, Λ, Real.log_div, mul_sub]
  --> d : (∫ p ~ π, Λ p * Real.log (Λ p)) - ∫ p ~ triv ν, Λ p * Real.log (Λ p) = (∫ p ~ π, ent p) - ∫ p ~ triv ν, ent p
  rw [int_triv] at d; simp only [Λ_diag, Real.log_one, mul_zero, integral_zero] at d
  --> d : (∫ p ~ π, Λ p * Real.log (Λ p)) - 0 = (∫ p ~ π, ent p) - ∫ p ~ triv ν, ent p
  linarith [a π, a (triv ν), b π, b (triv ν), c π, c (triv ν), G₂_comm' ω π π (triv ν), G₂_comm ω π (triv ν) (triv ν), G₂_comm' ω (triv ν) π (triv ν)]

def phi (a₀ a : ℝ) : ℝ := (a₀ + 2 * a) * Real.log (a / a₀) - 3 * (a - a₀)

namespace Fix
variable (h : Fix ω ν π)
include h

theorem up : UP (ch₂ π) ∧ UP (ch₂ (triv ν)) := by
  have (μ : Law Pair) : UP fun τ ↦ ch₂ (V μ) τ := by simp only [ch₂_V]; /-> ⊢ UP fun τ => Real.exp (ch₂ μ τ - tot μ) -/ cont
  exact ⟨h.fix₂ ▸ this _, h.fix.triv ▸ this _⟩

theorem log_eq : ch₂ (E₂ ω π π) τ = ch₂ (E₂ ω (triv ν) (triv ν)) τ + Real.log (ch₂ π τ / ch₂ (triv ν) τ) := by
  conv in _ / _ => rw [← h.fix₂, ← h.fix.triv]
  --> ⊢ ch₂ (E₂ ω π π) τ = ch₂ (E₂ ω (triv ν) (triv ν)) τ + Real.log (ch₂ (V (E₂ ω π π)) τ / ch₂ (V (E₂ ω (triv ν) (triv ν))) τ)
  rw [ch₂_V, ch₂_V, ← Real.exp_sub, Real.log_exp, (h.2.E₂ h.2).tot_eq, (mart_triv.E₂ mart_triv).tot_eq]; /-> ⊢ ch₂ (E₂ ω π π) τ = ch₂ (E₂ ω (triv ν) (triv ν)) τ + (ch₂ (E₂ ω π π) τ - tot (E ω ν ν) - (ch₂ (E₂ ω (triv ν) (triv ν)) τ - tot (E ω ν ν))) -/ ring

theorem ratio : 0.912 ≤ ch₂ π τ / ch₂ (triv ν) τ := by
  have := h.up.1.pos; have := h.up.2.pos
  --> this✝ : ∀ (x : Conf × Conf), 0 < ch₂ π x;  this : ∀ (x : Conf × Conf), 0 < ch₂ (triv ν) x
  have a := ch₂_ge (τ := τ) (h.2.E₂ (ω := ω) h.2)
  --> a : ch₂ (triv (E ω ν ν)) τ - (∫ Φ ~ E ω ν ν, tail Φ 1) * Real.exp (-1) ≤ ch₂ (E₂ ω π π) τ
  grw [h.log_eq, E₂_triv, h.m₁, Real.exp_neg_one_lt_d9] at a
  --> a : ch₂ (triv (E ω ν ν)) τ - 1 / 4 * 0.3678794412 < ch₂ (triv (E ω ν ν)) τ + Real.log (ch₂ π τ / ch₂ (triv ν) τ)
  have b := pade (x := 0.912⁻¹) (by cont)
  --> b : (0.912⁻¹ - 1) * ((10 * 0.912⁻¹ + 19) * 0.912⁻¹ + 1) / (3 * 0.912⁻¹ * ((0.912⁻¹ + 6) * 0.912⁻¹ + 3)) ≤ Real.log 0.912⁻¹
  rw [Real.log_inv] at b
  --> b : … ≤ -Real.log 0.912
  rw [← Real.log_le_log_iff (by cont) (by cont)]; /-> ⊢ Real.log 0.912 ≤ Real.log (ch₂ π τ / ch₂ (triv ν) τ) -/ linear_combination a + b

theorem sg_eq {m : Law (Conf × Conf)} (k : ∀ π : Law Pair, ∫ p ~ π, K p = ∫ τ ~ m, ch₂ π τ) :
    sg ω ν π K = ∫ τ ~ m, phi (ch₂ (triv ν) τ) (ch₂ π τ) := by
  rw [sg, df, k, k, ← int_sub]; icongr τ
  --> τ : Conf × Conf
  --> ⊢ ch₂ (sig ω ν π π (triv ν)) τ - ch₂ (sig ω ν π (triv ν) π) τ = phi (ch₂ (triv ν) τ) (ch₂ π τ)
  simp only [sig, ch₂_add, ch₂_smul, ch₂_cmul, h.log_eq, phi, NNReal.coe_ofNat]; /-> ⊢ (ch₂ (E₂ ω (triv ν) (triv ν)) τ + Real.log (ch₂ π τ / ch₂ (triv ν) τ)) * ch₂ (triv ν) τ + 2 * ((ch₂ (E₂ ω (triv ν) (triv ν)) τ + Real.log (ch₂ π τ / ch₂ (triv ν) τ)) * ch₂ π τ) + 3 * ch₂ (triv ν) τ - (ch₂ (E₂ ω (triv ν) (triv ν)) τ * ch₂ (triv ν) τ + 2 * (ch₂ (E₂ ω (triv ν) (triv ν)) τ * ch₂ π τ) + 3 * ch₂ π τ) = (ch₂ (triv ν) τ + 2 * ch₂ π τ) * Real.log (ch₂ π τ / ch₂ (triv ν) τ) - 3 * (ch₂ π τ - ch₂ (triv ν) τ) -/ ring

theorem jensen (k : PD K) (K0 : ∀ p, 0 < K p := by cont) (hK : BM K := by cont) :
    phi (∫ p ~ triv ν, K p) (∫ p ~ π, K p) ≤ sg ω ν π K ∧ df (cmul (E₂ ω π π) (triv ν)) (cmul (E₂ ω (triv ν) (triv ν)) (triv ν)) K ≤
      (∫ p ~ triv ν, K p) * Real.log ((∫ p ~ π, K p) / ∫ p ~ triv ν, K p) := by
  obtain ⟨m, k⟩ := k
  --> m : Law (Conf × Conf);  k : ∀ (π : Law Pair), ∫ p ~ π, K p = ∫ τ ~ m, ch₂ π τ
  have := h.1.isProb; have u := h.up; have := u.1.pos; have := u.2.pos
  --> this✝¹ : IsProb ν;  u : UP (ch₂ π) ∧ UP (ch₂ (triv ν));  this✝ : ∀ (x : Conf × Conf), 0 < ch₂ π x
  --> this : ∀ (x : Conf × Conf), 0 < ch₂ (triv ν) x
  have a0 : 0 < ∫ p ~ triv ν, K p := by cont
  rw [h.sg_eq k]; simp only [df, k, phi] at a0 ⊢
  --> a0 : 0 < ∫ τ ~ m, ch₂ (triv ν) τ  ⊢ (long)
  generalize e : (∫ τ ~ m, ch₂ π τ) / _ = y
  --> y : ℝ;  e : (∫ τ ~ m, ch₂ π τ) / ∫ τ ~ m, ch₂ (triv ν) τ = y
  --> ⊢ ((∫ τ ~ m, ch₂ (triv ν) τ) + 2 * ∫ τ ~ m, ch₂ π τ) * Real.log y - 3 * ((∫ τ ~ m, ch₂ π τ) - ∫ τ ~ m, ch₂ (triv ν) τ) ≤ ∫ τ ~ m, (ch₂ (triv ν) τ + 2 * ch₂ π τ) * Real.log (ch₂ π τ / ch₂ (triv ν) τ) - 3 * (ch₂ π τ - ch₂ (triv ν) τ) ∧ (∫ τ ~ m, ch₂ (cmul (E₂ ω π π) (triv ν)) τ) - ∫ τ ~ m, ch₂ … τ ≤ (∫ τ ~ m, ch₂ (triv ν) τ) * Real.log y
  have y0 : 0.912 ≤ y := by rw [← e, le_div_iff₀ a0]; ipull; imono τ; /-> τ : Conf × Conf  ⊢ 0.912 * ch₂ (triv ν) τ ≤ ch₂ π τ -/ exact (le_div_iff₀ (by cont)).1 h.ratio
  rw [div_eq_iff a0.ne'] at e
  --> e : ∫ τ ~ m, ch₂ π τ = y * ∫ τ ~ m, ch₂ (triv ν) τ
  constructor
  --> ⊢ ((∫ τ ~ m, ch₂ (triv ν) τ) + 2 * ∫ τ ~ m, ch₂ π τ) * Real.log y - 3 * ((∫ τ ~ m, ch₂ π τ) - ∫ τ ~ m, ch₂ (triv ν) τ) ≤ ∫ τ ~ m, (ch₂ (triv ν) τ + 2 * ch₂ π τ) * Real.log (ch₂ π τ / ch₂ (triv ν) τ) - 3 * (ch₂ π τ - ch₂ (triv ν) τ)
  · refine le_trans (b := ∫ τ ~ m, (ch₂ (triv ν) τ + 2 * ch₂ π τ) * Real.log y + (ch₂ π τ - y * ch₂ (triv ν) τ) * (2 + 1 / y) -
      3 * (ch₂ π τ - ch₂ (triv ν) τ)) (by isplit; linear_combination -(2 + 1 / y) * e) (int_mono fun τ ↦ ?_)
    --> τ : Conf × Conf
    --> ⊢ (ch₂ (triv ν) τ + 2 * ch₂ π τ) * Real.log y + (ch₂ π τ - y * ch₂ (triv ν) τ) * (2 + 1 / y) - 3 * (ch₂ π τ - ch₂ (triv ν) τ) ≤ …
    linear_combination (norm := (apply le_of_eq; field_simp; ring)) ch₂ (triv ν) τ * phi_tangent (h.ratio (τ := τ)) y0
  --> ⊢ (∫ τ ~ m, ch₂ (cmul (E₂ ω π π) (triv ν)) τ) - ∫ τ ~ m, ch₂ (cmul (E₂ ω (triv ν) (triv ν)) (triv ν)) τ ≤ (∫ τ ~ m, ch₂ (triv ν) τ) * Real.log y
  · refine le_trans (b := ∫ τ ~ m, ch₂ (triv ν) τ * Real.log y + (ch₂ π τ - y * ch₂ (triv ν) τ) / y) ?_ (by isplit; /-> ⊢ (∫ x ~ m, ch₂ (triv ν) x) * Real.log y + ((∫ x ~ m, ch₂ π x) - y * ∫ x ~ m, ch₂ (triv ν) x) / y ≤ (∫ x ~ m, ch₂ (triv ν) x) * Real.log y -/ linear_combination e / y)
    --> ⊢ … ≤ ∫ τ ~ m, ch₂ (triv ν) τ * Real.log y + (ch₂ π τ - y * ch₂ (triv ν) τ) / y
    ipull [ch₂_cmul, h.log_eq]; imono τ
    --> τ : Conf × Conf
    --> ⊢ ch₂ (E₂ ω (triv ν) (triv ν)) τ * ch₂ (triv ν) τ + Real.log (ch₂ π τ / ch₂ (triv ν) τ) * ch₂ (triv ν) τ - ch₂ (E₂ ω (triv ν) (triv ν)) τ * ch₂ (triv ν) τ ≤ …
    have a := Real.log_le_sub_one_of_pos (x := ch₂ π τ / ch₂ (triv ν) τ / y) (by cont)
    --> a : Real.log (ch₂ π τ / ch₂ (triv ν) τ / y) ≤ ch₂ π τ / ch₂ (triv ν) τ / y - 1
    rw [Real.log_div (by cont) (by cont)] at a
    --> a : Real.log (ch₂ π τ / ch₂ (triv ν) τ) - Real.log y ≤ ch₂ π τ / ch₂ (triv ν) τ / y - 1
    linear_combination (norm := (apply le_of_eq; field_simp; ring)) ch₂ (triv ν) τ * a

/-- `Gdd_eq` gives the right side as one integral, and `phi` unfolds to `(a₀ + 2a) log (a/a₀) - 3(a - a₀)`. -/
theorem C4 (hω : tot ω = 20) {ι : Type*} (s : Finset ι) (w t t' : ι → ℝ) (α β : Survey → ℝ) {η : ℝ}
    (k : ∀ p, |Λ p * Real.log (S p.2) - α p.1 - β p.1 * S p.2 - ∑ i ∈ s, w i * Real.exp (-(t i * S p.1) - t' i * S p.2)| ≤ η * Λ p)
    (h0 : ∀ i ∈ s, 0 ≤ w i ∧ 0 ≤ t i ∧ 0 ≤ t' i := by cont) (hα : Continuous α := by cont) (hβ : Continuous β := by cont) :
    U ω π + ∑ i ∈ s, w i * phi (∫ p ~ triv ν, Real.exp (-(t i * S p.1) - t' i * S p.2)) (∫ p ~ π, Real.exp (-(t i * S p.1) - t' i * S p.2)) ≤
      126 * η + Gdd ω ν π := by
  have a := df_le (mart_sig (ω := ω) h.2 h.2 mart_triv) (mart_sig h.2 mart_triv h.2) k
  --> a : (df (sig ω ν π π (triv ν)) (sig ω ν π (triv ν) π) fun p => ∑ i ∈ s, w i * Real.exp (-(t i * S p.1) - t' i * S p.2)) ≤ (df (sig ω ν π π (triv ν)) (sig ω ν π (triv ν) π) fun p => Λ p * Real.log (S p.2) - α p.1 - β p.1 * S p.2) + 2 * η * tot (cmul (E ω ν ν) ν + 2 • cmul (E ω ν ν) ν + 3 • ν)
  have := h.1.isProb
  --> this : IsProb ν
  ipush [hω, NNReal.coe_ofNat] at a
  --> a : … ≤ … + 2 * η * (20 * (1 * 1) * 1 + 2 * (20 * (1 * 1) * 1) + 3 * 1)
  have b := Finset.sum_le_sum fun i hi ↦ mul_le_mul_of_nonneg_left (h.jensen (pd_exp (h0 i hi).2.1 (h0 i hi).2.2)).1 (h0 i hi).1
  --> b : ∑ i ∈ s, w i * phi (∫ p ~ triv ν, Real.exp (-(t i * S p.1) - t' i * S p.2)) (∫ p ~ π, Real.exp (-(t i * S p.1) - t' i * S p.2)) ≤ ∑ i ∈ s, w i * sg ω ν π fun p => Real.exp (-(t i * S p.1) - t' i * S p.2)
  rw [df] at a; rw [← U_add_sg h.2 α β, sg]
  --> a : (∫ p ~ sig ω ν π π (triv ν), …) - ∫ p ~ sig ω ν π (triv ν) π, ∑ i ∈ s, w i * Real.exp (-(t i * S p.1) - t' i * S p.2) ≤ …
  --> ⊢ … ≤ 126 * η + (U ω π + df (sig ω ν π π (triv ν)) (sig ω ν π (triv ν) π) fun p => Λ p * Real.log (S p.2) - α p.1 - β p.1 * S p.2)
  isplit at a; simp only [sg, df, mul_sub, Finset.sum_sub_distrib] at b
  --> a : (∑ x ∈ s, w x * ∫ x_1 ~ sig ω ν π π (triv ν), Real.exp (-(t x * S x_1.1) - t' x * S x_1.2)) - ∑ x ∈ s, w x * ∫ x_1 ~ sig ω ν π (triv ν) π, Real.exp (-(t x * S x_1.1) - t' x * S x_1.2) ≤ … + 2 * η * (20 * 1 * 1 + 2 * (20 * 1 * 1) + 3 * 1)
  --> b : … ≤ (∑ x ∈ s, w x * ∫ p ~ sig ω ν π π (triv ν), Real.exp (-(t x * S p.1) - t' x * S p.2)) - ∑ x ∈ s, w x * ∫ p ~ sig ω ν π (triv ν) π, Real.exp (-(t x * S p.1) - t' x * S p.2)
  linear_combination a + b

theorem C2 {t t' : ℝ} (h0 : 0 ≤ t) (h0' : 0 ≤ t') :
    (∫ p ~ triv ν, Real.exp (-(t * S p.1) - t' * S p.2)) *
      ((∫ l ~ ω, ∫ p ~ π, ∫ q ~ π, Λ p * Λ q * Real.exp (-(t * (l.val / (S p.1 * S q.1))) - t' * (l.val / (S p.2 * S q.2)))) -
        (∫ l ~ ω, ∫ p ~ triv ν, ∫ q ~ triv ν, Λ p * Λ q * Real.exp (-(t * (l.val / (S p.1 * S q.1))) - t' * (l.val / (S p.2 * S q.2)))) -
        Real.log ((∫ p ~ π, Real.exp (-(t * S p.1) - t' * S p.2)) / ∫ p ~ triv ν, Real.exp (-(t * S p.1) - t' * S p.2))) ≤
    ∫ R ~ ν, ∫ l ~ ω, ∫ Φ ~ ν, ∫ Ψ ~ ν, Real.exp (-(t + t') * (S R + l.val / (S Φ * S Ψ))) * (Real.exp (t' * BB l Φ Ψ R / (S Φ * S Ψ)) - 1) := by
  grw [mul_sub, ← (h.jensen (pd_exp h0 h0')).2, df, cmul_comm, cmul_comm _ (triv ν)]
  --> ⊢ … * … - ((∫ p ~ cmul (triv ν) (E₂ ω π π), …) - ∫ p ~ cmul (triv ν) (E₂ ω (triv ν) (triv ν)), …) ≤ …
  ipush; ipull; imono R l
  --> R : Survey;  l : Act  ⊢ (long)
  let r (Φ Ψ) := l.val / (S Φ * S Ψ)
  let b (Φ Ψ) := BB l Φ Ψ R / (S Φ * S Ψ)
  let Z (Φ Ψ) := S R + r Φ Ψ - b Φ Ψ
  let W (Φ Ψ) := (Real.exp (-(t * Z Φ Ψ)) - Real.exp (-(t * (S R + r Φ Ψ)))) * Real.exp (-(t' * Z Φ Ψ))
  have e := h.2.eq₂ h.2 fun Φ Ψ a b ↦ W Φ Ψ / (S Φ * S Ψ) * ((1 + t' * Z Φ Ψ) * (a.val * b.val) - t' * ∫ c ~ R.law, max l.val (a.val * b.val * c.val))
  --> e : ∫ p ~ π, ∫ q ~ π, ∫ a ~ p.2.law, ∫ b ~ q.2.law, W p.1 q.1 / (S p.1 * S q.1) * ((1 + t' * Z p.1 q.1) * (a.val * b.val) - t' * ∫ c ~ R.law, max l.val (a.val * b.val * c.val)) = ∫ Φ ~ ν, ∫ Ψ ~ ν, ∫ a ~ Φ.law, ∫ b ~ Ψ.law, W Φ Ψ / (S Φ * S Ψ) * ((1 + t' * Z Φ Ψ) * (a.val * b.val) - t' * ∫ c ~ R.law, max l.val (a.val * b.val * c.val))
  --> ⊢ (long)
  isplit [← S.eq_1, ← zz.eq_1] at e
  --> e : ∫ p ~ π, ∫ q ~ π, W p.1 q.1 / (S p.1 * S q.1) * ((1 + t' * Z p.1 q.1) * (S p.2 * S q.2) - t' * zz l p.2 q.2 R) = ∫ Φ ~ ν, ∫ Ψ ~ ν, W Φ Ψ / (S Φ * S Ψ) * ((1 + t' * Z Φ Ψ) * (S Φ * S Ψ) - t' * zz l Φ Ψ R)
  --> ⊢ (long)
  have {a b c d e f g : ℝ} (h : f = g) (k : a + f ≤ c) (m : d - b = e + g) : a - b - (c - d) ≤ e := by linear_combination k + m - h
  rw [mul_sub]
  refine this e ?_ ?_ <;> ipull [Prod.mul_def, edge₂, mul_comm R, S_edge_mul', Λ_diag]
  · imono p q
    --> p q : Pair
    --> ⊢ Real.exp (-(t * S R) - t' * S R) * (Λ p * Λ q * …) + W p.1 q.1 / (S p.1 * S q.1) * (S p.2 * S q.2 + t' * Z p.1 q.1 * (S p.2 * S q.2) - t' * zz l p.2 q.2 R) ≤ Λ p * Λ q * Real.exp (-(t * (S R + l.val / (S p.1 * S q.1) - BB l p.1 q.1 R / (S p.1 * S q.1))) - t' * (S R + l.val / (S p.2 * S q.2) - BB l p.2 q.2 R / (S p.2 * S q.2)))
    have z : zz l p.2 q.2 R = Z p.2 q.2 * (S p.2 * S q.2) := (div_eq_iff (by cont)).1 (S_edge_mul.symm.trans S_edge_mul')
    have : 0 ≤ W p.1 q.1 := mul_nonneg (sub_nonneg.2 (by gcongr; exact sub_le_self _ (by cont))) (by cont)
    linear_combination (norm := skip) Λ p * Λ q * W p.1 q.1 * Real.add_one_le_exp (t' * (Z p.1 q.1 - Z p.2 q.2)) +
      Λ p * Λ q * Real.exp (-(t * (S R + r p.1 q.1)) - t' * (S R + r p.2 q.2)) * Real.one_le_exp (x := t' * b p.2 q.2) (by cont)
    --> ⊢ … + (Λ p * Λ q * W p.1 q.1 * Real.exp (t' * (Z p.1 q.1 - Z p.2 q.2)) + Λ p * Λ q * Real.exp (-(t * (S R + r p.1 q.1)) - t' * (S R + r p.2 q.2)) * Real.exp (t' * b p.2 q.2)) - (… + (Λ p * Λ q * W p.1 q.1 * (t' * (Z p.1 q.1 - Z p.2 q.2) + 1) + Λ p * Λ q * Real.exp (-(t * (S R + r p.1 q.1)) - t' * (S R + r p.2 q.2)) * 1)) ≤ 0
    apply le_of_eq; simp only [z, W, Z, r, b, Λ, mul_sub, mul_add, neg_sub, neg_add, Real.exp_add, Real.exp_sub, Real.exp_neg]
    field_simp; ring
  · icongr Φ Ψ
    --> Φ Ψ : Survey
    --> ⊢ Real.exp (-(t * (S R + l.val / (S Φ * S Ψ) - BB l Φ Ψ R / (S Φ * S Ψ))) - t' * (S R + l.val / (S Φ * S Ψ) - BB l Φ Ψ R / (S Φ * S Ψ))) - Real.exp (-(t * S R) - t' * S R) * Real.exp (-(t * (l.val / (S Φ * S Ψ))) - t' * (l.val / (S Φ * S Ψ))) = Real.exp (-(t + t') * S R + -(t + t') * (l.val / (S Φ * S Ψ))) * … + W Φ Ψ / (S Φ * S Ψ) * (S Φ * S Ψ + t' * Z Φ Ψ * (S Φ * S Ψ) - t' * zz l Φ Ψ R)
    simp only [W, Z, r, b, mul_sub, mul_add, add_mul, neg_mul, neg_sub, neg_add, Real.exp_add, Real.exp_sub, Real.exp_neg, zz_eq, mul_div_assoc]
    field_simp; /-> ⊢ S Φ * S Ψ * (Real.exp (t * BB l Φ Ψ R / (S Φ * S Ψ)) * Real.exp (BB l Φ Ψ R * t' / (S Φ * S Ψ)) - 1) = S Φ * S Ψ * (Real.exp (BB l Φ Ψ R * t' / (S Φ * S Ψ)) - 1) + Real.exp (BB l Φ Ψ R * t' / (S Φ * S Ψ)) * (Real.exp (t * BB l Φ Ψ R / (S Φ * S Ψ)) - 1) * (S Φ * S Ψ + t' * (S Φ * S Ψ * S R + l.val - BB l Φ Ψ R) - t' * (l.val + S Φ * S Ψ * S R - BB l Φ Ψ R)) -/ ring

end Fix
end Bx
end AP
end
end

section -- K.Defs
/-! The interface between Lax's lemma and the growth bound. -/

noncomputable section

namespace AP

def kstep (ω : Law Act) (ν : Law Survey) (ρ : Law Pair) (f : Pair → ℝ) (p : Pair) : ℝ :=
  2 * ∫ l ~ ω, ∫ b ~ ν, ∫ R ~ ρ, Λ p * f (edge₂ l p (b, b) * R)

def krho (ν : Law Survey) (π : Law Pair) : Law Pair := (0.911 : NNReal) • triv ν + (0.1 : NNReal) • π

def kf0 (ω : Law Act) (ν : Law Survey) (σ : Law Pair) (p : Pair) : ℝ :=
  ∫ l ~ ω, ∫ b ~ ν, ∫ q ~ σ, zz l p.2 b q.2 * Real.log (zz l p.2 b q.2) / zz l p.1 b q.1

def KBounded (ω : Law Act) (ν : Law Survey) (π : Law Pair) : Prop := ∀ σ, ∃ C, ∀ n,
  |(∫ p ~ π, (kstep ω ν (krho ν π))^[n] (kf0 ω ν σ) p) - ∫ p ~ triv ν, (kstep ω ν (krho ν π))^[n] (kf0 ω ν σ) p| ≤ C

end AP
end
end

section -- B.Lax
open MeasureTheory Filter Topology

noncomputable section
set_option maxHeartbeats 200000

namespace AP

namespace Bx

variable {ω : Law Act} {ν : Law Survey} {π : Law Pair}

theorem lax {G : ℕ → ℕ → ℝ} (sy : ∀ n m, G (n + 1) m = G n (m + 1)) (cs : ∀ n, G n 0 ^ 2 ≤ G n n * G 0 0) (h0 : 0 ≤ G 0 0)
    {C : ℝ} (h : ∀ n, G (n + 1) 0 ≤ C) : G 1 0 ≤ G 0 0 := by
  have e (m : ℕ) : ∀ n, G n m = G (n + m) 0 := m.rec (fun _ ↦ rfl) fun m k n ↦ by rw [← sy, k, add_right_comm]; /-> m✝ m : ℕ;  k : ∀ (n : ℕ), G n m = G (n + m) 0;  n : ℕ  ⊢ G (n + m + 1) 0 = G (n + m.succ) 0 -/ rfl
  have u := le_ciSup (f := fun n ↦ G (n + 1) 0) ⟨C, Set.forall_mem_range.2 h⟩
  --> u : ∀ (c : ℕ), G (c + 1) 0 ≤ ⨆ n, G (n + 1) 0
  have : ⨆ n, G (n + 1) 0 ≤ √((⨆ n, G (n + 1) 0) * G 0 0) := ciSup_le fun n ↦ Real.le_sqrt_of_sq_le (by grw [cs, e (n + 1), ← add_assoc, u])
  have a := u 0
  --> a : G (0 + 1) 0 ≤ ⨆ n, G (n + 1) 0
  by_contra! k
  --> k : G 0 0 < G 1 0  ⊢ False
  rw [Real.le_sqrt' (by linarith)] at this
  --> this : (⨆ n, G (n + 1) 0) ^ 2 ≤ (⨆ n, G (n + 1) 0) * G 0 0
  nlinarith

theorem Fix.U_nonpos (h : Fix ω ν π) (hK : KBounded ω ν π) : U ω π ≤ 0 := by
  obtain ⟨m, k⟩ := pd_ent
  --> m : Law (Conf × Conf)
  --> k : ∀ (π : Law Pair), ∫ p ~ π, (fun p => Λ p * Real.log (S p.2) - -250000 / S p.1 - (Real.log 250000 + 1) / S p.1 * S p.2) p = ∫ τ ~ m, ch₂ π τ
  have u := h.up; have := u.1.pos; have := u.2.pos
  --> u : UP (ch₂ π) ∧ UP (ch₂ (triv ν));  this✝ : ∀ (x : Conf × Conf), 0 < ch₂ π x
  --> this : ∀ (x : Conf × Conf), 0 < ch₂ (triv ν) x
  have hr (τ) : ch₂ (krho ν π) τ = 0.911 * ch₂ (triv ν) τ + 0.1 * ch₂ π τ := by simp only [krho, ch₂_add, ch₂_smul]; /-> ⊢ ↑0.911 * ch₂ (triv ν) τ + ↑0.1 * ch₂ π τ = 0.911 * ch₂ (triv ν) τ + 0.1 * ch₂ π τ -/ rfl
  have ur : UP fun τ ↦ ch₂ (krho ν π) τ := by simp only [hr]; /-> ⊢ UP fun τ => 0.911 * ch₂ (triv ν) τ + 0.1 * ch₂ π τ -/ cont
  have := ur.pos
  --> this : ∀ (x : Conf × Conf), 0 < ch₂ (krho ν π) x
  let L (σ) := cmul (E₂ ω σ (triv ν)) ((2 : NNReal) • krho ν π)
  have it (n σ f) (hf : Continuous f) : ∫ p ~ L^[n] σ, f p = ∫ p ~ σ, (kstep ω ν (krho ν π))^[n] f p := by
    induction n generalizing f with
    --> ⊢ ∫ p ~ L^[0] σ, f p = ∫ p ~ σ, (kstep ω ν (krho ν π))^[0] f p
    | zero => rfl
    | succ n e =>
      --> e : ∀ (f : Pair → ℝ), Continuous f → ∫ p ~ L^[n] σ, f p = ∫ p ~ σ, (kstep ω ν (krho ν π))^[n] f p
      --> ⊢ ∫ p ~ L^[n + 1] σ, f p = ∫ p ~ σ, (kstep ω ν (krho ν π))^[n + 1] f p
      rw [Function.iterate_succ_apply', Function.iterate_succ_apply, ← e _ (by cont)]
      --> ⊢ ∫ p ~ L (L^[n] σ), f p = ∫ p ~ L^[n] σ, kstep ω ν (krho ν π) f p
      generalize L^[n] σ = σ
      --> e : ∀ (f : Pair → ℝ), Continuous f → ∫ p ~ L^[n] σ✝, f p = ∫ p ~ σ✝, (kstep ω ν (krho ν π))^[n] f p
      --> ⊢ ∫ p ~ L σ, f p = ∫ p ~ σ, kstep ω ν (krho ν π) f p
      ipush [L, kstep]; rw [int_swap]; ipull; icongr p l b R; push_cast [Λ_diag]; /-> p : Pair;  l : Act;  b : Survey;  R : Pair  ⊢ Λ p * 1 * (2 * f (edge₂ l p (b, b) * R)) = 2 * (Λ p * f (edge₂ l p (b, b) * R)) -/ ring
  have mt (n : ℕ) : ∃ ν', Mart ν' (L^[n] π) ∧ Mart ν' (L^[n] (triv ν)) := n.rec ⟨_, h.2, mart_triv⟩ fun n ⟨_, a, b⟩ ↦ by
    --> n✝ n : ℕ;  x✝ : ∃ ν', Mart ν' (L^[n] π) ∧ Mart ν' (L^[n] (triv ν));  a : Mart w✝ (L^[n] π)
    --> b : Mart w✝ (L^[n] (triv ν))  ⊢ ∃ ν', Mart ν' (L^[n.succ] π) ∧ Mart ν' (L^[n.succ] (triv ν))
    have c : Mart _ (krho ν π) := (mart_triv.smul _).add (h.2.smul _)
    --> c : Mart (0.911 • ν + 0.1 • ν) (krho ν π)
    simp only [Function.iterate_succ_apply']
    --> ⊢ ∃ ν', Mart ν' (L (L^[n] π)) ∧ Mart ν' (L (L^[n] (triv ν)))
    exact ⟨_, (a.E₂ mart_triv).cmul (c.smul _), (b.E₂ mart_triv).cmul (c.smul _)⟩
  let D (n τ) := ch₂ (L^[n] π) τ - ch₂ (L^[n] (triv ν)) τ
  let G (i j) := ∫ τ ~ m, D i τ * D j τ / ch₂ (krho ν π) τ
  let Δ (σ j) := Gz ω ν σ (L^[j] π) - Gz ω ν σ (L^[j] (triv ν))
  have e (i j) : G (i + 1) j = 2 * (Δ (L^[i] π) j - Δ (L^[i] (triv ν)) j) := by
    obtain ⟨_, a, b⟩ := mt i; obtain ⟨_, c, d⟩ := mt j
    --> a : Mart w✝¹ (L^[i] π);  b : Mart w✝¹ (L^[i] (triv ν));  c : Mart w✝ (L^[j] π)
    --> d : Mart w✝ (L^[j] (triv ν))
    have e {ν' σ} (a : Mart ν' σ) := (df_sub ((a.E₂ mart_triv).cmul c) ((a.E₂ mart_triv).cmul d) (-250000 / S ·)
      fun Φ ↦ (Real.log 250000 + 1) / S Φ).trans (Gz_sub c d ω ν σ).symm
    --> e : ∀ {ν' : Law Survey} {σ : Law Pair}, Mart ν' σ → (df (cmul (E₂ ω σ (triv ν)) (L^[j] π)) (cmul (E₂ ω σ (triv ν)) (L^[j] (triv ν))) fun p => Λ p * Real.log (S p.2) - -250000 / S p.1 - (Real.log 250000 + 1) / S p.1 * S p.2) = Gz ω ν σ (L^[j] π) - Gz ω ν σ (L^[j] (triv ν))
    simp only [Δ, ← e a, ← e b, df, k]; ipull [G]; icongr τ
    --> τ : Conf × Conf
    --> ⊢ D (i + 1) τ * D j τ / ch₂ (krho ν π) τ = 2 * (ch₂ (cmul (E₂ ω (L^[i] π) (triv ν)) (L^[j] π)) τ - ch₂ (cmul (E₂ ω (L^[i] π) (triv ν)) (L^[j] (triv ν))) τ - (ch₂ (cmul (E₂ ω (L^[i] (triv ν)) (triv ν)) (L^[j] π)) τ - ch₂ (cmul (E₂ ω (L^[i] (triv ν)) (triv ν)) (L^[j] (triv ν))) τ))
    simp only [D, Function.iterate_succ_apply', L, ch₂_cmul, ch₂_smul, NNReal.coe_ofNat]; field_simp
  obtain ⟨C, a⟩ := hK π; obtain ⟨C', b⟩ := hK (triv ν)
  --> C : ℝ
  --> a : ∀ (n : ℕ), |(∫ p ~ π, (kstep ω ν (krho ν π))^[n] (kf0 ω ν π) p) - ∫ p ~ triv ν, (kstep ω ν (krho ν π))^[n] (kf0 ω ν π) p| ≤ C
  --> C' : ℝ
  --> b : ∀ (n : ℕ), |(∫ p ~ π, (kstep ω ν (krho ν π))^[n] (kf0 ω ν (triv ν)) p) - ∫ p ~ triv ν, (kstep ω ν (krho ν π))^[n] (kf0 ω ν (triv ν)) p| ≤ C'
  have z (σ ρ) : Gz ω ν σ ρ = ∫ p ~ σ, kf0 ω ν ρ p := by
    unfold Gz kf0; rw [int_rot3]; icongr p l b q; /-> p : Pair;  l : Act;  b : Survey;  q : Pair  ⊢ zz l p.2 q.2 b * Real.log (zz l p.2 q.2 b) / zz l p.1 q.1 b = zz l p.2 b q.2 * Real.log (zz l p.2 b q.2) / zz l p.1 b q.1 -/ rw [zz_comm', zz_comm' l p.1]
  have x := lax (G := G) (C := 2 * (C + C')) (fun i j ↦ ?_) (fun n ↦ ?_) (by cont) fun n ↦ ?_
  --> x : G 1 0 ≤ G 0 0
  · have y := U_add_sg (ω := ω) h.2 (-250000 / S ·) fun Φ ↦ (Real.log 250000 + 1) / S Φ
    --> y : (U ω π + sg ω ν π fun p => Λ p * Real.log (S p.2) - -250000 / S p.1 - (Real.log 250000 + 1) / S p.1 * S p.2) = Gdd ω ν π
    rw [h.sg_eq k, Gdd] at y
    --> y : U ω π + ∫ τ ~ m, phi (ch₂ (triv ν) τ) (ch₂ π τ) = Gz ω ν π π - Gz ω ν π (triv ν) - Gz ω ν (triv ν) π + Gz ω ν (triv ν) (triv ν)
    simp only [e, Δ, Function.iterate_zero_apply] at x
    --> x : 2 * (Gz ω ν π π - Gz ω ν π (triv ν) - (Gz ω ν (triv ν) π - Gz ω ν (triv ν) (triv ν))) ≤ G 0 0
    suffices G 0 0 ≤ 2 * ∫ τ ~ m, phi (ch₂ (triv ν) τ) (ch₂ π τ) by linear_combination (x + this) / 2 + y
    ipull [G, D, Function.iterate_zero_apply, hr, phi]; imono τ
    --> τ : Conf × Conf
    --> ⊢ (ch₂ π τ - ch₂ (triv ν) τ) * (ch₂ π τ - ch₂ (triv ν) τ) / (0.911 * ch₂ (triv ν) τ + 0.1 * ch₂ π τ) ≤ 2 * (ch₂ (triv ν) τ * Real.log (ch₂ π τ / ch₂ (triv ν) τ) + 2 * ch₂ π τ * Real.log (ch₂ π τ / ch₂ (triv ν) τ) - 3 * (ch₂ π τ - ch₂ (triv ν) τ))
    linear_combination (norm := (apply le_of_eq; field_simp; ring)) ch₂ (triv ν) τ * phi_ge (h.ratio (τ := τ))
  --> i j : ℕ  ⊢ G (i + 1) j = G i (j + 1)
  · rw [show G i _ = G _ i from int_congr fun _ ↦ by rw [mul_comm], e, e]
    --> ⊢ 2 * (Δ (L^[i] π) j - Δ (L^[i] (triv ν)) j) = 2 * (Δ (L^[j] π) i - Δ (L^[j] (triv ν)) i)
    simp only [Δ, Gz_comm ω ν (L^[j] _)]; /-> ⊢ 2 * (Gz ω ν (L^[i] π) (L^[j] π) - Gz ω ν (L^[i] π) (L^[j] (triv ν)) - (Gz ω ν (L^[i] (triv ν)) (L^[j] π) - Gz ω ν (L^[i] (triv ν)) (L^[j] (triv ν)))) = 2 * (Gz ω ν (L^[i] π) (L^[j] π) - Gz ω ν (L^[i] (triv ν)) (L^[j] π) - (Gz ω ν (L^[i] π) (L^[j] (triv ν)) - Gz ω ν (L^[i] (triv ν)) (L^[j] (triv ν)))) -/ ring
  --> n : ℕ  ⊢ G n 0 ^ 2 ≤ G n n * G 0 0
  · exact int_cs fun τ ↦ le_of_eq (by ring)
  --> n : ℕ  ⊢ G (n + 1) 0 ≤ 2 * (C + C')
  · isimp [e, Δ, z, it, Function.iterate_zero_apply]
    --> ⊢ 2 * (((∫ p ~ π, (kstep ω ν (krho ν π))^[n] (kf0 ω ν π) p) - ∫ p ~ π, (kstep ω ν (krho ν π))^[n] (kf0 ω ν (triv ν)) p) - ((∫ p ~ triv ν, (kstep ω ν (krho ν π))^[n] (kf0 ω ν π) p) - ∫ p ~ triv ν, (kstep ω ν (krho ν π))^[n] (kf0 ω ν (triv ν)) p)) ≤ 2 * (C + C')
    linear_combination 2 * (abs_le.1 (a n)).2 + 2 * (abs_le.1 (b n)).1

end Bx
end AP
end
end

section -- E.Psd
/-! Signed laws and positive kernels. -/

open MeasureTheory Finset

noncomputable section
set_option maxHeartbeats 200000

namespace AP.Ex

variable {X Y T ι : Type*} [MeasurableSpace X] [MeasurableSpace Y] [MeasurableSpace T]

/-- `(ν, ν')` stands for `ν - ν'`. -/
abbrev SLaw (X : Type*) [MeasurableSpace X] := Law X × Law X

def sd (n : SLaw X) (f : X → ℝ) : ℝ := (∫ x ~ n.1, f x) - ∫ x ~ n.2, f x
scoped macro "∮ " x:ident " ~ " n:term ", " f:term:60 : term => `(sd $n fun $x ↦ $f)
scoped macro:max "BM₂ " K:term:max : term => `(BM fun p : _ × _ ↦ $K p.1 p.2)

def tv (n : SLaw X) : ℝ := tot n.1 + tot n.2
def qq (n m : SLaw X) (K : X → X → ℝ) : ℝ := ∮ x ~ n, ∮ y ~ m, K x y

def swt (f : X → ℝ) (n : SLaw X) : SLaw X :=
  (wt (fun x ↦ max (f x) 0) n.1 + wt (fun x ↦ max (-f x) 0) n.2, wt (fun x ↦ max (-f x) 0) n.1 + wt (fun x ↦ max (f x) 0) n.2)
def sbind (n : SLaw X) (κ : X → Law Y) : SLaw Y := (lbind n.1 κ, lbind n.2 κ)

variable {n m : SLaw X} {f g : X → ℝ} {K K' : X → X → ℝ} {c : ℝ} {s : Finset ι}

@[fun_prop] theorem bm_sd {f : T → X → ℝ} (h : BM fun p : T × X ↦ f p.1 p.2) : BM fun t ↦ ∮ x ~ n, f t x := by cont
theorem sd_add (hf : BM f := by cont) (hg : BM g := by cont) : ∮ x ~ n, f x + g x = (∮ x ~ n, f x) + ∮ x ~ n, g x := by isplit [sd]; /-> ⊢ ((∫ x ~ n.1, f x) + ∫ x ~ n.1, g x) - ((∫ x ~ n.2, f x) + ∫ x ~ n.2, g x) = ((∫ x ~ n.1, f x) - ∫ x ~ n.2, f x) + ((∫ x ~ n.1, g x) - ∫ x ~ n.2, g x) -/ ring
theorem sd_sub (hf : BM f := by cont) (hg : BM g := by cont) : ∮ x ~ n, f x - g x = (∮ x ~ n, f x) - ∮ x ~ n, g x := by isplit [sd]; /-> ⊢ ((∫ x ~ n.1, f x) - ∫ x ~ n.1, g x) - ((∫ x ~ n.2, f x) - ∫ x ~ n.2, g x) = ((∫ x ~ n.1, f x) - ∫ x ~ n.2, f x) - ((∫ x ~ n.1, g x) - ∫ x ~ n.2, g x) -/ ring
theorem sd_const_mul : ∮ x ~ n, c * f x = c * ∮ x ~ n, f x := by isplit [sd]; /-> ⊢ (c * ∫ x ~ n.1, f x) - c * ∫ x ~ n.2, f x = c * ((∫ x ~ n.1, f x) - ∫ x ~ n.2, f x) -/ ring
theorem sd_mul_const : ∮ x ~ n, f x * c = (∮ x ~ n, f x) * c := by isplit [sd]; /-> ⊢ (∫ x ~ n.1, f x) * c - (∫ x ~ n.2, f x) * c = ((∫ x ~ n.1, f x) - ∫ x ~ n.2, f x) * c -/ ring
theorem sd_div : ∮ x ~ n, f x / c = (∮ x ~ n, f x) / c := sd_mul_const
theorem sd_sum {f : ι → X → ℝ} (hf : ∀ i ∈ s, BM (f i) := by cont) : ∮ x ~ n, ∑ i ∈ s, f i x = ∑ i ∈ s, ∮ x ~ n, f i x := by
  isplit [sd, sum_sub_distrib]
theorem sd_int {μ : Law T} {f : X → T → ℝ} (h : BM fun p : X × T ↦ f p.1 p.2 := by cont) :
    ∮ x ~ n, ∫ t ~ μ, f x t = ∫ t ~ μ, ∮ x ~ n, f x t := by isplit [sd, int_swap (f := f)]
theorem sd_swap {μ : SLaw T} {f : X → T → ℝ} (h : BM fun p : X × T ↦ f p.1 p.2 := by cont) :
    ∮ x ~ n, ∮ t ~ μ, f x t = ∮ t ~ μ, ∮ x ~ n, f x t := by isimp [sd.eq_1 μ, sd_sub, sd_int]
theorem sd_congr (h : ∀ x, f x = g x) : sd n f = sd n g := congrArg _ (funext h)
theorem qq_congr (h : ∀ x y, K x y = K' x y) : qq n m K = qq n m K' := congrArg _ (funext₂ h)
theorem sd_swt (hf : BM f := by cont) (hg : BM g := by cont) : sd (swt f n) g = ∮ x ~ n, f x * g x := by
  rw [sd_congr fun x ↦ (congrArg (· * g x) (max_zero_sub_max_neg_zero_eq_self (f x))).symm]
  --> ⊢ sd (swt f n) g = sd n fun x => (max (f x) 0 - max (-f x) 0) * g x
  ipush [sd, swt]; isplit [sub_mul]; /-> ⊢ ((∫ x ~ n.1, max (f x) 0 * g x) + ∫ x ~ n.2, max (-f x) 0 * g x) - ((∫ x ~ n.1, max (-f x) 0 * g x) + ∫ x ~ n.2, max (f x) 0 * g x) = ((∫ x ~ n.1, max (f x) 0 * g x) - ∫ x ~ n.1, max (-f x) 0 * g x) - ((∫ x ~ n.2, max (f x) 0 * g x) - ∫ x ~ n.2, max (-f x) 0 * g x) -/ ring
theorem sd_sbind {κ : X → Law Y} {g : Y → ℝ} (h : BK κ := by cont) (hg : BM g := by cont) : sd (sbind n κ) g = ∮ x ~ n, ∫ y ~ κ x, g y := by
  ipush [sd, sbind]
theorem sd_add_law (hf : BM f := by cont) : sd (n + m) f = sd n f + sd m f := by ipush [sd, Prod.fst_add, Prod.snd_add]; /-> ⊢ ((∫ x ~ n.1, f x) + ∫ x ~ m.1, f x) - ((∫ x ~ n.2, f x) + ∫ x ~ m.2, f x) = ((∫ x ~ n.1, f x) - ∫ x ~ n.2, f x) + ((∫ x ~ m.1, f x) - ∫ x ~ m.2, f x) -/ ring
theorem abs_sd_le (h : ∀ x, |f x| ≤ c) : |sd n f| ≤ tv n * c := by
  grw [sd, abs_sub, abs_int_le_const h, abs_int_le_const h, tv, add_mul]
theorem abs_qq_le (h : ∀ x y, |K x y| ≤ c) : |qq n m K| ≤ tv n * (tv m * c) := abs_sd_le fun _ ↦ abs_sd_le (h _)

open Lean.Parser.Tactic in
scoped macro "ssplit" " [" l:simpLemma,* "]" loc:(location)? : tactic =>
  `(tactic| isimp [qq, sd_const_mul, sd_mul_const, sd_div, sd_add, sd_sub, sd_sum, $l,*] $(loc)?)
open Lean.Parser.Tactic in
scoped macro "spull" " [" l:simpLemma,* "]" loc:(location)? : tactic =>
  `(tactic| isimp [qq, ↓ ← sd_mul_const, ← sd_const_mul, ← sd_div, ← sd_add, ← sd_sub, ← sd_sum, $l,*] $(loc)?)
scoped macro "scongr" xs:(ppSpace colGt ident)+ : tactic => `(tactic| ($[refine sd_congr fun $xs ↦ ?_];*))

theorem qq_comm (e : ∀ x y, K x y = K y x) (h : BM₂ K := by cont) : qq n m K = qq m n K := by rw [qq, sd_swap]; /-> ⊢ (sd m fun t => sd n fun x => K x t) = qq m n K -/ exact qq_congr fun _ _ ↦ e ..

theorem qq_expand (e : ∀ x y, K x y = K y x) (a b : ℝ) (h : BM₂ K := by cont) :
    qq (swt (fun _ ↦ a) n + swt (fun _ ↦ b) m) (swt (fun _ ↦ a) n + swt (fun _ ↦ b) m) K = a ^ 2 * qq n n K + 2 * a * b * qq n m K + b ^ 2 * qq m m K := by
  have : qq m n K = qq n m K := qq_comm e
  ssplit [sd_add_law, sd_swt] at this ⊢; rw [this]; /-> this : (sd m fun x => sd n fun y => K x y) = sd n fun x => sd m fun y => K x y  ⊢ a * ((a * sd n fun x => sd n fun y => K x y) + b * sd n fun x => sd m fun y => K x y) + b * ((a * sd n fun x => sd m fun y => K x y) + b * sd m fun x => sd m fun y => K x y) = ((a ^ 2 * sd n fun x => sd n fun y => K x y) + 2 * a * b * sd n fun x => sd m fun y => K x y) + b ^ 2 * sd m fun x => sd m fun y => K x y -/ ring

/-- `K` is a contraction for the norm with kernel `N`. -/
def Dom (K N : X → X → ℝ) : Prop := ∀ n m, 2 * qq n m K ≤ qq n n N + qq m m N

theorem Dom.scale (h : Dom K K') (n m) (a b : ℝ) (hK : BM₂ K := by cont) (hN : BM₂ K' := by cont) :
    2 * a * b * qq n m K ≤ a ^ 2 * qq n n K' + b ^ 2 * qq m m K' := by
  have := h (swt (fun _ ↦ a) n) (swt (fun _ ↦ b) m)
  --> this : 2 * qq (swt (fun x => a) n) (swt (fun x => b) m) K ≤ qq (swt (fun x => a) n) (swt (fun x => a) n) K' + qq (swt (fun x => b) m) (swt (fun x => b) m) K'
  ssplit [sd_swt] at this ⊢; /-> this : 2 * (b * (a * sd n fun x => sd m fun y => K x y)) ≤ a * (a * sd n fun x => sd n fun y => K' x y) + b * (b * sd m fun x => sd m fun y => K' x y)  ⊢ (2 * a * b * sd n fun x => sd m fun y => K x y) ≤ (a ^ 2 * sd n fun x => sd n fun y => K' x y) + b ^ 2 * sd m fun x => sd m fun y => K' x y -/ linear_combination this

def Pos (K : X → X → ℝ) : Prop := ∀ n, 0 ≤ qq n n K

/-- A Schur multiplier of positive kernels. -/
structure PSD (K : X → X → ℝ) : Prop where
  bm : BM₂ K
  mul' : ∀ K' : X → X → ℝ, BM₂ K' → Pos K' → Pos fun x y ↦ K x y * K' x y

theorem PSD.congr (h : PSD K) (e : ∀ x y, K x y = K' x y := by intros; ring) : PSD K' := funext₂ e ▸ h
theorem PSD.pos (h : PSD K) : Pos K := by
  simpa only [mul_one] using h.2 (fun _ _ ↦ 1) (by cont) fun n ↦ by isplit [qq, sd]; /-> n : SLaw X  ⊢ 0 ≤ tot n.1 * (tot n.1 * 1) - tot n.2 * (tot n.1 * 1) - (tot n.1 * (tot n.2 * 1) - tot n.2 * (tot n.2 * 1)) -/ linear_combination sq_nonneg (tot n.1 - tot n.2)
theorem psd_sq (f : X → ℝ) (hf : BM f := by cont) : PSD fun x y ↦ f x * f y :=
  ⟨by cont, fun K _ h n ↦ (h (swt f n)).trans_eq (by ssplit [sd_swt, mul_assoc])⟩
theorem psd_const (c : ℝ) (hc : 0 ≤ c := by cont) : PSD fun _ _ : X ↦ c := ⟨by cont, fun K _ h n ↦ by ssplit []; /-> ⊢ 0 ≤ c * sd n fun x => sd n fun x_1 => K x x_1 -/ exact mul_nonneg hc (h n)⟩
theorem PSD.mul (h : PSD K) (k : PSD K') : PSD fun x y ↦ K x y * K' x y :=
  ⟨h.1.mul k.1, fun L b p ↦ by simp only [mul_assoc]; /-> ⊢ Pos fun x y => K x y * (K' x y * L x y) -/ exact h.2 _ (k.1.mul b) (k.2 _ b p)⟩
theorem psd_sum {K : ι → X → X → ℝ} (h : ∀ i, PSD (K i)) : PSD fun x y ↦ ∑ i ∈ s, K i x y :=
  have (i : ι) := (h i).1
  ⟨by cont, fun L b p n ↦ by ssplit [sum_mul]; /-> ⊢ 0 ≤ ∑ i ∈ s, sd n fun x => sd n fun x_1 => K i x x_1 * L x x_1 -/ exact sum_nonneg fun i _ ↦ (h i).2 L b p n⟩
theorem psd_int (μ : Law T) {K : T → X → X → ℝ} (h : ∀ t, PSD (K t)) (k : BM fun p : T × X × X ↦ K p.1 p.2.1 p.2.2 := by cont) : PSD fun x y ↦ ∫ t ~ μ, K t x y :=
  ⟨by cont, fun L b p n ↦ by ipull [qq, sd_int]; /-> ⊢ 0 ≤ ∫ t ~ μ, sd n fun x => sd n fun x_1 => K t x x_1 * L x x_1 -/ exact int_nonneg fun t ↦ (h t).2 L b p n⟩
theorem psd_gram (μ : Law T) (w : T → ℝ) (f : T → X → ℝ) (h : (∀ t, 0 ≤ w t) ∧ BM w ∧ BM₂ f := by cont) :
    PSD fun x y ↦ ∫ t ~ μ, w t * (f t x * f t y) :=
  let ⟨_, _, _⟩ := h; psd_int μ fun t ↦ (psd_const (w t)).mul (psd_sq (f t))
theorem PSD.pow (h : PSD K) : ∀ j : ℕ, PSD fun x y ↦ K x y ^ j
  | 0 => (psd_const 1).congr
  | j + 1 => ((h.pow j).mul h).congr

theorem hasSum_sd {f : ℕ → X → ℝ} {B : ℕ → ℝ} (hB : Summable B) (b : ∀ i x, |f i x| ≤ B i) (h : ∀ x, HasSum (f · x) (g x))
    (hf : ∀ i, BM (f i) := by cont) : HasSum (fun i ↦ sd n (f i)) (sd n g) :=
  have (μ : Law X) := hasSum_integral_of_dominated_convergence (μ := μ.toMeasure) (F := f) (fun i _ ↦ B i) (by cont) (fun i ↦ .of_forall (b i))
    (.of_forall fun _ ↦ hB) (by cont) (.of_forall h)
  (this _).sub (this _)

theorem hasSum_exp (x : ℝ) : HasSum (fun j ↦ x ^ j / j.factorial) x.exp := Real.exp_eq_exp_ℝ ▸ NormedSpace.expSeries_div_hasSum_exp x

theorem PSD.le_exp (h : PSD K) (k : BM₂ K') (p : Pos K') (n) (J : Finset ℕ) :
    ∑ j ∈ J, qq n n (fun x y ↦ K x y ^ j / j.factorial * K' x y) ≤ qq n n fun x y ↦ (K x y).exp * K' x y := by
  have ⟨C, a⟩ := h.1.2; have ⟨D, _, b⟩ := k.bdd'; have := h.1
  --> C : ℝ;  a : ∀ (x : X × X), |K x.1 x.2| ≤ C;  D : ℝ;  left✝ : D > 0
  --> b : ∀ (x : X × X), |K' x.1 x.2| ≤ D;  this : BM fun p => K p.1 p.2
  have s := (hasSum_exp C).summable.mul_right D
  --> s : Summable fun i => C ^ i / ↑i.factorial * D
  have e (j : ℕ) (x y) : |K x y ^ j / j.factorial * K' x y| ≤ C ^ j / j.factorial * D := by
    grw [← a (x, y), ← b (x, y), abs_mul, abs_div, abs_pow, Nat.abs_cast]
  refine sum_le_hasSum (L := .unconditional _) J (fun j _ ↦ ((h.pow j).mul (psd_const (j.factorial)⁻¹)).2 _ k p n) ?_
  --> ⊢ HasSum (fun j => …) (qq n n …)
  exact hasSum_sd (s.mul_left (tv n)) (fun j x ↦ abs_sd_le (e j x)) fun x ↦ hasSum_sd s (e · x) fun y ↦ (hasSum_exp _).mul_right _
theorem PSD.exp (h : PSD K) : PSD fun x y ↦ (K x y).exp := ⟨h.1.exp, fun _ b p n ↦ h.le_exp b p n ∅⟩

theorem psd_dot₁ (φ : X → Survey) (h : Measurable φ := by cont) : PSD fun x y ↦ dot (φ x) (φ y) - 1 :=
  (psd_gram leb (fun _ ↦ 1) fun s x ↦ tail (φ x) s.val).congr (by simp [int_tail_tail])
theorem psd_dot (φ : X → Survey) (h : Measurable φ := by cont) : PSD fun x y ↦ dot (φ x) (φ y) :=
  (psd_sum (s := range 2) (psd_dot₁ φ).pow).congr (by simp)

/-- The squared norm of centred sector `j` at rate `t`. -/
def mom (j : ℕ) (t : ℝ) (δ : SLaw Survey) : ℝ := qq δ δ fun Φ Ψ ↦ Real.exp (-(t * S Φ)) * Real.exp (-(t * S Ψ)) * (dot Φ Ψ - 1) ^ j

theorem mom_nonneg (j t δ) : 0 ≤ mom j t δ := ((psd_sq fun Φ ↦ Real.exp (-(t * S Φ))).mul ((psd_dot₁ fun Φ ↦ Φ).pow j)).pos δ

end AP.Ex
end
end

section -- Q.Maj
/-! `Maj ρ f M`: on `[-1, 1]`, `f = ∑ f_d ξ^d` with `∑ |f_d| ρ^d ≤ M`. The tactic `maj` applies the closure rules. -/

open MeasureTheory Finset Numerics

noncomputable section
set_option maxHeartbeats 400000

namespace AP.Qx
open Ex

abbrev Iv := Set.Icc (-1 : ℝ) 1
instance : Cpt Iv := {}
def clamp : ℝ → Iv := Set.projIcc (-1) 1 (by norm_num)
@[fun_prop] theorem continuous_clamp : Continuous clamp := continuous_projIcc

structure Maj (ρ : ℝ) (f : ℝ → ℝ) (M : ℝ) : Prop where
  one_le : 1 ≤ ρ
  cts : Continuous f
  out : ∀ (n : SLaw Iv) c, (∀ d : ℕ, |∮ x ~ n, x.1 ^ d| ≤ c * ρ ^ d) → |∮ x ~ n, f x.1| ≤ c * M

def Lin (l : (ℝ → ℝ) → ℝ) : Prop := ∃ n : SLaw Iv, ∀ f, Continuous f → l f = ∮ x ~ n, f x.1

variable {ι : Type*} {s : Finset ι} {ρ ρ' M N a b c x : ℝ} {f g : ℝ → ℝ} {l l' : (ℝ → ℝ) → ℝ} {n d : ℕ}

theorem clamp_val (h : x ∈ Iv) : (clamp x).1 = x := congrArg Subtype.val (Set.projIcc_of_mem _ h)
theorem one_mem : 1 ∈ Iv := by simp
theorem neg_one_mem : -1 ∈ Iv := by simp
theorem abs_pow_le (h : x ∈ Iv) : |x ^ d| ≤ 1 := by grw [abs_pow, abs_le.2 h, one_pow]
theorem seg_mem (ha : a ∈ Iv) (hb : b ∈ Iv) (θ : unitInterval) : θ.1 * b + (1 - θ.1) * a ∈ Iv := convex_Icc _ _ hb ha θ.2.1 (sub_nonneg.2 θ.2.2) (by ring)
theorem int_seg (f : ℝ → ℝ) (a b) : ∫ x in a..b, f x = (b - a) * ∫ θ ~ unif, f (θ.1 * b + (1 - θ.1) * a) := by
  simp [show ∀ θ, θ * b + (1 - θ) * a = (b - a) * θ + a by intro; ring, int_unif fun θ ↦ f ((b - a) * θ + a)]
@[fun_prop] theorem continuous_seg {X : Type*} [TopologicalSpace X] {f : X → ℝ → ℝ} {a b : X → ℝ} (h : Continuous fun p : X × ℝ ↦ f p.1 p.2)
    (ha : Continuous a) (hb : Continuous b) : Continuous fun z ↦ ∫ x in a z..b z, f z x := by simp only [int_seg]; /-> ⊢ Continuous fun z => (b z - a z) * ∫ θ ~ unif, f z (↑θ * b z + (1 - ↑θ) * a z) -/ cont

theorem Lin.eval (h : x ∈ Iv) : Lin (· x) := ⟨(pt ⟨x, h⟩, 0), fun f _ ↦ by ipush [sd, sub_zero]⟩
theorem Lin.add (h : Lin l) (k : Lin l') : Lin fun f ↦ l f + l' f := let ⟨n, a⟩ := h; let ⟨m, b⟩ := k; ⟨n + m, fun f _ ↦ by isimp [sd_add_law, a, b]⟩
theorem Lin.mul (h : Lin l) (c) : Lin fun f ↦ c * l f := let ⟨n, a⟩ := h; ⟨swt (fun _ ↦ c) n, fun f _ ↦ by ssplit [sd_swt, a]⟩
theorem Lin.sub (h : Lin l) (k : Lin l') : Lin fun f ↦ l f - l' f := by simpa [sub_eq_add_neg] using h.add (k.mul (-1))
theorem Lin.sum {l : ι → (ℝ → ℝ) → ℝ} (h : ∀ i ∈ s, Lin (l i)) : Lin fun f ↦ ∑ i ∈ s, l i f := by
  rw [← sum_fn]; /-> ⊢ Lin (∑ c ∈ s, l c) -/ exact sum_induction _ _ (fun _ _ ↦ Lin.add) ⟨0, by simp [sd]⟩ h
theorem Lin.int (ha : a ∈ Iv) (hb : b ∈ Iv) : Lin fun f ↦ ∫ x in a..b, f x := by
  simp only [int_seg]; /-> ⊢ Lin fun f => (b - a) * ∫ θ ~ unif, f (↑θ * b + (1 - ↑θ) * a) -/ exact .mul ⟨(unif.map fun θ ↦ clamp (θ.1 * b + (1 - θ.1) * a), 0), fun f _ ↦ by ipush [sd, sub_zero, clamp_val (seg_mem ha hb _)]⟩ _

namespace Maj
theorem lin (h : Maj ρ f M) (k : Lin l) (e : ∀ d : ℕ, |l (· ^ d)| ≤ c * ρ ^ d) : |l f| ≤ c * M := by
  obtain ⟨n, k⟩ := k; isimp [k] at e; /-> n : SLaw ↑Iv;  k : ∀ (f : ℝ → ℝ), Continuous f → l f = sd n fun x => f ↑x;  e : ∀ (d : ℕ), |sd n fun x => ↑x ^ d| ≤ c * ρ ^ d -/ exact k f h.2 ▸ h.3 n c e
theorem le (h : Maj ρ f M) (k : x ∈ Iv) : |f x| ≤ M := one_mul M ▸ h.lin (.eval k) fun d ↦ by grw [abs_pow_le k, ← h.1]; /-> ⊢ 1 ≤ 1 * 1 ^ d -/ simp
theorem nonneg (h : Maj ρ f M) : 0 ≤ M := (abs_nonneg _).trans (h.le one_mem)
theorem mono (h : Maj ρ f M) (k : M ≤ N) : Maj ρ f N :=
  ⟨h.1, h.2, fun n c e ↦ (h.3 n c e).trans (mul_le_mul_of_nonneg_left k (by simpa using (abs_nonneg _).trans (e 0)))⟩
theorem congr (h : Maj ρ f M) (e : ∀ x, g x = f x := by intro; ring) : Maj ρ g M := funext e ▸ h
theorem congr_on (h : Maj ρ f M) (e : ∀ x ∈ Iv, g x = f x) (k : Continuous g := by cont) : Maj ρ g M :=
  ⟨h.1, k, by simpa only [fun x : Iv ↦ e x x.2] using h.3⟩
theorem const (h : 1 ≤ ρ) (c) : Maj ρ (fun _ ↦ c) |c| := ⟨h, by cont, fun n b e ↦ by
  --> ⊢ |sd n fun x => c| ≤ b * |c|
  have := e 0; simp only [pow_zero, mul_one] at this; /-> this : |sd n fun x => 1| ≤ b -/ grw [← this, ← abs_mul, ← sd_mul_const, one_mul]⟩
theorem var (h : 1 ≤ ρ) : Maj ρ (fun x ↦ x) ρ := ⟨h, by cont, fun n b e ↦ by simpa using e 1⟩
theorem add (h : Maj ρ f M) (k : Maj ρ g N) : Maj ρ (fun x ↦ f x + g x) (M + N) :=
  have := h.2; have := k.2; ⟨h.1, by cont, fun n c e ↦ by grw [sd_add, abs_add_le, h.3 n c e, k.3 n c e, mul_add]⟩
theorem mul (h : Maj ρ f M) (k : Maj ρ g N) : Maj ρ (fun x ↦ f x * g x) (M * N) := by
  have := h.2; have := k.2; refine ⟨h.1, by cont, fun n c e ↦ ?_⟩
  --> this✝ : Continuous f;  this : Continuous g;  n : SLaw ↑Iv;  c : ℝ
  --> e : ∀ (d : ℕ), |sd n fun x => ↑x ^ d| ≤ c * ρ ^ d  ⊢ |sd n fun x => f ↑x * g ↑x| ≤ c * (M * N)
  rw [← sd_swt, ← mul_assoc]; refine k.3 _ _ fun d ↦ ?_
  --> d : ℕ  ⊢ |sd (swt (fun x => f ↑x) n) fun x => ↑x ^ d| ≤ c * M * ρ ^ d
  rw [sd_swt, sd_congr fun _ ↦ mul_comm .., ← sd_swt, mul_right_comm]; /-> ⊢ |sd (swt (fun x => ↑x ^ d) n) fun x => f ↑x| ≤ c * ρ ^ d * M -/ exact h.3 _ _ fun d' ↦ by isimp [sd_swt, mul_assoc, ← pow_add, e]
theorem smul (h : Maj ρ f M) (c) : Maj ρ (fun x ↦ c * f x) (|c| * M) := (const h.1 c).mul h
theorem div (h : Maj ρ f M) (c) : Maj ρ (fun x ↦ f x / c) (M / |c|) := (h.mul (const h.1 c⁻¹)).mono (by rw [abs_inv]; /-> ⊢ M * |c|⁻¹ ≤ M / |c| -/ rfl)
theorem neg (h : Maj ρ f M) : Maj ρ (fun x ↦ -f x) M := by simpa using h.smul (-1)
theorem sub (h : Maj ρ f M) (k : Maj ρ g N) : Maj ρ (fun x ↦ f x - g x) (M + N) := h.add k.neg
theorem ite {p : Prop} [Decidable p] (h : Maj ρ f M) (k : Maj ρ g N) : Maj ρ (fun x ↦ if p then f x else g x) (if p then M else N) := by split_ifs; /-> h✝ : p  ⊢ Maj ρ (fun x => f x) M -/ exacts [h, k]
variable {F : ι → ℝ → ℝ} {B : ι → ℝ}
theorem sum (r : 1 ≤ ρ) (h : ∀ i ∈ s, Maj ρ (F i) (B i)) : Maj ρ (fun x ↦ ∑ i ∈ s, F i x) (∑ i ∈ s, B i) := by
  induction s using cons_induction with
  --> h : ∀ i ∈ ∅, Maj ρ (F i) (B i)  ⊢ Maj ρ (fun x => ∑ i ∈ ∅, F i x) (∑ i ∈ ∅, B i)
  | empty => simpa using const r 0
  --> a : ι;  h✝ : a ∉ s;  e : (∀ i ∈ s, Maj ρ (F i) (B i)) → Maj ρ (fun x => ∑ i ∈ s, F i x) (∑ i ∈ s, B i)
  --> h : ∀ i ∈ cons a s h✝, Maj ρ (F i) (B i)
  --> ⊢ Maj ρ (fun x => ∑ i ∈ cons a s h✝, F i x) (∑ i ∈ cons a s h✝, B i)
  | cons a s _ e => simp only [sum_cons, forall_mem_cons] at h ⊢; /-> h : Maj ρ (F a) (B a) ∧ ∀ x ∈ s, Maj ρ (F x) (B x)  ⊢ Maj ρ (fun x => F a x + ∑ i ∈ s, F i x) (B a + ∑ i ∈ s, B i) -/ exact h.1.add (e h.2)
theorem prod (r : 1 ≤ ρ) (h : ∀ i ∈ s, Maj ρ (F i) (B i)) : Maj ρ (fun x ↦ ∏ i ∈ s, F i x) (∏ i ∈ s, B i) := by
  induction s using cons_induction with
  --> h : ∀ i ∈ ∅, Maj ρ (F i) (B i)  ⊢ Maj ρ (fun x => ∏ i ∈ ∅, F i x) (∏ i ∈ ∅, B i)
  | empty => simpa using const r 1
  --> a : ι;  h✝ : a ∉ s;  e : (∀ i ∈ s, Maj ρ (F i) (B i)) → Maj ρ (fun x => ∏ i ∈ s, F i x) (∏ i ∈ s, B i)
  --> h : ∀ i ∈ cons a s h✝, Maj ρ (F i) (B i)
  --> ⊢ Maj ρ (fun x => ∏ i ∈ cons a s h✝, F i x) (∏ i ∈ cons a s h✝, B i)
  | cons a s _ e => simp only [prod_cons, forall_mem_cons] at h ⊢; /-> h : Maj ρ (F a) (B a) ∧ ∀ x ∈ s, Maj ρ (F x) (B x)  ⊢ Maj ρ (fun x => F a x * ∏ i ∈ s, F i x) (B a * ∏ i ∈ s, B i) -/ exact h.1.mul (e h.2)
theorem pow (h : Maj ρ f M) (d : ℕ) : Maj ρ (fun x ↦ f x ^ d) (M ^ d) := by simpa using prod (s := range d) h.1 fun _ _ ↦ h
theorem hasSum {F : ℕ → ℝ → ℝ} {B : ℕ → ℝ} (h : ∀ i, Maj ρ (F i) (B i)) (a : HasSum B M) (b : ∀ x, HasSum (F · x) (f x)) (k : Continuous f := by cont) : Maj ρ f M :=
  have (i : ℕ) := (h i).2
  ⟨(h 0).1, k, fun n c e ↦ (hasSum_sd (n := n) a.summable (fun i x ↦ (h i).le x.2) (b ·)).norm_le_of_bounded (a.mul_left c) fun i ↦ (h i).3 n c e⟩
theorem exp_tail (h : Maj ρ f M) (n) : Maj ρ (fun x ↦ (f x).exp - ∑ j ∈ range n, f x ^ j / j.factorial) (M.exp - ∑ j ∈ range n, M ^ j / j.factorial) :=
  have := h.2; have e (x : ℝ) := (hasSum_nat_add_iff' n).2 (hasSum_exp x)
  hasSum (fun i ↦ ((h.pow _).div _).mono (by simp)) (e M) fun x ↦ e _
theorem exp (h : Maj ρ f M) : Maj ρ (fun x ↦ (f x).exp) M.exp := by simpa using h.exp_tail 0
theorem expm1 (h : Maj ρ f M) : Maj ρ (fun x ↦ (f x).exp - 1) (M.exp - 1) := by simpa using h.exp_tail 1
theorem expm1' (h : Maj ρ f M) : Maj ρ (fun x ↦ 1 - (f x).exp) (M.exp - 1) := h.expm1.neg.congr
theorem exp_add (h : Maj ρ f M) (c) : Maj ρ (fun x ↦ (c + f x).exp) (c + M).exp := by simpa [Real.exp_add] using h.exp.smul c.exp
theorem comp (h : Maj ρ' f M) (k : Maj ρ g ρ') (m : ∀ x ∈ Iv, g x ∈ Iv) : Maj ρ (fun x ↦ f (g x)) M :=
  have := k.2
  ⟨k.1, h.2.comp k.2, fun n c e ↦ h.lin (l := fun f ↦ ∮ x ~ n, f (g x.1))
    ⟨sbind n fun x ↦ pt (clamp (g x)), fun f _ ↦ by ipush [sd_sbind, fun x : Iv ↦ clamp_val (m x x.2)]⟩ fun d ↦ (k.pow d).3 n c e⟩
theorem flip (h : Maj ρ f M) : Maj ρ (fun x ↦ f (-x)) M := h.comp (var h.1).neg (by grind)
theorem int [TopologicalSpace ι] [MeasurableSpace ι] [Cpt ι] (μ : Law ι) (r : 1 ≤ ρ) (h : ∀ i, Maj ρ (F i) (B i))
    (k : Continuous fun p : ι × ℝ ↦ F p.1 p.2 := by cont) (b : BM B := by cont) : Maj ρ (fun x ↦ ∫ i ~ μ, F i x) (∫ i ~ μ, B i) :=
  ⟨r, by cont, fun n c e ↦ by rw [sd_int, ← int_const_mul]; /-> ⊢ |∫ t ~ μ, sd n fun x => F t ↑x| ≤ ∫ x ~ μ, c * B x -/ exact abs_int_le fun i ↦ (h i).3 n c e⟩
theorem seg {F : ℝ → ℝ → ℝ} (d : Maj ρ (fun x ↦ g x - f x) N) (h : ∀ θ : unitInterval, Maj ρ (fun x ↦ F x (θ.1 * g x + (1 - θ.1) * f x)) M)
    (k : Continuous fun p : unitInterval × ℝ ↦ F p.2 (p.1.1 * g p.2 + (1 - p.1.1) * f p.2) := by cont) : Maj ρ (fun x ↦ ∫ y in f x..g x, F x y) (N * M) := by
  simpa only [int_seg, int_const_prob] using d.mul (int unif d.1 h k)
theorem cvx (h : Maj ρ f M) (k : Maj ρ g M) (θ : unitInterval) : Maj ρ (fun x ↦ θ.1 * g x + (1 - θ.1) * f x) M :=
  ((k.smul _).add (h.smul _)).mono (by rw [abs_of_nonneg θ.2.1, abs_of_nonneg (sub_nonneg.2 θ.2.2)]; /-> ⊢ ↑θ * M + (1 - ↑θ) * M ≤ M -/ linarith)
theorem prim (h : Maj ρ f M) (ha : a ∈ Iv) : Maj ρ (fun x ↦ ∫ y in a..x, f y) ((ρ + 1) * M) :=
  have := h.2; have c := (const h.1 a).mono (abs_le.2 ha)
  seg ((var h.1).sub c) fun θ ↦ h.comp (cvx (c.mono h.1) (var h.1) θ) fun _ k ↦ seg_mem ha k θ
theorem primL (h : Maj ρ f M) : Maj ρ (fun x ↦ ∫ y in -1..x, f y) ((ρ + 1) * M) := h.prim neg_one_mem
theorem primR (h : Maj ρ f M) : Maj ρ (fun x ↦ ∫ y in x..1, f y) ((ρ + 1) * M) := (h.prim one_mem).neg.congr fun _ ↦ intervalIntegral.integral_symm ..

/-- Any functional, from its first `n` moments. -/
theorem moments (h : Maj ρ f M) (k : Lin l) (n) (e : ∀ d : ℕ, |l (· ^ d)| ≤ c) : |l f| ≤ (∑ d ∈ range n, |l (· ^ d)| / ρ ^ d + c / ρ ^ n) * M := by
  have := h.1; have := (abs_nonneg _).trans (e 0)
  --> this✝ : 1 ≤ ρ;  this : 0 ≤ c
  refine h.lin k fun d ↦ (div_le_iff₀ (by cont)).1 ?_
  --> d : ℕ  ⊢ |l fun x => x ^ d| / ρ ^ d ≤ ∑ d ∈ range n, |l fun x => x ^ d| / ρ ^ d + c / ρ ^ n
  obtain a | a := lt_or_ge d n
  --> a : d < n
  · exact le_add_of_le_of_nonneg (single_le_sum (f := fun d ↦ |l (· ^ d)| / ρ ^ d) (by cont) (mem_range.2 a)) (by cont)
  --> a : n ≤ d
  · exact le_add_of_nonneg_of_le (by cont) (by grw [e, a])
variable {z : ℕ → ℝ}
theorem _root_.AP.Qx.int_pow (d x) : ∫ y in -1..x, y ^ d = Q_prim d x := integral_pow d
theorem rule (h : Maj ρ f M) (w : ℕ → ℝ) (hz : ∀ b ∈ range n, z b ∈ Iv) (hx : x ∈ Iv) (D) : |∑ b ∈ range n, w b * f (z b) - ∫ y in -1..x, f y| ≤
    (∑ d ∈ range D, |∑ b ∈ range n, w b * z b ^ d - Q_prim d x| / ρ ^ d + (∑ b ∈ range n, |w b| + 2) / ρ ^ D) * M := by
  simp only [← int_pow]; refine h.moments ((Lin.sum fun b k ↦ (Lin.eval (hz b k)).mul (w b)).sub (.int neg_one_mem hx)) D fun d ↦ ?_
  --> d : ℕ
  --> ⊢ |∑ i ∈ range n, w i * (fun x => x ^ d) (z i) - ∫ (x : ℝ) in -1..x, (fun x => x ^ d) x| ≤ ∑ b ∈ range n, |w b| + 2
  grw [abs_sub, abs_sum_le_sum_abs, int_seg, abs_mul, abs_int_le_const fun θ ↦ abs_pow_le (seg_mem neg_one_mem hx θ), tot_prob]; gcongr ∑ _ ∈ _, ?_ + ?_ with b k
  --> b : ℕ;  k : b ∈ range n  ⊢ |w b * (fun x => x ^ d) (z b)| ≤ |w b|
  · grw [abs_mul, abs_pow_le (hz b k), mul_one]
  --> ⊢ |x - -1| * (1 * 1) ≤ 2
  · grind
theorem interp (h : Maj ρ f M) (w : ℕ → ℝ) (hz : ∀ b ∈ range n, z b ∈ Iv) (hx : x ∈ Iv) (D) : |∑ b ∈ range n, w b * f (z b) - f x| ≤
    (∑ d ∈ range D, |∑ b ∈ range n, w b * z b ^ d - x ^ d| / ρ ^ d + (∑ b ∈ range n, |w b| + 1) / ρ ^ D) * M := by
  refine h.moments ((Lin.sum fun b k ↦ (Lin.eval (hz b k)).mul (w b)).sub (.eval hx)) D fun d ↦ ?_
  --> d : ℕ
  --> ⊢ |∑ i ∈ range n, w i * (fun x => x ^ d) (z i) - (fun x => x ^ d) x| ≤ ∑ b ∈ range n, |w b| + 1
  grw [abs_sub, abs_sum_le_sum_abs, abs_pow_le hx]; gcongr ∑ _ ∈ _, ?_ + _ with b k; /-> b : ℕ;  k : b ∈ range n  ⊢ |w b * (fun x => x ^ d) (z b)| ≤ |w b| -/ grw [abs_mul, abs_pow_le (hz b k), mul_one]
theorem _root_.AP.Qx.node_mem (n b) : Q_x n b ∈ Iv := by unfold Q_x; /-> ⊢ (if b < n then max (-1) (min (Q_xw 0 n b 0 + Q_xw 0 n b 1) 1) else 1) ∈ Iv -/ grind
theorem gauss (h : Maj ρ f M) (n) : |∑ b ∈ range n, Q_w n b * f (Q_x n b) - ∫ y in -1..1, f y| ≤ Q_eps n ρ * M := h.rule _ (fun _ _ ↦ node_mem ..) one_mem 256
theorem cum (h : Maj ρ f M) (n a) : |∑ b ∈ range n, Q_cum n a b * f (Q_x n b) - ∫ y in -1..Q_x n a, f y| ≤ Q_eps1 n a ρ * M :=
  h.rule _ (fun _ _ ↦ node_mem ..) (node_mem ..) 256
end Maj

@[simp] theorem T_zero : Q_T 0 x = 1 := by simp [Q_T, Q_rec]
@[simp] theorem T_one : Q_T 1 x = x := by simp [Q_T, Q_rec]
theorem T_two (d) : Q_T (d + 2) x = 2 * x * Q_T (d + 1) x - Q_T d x := by
  have e (d a b) : Q_rec (d + 1) x a b = Q_rec d x b (2 * x * b - a) := by rw [Q_rec]; /-> ⊢ (if d + 1 = 0 then a else Q_rec (d + 1 - 1) x b (2 * x * b - a)) = Q_rec d x b (2 * x * b - a) -/ rfl
  suffices ∀ a b, Q_rec (d + 2) x a b = 2 * x * Q_rec (d + 1) x a b - Q_rec d x a b from this ..
  induction d with intro a b
  --> a b : ℝ  ⊢ Q_rec (0 + 2) x a b = 2 * x * Q_rec (0 + 1) x a b - Q_rec 0 x a b
  | zero => simp [Q_rec]
  --> k : ∀ (a b : ℝ), Q_rec (d + 2) x a b = 2 * x * Q_rec (d + 1) x a b - Q_rec d x a b;  a b : ℝ
  --> ⊢ Q_rec (d + 1 + 2) x a b = 2 * x * Q_rec (d + 1 + 1) x a b - Q_rec (d + 1) x a b
  | succ d k => rw [e, k, ← e, ← e]
@[fun_prop] theorem continuous_T (d) : Continuous fun x ↦ Q_T d x := by induction d using Nat.twoStepInduction <;> simp only [T_zero, T_one, T_two] <;> cont
theorem Maj.T_of (r : 1 ≤ ρ) {B : ℕ → ℝ} (a : 1 ≤ B 0) (b : ρ ≤ B 1) (c : ∀ d, 2 * ρ * B (d + 1) + B d ≤ B (d + 2)) : ∀ d, Maj ρ (fun x ↦ Q_T d x) (B d)
  | 0 => ((const r 1).mono (by simpa)).congr (by simp)
  | 1 => ((var r).mono b).congr (by simp)
  | d + 2 => (((((var r).smul 2).mul (T_of r a b c (d + 1))).sub (T_of r a b c d)).mono (by simp [c])).congr fun _ ↦ T_two d
theorem Maj.T (r : 1 ≤ ρ) (d) : Maj ρ (fun x ↦ Q_T d x) (if d = 0 then 1 else ρ * (2 * ρ + 1 / ρ) ^ (d - 1)) := by
  refine T_of (B := fun d ↦ if d = 0 then 1 else ρ * (2 * ρ + 1 / ρ) ^ (d - 1)) r le_rfl (by simp) ?_ d
  --> ⊢ ∀ (d : ℕ), ((2 * ρ * if d + 1 = 0 then 1 else ρ * (2 * ρ + 1 / ρ) ^ (d + 1 - 1)) + if d = 0 then 1 else ρ * (2 * ρ + 1 / ρ) ^ (d - 1)) ≤ if d + 2 = 0 then 1 else ρ * (2 * ρ + 1 / ρ) ^ (d + 2 - 1)
  rintro (_ | d) <;> simp [pow_succ] <;> field_simp <;> nlinarith
theorem Maj.TN (g : ℕ) (r : 1 ≤ ρ) (e : 4 * ρ = g) : ∀ d, Maj ρ (fun x ↦ Q_T d x) (Q_MT g d) := by
  refine T_of r (by simp [Q_MT]) ?_ fun d ↦ ?_
  --> ⊢ ρ ≤ ↑(Q_MT g 1)
  · have : g ≤ 4 * Q_MT g 1 := by simp [Q_MT]; /-> ⊢ g ≤ 4 * ((g + 3) / 4) -/ omega
    rify at this; /-> this : ↑g ≤ 4 * ↑(Q_MT g 1) -/ linarith
  --> d : ℕ  ⊢ 2 * ρ * ↑(Q_MT g (d + 1)) + ↑(Q_MT g d) ≤ ↑(Q_MT g (d + 2))
  · have : g * Q_MT g (d + 1) + 2 * Q_MT g d ≤ 2 * Q_MT g (d + 2) := by rw [Q_MT.eq_1 g (d + 2)]; simp; /-> ⊢ g * Q_MT g (d + 1) + 2 * Q_MT g d ≤ 2 * ((g * Q_MT g (d + 1) + 1) / 2 + Q_MT g d) -/ omega
    rify [← e] at this; /-> this : 4 * ρ * ↑(Q_MT g (d + 1)) + 2 * ↑(Q_MT g d) ≤ 2 * ↑(Q_MT g (d + 2)) -/ linarith

open Lean Meta Elab in
partial def majStep (r : Expr) (g : MVarId) : TermElabM Unit := do
  let (_, g) ← (← g.replaceTargetDefEq (← Core.betaReduce (← instantiateMVars (← g.getType)))).intros
  g.withContext do
  let t ← g.getType
  unless t.isAppOf ``Maj do
    if ← withReducible (isDefEq t (← inferType r)) then return ← g.assign r
    return ← discard <| Tactic.run g <| Tactic.evalTactic (← `(tactic| first | with_reducible first | assumption | exact mem_range.1 ‹_› | omega | cont))
  let hs ← (← getLocalHyps).filterM fun h ↦ return (← instantiateMVars (← inferType h)).cleanupAnnotations.getForallBody.isAppOf ``Maj
  for c in hs.reverse ++ (← #[`const, `var, `T, `mul, `add, `expm1, `expm1', `sub, `neg, `div, `pow, `exp_add, `exp, `primL, `primR, `ite, `sum, `prod].mapM
      (mkConstWithFreshMVarLevels <| ``Maj ++ ·)) do
    if let some gs ← observing? (withReducible (g.apply c {newGoals := .nonDependentOnly})) then return ← gs.forM (majStep r)
  throwError "maj: stuck at {t}"

open Lean Meta Elab Tactic in
/-- Reduces `Maj ρ f M` to `bound ≤ M`, using hypotheses `∀ .., Maj ρ (g ..) _`. Write exponentials as `exp (const + _)`. -/
scoped elab "maj" : tactic => withMainContext do
  let t ← whnfR (← getMainTarget)
  let r ← elabTermEnsuringType (← `((by first | cont | norm_num : (1 : ℝ) ≤ $(← Term.exprToSyntax (t.getArg! 0))))) none
  let g ← mkFreshExprMVar (t.appFn!.app (← mkFreshExprMVar (mkConst ``Real)))
  majStep r g.mvarId!
  evalTactic (← `(tactic| (refine Maj.mono $(← Term.exprToSyntax (← instantiateMVars g)) ?_; beta_reduce; try with_reducible exact le_rfl)))

end AP.Qx
end
end

section -- N.Defs
/-! The objects of DESIGN.md, section 0. -/

open MeasureTheory Finset Numerics

noncomputable section

namespace AP.Nx
open Ex (SLaw sd)
open scoped Ex

/-- Thresholds, or replicas. Only an initial segment matters. -/
abbrev Pt := ℕ → Act

def cons (s : Act) (x : Pt) : Pt := fun a ↦ if a = 0 then s else x (a - 1)

/-- `m^⊗j`. -/
def cube (m : Law Act) : ℕ → Law Pt
  | 0 => pt 1
  | j + 1 => (m.prod (cube m j)).map fun p ↦ cons p.1 p.2

/-- Lebesgue measure on increasing `j`-tuples. -/
def Γ (j : ℕ) : Law Pt := wt (fun x ↦ ∏ a ∈ range (j - 1), if (x a).val < (x (a + 1)).val then 1 else 0) (cube leb j)

/-- Level, thresholds. -/
abbrev Vec := ℕ → Pt → ℝ
/-- Rate, level, thresholds. -/
abbrev Fock := ℕ → Vec

/-- `Πu`. -/
def tens (u : Act → ℝ) : Vec := fun j x ↦ ∏ a ∈ range j, u (x a)

def ip (W : ℕ → ℕ → ℝ) (F F' : Fock) : ℝ := ∑ i ∈ range 110, ∑ j ∈ range 61, N_c i * N_t i ^ j * W i j * ∫ x ~ Γ j, F i j x * F' i j x

/-- As `0⁻¹ = 0`, the dual norm is `nrm W⁻¹`. -/
def nrm (W : ℕ → ℕ → ℝ) (F : Fock) : ℝ := √(ip W F F)

def NN (ν : Law Survey) : Fock := fun i j x ↦ ∫ Φ ~ ν, Real.exp (-(N_t i * S Φ)) * tens (tail Φ ·.val) j x

/-- A signed law of `(S; A₀, A₁, ..)`. -/
abbrev Rep := SLaw (Act × Pt)

def toRep (k : ℕ) (ν : Law Survey) : Rep := (lbind ν fun Φ ↦ (cube Φ.law k).map (clip (S Φ), ·), 0)

def Symm (k : ℕ) (n : Rep) : Prop := ∀ (f : Act → ℝ) (g : Fin k → Act → ℝ) (σ : Equiv.Perm (Fin k)), BM f → (∀ a, BM (g a)) →
  ∮ z ~ n, f z.1 * ∏ a, g (σ a) (z.2 a) = ∮ z ~ n, f z.1 * ∏ a, g a (z.2 a)

/-- Meaningful for `j ≤ k`. -/
def Nr (n : Rep) : Fock := fun i j x ↦ ∮ z ~ n, Real.exp (-(N_t i * z.1.val)) * ∏ a ∈ range j, if (x a).val < (z.2 a).val then 1 else 0

def Mker (k : ℕ) (l P : ℝ) (A : ℕ → ℝ) : Fock := fun i j x ↦
  (if j ≤ k then N_t i ^ (k - j) / (k - j).factorial else 0) * ((Real.exp (-(N_t i * (l / P))) - 0 ^ k) / P ^ k) *
    ∏ a ∈ range k, if a < j then if (x a).val * A a < l then A a else 0 else min l (A a)

def Mr (k : ℕ) (ω : Law Act) (m n : Rep) : Fock := fun i j x ↦
  ∫ l ~ ω, ∮ w ~ m, ∮ z ~ n, Mker k l.val (w.1.val * z.1.val) (fun a ↦ (w.2 a).val * (z.2 a).val) i j x

def Gker (k : ℕ) (l P : ℝ) (A : ℕ → ℝ) : ℝ := if k = 0 then Real.log (1 + l / P) else -(∏ a ∈ range k, min l (A a)) / (k * (l + P) ^ k)

def Gr (k : ℕ) (ω : Law Act) (b m n : Rep) : ℝ :=
  ∫ l ~ ω, ∮ u ~ b, ∮ w ~ m, ∮ z ~ n, Gker k l.val (u.1.val * w.1.val * z.1.val) fun a ↦ (u.2 a).val * (w.2 a).val * (z.2 a).val

/-- What P, S and C deliver for sector `k ≥ 2`. -/
structure Cert (k : ℕ) (N M : Fock) (n : Rep) (σ τ c : ℕ → ℝ) : Prop where
  symm : Symm k n
  tv : ∀ f : Act → ℝ, BM f → (∀ s, 0 ≤ f s) → ∫ z ~ n.1 + n.2, f z.1 * ∏ a ∈ range k, √(z.2 a).val ≤ ∑ a ∈ range 64, τ a * f (clip (σ a))
  G : |Gr k (acts N_y) n n n - c 0| ≤ c 1
  g : |Gr k (pt (clip (Real.exp (N_y * 20)))) n n n - c 2| ≤ c 3
  pair : |ip 1 M (Nr n) - c 4| ≤ c 5
  r : nrm (N_W k) (Nr n - N) ≤ c 6
  R : nrm (N_W k)⁻¹ (Mr k (acts N_y) n n - M) ≤ c 7
  m : nrm (N_W k)⁻¹ M ≤ c 8

/-! Panels: `log s = N_H * (pan s + (1 + xi s) / 2)`. -/

def pan (s : Act) : ℕ := ⌊Real.log s.val / N_H⌋₊
def xi (s : Act) : ℝ := 2 * (Real.log s.val / N_H - pan s) - 1

/-- The function that is `f p ξ` on panel `p`, and 0 beyond `C`. -/
def pw (f : ℕ → ℝ → ℝ) (s : Act) : ℝ := if pan s < 16 then f (pan s) (xi s) else 0

/-- Normalised so that `t ∫ dg t f * dg t g ds = ∑ p, ∫ f p ξ * g p ξ dξ`. -/
def dg (t : ℝ) (f : ℕ → ℝ → ℝ) (s : Act) : ℝ := pw f s / √(t * (N_H / 2 * s.val))

end AP.Nx
end
end

section -- Q.Panel
/-! Integrals of piecewise functions. -/

open MeasureTheory Finset Numerics

noncomputable section
set_option maxHeartbeats 400000

namespace AP.Qx
open Nx

variable {f g : ℕ → ℝ → ℝ} {t x ξ : ℝ} {p : ℕ} {s : Act}

theorem _root_.Numerics.N_y_pos : 0 < N_y := by norm_num [N_y]
theorem _root_.Numerics.N_H_pos : 0 < N_H := by unfold N_H; /-> ⊢ 0 < 1.25 * N_y -/ cont

def sx (p : ℕ) (ξ : ℝ) : ℝ := Real.exp (N_H * (p + 1 / 2) + N_H / 2 * ξ)

theorem sx_pos (p ξ) : 0 < sx p ξ := Real.exp_pos _
theorem sx_pan (s) : sx (pan s) (xi s) = s.val := by rw [← Real.exp_log s.val_pos, sx, xi]; congr 1; field_simp; /-> ⊢ N_H * (↑(pan s) * 2 + 1) + (2 * (Real.log s.val - N_H * ↑(pan s)) - N_H) = 2 * Real.log s.val -/ ring
theorem xi_mem' (s) : xi s ∈ Set.Ico (-1) 1 := by
  have := (Nat.floor_eq_iff (n := pan s) (by cont)).1 rfl; unfold xi; /-> this : ↑(pan s) ≤ Real.log s.val / N_H ∧ Real.log s.val / N_H < ↑(pan s) + 1  ⊢ 2 * (Real.log s.val / N_H - ↑(pan s)) - 1 ∈ Set.Ico (-1) 1 -/ constructor <;> linarith
theorem xi_mem (s) : xi s ∈ Iv := Set.Ico_subset_Icc_self (xi_mem' s)
theorem exp_L_le : Real.exp (N_H * 16) ≤ 250000 := by
  grw [show N_H * 16 ≤ (12 : ℕ) * 1 + (2 : ℕ) * 0.18 by norm_num [N_H, N_y], Real.exp_add, Real.exp_nat_mul, Real.exp_nat_mul, Real.exp_one_lt_d9,
    Real.exp_bound_div_one_sub_of_interval] <;> norm_num
theorem clip_sx (h : p < 16) (k : ξ ∈ Iv) : (clip (sx p ξ)).val = sx p ξ := by
  have := N_H_pos; have : (p : ℝ) + 1 ≤ 16 := mod_cast h; have := p.cast_nonneg (α := ℝ)
  --> this : 0 ≤ ↑p
  exact clip_val' (Real.one_le_exp (by nlinarith [k.1])) (exp_L_le.trans' (Real.exp_le_exp.2 (by nlinarith [k.2])))
theorem pan_of (e : s.val = sx p ξ) (k : ξ ∈ Set.Ico (-1) 1) : pan s = p ∧ xi s = ξ := by
  have a : Real.log s.val / N_H = p + (1 + ξ) / 2 := by rw [e, sx, Real.log_exp]; field_simp; /-> ⊢ ↑p * 2 + 1 + ξ = ↑p * 2 + (1 + ξ) -/ ring
  have b : pan s = p := Nat.floor_eq_on_Ico _ _ (by rw [a]; /-> ⊢ ↑p + (1 + ξ) / 2 ∈ Set.Ico (↑p) (↑p + 1) -/ grind)
  exact ⟨b, by rw [xi, a, b]; /-> ⊢ 2 * (↑p + (1 + ξ) / 2 - ↑p) - 1 = ξ -/ ring⟩

@[fun_prop] theorem measurable_pan : Measurable pan := Measurable.nat_floor (by cont)
@[fun_prop] theorem bm_xi : BM xi := ⟨by unfold xi; cont, 1, fun s ↦ abs_le.2 (xi_mem s)⟩
theorem pw_eq : pw f s = ∑ p ∈ range 16, if pan s = p then f p (xi s) else 0 := by simp [pw]
@[fun_prop] theorem bm_pw (h : ∀ p, Continuous (f p)) : BM fun s ↦ pw f s := by simp only [pw_eq]; /-> ⊢ BM fun s => ∑ p ∈ range 16, if pan s = p then f p (xi s) else 0 -/ cont
theorem pw_mul : pw f s * pw g s = pw (fun p ξ ↦ f p ξ * g p ξ) s := by unfold pw; /-> ⊢ ((if pan s < 16 then f (pan s) (xi s) else 0) * if pan s < 16 then g (pan s) (xi s) else 0) = if pan s < 16 then (fun p ξ => f p ξ * g p ξ) (pan s) (xi s) else 0 -/ split_ifs <;> simp
theorem dg_eq : dg t f s = pw (fun p ξ ↦ f p ξ / √(t * (N_H / 2 * sx p ξ))) s := by simp only [dg, pw, sx_pan, ite_div, zero_div]
@[fun_prop] theorem bm_dg (h : ∀ p, Continuous (f p)) : BM fun s ↦ dg t f s := by isimp [dg, Real.sqrt_mul' t, ← div_div]; /-> ⊢ BM fun s => pw f s / √t / √(N_H / 2 * s.val) -/ cont

theorem int_panel (h : p < 16) (k : Continuous (f p) := by cont) :
    ∫ s ~ leb, (if pan s = p then f p (xi s) else 0) = ∫ ξ in -1..1, N_H / 2 * sx p ξ * f p ξ := by
  have m : StrictMono (sx p) := fun _ _ _ ↦ by unfold sx; /-> x✝² x✝¹ : ℝ;  x✝ : x✝² < x✝¹  ⊢ Real.exp (N_H * (↑p + 1 / 2) + N_H / 2 * x✝²) < Real.exp (N_H * (↑p + 1 / 2) + N_H / 2 * x✝¹) -/ gcongr
  have a := clip_sx h neg_one_mem ▸ (clip _).2; have b := clip_sx h one_mem ▸ (clip _).3
  --> a : 1 ≤ sx p (-1);  b : sx p 1 ≤ 250000
  have l (s : Act) (e : pan s = p) : s.val ∈ Set.Ico (sx p (-1)) (sx p 1) := by rw [← sx_pan, e]; /-> ⊢ sx p (xi s) ∈ Set.Ico (sx p (-1)) (sx p 1) -/ exact m.mapsTo_Ico (xi_mem' _)
  let g (s : ℝ) := f p (2 * (Real.log (clip s).val / N_H - p) - 1)
  have e {x} (u : x ∈ Iv) : g (sx p x) = f p x := by simp only [g, clip_sx h u]; rw [sx, Real.log_exp]; congr 1; field_simp; /-> ⊢ 2 * ↑p + 1 + x - 2 * ↑p - 1 = x -/ ring
  have c : Continuous g := by unfold g; /-> ⊢ Continuous fun s => f p (2 * (Real.log (clip s).val / N_H - ↑p) - 1) -/ cont
  trans ∫ s ~ leb, (Set.Ico (sx p (-1)) (sx p 1)).indicator g s.val
  --> ⊢ (∫ s ~ leb, if pan s = p then f p (xi s) else 0) = ∫ s ~ leb, (Set.Ico (sx p (-1)) (sx p 1)).indicator g s.val
  · icongr s; by_cases u : s.val ∈ Set.Ico (sx p (-1)) (sx p 1)
    --> s : Act;  u : s.val ∈ Set.Ico (sx p (-1)) (sx p 1)
    --> ⊢ (if pan s = p then f p (xi s) else 0) = (Set.Ico (sx p (-1)) (sx p 1)).indicator g s.val
    · obtain ⟨x, v, w⟩ := intermediate_value_Ico (by simp) (by cont) u
      --> x : ℝ;  v : x ∈ Set.Ico (-1) 1;  w : sx p x = s.val
      rw [Set.indicator_of_mem u]; /-> ⊢ (if pan s = p then f p (xi s) else 0) = g s.val -/ simp [pan_of w.symm v, ← w, e ⟨v.1, v.2.le⟩]
    --> s : Act;  u : s.val ∉ Set.Ico (sx p (-1)) (sx p 1)
    --> ⊢ (if pan s = p then f p (xi s) else 0) = (Set.Ico (sx p (-1)) (sx p 1)).indicator g s.val
    · rw [Set.indicator_of_notMem u, if_neg (mt (l s) u)]
  --> ⊢ ∫ s ~ leb, (Set.Ico (sx p (-1)) (sx p 1)).indicator g s.val = ∫ (ξ : ℝ) in -1..1, N_H / 2 * sx p ξ * f p ξ
  rw [int_leb _ (c.measurable.indicator (by cont)), intervalIntegral.integral_of_le (by cont), ← integral_Ico_eq_integral_Ioc, setIntegral_indicator (by cont),
    Set.inter_eq_right.2 (Set.Ico_subset_Ico a b), integral_Ico_eq_integral_Ioc, ← intervalIntegral.integral_of_le (m (by simp)).le,
    ← intervalIntegral.integral_comp_mul_deriv (f := sx p) (fun x _ ↦ ((hasDerivAt_const_mul _).const_add _).exp) (by cont) c]
  --> ⊢ ∫ (x : ℝ) in -1..1, (g ∘ sx p) x * (Real.exp (N_H * (↑p + 1 / 2) + N_H / 2 * x) * (N_H / 2)) = …
  exact intervalIntegral.integral_congr fun x u ↦ by rw [Function.comp, e (by simpa using u), sx]; /-> x : ℝ;  u : x ∈ Set.uIcc (-1) 1  ⊢ f p x * … = N_H / 2 * Real.exp (N_H * (↑p + 1 / 2) + N_H / 2 * x) * f p x -/ ring

theorem int_pw (h : ∀ p, Continuous (f p) := by cont) : ∫ s ~ leb, pw f s = ∑ p ∈ range 16, ∫ ξ in -1..1, N_H / 2 * sx p ξ * f p ξ := by
  isplit [pw_eq]; /-> ⊢ (∑ i ∈ range 16, ∫ x ~ leb, if pan x = i then f i (xi x) else 0) = … -/ exact sum_congr rfl fun p k ↦ int_panel (mem_range.1 k)
theorem int_dg (k : 0 < t ∧ (∀ p, Continuous (f p)) ∧ ∀ p, Continuous (g p) := by cont) :
    t * ∫ s ~ leb, dg t f s * dg t g s = ∑ p ∈ range 16, ∫ ξ in -1..1, f p ξ * g p ξ := by
  obtain ⟨_, _, _⟩ := k
  --> left✝¹ : 0 < t;  left✝ : ∀ (p : ℕ), Continuous (f p);  right✝ : ∀ (p : ℕ), Continuous (g p)
  isimp [dg_eq, pw_mul, div_mul_div_comm, Real.mul_self_sqrt, int_pw, mul_sum, ← intervalIntegral.integral_const_mul]; congr! 3; /-> x✝¹ : ℕ;  a✝ : x✝¹ ∈ range 16  ⊢ t * (N_H / 2 * sx x✝¹ x✝ * (f x✝¹ x✝ * g x✝¹ x✝ / (t * (N_H / 2 * sx x✝¹ x✝)))) = f x✝¹ x✝ * g x✝¹ x✝ -/ field_simp

end AP.Qx
end
end

section -- N.Basic
/-! `cube`, `toRep`, `ip` and `nrm`. -/

open MeasureTheory Finset Numerics

noncomputable section
set_option maxHeartbeats 400000

namespace AP.Nx
open Ex Nx

variable {X ι : Type*} [MeasurableSpace X] {j k : ℕ} {m : Law Act} {ν : Law Survey} {n : Rep} {W W' : ℕ → ℕ → ℝ} {F F' F'' : Fock} {c : ℝ} {I : Finset ι}

scoped macro:max "BF " F:term:max : term => `(∀ i j, BM ($F i j))

@[simp] theorem cons_zero (s x) : cons s x 0 = s := rfl
@[simp] theorem cons_succ (s x) : cons s x (j + 1) = x j := rfl
@[fun_prop] theorem measurable_cons : Measurable fun p : Act × Pt ↦ cons p.1 p.2 := by cont
@[fun_prop] theorem bk_cube {κ : X → Law Act} (h : BK κ) (j) : BK fun x ↦ cube (κ x) j := by induction j <;> simp only [cube] <;> cont

theorem int_cube (g : ℕ → Act → ℝ) (h : ∀ a, BM (g a) := by cont) : ∫ x ~ cube m j, ∏ a ∈ range j, g a (x a) = ∏ a ∈ range j, ∫ s ~ m, g a s := by
  induction j generalizing g with
  --> ⊢ ∫ x ~ cube m 0, ∏ a ∈ range 0, g a (x a) = ∏ a ∈ range 0, ∫ s ~ m, g a s
  | zero => simp [cube]
  --> e : ∀ (g : ℕ → Act → ℝ), (∀ (a : ℕ), BM (g a)) → ∫ x ~ cube m j, ∏ a ∈ range j, g a (x a) = ∏ a ∈ range j, ∫ s ~ m, g a s
  --> ⊢ ∫ x ~ cube m (j + 1), ∏ a ∈ range (j + 1), g a (x a) = ∏ a ∈ range (j + 1), ∫ s ~ m, g a s
  | succ j e => ipush [cube]; /-> ⊢ ∫ x ~ m, ∫ y ~ cube m j, ∏ x_1 ∈ range (j + 1), g x_1 (cons x y x_1) = ∏ a ∈ range (j + 1), ∫ s ~ m, g a s -/ isplit [prod_range_succ', cons_zero, cons_succ, e fun a ↦ g (a + 1)]
theorem tot_cube : tot (cube m j) = tot m ^ j := by simpa only [prod_const, one_pow, card_range, tot] using int_cube (m := m) (j := j) fun _ _ ↦ 1
instance [IsProb m] : IsProb (cube m j) := isProb_of_tot (by simp [tot_cube])

theorem int_toRep (f : Act → ℝ) (g : ℕ → Act → ℝ) (hf : BM f := by cont) (h : ∀ a, BM (g a) := by cont) :
    ∮ z ~ toRep k ν, f z.1 * ∏ a ∈ range k, g a (z.2 a) = ∫ Φ ~ ν, f (clip (S Φ)) * ∏ a ∈ range k, ∫ s ~ Φ.law, g a s := by
  ipush [sd, toRep, sub_zero, int_const_mul, int_cube g]
theorem clip_S (Φ) : (clip (S Φ)).val = S Φ := clip_val' (one_le_S Φ) (S_le Φ)

@[fun_prop] theorem bf_add {i} {u : X → Pt} (a : BM fun x ↦ F i j (u x)) (b : BM fun x ↦ F' i j (u x)) : BM fun x ↦ (F + F') i j (u x) := a.add b
@[fun_prop] theorem bf_sub {i} {u : X → Pt} (a : BM fun x ↦ F i j (u x)) (b : BM fun x ↦ F' i j (u x)) : BM fun x ↦ (F - F') i j (u x) := a.sub b
@[fun_prop] theorem bf_smul {i} {u : X → Pt} (a : BM fun x ↦ F i j (u x)) : BM fun x ↦ (c • F) i j (u x) := (BM.const c).mul a
@[fun_prop] theorem bf_sum {i} {u : X → Pt} {F : ι → Fock} (a : ∀ k ∈ I, BM fun x ↦ F k i j (u x)) : BM fun x ↦ (∑ k ∈ I, F k) i j (u x) := by
  simp only [Finset.sum_apply]; /-> ⊢ BM fun x => ∑ c ∈ I, F c i j (u x) -/ exact BM.sum a
@[fun_prop] theorem bm_NN (i j) : BM (NN ν i j) := by cont
@[fun_prop] theorem bm_Nr (i j) : BM (Nr n i j) := by cont
@[fun_prop] theorem bm_Mr {ω m} (i j) : BM (Mr k ω m n i j) := by cont

theorem _root_.Numerics.N_t_pos (i) : 0 < N_t i := Real.exp_pos _
theorem _root_.Numerics.N_c_pos (i) : 0 < N_c i := Real.exp_pos _

theorem ip_comm : ip W F F' = ip W F' F := by simp only [ip, mul_comm (F ..)]
theorem ip_add (a : BF F := by cont) (b : BF F' := by cont) (c : BF F'' := by cont) : ip W F (F' + F'') = ip W F F' + ip W F F'' := by
  isplit [ip, Pi.add_apply, mul_add, sum_add_distrib]
theorem ip_sub (a : BF F := by cont) (b : BF F' := by cont) (c : BF F'' := by cont) : ip W F (F' - F'') = ip W F F' - ip W F F'' := by
  isplit [ip, Pi.sub_apply, mul_sub, sum_sub_distrib]
theorem ip_sum {F' : ι → Fock} (a : BF F := by cont) (b : ∀ k ∈ I, BF (F' k) := by cont) : ip W F (∑ k ∈ I, F' k) = ∑ k ∈ I, ip W F (F' k) := by
  isplit [ip, Finset.sum_apply, mul_sum, sum_comm (t := I)]
theorem ip_smul : ip W F (c • F') = c * ip W F F' := by isplit [ip, Pi.smul_apply, smul_eq_mul, mul_left_comm _ c, mul_sum]
theorem add_ip (a : BF F := by cont) (b : BF F' := by cont) (c : BF F'' := by cont) : ip W (F' + F'') F = ip W F' F + ip W F'' F := by
  rw [ip_comm, ip_add, ip_comm, @ip_comm W F]
theorem sub_ip (a : BF F := by cont) (b : BF F' := by cont) (c : BF F'' := by cont) : ip W (F' - F'') F = ip W F' F - ip W F'' F := by
  rw [ip_comm, ip_sub, ip_comm, @ip_comm W F]
theorem sum_ip {F' : ι → Fock} (a : BF F := by cont) (b : ∀ k ∈ I, BF (F' k) := by cont) : ip W (∑ k ∈ I, F' k) F = ∑ k ∈ I, ip W (F' k) F := by
  rw [ip_comm, ip_sum]; /-> ⊢ ∑ k ∈ I, ip W F (F' k) = ∑ k ∈ I, ip W (F' k) F -/ simp only [ip_comm]
theorem smul_ip : ip W (c • F) F' = c * ip W F F' := by rw [ip_comm, ip_smul, ip_comm]
theorem ipW_add : ip (W + W') F F' = ip W F F' + ip W' F F' := by simp only [ip, Pi.add_apply, mul_add, add_mul, sum_add_distrib]
theorem ipW_sum {W : ι → ℕ → ℕ → ℝ} : ip (∑ k ∈ I, W k) F F' = ∑ k ∈ I, ip (W k) F F' := by simp only [ip, Finset.sum_apply, mul_sum, sum_mul, sum_comm (t := I)]
theorem ipW_smul : ip (c • W) F F' = c * ip W F F' := by simp only [ip, Pi.smul_apply, smul_eq_mul, mul_left_comm _ c, mul_assoc c, mul_sum]
theorem ipW_mono (h : ∀ i < 110, ∀ j < 61, W i j ≤ W' i j) : ip W F F ≤ ip W' F F :=
  sum_le_sum fun i a ↦ sum_le_sum fun j b ↦ mul_le_mul_of_nonneg_right (by grw [h i (mem_range.1 a) j (mem_range.1 b)]) (by cont)

theorem ip_nonneg (h : ∀ i j, 0 ≤ W i j := by cont) : 0 ≤ ip W F F := sum_nonneg fun _ _ ↦ sum_nonneg (by cont)
theorem nrm_sq (h : ∀ i j, 0 ≤ W i j := by cont) : nrm W F ^ 2 = ip W F F := Real.sq_sqrt ip_nonneg
theorem nrm_smul : nrm W (c • F) = |c| * nrm W F := by rw [nrm, ip_smul, smul_ip, ← mul_assoc, Real.sqrt_mul (by cont), Real.sqrt_mul_self_eq_abs, nrm]
theorem nrm_comm : nrm W (F - F') = nrm W (F' - F) := by simpa using @nrm_smul W (F' - F) (-1)

/-- Cauchy-Schwarz with three weights. -/
theorem ip_cs {U : ℕ → ℕ → ℝ} (W W') (h : ∀ i < 110, ∀ j < 61, U i j ^ 2 ≤ W i j * W' i j ∨ F i j = 0) (k : BF F ∧ BF F' ∧ (∀ i j, 0 ≤ W i j) ∧ ∀ i j, 0 ≤ W' i j := by cont) :
    |ip U F F'| ≤ nrm W F * nrm W' F' := by
  obtain ⟨_, _, _, _⟩ := k
  --> left✝² : ∀ (i j : ℕ), BM (F i j);  left✝¹ : ∀ (i j : ℕ), BM (F' i j);  left✝ : ∀ (i j : ℕ), 0 ≤ W i j
  --> right✝ : ∀ (i j : ℕ), 0 ≤ W' i j
  refine (Real.abs_le_sqrt ?_).trans_eq (Real.sqrt_mul ip_nonneg _)
  --> ⊢ ip U F F' ^ 2 ≤ ip W F F * ip W' F' F'
  simp only [ip, ← sum_product']
  --> ⊢ (∑ x ∈ range 110 ×ˢ range 61, N_c x.1 * N_t x.1 ^ x.2 * U x.1 x.2 * ∫ x_1 ~ Γ x.2, F x.1 x.2 x_1 * F' x.1 x.2 x_1) ^ 2 ≤ (∑ x ∈ range 110 ×ˢ range 61, N_c x.1 * N_t x.1 ^ x.2 * W x.1 x.2 * ∫ x_1 ~ Γ x.2, F x.1 x.2 x_1 * F x.1 x.2 x_1) * ∑ x ∈ range 110 ×ˢ range 61, N_c x.1 * N_t x.1 ^ x.2 * W' x.1 x.2 * ∫ x_1 ~ Γ x.2, F' x.1 x.2 x_1 * F' x.1 x.2 x_1
  refine sum_sq_le_sum_mul_sum_of_sq_le_mul _ (by cont) (by cont) fun p a ↦ ?_
  --> p : ℕ × ℕ;  a : p ∈ range 110 ×ˢ range 61
  --> ⊢ (N_c p.1 * N_t p.1 ^ p.2 * U p.1 p.2 * ∫ x ~ Γ p.2, F p.1 p.2 x * F' p.1 p.2 x) ^ 2 ≤ (N_c p.1 * N_t p.1 ^ p.2 * W p.1 p.2 * ∫ x ~ Γ p.2, F p.1 p.2 x * F p.1 p.2 x) * (N_c p.1 * N_t p.1 ^ p.2 * W' p.1 p.2 * ∫ x ~ Γ p.2, F' p.1 p.2 x * F' p.1 p.2 x)
  simp at a; obtain h | h := h _ a.1 _ a.2
  --> a : p.1 < 110 ∧ p.2 < 61;  h : U p.1 p.2 ^ 2 ≤ W p.1 p.2 * W' p.1 p.2
  · grw [mul_pow, mul_pow, h, int_mul_sq_le]; simp only [sq]; /-> ⊢ N_c p.1 * N_t p.1 ^ p.2 * (N_c p.1 * N_t p.1 ^ p.2) * (W p.1 p.2 * W' p.1 p.2) * ((∫ x ~ Γ p.2, F p.1 p.2 x * F p.1 p.2 x) * …) ≤ (N_c p.1 * N_t p.1 ^ p.2 * W p.1 p.2 * ∫ x ~ Γ p.2, F p.1 p.2 x * F p.1 p.2 x) * (N_c p.1 * N_t p.1 ^ p.2 * W' p.1 p.2 * ∫ x ~ Γ p.2, F' p.1 p.2 x * F' p.1 p.2 x) -/ linear_combination
  --> a : p.1 < 110 ∧ p.2 < 61;  h : F p.1 p.2 = 0
  · simp [h]
theorem abs_ip_le (k : BF F ∧ BF F' := by cont) (h : ∀ i j, 0 ≤ W i j := by cont) : |ip W F F'| ≤ nrm W F * nrm W F' := ip_cs _ _ (by simp [sq])
theorem nrm_add (k : BF F ∧ BF F' := by cont) (h : ∀ i j, 0 ≤ W i j := by cont) : nrm W (F + F') ≤ nrm W F + nrm W F' := by
  rw [nrm, Real.sqrt_le_left (by cont), add_sq, nrm_sq, nrm_sq, ip_add, add_ip, add_ip, @ip_comm W F']; /-> ⊢ ip W F F + ip W F F' + (ip W F F' + ip W F' F') ≤ ip W F F + 2 * nrm W F * nrm W F' + ip W F' F' -/ linarith [le_of_abs_le (abs_ip_le k h)]
theorem nrm_tri (F') (k : BF F ∧ BF F' := by cont) (l : BF F'' := by cont) (h : ∀ i j, 0 ≤ W i j := by cont) :
    nrm W (F - F'') ≤ nrm W (F - F') + nrm W (F' - F'') := by grw [← nrm_add, sub_add_sub_cancel]

end AP.Nx
end
end

section -- W.Tame
open MeasureTheory Finset Numerics

noncomputable section
set_option maxHeartbeats 400000

namespace AP.Nx
open Ex Nx

/-! Functions of at most exponential growth in the number of points. `cont` proves `Tm _`, `Tame _` and `Integrable _ (poi t)`;
for a new function `foo` it uses `Tm.foo`, or unfolds it. -/

variable {X Y ι : Type*} [MeasurableSpace X] [MeasurableSpace Y]

structure Tm (f : X → Conf → ℝ) : Prop where
  meas : Measurable fun p : X × Conf ↦ f p.1 p.2
  bdd : ∃ c : ℝ, ∀ x τ, |f x τ| ≤ (c * (τ.1.1 + 1)).exp

structure Tame (f : Conf → ℝ) : Prop where out : Tm fun (_ : Unit) τ ↦ f τ

/-- The counting measure. -/
def cnt (τ : Conf) : Law Act := ∑ i ∈ range τ.1.1, pt (τ.1.2 i)

variable {f g : X → Conf → ℝ} {φ ψ : Conf → ℝ} {t c : ℝ} {I : Finset ι}

theorem int_cnt {τ} {h : Act → ℝ} : ∫ s ~ cnt τ, h s = ∑ i ∈ range τ.1.1, h (τ.1.2 i) := by
  rw [cnt, FiniteMeasure.toMeasure_sum, integral_finsetSum_measure fun _ _ ↦ by exact integrable_dirac (by simp)]; /-> ⊢ ∑ i ∈ range τ.out.1, ∫ a ~ pt (τ.out.2 i), h a = ∑ i ∈ range τ.out.1, h (τ.out.2 i) -/ simp only [int_pt]
namespace Tm
theorem comp (g : Y → Conf → ℝ) (u : X → Y) (h : Tm g) (k : Measurable u) : Tm fun x τ ↦ g (u x) τ := ⟨have := h.1; by cont, h.2.imp fun _ h _ ↦ h _⟩
theorem of_le (h : Tm f) (e : ∀ x τ, |g x τ| ≤ f x τ) (k : Measurable fun p : X × Conf ↦ g p.1 p.2 := by cont) : Tm g := ⟨k, h.2.imp fun _ h x τ ↦ (e x τ).trans (le_of_abs_le (h x τ))⟩
theorem of_bm (h : BM₂ f) : Tm f := let ⟨c, _, k⟩ := h.bdd'
  ⟨h.1, c, fun x τ ↦ (k (x, τ)).trans (by grw [← Real.add_one_le_exp, ← Nat.cast_nonneg]; /-> ⊢ c ≤ c * (0 + 1) + 1 -/ simp)⟩
theorem bm (h : Tm f) (τ) : BM (f · τ) := ⟨h.1.comp measurable_prodMk_right, let ⟨_, k⟩ := h.2; ⟨_, (k · τ)⟩⟩
theorem hAdd (h : Tm f) (k : Tm g) : Tm fun x τ ↦ f x τ + g x τ := by
  have ⟨h, a, u⟩ := h; have ⟨k, b, v⟩ := k
  --> h : Measurable fun p => f p.1 p.2;  a : ℝ
  --> u : ∀ (x : X) (τ : Conf), |f x τ| ≤ Real.exp (a * (↑τ.out.1 + 1));  k : Measurable fun p => g p.1 p.2
  --> b : ℝ;  v : ∀ (x : X) (τ : Conf), |g x τ| ≤ Real.exp (b * (↑τ.out.1 + 1))
  refine ⟨h.add k, max a b + 1, fun x τ ↦ ?_⟩
  --> x : X;  τ : Conf  ⊢ |f x τ + g x τ| ≤ Real.exp ((max a b + 1) * (↑τ.out.1 + 1))
  grw [abs_add_le, u, v, add_mul, Real.exp_add, ← Real.add_one_le_exp (1 * _), one_mul, add_assoc, ← le_add_of_nonneg_left (a := 1 + 1) (Nat.cast_nonneg _),
    mul_add _ 1, mul_one]
  --> ⊢ Real.exp (a * (↑τ.out.1 + 1)) + Real.exp (b * (↑τ.out.1 + 1)) ≤ Real.exp (max a b * (↑τ.out.1 + 1)) + Real.exp (max a b * (↑τ.out.1 + 1))
  gcongr <;> simp
theorem hMul (h : Tm f) (k : Tm g) : Tm fun x τ ↦ f x τ * g x τ := let ⟨h, a, u⟩ := h; let ⟨k, b, v⟩ := k
  ⟨h.mul k, a + b, fun x τ ↦ by grw [abs_mul, u, v, add_mul, Real.exp_add]⟩
theorem neg (h : Tm f) : Tm fun x τ ↦ -f x τ := ⟨h.1.neg, by simpa using h.2⟩
theorem hSub (h : Tm f) (k : Tm g) : Tm fun x τ ↦ f x τ - g x τ := h.hAdd k.neg
theorem hDiv (h : Tm f) (k : BM fun p : X × Conf ↦ (g p.1 p.2)⁻¹) : Tm fun x τ ↦ f x τ / g x τ := h.hMul (of_bm k)
protected theorem abs (h : Tm f) : Tm fun x τ ↦ |f x τ| := ⟨h.1.abs, by simpa using h.2⟩
protected theorem max (h : Tm f) (k : Tm g) : Tm fun x τ ↦ max (f x τ) (g x τ) := (h.abs.hAdd k.abs).of_le (by grind) (h.1.max k.1)
protected theorem min (h : Tm f) (k : Tm g) : Tm fun x τ ↦ min (f x τ) (g x τ) := (h.abs.hAdd k.abs).of_le (by grind) (h.1.min k.1)
protected theorem ite {p : X → Conf → Prop} {d : ∀ x τ, Decidable (p x τ)} (e : MeasurableSet {z : X × Conf | p z.1 z.2}) (h : Tm f) (k : Tm g) :
    Tm fun x τ ↦ if p x τ then f x τ else g x τ := (h.abs.hAdd k.abs).of_le (by grind) (h.1.ite e k.1)
theorem exp (h : Tm f) : Tm fun x τ ↦ (min (f x τ) c).exp :=   of_bm ⟨(h.1.min measurable_const).exp, c.exp, by simp⟩
theorem sum {f : ι → X → Conf → ℝ} (h : ∀ i ∈ I, Tm (f i)) : Tm fun x τ ↦ ∑ i ∈ I, f i x τ := by
  simpa using sum_induction f (fun f ↦ Tm fun x τ ↦ f x τ) (fun _ _ ↦ hAdd) (of_bm (.const 0)) h
theorem prod {f : ι → X → Conf → ℝ} (h : ∀ i ∈ I, Tm (f i)) : Tm fun x τ ↦ ∏ i ∈ I, f i x τ := by
  simpa using prod_induction f (fun f ↦ Tm fun x τ ↦ f x τ) (fun _ _ ↦ hMul) (of_bm (.const 1)) h
theorem hPow (h : Tm f) (n : ℕ) : Tm fun x τ ↦ f x τ ^ n := by simpa using prod (I := range n) fun _ _ ↦ h
protected theorem cprod {u : X → Act → ℝ} (h : BM₂ u) : Tm fun x τ ↦ cprod (u x) τ := by
  have ⟨c, _, k⟩ := h.bdd'
  --> c : ℝ;  left✝ : c > 0;  k : ∀ (x : X × Act), |u x.1 x.2| ≤ c
  refine ⟨by cont, c, fun x τ ↦ ?_⟩
  --> x : X;  τ : Conf  ⊢ |cprod (u x) τ| ≤ Real.exp (c * (↑τ.out.1 + 1))
  grw [cprod, abs_prod, ← zero_le_one, add_zero, mul_comm, Real.exp_nat_mul, pow_eq_prod_const]; gcongr with i
  --> i : ℕ;  a✝ : i ∈ range τ.out.1  ⊢ |u x (τ.out.2 i)| ≤ Real.exp c
  linarith [k (x, τ.1.2 i), c.add_one_le_exp]
theorem integral {μ : Law Y} {f : X → Y → Conf → ℝ} (h : Tm fun (p : X × Y) τ ↦ f p.1 p.2 τ) : Tm fun x τ ↦ ∫ y ~ μ, f x y τ := by
  have ⟨h, c, k⟩ := h
  --> h : Measurable fun p => f p.1.1 p.1.2 p.2;  c : ℝ
  --> k : ∀ (x : X × Y) (τ : Conf), |f x.1 x.2 τ| ≤ Real.exp (c * (↑τ.out.1 + 1))
  refine of_le (f := fun _ τ ↦ tot μ * (c * (τ.1.1 + 1)).exp) (hMul (of_bm (.const _)) ⟨by cont, c, by simp⟩) (fun x τ ↦ abs_int_le_const fun y ↦ k (x, y) τ) ?_
  --> ⊢ Measurable fun p => ∫ y ~ μ, f p.1 y p.2
  exact (StronglyMeasurable.integral_prod_right (f := fun (p : X × Conf) y ↦ f p.1 y p.2) (by cont)).measurable
theorem integral' {f : X → Act → Conf → ℝ} (h : Tm fun (p : X × Act) τ ↦ f p.1 p.2 τ) : Tm fun x τ ↦ ∫ y ~ cnt τ, f x y τ := by
  have ⟨h, c, k⟩ := h; simp only [int_cnt]
  --> h : Measurable fun p => f p.1.1 p.1.2 p.2;  c : ℝ
  --> k : ∀ (x : X × Act) (τ : Conf), |f x.1 x.2 τ| ≤ Real.exp (c * (↑τ.out.1 + 1))
  --> ⊢ Tm fun x τ => ∑ i ∈ range τ.out.1, f x (τ.out.2 i) τ
  refine ⟨(measurable_from_prod_countable_right (mβ := inferInstance) (f := fun p : ℕ × X × Conf ↦ ∑ i ∈ range p.1, f p.2.1 (p.2.2.1.2 i) p.2.2) (by dsimp only; cont)).comp
    (f := fun x : X × Conf ↦ (x.2.1.1, x)) (by cont), 1 + c, fun x τ ↦ ?_⟩
  --> x : X;  τ : Conf  ⊢ |∑ i ∈ range τ.out.1, f x (τ.out.2 i) τ| ≤ Real.exp ((1 + c) * (↑τ.out.1 + 1))
  grw [abs_sum_le_sum_abs, k (x, _), add_mul, Real.exp_add, ← Real.add_one_le_exp (1 * _)]; simp; gcongr; /-> ⊢ ↑τ.out.1 ≤ ↑τ.out.1 + 1 + 1 -/ linarith
end Tm

theorem Tame.meas (h : Tame φ) : Measurable φ := h.1.1.comp (measurable_prodMk_left (x := ()))
theorem Tame.of_le (φ) (e : ∀ τ, |ψ τ| ≤ φ τ) (h : Tame φ := by cont) (k : Measurable ψ := by cont) : Tame ψ := ⟨h.1.of_le fun _ ↦ e⟩
theorem Tame.integrable (ht : 0 ≤ t) (h : Tame φ) : Integrable φ (poi t) := let ⟨c, k⟩ := h.1.2
  ((integrable_poi (h := fun _ ↦ c.exp)).mul_const c.exp).mono' h.meas.aestronglyMeasurable <| .of_forall fun τ ↦ (k () τ).trans_eq <| by
    --> ⊢ Real.exp (c * (↑τ.out.1 + 1)) = cprod (fun x => Real.exp c) τ * Real.exp c
    simp [cprod, mul_comm c, add_mul, Real.exp_add, Real.exp_nat_mul]

section
open Lean Meta Elab Tactic Auto
def needsTame (g : Expr) : Bool := g.getUsedConstants.any fun n ↦ n == ``poi || n == ``Tm || n == ``Tame || n == `AP.Nx.Ev
partial def tame (g : Expr) : OptionT Auto.M Expr := do
  let g := clean g
  if g.isForall then return ← forallTelescope g fun xs b ↦ do mkLambdaFVars xs (← OptionT.mk (withHyps xs (tame b).run))
  let fin (xs : Array Expr) (pf : Expr) : OptionT Auto.M Expr := do
    for x in xs do
      let t ← instantiateMVars (← inferType x)
      if !(← x.mvarId!.isAssigned) && (← isProp t) && (← isClass? t).isNone then x.mvarId!.assign (← tame t)
    finish xs pf
  let use (n : Name) (hs := #[]) (ys := #[]) : OptionT Auto.M Expr := do
    guard ((← getEnv).contains n)
    let (pf, xs, bs, t) ← open' (.const n [])
    for x in (xs.zip bs).filter (·.2.isExplicit), h in hs do guard (← isDefEq x.1 h)
    guard (← isDefEq t g); fin (ys ++ xs) pf
  let p := head g
  if p == ``And then use ``And.intro else if p == ``Tame then use ``Tame.mk
  else if p == ``Integrable then use ``Tame.integrable <|> use ``BM.integrable <|> solve g
  else if p == ``BM && needsTame g then
    [``BM.const, `AP.Nx.Tm.bm_Ev, `AP.Nx.Tm.bm_poi, ``BM.mul, ``BM.add, ``BM.sub, ``BM.sum, ``BM.pow, ``BM.abs, ``BM.neg, ``BM.div_const, ``BM.max].firstM (use · #[] #[]) <|> solve g
  else if p != ``Tm then solve g else
  let f := g.appArg!
  withLocalDeclD `x (g.getArg! 0) fun x ↦ withLocalDeclD `τ (.const ``Conf []) fun τ ↦ do
    let b := (f.beta #[x, τ]).consumeMData.headBeta; let n := (head b).updatePrefix ``Tm
    ((← read).hyps.firstM fun (h, q, _) ↦ do
      guard (q == ``Tm || q == ``Tame)
      let (h, ys, _, t) ← open' h
      if q == ``Tame then
        guard (← isDefEq (t.appArg!.beta #[τ]) b); use `AP.Nx.Tame.tm #[t.appArg!, h] ys
      else
        let y ← mkFreshExprMVar (t.getArg! 0)
        guard ((← isDefEq (t.appArg!.beta #[y, τ]) b) && (← y.mvarId!.isAssigned))
        use ``Tm.comp #[t.appArg!, ← mkLambdaFVars #[x] (← instantiateMVars y), h] ys) <|>
    (do guard (b.containsFVar τ.fvarId! && n.isStr); use n <|> use (n.appendAfter "'")) <|> use ``Tm.of_bm <|>
    do tame (g.appFn!.app (← mkLambdaFVars #[x, τ] (← OptionT.mk (step b))))

elab_rules : tactic | `(tactic| cont) => withMainContext do
  let g ← instantiateMVars (← getMainTarget)
  if !needsTame g then throwUnsupportedSyntax
  let (some p, _) ← Auto.run (tame g) | throwUnsupportedSyntax
  (← getMainGoal).assign (mkExpectedPropHint p g)
end

theorem Tame.tm (φ) (h : Tame φ) : Tm fun (_ : X) τ ↦ φ τ := h.1.comp _ (fun _ ↦ ()) (by cont)
theorem integrable_exp (ht : 0 ≤ t) : Integrable (fun τ : Conf ↦ (c * (τ.1.1 + 1)).exp) (poi t) := Tame.integrable ht ⟨⟨by cont, c, by simp⟩⟩
theorem Tm.bm_poi (h : Tm f) (ht : 0 ≤ t) : BM fun x ↦ ∫ τ ~ poi t, f x τ := let ⟨c, k⟩ := h.2
  ⟨h.1.stronglyMeasurable.integral_prod_right'.measurable, _, fun x ↦ norm_integral_le_of_norm_le (f := f x) (integrable_exp ht) (.of_forall (k x))⟩
theorem poi_swap {μ : Law X} (ht : 0 ≤ t := by cont) (h : Tm f := by cont) : ∫ τ ~ poi t, ∫ x ~ μ, f x τ = ∫ x ~ μ, ∫ τ ~ poi t, f x τ := let ⟨_, k⟩ := h.2
  (integral_integral_swap (((integrable_exp ht).comp_snd _).mono' h.1.aestronglyMeasurable (.of_forall fun p ↦ k p.1 p.2))).symm

/-- Expectation at intensity `t (1 - v)`. -/
def Ev (t : ℝ) (v : Act → ℝ) (X : Conf → ℝ) : ℝ := ∫ τ ~ poi t, Real.exp (t * ∫ s ~ leb, v s) * cprod (1 - v ·) τ * X τ

variable {v : Act → ℝ}
theorem Ev_zero : Ev t 0 φ = ∫ τ ~ poi t, φ τ := by simp [Ev, cprod]
theorem Ev_congr (e : ∀ τ, φ τ = ψ τ) : Ev t v φ = Ev t v ψ := congrArg _ (funext e)
theorem Ev_mul : (Ev t v fun τ ↦ c * φ τ) = c * Ev t v φ := by isplit [Ev, mul_left_comm _ c]
theorem Ev_nonneg (h : ∀ s, v s ≤ 1) (k : ∀ τ, 0 ≤ φ τ) : 0 ≤ Ev t v φ := by cont
theorem Ev_const (h : 0 ≤ t ∧ BM v := by cont) : (Ev t v fun _ ↦ c) = c := by isplit [Ev, int_poi, ← Real.exp_add]; /-> ⊢ Real.exp ((t * ∫ s ~ leb, v s) + t * ((tot leb * 1 - ∫ s ~ leb, v s) - tot leb * 1)) * c = c -/ simp
theorem Ev_add (h : 0 ≤ t ∧ BM v := by cont) (a : Tame φ := by cont) (b : Tame ψ := by cont) : (Ev t v fun τ ↦ φ τ + ψ τ) = Ev t v φ + Ev t v ψ := by
  isplit [Ev, mul_add]
theorem Ev_sub (h : 0 ≤ t ∧ BM v := by cont) (a : Tame φ := by cont) (b : Tame ψ := by cont) : (Ev t v fun τ ↦ φ τ - ψ τ) = Ev t v φ - Ev t v ψ := by
  isplit [Ev, mul_sub]
theorem Ev_sum {φ : ι → Conf → ℝ} (h : 0 ≤ t ∧ BM v := by cont) (a : ∀ i ∈ I, Tame (φ i) := by cont) : (Ev t v fun τ ↦ ∑ i ∈ I, φ i τ) = ∑ i ∈ I, Ev t v (φ i) := by
  isplit [Ev, mul_sum]
theorem Ev_int {μ : Law X} (h : 0 ≤ t ∧ BM v := by cont) (a : Tm f := by cont) : (Ev t v fun τ ↦ ∫ x ~ μ, f x τ) = ∫ x ~ μ, Ev t v (f x) := by
  simp only [Ev]; rw [← poi_swap]; /-> ⊢ ∫ τ ~ poi t, Real.exp (t * ∫ s ~ leb, v s) * cprod (fun x => 1 - v x) τ * ∫ x ~ μ, f x τ = ∫ τ ~ poi t, ∫ x ~ μ, Real.exp (t * ∫ s ~ leb, v s) * cprod (fun x => 1 - v x) τ * f x τ -/ isplit
theorem Ev_mono (e : ∀ τ, φ τ ≤ ψ τ) (k : ∀ s, v s ≤ 1 := by cont) (h : 0 ≤ t ∧ BM v := by cont) (a : Tame φ := by cont) (b : Tame ψ := by cont) :
    Ev t v φ ≤ Ev t v ψ := by unfold Ev; imono τ; /-> τ : Conf  ⊢ Real.exp (t * ∫ s ~ leb, v s) * cprod (fun x => 1 - v x) τ * φ τ ≤ Real.exp (t * ∫ s ~ leb, v s) * cprod (fun x => 1 - v x) τ * ψ τ -/ grw [e]
theorem Tm.bm_Ev (a : Tm f) (h : 0 ≤ t ∧ BM v) : BM fun x ↦ Ev t v (f x) := bm_poi (by cont) h.1

def ofFin {n} (x : Fin n → Act) : Conf := ⟨n, fun i ↦ if h : i < n then x ⟨i, h⟩ else 1⟩
theorem cnt_ofFin {n} (x : Fin n → Act) : cnt (ofFin x) = ∑ i, pt (x i) := by simp [cnt, ofFin, sum_range]
theorem measurable_ofFin {n} : Measurable (@ofFin n) := Conf.measurable_mk.fun_comp (.prodMk (by cont) (measurable_pi_lambda _ fun i ↦ by split_ifs <;> cont))
theorem Tm.bm_ofFin (h : Tm f) (n) : BM fun p : X × (Fin n → Act) ↦ f p.1 (ofFin p.2) :=
  let ⟨h, c, k⟩ := h; ⟨h.comp (measurable_id.prodMap measurable_ofFin), (c * (n + 1)).exp, fun p ↦ k p.1 (ofFin p.2)⟩
theorem hasSum_poi (φ) (ht : 0 ≤ t) (h : Tame φ := by cont) :
    HasSum (fun n ↦ (-(t * 249999)).exp * t ^ n / n.factorial * ∫ x ~ .pi fun _ : Fin n ↦ leb, φ (ofFin x)) (∫ τ ~ poi t, φ τ) := by
  have k := (isProb_poi ht).1; have i := h.integrable ht
  --> k : ↑(poi t) Set.univ = 1;  i : Integrable φ ↑(poi t)
  classical
  obtain ⟨_, e⟩ | ⟨_, e⟩ := (dite_eq_iff (c := poi t)).1 rfl <;> rw [← e] at i k ⊢
  --> w✝ : IsFiniteMeasure (Measure.sum fun n => ↑(((fun n => Real.exp (-(t * 249999)) * t ^ n / ↑n.factorial) n).toNNReal • confN n))
  --> k : ↑⟨Measure.sum fun n => ↑(((fun n => Real.exp (-(t * 249999)) * t ^ n / ↑n.factorial) n).toNNReal • confN n), w✝⟩ Set.univ = 1
  --> i : Integrable φ ↑⟨Measure.sum fun n => ↑(((fun n => Real.exp (-(t * 249999)) * t ^ n / ↑n.factorial) n).toNNReal • confN n), w✝⟩
  --> e : ⟨Measure.sum fun n => ↑(((fun n => Real.exp (-(t * 249999)) * t ^ n / ↑n.factorial) n).toNNReal • confN n), w✝⟩ = poi t
  --> ⊢ HasSum … (∫ τ ~ ⟨Measure.sum fun n => ↑(((fun n => Real.exp (-(t * 249999)) * t ^ n / ↑n.factorial) n).toNNReal • confN n), w✝⟩, φ τ)
  · exact (hasSum_integral_measure i).congr_fun fun n ↦ by ipush; /-> n : ℕ  ⊢ … = … * ∫ x ~ confN n, φ x -/ erw [int_map measurable_ofFin h.meas]
  --> k : ↑0 Set.univ = 1;  i : Integrable φ ↑0
  --> w✝ : ¬IsFiniteMeasure (Measure.sum fun n => ↑(((fun n => Real.exp (-(t * 249999)) * t ^ n / ↑n.factorial) n).toNNReal • confN n))
  --> e : 0 = poi t  ⊢ HasSum … (∫ τ ~ 0, φ τ)
  · simp at k
theorem mecke' {K K' : Act → Conf → ℝ} (ht : 0 ≤ t) (e : ∀ n (i : Fin (n + 1)) s x, K s (ofFin (i.insertNth s x)) = K' s (ofFin x)) (h : Tm K := by cont) (k : Tm K' := by cont) :
    ∫ τ ~ poi t, ∫ s ~ cnt τ, K s τ = t * ∫ τ ~ poi t, ∫ s ~ leb, K' s τ := by
  refine (hasSum_poi (fun τ ↦ ∫ s ~ cnt τ, K s τ) ht).unique ((hasSum_nat_add_iff' 1).1 ?_)
  --> ⊢ HasSum (fun n => Real.exp (-(t * 249999)) * t ^ (n + 1) / ↑(n + 1).factorial * ∫ x ~ FiniteMeasure.pi fun x => leb, ∫ s ~ cnt (ofFin x), K s (ofFin x)) ((t * ∫ τ ~ poi t, ∫ s ~ leb, K' s τ) - ∑ i ∈ range 1, Real.exp (-(t * 249999)) * t ^ i / ↑i.factorial * ∫ x ~ FiniteMeasure.pi fun x => leb, ∫ s ~ cnt (ofFin x), K s (ofFin x))
  convert! (hasSum_poi (fun τ ↦ ∫ s ~ leb, K' s τ) ht).mul_left t using 1; swap; /-> ⊢ … - … = t * ∫ τ ~ poi t, ∫ s ~ leb, K' s τ -/ simp [cnt_ofFin]
  --> ⊢ … = fun i => t * (… * ∫ x ~ FiniteMeasure.pi fun x => leb, ∫ s ~ leb, K' s (ofFin x))
  ext n; have := h.bm_ofFin (n + 1); have := k.bm_ofFin n
  --> n : ℕ;  this✝ : BM fun p => K p.1 (ofFin p.2);  this : BM fun p => K' p.1 (ofFin p.2)
  --> ⊢ … = t * (Real.exp (-(t * 249999)) * t ^ n / ↑n.factorial * …)
  have a (i) : ∫ x ~ .pi fun _ : Fin (n + 1) ↦ leb, K (x i) (ofFin x) = ∫ x ~ .pi fun _ : Fin n ↦ leb, ∫ s ~ leb, K' s (ofFin x) := by
    rw [int_swap, ← int_prod this]
    --> ⊢ … = ∫ p ~ FiniteMeasure.prod leb (FiniteMeasure.pi fun x => leb), K' p.1 (ofFin p.2)
    exact (((measurePreserving_piFinSuccAbove (fun _ ↦ leb.toMeasure) i).symm _).integral_comp' _).symm.trans (int_congr fun _ ↦ by simp [Fin.insertNthEquiv, e])
  --> a : ∀ (i : Fin (n + 1)), ∫ x ~ FiniteMeasure.pi fun x => leb, K (x i) (ofFin x) = ∫ x ~ FiniteMeasure.pi fun x => leb, ∫ s ~ leb, K' s (ofFin x)
  have b (x : Fin (n + 1) → Act) : ∫ s ~ cnt (ofFin x), K s (ofFin x) = ∑ i, K (x i) (ofFin x) := by ipush [cnt_ofFin]
  isplit [b, a]; simp [Nat.factorial_succ]; field_simp; /-> ⊢ (t ^ (n + 1) * ∫ (x : Fin n → Act), ∫ s ~ leb, K' s (ofFin x) ∂Measure.pi fun i => ↑leb) = (t * ∫ (x : Fin n → Act), ∫ s ~ leb, K' s (ofFin x) ∂Measure.pi fun i => ↑leb) * t ^ n -/ ring

theorem Tm.ins (J : X → Law Act → ℝ) {s : X → Act} (k : Tm fun x τ ↦ J x (cnt τ)) (h : Measurable s) : Tm fun x τ ↦ J x (pt (s x) + cnt τ) := by
  have e (s) (τ : Conf) : pt s + cnt τ = cnt ⟨τ.1.1 + 1, cons s τ.1.2⟩ := by simp [cnt, sum_range_succ', add_comm (pt s)]
  have ⟨k, c, a⟩ := k; simp only [e]
  --> k : Measurable fun p => J p.1 (cnt p.2);  c : ℝ
  --> a : ∀ (x : X) (τ : Conf), |J x (cnt τ)| ≤ Real.exp (c * (↑τ.out.1 + 1))
  --> ⊢ Tm fun x τ => J x (cnt { out := (τ.out.1 + 1, cons (s x) τ.out.2) })
  refine ⟨(k.fun_comp (f := fun p : X × Conf ↦ (p.1, ⟨p.2.1.1 + 1, cons (s p.1) p.2.1.2⟩)) (by fun_prop) :), |c| * 2, fun x τ ↦ (a ..).trans ?_⟩
  --> x : X;  τ : Conf
  --> ⊢ Real.exp (c * (↑{ out := (τ.out.1 + 1, cons (s x) τ.out.2) }.out.1 + 1)) ≤ Real.exp (|c| * 2 * (↑τ.out.1 + 1))
  grw [mul_assoc]; gcongr; exact le_abs_self c; norm_cast; simp only; /-> ⊢ τ.out.1 + 1 + 1 ≤ 2 * (τ.out.1 + 1) -/ omega
theorem mecke (J : Act → Law Act → ℝ) (h : 0 ≤ t ∧ BM v := by cont) (k : Tm fun s τ ↦ J s (cnt τ) := by cont) :
    (Ev t v fun τ ↦ ∫ s ~ cnt τ, J s (cnt τ)) = ∫ s ~ leb, t * (1 - v s) * Ev t v fun τ ↦ J s (pt s + cnt τ) := by
  have := k.ins J measurable_id'
  --> this : Tm fun x τ => J x (pt x + cnt τ)
  simp only [Ev, ← int_const_mul (μ := (cnt _).toMeasure)]
  --> ⊢ ∫ τ ~ poi t, ∫ x ~ cnt τ, Real.exp (t * ∫ s ~ leb, v s) * cprod (fun x => 1 - v x) τ * J x (cnt τ) = ∫ s ~ leb, t * (1 - v s) * ∫ τ ~ poi t, Real.exp (t * ∫ s ~ leb, v s) * cprod (fun x => 1 - v x) τ * J s (pt s + cnt τ)
  rw [mecke' (K' := fun s τ ↦ (1 - v s) * ((t * ∫ s ~ leb, v s).exp * cprod (1 - v ·) τ * J s (pt s + cnt τ))) h.1, poi_swap]; /-> ⊢ t * ∫ x ~ leb, ∫ τ ~ poi t, (1 - v x) * (… * J x (pt x + cnt τ)) = … -/ isplit [mul_assoc]
  --> ⊢ ∀ (n : ℕ) (i : Fin (n + 1)) (s : Act) (x : Fin n → Act), Real.exp (t * ∫ s ~ leb, v s) * cprod (fun x => 1 - v x) (ofFin (i.insertNth s x)) * J s (cnt (ofFin (i.insertNth s x))) = (1 - v s) * (Real.exp (t * ∫ s ~ leb, v s) * cprod (fun x => 1 - v x) (ofFin x) * J s (pt s + cnt (ofFin x)))
  intro n i s x; simp [cnt_ofFin, Fin.sum_univ_succAbove _ i]; simp [cprod, ofFin, prod_range, Fin.prod_univ_succAbove _ i, Fin.is_le]; /-> n : ℕ;  i : Fin (n + 1);  s : Act;  x : Fin n → Act  ⊢ Real.exp (t * ∫ s ~ leb, v s) * ((1 - v s) * ∏ x_1, (1 - v (x x_1))) * J s (pt s + ∑ x_1, pt (x x_1)) = (1 - v s) * ((Real.exp (t * ∫ s ~ leb, v s) * ∏ x_1, (1 - v (x x_1))) * J s (pt s + ∑ x_1, pt (x x_1))) -/ ring
theorem leb_ne (c : ℝ) : ∀ᵐ s ∂leb.toMeasure, s.val ≠ c := (ae_map_iff (by cont) (by simp only [Ne]; cont)).2 <|
  (ae_restrict_iff' (by cont)).2 <| (volume.ae_ne c).mono fun _ h k ↦ (clip_val' k.1.le k.2).trans_ne h
theorem no_ties (ht : 0 ≤ t) : ∀ᵐ τ ∂(poi t).toMeasure, Set.InjOn τ.1.2 (range τ.1.1) := by
  have := mecke (t := t) (v := 0) (fun s N ↦ ((∫ r ~ N, if s.val = r.val then 1 else 0) - 1) ^ 2) ⟨ht, .const 0⟩
  --> this : (Ev t 0 fun τ => ∫ s ~ cnt τ, ((∫ r ~ cnt τ, if s.val = r.val then 1 else 0) - 1) ^ 2) = ∫ s ~ leb, t * (1 - 0 s) * Ev t 0 fun τ => ((∫ r ~ pt s + cnt τ, if s.val = r.val then 1 else 0) - 1) ^ 2
  ipush [Ev_zero, if_true, add_sub_cancel_left, Pi.zero_apply, int_const_mul] at this
  --> this : ∫ τ ~ poi t, … = t * (1 - 0) * ∫ x ~ leb, ∫ τ ~ poi t, (∫ r ~ cnt τ, if x.val = r.val then 1 else 0) ^ 2
  have e (τ) : ∫ s ~ leb, (∫ r ~ cnt τ, if s.val = r.val then 1 else 0) ^ 2 = 0 :=
    integral_eq_zero_of_ae ((ae_all_iff.2 fun i ↦ leb_ne (τ.1.2 i).val).mono fun s h ↦ by simp [int_cnt, h])
  rw [← poi_swap, int_congr e, integral_zero, mul_zero, integral_eq_zero_iff_of_nonneg (by cont) (by cont)] at this
  --> this : (fun τ => ∫ s ~ cnt τ, ((∫ r ~ cnt τ, if s.val = r.val then 1 else 0) - 1) ^ 2) =ᵐ[↑(poi t)] 0
  refine this.mono fun τ h i a j b k ↦ ?_
  --> τ : Conf;  h : (fun τ => ∫ s ~ cnt τ, ((∫ r ~ cnt τ, if s.val = r.val then 1 else 0) - 1) ^ 2) τ = 0 τ
  --> i : ℕ;  a : i ∈ ↑(range τ.out.1);  j : ℕ;  b : j ∈ ↑(range τ.out.1);  k : τ.out.2 i = τ.out.2 j
  --> ⊢ i = j
  rw [Pi.zero_apply] at h; beta_reduce at h; rw [int_cnt, sum_eq_zero_iff_of_nonneg (by cont)] at h
  --> h : ∀ i ∈ range τ.out.1, ((∫ r ~ cnt τ, if (τ.out.2 i).val = r.val then 1 else 0) - 1) ^ 2 = 0
  have := h i a; simp [int_cnt, sub_eq_zero] at this
  --> this : #({x ∈ range τ.out.1 | (τ.out.2 i).val = (τ.out.2 x).val}) = 1
  exact card_le_one.1 this.le _ (by simpa using a) _ (by simpa [k] using b)

end AP.Nx
end
end

section -- H.Sym
/-! Inner products of exchangeable signed laws. -/

open MeasureTheory Finset Numerics

noncomputable section
set_option maxHeartbeats 400000

namespace AP.Hx
open Ex Nx

variable {X Y : Type*} [MeasurableSpace X] [MeasurableSpace Y] {j k : ℕ} {ξ ξ' : SLaw X} {ζ : SLaw Y} {f g : X → ℝ} {A : X → Pt} {m n : Rep} {ν : Law Survey}

/-- The total variation. -/
def av (ξ : SLaw X) : Law X := ξ.1 + ξ.2
def ssub (ξ ξ' : SLaw X) : SLaw X := (ξ.1 + ξ'.2, ξ.2 + ξ'.1)
def sprod (ξ : SLaw X) (ζ : SLaw Y) : SLaw (X × Y) := (ξ.1.prod ζ.1 + ξ.2.prod ζ.2, ξ.1.prod ζ.2 + ξ.2.prod ζ.1)

@[ipush] theorem sd_law {μ : Law X} : sd (μ, 0) f = ∫ x ~ μ, f x := by simp [sd]
@[ipush] theorem av_law {μ : Law X} : av (μ, 0) = μ := add_zero μ
@[ipush] theorem sd_ssub (h : BM f) : sd (ssub ξ ξ') f = sd ξ f - sd ξ' f := by ipush [sd, ssub]; /-> ⊢ ((∫ x ~ ξ.1, f x) + ∫ x ~ ξ'.2, f x) - ((∫ x ~ ξ.2, f x) + ∫ x ~ ξ'.1, f x) = ((∫ x ~ ξ.1, f x) - ∫ x ~ ξ.2, f x) - ((∫ x ~ ξ'.1, f x) - ∫ x ~ ξ'.2, f x) -/ ring
@[ipush] theorem av_ssub : av (ssub ξ ξ') = av ξ + av ξ' := by simp only [av, ssub]; /-> ⊢ ξ.1 + ξ'.2 + (ξ.2 + ξ'.1) = ξ.1 + ξ.2 + (ξ'.1 + ξ'.2) -/ abel
@[ipush] theorem sd_sprod {f} (h : BM f) : sd (sprod ξ ζ) f = ∮ x ~ ξ, ∮ y ~ ζ, f (x, y) := by ipush [sd, sprod, int_sub]; /-> ⊢ ((∫ x ~ ξ.1, ∫ y ~ ζ.1, f (x, y)) + ∫ x ~ ξ.2, ∫ y ~ ζ.2, f (x, y)) - ((∫ x ~ ξ.1, ∫ y ~ ζ.2, f (x, y)) + ∫ x ~ ξ.2, ∫ y ~ ζ.1, f (x, y)) = ((∫ x ~ ξ.1, ∫ y ~ ζ.1, f (x, y)) - ∫ x ~ ξ.1, ∫ y ~ ζ.2, f (x, y)) - ((∫ x ~ ξ.2, ∫ y ~ ζ.1, f (x, y)) - ∫ x ~ ξ.2, ∫ y ~ ζ.2, f (x, y)) -/ ring
@[ipush] theorem av_sprod : av (sprod ξ ζ) = (av ξ).prod (av ζ) := law_ext_bm fun f _ ↦ by ipush [av, sprod, int_add]; /-> ⊢ ((∫ x ~ ξ.1, ∫ y ~ ζ.1, f (x, y)) + ∫ x ~ ξ.2, ∫ y ~ ζ.2, f (x, y)) + ((∫ x ~ ξ.1, ∫ y ~ ζ.2, f (x, y)) + ∫ x ~ ξ.2, ∫ y ~ ζ.1, f (x, y)) = ((∫ x ~ ξ.1, ∫ y ~ ζ.1, f (x, y)) + ∫ x ~ ξ.2, ∫ y ~ ζ.1, f (x, y)) + ((∫ x ~ ξ.1, ∫ y ~ ζ.2, f (x, y)) + ∫ x ~ ξ.2, ∫ y ~ ζ.2, f (x, y)) -/ ring
@[ipush] theorem av_sbind {κ : X → Law Y} (h : BK κ) : av (sbind ξ κ) = lbind (av ξ) κ := law_ext_bm fun f _ ↦ by ipush [av, sbind]
theorem abs_sd (ξ) (h : ∀ x, |f x| ≤ g x) (_ : BM g := by cont) : |sd ξ f| ≤ ∫ x ~ av ξ, g x := by grw [sd, abs_sub, abs_int_le h, abs_int_le h, av, int_add_law]

theorem cube_pi (μ) (Φ : (Fin j → Act) → ℝ) (h : BM Φ := by cont) : ∫ x ~ cube μ j, Φ (x ·) = ∫ x ~ .pi fun _ ↦ μ, Φ x := by
  induction j with
  --> Φ : (Fin 0 → Act) → ℝ
  --> ⊢ (∫ x ~ cube μ 0, Φ fun x_1 => x ↑x_1) = ∫ x ~ FiniteMeasure.pi fun x => μ, Φ x
  | zero => simp [cube, FiniteMeasure.pi, Measure.real, Subsingleton.elim (α := Fin 0 → Act) _ 1]
  | succ j e =>
    --> e : ∀ (Φ : (Fin j → Act) → ℝ), BM Φ → (∫ x ~ cube μ j, Φ fun x_1 => x ↑x_1) = ∫ x ~ FiniteMeasure.pi fun x => μ, Φ x
    --> Φ : (Fin (j + 1) → Act) → ℝ
    --> ⊢ (∫ x ~ cube μ (j + 1), Φ fun x_1 => x ↑x_1) = ∫ x ~ FiniteMeasure.pi fun x => μ, Φ x
    refine .trans ?_ (((measurePreserving_piFinSuccAbove (fun _ ↦ μ.toMeasure) 0).symm _).integral_comp' _)
    --> ⊢ … = ∫ (x : Act × (Fin j → Act)), Φ ((MeasurableEquiv.piFinSuccAbove (fun x => Act) 0).symm x) ∂(↑μ).prod (Measure.pi fun j => ↑μ)
    have b := h.comp (MeasurableEquiv.piFinSuccAbove _ 0).symm.measurable
    --> b : BM fun x => Φ ((MeasurableEquiv.piFinSuccAbove (fun a => Act) 0).symm x)
    refine .trans ?_ (int_prod (ν := .pi fun _ ↦ μ) b).symm
    --> ⊢ … = ∫ x ~ μ, ∫ y ~ FiniteMeasure.pi fun x => μ, Φ ((MeasurableEquiv.piFinSuccAbove (fun a => Act) 0).symm (x, y))
    ipush [cube]; icongr s; refine .trans ?_ (e _ (b.comp measurable_prodMk_left)); icongr x; congr; ext1 a; /-> s : Act;  x : Pt;  a : Fin (j + 1)  ⊢ Nx.cons s x ↑a = (MeasurableEquiv.piFinSuccAbove (fun a => Act) 0).symm (s, fun x_1 => x ↑x_1) a -/ cases a using Fin.cases <;> simp

theorem sym_int (Φ : (Fin j → Act) → ℝ) (e : ∀ x (σ : Equiv.Perm _), Φ (x ∘ σ) = Φ x) (h : BM Φ := by cont) :
    ∫ x ~ cube leb j, Φ (x ·) = j.factorial * ∫ x ~ Γ j, Φ (x ·) := by
  ipush [Γ]; obtain _ | j := j; /-> Φ : (Fin 0 → Act) → ℝ;  e : ∀ (x : Fin 0 → Act) (σ : Equiv.Perm (Fin 0)), Φ (x ∘ ⇑σ) = Φ x  ⊢ (∫ x ~ cube leb 0, Φ fun x_1 => x ↑x_1) = ↑(Nat.factorial 0) * ∫ x ~ cube leb 0, (∏ a ∈ range (0 - 1), if (x a).val < (x (a + 1)).val then 1 else 0) * Φ fun x_1 => x ↑x_1 -/ simp
  --> Φ : (Fin (j + 1) → Act) → ℝ
  --> e : ∀ (x : Fin (j + 1) → Act) (σ : Equiv.Perm (Fin (j + 1))), Φ (x ∘ ⇑σ) = Φ x
  --> ⊢ (∫ x ~ cube leb (j + 1), Φ fun x_1 => x ↑x_1) = ↑(j + 1).factorial * ∫ x ~ cube leb (j + 1), (∏ a ∈ range (j + 1 - 1), if (x a).val < (x (a + 1)).val then 1 else 0) * Φ fun x_1 => x ↑x_1
  let o (x : Fin (j + 1) → Act) : ℝ := ∏ a : Fin j, if (x a.castSucc).val < (x a.succ).val then 1 else 0
  have : BM o := by cont
  simp only [prod_range]; erw [cube_pi _ Φ, cube_pi _ fun x ↦ o x * Φ x]
  --> ⊢ ∫ x ~ FiniteMeasure.pi fun x => leb, Φ x = ↑(j + 1).factorial * ∫ x ~ FiniteMeasure.pi fun x => leb, o x * Φ x
  have a (σ : Equiv.Perm _) : ∫ x ~ .pi fun _ ↦ leb, o (x ∘ σ) * Φ x = ∫ x ~ .pi fun _ ↦ leb, o x * Φ x :=
    .trans (int_congr fun x ↦ by rw [← e x σ]; rfl) (((measurePreserving_piCongrLeft (fun _ ↦ leb.toMeasure) σ).symm _).integral_comp' _)
  --> a : ∀ (σ : Equiv.Perm (Fin (j + 1))), ∫ x ~ FiniteMeasure.pi fun x => leb, o (x ∘ ⇑σ) * Φ x = ∫ x ~ FiniteMeasure.pi fun x => leb, o x * Φ x
  trans ∫ x ~ .pi fun _ ↦ leb, ∑ σ : Equiv.Perm _, o (x ∘ σ) * Φ x; swap; isplit [a]; /-> ⊢ ∑ x, … = ↑(j + 1).factorial * ∫ x ~ FiniteMeasure.pi fun x => leb, o x * Φ x -/ simp [Fintype.card_perm]
  --> ⊢ ∫ x ~ FiniteMeasure.pi fun x => leb, Φ x = ∫ x ~ FiniteMeasure.pi fun x => leb, ∑ σ, o (x ∘ ⇑σ) * Φ x
  have b (a : Fin (j + 1)) (b) : ∀ᵐ x : _ → Act ∂Measure.pi fun _ ↦ leb.toMeasure, (x (a.succAbove b)).val ≠ (x a).val :=
    (measurePreserving_piFinSuccAbove (fun _ ↦ leb.toMeasure) a).quasiMeasurePreserving.ae (p := fun p ↦ ¬(p.2 b).val = p.1.val)
      ((Measure.ae_prod_iff_ae_ae (by cont)).2 (.of_forall fun s ↦ (Measure.tendsto_eval_ae_ae (μ := fun _ ↦ leb.toMeasure) (i := b)).eventually (leb_ne s.val)))
  --> b : ∀ (a : Fin (j + 1)) (b : Fin j), ∀ᵐ (x : Fin (j + 1) → Act) ∂Measure.pi fun x => ↑leb, (x (a.succAbove b)).val ≠ (x a).val
  refine integral_congr_ae ((ae_all_iff.2 fun a ↦ ae_all_iff.2 (b a)).mono fun x k ↦ ?_)
  --> x : Fin (j + 1) → Act;  k : ∀ (i : Fin (j + 1)) (i_1 : Fin j), (x (i.succAbove i_1)).val ≠ (x i).val
  --> ⊢ Φ x = (fun x => ∑ σ, o (x ∘ ⇑σ) * Φ x) x
  have i : (Act.val ∘ x).Injective := fun a b e ↦ by_contra fun n ↦ let ⟨c, r⟩ := Fin.exists_succAbove_eq n; k b c (r ▸ e)
  have (σ : Equiv.Perm _) : StrictMono (Act.val ∘ x ∘ σ) ↔ σ = Tuple.sort (Act.val ∘ x) := by
    rw [← Equiv.coe_inj, ← i.comp_left.eq_iff, Tuple.comp_sort_eq_comp_iff_monotone]; /-> ⊢ StrictMono (Act.val ∘ x ∘ ⇑σ) ↔ Monotone ((Act.val ∘ x) ∘ ⇑σ) -/ exact ⟨(·.monotone), (·.strictMono_of_injective (i.comp σ.injective))⟩
  simp [Fin.strictMono_iff_lt_succ] at this; /-> this : ∀ (σ : Equiv.Perm (Fin (j + 1))), (∀ (i : Fin j), (x (σ i.castSucc)).val < (x (σ i.succ)).val) ↔ σ = Tuple.sort (Act.val ∘ x) -/ simp [o, prod_boole, this]

theorem int_Γ_tens (u : Act → ℝ) (h : BM u := by cont) : ∫ x ~ Γ j, tens u j x = (∫ s ~ leb, u s) ^ j / j.factorial := by
  rw [eq_div_iff (by cont), pow_eq_prod_const, ← int_cube _, mul_comm]; simp only [tens, prod_range]
  --> ⊢ ↑j.factorial * ∫ x ~ Γ j, ∏ i, u (x ↑i) = ∫ x ~ cube leb j, ∏ i, u (x ↑i)
  exact (sym_int (fun x ↦ ∏ a, u (x a)) fun x σ ↦ Equiv.prod_comp σ (u ∘ x)).symm

def gt1 (s a : Act) : ℝ := if s.val < a.val then 1 else 0
@[fun_prop] theorem bm_gt1 : BM₂ gt1 := by cont
def kap (k : ℕ) (A B : Pt) : ℝ := ∏ a ∈ range k, min (A a).val (B a).val
@[fun_prop] theorem bm_kap : BM₂ (kap k) := by cont

def lv (ξ : SLaw X) (f : X → ℝ) (A : X → Pt) : Vec := fun j x ↦ ∮ z ~ ξ, f z * ∏ a ∈ range j, gt1 (x a) (A z a)

def Sy (k : ℕ) (ξ : SLaw X) (f : X → ℝ) (A : X → Pt) : Prop := ∀ (g : Fin k → Act → ℝ) (σ : Equiv.Perm (Fin k)), (∀ a, BM (g a)) →
  ∮ z ~ ξ, f z * ∏ a, g (σ a) (A z a) = ∮ z ~ ξ, f z * ∏ a, g a (A z a)

theorem Sy.emb (h : Sy k ξ f A) (e : Fin j ↪ Fin k) (x : Fin j → Act) : ∮ z ~ ξ, f z * ∏ a, gt1 (x a) (A z (e a)) = ∮ z ~ ξ, f z * ∏ a, gt1 (x a) (A z a) := by
  have l : j ≤ k := by simpa using Fintype.card_le_of_embedding e
  obtain ⟨σ, r⟩ := Equiv.Perm.exists_extending_pair _ e (Fin.castLE_injective l) e.injective
  --> σ : Equiv.Perm (Fin k);  r : ∀ (a : Fin j), σ (Fin.castLE l a) = e a
  convert (h (fun b s ↦ ∏ a, if b = e a then gt1 (x a) s else 1) σ (by cont)).symm using 4 <;> rw [prod_comm] <;> simp [← r]

theorem Sy.gram {g B} (h : Sy k ξ f A) (h' : Sy k ζ g B) (b : BM f ∧ BM g ∧ Measurable A ∧ Measurable B := by cont) :
    ∑ j ∈ range (k + 1), (∫ x ~ Γ j, lv ξ f A j x * lv ζ g B j x) / (k - j).factorial = (∮ x ~ ξ, ∮ y ~ ζ, f x * g y * kap k (A x) (B y)) / k.factorial := by
  obtain ⟨_, _, _, _⟩ := b
  --> left✝² : BM f;  left✝¹ : BM g;  left✝ : Measurable A;  right✝ : Measurable B
  have m (a b : Act) : min a.val b.val = 1 + ∫ s ~ leb, gt1 s a * gt1 s b := by simp only [gt1, ← tail_sure, int_tail_tail]; /-> ⊢ min a.val b.val = 1 + (dot (sure a) (sure b) - 1) -/ simp
  have e (I : Finset (Fin k)) : ∮ x ~ ξ, ∮ y ~ ζ, f x * g y * ∏ a ∈ I, ∫ s ~ leb, gt1 s (A x a) * gt1 s (B y a) =
      (#I).factorial * ∫ x ~ Γ #I, lv ξ f A #I x * lv ζ g B #I x := by
    obtain ⟨j, e, rfl⟩ : ∃ j, ∃ e : Fin j ↪ _, univ.map e = I := ⟨_, _, I.map_orderEmbOfFin_univ rfl⟩
    --> j : ℕ;  e : Fin j ↪ Fin k
    --> ⊢ (sd ξ fun x => sd ζ fun y => f x * g y * ∏ a ∈ map e univ, …) = ↑(#(map e univ)).factorial * ∫ x ~ Γ #(map e univ), lv ξ f A (#(map e univ)) x * lv ζ g B (#(map e univ)) x
    have c (x y) := @int_cube j leb (fun a s ↦ if h : a < j then gt1 s (A x (e ⟨a, h⟩)) * gt1 s (B y (e ⟨a, h⟩)) else 0) fun _ ↦ by split_ifs <;> cont
    --> c : ∀ (x : X) (y : Y), (∫ x_1 ~ cube leb j, ∏ a ∈ range j, if h : a < j then gt1 (x_1 a) (A x ↑(e ⟨a, h⟩)) * gt1 (x_1 a) (B y ↑(e ⟨a, h⟩)) else 0) = ∏ a ∈ range j, ∫ s ~ leb, if h : a < j then gt1 s (A x ↑(e ⟨a, h⟩)) * gt1 s (B y ↑(e ⟨a, h⟩)) else 0
    simp [prod_range] at c; simp [lv, prod_range, ← c]
    --> c : ∀ (x : X) (y : Y), ∫ x_1 ~ cube leb j, ∏ x_2, gt1 (x_1 ↑x_2) (A x ↑(e x_2)) * gt1 (x_1 ↑x_2) (B y ↑(e x_2)) = ∏ x_1, ∫ s ~ leb, gt1 s (A x ↑(e x_1)) * gt1 s (B y ↑(e x_1))
    --> ⊢ (sd ξ fun x => sd ζ fun y => f x * g y * ∫ x_1 ~ cube leb j, ∏ x_2, gt1 (x_1 ↑x_2) (A x ↑(e x_2)) * gt1 (x_1 ↑x_2) (B y ↑(e x_2))) = ↑j.factorial * ∫ x ~ Γ j, (sd ξ fun z => f z * ∏ i, gt1 (x ↑i) (A z ↑i)) * sd ζ fun z => g z * ∏ i, gt1 (x ↑i) (B z ↑i)
    refine .trans ?_ (sym_int (fun x ↦ (∮ z ~ ξ, f z * ∏ a, gt1 (x a) (A z a)) * ∮ z ~ ζ, g z * ∏ a, gt1 (x a) (B z a)) fun x σ ↦ ?_)
    --> ⊢ … = ∫ x ~ cube leb j, (sd ξ fun z => f z * ∏ a, gt1 ((fun x_1 => x ↑x_1) a) (A z ↑a)) * sd ζ fun z => g z * ∏ a, gt1 ((fun x_1 => x ↑x_1) a) (B z ↑a)
    · simp only [← h.emb e, ← h'.emb e]; spull [← sd_int]; scongr x y; ipull [prod_mul_distrib]; icongr s; /-> x : X;  y : Y;  s : Pt  ⊢ f x * g y * ((∏ x_1, gt1 (s ↑x_1) (A x ↑(e x_1))) * ∏ x, gt1 (s ↑x) (B y ↑(e x))) = (f x * ∏ a, gt1 (s ↑a) (A x ↑(e a))) * (g y * ∏ a, gt1 (s ↑a) (B y ↑(e a))) -/ ring
    --> x : Fin j → Act;  σ : Equiv.Perm (Fin j)
    --> ⊢ ((sd ξ fun z => f z * ∏ a, gt1 ((x ∘ ⇑σ) a) (A z ↑a)) * sd ζ fun z => g z * ∏ a, gt1 ((x ∘ ⇑σ) a) (B z ↑a)) = (sd ξ fun z => f z * ∏ a, gt1 (x a) (A z ↑a)) * sd ζ fun z => g z * ∏ a, gt1 (x a) (B z ↑a)
    rw [← h.emb (σ.toEmbedding.trans e), ← h'.emb (σ.toEmbedding.trans e), ← h.emb e, ← h'.emb e]
    --> ⊢ ((sd ξ fun z => f z * ∏ a, gt1 ((x ∘ ⇑σ) a) (A z ↑(((Equiv.toEmbedding σ).trans e) a))) * sd ζ fun z => g z * ∏ a, gt1 ((x ∘ ⇑σ) a) (B z ↑(((Equiv.toEmbedding σ).trans e) a))) = (sd ξ fun z => f z * ∏ a, gt1 (x a) (A z ↑(e a))) * sd ζ fun z => g z * ∏ a, gt1 (x a) (B z ↑(e a))
    congr! 4 <;> exact Fintype.prod_equiv σ _ _ fun _ ↦ rfl
  isimp [kap, ↓prod_range, m, prod_one_add, mul_sum, sd_sum, e]
  --> ⊢ … = (∑ x ∈ univ.powerset, ↑(#x).factorial * ∫ x_1 ~ Γ #x, lv ξ f A (#x) x_1 * lv ζ g B (#x) x_1) / ↑k.factorial
  rw [sum_powerset_apply_card fun j ↦ j.factorial * ∫ x ~ Γ j, lv ξ f A j x * lv ζ g B j x, card_fin, sum_div]
  --> ⊢ … = ∑ i ∈ range (k + 1), k.choose i • (↑i.factorial * ∫ x ~ Γ i, lv ξ f A i x * lv ζ g B i x) / ↑k.factorial
  congr! 1 with j l; rw [nsmul_eq_mul, Nat.cast_choose _ (mem_range_succ_iff.1 l)]; /-> j : ℕ;  l : j ∈ range (k + 1)  ⊢ … = ↑k.factorial / (↑j.factorial * ↑(k - j).factorial) * (↑j.factorial * ∫ x ~ Γ j, lv ξ f A j x * lv ζ g B j x) / ↑k.factorial -/ field_simp

def pwr (k i j : ℕ) : ℝ := if j ≤ k then N_t i ^ (k - j) / (k - j).factorial else 0
/-- `N_W k` is `Wu (N_lw k) k`. -/
def Wu (u : ℕ → ℝ) (k i j : ℕ) : ℝ := if j ≤ k then (u i).exp * N_t i ^ (k - j) / (k - j).factorial else 0

theorem ip_lv {f g : ℕ → _} {B W F F'} (u : ℕ → ℝ) (hk : k < 61) (h : ∀ i, Sy k ξ (f i) A) (h' : ∀ i, Sy k ζ (g i) B)
    (e : ∀ i j x, W i j * (F i j x * F' i j x) = u i * pwr k i j * (lv ξ (f i) A j x * lv ζ (g i) B j x))
    (b : ∀ i, BM (f i) ∧ BM (g i) ∧ Measurable A ∧ Measurable B := by cont) :
    ip W F F' = (∑ i ∈ range 110, N_c i * N_t i ^ k * (u i * ∮ x ~ ξ, ∮ y ~ ζ, f i x * g i y * kap k (A x) (B y))) / k.factorial := by
  rw [ip, sum_div]; congr! 1 with i
  --> i : ℕ;  a✝ : i ∈ range 110
  --> ⊢ ∑ j ∈ range 61, N_c i * N_t i ^ j * W i j * ∫ x ~ Γ j, F i j x * F' i j x = … / ↑k.factorial
  rw [mul_div_assoc, mul_div_assoc, ← (h i).gram (h' i) (b i), show range (k + 1) = {j ∈ range 61 | j ≤ k} by grind, sum_filter, mul_sum, mul_sum]
  --> ⊢ … = ∑ i_1 ∈ range 61, N_c i * N_t i ^ k * (u i * if i_1 ≤ k then (∫ x ~ Γ i_1, lv ξ (f i) A i_1 x * lv ζ (g i) B i_1 x) / ↑(k - i_1).factorial else 0)
  congr! 1 with j; rw [mul_assoc, ← int_const_mul, int_congr (e i j), int_const_mul, pwr]; split_ifs with l
  --> j : ℕ;  a✝ : j ∈ range 61;  l : j ≤ k
  --> ⊢ N_c i * N_t i ^ j * (u i * (N_t i ^ (k - j) / ↑(k - j).factorial) * ∫ x ~ Γ j, lv ξ (f i) A j x * lv ζ (g i) B j x) = N_c i * N_t i ^ k * (u i * ((∫ x ~ Γ j, lv ξ (f i) A j x * lv ζ (g i) B j x) / ↑(k - j).factorial))
  · rw [← pow_sub_mul_pow _ l]; /-> ⊢ … = N_c i * (N_t i ^ (k - j) * N_t i ^ j) * … -/ ring
  --> j : ℕ;  a✝ : j ∈ range 61;  l : ¬j ≤ k
  --> ⊢ N_c i * N_t i ^ j * (u i * 0 * ∫ x ~ Γ j, lv ξ (f i) A j x * lv ζ (g i) B j x) = N_c i * N_t i ^ k * (u i * 0)
  · ring

theorem symm₂ (a : Symm k m) (b : Symm k n) (f : Act → Act → ℝ) (g : Fin k → Act → Act → ℝ) (σ : Equiv.Perm (Fin k)) (_ : BM₂ f := by cont) (_ : ∀ a, BM₂ (g a) := by cont) :
    qq m n (fun w z ↦ f w.1 z.1 * ∏ a, g (σ a) (w.2 a) (z.2 a)) = qq m n fun w z ↦ f w.1 z.1 * ∏ a, g a (w.2 a) (z.2 a) := by
  have c (w : Act × Pt) := b (f w.1) (fun a ↦ g a (w.2 (σ.symm a))) σ (by cont) (by cont)
  --> c : ∀ (w : Act × Pt), (sd n fun z => f w.1 z.1 * ∏ a, g (σ a) (w.2 ↑((Equiv.symm σ) (σ a))) (z.2 ↑a)) = sd n fun z => f w.1 z.1 * ∏ a, g a (w.2 ↑((Equiv.symm σ) a)) (z.2 ↑a)
  simp only [σ.symm_apply_apply] at c; rw [qq, qq, sd_congr c, sd_swap, sd_swap (n := m)]; scongr z
  --> c : ∀ (w : Act × Pt), (sd n fun z => f w.1 z.1 * ∏ x, g (σ x) (w.2 ↑x) (z.2 ↑x)) = …;  z : Act × Pt
  --> ⊢ (sd m fun x => f x.1 z.1 * ∏ a, g a (x.2 ↑((Equiv.symm σ) a)) (z.2 ↑a)) = sd m fun x => f x.1 z.1 * ∏ a, g a (x.2 ↑a) (z.2 ↑a)
  refine .trans ?_ (a (f · z.1) (fun a s ↦ g a s (z.2 a)) σ (by cont) (by cont))
  --> ⊢ … = sd m fun z_1 => f z_1.1 z.1 * ∏ a, g (σ a) (z_1.2 ↑a) (z.2 ↑(σ a))
  scongr w; rw [← Equiv.prod_comp σ]; /-> w : Act × Pt  ⊢ f w.1 z.1 * ∏ i, g (σ i) (w.2 ↑((Equiv.symm σ) (σ i))) (z.2 ↑(σ i)) = f w.1 z.1 * ∏ a, g (σ a) (w.2 ↑a) (z.2 ↑(σ a)) -/ simp

theorem symm_ssub (a : Symm k m) (b : Symm k n) : Symm k (ssub m n) := fun f g σ u v ↦ by ipush [a f g σ u v, b f g σ u v]
theorem symm_toRep : Symm k (toRep k ν) := fun f g σ u v ↦ by
  --> ⊢ (sd (toRep k ν) fun z => f z.1 * ∏ a, g (σ a) (z.2 ↑a)) = sd (toRep k ν) fun z => f z.1 * ∏ a, g a (z.2 ↑a)
  have (g : Fin k → Act → ℝ) (_ : ∀ a, BM (g a)) := @int_toRep k ν f (fun a s ↦ if h : a < k then g ⟨a, h⟩ s else 0) u fun _ ↦ by split_ifs <;> cont
  --> this : ∀ (g : Fin k → Act → ℝ), (∀ (a : Fin k), BM (g a)) → (sd (toRep k ν) fun z => f z.1 * ∏ a ∈ range k, if h : a < k then g ⟨a, h⟩ (z.2 a) else 0) = ∫ Φ ~ ν, f (clip (S Φ)) * ∏ a ∈ range k, ∫ s ~ Φ.law, if h : a < k then g ⟨a, h⟩ s else 0
  simp [prod_range] at this; rw [this g v, this (g <| σ ·) (v <| σ ·)]; icongr Φ; /-> this : ∀ (g : Fin k → Act → ℝ), (∀ (a : Fin k), BM (g a)) → (sd (toRep k ν) fun z => f z.1 * ∏ x, g x (z.2 ↑x)) = ∫ Φ ~ ν, f (clip (S Φ)) * ∏ x, ∫ s ~ Φ.law, g x s;  Φ : Survey  ⊢ f (clip (S Φ)) * ∏ x, ∫ s ~ Φ.law, g (σ x) s = f (clip (S Φ)) * ∏ x, ∫ s ~ Φ.law, g x s -/ rw [Equiv.prod_comp σ (∫ s ~ Φ.law, g · s)]

end AP.Hx
end
end

section -- P.Atom
/-! Signed laws with piecewise tails, and their products. -/

open MeasureTheory Finset Numerics Filter Topology

noncomputable section
set_option maxHeartbeats 400000

namespace AP.Px
open Ex Nx Qx Hx

variable {X Y : Type*} [MeasurableSpace X] [MeasurableSpace Y] {φ : SLaw X} {ψ : SLaw Y} {A : X → ℝ} {B : Y → ℝ} {a b m m' u ξ η : ℝ}
  {v v' w : ℕ → ℝ → ℝ} {f g : ℝ → ℝ} {c c' : ℕ → ℕ → ℝ} {n n' N p q β : ℕ}

/-- `φ` has mass `m`, and `A` has the tail `pw v` below `C`. -/
structure Atom (φ : SLaw X) (A : X → ℝ) (m : ℝ) (v : ℕ → ℝ → ℝ) : Prop where
  mass : ∮ _x ~ φ, 1 = m
  gt : ∀ p < 16, ∀ ξ ∈ Set.Ico (-1) 1, ∮ x ~ φ, (if sx p ξ < A x then 1 else 0) = v p ξ
  reg : BM A ∧ (∀ x, 1 ≤ A x) ∧ ∀ p, Continuous (v p)

theorem pan_clip (h : p < 16) (k : ξ ∈ Set.Ico (-1) 1) : pw v (clip (sx p ξ)) = v p ξ := by simp [pw, pan_of (clip_sx h ⟨k.1, k.2.le⟩) k, h]
theorem Atom.of_pw (a : ∮ _x ~ φ, 1 = m) (b : ∀ s : Act, ∮ x ~ φ, (if s.val < A x then 1 else 0) = pw v s)
    (r : BM A ∧ (∀ x, 1 ≤ A x) ∧ ∀ p, Continuous (v p) := by cont) : Atom φ A m v :=
  ⟨a, fun p h ξ k ↦ by rw [← pan_clip (v := v) h k, ← b, clip_sx h ⟨k.1, k.2.le⟩], r⟩

def lg (z : ℝ) : ℝ := z.log / (N_H / 2)
theorem sx_eq (p ξ) : sx p ξ = (N_H / 2 * (2 * p + 1 + ξ)).exp := by rw [sx]; /-> ⊢ Real.exp (N_H * (↑p + 1 / 2) + N_H / 2 * ξ) = Real.exp (N_H / 2 * (2 * ↑p + 1 + ξ)) -/ ring_nf
theorem lt_lg (h : 0 < a) : u < lg a ↔ (N_H / 2 * u).exp < a := by rw [lg, lt_div_iff₀' (by cont), Real.lt_log_iff_exp_lt h]
theorem sx_lt : sx p ξ < sx q η ↔ 2 * p + ξ < 2 * q + η := by isimp [sx_eq, Real.exp_lt_exp, mul_lt_mul_iff_right₀]; /-> ⊢ 2 * ↑p + 1 + ξ < 2 * ↑q + 1 + η ↔ 2 * ↑p + ξ < 2 * ↑q + η -/ grind
theorem sx_deriv (p ξ) : HasDerivAt (sx p) (sx p ξ * (N_H / 2)) ξ := ((hasDerivAt_const_mul _).const_add _).exp
@[fun_prop] theorem measurable_lg : Measurable lg := Real.measurable_log.div_const _
theorem lg_nonneg (h : 1 ≤ a) : 0 ≤ lg a := div_nonneg (Real.log_nonneg h) (by cont)

theorem int_ite {P : ℝ → Prop} [DecidablePred P] (a' b') (h : a ≤ b ∧ a' ≤ b' ∧ ∀ z, z ∈ Set.Ioo a' b' ↔ z ∈ Set.Ioo a b ∧ P z) :
    ∫ z in a..b, (if P z then g z else 0) = ∫ z in a'..b', g z := by
  simp only [intervalIntegral.integral_of_le h.1, intervalIntegral.integral_of_le h.2.1, integral_Ioc_eq_integral_Ioo, ← integral_indicator measurableSet_Ioo, Set.indicator, h, ite_and]
theorem sd_ii {F : X → ℝ → ℝ} (h : BM fun p : X × unitInterval ↦ F p.1 (p.2.1 * b + (1 - p.2.1) * a) := by cont) :
    ∮ x ~ φ, ∫ z in a..b, F x z = ∫ z in a..b, ∮ x ~ φ, F x z := by simp only [Qx.int_seg]; /-> ⊢ (sd φ fun x => (b - a) * ∫ θ ~ unif, F x (↑θ * b + (1 - ↑θ) * a)) = (b - a) * ∫ θ ~ unif, sd φ fun x => F x (↑θ * b + (1 - ↑θ) * a) -/ rw [sd_const_mul, sd_int h]
@[fun_prop] theorem bm_ii {F : X → ℝ → ℝ} (h : BM fun p : X × unitInterval ↦ F p.1 (p.2.1 * b + (1 - p.2.1) * a)) : BM fun x ↦ ∫ z in a..b, F x z := by
  simp only [Qx.int_seg]; /-> ⊢ BM fun x => (b - a) * ∫ θ ~ unif, F x (↑θ * b + (1 - ↑θ) * a) -/ exact .mul (by cont) (.integral (by cont) h)
theorem ii_bm (h : BM f := by cont) : IntervalIntegrable f volume a b := ⟨h.integrable', h.integrable'⟩
theorem tendsto_sd {l : Filter ℝ} [l.IsCountablyGenerated] {F : ℝ → X → ℝ} (h : ∀ x, ∀ᶠ t in l, F t x = A x) (b : BM₂ F := by cont) :
    Tendsto (fun t ↦ sd φ (F t)) l (𝓝 (sd φ A)) :=
  have (μ : Law X) := tendsto_integral_filter_of_norm_le_const (μ := μ.toMeasure) (F := F) (.of_forall (by cont))
    (b.2.imp fun _ k ↦ .of_forall fun t ↦ .of_forall fun x ↦ k (t, x)) (.of_forall fun x ↦ tendsto_nhds_of_eventually_eq (h x))
  (this _).sub (this _)
theorem right_cts (b : Measurable A := by cont) : ContinuousWithinAt (fun z ↦ ∮ x ~ φ, if z < A x then 1 else 0) (.Ioi u) u := tendsto_sd fun x ↦ by
  --> ⊢ ∀ᶠ (t : ℝ) in 𝓝[>] u, (if t < A x then 1 else 0) = if u < A x then 1 else 0
  split_ifs with h
  --> h : u < A x  ⊢ ∀ᶠ (t : ℝ) in 𝓝[>] u, (if t < A x then 1 else 0) = 1
  exacts [mem_of_superset (Ioo_mem_nhdsGT h) fun _ k ↦ if_pos k.2, eventually_mem_nhdsWithin.mono fun _ k ↦ if_neg (mt (lt_trans k) h)]

/-- The tail of one panel's jumps and density. -/
theorem cell (d : ∀ ξ, HasDerivAt f (g ξ) ξ) (p) (s : Act) (c : Continuous g := by cont) : (if s.val < sx p 1 then f 1 else 0) - (if s.val < sx p (-1) then f (-1) else 0) -
    ∫ η in -1..1, (if s.val < sx p η then g η else 0) = if pan s = p then f (xi s) else 0 := by
  have := xi_mem' s; have e (a) := intervalIntegral.integral_eq_sub_of_hasDerivAt (fun x _ ↦ d x) (c.intervalIntegrable a 1)
  --> this : xi s ∈ Set.Ico (-1) 1;  e : ∀ (a : ℝ), ∫ (y : ℝ) in a..1, g y = f 1 - f a
  have : pan s + 1 ≤ p ∨ pan s = p ∨ p + 1 ≤ pan s := by omega
  rify [← sx_pan s, sx_lt] at this ⊢; rw [int_ite (max (-1) (min 1 (2 * pan s + xi s - 2 * p))) 1 (by grind), e]; /-> this : ↑(pan s) + 1 ≤ ↑p ∨ ↑(pan s) = ↑p ∨ ↑p + 1 ≤ ↑(pan s)  ⊢ ((if 2 * ↑(pan s) + xi s < 2 * ↑p + 1 then f 1 else 0) - if 2 * ↑(pan s) + xi s < 2 * ↑p + -1 then f (-1) else 0) - (f 1 - f (max (-1) (min 1 (2 * ↑(pan s) + xi s - 2 * ↑p)))) = if ↑(pan s) = ↑p then f (xi s) else 0 -/ grind

def loc (f : ℝ → ℝ) (v : ℕ → ℝ → ℝ) (r : ℕ) (ξ : ℝ) : ℝ :=
  (∫ η in -1..ξ, f η * v r (ξ - η + -1)) - if r = 0 then 0 else ∫ η in 1..ξ, f η * v (r - 1) (ξ - η + 1)
/-- Convolution in `2 log s / H`. -/
def cv (v v' : ℕ → ℝ → ℝ) (p : ℕ) (ξ : ℝ) : ℝ := ∑ q ∈ range (p + 1), loc (v q) v' (p - q) ξ
def On (f : ℝ → ℝ) (v : ℕ → ℝ → ℝ) : Prop := ∀ p : ℕ, p < 16 → ∀ ξ ∈ Set.Ico (-1) 1, f (2 * p + 1 + ξ) = v p ξ

theorem On.cv (h : On f v) (k : On g v') (hp : p < 16) (x : ξ ∈ Iv) (i : ∀ a b, IntervalIntegrable f volume a b) (b : BM g := by cont) :
    ∫ z in 0..2 * p + 1 + ξ, f z * g (2 * p + 1 + ξ - z) = cv v v' p ξ := by
  let F (u) := ∫ z in 0..u, f z * g (2 * p + 1 + ξ - z)
  replace i (u) : IntervalIntegrable (fun z ↦ f z * g (2 * p + 1 + ξ - z)) volume 0 u := ⟨Auto.Imul' (i ..).1 (by cont), Auto.Imul' (i ..).2 (by cont)⟩
  have e (q r : ℕ) (a : ℝ) (l : q ≤ p ∧ r ≤ p) (s : (a = 1 ∨ a = -1) ∧ 2 * (q + r) + 1 + a = 2 * p) : ∫ η in a..ξ, v q η * v' r (ξ - η + a) = F (2 * q + 1 + ξ) - F (2 * q + 1 + a) := by
    rw [intervalIntegral.integral_interval_sub_left (i _) (i _), ← intervalIntegral.integral_comp_add_left]
    --> ⊢ … = ∫ (x : ℝ) in a..ξ, f (2 * ↑q + 1 + x) * g (2 * ↑p + 1 + ξ - (2 * ↑q + 1 + x))
    refine intervalIntegral.integral_congr_uIoo fun η ⟨_, _⟩ ↦ ?_
    --> η : ℝ;  x✝ : η ∈ Set.uIoo a ξ;  left✝ : min a ξ < η;  right✝ : η < max a ξ
    --> ⊢ v q η * v' r (ξ - η + a) = f (2 * ↑q + 1 + η) * g (2 * ↑p + 1 + ξ - (2 * ↑q + 1 + η))
    rw [← h q (by omega) η (by grind), ← k r (by omega) _ (by grind)]; congr 2; /-> ⊢ 2 * ↑r + 1 + (ξ - η + a) = 2 * ↑p + 1 + ξ - (2 * ↑q + 1 + η) -/ linarith
  refine .trans ?_ ((sum_range_sub (fun q ↦ F (if q ≤ p then 2 * q else 2 * p + 1 + ξ)) _).symm.trans (sum_congr rfl fun q l ↦ ?_)); /-> ⊢ … = F (if p + 1 ≤ p then 2 * ↑(p + 1) else 2 * ↑p + 1 + ξ) - F (if 0 ≤ p then 2 * ↑0 else 2 * ↑p + 1 + ξ) -/ simp [F]
  --> q : ℕ;  l : q ∈ range (p + 1)
  --> ⊢ F (if q + 1 ≤ p then 2 * ↑(q + 1) else 2 * ↑p + 1 + ξ) - F (if q ≤ p then 2 * ↑q else 2 * ↑p + 1 + ξ) = loc (v q) v' (p - q) ξ
  obtain ⟨r, rfl⟩ := exists_add_of_le (mem_range_succ_iff.1 l)
  --> r : ℕ;  hp : q + r < 16
  --> i : ∀ (u : ℝ), IntervalIntegrable (fun z => f z * g (2 * ↑(q + r) + 1 + ξ - z)) volume 0 u
  --> e : ∀ (q_1 r_1 : ℕ) (a : ℝ), q_1 ≤ q + r ∧ r_1 ≤ q + r → (a = 1 ∨ a = -1) ∧ 2 * (↑q_1 + ↑r_1) + 1 + a = 2 * ↑(q + r) → ∫ (η : ℝ) in a..ξ, v q_1 η * v' r_1 (ξ - η + a) = F (2 * ↑q_1 + 1 + ξ) - F (2 * ↑q_1 + 1 + a)
  --> l : q ∈ range (q + r + 1)
  --> ⊢ F (if q + 1 ≤ q + r then 2 * ↑(q + 1) else 2 * ↑(q + r) + 1 + ξ) - F (if q ≤ q + r then 2 * ↑q else 2 * ↑(q + r) + 1 + ξ) = loc (v q) v' (q + r - q) ξ
  rw [loc, e _ _ _ (by omega) (by simp)]; cases r; simp
  --> hp : q + (n✝ + 1) < 16
  --> i : ∀ (u : ℝ), IntervalIntegrable (fun z => f z * g (2 * ↑(q + (n✝ + 1)) + 1 + ξ - z)) volume 0 u
  --> e : ∀ (q_1 r : ℕ) (a : ℝ), q_1 ≤ q + (n✝ + 1) ∧ r ≤ q + (n✝ + 1) → (a = 1 ∨ a = -1) ∧ 2 * (↑q_1 + ↑r) + 1 + a = 2 * ↑(q + (n✝ + 1)) → ∫ (η : ℝ) in a..ξ, v q_1 η * v' r (ξ - η + a) = …
  --> l : q ∈ range (q + (n✝ + 1) + 1)
  --> ⊢ F (if q + 1 ≤ q + (n✝ + 1) then 2 * ↑(q + 1) else 2 * ↑(q + (n✝ + 1)) + 1 + ξ) - F (if q ≤ q + (n✝ + 1) then 2 * ↑q else 2 * ↑(q + (n✝ + 1)) + 1 + ξ) = F (2 * ↑q + 1 + ξ) - F (2 * ↑q + 1 + -1) - if q + (n✝ + 1) - q = 0 then 0 else ∫ (η : ℝ) in 1..ξ, v q η * v' (q + (n✝ + 1) - q - 1) (ξ - η + 1)
  rw [e _ _ _ (by omega) (by simp; ring)]; simp; /-> ⊢ F (2 * (↑q + 1)) = F (2 * ↑q + 1 + 1) -/ ring_nf

namespace Atom
variable (h : Atom φ A m v)
include h

theorem on : On (fun z ↦ ∮ x ~ φ, if z < lg (A x) then 1 else 0) v := by have := h.3.2.1; isimp [On, lt_lg, ← sx_eq]; /-> this : ∀ (x : X), 1 ≤ A x  ⊢ ∀ p < 16, ∀ ξ ∈ Set.Ico (-1) 1, (sd φ fun x => if sx p ξ < A x then 1 else 0) = v p ξ -/ exact h.2

theorem ge (hp : p < 16) (k : ξ ∈ Set.Ioc (-1) 1) : ∮ x ~ φ, (if sx p ξ ≤ A x then 1 else 0) = v p ξ := by
  obtain ⟨_, _, c⟩ := h.3
  --> left✝¹ : BM A;  left✝ : ∀ (x : X), 1 ≤ A x;  c : ∀ (p : ℕ), Continuous (v p)
  refine tendsto_nhds_unique_of_eventuallyEq (l := 𝓝[<] ξ) (tendsto_sd (F := fun ξ x ↦ if sx p ξ < A x then 1 else 0) fun x ↦ ?_) (c p).continuousWithinAt
    (mem_of_superset (Ioo_mem_nhdsLT k.1) fun η l ↦ h.2 p hp η (by grind))
  --> x : X  ⊢ ∀ᶠ (t : ℝ) in 𝓝[<] ξ, (if sx p t < A x then 1 else 0) = if sx p ξ ≤ A x then 1 else 0
  split_ifs with l
  --> l : sx p ξ ≤ A x  ⊢ ∀ᶠ (t : ℝ) in 𝓝[<] ξ, (if sx p t < A x then 1 else 0) = 1
  · exact eventually_mem_nhdsWithin.mono fun _ _ ↦ if_pos (l.trans_lt' (sx_lt.2 (by simpa)))
  --> l : ¬sx p ξ ≤ A x  ⊢ ∀ᶠ (t : ℝ) in 𝓝[<] ξ, (if sx p t < A x then 1 else 0) = 0
  · exact ((sx_deriv p ξ).continuousAt.continuousWithinAt.eventually_const_lt (not_le.1 l)).mono fun _ l ↦ if_neg l.not_gt

theorem hinge' (hp : p < 16) (k : ξ ∈ Iv) : ∮ x ~ φ, min (sx p ξ) (A x) = m + cv (fun p ξ ↦ v p ξ * (N_H / 2 * sx p ξ)) (fun _ _ ↦ 1) p ξ := by
  obtain ⟨_, _, -⟩ := h.3
  --> left✝¹ : BM A;  left✝ : ∀ (x : X), 1 ≤ A x
  rw [← On.cv (v := fun p ξ ↦ v p ξ * (N_H / 2 * sx p ξ)) (v' := fun _ _ ↦ 1) (f := fun z ↦ (∮ x ~ φ, if z < lg (A x) then 1 else 0) * (N_H / 2 * (N_H / 2 * z).exp)) (g := fun _ ↦ 1)
    (fun p a ξ b ↦ by simp only [h.on p a ξ b, sx_eq]) (by simp [On]) hp k fun _ _ ↦ .mul_continuousOn (by exact ii_bm) (by cont), ← h.1]
  --> ⊢ (sd φ fun x => min (sx p ξ) (A x)) = (sd φ fun _x => 1) + ∫ (z : ℝ) in 0..2 * ↑p + 1 + ξ, (sd φ fun x => if z < lg (A x) then 1 else 0) * (N_H / 2 * Real.exp (N_H / 2 * z)) * 1
  simp only [← sd_mul_const]; rw [← sd_ii, ← sd_add]; scongr x
  --> x : X
  --> ⊢ min (sx p ξ) (A x) = 1 + ∫ (z : ℝ) in 0..2 * ↑p + 1 + ξ, (if z < lg (A x) then 1 else 0) * (N_H / 2 * Real.exp (N_H / 2 * z)) * 1
  have : 0 ≤ lg (A x) ∧ 0 ≤ (p : ℝ) := by cont
  simp only [boole_mul, mul_one]; rw [int_ite 0 (min (2 * p + 1 + ξ) (lg (A x))) (by grind)]; simp
  --> ⊢ min (sx p ξ) (A x) = Real.exp (N_H / 2 * min (2 * ↑p + 1 + ξ) (lg (A x)))
  isimp [mul_min_of_nonneg, Real.exp_monotone.map_min, lg, mul_div_cancel₀, Real.exp_log, sx_eq]

theorem hinge (hp : p < 16) (k : ξ ∈ Iv) : ∮ x ~ φ, min (sx p ξ) (A x) =
    m + ((∑ q ∈ range p, ∫ η in -1..1, v q η * (N_H / 2 * sx q η)) + ∫ η in -1..ξ, v p η * (N_H / 2 * sx p η)) := by
  have := h.3.2.2
  --> this : ∀ (p : ℕ), Continuous (v p)
  rw [h.hinge' hp k, cv, sum_range_succ]; simp [loc, -sum_sub_distrib]; congr! 1
  --> a✝ : x✝ ∈ range p
  --> ⊢ ((∫ (η : ℝ) in -1..ξ, v x✝ η * (N_H / 2 * sx x✝ η)) - if p - x✝ = 0 then 0 else ∫ (η : ℝ) in 1..ξ, v x✝ η * (N_H / 2 * sx x✝ η)) = ∫ (η : ℝ) in -1..1, v x✝ η * (N_H / 2 * sx x✝ η)
  rw [if_neg (by grind), sub_eq_iff_eq_add, intervalIntegral.integral_add_adjacent_intervals] <;> cont

theorem cut (hp : p < 16) (k : ξ ∈ Set.Ioc (-1) 1) : ∮ x ~ φ, (if A x < sx p ξ then A x else 0) = (∮ x ~ φ, min (sx p ξ) (A x)) - sx p ξ * v p ξ := by
  have := h.3.1; spull [← h.ge hp k]; scongr x; /-> this : BM A;  x : X  ⊢ (if A x < sx p ξ then A x else 0) = min (sx p ξ) (A x) - sx p ξ * if sx p ξ ≤ A x then 1 else 0 -/ grind

theorem mul' (k : Atom ψ B m' v') (d : ∀ p ξ, HasDerivAt (cv v v' p) (m * v' p ξ + v p ξ * m' - w p ξ) ξ) (c : ∀ p, Continuous (w p) := by cont) :
    Atom (sprod φ ψ) (fun x ↦ A x.1 * B x.2) (m * m') w := by
  obtain ⟨_, _, -⟩ := h.3; obtain ⟨_, _, -⟩ := k.3
  --> left✝³ : BM A;  left✝² : ∀ (x : X), 1 ≤ A x;  left✝¹ : BM B;  left✝ : ∀ (x : Y), 1 ≤ B x
  refine ⟨by spull [sd_sprod, ← h.1, k.1, one_mul], fun p hp ξ l ↦ ?_, by cont⟩
  --> p : ℕ;  hp : p < 16;  ξ : ℝ;  l : ξ ∈ Set.Ico (-1) 1
  --> ⊢ (sd (sprod φ ψ) fun x => if sx p ξ < A x.1 * B x.2 then 1 else 0) = w p ξ
  have := (fun (f : ℝ → ℝ) c (b : BM f) ↦ intervalIntegral.integral_hasDerivWithinAt_right (a := 0) (b := 2 * p + 1 + ξ) (s := .Ici (2 * p + 1 + ξ)) (ii_bm b) ⟨_, univ_mem, by cont⟩ c) _
    ((((right_cts (φ := ψ) (A := (lg <| B ·))).const_mul m).fun_add ((right_cts (φ := φ) (A := (lg <| A ·))).mul_const m')).fun_sub
      (right_cts (φ := sprod φ ψ) (A := fun x ↦ lg (A x.1 * B x.2)))) (by cont)
  have := (uniqueDiffWithinAt_Ici ξ).eq_deriv _ (this.scomp ξ ((hasDerivWithinAt_id ..).const_add _) fun _ ↦ by simp)
    ((d p ξ).hasDerivWithinAt.congr_of_eventuallyEq_of_mem (mem_of_superset (Icc_mem_nhdsGE_of_mem l) fun η r ↦ ?_) Set.self_mem_Ici)
  --> this : 1 • ((m * sd ψ fun x => if 2 * ↑p + 1 + ξ < lg (B x) then 1 else 0) + (sd φ fun x => if 2 * ↑p + 1 + ξ < lg (A x) then 1 else 0) * m' - sd (sprod φ ψ) fun x => if 2 * ↑p + 1 + ξ < lg (A x.1 * B x.2) then 1 else 0) = m * v' p ξ + v p ξ * m' - w p ξ
  · isimp [h.on p hp ξ l, k.on p hp ξ l] at this; isimp [lt_lg, ← sx_eq] at this; /-> this : 1 • (m * v' p ξ + v p ξ * m' - sd (sprod φ ψ) fun x => if sx p ξ < A x.1 * B x.2 then 1 else 0) = m * v' p ξ + v p ξ * m' - w p ξ -/ simpa
  --> η : ℝ;  r : η ∈ Set.Icc (-1) 1
  --> ⊢ η ∈ {x | (fun x => ((fun u => ∫ (x : ℝ) in 0..u, (m * sd ψ fun x_1 => if x < lg (B x_1) then 1 else 0) + (sd φ fun x_1 => if x < lg (A x_1) then 1 else 0) * m' - sd (sprod φ ψ) fun x_1 => if x < lg (A x_1.1 * B x_1.2) then 1 else 0) ∘ HAdd.hAdd (2 * ↑p + 1)) x = cv v v' p x) x}
  refine Eq.trans ?_ (h.on.cv k.on hp r fun _ _ ↦ ii_bm)
  --> ⊢ … η = ∫ (z : ℝ) in 0..2 * ↑p + 1 + η, (sd φ fun x => if z < lg (A x) then 1 else 0) * sd ψ fun x => if 2 * ↑p + 1 + η - z < lg (B x) then 1 else 0
  simp only [Function.comp, id, ← h.1, ← k.1]; spull [sd_sprod, ← sd_ii]; scongr x y
  --> x : X;  y : Y
  --> ⊢ (∫ (z : ℝ) in 0..2 * ↑p + 1 + η, (1 * if z < lg (B y) then 1 else 0) + (if z < lg (A x) then 1 else 0) * 1 - if z < lg (A x * B y) then 1 else 0) = ∫ (z : ℝ) in 0..2 * ↑p + 1 + η, (if z < lg (A x) then 1 else 0) * if 2 * ↑p + 1 + η - z < lg (B y) then 1 else 0
  have : 0 ≤ lg (A x) ∧ 0 ≤ lg (B y) ∧ 0 ≤ 2 * p + 1 + η := ⟨by cont, by cont, by linarith [r.1]⟩
  rw [show lg (A x * B y) = lg (A x) + lg (B y) by isimp [lg, Real.log_mul, add_div]]
  --> ⊢ (∫ (z : ℝ) in 0..2 * ↑p + 1 + η, … - if z < lg (A x) + lg (B y) then 1 else 0) = …
  generalize lg (A x) = a, lg (B y) = b, 2 * p + 1 + η = u at this ⊢; clear * - this
  --> a b u : ℝ;  this : 0 ≤ a ∧ 0 ≤ b ∧ 0 ≤ u
  --> ⊢ (∫ (z : ℝ) in 0..u, (1 * if z < b then 1 else 0) + (if z < a then 1 else 0) * 1 - if z < a + b then 1 else 0) = ∫ (z : ℝ) in 0..u, (if z < a then 1 else 0) * if u - z < b then 1 else 0
  simp only [one_mul, mul_one, ite_zero_mul_ite_zero]
  --> ⊢ (∫ (z : ℝ) in 0..u, ((if z < b then 1 else 0) + if z < a then 1 else 0) - if z < a + b then 1 else 0) = ∫ (z : ℝ) in 0..u, if z < a ∧ u - z < b then 1 else 0
  rw [intervalIntegral.integral_sub ii_bm ii_bm, intervalIntegral.integral_add ii_bm ii_bm, int_ite 0 (min u b), int_ite 0 (min u a), int_ite 0 (min u (a + b)),
    int_ite (min (u - min u b) (min u a)) (min u a)]; simp
  --> ⊢ min u b + min u a - min u (a + b) = min u a - min (u - min u b) (min u a)
  all_goals grind
end Atom

def ev (n : ℕ) (c : ℕ → ℝ) (ξ : ℝ) : ℝ := ∑ d ∈ range n, c d * P_dp d ξ

theorem dp_deriv (d ξ) : HasDerivAt (P_dp d) (if d = 0 then 0 else P_dp (d - 1) ξ) ξ :=
  ((hasDerivAt_pow d ξ).div_const _).congr_deriv (by cases d <;> simp [P_dp, Nat.factorial]; /-> ⊢ (↑n✝ + 1) * ξ ^ n✝ / ((↑n✝ + 1) * ↑n✝.factorial) = ξ ^ n✝ / ↑n✝.factorial -/ field_simp)
theorem ev_deriv (n c ξ) : HasDerivAt (ev n c) (ev (n - 1) (fun d ↦ c (d + 1)) ξ) ξ :=
  (HasDerivAt.fun_sum fun d _ ↦ (dp_deriv d ξ).const_mul _).congr_deriv (by cases n <;> simp [sum_range_succ', ev])

theorem int_dp (i j) (h : i + j + 1 < N) : ∫ η in a..ξ, P_dp i η * P_dp j (ξ - η + a) = ev N (P_cr i j · a) ξ := by
  induction j using Nat.strongRec generalizing i with | _ j e => ?_
  --> e : ∀ m < j, ∀ (i : ℕ), i + m + 1 < N → ∫ (η : ℝ) in a..ξ, P_dp i η * P_dp m (ξ - η + a) = ev N (fun x => P_cr i m x a) ξ
  have := intervalIntegral.integral_mul_deriv_eq_deriv_mul (a := a) (b := ξ) (fun η _ ↦ ((dp_deriv j _).comp_add_const _ a).comp_const_sub ξ η)
    (fun η _ ↦ dp_deriv (i + 1) η) (by cont) (by cont)
  --> this : (∫ (x : ℝ) in a..ξ, P_dp j (ξ - x + a) * if i + 1 = 0 then 0 else P_dp (i + 1 - 1) x) = P_dp j (ξ - ξ + a) * P_dp (i + 1) ξ - P_dp j (ξ - a + a) * P_dp (i + 1) a - ∫ (x : ℝ) in a..ξ, (-if j = 0 then 0 else P_dp (j - 1) (ξ - x + a)) * P_dp (i + 1) x
  simp at this; simp only [mul_comm (P_dp i _), this, ev, P_cr.eq_1 i j]
  --> this : ∫ (x : ℝ) in a..ξ, P_dp j (ξ - x + a) * P_dp i x = P_dp j a * P_dp (i + 1) ξ - P_dp j ξ * P_dp (i + 1) a + ∫ (x : ℝ) in a..ξ, if j = 0 then 0 else P_dp (j - 1) (ξ - x + a) * P_dp (i + 1) x
  --> ⊢ (P_dp j a * P_dp (i + 1) ξ - P_dp j ξ * P_dp (i + 1) a + ∫ (x : ℝ) in a..ξ, if j = 0 then 0 else P_dp (j - 1) (ξ - x + a) * P_dp (i + 1) x) = ∑ x ∈ range N, (((if x = i + 1 then P_dp j a else 0) - if x = j then P_dp (i + 1) a else 0) + if j = 0 then 0 else P_cr (i + 1) (j - 1) x a) * P_dp x ξ
  obtain _ | j := j <;> simp (disch := omega) [add_mul, sub_mul, sum_add_distrib, if_pos]
  --> e : ∀ m < 0, ∀ (i : ℕ), i + m + 1 < N → ∫ (η : ℝ) in a..ξ, P_dp i η * P_dp m (ξ - η + a) = ev N (fun x => P_cr i m x a) ξ
  --> h : i + 0 + 1 < N
  --> this : ∫ (x : ℝ) in a..ξ, P_dp 0 (ξ - x + a) * P_dp i x = P_dp 0 a * P_dp (i + 1) ξ - P_dp 0 ξ * P_dp (i + 1) a + ∫ (x : ℝ) in a..ξ, if 0 = 0 then 0 else P_dp (0 - 1) (ξ - x + a) * P_dp (i + 1) x
  --> ⊢ P_dp 0 ξ * P_dp (i + 1) a = P_dp (i + 1) a * P_dp 0 ξ
  · ring
  --> e : ∀ m < j + 1, …;  h : i + (j + 1) + 1 < N
  --> this : ∫ (x : ℝ) in a..ξ, P_dp (j + 1) (ξ - x + a) * P_dp i x = P_dp (j + 1) a * P_dp (i + 1) ξ - P_dp (j + 1) ξ * P_dp (i + 1) a + ∫ (x : ℝ) in a..ξ, if j + 1 = 0 then 0 else P_dp (j + 1 - 1) (ξ - x + a) * P_dp (i + 1) x
  --> ⊢ P_dp (j + 1) a * P_dp (i + 1) ξ - P_dp (j + 1) ξ * P_dp (i + 1) a + ∫ (x : ℝ) in a..ξ, P_dp j (ξ - x + a) * P_dp (i + 1) x = P_dp (j + 1) a * P_dp (i + 1) ξ - P_dp (i + 1) a * P_dp (j + 1) ξ + ∑ x ∈ range N, P_cr (i + 1) j x a * P_dp x ξ
  rw [← ev, ← e j (by omega) (i + 1) (by omega)]; /-> ⊢ … = … + ∫ (η : ℝ) in a..ξ, P_dp (i + 1) η * P_dp j (ξ - η + a) -/ simp only [mul_comm]

/-- The matrix of convolution with `c`. -/
def cmat (n : ℕ) (c : ℕ → ℕ → ℝ) (r i d : ℕ) : ℝ := ∑ j ∈ range n, c r j * P_cm 0 i j d - if r = 0 then 0 else ∑ j ∈ range n, c (r - 1) j * P_cm 1 i j d
def cvc (n n' : ℕ) (c c' : ℕ → ℕ → ℝ) (p d : ℕ) : ℝ := ∑ q ∈ range (p + 1), ∑ i ∈ range n, c q i * cmat n' c' (p - q) i d

theorem cv_ev (h : n + n' ≤ N) : cv (ev n <| c ·) (ev n' <| c' ·) p ξ = ev N (cvc n n' c c' p) ξ := by
  have e (a c c') : ∫ η in a..ξ, ev n c η * ev n' c' (ξ - η + a) = ev N (fun d ↦ ∑ i ∈ range n, c i * ∑ j ∈ range n', c' j * P_cr i j d a) ξ := by
    isimp [ev, sum_mul_sum, intervalIntegral.integral_finsetSum]; simp only [mul_sum, sum_mul]; rw [← sum_comm_cycle]; congr! 2 with i _ j
    --> i : ℕ;  a✝¹ : i ∈ range n;  j : ℕ;  a✝ : j ∈ range n'
    --> ⊢ ∫ (x : ℝ) in a..ξ, c i * P_dp i x * (c' j * P_dp j (ξ - x + a)) = ∑ z ∈ range N, c i * (c' j * P_cr i j z a) * P_dp z ξ
    simp only [mul_mul_mul_comm (c i), intervalIntegral.integral_const_mul, int_dp (N := N) i j (by grind)]; /-> ⊢ c i * c' j * ev N (fun x => P_cr i j x a) ξ = ∑ z ∈ range N, c i * (c' j * P_cr i j z a) * P_dp z ξ -/ simp only [ev, mul_sum, mul_assoc]
  rw [ev]; simp only [cv, cvc, loc, e, sum_mul (range (p + 1))]; rw [sum_comm]; congr! 1
  --> a✝ : x✝ ∈ range (p + 1)
  --> ⊢ (ev N (fun d => ∑ i ∈ range n, c x✝ i * ∑ j ∈ range n', c' (p - x✝) j * P_cr i j d (-1)) ξ - if p - x✝ = 0 then 0 else ev N (fun d => ∑ i ∈ range n, c x✝ i * ∑ j ∈ range n', c' (p - x✝ - 1) j * P_cr i j d 1) ξ) = ∑ x ∈ range N, (∑ i ∈ range n, c x✝ i * cmat n' c' (p - x✝) i x) * P_dp x ξ
  unfold cmat; /-> ⊢ … = ∑ x ∈ range N, (∑ i ∈ range n, c x✝ i * (∑ j ∈ range n', c' (p - x✝) j * P_cm 0 i j x - if p - x✝ = 0 then 0 else ∑ j ∈ range n', c' (p - x✝ - 1) j * P_cm 1 i j x)) * P_dp x ξ -/ split_ifs <;> simp [ev, P_cm, mul_sub, sub_mul]

theorem cv_div : cv (fun p ξ ↦ v p ξ / sx p ξ ^ β) (fun p ξ ↦ v' p ξ / sx p ξ ^ β) p ξ = cv v v' p ξ / sx p ξ ^ β := by
  simp only [cv, loc, sum_div, sub_div, ite_div, zero_div, ← intervalIntegral.integral_div, div_mul_div_comm, ← mul_pow, sx, ← Real.exp_add]
  refine sum_congr rfl fun q _ ↦ congrArg₂ _ ?_ (ite_congr rfl (fun _ ↦ rfl) fun _ ↦ ?_) <;> simp (disch := grind) only [Nat.cast_sub, Nat.cast_one] <;> congr <;> ext <;> ring_nf

def mulc (β n n' : ℕ) (m m' : ℝ) (c c' : ℕ → ℕ → ℝ) (p d : ℕ) : ℝ :=
  (if d < n' then m * c' p d else 0) + (if d < n then m' * c p d else 0) + β * (N_H / 2) * cvc n n' c c' p d - cvc n n' c c' p (d + 1)

theorem ev_pad (c : ℕ → ℝ) (h : n ≤ N) : ev N (fun d ↦ if d < n then c d else 0) ξ = ev n c ξ := by
  simp only [ev, ite_mul, zero_mul, ← sum_filter]; congr 1; /-> ⊢ {a ∈ range N | a < n} = range n -/ grind

theorem Atom.mul (h : Atom φ A m fun p ξ ↦ ev n (c p) ξ / sx p ξ ^ β) (k : Atom ψ B m' fun p ξ ↦ ev n' (c' p) ξ / sx p ξ ^ β) :
    Atom (sprod φ ψ) (fun x ↦ A x.1 * B x.2) (m * m') fun p ξ ↦ ev (n + n') (mulc β n n' m m' c c' p) ξ / sx p ξ ^ β := h.mul' k fun p ξ ↦ by
  --> ⊢ HasDerivAt (cv (fun p ξ => ev n (c p) ξ / sx p ξ ^ β) (fun p ξ => ev n' (c' p) ξ / sx p ξ ^ β) p) (m * (ev n' (c' p) ξ / sx p ξ ^ β) + ev n (c p) ξ / sx p ξ ^ β * m' - ev (n + n') (mulc β n n' m m' c c' p) ξ / sx p ξ ^ β) ξ
  rw [show cv _ _ p = _ from funext fun ξ ↦ by rw [cv_div, cv_ev (Nat.le_add_right _ 1)]]
  --> ⊢ HasDerivAt (fun ξ => ev (n + n' + 1) (cvc n n' c c' p) ξ / sx p ξ ^ β) … ξ
  refine ((ev_deriv ..).div ((sx_deriv p ξ).fun_pow β) (by cont)).congr_deriv ?_
  --> ⊢ (ev (n + n' + 1 - 1) (fun d => cvc n n' c c' p (d + 1)) ξ * sx p ξ ^ β - ev (n + n' + 1) (cvc n n' c c' p) ξ * (↑β * sx p ξ ^ (β - 1) * (sx p ξ * (N_H / 2)))) / (sx p ξ ^ β) ^ 2 = … - …
  have a := @ev_pad ξ n (n + n') (m' * c p ·) le_self_add; have b := @ev_pad ξ n' (n + n') (m * c' p ·) le_add_self
  --> a : ev (n + n') (fun d => if d < n then m' * c p d else 0) ξ = ev n (fun x => m' * c p x) ξ
  --> b : ev (n + n') (fun d => if d < n' then m * c' p d else 0) ξ = ev n' (fun x => m * c' p x) ξ
  rw [← cv_ev (Nat.le_add_right _ 1), cv_ev le_rfl]
  --> ⊢ (… - ev (n + n') (cvc n n' c c' p) ξ * …) / (sx p ξ ^ β) ^ 2 = …
  simp only [ev, mulc, add_mul, sub_mul, sum_add_distrib, sum_sub_distrib, mul_assoc, ← mul_sum] at a b ⊢
  --> a : ∑ x ∈ range (n + n'), (if x < n then m' * c p x else 0) * P_dp x ξ = m' * ∑ i ∈ range n, c p i * P_dp i ξ
  --> b : ∑ x ∈ range (n + n'), (if x < n' then m * c' p x else 0) * P_dp x ξ = m * ∑ i ∈ range n', c' p i * P_dp i ξ
  --> ⊢ (long)
  rw [a, b]; cases β <;> simp <;> field_simp <;> ring

theorem Atom.mul₀ (h : Atom φ A m (ev n <| c ·)) (k : Atom ψ B m' (ev n' <| c' ·)) :
    Atom (sprod φ ψ) (fun x ↦ A x.1 * B x.2) (m * m') fun p ↦ ev (n + n') (mulc 0 n n' m m' c c' p) := by
  simpa using Atom.mul (β := 0) (by simpa using h) (by simpa using k)

end AP.Px
end
end

section -- C.Poly
/-! Polynomials in three variables, and their orthogonal coordinates on a simplex of dimension `d`. -/

open MeasureTheory Finset Numerics

noncomputable section
set_option maxHeartbeats 400000

namespace AP.Cx
open Ex Nx

abbrev I3 := ℕ × ℕ × ℕ
abbrev Co := ℕ → ℕ → ℕ → ℝ
scoped macro:71 α:term:max " ▷ " c:term:71 : term => `(beta% ($c) ($α).1 ($α).2.1 ($α).2.2)
scoped macro "fn" xs:ident+ " ↦ " e:term : term => do
  let (l, p) ← xs.pop.foldlM (fun (l, p) _ ↦ return (l.push (← `(Prod.fst $p)), ← `(Prod.snd $p))) (#[], ← `(p))
  `(fun p ↦ beta% (fun $xs:ident* ↦ $e) $(l.push p)*)

variable {ι κ : Type*} {N M m n d p q r s o : ℕ} {x y z : ℝ} {c : Co} {α β γ : I3}

def dep (n : ℕ) (t : ℕ → Finset ι) : Finset (ℕ × ι) := ((range n).sigma t).map (Equiv.sigmaEquivProd ..).toEmbedding
@[simp] theorem mem_dep {t : ℕ → Finset ι} {p} : p ∈ dep n t ↔ p.1 < n ∧ p.2 ∈ t p.1 := by simp [dep]
theorem sum_dep {t : ℕ → Finset ι} {f : ℕ → ι → ℝ} : ∑ a ∈ range n, ∑ b ∈ t a, f a b = ∑ p ∈ dep n t, f p.1 p.2 := by rw [dep, sum_map, sum_sigma]; /-> ⊢ ∑ a ∈ range n, ∑ b ∈ t a, f a b = ∑ a ∈ range n, ∑ s ∈ t a, f ((Equiv.sigmaEquivProd ℕ ι).toEmbedding ⟨a, s⟩).1 ((Equiv.sigmaEquivProd ℕ ι).toEmbedding ⟨a, s⟩).2 -/ rfl
theorem ite_zero_sum {p} [Decidable p] {s : Finset ι} {f : ι → ℝ} : (if p then ∑ i ∈ s, f i else 0) = ∑ i ∈ s, if p then f i else 0 := by simp
theorem dep_sum {t : ℕ → Finset ι} {f : _ → ℝ} : ∑ p ∈ dep n t, f p = ∑ a ∈ range n, ∑ b ∈ t a, f (a, b) := by rw [sum_dep]
theorem sum_reix {s : Finset ι} {t : Finset κ} {f : ι → ℝ} {g : κ → ℝ} (i : ι → κ) (j : κ → ι) (h : ∀ a ∈ s, i a ∈ t ∧ j (i a) = a) (k : ∀ b ∈ t, g b ≠ 0 → j b ∈ s ∧ i (j b) = b)
    (e : ∀ a ∈ s, f a = g (i a)) : ∑ a ∈ s, f a = ∑ b ∈ t, g b := sum_of_injOn i (by grind [Set.InjOn]) (h · · |>.1) (by grind) e
def tet (N : ℕ) : Finset I3 := dep N fun a ↦ dep (N - a) fun b ↦ range (N - a - b)
def tetv (d N : ℕ) : Finset I3 := dep (C_rg d 0 N) fun a ↦ dep (C_rg d 1 (N - a)) fun b ↦ range (C_rg d 2 (N - a - b))
theorem lt_rg : m < C_rg d p n ↔ m < n ∧ (p < d ∨ m = 0) := by grind [C_rg]
@[simp] theorem mem_tet : α ∈ tet N ↔ α.1 + α.2.1 + α.2.2 < N := by simp [tet]; /-> ⊢ α.1 < N ∧ α.2.1 < N - α.1 ∧ α.2.2 < N - α.1 - α.2.1 ↔ α.1 + α.2.1 + α.2.2 < N -/ omega
theorem mem_tetv : α ∈ tetv d N ↔ α.1 + α.2.1 + α.2.2 < N ∧ (0 < d ∨ α.1 = 0) ∧ (1 < d ∨ α.2.1 = 0) ∧ (2 < d ∨ α.2.2 = 0) := by simp [tetv, lt_rg]; /-> ⊢ (α.1 < N ∧ (0 < d ∨ α.1 = 0)) ∧ (α.2.1 < N - α.1 ∧ (1 < d ∨ α.2.1 = 0)) ∧ α.2.2 < N - α.1 - α.2.1 ∧ (2 < d ∨ α.2.2 = 0) ↔ … -/ omega
scoped macro "om" : tactic => `(tactic| (intros; (try simp only [mem_dep, mem_tet, mem_tetv, mem_range, mem_Ico, lt_rg, Prod.ext_iff, true_and, and_true] at *) <;> omega))
scoped macro "reix" i:term:max j:term:max : tactic => `(tactic| refine sum_reix $i $j (by om) (by om) fun _ _ ↦ ?_)

@[simp] theorem dp_zero : P_dp 0 x = 1 := by simp [P_dp]
theorem dp_smul : P_dp m (x * y) = x ^ m * P_dp m y := by rw [P_dp, P_dp]; /-> ⊢ (x * y) ^ m / ↑m.factorial = x ^ m * (y ^ m / ↑m.factorial) -/ ring
theorem dp_mul : P_dp m x * P_dp n x = (m + n).choose m * P_dp (m + n) x := by simp only [P_dp, Nat.cast_add_choose, pow_add]; /-> ⊢ x ^ m / ↑m.factorial * (x ^ n / ↑n.factorial) = ↑(m + n).factorial / (↑m.factorial * ↑n.factorial) * (x ^ m * x ^ n / ↑(m + n).factorial) -/ field_simp
theorem dp_add : P_dp n (x + y) = ∑ i ∈ range (n + 1), P_dp i x * P_dp (n - i) y := by
  simp only [P_dp, add_pow, sum_div]; congr! 1; rw [Nat.cast_choose _ (by om)]; /-> a✝ : x✝ ∈ range (n + 1)  ⊢ x ^ x✝ * y ^ (n - x✝) * (↑n.factorial / (↑x✝.factorial * ↑(n - x✝).factorial)) / ↑n.factorial = x ^ x✝ / ↑x✝.factorial * (y ^ (n - x✝) / ↑(n - x✝).factorial) -/ field_simp

def cv (n m : ℕ) (f g : ℕ → ℝ) (d : ℕ) : ℝ := ∑ e ∈ range (min (d + 1) n - (d + 1 - m)), f (d + 1 - m + e) * g (d - (d + 1 - m + e))
theorem sum_cv (f g v : ℕ → ℝ) (h : n + m ≤ N + 1) : ∑ d ∈ range N, cv n m f g d * v d = ∑ a ∈ range n, ∑ b ∈ range m, f a * g b * v (a + b) := by
  simp only [cv, sum_mul, sum_dep]; reix (fn d e ↦ (d + 1 - m + e, d - (d + 1 - m + e))) (fn a b ↦ (a + b, a - (a + b + 1 - m)))
  --> x✝¹ : ℕ × ℕ;  x✝ : x✝¹ ∈ dep N fun a => range (min (a + 1) n - (a + 1 - m))
  --> ⊢ f (x✝¹.1 + 1 - m + x✝¹.2) * g (x✝¹.1 - (x✝¹.1 + 1 - m + x✝¹.2)) * v x✝¹.1 = f (x✝¹.1 + 1 - m + x✝¹.2, x✝¹.1 - (x✝¹.1 + 1 - m + x✝¹.2)).1 * g (x✝¹.1 + 1 - m + x✝¹.2, x✝¹.1 - (x✝¹.1 + 1 - m + x✝¹.2)).2 * v ((x✝¹.1 + 1 - m + x✝¹.2, x✝¹.1 - (x✝¹.1 + 1 - m + x✝¹.2)).1 + (x✝¹.1 + 1 - m + x✝¹.2, x✝¹.1 - (x✝¹.1 + 1 - m + x✝¹.2)).2)
  congr 2; /-> ⊢ x✝¹.1 = … + … -/ om

def pv (N : ℕ) (c : Co) (x y z : ℝ) : ℝ := ∑ α ∈ tet N, α ▷ c * (P_dp α.1 x * P_dp α.2.1 y * P_dp α.2.2 z)
@[fun_prop] theorem bm_pv [MeasurableSpace ι] {x y z : ι → ℝ} (a : BM x) (b : BM y) (d : BM z) : BM fun i ↦ pv N c (x i) (y i) (z i) := by cont
theorem pv_add {c'} : pv N (fun a b d ↦ c a b d + c' a b d) x y z = pv N c x y z + pv N c' x y z := by simp only [pv, add_mul, sum_add_distrib]
theorem pv_mul {s} : pv N (fun a b d ↦ s * c a b d) x y z = s * pv N c x y z := by simp only [pv, mul_sum, mul_assoc]
theorem pv_swap : pv N (fun a b d ↦ c d b a) z y x = pv N c x y z := by reix (fn a b d ↦ (d, b, a)) (fn a b d ↦ (d, b, a)); /-> x✝¹ : I3;  x✝ : x✝¹ ∈ tet N  ⊢ (fun a b d => c d b a) x✝¹.1 x✝¹.2.1 x✝¹.2.2 * (P_dp x✝¹.1 z * P_dp x✝¹.2.1 y * P_dp x✝¹.2.2 x) = c (x✝¹.2.2, x✝¹.2.1, x✝¹.1).1 (x✝¹.2.2, x✝¹.2.1, x✝¹.1).2.1 (x✝¹.2.2, x✝¹.2.1, x✝¹.1).2.2 * (P_dp (x✝¹.2.2, x✝¹.2.1, x✝¹.1).1 x * P_dp (x✝¹.2.2, x✝¹.2.1, x✝¹.1).2.1 y * P_dp (x✝¹.2.2, x✝¹.2.1, x✝¹.1).2.2 z) -/ ring
theorem pv_swap' : pv N (fun a b d ↦ c a d b) x z y = pv N c x y z := by reix (fn a b d ↦ (a, d, b)) (fn a b d ↦ (a, d, b)); /-> x✝¹ : I3;  x✝ : x✝¹ ∈ tet N  ⊢ (fun a b d => c a d b) x✝¹.1 x✝¹.2.1 x✝¹.2.2 * (P_dp x✝¹.1 x * P_dp x✝¹.2.1 z * P_dp x✝¹.2.2 y) = c (x✝¹.1, x✝¹.2.2, x✝¹.2.1).1 (x✝¹.1, x✝¹.2.2, x✝¹.2.1).2.1 (x✝¹.1, x✝¹.2.2, x✝¹.2.1).2.2 * (P_dp (x✝¹.1, x✝¹.2.2, x✝¹.2.1).1 x * P_dp (x✝¹.1, x✝¹.2.2, x✝¹.2.1).2.1 y * P_dp (x✝¹.1, x✝¹.2.2, x✝¹.2.1).2.2 z) -/ ring
theorem pv_split : pv N (fun a b d ↦ ∑ e ∈ range (d + 1), C_pas d e * c (a + e) b (d - e)) x y z = pv N c (x + z) y z := by
  simp only [pv, dp_add, sum_mul, mul_sum, tet, dep_sum]; simp only [sum_dep]
  --> ⊢ ∑ p ∈ dep N fun a => dep (N - a) fun a_1 => dep (N - a - a_1) fun a => range (a + 1), C_pas p.2.2.1 p.2.2.2 * c (p.1 + p.2.2.2) p.2.1 (p.2.2.1 - p.2.2.2) * (P_dp p.1 x * P_dp p.2.1 y * P_dp p.2.2.1 z) = ∑ p ∈ dep N fun a => dep (N - a) fun a_1 => dep (N - a - a_1) fun a_2 => range (a + 1), c p.1 p.2.1 p.2.2.1 * (P_dp p.2.2.2 x * P_dp (p.1 - p.2.2.2) z * P_dp p.2.1 y * P_dp p.2.2.1 z)
  reix (fn a b d e ↦ (a + e, b, d - e, a)) (fn a b d i ↦ (i, b, d + (a - i), a - i)); rename_i α l
  --> α : ℕ × ℕ × ℕ × ℕ
  --> l : α ∈ dep N fun a => dep (N - a) fun a_1 => dep (N - a - a_1) fun a => range (a + 1)  ⊢ (long)
  have := @dp_mul α.2.2.2 (α.2.2.1 - α.2.2.2) z; rw [Nat.add_sub_cancel' (by om)] at this; simp only [C_pas, Nat.add_sub_cancel_left]; /-> this : P_dp α.2.2.2 z * P_dp (α.2.2.1 - α.2.2.2) z = ↑(α.2.2.1.choose α.2.2.2) * P_dp α.2.2.1 z  ⊢ ↑(α.2.2.1.choose α.2.2.2) * c (α.1 + α.2.2.2) α.2.1 (α.2.2.1 - α.2.2.2) * (P_dp α.1 x * P_dp α.2.1 y * P_dp α.2.2.1 z) = c (α.1 + α.2.2.2) α.2.1 (α.2.2.1 - α.2.2.2) * (P_dp α.1 x * P_dp α.2.2.2 z * P_dp α.2.1 y * P_dp (α.2.2.1 - α.2.2.2) z) -/ grind
def dd (N : ℕ) (e : ℕ → ℝ) (c : Co) : Co := fun a b d ↦ if a + b + d < N - 1 then ∑ i ∈ range 3, e i * c (a + C_eq i 0) (b + C_eq i 1) (d + C_eq i 2) else 0
theorem pv_deriv (N c x y z) (e : ℕ → ℝ) : HasDerivAt (fun u ↦ pv N c (x + e 0 * u) (y + e 1 * u) (z + e 2 * u)) (pv N (dd N e c) x y z) 0 := by
  have d (n x i) := (Px.dp_deriv n x).comp_of_eq 0 ((hasDerivAt_const_mul (e i)).const_add x) (by simp)
  --> d : ∀ (n : ℕ) (x : ℝ) (i : ℕ), HasDerivAt (P_dp n ∘ fun x_1 => x + e i * x_1) ((if n = 0 then 0 else P_dp (n - 1) x) * e i) 0
  have s (i j k) (l : i + j + k = 1) (f : Co) : ∑ α ∈ tet (N - 1), f (α.1 + i) (α.2.1 + j) (α.2.2 + k) = ∑ α ∈ tet N, if α.1 < i ∨ α.2.1 < j ∨ α.2.2 < k then 0 else α ▷ f :=
    sum_reix (fn a b c ↦ (a + i, b + j, c + k)) (fn a b c ↦ (a - i, b - j, c - k)) (by om) (by simp; omega) (by simp)
  refine (HasDerivAt.fun_sum fun α _ ↦ (((d ..).fun_mul (d ..)).fun_mul (d ..)).const_mul _).congr_deriv (Eq.symm ?_)
  rw [pv, ← sum_subset (s₁ := tet (N - 1)) (fun _ _ ↦ by om) (by simp +contextual [dd, -not_lt])]
  convert congr($(s 1 0 0 rfl fun a b d ↦ e 0 * c a b d * (P_dp (a - 1) x * P_dp b y * P_dp d z)) + $(s 0 1 0 rfl fun a b d ↦ e 1 * c a b d * (P_dp a x * P_dp (b - 1) y * P_dp d z)) +
    $(s 0 0 1 rfl fun a b d ↦ e 2 * c a b d * (P_dp a x * P_dp b y * P_dp (d - 1) z))) using 1 <;> simp only [← sum_add_distrib] <;> congr! 1 with α l
  --> α : I3;  l : α ∈ tet (N - 1)
  --> ⊢ dd N e c α.1 α.2.1 α.2.2 * (P_dp α.1 x * P_dp α.2.1 y * P_dp α.2.2 z) = e 0 * c (α.1 + 1) (α.2.1 + 0) (α.2.2 + 0) * (P_dp (α.1 + 1 - 1) x * P_dp (α.2.1 + 0) y * P_dp (α.2.2 + 0) z) + e 1 * c (α.1 + 0) (α.2.1 + 1) (α.2.2 + 0) * (P_dp (α.1 + 0) x * P_dp (α.2.1 + 1 - 1) y * P_dp (α.2.2 + 0) z) + e 2 * c (α.1 + 0) (α.2.1 + 0) (α.2.2 + 1) * (P_dp (α.1 + 0) x * P_dp (α.2.1 + 0) y * P_dp (α.2.2 + 1 - 1) z)
  · simp [dd, mem_tet.1 l, sum_range_succ, C_eq, add_mul]
  --> α : I3;  l : α ∈ tet N  ⊢ (long)
  · simp; split_ifs <;> ring

theorem H_eq : C_H q r s n = if n = 0 then C_H0 q r s else if s < r ∨ s < n then 0 else C_H q r (s - 1) (n - 1) - C_H q r s (n - 1) := by
  rw [C_H]; split <;> rename_i e; swap; rw [C_H1, if_neg e, ite_div, zero_div, sub_div]; /-> e : ¬n = 0  ⊢ (if s < r ∨ s < n then 0 else C_H1 q r (s - 1) (n - 1) / C_lcm - C_H1 q r s (n - 1) / C_lcm) = … -/ rfl
  --> e : n = 0  ⊢ C_H1 q r s n / C_lcm = C_H0 q r s
  rw [e, div_eq_iff (by norm_num [C_lcm])]; induction r with rw [C_H1]
  --> ⊢ (if 0 = 0 then (if 0 = 0 then C_lcm else C_H1 q (0 - 1) s 0 * (↑s + 1 - ↑0)) / (↑s + ↑0 + ↑q + 1) else if s < 0 ∨ s < 0 then 0 else C_H1 q 0 (s - 1) (0 - 1) - C_H1 q 0 s (0 - 1)) = C_H0 q 0 s * C_lcm
  | zero => simp [C_H0, C_ell]; /-> ⊢ C_lcm / (↑s + ↑q + 1) = (↑s + ↑q + 1)⁻¹ * C_lcm -/ ring
  --> e : C_H1 q r s 0 = C_H0 q r s * C_lcm
  --> ⊢ (if 0 = 0 then (if r + 1 = 0 then C_lcm else C_H1 q (r + 1 - 1) s 0 * (↑s + 1 - ↑(r + 1))) / (↑s + ↑(r + 1) + ↑q + 1) else if s < r + 1 ∨ s < 0 then 0 else C_H1 q (r + 1) (s - 1) (0 - 1) - C_H1 q (r + 1) s (0 - 1)) = C_H0 q (r + 1) s * C_lcm
  | succ r e => simp [e, C_H0, C_ell, prod_range_succ, -prod_div_distrib]; /-> ⊢ (∏ i ∈ range r, (↑s - ↑i) / (↑s + ↑i + ↑q + 1)) / (↑s + ↑r + ↑q + 1) * C_lcm * (↑s - ↑r) / (↑s + (↑r + 1) + ↑q + 1) = (∏ i ∈ range r, (↑s - ↑i) / (↑s + ↑i + ↑q + 1)) * ((↑s - ↑r) / (↑s + ↑r + ↑q + 1)) / (↑s + (↑r + 1) + ↑q + 1) * C_lcm -/ ring
theorem H_top (h : s < r) : C_ell q r s = 0 ∧ C_H q r s n = 0 := by
  have : C_ell q r s = 0 := prod_eq_zero (mem_range.2 h) (by simp)
  rw [H_eq]; /-> ⊢ C_ell q r s = 0 ∧ (if n = 0 then C_H0 q r s else if s < r ∨ s < n then 0 else C_H q r (s - 1) (n - 1) - C_H q r s (n - 1)) = 0 -/ simp [C_H0, *]
theorem gram_H (q m n m' n') (h : m + n < N) : ∑ r ∈ range N, (2 * r + q + 1) * (C_H q r (m + n) n * C_H q r (m' + n') n') =
    (m + m' + q).factorial * (n + n').factorial / (m + m' + q + (n + n') + 1).factorial := by
  have a (r m n) : C_H q r (m + (n + 1)) (n + 1) = C_H q r (m + n) n - C_H q r (m + 1 + n) n := by
    rw [H_eq, add_right_comm m]; simp [← add_assoc]; intro; /-> a✝ : m + n + 1 < r  ⊢ 0 = C_H q r (m + n) n - C_H q r (m + n + 1) n -/ simp (disch := omega) [fun n s h ↦ (@H_top n q r s h).2]
  have b (m n : ℕ) : m.factorial * n.factorial / (m + n + 1).factorial - (m + 1).factorial * n.factorial / (m + n + 2).factorial = (m.factorial * (n + 1).factorial / (m + n + 2).factorial : ℝ) := by
    push_cast [Nat.factorial]; field_simp; /-> ⊢ ↑m + ↑n + 1 + 1 - (↑m + 1) = ↑n + 1 -/ ring
  induction n generalizing m with
  --> e : ∀ (m : ℕ), m + n < N → ∑ r ∈ range N, (2 * ↑r + ↑q + 1) * (C_H q r (m + n) n * C_H q r (m' + n') n') = ↑(m + m' + q).factorial * ↑(n + n').factorial / ↑(m + m' + q + (n + n') + 1).factorial
  --> h : m + (n + 1) < N
  --> ⊢ ∑ r ∈ range N, (2 * ↑r + ↑q + 1) * (C_H q r (m + (n + 1)) (n + 1) * C_H q r (m' + n') n') = ↑(m + m' + q).factorial * ↑(n + 1 + n').factorial / ↑(m + m' + q + (n + 1 + n') + 1).factorial
  | succ n e => simp (disch := omega) only [a, sub_mul, mul_sub, sum_sub_distrib, e]; /-> ⊢ ↑(m + m' + q).factorial * ↑(n + n').factorial / ↑(m + m' + q + (n + n') + 1).factorial - ↑(m + 1 + m' + q).factorial * ↑(n + n').factorial / ↑(m + 1 + m' + q + (n + n') + 1).factorial = … -/ linear_combination (norm := ring_nf) b (m + m' + q) (n + n')
  | zero =>
  --> h : m + 0 < N
  --> ⊢ ∑ r ∈ range N, (2 * ↑r + ↑q + 1) * (C_H q r (m + 0) 0 * C_H q r (m' + n') n') = ↑(m + m' + q).factorial * ↑(0 + n').factorial / ↑(m + m' + q + (0 + n') + 1).factorial
  induction n' generalizing m' with
  --> e : ∀ (m' : ℕ), ∑ r ∈ range N, (2 * ↑r + ↑q + 1) * (C_H q r (m + 0) 0 * C_H q r (m' + n) n) = ↑(m + m' + q).factorial * ↑(0 + n).factorial / ↑(m + m' + q + (0 + n) + 1).factorial
  --> ⊢ ∑ r ∈ range N, (2 * ↑r + ↑q + 1) * (C_H q r (m + 0) 0 * C_H q r (m' + (n + 1)) (n + 1)) = ↑(m + m' + q).factorial * ↑(0 + (n + 1)).factorial / ↑(m + m' + q + (0 + (n + 1)) + 1).factorial
  | succ n e => simp only [a, mul_sub, sum_sub_distrib, e]; /-> ⊢ ↑(m + m' + q).factorial * ↑(0 + n).factorial / ↑(m + m' + q + (0 + n) + 1).factorial - ↑(m + (m' + 1) + q).factorial * ↑(0 + n).factorial / ↑(m + (m' + 1) + q + (0 + n) + 1).factorial = … -/ linear_combination (norm := ring_nf) b (m + m' + q) n
  | zero =>
    --> ⊢ ∑ r ∈ range N, (2 * ↑r + ↑q + 1) * (C_H q r (m + 0) 0 * C_H q r (m' + 0) 0) = ↑(m + m' + q).factorial * ↑(0 + 0).factorial / ↑(m + m' + q + (0 + 0) + 1).factorial
    refine (sum_congr rfl fun r _ ↦ ?_).trans ((sum_range_sub' (fun r ↦ C_ell q r m * C_ell q r m' / (m + m' + q + 1)) N).trans ?_)
    --> r : ℕ;  x✝ : r ∈ range N
    --> ⊢ … = C_ell q r m * C_ell q r m' / (↑m + ↑m' + ↑q + 1) - C_ell q (r + 1) m * C_ell q (r + 1) m' / (↑m + ↑m' + ↑q + 1)
    · rw [H_eq, if_pos rfl, H_eq]; simp only [↓reduceIte, C_ell, prod_range_succ, C_H0, add_zero]; field_simp; /-> ⊢ (((2 * ↑r + ↑q + 1) * ∏ x ∈ range r, (↑m - ↑x) / (↑m + ↑x + ↑q + 1)) * ∏ x ∈ range r, (↑m' - ↑x) / (↑m' + ↑x + ↑q + 1)) * (↑m + ↑m' + ↑q + 1) = ((∏ x ∈ range r, (↑m - ↑x) / (↑m + ↑x + ↑q + 1)) * ∏ x ∈ range r, (↑m' - ↑x) / (↑m' + ↑x + ↑q + 1)) * ((↑m + ↑r + ↑q + 1) * (↑m' + ↑r + ↑q + 1) - (↑m - ↑r) * (↑m' - ↑r)) -/ ring
    --> ⊢ C_ell q 0 m * C_ell q 0 m' / (↑m + ↑m' + ↑q + 1) - C_ell q N m * C_ell q N m' / (↑m + ↑m' + ↑q + 1) = …
    · rw [(@H_top 0 q N m h).1]; simp [C_ell, Nat.factorial]; /-> ⊢ (↑m + ↑m' + ↑q + 1)⁻¹ = ↑(m + m' + q).factorial / ((↑m + ↑m' + ↑q + 1) * ↑(m + m' + q).factorial) -/ field_simp
theorem Hd_ne (h : C_Hd d p o r s n ≠ 0) : p < d → r ≤ s := fun l ↦ not_lt.1 fun k ↦ h ((if_pos l).trans (H_top k).2)
theorem gram_Hd {F : ℕ → ℝ} (d p o s n s' n') (h : ∀ r, o + r ≤ s → o + r ≤ s' → F r = x) (l : o + n ≤ s ∧ o + n' ≤ s' ∧ s < 43 := by omega) :
    ∑ r ∈ range (C_rg d p (43 - o)), (if p < d then 2 * (o + r : ℝ) + (p + 1) else 1) * (C_Hd d p o r (s - o) n * C_Hd d p o r (s' - o) n') * F r =
    (if p < d then (s - n + (s' - n') + p).factorial * (n + n').factorial / (s + s' + p + 1).factorial else 1 : ℝ) * x := by
  refine (sum_congr rfl fun r _ ↦ mul_eq_mul_left_iff.2 (or_iff_not_imp_right.2 fun e ↦ ?_)).trans ((sum_mul ..).symm.trans (congrArg (· * x) ?_))
  --> r : ℕ;  x✝ : r ∈ range (C_rg d p (43 - o))
  --> e : ¬(if p < d then 2 * (↑o + ↑r) + (↑p + 1) else 1) * (C_Hd d p o r (s - o) n * C_Hd d p o r (s' - o) n') = 0
  --> ⊢ F r = x
  · have := (mul_ne_zero_iff.1 (right_ne_zero_of_mul e)).imp Hd_ne Hd_ne; /-> this : (p < d → r ≤ s - o) ∧ (p < d → r ≤ s' - o) -/ apply h <;> om
  --> ⊢ ∑ i ∈ range (C_rg d p (43 - o)), (if p < d then 2 * (↑o + ↑i) + (↑p + 1) else 1) * (C_Hd d p o i (s - o) n * C_Hd d p o i (s' - o) n') = if p < d then … else 1
  unfold C_Hd C_rg; split; swap; /-> h✝ : ¬p < d  ⊢ ∑ x ∈ range (min (43 - o) 1), 1 * (1 * 1) = 1 -/ simp [show min (43 - o) 1 = 1 by omega]
  --> h✝ : p < d
  --> ⊢ ∑ x ∈ range (43 - o), (2 * (↑o + ↑x) + (↑p + 1)) * (C_H (2 * o + p) x (s - o) n * C_H (2 * o + p) x (s' - o) n') = …
  convert gram_H (N := 43 - o) (2 * o + p) (s - o - n) n (s' - o - n') n' (by omega) using 3 <;> grind

def hk (d : ℕ) (α γ : I3) : ℝ := C_Hd d 0 0 γ.1 (α.1 + α.2.1) α.2.1 * C_Hd d 1 γ.1 γ.2.1 (α.1 + α.2.1 + α.2.2 - γ.1) α.2.2 * C_Hd d 2 (γ.1 + γ.2.1) γ.2.2 (α.1 + α.2.1 + α.2.2 - (γ.1 + γ.2.1)) 0
theorem hk_ne (h : hk d α γ ≠ 0) (l : γ ∈ tetv d N) : γ.1 ≤ α.1 + α.2.1 ∧ γ.1 + γ.2.1 + γ.2.2 ≤ α.1 + α.2.1 + α.2.2 := by
  have := (mul_ne_zero_iff.1 h).imp (fun h ↦ (mul_ne_zero_iff.1 h).imp Hd_ne Hd_ne) Hd_ne; /-> this : ((0 < d → γ.1 ≤ α.1 + α.2.1) ∧ (1 < d → γ.2.1 ≤ α.1 + α.2.1 + α.2.2 - γ.1)) ∧ (2 < d → γ.2.2 ≤ α.1 + α.2.1 + α.2.2 - (γ.1 + γ.2.1)) -/ om
theorem gram_hk (h : α ∈ tet 43) (l : d < 4 ∧ (0 < d ∨ α.2.1 + β.2.1 = 0) ∧ (1 < d ∨ α.2.2 + β.2.2 = 0)) : ∑ γ ∈ tetv d 43, γ ▷ C_wt d * (hk d α γ * hk d β γ) =
    (α.1 + β.1).factorial * (α.2.1 + β.2.1).factorial * (α.2.2 + β.2.2).factorial / (α.1 + β.1 + (α.2.1 + β.2.1) + (α.2.2 + β.2.2) + d).factorial := by
  obtain ⟨a, b, c⟩ := α; obtain ⟨a', b', c'⟩ := β; simp at h l
  --> a b c a' b' c' : ℕ;  h : a + b + c < 43
  --> l : d < 4 ∧ (0 < d ∨ b = 0 ∧ b' = 0) ∧ (1 < d ∨ c = 0 ∧ c' = 0)
  --> ⊢ ∑ γ ∈ tetv d 43, ↑(C_wt d γ.1 γ.2.1 γ.2.2) * (hk d (a, b, c) γ * hk d (a', b', c') γ) = ↑((a, b, c).1 + (a', b', c').1).factorial * ↑((a, b, c).2.1 + (a', b', c').2.1).factorial * ↑((a, b, c).2.2 + (a', b', c').2.2).factorial / ↑((a, b, c).1 + (a', b', c').1 + ((a, b, c).2.1 + (a', b', c').2.1) + ((a, b, c).2.2 + (a', b', c').2.2) + d).factorial
  convert gram_Hd d 0 0 (a + b) b (a' + b') b' fun r _ _ ↦ gram_Hd d 1 r (a + b + c) c (a' + b' + c') c' fun s _ _ ↦ gram_Hd (x := 1) d 2 (r + s) (a + b + c) 0 (a' + b' + c') 0 fun _ _ _ ↦ rfl using 1
  · simp only [tetv, dep_sum, mul_sum, Nat.sub_sub]; congr! 3; push_cast [C_wt, hk, Nat.sub_zero, zero_add, one_add_one_eq_two, two_add_one_eq_three]; /-> a✝² : x✝² ∈ range (C_rg d 0 (43 - 0));  a✝¹ : x✝¹ ∈ range (C_rg d 1 (43 - x✝²));  a✝ : x✝ ∈ range (C_rg d 2 (43 - (x✝² + x✝¹)))  ⊢ (long) -/ ring
  obtain ⟨_, l⟩ := l; /-> left✝ : d < 4;  l : (0 < d ∨ b = 0 ∧ b' = 0) ∧ (1 < d ∨ c = 0 ∧ c' = 0)  ⊢ (long) -/ interval_cases d <;> simp at l <;> simp [*, Nat.factorial_ne_zero] <;> ring_nf <;> field_simp

def hB (N d : ℕ) (A : Co) : Co := fun a b c ↦ if a + b + c < N then ∑ e ∈ range (a + b + 1), C_Hd d 0 0 a (a + b) e * A (a + b - e) e c else 0
def hY (N M d : ℕ) (B : Co) : Co :=
  let C a b c := if a + b + c < N then ∑ e ∈ range (min (b + c + 1) M), C_Hd d 1 a b (b + c) e * B a (b + c - e) e else 0
  fun a b c ↦ ∑ e ∈ range (N - a - b - c), if 2 < d then C_H0 (2 * (a + b) + 2) c (c + e) * C a b (c + e) else C a b (c + e)
theorem hY_eq (h : ∀ α ∈ tet N, α.2.2 < M ∨ α ▷ c = 0) (l : γ ∈ tetv d N) : γ ▷ hY N M d (hB N d c) = ∑ α ∈ tet N, α ▷ c * hk d α γ := by
  obtain ⟨a, b, r⟩ := γ; have this (x y : ℝ) : (if 2 < d then x * y else y) = (if 2 < d then x else 1) * y := by simp
  --> a b r : ℕ;  l : (a, b, r) ∈ tetv d N
  --> ⊢ hY N M d (hB N d c) (a, b, r).1 (a, b, r).2.1 (a, b, r).2.2 = ∑ α ∈ tet N, c α.1 α.2.1 α.2.2 * hk d α (a, b, r)
  simp only [hY, this]; clear this; simp only [hB, ite_zero_sum, mul_sum]; simp only [sum_dep]
  --> ⊢ (∑ p ∈ dep (N - a - b - r) fun a_1 => dep (min (b + (r + a_1) + 1) M) fun a_2 => range (a + (b + (r + a_1) - a_2) + 1), (if 2 < d then C_H0 (2 * (a + b) + 2) r (r + p.1) else 1) * if a + b + (r + p.1) < N then C_Hd d 1 a b (b + (r + p.1)) p.2.1 * if a + (b + (r + p.1) - p.2.1) + p.2.1 < N then C_Hd d 0 0 a (a + (b + (r + p.1) - p.2.1)) p.2.2 * c (a + (b + (r + p.1) - p.2.1) - p.2.2) p.2.2 p.2.1 else 0 else 0) = …
  refine sum_reix (fn e f g ↦ (a + (b + (r + e) - f) - g, g, f)) (fn e g f ↦ (e + f + g - a - b - r, f, g)) (by om) (fun α k e ↦ ?_) fun ⟨e, f, g⟩ k ↦ ?_
  --> α : I3;  k : α ∈ tet N;  e : c α.1 α.2.1 α.2.2 * hk d α (a, b, r) ≠ 0
  --> ⊢ ((α.1 + α.2.2 + α.2.1 - a - b - r, α.2.2, α.2.1) ∈ …) ∧ (a + (b + (r + (α.1 + α.2.2 + α.2.1 - a - b - r, α.2.2, α.2.1).1) - (α.1 + α.2.2 + α.2.1 - a - b - r, α.2.2, α.2.1).2.1) - (α.1 + α.2.2 + α.2.1 - a - b - r, α.2.2, α.2.1).2.2, (α.1 + α.2.2 + α.2.1 - a - b - r, α.2.2, α.2.1).2.2, (α.1 + α.2.2 + α.2.1 - a - b - r, α.2.2, α.2.1).2.1) = α
  · have := hk_ne (right_ne_zero_of_mul e) l; have := (h α k).resolve_right (left_ne_zero_of_mul e); /-> this✝ : (a, b, r).1 ≤ α.1 + α.2.1 ∧ (a, b, r).1 + (a, b, r).2.1 + (a, b, r).2.2 ≤ α.1 + α.2.1 + α.2.2;  this : α.2.2 < M -/ om
  --> x✝ : ℕ × ℕ × ℕ;  e f g : ℕ
  --> k : (e, f, g) ∈ dep (N - a - b - r) fun a_1 => dep (min (b + (r + a_1) + 1) M) fun a_2 => range (a + (b + (r + a_1) - a_2) + 1)
  --> ⊢ (long)
  dsimp only [hk]; rw [if_pos (c := _ < N) (by om), if_pos (c := _ < N) (by om), Nat.sub_add_cancel (by om), ← Nat.sub_sub, show _ + f - a = b + (r + e) by om, C_Hd.eq_1 d 2, @H_eq 0, if_pos rfl, Nat.add_sub_cancel_left]; /-> ⊢ (if 2 < d then C_H0 (2 * (a + b) + 2) r (r + e) else 1) * (C_Hd d 1 a b (b + (r + e)) f * (C_Hd d 0 0 a (a + (b + (r + e) - f)) g * c (a + (b + (r + e) - f) - g) g f)) = c (a + (b + (r + e) - f) - g) g f * (C_Hd d 0 0 a (a + (b + (r + e) - f)) g * C_Hd d 1 a b (b + (r + e)) f * if 2 < d then C_H0 (2 * (a + b) + 2) r (r + e) else 1) -/ ring
theorem hY_err {cl : Co} (h : ∀ α ∈ tet N, α.2.2 < M ∨ α ▷ c = 0) (l : N ≤ 43) (k : ∀ α ∉ tet N, α ▷ cl = 0) :
    ∑ γ ∈ tetv d N, γ ▷ C_wt d * (γ ▷ hY N M d (hB N d c) - γ ▷ cl) ^ 2 = ∑ γ ∈ tetv d 43, γ ▷ C_wt d * (∑ α ∈ tet N, α ▷ c * hk d α γ - γ ▷ cl) ^ 2 := by
  refine sum_subset_zero_on_sdiff (fun _ _ ↦ by om) (fun γ u ↦ ?_) fun γ u ↦ by rw [hY_eq h u]
  --> γ : I3;  u : γ ∈ tetv d 43 \ tetv d N
  --> ⊢ ↑(C_wt d γ.1 γ.2.1 γ.2.2) * (∑ α ∈ tet N, c α.1 α.2.1 α.2.2 * hk d α γ - cl γ.1 γ.2.1 γ.2.2) ^ 2 = 0
  rw [mem_sdiff] at u; rw [k γ (by om), sum_eq_zero fun α _ ↦ not_not.1 fun e ↦ by have := hk_ne (right_ne_zero_of_mul e) u.1; om]; /-> u : γ ∈ tetv d 43 ∧ γ ∉ tetv d N  ⊢ ↑(C_wt d γ.1 γ.2.1 γ.2.2) * (0 - 0) ^ 2 = 0 -/ ring

end AP.Cx
end
end

section -- C.Flow
/-! The rewriting network preserves the Laplace transform at `P`. -/

open MeasureTheory Finset Numerics

noncomputable section
set_option maxHeartbeats 400000

namespace AP.Cx
open Ex Nx

variable {K D u s t r r' i j g w : ℕ} {P Q : ℕ → ℝ} {e e' : ℕ → ℕ → ℕ} {x : ℕ → ℝ}

@[to_additive] theorem prod_small {M} [CommMonoid M] (f : ℕ → M) : ∏ i ∈ range 0, f i = 1 ∧ ∏ i ∈ range 1, f i = f 0 ∧ ∏ i ∈ range 2, f i = f 0 * f 1 ∧
    ∏ i ∈ range 3, f i = f 0 * f 1 * f 2 ∧ ∏ i ∈ range 4, f i = f 0 * f 1 * f 2 * f 3 := by simp [prod_range_succ]
/-- `simp only`, evaluating closed indices. -/
scoped macro "nsimp" "[" l:Lean.Parser.Tactic.simpLemma,* "]" c:(Lean.Parser.Tactic.location)? : tactic => `(tactic| simp only [↓reduceIte, Nat.reduceAdd, Nat.reduceMul, Nat.reduceSub, Nat.reduceDiv,
  Nat.reduceMod, Nat.reducePow, Nat.reduceEqDiff, Nat.reduceLT, Nat.reduceLeDiff, sum_small, prod_small, Nat.cast_zero, Nat.cast_one, Nat.cast_ofNat,
  pow_zero (M := ℝ), pow_one (M := ℝ), mul_one (M := ℝ), one_mul (M := ℝ), zero_mul (M₀ := ℝ), mul_zero (M₀ := ℝ), add_zero (M := ℝ), zero_add (M := ℝ), sub_zero (G := ℝ), $l,*] $(c)?)

def iv (s : ℕ) : ℕ := if s = 3 then 4 else if s = 4 then 3 else s
theorem pm_spec : ∀ K < 2, ∀ s ∈ range (2 + 4 * K), (iv s ∈ range (2 + 4 * K) ∧ iv (iv s) = s) ∧ ∀ a ∈ range 3,
    C_pm s a ∈ range 3 ∧ C_pm (iv s) a ∈ range 3 ∧ C_pm s (C_pm (iv s) a) = a ∧ C_pm (iv s) (C_pm s a) = a ∧ (C_pm s a < K + 2 ↔ a < K + 2) := by decide +kernel
theorem pm_iv (l : s ∈ range (2 + 4 * K)) (hK : K < 2) (a) : C_pm s (C_pm (iv s) a) = a ∧ C_pm (iv s) (C_pm s a) = a ∧ (C_pm s a < K + 2 ↔ a < K + 2) := by
  by_cases k : a < 3; exact ((pm_spec K hK s l).2 a (mem_range.2 k)).2.2; /-> k : ¬a < 3 -/ simp [C_pm, k]
theorem prod_pm (l : s ∈ range (2 + 4 * K)) (hK : K < 2) (f : ℕ → ℝ) : ∏ a ∈ range 3, f (C_pm s a) = ∏ a ∈ range 3, f a := by
  have := (pm_spec K hK s l).2; /-> this : ∀ a ∈ range 3, C_pm s a ∈ range 3 ∧ C_pm (iv s) a ∈ range 3 ∧ C_pm s (C_pm (iv s) a) = a ∧ C_pm (iv s) (C_pm s a) = a ∧ (C_pm s a < K + 2 ↔ a < K + 2) -/ apply prod_nbij' (C_pm s) (C_pm (iv s)) <;> intro a k <;> simp only [this a k]
theorem prod_pm' (l : s ∈ range (2 + 4 * K)) (hK : K < 2) (f : ℕ → ℝ) : ∏ a ∈ range (K + 2), f (C_pm s a) = ∏ a ∈ range (K + 2), f a := by
  apply prod_nbij' (C_pm s) (C_pm (iv s)) <;> simp [pm_iv l hK, pm_iv (pm_spec K hK s l).1.1 hK]
theorem sum_pm (l : t ∈ range (2 + 4 * K)) (hK : K < 2) (F : _ → ℝ) (b : Bool) :
    ∑ s ∈ range (2 + 4 * K), F (fun a ↦ C_pm (cond b s t) (C_pm (cond b t s) a)) = ∑ s ∈ range (2 + 4 * K), F (C_pm s) := by
  have : (range (2 + 4 * K)).1.map (fun s (a : Fin 3) ↦ C_pm (cond b s t) (C_pm (cond b t s) a)) = (range (2 + 4 * K)).1.map fun s (a : Fin 3) ↦ C_pm s a := by
    revert t b; revert K; /-> ⊢ ∀ {K : ℕ}, K < 2 → ∀ {t : ℕ}, t ∈ range (2 + 4 * K) → ∀ (b : Bool), … -/ decide +kernel
  have := congr((($this).map fun f ↦ F fun a ↦ if h : a < 3 then f ⟨a, h⟩ else a).sum); simp only [Multiset.map_map, sum_map_val, Function.comp] at this
  --> this : (∑ x ∈ range (2 + 4 * K), F fun a => if h : a < 3 then C_pm (bif b then x else t) (C_pm (bif b then t else x) a) else a) = ∑ x ∈ range (2 + 4 * K), F fun a => if h : a < 3 then C_pm x a else a
  convert this using 4 <;> split <;> simp only [C_pm, *, if_false]

def ss (K : ℕ) (P : ℕ → ℝ) : ℝ := P 0 + (P 1 + K * P 2)
def gn (s p : ℝ) (e : ℕ → ℕ) : ℝ := p⁻¹ ^ e 0 * (s - p)⁻¹ ^ e 1 * (s + p)⁻¹ ^ e 2 * (2 + p⁻¹) ^ e 3 * (1 + p⁻¹) ^ e 4 * (p⁻¹ ^ 2 - 1) ^ e 5
def mon (K : ℕ) (P : ℕ → ℝ) (e : ℕ → ℕ → ℕ) : ℝ := ∏ a ∈ range 3, gn (ss K P) (P a) (e a)
def sym (K : ℕ) (P : ℕ → ℝ) (e : ℕ → ℕ → ℕ) : ℝ := ∑ s ∈ range (2 + 4 * K), mon K P (e <| C_pm s ·)
def cone (K z w : ℕ) (α : I3) (P : ℕ → ℝ) : ℝ := (ss K P)⁻¹ ^ (α.1 + z) * (P 1 + K * P 2)⁻¹ ^ (α.2.1 + z) * (w * ss K P + P 2)⁻¹ ^ (α.2.2 + z)
def nf (K u : ℕ) (c : ℕ → Co) (P : ℕ → ℝ) : ℝ := ∑ w ∈ range (C_nw K u), ∑ α ∈ tet (C_N u), α ▷ c w * ∑ s ∈ range (2 + 4 * K), cone K (C_z u) w α (P <| C_pm s ·)
def kp (K u t a : ℕ) (p : ℝ) : ℝ := if a < K + 2 then gn 0 p (C_ka u t) else p⁻¹ ^ C_z u
def hp (K r h : ℕ) (X : ℝ) : ℝ := ∑ n ∈ range (C_hd K h 3), C_co K r h n * X ^ n
def mu (K r h s : ℕ) (P : ℕ → ℝ) : ℝ := hp K r h (ss K P)⁻¹ * mon K P (C_hx K h <| C_pm s ·)
def hs (K r : ℕ) (P : ℕ → ℝ) (F : (ℕ → ℕ) → ℝ) : ℝ := ∑ h ∈ range (C_nh K), ∑ s ∈ range (2 + 4 * K), mu K r h s P * F (C_ty K h <| C_pm s ·)
def out (K D u : ℕ) (x : ℕ → ℝ) (w : ℕ) : Co := fun a b c ↦ if a + C_z u < C_len D (C_term K u w b c) then x (C_at K D u w b c + (a + C_z u)) else 0
structure Flow (K D u r r' : ℕ) (x : ℕ → ℝ) : Prop where
  step : ∀ q j n, j = C_node D (C_off D (C_base K u) + q) → n = C_off D (C_base K u) + q - C_off D j → j < C_base K (u + 1) → x q = C_inp K D u r r' (j - C_base K u) n + ∑ t ∈ range (C_cnt j),
    if 0 < q ∧ C_sh (C_ptr j + t) ≤ n ∧ n < C_hi D (C_ptr j + t) then if C_neg (C_ptr j + t) = 0 then x (q - 1 - C_gap D (C_ptr j + t)) else -x (q - 1 - C_gap D (C_ptr j + t)) else 0
  zero : u < 2 → ∀ w < C_nw K u, ∀ b < C_N u, ∀ c < C_N u, C_len D (C_term K u w b c) = 0 ∨ x (C_at K D u w b c) = 0
  lt : D < 2

theorem mon_congr (h : ∀ a < 3, ∀ f < 6, e a f = e' a f) : mon K P e = mon K P e' := prod_congr rfl fun a l ↦ by simp +decide only [gn, h a (mem_range.1 l)]
theorem mon_add : mon K P (fun a f ↦ e a f + e' a f) = mon K P e * mon K P e' := by simp only [mon, ← prod_mul_distrib, gn, pow_add]; congr! 1; /-> a✝ : x✝ ∈ range 3  ⊢ (long) -/ ring
theorem mon_ka (T : ℕ → ℕ) : mon K P (fun a f ↦ if a < K + 2 then C_ka u (T a) f else C_eq f 0 * C_z u) = ∏ a ∈ range 3, kp K u (T a) a (P a) := prod_congr rfl fun a _ ↦ by
  --> ⊢ gn (ss K P) (P a) ((fun a f => if a < K + 2 then C_ka u (T a) f else C_eq f 0 * C_z u) a) = kp K u (T a) a (P a)
  have : C_ka u (T a) 1 = 0 ∧ C_ka u (T a) 2 = 0 := by grind [C_ka, C_eq]
  unfold kp; /-> ⊢ … = if a < K + 2 then gn 0 (P a) (C_ka u (T a)) else (P a)⁻¹ ^ C_z u -/ split <;> simp [gn, C_eq, *]
def ew (X : ℝ) (r s : ℕ) : ℝ := (if C_rx r (s + 1) 19 = 0 then 1 else -1) * X ^ C_rx r (s + 1) 18
theorem rule (p : ∀ a, 0 < P a) (hK : K < 2) (l : r < 4 + 3 * K ∨ r = 7 ∧ K = 0) :
    mon K P (fun a f ↦ C_rx r 0 (6 * a + f)) = ∑ s ∈ range (C_rdeg r), ew (ss K P)⁻¹ r s * mon K P fun a f ↦ C_rx r (s + 1) (6 * a + f) := by
  have : K = if r < 4 then K else if r < 7 then 1 else 0 := by grind
  have k : r < 8 := by omega
  rw [this]; clear l this; simp only [mon, gn, ew, C_rx]
  interval_cases r <;> nsimp [C_rdeg, C_eq, C_rl, ss, add_sub_cancel_left, add_sub_cancel_right, show P 0 + (P 1 + P 2) - P 1 = P 0 + P 2 by ring] <;> field_simp <;> ring
theorem sum_rect (f : ℕ → ℝ) : ∑ i ∈ range (s * t), f i = ∑ a ∈ range s, ∑ b ∈ range t, f (a * t + b) := by induction s <;> simp [add_mul, sum_range_add, *]

variable (hK : K < 2)
include hK

theorem ss_pm (l : s ∈ range (2 + 4 * K)) : ss K (P <| C_pm s ·) = ss K P := by rw [mem_range] at l; /-> l : s < 2 + 4 * K -/ interval_cases K <;> interval_cases s <;> simp [ss, C_pm] <;> ring
theorem mon_pm (l : s ∈ range (2 + 4 * K)) : mon K P (e <| C_pm s ·) = mon K (P <| C_pm (iv s) ·) e := by
  rw [mon.eq_1 _ _ e, ← prod_pm l hK, ss_pm hK (pm_spec K hK s l).1.1]; simp only [pm_iv l hK]; /-> ⊢ (mon K P fun x => e (C_pm s x)) = ∏ x ∈ range 3, gn (ss K P) (P x) (e (C_pm s x)) -/ rfl
theorem sym_eq : sym K P e = ∑ s ∈ range (2 + 4 * K), mon K (P <| C_pm s ·) e :=
  sum_reix iv iv (pm_spec K hK · · |>.1) (fun s l _ ↦ (pm_spec K hK s l).1) fun _ ↦ mon_pm hK
theorem sym_congr (h : ∀ a < 3, ∀ f < 6, e a f = e' a f) : sym K P e = sym K P e' := by simp only [sym_eq hK, mon_congr h]

variable (h : Facts)
include h

theorem mu_congr (k : i ∈ range (C_nh K)) (l : s ∈ range (2 + 4 * K)) (e : ∀ a < K + 2, C_ty K i (C_pm s a) = 1 → P a = Q a) : mu K r i s P = mu K r i s Q := by
  have (a) (k : a < K + 2) (b : K + 1 < a + C_hd K i 0) := e (C_pm (iv s) a) ((pm_iv (pm_spec K hK s l).1.1 hK a).2.2.2 k) (by rw [(pm_iv l hK a).1, C_ty, if_neg (by omega)])
  --> this : ∀ a < K + 2, K + 1 < a + C_hd K i 0 → P (C_pm (iv s) a) = Q (C_pm (iv s) a)
  obtain ⟨a, b, c⟩ := (facts_C_Net h).2.1 K hK i (mem_range.1 k); simp only [mu, mon_pm hK l, hp]; clear e k; replace l := (pm_spec K hK s l).1.1; congr 1
  --> a : C_hd K i 3 = 1 ∨ K + 1 < C_hd K i 0;  b : C_hd K i 1 = 0 ∨ K < C_hd K i 0
  --> c : C_hd K i 2 = 0 ∨ 0 < C_hd K i 0;  l : iv s ∈ range (2 + 4 * K)
  --> ⊢ ∑ n ∈ range (C_hd K i 3), C_co K r i n * (ss K P)⁻¹ ^ n = ∑ n ∈ range (C_hd K i 3), C_co K r i n * (ss K Q)⁻¹ ^ n
  · obtain a | a := a; simp [a]; congr! 4; rw [← ss_pm hK l, ← ss_pm (P := Q) hK l]; /-> a : K + 1 < C_hd K i 0;  a✝ : x✝ ∈ range (C_hd K i 3)  ⊢ (ss K fun x => P (C_pm (iv s) x)) = ss K fun x => Q (C_pm (iv s) x) -/ interval_cases K <;> simp (disch := omega) [ss, this]
  --> a : C_hd K i 3 = 1 ∨ K + 1 < C_hd K i 0;  b : C_hd K i 1 = 0 ∨ K < C_hd K i 0
  --> c : C_hd K i 2 = 0 ∨ 0 < C_hd K i 0;  l : iv s ∈ range (2 + 4 * K)
  --> ⊢ mon K (fun x => P (C_pm (iv s) x)) (C_hx K i) = mon K (fun x => Q (C_pm (iv s) x)) (C_hx K i)
  unfold C_hx; simp only [mon_add]; congr 1 <;> [replace a := b; replace a := c] <;> clear b c <;> obtain a | a := a <;>
    first | simp [a, mon, gn]; done | interval_cases K <;> simp (disch := omega) [mon, prod_range_succ, gn, ss, this]

variable (p : ∀ a, 0 < P a)
include p

theorem Flow.nf (H : Flow K D u r r' x) (hu : u < 3) : nf K u (out K D u x) P = ∑ i ∈ range (C_ns K u),
    (∑ n ∈ range (C_len D (C_base K u + i)), C_inp K D u r r' i n * (ss K P)⁻¹ ^ n) * ∑ s ∈ range (if u = 0 then 2 + 4 * K else 1), sym K P (C_want K u i s) := by
  obtain ⟨A, B, C, -, E⟩ := (facts_C_Net h).1 K hK u hu; replace C := C D H.lt; replace E := E D H.lt; simp only [C_ok1, C_ok3, C_ok2, one_ne_zero.ite_eq_left_iff] at B C
  --> A : C_base K (u + 1) = C_term K u (C_nw K u) 0 0
  --> E : ∀ w < C_nw K u, ∀ b < C_N u, ∀ c < C_N u, C_len D (C_term K u w b c) ≤ C_N u - b - c + C_z u ∧ ∀ g < 18, C_ex g (C_term K u w b c) = if g = 1 then b + C_z u else if g = 12 + 2 * w then c + C_z u else 0
  replace C (j) (l : j ∈ Ico (C_base K u) (C_base K (u + 1))) := (C j (mem_Ico.1 l).2).resolve_left (mem_Ico.1 l).1.not_gt
  let X := (ss K P)⁻¹; let F (j) := ∑ n ∈ range (C_len D j), x (C_off D j - C_off D (C_base K u) + n) * X ^ n
  let v (j) := if j < C_base K u + C_ns K u then ∑ s ∈ range (if u = 0 then 2 + 4 * K else 1), sym K P (C_want K u (j - C_base K u) s) else sym K P fun a f ↦ C_ex (6 * a + f) j
  have a (i) (l : i ∈ range (C_ns K u + C_ni K u)) (j) (e : j = C_base K u + i) : v j = ∑ s ∈ range (C_deg j), ew X (C_rule j) s * v (C_dst s j) := by
    obtain ⟨b, c⟩ := B i (mem_range.1 l); rw [← e] at b c
    --> b : (i < C_ns K u ∧ C_rule j = 8 ∧ C_deg j = if u = 0 then 2 + 4 * K else 1) ∨ C_ns K u ≤ i ∧ (C_rule j < 4 + 3 * K ∨ C_rule j = 7 ∧ K = 0) ∧ C_deg j = C_rdeg (C_rule j) ∧ ∀ g < 18, C_rx (C_rule j) 0 g ≤ C_ex g j
    --> c : ∀ s < C_deg j, (C_base K u + C_ns K u ≤ C_dst s j ∧ C_dst s j < C_base K (u + 1) ∧ C_pos s j < C_cnt (C_dst s j) ∧ C_inn (C_ptr (C_dst s j) + C_pos s j) = 6 * j + s) ∧ C_rot s j < 2 + 4 * K ∧ ∀ a < 3, ∀ f < 6, C_ex (6 * a + f) (C_dst s j) = C_want K u i s (C_pm (C_rot s j) a) f
    replace c (s) (l : s ∈ range (C_deg j)) : v (C_dst s j) = sym K P (C_want K u i s) :=
      have ⟨a, b, c⟩ := c s (mem_range.1 l); (if_neg a.1.not_gt).trans ((sym_congr hK c).trans (sum_pm (mem_range.2 b) hK (fun π ↦ mon K P (C_want K u i s <| π ·)) false))
    simp +contextual only [c]; obtain ⟨a, b, c⟩ | ⟨a, b, c, d⟩ := b
    --> a : i < C_ns K u;  b : C_rule j = 8;  c : C_deg j = if u = 0 then 2 + 4 * K else 1
    --> ⊢ v j = ∑ x ∈ range (C_deg j), ew X (C_rule j) x * sym K P (C_want K u i x)
    · rw [b, c]; /-> ⊢ v j = ∑ x ∈ range (if u = 0 then 2 + 4 * K else 1), ew X 8 x * sym K P (C_want K u i x) -/ simp [v, e, a, ew, C_rx, show ∀ s, C_rl (56 + s) = 0 by grind [C_rl]]
    --> a : C_ns K u ≤ i;  b : C_rule j < 4 + 3 * K ∨ C_rule j = 7 ∧ K = 0;  c : C_deg j = C_rdeg (C_rule j)
    --> d : ∀ g < 18, C_rx (C_rule j) 0 g ≤ C_ex g j
    --> ⊢ v j = ∑ x ∈ range (C_deg j), ew X (C_rule j) x * sym K P (C_want K u i x)
    unfold C_want; simp only [v, if_neg (by omega : ¬j < C_base K u + C_ns K u), ← e, if_neg a.not_gt, c]
    --> ⊢ (sym K P fun a f => C_ex (6 * a + f) j) = ∑ x ∈ range (C_rdeg (C_rule j)), ew X (C_rule j) x * sym K P fun a f => C_ex (6 * a + f) j - C_rx (C_rule j) 0 (6 * a + f) + C_rx (C_rule j) (x + 1) (6 * a + f)
    rw [← sym_congr hK fun a _ f _ ↦ Nat.sub_add_cancel (d (6 * a + f) (by omega))]; simp only [sym_eq hK, mul_sum]; rw [sum_comm]; congr! 1 with s l
    --> s : ℕ;  l : s ∈ range (2 + 4 * K)
    --> ⊢ (mon K (fun x => P (C_pm s x)) fun a f => … + C_rx (C_rule j) 0 (6 * a + f)) = ∑ x ∈ range (C_rdeg (C_rule j)), ew X (C_rule j) x * mon K (fun x => P (C_pm s x)) fun a f => C_ex (6 * a + f) j - C_rx (C_rule j) 0 (6 * a + f) + C_rx (C_rule j) (x + 1) (6 * a + f)
    rw [mon_add, rule (p <| C_pm s ·) hK b, ss_pm hK l, mul_sum]; congr! 1; /-> a✝ : x✝ ∈ range (C_rdeg (C_rule j))  ⊢ (mon K (fun x => P (C_pm s x)) fun a f => …) * (ew (ss K P)⁻¹ (C_rule j) x✝ * mon K (fun x => P (C_pm s x)) fun a f => C_rx (C_rule j) (x✝ + 1) (6 * a + f)) = ew X (C_rule j) x✝ * mon K (fun x => P (C_pm s x)) fun a f => … + C_rx (C_rule j) (x✝ + 1) (6 * a + f) -/ rw [mon_add, mul_left_comm]
  have b (j) (l : j ∈ Ico (C_base K u) (C_base K (u + 1))) : F j = ∑ n ∈ range (C_len D j), C_inp K D u r r' (j - C_base K u) n * X ^ n +
      ∑ t ∈ range (C_cnt j), ew X (C_rule (C_inn (C_ptr j + t) / 6)) (C_inn (C_ptr j + t) % 6) * F (C_inn (C_ptr j + t) / 6) := by
    obtain ⟨a, b, c⟩ := C j l
    --> a : C_off D (C_base K u) ≤ C_off D j;  b : ∀ n < C_len D j, C_node D (C_off D j + n) = j
    have (n) (k : n ∈ range (C_len D j)) := H.1 (C_off D j - C_off D (C_base K u) + n) j n (by rw [← add_assoc, Nat.add_sub_cancel' a, b n (mem_range.1 k)]) (by omega) (mem_Ico.1 l).2
    --> this : ∀ n ∈ range (C_len D j), x (C_off D j - C_off D (C_base K u) + n) = C_inp K D u r r' (j - C_base K u) n + ∑ t ∈ range (C_cnt j), if 0 < C_off D j - C_off D (C_base K u) + n ∧ C_sh (C_ptr j + t) ≤ n ∧ n < C_hi D (C_ptr j + t) then if C_neg (C_ptr j + t) = 0 then x (C_off D j - C_off D (C_base K u) + n - 1 - C_gap D (C_ptr j + t)) else -x (C_off D j - C_off D (C_base K u) + n - 1 - C_gap D (C_ptr j + t)) else 0
    simp +contextual only [F, this, add_mul, sum_add_distrib, sum_mul, mul_sum]; rw [sum_comm]; congr! 2 with t l
    --> t : ℕ;  l : t ∈ range (C_cnt j)  ⊢ (long)
    replace c := (c t (mem_range.1 l)).2; generalize C_ptr j + t = e at c; clear * - a c; rw [C_hi] at *; symm
    --> e : ℕ
    --> c : C_sh e + C_len D (C_inn e / 6) ≤ C_len D j ∧ C_off D (C_base K u) ≤ C_off D (C_inn e / 6) ∧ C_off D (C_inn e / 6) + 1 + C_gap D e = C_off D j + C_sh e
    --> ⊢ (long)
    refine sum_reix (· + C_sh e) (· - C_sh e) (by om) (fun n _ e ↦ have := (ite_ne_right_iff.1 (left_ne_zero_of_mul e)).1; by om) fun n l ↦ ?_
    --> n : ℕ;  l : n ∈ range (C_len D (C_inn e / 6))  ⊢ (long)
    rw [if_pos (by om), show _ - 1 - C_gap D e = C_off D (C_inn e / 6) - C_off D (C_base K u) + n by omega, ew, C_neg, C_sh]; split <;> ring
  have c := sum_congr rfl fun j l ↦ congrArg (· * v j) (b j l); clear b; simp only [add_mul, sum_add_distrib, sum_mul (range (C_cnt _))] at c
  --> c : ∑ j ∈ Ico (C_base K u) (C_base K (u + 1)), F j * v j = ∑ x ∈ Ico (C_base K u) (C_base K (u + 1)), (∑ n ∈ range (C_len D x), C_inp K D u r r' (x - C_base K u) n * X ^ n) * v x + ∑ x ∈ Ico (C_base K u) (C_base K (u + 1)), ∑ i ∈ range (C_cnt x), ew X (C_rule (C_inn (C_ptr x + i) / 6)) (C_inn (C_ptr x + i) % 6) * F (C_inn (C_ptr x + i) / 6) * v x
  set o := C_base K u with ho
  --> ⊢ Cx.nf K u (out K D u x) P = ∑ i ∈ range (C_ns K u), (∑ n ∈ range (C_len D (o + i)), …) * …
  rw [sum_sigma', ← sum_reix (s := dep (C_ns K u + C_ni K u) fun i ↦ range (C_deg (o + i))) (t := .sigma ..) (f := fn i s ↦ F (o + i) * (ew X (C_rule (o + i)) s * v (C_dst s (o + i))))
    (fn i s ↦ ⟨C_dst s (o + i), C_pos s (o + i)⟩) (fun e : (_ : ℕ) × ℕ ↦ (C_inn (C_ptr e.1 + e.2) / 6 - o, C_inn (C_ptr e.1 + e.2) % 6))] at c
  case k => intro e l _; rw [mem_sigma] at l; have := ((C _ l.1).2.2 _ (mem_range.1 l.2)).1; simp only [mem_dep, mem_range, Nat.add_sub_cancel' this.1, Nat.sub_lt_iff_lt_add' this.1, ← add_assoc, this, and_self]
  rotate_left
  --> c : … = … + ∑ x ∈ (Ico o (C_base K (u + 1))).sigma fun x => range (C_cnt x), ew X (C_rule (C_inn (C_ptr x.fst + x.snd) / 6)) (C_inn (C_ptr x.fst + x.snd) % 6) * F (C_inn (C_ptr x.fst + x.snd) / 6) * v x.fst
  --> ⊢ ∀ a ∈ dep (C_ns K u + C_ni K u) fun i => range (C_deg (o + i)), (⟨C_dst a.2 (o + a.1), C_pos a.2 (o + a.1)⟩ ∈ (Ico o (C_base K (u + 1))).sigma fun x => range (C_cnt x)) ∧ (C_inn (C_ptr ⟨C_dst a.2 (o + a.1), C_pos a.2 (o + a.1)⟩.fst + ⟨C_dst a.2 (o + a.1), C_pos a.2 (o + a.1)⟩.snd) / 6 - o, C_inn (C_ptr ⟨C_dst a.2 (o + a.1), C_pos a.2 (o + a.1)⟩.fst + ⟨C_dst a.2 (o + a.1), C_pos a.2 (o + a.1)⟩.snd) % 6) = a
  iterate 2
    intro e l; simp only [mem_dep, mem_range] at l; obtain ⟨a, b⟩ := B _ l.1; replace b := (b _ l.2).1
    have : e.2 < 6 := by clear * - a l hK; grind [C_rdeg, C_eq]
    have := (Nat.div_mod_unique this.pos).2 ⟨add_comm _ (6 * (o + e.1)), this⟩
    simp only [mem_sigma, mem_Ico, mem_range, b, this, le_self_add.trans b.1, Nat.add_sub_cancel_left, and_self, mul_comm (ew ..) (F _), mul_assoc]
  --> c : … = … + ∑ a ∈ dep (C_ns K u + C_ni K u) fun i => range (C_deg (o + i)), F (o + a.1) * (ew X (C_rule (o + a.1)) a.2 * v (C_dst a.2 (o + a.1)))
  have e : C_base K (u + 1) - o = C_ns K u + C_ni K u + C_nw K u * C_N u * C_N u := by simp [A, C_term, o]
  simp +contextual only [dep_sum, ← mul_sum, ← a _ _ _ rfl, sum_Ico_eq_sum_range, e, Nat.add_sub_cancel_left] at c; clear a A B C e
  --> c : ∑ x ∈ range (C_ns K u + C_ni K u + C_nw K u * C_N u * C_N u), F (o + x) * v (o + x) = ∑ x ∈ range (C_ns K u + C_ni K u + C_nw K u * C_N u * C_N u), (∑ x_1 ∈ range (C_len D (o + x)), C_inp K D u r r' x x_1 * X ^ x_1) * v (o + x) + ∑ x ∈ range (C_ns K u + C_ni K u), F (o + x) * v (o + x)
  rw [sum_range_add, add_comm, add_left_inj, add_assoc, sum_range_add] at c; simp only [sum_rect, ho, ← C_term.eq_1] at c
  refine .trans (sum_congr rfl fun w l ↦ ?_) (c.trans (by simp +contextual [v, C_inp, X, o])); clear c
  --> w : ℕ;  l : w ∈ range (C_nw K u)
  --> ⊢ (∑ α ∈ tet (C_N u), out K D u x w α.1 α.2.1 α.2.2 * ∑ s ∈ range (2 + 4 * K), cone K (C_z u) w α fun x => P (C_pm s x)) = ∑ x ∈ range (C_N u), ∑ x_1 ∈ range (C_N u), F (C_term K u w x x_1) * v (C_term K u w x x_1)
  replace l := mem_range.1 l; replace E := E w l; simp only [F, out, ite_mul, zero_mul, ← sum_filter, sum_mul, sum_dep]
  --> l : w < C_nw K u
  --> E : ∀ b < C_N u, ∀ c < C_N u, C_len D (C_term K u w b c) ≤ C_N u - b - c + C_z u ∧ ∀ g < 18, C_ex g (C_term K u w b c) = if g = 1 then b + C_z u else if g = 12 + 2 * w then c + C_z u else 0
  --> ⊢ (∑ a ∈ tet (C_N u) with a.1 + C_z u < C_len D (C_term K u w a.2.1 a.2.2), x (C_at K D u w a.2.1 a.2.2 + (a.1 + C_z u)) * ∑ s ∈ range (2 + 4 * K), cone K (C_z u) w a fun x => P (C_pm s x)) = ∑ p ∈ dep (C_N u) fun a => dep (C_N u) fun a_1 => range (C_len D (C_term K u w a a_1)), x (C_off D (C_term K u w p.1 p.2.1) - C_off D (C_base K u) + p.2.2) * X ^ p.2.2 * v (C_term K u w p.1 p.2.1)
  refine sum_reix (fn a b c ↦ (b, c, a + C_z u)) (fn b c a ↦ (a - C_z u, b, c)) (by simp only [mem_filter]; om) (fun ⟨b, c, a⟩ k e ↦ ?_) fun ⟨a, b, c⟩ k ↦ ?_ <;> simp at k
  --> x✝ : ℕ × ℕ × ℕ;  b c a : ℕ
  --> e : x (C_off D (C_term K u w (b, c, a).1 (b, c, a).2.1) - C_off D (C_base K u) + (b, c, a).2.2) * X ^ (b, c, a).2.2 * v (C_term K u w (b, c, a).1 (b, c, a).2.1) ≠ 0
  --> k : b < C_N u ∧ c < C_N u ∧ a < C_len D (C_term K u w b c)
  --> ⊢ ((b, c, a).2.2 - C_z u, (b, c, a).1, (b, c, a).2.1) ∈ {a ∈ tet (C_N u) | …} ∧ (((b, c, a).2.2 - C_z u, (b, c, a).1, (b, c, a).2.1).2.1, ((b, c, a).2.2 - C_z u, (b, c, a).1, (b, c, a).2.1).2.2, ((b, c, a).2.2 - C_z u, (b, c, a).1, (b, c, a).2.1).1 + C_z u) = (b, c, a)
  · have := (E b k.1 c k.2.1).1; have z : C_z u ≤ a := by have := (H.2 · w l b k.1 c k.2.1); clear * - this e k; /-> this : u < 2 → C_len D (C_term K u w b c) = 0 ∨ x (C_at K D u w b c) = 0 -/ grind [C_z, C_at]
    --> this : C_len D (C_term K u w b c) ≤ C_N u - b - c + C_z u
    simp only [mem_filter]; /-> ⊢ ((a - C_z u, b, c) ∈ tet (C_N u) ∧ a - C_z u + C_z u < C_len D (C_term K u w b c)) ∧ (b, c, a - C_z u + C_z u) = (b, c, a) -/ om
  --> x✝ : I3;  a b c : ℕ;  k : a + b + c < C_N u ∧ a + C_z u < C_len D (C_term K u w b c)  ⊢ (long)
  rw [mul_assoc]; congr 1; simp only [v]; rw [if_neg (by rw [C_term]; omega), sym_congr hK fun _ _ _ _ ↦ (E b (by omega) c (by omega)).2 _ (by omega), sym_eq hK, mul_sum]
  --> ⊢ (∑ s ∈ range (2 + 4 * K), cone K (C_z u) w (a, b, c) fun x => P (C_pm s x)) = ∑ i ∈ range (2 + 4 * K), X ^ (a + C_z u) * mon K (fun x => P (C_pm i x)) fun x x_1 => if 6 * x + x_1 = 1 then b + C_z u else if 6 * x + x_1 = 12 + 2 * w then c + C_z u else 0
  congr! 1 with s k; have : w < 2 := by clear * - l hK; grind [C_nw]
  --> s : ℕ;  k : s ∈ range (2 + 4 * K)
  --> ⊢ (cone K (C_z u) w (a, b, c) fun x => P (C_pm s x)) = X ^ (a + C_z u) * mon K (fun x => P (C_pm s x)) …
  simp only [X, ← ss_pm (P := P) hK k]; generalize (P <| C_pm s ·) = P; clear * - this; /-> ⊢ cone K (C_z u) w (a, b, c) P = (ss K P)⁻¹ ^ (a + C_z u) * mon K P … -/ interval_cases w <;> simp [cone, mon, prod_range_succ, gn, ss, mul_assoc]

theorem Flow.one (H : Flow K 0 u r r' x) (hu : u < 3) (e : u ≠ 0) : Cx.nf K u (out K 0 u x) P = hs K r P fun T ↦ ∏ a ∈ range 3, kp K u (T a) a (P a) := by
  have := ((facts_C_Net h).1 K hK u hu).2.2.2.1 0 two_pos; have n : C_ns K u = C_nh K ∧ C_ng K u = 1 ∧ C_eq u 0 = 0 := by simp [C_ns, C_ng, C_eq, e]
  --> this : ∀ i < C_ns K u, i / C_ng K u < i % C_ng K u ∨ C_hd K (i / C_ng K u) (3 + 0) + (C_hd K (i % C_ng K u) (3 + 0) - 1) ≤ C_len 0 (C_base K u + i)
  rw [H.nf hK h p hu, hs, n.1]; congr! 1 with i l; rw [mem_range] at l; simp [n, Nat.mod_one] at this; replace this := this i l
  --> i : ℕ;  l : i < C_nh K;  this : C_hd K i 3 + (C_hd K 0 3 - 1) ≤ C_len 0 (C_base K u + i)
  --> ⊢ (∑ n ∈ range (C_len 0 (C_base K u + i)), C_inp K 0 u r r' i n * (ss K P)⁻¹ ^ n) * ∑ s ∈ range (if u = 0 then 2 + 4 * K else 1), sym K P (C_want K u i s) = ∑ s ∈ range (2 + 4 * K), mu K r i s P * ∏ a ∈ range 3, kp K u ((fun x => C_ty K i (C_pm s x)) a) a (P a)
  unfold C_want C_two; simp +contextual [n, e, l, C_inp, mu, sym, mon_add, pm_iv _ hK, mon_ka, mul_assoc, ← mul_sum, ← sum_filter]; left; simp [hp]; congr 1; ext; simp; /-> ⊢ a✝ < C_hd K i 3 → a✝ < C_len 0 (C_base K u + i) -/ omega
theorem Flow.two (H : Flow K D 0 r r' x) (R : ∀ s, s = r ∨ s = r' → s < C_nr K ∧ D ≤ C_cls K s) : Cx.nf K 0 (out K D 0 x) P = hs K r P fun T ↦ hs K r' P fun T' ↦ ∏ a ∈ range 3, kp K 0 (T a + T' a) a (P a) := by
  let W (i g) := ∑ t ∈ range (2 + 4 * K), ∑ s ∈ range (2 + 4 * K),
    mon K P (C_hx K i <| C_pm t ·) * mon K P (C_hx K g <| C_pm s ·) * ∏ a ∈ range 3, kp K 0 (C_ty K i (C_pm t a) + C_ty K g (C_pm s a)) a (P a)
  let f (i g) := hp K r i (ss K P)⁻¹ * hp K r' g (ss K P)⁻¹ * W i g
  trans ∑ i ∈ range (C_nh K), ∑ g ∈ range (C_nh K), ((if g ≤ i then f i g else 0) + if g < i then f g i else 0); swap
  --> ⊢ ∑ i ∈ range (C_nh K), ∑ g ∈ range (C_nh K), ((if g ≤ i then f i g else 0) + if g < i then f g i else 0) = …
  · simp only [sum_add_distrib]; nth_rw 2 [sum_comm]; simp only [← sum_add_distrib, hs, mul_sum]; congr! 1; rw [sum_comm]; congr! 1
    --> a✝¹ : x✝¹ ∈ range (C_nh K);  a✝ : x✝ ∈ range (C_nh K)
    --> ⊢ ((if x✝ ≤ x✝¹ then f x✝¹ x✝ else 0) + if x✝¹ < x✝ then f x✝¹ x✝ else 0) = ∑ x ∈ range (2 + 4 * K), ∑ i ∈ range (2 + 4 * K), mu K r x✝¹ x P * (mu K r' x✝ i P * ∏ x_1 ∈ range 3, kp K 0 (C_ty K x✝¹ (C_pm x x_1) + C_ty K x✝ (C_pm i x_1)) x_1 (P x_1))
    simp only [← not_le, ite_not, ite_add_ite, add_zero, zero_add, ite_self, f, W, mul_sum, mu]; congr! 2; /-> a✝³ : x✝³ ∈ range (C_nh K);  a✝² : x✝² ∈ range (C_nh K);  a✝¹ : x✝¹ ∈ range (2 + 4 * K);  a✝ : x✝ ∈ range (2 + 4 * K)  ⊢ (long) -/ ring
  --> ⊢ Cx.nf K 0 (out K D 0 x) P = ∑ i ∈ range (C_nh K), ∑ g ∈ range (C_nh K), ((if g ≤ i then f i g else 0) + if g < i then f g i else 0)
  have n : C_ng K 0 = C_nh K := rfl
  rw [H.nf hK h p (by omega), C_ns, sum_rect, n]; congr! 2 with i l g k; rw [mem_range] at l k
  --> i : ℕ;  l : i < C_nh K;  g : ℕ;  k : g < C_nh K
  --> ⊢ (∑ n ∈ range (C_len D (C_base K 0 + (i * C_nh K + g))), C_inp K D 0 r r' (i * C_nh K + g) n * (ss K P)⁻¹ ^ n) * ∑ s ∈ range (if 0 = 0 then 2 + 4 * K else 1), sym K P (C_want K 0 (i * C_nh K + g) s) = (if g ≤ i then f i g else 0) + if g < i then f g i else 0
  have a : i * C_nh K + g < C_ns K 0 := by rw [C_ns, n]; /-> ⊢ i * C_nh K + g < C_nh K * C_nh K -/ nlinarith
  have b := (Nat.div_mod_unique (a := i * C_nh K + g) (d := i) k.pos).2 ⟨by ring, k⟩
  --> b : (i * C_nh K + g) / C_nh K = i ∧ (i * C_nh K + g) % C_nh K = g
  have c := ((facts_C_Net h).1 K hK 0 (by omega)).2.2.2.1 D H.lt _ a; unfold C_want; simp only [C_inp, a, n, b, if_true] at c ⊢; clear a b
  --> c : i < g ∨ C_hd K i (3 + D) + (C_hd K g (3 + D) - 1) ≤ C_len D (C_base K 0 + (i * C_nh K + g))
  --> ⊢ ((∑ x ∈ …, C_both K D r r' i g x * (ss K P)⁻¹ ^ x) * ∑ x ∈ range (2 + 4 * K), sym K P fun a f => C_two K 0 i g a (C_pm x a) f) = …
  replace R (s) (e : s = r ∨ s = r') (i) (l : i < C_nh K) (X) : hp K s i X = ∑ n ∈ range (C_hd K i (3 + D)), C_co K s i n * X ^ n := by
    obtain ⟨a, b⟩ := R s e; replace a := (facts_C_Net h).2.2.1 K hK s a i l; replace H := H.lt; clear * - a b H; interval_cases D; /-> a : C_hd K i 4 ≤ C_hd K i 3 ∧ ∀ n < C_hd K i 3, C_cls K s = 0 ∨ n < C_hd K i 4 ∨ C_co K s i n = 0;  b : 0 ≤ C_cls K s;  H : 0 < 2  ⊢ hp K s i X = ∑ n ∈ range (C_hd K i (3 + 0)), C_co K s i n * X ^ n -/ rfl
    --> a : C_hd K i 4 ≤ C_hd K i 3 ∧ ∀ n < C_hd K i 3, C_cls K s = 0 ∨ n < C_hd K i 4 ∨ C_co K s i n = 0
    --> b : 1 ≤ C_cls K s;  H : 1 < 2  ⊢ hp K s i X = ∑ n ∈ range (C_hd K i (3 + 1)), C_co K s i n * X ^ n
    exact (sum_subset (range_mono a.1) fun n _ _ ↦ by rw [((a.2 n (by om)).resolve_left (by omega)).resolve_left (by om), zero_mul]).symm
  clear H h
  rw [show (∑ s ∈ range (2 + 4 * K), sym K P fun a f ↦ C_two K 0 i g a (C_pm s a) f) = W i g from sum_comm.trans (sum_congr rfl fun t l ↦ (sum_pm l hK (fun π ↦ mon K P fun a ↦ C_two K 0 i g (C_pm t a) (π a)) true).trans ?_)]
  swap; unfold C_two; simp only [cond_true, mon_add, pm_iv l hK, mon_ka, show C_eq 0 0 = 1 from rfl, one_mul]
  --> ⊢ (∑ x ∈ range (C_len D (C_base K 0 + (i * C_nh K + g))), C_both K D r r' i g x * (ss K P)⁻¹ ^ x) * W i g = (if g ≤ i then f i g else 0) + if g < i then f g i else 0
  have d (s t N) (a : s = r ∨ s = r') (b : t = r ∨ t = r') (c : C_hd K i (3 + D) + C_hd K g (3 + D) ≤ N + 1) :
      ∑ n ∈ range N, cv (C_hd K i (3 + D)) (C_hd K g (3 + D)) (C_co K s i) (C_co K t g) n * (ss K P)⁻¹ ^ n = hp K s i (ss K P)⁻¹ * hp K t g (ss K P)⁻¹ :=
    (sum_cv _ _ _ c).trans (by simp only [R s a i l, R t b g k, pow_add, mul_mul_mul_comm, sum_mul_sum])
  have : W g i = W i g := sum_comm.trans (by simp only [W, add_comm (C_ty K g _), mul_comm (mon K P (C_hx K g <| C_pm _ ·))])
  simp only [C_both, C_cc, f, this, cv] at d ⊢; split_ifs <;> first | omega | simp (disch := omega) only [add_mul, sum_add_distrib, d, add_zero, zero_mul, sum_const_zero]
  --> d : ∀ (s t N : ℕ), s = r ∨ s = r' → t = r ∨ t = r' → … → ∑ n ∈ range N, (∑ e ∈ range (min (n + 1) (C_hd K i (3 + D)) - (n + 1 - C_hd K g (3 + D))), C_co K s i (n + 1 - C_hd K g (3 + D) + e) * C_co K t g (n - (n + 1 - C_hd K g (3 + D) + e))) * (ss K P)⁻¹ ^ n = …
  --> h✝¹ : g ≤ i;  h✝ : g < i
  --> ⊢ hp K r i (ss K P)⁻¹ * hp K r' g (ss K P)⁻¹ * W i g + hp K r' i (ss K P)⁻¹ * hp K r g (ss K P)⁻¹ * W i g = hp K r i (ss K P)⁻¹ * hp K r' g (ss K P)⁻¹ * W i g + hp K r g (ss K P)⁻¹ * hp K r' i (ss K P)⁻¹ * W i g
  ring

end AP.Cx
end
end

section -- W.Ito
open MeasureTheory Finset Numerics

noncomputable section
set_option maxHeartbeats 400000

namespace AP.Nx
open Ex Nx

/-! Iterated integrals and their Itô calculus. Time runs backwards: a process at `a` sees the points above `a`. -/

scoped macro:max "BV " F:term:max : term => `(∀ j, BM ($F j))

def gt (a : ℝ) (s : Act) : ℝ := if a < s.val then 1 else 0

/-- Fix the first leg. Levels above 60 never matter. -/
def der (s : Act) (F : Vec) : Vec := fun j x ↦ if j < 60 then F (j + 1) (cons s x) else 0

def Itn (n : SLaw Act) : ℕ → Vec → ℝ → ℝ
  | 0, _, _ => 0
  | d + 1, F, a => F 0 1 + ∮ s ~ n, gt a s * Itn n d (der s F) s.val

/-- `∑ j < 61, ∫_{a < x₀ < x₁ < ..} F j x dn^j`. -/
@[irreducible] def It (n : SLaw Act) (F : Vec) (a : ℝ) : ℝ := Itn n 61 F a

/-- `e n + b leb`. -/
def mixl (e : ℝ) (b : Act → ℝ) (n : Law Act) : SLaw Act := swt (fun _ ↦ e) (n, 0) + swt b (leb, 0)

def II (t : ℝ) (F : Vec) (τ : Conf) : ℝ := It (mixl (-1) (fun _ ↦ t) (cnt τ)) F 0
def Jv (t : ℝ) (v : Act → ℝ) (F : Vec) (τ : Conf) : ℝ := It (mixl 1 (fun s ↦ t * (v s - 1)) (cnt τ)) F 0

def ipv (t : ℝ) (W : ℕ → ℝ) (F F' : Vec) : ℝ := ∑ j ∈ range 61, t ^ j * W j * ∫ x ~ Γ j, F j x * F' j x

variable {Z ι : Type*} [MeasurableSpace Z] {I : Finset ι} {n m : SLaw Act} {F F' : Vec} {a c c' e t α : ℝ} {b v f : Act → ℝ} {N : Law Act}

theorem sd_mixl (h : BM b := by cont) (k : BM f := by cont) : sd (mixl e b N) f = e * (∫ s ~ N, f s) + ∫ s ~ leb, b s * f s := by
  isimp [mixl, sd_add_law, sd_swt]; /-> ⊢ ((sd (N, 0) fun x => e * f x) + sd (leb, 0) fun x => b x * f x) = (e * ∫ s ~ N, f s) + ∫ x ~ leb, b x * f x -/ ipush [sd, sub_zero, int_const_mul, mul_zero]
@[fun_prop] theorem bv_add {j} {u : Z → Pt} (a : BM fun x ↦ F j (u x)) (b : BM fun x ↦ F' j (u x)) : BM fun x ↦ (F + F') j (u x) := a.add b
@[fun_prop] theorem bv_sub {j} {u : Z → Pt} (a : BM fun x ↦ F j (u x)) (b : BM fun x ↦ F' j (u x)) : BM fun x ↦ (F - F') j (u x) := a.sub b
@[fun_prop] theorem bv_mul {j} {u : Z → Pt} (a : BM fun x ↦ F j (u x)) (b : BM fun x ↦ F' j (u x)) : BM fun x ↦ (F * F') j (u x) := a.mul b
@[fun_prop] theorem bv_smul {j} {u : Z → Pt} (a : BM fun x ↦ F j (u x)) : BM fun x ↦ (c • F) j (u x) := (BM.const c).mul a
@[fun_prop] theorem bv_sum {j} {u : Z → Pt} {F : ι → Vec} (a : ∀ k ∈ I, BM fun x ↦ F k j (u x)) : BM fun x ↦ (∑ k ∈ I, F k) j (u x) := by
  simp only [Finset.sum_apply]; /-> ⊢ BM fun x => ∑ c ∈ I, F c j (u x) -/ exact BM.sum a
theorem gt_nonneg (a s) : 0 ≤ gt a s := by unfold gt; /-> ⊢ 0 ≤ if a < s.val then 1 else 0 -/ cont
@[simp] theorem gt_zero (s) : gt 0 s = 1 := if_pos s.val_pos
@[fun_prop] theorem bm_gt : BM fun p : ℝ × Act ↦ gt p.1 p.2 := by cont
theorem der_top {d s} (h : ∀ j ≥ d + 1, F j = 0) : ∀ j ≥ d, der s F j = 0 := fun j _ ↦ by ext; /-> x✝ : Pt  ⊢ der s F j x✝ = 0 x✝ -/ simp [der, *]
theorem der_60 (s F) : ∀ j ≥ 60, der s F j = 0 := fun _ h ↦ funext fun _ ↦ if_neg h.not_gt
theorem der_add {s} : der s (F + F') = der s F + der s F' := by ext; /-> x✝¹ : ℕ;  x✝ : Pt  ⊢ der s (F + F') x✝¹ x✝ = (der s F + der s F') x✝¹ x✝ -/ simp [der, ite_add_ite]
theorem der_mul {s} : der s (F * F') = der s F * der s F' := by ext; /-> x✝¹ : ℕ;  x✝ : Pt  ⊢ der s (F * F') x✝¹ x✝ = (der s F * der s F') x✝¹ x✝ -/ simp +contextual [der]
theorem der_smul {s} : der s (c • F) = c • der s F := by ext; /-> x✝¹ : ℕ;  x✝ : Pt  ⊢ der s (c • F) x✝¹ x✝ = (c • der s F) x✝¹ x✝ -/ simp [der]
@[elab_as_elim] theorem vec_ind {p : Vec → Prop} (zero : p 0) (step : ∀ F, (∀ s, p (der s F)) → p F) (F) : p F := by
  suffices ∀ d F, (∀ j ≥ d, F j = 0) → p F from step F fun s ↦ this 60 _ (der_60 s F)
  --> ⊢ ∀ (d : ℕ) (F : Vec), (∀ j ≥ d, F j = 0) → p F
  intro d; induction d with intro F h
  --> h : ∀ j ≥ 0, F j = 0
  | zero => rwa [show F = 0 from funext fun j ↦ h j j.zero_le]
  --> d : ℕ;  e : ∀ (F : Vec), (∀ j ≥ d, F j = 0) → p F;  h : ∀ j ≥ d + 1, F j = 0
  | succ d e => exact step F fun s ↦ e _ (der_top h)
theorem It_eq : It n F a = F 0 1 + ∮ s ~ n, gt a s * It n (der s F) s.val := by
  have this (d) : ∀ F, (∀ j ≥ d, F j = 0) → ∀ a, Itn n (d + 1) F a = Itn n d F a := by
    induction d with intro F h a
    --> h : ∀ j ≥ 0, F j = 0  ⊢ Itn n (0 + 1) F a = Itn n 0 F a
    | zero => simp [Itn, h, sd]
    --> e : ∀ (F : Vec), (∀ j ≥ d, F j = 0) → ∀ (a : ℝ), Itn n (d + 1) F a = Itn n d F a
    --> h : ∀ j ≥ d + 1, F j = 0  ⊢ Itn n (d + 1 + 1) F a = Itn n (d + 1) F a
    | succ d e => rw [Itn]; simp only [e _ (der_top h)]; /-> ⊢ (F 0 1 + sd n fun s => gt a s * Itn n d (der s F) s.val) = Itn n (d + 1) F a -/ rfl
  unfold It; rw [Itn]; /-> ⊢ (F 0 1 + sd n fun s => gt a s * Itn n 60 (der s F) s.val) = F 0 1 + sd n fun s => gt a s * Itn n 61 (der s F) s.val -/ simp only [this 60 _ (der_60 _ F)]
theorem It_smul : It n (c • F) a = c * It n F a := by
  unfold It; generalize 61 = d; /-> d : ℕ  ⊢ Itn n d (c • F) a = c * Itn n d F a -/ induction d generalizing F a <;> simp [Itn, der_smul, mul_left_comm _ c, sd_const_mul, mul_add, *]
@[simp] theorem It_zero : It n 0 a = 0 := by simpa using @It_smul n 0 a 0
@[fun_prop] theorem bm_Itn {F : Z → Vec} {a : Z → ℝ} {d} (h : ∀ j, BM fun p : Z × Pt ↦ F p.1 j p.2) (k : Measurable a) : BM fun z ↦ Itn n d (F z) (a z) := by
  induction d generalizing Z with
  --> ⊢ BM fun z => Itn n 0 (F z) (a z)
  | zero => exact .const 0
  --> i : ∀ {Z : Type u_1} [inst : MeasurableSpace Z] {F : Z → Vec} {a : Z → ℝ}, (∀ (j : ℕ), BM fun p => F p.1 j p.2) → Measurable a → BM fun z => Itn n d (F z) (a z)
  --> ⊢ BM fun z => Itn n (d + 1) (F z) (a z)
  | succ d i => simp only [Itn]; /-> ⊢ BM fun z => F z 0 1 + sd n fun s => gt (a z) s * Itn n d (der s (F z)) s.val -/ exact .add (by cont) (bm_sd (.mul (by cont) (i (by cont) (by cont))))
@[fun_prop] theorem bm_It {F : Z → Vec} {a : Z → ℝ} (h : ∀ j, BM fun p : Z × Pt ↦ F p.1 j p.2) (k : Measurable a) : BM fun z ↦ It n (F z) (a z) := by unfold It; /-> ⊢ BM fun z => Itn n 61 (F z) (a z) -/ exact bm_Itn h k
protected theorem Tm.It {F : Z → Vec} {a : Z → ℝ} (hb : BM b) (h : ∀ j, BM fun p : Z × Pt ↦ F p.1 j p.2) (k : Measurable a) :
    Tm fun z τ ↦ It (mixl e b (cnt τ)) (F z) (a z) := by
  unfold It; generalize 61 = d
  --> d : ℕ  ⊢ Tm fun z τ => Itn (mixl e b (cnt τ)) d (F z) (a z)
  induction d generalizing Z with
  --> ⊢ Tm fun z τ => Itn (mixl e b (cnt τ)) 0 (F z) (a z)
  | zero => exact .of_bm (.const 0)
  --> i : ∀ {Z : Type u_1} [inst : MeasurableSpace Z] {F : Z → Vec} {a : Z → ℝ}, (∀ (j : ℕ), BM fun p => F p.1 j p.2) → Measurable a → Tm fun z τ => Itn (mixl e b (cnt τ)) d (F z) (a z)
  --> ⊢ Tm fun z τ => Itn (mixl e b (cnt τ)) (d + 1) (F z) (a z)
  | succ d i => have := i (F := fun p : Z × Act ↦ der p.2 (F p.1)) (a := (·.2.val)) (by cont) (by cont)
                --> this : Tm fun z τ => Itn (mixl e b (cnt τ)) d (der z.2 (F z.1)) z.2.val
                isimp [Itn, sd_mixl]; /-> ⊢ Tm fun z τ => F z 0 1 + ((e * ∫ s ~ cnt τ, gt (a z) s * Itn (mixl e b (cnt τ)) d (der s (F z)) s.val) + ∫ s ~ leb, b s * (gt (a z) s * Itn (mixl e b (cnt τ)) d (der s (F z)) s.val)) -/ exact .hAdd (by cont) (.hAdd (.hMul (by cont) (.integral' (.hMul (by cont) this))) (.integral (.hMul (by cont) (.hMul (by cont) this))))
theorem Tm.It' {F : Z → Vec} {a : Z → ℝ} {s : Z → Act} (hb : BM b) (h : ∀ j, BM fun p : Z × Pt ↦ F p.1 j p.2) (k : Measurable a) (l : Measurable s) :
    Tm fun z τ ↦ It (mixl e b (pt (s z) + cnt τ)) (F z) (a z) := .ins (fun z N ↦ It (mixl e b N) (F z) (a z)) (.It hb h k) l
theorem It_add (h : BV F := by cont) (k : BV F' := by cont) : It n (F + F') a = It n F a + It n F' a := by
  unfold It; generalize 61 = d
  --> d : ℕ  ⊢ Itn n d (F + F') a = Itn n d F a + Itn n d F' a
  induction d generalizing F F' a with
  --> ⊢ Itn n 0 (F + F') a = Itn n 0 F a + Itn n 0 F' a
  | zero => simp [Itn]
  --> e : ∀ {F F' : Vec} {a : ℝ}, (∀ (j : ℕ), BM (F j)) → (∀ (j : ℕ), BM (F' j)) → Itn n d (F + F') a = Itn n d F a + Itn n d F' a
  --> ⊢ Itn n (d + 1) (F + F') a = Itn n (d + 1) F a + Itn n (d + 1) F' a
  | succ d e => ssplit [Itn, der_add, e, mul_add, Pi.add_apply]; /-> ⊢ F 0 1 + F' 0 1 + ((sd n fun x => gt a x * Itn n d (der x F) x.val) + sd n fun x => gt a x * Itn n d (der x F') x.val) = (F 0 1 + sd n fun x => gt a x * Itn n d (der x F) x.val) + (F' 0 1 + sd n fun x => gt a x * Itn n d (der x F') x.val) -/ ring
theorem It_sub (h : BV F := by cont) (k : BV F' := by cont) : It n (F - F') a = It n F a - It n F' a := by rw [eq_sub_iff_add_eq, ← It_add, sub_add_cancel]
theorem It_sum {F : ι → Vec} (h : ∀ i ∈ I, BV (F i) := by cont) : It n (∑ i ∈ I, F i) a = ∑ i ∈ I, It n (F i) a := by
  induction I using cons_induction with
  --> h : ∀ i ∈ ∅, ∀ (j : ℕ), BM (F i j)  ⊢ It n (∑ i ∈ ∅, F i) a = ∑ i ∈ ∅, It n (F i) a
  | empty => simp
  --> i : ι;  h✝ : i ∉ I
  --> e : (∀ i ∈ I, ∀ (j : ℕ), BM (F i j)) → It n (∑ i ∈ I, F i) a = ∑ i ∈ I, It n (F i) a
  --> h : ∀ i_1 ∈ Finset.cons i I h✝, ∀ (j : ℕ), BM (F i_1 j)
  --> ⊢ It n (∑ i ∈ Finset.cons i I h✝, F i) a = ∑ i ∈ Finset.cons i I h✝, It n (F i) a
  | cons i I _ e => have ⟨h, k⟩ := (forall_mem_cons ..).1 h; /-> h✝ : ∀ i_1 ∈ Finset.cons i I h✝¹, ∀ (j : ℕ), BM (F i_1 j);  h : ∀ (j : ℕ), BM (F i j);  k : ∀ x ∈ I, ∀ (j : ℕ), BM (F x j)  ⊢ It n (∑ i ∈ Finset.cons i I h✝¹, F i) a = ∑ i ∈ Finset.cons i I h✝¹, It n (F i) a -/ rw [sum_cons, sum_cons, It_add, e k]
theorem It_int {μ : Law Z} {F : Z → Vec} (h : ∀ j, BM fun p : Z × Pt ↦ F p.1 j p.2 := by cont) :
    It n (fun j x ↦ ∫ z ~ μ, F z j x) a = ∫ z ~ μ, It n (F z) a := by
  have this (s) (F : Z → Vec) : der s (fun j x ↦ ∫ z ~ μ, F z j x) = fun j x ↦ ∫ z ~ μ, der s (F z) j x := by ext; unfold der; /-> x✝¹ : ℕ;  x✝ : Pt  ⊢ (if x✝¹ < 60 then (fun j x => ∫ z ~ μ, F z j x) (x✝¹ + 1) (cons s x✝) else 0) = ∫ z ~ μ, if x✝¹ < 60 then F z (x✝¹ + 1) (cons s x✝) else 0 -/ split_ifs <;> simp
  unfold It; generalize 61 = d
  --> d : ℕ  ⊢ Itn n d (fun j x => ∫ z ~ μ, F z j x) a = ∫ z ~ μ, Itn n d (F z) a
  induction d generalizing F a with
  --> ⊢ Itn n 0 (fun j x => ∫ z ~ μ, F z j x) a = ∫ z ~ μ, Itn n 0 (F z) a
  | zero => simp [Itn]
  --> e : ∀ {a : ℝ} {F : Z → Vec}, (∀ (j : ℕ), BM fun p => F p.1 j p.2) → Itn n d (fun j x => ∫ z ~ μ, F z j x) a = ∫ z ~ μ, Itn n d (F z) a
  --> ⊢ Itn n (d + 1) (fun j x => ∫ z ~ μ, F z j x) a = ∫ z ~ μ, Itn n (d + 1) (F z) a
  | succ d e => ipull [Itn, this, e, sd_int]
theorem It_low (h : ∀ j, 1 < j → F j = 0) : It n F a = F 0 1 + ∮ s ~ n, gt a s * F 1 (cons s 1) := by
  have this (s r) : der r (der s F) = 0 := funext fun j ↦ der_top (der_top h) j j.zero_le
  rw [It_eq]; congr! 4; rw [It_eq]; /-> x✝ : Act  ⊢ (der x✝ F 0 1 + sd n fun s => gt x✝.val s * It n (der s (der x✝ F)) s.val) = F 1 (cons x✝ 1) -/ simp [this, sd, der]
theorem It_pt {s : Act} (k : s.val ≤ a) (h : BM b ∧ BV F := by cont) : It (mixl e b (pt s + N)) F a = It (mixl e b N) F a := by
  obtain ⟨_, h⟩ := h
  --> left✝ : BM b;  h : ∀ (j : ℕ), BM (F j)
  induction F using vec_ind generalizing a with
  --> h : ∀ (j : ℕ), BM (0 j)  ⊢ It (mixl e b (pt s + N)) 0 a = It (mixl e b N) 0 a
  | zero => simp
  | step F i =>
    --> i : ∀ (s_1 : Act) {a : ℝ}, s.val ≤ a → (∀ (j : ℕ), BM (der s_1 F j)) → It (mixl e b (pt s + N)) (der s_1 F) a = It (mixl e b N) (der s_1 F) a
    rw [It_eq, It_eq, sd_congr fun r ↦ (?_ : _ = gt a r * It (mixl e b N) (der r F) r.val)]
    --> ⊢ (F 0 1 + sd (mixl e b (pt s + N)) fun r => gt a r * It (mixl e b N) (der r F) r.val) = F 0 1 + sd (mixl e b N) fun s => gt a s * It (mixl e b N) (der s F) s.val
    · ipush [sd_mixl, show gt a s = 0 from if_neg k.not_gt, zero_mul, zero_add]
    --> r : Act
    --> ⊢ gt a r * It (mixl e b (pt s + N)) (der r F) r.val = gt a r * It (mixl e b N) (der r F) r.val
    · unfold gt; split_ifs with l; rw [i r (k.trans l.le) (by cont)]; /-> l : ¬a < r.val  ⊢ 0 * It (mixl e b (pt s + N)) (der r F) r.val = 0 * It (mixl e b N) (der r F) r.val -/ simp

/-- `X` starts from `c` at the top, has drift `B`, and jumps to `P s` at a point `s`. -/
structure Ito (X : ℝ → Law Act → ℝ) (c : ℝ) (P B : Act → Law Act → ℝ) : Prop where
  x : Tm fun a τ ↦ X a (cnt τ)
  p : Tm fun s τ ↦ P s (cnt τ)
  b : Tm fun s τ ↦ B s (cnt τ)
  ad : ∀ (s : Act) N, X s.val (pt s + N) = X s.val N ∧ P s (pt s + N) = P s N
  eq : ∀ τ : Conf, Set.InjOn τ.1.2 (range τ.1.1) → ∀ a,
    X a (cnt τ) = c + ((∫ s ~ cnt τ, gt a s * (P s (cnt τ) - X s.val (cnt τ))) + ∫ s ~ leb, gt a s * B s (cnt τ))

variable {X X' : ℝ → Law Act → ℝ} {P B P' B' : Act → Law Act → ℝ}

theorem Ito.dynkin (k : Ito X c P B) (a) (h : 0 ≤ t ∧ BM v := by cont) : (Ev t v fun τ ↦ X a (cnt τ)) =
    c + ∫ s ~ leb, gt a s * Ev t v fun τ ↦ t * (1 - v s) * (P s (cnt τ) - X s.val (cnt τ)) + B s (cnt τ) := by
  have ⟨x, p, b, ad, e⟩ := k
  --> x : Tm fun a τ => X a (cnt τ);  p : Tm fun s τ => P s (cnt τ);  b : Tm fun s τ => B s (cnt τ)
  --> ad : ∀ (s : Act) (N : Law Act), X s.val (pt s + N) = X s.val N ∧ P s (pt s + N) = P s N
  --> e : ∀ (τ : Conf), Set.InjOn τ.out.2 ↑(range τ.out.1) → ∀ (a : ℝ), X a (cnt τ) = c + ((∫ s ~ cnt τ, gt a s * (P s (cnt τ) - X s.val (cnt τ))) + ∫ s ~ leb, gt a s * B s (cnt τ))
  refine (integral_congr_ae ((no_ties h.1).mono fun τ h ↦ congrArg (_ * ·) (e τ h a))).trans ?_
  --> ⊢ ∫ a_1 ~ poi t, Real.exp (t * ∫ s ~ leb, v s) * cprod (fun x => 1 - v x) a_1 * (c + ((∫ s ~ cnt a_1, gt a s * (P s (cnt a_1) - X s.val (cnt a_1))) + ∫ s ~ leb, gt a s * B s (cnt a_1))) = …
  rw [← Ev, Ev_add, Ev_add, Ev_const, mecke fun s N ↦ gt a s * (P s N - X s.val N)]; simp only [ad]; rw [Ev_int, ← int_add]; congr 1; icongr s
  --> s : Act
  --> ⊢ ((t * (1 - v s) * Ev t v fun τ => gt a s * (P s (cnt τ) - X s.val (cnt τ))) + Ev t v fun a_1 => gt a s * B s (cnt a_1)) = …
  isimp [ad, Ev_add, Ev_mul]; /-> ⊢ (t * (1 - v s) * (gt a s * Ev t v fun τ => P s (cnt τ) - X s.val (cnt τ)) + gt a s * Ev t v fun τ => B s (cnt τ)) = gt a s * ((t * (1 - v s) * Ev t v fun τ => P s (cnt τ) - X s.val (cnt τ)) + Ev t v fun τ => B s (cnt τ)) -/ ring
theorem ito_det {x : ℝ → ℝ} (k : ∀ a, x a = c + ∫ s ~ leb, gt a s * f s) (h : BM f := by cont) :
    Ito (fun a _ ↦ x a) c (fun s _ ↦ x s.val) fun s _ ↦ f s :=   have : BM x := by rw [funext k]; /-> ⊢ BM fun x => c + ∫ s ~ leb, gt x s * f s -/ cont
  ⟨by cont, by cont, by cont, by simp, fun _ _ ↦ by simpa using k⟩
theorem ito_It (e b F) (h : BM b ∧ BV F := by cont) : Ito (fun a N ↦ It (mixl e b N) F a) (F 0 1)
    (fun s N ↦ It (mixl e b N) F s.val + e * It (mixl e b N) (der s F) s.val) fun s N ↦ b s * It (mixl e b N) (der s F) s.val :=   ⟨by cont, by cont, by cont, fun _ _ ↦ by rw [It_pt le_rfl, It_pt le_rfl]; simp, fun _ _ a ↦ by
    --> ⊢ It (mixl e b (cnt x✝¹)) F a = F 0 1 + ((∫ s ~ cnt x✝¹, gt a s * (It (mixl e b (cnt x✝¹)) F s.val + e * It (mixl e b (cnt x✝¹)) (der s F) s.val - It (mixl e b (cnt x✝¹)) F s.val)) + ∫ s ~ leb, gt a s * (b s * It (mixl e b (cnt x✝¹)) (der s F) s.val))
    rw [It_eq]; /-> ⊢ (F 0 1 + sd (mixl e b (cnt x✝¹)) fun s => gt a s * …) = F 0 1 + ((∫ s ~ cnt x✝¹, gt a s * (It (mixl e b (cnt x✝¹)) F s.val + e * … - It (mixl e b (cnt x✝¹)) F s.val)) + ∫ s ~ leb, gt a s * (b s * It (mixl e b (cnt x✝¹)) (der s F) s.val)) -/ isplit [sd_mixl, add_sub_cancel_left, mul_left_comm (gt a _)]⟩
theorem gt_mul (μ ν a) (f g : Act → ℝ) (h : BM f ∧ BM g := by cont) : (∫ s ~ μ, gt a s * f s) * (∫ s ~ ν, gt a s * g s) =
    (∫ s ~ ν, gt a s * g s * ∫ r ~ μ, gt s.val r * f r) + (∫ s ~ μ, gt a s * f s * ∫ r ~ ν, gt s.val r * g r) + ∫ s ~ μ, gt a s * f s * ∫ r ~ ν, if r.val = s.val then g r else 0 := by
  simp only [int_mul_int]; simp only [← int_const_mul]; rw [int_swap (μ := ν)]; ipull; icongr s r; unfold gt; /-> s r : Act  ⊢ (if a < s.val then 1 else 0) * f s * ((if a < r.val then 1 else 0) * g r) = (if a < r.val then 1 else 0) * g r * ((if r.val < s.val then 1 else 0) * f s) + (if a < s.val then 1 else 0) * f s * ((if s.val < r.val then 1 else 0) * g r) + (if a < s.val then 1 else 0) * f s * if r.val = s.val then g r else 0 -/ grind [@Act.ext r s]
theorem Ito.mul (h : Ito X c P B) (k : Ito X' c' P' B') :
    Ito (fun a N ↦ X a N * X' a N) (c * c') (fun s N ↦ P s N * P' s N) fun s N ↦ B s N * X' s.val N + B' s N * X s.val N := by
  obtain ⟨x, p, b, u, h⟩ := h; obtain ⟨x', p', b', v, k⟩ := k
  --> x : Tm fun a τ => X a (cnt τ);  p : Tm fun s τ => P s (cnt τ);  b : Tm fun s τ => B s (cnt τ)
  --> u : ∀ (s : Act) (N : Law Act), X s.val (pt s + N) = X s.val N ∧ P s (pt s + N) = P s N
  --> h : ∀ (τ : Conf), Set.InjOn τ.out.2 ↑(range τ.out.1) → ∀ (a : ℝ), X a (cnt τ) = c + ((∫ s ~ cnt τ, gt a s * (P s (cnt τ) - X s.val (cnt τ))) + ∫ s ~ leb, gt a s * B s (cnt τ))
  --> x' : Tm fun a τ => X' a (cnt τ);  p' : Tm fun s τ => P' s (cnt τ);  b' : Tm fun s τ => B' s (cnt τ)
  --> v : ∀ (s : Act) (N : Law Act), X' s.val (pt s + N) = X' s.val N ∧ P' s (pt s + N) = P' s N
  --> k : ∀ (τ : Conf), Set.InjOn τ.out.2 ↑(range τ.out.1) → ∀ (a : ℝ), X' a (cnt τ) = c' + ((∫ s ~ cnt τ, gt a s * (P' s (cnt τ) - X' s.val (cnt τ))) + ∫ s ~ leb, gt a s * B' s (cnt τ))
  refine ⟨by cont, by cont, by cont, by simp [u, v], fun τ i a ↦ ?_⟩
  --> τ : Conf;  i : Set.InjOn τ.out.2 ↑(range τ.out.1);  a : ℝ
  --> ⊢ X a (cnt τ) * X' a (cnt τ) = c * c' + ((∫ s ~ cnt τ, gt a s * (P s (cnt τ) * P' s (cnt τ) - X s.val (cnt τ) * X' s.val (cnt τ))) + ∫ s ~ leb, gt a s * (B s (cnt τ) * X' s.val (cnt τ) + B' s (cnt τ) * X s.val (cnt τ)))
  have e (f g : Act → ℝ) : ∫ s ~ cnt τ, f s * (∫ r ~ cnt τ, if r.val = s.val then g r else 0) = ∫ s ~ cnt τ, f s * g s := by
    simp only [int_cnt]; congr! 2 with j h; /-> j : ℕ;  h : j ∈ range τ.out.1  ⊢ (∑ i ∈ range τ.out.1, if (τ.out.2 i).val = (τ.out.2 j).val then g (τ.out.2 i) else 0) = g (τ.out.2 j) -/ rw [sum_eq_single_of_mem j h fun _ k e ↦ if_neg fun l ↦ e (i k h (Act.ext l)), if_pos rfl]
  have z (f : Act → ℝ) (a) : ∫ r ~ leb, (if r.val = a then f r else 0) = 0 := integral_eq_zero_of_ae ((leb_ne a).mono fun _ h ↦ if_neg h)
  have ex {P : Act → Law Act → ℝ} {X : ℝ → Law Act → ℝ} (h : Tm fun s τ ↦ P s (cnt τ) - X s.val (cnt τ)) : ∃ J, BM J ∧ ∀ s, P s (cnt τ) - X s.val (cnt τ) = J s :=
    ⟨_, h.bm τ, fun _ ↦ rfl⟩
  obtain ⟨J, _, j⟩ := @ex P X (by cont); obtain ⟨J', _, j'⟩ := @ex P' X' (by cont); have := b.bm τ; have := b'.bm τ
  --> J : Act → ℝ;  left✝¹ : BM J;  j : ∀ (s : Act), P s (cnt τ) - X s.val (cnt τ) = J s;  J' : Act → ℝ
  --> left✝ : BM J';  j' : ∀ (s : Act), P' s (cnt τ) - X' s.val (cnt τ) = J' s
  --> this✝ : BM fun x => B x (cnt τ);  this : BM fun x => B' x (cnt τ)
  replace h := h τ i; replace k := k τ i
  --> h : ∀ (a : ℝ), X a (cnt τ) = c + ((∫ s ~ cnt τ, gt a s * (P s (cnt τ) - X s.val (cnt τ))) + ∫ s ~ leb, gt a s * B s (cnt τ))
  --> k : ∀ (a : ℝ), X' a (cnt τ) = c' + ((∫ s ~ cnt τ, gt a s * (P' s (cnt τ) - X' s.val (cnt τ))) + ∫ s ~ leb, gt a s * B' s (cnt τ))
  simp only [show ∀ p q x y : ℝ, p * q - x * y = (p - x) * y + (q - y) * x + (p - x) * (q - y) by intros; ring, j, j'] at h k ⊢
  --> h : ∀ (a : ℝ), X a (cnt τ) = c + ((∫ s ~ cnt τ, gt a s * J s) + ∫ s ~ leb, gt a s * B s (cnt τ))
  --> k : ∀ (a : ℝ), X' a (cnt τ) = c' + ((∫ s ~ cnt τ, gt a s * J' s) + ∫ s ~ leb, gt a s * B' s (cnt τ))
  --> ⊢ X a (cnt τ) * X' a (cnt τ) = c * c' + ((∫ s ~ cnt τ, gt a s * (J s * X' s.val (cnt τ) + J' s * X s.val (cnt τ) + J s * J' s)) + …)
  have := congr($(gt_mul (cnt τ) (cnt τ) a J J') + $(gt_mul (cnt τ) leb a J (B' · (cnt τ))) + $(gt_mul (cnt τ) leb a J' (B · (cnt τ))) + $(gt_mul leb leb a (B · (cnt τ)) (B' · (cnt τ))))
  simp only [e, z, mul_zero, integral_zero] at this
  isplit [h, k, mul_add, ← mul_assoc]; linear_combination this
theorem Ito.prod [DecidableEq ι] {X : ι → ℝ → Law Act → ℝ} {c : ι → ℝ} {P B : ι → Act → Law Act → ℝ} (h : ∀ i, Ito (X i) (c i) (P i) (B i)) (I) :
    Ito (fun a N ↦ ∏ i ∈ I, X i a N) (∏ i ∈ I, c i) (fun s N ↦ ∏ i ∈ I, P i s N) fun s N ↦ ∑ i ∈ I, ∏ k ∈ I, if k = i then B k s N else X k s.val N := by
  induction I using cons_induction with
  --> ⊢ Ito (fun a N => ∏ i ∈ ∅, X i a N) (∏ i ∈ ∅, c i) (fun s N => ∏ i ∈ ∅, P i s N) fun s N => ∑ i ∈ ∅, ∏ k ∈ ∅, …
  | empty => simpa using @ito_det 1 (fun _ ↦ 0) (fun _ ↦ 1) (by simp) (.const 0)
  | cons i I k e =>
    --> i : ι;  k : i ∉ I
    --> e : Ito (fun a N => ∏ i ∈ I, X i a N) (∏ i ∈ I, c i) (fun s N => ∏ i ∈ I, P i s N) fun s N => ∑ i ∈ I, ∏ k ∈ I, if k = i then B k s N else X k s.val N
    --> ⊢ Ito (fun a N => ∏ i ∈ Finset.cons i I k, X i a N) (∏ i ∈ Finset.cons i I k, c i) (fun s N => ∏ i ∈ Finset.cons i I k, P i s N) fun s N => ∑ i_1 ∈ Finset.cons i I k, ∏ k ∈ Finset.cons i I k, if k = i_1 then B k s N else X k s.val N
    simp only [prod_cons, sum_cons, if_true]; convert (h i).mul e using 4
    --> x✝¹ : Act;  x✝ : Law Act
    --> ⊢ (B i x✝¹ x✝ * ∏ k ∈ I, if k = i then B k x✝¹ x✝ else X k x✝¹.val x✝) = B i x✝¹ x✝ * ∏ i ∈ I, X i x✝¹.val x✝
    · simp +contextual [fun j (l : j ∈ I) ↦ ne_of_mem_of_not_mem l k]
    --> x✝¹ : Act;  x✝ : Law Act
    --> ⊢ (∑ x ∈ I, (if i = x then B i x✝¹ x✝ else X i x✝¹.val x✝) * ∏ k ∈ I, if k = x then B k x✝¹ x✝ else X k x✝¹.val x✝) = (∑ i ∈ I, ∏ k ∈ I, if k = i then B k x✝¹ x✝ else X k x✝¹.val x✝) * X i x✝¹.val x✝
    · rw [sum_mul]; congr! 1; /-> a✝ : x✝ ∈ I  ⊢ ((if i = x✝ then B i x✝² x✝¹ else X i x✝².val x✝¹) * ∏ k ∈ I, if k = x✝ then B k x✝² x✝¹ else X k x✝².val x✝¹) = (∏ k ∈ I, if k = x✝ then B k x✝² x✝¹ else X k x✝².val x✝¹) * X i x✝².val x✝¹ -/ grind
theorem Ito.pow (h : Ito X c P B) (m : ℕ) :
    Ito (fun a N ↦ X a N ^ m) (c ^ m) (fun s N ↦ P s N ^ m) fun s N ↦ m * X s.val N ^ (m - 1) * B s N := by
  convert prod (fun _ : ℕ ↦ h) (range m) using 3 <;> simp +contextual [prod_ite, filter_eq', filter_ne']; /-> x✝¹ : Act;  x✝ : Law Act  ⊢ ↑m * X x✝¹.val x✝ ^ (m - 1) * B x✝¹ x✝ = ↑m * (B x✝¹ x✝ * X x✝¹.val x✝ ^ (m - 1)) -/ ring
theorem exp_gt (a) (h : BM f := by cont) : (∫ s ~ leb, gt a s * f s).exp = 1 + ∫ s ~ leb, gt a s * (f s * (∫ r ~ leb, gt s.val r * f r).exp) := by
  have ⟨C, _, u⟩ := h.bdd'; have ⟨D, w⟩ := (by cont : BM fun s : Act ↦ ∫ r ~ leb, gt s.val r * f r).2
  --> C : ℝ;  left✝ : C > 0;  u : ∀ (x : Act), |f x| ≤ C;  D : ℝ
  --> w : ∀ (x : Act), |∫ r ~ leb, gt x.val r * f r| ≤ D
  have := hasSum_sd (n := swt (fun s ↦ gt a s * f s) (leb, 0)) (hasSum_exp D).summable (fun i s ↦ by grw [← w s, abs_div]; simp) fun s ↦ hasSum_exp (∫ r ~ leb, gt s.val r * f r)
  --> this : HasSum (fun i => sd (swt (fun s => gt a s * f s) (leb, 0)) fun s => (∫ r ~ leb, gt s.val r * f r) ^ i / ↑i.factorial) (sd (swt (fun s => gt a s * f s) (leb, 0)) fun s => Real.exp (∫ r ~ leb, gt s.val r * f r))
  isimp [sd_swt] at this; ipush [sd, sub_zero, mul_assoc] at this
  --> this : HasSum (fun i => ∫ x ~ leb, gt a x * (f x * ((∫ r ~ leb, gt x.val r * f r) ^ i / ↑i.factorial))) (∫ x ~ leb, gt a x * (f x * Real.exp (∫ r ~ leb, gt x.val r * f r)))
  rw [this.unique (((hasSum_nat_add_iff' 1).2 (hasSum_exp (∫ s ~ leb, gt a s * f s))).congr_fun fun n ↦ ?_)]; /-> ⊢ Real.exp (∫ s ~ leb, gt a s * f s) = 1 + (Real.exp (∫ s ~ leb, gt a s * f s) - ∑ i ∈ range 1, (∫ s ~ leb, gt a s * f s) ^ i / ↑i.factorial) -/ simp
  --> n : ℕ
  --> ⊢ ∫ x ~ leb, gt a x * (f x * ((∫ r ~ leb, gt x.val r * f r) ^ n / ↑n.factorial)) = (∫ s ~ leb, gt a s * f s) ^ (n + 1) / ↑(n + 1).factorial
  rw [((ito_det fun a ↦ (zero_add (∫ s ~ leb, gt a s * f s)).symm).pow (n + 1)).eq ⟨0, 1⟩ (by simp) a]
  --> ⊢ … = (0 ^ (n + 1) + ((∫ s ~ cnt { out := (0, 1) }, gt a s * ((∫ s_1 ~ leb, gt s.val s_1 * f s_1) ^ (n + 1) - (∫ s_1 ~ leb, gt s.val s_1 * f s_1) ^ (n + 1))) + ∫ s ~ leb, gt a s * (↑(n + 1) * (∫ s_1 ~ leb, gt s.val s_1 * f s_1) ^ (n + 1 - 1) * f s))) / ↑(n + 1).factorial
  simp [← int_div, Nat.factorial_succ]; icongr s; /-> s : Act  ⊢ gt a s * (f s * ((∫ r ~ leb, gt s.val r * f r) ^ n / ↑n.factorial)) = gt a s * ((↑n + 1) * (∫ s_1 ~ leb, gt s.val s_1 * f s_1) ^ n * f s) / ((↑n + 1) * ↑n.factorial) -/ field_simp
theorem ito_exp (f : Act → ℝ) (h : BM f := by cont) : Ito (fun a _ ↦ (∫ s ~ leb, gt a s * f s).exp) 1 (fun a _ ↦ (∫ s ~ leb, gt a.val s * f s).exp)
    fun a _ ↦ f a * (∫ s ~ leb, gt a.val s * f s).exp := ito_det (exp_gt ·)

def ord (a : ℝ) : Vec
  | 0, _ => 1
  | j + 1, x => gt a (x 0) * ∏ i ∈ range j, gt (x i).val (x (i + 1))
def Iw (t : ℝ) (v : Act → ℝ) (F : Vec) (a : ℝ) : ℝ := ∑ j ∈ range 61, t ^ j * ∫ x ~ cube leb j, ord a j x * (tens v j x * F j x)
@[fun_prop] theorem bm_ord (j) : BM fun p : ℝ × Pt ↦ ord p.1 j p.2 := by cases j <;> simp only [ord] <;> cont
theorem Iw_eq (h : BM v ∧ BV F := by cont) : Iw t v F a = F 0 1 + ∫ s ~ leb, gt a s * (t * v s * Iw t v (der s F) s.val) := by
  have this (j s x) : ord a (j + 1) (cons s x) = gt a s * ord s.val j x := by cases j <;> simp [ord, prod_range_succ', mul_comm]
  isplit [Iw, mul_sum]; rw [sum_range_succ', sum_range_succ _ 60, add_comm]; simp only [der_60 _ _ 60 le_rfl, Pi.zero_apply, mul_zero, integral_zero, add_zero]
  --> ⊢ (t ^ 0 * ∫ x ~ cube leb 0, ord a 0 x * (tens v 0 x * F 0 x)) + ∑ k ∈ range 60, t ^ (k + 1) * ∫ x ~ cube leb (k + 1), ord a (k + 1) x * (tens v (k + 1) x * F (k + 1) x) = F 0 1 + ∑ x ∈ range 60, ∫ x_1 ~ leb, gt a x_1 * (t * v x_1 * (t ^ x * ∫ x_2 ~ cube leb x, ord x_1.val x x_2 * (tens v x x_2 * der x_1 F x x_2)))
  refine congrArg₂ _ (by ipush [cube]; simp [ord, tens]) (sum_congr rfl fun j k ↦ ?_)
  --> j : ℕ;  k : j ∈ range 60
  --> ⊢ t ^ (j + 1) * ∫ x ~ cube leb (j + 1), ord a (j + 1) x * (tens v (j + 1) x * F (j + 1) x) = ∫ x ~ leb, gt a x * (t * v x * (t ^ j * ∫ x_1 ~ cube leb j, ord x.val j x_1 * (tens v j x_1 * der x F j x_1)))
  ipush [cube, this, der, if_pos (mem_range.1 k)]; ipull; icongr s x; simp only [tens, prod_range_succ', cons_zero, cons_succ]; /-> s : Act;  x : Pt  ⊢ t ^ (j + 1) * (gt a s * ord s.val j x * ((∏ k ∈ range j, v (x k)) * v s * F (j + 1) (cons s x))) = gt a s * (t * v s * (t ^ j * (ord s.val j x * ((∏ k ∈ range j, v (x k)) * F (j + 1) (cons s x))))) -/ ring
theorem Iw_zero : Iw t v F 0 = ipv t 1 (tens v) F := sum_congr rfl fun j _ ↦ by ipush [Γ, ← gt.eq_1]; /-> ⊢ t ^ j * ∫ x ~ cube leb j, ord 0 j x * (tens v j x * F j x) = t ^ j * 1 j * ∫ x ~ cube leb j, (∏ x_1 ∈ range (j - 1), gt (x x_1).val (x (x_1 + 1))) * (tens v j x * F j x) -/ cases j <;> simp [ord]

theorem II_add (h : BV F := by cont) (k : BV F' := by cont) : II t (F + F') = fun τ ↦ II t F τ + II t F' τ := funext fun _ ↦ It_add
theorem II_sub (h : BV F := by cont) (k : BV F' := by cont) : II t (F - F') = fun τ ↦ II t F τ - II t F' τ := funext fun _ ↦ It_sub
theorem II_smul : II t (c • F) = fun τ ↦ c * II t F τ := funext fun _ ↦ It_smul
theorem II_sum {F : ι → Vec} (h : ∀ i ∈ I, BV (F i) := by cont) : II t (∑ i ∈ I, F i) = fun τ ↦ ∑ i ∈ I, II t (F i) τ := funext fun _ ↦ It_sum
theorem II_low {τ} (h : ∀ j, 1 < j → F j = 0) (k : BV F := by cont) :
    II t F τ = F 0 1 + t * (∫ s ~ leb, F 1 (cons s 1)) - ∫ s ~ cnt τ, F 1 (cons s 1) := by
  rw [II, It_low h]; isplit [sd_mixl, gt_zero]; /-> ⊢ F 0 1 + ((-1 * ∫ s ~ cnt τ, F 1 (cons s 1)) + t * ∫ s ~ leb, F 1 (cons s 1)) = … -/ ring
theorem Ev_Jv (h : 0 ≤ t ∧ BM v := by cont) (k : BV F := by cont) : Ev t v (Jv t v F) = F 0 1 :=   ((ito_It 1 _ F).dynkin 0).trans (by simp [← add_mul, ← mul_add, Ev])
theorem Ev_II (h : 0 ≤ t ∧ BM v := by cont) (k : BV F := by cont) : Ev t v (II t F) = ipv t 1 (tens v) F := by
  rw [← Iw_zero]; unfold II; generalize (0 : ℝ) = a
  --> a : ℝ  ⊢ (Ev t v fun τ => It (mixl (-1) (fun x => t) (cnt τ)) F a) = Iw t v F a
  induction F using vec_ind generalizing a with
  --> k : ∀ (j : ℕ), BM (0 j)  ⊢ (Ev t v fun τ => It (mixl (-1) (fun x => t) (cnt τ)) 0 a) = Iw t v 0 a
  | zero => simp [Ev, Iw]
  --> i : ∀ (s : Act), (∀ (j : ℕ), BM (der s F j)) → ∀ (a : ℝ), (Ev t v fun τ => It (mixl (-1) (fun x => t) (cnt τ)) (der s F) a) = Iw t v (der s F) a
  | step F i => rw [(ito_It _ _ F).dynkin a, Iw_eq]; congr! 4 with s; rw [← i s (by cont), ← Ev_mul]; congr! 2; /-> s : Act;  x✝ : Conf  ⊢ t * (1 - v s) * (It (mixl (-1) (fun x => t) (cnt x✝)) F s.val + -1 * It (mixl (-1) (fun x => t) (cnt x✝)) (der s F) s.val - It (mixl (-1) (fun x => t) (cnt x✝)) F s.val) + t * It (mixl (-1) (fun x => t) (cnt x✝)) (der s F) s.val = t * v s * It (mixl (-1) (fun x => t) (cnt x✝)) (der s F) s.val -/ ring
theorem Ev_It_mul (e2 : e ^ 2 = 1) (h : 0 ≤ t ∧ BM v) (k : BV F) (l : BV F') (hb : b = fun s ↦ e * (t * (v s - 1))) :
    (Ev t v fun τ ↦ It (mixl e b (cnt τ)) F a * It (mixl e b (cnt τ)) F' a) = Iw t (1 - v ·) (F * F') a := by
  subst hb
  --> ⊢ (Ev t v fun τ => It (mixl e (fun s => e * (t * (v s - 1))) (cnt τ)) F a * It (mixl e (fun s => e * (t * (v s - 1))) (cnt τ)) F' a) = Iw t (fun x => 1 - v x) (F * F') a
  induction F using vec_ind generalizing a F' with
  --> k : ∀ (j : ℕ), BM (0 j)  ⊢ (Ev t v fun τ => It … 0 a * …) = Iw t (fun x => 1 - v x) (0 * F') a
  | zero => simp [Ev, Iw]
  | step F i =>
    --> i : ∀ (s : Act) {F' : Vec} {a : ℝ}, (∀ (j : ℕ), BM (der s F j)) → (∀ (j : ℕ), BM (F' j)) → (Ev t v fun τ => It (mixl e (fun s => e * (t * (v s - 1))) (cnt τ)) (der s F) a * It (mixl e (fun s => e * (t * (v s - 1))) (cnt τ)) F' a) = Iw t (fun x => 1 - v x) (der s F * F') a
    rw [((ito_It _ _ F).mul (ito_It _ _ F')).dynkin a, Iw_eq]; congr! 4 with s
    --> s : Act  ⊢ (long)
    rw [der_mul, ← i s (by cont) (by cont), ← Ev_mul]; congr! 2; /-> x✝ : Conf  ⊢ (long) -/ grind
theorem Ev_Jv_mul (h : 0 ≤ t ∧ BM v := by cont) (k : BV F ∧ BV F' := by cont) :
    (Ev t v fun τ ↦ Jv t v F τ * Jv t v F' τ) = ipv t 1 (tens (1 - v ·)) (F * F') := (Ev_It_mul (by simp) h k.1 k.2 (by simp)).trans Iw_zero
theorem int_II_mul (h : 0 ≤ t := by cont) (k : BV F ∧ BV F' := by cont) : ∫ τ ~ poi t, II t F τ * II t F' τ = ipv t 1 F F' :=   Ev_zero.symm.trans ((Ev_It_mul (by simp) ⟨h, .const 0⟩ k.1 k.2 (by simp)).trans (by simp [Iw_zero, ipv, tens]))

/-- The vertex lemma. -/
theorem Ev_sq_le (h0 : 0 < α) (hv : ∀ s, v s ≤ 1) (up : UP fun s ↦ 1 - α + α * v s) (h : 0 ≤ t ∧ BM v := by cont) (k : BV F := by cont) :
    Ev t v (II t F · ^ 2) ≤ (t * ∫ s ~ leb, α * v s ^ 2 / (1 - α + α * v s)).exp * ipv t (α⁻¹ ^ ·) F F := by
  obtain ⟨_, _⟩ := h
  --> left✝ : 0 ≤ t;  right✝ : BM v
  have d := ito_exp fun s ↦ -(t * (α * v s ^ 2 / (1 - α + α * v s)))
  --> d : Ito (fun a x => Real.exp (∫ s ~ leb, gt a s * -(t * (α * v s ^ 2 / (1 - α + α * v s))))) 1 (fun a x => Real.exp (∫ s ~ leb, gt a.val s * -(t * (α * v s ^ 2 / (1 - α + α * v s))))) fun a x => -(t * (α * v a ^ 2 / (1 - α + α * v a))) * Real.exp (∫ s ~ leb, gt a.val s * -(t * (α * v s ^ 2 / (1 - α + α * v s))))
  have this (a) : (Ev t v fun τ ↦ (∫ s ~ leb, gt a s * -(t * (α * v s ^ 2 / (1 - α + α * v s)))).exp * It (mixl (-1) (fun _ ↦ t) (cnt τ)) F a ^ 2) ≤
      Iw (t * α⁻¹) (fun _ ↦ 1) (F * F) a := by
    induction F using vec_ind generalizing a with
    --> k : ∀ (j : ℕ), BM (0 j)
    --> ⊢ (Ev t v fun τ => … * It (mixl (-1) (fun x => t) (cnt τ)) 0 a ^ 2) ≤ Iw (t * α⁻¹) (fun x => 1) (0 * 0) a
    | zero => simp [Ev, Iw]
    | step F i =>
      --> i : ∀ (s : Act), (∀ (j : ℕ), BM (der s F j)) → ∀ (a : ℝ), (Ev t v fun τ => Real.exp (∫ s ~ leb, gt a s * -(t * (α * v s ^ 2 / (1 - α + α * v s)))) * It (mixl (-1) (fun x => t) (cnt τ)) (der s F) a ^ 2) ≤ Iw (t * α⁻¹) (fun x => 1) (der s F * der s F) a
      rw [(d.mul ((ito_It _ _ F).pow 2)).dynkin a, Iw_eq]; refine add_le_add (by simp [sq]) ?_; imono s
      --> s : Act  ⊢ (long)
      grw [der_mul, ← i s (by cont), ← Ev_mul (c := _ * 1)]; gcongr 1; refine Ev_mono fun τ ↦ ?_
      --> τ : Conf  ⊢ (long)
      have := up.pos s; generalize It _ F _ = x; generalize It _ _ _ = y; generalize integral (G := ℝ) leb.toMeasure _ = z
      --> this : 0 < 1 - α + α * v s;  x y z : ℝ
      --> ⊢ t * (1 - v s) * (Real.exp z * (x + -1 * y) ^ 2 - Real.exp z * x ^ 2) + (… * Real.exp z * x ^ 2 + ↑2 * x ^ (2 - 1) * (t * y) * Real.exp z) ≤ t * α⁻¹ * 1 * (Real.exp z * y ^ 2)
      generalize e : 1 - α + α * v s = D at this
      --> D : ℝ;  e : 1 - α + α * v s = D;  this : 0 < D
      --> ⊢ … + (-(t * (α * v s ^ 2 / D)) * Real.exp z * x ^ 2 + …) ≤ t * α⁻¹ * 1 * (Real.exp z * y ^ 2)
      linear_combination (norm := (apply le_of_eq; push_cast; field_simp; subst e; ring)) z.exp * t / α / D * sq_nonneg (D * y - α * v s * x)
  --> this : ∀ (a : ℝ), (Ev t v fun τ => Real.exp (∫ s ~ leb, gt a s * -(t * (α * v s ^ 2 / (1 - α + α * v s)))) * It (mixl (-1) (fun x => t) (cnt τ)) F a ^ 2) ≤ Iw (t * α⁻¹) (fun x => 1) (F * F) a
  have := this 0; isplit [Ev_mul, gt_zero, Iw_zero, Real.exp_neg, inv_mul_le_iff₀] at this
  --> this : (Ev t v fun τ => It (mixl (-1) (fun x => t) (cnt τ)) F 0 ^ 2) ≤ Real.exp (t * ∫ x ~ leb, α * v x ^ 2 / (1 - α + α * v x)) * ipv (t * α⁻¹) 1 (tens fun x => 1) (F * F)
  exact this.trans_eq (by simp [ipv, tens, mul_pow])

end AP.Nx
end
end

section -- S.Defs
/-! The inner product of sector `k` at one rate, atoms, and what S needs from P. -/

open MeasureTheory Finset Numerics

noncomputable section
set_option maxHeartbeats 400000

namespace AP.Sx
open Ex Nx Hx

def W0 (k i j : ℕ) : ℝ := if i = 0 then if j ≤ k then 1 / (N_c i * N_t i ^ j * (k - j).factorial) else 0 else 0
def dt (k : ℕ) (f g : Vec) : ℝ := ip (W0 k) (fun _ ↦ f) fun _ ↦ g
def nm (k : ℕ) (f : Vec) : ℝ := √(dt k f f)
def atom (k : ℕ) (m : ℝ) (u : Act → ℝ) : Vec := fun j x ↦ m ^ (k - j) * tens u j x

variable {ι : Type*} {s : Finset ι} {k : ℕ} {f g g' : Vec} {F : ι → Vec} {c m : ℝ} {u v : Act → ℝ}

theorem sum_upto (f : ℕ → ℝ) (h : k < 61) : ∑ j ∈ range 61, (if j ≤ k then f j else 0) = ∑ j ∈ range (k + 1), f j := by rw [← sum_filter]; congr 1; /-> ⊢ {a ∈ range 61 | a ≤ k} = range (k + 1) -/ grind
theorem dt_eq (h : k < 61) : dt k f g = ∑ j ∈ range (k + 1), (∫ x ~ Γ j, f j x * g j x) / (k - j).factorial := by
  rw [dt, ip, sum_eq_single_of_mem 0 (by simp) fun _ _ e ↦ by simp [W0, e], ← sum_upto _ h]; congr! 1; rw [W0, if_pos rfl]; split_ifs; field_simp; /-> a✝ : x✝ ∈ range 61;  h✝ : ¬x✝ ≤ k  ⊢ N_c 0 * N_t 0 ^ x✝ * 0 * ∫ x ~ Γ x✝, f x✝ x * g x✝ x = 0 -/ simp
theorem dt_comm : dt k f g = dt k g f := ip_comm
theorem dt_smul : dt k f (c • g) = c * dt k f g := ip_smul
theorem smul_dt : dt k (c • f) g = c * dt k f g := smul_ip
theorem dt_add (h : BV f ∧ BV g ∧ BV g' := by cont) : dt k f (g + g') = dt k f g + dt k f g' := have := h.2; ip_add
theorem dt_sub (h : BV f ∧ BV g ∧ BV g' := by cont) : dt k f (g - g') = dt k f g - dt k f g' := have := h.2; ip_sub
theorem add_dt (h : BV f ∧ BV g ∧ BV g' := by cont) : dt k (g + g') f = dt k g f + dt k g' f := have := h.2; add_ip
theorem sub_dt (h : BV f ∧ BV g ∧ BV g' := by cont) : dt k (g - g') f = dt k g f - dt k g' f := have := h.2; sub_ip
theorem dt_sum (a : BV f := by cont) (b : ∀ i ∈ s, BV (F i) := by cont) : dt k f (∑ i ∈ s, F i) = ∑ i ∈ s, dt k f (F i) := by unfold dt; /-> ⊢ (ip (W0 k) (fun x => f) fun x => ∑ i ∈ s, F i) = ∑ i ∈ s, ip (W0 k) (fun x => f) fun x => F i -/ rw [← ip_sum, sum_fn s fun i _ ↦ F i]
theorem sum_dt (a : BV f := by cont) (b : ∀ i ∈ s, BV (F i) := by cont) : dt k (∑ i ∈ s, F i) f = ∑ i ∈ s, dt k (F i) f := by rw [dt_comm, dt_sum]; /-> ⊢ ∑ i ∈ s, dt k f (F i) = ∑ i ∈ s, dt k (F i) f -/ simp only [dt_comm]
theorem nm_sq : nm k f ^ 2 = dt k f f := nrm_sq
theorem nm_smul : nm k (c • f) = |c| * nm k f := nrm_smul
theorem nm_comm : nm k (f - g) = nm k (g - f) := nrm_comm
theorem abs_dt (h : BV f ∧ BV g := by cont) : |dt k f g| ≤ nm k f * nm k g := abs_ip_le
theorem nm_add (h : BV f ∧ BV g := by cont) : nm k (f + g) ≤ nm k f + nm k g := nrm_add
theorem nm_tri (g') (h : BV f ∧ BV g ∧ BV g' := by cont) : nm k (f - g) ≤ nm k (f - g') + nm k (g' - g) := have := h.2; nrm_tri fun _ ↦ g'
theorem nm_sum (h : ∀ i ∈ s, BV (F i) := by cont) : nm k (∑ i ∈ s, F i) ≤ ∑ i ∈ s, nm k (F i) :=
  le_sum_of_subadditive_on_pred (nm k) (BV ·) (by simp [nm, dt, ip]) (fun _ _ _ _ ↦ nm_add) (by cont) F h
theorem dt_atom (h : k < 61) (b : BM u ∧ BM v := by cont) : dt k (atom k m u) (atom k c v) = (m * c + ∫ s ~ leb, u s * v s) ^ k / k.factorial := by
  rw [dt_eq h, add_comm (m * c), add_pow, sum_div]; congr! 1 with j l
  --> j : ℕ;  l : j ∈ range (k + 1)
  --> ⊢ (∫ x ~ Γ j, atom k m u j x * atom k c v j x) / ↑(k - j).factorial = (∫ s ~ leb, u s * v s) ^ j * (m * c) ^ (k - j) * ↑(k.choose j) / ↑k.factorial
  simp only [atom, tens, mul_mul_mul_comm (m ^ _), ← prod_mul_distrib, int_const_mul]
  --> ⊢ (m ^ (k - j) * c ^ (k - j) * ∫ x ~ Γ j, ∏ x_1 ∈ range j, u (x x_1) * v (x x_1)) / ↑(k - j).factorial = …
  erw [int_Γ_tens fun s ↦ u s * v s, Nat.cast_choose _ (mem_range_succ_iff.1 l), mul_pow]; /-> ⊢ m ^ (k - j) * c ^ (k - j) * ((∫ s ~ leb, u s * v s) ^ j / ↑j.factorial) / ↑(k - j).factorial = (∫ s ~ leb, u s * v s) ^ j * (m ^ (k - j) * c ^ (k - j)) * (↑k.factorial / (↑j.factorial * ↑(k - j).factorial)) / ↑k.factorial -/ field_simp

def CC : ℝ := Real.exp (N_H * 16)
def kp (k : ℕ) (ψ : SLaw (Act × Act)) (l : ℝ) : Vec :=
  atom k (∮ z ~ ψ, min l (z.1.val * z.2.val)) fun s ↦ ∮ z ~ ψ, if s.val * (z.1.val * z.2.val) < l then z.1.val * z.2.val else 0
def zeta (k : ℕ) (s : Finset ι) (f P : ι → ℝ) (ψ : ι → SLaw (Act × Act)) (t l : ℝ) : Vec := ∑ c ∈ s, (f c * Real.exp (-(t * (l / P c)))) • kp k (ψ c) l

def Slid (k : ℕ) (n : Rep) (Z : ℕ → Vec) (d : ℕ → ℝ) (T : ℝ) : Prop := ∃ (ι : Type) (s : Finset ι) (f P ψ : ι → _), (∀ c, 1 ≤ P c) ∧
  (∀ i j x, Mr k (acts N_y) n n i j x = pwr k i j * ∫ l ~ acts N_y, zeta k s f P ψ (N_t i) l.val j x) ∧
  ∑ c ∈ s, |f c| * nm k (kp k (ψ c) CC) / √(CC / P c) ^ k ≤ T ∧ ∑ i ∈ range 132, d i * nm k (zeta k s f P ψ (N_t i) CC - Z i) ^ 2 ≤ 1

end AP.Sx
end
end

section -- Q.Defs
/-! Trains, and the equation that Q solves. -/

open Finset Numerics Matrix

noncomputable section

namespace AP.Qx

abbrev St := Fin 512
abbrev Mat := Matrix St St ℝ
abbrev Ix (m : ℕ) := Fin m → St

structure Tr where
  K : ℕ → Mat
  R : ℕ → ℝ → Mat

def poly (x : ℕ) (ξ : ℝ) : ℝ := ∑ d ∈ range (Q_deg x), Q_cf x d * Q_T d ξ

/-- As stored, in a gauge that suits fixed point. -/
def rawM (i w p : ℕ) (ξ : ℝ) : Mat := .of fun a b ↦
  if b < Q_dim i (p + 1) ∧ Q_lo (Q_col i w p b) ≤ a ∧ a < Q_lo (Q_col i w p b) + Q_len (Q_col i w p b)
  then poly (Q_ent (Q_col i w p b) + (a - Q_lo (Q_col i w p b))) ξ else 0

def mat (i w p : ℕ) (ξ : ℝ) : Mat := .of fun a b ↦ rawM i w p ξ a b * Q_gauge i w p a b

def tr (i : ℕ) : Tr := ⟨fun p ↦ mat i 0 p 1, mat i 1⟩

variable {m : ℕ}

def kron (M : Fin m → Mat) : Matrix (Ix m) (Ix m) ℝ := .of fun a b ↦ ∏ i, M i (a i) (b i)

def sel (I : ℕ) (M : Fin m → Mat) (i : Fin m) : Mat := if I / 2 ^ i.1 % 2 = 1 then M i else 1

/-- `∑ γ_I ⊗_{i ∈ I} M_i`, over bit masks. -/
def genM (γ : ℕ → ℝ) (M : Fin m → Mat) : Matrix (Ix m) (Ix m) ℝ := ∑ I ∈ Ico 1 (2 ^ m), γ I • kron (sel I M)

/-- `X 0` is the ordered exponential applied to `X 16`. -/
structure Solves (T : Fin m → Tr) (γ : ℕ → ℕ → ℝ → ℝ) (X : ℕ → Ix m → ℝ) (Y : ℕ → ℝ → Ix m → ℝ) : Prop where
  cts : ∀ p < 16, ∀ s, Continuous (Y p · s)
  ode : ∀ p < 16, ∀ ξ ∈ Set.Icc (-1) 1, ∀ s, Y p ξ s = X (p + 1) s + ∫ η in ξ..1, (genM (γ · p η) (fun i ↦ (T i).R p η) *ᵥ Y p η) s
  cut : ∀ p < 16, X p = kron (fun i ↦ (T i).K p) *ᵥ Y p (-1)

end AP.Qx
end
end

section -- W.Train
open MeasureTheory Finset Numerics

noncomputable section
set_option maxHeartbeats 400000

namespace AP.Nx
open Ex Nx

/-! Trains as vectors. Their moments solve Q's equation. -/

open Qx Matrix

/-- `K q * .. * K (p - 1)`, and 0 if `p < q`. -/
def Ks (T : Tr) (q : ℕ) : ℕ → Mat
  | 0 => if q = 0 then 1 else 0
  | p + 1 => if q = p + 1 then 1 else Ks T q p * T.K p

/-- `dg t f = f / rt t`. -/
def rt (t : ℝ) (p : ℕ) (ξ : ℝ) : ℝ := √(t * (N_H / 2 * sx p ξ))

/-- From a state at cut `q` (before `K q`), across a first leg `s`, to a state at cut `pan s + 1`. -/
def leg (t : ℝ) (T : Tr) (q : ℕ) (a b : St) : Act → ℝ := dg t fun p ξ ↦ (Ks T q (p + 1) * T.R p ξ) a b

/-- The part of the train to the right of state `a` at cut `q`. -/
def right (t : ℝ) (T : Tr) (out : St → ℝ) (q : ℕ) (a : St) : Vec
  | 0, _ => (Ks T q 16 *ᵥ out) a
  | j + 1, x => ∑ b, leg t T q a b (x 0) * right t T out (pan (x 0) + 1) b j fun i ↦ x (i + 1)

def train (t : ℝ) (T : Tr) (init out : St → ℝ) : Vec := ∑ a, init a • right t T out 0 a

/-- Continuous, with at most `J` legs. -/
structure Nil (T : Tr) (J : ℕ) : Prop where
  cts : ∀ p a b, Continuous (T.R p · a b)
  lev : ∃ l : ℕ → St → ℕ, ∀ p < 16, ∀ a b, (T.K p a b ≠ 0 → l p a ≤ l (p + 1) b) ∧ ∀ ξ, T.R p ξ a b ≠ 0 → l (p + 1) a < l (p + 1) b ∧ l (p + 1) b ≤ J

def Val {m} (T : Fin m → Tr) (γ : ℕ → ℕ → ℝ → ℝ) (init out : Fin m → St → ℝ) (z : ℝ) : Prop :=
  ∃ X Y, Solves T γ X Y ∧ X 16 = (fun s ↦ ∏ i, out i (s i)) ∧ (fun s ↦ ∏ i, init i (s i)) ⬝ᵥ X 0 = z

variable {t a : ℝ} {T T' : Tr} {init out init' out' : St → ℝ} {q j J m : ℕ} {σ : St} {x : Pt} {s : Act} {v : Act → ℝ} {γ : ℕ → ℕ → ℝ → ℝ} {n : SLaw Act}

@[simp] theorem Ks_self : Ks T q q = 1 := by cases q <;> simp [Ks]
theorem Ks_lt {p} (h : p < q) : Ks T q p = 0 := by induction p <;> grind [Ks]
theorem Ks_left {p} (h : q < p) : Ks T q p = T.K q * Ks T (q + 1) p := by
  induction p, h using Nat.le_induction with
  --> ⊢ Ks T q q.succ = T.K q * Ks T (q + 1) q.succ
  | base => simp [Ks]
  --> h : q.succ ≤ p;  e : Ks T q p = T.K q * Ks T (q + 1) p
  --> ⊢ Ks T q (p + 1) = T.K q * Ks T (q + 1) (p + 1)
  | succ p h e => rw [Ks, Ks, if_neg (by omega), if_neg (by omega), e, mul_assoc]
theorem right_big (h : 16 < q) : right t T out q σ j x = 0 := by
  have (p : ℕ) (k : p < 16) : Ks T q (p + 1) = 0 := Ks_lt (by omega)
  cases j <;> by_cases k : pan (x 0) < 16 <;> simp [right, leg, dg, pw, Ks_lt h, this, k]
theorem leg_eq {b} (h : pan s < 16) : leg t T q σ b s = (Ks T q (pan s + 1) * T.R (pan s) (xi s)) σ b / rt t (pan s) (xi s) := by rw [leg, dg_eq, pw, if_pos h, rt]
theorem le_pan (h : sx q (-1) < s.val) : q ≤ pan s := by
  rw [← sx_pan, sx, sx, Real.exp_lt_exp] at h; rw [← Nat.lt_succ_iff]; rify; /-> h : N_H * (↑q + 1 / 2) + N_H / 2 * -1 < N_H * (↑(pan s) + 1 / 2) + N_H / 2 * xi s  ⊢ ↑q < ↑(pan s) + 1 -/ nlinarith [N_H_pos, (xi_mem s).2]
@[fun_prop] theorem bm_right {Z : Type*} [MeasurableSpace Z] {q : Z → ℕ} {x : Z → Pt} (h : ∀ p a b, Continuous (T.R p · a b)) (hq : Measurable q) (hx : Measurable x) :
    BM fun z ↦ right t T out (q z) σ j (x z) := by
  suffices ∀ q, BM (right t T out q σ j) by
    --> this : ∀ (q : ℕ), BM (right t T out q σ j)
    convert (by cont : BM fun z ↦ ∑ p ∈ range 17, if q z = p then right t T out p σ j (x z) else 0); simp; /-> x✝ : Z  ⊢ 17 ≤ q x✝ → right t T out (q x✝) σ j (x x✝) = 0 -/ exact right_big
  clear hq hx; induction j generalizing σ with intro q
  --> q : ℕ  ⊢ BM (right t T out q σ 0)
  | zero => exact .const _
  | succ j i =>
    --> i : ∀ {σ : St} (q : ℕ), BM (right t T out q σ j);  q : ℕ  ⊢ BM (right t T out q σ (j + 1))
    have (q : ℕ) (σ x) : right t T out q σ j x = ∑ p ∈ range 17, if q = p then right t T out p σ j x else 0 := by simp; /-> ⊢ 17 ≤ q → right t T out q σ j x = 0 -/ exact right_big
    eta_expand; simp only [right]; simp only [this (_ + 1), leg, mul_apply]; /-> ⊢ BM fun a => ∑ x, dg t (fun p ξ => ∑ j, Ks T q (p + 1) σ j * T.R p ξ j x) (a 0) * ∑ p ∈ range 17, if pan (a 0) + 1 = p then right t T out p x j fun i => a (i + 1) else 0 -/ cont
@[fun_prop] theorem bm_train (h : ∀ p a b, Continuous (T.R p · a b)) : BM (train t T init out j) := by cont

/-- Levels: `P q a j` says that `a` may be followed by `j` legs. -/
theorem right_supp (P : ℕ → St → ℕ → Prop) (h : ∀ a, out a ≠ 0 → P 16 a 0)
    (k : ∀ p < 16, ∀ a b j, P (p + 1) b j → (T.K p a b ≠ 0 → P p a j) ∧ ∀ ξ, T.R p ξ a b ≠ 0 → P (p + 1) a (j + 1)) (e : right t T out q σ j x ≠ 0) : P q σ j := by
  have K {q p a b j} (hp : p ≤ 16) (e : Ks T q p a b ≠ 0) (h : P p b j) : P q a j := by
    induction p generalizing b with (rw [Ks] at e; split_ifs at e; obtain ⟨rfl, -⟩ := ite_ne_right_iff.1 e; subst q; exact h)
    --> hp : 0 ≤ 16;  h : P 0 b j;  h✝ : ¬q = 0;  e : 0 a b ≠ 0
    | zero => simp at e
    --> i : ∀ {b : St}, p ≤ 16 → Ks T q p a b ≠ 0 → P p b j → P q a j;  hp : p + 1 ≤ 16;  h : P (p + 1) b j
    --> h✝ : ¬q = p + 1;  e : (Ks T q p * T.K p) a b ≠ 0
    | succ p i => rw [Matrix.mul_apply] at e; obtain ⟨c, -, e⟩ := exists_ne_zero_of_sum_ne_zero e; /-> e✝ : ∑ j, Ks T q p a j * T.K p j b ≠ 0;  c : St;  e : Ks T q p a c * T.K p c b ≠ 0 -/ exact i (by omega) (left_ne_zero_of_mul e) ((k p hp _ _ _ h).1 (right_ne_zero_of_mul e))
  induction j generalizing q σ x with (simp only [right, mulVec, dotProduct] at e; obtain ⟨b, -, e⟩ := exists_ne_zero_of_sum_ne_zero e; obtain ⟨e, f⟩ := mul_ne_zero_iff.1 e)
  --> e✝¹ : ∑ x, Ks T q 16 σ x * out x ≠ 0;  b : St;  e✝ : Ks T q 16 σ b * out b ≠ 0;  e : Ks T q 16 σ b ≠ 0
  --> f : out b ≠ 0  ⊢ P q σ 0
  | zero => exact K le_rfl e (h _ f)
  | succ j i =>
    --> i : ∀ {q : ℕ} {σ : St} {x : Pt}, right t T out q σ j x ≠ 0 → P q σ j
    --> e✝¹ : (∑ b, leg t T q σ b (x 0) * right t T out (pan (x 0) + 1) b j fun i => x (i + 1)) ≠ 0;  b : St
    --> e✝ : (leg t T q σ b (x 0) * right t T out (pan (x 0) + 1) b j fun i => x (i + 1)) ≠ 0
    --> e : leg t T q σ b (x 0) ≠ 0;  f : (right t T out (pan (x 0) + 1) b j fun i => x (i + 1)) ≠ 0
    --> ⊢ P q σ (j + 1)
    obtain ⟨l, e⟩ := ite_ne_right_iff.1 (left_ne_zero_of_mul e); simp only [Matrix.mul_apply] at e; obtain ⟨c, -, e⟩ := exists_ne_zero_of_sum_ne_zero e
    --> l : pan (x 0) < 16;  e✝ : ∑ j, Ks T q (pan (x 0) + 1) σ j * T.R (pan (x 0)) (xi (x 0)) j b ≠ 0
    --> c : St;  e : Ks T q (pan (x 0) + 1) σ c * T.R (pan (x 0)) (xi (x 0)) c b ≠ 0
    exact K l (left_ne_zero_of_mul e) ((k _ l _ _ _ (i f)).2 _ (right_ne_zero_of_mul e))
theorem Nil.top (h : Nil T J) (k : J < j) : right t T out q σ j x = 0 := by
  obtain ⟨l, h⟩ := h.2; by_contra e
  --> l : ℕ → St → ℕ
  --> h : ∀ p < 16, ∀ (a b : St), (T.K p a b ≠ 0 → l p a ≤ l (p + 1) b) ∧ ∀ (ξ : ℝ), T.R p ξ a b ≠ 0 → l (p + 1) a < l (p + 1) b ∧ l (p + 1) b ≤ J
  --> e : ¬right t T out q σ j x = 0  ⊢ False
  have := right_supp (fun q a j ↦ j = 0 ∨ l q a + j ≤ J) (by simp) (fun p k a b ↦ by have := h p k a b; grind) e; /-> this : j = 0 ∨ l q σ + j ≤ J -/ omega
theorem der_right (h : Nil T 59) : der s (right t T out q σ) = ∑ b, leg t T q σ b s • right t T out (pan s + 1) b := by
  ext j x; simp [der, right]; intro k; /-> j : ℕ;  x : Pt;  k : 60 ≤ j  ⊢ 0 = ∑ b, leg t T q σ b s * right t T out (pan s + 1) b j fun i => x i -/ simp [h.top k]
theorem It_der (h : Nil T 59) : It n (der s (right t T out q σ)) a = ∑ b, leg t T q σ b s * It n (right t T out (pan s + 1) b) a := by
  have := h.1; /-> this : ∀ (p : ℕ) (a b : St), Continuous fun x => T.R p x a b -/ isimp [der_right h, It_sum, It_smul]
theorem It_train (h : Nil T 59) : It n (train t T init out) a = ∑ b, init b * It n (right t T out 0 b) a := by have := h.1; isimp [train, It_sum, It_smul]
theorem It_cut (h : Nil T 59) (hq : q < 16) (k : ∀ s : Act, a < s.val → q ≤ pan s) :
    It n (right t T out q σ) a = ∑ b, T.K q σ b * It n (right t T out (q + 1) b) a := by
  have := h.1; isimp [← It_smul, ← It_sum]; rw [It_eq, It_eq]; refine congrArg₂ _ ?_ (sd_congr fun s ↦ ?_)
  --> this : ∀ (p : ℕ) (a b : St), Continuous fun x => T.R p x a b
  --> ⊢ right t T out q σ 0 1 = (∑ i, T.K q σ i • right t T out (q + 1) i) 0 1
  · simp [right, Ks_left hq, ← mulVec_mulVec]; /-> ⊢ (T.K q *ᵥ Ks T (q + 1) 16 *ᵥ out) σ = ∑ x, T.K q σ x * (Ks T (q + 1) 16 *ᵥ out) x -/ rfl
  --> this : ∀ (p : ℕ) (a b : St), Continuous fun x => T.R p x a b;  s : Act
  --> ⊢ gt a s * It n (der s (right t T out q σ)) s.val = gt a s * It n (der s (∑ i, T.K q σ i • right t T out (q + 1) i)) s.val
  simp only [gt, boole_mul]; congr! 2 with l; ext j x
  --> l : a < s.val;  j : ℕ;  x : Pt
  --> ⊢ der s (right t T out q σ) j x = der s (∑ i, T.K q σ i • right t T out (q + 1) i) j x
  simp only [der, Finset.sum_apply, Pi.smul_apply, smul_eq_mul, right, cons_zero, leg, dg, pw, Ks_left (Nat.lt_succ_of_le (k s l)), mul_assoc, mul_apply (M := T.K q)]
  by_cases u : j < 60 <;> by_cases w : pan s < 16 <;> simp [u, w, sum_div, sum_mul, mul_sum, mul_div_assoc, mul_assoc]; /-> u : j < 60;  w : pan s < 16  ⊢ ∑ b, ∑ x_1, T.K q σ x_1 * ((Ks T (q + 1) (pan s + 1) * T.R (pan s) (xi s)) x_1 b / √(t * (N_H / 2 * s.val)) * right t T out (pan s + 1) b j fun i => x i) = ∑ x_1, ∑ i, T.K q σ x_1 * ((Ks T (q + 1) (pan s + 1) * T.R (pan s) (xi s)) x_1 i / √(t * (N_H / 2 * s.val)) * right t T out (pan s + 1) i j fun i => x i) -/ rw [sum_comm]

theorem int_gt (s : Act) (h : BM v) : ∫ r ~ leb, gt s.val r * v r = ∫ x in s.val..250000, v (clip x) := by
  have := int_leb fun x ↦ if s.val < x then v (clip x) else 0; simp only [clip_self] at this
  --> this : (∫ s_1 ~ leb, if s.val < s_1.val then v s_1 else 0) = ∫ (s_1 : ℝ) in 1..250000, if s.val < s_1 then v (clip s_1) else 0
  simp only [gt, boole_mul, this]; rw [intervalIntegral.integral_of_le (by cont), intervalIntegral.integral_of_le s.3]
  --> ⊢ ∫ (x : ℝ) in Set.Ioc 1 250000, if s.val < x then v (clip x) else 0 ∂volume = ∫ (x : ℝ) in Set.Ioc s.val 250000, v (clip x) ∂volume
  exact (setIntegral_indicator measurableSet_Ioi).trans (by simp [s.2])

theorem solves_of {T : Fin m → Tr} (Φ : ℕ → ℝ → Ix m → ℝ) {c : ℕ → Ix m → ℝ} {g : ℕ → Ix m → Act → ℝ} (e : ∀ q a σ, Φ q a σ = c q σ + ∫ s ~ leb, gt a s * g q σ s) (b : ∀ q σ, BM (g q σ))
    (h : ∀ s σ, pan s < 16 → N_H / 2 * s.val * g (pan s + 1) σ s = (genM (γ · (pan s) (xi s)) (fun i ↦ (T i).R (pan s) (xi s)) *ᵥ Φ (pan s + 1) s.val) σ)
    (k : ∀ s σ, 16 ≤ pan s → g 16 σ s = 0) (l : ∀ p < 16, Φ p (sx p (-1)) = kron (fun i ↦ (T i).K p) *ᵥ Φ (p + 1) (sx p (-1))) :
    ∃ X Y, Solves T γ X Y ∧ X 16 = c 16 ∧ X 0 = Φ 0 0 := by
  have i {q σ} (x y : ℝ) : IntervalIntegrable (fun x ↦ g q σ (clip x)) volume x y := ⟨BM.integrable' (by cont), BM.integrable' (by cont)⟩
  have f (q σ) (s : Act) : Φ q s.val σ = c q σ - ∫ x in 250000..s.val, g q σ (clip x) := by rw [e, int_gt s (b ..), intervalIntegral.integral_symm]; /-> ⊢ c q σ + -∫ (x : ℝ) in 250000..s.val, g q σ (clip x) = c q σ - ∫ (x : ℝ) in 250000..s.val, g q σ (clip x) -/ rfl
  refine ⟨fun q ↦ Φ q (sx q (-1)), fun p ξ ↦ Φ (p + 1) (clip (sx p ξ)).val, ⟨fun p _ σ ↦ ?_, fun p hp ξ u σ ↦ ?_, fun p h ↦ by rw [clip_sx h neg_one_mem, l p h]⟩, ?_, ?_⟩
  --> p : ℕ;  x✝ : p < 16;  σ : Ix m  ⊢ Continuous fun x => Φ (p + 1) (clip (sx p x)).val σ
  · simp only [f]; /-> ⊢ Continuous fun x => c (p + 1) σ - ∫ (x : ℝ) in 250000..(clip (sx p x)).val, g (p + 1) σ (clip x) -/ exact continuous_const.sub ((intervalIntegral.continuous_primitive i _).comp (by cont))
  --> p : ℕ;  hp : p < 16;  ξ : ℝ;  u : ξ ∈ Set.Icc (-1) 1;  σ : Ix m
  --> ⊢ Φ (p + 1) (clip (sx p ξ)).val σ = Φ (p + 1) (sx (p + 1) (-1)) σ + ∫ (η : ℝ) in ξ..1, ((genM (fun x => γ x p η) fun i => (T i).R p η) *ᵥ Φ (p + 1) (clip (sx p η)).val) σ
  · rw [show sx (p + 1) (-1) = (clip (sx p 1)).val by rw [clip_sx hp one_mem, sx, sx]; push_cast; ring_nf, f, f, ← sub_eq_iff_eq_add', sub_sub_sub_cancel_left,
      intervalIntegral.integral_interval_sub_left (i ..) (i ..), clip_sx hp u, clip_sx hp one_mem,
      ← intervalIntegral.integral_comp_mul_deriv_of_deriv_nonneg (f := sx p) (by cont) (fun x _ ↦ ((hasDerivAt_const_mul _).const_add _).exp) (by cont)]
    --> ⊢ ∫ (x : ℝ) in ξ..1, ((fun x => g (p + 1) σ (clip x)) ∘ sx p) x * (Real.exp (N_H * (↑p + 1 / 2) + N_H / 2 * x) * (N_H / 2)) = …
    refine intervalIntegral.integral_congr_Ioo_of_le u.2 fun x ⟨v, w⟩ ↦ ?_
    --> x : ℝ;  x✝ : x ∈ Set.Ioo ξ 1;  v : ξ < x;  w : x < 1
    --> ⊢ … = ((genM (fun x_1 => γ x_1 p x) fun i => (T i).R p x) *ᵥ Φ (p + 1) (clip (sx p x)).val) σ
    have v := u.1.trans v.le; have c := clip_sx hp ⟨v, w.le⟩; have := h (clip (sx p x)) σ; simp only [pan_of c ⟨v, w⟩] at this
    --> e : ∀ (q : ℕ) (a : ℝ) (σ : Ix m), Φ q a σ = c✝ q σ + ∫ s ~ leb, gt a s * g q σ s
    --> f : ∀ (q : ℕ) (σ : Ix m) (s : Act), Φ q s.val σ = c✝ q σ - ∫ (x : ℝ) in 250000..s.val, g q σ (clip x)
    --> v : -1 ≤ x;  c : (clip (sx p x)).val = sx p x
    --> this : p < 16 → N_H / 2 * (clip (sx p x)).val * g (p + 1) σ (clip (sx p x)) = ((genM (fun x_1 => γ x_1 p x) fun i => (T i).R p x) *ᵥ Φ (p + 1) (clip (sx p x)).val) σ
    rw [← this hp, c, Function.comp, sx]; /-> ⊢ g (p + 1) σ (clip (Real.exp (N_H * (↑p + 1 / 2) + N_H / 2 * x))) * … = N_H / 2 * Real.exp (N_H * (↑p + 1 / 2) + N_H / 2 * x) * g (p + 1) σ (clip (Real.exp (N_H * (↑p + 1 / 2) + N_H / 2 * x))) -/ ring
  --> ⊢ (fun q => Φ q (sx q (-1))) 16 = c 16
  · ext σ; simp only [e]; rw [int_congr (g := fun _ ↦ 0)]; simp; /-> σ : Ix m  ⊢ ∀ (x : Act), gt (sx 16 (-1)) x * g 16 σ x = 0 -/ simpa [gt] using fun s h ↦ k s σ (le_pan h)
  --> ⊢ (fun q => Φ q (sx q (-1))) 0 = Φ 0 0
  · ext σ; simp only [e, show sx 0 (-1) = 1 by simp [sx]; ring]; congr 1
    --> σ : Ix m  ⊢ ∫ s ~ leb, gt 1 s * g 0 σ s = ∫ s ~ leb, gt 0 s * g 0 σ s
    exact integral_congr_ae ((leb_ne 1).mono fun s h ↦ by simp [gt, s.val_pos, s.2.lt_of_ne' h])

theorem Ev_prod_sum (M : Fin m → St → ℝ) (X : Fin m → St → Conf → ℝ) (h : 0 ≤ t ∧ BM v := by cont) (k : ∀ i b, Tame (X i b) := by cont) :
    (Ev t v fun τ ↦ ∏ i, ∑ b, M i b * X i b τ) = ∑ σ : Ix m, (∏ i, M i (σ i)) * Ev t v fun τ ↦ ∏ i, X i (σ i) τ := by
  isimp [Fintype.prod_sum, prod_mul_distrib, Ev_sum, Ev_mul]

theorem val_moment (T : Fin m → Tr) (init out) (e : Fin m → ℝ) (b : Fin m → Act → ℝ) (ht : 0 < t) (hT : ∀ i, Nil (T i) 59) (hb : ∀ i, BM (b i)) (hv : BM v)
    (h : ∀ s, pan s < 16 → ∀ r > 0, rt t (pan s) (xi s) = r → ∀ d u : Fin m → ℝ,
      ∑ I ∈ Ico 1 (2 ^ m), γ I (pan s) (xi s) * ∏ i : Fin m, (if I / 2 ^ i.1 % 2 = 1 then r * u i else d i) =
      r ^ 2 * ((1 - v s) * (∏ i, (d i + e i * u i) - ∏ i, d i) + (∑ i, ∏ k, if k = i then b k s * u k else d k) / t)) :
    Val T γ init out (Ev t v fun τ ↦ ∏ i, It (mixl (e i) (b i) (cnt τ)) (train t (T i) (init i) (out i)) 0) := by
  have (i : Fin m) := (hT i).1
  --> this : ∀ (i : Fin m) (p : ℕ) (a b : St), Continuous fun x => (T i).R p x a b
  refine (solves_of _ (fun q a (σ : Ix m) ↦ (Ito.prod (fun i ↦ ito_It (e i) (b i) (right t (T i) (out i) q (σ i))) univ).dynkin (v := v) a ⟨ht.le, hv⟩) (by cont)
    (fun s σ l ↦ ?_) (fun s σ l ↦ ?_) fun p l ↦ ?_).imp fun X ↦ Exists.imp fun Y ⟨a, b, c⟩ ↦ ⟨a, by simp [b, right], ?_⟩
  --> s : Act;  σ : Ix m;  l : pan s < 16  ⊢ (long)
  · have r : 0 < rt t (pan s) (xi s) := by cont
    have := congrArg (Ev t v) <| funext fun τ ↦ h s l _ r rfl (fun i ↦ It (mixl (e i) (b i) (cnt τ)) (right t (T i) (out i) (pan s + 1) (σ i)) s.val)
      fun i ↦ It (mixl (e i) (b i) (cnt τ)) (der s (right t (T i) (out i) (pan s + 1) (σ i))) s.val
    rw [← Ev_mul]; refine Eq.trans (Ev_congr fun τ ↦ ?_) (this.symm.trans ?_)
    --> τ : Conf  ⊢ (long)
    · rw [rt, Real.sq_sqrt (by cont), sx_pan]; field_simp
    rw [Ev_sum, genM, sum_mulVec, Finset.sum_apply]; refine sum_congr rfl fun I _ ↦ ?_
    --> I : ℕ;  x✝ : I ∈ Ico 1 (2 ^ m)  ⊢ (long)
    rw [Ev_mul, smul_mulVec]; refine congrArg (γ I (pan s) (xi s) * ·) (Eq.trans ?_ (Ev_prod_sum (fun i ↦ sel I (fun i ↦ (T i).R (pan s) (xi s)) i (σ i))
      (fun i a τ ↦ It (mixl (e i) (b i) (cnt τ)) (right t (T i) (out i) (pan s + 1) a) s.val) ⟨ht.le, hv⟩))
    --> ⊢ (Ev t v fun τ => ∏ i, if I / 2 ^ ↑i % 2 = 1 then rt t (pan s) (xi s) * It (mixl (e i) (b i) (cnt τ)) (der s (right t (T i) (out i) (pan s + 1) (σ i))) s.val else It (mixl (e i) (b i) (cnt τ)) (right t (T i) (out i) (pan s + 1) (σ i)) s.val) = Ev t v fun τ => ∏ i, ∑ b_1, sel I (fun i => (T i).R (pan s) (xi s)) i (σ i) b_1 * It (mixl (e i) (b i) (cnt τ)) (right t (T i) (out i) (pan s + 1) b_1) s.val
    congr! 3; unfold sel; split_ifs
    --> x✝¹ : Conf;  x✝ : Fin m;  a✝ : x✝ ∈ univ;  h✝ : I / 2 ^ ↑x✝ % 2 = 1
    --> ⊢ rt t (pan s) (xi s) * It (mixl (e x✝) (b x✝) (cnt x✝¹)) (der s (right t (T x✝) (out x✝) (pan s + 1) (σ x✝))) s.val = ∑ x, (fun i => (T i).R (pan s) (xi s)) x✝ (σ x✝) x * It (mixl (e x✝) (b x✝) (cnt x✝¹)) (right t (T x✝) (out x✝) (pan s + 1) x) s.val
    · simp [It_der (hT _), leg_eq l, mul_sum]; /-> ⊢ ∑ i, rt t (pan s) (xi s) * ((T x✝).R (pan s) (xi s) (σ x✝) i / rt t (pan s) (xi s) * It (mixl (e x✝) (b x✝) (cnt x✝¹)) (right t (T x✝) (out x✝) (pan s + 1) i) s.val) = ∑ x, (T x✝).R (pan s) (xi s) (σ x✝) x * … -/ field_simp
    --> x✝¹ : Conf;  x✝ : Fin m;  a✝ : x✝ ∈ univ;  h✝ : ¬I / 2 ^ ↑x✝ % 2 = 1
    --> ⊢ It (mixl (e x✝) (b x✝) (cnt x✝¹)) (right t (T x✝) (out x✝) (pan s + 1) (σ x✝)) s.val = ∑ x, 1 (σ x✝) x * It (mixl (e x✝) (b x✝) (cnt x✝¹)) (right t (T x✝) (out x✝) (pan s + 1) x) s.val
    · simp [Matrix.one_apply]
  --> s : Act;  σ : Ix m;  l : 16 ≤ pan s  ⊢ (long)
  · simp [It_der (hT _), leg, dg, pw, l.not_gt, prod_ite, filter_eq', Ev]
  --> p : ℕ;  l : p < 16
  --> ⊢ (fun σ => Ev t v fun τ => ∏ i, It (mixl (e i) (b i) (cnt τ)) (right t (T i) (out i) p (σ i)) (sx p (-1))) = (kron fun i => (T i).K p) *ᵥ fun σ => Ev t v fun τ => ∏ i, It (mixl (e i) (b i) (cnt τ)) (right t (T i) (out i) (p + 1) (σ i)) (sx p (-1))
  · ext σ; simp only [It_cut (hT _) l fun _ ↦ le_pan]; rw [Ev_prod_sum _ _]; /-> σ : Ix m  ⊢ (∑ σ_1, (∏ i, (T i).K p (σ i) (σ_1 i)) * Ev t v fun τ => ∏ i, It (mixl (e i) (b i) (cnt τ)) (right t (T i) (out i) (p + 1) (σ_1 i)) (sx p (-1))) = ((kron fun i => (T i).K p) *ᵥ …) σ -/ rfl
  --> hb : ∀ (i : Fin m), BM (b✝ i)
  --> h : ∀ (s : Act), pan s < 16 → ∀ r > 0, rt t (pan s) (xi s) = r → ∀ (d u : Fin m → ℝ), … = r ^ 2 * (… + (∑ i, ∏ k, if k = i then b✝ k s * u k else d k) / t)
  --> X : ℕ → Ix m → ℝ;  Y : ℕ → ℝ → Ix m → ℝ
  --> x✝ : Solves T γ X Y ∧ (X 16 = fun σ => ∏ i, right t (T i) (out i) 16 (σ i) 0 1) ∧ X 0 = fun σ => Ev t v fun τ => ∏ i, It (mixl (e i) (b✝ i) (cnt τ)) (right t (T i) (out i) 0 (σ i)) 0
  --> a : Solves T γ X Y;  b : X 16 = fun σ => ∏ i, right t (T i) (out i) 16 (σ i) 0 1
  --> c : X 0 = fun σ => Ev t v fun τ => ∏ i, It (mixl (e i) (b✝ i) (cnt τ)) (right t (T i) (out i) 0 (σ i)) 0
  --> ⊢ (fun s => ∏ i, init i (s i)) ⬝ᵥ X 0 = Ev t v fun τ => ∏ i, It (mixl (e i) (b✝ i) (cnt τ)) (train t (T i) (init i) (out i)) 0
  · simp only [It_train (hT _)]; rw [Ev_prod_sum _ _, c]; /-> ⊢ ((fun s => ∏ i, init i (s i)) ⬝ᵥ fun σ => Ev t v fun τ => ∏ i, It (mixl (e i) (b✝ i) (cnt τ)) (right t (T i) (out i) 0 (σ i)) 0) = ∑ σ, (∏ i, init i (σ i)) * Ev t v fun τ => ∏ i, It (mixl (e i) (b✝ i) (cnt τ)) (right t (T i) (out i) 0 (σ i)) 0 -/ rfl

theorem val_tens (ht : 0 < t) (hT : Nil T 59) (h : ∀ s, pan s < 16 → γ 1 (pan s) (xi s) = rt t (pan s) (xi s) * v s) (hv : BM v := by cont) :
    Val ![T] γ ![init] ![out] (ipv t 1 (tens v) (train t T init out)) := by
  have := hT.1; rw [← Ev_II]
  --> this : ∀ (p : ℕ) (a b : St), Continuous fun x => T.R p x a b
  --> ⊢ Val ![T] γ ![init] ![out] (Ev t v (II t (train t T init out)))
  simpa using! val_moment (γ := γ) ![T] ![init] ![out] (-1) (fun _ _ ↦ t) ht (by simpa) (by cont) hv fun s l r _ e d u ↦ by simp [h s l, e]; field_simp; /-> s : Act;  l : pan s < 16;  r : ℝ;  x✝ : r > 0;  e : rt t (pan s) (xi s) = r;  d u : Fin (Nat.succ 0) → ℝ  ⊢ v s * u 0 = u 0 * (-(1 - v s) + 1) -/ ring
theorem val_two (e e' : ℝ) (b b' : Act → ℝ) (ht : 0 < t) (hT : Nil T 59) (hT' : Nil T' 59)
    (h : ∀ s, pan s < 16 → γ 1 (pan s) (xi s) = rt t (pan s) (xi s) * ((1 - v s) * e + b s / t) ∧ γ 2 (pan s) (xi s) = rt t (pan s) (xi s) * ((1 - v s) * e' + b' s / t) ∧
      γ 3 (pan s) (xi s) = (1 - v s) * e * e') (k : BM v ∧ BM b ∧ BM b' := by cont) : Val ![T, T'] γ ![init, init'] ![out, out']
      (Ev t v fun τ ↦ It (mixl e b (cnt τ)) (train t T init out) 0 * It (mixl e' b' (cnt τ)) (train t T' init' out') 0) := by
  simpa using val_moment (γ := γ) ![T, T'] ![init, init'] ![out, out'] ![e, e'] ![b, b'] ht (by simp [*]) (by simp [*]) k.1 fun s l r _ e d u ↦ by
    --> h : ∀ (s : Act), pan s < 16 → γ 1 (pan s) (xi s) = rt t (pan s) (xi s) * ((1 - v s) * e✝ + b s / t) ∧ … ∧ γ 3 (pan s) (xi s) = (1 - v s) * e✝ * e'
    --> s : Act;  l : pan s < 16;  r : ℝ;  x✝ : r > 0;  e : rt t (pan s) (xi s) = r
    --> d u : Fin (Nat.succ 0).succ → ℝ
    --> ⊢ (∑ I ∈ Ico 1 (2 ^ (Nat.succ 0).succ), γ I (pan s) (xi s) * ∏ i, if I / 2 ^ ↑i % 2 = 1 then r * u i else d i) = r ^ 2 * ((1 - v s) * (∏ i, (d i + ![e✝, e'] i * u i) - ∏ i, d i) + (∑ i, ∏ k, if k = i then ![b, b'] k s * u k else d k) / t)
    simp [sum_Ico_succ_top, h s l, e]; /-> ⊢ r * ((1 - v s) * e✝ + b s / t) * (r * u 0 * d 1) + r * ((1 - v s) * e' + b' s / t) * (d 0 * (r * u 1)) + (1 - v s) * e✝ * e' * (r * u 0 * (r * u 1)) = r ^ 2 * ((1 - v s) * ((d 0 + e✝ * u 0) * (d 1 + e' * u 1) - d 0 * d 1) + (b s * u 0 * d 1 + d 0 * (b' s * u 1)) / t) -/ ring
theorem val_gram (ht : 0 < t) (h : Nil T 59) (k : Nil T' 59) :
    Val ![T, T'] (fun I _ _ ↦ if I = 3 then 1 else 0) ![init, init'] ![out, out'] (ipv t 1 (train t T init out) (train t T' init' out')) := by
  have := h.1; have := k.1; rw [← int_II_mul, ← Ev_zero]; /-> this✝ : ∀ (p : ℕ) (a b : St), Continuous fun x => T.R p x a b;  this : ∀ (p : ℕ) (a b : St), Continuous fun x => T'.R p x a b  ⊢ Val ![T, T'] … ![init, init'] ![out, out'] (Ev t 0 fun τ => II t (train t T init out) τ * II t (train t T' init' out') τ) -/ exact val_two _ _ _ _ ht h k (by simp [ht.ne'])
theorem Nil.mono (h : Nil T J) (k : J ≤ j := by omega) : Nil T j := ⟨h.1, h.2.imp fun l h p e a b ↦ (h p e a b).imp_right fun h ξ e ↦ (h ξ e).imp_right k.trans'⟩

end AP.Nx
end
end

section -- S.Slide
/-! The slide `U`: dilate by `b`, and average the legs that fall below 1. -/

open MeasureTheory Finset Numerics Matrix

noncomputable section
set_option maxHeartbeats 400000

namespace AP.Sx
open Ex Nx Hx Qx

def Io (a b : Act) : Law Act := wt (fun s ↦ if a.val < s.val ∧ s.val < b.val then 1 else 0) leb
def Cc : Act := ⟨CC, by cont, exp_L_le⟩
def sh (F : Vec) : ℕ → Act → Vec
  | 0, _, j, x => F j x
  | m + 1, b, j, x => F j x + (m + 1) * ∫ s ~ Io 1 b, sh F m s (j + 1) (cons s x)
def dil (b : ℝ) (j : ℕ) (x : Pt) : Pt := fun a ↦ if a < j then clip (b * (x a).val) else x a
def Sup (j : ℕ) (g : Pt → ℝ) : Prop := ∀ x, ∀ a < j, CC ≤ (x a).val → g x = 0
def Srt (j : ℕ) (x : Pt) : Prop := ∀ a, a + 1 < j → (x a).val ≤ (x (a + 1)).val
def UU (k : ℕ) (F : Vec) (b : Act) : Vec := fun j x ↦ sh F (k - j) b j (dil b.val j x) / b.val ^ (k - j)

variable {Z ι : Type*} [MeasurableSpace Z] {a b r : Act} {u v : Act → ℝ} {F G : Vec} {j k m : ℕ} {x : Pt} {c : ℝ} {g : Pt → ℝ}

@[fun_prop] theorem bk_Io {a b : Z → Act} (h : Measurable a) (k : Measurable b) : BK fun z ↦ Io (a z) (b z) := by unfold Io; /-> ⊢ BK fun z => wt (fun s => if (a z).val < s.val ∧ s.val < (b z).val then 1 else 0) leb -/ cont
@[fun_prop] theorem measurable_dil : Measurable fun p : ℝ × Pt ↦ dil p.1 j p.2 := by cont
theorem int_Io' : ∫ s ~ Io a b, u s = ∫ s ~ leb, if a.val < s.val ∧ s.val < b.val then u s else 0 := by ipush [Io, boole_mul]
theorem Io_congr (h : ∀ s, a.val < s.val → s.val < b.val → u s = v s) : ∫ s ~ Io a b, u s = ∫ s ~ Io a b, v s := by simp +contextual only [int_Io', h]
theorem int_Io (l : a.val ≤ b.val) (h : BM u := by cont) : ∫ s ~ Io a b, u s = ∫ x in a.val..b.val, u (clip x) := by
  rw [← Px.int_ite (P := fun x ↦ a.val < x ∧ x < b.val) _ _ ⟨a.2.trans a.3, l, by have := a.2; have := b.3; grind⟩, ← int_leb _]; /-> ⊢ ∫ s ~ Io a b, u s = ∫ s ~ leb, if a.val < s.val ∧ s.val < b.val then u (clip s.val) else 0 -/ simp [int_Io']
theorem leb_congr (b c : ℝ) (h : ∀ s, 1 < s.val → s.val ≠ b → s.val ≠ c → u s = v s) : ∫ s ~ leb, u s = ∫ s ~ leb, v s :=
  integral_congr_ae <| by filter_upwards [leb_ne 1, leb_ne b, leb_ne c] with s e using h s (s.2.lt_of_ne' e)
theorem Io_swap {f : Act → Act → ℝ} (h : BM₂ f := by cont) : ∫ r ~ Io a b, ∫ s ~ Io r b, f r s = ∫ s ~ Io a b, ∫ r ~ Io a s, f r s := by
  ipush [Io]; ipull; rw [int_swap]; icongr r s; /-> r s : Act  ⊢ (if a.val < s.val ∧ s.val < b.val then 1 else 0) * ((if s.val < r.val ∧ r.val < b.val then 1 else 0) * f s r) = (if a.val < r.val ∧ r.val < b.val then 1 else 0) * ((if a.val < s.val ∧ s.val < r.val then 1 else 0) * f s r) -/ grind
theorem Io_inv (l : a.val ≤ b.val) (h : BM u := by cont) : ∫ s ~ Io 1 (clip (b.val / a.val)), u s = ∫ r ~ Io a b, u (clip (b.val / r.val)) * (b.val / r.val ^ 2) := by
  have d {x} (l : a.val ≤ x) := (hasDerivAt_const x b.val).fun_div (hasDerivAt_id' x) (a.val_pos.trans_le l).ne'
  --> d : ∀ {x : ℝ}, a.val ≤ x → HasDerivAt (fun y => b.val / y) ((0 * x - b.val * 1) / x ^ 2) x
  have := intervalIntegral.integral_comp_mul_deriv_of_deriv_nonpos (g := (u <| clip ·)) (a := a.val) (b := b.val)
    (fun x e ↦ (d (Set.uIcc_of_le l ▸ e).1).continuousAt.continuousWithinAt) (fun x e ↦ d (by grind)) fun _ _ ↦ by simp [neg_div]; /-> x✝¹ : ℝ;  x✝ : x✝¹ ∈ Set.Ioo (min a.val b.val) (max a.val b.val)  ⊢ 0 ≤ b.val / x✝¹ ^ 2 -/ cont
  --> this : ∫ (x : ℝ) in a.val..b.val, ((fun x => u (clip x)) ∘ fun y => b.val / y) x * ((0 * x - b.val * 1) / x ^ 2) = ∫ (u_1 : ℝ) in b.val / a.val..b.val / b.val, u (clip u_1)
  rw [int_Io (clip _).2, int_Io l, clip_div_val, max_eq_right ((one_le_div a.val_pos).2 l), intervalIntegral.integral_symm]
  --> ⊢ -∫ (x : ℝ) in b.val / a.val..Act.val 1, u (clip x) = ∫ (x : ℝ) in a.val..b.val, u (clip (b.val / (clip x).val)) * (b.val / (clip x).val ^ 2)
  simp [neg_div, b.val_pos.ne'] at this; erw [← this, neg_neg]
  --> this : -∫ (x : ℝ) in a.val..b.val, u (clip (b.val / x)) * (b.val / x ^ 2) = ∫ (x : ℝ) in b.val / a.val..1, u (clip x)
  --> ⊢ ∫ (x : ℝ) in a.val..b.val, u (clip (b.val / x)) * (b.val / x ^ 2) = …
  exact intervalIntegral.integral_congr_Ioo_of_le l fun x e ↦ by simp only [clip_val' (a.2.trans e.1.le) (e.2.le.trans b.3)]
theorem Io_pow (c) (m : ℕ) (h : BM u := by cont) : (c + ∫ s ~ Io 1 b, u s) ^ (m + 1) = c ^ (m + 1) + (m + 1) * ∫ s ~ Io 1 b, (c + ∫ r ~ Io 1 s, u r) ^ m * u s := by
  have e (u b) (h : BM u) : ∫ s ~ Io 1 b, u s = (∫ s ~ leb, u s) - ∫ s ~ leb, gt b.val s * u s := by
    ipull [int_Io']; /-> ⊢ (∫ s ~ leb, if Act.val 1 < s.val ∧ s.val < b.val then u s else 0) = ∫ x ~ leb, u x - gt b.val x * u x -/ exact leb_congr b.val 0 (by grind [gt, Act.val_one])
  have := ((@ito_det (c + ∫ s ~ leb, u s) (-u ·) _ (fun _ ↦ rfl) h.neg).pow (m + 1)).eq ⟨0, 1⟩ (by simp)
  --> this : ∀ (a : ℝ), ((c + ∫ s ~ leb, u s) + ∫ s ~ leb, gt a s * -u s) ^ (m + 1) = (c + ∫ s ~ leb, u s) ^ (m + 1) + ((∫ s ~ cnt { out := (0, 1) }, gt a s * (((c + ∫ s ~ leb, u s) + ∫ s_1 ~ leb, gt s.val s_1 * -u s_1) ^ (m + 1) - ((c + ∫ s ~ leb, u s) + ∫ s_1 ~ leb, gt s.val s_1 * -u s_1) ^ (m + 1))) + ∫ s ~ leb, gt a s * (↑(m + 1) * ((c + ∫ s ~ leb, u s) + ∫ s_1 ~ leb, gt s.val s_1 * -u s_1) ^ (m + 1 - 1) * -u s))
  have := congr($(this b.val) - $(this 0)); simp [int_cnt, integral_neg, mul_assoc, mul_left_comm (gt ..), int_const_mul, ← sub_eq_add_neg] at this
  --> this : ((c + ∫ s ~ leb, u s) - ∫ a ~ leb, gt b.val a * u a) ^ (m + 1) - c ^ (m + 1) = ((↑m + 1) * ∫ x ~ leb, ((c + ∫ s ~ leb, u s) - ∫ a ~ leb, gt x.val a * u a) ^ m * u x) - (↑m + 1) * ∫ x ~ leb, ((c + ∫ s ~ leb, u s) - ∫ a ~ leb, gt x.val a * u a) ^ m * (gt b.val x * u x)
  isimp [e, ← add_sub_assoc, mul_left_comm (gt ..)]; /-> ⊢ ((c + ∫ s ~ leb, u s) - ∫ s ~ leb, gt b.val s * u s) ^ (m + 1) = c ^ (m + 1) + (↑m + 1) * ((∫ s ~ leb, ((c + ∫ r ~ leb, u r) - ∫ s_1 ~ leb, gt s.val s_1 * u s_1) ^ m * u s) - ∫ s ~ leb, ((c + ∫ r ~ leb, u r) - ∫ s_1 ~ leb, gt s.val s_1 * u s_1) ^ m * (gt b.val s * u s)) -/ linear_combination this
theorem CC_eq : (N_y * 20).exp = CC := by rw [CC, N_H]; /-> ⊢ Real.exp (N_y * 20) = Real.exp (1.25 * N_y * 16) -/ ring_nf
theorem clip_y (h : c ∈ Set.uIcc 0 20) : (clip (N_y * c).exp).val = (N_y * c).exp := by
  simp at h; /-> h : 0 ≤ c ∧ c ≤ 20 -/ exact clip_val' (by grw [← h.1]; simp) (by grw [h.2, CC_eq]; /-> ⊢ CC ≤ 250000 -/ exact Cc.3)
theorem acts_Io (h : BM u := by cont) : (∫ b ~ Io 1 Cc, u b / b.val) / N_y = ∫ b ~ acts N_y, u b := by
  have := intervalIntegral.integral_comp_mul_deriv_of_deriv_nonneg (g := fun x ↦ u (clip x) / (clip x).val) (a := 0) (b := 20) (by cont) (fun x _ ↦ (hasDerivAt_const_mul N_y).exp) (by cont)
  --> this : ∫ (x : ℝ) in 0..20, ((fun x => u (clip x) / (clip x).val) ∘ fun x => Real.exp (N_y * x)) x * (Real.exp (N_y * x) * N_y) = ∫ (u_1 : ℝ) in Real.exp (N_y * 0)..Real.exp (N_y * 20), u (clip u_1) / (clip u_1).val
  simp only [mul_zero, Real.exp_zero, CC_eq] at this; erw [int_acts, int_Io Cc.2, ← this, ← intervalIntegral.integral_div]
  --> this : … = ∫ (x : ℝ) in 1..CC, u (clip x) / (clip x).val
  --> ⊢ ∫ (x : ℝ) in 0..20, ((fun x => u (clip x) / (clip x).val) ∘ fun x => Real.exp (N_y * x)) x * (Real.exp (N_y * x) * N_y) / N_y = ∫ (w : ℝ) in 0..20, u (clip (Real.exp (N_y * w)))
  exact intervalIntegral.integral_congr fun x e ↦ by simp only [Function.comp, clip_y e]; /-> x : ℝ;  e : x ∈ Set.uIcc 0 20  ⊢ u (clip (Real.exp (N_y * x))) / Real.exp (N_y * x) * (Real.exp (N_y * x) * N_y) / N_y = u (clip (Real.exp (N_y * x))) -/ field_simp
theorem acts_flip (u : ℝ → ℝ) (h : BM (fun l : Act ↦ u l.val) ∧ BM fun l : Act ↦ u (CC / l.val)) : ∫ l ~ acts N_y, u l.val = ∫ b ~ acts N_y, u (CC / b.val) := by
  rw [int_acts h.1.1, int_acts h.2.1]
  --> ⊢ ∫ (w : ℝ) in 0..20, u (clip (Real.exp (N_y * w))).val = ∫ (w : ℝ) in 0..20, u (CC / (clip (Real.exp (N_y * w))).val)
  refine .trans (by simp) ((intervalIntegral.integral_comp_sub_left (fun w ↦ u (clip (N_y * w).exp).val) 20).symm.trans (intervalIntegral.integral_congr fun x e ↦ ?_))
  --> x : ℝ;  e : x ∈ Set.uIcc 0 20
  --> ⊢ u (clip (Real.exp (N_y * (20 - x)))).val = u (CC / (clip (Real.exp (N_y * x))).val)
  rw [clip_y e, clip_y (by simp_all), mul_sub, Real.exp_sub, CC_eq]

@[fun_prop] theorem bm_sh {F : Z → Vec} {b : Z → Act} {x : Z → Pt} (h : ∀ j, BM fun p : Z × Pt ↦ F p.1 j p.2) (k : Measurable b) (l : Measurable x) :
    BM fun z ↦ sh (F z) m (b z) j (x z) := by
  induction m generalizing Z j with simp only [sh]
  --> ⊢ BM fun z => F z j (x z)
  | zero => cont
  --> i : ∀ {Z : Type u_1} [inst : MeasurableSpace Z] {j : ℕ} {F : Z → Vec} {b : Z → Act} {x : Z → Pt}, (∀ (j : ℕ), BM fun p => F p.1 j p.2) → Measurable b → Measurable x → BM fun z => sh (F z) m (b z) j (x z)
  --> ⊢ BM fun z => F z j (x z) + (↑m + 1) * ∫ s ~ Io 1 (b z), sh (F z) m s (j + 1) (Nx.cons s (x z))
  | succ m i => have := i (F := fun p : Z × Act ↦ F p.1) (b := (·.2)) (x := fun p ↦ cons p.2 (x p.1)) (j := j + 1) (by cont) (by cont) (by cont); clear i; /-> this : BM fun z => sh (F z.1) m z.2 (j + 1) (Nx.cons z.2 (x z.1)) -/ cont
theorem sh_add (h : BV F ∧ BV G := by cont) : sh (c • F + G) m b j x = c * sh F m b j x + sh G m b j x := by
  induction m generalizing b j x with
  --> ⊢ sh (c • F + G) 0 b j x = c * sh F 0 b j x + sh G 0 b j x
  | zero => rfl
  --> i : ∀ {b : Act} {j : ℕ} {x : Pt}, sh (c • F + G) m b j x = c * sh F m b j x + sh G m b j x
  --> ⊢ sh (c • F + G) (m + 1) b j x = c * sh F (m + 1) b j x + sh G (m + 1) b j x
  | succ m i => isplit [sh, i, Pi.add_apply, Pi.smul_apply, smul_eq_mul]; /-> ⊢ c * F j x + G j x + (↑m + 1) * ((c * ∫ x_1 ~ Io 1 b, sh F m x_1 (j + 1) (Nx.cons x_1 x)) + ∫ x_1 ~ Io 1 b, sh G m x_1 (j + 1) (Nx.cons x_1 x)) = c * (F j x + (↑m + 1) * ∫ x_1 ~ Io 1 b, sh F m x_1 (j + 1) (Nx.cons x_1 x)) + (G j x + (↑m + 1) * ∫ x_1 ~ Io 1 b, sh G m x_1 (j + 1) (Nx.cons x_1 x)) -/ ring
theorem sh_sum {s : Finset ι} {F : ι → Vec} {c : ι → ℝ} (h : ∀ i, BV (F i) := by cont) : sh (∑ i ∈ s, c i • F i) m b j x = ∑ i ∈ s, c i * sh (F i) m b j x := by
  induction s using cons_induction with
  --> ⊢ sh (∑ i ∈ ∅, c i • F i) m b j x = ∑ i ∈ ∅, c i * sh (F i) m b j x
  | empty => simpa using @sh_add b 0 0 j m x (-1) ⟨fun _ ↦ .const 0, fun _ ↦ .const 0⟩
  --> a✝ : ι;  h✝ : a✝ ∉ s✝;  e : sh (∑ i ∈ s✝, c i • F i) m b j x = ∑ i ∈ s✝, c i * sh (F i) m b j x
  --> ⊢ sh (∑ i ∈ Finset.cons a✝ s✝ h✝, c i • F i) m b j x = ∑ i ∈ Finset.cons a✝ s✝ h✝, c i * sh (F i) m b j x
  | cons _ _ _ e => rw [sum_cons, sum_cons, sh_add, e]
theorem sup_sh (h : ∀ j, Sup j (F j)) : Sup j (sh F m b j) := fun x a l e ↦ by
  --> ⊢ sh F m b j x = 0
  induction m generalizing b j x a with rw [sh, h j x a l e]
  --> i : ∀ {b : Act} {j : ℕ} (x : Pt), ∀ a < j, CC ≤ (x a).val → sh F m b j x = 0
  --> ⊢ 0 + (↑m + 1) * ∫ s ~ Io 1 b, sh F m s (j + 1) (Nx.cons s x) = 0
  | succ m i => simp [fun s ↦ @i s (j + 1) (cons s x) (a + 1) (by omega) e]
theorem sh_atom (h : BM u := by cont) : sh (atom (j + m) c u) m b j x = (c + ∫ s ~ Io 1 b, u s) ^ m * tens u j x := by
  induction m generalizing b j x with
  --> ⊢ sh (atom (j + 0) c u) 0 b j x = (c + ∫ s ~ Io 1 b, u s) ^ 0 * tens u j x
  | zero => simp [sh, atom]
  | succ m i =>
    --> i : ∀ {b : Act} {j : ℕ} {x : Pt}, sh (atom (j + m) c u) m b j x = (c + ∫ s ~ Io 1 b, u s) ^ m * tens u j x
    --> ⊢ sh (atom (j + (m + 1)) c u) (m + 1) b j x = (c + ∫ s ~ Io 1 b, u s) ^ (m + 1) * tens u j x
    rw [sh, Io_pow _ _, atom, Nat.add_sub_cancel_left, ← add_assoc, add_right_comm]
    --> ⊢ c ^ (m + 1) * tens u j x + (↑m + 1) * ∫ s ~ Io 1 b, sh (atom (j + 1 + m) c u) m s (j + 1) (Nx.cons s x) = (c ^ (m + 1) + (↑m + 1) * ∫ s ~ Io 1 b, (c + ∫ r ~ Io 1 s, u r) ^ m * u s) * tens u j x
    simp only [i, tens, prod_range_succ', cons_zero, cons_succ, mul_left_comm (_ ^ m), int_const_mul]; /-> ⊢ c ^ (m + 1) * ∏ a ∈ range j, u (x a) + (↑m + 1) * ((∏ a ∈ range j, u (x a)) * ∫ x ~ Io 1 b, (c + ∫ s ~ Io 1 x, u s) ^ m * u x) = (c ^ (m + 1) + (↑m + 1) * ∫ s ~ Io 1 b, (c + ∫ s ~ Io 1 s, u s) ^ m * u s) * ∏ a ∈ range j, u (x a) -/ ring
theorem sh_sq (h : BV F := by cont) : sh F m b j x ^ 2 ≤ b.val ^ m * sh (F * F) m b j x := by
  have this (c) : 2 * c * sh F m b j x ≤ sh (F * F) m b j x + c ^ 2 * (1 + ∫ _s ~ Io 1 b, 1) ^ m := by
    induction m generalizing b j x with simp only [sh, Pi.mul_apply]
    --> ⊢ 2 * c * F j x ≤ F j x * F j x + c ^ 2 * (1 + ∫ _s ~ Io 1 b, 1) ^ 0
    | zero => linear_combination sq_nonneg (F j x - c)
    | succ m i =>
      --> i : ∀ {b : Act} {j : ℕ} {x : Pt}, 2 * c * sh F m b j x ≤ sh (F * F) m b j x + c ^ 2 * (1 + ∫ _s ~ Io 1 b, 1) ^ m
      --> ⊢ 2 * c * (F j x + (↑m + 1) * ∫ s ~ Io 1 b, sh F m s (j + 1) (Nx.cons s x)) ≤ (F j x * F j x + (↑m + 1) * ∫ s ~ Io 1 b, sh (F * F) m s (j + 1) (Nx.cons s x)) + c ^ 2 * (1 + ∫ _s ~ Io 1 b, 1) ^ (m + 1)
      have := int_mono (μ := Io 1 b) fun s ↦ @i s (j + 1) (cons s x); isimp [int_add, int_const_mul] at this
      --> this : 2 * c * ∫ x_1 ~ Io 1 b, sh F m x_1 (j + 1) (Nx.cons x_1 x) ≤ (∫ x_1 ~ Io 1 b, sh (F * F) m x_1 (j + 1) (Nx.cons x_1 x)) + c ^ 2 * ∫ x ~ Io 1 b, (1 + ∫ _s ~ Io 1 x, 1) ^ m
      rw [Io_pow _ _]; simp only [mul_one]; /-> ⊢ … ≤ … + c ^ 2 * (1 ^ (m + 1) + (↑m + 1) * ∫ s ~ Io 1 b, (1 + ∫ r ~ Io 1 s, 1) ^ m) -/ linear_combination sq_nonneg (F j x - c) + (m + 1) * this
  have := this (sh F m b j x / b.val ^ m); rw [int_Io b.2] at this; simp at this; field_simp at this; /-> this : 2 * sh F m b j x ^ 2 ≤ b.val ^ m * sh (F * F) m b j x + sh F m b j x ^ 2 -/ linarith

theorem int_ord (h : BM g := by cont) : ∫ x ~ cube leb (j + 1), ord c (j + 1) x * g x = ∫ s ~ leb, gt c s * ∫ x ~ cube leb j, ord s.val j x * g (cons s x) := by
  ipush [cube]; ipull; icongr s x; rw [← mul_assoc]; congr 1; /-> s : Act;  x : Pt  ⊢ ord c (j + 1) (Nx.cons s x) = gt c s * ord s.val j x -/ cases j <;> simp [ord, prod_range_succ', mul_comm]
theorem int_Γ : ∫ x ~ Γ j, g x = ∫ x ~ cube leb j, ord 0 j x * g x := by ipush [Γ, ← gt.eq_1]; /-> ⊢ ∫ x ~ cube leb j, (∏ x_1 ∈ range (j - 1), gt (x x_1).val (x (x_1 + 1))) * g x = ∫ x ~ cube leb j, ord 0 j x * g x -/ cases j <;> simp [ord]
theorem mass (hk : k < 61) (h : BV F := by cont) : ∑ j ∈ range (k + 1), (∫ x ~ cube leb j, ord b.val j x * sh F (k - j) b j x) / (k - j).factorial = dt k 1 F := by
  let B (j) := (∫ x ~ cube leb j, (ord 0 j x - ord b.val j x) * sh F (k - j) (x 0) j x) * ((k + 1 - j : ℕ) / (k + 1 - j).factorial)
  rw [dt_eq hk, ← sub_eq_zero, ← sum_sub_distrib]; refine (sum_congr rfl fun j l ↦ ?_).trans ((sum_range_sub B _).trans (by simp [B, ord]))
  --> j : ℕ;  l : j ∈ range (k + 1)
  --> ⊢ … - (∫ x ~ Γ j, 1 j x * F j x) / ↑(k - j).factorial = B (j + 1) - B j
  have e (m x) : ord b.val j x * sh F m b j x + (ord 0 j x - ord b.val j x) * sh F m (x 0) j x =
      ord 0 j x * F j x + m * ∫ s ~ leb, (1 - gt b.val s) * (ord s.val j x * sh F (m - 1) s (j + 1) (cons s x)) := by
    have this (b) : sh F m b j x = F j x + m * ∫ s ~ Io 1 b, sh F (m - 1) s (j + 1) (cons s x) := by cases m <;> simp [sh]
    rw [this, this, show ∀ a b c d e f : ℝ, a * (b + c * d) + (e - a) * (b + c * f) = e * b + c * (a * d + (e - a) * f) by intros; ring]; congr 2
    --> ⊢ (ord b.val j x * ∫ s ~ Io 1 b, …) + (ord 0 j x - ord b.val j x) * ∫ s ~ Io 1 (x 0), sh F (m - 1) s (j + 1) (Nx.cons s x) = ∫ s ~ leb, (1 - gt b.val s) * (ord s.val j x * sh F (m - 1) s (j + 1) (Nx.cons s x))
    ipull [int_Io']; refine leb_congr b.val (x 0).val fun s ↦ ?_; clear * -; /-> s : Act  ⊢ 1 < s.val → s.val ≠ b.val → s.val ≠ (x 0).val → ((ord b.val j x * if Act.val 1 < s.val ∧ s.val < b.val then … else 0) + (ord 0 j x - ord b.val j x) * if Act.val 1 < s.val ∧ s.val < (x 0).val then … else 0) = … -/ cases j <;> simp only [ord] <;> grind [gt, Act.val_one]
  replace e := int_congr (μ := cube leb j) (e (k - j)); rw [int_add, int_add, int_const_mul, int_swap] at e
  --> e : (∫ x ~ cube leb j, ord b.val j x * sh F (k - j) b j x) + ∫ x ~ cube leb j, (ord 0 j x - ord b.val j x) * sh F (k - j) (x 0) j x = (∫ x ~ cube leb j, ord 0 j x * F j x) + ↑(k - j) * ∫ y ~ leb, ∫ x ~ cube leb j, (1 - gt b.val y) * (ord y.val j x * sh F (k - j - 1) y (j + 1) (Nx.cons y x))
  isplit [B, int_Γ, sub_mul, int_ord, gt_zero, one_mul, Pi.one_apply, Nat.add_sub_add_right, Nat.sub_add_comm (mem_range_succ_iff.1 l), Nat.factorial_succ, Nat.cast_mul, Nat.sub_sub, cons_zero] at e ⊢
  --> e : … + ((∫ x ~ cube leb j, ord 0 j x * sh F (k - j) (x 0) j x) - ∫ x ~ cube leb j, ord b.val j x * sh F (k - j) (x 0) j x) = … + ↑(k - j) * ((∫ x ~ leb, ∫ x_1 ~ cube leb j, ord x.val j x_1 * sh F (k - (j + 1)) x (j + 1) (Nx.cons x x_1)) - ∫ x ~ leb, gt b.val x * ∫ x_1 ~ cube leb j, ord x.val j x_1 * sh F (k - (j + 1)) x (j + 1) (Nx.cons x x_1))
  --> ⊢ (long)
  field_simp; /-> ⊢ … - ∫ x ~ cube leb j, ord 0 j x * F j x = ↑(k - j) * ((∫ s ~ leb, ∫ x ~ cube leb j, ord s.val j x * sh F (k - (j + 1)) s (j + 1) (Nx.cons s x)) - ∫ s ~ leb, gt b.val s * ∫ x ~ cube leb j, ord s.val j x * sh F (k - (j + 1)) s (j + 1) (Nx.cons s x)) - ((∫ x ~ cube leb j, ord 0 j x * sh F (k - j) (x 0) j x) - ∫ x ~ cube leb j, ord b.val j x * sh F (k - j) (x 0) j x) -/ linear_combination e

theorem leb_dil (h : ∀ s, CC ≤ s.val → u s = 0) (k : BM u := by cont) : ∫ s ~ leb, gt b.val s * u s = b.val * ∫ s ~ leb, u (clip (b.val * s.val)) := by
  have := b.2; have := b.3
  --> this✝ : 1 ≤ b.val;  this : b.val ≤ 250000
  rw [int_gt b k, int_leb fun s ↦ u (clip (b.val * s)), intervalIntegral.mul_integral_comp_mul_left (f := (u <| clip ·)), mul_one,
    ← Px.int_ite (P := (· < 250000)) (a := b.val) (b := b.val * 250000) _ _ (by grind)]
  --> ⊢ (∫ (z : ℝ) in b.val..b.val * 250000, if z < 250000 then u (clip z) else 0) = ∫ (x : ℝ) in b.val..b.val * 250000, u (clip x)
  congr! 2; /-> x✝ : ℝ  ⊢ (if x✝ < 250000 then u (clip x✝) else 0) = u (clip x✝) -/ exact ite_eq_left_iff.2 fun e ↦ (h _ (Cc.3.trans (by grind [clip]))).symm
theorem int_dil (h : Sup j g) (c) (k : BM g := by cont) : ∫ x ~ cube leb j, ord (b.val * max c 1) j x * g x = b.val ^ j * ∫ x ~ cube leb j, ord c j x * g (dil b.val j x) := by
  induction j generalizing g c with
  --> h : Sup 0 g
  --> ⊢ ∫ x ~ cube leb 0, ord (b.val * max c 1) 0 x * g x = b.val ^ 0 * ∫ x ~ cube leb 0, ord c 0 x * g (dil b.val 0 x)
  | zero => simp [ord]; /-> ⊢ ∫ x ~ cube leb 0, g x = ∫ x ~ cube leb 0, g (dil b.val 0 x) -/ rfl
  | succ j i =>
    --> i : ∀ {g : Pt → ℝ}, Sup j g → ∀ (c : ℝ), BM g → ∫ x ~ cube leb j, ord (b.val * max c 1) j x * g x = b.val ^ j * ∫ x ~ cube leb j, ord c j x * g (dil b.val j x)
    --> h : Sup (j + 1) g
    --> ⊢ ∫ x ~ cube leb (j + 1), ord (b.val * max c 1) (j + 1) x * g x = b.val ^ (j + 1) * ∫ x ~ cube leb (j + 1), ord c (j + 1) x * g (dil b.val (j + 1) x)
    have d (s x) : dil b.val (j + 1) (cons s x) = cons (clip (b.val * s.val)) (dil b.val j x) := by ext1 (_ | a) <;> simp [dil]
    have z {s} (l : CC ≤ s.val) (x) := h (cons s x) 0 j.succ_pos l
    --> z : ∀ {s : Act}, CC ≤ s.val → ∀ (x : Pt), g (Nx.cons s x) = 0
    have := @leb_dil b (fun s ↦ gt (b.val * max c 1) s * ∫ x ~ cube leb j, ord s.val j x * g (cons s x)) (fun s l ↦ by simp [z l]) (by cont)
    --> this : ∫ s ~ leb, gt b.val s * (gt (b.val * max c 1) s * ∫ x ~ cube leb j, ord s.val j x * g (Nx.cons s x)) = b.val * ∫ s ~ leb, gt (b.val * max c 1) (clip (b.val * s.val)) * ∫ x ~ cube leb j, ord (clip (b.val * s.val)).val j x * g (Nx.cons (clip (b.val * s.val)) x)
    rw [int_ord, int_ord, pow_succ', mul_assoc, ← int_const_mul (c := _ ^ j)]; refine (int_congr fun s ↦ ?_).trans (this.trans (congrArg _ (leb_congr 0 0 fun s l _ _ ↦ ?_)))
    --> s : Act
    --> ⊢ gt (b.val * max c 1) s * ∫ x ~ cube leb j, ord s.val j x * g (Nx.cons s x) = gt b.val s * (gt (b.val * max c 1) s * ∫ x ~ cube leb j, ord s.val j x * g (Nx.cons s x))
    · have := le_mul_of_one_le_right b.val_pos.le (le_max_right c 1); clear * - this; /-> this : b.val ≤ b.val * max c 1 -/ grind [gt]
    --> s : Act;  l : 1 < s.val;  x✝¹ x✝ : s.val ≠ 0
    --> ⊢ gt (b.val * max c 1) (clip (b.val * s.val)) * ∫ x ~ cube leb j, ord (clip (b.val * s.val)).val j x * g (Nx.cons (clip (b.val * s.val)) x) = b.val ^ j * (gt c s * ∫ x ~ cube leb j, ord s.val j x * g (dil b.val (j + 1) (Nx.cons s x)))
    by_cases e : CC ≤ (clip (b.val * s.val)).val; /-> e : CC ≤ (clip (b.val * s.val)).val -/ simp [d, z e]
    --> e : ¬CC ≤ (clip (b.val * s.val)).val
    replace e : (clip (b.val * s.val)).val = _ := clip_val' (by cont) (by have : CC ≤ _ := Cc.3; clear * - e this; /-> this : CC ≤ 250000  ⊢ b.val * s.val ≤ 250000 -/ grind [clip])
    --> e : (clip (b.val * s.val)).val = b.val * s.val
    have := @i (g <| cons (clip (b.val * s.val)) ·) (fun x a l e ↦ h _ (a + 1) (by omega) e) s.val (by cont); rw [max_eq_left s.2] at this
    --> this : ∫ x ~ cube leb j, ord (b.val * s.val) j x * … = b.val ^ j * ∫ x ~ cube leb j, ord s.val j x * g (Nx.cons (clip (b.val * s.val)) (dil b.val j x))
    simp [gt, e, d, this, b.val_pos, l]

@[fun_prop] theorem bm_UU {F : Z → Vec} {b : Z → Act} {x : Z → Pt} (h : ∀ j, BM fun p : Z × Pt ↦ F p.1 j p.2) (e : Measurable b) (l : Measurable x) :
    BM fun z ↦ UU k (F z) (b z) j (x z) := by unfold UU; /-> ⊢ BM fun z => sh (F z) (k - j) (b z) j (dil (b z).val j (x z)) / (b z).val ^ (k - j) -/ cont
theorem nm_UU (hk : k < 61) (s : ∀ j, Sup j (F j)) (h : BV F := by cont) : nm k (UU k F b) ^ 2 ≤ nm k F ^ 2 / b.val ^ k := by
  rw [nm_sq, nm_sq, show dt k F F = dt k 1 (F * F) by simp [dt, ip], dt_eq hk, ← mass (b := b) hk, sum_div]; gcongr 1 with j l
  --> j : ℕ;  l : j ∈ range (k + 1)
  --> ⊢ (∫ x ~ Γ j, UU k F b j x * UU k F b j x) / ↑(k - j).factorial ≤ (∫ x ~ cube leb j, ord b.val j x * sh (F * F) (k - j) b j x) / ↑(k - j).factorial / b.val ^ k
  have := int_dil (b := b) (@sup_sh b (F * F) j (k - j) fun j x a l e ↦ by simp [s j x a l e]) 0; simp only [zero_le_one, max_eq_right, mul_one] at this
  --> this : ∫ x ~ cube leb j, ord b.val j x * sh (F * F) (k - j) b j x = b.val ^ j * ∫ x ~ cube leb j, ord 0 j x * sh (F * F) (k - j) b j (dil b.val j x)
  rw [div_right_comm, this, ← int_Γ, ← pow_sub_mul_pow _ (mem_range_succ_iff.1 l)]; gcongr; ipull; imono x
  --> x : Pt
  --> ⊢ UU k F b j x * UU k F b j x ≤ b.val ^ j * sh (F * F) (k - j) b j (dil b.val j x) / (b.val ^ (k - j) * b.val ^ j)
  grw [← sq, UU, div_pow, sh_sq]; field_simp; /-> ⊢ sh (F * F) (k - j) b j (dil b.val j x) ≤ sh (F * F) (k - j) b j (dil b.val j x) -/ rfl

theorem le_dil (l : 0 < j) : CC ≤ (dil CC j x 0).val := by
  rw [dil, if_pos l]; /-> ⊢ CC ≤ (clip (CC * (x 0).val)).val -/ exact le_max_of_le_right (le_min (le_mul_of_one_le_right Cc.val_pos.le (x 0).2) Cc.3)
theorem nm_end (hk : k < 61) (s : ∀ j, Sup j (F j)) (h : BV F ∧ BV G := by cont) :
    nm k (G - UU k F Cc) ^ 2 = nm k G ^ 2 + k.factorial * ((dt k (atom k 1 0) G - dt k 1 F / CC ^ k) ^ 2 - dt k (atom k 1 0) G ^ 2) := by
  have a (j x) : UU k F Cc (j + 1) x = 0 := div_eq_zero_iff.2 (.inl (sup_sh s _ 0 j.succ_pos (le_dil j.succ_pos)))
  have b (j m x) : ord Cc.val (j + 1) x * sh F m Cc (j + 1) x = 0 := by rw [ord, gt]; split_ifs with l; simp [sup_sh s x 0 j.succ_pos l.le]; /-> l : ¬Cc.val < (x 0).val  ⊢ (0 * ∏ i ∈ range j, gt (x i).val (x (i + 1))) * sh F m Cc (j + 1) x = 0 -/ simp
  rw [← mass (b := Cc) hk]; simp [nm_sq, dt_eq hk, sum_range_succ', a, b, atom, tens]; ipush [int_Γ (j := 0), cube, UU, ord]
  rw [show dil Cc.val 0 1 = 1 from rfl, show Cc.val = CC from rfl, Nat.sub_zero]; field_simp; /-> ⊢ (∑ x ∈ range k, (∫ x_1 ~ Γ (x + 1), G (x + 1) x_1 ^ 2) / ↑(k - (x + 1)).factorial) * (CC ^ k) ^ 2 * ↑k.factorial + (G 0 1 * CC ^ k - sh F k Cc 0 1) ^ 2 = (CC ^ k) ^ 2 * ((∑ x ∈ range k, (∫ x_1 ~ Γ (x + 1), G (x + 1) x_1 ^ 2) / ↑(k - (x + 1)).factorial) * ↑k.factorial + G 0 1 ^ 2) + ((G 0 1 * CC ^ k - sh F k Cc 0 1) ^ 2 - G 0 1 ^ 2 * (CC ^ k) ^ 2) -/ ring

theorem UU_kp {ψ} (l : j ≤ k) : UU k (kp k ψ CC) b j x = kp k ψ (CC / b.val) j x := by
  obtain ⟨m, rfl⟩ := exists_add_of_le l; have : CC ≤ _ := Cc.3
  --> m : ℕ;  l : j ≤ j + m;  this : CC ≤ 250000
  --> ⊢ UU (j + m) (kp (j + m) ψ CC) b j x = kp (j + m) ψ (CC / b.val) j x
  rw [UU, kp, Nat.add_sub_cancel_left, sh_atom, kp, atom, Nat.add_sub_cancel_left, mul_div_right_comm, ← div_pow]; congr 1
  --> ⊢ (((sd ψ fun z => min CC (z.1.val * z.2.val)) + ∫ s ~ Io 1 b, sd ψ fun z => if s.val * (z.1.val * z.2.val) < CC then z.1.val * z.2.val else 0) / b.val) ^ m = (sd ψ fun z => min (CC / b.val) (z.1.val * z.2.val)) ^ m
  · spull [← sd_int, div_eq_mul_inv]; congr 1; scongr z; have : 0 < z.1.val * z.2.val := by cont
    --> z : Act × Act
    --> ⊢ (min CC (z.1.val * z.2.val) + ∫ t ~ Io 1 b, if t.val * (z.1.val * z.2.val) < CC then z.1.val * z.2.val else 0) * b.val⁻¹ = min (CC * b.val⁻¹) (z.1.val * z.2.val)
    generalize z.1.val * z.2.val = A at *; rw [int_Io b.2, Act.val_one, intervalIntegral.integral_congr_Ioo_of_le (g := fun x ↦ if x < CC / A then A else 0) b.2 fun x e ↦ by
      --> A : ℝ;  this : 0 < A;  x : ℝ;  e : x ∈ Set.Ioo 1 b.val
      --> ⊢ (if (clip x).val * A < CC then A else 0) = (fun x => if x < CC / A then A else 0) x
      simp only [clip_val' e.1.le (e.2.le.trans b.3), lt_div_iff₀ this], Px.int_ite (min (CC / A) 1) (min (CC / A) b.val) (by have := b.2; /-> A : ℝ;  this✝ : 0 < A;  this : 1 ≤ b.val  ⊢ 1 ≤ b.val ∧ min (CC / A) 1 ≤ min (CC / A) b.val ∧ ∀ (z : ℝ), z ∈ Set.Ioo (min (CC / A) 1) (min (CC / A) b.val) ↔ z ∈ Set.Ioo 1 b.val ∧ z < CC / A -/ grind)]
    --> A : ℝ;  this : 0 < A
    --> ⊢ (min CC A + ∫ (z : ℝ) in min (CC / A) 1..min (CC / A) b.val, A) * b.val⁻¹ = min (CC * b.val⁻¹) A
    simp only [intervalIntegral.integral_const, smul_eq_mul, sub_mul]; isimp [min_mul_of_nonneg, div_mul_cancel₀, one_mul, add_sub_cancel]; /-> ⊢ min (CC * b.val⁻¹) (b.val * A * b.val⁻¹) = min (CC * b.val⁻¹) A -/ field_simp
  --> ⊢ tens (fun s => sd ψ fun z => if s.val * (z.1.val * z.2.val) < CC then z.1.val * z.2.val else 0) j (dil b.val j x) = tens (fun s => sd ψ fun z => if s.val * (z.1.val * z.2.val) < CC / b.val then z.1.val * z.2.val else 0) j x
  refine prod_congr rfl fun a l ↦ sd_congr fun z ↦ if_congr ?_ rfl rfl
  --> a : ℕ;  l : a ∈ range j;  z : Act × Act
  --> ⊢ (dil b.val j x a).val * (z.1.val * z.2.val) < CC ↔ (x a).val * (z.1.val * z.2.val) < CC / b.val
  rw [dil, if_pos (mem_range.1 l), lt_div_iff₀' b.val_pos, ← mul_assoc b.val]; have A : 1 ≤ z.1.val * z.2.val := by cont
  --> ⊢ (clip (b.val * (x a).val)).val * (z.1.val * z.2.val) < CC ↔ b.val * (x a).val * (z.1.val * z.2.val) < CC
  simp only [← lt_div_iff₀ (one_pos.trans_le A)]; have : CC / _ ≤ CC := div_le_self Cc.val_pos.le A; have : 1 ≤ b.val * (x a).val := by cont
  --> ⊢ (clip (b.val * (x a).val)).val < CC / (z.1.val * z.2.val) ↔ b.val * (x a).val < CC / (z.1.val * z.2.val)
  grind [clip]

/-- The generator of the slide takes `M` to `-Z / y`. -/
def Gen (k : ℕ) (M Z : Act → Vec) : Prop := ∀ m j x (a b : Act), j + m = k → Srt j x → a.val ≤ b.val →
  M b j (dil (b.val / a.val) j x) / b.val ^ m - M a j x / a.val ^ m =
    ∫ r ~ Io a b, -(Z r j (dil (r.val / a.val) j x) / N_y + m * M r (j + 1) (cons 1 (dil (r.val / a.val) j x))) / r.val ^ (m + 1)
def VV (F : Vec) (m : ℕ) (a b : Act) : Vec := fun j x ↦ sh F m (clip (b.val / a.val)) j (dil (b.val / a.val) j x) / b.val ^ m

theorem clip_mono {c d} (h : c ≤ d) : (clip c).val ≤ (clip d).val := by grind [clip]
theorem Srt.cons (h : Srt j x) (e : 0 ≤ c := by cont) : Srt (j + 1) (cons 1 (dil c j x))
  | 0, _ => Act.one_le _
  | a + 1, l => by simp (disch := omega) only [cons_succ, dil, if_pos]; /-> ⊢ (clip (c * (x a).val)).val ≤ (clip (c * (x (a + 1)).val)).val -/ exact clip_mono (by grw [h a (by omega)])
theorem VV_succ (l : a.val ≤ b.val) (h : BV F := by cont) : VV F (m + 1) a b j x =
    F j (dil (b.val / a.val) j x) / b.val ^ (m + 1) + (m + 1) * ∫ r ~ Io a b, VV F m r b (j + 1) (cons 1 (dil (r.val / a.val) j x)) / r.val ^ 2 := by
  rw [VV, sh, Io_inv l, add_div, mul_div_assoc, ← int_div]; congr 2; refine Io_congr fun r u v ↦ ?_
  --> r : Act;  u : a.val < r.val;  v : r.val < b.val
  --> ⊢ sh F m (clip (b.val / r.val)) (j + 1) (Nx.cons (clip (b.val / r.val)) (dil (b.val / a.val) j x)) * (b.val / r.val ^ 2) / b.val ^ (m + 1) = …
  suffices dil (b.val / r.val) (j + 1) (cons 1 (dil (r.val / a.val) j x)) = cons (clip (b.val / r.val)) (dil (b.val / a.val) j x) by rw [VV, this]; field_simp; /-> this : dil (b.val / r.val) (j + 1) (Nx.cons 1 (dil (r.val / a.val) j x)) = Nx.cons (clip (b.val / r.val)) (dil (b.val / a.val) j x)  ⊢ b.val * … * b.val ^ m = sh F m (clip (b.val / r.val)) (j + 1) (Nx.cons (clip (b.val / r.val)) (dil (b.val / a.val) j x)) * b.val ^ (m + 1) -/ ring
  ext1 (_ | i) <;> simp +contextual [dil]; congr 1; ext
  --> i : ℕ
  --> ⊢ (clip (b.val / r.val * (clip (r.val / a.val * (x i).val)).val)).val = (clip (b.val / a.val * (x i).val)).val
  rw [← div_mul_div_cancel₀ (a := b.val) (c := a.val) r.val_pos.ne', mul_assoc]
  --> ⊢ … = (clip (b.val / r.val * (r.val / a.val * (x i).val))).val
  replace v := (one_le_div r.val_pos).2 v.le; replace u := one_le_mul_of_one_le_of_one_le ((one_le_div a.val_pos).2 u.le) (x i).2
  --> v : 1 ≤ b.val / r.val;  u : 1 ≤ r.val / a.val * (x i).val
  generalize b.val / r.val = p, r.val / a.val * _ = q at *; have := le_mul_of_one_le_left (zero_le_one.trans u) v
  --> p q : ℝ;  v : 1 ≤ p;  u : 1 ≤ q;  this : q ≤ p * q
  --> ⊢ (clip (p * (clip q).val)).val = (clip (p * q)).val
  obtain e | e := le_total q 250000; rw [clip_val' u e]; rw [show (clip q).val = 250000 by grind [clip]]; /-> e : 250000 ≤ q  ⊢ (clip (p * 250000)).val = (clip (p * q)).val -/ grind [clip]
theorem Gen.duhamel {M Z} (G : Gen k M Z) (e : j + m = k) (s : Srt j x) (l : a.val ≤ b.val) (_ : ∀ j, BM₂ (M · j) := by cont) (_ : ∀ j, BM₂ (Z · j) := by cont) :
    VV (M b) m a b j x = M a j x / a.val ^ m - (∫ r ~ Io a b, VV (Z r) m a r j x / r.val) / N_y := by
  induction m generalizing j x a with have := G _ j x a b e s l
  --> e : j + 0 = k
  --> this : M b j (dil (b.val / a.val) j x) / b.val ^ 0 - M a j x / a.val ^ 0 = ∫ r ~ Io a b, -(Z r j (dil (r.val / a.val) j x) / N_y + ↑0 * M r (j + 1) (Nx.cons 1 (dil (r.val / a.val) j x))) / r.val ^ (0 + 1)
  --> ⊢ VV (M b) 0 a b j x = M a j x / a.val ^ 0 - (∫ r ~ Io a b, VV (Z r) 0 a r j x / r.val) / N_y
  | zero => simp [VV, sh, neg_div, integral_neg, div_right_comm _ N_y, int_div] at this ⊢; /-> this : M b j (dil (b.val / a.val) j x) - M a j x = -((∫ x_1 ~ Io a b, Z x_1 j (dil (x_1.val / a.val) j x) / x_1.val) / N_y)  ⊢ M b j (dil (b.val / a.val) j x) = M a j x - (∫ r ~ Io a b, Z r j (dil (r.val / a.val) j x) / r.val) / N_y -/ linarith
  | succ m i =>
    --> i : ∀ {a : Act} {j : ℕ} {x : Pt}, j + m = k → Srt j x → a.val ≤ b.val → VV (M b) m a b j x = M a j x / a.val ^ m - (∫ r ~ Io a b, VV (Z r) m a r j x / r.val) / N_y
    --> e : j + (m + 1) = k
    --> this : M b j (dil (b.val / a.val) j x) / b.val ^ (m + 1) - M a j x / a.val ^ (m + 1) = ∫ r ~ Io a b, -(Z r j (dil (r.val / a.val) j x) / N_y + ↑(m + 1) * M r (j + 1) (Nx.cons 1 (dil (r.val / a.val) j x))) / r.val ^ (m + 1 + 1)
    --> ⊢ VV (M b) (m + 1) a b j x = M a j x / a.val ^ (m + 1) - (∫ r ~ Io a b, VV (Z r) (m + 1) a r j x / r.val) / N_y
    rw [VV_succ l, Io_congr fun r _ v ↦ by rw [i (by omega) s.cons v.le], Io_congr (u := fun r ↦ VV (Z r) _ a r j x / _) fun r v _ ↦ by rw [VV_succ v.le]]
    have w := @Io_swap a b (fun r s ↦ VV (Z s) m r s (j + 1) (cons 1 (dil (r.val / a.val) j x)) / s.val / r.val ^ 2) (by cont)
    --> w : ∫ r ~ Io a b, ∫ s ~ Io r b, VV (Z s) m r s (j + 1) (Nx.cons 1 (dil (r.val / a.val) j x)) / s.val / r.val ^ 2 = ∫ s ~ Io a b, ∫ r ~ Io a s, VV (Z s) m r s (j + 1) (Nx.cons 1 (dil (r.val / a.val) j x)) / s.val / r.val ^ 2
    --> ⊢ (long)
    conv_rhs at w => simp only [div_right_comm _ (Act.val _)]
    --> w : … = ∫ s ~ Io a b, ∫ r ~ Io a s, … / r.val ^ 2 / s.val  ⊢ (long)
    simp only [add_div, sub_div, neg_div, mul_div_assoc, div_eq_inv_mul _ N_y] at this ⊢; simp only [div_div _ (_ ^ _), ← pow_add, ← pow_succ]
    --> this : … = ∫ r ~ Io a b, -(N_y⁻¹ * (Z r j (dil (r.val / a.val) j x) / r.val ^ (m + 1 + 1)) + ↑(m + 1) * (… / r.val ^ (m + 1 + 1)))
    --> ⊢ (long)
    isplit [Nat.cast_succ] at this w ⊢; linear_combination this - (m + 1) / N_y * w

end AP.Sx
end
end

section -- C.Line
/-! The coordinate `log s / 2`, spacings, and Dirichlet integrals. -/

open MeasureTheory Finset Numerics

noncomputable section
set_option maxHeartbeats 400000

namespace AP.Cx
open Ex Nx

open Sx (Cc CC)

def lx (s : Act) : ℝ := s.val.log / 2
def ex (v : ℝ) : Act := clip (2 * min v C_L).exp
def dx : Law Act := FiniteMeasure.map ⟨volume.restrict (.Ioo 0 C_L), inferInstance⟩ ex
def pp (n : ℕ) (y : ℝ) : ℝ := if 0 < y then P_dp n y else 0

variable {X : Type*} [MeasurableSpace X] {s t : Act} {u v l : ℝ} {F : Act → ℝ} {f : ℝ → ℝ} {K N a i j g w : ℕ} {x : Pt} {n : ℕ → ℕ} {y : ℕ → ℝ} {c : Co}

theorem _root_.Numerics.C_L_pos : 0 < C_L := by cont
theorem lx_nonneg (s) : 0 ≤ lx s := div_nonneg (Real.log_nonneg s.2) zero_le_two
@[fun_prop] theorem continuous_lx : Continuous lx := by cont
@[fun_prop] theorem continuous_ex : Continuous ex := by cont
@[fun_prop] theorem bm_pp {y : X → ℝ} (h : BM y) : BM fun x ↦ pp a (y x) := by cont
theorem pp_nonneg (n y) : 0 ≤ pp n y := by unfold pp; /-> ⊢ 0 ≤ if 0 < y then P_dp n y else 0 -/ split <;> cont
theorem pp_smul (h : 0 < u := by cont) : pp a (u * v) = u ^ a * pp a v := by simp [pp, h, dp_smul]
theorem val_eq (s : Act) : s.val = (2 * lx s).exp := by rw [lx, mul_div_cancel₀ _ two_ne_zero, Real.exp_log s.val_pos]
theorem lx_inj : lx s = lx t ↔ s = t := by simp [Act.ext_iff, val_eq]
theorem val_lt : s.val < t.val ↔ lx s < lx t := by simp [val_eq]
@[simp] theorem lx_one : lx 1 = 0 := by simp [lx]
theorem lx_C : lx Cc = C_L := by simp [lx, Cc, ← Sx.CC_eq, C_L]; /-> ⊢ N_y * 20 / 2 = 10 * N_y -/ ring
theorem lx_ex (h : 0 ≤ v := by cont) : lx (ex v) = min v C_L := by
  rw [lx, ex, clip_val' (Real.one_le_exp (by cont)) (Cc.3.trans' (by simp [val_eq, lx_C]))]; /-> ⊢ Real.log (Real.exp (2 * min v C_L)) / 2 = min v C_L -/ simp
theorem ex_lx (h : lx s ≤ C_L) : ex (lx s) = s := by rw [← lx_inj, lx_ex, min_eq_left h]

theorem ae_dx (c) : ∀ᵐ s ∂dx.toMeasure, 0 < lx s ∧ lx s < C_L ∧ ¬lx s = c := (ae_map_iff (by cont) (by cont)).2 <|
  (ae_restrict_iff' (by cont)).2 <| (volume.ae_ne c).mono fun _ h k ↦ by rw [lx_ex k.1.le]; /-> ⊢ 0 < min x✝ C_L ∧ min x✝ C_L < C_L ∧ ¬min x✝ C_L = c -/ grind
theorem int_dx (h : Measurable F := by cont) : ∫ s ~ dx, F s = ∫ v in 0..C_L, F (ex v) := by
  rw [intervalIntegral.integral_of_le C_L_pos.le, integral_Ioc_eq_integral_Ioo]; /-> ⊢ ∫ s ~ dx, F s = ∫ (t : ℝ) in Set.Ioo 0 C_L, F (ex t) ∂volume -/ exact int_map
theorem dx_eq (c) (e : ∀ s, 0 < lx s → lx s < C_L → lx s ≠ c → F s = f (lx s)) (h : Measurable F := by cont) : ∫ s ~ dx, F s = ∫ v in 0..C_L, f v := by
  rw [int_dx]; apply intervalIntegral.integral_congr_ae; filter_upwards [volume.ae_ne c, volume.ae_ne C_L] with v _ _ l
  --> v : ℝ;  a✝¹ : v ≠ c;  a✝ : v ≠ C_L;  l : v ∈ Set.uIoc 0 C_L  ⊢ F (ex v) = f v
  rw [Set.uIoc_of_le C_L_pos.le] at l; have := e (ex v); rw [lx_ex l.1.le, min_eq_left l.2] at this; /-> l : v ∈ Set.Ioc 0 C_L;  this : 0 < v → v < C_L → v ≠ c → F (ex v) = f v -/ grind
theorem dx_io (l : 0 ≤ u ∧ u ≤ v ∧ v ≤ C_L) (e : ∀ s, lx s < C_L → lx s ≠ v → F s = if u < lx s ∧ lx s < v then f (lx s) else 0) (h : Measurable F := by cont) :
    ∫ s ~ dx, F s = ∫ z in u..v, f z := (dx_eq v (fun s _ ↦ e s) h).trans (Px.int_ite (P := fun z ↦ u < z ∧ z < v) _ _ (by grind))
theorem acts_dx (h : Measurable F := by cont) : ∫ s ~ acts N_y, F s = 2 / N_y * ∫ s ~ dx, F s := by
  have := intervalIntegral.integral_comp_mul_left (a := 0) (b := 20) (c := N_y / 2) (F <| ex ·) (by cont)
  --> this : ∫ (x : ℝ) in 0..20, F (ex (N_y / 2 * x)) = (N_y / 2)⁻¹ • ∫ (x : ℝ) in N_y / 2 * 0..N_y / 2 * 20, F (ex x)
  rw [inv_div, mul_zero, show N_y / 2 * 20 = C_L by rw [C_L]; ring] at this; rw [int_acts, int_dx]
  --> this : ∫ (x : ℝ) in 0..20, F (ex (N_y / 2 * x)) = (2 / N_y) • ∫ (x : ℝ) in 0..C_L, F (ex x)
  --> ⊢ ∫ (w : ℝ) in 0..20, F (clip (Real.exp (N_y * w))) = 2 / N_y * ∫ (v : ℝ) in 0..C_L, F (ex v)
  exact (intervalIntegral.integral_congr_Ioo_of_le (by simp) fun v l ↦ by rw [ex, min_eq_left (by grw [l.2, C_L]; linarith)]; ring_nf).trans this
theorem dx_leb : dx = wt (fun s ↦ (if 0 < lx s ∧ lx s < C_L then 1 else 0) / (2 * s.val)) leb := law_ext_bm fun F h ↦ by
  --> ⊢ ∫ x ~ dx, F x = ∫ x ~ wt (fun s => (if 0 < lx s ∧ lx s < C_L then 1 else 0) / (2 * s.val)) leb, F x
  have := acts_dx h.1; rw [← Sx.acts_Io, ← inv_mul_eq_iff_eq_mul₀ (by cont)] at this; ipush [← this, Sx.Io, val_lt, lx_C, lx_one]; ipull; icongr s; simp only [← lx_one, ← val_lt]; simp only [lx_one, Act.val_one]; /-> this : (2 / N_y)⁻¹ * ((∫ b ~ Sx.Io 1 Cc, F b / b.val) / N_y) = ∫ s ~ dx, F s;  s : Act  ⊢ (2 / N_y)⁻¹ * ((if 1 < s.val ∧ lx s < C_L then 1 else 0) * (F s / s.val) / N_y) = (if 1 < s.val ∧ lx s < C_L then 1 else 0) / (2 * s.val) * F s -/ field_simp

theorem conv (a b u v k) (l : k = 0 ∨ 0 ≤ u ∧ v ≤ C_L) (e : ∀ s, lx s < C_L → F s = k * (pp a (lx s - u) * pp b (v - lx s))) : ∫ s ~ dx, F s = k * pp (a + b + 1) (v - u) := by
  rw [integral_congr_ae ((ae_dx 0).mono fun s l ↦ e s l.2.1), int_const_mul, mul_eq_mul_left_iff]; clear e; refine l.symm.imp_left fun l ↦ ?_
  --> l : 0 ≤ u ∧ v ≤ C_L  ⊢ ∫ x ~ dx, pp a (lx x - u) * pp b (v - lx x) = pp (a + b + 1) (v - u)
  by_cases e : u < v; swap; rw [pp, if_neg (by linarith), int_congr (g := 0) fun s ↦ by simp [pp]; grind]; /-> e : ¬u < v  ⊢ ∫ x ~ dx, 0 x = 0 -/ simp
  --> e : u < v
  rw [pp, if_pos (by linarith), dx_io (f := fun z ↦ P_dp b (v - z) * P_dp a (z - u)) ⟨l.1, e.le, l.2⟩ (by grind [pp])]
  --> ⊢ ∫ (z : ℝ) in u..v, P_dp b (v - z) * P_dp a (z - u) = P_dp (a + b + 1) (v - u)
  induction b using Nat.strongRec generalizing a with | _ b i => ?_
  --> i : ∀ m < b, ∀ (a : ℕ), ∫ (z : ℝ) in u..v, P_dp m (v - z) * P_dp a (z - u) = P_dp (a + m + 1) (v - u)
  refine (intervalIntegral.integral_mul_deriv_eq_deriv_mul (fun z _ ↦ (Px.dp_deriv b _).comp_const_sub v z) (fun z _ ↦ (Px.dp_deriv (a + 1) _).comp_sub_const z u) (by cont) (by cont)).trans ?_
  --> ⊢ P_dp b (v - v) * P_dp (a + 1) (v - u) - P_dp b (v - u) * P_dp (a + 1) (u - u) - ∫ (x : ℝ) in u..v, (-if b = 0 then 0 else P_dp (b - 1) (v - x)) * P_dp (a + 1) (x - u) = P_dp (a + b + 1) (v - u)
  cases b <;> simp [i, P_dp.eq_1 _ 0]; /-> i : ∀ m < n✝ + 1, ∀ (a : ℕ), ∫ (z : ℝ) in u..v, P_dp m (v - z) * P_dp a (z - u) = P_dp (a + m + 1) (v - u)  ⊢ P_dp (a + 1 + n✝ + 1) (v - u) = P_dp (a + (n✝ + 1) + 1) (v - u) -/ ring_nf

def ps (j : ℕ) (u : ℝ) (x : Pt) (a : ℕ) : ℝ := if a < j then lx (x (j - 1 - a)) else u
def sp (l : ℝ) (j : ℕ) (u : ℝ) (x : Pt) (i : ℕ) : ℝ := (if i = 0 then l else ps j u x (i - 1)) - ps j u x i
def tw (w : ℕ) (y : ℕ → ℝ) (i : ℕ) : ℝ := if i = 0 then if w = 2 then y 2 - y 0 else y 0 - w * y 2 else if i = 2 ∧ w = 2 then y 0 else y i
def ppp (j : ℕ) (n : ℕ → ℕ) (y : ℕ → ℝ) : ℝ := ∏ i ∈ range (j + 1), pp (n i) (y i)
def mo (j : ℕ) (n : ℕ → ℕ) (y : ℕ → ℝ) : ℝ := if ∑ i ∈ range (3 - j), n (j + 1 + i) = 0 then ppp j n y else 0
def cell (j g N : ℕ) (c : Co) (y : ℕ → ℝ) : ℝ := ∑ α ∈ tet N, α ▷ c * mo j (α ▷ C_ep g ·) y
def BB (j w g g' N N' : ℕ) (c c' : Co) (n : ℕ) (l : ℝ) : ℝ := ∑ α ∈ tet N, ∑ β ∈ tet N', α ▷ c * β ▷ c' *
  ((∏ i ∈ range 4, C_bin j w i (α ▷ C_ep g i) (β ▷ C_ep g' i)) / (if 1 < j then w + 1 else 1 : ℕ)) * P_dp (α.1 + α.2.1 + α.2.2 + (β.1 + β.2.1 + β.2.2) + n) l

@[fun_prop] theorem bm_sp {l u : X → ℝ} {x : X → Pt} (a : BM l) (b : BM u) (c : Measurable x) : BM fun z ↦ sp (l z) j (u z) (x z) i := by cont
@[fun_prop] theorem bm_tw {y : X → ℕ → ℝ} (h : ∀ i, BM (y · i)) : BM fun z ↦ tw w (y z) i := by cont
@[fun_prop] theorem bm_cell {y : X → ℕ → ℝ} (h : ∀ i, BM (y · i)) : BM fun z ↦ cell j g N c (y z) := by cont
@[simp] theorem tw_zero : tw 0 y = y := by ext; /-> x✝ : ℕ  ⊢ tw 0 y x✝ = y x✝ -/ simp +contextual [tw]
theorem sp_cons : sp l (j + 1) u (cons s x) i = if i = j + 1 then lx s - u else sp l j (lx s) x i := by grind [sp, ps, Nx.cons]
theorem sp_top (h : j < i) : sp l j u x i = 0 := by grind [sp, ps]
theorem tw_top (h : w = 2 → 1 < j) (i) (k : j < i) : tw w (sp l j u x) i = 0 := by grind [tw, sp_top]
theorem sum_sp : ∑ i ∈ range (a + 1), sp l j u x i = l - ps j u x a := sum_range_sub' (fun i ↦ if i = 0 then l else ps j u x (i - 1)) _
theorem ord_eq (l) : ord s.val j x = if ∀ i < j, 0 < sp l j (lx s) x (i + 1) then 1 else 0 := by
  induction j generalizing s x with
  --> ⊢ ord s.val 0 x = if ∀ i < 0, 0 < sp l 0 (lx s) x (i + 1) then 1 else 0
  | zero => simp [ord]
  | succ j e =>
    --> e : ∀ {s : Act} {x : Pt}, ord s.val j x = if ∀ i < j, 0 < sp l j (lx s) x (i + 1) then 1 else 0
    --> ⊢ ord s.val (j + 1) x = if ∀ i < j + 1, 0 < sp l (j + 1) (lx s) x (i + 1) then 1 else 0
    obtain ⟨t, x, rfl⟩ : ∃ t y, x = Nx.cons t y := ⟨x 0, (x <| · + 1), by ext1 (_ | _) <;> rfl⟩
    --> ⊢ ord s.val (j + 1) (Nx.cons t x) = if ∀ i < j + 1, 0 < sp l (j + 1) (lx s) (Nx.cons t x) (i + 1) then 1 else 0
    rw [show ord _ _ _ = gt s.val t * ord t.val j x by cases j <;> simp [ord, prod_range_succ', mul_comm], e]
    --> ⊢ (gt s.val t * if ∀ i < j, 0 < sp l j (lx t) x (i + 1) then 1 else 0) = …
    simp +contextual only [Nat.forall_lt_succ_right, sp_cons, add_left_inj, Nat.ne_of_lt]; /-> ⊢ … = if (∀ m < j, 0 < if False then lx t - lx s else sp l j (lx t) x (m + 1)) ∧ 0 < if True then lx t - lx s else sp l j (lx t) x (j + 1) then 1 else 0 -/ simp [gt, val_lt, ite_and]
theorem ord_mul (l) (p : 0 < l := by cont) (e : ∀ i, j = i + 1 → l ≤ lx (x i) → v = 0) : ord 1 j x * v = if ∀ i ≤ j, 0 < sp l j 0 x i then v else 0 := by
  erw [@ord_eq 1 j x l, lx_one, boole_mul]; by_cases k : v = 0; /-> k : v = 0  ⊢ (if ∀ i < j, 0 < sp l j 0 x (i + 1) then v else 0) = if ∀ i ≤ j, 0 < sp l j 0 x i then v else 0 -/ simp [k]
  --> k : ¬v = 0
  --> ⊢ (if ∀ i < j, 0 < sp l j 0 x (i + 1) then v else 0) = if ∀ i ≤ j, 0 < sp l j 0 x i then v else 0
  refine if_congr ⟨fun h i ↦ ?_, fun h _ ↦ h _⟩ rfl rfl; cases i; cases j <;> simp_all [sp, ps]; /-> h : ∀ i < j, 0 < sp l j 0 x (i + 1)  ⊢ n✝ + 1 ≤ j → 0 < sp l j 0 x (n✝ + 1) -/ exact h _
theorem lx_lt (p : ∀ i ≤ j, 0 < sp l j 0 x i) (k : a < j) : 0 < lx (x a) ∧ lx (x a) < l := by
  have := strictAntiOn_Iic_of_succ_lt (ψ := ps j 0 x) (n := j) fun i l ↦ sub_pos.1 (p _ l)
  --> this : StrictAntiOn (ps j 0 x) (Set.Iic j)
  have u := @this (j - 1 - a) (by grind) j j.le_refl (by om); have v := this.antitoneOn j.zero_le (b := j - 1 - a) (by grind) (by omega); replace p := p 0; clear this; /-> u : ps j 0 x j < ps j 0 x (j - 1 - a);  v : ps j 0 x (j - 1 - a) ≤ ps j 0 x 0;  p : 0 ≤ j → 0 < sp l j 0 x 0 -/ grind [ps, sp]
theorem mo_eq (h : j < 4) (e : ∀ i, j < i → y i = 0) : mo j n y = if ∀ i ≤ j, 0 < y i then ∏ i ∈ range 4, P_dp (n i) (y i) else 0 := by
  have this (n) : P_dp n 0 = if n = 0 then 1 else 0 := by cases n <;> simp [P_dp]
  rw [show 4 = j + 1 + (3 - j) by omega, prod_range_add]; simp (disch := omega) only [e, this, mo, ppp, pp, prod_ite_zero]; /-> ⊢ (if ∑ i ∈ range (3 - j), n (j + 1 + i) = 0 then if ∀ i ∈ range (j + 1), 0 < y i then ∏ i ∈ range (j + 1), P_dp (n i) (y i) else 0 else 0) = if ∀ i ≤ j, 0 < y i then (∏ x ∈ range (j + 1), P_dp (n x) (y x)) * if ∀ i ∈ range (3 - j), n (j + 1 + i) = 0 then ∏ i ∈ range (3 - j), 1 else 0 else 0 -/ simp [← ite_and, and_comm]
theorem cell_eq (h : j < 4) (e : ∀ i, j < i → y i = 0) : cell j g N c y = if ∀ i ≤ j, 0 < y i then pv N c (y (C_var g)) (y 1) (y 2) else 0 := by
  simp only [cell, mo_eq h e, mul_ite, mul_zero, ← ite_zero_sum, pv]; congr! 3; unfold C_ep C_var; split <;> nsimp [dp_zero]; /-> a✝¹ : ∀ i ≤ j, 0 < y i;  x✝ : I3;  a✝ : x✝ ∈ tet N;  h✝ : g = 2  ⊢ P_dp x✝.2.1 (y 1) * P_dp x✝.2.2 (y 2) * P_dp x✝.1 (y 3) = P_dp x✝.1 (y 3) * P_dp x✝.2.1 (y 1) * P_dp x✝.2.2 (y 2) -/ ring

theorem int_ppp (h : j < 4) (k : w < 3 ∧ (w = 2 → 1 < j)) (p : 0 < l) (e : l ≤ C_L) : ∫ x ~ cube dx j, ppp j n (tw w (sp l j 0 x)) =
    (if 1 < j then (1 / ((min w 1 : ℕ) + 1) : ℝ) ^ (n 2 + 1) else 1) * pp (∑ i ∈ range (j + 1), n i + j) l := by
  have two (u) (a : 0 ≤ u) (b : u < C_L) : ∫ s ~ dx, ∫ t ~ dx, ppp 2 n (tw w (sp l 2 u (cons s (cons t 1)))) = (1 / ((min w 1 : ℕ) + 1)) ^ (n 2 + 1) * pp (n 0 + n 1 + n 2 + 2) (l - u) := by
    nsimp [ppp, tw, sp, ps, Nx.cons, false_and, true_and]; split
    --> h✝ : w = 2
    --> ⊢ ∫ s ~ dx, ∫ t ~ dx, pp (n 0) (lx s - u - (l - lx t)) * pp (n 1) (lx t - lx s) * pp (n 2) (l - lx t) = …
    · rw [int_swap, conv (n 0 + n 1 + 1) (n 2) ((u + l) / 2) l (2 ^ (n 0 + n 1 + 1)) (.inr ⟨by cont, e⟩) fun t _ ↦ ?_, show l - u = 2 * (l - (u + l) / 2) by ring, pp_smul]; subst w; norm_num [div_pow]; field_simp; /-> k : 2 < 3 ∧ (2 = 2 → 1 < j)  ⊢ 2 ^ (n 0 + n 1 + 1) * pp (n 0 + n 1 + 1 + n 2 + 1) ((l * 2 - (u + l)) / 2) * 2 ^ (n 2 + 1) = 2 ^ (n 0 + n 1 + n 2 + 2) * pp (n 0 + n 1 + n 2 + 2) ((l * 2 - (u + l)) / 2) -/ ring_nf
      --> t : Act;  x✝ : lx t < C_L
      --> ⊢ ∫ x ~ dx, pp (n 0) (lx x - u - (l - lx t)) * pp (n 1) (lx t - lx x) * pp (n 2) (l - lx t) = 2 ^ (n 0 + n 1 + 1) * (pp (n 0 + n 1 + 1) (lx t - (u + l) / 2) * pp (n 2) (l - lx t))
      rw [conv (n 0) (n 1) (u + l - lx t) (lx t) (pp (n 2) (l - lx t)) (by grind [pp]) fun _ _ ↦ by ring_nf, ← mul_assoc, ← pp_smul]; /-> ⊢ pp (n 2) (l - lx t) * pp (n 0 + n 1 + 1) (lx t - (u + l - lx t)) = pp (n 0 + n 1 + 1) (2 * (lx t - (u + l) / 2)) * pp (n 2) (l - lx t) -/ ring_nf
    --> h✝ : ¬w = 2
    --> ⊢ ∫ s ~ dx, ∫ t ~ dx, pp (n 0) (l - lx t - ↑w * (lx s - u)) * pp (n 1) (lx t - lx s) * pp (n 2) (lx s - u) = …
    rw [min_eq_left (by omega), conv (n 2) (n 0 + n 1 + 1) u ((l + w * u) / (w + 1)) ((w + 1) ^ (n 0 + n 1 + 1)) (.inr ⟨a, by grw [e, b]; field_simp; linarith⟩) fun s _ ↦ ?_,
      show l - u = (w + 1) * ((l + w * u) / (w + 1) - u) by field_simp; ring, pp_smul, div_pow]; field_simp; /-> ⊢ (↑w + 1) ^ (n 0 + n 1 + 1) * pp (n 2 + (n 0 + n 1 + 1) + 1) ((l + ↑w * u - (↑w + 1) * u) / (↑w + 1)) * (↑w + 1) ^ (n 2 + 1) = 1 ^ (n 2 + 1) * (↑w + 1) ^ (n 0 + n 1 + n 2 + 2) * pp (n 0 + n 1 + n 2 + 2) ((l + ↑w * u - (↑w + 1) * u) / (↑w + 1)) -/ ring_nf
    --> s : Act;  x✝ : lx s < C_L
    --> ⊢ … = (↑w + 1) ^ (n 0 + n 1 + 1) * (pp (n 2) (lx s - u) * pp (n 0 + n 1 + 1) ((l + ↑w * u) / (↑w + 1) - lx s))
    rw [conv (n 1) (n 0) (lx s) (l - w * (lx s - u)) (pp (n 2) (lx s - u)) ((em' _).imp (if_neg ·) fun k ↦ ⟨by cont, by grw [← k]; linarith⟩) fun _ _ ↦ by ring_nf, mul_left_comm, ← pp_smul]
    --> ⊢ pp (n 2) (lx s - u) * pp (n 1 + n 0 + 1) (l - ↑w * (lx s - u) - lx s) = pp (n 2) (lx s - u) * pp (n 0 + n 1 + 1) ((↑w + 1) * ((l + ↑w * u) / (↑w + 1) - lx s))
    congr 2; ring; field_simp; /-> ⊢ l - ↑w * (lx s - u) - lx s = l + ↑w * u - lx s * (↑w + 1) -/ ring
  interval_cases j <;> ipush [cube]
  --> h : 0 < 4;  k : w < 3 ∧ (w = 2 → 1 < 0)
  --> ⊢ ppp 0 n (tw w (sp l 0 0 1)) = (if 1 < 0 then (1 / (↑(min w 1) + 1)) ^ (n 2 + 1) else 1) * pp (∑ i ∈ range (0 + 1), n i + 0) l
  · nsimp [ppp, tw, sp, ps, show w ≠ 2 by omega]; /-> ⊢ pp (n 0) l = pp (n 0 + 0) l -/ rfl
  --> h : 1 < 4;  k : w < 3 ∧ (w = 2 → 1 < 1)
  --> ⊢ ∫ x ~ dx, ppp 1 n (tw w (sp l 1 0 (Nx.cons x 1))) = (if 1 < 1 then (1 / (↑(min w 1) + 1)) ^ (n 2 + 1) else 1) * pp (∑ i ∈ range (1 + 1), n i + 1) l
  · nsimp [ppp, tw, sp, ps, Nx.cons, false_and, show w ≠ 2 by omega]; rw [conv (n 1) (n 0) 0 l 1 (by simpa) fun _ _ ↦ by ring_nf]; /-> ⊢ 1 * pp (n 1 + n 0 + 1) (l - 0) = pp (n 0 + n 1 + 1) l -/ ring_nf
  --> h : 2 < 4;  k : w < 3 ∧ (w = 2 → 1 < 2)
  --> ⊢ ∫ x ~ dx, ∫ x_1 ~ dx, ppp 2 n (tw w (sp l 2 0 (Nx.cons x (Nx.cons x_1 1)))) = (if 1 < 2 then (1 / (↑(min w 1) + 1)) ^ (n 2 + 1) else 1) * pp (∑ i ∈ range (2 + 1), n i + 2) l
  · nsimp [two 0 le_rfl C_L_pos]
  --> h : 3 < 4;  k : w < 3 ∧ (w = 2 → 1 < 3)
  --> ⊢ ∫ x ~ dx, ∫ x_1 ~ dx, ∫ x_2 ~ dx, ppp 3 n (tw w (sp l 3 0 (Nx.cons x (Nx.cons x_1 (Nx.cons x_2 1))))) = (if 1 < 3 then (1 / (↑(min w 1) + 1)) ^ (n 2 + 1) else 1) * pp (∑ i ∈ range (3 + 1), n i + 3) l
  refine (conv (n 3) (n 0 + n 1 + n 2 + 2) 0 l _ (.inr ⟨le_rfl, e⟩) fun s b ↦ ?_).trans (congrArg _ (by nsimp []; /-> ⊢ pp (n 3 + (n 0 + n 1 + n 2 + 2) + 1) l = pp (n 0 + n 1 + n 2 + n 3 + 3) l -/ ring_nf))
  --> s : Act;  b : lx s < C_L
  --> ⊢ ∫ x ~ dx, ∫ x_1 ~ dx, ppp 3 n (tw w (sp l 3 0 (Nx.cons s (Nx.cons x (Nx.cons x_1 1))))) = … * (pp (n 3) (lx s - 0) * pp (n 0 + n 1 + n 2 + 2) (l - lx s))
  rw [if_pos (by omega), mul_left_comm, ← two _ (lx_nonneg s) b]; ipull; icongr s t; nsimp [ppp, tw, sp, ps, Nx.cons, false_and]; /-> b : lx s✝ < C_L;  t : Act  ⊢ pp (n 0) (if w = 2 then lx s - lx s✝ - (l - lx t) else l - lx t - ↑w * (lx s - lx s✝)) * pp (n 1) (lx t - lx s) * pp (n 2) (if True ∧ w = 2 then l - lx t else lx s - lx s✝) * pp (n 3) (lx s✝) = pp (n 3) (lx s✝) * (pp (n 0) (if w = 2 then lx s - lx s✝ - (l - lx t) else l - lx t - ↑w * (lx s - lx s✝)) * pp (n 1) (lx t - lx s) * pp (n 2) (if True ∧ w = 2 then l - lx t else lx s - lx s✝)) -/ ring
theorem sum_ep {a b c} : ∑ i ∈ range 4, C_ep g i a b c = a + b + c := by unfold C_ep C_var; /-> ⊢ (∑ i ∈ range 4, if i = if g = 2 then 3 else 0 then a else if i = 1 then b else if i = 2 then c else 0) = a + b + c -/ split <;> nsimp [] <;> omega
theorem int_cell {g' N' c'} (h : j < 4) (k : w < 3 ∧ (w = 2 → 1 < j)) (p : 0 < l) (e : l ≤ C_L) :
    ∫ x ~ cube dx j, cell j g N c (tw w (sp l j 0 x)) * cell j g' N' c' (tw w (sp l j 0 x)) = BB j (min w 1) g g' N N' c c' j l := by
  have a (n x) := @mo_eq j n _ h (@tw_top 0 l j w x k.2)
  --> a : ∀ (n : ℕ → ℕ) (x : Pt), mo j n (tw w (sp l j 0 x)) = if ∀ i ≤ j, 0 < tw w (sp l j 0 x) i then ∏ i ∈ range 4, P_dp (n i) (tw w (sp l j 0 x) i) else 0
  have b (n) : ∫ x ~ cube dx j, mo j n (tw w (sp l j 0 x)) = (∏ i ∈ range 4, C_vis j (min w 1) i ^ n i) / (if 1 < j then min w 1 + 1 else 1 : ℕ) * P_dp (∑ i ∈ range 4, n i + j) l := by
    rw [show 4 = j + 1 + (3 - j) by omega, prod_range_add, sum_range_add]; simp only [mo, C_vis, show ∀ i, ¬j + 1 + i ≤ j by omega, if_false, prod_pow_eq_pow_sum]
    --> ⊢ (∫ x ~ cube dx j, if ∑ i ∈ range (3 - j), n (j + 1 + i) = 0 then ppp j n (tw w (sp l j 0 x)) else 0) = ((∏ x ∈ range (j + 1), (if x ≤ j then if x = 2 then 1 / (↑(min w 1) + 1) else 1 else 0) ^ n x) * 0 ^ ∑ i ∈ range (3 - j), n (j + 1 + i)) / ↑(if 1 < j then min w 1 + 1 else 1) * P_dp (∑ x ∈ range (j + 1), n x + ∑ i ∈ range (3 - j), n (j + 1 + i) + j) l
    split <;> rename_i z; swap; /-> z : ¬∑ i ∈ range (3 - j), n (j + 1 + i) = 0  ⊢ ∫ x ~ cube dx j, 0 = … -/ simp [zero_pow z]
    --> z : ∑ i ∈ range (3 - j), n (j + 1 + i) = 0  ⊢ ∫ x ~ cube dx j, ppp j n (tw w (sp l j 0 x)) = …
    rw [int_ppp h k p e, z, pp, if_pos p, add_zero]; congr 1; /-> ⊢ (if 1 < j then (1 / (↑(min w 1) + 1)) ^ (n 2 + 1) else 1) = … * 0 ^ 0 / ↑(if 1 < j then min w 1 + 1 else 1) -/ interval_cases j <;> nsimp [Nat.cast_succ] <;> ring
  isimp [cell, BB, sum_mul_sum, int_sum]; congr! 2 with α _ β; rw [← @sum_ep g α.1, ← @sum_ep g' β.1, ← sum_add_distrib]
  --> α : I3;  a✝¹ : α ∈ tet N;  β : I3;  a✝ : β ∈ tet N'  ⊢ (long)
  simp only [C_bin, prod_mul_distrib, mul_div_assoc, mul_assoc, ← b]; ipull; icongr x
  --> x : Pt
  --> ⊢ c α.1 α.2.1 α.2.2 * (mo j (fun x => C_ep g x α.1 α.2.1 α.2.2) (tw w (sp l j 0 x)) * (c' β.1 β.2.1 β.2.2 * mo j (fun x => C_ep g' x β.1 β.2.1 β.2.2) (tw w (sp l j 0 x)))) = c α.1 α.2.1 α.2.2 * (c' β.1 β.2.1 β.2.2 * ((∏ x ∈ range 4, ↑((C_ep g x α.1 α.2.1 α.2.2 + C_ep g' x β.1 β.2.1 β.2.2).choose (C_ep g x α.1 α.2.1 α.2.2))) * mo j (fun i => C_ep g i α.1 α.2.1 α.2.2 + C_ep g' i β.1 β.2.1 β.2.2) (tw w (sp l j 0 x))))
  simp only [a]; split; swap; /-> h✝ : ¬∀ i ≤ j, 0 < tw w (sp l j 0 x) i  ⊢ c α.1 α.2.1 α.2.2 * (0 * (c' β.1 β.2.1 β.2.2 * 0)) = c α.1 α.2.1 α.2.2 * (c' β.1 β.2.1 β.2.2 * (… * 0)) -/ ring
  --> h✝ : ∀ i ≤ j, 0 < tw w (sp l j 0 x) i
  --> ⊢ c α.1 α.2.1 α.2.2 * ((∏ i ∈ range 4, P_dp (C_ep g i α.1 α.2.1 α.2.2) (tw w (sp l j 0 x) i)) * (c' β.1 β.2.1 β.2.2 * ∏ i ∈ range 4, P_dp (C_ep g' i β.1 β.2.1 β.2.2) (tw w (sp l j 0 x) i))) = c α.1 α.2.1 α.2.2 * (c' β.1 β.2.1 β.2.2 * (… * ∏ i ∈ range 4, P_dp (C_ep g i α.1 α.2.1 α.2.2 + C_ep g' i β.1 β.2.1 β.2.2) (tw w (sp l j 0 x) i)))
  rw [← prod_mul_distrib]; simp only [← dp_mul, prod_mul_distrib]; /-> ⊢ … = c α.1 α.2.1 α.2.2 * (c' β.1 β.2.1 β.2.2 * ((∏ i ∈ range 4, P_dp (C_ep g i α.1 α.2.1 α.2.2) (tw w (sp l j 0 x) i)) * ∏ i ∈ range 4, P_dp (C_ep g' i β.1 β.2.1 β.2.2) (tw w (sp l j 0 x) i))) -/ ring
theorem ae_wall (p : 0 < l) : ∀ᵐ x ∂(cube dx j).toMeasure, ¬sp l j 0 x 0 - sp l j 0 x 2 = 0 := by
  obtain _ | j := j; /-> ⊢ ∀ᵐ (x : Pt) ∂↑(cube dx 0), ¬sp l 0 0 x 0 - sp l 0 0 x 2 = 0 -/ exact .of_forall (by simp [sp, ps, p.ne'])
  --> ⊢ ∀ᵐ (x : Pt) ∂↑(cube dx (j + 1)), ¬sp l (j + 1) 0 x 0 - sp l (j + 1) 0 x 2 = 0
  suffices ∀ u c, ∀ᵐ x ∂(cube dx (j + 1)).toMeasure, ¬sp l (j + 1) u x 0 - sp l (j + 1) u x 2 = c from this ..
  induction j with refine fun u c ↦ (ae_map_iff (by cont) (by cont)).2 ((Measure.ae_prod_iff_ae_ae (by cont)).2 ((ae_dx (l - c)).mono fun s k ↦ ?_))
  --> u c : ℝ;  s : Act;  k : 0 < lx s ∧ lx s < C_L ∧ ¬lx s = l - c
  --> ⊢ ∀ᵐ (y : Pt) ∂↑(cube dx 0), ¬sp l (0 + 1) u (Nx.cons (s, y).1 (s, y).2) 0 - sp l (0 + 1) u (Nx.cons (s, y).1 (s, y).2) 2 = c
  | zero => exact .of_forall fun x ↦ by simp [sp, ps]; /-> x : Pt  ⊢ ¬l - lx s = c -/ grind
  --> i : ∀ (u c : ℝ), ∀ᵐ (x : Pt) ∂↑(cube dx (j + 1)), ¬sp l (j + 1) u x 0 - sp l (j + 1) u x 2 = c
  --> u c : ℝ;  s : Act;  k : 0 < lx s ∧ lx s < C_L ∧ ¬lx s = l - c
  --> ⊢ ∀ᵐ (y : Pt) ∂↑(cube dx (j + 1)), ¬sp l (j + 1 + 1) u (Nx.cons (s, y).1 (s, y).2) 0 - sp l (j + 1 + 1) u (Nx.cons (s, y).1 (s, y).2) 2 = c
  | succ j i => exact (i (lx s) (c + if j = 0 then lx s - u else 0)).mono fun x ↦ by grind [sp_cons, sp_top]

def nz (F : Fock) : Fock := fun i j x ↦ ord 1 j x * (tens (fun s ↦ (lx s).exp) j x * F i j x)
theorem int_nz {F G : Fock} (s : ∀ x, ¬0 < sp C_L j 0 x 0 → nz F i j x = 0) (b : BF F ∧ BF G := by cont) :
    ∫ x ~ Γ j, F i j x * G i j x = 2 ^ j * ∫ x ~ cube dx j, nz F i j x * nz G i j x := by
  have c (j) (w : Act → ℝ) (_ : BM w ∧ ∀ s, 0 ≤ w s) : cube (wt w leb) j = wt (tens w j) (cube leb j) := by
    induction j with refine law_ext_bm fun f _ ↦ ?_
    --> s : ∀ (x : Pt), ¬0 < sp C_L j 0 x 0 → nz F i j x = 0;  f : Pt → ℝ;  x✝ : BM f
    --> ⊢ ∫ x ~ cube (wt w leb) 0, f x = ∫ x ~ wt (tens w 0) (cube leb 0), f x
    | zero => ipush [cube]; /-> ⊢ f 1 = tens w 0 1 * f 1 -/ simp [tens]
    --> e : cube (wt w leb) j = wt (tens w j) (cube leb j);  f : Pt → ℝ;  x✝ : BM f
    --> ⊢ ∫ x ~ cube (wt w leb) (j + 1), f x = ∫ x ~ wt (tens w (j + 1)) (cube leb (j + 1)), f x
    | succ j e => ipush [cube, e]; ipull [tens, prod_range_succ', cons_zero, cons_succ]; icongr s x; /-> s : Act;  x : Pt  ⊢ w s * ((∏ a ∈ range j, w (x a)) * f (Nx.cons s x)) = (∏ k ∈ range j, w (x k)) * w s * f (Nx.cons s x) -/ ring
  trans ∫ x ~ cube leb j, ord 1 j x * (F i j x * G i j x)
  --> ⊢ ∫ x ~ Γ j, F i j x * G i j x = ∫ x ~ cube leb j, ord 1 j x * (F i j x * G i j x)
  · rw [Sx.int_Γ]; cases j; rfl; rw [Sx.int_ord, Sx.int_ord]; /-> s : ∀ (x : Pt), ¬0 < sp C_L (n✝ + 1) 0 x 0 → nz F i (n✝ + 1) x = 0  ⊢ ∫ s ~ leb, gt 0 s * ∫ x ~ cube leb n✝, ord s.val n✝ x * (F i (n✝ + 1) (Nx.cons s x) * G i (n✝ + 1) (Nx.cons s x)) = ∫ s ~ leb, gt 1 s * ∫ x ~ cube leb n✝, ord s.val n✝ x * (F i (n✝ + 1) (Nx.cons s x) * G i (n✝ + 1) (Nx.cons s x)) -/ exact Sx.leb_congr 0 0 fun s l _ _ ↦ by rw [gt_zero, gt, if_pos l]
  --> ⊢ ∫ x ~ cube leb j, ord 1 j x * (F i j x * G i j x) = 2 ^ j * ∫ x ~ cube dx j, nz F i j x * nz G i j x
  rw [dx_leb, c _ _ (by cont), int_wt, ← int_const_mul]; icongr x; replace s := s x; simp only [tens, prod_div_distrib, prod_boole]
  --> x : Pt;  s : ¬0 < sp C_L j 0 x 0 → nz F i j x = 0
  --> ⊢ ord 1 j x * (F i j x * G i j x) = 2 ^ j * (((if ∀ i ∈ range j, 0 < lx (x i) ∧ lx (x i) < C_L then 1 else 0) / ∏ x_1 ∈ range j, 2 * (x x_1).val) * (nz F i j x * nz G i j x))
  have e := @ord_eq 1 j x C_L; simp only [Act.val_one, lx_one] at e; split_ifs at e with k <;> simp only [nz, e, tens] at s ⊢; swap; /-> k : ¬∀ i < j, 0 < sp C_L j 0 x (i + 1);  e : ord 1 j x = 0;  s : ¬0 < sp C_L j 0 x 0 → 0 * ((∏ x_1 ∈ range j, Real.exp (lx (x x_1))) * F i j x) = 0  ⊢ 0 * (F i j x * G i j x) = 2 ^ j * (… * (0 * ((∏ x_1 ∈ range j, Real.exp (lx (x x_1))) * F i j x) * (0 * ((∏ x_1 ∈ range j, Real.exp (lx (x x_1))) * G i j x)))) -/ ring
  --> k : ∀ i < j, 0 < sp C_L j 0 x (i + 1);  e : ord 1 j x = 1
  --> s : ¬0 < sp C_L j 0 x 0 → 1 * ((∏ x_1 ∈ range j, Real.exp (lx (x x_1))) * F i j x) = 0
  --> ⊢ 1 * (F i j x * G i j x) = 2 ^ j * (… * (1 * ((∏ x_1 ∈ range j, Real.exp (lx (x x_1))) * F i j x) * (1 * ((∏ x_1 ∈ range j, Real.exp (lx (x x_1))) * G i j x))))
  by_cases p : 0 < sp C_L j 0 x 0; swap; simp [prod_eq_zero_iff, p] at s; /-> p : ¬0 < sp C_L j 0 x 0;  s : F i j x = 0 -/ simp [s]
  --> p : 0 < sp C_L j 0 x 0
  rw [if_pos fun a l ↦ lx_lt (by rintro (_ | i) l; exacts [p, k i l]) (mem_range.1 l)]; simp only [val_eq, two_mul (lx _), Real.exp_add, prod_mul_distrib, prod_const, card_range]; /-> ⊢ 1 * (F i j x * G i j x) = 2 ^ j * (1 / (2 ^ j * (… * ∏ x_1 ∈ range j, Real.exp (lx (x x_1)))) * (1 * (… * F i j x) * (1 * ((∏ x_1 ∈ range j, Real.exp (lx (x x_1))) * G i j x)))) -/ field_simp

end AP.Cx
end
end

section -- E.Defs
/-! The sector norms. -/

open MeasureTheory Finset Numerics

noncomputable section
set_option maxHeartbeats 200000

namespace AP.Ex

def en (z : ℝ) : ℝ := Real.exp (-|z|)
theorem en_pos (z) : 0 < en z := Real.exp_pos _
@[fun_prop] theorem bm_en : BM en := bm_exp_neg
theorem en_eq {z : ℝ} (h : 0 ≤ z := by cont) : en z = Real.exp (-z) := by rw [en, abs_of_nonneg h]

theorem int_gamma {p r : ℝ} (hp : 0 ≤ p) (hr : 0 < r) : ∫ t in .Ioi 0, t ^ p * Real.exp (-(r * t)) / (p + 1).Gamma = (1 / r) ^ (p + 1) := by
  rw [int_div, div_eq_iff (by cont), ← Real.integral_rpow_mul_exp_neg_mul_Ioi (by cont) hr, add_sub_cancel_right]

/-- `t^p e^{-t/32} dt / p!`. -/
def gam (p : NNReal) : Law ℝ := ⟨_, isFiniteMeasure_withDensity_ofReal
  (Integrable.of_integral_ne_zero ((int_gamma (r := 1 / 32) p.coe_nonneg (by cont)).trans_ne (by cont))).2⟩

/-- The last `n ≤ N` with `g n ≤ x`. -/
@[irreducible] def cell (g : ℕ → ℝ) (N : ℕ) (x : ℝ) : ℕ := Nat.findGreatest (g · ≤ x) N

def tcell (t : ℝ) : ℕ := cell E_t 2300 |t|

/-- `∫ t^k/k! w(t) e^{t/32} e^{-t(s+s')} dt`. -/
def Ker (k : ℕ) (w : ℝ → ℝ) (s s' : ℝ) : ℝ := ∫ t ~ gam k, w t * (en (t * (s - 1 / 32)) * en (t * (s' - 1 / 32)))

def HasInt (f : ℝ → ℝ) (x : ℝ) : Prop := IntegrableOn f (.Ioi 0) ∧ ∫ t in .Ioi 0, f t = x

end AP.Ex
end
end

section -- E.Basic
/-! Gamma integrals, cells, lattices. -/

open MeasureTheory Finset Numerics

noncomputable section
set_option maxHeartbeats 400000

namespace AP.Ex

variable {X ι : Type*} [MeasurableSpace X] {f f' w : ℝ → ℝ} {a b s t x : ℝ} {p : NNReal} {k N n m : ℕ} {g : ℕ → ℝ}

theorem en_mul (ha : 0 ≤ a := by cont) (hb : 0 ≤ b := by cont) : en (t * a) * en (t * b) = en (t * (a + b)) := by
  isimp [en, abs_mul, abs_of_nonneg, ← Real.exp_add]; /-> ⊢ Real.exp (-(|t| * a) + -(|t| * b)) = Real.exp (-(|t| * (a + b))) -/ ring_nf
@[simp] theorem en_zero : en 0 = 1 := by simp [en]

theorem int_gam : ∫ t ~ gam p, f t = ∫ t in .Ioi 0, t ^ (p : ℝ) * Real.exp (-(1 / 32 * t)) / (p + 1 : ℝ).Gamma * f t := by
  refine (integral_withDensity_eq_integral_toReal_smul (by cont) (.of_forall fun _ ↦ ENNReal.ofReal_lt_top) _).trans ?_
  --> ⊢ ∫ (x : ℝ) in Set.Ioi 0, (ENNReal.ofReal (x ^ ↑p * Real.exp (-(1 / 32 * x)) / Real.Gamma (↑p + 1))).toReal • f x ∂volume = …
  exact setIntegral_congr_fun measurableSet_Ioi fun t (_ : 0 < t) ↦ by isimp [ENNReal.toReal_ofReal, smul_eq_mul]
theorem gam_en' (h : 0 ≤ s) : ∫ t ~ gam p, en (t * s) = (1 / (s + 1 / 32)) ^ (p + 1 : ℝ) := by
  rw [int_gam, ← int_gamma p.coe_nonneg (by cont)]
  --> ⊢ ∫ (t : ℝ) in Set.Ioi 0, t ^ ↑p * Real.exp (-(1 / 32 * t)) / Real.Gamma (↑p + 1) * en (t * s) = ∫ (t : ℝ) in Set.Ioi 0, t ^ ↑p * Real.exp (-((s + 1 / 32) * t)) / Real.Gamma (↑p + 1)
  exact setIntegral_congr_fun measurableSet_Ioi fun t (_ : 0 < t) ↦ by isimp [en_eq, add_mul, neg_add, Real.exp_add]; /-> t : ℝ;  x✝ : 0 < t  ⊢ … * Real.exp (-(t * s)) = t ^ ↑p * (Real.exp (-(s * t)) * Real.exp (-(1 / 32 * t))) / Real.Gamma (↑p + 1) -/ ring_nf
theorem gam_en (h : 0 ≤ s := by cont) : ∫ t ~ gam k, en (t * s) = (1 / (s + 1 / 32)) ^ (k + 1) := by rw [gam_en' h, ← Real.rpow_natCast]; /-> ⊢ (1 / (s + 1 / 32)) ^ (↑↑k + 1) = (1 / (s + 1 / 32)) ^ ↑(k + 1) -/ simp

theorem HasInt.congr (h : HasInt f a) (e : ∀ t > 0, f t = f' t) : HasInt f' a :=
  ⟨h.1.congr_fun e measurableSet_Ioi, setIntegral_congr_fun measurableSet_Ioi e ▸ h.2⟩
theorem HasInt.sum {I : Finset ι} {f : ι → ℝ → ℝ} {a : ι → ℝ} (h : ∀ i, HasInt (f i) (a i)) : HasInt (∑ i ∈ I, f i ·) (∑ i ∈ I, a i) :=
  ⟨integrable_finsetSum _ fun i _ ↦ (h i).1, (int_sum fun i _ ↦ (h i).1).trans (sum_congr rfl fun i _ ↦ (h i).2)⟩
theorem HasInt.div (h : HasInt f a) (b) : HasInt (f · / b) (a / b) := ⟨h.1.div_const b, h.2 ▸ int_div⟩
theorem HasInt.le (h : HasInt f a) (k : HasInt f' b) (e : ∀ t > 0, f t ≤ f' t) : a ≤ b := h.2 ▸ k.2 ▸ setIntegral_mono_on h.1 k.1 measurableSet_Ioi e
theorem hasInt_gam (k : ℕ) (h : BM f) : HasInt (fun t ↦ t ^ k * Real.exp (-(1 / 32 * t)) / k.factorial * f t) (∫ t ~ gam k, f t) :=
  .congr ⟨Auto.Imul' (.of_integral_ne_zero ((int_gamma (by cont) (by cont)).trans_ne (by cont))) h, int_gam.symm⟩
    (by simp [Real.Gamma_nat_eq_factorial])

@[fun_prop] theorem bm_Ker {w : X → ℝ → ℝ} {u v : X → ℝ} (h : BM₂ w) (hu : Measurable u) (hv : Measurable v) :
    BM fun x ↦ Ker k (w x) (u x) (v x) := by cont
theorem Ker_comm : Ker k w a b = Ker k w b a := by simp only [Ker, mul_comm]
theorem psd_Ker (k) (w : ℝ → ℝ) (u : X → ℝ) (h : (∀ t, 0 ≤ w t) ∧ BM w ∧ Measurable u := by cont) : PSD fun x y ↦ Ker k w (u x) (u y) :=
  let ⟨_, _, _⟩ := h; psd_gram _ w fun t x ↦ en (t * (u x - 1 / 32))

theorem cell_le (g N x) : cell g N x ≤ N := by unfold cell; /-> ⊢ Nat.findGreatest (fun x_1 => g x_1 ≤ x) N ≤ N -/ exact Nat.findGreatest_le _
theorem le_cell (N) (h : g 0 ≤ x) : g (cell g N x) ≤ x := by unfold cell; /-> ⊢ g (Nat.findGreatest (fun x_1 => g x_1 ≤ x) N) ≤ x -/ exact Nat.findGreatest_spec (P := (g · ≤ x)) N.zero_le h
theorem lt_cell (h : cell g N x < N) : x < g (cell g N x + 1) := by
  unfold cell at *; /-> h : Nat.findGreatest (fun x_1 => g x_1 ≤ x) N < N  ⊢ x < g (Nat.findGreatest (fun x_1 => g x_1 ≤ x) N + 1) -/ exact not_le.1 (Nat.findGreatest_is_greatest (P := (g · ≤ x)) (lt_add_one _) h)
theorem exists_cell (g : ℕ → ℝ) (N) (h : g 0 ≤ x) (k : x < g N) : ∃ n < N, g n ≤ x ∧ x < g (n + 1) :=
  have := (cell_le g N x).lt_of_ne fun e ↦ k.not_ge (e ▸ le_cell N h); ⟨_, this, le_cell N h, lt_cell this⟩
@[fun_prop] theorem measurable_tcell : Measurable tcell := by unfold tcell cell; /-> ⊢ Measurable fun t => Nat.findGreatest (fun x => E_t x ≤ |t|) 2300 -/ exact measurable_findGreatest (by cont)
theorem bm_tcell (g : ℕ → ℝ) : BM fun t ↦ g (tcell t) :=
  .of_compact (Set.finite_Iic 2300).isCompact (by cont) measurable_tcell fun _ ↦ cell_le ..

theorem _root_.Numerics.E_t_nonneg (n) : 0 ≤ E_t n := by unfold E_t; /-> ⊢ 0 ≤ if n = 0 then 0 else Real.exp (↑n / 100 - 18) -/ positivity
theorem t_eq (h : n ≠ 0) : E_t n = Real.exp (n / 100 - 18) := if_neg h
@[gcongr] theorem t_mono (h : n ≤ m) : E_t n ≤ E_t m := by
  obtain rfl | k := eq_or_ne n 0
  --> h : 0 ≤ m  ⊢ E_t 0 ≤ E_t m
  · exact E_t_nonneg m
  --> k : n ≠ 0
  · rw [t_eq k, t_eq (by omega)]; /-> ⊢ Real.exp (↑n / 100 - 18) ≤ Real.exp (↑m / 100 - 18) -/ gcongr
theorem tcell_spec (t) : tcell t ≤ 2300 ∧ E_t (tcell t) ≤ |t| ∧ (tcell t < 2300 → |t| < E_t (tcell t + 1)) :=
  ⟨cell_le .., le_cell _ (abs_nonneg t), lt_cell⟩

theorem _root_.Numerics.E_A_pos (n) : 0 < E_A n := Real.exp_pos _
theorem _root_.Numerics.one_le_E_A (n) : 1 ≤ E_A n := Real.one_le_exp (by cont)
theorem _root_.Numerics.E_sg_nonneg (n) : 0 ≤ E_sg n := by cont
theorem A_add (n m) : E_A (n + m) = E_A n * E_A m := by simp [E_A, mul_add, Real.exp_add]
@[simp] theorem A_zero : E_A 0 = 1 := by simp [E_A]
@[gcongr] theorem A_mono (h : n ≤ m) : E_A n ≤ E_A m := by unfold E_A; /-> ⊢ Real.exp (12.35084 / 512 * ↑n) ≤ Real.exp (12.35084 / 512 * ↑m) -/ gcongr
theorem A_lt (h : n < m) : E_A n < E_A m := by unfold E_A; /-> ⊢ Real.exp (12.35084 / 512 * ↑n) < Real.exp (12.35084 / 512 * ↑m) -/ gcongr
theorem exp_le_of (x c : ℝ) (h : 0 ≤ x ∧ x < 1 ∧ 1 / (1 - x) ≤ c := by norm_num) : x.exp ≤ c := (Real.exp_bound_div_one_sub_of_interval h.1 h.2.1).trans h.2.2
theorem le_GS (h : n ∈ range 33) : E_A (16 * n) / 1.0003 ≤ G_S n := by
  have : n ≤ (32 : ℝ) := mod_cast mem_range_succ_iff.1 h
  grw [← exp_le_of 0.00028 1.0003, E_A, G_S, ← Real.exp_sub]; gcongr; push_cast; /-> ⊢ 12.35084 / 512 * (16 * ↑n) - 28e-5 ≤ 12.35056 / 32 * ↑n -/ linarith
theorem A_ge (n k : ℕ) (h : k ≤ (12.35084 / 512 * n : ℝ) ∧ x < 2.718 ^ k * (12.35084 / 512 * n - k + 1 + (12.35084 / 512 * n - k) ^ 2 / 2) := by norm_num) :
    x < E_A n := by
  refine h.2.trans_le ?_
  --> ⊢ 2.718 ^ k * (12.35084 / 512 * ↑n - ↑k + 1 + (12.35084 / 512 * ↑n - ↑k) ^ 2 / 2) ≤ E_A n
  grw [add_comm _ 1, Real.quadratic_le_exp_of_nonneg (sub_nonneg.2 h.1), show 2.718 ≤ Real.exp 1 by linarith [Real.exp_one_gt_d9]]
  --> ⊢ Real.exp 1 ^ k * Real.exp (12.35084 / 512 * ↑n - ↑k) ≤ E_A n
  simp [← Real.exp_add, E_A]
theorem sg_le (h : n ∈ range 12) : E_sg n ≤ 11 * 3 ^ 5 := by
  have : n ≤ (11 : ℝ) := mod_cast mem_range_succ_iff.1 h
  grw [E_sg, ← Real.exp_one_lt_three, ← Real.exp_nat_mul]; gcongr; push_cast; /-> ⊢ 0.72 * ↑n - 3.3 ≤ 5 * 1 -/ linarith

end AP.Ex
end
end

section -- C.Law
/-! The law, its truncation at `C`, and its total variation. -/

open MeasureTheory Finset Numerics

noncomputable section
set_option maxHeartbeats 400000

namespace AP.Cx
open Ex Nx

open Sx (Cc)
open scoped NNReal

variable {X ι : Type*} [MeasurableSpace X] {s t : Act} {u v x y z ρ : ℝ} {F : Act → ℝ} {K i m n e r : ℕ} {α : I3} {P : ℕ → ℝ}

theorem of_one {p} {_ : Decidable p} (h : (if p then 1 else 0) = 1) : p := one_ne_zero.ite_eq_left_iff.1 h
theorem int_pp (n) (h : 0 < ρ := by cont) : ∫ y, pp n y * (-(ρ * y)).exp = ρ⁻¹ ^ (n + 1) := by
  have := int_gamma n.cast_nonneg h; rw [← integral_indicator measurableSet_Ioi] at this; rw [← Real.rpow_natCast]
  --> this : ∫ (x : ℝ), (Set.Ioi 0).indicator (fun t => t ^ ↑n * Real.exp (-(ρ * t)) / Real.Gamma (↑n + 1)) x = (1 / ρ) ^ (↑n + 1)
  --> ⊢ ∫ (y : ℝ), pp n y * Real.exp (-(ρ * y)) = ρ⁻¹ ^ ↑(n + 1)
  simpa [pp, P_dp, Set.indicator, Real.Gamma_nat_eq_factorial, div_mul_eq_mul_div] using this
theorem integrable_pp (n) (h : 0 < ρ := by cont) : Integrable fun y ↦ pp n y * (-(ρ * y)).exp := .of_integral_ne_zero (by rw [int_pp n]; /-> ⊢ ρ⁻¹ ^ (n + 1) ≠ 0 -/ cont)
def wd (μ : Measure X) (f : X → ℝ) (h : Integrable f μ) : Law X := ⟨_, isFiniteMeasure_withDensity_ofReal h.2⟩
theorem int_wd {f g : X → ℝ} {μ} {h : Integrable f μ} : ∫ x ~ wd μ f h, g x = ∫ x, max (f x) 0 * g x ∂μ :=
  integral_withDensity_eq_integral_toReal_smul₀ h.aemeasurable.ennreal_ofReal (.of_forall fun _ ↦ ENNReal.ofReal_lt_top) _
def lin (s : Finset ι) (c : ι → ℝ) (μ : ι → Law X) : SLaw X := (∑ i ∈ s, (c i).toNNReal • μ i, ∑ i ∈ s, (-c i).toNNReal • μ i)
@[ipush] theorem sd_lin {s : Finset ι} {c μ} {f : X → ℝ} (h : BM f) : sd (lin s c μ) f = ∑ i ∈ s, c i * ∫ x ~ μ i, f x := by ipush [sd, lin]; /-> ⊢ (∑ x ∈ s, ↑(c x).toNNReal * ∫ x ~ μ x, f x) - ∑ x ∈ s, ↑(-c x).toNNReal * ∫ x ~ μ x, f x = ∑ i ∈ s, c i * ∫ x ~ μ i, f x -/ simp [← sum_sub_distrib, ← sub_mul]

theorem rate_pos (K i) : (0 : ℝ) < C_rate K i := by rw [C_rate]; /-> ⊢ 0 < ↑(K + 1 - i + 1) -/ positivity
def erl (K i : ℕ) : ℕ → Law ℝ≥0
  | 0 => pt 0
  | m + 1 => (wd _ _ (integrable_pp m (rate_pos K i))).map Real.toNNReal
def sel3 (s : ℕ) (x y z : X) (a : ℕ) : X := if C_pm s a = 0 then x else if C_pm s a = 1 then y else z
@[fun_prop] theorem measurable_sel3 : Measurable fun p : X × X × X ↦ sel3 i p.1 p.2.1 p.2.2 n := by cont
def nu (K r : ℕ) : SLaw (ℕ → ℝ≥0) := lin (tet 23) (fun α ↦ α ▷ C_law K r) fun α ↦ ∑ s ∈ range (2 + 4 * K),
  ((erl K 0 α.1).prod ((erl K 1 α.2.1).prod (erl K 2 α.2.2))).map (fn x y z ↦ sel3 s x (x + y) (x + y + z))
theorem nu_pm {F : _ → ℝ} (hK : K < 2) (l : i ∈ range (2 + 4 * K)) (h : BM F := by cont) : ∮ x ~ nu K r, F (x <| C_pm i ·) = ∮ x ~ nu K r, F x := by
  ipush [nu]; congr! 2; /-> x✝ : I3;  a✝ : x✝ ∈ tet 23  ⊢ (∑ x ∈ range (2 + 4 * K), ∫ x_1 ~ erl K 0 x✝.1, ∫ x_2 ~ erl K 1 x✝.2.1, ∫ y ~ erl K 2 x✝.2.2, F fun x_3 => sel3 x x_1 (x_1 + x_2) (x_1 + x_2 + y) (C_pm i x_3)) = ∑ x ∈ range (2 + 4 * K), ∫ x_1 ~ erl K 0 x✝.1, ∫ x_2 ~ erl K 1 x✝.2.1, ∫ y ~ erl K 2 x✝.2.2, F (sel3 x x_1 (x_1 + x_2) (x_1 + x_2 + y)) -/ exact sum_pm l hK (fun π ↦ ∫ x ~ _, ∫ y ~ _, ∫ z ~ _, F fun a ↦ if π a = 0 then x else if π a = 1 then x + y else x + y + z) true
theorem lap_erl (h : 0 ≤ u) : ∫ y ~ erl K i m, en (y * u) = (C_rate K i + u)⁻¹ ^ m := by
  have := rate_pos K i; cases m <;> ipush [erl]; /-> this : 0 < ↑(C_rate K i)  ⊢ en (↑0 * u) = (↑(C_rate K i) + u)⁻¹ ^ 0 -/ simp
  --> this : 0 < ↑(C_rate K i)
  --> ⊢ ∫ y ~ wd volume (fun y => pp n✝ y * Real.exp (-(↑(C_rate K i) * y))) ⋯, en (↑y.toNNReal * u) = (↑(C_rate K i) + u)⁻¹ ^ (n✝ + 1)
  rw [int_wd, ← int_pp _]; icongr y; rw [pp]; split; swap; /-> y : ℝ;  h✝ : ¬0 < y  ⊢ max (0 * Real.exp (-(↑(C_rate K i) * y))) 0 * en (↑y.toNNReal * u) = 0 * Real.exp (-((↑(C_rate K i) + u) * y)) -/ simp
  --> y : ℝ;  h✝ : 0 < y
  --> ⊢ max (P_dp n✝ y * Real.exp (-(↑(C_rate K i) * y))) 0 * en (↑y.toNNReal * u) = P_dp n✝ y * Real.exp (-((↑(C_rate K i) + u) * y))
  isimp [Real.coe_toNNReal', max_eq_left, en_eq, mul_assoc, ← Real.exp_add]; /-> ⊢ P_dp n✝ y * Real.exp (-(↑(C_rate K i) * y) + -(y * u)) = P_dp n✝ y * Real.exp (-((↑(C_rate K i) + u) * y)) -/ ring_nf
theorem flow_one {u} (h : Facts) (hK : K < 2) (l : r ∈ range (C_nr K)) (k : 0 < u) : Flow K 0 u r 0 (C_flow K r u) where
  step := by rintro q _ _ rfl rfl l; rw [C_flow]; /-> q : ℕ;  l : C_node 0 (C_off 0 (C_base K u) + q) < C_base K (u + 1)  ⊢ (long) -/ exact if_pos ⟨k, l⟩
  zero _ := (by omega : 1 = u) ▸ (facts_C_Net h).2.2.2.1 K hK r (mem_range.1 l)
  lt := two_pos
theorem prod_dummy (hK : K < 2) (f g : ℕ → ℝ) : ∏ a ∈ range 3, (if a < K + 2 then f a else g a) = (∏ a ∈ range (K + 2), f a) * g 2 ^ (1 - K) := by interval_cases K <;> nsimp []
theorem lap_nu (h : Facts) (hK : K < 2) (l : r ∈ range (C_nr K)) (p : ∀ a, 0 ≤ P a) (c d : ℕ → ℝ) : ∮ x ~ nu K r, ∏ a ∈ range (K + 2), (en (x a * P a) * c a + d a) =
    hs K r (P · + 1) fun T ↦ ∏ a ∈ range (K + 2), (gn 0 (P a + 1) (C_ka 2 (T a)) * c a + gn 0 1 (C_ka 2 (T a)) * d a) := by
  simp only [hs, prod_add, mul_sum, sum_comm (t := powerset _), prod_mul_distrib]; rw [sd_sum]; congr! 1 with I k; rw [mem_powerset] at k
  --> I : Finset ℕ;  k : I ⊆ range (K + 2)
  --> ⊢ (sd (nu K r) fun x => ((∏ x_1 ∈ I, en (↑(x x_1) * P x_1)) * ∏ x ∈ I, c x) * ∏ i ∈ range (K + 2) \ I, d i) = ∑ x ∈ range (C_nh K), ∑ x_1 ∈ range (2 + 4 * K), (mu K r x x_1 fun x => P x + 1) * (((∏ x_2 ∈ I, gn 0 (P x_2 + 1) (C_ka 2 (C_ty K x (C_pm x_1 x_2)))) * ∏ x ∈ I, c x) * ((∏ x_2 ∈ range (K + 2) \ I, gn 0 1 (C_ka 2 (C_ty K x (C_pm x_1 x_2)))) * ∏ i ∈ range (K + 2) \ I, d i))
  obtain ⟨Q, e⟩ : ∃ Q : ℕ → ℝ, ∀ a, Q a = if a ∈ I then P a else 0 := ⟨_, fun _ ↦ rfl⟩
  have q (a) : 0 ≤ Q a := by rw [e]; /-> ⊢ 0 ≤ if a ∈ I then P a else 0 -/ split <;> cont
  have s (f : ℕ → ℝ → ℝ) : ∏ a ∈ range (K + 2), f a (Q a) = (∏ a ∈ range (K + 2) \ I, f a 0) * ∏ a ∈ I, f a (P a) := by rw [← prod_sdiff k]; /-> ⊢ (∏ x ∈ range (K + 2) \ I, f x (Q x)) * ∏ x ∈ I, f x (Q x) = … -/ congr! 3 <;> grind
  suffices ∮ x ~ nu K r, ∏ a ∈ range (K + 2), en (x a * Q a) = nf K 2 (out K 0 2 (C_flow K r 2)) (Q · + 1) by
    --> this : (sd (nu K r) fun x => ∏ a ∈ range (K + 2), en (↑(x a) * Q a)) = nf K 2 (out K 0 2 (C_flow K r 2)) fun x => Q x + 1
    rw [(flow_one h hK l two_pos).one hK h (by cont) (by omega) two_ne_zero] at this
    --> this : … = hs K r (fun x => Q x + 1) fun T => ∏ a ∈ range 3, kp K 2 (T a) a (Q a + 1)
    simp only [kp, prod_dummy hK] at this; nsimp [one_pow, C_z, hs, ↓fun x : ℕ → ℝ ↦ s fun a p ↦ en (x a * p), ↓fun T : ℕ → _ ↦ s fun a p ↦ gn 0 (p + 1) (T a), en_zero, prod_const_one] at this
    --> this : (sd (nu K r) fun x => ∏ a ∈ I, en (↑(x a) * P a)) = ∑ x ∈ range (C_nh K), ∑ x_1 ∈ range (2 + 4 * K), (mu K r x x_1 fun x => Q x + 1) * ((∏ x_2 ∈ range (K + 2) \ I, gn 0 1 (C_ka 2 (C_ty K x (C_pm x_1 x_2)))) * ∏ x_2 ∈ I, gn 0 (P x_2 + 1) (C_ka 2 (C_ty K x (C_pm x_1 x_2))))
    simp only [sd_mul_const, this, sum_mul]; congr! 2 with i a s b
    --> i : ℕ;  a : i ∈ range (C_nh K);  s : ℕ;  b : s ∈ range (2 + 4 * K)
    --> ⊢ ((mu K r i s fun x => Q x + 1) * ((∏ x ∈ range (K + 2) \ I, gn 0 1 (C_ka 2 (C_ty K i (C_pm s x)))) * ∏ x ∈ I, gn 0 (P x + 1) (C_ka 2 (C_ty K i (C_pm s x)))) * ∏ x ∈ I, c x) * ∏ i ∈ range (K + 2) \ I, d i = (mu K r i s fun x => P x + 1) * (((∏ x ∈ I, gn 0 (P x + 1) (C_ka 2 (C_ty K i (C_pm s x)))) * ∏ x ∈ I, c x) * ((∏ x ∈ range (K + 2) \ I, gn 0 1 (C_ka 2 (C_ty K i (C_pm s x)))) * ∏ i ∈ range (K + 2) \ I, d i))
    by_cases z : ∏ a ∈ range (K + 2) \ I, gn 0 1 (C_ka 2 (C_ty K i (C_pm s a))) = 0; /-> z : ∏ a ∈ range (K + 2) \ I, gn 0 1 (C_ka 2 (C_ty K i (C_pm s a))) = 0 -/ simp [z]
    --> z : ¬∏ a ∈ range (K + 2) \ I, gn 0 1 (C_ka 2 (C_ty K i (C_pm s a))) = 0
    rw [mu_congr (Q := (P · + 1)) hK h a b fun a l t ↦ by_contra fun n ↦ z (prod_eq_zero (i := a) (by clear * - l n e; grind) (by simp [t, gn, C_ka, C_eq]))]; /-> ⊢ ((mu K r i s fun x => P x + 1) * … * ∏ x ∈ I, c x) * ∏ i ∈ range (K + 2) \ I, d i = … -/ ring
  have z : K = 0 → Q 2 = 0 := by clear * - e k; grind
  clear * - q z hK; rw [nf, show C_nw K 2 = 1 from rfl, sum_range_one, nu, sd_lin (by cont)]; refine sum_congr rfl fun α _ ↦ congrArg _ ?_
  --> α : I3;  x✝ : α ∈ tet (C_N 2)
  --> ⊢ ∫ x ~ ∑ s ∈ range (2 + 4 * K), (FiniteMeasure.prod (erl K 0 α.1) (FiniteMeasure.prod (erl K 1 α.2.1) (erl K 2 α.2.2))).map fun p => sel3 s p.1 (p.1 + p.2.1) (p.1 + p.2.1 + p.2.2), … = ∑ s ∈ range (2 + 4 * K), cone K (C_z 2) 0 α fun x => Q (C_pm s x) + 1
  rw [int_sum_law]; refine sum_reix iv iv (pm_spec K hK · · |>.1) (fun s l _ ↦ (pm_spec K hK s l).1) fun s l ↦ ?_
  --> s : ℕ;  l : s ∈ range (2 + 4 * K)  ⊢ ∫ x ~ …, … = cone K (C_z 2) 0 α fun x => Q (C_pm (iv s) x) + 1
  have (f : ℕ → ℝ) := prod_pm' (pm_spec K hK s l).1.1 hK f; rw [int_congr fun _ ↦ (this _).symm]; ipush [sel3, pm_iv l hK]
  --> this : ∀ (f : ℕ → ℝ), ∏ a ∈ range (K + 2), f (C_pm (iv s) a) = ∏ a ∈ range (K + 2), f a
  --> ⊢ ∫ x ~ erl K 0 α.1, ∫ x_1 ~ erl K 1 α.2.1, ∫ y ~ erl K 2 α.2.2, ∏ x_2 ∈ range (K + 2), en (↑(if x_2 = 0 then x else if x_2 = 1 then x + x_1 else x + x_1 + y) * Q (C_pm (iv s) x_2)) = …
  replace z (e : K = 0) : Q (C_pm (iv s) 2) = 0 := by have := (pm_spec K hK _ (pm_spec K hK s l).1.1).2 2 (by simp); rw [← z e]; congr 1; /-> this : C_pm (iv s) 2 ∈ range 3 ∧ C_pm (iv (iv s)) 2 ∈ range 3 ∧ C_pm (iv s) (C_pm (iv (iv s)) 2) = 2 ∧ C_pm (iv (iv s)) (C_pm (iv s) 2) = 2 ∧ (C_pm (iv s) 2 < K + 2 ↔ 2 < K + 2)  ⊢ C_pm (iv s) 2 = 2 -/ om
  let R (a) := Q (C_pm (iv s) a)
  trans ∫ x ~ erl K 0 α.1, ∫ y ~ erl K 1 α.2.1, ∫ z ~ erl K 2 α.2.2, en (x * (R 0 + (R 1 + R 2))) * en (y * (R 1 + R 2)) * en (z * R 2)
  --> ⊢ … = ∫ x ~ erl K 0 α.1, ∫ y ~ erl K 1 α.2.1, ∫ z ~ erl K 2 α.2.2, en (↑x * (R 0 + (R 1 + R 2))) * en (↑y * (R 1 + R 2)) * en (↑z * R 2)
  · icongr x y w; isimp [en_eq, ← Real.exp_add]; /-> x y w : ℝ≥0  ⊢ ∏ x_1 ∈ range (K + 2), Real.exp (-(↑(if x_1 = 0 then x else if x_1 = 1 then x + y else x + y + w) * Q (C_pm (iv s) x_1))) = Real.exp (-(↑x * (R 0 + (R 1 + R 2))) + -(↑y * (R 1 + R 2)) + -(↑w * R 2)) -/ interval_cases K <;> nsimp [] <;> isimp [en_eq, ← Real.exp_add] <;> push_cast [R, z] <;> ring_nf
  --> ⊢ ∫ x ~ erl K 0 α.1, ∫ y ~ erl K 1 α.2.1, ∫ z ~ erl K 2 α.2.2, en (↑x * (R 0 + (R 1 + R 2))) * en (↑y * (R 1 + R 2)) * en (↑z * R 2) = …
  isplit [lap_erl]; /-> ⊢ (↑(C_rate K 0) + (R 0 + (R 1 + R 2)))⁻¹ ^ α.1 * (↑(C_rate K 1) + (R 1 + R 2))⁻¹ ^ α.2.1 * (↑(C_rate K 2) + R 2)⁻¹ ^ α.2.2 = … -/ interval_cases K <;> nsimp [cone, ss, C_z, C_rate, R, z] <;> ring_nf

def de (n : ℕ) (y : ℝ) : ℝ := if n = 0 then if y = 0 then 1 else 0 else pp (n - 1) y
def La (a : Act) : Law Act := pt Cc + wt (fun s ↦ pp 0 (C_L - lx s)) (pt a) + dx
def dens (K i m : ℕ) (y z : ℝ) : ℝ := ∑ n ∈ range (m + 1), (∑ e ∈ range 2, C_tk K i m n e * de e z) * de n y
def d4 (α : I3) (e : ℕ) (x y z u : ℝ) : ℝ := de α.1 x * (de α.2.1 y * (de α.2.2 z * de e u))
@[fun_prop] theorem bm_de {y : X → ℝ} (h : BM y) : BM fun x ↦ de n (y x) := by cont
@[fun_prop] theorem bm_dens {y z : X → ℝ} (h : BM y) (k : BM z) : BM fun x ↦ dens K i m (y x) (z x) := by cont
@[fun_prop] theorem bk_La : BK La := by unfold La; /-> ⊢ BK fun a => pt Cc + wt (fun s => pp 0 (C_L - lx s)) (pt a) + dx -/ cont
theorem de_nonneg (n y) : 0 ≤ de n y := by grind [de, pp_nonneg]
theorem de_ne (h : de n y ≠ 0) : 0 ≤ y ∧ (y = 0 ↔ n = 0) := by grind [de, pp]
theorem conv_de : ∫ t ~ La s, de m (lx t - lx s) * de n (C_L - lx t) = de (m + n) (C_L - lx s) := by
  ipush [La, lx_C]; by_cases e : m = 0 ∨ n = 0
  --> e : m = 0 ∨ n = 0
  --> ⊢ de m (C_L - lx s) * de n (C_L - C_L) + pp 0 (C_L - lx s) * (de m (lx s - lx s) * de n (C_L - lx s)) + ∫ t ~ dx, … = de (m + n) (C_L - lx s)
  · rw [integral_eq_zero_of_ae ((ae_dx (lx s)).mono fun _ _ ↦ show _ = (0 : ℝ) by grind [de])]; /-> ⊢ … + 0 = de (m + n) (C_L - lx s) -/ grind [de, pp, dp_zero]
  --> e : ¬(m = 0 ∨ n = 0)
  --> ⊢ de m (C_L - lx s) * de n (C_L - C_L) + pp 0 (C_L - lx s) * (de m (lx s - lx s) * de n (C_L - lx s)) + ∫ t ~ dx, … = de (m + n) (C_L - lx s)
  rw [conv (m - 1) (n - 1) (lx s) C_L 1 (.inr (by cont)) (by grind [de])]; /-> ⊢ … + 1 * pp (m - 1 + (n - 1) + 1) (C_L - lx s) = de (m + n) (C_L - lx s) -/ grind [de, pp]
theorem trunc {f : Act → ℝ} {g : ℝ≥0 → ℝ} (e : ∀ s, f s = (-(C_rate K i * (lx s - lx (ex x)))).exp * dens K i m (lx s - lx (ex x)) (C_L - lx s) * F s) (k : ∀ y : ℝ≥0, F (ex (x + y)) = g y)
    (h : 0 ≤ x ∧ BM F) : ∫ s ~ La (ex x), f s = ∫ y ~ erl K i m, g y := by
  simp only [e, ← k]; clear e k; obtain ⟨p, h⟩ := h
  --> p : 0 ≤ x;  h : BM F
  --> ⊢ ∫ s ~ La (ex x), Real.exp (-(↑(C_rate K i) * (lx s - lx (ex x)))) * dens K i m (lx s - lx (ex x)) (C_L - lx s) * F s = ∫ y ~ erl K i m, F (ex (x + ↑y))
  have a (y : ℝ≥0) : ex (x + y) = ex (lx (ex x) + y) := by rw [lx_ex, ex, ex]; congr 3; have := y.coe_nonneg; /-> this : 0 ≤ ↑y  ⊢ min (x + ↑y) C_L = min (min x C_L + ↑y) C_L -/ grind
  have b : lx (ex x) ≤ C_L := by simp [lx_ex p]
  have d {z} (p : 0 < z) (y) : dens K i m y z = de m y := by nsimp [dens, C_tk, de.eq_1 _ z, pp, p, p.ne', dp_zero]; /-> ⊢ ∑ x ∈ range (m + 1), ↑(if x = m then 1 else 0) * de x y = de m y -/ simp
  have r := rate_pos K i; simp only [a]; generalize ex x = s at b; clear a p; ipush [La, lx_C, sub_self]
  --> r : 0 < ↑(C_rate K i);  s : Act;  b : lx s ≤ C_L
  --> ⊢ Real.exp (-(↑(C_rate K i) * (C_L - lx s))) * dens K i m (C_L - lx s) 0 * F Cc + pp 0 (C_L - lx s) * (Real.exp (-(↑(C_rate K i) * 0)) * dens K i m 0 (C_L - lx s) * F s) + ∫ s_1 ~ dx, Real.exp (-(↑(C_rate K i) * (lx s_1 - lx s))) * dens K i m (lx s_1 - lx s) (C_L - lx s_1) * F s_1 = ∫ y ~ erl K i m, F (ex (lx s + ↑y))
  rw [show pp 0 _ * _ = pp 0 (C_L - lx s) * (de m 0 * F s) by rw [pp]; split; simp [d ‹_›]; /-> h✝ : ¬0 < C_L - lx s  ⊢ 0 * (Real.exp (-(↑(C_rate K i) * 0)) * dens K i m 0 (C_L - lx s) * F s) = 0 * (de m 0 * F s) -/ simp]
  --> ⊢ … + pp 0 (C_L - lx s) * (de m 0 * F s) + … = ∫ y ~ erl K i m, F (ex (lx s + ↑y))
  obtain _ | m := m <;> ipush [erl]
  --> d : ∀ {z : ℝ}, 0 < z → ∀ (y : ℝ), dens K i 0 y z = de 0 y
  --> ⊢ … * dens K i 0 (C_L - lx s) 0 * F Cc + pp 0 (C_L - lx s) * (de 0 0 * F s) + ∫ s_1 ~ dx, … * dens K i 0 (lx s_1 - lx s) (C_L - lx s_1) * F s_1 = F (ex (lx s + ↑0))
  · rw [integral_eq_zero_of_ae ((ae_dx (lx s)).mono fun _ l ↦ by simp [d, de, sub_eq_zero, l])]
    --> ⊢ … + 0 = F (ex (lx s + ↑0))
    obtain e | e := b.lt_or_eq; /-> e : lx s < C_L -/ simp [dens, de, pp, sub_eq_zero, e, e.ne', ex_lx b]
    --> e : lx s = C_L
    cases lx_inj.1 (e.trans lx_C.symm); simp [ex_lx b]; /-> b : lx Cc ≤ C_L;  e : lx Cc = C_L  ⊢ Real.exp (-(↑(C_rate K i) * (C_L - lx Cc))) * dens K i 0 (C_L - lx Cc) 0 * F Cc + pp 0 (C_L - lx Cc) * (de 0 0 * F Cc) = F Cc -/ simp [e, dens, de, pp, C_tk]
  --> d : ∀ {z : ℝ}, 0 < z → ∀ (y : ℝ), dens K i (m + 1) y z = de (m + 1) y
  --> ⊢ … * dens K i (m + 1) (C_L - lx s) 0 * F Cc + pp 0 (C_L - lx s) * (de (m + 1) 0 * F s) + ∫ s_1 ~ dx, … * dens K i (m + 1) (lx s_1 - lx s) (C_L - lx s_1) * F s_1 = ∫ y ~ wd volume (fun y => pp m y * Real.exp (-(↑(C_rate K i) * y))) ⋯, F (ex (lx s + ↑y.toNNReal))
  have I := Auto.Imul' (integrable_pp m r) (f := fun y ↦ F (ex (lx s + y.toNNReal))) (by cont)
  --> I : Integrable (fun x => pp m x * Real.exp (-(↑(C_rate K i) * x)) * F (ex (lx s + ↑x.toNNReal))) volume
  isimp [int_wd, max_eq_left]; rw [← intervalIntegral.integral_Iic_add_Ioi (b := C_L - lx s) I.integrableOn I.integrableOn, add_comm,
    eq_add_of_sub_eq (intervalIntegral.integral_Iic_sub_Iic (a := 0) I.integrableOn I.integrableOn), setIntegral_eq_zero_of_forall_eq_zero (t := .Iic 0) (by simp +contextual [pp])]
  --> ⊢ (∫ s_1 ~ dx, …) + (Real.exp (-(↑(C_rate K i) * (C_L - lx s))) * dens K i (m + 1) (C_L - lx s) 0 * F Cc + pp 0 (C_L - lx s) * (de (m + 1) 0 * F s)) = (∫ (x : ℝ) in 0..C_L - lx s, pp m x * Real.exp (-(↑(C_rate K i) * x)) * F (ex (lx s + ↑x.toNNReal))) + 0 + ∫ (x : ℝ) in Set.Ioi (C_L - lx s), pp m x * Real.exp (-(↑(C_rate K i) * x)) * F (ex (lx s + ↑x.toNNReal)) ∂volume
  congr 1
  --> ⊢ ∫ s_1 ~ dx, … = …
  · rw [add_zero, ← sub_self (lx s), ← intervalIntegral.integral_comp_sub_right]; refine dx_io (by cont) fun t l _ ↦ ?_
    --> t : Act;  l : lx t < C_L;  x✝ : lx t ≠ C_L
    --> ⊢ Real.exp (-(↑(C_rate K i) * (lx t - lx s))) * dens K i (m + 1) (lx t - lx s) (C_L - lx t) * F t = if lx s < lx t ∧ lx t < C_L then pp m (lx t - lx s) * Real.exp (-(↑(C_rate K i) * (lx t - lx s))) * F (ex (lx s + ↑(lx t - lx s).toNNReal)) else 0
    simp +contextual [d, l, de, pp, le_of_lt, ex_lx, mul_comm (P_dp ..)]
  --> ⊢ Real.exp (-(↑(C_rate K i) * (C_L - lx s))) * dens K i (m + 1) (C_L - lx s) 0 * F Cc + pp 0 (C_L - lx s) * (de (m + 1) 0 * F s) = ∫ (x : ℝ) in Set.Ioi (C_L - lx s), pp m x * Real.exp (-(↑(C_rate K i) * x)) * F (ex (lx s + ↑x.toNNReal)) ∂volume
  rw [← integral_indicator measurableSet_Ioi, ← integral_add_left_eq_self _ (C_L - lx s)]
  --> ⊢ … = ∫ (x : ℝ), (Set.Ioi (C_L - lx s)).indicator (fun x => …) (C_L - lx s + x) ∂volume
  trans ∫ y, (-(C_rate K i * (C_L - lx s))).exp * (∑ n ∈ range (m + 1), P_dp n (C_L - lx s) * (pp (m - n) y * (-(C_rate K i * y)).exp)) * F Cc
  --> ⊢ … = ∫ (y : ℝ), (Real.exp (-(↑(C_rate K i) * (C_L - lx s))) * ∑ n ∈ range (m + 1), P_dp n (C_L - lx s) * (pp (m - n) y * Real.exp (-(↑(C_rate K i) * y)))) * F Cc
  · rw [int_mul_const, int_const_mul, int_sum fun _ _ ↦ (integrable_pp _ r).const_mul _]; simp only [int_const_mul, int_pp _ r]
    --> ⊢ … = (… * ∑ x ∈ range (m + 1), P_dp x (C_L - lx s) * (↑(C_rate K i))⁻¹ ^ (m - x + 1)) * F Cc
    simp [dens, de.eq_1 _ 0, pp.eq_1 _ 0]; left; obtain e | e := b.lt_or_eq; swap; /-> e : lx s = C_L  ⊢ ∑ x ∈ range (m + 1 + 1), C_tk K i (m + 1) x 0 * de x (C_L - lx s) = ∑ x ∈ range (m + 1), P_dp x (C_L - lx s) * (↑(C_rate K i) ^ (m - x + 1))⁻¹ -/ simp [e, de, pp, C_tk, sum_range_succ', P_dp]
    --> e : lx s < C_L
    --> ⊢ ∑ x ∈ range (m + 1 + 1), C_tk K i (m + 1) x 0 * de x (C_L - lx s) = ∑ x ∈ range (m + 1), P_dp x (C_L - lx s) * (↑(C_rate K i) ^ (m - x + 1))⁻¹
    rw [sum_range_succ']; simp [de, pp, e, sub_eq_zero, e.ne']; congr! 1 with n l; rw [mem_range_succ_iff] at l; /-> n : ℕ;  l : n ≤ m  ⊢ C_tk K i (m + 1) (n + 1) 0 * P_dp n (C_L - lx s) = P_dp n (C_L - lx s) * (↑(C_rate K i) ^ (m - n + 1))⁻¹ -/ simp [C_tk, l, Nat.sub_add_comm l, mul_comm]
  --> ⊢ ∫ (y : ℝ), (… * ∑ n ∈ range (m + 1), P_dp n (C_L - lx s) * (pp (m - n) y * Real.exp (-(↑(C_rate K i) * y)))) * F Cc = …
  icongr y; by_cases l : 0 < y <;> simp [pp, l, Set.indicator]
  --> y : ℝ;  l : 0 < y
  --> ⊢ (… * ∑ x ∈ range (m + 1), P_dp x (C_L - lx s) * (P_dp (m - x) y * Real.exp (-(↑(C_rate K i) * y)))) * F Cc = if 0 < C_L - lx s + y then P_dp m (C_L - lx s + y) * Real.exp (-(↑(C_rate K i) * (C_L - lx s + y))) * F (ex (lx s + max (C_L - lx s + y) 0)) else 0
  have : 0 < C_L - lx s + y := by linarith
  rw [if_pos this, dp_add, ← ex_lx lx_C.le, ex, ex, lx_C, min_self, min_eq_right (by rw [max_eq_left this.le]; linarith)]; simp only [← mul_assoc, ← sum_mul, min_self, mul_add, neg_add, Real.exp_add]; /-> ⊢ (… * ∑ i ∈ range (m + 1), P_dp i (C_L - lx s) * P_dp (m - i) y) * Real.exp (-(↑(C_rate K i) * y)) * F (clip (Real.exp (2 * C_L))) = (∑ i ∈ range (m + 1), P_dp i (C_L - lx s) * P_dp (m - i) y) * Real.exp (-(↑(C_rate K i) * (C_L - lx s))) * Real.exp (-(↑(C_rate K i) * y)) * F (clip (Real.exp (2 * C_L))) -/ ring

theorem dens_mul (l : α ∈ tet 23) : dens K 0 α.1 x (y + (z + u)) * (dens K 1 α.2.1 y (z + u) * dens K 2 α.2.2 z u) =
    ∑ e ∈ range 2, ∑ β ∈ tet 23, C_tk K 0 α.1 β.1 (β.2.1 + β.2.2 + e) * (C_tk K 1 α.2.1 β.2.1 (β.2.2 + e) * C_tk K 2 α.2.2 β.2.2 e) * d4 β e x y z u := by
  have a {i m n e} (h : C_tk K i m n e ≠ 0) : n ≤ m := by contrapose! h; /-> h : m < n  ⊢ C_tk K i m n e = 0 -/ simp [C_tk, h.not_ge, h.ne']
  have b (e y) (h : 0 ≤ y ∧ (y = 0 ↔ e = 0)) (i m n) : ∑ e ∈ range 2, C_tk K i m n e * de e y = C_tk K i m n e := by nsimp [de, pp, dp_zero, C_tk]; clear * - h; /-> ⊢ (((if n ≤ m then 1 / ↑(C_rate K i) ^ (m - (n - 1)) else 0) * if y = 0 then 1 else 0) + ↑(if n = m then 1 else 0) * if 0 < y then 1 else 0) = if e = 0 then if n ≤ m then 1 / ↑(C_rate K i) ^ (m - (n - 1)) else 0 else ↑(if n = m then 1 else 0) -/ grind
  rw [dens, sum_mul]; simp only [dens.eq_1 K 1, sum_mul (range (α.2.1 + 1)), mul_sum (range (α.2.1 + 1))]
  --> ⊢ ∑ x_1 ∈ range (α.1 + 1), ∑ i ∈ range (α.2.1 + 1), (∑ e ∈ range 2, C_tk K 0 α.1 x_1 e * de e (y + (z + u))) * de x_1 x * ((∑ e ∈ range 2, C_tk K 1 α.2.1 i e * de e (z + u)) * de i y * dens K 2 α.2.2 z u) = …
  simp only [dens, sum_mul _ (C_tk K 2 _ _ · * _), mul_sum, tet, dep_sum]; simp only [sum_dep]
  refine sum_reix (fn a b c e ↦ (e, a, b, c)) (fn e a b c ↦ (a, b, c, e)) (by om) (fun _ _ e ↦ ?_) fun ⟨i, m, n, e⟩ _ ↦ ?_
  --> x✝¹ : ℕ × ℕ × ℕ × ℕ
  --> x✝ : x✝¹ ∈ dep 2 fun a => dep 23 fun a => dep (23 - a) fun a_1 => range (23 - a - a_1)
  --> e : C_tk K 0 α.1 x✝¹.2.1 (x✝¹.2.2.1 + x✝¹.2.2.2 + x✝¹.1) * (C_tk K 1 α.2.1 x✝¹.2.2.1 (x✝¹.2.2.2 + x✝¹.1) * C_tk K 2 α.2.2 x✝¹.2.2.2 x✝¹.1) * d4 (x✝¹.2.1, x✝¹.2.2.1, x✝¹.2.2.2) x✝¹.1 x y z u ≠ 0
  --> ⊢ ((x✝¹.2.1, x✝¹.2.2.1, x✝¹.2.2.2, x✝¹.1) ∈ dep (α.1 + 1) fun a => dep (α.2.1 + 1) fun a => dep (α.2.2 + 1) fun a => range 2) ∧ ((x✝¹.2.1, x✝¹.2.2.1, x✝¹.2.2.2, x✝¹.1).2.2.2, (x✝¹.2.1, x✝¹.2.2.1, x✝¹.2.2.2, x✝¹.1).1, (x✝¹.2.1, x✝¹.2.2.1, x✝¹.2.2.2, x✝¹.1).2.1, (x✝¹.2.1, x✝¹.2.2.1, x✝¹.2.2.2, x✝¹.1).2.2.1) = x✝¹
  · have := (mul_ne_zero_iff.1 (left_ne_zero_of_mul e)).imp a fun e ↦ (mul_ne_zero_iff.1 e).imp a a; /-> this : x✝¹.2.1 ≤ α.1 ∧ x✝¹.2.2.1 ≤ α.2.1 ∧ x✝¹.2.2.2 ≤ α.2.2 -/ om
  --> x✝¹ : ℕ × ℕ × ℕ × ℕ;  i m n e : ℕ
  --> x✝ : (i, m, n, e) ∈ dep (α.1 + 1) fun a => dep (α.2.1 + 1) fun a => dep (α.2.2 + 1) fun a => range 2
  --> ⊢ (long)
  by_cases! k : de m y = 0 ∨ de n z = 0 ∨ de e u = 0; /-> k : de m y = 0 ∨ de n z = 0 ∨ de e u = 0  ⊢ (long) -/ obtain k | k | k := k <;> simp [d4, k]
  --> k : de m y ≠ 0 ∧ de n z ≠ 0 ∧ de e u ≠ 0  ⊢ (long)
  replace k := k.imp de_ne (And.imp de_ne de_ne); dsimp only; rw [b (m + n + e), b (n + e), d4]; ring; /-> k : (0 ≤ y ∧ (y = 0 ↔ m = 0)) ∧ (0 ≤ z ∧ (z = 0 ↔ n = 0)) ∧ 0 ≤ u ∧ (u = 0 ↔ e = 0)  ⊢ 0 ≤ z + u ∧ (z + u = 0 ↔ n + e = 0) -/ all_goals clear * - k; grind
theorem elev (l : α ∈ tet 23) (k : e ∈ range 2) : P_dp (32 - (α.1 + α.2.1 + α.2.2 + e)) (x + (y + (z + u))) * d4 α e x y z u =
    ∑ β ∈ tet 33, C_D β.1 α.1 * C_D β.2.1 α.2.1 * (C_D β.2.2 α.2.2 * C_D (32 - β.1 - β.2.1 - β.2.2) e) * d4 β (32 - β.1 - β.2.1 - β.2.2) x y z u := by
  have a {m n} (h : C_D m n ≠ 0) : n ≤ m := by contrapose! h; simp [C_D, Nat.choose_eq_zero_iff, h.ne_bot, show n ≠ 0 by omega]; /-> h : m < n  ⊢ ¬m = 0 → m - 1 < n - 1 -/ omega
  have b (m n y) : P_dp m y * de n y = C_D (n + m) n * de (n + m) y := by
    cases n; /-> ⊢ P_dp m y * de 0 y = C_D (0 + m) 0 * de (0 + m) y -/ cases m <;> simp +contextual [de, C_D, P_dp]
    --> ⊢ P_dp m y * de (n✝ + 1) y = C_D (n✝ + 1 + m) (n✝ + 1) * de (n✝ + 1 + m) y
    simp [de, C_D, pp, mul_comm (P_dp m y), dp_mul]
  simp only [dp_add, mul_sum, sum_mul, tet, dep_sum]; simp only [sum_dep]
  refine sum_reix (fn a b c ↦ (α.1 + a, α.2.1 + b, α.2.2 + c)) (fn a b c ↦ (a - α.1, b - α.2.1, c - α.2.2)) (by om) (fun _ _ e ↦ ?_) fun ⟨i, m, n⟩ _ ↦ ?_
  --> k : e✝ ∈ range 2;  x✝¹ : ℕ × ℕ × ℕ
  --> x✝ : x✝¹ ∈ dep 33 fun a => dep (33 - a) fun a_1 => range (33 - a - a_1)
  --> e : C_D x✝¹.1 α.1 * C_D x✝¹.2.1 α.2.1 * (C_D x✝¹.2.2 α.2.2 * C_D (32 - x✝¹.1 - x✝¹.2.1 - x✝¹.2.2) e✝) * d4 (x✝¹.1, x✝¹.2.1, x✝¹.2.2) (32 - x✝¹.1 - x✝¹.2.1 - x✝¹.2.2) x y z u ≠ 0
  --> ⊢ ((x✝¹.1 - α.1, x✝¹.2.1 - α.2.1, x✝¹.2.2 - α.2.2) ∈ dep (32 - (α.1 + α.2.1 + α.2.2 + e✝) + 1) fun a => dep (32 - (α.1 + α.2.1 + α.2.2 + e✝) - a + 1) fun a_1 => range (32 - (α.1 + α.2.1 + α.2.2 + e✝) - a - a_1 + 1)) ∧ (α.1 + (x✝¹.1 - α.1, x✝¹.2.1 - α.2.1, x✝¹.2.2 - α.2.2).1, α.2.1 + (x✝¹.1 - α.1, x✝¹.2.1 - α.2.1, x✝¹.2.2 - α.2.2).2.1, α.2.2 + (x✝¹.1 - α.1, x✝¹.2.1 - α.2.1, x✝¹.2.2 - α.2.2).2.2) = x✝¹
  · simp only [mul_ne_zero_iff] at e; have := e.1.imp (And.imp a a) (And.imp a a); clear e; /-> e : ℕ;  k : e ∈ range 2;  this : (α.1 ≤ x✝¹.1 ∧ α.2.1 ≤ x✝¹.2.1) ∧ α.2.2 ≤ x✝¹.2.2 ∧ e ≤ 32 - x✝¹.1 - x✝¹.2.1 - x✝¹.2.2  ⊢ (… ∈ dep (32 - (α.1 + α.2.1 + α.2.2 + e) + 1) fun a => dep (32 - (α.1 + α.2.1 + α.2.2 + e) - a + 1) fun a_1 => range (32 - (α.1 + α.2.1 + α.2.2 + e) - a - a_1 + 1)) ∧ … -/ om
  --> x✝¹ : ℕ × ℕ × ℕ;  i m n : ℕ
  --> x✝ : (i, m, n) ∈ dep (32 - (α.1 + α.2.1 + α.2.2 + e) + 1) fun a => dep (32 - (α.1 + α.2.1 + α.2.2 + e) - a + 1) fun a_1 => range (32 - (α.1 + α.2.1 + α.2.2 + e) - a - a_1 + 1)
  --> ⊢ (long)
  dsimp only; generalize r : 32 - _ - i - m - n = j; rw [show 32 - _ - _ - _ = e + j by om, d4, d4]
  --> j : ℕ;  r : 32 - (α.1 + α.2.1 + α.2.2 + e) - i - m - n = j
  --> ⊢ P_dp i x * (P_dp m y * (P_dp n z * P_dp j u)) * (de α.1 x * (de α.2.1 y * (de α.2.2 z * de e u))) = C_D (α.1 + i) α.1 * C_D (α.2.1 + m) α.2.1 * (C_D (α.2.2 + n) α.2.2 * C_D (e + j) e) * (de (α.1 + i, α.2.1 + m, α.2.2 + n).1 x * (de (α.1 + i, α.2.1 + m, α.2.2 + n).2.1 y * (de (α.1 + i, α.2.1 + m, α.2.2 + n).2.2 z * de (e + j) u)))
  linear_combination congr($(b i α.1 x) * $(b m α.2.1 y) * $(b n α.2.2 z) * $(b j e u))
theorem tv_alg (h : Facts) (hK : K < 2) : ∃ F : ℕ → Co, (∀ s < 64, (2 + 4 * K : ℕ) * P_dp 31 C_L * ∑ β ∈ tet 33, |∑ r ∈ range (C_nr K), C_f K r s * β ▷ F r| ≤ C_tau (K + 2) s) ∧
    ∀ r x y z u, x + (y + (z + u)) = C_L → ∑ α ∈ tet 23, α ▷ C_law K r * (dens K 0 α.1 x (y + (z + u)) * (dens K 1 α.2.1 y (z + u) * dens K 2 α.2.2 z u)) =
      ∑ β ∈ tet 33, β ▷ F r * d4 β (32 - β.1 - β.2.1 - β.2.2) x y z u := by
  have := (facts_C_Net h).2.2.2.2.1 K hK; unfold C_tv at this; dsimp only at this
  constructor; constructor; simp only [tet, dep_sum]; exact of_one this; clear this; intro r x y z u e
  --> r : ℕ;  x y z u : ℝ;  e : x + (y + (z + u)) = C_L  ⊢ (long)
  have a (f g k : ℕ → ℝ) (c : Co) : ∑ a ∈ range 23, f a * ∑ b ∈ range (23 - a), g b * ∑ d ∈ range (23 - a - b), k d * c a b d = ∑ α ∈ tet 23, f α.1 * (g α.2.1 * (k α.2.2 * α ▷ c)) := by
    simp only [tet, dep_sum, mul_sum]
  have b (N c) (f : ℕ → ℝ) : ∑ m ∈ range (min N (c + 1)), C_D c m * f m = ∑ m ∈ range N, C_D c m * f m :=
    sum_subset (range_mono inf_le_left) fun m l k ↦ by simp at l k; simp (disch := omega) [C_D, if_neg, Nat.choose_eq_zero_iff]; /-> N c : ℕ;  f : ℕ → ℝ;  m : ℕ;  l : m < N;  k : m < N → c < m  ⊢ ¬c = 0 → c - 1 < m - 1 ∨ f m = 0 -/ omega
  simp +contextual (disch := simp only [mem_range, mem_tet] at *; omega) only [if_pos]; simp +contextual only [a, b, dens_mul]; simp only [mul_sum, sum_div, sum_mul, sum_comm (s := tet 33)]
  rw [← sum_comm_cycle]; refine sum_congr rfl fun n k ↦ sum_congr rfl fun α l ↦ sum_congr rfl fun _ _ ↦ ?_
  --> n : ℕ;  k : n ∈ range 2;  α : I3;  l : α ∈ tet 23;  x✝¹ : I3;  x✝ : x✝¹ ∈ tet 23  ⊢ (long)
  rw [eq_div_of_mul_eq (by rw [e]; cont) ((mul_comm ..).trans (elev l k)), e, sum_div, mul_sum, mul_sum]; congr! 1; /-> x✝¹ : x✝² ∈ tet 23;  a✝ : x✝ ∈ tet 33  ⊢ (long) -/ ring

def ph (K r : ℕ) : SLaw Act := lin (range 64) (C_f K r) fun s ↦ pt (clip (C_sg s))
def Is (K : ℕ) (n : Rep) : Prop := ∀ F, BM F → sd n F = ∑ r ∈ range (C_nr K), ∮ s ~ ph K r, ∮ x ~ nu K r, F (s, fun a ↦ ex (x a))
theorem exists_rep (h : Facts) (hK : K < 2) : ∃ n, Is K n ∧
    ∀ f : Act → ℝ, BM f → (∀ s, 0 ≤ f s) → ∫ z ~ n.1 + n.2, f z.1 * ∏ a ∈ range (K + 2), √(z.2 a).val ≤ ∑ a ∈ range 64, C_tau (K + 2) a * f (clip (C_sg a)) := by
  obtain ⟨F, A, B⟩ := tv_alg h hK; clear h
  --> F : ℕ → Co
  --> A : ∀ s < 64, ↑(2 + 4 * K) * P_dp 31 C_L * ∑ β ∈ tet 33, |∑ r ∈ range (C_nr K), C_f K r s * F r β.1 β.2.1 β.2.2| ≤ C_tau (K + 2) s
  --> B : ∀ (r : ℕ) (x y z u : ℝ), x + (y + (z + u)) = C_L → ∑ α ∈ tet 23, C_law K r α.1 α.2.1 α.2.2 * (dens K 0 α.1 x (y + (z + u)) * (dens K 1 α.2.1 y (z + u) * dens K 2 α.2.2 z u)) = ∑ β ∈ tet 33, F r β.1 β.2.1 β.2.2 * d4 β (32 - β.1 - β.2.1 - β.2.2) x y z u
  obtain ⟨Λ, L⟩ : ∃ Λ : Law _, ∀ f, BM f → ∫ p ~ Λ, f p = ∫ a ~ La (ex 0), ∫ b ~ La a, ∫ c ~ La b, f (a, b, c) :=
    ⟨lbind (La (ex 0)) fun a ↦ lbind (La a) fun b ↦ (La b).map (a, b, ·), fun _ _ ↦ by ipush⟩
  --> Λ : Law (Act × Act × Act)
  --> L : ∀ (f : Act × Act × Act → ℝ), BM f → ∫ p ~ Λ, f p = ∫ a ~ La (ex 0), ∫ b ~ La a, ∫ c ~ La b, f (a, b, c)
  let d (β : I3) : _ × _ × _ → ℝ := fn a b c ↦ d4 β (32 - β.1 - β.2.1 - β.2.2) (lx a - lx (ex 0)) (lx b - lx a) (lx c - lx b) (C_L - lx c)
  let w : _ × _ × _ → ℝ := fn a b c ↦ (-(C_rate K 0 * (lx a - lx (ex 0)))).exp * (-(C_rate K 1 * (lx b - lx a))).exp * (-(C_rate K 2 * (lx c - lx b))).exp
  have : BM w ∧ ∀ β, BM (d β) := by cont
  let q (s p) := w p * ∑ β ∈ tet 33, (∑ r ∈ range (C_nr K), C_f K r s * β ▷ F r) * d β p
  let n (e : ℝ) := ∑ s ∈ range 64, ∑ t ∈ range (2 + 4 * K), (wt (fun p ↦ max (e * q s p) 0) Λ).map fun p ↦ (clip (C_sg s), sel3 t p.1 p.2.1 p.2.2)
  refine ⟨(n 1, n (-1)), fun f _ ↦ ?_, fun f _ _ ↦ ?_⟩
  --> f : Act × Pt → ℝ;  x✝ : BM f
  --> ⊢ sd (n 1, n (-1)) f = ∑ r ∈ range (C_nr K), sd (ph K r) fun s => sd (nu K r) fun x => f (s, fun a => ex ↑(x a))
  · rw [sd]; ipush [n, ph, nu]; simp only [← sum_sub_distrib, mul_sum, sum_comm (s := tet _)]; simp only [sum_comm (s := range (C_nr K))]; congr! 2 with s _ t
    --> s : ℕ;  a✝¹ : s ∈ range 64;  t : ℕ;  a✝ : t ∈ range (2 + 4 * K)
    --> ⊢ (∫ x ~ Λ, max (1 * q s x) 0 * f (clip (C_sg s), sel3 t x.1 x.2.1 x.2.2)) - ∫ x ~ Λ, max (-1 * q s x) 0 * f (clip (C_sg s), sel3 t x.1 x.2.1 x.2.2) = ∑ y ∈ tet 23, ∑ x ∈ range (C_nr K), C_f K x s * (C_law K x y.1 y.2.1 y.2.2 * ∫ x ~ erl K 0 y.1, ∫ x_1 ~ erl K 1 y.2.1, ∫ y ~ erl K 2 y.2.2, f (clip (C_sg s), fun a => ex ↑(sel3 t x (x + x_1) (x + x_1 + y) a)))
    let D (i m a b) := (-(C_rate K i * (lx b - lx a))).exp * dens K i m (lx b - lx a) (C_L - lx b)
    trans ∑ α ∈ tet 23, ∑ r ∈ range (C_nr K), C_f K r s * (α ▷ C_law K r * ∫ p ~ Λ, D 0 α.1 (ex 0) p.1 * (D 1 α.2.1 p.1 p.2.1 * (D 2 α.2.2 p.2.1 p.2.2 * f (clip (C_sg s), sel3 t p.1 p.2.1 p.2.2))))
    --> ⊢ … = ∑ α ∈ tet 23, ∑ r ∈ range (C_nr K), C_f K r s * (C_law K r α.1 α.2.1 α.2.2 * ∫ p ~ Λ, D 0 α.1 (ex 0) p.1 * (D 1 α.2.1 p.1 p.2.1 * (D 2 α.2.2 p.2.1 p.2.2 * f (clip (C_sg s), sel3 t p.1 p.2.1 p.2.2))))
    · ipull; icongr p; replace B (r) := B r (lx p.1 - lx (ex 0)) (lx p.2.1 - lx p.1) (lx p.2.2 - lx p.2.1) (C_L - lx p.2.2) (by simp [lx_ex, C_L_pos.le])
      --> p : Act × Act × Act
      --> ⊢ max (q s p) 0 * … - max (-1 * q s p) 0 * f (clip (C_sg s), sel3 t p.1 p.2.1 p.2.2) = ∑ i ∈ tet 23, ∑ i_1 ∈ range (C_nr K), C_f K i_1 s * (C_law K i_1 i.1 i.2.1 i.2.2 * (D 0 i.1 (ex 0) p.1 * (D 1 i.2.1 p.1 p.2.1 * (D 2 i.2.2 p.2.1 p.2.2 * f (clip (C_sg s), sel3 t p.1 p.2.1 p.2.2)))))
      rw [← sub_mul, neg_one_mul, max_zero_sub_max_neg_zero_eq_self, sum_comm]; simp only [q, mul_sum, sum_mul]; rw [sum_comm]; congr! 1 with r
      --> r : ℕ;  a✝ : r ∈ range (C_nr K)
      --> ⊢ ∑ x ∈ tet 33, w p * (C_f K r s * F r x.1 x.2.1 x.2.2 * d x p) * … = ∑ x ∈ tet 23, C_f K r s * (C_law K r x.1 x.2.1 x.2.2 * (D 0 x.1 (ex 0) p.1 * (D 1 x.2.1 p.1 p.2.1 * (D 2 x.2.2 p.2.1 p.2.2 * …))))
      convert congrArg (w p * C_f K r s * f (clip (C_sg s), sel3 t p.1 p.2.1 p.2.2) * ·) (B r).symm using 1 <;> simp only [mul_sum, sub_add_sub_cancel'] <;> congr! 1 <;> ring
    --> ⊢ ∑ α ∈ tet 23, ∑ r ∈ range (C_nr K), C_f K r s * (C_law K r α.1 α.2.1 α.2.2 * ∫ p ~ Λ, D 0 α.1 (ex 0) p.1 * (D 1 α.2.1 p.1 p.2.1 * (D 2 α.2.2 p.2.1 p.2.2 * f (clip (C_sg s), sel3 t p.1 p.2.1 p.2.2)))) = …
    congr! 4 with α l; have this (x y z) : (fun a ↦ ex (sel3 t x y z a : ℝ≥0)) = sel3 t (ex (0 + x)) (ex (0 + y)) (ex (0 + z)) := by ext1; /-> α : I3;  l : α ∈ tet 23;  a✝ : x✝¹ ∈ range (C_nr K)  ⊢ ex ↑(sel3 t x y z x✝) = sel3 t (ex (0 + ↑x)) (ex (0 + ↑y)) (ex (0 + ↑z)) x✝ -/ grind [sel3]
    --> α : I3;  l : α ∈ tet 23;  a✝ : x✝ ∈ range (C_nr K)
    --> ⊢ … = ∫ x ~ erl K 0 α.1, ∫ x_1 ~ erl K 1 α.2.1, ∫ y ~ erl K 2 α.2.2, …
    simp only [this, NNReal.coe_add, ← add_assoc]
    --> ⊢ … = ∫ x ~ erl K 0 α.1, ∫ x_1 ~ erl K 1 α.2.1, ∫ y ~ erl K 2 α.2.2, f (clip (C_sg s), sel3 t (ex (0 + ↑x)) (ex (0 + ↑x + ↑x_1)) (ex (0 + ↑x + ↑x_1 + ↑y)))
    rw [L _ (by cont)]; simp only [int_const_mul]
    --> ⊢ ∫ a ~ La (ex 0), D 0 α.1 (ex 0) a * ∫ x ~ La a, D 1 α.2.1 a x * ∫ x_1 ~ La x, D 2 α.2.2 x x_1 * f (clip (C_sg s), sel3 t a x x_1) = …
    exact trunc (fun _ ↦ rfl) (fun _ ↦ trunc (fun _ ↦ rfl) (fun _ ↦ trunc (fun _ ↦ rfl) (fun _ ↦ rfl) (by cont)) (by cont)) (by cont)
  --> f : Act → ℝ;  x✝¹ : BM f;  x✝ : ∀ (s : Act), 0 ≤ f s
  --> ⊢ ∫ z ~ (n 1, n (-1)).1 + (n 1, n (-1)).2, … ≤ …
  ipush [n]; simp only [← sum_add_distrib]; gcongr 1 with s l
  --> s : ℕ;  l : s ∈ range 64
  --> ⊢ ∑ x ∈ range (2 + 4 * K), ((∫ x_1 ~ Λ, max (1 * q s x_1) 0 * (f (clip (C_sg s)) * ∏ x_2 ∈ range (K + 2), √(sel3 x x_1.1 x_1.2.1 x_1.2.2 x_2).val)) + ∫ x_1 ~ Λ, max (-1 * q s x_1) 0 * (f (clip (C_sg s)) * ∏ x_2 ∈ range (K + 2), √(sel3 x x_1.1 x_1.2.1 x_1.2.2 x_2).val)) ≤ C_tau (K + 2) s * f (clip (C_sg s))
  grw [← A s (mem_range.1 l), mul_assoc, mul_assoc, ← nsmul_eq_mul]; refine (sum_le_card_nsmul _ _ _ fun t l ↦ ?_).trans_eq (by rw [card_range])
  --> t : ℕ;  l : t ∈ range (2 + 4 * K)
  --> ⊢ (∫ x ~ Λ, max (1 * q s x) 0 * (f (clip (C_sg s)) * ∏ x_1 ∈ range (K + 2), √(sel3 t x.1 x.2.1 x.2.2 x_1).val)) + ∫ x ~ Λ, max (-1 * q s x) 0 * (f (clip (C_sg s)) * ∏ x_1 ∈ range (K + 2), √(sel3 t x.1 x.2.1 x.2.2 x_1).val) ≤ P_dp 31 C_L * ((∑ β ∈ tet 33, |∑ r ∈ range (C_nr K), C_f K r s * F r β.1 β.2.1 β.2.2|) * f (clip (C_sg s)))
  have : ∀ β ∈ tet 33, ∫ p ~ Λ, d β p = P_dp 31 C_L := fun β l ↦ by
    --> β : I3;  l : β ∈ tet 33  ⊢ ∫ p ~ Λ, d β p = P_dp 31 C_L
    rw [L _ (by cont)]; simp only [d, d4, int_const_mul, conv_de]; rw [show β.1 + _ = 32 by om]; /-> ⊢ de 32 (C_L - lx (ex 0)) = P_dp 31 C_L -/ simp [lx_ex, C_L_pos, le_of_lt, de, pp]
  trans ∫ p ~ Λ, (∑ β ∈ tet 33, |∑ r ∈ range (C_nr K), C_f K r s * β ▷ F r| * d β p) * f (clip (C_sg s)); swap
  --> ⊢ ∫ p ~ Λ, (∑ β ∈ tet 33, … * d β p) * f (clip (C_sg s)) ≤ P_dp 31 C_L * ((∑ β ∈ tet 33, |∑ r ∈ range (C_nr K), C_f K r s * F r β.1 β.2.1 β.2.2|) * f (clip (C_sg s)))
  · isplit; simp +contextual only [this, ← sum_mul]; /-> ⊢ (∑ i ∈ tet 33, |∑ r ∈ range (C_nr K), C_f K r s * F r i.1 i.2.1 i.2.2|) * P_dp 31 C_L * f (clip (C_sg s)) ≤ P_dp 31 C_L * ((∑ i ∈ tet 33, |∑ r ∈ range (C_nr K), C_f K r s * F r i.1 i.2.1 i.2.2|) * f (clip (C_sg s))) -/ linear_combination
  --> ⊢ … ≤ ∫ p ~ Λ, (∑ β ∈ tet 33, … * d β p) * f (clip (C_sg s))
  rw [← int_add]; imono p; rw [← add_mul, neg_mul, max_zero_add_max_neg_zero_eq_abs_self, mul_comm (f _), ← mul_assoc]; gcongr 1
  --> p : Act × Act × Act
  --> ⊢ |1 * q s p| * ∏ x ∈ range (K + 2), √(sel3 t p.1 p.2.1 p.2.2 x).val ≤ ∑ β ∈ tet 33, …
  simp only [q]; grw [one_mul, abs_mul, abs_sum_le_sum_abs, mul_sum, sum_mul]; gcongr 1 with β
  --> β : I3;  a✝ : β ∈ tet 33
  --> ⊢ |w p| * |(∑ r ∈ range (C_nr K), C_f K r s * F r β.1 β.2.1 β.2.2) * d β p| * … ≤ …
  by_cases e : d β p = 0; /-> e : d β p = 0 -/ simp [e]
  --> e : ¬d β p = 0
  have k : w p * ∏ a ∈ range (K + 2), √(sel3 t p.1 p.2.1 p.2.2 a).val ≤ 1 := by
    simp only [d, d4, mul_eq_zero, not_or] at e; have := (de_ne e.2.2.1).1; rw [← prod_pm' (pm_spec K hK t l).1.1 hK]
    --> e : ¬de β.1 (lx p.1 - lx (ex 0)) = 0 ∧ ¬de β.2.1 (lx p.2.1 - lx p.1) = 0 ∧ ¬de β.2.2 (lx p.2.2 - lx p.2.1) = 0 ∧ ¬de (32 - β.1 - β.2.1 - β.2.2) (C_L - lx p.2.2) = 0
    --> this : 0 ≤ lx p.2.2 - lx p.2.1
    --> ⊢ w p * ∏ a ∈ range (K + 2), √(sel3 t p.1 p.2.1 p.2.2 (C_pm (iv t) a)).val ≤ 1
    simp only [sel3, pm_iv l hK, w, val_eq, ← Real.exp_half, ← Real.exp_sum, ← Real.exp_add, Real.exp_le_one_iff, lx_ex le_rfl, min_eq_left C_L_pos.le]; clear * - hK this; /-> ⊢ -(↑(C_rate K 0) * (lx p.1 - 0)) + -(↑(C_rate K 1) * (lx p.2.1 - lx p.1)) + -(↑(C_rate K 2) * (lx p.2.2 - lx p.2.1)) + ∑ x ∈ range (K + 2), 2 * lx (if x = 0 then p.1 else if x = 1 then p.2.1 else p.2.2) / 2 ≤ 0 -/ interval_cases K <;> nsimp [C_rate] <;> linarith
  rw [abs_of_pos (a := w p) (by cont), abs_mul, abs_of_nonneg (a := d β p) (by cont), mul_right_comm]; /-> ⊢ (w p * …) * (… * d β p) ≤ |∑ r ∈ range (C_nr K), C_f K r s * F r β.1 β.2.1 β.2.2| * d β p -/ exact mul_le_of_le_one_left (by cont) k

end AP.Cx
end
end

section -- C.Lap
/-! The smoothed law is read off from its Laplace transform, and then differentiated. -/

open MeasureTheory Finset Numerics

noncomputable section
set_option maxHeartbeats 400000

namespace AP.Cx
open Ex Nx

open Filter Topology Matrix
open scoped NNReal

section
variable {X ι : Type*} [MeasureSpace X] {f g : X → ℝ} {a b : ℝ}
def HI (f : X → ℝ) (a : ℝ) : Prop := Integrable f ∧ ∫ x, f x = a
theorem HI.of (h : ∫ x, f x = a) (k : a ≠ 0 := by cont) : HI f a := ⟨.of_integral_ne_zero (h ▸ k), h⟩
theorem HI.congr (h : HI f a) (e : ∀ x, f x = g x) (k : a = b) : HI g b := funext e ▸ k ▸ h
theorem HI.mul (h : HI f a) (b) : HI (b * f ·) (b * a) := ⟨h.1.const_mul b, h.2 ▸ int_const_mul⟩
theorem HI.sub (h : HI f a) (k : HI g b) : HI (fun x ↦ f x - g x) (a - b) := ⟨h.1.sub k.1, h.2 ▸ k.2 ▸ int_sub h.1 k.1⟩
theorem HI.sum (s : Finset ι) {f : ι → X → ℝ} {a : ι → ℝ} (h : ∀ i ∈ s, HI (f i) (a i)) : HI (∑ i ∈ s, f i ·) (∑ i ∈ s, a i) :=
  ⟨integrable_finsetSum _ (h · · |>.1), (int_sum (h · · |>.1)).trans (sum_congr rfl (h · · |>.2))⟩
end

abbrev R3 := Fin 3 → ℝ
theorem lap_uniq {f : R3 → ℝ} (h : ∀ n : Fin 3 → ℕ, HI (fun z ↦ f z * ∏ a, (-z a).exp ^ n a) 0) (p : ∀ z a, ¬0 < z a → f z = 0) (m : Measurable f) : ∀ᵐ z, f z = 0 := by
  have I : Integrable f := by simpa using (h 0).1
  have : Cpt (Fin 3 → Qx.Iv) := {}
  let u (z : R3) (a) := Qx.clamp (-z a).exp
  have e (g : R3 → ℝ) (_ : BM fun w : Fin 3 → Qx.Iv ↦ g (w ·)) :
      (∫ w ~ (wd _ f I).map u, g (w ·)) - ∫ w ~ (wd _ _ I.fun_neg).map u, g (w ·) = ∫ z, f z * g fun a ↦ (-z a).exp := by
    ipush [int_wd]; rw [← int_sub (Auto.Imul' I.pos_part (by cont)) (Auto.Imul' I.neg_part (by cont))]; icongr z
    --> z : R3
    --> ⊢ ((max (f z) 0 * g fun x => ↑(u z x)) - max (-f z) 0 * g fun x => ↑(u z x)) = f z * g fun a => Real.exp (-z a)
    simp [← sub_mul, or_iff_not_imp_right]; intro e; congr! 2 with a; /-> e : ¬f z = 0;  a : Fin 3  ⊢ ↑(u z a) = Real.exp (-z a) -/ exact Qx.clamp_val ⟨by linarith [(-z a).exp_pos], by simpa using (not_imp_comm.1 (p z a) e).le⟩
  --> e : ∀ (g : R3 → ℝ), (BM fun w => g fun x => ↑(w x)) → ((∫ w ~ FiniteMeasure.map (wd volume f I) u, g fun x => ↑(w x)) - ∫ w ~ FiniteMeasure.map (wd volume (fun i => -f i) ⋯) u, g fun x => ↑(w x)) = ∫ (z : R3), f z * g fun a => Real.exp (-z a)
  have a := law_ext_of_mul (fun (n : Fin 3 → ℕ) (w : _ → Qx.Iv) ↦ ∏ a, (w a).1 ^ n a) (by simp) (by simp [pow_add, prod_mul_distrib])
    (fun x y e ↦ by ext a; simpa using e (if · = a then 1 else 0)) fun n ↦ sub_eq_zero.1 ((e (∏ a, · a ^ n a) (by cont)).trans (h n).2)
  --> a : FiniteMeasure.map (wd volume f I) u = FiniteMeasure.map (wd volume (fun i => -f i) ⋯) u
  replace e := e (fun w ↦ if 0 < f fun a ↦ -(w a).log then 1 else -1) (by cont); simp only [a, sub_self, Real.log_exp, neg_neg] at e
  --> e : 0 = ∫ (z : R3), f z * if 0 < f fun a => z a then 1 else -1
  exact ((integral_eq_zero_iff_of_nonneg (by cont) I.abs).1 (.trans (int_congr fun z ↦ by clear * -; grind) e.symm)).mono fun _ ↦ abs_eq_zero.1

def kn (e z x : ℝ) : ℝ := (if e = 0 then 1 / 2 else if 0 < e * (x - z) then 1 else 0) * (x - |z - x|).exp
def kh (K a : ℕ) (p x : ℝ) : ℝ := if a < K + 2 then en (x * p) * -(p * (p + 2))⁻¹ + (2 * p)⁻¹ else (p + 1)⁻¹
def ev (K u : ℕ) (c : ℕ → Co) (y z : ℕ → ℝ) : ℝ := ∑ w ∈ range (C_nw K u), if w = 0 ∨ y 2 < y 0 then pv (C_N u) (c w) (z 0 - w * z 2) (z 1) (z 2) else 0
def p3 (s : ℕ) (a : Fin 3) : Fin 3 := .ofNat 3 (C_pm s a)
def M3 (K w : ℕ) (z : R3) : R3 := ![z 0 - w * (z 2 - K * z 1), z 1 - z 0, z 2 - K * z 1]
def cp (N : ℕ) (c : Co) (y : R3) : ℝ := ∑ α ∈ tet N, α ▷ c * ∏ i, pp (![α.1, α.2.1, α.2.2] i) (y i)

variable {X : Type*} [MeasurableSpace X] {μ : SLaw X} {A : X → ℕ → ℝ≥0} {K u s w a : ℕ} {c c' : ℕ → Co} {P e : ℕ → ℝ} {p σ z : ℝ}

def Lap (K u : ℕ) (μ : SLaw X) (A : X → ℕ → ℝ≥0) (c : ℕ → Co) : Prop := ∀ P : ℕ → ℝ, (∀ a, 0 < P a) →
  ∮ x ~ μ, ∏ a ∈ range 3, kh K a (P a) (A x a) = nf K u c (P · + 1)
def Rp (K u : ℕ) (μ : SLaw X) (A : X → ℕ → ℝ≥0) (c : ℕ → Co) (e : ℕ → ℝ) : Prop := ∀ y : ℕ → ℝ, (u = 0 → y 0 ≠ y 2) → (∀ i ∈ range 3, 0 < y i ∨ 0 ≤ y i ∧ ∀ a, 0 ≤ e a * C_dy K a i) →
  ∮ x ~ μ, ∏ a ∈ range (K + 2), kn (e a) (∑ i ∈ range (a + 1), y i) (A x a) = ev K u c y y

@[fun_prop] theorem bm_kn : BM fun x ↦ kn σ z x := .mul (by cont) ⟨by cont, z.exp, fun x ↦ by simp; /-> ⊢ x ≤ z + |z - x| -/ grind⟩
@[fun_prop] theorem continuous_kn : Continuous fun p : ℝ × ℝ ↦ kn 0 p.1 p.2 := by simp only [kn, if_true]; /-> ⊢ Continuous fun p => 1 / 2 * Real.exp (p.2 - |p.1 - p.2|) -/ cont
theorem sd_tendsto {ι} {l : Filter ι} [l.IsCountablyGenerated] {F : ι → X → ℝ} {f : X → ℝ} (C) (b : ∀ t, BM (F t)) (k : ∀ᶠ t in l, ∀ x, |F t x| ≤ C) (h : ∀ x, Tendsto (F · x) l (𝓝 (f x))) :
    Tendsto (fun t ↦ sd μ (F t)) l (𝓝 (sd μ f)) := by
  apply Tendsto.sub <;> exact tendsto_integral_filter_of_norm_le_const (.of_forall (by cont)) ⟨C, k.mono fun _ ↦ .of_forall⟩ (.of_forall h)
theorem lap_kn (h : 0 < p) (x : ℝ≥0) : ∫ z, pp 0 z * kn 0 z x * (-((p + 1) * z)).exp = en (x * p) * -(p * (p + 2))⁻¹ + (2 * p)⁻¹ := by
  have a (p x) (h : 0 < p) := HI.of ((integral_sub_right_eq_self _ x).trans (int_pp 0 h))
  --> a : ∀ (p x : ℝ), 0 < p → HI (fun x_1 => pp 0 (x_1 - x) * Real.exp (-(p * (x_1 - x)))) (p⁻¹ ^ (0 + 1))
  refine ((((a p 0 h).sub (((a p x h).sub (a (p + 2) x (by cont))).mul (en (x * p)))).mul (1 / 2)).congr (fun z ↦ ?_) (by nsimp []; field_simp; ring)).2
  --> z : ℝ
  --> ⊢ 1 / 2 * (pp 0 (z - 0) * Real.exp (-(p * (z - 0))) - en (↑x * p) * (pp 0 (z - ↑x) * Real.exp (-(p * (z - ↑x))) - pp 0 (z - ↑x) * Real.exp (-((p + 2) * (z - ↑x))))) = …
  rw [en_eq]; have := x.coe_nonneg; simp [pp, kn]; split_ifs with b c c <;> try linarith
  --> this : 0 ≤ ↑x;  b : 0 < z;  c : ↑x < z
  --> ⊢ 2⁻¹ * (Real.exp (-(p * z)) - Real.exp (-(↑x * p)) * (Real.exp (-(p * (z - ↑x))) - Real.exp (-((p + 2) * (z - ↑x))))) = 2⁻¹ * Real.exp (↑x - |z - ↑x|) * Real.exp (-((p + 1) * z))
  all_goals simp only [mul_sub, mul_assoc, ← Real.exp_add]; first | rw [abs_of_pos (sub_pos.2 c)] | rw [abs_of_nonpos (by linarith)]
  --> ⊢ 2⁻¹ * Real.exp (-(p * z)) - (2⁻¹ * Real.exp (-(↑x * p) + -(p * z - p * ↑x)) - 2⁻¹ * Real.exp (-(↑x * p) + -((p + 2) * z - (p + 2) * ↑x))) = 2⁻¹ * Real.exp (↑x - (z - ↑x) + -((p + 1) * z))
  all_goals ring_nf
theorem lap_cone (hK : K < 2) (l : s ∈ range (2 + 4 * K)) (p : ∀ a, 0 < P a) (α : I3) :
    ∫ z : R3, (∏ i, pp (![α.1, α.2.1, α.2.2] i) (M3 K w (z ∘ p3 s) i)) * ∏ a : Fin 3, (-(P a * z a)).exp = cone K 1 w α (P <| C_pm s ·) := by
  obtain ⟨b, e⟩ : (p3 s).Bijective ∧ ∀ a, p3 s a = C_pm s a := by revert s; revert K; /-> ⊢ ∀ {K : ℕ}, K < 2 → ∀ {s : ℕ}, s ∈ range (2 + 4 * K) → … -/ decide +kernel
  simp only [← b.prod_comp fun a ↦ (-(P a * _)).exp, e]; replace p := (p <| C_pm s ·); generalize r : (P <| C_pm s ·) = Q; simp only [congrFun r] at p ⊢
  --> Q : ℕ → ℝ;  r : (fun x => P (C_pm s x)) = Q;  p : ∀ (x : ℕ), 0 < Q x
  --> ⊢ ∫ (z : R3), … * ∏ x, Real.exp (-(Q ↑x * z (p3 s x))) = cone K 1 w α Q
  refine (((volume_measurePreserving_piCongrLeft (fun _ ↦ ℝ) (.ofBijective _ b)).symm _).integral_comp' fun z ↦ (∏ i, pp (![α.1, α.2.1, α.2.2] i) (M3 K w z i)) * ∏ a : Fin 3, (-(Q a * z a)).exp).trans ?_
  --> ⊢ ∫ (y : Fin 3 → ℝ), (∏ i, pp (![α.1, α.2.1, α.2.2] i) (M3 K w y i)) * ∏ a, Real.exp (-(Q ↑a * y a)) = cone K 1 w α Q
  have d : det (R := ℝ) !![1, w * K, -w; -1, 1, 0; 0, -K, 1] = (1 : ℝ) := by simp [det_fin_three]
  have := integral_fintype_prod_volume_eq_prod fun i y ↦ pp (![α.1, α.2.1, α.2.2] i) y * (-(![ss K Q, Q 1 + K * Q 2, w * ss K Q + Q 2] i * y)).exp
  --> this : ∫ (x : Fin (Nat.succ 0).succ.succ → ℝ), ∏ i, pp (![α.1, α.2.1, α.2.2] i) (x i) * Real.exp (-(![ss K Q, Q 1 + ↑K * Q 2, ↑w * ss K Q + Q 2] i * x i)) = ∏ i, ∫ (x : ℝ), pp (![α.1, α.2.1, α.2.2] i) x * Real.exp (-(![ss K Q, Q 1 + ↑K * Q 2, ↑w * ss K Q + Q 2] i * x))
  have m := Real.map_matrix_volume_pi_eq_smul_volume_pi (d.trans_ne one_ne_zero); rw [d, inv_one, abs_one, ENNReal.ofReal_one, one_smul] at m
  --> m : Measure.map (⇑(toLin' !![1, ↑w * ↑K, -↑w; -1, 1, 0; 0, -↑K, 1])) volume = volume
  rw [← m, integral_map (LinearMap.continuous_on_pi _).aemeasurable (by cont)] at this; refine .trans (int_congr fun z ↦ ?_) (this.trans ?_)
  --> this : ∫ (x : Fin 3 → ℝ), ∏ i, pp (![α.1, α.2.1, α.2.2] i) ((toLin' !![1, ↑w * ↑K, -↑w; -1, 1, 0; 0, -↑K, 1]) x i) * Real.exp (-(… * (toLin' !![1, ↑w * ↑K, -↑w; -1, 1, 0; 0, -↑K, 1]) x i)) = …
  --> z : Fin 3 → ℝ
  --> ⊢ (∏ i, pp (![α.1, α.2.1, α.2.2] i) (M3 K w z i)) * ∏ a, Real.exp (-(Q ↑a * z a)) = ∏ i, pp (![α.1, α.2.1, α.2.2] i) ((toLin' !![1, ↑w * ↑K, -↑w; -1, 1, 0; 0, -↑K, 1]) z i) * Real.exp (-(![ss K Q, Q 1 + ↑K * Q 2, ↑w * ss K Q + Q 2] i * (toLin' !![1, ↑w * ↑K, -↑w; -1, 1, 0; 0, -↑K, 1]) z i))
  · rw [prod_mul_distrib, show toLin' _ z = M3 K w z by simp [M3, dotProduct, Fin.sum_univ_three]; and_intros <;> ring]; simp only [← Real.exp_sum, Fin.sum_univ_three, M3, Matrix.cons_val, ss, Fin.val_zero, Fin.val_one, Fin.val_two]; congr 2; /-> ⊢ -(Q 0 * z 0) + -(Q 1 * z 1) + -(Q 2 * z 2) = -((Q 0 + (Q 1 + ↑K * Q 2)) * (z 0 - ↑w * (z 2 - ↑K * z 1))) + -((Q 1 + ↑K * Q 2) * (z 1 - z 0)) + -((↑w * (Q 0 + (Q 1 + ↑K * Q 2)) + Q 2) * (z 2 - ↑K * z 1)) -/ ring
  --> this : ∫ (x : Fin 3 → ℝ), ∏ i, pp (![α.1, α.2.1, α.2.2] i) ((toLin' !![1, ↑w * ↑K, -↑w; -1, 1, 0; 0, -↑K, 1]) x i) * Real.exp (-(… * (toLin' !![1, ↑w * ↑K, -↑w; -1, 1, 0; 0, -↑K, 1]) x i)) = …
  --> ⊢ ∏ i, ∫ (x : ℝ), pp (![α.1, α.2.1, α.2.2] i) x * Real.exp (-(![ss K Q, Q 1 + ↑K * Q 2, ↑w * ss K Q + Q 2] i * x)) = cone K 1 w α Q
  isimp [Fin.prod_univ_three, Matrix.cons_val, int_pp, cone]

variable (hK : K < 2)
include hK

theorem Lap.pm (h : Lap K u μ A c) (l : s ∈ range (2 + 4 * K)) : Lap K u μ (fun x a ↦ A x (C_pm s a)) c := fun P p ↦ by
  --> ⊢ (sd μ fun x => ∏ a ∈ range 3, kh K a (P a) ↑((fun x a => A x (C_pm s a)) x a)) = nf K u c fun x => P x + 1
  refine .trans (sd_congr fun x ↦ ?_) ((h (P <| C_pm (iv s) ·) fun _ ↦ p _).trans ?_)
  --> x : X  ⊢ … = ∏ a ∈ range 3, kh K a (P (C_pm (iv s) a)) ↑(A x a)
  · symm; rw [← prod_pm l hK]; /-> ⊢ ∏ a ∈ range 3, kh K (C_pm s a) (P (C_pm (iv s) (C_pm s a))) ↑(A x (C_pm s a)) = … -/ simp only [kh, pm_iv l hK]
  --> ⊢ (nf K u c fun x => P (C_pm (iv s) x) + 1) = nf K u c fun x => P x + 1
  unfold nf; congr! 3; /-> a✝¹ : x✝¹ ∈ range (C_nw K u);  x✝ : I3;  a✝ : x✝ ∈ tet (C_N u)  ⊢ (∑ s_1 ∈ range (2 + 4 * K), cone K (C_z u) x✝¹ x✝ fun x => (fun x => P (C_pm (iv s) x) + 1) (C_pm s_1 x)) = ∑ s ∈ range (2 + 4 * K), cone K (C_z u) x✝¹ x✝ fun x => (fun x => P x + 1) (C_pm s x) -/ exact sum_pm (pm_spec K hK s l).1.1 hK (fun π ↦ cone K _ _ _ fun a ↦ P (π a) + 1) false
theorem Lap.rp (h : Lap K u μ A c) (hu : u < 2) (m : Measurable A := by cont) : Rp K u μ A c 0 := fun y _ k ↦ by
  --> ⊢ (sd μ fun x => ∏ a ∈ range (K + 2), kn (0 a) (∑ i ∈ range (a + 1), y i) ↑(A x a)) = ev K u c y y
  let f (x) (a : Fin 3) (z) := pp 0 z * if a < K + 2 then kn 0 z (A x a) else 1
  let D (z : R3) := (∮ x ~ μ, ∏ a, f x a (z a)) - ∑ w ∈ range (C_nw K u), ∑ s ∈ range (2 + 4 * K), cp (C_N u) (c w) (M3 K w (z ∘ p3 s))
  have a (P : ℕ → ℝ) (p : ∀ a, 0 < P a) : HI (fun z ↦ D z * ∏ a : Fin 3, (-((P a + 1) * z a)).exp) 0 := by
    have e (x a) : ∫ z, f x a z * (-((P a + 1) * z)).exp = kh K a (P a) (A x a) := by unfold f kh; split; exact lap_kn (p a) _; simp only [mul_one]; /-> h✝ : ¬↑a < K + 2  ⊢ ∫ (z : ℝ), pp 0 z * Real.exp (-((P ↑a + 1) * z)) = (P ↑a + 1)⁻¹ -/ exact (int_pp 0).trans (pow_one _)
    have I (x a) : Integrable fun z ↦ f x a z * (-((P a + 1) * z)).exp := (integrable_pp 0 (p a)).mono' (by cont) <| .of_forall fun z ↦ by
      --> x : X;  a : Fin 3;  z : ℝ
      --> ⊢ ‖f x a z * Real.exp (-((P ↑a + 1) * z))‖ ≤ pp 0 z * Real.exp (-(P ↑a * z))
      simp only [f, pp]; split_ifs <;> simp [kn, mul_assoc, ← Real.exp_add]; grw [← neg_le_abs, show (2 : ℝ)⁻¹ ≤ 1 by norm_num]; simp; /-> h✝¹ : 0 < z;  h✝ : ↑a < K + 2  ⊢ P ↑a * z + z ≤ (P ↑a + 1) * z -/ all_goals linarith
    replace e (x) := (integral_fintype_prod_volume_eq_prod _).trans (prod_congr rfl fun a _ ↦ e x a)
    --> e : ∀ (x : X), ∫ (x_1 : Fin 3 → ℝ), ∏ i, f x i (x_1 i) * Real.exp (-((P ↑i + 1) * x_1 i)) = ∏ a, kh K (↑a) (P ↑a) ↑(A x ↑a)
    replace I (ν : Law X) : HI (fun z : R3 ↦ ∫ x ~ ν, ∏ a, f x a (z a) * (-((P a + 1) * z a)).exp) _ :=
      (fun I ↦ ⟨I.integral_prod_right, (integral_integral_swap I).symm.trans (int_congr e)⟩) <| (integrable_prod_iff (by cont)).2 ⟨.of_forall fun x ↦ .fintype_prod (I x), by
        --> ν : Law X
        --> ⊢ Integrable (fun x => ∫ (y : R3), ‖Function.uncurry (fun x x_1 => ∏ a, f x a (x_1 a) * Real.exp (-((P ↑a + 1) * x_1 a))) (x, y)‖ ∂volume) ↑ν
        isimp [Function.uncurry, Real.norm_of_nonneg, e]; /-> ⊢ Integrable (fun x => ∏ a, kh K (↑a) (P ↑a) ↑(A x ↑a)) ↑ν -/ cont⟩
    --> I : ∀ (ν : Law X), HI (fun z => ∫ x ~ ν, ∏ a, f x a (z a) * Real.exp (-((P ↑a + 1) * z a))) (∫ x ~ ν, ∏ a, kh K (↑a) (P ↑a) ↑(A x ↑a))
    refine (((I μ.1).sub (I μ.2)).sub <| .sum (range (C_nw K u)) fun w _ ↦ .sum (tet (C_N u)) fun α _ ↦ .mul (.sum _ fun s l ↦
      .of (@lap_cone K s w (P · + 1) hK l (by cont) α)) (α ▷ c w)).congr (fun z ↦ ?_) ?_
    --> z : R3
    --> ⊢ ((∫ x ~ μ.1, ∏ a, f x a (z a) * Real.exp (-((P ↑a + 1) * z a))) - ∫ x ~ μ.2, ∏ a, f x a (z a) * Real.exp (-((P ↑a + 1) * z a))) - ∑ i ∈ range (C_nw K u), ∑ i_1 ∈ tet (C_N u), c i i_1.1 i_1.2.1 i_1.2.2 * ∑ i_2 ∈ range (2 + 4 * K), (∏ i_3, pp (![i_1.1, i_1.2.1, i_1.2.2] i_3) (M3 K i (z ∘ p3 i_2) i_3)) * ∏ a, Real.exp (-((P ↑a + 1) * z a)) = …
    · simp only [D, sd, cp, prod_mul_distrib, int_mul_const, sub_mul, sum_mul, mul_sum, mul_assoc, sum_comm (s := tet _)]
    --> ⊢ (((∫ x ~ μ.1, ∏ a, kh K (↑a) (P ↑a) ↑(A x ↑a)) - ∫ x ~ μ.2, ∏ a, kh K (↑a) (P ↑a) ↑(A x ↑a)) - ∑ i ∈ range (C_nw K u), ∑ i_1 ∈ tet (C_N u), c i i_1.1 i_1.2.1 i_1.2.2 * ∑ i_2 ∈ range (2 + 4 * K), cone K 1 i i_1 fun x => P (C_pm i_2 x) + 1) = 0
    simpa only [sub_eq_zero, sd, nf, prod_range, C_z, Nat.div_eq_of_lt hu] using h P p
  have b (N c y) : cp N c y = if 0 < y 0 ∧ 0 < y 1 ∧ 0 < y 2 then pv N c (y 0) (y 1) (y 2) else 0 := by
    simp only [cp, pv, Fin.prod_univ_three, Matrix.cons_val, pp, ite_zero_mul_ite_zero]; /-> ⊢ (∑ x ∈ tet N, c x.1 x.2.1 x.2.2 * if (0 < y 0 ∧ 0 < y 1) ∧ 0 < y 2 then P_dp x.1 (y 0) * P_dp x.2.1 (y 1) * P_dp x.2.2 (y 2) else 0) = if 0 < y 0 ∧ 0 < y 1 ∧ 0 < y 2 then ∑ α ∈ tet N, c α.1 α.2.1 α.2.2 * (P_dp α.1 (y 0) * P_dp α.2.1 (y 1) * P_dp α.2.2 (y 2)) else 0 -/ simp only [mul_ite, mul_zero, ite_zero_sum, and_assoc]
  have d {N c w s} (l : s ∈ range (2 + 4 * K)) (z : R3) (e : (¬∀ a, 0 < z a) ∨ s ≠ 0 ∧ z 0 < z 1 ∧ K * z 1 < z 2) : cp N c (M3 K w (z ∘ p3 s)) = 0 := (b ..).trans <| if_neg fun r ↦ by
    --> h : Lap K u μ A c✝;  N : ℕ;  c : Co;  w s : ℕ;  l : s ∈ range (2 + 4 * K);  z : R3
    --> e : (¬∀ (a : Fin 3), 0 < z a) ∨ s ≠ 0 ∧ z 0 < z 1 ∧ ↑K * z 1 < z 2
    --> r : 0 < M3 K w (z ∘ p3 s) 0 ∧ 0 < M3 K w (z ∘ p3 s) 1 ∧ 0 < M3 K w (z ∘ p3 s) 2  ⊢ False
    have := mul_nonneg w.cast_nonneg r.2.2.le; replace l : (∀ a, a = p3 s 0 ∨ a = p3 s 1 ∨ a = p3 s 2) ∧ (s = 0 ∨ p3 s 0 = 1 ∧ p3 s 1 = 0 ∨ K = 1 ∧ p3 s 2 ≠ 2) := by
      --> this : 0 ≤ ↑w * M3 K w (z ∘ p3 s) 2
      clear * - l hK; /-> c : ℕ → Co -/ interval_cases K <;> revert s <;> decide +kernel
    --> this : 0 ≤ ↑w * M3 K w (z ∘ p3 s) 2
    clear * - this r e l hK; simp only [M3, Matrix.cons_val, Function.comp] at *; obtain e | e := e
    --> c : ℕ → Co
    --> r : 0 < z (p3 s 0) - ↑w * (z (p3 s 2) - ↑K * z (p3 s 1)) ∧ 0 < z (p3 s 1) - z (p3 s 0) ∧ 0 < z (p3 s 2) - ↑K * z (p3 s 1)
    --> this : 0 ≤ ↑w * (z (p3 s 2) - ↑K * z (p3 s 1));  e : ¬∀ (a : Fin 3), 0 < z a
    · refine e fun a ↦ ?_; /-> a : Fin 3  ⊢ 0 < z a -/ obtain rfl | rfl | rfl := l.1 a <;> clear l e <;> interval_cases K <;> grind
    --> c : ℕ → Co
    --> r : 0 < z (p3 s 0) - ↑w * (z (p3 s 2) - ↑K * z (p3 s 1)) ∧ 0 < z (p3 s 1) - z (p3 s 0) ∧ 0 < z (p3 s 2) - ↑K * z (p3 s 1)
    --> this : 0 ≤ ↑w * (z (p3 s 2) - ↑K * z (p3 s 1));  e : s ≠ 0 ∧ z 0 < z 1 ∧ ↑K * z 1 < z 2
    replace l := And.intro (l.1 2) l.2; have : p3 s 2 = 0 ∨ p3 s 2 = 1 ∨ p3 s 2 = 2 := by omega
    --> l : (2 = p3 s 0 ∨ 2 = p3 s 1 ∨ 2 = p3 s 2) ∧ (s = 0 ∨ p3 s 0 = 1 ∧ p3 s 1 = 0 ∨ K = 1 ∧ p3 s 2 ≠ 2)
    interval_cases K <;> grind
  replace a := lap_uniq (f := fun z ↦ D z * ∏ a, (-2 * z a).exp) (fun n ↦ (a (fun a ↦ n (.ofNat 3 a) + 1) (by cont)).congr (fun z ↦ by
    --> n : Fin 3 → ℕ;  z : R3
    --> ⊢ D z * ∏ a, Real.exp (-((↑(n (Fin.ofNat 3 ↑a)) + 1 + 1) * z a)) = (D z * ∏ a, Real.exp (-2 * z a)) * ∏ a, Real.exp (-z a) ^ n a
    simp only [mul_assoc, ← prod_mul_distrib, ← Real.exp_nat_mul, ← Real.exp_add, Fin.ofNat_val_eq_self]; congr! 3; ring) rfl) (fun z a e ↦ by
    --> z : R3;  a : Fin 3;  e : ¬0 < z a  ⊢ D z * ∏ a, Real.exp (-2 * z a) = 0
    simp only [D, fun w ↦ sum_eq_zero fun s l ↦ @d (C_N u) (c w) w s l z (.inl fun k ↦ e (k a)), fun x ↦ prod_eq_zero (f := fun a ↦ f x a (z a)) (mem_univ a) (mul_eq_zero_of_left (if_neg e) _)]; simp [sd]) <| by
    --> ⊢ Measurable fun z => D z * ∏ a, Real.exp (-2 * z a)
    have (ν : Law X) : Measurable fun z : R3 ↦ ∫ x ~ ν, ∏ a, f x a (z a) := (StronglyMeasurable.integral_prod_right (by cont)).measurable
    cont
  --> a : ∀ᵐ (z : R3), D z * ∏ a, Real.exp (-2 * z a) = 0
  let Y (z : R3) (i) := if i = 0 then z 0 else if i = 1 then z 1 - z 0 else z 2 - K * z 1
  let Z (t : ℝ) : R3 := fun a ↦ if a = 0 then y 0 + t else if a = 1 then y 0 + y 1 + 2 * t else K * (y 0 + y 1 + 2 * t) + (y 2 + 2 * t)
  have C : Continuous fun z : R3 ↦ ∮ x ~ μ, ∏ a ∈ range (K + 2), kn 0 (z (.ofNat 3 a)) (A x a) := by
    refine continuous_iff_continuousAt.2 fun z ↦ sd_tendsto _ (by cont)
      ((((by cont : Continuous fun z : R3 ↦ ∏ a ∈ range (K + 2), 1 / 2 * (z (.ofNat 3 a)).exp).tendsto z).eventually_le_const (lt_add_one _)).mono fun z l x ↦ l.trans' ?_) fun _ ↦ Continuous.tendsto (by cont) _
    --> z✝ z : R3
    --> l : ∏ a ∈ range (K + 2), 1 / 2 * Real.exp (z (Fin.ofNat 3 a)) ≤ ∏ a ∈ range (K + 2), 1 / 2 * Real.exp (z✝ (Fin.ofNat 3 a)) + 1
    --> x : X  ⊢ |…| ≤ ∏ a ∈ range (K + 2), 1 / 2 * Real.exp (z (Fin.ofNat 3 a))
    rw [abs_of_nonneg (by cont)]; simp only [kn, if_true]; grw [← neg_le_abs]; /-> ⊢ ∏ a ∈ range (K + 2), 1 / 2 * Real.exp (↑(A x a) - -(z (Fin.ofNat 3 a) - ↑(A x a))) ≤ … -/ simp only [neg_sub, sub_sub_cancel, le_rfl]
  refine .trans ?_ ((Set.EqOn.closure (g := (ev K u c y <| Y ·)) (s := {z : R3 | 0 < z 0 ∧ z 0 < z 1 ∧ K * z 1 < z 2 ∧ 0 < (if y 2 < y 0 then 1 else -1) * (z 0 - Y z 2)})
    (volume.eqOn_open_of_ae_eq ((ae_restrict_iff' (by cont)).2 (a.mono fun z e l ↦ ?_)) (by (repeat' apply IsOpen.and) <;> apply isOpen_lt <;> cont) C.continuousOn (by cont)) C (by cont)
    (mem_closure_of_tendsto (b := 𝓝[>] 0) (by cont : Continuous Z).continuousWithinAt ?_)).trans (by simp [ev, Y, Z]))
  --> ⊢ … = sd μ fun x => ∏ a ∈ range (K + 2), kn 0 (Z 0 (Fin.ofNat 3 a)) ↑(A x a)
  · scongr x; congr! 2 with a l; simp only [Z]; clear * - hK l; rw [mem_range] at l; /-> a : ℕ;  l : a < K + 2  ⊢ ∑ i ∈ range (a + 1), y i = if Fin.ofNat 3 a = 0 then y 0 + 0 else if Fin.ofNat 3 a = 1 then y 0 + y 1 + 2 * 0 else ↑K * (y 0 + y 1 + 2 * 0) + (y 2 + 2 * 0) -/ interval_cases K <;> interval_cases a <;> nsimp [] <;> rfl
  --> z : R3;  e : D z * ∏ a, Real.exp (-2 * z a) = 0
  --> l : z ∈ {z | 0 < z 0 ∧ z 0 < z 1 ∧ ↑K * z 1 < z 2 ∧ 0 < (if y 2 < y 0 then 1 else -1) * (z 0 - Y z 2)}
  --> ⊢ (sd μ fun x => ∏ a ∈ range (K + 2), kn 0 (z (Fin.ofNat 3 a)) ↑(A x a)) = (fun x => ev K u c y (Y x)) z
  · obtain ⟨p, q, r, l⟩ := l; have t : 0 < z 1 := p.trans q; have : 0 < z 2 := r.trans_le' (by cont)
    --> p : 0 < z 0;  q : z 0 < z 1;  r : ↑K * z 1 < z 2
    --> l : 0 < (if y 2 < y 0 then 1 else -1) * (z 0 - Y z 2)
    refine .trans (sd_congr fun x ↦ ?_) ((sub_eq_zero.1 (eq_zero_of_ne_zero_of_mul_right_eq_zero (by cont) e)).trans (sum_congr rfl fun w k ↦ ?_))
    --> x : X  ⊢ ∏ a ∈ range (K + 2), kn 0 (z (Fin.ofNat 3 a)) ↑(A x a) = ∏ a, f x a (z a)
    · simp only [Fin.prod_univ_three, f, pp, p, t, this]; clear * - hK; /-> ⊢ … = ((if True then P_dp 0 (z 0) else 0) * if ↑0 < K + 2 then kn 0 (z 0) ↑(A x ↑0) else 1) * ((if True then P_dp 0 (z 1) else 0) * if ↑1 < K + 2 then kn 0 (z 1) ↑(A x ↑1) else 1) * ((if True then P_dp 0 (z 2) else 0) * if ↑2 < K + 2 then kn 0 (z 2) ↑(A x ↑2) else 1) -/ interval_cases K <;> nsimp [dp_zero, Fin.val_zero, Fin.val_one, Fin.val_two] <;> rfl
    --> w : ℕ;  k : w ∈ range (C_nw K u)
    --> ⊢ ∑ s ∈ range (2 + 4 * K), cp (C_N u) (c w) (M3 K w (z ∘ p3 s)) = if w = 0 ∨ y 2 < y 0 then pv (C_N u) (c w) (Y z 0 - ↑w * Y z 2) (Y z 1) (Y z 2) else 0
    rw [sum_eq_single_of_mem 0 (by om) fun s l e ↦ d l z (.inr ⟨e, q, r⟩), b, show p3 0 = id by decide]
    --> ⊢ (if 0 < M3 K w (z ∘ id) 0 ∧ 0 < M3 K w (z ∘ id) 1 ∧ 0 < M3 K w (z ∘ id) 2 then pv (C_N u) (c w) (M3 K w (z ∘ id) 0) (M3 K w (z ∘ id) 1) (M3 K w (z ∘ id) 2) else 0) = …
    have : w < 2 := by clear * - k hK; grind [C_nw]
    refine if_congr ?_ rfl rfl; clear * - this p q r l; nsimp [M3, Matrix.cons_val, Function.comp_id, Y] at l ⊢; /-> l : 0 < (if y 2 < y 0 then 1 else -1) * (z 0 - (z 2 - ↑K * z 1))  ⊢ 0 < z 0 - ↑w * (z 2 - ↑K * z 1) ∧ 0 < z 1 - z 0 ∧ 0 < z 2 - ↑K * z 1 ↔ w = 0 ∨ y 2 < y 0 -/ interval_cases w <;> split_ifs at l <;> grind
  --> ⊢ ∀ᶠ (x : ℝ) in 𝓝[>] 0, Z x ∈ {z | 0 < z 0 ∧ z 0 < z 1 ∧ ↑K * z 1 < z 2 ∧ 0 < (if y 2 < y 0 then 1 else -1) * (z 0 - Y z 2)}
  replace k (i l) := (k i l).elim le_of_lt (·.1); have := k 0; have := k 1; have := k 2; clear a d C b k
  --> this✝¹ : 0 ∈ range 3 → 0 ≤ y 0;  this✝ : 1 ∈ range 3 → 0 ≤ y 1;  this : 2 ∈ range 3 → 0 ≤ y 2
  refine mem_of_superset (Ioo_mem_nhdsGT (a := if y 2 < y 0 then y 0 - y 2 else 1) ?_) fun t l ↦ ?_; grind; simp [Y, Z]; /-> t : ℝ;  l : t ∈ Set.Ioo 0 (if y 2 < y 0 then y 0 - y 2 else 1)  ⊢ 0 < y 0 + t ∧ y 0 + t < y 0 + y 1 + 2 * t ∧ 0 < y 2 + 2 * t ∧ 0 < if y 2 < y 0 then y 0 + t - (y 2 + 2 * t) else y 2 + 2 * t - (y 0 + t) -/ grind

theorem Rp.step (h : Rp K u μ A c e) (l : a < K + 2) (z : e a = 0) (s : σ = 1 ∨ σ = -1) (r : ∀ w < C_nw K u, ∀ i j k, c' w i j k = c w i j k + σ * dd (C_N u) (C_dir K a w) (c w) i j k)
    {e' : ℕ → ℝ} (E : ∀ b, e' b = if b = a then σ else e b) (m : Measurable A := by cont) : Rp K u μ A c' e' := fun y w k ↦ by
  --> ⊢ (sd μ fun x => ∏ a ∈ range (K + 2), kn (e' a) (∑ i ∈ range (a + 1), y i) ↑(A x a)) = ev K u c' y y
  let Y (t i) := y i + σ * C_dy K a i * t; let Z (b) := ∑ i ∈ range (b + 1), y i
  let G (x) := ∏ b ∈ range (K + 2), kn (e b) (Z b) (A x b); let f (t x) := (|Z a - A x a| - |Z a + σ * t - A x a|).exp
  have T (i) : Tendsto (Y · i) (𝓝[≥] 0) (𝓝 (y i)) := tendsto_nhdsWithin_of_tendsto_nhds (Continuous.tendsto' (by cont) _ _ (by simp [Y]))
  have P (x v) (g : ℕ → ℝ) (e : ∀ b ∈ range (K + 2), g b = (if b = a then v else 1) * kn (e b) (Z b) (A x b)) : ∏ b ∈ range (K + 2), g b = v * G x := by
    rw [prod_congr rfl e, prod_mul_distrib, prod_ite_eq_of_mem' _ _ _ (mem_range.2 l)]
  have a₁ : ∀ᶠ t in 𝓝[≥] 0, ∮ x ~ μ, f t x * G x = ev K u c y (Y t) := by
    have : ∀ᶠ t in 𝓝[≥] 0, u = 0 → y 0 < y 2 ∧ Y t 0 < Y t 2 ∨ y 2 < y 0 ∧ Y t 2 < Y t 0 := eventually_imp_distrib_left.2 fun e ↦ by
      --> h : Rp K u μ A c e✝;  z : e✝ a = 0;  E : ∀ (b : ℕ), e' b = if b = a then σ else e✝ b
      --> P : ∀ (x : X) (v : ℝ) (g : ℕ → ℝ), (∀ b ∈ range (K + 2), g b = (if b = a then v else 1) * kn (e✝ b) (Z b) ↑(A x b)) → ∏ b ∈ range (K + 2), g b = v * G x
      --> e : u = 0  ⊢ ∀ᶠ (x : ℝ) in 𝓝[≥] 0, y 0 < y 2 ∧ Y x 0 < Y x 2 ∨ y 2 < y 0 ∧ Y x 2 < Y x 0
      obtain l | l := (w e).lt_or_gt <;> filter_upwards [(T _).eventually_lt (T _) l] with t k using by simp [l, k]
    filter_upwards [this, self_mem_nhdsWithin, (range 3).eventually_all.2 fun i _ ↦ eventually_imp_distrib_left.2 ((T i).eventually_const_lt (u := 0) ·)] with t p (q : 0 ≤ t) v
    --> t : ℝ;  p : u = 0 → y 0 < y 2 ∧ Y t 0 < Y t 2 ∨ y 2 < y 0 ∧ Y t 2 < Y t 0;  q : 0 ≤ t
    --> v : ∀ i ∈ range 3, 0 < y i → 0 < Y t i
    refine .trans (sd_congr fun x ↦ (P _ _ _ fun b k ↦ ?_).symm) ((h (Y t) (by clear * - p; grind) fun i l ↦ (k i l).imp (v i l) fun ⟨p, k⟩ ↦ ?_).trans
      (sum_congr rfl fun w l ↦ if_congr (by clear * - p l; grind [C_nw]) rfl rfl))
    --> x : X;  b : ℕ;  k : b ∈ range (K + 2)
    --> ⊢ kn (e b) (∑ i ∈ range (b + 1), Y t i) ↑(A x b) = (if b = a then f t x else 1) * kn (e b) (Z b) ↑(A x b)
    · have : ∑ i ∈ range (b + 1), C_dy K a i = if b = a then 1 else 0 := by clear * - k l; simp [C_dy, C_eq]; /-> ⊢ ((if a ≤ b then 1 else 0) - if a ≤ K then if a < b then 1 else 0 else 0) = if b = a then 1 else 0 -/ grind
      simp only [Y, sum_add_distrib, ← sum_mul, ← mul_sum, this]; split; subst b; simp [kn, z, f, Z, Real.exp_sub]; field_simp; /-> h✝ : ¬b = a  ⊢ kn (e b) (∑ x ∈ range (b + 1), y x + σ * 0 * t) ↑(A x b) = 1 * kn (e b) (Z b) ↑(A x b) -/ simp [Z]
    --> i : ℕ;  l : i ∈ range 3;  x✝ : 0 ≤ y i ∧ ∀ (a : ℕ), 0 ≤ e' a * C_dy K a i;  p : 0 ≤ y i
    --> k : ∀ (a : ℕ), 0 ≤ e' a * C_dy K a i  ⊢ 0 ≤ Y t i ∧ ∀ (a : ℕ), 0 ≤ e a * C_dy K a i
    exact ⟨add_nonneg p (mul_nonneg (by simpa [E] using k a) q), fun b ↦ by have := k b; rw [E] at this; split_ifs at this with e; simp [e, z]; /-> h : Rp K u μ A c e✝;  z : e✝ a = 0;  E : ∀ (b : ℕ), e' b = if b = a then σ else e✝ b;  P : ∀ (x : X) (v : ℝ) (g : ℕ → ℝ), (∀ b ∈ range (K + 2), g b = (if b = a then v else 1) * kn (e✝ b) (Z b) ↑(A x b)) → ∏ b ∈ range (K + 2), g b = v * G x;  b : ℕ;  e : ¬b = a;  this : 0 ≤ e✝ b * C_dy K b i  ⊢ 0 ≤ e✝ b * C_dy K b i -/ exact this⟩
  have a₂ : HasDerivAt (ev K u c y <| Y ·) (ev K u c' y y - ev K u c y y) 0 := by
    rw [ev, ev, ← sum_sub_distrib]; refine .fun_sum fun w l ↦ ?_; split; swap; /-> w : ℕ;  l : w ∈ range (C_nw K u);  h✝ : ¬(w = 0 ∨ y 2 < y 0)  ⊢ HasDerivAt (fun x => 0) (0 - 0) 0 -/ simp [hasDerivAt_const]
    --> w : ℕ;  l : w ∈ range (C_nw K u);  h✝ : w = 0 ∨ y 2 < y 0
    --> ⊢ HasDerivAt (fun x => pv (C_N u) (c w) (Y x 0 - ↑w * Y x 2) (Y x 1) (Y x 2)) (pv (C_N u) (c' w) (y 0 - ↑w * y 2) (y 1) (y 2) - pv (C_N u) (c w) (y 0 - ↑w * y 2) (y 1) (y 2)) 0
    rw [funext₃ (r w (mem_range.1 l)), pv_add, pv_mul, add_sub_cancel_left, mul_comm σ]
    --> ⊢ HasDerivAt … (pv (C_N u) (dd (C_N u) (C_dir K a w) (c w)) (y 0 - ↑w * y 2) (y 1) (y 2) * σ) 0
    refine ((pv_deriv ..).comp_of_eq 0 (hasDerivAt_const_mul σ) (by simp)).congr_of_eventuallyEq (.of_forall fun t ↦ ?_); nsimp [Function.comp, C_dir, C_eq, Y, Nat.cast_mul]; /-> t : ℝ  ⊢ pv (C_N u) (c w) (y 0 + σ * C_dy K a 0 * t - ↑w * (y 2 + σ * C_dy K a 2 * t)) (y 1 + σ * C_dy K a 1 * t) (y 2 + σ * C_dy K a 2 * t) = pv (C_N u) (c w) (y 0 - ↑w * y 2 + (C_dy K a 0 - ↑w * C_dy K a 2) * (σ * t)) (y 1 + C_dy K a 1 * (σ * t)) (y 2 + C_dy K a 2 * (σ * t)) -/ ring_nf
  have g : BM G := by cont
  clear_value G; clear h r k
  have a₃ : HasDerivWithinAt (∮ x ~ μ, f · x * G x) (∮ x ~ μ, ((if 0 < σ * (A x a - Z a) then 2 else 0) - 1) * G x) (.Ici 0) 0 := by
    have b (t) : BM (f t) := .exp ⟨by cont, |σ * t|, fun _ ↦ (abs_abs_sub_abs_le ..).trans (by simp)⟩
    obtain ⟨C, _, k⟩ := g.bdd'; rw [hasDerivWithinAt_iff_tendsto_slope]
    --> C : ℝ;  left✝ : C > 0;  k : ∀ (x : X), |G x| ≤ C  ⊢ Tendsto (slope … 0) (𝓝[Set.Ici 0 \ {0}] 0) (𝓝 …)
    refine .congr (f₁ := fun t ↦ ∮ x ~ μ, slope (f · x) 0 t * G x) (fun t ↦ by spull [slope_def_field]; scongr x; ring) ?_
    --> ⊢ Tendsto (fun t => sd μ fun x => slope (fun x_1 => f x_1 x) 0 t * G x) (𝓝[Set.Ici 0 \ {0}] 0) …
    refine sd_tendsto (2 * C) (by simp only [slope_def_field]; cont) ?_ (fun x ↦ (hasDerivWithinAt_iff_tendsto_slope.1 ?_).mul_const _)
    --> ⊢ ∀ᶠ (t : ℝ) in 𝓝[Set.Ici 0 \ {0}] 0, ∀ (x : X), |slope (fun x_1 => f x_1 x) 0 t * G x| ≤ 2 * C
    · rw [Set.Ici_sdiff_left]; filter_upwards [Ioo_mem_nhdsGT one_pos] with t ⟨p, q⟩ x
      --> t : ℝ;  p : 0 < t;  q : t < 1;  x : X
      have : abs (|Z a - A x a| - |Z a + σ * t - A x a|) ≤ t := by clear * - p s; obtain rfl | rfl := s <;> grind
      simp [slope_def_field, f, abs_div, abs_of_pos p]; grw [k, Real.abs_exp_sub_one_le (this.trans q.le), this]; field_simp; /-> ⊢ 1 ≤ 1 -/ rfl
    --> x : X
    --> ⊢ HasDerivWithinAt (fun x_1 => f x_1 x) ((if 0 < σ * (↑(A x a) - Z a) then 2 else 0) - 1) (Set.Ici 0) 0
    simp only [f]; generalize Z a = z, (A x a : ℝ) = x; clear * - s
    --> z x : ℝ
    --> ⊢ HasDerivWithinAt (fun x_1 => Real.exp (|z - x| - |z + σ * x_1 - x|)) ((if 0 < σ * (x - z) then 2 else 0) - 1) (Set.Ici 0) 0
    refine ((hasDerivAt_const_mul ((if 0 < σ * (x - z) then 2 else 0) - 1)).exp.congr_deriv (by simp)).hasDerivWithinAt.congr_of_eventuallyEq_of_mem
      (mem_of_superset (Ico_mem_nhdsGE (a := if 0 < σ * (x - z) then σ * (x - z) else 1) ?_) fun t l ↦ congrArg Real.exp ?_) Set.self_mem_Ici
    --> ⊢ 0 < if 0 < σ * (x - z) then σ * (x - z) else 1
    grind; obtain ⟨_, l⟩ := l; /-> t : ℝ;  left✝ : 0 ≤ t;  l : t < if 0 < σ * (x - z) then σ * (x - z) else 1  ⊢ |z - x| - |z + σ * t - x| = ((if 0 < σ * (x - z) then 2 else 0) - 1) * t -/ split_ifs at l ⊢ <;> obtain rfl | rfl := s <;> grind
  have := (uniqueDiffWithinAt_Ici 0).eq_deriv _ a₃ (a₂.hasDerivWithinAt.congr_of_eventuallyEq_of_mem a₁ Set.self_mem_Ici)
  --> this : (sd μ fun x => ((if 0 < σ * (↑(A x a) - Z a) then 2 else 0) - 1) * G x) = ev K u c' y y - ev K u c y y
  replace a₁ := a₁.self_of_nhdsWithin Set.self_mem_Ici; nsimp [sub_mul, f, Y, sub_self, Real.exp_zero] at this a₁; rw [sd_sub, a₁, sub_left_inj] at this; refine .trans (sd_congr fun x ↦ P _ _ _ fun b _ ↦ ?_) this
  --> this : (sd μ fun x => (if 0 < σ * (↑(A x a) - Z a) then 2 else 0) * G x) = ev K u c' y y
  --> a₁ : (sd μ fun x => G x) = ev K u c y fun i => y i;  x : X;  b : ℕ;  x✝ : b ∈ range (K + 2)
  --> ⊢ kn (e' b) (∑ i ∈ range (b + 1), y i) ↑(A x b) = (if b = a then if 0 < σ * (↑(A x a) - Z a) then 2 else 0 else 1) * kn (e b) (Z b) ↑(A x b)
  clear * - E z s; rw [E]; split; subst b; simp [kn, z, show σ ≠ 0 by grind]; rfl; /-> h✝ : ¬b = a  ⊢ kn (e b) (∑ i ∈ range (b + 1), y i) ↑(A x b) = 1 * kn (e b) (Z b) ↑(A x b) -/ rw [one_mul]

end AP.Cx
end
end

section -- C.Kern
/-! The kernels of `N` and `M` are piecewise polynomial. -/

open MeasureTheory Finset Numerics

noncomputable section
set_option maxHeartbeats 400000

namespace AP.Cx
open Ex Nx

open Hx (sprod sd_sprod gt1 pwr)
open scoped NNReal

def PP (K y : ℕ) : ℕ → ℕ → Co := C_run.P K (C_top2 K y) (out K (C_lay K y) 0 (C_run.flow K y (C_lay K y) (C_off (C_lay K y) (C_base K 0))))
def nww (K g m : ℕ) : ℕ := if C_big K g m = 1 then K + 1 else 1
def SS (K g m j w : ℕ) : Co := fun a b c ↦ if C_big K g m = 1 then PP K (m - (C_nq K + C_nq K)) j w a b c else C_pol K g m j a b c
def EV (K g m j : ℕ) (y : ℕ → ℝ) : ℝ := ∑ w ∈ range (nww K g m), cell j g 43 (SS K g m j w) (tw w y)
def LN (K r : ℕ) : Vec := fun j x ↦ ∮ z ~ nu K r, ∏ a ∈ range j, gt1 (x a) (ex (z a))
def hq (l : ℝ) (j : ℕ) (x : Pt) (a : ℕ) (A : ℝ) : ℝ := if a < j then if (x a).val * A < l then A else 0 else min l A
def LM (K r s : ℕ) (l : Act) : Vec := fun j x ↦ ∮ z ~ nu K r, ∮ w ~ nu K s, ∏ a ∈ range (K + 2), hq l.val j x a ((ex (z a)).val * (ex (w a)).val)

variable {X : Type*} [MeasurableSpace X] {K D g m i j r s a : ℕ} {y : ℕ → ℝ} {x : Pt} {l : Act} {n : Rep}

@[fun_prop] theorem bm_EV {y : X → ℕ → ℝ} (h : ∀ i, BM (y · i)) : BM fun z ↦ EV K g m j (y z) := by cont
@[fun_prop] theorem bm_LN : BM (LN K r j) := by cont
@[fun_prop] theorem bm_LM : BM₂ (LM K r s · j) := by cont
theorem EV_pol (e : g = 0 → m < C_nq K + C_nq K) : EV K g m j y = cell j g 43 (C_pol K g m j) y := by
  unfold EV SS nww; /-> ⊢ ∑ w ∈ range (if C_big K g m = 1 then K + 1 else 1), cell j g 43 (fun a b c => if C_big K g m = 1 then PP K (m - (C_nq K + C_nq K)) j w a b c else C_pol K g m j a b c) (tw w y) = cell j g 43 (C_pol K g m j) y -/ nsimp [show C_big K g m = 0 from if_neg (by omega), tw_zero]
theorem EV_two : EV K 2 m j y = cell j 2 20 (C_Nt K m j) y := by
  rw [EV_pol (by omega)]; simp only [cell, C_pol, if_true, ite_mul, zero_mul, ← sum_filter]; /-> ⊢ ∑ a ∈ tet 43 with a.1 + a.2.1 + a.2.2 < 20, C_Nt K m j a.1 a.2.1 a.2.2 * mo j (fun x => C_ep 2 x a.1 a.2.1 a.2.2) y = ∑ a ∈ tet 20, C_Nt K m j a.1 a.2.1 a.2.2 * mo j (fun x => C_ep 2 x a.1 a.2.1 a.2.2) y -/ exact sum_congr (by ext; rw [mem_filter]; om) fun _ _ ↦ rfl
theorem LM_comm : LM K r s = LM K s r := by ext; rw [LM, sd_swap]; /-> x✝² : Act;  x✝ : Pt  ⊢ (sd (nu K s) fun t => sd (nu K r) fun x => ∏ a ∈ range (K + 2), hq x✝².val x✝¹ x✝ a ((ex ↑(x a)).val * (ex ↑(t a)).val)) = LM K s r x✝² x✝¹ x✝ -/ simp only [LM, mul_comm]
theorem prod_half (l : j ≤ m) (f : ℕ → ℝ) : ∏ a ∈ range j, f a = 2 ^ (m - j) * ∏ a ∈ range m, if a < j then f a else 1 / 2 := by
  obtain ⟨m, rfl⟩ := exists_add_of_le l; simp +contextual only [prod_range_add, mem_range.1]; simp; /-> l : j ≤ j + m  ⊢ ∏ a ∈ range j, f a = 2 ^ m * ((∏ a ∈ range j, f a) * (2 ^ m)⁻¹) -/ field_simp
theorem sum_F2 {v : ℕ → ℝ} : ∑ a ∈ range 127, C_F2 K r s a * v a = ∑ a ∈ range 64, ∑ b ∈ range 64, C_f K r a * C_f K s b * v (a + b) := sum_cv _ _ _ le_rfl
theorem sum_code (x : ℕ → ℝ) (n e t k) (l : C_code D n e t < 3 ^ k ∧ 3 ^ k ≤ 729) :
    (∑ t ∈ range t, if C_sh (e + t) ≤ n ∧ n < C_hi D (e + t) then if C_neg (e + t) = 0 then x (C_gap D (e + t)) else -x (C_gap D (e + t)) else 0) =
    ∑ i ∈ range k, if C_code D n e t / 3 ^ i % 3 = 0 then 0 else if C_code D n e t / 3 ^ i % 3 = 1 then x (C_nth D n e t i) else -x (C_nth D n e t i) := by
  induction t generalizing k with (unfold C_code at l ⊢; unfold C_nth; nsimp [Nat.add_sub_cancel, ← add_assoc] at l ⊢)
  --> l : 0 < 3 ^ k ∧ 3 ^ k ≤ 729
  --> ⊢ 0 = ∑ x_1 ∈ range k, if 0 / 3 ^ x_1 % 3 = 0 then 0 else if 0 / 3 ^ x_1 % 3 = 1 then x 0 else -x 0
  | zero => simp
  | succ t I =>
  --> I : ∀ (k : ℕ), C_code D n e t < 3 ^ k ∧ 3 ^ k ≤ 729 → (∑ t ∈ range t, if C_sh (e + t) ≤ n ∧ n < C_hi D (e + t) then if C_neg (e + t) = 0 then x (C_gap D (e + t)) else -x (C_gap D (e + t)) else 0) = ∑ i ∈ range k, if C_code D n e t / 3 ^ i % 3 = 0 then 0 else if C_code D n e t / 3 ^ i % 3 = 1 then x (C_nth D n e t i) else -x (C_nth D n e t i)
  --> l : C_push (C_code D n e t) (C_sign D n (e + t)) (t + 1) < 3 ^ k ∧ 3 ^ k ≤ 729  ⊢ (long)
  rw [sum_range_succ]; generalize a : C_sign D n (e + t) = s at l; simp only [C_sign] at a; split_ifs at a with b c <;> subst s <;> nsimp [b, and_self, C_push] at l ⊢; rotate_right; /-> b : ¬(C_sh (e + t) ≤ n ∧ n < C_hi D (e + t));  l : C_code D n e t < 3 ^ k ∧ 3 ^ k ≤ 729  ⊢ (∑ x_1 ∈ range t, if C_sh (e + x_1) ≤ n ∧ n < C_hi D (e + x_1) then if C_neg (e + x_1) = 0 then x (C_gap D (e + x_1)) else -x (C_gap D (e + x_1)) else 0) = ∑ x_1 ∈ range k, if C_code D n e t / 3 ^ x_1 % 3 = 0 then 0 else if C_code D n e t / 3 ^ x_1 % 3 = 1 then x (C_nth D n e t x_1) else -x (C_nth D n e t x_1) -/ exact I k l
  --> b : C_sh (e + t) ≤ n ∧ n < C_hi D (e + t);  c : C_neg (e + t) = 0
  --> l : (if C_code D n e t < 243 then 3 * C_code D n e t + 1 else 729 + (t + 1)) < 3 ^ k ∧ 3 ^ k ≤ 729
  --> ⊢ (long)
  all_goals (split_ifs at l ⊢; swap; omega); (obtain _ | k := k; omega); rw [ I k (by omega), sum_range_succ']; nsimp [c, pow_succ', ← Nat.div_div_eq_div_mul, Nat.mul_add_div, Nat.div_one, Nat.mul_add_mod, Nat.reduceGT]; rfl
theorem sum_long (f : ℕ → ℝ) (n e t) (h : ∀ t, C_sign D n (e + t) = 0 → f t = 0) (l : 729 ≤ C_code D n e t) : ∑ t ∈ range (C_code D n e t - 729), f t = ∑ t ∈ range t, f t := by
  induction t with (unfold C_code at l ⊢; nsimp [Nat.add_sub_cancel, ← add_assoc, C_push] at l ⊢) | succ t I =>
  --> I : 729 ≤ C_code D n e t → ∑ t ∈ range (C_code D n e t - 729), f t = ∑ t ∈ range t, f t
  --> l : 729 ≤ if C_sign D n (e + t) = 0 then C_code D n e t else if C_code D n e t < 243 then 3 * C_code D n e t + C_sign D n (e + t) else 729 + t + 1
  --> ⊢ ∑ x ∈ range ((if C_sign D n (e + t) = 0 then C_code D n e t else if C_code D n e t < 243 then 3 * C_code D n e t + C_sign D n (e + t) else 729 + t + 1) - 729), f x = ∑ x ∈ range (t + 1), f x
  split_ifs at l ⊢ with a; rw [I l, sum_range_succ, h t a, add_zero]; (clear I h; grind [C_sign]); congr 2; /-> a : ¬C_sign D n (e + t) = 0;  h✝ : ¬C_code D n e t < 243;  l : 729 ≤ 729 + t + 1  ⊢ 729 + t + 1 - 729 = t + 1 -/ omega
theorem flow_eq {o} (h : C_off D (C_base K 0) = o) (hK : K < 2) : let j := C_node D (o + i); let n := o + i - C_off D j; let x := C_run.flow K m D o
    x i = C_inp K D 0 (C_pr m 0) (C_pr m 1) (j - C_base K 0) n + ∑ t ∈ range (C_cnt j), let e := C_ptr j + t;
    if 0 < i ∧ C_sh e ≤ n ∧ n < C_hi D e then if C_neg e = 0 then x (i - 1 - C_gap D e) else -x (i - 1 - C_gap D e) else 0 := by
  dsimp only; rw [C_run.flow, h]; generalize C_run.flow K m D o = x; dsimp only; generalize a : C_kind D (o + i) = k
  --> x : ℕ → ℝ;  k : ℕ;  a : C_kind D (o + i) = k  ⊢ (long)
  have A (a b) (f : ℕ → ℝ) (e : ∑ t ∈ range (if 729 ≤ k then k - 729 else b), f t = ∑ t ∈ range b, f t) : (if k = 729 then a else a + ∑ t ∈ range (if 729 ≤ k then k - 729 else b), f t : ℝ) = a + ∑ t ∈ range b, f t := by simp +contextual [← e]
  rw [A] <;> clear A
  swap
  · subst k; unfold C_kind; dsimp only; split_ifs <;> first | rfl | omega | rw [Nat.add_sub_cancel_left] | exact sum_long _ _ _ _ (by clear * -; grind [C_sign]) ‹_›
  generalize b : C_inp .. + _ = S; refine ite_eq_left_iff.2 fun e ↦ ?_
  --> S : ℝ;  e : ¬i = 0  ⊢ (long)
  have this (l : k < 729) : S = ∑ a ∈ range 6, let y := x (i - 1 - C_gs D a (o + i)); if k / 3 ^ a % 3 = 0 then 0 else if k / 3 ^ a % 3 = 1 then y else -y := by
    simp only [C_gs, a, l, and_true]; simp only [C_kind] at a; split_ifs at a with c; omega
    --> c : ¬(C_node D (o + i) - C_base 0 0 < C_ns 0 0 ∨ C_off D (C_base 1 0) ≤ o + i ∧ C_node D (o + i) - C_base 1 0 < C_ns 1 0)
    --> a : C_code D (o + i - C_off D (C_node D (o + i))) (C_ptr (C_node D (o + i))) (C_cnt (C_node D (o + i))) = k
    --> ⊢ S = ∑ x_1 ∈ range 6, if k / 3 ^ x_1 % 3 = 0 then 0 else if k / 3 ^ x_1 % 3 = 1 then x (i - 1 - if 3 ^ x_1 ≤ k then C_nth D (o + i - C_off D (C_node D (o + i))) (C_ptr (C_node D (o + i))) (C_cnt (C_node D (o + i))) x_1 else 0) else -x (i - 1 - if 3 ^ x_1 ≤ k then C_nth D (o + i - C_off D (C_node D (o + i))) (C_ptr (C_node D (o + i))) (C_cnt (C_node D (o + i))) x_1 else 0)
    rw [← b, C_inp, if_neg (by interval_cases K <;> omega), zero_add]; simp only [Nat.pos_of_ne_zero e, true_and]; rw [sum_code (x <| i - 1 - ·) _ _ _ 6 (by omega), a]
    refine sum_congr rfl fun a _ ↦ ?_; obtain l | l := le_or_gt (3 ^ a) k; rw [if_pos l]; rw [Nat.div_eq_of_lt l]; /-> a : ℕ;  x✝ : a ∈ range 6;  l : k < 3 ^ a  ⊢ (long) -/ rfl
  clear a b; repeat refine (em _).elim (fun e ↦ (if_pos e).trans (by rw [this (by omega), e]; nsimp [sum_range_succ, sub_eq_add_neg])) fun e ↦ (if_neg e).trans ?_; clear e
  --> ⊢ S = S
  rfl
theorem PP_ne {w b c} (e : PP K m j w a b c ≠ 0) : a + b + c < C_top2 K m ∧ c ≤ 42 * K ∧ b < 43 - 29 * w ∧ b + c < 43 - 16 * w := by
  rw [PP, C_run.P] at e; replace e := (ite_ne_right_iff.1 e).1; /-> e : c < C_cn K (C_top2 K m) w a b -/ grind [C_cn]
theorem sg_add : C_sg (r + s) = C_sg r * C_sg s := by simp [C_sg, mul_add, Real.exp_add]

variable (h : Facts) (hK : K < 2)
include hK

theorem PP_succ (w a b c) : PP K m (j + 1) w a b c = PP K m j w a b c - dd 43 (C_dir K j w) (PP K m j w) a b c := by
  have n : C_top2 K m ≤ 43 := by simp [C_top2]
  have z (a b c) := not_imp_comm.1 (@PP_ne K m j a w b c)
  --> z : ∀ (a b c : ℕ), ¬(a + b + c < C_top2 K m ∧ c ≤ 42 * K ∧ b < 43 - 29 * w ∧ b + c < 43 - 16 * w) → PP K m j w a b c = 0
  rw [PP, C_run.P, ← PP, dd, C_cn]; generalize PP K m = P at *; /-> P : ℕ → ℕ → Co;  z : ∀ (a b c : ℕ), … → P j w a b c = 0  ⊢ (long) -/ interval_cases K <;> nsimp [C_eq, Nat.add_sub_cancel, Nat.add_zero] <;> split_ifs <;> first | rfl | omega | simp (disch := omega) [z]
theorem ex_pm (σ : Equiv.Perm (Fin (K + 2))) : ∃ s ∈ range (2 + 4 * K), ∀ a : Fin _, C_pm s a = σ a := by
  have := σ.injective; generalize ⇑σ = f at this; clear σ; /-> f : Fin (K + 2) → Fin (K + 2);  this : Function.Injective f  ⊢ ∃ s ∈ range (2 + 4 * K), ∀ (a : Fin (K + 2)), C_pm s ↑a = ↑(f a) -/ interval_cases K <;> revert f <;> decide +kernel
theorem nu_perm (g : Fin (K + 2) → ℝ≥0 → ℝ) (σ : Equiv.Perm _) (b : ∀ a, BM (g a) := by cont) : ∮ x ~ nu K r, ∏ a, g (σ a) (x a) = ∮ x ~ nu K r, ∏ a, g a (x a) := by
  have ⟨s, l, e⟩ := ex_pm hK σ
  --> s : ℕ;  l : s ∈ range (2 + 4 * K);  e : ∀ (a : Fin (K + 2)), C_pm s ↑a = ↑(σ a)
  rw [← nu_pm hK l]; /-> ⊢ (sd (nu K r) fun x => ∏ a, g (σ a) ((fun x_1 => x (C_pm s x_1)) ↑a)) = sd (nu K r) fun x => ∏ a, g a (x ↑a) -/ simp only [e, fun x : ℕ → _ ↦ σ.bijective.prod_comp fun a ↦ g a (x a)]
theorem Is.symm (H : Is K n) : Symm (K + 2) n := fun f g σ _ _ ↦ by isimp [H _, sd_const_mul, nu_perm hK fun a x ↦ g a (ex x)]

include h

omit hK in theorem clip_sg (l : s ∈ range 64) : (clip (C_sg s)).val = C_sg s :=
  clip_val' (Real.one_le_exp (by cont)) ((facts_C_Base h).1.trans' (by grw [C_sg, mem_range_succ_iff.1 l, C_sg]))
theorem lap_one (l : r ∈ range (C_nr K)) : Lap K 1 (nu K r) (·) (out K 0 1 (C_flow K r 1)) := fun P p ↦ by
  --> ⊢ (sd (nu K r) fun x => ∏ a ∈ range 3, kh K a (P a) ↑((fun x => x) x a)) = nf K 1 (out K 0 1 (C_flow K r 1)) fun x => P x + 1
  rw [(flow_one h hK l one_pos).one hK h (by cont) (by omega) one_ne_zero]; simp only [kh, kp, prod_dummy hK, sd_mul_const, lap_nu h hK l (p · |>.le), hs, sum_mul, mul_assoc]
  congr! 5 with i _ s _ a; swap; /-> i : ℕ;  a✝¹ : i ∈ range (C_nh K);  s : ℕ;  a✝ : s ∈ range (2 + 4 * K)  ⊢ (P 2 + 1)⁻¹ = (P 2 + 1)⁻¹ ^ C_z 1 -/ simp [C_z]
  --> i : ℕ;  a✝² : i ∈ range (C_nh K);  s : ℕ;  a✝¹ : s ∈ range (2 + 4 * K);  a : ℕ
  --> a✝ : a ∈ range (K + 2)
  --> ⊢ gn 0 (P a + 1) (C_ka 2 (C_ty K i (C_pm s a))) * -(P a * (P a + 2))⁻¹ + gn 0 1 (C_ka 2 (C_ty K i (C_pm s a))) * (2 * P a)⁻¹ = gn 0 (P a + 1) (C_ka 1 (C_ty K i (C_pm s a)))
  rw [C_ty]; /-> ⊢ gn 0 (P a + 1) (C_ka 2 (if C_pm s a + C_hd K i 0 < K + 2 then 0 else 1)) * -(P a * (P a + 2))⁻¹ + gn 0 1 (C_ka 2 (if C_pm s a + C_hd K i 0 < K + 2 then 0 else 1)) * (2 * P a)⁻¹ = gn 0 (P a + 1) (C_ka 1 (if C_pm s a + C_hd K i 0 < K + 2 then 0 else 1)) -/ split <;> nsimp [gn, C_ka, C_eq, min_def] <;> field_simp <;> ring
theorem lap_two {x} (l : r ∈ range (C_nr K)) (k : s ∈ range (C_nr K)) (d : D ≤ C_cls K r ∧ D ≤ C_cls K s) (F : Flow K D 0 r s x) : Lap K 0 (sprod (nu K r) (nu K s)) (fun x a ↦ x.1 a + x.2 a) (out K D 0 x) := fun P p ↦ by
  --> ⊢ (sd (sprod (nu K r) (nu K s)) fun x => ∏ a ∈ range 3, kh K a (P a) ↑((fun x a => x.1 a + x.2 a) x a)) = nf K 0 (out K D 0 x) fun x => P x + 1
  have (x y : ℝ≥0) (a c) : en (↑(x + y) * P a) * c = en (y * P a) * (en (x * P a) * c) := by isimp [en_eq, ← mul_assoc, ← Real.exp_add]; push_cast; /-> ⊢ Real.exp (-((↑x + ↑y) * P a)) * c = Real.exp (-(↑y * P a) + -(↑x * P a)) * c -/ ring_nf
  rw [F.two hK h (by cont) (by rintro _ (rfl | rfl) <;> om)]; ipush; simp only [kh, kp, prod_dummy hK, sd_mul_const, this, lap_nu h hK k (p · |>.le), hs]; simp only [mul_left_comm _ (en _)]
  ssplit [lap_nu h hK l, hs]; simp only [sum_mul, mul_sum, mul_assoc]; simp only [sum_dep]; reix (fn a b c d ↦ (c, d, a, b)) (fn a b c d ↦ (c, d, a, b))
  --> x✝¹ : ℕ × ℕ × ℕ × ℕ
  --> x✝ : x✝¹ ∈ dep (C_nh K) fun a => dep (2 + 4 * K) fun a => dep (C_nh K) fun a => range (2 + 4 * K)
  --> ⊢ (long)
  rw [mul_left_comm]; congr! 4 with a; swap; /-> ⊢ (P 2 + 1)⁻¹ = (P 2 + 1)⁻¹ ^ C_z 0 -/ simp [C_z]
  --> a : ℕ;  a✝ : a ∈ range (K + 2)  ⊢ (long)
  simp only [C_ty]; split_ifs <;> nsimp [gn, C_ka, C_eq, min_def] <;> field_simp <;> ring

theorem LN_eq (l : r ∈ range (C_nr K)) (hj : j < K + 3) : ord 1 j x * (tens (fun s ↦ (lx s).exp) j x * LN K r j x) = 2 ^ (K + 2 - j) * EV K 2 r j (sp C_L j 0 x) := by
  obtain ⟨t, k, e⟩ : ∃ t ∈ range (2 + 4 * K), ∀ a ∈ range (K + 2), C_pm t a = if a + j < K + 2 then a + j else a + j - (K + 2) := by clear l; revert j; revert K; /-> ⊢ ∀ {K : ℕ}, K < 2 → ∀ {j : ℕ}, j < K + 3 → … -/ decide +kernel
  have R : Rp K 1 (nu K r) (fun x a ↦ x (C_pm t a)) (fun _ ↦ C_tail K r j) fun a ↦ if K + 2 ≤ a + j ∧ a < K + 2 then 1 else 0 := by
    clear e; induction j with
    --> hj : 0 < K + 3
    --> ⊢ Rp K 1 (nu K r) (fun x a => x (C_pm t a)) (fun x => C_tail K r 0) fun a => if K + 2 ≤ a + 0 ∧ a < K + 2 then 1 else 0
    | zero => convert ((lap_one h hK l).pm hK k).rp hK one_lt_two using 0; eta_expand; unfold C_tail; nsimp [Rp, ev, C_nw, Nat.add_zero, ← not_lt (b := K + 2), not_and_self, Pi.zero_apply]; rfl
    | succ j i =>
      --> i : j < K + 3 → Rp K 1 (nu K r) (fun x a => x (C_pm t a)) (fun x => C_tail K r j) fun a => if K + 2 ≤ a + j ∧ a < K + 2 then 1 else 0
      --> hj : j + 1 < K + 3
      --> ⊢ Rp K 1 (nu K r) (fun x a => x (C_pm t a)) (fun x => C_tail K r (j + 1)) fun a => if K + 2 ≤ a + (j + 1) ∧ a < K + 2 then 1 else 0
      refine (i (by omega)).step hK (a := K + 2 - (j + 1)) (by omega) (if_neg (by omega)) (.inl rfl) (fun w l _ _ _ ↦ ?_) (by clear * - hj; /-> ⊢ ∀ (b : ℕ), (if K + 2 ≤ b + (j + 1) ∧ b < K + 2 then 1 else 0) = if b = K + 2 - (j + 1) then 1 else if K + 2 ≤ b + j ∧ b < K + 2 then 1 else 0 -/ grind)
      --> w : ℕ;  l : w < C_nw K 1
      --> ⊢ C_tail K r (j + 1) x✝² x✝¹ x✝ = C_tail K r j x✝² x✝¹ x✝ + 1 * dd (C_N 1) (C_dir K (K + 2 - (j + 1)) w) (C_tail K r j) x✝² x✝¹ x✝
      rw [Nat.lt_one_iff.1 l, one_mul, C_tail]; rfl
  --> R : Rp K 1 (nu K r) (fun x a => x (C_pm t a)) (fun x => C_tail K r j) fun a => if K + 2 ≤ a + j ∧ a < K + 2 then 1 else 0
  rw [EV_two, cell_eq (by omega) fun _ ↦ sp_top, ord_mul C_L]; swap
  --> ⊢ ∀ (i : ℕ), j = i + 1 → C_L ≤ lx (x i) → tens (fun s => Real.exp (lx s)) j x * LN K r j x = 0
  · intro j e l; /-> hj : j✝ < K + 3;  e✝ : ∀ a ∈ range (K + 2), C_pm t a = if a + j✝ < K + 2 then a + j✝ else a + j✝ - (K + 2);  R : Rp K 1 (nu K r) (fun x a => x (C_pm t a)) (fun x => C_tail K r j✝) fun a => if K + 2 ≤ a + j✝ ∧ a < K + 2 then 1 else 0;  e : j✝ = j + 1;  l : C_L ≤ lx (x j)  ⊢ tens (fun s => Real.exp (lx s)) j✝ x * LN K r j✝ x = 0 -/ simp [LN, e, prod_range_succ, gt1, val_lt, lx_ex, l.not_gt, sd]
  --> ⊢ (if ∀ i ≤ j, 0 < sp C_L j 0 x i then tens (fun s => Real.exp (lx s)) j x * LN K r j x else 0) = 2 ^ (K + 2 - j) * if ∀ i ≤ j, 0 < sp C_L j 0 x i then pv 20 (C_Nt K r j) (sp C_L j 0 x (C_var 2)) (sp C_L j 0 x 1) (sp C_L j 0 x 2) else 0
  rw [mul_ite_zero]; refine ite_congr rfl (fun p ↦ ?_) fun _ ↦ rfl
  --> p : ∀ i ≤ j, 0 < sp C_L j 0 x i  ⊢ … = 2 ^ (K + 2 - j) * …
  replace R := R (fun i ↦ if i < K + 2 then sp C_L j 0 x (K + 2 - i) else 0) nofun fun i _ ↦ by
    --> i : ℕ;  x✝ : i ∈ range 3
    --> ⊢ (0 < if i < K + 2 then sp C_L j 0 x (K + 2 - i) else 0) ∨ (0 ≤ if i < K + 2 then sp C_L j 0 x (K + 2 - i) else 0) ∧ ∀ (a : ℕ), 0 ≤ (fun a => if K + 2 ≤ a + j ∧ a < K + 2 then 1 else 0) a * C_dy K a i
    by_cases l : i < K + 2 ∧ K + 2 - i ≤ j; /-> l : i < K + 2 ∧ K + 2 - i ≤ j -/ simp [l, p _ l.2]
    --> l : ¬(i < K + 2 ∧ K + 2 - i ≤ j)
    refine .inr ⟨by clear * - l; grind [sp_top], fun a ↦ ?_⟩; rw [boole_mul]; split; simp (disch := omega) [C_dy, C_eq, ← ite_and, if_neg]; /-> a : ℕ;  h✝ : ¬(K + 2 ≤ a + j ∧ a < K + 2)  ⊢ 0 ≤ 0 -/ rfl
  --> R : (sd (nu K r) fun x_1 => ∏ a ∈ range (K + 2), kn ((fun a => …) a) (∑ i ∈ range (a + 1), if i < K + 2 then sp C_L j 0 x (K + 2 - i) else 0) ↑((fun x a => x (C_pm t a)) x_1 a)) = ev K 1 (fun x => C_tail K r j) (fun i => if i < K + 2 then sp C_L j 0 x (K + 2 - i) else 0) fun i => if i < K + 2 then sp C_L j 0 x (K + 2 - i) else 0
  rw [LN, ← sd_const_mul]; simp only [tens, ← prod_mul_distrib, prod_half (Nat.le_of_lt_succ hj) fun _ ↦ _ * _, sd_const_mul]; congr 1
  --> ⊢ (sd (nu K r) fun x_1 => ∏ a ∈ range (K + 2), if a < j then Real.exp (lx (x a)) * gt1 (x a) (ex ↑(x_1 a)) else 1 / 2) = …
  refine .trans (sd_congr fun z ↦ ?_) (R.trans ?_); swap
  --> ⊢ (ev K 1 (fun x => C_tail K r j) (fun i => if i < K + 2 then sp C_L j 0 x (K + 2 - i) else 0) fun i => if i < K + 2 then sp C_L j 0 x (K + 2 - i) else 0) = …
  · clear * - hK hj; unfold C_Nt; interval_cases K <;> nsimp [ev, C_nw, true_or]; rw [show sp _ j _ _ (C_var 2) = 0 from sp_top hj]; /-> hK : 0 < 2;  hj : j < 0 + 3  ⊢ pv (C_N 1) (C_tail 0 r j) (sp C_L j 0 x 2) (sp C_L j 0 x 1) 0 = pv 20 (fun a b c => C_tail 0 r j c b a) 0 (sp C_L j 0 x 1) (sp C_L j 0 x 2) -/ exacts [pv_swap.symm, pv_swap'.symm]
  --> z : ℕ → ℝ≥0
  --> ⊢ (∏ a ∈ range (K + 2), if a < j then Real.exp (lx (x a)) * gt1 (x a) (ex ↑(z a)) else 1 / 2) = ∏ a ∈ range (K + 2), kn ((fun a => if K + 2 ≤ a + j ∧ a < K + 2 then 1 else 0) a) (∑ i ∈ range (a + 1), if i < K + 2 then sp C_L j 0 x (K + 2 - i) else 0) ↑((fun x a => x (C_pm t a)) z a)
  rw [← prod_pm' k hK]; congr! 1 with a l; have := @lx_lt C_L (C_pm t a) j x p; replace e := e a l
  --> a : ℕ;  l : a ∈ range (K + 2);  this : C_pm t a < j → 0 < lx (x (C_pm t a)) ∧ lx (x (C_pm t a)) < C_L
  --> e : C_pm t a = if a + j < K + 2 then a + j else a + j - (K + 2)
  --> ⊢ (if C_pm t a < j then Real.exp (lx (x (C_pm t a))) * gt1 (x (C_pm t a)) (ex ↑(z (C_pm t a))) else 1 / 2) = …
  have : ∑ i ∈ range (a + 1), (if i < K + 2 then sp C_L j 0 x (K + 2 - i) else 0) = if C_pm t a < j then lx (x (C_pm t a)) else 0 := by
    clear * - l e hj; exact (sum_congr rfl (by grind [sp])).trans ((sum_range_sub (ps j 0 x <| K + 2 - ·) _).trans (by grind [ps]))
  have q := (z (C_pm t a)).coe_nonneg; simp only [this, show K + 2 ≤ a + j ∧ a < K + 2 ↔ C_pm t a < j by clear * - e l hj; grind]; clear R e p this
  --> this : C_pm t a < j → 0 < lx (x (C_pm t a)) ∧ lx (x (C_pm t a)) < C_L;  q : 0 ≤ ↑(z (C_pm t a))
  --> ⊢ … = kn (if C_pm t a < j then 1 else 0) (if C_pm t a < j then lx (x (C_pm t a)) else 0) ↑(z (C_pm t a))
  split <;> simp +contextual [kn, gt1, val_lt, lx_ex, abs_of_neg, *]

theorem run_eq (l : m < C_np K) : C_run K m = 1 := by have := (facts_C_Run h).2.1 ((1 - K) * C_np 1 + m); /-> this : (1 - K) * C_np 1 + m < C_np 1 + C_np 0 → (if (1 - K) * C_np 1 + m < C_np 1 then C_run 1 ((1 - K) * C_np 1 + m) else C_run 0 ((1 - K) * C_np 1 + m - C_np 1)) = 1 -/ interval_cases K <;> simpa [l] using this (by omega)
theorem run_pair (l : r ∈ range (C_nr K)) (k : s ∈ range (C_nr K)) : C_run K (C_pair r s) = 1 := run_eq h hK ((facts_C_Pol h).1 K hK r (mem_range.1 l) s (mem_range.1 k)).1
theorem LM_eq (hr : r ∈ range (C_nr K)) (hs : s ∈ range (C_nr K)) (hj : j < K + 3) (L : 0 < lx l ∧ lx l ≤ C_L) (w : sp (lx l) j 0 x 0 ≠ sp (lx l) j 0 x 2) :
    ord 1 j x * (tens (fun s ↦ (lx s).exp) j x * LM K r s l j x) = 2 ^ (K + 2 - j) * (lx l).exp ^ (K + 2) * ∑ w ∈ range (K + 1), cell j 0 43 (PP K (C_pair r s) j w) (tw w (sp (lx l) j 0 x)) := by
  wlog o : s ≤ r generalizing r s; /-> this : ∀ {r s : ℕ}, r ∈ range (C_nr K) → s ∈ range (C_nr K) → s ≤ r → ord 1 j x * (tens (fun s => Real.exp (lx s)) j x * LM K r s l j x) = 2 ^ (K + 2 - j) * Real.exp (lx l) ^ (K + 2) * ∑ w ∈ range (K + 1), cell j 0 43 (PP K (C_pair r s) j w) (tw w (sp (lx l) j 0 x));  o : ¬s ≤ r -/ rw [LM_comm, this hs hr (by omega), C_pair, C_pair, max_comm, min_comm]
  --> o : s ≤ r
  obtain ⟨t, k, e⟩ : ∃ t ∈ range (2 + 4 * K), ∀ a ∈ range (K + 2), C_pm t a = if a < j then j - 1 - a else a := by clear * - hj hK; revert j; revert K; decide +kernel
  have B := run_pair h hK hr hs; unfold C_run at B; dsimp only at B; obtain ⟨-, C, B, -⟩ := of_one B
  --> C : ∀ w < K + 1, (if ∀ a < 43, ∀ b < 43 - a, ∀ c < 43 - a - b, c < C_cn K (C_top2 K (C_pair r s)) w a b ∨ (if a + C_z 0 < C_len (C_lay K (C_pair r s)) (C_term K 0 w b c) then C_run.flow K (C_pair r s) (C_lay K (C_pair r s)) (C_off (C_lay K (C_pair r s)) (C_base K 0)) (C_at K (C_lay K (C_pair r s)) 0 w b c + (a + C_z 0)) else 0) = 0 then 1 else 0) = 1
  --> B : ∀ w < C_nw K 0, ∀ b < C_N 0, ∀ c < C_N 0, C_len (C_lay K (C_pair r s)) (C_term K 0 w b c) = 0 ∨ C_run.flow K (C_pair r s) (C_lay K (C_pair r s)) (C_off (C_lay K (C_pair r s)) (C_base K 0)) (C_at K (C_lay K (C_pair r s)) 0 w b c) = 0
  have a := (facts_C_Pol h).1 K hK r (mem_range.1 hr) s (mem_range.1 hs); rw [max_eq_left o, min_eq_right o] at a
  --> a : C_pair r s < C_np K ∧ C_pr (C_pair r s) 0 = r ∧ C_pr (C_pair r s) 1 = s
  replace B := lap_two h hK hr hs (D := C_lay K (C_pair r s)) (by simp [C_lay, a]) ⟨by rintro q _ _ rfl rfl -; exact (flow_eq (m := C_pair r s) rfl hK).trans (by rw [a.2.1, a.2.2]), fun _ ↦ B, by simp [C_lay]⟩
    (x := C_run.flow K (C_pair r s) (C_lay K (C_pair r s)) (C_off (C_lay K (C_pair r s)) (C_base K 0)))
  --> B : Lap K 0 (sprod (nu K r) (nu K s)) (fun x a => x.1 a + x.2 a) (out K (C_lay K (C_pair r s)) 0 (C_run.flow K (C_pair r s) (C_lay K (C_pair r s)) …))
  replace B := (B.pm hK k).rp hK two_pos; clear * - B C e k w hK hj L
  --> B : Rp K 0 (sprod (nu K r) (nu K s)) (fun x a => x.1 (C_pm t a) + x.2 (C_pm t a)) … 0
  have R : Rp K 0 (sprod (nu K r) (nu K s)) (fun x a ↦ x.1 (C_pm t a) + x.2 (C_pm t a)) (PP K (C_pair r s) j) fun a ↦ if a < j then -1 else 0 := by
    clear e w; induction j with
    | zero => 
      --> hj : 0 < K + 3
      --> ⊢ Rp K 0 (sprod (nu K r) (nu K s)) … (PP K (C_pair r s) 0) fun a => if a < 0 then -1 else 0
      refine fun y a b ↦ (B y a b).trans (sum_congr rfl fun w l ↦ ite_congr rfl (fun _ ↦ sum_congr rfl fun α (k : α ∈ tet 43) ↦ congrArg (· * _) ?_) fun _ ↦ rfl); clear * - C l k
      --> w : ℕ;  l : w ∈ range (C_nw K 0);  α : I3;  k : α ∈ tet 43
      --> ⊢ out K (C_lay K (C_pair r s)) 0 (C_run.flow K (C_pair r s) (C_lay K (C_pair r s)) (C_off (C_lay K (C_pair r s)) (C_base K 0))) w α.1 α.2.1 α.2.2 = PP K (C_pair r s) 0 w α.1 α.2.1 α.2.2
      rw [PP, C_run.P]; exact (ite_eq_left_iff.2 fun e ↦ ((of_one (C w (mem_range.1 l)) _ (by om) _ (by om) _ (by om)).resolve_left e).symm).symm
    | succ j i =>
      --> i : j < K + 3 → Rp K 0 (sprod (nu K r) (nu K s)) (fun x a => x.1 (C_pm t a) + x.2 (C_pm t a)) (PP K (C_pair r s) j) fun a => if a < j then -1 else 0
      --> hj : j + 1 < K + 3
      --> ⊢ Rp K 0 (sprod (nu K r) (nu K s)) … (PP K (C_pair r s) (j + 1)) fun a => if a < j + 1 then -1 else 0
      refine (i (by omega)).step hK (a := j) (by omega) (if_neg (by omega)) (.inr rfl) (fun w l _ _ _ ↦ ?_) (by clear * - hj; /-> ⊢ ∀ (b : ℕ), (if b < j + 1 then -1 else 0) = if b = j then -1 else if b < j then -1 else 0 -/ grind)
      --> L : 0 < lx l✝ ∧ lx l✝ ≤ C_L;  w : ℕ;  l : w < C_nw K 0
      --> ⊢ PP K (C_pair r s) (j + 1) w x✝² x✝¹ x✝ = PP K (C_pair r s) j w x✝² x✝¹ x✝ + -1 * dd (C_N 0) (C_dir K j w) (PP K (C_pair r s) j w) x✝² x✝¹ x✝
      rw [neg_one_mul, ← sub_eq_add_neg, PP_succ hK]; /-> ⊢ PP K (C_pair r s) j w x✝² x✝¹ x✝ - dd 43 (C_dir K j w) (PP K (C_pair r s) j w) x✝² x✝¹ x✝ = PP K (C_pair r s) j w x✝² x✝¹ x✝ - … -/ rfl
  clear B C; rw [ord_mul (lx l) L.1]; swap
  --> ⊢ ∀ (i : ℕ), j = i + 1 → lx l ≤ lx (x i) → tens (fun s => Real.exp (lx s)) j x * LM K r s l j x = 0
  · rintro j rfl e; refine mul_eq_zero_of_right _ ((sd_congr fun z ↦ sd_congr fun w ↦ prod_eq_zero (i := j) (by om) ((if_pos j.lt_succ_self).trans (if_neg ?_))).trans (by simp [sd]))
    --> hj : j + 1 < K + 3;  w✝ : sp (lx l) (j + 1) 0 x 0 ≠ sp (lx l) (j + 1) 0 x 2
    --> e✝ : ∀ a ∈ range (K + 2), C_pm t a = if a < j + 1 then j + 1 - 1 - a else a
    --> R : Rp K 0 (sprod (nu K r) (nu K s)) … (PP K (C_pair r s) (j + 1)) fun a => if a < j + 1 then -1 else 0
    --> e : lx l ≤ lx (x j);  z w : ℕ → ℝ≥0  ⊢ ¬(x j).val * ((ex ↑(z j)).val * (ex ↑(w j)).val) < l.val
    exact fun l ↦ e.not_gt (val_lt.1 (l.trans_le' (le_mul_of_one_le_right (by cont) (by cont))))
  --> ⊢ (if ∀ i ≤ j, 0 < sp (lx l) j 0 x i then tens (fun s => Real.exp (lx s)) j x * LM K r s l j x else 0) = …
  trans 2 ^ (K + 2 - j) * (lx l).exp ^ (K + 2) * if ∀ i ≤ j, 0 < sp (lx l) j 0 x i then ev K 0 (PP K (C_pair r s) j) (sp (lx l) j 0 x) (sp (lx l) j 0 x) else 0; swap
  --> ⊢ (… * if ∀ i ≤ j, 0 < sp (lx l) j 0 x i then ev K 0 (PP K (C_pair r s) j) (sp (lx l) j 0 x) (sp (lx l) j 0 x) else 0) = 2 ^ (K + 2 - j) * Real.exp (lx l) ^ (K + 2) * …
  · rw [ev, ite_zero_sum]; refine congrArg _ (sum_congr rfl fun w k ↦ ?_); have : w < 2 := by om
    --> w : ℕ;  k : w ∈ range (K + 1)
    --> ⊢ (if ∀ i ≤ j, 0 < sp (lx l) j 0 x i then if w = 0 ∨ sp (lx l) j 0 x 2 < sp (lx l) j 0 x 0 then pv (C_N 0) (PP K (C_pair r s) j w) (sp (lx l) j 0 x 0 - ↑w * sp (lx l) j 0 x 2) (sp (lx l) j 0 x 1) (sp (lx l) j 0 x 2) else 0 else 0) = …
    rw [cell_eq (by omega) (tw_top (by omega)), ← ite_and]; have z := @sp_top 0 (lx l) 2 j x; generalize sp _ j 0 x = y at z; clear * - this z
    --> y : ℕ → ℝ;  z : j < 2 → y 2 = 0
    --> ⊢ (if (∀ i ≤ j, 0 < y i) ∧ (w = 0 ∨ y 2 < y 0) then pv (C_N 0) (PP K (C_pair r s) j w) (y 0 - ↑w * y 2) (y 1) (y 2) else 0) = if ∀ i ≤ j, 0 < tw w y i then pv 43 (PP K (C_pair r s) j w) (tw w y (C_var 0)) (tw w y 1) (tw w y 2) else 0
    interval_cases w; /-> this : 0 < 2  ⊢ (if (∀ i ≤ j, 0 < y i) ∧ (0 = 0 ∨ y 2 < y 0) then pv (C_N 0) (PP K (C_pair r s) j 0) (y 0 - ↑0 * y 2) (y 1) (y 2) else 0) = if ∀ i ≤ j, 0 < tw 0 y i then pv 43 (PP K (C_pair r s) j 0) (tw 0 y (C_var 0)) (tw 0 y 1) (tw 0 y 2) else 0 -/ simp [C_var, C_N]
    --> this : 1 < 2
    --> ⊢ (if (∀ i ≤ j, 0 < y i) ∧ (1 = 0 ∨ y 2 < y 0) then pv (C_N 0) (PP K (C_pair r s) j 1) (y 0 - ↑1 * y 2) (y 1) (y 2) else 0) = if ∀ i ≤ j, 0 < tw 1 y i then pv 43 (PP K (C_pair r s) j 1) (tw 1 y (C_var 0)) (tw 1 y 1) (tw 1 y 2) else 0
    exact if_congr ⟨by grind [tw], fun h ↦ by have := h 0; have := h 2; constructor <;> [(intro i; have := h i); skip] <;> grind [tw]⟩ rfl rfl
  --> ⊢ … = … * if ∀ i ≤ j, 0 < sp (lx l) j 0 x i then ev K 0 (PP K (C_pair r s) j) (sp (lx l) j 0 x) (sp (lx l) j 0 x) else 0
  split <;> rename_i p; swap; /-> p : ¬∀ i ≤ j, 0 < sp (lx l) j 0 x i  ⊢ 0 = 2 ^ (K + 2 - j) * Real.exp (lx l) ^ (K + 2) * 0 -/ ring
  --> p : ∀ i ≤ j, 0 < sp (lx l) j 0 x i
  --> ⊢ tens (fun s => Real.exp (lx s)) j x * LM K r s l j x = 2 ^ (K + 2 - j) * Real.exp (lx l) ^ (K + 2) * ev K 0 (PP K (C_pair r s) j) (sp (lx l) j 0 x) (sp (lx l) j 0 x)
  rw [← R _ (fun _ ↦ w) fun i _ ↦ (le_or_gt i j).imp (p i) fun l ↦ ⟨(sp_top l).ge, fun a ↦ by beta_reduce; split; simp [C_dy, C_eq.eq_1 i a, show i ≠ a by omega]; split <;> simp; /-> L : 0 < lx l✝ ∧ lx l✝ ≤ C_L;  w : sp (lx l✝) j 0 x 0 ≠ sp (lx l✝) j 0 x 2;  p : ∀ i ≤ j, 0 < sp (lx l✝) j 0 x i;  i : ℕ;  x✝ : i ∈ range 3;  l : j < i;  a : ℕ;  h✝ : ¬a < j  ⊢ 0 ≤ 0 * C_dy K a i -/ simp⟩]
  --> ⊢ … = … * sd (sprod (nu K r) (nu K s)) fun x_1 => ∏ a ∈ range (K + 2), kn ((fun a => if a < j then -1 else 0) a) (∑ i ∈ range (a + 1), sp (lx l) j 0 x i) ↑((fun x a => x.1 (C_pm t a) + x.2 (C_pm t a)) x_1 a)
  clear R w; rw [tens, prod_half (Nat.le_of_lt_succ hj), mul_assoc, mul_assoc, LM, pow_eq_prod_const (Real.exp _)]; congr 1
  --> ⊢ ((∏ a ∈ range (K + 2), if a < j then Real.exp (lx (x a)) else 1 / 2) * sd (nu K r) fun z => sd (nu K s) fun w => ∏ a ∈ range (K + 2), hq l.val j x a ((ex ↑(z a)).val * (ex ↑(w a)).val)) = (∏ _k ∈ range (K + 2), Real.exp (lx l)) * …
  ipush [← sd_const_mul, ← prod_mul_distrib]; scongr z w; rw [← prod_pm' k hK]; congr! 1 with a k; replace e := e a k
  --> z w : ℕ → ℝ≥0;  a : ℕ;  k : a ∈ range (K + 2);  e : C_pm t a = if a < j then j - 1 - a else a
  --> ⊢ (if C_pm t a < j then Real.exp (lx (x (C_pm t a))) else 1 / 2) * hq l.val j x (C_pm t a) ((ex ↑(z (C_pm t a))).val * (ex ↑(w (C_pm t a))).val) = Real.exp (lx l) * kn (if a < j then -1 else 0) … ↑(z (C_pm t a) + w (C_pm t a))
  have := (z (C_pm t a)).coe_nonneg; have := (w (C_pm t a)).coe_nonneg; clear p
  --> this✝ : 0 ≤ ↑(z (C_pm t a));  this : 0 ≤ ↑(w (C_pm t a))
  simp only [sum_sp, hq, show C_pm t a < j ↔ a < j by grind, ps, val_eq, ← Real.exp_add, lx_ex (NNReal.coe_nonneg _), Real.exp_lt_exp, ← Real.exp_monotone.map_min, kn, mul_left_comm (Real.exp _)]
  split_ifs at e with b <;> simp [b, e, ← Real.exp_add] <;> grind [lx_nonneg]

theorem Is.nz_Nr (H : Is K n) (hj : j < K + 3) : nz (Nr n) i j x = ∑ m ∈ range (C_nv K 2), C_V K 2 j i m * EV K 2 m j (sp C_L j 0 x) := by
  rw [nz, Nr, H _ (by cont), mul_sum, mul_sum]; refine sum_congr rfl fun r l ↦ ?_; ipush [ph]; simp +contextual only [clip_sg h, sd_const_mul, ← mul_assoc]
  --> r : ℕ;  l : r ∈ range (C_nv K 2)
  --> ⊢ (ord 1 j x * tens (fun s => Real.exp (lx s)) j x * ∑ x_1 ∈ range 64, C_f K r x_1 * Real.exp (-(N_t i * C_sg x_1)) * sd (nu K r) fun x_2 => ∏ x_3 ∈ range j, if (x x_3).val < (ex ↑(x_2 x_3)).val then 1 else 0) = C_V K 2 j i r * EV K 2 r j (sp C_L j 0 x)
  nsimp [C_V, C_V_, C_V0, show min r (C_nr K - 1) = r from min_eq_left (Nat.le_pred_of_lt (mem_range.1 l))]
  --> ⊢ … = (2 ^ (K + 2 - j) * ∑ x ∈ range 64, C_f K r x * C_ws K 1 i x) * EV K 2 r j (sp C_L j 0 x)
  rw [mul_right_comm (2 ^ _), ← LN_eq h hK l hj]; simp only [mul_sum, LN, gt1]; /-> ⊢ ∑ i_1 ∈ range 64, … * (C_f K r i_1 * Real.exp (-(N_t i * C_sg i_1)) * sd (nu K r) fun x_1 => ∏ x_2 ∈ range j, if (x x_2).val < (ex ↑(x_1 x_2)).val then 1 else 0) = ∑ i_1 ∈ range 64, ord 1 j x * (tens (fun s => Real.exp (lx s)) j x * sd (nu K r) fun z => ∏ a ∈ range j, if (x a).val < (ex ↑(z a)).val then 1 else 0) * (C_f K r i_1 * C_ws K 1 i i_1) -/ exact sum_congr rfl fun _ _ ↦ by ring!
theorem Is.Mr_eq {ω} (H : Is K n) : Mr (K + 2) ω n n i j x = pwr (K + 2) i j * ∫ l ~ ω, ∑ r ∈ range (C_nr K), ∑ r' ∈ range (C_nr K),
    (∑ s ∈ range 127, C_F2 K r r' s * ((-(N_t i * (l.val / C_sg s))).exp / C_sg s ^ (K + 2))) * LM K r r' l j x := by
  rw [Mr, ← int_const_mul]; icongr l; ipush [H _, ph]; simp +contextual only [Mker, clip_sg h]; ssplit [mul_sum (range (C_nr K))]; refine sum_congr rfl fun _ _ ↦ sum_comm.trans (sum_congr rfl fun _ _ ↦ ?_)
  --> l : Act;  x✝² : x✝³ ∈ range (C_nr K);  x✝ : x✝¹ ∈ range (C_nr K)  ⊢ (long)
  simp only [sum_F2]; simp only [sum_mul, mul_sum, sg_add, LM, hq, pwr]; exact sum_congr rfl fun _ _ ↦ sum_congr rfl fun _ _ ↦ by ring

end AP.Cx
end
end

section -- G.Cvx
/-! Convexity tools. -/

open Real Finset

noncomputable section

namespace AP.Gx

variable {D : Set ℝ} {f g : ℝ → ℝ} {a b c x y z : ℝ} {ι : Type*} {I : Finset ι}

theorem cx_sum {f : ι → ℝ → ℝ} (h : ∀ i, ConvexOn ℝ D (f i)) (hD : Convex ℝ D := by exact convex_Ici _) : ConvexOn ℝ D fun x ↦ ∑ i ∈ I, f i x := by
  rw [← sum_fn]; /-> ⊢ ConvexOn ℝ D (∑ c ∈ I, f c) -/ exact sum_induction _ _ (fun _ _ ↦ ConvexOn.add) (convexOn_const 0 hD) fun i _ ↦ h i
theorem cv_sum {f : ι → ℝ → ℝ} (h : ∀ i, ConcaveOn ℝ D (f i)) (hD : Convex ℝ D := by exact convex_Ici _) : ConcaveOn ℝ D fun x ↦ ∑ i ∈ I, f i x := by
  rw [← sum_fn]; /-> ⊢ ConcaveOn ℝ D (∑ c ∈ I, f c) -/ exact sum_induction _ _ (fun _ _ ↦ ConcaveOn.add) (concaveOn_const 0 hD) fun i _ ↦ h i
theorem cv_wsum {f : ι → ℝ → ℝ} {w : ι → ℝ} (h : ∀ i, ConcaveOn ℝ (.Ici a) (f i)) (hw : ∀ i ∈ I, 0 ≤ w i := by cont) :
    ConcaveOn ℝ (.Ici a) fun x ↦ ∑ i ∈ I, w i * f i x := by
  rw [← sum_fn]; /-> ⊢ ConcaveOn ℝ (Set.Ici a) (∑ c ∈ I, fun x => w c * f c x) -/ exact sum_induction _ _ (fun _ _ ↦ ConcaveOn.add) (concaveOn_const 0 (convex_Ici _)) fun i k ↦ (h i).smul (hw i k)
theorem cx_mul (h : ConvexOn ℝ D f) (hc : 0 ≤ c := by cont) : ConvexOn ℝ D fun x ↦ c * f x := h.smul hc
theorem cx_mul' (h : ConvexOn ℝ D f) (hc : 0 ≤ c := by cont) : ConvexOn ℝ D fun x ↦ f x * c := by simpa only [mul_comm] using cx_mul h hc
theorem cx_int {X : Type*} [MeasurableSpace X] {μ : Law X} {f : X → ℝ → ℝ} (h : ∀ i, ConvexOn ℝ (.Ici a) (f i))
    (hf : ∀ x ≥ a, BM (f · x) := by cont) : ConvexOn ℝ (.Ici a) fun x ↦ ∫ i ~ μ, f i x :=
  ⟨convex_Ici _, fun x (hx : a ≤ x) y (hy : a ≤ y) s t hs ht k ↦ by
    --> ⊢ (fun x => ∫ i ~ μ, f i x) (s • x + t • y) ≤ s • (fun x => ∫ i ~ μ, f i x) x + t • (fun x => ∫ i ~ μ, f i x) y
    have : a ≤ s * x + t * y := convex_Ici a hx hy hs ht k
    ipull [smul_eq_mul]; imono i; /-> i : X  ⊢ f i (s * x + t * y) ≤ s * f i x + t * f i y -/ exact (h i).2 hx hy hs ht k⟩
theorem cv_min : ConcaveOn ℝ (.Ici c) fun x ↦ min b (a * x) :=
  (concaveOn_const b (convex_Ici _)).inf ((LinearMap.mul ℝ ℝ a).concaveOn (convex_Ici _))
theorem cx_exp (h : ConvexOn ℝ D f) : ConvexOn ℝ D fun x ↦ exp (f x) :=
  ⟨h.1, fun _ hx _ hy _ _ hs ht k ↦ (exp_le_exp.2 (h.2 hx hy hs ht k)).trans (convexOn_exp.2 trivial trivial hs ht k)⟩
theorem cx_log (ha : 0 ≤ a) (hb : 0 < a + b) : ConvexOn ℝ (.Ici 1) fun x ↦ -log (a * x + b) :=
  (strictConcaveOn_log_Ioi.concaveOn.neg.translate_left b).comp_linearMap (LinearMap.mul ℝ ℝ a) |>.subset
    (fun x (hx : 1 ≤ x) ↦ show 0 < b + a * x by nlinarith) (convex_Ici _)

theorem cx_three (h : ConvexOn ℝ (.Ici a) f) (h0 : a ≤ x) (h1 : x ≤ y) (h2 : y ≤ z) : (z - x) * f y ≤ (z - y) * f x + (y - x) * f z := by
  obtain rfl | h1 := h1.eq_or_lt; /-> h1 : x ≤ x;  h2 : x ≤ z  ⊢ (z - x) * f x ≤ (z - x) * f x + (x - x) * f z -/ simp
  --> h1 : x < y
  obtain rfl | h2 := h2.eq_or_lt; /-> h2 : y ≤ y  ⊢ (y - x) * f y ≤ (y - y) * f x + (y - x) * f y -/ simp
  --> h2 : y < z
  exact h.secant_mono_aux1 h0 (by grind) h1 h2

def line (f : ℝ → ℝ) (a b c : ℝ) : ℝ := f a + (f b - f a) / (b - a) * (c - a)

theorem line_le (h : ConcaveOn ℝ (.Ici a) f) (h0 : a ≤ x) (h1 : x ≤ y) (h2 : y ≤ z) (h3 : x < z) : line f x z y ≤ f y := by
  have := cx_three h.neg h0 h1 h2
  --> this : (z - x) * (-f) y ≤ (z - y) * (-f) x + (y - x) * (-f) z
  have := sub_pos.2 h3
  --> this : 0 < z - x
  simp only [line, Pi.neg_apply] at *; field_simp; /-> this✝ : (z - x) * -f y ≤ (z - y) * -f x + (y - x) * -f z  ⊢ f x * (z - x) + (f z - f x) * (y - x) ≤ (z - x) * f y -/ linarith
theorem le_line (h : ConcaveOn ℝ (.Ici a) f) (h0 : a ≤ x) (h1 : x ≤ y) (h2 : y < z) : f x ≤ line f y z x := by
  have := cx_three h.neg h0 h1 h2.le
  --> this : (z - x) * (-f) y ≤ (z - y) * (-f) x + (y - x) * (-f) z
  have := sub_pos.2 h2
  --> this : 0 < z - y
  simp only [line, Pi.neg_apply] at *; field_simp; /-> this✝ : (z - x) * -f y ≤ (z - y) * -f x + (y - x) * -f z  ⊢ f x * (z - y) ≤ f y * (z - y) + (f z - f y) * (x - y) -/ linarith

/-- `x ^ p`. -/
def pw (x p : ℝ) : ℝ := exp (p * log x)
theorem pw_eq (h : 0 < x) : pw x a = x ^ a := by rw [pw, rpow_def_of_pos h, mul_comm]
theorem pw_mul (h : 0 < x) (k : 0 < y) : pw (x * y) a = pw x a * pw y a := by isimp [pw, log_mul, mul_add, exp_add]
theorem pw_le (h : 0 < x) (h0 : 0 ≤ a) (h1 : a ≤ 1) : pw x a ≤ 1 + a * (x - 1) := by
  simpa [pw_eq h] using rpow_one_add_le_one_add_mul_self (s := x - 1) (by linarith) h0 h1

theorem exists_cell (t : ℕ → ℝ) {n : ℕ} (h0 : t 0 ≤ x) (h1 : x ≤ t (n + 1)) : ∃ i < n + 1, t i ≤ x ∧ x ≤ t (i + 1) := by
  induction n with
  --> h1 : x ≤ t (0 + 1)  ⊢ ∃ i < 0 + 1, t i ≤ x ∧ x ≤ t (i + 1)
  | zero => exact ⟨0, one_pos, h0, h1⟩
  --> ih : x ≤ t (n + 1) → ∃ i < n + 1, t i ≤ x ∧ x ≤ t (i + 1);  h1 : x ≤ t (n + 1 + 1)
  --> ⊢ ∃ i < n + 1 + 1, t i ≤ x ∧ x ≤ t (i + 1)
  | succ n ih => exact (le_total x (t (n + 1))).elim (fun h ↦ (ih h).imp fun _ h ↦ ⟨by omega, h.2⟩) fun h ↦ ⟨_, by omega, h, h1⟩

end AP.Gx

namespace AP.Gt
scoped macro_rules | `(tactic| gcongr_discharger) => `(tactic| cont)
end AP.Gt
end
end

section -- R.Rule
/-! The error of the rule `∫ dt/t ≈ ∑ N_c i`. -/

open MeasureTheory Finset Numerics Real

noncomputable section

namespace AP.Rx
open Gt

variable {k n m : ℕ} {x z : ℝ} {μ : Law Survey}

theorem R_tc : R_t = N_t ∧ R_c = N_c := by constructor <;> ext i <;> by_cases h : i < 16 <;> simp [R_t, R_c, N_t, N_c, h]

def psi (n k : ℕ) (x : ℝ) : ℝ := ∑ i ∈ range n, N_c i * N_t i ^ k * exp (-(N_t i * x)) - R_I k x

theorem psi_deriv (n k) (h : 0 < x) : HasDerivAt (psi n k) (-psi n (k + 1) x) x := by
  have : HasDerivAt (R_I k) (-R_I (k + 1) x) x := by
    obtain _ | k := k
    --> ⊢ HasDerivAt (R_I 0) (-R_I (0 + 1) x) x
    · exact ((hasDerivAt_log h.ne').const_sub _).congr_deriv (by simp [R_I])
    --> ⊢ HasDerivAt (R_I (k + 1)) (-R_I (k + 1 + 1) x) x
    · exact ((hasDerivAt_const x _).fun_div (hasDerivAt_pow (k + 1) x) (by cont)).congr_deriv (by simp [R_I, Nat.factorial]; field_simp; /-> ⊢ -(x ^ k * x ^ (k + 1 + 1)) = -(x ^ (k + 1)) ^ 2 -/ ring)
  refine ((HasDerivAt.fun_sum fun i _ ↦ (hasDerivAt_const_mul (N_t i)).fun_neg.exp.const_mul _).fun_sub this).congr_deriv ?_
  --> ⊢ ∑ i ∈ range n, N_c i * N_t i ^ k * (rexp (-(N_t i * x)) * -N_t i) - -R_I (k + 1) x = -psi n (k + 1) x
  rw [psi, neg_sub', ← sum_neg_distrib]; congr! 2; /-> a✝ : x✝ ∈ range n  ⊢ N_c x✝ * N_t x✝ ^ k * (rexp (-(N_t x✝ * x)) * -N_t x✝) = -(N_c x✝ * N_t x✝ ^ (k + 1) * rexp (-(N_t x✝ * x))) -/ ring

variable (h : Facts)
include h

theorem eps_nonneg (k) (hk : k < 67 := by omega) : 0 ≤ R_eps k := (facts_R_Num h).2.2.1 k hk

theorem rule' (k) (hm : m < 2) (h1 : 1 / 32 ^ m ≤ x) (h2 : x ≤ 20000000) (hk : k ≤ 66 := by omega) :
    |∑ i ∈ range (110 + 22 * m), N_c i * N_t i ^ k * exp (-(N_t i * x)) - R_I k x| ≤ R_eps k / x ^ k := by
  obtain ⟨F, ⟨T, -⟩, -⟩ := facts_R_Num h; obtain ⟨top, X⟩ := T m hm; clear T
  --> F : ∀ k < 66, ∀ m < 2, ∀ n < 3364 + 694 * m + 1, |∑ i ∈ range (110 + 22 * m), R_ct k i * R_e m n i - R_I k (R_x m n)| * R_x m n ^ k + R_eps (k + 1) / 199 ≤ R_eps k
  --> top : ∑ i ∈ range (110 + 22 * m), R_c i * ↑(Nat.factorial 66) + ↑(Nat.factorial 65) ≤ R_eps 66
  --> X : 20000000 ≤ R_x m (3363 + 694 * m + 1)
  replace h2 := h2.trans X; simp only [R_ct, R_e, R_tc] at F top
  --> h2 : x ≤ R_x m (3363 + 694 * m + 1)
  --> F : ∀ k < 66, ∀ m < 2, ∀ n < 3364 + 694 * m + 1, |∑ x ∈ range (110 + 22 * m), N_c x * N_t x ^ k * rexp (-(N_t x * R_x m n)) - R_I k (R_x m n)| * R_x m n ^ k + R_eps (k + 1) / 199 ≤ R_eps k
  --> top : ∑ x ∈ range (110 + 22 * m), N_c x * ↑(Nat.factorial 66) + ↑(Nat.factorial 65) ≤ R_eps 66
  induction hk using Nat.decreasingInduction generalizing x with have x0 : 0 < x := h1.trans_lt' (by cont)
  | self =>
    --> x0 : 0 < x
    --> ⊢ |∑ i ∈ range (110 + 22 * m), N_c i * N_t i ^ 66 * rexp (-(N_t i * x)) - R_I 66 x| ≤ R_eps 66 / x ^ 66
    grw [abs_sub, abs_of_nonneg (by cont), R_I, if_neg (by omega), abs_of_nonneg (by cont), ← top, add_div, sum_div]; gcongr with i
    --> i : ℕ;  a✝ : i ∈ range (110 + 22 * m)
    --> ⊢ N_c i * N_t i ^ 66 * rexp (-(N_t i * x)) ≤ N_c i * ↑(Nat.factorial 66) / x ^ 66
    grw [exp_neg, ← pow_div_factorial_le_exp _ (by cont) 66]; generalize 66 = n; rw [mul_pow]; field_simp (disch := cont); /-> n : ℕ  ⊢ 1 ≤ 1 -/ rfl
  | of_succ k hk ih =>
    --> hk : k < 66
    --> ih : ∀ {x : ℝ}, 1 / 32 ^ m ≤ x → x ≤ R_x m (3363 + 694 * m + 1) → |∑ i ∈ range (110 + 22 * m), N_c i * N_t i ^ (k + 1) * rexp (-(N_t i * x)) - R_I (k + 1) x| ≤ R_eps (k + 1) / x ^ (k + 1)
    --> x0 : 0 < x
    obtain ⟨n, hn, a, b⟩ := Gx.exists_cell (x := x) (R_x m) (by simpa [R_x] using h1) h2
    --> n : ℕ;  hn : n < 3363 + 694 * m + 1;  a : R_x m n ≤ x;  b : x ≤ R_x m (n + 1)
    have c : R_x m (n + 1) ≤ x * (1 / (1 - 1 / 200)) := by
      grw [← exp_bound_div_one_sub_of_interval (by cont) (by norm_num), ← a]; /-> ⊢ R_x m (n + 1) ≤ R_x m n * rexp (1 / 200) -/ simp [R_x, add_div, exp_add, div_mul_eq_mul_div]
    have := eps_nonneg h (k + 1)
    --> this : 0 ≤ R_eps (k + 1)
    have M := norm_image_sub_le_of_norm_deriv_le_segment' (a := x) (C := R_eps (k + 1) / x ^ (k + 1)) (fun z ⟨_, _⟩ ↦ (psi_deriv _ k (by linarith)).hasDerivWithinAt)
      (fun z ⟨u, v⟩ ↦ (norm_neg _).trans_le ((ih (h1.trans u) (v.le.trans (by unfold R_x; gcongr; omega))).trans (by gcongr))) _ ⟨b, le_rfl⟩
    --> M : ‖psi (110 + 22 * m) k (R_x m (n + 1)) - psi (110 + 22 * m) k x‖ ≤ R_eps (k + 1) / x ^ (k + 1) * (R_x m (n + 1) - x)
    refine (norm_le_norm_add_norm_sub (psi (110 + 22 * m) k (R_x m (n + 1))) (psi _ k x)).trans ?_
    --> ⊢ ‖psi (110 + 22 * m) k (R_x m (n + 1))‖ + ‖psi (110 + 22 * m) k (R_x m (n + 1)) - psi (110 + 22 * m) k x‖ ≤ R_eps k / x ^ k
    grw [M, ← F k hk _ hm (n + 1) (by omega), add_div]; gcongr
    --> ⊢ … ≤ |∑ x ∈ range (110 + 22 * m), N_c x * N_t x ^ k * rexp (-(N_t x * R_x m (n + 1))) - R_I k (R_x m (n + 1))| * R_x m (n + 1) ^ k / x ^ k
    · grw [← pow_le_pow_left₀ (by cont) b, mul_div_cancel_right₀ _ (by cont)]; /-> ⊢ ‖psi (110 + 22 * m) k (R_x m (n + 1))‖ ≤ |∑ x ∈ range (110 + 22 * m), N_c x * N_t x ^ k * rexp (-(N_t x * R_x m (n + 1))) - R_I k (R_x m (n + 1))| -/ rfl
    --> ⊢ R_eps (k + 1) / x ^ (k + 1) * (R_x m (n + 1) - x) ≤ R_eps (k + 1) / 199 / x ^ k
    · grw [c, pow_succ]; field_simp; /-> ⊢ R_eps (k + 1) * (200 - (200 - 1)) * 199 ≤ R_eps (k + 1) * (200 - 1) -/ linarith

theorem rule (k) (h1 : 1 ≤ x) (h2 : x ≤ 20000000) (hk : k ≤ 66 := by omega) :
    |∑ i ∈ range 110, N_c i * N_t i ^ k * exp (-(N_t i * x)) - R_I k x| ≤ R_eps k / x ^ k := by
  simpa only [mul_zero, add_zero] using rule' h k two_pos (by simpa) h2

theorem rule_log (h1 : 1 ≤ x) (h2 : x ≤ 20000000) : |∑ i ∈ range 110, N_c i * (exp (-N_t i) - exp (-(N_t i * x))) - log x| ≤ R_eps 0 := by
  convert rule h 0 h1 h2 using 1
  --> ⊢ … = |∑ i ∈ range 110, N_c i * N_t i ^ 0 * rexp (-(N_t i * x)) - R_I 0 x|
  · rw [abs_sub_comm]; simp [R_I, R_c0, mul_sub]; congr 1; /-> ⊢ log x - (∑ x ∈ range 110, N_c x * rexp (-N_t x) - ∑ x_1 ∈ range 110, N_c x_1 * rexp (-(N_t x_1 * x))) = ∑ x_1 ∈ range 110, N_c x_1 * rexp (-(N_t x_1 * x)) - (∑ i ∈ range 110, N_c i * rexp (-N_t i) - log x) -/ ring
  --> ⊢ R_eps 0 = R_eps 0 / x ^ 0
  · simp

theorem rule_lip (h1 : 1 ≤ x) (k : x ≤ z) (h2 : z ≤ 20000000) : |psi 110 0 z - psi 110 0 x| ≤ R_eps 1 * (log z - log x) := by
  have := h1.trans k
  --> this : 1 ≤ z
  have := norm_image_sub_le_of_norm_deriv_le_segment' (a := log x) (C := R_eps 1) (fun u _ ↦ ((psi_deriv 110 0 (exp_pos u)).comp u (hasDerivAt_exp u)).hasDerivWithinAt)
    (fun u ⟨a, b⟩ ↦ by simpa [le_div_iff₀, exp_pos, psi, abs_sub_comm] using rule h 1 (one_le_exp ((log_nonneg h1).trans a)) (by grw [b, exp_log (by cont), h2]))
    (log z) ⟨by gcongr, le_rfl⟩
  --> this : ‖(psi 110 0 ∘ rexp) (log z) - (psi 110 0 ∘ rexp) (log x)‖ ≤ R_eps 1 * (log z - log x)
  isimp [Function.comp, exp_log] at this; /-> this : ‖psi 110 0 z - psi 110 0 x‖ ≤ R_eps 1 * (log z - log x) -/ exact this

theorem rule_klt (μ) : |F μ - link μ (V μ) - ∑ i ∈ range 110, N_c i * klt μ 0 (N_t i)| ≤ 26 * R_eps 1 := by
  have l (Φ Ψ) := rule_lip h (one_le_S Φ) (S_le_mul_right Ψ Φ) ((S_le _).trans (by norm_num))
  --> l : ∀ (Φ Ψ : Survey), |psi 110 0 (S (Ψ * Φ)) - psi 110 0 (S Φ)| ≤ R_eps 1 * (log (S (Ψ * Φ)) - log (S Φ))
  have : Continuous fun Φ ↦ psi 110 0 (S Φ) := by simp only [psi, R_I, if_true]; /-> ⊢ Continuous fun Φ => ∑ i ∈ range 110, N_c i * N_t i ^ 0 * rexp (-(N_t i * S Φ)) - (R_c0 - log (S Φ)) -/ cont
  have a := abs_int_le (μ := V μ) (l 1); have b := abs_int_le (μ := μ) fun Ψ ↦ abs_int_le (μ := V μ) (l · Ψ)
  --> a : |∫ x ~ V μ, psi 110 0 (S (x * 1)) - psi 110 0 (S 1)| ≤ ∫ x ~ V μ, R_eps 1 * (log (S (x * 1)) - log (S 1))
  --> b : |∫ x ~ μ, ∫ x_1 ~ V μ, psi 110 0 (S (x * x_1)) - psi 110 0 (S x_1)| ≤ ∫ x ~ μ, ∫ x_1 ~ V μ, R_eps 1 * (log (S (x * x_1)) - log (S x_1))
  have c : link μ (V μ) ≤ F μ := by simpa [kl, F.eq_1 0, V_zero, int_pt, link.eq_1 0] using kl_nonneg μ 0
  have d : F μ ≤ 13 := int_le_const fun Φ ↦ by grw [S_le, (facts_R_Num h).2.1.2]
  have e := eps_nonneg h 1
  --> e : 0 ≤ R_eps 1
  simp only [int_const_mul, mul_one, S_one, log_one, sub_zero, ← F.eq_1, ← link.eq_1] at a b
  --> a : |∫ x ~ V μ, psi 110 0 (S x) - psi 110 0 1| ≤ R_eps 1 * F μ
  --> b : |∫ x ~ μ, ∫ x_1 ~ V μ, psi 110 0 (S (x * x_1)) - psi 110 0 (S x_1)| ≤ R_eps 1 * link μ (V μ)
  refine le_of_eq_of_le (congrArg _ ?_) ((abs_sub _ _).trans ((add_le_add a b).trans (by linear_combination R_eps 1 * (c + 2 * d))))
  --> ⊢ … = (∫ x ~ V μ, psi 110 0 (S x) - psi 110 0 1) - ∫ x ~ μ, ∫ x_1 ~ V μ, psi 110 0 (S (x * x_1)) - psi 110 0 (S x_1)
  rw [link, int_swap, int_swap (μ := μ)]
  --> ⊢ (F μ - ∫ y ~ V μ, ∫ x ~ μ, log (S (x * y)) - log (S y)) - … = … - ∫ y ~ V μ, ∫ x ~ μ, psi 110 0 (S (x * y)) - psi 110 0 (S y)
  isplit [F, klt, klf, dgen, gen, int_zero_law, tot_zero, mul_zero, zero_mul, sum_const_zero, V_zero, int_pt, S_one, psi, R_I, if_true, log_one, pow_zero, mul_one, mul_add, mul_sub, sum_add_distrib, sum_sub_distrib,
    mul_left_comm _ (tot μ), ← mul_sum]; ring

theorem klt_zero (hx : 0 ≤ x) : klt μ 0 x = exp (-x) * ∫ τ ~ poi x, 1 - ch (V μ) τ + ch (V μ) τ * log (ch (V μ) τ) := by
  have e (τ) : 1 - ch (V μ) τ + ch (V μ) τ * log (ch (V μ) τ) = klf μ 0 (χ τ) := by
    rw [klf, dgen_char χ_one χ_mul]; /-> ⊢ … = ((∫ Φ ~ V 0, χ τ Φ) - ∫ Φ ~ V μ, χ τ Φ) + (log (∫ x ~ V μ, χ τ x) - log (∫ x ~ V 0, χ τ x)) * ∫ x ~ V μ, χ τ x -/ simp [V_zero, int_pt, χ_one, ch, mul_comm]
  rw [int_congr e, int_klf, ← klf_affine _ 0]; /-> ⊢ klt μ 0 x = klf μ 0 fun Φ => (rexp (-x) * ∫ x ~ poi x, χ x Φ) + 0 -/ isimp [int_poi_χ, add_zero, exp_neg x, inv_mul_cancel_left₀, klt]

theorem rule_bethe (μ) : |F μ - link μ (V μ) -
    ∑ i ∈ range 110, N_c i * (exp (-N_t i) * ∫ τ ~ poi (N_t i), 1 - ch (V μ) τ + ch (V μ) τ * log (ch (V μ) τ))| ≤ 26 * R_eps 1 := by
  isimp [← klt_zero h, rule_klt h]

end AP.Rx
end
end

section -- R.Disc
/-! Continuous norms are bounded by discrete ones. research/R/mix.py finds `a`. -/

open MeasureTheory Finset Numerics Real

noncomputable section

namespace AP.Rx
open Gt Ex

variable {X : Type*} [MeasurableSpace X] {k m : ℕ} {t x β : ℝ} {w a : ℕ → ℝ} {δ : SLaw X} {σ g : X → ℝ} {K : X → X → ℝ}

def mixw (a : ℕ → ℝ) (t : ℝ) : ℝ := ∑ p ∈ range 48, a p * exp (-(t * R_th p))

/-- Assert this in numerics. -/
def Above (w a : ℕ → ℝ) : Prop := ∀ n < 2301, ∀ u < 2, w n ≤ ∑ p ∈ range 48, min (a p * R_ex u n p) (a p * R_ex (2 * u) n p)

theorem Above.le (h : Above w a) (ht : 0 < t) : w (tcell t) ≤ mixw a t := by
  obtain ⟨n0, n1, n2⟩ := tcell_spec t; rw [abs_of_pos ht] at n1 n2; generalize tcell t = n at *
  --> n : ℕ;  n0 : n ≤ 2300;  n1 : E_t n ≤ t;  n2 : n < 2300 → t < E_t (n + 1)  ⊢ w n ≤ mixw a t
  obtain ⟨r, s, hr, hs, e, k⟩ : ∃ r s, 0 ≤ r ∧ 0 ≤ s ∧ r + s = 1 ∧ ∀ p,
      r * R_ex 0 n p + s * R_ex 1 n p ≤ exp (-(t * R_th p)) ∧ exp (-(t * R_th p)) ≤ r * R_ex 0 n p + s * R_ex 2 n p := by
    by_cases hn : n < 2300
    --> hn : n < 2300
    · obtain ⟨r, s, hr, hs, e, rfl⟩ := (Convex.mem_Icc (n1.trans (n2 hn).le)).1 ⟨n1, (n2 hn).le⟩
      --> r s : ℝ;  hr : 0 ≤ r;  hs : 0 ≤ s;  e : r + s = 1;  ht : 0 < r * E_t n + s * E_t (n + 1)
      --> n1 : E_t n ≤ r * E_t n + s * E_t (n + 1);  n2 : n < 2300 → r * E_t n + s * E_t (n + 1) < E_t (n + 1)
      --> ⊢ ∃ r_1 s_1, 0 ≤ r_1 ∧ 0 ≤ s_1 ∧ r_1 + s_1 = 1 ∧ ∀ (p : ℕ), r_1 * R_ex 0 n p + s_1 * R_ex 1 n p ≤ rexp (-((r * E_t n + s * E_t (n + 1)) * R_th p)) ∧ rexp (-((r * E_t n + s * E_t (n + 1)) * R_th p)) ≤ r_1 * R_ex 0 n p + s_1 * R_ex 2 n p
      refine ⟨r, s, hr, hs, e, fun p ↦ ?_⟩
      --> p : ℕ  ⊢ r * R_ex 0 n p + s * R_ex 1 n p ≤ … ∧ … ≤ r * R_ex 0 n p + s * R_ex 2 n p
      have c := convexOn_exp.2 (x := 0) (y := -((E_t (n + 1) - E_t n) * R_th p)) trivial trivial hr hs e
      --> c : rexp (r • 0 + s • -((E_t (n + 1) - E_t n) * R_th p)) ≤ r • rexp 0 + s • rexp (-((E_t (n + 1) - E_t n) * R_th p))
      have d := add_one_le_exp (-(s * ((E_t (n + 1) - E_t n) * R_th p)))
      --> d : -(s * ((E_t (n + 1) - E_t n) * R_th p)) + 1 ≤ rexp (-(s * ((E_t (n + 1) - E_t n) * R_th p)))
      rw [show -(_ * R_th p) = -(E_t n * R_th p) + -(s * ((E_t (n + 1) - E_t n) * R_th p)) by linear_combination -E_t n * R_th p * e, exp_add]
      --> ⊢ r * R_ex 0 n p + s * R_ex 1 n p ≤ rexp (-(E_t n * R_th p)) * rexp (-(s * ((E_t (n + 1) - E_t n) * R_th p))) ∧ rexp (-(E_t n * R_th p)) * rexp (-(s * ((E_t (n + 1) - E_t n) * R_th p))) ≤ r * R_ex 0 n p + s * R_ex 2 n p
      simp [R_ex, hn] at c ⊢
      --> c : rexp (-(s * ((E_t (n + 1) - E_t n) * R_th p))) ≤ r + s * rexp (-((E_t (n + 1) - E_t n) * R_th p))
      --> ⊢ r * rexp (-(E_t n * R_th p)) + s * (rexp (-(E_t n * R_th p)) * (1 - (E_t (n + 1) - E_t n) * R_th p)) ≤ … ∧ … ≤ r * rexp (-(E_t n * R_th p)) + s * (rexp (-(E_t n * R_th p)) * rexp (-((E_t (n + 1) - E_t n) * R_th p)))
      exact ⟨by linear_combination exp (-(E_t n * R_th p)) * (d + e), by linear_combination exp (-(E_t n * R_th p)) * c⟩
    --> hn : ¬n < 2300
    refine ⟨0, 1, le_rfl, zero_le_one, zero_add 1, fun p ↦ ?_⟩
    --> p : ℕ
    --> ⊢ 0 * R_ex 0 n p + 1 * R_ex 1 n p ≤ rexp (-(t * R_th p)) ∧ rexp (-(t * R_th p)) ≤ 0 * R_ex 0 n p + 1 * R_ex 2 n p
    simp [R_ex, hn]; refine ⟨?_, by gcongr⟩; split_ifs with p0; simp [p0, R_th]; /-> p0 : ¬p = 0  ⊢ 0 ≤ rexp (-(t * R_th p)) -/ cont
  grw [← one_mul (w n), ← e, add_mul]; nth_grw 1 [h n (by omega) 0 two_pos]
  --> ⊢ r * ∑ p ∈ range 48, min (a p * R_ex 0 n p) (a p * R_ex (2 * 0) n p) + s * w n ≤ mixw a t
  grw [h n (by omega) 1 one_lt_two, mul_sum, mul_sum, ← sum_add_distrib, mixw]; gcongr with p
  --> p : ℕ;  a✝ : p ∈ range 48
  --> ⊢ r * … + s * min (a p * R_ex 1 n p) (a p * R_ex (2 * 1) n p) ≤ a p * rexp (-(t * R_th p))
  obtain l | l := le_total 0 (a p)
  --> l : 0 ≤ a p
  · grw [min_le_left, min_le_left]; /-> ⊢ r * (a p * R_ex 0 n p) + s * (a p * R_ex 1 n p) ≤ a p * rexp (-(t * R_th p)) -/ linear_combination a p * (k p).1
  --> l : a p ≤ 0
  · grw [min_le_right, min_le_right]; /-> ⊢ r * (a p * R_ex (2 * 0) n p) + s * (a p * R_ex (2 * 1) n p) ≤ a p * rexp (-(t * R_th p)) -/ linear_combination mul_le_mul_of_nonpos_left (k p).2 l

theorem hasInt_I (k) (u : X → X → ℝ) (h1 : ∀ x y, 1 / 32 ≤ u x y) (hu : BM₂ u) (hK : BM₂ K) (h0 : k = 0 → qq δ δ K = 0) :
    HasInt (fun t ↦ t ^ k / t * qq δ δ fun x y ↦ exp (-(t * u x y)) * K x y) (qq δ δ fun x y ↦ R_I k (u x y) * K x y) := by
  have (x y : X) : 0 ≤ u x y - 1 / 32 := by linarith [h1 x y]
  obtain _ | k := k; swap
  --> h0 : k + 1 = 0 → qq δ δ K = 0
  --> ⊢ HasInt (fun t => t ^ (k + 1) / t * …) (qq δ δ fun x y => R_I (k + 1) (u x y) * K x y)
  · convert (hasInt_gam k (f := fun t ↦ qq δ δ fun x y ↦ en (t * (u x y - 1 / 32)) * (k.factorial * K x y)) (by cont)).congr fun t ht ↦ ?_ using 1
    --> ⊢ … = ∫ t ~ gam ↑k, qq δ δ fun x y => en (t * (u x y - 1 / 32)) * (↑k.factorial * K x y)
    · spull [← sd_int]; scongr x y; rw [int_mul_const, gam_en]; simp [R_I]; /-> x y : X  ⊢ ↑k.factorial / u x y ^ (k + 1) * K x y = (u x y ^ (k + 1))⁻¹ * (↑k.factorial * K x y) -/ ring
    --> t : ℝ;  ht : t > 0
    --> ⊢ (t ^ k * rexp (-(1 / 32 * t)) / ↑k.factorial * qq δ δ fun x y => en (t * (u x y - 1 / 32)) * (↑k.factorial * K x y)) = …
    · spull [en_eq]; scongr x y; simp only [mul_sub, exp_neg, exp_sub, pow_succ]; /-> x y : X  ⊢ t ^ k * (rexp (1 / 32 * t))⁻¹ / ↑k.factorial * ((rexp (t * u x y) / rexp (t * (1 / 32)))⁻¹ * (↑k.factorial * K x y)) = t ^ k * t / t * ((rexp (t * u x y))⁻¹ * K x y) -/ field_simp
  --> h0 : 0 = 0 → qq δ δ K = 0
  --> ⊢ HasInt (fun t => t ^ 0 / t * …) (qq δ δ fun x y => R_I 0 (u x y) * K x y)
  convert (hasInt_gam 0 (f := fun t ↦ qq δ δ fun x y ↦ (∫ s ~ unif, en (t * (s * (u x y - 1 / 32))) * (1 / 32 - u x y)) * K x y) (by cont)).congr fun t ht ↦ ?_ using 1
  --> ⊢ … = ∫ t ~ gam ↑0, qq δ δ fun x y => (∫ s ~ unif, en (t * (↑s * (u x y - 1 / 32))) * (1 / 32 - u x y)) * K x y
  · trans qq δ δ fun x y ↦ -1 * ((log (u x y) - log (1 / 32)) * K x y)
    --> ⊢ (qq δ δ fun x y => R_I 0 (u x y) * K x y) = qq δ δ fun x y => -1 * ((log (u x y) - log (1 / 32)) * K x y)
    · have p : UP fun z : X × X ↦ u z.1 z.2 := ⟨1 / 32, by cont, fun _ ↦ h1 ..⟩
      obtain ⟨L, hL, e⟩ : ∃ L : X → X → ℝ, BM₂ L ∧ ∀ x y, log (u x y) = L x y := ⟨(log <| u · ·), by cont, fun _ _ ↦ rfl⟩
      ssplit [R_I, if_true, sub_mul, e] at h0 ⊢; /-> h0 : True → (sd δ fun x => sd δ fun y => K x y) = 0  ⊢ ((R_c0 * sd δ fun x => sd δ fun x_1 => K x x_1) - sd δ fun x => sd δ fun x_1 => L x x_1 * K x x_1) = -1 * ((sd δ fun x => sd δ fun x_1 => L x x_1 * K x x_1) - log (1 / 32) * sd δ fun x => sd δ fun x_1 => K x x_1) -/ simp [h0]
    --> ⊢ (qq δ δ fun x y => -1 * ((log (u x y) - log (1 / 32)) * K x y)) = …
    isimp [qq, ← sd_int]; scongr x y; rw [int_mul_const, int_swap, ← mul_assoc]; congr 1
    --> x y : X
    --> ⊢ -1 * (log (u x y) - log (1 / 32)) = ∫ y_1 ~ unif, ∫ x_1 ~ gam ↑0, en (x_1 * (↑y_1 * (u x y - 1 / 32))) * (1 / 32 - u x y)
    conv_rhs => enter [2, s]; rw [int_mul_const, gam_en]
    --> ⊢ -1 * (log (u x y) - log (1 / 32)) = ∫ s ~ unif, (1 / (↑s * (u x y - 1 / 32) + 1 / 32)) ^ (0 + 1) * (1 / 32 - u x y)
    specialize this x y; generalize u x y = z at this
    --> z : ℝ;  this : 0 ≤ z - 1 / 32
    --> ⊢ -1 * (log z - log (1 / 32)) = ∫ s ~ unif, (1 / (↑s * (z - 1 / 32) + 1 / 32)) ^ (0 + 1) * (1 / 32 - z)
    rw [int_unif_deriv (f' := fun s ↦ (1 / (s * (z - 1 / 32) + 1 / 32)) ^ (0 + 1) * (1 / 32 - z)) fun s ⟨_, _⟩ ↦
      (((hasDerivAt_mul_const (z - 1 / 32)).add_const (1 / 32)).log (by cont)).fun_neg.congr_deriv (by ring)]; simp; /-> ⊢ -log 32 + -log z = -log z - log 32 -/ ring
  --> t : ℝ;  ht : t > 0
  --> ⊢ (t ^ 0 * rexp (-(1 / 32 * t)) / ↑(Nat.factorial 0) * qq δ δ fun x y => (∫ s ~ unif, en (t * (↑s * (u x y - 1 / 32))) * (1 / 32 - u x y)) * K x y) = …
  trans (qq δ δ fun x y ↦ (exp (-(t * u x y)) - exp (-(t * (1 / 32)))) * K x y) / t; swap
  --> ⊢ (qq δ δ fun x y => (rexp (-(t * u x y)) - rexp (-(t * (1 / 32)))) * K x y) / t = …
  · ssplit [sub_mul] at h0 ⊢; simp [h0]; /-> h0 : True → (sd δ fun x => sd δ fun y => K x y) = 0  ⊢ (sd δ fun x => sd δ fun x_1 => rexp (-(t * u x x_1)) * K x x_1) / t = t⁻¹ * sd δ fun x => sd δ fun y => rexp (-(t * u x y)) * K x y -/ ring
  --> ⊢ … = (qq δ δ fun x y => (rexp (-(t * u x y)) - rexp (-(t * (1 / 32)))) * K x y) / t
  isimp [qq, ← sd_const_mul, ← sd_div, en_eq]; scongr x y; generalize u x y = z
  --> x y : X;  z : ℝ
  --> ⊢ … * ((∫ s ~ unif, rexp (-(t * (↑s * (z - 1 / 32)))) * (1 / 32 - z)) * K x y) = (rexp (-(t * z)) - rexp (-(t * (1 / 32)))) * K x y / t
  rw [int_unif_deriv (f' := fun s ↦ exp (-(t * (s * (z - 1 / 32)))) * (1 / 32 - z)) fun s _ ↦
    (((hasDerivAt_mul_const (z - 1 / 32)).const_mul t).fun_neg.exp.div_const t).congr_deriv (by field_simp; /-> s : ℝ;  x✝ : s ∈ Set.Icc 0 1  ⊢ -(z * 32 - 1) = 1 - z * 32 -/ ring)]
  --> ⊢ … * ((rexp (-(t * (1 * (z - 1 / 32)))) / t - rexp (-(t * (0 * (z - 1 / 32)))) / t) * K x y) = …
  simp [← sub_div]; field_simp; simp only [mul_sub, ← exp_add]; /-> ⊢ (rexp (-(t / 32) + -((t * (32 * z) - t * 1) / 32)) - rexp (-(t / 32)) * 1) * K x y = K x y * rexp (-(t * z)) - K x y * rexp (-(t / 32)) -/ ring_nf

theorem exp_disc (h : Facts) (hm : m < 2) (hk : k ≤ 66) (u : X → X → ℝ) (h1 : ∀ x y, 1 / 32 ^ m ≤ u x y ∧ u x y ≤ 20000000)
    (hg : ∀ x y, |K x y| ≤ g x * g y * u x y ^ k) (b : BM₂ u ∧ BM g ∧ BM₂ K := by cont) :
    |∑ i ∈ range (110 + 22 * m), N_c i * N_t i ^ k * (qq δ δ fun x y ↦ exp (-(N_t i * u x y)) * K x y) - qq δ δ fun x y ↦ R_I k (u x y) * K x y| ≤
      R_eps k * (∫ x ~ δ.1 + δ.2, g x) ^ 2 := by
  obtain ⟨_, _, _⟩ := b
  --> left✝¹ : BM fun p => u p.1 p.2;  left✝ : BM g;  right✝ : BM fun p => K p.1 p.2
  have A {f g : X → ℝ} (h : ∀ x, |f x| ≤ g x) (_ : BM g) : |sd δ f| ≤ ∫ x ~ δ.1 + δ.2, g x := by grw [sd, abs_sub, abs_int_le h, abs_int_le h, int_add_law]
  have := eps_nonneg h k
  --> this : 0 ≤ R_eps k
  have p : UP fun z : X × X ↦ u z.1 z.2 := ⟨1 / 32 ^ m, by cont, fun _ ↦ (h1 ..).1⟩
  have r (x y) : |psi (110 + 22 * m) k (u x y) * K x y| ≤ R_eps k * (g x * g y) := by
    have : 0 < u x y := p.pos (x, y)
    grw [abs_mul, psi, rule' h k hm (h1 x y).1 (h1 x y).2, hg]; field_simp; /-> ⊢ R_eps k * g x * g y ≤ R_eps k * g x * g y -/ rfl
  have : BM fun z : X × X ↦ R_I k (u z.1 z.2) := by unfold R_I; /-> ⊢ BM fun z => if k = 0 then R_c0 - log (u z.1 z.2) else ↑(k - 1).factorial / u z.1 z.2 ^ k -/ split_ifs <;> cont
  convert A (fun x ↦ A (r x) (by cont)) (by cont) using 1
  --> ⊢ … = |sd δ fun x => sd δ fun x_1 => psi (110 + 22 * m) k (u x x_1) * K x x_1|
  · congr 1; /-> ⊢ ((∑ i ∈ range (110 + 22 * m), N_c i * N_t i ^ k * qq δ δ fun x y => rexp (-(N_t i * u x y)) * K x y) - qq δ δ fun x y => R_I k (u x y) * K x y) = sd δ fun x => sd δ fun x_1 => psi (110 + 22 * m) k (u x x_1) * K x x_1 -/ spull [psi, sub_mul, sum_mul, mul_assoc]
  --> ⊢ R_eps k * (∫ x ~ δ.1 + δ.2, g x) ^ 2 = ∫ x ~ δ.1 + δ.2, ∫ x_1 ~ δ.1 + δ.2, R_eps k * (g x * g x_1)
  · isplit; /-> ⊢ R_eps k * (∫ x ~ δ.1 + δ.2, g x) ^ 2 = R_eps k * ((∫ x ~ δ.1 + δ.2, g x) * ∫ x ~ δ.1 + δ.2, g x) -/ ring

/-- `mom j t δ` is `lapq δ S (fun Φ Ψ ↦ (dot Φ Ψ - 1) ^ j) t`. -/
def lapq (δ : SLaw X) (σ : X → ℝ) (K : X → X → ℝ) (t : ℝ) : ℝ := qq δ δ fun x y ↦ exp (-(t * σ x)) * exp (-(t * σ y)) * K x y

theorem cont_disc (h : Facts) (a) (hk : k ≤ 66) (hβ : 0 ≤ β ∧ β ≤ 1) (hσ : ∀ x, 1 ≤ σ x ∧ σ x ≤ 250000) (h0 : k = 0 → qq δ δ K = 0)
    (hg : ∀ x y, |K x y| ≤ g x * g y * (σ x + σ y - β) ^ k) (b : BM σ ∧ BM g ∧ BM₂ K := by cont) :
    ∃ v, HasInt (fun t ↦ t ^ k / t * (exp (β * t) * mixw a t * lapq δ σ K t)) v ∧
      |∑ i ∈ range 110, N_c i * N_t i ^ k * (exp (β * N_t i) * mixw a (N_t i) * lapq δ σ K (N_t i)) - v| ≤
        (∑ p ∈ range 48, |a p|) * (R_eps k * (∫ x ~ δ.1 + δ.2, g x) ^ 2) := by
  obtain ⟨_, _, b⟩ := b
  --> left✝¹ : BM σ;  left✝ : BM g;  b : BM fun p => K p.1 p.2
  have u1 (x y) : 1 ≤ σ x + σ y - β := by linarith [hσ x, hσ y]
  have u2 (p x y) : 1 ≤ σ x + σ y - β + R_th p := le_add_of_le_of_nonneg (u1 x y) (by cont)
  have e (t) : exp (β * t) * mixw a t * lapq δ σ K t = ∑ p ∈ range 48, a p * qq δ δ fun x y ↦ exp (-(t * (σ x + σ y - β + R_th p))) * K x y := by
    rw [mixw, mul_sum, sum_mul]; congr! 1; spull [lapq]; scongr x y; simp only [mul_add, mul_sub, exp_neg, exp_add, exp_sub]; /-> a✝ : x✝ ∈ range 48;  x y : X  ⊢ rexp (β * t) * (a x✝ * (rexp (t * R_th x✝))⁻¹) * ((rexp (t * σ x))⁻¹ * (rexp (t * σ y))⁻¹ * K x y) = a x✝ * ((rexp (t * σ x) * rexp (t * σ y) / rexp (t * β) * rexp (t * R_th x✝))⁻¹ * K x y) -/ field_simp
  refine ⟨_, (HasInt.sum (I := range 48) fun p ↦ (hasInt_I k _ (fun x y ↦ (u2 p x y).trans' (by norm_num)) (by cont) b h0).div (a p)⁻¹).congr fun t _ ↦ ?_, ?_⟩
  --> t : ℝ;  x✝ : t > 0
  --> ⊢ ∑ i ∈ range 48, (t ^ k / t * qq δ δ fun x y => rexp (-(t * (σ x + σ y - β + R_th i))) * K x y) / (a i)⁻¹ = …
  · rw [e, mul_sum]; congr! 1; rw [div_inv_eq_mul]; /-> a✝ : x✝ ∈ range 48  ⊢ (t ^ k / t * qq δ δ fun x y => rexp (-(t * (σ x + σ y - β + R_th x✝))) * K x y) * a x✝ = t ^ k / t * (a x✝ * qq δ δ fun x y => rexp (-(t * (σ x + σ y - β + R_th x✝))) * K x y) -/ ring
  --> ⊢ |… - ∑ i ∈ range 48, (qq δ δ fun x y => R_I k (σ x + σ y - β + R_th i) * K x y) / (a i)⁻¹| ≤ …
  simp only [e, mul_sum, mul_left_comm _ (a _), div_inv_eq_mul]
  --> ⊢ |∑ x ∈ range 110, ∑ x_1 ∈ range 48, a x_1 * (N_c x * N_t x ^ k * qq δ δ fun x_2 y => rexp (-(N_t x * (σ x_2 + σ y - β + R_th x_1))) * K x_2 y) - ∑ x ∈ range 48, (qq δ δ fun x_1 y => R_I k (σ x_1 + σ y - β + R_th x) * K x_1 y) * a x| ≤ …
  grw [sum_comm, ← sum_sub_distrib, abs_sum_le_sum_abs, sum_mul]; gcongr with p hp
  --> p : ℕ;  hp : p ∈ range 48
  --> ⊢ |∑ x ∈ range 110, a p * (N_c x * N_t x ^ k * qq δ δ fun x_1 y => rexp (-(N_t x * (σ x_1 + σ y - β + R_th p))) * K x_1 y) - (qq δ δ fun x y => R_I k (σ x + σ y - β + R_th p) * K x y) * a p| ≤ |a p| * …
  rw [← mul_sum, mul_comm _ (a p), ← mul_sub, abs_mul]; gcongr
  --> ⊢ |(∑ i ∈ range 110, N_c i * N_t i ^ k * qq δ δ fun x y => rexp (-(N_t i * (σ x + σ y - β + R_th p))) * K x y) - qq δ δ …| ≤ R_eps k * (∫ x ~ δ.1 + δ.2, g x) ^ 2
  have : R_th p ≤ 47 * exp 1 ^ 9 := by rw [R_th]; grw [mem_range_succ_iff.1 hp, mem_range_succ_iff.1 hp, ← exp_nat_mul]; /-> ⊢ ↑47 * rexp (0.25 * ↑47 - 3) ≤ 47 * rexp (↑9 * 1) -/ norm_num
  grw [exp_one_lt_three] at this
  --> this : R_th p < 47 * 3 ^ 9
  refine exp_disc h two_pos hk _ (fun x y ↦ ⟨by simpa using u2 p x y, by linarith [hσ x, hσ y]⟩) fun x y ↦ (hg x y).trans ?_
  --> x y : X  ⊢ g x * g y * (σ x + σ y - β) ^ k ≤ g x * g y * (σ x + σ y - β + R_th p) ^ k
  have := u1 x y; have := nonneg_of_mul_nonneg_left ((abs_nonneg _).trans (hg x y)) (by positivity)
  --> this✝ : 1 ≤ σ x + σ y - β;  this : 0 ≤ g x * g y
  grw [← show 0 ≤ R_th p by cont, add_zero]

end AP.Rx
end
end

section -- E.Lax
/-! Lax's lemma: Perron bounds give Hilbert bounds. -/

open MeasureTheory Finset Numerics

noncomputable section
set_option maxHeartbeats 400000

namespace AP.Ex

variable {X Y ι : Type*} [MeasurableSpace X] [MeasurableSpace Y] {C N C' N' : X → X → ℝ} {s : ℝ}

theorem Dom.congr (h : Dom C N) (a : ∀ x y, C x y = C' x y) (b : ∀ x y, N x y = N' x y) : Dom C' N' := funext₂ a ▸ funext₂ b ▸ h
theorem Dom.mono (h : Dom C N) (k : PSD fun x y ↦ N' x y - N x y) (a : BM₂ N := by cont) (b : BM₂ N' := by cont) : Dom C N' := fun n m ↦ by
  --> ⊢ 2 * qq n m C ≤ qq n n N' + qq m m N'
  have k := add_nonneg (k.pos n) (k.pos m); have h := h n m
  --> k : 0 ≤ (qq n n fun x y => N' x y - N x y) + qq m m fun x y => N' x y - N x y
  --> h : 2 * qq n m C ≤ qq n n N + qq m m N
  ssplit [] at h k ⊢; /-> h : (2 * sd n fun x => sd m fun y => C x y) ≤ (sd n fun x => sd n fun y => N x y) + sd m fun x => sd m fun y => N x y;  k : 0 ≤ ((sd n fun x => sd n fun x_1 => N' x x_1) - sd n fun x => sd n fun x_1 => N x x_1) + ((sd m fun x => sd m fun x_1 => N' x x_1) - sd m fun x => sd m fun x_1 => N x x_1)  ⊢ (2 * sd n fun x => sd m fun y => C x y) ≤ (sd n fun x => sd n fun y => N' x y) + sd m fun x => sd m fun y => N' x y -/ linear_combination h + k
theorem Dom.mul (h : Dom C N) (c : ℝ) (hc : 0 ≤ c := by cont) : Dom (fun x y ↦ c * C x y) fun x y ↦ c * N x y := fun n m ↦ by
  --> ⊢ (2 * qq n m fun x y => c * C x y) ≤ (qq n n fun x y => c * N x y) + qq m m fun x y => c * N x y
  have h := h n m
  --> h : 2 * qq n m C ≤ qq n n N + qq m m N
  ssplit [] at h ⊢; /-> h : (2 * sd n fun x => sd m fun y => C x y) ≤ (sd n fun x => sd n fun y => N x y) + sd m fun x => sd m fun y => N x y  ⊢ 2 * (c * sd n fun x => sd m fun x_1 => C x x_1) ≤ (c * sd n fun x => sd n fun x_1 => N x x_1) + c * sd m fun x => sd m fun x_1 => N x x_1 -/ linear_combination c * h
theorem Dom.int (μ : Law Y) {C N : Y → X → X → ℝ} (h : ∀ t, Dom (C t) (N t)) (a : BM fun p : Y × X × X ↦ C p.1 p.2.1 p.2.2 := by cont)
    (b : BM fun p : Y × X × X ↦ N p.1 p.2.1 p.2.2 := by cont) : Dom (fun x y ↦ ∫ t ~ μ, C t x y) fun x y ↦ ∫ t ~ μ, N t x y := fun n m ↦ by
  --> ⊢ (2 * qq n m fun x y => ∫ t ~ μ, C t x y) ≤ (qq n n fun x y => ∫ t ~ μ, N t x y) + qq m m fun x y => ∫ t ~ μ, N t x y
  ipull [qq, sd_int]; imono t; /-> t : Y  ⊢ (2 * sd n fun x => sd m fun x_1 => C t x x_1) ≤ (sd n fun x => sd n fun x_1 => N t x x_1) + sd m fun x => sd m fun x_1 => N t x x_1 -/ exact h t n m
theorem Dom.comp (h : Dom C N) (I : Finset ι) (φ : ι → Y → X) (u : ι → Y → ℝ) (k : BM₂ C ∧ BM₂ N := by cont) (a : ∀ i, Measurable (φ i) := by cont)
    (b : ∀ i, BM (u i) := by cont) : Dom (fun x y ↦ ∑ i ∈ I, ∑ j ∈ I, u i x * (u j y * C (φ i x) (φ j y)))
      fun x y ↦ ∑ i ∈ I, ∑ j ∈ I, u i x * (u j y * N (φ i x) (φ j y)) := fun n m ↦ by
  --> ⊢ (2 * qq n m fun x y => ∑ i ∈ I, ∑ j ∈ I, u i x * (u j y * C (φ i x) (φ j y))) ≤ (qq n n fun x y => ∑ i ∈ I, ∑ j ∈ I, u i x * (u j y * N (φ i x) (φ j y))) + qq m m fun x y => ∑ i ∈ I, ∑ j ∈ I, u i x * (u j y * N (φ i x) (φ j y))
  have (n : SLaw Y) : ∃ m, ∀ f : X → ℝ, BM f → sd m f = ∑ i ∈ I, ∮ y ~ swt (u i) n, f (φ i y) :=
    ⟨(∑ i ∈ I, (swt (u i) n).1.map (φ i), ∑ i ∈ I, (swt (u i) n).2.map (φ i)), fun f _ ↦ by ipush [sd, sum_sub_distrib]⟩
  choose T e using this
  --> T : SLaw Y → SLaw X
  --> e : ∀ (n : SLaw Y) (f : X → ℝ), BM f → sd (T n) f = ∑ i ∈ I, sd (swt (u i) n) fun y => f (φ i y)
  have := h (T n) (T m)
  --> this : 2 * qq (T n) (T m) C ≤ qq (T n) (T n) N + qq (T m) (T m) N
  isimp [qq, e, sd_swt, ← sd_sum] at this
  --> this : (2 * sd n fun x => ∑ i ∈ I, u i x * sd m fun x_1 => ∑ i_1 ∈ I, u i_1 x_1 * C (φ i x) (φ i_1 x_1)) ≤ (sd n fun x => ∑ i ∈ I, u i x * sd n fun x_1 => ∑ i_1 ∈ I, u i_1 x_1 * N (φ i x) (φ i_1 x_1)) + sd m fun x => ∑ i ∈ I, u i x * sd m fun x_1 => ∑ i_1 ∈ I, u i_1 x_1 * N (φ i x) (φ i_1 x_1)
  isimp [qq, ← mul_sum, ← sd_const_mul, ← sd_sum] at this ⊢; exact this

theorem PSD.dom (hN : PSD N) (sy : ∀ x y, N x y = N y x) : Dom N N := fun n m ↦ by linear_combination (hN.pos _).trans_eq (qq_expand (n := n) (m := m) sy 1 (-1) hN.1)

theorem lax_op (hN : PSD N) (sy : ∀ x y, N x y = N y x) (L : SLaw X → SLaw X) (V : X → ℝ) (e : ∀ n m, qq (L n) m N = qq (L m) n N)
    (row : ∀ n, ∫ z ~ (L n).1 + (L n).2, V z ≤ ∫ z ~ n.1 + n.2, V z) (hV : BM V) (up : UP V) (n) : qq (L n) (L n) N ≤ qq n n N := by
  let u (i : ℕ) : SLaw X := i.rec n fun _ ↦ L
  let x (i) := qq (u i) (u i) N
  show x 1 ≤ x 0
  have a (i) : 2 * x (i + 1) ≤ x (i + 1 + 1) + x i := (hN.dom sy ..).trans_eq' (congrArg _ (e ..))
  have a (i : ℕ) : x 1 - x 0 ≤ x (i + 1) - x i ∧ i * (x 1 - x 0) ≤ x i :=
    i.rec (by simpa using hN.pos _) fun i h ↦ by push_cast; /-> i✝ i : ℕ;  h : x 1 - x 0 ≤ x (i + 1) - x i ∧ ↑i * (x 1 - x 0) ≤ x i  ⊢ x 1 - x 0 ≤ x (i.succ + 1) - x i.succ ∧ (↑i + 1) * (x 1 - x 0) ≤ x i.succ -/ constructor <;> linarith [a i]
  have b (i : ℕ) : ∫ x ~ (u i).1 + (u i).2, V x ≤ ∫ x ~ n.1 + n.2, V x := i.rec le_rfl fun i ↦ (row _).trans
  obtain ⟨c, _, h⟩ := up; obtain ⟨D, _, k⟩ := hN.1.bdd'
  --> c : ℝ;  left✝¹ : c > 0;  h : ∀ (x : X), c ≤ V x;  D : ℝ;  left✝ : D > 0
  --> k : ∀ (x : X × X), |N x.1 x.2| ≤ D
  generalize ∫ x ~ n.1 + n.2, V x = B at b
  --> B : ℝ;  b : ∀ (i : ℕ), ∫ x ~ (u i).1 + (u i).2, V x ≤ B
  have b (i) : tv (u i) ≤ B / c := by grw [← b i, ← h]; isplit [tv, tot_add]; field_simp; /-> ⊢ tot (u i).1 + tot (u i).2 ≤ tot (u i).1 + tot (u i).2 -/ rfl
  by_contra! l
  --> l : x 0 < x 1  ⊢ False
  obtain ⟨i, z⟩ := exists_nat_gt (B / c * (B / c * D) / (x 1 - x 0))
  --> i : ℕ;  z : B / c * (B / c * D) / (x 1 - x 0) < ↑i
  refine z.not_ge ((le_div_iff₀ (by cont)).2 ((a i).2.trans ((le_of_abs_le (abs_qq_le fun x y ↦ k (x, y))).trans ?_)))
  --> ⊢ tv (u i) * (tv (u i) * D) ≤ B / c * (B / c * D)
  have := le_trans (by cont : 0 ≤ tv (u 0)) (b 0)
  --> this : 0 ≤ B / c
  gcongr <;> exact b i

theorem lax_dom (hN : PSD N) (sy : ∀ x y, N x y = N y x) (sy' : ∀ x y, C x y = C y x) (L : X → Law X) (V : X → ℝ)
    (hC : ∀ x y, ∫ z ~ L x, N z y = C x y) (row : ∀ x, ∫ z ~ L x, V z ≤ V x) (hL : BK L) (hV : BM V) (up : UP V) : Dom C N := fun n m ↦ by
  --> ⊢ 2 * qq n m C ≤ qq n n N + qq m m N
  have := hN.1
  --> this : BM fun p => N p.1 p.2
  have : BM₂ C := by simp only [← hC]; /-> ⊢ BM fun p => ∫ z ~ L p.1, N z p.2 -/ cont
  have e (n m) : qq (sbind n L) m N = qq n m C := by isimp [qq, sd_sbind, ← hC, sd_int]
  grw [← e, hN.dom sy _ _, lax_op hN sy (sbind · L) V (fun _ _ ↦ by rw [e, e, qq_comm sy']) (fun _ ↦ by ipush [sbind]; grw [row, row]) hV up n]

def cl (s : ℝ) : ℝ := max (1 / 32) (min s 1e7)
theorem le_cl (s) : 1 / 32 ≤ cl s := le_max_left ..
theorem cl_le (s) : cl s ≤ 1e7 := max_le (by norm_num) (min_le_right ..)
theorem cl_eq (a : 1 / 32 ≤ s) (b : s ≤ 1e7) : cl s = s := by rw [cl, min_eq_left b, max_eq_right a]
theorem cl_S (Φ) : cl (S Φ) = S Φ := cl_eq (by linarith [one_le_S Φ]) (by linarith [S_le Φ])
theorem cl_pos (s) : 0 < cl s := by cont
@[fun_prop] theorem bm_cl : BM cl := ⟨by cont, _, fun s ↦ (abs_of_pos (cl_pos s)).trans_le (cl_le s)⟩

/-- The weight `1/ā` of a mixture of exponentials, without its factor `e^{t/32}`. -/
def mw (c : ℕ → ℝ) (t : ℝ) : ℝ := (∑ i ∈ range 12, c i * en (t * E_sg i))⁻¹

theorem le_mix {c : ℕ → ℝ} (h : ∀ i, 0 ≤ c i) (t) : c 0 ≤ ∑ i ∈ range 12, c i * en (t * E_sg i) :=
  (single_le_sum (a := 0) (by cont) (by simp)).trans' (by simp [E_sg])
theorem mw_nonneg {c : ℕ → ℝ} (h : ∀ i, 0 ≤ c i) (t) : 0 ≤ mw c t := inv_nonneg.2 ((h 0).trans (le_mix h t))
@[fun_prop] theorem bm_mw {c : X → ℕ → ℝ} {t : X → ℝ} (h : ∀ x i, 0 ≤ c x i) (b : ∀ i, BM (c · i)) (u : UP (c · 0)) (m : Measurable t) :
    BM fun x ↦ mw (c x) (t x) := .inv (by cont) (u.mono fun x ↦ le_mix (h x) _)

theorem Ker_mw (k) {c : ℕ → ℝ} (h : ∀ i, 0 < c i) (r : ℝ) (h0 : 0 ≤ r) (hs : 1 / 32 ≤ s) :
    ∑ i ∈ range 12, c i * Ker k (mw c) (1 / 32 + (E_sg i + r)) s = (1 / (r + s)) ^ (k + 1) := by
  rw [← sub_add_cancel (r + s) (1 / 32), add_sub_assoc, ← gam_en]
  --> ⊢ ∑ i ∈ range 12, c i * Ker k (mw c) (1 / 32 + (E_sg i + r)) s = ∫ t ~ gam ↑k, en (t * (r + (s - 1 / 32)))
  ipull [Ker, add_sub_cancel_left]; icongr t; isimp [← mul_add t, ← en_mul]
  --> t : ℝ
  --> ⊢ ∑ x ∈ range 12, c x * (mw c t * (en (t * E_sg x) * en (t * r) * en (t * (s - 1 / 32)))) = en (t * r) * en (t * (s - 1 / 32))
  refine .trans ?_ (inv_mul_cancel_left₀ ((h 0).trans_le (le_mix (by cont) t)).ne' _)
  --> ⊢ … = (∑ i ∈ range 12, c i * en (t * E_sg i))⁻¹ * ((∑ i ∈ range 12, c i * en (t * E_sg i)) * (en (t * r) * en (t * (s - 1 / 32))))
  rw [sum_mul, mul_sum, mw]; congr! 1; /-> a✝ : x✝ ∈ range 12  ⊢ c x✝ * (… * (en (t * E_sg x✝) * en (t * r) * en (t * (s - 1 / 32)))) = …⁻¹ * (c x✝ * en (t * E_sg x✝) * …) -/ ring

theorem lax (k : ℕ) (κ : X → X → ℝ) (c : X → ℕ → ℝ) (P : X → Law (X × Act × Survey)) (V : X → ℝ → ℝ) (C : X → X → ℝ → ℝ)
    (hN : PSD fun z z' : X × ℝ ↦ Ker k (mw (c z.1)) (cl z.2) (cl z'.2) * κ z.1 z'.1)
    (sy : ∀ x y, κ x y = κ y x ∧ C x y = C y x ∧ (c x = c y ∨ κ x y = 0))
    (hC : ∀ x y, ∀ p > 0, ∫ e ~ P x, κ e.1 y / (e.2.1.val + p * S e.2.2) ^ (k + 1) = C x y p)
    (row : ∀ x s, 1 / 32 ≤ s → s ≤ 1e7 →
      ∫ e ~ P x, ∑ i ∈ range 12, c e.1 i / (s * S e.2.2) ^ (k + 1) * V e.1 (1 / 32 + (E_sg i + e.2.1.val / (s * S e.2.2))) ≤ V x s)
    (h : BK P ∧ BM₂ κ ∧ (∀ x i, 0 < c x i) ∧ (∀ i, BM (c · i)) ∧ UP (c · 0) ∧ BM (fun z : X × ℝ ↦ V z.1 (cl z.2)) ∧ UP fun z : X × ℝ ↦ V z.1 (cl z.2) := by cont) :
    Dom (fun z z' : X × ℝ ↦ C z.1 z'.1 (cl z.2 * cl z'.2)) fun z z' ↦ Ker k (mw (c z.1)) (cl z.2) (cl z'.2) * κ z.1 z'.1 := by
  obtain ⟨_, _, c0, _, _, b, u⟩ := h
  --> left✝³ : BK P;  left✝² : BM fun p => κ p.1 p.2;  c0 : ∀ (x : X) (i : ℕ), 0 < c x i
  --> left✝¹ : ∀ (i : ℕ), BM fun x => c x i;  left✝ : UP fun x => c x 0;  b : BM fun z => V z.1 (cl z.2)
  --> u : UP fun z => V z.1 (cl z.2)
  have z (i) (hi : i ∈ range 12) (l : Act) (s Θ) := cl_eq (s := 1 / 32 + (E_sg i + l.val / (cl s * S Θ))) (by cont)
    (by grw [sg_le hi, l.3, ← le_cl, ← one_le_S]; /-> i : ℕ;  hi : i ∈ range 12;  l : Act;  s : ℝ;  Θ : Survey  ⊢ 1 / 32 + (11 * 3 ^ 5 + 250000 / (1 / 32 * 1)) ≤ 1e7 -/ norm_num)
  --> z : ∀ i ∈ range 12, ∀ (l : Act) (s : ℝ) (Θ : Survey), cl (1 / 32 + (E_sg i + l.val / (cl s * S Θ))) = 1 / 32 + (E_sg i + l.val / (cl s * S Θ))
  refine lax_dom hN (fun x y ↦ ?_) (fun x y ↦ by rw [(sy ..).2.1, mul_comm]) (fun z ↦ lbind (P z.1) fun e ↦ ∑ i ∈ range 12,
    wt (fun _ ↦ c e.1 i / (cl z.2 * S e.2.2) ^ (k + 1)) (pt (e.1, 1 / 32 + (E_sg i + e.2.1.val / (cl z.2 * S e.2.2))))) _
    (fun x y ↦ ?_) (fun x ↦ (row _ _ (le_cl _) (cl_le _)).trans_eq' ?_) (by cont) b u
  --> x y : X × ℝ
  --> ⊢ Ker k (mw (c x.1)) (cl x.2) (cl y.2) * κ x.1 y.1 = Ker k (mw (c y.1)) (cl y.2) (cl x.2) * κ y.1 x.1
  · obtain ⟨a, -, b | b⟩ := sy x.1 y.1 <;> simp only [← a, b, Ker_comm, mul_zero]
  --> x y : X × ℝ
  --> ⊢ ∫ z ~ lbind (P x.1) fun e => ∑ i ∈ range 12, wt (fun x_1 => c e.1 i / (cl x.2 * S e.2.2) ^ (k + 1)) (pt (e.1, 1 / 32 + (E_sg i + e.2.1.val / (cl x.2 * S e.2.2)))), Ker k (mw (c z.1)) (cl z.2) (cl y.2) * κ z.1 y.1 = C x.1 y.1 (cl x.2 * cl y.2)
  · ipush [← hC]; icongr e
    --> e : X × Act × Survey
    --> ⊢ ∑ x_1 ∈ range 12, c e.1 x_1 / (cl x.2 * S e.2.2) ^ (k + 1) * (Ker k (mw (c e.1)) (cl (1 / 32 + (E_sg x_1 + e.2.1.val / (cl x.2 * S e.2.2)))) (cl y.2) * κ e.1 y.1) = κ e.1 y.1 / (e.2.1.val + cl x.2 * cl y.2 * S e.2.2) ^ (k + 1)
    simp +contextual only [z, div_mul_eq_mul_div, ← mul_assoc, ← sum_div, ← sum_mul]
    --> ⊢ (∑ i ∈ range 12, c e.1 i * Ker k (mw (c e.1)) (1 / 32 + (E_sg i + e.2.1.val / (cl x.2 * S e.2.2))) (cl y.2)) * κ e.1 y.1 / (cl x.2 * S e.2.2) ^ (k + 1) = …
    rw [Ker_mw k (c0 _) _ (by cont) (le_cl _), mul_comm, one_div_pow, mul_one_div, div_div, ← mul_pow]; congr 2; /-> ⊢ (e.2.1.val / (cl x.2 * S e.2.2) + cl y.2) * (cl x.2 * S e.2.2) = e.2.1.val + cl x.2 * cl y.2 * S e.2.2 -/ field_simp
  --> x : X × ℝ
  --> ⊢ ∫ e ~ P x.1, ∑ i ∈ range 12, c e.1 i / (cl x.2 * S e.2.2) ^ (k + 1) * V e.1 (1 / 32 + (E_sg i + e.2.1.val / (cl x.2 * S e.2.2))) = ∫ z ~ lbind (P x.1) fun e => ∑ i ∈ range 12, wt (fun x_1 => c e.1 i / (cl x.2 * S e.2.2) ^ (k + 1)) (pt (e.1, 1 / 32 + (E_sg i + e.2.1.val / (cl x.2 * S e.2.2)))), V z.1 (cl z.2)
  · ipush; icongr e; /-> e : X × Act × Survey  ⊢ … = ∑ x_1 ∈ range 12, c e.1 x_1 / (cl x.2 * S e.2.2) ^ (k + 1) * V e.1 (cl (1 / 32 + (E_sg x_1 + e.2.1.val / (cl x.2 * S e.2.2)))) -/ simp +contextual only [z]

theorem inv_interp {θ x y : ℝ} (h0 : 0 ≤ θ) (h1 : θ ≤ 1) (e : s = (1 - θ) * x + θ * y) (hx : 0 < x := by cont) (hy : 0 < y := by cont) :
    1 / s ≤ (1 - θ) / x + θ / y ∧ (x ≤ y → y ≤ 1.102 * x → (1 - θ) / x + θ / y ≤ 1.0024 / s) := by
  have p : 0 < s := e ▸ convex_Ioi (0 : ℝ) hx hy (by cont : 0 ≤ 1 - θ) h0 (by ring)
  rw [div_le_iff₀ p, le_div_iff₀ p, show _ * s = 1 + θ * (1 - θ) * ((y - x) ^ 2 / (x * y)) by rw [e]; field_simp; /-> ⊢ ((1 - θ) * y + θ * x) * ((1 - θ) * x + θ * y) = x * y + θ * (1 - θ) * (y - x) ^ 2 -/ ring]
  --> ⊢ 1 ≤ 1 + θ * (1 - θ) * ((y - x) ^ 2 / (x * y)) ∧ (x ≤ y → y ≤ 1.102 * x → 1 + θ * (1 - θ) * ((y - x) ^ 2 / (x * y)) ≤ 1.0024)
  refine ⟨by cont, fun a b ↦ ?_⟩
  --> a : x ≤ y;  b : y ≤ 1.102 * x  ⊢ 1 + θ * (1 - θ) * ((y - x) ^ 2 / (x * y)) ≤ 1.0024
  grw [show θ * (1 - θ) ≤ 1 / 4 by linear_combination sq_nonneg (θ - 1 / 2),
    show (y - x) ^ 2 / (x * y) ≤ 0.0096 from (div_le_iff₀ (by cont)).2 (by nlinarith)]; /-> ⊢ 1 + 1 / 4 * 96e-4 ≤ 1.0024 -/ norm_num

def CC (γ : Law (Act × Survey)) (p : ℝ) : ℝ := ∫ e ~ γ, 1 / (e.1.val + p * S e.2)
def CV (γ : Law (Act × Survey)) (c f d : ℕ → ℝ) (s : ℝ) : ℝ := ∑ p ∈ range 4, ∑ i ∈ range 12, f p * (c i * CC γ (s * (1 / 32 + E_sg i + d p)))

theorem lax_fin [Fintype ι] (γ : ι → ι → Law (Act × Survey)) (p : ι → ℝ) (c f : ι → ℕ → ℝ) (d : ℕ → ℝ) (σ : X → ℝ) (u : ι → X → ℝ) (hA : E_A 4 ≤ 1.102)
    (sy : ∀ x y, γ x y = γ y x) (h : ∀ x, 0 < p x ∧ (∀ i, 0 < c x i) ∧ (∀ i, 0 < f x i) ∧ BM (u x))
    (row : ∀ n < 205, ∀ x, 1.0024 * ∑ y, p y * CV (γ x y) (c y) (f y) d (E_A (4 * n) / 32) ≤ ∑ i ∈ range 4, f x i / (E_A (4 * n) / 32 + d i))
    (d0 : ∀ i, 0 ≤ d i := by cont) (_ : Measurable σ := by cont) :
    Dom (fun Φ Ψ ↦ ∑ x, ∑ y, p x * u x Φ * (p y * u y Ψ * CC (γ x y) (cl (σ Φ) * cl (σ Ψ))))
      fun Φ Ψ ↦ ∑ x, Ker 0 (mw (c x)) (cl (σ Φ)) (cl (σ Ψ)) * (p x * (u x Φ * u x Ψ)) := by
  classical
  let _ : MeasurableSpace ι := ⊤
  simp only [forall_and] at h; obtain ⟨p0, c0, f0, _⟩ := h
  --> p0 : ∀ (x : ι), 0 < p x;  c0 : ∀ (x : ι) (i : ℕ), 0 < c x i;  f0 : ∀ (x : ι) (i : ℕ), 0 < f x i
  --> right✝ : ∀ (x : ι), BM (u x)
  have b (f : ι → ℝ) : BM f := .of_finite
  have up (f : ι → ℝ) (h : ∀ x, 0 < f x) : UP f := ⟨(Pi.exists_forall_pos_add_lt h).imp fun _ h ↦ ⟨h.1, fun x ↦ by linarith [h.2 x]⟩⟩
  have := b p; have (i : ℕ) := b (c · i); have (i : ℕ) := b (f · i); have := up _ (c0 · 0); have := up _ (f0 · 0)
  --> this✝³ : BM p;  this✝² : ∀ (i : ℕ), BM fun x => c x i;  this✝¹ : ∀ (i : ℕ), BM fun x => f x i
  --> this✝ : UP fun x => c x 0;  this : UP fun x => f x 0
  have := up _ p0; have : BK fun x : ι × ι ↦ γ x.1 x.2 := ⟨fun _ _ ↦ .of_finite⟩
  refine ((lax 0 (fun x y ↦ if x = y then 1 else 0) c (fun x ↦ ∑ y, wt (fun _ ↦ √(p x) * √(p y)) ((γ x y).map (y, ·)))
    (fun x s ↦ √(p x) * ∑ i ∈ range 4, f x i / (s + d i)) (fun x y s ↦ √(p x) * √(p y) * CC (γ x y) s) ?_
    (fun x y ↦ by grind) (fun x y s _ ↦ ?_) (fun x s h0 h1 ↦ ?_) (by simp only [sum_range_succ' _ 3]; cont)).comp univ (fun x Φ ↦ (x, σ Φ))
    fun x Φ ↦ √(p x) * u x Φ).congr (fun Φ Ψ ↦ ?_) fun Φ Ψ ↦ ?_
  --> ⊢ PSD fun z z' => Ker 0 (mw (c z.1)) (cl z.2) (cl z'.2) * if z.1 = z'.1 then 1 else 0
  · exact (psd_sum (s := univ) fun x ↦ (psd_Ker 0 (mw (c x)) fun z : ι × ℝ ↦ cl z.2).mul (psd_sq fun z ↦ if z.1 = x then 1 else 0)).congr
      fun x y ↦ by by_cases h : x.1 = y.1 <;> simp [h]
  --> x y : ι;  s : ℝ;  x✝ : s > 0
  --> ⊢ ∫ e ~ ∑ y, wt (fun x_1 => √(p x) * √(p y)) (FiniteMeasure.map (γ x y) fun x => (y, x)), (if e.1 = y then 1 else 0) / (e.2.1.val + s * S e.2.2) ^ (0 + 1) = √(p x) * √(p y) * CC (γ x y) s
  · ipush [ite_div, zero_add, pow_one, zero_div]; rw [Fintype.sum_eq_single y (by simp +contextual)]; simp only [if_true]; /-> ⊢ ∫ y_1 ~ γ x y, √(p x) * √(p y) * (1 / (y_1.1.val + s * S y_1.2)) = √(p x) * √(p y) * CC (γ x y) s -/ exact int_const_mul
  --> x : ι;  s : ℝ;  h0 : 1 / 32 ≤ s;  h1 : s ≤ 1e7
  --> ⊢ ∫ e ~ ∑ y, wt (fun x_1 => √(p x) * √(p y)) (FiniteMeasure.map (γ x y) fun x => (y, x)), ∑ i ∈ range 12, c e.1 i / (s * S e.2.2) ^ (0 + 1) * (√(p e.1) * ∑ i_1 ∈ range 4, f e.1 i_1 / (1 / 32 + (E_sg i + e.2.1.val / (s * S e.2.2)) + d i_1)) ≤ √(p x) * ∑ i ∈ range 4, f x i / (s + d i)
  · obtain ⟨n, hn, a, b⟩ := exists_cell (fun n ↦ E_A (4 * n) / 32) 204 (by simpa using h0) (by linarith [A_ge (x := 32e7) (4 * 204) 19])
    --> n : ℕ;  hn : n < 204;  a : E_A (4 * n) / 32 ≤ s;  b : s < E_A (4 * (n + 1)) / 32
    obtain ⟨θ, ⟨t0, t1⟩, e⟩ := segment_eq_image ℝ (E := ℝ) .. ▸ Icc_subset_segment ⟨a, b.le⟩
    --> θ : ℝ;  e : (fun θ => (1 - θ) • (E_A (4 * n) / 32) + θ • (E_A (4 * (n + 1)) / 32)) θ = s;  t0 : 0 ≤ θ
    --> t1 : θ ≤ 1
    have : 0 < s := by cont
    have k (y) : CV (γ x y) (c y) (f y) d s ≤ (1 - θ) * CV (γ x y) (c y) (f y) d (E_A (4 * n) / 32) + θ * CV (γ x y) (c y) (f y) d (E_A (4 * (n + 1)) / 32) := by
      simp only [CV, mul_sum, ← sum_add_distrib, mul_left_comm θ, mul_left_comm (1 - θ), ← mul_add]; gcongr with p _ i
      --> row : ∀ n < 205, ∀ (x : ι), 1.0024 * ∑ y, p✝ y * … ≤ …;  p0 : ∀ (x : ι), 0 < p✝ x;  this✝⁶ : BM p✝
      --> this✝¹ : UP p✝;  p : ℕ;  a✝¹ : p ∈ range 4;  i : ℕ;  a✝ : i ∈ range 12
      --> ⊢ CC (γ x y) (s * (1 / 32 + E_sg i + d p)) ≤ (1 - θ) * CC (γ x y) (E_A (4 * n) / 32 * (1 / 32 + E_sg i + d p)) + θ * CC (γ x y) (E_A (4 * (n + 1)) / 32 * (1 / 32 + E_sg i + d p))
      ipull [CC, mul_one_div]; imono z; /-> z : Act × Survey  ⊢ 1 / (z.1.val + (s / 32 * S z.2 + s * E_sg i * S z.2 + s * d p * S z.2)) ≤ (1 - θ) / (z.1.val + (E_A (4 * n) / 32 / 32 * S z.2 + E_A (4 * n) / 32 * E_sg i * S z.2 + E_A (4 * n) / 32 * d p * S z.2)) + θ / (z.1.val + (E_A (4 * n + 4) / 32 / 32 * S z.2 + E_A (4 * n + 4) / 32 * E_sg i * S z.2 + E_A (4 * n + 4) / 32 * d p * S z.2)) -/ exact (inv_interp t0 t1 (by simp only [← e, smul_eq_mul]; ring)).1
    trans √(p x) * ∑ y, p y * CV (γ x y) (c y) (f y) d s
    --> ⊢ … ≤ √(p x) * ∑ y, p y * CV (γ x y) (c y) (f y) d s
    · ipush [CV, sum_comm (s := range 4)]; rw [mul_sum]; gcongr with y; ipull [CC, mul_sum]; imono z; gcongr 2
      --> k : ∀ (y : ι), CV (γ x✝ y) (c y) (f y) d s ≤ (1 - θ) * CV (γ x✝ y) (c y) (f y) d (E_A (4 * n) / 32) + θ * CV (γ x✝ y) (c y) (f y) d (E_A (4 * (n + 1)) / 32)
      --> y : ι;  a✝² : y ∈ univ;  z : Act × Survey;  x : ℕ;  a✝¹ : x ∈ range 12;  i : ℕ;  a✝ : i ∈ range 4
      --> ⊢ √(p x✝) * √(p y) * (c y x / (s * S z.2) ^ 1 * (√(p y) * (f y i / (1 / 32 + (E_sg x + z.1.val / (s * S z.2)) + d i)))) ≤ √(p x✝) * (p y * (f y i * (c y x * (1 / (z.1.val + (s * (1 / 32) * S z.2 + s * E_sg x * S z.2 + s * d i * S z.2))))))
      field_simp; isimp [Real.sq_sqrt]; /-> ⊢ p y * (32 * z.1.val + s * S z.2 * (1 + 32 * E_sg x + 32 * d i)) ≤ (s * S z.2 + 32 * (s * S z.2 * E_sg x + z.1.val) + s * S z.2 * 32 * d i) * p y -/ linear_combination
    --> ⊢ √(p x) * ∑ y, p y * CV (γ x y) (c y) (f y) d s ≤ √(p x) * ∑ i ∈ range 4, f x i / (s + d i)
    gcongr _ * ?_; grw [k]
    --> ⊢ ∑ y, p y * ((1 - θ) * CV (γ x y) (c y) (f y) d (E_A (4 * n) / 32) + θ * CV (γ x y) (c y) (f y) d (E_A (4 * (n + 1)) / 32)) ≤ ∑ i ∈ range 4, f x i / (s + d i)
    have l : (1 - θ) * ∑ i ∈ range 4, f x i / (E_A (4 * n) / 32 + d i) + θ * ∑ i ∈ range 4, f x i / (E_A (4 * (n + 1)) / 32 + d i) ≤
        1.0024 * ∑ i ∈ range 4, f x i / (s + d i) := by
      simp only [mul_sum, ← sum_add_distrib, ← mul_div_left_comm (f x _), ← mul_add]; gcongr with i
      --> i : ℕ;  a✝ : i ∈ range 4
      --> ⊢ (1 - θ) / (E_A (4 * n) / 32 + d i) + θ / (E_A (4 * (n + 1)) / 32 + d i) ≤ 1.0024 / (s + d i)
      exact (inv_interp t0 t1 (by simp only [← e, smul_eq_mul]; ring)).2 (by gcongr; simp) (by grw [mul_add_one, A_add, hA]; /-> ⊢ E_A (4 * n) * 1.102 / 32 + d i ≤ 1.102 * (E_A (4 * n) / 32 + d i) -/ linarith [d0 i])
    simp only [mul_add (p _), mul_left_comm (p _), sum_add_distrib, ← mul_sum]
    --> ⊢ (1 - θ) * ∑ i, p i * CV (γ x i) (c i) (f i) d (E_A (4 * n) / 32) + θ * ∑ i, p i * CV (γ x i) (c i) (f i) d (E_A (4 * (n + 1)) / 32) ≤ ∑ i ∈ range 4, f x i / (s + d i)
    linear_combination (l + (1 - θ) * row n (by omega) x + θ * row (n + 1) (by omega) x) / 1.0024
  --> Φ Ψ : X
  --> ⊢ ∑ i, ∑ j, √(p i) * u i Φ * (√(p j) * u j Ψ * (√(p (i, σ Φ).1) * √(p (j, σ Ψ).1) * CC (γ (i, σ Φ).1 (j, σ Ψ).1) (cl (i, σ Φ).2 * cl (j, σ Ψ).2))) = …
  · congr! 2 with x _ y; ring_nf; isimp [Real.sq_sqrt]; /-> x : ι;  a✝¹ : x ∈ univ;  y : ι;  a✝ : y ∈ univ  ⊢ p x * u x Φ * p y * u y Ψ * CC (γ x y) (cl (σ Φ) * cl (σ Ψ)) = u x Φ * u y Ψ * CC (γ x y) (cl (σ Φ) * cl (σ Ψ)) * p x * p y -/ ring_nf
  --> Φ Ψ : X
  --> ⊢ ∑ i, ∑ j, √(p i) * u i Φ * (√(p j) * u j Ψ * (Ker 0 (mw (c (i, σ Φ).1)) (cl (i, σ Φ).2) (cl (j, σ Ψ).2) * if (i, σ Φ).1 = (j, σ Ψ).1 then 1 else 0)) = …
  · congr! 1 with x; simp; ring_nf; isimp [Real.sq_sqrt]; /-> x : ι;  a✝ : x ∈ univ  ⊢ p x * u x Φ * u x Ψ * … = u x Φ * u x Ψ * Ker 0 (mw (c x)) (cl (σ Φ)) (cl (σ Ψ)) * p x -/ ring_nf

end AP.Ex
end
end

section -- H.Pair
/-! The edge step on replicas, and the errors of the rule. -/

open MeasureTheory Finset Numerics

noncomputable section
set_option maxHeartbeats 400000

namespace AP.Hx
open Ex Nx

open Rx

abbrev St := ℝ × Pt
abbrev Ed := Act × (Act × Pt) × St

variable {X : Type*} [MeasurableSpace X] {i j k : ℕ} {ω : Law Act} {b m n : Rep} {ξ : SLaw St} {r s c u : ℝ} {A B : Pt}

def emb (n : Rep) : SLaw St := sbind n fun z ↦ pt (z.1.val, z.2)
def ed (ω : Law Act) (b : Rep) (ξ : SLaw St) : SLaw Ed := sprod (ω, 0) (sprod b ξ)
def er (e : Ed) : ℝ := e.1.val / (e.2.1.1.val * cl e.2.2.1)
def ef (k : ℕ) (e : Ed) : ℝ := (∏ a ∈ range k, min e.1.val ((e.2.1.2 a).val * (e.2.2.2 a).val)) / (e.2.1.1.val * cl e.2.2.1) ^ k
def nx (e : Ed) : Pt := fun a ↦ clip (e.1.val / ((e.2.1.2 a).val * (e.2.2.2 a).val))
def bw (k : ℕ) (s : ℝ) (A : Pt) : ℝ := (∏ a ∈ range k, √(A a).val) / √s ^ k
def β (k : ℕ) (n : Rep) : ℝ := ∫ z ~ av n, bw k z.1.val z.2
def eK (k : ℕ) (e e' : Ed) : ℝ := ef k e * ef k e' * kap k (nx e) (nx e')

theorem er_pos (e) : 0 < er e := by cont
theorem ef_pos (k e) : 0 < ef k e := by cont
theorem kap_pos (k A B) : 0 < kap k A B := by cont
theorem bw_nonneg (k s A) : 0 ≤ bw k s A := by cont
theorem _root_.Numerics.H_b_nonneg (s k) : 0 ≤ H_b s k := by cont
@[fun_prop] theorem bm_bw {f : X → ℝ} {A : X → Pt} (a : BM f) (b : UP f) (c : Measurable A) : BM fun x ↦ bw k (f x) (A x) := by cont
@[fun_prop] theorem bm_er : BM er := by cont
@[fun_prop] theorem up_er : UP er := by cont
@[fun_prop] theorem bm_ef : BM (ef k) := by cont
@[fun_prop] theorem measurable_nx : Measurable nx := by cont
@[fun_prop] theorem bm_eK : BM₂ (eK k) := by cont
@[fun_prop] theorem bm_I {f : X → ℝ} (a : BM f) (b : UP f) : BM fun x ↦ R_I k (f x) := by cont
theorem cl_val (a : Act) : cl a.val = a.val := by simpa using cl_S (sure a)
theorem er_le (e) : er e ≤ 8e6 := by grw [er, e.1.3, ← le_cl, ← Act.one_le]; /-> ⊢ 250000 / (1 * (1 / 32)) ≤ 8e6 -/ norm_num

theorem psd_kap (k) (A : X → Pt) (h : Measurable A := by cont) : PSD fun x y ↦ kap k (A x) (A y) :=
  k.rec (psd_const 1) fun k e ↦ (e.mul (psd_dot fun x ↦ sure (A x k))).congr (by simp [kap, prod_range_succ])
theorem kap_comm : kap k A B = kap k B A := by simp only [kap, min_comm]
theorem min_le_sqrt (a : 0 ≤ r) (b : 0 ≤ s) : min r s ≤ √r * √s := by
  rw [← Real.sqrt_mul a]; refine Real.le_sqrt_of_sq_le ?_; rw [sq]; /-> ⊢ min r s * min r s ≤ r * s -/ gcongr <;> simp
theorem kap_le (c r s u) (h : c * (r + s) ≤ 2 * u) (p : 0 < c ∧ 0 < r ∧ 0 < s := by cont) : kap k A B ≤ bw k r A / √(c ^ k) * (bw k s B / √(c ^ k)) * u ^ k := by
  obtain ⟨_, _, _⟩ := p
  --> left✝¹ : 0 < c;  left✝ : 0 < r;  right✝ : 0 < s
  have := two_mul_le_add_sq √r √s; isimp [Real.sq_sqrt] at this
  --> this : 2 * √r * √s ≤ r + s
  grw [← show c * √r * √s ≤ u by linear_combination (h + c * this) / 2, kap, min_le_sqrt (by cont) (by cont), prod_mul_distrib, bw, bw, mul_pow, mul_pow]
  --> ⊢ (∏ x ∈ range k, √(A x).val) * ∏ x ∈ range k, √(B x).val ≤ (∏ a ∈ range k, √(A a).val) / √r ^ k / √(c ^ k) * ((∏ a ∈ range k, √(B a).val) / √s ^ k / √(c ^ k)) * (c ^ k * √r ^ k * √s ^ k)
  field_simp; /-> ⊢ √(c ^ k) ^ 2 ≤ c ^ k -/ isimp [Real.sq_sqrt, le_rfl]
theorem ef_le (e) : ef k e * bw k (er e) (nx e) ≤ bw k e.2.1.1.val e.2.1.2 * bw k (cl e.2.2.1) e.2.2.2 := by
  simp only [ef, bw, pow_eq_prod_const, ← prod_div_distrib, ← prod_mul_distrib, div_mul_div_comm]; gcongr 1 with a
  --> a : ℕ;  a✝ : a ∈ range k
  --> ⊢ min e.1.val ((e.2.1.2 a).val * (e.2.2.2 a).val) * √(nx e a).val / (e.2.1.1.val * cl e.2.2.1 * √(er e)) ≤ √(e.2.1.2 a).val * √(e.2.2.2 a).val / (√e.2.1.1.val * √(cl e.2.2.1))
  have (l x : ℝ) (_ : 0 < l) (p : 0 < x) : min l x * √(max 1 (l / x)) ≤ √l * √x := by
    obtain ⟨e, -⟩ | ⟨e, -⟩ := max_cases 1 (l / x) <;> rw [e]
    --> e : max 1 (l / x) = 1  ⊢ min l x * √1 ≤ √l * √x
    · isimp [Real.sqrt_one, mul_one, min_le_sqrt]
    --> e : max 1 (l / x) = l / x  ⊢ min l x * √(l / x) ≤ √l * √x
    · grw [min_le_right, Real.sqrt_div' _ p.le, mul_div_left_comm, Real.div_sqrt]
  ipush [nx]; grw [this _ _ (by cont) (by cont)]; isimp [er, Real.sqrt_div, Real.sqrt_mul]; field_simp; /-> ⊢ √e.2.1.1.val ^ 2 * √(cl e.2.2.1) ^ 2 ≤ e.2.1.1.val * cl e.2.2.1 -/ isimp [Real.sq_sqrt, le_rfl]
theorem ef_kap (e) : ef k e * kap k (nx e) A = (∏ a ∈ range k, min e.1.val ((e.2.1.2 a).val * (e.2.2.2 a).val * (A a).val)) / (e.2.1.1.val * cl e.2.2.1) ^ k := by
  rw [ef, kap, div_mul_eq_mul_div, ← prod_mul_distrib]; congr! 2 with a; ipush [nx]
  --> a : ℕ;  a✝ : a ∈ range k
  --> ⊢ min e.1.val ((e.2.1.2 a).val * (e.2.2.2 a).val) * min (max 1 (e.1.val / ((e.2.1.2 a).val * (e.2.2.2 a).val))) (A a).val = …
  generalize r : (e.2.1.2 a).val * _ = x, A a = c; have p : 0 < x := r ▸ by cont
  --> x : ℝ;  c : Act;  r : (e.2.1.2 a).val * (e.2.2.2 a).val = x
  --> ⊢ min e.1.val x * min (max 1 (e.1.val / x)) c.val = min e.1.val (x * c.val)
  obtain h | h := le_total e.1.val x
  --> h : e.1.val ≤ x
  · simp [h, (div_le_one p).2 h, c.2, h.trans (le_mul_of_one_le_right p.le c.2)]
  --> h : x ≤ e.1.val
  · simp [h, (one_le_div p).2 h, mul_min_of_nonneg, p.le, mul_div_cancel₀, p.ne']

theorem Mr_eq {x} : Mr k ω m n i j x = pwr k i j * lv (ed ω m (emb n)) (fun e ↦ (Real.exp (-(N_t i * er e)) - 0 ^ k) * ef k e) nx j x := by
  ipush [lv, ed, emb, sd_sbind, Mr]; spull [← int_const_mul]; icongr l; scongr w z
  --> l : Act;  w z : Act × Pt
  --> ⊢ Mker k l.val (w.1.val * z.1.val) (fun a => (w.2 a).val * (z.2 a).val) i j x = pwr k i j * ((Real.exp (-(N_t i * er (l, w, z.1.val, z.2))) - 0 ^ k) * ef k (l, w, z.1.val, z.2) * ∏ a ∈ range j, gt1 (x a) (nx (l, w, z.1.val, z.2) a))
  by_cases h : j ≤ k <;> simp only [Mker, pwr, h, if_true, if_false, zero_mul, er, ef, cl_val]
  --> h : j ≤ k  ⊢ (long)
  rw [show range j = {a ∈ range k | a < j} by grind, prod_filter, ← mul_comm_div _ _ (∏ _ ∈ _, _), mul_assoc, mul_assoc, ← prod_mul_distrib]; congr! 3 with a
  --> a : ℕ;  a✝ : a ∈ range k
  --> ⊢ (if a < j then if (x a).val * ((w.2 a).val * (z.2 a).val) < l.val then (w.2 a).val * (z.2 a).val else 0 else min l.val ((w.2 a).val * (z.2 a).val)) = min l.val ((w.2 a).val * (z.2 a).val) * if a < j then … else 1
  ipush [gt1, nx, lt_max_iff, (x a).2.not_gt, false_or, lt_div_iff₀]; split_ifs with _ h <;> simp
  --> _ : a < j;  h : (x a).val * ((w.2 a).val * (z.2 a).val) < l.val  ⊢ (w.2 a).val * (z.2 a).val ≤ l.val
  grw [← h, ← (x a).2, one_mul]

theorem sy_ed (a : Symm k m) (b : Symm k n) (f : ℝ → ℝ) (h : Continuous f := by cont) : Sy k (ed ω m (emb n)) (fun e ↦ f (er e) * ef k e) nx := fun g σ _ ↦ by
  --> ⊢ (sd (ed ω m (emb n)) fun z => (fun e => f (er e) * ef k e) z * ∏ a, g (σ a) (nx z ↑a)) = sd (ed ω m (emb n)) fun z => (fun e => f (er e) * ef k e) z * ∏ a, g a (nx z ↑a)
  have := bm_er.map h
  --> this : BM fun x => f (er x)
  ipush [ed, emb, sd_sbind]; icongr l
  --> l : Act
  --> ⊢ (sd m fun x => sd n fun x_1 => f (er (l, x, x_1.1.val, x_1.2)) * ef k (l, x, x_1.1.val, x_1.2) * ∏ a, g (σ a) (nx (l, x, x_1.1.val, x_1.2) ↑a)) = sd m fun x => sd n fun x_1 => f (er (l, x, x_1.1.val, x_1.2)) * ef k (l, x, x_1.1.val, x_1.2) * ∏ a, g a (nx (l, x, x_1.1.val, x_1.2) ↑a)
  simpa only [qq, er, ef, nx, cl_val, prod_range, prod_mul_distrib, ← mul_assoc, mul_comm_div] using
    symm₂ a b (fun r s ↦ f (l.val / (r.val * s.val)) / (r.val * s.val) ^ k) (fun a r s ↦ min l.val (r.val * s.val) * g a (clip (l.val / (r.val * s.val)))) σ
theorem sy_rep (a : Symm k n) (i) : Sy k n (fun z ↦ Real.exp (-(N_t i * z.1.val))) (·.2) := fun g σ ↦ a (fun s ↦ Real.exp (-(N_t i * s.val))) g σ (by cont)

theorem Mr_comm : Mr k ω m n = Mr k ω n m := by ext; unfold Mr; icongr l; rw [sd_swap]; /-> x✝ : Pt;  l : Act  ⊢ (sd n fun t => sd m fun x => Mker k l.val (x.1.val * t.1.val) (fun a => (x.2 a).val * (t.2 a).val) x✝² x✝¹ x✝) = sd n fun w => sd m fun z => Mker k l.val (w.1.val * z.1.val) (fun a => (w.2 a).val * (z.2 a).val) x✝² x✝¹ x✝ -/ simp only [mul_comm]
theorem Gr_comm : Gr k ω b m n = Gr k ω b n m := by unfold Gr; icongr l; scongr u; rw [sd_swap (by simp only [Gker, ← div_div]; cont)]; /-> l : Act;  u : Act × Pt  ⊢ (sd n fun t => sd m fun x => Gker k l.val (u.1.val * x.1.val * t.1.val) fun a => (u.2 a).val * (x.2 a).val * (t.2 a).val) = sd n fun w => sd m fun z => Gker k l.val (u.1.val * w.1.val * z.1.val) fun a => (u.2 a).val * (w.2 a).val * (z.2 a).val -/ simp only [mul_right_comm]
theorem Gr_comm' : Gr k ω b m n = Gr k ω m b n := by unfold Gr; icongr l; rw [sd_swap (by simp only [Gker, ← div_div]; cont)]; /-> l : Act  ⊢ (sd m fun t => sd b fun x => sd n fun z => Gker k l.val (x.1.val * t.1.val * z.1.val) fun a => (x.2 a).val * (t.2 a).val * (z.2 a).val) = sd m fun u => sd b fun w => sd n fun z => Gker k l.val (u.1.val * w.1.val * z.1.val) fun a => (u.2 a).val * (w.2 a).val * (z.2 a).val -/ simp only [mul_comm]
theorem Mr_ssub : Mr k ω b (ssub m n) = Mr k ω b m - Mr k ω b n := by ext; /-> x✝ : Pt  ⊢ Mr k ω b (ssub m n) x✝² x✝¹ x✝ = (Mr k ω b m - Mr k ω b n) x✝² x✝¹ x✝ -/ ssplit [Pi.sub_apply, Mr, sd_ssub, int_sub]

/-- `k!` times the continuous dual norm of `M`, squared. -/
def MM (k : ℕ) (ζ : SLaw Ed) : ℝ := ∑ p ∈ range 12, H_m k p * qq ζ ζ fun e e' ↦ R_I k (er e' + (H_be k + (E_sg p + er e))) * eK k e e'

theorem be_mem (k) : 1 / 32 ^ min k 1 = H_be k ∧ 1 / 32 ≤ H_be k ∧ H_be k ≤ 1 := by cases k <;> norm_num [H_be]
theorem eK_le {r : Ed → ℝ} (p d) (u : 0 ≤ d ∧ ∀ e, r e = er e + d) (l : 2 * d ≤ E_sg p) (e e') :
    |eK k e e'| ≤ ef k e * bw k (r e) (nx e) / √(2 ^ k) * (ef k e' * bw k (r e') (nx e') / √(2 ^ k)) * (er e' + (H_be k + (E_sg p + er e))) ^ k := by
  have := u.1; grw [abs_of_pos (by cont), u.2, u.2, eK, kap_le 2 (er e + d) (er e' + d) (er e' + (H_be k + (E_sg p + er e))) (by linarith [be_mem k])]; /-> this : 0 ≤ d  ⊢ ef k e * ef k e' * (bw k (er e + d) (nx e) / √(2 ^ k) * (bw k (er e' + d) (nx e') / √(2 ^ k)) * …) ≤ ef k e * bw k (er e + d) (nx e) / √(2 ^ k) * (ef k e' * bw k (er e' + d) (nx e') / √(2 ^ k)) * (er e' + (H_be k + (E_sg p + er e))) ^ k -/ linear_combination
theorem av_ed : (∫ e ~ av (ed ω m (emb n)), ef k e * bw k (er e) (nx e) / √(2 ^ k)) ^ 2 ≤ (tot ω * β k m * β k n) ^ 2 / 2 ^ k := by
  grw [ef_le]; ipush [ed, emb]; isplit [cl_val, div_pow, Real.sq_sqrt, β]; /-> ⊢ ((∫ x ~ av m, bw k x.1.val x.2) * (tot ω * ∫ x ~ av n, bw k x.1.val x.2)) ^ 2 / 2 ^ k ≤ ((tot ω * ∫ x ~ av m, bw k x.1.val x.2) * ∫ x ~ av n, bw k x.1.val x.2) ^ 2 / 2 ^ k -/ linear_combination

variable (h : Facts) (hk : k < 61) (sm : Symm k m) (sn : Symm k n)
include h hk sm sn

theorem pairing (sb : Symm k b) {N} (e : ∀ i, ∀ j ≤ k, N i j = Nr b i j) :
    |Gr k ω m n b + ip 1 (Mr k ω m n) N| ≤ 2 * R_eps k / k.factorial / 2 ^ k * (tot ω * β k m * β k n * β k b) := by
  rw [ip_lv 1 hk (fun i ↦ sy_ed (ω := ω) sm sn fun r ↦ Real.exp (-(N_t i * r)) - 0 ^ k) (sy_rep sb) fun i j x ↦ by
    --> i j : ℕ;  x : Pt
    --> ⊢ 1 i j * (Mr k ω m n i j x * N i j x) = 1 i * pwr k i j * (lv (ed ω m (emb n)) (fun e => (Real.exp (-(N_t i * er e)) - 0 ^ k) * ef k e) nx j x * lv b (fun z => Real.exp (-(N_t i * z.1.val))) (fun x => x.2) j x)
    by_cases l : j ≤ k <;> simp [Mr_eq, pwr, e, l, mul_assoc, Nr, lv, gt1]]
  --> ⊢ |Gr k ω m n b + (∑ i ∈ range 110, N_c i * N_t i ^ k * (1 i * sd (ed ω m (emb n)) fun x => sd b fun y => (Real.exp (-(N_t i * er x)) - 0 ^ k) * ef k x * Real.exp (-(N_t i * y.1.val)) * kap k (nx x) y.2)) / ↑k.factorial| ≤ …
  have := eps_nonneg h k
  --> this : 0 ≤ R_eps k
  have a (e) (z : Act × Pt) : |(psi 110 k (er e + z.1.val) - 0 ^ k * psi 110 k z.1.val) * (ef k e * kap k (nx e) z.2) / k.factorial| ≤
      2 * R_eps k / k.factorial / 2 ^ k * (bw k e.2.1.1.val e.2.1.2 * bw k (cl e.2.2.1) e.2.2.2) * bw k z.1.val z.2 := by
    grw [abs_div, abs_mul, abs_sub, abs_mul, psi, psi, rule h k (by cont) (by linarith [er_le e, z.1.3]), rule h k z.1.2 (by linarith [z.1.3])]
    --> ⊢ (R_eps k / (er e + z.1.val) ^ k + |0 ^ k| * (R_eps k / z.1.val ^ k)) * |ef k e * kap k (nx e) z.2| / |↑k.factorial| ≤ …
    isimp [abs_of_nonneg]; grw [← ef_le, kap_le 2 (er e) z.1.val _ le_rfl, show 0 ^ k * (R_eps k / z.1.val ^ k) ≤ R_eps k / (er e + z.1.val) ^ k by cases k <;> simp; /-> hk : n✝ + 1 < 61;  sm : Symm (n✝ + 1) m;  sn : Symm (n✝ + 1) n;  sb : Symm (n✝ + 1) b;  e : ∀ (i j : ℕ), j ≤ n✝ + 1 → N i j = Nr b i j;  this : 0 ≤ R_eps (n✝ + 1)  ⊢ 0 ≤ R_eps (n✝ + 1) / (er e✝ + z.1.val) ^ (n✝ + 1) -/ cont]
    --> ⊢ (R_eps k / (er e + z.1.val) ^ k + R_eps k / (er e + z.1.val) ^ k) * (ef k e * (bw k (er e) (nx e) / √(2 ^ k) * (bw k z.1.val z.2 / √(2 ^ k)) * (er e + z.1.val) ^ k)) / ↑k.factorial ≤ 2 * R_eps k / ↑k.factorial / 2 ^ k * (ef k e * bw k (er e) (nx e)) * bw k z.1.val z.2
    field_simp; isimp [Real.sq_sqrt]; /-> ⊢ R_eps k * (1 + 1) * 2 ^ k ≤ R_eps k * 2 ^ k * 2 -/ linear_combination
  convert abs_sd (ed ω m (emb n)) fun e ↦ abs_sd b (a e) using 1
  swap; ipush [ed, emb]; isplit [cl_val, β]; /-> ⊢ 2 * R_eps k / ↑k.factorial / 2 ^ k * (((tot ω * ∫ z ~ av m, bw k z.1.val z.2) * ∫ z ~ av n, bw k z.1.val z.2) * ∫ z ~ av b, bw k z.1.val z.2) = 2 * R_eps k / ↑k.factorial / 2 ^ k * ((∫ z ~ av m, bw k z.1.val z.2) * ∫ z ~ av n, bw k z.1.val z.2) * (tot ω * ∫ z ~ av b, bw k z.1.val z.2) -/ ring
  --> ⊢ … = |sd (ed ω m (emb n)) fun e => sd b fun x => (psi 110 k (er e + x.1.val) - 0 ^ k * psi 110 k x.1.val) * (ef k e * kap k (nx e) x.2) / ↑k.factorial|
  have : Gr k ω m n b = ∮ e ~ ed ω m (emb n), ∮ z ~ b, (0 ^ k * R_I k z.1.val - R_I k (er e + z.1.val)) * (ef k e * kap k (nx e) z.2) / k.factorial := by
    ipush [ed, emb, sd_sbind, Gr]; icongr l; scongr u w z; rw [ef_kap]
    --> l : Act;  u w z : Act × Pt
    --> ⊢ (Gker k l.val (u.1.val * w.1.val * z.1.val) fun a => (u.2 a).val * (w.2 a).val * (z.2 a).val) = (0 ^ k * R_I k z.1.val - R_I k (er (l, u, w.1.val, w.2) + z.1.val)) * ((∏ a ∈ range k, min (l, u, w.1.val, w.2).1.val (((l, u, w.1.val, w.2).2.1.2 a).val * ((l, u, w.1.val, w.2).2.2.2 a).val * (z.2 a).val)) / ((l, u, w.1.val, w.2).2.1.1.val * cl (l, u, w.1.val, w.2).2.2.1) ^ k) / ↑k.factorial
    cases k <;> simp [Gker, R_I, er, cl_val, Nat.factorial]
    --> hk : 0 < 61;  sm : Symm 0 m;  sn : Symm 0 n;  sb : Symm 0 b
    --> e : ∀ (i j : ℕ), j ≤ 0 → N i j = Nr b i j;  this : 0 ≤ R_eps 0
    --> a : ∀ (e : Ed) (z : Act × Pt), |(psi 110 0 (er e + z.1.val) - 0 ^ 0 * psi 110 0 z.1.val) * (ef 0 e * kap 0 (nx e) z.2) / ↑(Nat.factorial 0)| ≤ 2 * R_eps 0 / ↑(Nat.factorial 0) / 2 ^ 0 * (bw 0 e.2.1.1.val e.2.1.2 * bw 0 (cl e.2.2.1) e.2.2.2) * bw 0 z.1.val z.2
    --> ⊢ Real.log (1 + l.val / (u.1.val * w.1.val * z.1.val)) = Real.log (l.val / (u.1.val * w.1.val) + z.1.val) - Real.log z.1.val
    · isimp [← Real.log_div]; congr 1; field_simp; /-> ⊢ u.1.val * w.1.val * z.1.val + l.val = l.val + u.1.val * w.1.val * z.1.val -/ ring
    --> hk : n✝ + 1 < 61;  sm : Symm (n✝ + 1) m;  sn : Symm (n✝ + 1) n;  sb : Symm (n✝ + 1) b
    --> e : ∀ (i j : ℕ), j ≤ n✝ + 1 → N i j = Nr b i j;  this : 0 ≤ R_eps (n✝ + 1)
    --> a : ∀ (e : Ed) (z : Act × Pt), |(psi 110 (n✝ + 1) (er e + z.1.val) - 0 ^ (n✝ + 1) * psi 110 (n✝ + 1) z.1.val) * (ef (n✝ + 1) e * kap (n✝ + 1) (nx e) z.2) / ↑(n✝ + 1).factorial| ≤ 2 * R_eps (n✝ + 1) / ↑(n✝ + 1).factorial / 2 ^ (n✝ + 1) * (bw (n✝ + 1) e.2.1.1.val e.2.1.2 * bw (n✝ + 1) (cl e.2.2.1) e.2.2.2) * bw (n✝ + 1) z.1.val z.2
    --> ⊢ (-∏ x ∈ range (n✝ + 1), min l.val ((u.2 x).val * (w.2 x).val * (z.2 x).val)) / ((↑n✝ + 1) * (l.val + u.1.val * w.1.val * z.1.val) ^ (n✝ + 1)) = -(↑n✝.factorial / (l.val / (u.1.val * w.1.val) + z.1.val) ^ (n✝ + 1) * ((∏ x ∈ range (n✝ + 1), min l.val ((u.2 x).val * (w.2 x).val * (z.2 x).val)) / (u.1.val * w.1.val) ^ (n✝ + 1))) / ((↑n✝ + 1) * ↑n✝.factorial)
    · isimp [div_add', div_pow]; /-> ⊢ … = -(↑n✝.factorial / ((l.val + z.1.val * (u.1.val * w.1.val)) ^ (n✝ + 1) / (u.1.val * w.1.val) ^ (n✝ + 1)) * …) / ((↑n✝ + 1) * ↑n✝.factorial) -/ field_simp
  congr 1; spull [this, sum_div]; scongr e z
  --> e : Ed;  z : Act × Pt
  --> ⊢ (0 ^ k * R_I k z.1.val - R_I k (er e + z.1.val)) * (ef k e * kap k (nx e) z.2) / ↑k.factorial + ∑ i ∈ range 110, N_c i * N_t i ^ k * (1 i * ((Real.exp (-(N_t i * er e)) - 0 ^ k) * ef k e * Real.exp (-(N_t i * z.1.val)) * kap k (nx e) z.2)) / ↑k.factorial = (psi 110 k (er e + z.1.val) - 0 ^ k * psi 110 k z.1.val) * (ef k e * kap k (nx e) z.2) / ↑k.factorial
  simp only [psi, mul_sub, sub_mul, sub_div, sum_sub_distrib, mul_sum, sum_mul, sum_div, Pi.one_apply, mul_add, neg_add, Real.exp_add]; ring_nf

theorem M_disc (h0 : k = 0 → ∮ _z ~ n, 1 = 0) :
    k.factorial * ip (N_W k)⁻¹ (Mr k ω m n) (Mr k ω m n) ≤ MM k (ed ω m (emb n)) + H_u k * R_eps k / 2 ^ k * (tot ω * β k m * β k n) ^ 2 := by
  have s (i) := sy_ed (ω := ω) sm sn fun r ↦ Real.exp (-(N_t i * r)) - 0 ^ k
  --> s : ∀ (i : ℕ), Sy k (ed ω m (emb n)) (fun e => (Real.exp (-(N_t i * er e)) - 0 ^ k) * ef k e) nx
  have := eps_nonneg h k
  --> this : 0 ≤ R_eps k
  rw [ip_lv (1 / N_w k ·) hk s s fun i j x ↦ by by_cases l : j ≤ k <;> simp [Mr_eq, N_W, pwr, l]; field_simp, mul_div_cancel₀ _ (by cont), mul_comm_div]
  --> ⊢ ∑ i ∈ range 110, N_c i * N_t i ^ k * (1 / N_w k i * sd (ed ω m (emb n)) fun x => sd (ed ω m (emb n)) fun y => (Real.exp (-(N_t i * er x)) - 0 ^ k) * ef k x * ((Real.exp (-(N_t i * er y)) - 0 ^ k) * ef k y) * kap k (nx x) (nx y)) ≤ MM k (ed ω m (emb n)) + H_u k * R_eps k * ((tot ω * β k m * β k n) ^ 2 / 2 ^ k)
  grw [← av_ed]
  --> ⊢ … ≤ MM k (ed ω m (emb n)) + H_u k * R_eps k * (∫ e ~ av (ed ω m (emb n)), ef k e * bw k (er e) (nx e) / √(2 ^ k)) ^ 2
  replace h0 (e : k = 0) : ∮ _z ~ ed ω m (emb n), 1 = 0 := by ipush [ed, emb, sd_sbind, h0 e]; /-> ⊢ (∫ x ~ ω, sd m fun x => 0) = 0 -/ simp [sd]
  generalize ed .. = ζ at h0 ⊢
  --> ζ : SLaw Ed;  h0 : k = 0 → (sd ζ fun _z => 1) = 0
  --> ⊢ ∑ i ∈ range 110, N_c i * N_t i ^ k * (1 / N_w k i * sd ζ fun x => sd ζ …) ≤ MM k ζ + H_u k * R_eps k * (∫ e ~ av ζ, …) ^ 2
  trans ∑ i ∈ range (110 + 22 * min k 1), N_c i * N_t i ^ k * ((∑ p ∈ range 12, H_m k p * Real.exp (-(N_t i * (H_be k + E_sg p)))) * lapq ζ er (eK k) (N_t i))
  --> ⊢ … ≤ ∑ i ∈ range (110 + 22 * min k 1), N_c i * N_t i ^ k * ((∑ p ∈ range 12, H_m k p * Real.exp (-(N_t i * (H_be k + E_sg p)))) * lapq ζ er (eK k) (N_t i))
  · have p (t) : 0 ≤ lapq ζ er (eK k) t := ((psd_sq fun e ↦ Real.exp (-(t * er e))).mul ((psd_sq (ef k)).mul (psd_kap k nx))).pos ζ
    refine (sum_le_sum fun i hi ↦ ?_).trans (sum_le_sum_of_subset_of_nonneg (range_mono le_self_add) (by cont))
    --> i : ℕ;  hi : i ∈ range 110
    --> ⊢ N_c i * N_t i ^ k * (1 / N_w k i * sd ζ fun x => sd ζ fun y => (Real.exp (-(N_t i * er x)) - 0 ^ k) * ef k x * ((Real.exp (-(N_t i * er y)) - 0 ^ k) * ef k y) * kap k (nx x) (nx y)) ≤ N_c i * N_t i ^ k * ((∑ p ∈ range 12, H_m k p * Real.exp (-(N_t i * (H_be k + E_sg p)))) * lapq ζ er (eK k) (N_t i))
    grw [← ((facts_H_Num h).2.2.1 k hk i (mem_range.1 hi)).1]; apply le_of_eq; congr 2
    --> ⊢ (sd ζ …) = lapq ζ er (eK k) (N_t i)
    cases k <;> simp [lapq, eK, qq]; simp [ef, kap]; ssplit [h0 rfl, sub_zero]; scongr x y; ring
  --> ⊢ ∑ i ∈ range (110 + 22 * min k 1), N_c i * N_t i ^ k * ((∑ p ∈ range 12, H_m k p * Real.exp (-(N_t i * (H_be k + E_sg p)))) * lapq ζ er (eK k) (N_t i)) ≤ …
  simp only [MM, H_u, sum_mul, mul_sum, ← sum_add_distrib]; rw [sum_comm]; gcongr with p hp
  --> p : ℕ;  hp : p ∈ range 12
  --> ⊢ ∑ x ∈ range (110 + 22 * min k 1), N_c x * N_t x ^ k * (H_m k p * Real.exp (-(N_t x * (H_be k + E_sg p))) * lapq ζ er (eK k) (N_t x)) ≤ (H_m k p * qq ζ ζ fun e e' => R_I k (er e' + (H_be k + (E_sg p + er e))) * eK k e e') + H_m k p * R_eps k * …
  grw [av, mul_assoc, ← exp_disc h (m := min k 1) (by omega) (by omega) _ (fun e e' ↦ by
    --> e e' : Ed
    --> ⊢ 1 / 32 ^ min k 1 ≤ er e' + (H_be k + (E_sg p + er e)) ∧ er e' + (H_be k + (E_sg p + er e)) ≤ 20000000
    constructor <;> linarith [be_mem k, E_sg_nonneg p, sg_le hp, er_le e, er_le e', up_er.pos e, up_er.pos e']) (eK_le p 0 (r := er) (by simp) (by rw [mul_zero]; cont)), ← le_abs_self, ← mul_add, add_sub_cancel, mul_sum]
  --> ⊢ … ≤ ∑ i ∈ range (110 + 22 * min k 1), H_m k p * (N_c i * N_t i ^ k * qq ζ ζ fun x y => Real.exp (-(N_t i * (er y + (H_be k + (E_sg p + er x))))) * eK k x y)
  gcongr 1; apply le_of_eq; spull [lapq]; scongr e e'; simp only [mul_add, neg_add, Real.exp_add]; /-> x : ℕ;  a✝ : x ∈ range (110 + 22 * min k 1);  e e' : Ed  ⊢ N_c x * N_t x ^ k * (H_m k p * (Real.exp (-(N_t x * H_be k)) * Real.exp (-(N_t x * E_sg p))) * (Real.exp (-(N_t x * er e)) * Real.exp (-(N_t x * er e')) * eK k e e')) = H_m k p * (N_c x * N_t x ^ k * (Real.exp (-(N_t x * er e')) * (Real.exp (-(N_t x * H_be k)) * (Real.exp (-(N_t x * E_sg p)) * Real.exp (-(N_t x * er e)))) * eK k e e')) -/ ring

omit h hk sm sn in
theorem MM_le (h0 : k ≠ 0) (ζ) : MM k ζ ≤ ∑ p ∈ range 12, H_m k p * ((k - 1).factorial / 2 ^ k * (∫ e ~ av ζ, ef k e * bw k (er e + E_sg p / 2) (nx e)) ^ 2) := by
  unfold MM; gcongr with p; ipull [sq]; refine le_of_abs_le (abs_sd _ fun e ↦ abs_sd _ fun e' ↦ ?_)
  --> p : ℕ;  a✝ : p ∈ range 12;  e e' : Ed
  --> ⊢ |(fun e e' => R_I k (er e' + (H_be k + (E_sg p + er e))) * eK k e e') e e'| ≤ ↑(k - 1).factorial / 2 ^ k * (… * (ef k e' * bw k (er e' + E_sg p / 2) (nx e')))
  grw [abs_mul, eK_le p (E_sg p / 2) ⟨by cont, fun _ ↦ rfl⟩ (by linarith), R_I, if_neg h0, abs_of_pos (by cont)]; field_simp; /-> ⊢ 2 ^ k ≤ √(2 ^ k) ^ 2 -/ rw [Real.sq_sqrt (by cont)]

end AP.Hx
end
end

section -- P.Law
/-! The laws of the atoms, and `rep k`. -/

open MeasureTheory Finset Numerics

noncomputable section
set_option maxHeartbeats 400000

namespace AP.Px
open Ex Nx Qx Hx

variable {X ι : Type*} [MeasurableSpace X] {I : Finset ι} {φ ψ : SLaw Act} {m x ξ : ℝ} {f u F : ℝ → ℝ} {g : Act → ℝ} {c : ℕ → ℕ → ℝ} {j k p q R : ℕ}

def sp (m x : ℝ) : SLaw Act := (m.toNNReal • pt (clip x), (-m).toNNReal • pt (clip x))
def sl (f u : ℝ → ℝ) : SLaw Act := sbind (swt (fun x ↦ (1 - -1) * f x.1) (unif.map fun θ ↦ clamp (θ.1 * 1 + (1 - θ.1) * -1), 0)) fun x ↦ pt (clip (u x.1))

@[ipush] theorem sd_sp : sd (sp m x) g = m * g (clip x) := by ipush [sd, sp, Real.coe_toNNReal', ← sub_mul, max_zero_sub_max_neg_zero_eq_self]
@[ipush] theorem av_sp (h : BM g) : ∫ a ~ av (sp m x), g a = |m| * g (clip x) := by ipush [av, sp, Real.coe_toNNReal', ← add_mul, max_zero_add_max_neg_zero_eq_abs_self]
theorem sd_sl (a : Continuous f) (b : Continuous u) (h : BM g) : sd (sl f u) g = ∫ x in -1..1, f x * g (clip (u x)) := by
  ipush [sl, sd_sbind, sd_swt, clamp_val (seg_mem neg_one_mem one_mem _), Qx.int_seg, mul_assoc, int_const_mul]
theorem av_sl (a : Continuous f) (b : Continuous u) (h : BM g) : ∫ a ~ av (sl f u), g a = ∫ x in -1..1, |f x| * g (clip (u x)) := by
  ipush [sl]; ipush [av, swt, clamp_val (seg_mem neg_one_mem one_mem _), Qx.int_seg, add_zero]
  --> ⊢ (∫ y ~ unif, max ((1 - -1) * f (↑y * 1 + (1 - ↑y) * -1)) 0 * g (clip (u (↑y * 1 + (1 - ↑y) * -1)))) + ∫ y ~ unif, max (-((1 - -1) * f (↑y * 1 + (1 - ↑y) * -1))) 0 * g (clip (u (↑y * 1 + (1 - ↑y) * -1))) = (1 - -1) * ∫ θ ~ unif, |f (↑θ * 1 + (1 - ↑θ) * -1)| * g (clip (u (↑θ * 1 + (1 - ↑θ) * -1)))
  ipull [← add_mul, max_zero_add_max_neg_zero_eq_abs_self]; /-> ⊢ ∫ x ~ unif, |(1 - -1) * f (↑x + (1 - ↑x) * -1)| * g (clip (u (↑x + (1 - ↑x) * -1))) = ∫ x ~ unif, (1 - -1) * (|f (↑x + (1 - ↑x) * -1)| * g (clip (u (↑x + (1 - ↑x) * -1)))) -/ norm_num [mul_assoc]
theorem av_add {n m : SLaw X} : av (n + m) = av n + av m := add_add_add_comm ..
theorem av_sum {n : ι → SLaw X} : av (∑ i ∈ I, n i) = ∑ i ∈ I, av (n i) := by simp only [av, Prod.fst_sum, Prod.snd_sum, sum_add_distrib]
theorem sd_sum_law {n : ι → SLaw X} {f} (h : BM f) : sd (∑ i ∈ I, n i) f = ∑ i ∈ I, sd (n i) f := by ipush [sd, Prod.fst_sum, Prod.snd_sum, sum_sub_distrib]

def scube (φ : SLaw Act) : ℕ → SLaw Pt
  | 0 => (pt 1, 0)
  | j + 1 => sbind (sprod φ (scube φ j)) fun p ↦ pt (Nx.cons p.1 p.2)
theorem sd_scube (g : ℕ → Act → ℝ) (h : ∀ a, BM (g a)) : ∮ x ~ scube φ j, ∏ a ∈ range j, g a (x a) = ∏ a ∈ range j, sd φ (g a) := by
  induction j generalizing g with
  --> ⊢ (sd (scube φ 0) fun x => ∏ a ∈ range 0, g a (x a)) = ∏ a ∈ range 0, sd φ (g a)
  | zero => simp [scube, sd]
  --> e : ∀ (g : ℕ → Act → ℝ), (∀ (a : ℕ), BM (g a)) → (sd (scube φ j) fun x => ∏ a ∈ range j, g a (x a)) = ∏ a ∈ range j, sd φ (g a)
  --> ⊢ (sd (scube φ (j + 1)) fun x => ∏ a ∈ range (j + 1), g a (x a)) = ∏ a ∈ range (j + 1), sd φ (g a)
  | succ j e => ipush [scube, sd_sbind]; /-> ⊢ (sd φ fun x => sd (scube φ j) fun y => ∏ x_1 ∈ range (j + 1), g x_1 (Nx.cons x y x_1)) = ∏ a ∈ range (j + 1), sd φ (g a) -/ ssplit [prod_range_succ', cons_zero, cons_succ, e fun a ↦ g (a + 1)]
theorem av_scube : av (scube φ j) = cube (av φ) j := by induction j <;> refine law_ext_bm fun f _ ↦ ?_ <;> simp (disch := cont) only [typevec, scube, cube, *]

def vv (c : ℕ → ℝ) (q : ℕ) (ξ : ℝ) : ℝ := ev P_D c ξ * (-N_H / 2 * (q + 1 + ξ)).exp
def dc (c : ℕ → ℝ) (d : ℕ) : ℝ := (if d < P_D - 1 then c (d + 1) else 0) - N_H / 2 * c d
def law (m : ℝ) (c : ℕ → ℕ → ℝ) : SLaw Act :=
  ∑ q ∈ range 17, sp ((if q = 0 then m else vv (c (q - 1)) (q - 1) 1) - if q < 16 then vv (c q) q (-1) else 0) (sx q (-1)) + ∑ q ∈ range 16, sl (-vv (dc (c q)) q ·) (sx q)
def act (c : ℕ → ℝ) (q : ℕ) (f : ℝ → ℝ) : ℝ := vv c q 1 * f (sx q 1) - vv c q (-1) * f (sx q (-1)) - ∫ x in -1..1, vv (dc c) q x * f (sx q x)

theorem sx_succ : sx (q + 1) (-1) = sx q 1 := by push_cast [sx]; /-> ⊢ Real.exp (N_H * (↑q + 1 + 1 / 2) + N_H / 2 * -1) = Real.exp (N_H * (↑q + 1 / 2) + N_H / 2 * 1) -/ ring_nf
theorem int_clip (F : ℝ → ℝ → ℝ) (h : q ∈ range 16) : ∫ x in -1..1, F x (clip (sx q x)).val = ∫ x in -1..1, F x (sx q x) :=
  intervalIntegral.integral_congr fun _ k ↦ by rw [clip_sx (mem_range.1 h) (by simpa using k)]

theorem sd_law' (f : ℝ → ℝ) (h : BM f := by cont) : ∮ a ~ law m c, f a.val = m * f 1 + ∑ q ∈ range 16, act (c q) q f := by
  ipush [law, sd_add_law, sd_sum_law, sd_sl, sub_mul, sum_sub_distrib, act]
  rw [sum_range_succ', sum_range_succ _ 16, sum_congr rfl fun q ↦ int_clip (-vv (dc (c q)) q · * f ·), show sx 0 (-1) = 1 by simp [sx_eq]]
  simp +contextual [sx_succ, clip_sx, -sum_ite_irrel, ← mem_range]; simp [clip]; /-> ⊢ ∑ x ∈ range 16, vv (c x) x 1 * f (sx x 1) + m * f 1 - ∑ x ∈ range 16, vv (c x) x (-1) * f (sx x (-1)) + -∑ x ∈ range 16, ∫ (x_1 : ℝ) in -1..1, vv (dc (c x)) x x_1 * f (sx x x_1) = m * f 1 + (∑ x ∈ range 16, vv (c x) x 1 * f (sx x 1) - ∑ x ∈ range 16, vv (c x) x (-1) * f (sx x (-1)) - ∑ x ∈ range 16, ∫ (x_1 : ℝ) in -1..1, vv (dc (c x)) x x_1 * f (sx x x_1)) -/ ring

theorem vv_deriv (c q ξ) : HasDerivAt (vv c q) (vv (dc c) q ξ) ξ := ((ev_deriv ..).mul (((hasDerivAt_id' ξ).const_add _).const_mul _).exp).congr_deriv (by
    --> ⊢ ev (P_D - 1) (fun d => c (d + 1)) ξ * Real.exp (-N_H / 2 * (↑q + 1 + ξ)) + ev P_D c ξ * (Real.exp (-N_H / 2 * (↑q + 1 + ξ)) * (-N_H / 2 * 1)) = vv (dc c) q ξ
    rw [← ev_pad _ (Nat.sub_le _ 1)]; simp only [vv, ev, dc, sub_mul, sum_sub_distrib, mul_assoc, ← mul_sum]; /-> ⊢ (∑ x ∈ range P_D, (if x < P_D - 1 then c (x + 1) else 0) * P_dp x ξ) * Real.exp (-N_H / 2 * (↑q + 1 + ξ)) + (∑ d ∈ range P_D, c d * P_dp d ξ) * … = (∑ x ∈ range P_D, (if x < P_D - 1 then c (x + 1) else 0) * P_dp x ξ) * Real.exp (-N_H / 2 * (↑q + 1 + ξ)) - N_H / 2 * ((∑ i ∈ range P_D, c i * P_dp i ξ) * Real.exp (-N_H / 2 * (↑q + 1 + ξ))) -/ ring)
theorem law_gt (s : Act) : ∮ a ~ law m c, (if s.val < a.val then 1 else 0) = pw (fun q ↦ vv (c q) q) s := (sd_law' fun a ↦ if s.val < a then 1 else 0).trans <| by
  --> ⊢ ((m * if s.val < 1 then 1 else 0) + ∑ q ∈ range 16, act (c q) q fun a => if s.val < a then 1 else 0) = pw (fun q => vv (c q) q) s
  simp (disch := cont) [act, fun c q ↦ cell (vv_deriv c q) q s, pw_eq, s.2.not_gt]
theorem atom_law : Atom (law m c) Act.val m fun q ↦ vv (c q) q := .of_pw ((sd_law' fun _ ↦ 1).trans <| by
  --> ⊢ (m * 1 + ∑ q ∈ range 16, act (c q) q fun x => 1) = m
  simp (disch := cont) [act, intervalIntegral.integral_eq_sub_of_hasDerivAt fun _ _ ↦ vv_deriv ..]) law_gt

def lw (k p : ℕ) : SLaw Act := law (P_X 0 k p 0) (P_c k p)
def bl (j : ℕ) : SLaw Act := law (P_bm j) (P_c1 j)

theorem atom_bl (j) : Atom (bl j) Act.val (P_bm j) fun p ξ ↦ ev P_D (P_c1 j p) ξ / sx p ξ ^ 1 := by
  convert! @atom_law (P_bm j) (P_c1 j) using 3 with p; /-> p : ℕ;  x✝ : ℝ  ⊢ ev P_D (P_c1 j p) x✝ / sx p x✝ ^ 1 = vv (P_c1 j p) p x✝ -/ cases p <;> simp [vv, ev, P_c1, sx_eq, div_eq_mul_inv, Real.exp_neg]

theorem _root_.Numerics.P_J_pos (s k) : 0 < P_J s k := Nat.succ_pos _
theorem sum_grid {M : Type*} [AddCommMonoid M] (f : ℕ → M) (n J) : ∑ i ∈ range (n * J), f i = ∑ q ∈ range n, ∑ j ∈ range J, f (q * J + j) := by
  induction n <;> simp [add_mul, sum_range_add, *]
theorem grid {J} (h : j < J) : (q * J + j) / J = q ∧ (q * J + j) % J = j := (Nat.div_mod_unique (by omega)).2 ⟨by ring, h⟩

def Op (φ : SLaw Act) (F : ℝ → ℝ) (z : ℝ) : ℝ := ∮ a ~ φ, F (z * a.val)
def Kr (F : ℝ → ℝ) : Prop := BM F ∧ ∀ z, 1 ≤ z → F z = F 1
def VV (F : ℝ → ℝ) (R : ℕ) (ξ : ℝ) : ℝ := P_rt R ξ * F (P_rt R ξ ^ 2)⁻¹
def Ln (s k p R : ℕ) (G : ℕ → ℕ → ℝ) : ℝ := ∑ i ∈ range (P_len s k R), P_X s k p i * G (R + i / P_J s k) (i % P_J s k)

theorem lt_len {s i} : i ∈ range (P_len s k R) ↔ i / P_J s k < if s = 0 then 16 - R else 1 := by rw [Nat.div_lt_iff_lt_mul (P_J_pos ..), mem_range, P_len]
theorem len_le (s k R) : P_len s k R ≤ if s = 1 then 24 else 160 := by
  unfold P_len; split; grw [show P_J s k ≤ 10 by grind [P_J]]; /-> h✝ : s = 0  ⊢ (16 - R) * 10 ≤ if s = 1 then 24 else 160 -/ all_goals grind [P_J]
theorem Ln_congr {s G G'} (r : R < 16) (e : ∀ R < 16, ∀ j, G R j = G' R j) : Ln s k p R G = Ln s k p R G' := sum_congr rfl fun i l ↦ by rw [e]; /-> ⊢ R + i / P_J s k < 16 -/ grind [lt_len.1 l]
theorem Ln_comm {s} {G : ℕ → ℕ → ℕ → ℝ} : Ln s k p R (fun R a ↦ Ln s k q R (G · a)) = Ln s k q R fun R b ↦ Ln s k p R (G · · b) := by
  simp only [Ln, mul_sum]; rw [sum_comm' fun a b ↦ ?_]; congr! 2; /-> a✝¹ : x✝¹ ∈ range (P_len s k R);  a✝ : x✝ ∈ range (P_len s k (R + x✝¹ / P_J s k))  ⊢ P_X s k p x✝ * (P_X s k q x✝¹ * G (R + x✝ / P_J s k + x✝¹ / P_J s k) (x✝ % P_J s k) (x✝¹ % P_J s k)) = P_X s k q x✝¹ * (P_X s k p x✝ * G (R + x✝¹ / P_J s k + x✝ / P_J s k) (x✝ % P_J s k) (x✝¹ % P_J s k)) -/ rw [mul_left_comm, add_right_comm]
  --> a b : ℕ
  --> ⊢ a ∈ range (P_len s k R) ∧ b ∈ range (P_len s k (R + a / P_J s k)) ↔ a ∈ range (P_len s k (R + b / P_J s k)) ∧ b ∈ range (P_len s k R)
  simp only [lt_len]; generalize a / _ = a, b / _ = b; /-> ⊢ ((a < if s = 0 then 16 - R else 1) ∧ b < if s = 0 then 16 - (R + a) else 1) ↔ (a < if s = 0 then 16 - (R + b) else 1) ∧ b < if s = 0 then 16 - R else 1 -/ grind
theorem Ln_mul {s} {G : ℕ → ℕ → ℝ} : Ln s k p R (G · · * x) = Ln s k p R G * x := by simp only [Ln, sum_mul, mul_assoc]
theorem Ln_sum {s} {G : ι → ℕ → ℕ → ℝ} : Ln s k p R (∑ i ∈ I, G i · ·) = ∑ i ∈ I, Ln s k p R (G i) := by simp only [Ln, mul_sum, sum_comm (t := I)]

theorem Kr.flat (h : Kr F) (l : 1 ≤ x) : Op φ F x = (∮ _a ~ φ, 1) * F 1 := by rw [← sd_mul_const]; scongr a; /-> a : Act  ⊢ F (x * a.val) = 1 * F 1 -/ rw [h.2 _ (by cont), one_mul]
theorem Kr.op (h : Kr F) : Kr (Op φ F) := have := h.1; ⟨by cont, fun _ l ↦ by rw [h.flat l, h.flat le_rfl]⟩
theorem Kr.comm (h : Kr F) : Op φ (Op ψ F) = Op ψ (Op φ F) := by have := h.1; ext; unfold Op; rw [sd_swap]; /-> this : BM F;  x✝ : ℝ  ⊢ (sd ψ fun t => sd φ fun x => F (x✝ * x.val * t.val)) = sd ψ fun a => sd φ fun a_1 => F (x✝ * a.val * a_1.val) -/ simp only [mul_right_comm]

def rep (k : ℕ) : Rep := ∑ p ∈ range (P_N k), sprod (∑ j ∈ range (P_J 1 k), sp (P_f k p j) (N_sg k j)) (scube (lw k p) k)

theorem symm_rep : Symm k (rep k) := fun f g σ u v ↦ by
  --> ⊢ (sd (rep k) fun z => f z.1 * ∏ a, g (σ a) (z.2 ↑a)) = sd (rep k) fun z => f z.1 * ∏ a, g a (z.2 ↑a)
  have (g : Fin k → Act → ℝ) (_ : ∀ a, BM (g a)) (φ) := @sd_scube φ k (fun a s ↦ if h : a < k then g ⟨a, h⟩ s else 0) fun _ ↦ by split_ifs <;> cont
  --> this : ∀ (g : Fin k → Act → ℝ), (∀ (a : Fin k), BM (g a)) → ∀ (φ : SLaw Act), (sd (scube φ k) fun x => ∏ a ∈ range k, if h : a < k then g ⟨a, h⟩ (x a) else 0) = ∏ a ∈ range k, sd φ fun s => if h : a < k then g ⟨a, h⟩ s else 0
  simp [prod_range, -Prod.forall] at this; /-> this : ∀ (g : Fin k → Act → ℝ), (∀ (a : Fin k), BM (g a)) → ∀ (φ : SLaw Act), (sd (scube φ k) fun x => ∏ x_1, g x_1 (x ↑x_1)) = ∏ x, sd φ fun s => g x s -/ ssplit [rep, sd_sum_law, sd_sprod, this g, this (g <| σ ·), fun φ ↦ Equiv.prod_comp σ (∮ s ~ φ, g · s)]

variable (h : Facts) (hk : k < 61)
include h hk

theorem expand (hp : p < P_NA k) (K : Kr F) (l : ξ ≤ 1) (r : R < 16) : VV (Op (lw k p) F) R ξ = Ln 0 k p R fun R j ↦ VV (Op (bl j) F) R ξ := by
  have := K.1
  --> this : BM F
  have e (q z) : act (P_c k p q) q (F <| z * ·) = ∑ j ∈ range (P_J 0 k), P_X 0 k p (q * P_J 0 k + j) * act (P_B j) q (F <| z * ·) := by
    have a (x) : vv (P_c k p q) q x = ∑ j ∈ range (P_J 0 k), P_X 0 k p (q * P_J 0 k + j) * vv (P_B j) q x ∧
        vv (dc (P_c k p q)) q x = ∑ j ∈ range (P_J 0 k), P_X 0 k p (q * P_J 0 k + j) * vv (dc (P_B j)) q x := by
      simp only [vv, ev, ← mul_assoc, mul_sum, ← sum_mul, sum_comm (t := range P_D)]
      simp [dc, P_c, mul_sub, mul_sum, mul_left_comm]
    simp only [act, a, sum_mul, mul_sub, sum_sub_distrib, mul_assoc, ← intervalIntegral.integral_const_mul]
    rw [intervalIntegral.integral_finsetSum fun _ _ ↦ .const_mul (.continuousOn_mul (by exact ii_bm) (by cont)) _]
  have x (q) (l : q ∈ range 16) (j) : P_X 0 k p (q * P_J 0 k + j) * P_bm j = if q = 0 then if j = 0 then P_X 0 k p 0 else 0 else 0 := by
    have := ((facts_P_Tab h).2.1 k hk p (by omega)).2.1 (q - 1) (by grind)
    --> this : P_x (P_id 0 k p) ((q - 1 + 1) * P_J 0 k) = 0
    cases j <;> cases q <;> simp [P_bm] at this ⊢; /-> l : n✝ + 1 ∈ range 16;  this : P_x (P_id 0 k p) ((n✝ + 1) * P_J 0 k) = 0  ⊢ P_X 0 k p ((n✝ + 1) * P_J 0 k) = 0 -/ simp [P_X, P_z, this]
  have b (j q) : VV (Op (bl j) F) (R + q) ξ = P_bm j * VV F (R + q) ξ + P_rt R ξ * act (P_B j) q (F <| (P_rt R ξ ^ 2)⁻¹ * ·) := by
    have a (c x) : P_rt (R + q) ξ * (vv c 0 x * F ((P_rt (R + q) ξ ^ 2)⁻¹ * sx 0 x)) = P_rt R ξ * (vv c q x * F ((P_rt R ξ ^ 2)⁻¹ * sx q x)) := by
      simp only [P_rt, vv, sx, mul_comm (ev ..), ← mul_assoc, sq, ← Real.exp_add, ← Real.exp_neg]; push_cast; ring_nf
    rw [VV, VV, Op, bl, sd_law' (F <| _ * ·), sum_range_succ']; unfold P_c1
    --> ⊢ P_rt (R + q) ξ * (P_bm j * F ((P_rt (R + q) ξ ^ 2)⁻¹ * 1) + ((∑ k ∈ range 15, act (fun d => if k + 1 = 0 then P_B j d else 0) (k + 1) fun x => F ((P_rt (R + q) ξ ^ 2)⁻¹ * x)) + act (fun d => if 0 = 0 then P_B j d else 0) 0 fun x => F ((P_rt (R + q) ξ ^ 2)⁻¹ * x))) = P_bm j * (P_rt (R + q) ξ * F (P_rt (R + q) ξ ^ 2)⁻¹) + …
    simp only [act, mul_add, mul_sub, ← intervalIntegral.integral_const_mul, a]; simp [vv, ev, dc, mul_left_comm]
  rw [Ln, P_len, sum_grid, sum_congr rfl fun q _ ↦ sum_congr rfl fun j l ↦ by rw [(grid (mem_range.1 l)).1, (grid (mem_range.1 l)).2],
    sum_subset (s₂ := range 16) (by simp) fun q _ a ↦ sum_eq_zero fun j _ ↦ ?_]
  --> ⊢ VV (Op (lw k p) F) R ξ = ∑ x ∈ range 16, ∑ x_1 ∈ range (P_J 0 k), P_X 0 k p (x * P_J 0 k + x_1) * VV (Op (bl x_1) F) (R + x) ξ
  · simp +contextual only [b, mul_add, ← mul_assoc, x]; rw [VV, Op, lw, sd_law' (F <| _ * ·)]
    --> ⊢ P_rt R ξ * (P_X 0 k p 0 * F ((P_rt R ξ ^ 2)⁻¹ * 1) + ∑ q ∈ range 16, act (P_c k p q) q fun x => F ((P_rt R ξ ^ 2)⁻¹ * x)) = ∑ x ∈ range 16, ∑ x_1 ∈ range (P_J 0 k), ((if x = 0 then if x_1 = 0 then P_X 0 k p 0 else 0 else 0) * VV F (R + x) ξ + P_X 0 k p (x * P_J 0 k + x_1) * P_rt R ξ * act (P_B x_1) x fun x => F ((P_rt R ξ ^ 2)⁻¹ * x))
    simp [e, sum_add_distrib, P_J_pos, VV, mul_add, mul_sum, mul_assoc, mul_left_comm (P_rt ..)]
  --> q : ℕ;  x✝¹ : q ∈ range 16;  a : q ∉ range (if 0 = 0 then 16 - R else 1);  j : ℕ
  --> x✝ : j ∈ range (P_J 0 k)  ⊢ P_X 0 k p (q * P_J 0 k + j) * VV (Op (bl j) F) (R + q) ξ = 0
  have : 16 ≤ R + q := by grind
  rw [VV, K.flat, (atom_bl j).1, mul_left_comm, ← mul_assoc (P_X ..), x q ‹_›, if_neg (by omega)]; /-> ⊢ P_rt (R + q) ξ * (0 * F 1) = 0 -/ simp
  --> ⊢ 1 ≤ (P_rt (R + q) ξ ^ 2)⁻¹
  rify at this; rw [P_rt, sq, ← Real.exp_add, ← Real.exp_neg, Real.one_le_exp_iff]; push_cast; /-> this : 16 ≤ ↑R + ↑q  ⊢ 0 ≤ -(N_H / 4 * (31 - 2 * (↑R + ↑q)) + N_H / 4 * ξ + (N_H / 4 * (31 - 2 * (↑R + ↑q)) + N_H / 4 * ξ)) -/ nlinarith [N_H_pos]

theorem clip_sg (l : j ∈ range (P_J 1 k)) : (clip (N_sg k j)).val = N_sg k j := ((facts_P_Tab h).1 k hk j (by grind [P_J])).elim clip_val'

theorem sd_rep {F} (b : BM F) : sd (rep k) F = ∑ p ∈ range (P_N k), ∑ j ∈ range (P_J 1 k), P_f k p j * ∮ x ~ scube (lw k p) k, F (clip (N_sg k j), x) := by
  ipush [rep, sd_sum_law]

theorem Y_le (hp : p ∈ range (P_N k)) : ∫ a ~ av (lw k p), √a.val ≤ P_Y k p := by
  have := ((facts_P_YNum h).1 0 (by simp) k hk).1
  --> this : P_N k < 512
  grw [← ((facts_P_YNum h).1 p (by grind) k hk).2.resolve_left (by grind)]
  --> ⊢ ∫ a ~ av (lw k p), √a.val ≤ ∑ q ∈ range 17, |P_jump k p q| + ∑ q ∈ range 16, P_dens k p q
  ipush [lw, law, av_add, av_sum, av_sl]; gcongr ∑ q ∈ _, ?_ + ∑ q ∈ _, ?_ with q l q l
  --> q : ℕ;  l : q ∈ range 17
  --> ⊢ |(if q = 0 then P_X 0 k p 0 else vv (P_c k p (q - 1)) (q - 1) 1) - if q < 16 then vv (P_c k p q) q (-1) else 0| * √(clip (sx q (-1))).val ≤ |P_jump k p q|
  · rw [show (clip (sx q (-1))).val = sx q (-1) by cases q <;> grind [sx_succ, clip_sx], ← abs_of_nonneg (Real.sqrt_nonneg _), ← abs_mul]
    --> ⊢ |(… - …) * √(sx q (-1))| ≤ |P_jump k p q|
    refine (congrArg abs ?_).le; /-> ⊢ … = P_jump k p q -/ cases q <;> simp [P_jump, P_end, ← ev.eq_1, vv, sx, ← Real.exp_half, sub_mul, mul_assoc, ← Real.exp_add] <;> ring_nf <;> simp
  --> q : ℕ;  l : q ∈ range 16
  --> ⊢ ∫ (x : ℝ) in -1..1, |(-vv (dc (P_c k p q)) q x)| * √(clip (sx q x)).val ≤ P_dens k p q
  have := intervalIntegral.sum_integral_adjacent_intervals (μ := volume) (a := P_cut) (n := 16) (f := fun x ↦ |-vv (dc (P_c k p q)) q x| * √(sx q x)) (by cont)
  --> this : ∑ k_1 ∈ range 16, ∫ (x : ℝ) in P_cut k_1..P_cut (k_1 + 1), |(-vv (dc (P_c k p q)) q x)| * √(sx q x) = ∫ (x : ℝ) in P_cut 0..P_cut 16, |(-vv (dc (P_c k p q)) q x)| * √(sx q x)
  refine (int_clip (|-vv (dc (P_c k p q)) q ·| * √·) l).trans_le (this.ge.trans (sum_le_sum fun i l ↦ Real.le_sqrt_of_sq_le ?_))
  --> i : ℕ;  l : i ∈ range 16
  --> ⊢ (∫ (x : ℝ) in P_cut i..P_cut (i + 1), |(-vv (dc (P_c k p q)) q x)| * √(sx q x)) ^ 2 ≤ (∑ d ∈ range P_D, (fun d => (if d < P_D - 1 then P_c k p q (d + 1) else 0) - N_H / 2 * P_c k p q d) d * ∑ e ∈ range P_D, (fun d => (if d < P_D - 1 then P_c k p q (d + 1) else 0) - N_H / 2 * P_c k p q d) e * P_gm i d e) * P_gw i
  trans (∫ x in P_cut i..P_cut (i + 1), ev P_D (dc (P_c k p q)) x ^ 2) * ∫ x in P_cut i..P_cut (i + 1), (-N_H / 2 * (1 + x)).exp
  --> ⊢ … ≤ (∫ (x : ℝ) in P_cut i..P_cut (i + 1), ev P_D (dc (P_c k p q)) x ^ 2) * ∫ (x : ℝ) in P_cut i..P_cut (i + 1), Real.exp (-N_H / 2 * (1 + x))
  · simp only [Qx.int_seg]; rw [mul_pow, mul_mul_mul_comm, ← sq]; gcongr; refine int_cs fun θ ↦ le_of_eq ?_
    --> θ : ↑unitInterval
    --> ⊢ (|(-vv (dc (P_c k p q)) q (↑θ * P_cut (i + 1) + (1 - ↑θ) * P_cut i))| * √(sx q (↑θ * P_cut (i + 1) + (1 - ↑θ) * P_cut i))) ^ 2 = ev P_D (dc (P_c k p q)) (↑θ * P_cut (i + 1) + (1 - ↑θ) * P_cut i) ^ 2 * Real.exp (-N_H / 2 * (1 + (↑θ * P_cut (i + 1) + (1 - ↑θ) * P_cut i)))
    isimp [vv, mul_pow, sq_abs, neg_sq, Real.sq_sqrt, mul_assoc, sx, ← Real.exp_nat_mul, ← Real.exp_add]; congr 2; /-> ⊢ ↑2 * (-N_H / 2 * (↑q + 1 + …)) + (N_H * (↑q + 1 / 2) + N_H / 2 * …) = -N_H / 2 * … -/ ring
  --> ⊢ (∫ (x : ℝ) in P_cut i..P_cut (i + 1), ev P_D (dc (P_c k p q)) x ^ 2) * ∫ (x : ℝ) in P_cut i..P_cut (i + 1), Real.exp (-N_H / 2 * (1 + x)) ≤ …
  refine (congrArg₂ _ ?_ ?_).le
  --> ⊢ ∫ (x : ℝ) in P_cut i..P_cut (i + 1), ev P_D (dc (P_c k p q)) x ^ 2 = ∑ d ∈ range P_D, …
  · isimp [sq, ev, sum_mul_sum, intervalIntegral.integral_finsetSum, ← dc.eq_1]
    --> ⊢ ∑ x ∈ range P_D, ∑ i_1 ∈ range P_D, ∫ (x_1 : ℝ) in P_cut i..P_cut (i + 1), dc (P_c k p q) x * P_dp x x_1 * (dc (P_c k p q) i_1 * P_dp i_1 x_1) = ∑ x ∈ range P_D, dc (P_c k p q) x * ∑ x_1 ∈ range P_D, dc (P_c k p q) x_1 * P_gm i x x_1
    simp [mul_mul_mul_comm _ (P_dp ..)]; /-> ⊢ ∑ x ∈ range P_D, ∑ x_1 ∈ range P_D, dc (P_c k p q) x * dc (P_c k p q) x_1 * ∫ (x_2 : ℝ) in P_cut i..P_cut (i + 1), P_dp x x_2 * P_dp x_1 x_2 = … -/ simp [P_dp, div_mul_div_comm, ← pow_add, P_gm, mul_sum, mul_assoc]
  --> ⊢ ∫ (x : ℝ) in P_cut i..P_cut (i + 1), Real.exp (-N_H / 2 * (1 + x)) = P_gw i
  · rw [intervalIntegral.integral_comp_add_left fun x ↦ Real.exp (_ * x), intervalIntegral.integral_comp_mul_left _ (by simp [N_H_pos.ne'])]; simp [P_gw]; /-> ⊢ 2 / -N_H * (Real.exp (-N_H / 2 * (1 + P_cut (i + 1))) - Real.exp (-N_H / 2 * (1 + P_cut i))) = (Real.exp (-N_H / 2 * (1 + P_cut (i + 1))) - Real.exp (-N_H / 2 * (1 + P_cut i))) / (-N_H / 2) -/ field_simp

theorem tv_rep (f : Act → ℝ) (b : BM f) (p : ∀ s, 0 ≤ f s) :
    ∫ z ~ (rep k).1 + (rep k).2, f z.1 * ∏ a ∈ range k, √(z.2 a).val ≤ ∑ a ∈ range 64, N_tau k a * f (clip (N_sg k a)) := by
  ipush [← av.eq_1, rep, av_sum, av_scube, int_const_mul, int_cube fun _ s ↦ √s.val]; rw [sum_comm]
  --> ⊢ ∑ y ∈ range (P_J 1 k), ∑ x ∈ range (P_N k), |P_f k x y| * (f (clip (N_sg k y)) * ∏ a ∈ range k, ∫ s ~ av (lw k x), √s.val) ≤ …
  refine (sum_le_sum fun j l ↦ ?_).trans (sum_le_sum_of_subset_of_nonneg (by grind [P_J]) fun j l a ↦ ?_) <;>
    grw [← (facts_P_YNum h).2.1 k hk j (by grind [P_J])] <;> simp only [← mem_range, *, if_true, if_false, zero_mul, le_rfl, sum_mul]
  --> j : ℕ;  l : j ∈ range (P_J 1 k)
  --> ⊢ ∑ x ∈ range (P_N k), |P_f k x j| * (f (clip (N_sg k j)) * …) ≤ ∑ i ∈ range (P_N k), |P_f k i j| * P_Y k i ^ k * f (clip (N_sg k j))
  gcongr 1 with p l; grw [← Y_le h hk l, pow_eq_prod_const]; /-> p : ℕ;  l : p ∈ range (P_N k)  ⊢ |P_f k p j| * (f (clip (N_sg k j)) * ∏ a ∈ range k, ∫ s ~ av (lw k p), √s.val) ≤ (|P_f k p j| * ∏ _k ∈ range k, ∫ a ~ av (lw k p), √a.val) * f (clip (N_sg k j)) -/ linear_combination

end AP.Px
end
end

section -- Q.Fixed
/-! Fixed-point arithmetic (Q/Fix.py). -/

open Finset Numerics

noncomputable section
set_option maxHeartbeats 400000

namespace AP.Qx

variable {x η : ℝ} {n k u v : ℕ}

def ulp : ℝ := 1 / 2 ^ 60
theorem ulp_pos : 0 < ulp := by unfold ulp; /-> ⊢ 0 < 1 / 2 ^ 60 -/ cont

theorem bis_spec (a : n ≤ x) (b : x < n + 2 ^ k) : Q_bis k n (2 ^ k / 2) x ≤ x ∧ x < Q_bis k n (2 ^ k / 2) x + 1 := by
  induction k generalizing n with rw [Q_bis]
  --> b : x < ↑n + 2 ^ 0
  --> ⊢ ↑(if 0 = 0 then n else Q_bis (0 - 1) (if x < ↑(n + 2 ^ 0 / 2) then n else n + 2 ^ 0 / 2) (2 ^ 0 / 2 / 2) x) ≤ x ∧ x < ↑(if 0 = 0 then n else Q_bis (0 - 1) (if x < ↑(n + 2 ^ 0 / 2) then n else n + 2 ^ 0 / 2) (2 ^ 0 / 2 / 2) x) + 1
  | zero => simp_all
  --> e : ∀ {n : ℕ}, ↑n ≤ x → x < ↑n + 2 ^ k → ↑(Q_bis k n (2 ^ k / 2) x) ≤ x ∧ x < ↑(Q_bis k n (2 ^ k / 2) x) + 1
  --> b : x < ↑n + 2 ^ (k + 1)
  --> ⊢ ↑(if k + 1 = 0 then n else Q_bis (k + 1 - 1) (if x < ↑(n + 2 ^ (k + 1) / 2) then n else n + 2 ^ (k + 1) / 2) (2 ^ (k + 1) / 2 / 2) x) ≤ x ∧ x < ↑(if k + 1 = 0 then n else Q_bis (k + 1 - 1) (if x < ↑(n + 2 ^ (k + 1) / 2) then n else n + 2 ^ (k + 1) / 2) (2 ^ (k + 1) / 2 / 2) x) + 1
  | succ k e => simp [pow_succ] at b ⊢; /-> b : x < ↑n + 2 ^ k * 2  ⊢ ↑(Q_bis k (if x < ↑n + 2 ^ k then n else n + 2 ^ k) (2 ^ k / 2) x) ≤ x ∧ x < ↑(Q_bis k (if x < ↑n + 2 ^ k then n else n + 2 ^ k) (2 ^ k / 2) x) + 1 -/ split_ifs <;> apply e <;> (try push_cast) <;> linarith
theorem round_spec (a : 0 ≤ x) (b : x ≤ 2 ^ k - 1) : |Q_round k x - x| ≤ 0.7 := by
  have := @bis_spec (x + 0.3) 0 k (by push_cast; linarith) (by push_cast; /-> ⊢ x + 0.3 < 0 + 2 ^ k -/ linarith)
  --> this : ↑(Q_bis k 0 (2 ^ k / 2) (x + 0.3)) ≤ x + 0.3 ∧ x + 0.3 < ↑(Q_bis k 0 (2 ^ k / 2) (x + 0.3)) + 1
  rw [Q_round, abs_le]; /-> ⊢ -0.7 ≤ ↑(Q_bis k 0 (2 ^ k / 2) (x + 0.3)) - x ∧ ↑(Q_bis k 0 (2 ^ k / 2) (x + 0.3)) - x ≤ 0.7 -/ constructor <;> linarith
theorem val_fix (h : |x| ≤ 3) : |Q_val (Q_fix x) - x| ≤ 0.7 * ulp ∧ Q_fix x ≤ 6917529027641081856 := by
  have := @round_spec ((x + 3) * 1152921504606846976) 63 (by grind) (by grind)
  --> this : |↑(Q_round 63 ((x + 3) * 1152921504606846976)) - (x + 3) * 1152921504606846976| ≤ 0.7
  rw [Q_val, Q_fix, ulp, ← Nat.lt_succ_iff]; rify; /-> ⊢ |↑(Q_round 63 ((x + 3) * 1152921504606846976)) / 1152921504606846976 - 3 - x| ≤ 0.7 * (1 / 2 ^ 60) ∧ ↑(Q_round 63 ((x + 3) * 1152921504606846976)) < 6917529027641081856 + 1 -/ grind
theorem co_sm (h : |x| ≤ 3.9) : |Q_co (Q_sm x) - x| ≤ 0.7 * ulp := by
  have := @round_spec ((x + 4) * 1152921504606846976) 63 (by grind) (by grind)
  --> this : |↑(Q_round 63 ((x + 4) * 1152921504606846976)) - (x + 4) * 1152921504606846976| ≤ 0.7
  simp only [Q_sm]; generalize Q_round _ _ = u at *; split_ifs with a
  --> u : ℕ;  this : |↑u - (x + 4) * 1152921504606846976| ≤ 0.7;  a : u < 4611686018427387904
  --> ⊢ |Q_co (2 * (4611686018427387904 - u) + 1) - x| ≤ 0.7 * ulp
  · simp [Q_co, ulp, Nat.mul_add_div, a.le]; /-> ⊢ |(↑u - 4611686018427387904) / 1152921504606846976 - x| ≤ 0.7 * (2 ^ 60)⁻¹ -/ grind
  --> u : ℕ;  this : |↑u - (x + 4) * 1152921504606846976| ≤ 0.7;  a : ¬u < 4611686018427387904
  --> ⊢ |Q_co (2 * (u - 4611686018427387904)) - x| ≤ 0.7 * ulp
  · rw [Q_co, if_pos (by omega), Nat.mul_div_cancel_left _ two_pos]; push_cast [ulp, not_lt.1 a]; /-> ⊢ |(↑u - 4611686018427387904) / 1152921504606846976 - x| ≤ 0.7 * (1 / 2 ^ 60) -/ grind
theorem abs_val (h : v ≤ 6917529027641081856) : |Q_val v| ≤ 3 := by rify at h; have := v.cast_nonneg (α := ℝ); /-> h : ↑v ≤ 6917529027641081856;  this : 0 ≤ ↑v -/ grind [Q_val]
theorem abs_co (c) : |Q_co c| = (c / 2 : ℕ) * ulp := by unfold Q_co ulp; /-> ⊢ |(if c % 2 = 0 then ↑(c / 2) else -↑(c / 2)) / 1152921504606846976| = ↑(c / 2) * (1 / 2 ^ 60) -/ split_ifs <;> simp [abs_div] <;> ring

theorem hi_spec (u v) : Q_hi u v * 2 ^ 60 ≤ u * v ∧ u * v ≤ (Q_hi u v + 2) * 2 ^ 60 := by
  have e := congr($(u.div_add_mod 1073741824) * $(v.div_add_mod 1073741824))
  --> e : (1073741824 * (u / 1073741824) + u % 1073741824) * (1073741824 * (v / 1073741824) + v % 1073741824) = u * v
  have := Nat.mul_lt_mul'' (u.mod_lt (y := 1073741824) (by simp)) (v.mod_lt (y := 1073741824) (by simp))
  --> this : u % 1073741824 * (v % 1073741824) < 1073741824 * 1073741824
  simp only [mul_add, add_mul, mul_assoc, mul_left_comm _ 1073741824] at e; unfold Q_hi; omega
theorem pm_spec (c) (h : v ≤ 6917529027641081856) : Q_co c * Q_val v = (c / 2 : ℕ) * ulp * (Q_pm c v * ulp - 3) := by
  unfold Q_co Q_pm Q_val ulp; /-> ⊢ (if c % 2 = 0 then ↑(c / 2) else -↑(c / 2)) / 1152921504606846976 * (↑v / 1152921504606846976 - 3) = ↑(c / 2) * (1 / 2 ^ 60) * (↑(if c % 2 = 0 then v else 6917529027641081856 - v) * (1 / 2 ^ 60) - 3) -/ split_ifs <;> push_cast [h] <;> ring
theorem term_spec (c) (h : v ≤ 6917529027641081856) : |(Q_term c v + 1 - 3 * (c / 2 : ℕ)) * ulp - Q_co c * Q_val v| ≤ ulp := by
  have := hi_spec (c / 2) (Q_pm c v)
  --> this : Q_hi (c / 2) (Q_pm c v) * 2 ^ 60 ≤ c / 2 * Q_pm c v ∧ c / 2 * Q_pm c v ≤ (Q_hi (c / 2) (Q_pm c v) + 2) * 2 ^ 60
  rw [pm_spec c h, Q_term, ulp, abs_le]; generalize c / 2 = u at *; rify at this; /-> u : ℕ;  this : ↑(Q_hi u (Q_pm c v)) * 2 ^ 60 ≤ ↑u * ↑(Q_pm c v) ∧ ↑u * ↑(Q_pm c v) ≤ (↑(Q_hi u (Q_pm c v)) + 2) * 2 ^ 60  ⊢ -(1 / 2 ^ 60) ≤ (↑(Q_hi u (Q_pm c v)) + 1 - 3 * ↑u) * (1 / 2 ^ 60) - ↑u * (1 / 2 ^ 60) * (↑(Q_pm c v) * (1 / 2 ^ 60) - 3) ∧ (↑(Q_hi u (Q_pm c v)) + 1 - 3 * ↑u) * (1 / 2 ^ 60) - ↑u * (1 / 2 ^ 60) * (↑(Q_pm c v) * (1 / 2 ^ 60) - 3) ≤ 1 / 2 ^ 60 -/ constructor <;> linarith

theorem dot_spec {c v : ℕ → ℕ} {a : ℕ → ℝ} (h : ∀ k ∈ range n, v k ≤ 6917529027641081856 ∧ |Q_co (c k) - a k| ≤ η)
    (e : u = Q_dot n (∑ k ∈ range n, Q_term (c k) (v k)) (∑ k ∈ range n, c k / 2)) (p : 0 < u) :
    |Q_val u - ∑ k ∈ range n, a k * Q_val (v k)| ≤ n * (ulp + 3 * η) := by
  have : u + 3 * ∑ k ∈ range n, c k / 2 = ∑ k ∈ range n, Q_term (c k) (v k) + 3458764513820540928 + n := by unfold Q_dot at e; /-> e : u = ∑ k ∈ range n, Q_term (c k) (v k) + (3458764513820540928 + n - 3 * ∑ k ∈ range n, c k / 2) - (3 * ∑ k ∈ range n, c k / 2 - (3458764513820540928 + n)) -/ omega
  have : Q_val u = ∑ k ∈ range n, (Q_term (c k) (v k) + 1 - 3 * (c k / 2 : ℕ)) * ulp := by
    have := congr(($this : ℝ)); simp [← sum_mul, sum_add_distrib, ← mul_sum, Q_val, ulp] at this ⊢; /-> this : ↑u + 3 * ∑ x ∈ range n, ↑(c x / 2) = ∑ x ∈ range n, ↑(Q_term (c x) (v x)) + 3458764513820540928 + ↑n  ⊢ ↑u / 1152921504606846976 - 3 = (∑ x ∈ range n, ↑(Q_term (c x) (v x)) + ↑n - 3 * ∑ i ∈ range n, ↑(c i / 2)) * (2 ^ 60)⁻¹ -/ linarith
  grw [this, ← sum_sub_distrib, abs_sum_le_sum_abs, sum_le_card_nsmul _ _ (ulp + 3 * η) fun k m ↦ ?_]; /-> ⊢ #(range n) • (ulp + 3 * η) ≤ ↑n * (ulp + 3 * η) -/ simp [mul_add]
  --> k : ℕ;  m : k ∈ range n
  --> ⊢ |(↑(Q_term (c k) (v k)) + 1 - 3 * ↑(c k / 2)) * ulp - a k * Q_val (v k)| ≤ ulp + 3 * η
  grw [abs_sub_le, term_spec _ (h k m).1, ← sub_mul, abs_mul, abs_val (h k m).1, (h k m).2, mul_comm]

end AP.Qx
end
end

section -- P.Fixed
/-! Fixed-point arithmetic (P/Fix.py). -/

open Finset Numerics

noncomputable section
set_option maxHeartbeats 400000

namespace AP.Px
open Qx

variable {x y δ ε : ℝ} {a b c d m l w n s k p u v R S o e t : ℕ} {Y : Bool} {V : ℕ → ℕ} {F : ℕ → ℕ → ℕ → ℕ → ℕ} {G : ℕ → ℕ → ℝ}

def Rp (v : ℕ) (x δ : ℝ) : Prop := (0 < v ∧ v < 35184372088832) ∧ |v - 2 ^ 44 * (1 + x)| ≤ δ

theorem rp_fix (h : |x| ≤ 1) : Rp (P_fix x) x 1 := by
  unfold P_fix; extract_lets y a b
  --> y a : ℝ;  b : ℕ
  --> ⊢ Rp (max 1 (min (Q_round (b + 2) (y + ↑(2 ^ b)) + (17592186044416 - 2 ^ b)) 35184372088831)) x 1
  have l : a ≤ 2 ^ 44 := by unfold a y; grw [abs_mul, h]; /-> ⊢ 1 * |17592186044416| ≤ 2 ^ 44 -/ norm_num
  have ⟨e, p⟩ : a ≤ 2 ^ b ∧ 2 ^ b ≤ 17592186044416 := by unfold b; clear_value a; /-> ⊢ (a ≤ 2 ^ if a < 4096 then if a < 1 then 0 else if a < 64 then 6 else 12 else if a < 1048576 then 20 else if a < 268435456 then 28 else if a < 68719476736 then 36 else 44) ∧ (2 ^ if a < 4096 then if a < 1 then 0 else if a < 64 then 6 else 12 else if a < 1048576 then 20 else if a < 268435456 then 28 else if a < 68719476736 then 36 else 44) ≤ 17592186044416 -/ split_ifs <;> norm_num at l ⊢ <;> first | exact l | exact le_of_lt ‹_›
  have q : (1 : ℝ) ≤ 2 ^ b := one_le_pow₀ one_le_two
  replace e := abs_le.1 e; have := abs_le.1 (@round_spec (y + 2 ^ b) (b + 2) (by linear_combination e.1) (by linear_combination e.2 + 2 * q))
  --> e : -2 ^ b ≤ y ∧ y ≤ 2 ^ b
  --> this : -0.7 ≤ ↑(Q_round (b + 2) (y + 2 ^ b)) - (y + 2 ^ b) ∧ ↑(Q_round (b + 2) (y + 2 ^ b)) - (y + 2 ^ b) ≤ 0.7
  refine ⟨by omega, ?_⟩; rw [abs_le] at h; push_cast [p, y] at this ⊢; clear * - this h; generalize Q_round .. = u at this ⊢; generalize (2 : ℝ) ^ b = c at *; clear b a y; /-> h : -1 ≤ x ∧ x ≤ 1;  u : ℕ;  c : ℝ;  this : -0.7 ≤ ↑u - (x * 17592186044416 + c) ∧ ↑u - (x * 17592186044416 + c) ≤ 0.7  ⊢ |max 1 (min (↑u + (17592186044416 - c)) 35184372088831) - 2 ^ 44 * (1 + x)| ≤ 1 -/ grind

def lay (F : ℕ → ℕ → ℕ → ℕ → ℕ) (S m y : ℕ) : ℕ := let w := y % m
  if w / 160 ≠ 1 then F (y / m) (if w < 160 then 0 else 1) (if w < 160 then w / 10 else (w - 320) / S) (if w < 160 then w % 10 else (w - 320) % S) else 17592186044416
def S7 (n : ℕ) (f : ℕ → ℕ) : ℕ := ∑ b ∈ range ((n + 6) / 7 % 8), ∑ a ∈ range (min 7 (n - 7 * b) % 8), f (7 * b + a)
def stp (Y : Bool) (V : ℕ → ℕ) (S m u R o : ℕ) : ℕ :=
  let e := (o * m + if u % 2 = 0 then R * 10 else 320 + R * S) % 4294967296 * 2; let a := u % 4294967296 * 98
  let g (y) := ∑ _ ∈ range 1, P_wd y; let h := g (4194305 + (u * 16 + R) % 4294967296)
  let f (c) := c / 8192 * ((∑ _ ∈ range 1, (Y.rec (P_tm (e + c % 8192) (V ((e + c % 8192) / 2))) (let y := (e + c) % 2048; if y < 1680 then P_tm y (V (y / 2)) else 0) : ℕ)) % 35184372088832)
  S7 (h % 64) (fun j ↦ let i := (a + 2 * (j % 64)) % 4194304; f (g i % 4294967296) + f (g i / 4294967296) + f (g (i + 1) % 4294967296) + f (g (i + 1) / 4294967296)) + h / 64 * 17592186044416
/-- `rfl`, left to the kernel. -/
scoped macro "krfl" : tactic => `(tactic| run_tac do (← Lean.Elab.Tactic.getMainGoal).assign (← Lean.Meta.mkEqRefl (← Lean.Elab.Tactic.getMainTarget).consumeMData.appArg!))
open Lean Meta Elab Tactic in
/-- `clear_value`, for the kernels too. -/
scoped elab "hide" xs:(colGt ident)+ : tactic => do
  let fs ← getFVarIds xs
  liftMetaTactic fun g ↦ do
    let ys ← collectForwardDeps (fs.map .fvar) false
    withLCtx' (fs.foldl (·.modifyLocalDecl · fun d ↦ .cdecl d.index d.fvarId d.userName d.type .default d.kind) (← getLCtx)) do
      let t ← mkForallFVars ys (← g.getType) (usedLetOnly := false)
      let n ← withErasedFVars (ys.map (·.fvarId!)) (mkFreshExprSyntheticOpaqueMVar t)
      g.assign (mkAppN (← mkExpectedTypeHint n t) (← ys.filterM (not <$> ·.fvarId!.isLetVar)))
      return [(← n.mvarId!.introNP ys.size).2]

theorem sum_upto {M : Type*} [AddCommMonoid M] {f : ℕ → M} (l : n ≤ m) (e : ∀ j < m, n ≤ j → f j = 0) : ∑ j ∈ range m, f j = ∑ j ∈ range n, f j :=
  (sum_subset (range_mono l) (by simpa using e)).symm
theorem S7_eq (h : n ≤ 49) : S7 n V = ∑ a ∈ range n, V a := by
  rw [S7, sum_range_induction _ (fun b ↦ ∑ a ∈ range (min (7 * b) n), V a) (by simp) _ fun b l ↦ ?_, min_eq_right (by omega)]
  --> b : ℕ;  l : b < (n + 6) / 7 % 8
  --> ⊢ ∑ a ∈ range (min (7 * (b + 1)) n), V a = ∑ a ∈ range (min (7 * b) n), V a + ∑ a ∈ range (min 7 (n - 7 * b) % 8), V (7 * b + a)
  rw [min_eq_left (a := 7 * b) (by omega), ← sum_range_add]; congr 2; /-> ⊢ min (7 * (b + 1)) n = 7 * b + min 7 (n - 7 * b) % 8 -/ omega
theorem S7_four {f : ℕ → ℕ} (h : n ≤ 49) (e : ∀ j, j % 64 = j → V j = f (4 * j) + f (4 * j + 1) + f (4 * j + 2) + f (4 * j + 3)) : S7 n V = ∑ a ∈ range (4 * n), f a := by
  rw [S7_eq h, mul_comm, sum_grid]; congr! with j l; /-> j : ℕ;  l : j ∈ range n  ⊢ V j = ∑ j_1 ∈ range 4, f (j * 4 + j_1) -/ simp [e j (by rw [mem_range] at l; omega), sum_range_succ, mul_comm]

theorem abs_z (c) : |P_z c| = (c / 2 : ℕ) := by unfold P_z; /-> ⊢ |if c % 2 = 0 then ↑(c / 2) else -↑(c / 2)| = ↑(c / 2) -/ split_ifs <;> simp

def Row (s k p : ℕ) : Prop := ∀ R, ∑ i ∈ range (P_len s k R), P_x (P_id s k p) i / 2 ≤ 262144
theorem len160 (s k R) : P_len s k R ≤ 160 := by grind [len_le s k R]
theorem row (h : Facts) (l : k < 61 ∧ p < P_NA k + P_N k ∧ s < 3 := by omega) : Row s k p := fun R ↦
  (sum_le_sum_of_subset (range_mono (len160 ..))).trans (((facts_P_Tab h).2.1 k l.1 p l.2.1).2.2 s l.2.2)

theorem Row.sum_le (h : Row s k p) {f : ℕ → ℝ} (e : ∀ i ∈ range (P_len s k R), |f i| ≤ δ) (d : 0 ≤ δ := by cont) : |∑ i ∈ range (P_len s k R), P_X s k p i * f i| ≤ δ := by
  have := (Nat.cast_le (α := ℝ)).2 (h R); rw [Nat.cast_sum, ← div_le_one (by simp), sum_div] at this
  --> this : ∑ i ∈ range (P_len s k R), ↑(P_x (P_id s k p) i / 2) / ↑262144 ≤ 1
  grw [← one_mul δ, ← this, sum_mul, abs_sum_le_sum_abs]; gcongr with i l
  --> i : ℕ;  l : i ∈ range (P_len s k R)  ⊢ |P_X s k p i * f i| ≤ ↑(P_x (P_id s k p) i / 2) / ↑262144 * δ
  grw [abs_mul, e i l, P_X, abs_div, abs_z]; /-> ⊢ ↑(P_x (P_id s k p) i / 2) / |262144| * δ ≤ ↑(P_x (P_id s k p) i / 2) / ↑262144 * δ -/ simp
theorem Row.abs_le (h : Row s k p) (r : R < 16) (e : ∀ R < 16, ∀ j < P_J s k, |G R j| ≤ 1) : |Ln s k p R G| ≤ 1 :=
  h.sum_le fun i l ↦ e _ (by grind [lt_len.1 l]) _ (i.mod_lt (P_J_pos ..))

theorem stp_eq (h : Facts) (l : k < 61 ∧ p < P_NA k + P_N k ∧ s < 3 ∧ R < 16 ∧ ¬(s = 1 ∧ P_N k ≤ p ∧ p < P_NA k))
    (he : (o * m + if P_id s k p % 2 = 0 then R * 10 else 320 + R * S) % 4294967296 = e) (hY : Y → e ≤ 680) (a : ∀ i < P_len s k R, 0 < V (e + i) ∧ V (e + i) < 35184372088832)
    (b : s = 0 → ∀ i < 160, P_len s k R ≤ i → V (e + i) = 17592186044416) :
    (stp Y V S m (P_id s k p) R o : ℝ) = 2 ^ 62 + 2 ^ 18 * ∑ i ∈ range (P_len s k R), P_X s k p i * (V (e + i) - 2 ^ 44) := by
  obtain ⟨hk, hp, hs, r, l⟩ := l; obtain ⟨hu, c, d⟩ := ((facts_P_Fix h).1 k hk p hp s hs).resolve_left l
  --> hk : k < 61;  hp : p < P_NA k + P_N k;  hs : s < 3;  r : R < 16
  --> l : ¬(s = 1 ∧ P_N k ≤ p ∧ p < P_NA k);  hu : P_id s k p < 42000
  --> c : ∀ i < 160, P_x (P_id s k p) i / 2 = 0 ∨ P_en (P_id s k p) (P_nn (P_id s k p) i) = P_code (P_id s k p) i
  --> d : ∀ R < 16, P_fits s (P_id s k p) R (P_len s k R) = 1
  have ln := len160 s k R; specialize d R r; clear hk hp hs l; unfold P_X; generalize P_id s k p = u, P_len s k R = n at *
  --> u n : ℕ;  he : (o * m + if u % 2 = 0 then R * 10 else 320 + R * S) % 4294967296 = e
  --> a : ∀ i < n, 0 < V (e + i) ∧ V (e + i) < 35184372088832
  --> b : s = 0 → ∀ i < 160, n ≤ i → V (e + i) = 17592186044416;  hu : u < 42000
  --> c : ∀ i < 160, P_x u i / 2 = 0 ∨ P_en u (P_nn u i) = P_code u i;  d : P_fits s u R n = 1
  --> ln : n ≤ 160
  --> ⊢ ↑(stp Y V S m u R o) = 2 ^ 62 + 2 ^ 18 * ∑ i ∈ range n, P_z (P_x u i) / 262144 * (↑(V (e + i)) - 2 ^ 44)
  obtain ⟨L, le, tot, z⟩ := one_ne_zero.ite_eq_left_iff.1 d; generalize eh : P_wd _ = H at L le tot z
  --> H : ℕ;  eh : P_wd (4194305 + (u * 16 + R)) = H;  L : H % 64 ≤ 49;  le : P_nn u n ≤ 4 * (H % 64)
  --> tot : ∑ t ∈ range (4 * (H % 64)), P_en u t / 8192 + H / 64 = 262144
  --> z : ∀ t < 4 * (H % 64) - P_nn u n, P_en u (P_nn u n + t) = 0 ∨ s = 0 ∧ 2 * n ≤ P_en u (P_nn u n + t) % 8192 ∧ P_en u (P_nn u n + t) % 8192 < 320
  let g (c) : ℕ := Y.rec (P_tm (e * 2 + c % 8192) (V ((e * 2 + c % 8192) / 2))) (let y := (e * 2 + c) % 2048; if y < 1680 then P_tm y (V (y / 2)) else 0)
  let f (c) := c / 8192 * (g c % 35184372088832)
  have eg (c) (l : c % 8192 < 320) : g c = P_tm (e * 2 + c % 8192) (V ((e * 2 + c % 8192) / 2)) := by
    unfold g; clear * - hY l; cases Y; rfl; specialize hY rfl; dsimp only; /-> hY : e ≤ 680  ⊢ (if (e * 2 + c) % 2048 < 1680 then P_tm ((e * 2 + c) % 2048) (V ((e * 2 + c) % 2048 / 2)) else 0) = … -/ rw [show (e * 2 + c) % 2048 = e * 2 + c % 8192 by omega, if_pos (by omega)]
  have two (i) : (e * 2 + i) / 2 = e + i / 2 := by clear * -; omega
  have (m) (l : m ≤ n) : ∑ t ∈ range (P_nn u m), (f (P_en u t) - (P_en u t / 8192 : ℕ) * 2 ^ 44 : ℝ) = ∑ i ∈ range m, P_z (P_x u i) * (V (e + i) - 2 ^ 44) := by
    clear * - l a c ln two eg; induction m <;> rw [P_nn]; /-> l : 0 ≤ n  ⊢ ∑ t ∈ range (if 0 = 0 then 0 else P_nn u (0 - 1) + min (P_x u (0 - 1) / 2) 1), … = ∑ i ∈ range 0, … -/ simp
    --> a✝ : n✝ ≤ n → ∑ t ∈ range (P_nn u n✝), (↑(f (P_en u t)) - ↑(P_en u t / 8192) * 2 ^ 44) = ∑ i ∈ range n✝, P_z (P_x u i) * (↑(V (e + i)) - 2 ^ 44)
    --> l : n✝ + 1 ≤ n
    --> ⊢ ∑ t ∈ range (if n✝ + 1 = 0 then 0 else P_nn u (n✝ + 1 - 1) + min (P_x u (n✝ + 1 - 1) / 2) 1), … = ∑ i ∈ range (n✝ + 1), …
    rename_i m i; rw [if_neg m.succ_ne_zero, Nat.add_sub_cancel, sum_range_succ, ← i (m.le_of_succ_le l)]
    --> i : m ≤ n → ∑ t ∈ range (P_nn u m), (↑(f (P_en u t)) - ↑(P_en u t / 8192) * 2 ^ 44) = ∑ i ∈ range m, P_z (P_x u i) * (↑(V (e + i)) - 2 ^ 44)
    --> l : m + 1 ≤ n
    --> ⊢ ∑ t ∈ range (P_nn u m + min (P_x u m / 2) 1), … = ∑ t ∈ range (P_nn u m), (↑(f (P_en u t)) - ↑(P_en u t / 8192) * 2 ^ 44) + P_z (P_x u m) * (↑(V (e + m)) - 2 ^ 44)
    obtain z | z := eq_or_ne (P_x u m / 2) 0; /-> z : P_x u m / 2 = 0 -/ simp [P_z, z]
    --> z : P_x u m / 2 ≠ 0
    rw [min_eq_right (Nat.pos_of_ne_zero z), sum_range_succ, (c m (ln.trans' l)).resolve_left z, add_right_inj]; obtain ⟨p, q⟩ := a m l
    --> p : 0 < V (e + m);  q : V (e + m) < 35184372088832
    --> ⊢ ↑(f (P_code u m)) - ↑(P_code u m / 8192) * 2 ^ 44 = P_z (P_x u m) * (↑(V (e + m)) - 2 ^ 44)
    unfold f; rw [eg _ (by unfold P_code; omega)]; simp only [P_code, grid (show 2 * m + P_x u m % 2 < 8192 by omega), two, Nat.mul_add_div two_pos, P_tm, P_z, Nat.mul_add_mod', Nat.mul_add_mod, Nat.mod_mod, Nat.mod_div_self, add_zero]
    --> ⊢ ↑(P_x u m / 2 * ((if P_x u m % 2 = 0 then V (e + m) else 35184372088832 - V (e + m)) % 35184372088832)) - ↑(P_x u m / 2) * 2 ^ 44 = (if P_x u m % 2 = 0 then ↑(P_x u m / 2) else -↑(P_x u m / 2)) * (↑(V (e + m)) - 2 ^ 44)
    split <;> push_cast [Nat.mod_eq_of_lt q, Nat.mod_eq_of_lt (Nat.sub_lt (p.trans q) p), q.le] <;> ring
  replace this := (sum_upto le fun t l r ↦ ?_).trans (this n le_rfl); swap
  --> t : ℕ;  l : t < 4 * (H % 64);  r : P_nn u n ≤ t  ⊢ ↑(f (P_en u t)) - ↑(P_en u t / 8192) * 2 ^ 44 = 0
  · specialize z _ (Nat.sub_lt_sub_right r l); rw [Nat.add_sub_cancel' r] at z; clear * - z b two eg; obtain z | z := z; /-> z : P_en u t = 0 -/ simp [f, z]
    --> z : s = 0 ∧ 2 * n ≤ P_en u t % 8192 ∧ P_en u t % 8192 < 320
    norm_num [f, eg _ z.2.2, two, b z.1 (P_en u t % 8192 / 2) (by omega) (by omega), P_tm]
  --> this : ∑ j ∈ range (4 * (H % 64)), (↑(f (P_en u j)) - ↑(P_en u j / 8192) * 2 ^ 44) = ∑ i ∈ range n, …
  simp only [stp, sum_range_one, he, @Nat.mod_eq_of_lt u 4294967296 (by omega), @Nat.mod_eq_of_lt (u * 16 + R) 4294967296 (by omega), eh, div_mul_eq_mul_div, ← sum_div]
  rw [S7_four (f := (f <| P_en u ·)) L fun j e ↦ by simp only [f, g, e, @Nat.mod_eq_of_lt (u * 98 + 2 * j) 4194304 (by omega), P_en, show 4 * j = 2 * (2 * j) by ring, Nat.mul_add_div two_pos, Nat.mul_add_mod, Nat.mul_mod_right,
    Nat.mul_div_right _ two_pos, Nat.reduceDiv, Nat.reduceMod, one_ne_zero, if_true, if_false, add_zero, add_assoc], ← this, sum_sub_distrib, ← sum_mul]
  --> ⊢ ↑(∑ a ∈ range (4 * (H % 64)), f (P_en u a) + H / 64 * 17592186044416) = 2 ^ 62 + 2 ^ 18 * ((∑ x ∈ range (4 * (H % 64)), ↑(f (P_en u x)) - (∑ i ∈ range (4 * (H % 64)), ↑(P_en u i / 8192)) * 2 ^ 44) / 262144)
  apply_fun (Nat.cast : ℕ → ℝ) at tot; push_cast at tot ⊢; /-> tot : ∑ x ∈ range (4 * (H % 64)), ↑(P_en u x / 8192) + ↑(H / 64) = 262144  ⊢ … + ↑(H / 64) * 17592186044416 = 2 ^ 62 + 2 ^ 18 * ((∑ x ∈ range (4 * (H % 64)), ↑(f (P_en u x)) - …) / 262144) -/ linear_combination 2 ^ 44 * tot

/-- The layouts of `P_run` and of `P_gram`. -/
def Fits (s k p R S m n o t : ℕ) : Prop := k < 61 ∧ p < P_NA k + P_N k ∧ t < 2 ∧ R < n ∧ o < 4000000 ∧ ¬(s = 1 ∧ P_N k ≤ p ∧ p < P_NA k) ∧
  (S = 24 ∧ m = 704 ∧ s = t ∧ n = 16 ∨ S = 64 ∧ m = 384 ∧ s = 2 * t ∧ n + 15 * t = 16)

theorem dot (h : Facts) (l : Fits s k p R S m n o t) (e : ∀ R < n, ∀ j < P_J s k, Rp (F o t R j) (G R j) δ) (hY : Y → o = 0 ∧ S = 24 := by simp) : let D := stp Y (lay F S m) S m (P_id s k p) R o
    (2 ^ 18 ≤ D ∧ D + 2 ^ 18 ≤ 2 ^ 63) ∧ |D - 2 ^ 62 * (1 + Ln s k p R G)| ≤ 2 ^ 18 * δ := by
  unfold Fits at l; have d := (abs_nonneg _).trans (e R (by omega) 0 (P_J_pos ..)).2
  --> l : k < 61 ∧ p < P_NA k + P_N k ∧ t < 2 ∧ R < n ∧ o < 4000000 ∧ ¬(s = 1 ∧ P_N k ≤ p ∧ p < P_NA k) ∧ (S = 24 ∧ m = 704 ∧ s = t ∧ n = 16 ∨ S = 64 ∧ m = 384 ∧ s = 2 * t ∧ n + 15 * t = 16)
  --> d : 0 ≤ δ
  have ⟨c, he, a, b⟩ : ∃ c, (o * m + if P_id s k p % 2 = 0 then R * 10 else 320 + R * S) % 4294967296 = c ∧ (∀ i < P_len s k R, Rp (lay F S m (c + i)) (G (R + i / P_J s k) (i % P_J s k)) δ) ∧
      (s = 0 → ∀ i < 160, P_len s k R ≤ i → lay F S m (c + i) = 17592186044416) := by
    have : o * m ≤ o * 704 := Nat.mul_le_mul_left _ (by omega)
    simp only [P_id, Nat.mul_add_mod, P_len]; obtain rfl | z := s.eq_zero_or_pos
    --> l : k < 61 ∧ p < P_NA k + P_N k ∧ t < 2 ∧ R < n ∧ o < 4000000 ∧ ¬(0 = 1 ∧ P_N k ≤ p ∧ p < P_NA k) ∧ (S = 24 ∧ m = 704 ∧ 0 = t ∧ n = 16 ∨ S = 64 ∧ m = 384 ∧ 0 = 2 * t ∧ n + 15 * t = 16)
    --> e : ∀ R < n, ∀ j < P_J 0 k, Rp (F o t R j) (G R j) δ
    --> ⊢ ∃ c, (o * m + if min 0 1 % 2 = 0 then R * 10 else 320 + R * S) % 4294967296 = c ∧ (∀ i < (if 0 = 0 then 16 - R else 1) * P_J 0 k, Rp (lay F S m (c + i)) (G (R + i / P_J 0 k) (i % P_J 0 k)) δ) ∧ (0 = 0 → ∀ i < 160, (if 0 = 0 then 16 - R else 1) * P_J 0 k ≤ i → lay F S m (c + i) = 17592186044416)
    · simp only [P_J, Nat.zero_min, Nat.zero_mod, if_true, Nat.reduceAdd]; refine ⟨_, Nat.mod_eq_of_lt (by omega), fun i r ↦ ?_, fun _ i r _ ↦ ?_⟩ <;> simp only [lay, add_assoc, grid (show R * 10 + i < m by omega)]
      swap; /-> x✝¹ : True;  i : ℕ;  r : i < 160;  x✝ : (16 - R) * 10 ≤ i  ⊢ (if (R * 10 + i) / 160 ≠ 1 then F o (if R * 10 + i < 160 then 0 else 1) (if R * 10 + i < 160 then (R * 10 + i) / 10 else (R * 10 + i - 320) / S) (if R * 10 + i < 160 then (R * 10 + i) % 10 else (R * 10 + i - 320) % S) else 17592186044416) = 17592186044416 -/ exact if_neg (by omega)
      --> i : ℕ;  r : i < (16 - R) * 10
      --> ⊢ Rp (if (R * 10 + i) / 160 ≠ 1 then F o (if R * 10 + i < 160 then 0 else 1) (if R * 10 + i < 160 then (R * 10 + i) / 10 else (R * 10 + i - 320) / S) (if R * 10 + i < 160 then (R * 10 + i) % 10 else (R * 10 + i - 320) % S) else 17592186044416) (G (R + i / 10) (i % 10)) δ
      rw [if_pos (by omega)]; simp only [show R * 10 + i < 160 by omega, if_true]; rw [Nat.mul_add_mod', show (R * 10 + i) / 10 = R + i / 10 by omega]; obtain rfl : t = 0 := by omega
      --> ⊢ Rp (F o 0 (R + i / 10) (i % 10)) (G (R + i / 10) (i % 10)) δ
      exact e _ (by omega) _ (i.mod_lt (P_J_pos 0 k))
    --> z : s > 0
    --> ⊢ ∃ c, (o * m + if min s 1 % 2 = 0 then R * 10 else 320 + R * S) % 4294967296 = c ∧ (∀ i < (if s = 0 then 16 - R else 1) * P_J s k, …) ∧ (s = 0 → ∀ i < 160, (if s = 0 then 16 - R else 1) * P_J s k ≤ i → lay F S m (c + i) = 17592186044416)
    have ⟨J, _⟩ : P_J s k ≤ S ∧ 320 + R * S + S ≤ m := by obtain ⟨rfl, _⟩ | ⟨rfl, _⟩ := l.2.2.2.2.2.2 <;> rw [P_J, if_neg z.ne'] <;> split <;> omega
    simp only [min_eq_right (b := 1) z, z.ne', Nat.one_mod, one_ne_zero, if_false, one_mul]; refine ⟨_, Nat.mod_eq_of_lt (by omega), fun i r ↦ ?_, nofun⟩
    --> i : ℕ;  r : i < P_J s k
    --> ⊢ Rp (lay F S m (o * m + (320 + R * S) + i)) (G (R + i / P_J s k) (i % P_J s k)) δ
    simp only [lay, add_assoc, grid (show 320 + (R * S + i) < m by omega), show ¬320 + (R * S + i) < 160 by omega, if_false, Nat.add_sub_cancel_left, grid (r.trans_le J), Nat.div_eq_of_lt r, Nat.mod_eq_of_lt r]
    --> ⊢ Rp (if (320 + (R * S + i)) / 160 ≠ 1 then F o 1 R i else 17592186044416) (G (R + 0) i) δ
    rw [if_pos (by omega), show 1 = t by omega]; /-> ⊢ Rp (F o t R i) (G (R + 0) i) δ -/ exact e R (by omega) i r
  have r : Row s k p := row h
  have x := r.sum_le (δ := 2 ^ 44 - 1) (R := R) (f := fun i ↦ lay F S m (c + i) - 2 ^ 44) (fun i l ↦ by
    --> i : ℕ;  l : i ∈ range (P_len s k R)  ⊢ |↑(lay F S m (c + i)) - 2 ^ 44| ≤ 2 ^ 44 - 1
    have : 1 ≤ _ ∧ _ + 1 ≤ _ := (a i (mem_range.1 l)).1; rify at this; rw [abs_le]; constructor <;> linarith only [this]) (by norm_num)
  --> x : |∑ i ∈ range (P_len s k R), P_X s k p i * (↑(lay F S m (c + i)) - 2 ^ 44)| ≤ 2 ^ 44 - 1
  have y := r.sum_le fun i l ↦ (a i (mem_range.1 l)).2
  --> y : |∑ i ∈ range (P_len s k R), P_X s k p i * (↑(lay F S m (c + i)) - 2 ^ 44 * (1 + G (R + i / P_J s k) (i % P_J s k)))| ≤ δ
  have z := stp_eq (Y := Y) h (by omega) he (fun y ↦ by obtain ⟨rfl, rfl⟩ := hY y; exact he ▸ (Nat.mod_le ..).trans (by clear he; split <;> omega)) (a · · |>.1) b; clear * - x y z
  --> z : ↑(stp Y (lay F S m) S m (P_id s k p) R o) = 2 ^ 62 + 2 ^ 18 * ∑ i ∈ range (P_len s k R), P_X s k p i * (↑(lay F S m (c + i)) - 2 ^ 44)
  simp only [abs_le, mul_sub, mul_add, sum_sub_distrib, sum_add_distrib, mul_left_comm (P_X ..), ← sum_mul, ← mul_sum, ← Ln.eq_1] at x y z ⊢
  --> x : -(2 ^ 44 - 1) ≤ ∑ x ∈ range (P_len s k R), P_X s k p x * ↑(lay F S m (c + x)) - (∑ i ∈ range (P_len s k R), P_X s k p i) * 2 ^ 44 ∧ ∑ x ∈ range (P_len s k R), P_X s k p x * ↑(lay F S m (c + x)) - (∑ i ∈ range (P_len s k R), P_X s k p i) * 2 ^ 44 ≤ 2 ^ 44 - 1
  --> y : -δ ≤ ∑ x ∈ range (P_len s k R), P_X s k p x * ↑(lay F S m (c + x)) - (2 ^ 44 * ((∑ i ∈ range (P_len s k R), P_X s k p i) * 1) + 2 ^ 44 * Ln s k p R G) ∧ ∑ x ∈ range (P_len s k R), P_X s k p x * ↑(lay F S m (c + x)) - (2 ^ 44 * ((∑ i ∈ range (P_len s k R), P_X s k p i) * 1) + 2 ^ 44 * Ln s k p R G) ≤ δ
  --> z : … = 2 ^ 62 + (2 ^ 18 * ∑ x ∈ range (P_len s k R), P_X s k p x * ↑(lay F S m (c + x)) - 2 ^ 18 * ((∑ i ∈ range (P_len s k R), P_X s k p i) * 2 ^ 44))
  --> ⊢ (2 ^ 18 ≤ … ∧ stp Y (lay F S m) S m (P_id s k p) R o + 2 ^ 18 ≤ 2 ^ 63) ∧ -(2 ^ 18 * δ) ≤ ↑(stp Y (lay F S m) S m (P_id s k p) R o) - (2 ^ 62 * 1 + 2 ^ 62 * Ln s k p R G) ∧ ↑(stp Y (lay F S m) S m (P_id s k p) R o) - (2 ^ 62 * 1 + 2 ^ 62 * Ln s k p R G) ≤ 2 ^ 18 * δ
  rify; /-> ⊢ (2 ^ 18 ≤ … ∧ … + 2 ^ 18 ≤ 2 ^ 63) ∧ -(2 ^ 18 * δ) ≤ ↑(stp Y (lay F S m) S m (P_id s k p) R o) - … ∧ ↑(stp Y (lay F S m) S m (P_id s k p) R o) - (2 ^ 62 * 1 + 2 ^ 62 * Ln s k p R G) ≤ 2 ^ 18 * δ -/ and_intros <;> linarith

theorem rp_rd (h : Facts) (n t) (e : ∀ R < n, ∀ j < P_J s k, Rp (F o t R j) (G R j) δ) (l : Fits s k p R S m n o t := by unfold Fits; omega) :
    Rp (P_rd (stp false (lay F S m) S m (P_id s k p) R o)) (Ln s k p R G) (δ + 0.5) := by
  obtain ⟨a, b⟩ := dot (Y := false) h l e; clear e l; rw [P_rd]; generalize stp .. = D at *; generalize c : (D + _) / _ = z
  --> D : ℕ;  a : 2 ^ 18 ≤ D ∧ D + 2 ^ 18 ≤ 2 ^ 63;  b : |↑D - 2 ^ 62 * (1 + Ln s k p R G)| ≤ 2 ^ 18 * δ
  --> z : ℕ;  c : (D + 131072) / 262144 = z  ⊢ Rp z (Ln s k p R G) (δ + 0.5)
  have : z * 2 ^ 18 ≤ D + 2 ^ 17 ∧ D ≤ z * 2 ^ 18 + 2 ^ 17 := by omega
  rify at this; /-> this : ↑z * 2 ^ 18 ≤ ↑D + 2 ^ 17 ∧ ↑D ≤ ↑z * 2 ^ 18 + 2 ^ 17 -/ exact ⟨by omega, by rw [abs_le] at b ⊢; /-> b : -(2 ^ 18 * δ) ≤ ↑D - 2 ^ 62 * (1 + Ln s k p R G) ∧ ↑D - 2 ^ 62 * (1 + Ln s k p R G) ≤ 2 ^ 18 * δ  ⊢ -(δ + 0.5) ≤ ↑z - 2 ^ 44 * (1 + Ln s k p R G) ∧ ↑z - 2 ^ 44 * (1 + Ln s k p R G) ≤ δ + 0.5 -/ constructor <;> linarith only [this, b]⟩

theorem hi_mag (e : |(a - b) * m / 2 ^ 63 - x| ≤ δ) (h : |x| ≤ 1) (k : u ≤ w ∧ |(-1) ^ n * u - y| ≤ ε) :
    Q_hi (P_mag a b m) u ≤ w ∧ |(-1) ^ ((if a < b then 1 else 0) + n) * Q_hi (P_mag a b m) u - y * x| ≤ ε + (w * (δ + ulp) + 2) := by
  have ⟨l, r⟩ : P_mag a b m ≤ 2 ^ 60 ∧ |(-1) ^ (if a < b then 1 else 0) * P_mag a b m * ulp - x| ≤ δ + ulp := by
    have : P_mag a b m * 8 ≤ min ((a - b + (b - a)) * m) (2 ^ 63) ∧ min ((a - b + (b - a)) * m) (2 ^ 63) ≤ P_mag a b m * 8 + 8 := by unfold P_mag; /-> ⊢ min ((a - b + (b - a)) * m) 9223372036854775808 / 8 * 8 ≤ … ∧ … ≤ min ((a - b + (b - a)) * m) 9223372036854775808 / 8 * 8 + 8 -/ omega
    refine ⟨by omega, ?_⟩; have p := ((a - b + (b - a)) * m).cast_nonneg (α := ℝ)
    --> p : 0 ≤ ↑((a - b + (b - a)) * m)
    --> ⊢ |((-1) ^ if a < b then 1 else 0) * ↑(P_mag a b m) * ulp - x| ≤ δ + ulp
    rify [min_le_iff, le_min_iff] at this; rw [abs_le] at e h ⊢; unfold ulp; obtain ⟨q, r | r⟩ := this <;> split_ifs with l <;>
      simp (disch := omega) only [Nat.cast_mul, Nat.cast_add, Nat.cast_sub, Nat.sub_eq_zero_of_le, Nat.cast_zero] at p q r <;> constructor <;> linarith
  have := hi_spec (P_mag a b m) u; generalize P_mag a b m = z, ite (a < b) 1 0 = s at *; generalize Q_hi z u = v at *
  --> z s : ℕ;  l : z ≤ 2 ^ 60;  r : |(-1) ^ s * ↑z * ulp - x| ≤ δ + ulp;  v : ℕ
  --> this : v * 2 ^ 60 ≤ z * u ∧ z * u ≤ (v + 2) * 2 ^ 60
  --> ⊢ v ≤ w ∧ |(-1) ^ (s + n) * ↑v - y * x| ≤ ε + (↑w * (δ + ulp) + 2)
  refine ⟨by nlinarith, ?_⟩
  --> ⊢ |(-1) ^ (s + n) * ↑v - y * x| ≤ ε + (↑w * (δ + ulp) + 2)
  grw [show (-1) ^ (s + n) * v - y * x = ((-1) ^ n * u - y) * x + (-1) ^ n * (u * ((-1) ^ s * z * ulp - x) + (-1) ^ s * (v - z * u * ulp)) by ring,
    abs_add_le, abs_mul, abs_mul, abs_add_le, abs_mul, abs_mul, h, k.2, r, show |v - z * u * ulp| ≤ 2 by rify at this; rw [abs_le, ulp]; constructor <;> linarith, ← k.1]
  --> ⊢ ε * 1 + |(-1) ^ n| * (|↑u| * (δ + ulp) + |(-1) ^ s| * 2) ≤ ε + (↑u * (δ + ulp) + 2)
  simp; /-> ⊢ 0 ≤ δ + ulp -/ exact (abs_nonneg _).trans r

theorem fin_spec (k w) (e : |(a - b) * m / 2 ^ 63 - x| ≤ δ) (f : |(c - d) * l / 2 ^ 63 - y| ≤ ε) (hx : |x| ≤ 1) (hy : |y| ≤ 1) :
    |P_fin k w m l a b c d - w - w * y * x ^ k| ≤ w * (ε + ulp) + 2 + k * (w * (δ + ulp) + 2) := by
  have {u n : ℕ} {y ε : ℝ} (h : u ≤ w ∧ |(-1) ^ n * u - y| ≤ ε) : P_pw k (P_mag a b m) u ≤ w ∧
      |(-1) ^ ((if a < b then 1 else 0) * k + n) * P_pw k (P_mag a b m) u - y * x ^ k| ≤ ε + k * (w * (δ + ulp) + 2) := by
    induction k generalizing u n y ε with rw [P_pw]
    --> ⊢ (if 0 = 0 then u else P_pw (0 - 1) (P_mag a b m) (Q_hi (P_mag a b m) u)) ≤ w ∧ |(-1) ^ ((if a < b then 1 else 0) * 0 + n) * ↑(if 0 = 0 then u else P_pw (0 - 1) (P_mag a b m) (Q_hi (P_mag a b m) u)) - y * x ^ 0| ≤ ε + ↑0 * (↑w * (δ + ulp) + 2)
    | zero => simpa using h
    --> i : ∀ {u n : ℕ} {y ε : ℝ}, u ≤ w ∧ |(-1) ^ n * ↑u - y| ≤ ε → P_pw k (P_mag a b m) u ≤ w ∧ |(-1) ^ ((if a < b then 1 else 0) * k + n) * ↑(P_pw k (P_mag a b m) u) - y * x ^ k| ≤ ε + ↑k * (↑w * (δ + ulp) + 2)
    --> ⊢ (if k + 1 = 0 then u else P_pw (k + 1 - 1) (P_mag a b m) (Q_hi (P_mag a b m) u)) ≤ w ∧ |(-1) ^ ((if a < b then 1 else 0) * (k + 1) + n) * ↑(if k + 1 = 0 then u else P_pw (k + 1 - 1) (P_mag a b m) (Q_hi (P_mag a b m) u)) - y * x ^ (k + 1)| ≤ ε + ↑(k + 1) * (↑w * (δ + ulp) + 2)
    | succ k i => rw [if_neg (by omega), Nat.add_sub_cancel, Nat.cast_succ]; /-> ⊢ P_pw k (P_mag a b m) (Q_hi (P_mag a b m) u) ≤ w ∧ |… * ↑(P_pw k (P_mag a b m) (Q_hi (P_mag a b m) u)) - y * x ^ (k + 1)| ≤ ε + (↑k + 1) * (↑w * (δ + ulp) + 2) -/ convert i (hi_mag e hx h) using 2 <;> ring_nf
  replace this := this (hi_mag (n := 0) (y := w) (ε := 0) f hy ⟨le_rfl, by simp⟩)
  --> this : P_pw k (P_mag a b m) (Q_hi (P_mag c d l) w) ≤ w ∧ |(-1) ^ ((if a < b then 1 else 0) * k + ((if c < d then 1 else 0) + 0)) * ↑(P_pw k (P_mag a b m) (Q_hi (P_mag c d l) w)) - ↑w * y * x ^ k| ≤ 0 + (↑w * (ε + ulp) + 2) + ↑k * (↑w * (δ + ulp) + 2)
  have e (h x) : (let y := Q_hi h (Q_hi h (Q_hi h (Q_hi h x))); if k = 4 then y else if k = 5 then Q_hi h y else P_pw k h x) = P_pw k h x := by
    have a (k x) : P_pw (k + 1) h x = P_pw k h (Q_hi h x) := by rw [P_pw]; /-> ⊢ (if k + 1 = 0 then x else P_pw (k + 1 - 1) h (Q_hi h x)) = P_pw k h (Q_hi h x) -/ simp
    have b (x) : P_pw 0 h x = x := by rw [P_pw, if_pos rfl]
    split_ifs with l l <;> simp only [l, a, b]
  rw [show P_fin .. = let x := (let y := Q_hi (P_mag a b m) (Q_hi (P_mag a b m) (Q_hi (P_mag a b m) (Q_hi (P_mag a b m) (Q_hi (P_mag c d l) w))))
    if k = 4 then y else if k = 5 then Q_hi (P_mag a b m) y else P_pw k (P_mag a b m) (Q_hi (P_mag c d l) w)); if ((if a < b then 1 else 0) * k + if c < d then 1 else 0) % 2 = 0 then w + x else w - x by krfl, e]
  --> ⊢ |↑(let x := P_pw k (P_mag a b m) (Q_hi (P_mag c d l) w); if ((if a < b then 1 else 0) * k + if c < d then 1 else 0) % 2 = 0 then w + x else w - x) - ↑w - ↑w * y * x ^ k| ≤ …
  simp only [add_zero, zero_add, neg_one_pow_eq_ite, Nat.even_iff] at this ⊢
  --> this : … ∧ |(if ((if a < b then 1 else 0) * k + if c < d then 1 else 0) % 2 = 0 then 1 else -1) * … - ↑w * y * x ^ k| ≤ ↑w * (ε + ulp) + 2 + ↑k * (↑w * (δ + ulp) + 2)
  --> ⊢ |↑(if … then w + P_pw k (P_mag a b m) (Q_hi (P_mag c d l) w) else w - P_pw k (P_mag a b m) (Q_hi (P_mag c d l) w)) - ↑w - ↑w * y * x ^ k| ≤ …
  generalize (_ * k + _) % 2 = s at *; /-> s : ℕ;  this : … ∧ |(if s = 0 then 1 else -1) * … - ↑w * y * x ^ k| ≤ …  ⊢ |↑(if s = 0 then … else …) - ↑w - ↑w * y * x ^ k| ≤ … -/ split_ifs at * <;> simpa [this.1] using this.2

theorem near_sum {ι} {I : Finset ι} {f g e : ι → ℝ} (h : ∀ i ∈ I, |f i - g i| ≤ e i) : |∑ i ∈ I, f i - ∑ i ∈ I, g i| ≤ ∑ i ∈ I, e i := dist_sum_sum_le_of_le (f := f) (a := g) _ h
theorem near_mul {c : ℝ} (h : |x - y| ≤ δ) (p : 0 ≤ c := by cont) : |c * x - c * y| ≤ c * δ := by grw [← mul_sub, abs_mul, h, abs_of_nonneg p]

end AP.Px
end
end

section -- P.Fast
/-! The last step of a term, with a short cut for `k = 4, 5`. -/

open Finset Numerics

noncomputable section

namespace AP.Px
open Qx

variable {x y δ ε : ℝ} {a c k m n u v w r : ℕ}

theorem rp_near (h : |x| ≤ 1) : Rp (P_near n x) x 1 := by
  unfold P_near; split_ifs with e; /-> e : 0 < n ∧ n < 35184372088832 ∧ |↑n - 17592186044416 * (1 + x)| ≤ 1  ⊢ Rp n x 1 -/ exacts [⟨⟨e.1, e.2.1⟩, by convert e.2.2; norm_num⟩, rp_fix h]

def Sat (u v r : ℕ) : Prop := r = 18446744073709551615 - (18446744073709551615 - u / 1073741824 * (v / 1073741824) - (18446744073709551615 -… (a table of numbers)

theorem Sat.spec (h : Sat u v r) (s : ℝ) (a : u ≤ 2 ^ 60 ∧ |u - 2 ^ 60 * x| ≤ δ) (l : v ≤ 2 ^ 61) (b : |v - 2 ^ 60 * (y + s)| ≤ ε) :
    r ≤ v ∧ |r - s * u - 2 ^ 60 * (x * y)| ≤ δ * |y| + ε + 2 := by
  have : r = Q_hi u v := by
    have p {a b} (l : a ≤ 2 ^ 31 ∧ b ≤ 2 ^ 31) : a * b ≤ 2 ^ 62 := (Nat.mul_le_mul l.1 l.2).trans (by norm_num)
    have e {a b} (l : a ≤ 2 ^ 62) (r : b ≤ 2 ^ 62) : 18446744073709551615 - (18446744073709551615 - a - b) = a + b ∧ (a + b) / 1073741824 ≤ 2 ^ 62 := by clear * - l r; omega
    have q {v} (l : v ≤ 2 ^ 61) : v / 1073741824 ≤ 2 ^ 31 ∧ v % 1073741824 ≤ 2 ^ 31 := by clear * - l; omega
    replace a := q (a.1.trans (by norm_num)); replace l := q l; replace b := e (p ⟨a.1, l.2⟩) (p ⟨a.2, l.1⟩); rw [Q_hi, ← (e (p ⟨a.1, l.1⟩) b.2).1]
    --> a : u / 1073741824 ≤ 2 ^ 31 ∧ u % 1073741824 ≤ 2 ^ 31
    --> l : v / 1073741824 ≤ 2 ^ 31 ∧ v % 1073741824 ≤ 2 ^ 31
    --> b : 18446744073709551615 - (18446744073709551615 - u / 1073741824 * (v % 1073741824) - u % 1073741824 * (v / 1073741824)) = u / 1073741824 * (v % 1073741824) + u % 1073741824 * (v / 1073741824) ∧ (u / 1073741824 * (v % 1073741824) + u % 1073741824 * (v / 1073741824)) / 1073741824 ≤ 2 ^ 62
    --> ⊢ r = 18446744073709551615 - (18446744073709551615 - u / 1073741824 * (v / 1073741824) - (u / 1073741824 * (v % 1073741824) + u % 1073741824 * (v / 1073741824)) / 1073741824)
    obtain h | ⟨rfl, h⟩ := h; /-> h : r = 18446744073709551615 - (18446744073709551615 - u / 1073741824 * (v / 1073741824) - (18446744073709551615 - (18446744073709551615 - u / 1073741824 * (v % 1073741824) - u % 1073741824 * (v / 1073741824))) / 1073741824) -/ rw [h, b.1]
    --> l : u / 1073741824 ≤ 2 ^ 31 ∧ u % 1073741824 ≤ 2 ^ 31
    --> b : 18446744073709551615 - (18446744073709551615 - u / 1073741824 * (u % 1073741824) - u % 1073741824 * (u / 1073741824)) = u / 1073741824 * (u % 1073741824) + u % 1073741824 * (u / 1073741824) ∧ (u / 1073741824 * (u % 1073741824) + u % 1073741824 * (u / 1073741824)) / 1073741824 ≤ 2 ^ 62
    --> h : r = 18446744073709551615 - (18446744073709551615 - u / 1073741824 * (u / 1073741824) - u / 1073741824 * (u % 1073741824) / 536870912)
    --> ⊢ r = 18446744073709551615 - (18446744073709551615 - u / 1073741824 * (u / 1073741824) - (u / 1073741824 * (u % 1073741824) + u % 1073741824 * (u / 1073741824)) / 1073741824)
    rw [h, mul_comm (u % _), (fun a ↦ by clear * -; omega : ∀ a, (a + a) / 1073741824 = a / 536870912)]
  replace this := this ▸ hi_spec u v; obtain ⟨p, a⟩ := a; rify at this p ⊢; refine ⟨by linear_combination (this.1 + (v : ℝ) * p) / 2 ^ 60, ?_⟩
  --> a : |↑u - 2 ^ 60 * x| ≤ δ;  this : ↑r * 2 ^ 60 ≤ ↑u * ↑v ∧ ↑u * ↑v ≤ (↑r + 2) * 2 ^ 60
  --> p : ↑u ≤ 2 ^ 60  ⊢ |↑r - s * ↑u - 2 ^ 60 * (x * y)| ≤ δ * |y| + ε + 2
  grw [show r - s * u - 2 ^ 60 * (x * y) = (u - 2 ^ 60 * x) * y + u / 2 ^ 60 * (v - 2 ^ 60 * (y + s)) + (r - u * v / 2 ^ 60) by ring, abs_add_three, abs_mul, abs_mul, a, abs_of_nonneg (a := _ / _) (by positivity), p, b]
  --> ⊢ δ * |y| + 2 ^ 60 / 2 ^ 60 * ε + |↑r - ↑u * ↑v / 2 ^ 60| ≤ δ * |y| + ε + 2
  gcongr ?_ + ?_; linear_combination; rw [abs_le]; /-> ⊢ -2 ≤ ↑r - ↑u * ↑v / 2 ^ 60 ∧ ↑r - ↑u * ↑v / 2 ^ 60 ≤ 2 -/ constructor <;> linarith only [this]

theorem fin4_spec (k4 : k / 2 = 2) (e : |(a - 2 ^ 62) * m - 2 ^ 62 * x| ≤ 4 * δ - 12) (f : |c - 2 ^ 62 * (y + 1)| ≤ 4 * ε - 4) (hx : |x| ≤ 1) (hy : |y| ≤ 1) :
    ∃ n, P_fin4 k m w a c = n * w ∧ |2 ^ 17 * n - 2 ^ 60 * (1 + y * x ^ k)| ≤ k * δ * |y| + ε + 65538 := by
  obtain ⟨s, s1, s2, s3⟩ : ∃ s : ℝ, |s| = 1 ∧ (max a 4611686018427387904 - min a 4611686018427387904 : ℕ) = s * (a - 2 ^ 62) ∧ s ^ k = if a / 4611686018427387904 < k % 2 then -1 else 1 := by
    clear * -; push_cast [min_le_max]; obtain l | l := lt_or_ge a 4611686018427387904
    --> l : a < 4611686018427387904
    --> ⊢ ∃ s, |s| = 1 ∧ max (↑a) 4611686018427387904 - min (↑a) 4611686018427387904 = s * (↑a - 2 ^ 62) ∧ …
    · exact ⟨-1, by simp, by rify at l; grind, by simp only [neg_one_pow_eq_ite, Nat.even_iff]; /-> ⊢ (if k % 2 = 0 then 1 else -1) = if a / 4611686018427387904 < k % 2 then -1 else 1 -/ split_ifs <;> first | rfl | omega⟩
    --> l : 4611686018427387904 ≤ a
    --> ⊢ ∃ s, |s| = 1 ∧ max (↑a) 4611686018427387904 - min (↑a) 4611686018427387904 = s * (↑a - 2 ^ 62) ∧ …
    · exact ⟨1, abs_one, by rify at l; grind, by rw [if_neg (by omega), one_pow]⟩
  replace hx : |s * x| ≤ 1 := by rwa [abs_mul, s1, one_mul]
  let P (u n : ℕ) := u ≤ 2 ^ 60 ∧ |u - 2 ^ 60 * (s * x) ^ n| ≤ n * δ - 2
  have M {u v n l} (a : P u n) (b : P v l) (r) (h : Sat u v r) : P r (n + l) := by
    have := h.spec (y := (s * x) ^ l) 0 a (b.1.trans (by norm_num)) ((add_zero (_ ^ l : ℝ)).symm ▸ b.2)
    --> this : r ≤ v ∧ |↑r - 0 * ↑u - 2 ^ 60 * ((s * x) ^ n * (s * x) ^ l)| ≤ (↑n * δ - 2) * |(s * x) ^ l| + (↑l * δ - 2) + 2
    replace a := (abs_nonneg _).trans a.2; refine ⟨this.1.trans b.1, ?_⟩; rw [zero_mul, sub_zero, ← pow_add] at this
    --> this : r ≤ v ∧ |↑r - 2 ^ 60 * (s * x) ^ (n + l)| ≤ (↑n * δ - 2) * |(s * x) ^ l| + (↑l * δ - 2) + 2
    --> a : 0 ≤ ↑n * δ - 2  ⊢ |↑r - 2 ^ 60 * (s * x) ^ (n + l)| ≤ ↑(n + l) * δ - 2
    grw [this.2, abs_pow, hx, one_pow]; push_cast; /-> ⊢ (↑n * δ - 2) * 1 + (↑l * δ - 2) + 2 ≤ (↑n + ↑l) * δ - 2 -/ linear_combination
  have Q {a b : ℕ} {x δ : ℝ} (e : |a - 4 * x| ≤ 4 * δ - 4) (l : 4 * x ≤ b) : |(min a b / 4 : ℕ) - x| ≤ δ := by
    clear * - e l; generalize p : min a b / 4 = n; replace p : 4 * n ≤ min a b ∧ min a b ≤ 4 * n + 4 := by omega
    --> n : ℕ  ⊢ |↑n - x| ≤ δ
    rify at p; /-> p : 4 * ↑n ≤ min ↑a ↑b ∧ min ↑a ↑b ≤ 4 * ↑n + 4 -/ grind
  unfold P_fin4; extract_lets h h2 h4 u z v t; refine ⟨_, rfl, ?_⟩
  --> h h2 h4 u z v t : ℕ
  --> ⊢ |2 ^ 17 * ↑((18446744073709551615 - (18446744073709551615 - 1152921504606912512 - t) - u) / 131072) - 2 ^ 60 * (1 + y * x ^ k)| ≤ ↑k * δ * |y| + ε + 65538
  have H : P h 1 := by
    refine ⟨by clear * -; omega, Q ?_ (by push_cast; /-> ⊢ 4 * (2 ^ 60 * (s * x) ^ 1) ≤ 4611686018427387904 -/ linarith only [abs_le.1 hx])⟩
    --> ⊢ |↑((max a 4611686018427387904 - min a 4611686018427387904) * m) - 4 * (2 ^ 60 * (s * x) ^ 1)| ≤ 4 * (↑1 * δ - 2) - 4
    rw [← one_mul |_|, ← s1, ← abs_mul] at e; rw [Nat.cast_mul, s2]; /-> e : |s * ((↑a - 2 ^ 62) * ↑m - 2 ^ 62 * x)| ≤ 4 * δ - 12  ⊢ |s * (↑a - 2 ^ 62) * ↑m - 4 * (2 ^ 60 * (s * x) ^ 1)| ≤ 4 * (↑1 * δ - 2) - 4 -/ convert e using 1 <;> ring_nf
  have H2 := M H H h2 (.inr ⟨rfl, rfl⟩); replace H2 := M H2 H2 h4 (.inr ⟨rfl, rfl⟩); replace k4 : k = 4 ∨ k = 5 := by clear * - k4; omega
  --> H2 : P h4 (1 + 1 + (1 + 1))
  have U : P u k := by
    unfold u; split_ifs with l; rw [k4.resolve_right l]; /-> l : k ≠ 5  ⊢ P h4 4 -/ exact H2
    --> l : ¬k ≠ 5
    --> ⊢ P (18446744073709551615 - (18446744073709551615 - h / 1073741824 * (h4 / 1073741824) - (18446744073709551615 - (18446744073709551615 - h / 1073741824 * (h4 % 1073741824) - h % 1073741824 * (h4 / 1073741824))) / 1073741824)) k
    rw [not_not.1 l]; /-> ⊢ P (18446744073709551615 - (18446744073709551615 - h / 1073741824 * (h4 / 1073741824) - (18446744073709551615 - (18446744073709551615 - h / 1073741824 * (h4 % 1073741824) - h % 1073741824 * (h4 / 1073741824))) / 1073741824)) 5 -/ exact M H H2 _ (.inl rfl)
  have Z : z ≤ 2305843009213693952 ∧ |z - 2 ^ 60 * (y + 1)| ≤ ε := ⟨by clear * -; omega, Q (by convert f using 3; ring) (by push_cast; /-> ⊢ 4 * (2 ^ 60 * (y + 1)) ≤ 9223372036854775808 -/ linarith only [abs_le.1 hy])⟩
  have T : Sat u v t := .inl rfl
  hide z u t; clear H H2 h4 h2 h M Q e f
  have V : v ≤ 2 ^ 61 ∧ |v - 2 ^ 60 * (s ^ k * y + 1)| ≤ ε := by
    rw [s3]; unfold v; clear * - Z; split_ifs <;> refine ⟨by omega, ?_⟩; swap; rw [one_mul]; /-> h✝ : ¬a / 4611686018427387904 < k % 2  ⊢ |↑z - 2 ^ 60 * (y + 1)| ≤ ε -/ exact Z.2
    --> h✝ : a / 4611686018427387904 < k % 2  ⊢ |↑(2305843009213693952 - z) - 2 ^ 60 * (-1 * y + 1)| ≤ ε
    rw [Nat.cast_sub Z.1, abs_sub_comm]; convert Z.2 using 2; push_cast; /-> ⊢ 2 ^ 60 * (-1 * y + 1) - (2305843009213693952 - ↑z) = ↑z - 2 ^ 60 * (y + 1) -/ ring
  obtain ⟨l, T⟩ := T.spec 1 U V.1 V.2; rw [abs_mul, abs_pow, s1, one_pow, one_mul |y|] at T
  --> l : t ≤ v;  T : |↑t - 1 * ↑u - 2 ^ 60 * ((s * x) ^ k * (s ^ k * y))| ≤ (↑k * δ - 2) * |y| + ε + 2
  rw [← mul_assoc (_ ^ k), ← mul_pow, mul_right_comm s, ← abs_mul_abs_self, s1, one_mul, one_mul, one_mul] at T
  --> T : |↑t - ↑u - 2 ^ 60 * (x ^ k * y)| ≤ (↑k * δ - 2) * |y| + ε + 2
  replace l := l.trans V.1; replace U := U.1; clear * - T U l; generalize p : _ / 131072 = n
  --> l : t ≤ 2 ^ 61;  U : u ≤ 2 ^ 60;  n : ℕ
  --> p : (18446744073709551615 - (18446744073709551615 - 1152921504606912512 - t) - u) / 131072 = n
  --> ⊢ |2 ^ 17 * ↑n - 2 ^ 60 * (1 + y * x ^ k)| ≤ ↑k * δ * |y| + ε + 65538
  replace p : 2 ^ 17 * n + u ≤ 2 ^ 60 + 2 ^ 16 + t ∧ 2 ^ 60 + t ≤ 2 ^ 17 * n + u + 2 ^ 16 := by omega
  rify at p; rw [abs_le] at T ⊢; /-> T : -((↑k * δ - 2) * |y| + ε + 2) ≤ ↑t - ↑u - 2 ^ 60 * (x ^ k * y) ∧ ↑t - ↑u - 2 ^ 60 * (x ^ k * y) ≤ (↑k * δ - 2) * |y| + ε + 2;  p : 2 ^ 17 * ↑n + ↑u ≤ 2 ^ 60 + 2 ^ 16 + ↑t ∧ 2 ^ 60 + ↑t ≤ 2 ^ 17 * ↑n + ↑u + 2 ^ 16  ⊢ -(↑k * δ * |y| + ε + 65538) ≤ … ∧ 2 ^ 17 * ↑n - 2 ^ 60 * (1 + y * x ^ k) ≤ ↑k * δ * |y| + ε + 65538 -/ constructor <;> linarith only [p, T, abs_nonneg y]

theorem fk_spec (k) (l : 1 ≤ w) (e : |(a - (4611686018427387904 : ℕ)) * (2 * m : ℕ) / 2 ^ 63 - x| ≤ (m / 2 ^ 43 : ℝ)) (f : |(c - (4611686018427387904 : ℕ)) * (2 : ℕ) / 2 ^ 63 - (1 : ℕ) * y| ≤ ((1 : ℕ) / 2 ^ 43 : ℝ)) (hx : |x| ≤ 1) (hy : |(1 : ℕ) * y| ≤ 1) :
    |(if k / 2 = 2 then P_fin4 k m w a c else P_fink k m w a c : ℕ) / 8796093022208 - w - w * (y * x ^ k)| ≤ w * P_ek k m |y| := by
  rw [Nat.cast_one, one_mul] at f hy; have b := Nat.mul_le_mul_left k l; have d := k.zero_le; unfold P_ek; split_ifs with p
  --> f : |(↑c - ↑4611686018427387904) * ↑2 / 2 ^ 63 - y| ≤ 1 / 2 ^ 43;  hy : |y| ≤ 1;  b : k * 1 ≤ k * w
  --> d : 0 ≤ k;  p : k / 2 = 2
  --> ⊢ |↑(P_fin4 k m w a c) / 8796093022208 - ↑w - ↑w * (y * x ^ k)| ≤ ↑w * ((↑(k * (2 * m)) * |y| + 3.01) / 17592186044416)
  · obtain ⟨n, p, u⟩ := @fin4_spec x y (2 ^ 17 * m + 3) (2 ^ 17 + 1) a c k m w p (by rify [abs_le] at e ⊢; constructor <;> linarith only [e]) (by rify [abs_le] at f ⊢; constructor <;> linarith only [f]) hx hy
    --> n : ℕ;  p : P_fin4 k m w a c = n * w
    --> u : |2 ^ 17 * ↑n - 2 ^ 60 * (1 + y * x ^ k)| ≤ ↑k * (2 ^ 17 * ↑m + 3) * |y| + (2 ^ 17 + 1) + 65538
    replace b : (k : ℝ) * |y| ≤ 5 := by grw [hy, show k ≤ 5 by omega]; /-> ⊢ ↑5 * 1 ≤ 5 -/ simp
    replace u := near_mul (c := w) u; replace b := mul_le_mul_of_nonneg_left b w.cast_nonneg; rify [p, abs_le] at u l ⊢; constructor <;> linarith only [u, l, b]
  --> f : |(↑c - ↑4611686018427387904) * ↑2 / 2 ^ 63 - y| ≤ 1 / 2 ^ 43;  hy : |y| ≤ 1;  b : k * 1 ≤ k * w
  --> d : 0 ≤ k;  p : ¬k / 2 = 2
  --> ⊢ |↑(P_fink k m w a c) / 8796093022208 - ↑w - ↑w * (y * x ^ k)| ≤ ↑w * ((↑k * (↑(2 * m) + 4.01) + 6.01) / 17592186044416)
  have u := fin_spec k (w * 8796093022208) e f hx hy; rw [← P_fink] at u
  --> u : |↑(P_fink k m w a c) - ↑(w * 8796093022208) - ↑(w * 8796093022208) * y * x ^ k| ≤ ↑(w * 8796093022208) * (1 / 2 ^ 43 + ulp) + 2 + ↑k * (↑(w * 8796093022208) * (↑m / 2 ^ 43 + ulp) + 2)
  rify [ulp, abs_le] at u l b d ⊢; constructor <;> linarith only [u, l, b, d]

theorem ek_le {f : ℕ → ℝ} (h : ∑ R ∈ range n, f R ≤ n * y) : ∑ R ∈ range n, P_ek k m (f R) ≤ n * P_ek k m y := by
  unfold P_ek; split_ifs <;> simp only [← sum_div, sum_add_distrib, ← mul_sum, sum_const, card_range, nsmul_eq_mul]; grw [h]; /-> h✝ : k / 2 = 2  ⊢ (↑(k * (2 * m)) * (↑n * y) + ↑n * 3.01) / 17592186044416 ≤ ↑n * ((↑(k * (2 * m)) * y + 3.01) / 17592186044416) -/ all_goals linear_combination

theorem Row.mean_le {p} {G : ℕ → ℕ → ℝ} (h : Row 1 k p) (e : ∀ j < P_J 1 k, ∑ R ∈ range 16, |G R j| ≤ y) : ∑ R ∈ range 16, |Ln 1 k p R G| ≤ y := by
  have := (Nat.cast_le (α := ℝ)).2 (h 0); rw [Nat.cast_sum, ← div_le_one (by simp), sum_div] at this
  --> this : ∑ i ∈ range (P_len 1 k 0), ↑(P_x (P_id 1 k p) i / 2) / ↑262144 ≤ 1
  have a : 0 ≤ y := (e 0 (P_J_pos ..)).trans' (by positivity)
  simp only [Ln, P_len, one_ne_zero, if_false, one_mul] at this ⊢
  --> this : ∑ x ∈ range (P_J 1 k), ↑(P_x (P_id 1 k p) x / 2) / ↑262144 ≤ 1
  --> ⊢ ∑ x ∈ range 16, |∑ x_1 ∈ range (P_J 1 k), P_X 1 k p x_1 * G (x + x_1 / P_J 1 k) (x_1 % P_J 1 k)| ≤ y
  grw [← one_mul y, ← this, sum_mul, sum_le_sum fun _ _ ↦ abs_sum_le_sum_abs .., sum_comm]; gcongr with i l; rw [mem_range] at l
  --> i : ℕ;  l : i < P_J 1 k
  --> ⊢ ∑ x ∈ range 16, |P_X 1 k p i * G (x + i / P_J 1 k) (i % P_J 1 k)| ≤ ↑(P_x (P_id 1 k p) i / 2) / ↑262144 * y
  grw [← e i l]; /-> ⊢ … ≤ ↑(P_x (P_id 1 k p) i / 2) / ↑262144 * ∑ R ∈ range 16, |G R i| -/ simp [mul_sum, P_X, abs_div, abs_z, Nat.div_eq_of_lt l, Nat.mod_eq_of_lt l]

def tw (V : ℕ → ℕ) (e u j : ℕ) : ℕ := let g (y) := ∑ _ ∈ range 1, P_wd y; let i := (u % 4294967296 * 98 + 2 * (j % 64)) % 4194304
  let f (c) := c / 8192 * ((∑ _ ∈ range 1, let y := (e + c) % 2048; if y < 1680 then P_tm y (V (y / 2)) else 0) % 35184372088832)
  f (g i % 4294967296) + f (g i / 4294967296) + f (g (i + 1) % 4294967296) + f (g (i + 1) / 4294967296)
def sty (S : ℕ → ℕ) (u R : ℕ) : ℕ := let h := ∑ _ ∈ range 1, P_wd (4194305 + (u % 4294967296 * 16 + R % 16) % 4294967296); S h + h / 64 * 17592186044416
theorem sty_eq {V S} (l : r < 16) (e : n = (0 * 704 + if u % 2 = 0 then r * 10 else 320 + r * 24) % 4294967296 * 2)
    (f : ∀ h, P_wd (4194305 + (u * 16 + r) % 4294967296) = h → S h = S7 (h % 64) (tw V n u)) : sty S u r = stp true V 24 704 u r 0 := by
  simp only [sty, stp, ← e, show (u % 4294967296 * 16 + r % 16) % 4294967296 = (u * 16 + r) % 4294967296 by clear * - l; omega]; rw [f (∑ _ ∈ _, _) (by rw [sum_range_one]), add_left_inj]; exact congrArg _ (by krfl)

end AP.Px
end
end

section -- P.Tri
/-! The triple sum in fixed point. -/

open Finset Numerics

noncomputable section
set_option maxHeartbeats 400000

namespace AP.Px
open Qx

variable {s k p q r v z m n R : ℕ} {T : ℕ → ℕ → ℕ → ℕ → ℝ} {f : ℕ → ℕ → ℕ → ℝ}

def Sym3 (f : ℕ → ℕ → ℕ → ℝ) : Prop := ∀ a b c, f a b c = f b a c ∧ f a b c = f a c b
def Tri (s k : ℕ) (T : ℕ → ℕ → ℕ → ℕ → ℝ) (R p q r : ℕ) : ℝ := Ln s k r R fun R c ↦ Ln s k q R fun R b ↦ Ln s k p R (T · · b c)
def S3 (k : ℕ) (f : ℕ → ℕ → ℕ → ℝ) : ℝ := ∑ p ∈ range (P_N k), ∑ q ∈ range (P_N k), ∑ r ∈ range (P_N k), f p q r
def Tot (k z : ℕ) (T : ℕ → ℕ → ℕ → ℕ → ℕ → ℝ) (R : ℕ) : ℝ :=
  S3 k fun p q r ↦ P_w k (z + p) * P_w k (z + q) * P_w k (z + r) * (Tri 1 k (T 1) R (z + p) (z + q) (z + r) * Tri 0 k (T 0) R (z + p) (z + q) (z + r) ^ k)

theorem Tri_congr {T'} (l : R < 16) (e : ∀ R < 16, ∀ a b c, T R a b c = T' R a b c) : Tri s k T R p q r = Tri s k T' R p q r :=
  Ln_congr l fun _ l _ ↦ Ln_congr l fun _ l _ ↦ Ln_congr l fun _ l _ ↦ e _ l ..
theorem sym_tri (e : ∀ R < 16, Sym3 (T R)) (l : R < 16) : Sym3 (Tri s k T R) := fun _ _ _ ↦
  ⟨(Tri_congr l fun R l a b c ↦ (e R l a b c).1).trans (Ln_congr l fun _ _ _ ↦ Ln_comm), (Tri_congr l fun R l a b c ↦ (e R l a b c).2).trans Ln_comm⟩
def srt (f : ℕ → ℕ → ℕ → ℝ) (a b c : ℕ) : ℝ := f (min a (min b c)) (max (min a b) (min (max a b) c)) (max a (max b c))
def tn (v s k R : ℕ) := srt (P_tens v s k R)
theorem sym_srt : Sym3 (srt f) := fun a b c ↦ by unfold srt; /-> ⊢ f (min a (min b c)) (max (min a b) (min (max a b) c)) (max a (max b c)) = f (min b (min a c)) (max (min b a) (min (max b a) c)) (max b (max a c)) ∧ f (min a (min b c)) (max (min a b) (min (max a b) c)) (max a (max b c)) = f (min a (min c b)) (max (min a c) (min (max a c) b)) (max a (max c b)) -/ constructor <;> congr 1 <;> omega
theorem Sym3.sort (e : Sym3 f) (a b c) : f a b c = srt f a b c := by
  grind [srt, e a b c, e b a c, e a c b, e c b a]

def NS (k z n : ℕ) (f : ℕ → ℕ → ℕ → ℕ → ℝ) : ℝ := ∑ p ∈ range (P_N k), P_w k (z + p) * ∑ q ∈ range (P_N k),
  if q ≤ p ∧ q % 2 = p % 2 then P_w k (z + q) * ∑ R ∈ range n, ∑ r ∈ range (P_N k), (P_mult p q r * P_w k (z + r) : ℕ) * f R p q r else 0

theorem dot_fin {F G} (h : Facts) (m : ℕ) (e : ∀ R < 16, ∀ j < P_J s k, Rp (F 0 s R j) (G R j) (1 + 0.5 + 0.5)) (l : Fits s k p R 24 704 16 0 s) :
    |(stp true (lay F 24 704) 24 704 (P_id s k p) R 0 - (4611686018427387904 : ℕ)) * (2 * m : ℕ) / 2 ^ 63 - m * Ln s k p R G| ≤ (m / 2 ^ 43 : ℝ) := by
  convert near_mul (c := m / 2 ^ 62) (dot (Y := true) h l e).2 using 1 <;> push_cast <;> ring_nf

variable (h : Facts) (hk : k < 61)
include h hk

theorem NS_eq (l : n ≤ 16) (e : ∀ R < 16, Sym3 (T R)) : NS k z n T = ∑ R ∈ range n, S3 k fun p q r ↦ P_w k (z + p) * P_w k (z + q) * P_w k (z + r) * T R p q r := by
  have {f} (e : Sym3 f) : S3 k f = S3 k fun p q r ↦ P_mul p q r * f p q r := by
    let S (w : ℕ → ℕ → ℕ → ℕ) := S3 k fun p q r ↦ w p q r * f p q r
    have a (w) : S (fun p q r ↦ w q p r) = S w := sum_comm.trans (by simp only [S, S3, (e ..).1])
    have b (w) : S (fun p q r ↦ w p r q) = S w := sum_congr rfl fun _ _ ↦ sum_comm.trans (by simp only [(e ..).2])
    have : _ = S fun _ _ _ ↦ 6 := sum_congr rfl fun p a ↦ sum_congr rfl fun q b ↦ sum_congr rfl fun r c ↦
      congrArg (Nat.cast · * f p q r) ((facts_P_GNum h).2.1 k hk p (mem_range.1 a) q (mem_range.1 b) r (mem_range.1 c))
    --> this : ∑ p ∈ range (P_N k), ∑ q ∈ range (P_N k), ∑ r ∈ range (P_N k), ↑(P_mul p q r + P_mul q p r + P_mul r p q + P_mul r q p + P_mul q r p + P_mul p r q) * f p q r = S fun x x_1 x_2 => 6
    have c := a fun p q r ↦ P_mul p r q; have d := b fun p q r ↦ P_mul q p r; have g := a fun p q r ↦ P_mul r p q; specialize a P_mul; specialize b P_mul
    --> a : (S fun p q r => P_mul q p r) = S P_mul;  b : (S fun p q r => P_mul p r q) = S P_mul
    --> c : (S fun p q r => (fun p q r => P_mul p r q) q p r) = S fun p q r => P_mul p r q
    --> d : (S fun p q r => (fun p q r => P_mul q p r) p r q) = S fun p q r => P_mul q p r
    --> g : (S fun p q r => (fun p q r => P_mul r p q) q p r) = S fun p q r => P_mul r p q
    push_cast [S, S3, add_mul, sum_add_distrib, ← mul_sum] at this a b c d g ⊢; linarith
  rw [sum_congr rfl fun R r ↦ this fun a b c ↦ by grind [e R (by grind) a b c]]
  --> ⊢ NS k z n T = ∑ R ∈ range n, S3 k fun p q r => ↑(P_mul p q r) * (… * T R p q r)
  simp only [S3, NS, sum_comm (s := range n), mul_sum, P_mul]; congr! 2; split_ifs <;> simp [mul_sum]; congr! 2; /-> a✝³ : x✝³ ∈ range (P_N k);  a✝² : x✝² ∈ range (P_N k);  h✝ : x✝² ≤ x✝³ ∧ x✝² % 2 = x✝³ % 2;  a✝¹ : x✝¹ ∈ range (P_N k);  a✝ : x✝ ∈ range n  ⊢ ↑(P_w k (z + x✝³)) * (↑(P_w k (z + x✝²)) * (↑(P_mult x✝³ x✝² x✝¹) * ↑(P_w k (z + x✝¹)) * T x✝ x✝³ x✝² x✝¹)) = ↑(P_mult x✝³ x✝² x✝¹) * (↑(P_w k (z + x✝³)) * ↑(P_w k (z + x✝²)) * ↑(P_w k (z + x✝¹)) * T x✝ x✝³ x✝² x✝¹) -/ ring

theorem tens_le {a b c} (hv : v ≤ P_nq k + 1) (l : s < 2 ∧ R < 16 ∧ a < P_J s k ∧ b < P_J s k ∧ c < P_J s k) : |tn v s k R a b c| ≤ 1 := by
  have := ((facts_P_GNum h).2.2.1 k hk).2.2.2.1
  --> this : P_nq k ≤ 40
  obtain ⟨rfl, e⟩ | e := ((facts_P_GNum h).1 v (by omega) k hk s l.1).resolve_left hv.not_gt; swap; /-> e : ∀ R < 16, ∀ c < P_J s k, ∀ b < c + 1, ∀ a < b + 1, |P_tens v s k R a b c| ≤ 1 -/ apply e <;> omega
  --> e : v ≤ P_nq k;  l : 1 < 2 ∧ R < 16 ∧ a < P_J 1 k ∧ b < P_J 1 k ∧ c < P_J 1 k
  --> ⊢ |tn v 1 k R a b c| ≤ 1
  simp only [tn, srt, P_tens, e, if_true, one_ne_zero, if_false, abs_pow, P_sech, abs_div]; generalize P_nr .. = x, P_sq .. * _ * _ = y
  --> x y : ℝ  ⊢ (|2 * x * y| / |x * x + y * y|) ^ k ≤ 1
  exact pow_le_one₀ (by positivity) (div_le_one_of_le₀ (sq_le_sq.1 (by linear_combination sq_nonneg (x * x - y * y))) (abs_nonneg _))

theorem tri_le (hv : v ≤ P_nq k + 1) (s2 : s < 2) (hz : z ≤ P_NA k) (l : R < 16) (hp : p ∈ range (P_N k)) (hq : q ∈ range (P_N k)) (hr : r ∈ range (P_N k)) :
    |(1 : ℕ) * Tri s k (tn v s k) R (z + p) (z + q) (z + r)| ≤ 1 := by
  rw [Nat.cast_one, one_mul]; rw [mem_range] at hp hq hr
  --> hp : p < P_N k;  hq : q < P_N k;  hr : r < P_N k
  --> ⊢ |Tri s k (tn v s k) R (z + p) (z + q) (z + r)| ≤ 1
  exact (row h).abs_le l fun _ l _ _ ↦ (row h).abs_le l fun _ l _ _ ↦ (row h).abs_le l fun _ l _ _ ↦ tens_le h hk hv (by omega)

theorem tri_mean (hv : v ≤ P_nq k + 1) (hz : z ≤ P_NA k) (l : n ≤ 16) {B} (e : B = 1 ∨ B = P_ym k ∧ n = 16 ∧ v ≤ P_nq k) (hp : p ∈ range (P_N k)) (hq : q ∈ range (P_N k)) (hr : r ∈ range (P_N k)) :
    ∑ R ∈ range n, |Tri 1 k (tn v 1 k) R (z + p) (z + q) (z + r)| ≤ n * B := by
  obtain rfl | b := eq_or_ne B 1
  --> e : 1 = 1 ∨ 1 = P_ym k ∧ n = 16 ∧ v ≤ P_nq k
  --> ⊢ ∑ R ∈ range n, |Tri 1 k (tn v 1 k) R (z + p) (z + q) (z + r)| ≤ ↑n * 1
  · refine (sum_le_card_nsmul _ _ 1 fun R r ↦ ?_).trans (by simp); /-> hr : r✝ ∈ range (P_N k);  R : ℕ;  r : R ∈ range n  ⊢ |Tri 1 k (tn v 1 k) R (z + p) (z + q) (z + r✝)| ≤ 1 -/ simpa using tri_le h hk hv one_lt_two hz ((mem_range.1 r).trans_le l) hp hq hr
  --> b : B ≠ 1
  replace e := e.resolve_left b; obtain ⟨rfl, rfl, e⟩ := e; replace b : k / 2 = 2 := by_contra fun e ↦ b (if_neg e)
  --> e : v ≤ P_nq k;  l : 16 ≤ 16
  --> ⊢ ∑ R ∈ range 16, |Tri 1 k (tn v 1 k) R (z + p) (z + q) (z + r)| ≤ ↑16 * P_ym k
  have := ((facts_P_GNum h).2.2.1 k hk).2.2.2.1; rw [mem_range] at hp hq hr; rw [Nat.cast_ofNat]
  --> hp : p < P_N k;  hq : q < P_N k;  hr : r < P_N k;  this : P_nq k ≤ 40
  --> ⊢ ∑ R ∈ range 16, |Tri 1 k (tn v 1 k) R (z + p) (z + q) (z + r)| ≤ 16 * P_ym k
  replace e := (((facts_P_GNum h).2.2.2.2.2.1 v (by omega) k (by omega)).resolve_left (by omega)).resolve_left e.not_gt
  --> e : ∀ c < P_J 1 k, ∀ b < c + 1, ∀ a < b + 1, ∑ R ∈ range 16, |P_tens v 1 k R a b c| ≤ 16 * P_ym k
  refine (row h).mean_le fun _ a ↦ (row h).mean_le fun _ b ↦ (row h).mean_le fun _ c ↦ e _ (max_lt c (max_lt b a)) _ (Nat.lt_succ_of_le ?_) _ (Nat.lt_succ_of_le ?_)
  --> a : x✝² < P_J 1 k;  b : x✝¹ < P_J 1 k;  c : x✝ < P_J 1 k
  --> ⊢ max (min x✝ x✝¹) (min (max x✝ x✝¹) x✝²) ≤ max x✝ (max x✝¹ x✝²)
  exacts [max_le ((min_le_left ..).trans (le_max_left ..)) ((min_le_right ..).trans (le_max_of_le_right (le_max_right ..))), le_max_of_le_left (min_le_min_left _ (min_le_left ..))]

theorem run_spec {B} (hB : B = 1 ∨ B = P_ym k ∧ n = 16 ∧ v ≤ P_nq k) (hv : v ≤ P_nq k + 1) (l : (z = 0 ∨ z = P_NA k) ∧ n ≤ 16) (n1 : n = 1 ∨ n = 16) (m0 : 0 < m)
    (b : ∀ R < 16, ∀ p ∈ range (P_N k), ∀ q ∈ range (P_N k), ∀ r ∈ range (P_N k), |m * Tri 0 k (tn v 0 k) R (z + p) (z + q) (z + r)| ≤ 1) :
    |P_run v k z m n - ∑ R ∈ range n, Tot k z (tn v · k) R| ≤ n * P_err k z m B := by
  have ok {s p R o} (a : s < 2) (b : p ∈ range (P_N k)) (r : R < 16) (c : o < 600) : Fits s k (z + p) R 24 704 16 o s := by rw [mem_range] at b; unfold Fits; /-> b : p < P_N k  ⊢ k < 61 ∧ z + p < P_NA k + P_N k ∧ s < 2 ∧ R < 16 ∧ o < 4000000 ∧ ¬(s = 1 ∧ P_N k ≤ z + p ∧ z + p < P_NA k) ∧ (24 = 24 ∧ 704 = 704 ∧ s = s ∧ 16 = 16 ∨ 24 = 64 ∧ 704 = 384 ∧ s = 2 * s ∧ 16 + 15 * s = 16) -/ omega
  suffices |P_run v k z m n * m ^ k - NS k z n fun R p q r ↦ Tri 1 k (tn v 1 k) R (z + p) (z + q) (z + r) * (m * Tri 0 k (tn v 0 k) R (z + p) (z + q) (z + r)) ^ k| ≤
      NS k z n fun R p q r ↦ P_ek k m |Tri 1 k (tn v 1 k) R (z + p) (z + q) (z + r)| by
    --> this : |P_run v k z m n * ↑m ^ k - NS k z n fun R p q r => Tri 1 k (tn v 1 k) R (z + p) (z + q) (z + r) * (↑m * Tri 0 k (tn v 0 k) R (z + p) (z + q) (z + r)) ^ k| ≤ NS k z n fun R p q r => P_ek k m |Tri 1 k (tn v 1 k) R (z + p) (z + q) (z + r)|
    rw [NS_eq h hk l.2 fun R l p q r ↦ by grind [@sym_tri 0 k _ (tn v 0 k) (fun _ _ ↦ sym_srt) l (z + p) (z + q) (z + r), @sym_tri 1 k _ (tn v 1 k) (fun _ _ ↦ sym_srt) l (z + p) (z + q) (z + r)], NS_eq h hk l.2 fun R l p q r ↦ by
      --> this : |P_run v k z m n * ↑m ^ k - ∑ R ∈ range n, S3 k fun p q r => ↑(P_w k (z + p)) * ↑(P_w k (z + q)) * ↑(P_w k (z + r)) * (… * …)| ≤ …
      --> R : ℕ;  l : R < 16;  p q r : ℕ
      --> ⊢ P_ek k m |Tri 1 k (tn v 1 k) R (z + p) (z + q) (z + r)| = P_ek k m |Tri 1 k (tn v 1 k) R (z + q) (z + p) (z + r)| ∧ P_ek k m |Tri 1 k (tn v 1 k) R (z + p) (z + q) (z + r)| = P_ek k m |Tri 1 k (tn v 1 k) R (z + p) (z + r) (z + q)|
      have := @sym_tri 1 k _ (tn v 1 k) (fun _ _ ↦ sym_srt) l (z + p) (z + q) (z + r); exact this.imp (congrArg (P_ek k m |·|)) (congrArg (P_ek k m |·|))] at this
    --> this : |P_run v k z m n * ↑m ^ k - ∑ R ∈ range n, S3 k fun p q r => ↑(P_w k (z + p)) * ↑(P_w k (z + q)) * ↑(P_w k (z + r)) * (… * …)| ≤ ∑ R ∈ range n, S3 k fun p q r => ↑(P_w k (z + p)) * ↑(P_w k (z + q)) * ↑(P_w k (z + r)) * …
    replace this := this.trans (c := S3 k fun p q r ↦ P_w k (z + p) * P_w k (z + q) * P_w k (z + r) * (n * P_ek k m B)) (by
      --> ⊢ (∑ R ∈ range n, S3 k fun p q r => ↑(P_w k (z + p)) * ↑(P_w k (z + q)) * ↑(P_w k (z + r)) * P_ek k m |Tri 1 k (tn v 1 k) R (z + p) (z + q) (z + r)|) ≤ S3 k fun p q r => ↑(P_w k (z + p)) * ↑(P_w k (z + q)) * ↑(P_w k (z + r)) * (↑n * P_ek k m B)
      simp only [S3, sum_comm (s := range n)]; gcongr with p a q b r c; /-> p : ℕ;  a : p ∈ range (P_N k);  q : ℕ;  b : q ∈ range (P_N k);  r : ℕ;  c : r ∈ range (P_N k)  ⊢ ∑ x ∈ range n, … * P_ek k m |Tri 1 k (tn v 1 k) x (z + p) (z + q) (z + r)| ≤ … -/ grw [← mul_sum, ek_le (tri_mean h hk hv (by omega) l.2 hB a b c)])
    --> this : … ≤ S3 k fun p q r => … * (↑n * P_ek k m B)
    simp only [S3, mul_pow, mul_left_comm _ ((m : ℝ) ^ k), ← mul_sum, ← sum_mul, sum_const, card_range, nsmul_eq_mul] at this
    convert near_mul (c := (m ^ k)⁻¹) this using 1 <;> push_cast [Tot, S3, P_err] <;> field_simp
  unfold P_run; extract_lets -underBinder W T0 J0 J1 J u0 id T1 T2 T Ts fk one wone; rw [div_mul_cancel₀ _ (by cont), sum_range_reflect wone]; unfold wone; clear wone
  --> W : ℕ;  T0 : ℕ → ℕ → ℕ → ℕ → ℕ → ℕ;  J0 J1 : ℕ;  J : ℕ → ℕ;  u0 : ℕ;  id : ℕ → ℕ → ℕ
  --> T1 : ℕ → ℕ → ℕ → ℕ → ℕ;  T2 T : ℕ → ℕ;  Ts fk : ℕ → ℕ → ℕ → ℕ;  one : ℕ → ℝ
  --> ⊢ |∑ j ∈ range (P_N k), ↑(P_w k (z + j)) * one j - …| ≤ …
  refine near_sum fun p hp ↦ near_mul ?_; unfold one; clear one; extract_lets -underBinder X1 X2 X Xs two
  --> p : ℕ;  hp : p ∈ range (P_N k);  X1 : ℕ → ℕ → ℕ → ℕ → ℕ;  X2 X : ℕ → ℕ;  Xs : ℕ → ℕ → ℕ → ℕ
  --> two : ℕ → ℝ  ⊢ (long)
  refine near_sum fun q hq ↦ ?_; split; swap; /-> q : ℕ;  hq : q ∈ range (P_N k);  h✝ : ¬(q ≤ p ∧ q % 2 = p % 2)  ⊢ |0 - 0| ≤ 0 -/ simp
  --> q : ℕ;  hq : q ∈ range (P_N k);  h✝ : q ≤ p ∧ q % 2 = p % 2
  --> ⊢ |↑(P_w k (z + q)) * two q - ↑(P_w k (z + q)) * ∑ R ∈ range n, ∑ r ∈ range (P_N k), ↑(P_mult p q r * P_w k (z + r)) * (fun R p q r => …) R p q r| ≤ ↑(P_w k (z + q)) * ∑ R ∈ range n, ∑ r ∈ range (P_N k), ↑(P_mult p q r * P_w k (z + r)) * (fun R p q r => …) R p q r
  refine near_mul ?_; unfold two; clear two; extract_lets -underBinder Y1 Y2 Y Ys Yt term
  --> Y1 : ℕ → ℕ → ℕ → ℕ → ℕ;  Y2 Y : ℕ → ℕ;  Ys Yt term : ℕ → ℕ → ℕ
  --> ⊢ |↑(∑ r ∈ range (P_N k), if P_mult p q r = 0 then 0 else term r (P_mult p q r * P_w k (z + r))) / 8796093022208 - ↑(n * ∑ r ∈ range (P_N k), P_mult p q r * P_w k (z + r)) - …| ≤ …
  have eY (u R) : Ys u R = sty (fun h ↦ S7 (h % 64) (tw (lay Y1 24 704) (R % 16 * 20) u)) u R := by krfl
  have eZ (u R) : Yt u R = sty (fun h ↦ ∑ j ∈ range (h % 8), tw (lay Y1 24 704) (R % 16 * 48 + 640) u j) u R := by krfl
  have eX : Xs = stp false (lay X1 24 704) 24 704 := by krfl
  have eT : Ts = stp false (lay T1 24 704) 24 704 := by krfl
  hide Ys Yt Xs Ts; clear Y Y2 X X2 T T2
  have hY (s) (l : s < 2) (R) (r : R < 16) (c) (hc : c < P_J s k) : Rp (Y1 0 s R c) (Ln s k (z + q) R fun R b ↦ Ln s k (z + p) R (tn v s k · · b c)) (1 + 0.5 + 0.5) := by
    have ⟨j, e⟩ : P_J s k ≤ 24 ∧ J s = P_J s k := by clear * - l; grind [P_J]
    simp only [Y1, eX, e, and_true, if_pos hc]; refine rp_rd h 16 s (fun R r b hb ↦ ?_) (ok l hq r (by omega))
    --> r✝ : R✝ < 16;  b : ℕ;  hb : b < P_J s k
    --> ⊢ Rp (X1 c s R b) (Ln s k (z + p) R fun x1 x2 => tn v s k x1 x2 b c) (1 + 0.5)
    simp only [X1, eT, e, if_pos (And.intro hb hc)]; refine rp_rd h 16 s (fun R r a ha ↦ ?_) (ok l hp r (by omega))
    --> r✝¹ : R✝¹ < 16;  a : ℕ;  ha : a < P_J s k  ⊢ Rp (T1 (c * 24 + b) s R a) (tn v s k R a b c) 1
    simp only [T1, T0, e, grid (hb.trans_le j)]; clear * - h hk hv l r ha hb hc; rw [if_pos (by omega), if_pos (by omega)]; /-> ⊢ Rp (P_near (P_guess v s k R (min a (min b c)) (max (min a b) (min (max a b) c)) (max a (max b c))) (P_tens v s k R (min a (min b c)) (max (min a b) (min (max a b) c)) (max a (max b c)))) (tn v s k R a b c) 1 -/ exact rp_near (tens_le h hk hv (by omega))
  dsimp only [term]; clear * - h hk hv hY eY eZ ok b l hp hq; nth_rw 2 [← card_range n]; rw [← smul_eq_mul (card _), ← sum_const]
  --> ⊢ |↑(∑ r ∈ range (P_N k), if P_mult p q r = 0 then 0 else ∑ R ∈ range n, fk (P_mult p q r * P_w k (z + r)) (Ys (id 0 r) R) (Yt (id 1 r) R)) / 8796093022208 - ↑(∑ _x ∈ range n, …) - ∑ R ∈ range n, ∑ r ∈ range (P_N k), ↑(P_mult p q r * P_w k (z + r)) * (… * …)| ≤ ∑ R ∈ range n, ∑ r ∈ range (P_N k), ↑(P_mult p q r * P_w k (z + r)) * …
  simp only [sum_comm (s := range n)]; rw [Nat.cast_sum, Nat.cast_sum, sum_div, ← sum_sub_distrib]; refine near_sum fun r hr ↦ ?_; split_ifs with a; /-> r : ℕ;  hr : r ∈ range (P_N k);  a : P_mult p q r = 0  ⊢ |↑0 / 8796093022208 - ↑(∑ x ∈ range n, P_mult p q r * P_w k (z + r)) - ∑ x ∈ range n, ↑(P_mult p q r * P_w k (z + r)) * (Tri 1 k (tn v 1 k) x (z + p) (z + q) (z + r) * (↑m * Tri 0 k (tn v 0 k) x (z + p) (z + q) (z + r)) ^ k)| ≤ ∑ x ∈ range n, ↑(P_mult p q r * P_w k (z + r)) * P_ek k m |Tri 1 k (tn v 1 k) x (z + p) (z + q) (z + r)| -/ simp [a]
  --> r : ℕ;  hr : r ∈ range (P_N k);  a : ¬P_mult p q r = 0
  --> ⊢ |↑(∑ R ∈ range n, …) / 8796093022208 - ↑(∑ x ∈ range n, P_mult p q r * P_w k (z + r)) - ∑ x ∈ range n, ↑(P_mult p q r * P_w k (z + r)) * (Tri 1 k (tn v 1 k) x (z + p) (z + q) (z + r) * (↑m * Tri 0 k (tn v 0 k) x (z + p) (z + q) (z + r)) ^ k)| ≤ ∑ x ∈ range n, ↑(P_mult p q r * P_w k (z + r)) * P_ek k m |Tri 1 k (tn v 1 k) x (z + p) (z + q) (z + r)|
  rw [Nat.cast_sum, Nat.cast_sum, sum_div, ← sum_sub_distrib]; refine near_sum fun R c ↦ ?_; replace c := (mem_range.1 c).trans_le l.2
  --> R : ℕ;  c : R < 16
  --> ⊢ |↑(fk (P_mult p q r * P_w k (z + r)) (Ys (id 0 r) R) (Yt (id 1 r) R)) / 8796093022208 - ↑(P_mult p q r * P_w k (z + r)) - ↑(P_mult p q r * P_w k (z + r)) * (Tri 1 k (tn v 1 k) R (z + p) (z + q) (z + r) * (↑m * Tri 0 k (tn v 0 k) R (z + p) (z + q) (z + r)) ^ k)| ≤ ↑(P_mult p q r * P_w k (z + r)) * P_ek k m |Tri 1 k (tn v 1 k) R (z + p) (z + q) (z + r)|
  have i : id 0 r % 2 = 0 ∧ id 1 r % 2 ≠ 0 := by clear * -; unfold id; /-> ⊢ (2 * (u0 + (z + r)) + min 0 1) % 2 = 0 ∧ (2 * (u0 + (z + r)) + min 1 1) % 2 ≠ 0 -/ omega
  rw [eY, sty_eq c (by rw [if_pos i.1, Nat.mod_eq_of_lt c]; clear * - c; omega) fun _ _ ↦ rfl, eZ, sty_eq (n := R % 16 * 48 + 640) (V := lay Y1 24 704) c (by rw [if_neg i.2, Nat.mod_eq_of_lt c]; clear * - c; omega) fun H e ↦ ?_]
  --> ⊢ |↑(fk (P_mult p q r * P_w k (z + r)) (stp true (lay Y1 24 704) 24 704 (id 0 r) R 0) (stp true (lay Y1 24 704) 24 704 (id 1 r) R 0)) / 8796093022208 - ↑(P_mult p q r * P_w k (z + r)) - …| ≤ …
  · exact fk_spec k (Nat.mul_pos (Nat.pos_of_ne_zero a) (Nat.succ_pos _)) (dot_fin h m (hY 0 two_pos) (ok two_pos hr c (by simp)))
      (dot_fin h 1 (hY 1 one_lt_two) (ok one_lt_two hr c (by simp))) (b R c p hp q hq r hr) (tri_le (z := z) h hk hv one_lt_two (by clear * - l; omega) c hp hq hr)
  --> H : ℕ;  e : P_wd (4194305 + (id 1 r * 16 + R) % 4294967296) = H
  --> ⊢ ∑ j ∈ range (H % 8), tw (lay Y1 24 704) (R % 16 * 48 + 640) (id 1 r) j = S7 (H % 64) (tw (lay Y1 24 704) (R % 16 * 48 + 640) (id 1 r))
  have : H % 64 < 8 := by
    clear b; have := (facts_P_GNum h).2.2.2.2.1 k hk r (mem_range.1 hr); have a := this 0 two_pos R c; have b := this 1 one_lt_two R c
    --> this : ∀ z < 2, ∀ R < 16, P_wd (4194305 + (P_id 1 k (z * P_NA k + r) * 16 + R) % 4294967296) % 64 < 8
    --> a : P_wd (4194305 + (P_id 1 k (0 * P_NA k + r) * 16 + R) % 4294967296) % 64 < 8
    --> b : P_wd (4194305 + (P_id 1 k (1 * P_NA k + r) * 16 + R) % 4294967296) % 64 < 8
    rw [zero_mul] at a; rw [one_mul] at b; rw [← e]; obtain rfl | rfl := l.1; exacts [a, b]
  clear * - this; rw [S7_eq (by omega), show H % 64 = H % 8 by omega]

end AP.Px
end
end

section -- P.Pair
/-! Products of basis laws. -/

open MeasureTheory Finset Numerics

noncomputable section
set_option maxHeartbeats 400000

namespace AP.Px
open Ex Nx Qx Hx

variable {X : Type*} [MeasurableSpace X] {φ : SLaw X} {A : X → ℝ} {m x l ξ : ℝ} {c : ℕ → ℕ → ℝ} {n k p q R : ℕ} {F : ℝ → ℝ}

def hI (n : ℕ) (c : ℕ → ℝ) (x : ℝ) : ℝ := ∑ d ∈ range n, N_H / 2 * c d * P_dp (d + 1) x
def hco (n : ℕ) (m : ℝ) (c : ℕ → ℕ → ℝ) (p d : ℕ) : ℝ := if d = 0 then m + ∑ q ∈ range p, (hI n (c q) 1 - hI n (c q) (-1)) - hI n (c p) (-1) else N_H / 2 * c p (d - 1)

theorem Atom.hinge_ev (h : Atom φ A m fun p ξ ↦ ev n (c p) ξ / sx p ξ ^ 1) (k : ξ ∈ Iv) : ∮ x ~ φ, min (sx (15 - R) ξ) (A x) = ev (n + 1) (hco n m c (15 - R)) ξ := by
  have e (q x) : ∫ η in -1..x, ev n (c q) η / sx q η ^ 1 * (N_H / 2 * sx q η) = hI n (c q) x - hI n (c q) (-1) :=
    intervalIntegral.integral_eq_sub_of_hasDerivAt (fun η _ ↦ (HasDerivAt.fun_sum fun d _ ↦ (dp_deriv _ η).const_mul _).congr_deriv
      (by simp [ev, mul_assoc, ← mul_sum]; field_simp)) (by cont)
  simp only [h.hinge (p := 15 - R) (by omega) k, e]; simp [ev, sum_range_succ', hco, ← hI.eq_1, P_dp.eq_1 0]; /-> ⊢ m + (∑ x ∈ range (15 - R), hI n (c x) 1 - ∑ x ∈ range (15 - R), hI n (c x) (-1) + (hI n (c (15 - R)) ξ - hI n (c (15 - R)) (-1))) = hI n (c (15 - R)) ξ + (m + (∑ x ∈ range (15 - R), hI n (c x) 1 - ∑ x ∈ range (15 - R), hI n (c x) (-1)) - hI n (c (15 - R)) (-1)) -/ ring

theorem atom2 (b a) : Atom (sprod (bl b) (bl a)) (fun x ↦ x.1.val * x.2.val) (P_bm b * P_bm a) fun p ξ ↦ ev (P_D + P_D) (P_c2 b a p) ξ / sx p ξ ^ 1 := by
  convert (atom_bl b).mul (atom_bl a); ext; simp [mulc, cvc, P_c2, P_v2, P_c1.eq_1 b]; /-> x✝¹ : ℝ  ⊢ (long) -/ rfl

def K0 (z : ℝ) : ℝ := min 1 (max 0 z)
def K1 (z : ℝ) : ℝ := if z < 1 then K0 z else 0
theorem kr0 : Kr K0 := ⟨⟨by cont, 1, by grind [K0]⟩, by grind [K0]⟩
theorem kr1 : Kr K1 := have := kr0.1; ⟨by cont, by grind [K1]⟩
theorem K0_eq (a : 0 < l) (b : 0 ≤ x) : K0 (l⁻¹ * x) = l⁻¹ * min l x := by isimp [K0, max_eq_right, mul_min_of_nonneg, inv_mul_cancel₀]
theorem K1_eq (a : 0 < l) (b : 0 ≤ x) : K1 (l⁻¹ * x) = l⁻¹ * if x < l then x else 0 := by isimp [K1, K0_eq, inv_mul_lt_one₀]; /-> ⊢ (if x < l then l⁻¹ * min l x else 0) = l⁻¹ * if x < l then x else 0 -/ grind
theorem rt_sq (r : R < 16) : P_rt R ξ ^ 2 = sx (15 - R) ξ := by rw [P_rt, sq, ← Real.exp_add, sx, Nat.cast_sub (by omega)]; push_cast; /-> ⊢ Real.exp (N_H / 4 * (31 - 2 * ↑R) + N_H / 4 * ξ + (N_H / 4 * (31 - 2 * ↑R) + N_H / 4 * ξ)) = Real.exp (N_H * (15 - ↑R + 1 / 2) + N_H / 2 * ξ) -/ ring_nf

theorem VV0 (r : R < 16) (φ ψ) : VV (Op φ (Op ψ K0)) R ξ = (∮ x ~ sprod φ ψ, min (sx (15 - R) ξ) (x.1.val * x.2.val)) / P_rt R ξ := by
  ssplit [VV, Op, mul_assoc, K0_eq, ← rt_sq r, sd_sprod]; /-> ⊢ P_rt R ξ * ((P_rt R ξ ^ 2)⁻¹ * sd φ fun x => sd ψ fun x_1 => min (P_rt R ξ ^ 2) (x.val * x_1.val)) = (sd φ fun x => sd ψ fun y => min (P_rt R ξ ^ 2) (x.val * y.val)) / P_rt R ξ -/ field_simp
theorem VV1 (r : R < 16) (φ ψ) : VV (Op φ (Op ψ K1)) R ξ = (∮ x ~ sprod φ ψ, if x.1.val * x.2.val < sx (15 - R) ξ then x.1.val * x.2.val else 0) / P_rt R ξ := by
  ssplit [VV, Op, mul_assoc, K1_eq, ← rt_sq r, sd_sprod]; /-> ⊢ P_rt R ξ * ((P_rt R ξ ^ 2)⁻¹ * sd φ fun x => sd ψ fun x_1 => if x.val * x_1.val < P_rt R ξ ^ 2 then x.val * x_1.val else 0) = (sd φ fun x => sd ψ fun y => if x.val * y.val < P_rt R ξ ^ 2 then x.val * y.val else 0) / P_rt R ξ -/ field_simp

def Bi (s k p q R : ℕ) (T : ℕ → ℕ → ℕ → ℝ) : ℝ := Ln s k q R fun R b ↦ Ln s k p R (T · · b)

theorem Bi_congr {s T T'} (r : R < 16) (e : ∀ R < 16, ∀ a b, T R a b = T' R a b) : Bi s k p q R T = Bi s k p q R T' := Ln_congr r fun _ r _ ↦ Ln_congr r fun _ r _ ↦ e _ r ..
theorem expand2 (h : Facts) (hk : k < 61) (hp : p < P_NA k) (hq : q < P_NA k) (K : Kr F) (l : ξ ≤ 1) (r : R < 16) :
    VV (Op (lw k p) (Op (lw k q) F)) R ξ = Bi 0 k p q R fun R a b ↦ VV (Op (bl b) (Op (bl a) F)) R ξ := by
  rw [K.comm, expand h hk hq K.op l r]; refine Ln_congr r fun R r b ↦ ?_
  --> r✝ : R✝ < 16;  b : ℕ
  --> ⊢ VV (Op (bl b) (Op (lw k p) F)) R ξ = Ln 0 k p R fun x1 x2 => (fun R a b => VV (Op (bl b) (Op (bl a) F)) R ξ) x1 x2 b
  simp only [@K.comm (bl b), expand h hk hp K.op l r]

end AP.Px
end
end

section -- Q.Entry
/-! Entries of stored trains. -/

open Finset Numerics Matrix

noncomputable section
set_option maxHeartbeats 400000

namespace AP.Qx

variable {i w p : ℕ} {ξ : ℝ} {a b : St}

@[fun_prop] theorem continuous_rawM : Continuous (rawM i w p · a b) := by simp only [rawM, of_apply]; /-> ⊢ Continuous fun x => if ↑b < Q_dim i (p + 1) ∧ Q_lo (Q_col i w p ↑b) ≤ ↑a ∧ ↑a < Q_lo (Q_col i w p ↑b) + Q_len (Q_col i w p ↑b) then poly (Q_ent (Q_col i w p ↑b) + (↑a - Q_lo (Q_col i w p ↑b))) x else 0 -/ cont
@[fun_prop] theorem continuous_mat : Continuous (mat i w p · a b) := by simp only [mat, of_apply]; /-> ⊢ Continuous fun x => rawM i w p x a b * Q_gauge i w p ↑a ↑b -/ cont
@[fun_prop] theorem continuous_tr (p a b) : Continuous ((tr i).R p · a b) := continuous_mat
theorem T_cos (d : ℕ) (θ : ℝ) : Q_T d θ.cos = (d * θ).cos := by
  induction d using Nat.twoStepInduction with
  | more d a b =>
    --> a : Q_T d (Real.cos θ) = Real.cos (↑d * θ);  b : Q_T (d + 1) (Real.cos θ) = Real.cos (↑(d + 1) * θ)
    --> ⊢ Q_T (d + 2) (Real.cos θ) = Real.cos (↑(d + 2) * θ)
    rw [T_two, a, b, mul_right_comm, Real.two_mul_cos_mul_cos]; push_cast; /-> ⊢ Real.cos ((↑d + 1) * θ - θ) + Real.cos ((↑d + 1) * θ + θ) - Real.cos (↑d * θ) = Real.cos ((↑d + 2) * θ) -/ ring_nf
  | _ => simp
theorem abs_T (d) (h : ξ ∈ Iv) : |Q_T d ξ| ≤ 1 := by rw [← Real.cos_arccos h.1 h.2, T_cos]; /-> ⊢ |Real.cos (↑d * Real.arccos ξ)| ≤ 1 -/ exact Real.abs_cos_le_one _
@[simp] theorem T_at_one (d) : Q_T d 1 = 1 := by simpa using T_cos d 0

variable (h : Facts)
include h

theorem rawM_ne (e : rawM i w p ξ a b ≠ 0) (k : i < 4096 ∧ p < 16 ∧ w < 2 := by omega) : b < Q_dim i (p + 1) ∧ (w = 0 → a < Q_dim i p) ∧ (w = 1 → a.1 < b) ∧
    Q_lev i (p + w) a + w ≤ Q_lev i (p + 1) b ∧ Q_lev i (p + 1) b ≤ Q_top i ∧ (Q_graded i = 1 ∨ w = 0 ∧ p ≠ 0 → Q_lev i (p + w) a + w = Q_lev i (p + 1) b) := by
  obtain ⟨u, v⟩ := (ite_ne_right_iff.1 e).1; obtain ⟨A, B, -⟩ := facts_Q_Check h; obtain ⟨-, -, C, A⟩ := A i k.1
  --> u : ↑b < Q_dim i (p + 1)
  --> v : Q_lo (Q_col i w p ↑b) ≤ ↑a ∧ ↑a < Q_lo (Q_col i w p ↑b) + Q_len (Q_col i w p ↑b)
  --> A✝ : ∀ i < 4096, Q_W i ≤ 512 ∧ Q_top i ≤ 12 ∧ (∀ q < 17, Q_dim i q ≤ Q_W i ∧ ∀ a < Q_dim i q, Q_lev i q a ≤ Q_top i) ∧ ∀ p < 16, 0 < Q_kap i p ∧ ∀ w < 2, ∀ b < Q_dim i (p + 1), Q_cs i w p b ≤ 3221225472 ∧ Q_len (Q_col i w p b) ≤ 39 + Q_long i ∧ Q_lo (Q_col i w p b) + Q_len (Q_col i w p b) ≤ if w = 0 then Q_dim i p else b
  --> B : ∀ i < 4096, ∀ p < 16, ∀ w < 2, ∀ b < Q_dim i (p + 1), ∀ k < Q_len (Q_col i w p b), Q_step i w p (Q_lo (Q_col i w p b) + k) b = 1
  --> C : ∀ q < 17, Q_dim i q ≤ Q_W i ∧ ∀ a < Q_dim i q, Q_lev i q a ≤ Q_top i
  --> A : ∀ p < 16, 0 < Q_kap i p ∧ ∀ w < 2, ∀ b < Q_dim i (p + 1), Q_cs i w p b ≤ 3221225472 ∧ Q_len (Q_col i w p b) ≤ 39 + Q_long i ∧ Q_lo (Q_col i w p b) + Q_len (Q_col i w p b) ≤ if w = 0 then Q_dim i p else b
  replace A := ((A p k.2.1).2 w k.2.2 b u).2.2; replace C := (C (p + 1) (by omega)).2 b u
  --> A : Q_lo (Q_col i w p ↑b) + Q_len (Q_col i w p ↑b) ≤ if w = 0 then Q_dim i p else ↑b
  --> C : Q_lev i (p + 1) ↑b ≤ Q_top i
  replace B := B i k.1 p k.2.1 w k.2.2 b u (a - Q_lo (Q_col i w p b)) (by omega)
  --> B : Q_step i w p (Q_lo (Q_col i w p ↑b) + (↑a - Q_lo (Q_col i w p ↑b))) ↑b = 1
  simp only [Nat.add_sub_cancel' v.1, Q_step, one_ne_zero.ite_eq_left_iff] at B; /-> B : Q_lev i (p + w) ↑a + w = Q_lev i (p + 1) ↑b ∨ Q_lev i (p + w) ↑a + w < Q_lev i (p + 1) ↑b ∧ Q_graded i = 0 ∧ (w = 1 ∨ p = 0) -/ split_ifs at A <;> omega

theorem mat_eq (k : i < 4096 ∧ p < 16 ∧ w < 2 := by omega) :
    mat i w p ξ a b = if b < Q_dim i (p + 1) then ∑ d ∈ range 20, Q_C i w p a b d * Q_T d ξ else 0 := by
  simp only [mat, rawM, Q_C, of_apply, ite_and]; split_ifs with u v z <;> try simp
  --> u : ↑b < Q_dim i (p + 1);  v : Q_lo (Q_col i w p ↑b) ≤ ↑a
  --> z : ↑a < Q_lo (Q_col i w p ↑b) + Q_len (Q_col i w p ↑b)
  --> ⊢ poly (Q_ent (Q_col i w p ↑b) + (↑a - Q_lo (Q_col i w p ↑b))) ξ * Q_gauge i w p ↑a ↑b = ∑ x ∈ range 20, if x < Q_deg (Q_ent (Q_col i w p ↑b) + (↑a - Q_lo (Q_col i w p ↑b))) then Q_cf (Q_ent (Q_col i w p ↑b) + (↑a - Q_lo (Q_col i w p ↑b))) x * Q_gauge i w p ↑a ↑b * Q_T x ξ else 0
  have := ((facts_Q_Check h).2.2.2.1 i k.1 p k.2.1 w k.2.2 b u (a - Q_lo (Q_col i w p b)) (by omega)).1
  --> this : Q_deg (Q_ent (Q_col i w p ↑b) + (↑a - Q_lo (Q_col i w p ↑b))) ≤ 20
  rw [← sum_filter, poly, sum_mul]; /-> ⊢ ∑ i_1 ∈ range (Q_deg …), Q_cf … i_1 * Q_T i_1 ξ * Q_gauge i w p ↑a ↑b = ∑ a_1 ∈ range 20 with a_1 < Q_deg …, Q_cf (Q_ent (Q_col i w p ↑b) + (↑a - Q_lo (Q_col i w p ↑b))) a_1 * Q_gauge i w p ↑a ↑b * Q_T a_1 ξ -/ exact sum_congr (by ext; simp; omega) fun _ _ ↦ by ring

end AP.Qx
end
end

section -- P.Cheb
/-! `Mc`: as `Maj`, for Chebyshev series. -/

open MeasureTheory Finset Numerics

noncomputable section
set_option maxHeartbeats 400000

namespace AP.Px
open Ex Qx

variable {ι : Type*} {s : Finset ι} {ρ M N x : ℝ} {f g : ℝ → ℝ} {n d : ℕ} {F : ι → ℝ → ℝ} {B : ι → ℝ}

theorem T_mul : ∀ e d, Q_T (d + e) x * Q_T e x = (Q_T (d + e + e) x + Q_T d x) * 2⁻¹
  | 0, d => by simp; /-> ⊢ Q_T d x = (Q_T d x + Q_T d x) * 2⁻¹ -/ ring
  | 1, d => by rw [T_two, T_one]; /-> ⊢ Q_T (d + 1) x * x = (2 * x * Q_T (d + 1) x - Q_T d x + Q_T d x) * 2⁻¹ -/ ring
  | e + 2, d => by linear_combination (norm := ring_nf) 2 * x * T_mul (e + 1) (d + 1) - T_mul e (d + 2) + Q_T (d + e + 2) x * @T_two x e - @T_two x (d + e + e + 2) / 2 - @T_two x d / 2
theorem T_grow (r : 1.5 ≤ ρ) : ∀ d, 1.5 ^ d ≤ Q_T d ρ ∧ 1.5 * Q_T d ρ ≤ Q_T (d + 1) ρ
  | 0 => by simpa
  | d + 1 => by
    --> ⊢ 1.5 ^ (d + 1) ≤ Q_T (d + 1) ρ ∧ 1.5 * Q_T (d + 1) ρ ≤ Q_T (d + 1 + 1) ρ
    have ⟨a, b⟩ := T_grow r d; have : (0 : ℝ) < 1.5 ^ d := by positivity
    --> a : 1.5 ^ d ≤ Q_T d ρ;  b : 1.5 * Q_T d ρ ≤ Q_T (d + 1) ρ
    have := mul_le_mul_of_nonneg_right r (show 0 ≤ Q_T (d + 1) ρ by linarith); rw [T_two, pow_succ]; /-> this : 1.5 * Q_T (d + 1) ρ ≤ ρ * Q_T (d + 1) ρ  ⊢ 1.5 ^ d * 1.5 ≤ Q_T (d + 1) ρ ∧ 1.5 * Q_T (d + 1) ρ ≤ 2 * ρ * Q_T (d + 1) ρ - Q_T d ρ -/ constructor <;> linarith
theorem dp_ch (l : d < n) : P_dp d x = ∑ e ∈ range n, P_ch d e * Q_T e x := by
  induction d generalizing n with unfold P_ch
  --> l : 0 < n
  --> ⊢ P_dp 0 x = ∑ x_1 ∈ range n, (if 0 = 0 then ↑(if x_1 = 0 then 1 else 0) else (∑ i ∈ range 0, P_ch (0 - 1) i * ↑((if x_1 = i + 1 then 1 else 0) + if x_1 = i - 1 + (1 - i) then 1 else 0)) / ↑(2 * 0)) * Q_T x_1 x
  | zero => simp [l, P_dp]
  | succ d k =>
    --> k : ∀ {n : ℕ}, d < n → P_dp d x = ∑ e ∈ range n, P_ch d e * Q_T e x;  l : d + 1 < n
    --> ⊢ P_dp (d + 1) x = ∑ x_1 ∈ range n, (if d + 1 = 0 then ↑(if x_1 = 0 then 1 else 0) else (∑ i ∈ range (d + 1), P_ch (d + 1 - 1) i * ↑((if x_1 = i + 1 then 1 else 0) + if x_1 = i - 1 + (1 - i) then 1 else 0)) / ↑(2 * (d + 1))) * Q_T x_1 x
    rw [show P_dp (d + 1) x = P_dp d x * (x / (d + 1)) by simp [P_dp, Nat.factorial, pow_succ]; field_simp, k d.lt_succ_self]
    --> ⊢ (∑ e ∈ range d.succ, P_ch d e * Q_T e x) * (x / (↑d + 1)) = …
    simp only [d.succ_ne_zero, if_false, sum_div, sum_mul, sum_comm (s := range n)]; congr! 1 with i r; rw [mem_range] at r
    --> i : ℕ;  r : i < d + 1
    --> ⊢ P_ch d i * Q_T i x * (x / (↑d + 1)) = ∑ x_1 ∈ range n, … / ↑(2 * (d + 1)) * Q_T x_1 x
    simp [mul_add (P_ch ..), add_div, add_mul, sum_add_distrib, ite_div, show i + 1 < n ∧ i - 1 + (1 - i) < n by omega]; /-> ⊢ P_ch d i * Q_T i x * (x / (↑d + 1)) = P_ch d i / (2 * (↑d + 1)) * Q_T (i + 1) x + P_ch d i / (2 * (↑d + 1)) * Q_T (i - 1 + (1 - i)) x -/ cases i <;> simp [T_two] <;> field_simp <;> ring

structure Mc (ρ : ℝ) (f : ℝ → ℝ) (M : ℝ) : Prop where
  nonneg : 0 ≤ M
  cts : Continuous f
  out : ∀ (n : SLaw Iv) c, (∀ d, |∮ x ~ n, Q_T d x.1| ≤ c * Q_T d ρ) → |∮ x ~ n, f x.1| ≤ c * M

namespace Mc
theorem mono (h : Mc ρ f M) (k : M ≤ N) : Mc ρ f N :=
  ⟨h.1.trans k, h.2, fun n c e ↦ (h.3 n c e).trans (mul_le_mul_of_nonneg_left k (by simpa using (abs_nonneg _).trans (e 0)))⟩
theorem congr_on (h : Mc ρ f M) (e : ∀ x ∈ Iv, g x = f x) (k : Continuous g := by cont) : Mc ρ g M :=
  ⟨h.1, k, by simpa only [fun x : Iv ↦ e x x.2] using h.3⟩
theorem const (c) : Mc ρ (fun _ ↦ c) |c| := ⟨abs_nonneg _, by cont, fun n b e ↦ by
  --> ⊢ |sd n fun x => c| ≤ b * |c|
  have := e 0; simp only [T_zero, mul_one] at this; grw [← this, ← abs_mul, ← sd_mul_const, one_mul]⟩
theorem add (h : Mc ρ f M) (k : Mc ρ g N) : Mc ρ (fun x ↦ f x + g x) (M + N) :=
  have := h.2; have := k.2; ⟨add_nonneg h.1 k.1, by cont, fun n c e ↦ by grw [sd_add, abs_add_le, h.3 n c e, k.3 n c e, mul_add]⟩
theorem mul (h : Mc ρ f M) (k : Mc ρ g N) : Mc ρ (fun x ↦ f x * g x) (M * N) := by
  have := h.2; have := k.2; refine ⟨mul_nonneg h.1 k.1, by cont, fun n c e ↦ ?_⟩
  --> this✝ : Continuous f;  this : Continuous g;  n : SLaw ↑Iv;  c : ℝ
  --> e : ∀ (d : ℕ), |sd n fun x => Q_T d ↑x| ≤ c * Q_T d ρ  ⊢ |sd n fun x => f ↑x * g ↑x| ≤ c * (M * N)
  rw [← sd_swt, ← mul_assoc]; refine k.3 _ _ fun a ↦ ?_
  --> a : ℕ  ⊢ |sd (swt (fun x => f ↑x) n) fun x => Q_T a ↑x| ≤ c * M * Q_T a ρ
  rw [sd_swt, sd_congr fun _ ↦ mul_comm .., ← sd_swt, mul_right_comm]; refine h.3 _ _ fun b ↦ ?_
  --> b : ℕ  ⊢ |sd (swt (fun x => Q_T a ↑x) n) fun x => Q_T b ↑x| ≤ c * Q_T a ρ * Q_T b ρ
  rw [sd_swt, mul_assoc]; clear * - e; wlog l : b ≤ a generalizing a b; /-> this : ∀ (a b : ℕ), b ≤ a → |sd n fun x => Q_T a ↑x * Q_T b ↑x| ≤ c * (Q_T a ρ * Q_T b ρ);  l : ¬b ≤ a  ⊢ |sd n fun x => Q_T a ↑x * Q_T b ↑x| ≤ c * (Q_T a ρ * Q_T b ρ) -/ simpa only [mul_comm] using this b a (le_of_not_ge l)
  --> l : b ≤ a  ⊢ |sd n fun x => Q_T a ↑x * Q_T b ↑x| ≤ c * (Q_T a ρ * Q_T b ρ)
  obtain ⟨a, rfl⟩ := Nat.exists_eq_add_of_le' l; simp only [T_mul]; grw [sd_mul_const, sd_add, abs_mul, abs_add_le, e, e, abs_of_pos (by positivity)]; /-> l : b ≤ a + b  ⊢ (c * Q_T (a + b + b) ρ + c * Q_T a ρ) * 2⁻¹ ≤ c * ((Q_T (a + b + b) ρ + Q_T a ρ) * 2⁻¹) -/ linear_combination
theorem smul (h : Mc ρ f M) (c) : Mc ρ (fun x ↦ c * f x) (|c| * M) := (const c).mul h
theorem sum (h : ∀ i ∈ s, Mc ρ (F i) (B i)) : Mc ρ (fun x ↦ ∑ i ∈ s, F i x) (∑ i ∈ s, B i) := by
  induction s using cons_induction with
  --> h : ∀ i ∈ ∅, Mc ρ (F i) (B i)  ⊢ Mc ρ (fun x => ∑ i ∈ ∅, F i x) (∑ i ∈ ∅, B i)
  | empty => simpa using const 0
  --> a : ι;  h✝ : a ∉ s;  e : (∀ i ∈ s, Mc ρ (F i) (B i)) → Mc ρ (fun x => ∑ i ∈ s, F i x) (∑ i ∈ s, B i)
  --> h : ∀ i ∈ cons a s h✝, Mc ρ (F i) (B i)
  --> ⊢ Mc ρ (fun x => ∑ i ∈ cons a s h✝, F i x) (∑ i ∈ cons a s h✝, B i)
  | cons a s _ e => simp only [sum_cons, forall_mem_cons] at h ⊢; /-> h : Mc ρ (F a) (B a) ∧ ∀ x ∈ s, Mc ρ (F x) (B x)  ⊢ Mc ρ (fun x => F a x + ∑ i ∈ s, F i x) (B a + ∑ i ∈ s, B i) -/ exact h.1.add (e h.2)
theorem pow (h : Mc ρ f M) (d : ℕ) : Mc ρ (fun x ↦ f x ^ d) (M ^ d) := d.rec (by simpa using const 1) fun _ k ↦ k.mul h
theorem of (h : Maj ρ f M) : Mc ρ f M :=
  ⟨h.nonneg, h.2, fun n c e ↦ h.3 n c fun d ↦ (pow (f := id) ⟨zero_le_one.trans h.1, by cont, fun n b e ↦ by simpa using e 1⟩ d).3 n c e⟩
theorem poly (r : 1.5 ≤ ρ) (c) : Mc ρ (ev n c) (∑ e ∈ range n, |∑ d ∈ range n, c d * P_ch d e| * Q_T e ρ) :=
  (sum fun e _ ↦ smul ⟨(T_grow r e).1.trans' (by positivity), continuous_T e, fun _ _ h ↦ h e⟩ _).congr_on fun _ _ ↦ by
    --> ⊢ ev n c x✝¹ = ∑ i ∈ range n, (∑ d ∈ range n, c d * P_ch d i) * Q_T i x✝¹
    simp +contextual only [ev, fun {d x} l ↦ @dp_ch x n d (mem_range.1 l), mul_sum, sum_mul, mul_assoc]; /-> ⊢ ∑ x ∈ range n, ∑ i ∈ range n, c x * (P_ch x i * Q_T i x✝¹) = ∑ x ∈ range n, ∑ x_1 ∈ range n, c x_1 * (P_ch x_1 x * Q_T x x✝¹) -/ exact sum_comm

theorem gauss (h : Mc ρ f M) (r : 1.5 ≤ ρ) (n) : |∑ b ∈ range n, Q_w n b * f (Q_x n b) - ∫ y in -1..1, f y| ≤ P_eps n ρ * M := by
  obtain ⟨m, e⟩ := (Lin.sum (s := range n) fun b _ ↦ (Lin.eval (node_mem n b)).mul (Q_w n b)).sub (.int neg_one_mem one_mem); beta_reduce at e
  --> m : SLaw ↑Iv
  --> e : ∀ (f : ℝ → ℝ), Continuous f → ∑ i ∈ range n, Q_w n i * f (Q_x n i) - ∫ (x : ℝ) in -1..1, f x = sd m fun x => f ↑x
  rw [e _ h.2]; refine h.3 _ _ fun d ↦ ?_
  --> d : ℕ  ⊢ |sd m fun x => Q_T d ↑x| ≤ P_eps n ρ * Q_T d ρ
  have p (d) : 0 < Q_T d ρ := (T_grow r d).1.trans_lt' (by positivity)
  rw [P_eps, add_mul]; obtain l | l := lt_or_ge d (2 * n)
  --> l : d < 2 * n
  --> ⊢ |sd m fun x => Q_T d ↑x| ≤ (∑ d ∈ range (2 * n), Q_qe n d) * 2 ^ (2 * n) * Q_T d ρ + (∑ b ∈ range n, |Q_w n b| + 2) / Q_T (2 * n) ρ * Q_T d ρ
  · have : ∀ i, i + d < 2 * n → |∮ x ~ m, x.1 ^ i * Q_T d x.1| ≤ (∑ d ∈ range (2 * n), Q_qe n d) * 3 ^ d := by
      have {i} (l : i < 2 * n) (d) : |∮ x ~ m, x.1 ^ i| ≤ (∑ d ∈ range (2 * n), Q_qe n d) * 3 ^ d := by
        grw [← e (· ^ i) (by cont), ← single_le_sum (by cont) (mem_range.2 l), ← one_le_pow₀ (a := 3) (by simp), mul_one, int_pow]; /-> ⊢ |∑ i_1 ∈ range n, Q_w n i_1 * Q_x n i_1 ^ i - Q_prim i 1| ≤ Q_qe n i -/ rfl
      clear l; induction d using Nat.twoStepInduction with intro i l
      --> i : ℕ;  l : i + 0 < 2 * n
      --> ⊢ |sd m fun x => ↑x ^ i * Q_T 0 ↑x| ≤ (∑ d ∈ range (2 * n), Q_qe n d) * 3 ^ 0
      | zero => simpa using this l 0
      --> i : ℕ;  l : i + 1 < 2 * n
      --> ⊢ |sd m fun x => ↑x ^ i * Q_T 1 ↑x| ≤ (∑ d ∈ range (2 * n), Q_qe n d) * 3 ^ 1
      | one => simpa [pow_succ] using this l 1
      | more d a b =>
        --> a : ∀ (i : ℕ), i + d < 2 * n → |sd m fun x => ↑x ^ i * Q_T d ↑x| ≤ (∑ d ∈ range (2 * n), Q_qe n d) * 3 ^ d
        --> b : ∀ (i : ℕ), i + (d + 1) < 2 * n → |sd m fun x => ↑x ^ i * Q_T (d + 1) ↑x| ≤ (∑ d ∈ range (2 * n), Q_qe n d) * 3 ^ (d + 1)
        --> i : ℕ;  l : i + (d + 2) < 2 * n
        --> ⊢ |sd m fun x => ↑x ^ i * Q_T (d + 2) ↑x| ≤ (∑ d ∈ range (2 * n), Q_qe n d) * 3 ^ (d + 2)
        grw [sd_congr (g := fun x ↦ 2 * (x.1 ^ (i + 1) * Q_T (d + 1) x.1) - x.1 ^ i * Q_T d x.1) fun _ ↦ by rw [T_two]; ring, sd_sub, abs_sub, sd_const_mul, abs_mul, a i (by omega), b _ (by omega), abs_two]
        --> ⊢ 2 * ((∑ d ∈ range (2 * n), Q_qe n d) * 3 ^ (d + 1)) + (∑ d ∈ range (2 * n), Q_qe n d) * 3 ^ d ≤ …
        linear_combination 2 * (abs_nonneg _).trans (a i (by omega))
    refine le_add_of_le_of_nonneg ?_ (by cont); specialize this 0 (by omega); simp only [pow_zero, one_mul] at this
    --> this : |sd m fun x => Q_T d ↑x| ≤ (∑ d ∈ range (2 * n), Q_qe n d) * 3 ^ d
    --> ⊢ |sd m fun x => Q_T d ↑x| ≤ (∑ d ∈ range (2 * n), Q_qe n d) * 2 ^ (2 * n) * Q_T d ρ
    grw [this, ← (T_grow r d).1, ← pow_le_pow_right₀ one_le_two l.le, mul_assoc, ← mul_pow]; /-> ⊢ (∑ d ∈ range (2 * n), Q_qe n d) * 3 ^ d ≤ (∑ d ∈ range (2 * n), Q_qe n d) * (2 * 1.5) ^ d -/ norm_num
  --> l : 2 * n ≤ d
  --> ⊢ |sd m fun x => Q_T d ↑x| ≤ (∑ d ∈ range (2 * n), Q_qe n d) * 2 ^ (2 * n) * Q_T d ρ + (∑ b ∈ range n, |Q_w n b| + 2) / Q_T (2 * n) ρ * Q_T d ρ
  refine le_add_of_nonneg_of_le (by cont) ?_
  --> ⊢ |sd m fun x => Q_T d ↑x| ≤ (∑ b ∈ range n, |Q_w n b| + 2) / Q_T (2 * n) ρ * Q_T d ρ
  grw [← show Q_T (2 * n) ρ ≤ Q_T d ρ from monotone_nat_of_le_succ (f := (Q_T · ρ)) (fun d ↦ by linarith [p d, (T_grow r d).2]) l, div_mul_cancel₀ _ (p _).ne', ← e (Q_T d) (by cont),
    abs_sub, abs_sum_le_sum_abs, Qx.int_seg, abs_mul, abs_int_le_const fun θ ↦ abs_T d (seg_mem neg_one_mem one_mem θ), tot_prob]
  --> ⊢ ∑ i ∈ range n, |Q_w n i * Q_T d (Q_x n i)| + |1 - -1| * (1 * 1) ≤ ∑ b ∈ range n, |Q_w n b| + 2
  gcongr ∑ _ ∈ _, ?_ + ?_; grw [abs_mul, abs_T d (node_mem ..), mul_one]; /-> ⊢ |1 - -1| * (1 * 1) ≤ 2 -/ norm_num

end AP.Px.Mc
end
end

section -- P.G
/-! The fields `G` and `g`. -/

open MeasureTheory Finset Numerics

noncomputable section
set_option maxHeartbeats 400000

namespace AP.Px
open Ex Nx Qx Hx

variable {s k p q r v R : ℕ} {ξ ρ M x : ℝ} {f g : ℝ → ℝ}

def TT (k : ℕ) (ξ : ℝ) (s R a b c : ℕ) : ℝ :=
  if s = 0 then ev (P_hn (15 - R)) (P_hc c b a (15 - R)) ξ / P_rt R ξ else P_sech (P_rt R ξ) (P_sq k a * P_sq k b * P_sq k c) ^ k

theorem VV3 (r : R < 16) (φ ψ χ) : VV (Op φ (Op ψ (Op χ K0))) R ξ = (∮ x ~ φ, ∮ y ~ ψ, ∮ z ~ χ, min (sx (15 - R) ξ) (x.val * (y.val * z.val))) / P_rt R ξ := by
  ssplit [VV, Op, mul_assoc, K0_eq, ← rt_sq r]; /-> ⊢ P_rt R ξ * ((P_rt R ξ ^ 2)⁻¹ * sd φ fun x => sd ψ fun x_1 => sd χ fun x_2 => min (P_rt R ξ ^ 2) (x.val * (x_1.val * x_2.val))) = (sd φ fun x => sd ψ fun y => sd χ fun z => min (P_rt R ξ ^ 2) (x.val * (y.val * z.val))) / P_rt R ξ -/ field_simp

theorem TT0 (l : ξ ∈ Iv) (r : R < 16) (a b c) : TT k ξ 0 R a b c = VV (Op (bl c) (Op (bl b) (Op (bl a) K0))) R ξ := by
  have e : mulc 1 P_D (P_D + P_D) (P_bm c) (P_bm b * P_bm a) (P_c1 c) (P_c2 b a) = fun p d ↦ if p < 3 then P_c3 c b a p d else 0 := by
    ext p d; split
    --> p d : ℕ;  h✝ : p < 3
    --> ⊢ mulc 1 P_D (P_D + P_D) (P_bm c) (P_bm b * P_bm a) (P_c1 c) (P_c2 b a) p d = P_c3 c b a p d
    · simp [mulc, cvc, P_c3, P_v3, P_c1.eq_1 c]; rfl
    --> p d : ℕ;  h✝ : ¬p < 3
    --> ⊢ mulc 1 P_D (P_D + P_D) (P_bm c) (P_bm b * P_bm a) (P_c1 c) (P_c2 b a) p d = 0
    · have : p ≠ 0 ∧ p - 1 ≠ 0 ∧ p - 1 - 1 ≠ 0 := by omega
      simp [mulc, cvc, P_c1]; /-> ⊢ ((if d < P_D + P_D then P_bm c * P_c2 b a p d else 0) + if d < P_D then if p = 0 then P_bm b * P_bm a * P_B c d else 0 else 0) + N_H / 2 * ∑ x ∈ range P_D, P_B c x * cmat (P_D + P_D) (P_c2 b a) p x d - ∑ x ∈ range P_D, P_B c x * cmat (P_D + P_D) (P_c2 b a) p x (d + 1) = 0 -/ simp [cmat, P_c2, P_v2, P_m1, P_c1, this]
  have := ((atom_bl c).mul (atom2 b a)).hinge_ev (R := R) l
  --> this : (sd (sprod (bl c) (sprod (bl b) (bl a))) fun x => min (sx (15 - R) ξ) (x.1.val * (x.2.1.val * x.2.2.val))) = ev (P_D + (P_D + P_D) + 1) (hco (P_D + (P_D + P_D)) (P_bm c * (P_bm b * P_bm a)) (mulc 1 P_D (P_D + P_D) (P_bm c) (P_bm b * P_bm a) (P_c1 c) (P_c2 b a)) (15 - R)) ξ
  ipush [e] at this; rw [VV3 r, this, TT, if_pos rfl]; congr 1; generalize 15 - R = p
  --> this : (sd (bl c) fun x => sd (bl b) fun x_1 => sd (bl a) fun y => min (sx (15 - R) ξ) (x.val * (x_1.val * y.val))) = ev (P_D + (P_D + P_D) + 1) (hco (P_D + (P_D + P_D)) (P_bm c * (P_bm b * P_bm a)) (fun p d => if p < 3 then P_c3 c b a p d else 0) (15 - R)) ξ
  --> p : ℕ
  --> ⊢ ev (P_hn p) (P_hc c b a p) ξ = ev (P_D + (P_D + P_D) + 1) (hco (P_D + (P_D + P_D)) (P_bm c * (P_bm b * P_bm a)) (fun p d => if p < 3 then P_c3 c b a p d else 0) p) ξ
  have e (q e) : P_I3 c b a q e = hI (P_D + (P_D + P_D)) (fun d ↦ if q < 3 then P_c3 c b a q d else 0) (2 * e - 1) := by simp [hI, P_I3, P_de]
  by_cases l : p < 3 <;> norm_num [ev, P_hn, P_hc, hco, P_h0, e, l]

theorem sym_TT (l : ξ ∈ Iv) (r : R < 16) : Sym3 (TT k ξ s R) := fun a b c ↦ by
  --> ⊢ TT k ξ s R a b c = TT k ξ s R b a c ∧ TT k ξ s R a b c = TT k ξ s R a c b
  cases s; simp only [TT0 l r]; /-> ⊢ VV (Op (bl c) (Op (bl b) (Op (bl a) K0))) R ξ = VV (Op (bl c) (Op (bl a) (Op (bl b) K0))) R ξ ∧ VV (Op (bl c) (Op (bl b) (Op (bl a) K0))) R ξ = VV (Op (bl b) (Op (bl c) (Op (bl a) K0))) R ξ -/ exact ⟨by rw [kr0.comm], by rw [kr0.op.comm]⟩
  --> ⊢ TT k ξ (n✝ + 1) R a b c = TT k ξ (n✝ + 1) R b a c ∧ TT k ξ (n✝ + 1) R a b c = TT k ξ (n✝ + 1) R a c b
  simp [TT, mul_comm, mul_left_comm, mul_assoc]

theorem maj_geom (h : Maj ρ f M) (l : M < 1) (e : ∀ y, g y * (1 - f y) = x) (c : Continuous g := by cont) : Maj ρ g (|x| * (1 - M)⁻¹) := by
  have a (y) : |f (clamp y)| < 1 := (h.le (clamp y).2).trans_lt l
  have := h.2; have b (y) : 0 < 1 - f (clamp y) := by grind
  --> this : Continuous f
  refine ((Maj.hasSum (h.congr_on (g := (f <| clamp ·)) fun _ l ↦ by rw [clamp_val l]).pow (hasSum_geometric_of_lt_one h.nonneg l)
    fun y ↦ hasSum_geometric_of_abs_lt_one (a y)).smul x).congr_on fun y l ↦ ?_
  --> y : ℝ;  l : y ∈ Iv  ⊢ g y = x * (1 - f ↑(clamp y))⁻¹
  grind [clamp_val l]

theorem maj_sech (r : 1 ≤ ρ) (l : 0 < 2 - (N_H / 4 * ρ).exp) (p : 0 < x) : Maj ρ (fun ξ ↦ P_sech (P_rt R ξ) x) (P_sech (P_rt R 0) x / (2 - (N_H / 4 * ρ).exp)) := by
  refine (maj_geom (f := fun ξ ↦ (P_rt R 0 ^ 2 * (1 - (N_H / 4 * ξ).exp) + x ^ 2 * (1 - (-(N_H / 4 * ξ)).exp)) / (P_rt R 0 ^ 2 + x ^ 2))
    (M := (N_H / 4 * ρ).exp - 1) (x := P_sech (P_rt R 0) x) ?_ (by linarith) fun y ↦ ?_).mono ?_
  --> ⊢ Maj ρ (fun ξ => (P_rt R 0 ^ 2 * (1 - Real.exp (N_H / 4 * ξ)) + x ^ 2 * (1 - Real.exp (-(N_H / 4 * ξ)))) / (P_rt R 0 ^ 2 + x ^ 2)) (Real.exp (N_H / 4 * ρ) - 1)
  · maj; isimp [abs_of_pos]; field_simp; rfl
  --> y : ℝ
  --> ⊢ P_sech (P_rt R y) x * (1 - (P_rt R 0 ^ 2 * (1 - Real.exp (N_H / 4 * y)) + x ^ 2 * (1 - Real.exp (-(N_H / 4 * y)))) / (P_rt R 0 ^ 2 + x ^ 2)) = P_sech (P_rt R 0) x
  · rw [show P_rt R y = P_rt R 0 * (N_H / 4 * y).exp by simp [P_rt, Real.exp_add], P_sech, P_sech, Real.exp_neg]; field_simp; /-> ⊢ Real.exp (N_H * y / 4) * (P_rt R 0 ^ 2 + x ^ 2) - (P_rt R 0 ^ 2 * Real.exp (N_H * y / 4) * (1 - Real.exp (N_H * y / 4)) + x ^ 2 * (Real.exp (N_H * y / 4) - 1)) = P_rt R 0 ^ 2 * Real.exp (N_H * y / 4) ^ 2 + x ^ 2 -/ ring
  --> ⊢ |P_sech (P_rt R 0) x| * (1 - (Real.exp (N_H / 4 * ρ) - 1))⁻¹ ≤ P_sech (P_rt R 0) x / (2 - Real.exp (N_H / 4 * ρ))
  · rw [abs_of_pos (by cont)]; /-> ⊢ P_sech (P_rt R 0) x * … ≤ … -/ linear_combination

theorem int_acts (n : Rep) (k0 : k ≠ 0) : Gr k (acts N_y) n n n = 0.625 * ∑ R ∈ range 16, ∫ ξ in -1..1, Gr k (pt (clip (sx (15 - R) ξ))) n n n := by
  obtain ⟨f, c, e⟩ : ∃ f : Act → ℝ, Continuous f ∧ ∀ ω, Gr k ω n n n = ∫ l ~ ω, f l := by
    refine ⟨_, ?_, fun _ ↦ rfl⟩; have : Cpt Pt := {}; simp only [Gker, k0, if_false, ← div_div]; /-> ⊢ Continuous fun l => sd n fun u => sd n fun w => sd n fun z => (-∏ x ∈ range k, min l.val ((u.2 x).val * (w.2 x).val * (z.2 x).val)) / ↑k / (l.val + u.1.val * w.1.val * z.1.val) ^ k -/ cont
  ipush [e, acts]; rw [sum_range_reflect (fun p ↦ ∫ ξ in -1..1, f (clip (sx p ξ))) 16, mul_sum]
  --> ⊢ ∫ y ~ dw, f (clip (Real.exp (N_y * y))) = ∑ i ∈ range 16, 0.625 * ∫ (ξ : ℝ) in -1..1, f (clip (sx i ξ))
  convert (intervalIntegral.sum_integral_adjacent_intervals (μ := volume) (a := (1.25 * ·)) (n := 16) (f := fun w ↦ f (clip (N_y * w).exp)) (by cont)).symm using 1
  --> ⊢ ∫ y ~ dw, f (clip (Real.exp (N_y * y))) = ∫ (x : ℝ) in 1.25 * ↑0..1.25 * ↑16, f (clip (Real.exp (N_y * x)))
  · norm_num [intervalIntegral, dw, integral_Icc_eq_integral_Ioc]
  --> ⊢ … = ∑ k ∈ range 16, ∫ (x : ℝ) in 1.25 * ↑k..1.25 * ↑(k + 1), f (clip (Real.exp (N_y * x)))
  congr! 1 with p
  --> p : ℕ;  a✝ : p ∈ range 16
  --> ⊢ 0.625 * ∫ (ξ : ℝ) in -1..1, f (clip (sx p ξ)) = ∫ (x : ℝ) in 1.25 * ↑p..1.25 * ↑(p + 1), f (clip (Real.exp (N_y * x)))
  convert intervalIntegral.mul_integral_comp_mul_add (a := -1) (b := 1) (f := fun w ↦ f (clip (N_y * w).exp)) 0.625 (1.25 * p + 0.625) using 2 <;> push_cast [sx, N_H] <;> ring_nf

variable (h : Facts) (hk : k < 61)
include h hk

theorem sq_pos (s0 : s ≠ 0) (s2 : s < 2) {a} (l : a < P_J s k) : 0 < P_sq k a := Real.sqrt_pos.2 (one_pos.trans_le ((facts_P_Tab h).1 k hk a (by grind [P_J])).1)
theorem lt_NA (l : p ∈ range (P_N k)) : p < P_NA k := (mem_range.1 l).trans ((facts_P_Tab h).2.1 k hk p (by grind)).1

theorem maj_TT {a b c} (r : R < 16) (l : s < 2 ∧ a < P_J s k ∧ b < P_J s k ∧ c < P_J s k) :
    Mc (P_rho k) (TT k · s R a b c) (tn (P_nq k + 1) s k R a b c * (P_mu s k c * P_mu s k b) * P_mu s k a) := by
  obtain ⟨r1, d, -⟩ := (facts_P_GNum h).2.2.1 k hk; have : 1 ≤ P_rho k := r1.trans' (by norm_num)
  --> r1 : 1.5 ≤ P_rho k;  d : 0 < P_den k
  have e {a b c} (u : a < P_J s k ∧ b < P_J s k ∧ c < P_J s k) (o : a ≤ b ∧ b ≤ c) : Mc (P_rho k) (TT k · s R a b c) (P_tens (P_nq k + 1) s k R a b c * (P_mu s k a * P_mu s k b * P_mu s k c)) := by
    isimp [TT, P_tens, P_nr, P_nd, P_node, Nat.not_add_one_le_self, if_false, div_mul_cancel₀]; split
    --> h✝ : s = 0
    --> ⊢ Mc (P_rho k) (fun x => ev (P_hn (15 - R)) (P_hc c b a (15 - R)) x / P_rt R x) ((∑ x ∈ range (P_hn (15 - R)), P_hch c b a (15 - R) x * Q_T x (P_rho k)) / P_rt R (if True then -P_rho k else 0) / 1)
    · simp only [P_rt, div_eq_mul_inv _ (Real.exp _), ← Real.exp_neg, neg_add, P_hch, if_pos o, div_one]; refine (Mc.poly r1 _).mul (.of ?_); maj; /-> ⊢ Real.exp (-(N_H / 4 * (31 - 2 * ↑R)) + |N_H / 4| * P_rho k) ≤ Real.exp (-(N_H / 4 * (31 - 2 * ↑R)) + -(N_H / 4 * if True then -P_rho k else 0)) -/ simp (disch := cont) [abs_of_pos]
    --> h✝ : ¬s = 0
    --> ⊢ Mc (P_rho k) (fun x => P_sech (P_rt R x) (P_sq k a * P_sq k b * P_sq k c) ^ k) (P_sech (P_rt R (if 1 = 0 then -P_rho k else 0)) (P_sq k a * P_sq k b * P_sq k c) ^ k / P_den k ^ k)
    · have := @sq_pos s k h hk ‹_› l.1; have a := this u.1; have b := this u.2.1; replace := this u.2.2
      --> l : s < 2 ∧ a✝¹ < P_J s k ∧ b✝¹ < P_J s k ∧ c✝ < P_J s k
      --> u : a✝ < P_J s k ∧ b✝ < P_J s k ∧ c < P_J s k;  o : a✝ ≤ b✝ ∧ b✝ ≤ c;  a : 0 < P_sq k a✝
      --> b : 0 < P_sq k b✝;  this : 0 < P_sq k c
      --> ⊢ Mc (P_rho k) (fun x => P_sech (P_rt R x) (P_sq k a✝ * P_sq k b✝ * P_sq k c) ^ k) (P_sech … (P_sq k a✝ * P_sq k b✝ * P_sq k c) ^ k / P_den k ^ k)
      rw [← div_pow]; /-> ⊢ Mc (P_rho k) … ((… / P_den k) ^ k) -/ exact .of <| (maj_sech ‹_› d (by cont)).pow k
  rw [show _ * _ = _ * srt (P_mu s k · * P_mu s k · * P_mu s k ·) a b c by rw [← Sym3.sort (by grind [Sym3]), mul_assoc]; congr 1; /-> ⊢ P_mu s k c * P_mu s k b * P_mu s k a = P_mu s k a * P_mu s k b * P_mu s k c -/ ring]
  --> ⊢ Mc (P_rho k) (fun x => TT k x s R a b c) (tn (P_nq k + 1) s k R a b c * srt (fun x1 x2 x3 => P_mu s k x1 * P_mu s k x2 * P_mu s k x3) a b c)
  exact (e (by omega) (by omega)).congr_on (fun ξ l ↦ (sym_TT l r).sort ..) (by
    --> ⊢ Continuous fun x => TT k x s R a b c
    unfold TT; split; /-> h✝ : s = 0  ⊢ Continuous fun x => ev (P_hn (15 - R)) (P_hc c b a (15 - R)) x / P_rt R x -/ cont
    --> h✝ : ¬s = 0  ⊢ Continuous fun x => P_sech (P_rt R x) (P_sq k a * P_sq k b * P_sq k c) ^ k
    have := @sq_pos s k h hk ‹_› l.1; have a := this l.2.1; have b := this l.2.2.1; replace := this l.2.2.2; unfold P_sech P_rt; /-> l : s < 2 ∧ a✝ < P_J s k ∧ b✝ < P_J s k ∧ c < P_J s k;  a : 0 < P_sq k a✝;  b : 0 < P_sq k b✝;  this : 0 < P_sq k c  ⊢ Continuous fun x => (2 * Real.exp (N_H / 4 * (31 - 2 * ↑R) + N_H / 4 * x) * (P_sq k a✝ * P_sq k b✝ * P_sq k c) / (Real.exp (N_H / 4 * (31 - 2 * ↑R) + N_H / 4 * x) * Real.exp (N_H / 4 * (31 - 2 * ↑R) + N_H / 4 * x) + P_sq k a✝ * P_sq k b✝ * P_sq k c * (P_sq k a✝ * P_sq k b✝ * P_sq k c))) ^ k -/ cont)

theorem maj_Tot (l : R < 16) : Mc (P_rho k) (fun ξ ↦ Tot k 0 (TT k ξ) R) (P_sc 1 k ^ 3 * Tot k (P_NA k) (tn (P_nq k + 1) · k) R) := by
  obtain ⟨r1, -, -, -, -, e⟩ := (facts_P_GNum h).2.2.1 k hk
  --> r1 : 1.5 ≤ P_rho k
  --> e : ∀ p < P_N k, P_Y k p ≤ P_Ym k ∧ ∀ s < 2, ∀ i < 160, |P_X s k p i| * P_mu s k (i % P_J s k) ≤ P_A s k p * P_X s k (P_NA k + p) i
  have a {s p R G' C} {G : ℝ → ℕ → ℕ → ℝ} (s2 : s < 2) (hp : p < P_N k) (r : R < 16) (m : ∀ R < 16, ∀ j < P_J s k, Mc (P_rho k) (G · R j) (G' R j * C * P_mu s k j)) :
      Mc (P_rho k) (fun ξ ↦ Ln s k p R (G ξ)) (Ln s k (P_NA k + p) R G' * C * P_A s k p) := by
    simp only [Ln, sum_mul]; refine .sum fun i l ↦ ?_
    --> i : ℕ;  l : i ∈ range (P_len s k R)
    --> ⊢ Mc (P_rho k) (fun ξ => P_X s k p i * G ξ (R + i / P_J s k) (i % P_J s k)) (P_X s k (P_NA k + p) i * G' (R + i / P_J s k) (i % P_J s k) * C * P_A s k p)
    specialize m (R + i / P_J s k) (by clear e; grind [lt_len.1 l]) _ (i.mod_lt (P_J_pos ..)); refine (m.smul _).mono ?_
    --> m : Mc (P_rho k) (fun x => G x (R + i / P_J s k) (i % P_J s k)) (G' (R + i / P_J s k) (i % P_J s k) * C * P_mu s k (i % P_J s k))
    --> ⊢ |P_X s k p i| * (G' (R + i / P_J s k) (i % P_J s k) * C * P_mu s k (i % P_J s k)) ≤ … * P_A s k p
    linear_combination mul_le_mul_of_nonneg_left ((e p hp).2 s s2 i (by clear e; grind [len_le s k R])) (nonneg_of_mul_nonneg_left m.nonneg (by cont))
  replace a (s p q r) (s2 : s < 2) (hp : p < P_N k) (hq : q < P_N k) (hr : r < P_N k) : Mc (P_rho k) (fun ξ ↦ Tri s k (TT k ξ s) R p q r)
      (Tri s k (tn (P_nq k + 1) s k) R (P_NA k + p) (P_NA k + q) (P_NA k + r) * (P_A s k p * P_A s k q) * P_A s k r) :=
    a s2 hr l fun R l c hc ↦ (a (G' := fun R b ↦ Ln s k (P_NA k + p) R (tn (P_nq k + 1) s k · · b c)) (C := P_mu s k c * P_A s k p) s2 hq l fun R l b hb ↦
      (a s2 hp l fun R l a ha ↦ maj_TT h hk l ⟨s2, ha, hb, hc⟩).mono (by linear_combination)).mono (by linear_combination)
  clear e; simp only [Tot, S3, zero_add]
  refine (Mc.sum fun p u ↦ .sum fun q v ↦ .sum fun r w ↦ have a (s l) := a s p q r l (mem_range.1 u) (mem_range.1 v) (mem_range.1 w); ((a 1 one_lt_two).mul ((a 0 two_pos).pow k)).smul _).mono ?_
  simp only [mul_sum]; gcongr 3; simp (disch := cont) [abs_of_pos, P_A, mul_pow, P_w]; field_simp; /-> a✝² : i✝¹ ∈ range (P_N k);  a✝¹ : i✝ ∈ range (P_N k);  i : ℕ;  a✝ : i ∈ range (P_N k)  ⊢ Tri 1 k (tn (P_nq k + 1) 1 k) R (P_NA k + i✝¹) (P_NA k + i✝) (P_NA k + i) * Tri 0 k (tn (P_nq k + 1) 0 k) R (P_NA k + i✝¹) (P_NA k + i✝) (P_NA k + i) ^ k ≤ Tri 1 k (tn (P_nq k + 1) 1 k) R (P_NA k + i✝¹) (P_NA k + i✝) (P_NA k + i) * Tri 0 k (tn (P_nq k + 1) 0 k) R (P_NA k + i✝¹) (P_NA k + i✝) (P_NA k + i) ^ k -/ rfl

section
variable (l : ξ ∈ Iv) (hR : R < 16) (hp : p ∈ range (P_N k)) (hq : q ∈ range (P_N k)) (hr : r ∈ range (P_N k))
include l hR hp hq hr

theorem tri0 : Tri 0 k (TT k ξ 0) R p q r = VV (Op (lw k p) (Op (lw k q) (Op (lw k r) K0))) R ξ := by
  rw [kr0.comm, kr0.op.comm, expand h hk (lt_NA h hk hr) kr0.op.op l.2 hR]; refine Ln_congr hR fun R r c ↦ ?_
  --> hR : R✝ < 16;  hr : r✝ ∈ range (P_N k);  r : R < 16;  c : ℕ
  --> ⊢ (Ln 0 k q R fun R b => Ln 0 k p R fun x1 x2 => TT k ξ 0 x1 x2 b c) = VV (Op (bl c) (Op (lw k p) (Op (lw k q) K0))) R ξ
  rw [kr0.op.comm, kr0.comm, expand2 h hk (lt_NA h hk hp) (lt_NA h hk hq) kr0.op l.2 r]
  --> ⊢ … = Bi 0 k p q R fun R a b => VV (Op (bl b) (Op (bl a) (Op (bl c) K0))) R ξ
  exact Ln_congr r fun R r b ↦ Ln_congr r fun R r a ↦ by rw [TT0 l r, kr0.op.comm, kr0.comm]

theorem tri0_le : |P_mm k * Tri 0 k (TT k ξ 0) R p q r| ≤ 1 := by
  obtain ⟨-, -, -, -, m, e⟩ := (facts_P_GNum h).2.2.1 k hk
  --> m : ↑(P_mm k) * P_Ym k ^ 3 ≤ 1
  --> e : ∀ p < P_N k, P_Y k p ≤ P_Ym k ∧ ∀ s < 2, ∀ i < 160, |P_X s k p i| * P_mu s k (i % P_J s k) ≤ P_A s k p * P_X s k (P_NA k + p) i
  replace e {p} (l : p ∈ range _) := (Y_le h hk l).trans (e p (mem_range.1 l)).1
  --> e : ∀ {p : ℕ}, p ∈ range (P_N k) → ∫ a ~ av (lw k p), √a.val ≤ P_Ym k
  have : 0 ≤ P_Ym k := (e hp).trans' (by cont)
  grw [tri0 h hk l hR hp hq hr, VV3 hR, ← rt_sq hR, abs_mul, abs_div, abs_sd _ fun x ↦ abs_sd _ fun y ↦ abs_sd (g := fun z ↦ P_rt R ξ * (√x.val * (√y.val * √z.val))) _ fun z ↦ by
    --> x y z : Act
    --> ⊢ |min (P_rt R ξ ^ 2) (x.val * (y.val * z.val))| ≤ P_rt R ξ * (√x.val * (√y.val * √z.val))
    grw [abs_of_pos (by cont), min_le_sqrt (by cont) (by cont)]; /-> ⊢ √(P_rt R ξ ^ 2) * √(x.val * (y.val * z.val)) ≤ P_rt R ξ * (√x.val * (√y.val * √z.val)) -/ isimp [Real.sqrt_sq, Real.sqrt_mul, le_rfl]]
  --> ⊢ |↑(P_mm k)| * ((∫ x ~ av (lw k p), ∫ x_1 ~ av (lw k q), ∫ x_2 ~ av (lw k r), P_rt R ξ * (√x.val * (√x_1.val * √x_2.val))) / |P_rt R ξ|) ≤ 1
  isplit [abs_of_nonneg, mul_div_cancel_left₀]; /-> ⊢ ↑(P_mm k) * ((∫ x ~ av (lw k p), √x.val) * ((∫ x ~ av (lw k q), √x.val) * ∫ x ~ av (lw k r), √x.val)) ≤ 1 -/ grw [e hp, e hq, e hr, ← m, pow_three]
end

theorem G_pt (k0 : k ≠ 0) (l : ξ ∈ Iv) (hR : R < 16) : Gr k (pt (clip (sx (15 - R) ξ))) (rep k) (rep k) (rep k) = -P_ck k * Tot k 0 (TT k ξ) R := by
  have e (φ ψ χ m) : ∮ x ~ scube φ k, ∮ y ~ scube ψ k, ∮ z ~ scube χ k, ∏ a ∈ range k, min m ((x a).val * (y a).val * (z a).val) =
      (∮ x ~ φ, ∮ y ~ ψ, ∮ z ~ χ, min m (x.val * (y.val * z.val))) ^ k := by
    isimp [pow_eq_prod_const, ← sd_scube, mul_assoc]
  ssplit [Gr, int_pt, clip_sx (p := 15 - R) (by omega) l, Gker, k0, if_false, neg_div, ← neg_one_mul (_ / _), sd_rep h hk, e]
  simp only [Tot, S3, mul_sum, zero_add, sum_comm (s := range (P_J 1 k)) (t := range (P_N k))]; congr! 3 with p hp q hq r hr
  --> p : ℕ;  hp : p ∈ range (P_N k);  q : ℕ;  hq : q ∈ range (P_N k);  r : ℕ;  hr : r ∈ range (P_N k)
  --> ⊢ (long)
  rw [tri0 h hk l hR hp hq hr, VV3 hR, show Tri 1 k _ R p q r = Tri 1 k (TT k ξ 1) R r q p by
    have := @sym_tri 1 k R _ (@sym_TT 1 k · ξ l) hR; /-> this : Sym3 (Tri 1 k (TT k ξ 1) R) -/ rw [(this ..).1, (this ..).2, (this ..).1]]
  generalize sd (lw k p) _ = x; simp only [Tri, Ln, P_len, TT, one_ne_zero, if_false, one_mul, mul_sum, sum_mul]; congr! 3 with a ha b hb c hc
  --> x : ℝ;  a : ℕ;  ha : a ∈ range (P_J 1 k);  b : ℕ;  hb : b ∈ range (P_J 1 k);  c : ℕ
  --> hc : c ∈ range (P_J 1 k)
  --> ⊢ P_f k p a * (P_f k q b * (P_f k r c * (-1 * (x ^ k / (↑k * (sx (15 - R) ξ + (clip (N_sg k a)).val * (clip (N_sg k b)).val * (clip (N_sg k c)).val) ^ k))))) = -P_ck k * (↑(P_w k p) * ↑(P_w k q) * ↑(P_w k r) * (P_X 1 k p a * (P_X 1 k q b * (P_X 1 k r c * P_sech (P_rt (R + a / P_J 1 k + b / P_J 1 k + c / P_J 1 k) ξ) (P_sq k (c % P_J 1 k) * P_sq k (b % P_J 1 k) * P_sq k (a % P_J 1 k)) ^ k)) * (x / P_rt R ξ) ^ k))
  simp only [clip_sg h hk, ha, hb, hc]; rw [mem_range] at ha hb hc; have e := @sq_pos 1 k h hk one_ne_zero one_lt_two
  --> ha : a < P_J 1 k;  hb : b < P_J 1 k;  hc : c < P_J 1 k;  e : ∀ {a : ℕ}, a < P_J 1 k → 0 < P_sq k a
  --> ⊢ P_f k p a * (P_f k q b * (P_f k r c * (-1 * (x ^ k / (↑k * (sx (15 - R) ξ + N_sg k a * N_sg k b * N_sg k c) ^ k))))) = …
  have s {a} (l) : N_sg k a = P_sq k a ^ 2 := (Real.sq_sqrt (Real.sqrt_pos.1 (e l)).le).symm
  have := e ha; have := e hb; have := e hc
  --> this✝¹ : 0 < P_sq k a;  this✝ : 0 < P_sq k b;  this : 0 < P_sq k c
  simp only [Nat.mod_eq_of_lt, Nat.div_eq_of_lt, add_zero, ha, hb, hc, s, P_f, P_ck, P_sech, ← rt_sq hR, div_pow, mul_pow, zero_add, ← sq]; field_simp

theorem val_eq (hv : v ≤ P_nq k + 1) : P_val v k = P_job v k := by have := ((facts_P_GNum h).2.2.1 k hk).2.2.2.1; rw [P_val]; /-> this : P_nq k ≤ 40  ⊢ (if v < 42 then P_job v k else P_val (v - 1) k) = P_job v k -/ simp [show v < 42 by omega]
theorem val_spec (hv : v ≤ P_nq k) {n B} (hB : B = 1 ∨ B = P_ym k ∧ n = 16 ∧ v ≤ P_nq k) (e : n = if v < P_nq k then 16 else 1) : |P_val v k - ∑ R ∈ range n, Tot k 0 (TT k (Q_x (P_nq k) v)) R| ≤ n * P_err k 0 (P_mm k) B := by
  have t {s R p q r} (l : R < 16) : Tri s k (tn v s k) R p q r = Tri s k (TT k (Q_x (P_nq k) v) s) R p q r := Tri_congr l fun R l a b c ↦ by
    --> s p q r : ℕ;  l✝ : R✝ < 16;  R : ℕ;  l : R < 16;  a b c : ℕ
    --> ⊢ tn v s k R a b c = TT k (Q_x (P_nq k) v) s R a b c
    rw [(sym_TT (node_mem ..) l).sort]; /-> ⊢ tn v s k R a b c = srt (TT k (Q_x (P_nq k) v) s R) a b c -/ simp only [tn, srt, TT, P_tens, P_nr, P_nd, P_node, hv, if_true, ev]
  convert run_spec h hk (z := 0) (n := n) hB (hv.trans le_self_add) (by grind) (by grind) ((facts_P_GNum h).2.2.1 k hk).2.2.1 fun R l p hp q hq r hr ↦ ?_ using 3
  --> ⊢ P_val v k = P_run v k 0 (P_mm k) n
  · rw [val_eq h hk (by omega), P_job, if_pos hv, e]
  --> ⊢ ∑ R ∈ range n, Tot k 0 (TT k (Q_x (P_nq k) v)) R = ∑ R ∈ range n, Tot k 0 (fun x => tn v x k) R
  · exact sum_congr rfl fun R l ↦ by simp only [Tot, t (R := R) (by clear t; /-> R : ℕ;  l : R ∈ range n  ⊢ R < 16 -/ grind)]
  --> R : ℕ;  l : R < 16;  p : ℕ;  hp : p ∈ range (P_N k);  q : ℕ;  hq : q ∈ range (P_N k);  r : ℕ
  --> hr : r ∈ range (P_N k)  ⊢ |↑(P_mm k) * Tri 0 k (tn v 0 k) R (0 + p) (0 + q) (0 + r)| ≤ 1
  · simpa only [t l, zero_add] using tri0_le h hk (node_mem ..) l hp hq hr

theorem g_rep (k2 : 2 ≤ k) : |Gr k (pt (clip (Real.exp (N_y * 20)))) (rep k) (rep k) (rep k) - P_G k 2| ≤ P_G k 3 := by
  grw [← ((facts_P_GNum h).2.2.2.1 k hk 1 one_lt_two).resolve_left k2.not_gt, abs_sub_le _ (P_mid k 1), add_comm]; gcongr
  --> ⊢ |Gr k (pt (clip (Real.exp (N_y * 20)))) (rep k) (rep k) (rep k) - P_mid k 1| ≤ P_rad k 1
  rw [show Real.exp _ = sx (15 - 0) 1 by rw [sx, N_H]; ring_nf, G_pt h hk (by omega) one_mem (by simp)]
  --> ⊢ |-P_ck k * Tot k 0 (TT k 1) 0 - P_mid k 1| ≤ P_rad k 1
  convert! near_mul (c := P_ck k) (val_spec h hk le_rfl (n := 1) (.inl rfl) (by simp)) using 2 <;> simp [P_mid, P_rad, Q_x]; /-> ⊢ -(P_ck k * Tot k 0 (TT k 1) 0) + P_ck k * P_val (P_nq k) k = P_ck k * P_val (P_nq k) k - P_ck k * Tot k 0 (TT k 1) 0 -/ ring

theorem G_rep (k2 : 2 ≤ k) : |Gr k (acts N_y) (rep k) (rep k) (rep k) - P_G k 0| ≤ P_G k 1 := by
  grw [← ((facts_P_GNum h).2.2.2.1 k hk 0 two_pos).resolve_left k2.not_gt, abs_sub_le _ (P_mid k 0), add_comm]; gcongr
  --> ⊢ |Gr k (acts N_y) (rep k) (rep k) (rep k) - P_mid k 0| ≤ P_rad k 0
  have r1 := ((facts_P_GNum h).2.2.1 k hk).1; have m (R) (l : R ∈ range 16) := maj_Tot h hk (mem_range.1 l)
  --> r1 : 1.5 ≤ P_rho k
  --> m : ∀ R ∈ range 16, Mc (P_rho k) (fun ξ => Tot k 0 (TT k ξ) R) (P_sc 1 k ^ 3 * Tot k (P_NA k) (fun x => tn (P_nq k + 1) x k) R)
  have a := (Mc.sum m).gauss r1 (P_nq k); have : 0 < Q_T (2 * P_nq k) (P_rho k) := (T_grow r1 _).1.trans_lt' (by positivity)
  --> a : |∑ b ∈ range (P_nq k), Q_w (P_nq k) b * ∑ i ∈ range 16, Tot k 0 (TT k (Q_x (P_nq k) b)) i - ∫ (y : ℝ) in -1..1, ∑ i ∈ range 16, Tot k 0 (TT k y) i| ≤ P_eps (P_nq k) (P_rho k) * ∑ i ∈ range 16, P_sc 1 k ^ 3 * Tot k (P_NA k) (fun x => tn (P_nq k + 1) x k) i
  have b := run_spec h hk (n := 16) (.inl rfl) le_rfl ⟨.inr rfl, le_rfl⟩ (.inr rfl) one_pos fun R l p hp q hq r hr ↦ tri_le h hk le_rfl two_pos le_rfl l hp hq hr
  --> b : |P_run (P_nq k + 1) k (P_NA k) 1 16 - ∑ R ∈ range 16, Tot k (P_NA k) (fun x => tn (P_nq k + 1) x k) R| ≤ ↑16 * P_err k (P_NA k) 1 1
  grw [← mul_sum, sub_le_iff_le_add'.1 (abs_sub_le_iff.1 b).2, intervalIntegral.integral_finsetSum fun R l ↦ (m R l).2.intervalIntegrable ..] at a
  --> a : |… - ∑ i ∈ range 16, ∫ (x : ℝ) in -1..1, Tot k 0 (TT k x) i| ≤ P_eps (P_nq k) (P_rho k) * (P_sc 1 k ^ 3 * (P_run (P_nq k + 1) k (P_NA k) 1 16 + ↑16 * P_err k (P_NA k) 1 1))
  replace b := near_sum (I := range (P_nq k)) fun v l ↦ (mul_sub (Q_w (P_nq k) v) .. ▸ abs_mul ..).trans_le
    (mul_le_mul_of_nonneg_left (val_spec h hk (mem_range.1 l).le (.inr ⟨rfl, rfl, (mem_range.1 l).le⟩) (if_pos (mem_range.1 l)).symm) (abs_nonneg _))
  --> b : |∑ i ∈ range (P_nq k), Q_w (P_nq k) i * P_val i k - ∑ i ∈ range (P_nq k), Q_w (P_nq k) i * ∑ R ∈ range 16, Tot k 0 (TT k (Q_x (P_nq k) i)) R| ≤ ∑ i ∈ range (P_nq k), |Q_w (P_nq k) i| * (↑16 * P_err k 0 (P_mm k) (P_ym k))
  rw [int_acts _ (by omega), sum_congr rfl fun R r ↦ intervalIntegral.integral_congr fun ξ l ↦ G_pt h hk (by omega) (by simpa using l) (mem_range.1 r)]
  --> ⊢ |(0.625 * ∑ R ∈ range 16, ∫ (x : ℝ) in -1..1, -P_ck k * Tot k 0 (TT k x) R) - P_mid k 0| ≤ P_rad k 0
  convert! near_mul (c := P_ck k) (near_mul (c := 0.625) ((abs_sub_le ..).trans (add_le_add b a))) using 2 <;> simp [P_mid, P_rad, ← mul_sum]; /-> ⊢ -(0.625 * (P_ck k * ∑ i ∈ range 16, ∫ (x : ℝ) in -1..1, Tot k 0 (TT k x) i)) + P_ck k * (0.625 * ∑ v ∈ range (P_nq k), Q_w (P_nq k) v * P_val v k) = P_ck k * (0.625 * ∑ i ∈ range (P_nq k), Q_w (P_nq k) i * P_val i k) - P_ck k * (0.625 * ∑ i ∈ range 16, ∫ (x : ℝ) in -1..1, Tot k 0 (TT k x) i) -/ ring
  --> ⊢ ((∑ v ∈ range (P_nq k), |Q_w (P_nq k) v|) * (16 * P_err k 0 (P_mm k) (P_ym k)) + P_eps (P_nq k) (P_rho k) * P_qm k = ∑ x ∈ range (P_nq k), |Q_w (P_nq k) x| * (16 * P_err k 0 (P_mm k) (P_ym k)) + P_eps (P_nq k) (P_rho k) * (P_sc 1 k ^ 3 * (P_run (P_nq k + 1) k (P_NA k) 1 16 + 16 * P_err k (P_NA k) 1 1)) ∨ 0.625 = 0) ∨ P_ck k = 0
  simp [P_qm, val_eq h hk le_rfl, P_job, sum_mul]

end AP.Px
end
end

section -- C.Cube
/-! The fields `G` and `g`. -/

open MeasureTheory Finset Numerics

noncomputable section
set_option maxHeartbeats 400000

namespace AP.Cx
open Ex Nx

open Qx Hx

def nr (K r : ℕ) : Rep := sbind (sprod (ph K r) (nu K r)) fun p ↦ pt (p.1, fun a ↦ ex (p.2 a))
def lam (o : ℕ) : Law Act := if o = 1 then pt Sx.Cc else acts N_y
def HH (K y r j t n : ℕ) : ℝ := ∑ w ∈ range (K + 1), ∑ c ∈ range (C_rg j 1 (t + 1)), ∑ b ∈ range (C_rg j 0 (t + 1 - c)), PP K y j w (t - c - b) b c * C_Lb0 K r j n w c b

variable {K y r j a b c o s m : ℕ} {l : Act}

theorem sum_near {A f g e : ℕ → ℝ} (h : ∀ j, |f j - g j| ≤ e j) : |∑ j ∈ range m, A j * f j - ∑ j ∈ range m, A j * g j| ≤ ∑ j ∈ range m, |A j| * e j := by
  grw [← sum_sub_distrib, abs_sum_le_sum_abs]; gcongr; /-> i : ℕ;  a✝ : i ∈ range m  ⊢ |A i * f i - A i * g i| ≤ |A i| * e i -/ grw [← mul_sub, abs_mul, h]
def H2 (K y r j t n : ℕ) : ℝ := ∑ w ∈ range (K + 1), ∑ c ∈ range (C_rg (K * j) 1 (min (t + 1) (43 - 16 * w))), ∑ b ∈ range (C_rg j 0 (min (min (t + 1) (43 - 16 * w) - c) (43 - 29 * w))),
  PP K y j w (t - c - b) b c * if 1 < K * j then C_Lb1 r n w (min (t - c - b) 1) c b else C_Lb0 K r j n w c b
theorem sum_dd {e} {P f : Co} : ∑ α ∈ tet m, α ▷ dd m e P * α ▷ f =
    ∑ α ∈ tet m, ∑ i ∈ range 3, if C_eq i 0 ≤ α.1 ∧ C_eq i 1 ≤ α.2.1 ∧ C_eq i 2 ≤ α.2.2 then e i * α ▷ P * f (α.1 - C_eq i 0) (α.2.1 - C_eq i 1) (α.2.2 - C_eq i 2) else 0 := by
  simp only [dd, ite_zero_sum, sum_mul, sum_comm (s := tet m)]; congr! 1 with i l; replace l : C_eq i 0 + C_eq i 1 + C_eq i 2 = 1 := by revert i; /-> ⊢ ∀ i ∈ range 3, C_eq i 0 + C_eq i 1 + C_eq i 2 = 1 -/ decide
  --> i : ℕ
  --> ⊢ ∑ x ∈ tet m, (if x.1 + x.2.1 + x.2.2 < m - 1 then e i * P (x.1 + C_eq i 0) (x.2.1 + C_eq i 1) (x.2.2 + C_eq i 2) else 0) * f x.1 x.2.1 x.2.2 = ∑ x ∈ tet m, if C_eq i 0 ≤ x.1 ∧ C_eq i 1 ≤ x.2.1 ∧ C_eq i 2 ≤ x.2.2 then e i * P x.1 x.2.1 x.2.2 * f (x.1 - C_eq i 0) (x.2.1 - C_eq i 1) (x.2.2 - C_eq i 2) else 0
  simp only [ite_mul, zero_mul, ← sum_filter]
  --> ⊢ ∑ a ∈ tet m with a.1 + a.2.1 + a.2.2 < m - 1, e i * P (a.1 + C_eq i 0) (a.2.1 + C_eq i 1) (a.2.2 + C_eq i 2) * f a.1 a.2.1 a.2.2 = ∑ a ∈ tet m with C_eq i 0 ≤ a.1 ∧ C_eq i 1 ≤ a.2.1 ∧ C_eq i 2 ≤ a.2.2, e i * P a.1 a.2.1 a.2.2 * f (a.1 - C_eq i 0) (a.2.1 - C_eq i 1) (a.2.2 - C_eq i 2)
  exact sum_reix (fn a b c ↦ (a + C_eq i 0, b + C_eq i 1, c + C_eq i 2)) (fn a b c ↦ (a - C_eq i 0, b - C_eq i 1, c - C_eq i 2)) (by simp only [mem_filter]; om) (by simp only [mem_filter]; om) (by simp)
theorem H2_eq (hK : K < 2) (v : ℕ → ℝ) (z : C_top2 K y = m) :
    ∑ j ∈ range 3, ∑ t ∈ range m, ∑ n ∈ range 21, H2 K y r j t n * v (t + n + j) = ∑ j ∈ range (K + 3), ∑ t ∈ range 43, ∑ n ∈ range 20, HH K y r j t n * v (t + n + j) := by
  let S (K j) (F : ℕ → ℕ → Co) (w) := ∑ α ∈ tet 43, α ▷ PP K y j w * ∑ n ∈ range 21, α ▷ F n w * v (α.1 + α.2.1 + α.2.2 + n + j)
  have A (j i m N p q) (F : ℕ → ℕ → Co) (l : m ≤ 43 ∧ N ≤ 21) (e : ∀ n w a b c, w < K + 1 ∧ a + b + c < 43 → PP K y j w a b c ≠ 0 → F n w a b c ≠ 0 → a + b + c < m ∧ (n < N ∨ N = 21) ∧ (1 < i ∨ c = 0) ∧ (0 < j ∨ b = 0) ∧ b < 43 - q * w ∧ b + c < 43 - p * w) :
      ∑ t ∈ range m, ∑ n ∈ range N, (∑ w ∈ range (K + 1), ∑ c ∈ range (C_rg i 1 (min (t + 1) (43 - p * w))), ∑ b ∈ range (C_rg j 0 (min (min (t + 1) (43 - p * w) - c) (43 - q * w))),
      PP K y j w (t - c - b) b c * F n w (t - c - b) b c) * v (t + n + j) = ∑ w ∈ range (K + 1), S K j F w := by
    clear * - l e; simp only [S, tet, dep_sum, mul_sum, sum_mul]; simp only [sum_dep]
    refine sum_reix (fn t n w c b ↦ (w, t - c - b, b, c, n)) (fn w a b c n ↦ (a + b + c, n, w, c, b)) (by om) (fun _ _ k ↦ ?_) fun _ _ ↦ by rw [mul_assoc]; congr 5; om
    --> x✝¹ : ℕ × ℕ × ℕ × ℕ × ℕ
    --> x✝ : x✝¹ ∈ dep (K + 1) fun a => dep 43 fun a => dep (43 - a) fun a_1 => dep (43 - a - a_1) fun a => range 21
    --> k : PP K y j x✝¹.1 x✝¹.2.1 x✝¹.2.2.1 x✝¹.2.2.2.1 * (F x✝¹.2.2.2.2 x✝¹.1 x✝¹.2.1 x✝¹.2.2.1 x✝¹.2.2.2.1 * v (x✝¹.2.1 + x✝¹.2.2.1 + x✝¹.2.2.2.1 + x✝¹.2.2.2.2 + j)) ≠ 0
    --> ⊢ (long)
    simp only [mul_ne_zero_iff] at k; have := e _ _ _ _ _ (by om) k.1 k.2.1; /-> k : … ≠ 0 ∧ … ≠ 0 ∧ … ≠ 0;  this : x✝¹.2.1 + x✝¹.2.2.1 + x✝¹.2.2.2.1 < m ∧ (x✝¹.2.2.2.2 < N ∨ N = 21) ∧ (1 < i ∨ x✝¹.2.2.2.1 = 0) ∧ (0 < j ∨ x✝¹.2.2.1 = 0) ∧ x✝¹.2.2.1 < 43 - q * x✝¹.1 ∧ x✝¹.2.2.1 + x✝¹.2.2.2.1 < 43 - p * x✝¹.1  ⊢ (long) -/ om
  have u {j n w c b} (e : C_Lb0 K r j n w c b ≠ 0) : n < 20 ∧ (1 < j ∨ c = 0) ∧ (0 < j ∨ b = 0) := by
    have ⟨_, e⟩ := ite_ne_right_iff.1 (right_ne_zero_of_mul e); /-> left✝ : w ≤ K ∧ c < C_rg j 1 43 ∧ b < C_rg j 0 (43 - c);  e : (∑ p ∈ range (min (n + 1) 20), C_bin j w 2 c p * C_La1 K r j b p (n - p)) / ↑(if 1 < j then w + 1 else 1) ≠ 0 -/ exact ⟨by_contra fun _ ↦ e (by simp [C_La1, show ∀ p, ¬p + (n - p) < 20 by omega]), by om⟩
  have l : m ≤ 43 := by simp [← z, C_top2]
  refine (sum_congr rfl fun j k ↦ A j _ m 21 16 29 (fun n w a b c ↦ if 1 < K * j then C_Lb1 r n w (min a 1) c b else C_Lb0 K r j n w c b) (by omega) fun n w a b c _ p e ↦ ?_).trans
    (.trans ?_ (sum_congr rfl fun j _ ↦ (A j j 43 20 0 0 (fun n w _ b c ↦ C_Lb0 K r j n w c b) (by omega) fun _ _ _ _ _ _ _ e ↦ by have := u e; omega).symm.trans
    (sum_congr rfl fun t k ↦ by rw [mem_range] at k; simp (disch := omega) only [min_eq_left, HH]))) <;> clear A
  --> j : ℕ;  k : j ∈ range 3;  n w a b c : ℕ;  x✝ : w < K + 1 ∧ a + b + c < 43;  p : PP K y j w a b c ≠ 0
  --> e : (if 1 < K * j then C_Lb1 r n w (min a 1) c b else C_Lb0 K r j n w c b) ≠ 0
  --> ⊢ a + b + c < m ∧ (n < 21 ∨ 21 = 21) ∧ (1 < K * j ∨ c = 0) ∧ (0 < j ∨ b = 0) ∧ b < 43 - 29 * w ∧ b + c < 43 - 16 * w
  · replace z := z ▸ PP_ne p; replace u (k) := u (if_neg (c := 1 < K * j) k ▸ e); clear S p e; /-> z : a + b + c < m ∧ c ≤ 42 * K ∧ b < 43 - 29 * w ∧ b + c < 43 - 16 * w;  u : ¬1 < K * j → n < 20 ∧ (1 < j ∨ c = 0) ∧ (0 < j ∨ b = 0) -/ interval_cases K <;> omega
  --> ⊢ ∑ j ∈ range 3, ∑ w ∈ range (K + 1), S K j (fun n w a b c => if 1 < K * j then C_Lb1 r n w (min a 1) c b else C_Lb0 K r j n w c b) w = ∑ j ∈ range (K + 3), ∑ w ∈ range (K + 1), S K j (fun n w x b c => C_Lb0 K r j n w c b) w
  clear z; interval_cases K; /-> hK : 0 < 2;  u : ∀ {j n w c b : ℕ}, C_Lb0 0 r j n w c b ≠ 0 → n < 20 ∧ (1 < j ∨ c = 0) ∧ (0 < j ∨ b = 0)  ⊢ ∑ j ∈ range 3, ∑ w ∈ range (0 + 1), S 0 j (fun n w a b c => if 1 < 0 * j then C_Lb1 r n w (min a 1) c b else C_Lb0 0 r j n w c b) w = ∑ j ∈ range (0 + 3), ∑ w ∈ range (0 + 1), S 0 j (fun n w x b c => C_Lb0 0 r j n w c b) w -/ simp only [Nat.zero_mul, Nat.not_lt_zero, if_false]
  --> hK : 1 < 2
  --> u : ∀ {j n w c b : ℕ}, C_Lb0 1 r j n w c b ≠ 0 → n < 20 ∧ (1 < j ∨ c = 0) ∧ (0 < j ∨ b = 0)
  --> ⊢ ∑ j ∈ range 3, ∑ w ∈ range (1 + 1), S 1 j (fun n w a b c => if 1 < 1 * j then C_Lb1 r n w (min a 1) c b else C_Lb0 1 r j n w c b) w = ∑ j ∈ range (1 + 3), ∑ w ∈ range (1 + 1), S 1 j (fun n w x b c => C_Lb0 1 r j n w c b) w
  rw [sum_comm, sum_comm (s := range (1 + 3))]; congr! 1 with w; nsimp [add_assoc, add_right_inj]
  --> w : ℕ;  a✝ : w ∈ range (1 + 1)
  --> ⊢ S 1 2 (fun n w a b c => C_Lb1 r n w (min a 1) c b) w = S 1 2 (fun n w x b c => C_Lb0 1 r 2 n w c b) w + S 1 3 (fun n w x b c => C_Lb0 1 r 3 n w c b) w
  simp only [S, @PP_succ 1 y 2 hK, sub_mul, sum_sub_distrib]; rw [sum_dd (f := fun a b c ↦ ∑ n ∈ _, C_Lb0 1 r 3 n w c b * v (a + b + c + n + 3)), ← sum_sub_distrib, ← sum_add_distrib]; congr! 1 with ⟨a, b, c⟩
  --> a b c : ℕ;  a✝ : (a, b, c) ∈ tet 43  ⊢ (long)
  replace u (t c) : ∑ n ∈ range 21, (if n = 0 then 0 else C_La3 1 r (n - 1) w c b) * v (t + n + 2) = ∑ n ∈ range 21, C_Lb0 1 r 3 n w c b * v (t + n + 3) :=
    sum_range_succ' .. |>.trans (by rw [sum_range_succ _ 20, not_not.1 (mt u (by omega))]; nsimp []; /-> a✝ : (a, b, c✝) ∈ tet 43;  t : ℕ  ⊢ ∑ x ∈ range 20, C_La3 1 r (x + 1 - 1) w c b * v (t + (x + 1) + 2) = ∑ x ∈ range 20, C_Lb0 1 r 3 x w c b * v (t + x + 3) -/ rfl)
  obtain rfl | rfl : w = 0 ∨ w = 1 := (by clear S u; om) <;> simp only [C_Lb1, add_mul, sub_mul, sum_add_distrib, sum_sub_distrib, u] <;> clear * - <;>
    cases a <;> cases c <;> simp [sum_small, C_eq, C_dir, C_dy, C_La3, C_Lb0, mul_assoc, ← mul_sum] <;> ring_nf
theorem HH_eq (hK : K < 2) {l} : ∑ t ∈ range 43, ∑ n ∈ range 20, HH K y r j t n * P_dp (t + n + j) l = C_lw K j * ∑ w ∈ range (K + 1), BB j w 0 2 43 20 (PP K y j w) (C_Nt K r j) j l := by
  simp only [HH, BB, C_Lb0, C_La, C_La1, tet, dep_sum, mul_sum, sum_mul, sum_div, ite_zero_sum]; nsimp [sum_dep, C_ep, C_var]
  refine sum_reix (fn t n w c b p m ↦ (w, t - c - b, b, c, n - p - m, m, p)) (fn w a b c d m p ↦ (a + b + c, d + m + p, w, c, b, p, m)) (by om) (fun x _ e ↦ ?_) fun ⟨t, n, w, c, b, p, m⟩ k ↦ ?_
  --> x : ℕ × ℕ × ℕ × ℕ × ℕ × ℕ × ℕ
  --> x✝ : x ∈ dep (K + 1) fun a => dep 43 fun a => dep (43 - a) fun a_1 => dep (43 - a - a_1) fun a => dep 20 fun a => dep (20 - a) fun a_2 => range (20 - a - a_2)
  --> e : C_lw K j * (PP K y j x.1 x.2.1 x.2.2.1 x.2.2.2.1 * C_Nt K r j x.2.2.2.2.1 x.2.2.2.2.2.1 x.2.2.2.2.2.2 * (C_bin j x.1 0 x.2.1 0 * C_bin j x.1 1 x.2.2.1 x.2.2.2.2.2.1 * C_bin j x.1 2 x.2.2.2.1 x.2.2.2.2.2.2 * C_bin j x.1 3 0 x.2.2.2.2.1 / ↑(if 1 < j then x.1 + 1 else 1)) * P_dp (x.2.1 + x.2.2.1 + x.2.2.2.1 + (x.2.2.2.2.1 + x.2.2.2.2.2.1 + x.2.2.2.2.2.2) + j) l) ≠ 0
  --> ⊢ (long)
  · have {w i a b} (e : C_bin j w i a b ≠ 0) : i ≤ j ∨ a = 0 := by contrapose! e; /-> e : j < i ∧ a ≠ 0  ⊢ C_bin j w i a b = 0 -/ simp [C_bin, C_vis, e]
    simp only [mul_ne_zero_iff, div_ne_zero_iff] at e; have := e.2.1.2.1.1.imp (this ·.2) this; clear e; /-> this : (1 ≤ j ∨ x.2.2.1 = 0) ∧ (2 ≤ j ∨ x.2.2.2.1 = 0)  ⊢ (long) -/ om
  --> x✝ : ℕ × ℕ × ℕ × ℕ × ℕ × ℕ × ℕ;  t n w c b p m : ℕ
  --> k : (t, n, w, c, b, p, m) ∈ dep 43 fun a => dep 20 fun a_1 => dep (K + 1) fun a_2 => dep (C_rg j 1 (a + 1)) fun a_3 => dep (C_rg j 0 (a + 1 - a_3)) fun a => dep (min (a_1 + 1) 20) fun a => range (a_1 - a + 1)
  --> ⊢ (long)
  dsimp only; rw [if_pos (by om), if_pos (by om), show t - c - b + b + c + (n - p - m + m + p) = t + n by om]; nsimp [C_bin, C_vis, Nat.add_zero, Nat.choose_self, Nat.zero_le, one_pow]; ring

variable (h : Facts)
include h

theorem J_near (ho : o < 2) : |(∫ l ~ lam o, P_dp m (lx l) * C_ker K s (lx l)) - C_J K o m s| ≤ C_J K 2 m s := by
  have p := sub_pos.2 (facts_C_Run h).1; interval_cases o <;> nsimp [lam]; swap; ipush [lx_C]; nsimp [C_J, sub_self, abs_zero]; /-> p : 0 < 2 - Real.exp (C_L / 32 * 3);  ho : 1 < 2  ⊢ 0 ≤ 20 / 64 * ∑ p ∈ range 32, C_gM m p * C_gm K s p -/ cont
  --> p : 0 < 2 - Real.exp (C_L / 32 * 3);  ho : 0 < 2
  --> ⊢ |(∫ l ~ acts N_y, P_dp m (lx l) * C_ker K s (lx l)) - C_J K 0 m s| ≤ C_J K 2 m s
  have e := intervalIntegral.sum_integral_adjacent_intervals (μ := volume) (a := (C_L / 32 * ·)) (n := 32) (f := fun x ↦ P_dp m x * C_ker K s x) (by cont)
  --> e : ∑ k ∈ range 32, ∫ (x : ℝ) in C_L / 32 * ↑k..C_L / 32 * ↑(k + 1), P_dp m x * C_ker K s x = ∫ (x : ℝ) in C_L / 32 * ↑0..C_L / 32 * ↑32, P_dp m x * C_ker K s x
  rw [Nat.cast_zero, mul_zero, Nat.cast_ofNat, div_mul_cancel₀ _ (by simp)] at e
  --> e : … = ∫ (x : ℝ) in 0..C_L, P_dp m x * C_ker K s x
  rw [acts_dx, dx_eq (f := fun x ↦ P_dp m x * C_ker K s x) 0 fun _ _ _ _ ↦ rfl, ← e]; nsimp [C_J, mul_sum (range 32)]; grw [← sum_sub_distrib, abs_sum_le_sum_abs]; gcongr 1 with q
  --> q : ℕ;  a✝ : q ∈ range 32
  --> ⊢ |(2 / N_y * ∫ (x : ℝ) in C_L / 32 * ↑q..C_L / 32 * ↑(q + 1), P_dp m x * C_ker K s x) - 20 / 64 * ∑ b ∈ range 24, C_gd m q b * C_gk K s q b| ≤ 20 / 64 * (C_gM m q * C_gm K s q)
  replace e := intervalIntegral.mul_integral_comp_add_mul (a := -1) (b := 1) (f := fun x ↦ P_dp m x * C_ker K s x) (C_L / 64) (C_mid q)
  --> e : C_L / 64 * ∫ (x : ℝ) in -1..1, P_dp m (C_mid q + C_L / 64 * x) * C_ker K s (C_mid q + C_L / 64 * x) = ∫ (x : ℝ) in C_mid q + C_L / 64 * -1..C_mid q + C_L / 64 * 1, P_dp m x * C_ker K s x
  rw [show C_L / 32 * q = C_mid q + C_L / 64 * -1 by rw [C_mid]; ring, show C_L / 32 * _ = C_mid q + C_L / 64 * 1 by push_cast [C_mid]; ring, ← e, ← mul_assoc,
    show 2 / N_y * _ = 20 / 64 by rw [C_L]; field_simp; ring, ← mul_sub, abs_mul, abs_of_pos (by simp), abs_sub_comm]; gcongr 1; clear e
  --> ⊢ |… - ∫ (x : ℝ) in -1..1, P_dp m (C_mid q + C_L / 64 * x) * C_ker K s (C_mid q + C_L / 64 * x)| ≤ C_gM m q * C_gm K s q
  simp only [C_gd, C_gk, C_gx, C_gM, C_ge, mul_assoc]; have r : (1 : ℝ) ≤ 3 := by simp
  --> ⊢ |∑ b ∈ range 24, Q_w 24 b * (P_dp m (C_mid q + C_L / 64 * Q_x 24 b) * C_ker K s (C_mid q + C_L / 64 * Q_x 24 b)) - …| ≤ Q_eps 24 3 * (P_dp m (C_mid q + C_L / 64 * 3) * C_gm K s q)
  have x : Maj 3 (C_mid q + C_L / 64 * ·) (C_mid q + C_L / 64 * 3) := by maj; /-> ⊢ |C_mid q| + |C_L / 64| * 3 ≤ C_mid q + C_L / 64 * 3 -/ isimp [abs_of_pos, le_rfl]
  have := Px.maj_geom (ρ := 3) (f := fun ξ ↦ (2 * C_mid q).exp * (1 - (C_L / 32 * ξ).exp) / ((2 * C_mid q).exp + C_sg s)) (g := fun ξ ↦ ((2 * (C_mid q + C_L / 64 * ξ)).exp + C_sg s)⁻¹)
    (M := 1 - ((2 * C_mid q).exp * (2 - (C_L / 32 * 3).exp) + C_sg s) / ((2 * C_mid q).exp + C_sg s)) (x := ((2 * C_mid q).exp + C_sg s)⁻¹)
    (by maj; isimp [abs_of_pos]; field_simp; linarith) (sub_lt_self _ (by cont)) fun y ↦ by rw [mul_add, Real.exp_add]; field_simp; /-> y : ℝ  ⊢ Real.exp (2 * C_mid q) + C_sg s - Real.exp (2 * C_mid q) * (1 - Real.exp (C_L * y / 32)) = Real.exp (2 * C_mid q) * Real.exp (2 * C_L * y / 64) + C_sg s -/ ring_nf
  --> this : Maj 3 (fun ξ => (Real.exp (2 * (C_mid q + C_L / 64 * ξ)) + C_sg s)⁻¹) (|(Real.exp (2 * C_mid q) + C_sg s)⁻¹| * (1 - (1 - (Real.exp (2 * C_mid q) * (2 - Real.exp (C_L / 32 * 3)) + C_sg s) / (Real.exp (2 * C_mid q) + C_sg s)))⁻¹)
  refine Maj.gauss (.mul (((x.pow m).div m.factorial).mono (by simp [P_dp])) (.pow (((x.exp.mul this).mono ?_).congr fun _ ↦ div_eq_mul_inv ..) (K + 2))) 24
  --> ⊢ Real.exp (C_mid q + C_L / 64 * 3) * (|(Real.exp (2 * C_mid q) + C_sg s)⁻¹| * (1 - (1 - (Real.exp (2 * C_mid q) * (2 - Real.exp (C_L / 32 * 3)) + C_sg s) / (Real.exp (2 * C_mid q) + C_sg s)))⁻¹) ≤ Real.exp (C_mid q + C_L / 64 * 3) / (Real.exp (2 * C_mid q) * (2 - Real.exp (C_L / 32 * 3)) + C_sg s)
  rw [abs_of_pos (by cont), sub_sub_cancel, inv_div, div_eq_mul_inv (_ + _), inv_mul_cancel_left₀ (by cont)]; /-> ⊢ Real.exp (C_mid q + C_L / 64 * 3) * …⁻¹ ≤ … -/ rfl

variable (hK : K < 2)
include hK

theorem triple (ha : a ∈ range (C_nr K)) (hb : b ∈ range (C_nr K)) (hc : c ∈ range (C_nr K)) (L : 0 < lx l ∧ lx l ≤ C_L) :
    (∮ x ~ nu K a, ∮ y ~ nu K b, ∮ z ~ nu K c, ∏ i ∈ range (K + 2), min l.val ((ex (x i)).val * (ex (y i)).val * (ex (z i)).val)) / (K + 2).factorial =
    (lx l).exp ^ (K + 2) * ∑ j ∈ range (K + 3), ∑ t ∈ range 43, ∑ n ∈ range 20, HH K (C_pair a b) c j t n * P_dp (t + n + j) (lx l) := by
  let E (p : (ℕ → NNReal) × (ℕ → NNReal)) : Ed := (l, (1, fun i ↦ ex (p.1 i)), 1, fun i ↦ ex (p.2 i)); have o : cl 1 = 1 := cl_val 1
  refine .trans ?_ ((Sy.gram (k := K + 2) (ξ := sprod (nu K a) (nu K b)) (ζ := nu K c) (f := (ef (K + 2) <| E ·)) (A := (nx <| E ·)) (g := fun _ ↦ 1) (B := fun x i ↦ ex (x i)) (fun g σ _ ↦ ?_)
    fun g σ _ ↦ by simpa using nu_perm hK (fun a x ↦ g a (ex x)) σ).symm.trans ?_)
  --> ⊢ … = (sd (sprod (nu K a) (nu K b)) fun x => sd (nu K c) fun y => ef (K + 2) (E x) * 1 * kap (K + 2) (nx (E x)) fun i => ex ↑(y i)) / ↑(K + 2).factorial
  · ipush; /-> ⊢ … = (sd (nu K a) fun x => sd (nu K b) fun y => sd (nu K c) fun y_1 => ef (K + 2) (E (x, y)) * 1 * kap (K + 2) (nx (E (x, y))) fun i => ex ↑(y_1 i)) / ↑(K + 2).factorial -/ nsimp [ef_kap, E, o, Act.val_one, one_pow, div_one]
  --> g : Fin (K + 2) → Act → ℝ;  σ : Equiv.Perm (Fin (K + 2));  x✝ : ∀ (a : Fin (K + 2)), BM (g a)
  --> ⊢ (sd (sprod (nu K a) (nu K b)) fun z => (fun x => ef (K + 2) (E x)) z * ∏ a, g (σ a) ((fun x => nx (E x)) z ↑a)) = sd (sprod (nu K a) (nu K b)) fun z => (fun x => ef (K + 2) (E x)) z * ∏ a, g a ((fun x => nx (E x)) z ↑a)
  · have ⟨s, k, e⟩ := ex_pm hK σ; ipush; rw [← nu_pm hK k]; scongr x; rw [← nu_pm hK k]; scongr y
    --> s : ℕ;  k : s ∈ range (2 + 4 * K);  e : ∀ (a : Fin (K + 2)), C_pm s ↑a = ↑(σ a);  x y : ℕ → NNReal
    --> ⊢ ef (K + 2) (E (fun x_1 => x (C_pm s x_1), fun x => y (C_pm s x))) * ∏ x_1, g (σ x_1) (nx (E (fun x_2 => x (C_pm s x_2), fun x => y (C_pm s x))) ↑x_1) = ef (K + 2) (E (x, y)) * ∏ x_1, g x_1 (nx (E (x, y)) ↑x_1)
    simp only [ef, nx, E, prod_range, e]; congr 1; congr 1; /-> ⊢ ∏ x_1, min l.val ((ex ↑(x ↑(σ x_1))).val * (ex ↑(y ↑(σ x_1))).val) = ∏ i, min l.val ((ex ↑(x ↑i)).val * (ex ↑(y ↑i)).val) -/ all_goals exact Fintype.prod_equiv σ _ _ fun _ ↦ rfl
  --> ⊢ ∑ j ∈ range (K + 2 + 1), (∫ x ~ Γ j, lv (sprod (nu K a) (nu K b)) (fun x => ef (K + 2) (E x)) (fun x => nx (E x)) j x * lv (nu K c) (fun x => 1) (fun x i => ex ↑(x i)) j x) / ↑(K + 2 - j).factorial = …
  rw [mul_sum]; congr! 1 with j k; rw [mem_range] at k
  --> j : ℕ;  k : j < K + 3  ⊢ … = Real.exp (lx l) ^ (K + 2) * …
  have : lv (sprod (nu K a) (nu K b)) (ef (K + 2) <| E ·) (nx <| E ·) j = LM K a b l j := by
    ext x; ipush [lv, LM]; scongr z w; nsimp [ef, E, o, Act.val_one, one_pow, div_one]
    --> x : Pt;  z w : ℕ → NNReal
    --> ⊢ (∏ x ∈ range (K + 2), min l.val ((ex ↑(z x)).val * (ex ↑(w x)).val)) * ∏ x_1 ∈ range j, gt1 (x x_1) (nx (l, (1, fun i => ex ↑(z i)), 1, fun i => ex ↑(w i)) x_1) = ∏ a ∈ range (K + 2), hq l.val j x a ((ex ↑(z a)).val * (ex ↑(w a)).val)
    rw [show range j = {a ∈ range (K + 2) | a < j} by clear * - k; grind, prod_filter, ← prod_mul_distrib]; congr! 1 with a
    --> ha : a✝¹ ∈ range (C_nr K);  a✝ : a ∈ range (K + 2)
    --> ⊢ (min l.val ((ex ↑(z a)).val * (ex ↑(w a)).val) * if a < j then gt1 (x a) (nx … a) else 1) = …
    ipush [gt1, nx, hq, lt_max_iff, (x a).2.not_gt, false_or, lt_div_iff₀]; split_ifs with _ h <;> simp; /-> _ : a < j;  h : (x a).val * ((ex ↑(z a)).val * (ex ↑(w a)).val) < l.val  ⊢ (ex ↑(z a)).val * (ex ↑(w a)).val ≤ l.val -/ grw [← h, ← (x a).2, one_mul]
  have N (x) := LN_eq (x := x) h hK hc k
  --> N : ∀ (x : Pt), ord 1 j x * (tens (fun s => Real.exp (lx s)) j x * LN K c j x) = 2 ^ (K + 2 - j) * EV K 2 c j (sp C_L j 0 x)
  rw [int_congr (g := fun x ↦ LN K c j x * LM K a b l j x) fun _ ↦ by rw [this, mul_comm]; nsimp [lv, LN], @int_nz 0 j (fun _ ↦ LN K c) (fun _ ↦ LM K a b l) (fun x e ↦ ?_) (by cont)]; swap
  --> x : Pt;  e : ¬0 < sp C_L j 0 x 0  ⊢ nz (fun x => LN K c) 0 j x = 0
  · rw [nz, N, EV_two, cell_eq (by omega) fun _ ↦ sp_top, if_neg fun p ↦ e (p 0 j.zero_le), mul_zero]
  --> ⊢ (2 ^ j * ∫ x ~ cube dx j, nz (fun x => LN K c) 0 j x * nz (fun x => LM K a b l) 0 j x) / ↑(K + 2 - j).factorial = …
  rw [HH_eq hK, ← sum_congr rfl fun w (u : w ∈ range (K + 1)) ↦ (min_eq_left (by om) : min w 1 = w) ▸ int_cell (by omega) (by om) L.1 L.2, ← int_sum]; clear this E
  --> ⊢ … = Real.exp (lx l) ^ (K + 2) * (C_lw K j * ∫ x ~ cube dx j, ∑ i ∈ range (K + 1), cell j 0 43 (PP K (C_pair a b) j i) (tw i (sp (lx l) j 0 x)) * cell j 2 20 (C_Nt K c j) (tw i (sp (lx l) j 0 x)))
  simp only [← int_const_mul, ← integral_div]; apply integral_congr_ae; filter_upwards [ae_wall L.1] with x e
  --> x : Pt;  e : ¬sp (lx l) j 0 x 0 - sp (lx l) j 0 x 2 = 0
  --> ⊢ 2 ^ j * (nz (fun x => LN K c) 0 j x * nz (fun x => LM K a b l) 0 j x) / ↑(K + 2 - j).factorial = Real.exp (lx l) ^ (K + 2) * (C_lw K j * …)
  simp only [nz, N, LM_eq h hK ha hb k L (sub_ne_zero.1 e), mul_sum, sum_div, EV_two]; congr! 1 with w u; replace u : w = 0 ∨ w = 1 := by om
  --> w : ℕ
  --> ⊢ 2 ^ j * (2 ^ (K + 2 - j) * cell j 2 20 (C_Nt K c j) (sp C_L j 0 x) * (2 ^ (K + 2 - j) * Real.exp (lx l) ^ (K + 2) * cell j 0 43 (PP K (C_pair a b) j w) (tw w (sp (lx l) j 0 x)))) / ↑(K + 2 - j).factorial = Real.exp (lx l) ^ (K + 2) * (C_lw K j * (cell j 0 43 (PP K (C_pair a b) j w) (tw w (sp (lx l) j 0 x)) * cell j 2 20 (C_Nt K c j) (tw w (sp (lx l) j 0 x))))
  clear * - u k hK L; have j4 : j < 4 := by omega
  simp only [cell_eq j4 (tw_top (by omega : w = 2 → _)), cell_eq j4 fun _ ↦ sp_top]; by_cases p : ∀ i ≤ j, 0 < tw w (sp (lx l) j 0 x) i; swap; /-> p : ¬∀ i ≤ j, 0 < tw w (sp (lx l) j 0 x) i  ⊢ (long) -/ simp [p]
  --> p : ∀ i ≤ j, 0 < tw w (sp (lx l) j 0 x) i  ⊢ (long)
  rw [if_pos p, if_pos p, if_pos fun i k ↦ ?_, C_lw, show (4 : ℝ) = 2 * 2 by ring, mul_pow]; nsimp [tw, C_var, sp, show w ≠ 2 by omega, and_false]; ring
  --> i : ℕ;  k : i ≤ j  ⊢ 0 < sp C_L j 0 x i
  have a := p i k; replace p := p 2; have := @sp_top 0 (lx l) 2 j x; /-> a : 0 < tw w (sp (lx l) j 0 x) i;  p : 2 ≤ j → 0 < tw w (sp (lx l) j 0 x) 2;  this : j < 2 → sp (lx l) j 0 x 2 = 0 -/ obtain rfl | rfl := u <;> nsimp [tw, sp, and_false] at a p this ⊢ <;> grind

theorem Gr_nr (k : c ≤ b ∧ b ≤ a ∧ a < C_nr K) (ho : o < 2) :
    |Gr (K + 2) (lam o) (nr K a) (nr K b) (nr K c) + ↑(K + 1) * C_gc K (C_pair a b) c o 0| ≤ ↑(K + 1) * C_gc K (C_pair a b) c o 1 := by
  have ⟨_, p, q⟩ := (facts_C_Pol h).1 K hK a k.2.2 b (by omega); have A := @run_pair K a b h hK (by om) (by om); unfold C_run at A; dsimp only at A
  --> left✝ : C_pair a b < C_np K;  p : C_pr (C_pair a b) 0 = max a b;  q : C_pr (C_pair a b) 1 = min a b
  replace A := of_one A; have B (v) := H2_eq (y := C_pair a b) (r := c) hK v rfl
  --> B : ∀ (v : ℕ → ℝ), ∑ j ∈ range 3, ∑ t ∈ range (C_top2 K (C_pair a b)), ∑ n ∈ range 21, H2 K (C_pair a b) c j t n * v (t + n + j) = ∑ j ∈ range (K + 3), ∑ t ∈ range 43, ∑ n ∈ range 20, HH K (C_pair a b) c j t n * v (t + n + j)
  replace A := A.2.2.2; rw [p, q, max_eq_left k.2.1, min_eq_right k.2.1] at A; replace A := of_one (A c (by omega)) o ho
  suffices Gr (K + 2) (lam o) (nr K a) (nr K b) (nr K c) = -↑(K + 1) * ∑ j ∈ range (K + 3), ∑ t ∈ range 43, ∑ n ∈ range 20, HH K (C_pair a b) c j t n *
      ∑ s ∈ range 190, cv 127 64 (C_F2 K a b) (C_f K c) s * ∫ l ~ lam o, P_dp (t + n + j) (lx l) * C_ker K s (lx l) by
    --> this : Gr (K + 2) (lam o) (nr K a) (nr K b) (nr K c) = -↑(K + 1) * ∑ j ∈ range (K + 3), ∑ t ∈ range 43, ∑ n ∈ range 20, HH K (C_pair a b) c j t n * ∑ s ∈ range 190, cv 127 64 (C_F2 K a b) (C_f K c) s * ∫ l ~ lam o, P_dp (t + n + j) (lx l) * C_ker K s (lx l)
    rw [this, ← B fun n ↦ ∑ s ∈ range 190, cv 127 64 (C_F2 K a b) (C_f K c) s * ∫ l ~ lam o, P_dp n (lx l) * C_ker K s (lx l), neg_mul, neg_add_eq_sub, ← mul_sub, abs_mul, Nat.abs_cast]; gcongr 1; refine A.trans' ((abs_sub_le ..).trans (add_le_add (abs_sub_comm ..).le ?_)); clear A B this
    rw [abs_sub_comm]; iterate 2 grw [← sum_sub_distrib, abs_sum_le_sum_abs]; gcongr 1
    --> a✝¹ : i✝ ∈ range 3;  i : ℕ;  a✝ : i ∈ range (C_top2 K (C_pair a b))  ⊢ (long)
    nsimp [ho]; exact sum_near fun _ ↦ sum_near fun _ ↦ J_near h ho
  clear A B p q; ipull [Gr]; apply integral_congr_ae
  --> ⊢ (fun a_1 => sd (nr K a) fun u => sd (nr K b) fun w => sd (nr K c) fun z => Gker (K + 2) a_1.val (u.1.val * w.1.val * z.1.val) fun a => (u.2 a).val * (w.2 a).val * (z.2 a).val) =ᵐ[↑(lam o)] fun a_1 => -↑(K + 1) * ∑ i ∈ range (K + 3), ∑ i_1 ∈ range 43, ∑ i_2 ∈ range 20, HH K (C_pair a b) c i i_1 i_2 * ∑ i_3 ∈ range 190, cv 127 64 (C_F2 K a b) (C_f K c) i_3 * (P_dp (i_1 + i_2 + i) (lx a_1) * C_ker K i_3 (lx a_1))
  have : ∀ᵐ l ∂(lam o).toMeasure, 0 < lx l ∧ lx l ≤ C_L := by
    refine ((integral_eq_zero_iff_of_nonneg (f := fun l ↦ if 0 < lx l ∧ lx l ≤ C_L then 0 else 1) (by cont) (by cont)).1 ?_).mono (by simp)
    --> ⊢ (∫ x ~ lam o, if 0 < lx x ∧ lx x ≤ C_L then 0 else 1) = 0
    rw [lam]; split; ipush; /-> h✝ : o = 1  ⊢ (if 0 < lx Sx.Cc ∧ lx Sx.Cc ≤ C_L then 0 else 1) = 0 -/ simp [lx_C, C_L_pos]
    --> h✝ : ¬o = 1  ⊢ (∫ x ~ acts N_y, if 0 < lx x ∧ lx x ≤ C_L then 0 else 1) = 0
    rw [acts_dx, dx_eq (f := 0) 0 fun _ p q _ ↦ by simp [p, q.le]]; /-> ⊢ 2 / N_y * ∫ (v : ℝ) in 0..C_L, 0 v = 0 -/ simp
  filter_upwards [this] with l L; have T := @triple K a b c l h hK (by om) (by om) (by om) L; rw [div_eq_iff (by cont)] at T
  --> l : Act;  L : 0 < lx l ∧ lx l ≤ C_L
  --> T : (sd (nu K a) fun x => sd (nu K b) fun y => sd (nu K c) fun z => ∏ i ∈ range (K + 2), min l.val ((ex ↑(x i)).val * (ex ↑(y i)).val * (ex ↑(z i)).val)) = (Real.exp (lx l) ^ (K + 2) * ∑ j ∈ range (K + 3), ∑ t ∈ range 43, ∑ n ∈ range 20, HH K (C_pair a b) c j t n * P_dp (t + n + j) (lx l)) * ↑(K + 2).factorial
  --> ⊢ (sd (nr K a) fun u => sd (nr K b) fun w => sd (nr K c) fun z => Gker (K + 2) l.val (u.1.val * w.1.val * z.1.val) …) = -↑(K + 1) * ∑ i ∈ range (K + 3), ∑ i_1 ∈ range 43, ∑ i_2 ∈ range 20, HH K (C_pair a b) c i i_1 i_2 * ∑ i_3 ∈ range 190, … * (P_dp (i_1 + i_2 + i) (lx l) * C_ker K i_3 (lx l))
  ipush [nr, sd_sbind, ph]; simp +contextual only [Gker, clip_sg h]; nsimp [neg_div, ← div_neg]; ssplit [T, sum_cv _ _ _ (le_refl (127 + 64))]; simp only [sum_comm (s := range 127), mul_assoc, sum_F2]
  simp only [mul_sum, sum_mul, sum_div]; simp only [sum_dep]; reix (fn a b c j t n ↦ (j, t, n, c, a, b)) (fn j t n c a b ↦ (a, b, c, j, t, n))
  --> x✝¹ : ℕ × ℕ × ℕ × ℕ × ℕ × ℕ
  --> x✝ : x✝¹ ∈ dep 64 fun a => dep 64 fun a => dep 64 fun a => dep (K + 3) fun a => dep 43 fun a => range 20
  --> ⊢ (long)
  push_cast [C_ker, val_eq, sg_add, Nat.factorial, Nat.factorial_eq_one.2 (Nat.le_of_lt_succ hK), div_pow]; field_simp; /-> ⊢ -(C_f K a x✝¹.1 * C_f K b x✝¹.2.1 * C_f K c x✝¹.2.2.1 * HH K (C_pair a b) c x✝¹.2.2.2.1 x✝¹.2.2.2.2.1 x✝¹.2.2.2.2.2 * (↑K + 1 + 1)) = -(C_f K a x✝¹.1 * C_f K b x✝¹.2.1 * C_f K c x✝¹.2.2.1 * HH K (C_pair a b) c x✝¹.2.2.2.1 x✝¹.2.2.2.2.1 x✝¹.2.2.2.2.2 * (↑K + 2)) -/ ring

theorem Is.Gr {n} (H : Is K n) (ho : o < 2) : |Gr (K + 2) (lam o) n n n + C_G K o 0| ≤ C_G K o 1 := by
  replace H (F) (b : BM F) : sd n F = ∑ r ∈ range (C_nr K), sd (nr K r) F := by ipush [H F b, nr, sd_sbind]
  rw [show Nx.Gr _ _ n n n = ∑ a ∈ range (C_nr K), ∑ b ∈ range (C_nr K), ∑ c ∈ range (C_nr K), Nx.Gr (K + 2) (lam o) (nr K a) (nr K b) (nr K c) by
    nsimp [Nx.Gr, Gker, ← div_div]; isimp [↓H]; isimp [sd_sum, int_sum]]
  --> ⊢ |∑ a ∈ range (C_nr K), ∑ b ∈ range (C_nr K), ∑ c ∈ range (C_nr K), Nx.Gr (K + 2) (lam o) (nr K a) (nr K b) (nr K c) + C_G K o 0| ≤ C_G K o 1
  simp only [C_G, mul_sum, ← sum_add_distrib]; iterate 3 refine (abs_sum_le_sum_abs ..).trans (sum_le_sum fun _ _ ↦ ?_)
  --> x✝⁴ : x✝⁵ ∈ range (C_nr K);  x✝² : x✝³ ∈ range (C_nr K);  x✝ : x✝¹ ∈ range (C_nr K)
  --> ⊢ |Nx.Gr (K + 2) (lam o) (nr K x✝⁵) (nr K x✝³) (nr K x✝¹) + ↑(K + 1) * C_gc K (C_pair (max x✝⁵ x✝³) (max (min x✝⁵ x✝³) x✝¹)) (min (min x✝⁵ x✝³) x✝¹) o 0| ≤ ↑(K + 1) * C_gc K (C_pair (max x✝⁵ x✝³) (max (min x✝⁵ x✝³) x✝¹)) (min (min x✝⁵ x✝³) x✝¹) o 1
  rename_i a _ b _ c _; rw [show C_pair .. = C_pair (max (max a b) c) (min (max a b) (max (min a b) c)) by unfold C_pair; congr 1; congr 2; /-> a : ℕ;  x✝² : a ∈ range (C_nr K);  b : ℕ;  x✝¹ : b ∈ range (C_nr K);  c : ℕ;  x✝ : c ∈ range (C_nr K)  ⊢ max (max a b) (max (min a b) c) = max (max (max a b) c) (min (max a b) (max (min a b) c)) -/ all_goals omega]
  --> a : ℕ;  x✝² : a ∈ range (C_nr K);  b : ℕ;  x✝¹ : b ∈ range (C_nr K);  c : ℕ;  x✝ : c ∈ range (C_nr K)
  --> ⊢ |Nx.Gr (K + 2) (lam o) (nr K a) (nr K b) (nr K c) + ↑(K + 1) * C_gc K (C_pair (max (max a b) c) (min (max a b) (max (min a b) c))) (min (min a b) c) o 0| ≤ ↑(K + 1) * C_gc K (C_pair (max (max a b) c) (min (max a b) (max (min a b) c))) (min (min a b) c) o 1
  refine le_of_eq_of_le ?_ (Gr_nr h hK (by om) ho); congr 2
  --> ⊢ … = Nx.Gr (K + 2) (lam o) (nr K (max (max a b) c)) (nr K (min (max a b) (max (min a b) c))) (nr K (min (min a b) c))
  have := Px.Sym3.sort (f := fun a b c ↦ Nx.Gr (K + 2) (lam o) (nr K a) (nr K b) (nr K c)) fun _ _ _ ↦ ⟨Gr_comm', Gr_comm⟩
  --> this : ∀ (a b c : ℕ), Nx.Gr (K + 2) (lam o) (nr K a) (nr K b) (nr K c) = Px.srt (fun a b c => Nx.Gr (K + 2) (lam o) (nr K a) (nr K b) (nr K c)) a b c
  rw [this, this (max ..)]; simp only [Px.srt]; congr 2 <;> omega

end AP.Cx
end
end

section -- N.Data
/-! The explicit vectors `N°` and `M°_k`, where `M°_1` is `M°_lo`. -/

open Finset Numerics

noncomputable section
set_option maxHeartbeats 400000

namespace AP.Nx
open Nx Qx

/-- `trn 0 k = N°_k`, `trn 1 k = M°_k`, `trn 2 0 = f`, `trn 3 0 = g`. -/
def trn (w k : ℕ) : Fock := fun i ↦ train (N_t i) (tr (N_id w k i)) (N_in0 w k i ·) (N_out w k i ·)
def lowF (w : ℕ) : Fock := fun i j x ↦ if j = 0 then N_z w i else if j = 1 then dg (N_t i) (N_f w i) (x 0) else 0
def No : Fock := lowF 0 + ∑ k ∈ range 9, trn 0 (k + 2)
def Mo (k : ℕ) : Fock := fun i j x ↦ if k ≤ 1 then lowF 1 i j x else if k ≤ 10 then trn 1 k i j x else 0

variable {w k i j p q : ℕ} {ρ ξ : ℝ} {x : Pt} {a : St} {o : St → ℝ}

theorem N_f_eq : N_f w i p ξ = ∑ d ∈ range 14, N_1 w i p d * Q_T d ξ := by
  have (n d) (e : d + n = 14) : N_sum w i p n ξ (Q_T d ξ) (Q_T (d + 1) ξ) = ∑ d ∈ Ico d 14, N_1 w i p d * Q_T d ξ := by
    induction n generalizing d with rw [N_sum]
    --> e : d + 0 = 14
    --> ⊢ (if 0 = 0 then 0 else N_1 w i p (14 - 0) * Q_T d ξ + N_sum w i p (0 - 1) ξ (Q_T (d + 1) ξ) (2 * ξ * Q_T (d + 1) ξ - Q_T d ξ)) = …
    | zero => simp_all
    --> k : ∀ (d : ℕ), d + n = 14 → N_sum w i p n ξ (Q_T d ξ) (Q_T (d + 1) ξ) = ∑ d ∈ Ico d 14, N_1 w i p d * Q_T d ξ
    --> e : d + (n + 1) = 14
    --> ⊢ (if n + 1 = 0 then 0 else N_1 w i p (14 - (n + 1)) * Q_T d ξ + N_sum w i p (n + 1 - 1) ξ (Q_T (d + 1) ξ) (2 * ξ * Q_T (d + 1) ξ - Q_T d ξ)) = …
    | succ n k => rw [if_neg (by omega), ← T_two, sum_eq_sum_Ico_succ_bot (by omega), ← k _ (by omega), Nat.sub_eq_of_eq_add e.symm]; /-> ⊢ N_1 w i p d * Q_T d ξ + N_sum w i p (n + 1 - 1) ξ (Q_T (d + 1) ξ) (Q_T (d + 2) ξ) = N_1 w i p d * Q_T d ξ + N_sum w i p n ξ (Q_T (d + 1) ξ) (Q_T (d + 1 + 1) ξ) -/ rfl
  simpa [N_f] using this 14 0 rfl
@[fun_prop] theorem continuous_N_f : Continuous fun ξ ↦ N_f w i p ξ := by simp only [N_f_eq]; /-> ⊢ Continuous fun ξ => ∑ d ∈ range 14, N_1 w i p d * Q_T d ξ -/ cont
theorem maj_N_f (g : ℕ) (r : 1 ≤ ρ) (e : 4 * ρ = g) (w i p) : Maj ρ (fun ξ ↦ N_f w i p ξ) (N_fmaj w i p g) := by
  simp only [N_f_eq]; /-> ⊢ Maj ρ (fun ξ => ∑ d ∈ range 14, N_1 w i p d * Q_T d ξ) (N_fmaj w i p g) -/ exact .sum r fun d _ ↦ (Maj.TN g r e d).smul _
@[fun_prop] theorem bm_trn (i j) : BM (trn w k i j) := bm_train continuous_tr
@[fun_prop] theorem bm_No (i j) : BM (No i j) := by cont
@[fun_prop] theorem bm_Mo (i j) : BM (Mo k i j) := by cont

variable (h : Facts)
include h

theorem nil_tr (J) (k : i < 4096 ∧ (12 ≤ J ∨ Q_top i ≤ J) := by omega) : Nil (tr i) J :=
  ⟨continuous_tr, fun q a ↦ Q_lev i q a, fun p _ a b ↦ ⟨fun e ↦ (rawM_ne h (left_ne_zero_of_mul e)).2.2.2.1, fun ξ e ↦ by
    --> ⊢ (fun q a => Q_lev i q ↑a) (p + 1) a < (fun q a => Q_lev i q ↑a) (p + 1) b ∧ (fun q a => Q_lev i q ↑a) (p + 1) b ≤ J
    have := rawM_ne h (left_ne_zero_of_mul e); have := ((facts_Q_Check h).1 i k.1).2.1; dsimp; /-> this✝ : ↑b < Q_dim i (p + 1) ∧ (1 = 0 → ↑a < Q_dim i p) ∧ (1 = 1 → ↑a < ↑b) ∧ Q_lev i (p + 1) ↑a + 1 ≤ Q_lev i (p + 1) ↑b ∧ Q_lev i (p + 1) ↑b ≤ Q_top i ∧ (Q_graded i = 1 ∨ 1 = 0 ∧ p ≠ 0 → Q_lev i (p + 1) ↑a + 1 = Q_lev i (p + 1) ↑b);  this : Q_top i ≤ 12  ⊢ Q_lev i (p + 1) ↑a < Q_lev i (p + 1) ↑b ∧ Q_lev i (p + 1) ↑b ≤ J -/ omega⟩⟩

theorem right_lev (g : Q_graded i = 1) (l : ∀ a, o a ≠ 0 → Q_lev i 16 a = k) (e : right ρ (tr i) o q a j x ≠ 0) (b : i < 4096 := by omega) : Q_lev i q a + j = k :=
  right_supp (fun q a j ↦ Q_lev i q a + j = k) l (fun p _ a b j _ ↦ ⟨fun e ↦ by have := rawM_ne h (left_ne_zero_of_mul e); /-> this : ↑b < Q_dim i (p + 1) ∧ (0 = 0 → ↑a < Q_dim i p) ∧ (0 = 1 → ↑a < ↑b) ∧ Q_lev i (p + 0) ↑a + 0 ≤ Q_lev i (p + 1) ↑b ∧ Q_lev i (p + 1) ↑b ≤ Q_top i ∧ (Q_graded i = 1 ∨ 0 = 0 ∧ p ≠ 0 → Q_lev i (p + 0) ↑a + 0 = Q_lev i (p + 1) ↑b)  ⊢ Q_lev i p ↑a + j = k -/ grind,
    fun ξ e ↦ by have := rawM_ne h (left_ne_zero_of_mul e); omega⟩) e

theorem trn_lev (b : w < 2 ∧ 2 ≤ k ∧ k < 11 ∧ (k < j ∨ w = 0 ∧ j < k)) : trn w k i j x = 0 := by
  obtain ⟨g, t, -⟩ := ((facts_N_Tab h).1 w b.1 k b.2.2.1).resolve_left (by omega)
  --> g : Q_graded (128 * w + k) = 1;  t : Q_top (128 * w + k) = k
  simp only [trn, train, Finset.sum_apply, N_out, N_id, b.1, if_true, t]
  --> ⊢ ∑ c, (N_in0 w k i ↑c • right (N_t i) (tr (128 * w + k)) (fun x => if ↑x < Q_dim (128 * w + k) 16 ∧ Q_lev (128 * w + k) 16 ↑x = k then N_o w k i ↑x else 0) 0 c) j x = 0
  refine sum_eq_zero fun a _ ↦ not_not.1 fun e ↦ ?_
  --> a : St;  x✝ : a ∈ univ
  --> e : ¬(N_in0 w k i ↑a • right (N_t i) (tr (128 * w + k)) (fun x => if ↑x < Q_dim (128 * w + k) 16 ∧ Q_lev (128 * w + k) 16 ↑x = k then N_o w k i ↑x else 0) 0 a) j x = 0
  --> ⊢ False
  have := right_lev h (k := k) g (fun a e ↦ (ite_ne_right_iff.1 e).1.2) (right_ne_zero_of_mul e)
  --> this : Q_lev (128 * w + k) 0 ↑a + j = k
  have u := (ite_ne_right_iff.1 (left_ne_zero_of_mul e)).1
  --> u : ↑a ≤ if w = 1 then k else 0
  simp [Q_lev, g] at this; /-> this : ↑a + j = k -/ split_ifs at u <;> omega
theorem Mo_top (b : 1 ≤ k) (c : k < j) : Mo k i j = 0 := by
  ext; simp only [Mo, lowF]; /-> x✝ : Pt  ⊢ (if k ≤ 1 then if j = 0 then N_z 1 i else if j = 1 then dg (N_t i) (N_f 1 i) (x✝ 0) else 0 else if k ≤ 10 then trn 1 k i j x✝ else 0) = 0 x✝ -/ split_ifs <;> first | rfl | omega | exact trn_lev h (by omega)
theorem No_eq : No i j x = if 2 ≤ j ∧ j ≤ 10 then trn 0 j i j x else lowF 0 i j x := by
  simp only [No, Pi.add_apply, Finset.sum_apply]; split_ifs
  --> h✝ : 2 ≤ j ∧ j ≤ 10  ⊢ lowF 0 i j x + ∑ c ∈ range 9, trn 0 (c + 2) i j x = trn 0 j i j x
  · rw [sum_eq_single_of_mem (j - 2) (by grind) fun _ _ _ ↦ trn_lev h (by grind)]; /-> ⊢ lowF 0 i j x + trn 0 (j - 2 + 2) i j x = trn 0 j i j x -/ grind [lowF]
  --> h✝ : ¬(2 ≤ j ∧ j ≤ 10)  ⊢ lowF 0 i j x + ∑ c ∈ range 9, trn 0 (c + 2) i j x = lowF 0 i j x
  · rw [sum_eq_zero fun _ _ ↦ trn_lev h (by grind), add_zero]

end AP.Nx
end
end

section -- C.Walk
/-! Iterated integrals along a train, panel by panel. -/

open MeasureTheory Finset Numerics

noncomputable section
set_option maxHeartbeats 400000

namespace AP.Cx
open Ex Nx

open Qx Matrix

abbrev Fn := ℕ → Act → St → ℝ
def BT (T : Fn) : Prop := ∀ q a, BM (T q · a)
def ya (q : ℕ) (s : Act) : ℝ := q * (N_H / 2) - lx s
def hd (r : ℕ) (x : Pt) : ℝ := if r = 0 then C_L else lx (x 0)
def wz (t : ℝ) (n : ℕ → ℕ) (r : ℕ) (x : Pt) : ℝ := (∏ i ∈ range r, pp (n i) (sp C_L r 0 x i)) * tens (fun s ↦ √(t * (N_H / 2)) * (lx s).exp) r x
def ZZ (i : ℕ) (t : ℝ) (o : St → ℝ) (n : ℕ → ℕ) (r : ℕ) : Fn := fun q z a ↦ ∫ x ~ cube dx r, wz t n r x * right t (tr i) o q a r x * pp (n r) (hd r x - lx z)
def Z0 (i n : ℕ) (o : St → ℝ) : Fn := fun q z a ↦ (∑ b, Ks (tr i) q 16 a b * o b) * pp n (C_L - lx z)
def Ip (p n : ℕ) (z : Act) (f : Act → ℝ) : ℝ := ∫ s ~ dx, (if pan s = p then pp n (lx s - lx z) else 0) * f s
def up (i n : ℕ) (T : Fn) : Fn := fun q z a ↦ ∑ p ∈ range 16, ∑ b, Ks (tr i) q (p + 1) a b * Ip p n z fun s ↦ ∑ c, pw (mat i 1 · · b c) s * T (p + 1) s c
def Hm (i : ℕ) (o : St → ℝ) (g : ℕ → St → ℝ) (q : ℕ) : St → ℝ := Ks (tr i) q 16 *ᵥ o + ∑ p ∈ Ico q 16, Ks (tr i) q (p + 1) *ᵥ g p
def Win (w u r q : ℕ) (X : St → ℝ) (Y : ℕ → ℝ) : Prop := ∀ (a : St) b, a = C_lo w u r q + b → b < C_ct w u r q → X a = Y b
def Pw (w u r D : ℕ) (T : Fn) (Y : Co) : Prop := ∀ s, pan s < 16 → Win w u r (pan s + 1) (T (pan s + 1) s) fun a ↦ ∑ d ∈ range D, Y (pan s) a d * P_dp d (ya (pan s + 1) s)
def Rec (w u r N : ℕ) (O : ℕ → ℕ → ℝ) (G : Co) (C : ℕ → Co) : Prop := ∀ p z a n, C p z a n = if n < N ∧ a < C_ct w u r (16 - p) then
  if z = 0 then if p = 0 then O a n else ∑ s ∈ range (C_ct w u r (16 - p + 1)), C_Km w u r (16 - p) a s * C (p - 1) 1 s n else
  if p = 16 then 0 else ∑ i ∈ range (N - n), P_dp i (N_H / 2) * (C p (z - 1) a (n + i) + G (15 - p) a (n + i)) else 0

variable {Ω ι : Type*} [MeasurableSpace Ω] {i w u v r p q e d m N D : ℕ} {t : ℝ} {s z : Act} {a : St} {o X : St → ℝ} {n : ℕ → ℕ} {O : ℕ → ℕ → ℝ} {G : Co} {C : ℕ → Co} {T : Fn}

@[fun_prop] theorem bm_wz : BM (wz t n r) := by cont
@[fun_prop] theorem bm_hd : BM (hd r) := by cont
@[fun_prop] theorem bm_pm {b} : BM fun s ↦ pw (mat i 1 · · a b) s := bm_pw (continuous_tr · a b)
theorem BT.up (h : BT T) : BT (up i m T) := by unfold BT at *; /-> h : ∀ (q : ℕ) (a : St), BM fun x => T q x a  ⊢ ∀ (q : ℕ) (a : St), BM fun x => Cx.up i m T q x a -/ cont
theorem BT.smul (h : BT T) : BT (t • T) := fun q a ↦ (BM.const t).mul (h q a)
theorem BT.sum {T : ℕ → Fn} (h : ∀ e, BT (T e)) : BT (∑ e ∈ range N, T e) := by simp only [BT, Finset.sum_apply] at *; /-> h : ∀ (e q : ℕ) (a : St), BM fun x => T e q x a  ⊢ ∀ (q : ℕ) (a : St), BM fun x => ∑ c ∈ range N, T c q x a -/ cont
theorem BT.zero : BT (Z0 i m o) := fun _ _ ↦ by cont
theorem up_smul : up i m (t • T) = t • up i m T := by ext; /-> x✝¹ : Act;  x✝ : St  ⊢ up i m (t • T) x✝² x✝¹ x✝ = (t • up i m T) x✝² x✝¹ x✝ -/ simp only [up, Ip, Pi.smul_apply, smul_eq_mul, mul_left_comm _ t, ← mul_sum, int_const_mul]
theorem up_sum {T : ℕ → Fn} (h : ∀ e, BT (T e)) : up i m (∑ e ∈ range N, T e) = ∑ e ∈ range N, up i m (T e) := by
  unfold BT at h; ext; isimp [up, Ip, Finset.sum_apply, mul_sum (range N), sum_comm (t := range N) (s := univ), int_sum]; exact sum_comm
theorem pan_iff : q ≤ pan s ↔ q * (N_H / 2) ≤ lx s := by rw [pan, Nat.le_floor_iff (by cont), lx]; /-> ⊢ ↑q ≤ Real.log s.val / N_H ↔ ↑q * (N_H / 2) ≤ Real.log s.val / 2 -/ field_simp
theorem L_eq : (16 : ℕ) * (N_H / 2) = C_L := by rw [N_H, C_L]; /-> ⊢ ↑16 * (1.25 * N_y / 2) = 10 * N_y -/ ring
theorem pan_lt : pan s < 16 ↔ lx s < C_L := by rw [← not_le, pan_iff, L_eq, not_le]
theorem xi_eq : xi s = 1 - 4 / N_H * ya (pan s + 1) s := by push_cast [xi, ya, lx]; field_simp; /-> ⊢ 2 * (2 * (Real.log s.val - N_H * ↑(pan s)) - N_H) = 2 * N_H - 4 * (N_H * (↑(pan s) + 1) - Real.log s.val) -/ ring
theorem dg_exp {f} : dg t f s = pw f s / (√(t * (N_H / 2)) * (lx s).exp) := by rw [dg, ← mul_assoc, Real.sqrt_mul' _ s.val_pos.le, val_eq, ← Real.exp_half]; /-> ⊢ pw f s / (√(t * (N_H / 2)) * Real.exp (2 * lx s / 2)) = pw f s / (√(t * (N_H / 2)) * Real.exp (lx s)) -/ simp
theorem T_eq {z} (l : d < D) : Q_T d (1 - 4 / N_H * z) = ∑ e ∈ range D, C_Tm d e * z ^ e := by
  induction d using Nat.strongRec generalizing D with | _ d i => ?_
  --> i : ∀ m < d, ∀ {D : ℕ}, m < D → Q_T m (1 - 4 / N_H * z) = ∑ e ∈ range D, C_Tm m e * z ^ e
  unfold C_Tm; obtain _ | d := d; /-> i : ∀ m < 0, ∀ {D : ℕ}, m < D → Q_T m (1 - 4 / N_H * z) = ∑ e ∈ range D, C_Tm m e * z ^ e;  l : 0 < D  ⊢ Q_T 0 (1 - 4 / N_H * z) = ∑ x ∈ range D, (if 0 = 0 then ↑(if x = 0 then 1 else 0) else ↑(min 0 2) * (C_Tm (0 - 1) x - if x = 0 then 0 else 4 / N_H * C_Tm (0 - 1) (x - 1)) - if 0 = 1 then 0 else C_Tm (0 - 2) x) * z ^ x -/ simp [l]
  --> i : ∀ m < d + 1, ∀ {D : ℕ}, m < D → Q_T m (1 - 4 / N_H * z) = ∑ e ∈ range D, C_Tm m e * z ^ e
  --> l : d + 1 < D
  --> ⊢ Q_T (d + 1) (1 - 4 / N_H * z) = ∑ x ∈ range D, (if d + 1 = 0 then ↑(if x = 0 then 1 else 0) else ↑(min (d + 1) 2) * (C_Tm (d + 1 - 1) x - if x = 0 then 0 else 4 / N_H * C_Tm (d + 1 - 1) (x - 1)) - if d + 1 = 1 then 0 else C_Tm (d + 1 - 2) x) * z ^ x
  obtain _ | D := D; /-> l : d + 1 < 0  ⊢ Q_T (d + 1) (1 - 4 / N_H * z) = ∑ x ∈ range 0, … -/ omega
  --> l : d + 1 < D + 1  ⊢ Q_T (d + 1) (1 - 4 / N_H * z) = ∑ x ∈ range (D + 1), …
  generalize 4 / N_H = c at *
  --> c : ℝ;  i : ∀ m < d + 1, ∀ {D : ℕ}, m < D → Q_T m (1 - c * z) = ∑ e ∈ range D, C_Tm m e * z ^ e
  --> ⊢ Q_T (d + 1) (1 - c * z) = ∑ x ∈ range (D + 1), (if d + 1 = 0 then ↑(if x = 0 then 1 else 0) else ↑(min (d + 1) 2) * (C_Tm (d + 1 - 1) x - if x = 0 then 0 else c * C_Tm (d + 1 - 1) (x - 1)) - …) * z ^ x
  trans (min (d + 1) 2 : ℕ) * (Q_T d (1 - c * z) - c * z * Q_T d (1 - c * z)) - if d = 0 then 0 else Q_T (d - 1) (1 - c * z); cases d <;> simp [T_two]; /-> l : n✝ + 1 + 1 < D + 1;  i : ∀ m < n✝ + 1 + 1, ∀ {D : ℕ}, m < D → Q_T m (1 - c * z) = ∑ e ∈ range D, C_Tm m e * z ^ e  ⊢ 2 * (1 - c * z) * Q_T (n✝ + 1) (1 - c * z) = 2 * (Q_T (n✝ + 1) (1 - c * z) - c * z * Q_T (n✝ + 1) (1 - c * z)) -/ ring
  --> ⊢ (↑(min (d + 1) 2) * (Q_T d (1 - c * z) - c * z * Q_T d (1 - c * z)) - if d = 0 then 0 else Q_T (d - 1) (1 - c * z)) = …
  nth_rw 1 [@i d (by omega) (D + 1) (by omega), @i d (by omega) D (by omega), @i (d - 1) (by omega) (D + 1) (by omega)]
  --> ⊢ (↑(min (d + 1) 2) * (∑ e ∈ range (D + 1), C_Tm d e * z ^ e - c * z * ∑ e ∈ range D, C_Tm d e * z ^ e) - if d = 0 then 0 else ∑ e ∈ range (D + 1), C_Tm (d - 1) e * z ^ e) = …
  simp [sub_mul, mul_assoc, ← mul_sum]; /-> ⊢ (c * (z * ∑ e ∈ range D, C_Tm d e * z ^ e) = ∑ x ∈ range (D + 1), if x = 0 then 0 else c * (C_Tm d (x - 1) * z ^ x)) ∨ min (↑d + 1) 2 = 0 -/ simp [sum_range_succ', pow_succ', mul_sum, mul_left_comm z]
theorem pow_dp : t ^ e * P_dp d t = C_ff e d * P_dp (e + d) t := by simp only [P_dp, C_ff, pow_add]; /-> ⊢ t ^ e * (t ^ d / ↑d.factorial) = ↑(e + d).factorial / ↑d.factorial * (t ^ e * t ^ d / ↑(e + d).factorial) -/ field_simp
theorem pan_int {F : Act → ℝ} (m e d) (l : p < 16) (k : p * (N_H / 2) ≤ t) (h : ∀ s, lx s ≠ t → F s = (if pan s = p then pp m (lx s - t) else 0) * (ya (p + 1) s ^ e * P_dp d (ya (p + 1) s))) :
    ∫ s ~ dx, F s = C_ff e d * pp (m + (e + d) + 1) (↑(p + 1) * (N_H / 2) - t) := by
  rw [← conv _ _ _ _ _ (.inr ⟨k.trans' (by cont), by grw [← L_eq, ← Nat.add_one_le_of_lt l]⟩) fun _ _ ↦ rfl]; apply integral_congr_ae
  --> ⊢ F =ᵐ[↑dx] fun a => C_ff e d * (pp m (lx a - t) * pp (e + d) (↑(p + 1) * (N_H / 2) - lx a))
  filter_upwards [ae_dx t, ae_dx (↑(p + 1) * (N_H / 2))] with s a b; rw [h s a.2.2, pow_dp, ya]; have := @pan_iff p s; have := @pan_iff (p + 1) s; clear h; /-> s : Act;  a : 0 < lx s ∧ lx s < C_L ∧ ¬lx s = t;  b : 0 < lx s ∧ lx s < C_L ∧ ¬lx s = ↑(p + 1) * (N_H / 2);  this✝ : p ≤ pan s ↔ ↑p * (N_H / 2) ≤ lx s;  this : p + 1 ≤ pan s ↔ ↑(p + 1) * (N_H / 2) ≤ lx s  ⊢ (if pan s = p then pp m (lx s - t) else 0) * (C_ff e d * P_dp (e + d) (↑(p + 1) * (N_H / 2) - lx s)) = C_ff e d * (pp m (lx s - t) * pp (e + d) (↑(p + 1) * (N_H / 2) - lx s)) -/ grind [pp]
theorem Ip_far (l : p < 16) (k : lx z ≤ p * (N_H / 2)) :
    Ip p m z (fun s ↦ ya (p + 1) s ^ e * P_dp d (ya (p + 1) s)) = ∑ i ∈ range (m + 1), P_dp (m - i) (ya (p + 1) z) * P_dp i (-1) * C_I (i + e) d := by
  have this (e) := (pan_int 0 e d l le_rfl fun _ _ ↦ rfl).trans (c := C_I e d) (by simp [add_mul, pp, C_I, N_H_pos])
  --> this : ∀ (e : ℕ), ∫ s ~ dx, (if pan s = p then pp 0 (lx s - ↑p * (N_H / 2)) else 0) * (ya (p + 1) s ^ e * P_dp d (ya (p + 1) s)) = C_I e d
  ipull [← this, Ip]; apply integral_congr_ae; filter_upwards [ae_dx (p * (N_H / 2))] with s a; split; swap; /-> s : Act;  a : 0 < lx s ∧ lx s < C_L ∧ ¬lx s = ↑p * (N_H / 2);  h✝ : ¬pan s = p  ⊢ 0 * (ya (p + 1) s ^ e * P_dp d (ya (p + 1) s)) = ∑ x ∈ range (m + 1), P_dp (m - x) (ya (p + 1) z) * P_dp x (-1) * (0 * (ya (p + 1) s ^ (x + e) * P_dp d (ya (p + 1) s))) -/ simp
  --> s : Act;  a : 0 < lx s ∧ lx s < C_L ∧ ¬lx s = ↑p * (N_H / 2);  h✝ : pan s = p
  --> ⊢ pp m (lx s - lx z) * (ya (p + 1) s ^ e * P_dp d (ya (p + 1) s)) = ∑ x ∈ range (m + 1), P_dp (m - x) (ya (p + 1) z) * P_dp x (-1) * (pp 0 (lx s - ↑p * (N_H / 2)) * (ya (p + 1) s ^ (x + e) * P_dp d (ya (p + 1) s)))
  replace a := (pan_iff.1 (ge_of_eq ‹_›)).lt_of_ne' a.2.2; nsimp [pp, sub_pos, a, k.trans_lt a, dp_zero]
  --> a : ↑p * (N_H / 2) < lx s  ⊢ P_dp m (lx s - lx z) * … = ∑ x ∈ range (m + 1), … * …
  rw [show lx s - lx z = ya (p + 1) s * -1 + ya (p + 1) z by simp [ya], dp_add, sum_mul]; congr! 1; rw [dp_smul]; /-> a✝ : x✝ ∈ range (m + 1)  ⊢ ya (p + 1) s ^ x✝ * P_dp x✝ (-1) * P_dp (m - x✝) (ya (p + 1) z) * … = P_dp (m - x✝) (ya (p + 1) z) * P_dp x✝ (-1) * (ya (p + 1) s ^ (x✝ + e) * P_dp d (ya (p + 1) s)) -/ ring

theorem Hm_succ {g} (l : q < 16) : Hm i o g q = (tr i).K q *ᵥ (Hm i o g (q + 1) + g q) := by
  rw [Hm, sum_congr rfl fun _ l ↦ by rw [Ks_left (by om)], Ks_left l]; simp only [← mulVec_mulVec, ← mulVec_sum, ← mulVec_add]
  --> ⊢ (tr i).K q *ᵥ (Ks (tr i) (q + 1) 16 *ᵥ o + ∑ i_1 ∈ Ico q 16, Ks (tr i) (q + 1) (i_1 + 1) *ᵥ g i_1) = …
  rw [sum_eq_sum_Ico_succ_bot l, Ks_self, one_mulVec, add_comm (g q), Hm, add_assoc]
theorem ZZ_zero : ZZ i t o n 0 = Z0 i (n 0) o := by ext; simp [ZZ, wz, hd, right, tens, cube]; /-> x✝¹ : Act;  x✝ : St  ⊢ (Ks (tr i) x✝² 16 *ᵥ o) x✝ * pp (n 0) (C_L - lx x✝¹) = Z0 i (n 0) o x✝² x✝¹ x✝ -/ rfl
theorem ZZ_succ : ZZ i (N_t e) o n (r + 1) = up i (n (r + 1)) (ZZ i (N_t e) o n r) := by
  ext q z a; have := @continuous_tr i; ipush [ZZ, up, Ip, cube]; ipull; icongr s x
  --> q : ℕ;  z : Act;  a : St;  this : ∀ (p : ℕ) (a b : St), Continuous fun x => (tr i).R p x a b;  s : Act
  --> x : Pt
  --> ⊢ wz (N_t e) n (r + 1) (Nx.cons s x) * right (N_t e) (tr i) o q a (r + 1) (Nx.cons s x) * pp (n (r + 1)) (hd (r + 1) (Nx.cons s x) - lx z) = ∑ i_1 ∈ range 16, ∑ i_2, Ks (tr i) q (i_1 + 1) a i_2 * ((if pan s = i_1 then pp (n (r + 1)) (lx s - lx z) else 0) * ∑ i_3, pw (fun x1 x2 => mat i 1 x1 x2 i_2 i_3) s * (wz (N_t e) n r x * right (N_t e) (tr i) o (i_1 + 1) i_3 r x * pp (n r) (hd r x - lx s)))
  have : ∀ i ∈ range (r + 1), sp C_L (r + 1) 0 (Nx.cons s x) i = if i < r then sp C_L r 0 x i else hd r x - lx s := by clear * -; grind [sp, ps, hd, Nx.cons]
  simp +contextual only [wz, this]; rw [prod_range_succ, tens, prod_range_succ', sum_comm]; simp +contextual only [tens, mem_range.1]
  nsimp [right, leg, dg_exp, pw, hd.eq_1 (r + 1), cons_zero, cons_succ, lt_irrefl, Matrix.mul_apply, ite_mul (pan s = _), mul_ite (pan s = _), sum_ite_eq, mem_range]; split; swap; /-> h✝ : ¬pan s < 16  ⊢ ((∏ x_1 ∈ range r, pp (n x_1) (sp C_L r 0 x x_1)) * pp (n r) (hd r x - lx s) * ((∏ k ∈ range r, √(N_t e * (N_H / 2)) * Real.exp (lx (x k))) * (√(N_t e * (N_H / 2)) * Real.exp (lx s))) * ∑ x_1, 0 / (√(N_t e * (N_H / 2)) * Real.exp (lx s)) * right (N_t e) (tr i) o (pan s + 1) x_1 r fun i => x i) * pp (n (r + 1)) (lx s - lx z) = ∑ x, 0 -/ simp
  --> h✝ : pan s < 16  ⊢ (long)
  simp only [sum_div, mul_sum, sum_mul]; rw [sum_comm]; congr! 2; rw [tr]; /-> a✝¹ : x✝¹ ∈ univ;  a✝ : x✝ ∈ univ  ⊢ (long) -/ field_simp

variable (h : Facts) (hw : w < 2) (hu : u < 2)
theorem rd_le {a b} : C_rd w u r p a b ≤ C_dm := (sum_le_card_nsmul _ _ 1 fun _ _ ↦ Nat.sub_le ..).trans (by split <;> simp)
include h hw hu

theorem Win.mul {Y} (H : Win w u r (p + 1) X Y) (v ξ) (l : v < 2 ∧ r < 4 - v ∧ p < 16) : Win w u (r + v) (p + v) (∑ b, mat (C_id w u) v p ξ · b * X b)
    fun a ↦ ∑ b ∈ range (C_ct w u r (p + 1)), (∑ d ∈ range (if v = 0 then 1 else C_rd w u r p a b), C_en w u v r p a b d * Q_T d ξ) * Y b := fun a c e k ↦ by
  --> ⊢ (fun x => ∑ b, mat (C_id w u) v p ξ x b * X b) a = (fun a => ∑ b ∈ range (C_ct w u r (p + 1)), (∑ d ∈ range (if v = 0 then 1 else C_rd w u r p a b), C_en w u v r p a b d * Q_T d ξ) * Y b) c
  obtain ⟨A, B⟩ := (facts_C_Trie h).1 w hw u hu v l.1 r l.2.1 p l.2.2
  --> A : C_lo w u r (p + 1) + C_ct w u r (p + 1) ≤ min (Q_dim (C_id w u) (p + 1)) 512
  --> B : ∀ a < C_ct w u (r + v) (p + v), ∀ b < Q_dim (C_id w u) (p + 1), ∀ d < 20, Q_C (C_id w u) v p (C_lo w u (r + v) (p + v) + a) b d = 0 ∨ C_lo w u r (p + 1) ≤ b ∧ b < C_lo w u r (p + 1) + C_ct w u r (p + 1) ∧ d < if v = 0 then 1 else C_rd w u r p a (b - C_lo w u r (p + 1))
  have this (b) : (if v = 0 then 1 else C_rd w u r p c b) ≤ 20 := by split; omega; /-> h✝ : ¬v = 0  ⊢ C_rd w u r p c b ≤ 20 -/ exact rd_le.trans (by decide)
  simp only [mat_eq h (i := C_id w u) ⟨by rw [C_id]; omega, l.2.2, l.1⟩, ite_zero_sum, sum_mul, e]; rw [← sum_product', sum_dep]; symm
  --> ⊢ ∑ p_1 ∈ dep (C_ct w u r (p + 1)) fun x => range (if v = 0 then 1 else C_rd w u r p c x), C_en w u v r p c p_1.1 p_1.2 * Q_T p_1.2 ξ * Y p_1.1 = ∑ x ∈ univ ×ˢ range 20, (if ↑x.1 < Q_dim (C_id w u) (p + 1) then Q_C (C_id w u) v p (C_lo w u (r + v) (p + v) + c) (↑x.1) x.2 * Q_T x.2 ξ else 0) * X x.1
  refine sum_reix (fn b d ↦ (.ofNat _ (C_lo w u r (p + 1) + b), d)) (fn b d ↦ (b.1 - C_lo w u r (p + 1), d)) (fun ⟨b, d⟩ l ↦ ?_) (fun ⟨b, d⟩ l e ↦ ?_) fun ⟨b, d⟩ l ↦ ?_ <;> simp at l
  --> x✝ : ℕ × ℕ;  b d : ℕ;  l : b < C_ct w u r (p + 1) ∧ d < if v = 0 then 1 else C_rd w u r p c b
  --> ⊢ (Fin.ofNat 512 (C_lo w u r (p + 1) + (b, d).1), (b, d).2) ∈ univ ×ˢ range 20 ∧ (↑(Fin.ofNat 512 (C_lo w u r (p + 1) + (b, d).1), (b, d).2).1 - C_lo w u r (p + 1), (Fin.ofNat 512 (C_lo w u r (p + 1) + (b, d).1), (b, d).2).2) = (b, d)
  · have := this b; simp; /-> this : (if v = 0 then 1 else C_rd w u r p c b) ≤ 20  ⊢ d < 20 ∧ (C_lo w u r (p + 1) + b) % 512 - C_lo w u r (p + 1) = b -/ omega
  --> x✝ : St × ℕ;  b : St;  d : ℕ
  --> e : (if ↑(b, d).1 < Q_dim (C_id w u) (p + 1) then Q_C (C_id w u) v p (C_lo w u (r + v) (p + v) + c) ↑(b, d).1 (b, d).2 * Q_T (b, d).2 ξ else 0) * X (b, d).1 ≠ 0
  --> l : d < 20
  --> ⊢ ((↑(b, d).1 - C_lo w u r (p + 1), (b, d).2) ∈ …) ∧ (Fin.ofNat 512 (C_lo w u r (p + 1) + (↑(b, d).1 - C_lo w u r (p + 1), (b, d).2).1), (↑(b, d).1 - C_lo w u r (p + 1), (b, d).2).2) = (b, d)
  · obtain ⟨u, v⟩ := ite_ne_right_iff.1 (left_ne_zero_of_mul e); have := (B c k b u d l).resolve_left (left_ne_zero_of_mul v); simp [this]; omega
  --> x✝ : ℕ × ℕ;  b d : ℕ;  l : b < C_ct w u r (p + 1) ∧ d < if v = 0 then 1 else C_rd w u r p c b
  --> ⊢ (long)
  have : (Fin.ofNat 512 (C_lo w u r (p + 1) + b)).1 = _ := Nat.mod_eq_of_lt (by omega)
  --> this : ↑(Fin.ofNat 512 (C_lo w u r (p + 1) + b)) = C_lo w u r (p + 1) + b  ⊢ (long)
  simp (disch := omega) only [H _ b this, this, C_en, if_pos]

theorem Pw.ip (H : Pw w u r D T G) (l : r < 3 ∧ p < 16) : Win w u (r + 1) (p + 1) (fun b ↦ Ip p m z fun s ↦ ∑ c, pw (mat (C_id w u) 1 · · b c) s * T (p + 1) s c) fun a ↦
    ∑ e ∈ range C_dm, ∑ b ∈ range (C_nb w u r p a e), ∑ d ∈ range D, C_Rm w u r p a b e * G p b d * Ip p m z fun s ↦ ya (p + 1) s ^ e * P_dp d (ya (p + 1) s) := fun a c x y ↦ by
  --> ⊢ (fun b => Ip p m z fun s => ∑ c, pw (fun x1 x2 => mat (C_id w u) 1 x1 x2 b c) s * T (p + 1) s c) a = (fun a => ∑ e ∈ range C_dm, ∑ b ∈ range (C_nb w u r p a e), ∑ d ∈ range D, C_Rm w u r p a b e * G p b d * Ip p m z fun s => ya (p + 1) s ^ e * P_dp d (ya (p + 1) s)) c
  ipull [Ip]; icongr s; split; swap; /-> s : Act;  h✝ : ¬pan s = p  ⊢ 0 * ∑ c, pw (fun x1 x2 => mat (C_id w u) 1 x1 x2 a c) s * T (p + 1) s c = ∑ x ∈ range C_dm, ∑ x_1 ∈ range (C_nb w u r p c x), ∑ x_2 ∈ range D, C_Rm w u r p c x_1 x * G p x_1 x_2 * (0 * (ya (p + 1) s ^ x * P_dp x_2 (ya (p + 1) s))) -/ simp
  --> s : Act;  h✝ : pan s = p
  --> ⊢ pp m (lx s - lx z) * ∑ c, pw (fun x1 x2 => mat (C_id w u) 1 x1 x2 a c) s * T (p + 1) s c = ∑ x ∈ range C_dm, ∑ x_1 ∈ range (C_nb w u r p c x), ∑ x_2 ∈ range D, C_Rm w u r p c x_1 x * G p x_1 x_2 * (pp m (lx s - lx z) * (ya (p + 1) s ^ x * P_dp x_2 (ya (p + 1) s)))
  subst p; simp only [pw, l, if_true, mul_left_comm _ (pp ..), mul_mul_mul_comm (C_Rm ..), ← mul_sum]; refine congrArg _ (((H s l.2).mul h hw hu 1 _ (by omega) a c x y).trans ?_)
  --> l : r < 3 ∧ pan s < 16;  x : ↑a = C_lo w u (r + 1) (pan s + 1) + c
  --> y : c < C_ct w u (r + 1) (pan s + 1)
  --> ⊢ (fun a => ∑ b ∈ range (C_ct w u r (pan s + 1)), (∑ d ∈ range (if 1 = 0 then 1 else C_rd w u r (pan s) a b), C_en w u 1 r (pan s) a b d * Q_T d (xi s)) * ∑ d ∈ range D, G (pan s) b d * P_dp d (ya (pan s + 1) s)) c = ∑ i ∈ range C_dm, ∑ i_1 ∈ range (C_nb w u r (pan s) c i), ∑ i_2 ∈ range D, C_Rm w u r (pan s) c i_1 i * G (pan s) i_1 i_2 * (ya (pan s + 1) s ^ i * P_dp i_2 (ya (pan s + 1) s))
  replace y (e k) := (facts_C_Trie h).2.2.1 _ l.2 w hw u hu r l.1 c y e (mem_range.1 k)
  --> y : ∀ e ∈ range C_dm, C_nb w u r (pan s) c e ≤ C_ct w u r (pan s + 1) ∧ ∀ b < C_ct w u r (pan s + 1), b < C_nb w u r (pan s) c e ∨ C_Rm w u r (pan s) c b e = 0
  rw [sum_congr rfl fun e k ↦ sum_subset (range_mono (y e k).1) fun b l n ↦ by rw [((y e k).2 b (mem_range.1 l)).resolve_left (n ∘ mem_range.2)]; simp, sum_comm]
  --> ⊢ … = ∑ y ∈ range (C_ct w u r (pan s + 1)), ∑ x ∈ range C_dm, ∑ i ∈ range D, C_Rm w u r (pan s) c y x * G (pan s) y i * (ya (pan s + 1) s ^ x * P_dp i (ya (pan s + 1) s))
  refine sum_congr rfl fun _ _ ↦ ?_; (conv_rhs => enter [2, e, 2, d]; rw [mul_mul_mul_comm]); rw [← sum_mul_sum]; congrm ?_ * _
  --> x✝ : x✝¹ ∈ range (C_ct w u r (pan s + 1))
  --> ⊢ ∑ d ∈ range (if 1 = 0 then 1 else C_rd w u r (pan s) c x✝¹), C_en w u 1 r (pan s) c x✝¹ d * Q_T d (xi s) = ∑ i ∈ range C_dm, C_Rm w u r (pan s) c x✝¹ i * ya (pan s + 1) s ^ i
  simp only [C_Rm, sum_mul]; rw [sum_comm]; refine sum_congr rfl fun d l ↦ ?_; /-> d : ℕ;  l : d ∈ range (C_rd w u r (pan s) c x✝¹)  ⊢ … = ∑ x ∈ range C_dm, C_en w u 1 r (pan s) c x✝¹ d * C_Tm d x * ya (pan s + 1) s ^ x -/ simp only [xi_eq, T_eq (rd_le.trans_lt' (mem_range.1 l)), mul_sum, mul_assoc]

theorem Rec.hom (R : Rec w u r N O G C) (hr : r < 4) (g : ℕ → St → ℝ) (e : p + q = 16) (A : Win w u r 16 o (∑ n ∈ range N, O · n * P_dp n (ya 16 z)))
    (B : ∀ p < 16, q ≤ p → Win w u r (p + 1) (g p) (∑ n ∈ range N, G p · n * P_dp n (ya (p + 1) z))) :
    Win w u r q (Hm (C_id w u) o g q) (∑ n ∈ range N, C p 0 · n * P_dp n (ya q z)) := by
  have F {p q b} (z) (e : p + q = 16) (y : b < C_ct w u r q) (n) (l : n ∈ range N) := (R p z b n).trans (if_pos ⟨mem_range.1 l, by rwa [← e, Nat.add_sub_cancel_left]⟩)
  --> F : ∀ {p q b : ℕ} (z : ℕ), p + q = 16 → b < C_ct w u r q → ∀ n ∈ range N, C p z b n = if z = 0 then if p = 0 then O b n else ∑ s ∈ range (C_ct w u r (16 - p + 1)), C_Km w u r (16 - p) b s * C (p - 1) 1 s n else if p = 16 then 0 else ∑ i ∈ range (N - n), P_dp i (N_H / 2) * (C p (z - 1) b (n + i) + G (15 - p) b (n + i))
  clear R; induction p generalizing q with (intro a b x y; refine .trans ?_ (sum_congr rfl fun n l ↦ congrArg (· * _) (F 0 e y n l).symm); nsimp [Nat.sub_eq_of_eq_add' e.symm])
  --> e : 0 + q = 16;  a : St;  b : ℕ;  x : ↑a = C_lo w u r q + b;  y : b < C_ct w u r q
  --> ⊢ Hm (C_id w u) o g q a = ∑ x ∈ range N, O b x * P_dp x (ya q z)
  | zero => cases (by omega : q = 16); /-> e : 0 + 16 = 16;  B : ∀ p < 16, 16 ≤ p → Win w u r (p + 1) (g p) fun x => ∑ n ∈ range N, G p x n * P_dp n (ya (p + 1) z);  x : ↑a = C_lo w u r 16 + b;  y : b < C_ct w u r 16  ⊢ Hm (C_id w u) o g 16 a = ∑ x ∈ range N, O b x * P_dp x (ya 16 z) -/ simpa [Hm] using A a b x y
  | succ p I =>
  --> I : ∀ {q : ℕ}, p + q = 16 → (∀ p < 16, q ≤ p → Win w u r (p + 1) (g p) fun x => ∑ n ∈ range N, G p x n * P_dp n (ya (p + 1) z)) → Win w u r q (Hm (C_id w u) o g q) fun x => ∑ n ∈ range N, C p 0 x n * P_dp n (ya q z)
  --> e : p + 1 + q = 16;  a : St;  b : ℕ;  x : ↑a = C_lo w u r q + b;  y : b < C_ct w u r q
  --> ⊢ Hm (C_id w u) o g q a = ∑ x ∈ range N, (∑ x_1 ∈ range (C_ct w u r (q + 1)), C_Km w u r q b x_1 * C (p + 1 - 1) 1 x_1 x) * P_dp x (ya q z)
  have l : q < 16 := by omega
  have f : p + (q + 1) = 16 := by omega
  rw [Hm_succ l]; refine (Win.mul h hw hu (fun a b x y ↦ congrArg₂ (· + ·) (I f (fun p l k ↦ B p l (by omega)) a b x y) (B q l le_rfl a b x y)) 0 1 (by omega) a b x y).trans ?_
  --> ⊢ (fun a => ∑ b ∈ range (C_ct w u r (q + 1)), (∑ d ∈ range (if 0 = 0 then 1 else C_rd w u r q a b), C_en w u 0 r q a b d * Q_T d 1) * ((fun x => ∑ n ∈ range N, C p 0 x n * P_dp n (ya (q + 1) z)) b + (fun x => ∑ n ∈ range N, G q x n * P_dp n (ya (q + 1) z)) b)) b = …
  clear I A B; simp +contextual only [Nat.add_sub_cancel, fun b l ↦ @F _ _ b 1 f (mem_range.1 l)]; clear F; nsimp [show p ≠ 16 by omega, show 15 - p = q by omega, Nat.add_sub_cancel, ← sum_add_distrib (s := range N), ← add_mul]
  --> ⊢ ∑ x ∈ range (C_ct w u r (q + 1)), C_en w u 0 r q b x 0 * Q_T 0 1 * ∑ x_1 ∈ range N, (C p 0 x x_1 + G q x x_1) * P_dp x_1 (ya (q + 1) z) = ∑ x ∈ range N, (∑ x_1 ∈ range (C_ct w u r (q + 1)), C_Km w u r q b x_1 * ∑ x_2 ∈ range (N - x), P_dp x_2 (N_H / 2) * (C p 0 x_1 (x + x_2) + G q x_1 (x + x_2))) * P_dp x (ya q z)
  simp only [show ya (q + 1) z = ya q z + N_H / 2 by push_cast [ya]; ring, dp_add, mul_sum, sum_mul]; simp only [sum_dep]
  reix (fn s m n ↦ (n, s, m - n)) (fn n s i ↦ (s, n + i, n)); dsimp only; rw [Nat.add_sub_cancel' (by om), C_Km]; simp; /-> x✝¹ : ℕ × ℕ × ℕ;  x✝ : x✝¹ ∈ dep (C_ct w u r (q + 1)) fun a => dep N fun a => range (a + 1)  ⊢ C_en w u 0 r q b x✝¹.1 0 * ((C p 0 x✝¹.1 x✝¹.2.1 + G q x✝¹.1 x✝¹.2.1) * (P_dp x✝¹.2.2 (ya q z) * P_dp (x✝¹.2.1 - x✝¹.2.2) (N_H / 2))) = C_en w u 0 r q b x✝¹.1 0 * (P_dp (x✝¹.2.1 - x✝¹.2.2) (N_H / 2) * (C p 0 x✝¹.1 x✝¹.2.1 + G q x✝¹.1 x✝¹.2.1)) * P_dp x✝¹.2.2 (ya q z) -/ ring
theorem Rec.fin {X} (R : Rec w u r N O G C) (H : Win w u r 0 X (∑ n ∈ range N, C 16 0 · n * P_dp n (ya 0 1))) : Win w u r 0 X (C 16 0 · 0) := fun a b x y ↦ by
  --> ⊢ X a = (fun x => C 16 0 x 0) b
  rw [H a b x y]; cases N; exact ((R ..).trans (if_neg (by omega))).symm; /-> R : Rec w u r (n✝ + 1) O G C;  H : Win w u r 0 X fun x => ∑ n ∈ range (n✝ + 1), C 16 0 x n * P_dp n (ya 0 1)  ⊢ (fun x => ∑ n ∈ range (n✝ + 1), C 16 0 x n * P_dp n (ya 0 1)) b = (fun x => C 16 0 x 0) b -/ simp [sum_range_succ', ya, P_dp]

theorem Rec.zero (R : Rec w u 0 N O 0 C) (o : Act → St → ℝ) (e : ∀ q z, T q z = Ks (tr (C_id w u)) q 16 *ᵥ o z) (A : ∀ z, Win w u 0 16 (o z) (∑ n ∈ range N, O · n * pp n (C_L - lx z))) :
    Win w u 0 0 (T 0 1) (C 16 0 · 0) ∧ Pw w u 0 N T fun p ↦ C (15 - p) 0 := by
  have this (p q z e) (l : lx z < C_L) := R.hom (p := p) (q := q) (z := z) h hw hu (by omega) 0 e (by simpa only [pp, sub_pos, l, if_true, ya, L_eq] using A z) (by simp [Win])
  --> this : ∀ (p q : ℕ) (z : Act), p + q = 16 → lx z < C_L → Win w u 0 q (Hm (C_id w u) (o z) 0 q) fun x => ∑ n ∈ range N, C p 0 x n * P_dp n (ya q z)
  simp only [Hm, ← e, Pi.zero_apply, mulVec_zero, sum_const_zero, add_zero] at this
  --> this : ∀ (p q : ℕ) (z : Act), p + q = 16 → lx z < C_L → Win w u 0 q (T q z) …
  exact ⟨R.fin h hw hu (this 16 0 1 rfl (lx_one ▸ C_L_pos)), fun s l ↦ this _ _ s (by omega) (pan_lt.1 l)⟩
theorem Rec.up {T : ℕ → Fn} {U : ℕ → Co} (R : Rec w u (r + 1) N 0 G C) (hr : r < 3) (H : ∀ m < N, Pw w u r (n m) (T m) (U m))
    (g : ∀ p a m, G p a m = if m < N then ∑ e ∈ range C_dm, ∑ s ∈ range (C_nb w u r p a e), C_Rm w u r p a s e * if s < C_ct w u r (p + 1) then ∑ i ∈ range (N - m), P_dp i (-1) *
      if m + i < N ∧ s < C_ct w u r (p + 1) ∧ i + e < m + i + C_dm then ∑ d ∈ range (n (m + i)), U (m + i) p s d * C_I (i + e) d else 0 else 0 else 0) :
    Win w u (r + 1) 0 ((∑ m ∈ range N, up (C_id w u) m (T m)) 0 1) (C 16 0 · 0) ∧ ∀ D D', (∀ m < N, n m ≤ D - m) → N ≤ D' ∧ D + C_dm ≤ D' →
    Pw w u (r + 1) D' (∑ m ∈ range N, up (C_id w u) m (T m)) fun p a d ↦ (if d < N then C (15 - p) 0 a d else 0) + ∑ e ∈ range (min d C_dm), ∑ s ∈ range (if d - 1 - e < D then C_nb w u r p a e else 0),
      C_Rm w u r p a s e * if d - 1 - e < D ∧ s < C_ct w u r (p + 1) then ∑ m ∈ range (min (d - 1 - e + 1) N), if d - 1 - e - m < n m then U m p s (d - 1 - e - m) * C_ff e (d - 1 - e - m) else 0 else 0 := by
  obtain ⟨γ, A, B⟩ : ∃ γ : Act → ℕ → St → ℝ, (∀ q z a, (∑ m ∈ range N, Cx.up (C_id w u) m (T m)) q z a = ∑ p ∈ range 16, (Ks (tr (C_id w u)) q (p + 1) *ᵥ γ z p) a) ∧ ∀ z, ∀ p < 16, Win w u (r + 1) (p + 1) (γ z p) fun a ↦
      ∑ m ∈ range N, ∑ e ∈ range C_dm, ∑ b ∈ range (C_nb w u r p a e), ∑ d ∈ range (n m), C_Rm w u r p a b e * U m p b d * Ip p m z fun s ↦ ya (p + 1) s ^ e * P_dp d (ya (p + 1) s) := by
    refine ⟨_, fun _ _ _ ↦ ?_, fun z p l a b x y ↦ sum_congr rfl fun m k ↦ (H m (mem_range.1 k)).ip h hw hu ⟨hr, l⟩ a b x y⟩
    --> x✝¹ : Act;  x✝ : St
    --> ⊢ … x✝² x✝¹ x✝ = ∑ p ∈ range 16, (Ks (tr (C_id w u)) x✝² (p + 1) *ᵥ fun a => ∑ m ∈ range N, (fun b => Ip p m x✝¹ fun s => ∑ c, pw (fun x1 x2 => mat (C_id w u) 1 x1 x2 b c) s * T m (p + 1) s c) a) x✝
    simp only [Finset.sum_apply, mulVec, dotProduct, mul_sum (range N)]; /-> ⊢ ∑ c ∈ range N, Cx.up (C_id w u) c (T c) x✝² x✝¹ x✝ = ∑ p ∈ range 16, ∑ x, ∑ i ∈ range N, Ks (tr (C_id w u)) x✝² (p + 1) x✝ x * Ip p i x✝¹ fun s => ∑ c, pw (fun x1 x2 => mat (C_id w u) 1 x1 x2 x c) s * T i (p + 1) s c -/ exact sum_comm_cycle.symm
  have v (p l a k e m) := ((facts_C_Trie h).2.2.1 p l w hw u hu r hr a k e m).1
  --> v : ∀ p < 16, ∀ a < C_ct w u (r + 1) (p + 1), ∀ e < C_dm, C_nb w u r p a e ≤ C_ct w u r (p + 1)
  replace H (p q z e) := R.hom (p := p) (q := q) (z := z) (o := 0) h hw hu (by omega) (γ z) e (by simp [Win])
  --> H : ∀ (p q : ℕ) (z : Act), p + q = 16 → (∀ p < 16, q ≤ p → Win w u (r + 1) (p + 1) (γ z p) fun x => ∑ n ∈ range N, G p x n * P_dp n (ya (p + 1) z)) → Win w u (r + 1) q (Hm (C_id w u) 0 (γ z) q) fun x => ∑ n ∈ range N, C p 0 x n * P_dp n (ya q z)
  replace H (p) (q : ℕ) (z e) (k : lx z ≤ q * (N_H / 2)) := H p q z e fun p l m a b x y ↦ (B z p l a b x y).trans <| by
    --> q : ℕ;  z : Act;  e : p✝ + q = 16;  k : lx z ≤ ↑q * (N_H / 2);  p : ℕ;  l : p < 16;  m : q ≤ p
    --> a : St;  b : ℕ;  x : ↑a = C_lo w u (r + 1) (p + 1) + b;  y : b < C_ct w u (r + 1) (p + 1)
    --> ⊢ (fun a => ∑ m ∈ range N, ∑ e ∈ range C_dm, ∑ b ∈ range (C_nb w u r p a e), ∑ d ∈ range (n m), C_Rm w u r p a b e * U m p b d * Ip p m z fun s => ya (p + 1) s ^ e * P_dp d (ya (p + 1) s)) b = (fun x => ∑ n ∈ range N, G p x n * P_dp n (ya (p + 1) z)) b
    replace v := v p l b y; clear * - g l m k v; simp only [Ip_far l (k.trans (by gcongr)), g, ite_zero_sum, mul_sum, sum_mul]; simp only [sum_dep]; clear g
    --> v : ∀ e < C_dm, C_nb w u r p b e ≤ C_ct w u r (p + 1)  ⊢ (long)
    refine sum_reix (fn m e s d i ↦ (m - i, e, s, i, d)) (fn m e s i d ↦ (m + i, e, s, d, i)) (fun x _ ↦ by have := congrArg n (@Nat.sub_add_cancel x.1 x.2.2.2.2 (by om)); om) (by om) fun x _ ↦ ?_
    --> x : ℕ × ℕ × ℕ × ℕ × ℕ
    --> x✝ : x ∈ dep N fun a => dep C_dm fun a_1 => dep (C_nb w u r p b a_1) fun a_2 => dep (n a) fun a_3 => range (a + 1)
    --> ⊢ (long)
    have := v x.2.1 (by om); dsimp only
    --> this : C_nb w u r p b x.2.1 ≤ C_ct w u r (p + 1)  ⊢ (long)
    rw [if_pos (by om), if_pos (by om), if_pos (by om), Nat.sub_add_cancel (by om)]; /-> ⊢ C_Rm w u r p b x.2.2.1 x.2.1 * U x.1 p x.2.2.1 x.2.2.2.1 * (P_dp (x.1 - x.2.2.2.2) (ya (p + 1) z) * P_dp x.2.2.2.2 (-1) * C_I (x.2.2.2.2 + x.2.1) x.2.2.2.1) = C_Rm w u r p b x.2.2.1 x.2.1 * (P_dp x.2.2.2.2 (-1) * (U x.1 p x.2.2.1 x.2.2.2.1 * C_I (x.2.2.2.2 + x.2.1) x.2.2.2.1)) * P_dp (x.1 - x.2.2.2.2) (ya (p + 1) z) -/ ring
  --> H : ∀ (p q : ℕ) (z : Act), p + q = 16 → lx z ≤ ↑q * (N_H / 2) → …
  simp only [Hm, mulVec_zero, zero_add, Win, Finset.sum_apply] at H
  --> H : ∀ (p q : ℕ) (z : Act), p + q = 16 → lx z ≤ ↑q * (N_H / 2) → ∀ (a : St) (b : ℕ), ↑a = C_lo w u (r + 1) q + b → b < C_ct w u (r + 1) q → ∑ c ∈ Ico q 16, (Ks (tr (C_id w u)) q (c + 1) *ᵥ γ z c) a = ∑ n ∈ range N, C p 0 b n * P_dp n (ya q z)
  refine ⟨R.fin h hw hu fun a ↦ A .. ▸ H 16 0 1 rfl (by simp) a, fun D D' c d s l a b x y ↦ ?_⟩; clear R g
  --> D D' : ℕ;  c : ∀ m < N, n m ≤ D - m;  d : N ≤ D' ∧ D + C_dm ≤ D';  s : Act;  l : pan s < 16;  a : St
  --> b : ℕ;  x : ↑a = C_lo w u (r + 1) (pan s + 1) + b;  y : b < C_ct w u (r + 1) (pan s + 1)
  --> ⊢ … (pan s + 1) s a = (fun a => ∑ d ∈ range D', (fun p a d => …) (pan s) a d * P_dp d (ya (pan s + 1) s)) b
  have k := lt_of_not_ge (mt pan_iff.2 (pan s).not_succ_le_self)
  --> k : lx s < ↑(pan s).succ * (N_H / 2)
  rw [A, ← sum_range_add_sum_Ico _ l, H (15 - pan s) _ s (by omega) k.le a b x y, sum_range_succ, Ks_self, one_mulVec, B s _ l a b x y, sum_eq_zero fun p l ↦ by rw [Ks_lt (by om), zero_mulVec]; /-> p : ℕ;  l : p ∈ range (pan s)  ⊢ 0 a = 0 -/ rfl]
  --> ⊢ 0 + (fun a => ∑ m ∈ range N, ∑ e ∈ range C_dm, ∑ b ∈ range (C_nb w u r (pan s) a e), ∑ d ∈ range (n m), C_Rm w u r (pan s) a b e * U m (pan s) b d * Ip (pan s) m s fun s_1 => ya (pan s + 1) s_1 ^ e * P_dp d (ya (pan s + 1) s_1)) b + ∑ n ∈ range N, C (15 - pan s) 0 b n * P_dp n (ya (pan s).succ s) = …
  replace v := v _ l b y; clear * - c d k l v; simp only [add_mul, sum_add_distrib]; rw [zero_add, add_comm]; congrm ?_ + ?_
  --> v : ∀ e < C_dm, C_nb w u r (pan s) b e ≤ C_ct w u r (pan s + 1)
  --> ⊢ … = ∑ x ∈ range D', (if x < N then C (15 - pan s) 0 b x else 0) * P_dp x (ya (pan s + 1) s)
  · simp only [ite_mul, zero_mul, ← sum_filter]; /-> ⊢ … = ∑ a ∈ range D' with a < N, C (15 - pan s) 0 b a * P_dp a (ya (pan s + 1) s) -/ exact sum_congr (by ext; rw [mem_filter]; om) fun _ _ ↦ rfl
  --> v : ∀ e < C_dm, C_nb w u r (pan s) b e ≤ C_ct w u r (pan s + 1)  ⊢ (long)
  simp only [Ip, pan_int _ _ _ l (pan_iff.1 le_rfl) fun _ _ ↦ rfl, ite_zero_sum, mul_sum, sum_mul]; simp only [sum_dep]
  have this (s n p) [Decidable p] : s < ite p n 0 ↔ p ∧ s < n := by clear * -; grind
  refine sum_reix (fn m e s d ↦ (m + (e + d) + 1, e, s, m)) (fn d e s m ↦ (m, e, s, d - 1 - e - m)) (fun x l ↦ ?_) (fun x l e ↦ ?_) fun ⟨m, e, s, d⟩ l ↦ ?_
  --> x : ℕ × ℕ × ℕ × ℕ
  --> l : x ∈ dep N fun a => dep C_dm fun a_1 => dep (C_nb w u r (pan s) b a_1) fun a_2 => range (n a)
  --> ⊢ (long)
  · have _ := c x.1 (by om); simp only [mem_dep, this]; /-> x✝ : n x.1 ≤ D - x.1  ⊢ (x.1 + (x.2.1 + x.2.2.2) + 1 < D' ∧ x.2.1 < min (x.1 + (x.2.1 + x.2.2.2) + 1) C_dm ∧ (x.1 + (x.2.1 + x.2.2.2) + 1 - 1 - x.2.1 < D ∧ x.2.2.1 < C_nb w u r (pan s) b x.2.1) ∧ x.1 ∈ range (min (x.1 + (x.2.1 + x.2.2.2) + 1 - 1 - x.2.1 + 1) N)) ∧ (x.1, x.2.1, x.2.2.1, x.1 + (x.2.1 + x.2.2.2) + 1 - 1 - x.2.1 - x.1) = x -/ om
  --> x : ℕ × ℕ × ℕ × ℕ
  --> l : x ∈ dep D' fun a => dep (min a C_dm) fun a_1 => dep (if a - 1 - a_1 < D then C_nb w u r (pan s) b a_1 else 0) fun a_2 => range (min (a - 1 - a_1 + 1) N)
  --> e : (C_Rm w u r (pan s) b x.2.2.1 x.2.1 * if x.1 - 1 - x.2.1 < D ∧ x.2.2.1 < C_ct w u r (pan s + 1) then if x.1 - 1 - x.2.1 - x.2.2.2 < n x.2.2.2 then U x.2.2.2 (pan s) x.2.2.1 (x.1 - 1 - x.2.1 - x.2.2.2) * C_ff x.2.1 (x.1 - 1 - x.2.1 - x.2.2.2) else 0 else 0) * P_dp x.1 (ya (pan s + 1) s) ≠ 0
  --> ⊢ (long)
  · simp only [mul_ne_zero_iff, ite_ne_right_iff, mem_dep, this] at e l; replace e := e.1.2.2.1; /-> l : x.1 < D' ∧ x.2.1 < min x.1 C_dm ∧ (x.1 - 1 - x.2.1 < D ∧ x.2.2.1 < C_nb w u r (pan s) b x.2.1) ∧ x.2.2.2 ∈ range (min (x.1 - 1 - x.2.1 + 1) N);  e : x.1 - 1 - x.2.1 - x.2.2.2 < n x.2.2.2  ⊢ (long) -/ om
  --> l✝ : pan s✝ < 16;  k : lx s✝ < ↑(pan s✝).succ * (N_H / 2)
  --> v : ∀ e < C_dm, C_nb w u r (pan s✝) b e ≤ C_ct w u r (pan s✝ + 1);  x✝ : ℕ × ℕ × ℕ × ℕ;  m e s d : ℕ
  --> l : (m, e, s, d) ∈ dep N fun a => dep C_dm fun a_1 => dep (C_nb w u r (pan s✝) b a_1) fun a_2 => range (n a)
  --> ⊢ (long)
  have := c m (by om); have := v e (by om); dsimp only; rw [show _ - 1 - e - m = d by omega, if_pos (by om), if_pos (by om), pp, if_pos (sub_pos.2 k), ya]; /-> this✝ : n m ≤ D - m;  this : C_nb w u r (pan s✝) b e ≤ C_ct w u r (pan s✝ + 1)  ⊢ C_Rm w u r (pan s✝) b s e * U m (pan s✝) s d * (C_ff e d * P_dp (m + (e + d) + 1) (↑(pan s✝ + 1) * (N_H / 2) - lx s✝)) = C_Rm w u r (pan s✝) b s e * (U m (pan s✝) s d * C_ff e d) * P_dp (m + (e + d) + 1) (↑(pan s✝ + 1) * (N_H / 2) - lx s✝) -/ ring

end AP.Cx
end
end

section -- C.Gram
/-! Quadratic forms in the polynomials of a group. -/

open MeasureTheory Finset Numerics

noncomputable section
set_option maxHeartbeats 400000

namespace AP.Cx
open Ex Nx

def CW (K g m j w : ℕ) : Co := fun a b c ↦ if C_nc K g j - 1 = 0 then ∑ e ∈ range (nww K g m), SS K g m j e a b c else
  ∑ e ∈ range (c + 1), C_pas c e * (if w = 0 then SS K g m j 0 (a + e) b (c - e) else SS K g m j 0 (c - e) b (a + e)) + if w + 1 < nww K g m then SS K g m j 1 a b c else 0
def sc (j w g : ℕ) (l : ℝ) : Co := fun a b c ↦ P_dp a (C_vis j w (C_var g) * l) * P_dp b (C_vis j w 1 * l) * P_dp c (C_vis j w 2 * l)
def AA (K g m j w : ℕ) (l : ℝ) : Co := fun a b c ↦ if a + b + c < 43 then sc j (C_nc K g j - 1) g l a b c * CW K g m j w a b c else 0
def sw (n : ℕ) (α : I3) : I3 := if n = 0 then α else (α.1, α.2.2, α.2.1)
def nB (K g m j w N : ℕ) : Co := fun a b c ↦ let n := C_nc K g j - 1; if a + b + c < N then
  if n = 0 then ∑ e ∈ range (C_rg j 0 (a + b + 1)), C_Hd (C_dim K g j) 0 0 a (a + b) e *
    if a + b - e + e + c < N then sc j n g C_L (a + b - e) e c * if C_big K g m = 1 then ∑ v ∈ range (K + 1), SS K g m j v (a + b - e) e c else C_pol K g m j (a + b - e) e c else 0 else
  let S v l := ∑ e ∈ range (min (a + b + 1) l), C_tw v a (a + b) (if w = 0 then e else a + b - e) * SS K g m j v (a + b - e) c e
  C_sc j n 1 c * if C_big K g m = 1 then ∑ v ∈ range (K + 1 - w), S v (C_cn K N v 0 c) else S 0 (16 - c) else 0
def MM (K g m j : ℕ) : ℕ := if C_big K g m ≠ 1 ∧ K = 1 ∧ g < 2 ∧ 1 < j then 16 else C_top K g j
def NN (K g m : ℕ) : ℕ := if C_big K g m = 1 then C_top2 K (m - (C_nq K + C_nq K)) else 39
def YY (K g m j w : ℕ) : Co := hY (NN K g m) (MM K g m j) (C_dim K g j) (nB K g m j w (NN K g m))
def CL (K g m j w : ℕ) : Co := fun a b c ↦ if C_big K g m = 1 then C_cl K (m - (C_nq K + C_nq K)) j w a b c else YY K g m j w a b c
def qf (K g j : ℕ) (X : ℕ → ℕ → ℝ) : ℝ := ∑ m ∈ range (C_nv K g), ∑ n ∈ range (C_nv K g), C_Ph K g j m n * X m n
def q2 (K g j : ℕ) (x : ℕ → ℝ) : ℝ := qf K g j (x · * x ·)
def QF (K g j d : ℕ) (l : ℝ) : ℝ := ∑ w ∈ range (C_nc K g j), qf K g j fun m n ↦ BB j (C_nc K g j - 1) g g 43 43 (CW K g m j w) (CW K g n j w) d l
def Nz (K g : ℕ) (F : Fock) : Prop := BF F ∧ ∀ i j x, j < K + 3 → nz F i j x = ∑ m ∈ range (C_nv K g), C_V K g j i m * EV K g m j (sp C_L j 0 x)

variable {K g m n j w d f : ℕ} {y : ℕ → ℝ} {x : Pt} {l δ : ℝ} {α β : I3} {F G : Fock}

theorem EV_mul (hK : K < 2) (hj : j < 4) (e : sp l j 0 x = y) (k : y 0 ≠ y 2) : EV K g m j y * EV K g n j y =
    ∑ w ∈ range (C_nc K g j), cell j g 43 (CW K g m j w) (tw (w + (C_nc K g j - 1)) y) * cell j g 43 (CW K g n j w) (tw (w + (C_nc K g j - 1)) y) := by
  unfold CW; obtain r | ⟨r, rfl, rfl, p⟩ : C_nc K g j = 1 ∨ C_nc K g j = 2 ∧ K = 1 ∧ g = 0 ∧ 1 < j := by grind [C_nc]
  · nsimp [r, tw_zero]; have (m) (w) (k : w ∈ range (nww K g m)) : tw w y = y := by have := e ▸ @sp_top 0 l 2 j x; /-> this : j < 2 → y 2 = 0 -/ obtain e | e : w = 0 ∨ w = 1 ∧ y 2 = 0 := (by grind [nww, C_big, C_nc]) <;> ext <;> simp +contextual [tw, e]
    --> ⊢ EV K g m j y * EV K g n j y = cell j g 43 (fun a b c => ∑ e ∈ range (nww K g m), SS K g m j e a b c) y * cell j g 43 (fun a b c => ∑ e ∈ range (nww K g n), SS K g n j e a b c) y
    congr 1 <;> simp only [cell, sum_mul] <;> rw [sum_comm] <;> exact sum_congr rfl fun w l ↦ congrArg _ (this _ w l)
  have a (w c) := @cell_eq 43 j 0 (tw w y) c hj (e ▸ tw_top fun _ ↦ p)
  --> a : ∀ (w : ℕ) (c : Co), cell j 0 43 c (tw w y) = if ∀ i ≤ j, 0 < tw w y i then pv 43 c (tw w y (C_var 0)) (tw w y 1) (tw w y 2) else 0
  --> ⊢ (long)
  have b (w) (l : w = 1 ∨ w = 2) : (∀ i ≤ j, 0 < tw w y i) ↔ (∀ i ≤ j, 0 < y i) ∧ (y 0 < y 2 ↔ w = 2) := by
    clear * - l p k; obtain rfl | rfl := l <;> (refine ⟨fun h ↦ ?_, by grind [tw]⟩; have := h 0; have := h 2; constructor <;> [(intro i; have := h i); skip] <;> grind [tw])
  have c (m) : nww 1 0 m = 1 ∨ nww 1 0 m = 2 := by grind [nww]
  have z {u v w} : pv 43 (fun _ _ _ ↦ 0) u v w = 0 := by simp [pv]
  --> z : ∀ {u v w : ℝ}, pv 43 (fun x x_1 x_2 => 0) u v w = 0  ⊢ (long)
  nsimp [r, EV, a, pv_add, pv_split, fun c : Co ↦ @pv_split (c := fun a b d ↦ c d b a)]
  obtain s | s := c m <;> obtain t | t := c n <;> nsimp [s, t, z, b 1 (.inl rfl), b 2 (.inr rfl), tw_zero, ite_and] <;> clear * - <;>
    nsimp [tw, C_var, and_false, and_self, false_and, sub_add_cancel, @pv_swap 43 (y 0), iff_true, iff_false, ite_not] <;> split_ifs <;> ring
theorem int_q2 (hK : K < 2) (hj : j < 4) (p : 0 < l) (q : l ≤ C_L) : ∫ x ~ cube dx j, q2 K g j (EV K g · j (sp l j 0 x)) = QF K g j j l := by
  isplit [q2, QF, qf]; refine .trans (sum_congr rfl fun m _ ↦ sum_congr rfl fun n _ ↦ ?_) sum_comm_cycle
  --> m : ℕ;  x✝¹ : m ∈ range (C_nv K g);  n : ℕ;  x✝ : n ∈ range (C_nv K g)
  --> ⊢ C_Ph K g j m n * ∫ x ~ cube dx j, EV K g m j (sp l j 0 x) * EV K g n j (sp l j 0 x) = ∑ z ∈ range (C_nc K g j), C_Ph K g j m n * BB j (C_nc K g j - 1) g g 43 43 (CW K g m j z) (CW K g n j z) j l
  rw [integral_congr_ae ((ae_wall p).mono fun _ e ↦ EV_mul hK hj rfl (sub_ne_zero.1 e)), int_sum, mul_sum]; refine sum_congr rfl fun w k ↦ ?_
  --> w : ℕ;  k : w ∈ range (C_nc K g j)
  --> ⊢ C_Ph K g j m n * ∫ x ~ cube dx j, cell j g 43 (CW K g m j w) (tw (w + (C_nc K g j - 1)) (sp l j 0 x)) * cell j g 43 (CW K g n j w) (tw (w + (C_nc K g j - 1)) (sp l j 0 x)) = C_Ph K g j m n * BB j (C_nc K g j - 1) g g 43 43 (CW K g m j w) (CW K g n j w) j l
  rw [int_cell hj (by grind [C_nc]) p q, show min _ 1 = C_nc K g j - 1 by grind [C_nc]]
theorem bin_hk (h : α ∈ tet 43) (k : d < 4 ∧ (min j 2 ≤ d ∨ 0 < d ∧ α.2.2 + β.2.2 = 0) ∧ (w = 0 ∨ 1 < d)) : (∏ i ∈ range 4, C_bin j w i (α ▷ C_ep g i) (β ▷ C_ep g i)) * P_dp (α.1 + α.2.1 + α.2.2 + (β.1 + β.2.1 + β.2.2) + d) l =
    l ^ d * (α ▷ sc j w g l * β ▷ sc j w g l * ∑ γ ∈ tetv d 43, γ ▷ C_wt d * (hk d (sw w α) γ * hk d (sw w β) γ)) := by
  rw [(mul_eq_mul_left_iff (a := sc .. * _)).2 (or_iff_not_imp_right.2 fun e ↦ gram_hk (α := sw w α) (by rw [sw]; split <;> om) ?_)]; swap
  --> e : ¬sc j w g l α.1 α.2.1 α.2.2 * sc j w g l β.1 β.2.1 β.2.2 = 0
  --> ⊢ d < 4 ∧ (0 < d ∨ (sw w α).2.1 + (sw w β).2.1 = 0) ∧ (1 < d ∨ (sw w α).2.2 + (sw w β).2.2 = 0)
  · have {a i} (e : P_dp a (C_vis j w i * l) ≠ 0) : i ≤ j ∨ a = 0 := by contrapose! e; /-> e : j < i ∧ a ≠ 0  ⊢ P_dp a (C_vis j w i * l) = 0 -/ simp [P_dp, C_vis, e]
    simp only [sc, mul_ne_zero_iff] at e; have := e.imp (·.imp (this ·.2) this) (·.imp (this ·.2) this); unfold sw; split <;> om
  --> ⊢ … = l ^ d * (… * (↑((sw w α).1 + (sw w β).1).factorial * ↑((sw w α).2.1 + (sw w β).2.1).factorial * ↑((sw w α).2.2 + (sw w β).2.2).factorial / ↑((sw w α).1 + (sw w β).1 + ((sw w α).2.1 + (sw w β).2.1) + ((sw w α).2.2 + (sw w β).2.2) + d).factorial))
  unfold sc C_ep C_var sw; by_cases e : w = 0 <;> split <;> nsimp [e, C_bin, Nat.choose_self, Nat.cast_add_choose, P_dp] <;> field_simp <;> ring
theorem NN_le : 33 ≤ NN K g m ∧ NN K g m ≤ 43 := by grind [NN, C_top2]
theorem SS_zero {a b c} (l : K < 2 ∧ g < 3 ∧ j < K + 3 ∧ (NN K g m ≤ a + b + c ∨ g < 2 ∧ (K = 0 ∧ 0 < c ∨ C_big K g m ≠ 1 ∧ K = 1 ∧ 1 < j ∧ 15 < b + c))) : SS K g m j w a b c = 0 := by
  rw [SS, NN] at *; split_ifs at l ⊢; exact not_not.1 (mt PP_ne (by omega)); /-> h✝ : ¬C_big K g m = 1;  l : K < 2 ∧ g < 3 ∧ j < K + 3 ∧ (39 ≤ a + b + c ∨ …)  ⊢ C_pol K g m j a b c = 0 -/ grind (splits := 99) [C_pol, C_Xq, C_q, C_q0, lt_rg, C_d]
theorem CW_zero {a b c} (l : K < 2 ∧ g < 3 ∧ j < K + 3) (k : NN K g m ≤ a + b + c ∨ g < 2 ∧ (K = 0 ∧ 0 < c ∨ C_big K g m ≠ 1 ∧ K = 1 ∧ 1 < j ∧ (15 < b ∨ C_nc K g j - 1 = 0 ∧ 15 < c))) : CW K g m j w a b c = 0 := by
  rw [CW]; split; /-> h✝ : C_nc K g j - 1 = 0  ⊢ ∑ e ∈ range (nww K g m), SS K g m j e a b c = 0 -/ exact sum_eq_zero fun _ _ ↦ SS_zero (by omega)
  --> h✝ : ¬C_nc K g j - 1 = 0
  --> ⊢ ((∑ e ∈ range (c + 1), C_pas c e * if w = 0 then SS K g m j 0 (a + e) b (c - e) else SS K g m j 0 (c - e) b (a + e)) + if w + 1 < nww K g m then SS K g m j 1 a b c else 0) = 0
  have : K ≠ 0 := by clear k; grind [C_nc]
  rw [sum_eq_zero fun _ _ ↦ by rw [SS_zero, SS_zero, ite_self, mul_zero] <;> om, SS_zero (by omega)]; /-> ⊢ (0 + if w + 1 < nww K g m then 0 else 0) = 0 -/ simp
theorem AA_eq {a b c} (l : K < 2 ∧ g < 3 ∧ j < K + 3) : AA K g m j w C_L a b c = if a + b + c < NN K g m then sc j (C_nc K g j - 1) g C_L a b c * CW K g m j w a b c else 0 := by
  split; exact if_pos (NN_le.2.trans_lt' ‹_›); rw [AA, CW_zero l (by omega)]; /-> h✝ : ¬a + b + c < NN K g m  ⊢ (if a + b + c < 43 then sc j (C_nc K g j - 1) g C_L a b c * 0 else 0) = 0 -/ simp
theorem nB_eq (l : K < 2 ∧ g < 3 ∧ j < K + 3) (k : w < C_nc K g j) : nB K g m j w (NN K g m) = hB (NN K g m) (C_dim K g j) fun a b c ↦ (sw (C_nc K g j - 1) (a, b, c)) ▷ AA K g m j w C_L := by
  ext a b c; refine ite_congr rfl (fun t ↦ ?_) fun _ ↦ rfl; have p := a.le_add_right b; generalize a + b = s at t p; unfold sw; by_cases n : C_nc K g j - 1 = 0 <;> simp only [n, ↓reduceIte, AA_eq l, CW]
  --> a b c s : ℕ;  t : s + c < NN K g m;  p : a ≤ s;  n : C_nc K g j - 1 = 0
  --> ⊢ (∑ x ∈ range (C_rg j 0 (s + 1)), C_Hd (C_dim K g j) 0 0 a s x * if s - x + x + c < NN K g m then sc j 0 g C_L (s - x) x c * if C_big K g m = 1 then ∑ v ∈ range (K + 1), SS K g m j v (s - x) x c else C_pol K g m j (s - x) x c else 0) = ∑ x ∈ range (s + 1), C_Hd (C_dim K g j) 0 0 a s x * if s - x + x + c < NN K g m then sc j 0 g C_L (s - x) x c * ∑ e ∈ range (nww K g m), SS K g m j e (s - x) x c else 0
  · refine sum_subset_zero_on_sdiff (fun _ _ ↦ by om) (fun e l ↦ ?_) fun _ _ ↦ by by_cases e : C_big K g m = 1 <;> nsimp [nww, SS, e]
    --> e : ℕ;  l : e ∈ range (s + 1) \ range (C_rg j 0 (s + 1))
    --> ⊢ (C_Hd (C_dim K g j) 0 0 a s e * if s - e + e + c < NN K g m then sc j 0 g C_L (s - e) e c * ∑ e_1 ∈ range (nww K g m), SS K g m j e_1 (s - e) e c else 0) = 0
    rw [mem_sdiff] at l; /-> l : e ∈ range (s + 1) ∧ e ∉ range (C_rg j 0 (s + 1)) -/ simp [sc, C_vis, P_dp, show j = 0 ∧ e ≠ 0 by om]
  --> a b c s : ℕ;  t : s + c < NN K g m;  p : a ≤ s;  n : ¬C_nc K g j - 1 = 0  ⊢ (long)
  obtain ⟨e, rfl, rfl, q⟩ : C_nc K g j = 2 ∧ K = 1 ∧ g = 0 ∧ 1 < j := by clear * - n l; grind [C_nc]
  have A (v N) (f : ℕ → ℝ) (k : ∀ e, N ≤ e → SS 1 0 m j v (s - e) c e = 0) : ∑ e ∈ range (min (s + 1) N), f e * SS 1 0 m j v (s - e) c e = ∑ e ∈ range (s + 1), f e * SS 1 0 m j v (s - e) c e :=
    sum_subset (range_mono inf_le_left) fun e _ _ ↦ by rw [k e (by om), mul_zero]
  have B : ∑ e ∈ range (s + 1), C_tw 0 a s (if w = 0 then e else s - e) * SS 1 0 m j 0 (s - e) c e =
      ∑ e ∈ range (s + 1), C_tw0 a s e * ∑ i ∈ range (e + 1), C_pas e i * if w = 0 then SS 1 0 m j 0 (s - e + i) c (e - i) else SS 1 0 m j 0 (e - i) c (s - e + i) := by
    clear * - p; by_cases e : w = 0 <;> simp only [e, C_tw, p, ↓reduceIte, mul_sum, sum_mul] <;> simp only [sum_dep] <;>
      [reix (fn k i ↦ (k + i, i)) (fn e i ↦ (e - i, i)); reix (fn k i ↦ (s - k + i, i)) (fn e i ↦ (s - e + i, i))] <;> rw [mul_assoc] <;> congr 3 <;> om
  by_cases z : C_big 1 0 m = 1 <;> simp only [z, nww, ↓reduceIte] <;>
    [rw [sum_congr rfl fun v _ ↦ A v _ _ fun e l ↦ (if_pos z).trans (not_not.1 (mt PP_ne (by rw [NN, if_pos z] at l; clear * - l; grind [C_cn])))]; rw [A _ _ _ fun _ _ ↦ SS_zero (by omega), B]]
  --> z : C_big 1 0 m = 1  ⊢ (long)
  rw [show 1 + 1 - w = (1 - w) + 1 by omega, sum_range_succ', B, sum_comm, ← sum_add_distrib]
  all_goals
    clear A B; rw [mul_sum]; congr! 1; rw [if_pos (c := _ < NN ..) (by om), C_Hd, if_pos (c := 0 < _) (by rw [C_dim]; omega)]
    obtain rfl | rfl : w = 0 ∨ w = 1 := (by omega) <;> nsimp [C_tw, p, C_tw0, sc, C_sc, C_vis, C_var, e, show 2 ≤ j from q, j.zero_le] <;> ring
theorem QF_eq (hK : K < 2) (k : g < 3 ∧ j < K + 3 ∧ d < 4 ∧ (min j 2 ≤ d ∨ K + g = 0 ∧ 0 < d)) : QF K g j d l =
    ∑ w ∈ range (C_nc K g j), l ^ d / C_nc K g j * ∑ γ ∈ tetv d 43, γ ▷ C_wt d * q2 K g j fun m ↦ ∑ α ∈ tet 43, α ▷ AA K g m j w l * hk d (sw (C_nc K g j - 1) α) γ := by
  have : C_nc K g j - 1 = 0 ∨ 1 < d := by grind [C_nc]
  simp only [q2, sum_mul_sum]; simp only [QF, qf, BB, mul_sum, sum_comm (s := tetv _ _)]; iterate 5 refine sum_congr rfl fun _ _ ↦ ?_
  --> x✝⁸ : x✝⁹ ∈ range (C_nc K g j);  x✝⁶ : x✝⁷ ∈ range (C_nv K g);  x✝⁴ : x✝⁵ ∈ range (C_nv K g)
  --> x✝³ : I3;  x✝² : x✝³ ∈ tet 43;  x✝¹ : I3;  x✝ : x✝¹ ∈ tet 43  ⊢ (long)
  rename_i w _ m _ n _ α a β b; by_cases e : α ▷ CW K g m j w = 0 ∨ β ▷ CW K g n j w = 0; /-> w : ℕ;  x✝² : w ∈ range (C_nc K g j);  m : ℕ;  x✝¹ : m ∈ range (C_nv K g);  n : ℕ;  x✝ : n ∈ range (C_nv K g);  α : I3;  a : α ∈ tet 43;  β : I3;  b : β ∈ tet 43;  e : CW K g m j w α.1 α.2.1 α.2.2 = 0 ∨ CW K g n j w β.1 β.2.1 β.2.2 = 0  ⊢ (long) -/ obtain e | e := e <;> simp [AA, e]
  --> w : ℕ;  x✝² : w ∈ range (C_nc K g j);  m : ℕ;  x✝¹ : m ∈ range (C_nv K g);  n : ℕ
  --> x✝ : n ∈ range (C_nv K g);  α : I3;  a : α ∈ tet 43;  β : I3;  b : β ∈ tet 43
  --> e : ¬(CW K g m j w α.1 α.2.1 α.2.2 = 0 ∨ CW K g n j w β.1 β.2.1 β.2.2 = 0)  ⊢ (long)
  replace e := (not_or.1 e).imp (mt (CW_zero (by om))) (mt (CW_zero (by om))); have := @bin_hk g j (C_nc K g j - 1) d l α β a (by om)
  --> e : ¬(NN K g m ≤ α.1 + α.2.1 + α.2.2 ∨ g < 2 ∧ (K = 0 ∧ 0 < α.2.2 ∨ C_big K g m ≠ 1 ∧ K = 1 ∧ 1 < j ∧ (15 < α.2.1 ∨ C_nc K g j - 1 = 0 ∧ 15 < α.2.2))) ∧ ¬(NN K g n ≤ β.1 + β.2.1 + β.2.2 ∨ g < 2 ∧ (K = 0 ∧ 0 < β.2.2 ∨ C_big K g n ≠ 1 ∧ K = 1 ∧ 1 < j ∧ (15 < β.2.1 ∨ C_nc K g j - 1 = 0 ∧ 15 < β.2.2)))
  --> this : (∏ i ∈ range 4, C_bin j (C_nc K g j - 1) i (C_ep g i α.1 α.2.1 α.2.2) (C_ep g i β.1 β.2.1 β.2.2)) * P_dp (α.1 + α.2.1 + α.2.2 + (β.1 + β.2.1 + β.2.2) + d) l = l ^ d * (sc j (C_nc K g j - 1) g l α.1 α.2.1 α.2.2 * sc j (C_nc K g j - 1) g l β.1 β.2.1 β.2.2 * ∑ γ ∈ tetv d 43, ↑(C_wt d γ.1 γ.2.1 γ.2.2) * (hk d (sw (C_nc K g j - 1) α) γ * hk d (sw (C_nc K g j - 1) β) γ))
  --> ⊢ (long)
  rw [mul_assoc, div_mul_eq_mul_div, this, show ite .. = C_nc K g j by clear * -; grind [C_nc]]; simp only [mul_sum, sum_div, AA, mem_tet.1 a, mem_tet.1 b, if_true]; exact sum_congr rfl fun _ _ ↦ by ring
theorem int_QF (a b) : ∫ l in a..b, QF K g j d l = QF K g j (d + 1) b - QF K g j (d + 1) a := by
  refine intervalIntegral.integral_eq_sub_of_hasDerivAt (fun l _ ↦ .fun_sum fun _ _ ↦ ?_) (Continuous.intervalIntegrable (by cont) ..)
  --> l : ℝ;  x✝² : l ∈ Set.uIcc a b;  x✝ : x✝¹ ∈ range (C_nc K g j)
  --> ⊢ HasDerivAt (fun y => qf K g j fun m n => BB j (C_nc K g j - 1) g g 43 43 (CW K g m j x✝¹) (CW K g n j x✝¹) (d + 1) y) (qf K g j fun m n => BB j (C_nc K g j - 1) g g 43 43 (CW K g m j x✝¹) (CW K g n j x✝¹) d l) l
  iterate 2 refine .fun_sum fun _ _ ↦ .fun_sum fun _ _ ↦ .const_mul _ ?_
  --> x✝⁸ : x✝⁹ ∈ range (C_nc K g j);  x✝⁶ : x✝⁷ ∈ range (C_nv K g);  x✝⁴ : x✝⁵ ∈ range (C_nv K g)
  --> x✝³ : I3;  x✝² : x✝³ ∈ tet 43;  x✝¹ : I3;  x✝ : x✝¹ ∈ tet 43
  --> ⊢ HasDerivAt (P_dp (x✝³.1 + x✝³.2.1 + x✝³.2.2 + (x✝¹.1 + x✝¹.2.1 + x✝¹.2.2) + (d + 1))) (P_dp (x✝³.1 + x✝³.2.1 + x✝³.2.2 + (x✝¹.1 + x✝¹.2.1 + x✝¹.2.2) + d) l) l
  exact Px.dp_deriv (_ + 1) l
theorem q2_le (P : ∀ x, 0 ≤ q2 K g j x) (p : 0 < δ) (x y : ℕ → ℝ) :
    q2 K g j x ≤ (1 + δ) * q2 K g j y + (1 + 1 / δ) * (C_nv K g * ∑ m ∈ range (C_nv K g), C_Ph K g j m m * (x m - y m) ^ 2) := by
  have this (z) : q2 K g j z ≤ C_nv K g * ∑ m ∈ range (C_nv K g), C_Ph K g j m m * z m ^ 2 := by
    have := sum_nonneg fun m (_ : m ∈ range (C_nv K g)) ↦ sum_nonneg fun n (_ : n ∈ range (C_nv K g)) ↦ P fun i ↦ (if i = m then z i else 0) - if i = n then z i else 0
    --> this : 0 ≤ ∑ i ∈ range (C_nv K g), ∑ i_1 ∈ range (C_nv K g), q2 K g j fun i_2 => (if i_2 = i then z i_2 else 0) - if i_2 = i_1 then z i_2 else 0
    simp +contextual [q2, qf, mul_sub, sub_mul, -mem_range, ← mul_sum] at this; rw [sum_comm] at this; simp only [q2, qf, sq]; rw [sum_comm (f := fun m n ↦ C_Ph K g j n m * _)] at this; linarith
  grw [← this, ← sub_nonneg]; refine (div_nonneg (P fun m ↦ (1 + δ) * y m - x m) p.le).trans_eq ?_
  --> ⊢ (q2 K g j fun m => (1 + δ) * y m - x m) / δ = ((1 + δ) * q2 K g j y + (1 + 1 / δ) * q2 K g j fun m => x m - y m) - q2 K g j x
  simp only [q2, qf, mul_sum, sum_div, ← sum_add_distrib, ← sum_sub_distrib]; congr! 2; field_simp; /-> a✝¹ : x✝¹ ∈ range (C_nv K g);  a✝ : x✝ ∈ range (C_nv K g)  ⊢ C_Ph K g j x✝¹ x✝ * ((1 + δ) * y x✝¹ - x x✝¹) * ((1 + δ) * y x✝ - x x✝) = C_Ph K g j x✝¹ x✝ * (δ * (1 + δ) * y x✝¹ * y x✝ + (δ + 1) * (x x✝¹ - y x✝¹) * (x x✝ - y x✝) - δ * x x✝¹ * x x✝) -/ ring
theorem nd_le : C_nd2 K g m j ≤ min (NN K g m) 43 := by grind [C_nd, C_nd2, NN, C_top2]
theorem CL_top (l : α ∉ tet (C_nd2 K g m j)) : α ▷ CL K g m j w = 0 := by
  rw [CL, C_nd2] at *; split_ifs at l ⊢ with e; exact if_neg (by om); rw [YY, NN, if_neg e]; /-> e : ¬C_big K g m = 1;  l : α ∉ tet 39  ⊢ hY 39 (MM K g m j) (C_dim K g j) (nB K g m j w 39) α.1 α.2.1 α.2.2 = 0 -/ exact sum_eq_zero (by om)
theorem CL_err (h : Facts) (hK : K < 2) (hg : g < 3) (hj : j < K + 3) (l : m < C_nv K g) (k : w < C_nc K g j) :
    ∑ γ ∈ tetv (C_dim K g j) 43, γ ▷ C_wt (C_dim K g j) * (∑ α ∈ tet 43, α ▷ AA K g m j w C_L * hk (C_dim K g j) (sw (C_nc K g j - 1) α) γ - γ ▷ CL K g m j w) ^ 2 ≤ C_eps K g m j := by
  trans ∑ γ ∈ tetv (C_dim K g j) (NN K g m), γ ▷ C_wt (C_dim K g j) * (γ ▷ YY K g m j w - γ ▷ CL K g m j w) ^ 2
  --> ⊢ … ≤ ∑ γ ∈ tetv (C_dim K g j) (NN K g m), ↑(C_wt (C_dim K g j) γ.1 γ.2.1 γ.2.2) * (YY K g m j w γ.1 γ.2.1 γ.2.2 - CL K g m j w γ.1 γ.2.1 γ.2.2) ^ 2
  · have n := And.intro (@nd_le K g m j) (@NN_le K g m); replace l := And.intro hK (And.intro hg hj)
    --> n : C_nd2 K g m j ≤ min (NN K g m) 43 ∧ 33 ≤ NN K g m ∧ NN K g m ≤ 43;  l : K < 2 ∧ g < 3 ∧ j < K + 3
    have s (n α) : sw n (sw n α) = α ∧ (sw n α).1 + (sw n α).2.1 + (sw n α).2.2 = α.1 + α.2.1 + α.2.2 := by clear * -; grind [sw]
    rw [YY, nB_eq l k]; refine ((hY_err (fun α t ↦ or_iff_not_imp_left.2 fun e ↦ ite_eq_right_iff.2 fun _ ↦ ?_) n.2.2 fun _ _ ↦ CL_top (by om)).trans ?_).ge
    --> α : I3;  t : α ∈ tet (NN K g m);  e : ¬α.2.2 < MM K g m j
    --> x✝ : (sw (C_nc K g j - 1) (α.1, α.2.1, α.2.2)).1 + (sw (C_nc K g j - 1) (α.1, α.2.1, α.2.2)).2.1 + (sw (C_nc K g j - 1) (α.1, α.2.1, α.2.2)).2.2 < 43
    --> ⊢ sc j (C_nc K g j - 1) g C_L (sw (C_nc K g j - 1) (α.1, α.2.1, α.2.2)).1 (sw (C_nc K g j - 1) (α.1, α.2.1, α.2.2)).2.1 (sw (C_nc K g j - 1) (α.1, α.2.1, α.2.2)).2.2 * CW K g m j w (sw (C_nc K g j - 1) (α.1, α.2.1, α.2.2)).1 (sw (C_nc K g j - 1) (α.1, α.2.1, α.2.2)).2.1 (sw (C_nc K g j - 1) (α.1, α.2.1, α.2.2)).2.2 = 0
    · rw [MM, C_top] at e; by_cases f : j < 2; /-> e : ¬α.2.2 < if C_big K g m ≠ 1 ∧ K = 1 ∧ g < 2 ∧ 1 < j then 16 else if j < 2 ∨ K = 0 ∧ g < 2 then 1 else 43;  f : j < 2 -/ simp [sw, C_nc, sc, C_vis, f.not_ge, P_dp, show ¬1 < j ∧ α.2.2 ≠ 0 by split_ifs at e <;> omega]
      --> e : ¬α.2.2 < if C_big K g m ≠ 1 ∧ K = 1 ∧ g < 2 ∧ 1 < j then 16 else if j < 2 ∨ K = 0 ∧ g < 2 then 1 else 43
      --> f : ¬j < 2
      rw [CW_zero l, mul_zero]; rw [sw]; have : K = 0 → C_nc K g j = 1 := (by simp +contextual [C_nc]); clear * - e f n t this; split_ifs at e ⊢ <;> om
    congr! 4; refine sum_reix (sw (C_nc K g j - 1)) (sw (C_nc K g j - 1)) (by simp [s]; omega) (fun α _ e ↦ ?_) (by simp [s]); rw [AA_eq l] at e; /-> x✝¹ : I3;  a✝ : x✝¹ ∈ tetv (C_dim K g j) 43;  α : I3;  x✝ : α ∈ tet 43;  e : (if α.1 + α.2.1 + α.2.2 < NN K g m then sc j (C_nc K g j - 1) g C_L α.1 α.2.1 α.2.2 * CW K g m j w α.1 α.2.1 α.2.2 else 0) * hk (C_dim K g j) (sw (C_nc K g j - 1) α) x✝¹ ≠ 0  ⊢ sw (C_nc K g j - 1) α ∈ tet (NN K g m) ∧ sw (C_nc K g j - 1) (sw (C_nc K g j - 1) α) = α -/ simp [s, (ite_ne_right_iff.1 (left_ne_zero_of_mul e)).1]
  --> ⊢ ∑ γ ∈ tetv (C_dim K g j) (NN K g m), … * (YY K g m j w γ.1 γ.2.1 γ.2.2 - CL K g m j w γ.1 γ.2.1 γ.2.2) ^ 2 ≤ C_eps K g m j
  rw [C_eps]; split <;> rename_i e; swap; /-> e : ¬C_big K g m = 1  ⊢ ∑ γ ∈ tetv (C_dim K g j) (NN K g m), ↑(C_wt (C_dim K g j) γ.1 γ.2.1 γ.2.2) * (YY K g m j w γ.1 γ.2.1 γ.2.2 - CL K g m j w γ.1 γ.2.1 γ.2.2) ^ 2 ≤ 0 -/ simp [CL, e]
  --> e : C_big K g m = 1  ⊢ … ≤ C_eps_ K (m - (C_nq K + C_nq K)) j
  obtain ⟨rfl, f⟩ := of_one e; have a := run_eq h hK ((Nat.sub_lt_iff_lt_add' f).2 l); unfold C_run at a; dsimp only at a
  --> f : C_nq K + C_nq K ≤ m;  hg : 0 < 3;  l : m < C_nv K 0;  k : w < C_nc K 0 j;  e : C_big K 0 m = 1
  --> ⊢ ∑ γ ∈ tetv (C_dim K 0 j) (NN K 0 m), ↑(C_wt (C_dim K 0 j) γ.1 γ.2.1 γ.2.2) * (YY K 0 m j w γ.1 γ.2.1 γ.2.2 - CL K 0 m j w γ.1 γ.2.1 γ.2.2) ^ 2 ≤ C_eps_ K (m - (C_nq K + C_nq K)) j
  refine le_of_eq_of_le ?_ (of_one ((of_one a).1 j hj w k)); clear a; unfold YY nB; simp only [tetv, dep_sum, CL, SS, NN, MM, e, ↓reduceIte, ne_eq, not_true, false_and, C_one]; rfl
theorem job_eq (l : j < 4) : 3 - 2 * (1 - j / 2) - (1 - j % 2) = j := by omega
theorem QF_le (h : Facts) (hK : K < 2) (hg : g < 3) (hj : j < K + 3) (P : ∀ x, 0 ≤ q2 K g j x) : QF K g j (C_dim K g j) C_L ≤ ∑ w ∈ range (C_nc K g j), C_job (1 - j / 2) (2 - w) g (1 - j % 2) K := by
  rw [QF_eq hK (by rw [C_dim]; omega)]; refine sum_le_sum fun w k ↦ ?_
  --> w : ℕ;  k : w ∈ range (C_nc K g j)
  --> ⊢ (C_L ^ C_dim K g j / ↑(C_nc K g j) * ∑ γ ∈ tetv (C_dim K g j) 43, ↑(C_wt (C_dim K g j) γ.1 γ.2.1 γ.2.2) * q2 K g j fun m => ∑ α ∈ tet 43, AA K g m j w C_L α.1 α.2.1 α.2.2 * hk (C_dim K g j) (sw (C_nc K g j - 1) α) γ) ≤ …
  simp only [C_job, job_eq (by omega : j < 4), show 2 - w ≠ 0 ∧ 2 - (2 - w) = w by clear * - k hK; grind [C_nc], hj, mem_range.1 k, and_self, ↓reduceIte]; refine mul_le_mul_of_nonneg_left ?_ (by cont); have p := ((facts_C_Fin h).2.1 K hK).1 g hg
  --> p : 0 < C_de K g  ⊢ (long)
  let X (m a b c) := if a + b + c < C_nd2 K g m j then CL K g m j w a b c * C_rt (C_dim K g j) a b c else 0
  have x (m) (γ : I3) : γ ▷ X m = _ := ite_eq_left_iff.2 fun e ↦ by rw [CL_top (mt mem_tet.1 e), zero_mul]
  --> x : ∀ (m : ℕ) (γ : I3), X m γ.1 γ.2.1 γ.2.2 = CL K g m j w γ.1 γ.2.1 γ.2.2 * C_rt (C_dim K g j) γ.1 γ.2.1 γ.2.2
  --> ⊢ (long)
  refine le_of_le_of_eq (b := ∑ m ∈ range (C_nv K g), ((1 + C_de K g) * ∑ n ∈ range (C_nv K g), C_Ph K g j m n * ∑ γ ∈ tetv (C_dim K g j) (min (C_nd2 K g (min m n) j) (C_nd2 K g (max m n) j)), γ ▷ X (min m n) * γ ▷ X (max m n) +
    (1 + 1 / C_de K g) * C_nv K g * C_Ph K g j m m * C_eps K g m j)) ?_ ?_; swap
  · refine sum_congr rfl fun m _ ↦ congrArg (_ * · + _) (sum_congr rfl fun n _ ↦ congrArg _ (.trans ?_ (if_pos min_le_max).symm)); simp only [tetv, dep_sum]; iterate 3 refine sum_congr rfl fun _ _ ↦ ?_
    --> m : ℕ;  x✝⁷ : m ∈ range (C_nv K g);  n : ℕ;  x✝⁶ : n ∈ range (C_nv K g)
    --> x✝⁴ : x✝⁵ ∈ range (C_rg (C_dim K g j) 0 (min (C_nd2 K g (min m n) j) (C_nd2 K g (max m n) j)))
    --> x✝² : x✝³ ∈ range (C_rg (C_dim K g j) 1 (min (C_nd2 K g (min m n) j) (C_nd2 K g (max m n) j) - x✝⁵))
    --> x✝ : x✝¹ ∈ range (C_rg (C_dim K g j) 2 (min (C_nd2 K g (min m n) j) (C_nd2 K g (max m n) j) - x✝⁵ - x✝³))
    --> ⊢ (long)
    refine congrArg₂ _ ?_ ?_ <;> refine ite_congr rfl (fun _ ↦ congrArg (· * _) (ite_congr rfl (fun _ ↦ rfl) fun e ↦ ?_)) (fun _ ↦ rfl) <;> unfold YY nB <;> simp only [SS, NN, MM, e, ↓reduceIte, ne_eq, not_false_eq_true, true_and, C_one] <;> rfl
  --> ⊢ (∑ γ ∈ tetv (C_dim K g j) 43, …) ≤ ∑ m ∈ range (C_nv K g), ((1 + C_de K g) * ∑ n ∈ range (C_nv K g), C_Ph K g j m n * ∑ γ ∈ tetv (C_dim K g j) (min (C_nd2 K g (min m n) j) (C_nd2 K g (max m n) j)), X (min m n) γ.1 γ.2.1 γ.2.2 * X (max m n) γ.1 γ.2.1 γ.2.2 + (1 + 1 / C_de K g) * ↑(C_nv K g) * C_Ph K g j m m * C_eps K g m j)
  refine (sum_le_sum fun γ _ ↦ mul_le_mul_of_nonneg_left (q2_le P p _ (γ ▷ CL K g · j w)) (by cont)).trans ?_
  --> ⊢ ∑ i ∈ tetv (C_dim K g j) 43, ↑(C_wt (C_dim K g j) i.1 i.2.1 i.2.2) * (((1 + C_de K g) * q2 K g j fun x => CL K g x j w i.1 i.2.1 i.2.2) + (1 + 1 / C_de K g) * (↑(C_nv K g) * ∑ m ∈ range (C_nv K g), C_Ph K g j m m * (∑ α ∈ tet 43, AA K g m j w C_L α.1 α.2.1 α.2.2 * hk (C_dim K g j) (sw (C_nc K g j - 1) α) i - CL K g m j w i.1 i.2.1 i.2.2) ^ 2)) ≤ …
  simp only [q2, qf, mul_sum (range (C_nv K g)), ← sum_add_distrib]; rw [sum_comm]; gcongr 1 with m l; simp only [mul_add (R := ℝ), sum_add_distrib]; refine add_le_add (le_of_eq ?_) ?_
  --> m : ℕ;  l : m ∈ range (C_nv K g)
  --> ⊢ ∑ x ∈ tetv (C_dim K g j) 43, ↑(C_wt (C_dim K g j) x.1 x.2.1 x.2.2) * ∑ i ∈ range (C_nv K g), (1 + C_de K g) * (C_Ph K g j m i * (CL K g m j w x.1 x.2.1 x.2.2 * CL K g i j w x.1 x.2.1 x.2.2)) = ∑ i ∈ range (C_nv K g), (1 + C_de K g) * (C_Ph K g j m i * ∑ γ ∈ tetv (C_dim K g j) (min (C_nd2 K g (min m i) j) (C_nd2 K g (max m i) j)), X (min m i) γ.1 γ.2.1 γ.2.2 * X (max m i) γ.1 γ.2.1 γ.2.2)
  · simp only [mul_sum]; refine sum_comm.trans (sum_congr rfl fun n _ ↦ ?_)
    --> n : ℕ;  x✝ : n ∈ range (C_nv K g)
    --> ⊢ ∑ x ∈ tetv (C_dim K g j) 43, … * ((1 + C_de K g) * (C_Ph K g j m n * (CL K g m j w x.1 x.2.1 x.2.2 * CL K g n j w x.1 x.2.1 x.2.2))) = ∑ i ∈ tetv (C_dim K g j) (min (C_nd2 K g (min m n) j) (C_nd2 K g (max m n) j)), (1 + C_de K g) * (C_Ph K g j m n * (X (min m n) i.1 i.2.1 i.2.2 * X (max m n) i.1 i.2.1 i.2.2))
    refine (sum_subset_zero_on_sdiff (fun _ _ ↦ by have := @nd_le K g (max m n) j; om) (fun γ l ↦ ?_) fun γ _ ↦ ?_).symm
    --> γ : I3
    --> l : γ ∈ tetv (C_dim K g j) 43 \ tetv (C_dim K g j) (min (C_nd2 K g (min m n) j) (C_nd2 K g (max m n) j))
    --> ⊢ ↑(C_wt (C_dim K g j) γ.1 γ.2.1 γ.2.2) * ((1 + C_de K g) * (C_Ph K g j m n * (CL K g m j w γ.1 γ.2.1 γ.2.2 * CL K g n j w γ.1 γ.2.1 γ.2.2))) = 0
    · obtain e | e : γ ∉ tet (C_nd2 K g m j) ∨ γ ∉ tet (C_nd2 K g n j) := (by rw [mem_sdiff, min_def m, max_def] at l; clear * - l; split at l <;> om) <;> simp [CL_top e]
    --> γ : I3;  x✝ : γ ∈ tetv (C_dim K g j) (min (C_nd2 K g (min m n) j) (C_nd2 K g (max m n) j))
    --> ⊢ (1 + C_de K g) * (C_Ph K g j m n * (X (min m n) γ.1 γ.2.1 γ.2.2 * X (max m n) γ.1 γ.2.1 γ.2.2)) = ↑(C_wt (C_dim K g j) γ.1 γ.2.1 γ.2.2) * ((1 + C_de K g) * (C_Ph K g j m n * (CL K g m j w γ.1 γ.2.1 γ.2.2 * CL K g n j w γ.1 γ.2.1 γ.2.2)))
    rw [x, x, mul_mul_mul_comm (CL ..), C_rt, Real.mul_self_sqrt (by cont), min_def, max_def]; /-> ⊢ (1 + C_de K g) * (C_Ph K g j m n * (CL K g (if m ≤ n then m else n) j w γ.1 γ.2.1 γ.2.2 * CL K g (if m ≤ n then n else m) j w γ.1 γ.2.1 γ.2.2 * …)) = ↑(C_wt (C_dim K g j) γ.1 γ.2.1 γ.2.2) * … -/ split <;> ring
  --> m : ℕ;  l : m ∈ range (C_nv K g)
  --> ⊢ ∑ x ∈ tetv (C_dim K g j) 43, ↑(C_wt (C_dim K g j) x.1 x.2.1 x.2.2) * ((1 + 1 / C_de K g) * (↑(C_nv K g) * (C_Ph K g j m m * (∑ α ∈ tet 43, AA K g m j w C_L α.1 α.2.1 α.2.2 * hk (C_dim K g j) (sw (C_nc K g j - 1) α) x - CL K g m j w x.1 x.2.1 x.2.2) ^ 2))) ≤ …
  have : 0 ≤ C_Ph K g j m m := by simpa [q2, qf, mem_range.1 l] using P (if · = m then 1 else 0)
  grw [← CL_err h hK hg hj (mem_range.1 l) (mem_range.1 k), mul_sum]; /-> ⊢ … ≤ ∑ i ∈ tetv (C_dim K g j) 43, … * (↑(C_wt (C_dim K g j) i.1 i.2.1 i.2.2) * (∑ α ∈ tet 43, AA K g m j w C_L α.1 α.2.1 α.2.2 * hk (C_dim K g j) (sw (C_nc K g j - 1) α) i - CL K g m j w i.1 i.2.1 i.2.2) ^ 2) -/ exact sum_le_sum fun _ _ ↦ by linear_combination

theorem EV_zero (hK : K < 2) (hj : j < 4) (e : ¬0 < sp l j 0 x 0) : EV K g m j (sp l j 0 x) = 0 := sum_eq_zero fun w k ↦ by
  --> ⊢ cell j g 43 (SS K g m j w) (tw w (sp l j 0 x)) = 0
  replace k : w = 0 ∨ w = 1 := by grind [nww]
  rw [cell_eq hj (tw_top (by omega))]; refine if_neg fun p ↦ ?_; have a := p 0; have b := p 2; clear p; /-> a : 0 ≤ j → 0 < tw w (sp l j 0 x) 0;  b : 2 ≤ j → 0 < tw w (sp l j 0 x) 2  ⊢ False -/ obtain rfl | rfl := k <;> grind [tw, sp_top]
theorem ip_nz (hK : K < 2) (t : ∀ i j, K + 2 < j → f = 1 → G i j = 0) (b : BF F ∧ BF G) (s : ∀ i, ∀ j < K + 3, ∀ x, ¬0 < sp C_L j 0 x 0 → nz F i j x = 0) :
    ip (C_W K f) F G = ∑ j ∈ range (K + 3), ∑ i ∈ range 110, C_cW K f i j * (2 ^ j * ∫ x ~ cube dx j, nz F i j x * nz G i j x) := by
  rw [ip, sum_comm]; refine (sum_subset_zero_on_sdiff (range_mono (by omega)) (fun j l ↦ sum_eq_zero fun i _ ↦ ?_) fun j l ↦ sum_congr rfl fun i _ ↦ congrArg _ (int_nz (s i j (mem_range.1 l)) b).symm).symm
  --> j : ℕ;  l : j ∈ range 61 \ range (K + 3);  i : ℕ;  x✝ : i ∈ range 110
  --> ⊢ N_c i * N_t i ^ j * C_W K f i j * ∫ x ~ Γ j, F i j x * G i j x = 0
  replace l : K + 2 < j := by clear * - l; grind
  by_cases e : f = 1 <;> simp [C_W, N_W, l.not_ge, t i j l, e]
theorem Nz.ip (H : Nz K g F) (hK : K < 2) (t : ∀ i j, K + 2 < j → f = 1 → G i j = 0) (b : BF G := by cont) : ip (C_W K f) F G =
    ∑ j ∈ range (K + 3), ∑ i ∈ range 110, ∑ m ∈ range (C_nv K g), C_cW K f i j * C_V K g j i m * (2 ^ j * ∫ x ~ cube dx j, EV K g m j (sp C_L j 0 x) * nz G i j x) := by
  rw [ip_nz hK t ⟨H.1, b⟩ fun i j l x e ↦ by simp [H.2 i j x l, EV_zero hK (by omega) e]]; congr! 2 with j l
  --> j : ℕ;  l : j ∈ range (K + 3);  a✝ : x✝ ∈ range 110
  --> ⊢ C_cW K f x✝ j * (2 ^ j * ∫ x ~ cube dx j, nz F x✝ j x * nz G x✝ j x) = ∑ m ∈ range (C_nv K g), C_cW K f x✝ j * C_V K g j x✝ m * (2 ^ j * ∫ x ~ cube dx j, EV K g m j (sp C_L j 0 x) * nz G x✝ j x)
  isplit [H.2 _ _ _ (mem_range.1 l), sum_mul, mul_sum, mul_assoc]; congr! 1; /-> a✝¹ : x✝¹ ∈ range 110;  a✝ : x✝ ∈ range (C_nv K g)  ⊢ C_cW K f x✝¹ j * (2 ^ j * (C_V K g j x✝¹ x✝ * ∫ x ~ cube dx j, EV K g x✝ j (sp C_L j 0 x) * nz G x✝¹ j x)) = C_cW K f x✝¹ j * (C_V K g j x✝¹ x✝ * (2 ^ j * ∫ x ~ cube dx j, EV K g x✝ j (sp C_L j 0 x) * nz G x✝¹ j x)) -/ ring
theorem Nz.sq (H : Nz K g F) (h : Facts) (hK : K < 2) (e : g ≠ 0) (hg : g < 3) : Nx.ip (C_W K (4 - 2 * g)) F F ≤ C_Q K g := by
  rw [H.ip hK (by omega) H.1]; refine sum_le_sum fun j l ↦ ?_; rw [mem_range] at l
  --> j : ℕ;  l : j < K + 3
  --> ⊢ ∑ i ∈ range 110, ∑ m ∈ range (C_nv K g), C_cW K (4 - 2 * g) i j * C_V K g j i m * (2 ^ j * ∫ x ~ cube dx j, EV K g m j (sp C_L j 0 x) * nz F i j x) ≤ (if g = 0 ∧ j = K + 2 then C_L else 1) * ∑ w ∈ range (C_nc K g j), C_job (1 - j / 2) (2 - w) g (1 - j % 2) K
  have this (x) : q2 K g j x = ∑ i ∈ range 110, 2 ^ j * C_cW K (4 - 2 * g) i j * (∑ m ∈ range (C_nv K g), C_V K g j i m * x m) ^ 2 := by
    simp only [pow_two, sum_mul_sum]; simp only [q2, qf, C_Ph, e, if_false, mul_sum, sum_mul]; rw [sum_comm_cycle]; congr! 3; /-> a✝² : x✝² ∈ range 110;  a✝¹ : x✝¹ ∈ range (C_nv K g);  a✝ : x✝ ∈ range (C_nv K g)  ⊢ 2 ^ j * (C_cW K (4 - 2 * g) x✝² j * (C_V K g j x✝² x✝¹ * C_V K g j x✝² x✝)) * (x x✝¹ * x x✝) = 2 ^ j * C_cW K (4 - 2 * g) x✝² j * (C_V K g j x✝² x✝¹ * x x✝¹ * (C_V K g j x✝² x✝ * x x✝)) -/ ring
  grw [if_neg (e ·.1), one_mul, ← QF_le h hK hg l fun _ ↦ by rw [this]; cont, show C_dim K g j = j by clear * - e l hK; grind [C_dim, C_eq], ← int_q2 hK (by omega) C_L_pos le_rfl]
  --> ⊢ … ≤ ∫ x ~ cube dx j, q2 K g j fun x_1 => EV K g x_1 j (sp C_L j 0 x)
  ipull [this, H.2 _ _ _ l]; imono x; gcongr 1; rw [pow_two, sum_mul, mul_sum _ _ (_ * _)]; gcongr 1; /-> x : Pt;  a✝¹ : i✝ ∈ range 110;  i : ℕ;  a✝ : i ∈ range (C_nv K g)  ⊢ C_cW K (4 - 2 * g) i✝ j * C_V K g j i✝ i * (2 ^ j * (EV K g i j (sp C_L j 0 x) * ∑ m ∈ range (C_nv K g), C_V K g j i✝ m * EV K g m j (sp C_L j 0 x))) ≤ 2 ^ j * C_cW K (4 - 2 * g) i✝ j * (C_V K g j i✝ i * EV K g i j (sp C_L j 0 x) * ∑ m ∈ range (C_nv K g), C_V K g j i✝ m * EV K g m j (sp C_L j 0 x)) -/ linear_combination

end AP.Cx
end
end

section -- C.Dot
/-! Pairings with the trains. -/

open MeasureTheory Finset Numerics

noncomputable section
set_option maxHeartbeats 400000

namespace AP.Cx
open Ex Nx

open Qx Matrix

abbrev cg (K f j w u g i m : ℕ) : ℝ := C_cW K f i j * C_V K g j i m * N_in0 w (u + 2) i (u + 2 - j) / √(N_t i) ^ j
def m1 (K g j c : ℕ) : ℕ := if c < C_n2 K g j then C_n1 K g j c else 0
def T0 (K f j w u g c b : ℕ) : Fn := ∑ a ∈ range (C_n0 g j c b), ∑ m ∈ range (C_nv K g), ∑ i ∈ range 110, (C_cp K g m j a b c * cg K f j w u g i m) • Z0 (C_id w u) a (N_out w (u + 2) i ·)
def T1 (K f j w u g c : ℕ) : Fn := ∑ b ∈ range (m1 K g j c), up (C_id w u) b (T0 K f j w u g c b)
def T2 (K f j w u g x : ℕ) : Fn := ∑ c ∈ range (C_n2 K g j), up (C_id w u) c (∑ s ∈ range (x + 1), (-1 : ℝ) ^ s • T1 K f j w u g (c + s))
def DD (K f j g : ℕ) (G : Fock) : ℝ := ∑ i ∈ range 110, ∑ m ∈ range (C_nv K g), C_cW K f i j * C_V K g j i m * (2 ^ j * ∫ x ~ cube dx j, EV K g m j (sp C_L j 0 x) * nz G i j x)

variable {K f j w u g i r m M N : ℕ} {x y z : ℝ}

theorem pv_cut {P Q : Co} (l : M ≤ N) (e : ∀ a b c, P a b c = if a + b + c < M then Q a b c else 0) : pv N P x y z = pv M Q x y z :=
  (sum_subset_zero_on_sdiff (fun _ _ ↦ by om) (by simp +contextual [e, -not_lt]) (by simp +contextual [e])).symm
theorem pv_cp : pv 43 (C_cp 1 2 m 3) x y z = pv 20 (C_tail 1 m 2) (-1 * (x + z + y) + C_L) z y := by
  refine (pv_cut (by omega) (by simp +contextual [C_cp, C_N3])).trans <| (pv_split (N := 20) (c := C_N2 m)).trans <| pv_swap'.symm.trans <|
    (pv_cut le_rfl fun _ _ _ ↦ by rw [add_right_comm]; rfl).trans <| (pv_split (c := fun a b c ↦ C_N1 m a c b)).trans ?_
  --> ⊢ pv 20 (fun a b c => C_N1 m a c b) (x + z + y) z y = pv 20 (C_tail 1 m 2) (-1 * (x + z + y) + C_L) z y
  simp only [pv, C_N1, dp_add (y := C_L), dp_smul, sum_mul, mul_sum, tet, dep_sum]; simp only [sum_dep]
  reix (fn a b c e ↦ (a + e, b, c, a)) (fn a b c i ↦ (i, b, c, a - i)); simp [C_dp]; ring
theorem EV_cp {x} (l : K < 2 ∧ (g = 1 ∨ g = 2) ∧ j < K + 3 ∧ (r = j ∨ r = 2 ∧ j = 3)) (k : m ∈ range (C_nv K g)) : EV K g m r (sp C_L r 0 x) = ∑ c ∈ range (C_n2 K g j), ∑ s ∈ range (r / 3 + 1),
    ∑ b ∈ range (m1 K g j (c + s)), ∑ a ∈ range (C_n0 g j (c + s) b), (-1) ^ s * C_cp K g m j a b (c + s) * ppp r (C_ep 0 · a b c) (sp C_L r 0 x) := by
  trans cell r 0 43 (fun a b c ↦ ∑ s ∈ range (r / 3 + 1), (-1) ^ s * C_cp K g m j a b (c + s)) (sp C_L r 0 x)
  --> ⊢ EV K g m r (sp C_L r 0 x) = cell r 0 43 (fun a b c => ∑ s ∈ range (r / 3 + 1), (-1) ^ s * C_cp K g m j a b (c + s)) (sp C_L r 0 x)
  · rw [EV_pol (by omega)]; simp only [cell_eq (by omega : r < 4) fun _ ↦ sp_top]; congr 1; obtain rfl | rfl := l.2.1
    --> l : K < 2 ∧ (1 = 1 ∨ 1 = 2) ∧ j < K + 3 ∧ (r = j ∨ r = 2 ∧ j = 3);  k : m ∈ range (C_nv K 1)
    --> ⊢ pv 43 (C_pol K 1 m r) (sp C_L r 0 x (C_var 1)) (sp C_L r 0 x 1) (sp C_L r 0 x 2) = pv 43 (fun a b c => ∑ s ∈ range (r / 3 + 1), (-1) ^ s * C_cp K 1 m j a b (c + s)) (sp C_L r 0 x (C_var 0)) (sp C_L r 0 x 1) (sp C_L r 0 x 2)
    · congr 1; ext; nsimp [C_pol, C_cp, show m < C_nq K from mem_range.1 k]; obtain ⟨rfl, rfl⟩ | e : r = 3 ∧ j = 3 ∨ r / 3 = 0 ∧ min j 2 = r := by omega
      --> ⊢ C_Xq K m 3 x✝² x✝¹ x✝ = ∑ x ∈ range (3 / 3 + 1), (-1) ^ x * C_Xq K m (min 3 2) x✝² x✝¹ (x✝ + x)
      nsimp [C_Xq, C_q, min_def]; grind; /-> ⊢ C_Xq K m r x✝² x✝¹ x✝ = ∑ x ∈ range (r / 3 + 1), (-1) ^ x * C_Xq K m (min j 2) x✝² x✝¹ (x✝ + x) -/ simp [e]
    --> l : K < 2 ∧ (2 = 1 ∨ 2 = 2) ∧ j < K + 3 ∧ (r = j ∨ r = 2 ∧ j = 3);  k : m ∈ range (C_nv K 2)
    --> ⊢ pv 43 (C_pol K 2 m r) (sp C_L r 0 x (C_var 2)) (sp C_L r 0 x 1) (sp C_L r 0 x 2) = pv 43 (fun a b c => ∑ s ∈ range (r / 3 + 1), (-1) ^ s * C_cp K 2 m j a b (c + s)) (sp C_L r 0 x (C_var 0)) (sp C_L r 0 x 1) (sp C_L r 0 x 2)
    obtain ⟨rfl, e⟩ | ⟨rfl, rfl, e⟩ : r = j ∧ j < 3 ∨ j = 3 ∧ K = 1 ∧ (r = 2 ∨ r = 3) := by omega
    --> ⊢ … = pv 43 (fun a b c => ∑ s ∈ range (r / 3 + 1), (-1) ^ s * C_cp K 2 m r a b (c + s)) (sp C_L r 0 x (C_var 0)) (sp C_L r 0 x 1) (sp C_L r 0 x 2)
    · refine sum_congr rfl fun ⟨a, _⟩ _ ↦ ?_; /-> x✝¹ : I3;  a : ℕ;  snd✝ : ℕ × ℕ;  x✝ : (a, snd✝) ∈ tet 43  ⊢ C_pol K 2 m r (a, snd✝).1 (a, snd✝).2.1 (a, snd✝).2.2 * (P_dp (a, snd✝).1 (sp C_L r 0 x (C_var 2)) * P_dp (a, snd✝).2.1 (sp C_L r 0 x 1) * P_dp (a, snd✝).2.2 (sp C_L r 0 x 2)) = … (a, snd✝).1 (a, snd✝).2.1 (a, snd✝).2.2 * (P_dp (a, snd✝).1 (sp C_L r 0 x (C_var 0)) * P_dp (a, snd✝).2.1 (sp C_L r 0 x 1) * P_dp (a, snd✝).2.2 (sp C_L r 0 x 2)) -/ cases a <;> simp [C_pol, C_cp, C_var, sp_top e, Nat.div_eq_of_lt e, e.ne, P_dp]
    --> ⊢ pv 43 (C_pol 1 2 m r) (sp C_L r 0 x (C_var 2)) (sp C_L r 0 x 1) (sp C_L r 0 x 2) = pv 43 (fun a b c => ∑ s ∈ range (r / 3 + 1), (-1) ^ s * C_cp 1 2 m 3 a b (c + s)) (sp C_L r 0 x (C_var 0)) (sp C_L r 0 x 1) (sp C_L r 0 x 2)
    have := @sum_sp 0 C_L 3 r x; rw [ps, if_neg (by omega)] at this; generalize sp _ r 0 x = y at this; nsimp [C_var] at this ⊢
    --> y : ℕ → ℝ;  this : y 0 + y 1 + y 2 + y 3 = C_L
    --> ⊢ pv 43 (C_pol 1 2 m r) (y 3) (y 1) (y 2) = pv 43 … (y 0) (y 1) (y 2)
    have a (u) : pv 20 (C_tail 1 m 2) (y 3 + u) (y 2 + -u) (y 1) = pv 43 (C_cp 1 2 m 3) (y 0) (y 1) (y 2 + -u) := by rw [pv_cp, ← this]; congr 1; /-> ⊢ y 3 + u = -1 * (y 0 + (y 2 + -u) + y 1) + (y 0 + y 1 + y 2 + y 3) -/ ring
    rw [pv_cut (M := 20) (Q := fun a b c ↦ C_tail 1 m r a c b) (by omega) (by simp [C_pol, C_Nt]), pv_swap']; obtain rfl | rfl := e; /-> l : 1 < 2 ∧ (2 = 1 ∨ 2 = 2) ∧ 3 < 1 + 3 ∧ (2 = 3 ∨ 2 = 2 ∧ 3 = 3)  ⊢ pv 20 (C_tail 1 m 2) (y 3) (y 2) (y 1) = pv 43 (fun a b c => ∑ s ∈ range (2 / 3 + 1), (-1) ^ s * C_cp 1 2 m 3 a b (c + s)) (y 0) (y 1) (y 2) -/ simpa using a 0
    --> l : 1 < 2 ∧ (2 = 1 ∨ 2 = 2) ∧ 3 < 1 + 3 ∧ (3 = 3 ∨ 3 = 2 ∧ 3 = 3)
    --> ⊢ pv 20 (C_tail 1 m 3) (y 3) (y 2) (y 1) = pv 43 (fun a b c => ∑ s ∈ range (3 / 3 + 1), (-1) ^ s * C_cp 1 2 m 3 a b (c + s)) (y 0) (y 1) (y 2)
    have b := pv_deriv 20 (C_tail 1 m 2) (y 3) (y 2) (y 1) (C_dir 1 0 0); have c := pv_deriv 43 (C_cp 1 2 m 3) (y 0) (y 1) (y 2) (if · = 2 then -1 else 0)
    --> b : HasDerivAt (fun u => pv 20 (C_tail 1 m 2) (y 3 + C_dir 1 0 0 0 * u) (y 2 + C_dir 1 0 0 1 * u) (y 1 + C_dir 1 0 0 2 * u)) (pv 20 (dd 20 (C_dir 1 0 0) (C_tail 1 m 2)) (y 3) (y 2) (y 1)) 0
    --> c : HasDerivAt (fun u => pv 43 (C_cp 1 2 m 3) (y 0 + (if 0 = 2 then -1 else 0) * u) (y 1 + (if 1 = 2 then -1 else 0) * u) (y 2 + (if 2 = 2 then -1 else 0) * u)) (pv 43 (dd 43 (fun x => if x = 2 then -1 else 0) (C_cp 1 2 m 3)) (y 0) (y 1) (y 2)) 0
    replace b := congr($(a 0) + $(b.unique (c.congr_of_eventuallyEq (by simp [C_dir, C_dy, C_eq, a])))); simp only [neg_zero, add_zero, ← pv_add] at b
    --> b : pv 20 (fun a b d => C_tail 1 m 2 a b d + dd 20 (C_dir 1 0 0) (C_tail 1 m 2) a b d) (y 3) (y 2) (y 1) = pv 43 (fun a b d => C_cp 1 2 m 3 a b d + dd 43 (fun x => if x = 2 then -1 else 0) (C_cp 1 2 m 3) a b d) (y 0) (y 1) (y 2)
    convert b using 2 <;> ext; rw [C_tail]; /-> ⊢ (if 3 = 0 then if x✝² + C_z 1 < C_len 0 (C_term 1 1 0 x✝¹ x✝) then C_flow 1 m 1 (C_at 1 0 1 0 x✝¹ x✝ + (x✝² + C_z 1)) else 0 else C_tail 1 m (3 - 1) x✝² x✝¹ x✝ + if x✝² + x✝¹ + x✝ < 19 then ∑ i ∈ range 3, C_dir 1 (1 + 2 - 3) 0 i * C_tail 1 m (3 - 1) (x✝² + C_eq i 0) (x✝¹ + C_eq i 1) (x✝ + C_eq i 2) else 0) = C_tail 1 m 2 x✝² x✝¹ x✝ + dd 20 (C_dir 1 0 0) (C_tail 1 m 2) x✝² x✝¹ x✝ -/ rfl
    --> ⊢ ∑ s ∈ range (3 / 3 + 1), (-1) ^ s * C_cp 1 2 m 3 x✝² x✝¹ (x✝ + s) = C_cp 1 2 m 3 x✝² x✝¹ x✝ + dd 43 (fun x => if x = 2 then -1 else 0) (C_cp 1 2 m 3) x✝² x✝¹ x✝
    simp [dd, sum_small, C_cp, C_eq]; /-> ⊢ 42 ≤ x✝² + x✝¹ + x✝ → x✝² + x✝¹ + (x✝ + 1) < 20 → C_N3 m x✝² x✝¹ (x✝ + 1) = 0 -/ omega
  --> ⊢ cell r 0 43 (fun a b c => ∑ s ∈ range (r / 3 + 1), (-1) ^ s * C_cp K g m j a b (c + s)) (sp C_L r 0 x) = …
  have this {a b c} (e : C_cp K g m j a b c ≠ 0) : a + b + c < 58 - 19 * g ∧ (g = 2 ∧ j < 3 → a = 0) ∧ (g = 1 ∧ 1 < j → K = 0 ∧ c = 0 ∨ K = 1 ∧ b + c < 16) ∧ b + c < 14 + 3 * g := by
    rw [C_cp] at e; /-> e : (if g = 1 then C_Xq K m (min j 2) a b c else if a + b + c < 20 then if j = 3 then C_N3 m a b c else if a = 0 then C_Nt K m j a b c else 0 else 0) ≠ 0 -/ split at e <;> simp only [C_Xq, C_q, C_q0, lt_rg, show min j 2 ≠ 3 by omega, if_false, ite_ne_right_iff, ite_ne_left_iff, @ne_comm ℝ 0, C_d] at e <;> clear k <;> grind
  have n (a b c) : b < m1 K g j c ∧ a < C_n0 g j c b ↔ c < C_n2 K g j ∧ b < C_n1 K g j c ∧ a < C_n0 g j c b := by clear * -; grind [m1]
  simp only [cell, sum_mul, tet, dep_sum, mo]; simp only [sum_dep, mul_ite_zero, ← sum_filter]; rw [← sum_filter_ne_zero]
  have z (a b c) : ∑ i ∈ range (3 - r), C_ep 0 (r + 1 + i) a b c = 0 ↔ (1 < j ∨ c = 0) ∧ (0 < j ∨ b = 0) := by have : r < 4 := (by omega); interval_cases r <;> nsimp [C_ep, C_var, true_iff] <;> omega
  refine sum_reix (fn a b c s ↦ (c, s, b, a)) (fn c s b a ↦ (a, b, c, s)) (fun ⟨a, b, c, s⟩ k ↦ ?_) (fun ⟨c, s, b, a⟩ k e ↦ ?_) (by intros; dsimp only) <;> simp only [mem_filter, z, mem_dep, mem_range, n, and_true] at k ⊢
  --> x✝ : ℕ × ℕ × ℕ × ℕ;  a b c s : ℕ
  --> k : (a < 43 ∧ b < 43 - a ∧ c < 43 - a - b ∧ s < r / 3 + 1 ∧ (1 < j ∨ c = 0) ∧ (0 < j ∨ b = 0)) ∧ (-1) ^ s * C_cp K g m j a b (c + s) * ppp r (fun x => C_ep 0 x a b c) (sp C_L r 0 x) ≠ 0
  --> ⊢ c < C_n2 K g j ∧ s < r / 3 + 1 ∧ c + s < C_n2 K g j ∧ b < C_n1 K g j (c + s) ∧ a < C_n0 g j (c + s) b
  on_goal 1 => have e := k.2
  --> e : (-1) ^ s * C_cp K g m j a b (c + s) * ppp r (fun x => C_ep 0 x a b c) (sp C_L r 0 x) ≠ 0
  all_goals have := this (right_ne_zero_of_mul (left_ne_zero_of_mul e)); simp only [eq_true e, C_n2, C_n1, C_n0, lt_min_iff, lt_rg, C_top, C_T, C_eq] at k ⊢; clear * - this k l; grind (splits := 99)

theorem Rec.mul {X O : Co} {A B : ℕ → ℕ → ℝ} (x : ∀ p n m, X p n m = if p = 0 then A m n else ∑ i ∈ range (N - n), P_dp i (N_H / 2) * X (p - 1) (n + i) m)
    (o : ∀ p a m, O p a m = if p = 0 then B m a else ∑ s ∈ range (C_ct w u 0 (16 - p + 1)), C_Km w u 0 (16 - p) a s * O (p - 1) s m) :
    Rec w u 0 N (fun a n ↦ ∑ m ∈ range M, A m n * B m a) 0 fun p z a n ↦ if n < N ∧ a < C_ct w u 0 (16 - p) ∧ p + min z 1 < 17 then ∑ m ∈ range M, X (p + z) n m * O p a m else 0 := fun p z a n ↦ by
  simp only [Pi.zero_apply, add_zero]; by_cases e : n < N ∧ a < C_ct w u 0 (16 - p); swap; /-> e : ¬(n < N ∧ a < C_ct w u 0 (16 - p))  ⊢ (long) -/ rw [if_neg e, if_neg (by omega)]
  --> e : n < N ∧ a < C_ct w u 0 (16 - p)  ⊢ (long)
  rw [if_pos e]; by_cases l : p + min z 1 < 17; swap
  --> l : ¬p + min z 1 < 17  ⊢ (long)
  · rw [if_neg (by omega)]; split_ifs <;> first | omega | with_reducible rfl | exact (sum_eq_zero fun _ _ ↦ mul_eq_zero_of_right _ (if_neg (by omega))).symm
  --> l : p + min z 1 < 17  ⊢ (long)
  rw [if_pos (by omega)]; split_ifs with k v; simp [k, v, x 0, o 0]; all_goals try omega
  --> k : z = 0;  v : ¬p = 0
  --> ⊢ ∑ m ∈ range M, X (p + z) n m * O p a m = ∑ x ∈ range (C_ct w u 0 (16 - p + 1)), C_Km w u 0 (16 - p) a x * if n < N ∧ x < C_ct w u 0 (16 - (p - 1)) ∧ p - 1 + min 1 1 < 17 then ∑ m ∈ range M, X (p - 1 + 1) n m * O (p - 1) x m else 0
  all_goals
    refine .trans ?_ (sum_congr rfl fun _ _ ↦ congrArg _ (if_pos (by clear x o; grind)).symm); simp only [mul_sum]; rw [sum_comm]; congr! 1
  --> a✝ : x✝ ∈ range M
  --> ⊢ X (p + z) n x✝ * O p a x✝ = ∑ x ∈ range (C_ct w u 0 (16 - p + 1)), C_Km w u 0 (16 - p) a x * (X (p - 1 + 1) n x✝ * O (p - 1) x x✝)
  · rw [o, if_neg v, k, mul_sum, Nat.sub_one_add_one v]; /-> ⊢ ∑ i ∈ range (C_ct w u 0 (16 - p + 1)), X (p + 0) n x✝ * (C_Km w u 0 (16 - p) a i * O (p - 1) i x✝) = ∑ x ∈ range (C_ct w u 0 (16 - p + 1)), C_Km w u 0 (16 - p) a x * (X p n x✝ * O (p - 1) x x✝) -/ exact sum_congr rfl fun _ _ ↦ mul_left_comm ..
  --> k : ¬z = 0;  h✝ : ¬p = 16;  a✝ : x✝ ∈ range M
  --> ⊢ X (p + z) n x✝ * O p a x✝ = ∑ x ∈ range (N - n), P_dp x (N_H / 2) * (X (p + (z - 1)) (n + x) x✝ * O p a x✝)
  rw [x, if_neg (by omega), sum_mul, Nat.add_sub_assoc (by omega)]; /-> ⊢ ∑ i ∈ range (N - n), P_dp i (N_H / 2) * X (p + (z - 1)) (n + i) x✝ * O p a x✝ = … -/ simp only [mul_assoc]
theorem low_eq (l : j < 2) : DD K 0 j 2 (lowF 0) = C_low K j := sum_congr rfl fun i _ ↦ by
  --> ⊢ ∑ m ∈ range (C_nv K 2), C_cW K 0 i j * C_V K 2 j i m * (2 ^ j * ∫ x ~ cube dx j, EV K 2 m j (sp C_L j 0 x) * nz (lowF 0) i j x) = C_cW K 0 i j * ∑ m ∈ range (C_nr K), C_V K 2 j i m * ∑ n ∈ range 20, C_Nt K m j 0 n 0 * C_I3 j i n
  rw [mul_sum]; refine sum_congr rfl fun m _ ↦ ?_; rw [mul_assoc]; congr 2; isimp [EV_two, cell, sum_mul, int_sum, mul_sum, mul_assoc, int_const_mul]; symm
  --> m : ℕ;  x✝ : m ∈ range (C_nr K)
  --> ⊢ … = ∑ i_1 ∈ tet 20, 2 ^ j * (C_Nt K m j i_1.1 i_1.2.1 i_1.2.2 * ∫ x ~ cube dx j, mo j (fun x => C_ep 2 x i_1.1 i_1.2.1 i_1.2.2) (sp C_L j 0 x) * nz (lowF 0) i j x)
  refine sum_reix (0, ·, 0) (·.2.1) (by om) (fun α k e ↦ ?_) fun n _ ↦ ?_
  --> α : I3;  k : α ∈ tet 20
  --> e : 2 ^ j * (C_Nt K m j α.1 α.2.1 α.2.2 * ∫ x ~ cube dx j, mo j (fun x => C_ep 2 x α.1 α.2.1 α.2.2) (sp C_L j 0 x) * nz (lowF 0) i j x) ≠ 0
  --> ⊢ α.2.1 ∈ range 20 ∧ (0, α.2.1, 0) = α
  · contrapose! e; simp only [mo]; rw [int_congr fun _ ↦ mul_eq_zero_of_left (if_neg ?_) _]; /-> e : α.2.1 ∈ range 20 → (0, α.2.1, 0) ≠ α  ⊢ 2 ^ j * (C_Nt K m j α.1 α.2.1 α.2.2 * ∫ x ~ cube dx j, 0) = 0 -/ simp
    --> e : α.2.1 ∈ range 20 → (0, α.2.1, 0) ≠ α;  x✝ : Pt
    --> ⊢ ¬∑ x ∈ range (3 - j), C_ep 2 (j + 1 + x) α.1 α.2.1 α.2.2 = 0
    interval_cases j <;> nsimp [C_ep, C_var] <;> simp only [Ne] at e <;> om
  --> n : ℕ;  x✝ : n ∈ range 20
  --> ⊢ C_Nt K m j 0 n 0 * C_I3 j i n = 2 ^ j * (C_Nt K m j (0, n, 0).1 (0, n, 0).2.1 (0, n, 0).2.2 * ∫ x ~ cube dx j, mo j (fun x => C_ep 2 x (0, n, 0).1 (0, n, 0).2.1 (0, n, 0).2.2) (sp C_L j 0 x) * nz (lowF 0) i j x)
  rw [mul_left_comm]; congr 1; interval_cases j <;> ipush [cube] <;> nsimp [C_I3, mo, C_ep, C_var, ppp, sp, ps, nz, ord, tens, lowF, cons_zero]
  --> l : 0 < 2  ⊢ N_z 0 i * P_dp n 0 = (if n + 0 + 0 = 0 then pp 0 C_L else 0) * N_z 0 i
  · cases n <;> simp [P_dp, pp, C_L_pos]
  --> l : 1 < 2
  --> ⊢ 2 / √(N_t i * (N_H / 2)) * ∑ p ∈ range 16, ∑ d ∈ range 14, N_1 0 i p d * C_I2 p n d = 2 * ∫ x ~ dx, pp 0 (C_L - lx x) * pp n (lx x) * (gt 1 x * (Real.exp (lx x) * dg (N_t i) (N_f 0 i) x))
  have this (p e) (l : p ∈ range 16) := (Ip_far (m := n) (z := 1) (e := e) (d := 0) (mem_range.1 l) (by rw [lx_one]; cont)).trans (c := C_I1 p n e) (by simp [C_I1, C_dp, ya])
  --> this : ∀ (p e : ℕ), p ∈ range 16 → (Ip p n 1 fun s => ya (p + 1) s ^ e * P_dp 0 (ya (p + 1) s)) = C_I1 p n e
  simp +contextual only [C_I2, ← this]; ipull [Ip]; apply integral_congr_ae; filter_upwards [ae_dx 0] with s l; clear * - l
  --> s : Act;  l : 0 < lx s ∧ lx s < C_L ∧ ¬lx s = 0
  --> ⊢ 2 / √(N_t i * (N_H / 2)) * ∑ i_1 ∈ range 16, ∑ i_2 ∈ range 14, N_1 0 i i_1 i_2 * ∑ i ∈ range 14, C_Tm i_2 i * ((if pan s = i_1 then pp n (lx s - lx 1) else 0) * (ya (i_1 + 1) s ^ i * P_dp 0 (ya (i_1 + 1) s))) = 2 * (pp 0 (C_L - lx s) * pp n (lx s) * (gt 1 s * (Real.exp (lx s) * dg (N_t i) (N_f 0 i) s)))
  trans ∑ p ∈ range 16, if pan s = p then 2 / √(N_t i * (N_H / 2)) * N_f 0 i p (xi s) * P_dp n (lx s) else 0
  --> ⊢ … = ∑ p ∈ range 16, if pan s = p then 2 / √(N_t i * (N_H / 2)) * N_f 0 i p (xi s) * P_dp n (lx s) else 0
  · rw [mul_sum]; congr! 1; split; swap; /-> a✝ : x✝ ∈ range 16;  h✝ : ¬pan s = x✝  ⊢ 2 / √(N_t i * (N_H / 2)) * ∑ x ∈ range 14, N_1 0 i x✝ x * ∑ x_1 ∈ range 14, C_Tm x x_1 * (0 * (ya (x✝ + 1) s ^ x_1 * P_dp 0 (ya (x✝ + 1) s))) = 0 -/ simp
    --> a✝ : x✝ ∈ range 16;  h✝ : pan s = x✝
    --> ⊢ 2 / √(N_t i * (N_H / 2)) * ∑ x ∈ range 14, N_1 0 i x✝ x * ∑ x_1 ∈ range 14, C_Tm x x_1 * (pp n (lx s - lx 1) * (ya (x✝ + 1) s ^ x_1 * P_dp 0 (ya (x✝ + 1) s))) = 2 / √(N_t i * (N_H / 2)) * N_f 0 i x✝ (xi s) * P_dp n (lx s)
    simp +contextual only [N_f_eq, xi_eq, fun d z l ↦ @T_eq d 14 z (mem_range.1 l), mul_sum, sum_mul, lx_one, sub_zero, pp, dp_zero, if_true, *]; congr! 2; /-> a✝² : x✝² ∈ range 16;  h✝ : pan s = x✝²;  a✝¹ : x✝¹ ∈ range 14;  a✝ : x✝ ∈ range 14  ⊢ 2 / √(N_t i * (N_H / 2)) * (N_1 0 i x✝² x✝¹ * (C_Tm x✝¹ x✝ * (P_dp n (lx s) * (ya (x✝² + 1) s ^ x✝ * 1)))) = 2 / √(N_t i * (N_H / 2)) * (N_1 0 i x✝² x✝¹ * (C_Tm x✝¹ x✝ * ya (x✝² + 1) s ^ x✝)) * P_dp n (lx s) -/ ring
  --> ⊢ (∑ p ∈ range 16, if pan s = p then 2 / √(N_t i * (N_H / 2)) * N_f 0 i p (xi s) * P_dp n (lx s) else 0) = …
  simp [pp, l, dg_exp, pw, pan_lt, gt, show 1 < s.val from (@val_lt 1 s).2 (lx_one ▸ l.1)]; /-> ⊢ 2 / √(N_t i * (N_H / 2)) * N_f 0 i (pan s) (xi s) * P_dp n (lx s) = 2 * (P_dp n (lx s) * (Real.exp (lx s) * (N_f 0 i (pan s) (xi s) / (√(N_t i * (N_H / 2)) * Real.exp (lx s))))) -/ field_simp

variable (h : Facts) (hw : w < 2) (hu : u < 2)
include h hw hu

theorem int_trn {n} (l : j < u + 3) : ∫ x ~ cube dx j, ppp j n (sp C_L j 0 x) * nz (trn w (u + 2)) i j x =
    N_in0 w (u + 2) i (u + 2 - j) / (√(N_t i) * √(N_H / 2)) ^ j * ZZ (C_id w u) (N_t i) (N_out w (u + 2) i ·) n j 0 1 ⟨u + 2 - j, by omega⟩ := by
  set a : St := ⟨_, _⟩
  --> ⊢ … = … * ZZ (C_id w u) (N_t i) (fun x => N_out w (u + 2) i ↑x) n j 0 1 a
  have this (x) : trn w (u + 2) i j x = N_in0 w (u + 2) i (u + 2 - j) * right (N_t i) (tr (C_id w u)) (N_out w (u + 2) i ·) 0 a j x := by
    obtain ⟨g, t, -⟩ := ((facts_N_Tab h).1 w hw (u + 2) (by omega)).resolve_left (by omega); simp only [trn, train, Finset.sum_apply, N_out, N_id, hw, if_true, t]
    --> g : Q_graded (128 * w + (u + 2)) = 1;  t : Q_top (128 * w + (u + 2)) = u + 2
    --> ⊢ ∑ c, (N_in0 w (u + 2) i ↑c • right (N_t i) (tr (128 * w + (u + 2))) (fun x => if ↑x < Q_dim (128 * w + (u + 2)) 16 ∧ Q_lev (128 * w + (u + 2)) 16 ↑x = u + 2 then N_o w (u + 2) i ↑x else 0) 0 c) j x = N_in0 w (u + 2) i (u + 2 - j) * right (N_t i) (tr (C_id w u)) (fun x => if ↑x < Q_dim (128 * w + (u + 2)) 16 ∧ Q_lev (128 * w + (u + 2)) 16 ↑x = u + 2 then N_o w (u + 2) i ↑x else 0) 0 a j x
    refine Fintype.sum_eq_single a fun b n ↦ not_not.1 fun e ↦ ?_
    --> b : St;  n : b ≠ a
    --> e : ¬(N_in0 w (u + 2) i ↑b • right (N_t i) (tr (128 * w + (u + 2))) (fun x => if ↑x < Q_dim (128 * w + (u + 2)) 16 ∧ Q_lev (128 * w + (u + 2)) 16 ↑x = u + 2 then N_o w (u + 2) i ↑x else 0) 0 b) j x = 0
    --> ⊢ False
    have := right_lev h (k := u + 2) g (fun a e ↦ (ite_ne_right_iff.1 e).1.2) (right_ne_zero_of_mul e); nsimp [Q_lev, g, and_self, mul_one] at this; /-> this : ↑b + j = u + 2 -/ exact n (Fin.ext (Nat.eq_sub_of_add_eq this))
  simp only [ZZ, ← int_const_mul]; icongr x; rw [nz, this, wz, ppp, prod_range_succ, show sp C_L j 0 x j = hd j x - 0 by clear * -; /-> x : Pt -/ grind [sp, ps, hd]]
  --> x : Pt  ⊢ (long)
  erw [@ord_eq 1 j x C_L, lx_one]; clear * -; split
  --> h✝ : ∀ i < j, 0 < sp C_L j 0 x (i + 1)  ⊢ (long)
  · isimp [tens, prod_mul_distrib, ← pow_eq_prod_const, Real.sqrt_mul, mul_pow]; field_simp
  --> h✝ : ¬∀ i < j, 0 < sp C_L j 0 x (i + 1)  ⊢ (long)
  rename_i e; push Not at e; obtain ⟨i, l, e⟩ := e; obtain rfl | l := (Nat.succ_le_of_lt l).eq_or_lt; simp [sp, ps] at e; /-> l✝ : i.succ < u + 3;  l : i < i.succ;  e : lx (x 0) ≤ 0  ⊢ (long) -/ simp [hd, pp, e.not_gt]
  --> l✝ : i < j;  e : sp C_L j 0 x (i + 1) ≤ 0;  l : i.succ < j  ⊢ (long)
  rw [prod_eq_zero (mem_range.2 l) (if_neg e.not_gt)]; /-> ⊢ 0 * pp (n j) (hd j x - 0) * (0 * (tens (fun s => Real.exp (lx s)) j x * (N_in0 w (u + 2) i✝ (u + 2 - j) * right (N_t i✝) (tr (C_id w u)) (fun x => N_out w (u + 2) i✝ ↑x) 0 a j x))) = N_in0 w (u + 2) i✝ (u + 2 - j) / (√(N_t i✝) * √(N_H / 2)) ^ j * (0 * tens (fun s => √(N_t i✝ * (N_H / 2)) * Real.exp (lx s)) j x * right (N_t i✝) (tr (C_id w u)) (fun x => N_out w (u + 2) i✝ ↑x) 0 a j x * pp (n j) (hd j x - 0)) -/ ring
theorem DD_eq (l : K < 2 ∧ (g = 1 ∨ g = 2) ∧ j < K + 3 ∧ (r = j ∨ r = 2 ∧ j = 3)) (k : r < u + 3)
    (e : ∀ i m, C_cW K f i r * C_V K g r i m * 2 ^ r * N_in0 w (u + 2) i (u + 2 - r) / (√(N_t i) * √(N_H / 2)) ^ r = x * cg K f j w u g i m) : DD K f r g (trn w (u + 2)) =
    x * (if r = 0 then T0 K f j w u g 0 0 else if r = 1 then T1 K f j w u g 0 else if r = 2 then T2 K f j w u g 0 else up (C_id w u) 0 (T2 K f j w u g 1)) 0 1 ⟨u + 2 - r, by omega⟩ := by
  trans ∑ c ∈ range (C_n2 K g j), ∑ s ∈ range (r / 3 + 1), ∑ b ∈ range (m1 K g j (c + s)), ∑ a ∈ range (C_n0 g j (c + s) b), ∑ m ∈ range (C_nv K g), ∑ i ∈ range 110,
    x * ((-1) ^ s * (C_cp K g m j a b (c + s) * cg K f j w u g i m * ZZ (C_id w u) (N_t i) (N_out w (u + 2) i ·) (C_ep 0 · a b c) r 0 1 ⟨u + 2 - r, by omega⟩))
  --> ⊢ DD K f r g (trn w (u + 2)) = ∑ c ∈ range (C_n2 K g j), ∑ s ∈ range (r / 3 + 1), ∑ b ∈ range (m1 K g j (c + s)), ∑ a ∈ range (C_n0 g j (c + s) b), ∑ m ∈ range (C_nv K g), ∑ i ∈ range 110, x * ((-1) ^ s * (C_cp K g m j a b (c + s) * cg K f j w u g i m * ZZ (C_id w u) (N_t i) (fun x => N_out w (u + 2) i ↑x) (fun x => C_ep 0 x a b c) r 0 1 ⟨u + 2 - r, ⋯⟩))
  · simp +contextual only [DD, EV_cp l, sum_mul, mul_assoc _ (ppp ..)]; isimp [int_sum, int_const_mul, int_trn h hw hu k, mul_sum]; simp only [sum_dep]; clear * - e
    reix (fn i m c s b a ↦ (c, s, b, a, m, i)) (fn c s b a m i ↦ (i, m, c, s, b, a)); rename_i α _; have := e α.1 α.2.1; generalize cg .. = c at this ⊢; clear * - this; /-> α : ℕ × ℕ × ℕ × ℕ × ℕ × ℕ;  c : ℝ;  this : C_cW K f α.1 r * C_V K g r α.1 α.2.1 * 2 ^ r * N_in0 w (u + 2) α.1 (u + 2 - r) / (√(N_t α.1) * √(N_H / 2)) ^ r = x * c  ⊢ (long) -/ grind only
  --> ⊢ ∑ c ∈ range (C_n2 K g j), ∑ s ∈ range (r / 3 + 1), ∑ b ∈ range (m1 K g j (c + s)), ∑ a ∈ range (C_n0 g j (c + s) b), ∑ m ∈ range (C_nv K g), ∑ i ∈ range 110, x * ((-1) ^ s * (C_cp K g m j a b (c + s) * cg K f j w u g i m * ZZ (C_id w u) (N_t i) (fun x => N_out w (u + 2) i ↑x) (fun x => C_ep 0 x a b c) r 0 1 ⟨u + 2 - r, ⋯⟩)) = …
  have a (l : j < 2) : C_n2 K g j = 1 ∧ (j = 0 → m1 K g j 0 = 1) := by clear e h; grind [m1, C_n2, C_n1, C_top, C_rg, C_T]
  have : r < 4 := by omega
  replace e : r / 3 = if r = 3 then 1 else 0 := by split <;> omega
  interval_cases r <;> simp only [e, ↓reduceIte, Nat.reduceEqDiff, Nat.reduceAdd, ZZ_succ, ZZ_zero, C_ep, C_var] <;>
    simp (disch := with_reducible repeat first | apply BT.sum | apply BT.smul | apply BT.up | apply BT.zero | intro) only [T2, T1, T0, up_sum, up_smul, Finset.sum_apply, Pi.smul_apply, smul_eq_mul, mul_sum] <;> nsimp [a (by omega), add_zero]
  --> l : K < 2 ∧ (g = 1 ∨ g = 2) ∧ j < K + 3 ∧ (0 = j ∨ 0 = 2 ∧ j = 3);  k : 0 < u + 3;  this : 0 < 4
  --> e : 0 / 3 = if 0 = 3 then 1 else 0  ⊢ (long)
  rw [(a (by omega)).2 (by omega), sum_range_one]

theorem trn_val (l : K < 2 ∧ f < 3 ∧ g = 2 - f / 2 ∧ j < K + 3 ∧ (w = 0 ∧ j = u + 2 ∨ w = 1 ∧ u = K ∧ 0 < f)) :
    C_val K f j w u g = DD K f j g (trn w (u + 2)) + if j = 3 ∧ w = 1 then DD K f 2 g (trn w (u + 2)) else 0 := by
  unfold C_val; extract_lets T n0 n1 n2 W O N0 C0 R1 M1 V1 G1 E1 Y1 R2 M2 V2 G2 E2 Y2 M3 V3 G3
  --> T n0 n1 n2 : ℕ;  W : ℕ → ℕ;  O : ℕ → ℕ → ℝ;  N0 : ℕ → ℕ → ℕ;  C0 : ℕ → ℕ → ℕ → ℕ → ℕ → ℝ
  --> R1 : ℕ → ℕ → ℕ → ℕ → ℝ;  M1 V1 : ℕ → ℕ → ℕ → ℕ → ℕ → ℝ;  G1 : ℕ → ℕ → ℕ → ℕ → ℝ
  --> E1 : ℕ → ℕ → ℕ → ℕ → ℕ → ℝ;  Y1 R2 : ℕ → ℕ → ℕ → ℕ → ℝ;  M2 V2 : ℕ → ℕ → ℕ → ℕ → ℕ → ℝ
  --> G2 : ℕ → ℕ → ℕ → ℕ → ℝ;  E2 : ℕ → ℕ → ℕ → ℕ → ℕ → ℝ;  Y2 M3 V3 : ℕ → ℕ → ℕ → ℕ → ℝ
  --> G3 : ℕ → ℕ → ℕ → ℝ
  --> ⊢ ((2 / √(N_H / 2)) ^ j * if j = 0 then C0 0 0 16 0 0 else if j = 1 then C_val.C1 K j w u g n2 G1 0 16 0 0 0 else if j = 2 then C_val.C2 w u n2 G2 0 16 0 0 0 else C_val.C3 w u G3 16 0 0 0 + ↑w * √(N_H / 2) * C_val.C2 w u n2 G2 0 16 0 0 0) = …
  have n (c) : m1 K g j c ≤ T - c ∧ n2 ≤ T := by simp only [n2, T]; clear * - l; /-> ⊢ m1 K g j c ≤ C_T g - c ∧ C_n2 K g j ≤ C_T g -/ grind [m1, C_n2, C_n1, C_rg, C_T]
  have B0 (c b) (l : b < m1 K g j c) : Win w u 0 0 (T0 K f j w u g c b 0 1) (C0 c b 16 · 0) ∧ Pw w u 0 (C_n0 g j c b) (T0 K f j w u g c b) fun p ↦ C0 c b (15 - p) := by
    have : N0 c b = C_n0 g j c b := if_pos (by rw [m1] at l; split_ifs at l <;> omega); rw [← this]
    --> ⊢ … ∧ Pw w u 0 (N0 c b) (T0 K f j w u g c b) fun p => C0 c b (15 - p)
    refine Rec.zero h hw hu (Rec.mul (M := C_nv K g) (C_val.X.eq_1 K j g N0 c b) (C_val.O1.eq_1 w u O))
      (fun z s ↦ ∑ a ∈ range (N0 c b), (∑ m ∈ range (C_nv K g), C_cp K g m j a b c * ∑ i ∈ range 110, cg K f j w u g i m * N_out w (u + 2) i s) * pp a (C_L - lx z)) (fun _ _ ↦ ?_) fun _ _ _ e _ ↦ by simp only [e]; /-> x✝³ : Act;  x✝² : St;  e : ↑x✝² = C_lo w u 0 16 + x✝¹;  x✝ : x✝¹ < C_ct w u 0 16  ⊢ ∑ x ∈ range (N0 c b), (∑ x_1 ∈ range (C_nv K g), C_cp K g x_1 j x b c * ∑ x ∈ range 110, cg K f j w u g x x_1 * N_out w (u + 2) x (C_lo w u 0 16 + x✝¹)) * pp x (C_L - lx x✝³) = ∑ n ∈ range (N0 c b), (∑ m ∈ range (C_nv K g), C_cp K g m j n b c * O m x✝¹) * pp n (C_L - lx x✝³) -/ rfl
    --> x✝ : Act
    --> ⊢ T0 K f j w u g c b x✝¹ x✝ = Ks (tr (C_id w u)) x✝¹ 16 *ᵥ fun s => ∑ a ∈ range (N0 c b), (∑ m ∈ range (C_nv K g), C_cp K g m j a b c * ∑ i ∈ range 110, cg K f j w u g i m * N_out w (u + 2) i ↑s) * pp a (C_L - lx x✝)
    ext; simp only [T0, this, Z0, mulVec, dotProduct, Finset.sum_apply, Pi.smul_apply, smul_eq_mul, mul_sum, sum_mul, sum_comm (s := univ)]; congr! 4; /-> x✝⁴ : St;  a✝³ : x✝³ ∈ range (C_n0 g j c b);  a✝² : x✝² ∈ range (C_nv K g);  a✝¹ : x✝¹ ∈ range 110;  x✝ : St;  a✝ : x✝ ∈ univ  ⊢ C_cp K g x✝² j x✝³ b c * cg K f j w u g x✝¹ x✝² * (Ks (tr (C_id w u)) x✝⁶ 16 x✝⁴ x✝ * N_out w (u + 2) x✝¹ ↑x✝ * pp x✝³ (C_L - lx x✝⁵)) = Ks (tr (C_id w u)) x✝⁶ 16 x✝⁴ x✝ * (C_cp K g x✝² j x✝³ b c * (cg K f j w u g x✝¹ x✝² * N_out w (u + 2) x✝¹ ↑x✝) * pp x✝³ (C_L - lx x✝⁵)) -/ ring
  have B1 (c) := Rec.up (G := G1 c) (C := C_val.C1 K j w u g n2 G1 c) h hw hu (fun _ _ _ _ ↦ C_val.C1.eq_1 ..) three_pos (B0 c · · |>.2) fun _ _ _ ↦ rfl
  have B (c s) (l : c < n2) : Pw w u 1 (T + C_dm - c) (T1 K f j w u g (c + s)) (Y1 (c + s)) :=
    (B1 _).2 (T - (c + s)) _ (fun _ _ ↦ le_of_forall_lt fun _ l ↦ (lt_rg.1 l).1) (show m1 K g j (c + s) ≤ _ ∧ _ by have := n (c + s); /-> this : m1 K g j (c + s) ≤ T - (c + s) ∧ n2 ≤ T -/ omega)
  have B2 (x) (l : x < 2) := Rec.up (G := G2 x) (C := C_val.C2 w u n2 G2 x) (N := n2) (n := (T + C_dm - ·)) (T := fun c ↦ ∑ s ∈ range (x + 1), (-1 : ℝ) ^ s • T1 K f j w u g (c + s))
    (U := fun c p s d ↦ if x = 0 then Y1 c p s d else Y1 c p s d - Y1 (c + 1) p s d) h hw hu (fun _ _ _ _ ↦ C_val.C2.eq_1 ..) (by omega : 1 < 3) (fun c k s p a b e v ↦ by
      --> x : ℕ;  l : x < 2;  c : ℕ;  k : c < n2;  s : Act;  p : pan s < 16;  a : St;  b : ℕ
      --> e : ↑a = C_lo w u 1 (pan s + 1) + b;  v : b < C_ct w u 1 (pan s + 1)
      --> ⊢ (∑ s ∈ range (x + 1), (-1) ^ s • T1 K f j w u g (c + s)) (pan s + 1) s a = (fun a => ∑ d ∈ range (T + C_dm - c), (fun p s d => if x = 0 then Y1 c p s d else Y1 c p s d - Y1 (c + 1) p s d) (pan s) a d * P_dp d (ya (pan s + 1) s)) b
      simp only [Finset.sum_apply, Pi.smul_apply, B c _ k s p a b e v]; clear_value Y1; clear * - l; interval_cases x <;> simp [sum_small, sub_eq_add_neg, add_mul, sum_add_distrib]) fun _ _ _ ↦ rfl
  have B3 := (Rec.up (G := G3) (C := C_val.C3 w u G3) (N := 1) h hw hu (fun _ _ _ _ ↦ C_val.C3.eq_1 ..) (by omega : 2 < 3)
    (fun _ _ ↦ (B2 1 one_lt_two).2 _ _ (fun _ _ ↦ le_rfl) ⟨by have := n 0; omega, le_rfl⟩) fun _ _ _ ↦ rfl).1
  --> B3 : Win w u (2 + 1) 0 ((∑ m ∈ range 1, up (C_id w u) m (∑ m ∈ range n2, up (C_id w u) m (∑ s ∈ range (1 + 1), (-1) ^ s • T1 K f j w u g (m + s)))) 0 1) fun x => C_val.C3 w u G3 16 0 x 0
  have A {r X Y} (H : Win w u r 0 X Y) (k : r < u + 3 ∧ ¬(w = 0 ∧ r < u + 2)) := have := ((facts_C_Trie h).2.1 w hw u hu r k.1).resolve_left k.2; H ⟨u + 2 - r, by omega⟩ 0 this.1.symm (by omega)
  --> A : ∀ {r : ℕ} {X : St → ℝ} {Y : ℕ → ℝ}, Win w u r 0 X Y → ∀ (k : r < u + 3 ∧ ¬(w = 0 ∧ r < u + 2)), X ⟨u + 2 - r, ⋯⟩ = Y 0
  rw [DD_eq (j := j) (x := (2 / √(N_H / 2)) ^ j) h hw hu (by omega) (by omega) fun _ _ ↦ by rw [cg]; ring]; rw [sum_range_one] at B3
  --> B3 : Win w u (2 + 1) 0 (up (C_id w u) 0 … 0 1) fun x => C_val.C3 w u G3 16 0 x 0
  --> ⊢ … = (2 / √(N_H / 2)) ^ j * (if j = 0 then T0 K f j w u g 0 0 else if j = 1 then T1 K f j w u g 0 else if j = 2 then T2 K f j w u g 0 else up (C_id w u) 0 (T2 K f j w u g 1)) 0 1 ⟨u + 2 - j, ⋯⟩ + …
  obtain rfl | rfl | rfl | rfl : j = 0 ∨ j = 1 ∨ j = 2 ∨ j = 3 := (by omega) <;> nsimp [false_and, true_and, mul_add]
  --> ⊢ C0 0 0 16 0 0 = T0 K f 0 w u g 0 0 0 1 ⟨u + 2 - 0, ⋯⟩
  · rw [A (B0 0 0 (by clear * - l; grind [m1, C_n2, C_n1, C_rg, C_T, C_top])).1 (by omega)]
  --> ⊢ 2 / √(N_H / 2) * C_val.C1 K 1 w u g n2 G1 0 16 0 0 0 = 2 / √(N_H / 2) * T1 K f 1 w u g 0 0 1 ⟨u + 2 - 1, ⋯⟩
  · exact congrArg _ (A (B1 0).1 (by omega)).symm
  --> ⊢ (2 / √(N_H / 2)) ^ 2 * C_val.C2 w u n2 G2 0 16 0 0 0 = (2 / √(N_H / 2)) ^ 2 * T2 K f 2 w u g 0 0 1 ⟨u + 2 - 2, ⋯⟩
  · exact congrArg _ (A (B2 0 two_pos).1 (by omega)).symm
  --> ⊢ (2 / √(N_H / 2)) ^ 3 * C_val.C3 w u G3 16 0 0 0 + (2 / √(N_H / 2)) ^ 3 * (↑w * √(N_H / 2) * C_val.C2 w u n2 G2 0 16 0 0 0) = (2 / √(N_H / 2)) ^ 3 * up (C_id w u) 0 (T2 K f 3 w u g 1) 0 1 ⟨u + 2 - 3, ⋯⟩ + if w = 1 then DD K f 2 g (trn w (u + 2)) else 0
  refine congrArg₂ _ (congrArg _ (A B3 (by omega)).symm) ?_; obtain ⟨rfl, -⟩ | ⟨rfl, rfl, _⟩ := l.2.2.2.2 <;> nsimp []
  --> hw : 1 < 2;  right✝ : 0 < f;  n : ∀ (c : ℕ), m1 u g 3 c ≤ T - c ∧ n2 ≤ T
  --> l : u < 2 ∧ f < 3 ∧ g = 2 - f / 2 ∧ 3 < u + 3 ∧ (1 = 0 ∧ 3 = u + 2 ∨ 1 = 1 ∧ u = u ∧ 0 < f)
  --> B0 : ∀ (c b : ℕ), b < m1 u g 3 c → (Win 1 u 0 0 (T0 u f 3 1 u g c b 0 1) fun x => C0 c b 16 x 0) ∧ Pw 1 u 0 (C_n0 g 3 c b) (T0 u f 3 1 u g c b) fun p => C0 c b (15 - p)
  --> B : ∀ (c s : ℕ), c < n2 → Pw 1 u 1 (T + C_dm - c) (T1 u f 3 1 u g (c + s)) (Y1 (c + s))
  --> B3 : Win 1 u (2 + 1) 0 (up (C_id 1 u) 0 (∑ m ∈ range n2, up (C_id 1 u) m (∑ s ∈ range (1 + 1), (-1) ^ s • T1 u f 3 1 u g (m + s))) 0 1) fun x => C_val.C3 1 u G3 16 0 x 0
  --> A : ∀ {r : ℕ} {X : St → ℝ} {Y : ℕ → ℝ}, Win 1 u r 0 X Y → ∀ (k : r < u + 3 ∧ ¬(1 = 0 ∧ r < u + 2)), X ⟨u + 2 - r, ⋯⟩ = Y 0
  --> ⊢ (2 / √(N_H / 2)) ^ 3 * (√(N_H / 2) * C_val.C2 1 u n2 G2 0 16 0 0 0) = DD u f 2 g (trn 1 (u + 2))
  rw [← mul_assoc]; refine .trans (congrArg _ (A (B2 0 two_pos).1 (by omega)).symm) (DD_eq (j := 3) (r := 2) h hw hu (by omega) (by omega) fun i _ ↦ ?_).symm
  --> i : ℕ
  --> ⊢ C_cW u f i 2 * C_V u g 2 i x✝ * 2 ^ 2 * N_in0 1 (u + 2) i (u + 2 - 2) / (√(N_t i) * √(N_H / 2)) ^ 2 = (2 / √(N_H / 2)) ^ 3 * √(N_H / 2) * cg u f 3 1 u g i x✝
  obtain ⟨rfl, ⟨rfl, rfl⟩ | ⟨rfl, rfl⟩⟩ : u = 1 ∧ (f = 1 ∧ g = 2 ∨ f = 2 ∧ g = 1) := by omega
  --> ⊢ C_cW 1 1 i 2 * C_V 1 2 2 i x✝ * 2 ^ 2 * N_in0 1 (1 + 2) i (1 + 2 - 2) / (√(N_t i) * √(N_H / 2)) ^ 2 = (2 / √(N_H / 2)) ^ 3 * √(N_H / 2) * cg 1 1 3 1 1 2 i x✝
  all_goals clear * -; nsimp [cg, C_cW, C_W, N_W, C_V, C_V_, C_unit, N_in0, Nat.factorial_one, Nat.factorial_zero, div_one, Real.sqrt_one]; field_simp; rw [Real.sq_sqrt (by cont), mul_comm]

omit hw hu in theorem Nz.dot {F} (H : Nz K (2 - f / 2) F) (hK : K < 2) (l : f < 3) : Nx.ip (C_W K f) F (if f = 0 then No else Mo (K + 2)) = C_dot K f := by
  rw [H.ip hK (by simp +contextual [Mo_top h]) (by split <;> cont)]; change ∑ j ∈ _, DD K f j _ _ = _
  --> ⊢ ∑ j ∈ range (K + 3), DD K f j (2 - f / 2) (if f = 0 then No else Mo (K + 2)) = C_dot K f
  have this (j) (l : j < 4) : DD K 0 j 2 No = if j < 2 then C_low K j else DD K 0 j 2 (trn 0 j) := by
    split <;> simp (disch := omega) only [← low_eq, DD, nz, No_eq h, if_pos, if_neg]
  have m (k) (l : 1 < k ∧ k < 4) : Mo k = trn 1 k := by ext; /-> x✝ : Pt  ⊢ Mo k x✝² x✝¹ x✝ = trn 1 k x✝² x✝¹ x✝ -/ rw [Mo, if_neg, if_pos] <;> omega
  interval_cases K <;> interval_cases f <;> simp +decide [C_dot, C_job, C_part, sum_small, trn_val h, this, m] <;> ring

end AP.Cx
end
end

section -- C.Slide
/-! `M` is close to a sum of products, which nearly solves the transport equation. -/

open MeasureTheory Finset Numerics

noncomputable section
set_option maxHeartbeats 400000

namespace AP.Cx
open Ex Nx

def wd' (n : ℕ) (μ u : ℝ) : ℝ := n * C_wave n μ u - 2 * μ * C_wave (n + 2) μ u
def aa (K m : ℕ) (u : ℝ) : ℝ := ∑ s ∈ range 127, ∑ d ∈ range 2, C_A K m s d * C_wave (K + 2 + 2 * d) (1 / C_sg s) u
def Uo (K : ℕ) : Fock := fun i j x ↦ (∑ m ∈ range (C_nv K 1), C_V K 1 j i m * EV K 1 m j (sp C_L j 0 x)) / (∑ a ∈ range j, lx (x a)).exp

variable {K i j m n : ℕ} {μ ν u l : ℝ} {V V' : ℝ → ℝ} {x : Pt}

theorem wave_mul : C_wave m μ u * C_wave n ν u = C_wave (m + n) (μ + ν) u := by push_cast [C_wave, ← Real.exp_add]; /-> ⊢ Real.exp (↑m * u - μ * Real.exp (2 * u) + (↑n * u - ν * Real.exp (2 * u))) = Real.exp ((↑m + ↑n) * u - (μ + ν) * Real.exp (2 * u)) -/ ring_nf
theorem wave_deriv : HasDerivAt (C_wave n μ) (wd' n μ u) u := ((hasDerivAt_const_mul _).fun_sub ((hasDerivAt_const_mul _).exp.const_mul _)).exp.congr_deriv <| by
  --> ⊢ Real.exp (↑n * u - μ * Real.exp (2 * u)) * (↑n - μ * (Real.exp (2 * u) * 2)) = wd' n μ u
  push_cast [wd', C_wave, Real.exp_sub, add_mul, Real.exp_add]; /-> ⊢ Real.exp (↑n * u) / Real.exp (μ * Real.exp (2 * u)) * (↑n - μ * (Real.exp (2 * u) * 2)) = ↑n * (Real.exp (↑n * u) / Real.exp (μ * Real.exp (2 * u))) - 2 * μ * (Real.exp (↑n * u) * Real.exp (2 * u) / Real.exp (μ * Real.exp (2 * u))) -/ ring
theorem int_wave (n) (p : 0 < μ) : HI (C_wave (2 * (n + 1)) μ) (C_gam (n + 1) μ) := .of <| by
  --> ⊢ ∫ (x : ℝ), C_wave (2 * (n + 1)) μ x = C_gam (n + 1) μ
  have := integral_image_eq_integral_abs_deriv_smul .univ (fun _ _ ↦ (hasDerivAt_const_mul 2).exp.hasDerivWithinAt) (by simp [Set.InjOn]) fun y ↦ pp n y * (-(μ * y)).exp
  --> this : ∫ (x : ℝ) in (fun x => Real.exp (2 * x)) '' Set.univ, pp n x * Real.exp (-(μ * x)) = ∫ (x : ℝ) in Set.univ, |Real.exp (2 * x) * 2| • (pp n (Real.exp (2 * x)) * Real.exp (-(μ * Real.exp (2 * x))))
  rw [setIntegral_eq_integral_of_forall_compl_eq_zero (s := _ '' _) fun y e ↦ mul_eq_zero_of_left (if_neg fun p ↦ e ⟨y.log / 2, by simp [mul_div_cancel₀, Real.exp_log p]⟩) _, int_pp n, setIntegral_univ] at this
  --> this : μ⁻¹ ^ (n + 1) = ∫ (x : ℝ), …
  rw [C_gam, div_eq_mul_inv _ (_ ^ _), ← inv_pow, this, ← int_const_mul, ← integral_div]; icongr u
  --> u : ℝ
  --> ⊢ C_wave (2 * (n + 1)) μ u = ↑(n + 1 - 1).factorial * |Real.exp (2 * u) * 2| • (pp n (Real.exp (2 * u)) * Real.exp (-(μ * Real.exp (2 * u)))) / 2
  rw [C_wave, Nat.cast_mul, mul_right_comm, mul_comm _ (↑(n + 1) : ℝ), Real.exp_sub, Real.exp_nat_mul]; simp [pp, Real.exp_pos, P_dp, Real.exp_neg]; field_simp; /-> ⊢ Real.exp (2 * u) ^ (n + 1) = Real.exp (2 * u) * Real.exp (2 * u) ^ n -/ ring
theorem int_sob (K d e) (p : 0 < μ + ν) :
    HI (fun u ↦ 14 * (C_wave (K + 2 + 2 * d) μ u * C_wave (K + 2 + 2 * e) ν u) + wd' (K + 2 + 2 * d) μ u * wd' (K + 2 + 2 * e) ν u / 8) (C_sob (K + 2) d e μ ν) := by
  have a (n) := (int_wave (K + d + e + n) p).mul
  --> a : ∀ (n : ℕ) (b : ℝ), HI (fun x => b * C_wave (2 * (K + d + e + n + 1)) (μ + ν) x) (b * C_gam (K + d + e + n + 1) (μ + ν))
  refine (((a 1 (14 + (K + 2 + 2 * d) * (K + 2 + 2 * e) / 8)).sub (a 2 (((K + 2 + 2 * d) * ν + (K + 2 + 2 * e) * μ) / 4))).sub (a 3 (-μ * ν / 2))).congr (fun u ↦ ?_) ?_
  --> u : ℝ
  --> ⊢ (14 + (↑K + 2 + 2 * ↑d) * (↑K + 2 + 2 * ↑e) / 8) * C_wave (2 * (K + d + e + 1 + 1)) (μ + ν) u - ((↑K + 2 + 2 * ↑d) * ν + (↑K + 2 + 2 * ↑e) * μ) / 4 * C_wave (2 * (K + d + e + 2 + 1)) (μ + ν) u - -μ * ν / 2 * C_wave (2 * (K + d + e + 3 + 1)) (μ + ν) u = …
  · push_cast [wd', mul_sub, sub_mul, mul_mul_mul_comm _ (C_wave ..), wave_mul]; /-> ⊢ … = 14 * C_wave (K + 2 + 2 * d + (K + 2 + 2 * e)) (μ + ν) u + ((↑K + 2 + 2 * ↑d) * (↑K + 2 + 2 * ↑e) * C_wave (K + 2 + 2 * d + (K + 2 + 2 * e)) (μ + ν) u - 2 * μ * (↑K + 2 + 2 * ↑e) * C_wave (K + 2 + 2 * d + 2 + (K + 2 + 2 * e)) (μ + ν) u - ((↑K + 2 + 2 * ↑d) * (2 * ν) * C_wave (K + 2 + 2 * d + (K + 2 + 2 * e + 2)) (μ + ν) u - 2 * μ * (2 * ν) * C_wave (K + 2 + 2 * d + 2 + (K + 2 + 2 * e + 2)) (μ + ν) u)) / 8 -/ ring_nf
  --> ⊢ (14 + (↑K + 2 + 2 * ↑d) * (↑K + 2 + 2 * ↑e) / 8) * C_gam (K + d + e + 1 + 1) (μ + ν) - ((↑K + 2 + 2 * ↑d) * ν + (↑K + 2 + 2 * ↑e) * μ) / 4 * C_gam (K + d + e + 2 + 1) (μ + ν) - -μ * ν / 2 * C_gam (K + d + e + 3 + 1) (μ + ν) = C_sob (K + 2) d e μ ν
  push_cast [C_sob, C_gam, add_right_comm _ 2, Nat.add_sub_cancel, Nat.factorial]; field_simp; ring
theorem S0_eq {s d t e} : C_S0 K s d t e = ∑ p ∈ range 10, C_om K p ^ 2 * C_sob (K + 2) d e (C_mu p s) (C_mu p t) := by
  rw [C_S0]; split <;> rw [C_Su, if_pos (by omega)]; congr! 2; simp only [C_sob]; /-> h✝ : ¬s ≤ t;  a✝ : x✝ ∈ range 10  ⊢ (long) -/ ring_nf
theorem sobolev {x : ℕ → ℝ} (d : ∀ u, HasDerivAt V (V' u) u) (h : HI (fun u ↦ 14 * V u ^ 2 + V' u ^ 2 / 8) l) (g : ∀ i < n, x i + 1 / 12 ≤ x (i + 1)) : ∑ i ∈ range (n + 1), V (x i) ^ 2 ≤ l := by
  let I (x) := ∫ u in .Iic x, 14 * V u ^ 2 + V' u ^ 2 / 8
  have a (x z) (p : x ≤ z) (q : z ≤ x + 1 / 24) : I x + 12 * ((x + 1 / 24 - z) * V (x + 1 / 24) ^ 2 + (z - x) * V x ^ 2) ≤ I (x + 1 / 24) := by
    replace d (u) := ((hasDerivAt_const_mul 12).sub_const (12 * z)).fun_mul ((d u).fun_mul (d u))
    --> d : ∀ (u : ℝ), HasDerivAt (fun i => (12 * i - 12 * z) * (V i * V i)) (12 * (V u * V u) + (12 * u - 12 * z) * (V' u * V u + V u * V' u)) u
    have := intervalIntegral.sub_le_integral_of_hasDeriv_right_of_le (a := x) (b := x + 1 / 24) (by simp) (HasDerivAt.continuousOn fun u _ ↦ d u) (fun u _ ↦ (d u).hasDerivWithinAt) h.1.integrableOn
      fun u ⟨a, b⟩ ↦ by linear_combination 3 / 2 * (V' u + 4 * V u) ^ 2 * (b.le + p) + 3 / 2 * (V' u - 4 * V u) ^ 2 * (a.le + q)
    --> this : (12 * (x + 1 / 24) - 12 * z) * (V (x + 1 / 24) * V (x + 1 / 24)) - (12 * x - 12 * z) * (V x * V x) ≤ ∫ (y : ℝ) in x..x + 1 / 24, 14 * V y ^ 2 + V' y ^ 2 / 8
    rw [← intervalIntegral.integral_Iic_sub_Iic h.1.integrableOn h.1.integrableOn] at this; /-> this : … ≤ ∫ (x : ℝ) in Set.Iic (x + 1 / 24), 14 * V x ^ 2 + V' x ^ 2 / 8 ∂volume - ∫ (x : ℝ) in Set.Iic x, 14 * V x ^ 2 + V' x ^ 2 / 8 ∂volume -/ linarith
  replace a (x) : I (x - 1 / 24) + V x ^ 2 ≤ I (x + 1 / 24) := by have := a (x - 1 / 24) _ le_rfl (by simp); rw [sub_add_cancel] at this; /-> this : I (x - 1 / 24) + 12 * ((x - (x - 1 / 24)) * V x ^ 2 + (x - 1 / 24 - (x - 1 / 24)) * V (x - 1 / 24) ^ 2) ≤ I x -/ linarith [a x _ (by simp) le_rfl]
  refine le_trans (b := I (x n + 1 / 24)) ?_ (h.2 ▸ setIntegral_le_integral h.1 (.of_forall (by dsimp; /-> ⊢ ∀ (x : ℝ), 0 ≤ 14 * V x ^ 2 + V' x ^ 2 / 8 -/ cont)))
  --> ⊢ ∑ i ∈ range (n + 1), V (x i) ^ 2 ≤ I (x n + 1 / 24)
  induction n with grw [sum_range_succ, ← a, add_le_add_iff_right]
  --> g : ∀ i < 0, x i + 1 / 12 ≤ x (i + 1)  ⊢ ∑ x_1 ∈ range 0, V (x x_1) ^ 2 ≤ I (x 0 - 1 / 24)
  | zero => exact int_nonneg (by cont)
  --> e : (∀ i < n, x i + 1 / 12 ≤ x (i + 1)) → ∑ i ∈ range (n + 1), V (x i) ^ 2 ≤ I (x n + 1 / 24)
  --> g : ∀ i < n + 1, x i + 1 / 12 ≤ x (i + 1)
  --> ⊢ ∑ x_1 ∈ range (n + 1), V (x x_1) ^ 2 ≤ I (x (n + 1) - 1 / 24)
  | succ n e => exact (e (by grind)).trans (setIntegral_mono_set h.1.integrableOn (.of_forall (by dsimp; cont)) (.of_forall fun _ ↦ (by linarith [g n n.lt_add_one] : x n + 1 / 24 ≤ x (n + 1) - 1 / 24).trans'))

theorem ftc (d : ∀ u, HasDerivAt V (V' u) u) (c : Continuous V') : V C_L * cell j 1 43 (C_Xq K m j) (sp C_L j 0 x) =
    ∫ s ~ dx, V' (lx s) * cell j 0 43 (C_Xq K m j) (sp (lx s) j 0 x) + V (lx s) * cell j 0 43 (C_q K m j) (sp (lx s) j 0 x) := by
  obtain ⟨κ, u, p, e⟩ : ∃ κ : _ → ℝ, ∃ u ≥ 0, ∀ c l, cell j 0 43 c (sp l j 0 x) = ∑ α ∈ tet 43, α ▷ c * (κ α.2 * pp α.1 (l - u)) := by
    refine ⟨fun β ↦ if ∑ i ∈ range (3 - j), C_ep 0 (j + i + 1) 0 β.1 β.2 = 0 then ∏ i ∈ range j, pp (C_ep 0 (i + 1) 0 β.1 β.2) (sp 0 j 0 x (i + 1)) else 0, ps j 0 x 0, by rw [ps]; split <;> cont, fun c l ↦ ?_⟩
    --> c : Co;  l : ℝ
    --> ⊢ cell j 0 43 c (sp l j 0 x) = ∑ α ∈ tet 43, c α.1 α.2.1 α.2.2 * ((fun β => if ∑ i ∈ range (3 - j), C_ep 0 (j + i + 1) 0 β.1 β.2 = 0 then ∏ i ∈ range j, pp (C_ep 0 (i + 1) 0 β.1 β.2) (sp 0 j 0 x (i + 1)) else 0) α.2 * pp α.1 (l - ps j 0 x 0))
    simp only [cell, mo, ppp, prod_range_succ', ite_zero_mul, add_right_comm j 1]; rfl
  --> κ : ℕ × ℕ → ℝ;  u : ℝ;  p : u ≥ 0
  --> e : ∀ (c : Co) (l : ℝ), cell j 0 43 c (sp l j 0 x) = ∑ α ∈ tet 43, c α.1 α.2.1 α.2.2 * (κ α.2 * pp α.1 (l - u))
  have this (l) : cell j 0 43 (C_Xq K m j) (sp l j 0 x) = ∑ α ∈ tet 43, α ▷ C_q K m j * (κ α.2 * pp (α.1 + 1) (l - u)) := by
    simp only [e, C_Xq, ← ite_not (_ = 0), C_q, ite_mul, zero_mul, ← sum_filter]; symm; generalize C_q0 = q; clear * -
    --> q : ℕ → ℕ → ℕ → ℕ → ℕ → ℕ → ℝ  ⊢ (long)
    exact sum_reix (fn a b ↦ (a + 1, b)) (fn a b ↦ (a - 1, b)) (by simp only [mem_filter]; om) (by simp only [mem_filter]; om) fun _ _ ↦ rfl
  have _ : Continuous V := Differentiable.continuous (d · |>.differentiableAt)
  simp only [show cell j 1 = cell j 0 from rfl, this]; simp only [e, mul_sum, ← sum_add_distrib, mul_left_comm (V _), mul_left_comm (V' _), ← mul_add]; clear e this
  --> ⊢ ∑ x ∈ tet 43, C_q K m j x.1 x.2.1 x.2.2 * (κ x.2 * (V C_L * pp (x.1 + 1) (C_L - u))) = ∫ s ~ dx, ∑ x ∈ tet 43, C_q K m j x.1 x.2.1 x.2.2 * (κ x.2 * (V' (lx s) * pp (x.1 + 1) (lx s - u) + V (lx s) * pp x.1 (lx s - u)))
  isimp [int_sum, int_const_mul]; congr! 3 with α
  --> α : I3;  a✝ : α ∈ tet 43
  --> ⊢ V C_L * pp (α.1 + 1) (C_L - u) = ∫ x ~ dx, V' (lx x) * pp (α.1 + 1) (lx x - u) + V (lx x) * pp α.1 (lx x - u)
  by_cases l : u < C_L; swap; rw [dx_eq (f := 0) 0 (by simp; grind [pp])]; /-> l : ¬u < C_L  ⊢ V C_L * pp (α.1 + 1) (C_L - u) = ∫ (v : ℝ) in 0..C_L, 0 v -/ simp [pp, l]
  --> l : u < C_L
  have D (z) := (d z).fun_mul ((Px.dp_deriv (α.1 + 1) _).comp_sub_const z u)
  --> D : ∀ (z : ℝ), HasDerivAt (fun i => V i * P_dp (α.1 + 1) (i - u)) (V' z * P_dp (α.1 + 1) (z - u) + V z * if α.1 + 1 = 0 then 0 else P_dp (α.1 + 1 - 1) (z - u)) z
  refine ((dx_io ⟨p, l.le, le_rfl⟩ fun s l _ ↦ ?_).trans ((intervalIntegral.integral_eq_sub_of_hasDerivAt (fun z _ ↦ D z) (by cont)).trans (by simp [pp, l, P_dp]))).symm
  --> s : Act;  l : lx s < C_L;  x✝ : lx s ≠ C_L
  --> ⊢ V' (lx s) * pp (α.1 + 1) (lx s - u) + V (lx s) * pp α.1 (lx s - u) = if u < lx s ∧ lx s < C_L then V' (lx s) * P_dp (α.1 + 1) (lx s - u) + V (lx s) * if α.1 + 1 = 0 then 0 else P_dp (α.1 + 1 - 1) (lx s - u) else 0
  simp [pp, l, ite_add_ite]

variable (h : Facts) (hK : K < 2)
include h hK

theorem sob_le (j) (e : ℕ → ℝ) (k : l ≤ C_L) : ∑ i ∈ range 110, 40 / N_y * C_lw K j * (N_c i / N_w (K + 2) i * (∑ m ∈ range (C_nv K 0), aa K m (C_x i + l) * e m) ^ 2) ≤ q2 K 0 j e := by
  obtain ⟨a, b, c⟩ := (facts_C_Fin h).1; let S := dep (C_nv K 0) fun _ ↦ dep 127 fun _ ↦ range 2; let A : I3 → ℝ := fn m s d ↦ C_A K m s d * e m
  --> a : ∀ K < 2, ∀ i < 110, N_c i / N_w (K + 2) i ≤ ∑ p ∈ range 10, C_om K p ^ 2 * C_wave 0 (C_nu p) (C_x i + C_L) ^ 2
  --> b : ∀ p < 10, 0 ≤ C_nu p;  c : ∀ i < 109, C_x i + 1 / 12 ≤ C_x (i + 1)
  rw [← mul_sum, show q2 K 0 j e = 40 / N_y * C_lw K j * ∑ p ∈ range 10, C_om K p ^ 2 * ∑ α ∈ S, ∑ β ∈ S, A α * A β * C_sob (K + 2) α.2.2 β.2.2 (C_mu p α.2.1) (C_mu p β.2.1) by
    have this (m) (f : ℕ → ℕ → ℝ) : ∑ d ∈ range (if m < C_nq K then 2 else 1), ∑ s ∈ range 127, C_A K m s d * f d s = ∑ s ∈ range 127, ∑ d ∈ range 2, C_A K m s d * f d s := by
      rw [sum_comm]; /-> ⊢ ∑ y ∈ range 127, ∑ x ∈ range (if m < C_nq K then 2 else 1), C_A K m y x * f x y = … -/ split <;> rename_i e <;> nsimp [C_A, e]
    simp only [q2, qf, C_Ph, if_true, C_S2, C_S1, this]; simp only [S0_eq, mul_sum, sum_mul, S, dep_sum]; simp only [sum_dep]
    reix (fn m n s d t e p ↦ (p, m, s, d, n, t, e)) (fn p m s d n t e ↦ (m, n, s, d, t, e, p)); /-> x✝¹ : ℕ × ℕ × ℕ × ℕ × ℕ × ℕ × ℕ;  x✝ : x✝¹ ∈ dep (C_nv K 0) fun a => dep (C_nv K 0) fun a => dep 127 fun a => dep 2 fun a => dep 127 fun a => dep 2 fun a => range 10  ⊢ (long) -/ ring]
  --> ⊢ 40 / N_y * C_lw K j * ∑ i ∈ range 110, N_c i / N_w (K + 2) i * … ≤ 40 / N_y * C_lw K j * ∑ p ∈ range 10, C_om K p ^ 2 * ∑ α ∈ S, ∑ β ∈ S, A α * A β * C_sob (K + 2) α.2.2 β.2.2 (C_mu p α.2.1) (C_mu p β.2.1)
  gcongr 1; grw [a K hK _ (mem_range.1 ‹_›)]; simp only [sum_mul]; rw [sum_comm]; gcongr 1 with p q; replace b := b p (mem_range.1 q)
  --> p : ℕ;  q : p ∈ range 10;  b : 0 ≤ C_nu p
  --> ⊢ ∑ x ∈ range 110, C_om K p ^ 2 * C_wave 0 (C_nu p) (C_x x + C_L) ^ 2 * (∑ m ∈ range (C_nv K 0), aa K m (C_x x + l) * e m) ^ 2 ≤ …
  simp only [mul_assoc (_ ^ 2), ← mul_sum _ _ (_ ^ 2)]; gcongr 1
  --> ⊢ ∑ i ∈ range 110, C_wave 0 (C_nu p) (C_x i + C_L) ^ 2 * (∑ m ∈ range (C_nv K 0), aa K m (C_x i + l) * e m) ^ 2 ≤ …
  refine le_trans (sum_le_sum fun i _ ↦ ?_) (sobolev (x := (C_x · + l)) (V := fun u ↦ ∑ α ∈ S, A α * C_wave (K + 2 + 2 * α.2.2) (C_mu p α.2.1) u) (fun u ↦ .fun_sum fun _ _ ↦ wave_deriv.const_mul _)
    ((HI.sum _ fun α _ ↦ .sum _ fun β _ ↦ (int_sob _ _ _ (by cont)).mul _).congr (fun u ↦ ?_) rfl) fun i l ↦ by linarith [c i l])
  --> i : ℕ;  x✝ : i ∈ range 110
  --> ⊢ … ≤ (∑ α ∈ S, A α * C_wave (K + 2 + 2 * α.2.2) (C_mu p α.2.1) (C_x i + l)) ^ 2
  · grw [show C_wave 0 (C_nu p) _ ≤ C_wave 0 (C_nu p) (C_x i + l) by nsimp [C_wave]; gcongr, ← mul_pow]; apply le_of_eq
    --> ⊢ (C_wave 0 (C_nu p) (C_x i + l) * ∑ m ∈ range (C_nv K 0), aa K m (C_x i + l) * e m) ^ 2 = …
    simp only [S, dep_sum, aa, sum_mul, mul_sum]; congr! 4; rw [C_mu, ← zero_add (K + 2 + _), ← wave_mul, zero_add]; /-> a✝² : x✝² ∈ range (C_nv K 0);  a✝¹ : x✝¹ ∈ range 127;  a✝ : x✝ ∈ range 2  ⊢ C_wave 0 (C_nu p) (C_x i + l) * (C_A K x✝² x✝¹ x✝ * C_wave (K + 2 + 2 * x✝) (1 / C_sg x✝¹) (C_x i + l) * e x✝²) = A (x✝², x✝¹, x✝) * (C_wave 0 (C_nu p) (C_x i + l) * C_wave (K + 2 + 2 * x✝) (1 / C_sg x✝¹) (C_x i + l)) -/ ring
  --> u : ℝ
  --> ⊢ ∑ i ∈ S, ∑ i_1 ∈ S, A i * A i_1 * (14 * (C_wave (K + 2 + 2 * i.2.2) (C_mu p i.2.1) u * C_wave (K + 2 + 2 * i_1.2.2) (C_mu p i_1.2.1) u) + wd' (K + 2 + 2 * i.2.2) (C_mu p i.2.1) u * wd' (K + 2 + 2 * i_1.2.2) (C_mu p i_1.2.1) u / 8) = 14 * (∑ α ∈ S, A α * C_wave (K + 2 + 2 * α.2.2) (C_mu p α.2.1) u) ^ 2 + (∑ i ∈ S, A i * wd' (K + 2 + 2 * i.2.2) (C_mu p i.2.1) u) ^ 2 / 8
  simp only [sq, sum_mul_sum]; simp only [mul_sum, sum_div, ← sum_add_distrib]; congr! 2; /-> x✝¹ : ℕ × ℕ × ℕ;  a✝¹ : x✝¹ ∈ S;  x✝ : ℕ × ℕ × ℕ;  a✝ : x✝ ∈ S  ⊢ (long) -/ ring

omit h in theorem nz_Uo : Nz K 1 (Uo K) := by
  refine ⟨by cont, fun i j x l ↦ ?_⟩; rw [nz, Uo, tens, Real.exp_sum, mul_div_cancel₀ _ (by cont)]; erw [@ord_eq 1 j x C_L, lx_one]; split; /-> i j : ℕ;  x : Pt;  l : j < K + 3;  h✝ : ∀ i < j, 0 < sp C_L j 0 x (i + 1)  ⊢ 1 * ∑ m ∈ range (C_nv K 1), C_V K 1 j i m * EV K 1 m j (sp C_L j 0 x) = ∑ m ∈ range (C_nv K 1), C_V K 1 j i m * EV K 1 m j (sp C_L j 0 x) -/ ring
  --> i j : ℕ;  x : Pt;  l : j < K + 3;  h✝ : ¬∀ i < j, 0 < sp C_L j 0 x (i + 1)
  --> ⊢ 0 * ∑ m ∈ range (C_nv K 1), C_V K 1 j i m * EV K 1 m j (sp C_L j 0 x) = ∑ m ∈ range (C_nv K 1), C_V K 1 j i m * EV K 1 m j (sp C_L j 0 x)
  simp [EV_pol, cell_eq (by omega : j < 4) fun _ ↦ sp_top, show ¬∀ i ≤ j, 0 < sp C_L j 0 x i from fun h ↦ ‹¬_› fun _ ↦ h _]

theorem Is.nz_sub {n} (H : Is K n) (hj : j < K + 3) : nz (Mr (K + 2) (acts N_y) n n - Uo K) i j x =
    2 ^ (K + 2 - j) * C_unit K i j * ∫ s ~ dx, ∑ m ∈ range (C_nv K 0), aa K m (C_x i + lx s) * EV K 0 m j (sp (lx s) j 0 x) := by
  have this (F) : nz (F - Uo K) i j x = -nz (Uo K) i j x + nz F i j x := by dsimp [nz]; /-> ⊢ ord 1 j x * (tens (fun s => Real.exp (lx s)) j x * (F i j x - Uo K i j x)) = -(ord 1 j x * (tens (fun s => Real.exp (lx s)) j x * Uo K i j x)) + ord 1 j x * (tens (fun s => Real.exp (lx s)) j x * F i j x) -/ ring
  simp only [this, C_nv, if_true, sum_range_add _ _ (C_np K)]; rw [int_add, mul_add]; congr 1
  --> ⊢ -nz (Uo K) i j x = 2 ^ (K + 2 - j) * C_unit K i j * ∫ x_1 ~ dx, ∑ x_2 ∈ range (C_nq K + C_nq K), aa K x_2 (C_x i + lx x_1) * EV K 0 x_2 j (sp (lx x_1) j 0 x)
  · simp only [(nz_Uo hK).2 i j x hj, sum_range_add, ← sum_add_distrib]; rw [int_sum, mul_sum, ← sum_neg_distrib]; refine sum_congr rfl fun m l ↦ ?_; replace l : m < C_nq K := mem_range.1 l
    --> m : ℕ
    --> ⊢ -(C_V K 1 j i m * EV K 1 m j (sp C_L j 0 x)) = 2 ^ (K + 2 - j) * C_unit K i j * ∫ x_1 ~ dx, aa K m (C_x i + lx x_1) * EV K 0 m j (sp (lx x_1) j 0 x) + aa K (C_nq K + m) (C_x i + lx x_1) * EV K 0 (C_nq K + m) j (sp (lx x_1) j 0 x)
    simp (disch := omega) only [EV_pol]; unfold C_pol; nsimp [aa, C_A, l, C_V, C_V_, C_V0, C_ws, le_self_add.not_gt, add_lt_add_iff_left, Nat.add_sub_cancel_left]
    rw [mul_assoc, ftc (fun u ↦ .fun_sum fun s _ ↦ (wave_deriv.comp_const_add (C_x i) u).const_mul _) (by cont), ← mul_neg, ← integral_neg]; congr 1; icongr s
    --> s : Act  ⊢ (long)
    simp only [neg_add, ← neg_mul, ← sum_neg_distrib, wd']; congr! 3; /-> a✝ : x✝ ∈ range 127  ⊢ -C_v K m x✝ * (↑(K + 2) * C_wave (K + 2) (1 / C_sg x✝) (C_x i + lx s) - 2 * (1 / C_sg x✝) * C_wave (K + 2 + 2) (1 / C_sg x✝) (C_x i + lx s)) = C_v K m x✝ * -↑(K + 2) * C_wave (K + 2 + 0) (1 / C_sg x✝) (C_x i + lx s) + C_v K m x✝ * (2 / C_sg x✝) * C_wave (K + 2 + 2) (1 / C_sg x✝) (C_x i + lx s) -/ ring
  --> ⊢ nz (Mr (K + 2) (acts N_y) n n) i j x = 2 ^ (K + 2 - j) * C_unit K i j * ∫ x_1 ~ dx, ∑ x_2 ∈ range (C_np K), aa K (C_nq K + C_nq K + x_2) (C_x i + lx x_1) * EV K 0 (C_nq K + C_nq K + x_2) j (sp (lx x_1) j 0 x)
  rw [nz, H.Mr_eq h hK, acts_dx]; simp only [← int_const_mul]; apply integral_congr_ae; filter_upwards [ae_dx (ps j 0 x 0 + sp 0 j 0 x 2)] with l ⟨p, q, w⟩
  --> l : Act;  p : 0 < lx l;  q : lx l < C_L;  w : ¬lx l = ps j 0 x 0 + sp 0 j 0 x 2
  --> ⊢ ord 1 j x * (tens (fun s => Real.exp (lx s)) j x * (Hx.pwr (K + 2) i j * (2 / N_y * ∑ r ∈ range (C_nr K), ∑ r' ∈ range (C_nr K), (∑ s ∈ range 127, C_F2 K r r' s * (Real.exp (-(N_t i * (l.val / C_sg s))) / C_sg s ^ (K + 2))) * LM K r r' l j x))) = 2 ^ (K + 2 - j) * C_unit K i j * ∑ x_1 ∈ range (C_np K), aa K (C_nq K + C_nq K + x_1) (C_x i + lx l) * EV K 0 (C_nq K + C_nq K + x_1) j (sp (lx l) j 0 x)
  have e (m) : ¬C_nq K + C_nq K + m < C_nq K := by omega
  unfold EV SS nww C_big; nsimp [aa, C_A, e, le_self_add.not_gt, le_self_add, and_self, Nat.add_sub_cancel_left]; clear this e
  --> ⊢ … = 2 ^ (K + 2 - j) * C_unit K i j * ∑ x_1 ∈ range (C_np K), (∑ x ∈ range 127, (∑ x_2 ∈ range (C_nr K), ∑ x_3 ∈ range (C_nr K), if C_pair x_2 x_3 = x_1 then C_F2 K x_2 x_3 x else 0) / C_sg x ^ (K + 2) * C_wave (K + 2 + 0) (1 / C_sg x) (C_x i + lx l)) * ∑ x_2 ∈ range (K + 1), cell j 0 43 (fun a b c => PP K x_1 j x_2 a b c) (tw x_2 (sp (lx l) j 0 x))
  generalize z : (fun m ↦ ∑ w ∈ range (K + 1), cell j 0 43 (PP K m j w) (tw w (sp (lx l) j 0 x))) = Z; simp only [congrFun z]
  --> Z : ℕ → ℝ;  z : (fun m => ∑ w ∈ range (K + 1), cell j 0 43 (PP K m j w) (tw w (sp (lx l) j 0 x))) = Z
  --> ⊢ … = 2 ^ (K + 2 - j) * C_unit K i j * ∑ x ∈ range (C_np K), (∑ x_1 ∈ range 127, (∑ x_2 ∈ range (C_nr K), ∑ x_3 ∈ range (C_nr K), if C_pair x_2 x_3 = x then C_F2 K x_2 x_3 x_1 else 0) / C_sg x_1 ^ (K + 2) * C_wave (K + 2 + 0) (1 / C_sg x_1) (C_x i + lx l)) * Z x
  simp only [sum_div, sum_mul, mul_sum, sum_comm (t := range (C_nr K)) (s := range 127), sum_comm (s := range (C_np K))]; congr! 3 with a u b v s
  --> a : ℕ;  u : a ∈ range (C_nr K);  b : ℕ;  v : b ∈ range (C_nr K);  s : ℕ;  a✝ : s ∈ range 127
  --> ⊢ ord 1 j x * (tens (fun s => Real.exp (lx s)) j x * (Hx.pwr (K + 2) i j * (2 / N_y * (C_F2 K a b s * … * LM K a b l j x)))) = ∑ i_1 ∈ range (C_np K), 2 ^ (K + 2 - j) * C_unit K i j * ((if C_pair a b = i_1 then C_F2 K a b s else 0) / C_sg s ^ (K + 2) * C_wave (K + 2 + 0) (1 / C_sg s) (C_x i + lx l) * Z i_1)
  rw [sum_eq_single_of_mem _ (mem_range.2 ((facts_C_Pol h).1 K hK a (mem_range.1 u) b (mem_range.1 v)).1) fun _ _ e ↦ by simp [e.symm], if_pos rfl]
  --> ⊢ … = 2 ^ (K + 2 - j) * C_unit K i j * (C_F2 K a b s / C_sg s ^ (K + 2) * … * Z (C_pair a b))
  have := LM_eq (x := x) h hK u v hj ⟨p, q.le⟩ (w ∘ eq_add_of_sub_eq'); rw [congrFun z] at this
  --> this : ord 1 j x * (tens (fun s => Real.exp (lx s)) j x * LM K a b l j x) = 2 ^ (K + 2 - j) * Real.exp (lx l) ^ (K + 2) * Z (C_pair a b)
  isimp [C_wave, Real.exp_sub, Real.exp_nat_mul, mul_add (2 : ℝ), Real.exp_add, ← val_eq, C_unit, Hx.pwr, if_pos (Nat.le_of_lt_succ hj), C_x, mul_div_cancel₀, Real.exp_log, Real.exp_neg, mul_pow]
  field_simp; /-> ⊢ ord 1 j x * tens (fun s => Real.exp (lx s)) j x * C_F2 K a b s * LM K a b l j x = C_F2 K a b s * 2 ^ (K + 2 - j) * Real.exp (lx l) ^ (K + 2 + 0) * Z (C_pair a b) -/ linear_combination C_F2 K a b s * this

theorem Is.slide {n} (H : Is K n) : nrm (C_W K 2) (Mr (K + 2) (acts N_y) n n - Uo K) ≤ √(C_Q K 0) := Real.sqrt_le_sqrt <| by
  --> ⊢ ip (C_W K 2) (Mr (K + 2) (acts N_y) n n - Uo K) (Mr (K + 2) (acts N_y) n n - Uo K) ≤ C_Q K 0
  rw [ip_nz hK (by omega) (by cont) fun i j l x e ↦ (H.nz_sub h hK l).trans <| mul_eq_zero_of_right _ <| integral_eq_zero_of_ae <| (ae_dx 0).mono fun s k ↦
    sum_eq_zero fun m _ ↦ mul_eq_zero_of_right _ <| EV_zero hK (by omega) fun p ↦ e (p.trans (sub_lt_sub_right k.2.1 _))]
  --> ⊢ ∑ j ∈ range (K + 3), ∑ i ∈ range 110, C_cW K 2 i j * (2 ^ j * ∫ x ~ cube dx j, nz (Mr (K + 2) (acts N_y) n n - Uo K) i j x * nz (Mr (K + 2) (acts N_y) n n - Uo K) i j x) ≤ C_Q K 0
  refine sum_le_sum fun j l ↦ ?_; rw [mem_range] at l; simp only [H.nz_sub h hK l]; clear H
  --> j : ℕ;  l : j < K + 3
  --> ⊢ ∑ x ∈ range 110, C_cW K 2 x j * (2 ^ j * ∫ x_1 ~ cube dx j, (2 ^ (K + 2 - j) * C_unit K x j * ∫ s ~ dx, ∑ m ∈ range (C_nv K 0), aa K m (C_x x + lx s) * EV K 0 m j (sp (lx s) j 0 x_1)) * (2 ^ (K + 2 - j) * C_unit K x j * ∫ s ~ dx, ∑ m ∈ range (C_nv K 0), aa K m (C_x x + lx s) * EV K 0 m j (sp (lx s) j 0 x_1))) ≤ (if True ∧ j = K + 2 then C_L else 1) * ∑ w ∈ range (C_nc K 0 j), C_job (1 - j / 2) (2 - w) 0 (1 - j % 2) K
  have P (e) : 0 ≤ q2 K 0 j e := (sob_le h hK j e le_rfl).trans' (by cont)
  have t : tot dx = C_L := by simpa [tot] using @int_dx 1
  grw [← QF_le h hK three_pos l P]; trans ∫ s ~ dx, ∫ x ~ cube dx j, q2 K 0 j (EV K 0 · j (sp (lx s) j 0 x))
  --> ⊢ … ≤ ∫ s ~ dx, ∫ x ~ cube dx j, q2 K 0 j fun x_1 => EV K 0 x_1 j (sp (lx s) j 0 x)
  · refine le_trans ?_ (integral_mono_ae (by cont) (by cont) ((ae_dx 0).mono fun s k ↦ int_mono fun x ↦ sob_le h hK j _ k.2.1.le))
    --> ⊢ … ≤ ∫ x ~ dx, ∫ x_1 ~ cube dx j, ∑ i ∈ range 110, 40 / N_y * C_lw K j * (N_c i / N_w (K + 2) i * (∑ m ∈ range (C_nv K 0), aa K m (C_x i + lx x) * EV K 0 m j (sp (lx x) j 0 x_1)) ^ 2)
    rw [int_swap]; (conv_rhs => simp (disch := cont) only [int_sum]); simp only [int_const_mul, ← sq, mul_pow]; gcongr 1 with i
    --> i : ℕ;  a✝ : i ∈ range 110
    --> ⊢ C_cW K 2 i j * (2 ^ j * ((2 ^ (K + 2 - j)) ^ 2 * C_unit K i j ^ 2 * ∫ x ~ cube dx j, (∫ s ~ dx, ∑ m ∈ range (C_nv K 0), aa K m (C_x i + lx s) * EV K 0 m j (sp (lx s) j 0 x)) ^ 2)) ≤ 40 / N_y * C_lw K j * (N_c i / N_w (K + 2) i * ∫ x ~ cube dx j, ∫ x_1 ~ dx, (∑ m ∈ range (C_nv K 0), aa K m (C_x i + lx x_1) * EV K 0 m j (sp (lx x_1) j 0 x)) ^ 2)
    have c (f) (_ : BM f) : (∫ s ~ dx, f s) ^ 2 ≤ C_L * ∫ s ~ dx, f s ^ 2 := by simpa [← t, tot] using int_mul_sq_le (μ := dx) (.const 1) ‹_›
    grw [c _ (by cont), int_const_mul]; simp only [← mul_assoc]; gcongr 1
    --> ⊢ C_cW K 2 i j * 2 ^ j * (2 ^ (K + 2 - j)) ^ 2 * C_unit K i j ^ 2 * C_L ≤ 40 / N_y * C_lw K j * (N_c i / N_w (K + 2) i)
    nsimp [C_cW, C_W, N_W, Nat.le_of_lt_succ l, C_unit, C_lw, C_L, C_x, Real.exp_half]; isimp [Real.exp_log, div_pow, pow_right_comm _ _ 2, Real.sq_sqrt]
    --> ⊢ N_c i * N_t i ^ j * (1 / (N_w (K + 2) i * N_t i ^ (K + 2 - j) / ↑(K + 2 - j).factorial)) * 2 ^ j * (2 ^ 2) ^ (K + 2 - j) * ((2 / N_y * N_t i ^ (K + 2 - j)) ^ 2 / ↑(K + 2 - j).factorial ^ 2 / N_t i ^ (K + 2)) * (10 * N_y) ≤ 40 / N_y * (4 ^ (K + 2 - j) * 2 ^ j / ↑(K + 2 - j).factorial) * (N_c i / N_w (K + 2) i)
    rw [← pow_sub_mul_pow _ (Nat.le_of_lt_succ l)]; field_simp; norm_num; /-> ⊢ 4 * 4 ^ (K + 2 - j) * 10 ≤ 40 * 4 ^ (K + 2 - j) -/ linarith
  --> ⊢ (∫ s ~ dx, ∫ x ~ cube dx j, q2 K 0 j fun x_1 => EV K 0 x_1 j (sp (lx s) j 0 x)) ≤ … * QF K 0 j (C_dim K 0 j) C_L
  rw [dx_eq 0 fun s p q _ ↦ int_q2 hK (by omega) p q.le]; obtain rfl | e := eq_or_ne j (K + 2)
  --> l : K + 2 < K + 3;  P : ∀ (e : ℕ → ℝ), 0 ≤ q2 K 0 (K + 2) e
  --> ⊢ ∫ (v : ℝ) in 0..C_L, QF K 0 (K + 2) (K + 2) v ≤ (if True ∧ K + 2 = K + 2 then C_L else 1) * QF K 0 (K + 2) (C_dim K 0 (K + 2)) C_L
  · refine (intervalIntegral.integral_mono_on (g := fun _ ↦ QF K 0 (K + 2) (K + 2) C_L) (by cont) (by cont) (by cont) fun u k ↦ sub_nonneg.1 ?_).trans (by simp [C_dim])
    --> u : ℝ;  k : u ∈ Set.Icc 0 C_L  ⊢ 0 ≤ QF K 0 (K + 2) (K + 2) C_L - QF K 0 (K + 2) (K + 2) u
    rw [← int_QF]; /-> ⊢ 0 ≤ ∫ (l : ℝ) in u..C_L, QF K 0 (K + 2) (K + 1) l -/ exact intervalIntegral.integral_nonneg k.2 fun v q ↦ by have := k.1.trans q.1; rw [QF_eq hK (by omega)]; /-> v : ℝ;  q : v ∈ Set.Icc u C_L;  this : 0 ≤ v  ⊢ 0 ≤ ∑ w ∈ range (C_nc K 0 (K + 2)), v ^ (K + 1) / ↑(C_nc K 0 (K + 2)) * ∑ γ ∈ tetv (K + 1) 43, ↑(C_wt (K + 1) γ.1 γ.2.1 γ.2.2) * q2 K 0 (K + 2) fun m => ∑ α ∈ tet 43, AA K 0 m (K + 2) w v α.1 α.2.1 α.2.2 * hk (K + 1) (sw (C_nc K 0 (K + 2) - 1) α) γ -/ cont
  --> e : j ≠ K + 2
  --> ⊢ ∫ (v : ℝ) in 0..C_L, QF K 0 j j v ≤ (if True ∧ j = K + 2 then C_L else 1) * QF K 0 j (C_dim K 0 j) C_L
  rw [int_QF, show C_dim K 0 j = j + 1 from min_eq_left (by omega : j + 1 ≤ K + 2)]; simp [e]; /-> ⊢ 0 ≤ QF K 0 j (j + 1) 0 -/ simp [QF, qf, BB, P_dp]

end AP.Cx
end
end

section -- C.Main
/-! `Cert 2` and `Cert 3`. -/

open MeasureTheory Finset Numerics

noncomputable section
set_option maxHeartbeats 400000

namespace AP.Cx
open Ex Nx

theorem cert (h : Facts) {k} (l : k = 2 ∨ k = 3) (nn : ip (N_W k) No No ≤ S_nn k) (mm : ip (N_W k)⁻¹ (Mo k) (Mo k) ≤ S_mm k) : ∃ n, Cert k No (Mo k) n (N_sg k) (N_tau k) (N_cert k) := by
  unfold N_sg N_tau N_cert; simp only [l, if_true]; obtain ⟨K, hK, rfl⟩ : ∃ K < 2, k = K + 2 := ⟨k - 2, by omega⟩
  --> ⊢ ∃ n, Cert (K + 2) No (Mo (K + 2)) n (fun a => C_sg a) (fun a => C_tau (K + 2) a) fun e => C_cert (K + 2) e
  have ⟨n, H, T⟩ := exists_rep h hK; have F (e) (l : e < 9 ∧ _) := (((facts_C_Fin h).2.1 K hK).2 e l.1).resolve_left l.2
  --> n : Nx.Rep;  H : Is K n
  --> T : ∀ (f : Act → ℝ), BM f → (∀ (s : Act), 0 ≤ f s) → ∫ z ~ n.1 + n.2, f z.1 * ∏ a ∈ range (K + 2), √(z.2 a).val ≤ ∑ a ∈ range 64, C_tau (K + 2) a * f (clip (C_sg a))
  --> F : ∀ (e : ℕ), e < 9 ∧ ¬(e < 5 ∧ e % 2 = 0) → C_res K e ≤ C_cert (K + 2) e
  have N : Nz K 2 (Nr n) := ⟨by cont, fun _ _ _ ↦ H.nz_Nr h hK⟩; have U := nz_Uo hK
  --> U : Nz K 1 (Uo K)
  have a (f) {F G s} (H : Nz K (2 - f / 2) F) (e : G = if f = 0 then No else Mo (K + 2)) (k : ip (C_W K f) G G ≤ s) (l : f = 0 ∨ f = 2) :
      nrm (C_W K f) (F - G) ≤ √(C_Q K (2 - f / 2) - 2 * C_dot K f + s) := Real.sqrt_le_sqrt <| by
    --> f : ℕ;  F G : Fock;  s : ℝ;  H : Nz K (2 - f / 2) F;  e : G = if f = 0 then No else Mo (K + 2)
    --> k : ip (C_W K f) G G ≤ s;  l : f = 0 ∨ f = 2
    --> ⊢ ip (C_W K f) (F - G) (F - G) ≤ C_Q K (2 - f / 2) - 2 * C_dot K f + s
    have := H.1; have _ : BF G := by rw [e]; /-> this : ∀ (i j : ℕ), BM (F i j)  ⊢ ∀ (i j : ℕ), BM ((if f = 0 then No else Mo (K + 2)) i j) -/ split <;> cont
    --> this : ∀ (i j : ℕ), BM (F i j)
    grw [← k, ← H.dot h hK (by omega), ← H.sq h hK (by omega) (by omega), ← e, show 4 - _ = f by omega, ip_sub, sub_ip, sub_ip, @ip_comm _ G F]; /-> ⊢ ip (C_W K f) F F - ip (C_W K f) F G - (ip (C_W K f) F G - ip (C_W K f) G G) ≤ ip (C_W K f) F F - 2 * ip (C_W K f) F G + ip (C_W K f) G G -/ linear_combination
  refine ⟨n, H.symm hK, T, (F 1 ?_).trans' ?_, (F 3 ?_).trans' ?_, (F 5 ?_).trans' ?_, (F 6 ?_).trans' ?_, (F 7 ?_).trans' ?_, (F 8 ?_).trans' ?_⟩ <;> clear F T
  --> ⊢ 1 < 9 ∧ ¬(1 < 5 ∧ 1 % 2 = 0)
  all_goals first | decide | nsimp [C_res, show (N_W (K + 2))⁻¹ = C_W K 2 by ext; simp [C_W]] at mm ⊢
  --> mm : ip (C_W K 2) (Mo (K + 2)) (Mo (K + 2)) ≤ S_mm (K + 2)
  --> ⊢ |Gr (K + 2) (acts N_y) n n n - C_cert (K + 2) 0| ≤ |C_G K 0 0 + C_cert (K + 2) 0| + C_G K 0 1
  · exact (abs_sub_le _ (-C_G K 0 0) _).trans (by grw [sub_neg_eq_add, ← H.Gr h hK two_pos, add_comm, ← neg_add', abs_neg]; /-> ⊢ |C_G K 0 0 + C_cert (K + 2) 0| + |Gr (K + 2) (acts N_y) n n n + C_G K 0 0| ≤ |C_G K 0 0 + C_cert (K + 2) 0| + |Gr (K + 2) (lam 0) n n n + C_G K 0 0| -/ rfl)
  --> mm : ip (C_W K 2) (Mo (K + 2)) (Mo (K + 2)) ≤ S_mm (K + 2)
  --> ⊢ |Gr (K + 2) (pt (clip (Real.exp (N_y * 20)))) n n n - C_cert (K + 2) 2| ≤ |C_G K 1 0 + C_cert (K + 2) 2| + C_G K 1 1
  · exact (abs_sub_le _ (-C_G K 1 0) _).trans (by grw [sub_neg_eq_add, ← H.Gr h hK one_lt_two, add_comm, ← neg_add', abs_neg, Sx.CC_eq, show clip Sx.CC = _ from @clip_self Sx.Cc]; /-> ⊢ |C_G K 1 0 + C_cert (K + 2) 2| + |Gr (K + 2) (pt Sx.Cc) n n n + C_G K 1 0| ≤ |C_G K 1 0 + C_cert (K + 2) 2| + |Gr (K + 2) (lam 1) n n n + C_G K 1 0| -/ rfl)
  --> mm : ip (C_W K 2) (Mo (K + 2)) (Mo (K + 2)) ≤ S_mm (K + 2)
  --> ⊢ |ip 1 (Mo (K + 2)) (Nr n) - C_cert (K + 2) 4| ≤ |C_dot K 1 - C_cert (K + 2) 4|
  · rw [ip_comm, ← N.dot (f := 1) h hK (by simp)]; /-> ⊢ |ip 1 (Nr n) (Mo (K + 2)) - C_cert (K + 2) 4| ≤ |ip (C_W K 1) (Nr n) (if 1 = 0 then No else Mo (K + 2)) - C_cert (K + 2) 4| -/ rfl
  --> mm : ip (C_W K 2) (Mo (K + 2)) (Mo (K + 2)) ≤ S_mm (K + 2)
  --> ⊢ nrm (N_W (K + 2)) (Nr n - No) ≤ √(C_Q K 2 - 2 * C_dot K 0 + S_nn (K + 2))
  · exact a 0 N rfl nn (by simp)
  --> mm : ip (C_W K 2) (Mo (K + 2)) (Mo (K + 2)) ≤ S_mm (K + 2)
  --> ⊢ nrm (C_W K 2) (Mr (K + 2) (acts N_y) n n - Mo (K + 2)) ≤ √(C_Q K 0) + √(C_Q K 1 - 2 * C_dot K 2 + S_mm (K + 2))
  · exact (nrm_tri _ ⟨by cont, U.1⟩).trans (add_le_add (H.slide h hK) (a 2 U rfl mm (by simp)))
  --> mm : ip (C_W K 2) (Mo (K + 2)) (Mo (K + 2)) ≤ S_mm (K + 2)
  --> ⊢ nrm (C_W K 2) (Mo (K + 2)) ≤ √(S_mm (K + 2))
  exact Real.sqrt_le_sqrt mm

end AP.Cx
end
end

section -- Core.Shape
open MeasureTheory Filter Topology

noncomputable section
set_option maxHeartbeats 200000

namespace AP

/-! The tails as vectors of a Hilbert space. -/

open scoped RealInnerProductSpace

/-- `L²(ℝ)`. -/
def H : Type := Lp ℝ 2 (volume : Measure ℝ)
instance : NormedAddCommGroup H := Lp.instNormedAddCommGroup
instance : InnerProductSpace ℝ H := L2.innerProductSpace
instance : CompleteSpace H := Lp.instCompleteSpace

/-- `1_(0,a]`. -/
def ind (a : ℝ) : H := indicatorConstLp (s := Set.Ioc 0 a) 2 measurableSet_Ioc measure_Ioc_lt_top.ne 1

theorem inner_ind' (a b : ℝ) : ⟪ind a, ind b⟫ = max (min a b) 0 :=
  (L2.real_inner_indicatorConstLp_one_indicatorConstLp_one _ _ _ _).trans (by simp [Set.Ioc_inter_Ioc])

theorem exists_test' {g : ℝ → ℝ} (hg : MemLp g 2 (volume.restrict (.Ioc 1 250000))) :
    ∃ w : H, ‖w‖ ^ 2 = ∫ s in 1..250000, g s ^ 2 ∧ ∀ a : Act, ⟪ind a.val, w⟫ = ∫ s in 1..a.val, g s := by
  have h := (memLp_indicator_iff_restrict measurableSet_Ioc).2 hg
  --> h : MemLp ((Set.Ioc 1 250000).indicator g) 2 volume
  refine ⟨h.toLp, (real_inner_self_eq_norm_sq _).symm.trans ?_, fun a ↦ (L2.inner_indicatorConstLp_one ..).trans ?_⟩
  --> ⊢ ⟪MemLp.toLp ((Set.Ioc 1 250000).indicator g) h, MemLp.toLp ((Set.Ioc 1 250000).indicator g) h⟫ = ∫ (s : ℝ) in 1..250000, g s ^ 2
  · rw [intervalIntegral.integral_of_le (by cont), ← integral_indicator measurableSet_Ioc]
    --> ⊢ … = ∫ (x : ℝ), (Set.Ioc 1 250000).indicator (fun x => g x ^ 2) x ∂volume
    exact integral_congr_ae (h.coeFn_toLp.mono fun s e ↦ by simp [e, Set.indicator])
  --> a : Act
  --> ⊢ ∫ (x : ℝ) in Set.Ioc 0 a.val, ↑↑(MemLp.toLp ((Set.Ioc 1 250000).indicator g) h) x = ∫ (s : ℝ) in 1..a.val, g s
  · rw [integral_congr_ae h.coeFn_toLp.restrict, setIntegral_indicator measurableSet_Ioc, intervalIntegral.integral_of_le a.2]
    --> ⊢ ∫ (x : ℝ) in Set.Ioc 0 a.val ∩ Set.Ioc 1 250000, g x = ∫ (x : ℝ) in Set.Ioc 1 a.val, g x ∂volume
    simp [Set.Ioc_inter_Ioc, a.3]

attribute [irreducible] ind

variable {X P ι : Type*} [TopologicalSpace X] [MeasurableSpace X] [Cpt X] [TopologicalSpace P] {μ : Law X} {f : X → H} {v w : H} {a b c : ℝ}
  {l : Act} {Φ Ψ Θ : Survey}

@[ipush] theorem inner_ind (ha : 0 ≤ a := by cont) (hb : 0 ≤ b := by cont) : ⟪ind a, ind b⟫ = min a b :=
  (inner_ind' a b).trans (max_eq_left (le_min ha hb))

theorem continuous_of_gram {u : P → H} (h : Continuous fun p : P × P ↦ ⟪u p.1, u p.2⟫) : Continuous u := by
  refine continuous_iff_continuous_dist.2 ?_
  --> ⊢ Continuous[instTopologicalSpaceProd, _] fun x => dist (u x.1) (u x.2)
  simp only [dist_eq_norm, norm_eq_sqrt_real_inner, real_inner_sub_sub_self]; /-> ⊢ Continuous[instTopologicalSpaceProd, _] fun x => √(⟪u x.1, u x.1⟫ - 2 * ⟪u x.1, u x.2⟫ + ⟪u x.2, u x.2⟫) -/ cont
@[fun_prop] theorem continuous_ind : Continuous ind := continuous_of_gram (by simp only [inner_ind']; /-> ⊢ Continuous fun p => max (min p.1 p.2) 0 -/ cont)

/-- The Bochner integral in `H`. -/
def hint (μ : Law X) (f : X → H) : H := ∫ x, f x ∂μ
theorem integrable_H (hf : Continuous f) : Integrable f μ := hf.integrable_of_hasCompactSupport (.of_compactSpace _)
@[ipush] theorem inner_hint (hf : Continuous f := by cont) : ⟪w, hint μ f⟫ = ∫ x ~ μ, ⟪w, f x⟫ := (integral_inner (integrable_H hf) w).symm
@[ipush] theorem hint_inner (hf : Continuous f := by cont) : ⟪hint μ f, w⟫ = ∫ x ~ μ, ⟪f x, w⟫ := by ipush [real_inner_comm w]
@[ipush] theorem map_hint {T : H →L[ℝ] H} (hf : Continuous f := by cont) : T (hint μ f) = hint μ fun x ↦ T (f x) :=
  (T.integral_comp_comm (integrable_H hf)).symm
@[fun_prop] theorem continuous_hint {μ : P → Law X} {f : P → X → H} (h : Continuous μ) (hf : Continuous fun p : P × X ↦ f p.1 p.2) :
    Continuous fun p ↦ hint (μ p) (f p) := continuous_of_gram (by ipush; /-> ⊢ Continuous[instTopologicalSpaceProd, _] fun p => ∫ x ~ μ p.2, ∫ x_1 ~ μ p.1, ⟪f p.1 x_1, f p.2 x⟫ -/ cont)

theorem norm_sum_sq (s : Finset ι) (c : ι → ℝ) (u : ι → H) : ‖∑ i ∈ s, c i • u i‖ ^ 2 = ∑ i ∈ s, ∑ j ∈ s, c i * c j * ⟪u i, u j⟫ := by
  rw [← real_inner_self_eq_norm_sq, sum_inner]; /-> ⊢ ∑ i ∈ s, ⟪c i • u i, ∑ i ∈ s, c i • u i⟫ = ∑ i ∈ s, ∑ j ∈ s, c i * c j * ⟪u i, u j⟫ -/ simp_rw [inner_sum, real_inner_smul_left, real_inner_smul_right, mul_assoc]

theorem exists_op (u w : ι → H) {K : ℝ} (hK : 0 ≤ K) (h : ∀ s (c : ι → ℝ), ‖∑ i ∈ s, c i • w i‖ ≤ K * ‖∑ i ∈ s, c i • u i‖) :
    ∃ T : H →L[ℝ] H, (∀ v, ‖T v‖ ≤ K * ‖v‖) ∧ ∀ i, T (u i) = w i := by
  let U := Finsupp.linearCombination ℝ u
  let W := Finsupp.linearCombination ℝ w
  let R := U.range.topologicalClosure
  let e := U.codRestrict R fun c ↦ subset_closure ⟨c, rfl⟩
  have d : DenseRange e := Subtype.dense_iff.2 (closure_mono fun _ ⟨c, h⟩ ↦ ⟨_, ⟨c, rfl⟩, h⟩)
  have k (c) : ‖W c‖ ≤ K * ‖e c‖ := h c.support c
  refine ⟨W.extendOfNorm e ∘L R.orthogonalProjectionOnto, fun v ↦ (W.norm_extendOfNorm_apply_le d K k _).trans
    (mul_le_mul_of_nonneg_left (R.norm_orthogonalProjectionOnto_apply_le v) hK), fun i ↦ ?_⟩
  --> i : ι  ⊢ (W.extendOfNorm e ∘SL R.orthogonalProjectionOnto) (u i) = w i
  have := W.extendOfNorm_eq d ⟨K, k⟩ (.single i 1)
  --> this : (W.extendOfNorm e) (e fun₀ | i => 1) = W fun₀ | i => 1
  rw [← R.orthogonalProjectionOnto_mem_subspace_eq_self (e _)] at this
  --> this : (W.extendOfNorm e) (R.orthogonalProjectionOnto ↑(e fun₀ | i => 1)) = W fun₀ | i => 1
  rw [show (e (.single i 1) : H) = u i from (Finsupp.linearCombination_single ..).trans (one_smul ..)] at this
  --> this : (W.extendOfNorm e) (R.orthogonalProjectionOnto (u i)) = W fun₀ | i => 1
  exact this.trans (by simp [W])

theorem exists_op_hint (u : ι → H) (w : ι → X → H) (K : X → ℝ) (μ : Law X)
    (h : ∀ x s (c : ι → ℝ), ‖∑ i ∈ s, c i • w i x‖ ^ 2 ≤ K x ^ 2 * ‖∑ i ∈ s, c i • u i‖ ^ 2)
    (K0 : ∀ x, 0 ≤ K x := by cont) (hK : Continuous K := by cont) (hw : ∀ i, Continuous (w i) := by cont) :
    ∃ T : H →L[ℝ] H, (∀ v, ‖T v‖ ≤ (∫ x ~ μ, K x) * ‖v‖) ∧ ∀ i, T (u i) = hint μ (w i) := by
  refine exists_op _ _ (by cont) fun s c ↦ ?_
  --> s : Finset ι;  c : ι → ℝ  ⊢ ‖∑ i ∈ s, c i • hint μ (w i)‖ ≤ (∫ x ~ μ, K x) * ‖∑ i ∈ s, c i • u i‖
  have : ∑ i ∈ s, c i • hint μ (w i) = hint μ fun x ↦ ∑ i ∈ s, c i • w i x :=
    ext_inner_left ℝ fun v ↦ by ipush [inner_sum, real_inner_smul_right]; /-> v : H  ⊢ ∑ x ∈ s, c x * ∫ x_1 ~ μ, ⟪v, w x x_1⟫ = ∫ x ~ μ, ∑ x_1 ∈ s, c x_1 * ⟪v, w x_1 x⟫ -/ isplit
  rw [this, ← int_mul_const]
  --> ⊢ ‖hint μ fun x => ∑ i ∈ s, c i • w i x‖ ≤ ∫ x ~ μ, K x * ‖∑ i ∈ s, c i • u i‖
  exact norm_integral_le_of_norm_le (by cont) (.of_forall fun x ↦ le_of_sq_le_sq (mul_pow (K x) .. ▸ h x s c) (by cont))

/-- The tail `v`. Its centred version `v₁` is `vec Φ - ind 1`. -/
def vec (Φ : Survey) : H := hint Φ.law fun a ↦ ind a.val

@[fun_prop] theorem continuous_vec : Continuous vec := by cont
theorem inner_vec_eq : ⟪w, vec Φ⟫ = ∫ a ~ Φ.law, ⟪w, ind a.val⟫ := inner_hint
theorem inner_vec_ind (h : 0 ≤ c := by cont) : ⟪vec Φ, ind c⟫ = hinge Φ c := by ipush [vec, hinge]
theorem inner_vec : ⟪vec Φ, vec Ψ⟫ = dot Φ Ψ := by isimp [inner_vec_eq, inner_vec_ind, dot]
theorem norm_vec : ‖vec Φ‖ = √(dot Φ Φ) := by rw [norm_eq_sqrt_real_inner, inner_vec]
theorem norm_vec_sq : ‖vec Φ‖ ^ 2 = dot Φ Φ := by rw [← real_inner_self_eq_norm_sq, inner_vec]
theorem norm_vec_sub_sq : ‖vec Φ - vec Ψ‖ ^ 2 = dot Φ Φ - 2 * dot Φ Ψ + dot Ψ Ψ := by simp only [norm_sub_sq_real, norm_vec_sq, inner_vec]
theorem vec_sure : vec (sure l) = ind l.val := integral_dirac ..
theorem vec_one : vec 1 = ind 1 := vec_sure
theorem norm_ind (h : 0 ≤ c := by cont) : ‖ind c‖ = √c := by rw [norm_eq_sqrt_real_inner, inner_ind, min_self]
theorem norm_vec_sub_one : ‖vec Φ - ind 1‖ ^ 2 = dot Φ Φ - 1 := by rw [← vec_one, norm_vec_sub_sq, dot_one, dot_one]; /-> ⊢ dot Φ Φ - 2 * 1 + 1 = dot Φ Φ - 1 -/ ring
theorem vec_mix (h0 : 0 ≤ c := by cont) (h1 : c ≤ 1 := by cont) : vec (mix c Φ Ψ) = (1 - c) • vec Φ + c • vec Ψ :=
  ext_inner_left ℝ fun v ↦ by ipush [vec, inner_add_right, real_inner_smul_right]
theorem norm_vec_le_Y (Φ : Survey) : ‖vec Φ‖ ≤ Y Φ := (norm_integral_le_integral_norm _).trans_eq (int_congr fun _ ↦ norm_ind)

theorem exists_test {g : ℝ → ℝ} (hg : MemLp g 2 (volume.restrict (.Ioc 1 250000))) :
    ∃ w : H, ‖w‖ ^ 2 = ∫ s in 1..250000, g s ^ 2 ∧ ∀ Φ, ⟪w, vec Φ⟫ = ∫ a ~ Φ.law, ∫ s in 1..a.val, g s :=
  (exists_test' hg).imp fun w h ↦ ⟨h.1, fun Φ ↦ by simp only [inner_vec_eq, ← h.2, real_inner_comm]⟩

theorem exists_test_deriv {f g : ℝ → ℝ} (h : ∀ s ≥ 1, HasDerivAt f (g s) s) (hg : ContinuousOn g (.Ici 1)) :
    ∃ w : H, ‖w‖ ^ 2 = ∫ s in 1..250000, g s ^ 2 ∧ ∀ Φ, ⟪w, vec Φ⟫ = (∫ a ~ Φ.law, f a.val) - f 1 := by
  have i {g : ℝ → ℝ} (hg : ContinuousOn g (.Ici 1)) {b} (h : 1 ≤ b) : IntervalIntegrable g volume 1 b :=
    (hg.mono Set.Icc_subset_Ici_self).intervalIntegrable_of_Icc h
  refine (exists_test ((memLp_two_iff_integrable_sq (i hg (by cont)).1.1).2 (i (hg.pow 2) (by cont)).1)).imp fun w k ↦ ⟨k.1, fun Φ ↦ ?_⟩
  --> w : H
  --> k : ‖w‖ ^ 2 = ∫ (s : ℝ) in 1..250000, g s ^ 2 ∧ ∀ (Φ : Survey), ⟪w, vec Φ⟫ = ∫ a ~ Φ.law, ∫ (s : ℝ) in 1..a.val, g s
  --> Φ : Survey
  rw [k.2, int_congr fun a : Act ↦ intervalIntegral.integral_eq_sub_of_hasDerivAt (fun s hs ↦ h s (Set.uIcc_of_le a.2 ▸ hs).1) (i hg a.2)]
  --> ⊢ ∫ x ~ Φ.law, f x.val - f 1 = (∫ a ~ Φ.law, f a.val) - f 1
  have : Continuous fun a : Act ↦ f a.val := ContinuousOn.comp_continuous (s := .Ici 1) (HasDerivAt.continuousOn h) (by cont) Act.one_le
  isplit

theorem abs_Y_sub_le (Φ Ψ : Survey) : |Y Φ - Y Ψ| ≤ 1.763 * ‖vec Φ - vec Ψ‖ := by
  obtain ⟨w, a, b⟩ := exists_test_deriv (fun s _ ↦ Real.hasDerivAt_sqrt (by cont))
    (.div (by cont) (by cont) fun s (_ : 1 ≤ s) ↦ by cont)
  --> w : H;  a : ‖w‖ ^ 2 = ∫ (s : ℝ) in 1..250000, (1 / (2 * √s)) ^ 2
  --> b : ∀ (Φ : Survey), ⟪w, vec Φ⟫ = (∫ a ~ Φ.law, √a.val) - √1
  rw [intervalIntegral.integral_congr (g := fun s ↦ s⁻¹ / 4) fun s h ↦ by
    --> s : ℝ;  h : s ∈ Set.uIcc 1 250000  ⊢ (1 / (2 * √s)) ^ 2 = (fun s => s⁻¹ / 4) s
    norm_num at h; rw [div_pow, mul_pow, Real.sq_sqrt (by cont)]; ring, intervalIntegral.integral_div, integral_inv (by norm_num)] at a
  --> a : ‖w‖ ^ 2 = Real.log (250000 / 1) / 4
  have c := Real.log_le_sub_one_of_pos (x := 250000 / 1 / 2 ^ 18) (by cont)
  --> c : Real.log (250000 / 1 / 2 ^ 18) ≤ 250000 / 1 / 2 ^ 18 - 1
  rw [Real.log_div (by cont) (by cont), Real.log_pow] at c
  --> c : Real.log (250000 / 1) - ↑18 * Real.log 2 ≤ 250000 / 1 / 2 ^ 18 - 1
  have : ‖w‖ ≤ 1.763 := le_of_sq_le_sq (by push_cast at c; linarith [Real.log_two_lt_d9]) (by cont)
  grw [← this, ← abs_real_inner_le_norm, inner_sub_right, b, b, sub_sub_sub_cancel_right]; /-> ⊢ |Y Φ - Y Ψ| ≤ |(∫ a ~ Φ.law, √a.val) - ∫ a ~ Ψ.law, √a.val| -/ rfl
theorem Y_le (Φ : Survey) : Y Φ ≤ 1 + 1.763 * √(dot Φ Φ - 1) := by
  rw [← norm_vec_sub_one, Real.sqrt_sq (norm_nonneg _), ← sub_le_iff_le_add']
  --> ⊢ Y Φ - 1 ≤ 1.763 * ‖vec Φ - ind 1‖
  simpa only [Y_sure, vec_sure, Act.val_one, Real.sqrt_one] using le_of_abs_le (abs_Y_sub_le Φ (sure 1))

theorem exists_Bop (l : Act) (Ψ : Survey) : ∃ T : H →L[ℝ] H, (∀ v, ‖T v‖ ≤ √l.val * Y Ψ * ‖v‖) ∧
    ∀ a : Act, T (ind a.val) = hint Ψ.law fun b ↦ (a.val * b.val) • ind (l.val / (a.val * b.val)) := by
  rw [Y, ← int_const_mul]
  --> ⊢ ∃ T, (∀ (v : H), ‖T v‖ ≤ (∫ x ~ Ψ.law, √l.val * √x.val) * ‖v‖) ∧ …
  refine exists_op_hint (fun a : Act ↦ ind a.val) _ _ _ fun b s c ↦ le_of_eq ?_
  --> b : Act;  s : Finset Act;  c : Act → ℝ
  --> ⊢ ‖∑ i ∈ s, c i • (i.val * b.val) • ind (l.val / (i.val * b.val))‖ ^ 2 = (√l.val * √b.val) ^ 2 * ‖∑ i ∈ s, c i • ind i.val‖ ^ 2
  ipush [norm_sum_sq, Finset.mul_sum, real_inner_smul_left, real_inner_smul_right, mul_pow, Real.sq_sqrt]
  --> ⊢ ∑ x ∈ s, ∑ x_1 ∈ s, c x * c x_1 * (x_1.val * b.val * (x.val * b.val * min (l.val / (x.val * b.val)) (l.val / (x_1.val * b.val)))) = ∑ x ∈ s, ∑ i ∈ s, l.val * b.val * (c x * c i * min x.val i.val)
  congr! 2 with i _ j
  --> i : Act;  a✝¹ : i ∈ s;  j : Act;  a✝ : j ∈ s
  --> ⊢ c i * c j * (j.val * b.val * (i.val * b.val * min (l.val / (i.val * b.val)) (l.val / (j.val * b.val)))) = l.val * b.val * (c i * c j * min i.val j.val)
  obtain h | h := le_total i.val j.val
  --> h : i.val ≤ j.val
  · rw [min_eq_left h, min_eq_right (by gcongr)]; /-> ⊢ c i * c j * (j.val * b.val * (i.val * b.val * (l.val / (j.val * b.val)))) = l.val * b.val * (c i * c j * i.val) -/ field_simp
  --> h : j.val ≤ i.val
  · rw [min_eq_right h, min_eq_left (by gcongr)]; /-> ⊢ c i * c j * (j.val * b.val * (i.val * b.val * (l.val / (i.val * b.val)))) = l.val * b.val * (c i * c j * j.val) -/ field_simp

/-- The operator of the bilinear form `B(·, Ψ, ·)`. -/
@[irreducible] def Bop (l : Act) (Ψ : Survey) : H →L[ℝ] H := (exists_Bop l Ψ).choose
theorem norm_Bop_le (l Ψ v) : ‖Bop l Ψ v‖ ≤ √l.val * Y Ψ * ‖v‖ := by unfold Bop; /-> ⊢ ‖⋯.choose v‖ ≤ √l.val * Y Ψ * ‖v‖ -/ exact (exists_Bop l Ψ).choose_spec.1 v
theorem Bop_ind {a : Act} : Bop l Ψ (ind a.val) = hint Ψ.law fun b ↦ (a.val * b.val) • ind (l.val / (a.val * b.val)) := by
  unfold Bop; /-> ⊢ ⋯.choose (ind a.val) = hint Ψ.law fun b => (a.val * b.val) • ind (l.val / (a.val * b.val)) -/ exact (exists_Bop l Ψ).choose_spec.2 a
theorem Bop_comm : Bop l Ψ (vec Φ) = Bop l Φ (vec Ψ) := ext_inner_left ℝ fun v ↦ by
  --> ⊢ ⟪v, (Bop l Ψ) (vec Φ)⟫ = ⟪v, (Bop l Φ) (vec Ψ)⟫
  ipush [vec, Bop_ind]; rw [int_swap]; icongr a b; /-> a b : Act  ⊢ ⟪v, (b.val * a.val) • ind (l.val / (b.val * a.val))⟫ = ⟪v, (a.val * b.val) • ind (l.val / (a.val * b.val))⟫ -/ rw [mul_comm]
theorem inner_Bop : ⟪vec Θ, Bop l Ψ (vec Φ)⟫ = BB l Φ Ψ Θ := by
  rw [vec.eq_1 Φ]; /-> ⊢ ⟪vec Θ, (Bop l Ψ) (hint Φ.law fun a => ind a.val)⟫ = BB l Φ Ψ Θ -/ ipush [Bop_ind, real_inner_smul_right, inner_vec_ind, BB_eq_hinge]
theorem abs_inner_Bop_le (l Ψ v w) : |⟪w, Bop l Ψ v⟫| ≤ √l.val * Y Ψ * ‖v‖ * ‖w‖ := by
  grw [abs_real_inner_le_norm, norm_Bop_le, mul_comm]
theorem BB_le_shape (l Φ Ψ Θ) : BB l Φ Ψ Θ ≤ √l.val * Y Θ * √(dot Φ Φ) * √(dot Ψ Ψ) := by
  rw [BB_comm', ← inner_Bop, ← norm_vec, ← norm_vec]; /-> ⊢ ⟪vec Ψ, (Bop l Θ) (vec Φ)⟫ ≤ √l.val * Y Θ * ‖vec Φ‖ * ‖vec Ψ‖ -/ exact le_of_abs_le (abs_inner_Bop_le ..)

theorem exists_Mop (Θ : Survey) : ∃ T : H →L[ℝ] H, (∀ v, ‖T v‖ ≤ tot Θ.law * ‖v‖) ∧
    ∀ a, T (ind a) = hint Θ.law fun b ↦ ind (max a b.val) - ind b.val := by
  refine exists_op_hint ind _ _ _ fun b s c ↦ (le_add_of_nonneg_right (sq_nonneg ‖∑ i ∈ s, c i • ind (min i b.val)‖)).trans_eq ?_
  --> b : Act;  s : Finset ℝ;  c : ℝ → ℝ
  --> ⊢ ‖∑ i ∈ s, c i • (ind (max i b.val) - ind b.val)‖ ^ 2 + ‖∑ i ∈ s, c i • ind (min i b.val)‖ ^ 2 = 1 ^ 2 * ‖∑ i ∈ s, c i • ind i‖ ^ 2
  simp only [norm_sum_sq, ← Finset.sum_add_distrib, ← mul_add, one_pow, one_mul, inner_sub_left, inner_sub_right, inner_ind']
  --> ⊢ ∑ x ∈ s, ∑ x_1 ∈ s, c x * c x_1 * (max (min (max x b.val) (max x_1 b.val)) 0 - max (min b.val (max x_1 b.val)) 0 - (max (min (max x b.val) b.val) 0 - max (min b.val b.val) 0) + max (min (min x b.val) (min x_1 b.val)) 0) = ∑ x ∈ s, ∑ x_1 ∈ s, c x * c x_1 * max (min x x_1) 0
  congr! 3; have := b.2; /-> x✝¹ : ℝ;  a✝¹ : x✝¹ ∈ s;  x✝ : ℝ;  a✝ : x✝ ∈ s;  this : 1 ≤ b.val  ⊢ max (min (max x✝¹ b.val) (max x✝ b.val)) 0 - max (min b.val (max x✝ b.val)) 0 - (max (min (max x✝¹ b.val) b.val) 0 - max (min b.val b.val) 0) + max (min (min x✝¹ b.val) (min x✝ b.val)) 0 = max (min x✝¹ x✝) 0 -/ grind

/-- Multiplication by the distribution function of `Θ`. -/
@[irreducible] def Mop (Θ : Survey) : H →L[ℝ] H := (exists_Mop Θ).choose
theorem norm_Mop_le (Θ v) : ‖Mop Θ v‖ ≤ ‖v‖ := by unfold Mop; /-> ⊢ ‖⋯.choose v‖ ≤ ‖v‖ -/ exact ((exists_Mop Θ).choose_spec.1 v).trans (by simp)
theorem Mop_ind : Mop Θ (ind a) = hint Θ.law fun b ↦ ind (max a b.val) - ind b.val := by unfold Mop; /-> ⊢ ⋯.choose (ind a) = hint Θ.law fun b => ind (max a b.val) - ind b.val -/ exact (exists_Mop Θ).choose_spec.2 a
theorem vec_mul : vec (Φ * Θ) = vec Θ + Mop Θ (vec Φ) := ext_inner_left ℝ fun v ↦ by
  --> ⊢ ⟪v, vec (Φ * Θ)⟫ = ⟪v, vec Θ + (Mop Θ) (vec Φ)⟫
  ipush [vec, Mop_ind, inner_add_right, inner_sub_right]; isplit; /-> ⊢ ∫ a ~ Φ.law, ∫ b ~ Θ.law, ⟪v, ind (max a.val b.val)⟫ = (∫ x ~ Θ.law, ⟪v, ind x.val⟫) + ((∫ a ~ Φ.law, ∫ b ~ Θ.law, ⟪v, ind (max a.val b.val)⟫) - ∫ x ~ Θ.law, ⟪v, ind x.val⟫) -/ ring
theorem vec_edge_mul : vec (edge l Φ Ψ * Θ) = vec Θ + (S Φ * S Ψ)⁻¹ • Mop Θ (Bop l Ψ (vec Φ)) := ext_inner_left ℝ fun v ↦ by
  --> ⊢ ⟪v, vec (edge l Φ Ψ * Θ)⟫ = ⟪v, vec Θ + (S Φ * S Ψ)⁻¹ • (Mop Θ) ((Bop l Ψ) (vec Φ))⟫
  have e (x) (b : Act) : max (max 1 x) b.val = max x b.val := by rw [max_comm 1, max_assoc, max_eq_right b.2]
  ipush [vec, Mop_ind, Bop_ind, inner_add_right, inner_sub_right, real_inner_smul_right, map_smul, e]
  --> ⊢ (∫ a ~ Φ.law, ∫ b ~ Ψ.law, a.val * b.val * ∫ b_1 ~ Θ.law, ⟪v, ind (max (l.val / (a.val * b.val)) b_1.val)⟫) / (S Φ * S Ψ) = (∫ x ~ Θ.law, ⟪v, ind x.val⟫) + (S Φ * S Ψ)⁻¹ * ∫ x ~ Φ.law, ∫ x_1 ~ Ψ.law, x.val * x_1.val * ∫ x_2 ~ Θ.law, ⟪v, ind (max (l.val / (x.val * x_1.val)) x_2.val)⟫ - ⟪v, ind x_2.val⟫
  isplit [mul_sub, ← S.eq_1]; field_simp; /-> ⊢ ∫ a ~ Φ.law, … = (S Φ * S Ψ * ∫ x ~ Θ.law, ⟪v, ind x.val⟫) + ((∫ a ~ Φ.law, ∫ b ~ Ψ.law, a.val * b.val * ∫ b_1 ~ Θ.law, ⟪v, ind (max (l.val / (a.val * b.val)) b_1.val)⟫) - S Φ * S Ψ * ∫ x ~ Θ.law, ⟪v, ind x.val⟫) -/ ring

end AP
end
end

section -- D.Alg
/-! The generator of mixed moments, and their growth across a cell. -/

open MeasureTheory Finset Numerics

noncomputable section
set_option maxHeartbeats 400000

namespace AP.Dx
open Nx Qx

variable {m n S : ℕ} {d u y : Fin m → ℝ} {w w' : ℕ → ℝ} {α β ε t C D Λ κ j : ℝ} {v v' μ : Act → ℝ} {P P' : ℕ → Prop} {z z' : ℕ → ℝ}

def gn (w : ℕ → ℝ) (d u : Fin m → ℝ) : ℝ := ∑ I : Finset (Fin m), w #I * ∏ i, if i ∈ I then u i else d i
def ww (β α : ℝ) (k : ℕ) : ℝ := if k = 0 then 0 else if k = 1 then β else α
def gn1 (d u : Fin m → ℝ) : ℝ := ∑ i, ∏ k, if k = i then u k else d k
def ψ (m : ℕ) (y : ℝ) : ℝ := ((1 + y) ^ m - 1) / m - y

theorem gn_pow (ε) (d u : Fin m → ℝ) : ∏ i, (d i + ε * u i) = gn (ε ^ ·) d u := by
  simp [add_comm (d _), Fintype.prod_add, gn, prod_ite, prod_mul_distrib, mul_assoc, filter_not, compl_eq_univ_sdiff]
theorem gn_ww : gn (ww β α) d u = α * (∏ i, (d i + u i) - ∏ i, d i) + (β - α) * gn1 d u := by
  have a := gn_pow 1 d u; have b := gn_pow 0 d u; simp only [one_mul, zero_mul, add_zero] at a b
  --> a : ∏ x, (d x + u x) = gn (fun x => 1 ^ x) d u;  b : ∏ x, d x = gn (fun x => 0 ^ x) d u
  have c : gn1 d u = gn (if · = 1 then 1 else 0) d u := by simp [gn, ← sum_filter, powersetCard_one, gn1]
  simp only [a, b, c, gn, ← sum_sub_distrib, mul_sum, ← sum_add_distrib, ww]; congr! 1; split_ifs <;> simp_all; /-> x✝ : Finset (Fin m);  a : ∏ x, (d x + u x) = gn (fun x => 1) d u;  h✝ : #x✝ = 1  ⊢ (β * ∏ i, if i ∈ x✝ then u i else d i) = (α * ∏ i, if i ∈ x✝ then u i else d i) + (β - α) * ∏ i, if i ∈ x✝ then u i else d i -/ ring
theorem gn1_mul : gn1 d (ε * u ·) = ε * gn1 d u := by simp [gn1, prod_ite, filter_eq', mul_sum, mul_assoc]
theorem gn_lin (D U x : Fin m → Fin n → ℝ) : gn w (fun i ↦ ∑ b, D i b * x i b) (fun i ↦ ∑ b, U i b * x i b) =
    ∑ σ : Fin m → Fin n, gn w (fun i ↦ D i (σ i)) (fun i ↦ U i (σ i)) * ∏ i, x i (σ i) := by
  simp only [gn, ← sum_ite_irrel, ← ite_mul, Fintype.prod_sum, prod_mul_distrib, mul_sum, sum_mul, mul_assoc]; /-> ⊢ ∑ x_1, ∑ i, w #x_1 * ((∏ x, if x ∈ x_1 then U x (i x) else D x (i x)) * ∏ x_2, x x_2 (i x_2)) = ∑ x_1, ∑ x_2, w #x_2 * ((∏ x, if x ∈ x_2 then U x (x_1 x) else D x (x_1 x)) * ∏ i, x i (x_1 i)) -/ exact sum_comm
theorem gn_le {x : Fin m → ℝ} (h : ∀ i, (0 ≤ d i ∧ 0 ≤ u i) ∧ d i ≤ x i ∧ u i ≤ 16 * y i) : gn (ww 0 1) d u ≤ 16 / 15 * (∏ i, (x i + 16 * y i) + 15 * ∏ i, (x i + 0 * y i) - 16 * ∏ i, (x i + 1 * y i)) := by
  simp only [gn_pow, gn, ← sum_sub_distrib, mul_sum, ← sum_add_distrib, ← add_mul, ← mul_assoc, ← sub_mul]; gcongr 1 with I
  --> I : Finset (Fin m);  a✝ : I ∈ univ
  --> ⊢ (ww 0 1 #I * ∏ i, if i ∈ I then u i else d i) ≤ 16 / 15 * (16 ^ #I + 15 * 0 ^ #I - 16 * 1 ^ #I) * ∏ i, if i ∈ I then y i else x i
  have a := prod_le_prod (s := univ) (f := fun i ↦ if i ∈ I then u i else d i) (g := fun i ↦ (if i ∈ I then 16 else 1) * if i ∈ I then y i else x i) (by grind only) fun i _ ↦ by split <;> simp [h i]
  --> a : (∏ i, if i ∈ I then u i else d i) ≤ ∏ i, (if i ∈ I then 16 else 1) * if i ∈ I then y i else x i
  have b : 0 ≤ ∏ i, if i ∈ I then y i else x i := prod_nonneg fun i _ ↦ by grind only [h i]
  rw [prod_mul_distrib, Fintype.prod_ite_mem, prod_const] at a; revert a
  --> ⊢ ((∏ i, if i ∈ I then u i else d i) ≤ 16 ^ #I * ∏ x_1, if x_1 ∈ I then y x_1 else x x_1) → …
  obtain _ | _ | k := #I <;> norm_num [ww, pow_succ]; intro a; /-> k : ℕ;  a : (∏ i, if i ∈ I then u i else d i) ≤ 16 ^ k * 16 * 16 * ∏ x_1, if x_1 ∈ I then y x_1 else x x_1  ⊢ (∏ i, if i ∈ I then u i else d i) ≤ 16 / 15 * (16 ^ k * 16 * 16 - 16) * … -/ nlinarith only [a, b, show (1 : ℝ) ≤ 16 ^ k by bound]
theorem ψ_nonneg [NeZero m] (h : 0 ≤ ε) : 0 ≤ ψ m ε := by
  have := NeZero.pos m; grw [ψ, ← one_add_mul_le_pow (by linarith)]; /-> this : 0 < m  ⊢ 0 ≤ (1 + ↑m * ε - 1) / ↑m - ε -/ simp [this.ne']
theorem gn_amgm [NeZero m] (h : ∀ i, 0 ≤ y i) (k : ∀ i, 1 + y i ≤ κ) (_ : 0 ≤ Λ) (_ : 0 ≤ ε) : gn (ww (Λ * D + ε) (Λ + ε)) 1 y ≤ ∑ i, Λ * (ψ m (y i) + D * y i) + ε * κ ^ m := by
  have e := NeZero.ne m
  --> e : m ≠ 0
  have a := Real.geom_mean_le_arith_mean_weighted univ (fun _ ↦ (m : ℝ)⁻¹) (fun i ↦ (1 + y i) ^ m) (by cont) (by simp) (by cont)
  --> a : ∏ i, ((1 + y i) ^ m) ^ (↑m)⁻¹ ≤ ∑ i, (↑m)⁻¹ * (1 + y i) ^ m
  have b := prod_le_prod (s := univ) (by cont) fun i _ ↦ k i
  --> b : ∏ i, (1 + y i) ≤ ∏ i, κ
  isimp [Real.pow_rpow_inv_natCast _ e, ← mul_sum] at a
  --> a : ∏ x, (1 + y x) ≤ (↑m)⁻¹ * ∑ i, (1 + y i) ^ m
  simp [gn_ww, gn1, ψ, ← mul_sum, sum_add_distrib, ← sum_div, sub_div, e] at b ⊢; /-> b : ∏ i, (1 + y i) ≤ κ ^ m  ⊢ (Λ + ε) * (∏ x, (1 + y x) - 1) + (Λ * D - Λ) * ∑ x, y x ≤ Λ * ((∑ i, (1 + y i) ^ m) / ↑m - 1 - ∑ x, y x + D * ∑ x, y x) + ε * κ ^ m -/ linear_combination Λ * a + ε * b + ‹0 ≤ ε›

/-- The martingale of `F` at intensity `t (1 - v)`. -/
def Xp (t : ℝ) (v : Act → ℝ) (F : Vec) (a : ℝ) (τ : Conf) : ℝ := It (mixl 1 (fun s ↦ t * (v s - 1)) (cnt τ)) F a

theorem dyn (F : Fin m → Vec) (a) (h : 0 ≤ t ∧ BM v ∧ BM v' ∧ ∀ i, BV (F i) := by cont) : (Ev t v' fun τ ↦ ∏ i, Xp t v (F i) a τ) = ∏ i, F i 0 1 +
    ∫ s ~ leb, gt a s * Ev t v' fun τ ↦ gn (ww (t * (v s - v' s)) (t * (1 - v' s))) (fun i ↦ Xp t v (F i) s.val τ) fun i ↦ Xp t v (der s (F i)) s.val τ := by
  obtain ⟨_, _, _, _⟩ := h
  --> left✝² : 0 ≤ t;  left✝¹ : BM v;  left✝ : BM v';  right✝ : ∀ (i : Fin m) (j : ℕ), BM (F i j)
  refine ((Ito.prod (fun i ↦ ito_It 1 _ (F i)) univ).dynkin a).trans ?_; congr! 6 with s τ
  --> s : Act;  τ : Conf
  --> ⊢ (t * (1 - v' s) * (∏ i, (It (mixl 1 (fun s => t * (v s - 1)) (cnt τ)) (F i) s.val + 1 * It (mixl 1 (fun s => t * (v s - 1)) (cnt τ)) (der s (F i)) s.val) - ∏ i, It (mixl 1 (fun s => t * (v s - 1)) (cnt τ)) (F i) s.val) + ∑ i, ∏ k, if k = i then t * (v s - 1) * It (mixl 1 (fun s => t * (v s - 1)) (cnt τ)) (der s (F k)) s.val else It (mixl 1 (fun s => t * (v s - 1)) (cnt τ)) (F k) s.val) = …
  rw [← gn1, gn1_mul]; simp only [gn_ww, Xp, one_mul]; ring

def Hull (P : ℕ → Prop) (X : ℕ → Conf → ℝ) (z : ℕ → ℝ) (Y : Conf → ℝ) (j : ℝ) : Prop :=
  ∃ (n : ℕ) (y : Fin n → ℕ) (c : Fin n → ℝ), (∀ b, c b ≠ 0 → P (y b)) ∧ ∑ b, |c b| * z (y b) ≤ j ∧ ∀ τ, Y τ = ∑ b, c b * X (y b) τ
def Bd (t : ℝ) (v : Act → ℝ) (P : Fin m → ℕ → Prop) (X : Fin m → ℕ → Conf → ℝ) (z : ℕ → ℝ) (C : ℝ) : Prop :=
  ∀ x : Fin m → ℕ, (∀ i, P i (x i)) → |Ev t v fun τ ↦ ∏ i, X i (x i) τ| ≤ C * ∏ i, z (x i)

theorem Hull.mono {X Y} (h : Hull P X z Y j) (k : ∀ x, z' x ≤ z x) (l : j ≤ C) : Hull P X z' Y C :=
  let ⟨n, y, c, a, b, e⟩ := h; ⟨n, y, c, a, by grw [k, b, l], e⟩
theorem Bd.hull {P X} (h : @Bd m t v P X z C) {Y : Fin m → Conf → ℝ} (k : ∀ i, Hull (P i) (X i) z (Y i) (u i))
    (p : 0 ≤ t ∧ BM v ∧ 0 ≤ C ∧ (∀ x, 0 ≤ z x) ∧ ∀ i x, Tame (X i x) := by cont) : |Ev t v fun τ ↦ ∏ i, Y i τ| ≤ C * ∏ i, u i := by
  obtain ⟨_, _, _, _, _⟩ := p; choose n y c a b e using k
  --> left✝³ : 0 ≤ t;  left✝² : BM v;  left✝¹ : 0 ≤ C;  left✝ : ∀ (x : ℕ), 0 ≤ z x
  --> right✝ : ∀ (i : Fin m) (x : ℕ), Tame (X i x);  n : Fin m → ℕ;  y : (i : Fin m) → Fin (n i) → ℕ
  --> c : (i : Fin m) → Fin (n i) → ℝ;  a : ∀ (i : Fin m) (b : Fin (n i)), c i b ≠ 0 → P i (y i b)
  --> b : ∀ (i : Fin m), ∑ b, |c i b| * z (y i b) ≤ u i
  --> e : ∀ (i : Fin m) (τ : Conf), Y i τ = ∑ b, c i b * X i (y i b) τ
  isimp [e, Fintype.prod_sum, prod_mul_distrib, Ev_sum, Ev_mul]; grw [abs_sum_le_sum_abs, ← b, Fintype.prod_sum, mul_sum]; gcongr with σ
  --> σ : (i : Fin m) → Fin (n i);  a✝ : σ ∈ univ
  --> ⊢ |(∏ x, c x (σ x)) * Ev t v fun τ => ∏ x, X x (y x (σ x)) τ| ≤ C * ∏ i, |c i (σ i)| * z (y i (σ i))
  rw [prod_mul_distrib, ← abs_prod, abs_mul, mul_left_comm]; by_cases l : ∏ i, c i (σ i) = 0; /-> l : ∏ i, c i (σ i) = 0  ⊢ |∏ x, c x (σ x)| * |Ev t v fun τ => ∏ x, X x (y x (σ x)) τ| ≤ |∏ x, c x (σ x)| * (C * ∏ x, z (y x (σ x))) -/ simp [l]
  --> l : ¬∏ i, c i (σ i) = 0
  --> ⊢ |∏ x, c x (σ x)| * |Ev t v fun τ => ∏ x, X x (y x (σ x)) τ| ≤ |∏ x, c x (σ x)| * (C * ∏ x, z (y x (σ x)))
  grw [h _ fun i ↦ a _ _ (prod_ne_zero_iff.1 l i (mem_univ _))]

def θ (μ : Act → ℝ) (κ a : ℝ) : ℝ := (∫ s ~ leb, gt a s * (μ s * κ)).exp

theorem int_gt_le (h : α ≤ β) (k : BM v := by cont) : ∫ s ~ leb, gt α s * v s = (∫ s ~ leb, gt β s * v s) + ∫ s ~ leb, gt α s * ((1 - gt β s) * v s) := by
  ipull; icongr s; unfold gt; /-> s : Act  ⊢ (if α < s.val then 1 else 0) * v s = (if β < s.val then 1 else 0) * v s + (if α < s.val then 1 else 0) * ((1 - if β < s.val then 1 else 0) * v s) -/ grind

theorem cell [NeZero m] {U : Fin m → ℕ → Vec} {R : Act} (L : Act) (y : ℕ → ℝ) (h0 : Bd t v' (fun _ x ↦ x < S) (fun i x ↦ Xp t v (U i x) R.val) z (θ μ (κ ^ m) R.val))
    (hw : ∀ s : Act, s.val ∈ Set.Ioo L.val R.val → |t * (v s - v' s)| ≤ Λ * D + μ s ∧ |t * (1 - v' s)| ≤ Λ + μ s ∧
      ∀ i, ∀ x < S, Hull (fun y ↦ x < y ∧ y < S) (fun x ↦ Xp t v (U i x) s.val) z' (Xp t v (der s (U i x)) s.val) (z x * y x))
    (hz : ∀ x, 1 + y x ≤ κ ∧ z x * (Λ * (R.val - L.val) * (ψ m (y x) + D * y x)).exp ≤ z' x)
    (p : 0 ≤ t ∧ BM v ∧ BM v' ∧ BM μ ∧ 0 ≤ Λ ∧ 0 ≤ D ∧ (∀ s, 0 ≤ μ s) ∧ (∀ x, 0 ≤ z x) ∧ (∀ i x, BV (U i x)) ∧ ∀ x, 0 ≤ y x) (a : Act) (ha : a.val ∈ Set.Icc L.val R.val) :
    Bd t v' (fun _ x ↦ x < S) (fun i x ↦ Xp t v (U i x) a.val) z' (θ μ (κ ^ m) a.val) := by
  obtain ⟨_, _, _, _, _, _, μ0, _, _, y0⟩ := p; have _ (x) := ψ_nonneg (m := m) (y0 x)
  --> left✝⁷ : 0 ≤ t;  left✝⁶ : BM v;  left✝⁵ : BM v';  left✝⁴ : BM μ;  left✝³ : 0 ≤ Λ;  left✝² : 0 ≤ D
  --> μ0 : ∀ (s : Act), 0 ≤ μ s;  left✝¹ : ∀ (x : ℕ), 0 ≤ z x
  --> left✝ : ∀ (i : Fin m) (x j : ℕ), BM (U i x j);  y0 : ∀ (x : ℕ), 0 ≤ y x
  --> x✝ : ∀ (x : ℕ), 0 ≤ ψ m (y x)
  obtain ⟨Z, e⟩ : ∃ Z : Act → ℕ → ℝ, ∀ a x, Z a x = z x * (Λ * (R.val - a.val) * (ψ m (y x) + D * y x)).exp := ⟨_, fun _ _ ↦ rfl⟩
  have _ (a x) : 0 ≤ Z a x := by rw [e]; /-> ⊢ 0 ≤ z x * Real.exp (Λ * (R.val - a.val) * (ψ m (y x) + D * y x)) -/ cont
  have le {a : Act} (h : L.val ≤ a.val) (x) : Z a x ≤ z' x := by grw [e, ← h, (hz x).2]
  intro x hx; grw [← le ha.1]
  --> x : Fin m → ℕ;  hx : ∀ (i : Fin m), (fun x x_1 => x_1 < S) i (x i)
  --> ⊢ |Ev t v' fun τ => ∏ i, (fun i x => Xp t v (U i x) a.val) i (x i) τ| ≤ θ μ (κ ^ m) a.val * ∏ i, Z a (x i)
  induction x using (measure fun x : Fin m → ℕ ↦ ∑ i, (S - x i)).wf.induction generalizing a with | _ x ih => ?_
  --> ih : ∀ (y : Fin m → ℕ), WellFoundedRelation.rel y x → ∀ (a : Act), a.val ∈ Set.Icc L.val R.val → (∀ (i : Fin m), (fun x x_1 => x_1 < S) i (y i)) → |Ev t v' fun τ => ∏ i, (fun i x => Xp t v (U i x) a.val) i (y i) τ| ≤ θ μ (κ ^ m) a.val * ∏ i, Z a (y i)
  let K := ∑ i, Λ * (ψ m (y (x i)) + D * y (x i))
  have G {a : Act} (h : a.val ≤ R.val) : θ μ (κ ^ m) a.val * ∏ i, Z a (x i) = θ μ (κ ^ m) R.val * (∏ i, z (x i)) * (∫ s ~ leb, gt a.val s * ((1 - gt R.val s) * (K + μ s * κ ^ m))).exp := by
    have c (a : Act) := int_gt a (.const K); rw [← sub_eq_of_eq_add' (int_gt_le h)]; isimp [mul_add (gt ..), int_add, c]
    --> c : ∀ (a : Act), ∫ r ~ leb, gt a.val r * K = ∫ (x : ℝ) in a.val..250000, K
    --> ⊢ θ μ (κ ^ m) a.val * ∏ i, Z a (x i) = (θ μ (κ ^ m) R.val * ∏ i, z (x i)) * Real.exp (((∫ (x : ℝ) in a.val..250000, K) + ∫ x ~ leb, gt a.val x * (μ x * κ ^ m)) - ((∫ (x : ℝ) in R.val..250000, K) + ∫ x ~ leb, gt R.val x * (μ x * κ ^ m)))
    simp only [e, prod_mul_distrib, θ, mul_comm _ (∏ i, z _), mul_left_comm _ (∏ i, z _), mul_assoc, mul_left_comm Λ, ← Real.exp_sum, ← Real.exp_add, ← mul_sum, K]
    congr 2; simp; /-> ⊢ (∫ s ~ leb, gt a.val s * (μ s * κ ^ m)) + (R.val - a.val) * (Λ * ∑ i, (ψ m (y (x i)) + D * y (x i))) = (∫ s ~ leb, gt R.val s * (μ s * κ ^ m)) + ((Λ * ((250000 - a.val) * ∑ i, (ψ m (y (x i)) + D * y (x i))) + ∫ s ~ leb, gt a.val s * (μ s * κ ^ m)) - (Λ * ((250000 - R.val) * ∑ i, (ψ m (y (x i)) + D * y (x i))) + ∫ s ~ leb, gt R.val s * (μ s * κ ^ m))) -/ ring
  beta_reduce; grw [dyn _ a.val, int_gt_le ha.2, ← add_assoc, ← dyn _ R.val, abs_add_le, h0 x hx, G ha.2, exp_gt _, mul_one_add, ← int_const_mul]; gcongr
  --> ⊢ |∫ s ~ leb, gt a.val s * ((1 - gt R.val s) * Ev t v' fun τ => gn (ww (t * (v s - v' s)) (t * (1 - v' s))) (fun i => Xp t v (U i (x i)) s.val τ) fun i => Xp t v (der s (U i (x i))) s.val τ)| ≤ ∫ x_1 ~ leb, (θ μ (κ ^ m) R.val * ∏ i, z (x i)) * (gt a.val x_1 * ((1 - gt R.val x_1) * (K + μ x_1 * κ ^ m) * Real.exp (∫ r ~ leb, gt x_1.val r * ((1 - gt R.val r) * (K + μ r * κ ^ m)))))
  refine norm_integral_le_of_norm_le (G := ℝ) (by cont) ((leb_ne R.val).mono fun s l ↦ ?_)
  --> s : Act;  l : s.val ≠ R.val
  --> ⊢ ‖…‖ ≤ (θ μ (κ ^ m) R.val * ∏ i, z (x i)) * (gt a.val s * ((1 - gt R.val s) * (K + μ s * κ ^ m) * Real.exp (∫ r ~ leb, gt s.val r * …)))
  by_cases! b : s.val ≤ a.val; /-> b : s.val ≤ a.val -/ simp [gt, b.not_gt]
  --> b : a.val < s.val
  obtain c | c := l.gt_or_lt; /-> c : R.val < s.val -/ simp [gt, c]
  --> c : s.val < R.val
  obtain ⟨w1, w2, H⟩ := hw s ⟨ha.1.trans_lt b, c⟩
  --> w1 : |t * (v s - v' s)| ≤ Λ * D + μ s;  w2 : |t * (1 - v' s)| ≤ Λ + μ s
  --> H : ∀ (i : Fin m), ∀ x < S, Hull (fun y => x < y ∧ y < S) (fun x => Xp t v (U i x) s.val) z' (Xp t v (der s (U i x)) s.val) (z x * y x)
  trans θ μ (κ ^ m) s.val * (∏ i, Z s (x i)) * (K + μ s * κ ^ m) <;> simp only [show gt a.val s = 1 from if_pos b, show gt R.val s = 0 from if_neg c.not_gt, sub_zero, one_mul]
  swap; rw [G c.le]; /-> ⊢ (θ μ (κ ^ m) R.val * ∏ i, z (x i)) * Real.exp (∫ s_1 ~ leb, gt s.val s_1 * ((1 - gt R.val s_1) * (K + μ s_1 * κ ^ m))) * (K + μ s * κ ^ m) ≤ (θ μ (κ ^ m) R.val * ∏ i, z (x i)) * ((K + μ s * κ ^ m) * …) -/ linarith only []
  --> ⊢ ‖…‖ ≤ (θ μ (κ ^ m) s.val * ∏ i, Z s (x i)) * (K + μ s * κ ^ m)
  unfold K; grw [← gn_amgm (fun i ↦ y0 (x i)) (fun i ↦ (hz _).1) ‹_› (μ0 s), Real.norm_eq_abs]; isimp [gn, Ev_sum, Ev_mul]; grw [abs_sum_le_sum_abs, mul_sum]; gcongr with I
  --> I : Finset (Fin m);  a✝ : I ∈ univ
  --> ⊢ |ww (t * (v s - v' s)) (t * (1 - v' s)) #I * Ev t v' fun τ => ∏ x_1, if x_1 ∈ I then Xp t v (der s (U x_1 (x x_1))) s.val τ else Xp t v (U x_1 (x x_1)) s.val τ| ≤ … * (ww (Λ * D + μ s) (Λ + μ s) #I * ∏ x_1, if x_1 ∈ I then y (x x_1) else 1 x_1)
  obtain rfl | ⟨i, l⟩ := I.eq_empty_or_nonempty; /-> a✝ : ∅ ∈ univ  ⊢ |ww (t * (v s - v' s)) (t * (1 - v' s)) #∅ * Ev t v' fun τ => ∏ x_1, if x_1 ∈ ∅ then … else Xp t v (U x_1 (x x_1)) s.val τ| ≤ … * (ww (Λ * D + μ s) (Λ + μ s) #∅ * ∏ x_1, if x_1 ∈ ∅ then y (x x_1) else 1 x_1) -/ simp [ww]
  --> i : Fin m;  l : i ∈ I
  rw [abs_mul, mul_left_comm, mul_assoc, ← prod_mul_distrib]; refine mul_le_mul_of_nonneg (by unfold ww; split_ifs; simp; exacts [w1, w2]) ?_ (by cont) (by dsimp only [Pi.one_apply]; /-> ⊢ 0 ≤ θ μ (κ ^ m) s.val * ∏ x_1, Z s (x x_1) * if x_1 ∈ I then y (x x_1) else 1 -/ cont)
  --> ⊢ |…| ≤ θ μ (κ ^ m) s.val * ∏ x_1, Z s (x x_1) * …
  refine Bd.hull (P := fun i y ↦ (if i ∈ I then x i < y else x i = y) ∧ y < S) (X := fun i x ↦ Xp t v (U i x) s.val) (z := Z s) (fun y k ↦ ih y ?_ s ⟨ha.1.trans b.le, c.le⟩ fun i ↦ (k i).2) fun i ↦ ?_
  --> hw : ∀ (s : Act), s.val ∈ Set.Ioo L.val R.val → |t * (v s - v' s)| ≤ Λ * D + μ s ∧ |t * (1 - v' s)| ≤ Λ + μ s ∧ ∀ (i : Fin m), ∀ x < S, Hull (fun y => x < y ∧ y < S) (fun x => Xp t v (U i x) s.val) z' (Xp t v (der s (U i x)) s.val) (z x * y✝ x)
  --> hz : ∀ (x : ℕ), 1 + y✝ x ≤ κ ∧ z x * Real.exp (Λ * (R.val - L.val) * (ψ m (y✝ x) + D * y✝ x)) ≤ z' x
  --> y0 : ∀ (x : ℕ), 0 ≤ y✝ x;  x✝¹ : ∀ (x : ℕ), 0 ≤ ψ m (y✝ x)
  --> e : ∀ (a : Act) (x : ℕ), Z a x = z x * Real.exp (Λ * (R.val - a.val) * (ψ m (y✝ x) + D * y✝ x))
  --> H : ∀ (i : Fin m), ∀ x < S, Hull (fun y => x < y ∧ y < S) (fun x => Xp t v (U i x) s.val) z' (Xp t v (der s (U i x)) s.val) (z x * y✝ x)
  --> y : Fin m → ℕ;  k : ∀ (i : Fin m), (fun i y => (if i ∈ I then x i < y else x i = y) ∧ y < S) i (y i)
  --> ⊢ WellFoundedRelation.rel y x
  · clear * - k l; refine sum_lt_sum (M := ℕ) (fun i _ ↦ ?_) ⟨i, mem_univ _, ?_⟩ <;> grind [k i]
  --> l : i✝ ∈ I
  --> ⊢ Hull (fun y => (if i ∈ I then x i < y else x i = y) ∧ y < S) (fun x => Xp t v (U i x) s.val) (Z s) (fun τ => if i ∈ I then Xp t v (der s (U i (x i))) s.val τ else Xp t v (U i (x i)) s.val τ) (Z s (x i) * if i ∈ I then y (x i) else 1 i)
  by_cases l : i ∈ I <;> simp only [l, if_true, if_false]
  --> l : i ∈ I
  --> ⊢ Hull (fun y => x i < y ∧ y < S) (fun x => Xp t v (U i x) s.val) (Z s) (fun τ => Xp t v (der s (U i (x i))) s.val τ) (Z s (x i) * y (x i))
  · exact (H i _ (hx i)).mono (le (ha.1.trans b.le)) (by grw [e, c]; /-> ⊢ z (x i) * y (x i) ≤ z (x i) * Real.exp (Λ * (R.val - R.val) * (ψ m (y (x i)) + D * y (x i))) * y (x i) -/ simp)
  --> l : i ∉ I
  --> ⊢ Hull (fun y => x i = y ∧ y < S) (fun x => Xp t v (U i x) s.val) (Z s) (fun τ => Xp t v (U i (x i)) s.val τ) (Z s (x i) * 1 i)
  · exact ⟨1, fun _ ↦ x i, 1, by simp [hx]⟩

end AP.Dx
end
end

section -- D.Tens
/-! Symmetric tensors, indexed by multisets. -/

open MeasureTheory Finset Numerics

noncomputable section
set_option maxHeartbeats 400000

namespace AP.Dx
open Nx Qx

variable {m n n' j l a b u v e : ℕ} {K : ℕ → ℕ → ℝ} {T : ℕ → ℝ} {ε : ℝ}

/-- The multiset `v` of size `l`, with `σ` added. -/
def rnk (l v : ℕ) : {j : ℕ} → (Fin j → Fin n) → ℕ
  | 0, _ => v
  | j + 1, σ => D_mul (l + j) (rnk l v (Fin.tail σ)) (σ 0)
/-- The slots `u` have passed `K`, and `v` have not. -/
def AA (m n : ℕ) (K : ℕ → ℕ → ℝ) (T : ℕ → ℝ) : ℕ → ℕ → ℕ → ℝ
  | 0, _, v => T v
  | j + 1, u, v => ∑ a : Fin n, K a (D_dig (j + 1) u j) * AA m n K T j (D_div (j + 1) u j) (D_mul (m - (j + 1)) v a)
def sl (m n : ℕ) (K : ℕ → ℕ → ℝ) (T : ℕ → ℝ) (j e : ℕ) : ℝ := ∑ a : Fin n, K a (D_dig m e j) * T (D_mul (m - 1) (D_div m e j) a)
def DD (m n : ℕ) (K : ℕ → ℕ → ℝ) (T : ℕ → ℝ) (ε : ℝ) : ℕ → ℕ → ℝ
  | 0, _ => 0
  | j + 1, e => DD m n K T ε j e + sl m n K (fun e ↦ T e + ε * DD m n K T ε j e) j e
def FF (m n : ℕ) (K : ℕ → ℕ → ℝ) (T : ℕ → ℝ) (ε : ℝ) (e : ℕ) : ℝ := ∑ j ∈ range m, sl m n K (DD m n K T ε j) j e
def dl (a b : ℕ) : ℝ := if a = b then 1 else 0
def LL (K : ℕ → ℕ → ℝ) (s σ : Fin m → Fin n) : ℝ := gn (ww 0 1) (fun i ↦ dl (s i) (σ i)) fun i ↦ K (s i) (σ i)

@[simp] theorem cnt_zero : D_cnt 0 n = 1 := by rw [D_cnt]; /-> ⊢ (if 0 = 0 then 1 else if n = 0 then 0 else D_cnt 0 (n - 1) + D_cnt (0 - 1) n) = 1 -/ rfl
theorem sum_dl (h : b < n) : ∑ a : Fin n, dl a b * T a = T b := by rw [← sum_range fun a ↦ dl a b * T a]; /-> ⊢ ∑ i ∈ range n, dl i b * T i = T b -/ simp [dl, h]
theorem dl_comm : dl a b = dl b a := by simp [dl, eq_comm]
theorem LL_mul (s σ : Fin m → Fin n) : LL (ε * K · ·) s σ = ε ^ 2 * gn (fun k ↦ ww 0 1 k * ε ^ (k - 2)) (fun i ↦ dl (s i) (σ i)) fun i ↦ K (s i) (σ i) := by
  simp only [LL, gn, mul_sum, prod_ite, prod_mul_distrib, prod_const, filter_mem_eq_inter, univ_inter]; congr! 1 with I
  --> I : Finset (Fin m);  a✝ : I ∈ univ
  --> ⊢ ww 0 1 #I * ((ε ^ #I * ∏ x ∈ I, K ↑(s x) ↑(σ x)) * ∏ x with x ∉ I, dl ↑(s x) ↑(σ x)) = ε ^ 2 * (ww 0 1 #I * ε ^ (#I - 2) * ((∏ x ∈ I, K ↑(s x) ↑(σ x)) * ∏ x with x ∉ I, dl ↑(s x) ↑(σ x)))
  obtain _ | _ | k := #I <;> simp [ww]; /-> k : ℕ  ⊢ (ε ^ (k + 1 + 1) * ∏ x ∈ I, K ↑(s x) ↑(σ x)) * ∏ x with x ∉ I, dl ↑(s x) ↑(σ x) = ε ^ 2 * (ε ^ k * …) -/ ring
variable (h : Facts) (hm : m < 5)
include h hm

theorem mul_lt (k : v < D_cnt j n) (a) (l : j < m ∧ n ≤ D_B m ∧ a < n := by omega) : D_mul j v a < D_cnt (j + 1) n :=
  ((facts_D_Sym h).1 m hm j l.1 n (by omega)).2.2.1 v k a l.2.2
theorem dig_lt (k : e < D_cnt j n) (a) (l : j ≤ m ∧ n ≤ D_B m ∧ a < j := by omega) : D_dig j e a < n ∧ D_div j e a < D_cnt (j - 1) n := by
  obtain _ | j := j; omega; /-> k : e < D_cnt (j + 1) n;  l : j + 1 ≤ m ∧ n ≤ D_B m ∧ a < j + 1  ⊢ D_dig (j + 1) e a < n ∧ D_div (j + 1) e a < D_cnt (j + 1 - 1) n -/ exact ((facts_D_Sym h).1 m hm j l.1 n (by omega)).2.2.2 e k a l.2.2
theorem sl_lt (k : e < D_cnt m n) (j a) (l : j < m ∧ n ≤ D_B m ∧ a < n := by omega) : D_mul (m - 1) (D_div m e j) a < D_cnt m n := by
  obtain _ | m := m; omega; /-> hm : m + 1 < 5;  k : e < D_cnt (m + 1) n;  l : j < m + 1 ∧ n ≤ D_B (m + 1) ∧ a < n  ⊢ D_mul (m + 1 - 1) (D_div (m + 1) e j) a < D_cnt (m + 1) n -/ exact mul_lt h hm (dig_lt h hm k j).2 a
theorem rnk_lt (k : v < D_cnt l n') (σ : Fin j → Fin n) (e : l + j ≤ m ∧ n ≤ n' ∧ n' ≤ D_B m := by omega) : rnk l v σ < D_cnt (l + j) n' := by
  induction j with
  --> σ : Fin 0 → Fin n;  e : l + 0 ≤ m ∧ n ≤ n' ∧ n' ≤ D_B m  ⊢ rnk l v σ < D_cnt (l + 0) n'
  | zero => exact k
  --> r : ∀ (σ : Fin j → Fin n), l + j ≤ m ∧ n ≤ n' ∧ n' ≤ D_B m → rnk l v σ < D_cnt (l + j) n'
  --> σ : Fin (j + 1) → Fin n;  e : l + (j + 1) ≤ m ∧ n ≤ n' ∧ n' ≤ D_B m
  --> ⊢ rnk l v σ < D_cnt (l + (j + 1)) n'
  | succ j r => exact mul_lt h hm (r _ (by omega)) _
theorem rnk_lt' (n') (σ : Fin j → Fin n) (e : j ≤ m ∧ n ≤ n' ∧ n' ≤ D_B m := by omega) : rnk 0 0 σ < D_cnt j n' := by
  simpa using rnk_lt (l := 0) (n' := n') (v := 0) h hm (by simp) σ
theorem sum_rnk (k : v < D_cnt l (D_B m)) (x : Fin (j + 1) → Fin n → ℝ) (e : l + j < m ∧ n ≤ D_B m := by omega) : ∑ σ : Fin (j + 1) → Fin n, T (rnk l v σ) * ∏ i, x i (σ i) =
    ∑ a, x 0 a * ∑ σ : Fin j → Fin n, T (rnk (l + 1) (D_mul l v a) σ) * ∏ i, x i.succ (σ i) := by
  have (a : Fin n) (σ : Fin j → Fin n) : rnk (l + 1) (D_mul l v a) σ = D_mul (l + j) (rnk l v σ) a := by
    clear x; induction j with
    --> e : l + 0 < m ∧ n ≤ D_B m;  σ : Fin 0 → Fin n
    --> ⊢ rnk (l + 1) (D_mul l v ↑a) σ = D_mul (l + 0) (rnk l v σ) ↑a
    | zero => rfl
    --> r : l + j < m ∧ n ≤ D_B m → ∀ (σ : Fin j → Fin n), rnk (l + 1) (D_mul l v ↑a) σ = D_mul (l + j) (rnk l v σ) ↑a
    --> e : l + (j + 1) < m ∧ n ≤ D_B m;  σ : Fin (j + 1) → Fin n
    --> ⊢ rnk (l + 1) (D_mul l v ↑a) σ = D_mul (l + (j + 1)) (rnk l v σ) ↑a
    | succ j r => rw [rnk, r (by omega), add_right_comm]; /-> ⊢ D_mul (l + j + 1) (D_mul (l + j) (rnk l v (Fin.tail σ)) ↑a) ↑(σ 0) = D_mul (l + (j + 1)) (rnk l v σ) ↑a -/ exact (facts_D_Sym h).2.1 m hm _ (by omega) _ (by omega) _ (by omega) _ (rnk_lt h hm k _)
  simp [← (Fin.consEquiv _).sum_comp, Fintype.sum_prod_type, Fin.prod_univ_succ, this, rnk, Fin.consEquiv, mul_sum, mul_left_comm]
theorem contract (C x : ℕ → ℕ → ℝ) (hn : n ≤ D_B m) (k : ∀ j < m, ∀ v < D_cnt (m - (j + 1)) n, C (j + 1) v = ∑ a ∈ range n, x (m - (j + 1)) a * C j (D_mul (m - (j + 1)) v a)) :
    C m 0 = ∑ σ : Fin m → Fin n, C 0 (rnk 0 0 σ) * ∏ i : Fin m, x i (σ i) := by
  suffices ∀ j l, l + j = m → ∀ v < D_cnt l n, C j v = ∑ σ : Fin j → Fin n, C 0 (rnk l v σ) * ∏ i : Fin j, x (i + l) (σ i) from this m 0 (by simp) 0 (by simp)
  intro j; induction j with intro l e v u
  --> l : ℕ;  e : l + 0 = m;  v : ℕ;  u : v < D_cnt l n
  --> ⊢ C 0 v = ∑ σ, C 0 (rnk l v σ) * ∏ i, x (↑i + l) ↑(σ i)
  | zero => simp [rnk]
  | succ j r =>
    --> j : ℕ
    --> r : ∀ (l : ℕ), l + j = m → ∀ v < D_cnt l n, C j v = ∑ σ, C 0 (rnk l v σ) * ∏ i, x (↑i + l) ↑(σ i)
    --> l : ℕ;  e : l + (j + 1) = m;  v : ℕ;  u : v < D_cnt l n
    --> ⊢ C (j + 1) v = ∑ σ, C 0 (rnk l v σ) * ∏ i, x (↑i + l) ↑(σ i)
    specialize k j (by omega); rw [Nat.sub_eq_of_eq_add e.symm] at k
    --> k : ∀ v < D_cnt l n, C (j + 1) v = ∑ a ∈ range n, x l a * C j (D_mul l v a)
    rw [k v u, sum_range, sum_rnk h hm (u.trans_le ((facts_D_Sym h).1 m hm l (by omega) n (by omega)).1) fun i a ↦ x (i + l) a]
    --> ⊢ ∑ i, x l ↑i * C j (D_mul l v ↑i) = ∑ a, x (↑0 + l) ↑a * ∑ σ, C 0 (rnk (l + 1) (D_mul l v ↑a) σ) * ∏ i, x (↑i.succ + l) ↑(σ i)
    refine sum_congr rfl fun a _ ↦ ?_; rw [r _ (by omega) _ (mul_lt h hm u a)]; /-> a : Fin n;  x✝ : a ∈ univ  ⊢ x l ↑a * ∑ σ, C 0 (rnk (l + 1) (D_mul l v ↑a) σ) * ∏ i, x (↑i + (l + 1)) ↑(σ i) = … -/ simp [add_assoc, add_comm l]
theorem AA_mul (k : u < D_cnt j (D_B m)) (l : v < D_cnt (m - (j + 1)) (D_B m)) (e : j < m ∧ n ≤ D_B m ∧ b < D_B m := by omega) :
    AA m n K T (j + 1) (D_mul j u b) v = ∑ a : Fin n, K a b * AA m n K T j u (D_mul (m - (j + 1)) v a) := by
  induction j generalizing u v with (rw [AA]; obtain ⟨a, b⟩ | ⟨_, a, b⟩ := one_ne_zero.ite_eq_left_iff.1 ((facts_D_Sym h).2.2.1 m hm _ e.1 b e.2.2 u k); rw [a, b])
  --> k : u < D_cnt 0 (D_B m);  l : v < D_cnt (m - (0 + 1)) (D_B m);  e : 0 < m ∧ n ≤ D_B m ∧ b✝ < D_B m
  --> left✝ : 0 < 0;  a : D_dig (0 + 1) (D_mul 0 u b✝) 0 = D_dig 0 u (0 - 1)
  --> b : D_div (0 + 1) (D_mul 0 u b✝) 0 = D_mul (0 - 1) (D_div 0 u (0 - 1)) b✝
  --> ⊢ ∑ a, K (↑a) (D_dig (0 + 1) (D_mul 0 u b✝) 0) * AA m n K T 0 (D_div (0 + 1) (D_mul 0 u b✝) 0) (D_mul (m - (0 + 1)) v ↑a) = ∑ a, K (↑a) b✝ * AA m n K T 0 u (D_mul (m - (0 + 1)) v ↑a)
  | zero => omega
  | succ j r =>
    --> r : ∀ {u v : ℕ}, u < D_cnt j (D_B m) → v < D_cnt (m - (j + 1)) (D_B m) → j < m ∧ n ≤ D_B m ∧ b✝ < D_B m → AA m n K T (j + 1) (D_mul j u b✝) v = ∑ a, K (↑a) b✝ * AA m n K T j u (D_mul (m - (j + 1)) v ↑a)
    --> k : u < D_cnt (j + 1) (D_B m);  l : v < D_cnt (m - (j + 1 + 1)) (D_B m)
    --> e : j + 1 < m ∧ n ≤ D_B m ∧ b✝ < D_B m;  left✝ : 0 < j + 1
    --> a : D_dig (j + 1 + 1) (D_mul (j + 1) u b✝) (j + 1) = D_dig (j + 1) u (j + 1 - 1)
    --> b : D_div (j + 1 + 1) (D_mul (j + 1) u b✝) (j + 1) = D_mul (j + 1 - 1) (D_div (j + 1) u (j + 1 - 1)) b✝
    --> ⊢ ∑ a, K (↑a) (D_dig (j + 1 + 1) (D_mul (j + 1) u b✝) (j + 1)) * AA m n K T (j + 1) (D_div (j + 1 + 1) (D_mul (j + 1) u b✝) (j + 1)) (D_mul (m - (j + 1 + 1)) v ↑a) = ∑ a, K (↑a) b✝ * AA m n K T (j + 1) u (D_mul (m - (j + 1 + 1)) v ↑a)
    rw [a, b]; simp only [AA.eq_2 _ _ _ _ u, show m - (j + 1) = m - (j + 1 + 1) + 1 by omega] at r ⊢
    --> r : ∀ {u v : ℕ}, u < D_cnt j (D_B m) → v < D_cnt (m - (j + 1 + 1) + 1) (D_B m) → j < m ∧ n ≤ D_B m ∧ b✝ < D_B m → AA m n K T (j + 1) (D_mul j u b✝) v = ∑ x, K (↑x) b✝ * AA m n K T j u (D_mul (m - (j + 1 + 1) + 1) v ↑x)
    --> ⊢ ∑ a, K (↑a) (D_dig (j + 1) u (j + 1 - 1)) * AA m n K T (j + 1) (D_mul (j + 1 - 1) (D_div (j + 1) u (j + 1 - 1)) b✝) (D_mul (m - (j + 1 + 1)) v ↑a) = ∑ x, K (↑x) b✝ * ∑ x_1, K (↑x_1) (D_dig (j + 1) u j) * AA m n K T j (D_div (j + 1) u j) (D_mul (m - (j + 1 + 1) + 1) (D_mul (m - (j + 1 + 1)) v ↑x) ↑x_1)
    have this (a : Fin n) := r (dig_lt h hm k j).2 (mul_lt h hm l a) (by omega)
    --> this : ∀ (a : Fin n), AA m n K T (j + 1) (D_mul j (D_div (j + 1) u j) b✝) (D_mul (m - (j + 1 + 1)) v ↑a) = ∑ x, K (↑x) b✝ * AA m n K T j (D_div (j + 1) u j) (D_mul (m - (j + 1 + 1) + 1) (D_mul (m - (j + 1 + 1)) v ↑a) ↑x)
    simp only [Nat.add_sub_cancel, this, mul_sum]; rw [sum_comm]; congr! 2 with a _ b; rw [mul_left_comm, (facts_D_Sym h).2.1 m hm _ (by omega) a (by omega) b (by omega) v l]
theorem AA_rnk (σ : Fin j → Fin n') (k : v < D_cnt l (D_B m)) (e : m = l + j ∧ n ≤ D_B m ∧ n' ≤ D_B m := by omega) :
    AA m n K T j (rnk 0 0 σ) v = ∑ s : Fin j → Fin n, T (rnk l v s) * ∏ i, K (s i) (σ i) := by
  induction j generalizing l v with
  --> σ : Fin 0 → Fin n';  e : m = l + 0 ∧ n ≤ D_B m ∧ n' ≤ D_B m
  --> ⊢ AA m n K T 0 (rnk 0 0 σ) v = ∑ s, T (rnk l v s) * ∏ i, K ↑(s i) ↑(σ i)
  | zero => simp [AA, rnk]
  | succ j r =>
    --> r : ∀ {l v : ℕ} (σ : Fin j → Fin n'), v < D_cnt l (D_B m) → m = l + j ∧ n ≤ D_B m ∧ n' ≤ D_B m → AA m n K T j (rnk 0 0 σ) v = ∑ s, T (rnk l v s) * ∏ i, K ↑(s i) ↑(σ i)
    --> σ : Fin (j + 1) → Fin n';  e : m = l + (j + 1) ∧ n ≤ D_B m ∧ n' ≤ D_B m
    --> ⊢ AA m n K T (j + 1) (rnk 0 0 σ) v = ∑ s, T (rnk l v s) * ∏ i, K ↑(s i) ↑(σ i)
    have := Nat.sub_eq_of_eq_add e.1; rw [rnk, zero_add, AA_mul h hm (rnk_lt' h hm _ _) (this ▸ k), this, sum_rnk h hm k fun i a ↦ K a (σ i)]
    --> this : m - (j + 1) = l
    --> ⊢ ∑ a, K ↑a ↑(σ 0) * AA m n K T j (rnk 0 0 (Fin.tail σ)) (D_mul l v ↑a) = ∑ a, K ↑a ↑(σ 0) * ∑ σ_1, T (rnk (l + 1) (D_mul l v ↑a) σ_1) * ∏ i, K ↑(σ_1 i) ↑(σ i.succ)
    exact sum_congr rfl fun a _ ↦ congrArg _ (r _ (mul_lt h hm k a) (by omega))

theorem DD_eq (t : ∀ a, ∀ b < n, K a b ≠ 0 → a ≤ b) (k : e < D_cnt m n) (l : j ≤ m ∧ 0 < m ∧ n ≤ D_B m := by omega) :
    T e + ε * DD m n K T ε j e = AA m n (fun a b ↦ dl a b + ε * K a b) T j (D_hi m e j) (D_lo m e j) := by
  induction j generalizing e with have o (j l) := one_ne_zero.ite_eq_left_iff.1 ((facts_D_Sym h).2.2.2.1 m hm e (k.trans_le ((facts_D_Sym h).1 m hm j l n (by omega)).2.1) j l)
  --> l : 0 ≤ m ∧ 0 < m ∧ n ≤ D_B m
  --> o : ∀ j < m, D_lo m e 0 = e ∧ D_mul (m - 1) (D_div m e j) (D_dig m e j) = e ∧ D_dig (j + 1) (D_hi m e (j + 1)) j = D_dig m e j ∧ ∀ a < D_dig m e j + 1, D_mul (m - 1) (D_div m e j) a ≤ e ∧ D_hi m (D_mul (m - 1) (D_div m e j) a) j = D_div (j + 1) (D_hi m e (j + 1)) j ∧ D_lo m (D_mul (m - 1) (D_div m e j) a) j = D_mul (m - (j + 1)) (D_lo m e (j + 1)) a
  --> ⊢ T e + ε * DD m n K T ε 0 e = AA m n (fun a b => dl a b + ε * K a b) T 0 (D_hi m e 0) (D_lo m e 0)
  | zero => simp [DD, AA, o 0 l.2.1]
  | succ j r =>
    --> r : ∀ {e : ℕ}, e < D_cnt m n → j ≤ m ∧ 0 < m ∧ n ≤ D_B m → T e + ε * DD m n K T ε j e = AA m n (fun a b => dl a b + ε * K a b) T j (D_hi m e j) (D_lo m e j)
    --> l : j + 1 ≤ m ∧ 0 < m ∧ n ≤ D_B m
    --> o : ∀ j < m, D_lo m e 0 = e ∧ D_mul (m - 1) (D_div m e j) (D_dig m e j) = e ∧ D_dig (j + 1) (D_hi m e (j + 1)) j = D_dig m e j ∧ ∀ a < D_dig m e j + 1, D_mul (m - 1) (D_div m e j) a ≤ e ∧ D_hi m (D_mul (m - 1) (D_div m e j) a) j = D_div (j + 1) (D_hi m e (j + 1)) j ∧ D_lo m (D_mul (m - 1) (D_div m e j) a) j = D_mul (m - (j + 1)) (D_lo m e (j + 1)) a
    --> ⊢ T e + ε * DD m n K T ε (j + 1) e = AA m n (fun a b => dl a b + ε * K a b) T (j + 1) (D_hi m e (j + 1)) (D_lo m e (j + 1))
    obtain ⟨-, a, b, c⟩ := o j l.1; rw [AA, b]; have u := (dig_lt h hm k j).1
    --> a : D_mul (m - 1) (D_div m e j) (D_dig m e j) = e
    --> b : D_dig (j + 1) (D_hi m e (j + 1)) j = D_dig m e j
    --> c : ∀ a < D_dig m e j + 1, D_mul (m - 1) (D_div m e j) a ≤ e ∧ D_hi m (D_mul (m - 1) (D_div m e j) a) j = D_div (j + 1) (D_hi m e (j + 1)) j ∧ D_lo m (D_mul (m - 1) (D_div m e j) a) j = D_mul (m - (j + 1)) (D_lo m e (j + 1)) a
    --> u : D_dig m e j < n
    --> ⊢ T e + ε * DD m n K T ε (j + 1) e = ∑ a, (dl (↑a) (D_dig m e j) + ε * K (↑a) (D_dig m e j)) * AA m n (fun a b => dl a b + ε * K a b) T j (D_div (j + 1) (D_hi m e (j + 1)) j) (D_mul (m - (j + 1)) (D_lo m e (j + 1)) ↑a)
    trans ∑ a : Fin n, (dl a (D_dig m e j) + ε * K a (D_dig m e j)) * (T + ε • DD m n K T ε j) (D_mul (m - 1) (D_div m e j) a)
    --> ⊢ T e + ε * DD m n K T ε (j + 1) e = ∑ a, … * (T + ε • DD m n K T ε j) (D_mul (m - 1) (D_div m e j) ↑a)
    · simp only [add_mul, sum_add_distrib, mul_assoc, ← mul_sum]; rw [sum_dl (T := fun a ↦ (T + ε • DD m n K T ε j) (D_mul _ _ a)) u, a, DD, mul_add, ← add_assoc]; /-> ⊢ T e + ε * DD m n K T ε j e + ε * sl m n K (fun e => T e + ε * DD m n K T ε j e) j e = (T + ε • DD m n K T ε j) e + ε * ∑ i, K (↑i) (D_dig m e j) * (T + ε • DD m n K T ε j) (D_mul (m - 1) (D_div m e j) ↑i) -/ rfl
    --> ⊢ ∑ a, … * (T + ε • DD m n K T ε j) (D_mul (m - 1) (D_div m e j) ↑a) = ∑ a, (dl (↑a) (D_dig m e j) + ε * K (↑a) (D_dig m e j)) * …
    refine sum_congr rfl fun a _ ↦ mul_eq_mul_left_iff.2 ((le_or_gt a.1 (D_dig m e j)).imp (fun e ↦ ?_) fun e ↦ by simp [dl, e.ne', not_not.1 (mt (t a _ u) e.not_ge)])
    --> k : e✝ < D_cnt m n
    --> o : ∀ j < m, D_lo m e✝ 0 = e✝ ∧ D_mul (m - 1) (D_div m e✝ j) (D_dig m e✝ j) = e✝ ∧ D_dig (j + 1) (D_hi m e✝ (j + 1)) j = D_dig m e✝ j ∧ ∀ a < D_dig m e✝ j + 1, D_mul (m - 1) (D_div m e✝ j) a ≤ e✝ ∧ D_hi m (D_mul (m - 1) (D_div m e✝ j) a) j = D_div (j + 1) (D_hi m e✝ (j + 1)) j ∧ D_lo m (D_mul (m - 1) (D_div m e✝ j) a) j = D_mul (m - (j + 1)) (D_lo m e✝ (j + 1)) a
    --> a✝ : D_mul (m - 1) (D_div m e✝ j) (D_dig m e✝ j) = e✝
    --> b : D_dig (j + 1) (D_hi m e✝ (j + 1)) j = D_dig m e✝ j
    --> c : ∀ a < D_dig m e✝ j + 1, D_mul (m - 1) (D_div m e✝ j) a ≤ e✝ ∧ D_hi m (D_mul (m - 1) (D_div m e✝ j) a) j = D_div (j + 1) (D_hi m e✝ (j + 1)) j ∧ D_lo m (D_mul (m - 1) (D_div m e✝ j) a) j = D_mul (m - (j + 1)) (D_lo m e✝ (j + 1)) a
    --> u : D_dig m e✝ j < n;  a : Fin n;  x✝ : a ∈ univ;  e : ↑a ≤ D_dig m e✝ j
    --> ⊢ (T + ε • DD m n K T ε j) (D_mul (m - 1) (D_div m e✝ j) ↑a) = AA m n (fun a b => dl a b + ε * K a b) T j (D_div (j + 1) (D_hi m e✝ (j + 1)) j) (D_mul (m - (j + 1)) (D_lo m e✝ (j + 1)) ↑a)
    simpa [c a (by omega)] using r (sl_lt h hm k j a) (by omega)
theorem FF_eq (t : ∀ a, ∀ b < n, K a b ≠ 0 → a ≤ b) (σ : Fin m → Fin n) (l : 0 < m ∧ n ≤ D_B m) :
    ε ^ 2 * FF m n K T ε (rnk 0 0 σ) = ∑ s, T (rnk 0 0 s) * LL (ε * K · ·) s σ := by
  have c (j) : ∀ e, Continuous (DD m n K T · j e) := by induction j <;> simp only [DD, sl] <;> cont
  have d (ε j e) : DD m n K T ε j e = ∑ j ∈ range j, (sl m n K T j e + ε * sl m n K (DD m n K T ε j) j e) := by
    refine (sum_range_induction _ (DD m n K T ε · e) rfl _ fun _ _ ↦ ?_).symm; /-> x✝ : x✝¹ < j  ⊢ DD m n K T ε (x✝¹ + 1) e = DD m n K T ε x✝¹ e + (sl m n K T x✝¹ e + ε * sl m n K (DD m n K T ε x✝¹) x✝¹ e) -/ simp [DD, sl, mul_add, sum_add_distrib, mul_sum, mul_left_comm]
  let H (ε : ℝ) := ∑ s : Fin m → Fin n, T (rnk 0 0 s) * gn (fun k ↦ ww 0 1 k * ε ^ (k - 2)) (fun i ↦ dl (s i) (σ i)) fun i ↦ K (s i) (σ i)
  have e (ε) : ε ^ 2 * H ε = ∑ s, T (rnk 0 0 s) * LL (ε * K · ·) s σ := by simp only [H, LL_mul, mul_sum, mul_left_comm]
  obtain ⟨z, k⟩ : ∃ z, ∀ ε, ε ^ 2 * H ε = ε ^ 2 * FF m n K T ε (rnk 0 0 σ) + ε * z := by
    refine ⟨∑ j ∈ range m, sl m n K T j (rnk 0 0 σ) - ∑ s : Fin m → Fin n, T (rnk 0 0 s) * gn1 (fun i ↦ dl (s i) (σ i)) fun i ↦ K (s i) (σ i), fun ε ↦ ?_⟩
    --> ⊢ ε ^ 2 * H ε = ε ^ 2 * FF m n K T ε (rnk 0 0 σ) + ε * (∑ j ∈ range m, sl m n K T j (rnk 0 0 σ) - ∑ s, T (rnk 0 0 s) * gn1 (fun i => dl ↑(s i) ↑(σ i)) fun i => K ↑(s i) ↑(σ i))
    have := DD_eq (T := T) (ε := ε) (j := m) h hm t (rnk_lt' h hm _ σ)
    --> this : T (rnk 0 0 σ) + ε * DD m n K T ε m (rnk 0 0 σ) = AA m n (fun a b => dl a b + ε * K a b) T m (D_hi m (rnk 0 0 σ) m) (D_lo m (rnk 0 0 σ) m)
    rw [D_hi, D_lo, if_pos rfl, if_pos rfl, AA_rnk (l := 0) h hm σ (by simp), d, sum_add_distrib, ← mul_sum, ← FF] at this
    --> this : T (rnk 0 0 σ) + ε * (∑ x ∈ range m, sl m n K T x (rnk 0 0 σ) + ε * FF m n K T ε (rnk 0 0 σ)) = ∑ s, T (rnk 0 0 s) * ∏ i, (dl ↑(s i) ↑(σ i) + ε * K ↑(s i) ↑(σ i))
    simp only [e, LL, gn_ww, gn1_mul, one_mul, zero_sub, neg_mul, ← sub_eq_add_neg, mul_sub, sum_sub_distrib, ← this, mul_left_comm (T _) ε, ← mul_sum]
    --> ⊢ (T (rnk 0 0 σ) + ε * (∑ x ∈ range m, sl m n K T x (rnk 0 0 σ) + ε * FF m n K T ε (rnk 0 0 σ)) - ∑ x, T (rnk 0 0 x) * ∏ i, dl ↑(x i) ↑(σ i) - ε * ∑ i, T (rnk 0 0 i) * gn1 (fun i_1 => dl ↑(i i_1) ↑(σ i_1)) fun x => K ↑(i x) ↑(σ x)) = ε ^ 2 * FF m n K T ε (rnk 0 0 σ) + (ε * ∑ x ∈ range m, sl m n K T x (rnk 0 0 σ) - ε * …)
    simp [dl, Fintype.prod_boole, Fin.val_inj, ← funext_iff]; /-> ⊢ (… - ε * ∑ x, T (rnk 0 0 x) * gn1 (fun i => if x i = σ i then 1 else 0) fun x_1 => K ↑(x x_1) ↑(σ x_1)) = ε ^ 2 * FF m n K T ε (rnk 0 0 σ) + (… - ε * ∑ x, T (rnk 0 0 x) * gn1 (fun i => if x i = σ i then 1 else 0) fun i => K ↑(x i) ↑(σ i)) -/ ring
  have := Continuous.ext_on (dense_compl_singleton 0) (f := fun ε ↦ ε * H ε) (g := fun ε ↦ ε * FF m n K T ε (rnk 0 0 σ) + z) (by unfold H; cont) (by cont)
    fun ε e ↦ mul_left_cancel₀ e (by linear_combination k ε)
  --> this : (fun ε => ε * H ε) = fun ε => ε * FF m n K T ε (rnk 0 0 σ) + z
  rw [← e, k, ← show 0 = z by simpa using congrFun this 0]; /-> ⊢ ε ^ 2 * FF m n K T ε (rnk 0 0 σ) = ε ^ 2 * FF m n K T ε (rnk 0 0 σ) + ε * 0 -/ simp

end AP.Dx
end
end

section -- D.Adj
/-! The adjoint `Y' = -L Y` has tensor powers as majorants, on growing discs. -/

open MeasureTheory Finset Numerics

noncomputable section
set_option maxHeartbeats 400000

namespace AP.Dx
open Nx Qx

variable {m n : ℕ} {ρ a b c C K W : ℝ} {J : ℕ → ℕ → ℝ} {z z' : Fin m → ℕ → ℝ}

theorem gn_mul {w} (x d u : Fin m → ℝ) : gn w (fun i ↦ x i * d i) (fun i ↦ x i * u i) = (∏ i, x i) * gn w d u := by
  simp only [gn, ← mul_ite, prod_mul_distrib, mul_sum, mul_left_comm]
theorem LL_le {Z : Fin m → ℕ → ℝ} {y : Fin m → ℝ} {s : Fin m → Fin n} (_ : ∀ a b, 0 ≤ J a b) (_ : ∀ i a, 0 ≤ Z i a) (k : ∀ i, 0 ≤ y i) (h : ∀ i, ∑ b : Fin n, J (s i) b * Z i b ≤ Z i (s i) * y i) :
    ∑ σ, LL J s σ * ∏ i, Z i (σ i) ≤ (∏ i, Z i (s i)) * ∑ i, ψ m (y i) := by
  refine (gn_lin (fun j (b : Fin n) ↦ dl (s j) b) (fun j b ↦ J (s j) b) fun j b ↦ Z j b).ge.trans ?_
  --> ⊢ (gn (ww 0 1) (fun i => ∑ b, dl ↑(s i) ↑b * Z i ↑b) fun i => ∑ b, J ↑(s i) ↑b * Z i ↑b) ≤ (∏ i, Z i ↑(s i)) * ∑ i, ψ m (y i)
  trans (∏ i, Z i (s i)) * gn (ww 0 1) 1 y
  --> ⊢ … ≤ (∏ i, Z i ↑(s i)) * gn (ww 0 1) 1 y
  · simp only [← gn_mul, @dl_comm (s _), sum_dl (s _).2]; unfold gn ww; gcongr with I _ i; cont; /-> I : Finset (Fin m);  a✝¹ : I ∈ univ;  i : Fin m;  a✝ : i ∈ univ  ⊢ (if i ∈ I then (fun i => ∑ b, J ↑(s i) ↑b * Z i ↑b) i else (fun i => Z i ↑(s i)) i) ≤ if i ∈ I then (fun i => Z i ↑(s i) * y i) i else (fun i => Z i ↑(s i) * 1 i) i -/ split <;> simp [h]
  --> ⊢ (∏ i, Z i ↑(s i)) * gn (ww 0 1) 1 y ≤ (∏ i, Z i ↑(s i)) * ∑ i, ψ m (y i)
  gcongr; obtain _ | m := m; /-> Z : Fin 0 → ℕ → ℝ;  y : Fin 0 → ℝ;  s : Fin 0 → Fin n;  x✝ : ∀ (i : Fin 0) (a : ℕ), 0 ≤ Z i a;  k : ∀ (i : Fin 0), 0 ≤ y i;  h : ∀ (i : Fin 0), ∑ b, J ↑(s i) ↑b * Z i ↑b ≤ Z i ↑(s i) * y i  ⊢ gn (ww 0 1) 1 y ≤ ∑ i, ψ 0 (y i) -/ simp [gn, ww, eq_empty_of_isEmpty]
  --> Z : Fin (m + 1) → ℕ → ℝ;  y : Fin (m + 1) → ℝ;  s : Fin (m + 1) → Fin n
  --> x✝ : ∀ (i : Fin (m + 1)) (a : ℕ), 0 ≤ Z i a;  k : ∀ (i : Fin (m + 1)), 0 ≤ y i
  --> h : ∀ (i : Fin (m + 1)), ∑ b, J ↑(s i) ↑b * Z i ↑b ≤ Z i ↑(s i) * y i
  --> ⊢ gn (ww 0 1) 1 y ≤ ∑ i, ψ (m + 1) (y i)
  simpa using @gn_amgm _ y 0 0 1 (1 + ∑ i, y i) _ k (fun i ↦ by grw [single_le_sum (fun i _ ↦ k i) (mem_univ i)]) (by simp) le_rfl
theorem maj_ftc {y g : ℝ → ℝ} (d : ∀ ξ ∈ Set.Ioo (-1) 1, HasDerivAt y (-g ξ) ξ) (l : 0 ≤ a ∧ a ≤ b ∧ b ≤ 1) (k : Maj ρ (fun ξ ↦ y (a * ξ)) C) (_ : Continuous y) (_ : Continuous g)
    (h : ∀ u ∈ Set.Icc a b, Maj ρ (fun ξ ↦ g (u * ξ)) (C * (ρ * (u - a) * K).exp * K)) : Maj ρ (fun ξ ↦ y (b * ξ)) (C * (ρ * (b - a) * K).exp) := by
  refine ((k.sub (((Maj.int unif k.1 fun θ ↦ h (θ.1 * b + (1 - θ.1) * a) (by constructor <;> nlinarith only [θ.2.1, θ.2.2, l.2.1])).mul (.var k.1)).smul (b - a))).mono ?_).congr_on fun ξ e ↦ ?_
  --> ⊢ C + |b - a| * ((∫ i ~ unif, C * Real.exp (ρ * (↑i * b + (1 - ↑i) * a - a) * K) * K) * ρ) ≤ C * Real.exp (ρ * (b - a) * K)
  · rw [abs_of_nonneg (sub_nonneg.2 l.2.1), ← int_mul_const, ← Qx.int_seg fun u ↦ C * (ρ * (u - a) * K).exp * K * ρ, intervalIntegral.integral_eq_sub_of_hasDerivAt
      (fun u _ ↦ (((((hasDerivAt_id' u).sub_const a).const_mul ρ).mul_const K).exp.const_mul C).congr_deriv (by ring)) (by cont)]; /-> ⊢ C + (C * Real.exp (ρ * (b - a) * K) - C * Real.exp (ρ * (a - a) * K)) ≤ C * Real.exp (ρ * (b - a) * K) -/ simp
  --> ξ : ℝ;  e : ξ ∈ Iv
  --> ⊢ y (b * ξ) = y (a * ξ) - (b - a) * ((∫ i ~ unif, g ((↑i * b + (1 - ↑i) * a) * ξ)) * ξ)
  have := intervalIntegral.integral_eq_sub_of_hasDeriv_right (a := a * ξ) (b := b * ξ) (by cont) (fun x u ↦ (d x (Set.Ioo_subset_Ioo (le_min ?_ ?_) (max_le ?_ ?_) u)).hasDerivWithinAt) (by cont)
  --> this : ∫ (y : ℝ) in a * ξ..b * ξ, -g y = y (b * ξ) - y (a * ξ)
  · rw [intervalIntegral.integral_neg, Qx.int_seg] at this; simp only [add_mul, mul_assoc]; /-> this : -((b * ξ - a * ξ) * ∫ θ ~ unif, g (↑θ * (b * ξ) + (1 - ↑θ) * (a * ξ))) = y (b * ξ) - y (a * ξ)  ⊢ y (b * ξ) = y (a * ξ) - (b - a) * ((∫ i ~ unif, g (↑i * (b * ξ) + (1 - ↑i) * (a * ξ))) * ξ) -/ linarith only [this]
  --> x : ℝ;  u : x ∈ Set.Ioo (min (a * ξ) (b * ξ)) (max (a * ξ) (b * ξ))  ⊢ -1 ≤ a * ξ
  all_goals nlinarith only [e.1, e.2, l]

def Rise (m n : ℕ) (L : ℝ) (J : ℕ → ℕ → ℝ) (z z' : ℕ → ℝ) : Prop := ∀ a, ∃ U ≥ 0, ∃ y ≥ 0, a < n → |z a| ≤ U ∧ z' a = U * (L * ψ m y).exp ∧ ∑ b : Fin n, J a b * z' b ≤ U * y

theorem rise {L : ℝ → (Fin m → Fin n) → (Fin m → Fin n) → ℝ} {Y : ℝ → (Fin m → Fin n) → ℝ} (d : ∀ s, ∀ ξ ∈ Set.Ioo (-1) 1, HasDerivAt (Y · s) (-∑ σ, L ξ s σ * Y ξ σ) ξ) (_ : ∀ s σ, Continuous (L · s σ)) (_ : ∀ s, Continuous (Y · s))
    (t : ∀ a b : Fin n, J a b ≠ 0 → a < b) (j : ∀ a b, 0 ≤ J a b) (k : ∀ s, Maj ρ (fun ξ ↦ Y (a * ξ) s) (∏ i, z i (s i))) (l : 0 ≤ a ∧ a ≤ b ∧ b ≤ 1)
    (h : ∀ u ∈ Set.Icc 0 b, ∀ s σ, Maj ρ (fun ξ ↦ L (u * ξ) s σ) (W * LL J s σ)) (_ : 0 ≤ W) (R : ∀ i, Rise m n (ρ * (b - a) * W) J (z i) (z' i)) (s) : Maj ρ (fun ξ ↦ Y (b * ξ) s) (∏ i, z' i (s i)) := by
  choose U _ y y0 R using R; have _ (i a) := @ψ_nonneg m _ i.neZero (y0 i a); have r := (k s).1
  --> U : Fin m → ℕ → ℝ;  h✝ : ∀ (i : Fin m) (a : ℕ), U i a ≥ 0;  y : Fin m → ℕ → ℝ
  --> y0 : ∀ (i : Fin m) (a : ℕ), y i a ≥ 0
  --> R : ∀ (i : Fin m), ∀ a_1 < n, |z i a_1| ≤ U i a_1 ∧ z' i a_1 = U i a_1 * Real.exp (ρ * (b - a) * W * ψ m (y i a_1)) ∧ ∑ b, J a_1 ↑b * z' i ↑b ≤ U i a_1 * y i a_1
  --> x✝ : ∀ (i : Fin m) (a : ℕ), 0 ≤ ψ m (y i a);  r : 1 ≤ ρ
  suffices ∀ u ∈ Set.Icc a b, Maj ρ (fun ξ ↦ Y (u * ξ) s) (∏ i, U i (s i) * (ρ * (u - a) * W * ψ m (y i (s i))).exp) by simpa [R] using this b ⟨l.2.1, le_rfl⟩
  induction s using WellFoundedGT.induction with | _ s ih => ?_
  --> ih : ∀ (y_1 : Fin m → Fin n), s < y_1 → ∀ u ∈ Set.Icc a b, Maj ρ (fun ξ => Y (u * ξ) y_1) (∏ i, U i ↑(y_1 i) * Real.exp (ρ * (u - a) * W * ψ m (y i ↑(y_1 i))))
  have E (c) : ∏ i, U i (s i) * (c * W * ψ m (y i (s i))).exp = (∏ i, U i (s i)) * (c * (W * ∑ i, ψ m (y i (s i)))).exp := by simp only [prod_mul_distrib, mul_sum, Real.exp_sum, mul_assoc]
  intro u hu; rw [E]; refine maj_ftc (d s) ⟨l.1, hu.1, hu.2.trans l.2.2⟩ ((k s).mono ?_) (by cont) (by cont) fun v ⟨e, f⟩ ↦ ?_
  --> u : ℝ;  hu : u ∈ Set.Icc a b  ⊢ ∏ i, z i ↑(s i) ≤ ∏ i, U i ↑(s i)
  · grw [le_abs_self (∏ i, z ..), abs_prod, (R _ _ (s _).2).1]
  --> u : ℝ;  hu : u ∈ Set.Icc a b;  v : ℝ;  x✝ : v ∈ Set.Icc a u;  e : a ≤ v;  f : v ≤ u
  --> ⊢ Maj ρ (fun ξ => ∑ σ, L (v * ξ) s σ * Y (v * ξ) σ) ((∏ i, U i ↑(s i)) * Real.exp (ρ * (v - a) * (W * ∑ i, ψ m (y i ↑(s i)))) * (W * ∑ i, ψ m (y i ↑(s i))))
  replace f := f.trans hu.2; specialize h v ⟨l.1.trans e, f⟩ s; let Z (i x) := U i x * (ρ * (v - a) * W * ψ m (y i x)).exp
  --> h : ∀ (σ : Fin m → Fin n), Maj ρ (fun ξ => L (v * ξ) s σ) (W * LL J s σ);  f : v ≤ b
  refine (Maj.sum (B := fun σ ↦ W * LL J s σ * ∏ i, Z i (σ i)) r fun σ _ ↦ ?_).mono ?_
  --> σ : Fin m → Fin n;  x✝ : σ ∈ univ
  --> ⊢ Maj ρ (fun ξ => L (v * ξ) s σ * Y (v * ξ) σ) (W * LL J s σ * ∏ i, Z i ↑(σ i))
  · by_cases o : LL J s σ = 0
    --> o : LL J s σ = 0
    · exact ((h σ).mono (by simp [o])).congr_on fun ξ x ↦ by have := (h σ).le x; simp [o] at this; /-> ξ : ℝ;  x : ξ ∈ Iv;  this : L (v * ξ) s σ = 0  ⊢ L (v * ξ) s σ * Y (v * ξ) σ = L (v * ξ) s σ -/ simp [this]
    --> o : ¬LL J s σ = 0
    rw [LL, gn] at o; obtain ⟨I, -, o⟩ := exists_ne_zero_of_sum_ne_zero o; have p (i) := prod_ne_zero_iff.1 (right_ne_zero_of_mul o) i (mem_univ _)
    --> o✝ : ¬(∑ I, ww 0 1 #I * ∏ i, if i ∈ I then J ↑(s i) ↑(σ i) else dl ↑(s i) ↑(σ i)) = 0
    --> I : Finset (Fin m);  o : (ww 0 1 #I * ∏ i, if i ∈ I then J ↑(s i) ↑(σ i) else dl ↑(s i) ↑(σ i)) ≠ 0
    --> p : ∀ (i : Fin m), (if i ∈ I then J ↑(s i) ↑(σ i) else dl ↑(s i) ↑(σ i)) ≠ 0
    obtain rfl | ⟨i, w⟩ := I.eq_empty_or_nonempty; /-> o : (ww 0 1 #∅ * ∏ i, if i ∈ ∅ then J ↑(s i) ↑(σ i) else dl ↑(s i) ↑(σ i)) ≠ 0;  p : ∀ (i : Fin m), (if i ∈ ∅ then J ↑(s i) ↑(σ i) else dl ↑(s i) ↑(σ i)) ≠ 0 -/ simp [ww] at o
    --> i : Fin m;  w : i ∈ I
    refine (h σ).mul (ih σ (Pi.lt_def.2 ⟨fun i ↦ ?_, i, t _ _ (by simpa [w] using p i)⟩) v ⟨e, f⟩); specialize p i; split at p; /-> w : i✝ ∈ I;  p : J ↑(s i) ↑(σ i) ≠ 0  ⊢ s i ≤ σ i -/ exacts [(t _ _ p).le, (ite_ne_right_iff.1 p).1.le]
  --> ⊢ ∑ i, W * LL J s i * ∏ i_1, Z i_1 ↑(i i_1) ≤ … * (W * ∑ i, ψ m (y i ↑(s i)))
  rw [← E, mul_left_comm]; simp only [mul_assoc W, ← mul_sum]; gcongr; refine LL_le j (by cont) (by cont) fun i ↦ ?_; simp only [Z]
  --> i : Fin m
  --> ⊢ ∑ x, J ↑(s i) ↑x * (U i ↑x * Real.exp (ρ * (v - a) * W * ψ m (y i ↑x))) ≤ U i ↑(s i) * Real.exp (ρ * (v - a) * W * ψ m (y i ↑(s i))) * y i ↑(s i)
  nth_grw 1 [f]; grw [← e]; /-> ⊢ ∑ x, J ↑(s i) ↑x * (U i ↑x * Real.exp (ρ * (b - a) * W * ψ m (y i ↑x))) ≤ U i ↑(s i) * Real.exp (ρ * (a - a) * W * ψ m (y i ↑(s i))) * y i ↑(s i) -/ simpa [R] using (R i _ (s i).2).2.2
theorem last {N : (Fin m → Fin n) → ℝ} (j : ∀ a b, 0 ≤ J a b) (R : ∀ i, Rise m n (W * (1 / K)) J (z i) (z' i)) (_ : 0 ≤ W := by cont) (_ : ∀ s, 0 ≤ N s := by cont) (_ : 0 < K := by cont) (_ : 0 ≤ c := by cont) :
    ∑ σ, (c * N σ + ∑ s, N s * (W * LL J s σ)) * |∏ i, z i (σ i)| ≤ K * (c / K - 1).exp * ∑ s, N s * ∏ i, z' i (s i) := by
  choose U U0 y y0 R using R; have _ (i a) := @ψ_nonneg m _ i.neZero (y0 i a); have _ (s σ : Fin m → Fin n) : 0 ≤ LL J s σ := by cont
  --> U : Fin m → ℕ → ℝ;  U0 : ∀ (i : Fin m) (a : ℕ), U i a ≥ 0;  y : Fin m → ℕ → ℝ
  --> y0 : ∀ (i : Fin m) (a : ℕ), y i a ≥ 0
  --> R : ∀ (i : Fin m), ∀ a < n, |z i a| ≤ U i a ∧ z' i a = U i a * Real.exp (W * (1 / K) * ψ m (y i a)) ∧ ∑ b, J a ↑b * z' i ↑b ≤ U i a * y i a
  simp only [abs_prod]; grw [(R _ _ (Fin.is_lt _)).1]
  --> ⊢ ∑ x, (c * N x + ∑ s, N s * (W * LL J s x)) * ∏ x_1, U x_1 ↑(x x_1) ≤ …
  simp only [add_mul, sum_add_distrib, sum_mul]; rw [sum_comm, ← sum_add_distrib, mul_sum]; gcongr 1 with s; simp only [mul_assoc, ← mul_sum]
  --> s : Fin m → Fin n;  a✝ : s ∈ univ
  --> ⊢ c * (N s * ∏ x, U x ↑(s x)) + N s * (W * ∑ i, LL J s i * ∏ x, U x ↑(i x)) ≤ K * (Real.exp (c / K - 1) * (N s * ∏ i, z' i ↑(s i)))
  grw [LL_le j U0 (fun i ↦ y0 i (s i)) fun i ↦ by grw [← (R i _ (s i).2).2.2]; gcongr; /-> i : Fin m;  b : Fin n;  a✝ : b ∈ univ  ⊢ U i ↑b ≤ z' i ↑b -/ grw [(R _ _ (Fin.is_lt _)).2.1, ← Real.one_le_exp (by cont), mul_one]]
  --> ⊢ c * (N s * ∏ x, U x ↑(s x)) + N s * (W * ((∏ i, U i ↑(s i)) * ∑ i, ψ m (y i ↑(s i)))) ≤ …
  simp only [R, Fin.is_lt, prod_mul_distrib, ← Real.exp_sum, ← mul_sum]; have : 0 ≤ ∏ i, U i (s i) := by cont
  --> ⊢ c * (N s * ∏ x, U x ↑(s x)) + N s * (W * ((∏ x, U x ↑(s x)) * ∑ i, ψ m (y i ↑(s i)))) ≤ K * (Real.exp (c / K - 1) * (N s * ((∏ x, U x ↑(s x)) * Real.exp (W * (1 / K) * ∑ i, ψ m (y i ↑(s i))))))
  simp only [mul_left_comm (Real.exp _), ← Real.exp_add]; grw [← Real.add_one_le_exp]; apply le_of_eq; field_simp; ring; all_goals cont

end AP.Dx
end
end

section -- G.Defs
/-! Definitions for G. The results are listed in G/Main.lean. -/

open MeasureTheory Numerics Finset

noncomputable section

namespace AP.Gx

/-- Quadrature on the lattice `G_S`. -/
def qd (w : ℕ → ℝ) (f : ℝ → ℝ) : ℝ := ∑ j ∈ range 33, w j * f (G_S j)

def dev (ν : Law Survey) (u : Survey → ℝ) (w : ℕ → ℝ) (f : ℝ → ℝ) : ℝ := (∫ Φ ~ ν, f (S Φ) * u Φ) - qd w f

def up (k : ℕ) : ℕ := if k < 2 then 0 else k
def down (k : ℕ) : ℕ := max 2 (k + 1)

/-- Generators of the four cones: `1/(1+θs)²`, `e^{-θs}`, `s²/(1+θs)⁵`, `s³/(1+θs)⁷`. -/
def gen (k : ℕ) (θ s : ℝ) : ℝ := if k = 1 then Real.exp (-(θ * s)) else s ^ up k / (1 + θ * s) ^ (up k + down k)

/-- `f` is in the closed convex cone generated by the `gen k θ`. -/
structure Cone (k : ℕ) (f : ℝ → ℝ) : Prop where
  cont : Continuous fun Φ ↦ f (S Φ)
  le : ∀ μ μ' : Law Survey, (∀ θ > 0, ∫ Φ ~ μ, gen k θ (S Φ) ≤ ∫ Φ ~ μ', gen k θ (S Φ)) → ∫ Φ ~ μ, f (S Φ) ≤ ∫ Φ ~ μ', f (S Φ)

/-- `E f(S)`, `E f(S) (min(A,c) - 1)` and `E f(S) |v₁|²` agree with the reference up to `e 0`, `√c * e 1` and `e 2`. -/
structure Approx (ν : Law Survey) (f : ℝ → ℝ) (e : ℕ → ℝ) : Prop where
  cont : Continuous fun Φ ↦ f (S Φ)
  scalar : |(∫ Φ ~ ν, f (S Φ)) - qd G_nu f| ≤ e 0
  hinge : ∀ c, 1 ≤ c → |(∫ Φ ~ ν, f (S Φ) * (hinge Φ c - 1)) - qd (G_H c) f| ≤ √c * e 1
  quad : ∫ Φ ~ ν, f (S Φ) * (dot Φ Φ - 1) ≤ qd (G_R 2) f + e 2 + 0.012 * (qd G_nu f + e 0)

/-- The weights `1, Y, |v₁|², Y²`. -/
def weight : ℕ → Survey → ℝ
  | 0, _ => 1
  | 1, Φ => Y Φ
  | 2, Φ => dot Φ Φ - 1
  | 3, Φ => Y Φ ^ 2
  | _, _ => 0

/-- On `[1,∞)`, `g` is concave and increasing, with slope at most `s`. -/
structure Conc (g : ℝ → ℝ) (s : ℝ) : Prop where
  conc : ConcaveOn ℝ (Set.Ici 1) g
  mono : MonotoneOn g (Set.Ici 1)
  slope : ∀ x, 1 ≤ x → g x - g 1 ≤ s * (x - 1)

end AP.Gx
end
end

section -- G.Cone
/-! Integrals over `(0,∞)`, and the cones. -/

open MeasureTheory Numerics Finset

noncomputable section

namespace AP.Gx
open Gt

variable {k n : ℕ} {ν : Law Survey} {f g u : ℝ → ℝ} {a b c s t : ℝ} {ι : Type*} {I : Finset ι}

structure HI (f : ℝ → ℝ) (a : ℝ) : Prop where
  int : Integrable f (volume.restrict (.Ioi 0))
  eq : ∫ x in .Ioi 0, f x = a

theorem HI.congr (h : HI f a) (e : ∀ x > 0, f x = g x) (k : a = b) : HI g b :=
  ⟨IntegrableOn.congr_fun h.1 e measurableSet_Ioi, by rw [← k, ← h.2, setIntegral_congr_fun measurableSet_Ioi e]⟩
theorem HI.add (h : HI f a) (k : HI g b) : HI (fun x ↦ f x + g x) (a + b) := ⟨h.1.add k.1, by rw [integral_add h.1 k.1, h.2, k.2]⟩
theorem HI.mul (h : HI f a) (c : ℝ) : HI (fun x ↦ c * f x) (c * a) := ⟨h.1.const_mul c, by rw [integral_const_mul, h.2]⟩
theorem HI.sum {f : ι → ℝ → ℝ} {a : ι → ℝ} (I) (h : ∀ i, HI (f i) (a i)) : HI (fun x ↦ ∑ i ∈ I, f i x) (∑ i ∈ I, a i) :=
  have (i : _) := (h i).1
  ⟨by cont, by simp only [integral_finsetSum _ fun i _ ↦ this i, (h _).2]⟩
theorem HI.le (h : HI f a) (k : HI g b) (e : ∀ x > 0, f x ≤ g x) : a ≤ b := h.2 ▸ k.2 ▸ setIntegral_mono_on h.1 k.1 measurableSet_Ioi e
theorem HI.scale (h : HI f a) (ht : 0 < t) : HI (fun x ↦ t * f (t * x)) a :=
  ⟨((integrableOn_Ioi_comp_mul_left_iff f 0 ht).2 (by rw [mul_zero]; exact h.1)).const_mul t, by
    --> ⊢ ∫ (x : ℝ) in Set.Ioi 0, t * f (t * x) = a
    simp [integral_const_mul, integral_comp_mul_left_Ioi f 0 ht, h.2, ht.ne']⟩
theorem HI.cs (h : HI f a) (k : HI g b) (l : HI u c) (e : ∀ x > 0, 0 ≤ f x ∧ 0 ≤ g x ∧ u x ^ 2 ≤ f x * g x) : c ^ 2 ≤ a * b := by
  have := @discrim_le_zero _ _ _ _ a (2 * c) b fun t ↦ by
    --> t : ℝ  ⊢ 0 ≤ a * (t * t) + 2 * c * t + b
    linear_combination (l.mul (-2 * t)).le ((h.mul (t ^ 2)).add k) fun x hx ↦ by
      --> x : ℝ;  hx : x > 0  ⊢ -2 * t * u x ≤ t ^ 2 * f x + g x
      obtain ⟨a, b, c⟩ := e x hx
      --> h : HI f a✝;  k : HI g b✝;  l : HI u c✝;  a : 0 ≤ f x;  b : 0 ≤ g x;  c : u x ^ 2 ≤ f x * g x
      linear_combination two_mul_le_add_of_sq_le_mul (r := -u x * t) (mul_nonneg a (sq_nonneg t)) b (by linear_combination t ^ 2 * c)
  --> this : discrim a (2 * c) b ≤ 0
  rw [discrim] at this; /-> this : (2 * c) ^ 2 - 4 * a * b ≤ 0 -/ linear_combination this / 4
theorem HI.gamma (n : ℕ) (ht : 0 < t) : HI (fun x ↦ x ^ n * Real.exp (-(t * x))) (n.factorial / t ^ (n + 1)) := by
  have := Real.integral_rpow_mul_exp_neg_mul_Ioi (a := n + 1) (by cont) ht
  --> this : ∫ (t_1 : ℝ) in Set.Ioi 0, t_1 ^ (↑n + 1 - 1) * Real.exp (-(t * t_1)) = (1 / t) ^ (↑n + 1) * Real.Gamma (↑n + 1)
  rw [add_sub_cancel_right, Real.Gamma_nat_eq_factorial] at this; norm_cast at this
  --> this : ∫ (t_1 : ℝ) in Set.Ioi 0, t_1 ^ n * Real.exp (-(t * t_1)) = (1 / t) ^ (n + 1) * ↑n.factorial
  exact ⟨.of_integral_ne_zero (by rw [this]; cont), by rw [this]; /-> ⊢ (1 / t) ^ (n + 1) * ↑n.factorial = ↑n.factorial / t ^ (n + 1) -/ ring⟩
theorem HI.law {F : ℝ → Survey → ℝ} {v : Survey → ℝ} (ν : Law Survey) (h : ∀ Φ, HI (F · Φ) (v Φ)) (h0 : ∀ Φ, ∀ x > 0, 0 ≤ F x Φ := by cont)
    (hm : Measurable fun p : ℝ × Survey ↦ F p.1 p.2 := by fun_prop) (hv : BM v := by cont) : HI (fun x ↦ ∫ Φ ~ ν, F x Φ) (∫ Φ ~ ν, v Φ) := by
  have (Φ : _) := ((h Φ).congr (fun x hx ↦ (Real.norm_of_nonneg (h0 Φ x hx)).symm) rfl).2
  --> this : ∀ (Φ : Survey), ∫ (x : ℝ) in Set.Ioi 0, ‖F x Φ‖ = v Φ
  have := (integrable_prod_iff' (ν := ν.toMeasure) hm.aestronglyMeasurable).2 ⟨.of_forall fun Φ ↦ (h Φ).1, by simp only [this]; /-> ⊢ Integrable (fun y => v y) ↑ν -/ cont⟩
  --> this : Integrable (fun p => F p.1 p.2) ((volume.restrict (Set.Ioi 0)).prod ↑ν)
  exact ⟨this.integral_prod_left, by simp only [integral_integral_swap this, (h _).2]⟩

theorem Cone.congr (hf : Cone k f) (h : ∀ s, 1 ≤ s → f s = g s) : Cone k g := by
  constructor <;> simp only [← h _ (one_le_S _)]; /-> ⊢ Continuous fun Φ => f (S Φ) -/ exacts [hf.1, hf.2]
theorem gen_pos (ht : 0 ≤ t) (hs : 0 < s) : 0 < gen k t s := by unfold gen; /-> ⊢ 0 < if k = 1 then Real.exp (-(t * s)) else s ^ up k / (1 + t * s) ^ (up k + down k) -/ positivity
theorem Cone.gen (ht : 0 < t) : Cone k (gen k t) := ⟨by cont, fun _ _ h ↦ h t ht⟩
theorem Cone.nonneg (hf : Cone k f) (Φ : Survey) : 0 ≤ f (S Φ) := by
  simpa only [int_pt, int_zero_law] using hf.2 0 (pt Φ) (by ipush; /-> ⊢ ∀ θ > 0, 0 ≤ Gx.gen k θ (S Φ) -/ cont)
theorem Cone.add (hf : Cone k f) (hg : Cone k g) : Cone k fun s ↦ f s + g s :=
  have := hf.1; have := hg.1
  ⟨by cont, fun _ _ h ↦ by isplit; /-> ⊢ (∫ x ~ x✝¹, f (S x)) + ∫ x ~ x✝¹, g (S x) ≤ (∫ x ~ x✝, f (S x)) + ∫ x ~ x✝, g (S x) -/ exact add_le_add (hf.2 _ _ h) (hg.2 _ _ h)⟩
theorem Cone.const_mul (hf : Cone k f) (hc : 0 ≤ c) : Cone k fun s ↦ c * f s :=
  ⟨hf.1.const_mul c, fun _ _ h ↦ by isplit; /-> ⊢ c * ∫ x ~ x✝¹, f (S x) ≤ c * ∫ x ~ x✝, f (S x) -/ grw [hf.2 _ _ h]⟩
theorem Cone.zero : Cone k fun _ ↦ 0 := ⟨by cont, by simp⟩
theorem Cone.sum {f : ι → ℝ → ℝ} (h : ∀ i ∈ I, Cone k (f i)) : Cone k fun s ↦ ∑ i ∈ I, f i s := by
  rw [← sum_fn]; /-> ⊢ Cone k (∑ c ∈ I, f c) -/ exact sum_induction _ _ (fun _ _ ↦ Cone.add) .zero h
theorem Cone.int {X : Type*} [MeasurableSpace X] {m : Law X} {f : X → ℝ → ℝ} (h : ∀ x, Cone k (f x))
    (hf : BM fun p : X × Survey ↦ f p.1 (S p.2) := by cont) : Cone k fun s ↦ ∫ x ~ m, f x s :=
  let ⟨C, hC⟩ := hf.2
  ⟨continuous_of_dominated (fun _ ↦ (hf.1.comp measurable_prodMk_right).aestronglyMeasurable) (fun Φ ↦ .of_forall fun x ↦ hC (x, Φ))
    (integrable_const C) (.of_forall fun x ↦ (h x).1), fun _ _ k ↦ by
    --> ⊢ ∫ Φ ~ x✝¹, ∫ x ~ m, f x (S Φ) ≤ ∫ Φ ~ x✝, ∫ x ~ m, f x (S Φ)
    simp only [← int_swap (f := fun x Φ ↦ f x (S Φ)) hf]; /-> ⊢ ∫ x ~ m, ∫ y ~ x✝¹, f x (S y) ≤ ∫ x ~ m, ∫ y ~ x✝, f x (S y) -/ exact int_mono (fun x ↦ (h x).2 _ _ k) (.integral (.const _) hf) (.integral (.const _) hf)⟩
theorem Cone.mix {F : ℝ → ℝ → ℝ} (h : ∀ x > 0, Cone k (F x)) (e : ∀ s > 0, HI (F · s) (f s))
    (hm : Measurable fun p : ℝ × Survey ↦ F p.1 (S p.2) := by fun_prop) (hf : Continuous fun Φ ↦ f (S Φ) := by cont) : Cone k f :=
  have (μ : _) := HI.law μ (fun Φ ↦ e _ (S_pos Φ)) (fun Φ x hx ↦ (h x hx).nonneg Φ) hm hf.bm
  ⟨hf, fun _ _ k ↦ (this _).le (this _) fun x hx ↦ (h x hx).2 _ _ k⟩
theorem Cone.lim (F : ℝ → ℝ → ℝ) (h : ∀ x > 0, Cone k (F x)) (hF : Continuous fun p : ℝ × Survey ↦ F |p.1| (S p.2) := by cont) : Cone k (F 0) := by
  rw [← abs_zero]
  --> ⊢ Cone k (F |0|)
  have (μ : Law Survey) := continuous_const.int (μ := fun _ ↦ μ) (f := fun x Φ ↦ F |x| (S Φ)) hF
  --> this : ∀ (μ : Law Survey), Continuous fun z => ∫ x ~ μ, F |z| (S x)
  exact ⟨hF.comp (.prodMk_right 0), fun μ μ' k ↦ le_on_closure (s := .Ioi 0) (x := 0) (fun x hx ↦ (h _ (abs_pos_of_pos hx)).2 _ _ k)
    (this μ).continuousOn (this μ').continuousOn (by simp)⟩
theorem Cone.exp (ht : 0 ≤ t) : Cone 1 fun s ↦ Real.exp (-(t * s)) :=
  (Cone.lim (fun x ↦ Gx.gen 1 (x + t)) fun x hx ↦ .gen (by cont)).congr (by simp [Gx.gen])

theorem feynman (ha : 0 < a) (hb : 0 < b) : ∫ x ~ unif, (n + 1) * x.1 ^ n / (x * a + (1 - x) * b) ^ (n + 2) = 1 / (a ^ (n + 1) * b) := by
  have k (x : unitInterval) : 0 < x * a + (1 - x) * b := convex_Ioi (0 : ℝ) ha hb x.2.1 (sub_nonneg.2 x.2.2) (by ring)
  rw [int_unif_deriv (f := fun x ↦ (x / (x * a + (1 - x) * b)) ^ (n + 1) / b) (f' := fun x ↦ (n + 1) * x ^ n / (x * a + (1 - x) * b) ^ (n + 2))]
  --> ⊢ (1 / (1 * a + (1 - 1) * b)) ^ (n + 1) / b - (0 / (0 * a + (1 - 0) * b)) ^ (n + 1) / b = 1 / (a ^ (n + 1) * b)
  · simp; /-> ⊢ (a ^ (n + 1))⁻¹ / b = b⁻¹ * (a ^ (n + 1))⁻¹ -/ ring
  --> ⊢ ∀ t ∈ Set.Icc 0 1, HasDerivAt (fun x => (x / (x * a + (1 - x) * b)) ^ (n + 1) / b) ((↑n + 1) * t ^ n / (t * a + (1 - t) * b) ^ (n + 2)) t
  · intro x hx
    --> x : ℝ;  hx : x ∈ Set.Icc 0 1  ⊢ HasDerivAt … ((↑n + 1) * x ^ n / (x * a + (1 - x) * b) ^ (n + 2)) x
    have i := hasDerivAt_id' x; have k := k ⟨x, hx⟩
    --> i : HasDerivAt (fun x => x) 1 x;  k : 0 < ↑⟨x, hx⟩ * a + (1 - ↑⟨x, hx⟩) * b
    refine (((i.fun_div ((i.mul_const a).fun_add ((i.const_sub 1).mul_const b)) k.ne').fun_pow (n + 1)).div_const b).congr_deriv ?_
    --> ⊢ ↑(n + 1) * (x / (x * a + (1 - x) * b)) ^ (n + 1 - 1) * ((1 * (x * a + (1 - x) * b) - x * (1 * a + -1 * b)) / (x * a + (1 - x) * b) ^ 2) / b = (↑n + 1) * x ^ n / (x * a + (1 - x) * b) ^ (n + 2)
    simp [div_pow]; field_simp; /-> ⊢ x ^ n * (x * a + (1 - x) * b - x * (a + -b)) * (x * a + (1 - x) * b) ^ (n + 2) = x ^ n * b * (x * a + (1 - x) * b) ^ 2 * (x * a + (1 - x) * b) ^ n -/ ring

def lins (l : List (ℝ × ℝ)) (x s : ℝ) : ℝ := (l.map fun q ↦ (q.1 + x) * s + (q.2 + x)).prod

theorem Cone.prod {N : ℕ} (h : ∀ t > 0, Cone k fun s ↦ s ^ up k / (1 + t * s) ^ N) (l : List (ℝ × ℝ)) (hl : ∀ q ∈ l, 0 ≤ q.1 ∧ 0 ≤ q.2)
    (hc : 0 < c) (hn : n + 1 + l.length = N) (ha : 0 < a) (hb : 0 < b) : Cone k fun s ↦ s ^ up k / ((a * s + b) ^ (n + 1) * lins l c s) := by
  induction l generalizing n a b with
  | nil =>
    --> hl : ∀ q ∈ [], 0 ≤ q.1 ∧ 0 ≤ q.2;  hn : n + 1 + [].length = N
    --> ⊢ Cone k fun s => s ^ up k / ((a * s + b) ^ (n + 1) * lins [] c s)
    subst hn
    --> h : ∀ t > 0, Cone k fun s => s ^ up k / (1 + t * s) ^ (n + 1 + [].length)
    refine ((h (a / b) (by cont)).const_mul (c := 1 / b ^ (n + 1)) (by cont)).congr fun s hs ↦ ?_
    --> s : ℝ;  hs : 1 ≤ s  ⊢ 1 / b ^ (n + 1) * (s ^ up k / (1 + a / b * s) ^ (n + 1 + [].length)) = …
    rw [div_mul_div_comm, List.length_nil, ← mul_pow]; simp [lins]; congr 2; field_simp; /-> ⊢ b + a * s = a * s + b -/ ring
  | cons q l ih =>
    --> q : ℝ × ℝ
    --> ih : ∀ {n : ℕ} {a b : ℝ}, (∀ q ∈ l, 0 ≤ q.1 ∧ 0 ≤ q.2) → n + 1 + l.length = N → 0 < a → 0 < b → Cone k fun s => s ^ up k / ((a * s + b) ^ (n + 1) * lins l c s)
    --> hl : ∀ q_1 ∈ q :: l, 0 ≤ q_1.1 ∧ 0 ≤ q_1.2;  hn : n + 1 + (q :: l).length = N
    --> ⊢ Cone k fun s => s ^ up k / ((a * s + b) ^ (n + 1) * lins (q :: l) c s)
    obtain ⟨⟨_, _⟩, hl⟩ := List.forall_mem_cons.1 hl
    --> hl : ∀ x ∈ l, 0 ≤ x.1 ∧ 0 ≤ x.2;  left✝ : 0 ≤ q.1;  right✝ : 0 ≤ q.2
    have p (x : unitInterval) (a b : ℝ) (ha : 0 < a) (hb : 0 < b) : 0 < x * a + (1 - x) * b := convex_Ioi (0 : ℝ) ha hb x.2.1 (sub_nonneg.2 x.2.2) (by ring)
    have : Continuous (lins l c) := continuous_list_prod _ (by cont)
    have (Φ : _) : 0 < lins l c (S Φ) := List.prod_pos (List.forall_mem_map.2 fun q hq ↦ let ⟨_, _⟩ := hl q hq; by cont)
    refine (Cone.int (m := unif) fun x ↦ (@ih (n + 1) _ _ hl (by grind) (p x a (q.1 + c) ha (by cont)) (p x b (q.2 + c) hb (by cont))).const_mul
      (c := (n + 1) * x ^ n) (by cont)).congr fun s hs ↦ ?_
    --> s : ℝ;  hs : 1 ≤ s
    --> ⊢ ∫ x ~ unif, (↑n + 1) * ↑x ^ n * (s ^ up k / (((↑x * a + (1 - ↑x) * (q.1 + c)) * s + (↑x * b + (1 - ↑x) * (q.2 + c))) ^ (n + 1 + 1) * lins l c s)) = …
    change _ = _ / (_ * (_ * lins l c s))
    --> ⊢ … = s ^ up k / ((a * s + b) ^ (n + 1) * ((fun q => (q.1 + c) * s + (q.2 + c)) q * lins l c s))
    rw [← mul_assoc, ← div_div, ← mul_one_div (s ^ _), ← feynman (by cont) (by cont), ← int_const_mul, ← int_div]
    --> ⊢ … = ∫ x ~ unif, s ^ up k * ((↑n + 1) * ↑x ^ n / (↑x * (a * s + b) + (1 - ↑x) * …) ^ (n + 2)) / lins l c s
    icongr x; rw [mul_div_assoc', mul_div_assoc', div_div, mul_comm]; congr 3; /-> x : ↑unitInterval  ⊢ (↑x * a + (1 - ↑x) * (q.1 + c)) * s + (↑x * b + (1 - ↑x) * (q.2 + c)) = ↑x * (a * s + b) + … -/ ring

theorem Cone.full (l : List (ℝ × ℝ)) (hl : ∀ q ∈ l, 0 ≤ q.1 ∧ 0 ≤ q.2) (hp : k = 1 ∧ 0 < l.length ∨ k ≠ 1 ∧ l.length = up k + down k) :
    Cone k fun s ↦ s ^ up k / lins l 0 s := by
  by_cases h0 : 0 ∈ l
  --> h0 : 0 ∈ l
  · exact Cone.zero.congr fun s _ ↦ by rw [lins, List.prod_eq_zero (List.mem_map.2 ⟨0, h0, by simp⟩), div_zero]
  --> h0 : 0 ∉ l
  refine .lim (fun x s ↦ s ^ up k / lins l x s) (fun x hx ↦ ?_) (.div (by cont) (continuous_list_prod _ (by cont)) fun p ↦
    (List.prod_pos (List.forall_mem_map.2 fun q hq ↦ ?_)).ne')
  --> x : ℝ;  hx : x > 0  ⊢ Cone k fun s => s ^ up k / lins l x s
  · obtain _ | ⟨q, l⟩ := l; /-> hl : ∀ q ∈ [], 0 ≤ q.1 ∧ 0 ≤ q.2;  hp : k = 1 ∧ 0 < [].length ∨ k ≠ 1 ∧ [].length = up k + down k;  h0 : 0 ∉ []  ⊢ Cone k fun s => s ^ up k / lins [] x s -/ grind [down]
    --> q : ℝ × ℝ;  hl : ∀ q_1 ∈ q :: l, 0 ≤ q_1.1 ∧ 0 ≤ q_1.2
    --> hp : k = 1 ∧ 0 < (q :: l).length ∨ k ≠ 1 ∧ (q :: l).length = up k + down k;  h0 : 0 ∉ q :: l
    --> ⊢ Cone k fun s => s ^ up k / lins (q :: l) x s
    obtain ⟨⟨_, _⟩, hl⟩ := List.forall_mem_cons.1 hl
    --> hl : ∀ x ∈ l, 0 ≤ x.1 ∧ 0 ≤ x.2;  left✝ : 0 ≤ q.1;  right✝ : 0 ≤ q.2
    refine (Cone.prod (n := 0) (a := q.1 + x) (b := q.2 + x) (fun t ht ↦ ?_) l hl hx (add_comm 1 _) (by cont) (by cont)).congr (by simp [lins])
    --> t : ℝ;  ht : t > 0  ⊢ Cone k fun s => s ^ up k / (1 + t * s) ^ (l.length + 1)
    obtain ⟨rfl, -⟩ | ⟨a, b⟩ := hp
    --> ⊢ Cone 1 fun s => s ^ up 1 / (1 + t * s) ^ (l.length + 1)
    · refine .mix (fun x hx ↦ (Cone.exp (t := t * x) (by cont)).const_mul (c := x ^ l.length * (-x).exp / l.length.factorial) (by cont)) fun s hs ↦
        ((HI.gamma l.length (t := 1 + t * s) (by cont)).mul (1 / l.length.factorial)).congr (fun x _ ↦ ?_) (by simp [up]; /-> s : ℝ;  hs : s > 0  ⊢ (↑l.length.factorial)⁻¹ * (↑l.length.factorial / (1 + t * s) ^ (l.length + 1)) = ((1 + t * s) ^ (l.length + 1))⁻¹ -/ field_simp)
      --> hx : x✝¹ > 0;  s : ℝ;  hs : s > 0
      --> ⊢ 1 / ↑l.length.factorial * (x ^ l.length * Real.exp (-((1 + t * s) * x))) = x ^ l.length * Real.exp (-x) / ↑l.length.factorial * Real.exp (-(t * x * s))
      rw [add_mul, neg_add, Real.exp_add]; /-> ⊢ 1 / ↑l.length.factorial * (x ^ l.length * (Real.exp (-(1 * x)) * Real.exp (-(t * s * x)))) = … -/ ring_nf
    --> a : k ≠ 1;  b : (q :: l).length = up k + down k
    · exact (Cone.gen ht).congr (by simp [Gx.gen, a, ← b])
  --> p : ℝ × Survey;  q : ℝ × ℝ;  hq : q ∈ l  ⊢ 0 < (q.1 + |p.1|) * S p.2 + (q.2 + |p.1|)
  · obtain ⟨a, b⟩ := hl q hq
    --> a : 0 ≤ q.1;  b : 0 ≤ q.2
    grw [← abs_nonneg, ← one_le_S]
    --> ⊢ 0 < (q.1 + 0) * 1 + (q.2 + 0)
    have : q ≠ (0, 0) := ne_of_mem_of_not_mem hq h0
    clear hl; grind

theorem Cone.ratl (p : ℕ) (l : List (ℝ × ℝ)) (hl : ∀ q ∈ l, 0 ≤ q.1 ∧ 0 ≤ q.2) (hp : p ≤ up k ∧ (k = 1 ∨ l.length ≤ p + down k)) :
    p ≤ l.length → Cone k fun s ↦ s ^ p / (l.map fun q ↦ q.1 * s + q.2).prod := fun _ ↦
  (Cone.full (l ++ .replicate (up k - p) (1, 0) ++ .replicate (p + down k - l.length) (0, 1)) (by grind) (by grind [down])).congr fun s hs ↦ by
    --> ⊢ s ^ up k / lins (l ++ List.replicate (up k - p) (1, 0) ++ List.replicate (p + down k - l.length) (0, 1)) 0 s = s ^ p / (List.map (fun q => q.1 * s + q.2) l).prod
    simp [lins]; /-> ⊢ s ^ up k / (… * s ^ (up k - p)) = s ^ p / (List.map (fun q => q.1 * s + q.2) l).prod -/ rw [← pow_mul_pow_sub s hp.1, mul_div_mul_right _ _ (by cont)]

theorem Cone.const (hc : 0 ≤ c) : Cone k fun _ ↦ c := ((Cone.ratl 0 [] (by simp) (by simp) le_rfl).const_mul hc).congr (by simp)

theorem Cone.two {d : ℝ} (h : 0 ≤ a ∧ 0 ≤ b ∧ 0 ≤ c ∧ 0 ≤ d := by cont) : Cone 0 fun s ↦ 1 / ((a * s + b) * (c * s + d)) :=
  (Cone.ratl 0 [(a, b), (c, d)] (by simp [h]) (by simp [down]) (by simp)).congr (by simp)

theorem Cone.pw (h : -1 < a ∧ a < 0) : Cone 0 (pw · a) := by
  have p : a + 1 ∈ Set.Ioo 0 1 := by grind
  have C0 := Real.integral_rpowIntegrand₀₁_one_pos p
  --> C0 : 0 < ∫ (t : ℝ) in Set.Ioi 0, (a + 1).rpowIntegrand₀₁ t 1
  have (s) (hs : 0 ≤ s) := HI.mk (Real.integrableOn_rpowIntegrand₀₁_Ioi p hs) (Real.integral_rpowIntegrand₀₁_eq_rpow_mul_const p hs)
  --> this : ∀ (s : ℝ), 0 ≤ s → HI (fun x => (a + 1).rpowIntegrand₀₁ x s) (s ^ (a + 1) * ∫ (t : ℝ) in Set.Ioi 0, (a + 1).rpowIntegrand₀₁ t 1)
  generalize ∫ t in .Ioi 0, Real.rpowIntegrand₀₁ _ t 1 = C at *
  --> C : ℝ;  C0 : 0 < C
  --> this : ∀ (s : ℝ), 0 ≤ s → HI (fun x => (a + 1).rpowIntegrand₀₁ x s) (s ^ (a + 1) * C)
  refine .mix (fun x hx ↦ (@Cone.two 1 x 0 C (by cont)).const_mul (c := x ^ a) (by cont)) fun s hs ↦ ((this s hs.le).mul (1 / s / C)).congr (fun x hx ↦ ?_) ?_
  --> s : ℝ;  hs : s > 0;  x : ℝ;  hx : x > 0
  --> ⊢ 1 / s / C * (a + 1).rpowIntegrand₀₁ x s = x ^ a * (1 / ((1 * s + x) * (0 * s + C)))
  · rw [Real.rpowIntegrand₀₁_eq_pow_div p hx.le hs.le, add_sub_cancel_right]; field_simp; /-> ⊢ (s + x) * (s * 0 + C) = C * (x + s) -/ ring
  --> s : ℝ;  hs : s > 0  ⊢ 1 / s / C * (s ^ (a + 1) * C) = Gx.pw s a
  · rw [pw_eq hs, Real.rpow_add_one hs.ne']; /-> ⊢ 1 / s / C * (s ^ a * s * C) = s ^ a -/ field_simp

end AP.Gx
end
end

section -- G.Near
/-! From an `L²` bound on the Laplace transform to bounds on test functions. -/

open Numerics Finset Real

noncomputable section

namespace AP.Gx
open Gt

variable {r q k n p j : ℕ} {ν : Law Survey} {f g : ℝ → ℝ} {u : Survey → ℝ} {w w' : ℕ → ℝ} {a b e s t x y : ℝ}

theorem one_le_node : 1 ≤ G_S j := one_le_exp (by cont)
theorem S_node (h : Facts) (hj : j ∈ range 33) : S (sure (clip (G_S j))) = G_S j :=
  S_sure.trans (clip_val' one_le_node ((facts_G_Chk h).2.2.1 0 two_pos 0 three_pos j (mem_range.1 hj)).2.2)
theorem qd_mono (h : Facts) (hw : ∀ j < 33, 0 ≤ w j) (k : ∀ Φ, f (S Φ) ≤ g (S Φ)) : qd w f ≤ qd w g :=
  sum_le_sum fun j hj ↦ mul_le_mul_of_nonneg_left (S_node h hj ▸ k _) (hw j (mem_range.1 hj))
theorem qd_mono' (h : Facts) (hw : ∀ j < 33, w j ≤ w' j) (k : ∀ Φ, 0 ≤ f (S Φ)) : qd w f ≤ qd w' f :=
  sum_le_sum fun j hj ↦ mul_le_mul_of_nonneg_right (hw j (mem_range.1 hj)) (S_node h hj ▸ k _)
theorem qd_mul : (qd w fun s ↦ a * f s) = a * qd w f := by simp only [qd, mul_sum, mul_left_comm]
theorem dev_mul : (dev ν u w fun s ↦ a * f s) = a * dev ν u w f := by simp only [dev, qd_mul, mul_assoc, int_const_mul, mul_sub]

theorem dev_congr (h : ∀ s > 0, f s = g s) : dev ν u w f = dev ν u w g := by isimp [dev, qd, h]

theorem Cone.dev_le (hf : Cone k f) (h : Facts) (hu : Continuous u) (H : ∀ t > 0, |dev ν u w (Gx.gen k t)| ≤ qd w' (Gx.gen k t)) :
    |dev ν u w f| ≤ qd w' f := by
  let L (u : Survey → ℝ) (w : ℕ → ℝ) := wt (fun Φ ↦ max (u Φ) 0) ν + ∑ j ∈ range 33, (w j).toNNReal • pt (sure (clip (G_S j)))
  have K (a : ℝ) (ha : |a| = 1) : a * dev ν u w f ≤ qd w' f := by
    have e {f} (hf : Cone k f) : a * dev ν u w f ≤ qd w' f ↔
        ∫ Φ ~ L (a * u ·) fun j ↦ -(a * w j + w' j), f (S Φ) ≤ ∫ Φ ~ L (fun Φ ↦ -(a * u Φ)) fun j ↦ a * w j + w' j, f (S Φ) := by
      have := hf.1
      --> this : Continuous fun Φ => f (S Φ)
      ipush [L, coe_toNNReal']
      --> ⊢ a * dev ν u w f ≤ qd w' f ↔ (∫ x ~ ν, max (a * u x) 0 * f (S x)) + ∑ x ∈ range 33, max (-(a * w x + w' x)) 0 * f (S (sure (clip (G_S x)))) ≤ (∫ x ~ ν, max (-(a * u x)) 0 * f (S x)) + ∑ x ∈ range 33, max (a * w x + w' x) 0 * f (S (sure (clip (G_S x))))
      simp +contextual only [S_node h, show ∀ x : ℝ, max (-x) 0 = max x 0 - x by grind, sub_mul, add_mul, sum_sub_distrib, sum_add_distrib, mul_assoc, ← mul_sum]
      --> ⊢ a * dev ν u w f ≤ qd w' f ↔ … + (∑ x ∈ range 33, max (a * w x + w' x) 0 * f (G_S x) - (a * ∑ i ∈ range 33, w i * f (G_S i) + ∑ x ∈ range 33, w' x * f (G_S x))) ≤ (∫ x ~ ν, max (a * u x) 0 * f (S x) - a * (u x * f (S x))) + ∑ x ∈ range 33, max (a * w x + w' x) 0 * f (G_S x)
      isplit [dev, qd, mul_comm (u _)]; /-> ⊢ a * ((∫ Φ ~ ν, f (S Φ) * u Φ) - ∑ j ∈ range 33, w j * f (G_S j)) ≤ ∑ j ∈ range 33, w' j * f (G_S j) ↔ … ≤ ((∫ x ~ ν, max (a * u x) 0 * f (S x)) - a * ∫ x ~ ν, f (S x) * u x) + … -/ constructor <;> intro <;> linarith
    exact (e hf).2 (hf.2 _ _ fun t ht ↦ (e (.gen ht)).1 (le_of_abs_le (by simpa [ha] using H t ht)))
  exact abs_le'.2 ⟨by simpa using K 1, by simpa using K (-1)⟩

def el (t s : ℝ) : ℝ := exp (-(t * s))

structure Probe (q : ℕ) (u : Survey → ℝ) (w : ℕ → ℝ) : Prop where
  facts : Facts
  hq : q < 3
  cont : Continuous u
  u0 : ∀ Φ, 0 ≤ u Φ
  w0 : ∀ j < 33, 0 ≤ w j
  wR : ∀ j < 33, w j ≤ G_R q j

theorem Probe.between (H : Probe q u w) (lo hi : ℝ → ℝ) (h1 : |dev ν u w lo| ≤ e) (h2 : |dev ν u w hi| ≤ e)
    (k : ∀ Φ, lo (S Φ) ≤ f (S Φ) ∧ f (S Φ) ≤ hi (S Φ)) (hg : ∀ s > 0, g s = hi s - lo s)
    (hc : (Continuous fun Φ ↦ f (S Φ)) ∧ (Continuous fun Φ ↦ lo (S Φ)) ∧ Continuous fun Φ ↦ hi (S Φ) := by cont) :
    |dev ν u w f| ≤ e + qd (G_R q) g := by
  obtain ⟨h, -, _, _, w0, wR⟩ := H; obtain ⟨_, _, _⟩ := hc; obtain ⟨k1, k2⟩ := forall_and.1 k
  --> h : Facts;  cont✝ : Continuous u;  u0✝ : ∀ (Φ : Survey), 0 ≤ u Φ;  w0 : ∀ j < 33, 0 ≤ w j
  --> wR : ∀ j < 33, w j ≤ G_R q j;  left✝¹ : Continuous fun Φ => f (S Φ)
  --> left✝ : Continuous fun Φ => lo (S Φ);  right✝ : Continuous fun Φ => hi (S Φ)
  --> k1 : ∀ (x : Survey), lo (S x) ≤ f (S x);  k2 : ∀ (x : Survey), f (S x) ≤ hi (S x)
  have := qd_mono' h wR fun Φ ↦ (sub_nonneg.2 ((k1 Φ).trans (k2 Φ))).trans (hg _ (S_pos _)).ge
  --> this : qd w g ≤ qd (G_R q) g
  have : qd w g = qd w hi - qd w lo := by isimp [qd, hg, mul_sub, sum_sub_distrib]
  have : ∫ Φ ~ ν, lo (S Φ) * u Φ ≤ ∫ Φ ~ ν, f (S Φ) * u Φ := by imono Φ; /-> Φ : Survey  ⊢ lo (S Φ) * u Φ ≤ f (S Φ) * u Φ -/ grw [k1]
  have : ∫ Φ ~ ν, f (S Φ) * u Φ ≤ ∫ Φ ~ ν, hi (S Φ) * u Φ := by imono Φ; /-> Φ : Survey  ⊢ f (S Φ) * u Φ ≤ hi (S Φ) * u Φ -/ grw [k2]
  rw [abs_le, dev] at *; /-> h1 : -e ≤ (∫ Φ ~ ν, lo (S Φ) * u Φ) - qd w lo ∧ (∫ Φ ~ ν, lo (S Φ) * u Φ) - qd w lo ≤ e;  h2 : -e ≤ (∫ Φ ~ ν, hi (S Φ) * u Φ) - qd w hi ∧ (∫ Φ ~ ν, hi (S Φ) * u Φ) - qd w hi ≤ e  ⊢ -(e + qd (G_R q) g) ≤ (∫ Φ ~ ν, f (S Φ) * u Φ) - qd w f ∧ (∫ Φ ~ ν, f (S Φ) * u Φ) - qd w f ≤ e + qd (G_R q) g -/ constructor <;> linarith [qd_mono h w0 k1, qd_mono h w0 k2]

theorem Probe.sandwich (H : Probe q u w) (a b : ℝ) (h1 : |dev ν u w g| ≤ e) (k : ∀ Φ, a * g (S Φ) ≤ f (S Φ) ∧ f (S Φ) ≤ b * g (S Φ))
    (h0 : 0 ≤ a ∧ 0 < g (S 1) := by cont) (hc : (Continuous fun Φ ↦ f (S Φ)) ∧ Continuous fun Φ ↦ g (S Φ) := by cont) :
    |dev ν u w f| ≤ b * e + (b - a) * qd (G_R q) g := by
  have := le_of_mul_le_mul_right ((k 1).1.trans (k 1).2) h0.2
  --> this : a ≤ b
  rw [← qd_mul]
  --> ⊢ |dev ν u w f| ≤ b * e + qd (G_R q) fun s => (b - a) * g s
  refine H.between (a * g ·) (b * g ·) ?_ ?_ k fun _ _ ↦ sub_mul .. <;> rw [dev_mul, abs_mul, abs_of_nonneg (by cont)] <;> gcongr

structure Near (r q : ℕ) (ν : Law Survey) (u : Survey → ℝ) (w : ℕ → ℝ) : Prop extends Probe q u w where
  hr : r < 2
  hr1 : r < 1
  l2 : ∃ κ v, HI κ v ∧ v ≤ 1 ∧ ∀ t > 0, 0 ≤ κ t ∧ t ^ q * dev ν u w (el t) ^ 2 ≤ t * κ t * G_Wf r q t

def rf (p n : ℕ) (t s : ℝ) : ℝ := ∑ a ∈ range 5, G_b p n a / (1 + t * s) ^ (n + 1 + a + 1)
def kf (p n : ℕ) (x : ℝ) : ℝ := ∑ a ∈ range 5, G_b p n a / (n + 1 + a).factorial * x ^ (n + 1 + a) * exp (-x)

theorem hi_dev (hu : Continuous u) (u0 : ∀ Φ, 0 ≤ u Φ) (ht : 0 < t) : HI (fun x ↦ kf p n x * dev ν u w (el (t * x))) (dev ν u w (rf p n t)) := by
  have k (n s) (hs : 0 < s) : HI (fun x ↦ x ^ n * exp (-x) * el (t * x) s) _ :=
    (HI.gamma n (t := 1 + t * s) (by cont)).congr (fun x _ ↦ by rw [add_mul, neg_add, exp_add, el]; ring_nf) rfl
  --> k : ∀ (n : ℕ) (s : ℝ), 0 < s → HI (fun x => x ^ n * rexp (-x) * el (t * x) s) (↑n.factorial / (1 + t * s) ^ (n + 1))
  have k (n : ℕ) : HI (fun x ↦ dev ν u w fun s ↦ x ^ n * exp (-x) * el (t * x) s) (dev ν u w fun s ↦ n.factorial / (1 + t * s) ^ (n + 1)) := by
    have := (HI.law ν (fun Φ ↦ (k n _ (S_pos Φ)).mul (u Φ)) (hm := Continuous.measurable (by cont))).add
      ((HI.sum (range 33) fun j ↦ (k n (G_S j) (by cont)).mul (w j)).mul (-1))
    --> this : HI (fun x => (∫ Φ ~ ν, u Φ * (x ^ n * rexp (-x) * el (t * x) (S Φ))) + -1 * ∑ i ∈ range 33, w i * (x ^ n * rexp (-x) * el (t * x) (G_S i))) ((∫ Φ ~ ν, u Φ * (↑n.factorial / (1 + t * S Φ) ^ (n + 1))) + -1 * ∑ i ∈ range 33, w i * (↑n.factorial / (1 + t * G_S i) ^ (n + 1)))
    simpa only [mul_comm (u _), neg_one_mul, dev, qd, sub_eq_add_neg] using this
  refine (HI.sum (range 5) fun a ↦ (k (n + 1 + a)).mul (G_b p n a / (n + 1 + a).factorial)).congr (fun _ _ ↦ ?_) ?_
  --> x✝ : x✝¹ > 0
  --> ⊢ (∑ i ∈ range 5, G_b p n i / ↑(n + 1 + i).factorial * dev ν u w fun s => x✝¹ ^ (n + 1 + i) * rexp (-x✝¹) * el (t * x✝¹) s) = kf p n x✝¹ * dev ν u w (el (t * x✝¹))
  · simp only [dev_mul, kf, sum_mul, mul_assoc]
  --> ⊢ (∑ i ∈ range 5, G_b p n i / ↑(n + 1 + i).factorial * dev ν u w fun s => ↑(n + 1 + i).factorial / (1 + t * s) ^ (n + 1 + i + 1)) = dev ν u w (rf p n t)
  · isimp [← dev_mul, div_mul_div_cancel₀]
    --> ⊢ (∑ x ∈ range 5, dev ν u w fun s => G_b p n x / (1 + t * s) ^ (n + 1 + x + 1)) = dev ν u w (rf p n t)
    isimp [dev, qd, rf, sum_mul, mul_sum, int_sum, sum_sub_distrib, sum_comm (s := range 5)]

theorem hi_err (r p n) (hq : q < 3) (ht : 0 < t) : ∃ v, HI (fun x ↦ kf p n x ^ 2 * x * G_Wf r q (t * x) / (t * x) ^ q) v ∧ G_err r p n t q = √v := by
  refine ⟨_, ((HI.sum (range 5) fun a ↦ .sum (range 5) fun b ↦ (HI.sum (range 33) fun j ↦ (HI.gamma (2 * n + 3 + (a + b) - q) (t := 2 + t * G_S j)
    (by cont)).mul (G_W r q j)).mul (G_b p n a / (n + 1 + a).factorial * (G_b p n b / (n + 1 + b).factorial))).mul (1 / t ^ q)).congr (fun x hx ↦ ?_) ?_, rfl⟩
  --> x : ℝ;  hx : x > 0
  --> ⊢ 1 / t ^ q * ∑ i ∈ range 5, ∑ i_1 ∈ range 5, G_b p n i / ↑(n + 1 + i).factorial * (G_b p n i_1 / ↑(n + 1 + i_1).factorial) * ∑ i_2 ∈ range 33, G_W r q i_2 * (x ^ (2 * n + 3 + (i + i_1) - q) * rexp (-((2 + t * G_S i_2) * x))) = …
  · simp only [kf, sq, sum_mul_sum]; simp only [sum_mul]; simp only [G_Wf, mul_sum, sum_div]; congr! 3 with a _ b _ j
    --> a : ℕ;  a✝² : a ∈ range 5;  b : ℕ;  a✝¹ : b ∈ range 5;  j : ℕ;  a✝ : j ∈ range 33
    --> ⊢ 1 / t ^ q * (G_b p n a / ↑(n + 1 + a).factorial * (G_b p n b / ↑(n + 1 + b).factorial) * (G_W r q j * (x ^ (2 * n + 3 + (a + b) - q) * rexp (-((2 + t * G_S j) * x))))) = G_b p n a / ↑(n + 1 + a).factorial * x ^ (n + 1 + a) * rexp (-x) * (G_b p n b / ↑(n + 1 + b).factorial * x ^ (n + 1 + b) * rexp (-x)) * x * (G_W r q j * rexp (-(t * x * G_S j))) / (t * x) ^ q
    rw [pow_sub₀ _ hx.ne' (by omega), show -((2 + t * G_S j) * x) = -x + -x + -(t * x * G_S j) by ring, exp_add, exp_add]; /-> ⊢ 1 / t ^ q * (… * (G_W r q j * (x ^ (2 * n + 3 + (a + b)) * (x ^ q)⁻¹ * (rexp (-x) * rexp (-x) * rexp (-(t * x * G_S j)))))) = … -/ ring
  · simp only [mul_sum, sum_div]; congr! 3; ring

theorem err_anti (h : Facts) (hr : r < 2) (hq : q < 3) (ht : 0 < t) (hs : t ≤ s) : G_err r p n s q ≤ G_err r p n t q := by
  obtain ⟨v, a, b⟩ := hi_err r p n hq ht
  --> v : ℝ;  a : HI (fun x => kf p n x ^ 2 * x * G_Wf r q (t * x) / (t * x) ^ q) v
  --> b : G_err r p n t q = √v
  obtain ⟨v, c, d⟩ := hi_err r p n hq (ht.trans_le hs)
  --> a : HI (fun x => kf p n x ^ 2 * x * G_Wf r q (t * x) / (t * x) ^ q) v✝;  b : G_err r p n t q = √v✝
  --> c : HI (fun x => kf p n x ^ 2 * x * G_Wf r q (s * x) / (s * x) ^ q) v;  d : G_err r p n s q = √v
  have (j) (hj : j ∈ range 33) := ((facts_G_Chk h).2.2.1 r hr q hq j (mem_range.1 hj)).1
  --> this : ∀ j ∈ range 33, 0 ≤ G_W r q j
  grw [b, d, c.le a fun x hx ↦ by unfold G_Wf; /-> x : ℝ;  hx : x > 0  ⊢ (kf p n x ^ 2 * x * ∑ j ∈ range 33, G_W r q j * rexp (-(s * x * G_S j))) / (s * x) ^ q ≤ (kf p n x ^ 2 * x * ∑ j ∈ range 33, G_W r q j * rexp (-(t * x * G_S j))) / (t * x) ^ q -/ gcongr]

theorem rf_rat (hp : p < 5) (h : 0 ≤ t * s) : rf p n t s = (t * s) ^ p / (1 + t * s) ^ (n + 2 + p) := by
  rw [rf]; generalize t * s = y at *
  --> y : ℝ;  h : 0 ≤ y
  --> ⊢ ∑ a ∈ range 5, G_b p n a / (1 + y) ^ (n + 1 + a + 1) = y ^ p / (1 + y) ^ (n + 2 + p)
  simp only [pow_add]; generalize (1 + y) ^ n = z
  --> z : ℝ
  --> ⊢ ∑ x ∈ range 5, G_b p n x / (z * (1 + y) ^ 1 * (1 + y) ^ x * (1 + y) ^ 1) = y ^ p / (z * (1 + y) ^ 2 * (1 + y) ^ p)
  interval_cases p <;> simp [sum_range_succ, G_b, G_bin, Nat.choose] <;> field_simp <;> ring

theorem rf_lo (h : 0 ≤ t * s) : rf 5 n t s = (1 - (n + 6) / 2 * (t * s) ^ 2) / (1 + t * s) ^ (n + 6) ∧
    rf 6 n t s = rf 5 n t s + G_rem n (t * s) (t * s) := by
  rw [rf, rf, G_rem]; generalize t * s = y at *
  --> y : ℝ;  h : 0 ≤ y
  --> ⊢ ∑ a ∈ range 5, G_b 5 n a / (1 + y) ^ (n + 1 + a + 1) = (1 - (↑n + 6) / 2 * y ^ 2) / (1 + y) ^ (n + 6) ∧ ∑ a ∈ range 5, G_b 6 n a / (1 + y) ^ (n + 1 + a + 1) = ∑ a ∈ range 5, G_b 5 n a / (1 + y) ^ (n + 1 + a + 1) + ((↑n + 6) / 3 * y ^ 3 + (↑n + 6) ^ 2 / 8 * y ^ 4) / (1 + y) ^ (n + 6)
  simp only [pow_add]; generalize (1 + y) ^ n = z
  --> z : ℝ
  --> ⊢ ∑ x ∈ range 5, G_b 5 n x / (z * (1 + y) ^ 1 * (1 + y) ^ x * (1 + y) ^ 1) = (1 - (↑n + 6) / 2 * y ^ 2) / (z * (1 + y) ^ 6) ∧ ∑ x ∈ range 5, G_b 6 n x / (z * (1 + y) ^ 1 * (1 + y) ^ x * (1 + y) ^ 1) = ∑ x ∈ range 5, G_b 5 n x / (z * (1 + y) ^ 1 * (1 + y) ^ x * (1 + y) ^ 1) + … / (z * (1 + y) ^ 6)
  simp [sum_range_succ, G_b, G_bin, Nat.choose]; constructor <;> field_simp <;> ring

theorem rf_exp (ht : 0 < t) (hs : 0 < s) : rf 5 n (t / (n + 6)) s ≤ el t s ∧ el t s ≤ rf 6 n (t / (n + 6)) s := by
  have h : 0 ≤ t / (n + 6) * s := by cont
  rw [(rf_lo h).2, (rf_lo h).1, G_rem, el, show t * s = (n + 6) * (t / (n + 6) * s) by field_simp]
  --> ⊢ (1 - (↑n + 6) / 2 * (t / (↑n + 6) * s) ^ 2) / (1 + t / (↑n + 6) * s) ^ (n + 6) ≤ rexp (-((↑n + 6) * (t / (↑n + 6) * s))) ∧ rexp (-((↑n + 6) * (t / (↑n + 6) * s))) ≤ (1 - (↑n + 6) / 2 * (t / (↑n + 6) * s) ^ 2) / (1 + t / (↑n + 6) * s) ^ (n + 6) + ((↑n + 6) / 3 * (t / (↑n + 6) * s) ^ 3 + (↑n + 6) ^ 2 / 8 * (t / (↑n + 6) * s) ^ 4) / (1 + t / (↑n + 6) * s) ^ (n + 6)
  generalize t / (n + 6) * s = y at *
  --> y : ℝ;  h : 0 ≤ y
  --> ⊢ (1 - (↑n + 6) / 2 * y ^ 2) / (1 + y) ^ (n + 6) ≤ rexp (-((↑n + 6) * y)) ∧ rexp (-((↑n + 6) * y)) ≤ (1 - (↑n + 6) / 2 * y ^ 2) / (1 + y) ^ (n + 6) + ((↑n + 6) / 3 * y ^ 3 + (↑n + 6) ^ 2 / 8 * y ^ 4) / (1 + y) ^ (n + 6)
  have l0 := log_le_sub_one_of_pos (x := 1 + y) (by cont)
  --> l0 : log (1 + y) ≤ 1 + y - 1
  have l1 : y - y ^ 2 / 2 ≤ log (1 + y) := by grw [← le_log_one_add_of_nonneg h]; field_simp; /-> ⊢ y * (2 - y) * (y + 2) ≤ y * 2 ^ 2 -/ linear_combination pow_nonneg h 3
  have l2 : log (1 + y) ≤ y - y ^ 2 / 2 + y ^ 3 / 3 := by
    have := intervalIntegral.integral_mono_on (μ := MeasureTheory.volume) (f := fun x ↦ (1 + x)⁻¹) (g := fun x ↦ 1 - x + x ^ 2) h
      (ContinuousOn.intervalIntegrable_of_Icc h (.inv₀ (by cont) fun x ⟨_, _⟩ ↦ by cont)) (by cont) fun x ⟨h, _⟩ ↦ by
        --> x : ℝ;  x✝ : x ∈ Set.Icc 0 y;  h : 0 ≤ x;  right✝ : x ≤ y  ⊢ (1 + x)⁻¹ ≤ 1 - x + x ^ 2
        field_simp; /-> ⊢ 1 ≤ (1 + x) * (1 - x + x ^ 2) -/ linear_combination pow_nonneg h 3
    --> this : ∫ (u : ℝ) in 0..y, (1 + u)⁻¹ ≤ ∫ (u : ℝ) in 0..y, 1 - u + u ^ 2
    rw [intervalIntegral.integral_comp_add_left (·⁻¹), integral_inv_of_pos (by cont) (by cont)] at this
    --> this : log ((1 + y) / (1 + 0)) ≤ ∫ (u : ℝ) in 0..y, 1 - u + u ^ 2
    rw [intervalIntegral.integral_add (by cont) (by cont), intervalIntegral.integral_sub (by cont) (by cont)] at this
    --> this : log ((1 + y) / (1 + 0)) ≤ ((∫ (x : ℝ) in 0..y, 1) - ∫ (x : ℝ) in 0..y, x) + ∫ (x : ℝ) in 0..y, x ^ 2
    norm_num at this; /-> this : log (1 + y) ≤ y - y ^ 2 / 2 + y ^ 3 / 3 -/ exact this
  rw [← add_div, div_le_iff₀ (by cont), le_div_iff₀ (by cont), ← exp_log (x := (1 + y) ^ _) (by cont), ← exp_add, log_pow]
  --> ⊢ 1 - (↑n + 6) / 2 * y ^ 2 ≤ rexp (-((↑n + 6) * y) + ↑(n + 6) * log (1 + y)) ∧ rexp (-((↑n + 6) * y) + ↑(n + 6) * log (1 + y)) ≤ 1 - (↑n + 6) / 2 * y ^ 2 + …
  push_cast; have N0 : 0 < (n + 6 : ℝ) := by cont
  --> ⊢ 1 - (↑n + 6) / 2 * y ^ 2 ≤ rexp (-((↑n + 6) * y) + (↑n + 6) * log (1 + y)) ∧ rexp (-((↑n + 6) * y) + (↑n + 6) * log (1 + y)) ≤ …
  generalize (n + 6 : ℝ) = N at *
  --> N : ℝ;  N0 : 0 < N
  --> ⊢ 1 - N / 2 * y ^ 2 ≤ rexp (-(N * y) + N * log (1 + y)) ∧ rexp (-(N * y) + N * log (1 + y)) ≤ 1 - N / 2 * y ^ 2 + (N / 3 * y ^ 3 + N ^ 2 / 8 * y ^ 4)
  refine ⟨by grw [← add_one_le_exp]; linear_combination N * l1, ?_⟩
  --> ⊢ rexp (-(N * y) + N * log (1 + y)) ≤ 1 - N / 2 * y ^ 2 + (N / 3 * y ^ 3 + N ^ 2 / 8 * y ^ 4)
  have k (z : ℝ) (hz : 0 ≤ z) : exp (-z) ≤ 1 - z + z ^ 2 / 2 := by
    grw [exp_neg, ← quadratic_le_exp_of_nonneg hz]; field_simp; /-> ⊢ 2 ^ 2 ≤ ((1 + z) * 2 + z ^ 2) * (2 * (1 - z) + z ^ 2) -/ linear_combination pow_nonneg hz 4
  have l0 : 0 ≤ y - log (1 + y) := by linarith
  grw [show -(N * y) + N * log (1 + y) = -(N * (y - log (1 + y))) by ring, k _ (mul_nonneg N0.le l0)]
  --> ⊢ 1 - N * (y - log (1 + y)) + (N * (y - log (1 + y))) ^ 2 / 2 ≤ …
  linear_combination N * l2 + N ^ 2 / 2 * pow_le_pow_left₀ l0 (sub_le_comm.1 l1) 2

theorem den_pos (h : 0 ≤ x) : 0 < G_den k x := by unfold G_den; /-> ⊢ 0 < if k = 1 then rexp x else (1 + x) ^ (G_up k + max 2 (k + 1)) -/ positivity
theorem _root_.Numerics.G_den_pos (h : 0 ≤ x) : 0 < G_den k x := den_pos h
@[local gcongr] theorem den_mono (h : 0 ≤ x) (l : x ≤ y) : G_den k x ≤ G_den k y := by unfold G_den; /-> ⊢ (if k = 1 then rexp x else (1 + x) ^ (G_up k + max 2 (k + 1))) ≤ if k = 1 then rexp y else (1 + y) ^ (G_up k + max 2 (k + 1)) -/ split_ifs <;> gcongr
theorem gen_eq : gen = G_gen := by ext k; /-> k : ℕ;  x✝¹ x✝ : ℝ  ⊢ gen k x✝¹ x✝ = G_gen k x✝¹ x✝ -/ by_cases h : k = 1 <;> simp [gen, G_gen, G_den, G_up, up, down, h, exp_neg]

section
variable (H : Near r q ν u w)
include H

theorem Near.rat (ht : 0 < t) : |dev ν u w (rf p n t)| ≤ G_err r p n t q := by
  obtain ⟨v, a, b⟩ := hi_err r p n H.hq ht
  --> v : ℝ;  a : HI (fun x => kf p n x ^ 2 * x * G_Wf r q (t * x) / (t * x) ^ q) v
  --> b : G_err r p n t q = √v
  obtain ⟨κ, z, c, d, e⟩ := H.l2
  --> κ : ℝ → ℝ;  z : ℝ;  c : HI κ z;  d : z ≤ 1
  --> e : ∀ t > 0, 0 ≤ κ t ∧ t ^ q * dev ν u w (el t) ^ 2 ≤ t * κ t * G_Wf r q t
  have (j) (hj : j ∈ range 33) := ((facts_G_Chk H.facts).2.2.1 r H.hr q H.hq j (mem_range.1 hj)).1
  --> this : ∀ j ∈ range 33, 0 ≤ G_W r q j
  refine b ▸ abs_le_sqrt (((c.scale ht).cs a (hi_dev H.cont H.u0 ht) fun x hx ↦ ?_).trans
    (mul_le_of_le_one_left (a.2 ▸ MeasureTheory.setIntegral_nonneg measurableSet_Ioi fun x (hx : 0 < x) ↦ by cont) d))
  --> x : ℝ;  hx : x > 0
  --> ⊢ 0 ≤ t * κ (t * x) ∧ 0 ≤ kf p n x ^ 2 * x * G_Wf r q (t * x) / (t * x) ^ q ∧ (kf p n x * dev ν u w (el (t * x))) ^ 2 ≤ t * κ (t * x) * (kf p n x ^ 2 * x * G_Wf r q (t * x) / (t * x) ^ q)
  obtain ⟨e, f⟩ := e (t * x) (by cont)
  --> e : 0 ≤ κ (t * x)
  --> f : (t * x) ^ q * dev ν u w (el (t * x)) ^ 2 ≤ t * x * κ (t * x) * G_Wf r q (t * x)
  refine ⟨by cont, by cont, ?_⟩
  --> ⊢ (kf p n x * dev ν u w (el (t * x))) ^ 2 ≤ t * κ (t * x) * (kf p n x ^ 2 * x * G_Wf r q (t * x) / (t * x) ^ q)
  grw [mul_pow, (le_div_iff₀' (by cont)).2 f]; apply le_of_eq; /-> ⊢ kf p n x ^ 2 * (t * x * κ (t * x) * G_Wf r q (t * x) / (t * x) ^ q) = … -/ ring

theorem Near.lap (ht : 0 < t) : |dev ν u w (el t)| ≤ G_lapErr r n t q :=
  H.between (g := fun s ↦ G_rem n (t / (n + 6) * s) (t / (n + 6) * s)) (rf 5 n (t / (n + 6))) (rf 6 n (t / (n + 6))) (le_max_of_le_left (H.rat (by cont)))
    (le_max_of_le_right (H.rat (by cont))) (fun Φ ↦ rf_exp ht (S_pos _)) fun s hs ↦ eq_sub_of_add_eq' (rf_lo (by cont)).2.symm

theorem Near.ge (k4 : k < 4) (n) (ha : 0 < a) (h1 : a ≤ t) (h2 : t ≤ b) : |dev ν u w (G_gen k t)| ≤ G_ge r k q n a b := by
  have ht := ha.trans_le h1
  --> ht : 0 < t
  have (j) (hj : j ∈ range 33) := ((facts_G_Chk H.facts).2.2.1 r H.hr q H.hq j (mem_range.1 hj)).2.1
  --> this : ∀ j ∈ range 33, 0 ≤ G_R q j
  rw [← gen_eq, G_ge]; split_ifs with hk
  --> hk : k = 1
  --> ⊢ |dev ν u w (gen k t)| ≤ max (G_err r 5 n (a / (↑n + 6)) q) (G_err r 6 n (a / (↑n + 6)) q) + ∑ j ∈ range 33, G_R q j * G_rem n (a / (↑n + 6) * G_S j) (b / (↑n + 6) * G_S j)
  · subst hk
    --> k4 : 1 < 4  ⊢ |dev ν u w (gen 1 t)| ≤ …
    refine (H.lap (n := n) ht).trans (add_le_add (max_le_max ?_ ?_) (by dsimp only [G_rem]; gcongr)) <;> exact err_anti H.facts H.hr H.hq (by cont) (by gcongr)
  --> hk : ¬k = 1  ⊢ |dev ν u w (gen k t)| ≤ G_err r (G_up k) (k - 1) a q / a ^ G_up k
  · have : 0 ≤ G_err r (G_up k) (k - 1) t q := sqrt_nonneg _
    grw [← err_anti H.facts H.hr H.hq ha h1, h1, ← H.rat ht, dev_congr (f := rf _ _ _) (g := fun s ↦ t ^ G_up k * gen k t s), dev_mul]
    --> ⊢ |dev ν u w (gen k t)| ≤ |t ^ G_up k * dev ν u w (gen k t)| / t ^ G_up k
    · simp [abs_of_pos ht, ht.ne']
    --> ⊢ ∀ s > 0, rf (G_up k) (k - 1) t s = t ^ G_up k * gen k t s
    · intro s hs
      --> s : ℝ;  hs : s > 0
      rw [rf_rat (by grind [G_up]) (by cont), gen, if_neg hk, mul_pow, mul_div_assoc]; congr 3; /-> ⊢ k - 1 + 2 + G_up k = up k + down k -/ grind [G_up, up, down]

theorem Near.gen (hk : k < 4) (ht : 0 < t) : |dev ν u w (G_gen k t)| ≤ G_eg r k q t := by
  have e0 := (facts_G_Tab H.facts).2.2.2.1 r H.hr k hk q H.hq
  --> e0 : ∀ j < 33, 0 ≤ G_e r k q j
  have mono {s} (hs : t ≤ s) : G_eg r k q s ≤ G_eg r k q t := qd_mono H.facts e0 fun Φ ↦ by unfold G_gen; /-> s : ℝ;  hs : t ≤ s;  Φ : Survey  ⊢ S Φ ^ G_up k / G_den k (s * S Φ) ≤ S Φ ^ G_up k / G_den k (t * S Φ) -/ gcongr
  obtain ⟨lo, hi⟩ := (facts_G_Chk H.facts).2.1 r H.hr k hk q H.hq |>.imp sub_nonpos.1 sub_nonpos.1
  --> lo : G_den k (G_t r k q 0 * 250000) * G_ge r k q (G_n r q 0) (G_t r k q 0) (G_t r k q 0) + (G_den k (G_t r k q 0 * 250000) - 1) * G_Rg k q (G_t r k q 0) ≤ G_eg r k q (G_t r k q 0)
  --> hi : G_ge r k q (G_n r q 1000) (G_t r k q (G_len k + 1)) (G_t r k q (G_len k + 1)) + (1 - G_al k (G_t r k q (G_len k + 1))) * G_Rg k q (G_t r k q (G_len k + 1)) ≤ ∑ j ∈ range 33, G_e r k q j * ((if j = 0 then 1 else G_al k (G_t r k q (G_len k + 1))) * G_gen k (G_t r k q (G_len k + 1)) (G_S j))
  have T0 (i) : 0 < G_t r k q i := exp_pos _
  obtain h1 | h1 := le_total t (G_t r k q 0)
  --> h1 : t ≤ G_t r k q 0
  · specialize T0 0; generalize G_t r k q 0 = T at *
    --> T : ℝ
    --> lo : G_den k (T * 250000) * G_ge r k q (G_n r q 0) T T + (G_den k (T * 250000) - 1) * G_Rg k q T ≤ G_eg r k q T
    --> T0 : 0 < T;  h1 : t ≤ T
    refine (H.sandwich 1 (G_den k (T * 250000)) (H.ge hk (G_n r q 0) T0 le_rfl le_rfl) fun Φ ↦ ⟨?_, ?_⟩).trans (lo.trans (mono h1)) <;> unfold G_gen
    --> Φ : Survey  ⊢ 1 * (S Φ ^ G_up k / G_den k (T * S Φ)) ≤ S Φ ^ G_up k / G_den k (t * S Φ)
    · rw [one_mul]; /-> ⊢ S Φ ^ G_up k / G_den k (T * S Φ) ≤ S Φ ^ G_up k / G_den k (t * S Φ) -/ gcongr
    --> Φ : Survey
    --> ⊢ S Φ ^ G_up k / G_den k (t * S Φ) ≤ G_den k (T * 250000) * (S Φ ^ G_up k / G_den k (T * S Φ))
    · refine le_trans (b := S Φ ^ G_up k / G_den k 0) (by gcongr; cont) (le_of_eq_of_le ?_
        (mul_le_mul_of_nonneg_right (den_mono (by cont) (mul_le_mul_of_nonneg_left (S_le Φ) T0.le)) (by cont)))
      --> ⊢ S Φ ^ G_up k / G_den k 0 = G_den k (T * S Φ) * (S Φ ^ G_up k / G_den k (T * S Φ))
      isimp [mul_div_cancel₀]; /-> ⊢ S Φ ^ G_up k / G_den k 0 = S Φ ^ G_up k -/ simp [G_den]
  --> h1 : G_t r k q 0 ≤ t
  obtain h2 | h2 := le_total t (G_t r k q (G_len k + 1))
  --> h2 : t ≤ G_t r k q (G_len k + 1)
  · obtain ⟨i, hi, a, b⟩ := exists_cell _ h1 h2
    --> i : ℕ;  hi : i < G_len k + 1;  a : G_t r k q i ≤ t;  b : t ≤ G_t r k q (i + 1)
    exact (H.ge hk _ (T0 i) a b).trans (((facts_G_Chk H.facts).1 r H.hr1 k hk q H.hq i hi).trans (mono b))
  --> h2 : G_t r k q (G_len k + 1) ≤ t
  specialize T0 (G_len k + 1); generalize G_t r k q (_ + 1) = T at *
  --> T : ℝ
  --> hi : G_ge r k q (G_n r q 1000) T T + (1 - G_al k T) * G_Rg k q T ≤ ∑ j ∈ range 33, G_e r k q j * ((if j = 0 then 1 else G_al k T) * G_gen k T (G_S j))
  --> T0 : 0 < T;  h2 : T ≤ t
  have : 0 ≤ G_al k T := by unfold G_al; /-> ⊢ 0 ≤ if k = 1 then 0 else (T / (1 + T)) ^ (G_up k + max 2 (k + 1)) -/ positivity
  have K (s) (hs : 1 ≤ s) : G_den k T / G_den k t * G_al k T * G_gen k T s ≤ G_gen k t s ∧ G_gen k t s ≤ G_den k T / G_den k t * G_gen k T s := by
    have := mul_nonneg (sub_nonneg.2 hs) (sub_nonneg.2 h2); have : 0 ≤ T * s := by cont
    simp only [G_gen, div_eq_inv_mul (s ^ _), ← mul_assoc, G_den, G_al]; split_ifs
    --> h✝ : k = 1
    --> ⊢ rexp T / rexp t * 0 * (rexp (T * s))⁻¹ * s ^ G_up k ≤ (rexp (t * s))⁻¹ * s ^ G_up k ∧ (rexp (t * s))⁻¹ * s ^ G_up k ≤ rexp T / rexp t * (rexp (T * s))⁻¹ * s ^ G_up k
    · refine ⟨by simp; cont, ?_⟩
      --> ⊢ (rexp (t * s))⁻¹ * s ^ G_up k ≤ rexp T / rexp t * (rexp (T * s))⁻¹ * s ^ G_up k
      simp only [← exp_neg, ← exp_sub, ← exp_add]; gcongr; /-> ⊢ -(t * s) ≤ T - t + -(T * s) -/ linarith
    --> h✝ : ¬k = 1
    --> ⊢ (1 + T) ^ (G_up k + max 2 (k + 1)) / (1 + t) ^ (G_up k + max 2 (k + 1)) * (T / (1 + T)) ^ (G_up k + max 2 (k + 1)) * ((1 + T * s) ^ (G_up k + max 2 (k + 1)))⁻¹ * s ^ G_up k ≤ ((1 + t * s) ^ (G_up k + max 2 (k + 1)))⁻¹ * s ^ G_up k ∧ ((1 + t * s) ^ (G_up k + max 2 (k + 1)))⁻¹ * s ^ G_up k ≤ (1 + T) ^ (G_up k + max 2 (k + 1)) / (1 + t) ^ (G_up k + max 2 (k + 1)) * ((1 + T * s) ^ (G_up k + max 2 (k + 1)))⁻¹ * s ^ G_up k
    · simp only [← inv_pow, ← div_pow, ← mul_pow]
      --> ⊢ ((1 + T) / (1 + t) * (T / (1 + T)) * (1 + T * s)⁻¹) ^ (G_up k + max 2 (k + 1)) * s ^ G_up k ≤ (1 + t * s)⁻¹ ^ (G_up k + max 2 (k + 1)) * s ^ G_up k ∧ (1 + t * s)⁻¹ ^ (G_up k + max 2 (k + 1)) * s ^ G_up k ≤ ((1 + T) / (1 + t) * (1 + T * s)⁻¹) ^ (G_up k + max 2 (k + 1)) * s ^ G_up k
      constructor <;> gcongr ?_ ^ _ * _ <;> field_simp <;> linarith
  refine (H.sandwich (G_den k T / G_den k t * G_al k T) _ (H.ge hk (G_n r q 1000) T0 le_rfl le_rfl) fun Φ ↦ K _ (one_le_S Φ)).trans (le_of_eq_of_le
    (by rw [qd, G_Rg]; ring) ((mul_le_mul_of_nonneg_left hi (a := G_den k T / G_den k t) (by cont)).trans ?_))
  --> ⊢ G_den k T / G_den k t * ∑ j ∈ range 33, G_e r k q j * ((if j = 0 then 1 else G_al k T) * G_gen k T (G_S j)) ≤ G_eg r k q t
  rw [mul_sum, G_eg]; gcongr 1 with j hj
  --> j : ℕ;  hj : j ∈ range 33
  --> ⊢ G_den k T / G_den k t * (G_e r k q j * …) ≤ G_e r k q j * G_gen k t (G_S j)
  have := e0 j (mem_range.1 hj)
  --> this : 0 ≤ G_e r k q j
  rw [mul_left_comm, ← mul_assoc (_ / _)]; gcongr; split_ifs with j0
  --> j0 : j = 0  ⊢ G_den k T / G_den k t * 1 * G_gen k T (G_S j) ≤ G_gen k t (G_S j)
  · simp [j0, G_S, G_gen]; apply le_of_eq; /-> ⊢ G_den k T / G_den k t * (G_den k T)⁻¹ = (G_den k t)⁻¹ -/ field_simp (disch := cont)
  --> j0 : ¬j = 0  ⊢ G_den k T / G_den k t * G_al k T * G_gen k T (G_S j) ≤ G_gen k t (G_S j)
  · exact (K _ one_le_node).1

theorem Near.cone (hk : k < 4) (hf : Cone k f) : |dev ν u w f| ≤ qd (G_e r k q) f :=
  hf.dev_le H.facts H.cont fun _ ht ↦ gen_eq ▸ H.gen hk ht
end

end AP.Gx
end
end

section -- G.Conc
/-! From hinges to concave functions. -/

open Numerics Finset Real

noncomputable section

namespace AP.Gx
open Gt

variable {r k n m : ℕ} {ν : Law Survey} {f g : ℝ → ℝ} {e : ℕ → ℝ} {a b c s x y δ : ℝ}

theorem exists_mix (t : ℕ → ℝ) (h : ∀ j < n + 2, ∀ i < j, t i ≤ t j) (h0 : t 0 ≤ x) (h1 : x ≤ t (n + 1)) :
    ∃ i < n + 1, ∃ a b, 0 ≤ a ∧ 0 ≤ b ∧ a + b = 1 ∧ a * t i + b * t (i + 1) = x ∧
      ∀ m < n + 2, min x (t m) = a * min (t i) (t m) + b * min (t (i + 1)) (t m) := by
  obtain ⟨i, hi, k⟩ := exists_cell t h0 h1
  --> i : ℕ;  hi : i < n + 1;  k : t i ≤ x ∧ x ≤ t (i + 1)
  obtain ⟨a, b, ha, hb, c, d⟩ := (Convex.mem_Icc (k.1.trans k.2)).1 k
  --> a b : ℝ;  ha : 0 ≤ a;  hb : 0 ≤ b;  c : a + b = 1;  d : a * t i + b * t (i + 1) = x
  refine ⟨i, hi, a, b, ha, hb, c, d, fun m hm ↦ ?_⟩
  --> m : ℕ;  hm : m < n + 2
  obtain l | l : t m ≤ t i ∨ t (i + 1) ≤ t m := by
    have := h i (by omega) m; have := h m hm (i + 1); clear h; /-> this✝ : m < i → t m ≤ t i;  this : i + 1 < m → t (i + 1) ≤ t m -/ grind
  · rw [min_eq_right, min_eq_right, min_eq_right, ← add_mul, c, one_mul] <;> linarith
  · rw [min_eq_left, min_eq_left, min_eq_left] <;> linarith

theorem Conc.three (hg : Conc g s) (h0 : 1 ≤ x) (h1 : x ≤ y) (h2 : y ≤ c) : (c - y) * g x + (y - x) * g c ≤ (c - x) * g y := by
  have := cx_three hg.1.neg h0 h1 h2
  --> this : (c - x) * (-g) y ≤ (c - y) * (-g) x + (y - x) * (-g) c
  simp only [Pi.neg_apply] at this; /-> this : (c - x) * -g y ≤ (c - y) * -g x + (y - x) * -g c -/ linarith

theorem Conc.lip (hg : Conc g s) (h0 : 1 ≤ x) (h1 : x ≤ y) : g x ≤ g y ∧ g y - g x ≤ s * (y - x) := by
  refine ⟨hg.2 h0 (h0.trans h1) h1, ?_⟩
  --> ⊢ g y - g x ≤ s * (y - x)
  obtain rfl | h := h1.eq_or_lt; /-> h1 : x ≤ x  ⊢ g x - g x ≤ s * (x - x) -/ simp
  --> h : x < y
  refine le_of_mul_le_mul_left ?_ (sub_pos.2 (h0.trans_lt h))
  --> ⊢ (y - 1) * (g y - g x) ≤ (y - 1) * (s * (y - x))
  linear_combination hg.three le_rfl h0 h1 + mul_le_mul_of_nonneg_left (hg.3 y (h0.trans h1)) (sub_nonneg.2 h1)

theorem Conc.cont (hg : Conc g s) : Continuous fun a : Act ↦ g a.val := by
  have s0 : 0 ≤ s := by have := hg.lip le_rfl one_le_two; /-> this : g 1 ≤ g 2 ∧ g 2 - g 1 ≤ s * (2 - 1) -/ linarith
  refine (LipschitzOnWith.of_le_add_mul' (s := .Ici 1) s fun x hx y hy ↦ ?_).continuousOn.comp_continuous Act.continuous_val Act.one_le
  --> x : ℝ;  hx : x ∈ Set.Ici 1;  y : ℝ;  hy : y ∈ Set.Ici 1  ⊢ g x ≤ g y + s * dist x y
  obtain h | h := le_total x y
  --> h : x ≤ y
  · exact le_add_of_le_of_nonneg (hg.2 hx hy h) (by positivity)
  --> h : y ≤ x
  · grw [Real.dist_eq, ← le_abs_self]; /-> ⊢ g x ≤ g y + s * (x - y) -/ linarith [hg.lip hy h]

theorem Conc.approx (hg : Conc g s) (hδ : 0 < δ) (n : ℕ) : ∃ w : ℕ → ℝ, (∀ i, 0 ≤ w i) ∧ ∑ i ∈ range n, w i ≤ s ∧
    ∀ x, 1 ≤ x → |g (min x (1 + n * δ)) - g 1 - ∑ i ∈ range n, w i * (min x (1 + (i + 1) * δ) - 1)| ≤ s * δ := by
  let σ (i : ℕ) := if i < n then (g (1 + (i + 1) * δ) - g (1 + i * δ)) / δ else 0
  have s0 : 0 ≤ s := by have := hg.lip le_rfl one_le_two; linarith
  have a0 (i : ℕ) : 1 ≤ 1 + i * δ := by cont
  have a1 (i : ℝ) : 1 + i * δ ≤ 1 + (i + 1) * δ := by linarith
  have σ0 (i) : 0 ≤ σ i ∧ σ i ≤ s := by
    have := hg.lip (a0 i) (a1 i)
    --> this : g (1 + ↑i * δ) ≤ g (1 + (↑i + 1) * δ) ∧ g (1 + (↑i + 1) * δ) - g (1 + ↑i * δ) ≤ s * (1 + (↑i + 1) * δ - (1 + ↑i * δ))
    unfold σ; /-> ⊢ (0 ≤ if i < n then (g (1 + (↑i + 1) * δ) - g (1 + ↑i * δ)) / δ else 0) ∧ (if i < n then (g (1 + (↑i + 1) * δ) - g (1 + ↑i * δ)) / δ else 0) ≤ s -/ split_ifs <;> constructor <;> (try field_simp) <;> linarith
  refine ⟨fun i ↦ σ i - σ (i + 1), fun i ↦ sub_nonneg.2 ?_, by rw [sum_range_sub']; linarith [σ0 0, σ0 n], fun x hx ↦ ?_⟩
  --> i : ℕ  ⊢ σ (i + 1) ≤ σ i
  · by_cases h : i + 1 < n
    --> h : i + 1 < n
    · simp (disch := omega) only [σ, if_pos, Nat.cast_succ]; gcongr 1
      --> ⊢ g (1 + (↑i + 1 + 1) * δ) - g (1 + (↑i + 1) * δ) ≤ g (1 + (↑i + 1) * δ) - g (1 + ↑i * δ)
      exact le_of_mul_le_mul_left (by linear_combination hg.three (a0 i) (a1 _) (a1 _)) hδ
    --> h : ¬i + 1 < n
    · exact (if_neg h).trans_le (σ0 i).1
  --> x : ℝ;  hx : 1 ≤ x
  --> ⊢ |g (min x (1 + ↑n * δ)) - g 1 - ∑ i ∈ range n, (fun i => σ i - σ (i + 1)) i * (min x (1 + (↑i + 1) * δ) - 1)| ≤ s * δ
  suffices ∀ m ≤ n, |g (min x (1 + m * δ)) - g 1 - ∑ i ∈ range m, (σ i - σ (i + 1)) * (min x (1 + (i + 1) * δ) - 1) - σ m * (min x (1 + m * δ) - 1)| ≤
      if 1 + m * δ ≤ x then 0 else s * δ by
    --> this : ∀ m ≤ n, |g (min x (1 + ↑m * δ)) - g 1 - ∑ i ∈ range m, (σ i - σ (i + 1)) * (min x (1 + (↑i + 1) * δ) - 1) - σ m * (min x (1 + ↑m * δ) - 1)| ≤ if 1 + ↑m * δ ≤ x then 0 else s * δ
    simpa [show σ n = 0 from if_neg n.lt_irrefl] using (this n le_rfl).trans (ite_le_sup ..) |>.trans (max_le (by cont) le_rfl)
  intro m hm
  --> m : ℕ;  hm : m ≤ n
  induction m with
  --> hm : 0 ≤ n
  --> ⊢ |g (min x (1 + ↑0 * δ)) - g 1 - ∑ i ∈ range 0, … - σ 0 * (min x (1 + ↑0 * δ) - 1)| ≤ if 1 + ↑0 * δ ≤ x then 0 else s * δ
  | zero => simp [hx]
  | succ m ih =>
    --> ih : m ≤ n → |g (min x (1 + ↑m * δ)) - g 1 - ∑ i ∈ range m, (σ i - σ (i + 1)) * (min x (1 + (↑i + 1) * δ) - 1) - σ m * (min x (1 + ↑m * δ) - 1)| ≤ if 1 + ↑m * δ ≤ x then 0 else s * δ
    --> hm : m + 1 ≤ n
    --> ⊢ |g (min x (1 + ↑(m + 1) * δ)) - g 1 - ∑ i ∈ range (m + 1), … - σ (m + 1) * (min x (1 + ↑(m + 1) * δ) - 1)| ≤ if 1 + ↑(m + 1) * δ ≤ x then 0 else s * δ
    replace ih := abs_le.1 (ih (by omega))
    --> ih : (-if 1 + ↑m * δ ≤ x then 0 else s * δ) ≤ … ∧ g (min x (1 + ↑m * δ)) - g 1 - ∑ i ∈ range m, (σ i - σ (i + 1)) * (min x (1 + (↑i + 1) * δ) - 1) - σ m * (min x (1 + ↑m * δ) - 1) ≤ if 1 + ↑m * δ ≤ x then 0 else s * δ
    have : σ m * δ = g (1 + (m + 1) * δ) - g (1 + m * δ) := by simp [σ, show m < n from hm, hδ.ne']
    rw [sum_range_succ, abs_le]; push_cast
    have := a1 m
    --> this : 1 + ↑m * δ ≤ 1 + (↑m + 1) * δ  ⊢ (long)
    simp only [min_comm x, min_def] at ih ⊢
    by_cases h1 : 1 + m * δ ≤ x <;> split_ifs at ih ⊢ <;> try (constructor <;> linarith)
    --> h1 : 1 + ↑m * δ ≤ x;  h✝ : ¬1 + (↑m + 1) * δ ≤ x
    --> ih : -0 ≤ g (1 + ↑m * δ) - g 1 - ∑ x_1 ∈ range m, (σ x_1 - σ (x_1 + 1)) * ((if 1 + (↑x_1 + 1) * δ ≤ x then 1 + (↑x_1 + 1) * δ else x) - 1) - σ m * (1 + ↑m * δ - 1) ∧ g (1 + ↑m * δ) - g 1 - ∑ x_1 ∈ range m, (σ x_1 - σ (x_1 + 1)) * ((if 1 + (↑x_1 + 1) * δ ≤ x then 1 + (↑x_1 + 1) * δ else x) - 1) - σ m * (1 + ↑m * δ - 1) ≤ 0
    --> ⊢ -(s * δ) ≤ g x - g 1 - (∑ x_1 ∈ range m, (σ x_1 - σ (x_1 + 1)) * ((if 1 + (↑x_1 + 1) * δ ≤ x then 1 + (↑x_1 + 1) * δ else x) - 1) + (σ m - σ (m + 1)) * (x - 1)) - σ (m + 1) * (x - 1) ∧ g x - g 1 - (∑ x_1 ∈ range m, (σ x_1 - σ (x_1 + 1)) * ((if 1 + (↑x_1 + 1) * δ ≤ x then 1 + (↑x_1 + 1) * δ else x) - 1) + (σ m - σ (m + 1)) * (x - 1)) - σ (m + 1) * (x - 1) ≤ s * δ
    have := hg.lip (a0 m) h1
    --> this : g (1 + ↑m * δ) ≤ g x ∧ g x - g (1 + ↑m * δ) ≤ s * (x - (1 + ↑m * δ))
    obtain ⟨b, c⟩ := σ0 m
    --> b : 0 ≤ σ m;  c : σ m ≤ s
    have : 0 ≤ σ m * (x - (1 + m * δ)) := by cont
    have k (a) (h : a ≤ s) : a * (x - (1 + m * δ)) ≤ s * δ := by gcongr; /-> ⊢ x - (1 + ↑m * δ) ≤ δ -/ linarith
    constructor <;> linarith [k _ c, k _ le_rfl]

theorem one_le_A : 1 ≤ G_A m := one_le_exp (by cont)
theorem A_le (h : m ≤ n) : G_A m ≤ G_A n := by unfold G_A; /-> ⊢ rexp (12.35056 / 256 * ↑m) ≤ rexp (12.35056 / 256 * ↑n) -/ gcongr
theorem A_zero : G_A 0 = 1 := by simp [G_A]

theorem sqrt_le_Q (h : Facts) (h0 : 1 ≤ c) (h1 : c ≤ G_A 258) : √c ≤ G_Q c := by
  obtain ⟨i, hi, a, b, ha, hb, k1, k2, k⟩ := exists_mix G_A (fun _ _ _ h ↦ A_le h.le) (A_zero ▸ h0) h1
  --> i : ℕ;  hi : i < 257 + 1;  a b : ℝ;  ha : 0 ≤ a;  hb : 0 ≤ b;  k1 : a + b = 1
  --> k2 : a * G_A i + b * G_A (i + 1) = c
  --> k : ∀ m < 257 + 2, min c (G_A m) = a * min (G_A i) (G_A m) + b * min (G_A (i + 1)) (G_A m)
  have : G_Q c = a * G_Q (G_A i) + b * G_Q (G_A (i + 1)) := by
    simp +contextual only [G_Q, min_comm, k _ (mem_range.1 _), mem_range, mul_add, mul_sub, sum_add_distrib, sum_sub_distrib, mul_left_comm (G_q _), ← mul_sum]
    --> ⊢ 1 + (a * ∑ i_1 ∈ range 259, G_q i_1 * min (G_A i) (G_A i_1) + b * ∑ i_1 ∈ range 259, G_q i_1 * min (G_A i_1) (G_A (i + 1)) - ∑ x ∈ range 259, G_q x * 1) = a * 1 + (a * ∑ x ∈ range 259, G_q x * min (G_A i) (G_A x) - a * ∑ x ∈ range 259, G_q x * 1) + (b * 1 + (b * ∑ x ∈ range 259, G_q x * min (G_A x) (G_A (i + 1)) - b * ∑ x ∈ range 259, G_q x * 1))
    linear_combination (∑ x ∈ range 259, G_q x * 1 - 1) * k1
  have K := (facts_G_Chk h).2.2.2.2.1 i hi
  --> K : ∀ u < 2, G_A (i + u) + G_A i * min (G_A i) 1.0244 ≤ 2 * √(G_A i * min (G_A i) 1.0244) * G_Q (G_A (i + u))
  have l := two_mul_le_add_sq √(G_A i * min (G_A i) 1.0244) √c
  --> l : 2 * √(G_A i * min (G_A i) 1.0244) * √c ≤ √(G_A i * min (G_A i) 1.0244) ^ 2 + √c ^ 2
  isimp [sq_sqrt] at l
  --> l : 2 * √(G_A i * min (G_A i) 1.0244) * √c ≤ G_A i * min (G_A i) 1.0244 + c
  refine le_of_mul_le_mul_left (l.trans ?_) (by cont)
  --> ⊢ G_A i * min (G_A i) 1.0244 + c ≤ 2 * √(G_A i * min (G_A i) 1.0244) * G_Q c
  have K0 := K 0 two_pos; rw [add_zero] at K0
  --> K0 : G_A i + G_A i * min (G_A i) 1.0244 ≤ 2 * √(G_A i * min (G_A i) 1.0244) * G_Q (G_A i)
  rw [this]; /-> ⊢ G_A i * min (G_A i) 1.0244 + c ≤ 2 * √(G_A i * min (G_A i) 1.0244) * (a * G_Q (G_A i) + b * G_Q (G_A (i + 1))) -/ linear_combination a * K0 + b * K 1 one_lt_two - k2 - G_A i * min (G_A i) 1.0244 * k1

def dv (ν : Law Survey) (f g : ℝ → ℝ) : ℝ := dev ν (fun Φ ↦ ∫ a ~ Φ.law, g a.val) (fun j ↦ ∑ m ∈ range 259, G_P j m * g (G_A m)) f

theorem Approx.conc (hf : Approx ν f e) (h : Facts) (hg : Conc g s) :
    |(∫ Φ ~ ν, f (S Φ) * ∫ a ~ Φ.law, g a.val) - qd (fun j ↦ ∑ m ∈ range 259, G_P j m * g (G_A m)) f| ≤
      |g 1| * e 0 + (s + ∑ m ∈ range 259, G_q m * (g (G_A m) - g 1)) * e 1 := by
  have cf := hf.1; have cg := hg.cont
  --> cf : Continuous fun Φ => f (S Φ);  cg : Continuous fun a => g a.val
  have e1 : 0 ≤ e 1 := by simpa using (abs_nonneg _).trans (hf.hinge 1 le_rfl)
  have top := (facts_G_Chk h).2.2.2.2.2.2.1.1
  --> top : 250000 ≤ G_A 258
  have q0 (m) (hm : m ∈ range 259) := (facts_G_Tab h).2.2.2.2.2.2.1 m (mem_range.1 hm)
  --> q0 : ∀ m ∈ range 259, 0 ≤ G_q m
  let C := (∫ Φ ~ ν, |f (S Φ)|) + ∑ j ∈ range 33, (∑ m ∈ range 259, |G_P j m|) * |f (G_S j)|
  have small (g : ℝ → ℝ) (a) (k : ∀ x, 1 ≤ x → x ≤ G_A 258 → |g x| ≤ a) : |dv ν f g| ≤ C * a := by
    grw [dv, dev, abs_sub, qd, abs_sum_le_sum_abs, add_mul, ← int_mul_const, sum_mul]
    --> ⊢ |∫ Φ ~ ν, f (S Φ) * ∫ a ~ Φ.law, g a.val| + ∑ i ∈ range 33, |(∑ m ∈ range 259, G_P i m * g (G_A m)) * f (G_S i)| ≤ (∫ x ~ ν, |f (S x)| * a) + ∑ i ∈ range 33, (∑ m ∈ range 259, |G_P i m|) * |f (G_S i)| * a
    refine add_le_add (abs_int_le fun Φ ↦ ?_) (sum_le_sum fun j _ ↦ ?_)
    --> Φ : Survey  ⊢ |f (S Φ) * ∫ a ~ Φ.law, g a.val| ≤ |f (S Φ)| * a
    · grw [abs_mul, abs_int_le_const fun a : Act ↦ k _ a.2 (a.3.trans top), tot_prob, one_mul]
    --> j : ℕ;  x✝ : j ∈ range 33
    --> ⊢ |(∑ m ∈ range 259, G_P j m * g (G_A m)) * f (G_S j)| ≤ (∑ m ∈ range 259, |G_P j m|) * |f (G_S j)| * a
    · grw [abs_mul, abs_sum_le_sum_abs, mul_right_comm, sum_mul _ _ a]; gcongr with m hm
      --> m : ℕ;  hm : m ∈ range 259  ⊢ |G_P j m * g (G_A m)| ≤ |G_P j m| * a
      grw [abs_mul, k _ one_le_A (A_le (by grind))]
  refine sub_nonpos.1 (ge_of_tendsto (tendsto_const_div_atTop_nhds_zero_nat ((C + (∑ m ∈ range 259, G_q m) * e 1) * s * (G_A 258 - 1)))
    ((Filter.eventually_gt_atTop 0).mono fun n hn ↦ ?_))
  --> n : ℕ;  hn : 0 < n
  --> ⊢ … - (|g 1| * e 0 + …) ≤ (C + (∑ m ∈ range 259, G_q m) * e 1) * s * (G_A 258 - 1) / ↑n
  have hδ : 0 < (G_A 258 - 1) / n := div_pos (by linarith) (by positivity)
  have hB : 1 + n * ((G_A 258 - 1) / n) = G_A 258 := by field_simp; /-> ⊢ 1 + (G_A 258 - 1) = G_A 258 -/ ring
  rw [mul_div_assoc]; generalize (G_A 258 - 1) / n = δ at *
  --> δ : ℝ;  hδ : 0 < δ;  hB : 1 + ↑n * δ = G_A 258
  --> ⊢ |(∫ Φ ~ ν, f (S Φ) * ∫ a ~ Φ.law, g a.val) - qd (fun j => ∑ m ∈ range 259, G_P j m * g (G_A m)) f| - (|g 1| * e 0 + (s + ∑ m ∈ range 259, G_q m * (g (G_A m) - g 1)) * e 1) ≤ (C + (∑ m ∈ range 259, G_q m) * e 1) * s * δ
  obtain ⟨w, w0, w1, w2⟩ := hg.approx hδ n
  --> w : ℕ → ℝ;  w0 : ∀ (i : ℕ), 0 ≤ w i;  w1 : ∑ i ∈ range n, w i ≤ s
  --> w2 : ∀ (x : ℝ), 1 ≤ x → |g (min x (1 + ↑n * δ)) - g 1 - ∑ i ∈ range n, w i * (min x (1 + (↑i + 1) * δ) - 1)| ≤ s * δ
  replace w2 (x h1) (h2 : x ≤ G_A 258) := min_eq_left h2 ▸ hB ▸ w2 x h1
  --> w2 : ∀ (x : ℝ), 1 ≤ x → x ≤ G_A 258 → |g x - g 1 - ∑ i ∈ range n, w i * (min x (1 + (↑i + 1) * δ) - 1)| ≤ s * δ
  have k1 := small _ _ w2
  --> k1 : |dv ν f fun x => g x - g 1 - ∑ i ∈ range n, w i * (min x (1 + (↑i + 1) * δ) - 1)| ≤ C * (s * δ)
  have k2 : dv ν f g = dv ν f (fun x ↦ g x - g 1 - ∑ i ∈ range n, w i * (min x (1 + (i + 1) * δ) - 1)) + g 1 * ((∫ Φ ~ ν, f (S Φ)) - qd G_nu f) +
      ∑ i ∈ range n, w i * dev ν (AP.hinge · (1 + (i + 1) * δ) - 1) (G_H (1 + (i + 1) * δ)) f := by
    have : qd (fun j ↦ ∑ m ∈ range 259, G_P j m * (g (G_A m) - g 1 - ∑ i ∈ range n, w i * (min (G_A m) (1 + (i + 1) * δ) - 1))) f =
        qd (fun j ↦ ∑ m ∈ range 259, G_P j m * g (G_A m)) f - g 1 * qd G_nu f - ∑ i ∈ range n, w i * qd (G_H (1 + (i + 1) * δ)) f := by
      simp only [qd, mul_sum, sum_comm (s := range n), ← sum_sub_distrib]; congr! 1 with j hj
      --> j : ℕ;  hj : j ∈ range 33
      --> ⊢ (∑ m ∈ range 259, …) * f (G_S j) = (∑ m ∈ range 259, G_P j m * g (G_A m)) * f (G_S j) - g 1 * (G_nu j * f (G_S j)) - ∑ x ∈ range n, w x * (G_H (1 + (↑x + 1) * δ) j * f (G_S j))
      simp only [← ((facts_G_Tab h).2.1 j (mem_range.1 hj)).2, G_H, mul_sum, sum_mul, sum_comm (s := range n), ← sum_sub_distrib]; congr! 1 with m
      --> m : ℕ;  a✝ : m ∈ range 259
      --> ⊢ … * f (G_S j) = G_P j m * g (G_A m) * f (G_S j) - g 1 * (G_P j m * f (G_S j)) - ∑ x ∈ range n, w x * (G_P j m * (min (G_A m) (1 + (↑x + 1) * δ) - 1) * f (G_S j))
      simp only [mul_right_comm _ _ (f _), mul_left_comm (w _), ← mul_sum]; /-> ⊢ G_P j m * f (G_S j) * … = G_P j m * f (G_S j) * g (G_A m) - g 1 * (G_P j m * f (G_S j)) - G_P j m * f (G_S j) * ∑ i ∈ range n, w i * (min (G_A m) (1 + (↑i + 1) * δ) - 1) -/ ring
    simp only [dv, dev, this]
    isplit [mul_sub, mul_sum, AP.hinge, sum_sub_distrib, mul_left_comm (f _)]; ring
  have k3 : |∑ i ∈ range n, w i * dev ν (AP.hinge · (1 + (i + 1) * δ) - 1) (G_H (1 + (i + 1) * δ)) f| ≤ (∑ i ∈ range n, w i * G_Q (1 + (i + 1) * δ)) * e 1 := by
    grw [abs_sum_le_sum_abs, sum_mul]; gcongr with i hi
    --> i : ℕ;  hi : i ∈ range n  ⊢ |…| ≤ w i * G_Q (1 + (↑i + 1) * δ) * e 1
    have a : 1 ≤ 1 + (i + 1) * δ := by cont
    grw [abs_mul, dev, hf.hinge _ a, abs_of_nonneg (w0 i), mul_assoc, sqrt_le_Q h a]
    --> ⊢ 1 + (↑i + 1) * δ ≤ G_A 258
    rw [← hB]; gcongr; /-> ⊢ ↑i + 1 ≤ ↑n -/ exact_mod_cast mem_range.1 hi
  have k4 : ∑ i ∈ range n, w i * G_Q (1 + (i + 1) * δ) ≤ s + ∑ m ∈ range 259, G_q m * (g (G_A m) - g 1 + s * δ) := by
    simp only [G_Q, mul_one_add, sum_add_distrib, mul_sum, sum_comm (s := range n), mul_left_comm (w _)]; gcongr with m hm
    --> m : ℕ;  hm : m ∈ range 259
    --> ⊢ ∑ x ∈ range n, G_q m * (w x * (min (G_A m) (1 + (↑x + 1) * δ) - 1)) ≤ G_q m * (g (G_A m) - g 1 + s * δ)
    rw [← mul_sum]; gcongr; /-> ⊢ ∑ i ∈ range n, w i * (min (G_A m) (1 + (↑i + 1) * δ) - 1) ≤ g (G_A m) - g 1 + s * δ -/ linarith [abs_le.1 (w2 (G_A m) one_le_A (A_le (by grind)))]
  change |dv ν f g| - _ ≤ _
  --> ⊢ |dv ν f g| - … ≤ …
  grw [k2, abs_add_three, k1, k3, k4, abs_mul, hf.scalar]
  --> ⊢ C * (s * δ) + |g 1| * e 0 + (s + ∑ m ∈ range 259, G_q m * (g (G_A m) - g 1 + s * δ)) * e 1 - … ≤ …
  simp only [mul_add, sum_add_distrib, ← sum_mul]; apply le_of_eq; /-> ⊢ C * (s * δ) + |g 1| * e 0 + (s + (∑ x ∈ range 259, G_q x * (g (G_A x) - g 1) + (∑ i ∈ range 259, G_q i) * (s * δ))) * e 1 - (|g 1| * e 0 + (s + ∑ x ∈ range 259, G_q x * (g (G_A x) - g 1)) * e 1) = (C + (∑ i ∈ range 259, G_q i) * e 1) * s * δ -/ ring

end AP.Gx
end
end

section -- G.Quad
/-! The definition of `Ball`. -/

open Numerics Finset Real

noncomputable section

namespace AP.Gx
open Gt

def feat (c : ℕ → ℝ) (m : ℕ) (Φ : Survey) : ℝ := (hinge Φ (c (m + 1)) - hinge Φ (c m)) / √(c (m + 1) - c m)

def Qf (Φ Ψ : Survey) : ℝ := ∑ m ∈ range 64, ∑ n ∈ range 64, G_M m n * (feat G_c2 m Φ * feat G_c2 n Ψ)

theorem dot_le_Qf (h : Facts) (Φ) (o : ℕ) (ho : o < 2 := by omega) : o * (dot Φ Φ - 1.012) ≤ Qf Φ Φ := by
  obtain ⟨⟨c0, c1, mono⟩, K, -⟩ := facts_G_Maj h
  --> c0 : G_c2 0 = 1;  c1 : G_c2 64 = 250000;  mono : ∀ j < 65, ∀ i < j, G_c2 i < G_c2 j
  --> K : ∀ o < 2, ∀ i < 64, ∀ j < 64, ∀ u < 2, ∀ v < 2, ↑o * (G_tau i j * G_c2 (i + u) + (1 - G_tau i j) * G_c2 (j + v) - 1.012) ≤ G_K (i + u) (j + v)
  have mix (x : Act) := exists_mix G_c2 (fun j hj i hi ↦ (mono j hj i hi).le) (c0 ▸ x.2) (c1 ▸ x.3)
  --> mix : ∀ (x : Act), ∃ i < 63 + 1, ∃ a b, 0 ≤ a ∧ 0 ≤ b ∧ a + b = 1 ∧ a * G_c2 i + b * G_c2 (i + 1) = x.val ∧ ∀ m < 63 + 2, min x.val (G_c2 m) = a * min (G_c2 i) (G_c2 m) + b * min (G_c2 (i + 1)) (G_c2 m)
  suffices ∫ a ~ Φ.law, ∫ b ~ Φ.law, o * (min a.val b.val - 1.012) ≤ ∫ a ~ Φ.law, ∫ b ~ Φ.law, Qf (sure a) (sure b) by
    --> this : ∫ a ~ Φ.law, ∫ b ~ Φ.law, ↑o * (min a.val b.val - 1.012) ≤ ∫ a ~ Φ.law, ∫ b ~ Φ.law, Qf (sure a) (sure b)
    isplit [Qf, feat, hinge_sure] at this; /-> this : ↑o * ((∫ x ~ Φ.law, ∫ x_1 ~ Φ.law, min x.val x_1.val) - 1.012) ≤ ∑ x ∈ range 64, ∑ x_1 ∈ range 64, G_M x x_1 * (((∫ x_2 ~ Φ.law, min x_2.val (G_c2 (x + 1))) - ∫ x_2 ~ Φ.law, min x_2.val (G_c2 x)) / √(G_c2 (x + 1) - G_c2 x) * (((∫ x ~ Φ.law, min x.val (G_c2 (x_1 + 1))) - ∫ x ~ Φ.law, min x.val (G_c2 x_1)) / √(G_c2 (x_1 + 1) - G_c2 x_1))) -/ rwa [dot_eq]
  imono x y
  --> x y : Act  ⊢ ↑o * (min x.val y.val - 1.012) ≤ Qf (sure x) (sure y)
  obtain ⟨i, hi, a, b, ha, hb, k1, k2, k3⟩ := mix x
  --> i : ℕ;  hi : i < 63 + 1;  a b : ℝ;  ha : 0 ≤ a;  hb : 0 ≤ b;  k1 : a + b = 1
  --> k2 : a * G_c2 i + b * G_c2 (i + 1) = x.val
  --> k3 : ∀ m < 63 + 2, min x.val (G_c2 m) = a * min (G_c2 i) (G_c2 m) + b * min (G_c2 (i + 1)) (G_c2 m)
  obtain ⟨j, hj, c, d, hc, hd, l1, l2, l3⟩ := mix y
  --> j : ℕ;  hj : j < 63 + 1;  c d : ℝ;  hc : 0 ≤ c;  hd : 0 ≤ d;  l1 : c + d = 1
  --> l2 : c * G_c2 j + d * G_c2 (j + 1) = y.val
  --> l3 : ∀ m < 63 + 2, min y.val (G_c2 m) = c * min (G_c2 j) (G_c2 m) + d * min (G_c2 (j + 1)) (G_c2 m)
  have e : Qf (sure x) (sure y) = a * (c * G_K i j + d * G_K i (j + 1)) + b * (c * G_K (i + 1) j + d * G_K (i + 1) (j + 1)) := by
    have : ∑ m ∈ range 64, ∑ n ∈ range 64, G_M m n * (feat G_c2 m (sure x) * feat G_c2 n (sure y)) =
        ∑ m ∈ range 64, ∑ n ∈ range 64, G_M m n * ((a * G_X m i + b * G_X m (i + 1)) * (c * G_X n j + d * G_X n (j + 1))) := by
      congr! 4 with m hm n hn <;> simp only [mem_range] at hm hn <;> simp (disch := omega) only [feat, hinge_sure, k3, l3, G_X] <;> ring
    simp only [mul_add, add_mul, mul_assoc, sum_add_distrib, mul_left_comm _ a, mul_left_comm _ b, mul_left_comm (G_X ..) c, mul_left_comm (G_X ..) d,
      mul_left_comm (G_M ..) c, mul_left_comm (G_M ..) d, ← mul_sum] at this
    --> this : … = a * (c * ∑ i_1 ∈ range 64, ∑ i_2 ∈ range 64, G_M i_1 i_2 * (G_X i_1 i * G_X i_2 j)) + b * (c * ∑ i_1 ∈ range 64, ∑ i_2 ∈ range 64, G_M i_1 i_2 * (G_X i_1 (i + 1) * G_X i_2 j)) + (a * (d * ∑ i_1 ∈ range 64, ∑ i_2 ∈ range 64, G_M i_1 i_2 * (G_X i_1 i * G_X i_2 (j + 1))) + b * (d * ∑ i_1 ∈ range 64, ∑ i_2 ∈ range 64, G_M i_1 i_2 * (G_X i_1 (i + 1) * G_X i_2 (j + 1))))
    unfold Qf G_K; /-> ⊢ ∑ m ∈ range 64, ∑ n ∈ range 64, G_M m n * (feat G_c2 m (sure x) * feat G_c2 n (sure y)) = a * (c * ∑ m ∈ range 64, ∑ n ∈ range 64, G_M m n * (G_X m i * G_X n j) + d * ∑ m ∈ range 64, ∑ n ∈ range 64, G_M m n * (G_X m i * G_X n (j + 1))) + b * (c * ∑ m ∈ range 64, ∑ n ∈ range 64, G_M m n * (G_X m (i + 1) * G_X n j) + d * ∑ m ∈ range 64, ∑ n ∈ range 64, G_M m n * (G_X m (i + 1) * G_X n (j + 1))) -/ linear_combination this
  replace K := K o ho i hi j hj
  --> K : ∀ u < 2, ∀ v < 2, ↑o * (G_tau i j * G_c2 (i + u) + (1 - G_tau i j) * G_c2 (j + v) - 1.012) ≤ G_K (i + u) (j + v)
  simp only [Nat.forall_lt_succ_right, add_zero] at K
  grw [e, ← K.1.2.1.2, ← K.1.2.2, ← K.2.1.2, ← K.2.2]
  --> ⊢ ↑o * (min x.val y.val - 1.012) ≤ a * (c * (↑o * (G_tau i j * G_c2 i + (1 - G_tau i j) * G_c2 j - 1.012)) + d * (↑o * (G_tau i j * G_c2 i + (1 - G_tau i j) * G_c2 (j + 1) - 1.012))) + b * (c * (↑o * (G_tau i j * G_c2 (i + 1) + (1 - G_tau i j) * G_c2 j - 1.012)) + d * (↑o * (G_tau i j * G_c2 (i + 1) + (1 - G_tau i j) * G_c2 (j + 1) - 1.012)))
  have : min x.val y.val ≤ G_tau i j * x.val + (1 - G_tau i j) * y.val := by unfold G_tau; /-> ⊢ min x.val y.val ≤ (if i < j then 1 else if j < i then 0 else 0.5) * x.val + (1 - if i < j then 1 else if j < i then 0 else 0.5) * y.val -/ split_ifs <;> linarith only [min_le_left x.val y.val, min_le_right x.val y.val]
  grw [this, ← k2, ← l2, eq_sub_of_add_eq k1, eq_sub_of_add_eq l1]; apply le_of_eq; /-> ⊢ ↑o * (G_tau i j * ((1 - b) * G_c2 i + b * G_c2 (i + 1)) + (1 - G_tau i j) * ((1 - d) * G_c2 j + d * G_c2 (j + 1)) - 1.012) = (1 - b) * ((1 - d) * … + …) + b * ((1 - d) * … + …) -/ ring

def probe (c : Act) : ℕ → Survey → ℝ
  | 0, _ => 1
  | 1, Φ => (hinge Φ c.val - 1) / √c.val
  | _, Φ => Qf Φ Φ

def pref (c : Act) (q j : ℕ) : ℝ := if q = 1 then G_H c.val j / √c.val else G_R q j

/-- `r = 0`: within ρ of the ansatz. `r = 1`: within ρ/3, as E's `b = (2Vμ₀ + Vμ)/3` is. -/
structure Ball (r : ℕ) (ν : Law Survey) : Prop where
  prob : IsProb ν
  near : ∀ c, ∀ q < 3, Near r q ν (probe c q) (pref c q)

abbrev _root_.AP.Good := Ball 0

variable {ν : Law Survey} {f : ℝ → ℝ} {c : Act}

theorem dev_zero (h : Facts) : dev ν (probe c 0) (pref c 0) f = (∫ Φ ~ ν, f (S Φ)) - qd G_nu f := by
  have (j) (hj : j ∈ range 33) := (facts_G_Maj h).2.2.1 j (mem_range.1 hj)
  --> this : ∀ j ∈ range 33, G_R 0 j = G_nu j
  simp +contextual only [dev, probe, pref, qd, this, zero_ne_one, if_false, mul_one]

theorem dev_one : dev ν (probe c 1) (pref c 1) f = dev ν (hinge · c.val - 1) (G_H c.val) f / √c.val := by
  simp only [dev, probe, pref, qd, if_true, mul_div_assoc', div_mul_eq_mul_div, int_div, ← sum_div, ← sub_div]

end AP.Gx
end
end

section -- N.Goals
/-! What T needs from H, Z and R (D and V: N/Hub). All tables are parameters: instantiate them with your own `Out` program. -/

open MeasureTheory Finset Numerics

noncomputable section

namespace AP.Nx

/-- `linear_combination`, up to nonnegative monomials. -/
macro "lin " e:term : tactic => `(tactic| linear_combination (norm := (rw [← neg_nonneg]; ring_nf; cont)) $e:term)

def ωθ (θ : ℝ) : Law Act := acts (N_y * (1 + θ))

/-- Sectors are `1 ≤ k ≤ 60`, where 1 is the block. -/
def Gs (k : ℕ) (θ : ℝ) (ν : Law Survey) : ℝ := ∑ m ∈ if k = 1 then {0, 1} else {k}, Gr m (ωθ θ) (toRep m ν) (toRep m ν) (toRep m ν)
def Ms (k : ℕ) (θ : ℝ) (ν : Law Survey) : Fock := ∑ m ∈ if k = 1 then {0, 1} else {k}, Mr m (ωθ θ) (toRep m ν) (toRep m ν)

def Lev (F : Fock) (b : ℕ → ℕ → ℝ) : Prop := ∀ i < 110, ∀ j < 61, N_t i ^ j * ∫ x ~ Γ j, F i j x * F i j x ≤ b i j

/-- A sector's numbers: `A = c 0 ± c 1` with the lower bound below, `r = c 5 + |θ| c 6`, `R = c 7 + |θ| c 8`. -/
def Alo (c : ℕ → ℝ) (θ : ℝ) : ℝ := c 0 - c 1 + θ * c 2 - |θ| * c 3 + θ ^ 2 * c 4

/-- (H1), lower half. -/
def Below (k : ℕ) (θ : ℝ) (W : ℕ → ℕ → ℝ) (N M : Fock) (A R : ℝ) : Prop := ∀ ν, Good ν → ∀ x, x = nrm W (NN ν - N) →
  A - 3 * R * x - 1.5 * x ^ 2 ≤ Gs k θ ν + 3 * ip 1 M (NN ν)

/-- The lower model of `Gs` at `ν` is below its upper model at `N`, at any point `X`: this contains (H1) and (H2). Then (H3), which may be crude. -/
def Above (k : ℕ) (u : ℕ → ℕ → ℝ) (l : ℝ) (W : ℕ → ℕ → ℝ) (N M : Fock) (A R : ℝ) : Prop := ∀ ν, Good ν → ∀ X : Fock, (∀ i j, BM (X i j)) →
  Gs k 0 ν + 3 * ip 1 (Ms k 0 ν) (NN ν - X) + 3 * ip 1 M X ≤ A + 3 * R * nrm W (X - N) + 1.5 * (ip (u * W) (NN ν - X) (NN ν - X) + l * nrm W (X - N) ^ 2) ∧
  ip 1 (Ms k 0 ν - M) X ≤ (R + 3e-8 + l ^ 2 * nrm W (NN ν - N)) * nrm W X

/-- H, from `Cert k`, for `2 ≤ k ≤ 60`. -/
def Sector (k : ℕ) (Θ : ℝ) (W : ℕ → ℕ → ℝ) (N M : Fock) (c : ℕ → ℝ) : Prop :=
  (∀ θ, |θ| ≤ 1e-5 → |θ| ≤ Θ → Below k θ W N M (Alo c θ) (c 7 + |θ| * c 8)) ∧ Above k (fun _ _ ↦ 1.42) 1 W N M (c 0 + c 5) (c 6)

/-- `W` is the block's weight. The tail of `log a` is `GoalTail` in N/Hub. -/
structure GoalH (W : ℕ → ℕ → ℝ) (ε : ℝ) (u : ℕ → ℕ → ℝ) (l : ℝ) : Prop where
  below : ∀ θ n, |θ| ≤ 1e-5 → Good n → Below 1 θ W (NN n) (Ms 1 θ n) (Gs 1 θ n + 3 * ip 1 (Ms 1 θ n) (NN n) - ε) 0
  above : ∀ n, Good n → Above 1 u l W (NN n) (Ms 1 0 n) (Gs 1 0 n + 3 * ip 1 (Ms 1 0 n) (NN n) + ε) 0

def lev0 (φ : ℕ → ℝ) : Fock := fun i j _ ↦ if j = 0 then φ i else 0
def lev1 (d : ℕ → Act → ℝ) : Fock := fun i j x ↦ if j = 1 then d i (x 0) else 0
def Nθ (N : Fock) (φ : ℕ → ℝ) (d : ℕ → Act → ℝ) (θ : ℝ) : Fock := fun i j x ↦ Real.exp (θ * φ i) * N i j x + θ * lev1 d i j x

/-- `M` is `M°_lo`, `n 0` is `n₊`. `u` is Z's own data: `0.97 α / (e^{-t} A)` with `A, α` from `A1` in research/E/g.py. -/
structure GoalZ (W : ℕ → ℕ → ℝ) (N M : Fock) (n : ℝ → Law Survey) (φ u : ℕ → ℝ) (d : ℕ → Act → ℝ) (c : ℕ → ℝ) (b b' dd : ℕ → ℕ → ℝ) : Prop where
  bm : (∀ i, BM (d i)) ∧ ∀ i j, BM (M i j)
  low : ∀ i j, 1 < j → M i j = 0
  near : Lev (NN (n 0) - N) b
  size : Lev N b' -- within a factor 2 at levels 0, 1; crude above
  dsq : ∀ i < 110, |N_t i * (∫ s ~ leb, d i s * d i s) - dd i 0| ≤ dd i 1 -- 10% will do
  good : ∀ θ, |θ| ≤ 1e-5 → Good (n θ)
  r : ∀ θ, |θ| ≤ 1e-5 → nrm W (NN (n θ) - Nθ N φ d θ) ≤ c 5 + |θ| * c 6
  R : ∀ θ, |θ| ≤ 1e-5 → |θ| ≤ 2.5e-7 → nrm W⁻¹ (Ms 1 θ (n θ) - (M + θ • lev0 φ + θ • lev1 fun i s ↦ u i * d i s)) ≤ c 7 + |θ| * c 8
  lo : ∀ θ, |θ| ≤ 1e-5 → Alo c θ ≤ Gs 1 θ (n θ) + 3 * ip 1 (M + θ • lev0 φ) (NN (n θ))
  up : Gs 1 0 (n 0) + 3 * ip 1 M (NN (n 0)) ≤ c 0 + c 1

/-- `⟪X⟫`. -/
def avg (X : ℕ → Conf → ℝ) : ℝ := ∑ i ∈ range 110, N_c i * (Real.exp (-N_t i) * ∫ τ ~ poi (N_t i), X i τ)

/-- `W` is the ball's weight. -/
structure GoalR (W : ℕ → ℕ → ℝ) (n : Law Survey) (ρ ε : ℝ) : Prop where
  rule : ∀ μ, |F μ - link μ (V μ) - avg fun _ τ ↦ 1 - ch (V μ) τ + ch (V μ) τ * Real.log (ch (V μ) τ)| ≤ ε
  ball : ∀ μ, nrm W (NN (V μ) - NN n) ≤ ρ → Good (V μ)
  cts : Continuous fun ν ↦ nrm W (NN ν - NN n)

end AP.Nx
end
end

section -- N.Hub
/-! What T needs from D and V at each rate `t = N_t i`. -/

open MeasureTheory Finset Numerics

noncomputable section

namespace AP.Nx

/-- The groups of levels: 0, 1, and 2 or more. -/
def grp (g j : ℕ) : ℝ := if min j 2 = g then 1 else 0

/-- The cap is `0 ≤ d 7 ≤ 0.7`. -/
structure GoalD (t : ℝ) (v : Act → ℝ) (Δ γ : Conf → ℝ) (d : ℕ → ℝ) : Prop where
  mean : |Ev t v fun τ ↦ (min (Δ τ) (d 7)).exp - (1 + Δ τ + γ τ)| ≤ d 0
  low : ∀ F : Vec, (∀ j, BM (F j)) → (∀ j, 1 < j → F j = 0) →
    (Ev t v fun τ ↦ ((min (Δ τ) (d 7)).exp - (1 + Δ τ + γ τ)) * II t F τ) ^ 2 ≤ d 1 * Ev t v (II t F · ^ 2)
  sq : (Ev t v fun τ ↦ ((min (Δ τ) (d 7)).exp - (1 + Δ τ + γ τ)) ^ 2) ≤ d 2
  val : |(Ev t v fun τ ↦ (min (Δ τ) (d 7)).exp * (1 + max (Δ τ - d 7) 0)) - (1 + d 3)| ≤ d 4
  cap : ∫ τ ~ poi t, max (Δ τ - d 7) 0 ≤ d 5
  pin : ∀ F : Vec, (∀ j, BM (F j)) → (∀ j, 1 < j → F j = 0) →
    (Ev t v fun τ ↦ (((min (Δ τ) (d 7)).exp - 1) * II t F τ) ^ 2) ≤ d 6 * Ev t v (II t F · ^ 2)

/-- `M` is all of `M°`, `R = M^v - M°`, `r = Ň - N°`. -/
structure GoalV (t Z : ℝ) (v : Act → ℝ) (Δ γ : Conf → ℝ) (N M r R : Vec) (br bR b : ℕ → ℝ) : Prop where
  bm : BM v ∧ Tame Δ ∧ Tame γ ∧ (∀ j, BM (r j)) ∧ ∀ j, BM (R j)
  mem : ∀ s, -0.001 ≤ v s ∧ v s < 1
  sq : t * ∫ s ~ leb, v s ^ 2 ≤ b 2
  log : ∀ τ, t + Real.log Z + t * (∫ s ~ leb, v s) + Real.log (cprod (1 - v ·) τ) + Δ τ = II t (M + R) τ
  dual : ∀ F : Vec, (∀ j, BM (F j)) → Z * (Ev t v fun τ ↦ (1 + Δ τ + γ τ) * II t F τ) = ipv t 1 (N + r) F
  top : ∀ j, 10 < j → R j = 0
  V1 : ∀ g < 3, ipv t (grp g) R R ≤ bR g -- the total will do for all three
  V2 : ∀ g < 3, ipv t (grp g) r r ≤ br g
  V3 : |ipv t 1 R N - b 0| ≤ b 1

def GoalTail (ε : ℝ) : Prop := ∀ n, Good n →
  avg (fun i τ ↦ (Real.log (ch (V (E (ωθ 0) n n)) τ) - II (N_t i) ((∑ k ∈ range 60, Ms (k + 1) 0 n) i) τ) ^ 2) ≤ ε

end AP.Nx
end
end

section -- V.Link
open MeasureTheory Finset Numerics

noncomputable section
set_option maxHeartbeats 400000

namespace AP.Vx
open Ex Nx

/-! The coefficients of `𝕁 f` and of `a₁ 𝕁 u` with respect to `𝕀`. -/

variable {Z : Type*} [MeasurableSpace Z] {F F' N u : Vec} {a a' t z : ℝ} {b v φ : Act → ℝ} {d j : ℕ} {s : Act}

def lo (z : ℝ) (φ : Act → ℝ) : Vec := fun j x ↦ if j = 0 then z else if j = 1 then φ (x 0) else 0
theorem lo_top (j) (h : 1 < j) : lo z φ j = 0 := funext fun _ ↦ show _ = 0 by grind [lo]

def join (z : ℝ) (G : Act → Vec) : Vec := fun j x ↦ if j = 0 then z else G (x 0) (j - 1) fun i ↦ x (i + 1)
def tilt (b : Act → ℝ) : ℕ → Vec → ℝ → Vec
  | 0, _, _ => 0
  | d + 1, F, a => join (F 0 1) (fun s j x ↦ -gt a s * tilt b d (der s F) s.val j x) + fun j x ↦ ∫ s ~ leb, gt a s * b s * tilt b d (der s F) s.val j x
theorem tilt_top {x} (h : d ≤ j) : tilt b d F a j x = 0 := by
  induction d generalizing F a j x with
  --> h : 0 ≤ j  ⊢ tilt b 0 F a j x = 0
  | zero => rfl
  --> e : ∀ {F : Vec} {a : ℝ} {j : ℕ} {x : Pt}, d ≤ j → tilt b d F a j x = 0;  h : d + 1 ≤ j
  --> ⊢ tilt b (d + 1) F a j x = 0
  | succ d e => simp (disch := omega) [tilt, join, e, if_neg]
@[fun_prop] theorem bm_tilt {F : Z → Vec} {a : Z → ℝ} {x : Z → Pt} (hb : BM b) (h : ∀ j, BM fun p : Z × Pt ↦ F p.1 j p.2) (k : Measurable a) (l : Measurable x) :
    BM fun z ↦ tilt b d (F z) (a z) j (x z) := by
  induction d generalizing Z j with
  --> ⊢ BM fun z => tilt b 0 (F z) (a z) j (x z)
  | zero => exact .const 0
  | succ d i =>
    --> i : ∀ {Z : Type u_1} [inst : MeasurableSpace Z] {j : ℕ} {F : Z → Vec} {a : Z → ℝ} {x : Z → Pt}, (∀ (j : ℕ), BM fun p => F p.1 j p.2) → Measurable a → Measurable x → BM fun z => tilt b d (F z) (a z) j (x z)
    --> ⊢ BM fun z => tilt b (d + 1) (F z) (a z) j (x z)
    simp only [tilt, join, Pi.add_apply, Pi.smul_apply, smul_eq_mul]; refine .add ?_ (.integral (by cont) (.mul (by cont) (i (by cont) (by cont) (by cont))))
    --> ⊢ BM fun z => if j = 0 then F z 0 1 else -gt (a z) (x z 0) * tilt b d (der (x z 0) (F z)) (x z 0).val (j - 1) fun i => x z (i + 1)
    split_ifs; cont; /-> h✝ : ¬j = 0  ⊢ BM fun z => -gt (a z) (x z 0) * tilt b d (der (x z 0) (F z)) (x z 0).val (j - 1) fun i => x z (i + 1) -/ exact .mul (by cont) (i (by cont) (by cont) (by cont))
theorem It_tilt {N} (h : BM b ∧ BV F) (k : ∀ j ≥ d, F j = 0) (l : d < 60) (e : a' ≤ a) :
    It (mixl (-1) (fun _ ↦ t) N) (tilt b d F a) a' = It (mixl 1 (b · - t) N) F a := by
  induction d generalizing F a a' with
  --> k : ∀ j ≥ 0, F j = 0;  l : 0 < 60
  --> ⊢ It (mixl (-1) (fun x => t) N) (tilt b 0 F a) a' = It (mixl 1 (fun x => b x - t) N) F a
  | zero => simp [tilt, show F = 0 from funext fun j ↦ k j j.zero_le]
  | succ d i =>
    --> i : ∀ {F : Vec} {a a' : ℝ}, (BM b ∧ ∀ (j : ℕ), BM (F j)) → (∀ j ≥ d, F j = 0) → d < 60 → a' ≤ a → It (mixl (-1) (fun x => t) N) (tilt b d F a) a' = It (mixl 1 (fun x => b x - t) N) F a
    --> k : ∀ j ≥ d + 1, F j = 0;  l : d + 1 < 60
    --> ⊢ It (mixl (-1) (fun x => t) N) (tilt b (d + 1) F a) a' = It (mixl 1 (fun x => b x - t) N) F a
    replace i (s : Act) (a') := @i (der s F) s.val a' (by cont) (der_top k) (by omega)
    --> i : ∀ (s : Act), ∀ a' ≤ s.val, It (mixl (-1) (fun x => t) N) (tilt b d (der s F) s.val) a' = It (mixl 1 (fun x => b x - t) N) (der s F) s.val
    have u (s) : der s (join (F 0 1) fun s j x ↦ -gt a s * tilt b d (der s F) s.val j x) = -gt a s • tilt b d (der s F) s.val := by
      ext; rw [der]; split_ifs; rfl; /-> x✝ : Pt;  h✝ : ¬x✝¹ < 60  ⊢ 0 = (-gt a s • tilt b d (der s F) s.val) x✝¹ x✝ -/ simp (disch := omega) [tilt_top]
    have w {n a c} {F : Vec} : It n (fun j x ↦ c * F j x) a = c * It n F a := It_smul
    rw [tilt, It_add, It_int, It_eq, It_eq (F := F), add_assoc]; simp only [u, w, It_smul, i _ _ le_rfl]; isimp [sd_mixl]; congr 1; ipull [add_assoc]
    --> ⊢ (∫ x ~ N, -1 * (gt a' x * (-gt a x * It (mixl 1 (fun x => b x - t) N) (der x F) x.val))) + ∫ x ~ leb, t * (gt a' x * (-gt a x * It (mixl 1 (fun x => b x - t) N) (der x F) x.val)) + gt a x * b x * It (mixl (-1) (fun x => t) N) (tilt b d (der x F) x.val) a' = (∫ s ~ N, gt a s * It (mixl 1 (fun x => b x - t) N) (der s F) s.val) + ∫ s ~ leb, (b s - t) * (gt a s * It (mixl 1 (fun x => b x - t) N) (der s F) s.val)
    congr 1 <;> icongr s <;> unfold gt <;> have := i s a' <;> grind

def dual (v : Act → ℝ) (u : Vec) : Vec
  | 0, _ => u 0 1
  | j + 1, x => dual v (v (x 0) • u + (v (x 0) - 1) • der (x 0) u) j fun i ↦ x (i + 1)
@[fun_prop] theorem bm_dual {F : Z → Vec} {x : Z → Pt} (hb : BM v) (h : ∀ j, BM fun p : Z × Pt ↦ F p.1 j p.2) (l : Measurable x) : BM fun z ↦ dual v (F z) j (x z) := by
  induction j generalizing F x with simp only [dual]
  --> ⊢ BM fun z => F z 0 1
  | zero => cont
  --> d : ℕ
  --> i : ∀ {F : Z → Vec} {x : Z → Pt}, (∀ (j : ℕ), BM fun p => F p.1 j p.2) → Measurable x → BM fun z => dual v (F z) d (x z)
  --> ⊢ BM fun z => dual v (v (x z 0) • F z + (v (x z 0) - 1) • der (x z 0) (F z)) d fun i => x z (i + 1)
  | succ d i => exact i (by simp only [Pi.add_apply, Pi.smul_apply, smul_eq_mul]; cont) (by cont)
theorem Ev_dual (h : 0 ≤ t ∧ BM v := by cont) (k : BV u := by cont) (l : BV F := by cont) : (Ev t v fun τ ↦ Jv t v u τ * II t F τ) = ipv t 1 (dual v u) F := by
  trans Iw t (fun _ ↦ 1) (dual v u * F) 0; swap; /-> ⊢ Iw t (fun x => 1) (dual v u * F) 0 = ipv t 1 (dual v u) F -/ simp [Iw_zero, ipv, tens]
  --> ⊢ (Ev t v fun τ => Jv t v u τ * II t F τ) = Iw t (fun x => 1) (dual v u * F) 0
  unfold II Jv; generalize (0 : ℝ) = a
  --> a : ℝ
  --> ⊢ (Ev t v fun τ => It (mixl 1 (fun s => t * (v s - 1)) (cnt τ)) u a * It (mixl (-1) (fun x => t) (cnt τ)) F a) = Iw t (fun x => 1) (dual v u * F) a
  induction F using vec_ind generalizing a u with
  --> l : ∀ (j : ℕ), BM (0 j)
  --> ⊢ (Ev t v fun τ => … * It (mixl (-1) (fun x => t) (cnt τ)) 0 a) = Iw t (fun x => 1) (dual v u * 0) a
  | zero => simp [Ev, Iw]
  | step F i =>
    --> i : ∀ (s : Act) {u : Vec}, (∀ (j : ℕ), BM (u j)) → (∀ (j : ℕ), BM (der s F j)) → ∀ (a : ℝ), (Ev t v fun τ => It (mixl 1 (fun s => t * (v s - 1)) (cnt τ)) u a * It (mixl (-1) (fun x => t) (cnt τ)) (der s F) a) = Iw t (fun x => 1) (dual v u * der s F) a
    rw [((ito_It _ _ u).mul (ito_It _ _ F)).dynkin a, Iw_eq]; congr! 4 with s
    --> s : Act  ⊢ (long)
    rw [show der s (dual v u * F) = dual v (v s • u + (v s - 1) • der s u) * der s F by ext; simp [der, dual], ← i s (by cont) (by cont), ← Ev_mul]
    congr! 2; isimp [It_add, It_smul]; ring
theorem dual_le (h : 0 ≤ t ∧ BM v) (k : BV u ∧ BV N) : ipv t 1 (dual v u - N) (dual v u - N) ≤ (t * ∫ s ~ leb, v s ^ 2).exp *
    (Ev t (fun s ↦ 1 - (1 - v s) ^ 2) fun τ ↦ Jv t v u τ * Jv t v u τ) - 2 * (Ev t v fun τ ↦ Jv t v u τ * II t N τ) + ∫ τ ~ poi t, II t N τ * II t N τ := by
  have e (F : Vec) (l : BV F) := (Ev_dual h k.1 l).trans (int_II_mul h.1).symm
  --> e : ∀ (F : Vec), (∀ (j : ℕ), BM (F j)) → (Ev t v fun τ => Jv t v u τ * II t F τ) = ∫ τ ~ poi t, II t (dual v u) τ * II t F τ
  have w (τ) : ((t * ∫ s ~ leb, v s).exp * cprod (1 - v ·) τ) ^ 2 =
      (t * ∫ s ~ leb, v s ^ 2).exp * (t * ∫ s ~ leb, 1 - (1 - v s) ^ 2).exp * cprod (fun s ↦ 1 - (1 - (1 - v s) ^ 2)) τ := by
    simp only [mul_pow, cprod, sub_sub_cancel, prod_pow]; rw [sq, ← Real.exp_add, ← Real.exp_add]; congr 2; ipull; icongr s; /-> s : Act  ⊢ t * v s + t * v s = t * v s ^ 2 + t * (1 - (1 - v s) ^ 2) -/ ring
  rw [← int_II_mul, e N k.2, ← add_le_add_iff_right (2 * Ev t v fun τ ↦ Jv t v u τ * II t (dual v u) τ)]; nth_rw 2 [e _ (by cont)]
  --> ⊢ ((∫ τ ~ poi t, II t (dual v u - N) τ * II t (dual v u - N) τ) + 2 * Ev t v fun τ => Jv t v u τ * II t (dual v u) τ) ≤ ((… - 2 * ∫ τ ~ poi t, II t (dual v u) τ * II t N τ) + ∫ τ ~ poi t, II t N τ * II t N τ) + 2 * ∫ τ ~ poi t, II t (dual v u) τ * II t (dual v u) τ
  rw [II_sub]; ipull [Ev]; imono τ; simp only [int_const_mul]
  --> τ : Conf  ⊢ (long)
  linear_combination sq_nonneg ((t * ∫ s ~ leb, v s).exp * cprod (1 - v ·) τ * Jv t v u τ - II t (dual v u) τ) + Jv t v u τ ^ 2 * w τ
theorem ipv_grp0 (h : BV F := by cont) : ipv t (grp 0) F F = F 0 1 ^ 2 := by simp [ipv, grp]; ipush [Γ, cube]; /-> ⊢ (∏ a ∈ range (0 - 1), if (1 a).val < (1 (a + 1)).val then 1 else 0) * (F 0 1 * F 0 1) = F 0 1 ^ 2 -/ simp [sq]
theorem ipv_grp1 (h : BV F := by cont) : ipv t (grp 1) F F = t * ∫ s ~ leb, F 1 (cons s 1) ^ 2 := by
  simp [ipv, grp, show ∀ j, min j 2 = 1 ↔ j = 1 by omega]; left; ipush [Γ, cube]; /-> ⊢ ∫ x ~ leb, (∏ x_1 ∈ range (1 - 1), if (Nx.cons x 1 x_1).val < (Nx.cons x 1 (x_1 + 1)).val then 1 else 0) * (F 1 (Nx.cons x 1) * F 1 (Nx.cons x 1)) = ∫ s ~ leb, F 1 (Nx.cons s 1) ^ 2 -/ simp [sq]
theorem ipv_grp (h : 0 ≤ t) : ipv t (grp j) F F ≤ ipv t 1 F F := by unfold ipv grp; gcongr; cont; /-> a✝ : j ∈ range 61  ⊢ (if min j 2 = j✝ then 1 else 0) ≤ 1 j -/ split_ifs <;> simp
theorem Ev_It (h : 0 ≤ t ∧ BM v ∧ BM b := by cont) (k : BV F := by cont) : (Ev t v fun τ ↦ It (mixl 1 b (cnt τ)) F a) = It (mixl 1 (fun s ↦ t * (1 - v s) + b s) 0) F a := by
  obtain ⟨_, _, _⟩ := h
  --> left✝¹ : 0 ≤ t;  left✝ : BM v;  right✝ : BM b
  induction F using vec_ind generalizing a with
  --> k : ∀ (j : ℕ), BM (0 j)
  --> ⊢ (Ev t v fun τ => It (mixl 1 b (cnt τ)) 0 a) = It (mixl 1 (fun s => t * (1 - v s) + b s) 0) 0 a
  | zero => simp [Ev]
  --> i : ∀ (s : Act) {a : ℝ}, (∀ (j : ℕ), BM (der s F j)) → (Ev t v fun τ => It (mixl 1 b (cnt τ)) (der s F) a) = It (mixl 1 (fun s => t * (1 - v s) + b s) 0) (der s F) a
  | step F i => rw [(ito_It 1 b F).dynkin (t := t) (v := v) a, It_eq]; ipush [sd_mixl, mul_zero, zero_add]; congr! 3 with s; rw [← i s (by cont), mul_left_comm, ← Ev_mul (c := _ + _)]; congr! 3; /-> s : Act;  x✝ : Conf  ⊢ t * (1 - v s) * (It (mixl 1 b (cnt x✝)) F s.val + 1 * It (mixl 1 b (cnt x✝)) (der s F) s.val - It (mixl 1 b (cnt x✝)) F s.val) + b s * It (mixl 1 b (cnt x✝)) (der s F) s.val = (t * (1 - v s) + b s) * It (mixl 1 b (cnt x✝)) (der s F) s.val -/ ring

/-- The ordered exponential of `b`, with factors inserted at the points of `N`. -/
scoped macro:max "Ib " b:term:max N:term:max : term => `(It (mixl 1 $b $N))
theorem Ib_eq {N} (h : BM b := by cont) (k : BV F := by cont) :
    Ib b N F a = F 0 1 + (∫ s ~ N, gt a s * Ib b N (der s F) s.val) + ∫ s ~ leb, gt a s * (b s * Ib b N (der s F) s.val) := by
  rw [It_eq, sd_mixl]; /-> ⊢ F 0 1 + ((1 * …) + ∫ s ~ leb, b s * (gt a s * It (mixl 1 b N) (der s F) s.val)) = (F 0 1 + ∫ s ~ N, gt a s * It (mixl 1 b N) (der s F) s.val) + … -/ simp only [one_mul, add_assoc, mul_left_comm]
theorem tilt_one (h : BM b) (l : BV F) (k : ∀ j ≥ d, F j = 0) (u : d < 60 := by omega) :
    tilt b d F 0 0 1 = Ib b 0 F 0 ∧ tilt b d F 0 1 (cons s 1) = Ib b 0 F 0 - Ib b (pt s + 0) F 0 := by
  have e (N) := @It_tilt F 0 0 0 b d N ⟨h, l⟩ k u le_rfl; have : BV (tilt b d F 0) := fun _ ↦ bm_tilt h (by cont) (by cont) measurable_id
  --> e : ∀ (N : Law Act), It (mixl (-1) (fun x => 0) N) (tilt b d F 0) 0 = It (mixl 1 (fun x => b x - 0) N) F 0
  generalize tilt b d F 0 = G at *; simp only [sub_zero] at e; simp only [← e]; rw [It_eq, It_eq]; ipush [sd_mixl]; rw [It_pt le_rfl, It_eq, sd_mixl]; /-> G : Vec;  this : ∀ (j : ℕ), BM (G j);  e : ∀ (N : Law Act), It (mixl (-1) (fun x => 0) N) G 0 = It (mixl 1 (fun x => b x) N) F 0  ⊢ (long) -/ simp [der]
/-- `U s` is what remains of `F` after a leg at `s`. -/
theorem Ib_ins {U : Act → Vec} (h : BM b) (k : BV F) (l : ∀ j, BM fun p : Act × Pt ↦ U p.1 j p.2)
    (e : ∀ m s, It m (U s) s.val = It m (der s F) s.val + ∫ r ~ leb, gt r.val s * (b r * It m (der s (U r)) s.val)) :
    Ib b (pt s + 0) F 0 = Ib b 0 F 0 + Ib b 0 (U s) s.val := by
  have E (F a) (k : BV F) : Ib b (pt s + 0) F a - Ib b 0 F a = gt a s * Ib b 0 (der s F) s.val +
      ∫ r ~ leb, gt a r * (b r * (Ib b (pt s + 0) (der r F) r.val - Ib b 0 (der r F) r.val)) := by
    rw [Ib_eq, Ib_eq (a := a)]; ipush; rw [It_pt le_rfl]; isplit [mul_sub]; /-> ⊢ (F 0 1 + (… + 0) + ∫ s_1 ~ leb, gt a s_1 * (b s_1 * It (mixl 1 b (pt s + 0)) (der s_1 F) s_1.val)) - (F 0 1 + 0 + ∫ s ~ leb, gt a s * (b s * It (mixl 1 b 0) (der s F) s.val)) = gt a s * It (mixl 1 b 0) (der s F) s.val + ((∫ x ~ leb, gt a x * (b x * It (mixl 1 b (pt s + 0)) (der x F) x.val)) - ∫ x ~ leb, gt a x * (b x * It (mixl 1 b 0) (der x F) x.val)) -/ ring
  have := int_congr (μ := leb) fun r ↦ congrArg (b r * ·) (E (U r) r.val (by cont)); replace E := E F 0 k
  --> this : ∫ x ~ leb, b x * (It (mixl 1 b (pt s + 0)) (U x) x.val - It (mixl 1 b 0) (U x) x.val) = ∫ x ~ leb, b x * (gt x.val s * It (mixl 1 b 0) (der s (U x)) s.val + ∫ r ~ leb, gt x.val r * (b r * (It (mixl 1 b (pt s + 0)) (der r (U x)) r.val - It (mixl 1 b 0) (der r (U x)) r.val)))
  --> E : It (mixl 1 b (pt s + 0)) F 0 - It (mixl 1 b 0) F 0 = gt 0 s * It (mixl 1 b 0) (der s F) s.val + ∫ r ~ leb, gt 0 r * …
  simp only [e, gt_zero, one_mul] at this E ⊢
  --> this : ∫ x ~ leb, b x * ((It (mixl 1 b (pt s + 0)) (der x F) x.val + ∫ r ~ leb, gt r.val x * (b r * It (mixl 1 b (pt s + 0)) (der x (U r)) x.val)) - (It (mixl 1 b 0) (der x F) x.val + ∫ r ~ leb, gt r.val x * (b r * It (mixl 1 b 0) (der x (U r)) x.val))) = …
  --> E : … = It (mixl 1 b 0) (der s F) s.val + ∫ r ~ leb, b r * …
  --> ⊢ It (mixl 1 b (pt s + 0)) F 0 = It (mixl 1 b 0) F 0 + (It (mixl 1 b 0) (der s F) s.val + ∫ r ~ leb, gt r.val s * (b r * It (mixl 1 b 0) (der s (U r)) s.val))
  isimp [mul_sub, mul_add, ← int_const_mul, int_add, int_sub, mul_left_comm (b _) (gt ..)] at this E
  --> E : … = It (mixl 1 b 0) (der s F) s.val + ((∫ x ~ leb, b x * It (mixl 1 b (pt s + 0)) (der x F) x.val) - ∫ x ~ leb, b x * It (mixl 1 b 0) (der x F) x.val)
  have w (m) := int_swap (μ := leb) (ν := leb) (f := fun s r ↦ gt r.val s * (b s * (b r * It m (der s (U r)) s.val)))
  --> w : ∀ (m : SLaw Act), ∫ x ~ leb, ∫ y ~ leb, gt y.val x * (b x * (b y * It m (der x (U y)) x.val)) = ∫ y ~ leb, ∫ x ~ leb, gt y.val x * (b x * (b y * It m (der x (U y)) x.val))
  rw [w, w] at this; simp only [mul_left_comm (b _) (b _)] at this; linarith

end AP.Vx
end
end

section -- V.Small
open MeasureTheory Finset Numerics

noncomputable section
set_option maxHeartbeats 400000

namespace AP.Vx
open Ex Nx Qx

/-! Levels 0 and 1. -/
open Matrix

variable {w k i n p q j : ℕ} {a b : St} {ξ ρ : ℝ} {x : Pt} {s : Act}

def fam (w i : ℕ) : Vec := ∑ k ∈ range (V_n w), trn w (V_k w k) i
/-- `1 - h ^ n`. -/
def vn (n i : ℕ) (s : Act) : ℝ := 1 - (-(n * dg (N_t i) (N_f 2 i) s)).exp
def fn (o i p : ℕ) (ξ : ℝ) : ℝ := V_fn o i p ξ (∑ d ∈ range 20, V_cc o i p d * Q_T d ξ)

@[fun_prop] theorem bm_fam (j) : BM (fam w i j) := by cont
@[fun_prop] theorem bm_vn : BM (vn n i) := by cont
theorem _root_.Numerics.V_r0_pos (i p) : 0 < V_r0 i p := by cont
theorem _root_.Numerics.V_rt_pos (i p ξ) : 0 < V_rt i p ξ := by cont
theorem rt_eq : rt (N_t i) p ξ = V_rt i p ξ := by
  rw [V_rt, V_r0, show N_H / 4 * ξ = N_H / 2 * ξ / 2 by ring, Real.exp_half, ← Real.sqrt_mul (by cont), rt, sx]; /-> ⊢ √(N_t i * (N_H / 2 * Real.exp (N_H * (↑p + 1 / 2) + N_H / 2 * ξ))) = √(N_t i * (N_H / 2 * Real.exp (N_H * (↑p + 1 / 2))) * Real.exp (N_H / 2 * ξ)) -/ simp only [Real.exp_add, mul_assoc]
theorem m_eq : V_m i p ξ = N_f 2 i p ξ / V_rt i p ξ := by rw [V_m, V_rt, Real.exp_neg]; /-> ⊢ N_f 2 i p ξ * ((Real.exp (N_H / 4 * ξ))⁻¹ / V_r0 i p) = N_f 2 i p ξ / (V_r0 i p * Real.exp (N_H / 4 * ξ)) -/ ring
theorem dg_rt {f} : dg (N_t i) f s = if pan s < 16 then f (pan s) (xi s) / V_rt i (pan s) (xi s) else 0 := rt_eq ▸ dg_eq
theorem w_eq (e : pan s < 16) : V_w n i (pan s) (xi s) = V_rt i (pan s) (xi s) * vn n i s := by rw [V_w, vn, dg_rt, if_pos e, m_eq]
theorem abs_H : |N_H / 4| = N_H / 4 := abs_of_pos (by cont)
theorem maj_rt (r : 1 ≤ ρ) : Maj ρ (V_rt i p ·) (V_rt i p ρ) := by unfold V_rt; maj; /-> ⊢ |V_r0 i p| * Real.exp (|N_H / 4| * ρ) ≤ V_r0 i p * Real.exp (N_H / 4 * ρ) -/ rw [abs_H, abs_of_pos (V_r0_pos ..)]
theorem maj_m (g : ℕ) (r : 1 ≤ ρ) (e : 4 * ρ = g) : Maj ρ (V_m i p ·) (V_mm i p g) := by
  have := maj_N_f g r e; unfold V_m; maj; /-> this : ∀ (w i p : ℕ), Maj ρ (fun ξ => N_f w i p ξ) (N_fmaj w i p g)  ⊢ N_fmaj 2 i p g * (Real.exp (|N_H / 4| * ρ) / |V_r0 i p|) ≤ V_mm i p g -/ simp [V_mm, abs_H, abs_of_pos (V_r0_pos ..), ← e]
theorem maj_w (g : ℕ) (r : 1 ≤ ρ) (e : 4 * ρ = g) (n i p) : Maj ρ (V_w n i p ·) (V_wm n i p g) := by
  have := @maj_m i p _ g r e; have := @maj_rt i p _ r; unfold V_w; maj; /-> this✝ : Maj ρ (fun x => V_m i p x) (V_mm i p g);  this : Maj ρ (fun x => V_rt i p x) (V_rt i p ρ)  ⊢ V_rt i p ρ * (Real.exp (|↑n| * V_mm i p g) - 1) ≤ V_wm n i p g -/ simp [V_wm, ← e]
theorem maj_fn (o i p) : Maj 2.5 (fn o i p ·) (V_fm o i p) := by
  have r : (1 : ℝ) ≤ 2.5 := (by norm_num); have e : (4 : ℝ) * 2.5 = (10 : ℕ) := by norm_num
  have := @maj_m i p _ _ r e; have := @maj_rt i p _ r; have := maj_w _ r e; have := maj_N_f _ r e; have := Maj.TN _ r e; unfold fn V_fn V_fm; /-> this✝³ : Maj 2.5 (fun x => V_m i p x) (V_mm i p 10);  this✝² : Maj 2.5 (fun x => V_rt i p x) (V_rt i p 2.5);  this✝¹ : ∀ (n i p : ℕ), Maj 2.5 (fun x => V_w n i p x) (V_wm n i p 10);  this✝ : ∀ (w i p : ℕ), Maj 2.5 (fun ξ => N_f w i p ξ) (N_fmaj w i p 10);  this : ∀ (d : ℕ), Maj 2.5 (fun x => Q_T d x) ↑(Q_MT 10 d)  ⊢ (long) -/ maj
@[fun_prop] theorem continuous_fn (o i p) : Continuous (fn o i p) := (maj_fn ..).2
theorem I_spec (a b i) (f : Act → ℝ) (e : ∀ s, f s = dg (N_t i) (fn a i) s * dg (N_t i) (fn b i) s) : |N_t i * (∫ s ~ leb, f s) - V_I a b i 0| ≤ V_I a b i 1 := by
  grw [int_congr e, int_dg ⟨N_t_pos i, fun p ↦ (maj_fn ..).2, fun p ↦ (maj_fn ..).2⟩, abs_sub_comm, V_I, ← sum_sub_distrib, abs_sum_le_sum_abs]
  --> ⊢ ∑ i_1 ∈ range 16, |(if 0 = 0 then ∑ n ∈ range (V_nn i), Q_w (V_nn i) n * (V_F a i i_1 n * V_F b i i_1 n) else V_eps (V_nn i) * (V_fm a i i_1 * V_fm b i i_1)) - ∫ (ξ : ℝ) in -1..1, fn a i i_1 ξ * fn b i i_1 ξ| ≤ V_I a b i 1
  exact sum_le_sum fun p _ ↦ ((maj_fn ..).mul (maj_fn ..)).gauss (V_nn i)

theorem sum_St {f : St → ℝ} {g : ℕ → ℝ} (hn : n ≤ 512) (e : ∀ a : St, f a = if a < n then g a else 0) : ∑ a, f a = ∑ a ∈ range n, g a := by
  rw [funext e, Fin.sum_univ_eq_sum_range fun a ↦ if a < n then g a else 0, ← sum_filter]; congr 1; ext; simp; /-> ⊢ a✝ < n → a✝ < 512 -/ omega
theorem sum_St7 {f : St → ℝ} (g : ℕ → ℝ) (hn : n ≤ 512) (e : ∀ a : St, f a = if a < n then g a else 0) :
    ∑ a, f a = ∑ x ∈ range (((n + 6) / 7 + 6) / 7), ∑ y ∈ range (min 7 ((n + 6) / 7 - 7 * x)), ∑ z ∈ range (min 7 (n - 7 * (7 * x + y))), g (7 * (7 * x + y) + z) := by
  have this (n) (g : ℕ → ℝ) (m) : ∑ y ∈ range m, ∑ z ∈ range (min 7 (n - 7 * y)), g (7 * y + z) = ∑ a ∈ range (min n (7 * m)), g a := by
    induction m with
    --> ⊢ ∑ y ∈ range 0, ∑ z ∈ range (min 7 (n - 7 * y)), g (7 * y + z) = ∑ a ∈ range (min n (7 * 0)), g a
    | zero => simp
    | succ m i =>
      --> i : ∑ y ∈ range m, ∑ z ∈ range (min 7 (n - 7 * y)), g (7 * y + z) = ∑ a ∈ range (min n (7 * m)), g a
      --> ⊢ ∑ y ∈ range (m + 1), ∑ z ∈ range (min 7 (n - 7 * y)), g (7 * y + z) = ∑ a ∈ range (min n (7 * (m + 1))), g a
      rw [sum_range_succ, i, show min n (7 * (m + 1)) = min n (7 * m) + min 7 (n - 7 * m) by omega, sum_range_add]; congr! 3 with z l; rw [mem_range] at l; /-> z : ℕ;  l : z < min 7 (n - 7 * m)  ⊢ 7 * m + z = min n (7 * m) + z -/ omega
  rw [this _ fun y ↦ ∑ z ∈ range (min 7 (n - 7 * y)), g (7 * y + z), this, sum_St hn e]; congr 2; /-> ⊢ n = min n (7 * min ((n + 6) / 7) (7 * (((n + 6) / 7 + 6) / 7))) -/ omega
theorem mat_nz (e : V_nz n w p a b ≠ 1) : mat n w p ξ a b = 0 := mul_eq_zero_of_left (if_neg fun k ↦ e (if_pos k)) _
theorem K1_eq {a b} (e : V_nz n 0 p a b ≠ 0) : V_K1 w n p a b = V_K n p a b := by
  simp +contextual [V_K1, V_KM, ← eq_comm (b := n), (ite_ne_right_iff.1 e).1]
theorem id_lt (e : w < 4 ∧ k < 11 ∧ i < 121 := by omega) : N_id w k i < 4096 := by grind [N_id]
theorem skip (x y : ℝ) : (if x = 0 then 0 else x * y) = x * y := by simp +contextual

variable (h : Facts)
include h

theorem dim_le (e : n < 4096 ∧ q < 17 := by omega) : Q_dim n q ≤ 512 := let ⟨a, _, b, _⟩ := (facts_Q_Check h).1 n e.1; (b q e.2).1.trans a
theorem mat_eq' (e : n < 4096 ∧ p < 16 ∧ w < 2) :
    mat n w p ξ a b = if b < Q_dim n (p + 1) ∧ a < Q_dim n (p + w) then ∑ d ∈ range 20, Q_C n w p a b d * Q_T d ξ else 0 := by
  split_ifs with k; rw [mat_eq h, if_pos k.1]; by_contra e; have := rawM_ne h (left_ne_zero_of_mul e); /-> k : ¬(↑b < Q_dim n (p + 1) ∧ ↑a < Q_dim n (p + w));  e : ¬mat n w p ξ a b = 0;  this : ↑b < Q_dim n (p + 1) ∧ (w = 0 → ↑a < Q_dim n p) ∧ (w = 1 → ↑a < ↑b) ∧ Q_lev n (p + w) ↑a + w ≤ Q_lev n (p + 1) ↑b ∧ Q_lev n (p + 1) ↑b ≤ Q_top n ∧ (Q_graded n = 1 ∨ w = 0 ∧ p ≠ 0 → Q_lev n (p + w) ↑a + w = Q_lev n (p + 1) ↑b)  ⊢ False -/ grind
omit h in theorem K_eq : V_K n p a b = mat n 0 p 1 a b := skip ..
theorem L_eq (e : N_id w (i / 11) i = n) (k : a.1 = if w < 2 then i % 11 else 0) (l : n < 4096 ∧ q < 17 := by omega) : Ks (tr n) 0 q a b = V_L w i q b := by
  induction q generalizing b with rw [Ks, V_L]
  --> l : n < 4096 ∧ 0 < 17  ⊢ (long)
  | zero => rw [← k]; simp [Matrix.one_apply, Fin.ext_iff, eq_comm]
  | succ q u =>
    --> u : ∀ {b : St}, n < 4096 ∧ q < 17 → Ks (tr n) 0 q a b = V_L w i q ↑b;  l : n < 4096 ∧ q + 1 < 17
    --> ⊢ (long)
    simp (disch := omega) only [e, if_neg, Matrix.mul_apply, u, skip]
    --> ⊢ ∑ x, V_L w i q ↑x * (tr n).K q x b = if ↑b < Q_dim n (q + 1) then ∑ x ∈ range (((Q_dim n (q + 1 - 1) + 6) / 7 + 6) / 7), ∑ x_1 ∈ range (min 7 ((Q_dim n (q + 1 - 1) + 6) / 7 - 7 * x)), ∑ x_2 ∈ range (min 7 (Q_dim n (q + 1 - 1) - 7 * (7 * x + x_1))), V_L w i (q + 1 - 1) (7 * (7 * x + x_1) + x_2) * V_K n (q + 1 - 1) (7 * (7 * x + x_1) + x_2) ↑b else 0
    have (a : St) := @mat_eq' 0 n q a b 1 h (by omega); split_ifs with v; /-> this : ∀ (a : St), mat n 0 q 1 a b = if ↑b < Q_dim n (q + 1) ∧ ↑a < Q_dim n (q + 0) then ∑ d ∈ range 20, Q_C n 0 q (↑a) (↑b) d * Q_T d 1 else 0;  v : ↑b < Q_dim n (q + 1)  ⊢ ∑ x, V_L w i q ↑x * (tr n).K q x b = … -/ exacts [sum_St7 (fun a ↦ V_L w i q a * V_K n q a b) (dim_le h) (by simp +contextual [v, K_eq, tr, this, ← not_lt]), by simp [v, tr, this]]
theorem R_eq (e : N_id (V_tw w) (V_tk w) i = n) (l : n < 4096 ∧ p ≠ 0 ∧ p + q = 16 := by omega) : (Ks (tr n) p 16 *ᵥ (N_out (V_tw w) (V_tk w) i ·)) a = V_R w i q a := by
  induction q generalizing a p with rw [V_R]
  --> l : n < 4096 ∧ p ≠ 0 ∧ p + 0 = 16  ⊢ (long)
  | zero => simp_all
  | succ q u =>
    --> u : ∀ {p : ℕ} {a : St}, n < 4096 ∧ p ≠ 0 ∧ p + q = 16 → (Ks (tr n) p 16 *ᵥ fun x => N_out (V_tw w) (V_tk w) i ↑x) a = V_R w i q ↑a
    --> l : n < 4096 ∧ p ≠ 0 ∧ p + (q + 1) = 16  ⊢ (long)
    rw [Ks_left (by omega), ← mulVec_mulVec, e, show 16 - (q + 1 - 1) = p + 1 by omega, show 16 - (q + 1) = p by omega, mulVec, dotProduct, if_neg (by omega)]
    --> ⊢ ∑ i_1, (tr n).K p a i_1 * (Ks (tr n) (p + 1) 16 *ᵥ …) i_1 = if Q_dim n p ≤ ↑a ∨ Q_lev n p ↑a ≠ Q_top n then 0 else ∑ x ∈ range (((Q_dim n (p + 1) + 6) / 7 + 6) / 7), ∑ y ∈ range (min 7 ((Q_dim n (p + 1) + 6) / 7 - 7 * x)), ∑ z ∈ range (min 7 (Q_dim n (p + 1) - 7 * (7 * x + y))), if V_nz n 0 p (↑a) (7 * (7 * x + y) + z) = 0 then 0 else V_R w i (q + 1 - 1) (7 * (7 * x + y) + z) * V_K1 w n p (↑a) (7 * (7 * x + y) + z)
    split_ifs with v
    --> v : Q_dim n p ≤ ↑a ∨ Q_lev n p ↑a ≠ Q_top n
    --> ⊢ ∑ i_1, (tr n).K p a i_1 * (Ks (tr n) (p + 1) 16 *ᵥ fun x => N_out (V_tw w) (V_tk w) i ↑x) i_1 = 0
    · refine sum_eq_zero fun b _ ↦ not_not.1 fun z ↦ ?_; have := rawM_ne h (left_ne_zero_of_mul (left_ne_zero_of_mul z))
      --> b : St;  x✝ : b ∈ univ
      --> z : ¬(tr n).K p a b * (Ks (tr n) (p + 1) 16 *ᵥ fun x => N_out (V_tw w) (V_tk w) i ↑x) b = 0
      --> this : ↑b < Q_dim n (p + 1) ∧ (0 = 0 → ↑a < Q_dim n p) ∧ (0 = 1 → ↑a < ↑b) ∧ Q_lev n (p + 0) ↑a + 0 ≤ Q_lev n (p + 1) ↑b ∧ Q_lev n (p + 1) ↑b ≤ Q_top n ∧ (Q_graded n = 1 ∨ 0 = 0 ∧ p ≠ 0 → Q_lev n (p + 0) ↑a + 0 = Q_lev n (p + 1) ↑b)
      --> ⊢ False
      have v : Q_lev n (16 - q) b ≠ Q_top n := by rw [show 16 - q = p + 1 by omega]; rw [add_zero p] at this; /-> this : ↑b < Q_dim n (p + 1) ∧ (0 = 0 → ↑a < Q_dim n p) ∧ (0 = 1 → ↑a < ↑b) ∧ Q_lev n p ↑a + 0 ≤ Q_lev n (p + 1) ↑b ∧ Q_lev n (p + 1) ↑b ≤ Q_top n ∧ (Q_graded n = 1 ∨ 0 = 0 ∧ p ≠ 0 → Q_lev n p ↑a + 0 = Q_lev n (p + 1) ↑b)  ⊢ Q_lev n (p + 1) ↑b ≠ Q_top n -/ omega
      refine right_ne_zero_of_mul z ?_; rw [u (by omega), V_R, N_out, e, if_pos (Or.inr v)]; clear * - v; /-> ⊢ (if q = 0 then if ↑b < Q_dim n 16 ∧ Q_lev n 16 ↑b = Q_top n then N_o (V_tw w) (V_tk w) i ↑b else 0 else 0) = 0 -/ grind
    --> v : ¬(Q_dim n p ≤ ↑a ∨ Q_lev n p ↑a ≠ Q_top n)
    --> ⊢ ∑ i_1, (tr n).K p a i_1 * (Ks (tr n) (p + 1) 16 *ᵥ fun x => N_out (V_tw w) (V_tk w) i ↑x) i_1 = ∑ x ∈ range (((Q_dim n (p + 1) + 6) / 7 + 6) / 7), ∑ y ∈ range (min 7 ((Q_dim n (p + 1) + 6) / 7 - 7 * x)), ∑ z ∈ range (min 7 (Q_dim n (p + 1) - 7 * (7 * x + y))), if V_nz n 0 p (↑a) (7 * (7 * x + y) + z) = 0 then 0 else V_R w i (q + 1 - 1) (7 * (7 * x + y) + z) * V_K1 w n p (↑a) (7 * (7 * x + y) + z)
    refine sum_St7 (fun b ↦ if V_nz n 0 p a b = 0 then 0 else V_R w i q b * V_K1 w n p a b) (dim_le h) fun b ↦ ?_; rw [u (by omega)]; dsimp only [tr]
    --> b : St
    --> ⊢ mat n 0 p 1 a b * V_R w i q ↑b = if ↑b < Q_dim n (p + 1) then if V_nz n 0 p ↑a ↑b = 0 then 0 else V_R w i q ↑b * V_K1 w n p ↑a ↑b else 0
    by_cases z : V_nz n 0 p a b = 0; simp [z, mat_nz]; /-> z : ¬V_nz n 0 p ↑a ↑b = 0 -/ simp +contextual [z, K1_eq, K_eq, (ite_ne_right_iff.1 z).1, mul_comm]
theorem trv_zero (e : w < 4 ∧ k < 11 ∧ i < 110) : trn w k i 0 x = V_z1 w k i := by
  have := @id_lt w k i (by omega); simp only [trn, train, Finset.sum_apply, Pi.smul_apply, right, mulVec, dotProduct]
  --> this : N_id w k i < 4096
  --> ⊢ ∑ x, N_in0 w k i ↑x • ∑ x_1, Ks (tr (N_id w k i)) 0 16 x x_1 * N_out w k i ↑x_1 = V_z1 w k i
  refine sum_St (by omega) fun a ↦ ?_; by_cases u : a ≤ if w = 1 then k else 0
  --> a : St;  u : ↑a ≤ if w = 1 then k else 0
  --> ⊢ N_in0 w k i ↑a • ∑ x, Ks (tr (N_id w k i)) 0 16 a x * N_out w k i ↑x = if ↑a < 11 then N_in0 w k i ↑a * ∑ b ∈ range (Q_dim (N_id w k i) 16), V_L w (if w < 2 then 11 * k + ↑a else i) 16 b * N_out w k i b else 0
  · rw [if_pos (by grind)]; refine congrArg (N_in0 w k i a * ·) (sum_St (dim_le h) fun b ↦ ?_); split
    --> b : St;  h✝ : ↑b < Q_dim (N_id w k i) 16
    --> ⊢ Ks (tr (N_id w k i)) 0 16 a b * N_out w k i ↑b = V_L w (if w < 2 then 11 * k + ↑a else i) 16 ↑b * N_out w k i ↑b
    · rw [L_eq h (w := w) (i := if w < 2 then 11 * k + a else i) (by grind [N_id]) (by grind)]
    --> b : St;  h✝ : ¬↑b < Q_dim (N_id w k i) 16  ⊢ Ks (tr (N_id w k i)) 0 16 a b * N_out w k i ↑b = 0
    · rw [Ks]; /-> ⊢ (if 0 = 15 + 1 then 1 else Ks (tr (N_id w k i)) 0 15 * (tr (N_id w k i)).K 15) a b * N_out w k i ↑b = 0 -/ simp [Matrix.mul_apply, tr, mat_eq' h, *]
  --> a : St;  u : ¬↑a ≤ if w = 1 then k else 0
  --> ⊢ N_in0 w k i ↑a • ∑ x, Ks (tr (N_id w k i)) 0 16 a x * N_out w k i ↑x = if ↑a < 11 then N_in0 w k i ↑a * ∑ b ∈ range (Q_dim (N_id w k i) 16), V_L w (if w < 2 then 11 * k + ↑a else i) 16 b * N_out w k i b else 0
  · rw [N_in0, if_neg u]; /-> ⊢ 0 • … = if ↑a < 11 then 0 * … else 0 -/ simp
theorem fam_zero (e : w < 4) (k : i < 110) : fam w i 0 x = V_z w i := by
  simp only [fam, Finset.sum_apply]; /-> ⊢ ∑ c ∈ range (V_n w), trn w (V_k w c) i 0 x = V_z w i -/ exact sum_congr rfl fun _ _ ↦ trv_zero h (by grind [V_n, V_k])
omit h in theorem fam_eq (e : 2 ≤ w := by omega) : fam w i = trn w 0 i := by simp only [fam, V_n, V_k, if_neg e.not_gt, sum_range_one]
omit h in theorem fam_right (e : 2 ≤ w := by omega) : fam w i = right (N_t i) (tr (N_id w 0 i)) (N_out w 0 i ·) 0 0 := by
  rw [fam_eq, trn, train, Fintype.sum_eq_single 0 (by simp +contextual [N_in0])]; /-> ⊢ N_in0 w 0 i ↑0 • … = right (N_t i) (tr (N_id w 0 i)) (fun x => N_out w 0 i ↑x) 0 0 -/ simp [N_in0]
theorem right_one (e : w < 11 ∧ i < 110) (k : a.1 = w - 1) : right (N_t i) (tr (N_id (V_tw w) (V_tk w) i)) (N_out (V_tw w) (V_tk w) i ·) 0 a 1 x =
    dg (N_t i) (fun p ξ ↦ ∑ d ∈ range 20, V_c w i p d * Q_T d ξ) (x 0) := by
  have := @id_lt (V_tw w) (V_tk w) i (by grind [V_tw, V_tk])
  --> this : N_id (V_tw w) (V_tk w) i < 4096
  obtain ⟨w', j, A, B, C⟩ : ∃ w' j, N_id w' (j / 11) j = N_id (V_tw w) (V_tk w) i ∧ a.1 = (if w' < 2 then j % 11 else 0) ∧
      ∀ p b d, (if w < 2 then V_LC (w + 2) i p b d else V_LM w p b d) = V_LC w' j p b d := by
    unfold V_tw V_tk; /-> ⊢ ∃ w' j, N_id w' (j / 11) j = N_id (if w < 2 then w + 2 else 1) (if w < 2 then 0 else w) i ∧ … -/ split_ifs <;> refine ⟨_, _, ?_, ?_, fun _ _ _ ↦ rfl⟩ <;> simp [N_id, -Fin.val_eq_zero_iff] <;> omega
  simp [right, leg, dg_rt]; split_ifs with l; swap; /-> l : ¬pan (x 0) < 16  ⊢ 0 = 0 -/ rfl
  --> l : pan (x 0) < 16
  --> ⊢ ∑ x_1, (Ks (tr (N_id (V_tw w) (V_tk w) i)) 0 (pan (x 0) + 1) * (tr (N_id (V_tw w) (V_tk w) i)).R (pan (x 0)) (xi (x 0))) a x_1 / V_rt i (pan (x 0)) (xi (x 0)) * (Ks (tr (N_id (V_tw w) (V_tk w) i)) (pan (x 0) + 1) 16 *ᵥ fun x => N_out (V_tw w) (V_tk w) i ↑x) x_1 = (∑ d ∈ range 20, V_c w i (pan (x 0)) d * Q_T d (xi (x 0))) / V_rt i (pan (x 0)) (xi (x 0))
  simp only [div_mul_eq_mul_div, ← sum_div, V_c, C]; simp only [V_LC, A, skip, sum_mul, mul_assoc]; congr 1; rw [sum_comm]
  --> ⊢ ∑ i_1, … a i_1 * … i_1 = ∑ y ∈ range (Q_dim (N_id (V_tw w) (V_tk w) i) (pan (x 0) + 1)), ∑ x_1 ∈ range 20, V_R w i (15 - pan (x 0)) y * ((if y < Q_dim (N_id (V_tw w) (V_tk w) i) (pan (x 0) + 1) then ∑ x_2 ∈ range (Q_dim (N_id (V_tw w) (V_tk w) i) (pan (x 0) + 1)), V_L w' j (pan (x 0) + 1) x_2 * Q_C (N_id (V_tw w) (V_tk w) i) 1 (pan (x 0)) x_2 y x_1 else 0) * Q_T x_1 (xi (x 0)))
  refine sum_St (dim_le h) fun b ↦ ?_
  --> b : St
  --> ⊢ … a b * … b = if ↑b < … then ∑ x_1 ∈ range 20, V_R w i (15 - pan (x 0)) ↑b * ((if ↑b < Q_dim (N_id (V_tw w) (V_tk w) i) (pan (x 0) + 1) then ∑ x_2 ∈ …, V_L w' j (pan (x 0) + 1) x_2 * Q_C (N_id (V_tw w) (V_tk w) i) 1 (pan (x 0)) x_2 (↑b) x_1 else 0) * Q_T x_1 (xi (x 0))) else 0
  rw [R_eq h (q := 15 - pan (x 0)) rfl, ← mul_sum, ← mul_ite_zero, mul_comm, Matrix.mul_apply]; congr 1
  --> ⊢ ∑ j, Ks (tr (N_id (V_tw w) (V_tk w) i)) 0 (pan (x 0) + 1) a j * (tr (N_id (V_tw w) (V_tk w) i)).R (pan (x 0)) (xi (x 0)) j b = if … then ∑ i_1 ∈ range 20, (if … then ∑ x_1 ∈ …, V_L w' j (pan (x 0) + 1) x_1 * Q_C (N_id (V_tw w) (V_tk w) i) 1 (pan (x 0)) x_1 (↑b) i_1 else 0) * Q_T i_1 (xi (x 0)) else 0
  have u (b) := L_eq h (b := b) (q := pan (x 0) + 1) A B
  --> u : ∀ (b : St), Ks (tr (N_id (V_tw w) (V_tk w) i)) 0 (pan (x 0) + 1) a b = V_L w' j (pan (x 0) + 1) ↑b
  simp only [u]; simp (disch := omega) only [tr, mat_eq' h]; split_ifs with v; swap; /-> v : ¬↑b < Q_dim (N_id (V_tw w) (V_tk w) i) (pan (x 0) + 1)  ⊢ (∑ x_1, V_L w' j (pan (x 0) + 1) ↑x_1 * if … ∧ ↑x_1 < … then ∑ d ∈ range 20, Q_C (N_id (V_tw w) (V_tk w) i) 1 (pan (x 0)) (↑x_1) (↑b) d * Q_T d (xi (x 0)) else 0) = 0 -/ simp [v]
  --> v : ↑b < Q_dim (N_id (V_tw w) (V_tk w) i) (pan (x 0) + 1)
  --> ⊢ (∑ x_1, V_L w' j (pan (x 0) + 1) ↑x_1 * if … ∧ ↑x_1 < … then ∑ d ∈ range 20, Q_C (N_id (V_tw w) (V_tk w) i) 1 (pan (x 0)) (↑x_1) (↑b) d * Q_T d (xi (x 0)) else 0) = ∑ x_1 ∈ range 20, (∑ x_2 ∈ …, V_L w' j (pan (x 0) + 1) x_2 * Q_C (N_id (V_tw w) (V_tk w) i) 1 (pan (x 0)) x_2 (↑b) x_1) * Q_T x_1 (xi (x 0))
  simp only [sum_mul]; rw [sum_comm]; /-> ⊢ … = ∑ y ∈ …, ∑ x_1 ∈ range 20, V_L w' j (pan (x 0) + 1) y * Q_C (N_id (V_tw w) (V_tk w) i) 1 (pan (x 0)) y (↑b) x_1 * Q_T x_1 (xi (x 0)) -/ exact sum_St (dim_le h) (by simp [v, mul_sum, mul_assoc])
theorem fam_one (e : 2 ≤ w ∧ w < 4) (k : i < 110) : fam w i 1 x = dg (N_t i) (fun p ξ ↦ ∑ d ∈ range 20, V_c (w - 2) i p d * Q_T d ξ) (x 0) := by
  rw [fam_right, ← right_one h (a := 0) (by omega) (by simp; omega)]; /-> ⊢ right (N_t i) (tr (N_id w 0 i)) (fun x => N_out w 0 i ↑x) 0 0 1 x = right (N_t i) (tr (N_id (V_tw (w - 2)) (V_tk (w - 2)) i)) (fun x => N_out (V_tw (w - 2)) (V_tk (w - 2)) i ↑x) 0 0 1 x -/ simp (disch := omega) only [V_tw, V_tk, if_pos, Nat.sub_add_cancel]
theorem right_zero (b : w < 2 ∧ k < 9) (u : a + j ≠ k + 2) : right ρ (tr (N_id w (k + 2) i)) (N_out w (k + 2) i ·) 0 a j x = 0 := by
  obtain ⟨g, t, -⟩ := ((facts_N_Tab h).1 w b.1 (k + 2) (by omega)).resolve_left (by omega)
  --> g : Q_graded (128 * w + (k + 2)) = 1;  t : Q_top (128 * w + (k + 2)) = k + 2
  simp only [N_out, N_id, b.1, if_true, t]; by_contra e
  --> e : ¬right ρ (tr (128 * w + (k + 2))) (fun x => if ↑x < Q_dim (128 * w + (k + 2)) 16 ∧ Q_lev (128 * w + (k + 2)) 16 ↑x = k + 2 then N_o w (k + 2) i ↑x else 0) 0 a j x = 0
  --> ⊢ False
  exact u (by simpa [Q_lev, g] using right_lev h (k := k + 2) g (fun a e ↦ (ite_ne_right_iff.1 e).1.2) e)
theorem fam_M (k : i < 110) : dg (N_t i) (fn 6 i) (x 0) = dg (N_t i) (fn 5 i) (x 0) + fam 1 i 1 x := by
  rw [fam, Finset.sum_apply, Finset.sum_apply, show V_n 1 = 9 from rfl, sum_congr rfl fun k l ↦
    (?_ : _ = N_in0 1 (k + 2) i (k + 1) * dg (N_t i) (fun p ξ ↦ ∑ d ∈ range 20, V_c (k + 2) i p d * Q_T d ξ) (x 0))]
  --> ⊢ dg (N_t i) (fn 6 i) (x 0) = dg (N_t i) (fn 5 i) (x 0) + ∑ k ∈ range 9, N_in0 1 (k + 2) i (k + 1) * dg (N_t i) (fun p ξ => ∑ d ∈ range 20, V_c (k + 2) i p d * Q_T d ξ) (x 0)
  · by_cases l : pan (x 0) < 16 <;> simp [dg_rt, l, fn, V_fn, V_cc, add_div, sum_div, sum_mul, mul_sum, mul_div_assoc, mul_assoc]; /-> l : pan (x 0) < 16  ⊢ ∑ x_1 ∈ range 20, ∑ x_2 ∈ range 9, N_in0 1 (x_2 + 2) i (x_2 + 1) * (V_c (x_2 + 2) i (pan (x 0)) x_1 * (Q_T x_1 (xi (x 0)) / V_rt i (pan (x 0)) (xi (x 0)))) = ∑ x_1 ∈ range 9, ∑ i_1 ∈ range 20, N_in0 1 (x_1 + 2) i (x_1 + 1) * (V_c (x_1 + 2) i (pan (x 0)) i_1 * (Q_T i_1 (xi (x 0)) / V_rt i (pan (x 0)) (xi (x 0)))) -/ rw [sum_comm]
  --> k : ℕ;  l : k ∈ range 9
  --> ⊢ trn 1 (V_k 1 k) i 1 x = N_in0 1 (k + 2) i (k + 1) * dg (N_t i) (fun p ξ => ∑ d ∈ range 20, V_c (k + 2) i p d * Q_T d ξ) (x 0)
  rw [mem_range] at l; simp only [trn, train, Finset.sum_apply]
  --> l : k < 9
  --> ⊢ ∑ c, (N_in0 1 (V_k 1 k) i ↑c • right (N_t i) (tr (N_id 1 (V_k 1 k) i)) (fun x => N_out 1 (V_k 1 k) i ↑x) 0 c) 1 x = …
  rw [← right_one h (a := ⟨k + 1, by omega⟩) (by omega) rfl]
  --> ⊢ … = N_in0 1 (k + 2) i (k + 1) * right (N_t i) (tr (N_id (V_tw (k + 2)) (V_tk (k + 2)) i)) (fun x => N_out (V_tw (k + 2)) (V_tk (k + 2)) i ↑x) 0 ⟨k + 1, ⋯⟩ 1 x
  exact Fintype.sum_eq_single (⟨k + 1, by omega⟩ : St) fun a e ↦ mul_eq_zero_of_right _ (right_zero h (by omega) (by grind))
theorem vn_ge (k : i < 110) : -0.001 ≤ vn 1 i s := by
  suffices -dg (N_t i) (N_f 2 i) s ≤ 0.0001 by rw [vn, Nat.cast_one, one_mul]; /-> this : -dg (N_t i) (N_f 2 i) s ≤ 1e-4  ⊢ -1e-3 ≤ 1 - Real.exp (-dg (N_t i) (N_f 2 i) s) -/ grw [this, Real.exp_bound_div_one_sub_of_interval] <;> norm_num
  rw [dg_rt]; split_ifs with l; swap; /-> l : ¬pan s < 16  ⊢ -0 ≤ 1e-4 -/ norm_num
  --> l : pan s < 16  ⊢ -(N_f 2 i (pan s) (xi s) / V_rt i (pan s) (xi s)) ≤ 1e-4
  rw [← neg_div, div_le_iff₀ (by cont)]; grw [← show V_rt i _ (-1) ≤ V_rt i (pan s) (xi s) by unfold V_rt; /-> ⊢ V_r0 i ?m.133 * Real.exp (N_H / 4 * -1) ≤ V_r0 i (pan s) * Real.exp (N_H / 4 * xi s) -/ grw [(xi_mem s).1]]
  --> ⊢ -N_f 2 i (pan s) (xi s) ≤ 1e-4 * V_rt i (pan s) (-1)
  grw [← ((facts_V_Low h).1 i k).2 _ l, N_f_eq, sum_range_succ', neg_add', neg_le_abs, abs_sum_le_sum_abs, T_zero, mul_one]
  --> ⊢ ∑ i_1 ∈ range 13, |N_1 2 i (pan s) (i_1 + 1) * Q_T (i_1 + 1) (xi s)| - N_1 2 i (pan s) 0 ≤ ∑ d ∈ range 13, |N_1 2 i (pan s) (d + 1)| - N_1 2 i (pan s) 0
  gcongr ∑ _ ∈ _, ?_ - _; /-> a✝ : x✝ ∈ range 13  ⊢ |N_1 2 i (pan s) (x✝ + 1) * Q_T (x✝ + 1) (xi s)| ≤ |N_1 2 i (pan s) (x✝ + 1)| -/ grw [abs_mul, abs_T _ (xi_mem s), mul_one]

end AP.Vx
end
end

section -- D.Sys
/-! The joint system of `f` and `g`. -/

open MeasureTheory Finset Numerics

noncomputable section
set_option maxHeartbeats 400000

namespace AP.Dx
open Nx Qx

variable {m i c w p q a b : ℕ} {ξ x : ℝ} {f g : ℕ → ℝ} {s : Act} {v v' : Act → ℝ} {τ : Conf}

def band (i w p a b : ℕ) (f : ℕ → ℝ) : ℝ := if D_row i w p b ≤ a ∧ a < D_row i w p b + D_len i w p b then f (a - D_row i w p b) else 0
def JM (i w p : ℕ) (ξ : ℝ) (a b : ℕ) : ℝ := band i w p a b fun k ↦ poly (D_ent i w p b k) ξ * D_sc i w p b k
def tl (c i q : ℕ) : St → Vec := right (N_t i) (tr (D_id c i)) (N_out (2 + c) 0 i ·) q
def vc (c i q a : ℕ) : Vec := (if D_ty i q a = c then 1 else 0 : ℝ) • tl c i q (.ofNat _ (a - D_sh c i q))

@[fun_prop] theorem bm_vc (j) : BM (vc c i q a j) := have := @continuous_tr (D_id c i); by cont
theorem divmod {b c : ℕ} (a) (h : b < c) : (c * a + b) / c = a ∧ (c * a + b) % c = b := (Nat.div_mod_unique (by omega)).2 ⟨add_comm .., h⟩
theorem sx_succ : sx (p + 1) (-1) = sx p 1 := by unfold sx; push_cast; ring_nf
theorem sx_mono : StrictMono (sx p) := fun _ _ _ ↦ by unfold sx; /-> ⊢ Real.exp (N_H * (↑p + 1 / 2) + N_H / 2 * x✝²) < Real.exp (N_H * (↑p + 1 / 2) + N_H / 2 * x✝¹) -/ gcongr

open Lean Meta in
partial def nameLets (ns n : Name) (xs : Array Expr) (v : Expr) (deep := 2) : MetaM Expr := do
  let v ← mkLambdaFVars xs <| ← lambdaTelescope v fun ys e ↦ do
    let mut e := e
    while 0 < deep do
      let .letE x _ v b _ := e.consumeMData | break
      e := b.instantiate1 (← if deep = 1 ∧ x ≠ `tm ∨ x.toString.front ∈ ['G', 'O'] ∧ 1 < x.toString.length then pure v else
        nameLets ns (if deep = 1 then n ++ x else x) (xs ++ ys) v (if x ∈ [`cell, `sums, `side, `coef, `bound] then 2 else if x ∈ [`cum, `add, `meta, `peak, `cf] then 1 else 0))
    mkLambdaFVars ys e
  addDecl (.defnDecl (← mkDefinitionValInferringUnsafe (ns ++ n) [] (← inferType v) v (.regular (getMaxHeight (← getEnv) v + 1))))
  modifyEnv (addNoncomputable · (ns ++ n)); enableRealizationsForConst (ns ++ n); return mkAppN (mkConst (ns ++ n)) xs

open Lean Elab in
/-- Defines `N.x` for each local `x` of `f`, and `N.body`. -/
scoped elab "name_lets " f:ident N:ident : command => Command.liftTermElabM do
  let ns := (← getCurrNamespace) ++ N.getId; let c := `Numerics ++ f.getId
  let e ← nameLets ns `body #[] (← getConstInfo c).value!
  addDecl (.thmDecl { name := ns ++ `eq, levelParams := [], type := ← Meta.mkEq (mkConst c) e, value := ← Meta.mkEqRefl e })

variable (h : Facts)
include h

theorem lo_le (k : c < 4096 ∧ p < 16 ∧ w < 2) (l : b < Q_dim c (p + 1)) :
    Q_lo (Q_col c w p b) + Q_len (Q_col c w p b) ≤ (if w = 0 then Q_dim c p else b) ∧ ∀ a < Q_len (Q_col c w p b), Q_deg (Q_ent (Q_col c w p b) + a) ≤ 20 :=
  ⟨((((facts_Q_Check h).1 c k.1).2.2.2 p k.2.1).2 w k.2.2 b l).2.2, fun a e ↦ ((facts_Q_Check h).2.2.2.1 c k.1 p k.2.1 w k.2.2 b l a e).1⟩
theorem row_le (l : b < D_dim m i (p + 1)) (w) (k : i < 110 ∧ p < 16 ∧ w < 2 := by omega) :
    D_row i w p b + D_len i w p b ≤ (if w = 0 then D_dim m i p else b) ∧ ∀ a < D_len i w p b, Q_deg (D_ent i w p b a) ≤ 20 := by
  have := @lo_le (D_id (D_ty i (p + 1) b) i) w p (b - D_sh (D_ty i (p + 1) b) i (p + 1)) h (by grind [D_id, D_ty])
  simp only [D_row, D_len, D_ent, D_col, D_sh, D_ty, D_dim] at *; /-> l : b < Q_dim (D_id 0 i) (p + 1) + if m < 4 then Q_dim (D_id 1 i) (p + 1) else 0  ⊢ (long) -/ by_cases e : b < Q_dim (D_id 0 i) (p + 1) <;> simp only [e, if_true, if_false] at this ⊢ <;> grind
theorem sum_band (l : b < D_dim m i (p + 1)) (w) (k : i < 110 ∧ p < 16 ∧ w < 2 := by omega) :
    ∑ a : Fin (D_dim m i (p + w)), band i w p a b f * g a = ∑ a ∈ range (D_len i w p b), f a * g (D_row i w p b + a) := by
  have := (row_le h l w).1
  --> this : D_row i w p b + D_len i w p b ≤ if w = 0 then D_dim m i p else b
  rw [← sum_range fun a ↦ band i w p a b f * g a, ← sum_subset (s₁ := Ico (D_row i w p b) (D_row i w p b + D_len i w p b)) (by grind) (by grind [band]), sum_Ico_eq_sum_range]
  --> ⊢ ∑ k ∈ range (D_row i w p b + D_len i w p b - D_row i w p b), band i w p (D_row i w p b + k) b f * g (D_row i w p b + k) = …
  exact sum_congr (by simp) (by simp +contextual [band])
theorem sum_row (y : St → ℝ) (l : a < D_dim m i (p + w)) (k : i < 110 ∧ p < 16 ∧ w < 2 ∧ (c = 0 ∨ c = 1 ∧ m < 4)) :
    ∑ b : Fin (D_dim m i (p + 1)), JM i w p ξ a b * ((if D_ty i (p + 1) b = c then 1 else 0) * y (.ofNat _ (b - D_sh c i (p + 1)))) =
      (if D_ty i (p + w) a = c then 1 else 0) * ∑ b, mat (D_id c i) w p ξ (.ofNat _ (a - D_sh c i (p + w))) b * y b := by
  have u : D_id c i < 4096 := by unfold D_id; /-> ⊢ 256 + 128 * c + i < 4096 -/ omega
  have T (q a) : a < D_dim m i q ∧ D_ty i q a = c ↔ D_sh c i q ≤ a ∧ a - D_sh c i q < Q_dim (D_id c i) q := by grind [D_dim, D_ty, D_sh]
  have := @Vx.dim_le (D_id c i) (p + 1) h (by omega); have := @Vx.dim_le (D_id c i) (p + w) h (by omega)
  --> this✝ : Q_dim (D_id c i) (p + 1) ≤ 512;  this : Q_dim (D_id c i) (p + w) ≤ 512
  have E (b) (e : b < D_dim m i (p + 1) ∧ D_ty i (p + 1) b = c) : JM i w p ξ a b =
      (if D_ty i (p + w) a = c then 1 else 0) * mat (D_id c i) w p ξ (.ofNat _ (a - D_sh c i (p + w))) (.ofNat _ (b - D_sh c i (p + 1))) := by
    have t := (T ..).1 e; have := (lo_le (w := w) h (by omega) t.2).1; specialize T (p + w) a
    --> T : a < D_dim m i (p + w) ∧ D_ty i (p + w) a = c ↔ D_sh c i (p + w) ≤ a ∧ a - D_sh c i (p + w) < Q_dim (D_id c i) (p + w)
    --> t : D_sh c i (p + 1) ≤ b ∧ b - D_sh c i (p + 1) < Q_dim (D_id c i) (p + 1)
    --> this : Q_lo (Q_col (D_id c i) w p (b - D_sh c i (p + 1))) + Q_len (Q_col (D_id c i) w p (b - D_sh c i (p + 1))) ≤ if w = 0 then Q_dim (D_id c i) p else b - D_sh c i (p + 1)
    simp only [JM, band, D_row, D_len, D_ent, D_sc, D_col, e.2, if_pos (by grind [D_dim] : b < D_dim 0 i (p + 1)), boole_mul]
    by_cases v : D_ty i (p + w) a = c; swap; /-> v : ¬D_ty i (p + w) a = c  ⊢ (long) -/ rw [if_neg v, if_neg (by grind)]
    --> v : D_ty i (p + w) a = c  ⊢ (long)
    simp (disch := omega) only [if_pos v, mat, rawM, Matrix.of_apply, Fin.val_ofNat, Nat.mod_eq_of_lt, ite_zero_mul]
    exact ite_congr (propext (by omega)) (fun _ ↦ by congr 2 <;> omega) fun _ ↦ rfl
  --> E : ∀ (b : ℕ), b < D_dim m i (p + 1) ∧ D_ty i (p + 1) b = c → JM i w p ξ a b = (if D_ty i (p + w) a = c then 1 else 0) * mat (D_id c i) w p ξ (Fin.ofNat 512 (a - D_sh c i (p + w))) (Fin.ofNat 512 (b - D_sh c i (p + 1)))
  replace T := T (p + 1); rw [mul_sum]
  --> T : ∀ (a : ℕ), a < D_dim m i (p + 1) ∧ D_ty i (p + 1) a = c ↔ D_sh c i (p + 1) ≤ a ∧ a - D_sh c i (p + 1) < Q_dim (D_id c i) (p + 1)
  --> ⊢ … = ∑ i_1, … * (mat (D_id c i) w p ξ … i_1 * y i_1)
  have N {b} {z : ℝ} (e : JM i w p ξ a b * ((if D_ty i (p + 1) b = c then 1 else 0) * z) ≠ 0) : D_ty i (p + 1) b = c := by by_contra k; /-> k : ¬D_ty i (p + 1) b = c  ⊢ False -/ simp [k] at e
  refine sum_bij_ne_zero (fun b _ _ ↦ .ofNat _ (b - D_sh c i (p + 1))) (by simp) (fun b _ e d _ e' ↦ ?_) (fun b _ e ↦ ?_) fun b _ e ↦ by rw [E _ ⟨b.2, N e⟩, if_pos (N e)]; ring
  --> b : Fin (D_dim m i (p + 1));  x✝¹ : b ∈ univ
  --> e : JM i w p ξ a ↑b * ((if D_ty i (p + 1) ↑b = c then 1 else 0) * y (Fin.ofNat 512 (↑b - D_sh c i (p + 1)))) ≠ 0
  --> d : Fin (D_dim m i (p + 1));  x✝ : d ∈ univ
  --> e' : JM i w p ξ a ↑d * ((if D_ty i (p + 1) ↑d = c then 1 else 0) * y (Fin.ofNat 512 (↑d - D_sh c i (p + 1)))) ≠ 0
  --> ⊢ Fin.ofNat 512 (↑b - D_sh c i (p + 1)) = Fin.ofNat 512 (↑d - D_sh c i (p + 1)) → b = d
  · have := (T _).1 ⟨b.2, N e⟩; have := (T _).1 ⟨d.2, N e'⟩; simp only [Fin.ext_iff, Fin.val_ofNat]; /-> this✝ : D_sh c i (p + 1) ≤ ↑b ∧ ↑b - D_sh c i (p + 1) < Q_dim (D_id c i) (p + 1);  this : D_sh c i (p + 1) ≤ ↑d ∧ ↑d - D_sh c i (p + 1) < Q_dim (D_id c i) (p + 1)  ⊢ (↑b - D_sh c i (p + 1)) % 512 = (↑d - D_sh c i (p + 1)) % 512 → ↑b = ↑d -/ omega
  --> b : St;  x✝ : b ∈ univ
  --> e : (if D_ty i (p + w) a = c then 1 else 0) * (mat (D_id c i) w p ξ (Fin.ofNat 512 (a - D_sh c i (p + w))) b * y b) ≠ 0
  --> ⊢ ∃ a_1, ∃ (_ : a_1 ∈ univ) (_ : JM i w p ξ a ↑a_1 * ((if D_ty i (p + 1) ↑a_1 = c then 1 else 0) * y (Fin.ofNat 512 (↑a_1 - D_sh c i (p + 1)))) ≠ 0), Fin.ofNat 512 (↑a_1 - D_sh c i (p + 1)) = b
  have := (T (b + D_sh c i (p + 1))).2 (by simpa using (rawM_ne h (left_ne_zero_of_mul (left_ne_zero_of_mul (right_ne_zero_of_mul e)))).1)
  --> this : ↑b + D_sh c i (p + 1) < D_dim m i (p + 1) ∧ D_ty i (p + 1) (↑b + D_sh c i (p + 1)) = c
  exact ⟨⟨_, this.1⟩, mem_univ _, by simpa [E _ this, this] using e, by simp⟩
theorem vc_der (e : pan s = p) (l : a < D_dim m i (p + 1)) (k : i < 110 ∧ p < 16 ∧ (c = 0 ∨ c = 1 ∧ m < 4) := by omega) : Xp (N_t i) v (der s (vc c i (p + 1) a)) x τ =
    ∑ b : Fin (D_dim m i (p + 1)), JM i 1 p (xi s) a b / V_rt i p (xi s) * Xp (N_t i) v (vc c i (p + 1) b) x τ := by
  subst e; simp only [Xp, vc, der_smul, It_smul, div_mul_eq_mul_div, ← sum_div]
  --> l : a < D_dim m i (pan s + 1);  k : i < 110 ∧ pan s < 16 ∧ (c = 0 ∨ c = 1 ∧ m < 4)
  --> ⊢ (if D_ty i (pan s + 1) a = c then 1 else 0) * It (mixl 1 (fun s => N_t i * (v s - 1)) (cnt τ)) (der s (tl c i (pan s + 1) (Fin.ofNat 512 (a - D_sh c i (pan s + 1))))) x = (∑ i_1, JM i 1 (pan s) (xi s) a ↑i_1 * ((if D_ty i (pan s + 1) ↑i_1 = c then 1 else 0) * It (mixl 1 (fun s => N_t i * (v s - 1)) (cnt τ)) (tl c i (pan s + 1) (Fin.ofNat 512 (↑i_1 - D_sh c i (pan s + 1)))) x)) / V_rt i (pan s) (xi s)
  rw [sum_row h (fun b ↦ It _ (tl c i _ b) x) l (by omega), tl, It_der (nil_tr h _ (by unfold D_id; omega)), mul_div_assoc, sum_div]
  simp only [leg_eq k.2.1, Ks_self, one_mul, Vx.rt_eq, div_mul_eq_mul_div]; rfl
theorem vc_cut (l : a < D_dim m i p) (k : i < 110 ∧ p < 16 ∧ (c = 0 ∨ c = 1 ∧ m < 4) := by omega) : Xp (N_t i) v (vc c i p a) (sx p (-1)) τ =
    ∑ b : Fin (D_dim m i (p + 1)), JM i 0 p 1 a b * Xp (N_t i) v (vc c i (p + 1) b) (sx p (-1)) τ := by
  simp only [Xp, vc, It_smul]; rw [sum_row h (fun b ↦ It _ (tl c i _ b) _) (w := 0) l (by omega), tl, It_cut (nil_tr h _ (by unfold D_id; omega)) k.2.1 fun _ ↦ le_pan]; rfl
theorem vc_out (l : a < D_dim m i 16) (k : i < 110 ∧ c < 2 := by omega) : Xp (N_t i) v (vc c i 16 a) (sx 16 (-1)) τ = D_out c i a := by
  have u : D_id c i < 4096 := by unfold D_id; omega
  rw [Xp, vc, It_smul, It_eq, Ex.sd_congr (g := fun _ ↦ 0) fun s ↦ ?_, boole_mul, D_out]
  --> ⊢ (if D_ty i 16 a = c then tl c i 16 (Fin.ofNat 512 (a - D_sh c i 16)) 0 1 + Ex.sd (mixl 1 (fun s => N_t i * (v s - 1)) (cnt τ)) fun x => 0 else 0) = if D_ty i 16 a = c then N_out (2 + c) 0 i (a - D_sh c i 16) else 0
  · have := @Vx.dim_le (D_id c i) 16 h (by omega); congr! 1; simp [Ex.sd, tl, right]; rw [Nat.mod_eq_of_lt]; /-> this : Q_dim (D_id c i) 16 ≤ 512;  a✝ : D_ty i 16 a = c  ⊢ a - D_sh c i 16 < 512 -/ grind [D_dim, D_ty, D_sh]
  --> s : Act
  --> ⊢ gt (sx 16 (-1)) s * It (mixl 1 (fun s => N_t i * (v s - 1)) (cnt τ)) (der s (tl c i 16 (Fin.ofNat 512 (a - D_sh c i 16)))) s.val = 0
  · unfold gt; split_ifs with e <;> simp; /-> e : sx 16 (-1) < s.val  ⊢ It (mixl 1 (fun s => N_t i * (v s - 1)) (cnt τ)) (der s (tl c i 16 ↑(a - D_sh c i 16))) s.val = 0 -/ simp [tl, It_der (nil_tr h (i := D_id c i) 59), leg, dg, pw, (le_pan e).not_gt]
theorem dim_zero (c) (k : i < 110 ∧ c < 2 := by omega) : Q_dim (D_id c i) 0 = 1 := by grind [D_id, (facts_N_Tab h).2.1 (2 + c) (by omega) i k.1]
theorem vc_zero (k : i < 110) (l : c < 2) : vc c i 0 c = trn (2 + c) 0 i := by
  rw [trn, train, Fintype.sum_eq_single 0 (by simp +contextual [N_in0])]; /-> ⊢ vc c i 0 c = N_in0 (2 + c) 0 i ↑0 • right (N_t i) (tr (N_id (2 + c) 0 i)) (fun x => N_out (2 + c) 0 i ↑x) 0 0 -/ interval_cases c <;> simp [vc, D_ty, D_sh, dim_zero h (i := i) 0, N_in0] <;> rfl
theorem vc_in (c : Fin m → ℕ) (k : i < 110) (l : ∀ j, c j < 2) (_ : BM v ∧ BM v' := by cont) :
    (Ev (N_t i) v' fun τ ↦ ∏ j, Xp (N_t i) v (vc (c j) i 0 (c j)) (sx 0 (-1)) τ) = Ev (N_t i) v' fun τ ↦ ∏ j, Jv (N_t i) v (trn (2 + c j) 0 i) τ := by
  simp only [vc_zero h k (l _)]; refine (dyn _ _).trans (.trans ?_ (dyn _ 0).symm); rw [show sx 0 (-1) = 1 by simp [sx]; ring]; congr 1
  exact integral_congr_ae ((leb_ne 1).mono fun s h ↦ by simp [gt, s.val_pos, s.2.lt_of_ne' h])

end AP.Dx
end
end

section -- Q.Norm
/-! What a row can contribute to the right of panel `p`: the certificate of Q/Check.py. -/

open MeasureTheory Finset Numerics Matrix

noncomputable section
set_option maxHeartbeats 400000

namespace AP.Qx

variable {ι : Type*} {m i p q k f w : ℕ} {ξ c ε η : ℝ} {a b : St} {v : St → ℝ} {t : Fin m → ℕ} {r r' : Ix m → ℝ} {M M' : Fin m → Mat} {V : Fin m → St → ℝ}

def ps (f i p : ℕ) (a : St) : ℝ := if a < Q_dim i (p + 1) then Q_pos f i p a else 0
def en (f i p : ℕ) (v : St → ℝ) : ℝ := ∑ a, ps f i p a * v a ^ 2
def PP (i k : ℕ) : Mat := .of fun a b ↦ Q_cert.P i (Q_ev i) k a b
def qf (i p : ℕ) (v : St → ℝ) : ℝ := v ⬝ᵥ PP i (2 * (15 - p)) *ᵥ v
def nv (i p : ℕ) (v : St → ℝ) : ℝ := √(qf i p v)
def nv' (i p : ℕ) (v : St → ℝ) : ℝ := if p < 15 then nv i (p + 1) (v ᵥ* rawM i 0 (p + 1) 1) else √(en 4 i 15 v)
def tn (V : Fin m → St → ℝ) (s : Ix m) : ℝ := ∏ i, V i (s i)
def Ball (t : Fin m → ℕ) (p : ℕ) (c : ℝ) (Y : Ix m → ℝ) : Prop := 0 ≤ c ∧ ∀ V, |tn V ⬝ᵥ Y| ≤ c * ∏ i, nv (t i) p (V i)
def Small (t : Fin m → ℕ) (p : ℕ) (r : Ix m → ℝ) (ε : ℝ) : Prop := ∀ c Y, Ball t p c Y → |r ⬝ᵥ Y| ≤ c * ε

theorem tn_kron : tn V ᵥ* kron M = tn fun i ↦ V i ᵥ* M i := by ext; simp only [tn, vecMul, dotProduct, Fintype.prod_sum, prod_mul_distrib]; /-> x✝ : Ix m  ⊢ ∑ i, (∏ i_1, V i_1 (i i_1)) * kron M i x✝ = ∑ x, (∏ x_1, V x_1 (x x_1)) * ∏ x_1, M x_1 (x x_1) (x✝ x_1) -/ rfl
theorem kron_mul : kron M * kron M' = kron fun i ↦ M i * M' i := funext fun s ↦ tn_kron (V := fun i ↦ M i (s i))
theorem kron_diag : kron (diagonal <| V ·) = diagonal (tn V) := by ext; /-> i✝ j✝ : Ix m  ⊢ kron (fun x => diagonal (V x)) i✝ j✝ = diagonal (tn V) i✝ j✝ -/ simp [kron, diagonal, Fintype.prod_ite_zero, funext_iff, tn]
theorem kron_one : kron (fun _ : Fin m ↦ 1) = 1 := kron_diag.trans (congrArg _ (funext fun _ ↦ prod_const_one))

namespace Small
theorem mono (h : Small t p r ε) (k : ε ≤ η) : Small t p r η := fun _ _ b ↦ (h _ _ b).trans (mul_le_mul_of_nonneg_left k b.1)
theorem zero : Small t p 0 0 := by simp [Small]
theorem add (h : Small t p r ε) (k : Small t p r' η) : Small t p (r + r') (ε + η) := fun _ _ b ↦ by grw [add_dotProduct, abs_add_le, h _ _ b, k _ _ b, mul_add]
theorem smul (h : Small t p r ε) (c : ℝ) : Small t p (c • r) (|c| * ε) := fun _ _ b ↦ by grw [smul_dotProduct, smul_eq_mul, abs_mul, h _ _ b, mul_left_comm]
theorem sum {s : Finset ι} {r ε : ι → _} (h : ∀ i ∈ s, Small t p (r i) (ε i)) : Small t p (∑ i ∈ s, r i) (∑ i ∈ s, ε i) := fun _ _ b ↦ by
  --> ⊢ |(∑ i ∈ s, r i) ⬝ᵥ x✝| ≤ x✝¹ * ∑ i ∈ s, ε i
  grw [sum_dotProduct, abs_sum_le_sum_abs, mul_sum]; /-> ⊢ ∑ i ∈ s, |r i ⬝ᵥ x✝| ≤ ∑ i ∈ s, x✝¹ * ε i -/ exact sum_le_sum fun i k ↦ h i k _ _ b
/-- Bounds for the rows: `nv_one`, `nv_R`, `nv_K`, and `nv_le` for `K 0`. -/
theorem row (r) (h : ∀ i a, nv (t i) p (M i a) ≤ V i a) : Small t p (r ᵥ* kron M) (∑ s, |r s| * tn V s) :=
  vecMul_eq_sum r _ ▸ sum fun s _ ↦ smul (fun _ _ ⟨_, b⟩ ↦ (b fun i ↦ M i (s i)).trans (by grw [h]; rfl)) _
end Small

theorem schur [Fintype ι] (P R M : Matrix ι ι ℝ) (z v : ι → ℝ) (h : ∀ a b, |R a b| ≤ M a b) (k : ∀ a, 0 < z a) :
    2 * (v ᵥ* R ⬝ᵥ P *ᵥ (v ᵥ* R)) ≤ ∑ a, v a ^ 2 / z a * ∑ b, M a b * ∑ c, (|P b c| + |P c b|) * ∑ d, z d * M d c := by
  have this (a b) := (abs_nonneg _).trans (h a b)
  --> this : ∀ (a b : ι), 0 ≤ M a b
  have e (b) : (v ᵥ* R) b ^ 2 ≤ (∑ a, v a ^ 2 / z a * M a b) * ∑ a, z a * M a b :=
    sum_sq_le_sum_mul_sum_of_sq_le_mul _ (by cont) (by cont) fun a _ ↦ by field_simp; /-> b a : ι;  x✝ : a ∈ univ  ⊢ v a ^ 2 * R a b ^ 2 ≤ v a ^ 2 * M a b ^ 2 -/ grw [← h, sq_abs]
  simp only [mul_sum _ _ (_ / _), ← mul_assoc]; rw [sum_comm]; simp only [← sum_mul]
  --> ⊢ 2 * v ᵥ* R ⬝ᵥ P *ᵥ v ᵥ* R ≤ ∑ x, (∑ i, v i ^ 2 / z i * M i x) * ∑ c, (|P x c| + |P c x|) * ∑ d, z d * M d c
  simp only [add_mul, sum_add_distrib, mul_add, mul_sum _ _ (∑ _, _)]; nth_rw 2 [sum_comm]
  --> ⊢ 2 * v ᵥ* R ⬝ᵥ P *ᵥ v ᵥ* R ≤ ∑ x, ∑ i, (∑ i, v i ^ 2 / z i * M i x) * (|P x i| * ∑ d, z d * M d i) + ∑ y, ∑ x, (∑ i, v i ^ 2 / z i * M i x) * (|P y x| * ∑ d, z d * M d y)
  simp only [← sum_add_distrib, dotProduct, mulVec, mul_sum _ _ ((v ᵥ* R) _), mul_sum _ _ (2 : ℝ)]; gcongr 2 with b _ c
  --> b : ι;  a✝¹ : b ∈ univ;  c : ι;  a✝ : c ∈ univ
  --> ⊢ 2 * ((v ᵥ* R) b * (P b c * (v ᵥ* R) c)) ≤ (∑ i, v i ^ 2 / z i * M i b) * (|P b c| * ∑ d, z d * M d c) + (∑ i, v i ^ 2 / z i * M i c) * (|P b c| * ∑ d, z d * M d b)
  refine two_mul_le_add_of_sq_le_mul (by cont) (by cont) ?_
  --> ⊢ ((v ᵥ* R) b * (P b c * (v ᵥ* R) c)) ^ 2 ≤ … * ((∑ i, v i ^ 2 / z i * M i c) * (|P b c| * ∑ d, z d * M d b))
  grw [mul_pow, mul_pow, e, e, ← sq_abs (P b c)]; /-> ⊢ ((∑ a, v a ^ 2 / z a * M a b) * ∑ a, z a * M a b) * (|P b c| ^ 2 * ((∑ a, v a ^ 2 / z a * M a c) * ∑ a, z a * M a c)) ≤ … -/ linear_combination

theorem abs_cf (x d) : |Q_cf x d| = (Q_raw (Q_ptr x + d) / 2 : ℕ) * (Q_unit x / 1073741824) := by unfold Q_cf Q_co; /-> ⊢ |(if Q_raw (Q_ptr x + d) % 2 = 0 then ↑(Q_raw (Q_ptr x + d) / 2) else -↑(Q_raw (Q_ptr x + d) / 2)) / 1152921504606846976 * ↑(Q_unit x * 1073741824)| = … -/ split_ifs <;> simp [abs_div] <;> ring
theorem rawM_le (h : ξ ∈ Iv) (a b) : |rawM i 1 p ξ a b| ≤ Q_ev i 1 p a b := by
  simp only [rawM, Q_ev, of_apply]; split_ifs; swap; /-> h✝ : ¬(↑b < Q_dim i (p + 1) ∧ Q_lo (Q_col i 1 p ↑b) ≤ ↑a ∧ ↑a < Q_lo (Q_col i 1 p ↑b) + Q_len (Q_col i 1 p ↑b))  ⊢ |0| ≤ 0 -/ simp
  --> h✝ : ↑b < Q_dim i (p + 1) ∧ Q_lo (Q_col i 1 p ↑b) ≤ ↑a ∧ ↑a < Q_lo (Q_col i 1 p ↑b) + Q_len (Q_col i 1 p ↑b)
  --> ⊢ |poly (Q_ent (Q_col i 1 p ↑b) + (↑a - Q_lo (Q_col i 1 p ↑b))) ξ| ≤ Q_e1 1 (Q_ent (Q_col i 1 p ↑b) + (↑a - Q_lo (Q_col i 1 p ↑b)))
  grw [poly, abs_sum_le_sum_abs]; simp only [abs_mul, abs_cf]; grw [abs_T _ h]; /-> ⊢ ∑ x ∈ range (Q_deg …), ↑(Q_raw (Q_ptr … + x) / 2) * (↑(Q_unit (Q_ent (Q_col i 1 p ↑b) + (↑a - Q_lo (Q_col i 1 p ↑b)))) / 1073741824) * 1 ≤ Q_e1 1 (Q_ent (Q_col i 1 p ↑b) + (↑a - Q_lo (Q_col i 1 p ↑b))) -/ simp [Q_e1, Q_S, ← sum_mul, mul_div_assoc]
theorem ev_K : Q_ev i 0 p a b = rawM i 0 p 1 a b := rfl

variable (h : Facts)
include h

theorem sum_dim {f : ℕ → ℝ} (k : i < 4096 ∧ q < 17 := by omega) : ∑ a ∈ range (Q_dim i q), f a = ∑ a : St, if a < Q_dim i q then f a else 0 := by
  have ⟨_, _, c, _⟩ := (facts_Q_Check h).1 i k.1; have := (c q k.2).1
  --> left✝¹ : Q_W i ≤ 512;  left✝ : Q_top i ≤ 12
  --> c : ∀ q < 17, Q_dim i q ≤ Q_W i ∧ ∀ a < Q_dim i q, Q_lev i q a ≤ Q_top i
  --> right✝ : ∀ p < 16, 0 < Q_kap i p ∧ ∀ w < 2, ∀ b < Q_dim i (p + 1), Q_cs i w p b ≤ 3221225472 ∧ Q_len (Q_col i w p b) ≤ 39 + Q_long i ∧ Q_lo (Q_col i w p b) + Q_len (Q_col i w p b) ≤ if w = 0 then Q_dim i p else b
  --> this : Q_dim i q ≤ Q_W i
  rw [← sum_range fun a ↦ if a < _ then f a else 0, ← sum_filter]; congr 1; ext; simp; /-> ⊢ a✝ < Q_dim i q → a✝ < 512 -/ omega
theorem ev_ne (e : Q_ev i 1 p a b ≠ 0) (k : i < 4096 ∧ p < 16 := by omega) : a.1 < b ∧ b < Q_dim i (p + 1) := by
  have ⟨u, v⟩ := (ite_ne_right_iff.1 e).1; /-> u : ↑b < Q_dim i (p + 1);  v : Q_lo (Q_col i 1 p ↑b) ≤ ↑a ∧ ↑a < Q_lo (Q_col i 1 p ↑b) + Q_len (Q_col i 1 p ↑b) -/ exact ⟨v.2.trans_le ((((facts_Q_Check h).1 i k.1).2.2.2 p k.2).2 1 one_lt_two b u).2.2, u⟩
theorem kap_pos (k : i < 4096 ∧ p < 16 := by omega) : 0 < Q_kap i p := (((facts_Q_Check h).1 i k.1).2.2.2 p k.2).1

theorem PP_succ (p) (l : i < 4096 ∧ p + k / 2 = 14 := by omega) : PP i (k + 1) = (if k % 2 = 1 then diagonal (ps 1 i p) else 0) + (rawM i 0 (p + 1) 1 * PP i k)ᵀ := by
  ext a b; rw [PP, of_apply, Q_cert.P, Matrix.add_apply]; congr 1
  --> a b : St
  --> ⊢ (if ↑a = ↑b ∧ (k + 1) % 2 = 0 ∧ ↑a < Q_dim i (16 - (k + 1) / 2) then Q_pos 1 i (15 - (k + 1) / 2) ↑a + if k + 1 = 0 then Q_pos 4 i 15 ↑a else 0 else 0) = … a b
  · by_cases u : k % 2 = 1; swap; rw [if_neg u, if_neg (by omega)]; /-> u : ¬k % 2 = 1  ⊢ 0 = 0 a b -/ rfl
    --> u : k % 2 = 1
    simp [u, diagonal, ps, ite_and, Fin.val_inj, show (k + 1) % 2 = 0 ∧ 16 - (k + 1) / 2 = p + 1 ∧ 15 - (k + 1) / 2 = p by omega]
  --> a b : St
  --> ⊢ (if k + 1 = 0 ∨ Q_lv i (16 - (k + 1) / 2) ↑a ≠ Q_lv i (16 - (k + 1 + 1) / 2) ↑b ∨ Q_dim i (16 - (k + 1 + 1) / 2) ≤ ↑b then 0 else ∑ c ∈ range (Q_dim i (16 - (k + 1 + 1) / 2 + 1)), Q_ev i 0 (16 - (k + 1 + 1) / 2) (↑b) c * Q_cert.P i (Q_ev i) (k + 1 - 1) c ↑a) = (rawM i 0 (p + 1) 1 * PP i k)ᵀ a b
  rw [show 16 - (k + 1 + 1) / 2 = p + 1 by omega, sum_dim h, ite_zero_sum, transpose_apply, Matrix.mul_apply]; refine sum_congr rfl fun c _ ↦ ?_
  --> c : St;  x✝ : c ∈ univ
  --> ⊢ (if k + 1 = 0 ∨ Q_lv i (16 - (k + 1) / 2) ↑a ≠ Q_lv i (p + 1) ↑b ∨ Q_dim i (p + 1) ≤ ↑b then 0 else if ↑c < Q_dim i (p + 1 + 1) then Q_ev i 0 (p + 1) ↑b ↑c * Q_cert.P i (Q_ev i) (k + 1 - 1) ↑c ↑a else 0) = rawM i 0 (p + 1) 1 b c * PP i k c a
  rw [← ite_not, ← ite_and]; refine ite_eq_left_iff.2 (Not.imp_symm fun e ↦ ?_)
  --> e : ¬0 = Q_ev i 0 (p + 1) ↑b ↑c * Q_cert.P i (Q_ev i) (k + 1 - 1) ↑c ↑a
  --> ⊢ ¬(k + 1 = 0 ∨ …) ∧ ↑c < Q_dim i (p + 1 + 1)
  obtain ⟨u, v⟩ := mul_ne_zero_iff.1 (Ne.symm e); have := rawM_ne h (ev_K ▸ u)
  --> u : Q_ev i 0 (p + 1) ↑b ↑c ≠ 0;  v : Q_cert.P i (Q_ev i) (k + 1 - 1) ↑c ↑a ≠ 0
  --> this : ↑c < Q_dim i (p + 1 + 1) ∧ (0 = 0 → ↑b < Q_dim i (p + 1)) ∧ (0 = 1 → ↑b < ↑c) ∧ Q_lev i (p + 1 + 0) ↑b + 0 ≤ Q_lev i (p + 1 + 1) ↑c ∧ Q_lev i (p + 1 + 1) ↑c ≤ Q_top i ∧ (Q_graded i = 1 ∨ 0 = 0 ∧ p + 1 ≠ 0 → Q_lev i (p + 1 + 0) ↑b + 0 = Q_lev i (p + 1 + 1) ↑c)
  rw [Nat.add_sub_cancel, Q_cert.P, show 16 - k / 2 = p + 1 + 1 by omega] at v; clear e u; /-> v : ((if ↑c = ↑a ∧ k % 2 = 0 ∧ ↑c < Q_dim i (p + 1 + 1) then Q_pos 1 i (15 - k / 2) ↑c + if k = 0 then Q_pos 4 i 15 ↑c else 0 else 0) + if k = 0 ∨ Q_lv i (p + 1 + 1) ↑c ≠ Q_lv i (16 - (k + 1) / 2) ↑a ∨ Q_dim i (16 - (k + 1) / 2) ≤ ↑a then 0 else ∑ c_1 ∈ range (Q_dim i (16 - (k + 1) / 2 + 1)), Q_ev i 0 (16 - (k + 1) / 2) (↑a) c_1 * Q_cert.P i (Q_ev i) (k - 1) c_1 ↑c) ≠ 0 -/ grind [Q_lv]

theorem qf_eq (l : i < 4096 ∧ p < 16 := by omega) : qf i p v = nv' i p v ^ 2 + en 1 i p v := by
  have d (f p) (v) : v ⬝ᵥ diagonal (ps f i p) *ᵥ v = en f i p v := sum_congr rfl fun _ _ ↦ by rw [mulVec_diagonal]; /-> l : i < 4096 ∧ p✝ < 16;  f : ℕ;  x✝¹ : St;  x✝ : x✝¹ ∈ univ  ⊢ v x✝¹ * (ps f i p x✝¹ * v x✝¹) = ps f i p x✝¹ * v x✝¹ ^ 2 -/ ring
  obtain ⟨l, e⟩ := l; induction Nat.le_of_lt_succ e using Nat.decreasingInduction generalizing v with
  | self =>
    --> l : i < 4096;  e : 15 < 16  ⊢ qf i 15 v = nv' i 15 v ^ 2 + en 1 i 15 v
    rw [nv', if_neg (by simp), Real.sq_sqrt (by cont), ← d, ← d, ← dotProduct_add, ← add_mulVec, qf]; congr 2
    --> ⊢ PP i (2 * (15 - 15)) = diagonal (ps 4 i 15) + diagonal (ps 1 i 15)
    ext a b; rw [PP, of_apply, Q_cert.P]; simp [diagonal, ps]; /-> a b : St  ⊢ (if ↑a = ↑b ∧ ↑a < Q_dim i 16 then Q_pos 1 i 15 ↑a + Q_pos 4 i 15 ↑a else 0) = (if a = b then if ↑a < Q_dim i 16 then Q_pos 4 i 15 ↑a else 0 else 0) + if a = b then if ↑a < Q_dim i 16 then Q_pos 1 i 15 ↑a else 0 else 0 -/ grind
  | of_succ p k r =>
    --> l : i < 4096;  k : p < 15
    --> r : ∀ {v : St → ℝ}, p + 1 < 16 → qf i (p + 1) v = nv' i (p + 1) v ^ 2 + en 1 i (p + 1) v;  e : p < 16
    rw [nv', if_pos k, nv, Real.sq_sqrt (r (by omega) ▸ by cont), qf, show 2 * (15 - p) = 2 * (15 - (p + 1)) + 1 + 1 by omega, PP_succ h p, PP_succ h p]
    --> ⊢ v ⬝ᵥ ((if (2 * (15 - (p + 1)) + 1) % 2 = 1 then diagonal (ps 1 i p) else 0) + (rawM i 0 (p + 1) 1 * ((if 2 * (15 - (p + 1)) % 2 = 1 then diagonal (ps 1 i p) else 0) + (rawM i 0 (p + 1) 1 * PP i (2 * (15 - (p + 1))))ᵀ))ᵀ) *ᵥ v = qf i (p + 1) (v ᵥ* rawM i 0 (p + 1) 1) + en 1 i p v
    simp [add_mulVec, d, ← mulVec_mulVec, dotProduct_mulVec _ (rawM i 0 _ 1), mulVec_transpose, qf, add_comm]
theorem nv_sq (l : i < 4096 ∧ p < 16 := by omega) : nv i p v ^ 2 = qf i p v := Real.sq_sqrt (by rw [qf_eq h]; /-> ⊢ 0 ≤ nv' i p v ^ 2 + en 1 i p v -/ cont)

theorem cert (x : ξ ∈ Iv) (v) (l : i < 4096 ∧ p < 16 := by omega) : (∀ a, nv i p ((1 : Mat) a) ≤ ps 2 i p a) ∧ Q_kap i p * nv i p (v ᵥ* rawM i 1 p ξ) ≤ √(en 1 i p v) := by
  have := (facts_Q_Check h).2.2.1 (i % 128) (by omega) (i / 128) (by omega); rw [Nat.div_add_mod] at this
  --> this : Q_cert i = 1
  replace := one_ne_zero.ite_eq_left_iff.1 this p l.2
  refine ⟨fun a ↦ ?_, Real.le_sqrt_of_sq_le ?_⟩
  --> a : St  ⊢ nv i p (1 a) ≤ ps 2 i p a
  · rw [nv, Real.sqrt_le_left (by cont)]; simp [qf, dotProduct, mulVec, Matrix.one_apply, ps]; split_ifs with u; /-> u : ↑a < Q_dim i (p + 1)  ⊢ PP i (2 * (15 - p)) a a ≤ Q_pos 2 i p ↑a ^ 2 -/ exact (this a u).1
    --> u : ¬↑a < Q_dim i (p + 1)  ⊢ PP i (2 * (15 - p)) a a ≤ 0
    rw [PP, of_apply, Q_cert.P, if_neg (by grind), if_pos (by grind)]; /-> ⊢ 0 + 0 ≤ 0 -/ simp
  --> ⊢ (Q_kap i p * nv i p (v ᵥ* rawM i 1 p ξ)) ^ 2 ≤ en 1 i p v
  have e := schur (PP i (2 * (15 - p))) _ _ (Q_pos 3 i p ·) v (@rawM_le i p _ x) (by cont)
  --> e : 2 * v ᵥ* rawM i 1 p ξ ⬝ᵥ PP i (2 * (15 - p)) *ᵥ v ᵥ* rawM i 1 p ξ ≤ ∑ a, v a ^ 2 / Q_pos 3 i p ↑a * ∑ b, Q_ev i 1 p ↑a ↑b * ∑ c, (|PP i (2 * (15 - p)) b c| + |PP i (2 * (15 - p)) c b|) * ∑ d, Q_pos 3 i p ↑d * Q_ev i 1 p ↑d ↑c
  grw [mul_pow, nv_sq h, qf, (le_div_iff₀' two_pos).2 e, sum_div, mul_sum]; refine sum_le_sum fun a _ ↦ ?_
  --> a : St;  x✝ : a ∈ univ
  --> ⊢ Q_kap i p ^ 2 * ((v a ^ 2 / Q_pos 3 i p ↑a * ∑ b, Q_ev i 1 p ↑a ↑b * ∑ c, (|PP i (2 * (15 - p)) b c| + |PP i (2 * (15 - p)) c b|) * ∑ d, Q_pos 3 i p ↑d * Q_ev i 1 p ↑d ↑c) / 2) ≤ ps 1 i p a * v a ^ 2
  have z (a b : St) (e : ¬a < Q_dim i (p + 1) ∨ ¬b < Q_dim i (p + 1)) : Q_ev i 1 p a b = 0 := not_not.1 fun e ↦ by have := ev_ne h e; /-> x✝ : a✝ ∈ univ;  b : St;  e✝ : ¬↑a < Q_dim i (p + 1) ∨ ¬↑b < Q_dim i (p + 1);  e : ¬Q_ev i 1 p ↑a ↑b = 0;  this : ↑a < ↑b ∧ ↑b < Q_dim i (p + 1)  ⊢ False -/ omega
  unfold ps; split_ifs with u; swap; /-> u : ¬↑a < Q_dim i (p + 1)  ⊢ … ≤ 0 * v a ^ 2 -/ simp [z _ _ (.inl u)]
  --> u : ↑a < Q_dim i (p + 1)  ⊢ … ≤ Q_pos 1 i p ↑a * v a ^ 2
  have s (a : St) (x : ℝ) (e : ¬a < Q_dim i (p + 1) → 0 = x) := ite_eq_left_iff.2 e
  --> s : ∀ (a : St) (x : ℝ), (¬↑a < Q_dim i (p + 1) → 0 = x) → (if ↑a < Q_dim i (p + 1) then x else 0) = x
  replace := (this a u).2; simp (disch := simp +contextual [z]) only [s, @sum_dim i (p + 1) h _ (by omega)] at this
  --> this : Q_kap i p ^ 2 * ∑ x, Q_ev i 1 p ↑a ↑x * ∑ x_1, (|Q_cert.P i (fun w p a b => Q_ev i w p a b) (2 * (15 - p)) ↑x ↑x_1| + |Q_cert.P i (fun w p a b => Q_ev i w p a b) (2 * (15 - p)) ↑x_1 ↑x|) * ∑ x, Q_pos 3 i p ↑x * Q_ev i 1 p ↑x ↑x_1 ≤ 2 * Q_pos 1 i p ↑a * Q_pos 3 i p ↑a
  linear_combination (norm := (apply le_of_eq; simp only [PP, of_apply]; field_simp; ring)) v a ^ 2 / Q_pos 3 i p a / 2 * this

theorem nv_one (a) (l : i < 4096 ∧ p < 16 := by omega) : nv i p ((1 : Mat) a) ≤ ps 2 i p a := (cert h one_mem 0).1 a
theorem le_nv (v) (l : i < 4096 ∧ p < 16 := by omega) : nv' i p v ≤ nv i p v ∧ √(en 1 i p v) ≤ nv i p v := by
  rw [nv, qf_eq h]; /-> ⊢ nv' i p v ≤ √(nv' i p v ^ 2 + en 1 i p v) ∧ √(en 1 i p v) ≤ √(nv' i p v ^ 2 + en 1 i p v) -/ exact ⟨Real.le_sqrt_of_sq_le (by simp; cont), Real.sqrt_le_sqrt (by simp; /-> ⊢ 0 ≤ nv' i p v ^ 2 -/ cont)⟩
theorem nv_R (x : ξ ∈ Iv) (a) (l : i < 4096 ∧ p < 16 := by omega) : nv i p (rawM i 1 p ξ a) ≤ ps 2 i p a / Q_kap i p := by
  grw [le_div_iff₀' (kap_pos h), ← nv_one h a, ← (le_nv h _).2, ← (cert h x _).2, ← mul_apply_eq_vecMul, one_mul]
theorem nv_K (a) (l : i < 4096 ∧ p < 15 := by omega) : nv i (p + 1) (rawM i 0 (p + 1) 1 a) ≤ ps 2 i p a := by
  grw [← nv_one h a, ← (le_nv h _).1, nv', if_pos l.2, ← mul_apply_eq_vecMul, one_mul]
theorem nv_le (v) (l : i < 4096 ∧ p < 16 := by omega) : nv i p v ≤ ∑ a, |v a| * ps 2 i p a := by
  have this (u v) : nv i p (u + v) ≤ nv i p u + nv i p v := by
    have := @discrim_le_zero _ _ _ _ (qf i p u) (qf i p (u + v) - qf i p u - qf i p v) (qf i p v) fun x ↦
      ((sq_nonneg (nv i p (x • u + v))).trans_eq (nv_sq h)).trans_eq (by simp [qf, mulVec_add, mulVec_smul]; ring)
    --> this : discrim (qf i p u) (qf i p (u + v) - qf i p u - qf i p v) (qf i p v) ≤ 0
    simp only [discrim, ← nv_sq h l, sub_nonpos] at this
    --> this : (nv i p (u + v) ^ 2 - nv i p u ^ 2 - nv i p v ^ 2) ^ 2 ≤ 4 * nv i p u ^ 2 * nv i p v ^ 2
    exact le_of_sq_le_sq (by linarith [le_of_sq_le_sq (b := 2 * nv i p u * nv i p v) (this.trans_eq (by ring)) (by cont)]) (by cont)
  nth_grw 1 [← vecMul_one v, vecMul_eq_sum, le_sum_of_subadditive _ (by simp [nv, qf]) this]; gcongr with a
  --> a : St;  a✝ : a ∈ univ  ⊢ nv i p (v a • 1 a) ≤ |v a| * ps 2 i p a
  grw [← nv_one h a]; /-> ⊢ nv i p (v a • 1 a) ≤ |v a| * nv i p (1 a) -/ simp [nv, qf, mulVec_smul, ← mul_assoc, Real.sqrt_mul (mul_self_nonneg _), Real.sqrt_mul_self_eq_abs]
theorem Small.of_le (ht : ∀ i, t i < 4096) (hp : p < 16) (r) : Small t p r (∑ s, |r s| * tn (fun i ↦ ps 2 (t i) p) s) := by
  simpa only [kron_one, vecMul_one] using row (M := fun _ ↦ 1) r fun i a ↦ nv_one h a ⟨ht i, hp⟩

end AP.Qx
end
end

section -- D.Fix
/-! Fixed-point numbers, which are either accurate or NaN. -/

open MeasureTheory Finset Numerics

noncomputable section
set_option maxHeartbeats 400000

namespace AP.Dx
open Nx Qx

scoped notation "MAX" => (6917529027641081856 : ℕ)
scoped notation "ZERO" => (3458764513820540928 : ℕ)
scoped notation "NAN" => (18446744073709551615 : ℕ)

variable {m i w p a b c k n v x d j t u : ℕ} {P : Prop} [Decidable P] {y z r e e' E η ξ : ℝ}

def Ap (v : ℕ) (x e : ℝ) : Prop := v ≤ MAX → |Q_val v - x| ≤ e * ulp
def Cp (c : ℕ) (x e : ℝ) : Prop := c / 2 ≤ ZERO → |Q_co c - x| ≤ e * ulp
def Bp (v d : ℕ) (x e : ℝ) : Prop := d ≤ ZERO → Ap v x (e + d)
def Wp (r : ℝ) (v d : ℕ) (x e : ℝ) : Prop := d ≤ ZERO → v ≤ MAX → |r| * |Q_val v - x| ≤ (|r| * e + d) * ulp

@[simp] theorem val_Z : Q_val ZERO = 0 := by norm_num [Q_val]
theorem val_mag : |Q_val v| = D_mag v * ulp := by
  obtain h | h := le_total v ZERO <;> push_cast [D_mag, Nat.sub_eq_zero_of_le h, Nat.cast_sub h, Q_val, ulp] <;> rify at h <;> grind
theorem ap_self : Ap v (Q_val v) 0 := by simp [Ap]
theorem ap_zero : Ap ZERO 0 0 := by simp [Ap]
theorem Ap.mono (h : Ap v y e) (k : y = z) (l : e ≤ E) : Ap v z E := fun a ↦ by grw [← k, h a, l]
theorem Ap.gd (h : Ap v y e) : Ap (if a < b then v else NAN) y e := by split; exact h; /-> h✝ : ¬a < b  ⊢ Ap 18446744073709551615 y e -/ simp [Ap]
theorem Ap.sm (h : Ap v y e) : Cp (D_sm v) y e := fun k ↦ by
  --> ⊢ |Q_co (D_sm v) - y| ≤ e * ulp
  convert h (by grind [D_sm]) using 3; unfold D_sm; split_ifs with a
  --> a : v < 3458764513820540928  ⊢ Q_co (2 * (3458764513820540928 - v) + 1) = Q_val v
  · rw [Q_co, if_neg (by omega), Nat.mul_add_div two_pos]; push_cast [a.le, Q_val]; /-> ⊢ -(3458764513820540928 - ↑v + 0) / 1152921504606846976 = ↑v / 1152921504606846976 - 3 -/ ring
  --> a : ¬v < 3458764513820540928  ⊢ Q_co (2 * (v - 3458764513820540928)) = Q_val v
  · rw [Q_co, if_pos (by omega), Nat.mul_div_cancel_left _ two_pos]; push_cast [not_lt.1 a, Q_val]; /-> ⊢ (↑v - 3458764513820540928) / 1152921504606846976 = ↑v / 1152921504606846976 - 3 -/ ring
theorem cp_sm : Cp (Q_sm y) y 0.7 := by
  have (k) (x : ℝ) (j : ℕ) : ∀ n, Q_bis k n (2 ^ k / 2) x < j ↔ n < j ∧ (n + 2 ^ k ≤ j ∨ x < j) := by
    induction k with (intro n; rw [Q_bis])
    --> n : ℕ
    --> ⊢ (if 0 = 0 then n else Q_bis (0 - 1) (if x < ↑(n + 2 ^ 0 / 2) then n else n + 2 ^ 0 / 2) (2 ^ 0 / 2 / 2) x) < j ↔ n < j ∧ (n + 2 ^ 0 ≤ j ∨ x < ↑j)
    | zero => simp +contextual
    --> e : ∀ (n : ℕ), Q_bis k n (2 ^ k / 2) x < j ↔ n < j ∧ (n + 2 ^ k ≤ j ∨ x < ↑j);  n : ℕ
    --> ⊢ (if k + 1 = 0 then n else Q_bis (k + 1 - 1) (if x < ↑(n + 2 ^ (k + 1) / 2) then n else n + 2 ^ (k + 1) / 2) (2 ^ (k + 1) / 2 / 2) x) < j ↔ n < j ∧ (n + 2 ^ (k + 1) ≤ j ∨ x < ↑j)
    | succ k e => simp [pow_succ]; have a := @Nat.cast_le ℝ _ _ _ _ _ j (n + 2 ^ k); have b := @Nat.cast_le ℝ _ _ _ _ _ (n + 2 ^ k) j; push_cast at a b; rw [e]; /-> a : ↑j ≤ ↑n + 2 ^ k ↔ j ≤ n + 2 ^ k;  b : ↑n + 2 ^ k ≤ ↑j ↔ n + 2 ^ k ≤ j  ⊢ (if x < ↑n + 2 ^ k then n else n + 2 ^ k) < j ∧ ((if x < ↑n + 2 ^ k then n else n + 2 ^ k) + 2 ^ k ≤ j ∨ x < ↑j) ↔ n < j ∧ (n + 2 ^ k * 2 ≤ j ∨ x < ↑j) -/ grind [k.two_pow_pos]
  intro k; apply co_sm; replace this (j) := this 63 ((y + 4) * 1152921504606846976 + 0.3) j 0; simp only [Q_sm] at k; rw [← Q_round] at this
  --> k : (if Q_round 63 ((y + 4) * 1152921504606846976) < 4611686018427387904 then 2 * (4611686018427387904 - Q_round 63 ((y + 4) * 1152921504606846976)) + 1 else 2 * (Q_round 63 ((y + 4) * 1152921504606846976) - 4611686018427387904)) / 2 ≤ 3458764513820540928
  --> this : ∀ (j : ℕ), Q_round 63 ((y + 4) * 1152921504606846976) < j ↔ 0 < j ∧ (0 + 2 ^ 63 ≤ j ∨ (y + 4) * 1152921504606846976 + 0.3 < ↑j)
  --> ⊢ |y| ≤ 3.9
  have a := (this (2 ^ 60)).not.1 (by split_ifs at k <;> omega); have b := (this (7 * 2 ^ 60 + 1)).1 (by split_ifs at k <;> omega)
  --> a : ¬(0 < 2 ^ 60 ∧ (0 + 2 ^ 63 ≤ 2 ^ 60 ∨ (y + 4) * 1152921504606846976 + 0.3 < ↑(2 ^ 60)))
  --> b : 0 < 7 * 2 ^ 60 + 1 ∧ (0 + 2 ^ 63 ≤ 7 * 2 ^ 60 + 1 ∨ (y + 4) * 1152921504606846976 + 0.3 < ↑(7 * 2 ^ 60 + 1))
  norm_num at a b; rw [abs_le]; /-> a : 1152921504606846976 ≤ (y + 4) * 1152921504606846976 + 3 / 10;  b : (y + 4) * 1152921504606846976 + 3 / 10 < 8070450532247928833  ⊢ -3.9 ≤ y ∧ y ≤ 3.9 -/ constructor <;> linarith
theorem Ap.bp (h : Ap v y e) : Bp v 0 y e := fun _ ↦ h.mono rfl (by simp)
theorem Ap.wp (h : Ap v y e) : Wp r v 0 y e := fun _ a ↦ by grw [h a]; /-> ⊢ |r| * (e * ulp) ≤ (|r| * e + ↑0) * ulp -/ simp [mul_assoc]
theorem Bp.mono (h : Bp v d y e) (k : y = z) (l : e ≤ E) : Bp v d z E := fun a ↦ (h a).mono k (by gcongr)
theorem Bp.gd {f : ℕ → ℕ} (h : Bp (if P then f v else x) (f d) y e) (l : a = v) (g : c = d) : Bp (if P then if a < b then f a else NAN else x) (if c < k then f c else NAN) y e := by
  subst l g; by_cases u : c < k; swap; /-> h : Bp (if P then f a else x) (f c) y e;  u : ¬c < k -/ simp [Bp, u]
  --> h : Bp (if P then f a else x) (f c) y e;  u : c < k
  rw [if_pos u]; split_ifs at h ⊢; /-> h✝¹ : P;  h : Bp (f a) (f c) y e;  h✝ : a < b  ⊢ Bp (f a) (f c) y e -/ exacts [h, by simp [Bp, Ap], h]
theorem Bp.skip (h : Bp v d y e) (k : P → x ≤ MAX → v = x) : Bp (if P then x else v) d y e := by
  split; intro a b; obtain rfl := k ‹_› b; /-> h✝ : P;  a : d ≤ 3458764513820540928;  k : P → v ≤ 6917529027641081856 → v = v;  b : v ≤ 6917529027641081856  ⊢ |Q_val v - y| ≤ (e + ↑d) * ulp -/ exacts [h a b, h]
theorem Bp.tot (h : Bp v d y e) (k : t ≤ ZERO → D_mag v + d ≤ t) : Bp ZERO t y e := fun a _ ↦ by
  --> ⊢ |Q_val 3458764513820540928 - y| ≤ (e + ↑t) * ulp
  have := k a; grw [abs_sub_le _ (Q_val v), h (by omega) (by unfold D_mag at this; omega), ← this]; simp [val_mag]; /-> this : D_mag v + d ≤ t  ⊢ ↑(D_mag v) * ulp + (e + ↑d) * ulp ≤ (e + (↑(D_mag v) + ↑d)) * ulp -/ linarith only []
theorem Bp.wp (h : Bp v d y e) (l : |r| * 1073741824 ≤ c) : Wp r v (if d ≤ ZERO then c * (d / 1073741824) + c * (d % 1073741824) / 1073741824 + 1 else NAN) y e := by
  split; swap; /-> h✝ : ¬d ≤ 3458764513820540928  ⊢ Wp r v 18446744073709551615 y e -/ simp [Wp]
  --> h✝ : d ≤ 3458764513820540928
  --> ⊢ Wp r v (c * (d / 1073741824) + c * (d % 1073741824) / 1073741824 + 1) y e
  intro _ a; have := congrArg (c * ·) (d.div_add_mod 1073741824); simp only [mul_add, mul_left_comm c] at this; generalize e : (_ + 1 : ℕ) = t
  --> h : Bp v d y e✝
  --> a✝ : c * (d / 1073741824) + c * (d % 1073741824) / 1073741824 + 1 ≤ 3458764513820540928
  --> a : v ≤ 6917529027641081856
  --> this : 1073741824 * (c * (d / 1073741824)) + c * (d % 1073741824) = c * d;  t : ℕ
  --> e : c * (d / 1073741824) + c * (d % 1073741824) / 1073741824 + 1 = t
  --> ⊢ |r| * |Q_val v - y| ≤ (|r| * e✝ + ↑t) * ulp
  replace : c * d ≤ t * 1073741824 := by omega
  rify at this; grw [← l] at this; grw [h ‹_› a, ulp]; /-> this : |r| * 1073741824 * ↑d ≤ ↑t * 1073741824  ⊢ |r| * ((e✝ + ↑d) * (1 / 2 ^ 60)) ≤ (|r| * e✝ + ↑t) * (1 / 2 ^ 60) -/ linarith only [this]
theorem Bp.mix (h : Bp (if P then u else ZERO) t y e) (g : Bp (if P then v else ZERO) d z E) (l : 0 < k) (_ : 0 ≤ E) :
    Bp (if P then if u ≤ MAX ∧ v ≤ MAX ∧ ZERO / k ≤ u + v / k then u + v / k - ZERO / k else NAN else ZERO) (if ZERO < d then d else t + (d / k + 1)) (y + 1 / k * z) (e + 1 + E) := by
  intro a; rw [if_neg (c := ZERO < d) (by grind only)]; replace h := h (by grind only); replace g := g (by grind only)
  --> a : (if 3458764513820540928 < d then d else t + (d / k + 1)) ≤ 3458764513820540928
  --> h : Ap (if P then u else 3458764513820540928) y (e + ↑t)
  --> g : Ap (if P then v else 3458764513820540928) z (E + ↑d)
  --> ⊢ Ap … (y + 1 / ↑k * z) (e + 1 + E + ↑(t + (d / k + 1)))
  have F (v : ℕ) : (v / k : ℕ) ≤ (v / k : ℝ) ∧ (v / k : ℝ) < (v / k : ℕ) + 1 := (Nat.floor_eq_iff (by positivity)).1 (Nat.floor_div_eq_div ..)
  replace g (b) := div_le_div_of_nonneg_right (g b) (abs_nonneg (k : ℝ)); rw [← abs_div, Nat.abs_cast] at g
  --> g : … ≤ 6917529027641081856 → |(Q_val (if P then v else 3458764513820540928) - z) / ↑k| ≤ (E + ↑d) * ulp / ↑k
  have := div_le_self ‹0 ≤ E› (Nat.one_le_cast.2 l); have ⟨_, _⟩ := F d; have ⟨_, _⟩ := F v; have ⟨_, _⟩ := F ZERO; clear a F
  --> this : E / ↑k ≤ E;  left✝² : ↑(d / k) ≤ ↑d / ↑k;  right✝² : ↑d / ↑k < ↑(d / k) + 1
  --> left✝¹ : ↑(v / k) ≤ ↑v / ↑k;  right✝¹ : ↑v / ↑k < ↑(v / k) + 1
  --> left✝ : ↑(3458764513820540928 / k) ≤ ↑3458764513820540928 / ↑k
  --> right✝ : ↑3458764513820540928 / ↑k < ↑(3458764513820540928 / k) + 1
  split_ifs at h g ⊢ with _ b; rotate_left; simp [Ap]; all_goals intro _; specialize h (by omega); specialize g (by omega)
  swap; rw [Q_val, Nat.cast_sub b.2.2]
  --> _ : P;  h : |Q_val u - y| ≤ (e + ↑t) * ulp;  g : |(Q_val v - z) / ↑k| ≤ (E + ↑d) * ulp / ↑k
  --> b : u ≤ 6917529027641081856 ∧ v ≤ 6917529027641081856 ∧ 3458764513820540928 / k ≤ u + v / k
  --> a✝ : u + v / k - 3458764513820540928 / k ≤ 6917529027641081856
  --> ⊢ |(↑(u + v / k) - ↑(3458764513820540928 / k)) / 1152921504606846976 - 3 - (y + 1 / ↑k * z)| ≤ (e + 1 + E + ↑(t + (d / k + 1))) * ulp
  all_goals push_cast [Q_val, ulp, abs_le, div_eq_mul_inv _ (k : ℝ)] at *; constructor <;> linarith
theorem Bp.dot (h : Bp x d y e) {c v t : ℕ → ℕ} (k z η : ℕ → ℝ) (l : ∀ a ∈ range n, Cp (c a) (k a) (η a) ∧ (¬a < j → 0 ≤ η a) ∧ Wp (k a) (if a < j then v a else ZERO) (t a) (z a) e') :
    Bp (D_dot x (∑ a ∈ range (min j n), D_tm (c a) (v a)) (∑ a ∈ range (min j n), c a / 2)) (d + ∑ a ∈ range n, t a) (y + ∑ a ∈ range n, k a * z a) (e + ∑ a ∈ range n, (1 + 3 * η a + |k a| * e')) := by
  rw [D_dot]; split_ifs with u; swap; /-> u : ¬(x ≤ 6917529027641081856 ∧ ∑ a ∈ range (min j n), c a / 2 ≤ 3458764513820540928 ∧ 3 * ∑ a ∈ range (min j n), c a / 2 ≤ x + ∑ a ∈ range (min j n), D_tm (c a) (v a) ∧ x + ∑ a ∈ range (min j n), D_tm (c a) (v a) - 3 * ∑ a ∈ range (min j n), c a / 2 ≤ 6917529027641081856)  ⊢ Bp 18446744073709551615 (d + ∑ a ∈ range n, t a) (y + ∑ a ∈ range n, k a * z a) … -/ simp [Ap, Bp]
  --> u : x ≤ 6917529027641081856 ∧ ∑ a ∈ range (min j n), c a / 2 ≤ 3458764513820540928 ∧ 3 * ∑ a ∈ range (min j n), c a / 2 ≤ x + ∑ a ∈ range (min j n), D_tm (c a) (v a) ∧ x + ∑ a ∈ range (min j n), D_tm (c a) (v a) - 3 * ∑ a ∈ range (min j n), c a / 2 ≤ 6917529027641081856
  --> ⊢ Bp (x + ∑ a ∈ range (min j n), D_tm (c a) (v a) - 3 * ∑ a ∈ range (min j n), c a / 2) (d + ∑ a ∈ range n, t a) (y + ∑ a ∈ range n, k a * z a) …
  intro o w; have (a) (i : a ∈ range n) : |(if a < j then D_tm (c a) (v a) - 3 * (c a / 2 : ℕ) else 0 : ℝ) * ulp - k a * z a| ≤ (1 + 3 * η a + |k a| * e' + t a) * ulp := by
    --> o : d + ∑ a ∈ range n, t a ≤ 3458764513820540928
    --> w : x + ∑ a ∈ range (min j n), D_tm (c a) (v a) - 3 * ∑ a ∈ range (min j n), c a / 2 ≤ 6917529027641081856
    obtain ⟨A, B, C⟩ := l a i; specialize C (by have := single_le_sum_of_canonicallyOrdered (f := t) i; omega); split_ifs at C ⊢ with g; swap
    --> A : Cp (c a) (k a) (η a);  B : ¬a < j → 0 ≤ η a;  g : ¬a < j
    --> C : 3458764513820540928 ≤ 6917529027641081856 → |k a| * |Q_val 3458764513820540928 - z a| ≤ (|k a| * e' + ↑(t a)) * ulp
    --> ⊢ |0 * ulp - k a * z a| ≤ (1 + 3 * η a + |k a| * e' + ↑(t a)) * ulp
    · grw [← B g]; simp at C ⊢; /-> C : |k a| * |z a| ≤ (|k a| * e' + ↑(t a)) * ulp  ⊢ |k a| * |z a| ≤ (1 + |k a| * e' + ↑(t a)) * ulp -/ linarith only [C, ulp_pos]
    --> A : Cp (c a) (k a) (η a);  B : ¬a < j → 0 ≤ η a;  g : a < j
    --> C : v a ≤ 6917529027641081856 → |k a| * |Q_val (v a) - z a| ≤ (|k a| * e' + ↑(t a)) * ulp
    --> ⊢ |(↑(D_tm (c a) (v a)) - 3 * ↑(c a / 2)) * ulp - k a * z a| ≤ (1 + 3 * η a + |k a| * e' + ↑(t a)) * ulp
    have s (f : ℕ → ℕ) := single_le_sum_of_canonicallyOrdered (f := f) (mem_range.2 (lt_min g (mem_range.1 i)))
    --> s : ∀ (f : ℕ → ℕ), f a ≤ ∑ j ∈ range (min j n), f j
    have b : v a ≤ MAX := not_not.1 fun b ↦ by have := s fun a ↦ D_tm (c a) (v a); rw [D_tm, if_neg b] at this; /-> b : ¬v a ≤ 6917529027641081856;  this : 18446744073709551615 ≤ ∑ j ∈ range (min j n), D_tm (c j) (v j)  ⊢ False -/ omega
    rw [D_tm, if_pos b]; push_cast; grw [abs_sub_le, term_spec _ b, abs_sub_le _ (k a * Q_val (v a)), ← sub_mul, ← mul_sub, abs_mul, abs_mul, C b, abs_val b, A ((s (c · / 2)).trans u.2.1)]
    --> ⊢ ulp + (η a * ulp * 3 + (|k a| * e' + ↑(t a)) * ulp) ≤ (1 + 3 * η a + |k a| * e' + ↑(t a)) * ulp
    linarith only []
  --> o : d + ∑ a ∈ range n, t a ≤ 3458764513820540928
  --> w : x + ∑ a ∈ range (min j n), D_tm (c a) (v a) - 3 * ∑ a ∈ range (min j n), c a / 2 ≤ 6917529027641081856
  --> ⊢ |Q_val … - (y + ∑ a ∈ range n, k a * z a)| ≤ (e + … + ↑(d + ∑ a ∈ range n, t a)) * ulp
  grw [Nat.cast_add, Nat.cast_sum, add_add_add_comm, ← sum_add_distrib, add_mul, ← h (by omega) u.1, sum_mul, ← sum_le_sum this, ← abs_sum_le_sum_abs, ← abs_add_le]; apply le_of_eq; congr 1
  --> ⊢ … = Q_val x - y + ∑ i ∈ range n, ((if i < j then ↑(D_tm (c i) (v i)) - 3 * ↑(c i / 2) else 0) * ulp - k i * z i)
  push_cast [Q_val, u.2.2.1, sum_sub_distrib, ← sum_mul, ← mul_sum, ulp, ← mem_range (n := j), sum_ite_mem, range_inter_range, min_comm n]; /-> ⊢ (↑x + ∑ x ∈ range (min j n), ↑(D_tm (c x) (v x)) - 3 * ∑ x ∈ range (min j n), ↑(c x / 2)) / 1152921504606846976 - 3 - (y + ∑ a ∈ range n, k a * z a) = ↑x / 1152921504606846976 - 3 - y + ((∑ x ∈ range (min j n), ↑(D_tm (c x) (v x)) - 3 * ∑ i ∈ range (min j n), ↑(c i / 2)) * (1 / 2 ^ 60) - ∑ a ∈ range n, k a * z a) -/ ring
theorem Ap.dot (h : Ap x y e) {c v : ℕ → ℕ} (k z η : ℕ → ℝ) (l : ∀ a ∈ range n, Cp (c a) (k a) (η a) ∧ Ap (v a) (z a) e') :
    Ap (D_dot x (∑ a ∈ range n, D_tm (c a) (v a)) (∑ a ∈ range n, c a / 2)) (y + ∑ a ∈ range n, k a * z a) (e + ∑ a ∈ range n, (1 + 3 * η a + |k a| * e')) := by
  simpa [Bp] using h.bp.dot (j := n) (v := v) (t := 0) (e' := e') k z η fun a i ↦ ⟨(l a i).1, absurd (mem_range.1 i), by rw [if_pos (mem_range.1 i)]; /-> a : ℕ;  i : a ∈ range n  ⊢ Wp (k a) (v a) (0 a) (z a) e' -/ exact (l a i).2.wp⟩
theorem Ap.scale (k : Ap v z e) (h : Cp c r 0.7) : Ap (D_scale c v) (r * z) (3.1 + |r| * e) := by
  convert ap_zero.dot (n := 1) (fun _ ↦ r) _ _ fun _ _ ↦ ⟨h, k⟩ using 1 <;> norm_num [D_scale]
theorem Ap.lin (h : Ap x y 0) {c v : ℕ → ℕ} (k z : ℕ → ℝ) (l : ∀ a < n, c a = Q_sm (k a) ∧ Ap (v a) (z a) 0) :
    Ap (D_dot x (∑ a ∈ range n, D_tm (c a) (v a)) (∑ a ∈ range n, c a / 2)) (y + ∑ a ∈ range n, k a * z a) (3.1 * n) :=
  (h.dot k z (fun _ ↦ 0.7) fun a i ↦ (l a (mem_range.1 i)).imp_left (· ▸ cp_sm)).mono rfl (by simp; /-> ⊢ ↑n + ↑n * (3 * 0.7) ≤ 3.1 * ↑n -/ linarith)

theorem chk (h : (if P then 1 else 0) = 1) : P := by simpa using h
theorem S7_eq (f : ℕ → ℕ) (h : n < 50) : ∑ b ∈ range ((n + 6) / 7 % 8), ∑ a ∈ range (min 7 (n - 7 * b) % 8), f (7 * b + a) = ∑ a ∈ range n, f a := by
  rw [sum_range_induction _ (fun b ↦ ∑ a ∈ range (min (7 * b) n), f a) (by simp) _ fun b l ↦ ?_, min_eq_right (by omega)]
  --> b : ℕ;  l : b < (n + 6) / 7 % 8
  --> ⊢ ∑ a ∈ range (min (7 * (b + 1)) n), f a = ∑ a ∈ range (min (7 * b) n), f a + …
  rw [min_eq_left (a := 7 * b) (by omega), ← sum_range_add]; congr 2; omega

def pn (x : ℕ) (ξ : ℝ) : ℝ := ∑ d ∈ range (Q_deg x), Q_co (Q_raw (Q_ptr x + d)) * D_sn x * Q_T d ξ

theorem sum_co (x) : ∑ d ∈ range (Q_deg x), |Q_co (Q_raw (Q_ptr x + d)) * D_sn x| ≤ 1 := by
  have : _ * D_sn x ≤ _ := (Nat.mul_le_mul_right _ (le_max_left _ 1)).trans (Nat.mul_div_le ..)
  --> this : (∑ d ∈ range (Q_deg x), Q_raw (Q_ptr x + d) / 2) * D_sn x ≤ 1152921504606846976
  simp [abs_co, ← sum_mul, ulp]; replace := (Nat.cast_le (α := ℝ)).2 this; push_cast at this; /-> this : (∑ x_1 ∈ range (Q_deg x), ↑(Q_raw (Q_ptr x + x_1) / 2)) * ↑(D_sn x) ≤ 1152921504606846976  ⊢ (∑ i ∈ range (Q_deg x), ↑(Q_raw (Q_ptr x + i) / 2)) * (2 ^ 60)⁻¹ * ↑(D_sn x) ≤ 1 -/ linarith
theorem ap_poly (h : Q_deg x ≤ 20) (l : k ≤ n) (_ : n < 25) : Ap (D_poly x (660 * n + 20 * k)) (pn x (Q_x n k)) 21 := by
  refine (ap_zero.dot (e' := 0.7) _ _ 0 fun d i ↦ ⟨fun _ ↦ ?_, fun _ ↦ ?_⟩).mono (zero_add _) ?_
  --> d : ℕ;  i : d ∈ range (Q_deg x)
  --> x✝ : (have c := Q_raw (Q_ptr x + d); 2 * (c / 2 * D_sn x) + c % 2) / 2 ≤ 3458764513820540928
  --> ⊢ |Q_co (have c := Q_raw (Q_ptr x + d); 2 * (c / 2 * D_sn x) + c % 2) - Q_co (Q_raw (Q_ptr x + d)) * ↑(D_sn x)| ≤ 0 d * ulp
  · simp [Q_co, Nat.mul_add_div, sub_eq_zero]; /-> ⊢ (if Q_raw (Q_ptr x + d) % 2 = 0 then ↑(Q_raw (Q_ptr x + d) / 2) * ↑(D_sn x) else -(↑(Q_raw (Q_ptr x + d) / 2) * ↑(D_sn x))) / 1152921504606846976 = (if Q_raw (Q_ptr x + d) % 2 = 0 then ↑(Q_raw (Q_ptr x + d) / 2) else -↑(Q_raw (Q_ptr x + d) / 2)) / 1152921504606846976 * ↑(D_sn x) -/ split <;> ring
  --> d : ℕ;  i : d ∈ range (Q_deg x);  x✝ : Q_Tx (660 * n + 20 * k + d) ≤ 6917529027641081856
  --> ⊢ |Q_val (Q_Tx (660 * n + 20 * k + d)) - Q_T d (Q_x n k)| ≤ 0.7 * ulp
  · rw [mem_range] at i; rw [Q_Tx, if_pos (by omega)]; /-> i : d < Q_deg x  ⊢ |Q_val (Q_fix (Q_T ((660 * n + 20 * k + d) % 20) (Q_x ((660 * n + 20 * k + d) / 660) ((660 * n + 20 * k + d) / 20 % 33)))) - Q_T d (Q_x n k)| ≤ 0.7 * ulp -/ convert (val_fix ((abs_T d (node_mem n k)).trans (by simp))).1 <;> omega
  --> ⊢ 0 + ∑ a ∈ range (Q_deg x), (1 + 3 * 0 a + |Q_co (Q_raw (Q_ptr x + a)) * ↑(D_sn x)| * 0.7) ≤ 21
  simp only [sum_add_distrib, ← sum_mul]; grw [sum_co]; simp; grw [h]; /-> ⊢ ↑20 + 0.7 ≤ 21 -/ norm_num

def JJ (m i w p : ℕ) (ξ : ℝ) (a b : ℕ) : ℝ := JM i w p ξ a b * (D_ell m i (p + w) a / D_ell m i (p + 1) b / (V_rt i p ξ * D_ep m i p) ^ w)

theorem _root_.Numerics.D_ep_pos (m i p) : 0 < D_ep m i p := one_div_pos.2 (by split; apply V_rt_pos; /-> h✝ : ¬m < 3  ⊢ 0 < ↑(D_ka i p) -/ exact Nat.cast_pos.2 (Nat.succ_pos _))
theorem ph_eq (_ : 0 < D_sn (D_ent i w p b a)) (l : w < 2) : D_fc m i w p ξ * (D_us m i w p b a * D_pf m i w p b a * pn (D_ent i w p b a) ξ) =
    poly (D_ent i w p b a) ξ * D_sc i w p b a * (D_ell m i (p + w) (D_row i w p b + a) / D_ell m i (p + 1) b / (V_rt i p ξ * D_ep m i p) ^ w) := by
  have this (x) : poly x ξ = pn x ξ * (Q_unit x * 1073741824 / D_sn x) ∨ D_sn x = 0 := or_iff_not_imp_right.2 fun _ ↦ by push_cast [poly, pn, sum_mul, Q_cf]; congr! 1; /-> x : ℕ;  x✝¹ : ¬D_sn x = 0;  a✝ : x✝ ∈ range (Q_deg x)  ⊢ Q_co (Q_raw (Q_ptr x + x✝)) * (↑(Q_unit x) * 1073741824) * Q_T x✝ ξ = Q_co (Q_raw (Q_ptr x + x✝)) * ↑(D_sn x) * Q_T x✝ ξ * (↑(Q_unit x) * 1073741824 / ↑(D_sn x)) -/ field_simp
  simp only [D_fc, D_us, D_pf, if_pos l, (this _).resolve_right (ne_of_gt ‹0 < _›), mul_pow, div_pow]; push_cast; field_simp
theorem abs_pn (h : ξ ∈ Iv) : |pn x ξ| ≤ 1 := by
  grw [pn, abs_sum_le_sum_abs, ← sum_co x]; gcongr 1; /-> i : ℕ;  a✝ : i ∈ range (Q_deg x)  ⊢ |Q_co (Q_raw (Q_ptr x + i)) * ↑(D_sn x) * Q_T i ξ| ≤ |Q_co (Q_raw (Q_ptr x + i)) * ↑(D_sn x)| -/ grw [abs_mul, abs_T _ h, mul_one]

end AP.Dx
end
end

section -- D.Circuit
/-! What the table `M` of D/Run.py holds. -/

open MeasureTheory Finset Numerics

noncomputable section
set_option maxHeartbeats 400000

namespace AP.Dx
open Nx Qx

name_lets D_run Rn

variable {m i w p a b c e j k l n q r u v x z d N : ℕ} {y E E' : ℝ} {f g : ℕ → ℝ}

def MM (m i : ℕ) := D_run.M m (Rn.B m i) (Rn.N m i) (Rn.fc m i) (Rn.pk m i) (Rn.J m i) (Rn.Js m i) (Rn.Jm m i) (D_off m i) (D_wd m i) (D_ka i) (Rn.sg m i) (Rn.lay m i) (D_at m) (D_at (m - 1)) (Rn.most m i) (Rn.ta m i)

open Lean Meta in
run_meta lambdaTelescope (← getConstInfo ``MM).value! fun xs f ↦ do
  forallTelescope (← inferType (mkAppN (mkConst ``D_run.M.eq_def) f.getAppArgs)) fun q e ↦
    discard <| nameLets `AP.Dx.Mq `body (xs ++ q) <| e.appArg!.replace fun x ↦ if x == f then mkAppN (mkConst ``MM) xs else none

theorem MM_eq : MM m i q = Mq.body m i q := D_run.M.eq_def ..

def T0 (m i z e : ℕ) : ℝ := Q_val (MM m i (D_off m i z + e))
def loc (m i p e w k : ℕ) : ℕ := D_off m i (6 * p + 5) + ((D_nn m i p + 3) * (m + 1) * e + ((D_nn m i p + 3) * w + k))
def F0 (m i p e k : ℕ) : ℝ := Q_val (MM m i (loc m i p e 0 (k + 1)))
def Rw (m i p k w : ℕ) (f : ℕ → ℝ) (E : ℝ) : Prop := ∀ e < D_cnt m (D_dim m i (p + 1)), Bp (MM m i (loc m i p e w (k + 1))) (MM m i (loc m i p e w (D_nn m i p + 1))) (f e) E
def TT (m i p : ℕ) (ξ : ℝ) (e : ℕ) : ℝ := T0 m i (6 * p + m) e + ∑ k ∈ range (D_nn m i p), Q_Cum (D_nn m i p) k ξ * F0 m i p e k

structure Ok (m i : ℕ) : Prop where
  h : Facts
  le : m < 5 ∧ 2 ≤ m ∧ i < 110
  maj : D_maj i = 1
  run : Rn.body m i = 1

theorem tm_eq : (if v ≤ MAX then
    c / 2 / 1073741824 * ((if c % 2 = 0 then v else MAX - v) / 1073741824) + ((c / 2 / 1073741824 * ((if c % 2 = 0 then v else MAX - v) % 1073741824) + c / 2 % 1073741824 * ((if c % 2 = 0 then v else MAX - v) / 1073741824)) / 1073741824 + 1) else NAN) = D_tm c v := by rw [← add_assoc]; /-> ⊢ (if v ≤ 6917529027641081856 then … + … + 1 else 18446744073709551615) = D_tm c v -/ rfl
theorem fc_eq (l : p < 16 ∧ w < 4 ∧ k < D_nn m i p ∧ k ≤ w % 2 * D_nn m i p - 1 := by omega) : Rn.fc m i (64 * k + 4 * p + w) = Q_sm (D_fc m i w p (Q_x (D_nn m i p) k)) := by 
  generalize e : 64 * k + _ + w = c; /-> c : ℕ;  e : 64 * k + 4 * p + w = c  ⊢ Rn.fc m i c = Q_sm (D_fc m i w p (Q_x (D_nn m i p) k)) -/ simp only [Rn.fc, Rn.fr, show c / 64 = k ∧ c % 2 = w % 2 ∧ c % 4 = w ∧ c / 4 % 16 = p by omega, l, if_true]

theorem Js_eq (h : l ≤ Rn.on m i c) (k : l < Rn.B m i) : Rn.Js m i (Rn.B m i * c + l) = ∑ a ∈ range l, Rn.J m i (Rn.B m i * c + a) / 2 := by simp only [Rn.Js, divmod _ k, if_pos h]
theorem loc_eq : Rn.loc m i p e k = loc m i p e 0 k := by simp only [Rn.loc, Rn.wd, D_wd, Rn.off, loc, @divmod 5 6 p (by simp), if_true]; /-> ⊢ D_off m i (6 * p + 5) + k + (D_nn m i p + 3) * (m + 1) * e = D_off m i (6 * p + 5) + ((D_nn m i p + 3) * (m + 1) * e + ((D_nn m i p + 3) * 0 + k)) -/ ring
theorem Ap.skip {P} [Decidable P] (h : Ap v y E) (r) (k : P → v = ZERO) : Ap (if P then ZERO else D_scale (Q_sm r) v) (r * y) (3.1 + |r| * E) := by
  split; swap; /-> h✝ : ¬P  ⊢ Ap (D_scale (Q_sm r) v) (r * y) (3.1 + |r| * E) -/ exact h.scale cp_sm
  --> h✝ : P  ⊢ Ap 3458764513820540928 (r * y) (3.1 + |r| * E)
  simp [k ‹_›, Ap] at h ⊢; grw [h]; /-> h : |y| ≤ E * ulp  ⊢ |r| * (E * ulp) ≤ (3.1 + |r| * E) * ulp -/ linarith only [ulp_pos]
theorem back (h : q = a + b) (l : 0 < b) : (if q - b < q then MM m i (q - b) else NAN) = MM m i a := by simp [h, l]

attribute [local irreducible] MM Rn.Jm D_ka D_mag Mq.add Mq.meta Mq.cum Mq.peak Mq.S D_cu D_dot D_tm D_scale D_sm D_poly D_Mul D_Dig Q_sm Q_cc Rn.pk Rn.J Rn.Js Rn.sg D_len D_row D_dim D_size D_fc D_us D_pf Rn.ph Rn.ta Rn.most D_at Q_x Q_val

namespace Ok
variable (H : Ok m i)
include H

theorem dim (q) (l : q < 17 := by omega) : D_dim m i q ≤ D_B m := ((chk (chk H.run).1).2.1 q l).2
theorem nodes (l : p < 16) : D_nn m i p < 25 ∧ (2 ≤ D_gg m i p ∧ 2 * D_nn m i p + D_gg m i p < 47) ∧ 0 < D_nn m i p := let ⟨a, b, _, c⟩ := (chk (chk H.run).1).2.2.2 p l; ⟨by omega, ⟨b, a⟩, c⟩
theorem fc (p w k) (l : p < 16 ∧ w < 4 ∧ k < D_nn m i p := by omega) : |D_fc m i w p (Q_x (D_nn m i p) k)| ≤ 1.01 := by
  grw [← ((chk (chk H.run).1).2.2.2 p l.1).2.2.1 w l.2.1 k (l.2.2.trans (H.nodes l.1).1), Rn.fr, if_pos l.2.2]
theorem dec (p z) (he : e < N) (hu : u < w) (hw : (z < 97 ∧ (z - 1) / 6 = p) ∧ D_wd m i z = w ∧ D_size m i z = w * N) : let q := D_off m i z + (w * e + u); let S := Mq.S m i q
    ¬S % 128 ≤ q % 64 ∧ Mq.z m i q = z ∧ Mq.n m i q = D_nn m i p ∧ D_wd m i z = w ∧ S / 137438953472 + Mq.t m i q / w = e ∧ Mq.t m i q % w = u := by
  have : w * e + w ≤ w * N := Nat.mul_le_mul_left w he; have : D_off m i z = 64 * _ := rfl
  --> this : D_off m i z = 64 * ∑ y ∈ range z, (D_size m i y + 63) / 64
  intro q S; have := chk ((chk (chk H.run).1).2.2.1 z hw.1.1 ((w * e + u) / 64) (by omega))
  --> q S : ℕ
  --> ⊢ ¬S % 128 ≤ q % 64 ∧ Mq.z m i q = z ∧ Mq.n m i q = D_nn m i p ∧ D_wd m i z = w ∧ S / 137438953472 + Mq.t m i q / w = e ∧ Mq.t m i q % w = u
  rw [show Rn.sg m i _ = S by simp only [S, Mq.S, Rn.off, sum_range_one]; exact congrArg _ (by omega), Rn.wd, Rn.size, hw.2.1] at this
  --> this : S / 128 % 128 = z ∧ w * (S / 137438953472) + S / 16384 % 262144 = 64 * ((w * e + u) / 64) ∧ S / 4294967296 % 32 = D_nn m i ((z - 1) / 6) ∧ S % 128 = min (D_size m i z - 64 * ((w * e + u) / 64)) 64
  refine ⟨by omega, this.1, hw.1.2 ▸ this.2.2.1, hw.2.1, ?_⟩; rw [← Nat.mul_add_div (by omega), ← Nat.mul_add_mod _ (S / 137438953472), Mq.t]; /-> ⊢ (w * (S / 137438953472) + (Mq.S m i q / 16384 % 262144 + q % 64)) / w = e ∧ (w * (S / 137438953472) + (Mq.S m i q / 16384 % 262144 + q % 64)) % w = u -/ convert divmod e hu using 3 <;> omega
theorem short (hp : p < 16) (hb : b < D_dim m i (p + 1)) (w) (l : w < 2) : Rn.pk m i (32 * b + (2 * p + w)) / 128 = D_row i w p b ∧ Rn.pk m i (32 * b + (2 * p + w)) % 128 = D_len i w p b ∧ D_len i w p b ≤ 34 := by
  have B := (chk (chk H.run).2.1 p hp w l b hb).1.trans_le (chk (chk H.run).1).1; generalize e : 32 * b + _ = c
  --> B : D_len i w p b < 35;  c : ℕ;  e : 32 * b + (2 * p + w) = c
  --> ⊢ Rn.pk m i c / 128 = D_row i w p b ∧ Rn.pk m i c % 128 = D_len i w p b ∧ D_len i w p b ≤ 34
  simp only [Rn.pk, show c % 2 = w ∧ c / 2 % 16 = p ∧ c / 32 = b by omega, if_pos hb]; clear * - B; /-> ⊢ (D_len i w p b + 128 * D_row i w p b) / 128 = D_row i w p b ∧ (D_len i w p b + 128 * D_row i w p b) % 128 = D_len i w p b ∧ D_len i w p b ≤ 34 -/ omega
theorem add (w n) {v t : ℕ → ℕ} (hb : b < D_dim m i (p + 1)) (hx : Bp x d y E) (_ : 0 ≤ E') (l : w < 2 ∧ p < 16 ∧ k ≤ n - 1 ∧ w * D_nn m i p = n ∧ c = 32 * b + (2 * p + w))
    (hf : ∀ a, D_row i w p b + a < D_dim m i (p + w) → ∀ r : ℝ, |r| * 1073741824 ≤ Rn.Jm m i (Rn.B m i * c + a) → Wp r (if a < j then v a else ZERO) (t a) (f (D_row i w p b + a)) E') :
    Bp (D_dot x (∑ a ∈ range (min j (D_len i w p b)), D_tm (Rn.J m i (Rn.B m i * (Rn.N m i * k + c) + a)) (v a)) (Rn.Js m i (Rn.B m i * (Rn.N m i * k + c) + min j (D_len i w p b))))
      (d + ∑ a ∈ range (D_len i w p b), t a) (y + ∑ a : Fin (D_dim m i (p + w)), JJ m i w p (Q_x n k) a b * f a) (E + 950 + 2.93 * E') := by
  have ⟨L, S, N⟩ := chk (chk H.run).2.1 p l.2.1 w l.1 b hb; have := H.le; have R := row_le H.h hb w; have P := H.short l.2.1 hb w l.1; rw [← l.2.2.2.2] at P
  --> L : D_len i w p b < Rn.B m i;  S : ∑ a ∈ range (D_len i w p b), |Rn.pr m i w p b a| ≤ 2.9
  --> N : ∀ a < D_len i w p b, 0 < D_sn (D_ent i w p b a) ∧ Rn.good m i (Rn.ph m i (32 * b + 2 * p + w) a) (Rn.Jm m i (Rn.B m i * (32 * b + 2 * p + w) + a)) (Rn.pr m i w p b a) = 1
  --> this : m < 5 ∧ 2 ≤ m ∧ i < 110
  --> R : (D_row i w p b + D_len i w p b ≤ if w = 0 then D_dim m i p else b) ∧ ∀ a < D_len i w p b, Q_deg (D_ent i w p b a) ≤ 20
  --> P : Rn.pk m i c / 128 = D_row i w p b ∧ Rn.pk m i c % 128 = D_len i w p b ∧ D_len i w p b ≤ 34
  have C := @divmod c (Rn.N m i) k (by have := (chk (chk H.run).1).2.1 (p + 1); unfold Rn.N; /-> this : p + 1 < 17 → D_dim m i (p + 1) ≤ D_par i 0 ∧ D_dim m i (p + 1) ≤ D_B m  ⊢ c < 32 * D_par i 0 + 1 -/ omega)
  --> C : (Rn.N m i * k + c) / Rn.N m i = k ∧ (Rn.N m i * k + c) % Rn.N m i = c
  replace C : _ ∧ c % 2 = w ∧ c / 2 % 16 = p ∧ c / 32 = b := ⟨C, by omega⟩
  --> C : ((Rn.N m i * k + c) / Rn.N m i = k ∧ (Rn.N m i * k + c) % Rn.N m i = c) ∧ c % 2 = w ∧ c / 2 % 16 = p ∧ c / 32 = b
  have O : Rn.on m i (Rn.N m i * k + c) = D_len i w p b := by simp only [Rn.on, C, P, l.2.2.2.1, if_pos l.2.2.1]
  have ⟨F, _⟩ : D_fc m i w p (Q_x n k) = D_fc m i w p (Q_x (D_nn m i p) k) ∧ n ≤ D_nn m i p := by obtain ⟨l, -, -, rfl, -⟩ := l; clear * - l; /-> l : w < 2  ⊢ D_fc m i w p (Q_x (w * D_nn m i p) k) = D_fc m i w p (Q_x (D_nn m i p) k) ∧ w * D_nn m i p ≤ D_nn m i p -/ interval_cases w <;> simp [D_fc]
  have := H.nodes l.2.1; rw [Js_eq (by omega) (by omega)]; simp only [JJ, mul_assoc (JM ..)]
  --> this : D_nn m i p < 25 ∧ (2 ≤ D_gg m i p ∧ 2 * D_nn m i p + D_gg m i p < 47) ∧ 0 < D_nn m i p
  --> ⊢ Bp (D_dot x … (∑ a ∈ range (min j (D_len i w p b)), Rn.J m i (Rn.B m i * (Rn.N m i * k + c) + a) / 2)) … (y + ∑ a, JM i w p (Q_x n k) (↑a) b * (D_ell m i (p + w) ↑a / D_ell m i (p + 1) b / (V_rt i p (Q_x n k) * D_ep m i p) ^ w * f ↑a)) (E + 950 + 2.93 * E')
  replace N (a u) := (N a (mem_range.1 u)).imp_right chk; simp only [add_assoc (32 * b), ← l.2.2.2.2] at N
  --> N : ∀ a ∈ range (D_len i w p b), 0 < D_sn (D_ent i w p b a) ∧ 1.01 * |Rn.pr m i w p b a| * 1073741824 ≤ ↑(Rn.Jm m i (Rn.B m i * c + a)) ∧ |Q_co (Rn.ph m i c a) - Rn.pr m i w p b a| * 1152921504606846976 ≤ 0.7
  refine (hx.dot (fun a ↦ D_fc m i w p (Q_x (D_nn m i p) k) * (Rn.pr m i w p b a * pn (D_ent i w p b a) (Q_x n k))) _ (7 + 22 * |Rn.pr m i w p b ·|)
    fun a u ↦ ⟨?_, fun _ ↦ by positivity, hf a (by grind) _ ?_⟩).mono (congrArg _ (.trans (sum_congr rfl fun a u ↦ ?_)
      (sum_band (g := fun a ↦ D_ell m i _ a / _ / _ * f a) H.h hb w).symm)) ?_
  --> a : ℕ;  u : a ∈ range (D_len i w p b)
  --> ⊢ Cp … (D_fc m i w p (Q_x (D_nn m i p) k) * (Rn.pr m i w p b a * pn (D_ent i w p b a) (Q_x n k))) (7 + 22 * |Rn.pr m i w p b a|)
  · replace N := (N a u).2.2; rw [mem_range] at u; simp only [Rn.J, divmod _ (u.trans L), C, O, if_pos u, Rn.en]; rw [fc_eq (by rw [Nat.mod_eq_of_lt l.1]; omega), l.2.2.2.1]
    --> u : a < D_len i w p b;  N : |Q_co (Rn.ph m i c a) - Rn.pr m i w p b a| * 1152921504606846976 ≤ 0.7
    --> ⊢ Cp (D_sm (D_scale (Q_sm (D_fc m i w p (Q_x (D_nn m i p) k))) (D_scale (Rn.ph m i c a) (D_poly (D_ent i w p b a) (660 * n + 20 * k))))) … (7 + 22 * |Rn.pr m i w p b a|)
    refine ((((ap_poly (k := k) (n := n) (R.2 a u) (by omega) (by omega)).scale fun _ ↦ ?_).scale cp_sm).mono rfl ?_).sm; push_cast [ulp] at N ⊢; /-> x✝ : Rn.ph m i c a / 2 ≤ 3458764513820540928  ⊢ |Q_co (Rn.ph m i c a) - Rn.pr m i w p b a| ≤ 0.7 * (1 / 2 ^ 60) -/ linarith only [N]
    --> ⊢ 3.1 + |D_fc m i w p (Q_x (D_nn m i p) k)| * (3.1 + |Rn.pr m i w p b a| * 21) ≤ 7 + 22 * |Rn.pr m i w p b a|
    grw [H.fc p w k]; /-> ⊢ 3.1 + 1.01 * (3.1 + |Rn.pr m i w p b a| * 21) ≤ 7 + 22 * |Rn.pr m i w p b a| -/ linarith only [abs_nonneg (Rn.pr m i w p b a)]
  --> a : ℕ;  u : a ∈ range (D_len i w p b)
  --> ⊢ |D_fc m i w p (Q_x (D_nn m i p) k) * (Rn.pr m i w p b a * pn (D_ent i w p b a) (Q_x n k))| * 1073741824 ≤ ↑(Rn.Jm m i (Rn.B m i * c + a))
  · grw [← (N a u).2.1, abs_mul, abs_mul, H.fc p w k, abs_pn (node_mem ..)]; /-> ⊢ 1.01 * (|Rn.pr m i w p b a| * 1) * 1073741824 ≤ 1.01 * |Rn.pr m i w p b a| * 1073741824 -/ simp
  --> a : ℕ;  u : a ∈ range (D_len i w p b)
  --> ⊢ D_fc m i w p (Q_x (D_nn m i p) k) * (Rn.pr m i w p b a * pn (D_ent i w p b a) (Q_x n k)) * f (D_row i w p b + a) = poly (D_ent i w p b a) (Q_x n k) * D_sc i w p b a * (D_ell m i (p + w) (D_row i w p b + a) / D_ell m i (p + 1) b / … * f (D_row i w p b + a))
  · rw [← F, Rn.pr, Rn.us, if_pos ⟨hb, mem_range.1 u⟩, ph_eq (N a u).1 l.1, mul_assoc]
  --> ⊢ E + ∑ a ∈ range (D_len i w p b), (1 + 3 * (7 + 22 * |Rn.pr m i w p b a|) + |D_fc m i w p (Q_x (D_nn m i p) k) * (Rn.pr m i w p b a * pn (D_ent i w p b a) (Q_x n k))| * E') ≤ E + 950 + 2.93 * E'
  simp only [abs_mul]; grw [H.fc p w k, abs_pn (node_mem ..)]; simp [sum_add_distrib, ← mul_sum, ← sum_mul]; grw [S, P.2.2]; /-> ⊢ E + (↑34 + 3 * (↑34 * 7 + 22 * 2.9) + 1.01 * 2.9 * E') ≤ E + 950 + 2.93 * E' -/ linarith only [‹0 ≤ E'›]
variable (hp : p < 16)
include hp

theorem cut (hj : j ≤ m) (hu : u < D_cnt j (D_dim m i (p + 1))) (hv : v < D_cnt (m - j) (D_dim m i p)) :
    Ap (MM m i (D_off m i (6 * p + j) + (D_cnt j (D_dim m i (p + 1)) * v + u))) (AA m (D_dim m i p) (JJ m i 0 p 1) (T0 m i (6 * p)) j u v) (475 * (3 ^ j - 1)) := by
  have L := H.le; have := H.dim p; have := H.dim (p + 1)
  --> L : m < 5 ∧ 2 ≤ m ∧ i < 110;  this✝ : D_dim m i p ≤ D_B m;  this : D_dim m i (p + 1) ≤ D_B m
  have W (j) (l : j < 5) : D_wd m i (6 * p + j) = D_cnt j (D_dim m i (p + 1)) := by simp only [D_wd, @divmod j 6 p (by omega), if_neg l.ne, min_eq_right (α := ℕ) (b := p + 1) hp]
  induction j generalizing u v with
  --> hj : 0 ≤ m;  hu : u < D_cnt 0 (D_dim m i (p + 1));  hv : v < D_cnt (m - 0) (D_dim m i p)
  --> ⊢ Ap (MM m i (D_off m i (6 * p + 0) + (D_cnt 0 (D_dim m i (p + 1)) * v + u))) (AA m (D_dim m i p) (JJ m i 0 p 1) (T0 m i (6 * p)) 0 u v) (475 * (3 ^ 0 - 1))
  | zero => simp_all [AA, T0, ap_self]
  | succ j r =>
    --> r : ∀ {u v : ℕ}, j ≤ m → u < D_cnt j (D_dim m i (p + 1)) → v < D_cnt (m - j) (D_dim m i p) → Ap (MM m i (D_off m i (6 * p + j) + (D_cnt j (D_dim m i (p + 1)) * v + u))) (AA m (D_dim m i p) (JJ m i 0 p 1) (T0 m i (6 * p)) j u v) (475 * (3 ^ j - 1))
    --> hj : j + 1 ≤ m;  hu : u < D_cnt (j + 1) (D_dim m i (p + 1))
    --> hv : v < D_cnt (m - (j + 1)) (D_dim m i p)
    --> ⊢ Ap (MM m i (D_off m i (6 * p + (j + 1)) + (D_cnt (j + 1) (D_dim m i (p + 1)) * v + u))) (AA m (D_dim m i p) (JJ m i 0 p 1) (T0 m i (6 * p)) (j + 1) u v) (475 * (3 ^ (j + 1) - 1))
    have z := @divmod (j + 1) 6 p (by omega); have n : j + 1 ≠ 5 ∧ j + 1 - 4 = 0 := by omega
    --> z : (6 * p + (j + 1)) / 6 = p ∧ (6 * p + (j + 1)) % 6 = j + 1
    have D := H.dec p (6 * p + (j + 1)) hv hu ⟨by omega, by simp only [D_size, W (j + 1) (by omega), z, if_neg n.1, if_pos hj, and_self]⟩
    --> D : have q := D_off m i (6 * p + (j + 1)) + (D_cnt (j + 1) (D_dim m i (p + 1)) * v + u); have S := Mq.S m i q; ¬S % 128 ≤ q % 64 ∧ Mq.z m i q = 6 * p + (j + 1) ∧ Mq.n m i q = D_nn m i p ∧ D_wd m i (6 * p + (j + 1)) = D_cnt (j + 1) (D_dim m i (p + 1)) ∧ S / 137438953472 + Mq.t m i q / D_cnt (j + 1) (D_dim m i (p + 1)) = v ∧ Mq.t m i q % D_cnt (j + 1) (D_dim m i (p + 1)) = u
    have d := dig_lt H.h L.1 hu j; have P := H.short hp d.1 0 two_pos; dsimp only at D
    --> d : D_dig (j + 1) u j < D_dim m i (p + 1) ∧ D_div (j + 1) u j < D_cnt (j + 1 - 1) (D_dim m i (p + 1))
    --> P : Rn.pk m i (32 * D_dig (j + 1) u j + (2 * p + 0)) / 128 = D_row i 0 p (D_dig (j + 1) u j) ∧ Rn.pk m i (32 * D_dig (j + 1) u j + (2 * p + 0)) % 128 = D_len i 0 p (D_dig (j + 1) u j) ∧ D_len i 0 p (D_dig (j + 1) u j) ≤ 34
    simp only [↓MM_eq, Mq.body, Mq.hd, Mq.cell, Mq.sums, Mq.add, Mq.kind, Mq.y0, Mq.W0, Mq.x0, Mq.k, Mq.w, Mq.L, Mq.j, Mq.p, D, z, n, ↓reduceIte, sum_range_one, Nat.reduceMod, Nat.reduceDiv, Nat.reduceEqDiff,
      false_and, or_true, one_pos, Nat.succ_le_of_lt (H.nodes hp).2.2, and_self, Nat.add_sub_cancel, ← D_dig.eq_1, P]
    rw [S7_eq _ (by omega)]; simp only [Mq.add.tm, Mq.kind, Mq.rest, Mq.hop, Mq.base, Mq.o, Mq.w, Mq.W0, Mq.L, Mq.j, Mq.p, D, z, n, ↓tm_eq, ↓reduceIte, sum_range_one, Nat.reduceMod, Nat.reduceDiv, Nat.sub_self, mul_zero, ← D_dig.eq_1, P]
    refine (H.add (t := 0) (k := 0) (c := 32 * D_dig (j + 1) u j + (2 * p + 0)) (E' := 475 * (3 ^ j - 1)) (f := fun a ↦ AA m (D_dim m i p) (JJ m i 0 p 1) (T0 m i (6 * p)) j (D_div (j + 1) u j) (D_mul (m - (j + 1)) v a)) 0 0 d.1 ap_zero.bp
      (by bound) (by omega) (fun a (_ : _ < D_dim m i p) _ _ ↦ Ap.wp ?_) (by simp)).mono ?_ ?_
    rotate_left; simp [AA, Q_x]; simp only [Pi.zero_apply, sum_const_zero]; push_cast; /-> ⊢ 0 + 950 + 2.93 * (475 * (3 ^ j - 1)) + 0 ≤ 475 * (3 ^ (j + 1) - 1) -/ linarith only [show (1 : ℝ) ≤ 3 ^ j by bound, pow_succ (3 : ℝ) j]
    --> a : ℕ;  x✝² : D_row i 0 p (D_dig (j + 1) u j) + a < D_dim m i p;  x✝¹ : ℝ
    --> x✝ : |x✝¹| * 1073741824 ≤ ↑(Rn.Jm m i (Rn.B m i * (32 * D_dig (j + 1) u j + (2 * p + 0)) + a))
    --> ⊢ (long)
    rw [if_pos (by grind [D_B])]; apply Ap.gd; convert r (by omega) d.2 ((mul_lt H.h L.1 hv (D_row i 0 p (D_dig (j + 1) u j) + a)).trans_eq (by congr; omega)) using 2
    --> ⊢ D_off m i (6 * p + (j + 1) + 0 - 1) + (0 + 0) + 0 + (1 - 0) * (D_Dig (4 * (D_at (j + 1) + u) + j) / 128) + D_wd m i (6 * p + (j + 1) - 1) * D_Mul (128 * (D_at (m - (j + 1)) + v + 0 * (D_Dig (4 * (D_at (j + 1) + u) + j) / 128)) + D_row i 0 p (D_dig (j + 1) u j) + a) = D_off m i (6 * p + j) + (D_cnt j (D_dim m i (p + 1)) * D_mul (m - (j + 1)) v (D_row i 0 p (D_dig (j + 1) u j) + a) + D_div (j + 1) u j)
    simp [← W j (by omega), D_mul, D_div, add_assoc, add_comm (_ / 128)]

variable (he : e < D_cnt m (D_dim m i (p + 1)))
include he

theorem dec5 (w k) (l : w ≤ m ∧ k < D_nn m i p + 3 := by omega) : let q := loc m i p e w k; MM m i q = (if Mq.hd m i q = 0 ∧ 0 < k ∧ k ≤ D_nn m i p then Mq.x0 m i q else Mq.cell m i q e) ∧
    Mq.z m i q = 6 * p + 5 ∧ Mq.p m i q = p ∧ Mq.j m i q = 5 ∧ Mq.n m i q = D_nn m i p ∧ Mq.nw m i q = D_nn m i p + 3 ∧ Mq.w m i q = w ∧ Mq.k m i q = k := by
  have z := @divmod 5 6 p (by omega); have := H.nodes hp; have := H.le
  --> z : (6 * p + 5) / 6 = p ∧ (6 * p + 5) % 6 = 5
  --> this✝ : D_nn m i p < 25 ∧ (2 ≤ D_gg m i p ∧ 2 * D_nn m i p + D_gg m i p < 47) ∧ 0 < D_nn m i p
  --> this : m < 5 ∧ 2 ≤ m ∧ i < 110
  have D := H.dec (u := (D_nn m i p + 3) * w + k) (w := (D_nn m i p + 3) * (m + 1)) p (6 * p + 5) he (by grw [mul_add, l.1]; omega) ⟨by omega, by simp only [D_size, D_wd, z, if_true, and_self]⟩
  --> D : have q := D_off m i (6 * p + 5) + ((D_nn m i p + 3) * (m + 1) * e + ((D_nn m i p + 3) * w + k)); have S := Mq.S m i q; ¬S % 128 ≤ q % 64 ∧ Mq.z m i q = 6 * p + 5 ∧ Mq.n m i q = D_nn m i p ∧ D_wd m i (6 * p + 5) = (D_nn m i p + 3) * (m + 1) ∧ S / 137438953472 + Mq.t m i q / ((D_nn m i p + 3) * (m + 1)) = e ∧ Mq.t m i q % ((D_nn m i p + 3) * (m + 1)) = (D_nn m i p + 3) * w + k
  rw [← loc] at D; dsimp only at D
  --> D : ¬Mq.S m i (loc m i p e w k) % 128 ≤ loc m i p e w k % 64 ∧ Mq.z m i (loc m i p e w k) = 6 * p + 5 ∧ Mq.n m i (loc m i p e w k) = D_nn m i p ∧ … ∧ Mq.S m i (loc m i p e w k) / 137438953472 + Mq.t m i (loc m i p e w k) / ((D_nn m i p + 3) * (m + 1)) = e ∧ Mq.t m i (loc m i p e w k) % ((D_nn m i p + 3) * (m + 1)) = (D_nn m i p + 3) * w + k
  simp only [MM_eq, Mq.body, Mq.p, Mq.j, Mq.nw, Mq.w, Mq.k, Mq.L, D, z, if_true, if_false, sum_range_one, Rn.lay, @divmod (D_nn m i p) 32 _ (by omega), divmod _ l.2, @divmod k 32 _ (by omega), @divmod w 8 _ (by omega), and_self]
theorem val (hk : k < D_nn m i p) (w) (l : w ≤ m := by omega) : let q := loc m i p e w (k + 1)
    MM m i q = if Mq.hd m i q = 0 then Mq.x0 m i q else if w = 1 then Mq.cum m i q e (q - (k + 1 + (D_nn m i p + 3))) k else Mq.sums m i q e k := by simp [H.dec5 hp he w (k + 1), Mq.cell, hk]
theorem err (w) (l : w ≤ m := by omega) : let q := loc m i p e w (D_nn m i p + 1); MM m i q = if w = 1 then 0 else Mq.side m i q e (if 2 < w then Mq.x0 m i q else 0) := by
  simp [H.dec5 hp he w (D_nn m i p + 1), Mq.cell]
theorem hd (w k) (l : w ≠ 1 ∧ w ≤ m ∧ k ≤ D_nn m i p := by omega) : Mq.hd m i (loc m i p e w (k + 1)) = MM m i (loc m i p e w 0) := by
  simp only [Mq.hd, H.dec5 hp he w (k + 1), if_true, if_neg l.1, sum_range_one]; /-> ⊢ (if loc m i p e w (k + 1) - (k + 1 + 0) < loc m i p e w (k + 1) then MM m i (loc m i p e w (k + 1) - (k + 1 + 0)) else 18446744073709551615) = MM m i (loc m i p e w 0) -/ exact back (by unfold loc; omega) (by omega)
theorem tot (hk : k < D_nn m i p) (w) (l : w ≤ m) (h : MM m i (loc m i p e w (D_nn m i p + 2)) ≤ ZERO) :
    D_mag (MM m i (loc m i p e w (k + 1))) + (if w = 0 then 0 else MM m i (loc m i p e w (D_nn m i p + 1))) ≤ MM m i (loc m i p e w (D_nn m i p + 2)) := by
  have D := H.dec5 hp he w (D_nn m i p + 2); generalize o : loc m i p e w (_ + 2) = q at *; have := H.nodes hp
  --> q : ℕ;  o : loc m i p e w (D_nn m i p + 2) = q;  h : MM m i q ≤ 3458764513820540928
  --> D : have q := q; (MM m i q = if Mq.hd m i q = 0 ∧ 0 < D_nn m i p + 2 ∧ D_nn m i p + 2 ≤ D_nn m i p then Mq.x0 m i q else Mq.cell m i q e) ∧ Mq.z m i q = 6 * p + 5 ∧ Mq.p m i q = p ∧ Mq.j m i q = 5 ∧ Mq.n m i q = D_nn m i p ∧ Mq.nw m i q = D_nn m i p + 3 ∧ Mq.w m i q = w ∧ Mq.k m i q = D_nn m i p + 2
  --> this : D_nn m i p < 25 ∧ (2 ≤ D_gg m i p ∧ 2 * D_nn m i p + D_gg m i p < 47) ∧ 0 < D_nn m i p
  --> ⊢ … ≤ MM m i q
  have E : MM m i q = Mq.peak m i q e (loc m i p e w 1) + if w = 0 then 0 else MM m i (loc m i p e w (D_nn m i p + 1)) := by
    rw [D.1, Mq.cell, Mq.old, back (a := loc m i p e w (D_nn m i p + 1)) (by grind [loc]) one_pos]; simp [D, show q - (D_nn m i p + 1) = loc m i p e w 1 by grind [loc], add_ite]
  rw [E] at h ⊢; gcongr; replace h := le_of_add_le_left h; revert h; simp only [Mq.peak, D]; rw [S7_eq _ (by omega)]; grw [← single_le_sum_of_canonicallyOrdered (mem_range.2 hk)]
  simp only [Mq.peak.tm, sum_range_one]; rw [show _ + k = loc m i p e w (k + 1) by grind [loc], if_pos (c := loc m i p e w (k + 1) < q) (by grind [loc]), D_mag]
  generalize (max (_ - _) _ : ℕ) = x; clear * -; /-> x : ℕ  ⊢ x + (max (MM m i (loc m i p e w (k + 1))) (6917529027641081856 - MM m i (loc m i p e w (k + 1))) - (3458764513820540928 + x)) ≤ 3458764513820540928 → MM m i (loc m i p e w (k + 1)) - 3458764513820540928 + (3458764513820540928 - MM m i (loc m i p e w (k + 1))) ≤ x + (max (MM m i (loc m i p e w (k + 1))) (6917529027641081856 - MM m i (loc m i p e w (k + 1))) - (3458764513820540928 + x)) -/ omega
theorem cum (l : k ≤ D_nn m i p) (h : Mq.n m i q = D_nn m i p) (o : a = loc m i p e 0 0) : Ap (Mq.cum m i q b a k) (TT m i p (Q_x (D_nn m i p) k) e) 80 ∧ Ap (MM m i (loc m i p e 1 0)) (T0 m i (6 * p + m) e) 0 := by
  have := H.le; have A : Ap (MM m i (loc m i p e 1 0)) (T0 m i (6 * p + m) e) 0 := by simp [H.dec5 hp he 1 0, Mq.cell]; /-> this : m < 5 ∧ 2 ≤ m ∧ i < 110  ⊢ Ap (Mq.old m i (loc m i p e 1 0) e (D_off m i (6 * p + m) + e)) (T0 m i (6 * p + m) e) 0 -/ exact ap_self.gd
  --> this : m < 5 ∧ 2 ≤ m ∧ i < 110
  refine ⟨?_, A⟩; have := H.nodes hp; have d := @divmod k 33 (D_nn m i p) (by omega); simp only [Mq.cum, Mq.nw, h]; rw [S7_eq _ (by omega)]
  --> this : D_nn m i p < 25 ∧ (2 ≤ D_gg m i p ∧ 2 * D_nn m i p + D_gg m i p < 47) ∧ 0 < D_nn m i p
  --> d : (33 * D_nn m i p + k) / 33 = D_nn m i p ∧ (33 * D_nn m i p + k) % 33 = k
  --> ⊢ Ap (D_dot (if a + (D_nn m i p + 3) < q then ∑ x ∈ range 1, MM m i (a + (D_nn m i p + 3)) else 18446744073709551615) (∑ a_1 ∈ range (D_nn m i p), Mq.cum.tm m i q b a k a_1) (∑ x ∈ range 1, D_cu (33 * D_nn m i p + k))) (TT m i p (Q_x (D_nn m i p) k) e) 80
  simp only [Mq.cum.tm, ↓tm_eq, sum_range_one, h, show a + (D_nn m i p + 3) = loc m i p e 1 0 ∧ ∀ k, a + 1 + k = loc m i p e 0 (k + 1) by grind [loc]]; delta D_cu; rw [d.1, d.2, Q_ccs, Nat.add_sub_cancel]
  --> ⊢ Ap (D_dot (if loc m i p e 1 0 < q then MM m i (loc m i p e 1 0) else 18446744073709551615) (∑ a ∈ range (D_nn m i p), D_tm (Q_cc (1056 * D_nn m i p + 32 * k + a)) (if loc m i p e 0 (a + 1) < q then MM m i (loc m i p e 0 (a + 1)) else 18446744073709551615)) (∑ b ∈ range (D_nn m i p), Q_cc (1056 * D_nn m i p + 32 * k + b) / 2)) (TT m i p (Q_x (D_nn m i p) k) e) 80
  exact (A.gd.lin (Q_cum _ k) _ fun a _ ↦ ⟨by simp (disch := omega) only [Q_cc, show (1056 * D_nn m i p + 32 * k + a) / 32 = 33 * D_nn m i p + k by omega,
    show (1056 * D_nn m i p + 32 * k + a) / 1056 = D_nn m i p by omega, divmod, if_pos]; congr 2; omega, ap_self.gd⟩).mono rfl (by grw [this.1]; /-> ⊢ 3.1 * ↑25 ≤ 80 -/ norm_num)
theorem fin : |T0 m i (6 * (p + 1)) e - TT m i p 1 e| ≤ 80 * ulp := by
  suffices Ap (MM m i (D_off m i (6 * (p + 1)) + e)) (TT m i p (Q_x (D_nn m i p) (D_nn m i p)) e) 80 by
    --> this : Ap (MM m i (D_off m i (6 * (p + 1)) + e)) (TT m i p (Q_x (D_nn m i p) (D_nn m i p)) e) 80
    simp [Q_x] at this; /-> this : Ap (MM m i (D_off m i (6 * (p + 1)) + e)) (TT m i p 1 e) 80 -/ exact this (by delta MM; /-> ⊢ D_run.M m (Rn.B m i) (Rn.N m i) (Rn.fc m i) (Rn.pk m i) (Rn.J m i) (Rn.Js m i) (Rn.Jm m i) (D_off m i) (D_wd m i) (D_ka i) (Rn.sg m i) (Rn.lay m i) (D_at m) (D_at (m - 1)) (Rn.most m i) (Rn.ta m i) (D_off m i (6 * (p + 1)) + e) ≤ 6917529027641081856 -/ exact ((chk (chk H.run).2.2.1 p hp).2.1 e he).2.1)
  have D := H.dec p (6 * (p + 1)) he one_pos ⟨by omega, by simp [D_size, D_wd]⟩; simp only [one_mul, add_zero, Nat.div_one] at D
  --> D : ¬Mq.S m i (D_off m i (6 * (p + 1)) + e) % 128 ≤ (D_off m i (6 * (p + 1)) + e) % 64 ∧ Mq.z m i (D_off m i (6 * (p + 1)) + e) = 6 * (p + 1) ∧ Mq.n m i (D_off m i (6 * (p + 1)) + e) = D_nn m i p ∧ D_wd m i (6 * (p + 1)) = 1 ∧ Mq.S m i (D_off m i (6 * (p + 1)) + e) / 137438953472 + Mq.t m i (D_off m i (6 * (p + 1)) + e) = e ∧ Mq.t m i (D_off m i (6 * (p + 1)) + e) % 1 = 0
  simp [MM_eq, Mq.body, Mq.hd, Mq.cell, Mq.j, Mq.nw, D]; /-> ⊢ Ap (Mq.cum m i (D_off m i (6 * (p + 1)) + e) (Mq.S m i (D_off m i (6 * (p + 1)) + e) / 137438953472 + Mq.L m i (D_off m i (6 * (p + 1)) + e) / 32 / 8) (D_off m i (6 * (p + 1) - 1) + (D_nn m i p + 3) * (m + 1) * e) (D_nn m i p)) … 80 -/ exact (H.cum hp he le_rfl D.2.2.1 (by simp [loc]; rfl)).1
theorem small (hk : k < D_nn m i p) : MM m i (loc m i p e 0 (k + 1)) ≤ MAX ∧ (MM m i (loc m i p e 0 (D_nn m i p + 2)) = 0 → F0 m i p e k = 0) := by
  have a : MM m i (Rn.loc m i p e (D_nn m i p + 2)) ≤ ZERO := by delta MM; /-> ⊢ D_run.M m (Rn.B m i) (Rn.N m i) (Rn.fc m i) (Rn.pk m i) (Rn.J m i) (Rn.Js m i) (Rn.Jm m i) (D_off m i) (D_wd m i) (D_ka i) (Rn.sg m i) (Rn.lay m i) (D_at m) (D_at (m - 1)) (Rn.most m i) (Rn.ta m i) (Rn.loc m i p e (D_nn m i p + 2)) ≤ 3458764513820540928 -/ exact ((chk (chk H.run).2.2.1 p hp).2.1 e he).2.2.1
  rw [loc_eq] at a; have := H.tot hp he hk 0 (by simp) a; rw [D_mag] at this; /-> a : MM m i (loc m i p e 0 (D_nn m i p + 2)) ≤ 3458764513820540928;  this : (MM m i (loc m i p e 0 (k + 1)) - 3458764513820540928 + (3458764513820540928 - MM m i (loc m i p e 0 (k + 1))) + if 0 = 0 then 0 else MM m i (loc m i p e 0 (D_nn m i p + 1))) ≤ MM m i (loc m i p e 0 (D_nn m i p + 2)) -/ exact ⟨by omega, fun _ ↦ .trans (congrArg Q_val (by omega)) val_Z⟩
theorem mid (hk : k < D_nn m i p) : Ap (MM m i (loc m i p e 1 (k + 1))) (TT m i p (Q_x (D_nn m i p) k) e) 80 := by
  have := H.le; have D := (H.dec5 hp he 1 (k + 1)).2; rw [H.val hp he hk 1, if_pos rfl]; split_ifs with a; swap; exact (H.cum hp he hk.le D.2.2.2.1 (by unfold loc; omega)).1
  --> this : m < 5 ∧ 2 ≤ m ∧ i < 110
  --> D : Mq.z m i (loc m i p e 1 (k + 1)) = 6 * p + 5 ∧ Mq.p m i (loc m i p e 1 (k + 1)) = p ∧ Mq.j m i (loc m i p e 1 (k + 1)) = 5 ∧ Mq.n m i (loc m i p e 1 (k + 1)) = D_nn m i p ∧ Mq.nw m i (loc m i p e 1 (k + 1)) = D_nn m i p + 3 ∧ Mq.w m i (loc m i p e 1 (k + 1)) = 1 ∧ Mq.k m i (loc m i p e 1 (k + 1)) = k + 1
  --> a : Mq.hd m i (loc m i p e 1 (k + 1)) = 0
  --> ⊢ Ap (Mq.x0 m i (loc m i p e 1 (k + 1))) (TT m i p (Q_x (D_nn m i p) k) e) 80
  simp only [Mq.hd, Mq.x0, D, if_true, sum_range_one] at a ⊢; rw [back (a := loc m i p e 0 (D_nn m i p + 2)) (by unfold loc; omega) (by simp)] at a
  --> a : MM m i (loc m i p e 0 (D_nn m i p + 2)) = 0
  --> ⊢ Ap (if 1 = 0 ∨ 1 = 2 then 3458764513820540928 else if loc m i p e 1 (k + 1) - (k + 1) < loc m i p e 1 (k + 1) then MM m i (loc m i p e 1 (k + 1) - (k + 1)) else 18446744073709551615) (TT m i p (Q_x (D_nn m i p) k) e) 80
  rw [if_neg (by simp), back (a := loc m i p e 1 0) (by unfold loc; omega) (by simp), TT, sum_eq_zero fun k l ↦ by simp [(H.small hp he (mem_range.1 l)).2 a], add_zero]
  --> ⊢ Ap (MM m i (loc m i p e 1 0)) (T0 m i (6 * p + m) e) 80
  exact (H.cum (b := 0) hp he hk.le D.2.2.2.1 rfl).2.mono rfl (by simp)
theorem slot (hk : k < D_nn m i p) (w b) {P} [Decidable P] {E₁} (hx : Bp x d y E) (hf : Rw m i p k r f E₁) (hg : if 2 < w then Rw m i p k (r + (w - 2)) g E' else g = 0)
    (l : w ≠ 1 ∧ w ≤ m ∧ b < m ∧ 0 < r ∧ r + (w - 2) ≤ m) (_ : 0 ≤ E₁) (_ : 0 ≤ E') (hP : P → j = 0)
    (hj : let h := MM m i (loc m i p e w 0); (if 0 < w then h else if b = 1 then h % 64 else if b = 2 then h / 64 % 64 else h / 4096) = j) : let q := loc m i p e w (k + 1)
    Bp (if P then x else Mq.add m i q e k x j (Mq.y0 m i q e k + b) (Mq.base m i q e k + (D_nn m i p + 3) * r)) (d + Mq.meta m i (loc m i p e w (D_nn m i p + 1)) e u b r)
      (y + sl m (D_dim m i (p + 1)) (JJ m i 1 p (Q_x (D_nn m i p) k)) (f + D_ep m i p • g) b e) (E + 950 + 2.93 * (E₁ + 1 + E')) := by
  have L := H.le; have := H.dim (p + 1); have d := dig_lt H.h L.1 he b; have S := H.short hp d.1 1 one_lt_two
  --> hx : Bp x d✝ y E;  L : m < 5 ∧ 2 ≤ m ∧ i < 110;  this : D_dim m i (p + 1) ≤ D_B m
  --> d : D_dig m e b < D_dim m i (p + 1) ∧ D_div m e b < D_cnt (m - 1) (D_dim m i (p + 1))
  --> S : Rn.pk m i (32 * D_dig m e b + (2 * p + 1)) / 128 = D_row i 1 p (D_dig m e b) ∧ Rn.pk m i (32 * D_dig m e b + (2 * p + 1)) % 128 = D_len i 1 p (D_dig m e b) ∧ D_len i 1 p (D_dig m e b) ≤ 34
  --> ⊢ let q := loc m i p e w (k + 1); Bp … (d✝ + …) … (E + 950 + 2.93 * (E₁ + 1 + E'))
  have D := And.intro (H.dec5 hp he w (k + 1)).2 (H.dec5 hp he w (D_nn m i p + 1)).2; dsimp only at hj
  --> hj : (if 0 < w then MM m i (loc m i p e w 0) else if b = 1 then MM m i (loc m i p e w 0) % 64 else if b = 2 then MM m i (loc m i p e w 0) / 64 % 64 else MM m i (loc m i p e w 0) / 4096) = j
  simp only [Mq.add, Mq.meta, Mq.kind, Mq.y0, D, ↓reduceIte, sum_range_one, Nat.reduceEqDiff, Nat.reduceSub, ← D_dig.eq_1, S]; rw [S7_eq _ (by omega), S7_eq _ (by omega)]
  refine .skip ?_ fun a b ↦ by rw [hP a, Js_eq (by simp) (by simp [Rn.B])]; simp [D_dot, b]
  simp only [Mq.add.tm, Mq.meta.tm, Mq.V0, Mq.kind, Mq.rest, Mq.hop, Mq.base, Mq.o, D, ↓tm_eq, ↓reduceIte, sum_range_one, Nat.reduceEqDiff, Nat.reduceSub, ← D_dig.eq_1, ← D_div.eq_1, S, H.hd hp he w (D_nn m i p), hj,
    Nat.add_sub_cancel, one_mul, add_assoc (128 * _), ← D_mul.eq_1]
  refine H.add (f := fun a ↦ (f + D_ep m i p • g) (D_mul (m - 1) (D_div m e b) a)) 1 _ d.1 hx (by positivity) (by omega) fun a _ _ o ↦ Bp.wp ?_ o
  --> a : ℕ;  x✝¹ : D_row i 1 p (D_dig m e b) + a < D_dim m i (p + 1)
  --> o : |x✝| * 1073741824 ≤ ↑(Rn.Jm m i (Rn.B m i * (32 * D_dig m e b + (2 * p + 1)) + a))  ⊢ (long)
  have he := sl_lt H.h L.1 he b (D_row i 1 p (D_dig m e b) + a); generalize D_mul _ _ _ = e' at he ⊢
  --> e' : ℕ;  he : e' < D_cnt m (D_dim m i (p + 1))  ⊢ (long)
  have R {r f E} (h : Rw m i p k r f E) (l : 0 < r ∧ r ≤ m) : Bp (if a < j then MM m i (loc m i p e' r (k + 1)) else ZERO) (MM m i (loc m i p e' r (D_nn m i p + 1 + if a < j then 0 else 1))) (f e') E := by
    split; /-> h✝ : a < j  ⊢ Bp (MM m i (loc m i p e' r (k + 1))) (MM m i (loc m i p e' r (D_nn m i p + 1 + 0))) (f e') E -/ exacts [h _ he, (h _ he).tot fun o ↦ by simpa [l.1.ne'] using H.tot hp he hk r l.2 o]
  split_ifs at hg with o
  --> o : 2 < w;  hg : Rw m i p k (r + (w - 2)) g E'  ⊢ (long)
  · simp only [Nat.mul_eq_zero, show w - 2 ≠ 0 by omega, Nat.reduceEqDiff, false_or, if_false]
    refine (((R hf (by omega)).gd ?_ ?_).mix ((R hg (by omega)).gd ?_ ?_) (by simp [D_ka]) ‹_›).mono (by rw [D_ep, if_neg (by omega)]; simp) le_rfl <;> (unfold loc; ring)
  --> o : ¬2 < w;  hg : g = 0  ⊢ (long)
  simp only [show w - 2 = 0 by omega, mul_zero, true_or, if_true]; refine ((R hf (by omega)).gd ?_ ?_).mono (by simp [hg]) (by linarith only [‹0 ≤ E'›]) <;> (unfold loc; ring)
theorem node (hk : k < D_nn m i p) : let ξ := Q_x (D_nn m i p) k; let d := MM m i (loc m i p e 0 (D_nn m i p + 1)); d ≤ ZERO →
    |F0 m i p e k - D_fc m i 3 p ξ * FF m (D_dim m i (p + 1)) (JJ m i 1 p ξ) (TT m i p ξ) (D_ep m i p) e| ≤ (3.1 + Rn.wm m i p * (391 * (4 ^ m - 4.5)) + Rn.wm m i p * d) * ulp := by
  intro ξ d o; have L := H.le; have p4 (j : ℕ) : (1 : ℝ) ≤ 4 ^ j := by bound
  --> ξ : ℝ;  d : ℕ;  o : d ≤ 3458764513820540928;  L : m < 5 ∧ 2 ≤ m ∧ i < 110
  let D := DD m (D_dim m i (p + 1)) (JJ m i 1 p ξ) (TT m i p ξ) (D_ep m i p)
  have A (j) (l : j + 1 < m) : Rw m i p k (j + 2) (D (j + 1)) (400 * (4 ^ (j + 1) - 1)) := by
    induction j using Nat.strong_induction_on with | _ j r => ?_
    --> r : ∀ m_1 < j, m_1 + 1 < m → Rw m i p k (m_1 + 2) (D (m_1 + 1)) (400 * (4 ^ (m_1 + 1) - 1))
    intro e he; have S := And.intro (H.dec5 hp he (j + 2) (k + 1)).2 (H.dec5 hp he (j + 2) (D_nn m i p + 1)).2
    --> he✝ : e✝ < D_cnt m (D_dim m i (p + 1))
    --> ⊢ Bp (MM m i (loc m i p e (j + 2) (k + 1))) (MM m i (loc m i p e (j + 2) (D_nn m i p + 1))) (D (j + 1) e) (400 * (4 ^ (j + 1) - 1))
    simp only [H.val hp he hk (j + 2), H.err hp he (j + 2), Mq.sums, Mq.side, Mq.kind, S, Nat.reduceEqDiff, ↓reduceIte, Nat.add_sub_cancel, H.hd hp he (j + 2) k]
    refine (H.slot (y := D j e) (g := D j) (E := 400 * (4 ^ j - 1)) (E' := 400 * (4 ^ j - 1)) (r := 1) hp he hk _ _ ?_ (fun e he ↦ by rw [H.err hp he 1]; exact (H.mid hp he hk).bp) ?_
      (by omega) (by simp) (by bound) id (by simp)).mono rfl (by rw [pow_succ]; linarith only [p4 j]) <;> obtain _ | j := j
    --> r : ∀ m_1 < 0, m_1 + 1 < m → Rw m i p k (m_1 + 2) (D (m_1 + 1)) (400 * (4 ^ (m_1 + 1) - 1))
    --> l : 0 + 1 < m
    --> ⊢ Bp (Mq.x0 m i (loc m i p e (0 + 2) (k + 1))) (if 2 < 0 + 2 then Mq.x0 m i (loc m i p e (0 + 2) (D_nn m i p + 1)) else 0) (D 0 e) (400 * (4 ^ 0 - 1))
    · simpa [Mq.x0, S, D, DD] using ap_zero.bp
    --> r : ∀ m_1 < j + 1, m_1 + 1 < m → Rw m i p k (m_1 + 2) (D (m_1 + 1)) (400 * (4 ^ (m_1 + 1) - 1))
    --> l : j + 1 + 1 < m
    --> ⊢ Bp (Mq.x0 m i (loc m i p e (j + 1 + 2) (k + 1))) (if 2 < j + 1 + 2 then Mq.x0 m i (loc m i p e (j + 1 + 2) (D_nn m i p + 1)) else 0) (D (j + 1) e) (400 * (4 ^ (j + 1) - 1))
    · simp (disch := omega) only [Mq.x0, S, if_neg, sum_range_one]; rw [if_pos (c := 2 < _) (by omega), back, back]; exact r j (by omega) (by omega) e he; /-> ⊢ loc m i p e (j + 1 + 2) (D_nn m i p + 1) = loc m i p e (j + 2) (D_nn m i p + 1) + (D_nn m i p + 3) -/ all_goals grind only [loc]
    --> r : ∀ m_1 < 0, m_1 + 1 < m → Rw m i p k (m_1 + 2) (D (m_1 + 1)) (400 * (4 ^ (m_1 + 1) - 1))
    --> l : 0 + 1 < m
    --> ⊢ if 2 < 0 + 2 then Rw m i p k (1 + (0 + 2 - 2)) (D 0) (400 * (4 ^ 0 - 1)) else D 0 = 0
    · rfl
    --> r : ∀ m_1 < j + 1, m_1 + 1 < m → Rw m i p k (m_1 + 2) (D (m_1 + 1)) (400 * (4 ^ (m_1 + 1) - 1))
    --> l : j + 1 + 1 < m
    --> ⊢ if 2 < j + 1 + 2 then Rw m i p k (1 + (j + 1 + 2 - 2)) (D (j + 1)) (400 * (4 ^ (j + 1) - 1)) else D (j + 1) = 0
    simpa [add_comm 1] using r j (by omega) (by omega)
  have J {x d y E P} [Decidable P] (j) {h} (l : j + 1 < m) (hx : Bp x d y E) := H.slot (P := P) (j := h) (u := 0) (g := 0) hp he hk 0 (j + 1) hx (A j l) (by simp) (by omega) (by bound) le_rfl
  have S := And.intro (H.dec5 hp he 0 (k + 1)).2 (H.dec5 hp he 0 (D_nn m i p + 1)).2; generalize u : MM m i (loc m i p e 0 0) = h at J
  --> h : ℕ;  u : MM m i (loc m i p e 0 0) = h
  have B : Bp (Mq.der m i (loc m i p e 0 (k + 1)) e k (h % 64) (h / 64 % 64) (h / 4096)) d (FF m (D_dim m i (p + 1)) (JJ m i 1 p ξ) (TT m i p ξ) (D_ep m i p) e) (391 * (4 ^ m - 4.5)) := by
    simp only [d, H.err hp he 0, Mq.der, Mq.side, S, Nat.reduceEqDiff, Nat.reduceLT, ↓reduceIte, ξ]; dsimp only [D, ξ] at J; clear * - J L; obtain ⟨_, _, -⟩ := L
    --> left✝¹ : m < 5;  left✝ : 2 ≤ m  ⊢ (long)
    interval_cases m <;> simp only [Nat.reduceSub, Nat.reduceMod, sum_range_succ, sum_range_zero, Nat.reduceLeDiff, true_or, false_or, if_true]
    --> left✝¹ : 2 < 5;  left✝ : 2 ≤ 2  ⊢ (long)
    map_tacs [refine (J 0 ?_ ap_zero.bp id rfl).mono ?_ ?_; refine (J 1 ?_ (J 0 ?_ ap_zero.bp id rfl) id rfl).mono ?_ ?_; refine (J 2 ?_ (J 1 ?_ (J 0 ?_ ap_zero.bp id rfl) id rfl) id rfl).mono ?_ ?_]
    --> ⊢ 0 + 1 < 2
    all_goals norm_num [FF, sum_range_succ, sl, DD.eq_1]
  have C := (B o).skip (P := h = 0) (D_fc m i 3 p ξ) fun a ↦ by simp [a, Mq.der]
  --> C : Ap (if h = 0 then 3458764513820540928 else D_scale (Q_sm (D_fc m i 3 p ξ)) (Mq.der m i (loc m i p e 0 (k + 1)) e k (h % 64) (h / 64 % 64) (h / 4096))) (D_fc m i 3 p ξ * FF m (D_dim m i (p + 1)) (JJ m i 1 p ξ) (TT m i p ξ) (D_ep m i p) e) (3.1 + |D_fc m i 3 p ξ| * (391 * (4 ^ m - 4.5) + ↑d))
  refine (Ap.mono (v := MM m i _) (by convert C; simp [H.val hp he hk 0, H.hd hp he 0 k, u, Mq.x0, Mq.sums, S, ξ, fc_eq (m := m) (i := i) (k := k) (p := p) (w := 3)]) rfl ?_) (H.small hp he hk).1
  --> ⊢ 3.1 + |D_fc m i 3 p ξ| * (391 * (4 ^ m - 4.5) + ↑d) ≤ … + Rn.wm m i p * ↑d
  grw [← (chk (chk H.run).2.2.1 p hp).2.2.2 k hk, mul_add]; simp only [Rn.fr, if_pos hk, ξ, Nat.cast_zero]; linarith only []; /-> ⊢ 0 ≤ 391 * (4 ^ m - 4.5) -/ grw [← L.2.1] <;> norm_num

end Ok

end AP.Dx
end
end

section -- D.Major
/-! Majorants of mixed moments. -/

open MeasureTheory Finset Numerics

noncomputable section
set_option maxHeartbeats 400000

namespace AP.Dx
open Nx Qx

variable {m n i p q k x b c u S : ℕ} {α β φ y : ℝ} {f j z z' : ℕ → ℝ} {s : Act} {v μ : Act → ℝ}

theorem cos_cvx (e : ℝ) (h : |e| = 1) : ConvexOn ℝ .univ fun x : ℝ ↦ x ^ 2 / 2 + e * x.cos := by
  have d (x : ℝ) := ((hasDerivAt_pow 2 x).div_const 2).fun_add (x.hasDerivAt_cos.const_mul e)
  --> d : ∀ (x : ℝ), HasDerivAt (fun i => i ^ 2 / 2 + e * Real.cos i) (↑2 * x ^ (2 - 1) / 2 + e * -Real.sin x) x
  refine Monotone.convexOn_univ_of_deriv (fun x ↦ (d x).differentiableAt) fun x y k ↦ ?_
  --> x y : ℝ;  k : x ≤ y
  --> ⊢ deriv (fun x => x ^ 2 / 2 + e * Real.cos x) x ≤ deriv (fun x => x ^ 2 / 2 + e * Real.cos x) y
  rw [(d x).deriv, (d y).deriv]; have := x.abs_sin_sub_sin_le y; /-> this : |Real.sin x - Real.sin y| ≤ |x - y|  ⊢ ↑2 * x ^ (2 - 1) / 2 + e * -Real.sin x ≤ ↑2 * y ^ (2 - 1) / 2 + e * -Real.sin y -/ obtain rfl | rfl := eq_or_eq_neg_of_abs_eq h <;> grind
theorem cos_sup (n) (h : φ ∈ Set.Icc α β) : |∑ d ∈ range n, f d * (d * φ).cos| ≤
    max |∑ d ∈ range n, f d * (d * α).cos| |∑ d ∈ range n, f d * (d * β).cos| + (∑ d ∈ range n, |f d| * d ^ 2) * ((β - α) ^ 2 / 8) := by
  obtain ⟨a, b, u, v, e, rfl⟩ := Icc_subset_segment h
  --> a b : ℝ;  u : 0 ≤ a;  v : 0 ≤ b;  e : a + b = 1;  h : a • α + b • β ∈ Set.Icc α β
  --> ⊢ |∑ d ∈ range n, f d * Real.cos (↑d * (a • α + b • β))| ≤ …
  have (x y : ℝ) : |(a * x + b * y).cos - (a * x.cos + b * y.cos)| ≤ (y - x) ^ 2 / 8 := by
    have c (s h) := (cos_cvx s h).2 (x := x) trivial (y := y) trivial u v e; have := c 1 (by simp); have := c (-1) (by simp)
    --> c : ∀ (s : ℝ), |s| = 1 → (fun x => x ^ 2 / 2 + s * Real.cos x) (a • x + b • y) ≤ a • (fun x => x ^ 2 / 2 + s * Real.cos x) x + b • (fun x => x ^ 2 / 2 + s * Real.cos x) y
    --> this✝ : (fun x => x ^ 2 / 2 + 1 * Real.cos x) (a • x + b • y) ≤ a • (fun x => x ^ 2 / 2 + 1 * Real.cos x) x + b • (fun x => x ^ 2 / 2 + 1 * Real.cos x) y
    --> this : (fun x => x ^ 2 / 2 + -1 * Real.cos x) (a • x + b • y) ≤ a • (fun x => x ^ 2 / 2 + -1 * Real.cos x) x + b • (fun x => x ^ 2 / 2 + -1 * Real.cos x) y
    obtain rfl := eq_sub_of_add_eq e; simp only [smul_eq_mul, abs_le] at *; constructor <;> linarith [sq_nonneg ((2 * b - 1) * (y - x))]
  grw [← Convex.combo_le_max _ _ u v e, ← sub_le_iff_le_add']; simp only [smul_eq_mul]; nth_rw 2 [← abs_of_nonneg u, ← abs_of_nonneg v]
  --> ⊢ |∑ x ∈ range n, f x * Real.cos (↑x * (a * α + b * β))| - (|a| * … + |b| * …) ≤ …
  grw [← abs_mul, ← abs_mul, ← abs_add_le, abs_sub_abs_le_abs_sub]; simp only [mul_sum, sum_mul, ← sum_add_distrib, ← sum_sub_distrib]
  --> ⊢ |∑ x ∈ range n, (… - (a * (f x * Real.cos (↑x * α)) + b * (f x * Real.cos (↑x * β))))| ≤ ∑ i ∈ range n, |f i| * ↑i ^ 2 * ((β - α) ^ 2 / 8)
  grw [abs_sum_le_sum_abs]; gcongr with d; convert mul_le_mul_of_nonneg_left (this (d * α) (d * β)) (abs_nonneg (f d)) using 1; rw [← abs_mul]; /-> d : ℕ;  a✝ : d ∈ range n  ⊢ |f d * Real.cos (↑d * (a * α + b * β)) - (a * (f d * Real.cos (↑d * α)) + b * (f d * Real.cos (↑d * β)))| = |f d * (Real.cos (a * (↑d * α) + b * (↑d * β)) - (a * Real.cos (↑d * α) + b * Real.cos (↑d * β)))| -/ all_goals ring_nf

/-- The intensity `t (1 - v)` is the tilted one plus at most `μ`; for `m = 10` it may be `t`. -/
structure Near (m i : ℕ) (v μ : Act → ℝ) : Prop where
  p : (2 ≤ m ∧ m ≤ 4 ∨ m = 10) ∧ i < 110 ∧ BM v ∧ BM μ ∧ ∀ s, 0 ≤ μ s
  le : ∀ s, |N_t i * (Vx.vn 1 i s - v s)| ≤ N_t i * (if m = 10 then |Vx.vn 1 i s| else 0) + μ s ∧ |N_t i * (1 - v s)| ≤ 1.001 * N_t i + μ s

def Up (n i p k S : ℕ) (v μ : Act → ℝ) (U : Fin m → ℕ → Vec) (z : ℕ → ℝ) : Prop := ∀ a ∈ Set.Icc (D_sx n p k) (D_sx n p 0),
  Bd (N_t i) v (fun _ x ↦ x < S) (fun j x ↦ Xp (N_t i) (Vx.vn 1 i) (U j x) a) z (θ μ ((1 + D_ym m i) ^ m) a)

theorem _root_.Numerics.D_tiny_pos : 0 < D_tiny := by norm_num [D_tiny]
theorem _root_.Numerics.D_dr_nonneg (i p) : 0 ≤ D_dr i p := sub_nonneg.2 (Real.one_le_exp (by cont))
theorem abs_vn (h : pan s < 16) : |Vx.vn 1 i s| ≤ D_dr i (pan s) := by
  have (x : ℝ) : |1 - x.exp| ≤ |x|.exp - 1 := by grind [x.add_one_le_exp, |x|.add_one_le_exp, Real.exp_le_exp.2 (le_abs_self x)]
  grw [Vx.vn, this, abs_neg, Nat.cast_one, one_mul, Vx.dg_rt, if_pos h, abs_div, abs_of_pos (V_rt_pos ..), N_f_eq, abs_sum_le_sum_abs, D_dr, V_rt, V_rt]
  --> ⊢ Real.exp ((∑ i_1 ∈ range 14, |N_1 2 i (pan s) i_1 * Q_T i_1 (xi s)|) / (V_r0 i (pan s) * Real.exp (N_H / 4 * xi s))) - 1 ≤ Real.exp ((∑ d ∈ range 14, |N_1 2 i (pan s) d|) / (V_r0 i (pan s) * Real.exp (N_H / 4 * -1))) - 1
  gcongr Real.exp ((∑ _ ∈ _, ?_) / (_ * Real.exp (_ * ?_))) - _; grw [abs_mul, abs_T _ (xi_mem s), mul_one]; /-> ⊢ -1 ≤ xi s -/ exact (xi_mem s).1
theorem cos_anti (h : k ≤ n) : Real.pi / n * k ∈ Set.Icc 0 Real.pi := ⟨by positivity, by grw [mul_comm_div, div_le_one_of_le₀ (Nat.cast_le.2 h) n.cast_nonneg, mul_one]⟩

def Step (m n i p k : ℕ) (u y z : ℝ) : Prop := 0 ≤ u ∧ 0 ≤ y ∧ y ≤ D_ym m i ∧ u * (D_La n i p k * (ψ m y + (if m = 10 then D_dr i p else 0) * y)).exp ≤ z

theorem Up.succ {U} (h : @Up m n i p k S v μ U z) (N : Near m i v μ) (l : p < 16 ∧ k < n) (pos : (∀ x, 0 ≤ z x) ∧ ∀ x, 0 ≤ z' x)
    (hz : ∀ x < S, ∃ u y, Step m n i p k u y (z' x) ∧ z x ≤ u ∧ j x ≤ u * y) (H : ∀ s, pan s = p → ∀ φ ∈ Set.Icc (Real.pi / n * k) (Real.pi / n * (k + 1 : ℕ)), φ.cos = xi s → V_rt i p (Real.pi / n * (k + 1 : ℕ)).cos ≤ V_rt i p (xi s) →
      ∀ n, ∀ x < S, Hull (fun y ↦ x < y ∧ y < S) (fun x ↦ Xp (N_t i) (Vx.vn 1 i) (U n x) s.val) z' (Xp (N_t i) (Vx.vn 1 i) (der s (U n x)) s.val) (j x))
    (_ : ∀ i x, BV (U i x) := by cont) : Up n i p (k + 1) S v μ U z' := by
  obtain ⟨⟨M, -, _, _, _⟩, N⟩ := N; obtain ⟨_, z0⟩ := pos; have : NeZero m := ⟨by omega⟩
  --> N : ∀ (s : Act), |N_t i * (Vx.vn 1 i s - v s)| ≤ (N_t i * if m = 10 then |Vx.vn 1 i s| else 0) + μ s ∧ |N_t i * (1 - v s)| ≤ 1.001 * N_t i + μ s
  --> M : 2 ≤ m ∧ m ≤ 4 ∨ m = 10;  left✝² : BM v;  left✝¹ : BM μ;  right✝ : ∀ (s : Act), 0 ≤ μ s
  --> left✝ : ∀ (x : ℕ), 0 ≤ z x;  z0 : ∀ (x : ℕ), 0 ≤ z' x
  replace hz (x) : ∃ u y, Step m n i p k u y (z' x) ∧ (x < S → z x ≤ u ∧ j x ≤ u * y) := if l : x < S then by simpa [l] using hz x l else ⟨0, 0, by simp [Step, l, z0]⟩
  simp only [Step, and_assoc] at hz; choose u y _ y0 y1 hz zu using hz
  --> u y : ℕ → ℝ;  h✝ : ∀ (x : ℕ), 0 ≤ u x;  y0 : ∀ (x : ℕ), 0 ≤ y x;  y1 : ∀ (x : ℕ), y x ≤ ↑(D_ym m i)
  --> hz : ∀ (x : ℕ), u x * Real.exp (D_La n i p k * (ψ m (y x) + (if m = 10 then D_dr i p else 0) * y x)) ≤ z' x
  --> zu : ∀ x < S, z x ≤ u x ∧ j x ≤ u x * y x
  have c (k) : (clip (D_sx n p k)).val = D_sx n p k := clip_sx l.1 (Real.cos_mem_Icc _)
  have : D_sx n p (k + 1) ≤ D_sx n p k := sx_mono.monotone (Real.antitoneOn_cos (cos_anti l.2.le) (cos_anti l.2) (by gcongr; /-> ⊢ k ≤ k + 1 -/ simp))
  have _ := sub_nonneg.2 this; have _ (x) := ψ_nonneg (m := m) (y0 x)
  --> x✝¹ : 0 ≤ D_sx n p k - D_sx n p (k + 1);  x✝ : ∀ (x : ℕ), 0 ≤ ψ m (y x)
  intro a ⟨a1, a2⟩; obtain e | e := le_total (D_sx n p k) a
  --> a : ℝ;  a1 : D_sx n p (k + 1) ≤ a;  a2 : a ≤ D_sx n p 0;  e : D_sx n p k ≤ a
  --> ⊢ Bd (N_t i) v (fun x x_1 => x_1 < S) (fun j x => Xp (N_t i) (Vx.vn 1 i) (U j x) a) z' (θ μ ((1 + ↑(D_ym m i)) ^ m) a)
  · intro x l; grw [h a ⟨e, a2⟩ x l]; gcongr with n; grw [← hz, ← Real.one_le_exp (by unfold D_La; cont), mul_one]; exact (zu _ (l n)).1
  --> a : ℝ;  a1 : D_sx n p (k + 1) ≤ a;  a2 : a ≤ D_sx n p 0;  e : a ≤ D_sx n p k
  --> ⊢ Bd (N_t i) v (fun x x_1 => x_1 < S) (fun j x => Xp (N_t i) (Vx.vn 1 i) (U j x) a) z' (θ μ ((1 + ↑(D_ym m i)) ^ m) a)
  rw [← c] at a1 e; obtain ⟨a, rfl⟩ : ∃ s : Act, s.val = a := ⟨⟨a, (clip _).2.trans a1, e.trans (clip _).3⟩, rfl⟩
  --> ⊢ Bd (N_t i) v (fun x x_1 => x_1 < S) (fun j x => Xp (N_t i) (Vx.vn 1 i) (U j x) a.val) z' (θ μ ((1 + ↑(D_ym m i)) ^ m) a.val)
  refine cell (z := u) (Λ := 1.001 * N_t i) (D := if m = 10 then D_dr i p else 0) (R := clip (D_sx n p k)) (clip (D_sx n p (k + 1))) y (fun x l ↦ ?_) (fun s ⟨a, b⟩ ↦ ?_)
    (fun x ↦ ⟨by grw [y1], by rw [c, c]; exact hz x⟩) (by cont) a ⟨a1, e⟩
  --> x : Fin m → ℕ;  l : ∀ (i : Fin m), (fun x x_1 => x_1 < S) i (x i)
  --> ⊢ |Ev (N_t i) v fun τ => ∏ i_1, (fun i_2 x => Xp (N_t i) (Vx.vn 1 i) (U i_2 x) (clip (D_sx n p k)).val) i_1 (x i_1) τ| ≤ θ μ ((1 + ↑(D_ym m i)) ^ m) (clip (D_sx n p k)).val * ∏ i, u (x i)
  · grw [c, h _ ⟨le_rfl, sx_mono.monotone (by simp [Real.cos_le_one])⟩ x l]; gcongr; exact (zu _ (l _)).1
  --> a1 : (clip (D_sx n p (k + 1))).val ≤ a✝.val;  a2 : a✝.val ≤ D_sx n p 0
  --> e : a✝.val ≤ (clip (D_sx n p k)).val;  s : Act
  --> x✝ : s.val ∈ Set.Ioo (clip (D_sx n p (k + 1))).val (clip (D_sx n p k)).val
  --> a : (clip (D_sx n p (k + 1))).val < s.val;  b : s.val < (clip (D_sx n p k)).val
  --> ⊢ |N_t i * (Vx.vn 1 i s - v s)| ≤ (1.001 * N_t i * if m = 10 then D_dr i p else 0) + μ s ∧ |N_t i * (1 - v s)| ≤ 1.001 * N_t i + μ s ∧ ∀ (i_1 : Fin m), ∀ x < S, Hull (fun y => x < y ∧ y < S) (fun x => Xp (N_t i) (Vx.vn 1 i) (U i_1 x) s.val) z' (Xp (N_t i) (Vx.vn 1 i) (der s (U i_1 x)) s.val) (u x * y x)
  rw [c] at a b; obtain ⟨φ, o, e⟩ := intermediate_value_Icc' (f := fun φ : ℝ ↦ sx p φ.cos) (by gcongr; simp) (by cont) ⟨a.le, b.le⟩
  --> a : D_sx n p (k + 1) < s.val;  b : s.val < D_sx n p k;  φ : ℝ
  --> o : φ ∈ Set.Icc (Real.pi / ↑n * ↑k) (Real.pi / ↑n * ↑(k + 1))
  --> e : (fun φ => sx p (Real.cos φ)) φ = s.val
  rw [← e] at a b; obtain ⟨rfl, w⟩ := pan_of e.symm ⟨φ.neg_one_le_cos, (sx_mono.lt_iff_lt.1 b).trans_le (Real.cos_le_one _)⟩
  --> w : xi s = Real.cos φ;  h : Up n i (pan s) k S v μ U z;  l : pan s < 16 ∧ k < n
  --> H : ∀ (s_1 : Act), pan s_1 = pan s → ∀ φ ∈ …, Real.cos φ = xi s_1 → V_rt i (pan s) … ≤ V_rt i (pan s) (xi s_1) → ∀ (n : Fin m), ∀ x < S, Hull (fun y => x < y ∧ y < S) (fun x => Xp (N_t i) (Vx.vn 1 i) (U n x) s_1.val) z' (Xp (N_t i) (Vx.vn 1 i) (der s_1 (U n x)) s_1.val) (j x)
  --> hz : ∀ (x : ℕ), u x * Real.exp (D_La n i (pan s) k * (ψ m (y x) + (if m = 10 then D_dr i (pan s) else 0) * y x)) ≤ z' x
  --> c : ∀ (k : ℕ), (clip (D_sx n (pan s) k)).val = D_sx n (pan s) k
  --> this : D_sx n (pan s) (k + 1) ≤ D_sx n (pan s) k;  x✝¹ : 0 ≤ D_sx n (pan s) k - D_sx n (pan s) (k + 1)
  --> a1 : (clip (D_sx n (pan s) (k + 1))).val ≤ a✝.val;  a2 : a✝.val ≤ D_sx n (pan s) 0
  --> e✝ : a✝.val ≤ (clip (D_sx n (pan s) k)).val
  --> x✝ : s.val ∈ Set.Ioo (clip (D_sx n (pan s) (k + 1))).val (clip (D_sx n (pan s) k)).val
  --> b : (fun φ => sx (pan s) (Real.cos φ)) φ < D_sx n (pan s) k
  --> a : D_sx n (pan s) (k + 1) < (fun φ => sx (pan s) (Real.cos φ)) φ
  --> e : (fun φ => sx (pan s) (Real.cos φ)) φ = s.val
  --> ⊢ |N_t i * (Vx.vn 1 i s - v s)| ≤ (1.001 * N_t i * if m = 10 then D_dr i (pan s) else 0) + μ s ∧ …
  refine ⟨?_, (N s).2, fun n x l ↦ (H s rfl φ o w.symm ?_ n x l).mono (fun x ↦ le_rfl) (zu x l).2⟩
  --> ⊢ |N_t i * (Vx.vn 1 i s - v s)| ≤ (1.001 * N_t i * if m = 10 then D_dr i (pan s) else 0) + μ s
  · grw [(N s).1]; gcongr ?_ * ?_ + _; linarith [N_t_pos i]; split_ifs; /-> h✝ : m = 10  ⊢ |Vx.vn 1 i s| ≤ D_dr i (pan s) -/ exacts [abs_vn l.1, le_rfl]
  --> o : φ ∈ Set.Icc (Real.pi / ↑n✝ * ↑k) (Real.pi / ↑n✝ * ↑(k + 1));  h : Up n✝ i (pan s) k S v μ U z
  --> l✝ : pan s < 16 ∧ k < n✝
  --> H : ∀ (s_1 : Act), pan s_1 = pan s → ∀ φ ∈ Set.Icc (Real.pi / ↑n✝ * ↑k) (Real.pi / ↑n✝ * ↑(k + 1)), Real.cos φ = xi s_1 → V_rt i (pan s) (Real.cos (Real.pi / ↑n✝ * ↑(k + 1))) ≤ V_rt i (pan s) (xi s_1) → …
  --> hz : ∀ (x : ℕ), u x * Real.exp (D_La n✝ i (pan s) k * …) ≤ z' x
  --> c : ∀ (k : ℕ), (clip (D_sx n✝ (pan s) k)).val = D_sx n✝ (pan s) k
  --> this : D_sx n✝ (pan s) (k + 1) ≤ D_sx n✝ (pan s) k
  --> x✝¹ : 0 ≤ D_sx n✝ (pan s) k - D_sx n✝ (pan s) (k + 1)
  --> a1 : (clip (D_sx n✝ (pan s) (k + 1))).val ≤ a✝.val;  a2 : a✝.val ≤ D_sx n✝ (pan s) 0
  --> e✝ : a✝.val ≤ (clip (D_sx n✝ (pan s) k)).val
  --> x✝ : s.val ∈ Set.Ioo (clip (D_sx n✝ (pan s) (k + 1))).val (clip (D_sx n✝ (pan s) k)).val
  --> b : (fun φ => sx (pan s) (Real.cos φ)) φ < D_sx n✝ (pan s) k
  --> a : D_sx n✝ (pan s) (k + 1) < (fun φ => sx (pan s) (Real.cos φ)) φ;  n : Fin m;  x : ℕ;  l : x < S
  --> ⊢ V_rt i (pan s) (Real.cos (Real.pi / ↑n✝ * ↑(k + 1))) ≤ V_rt i (pan s) (xi s)
  · grw [w, V_rt, V_rt, ← sx_mono.le_iff_le.1 a.le]

name_lets D_maj Mj

def KK (i : ℕ) : ℕ → ℕ → ℕ → ℝ
  | 0, x, b => if x = D_o i 0 + b then 1 else 0
  | q + 1, x, b => if D_o i (q + 1) ≤ x then if x = D_o i (q + 1) + b then 1 else 0 else ∑ a ∈ range (D_len i 0 q b), poly (D_ent i 0 q b a) 1 * D_sc i 0 q b a * KK i q x (D_row i 0 q b + a)
def KS (i : ℕ) := D_maj.Ks i (Mj.W i) (Mj.B i) (Mj.lens i) (Mj.rows i) (Mj.A i)
def zz (m i c x : ℕ) : ℝ := D_E (Mj.z i m c x)
def Dot (n : ℕ) (u v : ℕ → ℕ) : ℕ := let t (s a) := if (u a % 2 + v a % 2) % 2 = s then Q_hi (u a / 2) (v a / 2) else 0
  let f (s) := ∑ b ∈ range ((n + 6) / 7 % 8), ∑ a ∈ range (min 7 (n - 7 * b) % 8), t s (7 * b + a); D_diff (f 0) (f 1)
def peak (i k l : ℕ) : ℝ := D_E (max (Mj.node i ((D_nc i + 1) * l + k)) (Mj.node i ((D_nc i + 1) * l + k + 1)))
def lift (c i q x : ℕ) : Vec := ∑ a : Fin (D_dim 0 i q), KK i q x a • vc c i q a

@[simp] theorem nc_ne : D_nc i ≠ 0 := Nat.succ_ne_zero _
theorem _root_.Numerics.D_E_pos (v) : 0 < D_E v := Real.exp_pos _
@[gcongr] theorem E_le (h : k ≤ n) : D_E k ≤ D_E n := by unfold D_E; /-> ⊢ Real.exp (↑k / 16777216 - 256) ≤ Real.exp (↑n / 16777216 - 256) -/ gcongr
theorem zz_nonneg (m i c x) : 0 ≤ zz m i c x := (D_E_pos _).le
theorem cast_tsub (a b : ℕ) : (a - b : ℝ) ≤ (a - b : ℕ) := sub_le_iff_le_add.2 (mod_cast le_tsub_add)
theorem sum_near (h : ∀ a < n, |f a - j a| ≤ z a * ulp) : |∑ a ∈ range n, f a - ∑ a ∈ range n, j a| ≤ (∑ a ∈ range n, z a) * ulp := by
  grw [← sum_sub_distrib, abs_sum_le_sum_abs, sum_mul]; /-> ⊢ ∑ i ∈ range n, |f i - j i| ≤ ∑ i ∈ range n, z i * ulp -/ exact sum_le_sum (h · <| mem_range.1 ·)
theorem hi_near (a b : ℕ) : |Q_hi a b - a * b * ulp| ≤ 2 := by have := hi_spec a b; rify at this; rw [abs_le, ulp]; /-> this : ↑(Q_hi a b) * 2 ^ 60 ≤ ↑a * ↑b ∧ ↑a * ↑b ≤ (↑(Q_hi a b) + 2) * 2 ^ 60  ⊢ -2 ≤ ↑(Q_hi a b) - ↑a * ↑b * (1 / 2 ^ 60) ∧ ↑(Q_hi a b) - ↑a * ↑b * (1 / 2 ^ 60) ≤ 2 -/ constructor <;> linarith only [this.1, this.2]
theorem dot_near {u v : ℕ → ℕ} (l : n < 50) (h : ∀ a < n, |Q_co (u a) * Q_co (v a) - f a| ≤ z a * ulp) : |Q_co (Dot n u v) - ∑ a ∈ range n, f a| ≤ (∑ a ∈ range n, (2 + z a)) * ulp := by
  have this (a b) : Q_co (D_diff a b) = (a - b) * ulp := by unfold D_diff; /-> ⊢ Q_co (if a < b then 2 * (b - a) + 1 else 2 * (a - b)) = (↑a - ↑b) * ulp -/ split_ifs with e <;> simp (disch := omega) [Q_co, Nat.mul_add_div, ulp] <;> ring
  rw [Dot, this]; simp only [fun s ↦ S7_eq (fun a ↦ if (u a % 2 + v a % 2) % 2 = s then Q_hi (u a / 2) (v a / 2) else 0) l, Nat.cast_sum, ← sum_sub_distrib]; rw [sum_mul]; refine sum_near fun a l ↦ ?_
  --> a : ℕ;  l : a < n
  --> ⊢ |(↑(if (u a % 2 + v a % 2) % 2 = 0 then Q_hi (u a / 2) (v a / 2) else 0) - ↑(if (u a % 2 + v a % 2) % 2 = 1 then Q_hi (u a / 2) (v a / 2) else 0)) * ulp - f a| ≤ (2 + z a) * ulp
  grw [abs_sub_le, h a l, add_mul]; gcongr; have := abs_le.1 (hi_near (u a / 2) (v a / 2)); rw [abs_le]; unfold Q_co ulp at *
  --> h : ∀ a < n, |(if u a % 2 = 0 then ↑(u a / 2) else -↑(u a / 2)) / 1152921504606846976 * ((if v a % 2 = 0 then ↑(v a / 2) else -↑(v a / 2)) / 1152921504606846976) - f a| ≤ z a * (1 / 2 ^ 60)
  --> this✝ : ∀ (a b : ℕ), (if D_diff a b % 2 = 0 then ↑(D_diff a b / 2) else -↑(D_diff a b / 2)) / 1152921504606846976 = (↑a - ↑b) * (1 / 2 ^ 60)
  --> this : -2 ≤ ↑(Q_hi (u a / 2) (v a / 2)) - ↑(u a / 2) * ↑(v a / 2) * (1 / 2 ^ 60) ∧ ↑(Q_hi (u a / 2) (v a / 2)) - ↑(u a / 2) * ↑(v a / 2) * (1 / 2 ^ 60) ≤ 2
  --> ⊢ (long)
  obtain e | e := (u a).mod_two_eq_zero_or_one <;> obtain g | g := (v a).mod_two_eq_zero_or_one <;> norm_num only [e, g, if_true, if_false] <;> constructor <;> linarith only [this.1, this.2]
theorem Mj.amp_nonneg (i c a) : 0 ≤ Mj.amp i c a := by simp only [Mj.amp, D_amp]; /-> ⊢ 0 ≤ if a < lens i c then ↑(Q_unit (D_ent i (c % 2) (c / 2 % 16) (c / 32) a)) * 1073741824 / ↑(D_sn (D_ent i (c % 2) (c / 2 % 16) (c / 32) a)) * D_sc i (c % 2) (c / 2 % 16) (c / 32) a / ↑(1024 ^ (c % 2)) else 0 -/ cont
theorem _root_.Numerics.D_maj.er_nonneg (i q b) : 0 ≤ D_maj.er i (Mj.amp i) q b := by induction q generalizing b <;> rw [D_maj.er]; simp; rw [Nat.add_sub_cancel]; /-> a✝ : ∀ (b : ℕ), 0 ≤ D_maj.er i (Mj.amp i) n✝ b  ⊢ 0 ≤ if n✝ + 1 = 0 then 0 else ∑ a ∈ range (D_len i 0 n✝ b), (26 + Mj.amp i (32 * b + 2 * n✝) a * D_maj.er i (Mj.amp i) n✝ (D_row i 0 n✝ b + a)) -/ cont
theorem sum_cn {d} (f : ℕ → ℝ) : ∑ a ∈ range (D_maj.cn d p x n), f a = ∑ b ∈ range n, if d p x b = 0 then 0 else f (D_maj.cn d p x b) := by
  refine (sum_range_induction _ (fun n ↦ ∑ a ∈ range (D_maj.cn d p x n), f a) ?_ _ fun b _ ↦ ?_).symm <;> beta_reduce <;> rw [D_maj.cn]; /-> ⊢ ∑ a ∈ range (if 0 = 0 then 0 else D_maj.cn d p x (0 - 1) + min 1 (d p x (0 - 1))), f a = 0 -/ rfl
  --> b : ℕ;  x✝ : b < n
  --> ⊢ ∑ a ∈ range (if b + 1 = 0 then 0 else D_maj.cn d p x (b + 1 - 1) + min 1 (d p x (b + 1 - 1))), f a = ∑ a ∈ range (D_maj.cn d p x b), f a + …
  by_cases e : d p x b = 0 <;> simp [e, Nat.one_le_iff_ne_zero, sum_range_succ]
theorem o_succ : D_o i (q + 1) = D_o i q + D_dim 0 i q := sum_range_succ ..
theorem o_le (i) (h : q ≤ 17) : D_o i q ≤ Mj.S i := by delta Mj.S D_o; /-> ⊢ ∑ p ∈ range q, D_dim 0 i p ≤ ∑ p ∈ range 17, D_dim 0 i p -/ exact sum_le_sum_of_subset (range_mono h)
theorem KK_new (h : D_o i q ≤ x) : KK i q x b = if x = D_o i q + b then 1 else 0 := by cases q; rfl; /-> h : D_o i (n✝ + 1) ≤ x  ⊢ KK i (n✝ + 1) x b = if x = D_o i (n✝ + 1) + b then 1 else 0 -/ exact if_pos h
theorem lift_new (h : b < D_dim 0 i q) : lift k i q (D_o i q + b) = vc k i q b := by rw [lift, ← sum_range fun a ↦ KK i q _ a • vc k i q a]; /-> ⊢ ∑ i_1 ∈ range (D_dim 0 i q), KK i q (D_o i q + b) i_1 • vc k i q i_1 = vc k i q b -/ simp [KK_new, h]
theorem Xp_sum {F : Fin m → Vec} {c : Fin m → ℝ} {τ} (h : BM v ∧ ∀ a, BV (F a) := by cont) : Xp α v (∑ a, c a • F a) β τ = ∑ a, c a * Xp α v (F a) β τ := by
  have := h.2; /-> this : ∀ (a : Fin m) (j : ℕ), BM (F a j) -/ isimp [Xp, It_sum, It_smul]

attribute [local irreducible] D_ul D_len D_row D_dim D_ent D_sn D_amp Q_sm Q_round Mj.inv Mj.node Mj.co Mj.A Mj.cs Mj.fix Mj.most

variable (h : Facts)
include h

theorem ln_spec (v : ℕ) : v ≤ D_E (D_ln v) := by
  obtain ⟨a, b, c, -⟩ := (facts_D_Maj h).1
  --> a : ∀ v < 32768, ↑v ≤ D_E (D_LN v);  b : 16 ≤ Real.exp (46516320 / 16777216)
  --> c : 65536 ≤ Real.exp (186065280 / 16777216)
  have t {v d c : ℕ} (e : (v / d + 1 : ℕ) ≤ D_E (D_ln (v / d + 1))) (l : d ≤ Real.exp (c / (16777216 : ℕ))) (o : 0 < d) : v ≤ D_E (D_ln (v / d + 1) + c) := by
    nth_grw 1 [Nat.lt_mul_div_succ v o]; grw [Nat.cast_mul, e, l]; simp only [D_E, ← Real.exp_add]; gcongr 1; push_cast; /-> ⊢ ↑c / 16777216 + (↑(D_ln (v / d + 1)) / 16777216 - 256) ≤ (↑(D_ln (v / d + 1)) + ↑c) / 16777216 - 256 -/ linarith only []
  fun_induction D_ln v; /-> h✝ : x✝ < 32768  ⊢ ↑x✝ ≤ D_E (D_LN x✝) -/ exacts [a _ ‹_›, t ‹_› b (by simp), t ‹_› c (by simp)]
theorem gx_spec (u v : ℕ) : 4096 * Real.exp ((u - v) / 16777216) ≤ D_gr ((u - v) / 16384) := by
  obtain ⟨-, -, -, a, b⟩ := (facts_D_Maj h).1; push_cast at a b
  --> b : Real.exp (1 / 1024) ≤ 2049 / 2047;  a : ∀ k < 8192, 4096 * Real.exp ((↑k + 1) / 1024) ≤ ↑(D_gr k)
  have this (k : ℕ) : 4096 * Real.exp ((k + 1) / 1024) ≤ D_gr k := by
    induction k with | zero => exact a 0 (by simp) | succ k e => ?_
    --> e : 4096 * Real.exp ((↑k + 1) / 1024) ≤ ↑(D_gr k)
    --> ⊢ 4096 * Real.exp ((↑(k + 1) + 1) / 1024) ≤ ↑(D_gr (k + 1))
    by_cases l : k + 1 < 8192; /-> l : k + 1 < 8192 -/ exact a _ l
    --> l : ¬k + 1 < 8192
    have : 2049 * D_gr k ≤ 2047 * D_gr (k + 1) := by rw [D_gr.eq_1 (k + 1), if_neg l, Nat.add_sub_cancel]; /-> ⊢ 2049 * D_gr k ≤ 2047 * (D_gr k + 2 * D_gr k / 2047 + 1) -/ omega
    rify at this; grw [add_div, Real.exp_add, b, Nat.cast_succ]; /-> this : 2049 * ↑(D_gr k) ≤ 2047 * ↑(D_gr (k + 1))  ⊢ 4096 * (Real.exp ((↑k + 1) / 1024) * (2049 / 2047)) ≤ ↑(D_gr (k + 1)) -/ linarith only [e, this]
  grw [← this, cast_tsub]; gcongr _ * Real.exp ?_; generalize u - v = w; have := w.lt_mul_div_succ (b := 16384) (by simp); generalize w / _ = k at this; rify at this; /-> w k : ℕ;  this : ↑w < 16384 * (↑k + 1)  ⊢ ↑w / 16777216 ≤ (↑k + 1) / 1024 -/ linarith only [this]
theorem gx_mul (a b R : ℕ) : D_E a * D_E b ≤ D_gr ((a + b - R) / 16384) * (Real.exp (R / 16777216 - 512) / 4096) := by
  grw [← gx_spec h, mul_div, mul_assoc, mul_div_cancel_left₀ _ (by simp)]; simp only [D_E, ← Real.exp_add]; gcongr 1; push_cast; /-> ⊢ ↑a / 16777216 - 256 + (↑b / 16777216 - 256) ≤ (↑a + ↑b - ↑R) / 16777216 + (↑R / 16777216 - 512) -/ linarith only []

variable (hi : i < 110) (H : Mj.body i = 1)
include hi H

theorem col_spec (w D c) {v : ℕ → ℕ} (l : p < 16 ∧ w < 2 ∧ c = 32 * b + 2 * p + w) (hb : b < D_dim 0 i (p + 1)) (hy : y ∈ Iv) (hD : D = Mj.most i c ∨ w = 0 ∧ D = 1 ∨ D = 0 ∧ ∀ a < D_len i w p b, v a = 0)
    (hv : ∀ a < D_len i w p b, v a ≤ NAN ∧ |Q_co (v a) - f a| ≤ z a * ulp) :
    |∑ d ∈ range D, Q_co (Dot (D_len i w p b) (fun a ↦ Mj.A i (Mj.B i * (16 * c + d) + a)) v) * Q_T d y - (∑ a ∈ range (D_len i w p b), poly (D_ent i w p b a) y * D_sc i w p b a * f a) / 1024 ^ w| ≤
      (∑ a ∈ range (D_len i w p b), ((26 * (1 + 15 * w) : ℕ) + Mj.amp i c a * z a)) * ulp := by
  have ⟨B, _, _, _, _, C, _⟩ := chk H; have ⟨L, M, A⟩ := chk ((C p l.1 b hb).2.1 w l.2.1); rw [← l.2.2] at M A; clear * - B L M A l hy hD hv
  --> B : Mj.B i ≤ 48;  L : D_len i w p b ≤ Mj.B i;  M : Mj.most i c ≤ 1 + 15 * w
  --> A : ∀ a < D_len i w p b, 0 < D_sn (D_ent i w p b a) ∧ Q_deg (D_ent i w p b a) ≤ Mj.most i c ∧ |↑(Mj.fix i c a) - Mj.amp i c a * 1152921504606846976| ≤ 1
  have C : c % 2 = w ∧ c / 2 % 16 = p ∧ c / 32 = b := by omega
  let F (a d) := Q_co (Q_raw (Q_ptr (D_ent i w p b a) + d)) * D_sn (D_ent i w p b a)
  grw [abs_sub_le _ (∑ d ∈ range D, (∑ a ∈ range (D_len i w p b), (if d < Q_deg (D_ent i w p b a) then F a d * D_amp i w p b a else 0) * Q_co (v a)) * Q_T d y), sum_add_distrib, add_mul]; gcongr ?_ + ?_
  --> ⊢ |… - ∑ d ∈ range D, (∑ a ∈ range (D_len i w p b), (if d < Q_deg (D_ent i w p b a) then F a d * D_amp i w p b a else 0) * Q_co (v a)) * Q_T d y| ≤ (∑ x ∈ range (D_len i w p b), ↑(26 * (1 + 15 * w))) * ulp
  · refine (sum_near (z := fun _ ↦ ∑ _ ∈ range (D_len i w p b), (2 + 24)) fun d o ↦ ?_).trans (by gcongr 1; norm_cast; simp; /-> ⊢ D * (D_len i w p b * 26) ≤ D_len i w p b * (26 * (1 + 15 * w)) -/ nlinarith only [show D ≤ 1 + 15 * w by omega, Nat.zero_le (D_len i w p b)])
    --> d : ℕ;  o : d < D  ⊢ |… - …| ≤ (∑ x ∈ range (D_len i w p b), (2 + 24)) * ulp
    grw [← sub_mul, abs_mul, abs_T _ hy, mul_one]; refine dot_near (by omega) fun a u ↦ ?_
    --> a : ℕ;  u : a < D_len i w p b
    --> ⊢ |Q_co (Mj.A i (Mj.B i * (16 * c + d) + a)) * Q_co (v a) - …| ≤ 24 * ulp
    rw [← sub_mul, abs_mul]; refine (mul_le_mul (b := 3 * ulp) (d := (2 ^ 63 : ℕ) * ulp) ?_ (by rw [abs_co]; gcongr 2; have := (hv a u).1; omega) (by cont) (by cont)).trans (by norm_num [ulp])
    --> ⊢ |… - if d < Q_deg (D_ent i w p b a) then F a d * D_amp i w p b a else 0| ≤ 3 * ulp
    simp only [Mj.A, divmod _ (u.trans_le L), @divmod d 16 _ (by omega), Mj.deg, @divmod a 64 _ (by omega), Mj.lens, Mj.ent, Mj.en, C, if_pos u]; split_ifs with e; swap; /-> e : ¬d < Q_deg (D_ent i w p b a)  ⊢ |Q_co 0 - 0| ≤ 3 * ulp -/ simp [Q_co, ulp]
    --> e : d < Q_deg (D_ent i w p b a)
    --> ⊢ |Q_co (2 * Q_hi (Q_raw (Q_ptr (D_ent i w p b a) + d) / 2 * D_sn (D_ent i w p b a)) (Mj.fix i c a) + Q_raw (Q_ptr (D_ent i w p b a) + d) % 2) - F a d * D_amp i w p b a| ≤ 3 * ulp
    have s := (single_le_sum (by simp only [abs_nonneg, implies_true]) (mem_range.2 e)).trans (sum_co (D_ent i w p b a)); replace A := (A a u).2.2; simp only [Mj.amp, Mj.lens, C, if_pos u] at A
    --> s : |Q_co (Q_raw (Q_ptr (D_ent i w p b a) + d)) * ↑(D_sn (D_ent i w p b a))| ≤ 1
    --> A : |↑(Mj.fix i c a) - D_amp i w p b a * 1152921504606846976| ≤ 1
    replace s := mul_le_one₀ s (abs_nonneg _) A; dsimp only [F]; generalize Q_raw _ = r at s ⊢; have t := abs_le.1 (hi_near (r / 2 * D_sn (D_ent i w p b a)) (Mj.fix i c a))
    --> r : ℕ
    --> s : |Q_co r * ↑(D_sn (D_ent i w p b a))| * |↑(Mj.fix i c a) - D_amp i w p b a * 1152921504606846976| ≤ 1
    --> t : -2 ≤ ↑(Q_hi (r / 2 * D_sn (D_ent i w p b a)) (Mj.fix i c a)) - ↑(r / 2 * D_sn (D_ent i w p b a)) * ↑(Mj.fix i c a) * ulp ∧ ↑(Q_hi (r / 2 * D_sn (D_ent i w p b a)) (Mj.fix i c a)) - ↑(r / 2 * D_sn (D_ent i w p b a)) * ↑(Mj.fix i c a) * ulp ≤ 2
    --> ⊢ |Q_co (2 * Q_hi (r / 2 * D_sn (D_ent i w p b a)) (Mj.fix i c a) + r % 2) - Q_co r * ↑(D_sn (D_ent i w p b a)) * D_amp i w p b a| ≤ 3 * ulp
    simp only [← abs_mul, abs_le, Q_co, divmod _ (r.mod_lt two_pos), ulp] at s t ⊢; /-> t : -2 ≤ … - … * (1 / 2 ^ 60) ∧ … - … * (1 / 2 ^ 60) ≤ 2;  s : -1 ≤ (if r % 2 = 0 then ↑(r / 2) else -↑(r / 2)) / 1152921504606846976 * ↑(D_sn (D_ent i w p b a)) * (↑(Mj.fix i c a) - …) ∧ (if r % 2 = 0 then ↑(r / 2) else -↑(r / 2)) / 1152921504606846976 * ↑(D_sn (D_ent i w p b a)) * (↑(Mj.fix i c a) - D_amp i w p b a * 1152921504606846976) ≤ 1  ⊢ (long) -/ split_ifs at s ⊢ <;> push_cast at s t ⊢ <;> constructor <;> linarith only [s.1, s.2, t.1, t.2]
  --> ⊢ |∑ d ∈ range D, (∑ a ∈ range (D_len i w p b), (if d < Q_deg (D_ent i w p b a) then F a d * D_amp i w p b a else 0) * Q_co (v a)) * Q_T d y - …| ≤ (∑ x ∈ range (D_len i w p b), Mj.amp i c x * z x) * ulp
  conv_lhs => simp only [sum_mul, sum_div]; rw [sum_comm]
  --> ⊢ |∑ y_1 ∈ range (D_len i w p b), ∑ x ∈ range D, (if x < Q_deg (D_ent i w p b y_1) then F y_1 x * D_amp i w p b y_1 else 0) * Q_co (v y_1) * Q_T x y - ∑ i_1 ∈ range (D_len i w p b), poly (D_ent i w p b i_1) y * D_sc i w p b i_1 * f i_1 / 1024 ^ w| ≤ …
  refine sum_near fun a u ↦ ?_; obtain ⟨_, o, -⟩ := A a u; simp only [Mj.amp, Mj.lens, C, if_pos u]; have : 0 ≤ D_amp i w p b a := by unfold D_amp; /-> a : ℕ;  u : a < D_len i w p b;  left✝ : 0 < D_sn (D_ent i w p b a);  o : Q_deg (D_ent i w p b a) ≤ Mj.most i c  ⊢ 0 ≤ have x := D_ent i w p b a; ↑(Q_unit x) * 1073741824 / ↑(D_sn x) * D_sc i w p b a / ↑(1024 ^ w) -/ cont
  --> a : ℕ;  u : a < D_len i w p b;  left✝ : 0 < D_sn (D_ent i w p b a)
  --> o : Q_deg (D_ent i w p b a) ≤ Mj.most i c
  --> ⊢ |∑ x ∈ range D, (if x < Q_deg (D_ent i w p b a) then F a x * D_amp i w p b a else 0) * Q_co (v a) * Q_T x y - poly (D_ent i w p b a) y * D_sc i w p b a * f a / 1024 ^ w| ≤ D_amp i w p b a * z a * ulp
  trans |pn (D_ent i w p b a) y * D_amp i w p b a * (Q_co (v a) - f a)|; swap; /-> ⊢ |pn (D_ent i w p b a) y * D_amp i w p b a * (Q_co (v a) - f a)| ≤ D_amp i w p b a * z a * ulp -/ grw [abs_mul, abs_mul, abs_pn hy, (hv a u).2, abs_of_nonneg this, one_mul, mul_assoc]
  --> ⊢ … ≤ |pn (D_ent i w p b a) y * D_amp i w p b a * (Q_co (v a) - f a)|
  apply le_of_eq; rw [mul_sub]; congr 2; swap; simp only [poly, pn, sum_mul, sum_div, D_amp, Q_cf]; push_cast; congr! 1; /-> a✝ : x✝ ∈ range (Q_deg (D_ent i w p b a))  ⊢ Q_co (Q_raw (Q_ptr (D_ent i w p b a) + x✝)) * (↑(Q_unit (D_ent i w p b a)) * 1073741824) * Q_T x✝ y * D_sc i w p b a * f a / 1024 ^ w = Q_co (Q_raw (Q_ptr (D_ent i w p b a) + x✝)) * ↑(D_sn (D_ent i w p b a)) * Q_T x✝ y * (↑(Q_unit (D_ent i w p b a)) * 1073741824 / ↑(D_sn (D_ent i w p b a)) * D_sc i w p b a / 1024 ^ w) * f a -/ field_simp
  --> ⊢ … = … * Q_co (v a)
  by_cases e : v a = 0; /-> e : v a = 0 -/ simp [e, Q_co]
  --> e : ¬v a = 0
  simp only [pn, sum_mul]; symm; /-> ⊢ ∑ i_1 ∈ range (Q_deg (D_ent i w p b a)), Q_co (Q_raw (Q_ptr (D_ent i w p b a) + i_1)) * ↑(D_sn (D_ent i w p b a)) * Q_T i_1 y * D_amp i w p b a * Q_co (v a) = … -/ refine sum_subset_zero_on_sdiff (range_mono (by grind only)) ?_ ?_ <;> simp +contextual [F, mul_right_comm _ (Q_T ..), -not_lt]

theorem len_lt (w) (l : p < 16 ∧ w < 2) (hb : b < D_dim 0 i (p + 1)) : Mj.lens i (32 * b + 2 * p + w) = D_len i w p b ∧ Mj.rows i (32 * b + 2 * p + w) = D_row i w p b ∧ D_len i w p b < 50 := by
  have := (chk (((chk H).2.2.2.2.2.1 p l.1 b hb).2.1 w l.2)).1.trans (chk H).1; unfold Mj.lens Mj.rows; /-> this : D_len i w p b ≤ 48  ⊢ D_len i ((32 * b + 2 * p + w) % 2) ((32 * b + 2 * p + w) / 2 % 16) ((32 * b + 2 * p + w) / 32) = D_len i w p b ∧ D_row i ((32 * b + 2 * p + w) % 2) ((32 * b + 2 * p + w) / 2 % 16) ((32 * b + 2 * p + w) / 32) = D_row i w p b ∧ D_len i w p b < 50 -/ refine ⟨?_, ?_, by omega⟩ <;> congr 1 <;> omega
theorem Ks_spec (hq : q < 17) (hx : x < Mj.S i) (hb : b < D_dim 0 i q) : let v := KS i (Mj.W i * (17 * x + q) + b); v ≤ NAN ∧ |Q_co v - KK i q x b| ≤ D_maj.er i (Mj.amp i) q b * ulp := by
  have W {q b} (hq) (hb : b < D_dim 0 i q) := hb.trans_le ((chk H).2.1 q hq)
  --> W : ∀ {q b : ℕ}, q < 17 → b < D_dim 0 i q → b < Mj.W i
  have V {q b} (hq : q < 17) (hb : b < D_dim 0 i q) := (chk H).2.2.1 (Mj.W i * (17 * x + q) + b) (by nlinarith only [W hq hb, Nat.mul_le_mul_left (Mj.W i) (by omega : 17 * x + q + 1 ≤ 17 * Mj.S i)])
  --> V : ∀ {q b : ℕ}, q < 17 → b < D_dim 0 i q → D_maj.Ks i (Mj.W i) (Mj.B i) (Mj.lens i) (Mj.rows i) (Mj.A i) (Mj.W i * (17 * x + q) + b) ≤ 18446744073709551615
  induction q using Nat.strong_induction_on generalizing b with | _ q r => ?_
  --> r : ∀ m < q, ∀ {b : ℕ}, m < 17 → b < D_dim 0 i m → let v := KS i (Mj.W i * (17 * x + m) + b); v ≤ 18446744073709551615 ∧ |Q_co v - KK i m x b| ≤ D_maj.er i (Mj.amp i) m b * ulp
  use V hq hb; rw [KS, D_maj.Ks, ← KS]; simp only [divmod _ (W hq hb), divmod _ hq, sum_range_one]
  by_cases o : q = 0 ∨ D_o i q ≤ x
  --> o : q = 0 ∨ D_o i q ≤ x  ⊢ (long)
  · rw [if_pos o, KK_new (o.elim (by simp +contextual [D_o]) id)]; /-> ⊢ |Q_co (if x = D_o i q + b then 2305843009213693952 else 0) - if x = D_o i q + b then 1 else 0| ≤ D_maj.er i (Mj.amp i) q b * ulp -/ refine .trans (by split <;> norm_num [Q_co]) (mul_nonneg (D_maj.er_nonneg ..) ulp_pos.le)
  --> o : ¬(q = 0 ∨ D_o i q ≤ x)  ⊢ (long)
  obtain _ | q := q; /-> r : ∀ m < 0, ∀ {b : ℕ}, m < 17 → b < D_dim 0 i m → let v := KS i (Mj.W i * (17 * x + m) + b); v ≤ 18446744073709551615 ∧ |Q_co v - KK i m x b| ≤ D_maj.er i (Mj.amp i) m b * ulp;  hq : 0 < 17;  hb : b < D_dim 0 i 0;  o : ¬(0 = 0 ∨ D_o i 0 ≤ x)  ⊢ (long) -/ simp at o
  --> r : ∀ m < q + 1, …;  hq : q + 1 < 17;  hb : b < D_dim 0 i (q + 1)
  --> o : ¬(q + 1 = 0 ∨ D_o i (q + 1) ≤ x)  ⊢ (long)
  have L := len_lt h hi H 0 ⟨by omega, two_pos⟩ hb; have R := (row_le h hb 0).1; simp only [add_zero, if_true] at L R
  --> L : Mj.lens i (32 * b + 2 * q) = D_len i 0 q b ∧ Mj.rows i (32 * b + 2 * q) = D_row i 0 q b ∧ D_len i 0 q b < 50
  --> R : D_row i 0 q b + D_len i 0 q b ≤ D_dim 0 i q  ⊢ (long)
  rw [if_neg o, KK, if_neg (o ∘ .inr), D_maj.er, if_neg (by simp)]; simp only [Nat.add_sub_cancel, L]
  have := col_spec h hi H 0 1 (32 * b + 2 * q) (v := fun a ↦ let y := Mj.W i * (17 * x + q) + D_row i 0 q b + a; if y < Mj.W i * (17 * x + (q + 1)) + b then KS i y else 0) (by omega) hb one_mem (by simp)
    (f := fun a ↦ KK i q x (D_row i 0 q b + a)) (z := fun a ↦ D_maj.er i (Mj.amp i) q (D_row i 0 q b + a)) fun a l ↦ by
      --> a : ℕ;  l : a < D_len i 0 q b
      --> ⊢ (let y := Mj.W i * (17 * x + q) + D_row i 0 q b + a; if y < Mj.W i * (17 * x + (q + 1)) + b then KS i y else 0) ≤ 18446744073709551615 ∧ |Q_co (let y := Mj.W i * (17 * x + q) + D_row i 0 q b + a; if y < Mj.W i * (17 * x + (q + 1)) + b then KS i y else 0) - KK i q x (D_row i 0 q b + a)| ≤ D_maj.er i (Mj.amp i) q (D_row i 0 q b + a) * ulp
      have := @W q (D_row i 0 q b + a) (by omega) (by omega); dsimp only; rw [if_pos (by linarith only [this, b.zero_le]), add_assoc]; /-> this : D_row i 0 q b + a < Mj.W i  ⊢ KS i (Mj.W i * (17 * x + q) + (D_row i 0 q b + a)) ≤ 18446744073709551615 ∧ |Q_co (KS i (Mj.W i * (17 * x + q) + (D_row i 0 q b + a))) - KK i q x (D_row i 0 q b + a)| ≤ … -/ exact r q (by simp) (by omega) (by omega)
  simp only [sum_range_one, add_zero, pow_zero, div_one, show Q_T 0 1 = 1 by simp, mul_one] at this; exact this

theorem sup_spec (l : p < 16 ∧ k < D_nc i ∧ x < D_o i (p + 2)) (hb : b < D_dim 0 i (p + 1)) (o : φ ∈ Set.Icc (Real.pi / D_nc i * k) (Real.pi / D_nc i * (k + 1 : ℕ))) :
    |∑ a : Fin (D_dim 0 i (p + 1)), JM i 1 p φ.cos a b * KK i (p + 1) x a| ≤ ((if Mj.dg i p x b = 0 then 0 else peak i k (Mj.at i p x b)) + Mj.e1 i p b) * ulp * 1024 := by
  have hx := l.2.2.trans_le (o_le i (by omega)); have L := len_lt h hi H 1 ⟨l.1, one_lt_two⟩ hb; have R : _ ≤ b := (row_le h hb 1).1
  --> hx : x < Mj.S i
  --> L : Mj.lens i (32 * b + 2 * p + 1) = D_len i 1 p b ∧ Mj.rows i (32 * b + 2 * p + 1) = D_row i 1 p b ∧ D_len i 1 p b < 50
  --> R : D_row i 1 p b + D_len i 1 p b ≤ b
  have C := col_spec h hi H 1 (Mj.dg i p x b) _ ⟨l.1, one_lt_two, rfl⟩ hb φ.cos_mem_Icc ?_ fun a u ↦ Ks_spec (q := p + 1) (b := D_row i 1 p b + a) h hi H (by omega) hx (by omega)
  swap
  --> ⊢ Mj.dg i p x b = Mj.most i (32 * b + 2 * p + 1) ∨ 1 = 0 ∧ Mj.dg i p x b = 1 ∨ Mj.dg i p x b = 0 ∧ ∀ a < D_len i 1 p b, KS i (Mj.W i * (17 * x + (p + 1)) + (D_row i 1 p b + a)) = 0
  · simp only [Mj.dg, Mj.on, Mj.src, L, sum_range_one, ← KS.eq_1, fun r ↦ S7_eq (fun a ↦ min 1 (KS i (r + a))) L.2.2, l.2.2.not_ge]; split_ifs with e; right; simpa [add_assoc] using e; /-> e : ¬(False ∨ ∑ a ∈ range (D_len i 1 p b), min 1 (KS i (Mj.W i * (17 * x + (p + 1)) + D_row i 1 p b + a)) = 0)  ⊢ Mj.most i (32 * b + 2 * p + 1) = Mj.most i (32 * b + 2 * p + 1) ∨ False ∧ Mj.most i (32 * b + 2 * p + 1) = 1 ∨ Mj.most i (32 * b + 2 * p + 1) = 0 ∧ … -/ simp
  simp only [JM, sum_band (g := KK i _ x) h hb 1 (by omega)]; rw [pow_one, abs_sub_comm] at C; replace C := (abs_sub_abs_le_abs_sub ..).trans C
  --> ⊢ |∑ a ∈ range (D_len i 1 p b), poly (D_ent i 1 p b a) (Real.cos φ) * D_sc i 1 p b a * KK i (p + 1) x (D_row i 1 p b + a)| ≤ …
  rw [abs_div, Nat.abs_ofNat, sub_le_iff_le_add', div_le_iff₀ (by simp)] at C; grw [C, add_mul _ _ ulp]; gcongr (?_ + _) * _; clear C; split; /-> h✝ : Mj.dg i p x b = 0  ⊢ |∑ d ∈ range (Mj.dg i p x b), Q_co (Dot (D_len i 1 p b) (fun a => Mj.A i (Mj.B i * (16 * (32 * b + 2 * p + 1) + d) + a)) fun a => KS i (Mj.W i * (17 * x + (p + 1)) + (D_row i 1 p b + a))) * Q_T d (Real.cos φ)| ≤ 0 * ulp -/ simp [*]
  --> h✝ : ¬Mj.dg i p x b = 0
  --> ⊢ |∑ d ∈ range (Mj.dg i p x b), Q_co (Dot (D_len i 1 p b) (fun a => Mj.A i (Mj.B i * (16 * (32 * b + 2 * p + 1) + d) + a)) fun a => KS i (Mj.W i * (17 * x + (p + 1)) + (D_row i 1 p b + a))) * Q_T d (Real.cos φ)| ≤ peak i k (Mj.at i p x b) * ulp
  have ⟨B, _, I⟩ := (chk H).2.2.2.2.2.1 p l.1 b hb; replace I := (I x hx).resolve_left ‹_›; generalize Mj.at i p x b = t at I ⊢
  --> B : b < 128;  left✝ : ∀ w < 2, Mj.col i p b w = 1;  t : ℕ;  I : Mj.inv i t = b + 128 * p + 2048 * x
  --> ⊢ … ≤ peak i k t * ulp
  replace I : Mj.inv i t / 128 % 16 = p ∧ Mj.inv i t / 2048 = x ∧ Mj.inv i t % 128 = b := by omega
  rw [sum_congr rfl (g := fun d ↦ Q_co (Mj.co i (16 * t + d)) * (d * φ).cos) fun d u ↦ ?_]
  --> ⊢ |∑ d ∈ range (Mj.dg i p x b), Q_co (Mj.co i (16 * t + d)) * Real.cos (↑d * φ)| ≤ peak i k t * ulp
  all_goals have D : Mj.dg i p x b ≤ 16 := by have := (chk (((chk H).2.2.2.2.2.1 p l.1 b hb).2.1 1 one_lt_two)).2.1; grind only [Mj.dg]
  swap; rw [mem_range] at u; simp only [Mj.co, divmod _ (u.trans_le D), Mj.dl, I, if_pos u, Mj.cf, Mj.val, Mj.src, L, sum_range_one, T_cos, add_assoc _ (D_row ..)]; /-> d : ℕ;  u : d < Mj.dg i p x b;  D : Mj.dg i p x b ≤ 16  ⊢ (long) -/ rfl
  --> D : Mj.dg i p x b ≤ 16
  have N (k) (u : k < D_nc i + 1) : |∑ d ∈ range (Mj.dg i p x b), Q_co (Mj.co i (16 * t + d)) * (d * (Real.pi / D_nc i * k)).cos| +
      (∑ d ∈ range (Mj.dg i p x b), |Q_co (Mj.co i (16 * t + d))| * d ^ 2) * ((Real.pi / D_nc i) ^ 2 / 8) ≤ D_E (Mj.node i ((D_nc i + 1) * t + k)) * ulp := by
    have := dot_near (n := Mj.dg i p x b) (u := fun d ↦ Mj.co i (16 * t + d)) (v := fun d ↦ Mj.cs i (16 * k + d)) (f := fun d ↦ Q_co (Mj.co i (16 * t + d)) * (d * (Real.pi / D_nc i * k)).cos)
      (z := fun d ↦ |Q_co (Mj.co i (16 * t + d))| * 0.7) (by omega) fun d u ↦ by
        --> d : ℕ;  u : d < Mj.dg i p x b
        --> ⊢ |Q_co (Mj.co i (16 * t + d)) * Q_co (Mj.cs i (16 * k + d)) - …| ≤ |Q_co (Mj.co i (16 * t + d))| * 0.7 * ulp
        simp only [Mj.cs, divmod _ (u.trans_le D)]; /-> ⊢ |Q_co (Mj.co i (16 * t + d)) * Q_co (Q_sm (Real.cos (↑d * (Real.pi / ↑(Mj.n i) * ↑k)))) - …| ≤ … -/ grw [← mul_sub, abs_mul, mul_assoc, Mj.n, co_sm ((Real.abs_cos_le_one _).trans (by norm_num))]
    --> this : |Q_co (Dot (Mj.dg i p x b) (fun d => Mj.co i (16 * t + d)) fun d => Mj.cs i (16 * k + d)) - ∑ a ∈ range (Mj.dg i p x b), Q_co (Mj.co i (16 * t + a)) * Real.cos (↑a * (Real.pi / ↑(D_nc i) * ↑k))| ≤ (∑ a ∈ range (Mj.dg i p x b), (2 + |Q_co (Mj.co i (16 * t + a))| * 0.7)) * ulp
    rw [abs_sub_comm] at this; grw [Mj.node, ← ln_spec h, sub_le_iff_le_add'.1 ((abs_sub_abs_le_abs_sub ..).trans this), abs_co, add_assoc, Nat.cast_add, add_mul _ _ ulp]
    --> this : |… - Q_co (Dot (Mj.dg i p x b) (fun d => Mj.co i (16 * t + d)) fun d => Mj.cs i (16 * k + d))| ≤ …
    --> ⊢ ↑((Dot (Mj.dg i p x b) (fun d => Mj.co i (16 * t + d)) fun d => Mj.cs i (16 * k + d)) / 2) * ulp + ((∑ a ∈ range (Mj.dg i p x b), (2 + |Q_co (Mj.co i (16 * t + a))| * 0.7)) * ulp + …) ≤ ↑(Mj.wave i (Mj.dl i (((D_nc i + 1) * t + k) / (Mj.n i + 1))) (16 * (((D_nc i + 1) * t + k) / (Mj.n i + 1))) (16 * (((D_nc i + 1) * t + k) % (Mj.n i + 1))) / 2) * ulp + ↑(Mj.bend i (((D_nc i + 1) * t + k) / (Mj.n i + 1))) * ulp
    simp only [Mj.n, divmod _ u, Mj.wave, Mj.bend, Mj.dl, I, sum_range_one]; refine add_le_add le_rfl ?_; simp only [Nat.cast_sum, sum_mul, ← sum_add_distrib]; gcongr 1 with d
    --> d : ℕ;  a✝ : d ∈ range (Mj.dg i p x b)
    --> ⊢ (2 + |Q_co (Mj.co i (16 * t + d))| * 0.7) * ulp + … * ((Real.pi / ↑(D_nc i)) ^ 2 / 8) ≤ ↑((Mj.co i (16 * t + d) / (8 * D_nc i * D_nc i) + 1) * (5 * d * d) + (Mj.co i (16 * t + d) / 2305843009213693952 + 3)) * ulp
    generalize Mj.co i _ = c; have a := c.lt_mul_div_succ (b := 8 * D_nc i * D_nc i) (by simp [Nat.pos_iff_ne_zero]); have b := c.mul_div_le 2
    --> hb : b✝ < D_dim 0 i (p + 1)
    --> L : Mj.lens i (32 * b✝ + 2 * p + 1) = D_len i 1 p b✝ ∧ Mj.rows i (32 * b✝ + 2 * p + 1) = D_row i 1 p b✝ ∧ D_len i 1 p b✝ < 50
    --> R : D_row i 1 p b✝ + D_len i 1 p b✝ ≤ b✝;  h✝ : ¬Mj.dg i p x b✝ = 0;  B : b✝ < 128
    --> left✝ : ∀ w < 2, Mj.col i p b✝ w = 1
    --> I : Mj.inv i t / 128 % 16 = p ∧ Mj.inv i t / 2048 = x ∧ Mj.inv i t % 128 = b✝
    --> D : Mj.dg i p x b✝ ≤ 16
    --> this : |∑ a ∈ range (Mj.dg i p x b✝), … - Q_co (Dot (Mj.dg i p x b✝) (fun d => Mj.co i (16 * t + d)) fun d => Mj.cs i (16 * k + d))| ≤ (∑ a ∈ range (Mj.dg i p x b✝), …) * ulp
    --> a✝ : d ∈ range (Mj.dg i p x b✝);  c : ℕ
    --> a : c < 8 * D_nc i * D_nc i * (c / (8 * D_nc i * D_nc i) + 1);  b : 2 * (c / 2) ≤ c
    --> ⊢ (2 + |Q_co c| * 0.7) * ulp + |Q_co c| * ↑d ^ 2 * ((Real.pi / ↑(D_nc i)) ^ 2 / 8) ≤ ↑((c / (8 * D_nc i * D_nc i) + 1) * (5 * d * d) + (c / 2305843009213693952 + 3)) * ulp
    have e : c ≤ 2305843009213693952 * (c / 2305843009213693952 + 1) := by clear * -; /-> b : ℕ -/ omega
    rw [abs_co, ulp]; generalize c / 2 = x, c / (8 * _ * _) = y, c / 2305843009213693952 = z at a b e ⊢; rify at a b e
    --> l : p < 16 ∧ k✝ < D_nc i ∧ x✝ < D_o i (p + 2);  hx : x✝ < Mj.S i;  h✝ : ¬Mj.dg i p x✝ b✝ = 0
    --> I : Mj.inv i t / 128 % 16 = p ∧ Mj.inv i t / 2048 = x✝ ∧ Mj.inv i t % 128 = b✝
    --> D : Mj.dg i p x✝ b✝ ≤ 16
    --> this : |∑ a ∈ range (Mj.dg i p x✝ b✝), … - Q_co (Dot (Mj.dg i p x✝ b✝) (fun d => Mj.co i (16 * t + d)) fun d => Mj.cs i (16 * k + d))| ≤ (∑ a ∈ range (Mj.dg i p x✝ b✝), …) * ulp
    --> a✝ : d ∈ range (Mj.dg i p x✝ b✝);  y z : ℕ;  a : ↑c < 8 * ↑(D_nc i) * ↑(D_nc i) * (↑y + 1)
    --> b : 2 * ↑x ≤ ↑c;  e : ↑c ≤ 2305843009213693952 * (↑z + 1)
    --> ⊢ (2 + ↑x * (1 / 2 ^ 60) * 0.7) * (1 / 2 ^ 60) + ↑x * (1 / 2 ^ 60) * ↑d ^ 2 * ((Real.pi / ↑(D_nc i)) ^ 2 / 8) ≤ ↑((y + 1) * (5 * d * d) + (z + 3)) * (1 / 2 ^ 60)
    have : x * ((Real.pi / D_nc i) ^ 2 / 8) ≤ 5 * (y + 1) := by have := Nat.pos_of_ne_zero (@nc_ne i); grw [Real.pi_lt_d2]; field_simp; /-> this : 0 < D_nc i  ⊢ ↑x * 3.15 ^ 2 ≤ ↑(D_nc i) ^ 2 * 8 * 5 * (↑y + 1) -/ linarith only [a, b, x.cast_nonneg (α := ℝ)]
    push_cast; /-> ⊢ … ≤ ((↑y + 1) * (5 * ↑d * ↑d) + (↑z + 3)) * (1 / 2 ^ 60) -/ nlinarith only [mul_le_mul_of_nonneg_left this (sq_nonneg (d : ℝ)), b, e, z.cast_nonneg (α := ℝ)]
  grw [cos_sup _ o, ← mul_sub, show ((k + 1 : ℕ) - k : ℝ) = 1 by simp, mul_one, max_add, N k (by omega), N _ (by omega), peak]; apply max_le <;> gcongr; /-> ⊢ Mj.node i ((D_nc i + 1) * t + k) ≤ max (Mj.node i ((D_nc i + 1) * t + k)) (Mj.node i ((D_nc i + 1) * t + k + 1)) -/ exacts [le_max_left .., le_max_right ..]

theorem ok_m (M : 2 ≤ m ∧ m ≤ 4 ∨ m = 10) : Mj.bound i m = 1 := by convert prod_eq_one_iff.1 (chk H).2.2.2.2.2.2 (min 3 (m - 2)) (by simp) using 2; /-> ⊢ m = min 3 (m - 2) + 2 + min 3 (m - 2) / 3 * 5 -/ omega
theorem zz_le (M : 2 ≤ m ∧ m ≤ 4 ∨ m = 10) (hq : q < 17) (hb : b < D_dim 0 i q) (k) (l : k < D_nc i + 1 ∧ D_nc i * min 16 (17 - q) - k = c) : zz m i c (D_o i q + b) ≤ D_r m i q b := by
  have := (chk (ok_m h hi H M)).2.2; simp only [sum_eq_zero_iff, mem_range, Nat.sub_eq_zero_iff_le] at this
  --> this : ∀ i_1 < 17, ∀ i_2 < D_dim 0 i i_1, ∀ i_3 < Mj.n i + 1, Mj.z i m (Mj.n i * min 16 (17 - i_1) - i_3) (D_o i i_1 + i_2) ≤ Mj.lr i m i_1 i_2
  exact l.2 ▸ (E_le (this q hq b hb k l.1)).trans_eq (congrArg Real.exp (by push_cast [Mj.lr]; /-> ⊢ (524288 * ↑(D_wt m i q b) + 1778384896) / 16777216 - 256 = ↑(D_wt m i q b) / 32 - 150 -/ ring))
theorem up_spec (M : 2 ≤ m ∧ m ≤ 4 ∨ m = 10) (hp : p < 16) (hk : k < D_nc i) {z J} (e : α ≤ D_E J) : ∃ u y, Step m (D_nc i) i p k u y (D_E (Mj.up i m p k z J)) ∧ D_E z ≤ u ∧ α ≤ u * y := by
  have ⟨Y, P, _⟩ := chk (ok_m h hi H M); replace P := (P p hp).2; have L : (16777216 : ℕ) * D_La (D_nc i) i p k ≤ _ := (chk H).2.2.2.2.1 0 two_pos p hp k hk
  --> Y : D_E (Mj.ym i m) ≤ ↑(D_ym m i)
  --> right✝ : ∑ q ∈ range 17, ∑ a ∈ range (D_dim 0 i q), ∑ k ∈ range (Mj.n i + 1), (Mj.z i m (Mj.n i * min 16 (17 - q) - k) (D_o i q + a) - Mj.lr i m q a) = 0
  --> P : ∀ j < m, D_psi m i p j ≤ D_E (Mj.lb i m p j)
  --> L : ↑16777216 * D_La (D_nc i) i p k ≤ D_E (Mj.lc i 0 p k)
  unfold Mj.up; extract_lets U y l; refine ⟨D_E U, D_E y, ⟨by cont, by cont, .trans (E_le (by have : Mj.lim i m p k ≤ Mj.ym i m := min_le_left ..; simp only [y, U]; omega)) Y, ?_⟩, E_le (le_max_left ..), e.trans ?_⟩; swap
  --> U y l : ℕ  ⊢ D_E J ≤ D_E U * D_E y
  · simp only [D_E, ← Real.exp_add, y]; grw [← cast_tsub]; gcongr 1; push_cast; /-> ⊢ ↑J / 16777216 - 256 ≤ ↑U / 16777216 - 256 + ((↑J + 4294967296 - ↑U) / 16777216 - 256) -/ linarith only []
  --> U y l : ℕ
  --> ⊢ D_E U * Real.exp (D_La (D_nc i) i p k * (ψ m (D_E y) + (if m = 10 then D_dr i p else 0) * D_E y)) ≤ D_E (U + ((∑ j ∈ range m, D_gx (l + Mj.lb i m p j + (j + 1) * y - (j + 3) * 4294967296)) / 4096 + 1))
  rw [show ψ m _ + _ = ∑ j ∈ range m, D_psi m i p j * D_E y ^ (j + 1) by
    generalize D_E y = y; clear * - M; /-> y : ℝ  ⊢ ψ m y + (if m = 10 then D_dr i p else 0) * y = ∑ j ∈ range m, D_psi m i p j * y ^ (j + 1) -/ obtain rfl | rfl | rfl | rfl : m = 2 ∨ m = 3 ∨ m = 4 ∨ m = 10 := (by omega) <;> norm_num [D_psi, ψ, sum_range_succ, prod_range_succ] <;> ring]
  --> ⊢ D_E U * Real.exp (D_La (D_nc i) i p k * ∑ j ∈ range m, D_psi m i p j * D_E y ^ (j + 1)) ≤ …
  generalize o : Finset.sum (M := ℕ) _ _ = s; have : 4096 * ((16777216 : ℕ) * D_La (D_nc i) i p k * ∑ j ∈ range m, D_psi m i p j * D_E y ^ (j + 1)) ≤ s := by
    --> s : ℕ;  o : ∑ j ∈ range m, D_gx (l + Mj.lb i m p j + (j + 1) * y - (j + 3) * 4294967296) = s
    grw [L, ← o, Nat.cast_sum, mul_sum, mul_sum]; gcongr 1 with j u; grw [P j (mem_range.1 u), D_gx, ← gx_spec h]
    --> j : ℕ;  u : j ∈ range m
    --> ⊢ 4096 * (D_E (Mj.lc i 0 p k) * (D_E (Mj.lb i m p j) * D_E y ^ (j + 1))) ≤ 4096 * Real.exp ((↑(l + Mj.lb i m p j + (j + 1) * y) - ↑((j + 3) * 4294967296)) / 16777216)
    simp only [D_E, ← Real.exp_add, ← Real.exp_nat_mul]; gcongr _ * Real.exp ?_; push_cast; /-> ⊢ ↑(Mj.lc i 0 p k) / 16777216 - 256 + (↑(Mj.lb i m p j) / 16777216 - 256 + (↑j + 1) * (↑y / 16777216 - 256)) ≤ (↑l + ↑(Mj.lb i m p j) + (↑j + 1) * ↑y - (↑j + 3) * 4294967296) / 16777216 -/ linarith only []
  --> s : ℕ;  o : ∑ j ∈ range m, D_gx (l + Mj.lb i m p j + (j + 1) * y - (j + 3) * 4294967296) = s
  --> ⊢ … ≤ D_E (U + (s / 4096 + 1))
  grw [s.lt_mul_div_succ (b := 4096) (by simp)] at this; rw [D_E, D_E.eq_1 (U + _), ← Real.exp_add]; gcongr 1; push_cast at this ⊢; /-> this : 4096 * (16777216 * D_La (D_nc i) i p k * …) < 4096 * (↑(s / 4096) + 1)  ⊢ ↑U / 16777216 - 256 + D_La (D_nc i) i p k * … ≤ (↑U + (↑(s / 4096) + 1)) / 16777216 - 256 -/ linarith only [this]
theorem zz_succ (M : 2 ≤ m ∧ m ≤ 4 ∨ m = 10) (hp : p < 16) (hk : k < D_nc i) (e : c = D_nc i * (16 - (p + 1)) + k) (x) (l : x < D_o i (p + 2)) : ∃ u y, Step m (D_nc i) i p k u y (zz m i (c + 1) x) ∧ zz m i c x ≤ u ∧
    (Mj.lost i m p + ∑ b ∈ range (D_dim 0 i (p + 1)), if x < D_o i (p + 1) + b then (if Mj.dg i p x b = 0 then 0 else peak i k (Mj.at i p x b)) * zz m i (c + 1) (D_o i (p + 1) + b) else 0) * 4096 * Mj.size i 1 p k ≤ u * y := by
  have S := @o_le (p + 2) i (by omega); have O : D_o i (p + 2) = _ := o_succ; have := mul_add_one (Mj.S i) c
  --> S : D_o i (p + 2) ≤ Mj.S i;  O : D_o i (p + 2) = D_o i (p + 1) + D_dim 0 i (p + 1)
  --> this : Mj.S i * (c + 1) = Mj.S i * c + Mj.S i
  rw [zz, Mj.z, D_maj.M]; simp (disch := omega) only [divmod, Nat.add_sub_cancel, Nat.sub_sub_self, Mj.n, e ▸ divmod _ hk, if_neg, sum_range_one, show 15 - (16 - (p + 1)) = p by omega]
  rw [show _ + _ - Mj.S i = Mj.S i * c + (Mj.S i - 1 - x) by omega]; refine up_spec h hi H M hp hk ?_; generalize Mj.ref i m x - _ = R
  --> R : ℕ  ⊢ (long)
  have T {s : ℕ} {y} (e : y ≤ s * (Real.exp (R / 16777216 - 512) / 4096)) : y * 4096 * Mj.size i 1 p k ≤ D_E (D_ln s + R + Mj.lc i 1 p k - 3 * 4294967296) := by
    have : 0 ≤ Mj.size i 1 p k := by rw [Mj.size, if_neg (by simp)]; /-> ⊢ 0 ≤ 1 / 4611686018427387904 / V_rt i p (Real.cos (Real.pi / ↑(Mj.n i) * ↑(k + 1))) -/ cont
    grw [e, (chk H).2.2.2.2.1 1 one_lt_two p hp k hk, ln_spec h s, mul_div, div_mul_cancel₀ _ (by simp)]; simp only [D_E, ← Real.exp_add]; grw [← cast_tsub]; gcongr 1; push_cast; /-> ⊢ ↑(D_ln s) / 16777216 - 256 + (↑R / 16777216 - 512) + (↑(Mj.lc i 1 p k) / 16777216 - 256) ≤ (↑(D_ln s) + ↑R + ↑(Mj.lc i 1 p k) - 12884901888) / 16777216 - 256 -/ linarith only []
  apply T; rw [Nat.cast_add, Nat.cast_sum, add_mul, sum_mul, sum_cn]; refine add_le_add (((chk (ok_m h hi H M)).2.1 p hp).1.trans (.trans (by norm_num [D_E]) (gx_mul h ..))) (sum_le_sum fun b u ↦ ?_)
  --> b : ℕ;  u : b ∈ range (D_dim 0 i (p + 1))  ⊢ (long)
  rw [mem_range] at u; split; swap; /-> u : b < D_dim 0 i (p + 1);  h✝ : ¬x < D_o i (p + 1) + b  ⊢ (long) -/ cont
  --> u : b < D_dim 0 i (p + 1);  h✝ : x < D_o i (p + 1) + b  ⊢ (long)
  split; /-> h✝ : Mj.dg i p x b = 0  ⊢ 0 * zz m i (c + 1) (D_o i (p + 1) + b) ≤ 0 -/ simp
  --> h✝ : ¬Mj.dg i p x b = 0  ⊢ (long)
  have ⟨B, _, I⟩ := (chk H).2.2.2.2.2.1 p hp b u; replace I := (I x (by omega)).resolve_left ‹_›; rw [Mj.at] at I
  --> B : b < 128;  left✝ : ∀ w < 2, Mj.col i p b w = 1
  --> I : Mj.inv i (D_maj.base (Mj.W i) (Mj.S i) (Mj.dg i) (Mj.S i * p + x) + D_maj.cn (Mj.dg i) p x b) = b + 128 * p + 2048 * x
  --> ⊢ (long)
  grw [← gx_mul h, I, show _ - _ % 128 = Mj.S i * (c + 1) + (Mj.S i - 1 - (D_o i (p + 1) + b)) by omega, if_pos (by omega)]; rfl

theorem major (N : Near m i v μ) (c : Fin m → ℕ) (hc : ∀ j, c j < 2) (hq : q ≤ 16) (ha : α ∈ Set.Icc (sx (q - 1) (-1)) (sx q (-1))) :
    Bd (N_t i) v (fun _ x ↦ x < D_dim 0 i q) (fun j x ↦ Xp (N_t i) (Vx.vn 1 i) (vc (c j) i q x) α) (D_r m i q) (θ μ ((1 + D_ym m i) ^ m) α) := by
  have ⟨M, _, _, _, _⟩ := N.1
  --> M : 2 ≤ m ∧ m ≤ 4 ∨ m = 10;  left✝¹ : BM v;  left✝ : BM μ;  right✝ : ∀ (s : Act), 0 ≤ μ s
  let C (q) := Bd (N_t i) v (fun _ x ↦ x < D_o i (q + 1)) (fun j x ↦ Xp (N_t i) (Vx.vn 1 i) (lift (c j) i q x) (sx q (-1))) (zz m i (D_nc i * (16 - q))) (θ μ ((1 + D_ym m i) ^ m) (sx q (-1)))
  have U (p) (l : p < 16) (e : C (p + 1)) (k) (t : k ≤ D_nc i) : Up (D_nc i) i p k (D_o i (p + 2)) v μ (fun j ↦ lift (c j) i (p + 1)) (zz m i (D_nc i * (16 - (p + 1)) + k)) := by
    have := @o_le (p + 2) i (by omega); have : D_o i (p + 2) = _ := o_succ
    --> this✝ : D_o i (p + 2) ≤ Mj.S i;  this : D_o i (p + 2) = D_o i (p + 1) + D_dim 0 i (p + 1)
    induction k with
    --> t : 0 ≤ D_nc i
    --> ⊢ Up (D_nc i) i p 0 (D_o i (p + 2)) v μ (fun j => lift (c j) i (p + 1)) (zz m i (D_nc i * (16 - (p + 1)) + 0))
    | zero => simpa [Up, C, show D_sx (D_nc i) p 0 = sx (p + 1) (-1) by rw [sx_succ]; simp [D_sx, sx]] using e
    | succ k e =>
    --> e : k ≤ D_nc i → Up (D_nc i) i p k (D_o i (p + 2)) v μ (fun j => lift (c j) i (p + 1)) (zz m i (D_nc i * (16 - (p + 1)) + k))
    --> t : k + 1 ≤ D_nc i
    --> ⊢ Up (D_nc i) i p (k + 1) (D_o i (p + 2)) v μ (fun j => lift (c j) i (p + 1)) (zz m i (D_nc i * (16 - (p + 1)) + (k + 1)))
    have Z {x b ξ} (hb : b < D_dim 0 i (p + 1)) (l : ¬x < D_o i (p + 1) + b) : ∑ a : Fin (D_dim 0 i (p + 1)), JM i 1 p ξ a b * KK i (p + 1) x a = 0 :=
      (sum_band h hb 1).trans (sum_eq_zero fun a u ↦ by have : _ ≤ b := (row_le h hb 1).1; rw [mem_range] at u; /-> x b : ℕ;  ξ : ℝ;  hb : b < D_dim 0 i (p + 1);  l : ¬x < D_o i (p + 1) + b;  a : ℕ;  u : a < D_len i 1 p b;  this : D_row i 1 p b + D_len i 1 p b ≤ b  ⊢ poly (D_ent i 1 p b a) ξ * D_sc i 1 p b a * KK i (p + 1) x (D_row i 1 p b + a) = 0 -/ rw [KK_new (by omega), if_neg (by omega), mul_zero])
    refine (e (by omega)).succ N ⟨l, t⟩ (by cont) (zz_succ h hi H M l t rfl) fun s e φ o w r n x v ↦
      ⟨D_dim 0 i (p + 1), (D_o i (p + 1) + ·), fun b ↦ (∑ a : Fin (D_dim 0 i (p + 1)), JM i 1 p φ.cos a b * KK i (p + 1) x a) / V_rt i p (xi s), fun b e ↦ ?_, ?_, fun τ ↦ ?_⟩
    --> N : Near m i v✝ μ;  left✝¹ : BM v✝
    --> e✝¹ : k ≤ D_nc i → Up (D_nc i) i p k (D_o i (p + 2)) v✝ μ (fun j => lift (c j) i (p + 1)) (zz m i (D_nc i * (16 - (p + 1)) + k))
    --> s : Act;  e✝ : pan s = p;  φ : ℝ
    --> o : φ ∈ Set.Icc (Real.pi / ↑(D_nc i) * ↑k) (Real.pi / ↑(D_nc i) * ↑(k + 1));  w : Real.cos φ = xi s
    --> r : V_rt i p (Real.cos (Real.pi / ↑(D_nc i) * ↑(k + 1))) ≤ V_rt i p (xi s);  n : Fin m;  x : ℕ
    --> v : x < D_o i (p + 2);  b : Fin (D_dim 0 i (p + 1))
    --> e : (fun b => (∑ a, JM i 1 p (Real.cos φ) ↑a ↑b * KK i (p + 1) x ↑a) / V_rt i p (xi s)) b ≠ 0
    --> ⊢ (fun y => x < y ∧ y < D_o i (p + 2)) ((fun x => D_o i (p + 1) + ↑x) b)
    · exact ⟨not_not.1 (mt (Z b.2) (left_ne_zero_of_mul e)), by dsimp; /-> ⊢ D_o i (p + 1) + ↑b < D_o i (p + 2) -/ omega⟩
    --> N : Near m i v✝ μ;  left✝¹ : BM v✝
    --> e✝ : k ≤ D_nc i → Up (D_nc i) i p k (D_o i (p + 2)) v✝ μ (fun j => lift (c j) i (p + 1)) (zz m i (D_nc i * (16 - (p + 1)) + k))
    --> s : Act;  e : pan s = p;  φ : ℝ
    --> o : φ ∈ Set.Icc (Real.pi / ↑(D_nc i) * ↑k) (Real.pi / ↑(D_nc i) * ↑(k + 1));  w : Real.cos φ = xi s
    --> r : V_rt i p (Real.cos (Real.pi / ↑(D_nc i) * ↑(k + 1))) ≤ V_rt i p (xi s);  n : Fin m;  x : ℕ
    --> v : x < D_o i (p + 2)
    --> ⊢ ∑ b, |(fun b => (∑ a, JM i 1 p (Real.cos φ) ↑a ↑b * KK i (p + 1) x ↑a) / V_rt i p (xi s)) b| * zz m i (D_nc i * (16 - (p + 1)) + (k + 1)) ((fun x => D_o i (p + 1) + ↑x) b) ≤ (Mj.lost i m p + ∑ b ∈ range (D_dim 0 i (p + 1)), if x < D_o i (p + 1) + b then (if Mj.dg i p x b = 0 then 0 else peak i k (Mj.at i p x b)) * zz m i ((D_nc i * (16 - (p + 1))).add k + 1) (D_o i (p + 1) + b) else 0) * 4096 * Mj.size i 1 p k
    · rw [Mj.size, if_neg (by simp), Mj.lost, ← sum_add_distrib, sum_mul, sum_mul, sum_range]; gcongr 1 with b; dsimp only; have S := sup_spec h hi H ⟨l, t, v⟩ b.2 o
      --> b : Fin (D_dim 0 i (p + 1));  a✝ : b ∈ univ
      --> S : |∑ a, JM i 1 p (Real.cos φ) ↑a ↑b * KK i (p + 1) x ↑a| ≤ ((if Mj.dg i p x ↑b = 0 then 0 else peak i k (Mj.at i p x ↑b)) + Mj.e1 i p ↑b) * ulp * 1024
      --> ⊢ |…| * zz m i (D_nc i * (16 - (p + 1)) + (k + 1)) (D_o i (p + 1) + ↑b) ≤ (Mj.e1 i p ↑b * D_r m i (p + 1) ↑b + if x < D_o i (p + 1) + ↑b then (if Mj.dg i p x ↑b = 0 then 0 else peak i k (Mj.at i p x ↑b)) * zz m i … (D_o i (p + 1) + ↑b) else 0) * 4096 * (1 / 4611686018427387904 / V_rt i p (Real.cos (Real.pi / ↑(Mj.n i) * ↑(k + 1))))
      have _ : 0 ≤ Mj.e1 i p b := by have := D_maj.er_nonneg i; unfold Mj.e1; /-> this : ∀ (q b : ℕ), 0 ≤ D_maj.er i (Mj.amp i) q b  ⊢ 0 ≤ ∑ a ∈ range (D_len i 1 p ↑b), (416 + Mj.amp i (32 * ↑b + 2 * p + 1) a * D_maj.er i (Mj.amp i) (p + 1) (D_row i 1 p ↑b + a)) -/ cont
      split; swap; rw [Z b.2 ‹_›, zero_div, abs_zero, zero_mul]; /-> h✝ : ¬x < D_o i (p + 1) + ↑b  ⊢ 0 ≤ (Mj.e1 i p ↑b * D_r m i (p + 1) ↑b + 0) * 4096 * … -/ cont
      --> h✝ : x < D_o i (p + 1) + ↑b  ⊢ … ≤ (Mj.e1 i p ↑b * D_r m i (p + 1) ↑b + …) * 4096 * …
      grw [abs_div, S, abs_of_pos (V_rt_pos ..), ← r, ← zz_le (c := D_nc i * (16 - (p + 1)) + k + 1) h hi H M (by omega) b.2 (D_nc i - (k + 1)) (by rw [show min _ _ = 16 - (p + 1) + 1 by omega, mul_add_one]; omega), ulp, Mj.n, ← add_assoc _ k, Nat.add_eq]
      push_cast; exact le_of_eq (by ring)
    --> N : Near m i v✝ μ;  left✝¹ : BM v✝
    --> e✝ : k ≤ D_nc i → Up (D_nc i) i p k (D_o i (p + 2)) v✝ μ (fun j => lift (c j) i (p + 1)) (zz m i (D_nc i * (16 - (p + 1)) + k))
    --> s : Act;  e : pan s = p;  φ : ℝ
    --> o : φ ∈ Set.Icc (Real.pi / ↑(D_nc i) * ↑k) (Real.pi / ↑(D_nc i) * ↑(k + 1));  w : Real.cos φ = xi s
    --> r : V_rt i p (Real.cos (Real.pi / ↑(D_nc i) * ↑(k + 1))) ≤ V_rt i p (xi s);  n : Fin m;  x : ℕ
    --> v : x < D_o i (p + 2);  τ : Conf
    --> ⊢ Xp (N_t i) (Vx.vn 1 i) (der s (lift (c n) i (p + 1) x)) s.val τ = ∑ b, (fun b => (∑ a, JM i 1 p (Real.cos φ) ↑a ↑b * KK i (p + 1) x ↑a) / V_rt i p (xi s)) b * (fun x => Xp (N_t i) (Vx.vn 1 i) (lift (c n) i (p + 1) x) s.val) ((fun x => D_o i (p + 1) + ↑x) b) τ
    · have : der s (lift (c n) i (p + 1) x) = ∑ a : Fin (D_dim 0 i (p + 1)), KK i (p + 1) x a • der s (vc (c n) i (p + 1) a) := by ext; /-> x✝ : Pt  ⊢ der s (lift (c n) i (p + 1) x) x✝¹ x✝ = (∑ a, KK i (p + 1) x ↑a • der s (vc (c n) i (p + 1) ↑a)) x✝¹ x✝ -/ simp [der, lift]
      specialize hc n; rw [this, Xp_sum]; simp (disch := omega) only [fun a x v τ ↦ @vc_der 0 i (c n) p (Fin.val a) x s v τ h e a.2 (by omega), lift_new, mul_sum, sum_div, sum_mul, w]; rw [sum_comm]; congr! 2; /-> hc : c n < 2;  x✝¹ : Fin (D_dim 0 i (p + 1));  a✝¹ : x✝¹ ∈ univ;  x✝ : Fin (D_dim 0 i (p + 1));  a✝ : x✝ ∈ univ  ⊢ KK i (p + 1) x ↑x✝ * (JM i 1 p (xi s) ↑x✝ ↑x✝¹ / V_rt i p (xi s) * Xp (N_t i) (Vx.vn 1 i) (vc (c n) i (p + 1) ↑x✝¹) s.val τ) = JM i 1 p (xi s) ↑x✝ ↑x✝¹ * KK i (p + 1) x ↑x✝ / V_rt i p (xi s) * Xp (N_t i) (Vx.vn 1 i) (vc (c n) i (p + 1) ↑x✝¹) s.val τ -/ ring
  have (q) (l : q ≤ 16) : C q := by
    induction l using Nat.decreasingInduction with intro x t
    | self =>
      --> x : Fin m → ℕ;  t : ∀ (i_1 : Fin m), (fun x x_1 => x_1 < D_o i (16 + 1)) i_1 (x i_1)
      --> ⊢ |Ev (N_t i) v fun τ => ∏ i_1, (fun j x => Xp (N_t i) (Vx.vn 1 i) (lift (c j) i 16 x) (sx 16 (-1))) i_1 (x i_1) τ| ≤ θ μ ((1 + ↑(D_ym m i)) ^ m) (sx 16 (-1)) * ∏ i_1, zz m i (D_nc i * (16 - 16)) (x i_1)
      isimp [lift, Xp_sum, fun j (a : Fin (D_dim 0 i 16)) v τ ↦ vc_out (v := v) (τ := τ) h a.2 ⟨hi, hc j⟩, Ev_const]; grw [θ, ← Real.one_le_exp (by cont), one_mul, abs_prod]
      --> ⊢ ∏ x_1, |∑ x_2, KK i 16 (x x_1) ↑x_2 * D_out (c x_1) i ↑x_2| ≤ ∏ i_1, zz m i (D_nc i * (16 - 16)) (x i_1)
      gcongr with j; have : x j < Mj.S i := t j; rw [zz, Mj.z, D_maj.M]; simp (disch := omega) only [Nat.sub_self, mul_zero, zero_add, if_pos, Nat.mod_eq_of_lt, Nat.sub_sub_self]
      --> j : Fin m;  a✝ : j ∈ univ  ⊢ |∑ x_1, KK i 16 (x j) ↑x_1 * D_out (c j) i ↑x_1| ≤ D_E (Mj.z1 i (x j))
      grw [← (chk H).2.2.2.1 _ this, Mj.r0, ← single_le_sum (by have := D_maj.er_nonneg i; cont) (mem_range.2 (hc j)), ← sub_le_iff_le_add', abs_sub_abs_le_abs_sub, abs_sub_comm, sum_range, ← sum_sub_distrib, abs_sum_le_sum_abs, sum_range, sum_div]
      --> ⊢ ∑ i_1, |Q_co (D_maj.Ks i (Mj.W i) (Mj.B i) (Mj.lens i) (Mj.rows i) (Mj.A i) (Mj.W i * (17 * x j + 16) + ↑i_1)) * Mj.out i (c j) ↑i_1 - KK i 16 (x j) ↑i_1 * D_out (c j) i ↑i_1| ≤ ∑ i_1, D_maj.er i (Mj.amp i) 16 ↑i_1 * |Mj.out i (c j) ↑i_1| / 1152921504606846976
      gcongr 1 with a; grw [Mj.out, ← sub_mul, abs_mul, ← KS, (Ks_spec h hi H (by simp) this a.2).2, ulp]; push_cast; /-> a : Fin (D_dim 0 i 16);  a✝ : a ∈ univ  ⊢ D_maj.er i (Mj.amp i) 16 ↑a * (1 / 2 ^ 60) * |D_out (c j) i ↑a| ≤ D_maj.er i (Mj.amp i) 16 ↑a * |D_out (c j) i ↑a| / 1152921504606846976 -/ linarith only []
    | of_succ p l e =>
      --> p : ℕ;  l : p < 16;  e : C (p + 1);  x : Fin m → ℕ
      --> t : ∀ (i_1 : Fin m), (fun x x_1 => x_1 < D_o i (p + 1)) i_1 (x i_1)
      --> ⊢ |Ev (N_t i) v fun τ => ∏ i_1, (fun j x => Xp (N_t i) (Vx.vn 1 i) (lift (c j) i p x) (sx p (-1))) i_1 (x i_1) τ| ≤ θ μ ((1 + ↑(D_ym m i)) ^ m) (sx p (-1)) * ∏ i_1, zz m i (D_nc i * (16 - p)) (x i_1)
      have := U p l e _ le_rfl (sx p (-1)) ⟨by simp [D_sx, sx], sx_mono.monotone (by simp)⟩ x (by grind [o_succ])
      --> this : |Ev (N_t i) v fun τ => ∏ i_1, (fun j x => Xp (N_t i) (Vx.vn 1 i) ((fun j => lift (c j) i (p + 1)) j x) (sx p (-1))) i_1 (x i_1) τ| ≤ θ μ ((1 + ↑(D_ym m i)) ^ m) (sx p (-1)) * ∏ i_1, zz m i (D_nc i * (16 - (p + 1)) + D_nc i) (x i_1)
      rw [← mul_add_one, show 16 - (p + 1) + 1 = 16 - p by omega] at this; convert this using 5 with τ j
      --> this : … ≤ … * ∏ i_1, zz m i (D_nc i * (16 - p)) (x i_1);  τ : Conf;  j : Fin m;  a✝ : j ∈ univ
      --> ⊢ … j (x j) τ = (fun j x => Xp (N_t i) (Vx.vn 1 i) ((fun j => lift (c j) i (p + 1)) j x) (sx p (-1))) j (x j) τ
      specialize hc j; specialize t j; dsimp only; trans ∑ a : Fin (D_dim 0 i p), KK i p (x j) a * ∑ b : Fin (D_dim 0 i (p + 1)), JM i 0 p 1 a b * Xp (N_t i) (Vx.vn 1 i) (vc (c j) i (p + 1) b) (sx p (-1)) τ
      --> t : x j < D_o i (p + 1);  hc : c j < 2
      --> ⊢ Xp (N_t i) (Vx.vn 1 i) (lift (c j) i p (x j)) (sx p (-1)) τ = ∑ a, KK i p (x j) ↑a * ∑ b, JM i 0 p 1 ↑a ↑b * Xp (N_t i) (Vx.vn 1 i) (vc (c j) i (p + 1) ↑b) (sx p (-1)) τ
      · rw [lift, Xp_sum]; congr! 2 with a; /-> a : Fin (D_dim 0 i p);  a✝ : a ∈ univ  ⊢ Xp (N_t i) (Vx.vn 1 i) (vc (c j) i p ↑a) (sx p (-1)) τ = … -/ exact vc_cut h a.2 (by omega)
      --> t : x j < D_o i (p + 1);  hc : c j < 2
      --> ⊢ ∑ a, KK i p (x j) ↑a * ∑ b, JM i 0 p 1 ↑a ↑b * Xp (N_t i) (Vx.vn 1 i) (vc (c j) i (p + 1) ↑b) (sx p (-1)) τ = Xp (N_t i) (Vx.vn 1 i) (lift (c j) i (p + 1) (x j)) (sx p (-1)) τ
      simp only [mul_sum, ← mul_assoc]; rw [sum_comm, lift, Xp_sum]; congr! 1 with b; simp only [← sum_mul, mul_comm (KK i p ..)]; congr 1
      --> b : Fin (D_dim 0 i (p + 1));  a✝ : b ∈ univ
      --> ⊢ ∑ i_1, JM i 0 p 1 ↑i_1 ↑b * KK i p (x j) ↑i_1 = KK i (p + 1) (x j) ↑b
      exact (sum_band h b.2 0).trans (if_neg t.not_ge).symm
  suffices Bd (N_t i) v (fun _ x ↦ x < D_o i (q + 1)) (fun j x ↦ Xp (N_t i) (Vx.vn 1 i) (lift (c j) i q x) α) (zz m i (D_nc i * min 16 (17 - q))) (θ μ ((1 + D_ym m i) ^ m) α) by
    --> this : Bd (N_t i) v (fun x x_1 => x_1 < D_o i (q + 1)) (fun j x => Xp (N_t i) (Vx.vn 1 i) (lift (c j) i q x) α) (zz m i (D_nc i * min 16 (17 - q))) (θ μ ((1 + ↑(D_ym m i)) ^ m) α)
    intro x l; specialize this (D_o i q + x ·) (by simpa [o_succ]); simp only [lift_new (l _)] at this; grw [this]; gcongr; exact zz_le h hi H M (by omega) (l _) 0 (by simp)
  --> ⊢ Bd (N_t i) v (fun x x_1 => x_1 < D_o i (q + 1)) (fun j x => Xp (N_t i) (Vx.vn 1 i) (lift (c j) i q x) α) (zz m i (D_nc i * min 16 (17 - q))) (θ μ ((1 + ↑(D_ym m i)) ^ m) α)
  obtain _ | p := q; obtain rfl := ha.1.antisymm ha.2; /-> hq : 0 ≤ 16;  ha : sx (0 - 1) (-1) ∈ Set.Icc (sx (0 - 1) (-1)) (sx 0 (-1))  ⊢ Bd (N_t i) v (fun x x_1 => x_1 < D_o i (0 + 1)) (fun j x => Xp (N_t i) (Vx.vn 1 i) (lift (c j) i 0 x) (sx (0 - 1) (-1))) (zz m i (D_nc i * min 16 (17 - 0))) (θ μ ((1 + ↑(D_ym m i)) ^ m) (sx (0 - 1) (-1))) -/ exact this 0 hq
  --> p : ℕ;  hq : p + 1 ≤ 16;  ha : α ∈ Set.Icc (sx (p + 1 - 1) (-1)) (sx (p + 1) (-1))
  --> ⊢ Bd (N_t i) v (fun x x_1 => x_1 < D_o i (p + 1 + 1)) (fun j x => Xp (N_t i) (Vx.vn 1 i) (lift (c j) i (p + 1) x) α) (zz m i (D_nc i * min 16 (17 - (p + 1)))) (θ μ ((1 + ↑(D_ym m i)) ^ m) α)
  convert U p hq (this _ hq) _ le_rfl α (by rw [sx_succ] at ha; simpa [D_sx, sx] using ha) using 2; rw [← mul_add_one]; congr 1; /-> ⊢ min 16 (17 - (p + 1)) = 16 - (p + 1) + 1 -/ omega

end AP.Dx
end
end

section -- Q.Col
open Finset Numerics Matrix

noncomputable section
set_option maxHeartbeats 400000

namespace AP.Qx

/-! Columns of trains in fixed point. -/

def Valid (u : ℕ) : Prop := 0 < u ∧ u ≤ 6917529027641081856
def Col (x n : ℕ) (f : ℕ → ℝ) : Prop := Q_R (x + n) = Q_sum x n ∧ ∑ k ∈ range n, |Q_co (Q_R (x + k)) - f k| ≤ (0.5 * n + 2.1) * ulp
def hgt (i w p : ℕ) : ℕ := if w = 0 then Q_dim i p else Q_mx i p
def er (i w p b : ℕ) : ℝ := Q_er (Q_len (Q_col i w p b))

variable {i w p q n u v c d b : ℕ} {α β x y ε η ξ : ℝ}

theorem sum7 (f : ℕ → ℕ) (h : n < 50) : ∑ b ∈ range ((n + 6) / 7 % 8), ∑ a ∈ range (min 7 (n - 7 * b) % 8), f (7 * b + a) = ∑ a ∈ range n, f a := by
  trans ∑ a ∈ range (min n (7 * ((n + 6) / 7 % 8))), f a; swap; congr 2; omega
  induction (n + 6) / 7 % 8 with | zero => simp | succ k e =>
  rw [sum_range_succ, e, show min n (7 * (k + 1)) = min n (7 * k) + min 7 (n - 7 * k) % 8 by omega, sum_range_add]; congr! 3 with a l; rw [mem_range] at l; omega
theorem bad_eq : Q_bad u = 0 ↔ Valid u := by grind [Q_bad, Valid]
theorem le_root (e : x ^ 32 ≤ y) : |x| ≤ Q_root y := by
  rw [← Even.pow_abs (by decide)] at e
  --> e : |x| ^ 32 ≤ y
  grw [Q_root, ← le_add_of_nonneg_right, ← le_mul_of_one_le_right]; (repeat refine Real.le_sqrt_of_sq_le ?_); linarith; /-> ⊢ 0 ≤ √√√√√y -/ all_goals cont
theorem tm_spec (c) (h : Valid v) : |(Q_tm c v - 3 * (c / 2 : ℕ)) * ulp - Q_co c * Q_val v| ≤ ulp := by
  rw [pm_spec c h.2]; unfold Q_tm; extract_lets y
  --> y : ℕ
  --> ⊢ |(↑(c / 2147483648 * (y / 1073741824) + (c / 2147483648 * (y % 1073741824) + c / 2 % 1073741824 * (y / 1073741824) + 1073741823) / 1073741824) - 3 * ↑(c / 2)) * ulp - ↑(c / 2) * ulp * (↑(Q_pm c v) * ulp - 3)| ≤ ulp
  rw [show Q_pm c v = y by have := h.2; obtain e | e := c.mod_two_eq_zero_or_one <;> simp [y, Q_pm, e] <;> omega, show c / 2147483648 = c / 2 / 1073741824 by omega]
  --> ⊢ |(↑(c / 2 / 1073741824 * (y / 1073741824) + (c / 2 / 1073741824 * (y % 1073741824) + … + 1073741823) / 1073741824) - 3 * ↑(c / 2)) * ulp - ↑(c / 2) * ulp * (↑y * ulp - 3)| ≤ ulp
  clear_value y; generalize c / 2 = u; generalize k : (_ + _ : ℕ) = z
  --> u z : ℕ
  --> k : u / 1073741824 * (y / 1073741824) + (u / 1073741824 * (y % 1073741824) + u % 1073741824 * (y / 1073741824) + 1073741823) / 1073741824 = z
  --> ⊢ |(↑z - 3 * ↑u) * ulp - ↑u * ulp * (↑y * ulp - 3)| ≤ ulp
  have e := congr($(u.div_add_mod 1073741824) * $(y.div_add_mod 1073741824))
  --> e : (1073741824 * (u / 1073741824) + u % 1073741824) * (1073741824 * (y / 1073741824) + y % 1073741824) = u * y
  have := Nat.mul_lt_mul'' (u.mod_lt (y := 1073741824) (by simp)) (y.mod_lt (y := 1073741824) (by simp))
  --> this : u % 1073741824 * (y % 1073741824) < 1073741824 * 1073741824
  simp only [mul_add, add_mul, mul_assoc, mul_left_comm _ 1073741824] at e
  --> e : 1073741824 * (1073741824 * (u / 1073741824 * (y / 1073741824))) + 1073741824 * (u % 1073741824 * (y / 1073741824)) + (1073741824 * (u / 1073741824 * (y % 1073741824)) + u % 1073741824 * (y % 1073741824)) = u * y
  replace : z * 2 ^ 60 ≤ u * y + 2 ^ 60 ∧ u * y ≤ (z + 1) * 2 ^ 60 := by omega
  rify at this; rw [ulp, abs_le]; /-> this : ↑z * 2 ^ 60 ≤ ↑u * ↑y + 2 ^ 60 ∧ ↑u * ↑y ≤ (↑z + 1) * 2 ^ 60  ⊢ -(1 / 2 ^ 60) ≤ (↑z - 3 * ↑u) * (1 / 2 ^ 60) - ↑u * (1 / 2 ^ 60) * (↑y * (1 / 2 ^ 60) - 3) ∧ (↑z - 3 * ↑u) * (1 / 2 ^ 60) - ↑u * (1 / 2 ^ 60) * (↑y * (1 / 2 ^ 60) - 3) ≤ 1 / 2 ^ 60 -/ constructor <;> linarith only [this.1, this.2]
theorem fin_spec (c v : ℕ → ℕ) (f : ℕ → ℝ) (h : ∀ k ∈ range n, Valid (v k)) (p : Valid u) (e : u = Q_fin (∑ k ∈ range n, Q_tm (c k) (v k)) (∑ k ∈ range n, c k / 2)) :
    |Q_val u - ∑ k ∈ range n, f k * Q_val (v k)| ≤ n * ulp + (∑ k ∈ range n, |Q_co (c k) - f k|) * 3 := by
  have : u + 3 * ∑ k ∈ range n, c k / 2 = ∑ k ∈ range n, Q_tm (c k) (v k) + 3458764513820540928 := by unfold Q_fin at e; have := p.1; /-> e : u = ∑ k ∈ range n, Q_tm (c k) (v k) + 3458764513820540928 - 3 * ∑ k ∈ range n, c k / 2;  this : 0 < u -/ omega
  have : Q_val u = ∑ k ∈ range n, (Q_tm (c k) (v k) - 3 * (c k / 2 : ℕ)) * ulp := by
    have := congr(($this : ℝ)); simp [← sum_mul, ← mul_sum, Q_val, ulp] at this ⊢; /-> this : ↑u + 3 * ∑ x ∈ range n, ↑(c x / 2) = ∑ x ∈ range n, ↑(Q_tm (c x) (v x)) + 3458764513820540928  ⊢ ↑u / 1152921504606846976 - 3 = (∑ x ∈ range n, ↑(Q_tm (c x) (v x)) - 3 * ∑ i ∈ range n, ↑(c i / 2)) * (2 ^ 60)⁻¹ -/ linarith
  grw [this, ← sum_sub_distrib, abs_sum_le_sum_abs, sum_le_sum fun k m ↦ (abs_sub_le ..).trans (add_le_add_left (tm_spec _ (h k m)) _)]
  --> ⊢ ∑ i ∈ range n, (ulp + |Q_co (c i) * Q_val (v i) - f i * Q_val (v i)|) ≤ …
  simp [sum_add_distrib, ← sub_mul, sum_mul]; gcongr with k m; /-> k : ℕ;  m : k ∈ range n  ⊢ |Q_val (v k)| ≤ 3 -/ exact abs_val (h k m).2
theorem mix_spec (h : Valid (Q_mix c u d v)) (a : |Q_co c - α| ≤ 0.7 * ulp) (b : |Q_co d - β| ≤ 0.7 * ulp) (e : Valid u → |Q_val u - x| ≤ ε * ulp)
    (f : Valid v → |Q_val v - y| ≤ η * ulp) : |Q_val (Q_mix c u d v) - (α * x + β * y)| ≤ (6.2 + |α| * ε + |β| * η) * ulp := by
  have k := (ite_ne_right_iff.1 h.1.ne').1; simp [bad_eq] at k
  --> k : Valid u ∧ Valid v
  have := fin_spec (n := 2) (if · = 0 then c else d) (if · = 0 then u else v) (if · = 0 then α else β) (by simp [apply_ite, k]) h (by simp [Q_mix, bad_eq, k, sum_range_succ])
  --> this : |Q_val (Q_mix c u d v) - ∑ k ∈ range 2, (if k = 0 then α else β) * Q_val (if k = 0 then u else v)| ≤ ↑2 * ulp + (∑ k ∈ range 2, |Q_co (if k = 0 then c else d) - if k = 0 then α else β|) * 3
  simp [sum_range_succ] at this
  --> this : |Q_val (Q_mix c u d v) - (α * Q_val u + β * Q_val v)| ≤ 2 * ulp + (|Q_co c - α| + |Q_co d - β|) * 3
  grw [abs_sub_le, this, add_sub_add_comm, abs_add_le, ← mul_sub, ← mul_sub, abs_mul, abs_mul, a, b, e k.1, f k.2]; /-> ⊢ 2 * ulp + (0.7 * ulp + 0.7 * ulp) * 3 + (|α| * (ε * ulp) + |β| * (η * ulp)) ≤ (6.2 + |α| * ε + |β| * η) * ulp -/ linarith
theorem node_spec (x) (h : v ≤ n ∧ n < 33 ∧ Q_deg x ≤ 20) : |Q_co (Q_node (660 * n + 20 * v) x) - poly x (Q_x n v)| ≤ (0.5 + 0.7 / 2 ^ 30 * Q_S x) * ulp := by
  grw [abs_sub_le _ (∑ d ∈ range (Q_deg x), Q_cf x d * Q_val (Q_Tx (660 * n + 20 * v + d))), add_mul]; gcongr ?_ + ?_
  --> ⊢ |Q_co (Q_node (660 * n + 20 * v) x) - ∑ d ∈ range (Q_deg x), Q_cf x d * Q_val (Q_Tx (660 * n + 20 * v + d))| ≤ 0.5 * ulp
  all_goals
    have t (d) (k : d ∈ range (Q_deg x)) : Q_Tx (660 * n + 20 * v + d) = Q_fix (Q_T d (Q_x n v)) := by
      rw [mem_range] at k; rw [Q_Tx, if_pos (by omega)]; congr 3 <;> omega
    have f (d) := val_fix ((abs_T d (node_mem n v)).trans (by simp))
  --> t : ∀ d ∈ range (Q_deg x), Q_Tx (660 * n + 20 * v + d) = Q_fix (Q_T d (Q_x n v))
  --> f : ∀ (d : ℕ), |Q_val (Q_fix (Q_T d (Q_x n v))) - Q_T d (Q_x n v)| ≤ 0.7 * ulp ∧ Q_fix (Q_T d (Q_x n v)) ≤ 6917529027641081856
  · generalize 660 * n + 20 * v = y at *
    --> y : ℕ;  t : ∀ d ∈ range (Q_deg x), Q_Tx (y + d) = Q_fix (Q_T d (Q_x n v))
    --> ⊢ |Q_co (Q_node y x) - ∑ d ∈ range (Q_deg x), Q_cf x d * Q_val (Q_Tx (y + d))| ≤ 0.5 * ulp
    have a (u v : ℕ) : Q_co (if u < v then 2 * (v - u) + 1 else 2 * (u - v)) = (u - v) * ulp := by
      split_ifs with a; simp [Q_co, ulp, Nat.mul_add_div, a.le]; ring; simp [Q_co, ulp, not_lt.1 a]; /-> a : ¬u < v  ⊢ (↑u - ↑v) / 1152921504606846976 = (↑u - ↑v) * (2 ^ 60)⁻¹ -/ ring
    have b (d) (k : d ∈ range (Q_deg x)) : Q_cf x d * Q_val (Q_Tx (y + d)) = letI c := Q_raw (Q_ptr x + d); letI z := Q_pm c (Q_Tx (y + d)); (Q_half 0 c z + Q_half 1 c z / 2 ^ 30 - (c / 2 : ℕ) * 3221225472) * (Q_unit x * ulp) := by
      rw [Q_cf, mul_right_comm, pm_spec _ (t d k ▸ (f d).2)]; nth_rw 1 [← (Q_pm ..).div_add_mod 1073741824]; simp [Q_half, ulp]; ring
    have c (u : ℕ) : |((u + 536870912) / 1073741824 : ℕ) - (u : ℝ) / 2 ^ 30| ≤ 0.5 := by
      generalize k : (_ / _ : ℕ) = z; have : z * 2 ^ 30 ≤ u + 2 ^ 29 ∧ u ≤ z * 2 ^ 30 + 2 ^ 29 := by omega
      --> z : ℕ;  k : (u + 536870912) / 1073741824 = z  ⊢ |↑z - ↑u / 2 ^ 30| ≤ 0.5
      rify at this; rw [abs_le]; /-> this : ↑z * 2 ^ 30 ≤ ↑u + 2 ^ 29 ∧ ↑u ≤ ↑z * 2 ^ 30 + 2 ^ 29  ⊢ -0.5 ≤ ↑z - ↑u / 2 ^ 30 ∧ ↑z - ↑u / 2 ^ 30 ≤ 0.5 -/ constructor <;> linarith
    simp only [Q_node, sum_range_one, fun u ↦ sum7 (fun d ↦ Q_half u (Q_raw (Q_ptr x + d)) (Q_pm (Q_raw (Q_ptr x + d)) (Q_Tx (y + d)))) (show Q_deg x < 50 by omega)]
    grw [sum_congr rfl b, a, ← sum_mul, ← mul_assoc, ← sub_mul, abs_mul, abs_of_pos ulp_pos, ← c ((∑ d ∈ range (Q_deg x), Q_half 1 (Q_raw (Q_ptr x + d)) (Q_pm (Q_raw (Q_ptr x + d)) (Q_Tx (y + d)))) * Q_unit x)]
    apply le_of_eq; congr 2; push_cast [Q_S, sum_sub_distrib, sum_add_distrib, ← sum_div, ← sum_mul]; ring
  --> t : ∀ d ∈ range (Q_deg x), Q_Tx (660 * n + 20 * v + d) = Q_fix (Q_T d (Q_x n v))
  --> f : ∀ (d : ℕ), |Q_val (Q_fix (Q_T d (Q_x n v))) - Q_T d (Q_x n v)| ≤ 0.7 * ulp ∧ Q_fix (Q_T d (Q_x n v)) ≤ 6917529027641081856
  --> ⊢ |… - poly x (Q_x n v)| ≤ 0.7 / 2 ^ 30 * ↑(Q_S x) * ulp
  grw [poly, ← sum_sub_distrib, abs_sum_le_sum_abs]; push_cast [Q_S, sum_mul, mul_sum]; gcongr 1 with d k
  --> d : ℕ;  k : d ∈ range (Q_deg x)
  --> ⊢ |… - Q_cf x d * Q_T d (Q_x n v)| ≤ 0.7 / 2 ^ 30 * (↑(Q_raw (Q_ptr x + d) / 2) * ↑(Q_unit x)) * ulp
  grw [← mul_sub, abs_mul, t d k, (f d).1, abs_cf]; /-> ⊢ ↑(Q_raw (Q_ptr x + d) / 2) * (↑(Q_unit x) / 1073741824) * (0.7 * ulp) ≤ … -/ linarith
theorem sum_window (f : ℕ → ℝ) (h : u + n ≤ 512) : ∑ a : St, (if u ≤ a ∧ a < u + n then f a else 0) = ∑ k ∈ range n, f (u + k) := by
  rw [← sum_range fun a ↦ if u ≤ a ∧ a < _ then f a else 0, ← sum_filter, range_eq_Ico n, sum_Ico_add]; congr 1; ext; simp; /-> ⊢ a✝ < 512 ∧ u ≤ a✝ ∧ a✝ < u + n ↔ u ≤ a✝ ∧ a✝ < n + u -/ omega

variable (h : Facts)
include h

theorem col_cum (k : n < 33 ∧ v < n + 1 := by omega) : Col (1122 * n + 34 * v) (n + 1) fun k ↦ if k = 0 then 1 else Q_cum n v (k - 1) :=
  ((facts_Q_Eng h).2.1 n k.1 v k.2).imp_right fun e ↦ by rw [ulp]; /-> ⊢ ∑ k ∈ range (n + 1), |Q_co (Q_R (1122 * n + 34 * v + k)) - (fun k => if k = 0 then 1 else Q_cum n v (k - 1)) k| ≤ (0.5 * ↑(n + 1) + 2.1) * (1 / 2 ^ 60) -/ linarith

variable (hi : i < 4096)
include hi

theorem dim_le (q) (k : q < 17 := by omega) : Q_dim i q ≤ 512 := have ⟨a, _, c, _⟩ := (facts_Q_Check h).1 i hi; (c q k).1.trans a

variable (hp : p < 16)
include hp

theorem mx_le : Q_mx i p ≤ Q_dim i (p + 1) := ((facts_Q_Eng h).2.2.1 i hi p hp).1
theorem col_le (w) (l : b < Q_dim i (p + 1)) (k : w < 2 := by omega) : letI c := Q_col i w p b; ∑ k ∈ range (Q_len c), (Q_S (Q_ent c + k) : ℝ) ≤ 3221225472 ∧
    Q_len c ≤ 39 + Q_long i ∧ Q_lo c + Q_len c ≤ min (hgt i w p) 512 ∧ (w = 1 → Q_lo c + Q_len c ≤ b) := by
  obtain ⟨a, _, e⟩ := (((facts_Q_Check h).1 i hi).2.2.2 p hp).2 w k b l; have := ((facts_Q_Eng h).2.2.1 i hi p hp).2 b l
  --> a : Q_cs i w p b ≤ 3221225472;  left✝ : Q_len (Q_col i w p b) ≤ 39 + Q_long i
  --> e : Q_lo (Q_col i w p b) + Q_len (Q_col i w p b) ≤ if w = 0 then Q_dim i p else b
  --> this : Q_lo (Q_col i 1 p b) + Q_len (Q_col i 1 p b) ≤ Q_mx i p
  have := dim_le h hi p; have := dim_le h hi (p + 1); refine ⟨mod_cast a, ?_⟩; unfold hgt; /-> this✝ : Q_dim i p ≤ 512;  this : Q_dim i (p + 1) ≤ 512  ⊢ … ∧ … ≤ min (if w = 0 then Q_dim i p else Q_mx i p) 512 ∧ … -/ interval_cases w <;> simp at e ⊢ <;> omega
theorem col_train (l : b < Q_dim i (p + 1)) (k : Q_has i n = 1 ∧ w = min n 1 ∧ n < 33 ∧ v < max n 1) :
    letI c := Q_col i w p b; Col (Q_at i n c + (Q_len c + 1) * v) (Q_len c) fun k ↦ poly (Q_ent c + k) (Q_x n v) := by
  have ⟨a, e⟩ := one_ne_zero.ite_eq_left_iff.1 (k.2.1 ▸ ((facts_Q_Eng h).1 p hp i hi n k.2.2.1).resolve_left (by omega) b l v k.2.2.2)
  --> a : Q_R (Q_at i n (Q_col i w p b) + (Q_len (Q_col i w p b) + 1) * v + Q_len (Q_col i w p b)) = Q_sum (Q_at i n (Q_col i w p b) + (Q_len (Q_col i w p b) + 1) * v) (Q_len (Q_col i w p b))
  --> e : ∀ k < Q_len (Q_col i w p b), Q_R (Q_at i n (Q_col i w p b) + (Q_len (Q_col i w p b) + 1) * v + k) = Q_node (660 * n + 20 * v) (Q_ent (Q_col i w p b) + k)
  refine ⟨a, (sum_le_sum fun x m ↦ e x (mem_range.1 m) ▸ node_spec _ ⟨by omega, by omega, ((facts_Q_Check h).2.2.2.1 i hi p hp w (by omega) b l x (mem_range.1 m)).1⟩).trans ?_⟩
  --> ⊢ ∑ i_1 ∈ range (Q_len (Q_col i w p b)), (0.5 + 0.7 / 2 ^ 30 * ↑(Q_S (Q_ent (Q_col i w p b) + i_1))) * ulp ≤ (0.5 * ↑(Q_len (Q_col i w p b)) + 2.1) * ulp
  grw [← sum_mul, sum_add_distrib, ← mul_sum, (col_le h hi hp w l).1]; simp; /-> ⊢ (↑(Q_len (Q_col i w p b)) * 0.5 + 0.7 / 2 ^ 30 * 3221225472) * ulp ≤ … -/ linarith
theorem sum_abs_rawM (w b) (x : ξ ∈ Iv) (k : w < 2 := by omega) : ∑ a, |rawM i w p ξ a b| ≤ 3 := by
  by_cases l : b < Q_dim i (p + 1) <;> simp [rawM, l, abs_ite]
  --> l : ↑b < Q_dim i (p + 1)
  --> ⊢ (∑ x, if Q_lo (Q_col i w p ↑b) ≤ ↑x ∧ ↑x < Q_lo (Q_col i w p ↑b) + Q_len (Q_col i w p ↑b) then |poly (Q_ent (Q_col i w p ↑b) + (↑x - Q_lo (Q_col i w p ↑b))) ξ| else 0) ≤ 3
  have e (y) : |poly y ξ| ≤ Q_S y / 1073741824 := by grw [poly, abs_sum_le_sum_abs]; simp only [abs_mul, abs_cf]; grw [abs_T _ x]; /-> ⊢ ∑ x ∈ range (Q_deg y), ↑(Q_raw (Q_ptr y + x) / 2) * (↑(Q_unit y) / 1073741824) * 1 ≤ ↑(Q_S y) / 1073741824 -/ simp [Q_S, ← sum_mul, mul_div_assoc]
  have := col_le h hi hp w l
  --> this : ∑ k ∈ range (Q_len (Q_col i w p ↑b)), ↑(Q_S (Q_ent (Q_col i w p ↑b) + k)) ≤ 3221225472 ∧ Q_len (Q_col i w p ↑b) ≤ 39 + Q_long i ∧ Q_lo (Q_col i w p ↑b) + Q_len (Q_col i w p ↑b) ≤ min (hgt i w p) 512 ∧ (w = 1 → Q_lo (Q_col i w p ↑b) + Q_len (Q_col i w p ↑b) ≤ ↑b)
  grw [sum_window (fun a ↦ |poly (_ + (a - _)) ξ|) (by omega), e]; simp [← sum_div]; /-> ⊢ (∑ i_1 ∈ range (Q_len (Q_col i w p ↑b)), ↑(Q_S (Q_ent (Q_col i w p ↑b) + i_1))) / 1073741824 ≤ 3 -/ linarith only [this.1]
theorem vecMul_rawM {b : St} {f : St → ℝ} (g : ℕ → ℝ) (l : b < Q_dim i (p + 1)) (e : ∀ a : St, a < hgt i w p → g a = f a) (k : w < 2 := by omega) :
    letI c := Q_col i w p b; (f ᵥ* rawM i w p ξ) b = ∑ k ∈ range (Q_len c), poly (Q_ent c + k) ξ * g (Q_lo c + k) := by
  have := col_le h hi hp w l
  --> this : ∑ k ∈ range (Q_len (Q_col i w p ↑b)), ↑(Q_S (Q_ent (Q_col i w p ↑b) + k)) ≤ 3221225472 ∧ Q_len (Q_col i w p ↑b) ≤ 39 + Q_long i ∧ Q_lo (Q_col i w p ↑b) + Q_len (Q_col i w p ↑b) ≤ min (hgt i w p) 512 ∧ (w = 1 → Q_lo (Q_col i w p ↑b) + Q_len (Q_col i w p ↑b) ≤ ↑b)
  rw [vecMul, dotProduct]; refine (sum_congr rfl fun a _ ↦ ?_).trans ((sum_window (fun a ↦ poly (Q_ent (Q_col i w p b) + (a - Q_lo (Q_col i w p b))) ξ * g a) (le_min_iff.1 this.2.2.1).2).trans ?_)
  --> a : St;  x✝ : a ∈ univ
  --> ⊢ f a * rawM i w p ξ a b = if Q_lo (Q_col i w p ↑b) ≤ ↑a ∧ ↑a < Q_lo (Q_col i w p ↑b) + Q_len (Q_col i w p ↑b) then poly (Q_ent (Q_col i w p ↑b) + (↑a - Q_lo (Q_col i w p ↑b))) ξ * g ↑a else 0
  simp [rawM, l]; split_ifs; rw [e _ (by omega), mul_comm]; rfl; /-> ⊢ ∑ k ∈ range (Q_len (Q_col i w p ↑b)), poly (Q_ent (Q_col i w p ↑b) + (Q_lo (Q_col i w p ↑b) + k - Q_lo (Q_col i w p ↑b))) ξ * g (Q_lo (Q_col i w p ↑b) + k) = … -/ simp

end AP.Qx
end
end

section -- D.Engine
/-! The error of collocation, by duality. -/

open MeasureTheory Finset Numerics

noncomputable section
set_option maxHeartbeats 400000

namespace AP.Dx
open Nx Qx

variable {m n i p q e : ℕ} {ξ c ρ : ℝ}

theorem panel_deriv {Φ : ℝ → ℝ} {g : Act → ℝ} (e : ∀ a, Φ a = c + ∫ s ~ leb, gt a s * g s) (hp : p < 16) (b : BM g := by cont) : (Continuous fun ξ ↦ Φ (clip (sx p ξ)).val) ∧
    ∀ G : ℝ → ℝ, Continuous G → (∀ s, pan s = p → N_H / 2 * s.val * g s = G (xi s)) → ∀ ξ ∈ Set.Ioo (-1) 1, HasDerivAt (fun ξ ↦ Φ (clip (sx p ξ)).val) (-G ξ) ξ := by
  have i (x y : ℝ) : IntervalIntegrable (fun x ↦ g (clip x)) volume x y := ⟨BM.integrable' (by cont), BM.integrable' (by cont)⟩
  have f (s : Act) : Φ s.val = c - ∫ x in 250000..s.val, g (clip x) := by rw [e, int_gt s b, intervalIntegral.integral_symm]; /-> ⊢ c + -∫ (x : ℝ) in 250000..s.val, g (clip x) = c - ∫ (x : ℝ) in 250000..s.val, g (clip x) -/ rfl
  simp only [f]; refine ⟨continuous_const.sub ((intervalIntegral.continuous_primitive i _).comp (by cont)), fun G k h ξ u ↦ .const_sub _ ?_⟩
  --> G : ℝ → ℝ;  k : Continuous G;  h : ∀ (s : Act), pan s = p → N_H / 2 * s.val * g s = G (xi s);  ξ : ℝ
  --> u : ξ ∈ Set.Ioo (-1) 1
  --> ⊢ HasDerivAt (fun ξ => ∫ (x : ℝ) in 250000..(clip (sx p ξ)).val, g (clip x)) (G ξ) ξ
  refine ((k.integral_hasStrictDerivAt (-1) ξ).hasDerivAt.const_add (∫ x in 250000..sx p (-1), g (clip x))).congr_of_eventuallyEq (Filter.mem_of_superset (Icc_mem_nhds u.1 u.2) fun ξ u ↦ ?_)
  --> u✝ : ξ✝ ∈ Set.Ioo (-1) 1;  u : ξ ∈ Set.Icc (-1) 1
  --> ⊢ ξ ∈ {x | (fun x => … x = (fun x => (∫ (x : ℝ) in 250000..sx p (-1), g (clip x)) + ∫ (x : ℝ) in -1..x, G x) x) x}
  dsimp; rw [clip_sx hp u, ← intervalIntegral.integral_add_adjacent_intervals (i _ (sx p (-1))) (i ..),
    ← intervalIntegral.integral_comp_mul_deriv_of_deriv_nonneg (f := sx p) (by cont) (fun x _ ↦ ((hasDerivAt_const_mul _).const_add _).exp) (by cont)]
  --> ⊢ … + ∫ (x : ℝ) in -1..ξ, ((fun x => g (clip x)) ∘ sx p) x * (Real.exp (N_H * (↑p + 1 / 2) + N_H / 2 * x) * (N_H / 2)) = (∫ (x : ℝ) in 250000..sx p (-1), g (clip x)) + ∫ (x : ℝ) in -1..ξ, G x
  refine congrArg _ (intervalIntegral.integral_congr_Ioo_of_le u.1 fun x ⟨v, w⟩ ↦ ?_)
  --> x : ℝ;  x✝ : x ∈ Set.Ioo (-1) ξ;  v : -1 < x;  w : x < ξ
  --> ⊢ ((fun x => g (clip x)) ∘ sx p) x * (Real.exp (N_H * (↑p + 1 / 2) + N_H / 2 * x) * (N_H / 2)) = G x
  have w := w.trans_le u.2; have c := clip_sx hp ⟨v.le, w.le⟩; have := h (clip (sx p x)); simp only [pan_of c ⟨v.le, w⟩] at this
  --> e : ∀ (a : ℝ), Φ a = c✝ + ∫ s ~ leb, gt a s * g s
  --> f : ∀ (s : Act), Φ s.val = c✝ - ∫ (x : ℝ) in 250000..s.val, g (clip x);  w : x < 1
  --> c : (clip (sx p x)).val = sx p x
  --> this : True → N_H / 2 * (clip (sx p x)).val * g (clip (sx p x)) = G x
  rw [← this trivial, c, Function.comp, sx]; /-> ⊢ g (clip (Real.exp (N_H * (↑p + 1 / 2) + N_H / 2 * x))) * … = N_H / 2 * Real.exp (N_H * (↑p + 1 / 2) + N_H / 2 * x) * g (clip (Real.exp (N_H * (↑p + 1 / 2) + N_H / 2 * x))) -/ ring

theorem gauss_max {f} {g : ℕ} (h : Maj (g / 2) f c) (n) : |∑ b ∈ range n, Q_w n b * f (Q_x n b) - ∫ y in -1..1, f y| ≤ D_qe g n * c := by
  rw [D_qe]; generalize (g / 2 : ℝ) = ρ at *; have := h.1
  --> ρ : ℝ;  h : Maj ρ f c;  this : 1 ≤ ρ
  --> ⊢ … ≤ (Q_root (∑ d ∈ range 256, (Q_qe n d / ρ ^ d) ^ 32) + (∑ b ∈ range n, |Q_w n b| + 2) / ρ ^ 256) * c
  refine h.lin ((Lin.sum fun b _ ↦ (Lin.eval (node_mem n b)).mul (Q_w n b)).sub (.int neg_one_mem one_mem)) fun d ↦ (div_le_iff₀ (by cont)).1 ?_
  --> d : ℕ
  --> ⊢ |∑ i ∈ range n, Q_w n i * (fun x => x ^ d) (Q_x n i) - ∫ (x : ℝ) in -1..1, (fun x => x ^ d) x| / ρ ^ d ≤ … + …
  obtain a | a := lt_or_ge d 256
  --> a : d < 256
  · rw [Qx.int_pow]; /-> ⊢ |… - Q_prim d 1| / ρ ^ d ≤ … -/ exact le_add_of_le_of_nonneg (le_of_abs_le <| le_root <| single_le_sum (f := fun d ↦ (Q_qe n d / ρ ^ d) ^ 32) (by cont) (mem_range.2 a)) (by cont)
  --> a : 256 ≤ d
  refine le_add_of_nonneg_of_le (by cont) ?_; grw [abs_sub, abs_sum_le_sum_abs, Qx.int_seg]; simp only [abs_mul]
  --> ⊢ (∑ x ∈ range n, |Q_w n x| * |Q_x n x ^ d| + |1 - -1| * |∫ θ ~ unif, (↑θ * 1 + (1 - ↑θ) * -1) ^ d|) / ρ ^ d ≤ …
  grw [abs_int_le_const fun θ ↦ abs_pow_le (seg_mem neg_one_mem one_mem θ), abs_pow_le (node_mem ..), ← a, tot_prob]; /-> ⊢ (∑ x ∈ range n, |Q_w n x| * 1 + |1 - -1| * (1 * 1)) / ρ ^ 256 ≤ (∑ b ∈ range n, |Q_w n b| + 2) / ρ ^ 256 -/ norm_num

theorem duality {ι} [Fintype ι] {L : ℝ → ι → ι → ℝ} {Y T F : ℝ → ι → ℝ} {E : ι → ℝ} (hY : ∀ s, ∀ ξ ∈ Set.Ioo (-1) 1, HasDerivAt (Y · s) (-∑ σ, L ξ s σ * Y ξ σ) ξ)
    (hT : ∀ s ξ, HasDerivAt (T · s) (F ξ s) ξ) (hE : ∀ σ, |∫ ξ in -1..1, (F ξ σ - ∑ s, T ξ s * L ξ s σ) * Y ξ σ| ≤ E σ)
    (_ : ∀ s σ, Continuous (L · s σ)) (_ : ∀ s, Continuous (Y · s)) (_ : ∀ s, Continuous (F · s)) : |∑ s, T 1 s * Y 1 s - ∑ s, T (-1) s * Y (-1) s| ≤ ∑ s, E s := by
  have _ (s) := continuous_iff_continuousAt.2 fun ξ ↦ (hT s ξ).continuousAt
  --> x✝ : ∀ (s : ι), Continuous fun x => T x s
  rw [← intervalIntegral.integral_eq_sub_of_hasDerivAt_of_le (f := fun ξ ↦ ∑ s, T ξ s * Y ξ s) (f' := fun ξ ↦ ∑ σ, (F ξ σ - ∑ s, T ξ s * L ξ s σ) * Y ξ σ) (by simp) (by cont)
    (fun ξ k ↦ (HasDerivAt.fun_sum fun s _ ↦ (hT s ξ).mul (hY s ξ k)).congr_deriv ?_) (by cont)]
  --> ⊢ |∫ (y : ℝ) in -1..1, ∑ σ, (F y σ - ∑ s, T y s * L y s σ) * Y y σ| ≤ ∑ s, E s
  · grw [intervalIntegral.integral_finsetSum (by cont), abs_sum_le_sum_abs, hE]
  --> ξ : ℝ;  k : ξ ∈ Set.Ioo (-1) 1
  --> ⊢ ∑ i, (F ξ i * Y ξ i + T ξ i * -∑ σ, L ξ i σ * Y ξ σ) = ∑ σ, (F ξ σ - ∑ s, T ξ s * L ξ s σ) * Y ξ σ
  simp [sum_add_distrib, sub_eq_add_neg, add_mul, mul_sum, sum_mul, mul_assoc]; /-> ⊢ ∑ x, ∑ i, T ξ x * (L ξ x i * Y ξ i) = ∑ x, ∑ x_1, T ξ x_1 * (L ξ x_1 x * Y ξ x) -/ exact sum_comm

set_option hygiene false in
local macro:max "ϱ" : term => `((D_gg m i p / 2 : ℝ))

def FT (m i p : ℕ) (ξ : ℝ) (e : ℕ) : ℝ := ∑ k ∈ range (D_nn m i p), Q_Lag (D_nn m i p) k ξ * F0 m i p e k
def Jb (m i p g a b : ℕ) : ℝ := D_iv i p g * (band i 1 p a b (fun k ↦ D_mj g (D_ent i 1 p b k) * (Q_unit (D_ent i 1 p b k) / 236223201280) * D_sc i 1 p b k) * (D_ell m i (p + 1) a / D_ell m i (p + 1) b))
def nm (m i p u e : ℕ) : ℕ := Rn.nm m i (Rn.most m i * (2 * p + u) + e)
def kind (w j : ℕ) : ℕ := if j < w then 1 else 0
def XJ (m i p w o j a : ℕ) : ℝ := Rn.unit m i (4 * p + 2 * kind w j + o) * Rn.xi m i (64 * a + (4 * p + 2 * kind w j + o))
def Rn.Z (m i : ℕ) := D_run.Z m i (Rn.La m i) (Rn.iv m i) (Rn.yy m i) (Rn.jb m i)
def ZZ (m i p k c a : ℕ) : ℝ := if D_ty i (p + 1) a = c then Rn.Z m i p k (D_dim m i (p + 1) - (a + 1)) else 0
def Lx (i p : ℕ) (ξ : ℝ) (s σ : Fin m → Fin n) : ℝ := (-V_m i p ξ).exp * V_rt i p ξ ^ 2 * LL (D_ep m i p * JJ m i 1 p ξ · ·) s σ
abbrev Tup (m i q : ℕ) := Fin m → Fin (D_dim m i q)
def YY (c : Fin m → ℕ) (a : ℝ) (σ : Tup m i q) : ℝ := (∏ j, D_ell m i q (σ j)) * Ev (N_t i) (Vx.vn 1 i) fun τ ↦ ∏ j, Xp (N_t i) (Vx.vn 1 i) (vc (c j) i q (σ j)) a τ
def pair (c : Fin m → ℕ) (i q : ℕ) (a : ℝ) (T : ℕ → ℝ) : ℝ := ∑ σ : Tup m i q, T (rnk 0 0 σ) * YY c a σ

theorem maj_Lx {φ} (g : ℕ) (h : Maj ρ φ (g / 220)) (s σ : Fin m → Fin n) : Maj ρ (fun ξ ↦ Lx i p (φ ξ) s σ) (D_W i p g * LL (Jb m i p g) s σ) := by
  have r := h.1
  --> r : 1 ≤ ρ
  have T (d) : Maj ρ (fun ξ ↦ Q_T d (φ ξ)) (D_MT g d / 220) := by
    induction d using Nat.twoStepInduction <;> simp only [T_zero, T_one, T_two] <;> rw [D_MT] <;> maj <;> simp
    --> a✝¹ : Maj ρ (fun ξ => Q_T n✝ (φ ξ)) (↑(D_MT g n✝) / 220)
    --> a✝ : Maj ρ (fun ξ => Q_T (n✝ + 1) (φ ξ)) (↑(D_MT g (n✝ + 1)) / 220)
    --> ⊢ 2 * (↑g / 220) * (↑(D_MT g (n✝ + 1)) / 220) + ↑(D_MT g n✝) / 220 ≤ (↑(g * D_MT g (n✝ + 1) / 110) + 1 + ↑(D_MT g n✝)) / 220
    have := (Nat.cast_lt (α := ℝ)).2 (Nat.lt_mul_div_succ (g * D_MT g (‹ℕ› + 1)) (b := 110) (by simp)); push_cast at this; /-> this : ↑g * ↑(D_MT g (n✝ + 1)) < 110 * (↑(g * D_MT g (n✝ + 1) / 110) + 1) -/ linarith only [this]
  have _ (x) : Maj ρ (fun ξ ↦ poly x (φ ξ)) (D_mj g x * (Q_unit x / 236223201280)) := (Maj.sum r fun d _ ↦ (T d).smul _).mono (by push_cast [D_mj, abs_cf, sum_mul]; gcongr 1; /-> x : ℕ;  a✝ : x ∈ range (Q_deg x✝)  ⊢ ↑(Q_raw (Q_ptr x✝ + x) / 2) * (↑(Q_unit x✝) / 1073741824) * (↑(D_MT g x) / 220) ≤ ↑(Q_raw (Q_ptr x✝ + x) / 2) * ↑(D_MT g x) * (↑(Q_unit x✝) / 236223201280) -/ linarith)
  have _ : Maj ρ (fun ξ ↦ (-(N_H / 4 * φ ξ)).exp / V_r0 i p) (D_iv i p g) := by maj; isimp [abs_of_nonneg]; /-> ⊢ Real.exp (N_H / 4 * (↑g / 220)) / V_r0 i p ≤ D_iv i p g -/ rfl
  have a (ξ a b) : D_ep m i p * JJ m i 1 p ξ a b = (-(N_H / 4 * ξ)).exp / V_r0 i p * (JM i 1 p ξ a b * (D_ell m i (p + 1) a / D_ell m i (p + 1) b)) := by rw [JJ, V_rt, Real.exp_neg]; /-> ⊢ D_ep m i p * (JM i 1 p ξ a b * (D_ell m i (p + 1) a / D_ell m i (p + 1) b / (V_r0 i p * Real.exp (N_H / 4 * ξ) * D_ep m i p) ^ 1)) = (Real.exp (N_H / 4 * ξ))⁻¹ / V_r0 i p * … -/ field_simp
  have b (ξ x y) : x * V_rt i p ξ ^ 2 * (((-(N_H / 4 * ξ)).exp / V_r0 i p) ^ 2 * y) = x * y := by rw [V_rt, Real.exp_neg]; /-> ⊢ x * (V_r0 i p * Real.exp (N_H / 4 * ξ)) ^ 2 * (((Real.exp (N_H / 4 * ξ))⁻¹ / V_r0 i p) ^ 2 * y) = x * y -/ field_simp
  unfold Jb; simp only [Lx, a, LL_mul, b, V_m, N_f_eq]; rw [← mul_assoc, D_W, div_mul_cancel₀ _ (by cont)]; unfold gn JM band; maj
  isimp [abs_of_nonneg (a := ww ..), abs_of_nonneg, sum_div, mul_div_assoc]; rfl
theorem Rn.Z_nonneg (m i p k x) : 0 ≤ Rn.Z m i p k x := by rw [Rn.Z, D_run.Z]; split_ifs; simp; cont; /-> h✝¹ : ¬D_dim m i (p + 1) ≤ x;  h✝ : ¬k = 0  ⊢ 0 ≤ D_rise m (La m i p k) (yy m i p k) (D_run.Z m i (La m i) (iv m i) (yy m i) (jb m i) p (k - 1) x) ((∑ y ∈ range x, jb m i p (D_rad m i p k) (D_dim m i (p + 1) - (x + 1)) (D_dim m i (p + 1) - (y + 1)) (D_run.Z m i (La m i) (iv m i) (yy m i) (jb m i) p k y)) * iv m i p k) -/ exact mul_nonneg (le_max_of_le_left (add_nonneg (abs_nonneg _) D_tiny_pos.le)) (Real.exp_nonneg _)
theorem YY_zero {c : Fin m → ℕ} {σ : Tup m i q} {j} (h : D_ty i q (σ j) ≠ c j) : YY c ξ σ = 0 := by
  rw [YY, Ev_congr fun τ ↦ prod_eq_zero (mem_univ j) ?_] <;> simp [Ev, vc, h, Xp]
theorem near_self (h : Facts) (l : m < 5 ∧ 2 ≤ m ∧ i < 110) : Near m i (Vx.vn 1 i) fun _ ↦ 0 :=
  ⟨⟨by omega, l.2.2, by cont⟩, fun s ↦ ⟨by simp; cont, by rw [abs_of_nonneg (by simp [Vx.vn]; cont)]; grw [← Vx.vn_ge h l.2.2]; /-> ⊢ N_t i * (1 - -1e-3) ≤ 1.001 * N_t i + 0 -/ linarith⟩⟩

namespace Ok
variable (H : Ok m i) (hp : p < 16)
include H hp

theorem rho : 1 ≤ ϱ := by grw [← (H.nodes hp).2.1.1]; /-> ⊢ 1 ≤ ↑2 / 2 -/ simp

attribute [local irreducible] D_dot D_tm D_mag Q_sm D_lc D_L Q_val D_dim D_size Rn.pk Rn.J Rn.Js Rn.sg Rn.most Rn.xi Rn.ta Rn.yy Q_round

theorem tri {a b} (l : b < D_dim m i (p + 1)) (e : D_row i 1 p b ≤ a ∧ a < D_row i 1 p b + D_len i 1 p b) : a < b ∧ D_ty i (p + 1) b = D_ty i (p + 1) a := by
  have := H.le; have : a < b := e.2.trans_le (row_le H.h l 1).1; clear * - this e; grind only [D_row, D_len, D_ty, D_sh]
theorem tri' {a g} (b : Fin (D_dim m i (p + 1))) (e : Jb m i p g a b ≠ 0) : a < b ∧ D_ty i (p + 1) b = D_ty i (p + 1) a := H.tri hp b.2 (by contrapose e; simp only [Jb, band, if_neg e]; /-> e : ¬(D_row i 1 p ↑b ≤ a ∧ a < D_row i 1 p ↑b + D_len i 1 p ↑b)  ⊢ D_iv i p g * (0 * (D_ell m i (p + 1) a / D_ell m i (p + 1) ↑b)) = 0 -/ simp)
theorem ris (k c) : Rise m (D_dim m i (p + 1)) (Rn.La m i p (k + 1)) (Jb m i p (D_rad m i p (k + 1))) (ZZ m i p k c) (ZZ m i p (k + 1) c) := fun a ↦ by
  --> ⊢ ∃ U ≥ 0, ∃ y ≥ 0, a < D_dim m i (p + 1) → |ZZ m i p k c a| ≤ U ∧ ZZ m i p (k + 1) c a = U * Real.exp (Rn.La m i p (k + 1) * ψ m y) ∧ ∑ b, Jb m i p (D_rad m i p (k + 1)) a ↑b * ZZ m i p (k + 1) c ↑b ≤ U * y
  have U (x y) : 0 < max (|x| + D_tiny) y := lt_max_of_lt_left (by cont)
  let j := ∑ b : Fin (D_dim m i (p + 1)), Jb m i p (D_rad m i p (k + 1)) a b * Rn.Z m i p (k + 1) (D_dim m i (p + 1) - (b + 1))
  rw [show ∑ b : Fin (D_dim m i (p + 1)), Jb m i p _ a b * ZZ m i p _ c b = (if D_ty i (p + 1) a = c then 1 else 0) * j from .trans (sum_congr rfl fun b _ ↦ ?_) (mul_sum ..).symm]; swap
  --> b : Fin (D_dim m i (p + 1));  x✝ : b ∈ univ
  --> ⊢ … = (if D_ty i (p + 1) a = c then 1 else 0) * (Jb m i p (D_rad m i p (k + 1)) a ↑b * Rn.Z m i p (k + 1) (D_dim m i (p + 1) - (↑b + 1)))
  · rw [mul_left_comm, boole_mul, mul_eq_mul_left_iff, or_iff_not_imp_right]; intro e; /-> e : ¬Jb m i p (D_rad m i p (k + 1)) a ↑b = 0  ⊢ ZZ m i p (k + 1) c ↑b = if D_ty i (p + 1) a = c then Rn.Z m i p (k + 1) (D_dim m i (p + 1) - (↑b + 1)) else 0 -/ rw [ZZ, (H.tri' hp b e).2]
  --> ⊢ ∃ U ≥ 0, ∃ y ≥ 0, a < D_dim m i (p + 1) → |ZZ m i p k c a| ≤ U ∧ … ∧ (if D_ty i (p + 1) a = c then 1 else 0) * j ≤ U * y
  unfold ZZ; split; swap; /-> h✝ : ¬D_ty i (p + 1) a = c  ⊢ ∃ U ≥ 0, ∃ y ≥ 0, a < D_dim m i (p + 1) → |0| ≤ U ∧ 0 = … ∧ 0 * j ≤ U * y -/ exact ⟨0, le_rfl, 0, by simp⟩
  --> h✝ : D_ty i (p + 1) a = c
  --> ⊢ ∃ U ≥ 0, ∃ y ≥ 0, a < D_dim m i (p + 1) → |Rn.Z m i p k (D_dim m i (p + 1) - (a + 1))| ≤ U ∧ Rn.Z m i p (k + 1) (D_dim m i (p + 1) - (a + 1)) = … ∧ 1 * j ≤ U * y
  specialize U (Rn.Z m i p k (D_dim m i (p + 1) - (a + 1))) (j / Rn.yy m i p (k + 1))
  --> U : 0 < max (|Rn.Z m i p k (D_dim m i (p + 1) - (a + 1))| + D_tiny) (j / Rn.yy m i p (k + 1))
  refine ⟨_, U.le, j / _, div_nonneg (by cont) U.le, fun l ↦ ⟨le_max_of_le_left (le_add_of_nonneg_right D_tiny_pos.le), ?_, by rw [mul_div_cancel₀ _ U.ne', one_mul]⟩⟩
  --> l : a < D_dim m i (p + 1)
  --> ⊢ … = max (|Rn.Z m i p k (D_dim m i (p + 1) - (a + 1))| + D_tiny) (j / Rn.yy m i p (k + 1)) * Real.exp (Rn.La m i p (k + 1) * ψ m (j / max (|Rn.Z m i p k (D_dim m i (p + 1) - (a + 1))| + D_tiny) (j / Rn.yy m i p (k + 1))))
  trans D_rise m (Rn.La m i p (k + 1)) (Rn.yy m i p (k + 1)) (Rn.Z m i p k (D_dim m i (p + 1) - (a + 1))) j; swap
  --> ⊢ D_rise m (Rn.La m i p (k + 1)) (Rn.yy m i p (k + 1)) (Rn.Z m i p k (D_dim m i (p + 1) - (a + 1))) j = …
  · rw [D_rise, mul_div_assoc, ψ]; generalize j / max _ _ = v; congr 3; obtain ⟨x, y, -⟩ := H.le; clear * - x y; /-> v : ℝ;  x : m < 5;  y : 2 ≤ m  ⊢ v * v * (↑(6 * (m - 1)) + v * (↑(2 * (m - 1) * (m - 2)) + v * ↑(3 * (m - 3)))) / 12 = ((1 + v) ^ m - 1) / ↑m - v -/ interval_cases m <;> push_cast <;> ring
  --> ⊢ … = D_rise m (Rn.La m i p (k + 1)) (Rn.yy m i p (k + 1)) (Rn.Z m i p k (D_dim m i (p + 1) - (a + 1))) j
  rw [Rn.Z, D_run.Z, ← Rn.Z, if_neg (by omega), if_neg (by simp)]; refine congrArg _ ?_
  --> ⊢ (∑ y ∈ range (D_dim m i (p + 1) - (a + 1)), Rn.jb m i p (D_rad m i p (k + 1)) (D_dim m i (p + 1) - (D_dim m i (p + 1) - (a + 1) + 1)) (D_dim m i (p + 1) - (y + 1)) (Rn.Z m i p (k + 1) y)) * Rn.iv m i p (k + 1) = j
  rw [sum_subset (range_mono (Nat.sub_le ..)) fun y u v ↦ by refine if_neg fun e ↦ ?_; have := (H.tri hp (by omega) e).1; simp at v; omega, ← sum_range_reflect, sum_range, sum_mul]
  --> ⊢ ∑ i_1, Rn.jb m i p (D_rad m i p (k + 1)) … (D_dim m i (p + 1) - (D_dim m i (p + 1) - 1 - ↑i_1 + 1)) (Rn.Z m i p (k + 1) (D_dim m i (p + 1) - 1 - ↑i_1)) * Rn.iv m i p (k + 1) = j
  refine sum_congr rfl fun b _ ↦ ?_; have e {a n} (h : a < n) : n - (n - (a + 1) + 1) = a := by clear * - h; omega
  --> b : Fin (D_dim m i (p + 1));  x✝ : b ∈ univ
  --> ⊢ Rn.jb m i p (D_rad m i p (k + 1)) … (D_dim m i (p + 1) - (D_dim m i (p + 1) - 1 - ↑b + 1)) (Rn.Z m i p (k + 1) (D_dim m i (p + 1) - 1 - ↑b)) * Rn.iv m i p (k + 1) = Jb m i p (D_rad m i p (k + 1)) a ↑b * Rn.Z m i p (k + 1) (D_dim m i (p + 1) - (↑b + 1))
  rw [Nat.sub_sub, add_comm 1, e l, e b.2, Rn.jb, Jb, band]; split_ifs; swap; /-> h✝ : ¬(D_row i 1 p ↑b ≤ a ∧ a < D_row i 1 p ↑b + D_len i 1 p ↑b)  ⊢ 0 * Rn.iv m i p (k + 1) = D_iv i p (D_rad m i p (k + 1)) * (0 * (D_ell m i (p + 1) a / D_ell m i (p + 1) ↑b)) * … -/ simp
  --> h✝ : D_row i 1 p ↑b ≤ a ∧ a < D_row i 1 p ↑b + D_len i 1 p ↑b  ⊢ (long)
  simp (disch := omega) only [Rn.us, if_pos, D_us, Rn.iv, Nat.add_sub_of_le]; ring
theorem adj {c : Fin m → ℕ} {Y : ℝ → Tup m i (p + 1) → ℝ} (d : ∀ s, ∀ ξ ∈ Set.Ioo (-1) 1, HasDerivAt (Y · s) (-∑ σ, Lx i p ξ s σ * Y ξ σ) ξ) (C : ∀ s, Continuous (Y · s))
    (K : ∀ s σ : Tup m i (p + 1), Continuous (Lx i p · s σ)) (R : ∀ s, |Y 0 s| ≤ ∏ j, D_rl m i (c j) (p + 1) (s j)) (k : ℕ) (l : k < 11) (s) :
    Maj ϱ (fun ξ ↦ Y (k * (21 - k) / 110 * ξ) s) (∏ j, ZZ m i p k (c j) (s j)) := by
  induction k generalizing s with
  --> l : 0 < 11
  --> ⊢ Maj (↑(D_gg m i p) / 2) (fun ξ => Y (↑0 * (21 - ↑0) / 110 * ξ) s) (∏ j, ZZ m i p 0 (c j) ↑(s j))
  | zero => convert (Maj.const (H.rho hp) _).mono (R s) with j j; simp; rw [ZZ, Rn.Z, D_run.Z, if_neg (c := _ ≤ _) (by omega), if_pos rfl, D_rl]; /-> j : Fin m;  a✝ : j ∈ univ  ⊢ (if D_ty i (p + 1) ↑(s j) = c j then D_ell m i (p + 1) (D_dim m i (p + 1) - (D_dim m i (p + 1) - (↑(s j) + 1) + 1)) * D_r m i (p + 1) (D_dim m i (p + 1) - (D_dim m i (p + 1) - (↑(s j) + 1) + 1)) else 0) = if D_ty i (p + 1) ↑(s j) = c j then D_ell m i (p + 1) ↑(s j) * D_r m i (p + 1) ↑(s j) else 0 -/ congr 3 <;> first | omega | simp
  | succ k r =>
    --> r : k < 11 → ∀ (s : Tup m i (p + 1)), Maj (↑(D_gg m i p) / 2) (fun ξ => Y (↑k * (21 - ↑k) / 110 * ξ) s) (∏ j, ZZ m i p k (c j) ↑(s j))
    --> l : k + 1 < 11
    --> ⊢ Maj (↑(D_gg m i p) / 2) (fun ξ => Y (↑(k + 1) * (21 - ↑(k + 1)) / 110 * ξ) s) (∏ j, ZZ m i p (k + 1) (c j) ↑(s j))
    have e : k + 1 ≤ 21 := by omega
    refine rise (z' := fun j ↦ ZZ m i p _ (c j)) d K C (fun _ b e ↦ (H.tri' hp b e).1) (by cont) (r (by omega)) ?_ (fun u o ↦ maj_Lx (D_rad m i p (k + 1)) (((Maj.var (H.rho hp)).smul u).mono ?_)) (by cont) (fun j ↦ ?_) s
    --> ⊢ 0 ≤ ↑k * (21 - ↑k) / 110 ∧ ↑k * (21 - ↑k) / 110 ≤ ↑(k + 1) * (21 - ↑(k + 1)) / 110 ∧ ↑(k + 1) * (21 - ↑(k + 1)) / 110 ≤ 1
    · have : (k : ℝ) ≤ 9 := by norm_cast; /-> ⊢ k ≤ 9 -/ omega
      push_cast; /-> ⊢ 0 ≤ ↑k * (21 - ↑k) / 110 ∧ ↑k * (21 - ↑k) / 110 ≤ (↑k + 1) * (21 - (↑k + 1)) / 110 ∧ (↑k + 1) * (21 - (↑k + 1)) / 110 ≤ 1 -/ and_intros <;> nlinarith only [this, k.cast_nonneg (α := ℝ)]
    --> u : ℝ;  o : u ∈ Set.Icc 0 (↑(k + 1) * (21 - ↑(k + 1)) / 110)
    --> ⊢ |u| * (↑(D_gg m i p) / 2) ≤ ↑(D_rad m i p (k + 1)) / 220
    · grw [abs_of_nonneg o.1, o.2, D_rad]; push_cast [Nat.cast_sub e, -Nat.reduceSubDiff]; /-> ⊢ (↑k + 1) * (21 - (↑k + 1)) / 110 * (↑(D_gg m i p) / 2) ≤ ↑(D_gg m i p) * ((↑k + 1) * (21 - (↑k + 1))) / 220 -/ linarith only []
    --> j : Fin m
    --> ⊢ Rise m (D_dim m i (p + 1)) (↑(D_gg m i p) / 2 * (↑(k + 1) * (21 - ↑(k + 1)) / 110 - ↑k * (21 - ↑k) / 110) * D_W i p (D_rad m i p (k + 1))) (Jb m i p (D_rad m i p (k + 1))) (ZZ m i p k (c j)) (ZZ m i p (k + 1) (c j))
    convert H.ris hp k (c j) using 1; rw [Rn.La, if_pos l, Nat.cast_mul, Nat.cast_sub l.le]; push_cast; /-> ⊢ ↑(D_gg m i p) / 2 * ((↑k + 1) * (21 - (↑k + 1)) / 110 - ↑k * (21 - ↑k) / 110) * D_W i p (D_rad m i p (k + 1)) = D_W i p (D_rad m i p (k + 1)) * (↑(D_gg m i p) * (11 - (↑k + 1)) / 110) -/ ring
theorem nm_eq (he : e < D_cnt m (D_dim m i (p + 1))) : (∀ u < 2, nm m i p u e ≤ ZERO) ∧ nm m i p 1 e = MM m i (loc m i p e 0 (D_nn m i p + 1)) ∧ nm m i p 0 e =
    D_mag (MM m i (D_off m i (6 * p + m) + e)) / D_L (D_gg m i p) (D_nn m i p) + 1 + if MM m i (loc m i p e 0 (D_nn m i p + 2)) = 0 then 0 else Rn.coef m i (D_gg m i p) (D_nn m i p) (loc m i p e 0 1) := by
  have ⟨a, b, _⟩ := chk (chk H.run).2.2.1 p hp; use (b e he).2.2.2
  --> a : Rn.cn m i p ≤ Rn.most m i
  --> right✝ : (∀ o < 2, ∀ c < 2, ∀ a < D_dim m i (p + 1), Rn.jr m i o c p a ≤ Rn.unit m i (4 * p + 2 * c + o) * ↑(Rn.xi m i (64 * a + (4 * p + 2 * c + o)))) ∧ ∀ k < D_nn m i p, |Rn.fr m i 3 p k| ≤ Rn.wm m i p
  --> ⊢ nm m i p 1 e = MM m i (loc m i p e 0 (D_nn m i p + 1)) ∧ nm m i p 0 e = D_mag (MM m i (D_off m i (6 * p + m) + e)) / D_L (D_gg m i p) (D_nn m i p) + 1 + if MM m i (loc m i p e 0 (D_nn m i p + 2)) = 0 then 0 else Rn.coef m i (D_gg m i p) (D_nn m i p) (loc m i p e 0 1)
  simp only [nm, Rn.nm, divmod _ (he.trans_le a), divmod p two_pos, divmod p one_lt_two, Rn.cn, he.not_ge, one_ne_zero, if_false, if_true, ← loc_eq]; exact ⟨rfl, rfl⟩
theorem norm (he : e < D_cnt m (D_dim m i (p + 1))) : let N := D_L (D_gg m i p) (D_nn m i p) * nm m i p 0 e * ulp; Maj ϱ (TT m i p · e) N ∧ Maj ϱ (FT m i p · e) (D_nn m i p / ϱ * N) := by
  have o : 0 < D_L (D_gg m i p) (D_nn m i p) := by simp [D_L]
  have r := H.rho hp; have := H.nodes hp
  --> r : 1 ≤ ↑(D_gg m i p) / 2
  --> this : D_nn m i p < 25 ∧ (2 ≤ D_gg m i p ∧ 2 * D_nn m i p + D_gg m i p < 47) ∧ 0 < D_nn m i p
  let f (d) := ∑ k ∈ range (D_nn m i p), Q_lag (D_nn m i p) k d * F0 m i p e k
  have L : |T0 m i (6 * p + m) e| + ∑ d ∈ range (D_nn m i p), |f d| * D_lw (D_gg m i p) d ≤ D_L (D_gg m i p) (D_nn m i p) * nm m i p 0 e * ulp := by
    obtain ⟨u, -, a⟩ := H.nm_eq hp he; replace u := le_of_add_le_right (a ▸ u 0 two_pos); rw [a, Nat.cast_add, mul_add, add_mul]; clear a; gcongr ?_ + ?_
    --> u : (if MM m i (loc m i p e 0 (D_nn m i p + 2)) = 0 then 0 else Rn.coef m i (D_gg m i p) (D_nn m i p) (loc m i p e 0 1)) ≤ 3458764513820540928
    --> ⊢ |T0 m i (6 * p + m) e| ≤ ↑(D_L (D_gg m i p) (D_nn m i p)) * ↑(D_mag (MM m i (D_off m i (6 * p + m) + e)) / D_L (D_gg m i p) (D_nn m i p) + 1) * ulp
    · grw [T0, val_mag, ← Nat.cast_mul, ← Nat.lt_mul_div_succ _ o]
    --> u : (if MM m i (loc m i p e 0 (D_nn m i p + 2)) = 0 then 0 else Rn.coef m i (D_gg m i p) (D_nn m i p) (loc m i p e 0 1)) ≤ 3458764513820540928
    --> ⊢ … ≤ ↑(D_L (D_gg m i p) (D_nn m i p)) * ↑(if MM m i (loc m i p e 0 (D_nn m i p + 2)) = 0 then 0 else Rn.coef m i (D_gg m i p) (D_nn m i p) (loc m i p e 0 1)) * ulp
    split_ifs at u ⊢ with a; /-> a : MM m i (loc m i p e 0 (D_nn m i p + 2)) = 0;  u : 0 ≤ 3458764513820540928  ⊢ ∑ d ∈ range (D_nn m i p), |f d| * D_lw (D_gg m i p) d ≤ ↑(D_L (D_gg m i p) (D_nn m i p)) * ↑0 * ulp -/ simp [fun d ↦ show f d = 0 from sum_eq_zero fun k l ↦ by simp [(H.small hp he (mem_range.1 l)).2 a]]
    --> a : ¬MM m i (loc m i p e 0 (D_nn m i p + 2)) = 0
    --> u : Rn.coef m i (D_gg m i p) (D_nn m i p) (loc m i p e 0 1) ≤ 3458764513820540928
    --> ⊢ … ≤ ↑(D_L (D_gg m i p) (D_nn m i p)) * ↑(Rn.coef m i (D_gg m i p) (D_nn m i p) (loc m i p e 0 1)) * ulp
    · rw [Rn.coef, S7_eq _ (by omega), show 4 * D_nn m i p * D_nn m i p = ∑ _ ∈ range (D_nn m i p), 4 * D_nn m i p by simp [mul_comm], ← sum_add_distrib] at u ⊢
      --> u : ∑ x ∈ range (D_nn m i p), (Rn.cf m i (D_gg m i p) (D_nn m i p) (loc m i p e 0 1) x + 4 * D_nn m i p) ≤ 3458764513820540928
      --> ⊢ … ≤ ↑(D_L (D_gg m i p) (D_nn m i p)) * ↑(∑ x ∈ range (D_nn m i p), (Rn.cf m i (D_gg m i p) (D_nn m i p) (loc m i p e 0 1) x + 4 * D_nn m i p)) * ulp
      rw [Nat.cast_sum, mul_assoc, sum_mul, mul_sum]; gcongr 1 with d l; replace u := (single_le_sum_of_canonicallyOrdered l).trans u; rw [mem_range] at l
      --> d : ℕ;  l : d < D_nn m i p
      --> u : Rn.cf m i (D_gg m i p) (D_nn m i p) (loc m i p e 0 1) d + 4 * D_nn m i p ≤ 3458764513820540928
      --> ⊢ |f d| * D_lw (D_gg m i p) d ≤ ↑(D_L (D_gg m i p) (D_nn m i p)) * (↑(Rn.cf m i (D_gg m i p) (D_nn m i p) (loc m i p e 0 1) d + 4 * D_nn m i p) * ulp)
      rw [Rn.cf, S7_eq _ (by omega)] at u ⊢
      simp only [Rn.cf.tm, ↓tm_eq, sum_range_one, D_ls, show ∀ a, loc m i p e 0 1 + a = loc m i p e 0 (a + 1) by grind only [loc], @divmod d 32 _ (by omega), divmod _ this.1] at u ⊢; generalize e' : D_dot _ _ _ = v at u ⊢
      --> v : ℕ;  u : D_mag v + 4 * D_nn m i p ≤ 3458764513820540928
      --> ⊢ |f d| * D_lw (D_gg m i p) d ≤ ↑(D_L (D_gg m i p) (D_nn m i p)) * (↑(D_mag v + 4 * D_nn m i p) * ulp)
      have : Ap v _ _ := e' ▸ ap_zero.lin (D_lg (D_gg m i p) (D_nn m i p) d) (F0 m i p e) fun a _ ↦ ⟨by
        --> a : ℕ;  x✝ : a < D_nn m i p
        --> ⊢ D_lc (32 * (32 * (25 * D_gg m i p + D_nn m i p) + d) + a) = Q_sm (D_lg (D_gg m i p) (D_nn m i p) d a)
        simp (disch := omega) only [D_lc, ← Nat.div_div_eq_div_mul _ 32 32, ← Nat.div_div_eq_div_mul _ 1024 25, divmod, if_pos], ap_self⟩
      --> this : Ap v (0 + ∑ a ∈ range (D_nn m i p), D_lg (D_gg m i p) (D_nn m i p) d a * F0 m i p e a) (3.1 * ↑(D_nn m i p))
      push_cast; grw [← show (3.1 : ℝ) ≤ 4 by norm_num, add_mul, ← val_mag, ← this (by unfold D_mag at u; omega), abs_sub_comm, ← abs_add_le]; isimp [add_sub_cancel, zero_add, D_lg, div_mul_eq_mul_div, ← sum_div,
        mul_right_comm _ (D_lw (D_gg m i p) d), ← sum_mul, abs_div, abs_mul, abs_of_pos, mul_div_cancel₀]; /-> ⊢ |f d| * D_lw (D_gg m i p) d ≤ |∑ i_1 ∈ range (D_nn m i p), Q_lag (D_nn m i p) i_1 d * F0 m i p e i_1| * D_lw (D_gg m i p) d -/ rfl
  have E (φ : ℕ → ℝ) : ∑ k ∈ range (D_nn m i p), (∑ d ∈ range (D_nn m i p), Q_quo (D_nn m i p) k d * φ d) / Q_den (D_nn m i p) k * F0 m i p e k = ∑ d ∈ range (D_nn m i p), f d * φ d := by
    simp only [f, sum_mul, sum_div, Q_lag]; rw [sum_comm]; congr! 2; /-> a✝¹ : x✝¹ ∈ range (D_nn m i p);  a✝ : x✝ ∈ range (D_nn m i p)  ⊢ Q_quo (D_nn m i p) x✝ x✝¹ * φ x✝¹ / Q_den (D_nn m i p) x✝ * F0 m i p e x✝ = Q_quo (D_nn m i p) x✝ x✝¹ / Q_den (D_nn m i p) x✝ * F0 m i p e x✝ * φ x✝¹ -/ ring
  simp only [TT, FT, Q_Cum, Q_Lag, E, Q_prim]; clear_value f; constructor <;> maj <;> grw [← L]
  --> ⊢ |T0 m i (6 * p + m) e| + ∑ i_1 ∈ range (D_nn m i p), |f i_1| * (((↑(D_gg m i p) / 2) ^ (i_1 + 1) + |(-1) ^ (i_1 + 1)|) / |↑i_1 + 1|) ≤ |T0 m i (6 * p + m) e| + ∑ d ∈ range (D_nn m i p), |f d| * D_lw (D_gg m i p) d
  · isimp [D_lw, abs_neg_one_pow, abs_of_pos]; /-> ⊢ |T0 m i (6 * p + m) e| + ∑ x ∈ range (D_nn m i p), |f x| * (((↑(D_gg m i p) / 2) ^ (x + 1) + 1) / (↑x + 1)) ≤ |T0 m i (6 * p + m) e| + ∑ d ∈ range (D_nn m i p), |f d| * (((↑(D_gg m i p) / 2) ^ (d + 1) + 1) / (↑d + 1)) -/ rfl
  --> ⊢ ∑ i_1 ∈ range (D_nn m i p), |f i_1| * (↑(D_gg m i p) / 2) ^ i_1 ≤ ↑(D_nn m i p) / (↑(D_gg m i p) / 2) * (|T0 m i (6 * p + m) e| + ∑ d ∈ range (D_nn m i p), |f d| * D_lw (D_gg m i p) d)
  grw [← abs_nonneg (T0 ..), zero_add, mul_sum]; gcongr 1 with d l; grw [← Nat.succ_le_of_lt (mem_range.1 l), D_lw]; push_cast; generalize ϱ = ρ at r; field_simp; rw [mul_assoc, ← pow_succ]; gcongr; /-> d : ℕ;  l : d ∈ range (D_nn m i p);  ρ : ℝ;  r : 1 ≤ ρ  ⊢ ρ ^ (d + 1) ≤ ρ ^ (d + 1) + 1 -/ simp

theorem gen (s σ : Fin m → Fin n) : Maj ϱ (Lx i p · s σ) (D_W i p (D_rad m i p 11) * LL (Jb m i p (D_rad m i p 11)) s σ) := maj_Lx _ ((Maj.var (H.rho hp)).mono (by push_cast [D_rad]; linarith)) s σ
theorem res {y R Z} (σ : Tup m i (p + 1)) (z : Maj ϱ y Z) (r : ∀ ξ ∈ Iv, |y ξ| ≤ R) : |∫ ξ in -1..1, (FT m i p ξ (rnk 0 0 σ) - ∑ s, TT m i p ξ (rnk 0 0 s) * Lx i p ξ s σ) * y ξ| ≤
    2.001 * ((4 + Rn.wm m i p * (391 * (4 ^ m - 4.5)) + Rn.wm m i p * nm m i p 1 (rnk 0 0 σ)) * ulp * R) + D_qe (D_gg m i p) (D_nn m i p) * ((D_nn m i p / ϱ * (D_L (D_gg m i p) (D_nn m i p) * nm m i p 0 (rnk 0 0 σ) * ulp) +
      ∑ s, D_L (D_gg m i p) (D_nn m i p) * nm m i p 0 (rnk 0 0 s) * ulp * (D_W i p (D_rad m i p 11) * LL (Jb m i p (D_rad m i p 11)) s σ)) * |Z|) := by
  have L := H.le; have := H.dim (p + 1); have l (σ : Tup m i (p + 1)) := rnk_lt' H.h L.1 (D_dim m i (p + 1)) σ
  --> L : m < 5 ∧ 2 ≤ m ∧ i < 110;  this : D_dim m i (p + 1) ≤ D_B m
  --> l : ∀ (σ : Tup m i (p + 1)), rnk 0 0 σ < D_cnt m (D_dim m i (p + 1))
  have M := (H.norm hp (l σ)).2.sub (.sum (s := univ) (H.rho hp) fun s _ ↦ (H.norm hp (l s)).1.mul (H.gen hp s σ))
  --> M : Maj (↑(D_gg m i p) / 2) (fun x => FT m i p x (rnk 0 0 σ) - ∑ i_1, TT m i p x (rnk 0 0 i_1) * Lx i p x i_1 σ) (↑(D_nn m i p) / (↑(D_gg m i p) / 2) * (↑(D_L (D_gg m i p) (D_nn m i p)) * ↑(nm m i p 0 (rnk 0 0 σ)) * ulp) + ∑ i_1, ↑(D_L (D_gg m i p) (D_nn m i p)) * ↑(nm m i p 0 (rnk 0 0 i_1)) * ulp * (D_W i p (D_rad m i p 11) * LL (Jb m i p (D_rad m i p 11)) i_1 σ))
  obtain ⟨-, w, -, d⟩ := (facts_Q_GCheck H.h).1 (D_nn m i p) (by grind [H.nodes hp])
  --> w : ∑ b ∈ range (D_nn m i p), |Q_w (D_nn m i p) b| ≤ 2.001
  --> d : ∀ a < D_nn m i p, ∑ b ∈ range (D_nn m i p), |Q_Lag (D_nn m i p) b (Q_x (D_nn m i p) a) - ↑(if a = b then 1 else 0)| ≤ 1e-19
  have N (k) (u : k < D_nn m i p) : |FT m i p (Q_x (D_nn m i p) k) (rnk 0 0 σ) - ∑ s, TT m i p (Q_x (D_nn m i p) k) (rnk 0 0 s) * Lx i p (Q_x (D_nn m i p) k) s σ| ≤ (4 + Rn.wm m i p * (391 * (4 ^ m - 4.5)) + Rn.wm m i p * nm m i p 1 (rnk 0 0 σ)) * ulp := by
    obtain ⟨a, b, -⟩ := H.nm_eq hp (l σ); refine (abs_sub_le _ (F0 m i p (rnk 0 0 σ) k) _).trans <| (add_le_add (b := 1e-19 * 3) ?_ (.trans (le_of_eq ?_) (H.node hp (l σ) u (b ▸ a 1 one_lt_two)))).trans
      (by rw [b, ulp]; /-> a : ∀ u < 2, nm m i p u (rnk 0 0 σ) ≤ 3458764513820540928;  b : nm m i p 1 (rnk 0 0 σ) = MM m i (loc m i p (rnk 0 0 σ) 0 (D_nn m i p + 1))  ⊢ 1e-19 * 3 + (3.1 + Rn.wm m i p * (391 * (4 ^ m - 4.5)) + Rn.wm m i p * ↑(MM m i (loc m i p (rnk 0 0 σ) 0 (D_nn m i p + 1)))) * (1 / 2 ^ 60) ≤ (… + Rn.wm m i p * ↑(MM m i (loc m i p (rnk 0 0 σ) 0 (D_nn m i p + 1)))) * (1 / 2 ^ 60) -/ linarith only [])
    --> a : ∀ u < 2, nm m i p u (rnk 0 0 σ) ≤ 3458764513820540928
    --> b : nm m i p 1 (rnk 0 0 σ) = MM m i (loc m i p (rnk 0 0 σ) 0 (D_nn m i p + 1))
    --> ⊢ |FT m i p (Q_x (D_nn m i p) k) (rnk 0 0 σ) - F0 m i p (rnk 0 0 σ) k| ≤ 1e-19 * 3
    · refine .trans (.trans (by simp [sub_mul, u, FT]) (abs_sum_le_sum_abs (fun b ↦ (Q_Lag (D_nn m i p) b (Q_x (D_nn m i p) k) - if k = b then 1 else 0) * F0 m i p (rnk 0 0 σ) b) (range (D_nn m i p)))) ?_
      --> ⊢ ∑ i_1 ∈ range (D_nn m i p), |(Q_Lag (D_nn m i p) i_1 (Q_x (D_nn m i p) k) - if k = i_1 then 1 else 0) * F0 m i p (rnk 0 0 σ) i_1| ≤ 1e-19 * 3
      push_cast at d; grw [← d k u, sum_mul]; gcongr with b e; rw [abs_mul]; gcongr; /-> d : ∀ a < D_nn m i p, ∑ x ∈ range (D_nn m i p), |Q_Lag (D_nn m i p) x (Q_x (D_nn m i p) a) - if a = x then 1 else 0| ≤ 1e-19;  b : ℕ;  e : b ∈ range (D_nn m i p)  ⊢ |F0 m i p (rnk 0 0 σ) b| ≤ 3 -/ exact abs_val (H.small hp (l σ) (mem_range.1 e)).1
    --> a : ∀ u < 2, nm m i p u (rnk 0 0 σ) ≤ 3458764513820540928
    --> b : nm m i p 1 (rnk 0 0 σ) = MM m i (loc m i p (rnk 0 0 σ) 0 (D_nn m i p + 1))
    --> ⊢ |F0 m i p (rnk 0 0 σ) k - …| = |F0 m i p (rnk 0 0 σ) k - D_fc m i 3 p (Q_x (D_nn m i p) k) * FF m (D_dim m i (p + 1)) (JJ m i 1 p (Q_x (D_nn m i p) k)) (TT m i p (Q_x (D_nn m i p) k)) (D_ep m i p) (rnk 0 0 σ)|
    congr 2; rw [D_fc, if_neg (by simp)]; simp only [Lx, mul_left_comm (TT ..), ← mul_sum]
    --> ⊢ Real.exp (-V_m i p (Q_x (D_nn m i p) k)) * V_rt i p (Q_x (D_nn m i p) k) ^ 2 * ∑ i_1, TT m i p (Q_x (D_nn m i p) k) (rnk 0 0 i_1) * LL (fun x1 x2 => D_ep m i p * JJ m i 1 p (Q_x (D_nn m i p) k) x1 x2) i_1 σ = Real.exp (-V_m i p (Q_x (D_nn m i p) k)) * V_rt i p (Q_x (D_nn m i p) k) ^ 2 * D_ep m i p ^ 2 * …
    rw [← FF_eq H.h L.1 (fun a b l e ↦ ?_) σ (by omega), ← mul_assoc]; /-> a b : ℕ;  l : b < D_dim m i (p + 1);  e : JJ m i 1 p (Q_x (D_nn m i p) k) a b ≠ 0  ⊢ a ≤ b -/ exact (ite_ne_right_iff.1 (left_ne_zero_of_mul e)).1.2.le.trans (row_le H.h l 1).1
  grw [← gauss_max (M.mul (z.mono (le_abs_self _))), ← abs_sub_abs_le_abs_sub _ _ |>.trans_eq (abs_sub_comm ..), add_sub, le_sub_iff_add_le']; gcongr ?_ + _
  --> ⊢ |∑ b ∈ range (D_nn m i p), Q_w (D_nn m i p) b * ((FT m i p (Q_x (D_nn m i p) b) (rnk 0 0 σ) - ∑ i_1, TT m i p (Q_x (D_nn m i p) b) (rnk 0 0 i_1) * Lx i p (Q_x (D_nn m i p) b) i_1 σ) * y (Q_x (D_nn m i p) b))| ≤ …
  have : (0 : ℝ) ≤ 4 ^ m - 4.5 := by grw [← L.2.1] <;> norm_num
  have := (abs_nonneg _).trans (r 1 one_mem); grw [abs_sum_le_sum_abs, ← w, sum_mul]; gcongr 1 with k u; /-> this : 0 ≤ R;  k : ℕ;  u : k ∈ range (D_nn m i p)  ⊢ |Q_w (D_nn m i p) k * ((FT m i p (Q_x (D_nn m i p) k) (rnk 0 0 σ) - ∑ i_1, TT m i p (Q_x (D_nn m i p) k) (rnk 0 0 i_1) * Lx i p (Q_x (D_nn m i p) k) i_1 σ) * y (Q_x (D_nn m i p) k))| ≤ |Q_w (D_nn m i p) k| * … -/ grw [abs_mul, abs_mul, N k (mem_range.1 u), r _ (node_mem ..)]

theorem con (w o) : Rn.con m i w p o = ∑ σ : Tup m i (p + 1), nm m i p o (rnk 0 0 σ) * ∏ j : Fin m, XJ m i p w o j (σ j) := by
  have L := H.le; refine .trans (if_neg (by omega)).symm <| contract H.h L.1 (fun l v ↦ if l = 0 then nm m i p o v else D_run.C m (Rn.most m i) (Rn.unit m i) (Rn.xi m i) (Rn.half m i) w p o (D_dim m i (p + 1)) (l - 1) v)
    (XJ m i p w o) (H.dim _) fun j _ v u ↦ ?_
  --> L : m < 5 ∧ 2 ≤ m ∧ i < 110;  j : ℕ;  x✝ : j < m;  v : ℕ
  --> u : v < D_cnt (m - (j + 1)) (D_dim m i (p + 1))
  --> ⊢ (if j + 1 = 0 then ↑(nm m i p o v) else D_run.C m (Rn.most m i) (Rn.unit m i) (Rn.xi m i) (Rn.half m i) w p o (D_dim m i (p + 1)) (j + 1 - 1) v) = ∑ a ∈ range (D_dim m i (p + 1)), XJ m i p w o (m - (j + 1)) a * if j = 0 then ↑(nm m i p o (D_mul (m - (j + 1)) v a)) else D_run.C m (Rn.most m i) (Rn.unit m i) (Rn.xi m i) (Rn.half m i) w p o (D_dim m i (p + 1)) (j - 1) (D_mul (m - (j + 1)) v a)
  rw [if_neg (by simp), D_run.C, Nat.add_sub_cancel, if_neg u.not_ge, ← kind]; simp only [XJ, mul_assoc, ← mul_sum]; congr 1; split; swap; /-> h✝ : ¬j = 0  ⊢ ∑ a ∈ range (D_dim m i (p + 1)), ↑(Rn.xi m i (64 * a + (4 * p + 2 * kind w (m - (j + 1)) + o))) * … = ∑ x ∈ range (D_dim m i (p + 1)), ↑(Rn.xi m i (64 * x + (4 * p + 2 * kind w (m - (j + 1)) + o))) * D_run.C m (Rn.most m i) (Rn.unit m i) (Rn.xi m i) (Rn.half m i) w p o (D_dim m i (p + 1)) (j - 1) (D_mul (m - (j + 1)) v x) -/ rfl
  --> h✝ : j = 0
  --> ⊢ 4294967296 * ↑(Rn.half m i (D_dim m i (p + 1)) (4 * p + 2 * kind w (m - (j + 1)) + o) (Rn.most m i * (2 * p + o)) v 1) + ↑(Rn.half m i (D_dim m i (p + 1)) (4 * p + 2 * kind w (m - (j + 1)) + o) (Rn.most m i * (2 * p + o)) v 0) = ∑ x ∈ range (D_dim m i (p + 1)), ↑(Rn.xi m i (64 * x + (4 * p + 2 * kind w (m - (j + 1)) + o))) * ↑(nm m i p o (D_mul (m - (j + 1)) v x))
  norm_cast; simp only [Rn.half, sum_range_one]; rw [mul_sum, ← sum_add_distrib]; congr! 1; rw [mul_left_comm, ← mul_add]; simp only [one_ne_zero, if_true, if_false, Nat.div_add_mod, ‹j = 0›]; split; simp [*]; /-> a✝ : x✝ ∈ range (D_dim m i (p + 1));  h✝ : ¬Rn.xi m i (64 * x✝ + (4 * p + 2 * kind w (m - (0 + 1)) + o)) = 0  ⊢ Rn.xi m i (64 * x✝ + (4 * p + 2 * kind w (m - (0 + 1)) + o)) * Rn.nm m i (Rn.most m i * (2 * p + o) + D_Mul (128 * (Rn.a1 m i + v) + x✝)) = Rn.xi m i (64 * x✝ + (4 * p + 2 * kind w (m - (0 + 1)) + o)) * nm m i p o (D_mul (m - (0 + 1)) v x✝) -/ rfl

theorem step (w) (hw : w < m % 4 + 1) : let c (j : Fin m) := kind w j
    |pair c i (p + 1) (sx (p + 1) (-1)) (T0 m i (6 * (p + 1))) - pair c i p (sx p (-1)) (T0 m i (6 * p))| ≤ Rn.quad m i w p + Rn.rnd m i w p := by
  intro c; have hc (j) : c j = 0 ∨ c j = 1 ∧ m < 4 := by grind only [kind, H.le]
  --> c : Fin m → ℕ
  --> ⊢ |pair c i (p + 1) (sx (p + 1) (-1)) (T0 m i (6 * (p + 1))) - pair c i p (sx p (-1)) (T0 m i (6 * p))| ≤ Rn.quad m i w p + Rn.rnd m i w p
  have L := H.le; have := H.dim p; have D := H.dim (p + 1); have l (σ : Tup m i (p + 1)) := rnk_lt' H.h L.1 (D_dim m i (p + 1)) σ
  --> L : m < 5 ∧ 2 ≤ m ∧ i < 110;  this : D_dim m i p ≤ D_B m;  D : D_dim m i (p + 1) ≤ D_B m
  --> l : ∀ (σ : Tup m i (p + 1)), rnk 0 0 σ < D_cnt m (D_dim m i (p + 1))
  have R (σ : Tup m i (p + 1)) (ξ) (u : ξ ∈ Iv) : |YY c (sx p ξ) σ| ≤ ∏ j, D_rl m i (c j) (p + 1) (σ j) := by
    obtain e | ⟨j, e⟩ := forall_or_exists_not fun j ↦ D_ty i (p + 1) (σ j) = c j; swap; rw [YY_zero e, abs_zero]; /-> j : Fin m;  e : ¬D_ty i (p + 1) ↑(σ j) = c j  ⊢ 0 ≤ ∏ j, D_rl m i (c j) (p + 1) ↑(σ j) -/ cont
    --> e : ∀ (a : Fin m), D_ty i (p + 1) ↑(σ a) = c a
    grw [YY, abs_mul, abs_of_nonneg (by cont), major H.h L.2.2 (Mj.eq ▸ H.maj) (near_self H.h L) c (by grind) hp (sx_succ ▸ sx_mono.monotone.mapsTo_Icc u) (σ ·) fun j ↦ (σ j).2.trans_le (by grind [D_dim])]; /-> ⊢ (∏ j, D_ell m i (p + 1) ↑(σ j)) * (θ (fun x => 0) ((1 + ↑(D_ym m i)) ^ m) (sx p ξ) * ∏ i_1, D_r m i p.succ ↑(σ i_1)) ≤ ∏ j, D_rl m i (c j) (p + 1) ↑(σ j) -/ simp [θ, D_rl, e, prod_mul_distrib]
  have O (σ : Tup m i (p + 1)) := panel_deriv (dyn (t := N_t i) (v := Vx.vn 1 i) (v' := Vx.vn 1 i) (fun j ↦ vc (c j) i (p + 1) (σ j)) ·) hp
  have C (σ : Tup m i (p + 1)) : Continuous fun ξ ↦ YY c (clip (sx p ξ)).val σ := (O σ).1.const_mul _
  let Y (ξ) (σ : Tup m i (p + 1)) := YY c (clip (sx p ξ)).val σ
  have d (s ξ) (u : ξ ∈ Set.Ioo (-1) 1) : HasDerivAt (Y · s) (-∑ σ, Lx i p ξ s σ * Y ξ σ) ξ := by
    refine (((O s).2 _ ((continuous_finsetSum univ fun σ _ ↦ (H.gen hp s σ).2.mul (C σ)).div_const (∏ j, D_ell m i (p + 1) (s j))) (fun x e ↦ ?_) ξ u).const_mul _).congr_deriv
      (by rw [mul_neg, mul_div_cancel₀ _ (by cont)]; /-> ⊢ -∑ i_1, ((fun x => Lx i p x s i_1) * fun ξ => YY c (clip (sx p ξ)).val i_1) ξ = -∑ σ, Lx i p ξ s σ * Y ξ σ -/ rfl)
    --> x : Act;  e : pan x = p
    --> ⊢ (N_H / 2 * x.val * Ev (N_t i) (Vx.vn 1 i) fun τ => gn (ww (N_t i * (Vx.vn 1 i x - Vx.vn 1 i x)) (N_t i * (1 - Vx.vn 1 i x))) (fun i_1 => Xp (N_t i) (Vx.vn 1 i) (vc (c i_1) i (p + 1) ↑(s i_1)) x.val τ) fun i_1 => Xp (N_t i) (Vx.vn 1 i) (der x (vc (c i_1) i (p + 1) ↑(s i_1))) x.val τ) = (∑ i_1, ((fun x => Lx i p x s i_1) * fun ξ => YY c (clip (sx p ξ)).val i_1) (xi x)) / ∏ j, D_ell m i (p + 1) ↑(s j)
    have E (τ) := gn_lin (w := ww 0 1) (fun j b ↦ dl (s j) b) (fun j b ↦ D_ep m i p * JJ m i 1 p (xi x) (s j) b) fun j (b : Fin (D_dim m i (p + 1))) ↦ D_ell m i (p + 1) b * Xp (N_t i) (Vx.vn 1 i) (vc (c j) i (p + 1) b) x.val τ
    replace E := Ev_congr (t := N_t i) (v := Vx.vn 1 i) E; isimp [Ev_sum, prod_mul_distrib, Ev_mul] at E
    simp only [Pi.mul_apply, Lx, mul_assoc (_ * _ ^ 2), ← mul_sum, YY, LL, e ▸ sx_pan x, clip_self]; rw [← E, eq_div_iff (by cont), mul_comm, ← Ev_mul, ← Ev_mul, ← Ev_mul]; congr! 2 with τ
    --> τ : Conf
    --> ⊢ (∏ j, D_ell m i (p + 1) ↑(s j)) * (N_H / 2 * x.val * …) = Real.exp (-V_m i p (xi x)) * V_rt i p (xi x) ^ 2 * gn (ww 0 1) (fun i_1 => ∑ b, dl ↑(s i_1) ↑b * (D_ell m i (p + 1) ↑b * Xp (N_t i) (Vx.vn 1 i) (vc (c i_1) i (p + 1) ↑b) x.val τ)) fun i_1 => ∑ b, D_ep m i p * JJ m i 1 p (xi x) ↑(s i_1) ↑b * (D_ell m i (p + 1) ↑b * Xp (N_t i) (Vx.vn 1 i) (vc (c i_1) i (p + 1) ↑b) x.val τ)
    have a (j) := sum_dl (T := fun b ↦ D_ell m i (p + 1) b * Xp (N_t i) (Vx.vn 1 i) (vc (c j) i (p + 1) b) x.val τ) (s j).2
    --> a : ∀ (j : Fin m), ∑ a, dl ↑a ↑(s j) * (D_ell m i (p + 1) ↑a * Xp (N_t i) (Vx.vn 1 i) (vc (c j) i (p + 1) ↑a) x.val τ) = D_ell m i (p + 1) ↑(s j) * Xp (N_t i) (Vx.vn 1 i) (vc (c j) i (p + 1) ↑(s j)) x.val τ
    have b (a b z) : D_ep m i p * JJ m i 1 p (xi x) a b * (D_ell m i (p + 1) b * z) = D_ell m i (p + 1) a * (JM i 1 p (xi x) a b / V_rt i p (xi x) * z) := by rw [JJ]; /-> ⊢ D_ep m i p * (JM i 1 p (xi x) a b * (D_ell m i (p + 1) a / D_ell m i (p + 1) b / (V_rt i p (xi x) * D_ep m i p) ^ 1)) * (D_ell m i (p + 1) b * z) = … -/ field_simp
    simp only [@dl_comm (s _), a, b, ← mul_sum, fun j v y ↦ vc_der (v := v) (x := y) (τ := τ) H.h e (s j).2 ⟨L.2.2, hp, hc j⟩, gn_mul]; simp only [gn_ww]; subst e
    --> hp : pan x < 16;  this : D_dim m i (pan x) ≤ D_B m;  D : D_dim m i (pan x + 1) ≤ D_B m
    --> l : ∀ (σ : Tup m i (pan x + 1)), rnk 0 0 σ < D_cnt m (D_dim m i (pan x + 1))
    --> R : ∀ (σ : Tup m i (pan x + 1)), ∀ ξ ∈ Iv, |YY c (sx (pan x) ξ) σ| ≤ ∏ j, D_rl m i (c j) (pan x + 1) ↑(σ j)
    --> C : ∀ (σ : Tup m i (pan x + 1)), Continuous fun ξ => YY c (clip (sx (pan x) ξ)).val σ
    --> Y : ℝ → Tup m i (pan x + 1) → ℝ;  s : Tup m i (pan x + 1)
    --> a : ∀ (j : Fin m), ∑ a, dl ↑a ↑(s j) * (D_ell m i (pan x + 1) ↑a * Xp (N_t i) (Vx.vn 1 i) (vc (c j) i (pan x + 1) ↑a) x.val τ) = D_ell m i (pan x + 1) ↑(s j) * Xp (N_t i) (Vx.vn 1 i) (vc (c j) i (pan x + 1) ↑(s j)) x.val τ
    --> b : ∀ (a b : ℕ) (z : ℝ), D_ep m i (pan x) * JJ m i 1 (pan x) (xi x) a b * (D_ell m i (pan x + 1) b * z) = D_ell m i (pan x + 1) a * (JM i 1 (pan x) (xi x) a b / V_rt i (pan x) (xi x) * z)
    --> ⊢ (long)
    rw [show V_rt i _ (xi x) ^ 2 = _ by rw [← Vx.rt_eq, rt, Real.sq_sqrt (by cont), sx_pan], Vx.vn.eq_1 1 i x, Vx.dg_rt, if_pos hp, Vx.m_eq, Nat.cast_one, one_mul]; ring
  have r (s ξ) (u : ξ ∈ Iv) : |Y ξ s| ≤ _ := .trans (by simp only [Y, clip_sx hp u]; rfl) (R s ξ u)
  --> r : ∀ (s : Tup m i (p + 1)), ∀ ξ ∈ Iv, |Y ξ s| ≤ ∏ j, D_rl m i (c j) (p + 1) ↑(s j)
  have Z (s) := (H.adj (c := c) hp d C (fun _ _ ↦ (H.gen hp ..).2) (r · 0 (by simp)) 10 (by simp) s).congr (g := (Y · s)) (by norm_num)
  --> Z : ∀ (s : Tup m i (p + 1)), Maj (↑(D_gg m i p) / 2) (fun x => Y x s) (∏ j, ZZ m i p 10 (c j) ↑(s j))
  have A := duality d (fun s ξ ↦ .const_add _ <| .fun_sum fun b _ ↦ .mul_const (.div_const (.fun_sum fun e _ ↦ .const_mul _ <|
    (((hasDerivAt_pow _ ξ).sub_const _).div_const _).congr_deriv (by simp; field_simp)) _) _) (fun s ↦ H.res hp s (Z s) (r s)) (fun _ _ ↦ (H.gen hp ..).2) C fun s ↦ (H.norm hp (l s)).2.2
  have : 0 < D_gg m i p := two_pos.trans_le (H.nodes hp).2.1.1
  grw [sum_add_distrib, ← mul_sum, ← mul_sum, last (by cont) fun j ↦ (by simpa only [Rn.La, lt_irrefl, if_false, Nat.cast_one, Nat.cast_ofNat] using H.ris hp 10 (c j) : Rise _ _ _ _ (ZZ m i p 10 (c j)) (ZZ m i p 11 (c j)))] at A
  simp only [Y, clip_sx hp one_mem, clip_sx hp neg_one_mem, ← Q_prim.eq_1, ← Q_Cum.eq_1, ← TT.eq_1] at A
  have N {ξ ε} (u : ξ ∈ Iv) {T T' : Tup m i (p + 1) → ℝ} (e : ∀ σ, |T σ - T' σ| ≤ ε) : |∑ σ, T σ * YY c (sx p ξ) σ - ∑ σ, T' σ * YY c (sx p ξ) σ| ≤ ε * ∑ σ : Tup m i (p + 1), ∏ j, D_rl m i (c j) (p + 1) (σ j) := by
    grw [← sum_sub_distrib, abs_sum_le_sum_abs, mul_sum]; gcongr 1 with σ; /-> σ : Tup m i (p + 1);  a✝ : σ ∈ univ  ⊢ |T σ * YY c (sx p ξ) σ - T' σ * YY c (sx p ξ) σ| ≤ ε * ∏ j, D_rl m i (c j) (p + 1) ↑(σ j) -/ grw [← sub_mul, abs_mul, R σ ξ u, e]
  have K : pair c i p (sx p (-1)) (T0 m i (6 * p)) = pair c i (p + 1) (sx p (-1)) (AA m (D_dim m i p) (JJ m i 0 p 1) (T0 m i (6 * p)) m · 0) := by
    simp only [pair, fun (σ : Tup m i (p + 1)) K T ↦ @AA_rnk m (D_dim m i p) _ m 0 0 K T H.h L.1 σ (by simp) (by omega), sum_mul]; rw [sum_comm]; congr! 1 with s
    --> s : Tup m i p;  a✝ : s ∈ univ
    --> ⊢ T0 m i (6 * p) (rnk 0 0 s) * YY c (sx p (-1)) s = ∑ x, (T0 m i (6 * p) (rnk 0 0 s) * ∏ i_1, JJ m i 0 p 1 ↑(s i_1) ↑(x i_1)) * YY c (sx p (-1)) x
    isimp [YY, fun j v τ ↦ vc_cut (v := v) (τ := τ) H.h (s j).2 ⟨L.2.2, hp, hc j⟩, Fintype.prod_sum, prod_mul_distrib, Ev_sum, Ev_mul, mul_sum, JJ, pow_zero, div_one, prod_div_distrib, add_zero]
    congr! 1; /-> x✝ : Fin m → Fin (D_dim m i (p + 1));  a✝ : x✝ ∈ univ  ⊢ (long) -/ field_simp
  have B (σ : Tup m i (p + 1)) : |TT m i p (-1) (rnk 0 0 σ) - AA m (D_dim m i p) (JJ m i 0 p 1) (T0 m i (6 * p)) m (rnk 0 0 σ) 0| ≤ 475 * (3 ^ m - 1) * ulp := by
    have := H.cut (v := 0) hp le_rfl (l σ) (by simp); rw [mul_zero, zero_add] at this; /-> this : Ap (MM m i (D_off m i (6 * p + m) + rnk 0 0 σ)) (AA m (D_dim m i p) (JJ m i 0 p 1) (T0 m i (6 * p)) m (rnk 0 0 σ) 0) (475 * (3 ^ m - 1)) -/ simpa [TT, Q_Cum, Q_prim] using! this ((chk (chk H.run).2.2.1 p hp).2.1 _ (l σ)).1
  grw [K, sx_succ, pair, pair, abs_sub_le, N one_mem fun σ ↦ H.fin hp (l σ), abs_sub_le, A, N neg_one_mem B]; clear A B K N O C R Z r d Y
  have ⟨_, _, X, _⟩ := chk (chk H.run).2.2.1 p hp
  --> left✝¹ : Rn.cn m i p ≤ Rn.most m i
  --> X : ∀ o < 2, ∀ c < 2, ∀ a < D_dim m i (p + 1), Rn.jr m i o c p a ≤ Rn.unit m i (4 * p + 2 * c + o) * ↑(Rn.xi m i (64 * a + (4 * p + 2 * c + o)))
  --> right✝ : ∀ k < D_nn m i p, |Rn.fr m i 3 p k| ≤ Rn.wm m i p  ⊢ (long)
  have X (o u) (j : Fin m) (a : Fin (D_dim m i (p + 1))) : _ ≤ XJ m i p w o j a := X o u (c j) (by grind only [hc j]) a a.2; clear * - X H hp
  --> X : ∀ o < 2, ∀ (j : Fin m) (a : Fin (D_dim m i (p + 1))), Rn.jr m i o (c j) p ↑a ≤ XJ m i p w o ↑j ↑a
  --> ⊢ (long)
  have X0 (j) (a : Fin _) : ZZ m i p 11 (c j) a ≤ _ := X 0 two_pos j a; have X1 := X 1 one_lt_two; simp only [Rn.jr, if_true] at X1
  --> X0 : ∀ (j : Fin m) (a : Fin (D_dim m i (p + 1))), ZZ m i p 11 (c j) ↑a ≤ XJ m i p w 0 ↑j ↑a
  --> X1 : ∀ (j : Fin m) (a : Fin (D_dim m i (p + 1))), D_rl m i (c j) (p + 1) ↑a ≤ XJ m i p w 1 ↑j ↑a
  --> ⊢ (long)
  have : 0 ≤ ∑ σ : Tup m i (p + 1), ∏ j, D_rl m i (c j) (p + 1) (σ j) := by cont
  rw [show Rn.rnd m i w p = (475 * 3 ^ m + 782.391 * Rn.wm m i p * (4 ^ m - 4.5)) / 2 ^ 60 * ∑ σ : Tup m i (p + 1), ∏ j, D_rl m i (c j) (p + 1) (σ j) by norm_num only [Rn.rnd, prod_range, sum_range, Fintype.prod_sum, c, kind, Nat.cast_pow]]
  simp only [add_mul, sum_add_distrib, mul_assoc, ← mul_sum, sum_mul]; generalize ∑ σ : Tup m i (p + 1), ∏ j, D_rl m i (c j) (p + 1) (σ j) = S at this ⊢
  --> S : ℝ;  this : 0 ≤ S  ⊢ (long)
  grw [X0, X1]; simp only [Rn.quad, H.con hp, mul_left_comm (nm .. : ℝ), ← mul_sum]
  norm_num only [ulp, zero_mul, add_zero]; linarith only [this]

omit hp in theorem moment (w) (l : w < m % 4 + 1) :
    |(Ev (N_t i) (Vx.vn 1 i) fun τ ↦ ∏ j ∈ range m, Jv (N_t i) (Vx.vn 1 i) (trn (2 + if j < w then 1 else 0) 0 i) τ) - D_mo m i w 0| ≤ D_mo m i w 1 := by
  have L := H.le; have c (j) : (if j < w then 1 else 0) < 2 := by split <;> simp
  --> L : m < 5 ∧ 2 ≤ m ∧ i < 110
  have S := (abs_sum_le_sum_abs ..).trans (sum_le_sum fun p u ↦ H.step (mem_range.1 u) w l); unfold kind at S
  --> S : |∑ i_1 ∈ range 16, (pair (fun j => if ↑j < w then 1 else 0) i (i_1 + 1) (sx (i_1 + 1) (-1)) (T0 m i (6 * (i_1 + 1))) - pair (fun j => if ↑j < w then 1 else 0) i i_1 (sx i_1 (-1)) (T0 m i (6 * i_1)))| ≤ ∑ i_1 ∈ range 16, (Rn.quad m i w i_1 + Rn.rnd m i w i_1)
  rw [sum_range_sub fun p ↦ pair _ i p (sx p (-1)) (T0 m i (6 * p)), abs_sub_comm] at S
  --> S : |pair (fun j => if ↑j < w then 1 else 0) i 0 (sx 0 (-1)) (T0 m i (6 * 0)) - pair (fun j => if ↑j < w then 1 else 0) i 16 (sx 16 (-1)) (T0 m i (6 * 16))| ≤ …
  refine le_of_mul_le_mul_left (.trans ?_ ((chk H.run).2.2.2 w l)) (by cont)
  --> ⊢ Rn.un m i w * … ≤ |D_run.val m i (Rn.B m i) (Rn.N m i) (Rn.fc m i) (Rn.pk m i) (Rn.J m i) (Rn.Js m i) (Rn.Jm m i) (Rn.off m i) (Rn.wd m i) (Rn.ka m i) (Rn.sg m i) (Rn.lay m i) (Rn.a0 m i) (Rn.a1 m i) (Rn.most m i) (Rn.ta m i) w m 0 - Rn.un m i w * D_mo m i w 0| + Rn.err m i w
  grw [Rn.err, ← S, add_comm, ← abs_add_le, ← abs_of_pos (by cont : 0 < Rn.un m i w), ← abs_mul, abs_of_pos (by cont : 0 < Rn.un m i w), mul_sub]
  --> ⊢ |(Rn.un m i w * Ev (N_t i) (Vx.vn 1 i) …) - Rn.un m i w * D_mo m i w 0| ≤ |pair (fun j => if ↑j < w then 1 else 0) i 0 (sx 0 (-1)) (T0 m i (6 * 0)) - pair (fun j => if ↑j < w then 1 else 0) i 16 (sx 16 (-1)) (T0 m i (6 * 16)) + (… - Rn.un m i w * D_mo m i w 0)|
  refine (congrArg _ ((by rintro _ _ _ _ _ rfl rfl; ring : ∀ a b c d e : ℝ, a = b → d = c → a - e = b - c + (d - e)) _ _ _ _ _ ?_ ?_)).le
  --> ⊢ (Rn.un m i w * Ev (N_t i) (Vx.vn 1 i) fun τ => ∏ j ∈ range m, Jv (N_t i) (Vx.vn 1 i) (trn (2 + if j < w then 1 else 0) 0 i) τ) = pair (fun j => if ↑j < w then 1 else 0) i 0 (sx 0 (-1)) (T0 m i (6 * 0))
  · have T (σ : Tup m i 0) : T0 m i 0 (rnk 0 0 σ) = 2 := by
      have := H.dim 0; have := H.dec 0 0 (rnk_lt' H.h L.1 (D_dim m i 0) σ) one_pos (by simp [D_size, D_wd]); simp only [one_mul, add_zero] at this
      --> this✝ : D_dim m i 0 ≤ D_B m
      --> this : ¬Mq.S m i (D_off m i 0 + rnk 0 0 σ) % 128 ≤ (D_off m i 0 + rnk 0 0 σ) % 64 ∧ Mq.z m i (D_off m i 0 + rnk 0 0 σ) = 0 ∧ Mq.n m i (D_off m i 0 + rnk 0 0 σ) = D_nn m i 0 ∧ D_wd m i 0 = 1 ∧ Mq.S m i (D_off m i 0 + rnk 0 0 σ) / 137438953472 + Mq.t m i (D_off m i 0 + rnk 0 0 σ) / 1 = rnk 0 0 σ ∧ Mq.t m i (D_off m i 0 + rnk 0 0 σ) % 1 = 0
      simp [T0, MM_eq, Mq.body, Mq.hd, Mq.cell, Mq.j, this]; /-> ⊢ Q_val 5764607523034234880 = 2 -/ norm_num [Q_val]
    have d := And.intro (dim_zero (i := i) H.h 0) (dim_zero (i := i) H.h 1)
    --> d : Q_dim (D_id 0 i) 0 = 1 ∧ Q_dim (D_id 1 i) 0 = 1
    rw [pair, Fintype.sum_eq_single fun j ↦ ⟨if j < w then 1 else 0, by grind [D_dim]⟩, T, YY, vc_in H.h _ L.2.2 (c ·), Rn.un, prod_range, mul_assoc]; /-> ⊢ 2 * ((∏ i_1, D_ell m i 0 (if ↑i_1 < w then 1 else 0)) * …) = 2 * ((∏ j, D_ell m i 0 ↑⟨if ↑j < w then 1 else 0, ⋯⟩) * Ev (N_t i) (Vx.vn 1 i) fun τ => ∏ j, Jv (N_t i) (Vx.vn 1 i) (trn (2 + if ↑j < w then 1 else 0) 0 i) τ) -/ simp only [prod_range]
    --> ⊢ ∀ (x : Fin m → Fin (D_dim m i 0)), (x ≠ fun j => ⟨if ↑j < w then 1 else 0, ⋯⟩) → T0 m i (6 * 0) (rnk 0 0 x) * YY (fun j => if ↑j < w then 1 else 0) (sx 0 (-1)) x = 0
    intro σ e; obtain ⟨j, e⟩ := Function.ne_iff.1 e; /-> σ : Fin m → Fin (D_dim m i 0);  e✝ : σ ≠ fun j => ⟨if ↑j < w then 1 else 0, ⋯⟩;  j : Fin m;  e : σ j ≠ ⟨if ↑j < w then 1 else 0, ⋯⟩  ⊢ T0 m i (6 * 0) (rnk 0 0 σ) * YY (fun j => if ↑j < w then 1 else 0) (sx 0 (-1)) σ = 0 -/ rw [YY_zero (j := j) (by have := (σ j).2; simp only [Ne, Fin.ext_iff] at e; grind [D_ty, D_dim]), mul_zero]
  --> ⊢ … = pair (fun j => if ↑j < w then 1 else 0) i 16 (sx 16 (-1)) (T0 m i (6 * 16))
  refine (contract H.h L.1 _ (fun j a ↦ D_ell m i 16 a * D_out (if j < w then 1 else 0) i a) (H.dim 16) fun j _ v u ↦ ?_).trans (sum_congr rfl fun σ _ ↦ ?_) <;> rw [D_run.val]
  --> j : ℕ;  x✝ : j < m;  v : ℕ;  u : v < D_cnt (m - (j + 1)) (D_dim m i 16)  ⊢ (long)
  · rw [if_neg u.not_ge, if_neg (by simp)]; exact sum_congr rfl (by simp +contextual)
  --> σ : Fin m → Fin (D_dim m i 16);  x✝ : σ ∈ univ  ⊢ (long)
  have := H.dim 16; rw [Nat.sub_zero, if_neg (rnk_lt' H.h L.1 _ σ).not_ge, if_pos rfl]
  --> this : D_dim m i 16 ≤ D_B m
  --> ⊢ Q_val (D_run.M m (Rn.B m i) (Rn.N m i) (Rn.fc m i) (Rn.pk m i) (Rn.J m i) (Rn.Js m i) (Rn.Jm m i) (Rn.off m i) (Rn.wd m i) (Rn.ka m i) (Rn.sg m i) (Rn.lay m i) (Rn.a0 m i) (Rn.a1 m i) (Rn.most m i) (Rn.ta m i) (Rn.off m i 96 + rnk 0 0 σ)) * ∏ i_1, D_ell m i 16 ↑(σ i_1) * D_out (if ↑i_1 < w then 1 else 0) i ↑(σ i_1) = T0 m i (6 * 16) (rnk 0 0 σ) * YY (fun j => if ↑j < w then 1 else 0) (sx 16 (-1)) σ
  isimp [YY, fun j v τ ↦ vc_out (v := v) (τ := τ) H.h (σ j).2 ⟨L.2.2, c j⟩, Ev_const, prod_mul_distrib]; /-> ⊢ … * ((∏ x, D_ell m i 16 ↑(σ x)) * ∏ x, D_out (if ↑x < w then 1 else 0) i ↑(σ x)) = T0 m i (6 * 16) (rnk 0 0 σ) * ((∏ x, D_ell m i 16 ↑(σ x)) * ∏ x, D_out (if ↑x < w then 1 else 0) i ↑(σ x)) -/ rfl

end Ok

end AP.Dx
end
end

section -- D.Goal
namespace AP.Nx

structure GoalD2 (t : ℝ) (v : Act → ℝ) (Δ γ : Conf → ℝ) (e : ℕ → ℝ) : Prop where
  mean : |Ev t v fun τ ↦ γ τ - Δ τ ^ 2 / 2| ≤ e 0
  sq : (Ev t v fun τ ↦ (γ τ - Δ τ ^ 2 / 2) ^ 2) ≤ e 1
  four : Ev t v (Δ · ^ 4) ≤ e 2
  six : Ev t v (Δ · ^ 6) ≤ e 3
  val : |(Ev t v fun τ ↦ 1 + Δ τ + Δ τ ^ 2 / 2 + Δ τ ^ 3 / 6 + Δ τ ^ 4 / 24 + Δ τ ^ 5 / 120) - (1 + e 4)| ≤ e 5
  ten : Ev t v (Δ · ^ 10) ≤ e 6 ∧ ∫ τ ~ poi t, Δ τ ^ 10 ≤ e 6
  pin : ∀ F : Vec, (∀ j, BM (F j)) → (∀ j, 1 < j → F j = 0) → (Ev t v fun τ ↦ (Δ τ * II t F τ) ^ 2) ≤ e 7 * Ev t v (II t F · ^ 2)
  two : |(Ev t v fun τ ↦ 1 + Δ τ + Δ τ ^ 2 / 2) - (1 + e 8)| ≤ e 9
  low : ∀ F : Vec, (∀ j, BM (F j)) → (∀ j, 1 < j → F j = 0) → (Ev t v fun τ ↦ (γ τ - Δ τ ^ 2 / 2) * II t F τ) ^ 2 ≤ e 10 * Ev t v (II t F · ^ 2)

theorem abs_Ev {t : ℝ} {v : Act → ℝ} {φ ψ χ : Conf → ℝ} (e : ∀ τ, |φ τ - ψ τ| ≤ χ τ) (_ : ∀ s, v s ≤ 1) (_ : 0 ≤ t := by assumption) (p : BM v ∧ Tame φ ∧ Tame ψ ∧ Tame χ := by cont) :
    |Ev t v φ - Ev t v ψ| ≤ Ev t v χ := by
  obtain ⟨_, _, _, _⟩ := p; isimp [abs_sub_le_iff] at e ⊢; rw [← Ev_sub, ← Ev_sub]; /-> left✝² : BM v;  left✝¹ : Tame φ;  left✝ : Tame ψ;  right✝ : Tame χ;  e : ∀ (τ : Conf), φ τ - ψ τ ≤ χ τ ∧ ψ τ - φ τ ≤ χ τ  ⊢ (Ev t v fun τ => φ τ - ψ τ) ≤ Ev t v χ ∧ (Ev t v fun τ => ψ τ - φ τ) ≤ Ev t v χ -/ exact ⟨Ev_mono (e · |>.1), Ev_mono (e · |>.2)⟩

end AP.Nx
end

section -- D.Pin
/-! Multiplication by `Δ` on levels 0 and 1. -/

open MeasureTheory Finset Numerics

noncomputable section
set_option maxHeartbeats 400000

namespace AP.Dx
open Nx

variable {t c c' K A η : ℝ} {v w k : Act → ℝ} {Δ : Conf → ℝ} {X : ℝ → Law Act → ℝ} {F : Vec}

theorem ito_lin (c) (f g : Act → ℝ) (h : BM f ∧ BM g := by cont) : ∃ X, Ito X c (fun s N ↦ X s.val N + f s) (fun s _ ↦ g s) ∧ ∀ N, X 0 N = c + ((∫ s ~ N, f s) + ∫ s ~ leb, g s) :=
  ⟨fun a N ↦ c + ((∫ s ~ N, gt a s * f s) + ∫ s ~ leb, gt a s * g s), ⟨by cont, by cont, by cont, fun s N ↦ by ipush; simp [gt], by simp⟩, by simp⟩
theorem ito_sub {X P B X' P' B'} (h : Ito X c P B) (k : Ito X' c' P' B') : Ito (fun a N ↦ X a N - X' a N) (c - c') (fun s N ↦ P s N - P' s N) fun s N ↦ B s N - B' s N :=
  have ⟨_, _, b, u, h⟩ := h; have ⟨_, _, d, v, k⟩ := k
  ⟨by cont, by cont, by cont, by simp [u, v], fun τ i a ↦ by have := b.bm τ; have := d.bm τ; rw [h τ i, k τ i]; isimp [int_cnt, mul_sub, sum_sub_distrib, int_sub]; /-> this✝ : BM fun x => B x (cnt τ);  this : BM fun x => B' x (cnt τ)  ⊢ (long) -/ ring⟩

/-- The martingale with levels `c` and `w`. -/
structure Aff (t : ℝ) (v : Act → ℝ) (X : ℝ → Law Act → ℝ) (c : ℝ) (w : Act → ℝ) : Prop where
  p : 0 ≤ t ∧ BM v ∧ BM w
  ito : Ito X c (fun s N ↦ X s.val N + w s) fun s _ ↦ t * (v s - 1) * w s
def Lev1 (t : ℝ) (v : Act → ℝ) (Δ : Conf → ℝ) (k : Act → ℝ) : Prop :=
  ∀ ⦃X c w⦄, Aff t v X c w → (Ev t v fun τ ↦ X 0 (cnt τ) * Δ τ) = c * Ev t v Δ + ∫ s ~ leb, t * (1 - v s) * w s * k s

theorem aff_one (p : 0 ≤ t ∧ BM v := by cont) : Aff t v (fun _ _ ↦ 1) 1 fun _ ↦ 0 := ⟨by cont, by cont, by cont, by cont, by simp, by simp⟩
theorem aff_low (l : ∀ j, 1 < j → F j = 0) (p : 0 ≤ t ∧ BM v ∧ BV F) : ∃ X c w, Aff t v X c w ∧ ∀ τ, II t F τ = X 0 (cnt τ) := by
  obtain ⟨_, _, _⟩ := p; obtain ⟨X, x, e⟩ := ito_lin (F 0 1 + t * (∫ s ~ leb, F 1 (cons s 1)) - ∫ s ~ leb, t * (v s - 1) * -F 1 (cons s 1)) (fun s ↦ -F 1 (cons s 1)) fun s ↦ t * (v s - 1) * -F 1 (cons s 1)
  --> left✝¹ : 0 ≤ t;  left✝ : BM v;  right✝ : ∀ (j : ℕ), BM (F j);  X : ℝ → Law Act → ℝ
  --> x : Ito X ((F 0 1 + t * ∫ s ~ leb, F 1 (Nx.cons s 1)) - ∫ s ~ leb, t * (v s - 1) * -F 1 (Nx.cons s 1)) (fun s N => X s.val N + -F 1 (Nx.cons s 1)) fun s x => t * (v s - 1) * -F 1 (Nx.cons s 1)
  --> e : ∀ (N : Law Act), X 0 N = ((F 0 1 + t * ∫ s ~ leb, F 1 (Nx.cons s 1)) - ∫ s ~ leb, t * (v s - 1) * -F 1 (Nx.cons s 1)) + ((∫ s ~ N, -F 1 (Nx.cons s 1)) + ∫ s ~ leb, t * (v s - 1) * -F 1 (Nx.cons s 1))
  exact ⟨_, _, _, ⟨by cont, x⟩, fun τ ↦ by rw [e, II_low l, integral_neg]; /-> τ : Conf  ⊢ (F 0 1 + t * ∫ s ~ leb, F 1 (Nx.cons s 1)) - ∫ s ~ cnt τ, F 1 (Nx.cons s 1) = ((F 0 1 + t * ∫ s ~ leb, F 1 (Nx.cons s 1)) - ∫ s ~ leb, t * (v s - 1) * -F 1 (Nx.cons s 1)) + ((-∫ a ~ cnt τ, F 1 (Nx.cons a 1)) + ∫ s ~ leb, t * (v s - 1) * -F 1 (Nx.cons s 1)) -/ ring⟩
theorem Aff.mean (h : Aff t v X c w) (a) : (Ev t v fun τ ↦ X a (cnt τ)) = c := (h.2.dynkin a ⟨h.1.1, h.1.2.1⟩).trans (by simp [← add_mul, ← mul_add, Ev])
theorem Aff.sq (h : Aff t v X c w) (a) : (Ev t v fun τ ↦ X a (cnt τ) ^ 2) = c ^ 2 + ∫ s ~ leb, gt a s * (t * (1 - v s) * w s ^ 2) := by
  have ⟨_, _, _⟩ := h.1; rw [(h.2.pow 2).dynkin a]; congr! 4; /-> left✝¹ : 0 ≤ t;  left✝ : BM v;  right✝ : BM w;  x✝ : Act  ⊢ (Ev t v fun τ => t * (1 - v x✝) * ((X x✝.val (cnt τ) + w x✝) ^ 2 - X x✝.val (cnt τ) ^ 2) + ↑2 * X x✝.val (cnt τ) ^ (2 - 1) * (t * (v x✝ - 1) * w x✝)) = t * (1 - v x✝) * w x✝ ^ 2 -/ exact (Ev_congr fun _ ↦ by push_cast; ring).trans (Ev_const)
theorem lev1_Jv (_ : BV F := by cont) : Lev1 t v (Jv t v F) fun s ↦ F 1 (cons s 1) := fun X c w ⟨⟨_, _, _⟩, x⟩ ↦ by
  --> ⊢ (Ev t v fun τ => X 0 (cnt τ) * Jv t v F τ) = c * Ev t v (Jv t v F) + ∫ s ~ leb, t * (1 - v s) * w s * (fun s => F 1 (Nx.cons s 1)) s
  refine ((x.mul (ito_It _ _ F)).dynkin 0).trans ?_; rw [Ev_Jv]; congr! 3 with s; dsimp only
  --> s : Act  ⊢ (long)
  rw [gt_zero, one_mul, ← show Ev t v _ = F 1 (cons s 1) from ((ito_It 1 (fun s ↦ t * (v s - 1)) (der s F)).dynkin s.val).trans (by simp [← add_mul, ← mul_add, Ev, der]), ← Ev_mul]; congr! 2; ring

variable (hv : ∀ s, v s ≤ 1) (l : ∀ j, 1 < j → F j = 0) (p : 0 ≤ t ∧ BM v ∧ BV F) (b : Tame Δ ∧ BM k)
include hv l p b

theorem low_le (H : Lev1 t v Δ k) : (Ev t v fun τ ↦ Δ τ * II t F τ) ^ 2 ≤ (|Ev t v Δ| ^ 2 + ∫ s ~ leb, t * (1 - v s) * k s ^ 2) * Ev t v (II t F · ^ 2) := by
  obtain ⟨X, c, w, x, e⟩ := aff_low l p; have ⟨_, _, _⟩ := x.1; have _ (s) := sub_nonneg.2 (hv s); simp only [e, mul_comm (Δ _), H x, x.sq, gt_zero, one_mul, sq_abs]
  --> X : ℝ → Law Act → ℝ;  c : ℝ;  w : Act → ℝ;  x : Aff t v X c w
  --> e : ∀ (τ : Conf), II t F τ = X 0 (cnt τ);  left✝¹ : 0 ≤ t;  left✝ : BM v;  right✝ : BM w
  --> x✝ : ∀ (s : Act), 0 ≤ 1 - v s
  --> ⊢ (c * Ev t v Δ + ∫ s ~ leb, t * (1 - v s) * w s * k s) ^ 2 ≤ (Ev t v Δ ^ 2 + ∫ s ~ leb, t * (1 - v s) * k s ^ 2) * (c ^ 2 + ∫ s ~ leb, t * (1 - v s) * w s ^ 2)
  have C := int_cs (μ := leb) (f := fun s ↦ t * (1 - v s) * k s ^ 2) (g := fun s ↦ t * (1 - v s) * w s ^ 2) (k := fun s ↦ t * (1 - v s) * w s * k s) fun _ ↦ by linear_combination
  --> C : (∫ x ~ leb, t * (1 - v x) * w x * k x) ^ 2 ≤ (∫ x ~ leb, t * (1 - v x) * k x ^ 2) * ∫ x ~ leb, t * (1 - v x) * w x ^ 2
  linear_combination C + two_mul_le_add_of_sq_le_mul (r := c * Ev t v Δ * ∫ s ~ leb, t * (1 - v s) * w s * k s) (a := c ^ 2 * ∫ s ~ leb, t * (1 - v s) * k s ^ 2)
    (b := Ev t v Δ ^ 2 * ∫ s ~ leb, t * (1 - v s) * w s ^ 2) (by cont) (by cont) (by linear_combination (c * Ev t v Δ) ^ 2 * C)

theorem pin_le (H : Lev1 t v (Δ · ^ 2) k) (u : ∀ s, Ev t v (Δ · ^ 2) + k s ≤ A) (f : Ev t v (Δ · ^ 4) ≤ η ^ 2) (_ : 0 ≤ A) (_ : 0 < η) :
    (Ev t v fun τ ↦ (Δ τ * II t F τ) ^ 2) ≤ (A + 1.42 * η) * Ev t v (II t F · ^ 2) := by
  obtain ⟨X, c, w, x, e⟩ := aff_low l p; have ⟨_, _, _⟩ := x.1; have _ (s) := sub_nonneg.2 (hv s); cases b
  --> X : ℝ → Law Act → ℝ;  c : ℝ;  w : Act → ℝ;  x : Aff t v X c w
  --> e : ∀ (τ : Conf), II t F τ = X 0 (cnt τ);  left✝² : 0 ≤ t;  left✝¹ : BM v;  right✝¹ : BM w
  --> x✝ : ∀ (s : Act), 0 ≤ 1 - v s;  left✝ : Tame Δ;  right✝ : BM k
  obtain ⟨Y, y, hy⟩ := ito_lin (∫ s ~ leb, t * (1 - v s) * w s ^ 2) (w · ^ 2) fun s ↦ t * (v s - 1) * w s ^ 2; obtain ⟨Q, q, hq⟩ := ito_lin 0 (w · ^ 2) fun _ ↦ 0; have := x.2.x; have := q.x
  --> Y : ℝ → Law Act → ℝ
  --> y : Ito Y (∫ s ~ leb, t * (1 - v s) * w s ^ 2) (fun s N => Y s.val N + w s ^ 2) fun s x => t * (v s - 1) * w s ^ 2
  --> hy : ∀ (N : Law Act), Y 0 N = (∫ s ~ leb, t * (1 - v s) * w s ^ 2) + ((∫ s ~ N, w s ^ 2) + ∫ s ~ leb, t * (v s - 1) * w s ^ 2)
  --> Q : ℝ → Law Act → ℝ;  q : Ito Q 0 (fun s N => Q s.val N + w s ^ 2) fun s x => 0
  --> hq : ∀ (N : Law Act), Q 0 N = 0 + ((∫ s ~ N, w s ^ 2) + ∫ s ~ leb, 0)
  --> this✝ : Tm fun a τ => X a (cnt τ);  this : Tm fun a τ => Q a (cnt τ)
  have n : 0 ≤ Ev t v fun τ ↦ X 0 (cnt τ) ^ 2 := Ev_nonneg hv (by cont)
  simp only [e]; refine le_mul_of_forall_lt₀ fun _ b Φ k ↦ ?_; have _ := n.trans_lt k; grw [← b.le]
  --> H : Lev1 t v (fun x => Δ x ^ 2) k✝;  u : ∀ (s : Act), (Ev t v fun x => Δ x ^ 2) + k✝ s ≤ A
  --> right✝ : BM k✝;  b : x✝¹ > A + 1.42 * η;  Φ : ℝ;  k : Φ > Ev t v fun x => X 0 (cnt x) ^ 2;  x✝ : 0 < Φ
  --> ⊢ (Ev t v fun τ => (Δ τ * X 0 (cnt τ)) ^ 2) ≤ (A + 1.42 * η) * Φ
  have z : (Ev t v fun τ ↦ (X 0 (cnt τ) ^ 2 - Q 0 (cnt τ)) ^ 2) ≤ 2 * Φ ^ 2 := by
    grw [← k.le, ((ito_sub (x.2.pow 2) q).pow 2).dynkin 0, ((ito_det x.sq).pow 2).eq ⟨0, 1⟩ (by simp), int_cnt, sum_range_zero, zero_add, mul_add, ← int_const_mul]; gcongr ?_ + ?_
    --> ⊢ (c ^ 2 - 0) ^ 2 ≤ 2 * (c ^ 2) ^ 2
    linear_combination sq_nonneg (c ^ 2); imono s; rw [Ev_congr (ψ := fun τ ↦ 4 * (t * (1 - v s) * w s ^ 2) * X s.val (cnt τ) ^ 2) fun _ ↦ by push_cast; ring, Ev_mul]; push_cast; /-> s : Act  ⊢ gt 0 s * (4 * (t * (1 - v s) * w s ^ 2) * Ev t v fun τ => X s.val (cnt τ) ^ 2) ≤ 2 * (gt 0 s * (2 * (Ev t v fun τ => X s.val (cnt τ) ^ 2) ^ 1 * (t * (1 - v s) * w s ^ 2))) -/ linear_combination
  replace y : (Ev t v fun τ ↦ Q 0 (cnt τ) * Δ τ ^ 2) ≤ A * Φ := by
    rw [show Q 0 = Y 0 by ext; rw [hq, hy, add_left_comm, add_left_comm (integral leb.toMeasure _), ← int_add]; /-> b : x✝² > A + 1.42 * η;  x✝ : Law Act  ⊢ (∫ s ~ x✝, w s ^ 2) + (0 + ∫ s ~ leb, 0) = (∫ s ~ x✝, w s ^ 2) + ∫ x ~ leb, t * (1 - v x) * w x ^ 2 + t * (v x - 1) * w x ^ 2 -/ simp [← add_mul, ← mul_add]]
    --> ⊢ (Ev t v fun τ => Y 0 (cnt τ) * Δ τ ^ 2) ≤ A * Φ
    grw [H ⟨by cont, y⟩, ← k.le, x.sq, ← sq_nonneg c, zero_add]; ipull; imono s; grw [gt_zero, ← u s]; linear_combination; /-> s : Act  ⊢ 0 ≤ 1 * (t * (1 - v s) * w s ^ 2) -/ cont
  refine (Ev_mono (ψ := fun τ ↦ 0.71 * Φ / η * Δ τ ^ 4 + 0.355 * η / Φ * (X 0 (cnt τ) ^ 2 - Q 0 (cnt τ)) ^ 2 + Q 0 (cnt τ) * Δ τ ^ 2) (fun τ ↦ ?_) hv).trans ?_
  --> τ : Conf
  --> ⊢ (Δ τ * X 0 (cnt τ)) ^ 2 ≤ 0.71 * Φ / η * Δ τ ^ 4 + 0.355 * η / Φ * (X 0 (cnt τ) ^ 2 - Q 0 (cnt τ)) ^ 2 + Q 0 (cnt τ) * Δ τ ^ 2
  · field_simp; /-> ⊢ Δ τ ^ 2 * X 0 (cnt τ) ^ 2 * Φ * η ≤ Δ τ ^ 4 * 0.71 * Φ ^ 2 + η ^ 2 * 0.355 * (X 0 (cnt τ) ^ 2 - Q 0 (cnt τ)) ^ 2 + Δ τ ^ 2 * Φ * η * Q 0 (cnt τ) -/ linear_combination (sq_nonneg (Φ * Δ τ ^ 2 - 0.71 * η * (X 0 (cnt τ) ^ 2 - Q 0 (cnt τ))) + 0.0082 * sq_nonneg (Φ * Δ τ ^ 2)) / 1.42
  --> ⊢ (Ev t v fun τ => 0.71 * Φ / η * Δ τ ^ 4 + 0.355 * η / Φ * (X 0 (cnt τ) ^ 2 - Q 0 (cnt τ)) ^ 2 + Q 0 (cnt τ) * Δ τ ^ 2) ≤ (A + 1.42 * η) * Φ
  isimp [Ev_add, Ev_mul]; grw [f, z, y]; field_simp; /-> ⊢ η * (0.71 + 0.355 * 2) + A ≤ A + η * 1.42 -/ linarith only []

end AP.Dx
end
end

section -- D.Model
/-! Taylor models. -/

open MeasureTheory Finset Numerics

noncomputable section
set_option maxHeartbeats 400000

namespace AP.Dx
open Nx Qx

variable {n j d u : ℕ} {f g : ℝ → ℝ} {X : ℕ → ℝ} {F G : ℕ → ℕ → ℝ} {c ε ξ : ℝ}

def Ty (n : ℕ) (f : ℝ → ℝ) (F : ℕ → ℕ → ℝ) : Prop := ∀ ξ ∈ Iv, |f ξ - ∑ d ∈ range n, F 0 d * ξ ^ d| ≤ F 1 n

@[simp] theorem ab_zero : D_ab 0 c = c := rfl
@[simp] theorem ab_one : D_ab 1 c = |c| := rfl
theorem sgn_mem (h : u < 2) : (2 * u - 1 : ℝ) ∈ Iv := by interval_cases u <;> norm_num

namespace Ty
theorem zero : Ty n (fun _ ↦ 0) fun _ _ ↦ 0 := by simp [Ty]
theorem add (h : Ty n f F) (k : Ty n g G) : Ty n (fun ξ ↦ f ξ + g ξ) fun o d ↦ F o d + G o d := fun ξ l ↦ by
  --> ⊢ |(fun ξ => f ξ + g ξ) ξ - ∑ d ∈ range n, (fun o d => F o d + G o d) 0 d * ξ ^ d| ≤ (fun o d => F o d + G o d) 1 n
  simp only [add_mul, sum_add_distrib]; /-> ⊢ |f ξ + g ξ - (∑ x ∈ range n, F 0 x * ξ ^ x + ∑ x ∈ range n, G 0 x * ξ ^ x)| ≤ F 1 n + G 1 n -/ grw [add_sub_add_comm, abs_add_le, h ξ l, k ξ l]
theorem sum {ι} (I : Finset ι) {f : ι → ℝ → ℝ} {F : ι → ℕ → ℕ → ℝ} (h : ∀ k, Ty n (f k) (F k)) : Ty n (∑ k ∈ I, f k ·) (∑ k ∈ I, F k · ·) := by
  induction I using cons_induction; exact zero; simp only [sum_cons]; /-> a✝¹ : ι;  h✝ : a✝¹ ∉ s✝;  a✝ : Ty n (fun x => ∑ k ∈ s✝, f k x) fun x1 x2 => ∑ k ∈ s✝, F k x1 x2  ⊢ Ty n (fun x => f a✝¹ x + ∑ k ∈ s✝, f k x) fun x1 x2 => F a✝¹ x1 x2 + ∑ k ∈ s✝, F k x1 x2 -/ exact (h _).add ‹_›
section
variable (h : Ty n f F)
include h
theorem const (x) (l : x ∈ Iv := by simp) (p : 0 < n := by exact Nat.succ_pos _) : Ty n (fun _ ↦ f x) fun o d ↦ if o = 0 then if d = 0 then ∑ k ∈ range n, F 0 k * x ^ k else 0 else F 1 n :=
  fun _ _ ↦ by simpa [p] using h x l
theorem smul (c) : Ty n (c * f ·) fun o d ↦ F o d * D_ab o c := fun ξ l ↦ by
  --> ⊢ |(fun x => c * f x) ξ - ∑ d ∈ range n, (fun o d => F o d * D_ab o c) 0 d * ξ ^ d| ≤ (fun o d => F o d * D_ab o c) 1 n
  dsimp; grw [← h ξ l, ← abs_mul, sub_mul, sum_mul, mul_comm]; /-> ⊢ |f ξ * c - ∑ d ∈ range n, F 0 d * c * ξ ^ d| ≤ |f ξ * c - ∑ i ∈ range n, F 0 i * ξ ^ i * c| -/ simp only [mul_right_comm _ c, le_rfl]
theorem near (k : ∀ ξ ∈ Iv, |g ξ - f ξ| ≤ ε) : Ty n g fun o d ↦ F o d + if o = 0 then 0 else ε := fun ξ l ↦ by
  --> ⊢ |g ξ - ∑ d ∈ range n, (fun o d => F o d + if o = 0 then 0 else ε) 0 d * ξ ^ d| ≤ (fun o d => F o d + if o = 0 then 0 else ε) 1 n
  simp; /-> ⊢ |g ξ - ∑ x ∈ range n, F 0 x * ξ ^ x| ≤ F 1 n + ε -/ grw [abs_sub_le, k ξ l, h ξ l, add_comm]
theorem congr (e : ∀ ξ ∈ Iv, g ξ = f ξ) (k : ∀ o d, G o d = F o d) : Ty n g G := by simpa +contextual only [Ty, e, k] using h
theorem poor (e : ∀ ξ ∈ Iv, g ξ = f ξ) (k : ∀ d ≤ n, X d = F (d / n) d) (p : 0 < n := by exact Nat.succ_pos _) : Ty n g fun _ ↦ X := fun ξ l ↦ by
  --> ⊢ |g ξ - ∑ d ∈ range n, (fun x => X) 0 d * ξ ^ d| ≤ (fun x => X) 1 n
  dsimp; grw [k n le_rfl, Nat.div_self p, ← h ξ l, e ξ l, sum_congr rfl]; intro d u; /-> d : ℕ;  u : d ∈ range n  ⊢ X d * ξ ^ d = F 0 d * ξ ^ d -/ rw [k d (mem_range_le u), Nat.div_eq_of_lt (mem_range.1 u)]
end
variable (h : Ty n f fun _ ↦ X)
include h
theorem rich (j) (k : j ≤ n) : Ty j f fun o j ↦ if o = 0 then X j else ∑ d ∈ range (n + 1 - j), |X (j + d)| := fun ξ l ↦ by
  --> ⊢ |f ξ - ∑ d ∈ range j, (fun o j => if o = 0 then X j else ∑ d ∈ range (n + 1 - j), |X (j + d)|) 0 d * ξ ^ d| ≤ (fun o j => if o = 0 then X j else ∑ d ∈ range (n + 1 - j), |X (j + d)|) 1 j
  obtain ⟨m, rfl⟩ := Nat.exists_eq_add_of_le k; simp [add_assoc, sum_range_succ]
  --> m : ℕ;  h : Ty (j + m) f fun x => X;  k : j ≤ j + m
  --> ⊢ |f ξ - ∑ x ∈ range j, X x * ξ ^ x| ≤ ∑ x ∈ range m, |X (j + x)| + |X (j + m)|
  grw [abs_sub_le, h ξ l, sum_range_add, add_sub_cancel_left, abs_sum_le_sum_abs, add_comm]; gcongr ∑ _ ∈ _, ?_ + ?_; grw [abs_mul, abs_pow_le l, mul_one]; /-> ⊢ X (j + m) ≤ |X (j + m)| -/ apply le_abs_self
theorem mul (k : ∀ j ≤ n, Ty j g F) : Ty n (fun ξ ↦ g ξ * f ξ) fun o d ↦ ∑ j ∈ range (d + 1), F o j * D_ab o (X (d - j)) := fun ξ l ↦ by
  --> ⊢ |(fun ξ => g ξ * f ξ) ξ - ∑ d ∈ range n, (fun o d => ∑ j ∈ range (d + 1), F o j * D_ab o (X (d - j))) 0 d * ξ ^ d| ≤ (fun o d => ∑ j ∈ range (d + 1), F o j * D_ab o (X (d - j))) 1 n
  trans |∑ d ∈ range n, (g ξ - ∑ j ∈ range (n - d), F 0 j * ξ ^ j) * (X d * ξ ^ d) + g ξ * (f ξ - ∑ d ∈ range n, X d * ξ ^ d)|
  --> ⊢ … ≤ |∑ d ∈ range n, (g ξ - ∑ j ∈ range (n - d), F 0 j * ξ ^ j) * (X d * ξ ^ d) + g ξ * (f ξ - ∑ d ∈ range n, X d * ξ ^ d)|
  · simp only [sub_mul, mul_sub, sum_sub_distrib, ← mul_sum, sum_mul, ← sum_range_diag_flip, sub_add_sub_cancel']; apply le_of_eq; congr! 3 with d
    --> d : ℕ;  a✝ : d ∈ range n
    --> ⊢ ∑ i ∈ range (d + 1), F 0 i * D_ab 0 (X (d - i)) * ξ ^ d = ∑ k ∈ range (d + 1), F 0 (d - k) * ξ ^ (d - k) * (X k * ξ ^ k)
    rw [← sum_flip]; congr! 1 with j e; rw [mem_range_succ_iff] at e; rw [Nat.sub_sub_self e, ← pow_sub_mul_pow _ e, ab_zero]; /-> j : ℕ;  e : j ≤ d  ⊢ F 0 (d - j) * X j * (ξ ^ (d - j) * ξ ^ j) = F 0 (d - j) * ξ ^ (d - j) * (X j * ξ ^ j) -/ ring
  --> ⊢ |∑ d ∈ range n, (g ξ - ∑ j ∈ range (n - d), F 0 j * ξ ^ j) * (X d * ξ ^ d) + g ξ * (f ξ - ∑ d ∈ range n, X d * ξ ^ d)| ≤ …
  have z := k 0 n.zero_le ξ l; simp at z; dsimp
  --> z : |g ξ| ≤ F 1 0  ⊢ … ≤ ∑ j ∈ range (n + 1), F 1 j * |X (n - j)|
  grw [abs_add_le, abs_mul, h ξ l, abs_sum_le_sum_abs, sum_range_succ', ← z, ← sum_range_reflect]; gcongr ∑ _ ∈ _, ?_ + _ * ?_ with j e; swap; /-> ⊢ X n ≤ |X (n - 0)| -/ apply le_abs_self
  --> j : ℕ;  e : j ∈ range n
  --> ⊢ |(g ξ - ∑ j ∈ range (n - (n - 1 - j)), F 0 j * ξ ^ j) * (X (n - 1 - j) * ξ ^ (n - 1 - j))| ≤ F 1 (j + 1) * |X (n - (j + 1))|
  rw [mem_range] at e; /-> e : j < n -/ grw [← k _ e ξ l, abs_mul, abs_mul, abs_pow_le l, mul_one, Nat.sub_sub, add_comm, Nat.sub_sub_self e]
theorem prim (hu : u < 2) (k : Continuous f) : Ty n (fun ξ ↦ (1 - 2 * u) * ∫ η in 2 * u - 1..ξ, f η) fun o d ↦
    (if o + d = 0 then ∑ k ∈ range n, X k * D_sgn u k / (k + 1 : ℕ) else D_ab o (X (d - 1) * D_sgn (1 - u) 1 / d)) + if o = 0 then 0 else 2 * X n := by
  refine near (f := fun ξ ↦ (1 - 2 * u) * ∫ η in 2 * u - 1..ξ, ∑ d ∈ range n, X d * η ^ d) (fun ξ l ↦ ?_) fun ξ l ↦ ?_
  --> ξ : ℝ;  l : ξ ∈ Iv
  --> ⊢ |(fun ξ => (1 - 2 * ↑u) * ∫ (η : ℝ) in 2 * ↑u - 1..ξ, ∑ d ∈ range n, X d * η ^ d) ξ - ∑ d ∈ range n, (if 0 + d = 0 then … else D_ab 0 (X (d - 1) * D_sgn (1 - u) 1 / ↑d)) * ξ ^ d| ≤ if 1 + n = 0 then ∑ k ∈ range n, X k * D_sgn u k / ↑(k + 1) else D_ab 1 (X (n - 1) * D_sgn (1 - u) 1 / ↑n)
  · dsimp only; rw [← sum_range_succ_sub_top, ← sub_add, sub_eq_zero.2, zero_add, abs_mul]; grw [abs_pow_le l]; /-> ⊢ |if 0 + n = 0 then … else D_ab 0 (X (n - 1) * D_sgn (1 - u) 1 / ↑n)| * 1 ≤ … -/ cases n <;> simp
    --> ⊢ … = ∑ i ∈ range (n + 1), (if 0 + i = 0 then … else D_ab 0 (X (i - 1) * D_sgn (1 - u) 1 / ↑i)) * ξ ^ i
    rw [intervalIntegral.integral_finsetSum fun _ _ ↦ Continuous.intervalIntegrable (by cont) ..]; simp [sum_range_succ', mul_sum, ← sum_add_distrib, D_sgn, Nat.le_of_lt_succ hu]
    --> ⊢ ∑ i ∈ range n, (1 - 2 * ↑u) * (X i * ((ξ ^ (i + 1) - (2 * ↑u - 1) ^ (i + 1)) / (↑i + 1))) = ∑ x ∈ range n, (X x * (2 * (1 - ↑u) - 1) / (↑x + 1) * ξ ^ (x + 1) + X x * (2 * ↑u - 1) ^ x / (↑x + 1))
    congr! 1; /-> a✝ : x✝ ∈ range n  ⊢ (1 - 2 * ↑u) * (X x✝ * ((ξ ^ (x✝ + 1) - (2 * ↑u - 1) ^ (x✝ + 1)) / (↑x✝ + 1))) = X x✝ * (2 * (1 - ↑u) - 1) / (↑x✝ + 1) * ξ ^ (x✝ + 1) + X x✝ * (2 * ↑u - 1) ^ x✝ / (↑x✝ + 1) -/ interval_cases u <;> push_cast <;> ring
  --> ξ : ℝ;  l : ξ ∈ Iv
  --> ⊢ |((1 - 2 * ↑u) * ∫ (η : ℝ) in 2 * ↑u - 1..ξ, f η) - (1 - 2 * ↑u) * ∫ (η : ℝ) in 2 * ↑u - 1..ξ, ∑ d ∈ range n, X d * η ^ d| ≤ 2 * X n
  have s := sgn_mem hu; have := (abs_nonneg _).trans (h ξ l)
  --> s : 2 * ↑u - 1 ∈ Iv;  this : 0 ≤ (fun x => X) 1 n
  grw [← mul_sub, ← intervalIntegral.integral_sub (by cont) (by cont), Qx.int_seg, ← mul_assoc, abs_mul, abs_int_le_const fun θ ↦ h _ (seg_mem s l θ), tot_prob]
  --> ⊢ |(1 - 2 * ↑u) * (ξ - (2 * ↑u - 1))| * (1 * (fun x => X) 1 n) ≤ 2 * X n
  gcongr ?_ * ?_; interval_cases u <;> norm_num <;> grind; /-> ⊢ 1 * (fun x => X) 1 n ≤ X n -/ simp
end Ty

theorem tt_zero {o} (h : d < j) : D_tt o d j = 0 := by rw [D_tt]; /-> ⊢ (if d < 2 ∨ d < j ∨ o = 1 ∧ j = 0 then ↑(if j = d ∨ o = 1 ∧ j ≤ d then 1 else 0) else (if j = 0 then 0 else 2 * D_tt o (d - 1) (j - 1)) + D_ab o (-1) * D_tt o (d - 2) j) = 0 -/ simp [h, h.ne']
theorem ty_T (d n) : Ty n (Q_T d) (D_tt · d) := fun ξ l ↦ by
  --> ⊢ |Q_T d ξ - ∑ d_1 ∈ range n, (fun x => D_tt x d) 0 d_1 * ξ ^ d_1| ≤ (fun x => D_tt x d) 1 n
  induction d using Nat.strong_induction_on generalizing n with | _ d i
  --> i : ∀ m < d, ∀ (n : ℕ), |Q_T m ξ - ∑ d ∈ range n, (fun x => D_tt x m) 0 d * ξ ^ d| ≤ (fun x => D_tt x m) 1 n
  obtain _ | n := n; dsimp; rw [D_tt]; /-> ⊢ |Q_T d ξ - 0| ≤ if d < 2 ∨ d < 0 ∨ 1 = 1 ∧ 0 = 0 then ↑(if 0 = d ∨ 1 = 1 ∧ 0 ≤ d then 1 else 0) else (if 0 = 0 then 0 else 2 * D_tt 1 (d - 1) (0 - 1)) + D_ab 1 (-1) * D_tt 1 (d - 2) 0 -/ simp [abs_T, l]
  --> ⊢ |Q_T d ξ - ∑ d_1 ∈ range (n + 1), (fun x => D_tt x d) 0 d_1 * ξ ^ d_1| ≤ (fun x => D_tt x d) 1 (n + 1)
  obtain _ | _ | d := d <;> dsimp at i ⊢; unfold D_tt; simp; unfold D_tt; cases n <;> simp [abs_le.2 l]
  --> i : ∀ m < d + 1 + 1, ∀ (n : ℕ), |Q_T m ξ - ∑ d ∈ range n, D_tt 0 m d * ξ ^ d| ≤ D_tt 1 m n
  --> ⊢ |Q_T (d + 1 + 1) ξ - ∑ d_1 ∈ range (n + 1), D_tt 0 (d + 1 + 1) d_1 * ξ ^ d_1| ≤ D_tt 1 (d + 1 + 1) (n + 1)
  have e (o j) (k : o = 0 ∨ j ≠ 0) : D_tt o (d + 2) j = (if j = 0 then 0 else 2 * D_tt o (d + 1) (j - 1)) + D_ab o (-1) * D_tt o d j := by
    by_cases u : d + 2 < j; simp (disch := omega) [tt_zero]; rw [D_tt, if_neg (by omega)]; /-> u : ¬d + 2 < j  ⊢ (if j = 0 then 0 else 2 * D_tt o (d + 2 - 1) (j - 1)) + D_ab o (-1) * D_tt o (d + 2 - 2) j = … -/ rfl
  simp [e, T_two, add_mul, sum_add_distrib]; rw [sum_range_succ']; simp
  --> ⊢ |2 * ξ * Q_T (d + 1) ξ - Q_T d ξ - (∑ x ∈ range n, 2 * D_tt 0 (d + 1) x * ξ ^ (x + 1) + -∑ x ∈ range (n + 1), D_tt 0 d x * ξ ^ x)| ≤ 2 * D_tt 1 (d + 1) n + D_tt 1 d (n + 1)
  grw [← i d (by simp), ← i (d + 1) (by simp), ← mul_le_mul_of_nonneg_right (show |2 * ξ| ≤ 2 by simpa using abs_le.2 l) (abs_nonneg _)]
  --> ⊢ … ≤ |2 * ξ| * |Q_T (d + 1) ξ - ∑ d_1 ∈ range n, D_tt 0 (d + 1) d_1 * ξ ^ d_1| + |Q_T d ξ - ∑ d_1 ∈ range (n + 1), D_tt 0 d d_1 * ξ ^ d_1|
  grw [← abs_mul, ← abs_sub, mul_sub, mul_sum]; ring_nf; /-> ⊢ |ξ * Q_T (1 + d) ξ * 2 - Q_T d ξ - ∑ x ∈ range n, ξ * ξ ^ x * D_tt 0 (1 + d) x * 2 + ∑ x ∈ range (1 + n), ξ ^ x * D_tt 0 d x| ≤ |ξ * Q_T (1 + d) ξ * 2 - Q_T d ξ - ∑ x ∈ range n, ξ * ξ ^ x * D_tt 0 (1 + d) x * 2 + ∑ x ∈ range (1 + n), ξ ^ x * D_tt 0 d x| -/ rfl
theorem ty_rt (i p n) : Ty n (V_rt i p ·)⁻¹ fun o j ↦ D_ir o j * D_ab o (1 / V_r0 i p) := by
  refine (Ty.smul (f := fun ξ ↦ (-(N_H / 4) * ξ).exp) (F := D_ir) (fun ξ l ↦ ?_) _).congr (by simp [V_rt, Real.exp_neg, mul_comm]) fun _ _ ↦ rfl
  --> ξ : ℝ;  l : ξ ∈ Iv
  --> ⊢ |(fun ξ => Real.exp (-(N_H / 4) * ξ)) ξ - ∑ d ∈ range n, D_ir 0 d * ξ ^ d| ≤ D_ir 1 n
  simpa only [D_ir, abs_neg, Vx.abs_H, mul_one, mul_pow, mul_div_right_comm] using! (((Maj.var le_rfl).smul (-(N_H / 4))).exp_tail n).le l

end AP.Dx
end
end

section -- V.Path
open MeasureTheory Finset Numerics

noncomputable section
set_option maxHeartbeats 400000

namespace AP.Vx
open Ex Nx Qx

/-! The forward (`u = 0`) and backward equations of the train `f`. Their product gives level 1 of `Gv`. -/

variable {i u p : ℕ} {x y : ℝ} {s : Act} {g : Act → ℝ} {f : ℝ → ℝ}

def bv (i u : ℕ) (s : Act) : ℝ := N_t i * (vn 1 i s - vn (u / 2 * 2) i s)
def gv (i u p : ℕ) (ξ : ℝ) : ℝ := V_w 1 i p ξ - V_w (u / 2 * 2) i p ξ
def Gv (i : ℕ) : Vec := tilt (bv i 1) 11 (fam 2 i) 0
def Iu (u : ℕ) (f : ℝ → ℝ) (ξ : ℝ) : ℝ := if u = 0 then ∫ η in -1..ξ, f η else ∫ η in ξ..1, f η
def en (u : ℕ) : ℝ := if u = 0 then 1 else -1
section
variable (i u : ℕ) (Y : ℕ → St → ℝ → ℝ) (p : ℕ) (b : St) (ξ : ℝ)
def YR : ℝ := ∑ a, Y p a ξ * if u = 0 then mat (256 + i) 1 p ξ a b else mat (256 + i) 1 p ξ b a
def YK : ℝ := if p = if u = 0 then 0 else 15 then if u = 0 then mat (256 + i) 0 0 1 0 b else N_out 2 0 i b else
  ∑ a, Y (V_prev u p) a (en u) * if u = 0 then mat (256 + i) 0 p 1 a b else mat (256 + i) 0 (p + 1) 1 b a
def nxt : ℝ := YK i u Y p b + Iu u (fun η ↦ YR i u Y p b η * gv i u p η) (clamp ξ)
def Sol : Prop := ∀ p < 16, ∀ b ξ, Y p b ξ = nxt i u Y p b ξ
abbrev rf : Vec := right (N_t i) (tr (256 + i)) (N_out 2 0 i ·) p b
def bw : ℝ := Ib (bv i u) 0 (rf i (p + 1) b) (sx p (clamp ξ))
end
def fw (i p : ℕ) (b : St) : ℝ → ℝ := nxt i 0 (fun q a ↦ if 512 * q + a < 512 * p + b then fw i q a else 0) p b
termination_by 512 * p + b

@[fun_prop] theorem bm_bv : BM (bv i u) := by cont
@[fun_prop] theorem bm_Gv (j) : BM (Gv i j) := (by cont : ∀ d b F, BM b → BV F → BM (tilt b d F 0 j)) _ _ _ (by cont) (by cont)
theorem maj_gv {ρ : ℝ} (g : ℕ) (r : 1 ≤ ρ) (e : 4 * ρ = g) : Maj ρ (gv i u p) (V_wm 1 i p g + V_wm (u / 2 * 2) i p g) := (maj_w g r e ..).sub (maj_w g r e ..)
@[fun_prop] theorem continuous_gv : Continuous (gv i u p) := (maj_gv 4 le_rfl (by simp)).2
theorem sx_one : sx p 1 = sx (p + 1) (-1) := by rw [sx, sx]; push_cast; /-> ⊢ Real.exp (N_H * (↑p + 1 / 2) + N_H / 2 * 1) = Real.exp (N_H * (↑p + 1 + 1 / 2) + N_H / 2 * -1) -/ ring_nf
theorem int_cut (hp : p < 16) (a : x ∈ Iv) (b : y ∈ Iv) (l : x ≤ y) (h : ∀ s, pan s = p → g s = f (xi s) / rt (N_t i) p (xi s)) (k : BM g := by cont) :
    ∫ s ~ leb, gt (sx p x) s * (bv i u s * g s) = (∫ s ~ leb, gt (sx p y) s * (bv i u s * g s)) + ∫ η in x..y, f η * gv i u p η := by
  have I (x y : ℝ) : IntervalIntegrable (fun x ↦ bv i u (clip x) * g (clip x)) volume x y := ⟨BM.integrable' (by cont), BM.integrable' (by cont)⟩
  rw [← clip_sx hp a, ← clip_sx hp b]; isimp [int_gt]; rw [clip_sx hp a, clip_sx hp b, ← intervalIntegral.integral_add_adjacent_intervals (I _ (sx p y)) (I ..), add_comm,
    ← intervalIntegral.integral_comp_mul_deriv_of_deriv_nonneg (f := sx p) (by cont) (fun x _ ↦ ((hasDerivAt_const_mul _).const_add _).exp) (by cont)]
  --> ⊢ (∫ (x : ℝ) in sx p y..250000, bv i u (clip x) * g (clip x)) + ∫ (x : ℝ) in x..y, ((fun x => bv i u (clip x) * g (clip x)) ∘ sx p) x * (Real.exp (N_H * (↑p + 1 / 2) + N_H / 2 * x) * (N_H / 2)) = (∫ (x : ℝ) in sx p y..250000, bv i u (clip x) * g (clip x)) + ∫ (η : ℝ) in x..y, f η * gv i u p η
  refine congrArg _ (intervalIntegral.integral_congr_Ioo_of_le l fun x ⟨v, w⟩ ↦ ?_)
  --> a : x✝¹ ∈ Iv;  l : x✝¹ ≤ y;  x✝ : x ∈ Set.Ioo x✝¹ y;  v : x✝¹ < x;  w : x < y  ⊢ … = f x * gv i u p x
  have m : x ∈ Set.Ico (-1) 1 := ⟨a.1.trans v.le, w.trans_le b.2⟩; have c := clip_sx hp ⟨m.1, m.2.le⟩; rw [← sx, Function.comp]; generalize clip _ = s at *
  --> s : Act;  c : s.val = sx p x  ⊢ bv i u s * g s * (sx p x * (N_H / 2)) = f x * gv i u p x
  obtain ⟨rfl, rfl⟩ := pan_of c m; rw [h s rfl, gv, bv, w_eq hp, w_eq hp, ← rt_eq, rt]; field_simp; rw [Real.sq_sqrt (by cont)]; /-> a : x ∈ Iv;  l : x ≤ y;  hp : pan s < 16;  h : ∀ (s_1 : Act), pan s_1 = pan s → g s_1 = f (xi s_1) / rt (N_t i) (pan s) (xi s_1);  x✝ : xi s ∈ Set.Ioo x y;  v : x < xi s;  w : xi s < y;  m : xi s ∈ Set.Ico (-1) 1;  c : s.val = sx (pan s) (xi s)  ⊢ N_t i * (vn 1 i s - vn (u / 2 * 2) i s) * f (xi s) * N_H * sx (pan s) (xi s) = (vn 1 i s - vn (u / 2 * 2) i s) * f (xi s) * 2 * (N_t i * N_H * sx (pan s) (xi s) / 2) -/ ring
theorem int_lt (a) (k : BM g := by cont) : ∫ s ~ leb, gt a s * g s = (∫ s ~ leb, g s) - ∫ s ~ leb, (if s.val < a then 1 else 0) * g s := by
  ipull; /-> ⊢ ∫ s ~ leb, gt a s * g s = ∫ x ~ leb, g x - (if x.val < a then 1 else 0) * g x -/ exact integral_congr_ae ((leb_ne a).mono fun s h ↦ by grind [gt])
theorem int_all (k : BM g := by cont) : ∫ s ~ leb, gt (sx 0 (-1)) s * g s = ∫ s ~ leb, g s := by
  rw [int_lt _, show sx 0 (-1) = 1 by simp [sx]; ring]; /-> ⊢ (∫ s ~ leb, g s) - ∫ s ~ leb, (if s.val < 1 then 1 else 0) * g s = ∫ s ~ leb, g s -/ simp [fun s : Act ↦ s.2.not_gt]

variable (h : Facts) (hi : i < 110)
include h hi

theorem fam_top (j) (k : j ≥ 11) : fam 2 i j = 0 := by ext; rw [fam_right]; /-> x✝ : Pt  ⊢ right (N_t i) (tr (N_id 2 0 i)) (fun x => N_out 2 0 i ↑x) 0 0 j x✝ = 0 x✝ -/ exact (nil_tr h (i := 256 + i) 10 (by have := (facts_V_Low h).2.1 i hi; omega)).top k
theorem sol_fw : Sol i 0 (fw i) := fun p hp b ξ ↦ by
  --> ⊢ fw i p b ξ = nxt i 0 (fw i) p b ξ
  rw [fw]; simp only [nxt, YK, YR, V_prev, if_true]; congr 1
  --> ⊢ (if p = 0 then mat (256 + i) 0 0 1 0 b else ∑ x, (if 512 * (p - 1) + ↑x < 512 * p + ↑b then fw i (p - 1) x else 0) (en 0) * mat (256 + i) 0 p 1 x b) = if p = 0 then mat (256 + i) 0 0 1 0 b else ∑ x, fw i (p - 1) x (en 0) * mat (256 + i) 0 p 1 x b
  · split; rfl; /-> h✝ : ¬p = 0  ⊢ ∑ x, (if 512 * (p - 1) + ↑x < 512 * p + ↑b then fw i (p - 1) x else 0) (en 0) * mat (256 + i) 0 p 1 x b = ∑ x, fw i (p - 1) x (en 0) * mat (256 + i) 0 p 1 x b -/ exact sum_congr rfl fun a _ ↦ by rw [if_pos (by omega)]
  --> ⊢ Iu 0 (fun η => (∑ x, (if 512 * p + ↑x < 512 * p + ↑b then fw i p x else 0) η * mat (256 + i) 1 p η x b) * gv i 0 p η) ↑(clamp ξ) = Iu 0 (fun η => (∑ x, fw i p x η * mat (256 + i) 1 p η x b) * gv i 0 p η) ↑(clamp ξ)
  congr; ext; congr; ext a; split; rfl; rw [show mat _ 1 p _ a b = 0 from mul_eq_zero_of_left (not_not.1 fun e ↦ by have := rawM_ne h e; omega) _]; /-> a : St;  h✝ : ¬512 * p + ↑a < 512 * p + ↑b  ⊢ 0 x✝ * 0 = fw i p a x✝ * 0 -/ simp
theorem sol_bw (e : u ≠ 0) : Sol i u (bw i u) := fun p hp b ξ ↦ by
  --> ⊢ bw i u p b ξ = nxt i u (bw i u) p b ξ
  have N : Nil (tr (256 + i)) 59 := nil_tr h _; have := N.1
  --> this : ∀ (p : ℕ) (a b : St), Continuous fun x => (tr (256 + i)).R p x a b
  trans Ib (bv i u) 0 (rf i (p + 1) b) (sx p 1) + ∫ η in clamp ξ..1, YR i u (bw i u) p b η * gv i u p η
  --> ⊢ bw i u p b ξ = It (mixl 1 (bv i u) 0) (rf i (p + 1) b) (sx p 1) + ∫ (η : ℝ) in ↑(clamp ξ)..1, YR i u (bw i u) p b η * gv i u p η
  · rw [bw, Ib_eq, Ib_eq, int_cut hp (clamp ξ).2 one_mem (clamp ξ).2.2 (f := YR i u (bw i u) p b)]; ipush [add_assoc]
    --> ⊢ ∀ (s : Act), pan s = p → It (mixl 1 (bv i u) 0) (der s (rf i (p + 1) b)) s.val = YR i u (bw i u) p b (xi s) / rt (N_t i) p (xi s)
    rintro s rfl; simp [It_der N, leg_eq hp, YR, e, bw, clamp_val (xi_mem s), sx_pan, sum_div]; /-> s : Act;  hp : pan s < 16  ⊢ ∑ x, (tr (256 + i)).R (pan s) (xi s) b x / rt (N_t i) (pan s) (xi s) * It (mixl 1 (bv i u) 0) (right (N_t i) (tr (256 + i)) (fun x => N_out 2 0 i ↑x) (pan s + 1) x) s.val = ∑ i_1, It (mixl 1 (bv i u) 0) (rf i (pan s + 1) i_1) s.val * mat (256 + i) 1 (pan s) (xi s) b i_1 / rt (N_t i) (pan s) (xi s) -/ exact sum_congr rfl fun _ _ ↦ (mul_comm ..).trans (mul_div ..)
  --> ⊢ It (mixl 1 (bv i u) 0) (rf i (p + 1) b) (sx p 1) + ∫ (η : ℝ) in ↑(clamp ξ)..1, YR i u (bw i u) p b η * gv i u p η = nxt i u (bw i u) p b ξ
  simp only [nxt, Iu, YK, V_prev, en, e, if_false, sx_one, bw, clamp_val neg_one_mem]; congr 1; split_ifs with l
  --> l : p = 15  ⊢ It (mixl 1 (bv i u) 0) (rf i (p + 1) b) (sx (p + 1) (-1)) = N_out 2 0 i ↑b
  · subst l; rw [It_eq, sd_congr (g := fun _ ↦ 0)]; /-> hp : 15 < 16  ⊢ (rf i (15 + 1) b 0 1 + sd (mixl 1 (bv i u) 0) fun x => 0) = N_out 2 0 i ↑b -/ simp [right, sd]
    --> hp : 15 < 16
    --> ⊢ ∀ (x : Act), gt (sx (15 + 1) (-1)) x * It (mixl 1 (bv i u) 0) (der x (rf i (15 + 1) b)) x.val = 0
    simp +contextual [gt, It_der N, leg, dg, pw, fun s e ↦ (@le_pan 16 s e).not_gt]
  --> l : ¬p = 15
  --> ⊢ It (mixl 1 (bv i u) 0) (rf i (p + 1) b) (sx (p + 1) (-1)) = ∑ x, It (mixl 1 (bv i u) 0) (rf i (p + 1 + 1) x) (sx (p + 1) (-1)) * mat (256 + i) 0 (p + 1) 1 b x
  · rw [It_cut N (by omega) fun _ ↦ le_pan]; /-> ⊢ ∑ b_1, (tr (256 + i)).K (p + 1) b b_1 * It (mixl 1 (bv i u) 0) (right (N_t i) (tr (256 + i)) (fun x => N_out 2 0 i ↑x) (p + 1 + 1) b_1) (sx (p + 1) (-1)) = … -/ exact sum_congr rfl fun _ _ ↦ mul_comm ..
theorem Ib_fam : Ib (bv i u) 0 (fam 2 i) 0 = ∑ b, bw i u 0 b (-1) * mat (256 + i) 0 0 1 0 b := by
  trans Ib (bv i u) 0 (fam 2 i) (sx 0 (-1)); rw [Ib_eq, Ib_eq, int_all]; /-> ⊢ (fam 2 i 0 1 + ∫ s ~ 0, gt 0 s * It (mixl 1 (bv i u) 0) (der s (fam 2 i)) s.val) + ∫ s ~ leb, gt 0 s * (bv i u s * It (mixl 1 (bv i u) 0) (der s (fam 2 i)) s.val) = (fam 2 i 0 1 + ∫ s ~ 0, gt (sx 0 (-1)) s * It (mixl 1 (bv i u) 0) (der s (fam 2 i)) s.val) + ∫ s ~ leb, bv i u s * It (mixl 1 (bv i u) 0) (der s (fam 2 i)) s.val -/ ipush [gt_zero, one_mul]
  --> ⊢ It (mixl 1 (bv i u) 0) (fam 2 i) (sx 0 (-1)) = ∑ b, bw i u 0 b (-1) * mat (256 + i) 0 0 1 0 b
  rw [fam_right]; /-> ⊢ It (mixl 1 (bv i u) 0) (right (N_t i) (tr (N_id 2 0 i)) (fun x => N_out 2 0 i ↑x) 0 0) (sx 0 (-1)) = … -/ exact (It_cut (nil_tr h (i := 256 + i) _) (by omega) fun _ ↦ le_pan).trans (sum_congr rfl fun _ _ ↦ by rw [bw, clamp_val neg_one_mem]; /-> x✝¹ : St;  x✝ : x✝¹ ∈ univ  ⊢ (tr (256 + i)).K 0 0 x✝¹ * It (mixl 1 (bv i u) 0) (right (N_t i) (tr (256 + i)) (fun x => N_out 2 0 i ↑x) (0 + 1) x✝¹) (sx 0 (-1)) = It (mixl 1 (bv i u) 0) (rf i (0 + 1) x✝¹) (sx 0 (-1)) * mat (256 + i) 0 0 1 0 x✝¹ -/ exact mul_comm ..)
theorem Gv_one (c : ∀ p < 16, ∀ b, Continuous (YR i 0 (fw i) p b)) :
    Gv i 1 (cons s 1) = -dg (N_t i) (fun p ξ ↦ ∑ b, YR i 0 (fw i) p b ξ * bw i 1 p b ξ) s := by
  have N : Nil (tr (256 + i)) 59 := nil_tr h _; have := N.1
  --> this : ∀ (p : ℕ) (a b : St), Continuous fun x => (tr (256 + i)).R p x a b
  obtain ⟨L, _, l⟩ : ∃ L : St → Act → ℝ, (∀ b, BM (L b)) ∧ ∀ b s, L b s = dg (N_t i) (YR i 0 (fw i) · b) s :=
    ⟨_, fun b ↦ bm_dg (t := N_t i) fun p ↦ c (p % 16) (by omega) b, by simp +contextual [dg, pw, Nat.mod_eq_of_lt]⟩
  have F : fam 2 i = rf i 0 0 := fam_right
  rw [Gv, (tilt_one bm_bv bm_fam (fam_top h hi)).2,
    Ib_ins (U := fun s j x ↦ ∑ b, L b s * rf i (pan s + 1) b j x) bm_bv bm_fam (by cont) fun m s ↦ ?_]
  --> ⊢ It (mixl 1 (bv i 1) 0) (fam 2 i) 0 - (It (mixl 1 (bv i 1) 0) (fam 2 i) 0 + It (mixl 1 (bv i 1) 0) (fun j x => ∑ b, L b s * rf i (pan s + 1) b j x) s.val) = …
  all_goals
    have A (s) : (fun j x ↦ ∑ b, L b s * rf i (pan s + 1) b j x) = ∑ b, L b s • rf i (pan s + 1) b := by ext; simp
    have B (F : St → Vec) : der s (∑ b, F b) = ∑ b, der s (F b) := by ext; simp [der]
    simp only [A, B, der_smul, F]; isimp [It_sum, It_smul]; clear A B
  --> ⊢ It (mixl 1 (bv i 1) 0) (rf i 0 0) 0 - (It (mixl 1 (bv i 1) 0) (rf i 0 0) 0 + ∑ x, L x s * It (mixl 1 (bv i 1) 0) (rf i (pan s + 1) x) s.val) = …
  · by_cases u : pan s < 16 <;> simp [l, dg, pw, u, bw, clamp_val (xi_mem s), sx_pan, sum_div, div_mul_eq_mul_div]
  --> m : SLaw Act
  --> ⊢ ∑ x, L x s * It m (rf i (pan s + 1) x) s.val = It m (der s (rf i 0 0)) s.val + ∫ r ~ leb, gt r.val s * (bv i 1 r * ∑ x, L x r * It m (der s (rf i (pan r + 1) x)) s.val)
  by_cases u : pan s < 16; swap; /-> u : ¬pan s < 16 -/ simp [It_der N, leg, l _ s, dg, pw, u]
  --> u : pan s < 16
  obtain ⟨φ, _, e⟩ : ∃ φ : ℕ → St → ℝ, (∀ b, BM fun r ↦ φ (pan r + 1) b) ∧ ∀ q b, It m (der s (rf i q b)) s.val = φ q b := by refine ⟨_, ?_, fun _ _ ↦ rfl⟩; /-> ⊢ ∀ (b : St), BM fun r => It m (der s (rf i (pan r + 1) b)) s.val -/ cont
  simp only [e]; simp only [It_der N, leg_eq u] at e
  --> e : ∀ (q : ℕ) (b : St), ∑ x, (Ks (tr (256 + i)) q (pan s + 1) * (tr (256 + i)).R (pan s) (xi s)) b x / rt (N_t i) (pan s) (xi s) * It m (right (N_t i) (tr (256 + i)) (fun x => N_out 2 0 i ↑x) (pan s + 1) x) s.val = φ q b
  --> ⊢ … = φ 0 0 + ∫ r ~ leb, gt r.val s * (bv i 1 r * ∑ x, L x r * φ (pan r + 1) x)
  have K (p) (k : p ≤ pan s) (a) : φ p a = ∑ b, mat (256 + i) 0 p 1 a b * φ (p + 1) b := by
    simp only [← e, Ks_left (Nat.lt_succ_of_le k), mul_assoc, Matrix.mul_apply (M := Tr.K _ p), sum_div, sum_mul, mul_sum, mul_div_assoc]; exact sum_comm
  let G (a : ℝ) := ∫ r ~ leb, gt a r * (bv i 1 r * ∑ b, L b r * φ (pan r + 1) b)
  have H (p) (k : p ≤ pan s) (ξ) (v : ξ ∈ Iv) : ∑ b, fw i p b ξ * φ (p + 1) b + G (sx p ξ) = φ 0 0 + G (sx 0 (-1)) := by
    induction p using Nat.strong_induction_on generalizing ξ with | _ p I
    --> I : ∀ m < p, m ≤ pan s → ∀ ξ ∈ Iv, ∑ b, fw i m b ξ * φ (m + 1) b + G (sx m ξ) = φ 0 0 + G (sx 0 (-1))
    have hp := k.trans_lt u; have := c p hp
    --> hp : p < 16;  this : ∀ (b : St), Continuous (YR i 0 (fw i) p b)
    trans ∑ b, YK i 0 (fw i) p b * φ (p + 1) b + G (sx p (-1))
    --> ⊢ ∑ b, fw i p b ξ * φ (p + 1) b + G (sx p ξ) = ∑ b, YK i 0 (fw i) p b * φ (p + 1) b + G (sx p (-1))
    · unfold G; rw [int_cut hp neg_one_mem v v.1 (f := fun η ↦ ∑ b, YR i 0 (fw i) p b η * φ (p + 1) b) (by simp +contextual [l, dg_rt, rt_eq, hp, sum_div, div_mul_eq_mul_div])]
      --> ⊢ ∑ b, fw i p b ξ * φ (p + 1) b + ∫ r ~ leb, gt (sx p ξ) r * (bv i 1 r * ∑ b, L b r * φ (pan r + 1) b) = … + ((∫ s ~ leb, gt (sx p ξ) s * (bv i 1 s * ∑ b, L b s * φ (pan s + 1) b)) + ∫ (η : ℝ) in -1..ξ, (∑ b, YR i 0 (fw i) p b η * φ (p + 1) b) * gv i 1 p η)
      simp only [sol_fw h hi p hp, nxt, Iu, if_true, add_mul, sum_add_distrib, sum_mul, clamp_val v, mul_right_comm _ (φ ..)]
      --> ⊢ ∑ x, YK i 0 (fw i) p x * φ (p + 1) x + ∑ x, (∫ (η : ℝ) in -1..ξ, YR i 0 (fw i) p x η * gv i 0 p η) * φ (p + 1) x + … = ∑ x, YK i 0 (fw i) p x * φ (p + 1) x + ((∫ r ~ leb, gt (sx p ξ) r * (bv i 1 r * ∑ b, L b r * φ (pan r + 1) b)) + ∫ (η : ℝ) in -1..ξ, ∑ x, YR i 0 (fw i) p x η * gv i 1 p η * φ (p + 1) x)
      rw [intervalIntegral.integral_finsetSum fun _ _ ↦ Continuous.intervalIntegrable (by cont) ..]; simp [gv]; /-> ⊢ … + ∑ x, (∫ (η : ℝ) in -1..ξ, YR i 0 (fw i) p x η * (V_w 1 i p η - V_w 0 i p η)) * φ (p + 1) x + … = … + (… + ∑ x, (∫ (x_1 : ℝ) in -1..ξ, YR i 0 (fw i) p x x_1 * (V_w 1 i p x_1 - V_w 0 i p x_1)) * φ (p + 1) x) -/ ring
    --> ⊢ ∑ b, YK i 0 (fw i) p b * φ (p + 1) b + G (sx p (-1)) = φ 0 0 + G (sx 0 (-1))
    obtain _ | p := p; rw [K 0 k]; /-> I : ∀ m < 0, m ≤ pan s → ∀ ξ ∈ Iv, ∑ b, fw i m b ξ * φ (m + 1) b + G (sx m ξ) = φ 0 0 + G (sx 0 (-1));  k : 0 ≤ pan s;  hp : 0 < 16;  this : ∀ (b : St), Continuous (YR i 0 (fw i) 0 b)  ⊢ ∑ b, YK i 0 (fw i) 0 b * φ (0 + 1) b + G (sx 0 (-1)) = ∑ b, mat (256 + i) 0 0 1 0 b * φ (0 + 1) b + G (sx 0 (-1)) -/ rfl
    --> I : ∀ m < p + 1, m ≤ pan s → ∀ ξ ∈ Iv, ∑ b, fw i m b ξ * φ (m + 1) b + G (sx m ξ) = φ 0 0 + G (sx 0 (-1))
    --> k : p + 1 ≤ pan s;  hp : p + 1 < 16;  this : ∀ (b : St), Continuous (YR i 0 (fw i) (p + 1) b)
    --> ⊢ ∑ b, YK i 0 (fw i) (p + 1) b * φ (p + 1 + 1) b + G (sx (p + 1) (-1)) = φ 0 0 + G (sx 0 (-1))
    rw [← I p (by omega) (by omega) 1 one_mem, sx_one]; simp [K _ k, YK, sum_mul, mul_sum, mul_assoc]; /-> ⊢ ∑ x, ∑ x_1, fw i (V_prev 0 (p + 1)) x_1 (en 0) * (mat (256 + i) 0 (p + 1) 1 x_1 x * φ (p + 1 + 1) x) = ∑ x, ∑ i_1, fw i p x 1 * (mat (256 + i) 0 (p + 1) 1 x i_1 * φ (p + 1 + 1) i_1) -/ exact sum_comm
  replace H := H _ le_rfl _ (xi_mem s); unfold G at H; rw [int_all, sx_pan, int_lt _] at H
  --> H : ∑ b, fw i (pan s) b (xi s) * φ (pan s + 1) b + ((∫ s ~ leb, bv i 1 s * ∑ b, L b s * φ (pan s + 1) b) - ∫ s_1 ~ leb, (if s_1.val < s.val then 1 else 0) * (bv i 1 s_1 * ∑ b, L b s_1 * φ (pan s_1 + 1) b)) = φ 0 0 + ∫ s ~ leb, bv i 1 s * ∑ b, L b s * φ (pan s + 1) b
  trans ∑ b, fw i (pan s) b (xi s) * φ (pan s + 1) b; swap; unfold gt; /-> ⊢ ∑ b, fw i (pan s) b (xi s) * φ (pan s + 1) b = φ 0 0 + ∫ r ~ leb, (if r.val < s.val then 1 else 0) * … -/ linarith only [H]
  --> ⊢ ∑ x, L x s * It m (rf i (pan s + 1) x) s.val = ∑ b, fw i (pan s) b (xi s) * φ (pan s + 1) b
  simp [← e, l, dg_rt, rt_eq, u, YR, sum_div, sum_mul, mul_sum, mul_div_assoc, mul_assoc]; /-> ⊢ ∑ x, ∑ x_1, fw i (pan s) x_1 (xi s) * (mat (256 + i) 1 (pan s) (xi s) x_1 x / V_rt i (pan s) (xi s) * It m (rf i (pan s + 1) x) s.val) = ∑ x, ∑ i_1, fw i (pan s) x (xi s) * ((tr (256 + i)).R (pan s) (xi s) x i_1 / V_rt i (pan s) (xi s) * It m (right (N_t i) (tr (256 + i)) (fun x => N_out 2 0 i ↑x) (pan s + 1) i_1) s.val) -/ exact sum_comm

end AP.Vx
end
end

section -- D.Pair
/-! The forward and backward equations of pairs of states. Their product gives level 1 of `Δ²`. -/

open MeasureTheory Finset Numerics

noncomputable section
set_option maxHeartbeats 400000

namespace AP.Dx
open Nx Qx

name_lets D_two Tw

variable {i u p q r w : ℕ} {c x ξ : ℝ} {Φ L D : ℝ → ℝ} {g k : Act → ℝ} {s : Act} {τ : Conf} {X : ℝ → Law Act → ℝ}

theorem gt_pan (q) : ∫ s ~ leb, gt (sx q (-1)) s * g s = ∫ s ~ leb, if q ≤ pan s then g s else 0 := by
  refine integral_congr_ae ((leb_ne (sx q (-1))).mono fun s h ↦ (boole_mul ..).trans (if_congr ⟨le_pan, fun l ↦ h.symm.lt_of_le ?_⟩ rfl rfl))
  --> s : Act;  h : s.val ≠ sx q (-1);  l : q ≤ pan s  ⊢ sx q (-1) ≤ s.val
  grw [← sx_pan, sx, sx, l, (xi_mem s).1]

section
variable (e : ∀ a, Φ a = c + ∫ s ~ leb, gt a s * g s) (hp : p < 16)
include e hp
theorem panel_int (l : ξ ∈ Iv) (k : ∀ s, pan s = p → N_H / 2 * s.val * g s = D (xi s)) (b : BM g ∧ Continuous D := by cont) : Φ (sx p ξ) = Φ (sx p 1) - ∫ η in 1..ξ, D η := by
  have ⟨a, d⟩ := panel_deriv e hp
  --> a : Continuous fun ξ => Φ (clip (sx p ξ)).val
  --> d : ∀ (G : ℝ → ℝ), Continuous G → (∀ (s : Act), pan s = p → N_H / 2 * s.val * g s = G (xi s)) → ∀ ξ ∈ Set.Ioo (-1) 1, HasDerivAt (fun ξ => Φ (clip (sx p ξ)).val) (-G ξ) ξ
  have := intervalIntegral.integral_eq_sub_of_hasDerivAt_of_le l.2 a.continuousOn (fun x u ↦ d D b.2 k x ⟨l.1.trans_lt u.1, u.2⟩) (b.2.neg.intervalIntegrable ..)
  --> this : ∫ (y : ℝ) in ξ..1, -D y = Φ (clip (sx p 1)).val - Φ (clip (sx p ξ)).val
  rw [intervalIntegral.integral_symm, ← intervalIntegral.integral_neg, this, clip_sx hp l, clip_sx hp one_mem, sub_sub_cancel]
theorem parts (l : ∀ ξ ∈ Iv, L ξ = x + ∫ η in -1..ξ, D η) (b : BM g ∧ Continuous D) :
    x * Φ (sx p (-1)) - L 1 * Φ (sx p 1) = ∫ s ~ leb, if pan s = p then L (xi s) * g s - D (xi s) * Φ s.val / (N_H / 2 * s.val) else 0 := by
  obtain ⟨Y, c, y, z⟩ : ∃ (Y : ℝ → ℝ) (c : ℝ), (∀ a, Y a = c + ∫ s ~ leb, gt a s * (-D (xi s) / (N_H / 2 * s.val))) ∧ Y (sx p 1) = L 1 := ⟨_, _, fun _ ↦ rfl, sub_add_cancel ..⟩
  cases b; have ⟨_, _⟩ : BM Y ∧ BM Φ := by rw [funext y, funext e]; /-> left✝ : BM g;  right✝ : Continuous D  ⊢ (BM fun x => c + ∫ s ~ leb, gt x s * (-D (xi s) / (N_H / 2 * s.val))) ∧ BM fun x => c✝ + ∫ s ~ leb, gt x s * g s -/ cont
  have E (ξ) (u : ξ ∈ Iv) : Y (sx p ξ) = L ξ := by
    rw [panel_int (D := (-D ·)) y hp u (by intros; field_simp), z, l _ u, l _ one_mem, intervalIntegral.integral_neg, sub_neg_eq_add, add_assoc, intervalIntegral.integral_add_adjacent_intervals] <;> cont
  have P := ((ito_det y).mul (ito_det e)).eq ⟨0, 1⟩ (by simp); simp only [sub_self, mul_zero, integral_zero, zero_add] at P
  --> P : ∀ (a : ℝ), Y a * Φ a = c * c✝ + ∫ s ~ leb, gt a s * (-D (xi s) / (N_H / 2 * s.val) * Φ s.val + g s * Y s.val)
  rw [show x = L (-1) by simp [l], ← E _ neg_one_mem, ← z, P, P, ← sx_succ, add_sub_add_left_eq_sub, gt_pan _, gt_pan _, ← int_sub]; icongr s
  --> s : Act
  --> ⊢ ((if p ≤ pan s then -D (xi s) / (N_H / 2 * s.val) * Φ s.val + g s * Y s.val else 0) - if p + 1 ≤ pan s then -D (xi s) / (N_H / 2 * s.val) * Φ s.val + g s * Y s.val else 0) = …
  split_ifs with _ _ _ u <;> try omega
  swap; rw [← E _ (xi_mem s), ← u, sx_pan]; /-> _✝ : p ≤ pan s;  _ : ¬p + 1 ≤ pan s;  u : pan s = p  ⊢ … - 0 = Y s.val * g s - … -/ ring
  --> _✝¹ : p ≤ pan s;  _✝ : p + 1 ≤ pan s;  _ : ¬pan s = p  ⊢ … - (… + g s * Y s.val) = 0
  all_goals simp
end

abbrev Sw (i : ℕ) := Fin (Tw.W i)
abbrev Net (i : ℕ) := ℕ → ℕ → Sw i → Sw i → ℝ → ℝ
def En (i w p a b : ℕ) (ξ : ℝ) : ℝ :=
  ∑ d ∈ range (D_dg i w p a b), (if p = 16 then D_out 0 i a else Q_cf (D_ent i w p b (a - D_row i w p b)) d * Tw.sc i w p a b) * Q_T d ξ
def gate (u : ℕ) (f : Net i) : Net i := fun p r a b ξ ↦
  if r = 0 then if p = 15 * u then if a.1 + b = 0 then 1 else 0 else f (p + 2 * u - 1) 6 a b (1 - 2 * u) else
  if r < 5 then ∑ c : Sw i, En i (r / 3) (p + (u - r / 3)) (if u = 0 then c.1 else b) (if u = 0 then b.1 else c) (if r < 3 then 0 else ξ) * f p (D_src r) c a (if r < 3 then 0 else ξ) else
  if r = 5 then (-V_m i p ξ).exp * f p 4 a b ξ else f p 2 a b 0 + (1 - 2 * u) * ∫ η in 2 * u - 1..clamp ξ, f p 5 a b η
def Sol (u : ℕ) (f : Net i) : Prop := (∀ p r a b, Continuous (f p r a b)) ∧ ∀ p < 16, ∀ r < 7, ∀ a b ξ, f p r a b ξ = gate u f p r a b ξ

set_option hygiene false in
local macro:max "𝕍" : term => `(Vx.vn 1 i)
def XX (i q a : ℕ) : ℝ → Conf → ℝ := Xp (N_t i) 𝕍 (vc 0 i q a)
def HH (X : ℝ → Law Act → ℝ) (q : ℕ) (a b : Sw i) (x : ℝ) : ℝ := Ev (N_t i) 𝕍 fun τ ↦ X x (cnt τ) * (XX i q a x τ * XX i q b x τ)
def bw' (i : ℕ) : ℕ → Net i
  | 0, p, _, a, b, ξ => if p < 16 then HH (fun _ _ ↦ 1) (p + 1) a b (sx p (clamp ξ)) else 0
  | n + 1, p, r, a, b, ξ => if r = 6 then bw' i n p r a b ξ else gate 1 (bw' i n) p r a b ξ
def lev (f g : Net i) (p : ℕ) (ξ : ℝ) : ℝ :=
  ∑ a, ∑ b, f p 6 a b ξ * (g p 3 a b ξ + g p 3 b a ξ) + (V_rt i p ξ)⁻¹ * ∑ a, ∑ b, f p 6 a b ξ * g p 4 a b ξ

variable {f : Net i} {a b : Sw i}

theorem continuous_gate (h : ∀ p r a b, Continuous (f p r a b)) : Continuous (gate u f p r a b) := by unfold gate; split_ifs <;> cont
theorem HH_eq (H : Aff (N_t i) 𝕍 X c k) (q) (a b : Sw i) (x) : HH X q a b x = c * (vc 0 i q a 0 1 * vc 0 i q b 0 1) + ∫ s ~ leb, gt x s * (N_t i * (1 - 𝕍 s) *
    let P (a : Sw i) := Xp (N_t i) 𝕍 (der s (vc 0 i q a)) s.val
    Ev (N_t i) 𝕍 fun τ ↦ (X s.val (cnt τ) + k s) * (P a τ * P b τ) + k s * (XX i q a s.val τ * P b τ + XX i q b s.val τ * P a τ)) := by
  refine ((H.2.mul ((ito_It _ _ _).mul (ito_It _ _ _))).dynkin x).trans ?_; simp only [← Ev_mul, XX, Xp]; congr! 5; /-> x✝¹ : Act;  x✝ : Conf  ⊢ (long) -/ ring
theorem continuous_bw (n p r a b) : Continuous (bw' i n p r a b) := by
  induction n generalizing p r a b <;> eta_expand <;> simp only [bw'] <;> split_ifs with l
  --> l : p < 16  ⊢ Continuous fun a_1 => HH (fun x x_1 => 1) (p + 1) a b (sx p ↑(clamp a_1))
  exacts [((panel_deriv (HH_eq aff_one (p + 1) a b) l).1.comp' (f := fun x ↦ (clamp x).1) (by cont)).congr fun ξ ↦ by rw [clip_sx l (clamp ξ).2], by cont, by apply_assumption, continuous_gate ‹_›]
theorem continuous_lev {g : Net i} (h : ∀ p r a b, Continuous (f p r a b)) (k : ∀ p r a b, Continuous (g p r a b)) (p) : Continuous (lev f g p) := by cont
theorem adjoint (M L Y : Sw i → Sw i → ℝ) : ∑ a, ∑ b, (∑ c, M c b * ∑ d, M d a * L d c) * Y a b = ∑ a, ∑ b, L a b * ∑ c, M b c * ∑ d, M a d * Y d c := by
  simp only [mul_sum, sum_mul]; simp only [← Fintype.sum_prod_type']
  --> ⊢ ∑ x, M x.2.2.1 x.2.1 * (M x.2.2.2 x.1 * L x.2.2.2 x.2.2.1) * Y x.1 x.2.1 = ∑ x, L x.1 x.2.1 * (M x.2.1 x.2.2.1 * (M x.1 x.2.2.2 * Y x.2.2.2 x.2.2.1))
  exact Fintype.sum_bijective (fun (a, b, c, d) ↦ (d, c, b, a)) (Function.Involutive.bijective (by exact fun _ ↦ rfl)) _ _ fun _ ↦ by ring
theorem sum_HH (M : Sw i → Sw i → ℝ) (H : Aff (N_t i) 𝕍 X c k) :
    (∑ c, M b c * HH X q c a x = Ev (N_t i) 𝕍 fun τ ↦ X x (cnt τ) * (XX i q a x τ * ∑ c, M b c * XX i q c x τ)) ∧
    ∑ c, M b c * ∑ d, M a d * HH X q d c x = Ev (N_t i) 𝕍 fun τ ↦ X x (cnt τ) * ((∑ c, M a c * XX i q c x τ) * ∑ c, M b c * XX i q c x τ) := by
  have := H.2.x; isimp [HH, ← Ev_mul, ← Ev_sum, mul_sum, sum_mul]; constructor; congr! 3; ring; congr! 4; /-> this : Tm fun a τ => X a (cnt τ);  x✝² : Conf;  a✝¹ : x✝¹ ∈ univ;  a✝ : x✝ ∈ univ  ⊢ M b x✝¹ * (M a x✝ * (X x (cnt x✝²) * (XX i q (↑x✝) x x✝² * XX i q (↑x✝¹) x x✝²))) = X x (cnt x✝²) * (M a x✝ * XX i q (↑x✝) x x✝² * (M b x✝¹ * XX i q (↑x✝¹) x x✝²)) -/ ring

variable (h : Facts) (hi : i < 110)
include h hi

theorem sum_En (y : ℕ → ℝ) (l : p < 16 ∧ w < 2) : ∑ b : Sw i, En i w p a b ξ * y b = if a < D_dim 4 i (p + w) then ∑ b : Fin (D_dim 4 i (p + 1)), JM i w p ξ a b * y b else 0 := by
  have this (b) : En i w p a b ξ = if b < D_dim 4 i (p + 1) then JM i w p ξ a b else 0 := by
    rw [JM, band, ← ite_and, poly, sum_mul, En, sum_congr rfl fun d e ↦ by rw [if_neg l.1.ne, Tw.sc, Tw.dg, if_neg (Nat.ne_zero_of_lt (mem_range.1 e)), mul_right_comm], D_dg, if_neg l.1.ne]; split_ifs <;> rfl
  split_ifs with e
  --> e : ↑a < D_dim 4 i (p + w)  ⊢ ∑ b, En i w p (↑a) (↑b) ξ * y ↑b = ∑ b, JM i w p ξ ↑a ↑b * y ↑b
  · rw [← sum_range fun b ↦ En i w p a b ξ * y b, ← sum_subset (range_mono (b := Tw.W i) (((facts_Q_Check h).1 _ (by omega)).2.2.1 (p + 1) (by omega)).1), sum_range]
    --> ⊢ ∑ i_1, En i w p (↑a) (↑i_1) ξ * y ↑i_1 = ∑ b, JM i w p ξ ↑a ↑b * y ↑b
    exacts [sum_congr rfl fun b _ ↦ by rw [this, if_pos (by exact b.2)], fun b _ e ↦ by rw [this, if_neg (by exact mt mem_range.2 e), zero_mul]]
  --> e : ¬↑a < D_dim 4 i (p + w)  ⊢ ∑ b, En i w p (↑a) (↑b) ξ * y ↑b = 0
  refine sum_eq_zero fun b _ ↦ mul_eq_zero_of_left ((this b).trans (ite_eq_right_iff.2 fun k ↦ if_neg ?_)) _; have := (row_le h k w).1; clear * - this e k l; /-> b : Sw i;  k : ↑b < D_dim 4 i (p + 1);  this : D_row i w p ↑b + D_len i w p ↑b ≤ if w = 0 then D_dim 4 i p else ↑b  ⊢ ¬(D_row i w p ↑b ≤ ↑a ∧ ↑a < D_row i w p ↑b + D_len i w p ↑b) -/ grind
omit h hi in theorem vc_off (l : ¬r < D_dim 4 i q) : vc 0 i q r = 0 := by simp_all [vc, D_ty, D_dim]
theorem sum_der (e : pan s = p) (l : p < 16) : ∑ b : Sw i, En i 1 p a b (xi s) * XX i (p + 1) b x τ = V_rt i p (xi s) * Xp (N_t i) 𝕍 (der s (vc 0 i (p + 1) a)) x τ := by
  rw [sum_En h hi (XX i _ · x τ) (by omega)]; split_ifs with k; rw [vc_der h e k, mul_sum]; congr! 1; rw [XX]; /-> k : ↑a < D_dim 4 i (p + 1);  x✝ : Fin (D_dim 4 i (p + 1));  a✝ : x✝ ∈ univ  ⊢ JM i 1 p (xi s) ↑a ↑x✝ * Xp (N_t i) (Vx.vn 1 i) (vc 0 i (p + 1) ↑x✝) x τ = V_rt i p (xi s) * (JM i 1 p (xi s) ↑a ↑x✝ / V_rt i p (xi s) * Xp (N_t i) (Vx.vn 1 i) (vc 0 i (p + 1) ↑x✝) x τ) -/ field_simp
  --> k : ¬↑a < D_dim 4 i (p + 1)
  --> ⊢ 0 = V_rt i p (xi s) * Xp (N_t i) (Vx.vn 1 i) (der s (vc 0 i (p + 1) ↑a)) x τ
  simp [vc_off k, Xp, show der s 0 = 0 by ext; /-> x✝ : Pt  ⊢ der s 0 x✝¹ x✝ = 0 x✝¹ x✝ -/ simp [der]]
theorem sum_cut (K : ∀ a b : Sw i, D_dg i 0 p a b < 2) (l : p < 16) : ∑ b : Sw i, En i 0 p a b 0 * XX i (p + 1) b (sx p (-1)) τ = XX i p a (sx p (-1)) τ := by
  have (b : Sw i) : En i 0 p a b 0 = En i 0 p a b 1 := sum_congr rfl fun d e ↦ by rw [show d = 0 by grind [K a b], T_zero, T_zero]
  simp only [this]; rw [sum_En h hi (XX i _ · _ τ) (by omega)]; split_ifs with k; exact (vc_cut h k).symm; /-> k : ¬↑a < D_dim 4 i (p + 0)  ⊢ 0 = XX i p (↑a) (sx p (-1)) τ -/ simp [@vc_off i p _ k, XX, Xp]
theorem XX_out : XX i 16 r (sx 16 (-1)) τ = D_out 0 i r := if k : r < D_dim 4 i 16 then vc_out h k else by rw [XX, vc_off k]; /-> ⊢ Xp (N_t i) (Vx.vn 1 i) 0 (sx 16 (-1)) τ = D_out 0 i r -/ simp_all [Xp, D_out, D_ty, D_dim, -not_lt]
theorem W_pos : 0 < Tw.W i := (dim_zero h 0).ge.trans (((facts_Q_Check h).1 (256 + i) (by omega)).2.2.1 0 (by simp)).1

theorem HH_ode (H : Aff (N_t i) 𝕍 X c k) (l : p < 16) (a b : Sw i) : ∃ c g, BM g ∧ (∀ x, HH X (p + 1) a b x = c + ∫ s ~ leb, gt x s * g s) ∧ ∀ s, pan s = p →
    let A (X) (a b : Sw i) := ∑ c : Sw i, En i 1 p b c (xi s) * HH X (p + 1) c a s.val
    let B (X) := ∑ c : Sw i, En i 1 p b c (xi s) * A X c a
    g s = (-V_m i p (xi s)).exp / (N_H / 2 * s.val) * B X + N_t i * (1 - 𝕍 s) * k s / V_rt i p (xi s) * (A (fun _ _ ↦ 1) a b + A (fun _ _ ↦ 1) b a + (V_rt i p (xi s))⁻¹ * B fun _ _ ↦ 1) := by
  have := H.2.x; have := H.1.2.2; refine ⟨_, _, ?_, HH_eq H _ a b, fun s e ↦ ?_⟩; /-> this✝ : Tm fun a τ => X a (cnt τ);  this : BM k  ⊢ BM fun s => N_t i * (1 - Vx.vn 1 i s) * have P := fun a => Xp (N_t i) (Vx.vn 1 i) (der s (vc 0 i (p + 1) ↑a)) s.val; Ev (N_t i) (Vx.vn 1 i) fun τ => (X s.val (cnt τ) + k s) * (P a τ * P b τ) + k s * (XX i (p + 1) (↑a) s.val τ * P b τ + XX i (p + 1) (↑b) s.val τ * P a τ) -/ cont
  --> this✝ : Tm fun a τ => X a (cnt τ);  this : BM k;  s : Act;  e : pan s = p
  --> ⊢ let A := …; let B := …; (N_t i * (1 - Vx.vn 1 i s) * have P := fun a => Xp (N_t i) (Vx.vn 1 i) (der s (vc 0 i (p + 1) ↑a)) s.val; Ev (N_t i) (Vx.vn 1 i) fun τ => (X s.val (cnt τ) + k s) * (P a τ * P b τ) + k s * (XX i (p + 1) (↑a) s.val τ * P b τ + XX i (p + 1) (↑b) s.val τ * P a τ)) = …
  have S {a b X c k} := @sum_HH i (p + 1) c s.val k X a b (En i 1 p · · (xi s))
  dsimp only at S ⊢; rw [(S H).2, (S aff_one).2, (S aff_one).1, (S aff_one).1]; isimp [sum_der h hi e l, ← Ev_mul, ← Ev_add]; congr! 2; subst e
  --> x✝ : Conf;  l : pan s < 16  ⊢ (long)
  rw [show N_H / 2 * s.val = V_rt i (pan s) (xi s) ^ 2 / N_t i by rw [← Vx.rt_eq, rt, Real.sq_sqrt (by cont), sx_pan]; field_simp, Vx.vn.eq_1 1 i s, Vx.dg_rt, if_pos l, Vx.m_eq, Nat.cast_one, one_mul]
  field_simp; ring

variable (K : ∀ p < 16, ∀ a b : Sw i, D_dg i 0 p a b < 2)
include K

theorem HH_cut (H : Aff (N_t i) 𝕍 X c k) (l : p < 16) : HH X p a b (sx p (-1)) = ∑ c : Sw i, En i 0 p b c 0 * ∑ d : Sw i, En i 0 p a d 0 * HH X (p + 1) d c (sx p (-1)) := by
  rw [(sum_HH (En i 0 p · · 0) H).2]; /-> ⊢ HH X p a b (sx p (-1)) = Ev (N_t i) (Vx.vn 1 i) fun τ => X (sx p (-1)) (cnt τ) * ((∑ c, En i 0 p (↑a) (↑c) 0 * XX i (p + 1) (↑c) (sx p (-1)) τ) * ∑ c, En i 0 p (↑b) (↑c) 0 * XX i (p + 1) (↑c) (sx p (-1)) τ) -/ simp only [sum_cut h hi (K p l) l, HH]
theorem sol_bw : Sol 1 (bw' i 3) := by
  refine ⟨continuous_bw 3, fun p l r k a b ξ ↦ ?_⟩; have : NeZero _ := .of_pos (W_pos h hi); interval_cases r; /-> p : ℕ;  l : p < 16;  r : ℕ;  a b : Sw i;  ξ : ℝ;  this : NeZero (Tw.W i);  k : 0 < 7  ⊢ bw' i 3 p 0 a b ξ = gate 1 (bw' i 3) p 0 a b ξ -/ iterate 6 simp [bw', gate, D_src]
  --> p : ℕ;  l : p < 16;  r : ℕ;  a b : Sw i;  ξ : ℝ;  this : NeZero (Tw.W i);  k : 6 < 7
  --> ⊢ bw' i 3 p 6 a b ξ = gate 1 (bw' i 3) p 6 a b ξ
  obtain ⟨c, g, _, e, G⟩ := HH_ode h hi aff_one l a b; have := @continuous_bw i 3
  --> c : ℝ;  g : Act → ℝ;  left✝ : BM g
  --> e : ∀ (x : ℝ), HH (fun x x_1 => 1) (p + 1) a b x = c + ∫ s ~ leb, gt x s * g s
  --> G : ∀ (s : Act), pan s = p → have A := fun X a b => ∑ c, En i 1 p (↑b) (↑c) (xi s) * HH X (p + 1) c a s.val; have B := fun X => ∑ c, En i 1 p (↑b) (↑c) (xi s) * A X c a; g s = (Real.exp (-V_m i p (xi s)) / (N_H / 2 * s.val) * B fun x x_1 => 1) + N_t i * (1 - Vx.vn 1 i s) * 0 / V_rt i p (xi s) * (A (fun x x_1 => 1) a b + A (fun x x_1 => 1) b a + (V_rt i p (xi s))⁻¹ * B fun x x_1 => 1)
  --> this : ∀ (p r : ℕ) (a b : Sw i), Continuous (bw' i 3 p r a b)
  refine (if_pos l).trans ((panel_int (D := bw' i 3 p 5 a b) e l (clamp ξ).2 fun s e ↦ ?_).trans ?_)
  --> s : Act;  e : pan s = p  ⊢ N_H / 2 * s.val * g s = bw' i 3 p 5 a b (xi s)
  · simp [G s e, e ▸ sx_pan s, bw', gate, D_src, l, clamp_val (xi_mem s)]; /-> ⊢ N_H / 2 * s.val * (Real.exp (-V_m i p (xi s)) / (N_H / 2 * s.val) * ∑ x, En i 1 p (↑b) (↑x) (xi s) * ∑ c, En i 1 p (↑a) (↑c) (xi s) * HH (fun x x_1 => 1) (p + 1) c x s.val) = Real.exp (-V_m i p (xi s)) * ∑ x, En i 1 p (↑b) (↑x) (xi s) * ∑ c, En i 1 p (↑a) (↑c) (xi s) * HH (fun x x_1 => 1) (p + 1) c x s.val -/ field_simp
  --> ⊢ HH (fun x x_1 => 1) (p + 1) a b (sx p 1) - ∫ (η : ℝ) in 1..↑(clamp ξ), bw' i 3 p 5 a b η = gate 1 (bw' i 3) p 6 a b ξ
  norm_num [gate, sub_eq_add_neg, ← sx_succ]; obtain rfl | e := eq_or_ne p 15
  --> l : 15 < 16;  e : ∀ (x : ℝ), HH (fun x x_1 => 1) (15 + 1) a b x = c + ∫ s ~ leb, gt x s * g s
  --> G : ∀ (s : Act), pan s = 15 → have A := fun X a b => ∑ c, En i 1 15 (↑b) (↑c) (xi s) * HH X (15 + 1) c a s.val; have B := fun X => ∑ c, En i 1 15 (↑b) (↑c) (xi s) * A X c a; g s = (Real.exp (-V_m i 15 (xi s)) / (N_H / 2 * s.val) * B fun x x_1 => 1) + N_t i * (1 - Vx.vn 1 i s) * 0 / V_rt i 15 (xi s) * (… + (V_rt i 15 (xi s))⁻¹ * B fun x x_1 => 1)
  --> ⊢ HH (fun x x_1 => 1) (15 + 1) a b (sx (15 + 1) (-1)) = bw' i 3 15 2 a b 0
  · isimp [HH, XX_out h hi, Ev_const]; /-> ⊢ 1 * (D_out 0 i ↑a * D_out 0 i ↑b) = bw' i 3 15 2 a b 0 -/ simp [bw', gate, D_src, ite_and, En, D_dg, mul_comm]
  --> e : p ≠ 15  ⊢ HH (fun x x_1 => 1) (p + 1) a b (sx (p + 1) (-1)) = bw' i 3 p 2 a b 0
  · rw [HH_cut h hi K aff_one (by omega)]; /-> ⊢ ∑ c, En i 0 (p + 1) (↑b) (↑c) 0 * ∑ d, En i 0 (p + 1) (↑a) (↑d) 0 * HH (fun x x_1 => 1) (p + 1 + 1) d c (sx (p + 1) (-1)) = bw' i 3 p 2 a b 0 -/ norm_num [bw', gate, D_src, e, show p + 1 < 16 by omega, clamp_val]

theorem lev_sq (S : Sol 0 f) : Lev1 (N_t i) 𝕍 (Jv (N_t i) 𝕍 (trn 2 0 i) · ^ 2) (dg (N_t i) (lev f (bw' i 3))) := by
  suffices ∀ ⦃X c k⦄, Aff (N_t i) 𝕍 X c k → (Ev (N_t i) 𝕍 fun τ ↦ X 0 (cnt τ) * Jv (N_t i) 𝕍 (trn 2 0 i) τ ^ 2) - c * ∑ a, ∑ b, gate 0 f 16 0 a b 0 * (D_out 0 i a * D_out 0 i b) =
      ∫ s ~ leb, N_t i * (1 - 𝕍 s) * k s * dg (N_t i) (lev f (bw' i 3)) s from fun X c k H ↦ by have e := this aff_one; simp at e; linear_combination this H - c * e
  intro X c k H; have := H.2.x; have := H.1.2.2; have := S.1; have : NeZero _ := .of_pos (W_pos h hi)
  --> X : ℝ → Law Act → ℝ;  c : ℝ;  k : Act → ℝ;  H : Aff (N_t i) (Vx.vn 1 i) X c k
  --> this✝² : Tm fun a τ => X a (cnt τ);  this✝¹ : BM k
  --> this✝ : ∀ (p r : ℕ) (a b : Sw i), Continuous (f p r a b);  this : NeZero (Tw.W i)
  refine .trans ?_ ((sum_range_sub' (fun q ↦ ∑ a, ∑ b, gate 0 f q 0 a b 0 * HH X q a b (sx q (-1))) 16).symm.trans ?_)
  --> ⊢ … = ∑ a, ∑ b, gate 0 f 0 0 a b 0 * HH X 0 a b (sx 0 (-1)) - ∑ a, ∑ b, gate 0 f 16 0 a b 0 * HH X 16 a b (sx 16 (-1))
  · congr 1
    --> ⊢ (Ev (N_t i) (Vx.vn 1 i) fun τ => X 0 (cnt τ) * Jv (N_t i) (Vx.vn 1 i) (trn 2 0 i) τ ^ 2) = ∑ a, ∑ b, gate 0 f 0 0 a b 0 * HH X 0 a b (sx 0 (-1))
    · simp [gate, ite_and]; rw [HH_eq H, Vx.int_all]; /-> ⊢ … = c * (vc 0 i 0 (↑0) 0 1 * vc 0 i 0 (↑0) 0 1) + ∫ s ~ leb, N_t i * (1 - Vx.vn 1 i s) * have P := fun a => Xp (N_t i) (Vx.vn 1 i) (der s (vc 0 i 0 ↑a)) s.val; Ev (N_t i) (Vx.vn 1 i) fun τ => (X s.val (cnt τ) + k s) * (P 0 τ * P 0 τ) + k s * (XX i 0 (↑0) s.val τ * P 0 τ + XX i 0 (↑0) s.val τ * P 0 τ) -/ simpa [HH, XX, vc_zero h hi two_pos, sq] using! HH_eq H 0 0 0 0
    --> ⊢ c * ∑ a, ∑ b, gate 0 f 16 0 a b 0 * (D_out 0 i ↑a * D_out 0 i ↑b) = ∑ a, ∑ b, gate 0 f 16 0 a b 0 * HH X 16 a b (sx 16 (-1))
    simp only [HH, XX_out h hi, mul_comm (X ..), Ev_mul, H.mean, mul_comm c, sum_mul, mul_assoc]
  --> ⊢ ∑ i_1 ∈ range 16, (∑ a, ∑ b, gate 0 f i_1 0 a b 0 * HH X i_1 a b (sx i_1 (-1)) - ∑ a, ∑ b, gate 0 f (i_1 + 1) 0 a b 0 * HH X (i_1 + 1) a b (sx (i_1 + 1) (-1))) = …
  trans ∑ p ∈ range 16, ∫ s ~ leb, if pan s = p then N_t i * (1 - 𝕍 s) * k s / V_rt i p (xi s) * lev f (bw' i 3) p (xi s) else 0
  swap; /-> ⊢ (∑ p ∈ range 16, ∫ s ~ leb, if pan s = p then N_t i * (1 - Vx.vn 1 i s) * k s / V_rt i p (xi s) * lev f (bw' i 3) p (xi s) else 0) = … -/ · have := continuous_lev S.1 (continuous_bw 3); generalize lev f (bw' i 3) = g at *; ipull; icongr s; /-> g : ℕ → ℝ → ℝ;  this : ∀ (p : ℕ), Continuous (g p);  s : Act  ⊢ (∑ i_1 ∈ range 16, if pan s = i_1 then N_t i * (1 - Vx.vn 1 i s) * k s / V_rt i i_1 (xi s) * g i_1 (xi s) else 0) = N_t i * (1 - Vx.vn 1 i s) * k s * dg (N_t i) g s -/ simp [Vx.dg_rt, mul_comm_div]
  --> ⊢ … = ∑ p ∈ range 16, ∫ s ~ leb, if pan s = p then N_t i * (1 - Vx.vn 1 i s) * k s / V_rt i p (xi s) * lev f (bw' i 3) p (xi s) else 0
  refine sum_congr rfl fun p l ↦ ?_; rw [mem_range] at l; choose c g B e G using HH_ode h hi H l
  --> H : Aff (N_t i) (Vx.vn 1 i) X c✝ k;  p : ℕ;  l : p < 16;  c : Sw i → Sw i → ℝ
  --> g : Sw i → Sw i → Act → ℝ;  B : ∀ (a b : Sw i), BM (g a b)
  --> e : ∀ (a b : Sw i) (x : ℝ), HH X (p + 1) a b x = c a b + ∫ s ~ leb, gt x s * g a b s
  --> G : ∀ (a b : Sw i) (s : Act), pan s = p → have A := fun X a b => ∑ c, En i 1 p (↑b) (↑c) (xi s) * HH X (p + 1) c a s.val; have B := fun X => ∑ c, En i 1 p (↑b) (↑c) (xi s) * A X c a; g a b s = Real.exp (-V_m i p (xi s)) / (N_H / 2 * s.val) * B X + N_t i * (1 - Vx.vn 1 i s) * k s / V_rt i p (xi s) * (A (fun x x_1 => 1) a b + A (fun x x_1 => 1) b a + (V_rt i p (xi s))⁻¹ * B fun x x_1 => 1)
  --> ⊢ ∑ a, ∑ b, gate 0 f p 0 a b 0 * HH X p a b (sx p (-1)) - ∑ a, ∑ b, gate 0 f (p + 1) 0 a b 0 * HH X (p + 1) a b (sx (p + 1) (-1)) = …
  have E (r) (u : r < 7 := by simp) := S.2 p l r u
  --> E : ∀ (r : ℕ), autoParam (r < 7) lev_sq._auto_1_4 → ∀ (a b : Sw i) (ξ : ℝ), f p r a b ξ = gate 0 f p r a b ξ
  have P (a b) := parts (L := f p 6 a b) (x := f p 2 a b 0) (e a b) l (fun ξ u ↦ by simp [E 6, gate, clamp_val u]) ⟨B a b, S.1 p 5 a b⟩
  --> P : ∀ (a b : Sw i), f p 2 a b 0 * HH X (p + 1) a b (sx p (-1)) - f p 6 a b 1 * HH X (p + 1) a b (sx p 1) = ∫ s ~ leb, if pan s = p then f p 6 a b (xi s) * g a b s - f p 5 a b (xi s) * HH X (p + 1) a b s.val / (N_H / 2 * s.val) else 0
  refine .trans ?_ ((sum_congr (s₁ := univ) rfl fun a _ ↦ sum_congr (s₁ := univ) rfl fun b _ ↦ P a b).trans ?_)
  --> ⊢ … = ∑ a, ∑ b, (f p 2 a b 0 * HH X (p + 1) a b (sx p (-1)) - f p 6 a b 1 * HH X (p + 1) a b (sx p 1))
  · simp only [HH_cut h hi K H l, ← adjoint (En i 0 p · · 0)]; /-> ⊢ ∑ a, ∑ b, (∑ c, En i 0 p (↑c) (↑b) 0 * ∑ d, En i 0 p (↑d) (↑a) 0 * gate 0 f p 0 d c 0) * HH X (p + 1) a b (sx p (-1)) - … = … -/ simp [E 2, E 1, E 0, gate, D_src, sx_succ]
  --> ⊢ (∑ a, ∑ b, ∫ s ~ leb, if pan s = p then f p 6 a b (xi s) * g a b s - f p 5 a b (xi s) * HH X (p + 1) a b s.val / (N_H / 2 * s.val) else 0) = …
  have (a b : Sw i) : BM (HH X (p + 1) a b) := by rw [funext (e a b)]; /-> ⊢ BM fun x => c a b + ∫ s ~ leb, gt x s * g a b s -/ cont
  ipull; icongr s; split_ifs with u; swap; /-> s : Act;  u : ¬pan s = p  ⊢ ∑ x, ∑ x, 0 = 0 -/ simp
  --> s : Act;  u : pan s = p
  --> ⊢ ∑ x, ∑ x_1, (f p 6 x x_1 (xi s) * g x x_1 s - f p 5 x x_1 (xi s) * HH X (p + 1) x x_1 s.val / (N_H / 2 * s.val)) = …
  have A := adjoint (En i 1 p · · (xi s)) (f p 6 · · (xi s)) (HH X (p + 1) · · s.val)
  --> A : ∑ a, ∑ b, (∑ c, En i 1 p (↑c) (↑b) (xi s) * ∑ d, En i 1 p (↑d) (↑a) (xi s) * f p 6 d c (xi s)) * HH X (p + 1) a b s.val = ∑ a, ∑ b, f p 6 a b (xi s) * ∑ c, En i 1 p (↑b) (↑c) (xi s) * ∑ d, En i 1 p (↑a) (↑d) (xi s) * HH X (p + 1) d c s.val
  simp [G _ _ s u, u ▸ sx_pan s, E 5, E 4, E 3, gate, D_src, lev, bw', l, clamp_val (xi_mem s)]
  simp only [mul_add (f ..), mul_left_comm (f ..), sum_add_distrib, mul_assoc (Real.exp _), ← sum_div, ← mul_sum, A]; ring

end AP.Dx
end
end

section -- D.Level
/-! D/Two.py encloses these solutions. -/

open MeasureTheory Finset Numerics

noncomputable section
set_option maxHeartbeats 400000

namespace AP.Dx
open Nx Qx

variable {i u p r w z n : ℕ} {ξ η : ℝ} {f g : Net i} {a b : Sw i} {F : Vec}

theorem sum_num (e : ℕ → ℕ) (φ : ℕ → ℝ) : ∑ j ∈ range (∑ c ∈ range n, min 1 (e c)), φ j = ∑ c ∈ range n, if e c = 0 then 0 else φ (∑ c ∈ range c, min 1 (e c)) := by
  induction n; rfl; rw [sum_range_succ, sum_range_add, sum_range_succ]; congr 1; /-> a✝ : ∑ j ∈ range (∑ c ∈ range n✝, min 1 (e c)), φ j = ∑ c ∈ range n✝, if e c = 0 then 0 else φ (∑ c ∈ range c, min 1 (e c))  ⊢ ∑ x ∈ range (min 1 (e n✝)), φ (∑ x ∈ range n✝, min 1 (e x) + x) = if e n✝ = 0 then 0 else φ (∑ c ∈ range n✝, min 1 (e c)) -/ split <;> simp [*, Nat.one_le_iff_ne_zero]
theorem ty_poly (m) (c : ℕ → ℝ) (n) : Ty n (∑ d ∈ range m, c d * Q_T d ·) fun o j ↦ ∑ d ∈ range m, if D_tt o d j = 0 then 0 else D_tt o d j * D_ab o (c d) := by
  simp only [Vx.skip]; /-> ⊢ Ty n (fun x => ∑ d ∈ range m, c d * Q_T d x) fun o j => ∑ x ∈ range m, D_tt o x j * D_ab o (c x) -/ exact .sum _ fun d ↦ (ty_T d n).smul _
theorem ty_F (a b n) : Ty n (En i w p a b) (Tw.F i w p a b) :=
  (ty_poly _ _ n).congr (fun _ _ ↦ rfl) fun _ _ ↦ ite_eq_right_iff.2 fun l ↦ (sum_eq_zero fun _ e ↦ if_pos (tt_zero ((mem_range.1 e).trans_le l))).symm
theorem ty_P (k) : Ty (Tw.n i) (fun ξ ↦ ∏ j ∈ range k, if j % 2 = 0 then N_f 2 i p ξ else (V_rt i p ξ)⁻¹) fun _ ↦ D_two.P (Tw.n i) (Tw.E i) p k := by
  induction k with
  --> ⊢ Ty (Tw.n i) (fun ξ => ∏ j ∈ range 0, …) fun x => D_two.P (Tw.n i) (Tw.E i) p 0
  | zero => simp [Ty, Tw.n, D_two.P]
  | succ k e =>
    --> e : Ty (Tw.n i) (fun ξ => ∏ j ∈ range k, if j % 2 = 0 then N_f 2 i p ξ else (V_rt i p ξ)⁻¹) fun x => D_two.P (Tw.n i) (Tw.E i) p k
    --> ⊢ Ty (Tw.n i) (fun ξ => ∏ j ∈ range (k + 1), …) fun x => D_two.P (Tw.n i) (Tw.E i) p (k + 1)
    refine (e.mul (F := Tw.E i (k % 2) p) fun j _ ↦ ?_).poor (fun _ _ ↦ prod_range_succ_comm ..) fun _ _ ↦ by rw [D_two.P]; /-> x✝ : x✝¹ ≤ Tw.n i  ⊢ (if k + 1 = 0 then ↑(if x✝¹ = 0 then 1 else 0) else ∑ j ∈ range (x✝¹ + 1), Tw.E i ((k + 1 - 1) % 2) p (x✝¹ / Tw.n i) j * D_ab (x✝¹ / Tw.n i) (D_two.P (Tw.n i) (Tw.E i) p (k + 1 - 1) (x✝¹ - j))) = ∑ j ∈ range (x✝¹ + 1), Tw.E i (k % 2) p (x✝¹ / Tw.n i) j * D_ab (x✝¹ / Tw.n i) (D_two.P (Tw.n i) (Tw.E i) p k (x✝¹ - j)) -/ simp
    --> j : ℕ;  x✝ : j ≤ Tw.n i
    --> ⊢ Ty j (fun x => if k % 2 = 0 then N_f 2 i p x else (V_rt i p x)⁻¹) (Tw.E i (k % 2) p)
    obtain e | e := k.mod_two_eq_zero_or_one <;> simp only [e, N_f_eq]; /-> e : k % 2 = 0  ⊢ Ty j (fun x => if True then ∑ d ∈ range 14, N_1 2 i p d * Q_T d x else (V_rt i p x)⁻¹) (Tw.E i 0 p) -/ exacts [ty_poly _ _ _, ty_rt _ _ _]
theorem div_n (l : r ≤ Tw.n i) : r / Tw.n i = if r < Tw.n i then 0 else 1 := by split; exact Nat.div_eq_of_lt ‹_›; /-> h✝ : ¬r < Tw.n i  ⊢ r / Tw.n i = 1 -/ simp [l.eq_of_not_lt ‹_›, Tw.n]
theorem ty_h : Ty (Tw.n i) (fun ξ ↦ (-V_m i p ξ).exp) fun _ ↦ Tw.hp i p := by
  refine ((Ty.sum (range 10) fun k ↦ (@ty_P i p (2 * k)).smul ((-1) ^ k / k.factorial)).near fun ξ l ↦
    le_of_eq_of_le ?_ (((@Vx.maj_m i p _ 4 le_rfl (by simp)).neg.exp_tail 10).le l)).poor (fun _ _ ↦ rfl) fun d l ↦ by simp [Tw.hp, div_n l]
  --> ξ : ℝ;  l : ξ ∈ Iv
  --> ⊢ |Real.exp (-V_m i p ξ) - ∑ k ∈ range 10, (-1) ^ k / ↑k.factorial * ∏ j ∈ range (2 * k), if j % 2 = 0 then N_f 2 i p ξ else (V_rt i p ξ)⁻¹| = |Real.exp (-V_m i p ξ) - ∑ j ∈ range 10, (-V_m i p ξ) ^ j / ↑j.factorial|
  congr! 3 with k -; rw [neg_pow (V_m ..), div_mul_eq_mul_div, Vx.m_eq]; congr 2; /-> k : ℕ  ⊢ (∏ j ∈ range (2 * k), if j % 2 = 0 then N_f 2 i p ξ else (V_rt i p ξ)⁻¹) = (N_f 2 i p ξ / V_rt i p ξ) ^ k -/ induction k <;> simp [*, mul_add, prod_range_succ, pow_succ, mul_assoc, div_eq_mul_inv]

abbrev Arc (i u y z : ℕ) : Prop := y < z ∧ (Tw.on i (if u = 0 then y else z) = 0 ∨ Tw.on i (if u = 0 then z else y) ≠ 0)
set_option hygiene false in
local macro:max "ℙ" : term => `(D_pos (Tw.W i))
def fw' (i p r : ℕ) (a b : Sw i) : ℝ → ℝ := gate 0 (fun q s c d ↦ if ℙ 0 q s c d < ℙ 0 p r a b then fw' i q s c d else 0) p r a b
termination_by ℙ 0 p r a b
def Tw.T (i) := D_two.T (Tw.n i) (W i) (dg i) (Tw.F i) (h i) (num i) (nth i) (Tw.on i)
def Tw.U (i) := D_two.U (Tw.n i) (W i) (E i) (S i)
theorem T_off (e : Tw.on i z = 0) (d) : Tw.T i z d = 0 := (D_two.T.eq_1 ..).trans (if_pos (.inl e))

variable (H : Tw.body i = 1)
include H

theorem two_ok (u p) (a b : Sw i) (l : u < 2 ∧ p < 16 := by omega) : Tw.ok i u p a b = 1 := ((chk H).1 p l.2).1 u l.1 a a.2 b b.2
theorem gate_congr (l : u < 2 ∧ p < 16 ∧ r < 7) (e : ∀ {q s} {c d : Sw i}, Arc i u (ℙ u q s c d) (ℙ u p r a b) → q < 16 ∧ s < 7 → f q s c d = g q s c d) : gate u f p r a b = gate u g p r a b := by
  obtain ⟨-, A, B, C, D, -⟩ := chk (two_ok H u p a b); ext; refine ite_congr rfl ?_ fun x ↦ ite_congr rfl (fun y ↦ sum_congr rfl fun c _ ↦ ?_) fun y ↦ ite_congr rfl ?_ fun z ↦ ?_
  --> A : p = 15 * u ∨ (fun y z => if y < z ∧ (Tw.on i (if u = 0 then y else z) = 0 ∨ Tw.on i (if u = 0 then z else y) ≠ 0) then 1 else 0) ((fun q r => D_pos (Tw.W i) u q r ↑a ↑b) (p + 2 * u - 1) 6) ((fun q r => D_pos (Tw.W i) u q r ↑a ↑b) p 0) = 1
  --> B : (fun y z => if y < z ∧ (Tw.on i (if u = 0 then y else z) = 0 ∨ Tw.on i (if u = 0 then z else y) ≠ 0) then 1 else 0) ((fun q r => D_pos (Tw.W i) u q r ↑a ↑b) p 4) ((fun q r => D_pos (Tw.W i) u q r ↑a ↑b) p 5) = 1
  --> C : (fun y z => if y < z ∧ (Tw.on i (if u = 0 then y else z) = 0 ∨ Tw.on i (if u = 0 then z else y) ≠ 0) then 1 else 0) ((fun q r => D_pos (Tw.W i) u q r ↑a ↑b) p 5) ((fun q r => D_pos (Tw.W i) u q r ↑a ↑b) p 6) = 1
  --> D : (fun y z => if y < z ∧ (Tw.on i (if u = 0 then y else z) = 0 ∨ Tw.on i (if u = 0 then z else y) ≠ 0) then 1 else 0) ((fun q r => D_pos (Tw.W i) u q r ↑a ↑b) p 2) ((fun q r => D_pos (Tw.W i) u q r ↑a ↑b) p 6) = 1
  --> x✝ : ℝ
  --> ⊢ r = 0 → (if p = 15 * u then if ↑a + ↑b = 0 then 1 else 0 else f (p + 2 * u - 1) 6 a b (1 - 2 * ↑u)) = if p = 15 * u then if ↑a + ↑b = 0 then 1 else 0 else g (p + 2 * u - 1) 6 a b (1 - 2 * ↑u)
  · rintro rfl; split; rfl; /-> l : u < 2 ∧ p < 16 ∧ 0 < 7;  e : ∀ {q s : ℕ} {c d : Sw i}, Arc i u (D_pos (Tw.W i) u q s ↑c ↑d) (D_pos (Tw.W i) u p 0 ↑a ↑b) → …;  h✝ : ¬p = 15 * u  ⊢ f (p + 2 * u - 1) 6 a b (1 - 2 * ↑u) = g (p + 2 * u - 1) 6 a b (1 - 2 * ↑u) -/ rw [e (chk (A.resolve_left ‹_›)) (by omega)]
  --> A : p = 15 * u ∨ (fun y z => if y < z ∧ (Tw.on i (if u = 0 then y else z) = 0 ∨ Tw.on i (if u = 0 then z else y) ≠ 0) then 1 else 0) ((fun q r => D_pos (Tw.W i) u q r ↑a ↑b) (p + 2 * u - 1) 6) ((fun q r => D_pos (Tw.W i) u q r ↑a ↑b) p 0) = 1
  --> B : (fun y z => if y < z ∧ (Tw.on i (if u = 0 then y else z) = 0 ∨ Tw.on i (if u = 0 then z else y) ≠ 0) then 1 else 0) ((fun q r => D_pos (Tw.W i) u q r ↑a ↑b) p 4) ((fun q r => D_pos (Tw.W i) u q r ↑a ↑b) p 5) = 1
  --> C : (fun y z => if y < z ∧ (Tw.on i (if u = 0 then y else z) = 0 ∨ Tw.on i (if u = 0 then z else y) ≠ 0) then 1 else 0) ((fun q r => D_pos (Tw.W i) u q r ↑a ↑b) p 5) ((fun q r => D_pos (Tw.W i) u q r ↑a ↑b) p 6) = 1
  --> D : (fun y z => if y < z ∧ (Tw.on i (if u = 0 then y else z) = 0 ∨ Tw.on i (if u = 0 then z else y) ≠ 0) then 1 else 0) ((fun q r => D_pos (Tw.W i) u q r ↑a ↑b) p 2) ((fun q r => D_pos (Tw.W i) u q r ↑a ↑b) p 6) = 1
  --> x✝¹ : ℝ;  x : ¬r = 0;  y : r < 5;  c : Sw i;  x✝ : c ∈ univ
  --> ⊢ En i (r / 3) (p + (u - r / 3)) (if u = 0 then ↑c else ↑b) (if u = 0 then ↑b else ↑c) (if r < 3 then 0 else x✝¹) * f p (D_src r) c a (if r < 3 then 0 else x✝¹) = En i (r / 3) (p + (u - r / 3)) (if u = 0 then ↑c else ↑b) (if u = 0 then ↑b else ↑c) (if r < 3 then 0 else x✝¹) * g p (D_src r) c a (if r < 3 then 0 else x✝¹)
  · obtain k | k := (((chk (two_ok H u p b c)).1 r l.2.2).2.resolve_left x).resolve_left (by omega)
    --> k : Tw.de i u (r / 3) p ↑b ↑c = 0
    simp only [En, show D_dg .. = 0 from k, sum_range_zero, zero_mul]; /-> k : Tw.nth i u (r / 3) p (↑b) (Tw.num i u (r / 3) p ↑b ↑c) = ↑c ∧ ∀ c_1 < Tw.W i, (fun y z => if y < z ∧ (Tw.on i (if u = 0 then y else z) = 0 ∨ Tw.on i (if u = 0 then z else y) ≠ 0) then 1 else 0) (D_pos (Tw.W i) u p (D_src r) (↑c) c_1) (D_pos (Tw.W i) u p r c_1 ↑b) = 1 -/ rw [e (chk (k.2 a a.2)) (by unfold D_src; /-> ⊢ p < 16 ∧ (if r = 3 then 6 else r - 1) < 7 -/ split <;> omega)]
  --> A : p = 15 * u ∨ (fun y z => if y < z ∧ (Tw.on i (if u = 0 then y else z) = 0 ∨ Tw.on i (if u = 0 then z else y) ≠ 0) then 1 else 0) ((fun q r => D_pos (Tw.W i) u q r ↑a ↑b) (p + 2 * u - 1) 6) ((fun q r => D_pos (Tw.W i) u q r ↑a ↑b) p 0) = 1
  --> B : (fun y z => if y < z ∧ (Tw.on i (if u = 0 then y else z) = 0 ∨ Tw.on i (if u = 0 then z else y) ≠ 0) then 1 else 0) ((fun q r => D_pos (Tw.W i) u q r ↑a ↑b) p 4) ((fun q r => D_pos (Tw.W i) u q r ↑a ↑b) p 5) = 1
  --> C : (fun y z => if y < z ∧ (Tw.on i (if u = 0 then y else z) = 0 ∨ Tw.on i (if u = 0 then z else y) ≠ 0) then 1 else 0) ((fun q r => D_pos (Tw.W i) u q r ↑a ↑b) p 5) ((fun q r => D_pos (Tw.W i) u q r ↑a ↑b) p 6) = 1
  --> D : (fun y z => if y < z ∧ (Tw.on i (if u = 0 then y else z) = 0 ∨ Tw.on i (if u = 0 then z else y) ≠ 0) then 1 else 0) ((fun q r => D_pos (Tw.W i) u q r ↑a ↑b) p 2) ((fun q r => D_pos (Tw.W i) u q r ↑a ↑b) p 6) = 1
  --> x✝ : ℝ;  x : ¬r = 0;  y : ¬r < 5
  --> ⊢ r = 5 → Real.exp (-V_m i p x✝) * f p 4 a b x✝ = Real.exp (-V_m i p x✝) * g p 4 a b x✝
  · rintro rfl; /-> l : u < 2 ∧ p < 16 ∧ 5 < 7;  e : ∀ {q s : ℕ} {c d : Sw i}, Arc i u (D_pos (Tw.W i) u q s ↑c ↑d) (D_pos (Tw.W i) u p 5 ↑a ↑b) → …;  x : ¬5 = 0;  y : ¬5 < 5 -/ rw [e (chk B) (by omega)]
  --> A : p = 15 * u ∨ (fun y z => if y < z ∧ (Tw.on i (if u = 0 then y else z) = 0 ∨ Tw.on i (if u = 0 then z else y) ≠ 0) then 1 else 0) ((fun q r => D_pos (Tw.W i) u q r ↑a ↑b) (p + 2 * u - 1) 6) ((fun q r => D_pos (Tw.W i) u q r ↑a ↑b) p 0) = 1
  --> B : (fun y z => if y < z ∧ (Tw.on i (if u = 0 then y else z) = 0 ∨ Tw.on i (if u = 0 then z else y) ≠ 0) then 1 else 0) ((fun q r => D_pos (Tw.W i) u q r ↑a ↑b) p 4) ((fun q r => D_pos (Tw.W i) u q r ↑a ↑b) p 5) = 1
  --> C : (fun y z => if y < z ∧ (Tw.on i (if u = 0 then y else z) = 0 ∨ Tw.on i (if u = 0 then z else y) ≠ 0) then 1 else 0) ((fun q r => D_pos (Tw.W i) u q r ↑a ↑b) p 5) ((fun q r => D_pos (Tw.W i) u q r ↑a ↑b) p 6) = 1
  --> D : (fun y z => if y < z ∧ (Tw.on i (if u = 0 then y else z) = 0 ∨ Tw.on i (if u = 0 then z else y) ≠ 0) then 1 else 0) ((fun q r => D_pos (Tw.W i) u q r ↑a ↑b) p 2) ((fun q r => D_pos (Tw.W i) u q r ↑a ↑b) p 6) = 1
  --> x✝ : ℝ;  x : ¬r = 0;  y : ¬r < 5;  z : ¬r = 5
  --> ⊢ f p 2 a b 0 + (1 - 2 * ↑u) * ∫ (η : ℝ) in 2 * ↑u - 1..↑(clamp x✝), f p 5 a b η = g p 2 a b 0 + (1 - 2 * ↑u) * ∫ (η : ℝ) in 2 * ↑u - 1..↑(clamp x✝), g p 5 a b η
  obtain rfl : r = 6 := (by omega); rw [e (chk C) (by omega), e (chk D) (by omega)]
theorem sol_fw : Sol 0 (fw' i) := by
  refine ⟨fun p r a b ↦ ?_, fun p _ r _ a b ξ ↦ by rw [fw', gate_congr H (by omega) fun e _ ↦ if_pos e.1]⟩
  --> p r : ℕ;  a b : Sw i  ⊢ Continuous (fw' i p r a b)
  fun_induction fw'; refine continuous_gate fun _ _ _ _ ↦ ?_; split; solve_by_elim; /-> ih1✝ : ∀ (q s : ℕ) (c d : Sw i), D_pos (Tw.W i) 0 q s ↑c ↑d < D_pos (Tw.W i) 0 p✝ r✝ ↑a✝ ↑b✝ → Continuous (fw' i q s c d);  h✝ : ¬D_pos (Tw.W i) 0 x✝³ x✝² ↑x✝¹ ↑x✝ < D_pos (Tw.W i) 0 p✝ r✝ ↑a✝ ↑b✝  ⊢ Continuous 0 -/ exact continuous_const
theorem sol_off (S : Sol 0 f) (l : p < 16 ∧ r < 7) (e : Tw.on i (ℙ 0 p r a b) = 0) : f p r a b = 0 := by
  induction p, r, a, b using fw'.induct i with | _ p r a b I
  --> I : ∀ (q s : ℕ) (c d : Sw i), D_pos (Tw.W i) 0 q s ↑c ↑d < D_pos (Tw.W i) 0 p r ↑a ↑b → q < 16 ∧ s < 7 → Tw.on i (D_pos (Tw.W i) 0 q s ↑c ↑d) = 0 → f q s c d = 0
  ext; rw [S.2 p l.1 r l.2, gate_congr (g := 0) H (by omega) fun k l ↦ I _ _ _ _ k.1 l (k.2.resolve_right (· e))]
  --> x✝ : ℝ  ⊢ gate 0 0 p r a b x✝ = 0 x✝
  have := (chk (two_ok H 0 p a b)).2.2.2.2.2.2.2; simp [gate]; rintro rfl _ _ _; /-> this : 0 + p + ↑a + ↑b ≠ 0 ∨ Tw.on i ((fun q r => D_pos (Tw.W i) 0 q r ↑a ↑b) p 0) ≠ 0;  I : ∀ (q s : ℕ) (c d : Sw i), D_pos (Tw.W i) 0 q s ↑c ↑d < D_pos (Tw.W i) 0 p 0 ↑a ↑b → …;  l : p < 16 ∧ 0 < 7;  e : Tw.on i (D_pos (Tw.W i) 0 p 0 ↑a ↑b) = 0;  a✝² : p = 0;  a✝¹ : ↑a = 0;  a✝ : ↑b = 0  ⊢ False -/ exact this.elim (by omega) (· e)

theorem ty_net (S : Sol u f) (l : u < 2 ∧ p < 16 ∧ r < 7) (e : Tw.on i (ℙ u p r a b) = 0 → u = 0) : Ty (Tw.n i) (f p r a b) fun _ ↦ Tw.T i (ℙ u p r a b) := by
  induction k : ℙ u p r a b using Nat.strong_induction_on generalizing p r a b with | _ z I
  --> z : ℕ
  --> I : ∀ m < z, ∀ {p r : ℕ} {a b : Sw i}, u < 2 ∧ p < 16 ∧ r < 7 → (Tw.on i (D_pos (Tw.W i) u p r ↑a ↑b) = 0 → u = 0) → D_pos (Tw.W i) u p r ↑a ↑b = m → Ty (Tw.n i) (f p r a b) fun x => Tw.T i m
  --> k : D_pos (Tw.W i) u p r ↑a ↑b = z  ⊢ Ty (Tw.n i) (f p r a b) fun x => Tw.T i z
  subst k; by_cases o : Tw.on i (ℙ u p r a b) = 0; cases e o; /-> S : Sol 0 f;  l : 0 < 2 ∧ p < 16 ∧ r < 7;  e : Tw.on i (D_pos (Tw.W i) 0 p r ↑a ↑b) = 0 → 0 = 0;  I : ∀ m < D_pos (Tw.W i) 0 p r ↑a ↑b, ∀ {p r : ℕ} {a b : Sw i}, 0 < 2 ∧ p < 16 ∧ r < 7 → (Tw.on i (D_pos (Tw.W i) 0 p r ↑a ↑b) = 0 → 0 = 0) → D_pos (Tw.W i) 0 p r ↑a ↑b = m → …;  o : Tw.on i (D_pos (Tw.W i) 0 p r ↑a ↑b) = 0  ⊢ Ty (Tw.n i) (f p r a b) fun x => Tw.T i (D_pos (Tw.W i) 0 p r ↑a ↑b) -/ exact Ty.zero.congr (by simp [sol_off H S l.2 o]) fun _ ↦ T_off o
  --> I : ∀ m < D_pos (Tw.W i) u p r ↑a ↑b, …;  o : ¬Tw.on i (D_pos (Tw.W i) u p r ↑a ↑b) = 0
  --> ⊢ Ty (Tw.n i) (f p r a b) fun x => Tw.T i (D_pos (Tw.W i) u p r ↑a ↑b)
  replace I {q s} {c d : Sw i} (k : Arc i u (ℙ u q s c d) (ℙ u p r a b)) (l) := I _ k.1 l (fun e ↦ by by_contra x; simp [Arc, x, e, o] at k) rfl
  --> I : ∀ {q s : ℕ} {c d : Sw i}, Arc i u (D_pos (Tw.W i) u q s ↑c ↑d) (D_pos (Tw.W i) u p r ↑a ↑b) → u < 2 ∧ q < 16 ∧ s < 7 → Ty (Tw.n i) (f q s c d) fun x => Tw.T i (D_pos (Tw.W i) u q s ↑c ↑d)
  obtain ⟨X, A, B, C, D, -⟩ := chk (two_ok H u p a b); replace X := (chk (X r l.2.2).1).resolve_left o
  --> A : p = 15 * u ∨ (fun y z => if y < z ∧ (Tw.on i (if u = 0 then y else z) = 0 ∨ Tw.on i (if u = 0 then z else y) ≠ 0) then 1 else 0) ((fun q r => D_pos (Tw.W i) u q r ↑a ↑b) (p + 2 * u - 1) 6) ((fun q r => D_pos (Tw.W i) u q r ↑a ↑b) p 0) = 1
  --> B : (fun y z => if y < z ∧ (Tw.on i (if u = 0 then y else z) = 0 ∨ Tw.on i (if u = 0 then z else y) ≠ 0) then 1 else 0) ((fun q r => D_pos (Tw.W i) u q r ↑a ↑b) p 4) ((fun q r => D_pos (Tw.W i) u q r ↑a ↑b) p 5) = 1
  --> C : (fun y z => if y < z ∧ (Tw.on i (if u = 0 then y else z) = 0 ∨ Tw.on i (if u = 0 then z else y) ≠ 0) then 1 else 0) ((fun q r => D_pos (Tw.W i) u q r ↑a ↑b) p 5) ((fun q r => D_pos (Tw.W i) u q r ↑a ↑b) p 6) = 1
  --> D : (fun y z => if y < z ∧ (Tw.on i (if u = 0 then y else z) = 0 ∨ Tw.on i (if u = 0 then z else y) ≠ 0) then 1 else 0) ((fun q r => D_pos (Tw.W i) u q r ↑a ↑b) p 2) ((fun q r => D_pos (Tw.W i) u q r ↑a ↑b) p 6) = 1
  --> X : Tw.on i ((fun q r => D_pos (Tw.W i) u q r ↑a ↑b) p r) % 2 = u ∧ Tw.on i ((fun q r => D_pos (Tw.W i) u q r ↑a ↑b) p r) / 2 % 16 = p ∧ Tw.on i ((fun q r => D_pos (Tw.W i) u q r ↑a ↑b) p r) / 32 % 8 = r ∧ Tw.on i ((fun q r => D_pos (Tw.W i) u q r ↑a ↑b) p r) / 256 % 64 = ↑a ∧ Tw.on i ((fun q r => D_pos (Tw.W i) u q r ↑a ↑b) p r) / 16384 % 64 = ↑b
  have T (d) : Tw.T i (ℙ u p r a b) d = _ := D_two.T.eq_1 ..
  beta_reduce at X A B C D; simp only [X] at T; simp only [← Tw.T.eq_1, o, false_or] at T; have E (ξ) (_ : ξ ∈ Iv) := S.2 p l.2.1 r l.2.2 a b ξ; clear X e
  --> A : p = 15 * u ∨ (if D_pos (Tw.W i) u (p + 2 * u - 1) 6 ↑a ↑b < D_pos (Tw.W i) u p 0 ↑a ↑b ∧ (Tw.on i (if u = 0 then D_pos (Tw.W i) u (p + 2 * u - 1) 6 ↑a ↑b else D_pos (Tw.W i) u p 0 ↑a ↑b) = 0 ∨ Tw.on i (if u = 0 then D_pos (Tw.W i) u p 0 ↑a ↑b else D_pos (Tw.W i) u (p + 2 * u - 1) 6 ↑a ↑b) ≠ 0) then 1 else 0) = 1
  --> B : (if D_pos (Tw.W i) u p 4 ↑a ↑b < D_pos (Tw.W i) u p 5 ↑a ↑b ∧ (Tw.on i (if u = 0 then D_pos (Tw.W i) u p 4 ↑a ↑b else D_pos (Tw.W i) u p 5 ↑a ↑b) = 0 ∨ Tw.on i (if u = 0 then D_pos (Tw.W i) u p 5 ↑a ↑b else D_pos (Tw.W i) u p 4 ↑a ↑b) ≠ 0) then 1 else 0) = 1
  --> C : (if D_pos (Tw.W i) u p 5 ↑a ↑b < D_pos (Tw.W i) u p 6 ↑a ↑b ∧ (Tw.on i (if u = 0 then D_pos (Tw.W i) u p 5 ↑a ↑b else D_pos (Tw.W i) u p 6 ↑a ↑b) = 0 ∨ Tw.on i (if u = 0 then D_pos (Tw.W i) u p 6 ↑a ↑b else D_pos (Tw.W i) u p 5 ↑a ↑b) ≠ 0) then 1 else 0) = 1
  --> D : (if D_pos (Tw.W i) u p 2 ↑a ↑b < D_pos (Tw.W i) u p 6 ↑a ↑b ∧ (Tw.on i (if u = 0 then D_pos (Tw.W i) u p 2 ↑a ↑b else D_pos (Tw.W i) u p 6 ↑a ↑b) = 0 ∨ Tw.on i (if u = 0 then D_pos (Tw.W i) u p 6 ↑a ↑b else D_pos (Tw.W i) u p 2 ↑a ↑b) ≠ 0) then 1 else 0) = 1
  --> E : ∀ ξ ∈ Iv, f p r a b ξ = gate u f p r a b ξ
  have n : 0 < Tw.n i := Nat.succ_pos _
  have s (k) : D_sgn (1 - u) k = (1 - 2 * u) ^ k := by rw [D_sgn, Nat.cast_sub (by omega)]; /-> ⊢ (2 * (↑1 - ↑u) - 1) ^ k = (1 - 2 * ↑u) ^ k -/ ring_nf
  obtain rfl | rfl | rfl | x : r = 0 ∨ r = 5 ∨ r = 6 ∨ r ≠ 0 ∧ r < 5 := by omega
  --> ⊢ Ty (Tw.n i) (f p 0 a b) fun x => Tw.T i (D_pos (Tw.W i) u p 0 ↑a ↑b)
  · by_cases x : p = 15 * u
    --> x : p = 15 * u
    · intro ξ k; simp only [E ξ k, T]; /-> ξ : ℝ;  k : ξ ∈ Iv  ⊢ (long) -/ simp +contextual [gate, x, n.ne', sum_eq_single_of_mem 0 (mem_range.2 n)]
    --> x : ¬p = 15 * u
    replace A := chk (A.resolve_left x)
    --> A : D_pos (Tw.W i) u (p + 2 * u - 1) 6 ↑a ↑b < D_pos (Tw.W i) u p 0 ↑a ↑b ∧ (Tw.on i (if u = 0 then D_pos (Tw.W i) u (p + 2 * u - 1) 6 ↑a ↑b else D_pos (Tw.W i) u p 0 ↑a ↑b) = 0 ∨ Tw.on i (if u = 0 then D_pos (Tw.W i) u p 0 ↑a ↑b else D_pos (Tw.W i) u (p + 2 * u - 1) 6 ↑a ↑b) ≠ 0)
    refine ((I A (by omega)).const (1 - 2 * u) (by have := sgn_mem l.1; clear * - this; grind)).poor (fun ξ l ↦ (E ξ l).trans (if_neg x)) fun d l ↦ ?_
    --> d : ℕ;  l : d ≤ Tw.n i
    --> ⊢ Tw.T i (D_pos (Tw.W i) u p 0 ↑a ↑b) d = if d / Tw.n i = 0 then if d = 0 then ∑ k ∈ range (Tw.n i), Tw.T i (D_pos (Tw.W i) u (p + 2 * u - 1) 6 ↑a ↑b) k * (1 - 2 * ↑u) ^ k else 0 else Tw.T i (D_pos (Tw.W i) u (p + 2 * u - 1) 6 ↑a ↑b) (Tw.n i)
    obtain rfl | l := l.eq_or_lt; simp [T, x, n.ne', A.1]; /-> l : d < Tw.n i -/ cases d <;> simp [T, x, l, A.1, s]
  --> ⊢ Ty (Tw.n i) (f p 5 a b) fun x => Tw.T i (D_pos (Tw.W i) u p 5 ↑a ↑b)
  · exact ((I (chk B) (by omega)).mul ty_h.rich).poor E (by simp [T, (chk B).1, Tw.h])
  --> ⊢ Ty (Tw.n i) (f p 6 a b) fun x => Tw.T i (D_pos (Tw.W i) u p 6 ↑a ↑b)
  · refine (((I (chk D) (by omega)).const 0).add ((I (chk C) (by omega)).prim l.1 (S.1 ..))).poor (fun ξ l ↦ by simp [E ξ l, gate, clamp_val l]) fun d l ↦ ?_
    --> d : ℕ;  l : d ≤ Tw.n i  ⊢ (long)
    simp only [T, (chk C).1, (chk D).1, div_n l]; obtain rfl | l := l.eq_or_lt; simp [n.ne', add_left_comm]; /-> l : d < Tw.n i  ⊢ (long) -/ cases d <;> simp [l, zero_pow_eq]
  have N (c) := (((chk (two_ok H u p b c)).1 r l.2.2).2.resolve_left x.1).resolve_left (by omega)
  --> N : ∀ (c : Sw i), Tw.de i u (r / 3) p ↑b ↑c = 0 ∨ Tw.nth i u (r / 3) p (↑b) (Tw.num i u (r / 3) p ↑b ↑c) = ↑c ∧ ∀ c_1 < Tw.W i, (fun y z => if y < z ∧ (Tw.on i (if u = 0 then y else z) = 0 ∨ Tw.on i (if u = 0 then z else y) ≠ 0) then 1 else 0) (D_pos (Tw.W i) u p (D_src r) (↑c) c_1) (D_pos (Tw.W i) u p r c_1 ↑b) = 1
  simp only [gate, x, if_true, if_false, Tw.num, sum_num] at E T N; unfold Tw.de at T N
  --> E : ∀ ξ ∈ Iv, f p r a b ξ = ∑ c, En i (r / 3) (p + (u - r / 3)) (if u = 0 then ↑c else ↑b) (if u = 0 then ↑b else ↑c) (if r < 3 then 0 else ξ) * f p (D_src r) c a (if r < 3 then 0 else ξ)
  have M (c : Sw i) : let q := p + (u - r / 3); let x := ite (u = 0) c.1 b; let y := ite (u = 0) b.1 c
      Ty (Tw.n i) (fun ξ ↦ En i (r / 3) q x y ξ * f p (D_src r) c a ξ) fun o d ↦ ∑ j ∈ range (d + 1), Tw.F i (r / 3) q x y o j * D_ab o (Tw.T i (ℙ u p (D_src r) c a) (d - j)) := by
    obtain k | k := N c; simp [Ty, En, Tw.F, k, ← Tw.dg.eq_1]; exact (I (chk (k.2 a a.2)) (by unfold D_src; split <;> omega)).mul fun _ _ ↦ ty_F _ _ _
  obtain ⟨G, M, e⟩ : ∃ G, Ty _ _ G ∧ ∀ d, Tw.T i (ℙ u p r a b) d = if r < 3 ∧ 0 < d ∧ d < Tw.n i then 0 else G (d / Tw.n i) d := ⟨_, .sum univ M, fun d ↦ by
    --> d : ℕ
    --> ⊢ Tw.T i (D_pos (Tw.W i) u p r ↑a ↑b) d = if r < 3 ∧ 0 < d ∧ d < Tw.n i then 0 else ∑ k, ∑ j ∈ range (d + 1), Tw.F i (r / 3) (p + (u - r / 3)) (if u = 0 then ↑k else ↑b) (if u = 0 then ↑b else ↑k) (d / Tw.n i) j * D_ab (d / Tw.n i) (Tw.T i (D_pos (Tw.W i) u p (D_src r) ↑k ↑a) (d - j))
    rw [T, sum_range]; congr! 2 with _ _ c; obtain k | ⟨k, e, l⟩ := (em _).imp_right fun k ↦ And.intro k ((N c).resolve_left k); /-> a✝¹ : ¬(r < 3 ∧ 0 < d ∧ d < Tw.n i);  c : Fin (Tw.W i);  a✝ : c ∈ univ;  k : Tw.dg i (r / 3) (p + (u - r / 3)) (if u = 0 then ↑c else ↑b) (if u = 0 then ↑b else ↑c) = 0  ⊢ (long) -/ simp [k, Tw.F]
    --> a✝¹ : ¬(r < 3 ∧ 0 < d ∧ d < Tw.n i);  c : Fin (Tw.W i);  a✝ : c ∈ univ
    --> k : ¬Tw.dg i (r / 3) (p + (u - r / 3)) (if u = 0 then ↑c else ↑b) (if u = 0 then ↑b else ↑c) = 0
    --> e : Tw.nth i u (r / 3) p (↑b) (∑ c ∈ range ↑c, min 1 (Tw.dg i (r / 3) (p + (u - r / 3)) (if u = 0 then c else ↑b) (if u = 0 then ↑b else c))) = ↑c
    --> l : ∀ c_1 < Tw.W i, (if D_pos (Tw.W i) u p (D_src r) (↑c) c_1 < D_pos (Tw.W i) u p r c_1 ↑b ∧ (Tw.on i (if u = 0 then D_pos (Tw.W i) u p (D_src r) (↑c) c_1 else D_pos (Tw.W i) u p r c_1 ↑b) = 0 ∨ Tw.on i (if u = 0 then D_pos (Tw.W i) u p r c_1 ↑b else D_pos (Tw.W i) u p (D_src r) (↑c) c_1) ≠ 0) then 1 else 0) = 1
    --> ⊢ (long)
    refine (if_neg k).trans ?_; rw [e, if_pos (chk (l a a.2)).1]; split; /-> h✝ : Tw.on i (D_pos (Tw.W i) u p (D_src r) ↑c ↑a) = 0  ⊢ 0 = ∑ j ∈ range (d + 1), Tw.F i (r / 3) (p + (u - r / 3)) (if u = 0 then ↑c else ↑b) (if u = 0 then ↑b else ↑c) (d / Tw.n i) j * D_ab (d / Tw.n i) (Tw.T i (D_pos (Tw.W i) u p (D_src r) ↑c ↑a) (d - j)) -/ simp [T_off ‹_›, D_ab]
    --> h✝ : ¬Tw.on i (D_pos (Tw.W i) u p (D_src r) ↑c ↑a) = 0  ⊢ (long)
    exact sum_subset_zero_on_sdiff (by simp) (fun _ e ↦ mul_eq_zero_of_left (if_pos (by simp at e; omega)) _) (by simp [D_ab])⟩
  --> G : ℕ → ℕ → ℝ
  --> M : Ty (Tw.n i) (fun x => ∑ k, En i (r / 3) (p + (u - r / 3)) (if u = 0 then ↑k else ↑b) (if u = 0 then ↑b else ↑k) x * f p (D_src r) k a x) G
  --> e : ∀ (d : ℕ), Tw.T i (D_pos (Tw.W i) u p r ↑a ↑b) d = if r < 3 ∧ 0 < d ∧ d < Tw.n i then 0 else G (d / Tw.n i) d
  by_cases k : r < 3 <;> simp only [k, if_true, if_false] at E; swap; /-> k : ¬r < 3;  E : ∀ ξ ∈ Iv, f p r a b ξ = ∑ x, En i (r / 3) (p + (u - r / 3)) (if u = 0 then ↑x else ↑b) (if u = 0 then ↑b else ↑x) ξ * f p (D_src r) x a ξ -/ exact M.poor E (by simp [e, k])
  --> k : r < 3
  --> E : ∀ ξ ∈ Iv, f p r a b ξ = ∑ x, En i (r / 3) (p + (u - r / 3)) (if u = 0 then ↑x else ↑b) (if u = 0 then ↑b else ↑x) 0 * f p (D_src r) x a 0
  refine (M.const 0).poor E fun d l ↦ ?_; obtain rfl | l := l.eq_or_lt; simp [e, n, n.ne']; /-> d : ℕ;  l✝ : d ≤ Tw.n i;  l : d < Tw.n i  ⊢ Tw.T i (D_pos (Tw.W i) u p r ↑a ↑b) d = if d / Tw.n i = 0 then if d = 0 then ∑ k ∈ range (Tw.n i), G 0 k * 0 ^ k else 0 else G 1 (Tw.n i) -/ cases d <;> simp [e, k, l, zero_pow_eq]

variable (h : Facts) (hi : i < 110)
include h hi

theorem sol_both : Sol 1 (bw' i 3) ∧ Lev1 (N_t i) (Vx.vn 1 i) (Jv (N_t i) (Vx.vn 1 i) (trn 2 0 i) · ^ 2) (dg (N_t i) (lev (fw' i) (bw' i 3))) :=
  have K p (l : p < 16) a b := (chk (two_ok H 0 p a b)).2.2.2.2.2.2.1; ⟨sol_bw h hi K, lev_sq h hi K (sol_fw H)⟩
def g1 (i p : ℕ) (ξ : ℝ) : ℝ := ∑ d ∈ range 20, V_c 1 i p d * Q_T d ξ
omit h hi in theorem lev_le (P : Sol 0 f) (Q : Sol 1 g) (l : p < 16) (x : ξ ∈ Iv) : |lev f g p ξ - 2 * g1 i p ξ| ≤ Tw.sup i p 1 ∧ |lev f g p ξ / V_rt i p ξ| ≤ D_e i 11 := by
  have S (r) (k : r = 3 ∨ r = 4) (a b) : Ty (Tw.n i) (fun ξ ↦ f p 6 a b ξ * if r = 3 then g p 3 a b ξ + g p 3 b a ξ else g p 4 a b ξ) fun _ d ↦ Tw.S i p d a b r := by
    by_cases o : Tw.on i (ℙ 0 p 6 a b) = 0; /-> o : Tw.on i (D_pos (Tw.W i) 0 p 6 ↑a ↑b) = 0 -/ simp [Ty, Tw.S, o, sol_off H P (by omega) o]
    --> o : ¬Tw.on i (D_pos (Tw.W i) 0 p 6 ↑a ↑b) = 0
    have ⟨A, B, C⟩ := (chk (two_ok H 0 p a b)).2.2.2.2.2.1.resolve_left o
    --> A : Tw.on i (D_pos (Tw.W i) 1 p 4 ↑a ↑b) ≠ 0;  B : Tw.on i (D_pos (Tw.W i) 1 p 3 ↑a ↑b) ≠ 0
    --> C : Tw.on i (D_pos (Tw.W i) 1 p 3 ↑b ↑a) ≠ 0
    have I {r a b} (e : ¬_) (k) := ty_net (r := r) (a := a) (b := b) H Q ⟨one_lt_two, l, k⟩ e.elim
    --> I : ∀ {r : ℕ} {a b : Sw i}, ¬Tw.on i (D_pos (Tw.W i) 1 p r ↑a ↑b) = 0 → r < 7 → Ty (Tw.n i) (g p r a b) fun x => Tw.T i (D_pos (Tw.W i) 1 p r ↑a ↑b)
    refine (Ty.mul (X := fun d ↦ if r = 3 then Tw.T i _ d + Tw.T i _ d else Tw.T i _ d) ?_ (ty_net H P (by omega) fun _ ↦ rfl).rich).poor (fun _ _ ↦ rfl) fun _ _ ↦ if_neg o
    --> ⊢ Ty (Tw.n i) (fun x => if r = 3 then g p 3 a b x + g p 3 b a x else g p 4 a b x) fun x d => if r = 3 then Tw.T i (D_pos (Tw.W i) 1 p r ↑a ↑b) d + Tw.T i (D_pos (Tw.W i) 1 p 3 ↑b ↑a) d else Tw.T i (D_pos (Tw.W i) 1 p r ↑a ↑b) d
    obtain rfl | rfl := k; /-> ⊢ Ty (Tw.n i) (fun x => if 3 = 3 then g p 3 a b x + g p 3 b a x else g p 4 a b x) fun x d => if 3 = 3 then Tw.T i (D_pos (Tw.W i) 1 p 3 ↑a ↑b) d + … else Tw.T i (D_pos (Tw.W i) 1 p 3 ↑a ↑b) d -/ exacts [(I B (by simp)).add (I C (by simp)), I A (by simp)]
  --> S : ∀ (r : ℕ), r = 3 ∨ r = 4 → ∀ (a b : Sw i), Ty (Tw.n i) (fun ξ => f p 6 a b ξ * if r = 3 then g p 3 a b ξ + g p 3 b a ξ else g p 4 a b ξ) fun x d => Tw.S i p d (↑a) (↑b) r
  replace S (r k) := Ty.sum univ fun a ↦ .sum univ (S r k a)
  --> S : ∀ (r : ℕ), r = 3 ∨ r = 4 → Ty (Tw.n i) (fun x => ∑ k, ∑ k_1, f p 6 k k_1 x * if r = 3 then g p 3 k k_1 x + g p 3 k_1 k x else g p 4 k k_1 x) fun x1 x2 => ∑ k, ∑ k_1, Tw.S i p x2 (↑k) (↑k_1) r
  have U (k d) : Tw.U i p k d = _ := D_two.U.eq_1 ..
  --> U : ∀ (k d : ℕ), Tw.U i p k d = (if k < 2 then ∑ a ∈ range (Tw.W i), ∑ b ∈ range (Tw.W i), Tw.S i p d a b (4 - k) else 0) + if k = 0 then 0 else ∑ j ∈ range (d + 1), Tw.E i 1 p (d / Tw.n i) j * D_ab (d / Tw.n i) (D_two.U (Tw.n i) (Tw.W i) (Tw.E i) (Tw.S i) p (k - 1) (d - j))
  simp only [← Tw.U.eq_1, sum_range (n := Tw.W i)] at U; have R (j) (_ : j ≤ Tw.n i) := ty_rt i p j
  --> U : ∀ (k d : ℕ), Tw.U i p k d = (if k < 2 then ∑ i_1, ∑ i_2, Tw.S i p d (↑i_1) (↑i_2) (4 - k) else 0) + if k = 0 then 0 else ∑ x ∈ range (d + 1), Tw.E i 1 p (d / Tw.n i) x * D_ab (d / Tw.n i) (Tw.U i p (k - 1) (d - x))
  --> R : ∀ j ≤ Tw.n i, Ty j (fun x => V_rt i p x)⁻¹ fun o j => D_ir o j * D_ab o (1 / V_r0 i p)
  have a := (S 4 (.inr rfl)).poor (fun _ _ ↦ rfl) fun d _ ↦ (U 0 d).trans (add_zero _)
  --> a : Ty (Tw.n i) (fun x => ∑ k, ∑ k_1, f p 6 k k_1 x * if 4 = 3 then g p 3 k k_1 x + g p 3 k_1 k x else g p 4 k k_1 x) fun x => Tw.U i p 0
  have b := ((S 3 (.inl rfl)).add (a.mul R)).poor (g := lev f g p) (fun _ _ ↦ rfl) fun d _ ↦ U 1 d
  --> b : Ty (Tw.n i) (lev f g p) fun x => Tw.U i p 1
  have c := (b.mul R).poor (fun _ _ ↦ div_eq_inv_mul ..) fun d _ ↦ (U 2 d).trans (zero_add _)
  --> c : Ty (Tw.n i) (fun x => lev f g p x / V_rt i p x) fun x => Tw.U i p 2
  have E {k f} (e : Ty (Tw.n i) f fun _ ↦ Tw.U i p k) : |f ξ + 2 * (k - 2) * g1 i p ξ| ≤ Tw.sup i p k := by
    simpa using! ((e.add ((ty_poly 20 (V_c 1 i p) _).smul (2 * (k - 2)))).poor (fun _ _ ↦ rfl) fun _ _ ↦ rfl).rich 0 bot_le ξ x
  grw [← ((chk H).1 p l).2, ← E b, ← E c]; /-> ⊢ |lev f g p ξ - 2 * g1 i p ξ| ≤ |lev f g p ξ + 2 * (↑1 - 2) * g1 i p ξ| ∧ |lev f g p ξ / V_rt i p ξ| ≤ |lev f g p ξ / V_rt i p ξ + 2 * (↑2 - 2) * g1 i p ξ| -/ norm_num [sub_eq_add_neg]

theorem pin_low (l : ∀ j, 1 < j → F j = 0) (_ : BV F) : let E := Ev (N_t i) (Vx.vn 1 i); let Δ c := Jv (N_t i) (Vx.vn 1 i) (trn (2 + c) 0 i); let q τ := Δ 1 τ - Δ 0 τ ^ 2 / 2
    (∀ η, E (Δ 0 · ^ 4) ≤ η ^ 2 → 0 < η → (E fun τ ↦ (Δ 0 τ * II (N_t i) F τ) ^ 2) ≤ (E (Δ 0 · ^ 2) + D_e i 11 + 1.42 * η) * E (II (N_t i) F · ^ 2)) ∧
    (|E q| ≤ D_e i 0 → (E fun τ ↦ q τ * II (N_t i) F τ) ^ 2 ≤ D_e i 10 * E (II (N_t i) F · ^ 2)) := by
  have V (s) : Vx.vn 1 i s ≤ 1 := sub_le_self _ (by cont)
  have ⟨Q, L⟩ := sol_both H h hi; have P := sol_fw H; have B {p ξ} := @lev_le i p ξ _ _ H P Q; have := continuous_lev P.1 Q.1; generalize lev _ _ = k at *
  --> Q : Sol 1 (bw' i 3);  P : Sol 0 (fw' i);  k : ℕ → ℝ → ℝ
  --> L : Lev1 (N_t i) (Vx.vn 1 i) (fun x => Jv (N_t i) (Vx.vn 1 i) (trn 2 0 i) x ^ 2) (dg (N_t i) k)
  --> B : ∀ {p : ℕ} {ξ : ℝ}, p < 16 → ξ ∈ Iv → |k p ξ - 2 * g1 i p ξ| ≤ Tw.sup i p 1 ∧ |k p ξ / V_rt i p ξ| ≤ D_e i 11
  --> this : ∀ (p : ℕ), Continuous (k p)
  have n (φ : Conf → ℝ) : 0 ≤ Ev (N_t i) (Vx.vn 1 i) (φ · ^ 2) := Ev_nonneg V (by cont)
  have z := (abs_nonneg _).trans (B (Nat.succ_pos _) one_mem).2; dsimp only
  --> z : 0 ≤ D_e i 11  ⊢ (long)
  refine ⟨fun η a ↦ pin_le V l (by cont) (by cont) L (fun s ↦ ?_) a (add_nonneg (n _) z), fun e ↦ ?_⟩
  --> η : ℝ;  a : (Ev (N_t i) (Vx.vn 1 i) fun x => Jv (N_t i) (Vx.vn 1 i) (trn (2 + 0) 0 i) x ^ 4) ≤ η ^ 2
  --> s : Act
  --> ⊢ (Ev (N_t i) (Vx.vn 1 i) fun x => Jv (N_t i) (Vx.vn 1 i) (trn (2 + 0) 0 i) x ^ 2) + dg (N_t i) k s ≤ (Ev (N_t i) (Vx.vn 1 i) fun x => Jv (N_t i) (Vx.vn 1 i) (trn (2 + 0) 0 i) x ^ 2) + D_e i 11
  · gcongr; rw [Vx.dg_rt]; split; /-> h✝ : pan s < 16  ⊢ k (pan s) (xi s) / V_rt i (pan s) (xi s) ≤ D_e i 11 -/ exacts [le_of_abs_le (B ‹_› (xi_mem s)).2, z]
  --> e : |Ev (N_t i) (Vx.vn 1 i) fun τ => Jv (N_t i) (Vx.vn 1 i) (trn (2 + 1) 0 i) τ - Jv (N_t i) (Vx.vn 1 i) (trn (2 + 0) 0 i) τ ^ 2 / 2| ≤ D_e i 0
  --> ⊢ (Ev (N_t i) (Vx.vn 1 i) fun τ => (Jv (N_t i) (Vx.vn 1 i) (trn (2 + 1) 0 i) τ - Jv (N_t i) (Vx.vn 1 i) (trn (2 + 0) 0 i) τ ^ 2 / 2) * II (N_t i) F τ) ^ 2 ≤ D_e i 10 * Ev (N_t i) (Vx.vn 1 i) fun x => II (N_t i) F x ^ 2
  refine (low_le (k := dg (N_t i) fun p ξ ↦ (k p ξ - 2 * g1 i p ξ) / -2) V l (by cont) (by cont) fun X c w x ↦ ?_).trans (mul_le_mul_of_nonneg_right ?_ (n _))
  --> X : ℝ → Law Act → ℝ;  c : ℝ;  w : Act → ℝ;  x : Aff (N_t i) (Vx.vn 1 i) X c w
  --> ⊢ (Ev (N_t i) (Vx.vn 1 i) fun τ => X 0 (cnt τ) * …) = (c * Ev (N_t i) (Vx.vn 1 i) fun τ => Jv (N_t i) (Vx.vn 1 i) (trn (2 + 1) 0 i) τ - Jv (N_t i) (Vx.vn 1 i) (trn (2 + 0) 0 i) τ ^ 2 / 2) + ∫ s ~ leb, N_t i * (1 - Vx.vn 1 i s) * w s * dg (N_t i) (fun p ξ => (k p ξ - 2 * g1 i p ξ) / -2) s
  · have := x.2.x; have := x.1.2.2; isimp [mul_sub (X ..), div_eq_inv_mul, mul_left_comm (X ..), Ev_sub, Ev_mul]
    --> this✝ : Tm fun a τ => X a (cnt τ);  this : BM w
    --> ⊢ ((Ev (N_t i) (Vx.vn 1 i) fun τ => X 0 (cnt τ) * …) - 2⁻¹ * Ev (N_t i) (Vx.vn 1 i) fun τ => X 0 (cnt τ) * …) = c * (Ev (N_t i) (Vx.vn 1 i) (Jv (N_t i) (Vx.vn 1 i) (trn (2 + 1) 0 i)) - 2⁻¹ * Ev (N_t i) (Vx.vn 1 i) fun τ => …) + ∫ s ~ leb, N_t i * (1 - Vx.vn 1 i s) * w s * dg (N_t i) (fun p ξ => (-2)⁻¹ * (k p ξ - 2 * g1 i p ξ)) s
    rw [L x, lev1_Jv (by cont) x, ← sub_eq_iff_eq_add', show ∀ a b x y, c * a + x - 2⁻¹ * (c * b + y) - c * (a - 2⁻¹ * b) = x - 2⁻¹ * y by intros; ring]; ipull; icongr s
    --> s : Act
    --> ⊢ N_t i * (1 - Vx.vn 1 i s) * w s * trn (2 + 1) 0 i 1 (Nx.cons s 1) - 2⁻¹ * (N_t i * (1 - Vx.vn 1 i s) * w s * dg (N_t i) k s) = …
    rw [← Vx.fam_eq, Vx.fam_one h (by simp) hi]; simp [Vx.dg_rt, g1]; split <;> ring
  --> ⊢ |Ev (N_t i) (Vx.vn 1 i) fun τ => … - …| ^ 2 + ∫ s ~ leb, N_t i * (1 - Vx.vn 1 i s) * dg (N_t i) (fun p ξ => (k p ξ - 2 * g1 i p ξ) / -2) s ^ 2 ≤ D_e i 10
  grw [e, ← (chk H).2, add_le_add_iff_left]
  --> ⊢ … ≤ 0.5005 * ∑ p ∈ range 16, Tw.sup i p 1 ^ 2
  refine (int_mono fun s ↦ by grw [← Vx.vn_ge h hi, mul_right_comm, sq]).trans ?_; rw [integral_mul_const, int_const_mul, int_dg, sum_mul, mul_sum]
  --> ⊢ ∑ i_1 ∈ range 16, (∫ (ξ : ℝ) in -1..1, (k i_1 ξ - 2 * g1 i i_1 ξ) / -2 * ((k i_1 ξ - 2 * g1 i i_1 ξ) / -2)) * (1 - -1e-3) ≤ ∑ i_1 ∈ range 16, 0.5005 * Tw.sup i i_1 1 ^ 2
  gcongr 1 with p l; grw [intervalIntegral.integral_mono_on (g := fun _ ↦ Tw.sup i p 1 ^ 2 / 4) (by simp) (by cont) (by cont) fun ξ x ↦ ?_]; simp; /-> p : ℕ;  l : p ∈ range 16  ⊢ (1 + 1) * Tw.sup i p 1 ^ 2 / 4 * (1 + 1e-3) ≤ 0.5005 * Tw.sup i p 1 ^ 2 -/ linarith only []
  --> p : ℕ;  l : p ∈ range 16;  ξ : ℝ;  x : ξ ∈ Set.Icc (-1) 1
  --> ⊢ (k p ξ - 2 * g1 i p ξ) / -2 * ((k p ξ - 2 * g1 i p ξ) / -2) ≤ Tw.sup i p 1 ^ 2 / 4
  grw [← (B (mem_range.1 l) x).1, sq_abs]; /-> ⊢ (k p ξ - 2 * g1 i p ξ) / -2 * ((k p ξ - 2 * g1 i p ξ) / -2) ≤ (k p ξ - 2 * g1 i p ξ) ^ 2 / 4 -/ linarith only []

end AP.Dx
end
end

section -- Q.Gain
/-! A priori bounds on the solution, in the stored gauge. -/

open MeasureTheory Finset Numerics Matrix

noncomputable section
set_option maxHeartbeats 400000

namespace AP.Qx

variable {m i p q w n I : ℕ} {ξ c ε η η' la ρ : ℝ} {t : Fin m → ℕ} {A B A' B' : Ix m → ℝ} {M M' : Fin m → Mat} {V V' : Fin m → St → ℝ} {s s' : Ix m}
  {γ : ℕ → ℝ → ℝ} {Y Y' : ℝ → Ix m → ℝ}

def pI (I : ℕ) (f : Fin m → ℝ) : ℝ := ∏ i : Fin m, if I / 2 ^ i.1 % 2 = 1 then f i else 1
def rK (t : Fin m → ℕ) (p : ℕ) := kron fun i ↦ rawM (t i) 0 p 1
def rL (t : Fin m → ℕ) (p : ℕ) (γ : ℕ → ℝ → ℝ) (ξ : ℝ) := genM (γ · ξ) fun i ↦ rawM (t i) 1 p ξ
def rg (t : Fin m → ℕ) (p : ℕ) (γ : ℕ → ℕ → ℝ → ℝ) (I : ℕ) (ξ : ℝ) : ℝ := γ I p ξ / pI I fun i ↦ 2 ^ Q_up (t i) p
def gv (i q : ℕ) (a : St) : ℝ := if q = 0 ∨ a < Q_dim i q then Q_gs i q a else 0
def rk (s : Ix m) : ℕ := ∑ i, (512 - (s i).1)

structure Ode (t : Fin m → ℕ) (p : ℕ) (γ : ℕ → ℝ → ℝ) (Y : ℝ → Ix m → ℝ) : Prop where
  gam : ∀ I ∈ Ico 1 (2 ^ m), Continuous (γ I)
  cts : ∀ s, Continuous (Y · s)
  der : ∀ ξ ∈ Set.Ioo (-1) 1, ∀ s, HasDerivAt (Y · s) (-(rL t p γ ξ *ᵥ Y ξ) s) ξ

/-- For the integral, see `Maj.int_abs`. -/
def Gain (t : Fin m → ℕ) (p : ℕ) (γ : ℕ → ℝ → ℝ) (la : ℝ) : Prop := 0 < la ∧ ∃ g : ℕ → ℝ, ∑ I ∈ Ico 1 (2 ^ m), g I ≤ la ∧ la + ∑ I ∈ Ico 1 (2 ^ m), Q_wt m I * g I ≤ 1 ∧
  ∀ I ∈ Ico 1 (2 ^ m), Continuous (γ I) ∧ (∫ ξ in -1..1, |γ I ξ|) / pI I (fun i ↦ Q_kap (t i) p) ≤ g I

/-- Going from `A` to `B` across panel `p` costs `ε`. -/
def Step (t : Fin m → ℕ) (p : ℕ) (γ : ℕ → ℝ → ℝ) (A B : Ix m → ℝ) (ε : ℝ) : Prop :=
  ∀ c Y, Ode t p γ Y → (∀ ξ ∈ Iv, Ball t p c (Y ξ)) → |B ⬝ᵥ Y 1 - A ⬝ᵥ Y (-1)| ≤ c * ε

theorem Step.near {e} (h : Step t p γ A B ε) (a : Small t p (A - A') η) (b : Small t p (B' - B) η') (l : ε + η + η' ≤ e) : Step t p γ A' B' e := fun c Y o k ↦ by
  --> ⊢ |B' ⬝ᵥ Y 1 - A' ⬝ᵥ Y (-1)| ≤ c * e
  have := (k 1 one_mem).1
  --> this : 0 ≤ c
  grw [← l, mul_add, mul_add, ← h c Y o k, ← a _ _ (k _ neg_one_mem), ← b _ _ (k _ one_mem), ← abs_add_three]; /-> ⊢ |B' ⬝ᵥ Y 1 - A' ⬝ᵥ Y (-1)| ≤ |B ⬝ᵥ Y 1 - A ⬝ᵥ Y (-1) + (A - A') ⬝ᵥ Y (-1) + (B' - B) ⬝ᵥ Y 1| -/ simp

theorem Maj.int_abs {f} (h : Maj ρ f c) (n) : ∫ ξ in -1..1, |f ξ| ≤ √(2 * (∑ b ∈ range n, Q_w n b * f (Q_x n b) ^ 2 + Q_eps n ρ * c ^ 2)) := by
  have := h.2; have e := (h.pow 2).gauss n; rw [int_seg] at e ⊢; refine Real.le_sqrt_of_sq_le ?_
  --> this : Continuous f
  --> e : |∑ b ∈ range n, Q_w n b * f (Q_x n b) ^ 2 - (1 - -1) * ∫ θ ~ unif, f (↑θ * 1 + (1 - ↑θ) * -1) ^ 2| ≤ Q_eps n ρ * c ^ 2
  --> ⊢ ((1 - -1) * ∫ θ ~ unif, |f (↑θ * 1 + (1 - ↑θ) * -1)|) ^ 2 ≤ 2 * …
  grw [mul_pow, sq_int_le]; simp only [sq_abs]; /-> ⊢ (1 - -1) ^ 2 * ∫ x ~ unif, f (↑x * 1 + (1 - ↑x) * -1) ^ 2 ≤ … -/ linarith [abs_le.1 e]

theorem exists_bit (h : I ∈ Ico 1 (2 ^ m)) : ∃ i : Fin m, I / 2 ^ i.1 % 2 = 1 :=
  have k : I ≠ 0 := by grind
  ⟨⟨_, (Nat.log2_lt k).2 (mem_Ico.1 h).2⟩, by simpa [Nat.testBit_eq_decide_div_mod_eq] using Nat.testBit_log2 k⟩
theorem rk_lt (h : I ∈ Ico 1 (2 ^ m)) (k : ∀ i a b, M i a b ≠ 0 → a.1 < b) (e : kron (sel I M) s s' ≠ 0) : rk s' < rk s := by
  obtain ⟨i, h⟩ := exists_bit h; simp only [kron, of_apply, prod_ne_zero_iff, mem_univ, true_implies, sel] at e
  --> i : Fin m;  h : I / 2 ^ ↑i % 2 = 1
  --> e : ∀ (a : Fin m), (if I / 2 ^ ↑a % 2 = 1 then M a else 1) (s a) (s' a) ≠ 0
  refine sum_lt_sum (fun i _ ↦ ?_) ⟨i, mem_univ _, Nat.sub_lt_sub_left (s i).2 (k i _ _ (by simpa [h] using e i))⟩
  --> h : I / 2 ^ ↑i✝ % 2 = 1;  x✝ : i ∈ univ  ⊢ 512 - ↑(s' i) ≤ 512 - ↑(s i)
  specialize e i; split_ifs at e; grw [k _ _ _ e]; /-> h✝ : ¬I / 2 ^ ↑i % 2 = 1;  e : 1 (s i) (s' i) ≠ 0 -/ rw [(ite_ne_right_iff.1 e).1]
theorem prod_two {a b N : Fin m → ℝ} (s) (h : ∀ i, a i ≤ N i ∧ b i ≤ N i) (k : ∏ i ∈ s, a i + ∏ i ∈ s, b i ≤ c * ∏ i ∈ s, N i)
    (p : (∀ i, 0 ≤ a i) ∧ ∀ i, 0 ≤ b i := by cont) : ∏ i, a i + ∏ i, b i ≤ c * ∏ i, N i := by
  have this (i) := (p.1 i).trans (h i).1
  --> this : ∀ (i : Fin m), 0 ≤ N i
  simp only [← prod_mul_prod_compl s]; grw [← mul_assoc, ← k, add_mul]; gcongr with i _ i; /-> i : Fin m;  a✝ : i ∈ sᶜ  ⊢ a i ≤ N i -/ exacts [(h i).1, (h i).2]
theorem sel_apply (i a b) : sel I M i a b = if I / 2 ^ i.1 % 2 = 1 then M i a b else (1 : Mat) a b := apply_ite (fun M : Mat ↦ M a b) ..
theorem tn_genM {g} : tn V ᵥ* genM g M = ∑ I ∈ Ico 1 (2 ^ m), g I • tn fun i ↦ V i ᵥ* sel I M i := by simp only [genM, vecMul_sum, vecMul_smul, tn_kron]

theorem Ode.ftc (h : Ode t p γ Y) (T F : ℝ → Ix m → ℝ) (d : ∀ s ξ, HasDerivAt (T · s) (F ξ s) ξ) (x : ξ ∈ Iv) (c : ∀ s, Continuous (F · s) := by cont) :
    ∫ η in ξ..1, (F η - T η ᵥ* rL t p γ η) ⬝ᵥ Y η = T 1 ⬝ᵥ Y 1 - T ξ ⬝ᵥ Y ξ := by
  obtain ⟨_, _, h⟩ := h; have this (s) := continuous_iff_continuousAt.2 fun ξ ↦ (d s ξ).continuousAt
  --> gam✝ : ∀ I ∈ Ico 1 (2 ^ m), Continuous (γ I);  cts✝ : ∀ (s : Ix m), Continuous fun x => Y x s
  --> h : ∀ ξ ∈ Set.Ioo (-1) 1, ∀ (s : Ix m), HasDerivAt (fun x => Y x s) (-(rL t p γ ξ *ᵥ Y ξ) s) ξ
  --> this : ∀ (s : Ix m), Continuous fun x => T x s
  refine intervalIntegral.integral_eq_sub_of_hasDerivAt_of_le (f := fun ξ ↦ T ξ ⬝ᵥ Y ξ) x.2 (by unfold dotProduct; cont) (fun η k ↦ ?_) ?_
  --> η : ℝ;  k : η ∈ Set.Ioo ξ 1  ⊢ HasDerivAt (fun ξ => T ξ ⬝ᵥ Y ξ) ((F η - T η ᵥ* rL t p γ η) ⬝ᵥ Y η) η
  · refine (HasDerivAt.fun_sum fun s _ ↦ (d s η).mul (h η ⟨x.1.trans_lt k.1, k.2⟩ s)).congr_deriv ?_
    --> ⊢ ∑ i, (F η i * Y η i + T η i * -(rL t p γ η *ᵥ Y η) i) = (F η - T η ᵥ* rL t p γ η) ⬝ᵥ Y η
    rw [sub_dotProduct, ← dotProduct_mulVec, sum_add_distrib]; simp; /-> ⊢ ∑ x, F η x * Y η x + -∑ x, T η x * (rL t p γ η *ᵥ Y η) x = F η ⬝ᵥ Y η - T η ⬝ᵥ rL t p γ η *ᵥ Y η -/ rfl
  --> ⊢ IntervalIntegrable (fun η => (F η - T η ᵥ* rL t p γ η) ⬝ᵥ Y η) volume ξ 1
  · simp only [dotProduct, Pi.sub_apply, vecMul, rL, genM, Matrix.sum_apply, Matrix.smul_apply, smul_eq_mul, kron, of_apply, sel_apply]; /-> ⊢ IntervalIntegrable (fun η => ∑ x, (F η x - ∑ x_1, T η x_1 * ∑ c ∈ Ico 1 (2 ^ m), γ c η * ∏ x_2, if c / 2 ^ ↑x_2 % 2 = 1 then rawM (t x_2) 1 p η (x_1 x_2) (x x_2) else 1 (x_1 x_2) (x x_2)) * Y η x) volume ξ 1 -/ cont

variable (h : Facts) (ht : ∀ i, t i < 4096)
include h ht

theorem Ode.ball (o : Ode t p γ Y) (hp : p < 16) (G : Gain t p γ la) (c0 : 0 ≤ c) (e : ∀ V, |tn V ⬝ᵥ Y 1| ≤ c * la * ∏ i, nv' (t i) p (V i)) (x : ξ ∈ Iv) : Ball t p c (Y ξ) := by
  obtain ⟨-, g, g1, g2, G⟩ := G; have l (i) := And.intro (ht i) hp; have κ (i) := kap_pos h (l i); have ⟨_, _, _⟩ := o
  --> g : ℕ → ℝ;  g1 : ∑ I ∈ Ico 1 (2 ^ m), g I ≤ la;  g2 : la + ∑ I ∈ Ico 1 (2 ^ m), Q_wt m I * g I ≤ 1
  --> G : ∀ I ∈ Ico 1 (2 ^ m), Continuous (γ I) ∧ ((∫ (ξ : ℝ) in -1..1, |γ I ξ|) / pI I fun i => Q_kap (t i) p) ≤ g I
  --> l : ∀ (i : Fin m), t i < 4096 ∧ p < 16;  κ : ∀ (i : Fin m), 0 < Q_kap (t i) p
  --> gam✝ : ∀ I ∈ Ico 1 (2 ^ m), Continuous (γ I);  cts✝ : ∀ (s : Ix m), Continuous fun x => Y x s
  --> der✝ : ∀ ξ ∈ Set.Ioo (-1) 1, ∀ (s : Ix m), HasDerivAt (fun x => Y x s) (-(rL t p γ ξ *ᵥ Y ξ) s) ξ
  refine ⟨c0, fun V ↦ ?_⟩
  --> V : Fin m → St → ℝ  ⊢ |tn V ⬝ᵥ Y ξ| ≤ c * ∏ i, nv (t i) p (V i)
  obtain ⟨n, k⟩ : ∃ n, ∀ s, n ≤ rk s → tn V s = 0 := (Finite.exists_le (@rk m)).elim fun n _ ↦ ⟨n + 1, by grind⟩
  induction n generalizing V ξ with
  --> k : ∀ (s : Ix m), 0 ≤ rk s → tn V s = 0
  | zero => simp [dotProduct, k]; /-> ⊢ 0 ≤ c * ∏ i, nv (t i) p (V i) -/ cont
  | succ n r =>
  --> r : ∀ {ξ : ℝ}, ξ ∈ Iv → ∀ (V : Fin m → St → ℝ), (∀ (s : Ix m), n ≤ rk s → tn V s = 0) → |tn V ⬝ᵥ Y ξ| ≤ c * ∏ i, nv (t i) p (V i)
  --> k : ∀ (s : Ix m), n + 1 ≤ rk s → tn V s = 0
  have a (I) (i : I ∈ Ico 1 (2 ^ m)) : |∫ η in ξ..1, γ I η * (tn fun i ↦ V i ᵥ* sel I (fun i ↦ rawM (t i) 1 p η) i) ⬝ᵥ Y η| ≤
      g I * (c * ((1 + Q_wt m I) * ∏ i, nv (t i) p (V i) - ∏ i, nv' (t i) p (V i))) := by
    have : ∏ i, nv' (t i) p (V i) + ∏ i : Fin m, (if I / 2 ^ i.1 % 2 = 1 then √(en 1 (t i) p (V i)) else nv (t i) p (V i)) ≤ (1 + Q_wt m I) * ∏ i, nv (t i) p (V i) := by
      obtain ⟨i, b⟩ := exists_bit i
      --> i : Fin m;  b : I / 2 ^ ↑i % 2 = 1
      have q (i) : nv (t i) p (V i) ^ 2 = nv' (t i) p (V i) ^ 2 + √(en 1 (t i) p (V i)) ^ 2 := by isimp [nv_sq h (l i), qf_eq h (l i), Real.sq_sqrt]
      refine Exists.elim ?_ fun s k ↦ prod_two s (fun i ↦ (le_nv h _ (l i)).imp_right fun _ ↦ by split_ifs <;> trivial) k
      --> ⊢ ∃ x, (∏ i ∈ x, nv' (t i) p (V i) + ∏ i ∈ x, …) ≤ (1 + Q_wt m I) * ∏ i ∈ x, nv (t i) p (V i)
      unfold Q_wt; split_ifs with u
      --> u : ∑ i ∈ range m, I / 2 ^ i % 2 < 2  ⊢ ∃ x, … ≤ (1 + 0.5) * ∏ i ∈ x, nv (t i) p (V i)
      · use {i}; simp [b]; /-> ⊢ nv' (t i) p (V i) + √(en 1 (t i) p (V i)) ≤ (1 + 0.5) * nv (t i) p (V i) -/ exact le_of_sq_le_sq (by grw [add_sq_le, ← q, mul_pow]; gcongr; norm_num) (by cont)
      --> u : ¬∑ i ∈ range m, I / 2 ^ i % 2 < 2  ⊢ ∃ x, … ≤ (1 + 0) * ∏ i ∈ x, nv (t i) p (V i)
      obtain ⟨j, v, w⟩ : ∃ j, i ≠ j ∧ I / 2 ^ j.1 % 2 = 1 := by
        contrapose! u; rw [sum_range, Fintype.sum_eq_single i fun j e ↦ by simpa using u j e.symm]; /-> u : ∀ (j : Fin m), i ≠ j → I / 2 ^ ↑j % 2 ≠ 1  ⊢ I / 2 ^ ↑i % 2 < 2 -/ omega
      use {i, j}; simp [b, v, w]; refine le_of_sq_le_sq ?_ (by cont); rw [mul_pow, q, q, add_comm (nv' _ _ _ ^ 2), sq_add_sq_mul_sq_add_sq, add_comm]; simp; /-> ⊢ 0 ≤ (√(en 1 (t i) p (V i)) * nv' (t j) p (V j) - nv' (t i) p (V i) * √(en 1 (t j) p (V j))) ^ 2 -/ cont
    have _ := (div_nonneg (intervalIntegral.integral_nonneg (by simp) (by simp)) (by cont)).trans (G I i).2
    --> x✝ : 0 ≤ g I
    grw [← this, add_sub_cancel_left, ← (G I i).2, div_mul_eq_mul_div, mul_div_assoc, ← intervalIntegral.integral_mono_interval x.1 x.2 le_rfl (.of_forall fun _ ↦ abs_nonneg _) (by cont),
      ← intervalIntegral.integral_mul_const, ← Real.norm_eq_abs]
    --> ⊢ ‖…‖ ≤ ∫ (x : ℝ) in ξ..1, |γ I x| * ((c * ∏ i, if I / 2 ^ ↑i % 2 = 1 then √(en 1 (t i) p (V i)) else nv (t i) p (V i)) / pI I fun i => Q_kap (t i) p)
    refine intervalIntegral.norm_integral_le_of_norm_le x.2 (.of_forall fun η y ↦ ?_) (by cont)
    --> η : ℝ;  y : η ∈ Set.Ioc ξ 1  ⊢ ‖…‖ ≤ |γ I η| * …
    replace y : η ∈ Iv := ⟨x.1.trans y.1.le, y.2⟩
    grw [Real.norm_eq_abs, abs_mul, r y, mul_div_assoc]
    --> ⊢ |γ I η| * (c * ∏ i, nv (t i) p (V i ᵥ* sel I (fun i => rawM (t i) 1 p η) i)) ≤ |γ I η| * (c * ((∏ i, …) / pI I fun i => Q_kap (t i) p))
    · gcongr; rw [pI, ← prod_div_distrib]; gcongr with i; unfold sel; split_ifs; /-> i : Fin m;  a✝ : i ∈ univ;  h✝ : I / 2 ^ ↑i % 2 = 1  ⊢ nv (t i) p (V i ᵥ* (fun i => rawM (t i) 1 p η) i) ≤ √(en 1 (t i) p (V i)) / Q_kap (t i) p -/ exacts [(le_div_iff₀' (κ i)).2 (cert h y _ (l i)).2, by simp]
    --> ⊢ ∀ (s : Ix m), n ≤ rk s → tn (fun i => V i ᵥ* sel I (fun i => rawM (t i) 1 p η) i) s = 0
    intro s u; rw [← tn_kron]; refine sum_eq_zero fun s' _ ↦ mul_eq_zero_of_ne_zero_imp_eq_zero fun v ↦ by_contra fun w ↦ ?_
    --> s : Ix m;  u : n ≤ rk s;  s' : Ix m;  x✝ : s' ∈ univ;  v : tn V s' ≠ 0
    --> w : ¬(fun i => kron (sel I fun i => rawM (t i) 1 p η) i s) s' = 0  ⊢ False
    exact v (k _ (u.trans_lt (rk_lt i (fun i _ _ e ↦ (rawM_ne h e ⟨ht i, hp, one_lt_two⟩).2.2.1 rfl) w)))
  have b := o.ftc (fun _ ↦ tn V) (fun _ _ ↦ 0) (fun _ _ ↦ hasDerivAt_const ..) x
  --> b : ∫ (η : ℝ) in ξ..1, ((fun x => 0) - tn V ᵥ* rL t p γ η) ⬝ᵥ Y η = tn V ⬝ᵥ Y 1 - tn V ⬝ᵥ Y ξ
  simp [← Pi.zero_def, rL, tn_genM, sum_dotProduct] at b
  --> b : -∫ (x : ℝ) in ξ..1, ∑ x_1 ∈ Ico 1 (2 ^ m), γ x_1 x * (tn fun i => V i ᵥ* sel x_1 (fun i => rawM (t i) 1 p x) i) ⬝ᵥ Y x = tn V ⬝ᵥ Y 1 - tn V ⬝ᵥ Y ξ
  rw [intervalIntegral.integral_finsetSum (by simp only [dotProduct, tn, vecMul, sel_apply]; cont)] at b
  --> b : -∑ i ∈ Ico 1 (2 ^ m), ∫ (x : ℝ) in ξ..1, γ i x * (tn fun i_1 => V i_1 ᵥ* sel i (fun i => rawM (t i) 1 p x) i_1) ⬝ᵥ Y x = tn V ⬝ᵥ Y 1 - tn V ⬝ᵥ Y ξ
  grw [← sub_sub_cancel (tn V ⬝ᵥ Y 1) (tn V ⬝ᵥ Y ξ), ← b, abs_sub, abs_neg, e, abs_sum_le_sum_abs, sum_le_sum a]
  --> ⊢ c * la * ∏ i, nv' (t i) p (V i) + ∑ i ∈ Ico 1 (2 ^ m), g i * (c * ((1 + Q_wt m i) * ∏ i, nv (t i) p (V i) - ∏ i, nv' (t i) p (V i))) ≤ c * ∏ i, nv (t i) p (V i)
  have : ∏ i, nv' (t i) p (V i) ≤ ∏ i, nv (t i) p (V i) := by grw [(le_nv h _ (l _)).1]
  simp only [mul_left_comm (g _), mul_sub, add_mul, mul_add, sum_sub_distrib, sum_add_distrib, ← mul_sum]; simp only [← mul_assoc, ← sum_mul]
  --> ⊢ c * la * ∏ i, nv' (t i) p (V i) + ((c * 1 * ∑ i ∈ Ico 1 (2 ^ m), g i) * ∏ i, nv (t i) p (V i) + (c * ∑ i ∈ Ico 1 (2 ^ m), Q_wt m i * g i) * ∏ i, nv (t i) p (V i) - (c * ∑ i ∈ Ico 1 (2 ^ m), g i) * ∏ i, nv' (t i) p (V i)) ≤ c * ∏ i, nv (t i) p (V i)
  linear_combination c * (∏ i, nv (t i) p (V i)) * g2 + c * mul_add_mul_le_mul_add_mul g1 this

theorem ball_all {γ la Y : ℕ → _} (G : ∀ p < 16, Gain t p (γ p) (la p)) (o : ∀ p < 16, Ode t p (γ p) (Y p)) (k : ∀ p < 15, Y p 1 = rK t (p + 1) *ᵥ Y (p + 1) (-1))
    (c0 : 0 ≤ c) (e : ∀ V, |tn V ⬝ᵥ Y 15 1| ≤ c * ∏ i, √(en 4 (t i) 15 (V i))) (hp : p < 16) (ξ) (x : ξ ∈ Iv) : Ball t p (c / ∏ q ∈ Ico p 16, la q) (Y p ξ) := by
  induction Nat.le_of_lt_succ hp using Nat.decreasingInduction generalizing ξ with
    (have := (G _ hp).1; refine (o _ hp).ball h ht hp (G _ hp) (div_nonneg c0 (prod_nonneg fun _ l ↦ (G _ (mem_Ico.1 l).2).1.le)) (fun V ↦ ?_) x
     rw [prod_eq_prod_Ico_succ_bot hp, div_mul_eq_div_div_swap, div_mul_cancel₀ _ this.ne'])
  --> hp : 15 < 16;  this : 0 < la 15;  V : Fin m → St → ℝ
  --> ⊢ |tn V ⬝ᵥ Y 15 1| ≤ (c / ∏ k ∈ Ico (15 + 1) 16, la k) * ∏ i, nv' (t i) 15 (V i)
  | self => simpa [nv'] using e V
  --> l : p < 15;  r : p + 1 < 16 → ∀ ξ ∈ Iv, Ball t (p + 1) (c / ∏ q ∈ Ico (p + 1) 16, la q) (Y (p + 1) ξ)
  --> this : 0 < la p;  V : Fin m → St → ℝ
  --> ⊢ |tn V ⬝ᵥ Y p 1| ≤ (c / ∏ k ∈ Ico (p + 1) 16, la k) * ∏ i, nv' (t i) p (V i)
  | of_succ p l r => simp only [k p l, dotProduct_mulVec, rK, tn_kron, nv', if_pos l]; /-> ⊢ |(tn fun i => V i ᵥ* rawM (t i) 0 (p + 1) 1) ⬝ᵥ Y (p + 1) (-1)| ≤ (c / ∏ k ∈ Ico (p + 1) 16, la k) * ∏ i, nv (t i) (p + 1) (V i ᵥ* rawM (t i) 0 (p + 1) 1) -/ exact (r (by omega) _ neg_one_mem).2 _

theorem gv_mat (w) (i a b) (l : p < 16 ∧ w < 2 := by omega) :
    gv (t i) (p + w) a * mat (t i) w p ξ a b = rawM (t i) w p ξ a b * gv (t i) (p + 1) b / 2 ^ (w * Q_up (t i) p) := by
  by_cases e : rawM (t i) w p ξ a b = 0; /-> e : rawM (t i) w p ξ a b = 0 -/ simp [mat, e]
  --> e : ¬rawM (t i) w p ξ a b = 0
  have := rawM_ne h e ⟨ht i, l⟩; rw [gv, gv, if_pos (by grind), if_pos (by omega), mat, of_apply, Q_gauge]; field_simp

theorem Solves.raw {γ X Y la} (S : Solves (tr <| t ·) γ X Y) (hp : p < 16) (G : Gain t p (rg t p γ) la) :
    Ode t p (rg t p γ) (fun ξ ↦ tn (fun i ↦ gv (t i) (p + 1)) * Y p ξ) ∧ Y p 1 = X (p + 1) ∧
      tn (fun i ↦ gv (t i) p) * X p = rK t p *ᵥ (tn (fun i ↦ gv (t i) (p + 1)) * Y p (-1)) := by
  obtain ⟨-, _, -, -, G⟩ := G; have := S.1 p hp
  --> w✝ : ℕ → ℝ
  --> G : ∀ I ∈ Ico 1 (2 ^ m), Continuous (rg t p γ I) ∧ ((∫ (ξ : ℝ) in -1..1, |rg t p γ I ξ|) / pI I fun i => Q_kap (t i) p) ≤ w✝ I
  --> this : ∀ (s : Ix m), Continuous fun x => Y p x s
  have this (I) (i : I ∈ Ico 1 (2 ^ m)) : Continuous (γ I p) := ((G I i).1.mul_const _).congr fun _ ↦ div_mul_cancel₀ _ (by cont)
  refine ⟨⟨by cont, by simp only [Pi.mul_apply]; cont, fun ξ x s ↦ ?_⟩, funext fun s ↦ by simpa using S.2 p hp 1 one_mem s, funext fun s ↦ ?_⟩
  --> ξ : ℝ;  x : ξ ∈ Set.Ioo (-1) 1;  s : Ix m
  --> ⊢ HasDerivAt (fun x => ((tn fun i => gv (t i) (p + 1)) * Y p x) s) (-(rL t p (rg t p γ) ξ *ᵥ ((tn fun i => gv (t i) (p + 1)) * Y p ξ)) s) ξ
  · have := S.2 p hp; simp only [intervalIntegral.integral_symm 1] at this
    --> this : ∀ ξ ∈ Set.Icc (-1) 1, ∀ (s : Ix m), Y p ξ s = X (p + 1) s + -∫ (η : ℝ) in 1..ξ, ((genM (fun x => γ x p η) fun i => (tr (t i)).R p η) *ᵥ Y p η) s
    refine (((((Continuous.integral_hasStrictDerivAt ?_ _ _).hasDerivAt.neg.const_add _)).congr_of_eventuallyEq
      (Filter.mem_of_superset (Icc_mem_nhds x.1 x.2) (this · · s))).const_mul _).congr_deriv ?_
    --> ⊢ Continuous fun x => ((genM (fun x_1 => γ x_1 p x) fun i => (tr (t i)).R p x) *ᵥ Y p x) s
    all_goals simp only [mul_neg, tr, mulVec, dotProduct, rL, genM, Matrix.sum_apply, Matrix.smul_apply, smul_eq_mul, kron, of_apply, sel_apply, sum_mul, mul_sum]
    --> ⊢ Continuous fun x => ∑ x_1, ∑ i ∈ Ico 1 (2 ^ m), (γ i p x * ∏ i_1, if i / 2 ^ ↑i_1 % 2 = 1 then mat (t i_1) 1 p x (s i_1) (x_1 i_1) else 1 (s i_1) (x_1 i_1)) * Y p x x_1
    cont; congr! 3; rw [mul_assoc, mul_left_comm, rg, mul_comm_div, mul_assoc]; congr 1
    --> a✝¹ : x✝¹ ∈ univ;  a✝ : x✝ ∈ Ico 1 (2 ^ m)
    --> ⊢ tn (fun i => gv (t i) (p + 1)) s * ((∏ i, if x✝ / 2 ^ ↑i % 2 = 1 then mat (t i) 1 p ξ (s i) (x✝¹ i) else 1 (s i) (x✝¹ i)) * Y p ξ x✝¹) = ((∏ x, if x✝ / 2 ^ ↑x % 2 = 1 then rawM (t x) 1 p ξ (s x) (x✝¹ x) else 1 (s x) (x✝¹ x)) / pI x✝ fun i => 2 ^ Q_up (t i) p) * ((tn fun i => gv (t i) (p + 1)) * Y p ξ) x✝¹
    simp only [Pi.mul_apply, ← mul_assoc, tn, pI, ← prod_div_distrib, ← prod_mul_distrib]; congr! 2; split_ifs
    --> a✝² : x✝² ∈ univ;  a✝¹ : x✝¹ ∈ Ico 1 (2 ^ m);  x✝ : Fin m;  a✝ : x✝ ∈ univ
    --> h✝ : x✝¹ / 2 ^ ↑x✝ % 2 = 1
    --> ⊢ gv (t x✝) (p + 1) (s x✝) * mat (t x✝) 1 p ξ (s x✝) (x✝² x✝) = rawM (t x✝) 1 p ξ (s x✝) (x✝² x✝) / 2 ^ Q_up (t x✝) p * gv (t x✝) (p + 1) (x✝² x✝)
    · rw [gv_mat h ht 1]; /-> ⊢ rawM (t x✝) 1 p ξ (s x✝) (x✝² x✝) * gv (t x✝) (p + 1) (x✝² x✝) / 2 ^ (1 * Q_up (t x✝) p) = … -/ ring
    --> a✝² : x✝² ∈ univ;  a✝¹ : x✝¹ ∈ Ico 1 (2 ^ m);  x✝ : Fin m;  a✝ : x✝ ∈ univ
    --> h✝ : ¬x✝¹ / 2 ^ ↑x✝ % 2 = 1
    --> ⊢ gv (t x✝) (p + 1) (s x✝) * 1 (s x✝) (x✝² x✝) = 1 (s x✝) (x✝² x✝) / 1 * gv (t x✝) (p + 1) (x✝² x✝)
    · simp +contextual [Matrix.one_apply]
  --> s : Ix m
  --> ⊢ ((tn fun i => gv (t i) p) * X p) s = (rK t p *ᵥ ((tn fun i => gv (t i) (p + 1)) * Y p (-1))) s
  · simp only [S.3 p hp, Pi.mul_apply, mulVec, dotProduct, mul_sum, ← mul_assoc, tn, rK, kron, of_apply, ← prod_mul_distrib]; congr! 3
    --> a✝¹ : x✝¹ ∈ univ;  x✝ : Fin m;  a✝ : x✝ ∈ univ
    --> ⊢ gv (t x✝) p (s x✝) * (tr (t x✝)).K p (s x✝) (x✝¹ x✝) = rawM (t x✝) 0 p 1 (s x✝) (x✝¹ x✝) * gv (t x✝) (p + 1) (x✝¹ x✝)
    exact (gv_mat h ht 0 _ _ _).trans (by simp)

theorem total {γ out} {init : ℕ → _} {la ε z : ℕ → ℝ} (B : ℕ → Ix m → ℝ) (G : ∀ p < 16, Gain t p (rg t p γ) (la p)) (S : ∀ p < 16, Step t p (rg t p γ) (B p ᵥ* rK t p) (B (p + 1)) (ε p))
    (b : c • B 0 ᵥ* rK t 0 = ∑ r ∈ range n, tn (init r) ᵥ* rK t 0) (n0 : 0 < n) (V : ∀ r < n, Nx.Val (tr <| t ·) γ (init r) out (z r)) :
    |c * B 16 ⬝ᵥ tn (fun i a ↦ gv (t i) 16 a * out i a) - ∑ r ∈ range n, z r| ≤
      |c| * (∏ i, √(∑ a, (gv (t i) 16 a * out i a) ^ 2 / Q_pos 4 (t i) 15 a)) * ∑ p ∈ range 16, ε p / ∏ q ∈ Ico p 16, la q := by
  obtain ⟨X, Y, R, x, -⟩ := V 0 n0; replace R (p hp) := R.raw h ht hp (G p hp)
  --> X : ℕ → Ix m → ℝ;  Y : ℕ → ℝ → Ix m → ℝ;  x : X 16 = fun s => ∏ i, out i (s i)
  --> R : ∀ p < 16, (Ode t p (rg t p γ) fun ξ => (tn fun i => gv (t i) (p + 1)) * Y p ξ) ∧ Y p 1 = X (p + 1) ∧ (tn fun i => gv (t i) p) * X p = rK t p *ᵥ ((tn fun i => gv (t i) (p + 1)) * Y p (-1))
  have o : tn (fun i ↦ gv (t i) 16) * X 16 = tn fun i a ↦ gv (t i) 16 a * out i a := x ▸ funext fun _ ↦ prod_mul_distrib.symm
  have u (r) (l : r ∈ range n) : z r = tn (init r) ⬝ᵥ (tn (fun i ↦ gv (t i) 0) * X 0) := by
    obtain ⟨X', Y', R', x', e⟩ := V r (mem_range.1 l); replace R' (p hp) := R'.raw h ht hp (G p hp)
    --> X' : ℕ → Ix m → ℝ;  Y' : ℕ → ℝ → Ix m → ℝ;  x' : X' 16 = fun s => ∏ i, out i (s i)
    --> e : (fun s => ∏ i, init r i (s i)) ⬝ᵥ X' 0 = z r
    --> R' : ∀ p < 16, (Ode t p (rg t p γ) fun ξ => (tn fun i => gv (t i) (p + 1)) * Y' p ξ) ∧ Y' p 1 = X' (p + 1) ∧ (tn fun i => gv (t i) p) * X' p = rK t p *ᵥ ((tn fun i => gv (t i) (p + 1)) * Y' p (-1))
    have := (ball_all (p := 0) (Y := fun p ξ ↦ tn (fun i ↦ gv (t i) (p + 1)) * Y p ξ - tn (fun i ↦ gv (t i) (p + 1)) * Y' p ξ) h ht G
      (fun p l ↦ have a := (R p l).1; have b := (R' p l).1; ⟨a.1, fun s ↦ (a.2 s).sub (b.2 s), fun ξ x s ↦ ((a.3 ξ x s).sub (b.3 ξ x s)).congr_deriv (by simp [mulVec_sub]; ring)⟩)
      (fun p l ↦ by simp (disch := omega) only [(R _ _).2, (R' _ _).2, mulVec_sub]) le_rfl (by simp [R, R', x, x']) (by simp) _ neg_one_mem).2 fun i ↦ init r i ᵥ* rawM (t i) 0 0 1
    --> this : |(tn fun i => init r i ᵥ* rawM (t i) 0 0 1) ⬝ᵥ ((tn fun i => gv (t i) (0 + 1)) * Y 0 (-1) - (tn fun i => gv (t i) (0 + 1)) * Y' 0 (-1))| ≤ (0 / ∏ q ∈ Ico 0 16, la q) * ∏ i, nv (t i) 0 (init r i ᵥ* rawM (t i) 0 0 1)
    rw [← tn_kron, ← dotProduct_mulVec, mulVec_sub, ← rK, ← (R 0 (by simp)).2.2, ← (R' 0 (by simp)).2.2] at this
    --> this : |tn (init r) ⬝ᵥ ((tn fun i => gv (t i) 0) * X 0 - (tn fun i => gv (t i) 0) * X' 0)| ≤ …
    simp [sub_eq_zero] at this; rw [this, ← e]; /-> this : tn (init r) ⬝ᵥ ((tn fun i => gv (t i) 0) * X 0) = tn (init r) ⬝ᵥ ((tn fun i => gv (t i) 0) * X' 0)  ⊢ (fun s => ∏ i, init r i (s i)) ⬝ᵥ X' 0 = tn (init r) ⬝ᵥ ((tn fun i => gv (t i) 0) * X' 0) -/ simp [dotProduct, tn, gv, Q_gs]
  rw [sum_congr rfl u, ← sum_dotProduct, (R 0 (by simp)).2.2, dotProduct_mulVec, sum_vecMul, ← b, smul_dotProduct, ← dotProduct_mulVec, ← (R 0 (by simp)).2.2, ← o]
  --> ⊢ |c * B 16 ⬝ᵥ ((tn fun i => gv (t i) 16) * X 16) - c • (B 0 ⬝ᵥ ((tn fun i => gv (t i) 0) * X 0))| ≤ …
  grw [smul_eq_mul, ← mul_sub, ← sum_range_sub fun p ↦ B p ⬝ᵥ (tn (fun i ↦ gv (t i) p) * X p), abs_mul, abs_sum_le_sum_abs, mul_assoc, mul_sum _ _ (∏ _, _)]; gcongr with p l
  --> p : ℕ;  l : p ∈ range 16
  --> ⊢ |B (p + 1) ⬝ᵥ ((tn fun i => gv (t i) (p + 1)) * X (p + 1)) - B p ⬝ᵥ ((tn fun i => gv (t i) p) * X p)| ≤ (∏ x, √(∑ a, (gv (t x) 16 a * out x a) ^ 2 / Q_pos 4 (t x) 15 ↑a)) * (ε p / ∏ q ∈ Ico p 16, la q)
  rw [mem_range] at l; rw [(R p l).2.2, ← (R p l).2.1, dotProduct_mulVec, ← mul_comm_div]
  --> l : p < 16
  --> ⊢ |B (p + 1) ⬝ᵥ ((tn fun i => gv (t i) (p + 1)) * Y p 1) - B p ᵥ* rK t p ⬝ᵥ ((tn fun i => gv (t i) (p + 1)) * Y p (-1))| ≤ (… / ∏ q ∈ Ico p 16, la q) * ε p
  refine S p l _ _ (R p l).1 (ball_all h ht G (R · · |>.1) (fun p l ↦ by simp (disch := omega) only [(R _ _).2]) (by cont) (fun V ↦ ?_) l)
  --> V : Fin m → St → ℝ
  --> ⊢ |tn V ⬝ᵥ ((tn fun i => gv (t i) (15 + 1)) * Y 15 1)| ≤ … * ∏ i, √(en 4 (t i) 15 (V i))
  simp only [(R 15 (by simp)).2.1, o, dotProduct, tn, ← prod_mul_distrib]
  --> ⊢ |∑ i, ∏ x, V x (i x) * (gv (t x) 16 (i x) * out x (i x))| ≤ ∏ x, … * √(en 4 (t x) 15 (V x))
  rw [← Fintype.prod_sum fun i a ↦ V i a * (gv (t i) 16 a * out i a), abs_prod]; gcongr; rw [← Real.sqrt_mul (by cont)]
  --> x : Fin m;  a✝ : x ∈ univ  ⊢ |∑ j, V x j * (gv (t x) 16 j * out x j)| ≤ √(… * en 4 (t x) 15 (V x))
  refine Real.abs_le_sqrt (sum_sq_le_sum_mul_sum_of_sq_le_mul _ (by cont) (by cont) fun a _ ↦ ?_)
  --> a : St;  x✝ : a ∈ univ  ⊢ (V x a * (gv (t x) 16 a * out x a)) ^ 2 ≤ … * (ps 4 (t x) 15 a * V x a ^ 2)
  simp [gv, ps]; split_ifs; field_simp; rfl; /-> h✝ : ¬↑a < Q_dim (t x) 16  ⊢ 0 ≤ 0 -/ rfl

end AP.Qx
end
end

section -- Q.Real
/-! The error of collocation on one panel. -/

open MeasureTheory Finset Numerics Matrix

noncomputable section
set_option maxHeartbeats 400000

namespace AP.Qx

variable {m i p g n u : ℕ} {ξ c ε δ ρ K κ Λ : ℝ} {t : Fin m → ℕ} {M : Fin m → Mat} {V V' : Fin m → St → ℝ} {γ : ℕ → ℝ → ℝ} {f : ℝ → ℝ} {F G : ℕ → ℝ}

theorem mj1_eq (x) : Q_mj1 g x = Q_mj g x := ite_eq_right_iff.2 fun h ↦ by rw [Q_mt]; /-> ⊢ Q_mj (7 + 5 * (g / 3 - 2) / 2) (Q_ent (Q_size 0) + (x - Q_ent (Q_size 0))) = Q_mj g x -/ congr 1 <;> omega
def mjM (i p g : ℕ) : Mat := .of fun a b ↦ if b < Q_dim i (p + 1) ∧ Q_lo (Q_col i 1 p b) ≤ a ∧ a < Q_lo (Q_col i 1 p b) + Q_len (Q_col i 1 p b)
  then Q_mj g (Q_ent (Q_col i 1 p b) + (a - Q_lo (Q_col i 1 p b))) else 0

theorem maj_rawM (r : (1 : ℝ) ≤ g / 4) (a b) : Maj (g / 4) (rawM i 1 p · a b) (mjM i p g a b) :=
  .ite ((Maj.sum r fun d _ ↦ (Maj.TN g r (by ring) d).smul _).mono (by push_cast [Q_mj, abs_cf, sum_mul]; gcongr 1; linarith)) (by simpa using Maj.const r 0)
theorem x_nonneg (h : 0 < c) (u b) : 0 ≤ Q_E0.x i p g c u b := by
  rw [Q_E0.x]; simp only [mj1_eq]; refine add_nonneg ?_ (mul_nonneg h.le (sum_nonneg fun a l ↦ have := mem_range.1 l; have := x_nonneg h u a; by cont))
  --> ⊢ 0 ≤ if u = 0 then 1 else Q_E0.x i p g c 0 b
  split_ifs; simp; /-> h✝ : ¬u = 0  ⊢ 0 ≤ Q_E0.x i p g c 0 b -/ exact x_nonneg h 0 b
theorem x_ge (h : 0 < c) (k : ∀ a b, mjM i p g a b ≠ 0 → a.1 < b) (u) (b : St) :
    (if u = 0 then 1 else Q_E0.x i p g c 0 b) + c * ((fun a : St ↦ Q_E0.x i p g c u a) ᵥ* mjM i p g) b ≤ Q_E0.x i p g c u b := by
  rw [Q_E0.x.eq_1 _ _ _ _ u, show range b = {a ∈ range 512 | a < b.1} by grind, sum_filter, sum_range, vecMul, dotProduct]; gcongr _ + _ * ∑ a, ?_
  --> a : St;  a✝ : a ∈ univ
  --> ⊢ Q_E0.x i p g c u ↑a * mjM i p g a b ≤ if ↑a < ↑b then if Q_lo (Q_col i 1 p ↑b) ≤ ↑a ∧ ↑a < Q_lo (Q_col i 1 p ↑b) + Q_len (Q_col i 1 p ↑b) then Q_E0.x i p g c u ↑a * Q_mj1 g (Q_ent (Q_col i 1 p ↑b) + (↑a - Q_lo (Q_col i 1 p ↑b))) else 0 else 0
  have := @x_nonneg i p g c h u a; specialize k a b; simp only [mjM, of_apply, mj1_eq, mul_ite_zero] at k ⊢; split_ifs at k ⊢ <;> first | rfl | simp [not_not.1 (mt k ‹_›)] | omega | cont

theorem super {c : Fin m → ℝ} (h : ∀ i b, V i b + c i * (V' i ᵥ* M i) b ≤ V' i b) (k : κ * ∑ I ∈ Ico 1 (2 ^ m), G I / pI I c ≤ 1) (s)
    (p : 0 ≤ κ ∧ (∀ i, 0 < c i) ∧ (∀ i a, 0 ≤ V i a) ∧ (∀ i a, 0 ≤ V' i a) ∧ (∀ i a b, 0 ≤ M i a b) ∧ ∀ I ∈ Ico 1 (2 ^ m), 0 ≤ G I := by cont) :
    tn V s + κ * (tn V' ᵥ* genM G M) s ≤ tn V' s := by
  obtain ⟨_, _, a, _, _, _⟩ := p
  --> left✝³ : 0 ≤ κ;  left✝² : ∀ (i : Fin m), 0 < c i;  a : ∀ (i : Fin m) (a : St), 0 ≤ V i a
  --> left✝¹ : ∀ (i : Fin m) (a : St), 0 ≤ V' i a;  left✝ : ∀ (i : Fin m) (a b : St), 0 ≤ M i a b
  --> right✝ : ∀ I ∈ Ico 1 (2 ^ m), 0 ≤ G I
  have b (i b) : 0 ≤ c i * (V' i ᵥ* M i) b := by simp only [vecMul, dotProduct]; /-> ⊢ 0 ≤ c i * ∑ x, V' i x * M i x b -/ cont
  have e (i s) : V i s ≤ V' i s := le_of_add_le_of_nonneg_left (h i s) (b i s)
  have : 0 ≤ tn V' s - tn V s := by grw [tn, tn, e, sub_self]
  grw [← le_sub_iff_add_le', ← one_mul (_ - _), ← k, tn_genM, Finset.sum_apply, mul_assoc, sum_mul]; gcongr with I l
  --> I : ℕ;  l : I ∈ Ico 1 (2 ^ m)
  --> ⊢ (G I • tn fun i => V' i ᵥ* sel I M i) s ≤ G I / pI I c * (tn V' s - tn V s)
  rw [Pi.smul_apply, smul_eq_mul, mul_comm_div]; gcongr; obtain ⟨i, l⟩ := exists_bit l
  --> i : Fin m;  l : I / 2 ^ ↑i % 2 = 1  ⊢ tn (fun i => V' i ᵥ* sel I M i) s ≤ (tn V' s - tn V s) / pI I c
  rw [le_div_iff₀' (by cont), le_sub_iff_add_le', ← one_mul (tn V' s), pI, tn, tn, ← prod_mul_distrib]
  --> ⊢ ∏ i, V i (s i) + ∏ x, (if I / 2 ^ ↑x % 2 = 1 then c x else 1) * (V' x ᵥ* sel I M x) (s x) ≤ 1 * tn V' s
  refine prod_two {i} (fun i ↦ ⟨e .., ?_⟩) (by simp [sel, l, h]) ⟨by cont, fun i ↦ ?_⟩ <;> unfold sel <;> split_ifs <;> simp [*, le_of_add_le_of_nonneg_right (h _ _)]

theorem Maj.dot {ι} [Fintype ι] {L Y : ℝ → ι → ℝ} {A B : ι → ℝ} (r : 1 ≤ ρ) (h : ∀ s, Maj ρ (L · s) (A s)) (k : ∀ s, A s ≠ 0 → Maj ρ (Y · s) (B s))
    (c : ∀ s, Continuous (Y · s) := by cont) : Maj ρ (fun ξ ↦ L ξ ⬝ᵥ Y ξ) (A ⬝ᵥ B) := sum r fun s _ ↦ if e : A s = 0 then
  ((const r 0).mono (by simp [e])).congr_on (fun _ x ↦ by simp [abs_nonpos_iff.1 (e ▸ (h s).le x)]) ((h s).2.mul (c s)) else (h s).mul (k s e)

theorem exists_fix (L : Matrix (Ix m) (Ix m) ℝ) (h : ∀ s s', L s s' ≠ 0 → rk s' < rk s) (y : Ix m → ℝ) (κ) : ∃ B : Ix m → ℝ, ∀ s, B s = y s + κ * (L *ᵥ B) s := by
  suffices ∀ n, ∃ B : Ix m → ℝ, ∀ s, rk s < n → B s = y s + κ * (L *ᵥ B) s from (Finite.exists_le (@rk m · + 1)).elim fun n k ↦ (this n).imp fun _ e s ↦ e s (k s)
  --> ⊢ ∀ (n : ℕ), ∃ B, ∀ (s : Ix m), rk s < n → B s = y s + κ * (L *ᵥ B) s
  refine Nat.rec (by simp) fun n ⟨B, e⟩ ↦ ⟨fun s ↦ y s + κ * (L *ᵥ B) s, fun s k ↦ ?_⟩
  --> n : ℕ;  x✝ : ∃ B, ∀ (s : Ix m), rk s < n → B s = y s + κ * (L *ᵥ B) s;  B : Ix m → ℝ
  --> e : ∀ (s : Ix m), rk s < n → B s = y s + κ * (L *ᵥ B) s;  s : Ix m;  k : rk s < n.succ
  --> ⊢ (fun s => y s + κ * (L *ᵥ B) s) s = y s + κ * (L *ᵥ fun s => y s + κ * (L *ᵥ B) s) s
  dsimp only; congr 2; /-> ⊢ (L *ᵥ B) s = (L *ᵥ fun s => y s + κ * (L *ᵥ B) s) s -/ exact sum_congr rfl fun s' _ ↦ mul_eq_mul_left_iff.2 (or_iff_not_imp_right.2 fun l ↦ e _ (by grind))

theorem Maj.lag (h : Maj ρ f K) (k : ∀ b ∈ range n, |F b - f (Q_x n b)| ≤ δ) {φ : ℕ → ℝ → ℝ} (w : ∀ e, Maj ρ (φ e) (G e)) (u : ∀ e, G e ≤ κ * ρ ^ e) (p : 0 ≤ δ ∧ 0 ≤ κ ∧ κ ≤ Λ)
    (a : ∑ e ∈ range n, (∑ b ∈ range n, |Q_lag n b e|) * ρ ^ e ≤ c) (b : c ≤ ρ ^ 256)
    (d : ∀ d < 256, ∑ e ∈ range n, |∑ b ∈ range n, Q_x n b ^ d / Q_den n b * Q_quo n b e| * G e ≤ Λ * ρ ^ d) :
    Maj ρ (fun ξ ↦ ∑ b ∈ range n, (∑ e ∈ range n, Q_quo n b e * φ e ξ) / Q_den n b * F b) (Λ * K + κ * (δ * c)) := by
  have r := h.1; have _ := p.2.1; have _ (e) := (w e).nonneg
  --> r : 1 ≤ ρ;  x✝¹ : 0 ≤ κ;  x✝ : ∀ (e : ℕ), 0 ≤ G e
  have s {F : ℕ → ℝ} {δ} (k : ∀ b ∈ range n, |F b| ≤ δ) (_ : 0 ≤ δ) : ∑ e ∈ range n, |∑ b ∈ range n, Q_lag n b e * F b| * G e ≤ κ * (δ * c) := by
    grw [← a, abs_sum_le_sum_abs, u]; simp only [mul_sum, sum_mul]; gcongr 2 with e _ b l; grw [abs_mul, k b l]; /-> e : ℕ;  a✝ : e ∈ range n;  b : ℕ;  l : b ∈ range n  ⊢ |Q_lag n b e| * δ * (κ * ρ ^ e) ≤ κ * (δ * (|Q_lag n b e| * ρ ^ e)) -/ linarith
  refine ((sum (s := range n) r fun e _ ↦ (w e).smul (∑ b ∈ range n, Q_lag n b e * f (Q_x n b) + ∑ b ∈ range n, Q_lag n b e * (F b - f (Q_x n b)))).mono ?_).congr fun ξ ↦ ?_
  swap; simp only [← sum_add_distrib, sum_mul, sum_div, Q_lag]; rw [sum_comm]; congr! 2; /-> ξ : ℝ;  a✝¹ : x✝¹ ∈ range n;  a✝ : x✝ ∈ range n  ⊢ Q_quo n x✝ x✝¹ * φ x✝¹ ξ / Q_den n x✝ * F x✝ = (Q_quo n x✝ x✝¹ / Q_den n x✝ * f (Q_x n x✝) + Q_quo n x✝ x✝¹ / Q_den n x✝ * (F x✝ - f (Q_x n x✝))) * φ x✝¹ ξ -/ ring
  --> ⊢ ∑ i ∈ range n, |∑ b ∈ range n, Q_lag n b i * f (Q_x n b) + ∑ b ∈ range n, Q_lag n b i * (F b - f (Q_x n b))| * G i ≤ Λ * K + κ * (δ * c)
  grw [abs_add_le, ← s k p.1]; simp only [add_mul, sum_add_distrib]; gcongr ?_ + _
  --> ⊢ ∑ x ∈ range n, |∑ b ∈ range n, Q_lag n b x * f (Q_x n b)| * G x ≤ Λ * K
  refine .trans ?_ (le_of_abs_le (h.lin (.sum (s := range n) fun e _ ↦ (Lin.sum (s := range n) fun b _ ↦ (Lin.eval (node_mem n b)).mul (Q_lag n b e)).mul
    (if 0 ≤ ∑ b ∈ range n, Q_lag n b e * f (Q_x n b) then G e else -G e)) fun i ↦ ?_))
  --> ⊢ … ≤ ∑ i ∈ range n, (if 0 ≤ ∑ b ∈ range n, Q_lag n b i * f (Q_x n b) then G i else -G i) * ∑ i_1 ∈ range n, Q_lag n i_1 i * f (Q_x n i_1)
  · gcongr 1; rw [abs_eq_max_neg, max_def', mul_comm]; /-> x : ℕ;  a✝ : x ∈ range n  ⊢ (G x * if -… ≤ ∑ b ∈ range n, Q_lag n b x * f (Q_x n b) then ∑ b ∈ range n, Q_lag n b x * f (Q_x n b) else -∑ b ∈ range n, Q_lag n b x * f (Q_x n b)) ≤ (if 0 ≤ ∑ b ∈ range n, Q_lag n b x * f (Q_x n b) then G x else -G x) * ∑ i ∈ range n, Q_lag n i x * f (Q_x n i) -/ simp
  --> i : ℕ
  --> ⊢ |∑ i_1 ∈ range n, (if 0 ≤ ∑ b ∈ range n, Q_lag n b i_1 * f (Q_x n b) then G i_1 else -G i_1) * ∑ i_2 ∈ range n, Q_lag n i_2 i_1 * (fun x => x ^ i) (Q_x n i_2)| ≤ Λ * ρ ^ i
  grw [abs_sum_le_sum_abs]; isimp [abs_mul, abs_ite, abs_neg, ite_self, abs_of_nonneg, mul_comm (G _)]
  --> ⊢ ∑ x ∈ range n, |∑ x_1 ∈ range n, Q_lag n x_1 x * Q_x n x_1 ^ i| * G x ≤ Λ * ρ ^ i
  obtain l | l := lt_or_ge i 256
  --> l : i < 256
  · simpa only [Q_lag, div_mul_comm] using d i l
  --> l : 256 ≤ i
  · grw [s (fun _ _ ↦ abs_pow_le (node_mem ..)) zero_le_one, one_mul, b, l, p.2.2]

theorem step0 (h : Facts) (ht : ∀ i, t i < 4096) (hp : p < 16) (l : 5 ≤ g ∧ g < 13 ∧ n ≤ Q_nmax g) (c : Fin m → ℝ) (A : Ix m → ℝ) (F R : ℕ → Ix m → ℝ)
    (pos : (∀ i, 0 < c i) ∧ 0 ≤ δ ∧ 0 ≤ ε) (hγ : ∀ I ∈ Ico 1 (2 ^ m), Maj (g / 4) (γ I) (G I)) (hc : Q_cj g * ∑ I ∈ Ico 1 (2 ^ m), G I / pI I c ≤ 1) (hA : ∀ s, |A s| ≤ 3)
    (hR : ∀ b < n, R b = F b - (A + ∑ c ∈ range n, Q_cum n b c • F c) ᵥ* rL t p γ (Q_x n b) ∧ Small t p (R b) ε ∧ ∀ s, |R b s| ≤ δ ∧ |F b s| ≤ 3) :
    Step t p γ A (A + ∑ c ∈ range n, Q_cum n n c • F c) (2.001 * (ε + 3e-19 * ∏ i, Q_Y (t i) p) + Q_qerr g n δ (Q_eps n (g / 4)) * ∏ i, Q_E0 (t i) p g (c i)) := by
  intro κ Y o b; obtain ⟨c0, δ0, _⟩ := pos; have := (b 1 one_mem).1; have := o.2
  --> κ : ℝ;  Y : ℝ → Ix m → ℝ;  o : Ode t p γ Y;  b : ∀ ξ ∈ Iv, Ball t p κ (Y ξ)
  --> c0 : ∀ (i : Fin m), 0 < c i;  δ0 : 0 ≤ δ;  right✝ : 0 ≤ ε;  this✝ : 0 ≤ κ
  --> this : ∀ (s : Ix m), Continuous fun x => Y x s  ⊢ |… ⬝ᵥ Y 1 - A ⬝ᵥ Y (-1)| ≤ κ * …
  have r : (1 : ℝ) ≤ g / 4 := by grw [← l.1]; /-> ⊢ 1 ≤ ↑5 / 4 -/ norm_num
  obtain ⟨a, w, -, d⟩ := (facts_Q_GCheck h).1 n (by grind [Q_nmax])
  --> a : Q_lags n = 1;  w : ∑ b ∈ range n, |Q_w n b| ≤ 2.001
  --> d : ∀ a < n, ∑ b ∈ range n, |Q_Lag n b (Q_x n a) - ↑(if a = b then 1 else 0)| ≤ 1e-19
  obtain ⟨a1, a2, a3⟩ := ((one_ne_zero.ite_eq_left_iff.1 a g l.2.1).resolve_left (by omega)).resolve_left (by omega)
  --> a1 : ∑ e ∈ range n, (∑ b ∈ range n, |Q_lag n b e|) * (fun g e => (↑g / 4) ^ e) g e ≤ Q_Lam1 g n
  --> a2 : Q_Lam1 g n ≤ (fun g e => (↑g / 4) ^ e) g 256
  --> a3 : ∀ d < 256, ∑ e ∈ range n, (fun d e => |∑ b ∈ range n, (fun b d => Q_x n b ^ d / Q_den n b) b d * Q_quo n b e|) d e * (fun g e => (↑g / 4) ^ e) g e ≤ Q_Lam g n * (fun g e => (↑g / 4) ^ e) g d ∧ ∑ e ∈ range n, (fun d e => |∑ b ∈ range n, (fun b d => Q_x n b ^ d / Q_den n b) b d * Q_quo n b e|) d e * (((fun g e => (↑g / 4) ^ e) g (e + 1) + 1) / (↑e + 1)) ≤ Q_cj g * (fun g e => (↑g / 4) ^ e) g d
  have tri (i a b) (e : mjM (t i) p g a b ≠ 0) : a.1 < b := have ⟨u, v⟩ := (ite_ne_right_iff.1 e).1; v.2.trans_le ((((facts_Q_Check h).1 _ (ht i)).2.2.2 p hp).2 1 one_lt_two b u).2.2
  have _ (I l) := (hγ I l).nonneg; have _ (i) := @x_nonneg (t i) p g _ (c0 i); have _ (i a b) : 0 ≤ mjM (t i) p g a b := by rw [mjM, of_apply]; /-> x✝¹ : ∀ I ∈ Ico 1 (2 ^ m), 0 ≤ G I;  x✝ : ∀ (i : Fin m) (u b : ℕ), 0 ≤ Q_E0.x (t i) p g (c i) u b  ⊢ 0 ≤ if ↑b < Q_dim (t i) (p + 1) ∧ Q_lo (Q_col (t i) 1 p ↑b) ≤ ↑a ∧ ↑a < Q_lo (Q_col (t i) 1 p ↑b) + Q_len (Q_col (t i) 1 p ↑b) then Q_mj g (Q_ent (Q_col (t i) 1 p ↑b) + (↑a - Q_lo (Q_col (t i) 1 p ↑b))) else 0 -/ cont
  have x0 (s) := super (fun i ↦ x_ge (c0 i) (tri i) 0) hc s; have x1 (s) := super (fun i ↦ x_ge (c0 i) (tri i) 1) hc s
  --> x0 : ∀ (s : Ix m), tn (fun i b => if 0 = 0 then 1 else Q_E0.x (t i) p g (c i) 0 ↑b) s + Q_cj g * ((tn fun i a => Q_E0.x (t i) p g (c i) 0 ↑a) ᵥ* genM G fun i => mjM (t i) p g) s ≤ tn (fun i a => Q_E0.x (t i) p g (c i) 0 ↑a) s
  --> x1 : ∀ (s : Ix m), tn (fun i b => if 1 = 0 then 1 else Q_E0.x (t i) p g (c i) 0 ↑b) s + Q_cj g * ((tn fun i a => Q_E0.x (t i) p g (c i) 1 ↑a) ᵥ* genM G fun i => mjM (t i) p g) s ≤ tn (fun i a => Q_E0.x (t i) p g (c i) 1 ↑a) s
  have L (s s') : Maj (g / 4) (rL t p γ · s s') (genM G (fun i ↦ mjM (t i) p g) s s') := by
    simp only [rL, genM, Matrix.sum_apply, Matrix.smul_apply, kron, of_apply]; refine .sum r fun I l ↦ (hγ I l).mul (.prod r fun i _ ↦ ?_)
    --> I : ℕ;  l : I ∈ Ico 1 (2 ^ m);  i : Fin m;  x✝ : i ∈ univ
    --> ⊢ Maj (↑g / 4) (fun x => sel I (fun i => rawM (t i) 1 p x) i (s i) (s' i)) (sel I (fun i => mjM (t i) p g) i (s i) (s' i))
    unfold sel; split_ifs; /-> h✝ : I / 2 ^ ↑i % 2 = 1  ⊢ Maj (↑g / 4) (fun x => (fun i => rawM (t i) 1 p x) i (s i) (s' i)) ((fun i => mjM (t i) p g) i (s i) (s' i)) -/ exacts [maj_rawM r _ _, (Maj.const r _).mono (by simp [Matrix.one_apply, abs_ite])]
  replace tri (s s') (e : genM G (fun i ↦ mjM (t i) p g) s s' ≠ 0) : rk s' < rk s := by
    rw [genM, Matrix.sum_apply] at e; obtain ⟨I, l, e⟩ := exists_ne_zero_of_sum_ne_zero e; /-> e✝ : ∑ c ∈ Ico 1 (2 ^ m), (G c • kron (sel c fun i => mjM (t i) p g)) s s' ≠ 0;  I : ℕ;  l : I ∈ Ico 1 (2 ^ m);  e : (G I • kron (sel I fun i => mjM (t i) p g)) s s' ≠ 0 -/ exact rk_lt l tri (right_ne_zero_of_mul e)
  have y (f : Fin m → ℕ → ℝ) : ∏ i, ∑ b ∈ range (Q_dim (t i) (p + 1)), f i b * Q_pos 2 (t i) p b = tn (f · ·) ⬝ᵥ tn fun i ↦ ps 2 (t i) p := by
    simp only [sum_dim h ⟨ht _, Nat.succ_lt_succ hp⟩, Fintype.prod_sum, dotProduct, tn, ← prod_mul_distrib, ps, mul_ite_zero]
  simp only [Q_E0, y]; simp [tn.eq_1 fun _ _ ↦ 1] at x0 x1
  --> x0 : ∀ (s : Ix m), 1 + … ≤ …
  --> x1 : ∀ (s : Ix m), tn (fun i b => Q_E0.x (t i) p g (c i) 0 ↑b) s + … ≤ …
  --> ⊢ … ≤ κ * (… + Q_qerr g n δ (Q_eps n (↑g / 4)) * (tn fun x1 x2 => Q_E0.x (t x1) p g (c x1) 1 ↑x2) ⬝ᵥ tn fun i => ps 2 (t i) p)
  have xp (u s) : 0 ≤ tn (fun i a ↦ Q_E0.x (t i) p g (c i) u a) s := by cont
  generalize genM G _ = N, e : tn (fun i a ↦ Q_E0.x (t i) p g (c i) 0 a) = x at *; replace xp := e ▸ xp 0
  --> N : Matrix (Ix m) (Ix m) ℝ;  x : Ix m → ℝ;  e : (tn fun i a => Q_E0.x (t i) p g (c i) 0 ↑a) = x
  --> L : ∀ (s s' : Ix m), Maj (↑g / 4) (fun x => rL t p γ x s s') (N s s')
  --> tri : ∀ (s s' : Ix m), N s s' ≠ 0 → rk s' < rk s;  x0 : ∀ (s : Ix m), 1 + Q_cj g * (x ᵥ* N) s ≤ x s
  --> x1 : ∀ (s : Ix m), x s + Q_cj g * (… ᵥ* N) s ≤ …;  xp : ∀ (s : Ix m), 0 ≤ x s
  obtain ⟨B, hB⟩ := exists_fix N tri (κ * tn (fun i ↦ ps 2 (t i) p) ·) (Q_cj g)
  --> B : Ix m → ℝ;  hB : ∀ (s : Ix m), B s = κ * tn (fun i => ps 2 (t i) p) s + Q_cj g * (N *ᵥ B) s
  have mY (s) : Maj (g / 4) (Y · s) (B s) := by
    induction s using (measure rk).wf.induction with | _ s i => ?_
    --> i : ∀ (y : Ix m), WellFoundedRelation.rel y s → Maj (↑g / 4) (fun x => Y x y) (B y)
    have k := Maj.dot r (L s) fun s' e ↦ i s' (tri _ _ e)
    --> k : Maj (↑g / 4) (fun ξ => rL t p γ ξ s ⬝ᵥ Y ξ) (N s ⬝ᵥ B)
    refine (((Maj.const r (Y 1 s)).add k.primR).mono ?_).congr_on fun ξ x ↦ ?_
    --> ⊢ |Y 1 s| + (↑g / 4 + 1) * N s ⬝ᵥ B ≤ B s
    · have := k.nonneg; rw [hB, Q_cj]; gcongr; simpa [Pi.single_apply, abs_ite] using Small.of_le h ht hp (Pi.single s 1) _ _ (b 1 one_mem); norm_num; /-> this : 0 ≤ N s ⬝ᵥ B  ⊢ N s ⬝ᵥ B ≤ (N *ᵥ B) s -/ rfl
    --> e : (tn fun i a => Q_E0.x (t i) p g (c i) 0 ↑a) = x✝
    --> x0 : ∀ (s : Ix m), 1 + Q_cj g * (x✝ ᵥ* N) s ≤ x✝ s;  x1 : ∀ (s : Ix m), x✝ s + … ≤ …
    --> xp : ∀ (s : Ix m), 0 ≤ x✝ s;  ξ : ℝ;  x : ξ ∈ Iv
    --> ⊢ Y ξ s = Y 1 s + ∫ (y : ℝ) in ξ..1, rL t p γ y s ⬝ᵥ Y y
    · have := o.ftc (fun _ ↦ Pi.single s 1) (fun _ _ ↦ 0) (fun _ _ ↦ hasDerivAt_const ..) x; simp [← Pi.zero_def, row] at this; /-> this : -∫ (x : ℝ) in ξ..1, rL t p γ x s ⬝ᵥ Y x = Y 1 s - Y ξ s -/ linarith
  let T (ξ s) := A s + ∑ b ∈ range n, Q_Cum n b ξ * F b s
  have res (s) (b) (l : b ∈ range n) : R b s = F b s - (T (Q_x n b) ᵥ* rL t p γ (Q_x n b)) s := by rw [(hR b (mem_range.1 l)).1, Pi.sub_apply]; congr 2; ext; /-> ⊢ (A + ∑ c ∈ range n, Q_cum n b c • F c) x✝ = T (Q_x n b) x✝ -/ simp [T, Q_cum]
  have le (s b l) := res s b l ▸ ((hR b (mem_range.1 l)).2.2 s).1
  --> le : ∀ (s : Ix m), ∀ b ∈ range n, |F b s - (T (Q_x n b) ᵥ* rL t p γ (Q_x n b)) s| ≤ δ
  have TL (s) (i : ∀ s', N s' s ≠ 0 → Maj (g / 4) (T · s') (((3 + Q_cj g * (δ * Q_Lam1 g n)) • x) s')) :
      Maj (g / 4) (fun ξ ↦ (T ξ ᵥ* rL t p γ ξ) s) ((3 + Q_cj g * (δ * Q_Lam1 g n)) * (x ᵥ* N) s) :=
    ((Maj.dot r (L · s) i).congr fun _ ↦ dotProduct_comm ..).mono (by rw [dotProduct_comm, smul_dotProduct]; /-> s : Ix m;  i : ∀ (s' : Ix m), N s' s ≠ 0 → Maj (↑g / 4) (fun x => T x s') (((3 + Q_cj g * (δ * Q_Lam1 g n)) • x) s')  ⊢ (3 + Q_cj g * (δ * Q_Lam1 g n)) • (x ⬝ᵥ fun x => N x s) ≤ (3 + Q_cj g * (δ * Q_Lam1 g n)) * (x ᵥ* N) s -/ rfl)
  have mT (s) : Maj (g / 4) (T · s) ((3 + Q_cj g * (δ * Q_Lam1 g n)) * x s) := by
    induction s using (Finite.wellFounded_of_trans_of_irrefl (InvImage (· > ·) (@rk m))).induction with | _ s i => ?_
    --> i : ∀ (y : Ix m), InvImage (fun x1 x2 => x1 > x2) rk y s → Maj (↑g / 4) (fun x => T x y) ((3 + Q_cj g * (δ * Q_Lam1 g n)) * x y)
    refine ((Maj.const r _).add ((TL s fun s' e ↦ i s' (tri _ _ e)).lag (le s) (fun e ↦ ?_) (fun e ↦ ?_) ⟨δ0, by cont, le_rfl⟩ a1 a2 (a3 · · |>.2))).mono ?_
    --> e : ℕ  ⊢ Maj (↑g / 4) (Q_prim e) (((fun g e => (↑g / 4) ^ e) g (e + 1) + 1) / (↑e + 1))
    · unfold Q_prim; maj; simp; /-> ⊢ ((↑g / 4) ^ (e + 1) + 1) / |↑e + 1| ≤ ((↑g / 4) ^ (e + 1) + 1) / (↑e + 1) -/ norm_cast
    --> e : ℕ  ⊢ ((fun g e => (↑g / 4) ^ e) g (e + 1) + 1) / (↑e + 1) ≤ Q_cj g * (↑g / 4) ^ e
    · dsimp only; grw [div_le_self (by cont) (by simp), Q_cj]; /-> ⊢ (↑g / 4) ^ (e + 1) + 1 ≤ (↑g / 4 + 1.001) * (↑g / 4) ^ e -/ linear_combination 1.001 * one_le_pow₀ (n := e) r
    --> ⊢ |A s| + (Q_cj g * ((3 + Q_cj g * (δ * Q_Lam1 g n)) * (x ᵥ* N) s) + Q_cj g * (δ * Q_Lam1 g n)) ≤ (3 + Q_cj g * (δ * Q_Lam1 g n)) * x s
    · grw [hA, ← x0 s]; /-> ⊢ 3 + … ≤ (3 + Q_cj g * (δ * Q_Lam1 g n)) * (1 + Q_cj g * (x ᵥ* N) s) -/ linarith
  have mF (s) := (TL s fun s _ ↦ mT s).lag (κ := 1) (Λ := Q_Lam g n) (le s) (Maj.var r).pow (by simp) ⟨δ0, by simp, le_add_of_le_of_nonneg (by norm_num) (by cont)⟩ a1 a2 (a3 · · |>.1)
  --> mF : ∀ (s : Ix m), Maj (↑g / 4) (fun ξ => ∑ b ∈ range n, (∑ e ∈ range n, Q_quo n b e * ξ ^ e) / Q_den n b * F b s) (Q_Lam g n * ((3 + Q_cj g * (δ * Q_Lam1 g n)) * (x ᵥ* N) s) + 1 * (δ * Q_Lam1 g n))
  have q := (Maj.sum (s := univ) r fun s _ ↦ ((mF s).sub (TL s fun s _ ↦ mT s)).mul (mY s)).gauss n
  erw [o.ftc T (fun ξ s ↦ ∑ b ∈ range n, Q_Lag n b ξ * F b s) (fun s ξ ↦ .const_add _ <| .fun_sum fun b _ ↦ .mul_const (.div_const (.fun_sum fun e _ ↦ .const_mul _ <|
    (((hasDerivAt_pow _ ξ).sub_const _).div_const _).congr_deriv (by simp; field_simp)) _) _) neg_one_mem, show T (-1) = A by simp [T, Q_Cum, Q_prim],
    show T 1 = A + ∑ c ∈ range n, Q_cum n n c • F c by ext; simp [T, Q_cum, Q_x]] at q
  --> q : |∑ b ∈ range n, Q_w n b * ∑ i, (∑ b_1 ∈ range n, (∑ e ∈ range n, Q_quo n b_1 e * Q_x n b ^ e) / Q_den n b_1 * F b_1 i - (T (Q_x n b) ᵥ* rL t p γ (Q_x n b)) i) * Y (Q_x n b) i - ((A + ∑ c ∈ range n, Q_cum n n c • F c) ⬝ᵥ Y 1 - A ⬝ᵥ Y (-1))| ≤ Q_eps n (↑g / 4) * ∑ i, (Q_Lam g n * ((3 + Q_cj g * (δ * Q_Lam1 g n)) * (x ᵥ* N) i) + 1 * (δ * Q_Lam1 g n) + (3 + Q_cj g * (δ * Q_Lam1 g n)) * (x ᵥ* N) i) * B i
  grw [abs_sub_comm, ← abs_sub_abs_le_abs_sub, sub_le_iff_le_add'] at q; grw [q, mul_add κ]; gcongr ?_ + ?_
  --> q : |… - A ⬝ᵥ Y (-1)| ≤ |∑ b ∈ range n, Q_w n b * ∑ i, (∑ b_1 ∈ range n, (∑ e ∈ range n, Q_quo n b_1 e * Q_x n b ^ e) / Q_den n b_1 * F b_1 i - (T (Q_x n b) ᵥ* rL t p γ (Q_x n b)) i) * Y (Q_x n b) i| + …
  --> ⊢ |∑ b ∈ range n, Q_w n b * ∑ i, (∑ b_1 ∈ range n, (∑ e ∈ range n, Q_quo n b_1 e * Q_x n b ^ e) / Q_den n b_1 * F b_1 i - (T (Q_x n b) ᵥ* rL t p γ (Q_x n b)) i) * Y (Q_x n b) i| ≤ κ * (2.001 * (ε + 3e-19 * ∏ i, Q_Y (t i) p))
  · grw [← w, abs_sum_le_sum_abs, mul_left_comm, sum_mul]; gcongr with a l; rw [abs_mul]; gcongr; have k := mem_range.1 l
    --> a : ℕ;  l : a ∈ range n;  k : a < n
    --> ⊢ |∑ i, (∑ b ∈ range n, (∑ e ∈ range n, Q_quo n b e * Q_x n a ^ e) / Q_den n b * F b i - (T (Q_x n a) ᵥ* rL t p γ (Q_x n a)) i) * Y (Q_x n a) i| ≤ κ * (ε + 3e-19 * ∏ i, Q_Y (t i) p)
    refine .trans (le_of_eq ?_) (((hR a k).2.1.add (.sum (s := range n) fun b _ ↦ (Small.of_le h ht hp (F b)).smul (Q_Lag n b (Q_x n a) - if a = b then 1 else 0))).mono ?_ _ _ (b _ (node_mem n a)))
    --> ⊢ … = |(R a + ∑ i ∈ range n, (Q_Lag n i (Q_x n a) - if a = i then 1 else 0) • F i) ⬝ᵥ Y (Q_x n a)|
    · unfold dotProduct; congr! 3; /-> x✝ : Ix m;  a✝ : x✝ ∈ univ  ⊢ ∑ b ∈ range n, … * F b x✝ - (T (Q_x n a) ᵥ* rL t p γ (Q_x n a)) x✝ = … x✝ -/ simp [res _ a l, sub_mul, k, Q_Lag]
    --> ⊢ ε + ∑ i ∈ range n, |Q_Lag n i (Q_x n a) - if a = i then 1 else 0| * ∑ s, |F i s| * tn (fun i => ps 2 (t i) p) s ≤ ε + 3e-19 * ∏ i, Q_Y (t i) p
    have := y fun _ _ ↦ 1; simp [dotProduct, tn.eq_1 fun _ _ ↦ 1] at this; push_cast at d
    --> this : ∏ x, ∑ x_1 ∈ range (Q_dim (t x) (p + 1)), Q_pos 2 (t x) p x_1 = ∑ x, tn (fun i => ps 2 (t i) p) x
    --> d : ∀ a < n, ∑ x ∈ range n, |Q_Lag n x (Q_x n a) - if a = x then 1 else 0| ≤ 1e-19
    simp only [Q_Y, this]; grw [show (3e-19 : ℝ) = 1e-19 * 3 by norm_num, ← d a k, mul_assoc, sum_mul, mul_sum]; gcongr with b l s; /-> b : ℕ;  l : b ∈ range n;  s : Ix m;  a✝ : s ∈ univ  ⊢ |F b s| ≤ 3 -/ exact ((hR b (mem_range.1 l)).2.2 s).2
  --> q : |… - A ⬝ᵥ Y (-1)| ≤ |∑ b ∈ range n, Q_w n b * ∑ i, (∑ b_1 ∈ range n, (∑ e ∈ range n, Q_quo n b_1 e * Q_x n b ^ e) / Q_den n b_1 * F b_1 i - (T (Q_x n b) ᵥ* rL t p γ (Q_x n b)) i) * Y (Q_x n b) i| + …
  --> ⊢ Q_eps n (↑g / 4) * ∑ i, (Q_Lam g n * ((3 + Q_cj g * (δ * Q_Lam1 g n)) * (x ᵥ* N) i) + 1 * (δ * Q_Lam1 g n) + (3 + Q_cj g * (δ * Q_Lam1 g n)) * (x ᵥ* N) i) * B i ≤ κ * (Q_qerr g n δ (Q_eps n (↑g / 4)) * …)
  have _ (s) := (mY s).nonneg
  --> x✝ : ∀ (s : Ix m), 0 ≤ B s
  have : x ⬝ᵥ B ≤ κ * tn (fun i a ↦ Q_E0.x (t i) p g (c i) 1 a) ⬝ᵥ tn fun i ↦ ps 2 (t i) p := by
    generalize tn (fun i a ↦ Q_E0.x (t i) p g (c i) 1 a) = z at *
    --> z : Ix m → ℝ;  x1 : ∀ (s : Ix m), x s + Q_cj g * (z ᵥ* N) s ≤ z s
    --> ⊢ x ⬝ᵥ B ≤ κ * z ⬝ᵥ tn fun i => ps 2 (t i) p
    have u : (x + Q_cj g • z ᵥ* N) ⬝ᵥ B ≤ z ⬝ᵥ (κ • tn (fun i ↦ ps 2 (t i) p) + Q_cj g • N *ᵥ B) := sum_le_sum fun s _ ↦ by dsimp; /-> s : Ix m;  x✝ : s ∈ univ  ⊢ (x s + Q_cj g * (z ᵥ* N) s) * B s ≤ z s * (κ * tn (fun i => ps 2 (t i) p) s + Q_cj g * (N *ᵥ B) s) -/ grw [x1, ← hB]
    simpa [dotProduct_mulVec] using u
  grw [mul_left_comm κ, ← this, Q_qerr, mul_assoc, mul_assoc, dotProduct, mul_sum _ _ (3 + _), mul_sum _ _ (_ / _)]; gcongr _ * ∑ s, ?_
  --> s : Ix m;  a✝ : s ∈ univ
  --> ⊢ (Q_Lam g n * ((3 + Q_cj g * (δ * Q_Lam1 g n)) * (x ᵥ* N) s) + 1 * (δ * Q_Lam1 g n) + (3 + Q_cj g * (δ * Q_Lam1 g n)) * (x ᵥ* N) s) * B s ≤ (Q_Lam g n + 1) / Q_cj g * ((3 + Q_cj g * (δ * Q_Lam1 g n)) * (x s * B s))
  grw [← x0 s, ← mul_assoc _ _ (B s), ← mul_assoc _ _ (B s)]; gcongr ?_ * _; rw [div_mul_eq_mul_div, le_div_iff₀ (by cont)]
  --> ⊢ … * Q_cj g ≤ (Q_Lam g n + 1) * ((3 + Q_cj g * (δ * Q_Lam1 g n)) * (1 + Q_cj g * (x ᵥ* N) s))
  linarith only [show 0 ≤ Q_Lam g n * (3 + Q_cj g * (δ * Q_Lam1 g n)) by cont]
theorem x_mono {c'} (h : 0 < c) (k : c ≤ c') (u b) : Q_E0.x i p g c u b ≤ Q_E0.x i p g c' u b := by
  have := @x_nonneg i p g c h; have := h.trans_le k; rw [Q_E0.x, Q_E0.x.eq_1 _ _ _ c']; gcongr ?_ + ?_ * ∑ _ ∈ _, ?_ with a l
  --> this✝ : ∀ (u b : ℕ), 0 ≤ Q_E0.x i p g c u b;  this : 0 < c'
  --> ⊢ (if u = 0 then 1 else Q_E0.x i p g c 0 b) ≤ if u = 0 then 1 else Q_E0.x i p g c' 0 b
  · split; rfl; /-> h✝ : ¬u = 0  ⊢ Q_E0.x i p g c 0 b ≤ Q_E0.x i p g c' 0 b -/ exact x_mono h k 0 b
  --> this✝ : ∀ (u b : ℕ), 0 ≤ Q_E0.x i p g c u b;  this : 0 < c';  a : ℕ;  l : a ∈ range b
  --> ⊢ (if Q_lo (Q_col i 1 p b) ≤ a ∧ a < Q_lo (Q_col i 1 p b) + Q_len (Q_col i 1 p b) then Q_E0.x i p g c u a * Q_mj1 g (Q_ent (Q_col i 1 p b) + (a - Q_lo (Q_col i 1 p b))) else 0) ≤ if Q_lo (Q_col i 1 p b) ≤ a ∧ a < Q_lo (Q_col i 1 p b) + Q_len (Q_col i 1 p b) then Q_E0.x i p g c' u a * Q_mj1 g (Q_ent (Q_col i 1 p b) + (a - Q_lo (Q_col i 1 p b))) else 0
  · have := mem_range.1 l; split; grw [mj1_eq, x_mono h k u a]; /-> this : a < b;  h✝ : ¬(Q_lo (Q_col i 1 p b) ≤ a ∧ a < Q_lo (Q_col i 1 p b) + Q_len (Q_col i 1 p b))  ⊢ 0 ≤ 0 -/ rfl
termination_by u + b
theorem step (h : Facts) (ht : ∀ i, t i < 4096) (hp : p < 16) (l : 5 ≤ g ∧ g < 13 ∧ n ≤ Q_nmax g) (c : Fin m → ℝ) (A : Ix m → ℝ) (F R : ℕ → Ix m → ℝ)
    (pos : (∀ i, 0 < c i) ∧ 0 ≤ δ ∧ 0 ≤ ε) (hγ : ∀ I ∈ Ico 1 (2 ^ m), Maj (g / 4) (γ I) (G I)) (hc : Q_cj g * ∑ I ∈ Ico 1 (2 ^ m), G I / pI I c ≤ 1) (hA : ∀ s, |A s| ≤ 3)
    (hR : ∀ b < n, R b = F b - (A + ∑ c ∈ range n, Q_cum n b c • F c) ᵥ* rL t p γ (Q_x n b) ∧ Small t p (R b) ε ∧ ∀ s, |R b s| ≤ δ ∧ |F b s| ≤ 3) :
    Step t p γ A (A + ∑ c ∈ range n, Q_cum n n c • F c) (2.001 * (ε + 3e-19 * ∏ i, Q_Y (t i) p) + Q_qerr g n δ (Q_eps n (g / 4)) * ∏ i, Q_E (t i) p g (c i)) := by
  refine fun κ Y o b ↦ (step0 h ht hp l c A F R pos hγ hc hA hR κ Y o b).trans ?_
  --> κ : ℝ;  Y : ℝ → Ix m → ℝ;  o : Ode t p γ Y;  b : ∀ ξ ∈ Iv, Ball t p κ (Y ξ)
  --> ⊢ κ * (… + Q_qerr g n δ (Q_eps n (↑g / 4)) * ∏ i, Q_E0 (t i) p g (c i)) ≤ κ * (2.001 * (ε + 3e-19 * ∏ i, Q_Y (t i) p) + …)
  have := pos.2.1; have := (b 1 one_mem).1; have _ (i) := @x_nonneg (t i) p g _ (pos.1 i); gcongr _ * (_ + _ * ?_); refine prod_le_prod (fun _ _ ↦ by cont) fun i _ ↦ ?_
  --> this✝ : 0 ≤ δ;  this : 0 ≤ κ;  x✝¹ : ∀ (i : Fin m) (u b : ℕ), 0 ≤ Q_E0.x (t i) p g (c i) u b
  --> i : Fin m;  x✝ : i ∈ univ  ⊢ Q_E0 (t i) p g (c i) ≤ Q_E (t i) p g (c i)
  rw [Q_E]; split_ifs with e; swap; /-> e : ¬((g = 7 ∨ g = 9 ∨ g = 12) ∧ c i ≤ Q_cg g (∑ k ∈ range 12, if Q_cg g k < c i then 1 else 0) ∧ t i < 256 ∧ t i % 128 < 11 ∧ (∑ k ∈ range 12, if Q_cg g k < c i then 1 else 0) < 12 ∧ 1 < c i)  ⊢ Q_E0 (t i) p g (c i) ≤ Q_E0 (t i) p g (c i) -/ rfl
  --> e : (g = 7 ∨ g = 9 ∨ g = 12) ∧ c i ≤ Q_cg g (∑ k ∈ range 12, if Q_cg g k < c i then 1 else 0) ∧ t i < 256 ∧ t i % 128 < 11 ∧ (∑ k ∈ range 12, if Q_cg g k < c i then 1 else 0) < 12 ∧ 1 < c i
  --> ⊢ Q_E0 (t i) p g (c i) ≤ Q_Et (t i / 128) (t i % 128) p g (∑ k ∈ range 12, if Q_cg g k < c i then 1 else 0)
  rw [Q_Et, if_pos e.1, Nat.div_add_mod, Q_E0, Q_E0]; gcongr; /-> b : ℕ;  a✝ : b ∈ range (Q_dim (t i) (p + 1))  ⊢ Q_E0.x (t i) p g (c i) 1 b ≤ Q_E0.x (t i) p g (Q_cg g (∑ k ∈ range 12, if Q_cg g k < c i then 1 else 0)) 1 b -/ exact x_mono (pos.1 i) e.2.1 ..

end AP.Qx
end
end

section -- Q.Two
open Finset Numerics Matrix

noncomputable section
set_option maxHeartbeats 400000

namespace AP.Qx

/-! Rounding errors with two trains. -/

def k2 (M N : Mat) := kron ![M, N]
def pr (d : ℕ) : Mat := diagonal fun a ↦ if a < d then 1 else 0
def Bx (d e : ℕ) (r : Ix 2 → ℝ) (α : ℝ) (u v : ℕ → ℝ) : Prop := ∀ a b : St, a < d → b < e → |r ![a, b]| ≤ (α + u a + v b) * ulp
def ws (N : (St → ℝ) → ℝ) (d : ℕ) (M : Mat) (u : ℕ → ℝ) : ℝ := ∑ a : St with a.1 < d, u a * |N (M a)|
def Test (Z : Ix 2 → ℝ) (c : ℝ) (N : Fin 2 → (St → ℝ) → ℝ) : Prop := 0 ≤ c ∧ ∀ V, |tn V ⬝ᵥ Z| ≤ c * ∏ i, N i (V i)
def box (t : Fin 2 → ℕ) (q : ℕ) (r : Ix 2 → ℝ) := r ᵥ* k2 (pr (Q_dim (t 0) q)) (pr (Q_dim (t 1) q))

variable {i w p q n m g d e : ℕ} {α c ξ : ℝ} {u v G S : ℕ → ℝ} {t : Fin 2 → ℕ} {M M' K K' : Mat} {r Z A B B' X : Ix 2 → ℝ} {F Y W : ℕ → Ix 2 → ℝ} {a b : St} {γ : ℕ → ℝ → ℝ}

theorem sum_ix (f : Ix 2 → ℝ) : ∑ s, f s = ∑ a, ∑ b, f ![a, b] := ((finTwoArrowEquiv St).symm.sum_comp f).symm.trans (Fintype.sum_prod_type _)
theorem sum_masks {E} [AddCommMonoid E] (f : ℕ → E) : ∑ I ∈ Ico 1 (2 ^ 2), f I = f 1 + f 2 + f 3 := by simp [sum_Ico_succ_top]
theorem kron_two (M) : kron M = k2 (M 0) (M 1) := by simp [k2, kron]
theorem k2_mul : k2 M M' * k2 K K' = k2 (M * K) (M' * K') := kron_mul.trans (kron_two _)
theorem k2_apply : (r ᵥ* k2 M M') ![a, b] = ∑ x, ∑ y, r ![x, y] * (M x a * M' y b) := by simp [vecMul, dotProduct, sum_ix, k2, kron]
theorem k2_left : (r ᵥ* k2 M 1) ![a, b] = ((r ![·, b]) ᵥ* M) a := by simp [k2_apply, one_apply]; /-> ⊢ ∑ x, r ![x, b] * M x a = ((fun x => r ![x, b]) ᵥ* M) a -/ rfl
theorem k2_right : (r ᵥ* k2 1 M) ![a, b] = ((r ![a, ·]) ᵥ* M) b := by simp [k2_apply, one_apply]; /-> ⊢ ∑ x, r ![a, x] * M x b = ((fun x => r ![a, x]) ᵥ* M) b -/ rfl
theorem box_apply (s) : box t q r s = if s 0 < Q_dim (t 0) q ∧ s 1 < Q_dim (t 1) q then r s else 0 := by
  have := kron_two _ ▸ kron_diag (V := fun i a ↦ if a < Q_dim (t i) q then 1 else 0)
  --> this : k2 (diagonal fun a => if ↑a < Q_dim (t 0) q then 1 else 0) (diagonal fun a => if ↑a < Q_dim (t 1) q then 1 else 0) = diagonal (tn fun i a => if ↑a < Q_dim (t i) q then 1 else 0)
  simp [box, pr, this, vecMul_diagonal, tn, ← ite_and, and_comm]
theorem pI_two (I) (f : Fin 2 → ℝ) : pI I f = Q_pI I (f 0) (f 1) := by simp [pI, Q_pI]
theorem rL_two : rL t p γ ξ = γ 1 ξ • k2 (rawM (t 0) 1 p ξ) 1 + γ 2 ξ • k2 1 (rawM (t 1) 1 p ξ) + γ 3 ξ • k2 (rawM (t 0) 1 p ξ) (rawM (t 1) 1 p ξ) := by
  simp only [rL, genM, sum_masks, kron_two]; /-> ⊢ γ 1 ξ • k2 (sel 1 (fun i => rawM (t i) 1 p ξ) 0) (sel 1 (fun i => rawM (t i) 1 p ξ) 1) + γ 2 ξ • k2 (sel 2 (fun i => rawM (t i) 1 p ξ) 0) (sel 2 (fun i => rawM (t i) 1 p ξ) 1) + γ 3 ξ • k2 (sel 3 (fun i => rawM (t i) 1 p ξ) 0) (sel 3 (fun i => rawM (t i) 1 p ξ) 1) = … -/ rfl
theorem ws_zero {N} : ws N d M (fun _ ↦ 0) = 0 := by simp [ws]
theorem ws_mul {N} : ws N d M (c * u ·) = c * ws N d M u := by simp [ws, mul_sum, mul_assoc]

theorem Test.le {N} (T : Test Z c N) (E : Bx m e r α u v) (l : m ≤ d) (M M') (p : 0 ≤ α ∧ (∀ a, 0 ≤ u a) ∧ ∀ a, 0 ≤ v a := by cont) :
    |r ᵥ* k2 (pr m * M) (pr e * M') ⬝ᵥ Z| ≤ c * (((α * ws (N 0) d M 1 + ws (N 0) d M u) * ws (N 1) e M' 1 + ws (N 0) d M 1 * ws (N 1) e M' v) * ulp) := by
  obtain ⟨_, _, _⟩ := p; have := T.1
  --> left✝¹ : 0 ≤ α;  left✝ : ∀ (a : ℕ), 0 ≤ u a;  right✝ : ∀ (a : ℕ), 0 ≤ v a;  this : 0 ≤ c
  grw [← k2_mul, ← vecMul_vecMul, ← dotProduct_mulVec, dotProduct, abs_sum_le_sum_abs, sum_ix]
  --> ⊢ ∑ a, ∑ b, |(r ᵥ* k2 (pr m) (pr e)) ![a, b] * (k2 M M' *ᵥ Z) ![a, b]| ≤ …
  simp only [ws.eq_1 (N 0), mul_sum, sum_mul, ← sum_add_distrib]; simp only [ws, mul_sum, sum_mul, ← sum_add_distrib]; grw [← filter_subset (fun a : St ↦ a < m) (filter (fun a : St ↦ a < d) _)]
  --> ⊢ … ≤ ∑ x ∈ {a | ↑a < d} with ↑x < m, ∑ i with ↑i < e, c * (((α * (1 ↑x * |N 0 (M x)|) + u ↑x * |N 0 (M x)|) * (1 ↑i * |N 1 (M' i)|) + 1 ↑x * |N 0 (M x)| * (v ↑i * |N 1 (M' i)|)) * ulp)
  simp only [sum_filter, ite_zero_sum, ite_sum_zero]; gcongr with a _ b
  --> a : St;  a✝¹ : a ∈ univ;  b : St;  a✝ : b ∈ univ
  --> ⊢ … ≤ if ↑a < d then if ↑a < m then if ↑b < e then c * (((α * (1 ↑a * |N 0 (M a)|) + u ↑a * |N 0 (M a)|) * (1 ↑b * |N 1 (M' b)|) + 1 ↑a * |N 0 (M a)| * (v ↑b * |N 1 (M' b)|)) * ulp) else 0 else 0 else 0
  rw [k2_apply, Fintype.sum_eq_single a (by simp +contextual [pr]), Fintype.sum_eq_single b (by simp +contextual [pr])]; simp only [pr, diagonal_apply_eq]
  --> ⊢ |r ![a, b] * ((if ↑a < m then 1 else 0) * if ↑b < e then 1 else 0) * (k2 M M' *ᵥ Z) ![a, b]| ≤ …
  by_cases x : a < m <;> by_cases y : b < e <;> simp [x, y]; rw [if_pos (x.trans_le l)]; grw [(T.2 fun i ↦ ![M, M'] i (![a, b] i)).trans_eq' (c := |(k2 M M' *ᵥ Z) ![a, b]|) rfl, le_abs_self (∏ _, _), E a b x y]; simp; /-> x : ↑a < m;  y : ↑b < e  ⊢ (α + u ↑a + v ↑b) * ulp * (c * (|N 0 (M a)| * |N 1 (M' b)|)) ≤ c * (((α * |N 0 (M a)| + u ↑a * |N 0 (M a)|) * |N 1 (M' b)| + |N 0 (M a)| * (v ↑b * |N 1 (M' b)|)) * ulp) -/ linarith
  --> ⊢ ∀ i ∈ {a | ↑a < d}, i ∉ {a ∈ {a | ↑a < d} | ↑a < m} → 0 ≤ ∑ i_1 with ↑i_1 < e, c * (((α * (1 ↑i * |N 0 (M i)|) + u ↑i * |N 0 (M i)|) * (1 ↑i_1 * |N 1 (M' i_1)|) + 1 ↑i * |N 0 (M i)| * (v ↑i_1 * |N 1 (M' i_1)|)) * ulp)
  dsimp; /-> ⊢ ∀ i ∈ {a | ↑a < d}, i ∉ {a ∈ {a | ↑a < d} | ↑a < m} → 0 ≤ ∑ i_1 with ↑i_1 < e, c * (((α * (1 * |N 0 (M i)|) + u ↑i * |N 0 (M i)|) * (1 * |N 1 (M' i_1)|) + 1 * |N 0 (M i)| * (v ↑i_1 * |N 1 (M' i_1)|)) * ulp) -/ cont

variable (h : Facts) (ht : ∀ i, t i < 4096) (hp : p < 16)
include h ht hp

theorem pr_rawM (i) (l : hgt (t i) w p ≤ d) (k : w < 2 := by omega) : pr d * rawM (t i) w p ξ = rawM (t i) w p ξ := by
  ext a b; rw [pr, diagonal_mul]; refine mul_left_eq_self₀.2 (or_iff_not_imp_right.2 fun e ↦ if_pos ?_)
  --> a b : St;  e : ¬rawM (t i) w p ξ a b = 0  ⊢ ↑a < d
  have e := (ite_ne_right_iff.1 e).1; have := col_le h (ht i) hp w e.1; omega
theorem rawM_pr (i w) : rawM (t i) w p ξ * pr (Q_dim (t i) (p + 1)) = rawM (t i) w p ξ := by ext; simp [pr, rawM]; /-> i✝ j✝ : St  ⊢ Q_dim (t i) (p + 1) ≤ ↑j✝ → ↑j✝ < Q_dim (t i) (p + 1) → Q_lo (Q_col (t i) w p ↑j✝) ≤ ↑i✝ → ↑i✝ < Q_lo (Q_col (t i) w p ↑j✝) + Q_len (Q_col (t i) w p ↑j✝) → 0 = poly (Q_ent (Q_col (t i) w p ↑j✝) + (↑i✝ - Q_lo (Q_col (t i) w p ↑j✝))) ξ -/ grind
theorem ws_nv (i) (x : ∀ a, nv (t i) p (M a) ≤ ps 2 (t i) q a / c) (k : q < 16 := by omega) (_ : ∀ a, 0 ≤ u a := by cont) :
    ws (nv (t i) p) (Q_dim (t i) (q + 1)) M u ≤ (∑ a ∈ range (Q_dim (t i) (q + 1)), u a * Q_pos 2 (t i) q a) / c := by
  have := ht i; rw [sum_dim h, ← sum_filter, sum_div, ws]; gcongr with a l; /-> this : t i < 4096;  a : St;  l : a ∈ {a | ↑a < Q_dim (t i) (q + 1)}  ⊢ u ↑a * |nv (t i) p (M a)| ≤ u ↑a * Q_pos 2 (t i) q ↑a / c -/ grw [abs_of_nonneg (by cont), x, ps, if_pos (mem_filter.1 l).2, mul_div_assoc]
theorem ws_Y (i) : ws (nv (t i) p) (Q_dim (t i) (p + 1)) 1 1 ≤ Q_Yt (t i) p := by
  simpa using! ws_nv (c := 1) (u := 1) h ht hp i (by simpa using (nv_one h · ⟨ht i, hp⟩)) hp (by simp)
theorem ws_D (i w) : ws (nv (t i) p) (Q_dim (t i) (p + 1)) 1 (er (t i) w p) ≤ Q_D (t i) w p :=
  (ws_nv h ht hp i (by simpa using (nv_one h · ⟨ht i, hp⟩))).trans_eq (div_one _)
theorem ws_K (i) : ws (nv (t i) p) (Q_dim (t i) p) (rawM (t i) 0 p 1) 1 ≤ if p = 0 then 3 * Q_Yt (t i) p else Q_Yt (t i) (p - 1) := by
  have l := ht i; obtain _ | p := p
  --> l : t i < 4096;  hp : 0 < 16
  --> ⊢ ws (nv (t i) 0) (Q_dim (t i) 0) (rawM (t i) 0 0 1) 1 ≤ if 0 = 0 then 3 * Q_Yt (t i) 0 else Q_Yt (t i) (0 - 1)
  · grw [ws, filter_subset _ univ]; isimp [abs_of_nonneg, Pi.one_apply, one_mul, if_true, Q_Yt, Q_Y]
    --> ⊢ ∑ x, nv (t i) 0 (rawM (t i) 0 0 1 x) ≤ 3 * ∑ b ∈ range (Q_dim (t i) (0 + 1)), Q_pos 2 (t i) 0 b
    grw [nv_le h _ ⟨l, hp⟩, sum_comm, sum_dim h, mul_sum]; gcongr; grw [← sum_mul, sum_abs_rawM h l hp 0 _ one_mem]; rfl; /-> ⊢ ∀ i_1 ∈ univ, i_1 ∉ {a | ↑a < Q_dim (t i) 0} → 0 ≤ 1 ↑i_1 * |nv (t i) 0 (rawM (t i) 0 0 1 i_1)| -/ simp
  --> l : t i < 4096;  hp : p + 1 < 16
  --> ⊢ ws (nv (t i) (p + 1)) (Q_dim (t i) (p + 1)) (rawM (t i) 0 (p + 1) 1) 1 ≤ if p + 1 = 0 then 3 * Q_Yt (t i) (p + 1) else Q_Yt (t i) (p + 1 - 1)
  simpa using! ws_nv (c := 1) (u := 1) (q := p) h ht hp i (by simpa using (nv_K (i := t i) (p := p) h ·)) (by omega) (by simp)

theorem panel (l : 5 ≤ g ∧ g < 13 ∧ n ≤ Q_nmax g) (c : Fin 2 → ℝ) (pos : (∀ i, 0 < c i) ∧ ∀ I, 0 ≤ S I) (hγ : ∀ I ∈ Ico 1 (2 ^ 2), Maj (g / 4) (γ I) (G I))
    (hc : Q_cj g * ∑ I ∈ Ico 1 (2 ^ 2), G I / pI I c ≤ 1) (hS : ∀ v < n, ∀ I, |γ I (Q_x n v)| ≤ S I) {U}
    (hm : Q_mx (t 0) p ≤ m ∧ m ≤ Q_dim (t 0) (p + 1) ∧ ∀ v < n, m = Q_dim (t 0) (p + 1) ∨ γ 2 (Q_x n v) = 0)
    (le : ∀ s, |box t (p + 1) X s| ≤ 3 ∧ ∀ v < n, |box t (p + 1) (F v) s| ≤ 3)
    (eA : Bx (Q_dim (t 0) p) (Q_dim (t 1) p) (A - B) 0.7 (fun _ ↦ 0) fun _ ↦ 0)
    (eU : Bx (Q_dim (t 0) p) (Q_dim (t 1) (p + 1)) (U - A ᵥ* k2 1 (rawM (t 1) 0 p 1)) 0 (fun _ ↦ 0) (er (t 1) 0 p))
    (eX : Bx (Q_dim (t 0) (p + 1)) (Q_dim (t 1) (p + 1)) (X - U ᵥ* k2 (rawM (t 0) 0 p 1) 1) 0 (er (t 0) 0 p) fun _ ↦ 0)
    (eY : ∀ v ≤ n, Bx (if v = n then Q_dim (t 0) (p + 1) else m) (Q_dim (t 1) (p + 1)) ((if v = n then B' else Y v) - (X + ∑ c ∈ range n, Q_cum n v c • F c)) (Q_er (n + 1)) (fun _ ↦ 0) fun _ ↦ 0)
    (eW : ∀ v < n, Bx m (Q_dim (t 1) (p + 1)) (W v - (γ 3 (Q_x n v) • (Y v ᵥ* k2 1 (rawM (t 1) 1 p (Q_x n v))) + γ 1 (Q_x n v) • Y v)) 6.2 (fun _ ↦ 0) (|γ 3 (Q_x n v)| * er (t 1) 1 p ·))
    (eF : ∀ v < n, Bx (Q_dim (t 0) (p + 1)) (Q_dim (t 1) (p + 1)) (F v - (W v ᵥ* k2 (rawM (t 0) 1 p (Q_x n v)) 1 + γ 2 (Q_x n v) • (Y v ᵥ* k2 1 (rawM (t 1) 1 p (Q_x n v)))))
      6.2 (er (t 0) 1 p) (|γ 2 (Q_x n v)| * er (t 1) 1 p ·)) :
    Step t p γ (box t p B ᵥ* rK t p) (box t (p + 1) B') (Q_cost (t 0) (t 1) p g n (S 1) (S 2) (S 3) (∏ i, Q_E (t i) p g (c i))) := by
  obtain ⟨_, _⟩ := pos; have _ (i) := kap_pos h ⟨ht i, hp⟩
  --> left✝ : ∀ (i : Fin 2), 0 < c i;  right✝ : ∀ (I : ℕ), 0 ≤ S I;  x✝ : ∀ (i : Fin 2), 0 < Q_kap (t i) p
  have K (i) := pr_rawM (ξ := 1) (w := 0) (d := Q_dim (t i) p) h ht hp i le_rfl; have R (i ξ) := pr_rawM (ξ := ξ) (w := 1) h ht hp i (mx_le h (ht i) hp)
  --> K : ∀ (i : Fin 2), pr (Q_dim (t i) p) * rawM (t i) 0 p 1 = rawM (t i) 0 p 1
  --> R : ∀ (i : Fin 2) (ξ : ℝ), pr (Q_dim (t i) (p + 1)) * rawM (t i) 1 p ξ = rawM (t i) 1 p ξ
  have R' (ξ) := pr_rawM (ξ := ξ) (w := 1) h ht hp 0 hm.1
  --> R' : ∀ (ξ : ℝ), pr m * rawM (t 0) 1 p ξ = rawM (t 0) 1 p ξ
  let r (v) := box t (p + 1) (F v) - (box t (p + 1) X + ∑ c ∈ range n, Q_cum n v c • box t (p + 1) (F c)) ᵥ* rL t p γ (Q_x n v)
  have res {v Z c N} (l : v < n) (T : Test Z c N) {x z d : Fin 2 → ℝ} (hx : ∀ i, ws (N i) (Q_dim (t i) (p + 1)) 1 1 ≤ x i)
      (hz : ∀ i, ws (N i) (Q_dim (t i) (p + 1)) (rawM (t i) 1 p (Q_x n v)) 1 ≤ z i) (hd : ∀ i, ws (N i) (Q_dim (t i) (p + 1)) 1 (er (t i) 1 p) ≤ d i) :
      |r v ⬝ᵥ Z| ≤ c * Q_res (Q_er (n + 1)) (S 1) (S 2) (S 3) (x 0) (z 0) (d 0) (x 1) (z 1) (d 1) := by
    have y (M M') := T.le (by simpa only [if_neg l.ne] using eY v l.le) hm.2.1 M M' (α := Q_er (n + 1)) (u := fun _ ↦ 0) (v := fun _ ↦ 0)
    --> y : ∀ (M M' : Mat), |(Y v - (X + ∑ c ∈ range n, Q_cum n v c • F c)) ᵥ* k2 (pr m * M) (pr (Q_dim (t 1) (p + 1)) * M') ⬝ᵥ Z| ≤ c * (((Q_er (n + 1) * ws (N 0) (Q_dim (t 0) (p + 1)) M 1 + ws (N 0) (Q_dim (t 0) (p + 1)) M fun x => 0) * ws (N 1) (Q_dim (t 1) (p + 1)) M' 1 + ws (N 0) (Q_dim (t 0) (p + 1)) M 1 * ws (N 1) (Q_dim (t 1) (p + 1)) M' fun x => 0) * ulp)
    let M (i) := rawM (t i) 1 p (Q_x n v); have := T.1; have _ (i) : 0 ≤ x i := (hx i).trans' (by cont); have _ (i) : 0 ≤ z i := (hz i).trans' (by cont)
    --> this : 0 ≤ c
    have s (I) {a b} (e : |a| ≤ b) : |γ I (Q_x n v) * a| ≤ S I * b := by grw [abs_mul, hS v l, e]
    have add {a b c d : ℝ} (e : |a| ≤ b) (f : |c| ≤ d) := (abs_add_le ..).trans (add_le_add e f)
    --> add : ∀ {a b c d : ℝ}, |a| ≤ b → |c| ≤ d → |a + c| ≤ b + d
    refine .trans (le_of_eq ?_) ((add (add (T.le (eF v l) le_rfl 1 1) (T.le (eW v l) hm.2.1 (M 0) 1)) (add (add (s 1 (y (M 0) 1)) (s 2 (y 1 (M 1)))) (s 3 (y (M 0) (M 1))))).trans ?_)
    · congr 1; simp only [r, box, ← smul_vecMul _ (F _), ← sum_vecMul, ← add_vecMul]; generalize X + _ = V
      --> V : Ix 2 → ℝ  ⊢ (long)
      simp only [M, rL_two, sub_vecMul, add_vecMul, smul_vecMul, vecMul_add, vecMul_smul, vecMul_vecMul, k2_mul, one_mul, mul_one, R, R', rawM_pr h ht hp,
        sub_dotProduct, add_dotProduct, smul_dotProduct, smul_eq_mul, mul_add, Matrix.mul_smul]
      obtain e | e := hm.2.2 v l <;> rw [e] <;> ring
    grw [Q_res, ← hd, ← hd, ← hz 0, ← hx 0, ← hz, ← hx]; simp only [ws_zero, ws_mul]; grw [hS v l, hS v l]; simp only [Q_ulp, ulp]; linarith
  refine (step h ht hp l c (box t (p + 1) X) _ r (by cont) hγ hc (le · |>.1) fun v l ↦ ⟨rfl,
    fun _ _ T ↦ res l T (ws_Y h ht hp) (z := fun i ↦ Q_Yt (t i) p / Q_kap (t i) p) (fun i ↦ ?_) (ws_D h ht hp · 1),
    fun s ↦ ⟨(?_ : _ ≤ Q_res (Q_er (n + 1)) (S 1) (S 2) (S 3) 1 3 (Q_er (39 + Q_long (t 0))) 1 3 (Q_er (39 + Q_long (t 1)))), (le s).2 v l⟩⟩).near
    (fun Z c T ↦ ?_) (fun Z c T ↦ ?_) (by rw [Fin.prod_univ_two]; exact le_rfl)
  --> v : ℕ;  l : v < n;  x✝¹ : ℝ;  T : Ball t p x✝¹ x✝;  i : Fin 2
  --> ⊢ ws (nv (t i) p) (Q_dim (t i) (p + 1)) (rawM (t i) 1 p (Q_x n v)) 1 ≤ Q_Yt (t i) p / Q_kap (t i) p
  · simpa using! ws_nv (u := 1) h ht hp i (nv_R h (node_mem n v) · ⟨ht i, hp⟩) hp (by simp)
  --> v : ℕ;  l : v < n;  s : Ix 2
  --> ⊢ |r v s| ≤ Q_res (Q_er (n + 1)) (S 1) (S 2) (S 3) 1 3 (Q_er (39 + Q_long (t 0))) 1 3 (Q_er (39 + Q_long (t 1)))
  · simpa using res l (Z := Pi.single s 1) (c := 1) (N := fun i v ↦ |v (s i)|) (x := 1) (z := 3) (d := fun i ↦ Q_er (39 + Q_long (t i))) (by simp [Test, tn])
      (by simp [ws, one_apply, abs_ite, ite_le_one]) (fun i ↦ by grw [ws, filter_subset _ univ] <;> simp [sum_abs_rawM h (ht i) hp 1 _ (node_mem n v)]) fun i ↦ by
      --> i : Fin 2
      --> ⊢ ws (fun v => |v (s i)|) (Q_dim (t i) (p + 1)) 1 (er (t i) 1 p) ≤ Q_er (39 + Q_long (t i))
      simp [ws, one_apply, abs_ite]; split_ifs with l; grw [er, Q_er, (col_le h (ht i) hp 1 l).2.1, Q_er]; /-> l : ¬↑(s i) < Q_dim (t i) (p + 1)  ⊢ 0 ≤ Q_er (39 + Q_long (t i)) -/ cont
  --> hc : Q_cj g * ∑ I ∈ Ico 1 (2 ^ 2), G I / pI I c✝ ≤ 1;  left✝ : ∀ (i : Fin 2), 0 < c✝ i;  Z : ℝ
  --> c : Ix 2 → ℝ;  T : Ball t p Z c
  --> ⊢ |(box t (p + 1) X - box t p B ᵥ* rK t p) ⬝ᵥ c| ≤ Z * ((Q_D (t 0) 0 p * Q_Yt (t 1) p + (if p = 0 then 3 * Q_Yt (t 0) p else Q_Yt (t 0) (p - 1)) * (Q_D (t 1) 0 p + 2.1 * Q_Yt (t 1) p)) * Q_ulp)
  · have e : Bx (Q_dim (t 0) p) (Q_dim (t 1) (p + 1)) (U - B ᵥ* k2 1 (rawM (t 1) 0 p 1)) 2.1 (fun _ ↦ 0) (er (t 1) 0 p) := fun a b x y ↦ by
      --> a b : St;  x : ↑a < Q_dim (t 0) p;  y : ↑b < Q_dim (t 1) (p + 1)
      --> ⊢ |(U - B ᵥ* k2 1 (rawM (t 1) 0 p 1)) ![a, b]| ≤ (2.1 + (fun x => 0) ↑a + er (t 1) 0 p ↑b) * ulp
      grw [Pi.sub_apply, abs_sub_le, ← Pi.sub_apply, eU a b x y, ← Pi.sub_apply, ← sub_vecMul, k2_right, ← K, ← vecMul_vecMul, vecMul, dotProduct, abs_sum_le_sum_abs]
      --> ⊢ (0 + (fun x => 0) ↑a + er (t 1) 0 p ↑b) * ulp + ∑ i, |((fun x => (A - B) ![a, x]) ᵥ* pr (Q_dim (t 1) p)) i * rawM (t 1) 0 p 1 i b| ≤ …
      have this (b) : |((fun b ↦ (A - B) ![a, b]) ᵥ* pr (Q_dim (t 1) p)) b| ≤ 0.7 * ulp := by
        rw [pr, vecMul_diagonal]; split_ifs with y; simpa using eA a b x y; simp; /-> y : ¬↑b < Q_dim (t 1) p  ⊢ 0 ≤ 0.7 * ulp -/ cont
      simp only [abs_mul]; grw [this, ← mul_sum, sum_abs_rawM h (ht 1) hp 0 b one_mem]; /-> ⊢ (0 + 0 + er (t 1) 0 p ↑b) * ulp + 0.7 * ulp * 3 ≤ (2.1 + 0 + er (t 1) 0 p ↑b) * ulp -/ linarith
    --> e : Bx (Q_dim (t 0) p) (Q_dim (t 1) (p + 1)) (U - B ᵥ* k2 1 (rawM (t 1) 0 p 1)) 2.1 (fun x => 0) (er (t 1) 0 p)
    refine .trans (le_of_eq ?_) (((abs_add_le ..).trans (add_le_add (Test.le T eX le_rfl 1 1) (Test.le T e le_rfl (rawM (t 0) 0 p 1) 1))).trans ?_)
    --> ⊢ … = |(X - U ᵥ* k2 (rawM (t 0) 0 p 1) 1) ᵥ* k2 (pr (Q_dim (t 0) (p + 1)) * 1) (pr (Q_dim (t 1) (p + 1)) * 1) ⬝ᵥ c + (U - B ᵥ* k2 1 (rawM (t 1) 0 p 1)) ᵥ* k2 (pr (Q_dim (t 0) p) * rawM (t 0) 0 p 1) (pr (Q_dim (t 1) (p + 1)) * 1) ⬝ᵥ c|
    · simp [box, rK, kron_two, sub_vecMul, k2_mul, K, rawM_pr h ht hp]
    have := T.1; grw [← ws_K h ht hp, ← ws_D h ht hp, ← ws_D h ht hp, ← ws_Y h ht hp]; simp only [ws_zero, Q_ulp, ulp]; /-> this : 0 ≤ Z  ⊢ (long) -/ linarith
  --> hc : Q_cj g * ∑ I ∈ Ico 1 (2 ^ 2), G I / pI I c✝ ≤ 1;  left✝ : ∀ (i : Fin 2), 0 < c✝ i;  Z : ℝ
  --> c : Ix 2 → ℝ;  T : Ball t p Z c
  --> ⊢ |(box t (p + 1) B' - (box t (p + 1) X + ∑ c ∈ range n, Q_cum n n c • box t (p + 1) (F c))) ⬝ᵥ c| ≤ Z * (Q_er (n + 1) * (Q_Yt (t 0) p * Q_Yt (t 1) p) * Q_ulp)
  have e := eY n le_rfl; simp only [if_true] at e
  --> e : Bx (Q_dim (t 0) (p + 1)) (Q_dim (t 1) (p + 1)) (B' - (X + ∑ c ∈ range n, Q_cum n n c • F c)) (Q_er (n + 1)) (fun x => 0) fun x => 0
  refine .trans (le_of_eq ?_) ((Test.le T e le_rfl 1 1).trans ?_); /-> ⊢ … = |(B' - (X + ∑ c ∈ range n, Q_cum n n c • F c)) ᵥ* k2 (pr (Q_dim (t 0) (p + 1)) * 1) (pr (Q_dim (t 1) (p + 1)) * 1) ⬝ᵥ c| -/ simp only [box, sub_vecMul, add_vecMul, sum_vecMul, smul_vecMul, mul_one]
  --> ⊢ Z * (((Q_er (n + 1) * ws (nv (t 0) p) (Q_dim (t 0) (p + 1)) 1 1 + ws (nv (t 0) p) (Q_dim (t 0) (p + 1)) 1 fun x => 0) * ws (nv (t 1) p) (Q_dim (t 1) (p + 1)) 1 1 + ws (nv (t 0) p) (Q_dim (t 0) (p + 1)) 1 1 * ws (nv (t 1) p) (Q_dim (t 1) (p + 1)) 1 fun x => 0) * ulp) ≤ …
  have := T.1; grw [← ws_Y h ht hp, ← ws_Y h ht hp]; simp only [ws_zero, Q_ulp, ulp]; /-> this : 0 ≤ Z  ⊢ Z * (((… + 0) * … + … * 0) * (1 / 2 ^ 60)) ≤ Z * (Q_er (n + 1) * (ws (nv (t 0) p) (Q_dim (t 0) (p + 1)) 1 1 * ws (nv (t 1) p) (Q_dim (t 1) (p + 1)) 1 1) * (1 / 2 ^ 60)) -/ linarith

end AP.Qx
end
end

section -- Q.Table
open Finset Numerics Matrix

noncomputable section
set_option maxHeartbeats 400000

namespace AP.Qx

/-! What the table of the macro `ode` holds. -/

structure Fine (P : Tab) : Prop where
  h : Facts
  eq : ∀ e, P.T e = P.step e
  ok : P.ok = 1

def Tab.A (P : Tab) (j q o r k : ℕ) (s : Ix 2) : ℝ := Q_val (P.T (P.adr j q (s 0 + o) (s 1) r + k))

variable {P : Tab} {i j p q a b r k e x s n u v w hop : ℕ} {ξ : ℝ} {f : ℕ → ℝ}

theorem get_eq (l : x < e) : P.get e x = P.T x := by simp [Tab.get, l]
theorem step_eq : P.step e = letI H := if e % P.L = 0 then 0 else P.get e (e - e % P.L); if H % 64 + 2 ≤ e % P.L then 3458764513820540928 else P.go e (e / P.L) (e % P.L) H (e / P.L % 3) := by
  have : (if e < 4294967296 then e * P.inv / 274877906944 else e / P.L) = e / P.L := ite_eq_right_iff.2 fun l ↦ by
    --> l : e < 4294967296  ⊢ e * P.inv / 274877906944 = e / P.L
    have a : P.L ≤ 34 := by grw [Par.L, min_le_left]; /-> ⊢ 2 + ∑ k ∈ range 32, 1 ≤ 34 -/ simp
    have (L B : ℕ) (a : 2 ≤ L) (b : e * L < B) : e * (B / L + 1) / B = e / L := by
      have := B.mul_div_le L; have := e.mul_div_le L; have u := Nat.lt_mul_div_succ B (one_pos.trans a); have v : _ + 1 ≤ _ := Nat.lt_mul_div_succ e (one_pos.trans a)
      --> this✝ : L * (B / L) ≤ B;  this : L * (e / L) ≤ e;  u : B < L * (B / L + 1)
      --> v : e + 1 ≤ L * (e / L + 1)
      exact Nat.div_eq_of_lt_le (by nlinarith [(e / L).zero_le, (B / L).zero_le]) (Nat.lt_of_mul_lt_mul_left (a := L) (by nlinarith [e.zero_le, B.zero_le]))
    rw [Par.inv, this P.L _ le_self_add (by grw [a]; /-> ⊢ e * 34 < 274877906944 -/ omega)]
  simp only [Tab.step, this, ← Nat.mod_def]
theorem hd_eq (l : r < 3) : P.hd (p + 1) a b r = if b < Q_dim P.t1 (p + 1) ∧ a < if r = 0 ∨ 0 < P.two then Q_dim P.t0 (p + 1) else Q_mx P.t0 p then
    if r = 0 then Q_pack P.t0 (P.n p) p a else if r = 1 then P.n p else Q_pack P.t1 (P.n p) p b else 0 := by interval_cases r <;> simp +contextual [Par.hd, Par.pk, Par.t]
theorem dot_near (C : Col x n f) (S : ∀ k ∈ range n, Valid (P.T (s + hop * k))) (V : Valid (P.dot e x s hop n)) :
    |Q_val (P.dot e x s hop n) - ∑ k ∈ range n, f k * Q_val (P.T (s + hop * k))| ≤ Q_er n * ulp := by
  have g := (ite_ne_right_iff.1 V.1.ne').1
  --> g : (n = 0 ∨ s + hop * n < e + hop) ∧ e + hop + x + n < 4294967296
  grw [fin_spec (Q_R <| x + ·) _ f S V, C.2, Q_er]; /-> ⊢ ↑n * ulp + (0.5 * ↑n + 2.1) * ulp * 3 ≤ (2.5 * ↑n + 6.3) * ulp -/ linarith
  --> ⊢ P.dot e x s hop n = Q_fin (∑ k ∈ range n, Q_tm (Q_R (x + k)) (P.T (s + hop * k))) (∑ k ∈ range n, Q_R (x + k) / 2)
  have this (k) (l : k < n) : s + hop * k < e := by have := Nat.mul_le_mul_left hop l; rw [Nat.mul_succ] at this; /-> this : hop * k + hop ≤ hop * n -/ omega
  rw [Tab.dot, if_pos g, get1, sum_range_one, C.1, Q_sum]; congr 1; split_ifs with l; swap
  --> l : ¬n < 50  ⊢ P.long e x s hop n = ∑ k ∈ range n, Q_tm (Q_R (x + k)) (P.T (s + hop * k))
  · exact sum_congr rfl fun k l ↦ by rw [get_eq (this k (mem_range.1 l))]
  --> l : n < 50
  --> ⊢ ∑ i ∈ range ((n + 6) / 7 % 8), P.seven e x s hop n i = ∑ k ∈ range n, Q_tm (Q_R (x + k)) (P.T (s + hop * k))
  rw [← sum7 _ l]; refine sum_congr rfl fun i _ ↦ sum_congr rfl fun k l ↦ ?_; rw [mem_range] at l; specialize this (7 * i + k) (by omega); rw [mul_add] at this ⊢
  --> i : ℕ;  x✝ : i ∈ range ((n + 6) / 7 % 8);  k : ℕ;  this : s + (hop * (7 * i) + hop * k) < e
  --> l : k < min 7 (n - 7 * i) % 8
  --> ⊢ P.tm e hop ((x + 7 * i) % 4294967296) ((s + hop * (7 * i)) % 4294967296) k = Q_tm (Q_R (x + (7 * i + k))) (P.T (s + (hop * (7 * i) + hop * k)))
  have y (u v : ℕ) : (if u % 2 = 0 then v else 16140901064495857664 - v % 9223372036854775808) % 9223372036854775808 =
      (v % 9223372036854775808 + 2 * (u % 2 * (12682136550675316736 - v % 9223372036854775808) % 4611686018427387904)) % 9223372036854775808 := by
    clear * -; obtain e | e := u.mod_two_eq_zero_or_one <;> simp [e]; /-> e : u % 2 = 1  ⊢ (16140901064495857664 - v % 9223372036854775808) % 9223372036854775808 = (v + 2 * (… % 4611686018427387904)) % 9223372036854775808 -/ omega
  simp (disch := omega) only [Tab.tm, Q_tm, Nat.mod_eq_of_lt (b := 4294967296), Nat.mod_eq_of_lt (a := k), get_eq, get1, sum_range_one, y, add_assoc]
attribute [local irreducible] Tab.dot
theorem t_eq : P.t 0 = P.t0 ∧ P.t 1 = P.t1 := ⟨rfl, rfl⟩
theorem adr_eq (P : Tab) (j q a b k) : letI A := P.adr j q a b; A 1 - P.L = A 0 ∧ A 2 - P.L = A 1 ∧ A 2 + k - P.L = A 1 + k ∧ A 0 + 2 * P.L = A 2 ∧
    A 0 + k + 2 * P.L = A 2 + k ∧ A 0 + k + P.L = A 1 + k ∧ A 0 < A 1 ∧ A 0 + 1 < A 1 ∧ A 0 < A 1 + k ∧ A 0 + 1 < A 1 + k ∧ A 1 < A 2 := by
  have : 2 ≤ P.L := le_self_add; simp only [Par.adr, mul_add]; omega
theorem gc_spec (j v I) (l : p < 16 ∧ I < 4 := by omega) : |Q_co (P.gc j (64 * v + 4 * p + I)) - P.ga j p I v| ≤ 0.7 * ulp ∨ 3.9 < |P.ga j p I v| := by
  generalize e : 64 * v + 4 * p + I = y; simp only [Par.gc, show y / 64 = v ∧ y / 4 % 16 = p ∧ y % 4 = I by omega, Par.g1, Q_sm1]
  --> y : ℕ;  e : 64 * v + 4 * p + I = y
  --> ⊢ |Q_co (if v < P.on j p I then if |Q_co (P.g0 j p I) - P.ga j p I v| < 607e-21 then P.g0 j p I else Q_sm (P.ga j p I v) else 0) - P.ga j p I v| ≤ 0.7 * ulp ∨ 3.9 < |P.ga j p I v|
  split_ifs with a b; exact .inl (b.le.trans (by norm_num [ulp])); exact (le_or_gt ..).imp_left co_sm; left; simp [Par.ga, a, Q_co]; /-> a : ¬v < P.on j p I  ⊢ 0 ≤ 0.7 * ulp -/ cont
theorem ga_le (I v) : |P.ga j p I v| ≤ P.su j p I := by
  have (x : ℝ) : 0 ≤ x ^ 32 := by positivity
  refine le_root (if l : v < P.on j p I then single_le_sum (f := (P.ga j p I · ^ 32)) (by simp [this]) (mem_range.2 l) else ?_)
  --> l : ¬v < P.on j p I  ⊢ P.ga j p I v ^ 32 ≤ ∑ v ∈ range (P.on j p I), P.ga j p I v ^ 32
  rw [Par.ga, if_neg l]; /-> ⊢ 0 ^ 32 ≤ ∑ v ∈ range (P.on j p I), P.ga j p I v ^ 32 -/ simp [sum_nonneg, this]
theorem ga_zero {I} (e : ∑ j ∈ range P.batch, ∑ p ∈ range 16, P.on j p I = 0) (hj : j < P.batch) (hp : p < 16) : P.ga j p I v = 0 := by simp_all [Par.ga]

namespace Fine
variable (F : Fine P)
include F

theorem checks : (0 < P.modes ∧ P.modes < 3 ∧ 0 < P.inits ∧ P.t0 < 4096 ∧ P.t1 < 4096 ∧ (∀ q < 17, ∀ z < (Q_dim P.t0 q + 1) * P.wd q, P.blk (P.off q + z) = q + 32 * (z / P.wd q + 1024 * (z % P.wd q))) ∧
    ∀ p < 16, 0 < P.n p ∧ P.n p ≤ Q_nmax (P.rho p) ∧ P.n p + 2 ≤ P.L ∧ Q_has P.t0 (P.n p) = 1 ∧ Q_has P.t1 (P.n p) = 1) ∧
    (∀ j < P.batch, ∀ p < 16, ∑ I ∈ Ico 1 (2 ^ 2), P.g j p I < P.la j p ∧ (∀ I < 4, P.su j p I ≤ 3.9) ∧
      Q_cj (P.rho p) * ∑ I ∈ Ico 1 (2 ^ 2), P.G j p I / P.kap p I (P.c p) ≤ 1) ∧ P.row P.size = 0 := by
  have := F.ok; unfold Tab.ok at this; split at this; omega; split at this; omega; split at this; omega
  --> h✝² : ¬¬(0 < P.modes ∧ P.modes < 3 ∧ 0 < P.inits ∧ P.t0 < 4096 ∧ P.t1 < 4096 ∧ (∀ q < 17, ∀ z < (Q_dim P.t0 q + 1) * P.wd q, P.blk (P.off q + z) = q + 32 * (z / P.wd q + 1024 * (z % P.wd q))) ∧ ∀ p < 16, 0 < P.n p ∧ P.n p ≤ Q_nmax (P.rho p) ∧ P.n p + 2 ≤ P.L ∧ Q_has P.t0 (P.n p) = 1 ∧ Q_has P.t1 (P.n p) = 1)
  --> h✝¹ : ¬0 < ∑ j ∈ range P.batch, ∑ p ∈ range 16, if P.g j p 1 + P.g j p 2 + P.g j p 3 < P.la j p ∧ (∀ I < 4, P.su j p I ≤ 3.9) ∧ Q_cj (P.rho p) * (P.G j p 1 / P.kap p 1 (P.c p) + P.G j p 2 / P.kap p 2 (P.c p) + P.G j p 3 / P.kap p 3 (P.c p)) ≤ 1 then 0 else 1
  --> h✝ : ¬0 < P.row P.size;  this : 1 = 1
  rename_i a b c; simp only [sum_masks]; exact ⟨not_not.1 a, by simpa using b, by simpa using c⟩
theorem ht (i) : P.t i < 4096 := by have := F.checks.1; unfold Par.t; /-> this : 0 < P.modes ∧ P.modes < 3 ∧ 0 < P.inits ∧ P.t0 < 4096 ∧ P.t1 < 4096 ∧ (∀ q < 17, ∀ z < (Q_dim P.t0 q + 1) * P.wd q, P.blk (P.off q + z) = q + 32 * (z / P.wd q + 1024 * (z % P.wd q))) ∧ ∀ p < 16, 0 < P.n p ∧ P.n p ≤ Q_nmax (P.rho p) ∧ P.n p + 2 ≤ P.L ∧ Q_has P.t0 (P.n p) = 1 ∧ Q_has P.t1 (P.n p) = 1  ⊢ (if i = 0 then P.t0 else P.t1) < 4096 -/ split <;> omega
theorem hn (i) (hp : p < 16) : 0 < P.n p ∧ P.n p < 33 ∧ P.n p + 2 ≤ P.L ∧ Q_has (P.t i) (P.n p) = 1 ∧
    (hgt P.t0 1 p = Q_mx P.t0 p ∧ Q_mx P.t0 p ≤ Q_dim P.t0 (p + 1)) ∧ hgt P.t1 1 p ≤ Q_dim P.t1 (p + 1) := by
  have := F.checks.1.2.2.2.2.2.2 p hp; rw [Q_nmax] at this
  --> this : 0 < P.n p ∧ P.n p ≤ min (10 * P.rho p - 34) (min 32 (48 - 2 * P.rho p)) ∧ P.n p + 2 ≤ P.L ∧ Q_has P.t0 (P.n p) = 1 ∧ Q_has P.t1 (P.n p) = 1
  exact ⟨by omega, by omega, by omega, by unfold Par.t; split <;> omega, ⟨rfl, mx_le F.h (F.ht 0) hp⟩, mx_le F.h (F.ht 1) hp⟩

local notation "In " P:max j:max q:max a:max b:max => j < Par.batch P ∧ q < 17 ∧ a ≤ Q_dim (Par.t0 P) q ∧ (b < Q_dim (Par.t1 P) q ∨ q < 16 ∧ b < Q_dim (Par.t1 P) (q + 1))

theorem dec (j q a b r k) (l : (In P.1 j q a b) ∧ r < 3 ∧ k < P.L := by omega) : letI e := P.adr j q a b r + k; letI y := P.blk (e / P.L / 3 % P.C)
    (e % P.L = k ∧ e / P.L % 3 = r ∧ e / P.L / 3 / P.C = j ∧ y % 32 = q ∧ y / 32 % 1024 = a ∧ y / 32768 = b) ∧ (0 < k → Valid (P.T e)) := by
  have d {a b : ℕ} (l : b < a) (c) : (a * c + b) / a = c ∧ (a * c + b) % a = b := (Nat.div_mod_unique l.pos).2 ⟨add_comm .., l⟩
  have m {a b c d : ℕ} (l : b < a) (k : c < d) : a * c + b < a * d := by nlinarith only [l, k]
  have u : b < P.wd q := by obtain e | e := l.1.2.2.2 <;> simp [Par.wd, e, Nat.succ_le_of_lt]
  have v := (m u (Nat.lt_succ_of_le l.1.2.2.1)).trans_eq (mul_comm ..)
  --> v : P.wd q * a + b < (Q_dim P.t0 q).succ * P.wd q
  have w : P.off q + (P.wd q * a + b) < P.C := by grw [Par.C, Par.off, Par.off, ← range_mono (Nat.succ_le_of_lt l.1.2.1), sum_range_succ]; /-> ⊢ ∑ k ∈ range q, (Q_dim P.t0 k + 1) * P.wd k + (P.wd q * a + b) < ∑ x ∈ range q, (Q_dim P.t0 x + 1) * P.wd x + (Q_dim P.t0 q + 1) * P.wd q -/ exact add_lt_add_right v _
  simp only [Par.adr, d l.2.2, d l.2.1, d w, d u, F.checks.1.2.2.2.2.2.1 q l.1.2.1 _ v, true_and]; refine ⟨by have := dim_le F.h (i := P.t0) (F.ht 0) q; omega, fun _ ↦ ?_⟩
  --> x✝ : 0 < k  ⊢ Valid (P.T (P.L * (3 * (P.C * j + (P.off q + (P.wd q * a + b))) + r) + k))
  have x := m l.2.2 (m l.2.1 (m w l.1.1)); /-> x : P.L * (3 * (P.C * j + (P.off q + (P.wd q * a + b))) + r) + k < P.L * (3 * (P.C * P.batch)) -/ simpa [bad_eq, Par.size, x] using sum_eq_zero_iff.1 F.checks.2.2 _ (mem_range.2 x)
theorem valid (l : (In P.1 j q a b) ∧ r < 3 ∧ k < P.L := by omega) (p : 0 < k := by omega) : Valid (P.T (P.adr j q a b r + k)) := (F.dec j q a b r k).2 p
theorem head (j q a b r) (l : (In P.1 j q a b) ∧ r < 3 ∧ 0 < P.L := by omega) : P.T (P.adr j q a b r) = P.head (P.adr j q a b r) r q (P.hd q a b r) := by
  have := (F.dec j q a b r 0).1; rw [add_zero] at this; rw [F.eq]; simp only [step_eq, Tab.go, Tab.slow, this]; /-> this : P.adr j q a b r % P.L = 0 ∧ P.adr j q a b r / P.L % 3 = r ∧ P.adr j q a b r / P.L / 3 / P.C = j ∧ P.blk (P.adr j q a b r / P.L / 3 % P.C) % 32 = q ∧ P.blk (P.adr j q a b r / P.L / 3 % P.C) / 32 % 1024 = a ∧ P.blk (P.adr j q a b r / P.L / 3 % P.C) / 32768 = b  ⊢ (long) -/ simp [Par.aux, l.2.1]
theorem word (j q a b r k) (l : (In P.1 j q a b) ∧ r < 3 ∧ k < P.L := by omega) (p : 0 < k := by omega) : letI e := P.adr j q a b r
    P.T (e + k) = if P.T e % 64 + 2 ≤ k then 3458764513820540928 else P.go (e + k) ((e + k) / P.L) k (P.T e) r := by
  rw [F.eq]; simp only [step_eq, F.dec j q a b r k]; /-> ⊢ (if (if k = 0 then 0 else P.get (P.adr j q a b r + k) (P.adr j q a b r + k - k)) % 64 + 2 ≤ k then 3458764513820540928 else P.go (P.adr j q a b r + k) ((P.adr j q a b r + k) / P.L) k (if k = 0 then 0 else P.get (P.adr j q a b r + k) (P.adr j q a b r + k - k)) r) = … -/ simp [Tab.get, p, p.ne']
theorem zero (e : P.T (P.adr j q a b r) % 64 = 0) (l : (In P.1 j q a b) ∧ r < 3 ∧ v + 2 < P.L := by omega) : Q_val (P.T (P.adr j q a b r + (v + 2))) = 0 := by
  rw [F.word j q a b r (v + 2)]; /-> ⊢ Q_val (if P.T (P.adr j q a b r) % 64 + 2 ≤ v + 2 then 3458764513820540928 else P.go (P.adr j q a b r + (v + 2)) ((P.adr j q a b r + (v + 2)) / P.L) (v + 2) (P.T (P.adr j q a b r)) r) = 0 -/ norm_num [e, Q_val]

variable (hp : p < 16)
include hp

theorem col (i w n v) {b : St} (l : b < Q_dim (P.t i) (p + 1)) (k : Q_has (P.t i) n = 1 ∧ w = min n 1 ∧ n < 33 ∧ v < max n 1) (z : ℕ → ℕ)
    (hz : ∀ a k, z (a + k) = z a + hop * k) (S : ∀ a < hgt (P.t i) w p, Valid (P.T (z a))) (V : Valid u) : letI c := Q_col (P.t i) w p b
    u = P.dot e (Q_at (P.t i) n c + (Q_len c + 1) * v) (z (Q_lo c)) hop (Q_len c) →
    |Q_val u - ((fun a : St ↦ Q_val (P.T (z a))) ᵥ* rawM (P.t i) w p (Q_x n v)) b| ≤ er (P.t i) w p b * ulp := by
  rintro rfl; rw [vecMul_rawM F.h (F.ht i) hp (Q_val <| P.T <| z ·) l fun _ _ ↦ rfl]; simp only [hz]; have := col_le F.h (F.ht i) hp w l
  --> V : Valid (P.dot e (Q_at (P.t i) n (Q_col (P.t i) w p ↑b) + (Q_len (Q_col (P.t i) w p ↑b) + 1) * v) (z (Q_lo (Q_col (P.t i) w p ↑b))) hop (Q_len (Q_col (P.t i) w p ↑b)))
  --> this : ∑ k ∈ range (Q_len (Q_col (P.t i) w p ↑b)), ↑(Q_S (Q_ent (Q_col (P.t i) w p ↑b) + k)) ≤ 3221225472 ∧ Q_len (Q_col (P.t i) w p ↑b) ≤ 39 + Q_long (P.t i) ∧ Q_lo (Q_col (P.t i) w p ↑b) + Q_len (Q_col (P.t i) w p ↑b) ≤ min (hgt (P.t i) w p) 512 ∧ (w = 1 → Q_lo (Q_col (P.t i) w p ↑b) + Q_len (Q_col (P.t i) w p ↑b) ≤ ↑b)
  --> ⊢ |Q_val (P.dot e … (z (Q_lo (Q_col (P.t i) w p ↑b))) hop (Q_len (Q_col (P.t i) w p ↑b))) - ∑ x ∈ range (Q_len (Q_col (P.t i) w p ↑b)), poly (Q_ent (Q_col (P.t i) w p ↑b) + x) (Q_x n v) * Q_val (P.T (z (Q_lo (Q_col (P.t i) w p ↑b)) + hop * x))| ≤ er (P.t i) w p ↑b * ulp
  exact dot_near (col_train F.h (F.ht i) hp l k) (fun _ m ↦ hz .. ▸ S _ (by simp at m; omega)) V
theorem cut (i) {b : St} (l : b < Q_dim (P.t i) (p + 1)) (z : ℕ → ℕ) (e hop) (S : ∀ a < Q_dim (P.t i) p, Valid (P.T (z a))) (V : Valid u) (k : u = P.cut e (Q_pack0 (P.t i) p b) (z 0) hop)
    (hz : ∀ a k, z (a + k) = z a + hop * k := by intros; simp only [Par.adr]; ring) :
    |Q_val u - ((fun a : St ↦ Q_val (P.T (z a))) ᵥ* rawM (P.t i) 0 p 1) b| ≤ er (P.t i) 0 p b * ulp := by
  have := (col_le F.h (F.ht i) hp 0 l).2; generalize x : Q_pack0 .. = H at k
  --> this : Q_len (Q_col (P.t i) 0 p ↑b) ≤ 39 + Q_long (P.t i) ∧ Q_lo (Q_col (P.t i) 0 p ↑b) + Q_len (Q_col (P.t i) 0 p ↑b) ≤ min (hgt (P.t i) 0 p) 512 ∧ (0 = 1 → Q_lo (Q_col (P.t i) 0 p ↑b) + Q_len (Q_col (P.t i) 0 p ↑b) ≤ ↑b)
  --> H : ℕ;  x : Q_pack0 (P.t i) p ↑b = H;  k : u = P.cut e H (z 0) hop
  replace x : letI y := Q_col (P.t i) 0 p b; H ≠ 0 ∧ H / 512 % 1024 = Q_len y ∧ H / 536870912 = Q_at (P.t i) 0 y ∧ H / 524288 % 1024 = Q_lo y := by rw [Q_pack0] at x; /-> x : 1 + 512 * (Q_len (Q_col (P.t i) 0 p ↑b) + 1024 * (Q_lo (Q_col (P.t i) 0 p ↑b) + 1024 * Q_at (P.t i) 0 (Q_col (P.t i) 0 p ↑b))) = H -/ omega
  rw [show 1 = Q_x 0 0 by simp [Q_x]]; /-> ⊢ |Q_val u - ((fun a => Q_val (P.T (z ↑a))) ᵥ* rawM (P.t i) 0 p (Q_x 0 0)) b| ≤ er (P.t i) 0 p ↑b * ulp -/ exact F.col (e := e) hp i 0 0 0 l (by simp [Q_has]) z hz S V (by simp [k, x, Tab.cut, ← hz])
theorem line (i) {b : St} (l : b < Q_dim (P.t i) (p + 1)) (hv : v < P.n p) (z : ℕ → ℕ) (hop)
    (S : ∀ a < hgt (P.t i) 1 p, Valid (P.T (z a + (v + 2))) ∧ (P.T (z a) % 64 = 0 → Q_val (P.T (z a + (v + 2))) = 0))
    (hz : ∀ a k, z (a + k) = z a + hop * k := by intros; simp only [Par.adr]; ring) :
    letI H := Q_pack (P.t i) (P.n p) p b; letI x := ((fun a : St ↦ Q_val (P.T (z a + (v + 2)))) ᵥ* rawM (P.t i) 1 p (Q_x (P.n p) v)) b
    (∀ {e}, P.live e H (z b) hop = 0 → x = 0) ∧ ∀ {e}, letI u := P.line e (v + 2) H (z b + (v + 2)) hop; Valid u → |Q_val u - x| ≤ er (P.t i) 1 p b * ulp := by
  have := F.hn i hp; have := (col_le F.h (F.ht i) hp 1 l).2; have c {u e} := F.col (u := u) (e := e) (hop := hop) hp i 1 (P.n p) v l (by omega) (z · + (v + 2)) (by grind) (S · · |>.1)
  --> this✝ : 0 < P.n p ∧ P.n p < 33 ∧ P.n p + 2 ≤ P.L ∧ Q_has (P.t i) (P.n p) = 1 ∧ (hgt P.t0 1 p = Q_mx P.t0 p ∧ Q_mx P.t0 p ≤ Q_dim P.t0 (p + 1)) ∧ hgt P.t1 1 p ≤ Q_dim P.t1 (p + 1)
  --> this : Q_len (Q_col (P.t i) 1 p ↑b) ≤ 39 + Q_long (P.t i) ∧ Q_lo (Q_col (P.t i) 1 p ↑b) + Q_len (Q_col (P.t i) 1 p ↑b) ≤ min (hgt (P.t i) 1 p) 512 ∧ (1 = 1 → Q_lo (Q_col (P.t i) 1 p ↑b) + Q_len (Q_col (P.t i) 1 p ↑b) ≤ ↑b)
  --> c : ∀ {u e : ℕ}, Valid u → u = P.dot e (Q_at (P.t i) (P.n p) (Q_col (P.t i) 1 p ↑b) + (Q_len (Q_col (P.t i) 1 p ↑b) + 1) * v) (z (Q_lo (Q_col (P.t i) 1 p ↑b)) + (v + 2)) hop (Q_len (Q_col (P.t i) 1 p ↑b)) → |Q_val u - ((fun a => Q_val (P.T (z ↑a + (v + 2)))) ᵥ* rawM (P.t i) 1 p (Q_x (P.n p) v)) b| ≤ er (P.t i) 1 p ↑b * ulp
  rw [vecMul_rawM F.h (F.ht i) hp (Q_val <| P.T <| z · + (v + 2)) l fun _ _ ↦ rfl] at c ⊢; rw [Q_pack]; generalize Q_col .. = y at *; generalize e : P.n p + _ = H
  --> y : ℕ
  --> this : Q_len y ≤ 39 + Q_long (P.t i) ∧ Q_lo y + Q_len y ≤ min (hgt (P.t i) 1 p) 512 ∧ (1 = 1 → Q_lo y + Q_len y ≤ ↑b)
  --> c : ∀ {u e : ℕ}, Valid u → u = P.dot e (Q_at (P.t i) (P.n p) y + (Q_len y + 1) * v) (z (Q_lo y) + (v + 2)) hop (Q_len y) → |Q_val u - ∑ k ∈ range (Q_len y), poly (Q_ent y + k) (Q_x (P.n p) v) * Q_val (P.T (z (Q_lo y + k) + (v + 2)))| ≤ er (P.t i) 1 p ↑b * ulp
  --> H : ℕ;  e : P.n p + 64 * (p + 16 * (Q_len y + 512 * (↑b - Q_lo y + 512 * Q_at (P.t i) (P.n p) y))) = H
  --> ⊢ (∀ {e : ℕ}, P.live e H (z ↑b) hop = 0 → ∑ k ∈ range (Q_len y), poly (Q_ent y + k) (Q_x (P.n p) v) * Q_val (P.T (z (Q_lo y + k) + (v + 2))) = 0) ∧ ∀ {e : ℕ}, Valid (P.line e (v + 2) H (z ↑b + (v + 2)) hop) → |Q_val (P.line e (v + 2) H (z ↑b + (v + 2)) hop) - ∑ k ∈ range (Q_len y), poly (Q_ent y + k) (Q_x (P.n p) v) * Q_val (P.T (z (Q_lo y + k) + (v + 2)))| ≤ er (P.t i) 1 p ↑b * ulp
  replace e : Q_hl H = Q_len y ∧ Q_hx H = Q_at (P.t i) (P.n p) y ∧ Q_lo y + Q_hb H = b := by unfold Q_hl Q_hx Q_hb; /-> ⊢ H / 1024 % 512 = Q_len y ∧ H / 268435456 = Q_at (P.t i) (P.n p) y ∧ Q_lo y + H / 524288 % 512 = ↑b -/ omega
  have := e.2.2 ▸ hz (Q_lo y) (Q_hb H)
  --> this : z ↑b = z (Q_lo y) + hop * Q_hb H
  refine ⟨fun k ↦ sum_eq_zero fun a m ↦ mul_eq_zero_of_right _ ((S _ (by simp at m; omega)).2 ?_), fun V ↦ c V (by simp only [Tab.line, e]; congr 1; /-> V : Valid (P.line e✝ (v + 2) H (z ↑b + (v + 2)) hop)  ⊢ z ↑b + (v + 2) - hop * Q_hb H = z (Q_lo y) + (v + 2) -/ omega)⟩
  --> k : P.live e✝ H (z ↑b) hop = 0;  a : ℕ;  m : a ∈ range (Q_len y)  ⊢ P.T (z (Q_lo y + a)) % 64 = 0
  simp only [Tab.live, e] at k; split_ifs at k with x l; /-> x : Q_len y = 0;  k : 0 = 0 -/ simp [x] at m
  --> x : ¬Q_len y = 0;  l : Q_len y < 50 ∧ z ↑b - hop * Q_hb H + hop * Q_len y < e✝ + hop
  --> k : ∑ x ∈ range ((Q_len y + 6) / 7 % 8), ∑ x_1 ∈ range (min 7 (Q_len y - 7 * x) % 8), P.lv e✝ hop (z ↑b - hop * Q_hb H) (7 * x + x_1) = 0
  replace k := sum_eq_zero_iff.1 (sum7 _ l.1 ▸ k) a m; rw [Tab.lv, get_eq (by nlinarith only [l.2, Nat.mul_le_mul_left hop (mem_range.1 m), hop.mul_succ a])] at k; /-> k : P.T (z ↑b - hop * Q_hb H + hop * a) % 64 = 0 -/ simpa [this, hz] using k

variable (hj : j < P.batch)
include hj

theorem gc (v I) (l : I < 4 := by omega) : |Q_co (P.gc j (64 * v + 4 * p + I)) - P.ga j p I v| ≤ 0.7 * ulp :=
  (gc_spec j v I).resolve_right ((ga_le I v).trans ((F.checks.2.1 j hj p hp).2.1 I l)).not_gt

set_option hygiene false in
local macro "cell" q:term:max r:term:max k:term:max : tactic => `(tactic| (
  intro a b ha hb; have N := F.hn 0 hp; have A (a) := adr_eq P j $q a b $k; have V : Valid (P.T (P.adr j $q a b $r + $k)) := F.valid; have E := F.word j $q a b $r $k
  simp only [Tab.go, Tab.slow, (F.dec j $q a b $r $k).1] at E; simp [Tab.A, k2_left, k2_right]))

theorem eA (l : ∀ a < Q_dim P.t0 0, ∀ b < Q_dim P.t1 0, |P.ini j a b / P.sc j| ≤ 3) :
    Bx (Q_dim P.t0 0) (Q_dim P.t1 0) (P.A j 0 0 1 1 - fun s ↦ P.ini j (s 0) (s 1) / P.sc j) 0.7 (fun _ ↦ 0) fun _ ↦ 0 := by
  cell 0 1 1; have X := F.word j 0 a b 0 1; simp only [Tab.go, Tab.slow, (F.dec j 0 a b 0 1).1] at X
  --> a b : St;  ha : ↑a < Q_dim P.t0 0;  hb : ↑b < Q_dim P.t1 0
  --> N : 0 < P.n p ∧ P.n p < 33 ∧ P.n p + 2 ≤ P.L ∧ Q_has (P.t 0) (P.n p) = 1 ∧ (hgt P.t0 1 p = Q_mx P.t0 p ∧ Q_mx P.t0 p ≤ Q_dim P.t0 (p + 1)) ∧ hgt P.t1 1 p ≤ Q_dim P.t1 (p + 1)
  --> V : Valid (P.T (P.adr j 0 (↑a) (↑b) 1 + 1))
  --> ⊢ |Q_val (P.T (P.adr j 0 (↑a) (↑b) 1 + 1)) - P.ini j ↑a ↑b / P.sc j| ≤ 0.7 * ulp
  have H := F.head j 0 a b 0; simp [Tab.head, Par.hd, Par.aux, ha, hb] at H E X
  --> H : P.T (P.adr j 0 (↑a) (↑b) 0) = 64
  --> E : P.T (P.adr j 0 (↑a) (↑b) 1 + 1) = P.cum (P.adr j 0 (↑a) (↑b) 1 + 1) 1 (P.adr j 0 (↑a) (↑b) 1 - P.L)
  --> X : P.T (P.adr j 0 (↑a) (↑b) 0 + 1) = Q_fix (P.ini j ↑a ↑b / P.sc j)
  simp only [E, Tab.cum, A, Tab.get, sum_range_one, if_pos, H, X]; /-> ⊢ |Q_val (Q_fix (P.ini j ↑a ↑b / P.sc j)) - P.ini j ↑a ↑b / P.sc j| ≤ 0.7 * ulp -/ exact (val_fix (l a ha b hb)).1
theorem eU : Bx (Q_dim P.t0 p) (Q_dim P.t1 (p + 1)) (P.A j p 1 2 1 - P.A j p 0 1 1 ᵥ* k2 1 (rawM P.t1 0 p 1)) 0 (fun _ ↦ 0) (er P.t1 0 p) := by
  intro a b ha hb; have : 2 ≤ P.L := le_self_add; simp [Tab.A, k2_right]
  --> a b : St;  ha : ↑a < Q_dim P.t0 p;  hb : ↑b < Q_dim P.t1 (p + 1)
  --> ⊢ |Q_val (P.T (P.adr j p (↑a + 1) (↑b) 2 + 1)) - ((fun x => Q_val (P.T (P.adr j p (↑a) (↑x) 1 + 1))) ᵥ* rawM P.t1 0 p 1) b| ≤ er P.t1 0 p ↑b * ulp
  refine F.cut hp 1 hb (P.adr j p a · 1 + 1) (P.adr j p (a + 1) b 2 + 1) (3 * P.L) (fun _ (_ : _ < Q_dim P.t1 p) ↦ F.valid) F.valid ?_
  --> ⊢ P.T (P.adr j p (↑a + 1) (↑b) 2 + 1) = P.cut (P.adr j p (↑a + 1) (↑b) 2 + 1) (Q_pack0 (P.t 1) p ↑b) (P.adr j p (↑a) 0 1 + 1) (3 * P.L)
  simp only [F.word j p (a + 1) b 2 1, Tab.go, Tab.slow, (F.dec j p (a + 1) b 2 1).1]; simp [hp, hb, t_eq, Par.aux, Par.pk]
theorem eX : Bx (Q_dim P.t0 (p + 1)) (Q_dim P.t1 (p + 1)) (P.A j (p + 1) 0 0 1 - P.A j p 1 2 1 ᵥ* k2 (rawM P.t0 0 p 1) 1) 0 (er P.t0 0 p) fun _ ↦ 0 := by
  cell (p + 1) 0 1
  --> a b : St;  ha : ↑a < Q_dim P.t0 (p + 1);  hb : ↑b < Q_dim P.t1 (p + 1)
  --> N : 0 < P.n p ∧ P.n p < 33 ∧ P.n p + 2 ≤ P.L ∧ Q_has (P.t 0) (P.n p) = 1 ∧ (hgt P.t0 1 p = Q_mx P.t0 p ∧ Q_mx P.t0 p ≤ Q_dim P.t0 (p + 1)) ∧ hgt P.t1 1 p ≤ Q_dim P.t1 (p + 1)
  --> V : Valid (P.T (P.adr j (p + 1) (↑a) (↑b) 0 + 1))
  --> ⊢ |Q_val (P.T (P.adr j (p + 1) (↑a) (↑b) 0 + 1)) - ((fun x => Q_val (P.T (P.adr j p (↑x + 1) (↑b) 2 + 1))) ᵥ* rawM P.t0 0 p 1) a| ≤ er P.t0 0 p ↑a * ulp
  refine F.cut hp 0 ha (fun a ↦ P.adr j p (a + 1) b 2 + 1) (P.adr j (p + 1) a b 0 + 1) (3 * P.L * P.wd p) (fun _ (_ : _ < Q_dim P.t0 p) ↦ F.valid) V ?_
  --> ⊢ P.T (P.adr j (p + 1) (↑a) (↑b) 0 + 1) = P.cut (P.adr j (p + 1) (↑a) (↑b) 0 + 1) (Q_pack0 (P.t 0) p ↑a) (P.adr j p (0 + 1) (↑b) 2 + 1) (3 * P.L * P.wd p)
  simp [E, ha, hb, t_eq, Par.aux, Par.pk]
theorem eY {m} (l : v ≤ P.n p ∧ m ≤ Q_dim P.t0 (p + 1) ∧ (v = P.n p ∧ k = 1 ∨ v < P.n p ∧ k = v + 2 ∧ (0 < P.two ∨ m = Q_mx P.t0 p))) : Bx m (Q_dim P.t1 (p + 1))
    (P.A j (p + 1) 0 1 k - (P.A j (p + 1) 0 0 1 + ∑ c ∈ range (P.n p), Q_cum (P.n p) v c • P.A j (p + 1) 0 0 (c + 2))) (Q_er (P.n p + 1)) (fun _ ↦ 0) fun _ ↦ 0 := by
  cell (p + 1) 1 k; have H := F.head j (p + 1) a b 1; have G := F.head j (p + 1) a b 0
  --> a b : St;  ha : ↑a < m;  hb : ↑b < Q_dim P.t1 (p + 1)
  --> N : 0 < P.n p ∧ P.n p < 33 ∧ P.n p + 2 ≤ P.L ∧ Q_has (P.t 0) (P.n p) = 1 ∧ (hgt P.t0 1 p = Q_mx P.t0 p ∧ Q_mx P.t0 p ≤ Q_dim P.t0 (p + 1)) ∧ hgt P.t1 1 p ≤ Q_dim P.t1 (p + 1)
  --> V : Valid (P.T (P.adr j (p + 1) (↑a) (↑b) 1 + k))
  --> H : P.T (P.adr j (p + 1) (↑a) (↑b) 1) = P.head (P.adr j (p + 1) (↑a) (↑b) 1) 1 (p + 1) (P.hd (p + 1) (↑a) (↑b) 1)
  --> G : P.T (P.adr j (p + 1) (↑a) (↑b) 0) = P.head (P.adr j (p + 1) (↑a) (↑b) 0) 0 (p + 1) (P.hd (p + 1) (↑a) (↑b) 0)
  --> ⊢ |Q_val (P.T (P.adr j (p + 1) (↑a) (↑b) 1 + k)) - (Q_val (P.T (P.adr j (p + 1) (↑a) (↑b) 0 + 1)) + ∑ x ∈ range (P.n p), Q_cum (P.n p) v x * Q_val (P.T (P.adr j (p + 1) (↑a) (↑b) 0 + (x + 2))))| ≤ Q_er (P.n p + 1) * ulp
  simp only [Tab.head, Tab.cum, Tab.get, sum_range_one, if_pos, if_true, true_and, Nat.add_sub_cancel, show 0 < k by omega, A, one_ne_zero, if_false] at H E
  --> H : P.T (P.adr j (p + 1) (↑a) (↑b) 1) = if P.hd (p + 1) (↑a) (↑b) 1 = 0 ∨ P.T (P.adr j (p + 1) (↑a) (↑b) 0) % 64 = 0 ∧ P.T (P.adr j (p + 1) (↑a) (↑b) 0 + 1) = 3458764513820540928 then 64 else P.hd (p + 1) (↑a) (↑b) 1
  have z (e : P.T (P.adr j (p + 1) a b 0) % 64 = 0) (c) (m : c ∈ range (P.n p)) := mul_eq_zero_of_right (Q_cum (P.n p) v c) (F.zero (v := c) e (by rw [mem_range] at m; /-> l : v ≤ P.n p ∧ m✝ ≤ Q_dim P.t0 (p + 1) ∧ (v = P.n p ∧ k = 1 ∨ v < P.n p ∧ k = v + 2 ∧ (0 < P.two ∨ m✝ = Q_mx P.t0 p));  ha : ↑a < m✝;  e : P.T (P.adr j (p + 1) (↑a) (↑b) 0) % 64 = 0;  c : ℕ;  m : c < P.n p  ⊢ (j < P.batch ∧ p + 1 < 17 ∧ ↑a ≤ Q_dim P.t0 (p + 1) ∧ (↑b < Q_dim P.t1 (p + 1) ∨ p + 1 < 16 ∧ ↑b < Q_dim P.t1 (p + 1 + 1))) ∧ 0 < 3 ∧ c + 2 < P.L -/ omega))
  --> z : P.T (P.adr j (p + 1) (↑a) (↑b) 0) % 64 = 0 → ∀ c ∈ range (P.n p), Q_cum (P.n p) v c * Q_val (P.T (P.adr j (p + 1) (↑a) (↑b) 0 + (c + 2))) = 0
  rw [E] at V ⊢; clear E; split at V <;> rename_i x
  --> x : P.T (P.adr j (p + 1) (↑a) (↑b) 1) % 64 + 2 ≤ k;  V : Valid 3458764513820540928  ⊢ (long)
  · obtain ⟨y, e⟩ : P.T (P.adr j (p + 1) a b 0) % 64 = 0 ∧ P.T (P.adr j (p + 1) a b 0 + 1) = 3458764513820540928 := by clear z G A; rw [hd_eq (by simp)] at H; grind
    norm_num [x, e, sum_eq_zero (z y)]; /-> ⊢ 0 ≤ Q_er (P.n p + 1) * ulp -/ cont
  --> x : ¬P.T (P.adr j (p + 1) (↑a) (↑b) 1) % 64 + 2 ≤ k
  --> V : Valid (if P.T (P.adr j (p + 1) (↑a) (↑b) 0) % 64 = 0 then P.T (P.adr j (p + 1) (↑a) (↑b) 0 + 1) else P.dot (P.adr j (p + 1) (↑a) (↑b) 1 + k) (1122 * (P.T (P.adr j (p + 1) (↑a) (↑b) 0) % 64) + 34 * if k = 1 then P.T (P.adr j (p + 1) (↑a) (↑b) 0) % 64 else k - 2) (P.adr j (p + 1) (↑a) (↑b) 0 + 1) 1 (P.T (P.adr j (p + 1) (↑a) (↑b) 0) % 64 + 1))
  --> ⊢ (long)
  simp only [if_neg x]; split at V <;> rename_i y
  --> y : P.T (P.adr j (p + 1) (↑a) (↑b) 0) % 64 = 0;  V : Valid (P.T (P.adr j (p + 1) (↑a) (↑b) 0 + 1))
  --> ⊢ |Q_val (if P.T (P.adr j (p + 1) (↑a) (↑b) 0) % 64 = 0 then P.T (P.adr j (p + 1) (↑a) (↑b) 0 + 1) else P.dot (P.adr j (p + 1) (↑a) (↑b) 1 + k) (1122 * (P.T (P.adr j (p + 1) (↑a) (↑b) 0) % 64) + 34 * if k = 1 then P.T (P.adr j (p + 1) (↑a) (↑b) 0) % 64 else k - 2) (P.adr j (p + 1) (↑a) (↑b) 0 + 1) 1 (P.T (P.adr j (p + 1) (↑a) (↑b) 0) % 64 + 1)) - …| ≤ Q_er (P.n p + 1) * ulp
  · simp [y, sum_eq_zero (z y)]; cont
  --> y : ¬P.T (P.adr j (p + 1) (↑a) (↑b) 0) % 64 = 0
  --> V : Valid (P.dot (P.adr j (p + 1) (↑a) (↑b) 1 + k) … (P.adr j (p + 1) (↑a) (↑b) 0 + 1) 1 …)
  --> ⊢ |Q_val (if P.T (P.adr j (p + 1) (↑a) (↑b) 0) % 64 = 0 then P.T (P.adr j (p + 1) (↑a) (↑b) 0 + 1) else P.dot (P.adr j (p + 1) (↑a) (↑b) 1 + k) (1122 * (P.T (P.adr j (p + 1) (↑a) (↑b) 0) % 64) + 34 * if k = 1 then P.T (P.adr j (p + 1) (↑a) (↑b) 0) % 64 else k - 2) (P.adr j (p + 1) (↑a) (↑b) 0 + 1) 1 (P.T (P.adr j (p + 1) (↑a) (↑b) 0) % 64 + 1)) - …| ≤ Q_er (P.n p + 1) * ulp
  have : P.T (P.adr j (p + 1) a b 0) % 64 = P.n p := by
    rw [G] at y ⊢; obtain e | e : P.head (P.adr j (p + 1) a b 0) 0 (p + 1) (P.hd (p + 1) a b 0) = 64 ∨ P.head .. = _ := ite_eq_or_eq ..; /-> y : ¬P.head (P.adr j (p + 1) (↑a) (↑b) 0) 0 (p + 1) (P.hd (p + 1) (↑a) (↑b) 0) % 64 = 0;  e : P.head (P.adr j (p + 1) (↑a) (↑b) 0) 0 (p + 1) (P.hd (p + 1) (↑a) (↑b) 0) = 64  ⊢ P.head (P.adr j (p + 1) (↑a) (↑b) 0) 0 (p + 1) (P.hd (p + 1) (↑a) (↑b) 0) % 64 = P.n p -/ simp [e] at y
    --> y : ¬P.head (P.adr j (p + 1) (↑a) (↑b) 0) 0 (p + 1) (P.hd (p + 1) (↑a) (↑b) 0) % 64 = 0
    --> e : P.head (P.adr j (p + 1) (↑a) (↑b) 0) 0 (p + 1) (P.hd (p + 1) (↑a) (↑b) 0) = P.hd (p + 1) (↑a) (↑b) 0
    --> ⊢ P.head (P.adr j (p + 1) (↑a) (↑b) 0) 0 (p + 1) (P.hd (p + 1) (↑a) (↑b) 0) % 64 = P.n p
    rw [e]; simp [hd_eq, ha.trans_le l.2.1, hb, Q_pack]; /-> ⊢ P.n p < 64 -/ omega
  rw [if_neg y]; rw [this, show (if k = 1 then P.n p else k - 2) = v by split <;> omega] at V ⊢
  --> V : Valid (P.dot (P.adr j (p + 1) (↑a) (↑b) 1 + k) (1122 * P.n p + 34 * v) (P.adr j (p + 1) (↑a) (↑b) 0 + 1) 1 (P.n p + 1))
  --> ⊢ |Q_val (P.dot (P.adr j (p + 1) (↑a) (↑b) 1 + k) (1122 * P.n p + 34 * v) (P.adr j (p + 1) (↑a) (↑b) 0 + 1) 1 (P.n p + 1)) - …| ≤ Q_er (P.n p + 1) * ulp
  simpa [sum_range_succ', add_assoc, add_comm 1, add_comm (∑ _ ∈ _, _)] using dot_near (col_cum (n := P.n p) (v := v) F.h) (fun _ m ↦ by rw [mem_range] at m; rw [add_assoc]; exact F.valid) V
theorem eW {m} (hv : v < P.n p) (l : m ≤ Q_dim P.t0 (p + 1) ∧ (0 < P.two ∨ m = Q_mx P.t0 p)) : letI Y := P.A j (p + 1) 0 1 (v + 2); Bx m (Q_dim P.t1 (p + 1))
    (P.A j (p + 1) 0 2 (v + 2) - (P.ga j p 3 v • (Y ᵥ* k2 1 (rawM P.t1 1 p (Q_x (P.n p) v))) + P.ga j p 1 v • Y)) 6.2 (fun _ ↦ 0) (|P.ga j p 3 v| * er P.t1 1 p ·) := by
  cell (p + 1) 2 (v + 2); have H := F.head j (p + 1) a b 2
  --> a b : St;  ha : ↑a < m;  hb : ↑b < Q_dim P.t1 (p + 1)
  --> N : 0 < P.n p ∧ P.n p < 33 ∧ P.n p + 2 ≤ P.L ∧ Q_has (P.t 0) (P.n p) = 1 ∧ (hgt P.t0 1 p = Q_mx P.t0 p ∧ Q_mx P.t0 p ≤ Q_dim P.t0 (p + 1)) ∧ hgt P.t1 1 p ≤ Q_dim P.t1 (p + 1)
  --> V : Valid (P.T (P.adr j (p + 1) (↑a) (↑b) 2 + (v + 2)))
  --> H : P.T (P.adr j (p + 1) (↑a) (↑b) 2) = P.head (P.adr j (p + 1) (↑a) (↑b) 2) 2 (p + 1) (P.hd (p + 1) (↑a) (↑b) 2)
  --> ⊢ |Q_val (P.T (P.adr j (p + 1) (↑a) (↑b) 2 + (v + 2))) - (P.ga j p 3 v * ((fun x => Q_val (P.T (P.adr j (p + 1) (↑a) (↑x) 1 + (v + 2)))) ᵥ* rawM P.t1 1 p (Q_x (P.n p) v)) b + P.ga j p 1 v * Q_val (P.T (P.adr j (p + 1) (↑a) (↑b) 1 + (v + 2))))| ≤ (6.2 + |P.ga j p 3 v| * er P.t1 1 p ↑b) * ulp
  have L := F.line hp 1 hb hv (P.adr j (p + 1) a · 1) (3 * P.L) fun _ (_ : _ < hgt P.t1 1 p) ↦ ⟨F.valid, (F.zero ·)⟩; rw [show P.t 1 = P.t1 from rfl] at L
  have K : Q_pack P.t1 (P.n p) p b % 64 = P.n p ∧ Q_hp (Q_pack P.t1 (P.n p) p b) = p := by simp only [Q_pack, Q_hp]; /-> ⊢ (P.n p + 64 * (p + 16 * (Q_len (Q_col P.t1 1 p ↑b) + 512 * (↑b - Q_lo (Q_col P.t1 1 p ↑b) + 512 * Q_at P.t1 (P.n p) (Q_col P.t1 1 p ↑b))))) % 64 = P.n p ∧ (P.n p + 64 * (p + 16 * (Q_len (Q_col P.t1 1 p ↑b) + 512 * (↑b - Q_lo (Q_col P.t1 1 p ↑b) + 512 * Q_at P.t1 (P.n p) (Q_col P.t1 1 p ↑b))))) / 64 % 16 = p -/ omega
  rw [hd_eq (by simp), if_pos (by split <;> omega)] at H; simp [Tab.head, Tab.get, sum_range_one, Tab.mix, A, if_pos, show Q_pack P.t1 (P.n p) p b ≠ 0 by omega] at H E
  --> H : P.T (P.adr j (p + 1) (↑a) (↑b) 2) = if (P.one = 0 ∨ P.T (P.adr j (p + 1) (↑a) (↑b) 1) % 64 = 0) ∧ P.live (P.adr j (p + 1) (↑a) (↑b) 2) (Q_pack P.t1 (P.n p) p ↑b) (P.adr j (p + 1) (↑a) (↑b) 1) (3 * P.L) = 0 then 64 else Q_pack P.t1 (P.n p) p ↑b
  split_ifs at H with x
  --> x : (P.one = 0 ∨ P.T (P.adr j (p + 1) (↑a) (↑b) 1) % 64 = 0) ∧ P.live (P.adr j (p + 1) (↑a) (↑b) 2) (Q_pack P.t1 (P.n p) p ↑b) (P.adr j (p + 1) (↑a) (↑b) 1) (3 * P.L) = 0
  --> H : P.T (P.adr j (p + 1) (↑a) (↑b) 2) = 64
  · rw [F.zero (by rw [H]), L.1 x.2, mul_eq_zero.2 (x.1.imp (fun e ↦ ga_zero (v := v) (I := 1) (by rw [Par.one] at e; omega) hj hp) (F.zero (v := v) ·))]; simp; /-> ⊢ 0 ≤ (6.2 + |P.ga j p 3 v| * er P.t1 1 p ↑b) * ulp -/ cont
  --> x : ¬((P.one = 0 ∨ P.T (P.adr j (p + 1) (↑a) (↑b) 1) % 64 = 0) ∧ P.live (P.adr j (p + 1) (↑a) (↑b) 2) (Q_pack P.t1 (P.n p) p ↑b) (P.adr j (p + 1) (↑a) (↑b) 1) (3 * P.L) = 0)
  --> H : P.T (P.adr j (p + 1) (↑a) (↑b) 2) = Q_pack P.t1 (P.n p) p ↑b
  simp [H, K, hv.not_ge] at E; rw [E] at V ⊢; simpa using mix_spec (η := 0) V (F.gc hp hj v 3) (F.gc hp hj v 1) L.2 fun _ ↦ (abs_sub_nonpos.2 rfl).trans (by simp)
theorem eF (hv : v < P.n p) : Bx (Q_dim P.t0 (p + 1)) (Q_dim P.t1 (p + 1)) (P.A j (p + 1) 0 0 (v + 2) - (P.A j (p + 1) 0 2 (v + 2) ᵥ* k2 (rawM P.t0 1 p (Q_x (P.n p) v)) 1 +
    P.ga j p 2 v • (P.A j (p + 1) 0 1 (v + 2) ᵥ* k2 1 (rawM P.t1 1 p (Q_x (P.n p) v))))) 6.2 (er P.t0 1 p) (|P.ga j p 2 v| * er P.t1 1 p ·) := by
  cell (p + 1) 0 (v + 2); have H := F.head j (p + 1) a b 0
  --> a b : St;  ha : ↑a < Q_dim P.t0 (p + 1);  hb : ↑b < Q_dim P.t1 (p + 1)
  --> N : 0 < P.n p ∧ P.n p < 33 ∧ P.n p + 2 ≤ P.L ∧ Q_has (P.t 0) (P.n p) = 1 ∧ (hgt P.t0 1 p = Q_mx P.t0 p ∧ Q_mx P.t0 p ≤ Q_dim P.t0 (p + 1)) ∧ hgt P.t1 1 p ≤ Q_dim P.t1 (p + 1)
  --> V : Valid (P.T (P.adr j (p + 1) (↑a) (↑b) 0 + (v + 2)))
  --> H : P.T (P.adr j (p + 1) (↑a) (↑b) 0) = P.head (P.adr j (p + 1) (↑a) (↑b) 0) 0 (p + 1) (P.hd (p + 1) (↑a) (↑b) 0)
  --> ⊢ |Q_val (P.T (P.adr j (p + 1) (↑a) (↑b) 0 + (v + 2))) - (((fun x => Q_val (P.T (P.adr j (p + 1) (↑x) (↑b) 2 + (v + 2)))) ᵥ* rawM P.t0 1 p (Q_x (P.n p) v)) a + P.ga j p 2 v * ((fun x => Q_val (P.T (P.adr j (p + 1) (↑a) (↑x) 1 + (v + 2)))) ᵥ* rawM P.t1 1 p (Q_x (P.n p) v)) b)| ≤ (6.2 + er P.t0 1 p ↑a + |P.ga j p 2 v| * er P.t1 1 p ↑b) * ulp
  have L := F.line hp 1 hb hv (P.adr j (p + 1) a · 1) (3 * P.L) fun _ (_ : _ < hgt P.t1 1 p) ↦ ⟨F.valid, (F.zero ·)⟩
  have M := F.line hp 0 ha hv (P.adr j (p + 1) · b 2) (3 * P.L * P.wd (p + 1)) fun _ (_ : _ < hgt P.t0 1 p) ↦ ⟨F.valid, (F.zero ·)⟩; rw [show P.t 0 = P.t0 from rfl] at M
  have K : Q_pack P.t0 (P.n p) p a % 64 = P.n p ∧ Q_hp (Q_pack P.t0 (P.n p) p a) = p := by simp only [Q_pack, Q_hp]; /-> ⊢ (P.n p + 64 * (p + 16 * (Q_len (Q_col P.t0 1 p ↑a) + 512 * (↑a - Q_lo (Q_col P.t0 1 p ↑a) + 512 * Q_at P.t0 (P.n p) (Q_col P.t0 1 p ↑a))))) % 64 = P.n p ∧ (P.n p + 64 * (p + 16 * (Q_len (Q_col P.t0 1 p ↑a) + 512 * (↑a - Q_lo (Q_col P.t0 1 p ↑a) + 512 * Q_at P.t0 (P.n p) (Q_col P.t0 1 p ↑a))))) / 64 % 16 = p -/ omega
  simp [Tab.head, hd_eq, ha, hb, A, show Q_pack P.t0 (P.n p) p a ≠ 0 by omega] at H; split_ifs at H with x
  --> x : P.two = 0 ∧ P.live (P.adr j (p + 1) (↑a) (↑b) 0) (Q_pack P.t0 (P.n p) p ↑a) (P.adr j (p + 1) (↑a) (↑b) 2) (3 * P.L * P.wd (p + 1)) = 0
  --> H : P.T (P.adr j (p + 1) (↑a) (↑b) 0) = 64
  · rw [F.zero (by rw [H]), M.1 x.2, ga_zero x.1 hj hp]; simp; /-> ⊢ 0 ≤ (6.2 + er P.t0 1 p ↑a) * ulp -/ cont
  --> x : ¬(P.two = 0 ∧ P.live (P.adr j (p + 1) (↑a) (↑b) 0) (Q_pack P.t0 (P.n p) p ↑a) (P.adr j (p + 1) (↑a) (↑b) 2) (3 * P.L * P.wd (p + 1)) = 0)
  --> H : P.T (P.adr j (p + 1) (↑a) (↑b) 0) = Q_pack P.t0 (P.n p) p ↑a
  obtain x | x := P.two.eq_zero_or_pos <;> simp [H, K, hv.not_ge, x, A, hd_eq, Par.aux, ha, hb] at E <;> rw [E] at V ⊢
  --> V : Valid (P.line … (v + 2) (Q_pack P.t0 (P.n p) p ↑a) (P.adr j (p + 1) (↑a) (↑b) 2 + (v + 2)) (3 * P.L * P.wd (p + 1)))
  --> x : P.two = 0
  --> E : P.T (P.adr j (p + 1) (↑a) (↑b) 0 + (v + 2)) = P.line (P.adr j (p + 1) (↑a) (↑b) 0 + (v + 2)) (v + 2) (Q_pack P.t0 (P.n p) p ↑a) (P.adr j (p + 1) (↑a) (↑b) 2 + (v + 2)) (3 * P.L * P.wd (p + 1))
  --> ⊢ |Q_val (P.line … (v + 2) (Q_pack P.t0 (P.n p) p ↑a) (P.adr j (p + 1) (↑a) (↑b) 2 + (v + 2)) (3 * P.L * P.wd (p + 1))) - …| ≤ …
  · simp [ga_zero x hj hp]; /-> ⊢ |… - …| ≤ (6.2 + er P.t0 1 p ↑a) * ulp -/ linarith only [M.2 V, ulp_pos]
  --> V : Valid (Q_mix 2305843009213693952 (P.line … (v + 2) (Q_pack P.t0 (P.n p) p ↑a) (P.adr j (p + 1) (↑a) (↑b) 2 + (v + 2)) (3 * P.L * P.wd (p + 1))) (P.gc j (64 * v + 4 * p + 2)) (P.line (P.adr j (p + 1) (↑a) (↑b) 0 + (v + 2)) (v + 2) (Q_pack P.t1 (P.n p) p ↑b) (P.adr j (p + 1) (↑a) (↑b) 1 + (v + 2)) (3 * P.L)))
  --> x : P.two > 0
  --> E : P.T (P.adr j (p + 1) (↑a) (↑b) 0 + (v + 2)) = Q_mix 2305843009213693952 (P.line (P.adr j (p + 1) (↑a) (↑b) 0 + (v + 2)) (v + 2) (Q_pack P.t0 (P.n p) p ↑a) (P.adr j (p + 1) (↑a) (↑b) 2 + (v + 2)) (3 * P.L * P.wd (p + 1))) (P.gc j (64 * v + 4 * p + 2)) (P.line (P.adr j (p + 1) (↑a) (↑b) 0 + (v + 2)) (v + 2) (Q_pack P.t1 (P.n p) p ↑b) (P.adr j (p + 1) (↑a) (↑b) 1 + (v + 2)) (3 * P.L))
  --> ⊢ |Q_val (Q_mix 2305843009213693952 (P.line … (v + 2) (Q_pack P.t0 (P.n p) p ↑a) (P.adr j (p + 1) (↑a) (↑b) 2 + (v + 2)) (3 * P.L * P.wd (p + 1))) (P.gc j (64 * v + 4 * p + 2)) (P.line (P.adr j (p + 1) (↑a) (↑b) 0 + (v + 2)) (v + 2) (Q_pack P.t1 (P.n p) p ↑b) (P.adr j (p + 1) (↑a) (↑b) 1 + (v + 2)) (3 * P.L))) - …| ≤ …
  simpa using! mix_spec (α := 1) V (by norm_num [Q_co, ulp]) (F.gc hp hj v 2) M.2 L.2

end Fine

end AP.Qx
end
end

section -- Q.Run
noncomputable section

namespace AP.Qx
open Finset Numerics Nx Matrix

def Par.Majs (P : Par) (j : ℕ) : Prop := ∀ (g : ℕ) (ρ : ℝ), 1 ≤ ρ → 4 * ρ = g → ∀ I p, p < 16 → Maj ρ (P.gam j I p) (P.maj j I p g)

structure Spec (P : Par) (val err : ℕ → ℕ → ℝ) : Prop where
  sum : ∀ o j (z : ℕ → ℝ), j < P.batch → P.Majs j →
    (∀ r < P.inits, Val (fun i : Fin P.modes ↦ tr (P.train i)) (P.gam j) (P.init j r · ·) (P.out o · ·) (z r)) → |val o j - ∑ r ∈ range P.inits, z r| ≤ err o j

def Par.γ (P : Par) (j I p : ℕ) (x : ℝ) : ℝ := if I = 1 ∨ 0 < I ∧ P.modes = 2 then P.gam j I p x else 0
def Par.pad (P : Par) (f : ℕ → ℕ → ℝ) (i : Fin 2) (a : St) : ℝ := if i.1 = 0 ∨ P.modes = 2 then f i a else (1 - a : ℕ)

theorem Par.pair (h : Facts) {P : Par} {j z} {f g : ℕ → ℕ → ℝ} (l : P.modes = 2 ∨ P.modes = 1) (V : Val (fun i : Fin P.modes ↦ tr (P.train i)) (P.gam j) (f · ·) (g · ·) z) :
    Val (tr <| P.t ·) (P.γ j) (P.pad f) (P.pad g) z := by
  unfold γ pad t t1; generalize P.modes = m at *; obtain ⟨X, Y, S, a, rfl⟩ := V; obtain rfl | rfl := l
  --> X : ℕ → Ix 2 → ℝ;  Y : ℕ → ℝ → Ix 2 → ℝ;  S : Solves (fun i => tr (P.train ↑i)) (P.gam j) X Y
  --> a : X 16 = fun s => ∏ i, (fun x1 x2 => g ↑x1 ↑x2) i (s i)
  --> ⊢ Val (fun x => tr (if ↑x = 0 then P.t0 else if 2 = 2 then P.train 1 else 4095)) (fun I p x => if I = 1 ∨ 0 < I ∧ 2 = 2 then P.gam j I p x else 0) (fun i a => if ↑i = 0 ∨ 2 = 2 then f ↑i ↑a else ↑(1 - ↑a)) (fun i a => if ↑i = 0 ∨ 2 = 2 then g ↑i ↑a else ↑(1 - ↑a)) ((fun s => ∏ i, (fun x1 x2 => f ↑x1 ↑x2) i (s i)) ⬝ᵥ X 0)
  · exact ⟨X, Y, ⟨S.1, by simpa [genM, sum_Ico_succ_top, kron_two, sel] using! S.2, by simpa [kron_two] using! S.3⟩, by simp [a], by simp⟩
  --> X : ℕ → Ix 1 → ℝ;  Y : ℕ → ℝ → Ix 1 → ℝ;  S : Solves (fun i => tr (P.train ↑i)) (P.gam j) X Y
  --> a : X 16 = fun s => ∏ i, (fun x1 x2 => g ↑x1 ↑x2) i (s i)
  --> ⊢ Val (fun x => tr (if ↑x = 0 then P.t0 else if 1 = 2 then P.train 1 else 4095)) (fun I p x => if I = 1 ∨ 0 < I ∧ 1 = 2 then P.gam j I p x else 0) (fun i a => if ↑i = 0 ∨ 1 = 2 then f ↑i ↑a else ↑(1 - ↑a)) (fun i a => if ↑i = 0 ∨ 1 = 2 then g ↑i ↑a else ↑(1 - ↑a)) ((fun s => ∏ i, (fun x1 x2 => f ↑x1 ↑x2) i (s i)) ⬝ᵥ X 0)
  let L (x : Ix 1 → ℝ) (s : Ix 2) := if s 1 = 0 then x fun _ ↦ s 0 else 0
  have e (x y) : y ⬝ᵥ L x = (fun s ↦ y ![s 0, 0]) ⬝ᵥ x := by simp [dotProduct, sum_ix, L, ← (Equiv.funUnique (Fin 1) St).symm.sum_comp]; /-> ⊢ (∑ x_1, y ![x_1, 0] * x fun x => x_1) = ∑ x_1, y ![x_1, 0] * x (uniqueElim x_1) -/ rfl
  refine ⟨(L <| X ·), (L <| Y · ·), ⟨fun p l ↦ by have := S.1 p l; cont, fun p l ξ x s ↦ ?_, fun p l ↦ funext fun s ↦ ?_⟩, funext fun s ↦ ?_, by simp [e]⟩
  --> p : ℕ;  l : p < 16;  ξ : ℝ;  x : ξ ∈ Set.Icc (-1) 1;  s : Ix 2
  --> ⊢ L (Y p ξ) s = L (X (p + 1)) s + ∫ (η : ℝ) in ξ..1, ((genM (fun x => if x = 1 ∨ 0 < x ∧ 1 = 2 then P.gam j x p η else 0) fun i => (tr (if ↑i = 0 then P.t0 else if 1 = 2 then P.train 1 else 4095)).R p η) *ᵥ L (Y p η)) s
  · simp only [mulVec, e]; /-> ⊢ L (Y p ξ) s = L (X (p + 1)) s + ∫ (η : ℝ) in ξ..1, (fun s_1 => genM … (fun i => …) s ![s_1 0, 0]) ⬝ᵥ Y p η -/ by_cases k : s 1 = 0 <;> simp [L, k, S.2 p l ξ x, genM, sum_Ico_succ_top, kron, sel, mulVec, dotProduct, t0, one_apply]
  --> p : ℕ;  l : p < 16;  s : Ix 2
  --> ⊢ L (X p) s = ((kron fun i => (tr (if ↑i = 0 then P.t0 else if 1 = 2 then P.train 1 else 4095)).K p) *ᵥ L (Y p (-1))) s
  · have := ((facts_Q_Eng h).2.2.2.1.2 p l).2 _ (s 1).2
    --> this : ∑ d ∈ range 20, Q_C 4095 0 p (↑(s 1)) 0 d = ↑(if ↑(s 1) = 0 then 1 else 0)
    simp only [mulVec, e]; by_cases k : s 1 = 0 <;> simp [k] at this <;> simp [L, k, S.3 p l, kron, mulVec, tr, t0, mat_eq h (i := 4095) (w := 0) ⟨by simp, l, by simp⟩, this]
    --> k : s 1 = 0;  this : ∑ x ∈ range 20, Q_C 4095 0 p 0 0 x = 1
    --> ⊢ (fun j => mat (P.train 0) 0 p 1 (s 0) (j 0)) ⬝ᵥ Y p (-1) = (fun s_1 => if 0 < Q_dim 4095 (p + 1) then mat (P.train 0) 0 p 1 (s 0) (s_1 0) else 0) ⬝ᵥ Y p (-1)
    simp [((facts_Q_Eng h).2.2.2.1.2 p l).1]
  --> s : Ix 2
  --> ⊢ (fun x => L (X x)) 16 s = ∏ i, (fun i a => if ↑i = 0 ∨ 1 = 2 then g ↑i ↑a else ↑(1 - ↑a)) i (s i)
  by_cases k : s 1 = 0 <;> simp [L, k, a, Nat.sub_eq_zero_iff_le, Nat.one_le_iff_ne_zero]

theorem Fine.step {P j p} (F : Fine P) (hj : j < P.batch) (M : P.Majs j) (hp : p < 16) : letI t (i : Fin 2) := P.t i
    letI B q := box t q (if q = 0 then fun s ↦ P.ini j (s 0) (s 1) / P.sc j else P.A j q 0 1 1)
    Gain t p (rg t p (P.γ j)) (P.la j p) ∧
    Step t p (rg t p (P.γ j)) (B p ᵥ* rK t p) (B (p + 1)) (Q_cost P.t0 P.t1 p (P.rho p) (P.n p) (P.su j p 1) (P.su j p 2) (P.su j p 3) (P.E p)) := by
  have l : 5 ≤ P.rho p ∧ P.rho p < 13 := by unfold Par.rho; /-> ⊢ (5 ≤ if P.n0 p 12 (P.E1 p) ≤ 18 then 12 else if P.n0 p 9 (P.E0 p 9 (P.c0 p 9)) ≤ 24 then 9 else 7) ∧ (if P.n0 p 12 (P.E1 p) ≤ 18 then 12 else if P.n0 p 9 (P.E0 p 9 (P.c0 p 9)) ≤ 24 then 9 else 7) < 13 -/ split_ifs <;> omega
  have r : (1 : ℝ) ≤ P.rho p / 4 := by grw [← l.1]; norm_num
  replace M (I) : Maj (P.rho p / 4) (rg (fun i : Fin 2 ↦ P.t i) p (P.γ j) I) (P.G j p I) :=
    (((M (P.rho p) _ r (by ring) I p hp).ite (.const r 0)).div _).mono (by rw [abs_of_pos (a := pI ..) (by cont), pI_two, ite_div, abs_zero, zero_div]; /-> I : ℕ  ⊢ (if I = 1 ∨ 0 < I ∧ P.modes = 2 then P.maj j I p (P.rho p) / Q_pI I (2 ^ Q_up ((fun i => P.t ↑i) 0) p) (2 ^ Q_up ((fun i => P.t ↑i) 1) p) else 0) ≤ P.G j p I -/ rfl)
  have e (I v) (l : v < P.n p) : rg (fun i : Fin 2 ↦ P.t i) p (P.γ j) I (Q_x (P.n p) v) = P.ga j p I v := by
    by_cases k : P.G j p I ≤ 0 <;> simp [Par.ga, Par.on, k, l]; /-> k : P.G j p I ≤ 0  ⊢ rg (fun i => P.t ↑i) p (P.γ j) I (Q_x (P.n p) v) = 0 -/ exact abs_nonpos_iff.1 (((M I).le (node_mem ..)).trans k)
    --> k : ¬P.G j p I ≤ 0
    --> ⊢ rg (fun i => P.t ↑i) p (P.γ j) I (Q_x (P.n p) v) = P.gam j I p (Q_x (P.n p) v) / P.up p I
    rw [rg, pI_two, Par.γ, if_pos (ite_ne_right_iff.1 (not_le.1 k).ne').1]; /-> ⊢ P.gam j I p (Q_x (P.n p) v) / Q_pI I (2 ^ Q_up (P.t ↑0) p) (2 ^ Q_up (P.t ↑1) p) = … -/ rfl
  obtain ⟨a, -, b⟩ := F.checks.2.1 j hj p hp; have κ (i) := kap_pos F.h ⟨F.ht i, hp⟩; have N := F.hn 0 hp
  --> a : ∑ I ∈ Ico 1 (2 ^ 2), P.g j p I < P.la j p
  --> b : Q_cj (P.rho p) * ∑ I ∈ Ico 1 (2 ^ 2), P.G j p I / P.kap p I (P.c p) ≤ 1
  --> κ : ∀ (i : ℕ), 0 < Q_kap (P.t i) p
  --> N : 0 < P.n p ∧ P.n p < 33 ∧ P.n p + 2 ≤ P.L ∧ Q_has (P.t 0) (P.n p) = 1 ∧ (hgt P.t0 1 p = Q_mx P.t0 p ∧ Q_mx P.t0 p ≤ Q_dim P.t0 (p + 1)) ∧ hgt P.t1 1 p ≤ Q_dim P.t1 (p + 1)
  refine ⟨⟨a.trans_le' (by have : 0 < Q_kap P.t0 p := κ 0; have : 0 < Q_kap P.t1 p := κ 1; cont), _, a.le, ?_, fun I _ ↦ ⟨(M I).2, ?_⟩⟩, ?_⟩
  --> ⊢ P.la j p + ∑ I ∈ Ico 1 (2 ^ 2), Q_wt 2 I * P.g j p I ≤ 1
  · rw [sum_masks]; simp [Par.la, Q_wt, sum_range_succ]; /-> ⊢ 1 - (P.g j p 1 + P.g j p 2) / 2 + (0.5 * P.g j p 1 + 0.5 * P.g j p 2) ≤ 1 -/ linarith only
  --> I : ℕ;  x✝ : I ∈ Ico 1 (2 ^ 2)
  --> ⊢ ((∫ (ξ : ℝ) in -1..1, |rg (fun i => P.t ↑i) p (P.γ j) I ξ|) / pI I fun i => Q_kap ((fun i => P.t ↑i) i) p) ≤ P.g j p I
  · grw [(M I).int_abs (P.n p), sum_congr rfl fun v l ↦ by rw [e I v (mem_range.1 l)], pI_two, Par.g, Par.kap, one_mul, one_mul]; /-> ⊢ √(2 * (∑ v ∈ range (P.n p), Q_w (P.n p) v * P.ga j p I v ^ 2 + Q_eps (P.n p) (↑(P.rho p) / 4) * P.G j p I ^ 2)) / Q_pI I (Q_kap ((fun i => P.t ↑i) 0) p) (Q_kap ((fun i => P.t ↑i) 1) p) ≤ √(2 * (∑ v ∈ range (P.n p), Q_w (P.n p) v * P.ga j p I v ^ 2 + Q_ep (P.rho p) (P.n p) * P.G j p I ^ 2)) / Q_pI I (Q_kap P.t0 p) (Q_kap P.t1 p) -/ rfl
  --> ⊢ Step (fun i => P.t ↑i) p (rg (fun i => P.t ↑i) p (P.γ j)) ((fun q => box (fun i => P.t ↑i) q (if q = 0 then fun s => P.ini j ↑(s 0) ↑(s 1) / P.sc j else P.A j q 0 1 1)) p ᵥ* rK (fun i => P.t ↑i) p) ((fun q => box (fun i => P.t ↑i) q (if q = 0 then fun s => P.ini j ↑(s 0) ↑(s 1) / P.sc j else P.A j q 0 1 1)) (p + 1)) (Q_cost P.t0 P.t1 p (P.rho p) (P.n p) (P.su j p 1) (P.su j p 2) (P.su j p 3) (P.E p))
  obtain ⟨m, x, y⟩ : ∃ m, (m ≤ Q_dim P.t0 (p + 1) ∧ (0 < P.two ∨ m = Q_mx P.t0 p)) ∧ Q_mx P.t0 p ≤ m ∧ (m = Q_dim P.t0 (p + 1) ∨ P.two = 0) :=
    ⟨if 0 < P.two then Q_dim P.t0 (p + 1) else Q_mx P.t0 p, by split <;> omega⟩
  rw [show P.E p = P.E0 p (P.rho p) (P.c p) from ite_eq_right_iff.2 fun e ↦ by rw [Par.c, e]; rfl, Par.E0, prod_range]
  --> ⊢ Step (fun i => P.t ↑i) p (rg (fun i => P.t ↑i) p (P.γ j)) … … (Q_cost P.t0 P.t1 p (P.rho p) (P.n p) (P.su j p 1) (P.su j p 2) (P.su j p 3) (∏ i, Q_E (P.t ↑i) p (P.rho p) (P.c p * Q_kap (P.t ↑i) p)))
  have v (k s) (l : k + 1 < P.L) : |box (P.t ·) (p + 1) (P.A j (p + 1) 0 0 (k + 1)) s| ≤ 3 := by
    simp [box_apply, t_eq]; split_ifs; /-> h✝ : ↑(s 0) < Q_dim P.t0 (p + 1) ∧ ↑(s 1) < Q_dim P.t1 (p + 1)  ⊢ |P.A j (p + 1) 0 0 (k + 1) s| ≤ 3 -/ exacts [abs_val (Fine.valid F).2, by simp]
  refine panel F.h (F.ht ·) hp ⟨l.1, l.2, (F.checks.1.2.2.2.2.2.2 p hp).2.1⟩ _ (by cont) (fun I _ ↦ M I) (by simpa only [pI_two] using! b) (fun v l I ↦ e I v l ▸ ga_le I v)
    ⟨y.1, x.1, fun v l ↦ y.2.imp_right (e 2 v l ▸ ga_zero · hj hp)⟩ (fun s ↦ ⟨v 0 s (by omega), fun k l ↦ v (k + 1) s (by omega)⟩) ?_ (F.eU hp hj) (F.eX hp hj)
    (Y := fun v ↦ P.A j (p + 1) 0 1 (v + 2)) (W := fun v ↦ P.A j (p + 1) 0 2 (v + 2)) (fun v l ↦ ?_)
    (fun v l ↦ by simp only [e _ v l]; exact F.eW hp hj l x) fun v l ↦ by simp only [e _ v l]; /-> v : ℕ;  l : v < P.n p  ⊢ Bx (Q_dim (P.t ↑0) (p + 1)) (Q_dim (P.t ↑1) (p + 1)) (P.A j (p + 1) 0 0 (v + 1 + 1) - (P.A j (p + 1) 0 2 (v + 2) ᵥ* k2 (rawM (P.t ↑0) 1 p (Q_x (P.n p) v)) 1 + P.ga j p 2 v • P.A j (p + 1) 0 1 (v + 2) ᵥ* k2 1 (rawM (P.t ↑1) 1 p (Q_x (P.n p) v)))) 6.2 (er (P.t ↑0) 1 p) fun x => |P.ga j p 2 v| * er (P.t ↑1) 1 p x -/ exact F.eF hp hj l
  --> ⊢ Bx (Q_dim (P.t ↑0) p) (Q_dim (P.t ↑1) p) (P.A j p 0 1 1 - if p = 0 then … else P.A j p 0 1 1) 0.7 (fun x => 0) fun x => 0
  · obtain _ | p := p; swap; simp [Bx]; cont
    --> hp : 0 < 16;  l : 5 ≤ P.rho 0 ∧ P.rho 0 < 13;  r : 1 ≤ ↑(P.rho 0) / 4
    --> M : ∀ (I : ℕ), Maj (↑(P.rho 0) / 4) (rg (fun i => P.t ↑i) 0 (P.γ j) I) (P.G j 0 I)
    --> e : ∀ (I v : ℕ), v < P.n 0 → rg (fun i => P.t ↑i) 0 (P.γ j) I (Q_x (P.n 0) v) = P.ga j 0 I v
    --> a : ∑ I ∈ Ico 1 (2 ^ 2), P.g j 0 I < P.la j 0
    --> b : Q_cj (P.rho 0) * ∑ I ∈ Ico 1 (2 ^ 2), P.G j 0 I / P.kap 0 I (P.c 0) ≤ 1
    --> κ : ∀ (i : ℕ), 0 < Q_kap (P.t i) 0
    --> N : 0 < P.n 0 ∧ P.n 0 < 33 ∧ P.n 0 + 2 ≤ P.L ∧ Q_has (P.t 0) (P.n 0) = 1 ∧ (hgt P.t0 1 0 = Q_mx P.t0 0 ∧ Q_mx P.t0 0 ≤ Q_dim P.t0 (0 + 1)) ∧ hgt P.t1 1 0 ≤ Q_dim P.t1 (0 + 1)
    --> x : m ≤ Q_dim P.t0 (0 + 1) ∧ (0 < P.two ∨ m = Q_mx P.t0 0)
    --> y : Q_mx P.t0 0 ≤ m ∧ (m = Q_dim P.t0 (0 + 1) ∨ P.two = 0)
    --> v : ∀ (k : ℕ) (s : Ix (Nat.succ 0).succ), k + 1 < P.L → |box (fun x => P.t ↑x) (0 + 1) (P.A j (0 + 1) 0 0 (k + 1)) s| ≤ 3
    --> ⊢ Bx (Q_dim (P.t ↑0) 0) (Q_dim (P.t ↑1) 0) (P.A j 0 0 1 1 - if 0 = 0 then … else P.A j 0 0 1 1) 0.7 (fun x => 0) fun x => 0
    refine F.eA hp hj fun a x b y ↦ ?_
    --> a : ℕ;  x : a < Q_dim P.t0 0;  b : ℕ;  y : b < Q_dim P.t1 0  ⊢ |P.ini j a b / P.sc j| ≤ 3
    grw [Par.sc, ← div_mul, abs_mul, abs_div, div_le_one_of_le₀ ((le_root ?_).trans (le_abs_self _)) (abs_nonneg _)]
    --> ⊢ 1 * |Q_fill (P.train 2)| ≤ 3
    · rw [Q_fill]; generalize P.train 2 - 4096 = k; revert k; refine id fun k ↦ ?_; grw [abs_of_pos (by positivity), show k % 32 ≤ 32 by omega]; /-> k : ℕ  ⊢ 1 * (1 + ↑32 / 16) ≤ 3 -/ norm_num
    --> ⊢ P.ini j a b ^ 32 ≤ ∑ a ∈ range (Q_dim P.t0 0), ∑ b ∈ range (Q_dim P.t1 0), P.ini j a b ^ 32
    rw [← sum_product']; /-> ⊢ P.ini j a b ^ 32 ≤ ∑ x ∈ range (Q_dim P.t0 0) ×ˢ range (Q_dim P.t1 0), P.ini j x.1 x.2 ^ 32 -/ exact single_le_sum (f := fun x : ℕ × ℕ ↦ P.ini j x.1 x.2 ^ 32) (a := (a, b)) (fun _ _ ↦ by positivity) (by simp [x, y])
  --> v : ℕ;  l : v ≤ P.n p
  --> ⊢ Bx (if v = P.n p then Q_dim (P.t ↑0) (p + 1) else m) (Q_dim (P.t ↑1) (p + 1)) ((if v = P.n p then if p + 1 = 0 then … else P.A j (p + 1) 0 1 1 else P.A j (p + 1) 0 1 (v + 2)) - (P.A j (p + 1) 0 0 (0 + 1) + ∑ c ∈ range (P.n p), Q_cum (P.n p) v c • P.A j (p + 1) 0 0 (c + 1 + 1))) (Q_er (P.n p + 1)) (fun x => 0) fun x => 0
  split_ifs; contradiction; /-> h✝¹ : v = P.n p;  h✝ : ¬False  ⊢ Bx (Q_dim (P.t ↑0) (p + 1)) (Q_dim (P.t ↑1) (p + 1)) (P.A j (p + 1) 0 1 1 - …) (Q_er (P.n p + 1)) (fun x => 0) fun x => 0 -/ exacts [F.eY (m := Q_dim P.t0 (p + 1)) hp hj (by omega), F.eY hp hj (by omega)]

theorem Par.spec (h : Facts) (P : Tab) (e : ∀ e, P.T e = P.step e) (k : P.ok = 1) : Spec P.1 P.val P.err := by
  have F : Fine P := ⟨h, e, k⟩; obtain ⟨a, b, c, -⟩ := F.checks.1; refine ⟨fun o j z hj M V ↦ ?_⟩
  --> a : 0 < P.modes;  b : P.modes < 3;  c : 0 < P.inits;  o j : ℕ;  z : ℕ → ℝ;  hj : j < P.batch
  --> M : P.Majs j
  --> V : ∀ r < P.inits, Val (fun i => tr (P.train ↑i)) (P.gam j) (fun x1 x2 => P.init j r ↑x1 ↑x2) (fun x1 x2 => P.out o ↑x1 ↑x2) (z r)
  --> ⊢ |P.val o j - ∑ r ∈ range P.inits, z r| ≤ P.err o j
  refine .trans (le_of_eq ?_) ((total h (F.ht ·) (c := P.sc j) _ (fun _ ↦ (F.step hj M · |>.1)) (fun _ ↦ (F.step hj M · |>.2)) ?_ c (Par.pair h (by omega) <| V · ·)).trans_eq ?_)
  --> ⊢ … = |(P.sc j * box (fun i => P.t ↑i) 16 (if 16 = 0 then fun s => P.ini j ↑(s 0) ↑(s 1) / P.sc j else P.A j 16 0 1 1) ⬝ᵥ tn fun i a => gv (P.t ↑i) 16 a * P.pad (P.out o) i a) - ∑ r ∈ range P.inits, z r|
  · have u (x y : ℝ) : (if y = 0 then 0 else x * y) = x * y := by simp +contextual
    simp only [Tab.val, u]; simp only [ Par.ou, t_eq, sum_mul, dotProduct, sum_ix]; rw [sum_comm (s := univ)]; simp only [← t_eq.1, ← t_eq.2, sum_dim h ⟨F.ht _, Nat.lt_succ_self 16⟩, ite_sum_zero]
    congr! 5; simp +contextual [box_apply, tn, gv, Par.pad, Tab.fin, Tab.A, ← ite_and, and_comm, mul_assoc]; /-> x✝¹ : St;  a✝¹ : x✝¹ ∈ univ;  x✝ : St;  a✝ : x✝ ∈ univ  ⊢ (long) -/ split_ifs <;> rfl
  --> ⊢ P.sc j • box (fun i => P.t ↑i) 0 (if 0 = 0 then fun s => P.ini j ↑(s 0) ↑(s 1) / P.sc j else P.A j 0 0 1 1) ᵥ* rK (fun x => P.t ↑x) 0 = ∑ r ∈ range P.inits, tn (P.pad (P.init j r)) ᵥ* rK (fun x => P.t ↑x) 0
  · simp only [box, smul_vecMul, vecMul_vecMul, rK, kron_two, k2_mul, pr_rawM (w := 0) h (F.ht ·) (Nat.succ_pos _) _ (le_refl (Q_dim ..))]
    --> ⊢ P.sc j • (if True then … else P.A j 0 0 1 1) ᵥ* k2 (rawM (P.t ↑0) 0 0 1) (rawM (P.t ↑1) 0 0 1) = ∑ x ∈ range P.inits, tn (P.pad (P.init j x)) ᵥ* k2 (rawM (P.t ↑0) 0 0 1) (rawM (P.t ↑1) 0 0 1)
    rw [← smul_vecMul, ← sum_vecMul]; congr 1; ext; simp [tn, Par.pad]; rw [mul_div_cancel₀ _ (by cont)]; /-> x✝ : Ix 2  ⊢ P.ini j ↑(x✝ 0) ↑(x✝ 1) = if P.modes = 2 then ∑ x ∈ range P.inits, P.init j x 0 ↑(x✝ 0) * P.init j x 1 ↑(x✝ 1) else ∑ x ∈ range P.inits, P.init j x 0 ↑(x✝ 0) * ↑(1 - ↑(x✝ 1)) -/ simp [Par.ini]
  --> ⊢ (|P.sc j| * ∏ i, √(∑ a, (gv (P.t ↑i) 16 a * P.pad (P.out o) i a) ^ 2 / Q_pos 4 (P.t ↑i) 15 ↑a)) * ∑ p ∈ range 16, Q_cost P.t0 P.t1 p (P.rho p) (P.n p) (P.su j p 1) (P.su j p 2) (P.su j p 3) (P.E p) / ∏ q ∈ Ico p 16, P.la j q = P.err o j
  rw [abs_of_pos (by cont), Tab.err, Par.nr, prod_range]; simp only [prod_Ico_eq_prod_range, sum_dim h ⟨F.ht _, Nat.lt_succ_self 16⟩]; congr! 5
  --> x✝¹ : Fin 2;  a✝¹ : x✝¹ ∈ univ;  x✝ : St;  a✝ : x✝ ∈ univ
  --> ⊢ (gv (P.t ↑x✝¹) 16 x✝ * P.pad (P.out o) x✝¹ x✝) ^ 2 / Q_pos 4 (P.t ↑x✝¹) 15 ↑x✝ = if ↑x✝ < Q_dim (P.t ↑x✝¹) 16 then P.ou o ↑x✝¹ ↑x✝ ^ 2 / Q_pos 4 (P.t ↑x✝¹) 15 ↑x✝ else 0
  simp +contextual [gv, Par.ou, Par.pad]; split_ifs <;> simp

end AP.Qx
end
end

section -- Q.Main
/-! If the function `f` uses the macro `ode` (research/Q/ode.src) and `H : f .. < 1e100`, then `ode% h H : ∃ val err, f .. = _ ∧ Spec _ val err`. See Q/Example.lean. -/

namespace AP.Qx
open Finset Numerics Nx

theorem Spec.one {P val err m T γ init out z} (S : Spec P val err) (o j) (V : @Val m T γ init out z)
    (M : P.Majs j)
    (e : m = P.modes ∧ P.inits = 1 ∧ j < P.batch ∧ γ = P.gam j ∧ ∀ i, T i = tr (P.train i) ∧ ∀ a, init i a = P.init j 0 i a ∧ out i a = P.out o i a) :
    |val o j - z| ≤ err o j := by
  obtain ⟨rfl, a, b, rfl, e⟩ := e
  --> T : Fin P.modes → Tr;  init out : Fin P.modes → St → ℝ;  a : P.inits = 1;  b : j < P.batch
  --> e : ∀ (i : Fin P.modes), T i = tr (P.train ↑i) ∧ ∀ (a : St), init i a = P.init j 0 ↑i ↑a ∧ out i a = P.out o ↑i ↑a
  --> V : Val T (P.gam j) init out z
  simpa [a] using S.sum o j (fun _ ↦ z) b M (by simpa [a, ← (e _).1, ← ((e _).2 _).1, ← ((e _).2 _).2] using V)

theorem ode_aux (h : Facts) (P T) (e : ∀ e, T e = Tab.step ⟨P, T⟩ e) (F : (ℕ → ℕ → ℝ) → (ℕ → ℕ → ℝ) → ℝ) (z c : ℝ) (H : z < c)
    (k : z = if Tab.ok ⟨P, T⟩ = 1 then F (Tab.val ⟨P, T⟩) (Tab.err ⟨P, T⟩) else c) : ∃ val err, z = F val err ∧ Spec P val err := by
  split_ifs at k with a; /-> a : { toPar := P, T := T }.ok = 1;  k : z = F { toPar := P, T := T }.val { toPar := P, T := T }.err -/ exacts [⟨_, _, k, Par.spec h _ e a⟩, (H.ne k).elim]

open Lean Meta Elab Term in
elab "ode% " h:term:max H:term:max : term => do
  let h ← elabTermAndSynthesize h none; let H ← elabTermAndSynthesize H none
  let t ← whnfCore (← instantiateMVars (← inferType H)); let z := t.getArg! 2
  let ty ← elabType (← `(ℕ → ℕ → ℝ))
  withLocalDeclD `val ty fun val ↦ withLocalDeclD `err ty fun err ↦ do
    let mut e := ((← getConstInfo z.getAppFn.constName!).value!.beta z.getAppArgs).consumeMData
    let mut vs : Std.HashMap Name Expr := {}
    repeat
      let .letE n _ v b _ := e | break
      vs := vs.insert n v; e := (b.instantiate1 (if n == `val then val else if n == `err then err else v)).consumeMData
    let some (.app T _) := vs[`ok]?.bind (·.find? (·.isAppOf (z.getAppFn.constName! ++ `o_T))) | throwError "no ode"
    let some eq ← getUnfoldEqnFor? T.getAppFn.constName! | throwError "no ode"
    let P := mkAppN (mkConst ``Par.mk) (#[`modes, `batch, `inits, `outs, `tol, `train, `gam, `maj, `init, `out].map (vs[·]!))
    let pf := mkAppN (mkConst ``ode_aux) #[h, P, T, mkAppN (mkConst eq) T.getAppArgs, ← mkLambdaFVars #[val, err] (e.getArg! 3), z, t.appArg!, H, ← mkEqRefl z]
    mkAuxTheorem (← Core.betaReduce (← inferType pf)) pf (zetaDelta := true)

end AP.Qx
end

section -- V.Jobs
open MeasureTheory Finset Numerics

noncomputable section
set_option maxHeartbeats 400000

namespace AP.Vx
open Ex Nx Qx

/-! The meaning of the table `V_P`. -/

variable {c k l i j w w' a n m : ℕ} {t z ρ : ℝ} {F F' : Vec} {G : ℕ → Vec} {I : Finset ℕ} {x : Pt} {s : Act}

def dr (w i : ℕ) (s : Act) : ℝ := if w / 2 = 1 then N_t i * (vn 1 i s - 1) else N_t i
def rv (w i : ℕ) (F : Vec) (τ : Conf) : ℝ := It (mixl (V_sg w) (dr w i) (cnt τ)) F 0
def tj (c k l i j m : ℕ) : Vec := train (N_t i) (tr (N_id (V_kw c m) (V_kk c k l m) i)) (V_ini c k l i j m ·) (N_out (V_kw c m) (V_kk c k l m) i ·)
def rg (w k i a : ℕ) : Vec := train (N_t i) (tr (N_id w k i)) (if ·.1 = a then 1 else 0) (N_out w k i ·)
def On (c k l i j : ℕ) : Prop := c < 13 ∧ i < 110 ∧ k < V_n (V_kw c 0) ∧ l < V_n (V_kw c 1) ∧ 0 < V_mult c k l ∧ j < V_nj c k

@[fun_prop] theorem bm_rg (j) : BM (rg w k i a j) := bm_train continuous_tr
@[fun_prop] theorem bm_tj (a) : BM (tj c k l i j m a) := bm_train continuous_tr
theorem kinds : ∀ c < 13, V_kw c 0 < 4 ∧ V_kw c 1 < 4 ∧ V_n (V_kw c 0) ≤ 9 ∧ V_n (V_kw c 1) ≤ 9 ∧ (c < 4 → V_kw c 0 < 2) ∧ (2 < c → c < 5 → V_n (V_kw c 1) = 1) := by decide
theorem kinds' : ∀ c < 3, V_kn c = 0 ∧ V_kw c 0 = c / 2 ∧ V_kw c 1 = (c + 1) / 2 := by decide
theorem _root_.Numerics.V_s_pos (c k i) : 0 < V_s c k i := by cont
theorem maj_gam (g : ℕ) (r : 1 ≤ ρ) (e : 4 * ρ = g) (I p) : Maj ρ (V_gam c k i I p ·) (V_maj c k i I p g) := by
  have := @maj_m i p _ g r e; have := maj_w g r e; unfold V_gam V_ga; maj; simp only [V_maj, V_gm, abs_zero, abs_one, Nat.abs_cast, le_rfl]
theorem ga_eq (e : pan s < 16) : V_ga n w i (pan s) (xi s) = rt (N_t i) (pan s) (xi s) * ((1 - vn n i s) * V_sg w + dr w i s / N_t i) := by
  have : vn 0 i s = 0 := by simp [vn]
  have := N_t_pos i; simp only [V_ga, w_eq e, rt_eq, V_sg, dr]; /-> this : 0 < N_t i  ⊢ (if w / 2 = 1 then if n = 1 then 0 else if n = 0 then V_rt i (pan s) (xi s) * vn 1 i s else V_rt i (pan s) (xi s) * vn 1 i s - V_rt i (pan s) (xi s) * vn n i s else V_rt i (pan s) (xi s) * vn n i s) = V_rt i (pan s) (xi s) * (((1 - vn n i s) * if w / 2 = 1 then 1 else -1) + (if w / 2 = 1 then N_t i * (vn 1 i s - 1) else N_t i) / N_t i) -/ grind
theorem rv_sum {τ} (h : ∀ k ∈ I, BV (G k)) : rv w i (∑ k ∈ I, G k) τ = ∑ k ∈ I, rv w i (G k) τ := It_sum
theorem ipv_comm : ipv t 1 F F' = ipv t 1 F' F := by simp only [ipv, mul_comm (F ..)]
theorem ipv_sum (h : BV F) (k : ∀ k ∈ I, BV (G k)) : ipv t 1 F (∑ k ∈ I, G k) = ∑ k ∈ I, ipv t 1 F (G k) := by isplit [ipv, Finset.sum_apply, mul_sum, sum_comm (t := I)]
theorem sum_ipv (h : BV F) (k : ∀ k ∈ I, BV (G k)) : ipv t 1 (∑ k ∈ I, G k) F = ∑ k ∈ I, ipv t 1 (G k) F := by simp only [ipv_comm (F' := F), ipv_sum h k]
theorem ipv_smul : ipv t 1 (z • F) (ρ • F') = z * ρ * ipv t 1 F F' := by isplit [ipv, Pi.smul_apply, smul_eq_mul, mul_mul_mul_comm z _ ρ, mul_sum, mul_left_comm _ (z * ρ)]
theorem ipv_zero (h : ∀ j x, F j x = 0 ∨ F' j x = 0) : ipv t 1 F F' = 0 := by simp [ipv, mul_eq_zero.2 (h ..)]
theorem trv_eq (n) (e : w * k < n) : trn w k i = ∑ a ∈ range n, N_in0 w k i a • rg w k i a := by
  simp only [trn, rg, train, smul_sum]; rw [sum_comm]; congr! 1; simp; /-> x✝ : St;  a✝ : x✝ ∈ univ  ⊢ n ≤ ↑x✝ → N_in0 w k i ↑x✝ = 0 ∨ right (N_t i) (tr (N_id w k i)) (fun x => N_out w k i ↑x) 0 x✝ = 0 -/ grind [N_in0]
theorem P_of {Z : ℕ → ℕ → ℕ → ℝ} (b : c < 13 ∧ i < 110) (h : ∀ k l j, On c k l i j → |Z k l j - V_J c k l i j 0| ≤ V_J c k l i j 1)
    (e : z = ∑ k ∈ range (V_n (V_kw c 0)), ∑ l ∈ range (V_n (V_kw c 1)), V_mult c k l * ∑ j ∈ range (V_nj c k), V_co c k l i j * Z k l j) :
    |z - V_P c i 0| ≤ V_P c i 1 := by
  have S {n} {f g u : ℕ → ℝ} (h : ∀ k < n, |f k - g k| ≤ u k) : |∑ k ∈ range n, f k - ∑ k ∈ range n, g k| ≤ ∑ k ∈ range n, u k := by
    grw [← sum_sub_distrib, abs_sum_le_sum_abs, h _ (mem_range.1 ‹_›)]
  rw [e]; refine S fun k u ↦ S fun l v ↦ ?_
  --> k : ℕ;  u : k < V_n (V_kw c 0);  l : ℕ;  v : l < V_n (V_kw c 1)
  --> ⊢ |↑(V_mult c k l) * ∑ j ∈ range (V_nj c k), V_co c k l i j * Z k l j - ↑(V_mult c k l) * ∑ j ∈ range (V_nj c k), V_co c k l i j * V_J c k l i j 0| ≤ ↑(V_mult c k l) * ∑ j ∈ range (V_nj c k), V_co c k l i j * V_J c k l i j 1
  obtain m | m := (V_mult c k l).eq_zero_or_pos; /-> m : V_mult c k l = 0 -/ simp [m]
  --> m : V_mult c k l > 0
  rw [← mul_sub, abs_mul, Nat.abs_cast]; gcongr; refine S fun j w ↦ ?_
  --> j : ℕ;  w : j < V_nj c k
  --> ⊢ |V_co c k l i j * Z k l j - V_co c k l i j * V_J c k l i j 0| ≤ V_co c k l i j * V_J c k l i j 1
  rw [← mul_sub, abs_mul, abs_of_nonneg (by cont)]; /-> ⊢ V_co c k l i j * |Z k l j - V_J c k l i j 0| ≤ V_co c k l i j * V_J c k l i j 1 -/ exact mul_le_mul_of_nonneg_left (h k l j ⟨b.1, b.2, u, v, m, w⟩) (by cont)

variable (h : Facts)
include h

theorem run_spec (o : On c k l i j) {T init out} (V : @Val m T (V_gam c k i) init out z) (hm : m = V_md c)
    (e : ∀ m, T m = tr (N_id (V_kw c m) (V_kk c k l m) i) ∧ init m = (V_ini c k l i j m ·.1) ∧ out m = (N_out (V_kw c m) (V_kk c k l m) i ·.1) := by simp [Fin.forall_fin_two]) :
    |z - V_J c k l i j 0| ≤ V_J c k l i j 1 := by
  obtain ⟨hc, hi, hk, hl, hu, hj⟩ := o; have K := kinds c hc; have K' := kinds' c
  --> hc : c < 13;  hi : i < 110;  hk : k < V_n (V_kw c 0);  hl : l < V_n (V_kw c 1);  hu : 0 < V_mult c k l
  --> hj : j < V_nj c k
  --> K : V_kw c 0 < 4 ∧ V_kw c 1 < 4 ∧ V_n (V_kw c 0) ≤ 9 ∧ V_n (V_kw c 1) ≤ 9 ∧ (c < 4 → V_kw c 0 < 2) ∧ (2 < c → c < 5 → V_n (V_kw c 1) = 1)
  --> K' : c < 3 → V_kn c = 0 ∧ V_kw c 0 = c / 2 ∧ V_kw c 1 = (c + 1) / 2
  have H := (facts_V_Run h).1 (if 3 < c then i else 0) (by split <;> omega) k (by omega) l (by omega) c hc
  simp only [V_J, if_true, one_ne_zero, if_false]; rw [V_E, if_pos (by split <;> omega)] at H ⊢
  obtain ⟨val, err, E, S⟩ := ode% h H
  obtain ⟨b, b1, b2⟩ : ∃ b < if c = 3 then 110 else V_nj c k, b = if c = 3 then i else j := ⟨_, by split <;> omega, rfl⟩
  obtain ⟨o, o1, o2⟩ : ∃ o < if c < 4 then 110 else 1, o = if c < 4 then i else 0 := ⟨_, by split <;> omega, rfl⟩
  have r : (if c < 3 then o else if c < 4 then b else if 3 < c then i else 0) = i ∧ (if c < 4 then o else if 3 < c then i else 0) = i ∧
    (if c < 3 then j else o) = b ∧ (if c < 3 then b else 0) = j := by rw [V_nj] at hj; split_ifs at hj b2 o2 ⊢ <;> omega
  have p (x : ℝ) : 0 ≤ x ^ 32 := by positivity
  grw [abs_sub_le, abs_sub_comm, S.one o b V (fun g _ r e I p _ ↦ maj_gam g r e I p), ← div_le_iff₀ (by cont), E]
  · refine le_of_abs_le (Qx.le_root ?_)
    grw [← single_le_sum (fun _ _ ↦ sum_nonneg fun _ _ ↦ p _) (mem_range.2 o1), ← single_le_sum (fun _ _ ↦ p _) (mem_range.2 hj), r.2.2.1, r.1, r.2.2.2, add_comm]
  · clear S E H; simp only [e, r]; refine ⟨hm, trivial, b1, ?_, fun ⟨a, u⟩ ↦ ⟨?_, fun _ ↦ ⟨?_, trivial⟩⟩⟩
    --> val err : ℕ → ℕ → ℝ
    --> ⊢ V_gam c k i = fun I p x => V_gam c k (if c < 3 then 0 else if c < 4 then b else if 3 < c then i else 0) I p x
    · by_cases u : c < 3
      --> u : c < 3
      · ext (_ | _ | _ | I) <;> simp (disch := omega) [V_gam, V_ga, K' u, V_w, if_neg]
      --> u : ¬c < 3
      · congr; /-> ⊢ i = if c < 3 then 0 else if c < 4 then b else if 3 < c then i else 0 -/ grind
    --> val err : ℕ → ℕ → ℝ;  x✝ : Fin m;  a : ℕ;  u : a < m
    --> ⊢ tr (N_id (V_kw c ↑⟨a, u⟩) (V_kk c k l ↑⟨a, u⟩) i) = tr (if ↑⟨a, u⟩ < 2 then N_id (V_kw c ↑⟨a, u⟩) (V_kk c k l ↑⟨a, u⟩) (if 3 < c then i else 0) else 4096 + V_fl c k l (if 3 < c then i else 0))
    · congr 1; rw [hm, V_md] at u; obtain rfl | rfl : a = 0 ∨ a = 1 := by split_ifs at u <;> omega
      --> ⊢ N_id (V_kw c ↑⟨0, u✝⟩) (V_kk c k l ↑⟨0, u✝⟩) i = if ↑⟨0, u✝⟩ < 2 then N_id (V_kw c ↑⟨0, u✝⟩) (V_kk c k l ↑⟨0, u✝⟩) (if 3 < c then i else 0) else …
      all_goals simp only [N_id]; grind
    --> val err : ℕ → ℕ → ℝ;  x✝¹ : Fin m;  a : ℕ;  u : a < m;  x✝ : St
    --> ⊢ V_ini c k l i j ↑⟨a, u⟩ ↑x✝ = V_ini c k l (if c < 3 then 0 else if c < 4 then b else if 3 < c then i else 0) b ↑⟨a, u⟩ ↑x✝
    · unfold V_ini; /-> ⊢ (if 2 < c then N_in0 (V_kw c ↑⟨a, u⟩) (V_kk c k l ↑⟨a, u⟩) i ↑x✝ else if ↑x✝ = j + ↑⟨a, u⟩ * (l - k) then 1 else 0) = if 2 < c then N_in0 (V_kw c ↑⟨a, u⟩) (V_kk c k l ↑⟨a, u⟩) … ↑x✝ else if ↑x✝ = b + ↑⟨a, u⟩ * (l - k) then 1 else 0 -/ obtain u | rfl | u := lt_trichotomy c 3 <;> grind [N_in0, show V_kw 3 0 = 0 from rfl, V_md]
theorem nil_job (o : On c k l i j) (m) (e : m < 2 := by omega) : Nil (tr (N_id (V_kw c m) (V_kk c k l m) i)) 59 :=
  nil_tr h _ ⟨id_lt (by have := kinds c o.1; rw [On] at o; rw [V_kk, V_k]; interval_cases m <;> grind), by omega⟩
theorem job_two (e : c < 3 ∨ 5 ≤ c) (k l j) (o : On c k l i j) : |(Ev (N_t i) (vn (V_kn c) i) fun τ ↦
    rv (V_kw c 0) i (tj c k l i j 0) τ * rv (V_kw c 1) i (tj c k l i j 1) τ) - V_J c k l i j 0| ≤ V_J c k l i j 1 := by
  refine run_spec h o (val_two _ _ _ _ (N_t_pos i) (nil_job h o 0) (nil_job h o 1) fun s l ↦ ?_) (by grind [V_md])
  --> o : On c k l✝ i j;  s : Act;  l : pan s < 16
  --> ⊢ V_gam c k i 1 (pan s) (xi s) = rt (N_t i) (pan s) (xi s) * ((1 - vn (V_kn c) i s) * V_sg (V_kw c 0) + dr (V_kw c 0) i s / N_t i) ∧ V_gam c k i 2 (pan s) (xi s) = rt (N_t i) (pan s) (xi s) * ((1 - vn (V_kn c) i s) * V_sg (V_kw c 1) + dr (V_kw c 1) i s / N_t i) ∧ V_gam c k i 3 (pan s) (xi s) = (1 - vn (V_kn c) i s) * V_sg (V_kw c 0) * V_sg (V_kw c 1)
  simp [V_gam, V_s, show c ≠ 3 by omega, ga_eq l, vn, dg_rt, l, m_eq]; by_cases u : V_kn c = 0 <;> simp [u]; /-> u : ¬V_kn c = 0  ⊢ V_sg (V_kw c 0) * V_sg (V_kw c 1) * Real.exp (-(↑(V_kn c) * (N_f 2 i (pan s) (xi s) / V_rt i (pan s) (xi s)))) = Real.exp (-(↑(V_kn c) * (N_f 2 i (pan s) (xi s) / V_rt i (pan s) (xi s)))) * V_sg (V_kw c 0) * V_sg (V_kw c 1) -/ ring
theorem P_two (c) (hi : i < 110) (e : 5 ≤ c ∧ c < 13 := by omega) : |(Ev (N_t i) (vn (V_kn c) i) fun τ ↦
    rv (V_kw c 0) i (fam (V_kw c 0) i) τ * rv (V_kw c 1) i (fam (V_kw c 1) i) τ) - V_P c i 0| ≤ V_P c i 1 := by
  refine P_of ⟨e.2, hi⟩ (job_two h (by omega)) ?_
  --> ⊢ … = ∑ k ∈ range (V_n (V_kw c 0)), ∑ l ∈ range (V_n (V_kw c 1)), ↑(V_mult c k l) * ∑ j ∈ range (V_nj c k), V_co c k l i j * Ev (N_t i) (vn (V_kn c) i) fun τ => rv (V_kw c 0) i (tj c k l i j 0) τ * rv (V_kw c 1) i (tj c k l i j 1) τ
  isimp [fam, rv_sum, sum_mul_sum, Ev_sum]; simp (disch := omega) only [V_mult, V_nj, V_co, V_s, tj, V_ini, if_pos, if_neg]; simp [trn, V_kk]
theorem P_one (c) (hi : i < 110) (e : c = 4 := by omega) :
    |(Ev (N_t i) (vn (V_kn c) i) fun τ ↦ rv (V_kw c 0) i (fam (V_kw c 0) i) τ) - V_P c i 0| ≤ V_P c i 1 := by
  refine P_of (by omega) (fun k l j o ↦ run_spec h o (val_moment (m := 1) (v := vn (V_kn c) i) _ (fun _ ↦ (V_ini c k l i j 0 ·)) (fun _ ↦ (N_out (V_kw c 0) (V_kk c k l 0) i ·))
    (fun _ ↦ V_sg (V_kw c 0)) (fun _ ↦ dr (V_kw c 0) i) (N_t_pos i) (fun _ ↦ nil_job h o 0) (by cont) bm_vn fun s l r _ u _ _ ↦ ?_) (by grind [V_md])) ?_
  --> k j : ℕ;  o : On c k l✝ i j;  s : Act;  l : pan s < 16;  r : ℝ;  x✝² : r > 0
  --> u : rt (N_t i) (pan s) (xi s) = r;  x✝¹ x✝ : Fin 1 → ℝ
  --> ⊢ (∑ I ∈ Ico 1 (2 ^ 1), V_gam c k i I (pan s) (xi s) * ∏ i, if I / 2 ^ ↑i % 2 = 1 then r * x✝ i else x✝¹ i) = r ^ 2 * ((1 - vn (V_kn c) i s) * (∏ i, (x✝¹ i + V_sg (V_kw c 0) * x✝ i) - ∏ i, x✝¹ i) + (∑ i_1, ∏ k, if k = i_1 then dr (V_kw c 0) i s * x✝ k else x✝¹ k) / N_t i)
  · simp [V_gam, V_s, show c ≠ 3 by omega, ga_eq l, u]; /-> ⊢ r * ((1 - vn (V_kn c) i s) * V_sg (V_kw c 0) + dr (V_kw c 0) i s / N_t i) * (r * x✝ 0) = r ^ 2 * ((1 - vn (V_kn c) i s) * (V_sg (V_kw c 0) * x✝ 0) + dr (V_kw c 0) i s * x✝ 0 / N_t i) -/ ring
  --> ⊢ … = ∑ k ∈ range (V_n (V_kw c 0)), ∑ l ∈ range (V_n (V_kw c 1)), ↑(V_mult c k l) * ∑ j ∈ range (V_nj c k), V_co c k l i j * Ev (N_t i) (vn (V_kn c) i) fun τ => ∏ i_1, It (mixl (V_sg (V_kw c 0)) (dr (V_kw c 0) i) (cnt τ)) (train (N_t i) (tr (N_id (V_kw c 0) (V_kk c k l 0) i)) (fun x => V_ini c k l i j 0 ↑x) fun x => N_out (V_kw c 0) (V_kk c k l 0) i ↑x) 0
  isimp [fam, rv_sum, Ev_sum]; simp (disch := omega) only [V_mult, V_nj, V_co, V_s, V_ini, if_pos, if_neg, kinds c (by omega)]; simp [trn, V_kk]; rfl

theorem rg_lev (b : w < 2 ∧ k < V_n w) (u : a + j ≠ k + 2) : rg w (k + 2) i a j x = 0 := by
  simp only [rg, train, Finset.sum_apply]; refine sum_eq_zero fun a _ ↦ ?_; split; /-> u : a✝ + j ≠ k + 2;  a : St;  x✝ : a ∈ univ;  h✝ : ↑a = a✝  ⊢ (1 • right (N_t i) (tr (N_id w (k + 2) i)) (fun x => N_out w (k + 2) i ↑x) 0 a) j x = 0 -/ exacts [mul_eq_zero_of_right _ (right_zero h (by grind [V_n]) (by omega)), zero_mul _]
theorem P_hom (hi : i < 110) : |Ev (N_t i) (vn 1 i) (II (N_t i) (fam 0 i)) - V_P 3 i 0| ≤ V_P 3 i 1 := by
  refine P_of (by omega) (fun k l j o ↦ run_spec h o (val_tens (v := (vn 1 i · / V_s 3 k i)) (init := (V_ini 3 k l i j 0 ·))
    (out := (N_out (V_kw 3 0) (V_kk 3 k l 0) i ·)) (N_t_pos i) (nil_job h o 0) fun s l ↦ ?_) rfl) ?_
  --> k j : ℕ;  o : On 3 k l✝ i j;  s : Act;  l : pan s < 16
  --> ⊢ V_gam 3 k i 1 (pan s) (xi s) = rt (N_t i) (pan s) (xi s) * (vn 1 i s / V_s 3 k i)
  · rw [rt_eq, mul_div, ← w_eq l]; /-> ⊢ V_gam 3 k i 1 (pan s) (xi s) = V_w 1 i (pan s) (xi s) / V_s 3 k i -/ rfl
  --> ⊢ … = ∑ k ∈ range (V_n (V_kw 3 0)), ∑ l ∈ range (V_n (V_kw 3 1)), ↑(V_mult 3 k l) * ∑ j ∈ range (V_nj 3 k), V_co 3 k l i j * ipv (N_t i) 1 (tens fun x => vn 1 i x / V_s 3 k i) (train (N_t i) (tr (N_id (V_kw 3 0) (V_kk 3 k l 0) i)) (fun x => V_ini 3 k l i j 0 ↑x) fun x => N_out (V_kw 3 0) (V_kk 3 k l 0) i ↑x)
  rw [Ev_II, fam, ipv_sum (by cont) (by cont)]; refine sum_congr rfl fun k u ↦ ?_
  --> k : ℕ;  u : k ∈ range (V_n (V_kw 3 0))  ⊢ ipv (N_t i) 1 (tens (vn 1 i)) (trn 0 (V_k 0 k) i) = …
  trans V_s 3 k i ^ (k + 2) * ipv (N_t i) 1 (tens (vn 1 i · / V_s 3 k i)) (trn 0 (k + 2) i); swap; simp [V_n, V_kw, V_mult, V_nj]; /-> ⊢ V_s 3 k i ^ (k + 2) * ipv (N_t i) 1 … (trn 0 (k + 2) i) = V_co 3 k 0 i 0 * ipv (N_t i) 1 (tens fun x => vn 1 i x / V_s 3 k i) (train (N_t i) (tr (N_id 0 (V_kk 3 k 0 0) i)) (fun x => V_ini 3 k 0 i 0 0 ↑x) fun x => N_out 0 (V_kk 3 k 0 0) i ↑x) -/ rfl
  --> ⊢ … = V_s 3 k i ^ (k + 2) * ipv (N_t i) 1 … (trn 0 (k + 2) i)
  rw [ipv, ipv, mul_sum]; refine sum_congr rfl fun j _ ↦ ?_; obtain rfl | e := eq_or_ne j (k + 2)
  --> x✝ : k + 2 ∈ range 61
  --> ⊢ N_t i ^ (k + 2) * 1 (k + 2) * ∫ x ~ Γ (k + 2), tens (vn 1 i) (k + 2) x * trn 0 (V_k 0 k) i (k + 2) x = V_s 3 k i ^ (k + 2) * (N_t i ^ (k + 2) * 1 (k + 2) * ∫ x ~ Γ (k + 2), tens (fun x => vn 1 i x / V_s 3 k i) (k + 2) x * trn 0 (k + 2) i (k + 2) x)
  · simp [tens, V_k, div_mul_eq_mul_div, integral_div]; /-> ⊢ N_t i ^ (k + 2) * ∫ x ~ Γ (k + 2), (∏ a ∈ range (k + 2), vn 1 i (x a)) * trn 0 (k + 2) i (k + 2) x = V_s 3 k i ^ (k + 2) * (N_t i ^ (k + 2) * ((∫ a ~ Γ (k + 2), (∏ x ∈ range (k + 2), vn 1 i (a x)) * trn 0 (k + 2) i (k + 2) a) / V_s 3 k i ^ (k + 2))) -/ field_simp
  --> j : ℕ;  x✝ : j ∈ range 61;  e : j ≠ k + 2
  --> ⊢ N_t i ^ j * 1 j * ∫ x ~ Γ j, tens (vn 1 i) j x * trn 0 (V_k 0 k) i j x = V_s 3 k i ^ (k + 2) * (N_t i ^ j * 1 j * ∫ x ~ Γ j, tens (fun x => vn 1 i x / V_s 3 k i) j x * trn 0 (k + 2) i j x)
  · simp [V_k, fun x ↦ @trn_lev 0 (k + 2) i j x h (by grind [V_n])]
theorem P_gram (c) (hi : i < 110) (e : c < 3 := by omega) : |ipv (N_t i) 1 (fam (c / 2) i) (fam ((c + 1) / 2) i) - V_P c i 0| ≤ V_P c i 1 := by
  refine P_of (Z := fun k l j ↦ ipv (N_t i) 1 (tj c k l i j 0) (tj c k l i j 1)) (by omega) (fun k l j o ↦ ?_) ?_
  --> k l j : ℕ;  o : On c k l i j
  --> ⊢ |ipv (N_t i) 1 (tj c k l i j 0) (tj c k l i j 1) - V_J c k l i j 0| ≤ V_J c k l i j 1
  · rw [← int_II_mul, ← Ev_zero]; have := job_two h (by omega) k l j o
    --> this : |(Ev (N_t i) (vn (V_kn c) i) fun τ => rv (V_kw c 0) i (tj c k l i j 0) τ * rv (V_kw c 1) i (tj c k l i j 1) τ) - V_J c k l i j 0| ≤ V_J c k l i j 1
    --> ⊢ |(Ev (N_t i) 0 fun τ => II (N_t i) (tj c k l i j 0) τ * II (N_t i) (tj c k l i j 1) τ) - V_J c k l i j 0| ≤ V_J c k l i j 1
    unfold rv dr vn at this; simp (disch := omega) only [kinds' c e, V_sg, if_neg] at this; /-> this : |(Ev (N_t i) (fun s => 1 - Real.exp (-(↑0 * dg (N_t i) (N_f 2 i) s))) fun τ => It (mixl (-1) (fun s => N_t i) (cnt τ)) (tj c k l i j 0) 0 * It (mixl (-1) (fun s => N_t i) (cnt τ)) (tj c k l i j 1) 0) - V_J c k l i j 0| ≤ V_J c k l i j 1 -/ simpa using! this
  --> ⊢ … = ∑ k ∈ range (V_n (V_kw c 0)), ∑ l ∈ range (V_n (V_kw c 1)), ↑(V_mult c k l) * ∑ j ∈ range (V_nj c k), V_co c k l i j * ipv (N_t i) 1 (tj c k l i j 0) (tj c k l i j 1)
  simp (disch := omega) only [V_nj, V_co, tj, V_ini, V_kk, V_k, fam, if_pos, if_neg, kinds' c e, ← rg.eq_1, if_true, zero_mul, add_zero, one_mul]
  --> ⊢ ipv (N_t i) 1 (∑ x ∈ range (V_n (c / 2)), trn (c / 2) (x + 2) i) (∑ x ∈ range (V_n ((c + 1) / 2)), trn ((c + 1) / 2) (x + 2) i) = ∑ x ∈ range (V_n (c / 2)), ∑ x_1 ∈ range (V_n ((c + 1) / 2)), ↑(V_mult c x x_1) * ∑ x_2 ∈ range (c / 2 * (x + 2) + 1), N_in0 (c / 2) (x + 2) i x_2 * N_in0 ((c + 1) / 2) (x_1 + 2) i (x_2 + (x_1 - x)) * ipv (N_t i) 1 (rg (c / 2) (x + 2) i x_2) (rg ((c + 1) / 2) (x_1 + 2) i (x_2 + (x_1 - x)))
  rw [sum_ipv (by cont) (by cont)]; isimp [ipv_sum]
  --> ⊢ ∑ x ∈ range (V_n (c / 2)), ∑ k ∈ range (V_n ((c + 1) / 2)), ipv (N_t i) 1 (trn (c / 2) (x + 2) i) (trn ((c + 1) / 2) (k + 2) i) = …
  trans ∑ k ∈ range (V_n (c / 2)), ∑ l ∈ range (V_n ((c + 1) / 2)), V_mult c k l * ipv (N_t i) 1 (trn (c / 2) (k + 2) i) (trn ((c + 1) / 2) (l + 2) i)
  --> ⊢ … = ∑ k ∈ range (V_n (c / 2)), ∑ l ∈ range (V_n ((c + 1) / 2)), ↑(V_mult c k l) * ipv (N_t i) 1 (trn (c / 2) (k + 2) i) (trn ((c + 1) / 2) (l + 2) i)
  · obtain rfl | u := eq_or_ne c 2
    --> e : 2 < 3
    --> ⊢ ∑ x ∈ range (V_n (2 / 2)), ∑ k ∈ range (V_n ((2 + 1) / 2)), ipv (N_t i) 1 (trn (2 / 2) (x + 2) i) (trn ((2 + 1) / 2) (k + 2) i) = ∑ k ∈ range (V_n (2 / 2)), ∑ l ∈ range (V_n ((2 + 1) / 2)), ↑(V_mult 2 k l) * ipv (N_t i) 1 (trn (2 / 2) (k + 2) i) (trn ((2 + 1) / 2) (l + 2) i)
    · refine mul_left_cancel₀ two_ne_zero ?_; nth_rw 2 [two_mul, sum_comm]; simp only [← sum_add_distrib, mul_sum]; congr! 2
      --> a✝¹ : x✝¹ ∈ range (V_n ((2 + 1) / 2));  a✝ : x✝ ∈ range (V_n (2 / 2))
      --> ⊢ 2 * ipv (N_t i) 1 (trn (2 / 2) (x✝¹ + 2) i) (trn ((2 + 1) / 2) (x✝ + 2) i) = ↑(V_mult 2 x✝ x✝¹) * ipv (N_t i) 1 (trn (2 / 2) (x✝ + 2) i) (trn ((2 + 1) / 2) (x✝¹ + 2) i) + ↑(V_mult 2 x✝¹ x✝) * ipv (N_t i) 1 (trn (2 / 2) (x✝¹ + 2) i) (trn ((2 + 1) / 2) (x✝ + 2) i)
      rw [ipv_comm, ← add_mul]; congr 1; norm_cast; /-> ⊢ 2 = V_mult 2 x✝ x✝¹ + V_mult 2 x✝¹ x✝ -/ grind [V_mult]
    --> u : c ≠ 2
    congr! 2 with k a l b; rw [V_mult]; by_cases v : k = l ∨ k < l ∧ c = 1; /-> k : ℕ;  a : k ∈ range (V_n (c / 2));  l : ℕ;  b : l ∈ range (V_n ((c + 1) / 2));  v : k = l ∨ k < l ∧ c = 1  ⊢ … = ↑(if 2 < c ∨ k = l then 1 else if k < l then c else 0) * ipv (N_t i) 1 (trn (c / 2) (k + 2) i) (trn ((c + 1) / 2) (l + 2) i) -/ rcases v with v | v <;> simp [v]
    --> k : ℕ;  a : k ∈ range (V_n (c / 2));  l : ℕ;  b : l ∈ range (V_n ((c + 1) / 2))
    --> v : ¬(k = l ∨ k < l ∧ c = 1)
    --> ⊢ … = ↑(if 2 < c ∨ k = l then 1 else if k < l then c else 0) * ipv (N_t i) 1 (trn (c / 2) (k + 2) i) (trn ((c + 1) / 2) (l + 2) i)
    rw [ipv_zero, mul_zero]; intro j x; /-> j : ℕ;  x : Pt  ⊢ trn (c / 2) (k + 2) i j x = 0 ∨ trn ((c + 1) / 2) (l + 2) i j x = 0 -/ exact .imp (trn_lev h) (trn_lev h) (by grind [V_n])
  --> ⊢ ∑ k ∈ range (V_n (c / 2)), ∑ l ∈ range (V_n ((c + 1) / 2)), ↑(V_mult c k l) * ipv (N_t i) 1 (trn (c / 2) (k + 2) i) (trn ((c + 1) / 2) (l + 2) i) = …
  refine sum_congr rfl fun k a ↦ sum_congr rfl fun l b ↦ ?_
  --> k : ℕ;  a : k ∈ range (V_n (c / 2));  l : ℕ;  b : l ∈ range (V_n ((c + 1) / 2))
  --> ⊢ … = ↑(V_mult c k l) * ∑ x ∈ range (c / 2 * (k + 2) + 1), N_in0 (c / 2) (k + 2) i x * N_in0 ((c + 1) / 2) (l + 2) i (x + (l - k)) * ipv (N_t i) 1 (rg (c / 2) (k + 2) i x) (rg ((c + 1) / 2) (l + 2) i (x + (l - k)))
  obtain u | u := lt_or_ge l k; /-> u : l < k -/ simp (disch := omega) [V_mult, if_neg]
  --> u : k ≤ l
  rw [trv_eq _ (Nat.lt_succ_self _), sum_ipv (by cont) (by cont)]; congr! 2 with j v
  --> j : ℕ;  v : j ∈ range (c / 2 * (k + 2) + 1)
  --> ⊢ ipv (N_t i) 1 (N_in0 (c / 2) (k + 2) i j • rg (c / 2) (k + 2) i j) (trn ((c + 1) / 2) (l + 2) i) = N_in0 (c / 2) (k + 2) i j * N_in0 ((c + 1) / 2) (l + 2) i (j + (l - k)) * ipv (N_t i) 1 (rg (c / 2) (k + 2) i j) (rg ((c + 1) / 2) (l + 2) i (j + (l - k)))
  have : c / 2 * (k + 2) ≤ 1 * (k + 2) ∧ (c + 1) / 2 * (l + 2) ≤ 1 * (l + 2) := by constructor <;> gcongr <;> omega
  rw [trv_eq (l + 3) (by omega), ipv_sum (by cont) (by cont), sum_eq_single_of_mem (j + (l - k)) (by grind), ipv_smul]
  --> ⊢ ∀ b ∈ range (l + 3), b ≠ j + (l - k) → ipv (N_t i) 1 … (N_in0 ((c + 1) / 2) (l + 2) i b • rg ((c + 1) / 2) (l + 2) i b) = 0
  intro m _ _; /-> m : ℕ;  a✝¹ : m ∈ range (l + 3);  a✝ : m ≠ j + (l - k)  ⊢ ipv (N_t i) 1 … (N_in0 ((c + 1) / 2) (l + 2) i m • rg ((c + 1) / 2) (l + 2) i m) = 0 -/ rw [ipv_smul, ipv_zero fun _ _ ↦ .imp (rg_lev h (by grind)) (rg_lev h (by grind)) (by omega), mul_zero]

end AP.Vx
end
end

section -- D.Main
/-! The moments of `Δ` and `γ`. -/

open MeasureTheory Finset Numerics

noncomputable section
set_option maxHeartbeats 400000

namespace AP.Dx
open Nx Qx

variable {m i : ℕ} {v μ w : Act → ℝ}

theorem six_one (x g S : ℝ) (e : S = 8 * g ^ 3 + (x ^ 2 - 2 * g) ^ 2 + 2 * x ^ 10 + 47.2 * g ^ 4) : x ^ 6 ≤ S ∧ (x * (x ^ 2 / 2 + g)) ^ 2 ≤ S := by
  have s (a b c d) := sq_nonneg (a * (x ^ 2 - 2 * g) + 4 * b * g ^ 2 + 2 * c * x ^ 2 * g + d * x ^ 4); have t (a b) := sq_nonneg (a * x * (x ^ 2 - 2 * g) + b * x ^ 5); subst e
  --> s : ∀ (a b c d : ℝ), 0 ≤ (a * (x ^ 2 - 2 * g) + 4 * b * g ^ 2 + 2 * c * x ^ 2 * g + d * x ^ 4) ^ 2
  --> t : ∀ (a b : ℝ), 0 ≤ (a * x * (x ^ 2 - 2 * g) + b * x ^ 5) ^ 2
  --> ⊢ x ^ 6 ≤ 8 * g ^ 3 + (x ^ 2 - 2 * g) ^ 2 + 2 * x ^ 10 + 47.2 * g ^ 4 ∧ (x * (x ^ 2 / 2 + g)) ^ 2 ≤ 8 * g ^ 3 + (x ^ 2 - 2 * g) ^ 2 + 2 * x ^ 10 + 47.2 * g ^ 4
  exact ⟨by linarith only [s 0 (-5) 1 2, s 0 (-1) (-2) 2, s 1 (-1) (-1) 0, s 1 0 1 (-2), s 1 0 5 (-5), s 1 4 (-2) (-2), s 2 (-2) 2 (-3), s 2 (-1) 4 (-5), s 3 2 0 (-5), t 3 (-4)],
    by linarith only [s 0 (-2) 0 1, s 0 (-1) (-1) 1, s 0 (-1) 0 0, s 0 (-1) 1 0, s 1 (-1) 0 0, s 1 0 (-1) 0, s 1 0 0 (-1), t 0 (-1), t 1 (-1)]⟩
theorem six_pt (x g S l n : ℝ) (e : S = 8 * g ^ 3 + 4 / l.exp ^ 2 * (g - x ^ 2 / 2) ^ 2 + 2 * l.exp ^ 4 * x ^ 10 + 47.2 * l.exp ^ 2 * g ^ 4) :
    x ^ 6 ≤ S ∧ x ^ 5 - 4 * (g ^ 2 * x) ≤ n.exp * S + 4 / n.exp * (g - x ^ 2 / 2) ^ 2 := by
  have ⟨a, b⟩ := six_one (l.exp * x) (l.exp ^ 2 * g) (l.exp ^ 6 * S) (by rw [e]; field_simp; ring); have c {x y} (h : _ * x ≤ _ * y) := le_of_mul_le_mul_left h (pow_pos l.exp_pos 6)
  --> a : (Real.exp l * x) ^ 6 ≤ Real.exp l ^ 6 * S
  --> b : (Real.exp l * x * ((Real.exp l * x) ^ 2 / 2 + Real.exp l ^ 2 * g)) ^ 2 ≤ Real.exp l ^ 6 * S
  --> c : ∀ {x y : ℝ}, Real.exp l ^ 6 * x ≤ Real.exp l ^ 6 * y → x ≤ y
  use c (by linear_combination a); grw [← @c ((x * (x ^ 2 / 2 + g)) ^ 2) S (by linear_combination b)]; field_simp; /-> ⊢ x * (x ^ 4 - 4 * g ^ 2) * Real.exp n * 2 ^ 2 ≤ x ^ 2 * Real.exp n ^ 2 * (x ^ 2 + g * 2) ^ 2 + 4 * (g * 2 - x ^ 2) ^ 2 -/ linarith only [sq_nonneg (n.exp * x * (x ^ 2 / 2 + g) + 2 * g - x ^ 2)]

def Δ (c i : ℕ) : Conf → ℝ := Jv (N_t i) (Vx.vn 1 i) (trn (2 + c) 0 i)
theorem vn_le (s) : Vx.vn 1 i s ≤ 1 := sub_le_self _ (by cont)

variable (h : Facts) (hi : i < 110)
include h hi

theorem pow_le (N : Near m i v μ) (c) (l : c < 2 := by omega) : Ev (N_t i) v (Δ c i · ^ m) ≤ (∫ s ~ leb, μ s * (1 + D_ym m i) ^ m).exp * D_r m i 0 c ^ m := by
  have ⟨_, _, _, _, _⟩ := N.1
  --> left✝³ : 2 ≤ m ∧ m ≤ 4 ∨ m = 10;  left✝¹ : BM v;  left✝ : BM μ;  right✝ : ∀ (s : Act), 0 ≤ μ s
  have := major h hi (Mj.eq ▸ ((facts_D_Fin h).1 i hi).1) N _ (fun _ ↦ l) (Nat.zero_le _) ⟨le_rfl, le_rfl⟩ (fun _ ↦ c) (by simp only [D_dim, dim_zero h (i := i) 0, dim_zero h (i := i) 1]; /-> ⊢ ∀ (i : Fin m), c < 1 + if 0 < 4 then 1 else 0 -/ split <;> omega)
  --> this : |Ev (N_t i) v fun τ => ∏ i_1, (fun j x => Xp (N_t i) (Vx.vn 1 i) (vc c i 0 x) (sx (0 - 1) (-1))) i_1 c τ| ≤ θ μ ((1 + ↑(D_ym m i)) ^ m) (sx (0 - 1) (-1)) * ∏ i_1, D_r m i 0 c
  rw [vc_in h _ hi fun _ ↦ l] at this; simp only [Fin.prod_const] at this; grw [Δ, le_of_abs_le this, θ]; gcongr Real.exp ?_ * _; imono s
  --> this : |Ev (N_t i) v fun τ => Jv (N_t i) (Vx.vn 1 i) (trn (2 + c) 0 i) τ ^ m| ≤ … * D_r m i 0 c ^ m
  --> s : Act  ⊢ gt (sx (0 - 1) (-1)) s * (μ s * (1 + ↑(D_ym m i)) ^ m) ≤ μ s * (1 + ↑(D_ym m i)) ^ m
  exact mul_le_of_le_one_left (by cont) (ite_le_one le_rfl zero_le_one)
theorem near_vn (m) (l : 2 ≤ m ∧ m ≤ 4 ∨ m = 10) : Near m i (Vx.vn 1 i) 0 :=
  ⟨⟨l, hi, by cont, .const 0, by simp⟩, fun s ↦ ⟨by simp; cont, by have := sub_nonneg.2 (@vn_le i s); rw [abs_of_nonneg (by cont)]; dsimp; /-> this : 0 ≤ 1 - Vx.vn 1 i s  ⊢ N_t i * (1 - Vx.vn 1 i s) ≤ 1.001 * N_t i + 0 -/ linear_combination N_t i * @Vx.vn_ge i s h hi⟩⟩

theorem goalD2 : GoalD2 (N_t i) (Vx.vn 1 i) (Δ 0 i) (Δ 1 i) (D_e i) := by
  have t := (N_t_pos i).le; have R := (facts_D_Fin h).1 i hi; have C := (facts_D_Fin h).2.1 i hi; simp only [D_hm, D_T] at C; obtain ⟨e0, e1, e2, e3, e4, e6, e7, e8⟩ := C
  --> t : 0 ≤ N_t i;  R : D_maj i = 1 ∧ (∀ m < 5, m < 2 ∨ D_run m i = 1) ∧ D_two i = 1
  --> e0 : |D_mo 2 i 0 0 / 2 - V_z 3 i| + D_mo 2 i 0 1 / 2 ≤ D_e i 0
  --> e1 : (D_mo 4 i 0 0 + D_mo 4 i 0 1) / 4 + D_mo 3 i 1 1 - D_mo 3 i 1 0 + (D_mo 2 i 2 0 + D_mo 2 i 2 1) ≤ D_e i 1
  --> e2 : D_mo 4 i 0 0 + D_mo 4 i 0 1 ≤ D_e i 2
  --> e3 : 8 * (D_mo 3 i 3 0 + D_mo 3 i 3 1) + 4 / D_la i 0 ^ 2 * D_e i 1 + 2 * D_la i 0 ^ 4 * D_e i 6 + 47.2 * D_la i 0 ^ 2 * D_r 4 i 0 1 ^ 4 ≤ D_e i 3
  --> e4 : |D_mo 2 i 0 0 / 2 + D_mo 3 i 0 0 / 6 + D_mo 4 i 0 0 / 24 + D_mo 3 i 2 0 / 30 + V_z 2 i - D_e i 4| + (D_mo 2 i 0 1 / 2 + D_mo 3 i 0 1 / 6 + D_mo 4 i 0 1 / 24 + D_mo 3 i 2 1 / 30) + (D_la i 1 * D_e i 3 + 4 / D_la i 1 * D_e i 1) / 120 ≤ D_e i 5
  --> e6 : D_r 10 i 0 0 ^ 10 ≤ D_e i 6
  --> e7 : D_mo 2 i 0 0 + D_mo 2 i 0 1 + D_e i 11 + 1.42 * (√(D_e i 2) + D_tiny) ≤ D_e i 7
  --> e8 : |D_mo 2 i 0 0 / 2 + V_z 2 i - D_e i 8| + D_mo 2 i 0 1 / 2 ≤ D_e i 9
  have M (m w) (l : m < 5 ∧ 2 ≤ m ∧ w < m % 4 + 1) := abs_le.1 (Ok.moment ⟨h, by omega, R.1, Rn.eq ▸ (R.2.1 m l.1).resolve_left (by omega)⟩ w l.2.2)
  --> M : ∀ (m w : ℕ), m < 5 ∧ 2 ≤ m ∧ w < m % 4 + 1 → -D_mo m i w 1 ≤ (Ev (N_t i) (Vx.vn 1 i) fun τ => ∏ j ∈ range m, Jv (N_t i) (Vx.vn 1 i) (trn (2 + if j < w then 1 else 0) 0 i) τ) - D_mo m i w 0 ∧ (Ev (N_t i) (Vx.vn 1 i) fun τ => ∏ j ∈ range m, Jv (N_t i) (Vx.vn 1 i) (trn (2 + if j < w then 1 else 0) 0 i) τ) - D_mo m i w 0 ≤ D_mo m i w 1
  have Z (c) (l : c < 2) : Ev (N_t i) (Vx.vn 1 i) (Δ c i) = V_z (2 + c) i := by rw [Δ, Ev_Jv, ← Vx.fam_eq, Vx.fam_zero h (by omega) hi]
  have P (m c l k) := pow_le h hi (near_vn h hi m l) c k; simp at P
  --> P : ∀ (m c : ℕ), 2 ≤ m ∧ m ≤ 4 ∨ m = 10 → c ≤ 1 → (Ev (N_t i) (Vx.vn 1 i) fun x => Δ c i x ^ m) ≤ D_r m i 0 c ^ m
  have Q := @pow_le 10 i 0 0 h hi ⟨⟨by simp, hi, .const 0, .const 0, by simp⟩, fun s ↦ by simp [abs_of_nonneg t]; linarith only [t]⟩ 0; simp [Ev_zero] at Q
  --> Q : ∫ x ~ poi (N_t i), Δ 0 i x ^ 10 ≤ D_r 10 i 0 0 ^ 10
  have W (F b l) := pin_low (F := F) R.2.2 h hi l b; simp only [← Δ.eq_1] at W
  have x : Tame (Δ 0 i) ∧ Tame (Δ 1 i) ∧ BM (Vx.vn 1 i) := by cont
  have V := @vn_le i; replace M := And.intro (And.intro (M 2 0 (by simp)) (M 3 0 (by simp))) <| And.intro (And.intro (M 4 0 (by simp)) (M 3 2 (by simp))) <| And.intro (And.intro (M 2 2 (by simp)) (M 3 1 (by simp))) (M 3 3 (by simp))
  --> V : ∀ (s : Act), Vx.vn 1 i s ≤ 1
  replace Z := And.intro (Z 0 two_pos) (Z 1 one_lt_two); replace P := And.intro (P 10 0 (by simp) (by simp)) (P 4 1 (by simp) (by simp))
  --> Z : Ev (N_t i) (Vx.vn 1 i) (Δ 0 i) = V_z (2 + 0) i ∧ Ev (N_t i) (Vx.vn 1 i) (Δ 1 i) = V_z (2 + 1) i
  --> P : (Ev (N_t i) (Vx.vn 1 i) fun x => Δ 0 i x ^ 10) ≤ D_r 10 i 0 0 ^ 10 ∧ (Ev (N_t i) (Vx.vn 1 i) fun x => Δ 1 i x ^ 4) ≤ D_r 4 i 0 1 ^ 4
  simp only [prod_range_succ, prod_range_zero, ← Δ.eq_1] at M; simp only [Nat.reduceLT, if_true, if_false, one_mul, ← sq, ← pow_succ, Nat.reduceAdd] at M Z
  --> Z : Ev (N_t i) (Vx.vn 1 i) (Δ 0 i) = V_z 2 i ∧ Ev (N_t i) (Vx.vn 1 i) (Δ 1 i) = V_z 3 i
  generalize Δ 0 i = X, Δ 1 i = G, Vx.vn 1 i = v at *; obtain ⟨_, _, _⟩ := x
  --> X G : Conf → ℝ;  v : Act → ℝ;  Q : ∫ x ~ poi (N_t i), X x ^ 10 ≤ D_r 10 i 0 0 ^ 10
  --> V : ∀ (s : Act), v s ≤ 1;  Z : Ev (N_t i) v X = V_z 2 i ∧ Ev (N_t i) v G = V_z 3 i
  --> P : (Ev (N_t i) v fun x => X x ^ 10) ≤ D_r 10 i 0 0 ^ 10 ∧ (Ev (N_t i) v fun x => G x ^ 4) ≤ D_r 4 i 0 1 ^ 4
  --> left✝¹ : Tame X;  left✝ : Tame G;  right✝ : BM v  ⊢ GoalD2 (N_t i) v X G (D_e i)
  have D (φ : Conf → ℝ) (c) : (Ev (N_t i) v fun τ ↦ φ τ / c) = Ev (N_t i) v φ / c := by simp only [div_eq_inv_mul, Ev_mul]
  have q : (Ev (N_t i) v fun τ ↦ (G τ - X τ ^ 2 / 2) ^ 2) ≤ D_e i 1 := by
    isimp [show ∀ g x : ℝ, (g - x ^ 2 / 2) ^ 2 = g ^ 2 - g * x * x + x ^ 4 / 4 by intros; ring, Ev_add, Ev_sub, D]; /-> ⊢ ((Ev (N_t i) v fun τ => G τ ^ 2) - Ev (N_t i) v fun τ => G τ * X τ * X τ) + (Ev (N_t i) v fun τ => X τ ^ 4) / 4 ≤ D_e i 1 -/ linarith only [e1, M]
  have S : (Ev (N_t i) v fun τ ↦ 8 * G τ ^ 3 + 4 / D_la i 0 ^ 2 * (G τ - X τ ^ 2 / 2) ^ 2 + 2 * D_la i 0 ^ 4 * X τ ^ 10 + 47.2 * D_la i 0 ^ 2 * G τ ^ 4) ≤ D_e i 3 := by isimp [Ev_add, Ev_mul]; grw [q, P.1, P.2, e6]; /-> ⊢ (8 * Ev (N_t i) v fun τ => G τ ^ 3) + 4 / D_la i 0 ^ 2 * D_e i 1 + 2 * D_la i 0 ^ 4 * D_e i 6 + 47.2 * D_la i 0 ^ 2 * D_r 4 i 0 1 ^ 4 ≤ D_e i 3 -/ linarith only [M.2.2.2, e3]
  unfold D_la at S
  --> S : (Ev (N_t i) v fun τ => 8 * G τ ^ 3 + 4 / Real.exp (D_mo 0 i 0 0) ^ 2 * (G τ - X τ ^ 2 / 2) ^ 2 + 2 * Real.exp (D_mo 0 i 0 0) ^ 4 * X τ ^ 10 + 47.2 * Real.exp (D_mo 0 i 0 0) ^ 2 * G τ ^ 4) ≤ D_e i 3
  have A {a b c : ℝ} (h : |a| + b ≤ c) := abs_le.1 (le_sub_iff_add_le.2 h)
  --> A : ∀ {a b c : ℝ}, |a| + b ≤ c → -(c - b) ≤ a ∧ a ≤ c - b
  refine ⟨?m, q, by linarith only [M, e2], (Ev_mono fun τ ↦ (six_pt _ _ _ _ (D_mo 0 i 0 1) rfl).1).trans S, ?_, ⟨P.1.trans e6, Q.trans e6⟩, fun F b l ↦ ((W F b l).1 (√(D_e i 2) + D_tiny) ?_ (by cont)).trans ?_, ?_, fun F b l ↦ (W F b l).2 ?m⟩; rotate_left 2
  --> F : Vec;  b : ∀ (j : ℕ), BM (F j);  l : ∀ (j : ℕ), 1 < j → F j = 0
  --> ⊢ (Ev (N_t i) v fun x => X x ^ 4) ≤ (√(D_e i 2) + D_tiny) ^ 2
  · grw [← D_tiny_pos, add_zero, Real.sq_sqrt', ← le_max_left]; /-> ⊢ (Ev (N_t i) v fun x => X x ^ 4) ≤ D_e i 2 -/ linarith only [M, e2]
  --> F : Vec;  b : ∀ (j : ℕ), BM (F j);  l : ∀ (j : ℕ), 1 < j → F j = 0
  --> ⊢ (((Ev (N_t i) v fun x => X x ^ 2) + D_e i 11 + 1.42 * (√(D_e i 2) + D_tiny)) * Ev (N_t i) v fun x => II (N_t i) F x ^ 2) ≤ D_e i 7 * Ev (N_t i) v fun x => II (N_t i) F x ^ 2
  · exact mul_le_mul_of_nonneg_right (by linarith only [M.1.1, e7]) (Ev_nonneg V (by cont))
  --> ⊢ |(Ev (N_t i) v fun τ => 1 + X τ + X τ ^ 2 / 2) - (1 + D_e i 8)| ≤ D_e i 9
  all_goals isimp [Ev_add, Ev_sub, D, Z, Ev_const, abs_le]
  --> ⊢ -D_e i 9 ≤ 1 + V_z 2 i + (Ev (N_t i) v fun τ => X τ ^ 2) / 2 - (1 + D_e i 8) ∧ 1 + V_z 2 i + (Ev (N_t i) v fun τ => X τ ^ 2) / 2 - (1 + D_e i 8) ≤ D_e i 9
  iterate 2 constructor <;> linarith only [M.1.1, A e0, A e8]
  --> ⊢ -D_e i 5 ≤ 1 + V_z 2 i + (Ev (N_t i) v fun τ => X τ ^ 2) / 2 + (Ev (N_t i) v fun τ => X τ ^ 3) / 6 + (Ev (N_t i) v fun τ => X τ ^ 4) / 24 + (Ev (N_t i) v fun τ => X τ ^ 5) / 120 - (1 + D_e i 4) ∧ 1 + V_z 2 i + (Ev (N_t i) v fun τ => X τ ^ 2) / 2 + (Ev (N_t i) v fun τ => X τ ^ 3) / 6 + (Ev (N_t i) v fun τ => X τ ^ 4) / 24 + (Ev (N_t i) v fun τ => X τ ^ 5) / 120 - (1 + D_e i 4) ≤ D_e i 5
  have := abs_Ev (fun τ ↦ abs_le'.2 ⟨(six_pt (X τ) (G τ) _ (D_mo 0 i 0 0) (D_mo 0 i 0 1) rfl).2, by linarith only [six_pt (-X τ) (G τ) _ (D_mo 0 i 0 0) (D_mo 0 i 0 1) rfl]⟩) V
  --> this : |(Ev (N_t i) v fun τ => X τ ^ 5) - Ev (N_t i) v fun τ => 4 * (G τ ^ 2 * X τ)| ≤ Ev (N_t i) v fun τ => Real.exp (D_mo 0 i 0 1) * (8 * G τ ^ 3 + 4 / Real.exp (D_mo 0 i 0 0) ^ 2 * (G τ - X τ ^ 2 / 2) ^ 2 + 2 * Real.exp (D_mo 0 i 0 0) ^ 4 * X τ ^ 10 + 47.2 * Real.exp (D_mo 0 i 0 0) ^ 2 * G τ ^ 4) + 4 / Real.exp (D_mo 0 i 0 1) * (G τ - X τ ^ 2 / 2) ^ 2
  grw [Ev_add, Ev_mul, Ev_mul, Ev_mul, S, q, abs_le] at this; rw [add_assoc, D_la] at e4; constructor <;> linarith only [this, M, A e4]

end AP.Dx
end
end

section -- G.Main
/-! What K, M, E and F may use. See also G/Cone. -/

open MeasureTheory Numerics Finset

noncomputable section

namespace AP.Gx

open Gt

variable {r k : ℕ} {ν : Law Survey} {f g : ℝ → ℝ} {e : ℕ → ℝ} {c s t : ℝ}

theorem Ball.approx (hν : Ball r ν) (h : Facts) (H : ∀ q u w, Near r q ν u w → |dev ν u w f| ≤ e q)
    (hf : Continuous fun Φ ↦ f (S Φ) := by cont) (f0 : ∀ Φ, 0 ≤ f (S Φ) := by cont) : Approx ν f e := by
  replace H (c q) (hq : q < 3) := H _ _ _ (hν.near c q hq)
  --> H : ∀ (c : Act), ∀ q < 3, |dev ν (probe c q) (pref c q) f| ≤ e q
  refine ⟨hf, dev_zero h ▸ H 1 0 three_pos, fun c hc ↦ ?_, ?_⟩
  --> c : ℝ;  hc : 1 ≤ c  ⊢ |(∫ Φ ~ ν, f (S Φ) * (hinge Φ c - 1)) - qd (G_H c) f| ≤ √c * e 1
  · have := H (clip c) 1 (by omega)
    --> this : |dev ν (probe (clip c) 1) (pref (clip c) 1) f| ≤ e 1
    have k : (clip c).val = min 250000 c := by grind [clip]
    rw [dev_one, abs_div, abs_of_nonneg (Real.sqrt_nonneg _)] at this
    --> this : |dev ν (fun x => hinge x (clip c).val - 1) (G_H (clip c).val) f| / √(clip c).val ≤ e 1
    have l (j) (hj : j ∈ range 33) : G_H (min 250000 c) j = G_H c j := sum_congr rfl fun m hm ↦ by
      --> j : ℕ;  hj : j ∈ range 33;  m : ℕ;  hm : m ∈ range 259
      --> ⊢ G_P j m * (min (G_A m) (min 250000 c) - 1) = G_P j m * (min (G_A m) c - 1)
      obtain a | a := (facts_G_Chk h).2.2.2.2.2.2.1.2 j (mem_range.1 hj) m (mem_range.1 hm) <;> simp only [← min_assoc, min_eq_left, a, zero_mul]
    grw [← this, show √(clip c).val ≤ √c by grw [k, min_le_right], mul_div_cancel₀ _ (by cont)]
    --> ⊢ … ≤ |dev ν (fun x => hinge x (clip c).val - 1) (G_H (clip c).val) f|
    simp +contextual only [dev, qd, AP.hinge, k, l, ← min_assoc, min_eq_left (Act.le_max _), le_rfl]
  --> ⊢ ∫ Φ ~ ν, f (S Φ) * (dot Φ Φ - 1) ≤ qd (G_R 2) f + e 2 + 12e-3 * (qd G_nu f + e 0)
  · have : (∫ Φ ~ ν, f (S Φ) * Qf Φ Φ) - qd (G_R 2) f ≤ _ := le_of_abs_le (H 1 2 (by omega))
    --> this : (∫ Φ ~ ν, f (S Φ) * Qf Φ Φ) - qd (G_R 2) f ≤ e 2
    have k := le_of_abs_le (dev_zero h ▸ H 1 0 three_pos)
    --> k : (∫ Φ ~ ν, f (S Φ)) - qd G_nu f ≤ e 0
    have l := int_mono (μ := ν) fun Φ ↦ mul_le_mul_of_nonneg_left (dot_le_Qf h Φ 1) (f0 Φ)
    --> l : ∫ x ~ ν, f (S x) * (↑1 * (dot x x - 1.012)) ≤ ∫ x ~ ν, f (S x) * Qf x x
    isplit [Nat.cast_one, one_mul, mul_sub] at l ⊢; /-> l : (∫ x ~ ν, f (S x) * dot x x) - (∫ x ~ ν, f (S x)) * 1.012 ≤ ∫ x ~ ν, f (S x) * Qf x x  ⊢ (∫ x ~ ν, f (S x) * dot x x) - (∫ x ~ ν, f (S x)) * 1 ≤ qd (G_R 2) f + e 2 + 12e-3 * (qd G_nu f + e 0) -/ linarith
/-! ### Two sources of `Approx` -/

theorem Ball.cone (hν : Ball r ν) (h : Facts) (hf : Cone k f) (hk : k < 4 := by norm_num) : Approx ν f fun q ↦ qd (G_e r k q) f :=
  hν.approx h (fun _ _ _ H ↦ H.cone hk hf) hf.1 hf.nonneg
/-- Sharper than `Ball.cone` for `t > 0.3`. The best `n` is about 150, 40, 6 for `q = 0, 1, 2`. -/
theorem Ball.lap (hν : Ball r ν) (h : Facts) (n : ℕ) (ht : 0 < t) : Approx ν (fun s ↦ Real.exp (-(t * s))) (G_lapErr r n t) :=
  hν.approx h fun _ _ _ H ↦ H.lap ht

/-! ### Consequences -/

theorem Ball.le (hν : Ball r ν) (h : Facts) (hf : Cone k f) (hk : k < 4 := by norm_num) : ∫ Φ ~ ν, f (S Φ) ≤ qd (G_w r k 0) f := by
  have := qd_mono' h (fun j hj ↦ ((facts_G_Chk h).2.2.2.2.2.1 r (hν.near 1 0 three_pos).hr k hk j hj).1) hf.nonneg
  --> this : qd (fun j => G_nu j + G_e r k 0 j) f ≤ qd (G_w r k 0) f
  have k := le_of_abs_le (hν.cone h hf hk).scalar
  --> hf : Cone k✝ f;  hk : k✝ < 4;  this : qd (fun j => G_nu j + G_e r k✝ 0 j) f ≤ qd (G_w r k✝ 0) f
  --> k : (∫ Φ ~ ν, f (S Φ)) - qd G_nu f ≤ qd (G_e r k✝ 0) f  ⊢ ∫ Φ ~ ν, f (S Φ) ≤ qd (G_w r k✝ 0) f
  simp only [qd, add_mul, sum_add_distrib] at *; /-> k : (∫ Φ ~ ν, f (S Φ)) - ∑ j ∈ range 33, G_nu j * f (G_S j) ≤ ∑ j ∈ range 33, G_e r k✝ 0 j * f (G_S j);  this : ∑ x ∈ range 33, G_nu x * f (G_S x) + ∑ x ∈ range 33, G_e r k✝ 0 x * f (G_S x) ≤ ∑ j ∈ range 33, G_w r k✝ 0 j * f (G_S j)  ⊢ ∫ Φ ~ ν, f (S Φ) ≤ ∑ j ∈ range 33, G_w r k✝ 0 j * f (G_S j) -/ linarith

theorem Ball.weight_le (hν : Ball r ν) (h : Facts) (hf : Cone k f) (i : ℕ) (hk : k < 4 ∧ i < 7 := by norm_num) :
    ∫ Φ ~ ν, f (S Φ) * weight i Φ ≤ qd (G_w r k i) f := by
  obtain ⟨hk, hi⟩ := hk
  --> hk : k < 4;  hi : i < 7
  have K := (facts_G_Chk h).2.2.2.2.2.1 r (hν.near 1 0 three_pos).hr k hk
  --> K : ∀ j < 33, G_nu j + G_e r k 0 j ≤ G_w r k 0 j ∧ G_w r k 0 j + G_wY r k j ≤ G_w r k 1 j ∧ G_R 2 j + G_e r k 2 j + 12e-3 * G_w r k 0 j ≤ G_w r k 2 j ∧ G_w r k 0 j + 2 * G_wY r k j + 3.11 * G_w r k 2 j ≤ G_w r k 3 j
  simp only [forall_and] at K
  --> K : (∀ x < 33, G_nu x + G_e r k 0 x ≤ G_w r k 0 x) ∧ (∀ x < 33, G_w r k 0 x + G_wY r k x ≤ G_w r k 1 x) ∧ (∀ x < 33, G_R 2 x + G_e r k 2 x + 12e-3 * G_w r k 0 x ≤ G_w r k 2 x) ∧ ∀ x < 33, G_w r k 0 x + 2 * G_wY r k x + 3.11 * G_w r k 2 x ≤ G_w r k 3 x
  have k0 := qd_mono' h K.1 hf.nonneg; simp only [qd, add_mul, sum_add_distrib] at k0
  --> k0 : ∑ x ∈ range 33, G_nu x * f (G_S x) + ∑ x ∈ range 33, G_e r k 0 x * f (G_S x) ≤ ∑ j ∈ range 33, G_w r k 0 j * f (G_S j)
  have cf := hf.1; have f0 := hf.nonneg
  --> cf : Continuous fun Φ => f (S Φ);  f0 : ∀ (Φ : Survey), 0 ≤ f (S Φ)
  have k1 := qd_mono' h K.2.1 f0; have k2 := qd_mono' h K.2.2.1 f0; have k3 := qd_mono' h K.2.2.2 f0
  --> k1 : qd (fun j => G_w r k 0 j + G_wY r k j) f ≤ qd (G_w r k 1) f
  --> k2 : qd (fun j => G_R 2 j + G_e r k 2 j + 12e-3 * G_w r k 0 j) f ≤ qd (G_w r k 2) f
  --> k3 : qd (fun j => G_w r k 0 j + 2 * G_wY r k j + 3.11 * G_w r k 2 j) f ≤ qd (G_w r k 3) f
  have a0 := hν.le h hf hk
  --> a0 : ∫ Φ ~ ν, f (S Φ) ≤ qd (G_w r k 0) f
  have w0 := qd_mono' h ((facts_G_Tab h).2.2.2.2.1 r (hν.near 1 0 three_pos).hr k hk i hi) f0
  --> w0 : qd (fun j => 0) f ≤ qd (G_w r k i) f
  have a1 := le_of_abs_le ((hν.cone h hf hk).conc h (g := (√· - 1)) (s := 0.5)
    ⟨(Real.strictConcaveOn_sqrt.concaveOn.subset (by simp) (convex_Ici _)).add_const (-1), fun _ _ _ _ _ ↦ by gcongr,
      fun x hx ↦ by rw [Real.sqrt_one]; /-> x : ℝ;  hx : 1 ≤ x  ⊢ √x - 1 - (1 - 1) ≤ 0.5 * (x - 1) -/ linear_combination (sq_nonneg (√x - 1) + Real.sq_sqrt (zero_le_one.trans hx)) / 2⟩)
  --> a1 : (∫ Φ ~ ν, f (S Φ) * ∫ a ~ Φ.law, √a.val - 1) - qd (fun j => ∑ m ∈ range 259, G_P j m * (√(G_A m) - 1)) f ≤ |√1 - 1| * qd (G_e r k 0) f + (0.5 + ∑ m ∈ range 259, G_q m * (√(G_A m) - 1 - (√1 - 1))) * qd (G_e r k 1) f
  have a2 := (hν.cone h hf hk).quad
  --> a2 : ∫ Φ ~ ν, f (S Φ) * (dot Φ Φ - 1) ≤ qd (G_R 2) f + qd (G_e r k 2) f + 12e-3 * (qd G_nu f + qd (G_e r k 0) f)
  have a3 : ∫ Φ ~ ν, f (S Φ) * Y Φ ^ 2 ≤ (∫ Φ ~ ν, f (S Φ)) + 2 * (∫ Φ ~ ν, f (S Φ) * (Y Φ - 1)) + 3.11 * ∫ Φ ~ ν, f (S Φ) * (dot Φ Φ - 1) := by
    ipull; imono Φ
    --> Φ : Survey
    --> ⊢ f (S Φ) * Y Φ ^ 2 ≤ f (S Φ) + 2 * (f (S Φ) * (Y Φ - 1)) + 3.11 * (f (S Φ) * (dot Φ Φ - 1))
    have := pow_le_pow_left₀ (by cont) (sub_le_iff_le_add'.2 (Y_le Φ)) 2
    --> this : (Y Φ - 1) ^ 2 ≤ (1.763 * √(dot Φ Φ - 1)) ^ 2
    rw [mul_pow, Real.sq_sqrt (by cont)] at this; specialize f0 Φ
    --> f0 : 0 ≤ f (S Φ);  this : (Y Φ - 1) ^ 2 ≤ 1.763 ^ 2 * (dot Φ Φ - 1)
    linear_combination f (S Φ) * (this + (3.11 - 1.763 ^ 2) * one_le_dot Φ Φ)
  have : ∫ Φ ~ ν, f (S Φ) * (Y Φ - 1) = (∫ Φ ~ ν, f (S Φ) * Y Φ) - ∫ Φ ~ ν, f (S Φ) := by isplit [mul_sub_one]
  isimp [int_sub, int_const_prob, ← Y.eq_1] at a1
  --> a1 : (∫ Φ ~ ν, f (S Φ) * (Y Φ - 1)) - … ≤ …
  simp only [qd, G_wY, add_mul _ _ (f _), sum_add_distrib, mul_assoc, ← mul_sum, Real.sqrt_one, sub_self, abs_zero, sub_zero, zero_mul, sum_const_zero] at *
  --> K : … ∧ (∀ x < 33, G_w r k 0 x + (∑ m ∈ range 259, G_P x m * (√(G_A m) - 1) + (0.5 + ∑ m ∈ range 259, G_q m * (√(G_A m) - 1)) * G_e r k 1 x) ≤ G_w r k 1 x) ∧ … ∧ ∀ x < 33, G_w r k 0 x + 2 * (∑ m ∈ range 259, G_P x m * (√(G_A m) - 1) + (0.5 + ∑ m ∈ range 259, G_q m * (√(G_A m) - 1)) * G_e r k 1 x) + 3.11 * G_w r k 2 x ≤ G_w r k 3 x
  --> a0 : ∫ Φ ~ ν, f (S Φ) ≤ ∑ j ∈ range 33, G_w r k 0 j * f (G_S j)
  --> a2 : ∫ Φ ~ ν, f (S Φ) * (dot Φ Φ - 1) ≤ ∑ j ∈ range 33, G_R 2 j * f (G_S j) + ∑ j ∈ range 33, G_e r k 2 j * f (G_S j) + 12e-3 * (∑ j ∈ range 33, G_nu j * f (G_S j) + ∑ j ∈ range 33, G_e r k 0 j * f (G_S j))
  --> k1 : ∑ x ∈ range 33, G_w r k 0 x * f (G_S x) + (∑ x ∈ range 33, (∑ m ∈ range 259, G_P x m * (√(G_A m) - 1)) * f (G_S x) + (0.5 + ∑ m ∈ range 259, G_q m * (√(G_A m) - 1)) * ∑ i ∈ range 33, G_e r k 1 i * f (G_S i)) ≤ ∑ j ∈ range 33, G_w r k 1 j * f (G_S j)
  --> k2 : ∑ x ∈ range 33, G_R 2 x * f (G_S x) + ∑ x ∈ range 33, G_e r k 2 x * f (G_S x) + 12e-3 * ∑ i ∈ range 33, G_w r k 0 i * f (G_S i) ≤ ∑ j ∈ range 33, G_w r k 2 j * f (G_S j)
  --> k3 : ∑ x ∈ range 33, G_w r k 0 x * f (G_S x) + 2 * (∑ x ∈ range 33, (∑ m ∈ range 259, G_P x m * (√(G_A m) - 1)) * f (G_S x) + (0.5 + ∑ m ∈ range 259, G_q m * (√(G_A m) - 1)) * ∑ i ∈ range 33, G_e r k 1 i * f (G_S i)) + 3.11 * ∑ i ∈ range 33, G_w r k 2 i * f (G_S i) ≤ ∑ j ∈ range 33, G_w r k 3 j * f (G_S j)
  --> w0 : 0 ≤ ∑ j ∈ range 33, G_w r k i j * f (G_S j)
  --> a1 : (∫ Φ ~ ν, f (S Φ) * (Y Φ - 1)) - ∑ x ∈ range 33, (∑ m ∈ range 259, G_P x m * (√(G_A m) - 1)) * f (G_S x) ≤ 0 + (0.5 + ∑ x ∈ range 259, G_q x * (√(G_A x) - 1)) * ∑ j ∈ range 33, G_e r k 1 j * f (G_S j)
  --> ⊢ ∫ Φ ~ ν, f (S Φ) * weight i Φ ≤ ∑ j ∈ range 33, G_w r k i j * f (G_S j)
  interval_cases i <;> simp only [weight, mul_one, mul_zero, integral_zero] <;> linarith

theorem Ball.hinge_sign (hν : Ball 0 ν) (h : Facts) (hf : Cone 0 f) (hc : 0 ≤ c) (o : ℕ) (ho : o < 2) :
    0 ≤ (-1) ^ o * (qd (fun j ↦ ∑ i ∈ range 34, (G_N 0 j i - o * G_NE j i) * min (G_S i) c) f - ∫ Φ ~ ν, f (S Φ) * hinge Φ c) := by
  obtain ⟨i, hi, a, b, ha, hb, k⟩ : ∃ i < 264, ∃ a b, 0 ≤ a ∧ 0 ≤ b ∧ ∀ m < 265, min c (G_A m) = a * min (G_A i) (G_A m) + b * min (G_A (i + 1)) (G_A m) := by
    obtain h1 | h1 := le_total c 1
    --> h1 : c ≤ 1
    · exact ⟨0, by omega, c, 0, hc, le_rfl, fun m _ ↦ by simp [A_zero, one_le_A, h1.trans one_le_A]⟩
    --> h1 : 1 ≤ c
    obtain h2 | h2 := le_total c (G_A 264)
    --> h2 : c ≤ G_A 264
    · obtain ⟨i, hi, a, b, ha, hb, -, -, k⟩ := exists_mix G_A (fun _ _ _ h ↦ A_le h.le) (A_zero ▸ h1) h2
      --> i : ℕ;  hi : i < 263 + 1;  a b : ℝ;  ha : 0 ≤ a;  hb : 0 ≤ b
      --> k : ∀ m < 263 + 2, min c (G_A m) = a * min (G_A i) (G_A m) + b * min (G_A (i + 1)) (G_A m)
      exact ⟨i, hi, a, b, ha, hb, k⟩
    --> h2 : G_A 264 ≤ c
    · exact ⟨263, by omega, 0, 1, le_rfl, zero_le_one, fun m hm ↦ have := A_le (Nat.le_of_lt_succ hm); by simp [this, this.trans h2]⟩
  have K (j) (hj : j < 33) : 0 ≤ G_dom o j c := by
    have K : ∀ m < 265, 0 ≤ G_dom o j (G_A m) := (facts_G_Chk h).2.2.2.1 o ho j hj
    refine (add_nonneg (mul_nonneg ha (K i (by omega))) (mul_nonneg hb (K (i + 1) (by omega)))).trans_eq ?_
    --> ⊢ a * G_dom o j (G_A i) + b * G_dom o j (G_A (i + 1)) = G_dom o j c
    generalize G_A i = x, G_A (i + 1) = y at k
    --> x y : ℝ;  k : ∀ m < 265, min c (G_A m) = a * min x (G_A m) + b * min y (G_A m)
    --> ⊢ a * G_dom o j x + b * G_dom o j y = G_dom o j c
    simp only [min_comm _ (G_A _)] at k
    --> k : ∀ m < 265, min (G_A m) c = a * min (G_A m) x + b * min (G_A m) y
    have k0 := A_zero ▸ k 0 (by omega)
    --> k0 : min 1 c = a * min 1 x + b * min 1 y
    have (i : ℕ) : G_S i = G_A (8 * i) := by unfold G_S G_A; push_cast; /-> ⊢ Real.exp (12.35056 / 32 * ↑i) = Real.exp (12.35056 / 256 * (8 * ↑i)) -/ ring_nf
    have k1 (i) (hi : i < 34) := k (8 * i) (by omega)
    --> k1 : ∀ i < 34, min (G_A (8 * i)) c = a * min (G_A (8 * i)) x + b * min (G_A (8 * i)) y
    have k2 (i) (hi : i < 259) := k i (by omega)
    --> k2 : ∀ i < 259, min (G_A i) c = a * min (G_A i) x + b * min (G_A i) y
    simp only [← mem_range] at k1 k2
    --> k1 : ∀ i ∈ range 34, min (G_A (8 * i)) c = a * min (G_A (8 * i)) x + b * min (G_A (8 * i)) y
    --> k2 : ∀ i ∈ range 259, min (G_A i) c = a * min (G_A i) x + b * min (G_A i) y
    simp +contextual only [G_dom, this, k0, k1, k2, mul_add, mul_sub, sum_add_distrib, sum_sub_distrib, mul_left_comm _ a, mul_left_comm _ b, ← mul_sum]
    ring
  have k1 := qd_mono' h K hf.nonneg
  --> k1 : qd (fun j => 0) f ≤ qd (fun j => G_dom o j c) f
  have k2 := (hν.cone h hf).conc h (g := (min · c)) (s := min 1 c)
    ⟨(concaveOn_id (convex_Ici _)).inf (concaveOn_const _ (convex_Ici _)), fun _ _ _ _ _ ↦ by gcongr, fun x hx ↦ by
      --> x : ℝ;  hx : 1 ≤ x  ⊢ min x c - min 1 c ≤ min 1 c * (x - 1)
      simp only [min_def]; /-> ⊢ ((if x ≤ c then x else c) - if 1 ≤ c then 1 else c) ≤ (if 1 ≤ c then 1 else c) * (x - 1) -/ split_ifs <;> linarith [mul_le_mul_of_nonneg_left hx hc]⟩
  --> k2 : |(∫ Φ ~ ν, f (S Φ) * ∫ a ~ Φ.law, min a.val c) - qd (fun j => ∑ m ∈ range 259, G_P j m * min (G_A m) c) f| ≤ |min 1 c| * qd (G_e 0 0 0) f + (min 1 c + ∑ m ∈ range 259, G_q m * (min (G_A m) c - min 1 c)) * qd (G_e 0 0 1) f
  rw [abs_le, abs_of_nonneg (by cont)] at k2
  --> k2 : -(min 1 c * qd (G_e 0 0 0) f + …) ≤ (∫ Φ ~ ν, f (S Φ) * ∫ a ~ Φ.law, min a.val c) - qd (fun j => ∑ m ∈ range 259, G_P j m * min (G_A m) c) f ∧ (∫ Φ ~ ν, f (S Φ) * ∫ a ~ Φ.law, min a.val c) - qd (fun j => ∑ m ∈ range 259, G_P j m * min (G_A m) c) f ≤ min 1 c * qd (G_e 0 0 0) f + (min 1 c + ∑ m ∈ range 259, G_q m * (min (G_A m) c - min 1 c)) * qd (G_e 0 0 1) f
  simp only [qd, G_dom, AP.hinge, sub_mul _ _ (f _), sum_sub_distrib, mul_assoc, ← mul_sum] at *
  --> K : ∀ j < 33, 0 ≤ (-1) ^ o * (∑ i ∈ range 34, (G_N 0 j i - ↑o * G_NE j i) * min (G_S i) c - ∑ m ∈ range 259, G_P j m * min (G_A m) c) - min 1 c * G_e 0 0 0 j - (min 1 c + ∑ m ∈ range 259, G_q m * (min (G_A m) c - min 1 c)) * G_e 0 0 1 j
  --> k1 : 0 * ∑ i ∈ range 33, f (G_S i) ≤ (-1) ^ o * (∑ x ∈ range 33, (∑ i ∈ range 34, (G_N 0 x i - ↑o * G_NE x i) * min (G_S i) c) * f (G_S x) - ∑ x ∈ range 33, (∑ m ∈ range 259, G_P x m * min (G_A m) c) * f (G_S x)) - min 1 c * ∑ i ∈ range 33, G_e 0 0 0 i * f (G_S i) - (min 1 c + ∑ m ∈ range 259, G_q m * (min (G_A m) c - min 1 c)) * ∑ i ∈ range 33, G_e 0 0 1 i * f (G_S i)
  --> k2 : -(min 1 c * ∑ j ∈ range 33, G_e 0 0 0 j * f (G_S j) + … * ∑ j ∈ range 33, G_e 0 0 1 j * f (G_S j)) ≤ … - ∑ x ∈ range 33, (∑ m ∈ range 259, G_P x m * min (G_A m) c) * f (G_S x) ∧ … - ∑ x ∈ range 33, (∑ m ∈ range 259, G_P x m * min (G_A m) c) * f (G_S x) ≤ min 1 c * ∑ j ∈ range 33, G_e 0 0 0 j * f (G_S j) + … * ∑ j ∈ range 33, G_e 0 0 1 j * f (G_S j)
  --> ⊢ 0 ≤ (-1) ^ o * (∑ x ∈ range 33, (∑ i ∈ range 34, (G_N 0 x i - ↑o * G_NE x i) * min (G_S i) c) * f (G_S x) - ∫ Φ ~ ν, f (S Φ) * ∫ a ~ Φ.law, min a.val c)
  interval_cases o <;> linarith

/-- A dominating law of `(S, A)` on the coarse lattice, within 0.4 - 2%. -/
theorem Ball.hinge_le (hν : Ball 0 ν) (h : Facts) (hf : Cone 0 f) (hc : 0 ≤ c) :
    ∫ Φ ~ ν, f (S Φ) * hinge Φ c ≤ qd (fun j ↦ ∑ i ∈ range 34, G_N 0 j i * min (G_S i) c) f := by simpa using hν.hinge_sign h hf hc 0

/-- The raw `L²` bound. -/
theorem Ball.l2 (hν : Ball r ν) : ∃ κ : ℝ → ℝ, IntegrableOn κ (Set.Ioi 0) ∧ ∫ t in Set.Ioi 0, κ t ≤ 1 ∧
    ∀ t > 0, ((∫ Φ ~ ν, Real.exp (-(t * S Φ))) - qd G_nu fun s ↦ Real.exp (-(t * s))) ^ 2 ≤ t * κ t * G_Wf r 0 t := by
  obtain ⟨H, -, -, κ, v, a, b, c⟩ := hν.near 1 0 three_pos
  --> H : Probe 0 (probe 1 0) (pref 1 0);  κ : ℝ → ℝ;  v : ℝ;  a : HI κ v;  b : v ≤ 1
  --> c : ∀ t > 0, 0 ≤ κ t ∧ t ^ 0 * dev ν (probe 1 0) (pref 1 0) (el t) ^ 2 ≤ t * κ t * G_Wf r 0 t
  exact ⟨κ, a.1, a.2 ▸ b, fun t ht ↦ (dev_zero H.facts ▸ (c t ht).2).trans_eq' (by rw [pow_zero, one_mul]; /-> t : ℝ;  ht : t > 0  ⊢ ((∫ Φ ~ ν, el t (S Φ)) - qd G_nu (el t)) ^ 2 = … -/ rfl)⟩

end AP.Gx
end
end

section -- E.Acts
/-! Partitions of intervals, and the law of the activity. -/

open MeasureTheory Finset Numerics

noncomputable section
set_option maxHeartbeats 400000

namespace AP.Ex

variable {y w : ℝ} {a : ℕ → ℝ} {n : ℕ}

/-- The point of cell `n` with offset `θ`. -/
def rep (a : ℕ → ℝ) (θ : unitInterval) (n : ℕ) : ℝ := (a (n + 1) - a n) * θ + a n

theorem rep_mem (θ) (h : a n ≤ a (n + 1)) : a n ≤ rep a θ n ∧ rep a θ n ≤ a (n + 1) := by
  unfold rep; /-> ⊢ a n ≤ (a (n + 1) - a n) * ↑θ + a n ∧ (a (n + 1) - a n) * ↑θ + a n ≤ a (n + 1) -/ constructor <;> nlinarith [θ.2.1, θ.2.2]
theorem int_part (a : ℕ → ℝ) (N : ℕ) (f : ℝ → ℝ) (hf : BM f := by cont) :
    ∫ s in a 0..a N, f s = ∫ θ ~ unif, ∑ n ∈ range N, (a (n + 1) - a n) * f (rep a θ n) := by
  rw [← intervalIntegral.sum_integral_adjacent_intervals fun _ _ ↦ ⟨hf.integrable', hf.integrable'⟩]
  --> ⊢ ∑ k ∈ range N, ∫ (x : ℝ) in a k..a (k + 1), f x = ∫ θ ~ unif, ∑ n ∈ range N, (a (n + 1) - a n) * f (rep a θ n)
  isplit; congr! 1 with n
  --> n : ℕ;  a✝ : n ∈ range N
  --> ⊢ ∫ (x : ℝ) in a n..a (n + 1), f x = (a (n + 1) - a n) * ∫ x ~ unif, f (rep a x n)
  simp [rep, int_unif fun θ ↦ f ((a (n + 1) - a n) * θ + a n)]

def NearY (y : ℝ) : Prop := 0.617514 ≤ y ∧ y ≤ 0.617542
theorem NearY.pos (h : NearY y) : 0 < y := h.1.trans_lt' (by cont)

theorem NearY.clip (h : NearY y) (h0 : 0 ≤ w) (h1 : w ≤ 20) : (clip (y * w).exp).val = (y * w).exp := by
  have := h.pos
  --> this : 0 < y
  refine clip_val' (Real.one_le_exp (by cont)) ?_
  --> ⊢ Real.exp (y * w) ≤ 250000
  grw [show y * w ≤ (12 : ℕ) * 1 + (2 : ℕ) * 0.18 by grw [h1, h.2]; norm_num, Real.exp_add, Real.exp_nat_mul, Real.exp_nat_mul, Real.exp_one_lt_d9,
    Real.exp_bound_div_one_sub_of_interval] <;> norm_num

/-- The kernel of term `k ≥ 1` of `-G`, times `k`. -/
def gk (ω : Law Act) (b : Law Survey) (k : ℕ) (Φ Ψ : Survey) : ℝ := ∫ l ~ ω, ∫ Θ ~ b, (BB l Θ Φ Ψ / (l.val + S Φ * S Ψ * S Θ)) ^ k

end AP.Ex
end
end

section -- E.Bessel
/-! The Bessel functions `J v z = J_v(2√z) / √z^v`, and the Laplace kernel of sector 0. -/

open MeasureTheory Finset Numerics

noncomputable section
set_option maxHeartbeats 400000

namespace AP.Ex

variable {m : ℕ} {r s u x y z : ℝ} {ω : Law Act} {b : Law Survey} {Φ Ψ : Survey}

def J (v : ℕ) (z : ℝ) : ℝ := ∑' n, E_jt v n z

theorem jt_le (v n z) (h : m ≤ n) : ‖E_jt v n z‖ ≤ |z| ^ n / n.factorial / m.factorial := by simp [E_jt]; gcongr; /-> ⊢ m ≤ n + v -/ omega
theorem hasSum_J (v z) : HasSum (E_jt v · z) (J v z) := (((hasSum_exp |z|).summable.div_const _).of_norm_bounded fun n ↦ jt_le v n z n.zero_le).hasSum
theorem J_taylor (v) (h : 0 ≤ z) : |J v z - E_jp v z| ≤ E_je z := by
  refine (((hasSum_nat_add_iff' 70).2 (hasSum_J v z)).norm_le_of_bounded (((hasSum_nat_add_iff' 70).2 (hasSum_exp |z|)).div_const _)
    fun n ↦ jt_le _ _ _ le_add_self).trans ?_
  --> ⊢ (Real.exp |z| - ∑ i ∈ range 70, |z| ^ i / ↑i.factorial) / ↑(Nat.factorial 70) ≤ E_je z
  rw [abs_of_nonneg h, E_je]; gcongr; /-> ⊢ Real.exp z - ∑ i ∈ range 70, z ^ i / ↑i.factorial ≤ Real.exp z -/ exact sub_le_self _ (by cont)

theorem J_deriv (v z) : HasDerivAt (J v) (-J (v + 1) z) z := by
  have m := abs_lt.1 (lt_add_one |z|)
  --> m : -(|z| + 1) < z ∧ z < |z| + 1
  rw [show J v = _ from funext fun z ↦ (hasSum_J v z).summable.tsum_eq_zero_add, J, ← tsum_neg]; simp only [E_jt.eq_1 v, pow_zero]
  --> ⊢ HasDerivAt (fun z => 1 / ↑(Nat.factorial 0) / ↑(0 + v).factorial + ∑' (b : ℕ), (-z) ^ (b + 1) / ↑(b + 1).factorial / ↑(b + 1 + v).factorial) (∑' (b : ℕ), -E_jt (v + 1) b z) z
  refine .const_add _ (hasDerivAt_tsum_of_isPreconnected (g' := (-E_jt (v + 1) · ·)) (hasSum_exp (|z| + 1)).summable isOpen_Ioo isPreconnected_Ioo
    (fun n x _ ↦ ((((hasDerivAt_neg x).fun_pow _).div_const _).div_const _).congr_deriv ?_) (fun n x h ↦ ?_) m (by simpa only [E_jt] using (summable_nat_add_iff 1).2 (hasSum_J v z).summable) m)
  --> n : ℕ;  x : ℝ;  x✝ : x ∈ Set.Ioo (-(|z| + 1)) (|z| + 1)
  --> ⊢ ↑(n + 1) * (-x) ^ (n + 1 - 1) * -1 / ↑(n + 1).factorial / ↑(n + 1 + v).factorial = -E_jt (v + 1) n x
  · simp [E_jt, Nat.factorial_succ n, add_assoc n, add_comm 1]; /-> ⊢ -((↑n + 1) * (-x) ^ n) / ((↑n + 1) * ↑n.factorial) / ↑(n + (v + 1)).factorial = -((-x) ^ n / ↑n.factorial / ↑(n + (v + 1)).factorial) -/ field_simp
  --> n : ℕ;  x : ℝ;  h : x ∈ Set.Ioo (-(|z| + 1)) (|z| + 1)
  --> ⊢ ‖-E_jt (v + 1) n x‖ ≤ (|z| + 1) ^ n / ↑n.factorial
  · grw [norm_neg, jt_le _ _ _ n.zero_le, abs_lt.2 h]; /-> ⊢ (|z| + 1) ^ n / ↑n.factorial / ↑(Nat.factorial 0) ≤ (|z| + 1) ^ n / ↑n.factorial -/ simp
@[fun_prop] theorem continuous_J : Continuous (J m) := continuous_iff_continuousAt.2 fun z ↦ (J_deriv m z).continuousAt

theorem J_rec (v : ℕ) (z) : (v + 1) * J (v + 1) z - J v z = z * J (v + 1 + 1) z := by
  refine .trans ?_ (((hasSum_nat_add_iff' 1).2 (((hasSum_J (v + 1) z).mul_left (v + 1 : ℝ)).sub (hasSum_J v z))).unique
    (((hasSum_J _ z).mul_left z).congr_fun fun n ↦ ?_))
  --> ⊢ (↑v + 1) * J (v + 1) z - J v z = (↑v + 1) * J (v + 1) z - J v z - ∑ i ∈ range 1, ((↑v + 1) * E_jt (v + 1) i z - E_jt v i z)
  all_goals simp [E_jt, ← add_assoc, add_right_comm _ 1 v, Nat.factorial_succ]; field_simp; ring

theorem J_anti (v) : Antitone fun z ↦ J v z ^ 2 + z * J (v + 1) z ^ 2 :=
  antitone_of_hasDerivAt_nonpos (fun z ↦ ((J_deriv v z).fun_pow 2).fun_add ((hasDerivAt_id' z).fun_mul ((J_deriv _ z).fun_pow 2))) fun z ↦ by
    --> ⊢ ↑2 * J v z ^ (2 - 1) * -J (v + 1) z + (1 * J (v + 1) z ^ 2 + z * (↑2 * J (v + 1) z ^ (2 - 1) * -J (v + 1 + 1) z)) ≤ 0 z
    simp; /-> ⊢ J (v + 1) z ^ 2 ≤ 2 * J v z * J (v + 1) z + z * (2 * J (v + 1) z * J (v + 1 + 1) z) -/ linear_combination 2 * J (v + 1) z * J_rec v z + (2 * v + 1) * sq_nonneg (J (v + 1) z)
theorem J_sq_le (v) (h : 0 ≤ z) : J v z ^ 2 + z * J (v + 1) z ^ 2 ≤ 1 := (J_anti v h).trans <| by
  --> ⊢ (fun z => J v z ^ 2 + z * J (v + 1) z ^ 2) 0 ≤ 1
  dsimp only; rw [J, tsum_eq_single 0 (by simp +contextual [E_jt])]; /-> ⊢ E_jt v 0 0 ^ 2 + 0 * J (v + 1) 0 ^ 2 ≤ 1 -/ simp [E_jt, inv_le_one₀, v.factorial_pos, Nat.succ_le_iff]
theorem J_le (v) (h : 0 ≤ z) : |J v z| ≤ 1 := (sq_le_one_iff_abs_le_one _).1 (le_of_add_le_of_nonneg_left (J_sq_le v h) (by cont))
theorem J_lip (h : 0 ≤ x) (k : x ≤ z) : |J 0 z - J 0 x| ≤ √(1 / max 1 x) * (z - x) := by
  refine norm_image_sub_le_of_norm_deriv_le_segment' (fun z _ ↦ (J_deriv 0 z).hasDerivWithinAt) (fun z k ↦ Real.abs_le_sqrt ?_) z ⟨k, le_rfl⟩
  --> k✝ : x ≤ z✝;  k : z ∈ Set.Ico x z✝  ⊢ (-J (0 + 1) z) ^ 2 ≤ 1 / max 1 x
  isimp [le_div_iff₀', neg_sq, max_mul_of_nonneg]; grw [k.1]
  --> ⊢ max (1 * J (0 + 1) z ^ 2) (z * J (0 + 1) z ^ 2) ≤ 1
  exact max_le (by simpa using J_le 1 (h.trans k.1)) (le_of_add_le_of_nonneg_right (J_sq_le 0 (h.trans k.1)) (by cont))
theorem J_mem (h : 0 ≤ z) : 0 ≤ 1 - J 0 z ∧ 1 - J 0 z ≤ z := by
  have := J_lip le_rfl h; rw [J.eq_1 0 0, tsum_eq_single 0 (by simp +contextual [E_jt])] at this
  --> this : |J 0 z - E_jt 0 0 0| ≤ √(1 / max 1 0) * (z - 0)
  simp [E_jt] at this; /-> this : |J 0 z - 1| ≤ z -/ grind [J_le 0 h]

def J0 (z : ℝ) : ℝ := J 0 |z|
@[fun_prop] theorem bm_J0 : BM J0 := ⟨by cont, 1, fun z ↦ J_le 0 (abs_nonneg z)⟩
abbrev g0 : Law ℝ := gam (0 : ℕ)

theorem gam_J (hs : 0 ≤ s) : ∫ t ~ g0, J0 (r * t) * en (t * s) = en (r / (s + 1 / 32)) / (s + 1 / 32) := by
  have i (n) := hasInt_gam n (f := fun t ↦ en (t * s)) (by cont); simp only [gam_en hs] at i
  --> i : ∀ (n : ℕ), HasInt (fun t => t ^ n * Real.exp (-(1 / 32 * t)) / ↑n.factorial * en (t * s)) ((1 / (s + 1 / 32)) ^ (n + 1))
  have p : 0 < s + 1 / 32 := by cont
  generalize s + 1 / 32 = x at *
  --> x : ℝ
  --> i : ∀ (n : ℕ), HasInt (fun t => t ^ n * Real.exp (-(1 / 32 * t)) / ↑n.factorial * en (t * s)) ((1 / x) ^ (n + 1))
  --> p : 0 < x  ⊢ ∫ t ~ g0, J0 (r * t) * en (t * s) = en (r / x) / x
  have e (r : ℝ) : HasSum (fun n ↦ (1 / x) ^ (n + 1) * (r ^ n / n.factorial)) _ := ((hasSum_exp (r / x)).div_const x).congr_fun fun n ↦ by ring
  --> e : ∀ (r : ℝ), HasSum (fun n => (1 / x) ^ (n + 1) * (r ^ n / ↑n.factorial)) (Real.exp (r / x) / x)
  ipull [← (i _).2] at e
  --> e : ∀ (r : ℝ), HasSum (fun n => ∫ (x : ℝ) in Set.Ioi 0, x ^ n * Real.exp (-(1 / 32 * x)) / ↑n.factorial * en (x * s) * (r ^ n / ↑n.factorial)) (Real.exp (r / x) / x)
  rw [en, abs_div, abs_of_pos p, ← neg_div, (e _).unique (hasSum_integral_of_summable_integral_norm (fun n ↦ (i n).1.mul_const _)
    ((e |r|).summable.congr fun n ↦ setIntegral_congr_fun measurableSet_Ioi fun t (h : 0 < t) ↦ by simp [abs_of_pos, h, en_pos])), int_gam]
  --> ⊢ ∫ (t : ℝ) in Set.Ioi 0, t ^ ↑↑0 * Real.exp (-(1 / 32 * t)) / Real.Gamma (↑↑0 + 1) * (J0 (r * t) * en (t * s)) = ∫ (a : ℝ) in Set.Ioi 0, ∑' (i : ℕ), a ^ i * Real.exp (-(1 / 32 * a)) / ↑i.factorial * en (a * s) * ((-|r|) ^ i / ↑i.factorial)
  refine setIntegral_congr_fun measurableSet_Ioi fun t (h : 0 < t) ↦ ((((hasSum_J _ _).mul_right _).mul_left _).congr_fun fun n ↦ ?_).tsum_eq.symm
  --> t : ℝ;  h : 0 < t;  n : ℕ
  --> ⊢ t ^ n * Real.exp (-(1 / 32 * t)) / ↑n.factorial * en (t * s) * ((-|r|) ^ n / ↑n.factorial) = … * (E_jt 0 n |r * t| * en (t * s))
  simp [E_jt, abs_of_pos h]; /-> ⊢ t ^ n * Real.exp (-(32⁻¹ * t)) / ↑n.factorial * en (t * s) * ((-|r|) ^ n / ↑n.factorial) = Real.exp (-(32⁻¹ * t)) * ((-(|r| * t)) ^ n / ↑n.factorial / ↑n.factorial * en (t * s)) -/ ring

def eS (t : ℝ) (Φ : Survey) : ℝ := en (t * (S Φ - 1 / 32))
theorem S32 (Φ) : 0 ≤ S Φ - 1 / 32 := by linarith [one_le_S Φ]

theorem gam_gam_J (h : 0 ≤ r) : ∫ t ~ g0, ∫ t' ~ g0, J0 (r * (t * t')) * (eS t Φ * eS t' Ψ) = 1 / (r + S Φ * S Ψ) := by
  have := S32
  --> this : ∀ (Φ : Survey), 0 ≤ S Φ - 1 / 32
  simp only [mul_left_comm (J0 _), ← mul_assoc r]
  --> ⊢ ∫ t ~ g0, ∫ t' ~ g0, eS t Φ * (J0 (r * t * t') * eS t' Ψ) = 1 / (r + S Φ * S Ψ)
  isplit [eS, gam_J, sub_add_cancel, mul_comm r, mul_div_assoc _ r, ← mul_div_assoc (en _), en_mul, gam_en]
  --> ⊢ (1 / (S Φ - 1 / 32 + r / S Ψ + 1 / 32)) ^ (0 + 1) / S Ψ = 1 / (r + S Φ * S Ψ)
  rw [add_right_comm, sub_add_cancel, add_comm, pow_one]; /-> ⊢ 1 / (r / S Ψ + S Φ) / S Ψ = 1 / (r + S Φ * S Ψ) -/ field_simp

def kz (ω : Law Act) (b : Law Survey) (u : ℝ) : ℝ := ∫ l ~ ω, ∫ Θ ~ b, ∫ θ ~ unif, l.val / S Θ * J0 (θ * (l.val / S Θ) * u)
/-- The kernel of term 0 of `G`. -/
def gz (ω : Law Act) (b : Law Survey) (Φ Ψ : Survey) : ℝ := ∫ l ~ ω, ∫ Θ ~ b, (l.val / S Θ + S Φ * S Ψ).log - (S Φ * S Ψ).log

theorem gz_eq : ∫ t ~ g0, ∫ t' ~ g0, kz ω b (t * t') * (eS t Φ * eS t' Ψ) = gz ω b Φ Ψ := by
  ipull [kz, gz]; rw [int_rot3]; icongr l; rw [int_rot3]; icongr Θ; rw [int_rot3]
  --> l : Act;  Θ : Survey
  --> ⊢ ∫ z ~ unif, ∫ x ~ g0, ∫ y ~ g0, l.val / S Θ * J0 (↑z * (l.val / S Θ) * (x * y)) * (eS x Φ * eS y Ψ) = Real.log (l.val / S Θ + S Φ * S Ψ) - Real.log (S Φ * S Ψ)
  isplit [mul_assoc (_ / _), gam_gam_J]; rw [← int_const_mul]
  --> ⊢ ∫ x ~ unif, l.val / S Θ * (1 / (↑x * (l.val / S Θ) + S Φ * S Ψ)) = …
  exact (int_unif_deriv (f' := fun θ ↦ _ * (1 / (θ * _ + _))) fun θ ⟨_, _⟩ ↦
    (((hasDerivAt_mul_const _).add_const _).log (by cont)).congr_deriv (div_eq_mul_one_div ..)).trans (by simp)

theorem kz_le [IsProb b] : |kz (acts y) b u| ≤ 5e6 := by
  refine (abs_int_le_const fun l ↦ abs_int_le_const fun Θ ↦ abs_int_le_const (C := 250000 / 1 * 1) fun θ ↦ ?_).trans (by norm_num [tot_acts])
  --> l : Act;  Θ : Survey;  θ : ↑unitInterval
  --> ⊢ |l.val / S Θ * J0 (↑θ * (l.val / S Θ) * u)| ≤ 250000 / 1 * 1
  grw [abs_mul, J0, J_le 0 (abs_nonneg _), abs_of_pos (by cont), l.3, ← one_le_S]

theorem kz_eq (hy : NearY y) (h : 0 < u) : y * kz (acts y) b u = ∫ Θ ~ b, (1 - J 0 ((y * 20).exp / S Θ * u)) / u - (1 - J 0 ((y * 0).exp / S Θ * u)) / u := by
  have e (r) (h : 0 ≤ r) : ∫ θ ~ unif, J0 (θ * r * u) = J 1 (r * u) := by
    refine (int_unif_deriv (f' := fun θ ↦ J0 (θ * r * u)) (fun θ ⟨_, _⟩ ↦ ((hasDerivAt_id' θ).fun_mul ((J_deriv 1 _).comp θ
      ((hasDerivAt_mul_const r).mul_const u))).congr_deriv ?_)).trans (by simp)
    --> θ : ℝ;  x✝ : θ ∈ Set.Icc 0 1;  left✝ : 0 ≤ θ;  right✝ : θ ≤ 1
    --> ⊢ 1 * (J 1 ∘ fun y => y * r * u) θ + θ * (-J (1 + 1) (θ * r * u) * (r * u)) = J0 (θ * r * u)
    isimp [J0, abs_of_nonneg, Function.comp]; /-> ⊢ 1 * J 1 (θ * r * u) + θ * (-J (1 + 1) (θ * r * u) * (r * u)) = J 0 (θ * r * u) -/ linear_combination J_rec 0 (θ * r * u)
  rw [kz, int_swap]; isimp [int_const_mul, e]; ipull; icongr Θ
  --> Θ : Survey
  --> ⊢ ∫ x ~ acts y, y * (x.val / S Θ * J 1 (x.val / S Θ * u)) = … - (1 - J 0 (Real.exp 0 / S Θ * u)) / u
  rw [int_acts, intervalIntegral.integral_eq_sub_of_hasDerivAt (fun w k ↦ ((((J_deriv 0 _).comp w
    (((hasDerivAt_const_mul y).exp.div_const (S Θ)).mul_const u)).const_sub 1).div_const u).congr_deriv ?_) (by cont)]; /-> ⊢ (1 - (J 0 ∘ fun y_1 => Real.exp (y * y_1) / S Θ * u) 20) / u - (1 - (J 0 ∘ fun y_1 => Real.exp (y * y_1) / S Θ * u) 0) / u = … -/ simp
  --> w : ℝ;  k : w ∈ Set.uIcc 0 20
  --> ⊢ -(-J (0 + 1) (Real.exp (y * w) / S Θ * u) * (Real.exp (y * w) * y / S Θ * u)) / u = y * ((clip (Real.exp (y * w))).val / S Θ * J 1 ((clip (Real.exp (y * w))).val / S Θ * u))
  simp at k; rw [hy.clip k.1 k.2]; /-> k : 0 ≤ w ∧ w ≤ 20  ⊢ … = y * (Real.exp (y * w) / S Θ * J 1 (Real.exp (y * w) / S Θ * u)) -/ field_simp

end AP.Ex
end
end

section -- E.Vertex
/-! The vertex lemma. -/

open MeasureTheory Finset

noncomputable section
set_option maxHeartbeats 400000

namespace AP.Ex

variable {t α A : ℝ} {μ μ₀ : Law Survey}

/-- SPEC's `σ - 1`. -/
def sig (α : ℝ) (R : Survey) : ℝ := ∫ s ~ leb, (1 - α) * tail R s.val / (1 - α + α * tail R s.val)

variable (h0 : 0 < α) (h1 : α < 1)
include h0 h1

theorem le_sig (R) : (1 - α) * (S R - 1) ≤ sig α R := by
  ipull [← int_tail, sig]; imono s
  --> s : Act  ⊢ (1 - α) * tail R s.val ≤ (1 - α) * tail R s.val / (1 - α + α * tail R s.val)
  exact le_div_self (by cont) (by cont) (by linear_combination α * tail_le_one R s.val)
theorem sig_le (R) : sig α R ≤ S R - 1 := by
  rw [← int_tail, sig]; imono s
  --> s : Act  ⊢ (1 - α) * tail R s.val / (1 - α + α * tail R s.val) ≤ tail R s.val
  rw [div_le_iff₀ (by cont)]; /-> ⊢ (1 - α) * tail R s.val ≤ tail R s.val * (1 - α + α * tail R s.val) -/ linear_combination α * sq_nonneg (tail R s.val)
theorem sq_le_sig (R) : (S R - 1) ^ 2 ≤ sig α R * (S R - 1 + α / (1 - α) * (dot R R - 1)) := by
  rw [← int_tail, ← int_tail_tail, ← int_const_mul, ← int_add]
  --> ⊢ (∫ s ~ leb, tail R s.val) ^ 2 ≤ sig α R * ∫ x ~ leb, tail R x.val + α / (1 - α) * (tail R x.val * tail R x.val)
  exact int_cs fun s ↦ le_of_eq (by field_simp (disch := cont))

theorem vertex_aux (ht : 0 ≤ t) (δ : SLaw Survey) (R : Survey) :
    qq δ δ (fun Φ Ψ ↦ Real.exp (t * (α * (S Φ - 1) - S Φ)) * Real.exp (t * (α * (S Ψ - 1) - S Ψ)) *
      lap t (fun s ↦ (1 - α * tail Φ s.val) * (1 - α * tail Ψ s.val)) R) ≤
    Real.exp (-(t * (1 + sig α R))) * qq δ δ fun Φ Ψ ↦ Real.exp (α * t * (dot Φ Ψ - 1)) * (Real.exp (-(t * S Φ)) * Real.exp (-(t * S Ψ))) := by
  have a := (psd_const t).mul (psd_gram leb (fun s ↦ α * (1 - α + α * tail R s.val)) fun s Φ ↦ tail Φ s.val - tail R s.val / (1 - α + α * tail R s.val))
  --> a : PSD fun x y => t * ∫ t ~ leb, α * (1 - α + α * tail R t.val) * ((tail x t.val - tail R t.val / (1 - α + α * tail R t.val)) * (tail y t.val - tail R t.val / (1 - α + α * tail R t.val)))
  have b := ((psd_const t).mul (psd_gram leb (cdf R) fun s Φ ↦ α * tail Φ s.val)).exp.mul
    (psd_sq fun Φ ↦ Real.exp (t * (α * (S Φ - 1) - S Φ - S R / 2 - ∫ s ~ leb, cdf R s * (α * tail Φ s.val))))
  --> b : PSD fun x y => Real.exp (t * ∫ t ~ leb, cdf R t * (α * tail x t.val * (α * tail y t.val))) * (Real.exp (t * (α * (S x - 1) - S x - S R / 2 - ∫ s ~ leb, cdf R s * (α * tail x s.val))) * Real.exp (t * (α * (S y - 1) - S y - S R / 2 - ∫ s ~ leb, cdf R s * (α * tail y s.val))))
  refine le_trans (le_of_eq ?_) ((a.le_exp b.1 b.pos δ {0}).trans_eq ?_)
  · rw [sum_singleton]; scongr Φ Ψ
    --> Φ Ψ : Survey  ⊢ (long)
    isplit [pow_zero, Nat.factorial_zero, Nat.cast_one, div_one, lap, ← Real.exp_add,
      show ∀ c x y : ℝ, c * (1 - (1 - x) * (1 - y)) = c * x + c * y - c * (x * y) by intros; /-> ⊢ c✝ * (1 - (1 - x✝) * (1 - y✝)) = c✝ * x✝ + c✝ * y✝ - c✝ * (x✝ * y✝) -/ ring]
    congr 1; ring
  · spull [← Real.exp_add]; scongr Φ Ψ; congr 1
    --> Φ Ψ : Survey  ⊢ (long)
    rw [← add_assoc, ← mul_add, ← int_add, int_congr (g := fun s ↦ α * (tail Φ s.val * tail Ψ s.val) + tail R s.val -
      (1 - α) * tail R s.val / (1 - α + α * tail R s.val) + cdf R s * (α * tail Φ s.val) + cdf R s * (α * tail Ψ s.val) - α * (tail Φ s.val + tail Ψ s.val))]
    · isplit [sig, int_tail, int_tail_tail]; ring
    · intro s; unfold cdf; field_simp (disch := cont); /-> s : Act  ⊢ (long) -/ ring

theorem vertex (ht : 0 ≤ t) (hA : ∫ R ~ seg (1 / 3) (V μ₀) (V μ), Real.exp (-(t * (1 + sig α R))) ≤ A) (J : Finset ℕ) (A0 : 0 < A := by cont) :
    ∑ j ∈ J, (α * t) ^ j / j.factorial * mom j t (V μ, V μ₀) ≤ 2 * klt μ μ₀ t * A := by
  set δ : SLaw Survey := (V μ, V μ₀)
  --> ⊢ ∑ j ∈ J, (α * t) ^ j / ↑j.factorial * mom j t δ ≤ 2 * klt μ μ₀ t * A
  refine le_trans (le_of_eq ?_) ((((psd_const (α * t)).mul (psd_dot₁ fun Φ ↦ Φ)).le_exp (by cont) (psd_sq fun Φ ↦ Real.exp (-(t * S Φ))).pos δ J).trans ?_)
  --> ⊢ … = ∑ j ∈ J, qq δ δ fun x y => (α * t * (dot x y - 1)) ^ j / ↑j.factorial * (Real.exp (-(t * S x)) * Real.exp (-(t * S y)))
  · congr! 1; spull [mom]; scongr Φ Ψ; simp only [mul_pow]; /-> x✝ : ℕ;  a✝ : x✝ ∈ J;  Φ Ψ : Survey  ⊢ α ^ x✝ * t ^ x✝ / ↑x✝.factorial * (Real.exp (-(t * S Φ)) * Real.exp (-(t * S Ψ)) * (dot Φ Ψ - 1) ^ x✝) = α ^ x✝ * t ^ x✝ * (dot Φ Ψ - 1) ^ x✝ / ↑x✝.factorial * (Real.exp (-(t * S Φ)) * Real.exp (-(t * S Ψ))) -/ ring
  --> ⊢ (qq δ δ fun x y => Real.exp (α * t * (dot x y - 1)) * (Real.exp (-(t * S x)) * Real.exp (-(t * S y)))) ≤ 2 * klt μ μ₀ t * A
  have b : BM fun p : Survey × Conf ↦ cprod (fun s ↦ 1 - α * tail p.1 s.val) p.2 :=
    bm_cprod (fun p s ↦ abs_le.2 (by constructor <;> nlinarith [tail_nonneg p.1 s.val, tail_le_one p.1 s.val])) (by cont) (by cont)
  have k := test_le_klt' (μ := μ) (μ₀ := μ₀) ht
    (f := fun τ ↦ (∮ Φ ~ δ, Real.exp (t * (α * (S Φ - 1) - S Φ)) * cprod (fun s ↦ 1 - α * tail Φ s.val) τ) / A) (by cont) (by cont)
  have a := vertex_aux h0 h1 ht δ
  --> a : ∀ (R : Survey), (qq δ δ fun Φ Ψ => Real.exp (t * (α * (S Φ - 1) - S Φ)) * Real.exp (t * (α * (S Ψ - 1) - S Ψ)) * lap t (fun s => (1 - α * tail Φ s.val) * (1 - α * tail Ψ s.val)) R) ≤ Real.exp (-(t * (1 + sig α R))) * qq δ δ fun Φ Ψ => Real.exp (α * t * (dot Φ Ψ - 1)) * (Real.exp (-(t * S Φ)) * Real.exp (-(t * S Ψ)))
  have p := (((psd_const (α * t)).mul (psd_dot₁ fun Φ ↦ Φ)).exp.mul (psd_sq fun Φ ↦ Real.exp (-(t * S Φ)))).pos δ
  --> p : 0 ≤ qq δ δ fun x y => Real.exp (α * t * (dot x y - 1)) * (Real.exp (-(t * S x)) * Real.exp (-(t * S y)))
  set f := fun τ ↦ (∮ Φ ~ δ, Real.exp (t * (α * (S Φ - 1) - S Φ)) * cprod (fun s ↦ 1 - α * tail Φ s.val) τ) / A with hf
  generalize hX : qq δ δ _ = X at p a ⊢
  --> X : ℝ
  --> hX : (qq δ δ fun x y => Real.exp (α * t * (dot x y - 1)) * (Real.exp (-(t * S x)) * Real.exp (-(t * S y)))) = X
  --> p : 0 ≤ X;  a : ∀ (R : Survey), … ≤ Real.exp (-(t * (1 + sig α R))) * X  ⊢ X ≤ 2 * klt μ μ₀ t * A
  have e : ∮ Ψ ~ δ, ∫ τ ~ poi t, χ τ Ψ * f τ = t.exp / A * X := by
    spull [← hX, f, ← sd_int]; scongr Ψ Φ
    --> Ψ Φ : Survey
    --> ⊢ ∫ t_1 ~ poi t, χ t_1 Ψ * (Real.exp (t * (α * (S Φ - 1) - S Φ)) * cprod (fun s => 1 - α * tail Φ s.val) t_1 / A) = Real.exp t / A * (Real.exp (α * t * (dot Ψ Φ - 1)) * (Real.exp (-(t * S Ψ)) * Real.exp (-(t * S Φ))))
    isplit [← mul_div_assoc, mul_left_comm (χ _ _), int_poi_χ_cprod, lap, cdf, sub_sub_cancel, mul_left_comm _ α, sub_mul, int_tail, int_tail_tail,
      div_mul_eq_mul_div, ← Real.exp_add]
    --> ⊢ Real.exp (t * (α * (S Φ - 1) - S Φ) + (t + -(t * (S Ψ + α * (S Φ - 1 - (dot Ψ Φ - 1)))))) / A = Real.exp (t + (α * t * (dot Ψ Φ - 1) + (-(t * S Ψ) + -(t * S Φ)))) / A
    congr 2; /-> ⊢ t * (α * (S Φ - 1) - S Φ) + … = t + … -/ ring
  have e' (R) : ∫ τ ~ poi t, χ τ R * f τ ^ 2 ≤ t.exp / A ^ 2 * (Real.exp (-(t * (1 + sig α R))) * X) := by
    grw [← a]; apply le_of_eq
    --> ⊢ ∫ τ ~ poi t, χ τ R * f τ ^ 2 = Real.exp t / A ^ 2 * qq δ δ fun Φ Ψ => Real.exp (t * (α * (S Φ - 1) - S Φ)) * Real.exp (t * (α * (S Ψ - 1) - S Ψ)) * lap t (fun s => (1 - α * tail Φ s.val) * (1 - α * tail Ψ s.val)) R
    simp only [f, ← sd_div]; spull [sq, ← sd_int]; scongr Φ Ψ
    --> Φ Ψ : Survey
    --> ⊢ ∫ t_1 ~ poi t, χ t_1 R * (… * cprod (fun s => 1 - α * tail Φ s.val) t_1 / A * (… * cprod (fun s => 1 - α * tail Ψ s.val) t_1 / A)) = Real.exp t / (A * A) * (Real.exp (t * (α * (S Φ - 1) - S Φ)) * Real.exp (t * (α * (S Ψ - 1) - S Ψ)) * …)
    isplit [div_mul_div_comm, ↓ mul_mul_mul_comm _ (cprod _ _), cprod_mul]
    --> ⊢ ∫ t_1 ~ poi t, χ t_1 R * (… * cprod … t_1 / (A * A)) = Real.exp t / (A * A) * (Real.exp (t * (α * (S Φ - 1) - S Φ)) * Real.exp (t * (α * (S Ψ - 1) - S Ψ)) * lap t (fun s => (1 - α * tail Φ s.val) * (1 - α * tail Ψ s.val)) R)
    isplit [← mul_div_assoc, mul_left_comm (χ _ _), int_poi_χ_cprod]; /-> ⊢ … * (Real.exp t * …) / (A * A) = Real.exp t / (A * A) * (Real.exp (t * (α * (S Φ - 1) - S Φ)) * Real.exp (t * (α * (S Ψ - 1) - S Ψ)) * lap t (fun s => (1 - α * tail Φ s.val) * (1 - α * tail Ψ s.val)) R) -/ ring
  isimp [← congrFun hf, int_ch_mul] at k
  --> k : 2 * ((∫ Φ ~ V μ, ∫ τ ~ poi t, χ τ Φ * f τ) - ∫ Φ ~ V μ₀, ∫ τ ~ poi t, χ τ Φ * f τ) - ((2 * ∫ Φ ~ V μ₀, ∫ τ ~ poi t, χ τ Φ * f τ ^ 2) + ∫ Φ ~ V μ, ∫ τ ~ poi t, χ τ Φ * f τ ^ 2) / 3 ≤ 2 * (Real.exp t * klt μ μ₀ t)
  grw [e', e'] at k
  --> k : … - ((2 * ∫ Φ ~ V μ₀, Real.exp t / A ^ 2 * (Real.exp (-(t * (1 + sig α Φ))) * X)) + ∫ Φ ~ V μ, Real.exp t / A ^ 2 * (Real.exp (-(t * (1 + sig α Φ))) * X)) / 3 ≤ 2 * (Real.exp t * klt μ μ₀ t)
  rw [int_seg (h1 := by norm_num)] at hA
  --> hA : ((1 - 1 / 3) * ∫ x ~ V μ₀, Real.exp (-(t * (1 + sig α x)))) + 1 / 3 * ∫ x ~ V μ, Real.exp (-(t * (1 + sig α x))) ≤ A
  isplit [sd, δ] at k e
  --> e : (∫ x ~ V μ, ∫ τ ~ poi t, χ τ x * f τ) - ∫ x ~ V μ₀, ∫ τ ~ poi t, χ τ x * f τ = Real.exp t / A * X
  --> k : … - (2 * (Real.exp t / A ^ 2 * ((∫ x ~ V μ₀, Real.exp (-(t * (1 + sig α x)))) * X)) + Real.exp t / A ^ 2 * ((∫ x ~ V μ, Real.exp (-(t * (1 + sig α x)))) * X)) / 3 ≤ 2 * (Real.exp t * klt μ μ₀ t)
  refine le_of_mul_le_mul_left ?_ (by cont : 0 < t.exp / A)
  --> ⊢ Real.exp t / A * X ≤ Real.exp t / A * (2 * klt μ μ₀ t * A)
  linear_combination (norm := (apply le_of_eq; field_simp; ring)) k - 2 * e + t.exp / A ^ 2 * X * hA

end AP.Ex
end
end

section -- E.Budget
/-! The constant of the vertex lemma, for Good laws. -/

open MeasureTheory Finset Numerics

noncomputable section
set_option maxHeartbeats 400000

namespace AP.Ex

variable {i k : ℕ} {d t u z : ℝ} {b μ μ₀ : Law Survey}

variable (h : Facts)
include h

theorem exp_le_phi (hk : k < 8) (a : (1 - E_al k) * z ≤ u) (b : u ≤ z) (c : z ^ 2 ≤ u * (z + d)) (hd : 0 ≤ d) (hz : z < E_zz 4250) : (z - u).exp ≤ 1 + d * E_phi k z := by
  have F := (facts_E_BudgetNum h).1 k hk; have ⟨a0, a1⟩ := F.2.2
  --> F : (∀ n < 4250, ∀ a < 10, E_sl ((1 - E_v k (10 * a)) * E_zz (n + 1)) * E_v k (10 * a + 10) ≤ E_phiz k n ∨ ∀ m < 100, m / 10 ≠ a ∨ E_sl ((1 - E_v k m) * E_zz (n + 1)) * E_v k (m + 1) ≤ E_phiz k n) ∧ (∀ p < 4, 0 ≤ E_th k p ∧ E_th k p ≤ 1) ∧ 0 < E_al k ∧ E_al k < 1
  --> a0 : 0 < E_al k;  a1 : E_al k < 1
  obtain rfl | p := (by nlinarith : 0 ≤ z).eq_or_lt
  --> a : (1 - E_al k) * 0 ≤ u;  b : u ≤ 0;  c : 0 ^ 2 ≤ u * (0 + d);  hz : 0 < E_zz 4250
  --> ⊢ Real.exp (0 - u) ≤ 1 + d * E_phi k 0
  · grw [← a]; simp; /-> ⊢ 0 ≤ d * E_phi k 0 -/ cont
  --> p : 0 < z
  obtain ⟨v, rfl⟩ := mul_right_surjective₀ p.ne' u
  --> v : ℝ;  a : (1 - E_al k) * z ≤ (fun g => g * z) v;  b : (fun g => g * z) v ≤ z
  --> c : z ^ 2 ≤ (fun g => g * z) v * (z + d)  ⊢ Real.exp (z - (fun g => g * z) v) ≤ 1 + d * E_phi k z
  rw [mul_le_mul_iff_left₀ p] at a; rw [mul_le_iff_le_one_left p] at b
  --> a : 1 - E_al k ≤ v;  b : v ≤ 1
  obtain ⟨n, hn, z0, z1⟩ := exists_cell E_zz _ p.le hz
  --> n : ℕ;  hn : n < 4250;  z0 : E_zz n ≤ z;  z1 : z < E_zz (n + 1)
  obtain ⟨m, hm, v0, v1⟩ := exists_cell (x := v) (E_v k) 100 (by simpa [E_v] using a) (by grw [b]; norm_num [E_v]; /-> ⊢ 1 < 1 - E_al k + 1000001 / 1000000 * E_al k -/ linarith)
  --> m : ℕ;  hm : m < 100;  v0 : E_v k m ≤ v;  v1 : v < E_v k (m + 1)
  obtain ⟨m, m', hm, v0, v1, G⟩ : ∃ m m', m < 100 ∧ E_v k m ≤ v ∧ v < E_v k m' ∧ E_sl ((1 - E_v k m) * E_zz (n + 1)) * E_v k m' ≤ E_phiz k n := by
    obtain G | G := F.1 n hn (m / 10) (by omega)
    --> G : E_sl ((1 - E_v k (10 * (m / 10))) * E_zz (n + 1)) * E_v k (10 * (m / 10) + 10) ≤ E_phiz k n
    · refine ⟨10 * (m / 10), _, by omega, v0.trans' ?_, v1.trans_le ?_, G⟩ <;> unfold E_v <;> gcongr 4 <;> omega
    --> G : ∀ m_1 < 100, m_1 / 10 ≠ m / 10 ∨ E_sl ((1 - E_v k m_1) * E_zz (n + 1)) * E_v k (m_1 + 1) ≤ E_phiz k n
    · exact ⟨_, _, hm, v0, v1, (G m hm).neg_resolve_left rfl⟩
  have : E_v k m < 1 := by grw [E_v, Nat.le_of_lt_succ hm]; push_cast; /-> ⊢ 1 - E_al k + 1000001e-8 * 99 * E_al k < 1 -/ linarith
  have e : E_phiz k n ≤ E_phi k z := by unfold E_phiz E_phi; gcongr with p hp; /-> p : ℕ;  hp : p ∈ range 4  ⊢ 0 ≤ E_th k p -/ exact (F.2.1 p (mem_range.1 hp)).1
  have l : (1 - v) * z ≤ (1 - E_v k m) * E_zz (n + 1) := by gcongr
  have x0 : 0 < (1 - E_v k m) * E_zz (n + 1) := by cont
  grw [← e, ← G, E_sl]; generalize (1 - E_v k m) * _ = x at *
  --> x : ℝ;  G : E_sl x * E_v k m' ≤ E_phiz k n;  l : (1 - v) * z ≤ x;  x0 : 0 < x
  --> ⊢ Real.exp (z - (fun g => g * z) v) ≤ 1 + d * ((Real.exp x - 1) / x * E_v k m')
  have := Real.one_le_exp x0.le
  --> this : 1 ≤ Real.exp x
  grw [← v1, mul_left_comm, ← show (1 - v) * z ≤ d * v by nlinarith]; rotate_left; cont; /-> ⊢ 0 ≤ (Real.exp x - 1) / x -/ cont
  --> ⊢ Real.exp (z - (fun g => g * z) v) ≤ 1 + (Real.exp x - 1) / x * ((1 - v) * z)
  have := convexOn_exp.2 (x := 0) (y := x) trivial trivial (sub_nonneg.2 ((div_le_one x0).2 l)) (by cont) (sub_add_cancel ..)
  --> this : Real.exp ((1 - (1 - v) * z / x) • 0 + ((1 - v) * z / x) • x) ≤ (1 - (1 - v) * z / x) • Real.exp 0 + ((1 - v) * z / x) • Real.exp x
  simp [x0.ne'] at this; rw [← one_sub_mul]; /-> this : Real.exp ((1 - v) * z) ≤ 1 - (1 - v) * z / x + (1 - v) * z / x * Real.exp x  ⊢ Real.exp ((1 - v) * z) ≤ 1 + (Real.exp x - 1) / x * ((1 - v) * z) -/ linear_combination this

theorem le_Ab (hb : Good b) (ht : E_t i ≤ t) (hk : k < 8) (hi : E_cl i = k) : ∫ R ~ b, Real.exp (-(t * sig (E_al k) R)) ≤ E_Ab i := by
  have F := (facts_E_BudgetNum h).1 k hk; have ⟨a0, a1⟩ := F.2.2
  --> F : (∀ n < 4250, ∀ a < 10, E_sl ((1 - E_v k (10 * a)) * E_zz (n + 1)) * E_v k (10 * a + 10) ≤ E_phiz k n ∨ ∀ m < 100, m / 10 ≠ a ∨ E_sl ((1 - E_v k m) * E_zz (n + 1)) * E_v k (m + 1) ≤ E_phiz k n) ∧ (∀ p < 4, 0 ≤ E_th k p ∧ E_th k p ≤ 1) ∧ 0 < E_al k ∧ E_al k < 1
  --> a0 : 0 < E_al k;  a1 : E_al k < 1
  have u0 : 0 ≤ min (E_t i) 1.5 := by cont
  have ⟨u1, u2⟩ := le_min_iff.1 (min_le_min_right 1.5 ht)
  --> u1 : min (E_t i) 1.5 ≤ t;  u2 : min (E_t i) 1.5 ≤ 1.5
  simp only [E_Ab, hi]; generalize min (E_t i) _ = u at *
  --> u : ℝ;  u0 : 0 ≤ u;  u1 : u ≤ t;  u2 : u ≤ 1.5
  --> ⊢ … ≤ ∑ j ∈ range 33, G_w 0 1 0 j * Real.exp (-(u * (G_S j - 1))) + E_al k / (1 - E_al k) * u * ∑ x ∈ range 33, G_w 0 1 2 x * (E_phi k (u * (G_S x - 1)) * Real.exp (-(u * (G_S x - 1))))
  have e (u) (h : 0 ≤ u) : Gx.Cone 1 fun s ↦ Real.exp (-(u * (s - 1))) :=
    ((Gx.Cone.exp h).const_mul u.exp_nonneg).congr fun s _ ↦ by rw [← Real.exp_add]; /-> u0 : 0 ≤ u✝;  u1 : u✝ ≤ t;  u2 : u✝ ≤ 1.5;  h : 0 ≤ u;  s : ℝ;  x✝ : 1 ≤ s  ⊢ Real.exp (u + -(u * s)) = Real.exp (-(u * (s - 1))) -/ ring_nf
  have e' : Gx.Cone 1 fun s ↦ E_phi k (u * (s - 1)) * Real.exp (-(u * (s - 1))) := by
    simp only [E_phi, sum_mul, mul_assoc]
    --> ⊢ Gx.Cone 1 fun s => ∑ x ∈ range 4, Real.exp (E_lp k x) * (Real.exp (E_th k x * (u * (s - 1))) * Real.exp (-(u * (s - 1))))
    refine .sum fun p hp ↦ .const_mul ((e _ (mul_nonneg u0 (sub_nonneg.2 (F.2.1 p (mem_range.1 hp)).2))).congr fun s _ ↦ ?_) (by cont)
    --> p : ℕ;  hp : p ∈ range 4;  s : ℝ;  x✝ : 1 ≤ s
    --> ⊢ Real.exp (-(u * (1 - E_th k p) * (s - 1))) = Real.exp (E_th k p * (u * (s - 1))) * Real.exp (-(u * (s - 1)))
    rw [← Real.exp_add]; /-> ⊢ Real.exp (-(u * (1 - E_th k p) * (s - 1))) = Real.exp (E_th k p * (u * (s - 1)) + -(u * (s - 1))) -/ ring_nf
  refine le_trans ?_ (add_le_add (hb.weight_le h (e u u0) 0) (mul_le_mul_of_nonneg_left (hb.weight_le h e' 2) (by cont)))
  --> ⊢ … ≤ (∫ Φ ~ b, Real.exp (-(u * (S Φ - 1))) * Gx.weight 0 Φ) + E_al k / (1 - E_al k) * u * ∫ Φ ~ b, E_phi k (u * (S Φ - 1)) * Real.exp (-(u * (S Φ - 1))) * Gx.weight 2 Φ
  ipull [Gx.weight]; imono R
  --> R : Survey
  --> ⊢ Real.exp (-(t * sig (E_al k) R)) ≤ Real.exp (-(u * (S R - 1))) + E_al k / (1 - E_al k) * u * (E_phi k (u * (S R - 1)) * Real.exp (-(u * (S R - 1))) * (dot R R - 1))
  have := exp_le_phi h hk (z := u * (S R - 1)) (u := u * sig (E_al k) R) (d := E_al k / (1 - E_al k) * u * (dot R R - 1)) (by linear_combination u * le_sig a0 a1 R)
    (by grw [sig_le a0 a1]) (by linear_combination u ^ 2 * sq_le_sig a0 a1 R) (by cont) (by grw [S_le, u2]; /-> ⊢ 1.5 * (250000 - 1) < E_zz 4250 -/ exact (facts_E_BudgetNum h).2.2.1)
  --> this : Real.exp (u * (S R - 1) - u * sig (E_al k) R) ≤ 1 + E_al k / (1 - E_al k) * u * (dot R R - 1) * E_phi k (u * (S R - 1))
  grw [← u1, show -(u * _) = u * (S R - 1) - u * sig (E_al k) R + -(u * (S R - 1)) by ring, Real.exp_add, this]; /-> ⊢ (1 + E_al k / (1 - E_al k) * u * (dot R R - 1) * E_phi k (u * (S R - 1))) * Real.exp (-(u * (S R - 1))) ≤ … -/ linear_combination

end AP.Ex
end
end

section -- E.Row
/-! Row sums of sector 1. -/

open MeasureTheory Finset Numerics

noncomputable section
set_option maxHeartbeats 400000

namespace AP.Ex

variable {Θ : Survey} {b : Law Survey} {k m n u z : ℕ} {x y c p : ℝ} {f : ℝ → ℝ}

def qs (Φ : Survey) (x : ℝ) : ℝ := ∫ a ~ Φ.law, if a.val < x then a.val else 0
def win (y c : ℝ) (a : Act) : ℝ := if 1 ≤ c * a.val ∧ c * a.val < (y * 20).exp then a.val else 0
/-- The density of `(λ, Θ)` at `λ / a = c`. -/
def gm (y : ℝ) (b : Law Survey) (c : ℝ) : Law (Act × Survey) := lbind b fun Θ ↦ (wt (win y c) Θ.law).map fun a ↦ (clip (c * a.val), Θ)
theorem CC_gm (h : 0 ≤ p := by cont) : CC (gm y b c) p = ∫ Θ ~ b, ∫ a ~ Θ.law, win y c a * (1 / ((clip (c * a.val)).val + p * S Θ)) := by
  ipush [CC, gm]

theorem p_pos (i) (h : i < 2 ∨ k < 517) : 0 < E_p i k := by
  have := A_lt (lt_add_one k)
  --> this : E_A k < E_A (k + 1)
  rw [E_p, sub_pos, E_a, E_a]; /-> ⊢ (if i = 0 then E_A k else if i = 1 then E_A k / E_A 516 else if k < 517 then -(1 / E_A k) else 0) < if i = 0 then E_A (k + 1) else if i = 1 then E_A (k + 1) / E_A 516 else if k + 1 < 517 then -(1 / E_A (k + 1)) else 0 -/ split_ifs <;> first | omega | gcongr | simp [E_A_pos]
theorem _root_.Numerics.E_p_nonneg (i k) : 0 ≤ E_p i k := by have := @p_pos k i; /-> this : i < 2 ∨ k < 517 → 0 < E_p i k -/ grind [E_p, E_a]

def tau (m : ℕ) (x : ℝ) : ℝ := if m < 128 then 1 / (E_A (4 * m) + x) else 0

theorem cone_tau (hm : m ∈ range 128) (p : ℝ) (h : 0 ≤ p := by cont) : Gx.Cone 0 fun s ↦ tau m (p * s) - tau (m + 1) (p * s) := by
  have c (a b) (k : 0 ≤ a ∧ 0 ≤ b) := Gx.Cone.ratl (k := 0) 0 [(p, E_A (4 * m)), (a, b)] (by simp; cont) (by simp [Gx.down]) (by simp)
  --> c : ∀ (a b : ℝ), 0 ≤ a ∧ 0 ≤ b → Gx.Cone 0 fun s => s ^ 0 / (List.map (fun q => q.1 * s + q.2) [(p, E_A (4 * m)), (a, b)]).prod
  simp only [tau, mem_range.1 hm, if_true]; split_ifs
  --> h✝ : m + 1 < 128  ⊢ Gx.Cone 0 fun s => 1 / (E_A (4 * m) + p * s) - 1 / (E_A (4 * (m + 1)) + p * s)
  · exact ((c p (E_A (4 * (m + 1))) (by cont)).const_mul (sub_nonneg.2 (A_mono (by omega : 4 * m ≤ 4 * (m + 1))))).congr
      fun s _ ↦ by simp; field_simp; /-> s : ℝ;  x✝ : 1 ≤ s  ⊢ (E_A (4 * (m + 1)) - E_A (4 * m)) * (E_A (4 * m) + p * s) * (E_A (4 * (m + 1)) + p * s) = (p * s + E_A (4 * (m + 1))) * (p * s + E_A (4 * m)) * (E_A (4 * (m + 1)) + p * s - (E_A (4 * m) + p * s)) -/ ring
  --> h✝ : ¬m + 1 < 128  ⊢ Gx.Cone 0 fun s => 1 / (E_A (4 * m) + p * s) - 0
  · exact (c 0 1 (by cont)).congr (by simp [add_comm])

theorem _root_.Numerics.E_iw_pos (r) : 0 < E_iw r := div_pos (sub_pos.2 (A_lt r.lt_add_one)) (sub_pos.2 (A_zero ▸ A_lt four_pos))

theorem ramp (hp : 0 ≤ p) : 1 / (max (E_A m) x + p) - 1 / (max (E_A (m + 4)) x + p) ≤ (1 / (E_A m + p) - 1 / (E_A (m + 4) + p)) * ∑ r ∈ range 4, if x < E_A (m + (r + 1)) then E_iw r else 0 := by
  have := sub_pos.2 (A_zero ▸ A_lt four_pos); have l := A_mono (m.le_add_right 4); have u := sub_nonneg.2 (max_le_max_right x l)
  --> this : 0 < E_A 4 - 1;  l : E_A m ≤ E_A (m + 4);  u : 0 ≤ max (E_A (m + 4)) x - max (E_A m) x
  have e (a b : ℝ) (_ : 0 < a) (_ : 0 < b) : 1 / (a + p) - 1 / (b + p) = (b - a) / (a + p) / (b + p) := by field_simp; /-> ⊢ b + p - (a + p) = b - a -/ ring
  have s : (max (E_A (m + 4)) x - max (E_A (m + 0)) x) / (E_A m * (E_A 4 - 1)) ≤ ∑ r ∈ range 4, if x < E_A (m + (r + 1)) then E_iw r else 0 := by
    rw [← sum_range_sub fun r ↦ max (E_A (m + r)) x, sum_div]; gcongr with r; split_ifs with k
    --> r : ℕ;  a✝ : r ∈ range 4;  k : x < E_A (m + (r + 1))
    --> ⊢ (max (E_A (m + (r + 1))) x - max (E_A (m + r)) x) / (E_A m * (E_A 4 - 1)) ≤ E_iw r
    · grw [max_eq_left k.le, ← le_max_left, E_iw, A_add m, A_add m]; field_simp; /-> ⊢ E_A (r + 1) - E_A r ≤ E_A (r + 1) - E_A r -/ rfl
    --> r : ℕ;  a✝ : r ∈ range 4;  k : ¬x < E_A (m + (r + 1))
    --> ⊢ (max (E_A (m + (r + 1))) x - max (E_A (m + r)) x) / (E_A m * (E_A 4 - 1)) ≤ 0
    rw [not_lt] at k; /-> k : E_A (m + (r + 1)) ≤ x -/ simp [k, (A_mono (m + r).le_succ).trans k]
  rw [← sub_nonneg] at l; have := E_A_pos m; have := E_A_pos (m + 4); grw [e, e, ← s] <;> try positivity
  --> l : 0 ≤ E_A (m + 4) - E_A m;  this✝ : 0 < E_A m;  this : 0 < E_A (m + 4)
  --> ⊢ (max (E_A (m + 4)) x - max (E_A m) x) / (max (E_A m) x + p) / (max (E_A (m + 4)) x + p) ≤ (E_A (m + 4) - E_A m) / (E_A m + p) / (E_A (m + 4) + p) * ((max (E_A (m + 4)) x - max (E_A (m + 0)) x) / (E_A m * (E_A 4 - 1)))
  nth_grw 2 [← le_max_left (E_A m) x]; nth_grw 2 [← le_max_left (E_A (m + 4)) x]; simp only [add_zero, A_add]; field_simp; /-> ⊢ max (E_A m * E_A 4) x - max (E_A m) x ≤ max (E_A m * E_A 4) x - max (E_A m) x -/ rfl

theorem CC_le (u) (hy : NearY y) (hc : 0 < c) (hp : 0 ≤ p := by cont) : CC (gm y b c) p ≤
    ∑ r ∈ range 4, E_iw r * ∑ m ∈ range 128, ∫ Θ ~ b, (tau m (p * S Θ) - tau (m + 1) (p * S Θ)) * qs Θ (E_A (4 * (m + 1) - E_sh u r m) / c) := by
  ipull [CC_gm, qs, lt_div_iff₀']; imono Θ a; unfold win; split_ifs with h
  swap; /-> Θ : Survey;  a : Act;  h : ¬(1 ≤ c * a.val ∧ c * a.val < Real.exp (y * 20))  ⊢ 0 * (1 / ((clip (c * a.val)).val + p * S Θ)) ≤ ∑ i ∈ range 4, E_iw i * ∑ i_1 ∈ range 128, (tau i_1 (p * S Θ) - tau (i_1 + 1) (p * S Θ)) * if c * a.val < E_A (4 * i_1 + 4 - E_sh u i i_1) then a.val else 0 -/ exact (sum_nonneg fun r _ ↦ mul_nonneg (by cont) (sum_nonneg fun m hm ↦ mul_nonneg ((cone_tau hm p).nonneg Θ) (by cont))).trans_eq' (by simp)
  --> Θ : Survey;  a : Act;  h : 1 ≤ c * a.val ∧ c * a.val < Real.exp (y * 20)
  --> ⊢ a.val * (1 / ((clip (c * a.val)).val + p * S Θ)) ≤ ∑ i ∈ range 4, E_iw i * ∑ i_1 ∈ range 128, (tau i_1 (p * S Θ) - tau (i_1 + 1) (p * S Θ)) * if c * a.val < E_A (4 * i_1 + 4 - E_sh u i i_1) then a.val else 0
  generalize c * a.val = x at *
  --> x : ℝ;  h : 1 ≤ x ∧ x < Real.exp (y * 20)
  --> ⊢ a.val * (1 / ((clip x).val + p * S Θ)) ≤ ∑ i ∈ range 4, E_iw i * ∑ i_1 ∈ range 128, … * if x < E_A (4 * i_1 + 4 - E_sh u i i_1) then a.val else 0
  have l : x < E_A 512 := by grw [h.2, hy.2]; /-> ⊢ Real.exp (0.617542 * 20) ≤ E_A 512 -/ norm_num [E_A]
  simp only [mul_sum]; rw [sum_comm, clip_val' h.1 (by grw [h.2, ← hy.clip (by cont) le_rfl, Act.le_max])]
  --> ⊢ a.val * (1 / (x + p * S Θ)) ≤ ∑ y ∈ range 128, ∑ x_1 ∈ range 4, E_iw x_1 * ((tau y (p * S Θ) - tau (y + 1) (p * S Θ)) * if x < E_A (4 * y + 4 - E_sh u x_1 y) then a.val else 0)
  refine le_trans ?_ ((sum_range_sub' (fun m ↦ if m < 128 then 1 / (max (E_A (4 * m)) x + p * S Θ) * a.val else 0) 128).ge.trans ?_)
  --> ⊢ a.val * (1 / (x + p * S Θ)) ≤ (if 0 < 128 then 1 / (max (E_A (4 * 0)) x + p * S Θ) * a.val else 0) - if 128 < 128 then 1 / (max (E_A (4 * 128)) x + p * S Θ) * a.val else 0
  · simp [h.1, mul_comm]
  --> ⊢ ∑ i ∈ range 128, ((if i < 128 then 1 / (max (E_A (4 * i)) x + p * S Θ) * a.val else 0) - if i + 1 < 128 then 1 / (max (E_A (4 * (i + 1))) x + p * S Θ) * a.val else 0) ≤ …
  refine sum_le_sum fun m hm ↦ ?_; have t := (cone_tau hm p).nonneg Θ; obtain rfl | k := (mem_range_succ_iff.1 hm).eq_or_lt
  --> hm : 127 ∈ range 128;  t : 0 ≤ tau 127 (p * S Θ) - tau (127 + 1) (p * S Θ)
  --> ⊢ ((if 127 < 128 then 1 / (max (E_A (4 * 127)) x + p * S Θ) * a.val else 0) - if 127 + 1 < 128 then 1 / (max (E_A (4 * (127 + 1))) x + p * S Θ) * a.val else 0) ≤ ∑ x_1 ∈ range 4, E_iw x_1 * ((tau 127 (p * S Θ) - tau (127 + 1) (p * S Θ)) * if x < E_A (4 * 127 + 4 - E_sh u x_1 127) then a.val else 0)
  · simp [E_sh, l, tau, ← sum_mul, E_iw, ← sum_div, -sum_sub_distrib, sum_range_sub E_A, (sub_pos.2 (A_zero ▸ A_lt four_pos)).ne']; /-> ⊢ (max (E_A 508) x + p * S Θ)⁻¹ * a.val ≤ (E_A 508 + p * S Θ)⁻¹ * a.val -/ grw [← le_max_left]
  --> m : ℕ;  hm : m ∈ range 128;  t : 0 ≤ tau m (p * S Θ) - tau (m + 1) (p * S Θ);  k : m < 127
  --> ⊢ ((if m < 128 then 1 / (max (E_A (4 * m)) x + p * S Θ) * a.val else 0) - if m + 1 < 128 then 1 / (max (E_A (4 * (m + 1))) x + p * S Θ) * a.val else 0) ≤ ∑ x_1 ∈ range 4, E_iw x_1 * ((tau m (p * S Θ) - tau (m + 1) (p * S Θ)) * if x < E_A (4 * m + 4 - E_sh u x_1 m) then a.val else 0)
  simp (disch := omega) only [tau, if_pos, mul_add_one 4, ← sub_mul] at t ⊢; grw [ramp (by cont), mul_sum, sum_mul]; gcongr 1 with r
  --> t : 0 ≤ 1 / (E_A (4 * m) + p * S Θ) - 1 / (E_A (4 * m + 4) + p * S Θ);  r : ℕ;  a✝ : r ∈ range 4
  --> ⊢ ((1 / (E_A (4 * m) + p * S Θ) - 1 / (E_A (4 * m + 4) + p * S Θ)) * if x < E_A (4 * m + (r + 1)) then E_iw r else 0) * a.val ≤ E_iw r * ((1 / (E_A (4 * m) + p * S Θ) - 1 / (E_A (4 * m + 4) + p * S Θ)) * if x < E_A (4 * m + 4 - E_sh u r m) then a.val else 0)
  rw [mul_assoc, mul_left_comm (E_iw r)]; gcongr 1; split; swap; rw [zero_mul]; /-> h✝ : ¬x < E_A (4 * m + (r + 1))  ⊢ 0 ≤ E_iw r * if x < E_A (4 * m + 4 - E_sh u r m) then a.val else 0 -/ cont
  --> h✝ : x < E_A (4 * m + (r + 1))
  --> ⊢ E_iw r * a.val ≤ E_iw r * if x < E_A (4 * m + 4 - E_sh u r m) then a.val else 0
  rw [if_pos (lt_of_lt_of_le ‹_› (A_mono (by grind [E_sh])))]

theorem qs_le (h : x * E_A k ≤ E_A z) :
    qs Θ x ≤ if k < z then (E_A 1 * hinge Θ (E_A (z + 1 - (k + 1))) - hinge Θ (E_A (z + 1 - k))) / (E_A 1 - 1) else 0 := by
  have r := A_zero ▸ A_lt one_pos
  --> r : 1 < E_A 1
  split_ifs with l
  --> l : k < z
  --> ⊢ qs Θ x ≤ (E_A 1 * hinge Θ (E_A (z + 1 - (k + 1))) - hinge Θ (E_A (z + 1 - k))) / (E_A 1 - 1)
  · obtain ⟨i, rfl⟩ := Nat.exists_eq_add_of_le' l.le
    --> i : ℕ;  h : x * E_A k ≤ E_A (i + k);  l : k < i + k
    --> ⊢ qs Θ x ≤ (E_A 1 * hinge Θ (E_A (i + k + 1 - (k + 1))) - hinge Θ (E_A (i + k + 1 - k))) / (E_A 1 - 1)
    rw [A_add, mul_le_mul_iff_left₀ (by cont)] at h
    --> h : x ≤ E_A i
    rw [show i + k + 1 - k = 1 + i by omega, show i + k + 1 - _ = i by omega, A_add]
    --> ⊢ qs Θ x ≤ (E_A 1 * hinge Θ (E_A i) - hinge Θ (E_A 1 * E_A i)) / (E_A 1 - 1)
    ipull [qs, hinge]; imono a; rw [le_div_iff₀ (by cont)]
    --> a : Act
    --> ⊢ (if a.val < x then a.val else 0) * (E_A 1 - 1) ≤ E_A 1 * min a.val (E_A i) - min a.val (E_A 1 * E_A i)
    have := a.2; have := E_A_pos i
    --> this✝ : 1 ≤ a.val;  this : 0 < E_A i
    simp only [min_def]; /-> ⊢ … ≤ (E_A 1 * if a.val ≤ E_A i then a.val else E_A i) - if a.val ≤ E_A 1 * E_A i then a.val else E_A 1 * E_A i -/ split_ifs <;> nlinarith
  --> l : ¬k < z  ⊢ qs Θ x ≤ 0
  · refine int_le_const fun a ↦ (if_neg fun i ↦ h.not_gt ?_).le
    --> a : Act;  i : a.val < x  ⊢ E_A z < x * E_A k
    grw [← i, ← a.2, not_lt.1 l, one_mul]

theorem abel (u p) (H : ℕ → ℝ) (h : n ≤ E_n u) : ∑ k ∈ range n, E_V u k p * ((E_A 1 * H (k + 1) - H k) / (E_A 1 - 1)) =
    ∑ k ∈ range (n + 1), E_co u p (min 1 (n - k)) k * H k := by
  symm; rw [sum_range_succ, sum_congr rfl fun k hk ↦ by rw [min_eq_left (by grind)]]
  --> ⊢ ∑ k ∈ range n, E_co u p 1 k * H k + E_co u p (min 1 (n - n)) n * H n = …
  induction n with
  --> h : 0 ≤ E_n u
  --> ⊢ ∑ k ∈ range 0, E_co u p 1 k * H k + E_co u p (min 1 (0 - 0)) 0 * H 0 = ∑ k ∈ range 0, …
  | zero => simp [E_co]
  --> e : n ≤ E_n u → ∑ k ∈ range n, E_co u p 1 k * H k + E_co u p (min 1 (n - n)) n * H n = ∑ k ∈ range n, E_V u k p * ((E_A 1 * H (k + 1) - H k) / (E_A 1 - 1))
  --> h : n + 1 ≤ E_n u
  --> ⊢ ∑ k ∈ range (n + 1), E_co u p 1 k * H k + E_co u p (min 1 (n + 1 - (n + 1))) (n + 1) * H (n + 1) = ∑ k ∈ range (n + 1), …
  | succ n e => rw [sum_range_succ, sum_range_succ, ← e (by omega)]; simp [E_co, h, Nat.le_of_lt h]; ring

theorem cH_le (h : Facts) (hb : Good b) (hf : Gx.Cone 0 f) :
    c * ∫ Θ ~ b, f (S Θ) * hinge Θ (E_A n) ≤ ∑ j ∈ range 33, f (G_S j) * (c * E_H j n + ∑ q ∈ range 2, G_e 0 0 q j * (|c| * E_He q n)) := by
  have a := abs_le.1 (hb.cone h hf).scalar; have b := abs_le.1 ((hb.cone h hf).hinge _ (one_le_E_A n))
  --> hb : Good b✝
  --> a : -Gx.qd (G_e 0 0 0) f ≤ (∫ Φ ~ b✝, f (S Φ)) - Gx.qd G_nu f ∧ (∫ Φ ~ b✝, f (S Φ)) - Gx.qd G_nu f ≤ Gx.qd (G_e 0 0 0) f
  --> b : -(√(E_A n) * Gx.qd (G_e 0 0 1) f) ≤ (∫ Φ ~ b✝, f (S Φ) * (hinge Φ (E_A n) - 1)) - Gx.qd (G_H (E_A n)) f ∧ (∫ Φ ~ b✝, f (S Φ) * (hinge Φ (E_A n) - 1)) - Gx.qd (G_H (E_A n)) f ≤ √(E_A n) * Gx.qd (G_e 0 0 1) f
  --> ⊢ c * ∫ Θ ~ b✝, f (S Θ) * hinge Θ (E_A n) ≤ …
  simp only [E_He, E_H, sum_range_succ _ 1, sum_range_one, mul_comm (G_e ..) (|c| * _), mul_comm (f (G_S _)), mul_assoc, add_mul, sum_add_distrib, ← mul_sum, Gx.qd] at a b ⊢
  --> a : -∑ j ∈ range 33, G_e 0 0 0 j * f (G_S j) ≤ (∫ Φ ~ b✝, f (S Φ)) - ∑ j ∈ range 33, G_nu j * f (G_S j) ∧ (∫ Φ ~ b✝, f (S Φ)) - ∑ j ∈ range 33, G_nu j * f (G_S j) ≤ ∑ j ∈ range 33, G_e 0 0 0 j * f (G_S j)
  --> b : -(√(E_A n) * ∑ j ∈ range 33, G_e 0 0 1 j * f (G_S j)) ≤ … - ∑ j ∈ range 33, G_H (E_A n) j * f (G_S j) ∧ … - ∑ j ∈ range 33, G_H (E_A n) j * f (G_S j) ≤ √(E_A n) * ∑ j ∈ range 33, G_e 0 0 1 j * f (G_S j)
  --> ⊢ … ≤ c * (∑ x ∈ range 33, G_nu x * f (G_S x) + ∑ x ∈ range 33, G_H (E_A n) x * f (G_S x)) + (|c| * (√(E_A n) ^ 0 * ∑ i ∈ range 33, G_e 0 0 0 i * f (G_S i)) + |c| * (√(E_A n) ^ 1 * ∑ i ∈ range 33, G_e 0 0 1 i * f (G_S i)))
  have := hf.cont.bm
  --> this : BM fun Φ => f (S Φ)
  isplit [mul_sub_one] at b; /-> b : … ≤ ((∫ x ~ b✝, f (S x) * hinge x (E_A n)) - ∫ x ~ b✝, f (S x)) - … ∧ ((∫ x ~ b✝, f (S x) * hinge x (E_A n)) - ∫ x ~ b✝, f (S x)) - … ≤ … -/ obtain ⟨e, _⟩ | ⟨e, _⟩ := abs_cases c <;> rw [e] <;> nlinarith

theorem Psi_le (h : Facts) (hb : Good b) (ok : E_ok u z = 1) (hf : Gx.Cone 0 f) (p) {x : ℕ → ℝ} (hx : ∀ k ∈ range (E_n u), x k * E_A k ≤ E_A z) :
    ∑ k ∈ range (E_n u), E_V u k p * ∫ Θ ~ b, f (S Θ) * qs Θ (x k) ≤ ∑ j ∈ range 33, f (G_S j) * E_Psi u z p j := by
  have := hf.cont.bm; have := hf.nonneg
  --> this✝ : BM fun Φ => f (S Φ);  this : ∀ (Φ : Survey), 0 ≤ f (S Φ)
  simp only [E_Psi, E_Er, ok, mul_one, mul_sum (range (min _ _ + 1)), sum_comm (s := range 2), ← sum_add_distrib]; grw [sum_comm, ← cH_le h hb hf, ← abel _ _ _ (min_le_left ..), ← range_inter_range, ← sum_ite_mem]
  --> ⊢ … ≤ ∑ i ∈ range (E_n u), if i ∈ range z then E_V u i p * (((E_A 1 * ∫ Θ ~ b, f (S Θ) * hinge Θ (E_A (z + 1 - (i + 1)))) - ∫ Θ ~ b, f (S Θ) * hinge Θ (E_A (z + 1 - i))) / (E_A 1 - 1)) else 0
  gcongr with k hk; grw [qs_le (hx k hk)]
  --> k : ℕ;  hk : k ∈ range (E_n u)
  --> ⊢ (E_V u k p * ∫ Θ ~ b, f (S Θ) * if k < z then (E_A 1 * hinge Θ (E_A (z + 1 - (k + 1))) - hinge Θ (E_A (z + 1 - k))) / (E_A 1 - 1) else 0) ≤ if k ∈ range z then E_V u k p * (((E_A 1 * ∫ Θ ~ b, f (S Θ) * hinge Θ (E_A (z + 1 - (k + 1)))) - ∫ Θ ~ b, f (S Θ) * hinge Θ (E_A (z + 1 - k))) / (E_A 1 - 1)) else 0
  simp only [mem_range]; split_ifs
  --> h✝ : k < z  ⊢ E_V u k p * ∫ Θ ~ b, f (S Θ) * (… / (E_A 1 - 1)) ≤ …
  · isplit [← mul_div_assoc, mul_sub, mul_left_comm (f _), le_rfl]
  --> h✝ : ¬k < z  ⊢ E_V u k p * ∫ Θ ~ b, f (S Θ) * 0 ≤ 0
  · simp

theorem Pre_eq : E_Pre n (min 1032 (516 + z + 1)) = ∑ k ∈ range 1032, E_pe k z * E_Row3 n k := by
  simp only [E_pe, ite_mul, zero_mul, ← mem_range_succ_iff, sum_ite_mem, range_inter_range]
  --> ⊢ E_Pre n (min 1032 (516 + z + 1)) = ∑ x ∈ range (min 1032 (516 + z).succ), E_p 1 x * E_Row3 n x
  exact (sum_range_induction _ _ (by simp [E_Pre]) _ fun k _ ↦ by rw [E_Pre]; rfl).symm

theorem T_eq (h : E_ok u z = 1) : E_T u n z = ∑ p ∈ range 4, ∑ j ∈ range 33, E_Fs (E_r u) n p j * E_Psi u z p j := by
  rw [E_T, h]; split_ifs with e; swap; /-> e : ¬u = 3  ⊢ ∑ p ∈ range (4 * 1), … = ∑ p ∈ range 4, ∑ j ∈ range 33, E_Fs (E_r u) n p j * E_Psi u z p j -/ rfl
  --> e : u = 3
  --> ⊢ ∑ j ∈ range 33, E_Fe n j * E_Psi 3 z 0 j = ∑ p ∈ range 4, ∑ j ∈ range 33, E_Fs (E_r u) n p j * E_Psi u z p j
  simp only [E_Fe, sum_mul, mul_assoc, e]; rw [sum_comm]; congr! 3 with p
  --> p : ℕ;  a✝¹ : p ∈ range 4;  a✝ : x✝ ∈ range 33
  --> ⊢ E_f 0 516 p / E_f 0 516 0 * E_Psi 3 z 0 x✝ = E_Psi 3 z p x✝
  have (e k : ℕ) : E_co 3 p e k = E_f 0 516 p / E_f 0 516 0 * E_co 3 0 e k := by simp [E_co, E_V]; /-> ⊢ (if k + e ≤ E_n 3 then ((if k = 0 then 0 else E_A 1 * (0.125 * E_f 0 516 p)) - if e = 0 then 0 else 0.125 * E_f 0 516 p) / (E_A 1 - 1) else 0) = if k + e ≤ E_n 3 then E_f 0 516 p / E_f 0 516 0 * (((if k = 0 then 0 else E_A 1 * (0.125 * E_f 0 516 0)) - if e = 0 then 0 else 0.125 * E_f 0 516 0) / (E_A 1 - 1)) else 0 -/ split_ifs <;> field_simp <;> ring
  isimp [E_Psi, E_Er, this, abs_mul, abs_of_pos (a := _ / _), mul_add, mul_sum, mul_assoc, mul_left_comm]

theorem Tm_eq (h : E_ok u z = 1) : E_Tm u n m z / (E_A (4 * n) / 32) = ∑ p ∈ range 4, ∑ i ∈ range 12, E_c (E_r u) i *
    ∑ j ∈ range 33, tau m (E_A (4 * n) / 32 * (1 / 32 + E_sg i + E_d p) * G_S j) * E_Psi u z p j := by
  simp only [E_Tm, tau, T_eq h, E_Fs]; split_ifs; swap; /-> h✝ : ¬m < 128  ⊢ 0 / (E_A (4 * n) / 32) = ∑ x ∈ range 4, ∑ x_1 ∈ range 12, E_c (E_r u) x_1 * ∑ x_2 ∈ range 33, 0 * E_Psi u z x x_2 -/ simp
  --> h✝ : m < 128
  --> ⊢ (∑ p ∈ range 4, ∑ j ∈ range 33, (∑ i ∈ range 12, E_c (E_r u) i / (E_A 508 / (E_A (4 * (n + (127 - m))) / 32) + (3125e-5 + E_sg i + E_d p) * G_S j)) * E_Psi u z p j) / (E_A (4 * n) / 32) = ∑ x ∈ range 4, ∑ x_1 ∈ range 12, E_c (E_r u) x_1 * ∑ x_2 ∈ range 33, 1 / (E_A (4 * m) + E_A (4 * n) / 32 * (1 / 32 + E_sg x_1 + E_d x) * G_S x_2) * E_Psi u z x x_2
  simp only [mul_sum, sum_mul, sum_div, sum_comm (t := range 12) (s := range 33)]; congr! 3
  --> a✝² : x✝² ∈ range 4;  a✝¹ : x✝¹ ∈ range 12;  a✝ : x✝ ∈ range 33
  --> ⊢ E_c (E_r u) x✝¹ / (… + (3125e-5 + E_sg x✝¹ + E_d x✝²) * G_S x✝) * E_Psi u z x✝² x✝ / (E_A (4 * n) / 32) = E_c (E_r u) x✝¹ * (1 / (E_A (4 * m) + E_A (4 * n) / 32 * (1 / 32 + E_sg x✝¹ + E_d x✝²) * G_S x✝) * E_Psi u z x✝² x✝)
  rw [show 508 = 4 * m + 4 * (127 - m) by omega, mul_add 4, A_add, A_add]; norm_num; /-> ⊢ E_c (E_r u) x✝¹ / (E_A (4 * m) * E_A (4 * (127 - m)) / (E_A (4 * n) * E_A (4 * (127 - m)) / 32) + (1 / 32 + E_sg x✝¹ + E_d x✝²) * G_S x✝) * E_Psi u z x✝² x✝ / (E_A (4 * n) / 32) = E_c (E_r u) x✝¹ * (…⁻¹ * E_Psi u z x✝² x✝) -/ field_simp

theorem Row_eq (h : n < 205) (x) : E_Row u n x = ∑ r ∈ range 4, E_iw r *
    ((∑ m ∈ range 128, (E_Tm u n m (4 * (m + 1) + E_o u - (x + E_sh u r m)) - E_Tm u n (m + 1) (4 * (m + 1) + E_o u - (x + E_sh u r m)))) / (E_A (4 * n) / 32)) := by
  rw [E_Row, sum_div]; congr! 1 with r; rw [mul_div_assoc]
  --> r : ℕ;  a✝ : r ∈ range 4  ⊢ E_iw r * (E_Row0 u n x (x + E_sh u r 0) / (E_A (4 * n) / 32)) = …
  rw [sum_range_succ, sum_range_induction _ (fun k ↦ E_Cu u (204 - n + k) (4 * k + E_o u - (x + E_sh u r 0)) - E_Cu u (204 - n) (E_o u - (x + E_sh u r 0))) (by simp) _ fun k hk ↦ ?_]; /-> ⊢ … = E_iw r * ((E_Cu u (204 - n + 127) (4 * 127 + E_o u - (x + E_sh u r 0)) - E_Cu u (204 - n) (E_o u - (x + E_sh u r 0)) + (E_Tm u n 127 (4 * (127 + 1) + E_o u - (x + E_sh u r 127)) - E_Tm u n (127 + 1) (4 * (127 + 1) + E_o u - (x + E_sh u r 127)))) / (E_A (4 * n) / 32)) -/ simp [E_Row0, E_Tm, E_sh]
  --> k : ℕ;  hk : k < 127
  --> ⊢ E_Cu u (204 - n + (k + 1)) (4 * (k + 1) + E_o u - (x + E_sh u r 0)) - E_Cu u (204 - n) (E_o u - (x + E_sh u r 0)) = E_Cu u (204 - n + k) (4 * k + E_o u - (x + E_sh u r 0)) - E_Cu u (204 - n) (E_o u - (x + E_sh u r 0)) + (E_Tm u n k (4 * (k + 1) + E_o u - (x + E_sh u r k)) - E_Tm u n (k + 1) (4 * (k + 1) + E_o u - (x + E_sh u r k)))
  rw [show E_sh u r k = E_sh u r 0 by simp [E_sh, hk.ne], E_Cu, if_neg (by omega), E_Tm, E_Tm, if_pos (by omega), if_pos (by omega), add_sub_right_comm]
  --> ⊢ E_Cu u (204 - n + (k + 1) - 1) (4 * (k + 1) + E_o u - (x + E_sh u r 0) - 4) - … + (E_T u (332 - (204 - n + (k + 1))) (4 * (k + 1) + E_o u - (x + E_sh u r 0)) - E_T u (331 - (204 - n + (k + 1))) (4 * (k + 1) + E_o u - (x + E_sh u r 0))) = … + (E_T u (n + (127 - k)) (4 * (k + 1) + E_o u - (x + E_sh u r 0)) - E_T u (n + (127 - (k + 1))) (4 * (k + 1) + E_o u - (x + E_sh u r 0)))
  refine congrArg₂ _ (congrArg₂ _ ?_ rfl) (congrArg₂ _ ?_ ?_) <;> exact congrArg₂ _ (by omega) (by omega)

theorem row_le (h : Facts) (hy : NearY y) (hb : Good b) (u n x) (hn : n < 205) (c : ℕ → ℝ) (hc : ∀ k ∈ range (E_n u), E_A x * E_A k / E_A (E_o u) ≤ c k)
    (ok : u = 2 → x = 0 := by simp) :
    ∑ k ∈ range (E_n u), CV (gm y b (c k)) (E_c (E_r u)) (E_V u k) E_d (E_A (4 * n) / 32) ≤ E_Row u n x := by
  have ok (r m) (hm : m ∈ range 128) : E_ok u (4 * (m + 1) + E_o u - (x + E_sh u r m)) = 1 := if_pos (by grind [E_o, E_sh])
  simp +contextual only [Row_eq hn, sum_div, sub_div, Tm_eq, ok, ← sum_sub_distrib, ← mul_sub, ← sub_mul, CV]
  refine (sum_le_sum fun k hk ↦ by grw [CC_le u hy ((hc k hk).trans_lt' (by cont))]).trans ?_
  generalize e : E_iw = w; have this (f : ℕ → ℝ) : ∑ r ∈ range 4, w r * f r = ∑ r : Fin 4, w r * f r := sum_range _
  --> w : ℕ → ℝ;  e : E_iw = w  ⊢ (long)
  simp only [this]; subst e; simp only [mul_sum univ, sum_comm (t := univ), mul_left_comm _ (E_iw _)]; simp only [← mul_sum _ _ (E_iw _)]; gcongr 2 with r
  --> this : ∀ (f : ℕ → ℝ), ∑ r ∈ range 4, E_iw r * f r = ∑ r, E_iw ↑r * f ↑r;  r : Fin 4;  a✝ : r ∈ univ
  --> ⊢ (long)
  simp only [mul_sum (range 128), sum_comm (t := range 128), sum_comm (s := range (E_n u)), mul_left_comm (E_V ..), ← mul_sum (range (E_n u))]
  gcongr 4 with m hm p _ i
  --> m : ℕ;  hm : m ∈ range 128;  p : ℕ;  a✝¹ : p ∈ range 4;  i : ℕ;  a✝ : i ∈ range 12  ⊢ (long)
  refine Psi_le h hb (ok r m hm) (cone_tau hm _) p fun k hk ↦ ?_
  --> k : ℕ;  hk : k ∈ range (E_n u)
  --> ⊢ E_A (4 * (m + 1) - E_sh u (↑r) m) / c k * E_A k ≤ E_A (4 * (m + 1) + E_o u - (x + E_sh u (↑r) m))
  grw [← hc k hk]; field_simp; simp only [← A_add]; gcongr 1; unfold E_sh; /-> ⊢ (4 * (m + 1) - if u = 2 ∨ m = 127 then 0 else 3 - ↑r) + E_o u ≤ x + (4 * (m + 1) + E_o u - (x + if u = 2 ∨ m = 127 then 0 else 3 - ↑r)) -/ split <;> omega

end AP.Ex
end
end

section -- E.Offset
/-! The kernel of sector 1 as an average of finite sums. -/

open MeasureTheory Finset Numerics

noncomputable section
set_option maxHeartbeats 400000

namespace AP.Ex

variable {Φ Ψ : Survey} {b : Law Survey} {i n : ℕ} {x x' z z' y c p s : ℝ} {f : ℝ → ℝ}

def iv (a b : ℝ) : Law ℝ := ⟨volume.restrict (.Ioc a b), inferInstance⟩
theorem int_iv (h : x ≤ z) : ∫ s ~ iv x z, f s = ∫ s in x..z, f s := (intervalIntegral.integral_of_le h).symm
theorem int_ind {p : ℝ → Prop} [DecidablePred p] (x' z') (h : x' ≤ z') (k : ∀ s, s ≠ x' → s ≠ z' → (x < s ∧ s ≤ z ∧ p s ↔ x' < s ∧ s ≤ z')) :
    ∫ s ~ iv x z, (if p s then f s else 0) = ∫ s in x'..z', f s := by
  rw [intervalIntegral.integral_of_le h, ← integral_indicator measurableSet_Ioc]
  --> ⊢ (∫ s ~ iv x z, if p s then f s else 0) = ∫ (x : ℝ), (Set.Ioc x' z').indicator f x ∂volume
  refine (integral_indicator measurableSet_Ioc).symm.trans (integral_congr_ae ?_)
  --> ⊢ ((Set.Ioc x z).indicator fun s => if p s then f s else 0) =ᵐ[volume] (Set.Ioc x' z').indicator f
  filter_upwards [volume.ae_ne x', volume.ae_ne z'] with s a b
  --> s : ℝ;  a : s ≠ x';  b : s ≠ z'
  --> ⊢ (Set.Ioc x z).indicator (fun s => if p s then f s else 0) s = (Set.Ioc x' z').indicator f s
  simp [Set.indicator, ← k s a b, ite_and]

def rsum (i N : ℕ) (θ : unitInterval) (f : ℝ → ℝ) : ℝ := ∑ n ∈ range N, E_p i n * f (rep (E_a i) θ n)
theorem a_le (i n) : E_a i n ≤ E_a i (n + 1) := sub_nonneg.1 (E_p_nonneg i n)
theorem int_rsum (h : BM f := by cont) : ∫ θ ~ unif, rsum i n θ f = ∫ s ~ iv (E_a i 0) (E_a i n), f s :=
  ((int_iv (monotone_nat_of_le_succ (a_le i) n.zero_le)).trans (int_part _ _ _)).symm
theorem lt_M (a : Act) : a.val < E_A 516 := a.3.trans_lt (A_ge 516 12)

theorem int_CC (hy : NearY y) (h : 1 ≤ z) (hp : 0 ≤ p) (hf : BM f) : ∫ c ~ iv (E_A 516)⁻¹ (E_A 516 * z), CC (gm y b c) p * f c =
    ∫ l ~ acts y, ∫ Θ ~ b, ∫ a ~ Θ.law, y * l.val / (l.val + p * S Θ) * f (l.val / a.val) := by
  have := hy.pos
  --> this : 0 < y
  ipull [CC_gm]; rw [int_swap, int_swap (μ := acts y)]; icongr Θ; rw [int_swap, int_swap (μ := acts y)]; icongr a
  --> Θ : Survey;  a : Act
  --> ⊢ ∫ x ~ iv (E_A 516)⁻¹ (E_A 516 * z), win y x a * (1 / ((clip (x * a.val)).val + p * S Θ)) * f x = ∫ x ~ acts y, y * x.val / (x.val + p * S Θ) * f (x.val / a.val)
  simp only [win, ite_mul, zero_mul]
  --> ⊢ (∫ x ~ iv (E_A 516)⁻¹ (E_A 516 * z), if 1 ≤ x * a.val ∧ x * a.val < Real.exp (y * 20) then a.val * … * f x else 0) = …
  rw [int_ind ((y * 0).exp / a.val) ((y * 20).exp / a.val) (by gcongr; cont), int_acts, ← intervalIntegral.integral_comp_mul_deriv_of_deriv_nonneg
    (by cont) (fun w _ ↦ (hasDerivAt_const_mul y).exp.div_const a.val) (by cont)]
  --> ⊢ ∫ (x : ℝ) in 0..20, ((fun s => a.val * (1 / ((clip (s * a.val)).val + p * S Θ)) * f s) ∘ fun x => Real.exp (y * x) / a.val) x * (Real.exp (y * x) * y / a.val) = ∫ (w : ℝ) in 0..20, y * (clip (Real.exp (y * w))).val / ((clip (Real.exp (y * w))).val + p * S Θ) * f ((clip (Real.exp (y * w))).val / a.val)
  · refine intervalIntegral.integral_congr_Ioo_of_le (by cont) fun w k ↦ ?_
    --> w : ℝ;  k : w ∈ Set.Ioo 0 20  ⊢ … w * (Real.exp (y * w) * y / a.val) = …
    isimp [Function.comp, div_mul_cancel₀, hy.clip k.1.le k.2.le]; /-> ⊢ a.val * (1 / (Real.exp (y * w) + p * S Θ)) * f (Real.exp (y * w) / a.val) * (Real.exp (y * w) * y / a.val) = y * Real.exp (y * w) / (Real.exp (y * w) + p * S Θ) * f (Real.exp (y * w) / a.val) -/ field_simp
  --> ⊢ ∀ (s : ℝ), s ≠ Real.exp (y * 0) / a.val → s ≠ Real.exp (y * 20) / a.val → ((E_A 516)⁻¹ < s ∧ s ≤ E_A 516 * z ∧ 1 ≤ s * a.val ∧ s * a.val < Real.exp (y * 20) ↔ Real.exp (y * 0) / a.val < s ∧ s ≤ Real.exp (y * 20) / a.val)
  have : (E_A 516)⁻¹ < 1 / a.val := by rw [one_div]; gcongr; /-> ⊢ a.val < E_A 516 -/ exact lt_M a
  have : (y * 20).exp / a.val ≤ E_A 516 * z := by grw [← hy.clip (by cont) le_rfl, ← a.2, lt_M, ← h]; /-> ⊢ E_A 516 / 1 ≤ E_A 516 * 1 -/ simp
  isimp [← div_le_iff₀ a.val_pos, ← lt_div_iff₀, mul_zero, Real.exp_zero]; /-> ⊢ ∀ (s : ℝ), s ≠ 1 / a.val → s ≠ Real.exp (y * 20) / a.val → ((E_A 516)⁻¹ < s ∧ s ≤ E_A 516 * z ∧ 1 / a.val ≤ s ∧ s < Real.exp (y * 20) / a.val ↔ 1 / a.val < s ∧ s ≤ Real.exp (y * 20) / a.val) -/ grind

def JJ (θ : unitInterval) (Φ : Survey) (f : ℝ → ℝ) (z : ℝ) : ℝ :=
  rsum 1 1032 θ (fun c ↦ if c < z then f c else 0) + z * rsum 0 516 θ fun s ↦ f (s * z) * tail Φ s

theorem int_JJ (h : 1 ≤ z ∧ z ≤ E_A 516) (hf : BM f) : ∫ θ ~ unif, JJ θ Φ f z = ∫ c ~ iv (E_A 516)⁻¹ (E_A 516 * z), f c * tail Φ (c / z) := by
  have a : (E_A 516)⁻¹ ≤ z := (inv_le_one_of_one_le₀ (by cont)).trans h.1
  have b : BM fun c ↦ f c * tail Φ (c / z) := by cont
  rw [int_iv (a.trans (le_mul_of_one_le_left (by cont) (by cont))), ← intervalIntegral.integral_add_adjacent_intervals (b := 1 * z)
    ⟨b.integrable', b.integrable'⟩ ⟨b.integrable', b.integrable'⟩, ← intervalIntegral.mul_integral_comp_mul_right]
  --> ⊢ ∫ θ ~ unif, JJ θ Φ f z = (∫ (x : ℝ) in (E_A 516)⁻¹..1 * z, f x * tail Φ (x / z)) + z * ∫ (x : ℝ) in 1..E_A 516, f (x * z) * tail Φ (x * z / z)
  isplit [JJ, int_rsum, mul_div_cancel_right₀]
  --> ⊢ (∫ s ~ iv (E_a 1 0) (E_a 1 1032), if s < z then f s else 0) + z * ∫ s ~ iv (E_a 0 0) (E_a 0 516), f (s * z) * tail Φ s = (∫ (x : ℝ) in (E_A 516)⁻¹..z, f x * tail Φ (x / z)) + z * ∫ (s : ℝ) in 1..E_A 516, f (s * z) * tail Φ s
  rw [int_ind _ _ a (by simp [E_a, A_add 516 516, (E_A_pos _).ne']; grind), int_iv (by exact A_mono (by simp))]; congr 1
  --> ⊢ ∫ (s : ℝ) in (E_A 516)⁻¹..z, f s = ∫ (x : ℝ) in (E_A 516)⁻¹..z, f x * tail Φ (x / z)
  · exact intervalIntegral.integral_congr_Ioo_of_le a fun c k ↦ by simp [tail, ((div_lt_one (by cont)).2 k.2).trans_le (Act.one_le _)]
  --> ⊢ z * ∫ (s : ℝ) in E_a 0 0..E_a 0 516, f (s * z) * tail Φ s = z * ∫ (s : ℝ) in 1..E_A 516, f (s * z) * tail Φ s
  · simp [E_a]

def sp (s : ℝ) : ℝ := (max (E_A 516)⁻¹ (min 1 (-s)))⁻¹
theorem sp_mem (s) : 1 ≤ sp s ∧ sp s ≤ E_A 516 :=
  ⟨(one_le_inv₀ (by cont)).2 (max_le (inv_le_one_of_one_le₀ (by cont)) (by simp)), inv_le_of_inv_le₀ (by cont) (by simp)⟩
theorem one_le_sp (s) : 1 ≤ sp s := (sp_mem s).1
@[fun_prop] theorem bm_sp : BM sp := ⟨by cont, _, fun s ↦ (abs_of_pos (by cont)).trans_le (sp_mem s).2⟩
theorem sp_rep (θ) (h : n < 517) : E_A n ≤ sp (rep (E_a 2) θ n) ∧ sp (rep (E_a 2) θ n) ≤ E_A (n + 1) := by
  have a := rep_mem θ (a_le 2 n)
  --> a : E_a 2 n ≤ rep (E_a 2) θ n ∧ rep (E_a 2) θ n ≤ E_a 2 (n + 1)
  have b (m n) (h : m ≤ n) : (E_A n)⁻¹ ≤ (E_A m)⁻¹ := by gcongr
  have := inv_le_one_of_one_le₀ (one_le_E_A (n + 1)); have := b 516 (n + 1)
  --> this✝ : (E_A (n + 1))⁻¹ ≤ 1;  this : 516 ≤ n + 1 → (E_A (n + 1))⁻¹ ≤ (E_A 516)⁻¹
  rw [sp, le_inv_comm₀, inv_le_comm₀]; grind [E_a]; /-> ⊢ 0 < max (E_A 516)⁻¹ (min 1 (-rep (E_a 2) θ n)) -/ all_goals cont

theorem int_qs (h : x < E_A 516) : ∫ s ~ iv (E_a 2 0) (E_a 2 517), (if x < sp s then c else 0) * qs Ψ (sp s) = ∫ a ~ Ψ.law, c * a.val / max x a.val := by
  ipull [qs]; rw [int_swap]; icongr a
  --> a : Act
  --> ⊢ (∫ x_1 ~ iv (E_a 2 0) (E_a 2 517), (if x < sp x_1 then c else 0) * if a.val < sp x_1 then a.val else 0) = c * a.val / max x a.val
  have h := max_lt h (lt_M a); have k : 1 ≤ max x a.val := by cont
  --> h : max x a.val < E_A 516
  simp only [ite_zero_mul_ite_zero, ← max_lt_iff]; generalize max x _ = z at *
  --> z : ℝ;  h : z < E_A 516;  k : 1 ≤ z
  --> ⊢ (∫ x ~ iv (E_a 2 0) (E_a 2 517), if z < sp x then c * a.val else 0) = c * a.val / z
  rw [int_ind (-z⁻¹) 0 (by simp; cont) fun s _ _ ↦ ?_]; simp; /-> ⊢ c * (z⁻¹ * a.val) = c * a.val / z -/ ring
  --> s : ℝ;  x✝¹ : s ≠ -z⁻¹;  x✝ : s ≠ 0  ⊢ E_a 2 0 < s ∧ s ≤ E_a 2 517 ∧ z < sp s ↔ -z⁻¹ < s ∧ s ≤ 0
  have := inv_strictAnti₀ (by cont) h; have := inv_le_one_of_one_le₀ k
  --> this✝ : (E_A 516)⁻¹ < z⁻¹;  this : z⁻¹ ≤ 1
  rw [sp, lt_inv_comm₀ (by cont) (by cont)]; simp [E_a]; /-> ⊢ -1 < s ∧ s ≤ 0 ∧ (E_A 516)⁻¹ < z⁻¹ ∧ (1 < z⁻¹ ∨ -s < z⁻¹) ↔ -z⁻¹ < s ∧ s ≤ 0 -/ grind

theorem int_qs_qs : ∫ s ~ iv (E_a 2 0) (E_a 2 517), qs Φ (sp s) * qs Ψ (sp s) = dot Φ Ψ := by
  ipull [qs.eq_1 Φ, dot_eq]; rw [int_swap]; icongr a; rw [int_qs (lt_M a)]; icongr b; /-> a b : Act  ⊢ a.val * b.val / max a.val b.val = min a.val b.val -/ rw [div_eq_iff (by cont), min_mul_max]
theorem int_tt : ∫ s ~ iv (E_a 0 0) (E_a 0 516), tail Φ s * tail Ψ s = dot Φ Ψ - 1 := by
  trans ∫ a ~ Φ.law, ∫ b ~ Ψ.law, ∫ s in 1..min a.val b.val, 1
  --> ⊢ … = ∫ a ~ Φ.law, ∫ b ~ Ψ.law, ∫ (s : ℝ) in 1..min a.val b.val, 1
  · ipull [tail, ite_zero_mul_ite_zero]; rw [← int_rot3]; icongr a b
    --> a b : Act
    --> ⊢ (∫ z ~ iv (E_a 0 0) (E_a 0 516), if z < a.val ∧ z < b.val then 1 else 0) = ∫ (s : ℝ) in 1..min a.val b.val, 1
    exact int_ind _ _ (by cont) (by simp [E_a]; /-> ⊢ ∀ (s : ℝ), ¬s = 1 → ¬s = min a.val b.val → 1 < s → (s ≤ E_A 516 ∧ s < a.val ∧ s < b.val ↔ s ≤ a.val ∧ s ≤ b.val) -/ grind [lt_M a])
  --> ⊢ ∫ a ~ Φ.law, ∫ b ~ Ψ.law, ∫ (s : ℝ) in 1..min a.val b.val, 1 = dot Φ Ψ - 1
  · simp; /-> ⊢ ∫ a ~ Φ.law, ∫ b ~ Ψ.law, min a.val b.val - 1 = dot Φ Ψ - 1 -/ isplit [dot_eq]

def KK (y p : ℝ) (b : Law Survey) (θ θ' : unitInterval) (Φ Ψ : Survey) : ℝ :=
  rsum 2 517 θ' fun s ↦ JJ θ Φ (fun c ↦ CC (gm y b c) p) (sp s) * qs Ψ (sp s)

@[fun_prop] theorem bk_gm : BK (gm y b) := by cont
@[fun_prop] theorem bm_KK {X} [MeasurableSpace X] {s s' θ θ' Φ Ψ} (_ : Measurable s) (_ : Measurable s') (_ : Measurable θ) (_ : Measurable θ') (_ : Measurable Φ) (_ : Measurable Ψ) :
    BM fun x : X ↦ KK y (cl (s x) * cl (s' x)) b (θ x) (θ' x) (Φ x) (Ψ x) := by cont

theorem int_KK (hy : NearY y) (_ : 0 ≤ p) : ∫ θ ~ unif, ∫ θ' ~ unif, KK y p b θ θ' Φ Ψ = y * ∫ l ~ acts y, ∫ Θ ~ b, BB l Θ Φ Ψ / (l.val + p * S Θ) := by
  isimp [KK, int_rsum]; rw [int_swap]; isimp [int_mul_const, int_JJ (sp_mem _), int_CC hy]
  --> ⊢ ∫ y_1 ~ iv (E_a 2 0) (E_a 2 517), (∫ l ~ acts y, ∫ Θ ~ b, ∫ a ~ Θ.law, y * l.val / (l.val + p * S Θ) * tail Φ (l.val / a.val / sp y_1)) * qs Ψ (sp y_1) = …
  ipull [tail, BB]; rw [← int_rot3]; icongr l Θ; rw [← int_rot3]; icongr a b
  --> l : Act;  Θ : Survey;  a b : Act
  --> ⊢ ∫ z ~ iv (E_a 2 0) (E_a 2 517), (y * l.val / (l.val + p * S Θ) * if l.val / a.val / sp z < b.val then 1 else 0) * qs Ψ (sp z) = ∫ x ~ Ψ.law, y * (min l.val (a.val * b.val * x.val) / (l.val + p * S Θ))
  simp only [mul_assoc (_ / _), int_const_mul (c := _ / _)]
  --> ⊢ y * l.val / (l.val + p * S Θ) * ∫ x ~ iv (E_a 2 0) (E_a 2 517), (if l.val / a.val / sp x < b.val then 1 else 0) * qs Ψ (sp x) = …
  isimp [div_lt_comm₀ (c := b.val)]
  --> ⊢ y * l.val / (l.val + p * S Θ) * ∫ x ~ iv (E_a 2 0) (E_a 2 517), (if l.val / a.val / b.val < sp x then 1 else 0) * qs Ψ (sp x) = …
  rw [int_qs ((lt_M l).trans_le' (by grw [← a.2, ← b.2]; simp))]; ipull; icongr c
  --> c : Act
  --> ⊢ y * l.val / (l.val + p * S Θ) * (c.val / max (l.val / a.val / b.val) c.val) = y * (min l.val (a.val * b.val * c.val) / (l.val + p * S Θ))
  rw [div_div]; generalize e : a.val * b.val = z; have : 0 < z := e ▸ by cont
  --> z : ℝ;  e : a.val * b.val = z
  --> ⊢ y * l.val / (l.val + p * S Θ) * (c.val / max (l.val / z) c.val) = y * (min l.val (z * c.val) / (l.val + p * S Θ))
  rw [← mul_div_cancel₀ l.val this.ne', ← mul_min_of_nonneg _ _ this.le, mul_div_cancel₀ _ this.ne',
    eq_div_of_mul_eq (by cont) (min_mul_max _ c.val)]; /-> ⊢ … = y * (z * (l.val / z * c.val / max (l.val / z) c.val) / (l.val + p * S Θ)) -/ field_simp

end AP.Ex
end
end

section -- E.Mom
/-! Bounds on `E f(S) Y² (Y/√S)^k` for completely monotone `f`. -/

open MeasureTheory Finset Numerics

noncomputable section
set_option maxHeartbeats 400000

namespace AP.Ex

variable {Θ : Survey} {b : Law Survey} {k : ℕ} {x z : ℝ} {f g : ℝ → ℝ}

def CM (f : ℝ → ℝ) : Prop := ∀ t ≥ 0, Gx.Cone 1 fun s ↦ Real.exp (-(t * s)) * f s

theorem cm_one : CM fun _ ↦ 1 := fun _ h ↦ (Gx.Cone.exp h).congr (by simp)
theorem CM.congr (h : CM f) (e : ∀ s ≥ 1, f s = g s) : CM g := fun t ht ↦ (h t ht).congr fun s hs ↦ by rw [e s hs]
theorem cm_sum {f : ℕ → ℝ → ℝ} (I) (c : ℕ → ℝ) (h : ∀ i, CM (f i)) (hc : ∀ i, 0 ≤ c i := by cont) : CM (∑ i ∈ I, c i * f i ·) := fun t ht ↦
  (Gx.Cone.sum (I := I) fun i _ ↦ (h i t ht).const_mul (hc i)).congr (by simp [mul_sum, mul_left_comm])
theorem CM.mul (h : CM f) (p : ℝ) (hx : 0 ≤ x) (hz : 0 ≤ z ∧ 0 < z + x := by cont) (hp : 0 < p := by cont) : CM fun s ↦ (1 / (z + x * s)) ^ p * f s := fun u hu ↦ by
  --> ⊢ Gx.Cone 1 fun s => Real.exp (-(u * s)) * (fun s => (1 / (z + x * s)) ^ p * f s) s
  have : Continuous fun Φ ↦ f (S Φ) := by simpa using (h 0 le_rfl).1
  have e (s) (h : 0 < s) : 0 < z + x * s := by obtain rfl | _ := hx.eq_or_lt; linarith; /-> h✝ : 0 < x -/ cont
  refine .mix (F := fun t s ↦ t ^ (p - 1) * Real.exp (-((z + x * s) * t)) * (Real.exp (-(u * s)) * f s / p.Gamma)) (fun t ht ↦
    ((h (u + t * x) (by cont)).const_mul (c := t ^ (p - 1) * (-(z * t)).exp / p.Gamma) (by cont)).congr fun s _ ↦ ?_) (fun s hs ↦ ?_) (.mul (by fun_prop) (by cont))
  --> t : ℝ;  ht : t > 0;  s : ℝ;  x✝ : 1 ≤ s
  --> ⊢ t ^ (p - 1) * Real.exp (-(z * t)) / Real.Gamma p * (Real.exp (-((u + t * x) * s)) * f s) = t ^ (p - 1) * Real.exp (-((z + x * s) * t)) * (Real.exp (-(u * s)) * f s / Real.Gamma p)
  · simp only [add_mul, neg_add, Real.exp_add]; /-> ⊢ … * (Real.exp (-(u * s)) * Real.exp (-(t * x * s)) * f s) = t ^ (p - 1) * (Real.exp (-(z * t)) * Real.exp (-(x * s * t))) * … -/ ring_nf
  --> s : ℝ;  hs : s > 0
  --> ⊢ Gx.HI (fun x_1 => x_1 ^ (p - 1) * Real.exp (-((z + x * s) * x_1)) * (Real.exp (-(u * s)) * f s / Real.Gamma p)) (Real.exp (-(u * s)) * …)
  have i := Real.integral_rpow_mul_exp_neg_mul_Ioi hp (e s hs)
  --> i : ∫ (t : ℝ) in Set.Ioi 0, t ^ (p - 1) * Real.exp (-((z + x * s) * t)) = (1 / (z + x * s)) ^ p * Real.Gamma p
  exact ⟨.mul_const (.of_integral_ne_zero (i.trans_ne (by cont))) _, by rw [int_mul_const, i]; /-> ⊢ (1 / (z + x * s)) ^ p * Real.Gamma p * … = Real.exp (-(u * s)) * … -/ field_simp⟩

theorem int_tail_deriv (h : ∀ s ≥ 1, HasDerivAt g (f s) s) (hf : BM f := by cont) :
    ∫ s ~ iv (E_a 0 0) (E_a 0 516), tail Θ s * f s = ∫ a ~ Θ.law, g a.val - g 1 := by
  ipull [tail, ite_mul, zero_mul, one_mul]; rw [int_swap]; icongr a
  --> a : Act  ⊢ (∫ x ~ iv (E_a 0 0) (E_a 0 516), if x < a.val then f x else 0) = g a.val - g 1
  rw [int_ind _ _ a.2 (by simp [E_a]; /-> ⊢ ∀ (s : ℝ), ¬s = 1 → ¬s = a.val → 1 < s → (s ≤ E_A 516 ∧ s < a.val ↔ s ≤ a.val) -/ grind [lt_M a])]
  --> ⊢ ∫ (s : ℝ) in 1..a.val, f s = g a.val - g 1
  exact intervalIntegral.integral_eq_sub_of_hasDerivAt (fun s k ↦ h s (Set.uIcc_of_le a.2 ▸ k).1) ⟨hf.integrable', hf.integrable'⟩

theorem le_dot (u Θ) : 2 * (E_pa u * (Y Θ - 1) - E_pc u * (S Θ - 1)) - E_ps u ≤ dot Θ Θ - 1 := by
  have : BM fun s ↦ 1 / (2 * √(max 1 s)) := ⟨by cont, _, fun s ↦ by grw [abs_of_pos (by cont), ← le_max_left]⟩
  have e := int_tail_deriv (Θ := Θ) (fun s h ↦ (((Real.hasDerivAt_sqrt (by cont)).const_mul (E_pa u)).fun_sub (hasDerivAt_const_mul (E_pc u))).congr_deriv
    (by rw [max_eq_right h])) (((BM.const (E_pa u)).mul this).sub (.const (E_pc u)))
  --> e : ∫ s ~ iv (E_a 0 0) (E_a 0 516), tail Θ s * (E_pa u * (1 / (2 * √(max 1 s))) - E_pc u) = ∫ a ~ Θ.law, E_pa u * √a.val - E_pc u * a.val - (E_pa u * √1 - E_pc u * 1)
  suffices ∫ θ ~ unif, rsum 0 516 θ (fun s ↦ 2 * (tail Θ s * (E_pa u * (1 / (2 * √(max 1 s))) - E_pc u)) - tail Θ s * tail Θ s) ≤ E_ps u by
    --> this : (∫ θ ~ unif, rsum 0 516 θ fun s => 2 * (tail Θ s * (E_pa u * (1 / (2 * √(max 1 s))) - E_pc u)) - tail Θ s * tail Θ s) ≤ E_ps u
    isplit [int_rsum, e, int_tt, Real.sqrt_one] at this; unfold Y S; /-> this : 2 * (((E_pa u * ∫ x ~ Θ.law, √x.val) - E_pc u * ∫ x ~ Θ.law, x.val) - (E_pa u * 1 - E_pc u * 1)) - (dot Θ Θ - 1) ≤ E_ps u  ⊢ 2 * (E_pa u * ((∫ a ~ Θ.law, √a.val) - 1) - E_pc u * ((∫ a ~ Θ.law, a.val) - 1)) - E_ps u ≤ dot Θ Θ - 1 -/ linarith
  refine int_le_const fun θ ↦ sum_le_sum fun m _ ↦ mul_le_mul_of_nonneg_left ?_ (E_p_nonneg 0 m)
  --> θ : ↑unitInterval;  m : ℕ;  x✝ : m ∈ range 516
  --> ⊢ (fun s => …) (rep (E_a 0) θ m) ≤ E_hub (E_pa u * E_sq m - E_pc u)
  dsimp only; grw [← le_max_of_le_right (a := E_A m) (rep_mem θ (a_le 0 m)).1, ← E_sq]
  --> ⊢ 2 * (tail Θ (rep (E_a 0) θ m) * (E_pa u * E_sq m - E_pc u)) - tail Θ (rep (E_a 0) θ m) * tail Θ (rep (E_a 0) θ m) ≤ E_hub (E_pa u * E_sq m - E_pc u)
  have v0 := tail_nonneg Θ (rep (E_a 0) θ m); have v1 := tail_le_one Θ (rep (E_a 0) θ m)
  --> v0 : 0 ≤ tail Θ (rep (E_a 0) θ m);  v1 : tail Θ (rep (E_a 0) θ m) ≤ 1
  generalize tail .. = v, _ - E_pc u = w at v0 v1 ⊢; unfold E_hub; /-> v w : ℝ;  v0 : 0 ≤ v;  v1 : v ≤ 1  ⊢ 2 * (v * w) - v * v ≤ if w < 0 then 0 else if w < 1 then w * w else 2 * w - 1 -/ split_ifs <;> nlinarith only [v0, v1, sq_nonneg (v - w), ‹_›]

theorem mom_le (h : Facts) (hk : k < 8) (Θ) :
    Y Θ ^ 2 * (Y Θ / √(S Θ)) ^ k ≤ E_ma k 0 (S Θ) + E_ma k 1 (S Θ) * (Y Θ - 1) + E_ma k 2 (S Θ) * (dot Θ Θ - 1) := by
  have e (n) : E_Y (2 * n) = √(E_A n) := by isimp [E_Y, two_mul, A_add, Real.sqrt_mul_self]
  obtain ⟨n, hn, s0, s1⟩ := exists_cell E_A 516 (A_zero ▸ one_le_S Θ) (lt_M ⟨_, one_le_S Θ, S_le Θ⟩)
  --> n : ℕ;  hn : n < 516;  s0 : E_A n ≤ { val := S Θ, one_le := ⋯, le_max := ⋯ }.val
  --> s1 : { val := S Θ, one_le := ⋯, le_max := ⋯ }.val < E_A (n + 1)
  obtain ⟨i, hi, y0, y1⟩ := exists_cell (x := Y Θ) E_Y (2 * (n + 1)) (by simp [E_Y, one_le_Y]) (by grw [e, Y_le_sqrt]; /-> ⊢ √(S Θ) < √(E_A (n + 1)) -/ gcongr)
  --> i : ℕ;  hi : i < 2 * (n + 1);  y0 : E_Y i ≤ Y Θ;  y1 : Y Θ < E_Y (i + 1)
  have a (q) : E_mA k q n ≤ E_ma k q (S Θ) := by unfold E_mA E_ma; /-> ⊢ ∑ i ∈ range 12, Real.exp (E_la k q i) * Real.exp (-(↑i * Real.exp (0.55 * ↑i - 7.4) * E_A (n + 1))) ≤ ∑ i ∈ range 12, Real.exp (E_la k q i) * Real.exp (-(↑i * Real.exp (0.55 * ↑i - 7.4) * S Θ)) -/ gcongr
  refine le_trans ?_ (((facts_E_MomNum h).1 n hn i hi k hk).trans ?_)
  --> ⊢ Y Θ ^ 2 * (Y Θ / √(S Θ)) ^ k ≤ E_Y (i + 1) ^ 2 * min 1 (E_Y (i + 1) / E_Y (2 * n)) ^ k
  · gcongr; /-> ⊢ Y Θ / √(S Θ) ≤ min 1 (E_Y (i + 1) / E_Y (2 * n)) -/ exact le_min (div_le_one_of_le₀ (Y_le_sqrt Θ) (by cont)) (by rw [e]; /-> ⊢ Y Θ / √(S Θ) ≤ E_Y (i + 1) / √(E_A n) -/ gcongr)
  --> ⊢ E_mA k 0 n + E_mA k 1 n * (E_Y i - 1) + E_mA k 2 n * E_Q n i ≤ …
  grw [y0, show E_Q n i ≤ dot Θ Θ - 1 from max_le (by cont) (by grw [y0, ← s1, le_dot]), a, a, a] <;> cont

theorem int_mom (h : Facts) (hb : Good b) (hf : CM f) (k) : ∫ Θ ~ b, f (S Θ) * (Y Θ ^ 2 * (Y Θ / √(S Θ)) ^ k) ≤ Gx.qd (E_mw (min k 7)) f := by
  have c : Gx.Cone 1 f := by simpa using hf 0 le_rfl
  have := c.1.bm; have := c.nonneg
  --> this✝ : BM fun Φ => f (S Φ);  this : ∀ (Φ : Survey), 0 ≤ f (S Φ)
  have e (Θ) := pow_le_pow_of_le_one (by cont) (div_le_one_of_le₀ (Y_le_sqrt Θ) (by cont)) (min_le_left k 7)
  --> e : ∀ (Θ : Survey), (Y Θ / √(S Θ)) ^ k ≤ (Y Θ / √(S Θ)) ^ min k 7
  grw [e, mom_le h (by omega)]; generalize min k 7 = k
  --> e : ∀ (Θ : Survey), (Y Θ / √(S Θ)) ^ k✝ ≤ (Y Θ / √(S Θ)) ^ min k✝ 7
  --> ⊢ ∫ Θ ~ b, f (S Θ) * (E_ma k 0 (S Θ) + E_ma k 1 (S Θ) * (Y Θ - 1) + E_ma k 2 (S Θ) * (dot Θ Θ - 1)) ≤ Gx.qd (E_mw k) f
  have c (q) : Gx.Cone 1 fun s ↦ E_ma k q s * f s := by simp only [E_ma, sum_mul, mul_assoc (Real.exp _)]; /-> ⊢ Gx.Cone 1 fun s => ∑ x ∈ range 12, Real.exp (E_la k q x) * (Real.exp (-(↑x * Real.exp (0.55 * ↑x - 7.4) * s)) * f s) -/ exact .sum fun i _ ↦ (hf _ (by cont)).const_mul (by cont)
  have a := add_le_add_three (hb.weight_le h (c 0) 0) (sub_le_sub (hb.weight_le h (c 1) 1) (neg_le_of_abs_le (hb.cone h (c 1)).scalar)) (hb.weight_le h (c 2) 2)
  simp [Gx.qd, E_mw, sum_range_succ _ 2, sum_range_succ _ 1, add_mul, sub_mul, sum_add_distrib, mul_assoc, Gx.weight, mul_add, mul_left_comm (f _)] at a ⊢
  isplit [mul_sub_one _ (Y _), mul_sub (E_ma ..), mul_comm (f _) (E_ma ..)]; linarith

end AP.Ex
end
end

section -- E.One
/-! Sector 1. -/

open MeasureTheory Finset Numerics

noncomputable section
set_option maxHeartbeats 400000

namespace AP.Ex

variable {b : Law Survey} {y w s : ℝ} {γ : Law (Act × Survey)} {Γ : ℕ → Law (Act × Survey)} {I : Finset ℕ} {c f d : ℕ → ℝ}

theorem CC_zero : CC 0 s = 0 := int_zero_law
theorem CC_wt (h : 0 ≤ w) : CC (wt (fun _ ↦ w) γ) s = w * CC γ s := by ipush [CC, int_const_mul]
theorem CC_sum (h : 0 ≤ s) : CC (∑ k ∈ I, Γ k) s = ∑ k ∈ I, CC (Γ k) s := int_sum_law
theorem CV_zero : CV 0 c f d s = 0 := by simp [CV, CC_zero]
theorem CV_wt (h : 0 ≤ w) : CV (wt (fun _ ↦ w) γ) c f d s = w * CV γ c f d s := by simp only [CV, CC_wt h, mul_sum, mul_left_comm w]
theorem CV_sum (h : 0 ≤ s) : CV (∑ k ∈ I, Γ k) c f E_d s = ∑ k ∈ I, CV (Γ k) c f E_d s := by isimp [CV, CC_sum, mul_sum, sum_comm (s := I)]
theorem CV_mul : CV γ c (w * f ·) d s = w * CV γ c f d s := by simp only [CV, mul_sum, mul_assoc]
theorem CV_sum' {f : ℕ → ℕ → ℝ} : CV γ c (∑ k ∈ I, f k ·) d s = ∑ k ∈ I, CV γ c (f k) d s := by simp only [CV, sum_mul, sum_comm (s := I)]

/-- A survey with its `S` replaced by any number. The flag chooses one of two representations. -/
abbrev Gen := Bool × ℝ × Survey
def fl (o : Bool) (x : Gen) : ℝ := if x.1 = o then 1 else 0
abbrev KS (r : ℕ) (o : Bool) (x z : Gen) : ℝ := fl o x * fl o z * Ker 0 (mw (E_c r)) (cl x.2.1) (cl z.2.1)

variable (h : Facts) (hy : NearY y) (hb : Good b)
include h hy hb

theorem one_fin (θ θ') : Dom (fun x z ↦ fl false x * fl true z * KK y (cl x.2.1 * cl z.2.1) b θ θ' x.2.2 z.2.2 + fl false z * fl true x * KK y (cl z.2.1 * cl x.2.1) b θ θ' z.2.2 x.2.2) fun x z ↦
    KS 1 false x z + KS 0 false x z * rsum 0 516 θ (fun s ↦ tail x.2.2 s * tail z.2.2 s) + KS 2 true x z * rsum 2 517 θ' fun s ↦ qs x.2.2 (sp s) * qs z.2.2 (sp s) := by
  obtain ⟨t, e⟩ : ∃ t : ℕ → ℝ, ∀ z, sp (rep (E_a 2) θ' z) = t z := ⟨_, fun _ ↦ rfl⟩
  have t0 (z) : 0 ≤ t z := e z ▸ by cont
  have ht {z} (h : z ∈ range 517) := e z ▸ sp_rep θ' (mem_range.1 h)
  --> ht : ∀ {z : ℕ}, z ∈ range 517 → E_A z ≤ t z ∧ t z ≤ E_A (z + 1)
  have hs (x) : E_A x ≤ rep (E_a 0) θ x := (rep_mem θ (a_le 0 x)).1
  have hc (x) : E_A x / E_A 516 ≤ rep (E_a 1) θ x := (rep_mem θ (a_le 1 x)).1
  simp only [KK, JJ, rsum, e, mul_ite, mul_zero]; clear e
  generalize rep (E_a 0) θ = s at *; generalize rep (E_a 1) θ = c at *
  --> s : ℕ → ℝ;  hs : ∀ (x : ℕ), E_A x ≤ s x;  c : ℕ → ℝ;  hc : ∀ (x : ℕ), E_A x / E_A 516 ≤ c x  ⊢ (long)
  have hw (k) {z} (h : z ∈ range 517) : (if c k < t z then E_p 1 k else 0) ≤ E_pe k z := by
    split_ifs with l; swap; /-> l : ¬c k < t z  ⊢ 0 ≤ E_pe k z -/ cont
    --> l : c k < t z  ⊢ E_p 1 k ≤ E_pe k z
    refine (if_pos (not_lt.1 fun e ↦ l.not_ge ?_)).ge
    --> e : 516 + z < k  ⊢ t z ≤ c k
    grw [(ht h).2, ← hc, le_div_iff₀' (by cont), ← A_add]; /-> ⊢ E_A (516 + (z + 1)) ≤ E_A k -/ exact A_mono e
  let Γ (x : Option (Fin 516)) (z : Fin 517) := x.elim (∑ k ∈ range 1032, wt (fun _ ↦ if c k < t z then E_p 1 k else 0) (gm y b (c k)))
    fun x ↦ wt (fun _ ↦ t z) (gm y b (s x * t z))
  refine (lax_fin (Sum.elim (fun x ↦ Sum.elim 0 (Γ x)) fun z ↦ Sum.elim (Γ · z) 0) (Sum.elim (·.elim 1 (E_p 0 ·)) (E_p 2 ·))
    (fun x ↦ E_c (x.elim (·.elim 1 0) 2)) (fun x ↦ E_f (x.elim 0 1) (x.elim (·.elim 516 Fin.val) Fin.val)) E_d
    (·.2.1) (Sum.elim (·.elim (fl false) fun x Φ ↦ fl false Φ * tail Φ.2.2 (s x)) fun z Φ ↦ fl true Φ * qs Φ.2.2 (t z)) (facts_E_OneNum h).2.1 (by rintro (_ | _) (_ | _) <;> simp only [Sum.elim_inl, Sum.elim_inr, Pi.ofNat_apply])
    (by rintro ((_ | _) | _) <;> simp [p_pos] <;> cont) fun n hn x ↦ ?_).congr (fun Φ Ψ ↦ ?_) fun Φ Ψ ↦ ?_
  --> n : ℕ;  hn : n < 205;  x : Option (Fin 516) ⊕ Fin 517  ⊢ (long)
  have R := (facts_E_OneNum h).1 n hn; simp only [Pre_eq] at R; have r (u x c hc ok) := row_le h hy hb u n x hn c hc ok; unfold E_V at r
  --> R : 1.0024 * E_Row 2 n 0 ≤ E_test 0 n 516 ∧ (∀ x < 516, 1.0024 * E_Row 0 n x ≤ E_test 0 n x) ∧ ∀ x < 517, 1.0024 * (∑ k ∈ range 1032, E_pe k x * E_Row3 n k + E_A (x + 1) * E_Row 1 n x) ≤ E_test 1 n x
  --> r : ∀ (u x : ℕ) (c : ℕ → ℝ), (∀ k ∈ range (E_n u), E_A x * E_A k / E_A (E_o u) ≤ c k) → (u = 2 → x = 0) → ∑ k ∈ range (E_n u), CV (gm y b (c k)) (E_c (E_r u)) (fun p => if u = 0 then E_p 2 k * E_A (k + 1) * E_f 1 k p else if u = 1 then E_p 0 k * E_f 0 k p else if u = 2 then ∑ x ∈ range 517, E_p 2 x * E_pe k x * E_f 1 x p else 0.125 * E_f 0 516 p) E_d (E_A (4 * n) / 32) ≤ E_Row u n x
  --> ⊢ (long)
  obtain (_ | x) | z := x
  all_goals isimp [Γ, Fintype.sum_sum_type, Fintype.sum_option, Sum.elim_inl, Sum.elim_inr, Option.elim, Pi.ofNat_apply, Pi.zero_apply, Pi.one_apply, CC_zero, CC_wt,
    CC_sum, CV_zero, CV_wt, CV_sum, mul_zero, sum_const_zero, add_zero, zero_add, one_mul]
  --> ⊢ 1.0024 * ∑ a₂, E_p 2 ↑a₂ * ∑ x ∈ range 1032, (if c x < t ↑a₂ then E_p 1 x else 0) * CV (gm y b (c x)) (E_c 2) (E_f 1 ↑a₂) E_d (E_A (4 * n) / 32) ≤ ∑ i ∈ range 4, E_f 0 516 i / (E_A (4 * n) / 32 + E_d i)
  · refine le_trans ?_ R.1
    --> ⊢ … ≤ 1.0024 * E_Row 2 n 0
    grw [← r 2 0 c (by simp [E_o, hc]) (by simp)]
    --> ⊢ … ≤ 1.0024 * ∑ k ∈ range (E_n 2), CV (gm y b (c k)) (E_c (E_r 2)) (fun p => if 2 = 0 then E_p 2 k * E_A (k + 1) * E_f 1 k p else if 2 = 1 then E_p 0 k * E_f 0 k p else if 2 = 2 then ∑ x ∈ range 517, E_p 2 x * E_pe k x * E_f 1 x p else 0.125 * E_f 0 516 p) E_d (E_A (4 * n) / 32)
    simp [-ite_mul, E_n, E_r, CV_sum', CV_mul]; rw [sum_comm, sum_range]; simp only [mul_sum (range _), mul_assoc]; gcongr with z; /-> z : Fin 517;  a✝¹ : z ∈ univ;  i : ℕ;  a✝ : i ∈ range 1032  ⊢ (if c i < t ↑z then E_p 1 i else 0) ≤ E_pe i ↑z -/ exact hw _ (mem_range.2 z.2)
  --> x : Fin 516
  --> ⊢ 1.0024 * ∑ a₂, E_p 2 ↑a₂ * (t ↑a₂ * CV (gm y b (s ↑x * t ↑a₂)) (E_c 2) (E_f 1 ↑a₂) E_d (E_A (4 * n) / 32)) ≤ ∑ i ∈ range 4, E_f 0 (↑x) i / (E_A (4 * n) / 32 + E_d i)
  · refine le_trans ?_ (R.2.1 x x.2)
    --> ⊢ … ≤ 1.0024 * E_Row 0 n ↑x
    grw [← r 0 x (s x * t ·) (fun z hz ↦ by grw [← hs, ← (ht hz).1]; simp [E_o]) (by simp)]
    --> ⊢ … ≤ 1.0024 * ∑ k ∈ range (E_n 0), CV (gm y b (s ↑x * t k)) (E_c (E_r 0)) (fun p => if 0 = 0 then E_p 2 k * E_A (k + 1) * E_f 1 k p else if 0 = 1 then E_p 0 k * E_f 0 k p else if 0 = 2 then ∑ x ∈ range 517, E_p 2 x * E_pe k x * E_f 1 x p else 0.125 * E_f 0 516 p) E_d (E_A (4 * n) / 32)
    simp [E_n, E_r, CV_mul]; simp only [sum_range, mul_assoc]; gcongr; /-> a₂ : Fin 517;  a✝ : a₂ ∈ univ  ⊢ t ↑a₂ ≤ E_A (↑a₂ + 1) -/ exact (ht (by simp)).2
  --> z : Fin 517
  --> ⊢ 1.0024 * (∑ x ∈ range 1032, (if c x < t ↑z then E_p 1 x else 0) * CV (gm y b (c x)) (E_c 1) (E_f 0 516) E_d (E_A (4 * n) / 32) + ∑ x, E_p 0 ↑x * (t ↑z * CV (gm y b (s ↑x * t ↑z)) (E_c 0) (E_f 0 ↑x) E_d (E_A (4 * n) / 32))) ≤ ∑ i ∈ range 4, E_f 1 (↑z) i / (E_A (4 * n) / 32 + E_d i)
  · refine le_trans ?_ (R.2.2 z z.2)
    --> ⊢ … ≤ 1.0024 * (∑ k ∈ range 1032, E_pe k ↑z * E_Row3 n k + E_A (↑z + 1) * E_Row 1 n ↑z)
    have ht := ht (mem_range.2 z.2)
    --> ht : E_A ↑z ≤ t ↑z ∧ t ↑z ≤ E_A (↑z + 1)
    gcongr _ * (∑ k ∈ _, ?_ * ?_ + ?_) with k
    --> k : ℕ;  a✝ : k ∈ range 1032  ⊢ (if c k < t ↑z then E_p 1 k else 0) ≤ E_pe k ↑z
    · exact hw _ (by simp)
    --> k : ℕ;  a✝ : k ∈ range 1032
    --> ⊢ CV (gm y b (c k)) (E_c 1) (E_f 0 516) E_d (E_A (4 * n) / 32) ≤ E_Row3 n k
    · grw [E_Row3, ← r 3 k (fun _ ↦ c k) (fun i hi ↦ by grw [← hc, mem_range_succ_iff (b := 7) |>.1 hi, ← mul_div_mul_right (E_A k) _ (E_A_pos 7).ne', ← A_add 516]; rfl) (by simp)]
      --> ⊢ … ≤ ∑ k_1 ∈ range (E_n 3), CV (gm y b (c k)) (E_c (E_r 3)) (fun p => if 3 = 0 then E_p 2 k_1 * E_A (k_1 + 1) * E_f 1 k_1 p else if 3 = 1 then E_p 0 k_1 * E_f 0 k_1 p else if 3 = 2 then ∑ x ∈ range 517, E_p 2 x * E_pe k_1 x * E_f 1 x p else 0.125 * E_f 0 516 p) E_d (E_A (4 * n) / 32)
      norm_num [E_n, E_r, CV_mul, ← mul_assoc]
    --> ⊢ … ≤ E_A (↑z + 1) * E_Row 1 n ↑z
    grw [← r 1 z (s · * t z) (fun z hz ↦ by grw [← hs, ← ht.1]; simp [E_o, mul_comm]) (by simp), ← ht.2]
    --> ⊢ … ≤ t ↑z * ∑ k ∈ range (E_n 1), CV (gm y b (s k * t ↑z)) (E_c (E_r 1)) (fun p => if 1 = 0 then E_p 2 k * E_A (k + 1) * E_f 1 k p else if 1 = 1 then E_p 0 k * E_f 0 k p else if 1 = 2 then ∑ x ∈ range 517, E_p 2 x * E_pe k x * E_f 1 x p else 0.125 * E_f 0 516 p) E_d (E_A (4 * n) / 32)
    simp [E_n, E_r, CV_mul, sum_range, mul_sum, mul_left_comm]
  --> Φ Ψ : Gen  ⊢ (long)
  · rw [sum_comm, ← sum_add_distrib, mul_comm (cl Ψ.2.1)]
    simp only [sum_range, mul_add, add_mul, mul_sum, sum_mul, ite_mul, mul_ite]; congr! 4 <;> ring_nf
  --> Φ Ψ : Gen  ⊢ (long)
  · simp only [sum_range, mul_sum, KS]; congr 1; congr 1; ring; /-> ⊢ ∑ x, Ker 0 (mw (E_c 0)) (cl Φ.2.1) (cl Ψ.2.1) * (E_p 0 ↑x * (fl false Φ * tail Φ.2.2 (s ↑x) * (fl false Ψ * tail Ψ.2.2 (s ↑x)))) = ∑ i, fl false Φ * fl false Ψ * Ker 0 (mw (E_c 0)) (cl Φ.2.1) (cl Ψ.2.1) * (E_p 0 ↑i * (tail Φ.2.2 (s ↑i) * tail Ψ.2.2 (s ↑i))) -/ all_goals exact sum_congr rfl fun _ _ ↦ by ring

theorem one : Dom (fun x z ↦ y * (fl false x * fl true z + fl true x * fl false z) * ∫ l ~ acts y, ∫ Θ ~ b, BB l Θ x.2.2 z.2.2 / (l.val + cl x.2.1 * cl z.2.1 * S Θ)) fun x z ↦
    KS 1 false x z + KS 0 false x z * (dot x.2.2 z.2.2 - 1) + KS 2 true x z * dot x.2.2 z.2.2 := by
  refine (Dom.int unif fun θ ↦ Dom.int unif (one_fin h hy hb θ)).congr (fun x z ↦ ?_) fun x z ↦ ?_
  --> x z : Gen
  --> ⊢ ∫ t ~ unif, ∫ t_1 ~ unif, fl false x * fl true z * KK y (cl x.2.1 * cl z.2.1) b t t_1 x.2.2 z.2.2 + fl false z * fl true x * KK y (cl z.2.1 * cl x.2.1) b t t_1 z.2.2 x.2.2 = …
  · isplit [int_KK hy, BB_comm' _ _ z.2.2, mul_comm (cl z.2.1)]; /-> ⊢ fl false x * fl true z * (y * …) + fl false z * fl true x * (y * ∫ l ~ acts y, ∫ Θ ~ b, BB l Θ x.2.2 z.2.2 / (l.val + cl x.2.1 * cl z.2.1 * S Θ)) = y * (fl false x * fl true z + fl true x * fl false z) * ∫ l ~ acts y, ∫ Θ ~ b, BB l Θ x.2.2 z.2.2 / (l.val + cl x.2.1 * cl z.2.1 * S Θ) -/ ring
  --> x z : Gen
  --> ⊢ (∫ t ~ unif, ∫ t_1 ~ unif, (KS 1 false x z + KS 0 false x z * rsum 0 516 t fun s => tail x.2.2 s * tail z.2.2 s) + KS 2 true x z * rsum 2 517 t_1 fun s => qs x.2.2 (sp s) * qs z.2.2 (sp s)) = …
  · isplit [int_rsum, int_qs_qs, int_tt]

end AP.Ex
end
end

section -- E.Zero
/-! Sector 0. -/

open MeasureTheory Finset Numerics

noncomputable section
set_option maxHeartbeats 400000

namespace AP.Ex

variable {k n s : ℕ} {a c d t v y z : ℝ} {b : Law Survey} {f : ℝ → ℝ}

def ccell (t : ℝ) : ℕ := tcell t / 4
theorem ccell_spec (t) : ccell t < 576 ∧ E_t (4 * ccell t) ≤ |t| ∧ (ccell t < 575 → |t| ≤ E_t (4 * ccell t + 4)) := by
  have ⟨a, b, c⟩ := tcell_spec t; unfold ccell
  --> a : tcell t ≤ 2300;  b : E_t (tcell t) ≤ |t|;  c : tcell t < 2300 → |t| < E_t (tcell t + 1)
  --> ⊢ tcell t / 4 < 576 ∧ E_t (4 * (tcell t / 4)) ≤ |t| ∧ (tcell t / 4 < 575 → |t| ≤ E_t (4 * (tcell t / 4) + 4))
  exact ⟨by omega, (t_mono (by omega)).trans b, fun h ↦ (c (by omega)).le.trans (t_mono (by omega))⟩
theorem ccell_exp (h : ccell t % 575 ≠ 0) : ∃ v : ℝ, |t| = v.exp ∧ ccell t / 25 - 18 ≤ v ∧ v ≤ ccell t / 25 - 17.96 := by
  have ⟨a, b, c⟩ := ccell_spec t; specialize c (by omega); rw [t_eq (by omega)] at b c
  --> a : ccell t < 576;  b : Real.exp (↑(4 * ccell t) / 100 - 18) ≤ |t|
  --> c : |t| ≤ Real.exp (↑(4 * ccell t + 4) / 100 - 18)
  have e := (Real.exp_log ((Real.exp_pos _).trans_le b)).symm
  --> e : |t| = Real.exp (Real.log |t|)
  rw [e, Real.exp_le_exp] at b c; push_cast at b c; /-> b : 4 * ↑(ccell t) / 100 - 18 ≤ Real.log |t|;  c : Real.log |t| ≤ (4 * ↑(ccell t) + 4) / 100 - 18 -/ exact ⟨_, e, by linarith, by linarith⟩
theorem bm_ccell (M : ℕ → ℕ → ℝ) : BM fun p : ℝ × ℝ ↦ M (ccell p.1) (ccell p.2) :=
  .of_compact (φ := ↿M) (u := fun p : ℝ × ℝ ↦ (ccell p.1, ccell p.2)) (Set.finite_Iic (576, 576)).isCompact continuous_of_discreteTopology.continuousOn
    (by cont) fun _ ↦ Prod.mk_le_mk.2 ⟨(ccell_spec _).1.le, (ccell_spec _).1.le⟩

theorem le_len : ∫ t ~ g0, (if ccell t = n then 1 else 0) ≤ E_len n := by
  unfold E_len; split_ifs with h
  --> h : n < 575  ⊢ (∫ t ~ g0, if ccell t = n then 1 else 0) ≤ |E_t (4 * n + 4) - E_t (4 * n)|
  · grw [← le_abs_self, ← Real.volume_real_Icc_of_le (t_mono (by simp)), ← integral_indicator_one measurableSet_Icc, int_gam, ← integral_indicator measurableSet_Ioi]
    --> ⊢ ∫ (x : ℝ), (Set.Ioi 0).indicator (fun t => t ^ ↑↑0 * Real.exp (-(1 / 32 * t)) / Real.Gamma (↑↑0 + 1) * if ccell t = n then 1 else 0) x ≤ ∫ (x : ℝ), (Set.Icc (E_t (4 * n)) (E_t (4 * n + 4))).indicator 1 x
    refine integral_mono_of_nonneg (.of_forall (Set.indicator_nonneg fun t (_ : 0 < t) ↦ by cont))
      (continuous_const.integrableOn_Icc.integrable_indicator measurableSet_Icc) (.of_forall fun t ↦ ?_)
    --> t : ℝ  ⊢ (Set.Ioi 0).indicator … t ≤ … 1 t
    have := ccell_spec t; have := @Real.exp_le_one_iff (-(32⁻¹ * t))
    --> this✝ : ccell t < 576 ∧ E_t (4 * ccell t) ≤ |t| ∧ (ccell t < 575 → |t| ≤ E_t (4 * ccell t + 4))
    --> this : Real.exp (-(32⁻¹ * t)) ≤ 1 ↔ -(32⁻¹ * t) ≤ 0
    simp [Set.indicator]; /-> ⊢ (if 0 < t then if ccell t = n then Real.exp (-(32⁻¹ * t)) else 0 else 0) ≤ if E_t (4 * n) ≤ t ∧ t ≤ E_t (4 * n + 4) then 1 else 0 -/ grind
  --> h : ¬n < 575  ⊢ (∫ t ~ g0, if ccell t = n then 1 else 0) ≤ 32
  · exact (int_mono fun _ ↦ by split_ifs <;> simp).trans ((gam_en le_rfl).le.trans (by simp))

theorem cell_form {M : ℕ → ℕ → ℝ} {D : ℕ → ℝ} (h : psd 576 fun i j ↦ ite (i = j) (D i) 0 - M i j) (hf : BM f) (D0 : ∀ i, 0 ≤ D i := by cont) :
    ∫ t ~ g0, ∫ t' ~ g0, M (ccell t) (ccell t') * (f t * f t') ≤ ∫ t ~ g0, D (ccell t) * E_len (ccell t) * (f t * f t) := by
  have e (g : ℕ → ℝ → ℝ) (h : ∀ i, BM (g i)) : ∫ t ~ g0, g (ccell t) t = ∑ i ∈ range 576, ∫ t ~ wt (fun t ↦ if ccell t = i then 1 else 0) g0, g i t := by
    ipush; ipull; /-> ⊢ ∫ t ~ g0, g (ccell t) t = ∫ x ~ g0, ∑ i ∈ range 576, (if ccell x = i then 1 else 0) * g i x -/ simp [ccell_spec]
  rw [e (fun i t ↦ D i * E_len i * (f t * f t)) (by cont), int_congr fun t ↦ e (fun j t' ↦ M (ccell t) j * (f t * f t')) (by cont),
    e (fun i t ↦ ∑ j ∈ range 576, ∫ t' ~ wt (fun t ↦ if ccell t = j then 1 else 0) g0, M i j * (f t * f t')) (by cont)]
  --> ⊢ ∑ i ∈ range 576, ∫ t ~ wt (fun t => if ccell t = i then 1 else 0) g0, ∑ j ∈ range 576, ∫ t' ~ wt (fun t => if ccell t = j then 1 else 0) g0, M i j * (f t * f t') ≤ ∑ i ∈ range 576, ∫ t ~ wt (fun t => if ccell t = i then 1 else 0) g0, D i * E_len i * (f t * f t)
  have := h fun i ↦ ∫ t ~ wt (fun t ↦ if ccell t = i then 1 else 0) g0, f t
  --> this : 0 ≤ ∑ i ∈ range 576, ∑ j ∈ range 576, (∫ t ~ wt (fun t => if ccell t = i then 1 else 0) g0, f t) * (fun i j => (if i = j then D i else 0) - M i j) i j * ∫ t ~ wt (fun t => if ccell t = j then 1 else 0) g0, f t
  simp +contextual [-mem_range, mul_sub, sub_mul] at this
  --> this : ∑ x ∈ range 576, ∑ x_1 ∈ range 576, (∫ t ~ wt (fun t => if ccell t = x then 1 else 0) g0, f t) * M x x_1 * ∫ t ~ wt (fun t => if ccell t = x_1 then 1 else 0) g0, f t ≤ ∑ x ∈ range 576, (∫ t ~ wt (fun t => if ccell t = x then 1 else 0) g0, f t) * D x * ∫ t ~ wt (fun t => if ccell t = x then 1 else 0) g0, f t
  isplit; refine (this.trans_eq' (by congr! 2; ring)).trans ?_; gcongr 1 with i
  --> i : ℕ;  a✝ : i ∈ range 576
  --> ⊢ (∫ t ~ …, f t) * D i * ∫ t ~ …, f t ≤ D i * E_len i * ∫ x ~ wt (fun t => if ccell t = i then 1 else 0) g0, f x * f x
  grw [← le_len, ← tot_wt (μ := g0), tot]; swap; /-> ⊢ 0 ≤ ∫ x ~ wt (fun t => if ccell t = i then 1 else 0) g0, f x * f x -/ cont
  --> ⊢ … ≤ (D i * ∫ x ~ …, 1) * ∫ x ~ wt (fun t => if ccell t = i then 1 else 0) g0, f x * f x
  linear_combination D i * int_cs (μ := wt (fun t ↦ if ccell t = i then 1 else 0) g0) (k := f) (f := fun _ ↦ 1) (g := fun t ↦ f t * f t) (by simp [sq])

def maj (s : ℕ) (a : ℝ) : ℝ := ∑ p ∈ range 47, E_zc s p * (-(|E_zr p| / a.exp)).exp

variable (h : Facts)
include h

theorem J_cell (a : E_z n ≤ z) (b : z ≤ E_z (n + 1)) : |J 0 z - E_J n| ≤ E_Je n := by
  unfold E_J E_Je; split_ifs with k
  --> k : n < 20750
  --> ⊢ |J 0 z - E_jp 0 (E_z n)| ≤ √(1 / max 1 (E_z n)) * (E_z (n + 1) - E_z n) + E_je (E_z n)
  · grw [abs_sub_le _ (J 0 (E_z n)), J_lip (by cont) a, J_taylor 0 (by cont), b]
  --> k : ¬n < 20750  ⊢ |J 0 z - 0| ≤ 0.16
  have e (v n) : J v (E_z n) ^ 2 ≤ (|E_jp v (E_z n)| + E_je (E_z n)) ^ 2 := by grw [← J_taylor v (by cont), ← abs_add_le]; /-> ⊢ J v (E_z n) ^ 2 ≤ |E_jp v (E_z n) + (J v (E_z n) - E_jp v (E_z n))| ^ 2 -/ simp
  refine abs_le_of_sq_le_sq ?_ (by cont)
  --> ⊢ (J 0 z - 0) ^ 2 ≤ 0.16 ^ 2
  grw [← (facts_E_ZeroNum h).1, ← e, ← e, sub_zero]
  --> ⊢ J 0 z ^ 2 ≤ J 0 (E_z 20750) ^ 2 + E_z 20750 * J 1 (E_z 20750) ^ 2
  exact le_of_add_le_of_nonneg_left (J_anti 0 (a.trans' (by unfold E_z; gcongr; omega))) (by cont)

theorem le_maj (a c d : ℝ) (k : -36.2 ≤ a ∧ a < 22.8 ∧ a ≤ c ∧ c ≤ a + 0.082 ∧ a - c ≤ d ∧ d ≤ a - c + 0.00058) :
    d.exp * (1 - J 0 c.exp) ≤ maj 0 a ∧ -(d.exp * (1 - J 0 c.exp)) ≤ maj 1 a := by
  obtain ⟨n, hn, a0, a1⟩ := exists_cell (x := a) (· / 500 - 36.2) 29500 (by simp [k]) (by push_cast; /-> ⊢ a < 29500 / 500 - 36.2 -/ linarith)
  --> n : ℕ;  hn : n < 29500;  a0 : ↑n / 500 - 36.2 ≤ a;  a1 : a < ↑(n + 1) / 500 - 36.2
  obtain ⟨m, hm, c0, c1⟩ := exists_cell (fun m ↦ (n + m : ℕ) / 500 - 36.2) 42 (a0.trans k.2.2.1) (by push_cast at *; /-> a1 : a < (↑n + 1) / 500 - 36.2  ⊢ c < (↑n + 42) / 500 - 36.2 -/ linarith)
  --> m : ℕ;  hm : m < 42;  c0 : ↑(n + m) / 500 - 36.2 ≤ c;  c1 : c < ↑(n + (m + 1)) / 500 - 36.2
  have e (s) : E_maj s n ≤ maj s a := sum_le_sum fun p _ ↦ by
    --> s p : ℕ;  x✝ : p ∈ range 47
    --> ⊢ (if 0 < |E_zc s p| then E_zc s p * Real.exp (-(|E_zr p| / E_z (if E_zc s p < 0 then n + 1 else n))) else 0) ≤ E_zc s p * Real.exp (-(|E_zr p| / Real.exp a))
    rw [ite_eq_left_iff.2 (by simp +contextual)]; unfold E_z; split_ifs with k
    --> k : E_zc s p < 0  ⊢ E_zc s p * Real.exp (-(|E_zr p| / Real.exp (↑(n + 1) / 500 - 36.2))) ≤ …
    · exact mul_le_mul_of_nonpos_left (by gcongr) k.le
    --> k : ¬E_zc s p < 0  ⊢ E_zc s p * Real.exp (-(|E_zr p| / Real.exp (↑n / 500 - 36.2))) ≤ …
    · gcongr; /-> ⊢ 0 ≤ E_zc s p -/ exact not_lt.1 k
  have f := (facts_E_ZeroNum h).2.1 n hn m hm
  --> f : 1.0006 * E_z (n + 1) / E_z (n + m) * (1 - E_J (n + m) + E_Je (n + m)) ≤ E_maj 0 n ∧ -(E_z n / E_z (n + m + 1) * (1 - E_J (n + m) - E_Je (n + m))) ≤ E_maj 1 n
  have := abs_le.1 (J_cell h (Real.exp_le_exp.2 c0) (Real.exp_le_exp.2 c1.le)); have := (J_mem c.exp_nonneg).1
  --> this✝ : -E_Je (n + m) ≤ J 0 (Real.exp c) - E_J (n + m) ∧ J 0 (Real.exp c) - E_J (n + m) ≤ E_Je (n + m)
  --> this : 0 ≤ 1 - J 0 (Real.exp c)
  push_cast at *; constructor
  --> a1 : a < (↑n + 1) / 500 - 36.2;  c0 : (↑n + ↑m) / 500 - 36.2 ≤ c
  --> c1 : c < (↑n + (↑m + 1)) / 500 - 36.2  ⊢ Real.exp d * (1 - J 0 (Real.exp c)) ≤ maj 0 a
  on_goal 1 => grw [← e, ← f.1, ← show 1 - J 0 c.exp ≤ 1 - E_J (n + m) + E_Je (n + m) by linarith, ← exp_le_of 0.00058 1.0006]
  on_goal 2 => grw [← e, ← f.2, show 1 - E_J (n + m) - E_Je (n + m) ≤ 1 - J 0 c.exp by linarith, neg_le_neg_iff]
  --> ⊢ Real.exp d * (1 - J 0 (Real.exp c)) ≤ Real.exp 58e-5 * E_z (n + 1) / E_z (n + m) * (1 - J 0 (Real.exp c))
  all_goals simp only [E_z, ← Real.exp_add, ← Real.exp_sub]; gcongr 2; push_cast; linarith

variable (hb : Good b)
include hb

theorem int_maj : ∫ Θ ~ b, maj s (12.35026 + (k / 25 - 36) - (S Θ).log) / Real.exp (k / 25 - 36) ≤ E_zb s k := by
  have z (c a b x : ℝ) := (ite_eq_left_iff (p := 0 < |c|) (x := (c * a + |c| * b) * x) (y := 0)).2 (by simp +contextual)
  --> z : ∀ (c a b x : ℝ), (if 0 < |c| then (c * a + |c| * b) * x else 0) = (c * a + |c| * b) * x
  simp only [E_zb, z]; clear z
  --> ⊢ … ≤ (∑ x ∈ range 47, ∑ x_1 ∈ range 33, (E_zc s x * G_nu x_1 + |E_zc s x| * G_e 0 1 0 x_1) * Real.exp (-(|E_zr x| / (Real.exp 12.35026 * Real.exp (↑k / 25 - 36)) * G_S x_1))) / Real.exp (↑k / 25 - 36)
  isplit [maj, Real.exp_sub (_ + _), Real.exp_add, Real.exp_log, ← div_mul, add_mul, mul_assoc, sum_add_distrib (s := range 33), ← mul_sum]
  --> ⊢ (∑ x ∈ range 47, E_zc s x * ∫ x_1 ~ b, Real.exp (-(… * S x_1))) / Real.exp (↑k / 25 - 36) ≤ (∑ x ∈ range 47, (E_zc s x * ∑ i ∈ range 33, G_nu i * Real.exp (-(|E_zr x| / (Real.exp 12.35026 * Real.exp (↑k / 25 - 36)) * G_S i)) + |E_zc s x| * ∑ i ∈ range 33, G_e 0 1 0 i * Real.exp (-(|E_zr x| / (Real.exp 12.35026 * Real.exp (↑k / 25 - 36)) * G_S i)))) / Real.exp (↑k / 25 - 36)
  gcongr with p
  --> p : ℕ;  a✝ : p ∈ range 47
  --> ⊢ E_zc s p * ∫ x ~ b, Real.exp (-(|E_zr p| / … * S x)) ≤ E_zc s p * ∑ i ∈ range 33, G_nu i * Real.exp (-(|E_zr p| / … * G_S i)) + |E_zc s p| * ∑ i ∈ range 33, G_e 0 1 0 i * Real.exp (-(|E_zr p| / … * G_S i))
  have := abs_le.1 (hb.cone h (.exp (t := |E_zr p| / (Real.exp 12.35026 * Real.exp (k / 25 - 36))) (by cont))).scalar
  simp only [Gx.qd] at this; obtain ⟨e, _⟩ | ⟨e, _⟩ := abs_cases (E_zc s p) <;> rw [e] <;> nlinarith

variable (hy : NearY y)
include hy

theorem kz_mem (hk : k < 1151) (hv : k / 25 - 36 ≤ v ∧ v ≤ k / 25 - 35.92) :
    y * kz (acts y) b v.exp ≤ E_zb 0 k ∧ -(y * kz (acts y) b v.exp) - ∫ _Θ ~ b, 1 ≤ E_zb 1 k := by
  grw [← int_maj h hb, ← int_maj h hb, kz_eq hy v.exp_pos]; ipull
  constructor <;> imono Θ
  --> Θ : Survey
  --> ⊢ (1 - J 0 (Real.exp (y * 20) / S Θ * Real.exp v)) / Real.exp v - (1 - J 0 (Real.exp 0 / S Θ * Real.exp v)) / Real.exp v ≤ maj 0 (12.35026 + (↑k / 25 - 36) - Real.log (S Θ)) / Real.exp (↑k / 25 - 36)
  all_goals
    have s0 := Real.log_nonneg (one_le_S Θ); have s1 := (Real.log_lt_iff_lt_exp (S_pos Θ)).2 ((S_le Θ).trans_lt (A_ge 516 12))
    have a := le_maj h (12.35026 + (k / 25 - 36) - (S Θ).log) (y * 20 - (S Θ).log + v) (k / 25 - 36 - v)
      (by rify at hk; push_cast at s1; and_intros <;> linarith [hy.1, hy.2])
    have c := J_mem (z := 1 / S Θ * v.exp) (by cont); have d : 1 / S Θ * v.exp ≤ v.exp := by grw [← one_le_S]; simp
    generalize (k / 25 - 36 : ℝ) = w at *
    simp only [Real.exp_add, Real.exp_sub, Real.exp_log (S_pos Θ), Real.exp_zero] at a ⊢
    first | linear_combination (norm := (apply le_of_eq; field_simp; ring1)) a.1 / w.exp + c.1 / v.exp
          | linear_combination (norm := (apply le_of_eq; field_simp; ring1)) a.2 / w.exp + (c.2 + d) / v.exp

theorem kz_cell (t t') : |y / 0.61751 * -2 * kz (acts y) b (t * t') - E_M 0 (ccell t) (ccell t')| ≤ E_M 1 (ccell t) (ccell t') := by
  have := hb.prob
  --> this : IsProb b
  unfold E_M; split_ifs with k
  --> k : ccell t % 575 ≠ 0 ∧ ccell t' % 575 ≠ 0
  --> ⊢ |… - (E_zb 1 (ccell t + ccell t') + 1 - (-1) ^ 0 * E_zb 0 (ccell t + ccell t')) / 0.61751| ≤ (E_zb 1 (ccell t + ccell t') + 1 - (-1) ^ 1 * E_zb 0 (ccell t + ccell t')) / 0.61751
  · have ⟨v, a, _⟩ := ccell_exp k.1; have ⟨w, c, _⟩ := ccell_exp k.2
    --> v : ℝ;  a : |t| = Real.exp v;  right✝¹ : ↑(ccell t) / 25 - 18 ≤ v ∧ v ≤ ↑(ccell t) / 25 - 17.96
    --> w : ℝ;  c : |t'| = Real.exp w;  right✝ : ↑(ccell t') / 25 - 18 ≤ w ∧ w ≤ ↑(ccell t') / 25 - 17.96
    have := kz_mem h hb hy (k := ccell t + ccell t') (v := v + w) (by linarith [(ccell_spec t).1, (ccell_spec t').1]) (by push_cast; /-> ⊢ (↑(ccell t) + ↑(ccell t')) / 25 - 36 ≤ v + w ∧ v + w ≤ (↑(ccell t) + ↑(ccell t')) / 25 - 35.92 -/ constructor <;> linarith)
    --> this : y * kz (acts y) b (Real.exp (v + w)) ≤ E_zb 0 (ccell t + ccell t') ∧ -(y * kz (acts y) b (Real.exp (v + w))) - ∫ _Θ ~ b, 1 ≤ E_zb 1 (ccell t + ccell t')
    rw [show kz _ b (v + w).exp = kz (acts y) b (t * t') by simp [kz, J0, Real.exp_add, ← a, ← c], int_const_prob] at this
    --> this : y * kz (acts y) b (t * t') ≤ E_zb 0 (ccell t + ccell t') ∧ -(y * kz (acts y) b (t * t')) - 1 ≤ E_zb 1 (ccell t + ccell t')
    norm_num [abs_le]; constructor <;> linarith
  --> k : ¬(ccell t % 575 ≠ 0 ∧ ccell t' % 575 ≠ 0)
  --> ⊢ |y / 0.61751 * -2 * kz (acts y) b (t * t') - ↑0 * 11000000| ≤ ↑1 * 11000000
  · grw [Nat.cast_zero, zero_mul, sub_zero, abs_mul, kz_le, abs_mul, abs_div, abs_of_pos hy.pos, hy.2]; /-> ⊢ 0.617542 / |0.61751| * |(-2)| * 5e6 ≤ ↑1 * 11000000 -/ norm_num

theorem zero (hf : BM f) (hs : s < 2) :
    (-1) ^ s * (-2 * ∫ t ~ g0, ∫ t' ~ g0, kz (acts y) b (t * t') * (f t * f t')) ≤ (1 + 2.3 * s) * ∫ t ~ g0, E_DL (tcell t) * (f t * f t) := by
  have := bm_ccell (E_M 0); have := bm_ccell (E_M 1)
  --> this✝ : BM fun p => E_M 0 (ccell p.1) (ccell p.2);  this : BM fun p => E_M 1 (ccell p.1) (ccell p.2)
  have bm (g : ℕ → ℝ) : BM fun t ↦ g (ccell t) := bm_tcell fun n ↦ g (n / 4)
  have := bm (E_D 0); have := bm (E_D 1); have := bm E_len; have p := (facts_E_ZeroNum h).2.2.1
  --> this✝¹ : BM fun t => E_D 0 (ccell t);  this✝ : BM fun t => E_D 1 (ccell t)
  --> this : BM fun t => E_len (ccell t)
  --> p : ∀ s < 8, (2 ≤ s ∨ psd 576 fun i j => (if i = j then E_DD s i else 0) - (-1) ^ s * E_M 0 i j) ∧ (s ≠ 2 ∨ psd 576 fun i j => (if i = j then E_D 1 i else 0) - E_M 1 i j)
  have a := cell_form ((p s (by omega)).1.resolve_left (by omega)) hf; have c := cell_form ((p 2 (by omega)).2.resolve_left (by omega)) hf.abs
  --> a : ∫ t ~ g0, ∫ t' ~ g0, (-1) ^ s * E_M 0 (ccell t) (ccell t') * (f t * f t') ≤ ∫ t ~ g0, E_DD s (ccell t) * E_len (ccell t) * (f t * f t)
  --> c : ∫ t ~ g0, ∫ t' ~ g0, E_M 1 (ccell t) (ccell t') * (|f t| * |f t'|) ≤ ∫ t ~ g0, E_D 1 (ccell t) * E_len (ccell t) * (|f t| * |f t|)
  have l : 1 ≤ y / 0.61751 := by grw [← hy.1]; /-> ⊢ 1 ≤ 0.617514 / 0.61751 -/ norm_num
  refine le_of_mul_le_mul_left (le_trans ?_ (le_mul_of_one_le_left (by cont) l)) (by cont)
  --> ⊢ y / 0.61751 * ((-1) ^ s * …) ≤ …
  refine le_trans ?_ ((add_le_add a c).trans_eq (by ipull [E_DL, ← ccell.eq_1, E_DD, abs_mul_abs_self]; icongr t; /-> t : ℝ  ⊢ (long) -/ ring))
  --> ⊢ … ≤ (∫ t ~ g0, ∫ t' ~ g0, (-1) ^ s * E_M 0 (ccell t) (ccell t') * (f t * f t')) + ∫ t ~ g0, ∫ t' ~ g0, E_M 1 (ccell t) (ccell t') * (|f t| * |f t'|)
  ipull; imono t t'
  --> t t' : ℝ  ⊢ y / 0.61751 * ((-1) ^ s * (-2 * (kz (acts y) b (t * t') * (f t * f t')))) ≤ … + …
  grw [← kz_cell h hb hy, ← abs_mul, ← abs_mul, ← one_mul |_|, ← abs_neg_one_pow s, ← abs_mul, ← le_abs_self (_ * _), abs_neg_one_pow]
  --> ⊢ … ≤ … + (-1) ^ s * ((y / 0.61751 * -2 * kz (acts y) b (t * t') - E_M 0 (ccell t) (ccell t')) * (f t * f t'))
  linear_combination

end AP.Ex
end
end

section -- F.Reg
/-! Regret, and its recursion. -/

open MeasureTheory Real

noncomputable section

namespace AP.Fx

variable {Φ Ψ : Survey} {a b c t : ℝ} {ω : Law Act} {ν : Law Survey} {ϖ : Law Pair}

theorem swp {X Y : Type*} [MeasurableSpace X] [MeasurableSpace Y] (μ : Law X) (ν : Law Y) (f : X → Y → ℝ) (h : BM fun p : X × Y ↦ f p.1 p.2) :
    ∫ x ~ μ, ∫ y ~ ν, f x y = ∫ y ~ ν, ∫ x ~ μ, f x y := int_swap

def reg (Φ : Survey) (c : ℝ) : ℝ := min (S Φ) c - hinge Φ c

@[fun_prop] theorem continuous_reg : Continuous fun p : Survey × ℝ ↦ reg p.1 p.2 := by cont
theorem reg_nonneg (Φ c) : 0 ≤ reg Φ c := sub_nonneg.2 (le_min (hinge_le_S ..) (hinge_le ..))

theorem reg_supp (h : reg Φ c ≠ 0) : 1 ≤ c ∧ c ≤ 250000 := by
  have := hinge_of_le_one (Φ := Φ) (c := c)
  --> this : c ≤ 1 → hinge Φ c = c
  have (k : 250000 ≤ c) : hinge Φ c = S Φ := int_congr fun a ↦ min_eq_left (a.3.trans k)
  have := one_le_S Φ; have := S_le Φ
  --> this✝ : 1 ≤ S Φ;  this : S Φ ≤ 250000
  grind [reg]

theorem reg_mul : reg (Φ * Ψ) c ≤ reg Φ c + reg Ψ c := by
  have h1 (Φ Ψ) : hinge Φ c ≤ hinge (Φ * Ψ) c := by
    ipush [hinge]; imono a; /-> a : Act  ⊢ min a.val c ≤ ∫ b ~ Ψ.law, min (max a.val b.val) c -/ exact const_le_int fun b ↦ by grind
  have h2 : S (Φ * Ψ) - hinge (Φ * Ψ) c ≤ ∫ a ~ Φ.law, ∫ b ~ Ψ.law, a.val - min a.val c + (b.val - min b.val c) := by
    ipush [S, hinge]; ipull; imono a b; /-> a b : Act  ⊢ max a.val b.val - min (max a.val b.val) c ≤ a.val - min a.val c + (b.val - min b.val c) -/ grind
  isplit at h2
  --> h2 : S (Φ * Ψ) - hinge (Φ * Ψ) c ≤ ((∫ x ~ Φ.law, x.val) - ∫ x ~ Φ.law, min x.val c) + ((∫ x ~ Ψ.law, x.val) - ∫ x ~ Ψ.law, min x.val c)
  change _ ≤ S Φ - hinge Φ c + (S Ψ - hinge Ψ c) at h2
  --> h2 : S (Φ * Ψ) - hinge (Φ * Ψ) c ≤ S Φ - hinge Φ c + (S Ψ - hinge Ψ c)
  have := h1 Φ Ψ; have := mul_comm Φ Ψ ▸ h1 Ψ Φ; have := reg_nonneg Φ c; have := reg_nonneg Ψ c
  --> this✝² : hinge Φ c ≤ hinge (Φ * Ψ) c;  this✝¹ : hinge Ψ c ≤ hinge (Φ * Ψ) c;  this✝ : 0 ≤ reg Φ c
  --> this : 0 ≤ reg Ψ c
  clear h1; unfold reg at *; /-> this✝ : 0 ≤ min (S Φ) c - hinge Φ c;  this : 0 ≤ min (S Ψ) c - hinge Ψ c  ⊢ min (S (Φ * Ψ)) c - hinge (Φ * Ψ) c ≤ min (S Φ) c - hinge Φ c + (min (S Ψ) c - hinge Ψ c) -/ grind

theorem reg_edge (l : Act) (hc : 1 ≤ c) : S Φ * S Ψ * reg (edge l Φ Ψ) c ≤
    c * S Ψ * reg Φ (l.val / (c * S Ψ)) + ∫ a ~ Φ.law, c * a.val * reg Ψ (l.val / (c * a.val)) := by
  have k (Φ x) (hx : 0 < x) : x * reg Φ (l.val / x) = min (x * S Φ) l.val - ∫ a ~ Φ.law, min (x * a.val) l.val := by
    ipull [reg, hinge, mul_sub, mul_min_of_nonneg, mul_div_cancel₀]
  have h1 : S Φ * S Ψ * (S (edge l Φ Ψ) - hinge (edge l Φ Ψ) c) = ∫ a ~ Φ.law, ∫ b ~ Ψ.law, l.val - min (c * a.val * b.val) l.val := by
    rw [S.eq_1 (edge ..), hinge, ← int_sub]; ipush [mul_div_cancel₀]; icongr a b
    --> a b : Act
    --> ⊢ a.val * b.val * (max 1 (l.val / (a.val * b.val)) - min (max 1 (l.val / (a.val * b.val))) c) = …
    isimp [mul_sub, mul_min_of_nonneg, mul_max_of_nonneg, mul_div_cancel₀]
    --> ⊢ max (a.val * b.val * 1) l.val - min (max (a.val * b.val * 1) l.val) (a.val * b.val * c) = …
    have : a.val * b.val * 1 ≤ a.val * b.val * c := by gcongr
    grind
  have h2 : ∫ a ~ Φ.law, ∫ b ~ Ψ.law, min (c * a.val * b.val) l.val ≤ S Φ * S Ψ * hinge (edge l Φ Ψ) c := by
    ipush [hinge, mul_div_cancel₀]; imono a b
    --> a b : Act  ⊢ min (c * a.val * b.val) l.val ≤ a.val * b.val * min (max 1 (l.val / (a.val * b.val))) c
    grw [← le_max_right]; /-> ⊢ min (c * a.val * b.val) l.val ≤ a.val * b.val * min (l.val / (a.val * b.val)) c -/ isimp [mul_min_of_nonneg, mul_div_cancel₀, mul_rotate c, min_comm l.val, le_rfl]
  isplit at h1
  --> h1 : … = l.val - ∫ x ~ Φ.law, ∫ x_1 ~ Ψ.law, min (c * x.val * x_1.val) l.val
  isplit [k, mul_right_comm c (S Ψ)]
  --> ⊢ S Φ * S Ψ * reg (edge l Φ Ψ) c ≤ (min (c * S Φ * S Ψ) l.val - ∫ a ~ Φ.law, min (c * a.val * S Ψ) l.val) + ((∫ x ~ Φ.law, min (c * x.val * S Ψ) l.val) - ∫ x ~ Φ.law, ∫ a ~ Ψ.law, min (c * x.val * a.val) l.val)
  isimp [reg, mul_sub, mul_min_of_nonneg]
  --> ⊢ min (S Φ * S Ψ * S (edge l Φ Ψ)) (S Φ * S Ψ * c) - S Φ * S Ψ * hinge (edge l Φ Ψ) c ≤ …
  clear k; grind

def twoL (Φ : Survey) : Law Act := pt (clip (S Φ)) + Φ.law

theorem clip_S : (clip (S Φ)).val = S Φ := clip_val' (one_le_S _) (S_le _)

theorem ae_top (hω : NearActs ω) : ∀ᵐ l ∂(ω : Measure Act), log l.val ≤ 12.35086 := by
  obtain ⟨l, hl, rfl, k⟩ := hω
  --> l : ℝ → Act;  hl : Measurable l;  k : ∀ w ∈ Set.Icc 0 20, |log (l w).val - y₀ * w| ≤ 3e-4
  --> ⊢ ∀ᵐ (l : Act) ∂↑(FiniteMeasure.map dw l), log l.val ≤ 12.35086
  exact (ae_map_iff hl.aemeasurable (by cont)).2 ((ae_restrict_mem measurableSet_Icc).mono fun w hw ↦ by
    --> w : ℝ;  hw : w ∈ Set.Icc 0 20  ⊢ log (l w).val ≤ 12.35086
    have := le_of_abs_le (k w hw); rw [y₀] at this; /-> this : log (l w).val - 0.617528 * w ≤ 3e-4 -/ linarith [hw.2])

theorem reg_palm (hω : NearActs ω) (hm : Mart ν ϖ) (hf : Fixed₂ ω ϖ) {φ : Survey → ℝ} {K : Act → ℝ → ℝ} (hc : 1 ≤ c)
    (h : ∀ l : Act, log l.val ≤ 12.35086 → ∀ Φ Ψ, (∫ R ~ ν, φ (edge l Φ Ψ * R)) / (S Φ * S Ψ) ≤ K l (S Φ * S Ψ)) (hφ : Continuous φ := by cont) (φ0 : ∀ Φ, 0 ≤ φ Φ := by cont)
    (hK : BM fun p : Act × Survey × Survey ↦ K p.1 (S p.2.1 * S p.2.2) := by cont) :
    ∫ p ~ ϖ, reg p.2 c * φ p.1 ≤ ∫ l ~ ω, ∫ p ~ ϖ, ∫ q ~ ϖ, K l (S p.1 * S q.1) * ∫ a ~ twoL q.2, c * a.val * reg p.2 (l.val / (c * a.val)) := by
  have := palm_subadd (μ := E₂ ω ϖ ϖ) (g := fun p ↦ reg p.2 c) (f := fun p ↦ φ p.1) (by simp [reg, ← sure_one]) fun _ _ ↦ reg_mul
  --> this : ∫ x ~ V (E₂ ω ϖ ϖ), reg x.2 c * φ x.1 ≤ ∫ x ~ E₂ ω ϖ ϖ, reg x.2 c * ∫ y ~ V (E₂ ω ϖ ϖ), φ (x * y).1
  rw [hf, int_E₂] at this
  --> this : ∫ x ~ ϖ, reg x.2 c * φ x.1 ≤ ∫ l ~ ω, ∫ p ~ ϖ, ∫ q ~ ϖ, Λ p * Λ q * (reg (edge₂ l p q).2 c * ∫ y ~ ϖ, φ (edge₂ l p q * y).1)
  refine this.trans (integral_mono_ae (by cont) (by cont) ((ae_top hω).mono fun l hl ↦ ?_))
  --> l : Act;  hl : log l.val ≤ 12.35086
  --> ⊢ (fun l => ∫ p ~ ϖ, ∫ q ~ ϖ, Λ p * Λ q * (reg (edge₂ l p q).2 c * ∫ y ~ ϖ, φ (edge₂ l p q * y).1)) l ≤ (fun l => …) l
  ipush [twoL, clip_S, mul_add, int_add]
  --> ⊢ … ≤ (∫ x ~ ϖ, ∫ x_1 ~ ϖ, K l (S x.1 * S x_1.1) * (c * S x_1.2 * reg x.2 (l.val / (c * S x_1.2)))) + ∫ x ~ ϖ, ∫ x_1 ~ ϖ, K l (S x.1 * S x_1.1) * ∫ a ~ x_1.2.law, c * a.val * reg x.2 (l.val / (c * a.val))
  conv_rhs => arg 2; rw [int_swap]
  --> ⊢ … ≤ … + ∫ y ~ ϖ, ∫ x ~ ϖ, K l (S x.1 * S y.1) * ∫ a ~ y.2.law, …
  isimp [← int_add]; imono p q
  --> p q : Pair
  --> ⊢ … ≤ K l (S p.1 * S q.1) * (c * S q.2 * reg p.2 (l.val / (c * S q.2))) + K l (S q.1 * S p.1) * ∫ a ~ p.2.law, c * a.val * reg q.2 (l.val / (c * a.val))
  have := hm.fst fun R ↦ φ (edge l p.1 q.1 * R)
  --> this : ∫ p_1 ~ ϖ, φ (edge l p.1 q.1 * p_1.1) = ∫ Φ ~ ν, φ (edge l p.1 q.1 * Φ)
  rw [mul_comm (S q.1), ← mul_add]
  --> ⊢ … ≤ K l (S p.1 * S q.1) * (c * S q.2 * reg p.2 (l.val / (c * S q.2)) + …)
  grw [← h l hl, ← reg_edge l hc, ← this]
  --> ⊢ … ≤ (∫ p_1 ~ ϖ, φ (edge l p.1 q.1 * p_1.1)) / (S p.1 * S q.1) * (S p.2 * S q.2 * reg (edge l p.2 q.2) c)
  simp only [Λ, edge₂, Prod.fst_mul]; apply le_of_eq; /-> ⊢ S p.2 / S p.1 * (S q.2 / S q.1) * (reg (edge l p.2 q.2) c * ∫ y ~ ϖ, φ (edge l p.1 q.1 * y.1)) = … -/ ring

/-- `dc / c`. -/
def dx : Law ℝ := ⟨volume.restrict (.Icc 0 (log 250000)), inferInstance⟩
def dc : Law Act := dx.map fun x ↦ clip (exp x)

theorem int_dc (f : ℝ → ℝ) (hf : Measurable fun c : Act ↦ f c.val := by cont) : ∫ c ~ dc, f c.val = ∫ x in .Icc 0 (log 250000), f (exp x) := by
  rw [dc, int_map]
  --> ⊢ ∫ y ~ dx, f (clip (rexp y)).val = ∫ (x : ℝ) in Set.Icc 0 (log 250000), f (rexp x)
  exact setIntegral_congr_fun measurableSet_Icc fun x h ↦ congrArg f (clip_val' (one_le_exp h.1) ((le_log_iff_exp_le (by norm_num)).1 h.2))

theorem reflect (s : Set ℝ) (f : ℝ → ℝ) (ht : 0 < t) (f0 : ∀ c > 0, 0 ≤ f c) (hf : BM fun c : Act ↦ f c.val) :
    (Integrable fun x ↦ reg Φ (t / exp x) * f (t / exp x)) ∧
    ∫ x in s, reg Φ (t / exp x) * f (t / exp x) ≤ ∫ c ~ dc, reg Φ c.val * f c.val := by
  have hs (x) (h : x ∉ Set.Icc 0 (log 250000)) : reg Φ (exp x) * f (exp x) = 0 := mul_eq_zero_of_left (by_contra fun k ↦
    h ⟨one_le_exp_iff.1 (reg_supp k).1, (le_log_iff_exp_le (by norm_num)).2 (reg_supp k).2⟩) _
  have hb : BM fun c : Act ↦ reg Φ c.val * f c.val := .mul (by cont) hf
  rw [int_dc (fun c ↦ reg Φ c * f c) hb.1, setIntegral_eq_integral_of_forall_compl_eq_zero hs, ← integral_sub_left_eq_self _ volume (log t)]
  --> ⊢ … ∧ … ≤ ∫ (x : ℝ), reg Φ (rexp (log t - x)) * f (rexp (log t - x))
  have : Integrable fun x ↦ reg Φ (exp x) * f (exp x) := IntegrableOn.integrable_of_forall_notMem_eq_zero
    (IntegrableOn.congr_fun (hb.comp (u := fun x ↦ clip (exp x)) (by fun_prop)).integrable'
      (fun x h ↦ by simp only [clip_val' (one_le_exp h.1) ((le_log_iff_exp_le (by norm_num)).1 h.2)]) measurableSet_Icc) hs
  have := And.intro (this.comp_sub_left (log t)) <| setIntegral_le_integral (s := s) (this.comp_sub_left (log t)) (.of_forall fun x ↦ mul_nonneg (reg_nonneg ..) (f0 _ (exp_pos _)))
  --> this : Integrable (fun t_1 => reg Φ (rexp (log t - t_1)) * f (rexp (log t - t_1))) volume ∧ ∫ (x : ℝ) in s, reg Φ (rexp (log t - x)) * f (rexp (log t - x)) ≤ ∫ (x : ℝ), reg Φ (rexp (log t - x)) * f (rexp (log t - x))
  simpa only [exp_sub, exp_log ht] using this

theorem int_window (hω : NearActs ω) (h : a ≤ b) :
    ∫ l ~ ω, (if a ≤ log l.val ∧ log l.val + 0.0006 ≤ b then l.val else 0) ≤ (exp b - exp a) / y₀ := by
  obtain ⟨l, hl, rfl, k⟩ := hω
  --> l : ℝ → Act;  hl : Measurable l;  k : ∀ w ∈ Set.Icc 0 20, |log (l w).val - y₀ * w| ≤ 3e-4
  --> ⊢ (∫ l ~ FiniteMeasure.map dw l, …) ≤ (rexp b - rexp a) / y₀
  have y0 : 0 < y₀ := by cont
  have : ∫ w, (Set.Icc ((a - 0.0003) / y₀) ((b - 0.0003) / y₀)).indicator (fun w ↦ exp (y₀ * w + 0.0003)) w = (exp b - exp a) / y₀ := by
    rw [integral_indicator measurableSet_Icc, integral_Icc_eq_integral_Ioc, ← intervalIntegral.integral_of_le (by gcongr), intervalIntegral.integral_comp_mul_add exp y0.ne']
    --> ⊢ y₀⁻¹ • ∫ (x : ℝ) in y₀ * ((a - 3e-4) / y₀) + 3e-4..y₀ * ((b - 3e-4) / y₀) + 3e-4, rexp x = (rexp b - rexp a) / y₀
    simp [mul_div_cancel₀ _ y0.ne', inv_mul_eq_div]
  rw [← this, int_map]
  --> ⊢ (∫ y ~ dw, if a ≤ log (l y).val ∧ log (l y).val + 6e-4 ≤ b then (l y).val else 0) ≤ ∫ (w : ℝ), (Set.Icc ((a - 3e-4) / y₀) ((b - 3e-4) / y₀)).indicator (fun w => rexp (y₀ * w + 3e-4)) w
  refine (integral_indicator measurableSet_Icc).ge.trans (integral_mono_of_nonneg (.of_forall (Set.indicator_nonneg fun _ _ ↦ by positivity))
    ((Continuous.integrableOn_Icc (by cont)).integrable_indicator measurableSet_Icc) (.of_forall fun w ↦ ?_))
  --> w : ℝ  ⊢ (Set.Icc 0 20).indicator (fun y => …) w ≤ …
  refine Set.indicator_apply_le' (fun hw ↦ ?_) fun _ ↦ Set.indicator_nonneg (fun _ _ ↦ by cont) _
  --> hw : w ∈ Set.Icc 0 20  ⊢ (if a ≤ log (l w).val ∧ log (l w).val + 6e-4 ≤ b then (l w).val else 0) ≤ …
  have := abs_le.1 (k w hw)
  --> this : -3e-4 ≤ log (l w).val - y₀ * w ∧ log (l w).val - y₀ * w ≤ 3e-4
  split_ifs with h
  --> h : a ≤ log (l w).val ∧ log (l w).val + 6e-4 ≤ b
  --> ⊢ (l w).val ≤ (Set.Icc ((a - 3e-4) / y₀) ((b - 3e-4) / y₀)).indicator (fun w => rexp (y₀ * w + 3e-4)) w
  · rw [Set.indicator_of_mem, ← log_le_iff_le_exp (by cont)]; /-> ⊢ log (l w).val ≤ y₀ * w + 3e-4 -/ linarith
    --> ⊢ w ∈ Set.Icc ((a - 3e-4) / y₀) ((b - 3e-4) / y₀)
    rw [Set.mem_Icc, div_le_iff₀' y0, le_div_iff₀' y0]; /-> ⊢ a - 3e-4 ≤ y₀ * w ∧ y₀ * w ≤ b - 3e-4 -/ constructor <;> linarith
  --> h : ¬(a ≤ log (l w).val ∧ log (l w).val + 6e-4 ≤ b)
  --> ⊢ 0 ≤ (Set.Icc ((a - 3e-4) / y₀) ((b - 3e-4) / y₀)).indicator (fun w => rexp (y₀ * w + 3e-4)) w
  · exact Set.indicator_nonneg (fun _ _ ↦ by cont) _

def stp (x α : ℝ) : ℝ := if log x + 0.0006 ≤ α then 1 else 0
theorem stp_nonneg : 0 ≤ stp a b := by unfold stp; /-> ⊢ 0 ≤ if log a + 6e-4 ≤ b then 1 else 0 -/ positivity
@[fun_prop] theorem bm_stp : BM fun c : Act ↦ stp c.val a := by cont

def bump (β α z : ℝ) : ℝ := min (exp β) (exp α * z) - min (exp β) z
theorem bump_nonneg (ha : 0 ≤ a) (hc : 0 ≤ c) : 0 ≤ bump b a c := by grw [bump, ← one_le_exp ha]; /-> ⊢ 0 ≤ min (rexp b) (1 * c) - min (rexp b) c -/ simp
theorem bump_mono (ha : a ≤ t) (hc : 0 ≤ c := by cont) : bump b a c ≤ bump b t c := by unfold bump; /-> ⊢ min (rexp b) (rexp a * c) - min (rexp b) c ≤ min (rexp b) (rexp t * c) - min (rexp b) c -/ gcongr

theorem key (hω : NearActs ω) (ha : 0 ≤ a) (z : Act) :
    ∫ l ~ ω, ∫ c ~ dc, stp c.val a * stp l.val b * (c.val * z.val * reg Φ (l.val / (c.val * z.val))) ≤
      ∫ c ~ dc, reg Φ c.val * (bump b a (z.val * c.val) / y₀ / c.val) := by
  let f (l : Act) (c : ℝ) := (if min b (log (z.val * c)) ≤ log l.val ∧ log l.val + 0.0006 ≤ min b (a + log (z.val * c)) then l.val else 0) / c
  trans ∫ l ~ ω, ∫ c ~ dc, reg Φ c.val * f l c.val
  --> ⊢ … ≤ ∫ l ~ ω, ∫ c ~ dc, reg Φ c.val * f l c.val
  · imono l
    --> l : Act  ⊢ … ≤ ∫ c ~ dc, reg Φ c.val * f l c.val
    grw [← (reflect (.Icc 0 (log 250000)) (f l) (t := l.val / z.val) (by cont) (fun _ _ ↦ by positivity) (by cont)).2]
    --> ⊢ … ≤ ∫ (x : ℝ) in Set.Icc 0 (log 250000), reg Φ (l.val / z.val / rexp x) * f l (l.val / z.val / rexp x)
    rw [← int_dc fun c ↦ reg Φ (l.val / z.val / c) * f l (l.val / z.val / c)]
    --> ⊢ … ≤ ∫ c ~ dc, reg Φ (l.val / z.val / c.val) * f l (l.val / z.val / c.val)
    imono c
    --> c : Act
    --> ⊢ stp c.val a * stp l.val b * (c.val * z.val * reg Φ (l.val / (c.val * z.val))) ≤ reg Φ (l.val / z.val / c.val) * f l (l.val / z.val / c.val)
    unfold stp; split_ifs with h1 h2 <;> simp only [zero_mul, one_mul] <;> try positivity
    --> h1 : log c.val + 6e-4 ≤ a;  h2 : log l.val + 6e-4 ≤ b
    --> ⊢ c.val * z.val * reg Φ (l.val / (c.val * z.val)) ≤ reg Φ (l.val / z.val / c.val) * f l (l.val / z.val / c.val)
    unfold f; rw [if_pos, div_div, mul_comm c.val]
    --> ⊢ z.val * c.val * reg Φ (l.val / (z.val * c.val)) ≤ reg Φ (l.val / (z.val * c.val)) * (l.val / (l.val / (z.val * c.val)))
    · apply le_of_eq; /-> ⊢ z.val * c.val * reg Φ (l.val / (z.val * c.val)) = reg Φ (l.val / (z.val * c.val)) * (l.val / (l.val / (z.val * c.val))) -/ field_simp (disch := cont)
    --> ⊢ min b (log (z.val * (l.val / z.val / c.val))) ≤ log l.val ∧ log l.val + 6e-4 ≤ min b (a + log (z.val * (l.val / z.val / c.val)))
    · have := log_nonneg c.2
      --> this : 0 ≤ log c.val
      isimp [log_mul, log_div]; /-> ⊢ min b (log z.val + (log l.val - log z.val - log c.val)) ≤ log l.val ∧ log l.val + 6e-4 ≤ min b (a + (log z.val + (log l.val - log z.val - log c.val))) -/ grind
  --> ⊢ ∫ l ~ ω, ∫ c ~ dc, reg Φ c.val * f l c.val ≤ ∫ c ~ dc, reg Φ c.val * (bump b a (z.val * c.val) / y₀ / c.val)
  · rw [int_swap]; imono c
    --> c : Act  ⊢ ∫ x ~ ω, reg Φ c.val * f x c.val ≤ reg Φ c.val * (bump b a (z.val * c.val) / y₀ / c.val)
    simp only [f, int_const_mul, int_div]
    --> ⊢ reg Φ c.val * ((∫ x ~ ω, if min b (log (z.val * c.val)) ≤ log x.val ∧ log x.val + 6e-4 ≤ min b (a + log (z.val * c.val)) then x.val else 0) / c.val) ≤ …
    grw [int_window hω (by grind)]
    --> ⊢ reg Φ c.val * ((rexp (min b (a + log (z.val * c.val))) - rexp (min b (log (z.val * c.val)))) / y₀ / c.val) ≤ …
    isimp [exp_monotone.map_min, exp_add, exp_log, bump, le_rfl]

def cell (a t x : ℝ) : ℝ := if a ≤ x ∧ x < a + t then 1 else 0
theorem cell_nonneg : 0 ≤ cell a b c := by unfold cell; /-> ⊢ 0 ≤ if a ≤ c ∧ c < a + b then 1 else 0 -/ positivity

theorem two_le (hc : 0 < c) (ht : 0 < t) : ∫ z ~ twoL Ψ, bump b a (z.val * c) ≤ 2 * (∫ z ~ Ψ.law, bump b (a + t) (z.val * c)) +
    exp (a + t) * c / t * ∫ z ~ dc, reg Ψ z.val * cell a t (b - log (c * z.val)) := by
  obtain ⟨h1, h2⟩ := reflect (Φ := Ψ) (.Ico a (a + t)) (fun z ↦ cell a t (b - log (c * z))) (t := exp b / c) (by cont) (by cont) (by cont)
  --> h1 : Integrable (fun x => reg Ψ (rexp b / c / rexp x) * cell a t (b - log (c * (rexp b / c / rexp x)))) volume
  --> h2 : ∫ (x : ℝ) in Set.Ico a (a + t), reg Ψ (rexp b / c / rexp x) * cell a t (b - log (c * (rexp b / c / rexp x))) ≤ ∫ c_1 ~ dc, reg Ψ c_1.val * cell a t (b - log (c * c_1.val))
  grw [← h2, ← sub_le_iff_le_add', div_mul_eq_mul_div, ← int_const_mul (c := _ * c), le_div_iff₀ ht]
  --> ⊢ ((∫ z ~ twoL Ψ, bump b a (z.val * c)) - 2 * …) * t ≤ ∫ (x : ℝ) in Set.Ico a (a + t), rexp (a + t) * c * (reg Ψ (rexp b / c / rexp x) * cell a t (b - log (c * (rexp b / c / rexp x))))
  refine le_of_eq_of_le (congrArg _ (show t = volume.real (.Ico a (a + t)) by simp [ht.le]))
    (setIntegral_ge_of_const_le_real measurableSet_Ico (by simp) (fun x hx ↦ ?_) (h1.const_mul _).integrableOn)
  --> x : ℝ;  hx : x ∈ Set.Ico a (a + t)
  --> ⊢ (∫ z ~ twoL Ψ, bump b a (z.val * c)) - 2 * ∫ z ~ Ψ.law, bump b (a + t) (z.val * c) ≤ rexp (a + t) * c * (reg Ψ (rexp b / c / rexp x) * cell a t (b - log (c * (rexp b / c / rexp x))))
  rw [cell, if_pos (by isimp [log_mul, log_div, log_exp]; /-> ⊢ a ≤ b - (log c + (b - log c - x)) ∧ b - (log c + (b - log c - x)) < a + t -/ grind)]
  --> ⊢ … ≤ rexp (a + t) * c * (reg Ψ (rexp b / c / rexp x) * 1)
  grw [int_mono fun z : Act ↦ bump_mono (c := z.val * c) hx.1, ← int_mono fun z : Act ↦ bump_mono (c := z.val * c) hx.2.le, ← hx.2]
  --> ⊢ (∫ x_1 ~ twoL Ψ, bump b x (x_1.val * c)) - 2 * ∫ x_1 ~ Ψ.law, bump b x (x_1.val * c) ≤ rexp x * c * (reg Ψ (rexp b / c / rexp x) * 1)
  have k (x) (hx : 0 < x) : x * reg Ψ (exp b / x) = min (exp b) (S Ψ * x) - ∫ z ~ Ψ.law, min (exp b) (z.val * x) := by
    ipull [reg, hinge, mul_sub, mul_min_of_nonneg, mul_div_cancel₀, min_comm (exp b), mul_comm _ x]
  have h1 := k c hc ▸ mul_nonneg hc.le (reg_nonneg Ψ (exp b / c))
  --> h1 : 0 ≤ min (rexp b) (S Ψ * c) - ∫ z ~ Ψ.law, min (rexp b) (z.val * c)
  rw [div_div, mul_comm c, mul_one, k _ (by cont)]
  --> ⊢ … ≤ min (rexp b) (S Ψ * (rexp x * c)) - ∫ z ~ Ψ.law, min (rexp b) (z.val * (rexp x * c))
  ipush [twoL, clip_S, bump, int_sub, mul_left_comm _ (exp x)]
  --> ⊢ (min (rexp b) (rexp x * (S Ψ * c)) + ∫ x_1 ~ Ψ.law, min (rexp b) (rexp x * (x_1.val * c))) - (min (rexp b) (S Ψ * c) + ∫ x ~ Ψ.law, min (rexp b) (x.val * c)) - 2 * ((∫ x_1 ~ Ψ.law, min (rexp b) (rexp x * (x_1.val * c))) - ∫ x ~ Ψ.law, min (rexp b) (x.val * c)) ≤ min (rexp b) (rexp x * (S Ψ * c)) - ∫ z ~ Ψ.law, min (rexp b) (rexp x * (z.val * c))
  linarith

def Reg (ϖ : Law Pair) : Law (Pair × Act) := wt (fun u ↦ reg u.1.2 u.2.val) (ϖ.prod dc)

theorem step (hω : NearActs ω) (hm : Mart ν ϖ) (hf : Fixed₂ ω ϖ) (φ : Survey → ℝ) (K : ℕ → ℝ → ℝ) (β : ℕ → ℝ) {I : Finset ℕ} (ha : 0 ≤ a) (ht : 0 < t)
    (h : ∀ l : Act, log l.val ≤ 12.35086 → ∀ Φ Ψ, (∫ R ~ ν, φ (edge l Φ Ψ * R)) / (S Φ * S Ψ) ≤ ∑ i ∈ I, K i (S Φ * S Ψ) * stp l.val (β i))
    (hφ : Continuous φ := by cont) (φ0 : ∀ Φ, 0 ≤ φ Φ := by cont)
    (hK : ∀ i, Continuous fun p : Pair ↦ K i (S p.1 * S p.2) := by cont) (K0 : ∀ i Φ Ψ, 0 ≤ K i (S Φ * S Ψ) := by cont) :
    ∫ u ~ Reg ϖ, stp u.2.val a * φ u.1.1 ≤ ∑ i ∈ I, ∫ u ~ Reg ϖ,
      2 / y₀ / u.2.val * (∫ Ψ ~ ν, ∫ z ~ Ψ.law, K i (S u.1.1 * S Ψ) * bump (β i) (a + t) (z.val * u.2.val)) +
      ∫ v ~ Reg ϖ, K i (S u.1.1 * S v.1.1) * exp (a + t) * cell a t (β i - log (u.2.val * v.2.val)) / (y₀ * t) := by
  calc _ = ∫ c ~ dc, stp c.val a * ∫ p ~ ϖ, reg p.2 c.val * φ p.1 := by ipush [Reg]; rw [int_swap]; ipull; icongr c p; /-> c : Act;  p : Pair  ⊢ reg p.2 c.val * (stp c.val a * φ p.1) = stp c.val a * (reg p.2 c.val * φ p.1) -/ ring
    _ ≤ _ := int_mono fun c ↦ mul_le_mul_of_nonneg_left (reg_palm hω hm hf (K := fun l s ↦ ∑ i ∈ I, K i s * stp l.val (β i)) c.2 h) stp_nonneg
    _ ≤ _ := ?_
  --> ⊢ ∫ x ~ dc, stp x.val a * ∫ l ~ ω, ∫ p ~ ϖ, ∫ q ~ ϖ, (∑ i ∈ I, K i (S p.1 * S q.1) * stp l.val (β i)) * ∫ a ~ twoL q.2, x.val * a.val * reg p.2 (l.val / (x.val * a.val)) ≤ …
  isimp [Finset.sum_mul, Finset.mul_sum, int_sum]
  --> ⊢ ∑ i ∈ I, ∫ x ~ dc, stp x.val a * ∫ x_1 ~ ω, ∫ x_2 ~ ϖ, ∫ x_3 ~ ϖ, K i (S x_2.1 * S x_3.1) * stp x_1.val (β i) * ∫ a ~ twoL x_3.2, x.val * a.val * reg x_2.2 (x_1.val / (x.val * a.val)) ≤ …
  refine Finset.sum_le_sum fun i _ ↦ ?_
  --> i : ℕ;  x✝ : i ∈ I
  --> ⊢ ∫ x ~ dc, stp x.val a * ∫ x_1 ~ ω, ∫ x_2 ~ ϖ, ∫ x_3 ~ ϖ, K i (S x_2.1 * S x_3.1) * stp x_1.val (β i) * ∫ a ~ twoL x_3.2, x.val * a.val * reg x_2.2 (x_1.val / (x.val * a.val)) ≤ ∫ u ~ Reg ϖ, (2 / y₀ / u.2.val * ∫ Ψ ~ ν, ∫ z ~ Ψ.law, K i (S u.1.1 * S Ψ) * bump (β i) (a + t) (z.val * u.2.val)) + ∫ v ~ Reg ϖ, K i (S u.1.1 * S v.1.1) * rexp (a + t) * cell a t (β i - log (u.2.val * v.2.val)) / (y₀ * t)
  trans ∫ p ~ ϖ, ∫ q ~ ϖ, K i (S p.1 * S q.1) * ∫ z ~ twoL q.2, ∫ c ~ dc, reg p.2 c.val * (bump (β i) a (z.val * c.val) / y₀ / c.val)
  --> ⊢ … ≤ ∫ p ~ ϖ, ∫ q ~ ϖ, K i (S p.1 * S q.1) * ∫ z ~ twoL q.2, ∫ c ~ dc, reg p.2 c.val * (bump (β i) a (z.val * c.val) / y₀ / c.val)
  · simp only [← int_const_mul]; isimp [swp ω]; isimp [swp dc]; imono p q z
    --> p q : Pair;  z : Act
    --> ⊢ ∫ y ~ ω, ∫ x ~ dc, stp x.val a * (K i (S p.1 * S q.1) * stp y.val (β i) * (x.val * z.val * reg p.2 (y.val / (x.val * z.val)))) ≤ ∫ x ~ dc, K i (S p.1 * S q.1) * (reg p.2 x.val * (bump (β i) a (z.val * x.val) / y₀ / x.val))
    grw [int_const_mul (c := K ..), ← key hω ha]; apply le_of_eq; ipull; icongr c l; /-> c l : Act  ⊢ stp l.val a * (K i (S p.1 * S q.1) * stp c.val (β i) * (l.val * z.val * reg p.2 (c.val / (l.val * z.val)))) = K i (S p.1 * S q.1) * (stp l.val a * stp c.val (β i) * (l.val * z.val * reg p.2 (c.val / (l.val * z.val)))) -/ ring
  --> ⊢ ∫ p ~ ϖ, ∫ q ~ ϖ, K i (S p.1 * S q.1) * ∫ z ~ twoL q.2, ∫ c ~ dc, reg p.2 c.val * (bump (β i) a (z.val * c.val) / y₀ / c.val) ≤ …
  · isimp [← @Mart.eq_bm _ _ hm]; rw [Reg, int_wt, int_prod]; imono p
    --> p : Pair
    --> ⊢ … ≤ ∫ y ~ dc, reg (p, y).1.2 (p, y).2.val * ((2 / y₀ / (p, y).2.val * ∫ p_1 ~ ϖ, ∫ a_1 ~ p_1.2.law, K i (S (p, y).1.1 * S p_1.1) * bump (β i) (a + t) (a_1.val * (p, y).2.val)) + ∫ v ~ wt (fun u => reg u.1.2 u.2.val) (FiniteMeasure.prod ϖ dc), K i (S (p, y).1.1 * S v.1.1) * rexp (a + t) * cell a t (β i - log ((p, y).2.val * v.2.val)) / (y₀ * t))
    isimp [swp (twoL _)]
    --> ⊢ ∫ q ~ ϖ, K i (S p.1 * S q.1) * ∫ y ~ dc, ∫ x ~ twoL q.2, reg p.2 y.val * (bump (β i) a (x.val * y.val) / y₀ / y.val) ≤ ∫ y ~ dc, reg p.2 y.val * ((2 / y₀ / y.val * ∫ p_1 ~ ϖ, ∫ a_1 ~ p_1.2.law, K i (S p.1 * S p_1.1) * bump (β i) (a + t) (a_1.val * y.val)) + ∫ v ~ …, K i (S p.1 * S v.1.1) * rexp (a + t) * cell a t (β i - log (y.val * v.2.val)) / (y₀ * t))
    conv_lhs => enter [2, q]; rw [← int_const_mul]
    --> ⊢ ∫ q ~ ϖ, ∫ x ~ dc, K i (S p.1 * S q.1) * ∫ x_1 ~ twoL q.2, reg p.2 x.val * (bump (β i) a (x_1.val * x.val) / y₀ / x.val) ≤ …
    rw [int_swap]; imono c
    --> c : Act
    --> ⊢ ∫ x ~ ϖ, K i (S p.1 * S x.1) * ∫ x ~ twoL x.2, reg p.2 c.val * (bump (β i) a (x.val * c.val) / y₀ / c.val) ≤ reg p.2 c.val * ((2 / y₀ / c.val * ∫ p_1 ~ ϖ, ∫ a_1 ~ p_1.2.law, K i (S p.1 * S p_1.1) * bump (β i) (a + t) (a_1.val * c.val)) + ∫ v ~ …, … * cell a t (β i - log (c.val * v.2.val)) / (y₀ * t))
    rw [int_wt, int_prod, ← int_const_mul, ← int_add, ← int_const_mul]; imono q
    --> q : Pair
    --> ⊢ K i (S p.1 * S q.1) * ∫ x ~ twoL q.2, … ≤ reg p.2 c.val * ((2 / y₀ / c.val * ∫ a_1 ~ q.2.law, K i (S p.1 * S q.1) * …) + ∫ y ~ dc, reg (q, y).1.2 (q, y).2.val * (K i (S p.1 * S (q, y).1.1) * rexp (a + t) * cell a t (β i - log (c.val * (q, y).2.val)) / (y₀ * t)))
    simp only [mul_div_assoc', mul_left_comm (reg q.2 _), int_const_mul, int_div]
    --> ⊢ K i (S p.1 * S q.1) * (reg p.2 c.val * ∫ x ~ twoL q.2, bump (β i) a (x.val * c.val)) / y₀ / c.val ≤ reg p.2 c.val * (2 / y₀ / c.val * (K i (S p.1 * S q.1) * ∫ x ~ q.2.law, bump (β i) (a + t) (x.val * c.val)) + (K i (S p.1 * S q.1) * rexp (a + t) * ∫ x ~ dc, reg q.2 x.val * cell a t (β i - log (c.val * x.val))) / (y₀ * t))
    grw [two_le c.val_pos ht]
    --> ⊢ K i (S p.1 * S q.1) * (reg p.2 c.val * ((2 * ∫ z ~ q.2.law, bump (β i) (a + t) (z.val * c.val)) + rexp (a + t) * c.val / t * ∫ z ~ dc, reg q.2 z.val * cell a t (β i - log (c.val * z.val)))) / y₀ / c.val ≤ …
    apply le_of_eq; field_simp (disch := cont); /-> ⊢ K i (S p.1 * S q.1) * reg p.2 c.val * ((2 * t * …) + c.val * rexp (a + t) * …) = K i (S p.1 * S q.1) * reg p.2 c.val * ((2 * t * ∫ x ~ q.2.law, bump (β i) (a + t) (c.val * x.val)) + c.val * rexp (a + t) * ∫ z ~ dc, reg q.2 z.val * cell a t (β i - log (c.val * z.val))) -/ simp only [mul_comm c.val]

end AP.Fx
end
end

section -- G.M1
open MeasureTheory Numerics Finset Real

noncomputable section

namespace AP.Gx
open Gt

variable {ω : Law Act} {ν : Law Survey} {f : ℝ → ℝ} {o : ℕ}

theorem Ball.min_sign (hν : Good ν) (h : Facts) (hf : Cone 0 f) (ho : o < 2) (b c : ℝ) (hc : 0 < b ∧ 0 < c) :
    (-1) ^ o * ∫ Φ ~ ν, ∫ z ~ Φ.law, f (S Φ) * min b (z.val * c) ≤
      (-1) ^ o * ∑ j ∈ range 33, ∑ i ∈ range 34, (G_N 0 j i - o * G_NE j i) * (f (G_S j) * min b (G_S i * c)) := by
  obtain ⟨hb, hc⟩ := hc
  --> hb : 0 < b;  hc : 0 < c
  have e (z) : min b (z * c) = min z (b / c) * c := by rw [min_mul_of_nonneg _ _ hc.le, div_mul_cancel₀ _ hc.ne', min_comm]
  have := hν.hinge_sign h hf (c := b / c) (by cont) o ho
  --> this : 0 ≤ (-1) ^ o * (qd (fun j => ∑ i ∈ range 34, (G_N 0 j i - ↑o * G_NE j i) * min (G_S i) (b / c)) f - ∫ Φ ~ ν, f (S Φ) * hinge Φ (b / c))
  simp only [e, qd, AP.hinge, ← mul_assoc, mul_right_comm _ (f _) (min _ _), ← sum_mul, int_mul_const, int_const_mul] at this ⊢
  --> this : 0 ≤ (-1) ^ o * (∑ x ∈ range 33, (∑ i ∈ range 34, (G_N 0 x i - ↑o * G_NE x i) * min (G_S i) (b / c)) * f (G_S x) - ∫ Φ ~ ν, f (S Φ) * ∫ a ~ Φ.law, min a.val (b / c))
  --> ⊢ ((-1) ^ o * ∫ x ~ ν, f (S x) * ∫ x ~ x.law, min x.val (b / c)) * c ≤ ((-1) ^ o * ∑ i ∈ range 33, (∑ i_1 ∈ range 34, (G_N 0 i i_1 - ↑o * G_NE i i_1) * min (G_S i_1) (b / c)) * f (G_S i)) * c
  linear_combination c * this

theorem Ball.min_le (hν : Good ν) (h : Facts) (hf : Cone 0 f) (b c : ℝ) (hc : 0 < b ∧ 0 < c := by cont) :
    ∫ Φ ~ ν, ∫ z ~ Φ.law, f (S Φ) * min b (z.val * c) ≤ ∑ j ∈ range 33, ∑ i ∈ range 34, G_N 0 j i * (f (G_S j) * min b (G_S i * c)) := by
  simpa using hν.min_sign h hf two_pos b c hc
theorem Ball.le_min (hν : Good ν) (h : Facts) (hf : Cone 0 f) (b c : ℝ) (hc : 0 < b ∧ 0 < c := by cont) :
    ∑ j ∈ range 33, ∑ i ∈ range 34, (G_N 0 j i - G_NE j i) * (f (G_S j) * min b (G_S i * c)) ≤ ∫ Φ ~ ν, ∫ z ~ Φ.law, f (S Φ) * min b (z.val * c) := by
  simpa using hν.min_sign h hf one_lt_two b c hc

theorem acts_le (hω : NearActs ω) {f : Act → ℝ} {g : ℕ → ℝ} (hf : BM f)
    (k : ∀ w : ℕ, w < 256 → ∀ a : Act, 12.35056 / 256 * w - 0.0003 ≤ log a.val → log a.val ≤ 12.35056 / 256 * (w + 1) + 0.0003 → f a ≤ g w) :
    ∫ a ~ ω, f a ≤ (∑ w ∈ range 256, g w) * (20 / 256) := by
  obtain ⟨l, a, rfl, b⟩ := hω
  --> l : ℝ → Act;  a : Measurable l;  b : ∀ w ∈ Set.Icc 0 20, |log (l w).val - y₀ * w| ≤ 3e-4
  --> ⊢ ∫ a ~ FiniteMeasure.map dw l, f a ≤ (∑ w ∈ range 256, g w) * (20 / 256)
  have I (x y) : IntervalIntegrable (fun w ↦ f (l w)) volume x y := ⟨(hf.comp a).integrable', (hf.comp a).integrable'⟩
  have := intervalIntegral.sum_integral_adjacent_intervals (a := (· * (20 / 256))) (n := 256) fun _ _ ↦ I _ _
  --> this : ∑ k ∈ range 256, ∫ (x : ℝ) in ↑k * (20 / 256)..↑(k + 1) * (20 / 256), f (l x) = ∫ (x : ℝ) in ↑0 * (20 / 256)..↑256 * (20 / 256), f (l x)
  rw [int_map, int_dw, sum_mul]
  --> ⊢ ∫ (w : ℝ) in 0..20, f (l w) ≤ ∑ i ∈ range 256, g i * (20 / 256)
  refine le_of_eq_of_le (by norm_num) (this.ge.trans (sum_le_sum fun w hw ↦ ?_))
  --> w : ℕ;  hw : w ∈ range 256
  --> ⊢ ∫ (x : ℝ) in ↑w * (20 / 256)..↑(w + 1) * (20 / 256), f (l x) ≤ g w * (20 / 256)
  rw [mem_range] at hw
  --> hw : w < 256
  have : (w + 1 : ℝ) ≤ 256 := mod_cast hw
  refine (intervalIntegral.integral_mono_on (g := fun _ ↦ g w) (by simp) (I ..) (by simp) fun x ⟨c, d⟩ ↦ ?_).trans (by simp; /-> ⊢ ((↑w + 1) * (20 / 256) - ↑w * (20 / 256)) * g w ≤ g w * (20 / 256) -/ linarith)
  --> x : ℝ;  x✝ : x ∈ Set.Icc (↑w * (20 / 256)) (↑(w + 1) * (20 / 256));  c : ↑w * (20 / 256) ≤ x
  --> d : x ≤ ↑(w + 1) * (20 / 256)  ⊢ f (l x) ≤ g w
  push_cast at d
  --> d : x ≤ (↑w + 1) * (20 / 256)
  have := abs_le.1 (b x ⟨c.trans' (by cont), by linarith⟩)
  --> this : -3e-4 ≤ log (l x).val - y₀ * x ∧ log (l x).val - y₀ * x ≤ 3e-4
  unfold y₀ at this
  --> this : -3e-4 ≤ log (l x).val - 0.617528 * x ∧ log (l x).val - 0.617528 * x ≤ 3e-4
  apply k w hw <;> linarith

theorem le_pp (h : Facts) (hν : Good ν) (ho : o < 2) (b) (hb : 0 < b := by cont) :
    (-1) ^ o * ∫ Φ ~ ν, ∫ Ψ ~ ν, (∫ x ~ Φ.law, ∫ y ~ Ψ.law, min b (x.val * y.val)) / (S Φ * S Ψ) ≤ G_pp o b := by
  have k (c) (hc : 0 < c) : ∫ Φ ~ ν, ∫ z ~ Φ.law, (-1) ^ o * min b (z.val * c) / S Φ ≤ ∑ j ∈ range 34, G_p o j * ((-1) ^ o * min b (G_S j * c)) := by
    refine le_of_eq_of_le ?_ ((hν.min_sign h (@Cone.two 1 0 0 1 (by cont)) ho b c ⟨hb, hc⟩).trans_eq ?_)
    --> ⊢ … = (-1) ^ o * ∫ Φ ~ ν, ∫ z ~ Φ.law, 1 / ((1 * S Φ + 0) * (0 * S Φ + 1)) * min b (z.val * c)
    · ipull; icongr Φ z; /-> Φ : Survey;  z : Act  ⊢ (-1) ^ o * min b (z.val * c) / S Φ = (-1) ^ o * (1 / S Φ * min b (z.val * c)) -/ ring
    --> ⊢ (-1) ^ o * ∑ j ∈ range 33, ∑ i ∈ range 34, (G_N 0 j i - ↑o * G_NE j i) * (1 / ((1 * G_S j + 0) * (0 * G_S j + 1)) * min b (G_S i * c)) = …
    · simp only [G_p, mul_sum, sum_mul]; rw [sum_comm]; congr! 2; /-> a✝¹ : x✝¹ ∈ range 34;  a✝ : x✝ ∈ range 33  ⊢ (-1) ^ o * ((G_N 0 x✝ x✝¹ - ↑o * G_NE x✝ x✝¹) * (1 / ((1 * G_S x✝ + 0) * (0 * G_S x✝ + 1)) * min b (G_S x✝¹ * c))) = (G_N 0 x✝ x✝¹ - ↑o * G_NE x✝ x✝¹) / G_S x✝ * ((-1) ^ o * min b (G_S x✝¹ * c)) -/ ring
  have (i) (hi : i ∈ range 34) := (facts_G_M1n h).1 o ho i (mem_range.1 hi)
  --> this : ∀ i ∈ range 34, 0 ≤ G_p o i
  calc _ = ∫ Φ ~ ν, ∫ x ~ Φ.law, (∫ Ψ ~ ν, ∫ z ~ Ψ.law, (-1) ^ o * min b (z.val * x.val) / S Ψ) / S Φ := by
        ipull; icongr Φ; rw [int_swap]; icongr x Ψ y; /-> Φ : Survey;  x : Act;  Ψ : Survey;  y : Act  ⊢ (-1) ^ o * (min b (x.val * y.val) / (S Φ * S Ψ)) = (-1) ^ o * min b (y.val * x.val) / S Ψ / S Φ -/ ring_nf
    _ ≤ ∑ i ∈ range 34, G_p o i * ∫ Φ ~ ν, ∫ z ~ Φ.law, (-1) ^ o * min b (z.val * G_S i) / S Φ := by
        conv_rhs => simp (disch := cont) only [← int_const_mul, ← int_sum]
        --> ⊢ … ≤ ∫ x ~ ν, ∫ x_1 ~ x.law, ∑ i ∈ range 34, G_p o i * ((-1) ^ o * min b (x_1.val * G_S i) / S x)
        imono Φ x; grw [k _ x.val_pos]; /-> Φ : Survey;  x : Act  ⊢ (∑ j ∈ range 34, G_p o j * ((-1) ^ o * min b (G_S j * x.val))) / S Φ ≤ ∑ i ∈ range 34, G_p o i * ((-1) ^ o * min b (x.val * G_S i) / S Φ) -/ simp only [sum_div, mul_div_assoc, mul_comm x.val, le_rfl]
    _ ≤ _ := sum_le_sum fun i hi ↦ by grw [k _ (by cont)]

theorem m₁_le (h : Facts) (hω : NearActs ω) (hν : Good ν) : ∫ η ~ E ω ν ν, tail η 1 ≤ 1 / 4 := by
  rw [int_E]; refine (acts_le hω (by cont) fun w _ l _ k ↦ ?_).trans (facts_G_M1n h).2.1
  --> w : ℕ;  x✝¹ : w < 256;  l : Act;  x✝ : 12.35056 / 256 * ↑w - 3e-4 ≤ log l.val
  --> k : log l.val ≤ 12.35056 / 256 * (↑w + 1) + 3e-4
  --> ⊢ ∫ Φ ~ ν, ∫ Ψ ~ ν, tail (edge l Φ Ψ) 1 ≤ 2 * G_pp 0 (G_l w) + G_pp 1 (2 * G_l w)
  replace k : l.val ≤ G_l w := le_exp_of_log_le k
  grw [← le_pp h hν two_pos (G_l w), ← le_pp h hν one_lt_two (2 * G_l w)]
  --> ⊢ … ≤ 2 * ((-1) ^ 0 * ∫ Φ ~ ν, ∫ Ψ ~ ν, (∫ x ~ Φ.law, ∫ y ~ Ψ.law, min (G_l w) (x.val * y.val)) / (S Φ * S Ψ)) + (-1) ^ 1 * ∫ Φ ~ ν, ∫ Ψ ~ ν, (∫ x ~ Φ.law, ∫ y ~ Ψ.law, min (2 * G_l w) (x.val * y.val)) / (S Φ * S Ψ)
  ipush [tail]; ipull; imono Φ Ψ x y
  --> Φ Ψ : Survey;  x y : Act
  --> ⊢ (x.val * y.val * if 1 < max 1 (l.val / (x.val * y.val)) then 1 else 0) / (S Φ * S Ψ) ≤ 2 * ((-1) ^ 0 * (min (G_l w) (x.val * y.val) / (S Φ * S Ψ))) + (-1) ^ 1 * (min (2 * G_l w) (x.val * y.val) / (S Φ * S Ψ))
  simp only [← mul_div_assoc, ← add_div]; gcongr
  --> ⊢ … ≤ 2 * ((-1) ^ 0 * min (G_l w) (x.val * y.val)) + (-1) ^ 1 * min (2 * G_l w) (x.val * y.val)
  have : 0 < x.val * y.val := by cont
  simp only [lt_max_iff, lt_irrefl, false_or, one_lt_div this, min_def]; /-> ⊢ (x.val * y.val * if x.val * y.val < l.val then 1 else 0) ≤ 2 * ((-1) ^ 0 * if G_l w ≤ x.val * y.val then G_l w else x.val * y.val) + (-1) ^ 1 * if 2 * G_l w ≤ x.val * y.val then 2 * G_l w else x.val * y.val -/ split_ifs <;> linarith

end AP.Gx
end
end

section -- F.Rows
/-! From the tables to pointwise inequalities. -/

open Numerics Finset Real

noncomputable section

namespace AP.Fx
open Gx Gt

variable {c s x z : ℝ} {ν : Law Survey} {d l k m n t I J : ℕ}

theorem E_add : F_E (m + n) = F_E m * F_E n := by simp [F_E, mul_add, exp_add]
theorem E_le (h : m ≤ n := by omega) : F_E m ≤ F_E n := by unfold F_E; /-> ⊢ rexp (F_h * ↑m) ≤ rexp (F_h * ↑n) -/ gcongr
theorem E_lt (h : m < n := by omega) : F_E m < F_E n := by unfold F_E; /-> ⊢ rexp (F_h * ↑m) < rexp (F_h * ↑n) -/ gcongr
theorem _root_.Numerics.one_le_F_E : 1 ≤ F_E n := one_le_exp (by cont)
theorem S_eq : G_S n = F_E (16 * (4 * n)) := by simp only [G_S, F_E, F_h]; congr 1; push_cast; /-> ⊢ 12.35056 / 32 * ↑n = 12.35056 / 2048 * (16 * (4 * ↑n)) -/ ring

theorem KT_eq : F_KT I d l = F_K d l (F_E (16 * I)) := by
  have (x y : ℝ) : (if x = 0 then 0 else |x| / y) = |x| / y := by simp +contextual
  simp only [F_KT, F_KcT, this]; /-> ⊢ (∑ x ∈ range 18, |F_k d x| / (F_lam l + F_E (128 * x) * F_E (16 * I)) - if l < 256 then ∑ x ∈ range 18, |F_k d x| / (F_lam (l + 1) + F_E (128 * x) * F_E (16 * I)) else 0) = F_K d l (F_E (16 * I)) -/ rfl

theorem interp (h : Facts) {f W : ℝ → ℝ} (hf : ConvexOn ℝ (.Ici 1) f) (h1 : F_E (16 * I) ≤ s) (h2 : s ≤ F_E (16 * (I + 1)))
    (k : ∀ u < 2, f (F_E (16 * (I + u))) ≤ 0.99767 * W (F_E (16 * (I + u)))) (a b : ℝ) (hW : ∀ x > 0, W x ≤ a + b / x)
    (h0 : 0 ≤ a ∧ 0 ≤ b := by cont) : f s ≤ a + b / s := by
  have hs : 0 < s := by cont
  refine le_of_mul_le_mul_left ((cx_three hf one_le_F_E h1 h2).trans ?_) (sub_pos.2 E_lt)
  --> ⊢ (F_E (16 * (I + 1)) - s) * f (F_E (16 * I)) + (s - F_E (16 * I)) * f (F_E (16 * (I + 1))) ≤ (F_E (16 * (I + 1)) - F_E (16 * I)) * (a + b / s)
  grw [show f (F_E (16 * I)) ≤ _ from k 0 two_pos, k 1 one_lt_two, hW _ (by cont), hW _ (by cont)]
  --> ⊢ (F_E (16 * (I + 1)) - s) * (0.99767 * (a + b / F_E (16 * (I + 0)))) + (s - F_E (16 * I)) * (0.99767 * (a + b / F_E (16 * (I + 1)))) ≤ …
  have hr := (facts_F_Num h).2.2.2.2.2.2.2.1
  --> hr : 0.99767 * (1 + F_E 16) ^ 2 ≤ 4 * F_E 16
  simp only [add_zero, mul_add 16, E_add, mul_one] at *
  --> h2 : s ≤ F_E (16 * I) * F_E 16
  --> k : ∀ u < 2, f (F_E (16 * I) * F_E (16 * u)) ≤ 0.99767 * W (F_E (16 * I) * F_E (16 * u))
  --> ⊢ (F_E (16 * I) * F_E 16 - s) * (0.99767 * (a + b / F_E (16 * I))) + (s - F_E (16 * I)) * (0.99767 * (a + b / (F_E (16 * I) * F_E 16))) ≤ (F_E (16 * I) * F_E 16 - F_E (16 * I)) * (a + b / s)
  have r1 := @one_le_F_E 16; have u0 := @one_le_F_E (16 * I)
  --> r1 : 1 ≤ F_E 16;  u0 : 1 ≤ F_E (16 * I)
  generalize F_E 16 = r at *; generalize F_E (16 * I) = u at *
  --> r : ℝ;  hr : 0.99767 * (1 + r) ^ 2 ≤ 4 * r;  r1 : 1 ≤ r;  u : ℝ;  h1 : u ≤ s
  --> k : ∀ u_1 < 2, f (u * F_E (16 * u_1)) ≤ 0.99767 * W (u * F_E (16 * u_1));  u0 : 1 ≤ u;  h2 : s ≤ u * r
  --> ⊢ (u * r - s) * (0.99767 * (a + b / u)) + (s - u) * (0.99767 * (a + b / (u * r))) ≤ (u * r - u) * (a + b / s)
  have : 0.99767 * (u + u * r - s) / (u * u * r) ≤ 1 / s := by
    rw [div_le_div_iff₀ (by cont) hs]; /-> ⊢ 0.99767 * (u + u * r - s) * s ≤ 1 * (u * u * r) -/ linear_combination u ^ 2 / 4 * hr + 0.99767 * sq_nonneg (s - u * (1 + r) / 2)
  calc _ = u * (r - 1) * (0.99767 * a + b * (0.99767 * (u + u * r - s) / (u * u * r))) := by field_simp; /-> ⊢ r * (u * r - s) * (u * a + b) + (s - u) * (u * r * a + b) = (r - 1) * (u ^ 2 * r * a + b * (u * (1 + r) - s)) -/ ring
    _ ≤ u * (r - 1) * (1 * a + b * (1 / s)) := by gcongr; /-> ⊢ 0.99767 ≤ 1 -/ cont
    _ = _ := by ring

theorem K_form (d l) : ∃ a b : ℕ → ℝ, (∀ n, 0 ≤ a n) ∧ (∀ n, 0 < b n) ∧
    ∀ s ≥ 0, F_K d l s = ∑ n ∈ range 18, |F_k d n| * (1 / ((F_E (128 * n) * s + F_lam l) * (a n * s + b n))) := by
  have : 0 < F_lam (l + 1) - F_lam l := sub_pos.2 (by unfold F_lam; gcongr; /-> ⊢ l < l + 1 -/ simp)
  unfold F_K F_Kc; split_ifs
  --> h✝ : l < 256
  --> ⊢ ∃ a b, (∀ (n : ℕ), 0 ≤ a n) ∧ (∀ (n : ℕ), 0 < b n) ∧ ∀ s ≥ 0, ∑ n ∈ range 18, |F_k d n| / (F_lam l + F_E (128 * n) * s) - ∑ n ∈ range 18, |F_k d n| / (F_lam (l + 1) + F_E (128 * n) * s) = …
  · refine ⟨fun n ↦ F_E (128 * n) / (F_lam (l + 1) - F_lam l), fun _ ↦ F_lam (l + 1) / (F_lam (l + 1) - F_lam l), by cont, by cont, fun s hs ↦ ?_⟩
    --> s : ℝ;  hs : s ≥ 0
    --> ⊢ … = ∑ n ∈ range 18, |F_k d n| * (1 / ((F_E (128 * n) * s + F_lam l) * ((fun n => F_E (128 * n) / (F_lam (l + 1) - F_lam l)) n * s + (fun x => F_lam (l + 1) / (F_lam (l + 1) - F_lam l)) n)))
    rw [← sum_sub_distrib]; congr! 1; field_simp (disch := cont); /-> a✝ : x✝ ∈ range 18  ⊢ |F_k d x✝| * (F_lam (l + 1) + F_E (128 * x✝) * s - (F_lam l + F_E (128 * x✝) * s)) * (F_E (128 * x✝) * s + F_lam l) * (F_E (128 * x✝) * s + F_lam (l + 1)) = |F_k d x✝| * (F_lam l + F_E (128 * x✝) * s) * (F_lam (l + 1) + F_E (128 * x✝) * s) * (F_lam (l + 1) - F_lam l) -/ ring
  --> h✝ : ¬l < 256
  --> ⊢ ∃ a b, (∀ (n : ℕ), 0 ≤ a n) ∧ (∀ (n : ℕ), 0 < b n) ∧ ∀ s ≥ 0, ∑ n ∈ range 18, |F_k d n| / (F_lam l + F_E (128 * n) * s) - 0 = …
  · exact ⟨0, 1, by simp [add_comm, div_eq_mul_inv]⟩

theorem _root_.Numerics.F_K_nonneg (h : 0 ≤ s) : 0 ≤ F_K d l s := by
  obtain ⟨a, b, _, _, k⟩ := K_form d l; rw [k s h]; /-> a b : ℕ → ℝ;  left✝¹ : ∀ (n : ℕ), 0 ≤ a n;  left✝ : ∀ (n : ℕ), 0 < b n;  k : ∀ s ≥ 0, F_K d l s = ∑ n ∈ range 18, |F_k d n| * (1 / ((F_E (128 * n) * s + F_lam l) * (a n * s + b n)))  ⊢ 0 ≤ ∑ n ∈ range 18, |F_k d n| * (1 / ((F_E (128 * n) * s + F_lam l) * (a n * s + b n))) -/ cont

theorem K_cone (d l) (h : 0 < x) : Cone 0 fun s ↦ F_K d l (x * s) := by
  obtain ⟨a, b, _, _, k⟩ := K_form d l
  --> a b : ℕ → ℝ;  left✝¹ : ∀ (n : ℕ), 0 ≤ a n;  left✝ : ∀ (n : ℕ), 0 < b n
  --> k : ∀ s ≥ 0, F_K d l s = ∑ n ∈ range 18, |F_k d n| * (1 / ((F_E (128 * n) * s + F_lam l) * (a n * s + b n)))
  refine .congr ?_ fun s hs ↦ (k _ (by cont)).symm
  --> ⊢ Cone 0 fun s => ∑ n ∈ range 18, |F_k d n| * (1 / ((F_E (128 * n) * (x * s) + F_lam l) * (a n * (x * s) + b n)))
  simp only [← mul_assoc]; /-> ⊢ Cone 0 fun s => ∑ x_1 ∈ range 18, |F_k d x_1| * (1 / ((F_E (128 * x_1) * x * s + F_lam l) * (a x_1 * x * s + b x_1))) -/ exact .sum fun _ _ ↦ .const_mul .two (abs_nonneg _)

theorem K_cx (h : 0 < x) : ConvexOn ℝ (.Ici 1) fun s ↦ F_K d l (s * x) := by
  obtain ⟨a, b, _, _, k⟩ := K_form d l
  --> a b : ℕ → ℝ;  left✝¹ : ∀ (n : ℕ), 0 ≤ a n;  left✝ : ∀ (n : ℕ), 0 < b n
  --> k : ∀ s ≥ 0, F_K d l s = ∑ n ∈ range 18, |F_k d n| * (1 / ((F_E (128 * n) * s + F_lam l) * (a n * s + b n)))
  refine .congr (cx_sum fun n ↦ cx_mul ?_) fun s (hs : 1 ≤ s) ↦ (k _ (by cont)).symm
  --> n : ℕ
  --> ⊢ ConvexOn ℝ (Set.Ici 1) fun s => 1 / ((F_E (128 * n) * (s * x) + F_lam l) * (a n * (s * x) + b n))
  refine (cx_exp ((@cx_log (F_E (128 * n) * x) (F_lam l) (by cont) (by cont)).add (@cx_log (a n * x) (b n) (by cont) (by cont)))).congr
    fun s (hs : 1 ≤ s) ↦ ?_
  --> s : ℝ;  hs : 1 ≤ s
  --> ⊢ (fun x_1 => rexp (((fun x_2 => -log (F_E (128 * n) * x * x_2 + F_lam l)) + fun x_2 => -log (a n * x * x_2 + b n)) x_1)) s = …
  isimp [Pi.add_apply, exp_add, exp_neg, exp_log, one_div, mul_inv, mul_assoc, mul_comm s]

theorem phi_le (h : Facts) (hν : Good ν) (hd : d < 4) (l Φ Ψ) :
    ∫ R ~ ν, 1 / (S (edge l Φ Ψ * R) + |F_d d|) ≤ F_Kc d (l.val / (S Φ * S Ψ)) 1 := by
  obtain ⟨n, hn, h1, h2⟩ := exists_cell F_E (n := 2063) (x := (clip (l.val / (S Φ * S Ψ))).val) (by simp [F_E, Act.one_le])
    ((Act.le_max _).trans (facts_F_Num h).2.2.2.2.2.2.1.le)
  --> n : ℕ;  hn : n < 2063 + 1;  h1 : F_E n ≤ (clip (l.val / (S Φ * S Ψ))).val
  --> h2 : (clip (l.val / (S Φ * S Ψ))).val ≤ F_E (n + 1)
  rw [clip_div_val] at h1 h2
  --> h1 : F_E n ≤ max 1 (l.val / (S Φ * S Ψ));  h2 : max 1 (l.val / (S Φ * S Ψ)) ≤ F_E (n + 1)
  refine le_trans ?_ (((facts_F_Num h).1 n hn d hd).trans (by unfold F_Kc; gcongr; /-> hn : n✝ < 2063 + 1;  h1 : F_E n✝ ≤ max 1 (l.val / (S Φ * S Ψ));  h2 : max 1 (l.val / (S Φ * S Ψ)) ≤ F_E (n✝ + 1);  a✝ : n ∈ range 18  ⊢ l.val / (S Φ * S Ψ) ≤ F_E (n✝ + 1) -/ exact (le_max_right ..).trans h2))
  --> ⊢ ∫ R ~ ν, 1 / (S (edge l Φ Ψ * R) + |F_d d|) ≤ F_psi n (F_E n) |F_d d|
  have r1 := @one_le_F_E n; have d0 := abs_nonneg (F_d d)
  --> r1 : 1 ≤ F_E n;  d0 : 0 ≤ |F_d d|
  simp only [F_psi, F_hg]
  --> ⊢ … ≤ ∑ j ∈ range 33, (G_w 0 0 0 j * (1 / (G_S j + (F_E n - 1 + |F_d d|))) + 2 * (∑ i ∈ range 34, G_N 0 j i * min (G_S i) (F_E n) - G_nu j + G_e 0 0 0 j) * (1 / ((G_S j + (F_E n - 1 + |F_d d|)) * (G_S j + (F_E n + 2 * |F_d d|)))))
  generalize F_E n = r at *; generalize |F_d d| = d at *
  --> hd : d✝ < 4;  r : ℝ;  h1 : r ≤ max 1 (l.val / (S Φ * S Ψ));  r1 : 1 ≤ r;  d : ℝ;  d0 : 0 ≤ d
  --> ⊢ ∫ R ~ ν, 1 / (S (edge l Φ Ψ * R) + d) ≤ ∑ j ∈ range 33, (G_w 0 0 0 j * (1 / (G_S j + (r - 1 + d))) + 2 * (∑ i ∈ range 34, G_N 0 j i * min (G_S i) r - G_nu j + G_e 0 0 0 j) * (1 / ((G_S j + (r - 1 + d)) * (G_S j + (r + 2 * d)))))
  have k1 := hν.le h (@Cone.two 1 (r - 1 + d) 0 1 (by cont))
  --> k1 : ∫ Φ ~ ν, 1 / ((1 * S Φ + (r - 1 + d)) * (0 * S Φ + 1)) ≤ qd (G_w 0 0 0) fun s => 1 / ((1 * s + (r - 1 + d)) * (0 * s + 1))
  have k := @Cone.two 1 (r - 1 + d) 1 (r + 2 * d) (by cont)
  --> k : Cone 0 fun s => 1 / ((1 * s + (r - 1 + d)) * (1 * s + (r + 2 * d)))
  have k2 := hν.hinge_le h k (c := r) (by cont)
  --> k2 : ∫ Φ ~ ν, 1 / ((1 * S Φ + (r - 1 + d)) * (1 * S Φ + (r + 2 * d))) * hinge Φ r ≤ qd (fun j => ∑ i ∈ range 34, G_N 0 j i * min (G_S i) r) fun s => 1 / ((1 * s + (r - 1 + d)) * (1 * s + (r + 2 * d)))
  have k3 := (abs_le.1 (hν.cone h k).scalar).1
  --> k3 : (-qd (G_e 0 0 0) fun s => 1 / ((1 * s + (r - 1 + d)) * (1 * s + (r + 2 * d)))) ≤ (∫ Φ ~ ν, 1 / ((1 * S Φ + (r - 1 + d)) * (1 * S Φ + (r + 2 * d)))) - qd G_nu fun s => 1 / ((1 * s + (r - 1 + d)) * (1 * s + (r + 2 * d)))
  simp only [one_mul, zero_mul, zero_add, mul_one, qd] at k1 k2 k3
  --> k1 : ∫ Φ ~ ν, 1 / (S Φ + (r - 1 + d)) ≤ ∑ x ∈ range 33, G_w 0 0 0 x * (1 / (G_S x + (r - 1 + d)))
  --> k2 : ∫ Φ ~ ν, 1 / ((S Φ + (r - 1 + d)) * (S Φ + (r + 2 * d))) * hinge Φ r ≤ ∑ x ∈ range 33, (∑ i ∈ range 34, G_N 0 x i * min (G_S i) r) * (1 / ((G_S x + (r - 1 + d)) * (G_S x + (r + 2 * d))))
  --> k3 : -∑ x ∈ range 33, G_e 0 0 0 x * (1 / ((G_S x + (r - 1 + d)) * (G_S x + (r + 2 * d)))) ≤ (∫ Φ ~ ν, 1 / ((S Φ + (r - 1 + d)) * (S Φ + (r + 2 * d)))) - ∑ x ∈ range 33, G_nu x * (1 / ((G_S x + (r - 1 + d)) * (G_S x + (r + 2 * d))))
  trans ∫ R ~ ν, 1 / (S R + (r - 1 + d)) + 2 * (1 / ((S R + (r - 1 + d)) * (S R + (r + 2 * d))) * (hinge R r - 1))
  --> ⊢ … ≤ ∫ R ~ ν, 1 / (S R + (r - 1 + d)) + 2 * (1 / ((S R + (r - 1 + d)) * (S R + (r + 2 * d))) * (hinge R r - 1))
  · imono R
    --> R : Survey  ⊢ 1 / (S (edge l Φ Ψ * R) + d) ≤ …
    have : ∫ a ~ R.law, a.val + r - min a.val r ≤ _ := (int_mono fun a : Act ↦ by have := a.2; grind).trans (le_S_edge_mul l Φ Ψ R)
    --> this : ∫ a ~ R.law, a.val + r - min a.val r ≤ S (edge l Φ Ψ * R)
    isplit at this
    --> this : (∫ x ~ R.law, x.val) + r - ∫ x ~ R.law, min x.val r ≤ S (edge l Φ Ψ * R)
    change S R + r - hinge R r ≤ _ at this
    --> this : S R + r - hinge R r ≤ S (edge l Φ Ψ * R)
    have a1 := hinge_le R r; have a2 := hinge_le_S R r; have a3 := one_le_hinge (Φ := R) r1
    --> a1 : hinge R r ≤ r;  a2 : hinge R r ≤ S R;  a3 : 1 ≤ hinge R r
    have a4 : 0 < S R + r - hinge R r + d := by linarith
    grw [← this]; field_simp (disch := cont); /-> ⊢ (S R + (r - 1 + d)) * (S R + (r + d * 2)) ≤ (S R + r - hinge R r + d) * (S R + (r + d * 2) + 2 * (hinge R r - 1)) -/ nlinarith only [a1, a2, a3]
  --> ⊢ ∫ R ~ ν, 1 / (S R + (r - 1 + d)) + 2 * (1 / ((S R + (r - 1 + d)) * (S R + (r + 2 * d))) * (hinge R r - 1)) ≤ …
  · isplit [mul_sub_one]
    --> ⊢ (∫ x ~ ν, 1 / (S x + (r - 1 + d))) + 2 * ((∫ x ~ ν, 1 / ((S x + (r - 1 + d)) * (S x + (r + 2 * d))) * hinge x r) - ∫ x ~ ν, 1 / ((S x + (r - 1 + d)) * (S x + (r + 2 * d)))) ≤ …
    simp only [F_psi, mul_assoc, sum_add_distrib, ← mul_sum, add_mul _ _ (1 / _ : ℝ), sub_mul, sum_sub_distrib]
    --> ⊢ … ≤ ∑ x ∈ range 33, G_w 0 0 0 x * (1 / (G_S x + (r - 1 + d))) + 2 * (∑ x ∈ range 33, (∑ i ∈ range 34, G_N 0 x i * min (G_S i) r) * (1 / ((G_S x + (r - 1 + d)) * (G_S x + (r + 2 * d)))) - ∑ x ∈ range 33, G_nu x * (1 / ((G_S x + (r - 1 + d)) * (G_S x + (r + 2 * d)))) + ∑ x ∈ range 33, G_e 0 0 0 x * (1 / ((G_S x + (r - 1 + d)) * (G_S x + (r + 2 * d)))))
    linarith

def al (k : ℕ) : ℝ := F_h * k + 0.0009
def be (l : ℕ) : ℝ := F_h * 8 * l + 0.0009
theorem a_eq : F_a 1 k = exp (al k + F_h) := by simp [F_a, al]

theorem Kc_le (hs : 0 < s) (h1 : 1 ≤ x) (h2 : log x + 0.0006 ≤ be 256) : F_Kc d (x / s) 1 / s ≤ ∑ l ∈ range 257, F_K d l s * stp x (be l) := by
  have (n) (hn : n ≤ 256) : F_Kc d x s ≤ ∑ l ∈ range n, F_K d l s * stp x (be l) + F_Kc d (F_lam n) s := by
    have k (n) (h : F_h * 8 * (n : ℕ) + 0.0003 - F_h * 8 ≤ log x) : F_Kc d x s ≤ ∑ l ∈ range n, F_K d l s * stp x (be l) + F_Kc d (F_lam n) s :=
      le_add_of_nonneg_of_le (by cont) (by unfold F_Kc; gcongr; /-> hn : n✝¹ ≤ 256;  h : F_h * 8 * ↑n✝ + 3e-4 - F_h * 8 ≤ log x;  a✝ : n ∈ range 18  ⊢ F_lam n✝ ≤ x -/ exact (le_log_iff_exp_le (by cont)).1 h)
    induction n with
    --> hn : 0 ≤ 256  ⊢ F_Kc d x s ≤ ∑ l ∈ range 0, F_K d l s * stp x (be l) + F_Kc d (F_lam 0) s
    | zero => exact k _ (le_trans (by norm_num [F_h]) (log_nonneg h1))
    | succ n ih =>
      --> ih : n ≤ 256 → F_Kc d x s ≤ ∑ l ∈ range n, F_K d l s * stp x (be l) + F_Kc d (F_lam n) s
      --> hn : n + 1 ≤ 256
      --> ⊢ F_Kc d x s ≤ ∑ l ∈ range (n + 1), F_K d l s * stp x (be l) + F_Kc d (F_lam (n + 1)) s
      by_cases h : log x + 0.0006 ≤ be n
      --> h : log x + 6e-4 ≤ be n
      · rw [sum_range_succ, stp, if_pos h, F_K, if_pos (by omega)]; /-> ⊢ F_Kc d x s ≤ ∑ x_1 ∈ range n, F_K d x_1 s * stp x (be x_1) + (F_Kc d (F_lam n) s - F_Kc d (F_lam (n + 1)) s) * 1 + F_Kc d (F_lam (n + 1)) s -/ linarith [ih (by omega)]
      --> h : ¬log x + 6e-4 ≤ be n
      · exact k _ (by push_cast [be] at *; /-> h2 : log x + 6e-4 ≤ F_h * 8 * 256 + 9e-4;  k : ∀ (n : ℕ), … → F_Kc d x s ≤ ∑ l ∈ range n, F_K d l s * stp x (F_h * 8 * ↑l + 9e-4) + F_Kc d (F_lam n) s;  ih : n ≤ 256 → F_Kc d x s ≤ ∑ l ∈ range n, F_K d l s * stp x (F_h * 8 * ↑l + 9e-4) + F_Kc d (F_lam n) s;  h : ¬log x + 6e-4 ≤ F_h * 8 * ↑n + 9e-4;  hn : n ≤ 255  ⊢ F_h * 8 * (↑n + 1) + 3e-4 - F_h * 8 ≤ log x -/ linarith)
  rw [sum_range_succ, stp, if_pos h2, F_K, if_neg (by omega), sub_zero, mul_one]
  --> ⊢ F_Kc d (x / s) 1 / s ≤ ∑ x_1 ∈ range 256, F_K d x_1 s * stp x (be x_1) + F_Kc d (F_lam 256) s
  refine le_of_eq_of_le ?_ (this _ le_rfl)
  --> ⊢ F_Kc d (x / s) 1 / s = F_Kc d x s
  simp only [F_Kc, sum_div]; congr! 1; /-> a✝ : x✝ ∈ range 18  ⊢ |F_k d x✝| / (x / s + F_E (128 * x✝) * 1) / s = |F_k d x✝| / (x + F_E (128 * x✝) * s) -/ field_simp (disch := cont)

def Lin (ν : Law Survey) (c s : ℝ) : ℝ := ∑ d ∈ range 4, ∑ k ∈ range 2065, |F_v d k| * ∑ l ∈ range 257,
  ∫ Ψ ~ ν, ∫ z ~ Ψ.law, F_K d l (s * S Ψ) * bump (be l) (al k + F_h) (z.val * c)

def Cf (t I : ℕ) (c : ℝ) : ℝ := ∑ p ∈ range 33 ×ˢ range 34, F_N t p.1 p.2 *
  ∑ d ∈ range 4, ∑ l ∈ range 257, F_K d l (F_E (16 * I) * G_S p.1) * F_u (t % 2) d (F_b l) (G_S p.2 * c)

theorem U_eq : F_U t d l = F_u t d (F_b l / F_E 4192) 1 := by
  simp only [F_U, F_vs, sum_mul]; split; swap; /-> h✝ : ¬(t = 0 ∨ l < 524)  ⊢ F_u t d (F_b l / F_E 4192) 1 = F_u t d (F_b l / F_E 4192) 1 -/ rfl
  --> h✝ : t = 0 ∨ l < 524  ⊢ ∑ i ∈ range 2065, |F_v d i| * F_m l = F_u t d (F_b l / F_E 4192) 1
  obtain a | a := ‹_ ∨ _›; /-> a : t = 0 -/ simp [F_u, F_a, F_m, a]
  --> a : l < 524
  have b : F_b l / F_E 4192 ≤ 1 := (div_le_one (exp_pos _)).2 (exp_le_exp.2 (by rw [Nat.lt_succ_iff] at a; rify at a; push_cast [F_h]; /-> a : ↑l ≤ 523  ⊢ 12.35056 / 2048 * 8 * ↑l + 9e-4 ≤ 12.35056 / 2048 * 4192 -/ linarith only [a]))
  exact sum_congr rfl fun _ _ ↦ by rw [mul_one, F_a, F_m, min_eq_left b, min_eq_left (b.trans (one_le_exp (by cont)))]

theorem H_eq : F_H t I J = F_E (16 * J) * ∑ d ∈ range 4, ∑ l ∈ range 257, F_KT I d l * F_U t d (l + 524 - 2 * J) := by
  rw [F_H, sum_comm]; congr! 2; /-> a✝ : x✝ ∈ range 257  ⊢ (if t = 0 ∨ x✝ + 524 - 2 * J < 524 then F_KV I x✝ * F_m (x✝ + 524 - 2 * J) else ∑ d ∈ range 4, F_KT I d x✝ * F_U t d (x✝ + 524 - 2 * J)) = ∑ x ∈ range 4, F_KT I x x✝ * F_U t x (x✝ + 524 - 2 * J) -/ exact ite_eq_right_iff.2 fun a ↦ by simp only [F_U, if_pos a, F_KV, sum_mul, mul_assoc]

theorem H_min (h : J < 263) : F_H t I (min J 129) = F_H t I J := by
  obtain a | a := le_total J 129; /-> a : J ≤ 129 -/ rw [min_eq_left a]
  --> a : 129 ≤ J
  have e {J l} (a : 129 ≤ J) (h : J < 263) (hl : l ∈ range 257) (k) : F_E (16 * J) * min (F_b (l + 524 - 2 * J) / F_E 4192) (F_a t k * 1) = F_b l := by
    simp only [F_E, F_b, F_a, ← exp_sub, mul_one, F_h]; rw [Nat.cast_sub (by omega), min_eq_left, ← exp_add]; push_cast; /-> ⊢ rexp (12.35056 / 2048 * (16 * ↑J) + (12.35056 / 2048 * 8 * (↑l + 524 - 2 * ↑J) + 9e-4 - 12.35056 / 2048 * 4192)) = rexp (12.35056 / 2048 * 8 * ↑l + 9e-4) -/ ring_nf
    --> ⊢ rexp (12.35056 / 2048 * 8 * (↑(l + 524) - ↑(2 * J)) + 9e-4 - 12.35056 / 2048 * ↑4192) ≤ rexp (↑t * (12.35056 / 2048 * ↑k + 9e-4 + 12.35056 / 2048))
    rw [mem_range] at hl; rify at a hl; /-> a : 129 ≤ ↑J;  hl : ↑l < 257 -/ exact exp_le_exp.2 (le_trans (b := 0) (by push_cast; linarith) (by positivity))
  simp +contextual only [min_eq_right a, H_eq, U_eq, F_u, mul_sum, mul_left_comm (F_E _), e a h, e le_rfl (by omega)]

theorem C_eq (hJ : J < 131) : F_C t I J = Cf t I (F_E (16 * J)) := by
  rw [Cf, sum_product, F_C]; congr! 2 with j
  --> j : ℕ;  a✝ : j ∈ range 33
  --> ⊢ ∑ i ∈ range ((132 - J) / 4), F_N t j i * F_H (t % 2) (I + 4 * j) (min (J + 4 * i) 129) + F_NS t j ((132 - J) / 4) * F_H (t % 2) (I + 4 * j) 129 = ∑ y ∈ range 34, F_N t (j, y).1 (j, y).2 * ∑ d ∈ range 4, ∑ l ∈ range 257, F_K d l (F_E (16 * I) * G_S (j, y).1) * F_u (t % 2) d (F_b l) (G_S (j, y).2 * F_E (16 * J))
  trans ∑ i ∈ range ((132 - J) / 4 + (34 - (132 - J) / 4)), F_N t j i * F_H (t % 2) (I + 4 * j) (min (J + 4 * i) 129)
  --> ⊢ … = ∑ i ∈ range ((132 - J) / 4 + (34 - (132 - J) / 4)), F_N t j i * F_H (t % 2) (I + 4 * j) (min (J + 4 * i) 129)
  · rw [sum_range_add, F_NS, sum_mul]; congr! 4; /-> a✝ : x✝ ∈ range (34 - (132 - J) / 4)  ⊢ 129 = min (J + 4 * ((132 - J) / 4 + x✝)) 129 -/ omega
  --> ⊢ ∑ i ∈ range ((132 - J) / 4 + (34 - (132 - J) / 4)), … = …
  refine sum_congr (congrArg _ (by omega)) fun i hi ↦ congrArg _ ?_
  --> i : ℕ;  hi : i ∈ range 34
  --> ⊢ … = ∑ d ∈ range 4, ∑ l ∈ range 257, F_K d l (F_E (16 * I) * G_S (j, i).1) * F_u (t % 2) d (F_b l) (G_S (j, i).2 * F_E (16 * J))
  rw [H_min (by grind)]
  --> ⊢ F_H (t % 2) (I + 4 * j) (J + 4 * i) = …
  simp only [H_eq, KT_eq, U_eq, F_u, S_eq, ← E_add, mul_sum, mul_left_comm (F_E _), ← mul_add, add_comm _ J]
  --> ⊢ ∑ x ∈ range 4, ∑ x_1 ∈ range 257, ∑ x_2 ∈ range 2065, F_K x x_1 (F_E (16 * (I + 4 * j))) * (|F_v x x_2| * (F_E (16 * (J + 4 * i)) * min (F_b (x_1 + 524 - 2 * (J + 4 * i)) / F_E 4192) (F_a (t % 2) x_2 * 1))) = ∑ x ∈ range 4, ∑ x_1 ∈ range 257, ∑ i_1 ∈ range 2065, F_K x x_1 (F_E (16 * (I + 4 * j))) * (|F_v x i_1| * min (F_b x_1) (F_a (t % 2) i_1 * F_E (16 * (J + 4 * i))))
  congr! 5 with d _ l
  --> d : ℕ;  a✝² : d ∈ range 4;  l : ℕ;  a✝¹ : l ∈ range 257;  a✝ : x✝ ∈ range 2065
  --> ⊢ F_E (16 * (J + 4 * i)) * min (F_b (l + 524 - 2 * (J + 4 * i)) / F_E 4192) (F_a (t % 2) x✝ * 1) = min (F_b l) (F_a (t % 2) x✝ * F_E (16 * (J + 4 * i)))
  rw [mul_min_of_nonneg _ _ (by cont), mul_one, mul_comm (F_a ..)]; congr 1
  --> ⊢ F_E (16 * (J + 4 * i)) * (F_b (l + 524 - 2 * (J + 4 * i)) / F_E 4192) = F_b l
  simp only [F_E, F_b, ← exp_sub, ← exp_add]; congr 1
  --> ⊢ F_h * ↑(16 * (J + 4 * i)) + (F_h * 8 * ↑(l + 524 - 2 * (J + 4 * i)) + 9e-4 - F_h * ↑4192) = F_h * 8 * ↑l + 9e-4
  rw [Nat.cast_sub (by grind)]; push_cast; /-> ⊢ F_h * (16 * (↑J + 4 * ↑i)) + (F_h * 8 * (↑l + 524 - 2 * (↑J + 4 * ↑i)) + 9e-4 - F_h * 4192) = F_h * 8 * ↑l + 9e-4 -/ ring

theorem Cf_cv (h : Facts) : ConcaveOn ℝ (.Ici 1) (Cf t I) := by
  refine cv_wsum (fun _ ↦ cv_sum fun _ ↦ cv_wsum fun _ ↦ cv_wsum fun _ ↦ by simp only [← mul_assoc, cv_min]) fun p hp ↦ ?_
  --> p : ℕ × ℕ;  hp : p ∈ range 33 ×ˢ range 34  ⊢ 0 ≤ F_N t p.1 p.2
  simp only [mem_product, mem_range] at hp
  --> hp : p.1 < 33 ∧ p.2 < 34
  exact ite_nonneg ((facts_G_Low h).1 _ hp.1 _ hp.2) ((facts_G_Tab h).2.2.2.2.2.1 0 two_pos _ hp.1 _ hp.2)

theorem Lin_le (h : Facts) (hν : Good ν) (hc : 0 < c) : Lin ν c (F_E (16 * I)) ≤ Cf 1 I c + Cf 2 I c - Cf 0 I c := by
  unfold Lin Cf F_u
  generalize hP : range 33 ×ˢ range 34 = P
  --> P : Finset (ℕ × ℕ);  hP : range 33 ×ˢ range 34 = P  ⊢ (long)
  simp only [mul_sum, sum_comm (s := P), sum_comm (s := range 2065) (t := range 257), ← sum_add_distrib, ← sum_sub_distrib]
  gcongr with d _ l _ k
  --> d : ℕ;  a✝² : d ∈ range 4;  l : ℕ;  a✝¹ : l ∈ range 257;  k : ℕ;  a✝ : k ∈ range 2065  ⊢ (long)
  simp only [mul_left_comm _ |F_v d k|, ← mul_add, ← mul_sub, ← mul_sum]; gcongr
  --> ⊢ ∫ Ψ ~ ν, ∫ z ~ Ψ.law, F_K d l (F_E (16 * I) * S Ψ) * bump (be l) (al k + F_h) (z.val * c) ≤ ∑ i ∈ P, (F_N 1 i.1 i.2 * (F_K d l (F_E (16 * I) * G_S i.1) * min (F_b l) (F_a (1 % 2) k * (G_S i.2 * c))) + F_N 2 i.1 i.2 * (F_K d l (F_E (16 * I) * G_S i.1) * min (F_b l) (F_a (2 % 2) k * (G_S i.2 * c))) - F_N 0 i.1 i.2 * (F_K d l (F_E (16 * I) * G_S i.1) * min (F_b l) (F_a (0 % 2) k * (G_S i.2 * c))))
  isimp [bump, mul_sub, int_sub, mul_left_comm (exp _)]
  --> ⊢ (∫ x ~ ν, ∫ x_1 ~ x.law, F_K d l (F_E (16 * I) * S x) * min (rexp (be l)) (x_1.val * (rexp (al k + F_h) * c))) - ∫ x ~ ν, ∫ x_1 ~ x.law, F_K d l (F_E (16 * I) * S x) * min (rexp (be l)) (x_1.val * c) ≤ …
  have hK := K_cone d l (x := F_E (16 * I)) (by cont)
  --> hK : Cone 0 fun s => F_K d l (F_E (16 * I) * s)
  grw [← hν.le_min h hK (exp (be l)) c, hν.min_le h hK (exp (be l)) (exp (al k + F_h) * c)]
  --> ⊢ ∑ j ∈ range 33, ∑ i ∈ range 34, G_N 0 j i * (F_K d l (F_E (16 * I) * G_S j) * min (rexp (be l)) (G_S i * (rexp (al k + F_h) * c))) - ∑ j ∈ range 33, ∑ i ∈ range 34, (G_N 0 j i - G_NE j i) * (F_K d l (F_E (16 * I) * G_S j) * min (rexp (be l)) (G_S i * c)) ≤ …
  simp only [← hP, sum_product, ← sum_sub_distrib]; gcongr 2
  --> a✝¹ : x✝ ∈ range 33;  x : ℕ;  a✝ : x ∈ range 34  ⊢ (long)
  simp [F_N, F_a, al, be, F_b, mul_left_comm (exp _)]; linarith

theorem row (h : Facts) (hν : Good ν) (hI : I < 129) (hn : n < 2064) (h1 : F_E (16 * I) ≤ s) (h2 : s ≤ F_E (16 * (I + 1)))
    (h3 : F_E n ≤ c) (h4 : c ≤ F_E (n + 1)) : F_p I (n / 16) * (pw s (-0.75) * pw c (-0.6)) + 2 / y₀ / c * Lin ν c s ≤
      ∑ d ∈ range 4, ∑ k ∈ range 2065, |F_v d k| * (stp c (al k) * (1 / (s + |F_d d|))) := by
  have hs : 0 < s := by cont
  have hc : 1 ≤ c := by cont
  have hw (d) : 0 ≤ F_w d n := by unfold F_w; /-> ⊢ 0 ≤ ∑ k ∈ range 2065, if n < k then |F_v d k| else 0 -/ positivity
  refine (interp h (f := fun s ↦ F_p I (n / 16) * (pw s (-0.75) * pw c (-0.6)) + 2 / y₀ / c * Lin ν c s) (W := F_W n)
    ((cx_mul (cx_mul' (cx_exp ?_))).add (cx_mul (cx_sum fun _ ↦ cx_sum fun _ ↦ cx_mul (cx_sum fun _ ↦ cx_int fun _ ↦ cx_int fun _ ↦ cx_mul' (K_cx (S_pos _))))))
    h1 h2 (fun u hu ↦ ?_) (∑ d ∈ range 4, F_w d n * |F_d d| / (s + |F_d d|) ^ 2) (∑ d ∈ range 4, F_w d n * s ^ 2 / (s + |F_d d|) ^ 2) fun x hx ↦ ?_).trans ?_
  --> ⊢ ConvexOn ℝ (Set.Ici 1) fun s => -0.75 * log s
  · simpa using cx_mul (c := 0.75) (@cx_log 1 0 (by cont) (by cont))
  --> u : ℕ;  hu : u < 2
  --> ⊢ ↑(F_p I (n / 16)) * (pw (F_E (16 * (I + u))) (-0.75) * pw c (-0.6)) + 2 / y₀ / c * Lin ν c (F_E (16 * (I + u))) ≤ 0.99767 * F_W n (F_E (16 * (I + u)))
  · have k := le_min_iff.1 ((facts_F_Num h).2.1 I hI n hn u hu)
    --> k : ↑(F_p I (n / 16)) * (F_E (n + 1) * F_mc (n + 1)) * F_ms (I + u) ≤ F_row (I + u) n (F_E n) ∧ ↑(F_p I (n / 16)) * (F_E (n + 1) * F_mc (n + 1)) * F_ms (I + u) ≤ F_row (I + u) n (F_E (n + 1))
    have : F_p I (n / 16) * (F_E (n + 1) * F_mc (n + 1)) * F_ms (I + u) ≤ F_row (I + u) n c := by
      refine le_of_mul_le_mul_left ?_ (sub_pos.2 (E_lt n.lt_add_one))
      --> ⊢ (F_E (n + 1) - F_E n) * (… * F_ms (I + u)) ≤ (F_E (n + 1) - F_E n) * F_row (I + u) n c
      simp only [F_row, F_line] at k ⊢
      --> ⊢ … ≤ (F_E (n + 1) - F_E n) * (0.99767 * c * F_WT (I + u) n - 2 / 0.617528 * (F_C 1 (I + u) (n / 16 + 1) + F_sl 1 (I + u) (n / 16 + 1) * (c - F_E (16 * (n / 16 + 1))) + (F_C 2 (I + u) (n / 16 + 1) + F_sl 2 (I + u) (n / 16 + 1) * (c - F_E (16 * (n / 16 + 1)))) - (F_C 0 (I + u) (n / 16) + F_sl 0 (I + u) (n / 16) * (c - F_E (16 * (n / 16))))))
      linear_combination mul_le_mul_of_nonneg_left k.1 (sub_nonneg.2 h4) + mul_le_mul_of_nonneg_left k.2 (sub_nonneg.2 h3)
    have k : c * pw c (-0.6) ≤ F_E (n + 1) * F_mc (n + 1) := by
      change _ ≤ _ * pw _ _
      --> ⊢ c * pw c (-0.6) ≤ F_E (n + 1) * pw (F_E (n + 1)) (-0.6)
      isimp [pw_eq]; rw [← rpow_one_add' (by cont) (by norm_num), ← rpow_one_add' (by cont) (by norm_num)]; /-> ⊢ c ^ (1 + -0.6) ≤ F_E (n + 1) ^ (1 + -0.6) -/ gcongr
    grw [← k] at this
    --> this : ↑(F_p I (n / 16)) * (c * pw c (-0.6)) * F_ms (I + u) ≤ F_row (I + u) n c
    simp (disch := omega) only [F_row, F_WT, F_line, F_sl, C_eq] at this
    have k (t) := le_line (Cf_cv (t := t) (I := I + u) h) hc (h4.trans E_le) (E_lt (m := 16 * (n / 16 + 1)) (n := 16 * (n / 16 + 1 + 1)))
    --> k : ∀ (t : ℕ), Cf t (I + u) c ≤ line (Cf t (I + u)) (F_E (16 * (n / 16 + 1))) (F_E (16 * (n / 16 + 1 + 1))) c
    grw [Lin_le h hν (by cont), k 1, k 2, ← line_le (Cf_cv h) one_le_F_E ((E_le).trans h3) (h4.trans E_le) (E_lt (m := 16 * (n / 16)) (n := 16 * (n / 16 + 1)))]
    --> ⊢ … + 2 / y₀ / c * (line (Cf 1 (I + u)) (F_E (16 * (n / 16 + 1))) (F_E (16 * (n / 16 + 1 + 1))) c + line (Cf 2 (I + u)) (F_E (16 * (n / 16 + 1))) (F_E (16 * (n / 16 + 1 + 1))) c - line (Cf 0 (I + u)) (F_E (16 * (n / 16))) (F_E (16 * (n / 16 + 1))) c) ≤ …
    rw [div_mul_eq_mul_div, add_div' _ _ _ (by cont), div_le_iff₀ (by cont)]
    --> ⊢ … * c + 2 / y₀ * … ≤ … * c
    simp only [line, y₀, F_ms, pw] at this ⊢; linear_combination this
  --> x : ℝ;  hx : x > 0
  --> ⊢ F_W n x ≤ ∑ d ∈ range 4, F_w d n * |F_d d| / (s + |F_d d|) ^ 2 + (∑ d ∈ range 4, F_w d n * s ^ 2 / (s + |F_d d|) ^ 2) / x
  · rw [F_W, sum_div, ← sum_add_distrib]; gcongr with d
    --> d : ℕ;  a✝ : d ∈ range 4
    --> ⊢ F_w d n / (x + |F_d d|) ≤ F_w d n * |F_d d| / (s + |F_d d|) ^ 2 + F_w d n * s ^ 2 / (s + |F_d d|) ^ 2 / x
    field_simp; /-> ⊢ F_w d n * x * (s + |F_d d|) ^ 2 ≤ F_w d n * (x + |F_d d|) * (x * |F_d d| + s ^ 2) -/ linear_combination mul_nonneg (hw d) (mul_nonneg (abs_nonneg (F_d d)) (sq_nonneg (s - x)))
  --> ⊢ ∑ d ∈ range 4, F_w d n * |F_d d| / (s + |F_d d|) ^ 2 + (∑ d ∈ range 4, F_w d n * s ^ 2 / (s + |F_d d|) ^ 2) / s ≤ …
  · rw [sum_div, ← sum_add_distrib]; gcongr with d
    --> d : ℕ;  a✝ : d ∈ range 4  ⊢ … + F_w d n * s ^ 2 / (s + |F_d d|) ^ 2 / s ≤ …
    refine le_of_eq_of_le (b := F_w d n * (1 / (s + |F_d d|))) (by field_simp; ring) ?_
    --> ⊢ F_w d n * (1 / (s + |F_d d|)) ≤ ∑ k ∈ range 2065, |F_v d k| * (stp c (al k) * (1 / (s + |F_d d|)))
    rw [F_w, sum_mul]; gcongr 1 with k
    --> k : ℕ;  a✝ : k ∈ range 2065
    --> ⊢ (if n < k then |F_v d k| else 0) * (1 / (s + |F_d d|)) ≤ |F_v d k| * (stp c (al k) * (1 / (s + |F_d d|)))
    split_ifs with hk
    --> hk : n < k  ⊢ |F_v d k| * (1 / (s + |F_d d|)) ≤ |F_v d k| * (stp c (al k) * (1 / (s + |F_d d|)))
    · rw [stp, if_pos, one_mul]
      --> ⊢ log c + 6e-4 ≤ al k
      grw [h4, E_le hk, F_E, log_exp, al]; /-> ⊢ F_h * ↑k + 6e-4 ≤ F_h * ↑k + 9e-4 -/ norm_num
    --> hk : ¬n < k  ⊢ 0 * (1 / (s + |F_d d|)) ≤ |F_v d k| * (stp c (al k) * (1 / (s + |F_d d|)))
    · rw [zero_mul]; /-> ⊢ 0 ≤ |F_v d k| * (stp c (al k) * (1 / (s + |F_d d|))) -/ cont

theorem cell_le (h : Facts) (hd : d < 4) (hl : l < 257) (hJ : J < 257) (h3 : F_E (16 * J) ≤ z) (h4 : z ≤ F_E (16 * (J + 2))) :
    ∑ k ∈ range 2065, |F_v d k| * exp (al k + F_h) * cell (al k) F_h (be l - log z) ≤ F_vb d (l + 512 - 2 * J) * (pw z (-0.6) / F_mc (16 * J)) := by
  have h0 : 0 < F_h := by cont
  obtain ⟨x, rfl⟩ : ∃ x, z = exp (F_h * (16 * J + x)) := ⟨log z / F_h - 16 * J, by isimp [add_sub_cancel, mul_div_cancel₀, exp_log]⟩
  --> ⊢ ∑ k ∈ range 2065, |F_v d k| * rexp (al k + F_h) * cell (al k) F_h (be l - log (rexp (F_h * (16 * ↑J + x)))) ≤ F_vb d (l + 512 - 2 * J) * (pw (rexp (F_h * (16 * ↑J + x))) (-0.6) / F_mc (16 * J))
  simp [F_E, h0] at h3 h4
  --> h3 : 0 ≤ x;  h4 : 16 * ↑J + x ≤ 16 * (↑J + 2)
  have a1 := Nat.le_ceil x; have a2 := Nat.ceil_lt_add_one h3
  --> a1 : x ≤ ↑⌈x⌉₊;  a2 : ↑⌈x⌉₊ < x + 1
  obtain ⟨k0, k1⟩ := (facts_F_Num h).2.2.1 d hd (l + 512 - 2 * J) (by omega) ⌈x⌉₊ (Nat.lt_succ_of_le (Nat.ceil_le.2 (by push_cast; /-> ⊢ x ≤ 32 -/ linarith)))
  --> k0 : 0 ≤ F_vb d (l + 512 - 2 * J)
  --> k1 : 8 * (l + 512 - 2 * J) < 4096 + ⌈x⌉₊ ∨ |F_v d (8 * (l + 512 - 2 * J) - 4096 - ⌈x⌉₊)| * F_a 1 (8 * (l + 512 - 2 * J) - 4096 - ⌈x⌉₊) ≤ F_vb d (l + 512 - 2 * J) * F_mc ⌈x⌉₊
  generalize ⌈x⌉₊ = t at *
  --> t : ℕ;  a1 : x ≤ ↑t;  a2 : ↑t < x + 1
  --> k1 : 8 * (l + 512 - 2 * J) < 4096 + t ∨ |F_v d (8 * (l + 512 - 2 * J) - 4096 - t)| * F_a 1 (8 * (l + 512 - 2 * J) - 4096 - t) ≤ F_vb d (l + 512 - 2 * J) * F_mc t
  refine (sum_le_sum (g := fun k ↦ if k = 8 * (l + 512 - 2 * J) - 4096 - t then F_vb d (l + 512 - 2 * J) * (pw (exp (F_h * (16 * J + x))) (-0.6) / F_mc (16 * J)) else 0) fun k _ ↦ ?_).trans
    (by rw [sum_ite_eq']; split_ifs; /-> h✝ : 8 * (l + 512 - 2 * J) - 4096 - t ∈ range 2065  ⊢ … ≤ F_vb d (l + 512 - 2 * J) * (pw (rexp (F_h * (16 * ↑J + x))) (-0.6) / F_mc (16 * J)) -/ exacts [le_rfl, by cont])
  --> k : ℕ;  x✝ : k ∈ range 2065  ⊢ … ≤ if k = 8 * (l + 512 - 2 * J) - 4096 - t then … else 0
  rw [cell]; split
  --> h✝ : al k ≤ be l - log (rexp (F_h * (16 * ↑J + x))) ∧ be l - log (rexp (F_h * (16 * ↑J + x))) < al k + F_h
  --> ⊢ |F_v d k| * rexp (al k + F_h) * 1 ≤ …
  · rename_i hk
    --> hk : al k ≤ be l - log (rexp (F_h * (16 * ↑J + x))) ∧ be l - log (rexp (F_h * (16 * ↑J + x))) < al k + F_h
    rw [al, be, F_h, log_exp] at hk
    --> hk : 12.35056 / 2048 * ↑k + 9e-4 ≤ 12.35056 / 2048 * 8 * ↑l + 9e-4 - 12.35056 / 2048 * (16 * ↑J + x) ∧ 12.35056 / 2048 * 8 * ↑l + 9e-4 - 12.35056 / 2048 * (16 * ↑J + x) < 12.35056 / 2048 * ↑k + 9e-4 + 12.35056 / 2048
    have : k + 16 * J + t < 8 * l + 1 ∧ 8 * l < k + 16 * J + t + 1 := by rify; /-> ⊢ ↑k + 16 * ↑J + ↑t < 8 * ↑l + 1 ∧ 8 * ↑l < ↑k + 16 * ↑J + ↑t + 1 -/ constructor <;> linarith
    rw [show 8 * (l + 512 - 2 * J) - 4096 - t = k by omega] at k1 ⊢
    --> k1 : 8 * (l + 512 - 2 * J) < 4096 + t ∨ |F_v d k| * F_a 1 k ≤ F_vb d (l + 512 - 2 * J) * F_mc t
    --> ⊢ |F_v d k| * rexp (al k + F_h) * 1 ≤ if k = k then … else 0
    grw [if_pos rfl, ← a_eq, mul_one, k1.resolve_left (by omega)]
    --> ⊢ F_vb d (l + 512 - 2 * J) * F_mc t ≤ …
    simp only [F_mc, pw, F_E, log_exp, ← exp_sub, F_h]; gcongr; push_cast; /-> ⊢ -0.6 * (12.35056 / 2048 * ↑t) ≤ -0.6 * (12.35056 / 2048 * (16 * ↑J + x)) - -0.6 * (12.35056 / 2048 * (16 * ↑J)) -/ linarith
  --> h✝ : ¬(al k ≤ be l - log (rexp (F_h * (16 * ↑J + x))) ∧ be l - log (rexp (F_h * (16 * ↑J + x))) < al k + F_h)
  --> ⊢ |F_v d k| * rexp (al k + F_h) * 0 ≤ …
  · rw [mul_zero]; /-> ⊢ 0 ≤ if k = 8 * (l + 512 - 2 * J) - 4096 - t then F_vb d (l + 512 - 2 * J) * (pw (rexp (F_h * (16 * ↑J + x))) (-0.6) / F_mc (16 * J)) else 0 -/ positivity

theorem quad (h : Facts) (hI : I < 257) (hJ : J < 257) (h1 : F_E (16 * I) ≤ s) (h2 : s ≤ F_E (16 * (I + 2)))
    (h3 : F_E (16 * J) ≤ z) (h4 : z ≤ F_E (16 * (J + 2))) :
    ∑ d ∈ range 4, ∑ k ∈ range 2065, |F_v d k| * ∑ l ∈ range 257, F_K d l s * exp (al k + F_h) * cell (al k) F_h (be l - log z) / (y₀ * F_h) ≤
      F_B I J / 0.1626 * pw z (-0.6) * pw s (-0.75) := by
  have hs : 0 < s := by cont
  have hv (d) (hd : d < 4) (l) (hl : l < 257) := ((facts_F_Num h).2.2.1 d hd (l + 512 - 2 * J) (by omega) 0 (by omega)).1
  --> hv : ∀ d < 4, ∀ l < 257, 0 ≤ F_vb d (l + 512 - 2 * J)
  obtain ⟨i, hi, h1, h2⟩ := exists_cell (fun i ↦ F_E (16 * (I + i))) (n := 1) h1 h2
  --> i : ℕ;  hi : i < 1 + 1;  h1 : F_E (16 * (I + i)) ≤ s;  h2 : s ≤ F_E (16 * (I + (i + 1)))
  set C := F_B I J / 0.1626 * pw z (-0.6)
  --> ⊢ … ≤ C * pw s (-0.75)
  refine le_trans ?_ ((interp h (W := fun s ↦ C * pw s (-0.75))
    (f := fun s ↦ pw z (-0.6) / F_mc (16 * J) / (y₀ * F_h) * ∑ d ∈ range 4, ∑ l ∈ range 257, F_K d l (s * 1) * |F_vb d (l + 512 - 2 * J)|)
    (cx_mul (cx_sum fun _ ↦ cx_sum fun _ ↦ cx_mul' (K_cx one_pos))) h1 h2 (fun u hu ↦ ?_) (C * pw s (-0.75) / 4) (C * pw s (-0.75) * 0.75 * s)
    fun x hx ↦ ?_).trans_eq (by field_simp; /-> ⊢ C * (1 + 0.75 * 4) = C * 4 -/ ring))
  --> ⊢ … ≤ pw z (-0.6) / F_mc (16 * J) / (y₀ * F_h) * ∑ d ∈ range 4, ∑ l ∈ range 257, F_K d l (s * 1) * |F_vb d (l + 512 - 2 * J)|
  · simp only [mul_sum]; gcongr 1 with d hd; rw [sum_comm]; gcongr 1 with l hl
    --> d : ℕ;  hd : d ∈ range 4;  l : ℕ;  hl : l ∈ range 257
    --> ⊢ ∑ x ∈ range 2065, |F_v d x| * (F_K d l s * rexp (al x + F_h) * cell (al x) F_h (be l - log z) / (y₀ * F_h)) ≤ … * (F_K d l (s * 1) * |F_vb d (l + 512 - 2 * J)|)
    grw [← le_abs_self (F_vb ..)]
    --> ⊢ … ≤ … * (F_K d l (s * 1) * F_vb d (l + 512 - 2 * J))
    convert mul_le_mul_of_nonneg_left (cell_le h (mem_range.1 hd) (mem_range.1 hl) hJ h3 h4) (a := F_K d l s / (y₀ * F_h)) (by cont) using 1
    --> ⊢ … = F_K d l s / (y₀ * F_h) * ∑ k ∈ range 2065, |F_v d k| * rexp (al k + F_h) * cell (al k) F_h (be l - log z)
    · rw [mul_sum]; congr! 1; /-> a✝ : x✝ ∈ range 2065  ⊢ |F_v d x✝| * (F_K d l s * rexp (al x✝ + F_h) * cell (al x✝) F_h (be l - log z) / (y₀ * F_h)) = F_K d l s / (y₀ * F_h) * (|F_v d x✝| * rexp (al x✝ + F_h) * cell (al x✝) F_h (be l - log z)) -/ ring
    --> ⊢ … = F_K d l s / (y₀ * F_h) * (F_vb d (l + 512 - 2 * J) * (pw z (-0.6) / F_mc (16 * J)))
    · rw [mul_one]; /-> ⊢ … * (F_K d l s * F_vb d (l + 512 - 2 * J)) = … -/ ring
  --> u : ℕ;  hu : u < 2
  --> ⊢ pw z (-0.6) / F_mc (16 * J) / (y₀ * F_h) * ∑ d ∈ range 4, ∑ l ∈ range 257, F_K d l (F_E (16 * (I + i + u)) * 1) * |F_vb d (l + 512 - 2 * J)| ≤ 0.99767 * (C * pw (F_E (16 * (I + i + u))) (-0.75))
  · have := (facts_F_Num h).2.2.2.1 I hI J hJ (i + u) (by omega)
    --> this : F_Bq (I + (i + u)) J ≤ 0.99767 * (0.617528 * F_h / 0.1626 * ↑(F_B I J) * F_mc (16 * J) * F_ms (I + (i + u)))
    simp +contextual (disch := grind) only [abs_of_nonneg, add_assoc, mul_one]
    --> ⊢ … * ∑ x ∈ range 4, ∑ x_1 ∈ range 257, F_K x x_1 (F_E (16 * (I + (i + u)))) * F_vb x (x_1 + 512 - 2 * J) ≤ 0.99767 * (C * pw (F_E (16 * (I + (i + u)))) (-0.75))
    rw [F_Bq, ite_eq_left_iff.2 fun _ ↦ .symm <| sum_eq_zero fun d a ↦ sum_eq_zero fun l b ↦ mul_eq_zero_of_right _ ((facts_F_Num h).2.2.2.2.2.2.2.2.1 d (mem_range.1 a) _ (by rw [mem_range] at b; omega))] at this
    --> this : ∑ x ∈ range 4, ∑ x_1 ∈ range 257, F_KT (I + (i + u)) x x_1 * F_vb x (x_1 + 512 - 2 * J) ≤ …
    simp only [KT_eq] at this
    --> this : ∑ x ∈ range 4, ∑ x_1 ∈ range 257, F_K x x_1 (F_E (16 * (I + (i + u)))) * F_vb x (x_1 + 512 - 2 * J) ≤ …
    grw [this]; simp only [C, y₀, F_ms, pw]; apply le_of_eq; /-> ⊢ rexp (-0.6 * log z) / F_mc (16 * J) / (0.617528 * F_h) * (0.99767 * (0.617528 * F_h / 0.1626 * ↑(F_B I J) * F_mc (16 * J) * rexp (-0.75 * log (F_E (16 * (I + (i + u))))))) = 0.99767 * (↑(F_B I J) / 0.1626 * rexp (-0.6 * log z) * rexp (-0.75 * log (F_E (16 * (I + (i + u)))))) -/ field_simp (disch := cont)
  --> x : ℝ;  hx : x > 0  ⊢ C * pw x (-0.75) ≤ C * pw s (-0.75) / 4 + C * pw s (-0.75) * 0.75 * s / x
  · grw [show pw x (-0.75) = pw s (-0.75) * pw (s / x) 0.75 by isimp [pw, ← exp_add, log_div]; congr 1; /-> ⊢ -0.75 * log x = -0.75 * log s + 0.75 * (log s - log x) -/ ring,
      pw_le (a := 0.75) (by cont) (by cont) (by cont)]
    --> ⊢ C * (pw s (-0.75) * (1 + 0.75 * (s / x - 1))) ≤ C * pw s (-0.75) / 4 + C * pw s (-0.75) * 0.75 * s / x
    apply le_of_eq; /-> ⊢ C * (pw s (-0.75) * (1 + 0.75 * (s / x - 1))) = C * pw s (-0.75) / 4 + C * pw s (-0.75) * 0.75 * s / x -/ ring

end AP.Fx
end
end

section -- F.Main
/-! Near full implies full. -/

open MeasureTheory Numerics Finset Real

noncomputable section

namespace AP.Fx
open Gx Gt

variable {x : ℝ} {ω : Law Act} {ν : Law Survey} {ϖ : Law Pair}

theorem int_min_pw (a : Act) : ∫ c ~ dc, min a.val c.val * pw c.val (-0.6) = (pw a.val 0.4 - 0.6 - 0.4 * pw 250000 (-0.6) * a.val) / 0.24 := by
  obtain ⟨x, hx⟩ : ∃ x, a.val = exp x := ⟨_, (exp_log a.val_pos).symm⟩
  have h1 := one_le_exp_iff.1 (hx ▸ a.2)
  --> h1 : 0 ≤ x
  have h2 := (le_log_iff_exp_le (by norm_num)).2 (hx ▸ a.3)
  --> h2 : x ≤ log 250000
  rw [int_dc fun c ↦ min a.val c * pw c (-0.6), integral_Icc_eq_integral_Ioc, ← intervalIntegral.integral_of_le (h1.trans h2)]
  --> ⊢ ∫ (x : ℝ) in 0..log 250000, min a.val (rexp x) * pw (rexp x) (-0.6) = …
  simp only [hx, pw, log_exp]
  --> ⊢ ∫ (x_1 : ℝ) in 0..log 250000, min (rexp x) (rexp x_1) * rexp (-0.6 * x_1) = (rexp (0.4 * x) - 0.6 - 0.4 * rexp (-0.6 * log 250000) * rexp x) / 0.24
  rw [← intervalIntegral.integral_add_adjacent_intervals (b := x) (by cont) (by cont),
    intervalIntegral.integral_congr (a := 0) (g := fun y ↦ exp (0.4 * y)), intervalIntegral.integral_congr (a := x) (g := fun y ↦ exp x * exp (-0.6 * y))]
  --> ⊢ (∫ (x : ℝ) in 0..x, rexp (0.4 * x)) + ∫ (x_1 : ℝ) in x..log 250000, rexp x * rexp (-0.6 * x_1) = …
  · simp (disch := norm_num) only [intervalIntegral.integral_const_mul, intervalIntegral.integral_comp_mul_left, integral_exp, smul_eq_mul]
    --> ⊢ 0.4⁻¹ * (rexp (0.4 * x) - rexp (0.4 * 0)) + rexp x * ((-0.6)⁻¹ * (rexp (-0.6 * log 250000) - rexp (-0.6 * x))) = …
    rw [show 0.4 * x = x + -0.6 * x by ring, exp_add, mul_zero, exp_zero]; /-> ⊢ 0.4⁻¹ * (rexp x * rexp (-0.6 * x) - 1) + … = (rexp x * rexp (-0.6 * x) - 0.6 - …) / 0.24 -/ ring
  --> ⊢ Set.EqOn (fun x_1 => …) (fun y => rexp x * rexp (-0.6 * y)) (Set.uIcc x (log 250000))
  · intro y hy; /-> y : ℝ;  hy : y ∈ Set.uIcc x (log 250000)  ⊢ (fun x_1 => min (rexp x) (rexp x_1) * rexp (-0.6 * x_1)) y = (fun y => rexp x * rexp (-0.6 * y)) y -/ simp [(Set.uIcc_of_le h2 ▸ hy).1]
  --> ⊢ Set.EqOn (fun x_1 => min (rexp x) (rexp x_1) * rexp (-0.6 * x_1)) (fun y => rexp (0.4 * y)) (Set.uIcc 0 x)
  · intro y hy; simp [(Set.uIcc_of_le h1 ▸ hy).2, ← exp_add]; /-> y : ℝ;  hy : y ∈ Set.uIcc 0 x  ⊢ y + -(0.6 * y) = 0.4 * y -/ ring

def gap (p : Pair) (a : Act) : ℝ := pw (S p.1) (-0.75) * (pw (S p.2) 0.4 * (1 + 0.4 * (a.val / S p.2 - 1)) - pw a.val 0.4)

theorem int_gap (p) : ∫ a ~ p.2.law, gap p a = pw (S p.1) (-0.75) * pw (S p.2) 0.4 - ∫ a ~ p.2.law, pw (S p.1) (-0.75) * pw a.val 0.4 := by
  isplit [gap, ← S.eq_1, div_self]; /-> ⊢ pw (S p.1) (-0.75) * (pw (S p.2) 0.4 * (1 + 0.4 * (1 - 1)) - ∫ x ~ p.2.law, pw x.val 0.4) = pw (S p.1) (-0.75) * pw (S p.2) 0.4 - pw (S p.1) (-0.75) * ∫ x ~ p.2.law, pw x.val 0.4 -/ ring

theorem gap_lt {p a} (h : a.val ≠ S p.2) : 0 < gap p a := by
  refine mul_pos (exp_pos _) (sub_pos.2 ?_)
  --> ⊢ pw a.val 0.4 < pw (S p.2) 0.4 * (1 + 0.4 * (a.val / S p.2 - 1))
  have := rpow_one_add_lt_one_add_mul_self (s := a.val / S p.2 - 1) (p := 0.4) (by simp; cont) (sub_ne_zero.2 (div_ne_one_of_ne h)) (by cont) (by cont)
  --> this : (1 + (a.val / S p.2 - 1)) ^ 0.4 < 1 + 0.4 * (a.val / S p.2 - 1)
  rw [add_sub_cancel, div_rpow (by cont) (by cont), div_lt_iff₀' (by cont)] at this
  --> this : a.val ^ 0.4 < S p.2 ^ 0.4 * (1 + 0.4 * (a.val / S p.2 - 1))
  isimp [pw_eq, this]

theorem gap_nonneg (p a) : 0 ≤ gap p a := (eq_or_ne a.val (S p.2)).elim (fun h ↦ by simp [gap, h, (S_pos _).ne']) (gap_lt · |>.le)

def mm (u : Pair × Act) : ℝ := pw (S u.1.1) (-0.75) * pw u.2.val (-0.6)

theorem int_mm : 0.24 * ∫ u ~ Reg ϖ, mm u = ∫ p ~ ϖ, ∫ a ~ p.2.law, gap p a := by
  ipush [Reg, int_gap]; rw [← int_const_mul]; icongr p
  --> p : Pair
  --> ⊢ 0.24 * ∫ y ~ dc, reg p.2 y.val * mm (p, y) = pw (S p.1) (-0.75) * pw (S p.2) 0.4 - ∫ a ~ p.2.law, pw (S p.1) (-0.75) * pw a.val 0.4
  isimp [mm, mul_left_comm (reg ..), int_const_mul]
  --> ⊢ 0.24 * (pw (S p.1) (-0.75) * ∫ x ~ dc, reg p.2 x.val * pw x.val (-0.6)) = pw (S p.1) (-0.75) * pw (S p.2) 0.4 - pw (S p.1) (-0.75) * ∫ x ~ p.2.law, pw x.val 0.4
  isimp [reg, sub_mul, int_sub, hinge, ← int_mul_const]
  --> ⊢ 0.24 * (pw (S p.1) (-0.75) * ((∫ x ~ dc, min (S p.2) x.val * pw x.val (-0.6)) - ∫ x ~ dc, ∫ x_1 ~ p.2.law, min x_1.val x.val * pw x.val (-0.6))) = …
  rw [int_swap, ← clip_S (Φ := p.2)]
  --> ⊢ 0.24 * (pw (S p.1) (-0.75) * ((∫ x ~ dc, min (clip (S p.2)).val x.val * pw x.val (-0.6)) - ∫ y ~ p.2.law, ∫ x ~ dc, min y.val x.val * pw x.val (-0.6))) = pw (S p.1) (-0.75) * pw (clip (S p.2)).val 0.4 - …
  isplit [int_min_pw]; rw [clip_S, S.eq_1 p.2]; /-> ⊢ 0.24 * (pw (S p.1) (-0.75) * ((pw (∫ a ~ p.2.law, a.val) 0.4 - 0.6 - 0.4 * pw 250000 (-0.6) * ∫ a ~ p.2.law, a.val) / 0.24 - ((∫ x ~ p.2.law, pw x.val 0.4) - 0.6 - 0.4 * pw 250000 (-0.6) * ∫ x ~ p.2.law, x.val) / 0.24)) = pw (S p.1) (-0.75) * pw (∫ a ~ p.2.law, a.val) 0.4 - … -/ ring

theorem full_of_mm (hm : Mart ν ϖ) (h : ∫ u ~ Reg ϖ, mm u = 0) : ϖ = full ν := by
  have := (integral_eq_zero_iff_of_nonneg (fun p ↦ int_nonneg (gap_nonneg p)) (by cont)).1 (int_mm.symm.trans (mul_eq_zero_of_right _ h))
  --> this : (fun p => ∫ x ~ p.2.law, gap p x) =ᵐ[↑ϖ] 0
  refine hm.eq_full (this.mono fun p h ↦ ⟨clip (S p.2), survey_ext fun f hf ↦ ?_⟩)
  --> p : Pair;  h : (fun p => ∫ x ~ p.2.law, gap p x) p = 0 p;  f : Act → ℝ;  hf : Continuous f
  --> ⊢ ∫ a ~ p.2.law, f a = ∫ a ~ (sure (clip (S p.2))).law, f a
  refine int_sure ▸ (integral_congr_ae (((integral_eq_zero_iff_of_nonneg (gap_nonneg p) (by cont)).1 h).mono fun a h ↦ ?_)).trans int_const_prob
  --> a : Act;  h : gap p a = 0 a  ⊢ f a = f (clip (S p.2))
  rw [← not_not.1 fun k ↦ (gap_lt k).ne' h, clip_self]

theorem mm_le (h : Facts) (hν : Good ν) (hm : Mart ν ϖ) (hi : 0.1415 ≤ info ϖ) : ∫ u ~ Reg ϖ, mm u ≤ 0.0813 := by
  have : info ϖ + 0.24 * ∫ u ~ Reg ϖ, mm u = (∫ Φ ~ ν, pw (S Φ) (-0.35)) - ∫ Φ ~ ν, ∫ a ~ Φ.law, pw (S Φ) (-0.75) * pw a.val 0.4 := by
    rw [int_mm, ← hm.eq_bm _, ← hm.fst _, info, ← int_add, ← int_sub]; icongr p
    --> p : Pair
    --> ⊢ S p.1 ^ (-3 / 4) * (S p.1 ^ (2 / 5) - S p.2 ^ (2 / 5)) + ∫ a ~ p.2.law, gap p a = pw (S p.1) (-0.35) - ∫ a ~ p.2.law, pw (S p.1) (-0.75) * pw a.val 0.4
    isimp [int_gap, ← pw_eq]
    --> ⊢ pw (S p.1) (-3 / 4) * (pw (S p.1) (2 / 5) - pw (S p.2) (2 / 5)) + (pw (S p.1) (-0.75) * pw (S p.2) 0.4 - …) = pw (S p.1) (-0.35) - ∫ a ~ p.2.law, pw (S p.1) (-0.75) * pw a.val 0.4
    simp only [pw, mul_sub, ← exp_add]; /-> ⊢ rexp (-3 / 4 * log (S p.1) + 2 / 5 * log (S p.1)) - rexp (-3 / 4 * log (S p.1) + 2 / 5 * log (S p.2)) + (rexp (-0.75 * log (S p.1) + 0.4 * log (S p.2)) - ∫ a ~ p.2.law, rexp (-0.75 * log (S p.1) + 0.4 * log a.val)) = rexp (-0.35 * log (S p.1)) - ∫ a ~ p.2.law, rexp (-0.75 * log (S p.1) + 0.4 * log a.val) -/ ring_nf
  have p1 : pw 1 0.4 = 1 := by simp [pw]
  have k1 := hν.le h (@Cone.pw (-0.35) (by norm_num))
  --> k1 : ∫ Φ ~ ν, pw (S Φ) (-0.35) ≤ qd (G_w 0 0 0) fun x => pw x (-0.35)
  have k2 := (abs_le.1 ((hν.cone h (@Cone.pw (-0.75) (by norm_num))).conc h (g := (pw · 0.4)) (s := 0.4)
    ⟨((concaveOn_rpow (by cont) (by cont)).subset (by simp) (convex_Ici _)).congr fun x hx ↦ (pw_eq (one_pos.trans_le hx)).symm,
      fun x (hx : 1 ≤ x) y _ _ ↦ by dsimp only [pw]; gcongr, fun x hx ↦ by grw [pw_le (by cont) (by cont) (by cont)]; linarith⟩)).1
  --> k2 : -((|pw 1 0.4| * qd (G_e 0 0 0) fun x => pw x (-0.75)) + (0.4 + ∑ m ∈ range 259, G_q m * (pw (G_A m) 0.4 - pw 1 0.4)) * qd (G_e 0 0 1) fun x => pw x (-0.75)) ≤ (∫ Φ ~ ν, pw (S Φ) (-0.75) * ∫ a ~ Φ.law, pw a.val 0.4) - qd (fun j => ∑ m ∈ range 259, G_P j m * pw (G_A m) 0.4) fun x => pw x (-0.75)
  have k3 := (facts_F_Num h).2.2.2.2.2.1
  --> k3 : ∑ j ∈ range 33, G_w 0 0 0 j * F_pw (G_S j) (-0.35) - ∑ j ∈ range 33, (∑ m ∈ range 259, G_P j m * F_pw (G_A m) 0.4) * F_pw (G_S j) (-0.75) + F_er 0 + (0.4 + ∑ m ∈ range 259, G_q m * (F_pw (G_A m) 0.4 - 1)) * F_er 1 ≤ 0.161012
  simp only [qd, p1, abs_one, int_const_mul, F_er, show F_pw = pw from rfl] at *
  --> this : info ϖ + 0.24 * ∫ u ~ Reg ϖ, mm u = (∫ Φ ~ ν, pw (S Φ) (-0.35)) - ∫ Φ ~ ν, pw (S Φ) (-0.75) * ∫ x ~ Φ.law, pw x.val 0.4
  --> p1 : True;  k1 : ∫ Φ ~ ν, pw (S Φ) (-0.35) ≤ ∑ x ∈ range 33, G_w 0 0 0 x * pw (G_S x) (-0.35)
  --> k2 : -(1 * ∑ x ∈ range 33, G_e 0 0 0 x * pw (G_S x) (-0.75) + (0.4 + ∑ x ∈ range 259, G_q x * (pw (G_A x) 0.4 - 1)) * ∑ x ∈ range 33, G_e 0 0 1 x * pw (G_S x) (-0.75)) ≤ … - ∑ x ∈ range 33, (∑ m ∈ range 259, G_P x m * pw (G_A m) 0.4) * pw (G_S x) (-0.75)
  --> k3 : ∑ x ∈ range 33, G_w 0 0 0 x * pw (G_S x) (-0.35) - ∑ x ∈ range 33, (∑ x_1 ∈ range 259, G_P x x_1 * pw (G_A x_1) 0.4) * pw (G_S x) (-0.75) + ∑ x ∈ range 33, G_e 0 0 0 x * pw (G_S x) (-0.75) + (0.4 + ∑ x ∈ range 259, G_q x * (pw (G_A x) 0.4 - 1)) * ∑ x ∈ range 33, G_e 0 0 1 x * pw (G_S x) (-0.75) ≤ 0.161012
  linarith

def ix (x : ℝ) : ℕ := ⌊log x / F_h⌋₊

theorem ix_spec (h : Facts) (h1 : 1 ≤ x) (h2 : x ≤ 250000) : ix x < 2064 ∧ F_E (ix x) ≤ x ∧ x ≤ F_E (ix x + 1) ∧
    F_E (16 * (ix x / 16)) ≤ x ∧ x ≤ F_E (16 * (ix x / 16 + 1)) := by
  have h0 : 0 < F_h := by cont
  have a : F_E (ix x) ≤ x := by grw [F_E, ix, Nat.floor_le (div_nonneg (log_nonneg h1) h0.le), mul_div_cancel₀ _ h0.ne', exp_log (by cont)]
  have b : x ≤ F_E (ix x + 1) := by grw [F_E, ix, Nat.cast_succ, ← Nat.lt_floor_add_one, mul_div_cancel₀ _ h0.ne', exp_log (by cont)]
  exact ⟨not_le.1 fun k ↦ by linarith [E_le k, (facts_F_Num h).2.2.2.2.2.2.1], a, b, (E_le).trans a, b.trans E_le⟩

@[irreducible] def tab (f : ℕ → ℕ → ℝ) (u : Pair × Act) : ℝ := f (ix (S u.1.1) / 16) (ix u.2.val / 16) * mm u

theorem bm_tab (h : Facts) (f) : BM (tab f) := by
  have : Measurable ix := Nat.measurable_floor.comp (by fun_prop)
  unfold tab
  --> ⊢ BM fun u => f (ix (S u.1.1) / 16) (ix u.2.val / 16) * mm u
  exact .mul (.of_compact (φ := fun n : ℕ × ℕ ↦ f (n.1 / 16) (n.2 / 16)) (u := fun u : Pair × Act ↦ (ix (S u.1.1), ix u.2.val))
    (Set.finite_Iic (2064, 2064)).isCompact (by cont) (by cont) fun u ↦ ⟨(ix_spec h (one_le_S _) (S_le _)).1.le, (ix_spec h u.2.2 u.2.3).1.le⟩) (by cont)

def Quad (u v : Pair × Act) : ℝ := ∑ d ∈ range 4, ∑ k ∈ range 2065, |F_v d k| * ∑ l ∈ range 257,
  F_K d l (S u.1.1 * S v.1.1) * exp (al k + F_h) * cell (al k) F_h (be l - log (u.2.val * v.2.val)) / (y₀ * F_h)

theorem recur (h : Facts) (hω : NearActs ω) (hν : Good ν) (hm : Mart ν ϖ) (hf : Fixed₂ ω ϖ) :
    ∫ u ~ Reg ϖ, ∑ d ∈ range 4, ∑ k ∈ range 2065, |F_v d k| * (stp u.2.val (al k) * (1 / (S u.1.1 + |F_d d|))) ≤
      ∫ u ~ Reg ϖ, 2 / y₀ / u.2.val * Lin ν u.2.val (S u.1.1) + ∫ v ~ Reg ϖ, Quad u v := by
  have (d) (hd : d ∈ range 4) (k) := step (a := al k) (t := F_h) hω hm hf (fun Φ ↦ 1 / (S Φ + |F_d d|)) (F_K d) be (I := range 257) (by cont) (by cont)
    fun l hl Φ Ψ ↦ by grw [phi_le h hν (mem_range.1 hd), Kc_le (by cont) l.2 (by grw [hl]; /-> d : ℕ;  hd : d ∈ range 4;  k : ℕ;  l : Act;  hl : log l.val ≤ 12.35086;  Φ Ψ : Survey  ⊢ 12.35086 + 6e-4 ≤ be 256 -/ norm_num [be, F_h])]
  --> this : ∀ d ∈ range 4, ∀ (k : ℕ), ∫ u ~ Reg ϖ, stp u.2.val (al k) * (1 / (S u.1.1 + |F_d d|)) ≤ ∑ i ∈ range 257, ∫ u ~ Reg ϖ, (2 / y₀ / u.2.val * ∫ Ψ ~ ν, ∫ z ~ Ψ.law, F_K d i (S u.1.1 * S Ψ) * bump (be i) (al k + F_h) (z.val * u.2.val)) + ∫ v ~ Reg ϖ, F_K d i (S u.1.1 * S v.1.1) * rexp (al k + F_h) * cell (al k) F_h (be i - log (u.2.val * v.2.val)) / (y₀ * F_h)
  conv_lhs => simp (disch := cont) only [int_sum, int_const_mul]
  --> ⊢ ∑ x ∈ range 4, ∑ x_1 ∈ range 2065, |F_v x x_1| * ∫ x_2 ~ Reg ϖ, stp x_2.2.val (al x_1) * (1 / (S x_2.1.1 + |F_d x|)) ≤ …
  refine (sum_le_sum fun d hd ↦ sum_le_sum fun k _ ↦ mul_le_mul_of_nonneg_left (this d hd k) (abs_nonneg _)).trans_eq ?_
  --> ⊢ ∑ i ∈ range 4, ∑ i_1 ∈ range 2065, |F_v i i_1| * ∑ i_2 ∈ range 257, ∫ u ~ Reg ϖ, (2 / y₀ / u.2.val * ∫ Ψ ~ ν, ∫ z ~ Ψ.law, F_K i i_2 (S u.1.1 * S Ψ) * bump (be i_2) (al i_1 + F_h) (z.val * u.2.val)) + ∫ v ~ Reg ϖ, F_K i i_2 (S u.1.1 * S v.1.1) * rexp (al i_1 + F_h) * cell (al i_1) F_h (be i_2 - log (u.2.val * v.2.val)) / (y₀ * F_h) = …
  clear this
  isimp [Lin, Quad, mul_sum, mul_left_comm (2 / y₀ / _), int_add, int_sum, int_const_mul, mul_add, sum_add_distrib]

theorem main (h : Facts) (hω : NearActs ω) (hν : Good ν) (_ : Fixed ω ν) (hm : Mart ν ϖ) (hf : Fixed₂ ω ϖ) (hi : 0.1415 ≤ info ϖ) : ϖ = full ν := by
  have hb := bm_tab h
  --> hb : ∀ (f : ℕ → ℕ → ℝ), BM (tab f)
  have hS (Φ) := ix_spec h (one_le_S Φ) (S_le Φ)
  --> hS : ∀ (Φ : Survey), ix (S Φ) < 2064 ∧ F_E (ix (S Φ)) ≤ S Φ ∧ S Φ ≤ F_E (ix (S Φ) + 1) ∧ F_E (16 * (ix (S Φ) / 16)) ≤ S Φ ∧ S Φ ≤ F_E (16 * (ix (S Φ) / 16 + 1))
  have hc (c : Act) := ix_spec h c.2 c.3
  --> hc : ∀ (c : Act), ix c.val < 2064 ∧ F_E (ix c.val) ≤ c.val ∧ c.val ≤ F_E (ix c.val + 1) ∧ F_E (16 * (ix c.val / 16)) ≤ c.val ∧ c.val ≤ F_E (16 * (ix c.val / 16 + 1))
  let p := tab (F_p · ·)
  let q (r) := tab (F_Q · · r - 500)
  have k1 : ∫ u ~ Reg ϖ, p u + 2 / y₀ / u.2.val * Lin ν u.2.val (S u.1.1) ≤ _ := le_trans (int_mono fun u ↦ by
    --> u : Pair × Act
    --> ⊢ p u + 2 / y₀ / u.2.val * Lin ν u.2.val (S u.1.1) ≤ ∑ d ∈ range 4, ∑ k ∈ range 2065, |F_v d k| * (stp u.2.val (al k) * (1 / (S u.1.1 + |F_d d|)))
    obtain ⟨_, _, _, a, b⟩ := hS u.1.1; obtain ⟨c, d, e, _⟩ := hc u.2
    --> left✝² : ix (S u.1.1) < 2064;  left✝¹ : F_E (ix (S u.1.1)) ≤ S u.1.1
    --> left✝ : S u.1.1 ≤ F_E (ix (S u.1.1) + 1);  a : F_E (16 * (ix (S u.1.1) / 16)) ≤ S u.1.1
    --> b : S u.1.1 ≤ F_E (16 * (ix (S u.1.1) / 16 + 1));  c : ix u.2.val < 2064
    --> d : F_E (ix u.2.val) ≤ u.2.val;  e : u.2.val ≤ F_E (ix u.2.val + 1)
    --> right✝ : F_E (16 * (ix u.2.val / 16)) ≤ u.2.val ∧ u.2.val ≤ F_E (16 * (ix u.2.val / 16 + 1))
    unfold p tab; exact row h hν (by omega) c a b d e) (recur h hω hν hm hf)
  --> k1 : ∫ u ~ Reg ϖ, p u + 2 / y₀ / u.2.val * Lin ν u.2.val (S u.1.1) ≤ ∫ u ~ Reg ϖ, 2 / y₀ / u.2.val * Lin ν u.2.val (S u.1.1) + ∫ v ~ Reg ϖ, Quad u v
  rw [int_add, int_add] at k1
  --> k1 : (∫ x ~ Reg ϖ, p x) + ∫ x ~ Reg ϖ, 2 / y₀ / x.2.val * Lin ν x.2.val (S x.1.1) ≤ (∫ x ~ Reg ϖ, 2 / y₀ / x.2.val * Lin ν x.2.val (S x.1.1)) + ∫ x ~ Reg ϖ, ∫ v ~ Reg ϖ, Quad x v
  have k2 : ∫ u ~ Reg ϖ, ∫ v ~ Reg ϖ, 0.1626 * Quad u v + mm u * mm v + q 0 u * q 0 v + q 1 u * q 1 v ≤
      ∫ u ~ Reg ϖ, ∫ v ~ Reg ϖ, p u * mm v + mm u * p v := by
    imono u v
    --> u v : Pair × Act
    --> ⊢ 0.1626 * Quad u v + mm u * mm v + q 0 u * q 0 v + q 1 u * q 1 v ≤ p u * mm v + mm u * p v
    obtain ⟨a, -, -, _, _⟩ := hS u.1.1; obtain ⟨b, -, -, _, _⟩ := hc u.2; obtain ⟨c, -, -, _, _⟩ := hS v.1.1; obtain ⟨d, -, -, _, _⟩ := hc v.2
    --> a : ix (S u.1.1) < 2064;  left✝³ : F_E (16 * (ix (S u.1.1) / 16)) ≤ S u.1.1
    --> right✝³ : S u.1.1 ≤ F_E (16 * (ix (S u.1.1) / 16 + 1));  b : ix u.2.val < 2064
    --> left✝² : F_E (16 * (ix u.2.val / 16)) ≤ u.2.val;  right✝² : u.2.val ≤ F_E (16 * (ix u.2.val / 16 + 1))
    --> c : ix (S v.1.1) < 2064;  left✝¹ : F_E (16 * (ix (S v.1.1) / 16)) ≤ S v.1.1
    --> right✝¹ : S v.1.1 ≤ F_E (16 * (ix (S v.1.1) / 16 + 1));  d : ix v.2.val < 2064
    --> left✝ : F_E (16 * (ix v.2.val / 16)) ≤ v.2.val;  right✝ : v.2.val ≤ F_E (16 * (ix v.2.val / 16 + 1))
    simp only [p, q, tab]
    --> ⊢ 0.1626 * Quad u v + mm u * mm v + (↑(F_Q (ix (S u.1.1) / 16) (ix u.2.val / 16) 0) - 500) * mm u * ((↑(F_Q (ix (S v.1.1) / 16) (ix v.2.val / 16) 0) - 500) * mm v) + (↑(F_Q (ix (S u.1.1) / 16) (ix u.2.val / 16) 1) - 500) * mm u * ((↑(F_Q (ix (S v.1.1) / 16) (ix v.2.val / 16) 1) - 500) * mm v) ≤ ↑(F_p (ix (S u.1.1) / 16) (ix u.2.val / 16)) * mm u * mm v + mm u * (↑(F_p (ix (S v.1.1) / 16) (ix v.2.val / 16)) * mm v)
    generalize e1 : ix (S u.1.1) / 16 = i, e2 : ix u.2.val / 16 = j, e3 : ix (S v.1.1) / 16 = k, e4 : ix v.2.val / 16 = l at *
    --> i j k l : ℕ;  e1 : ix (S u.1.1) / 16 = i;  e2 : ix u.2.val / 16 = j;  e3 : ix (S v.1.1) / 16 = k
    --> e4 : ix v.2.val / 16 = l;  left✝³ : F_E (16 * i) ≤ S u.1.1;  right✝³ : S u.1.1 ≤ F_E (16 * (i + 1))
    --> left✝² : F_E (16 * j) ≤ u.2.val;  right✝² : u.2.val ≤ F_E (16 * (j + 1))
    --> left✝¹ : F_E (16 * k) ≤ S v.1.1;  right✝¹ : S v.1.1 ≤ F_E (16 * (k + 1))
    --> left✝ : F_E (16 * l) ≤ v.2.val;  right✝ : v.2.val ≤ F_E (16 * (l + 1))
    --> ⊢ 0.1626 * Quad u v + mm u * mm v + (↑(F_Q i j 0) - 500) * mm u * ((↑(F_Q k l 0) - 500) * mm v) + (↑(F_Q i j 1) - 500) * mm u * ((↑(F_Q k l 1) - 500) * mm v) ≤ ↑(F_p i j) * mm u * mm v + mm u * (↑(F_p k l) * mm v)
    have e (i k) : 16 * (i + k + 2) = 16 * (i + 1) + 16 * (k + 1) := by omega
    have : F_B (i + k) (j + l) + 500000 + F_Q i j 0 * F_Q k l 0 + F_Q i j 1 * F_Q k l 1 + 1 ≤ F_P i j + F_P k l := by
      have f := (facts_F_Num h).2.2.2.2.1; simp only [F_ok, sum_range_one, sum_eq_zero_iff, mem_range, Nat.sub_eq_zero_iff_le] at f; by_cases k ≤ i; /-> f : ∀ j < 129, ∀ i < 129, ∀ k < i + 1, ∀ i_1 < 129, F_B (i + k) (j + i_1) + 500000 + F_Q i j 0 * F_Q k i_1 0 + F_Q i j 1 * F_Q k i_1 1 + 1 ≤ F_P i j + F_P k i_1;  h✝ : k ≤ i -/ apply f <;> omega
      --> f : ∀ j < 129, ∀ i < 129, ∀ k < i + 1, ∀ i_1 < 129, F_B (i + k) (j + i_1) + 500000 + F_Q i j 0 * F_Q k i_1 0 + F_Q i j 1 * F_Q k i_1 1 + 1 ≤ F_P i j + F_P k i_1
      --> h✝ : ¬k ≤ i
      linear_combination (norm := ring_nf) f l (by omega) k (by omega) i (by omega) j (by omega); /-> ⊢ 500001 + F_B (i + k) (j + l) + F_Q i j 0 * F_Q k l 0 + F_Q i j 1 * F_Q k l 1 + F_P k l + F_P i j ≤ 500001 + F_B (i + k) (j + l) + F_Q i j 0 * F_Q k l 0 + F_Q i j 1 * F_Q k l 1 + F_P k l + F_P i j -/ rfl
    rify [F_P] at this
    --> this : ↑(F_B (i + k) (j + l)) + 500000 + ↑(F_Q i j 0) * ↑(F_Q k l 0) + ↑(F_Q i j 1) * ↑(F_Q k l 1) + 1 ≤ ↑(F_p i j) + 500 * (↑(F_Q i j 0) + ↑(F_Q i j 1)) + (↑(F_p k l) + 500 * (↑(F_Q k l 0) + ↑(F_Q k l 1)))
    grw [Quad, quad h (I := i + k) (J := j + l) (by omega) (by omega)]
    --> ⊢ 0.1626 * (↑(F_B (i + k) (j + l)) / 0.1626 * pw (u.2.val * v.2.val) (-0.6) * pw (S u.1.1 * S v.1.1) (-0.75)) + mm u * mm v + … + … ≤ …
    · have := mul_le_mul_of_nonneg_left this (a := mm u * mm v) (by cont)
      --> this : mm u * mm v * (… + 1) ≤ mm u * mm v * (… + …)
      isimp [pw_mul, mm] at this ⊢; /-> this : pw (S u.1.1) (-0.75) * pw u.2.val (-0.6) * (pw (S v.1.1) (-0.75) * pw v.2.val (-0.6)) * … ≤ pw (S u.1.1) (-0.75) * pw u.2.val (-0.6) * (pw (S v.1.1) (-0.75) * pw v.2.val (-0.6)) * …  ⊢ (long) -/ linear_combination this
    --> ⊢ F_E (16 * (i + k)) ≤ S u.1.1 * S v.1.1
    all_goals (first | rw [e] | rw [mul_add]); rw [E_add]; gcongr
  isplit at k2
  --> k2 : (((0.1626 * ∫ x ~ Reg ϖ, ∫ x_1 ~ Reg ϖ, Quad x x_1) + (∫ x ~ Reg ϖ, mm x) * ∫ x ~ Reg ϖ, mm x) + (∫ x ~ Reg ϖ, q 0 x) * ∫ x ~ Reg ϖ, q 0 x) + (∫ x ~ Reg ϖ, q 1 x) * ∫ x ~ Reg ϖ, q 1 x ≤ ((∫ x ~ Reg ϖ, p x) * ∫ x ~ Reg ϖ, mm x) + (∫ x ~ Reg ϖ, mm x) * ∫ x ~ Reg ϖ, p x
  have k3 : 0 ≤ (∫ u ~ Reg ϖ, ∫ v ~ Reg ϖ, Quad u v) * (0.0813 - ∫ u ~ Reg ϖ, mm u) := mul_nonneg (by cont) (sub_nonneg.2 (mm_le h hν hm hi))
  have k4 : 0 ≤ ∫ u ~ Reg ϖ, mm u := by cont
  refine full_of_mm hm ((sq_nonpos_iff _).1 ?_)
  --> ⊢ (∫ u ~ Reg ϖ, mm u) ^ 2 ≤ 0
  linear_combination 2 * mul_le_mul_of_nonneg_left k1 k4 + k2 + 2 * k3 + sq_nonneg (∫ u ~ Reg ϖ, q 0 u) + sq_nonneg (∫ u ~ Reg ϖ, q 1 u)

end AP.Fx
end
end

section -- G.Mom
/-! The probes are bounded by the sector norms. -/

open MeasureTheory Numerics Finset Real

noncomputable section

namespace AP.Gx
open Gt
open scoped Ex
open Ex (qq sd mom psd_sq psd_const psd_sum)

variable {q N : ℕ} {t d : ℝ} {δ : Ex.SLaw Survey}

theorem le_mom (g : ℕ → Act → ℝ) (f : ℕ → Survey → ℝ) (hf : ∀ m ∈ range N, ∀ Φ, ∫ s ~ leb, tail Φ s.val * g m s = f m Φ)
    (hg : ∀ m ∈ range N, ∀ n ∈ range N, ∫ s ~ leb, g m s * g n s = if m = n then 2 - d else 0) (j) (hd : 0 ≤ d := by cont) (b : ∀ m, BM (g m) := by cont) :
    qq δ δ (fun Φ Ψ ↦ el t (S Φ) * el t (S Ψ) * (d * ∑ m ∈ range N, f m Φ * f m Ψ) ^ j) ≤ mom j t δ := by
  have P : Ex.PSD fun Φ Ψ ↦ d * ∑ m ∈ range N, f m Φ * f m Ψ :=
    ((psd_const d).mul (psd_sum (s := range N) fun m ↦ psd_sq fun Φ ↦ ∫ s ~ leb, tail Φ s.val * g m s)).congr (by simp +contextual only [hf, implies_true])
  have R : Ex.PSD fun Φ Ψ ↦ dot Φ Ψ - 1 - d * ∑ m ∈ range N, f m Φ * f m Ψ :=
    (Ex.psd_gram leb (fun _ ↦ 1) fun s Φ ↦ tail Φ s.val - ∑ m ∈ range N, (∫ s ~ leb, tail Φ s.val * g m s) * g m s).congr fun Φ Ψ ↦ by
      --> Φ Ψ : Survey
      --> ⊢ ∫ t ~ leb, 1 * ((tail Φ t.val - ∑ m ∈ range N, (∫ s ~ leb, tail Φ s.val * g m s) * g m t) * (tail Ψ t.val - ∑ m ∈ range N, (∫ s ~ leb, tail Ψ s.val * g m s) * g m t)) = dot Φ Ψ - 1 - d * ∑ m ∈ range N, f m Φ * f m Ψ
      simp +contextual only [hf, one_mul, mul_sub, sub_mul, sum_mul_sum, mul_mul_mul_comm _ (g _ _), mul_comm (Finset.sum ..) (tail ..)]
      --> ⊢ ∫ t ~ leb, tail Φ t.val * tail Ψ t.val - tail Ψ t.val * ∑ x ∈ range N, f x Φ * g x t - (tail Φ t.val * ∑ x ∈ range N, f x Ψ * g x t - ∑ x ∈ range N, ∑ x_1 ∈ range N, f x Φ * f x_1 Ψ * (g x t * g x_1 t)) = …
      isplit [mul_sum _ _ (tail ..), mul_left_comm (tail ..), int_tail_tail]
      --> ⊢ (dot Φ Ψ - 1 - ∑ x ∈ range N, f x Φ * ∫ x_1 ~ leb, tail Ψ x_1.val * g x x_1) - ((∑ x ∈ range N, f x Ψ * ∫ x_1 ~ leb, tail Φ x_1.val * g x x_1) - ∑ x ∈ range N, ∑ x_1 ∈ range N, f x Φ * f x_1 Ψ * ∫ x_2 ~ leb, g x x_2 * g x_1 x_2) = …
      simp +contextual only [hf, hg, mul_ite, mul_zero, sum_ite_eq, if_true, ← sum_mul, mul_comm (f _ Ψ) (f _ Φ)]; /-> ⊢ dot Φ Ψ - 1 - ∑ x ∈ range N, f x Φ * f x Ψ - (∑ x ∈ range N, f x Φ * f x Ψ - (∑ i ∈ range N, f i Φ * f i Ψ) * (2 - d)) = dot Φ Ψ - 1 - d * ∑ x ∈ range N, f x Φ * f x Ψ -/ ring
  have := P.1
  --> this : BM fun p => d * ∑ m ∈ range N, f m p.1 * f m p.2
  refine sub_nonneg.1 ((((psd_sq fun Φ ↦ el t (S Φ)).mul ((psd_sum (s := range j) fun i ↦
    ((Ex.psd_dot₁ fun Φ ↦ Φ).pow i).mul (P.pow (j - 1 - i))).mul R)).pos δ).trans_eq ?_)
  --> ⊢ (qq δ δ fun x y => el t (S x) * el t (S y) * ((∑ i ∈ range j, (dot x y - 1) ^ i * (d * ∑ m ∈ range N, f m x * f m y) ^ (j - 1 - i)) * (dot x y - 1 - d * ∑ m ∈ range N, f m x * f m y))) = mom j t δ - qq δ δ …
  have (m) (hm : m ∈ range N) : BM (f m) := funext (hf m hm) ▸ by cont
  spull [mom, geom_sum₂_mul, el]; /-> ⊢ (sd δ fun x => sd δ fun y => rexp (-(t * S x)) * rexp (-(t * S y)) * ((dot x y - 1) ^ j - (d * ∑ m ∈ range N, f m x * f m y) ^ j)) = sd δ fun x => sd δ fun x_1 => rexp (-(t * S x)) * rexp (-(t * S x_1)) * (dot x x_1 - 1) ^ j - rexp (-(t * S x)) * rexp (-(t * S x_1)) * (d * ∑ m ∈ range N, f m x * f m x_1) ^ j -/ simp only [mul_sub]

theorem sq_le_mom (h : Facts) (c) (hq : q < 3) : (∮ Φ ~ δ, el t (S Φ) * probe c q Φ) ^ 2 ≤ (if q = 2 then G_HS else 1) * mom q t δ := by
  interval_cases q <;> simp only [probe, Nat.reduceEqDiff, if_false, if_true, one_mul]
  --> hq : 0 < 3  ⊢ (sd δ fun Φ => el t (S Φ) * 1) ^ 2 ≤ mom 0 t δ
  · apply le_of_eq; spull [mom, sq]; scongr Φ Ψ; /-> Φ Ψ : Survey  ⊢ el t (S Φ) * 1 * (el t (S Ψ) * 1) = rexp (-(t * S Φ)) * rexp (-(t * S Ψ)) * (dot Φ Ψ - 1) ^ 0 -/ simp [el]
  --> hq : 1 < 3  ⊢ (sd δ fun Φ => el t (S Φ) * ((hinge Φ c.val - 1) / √c.val)) ^ 2 ≤ mom 1 t δ
  · have : 1 ≤ 1 + 1 / c.val := by cont
    grw [← le_mom (N := 1) (d := 1 + 1 / c.val) (fun _ s ↦ tail (sure c) s.val / √c.val) (fun _ ↦ probe c 1)
      (by simp [← mul_div_assoc, int_div, int_tail_tail, probe]) (by simp [div_mul_div_comm, int_div, int_tail_tail, c.val_pos.le]; field_simp; /-> ⊢ c.val - 1 = c.val * 2 - (c.val + 1) -/ ring)]
    --> ⊢ … ≤ qq δ δ fun Φ Ψ => el t (S Φ) * el t (S Ψ) * ((1 + 1 / c.val) * ∑ m ∈ range 1, probe c 1 Φ * probe c 1 Ψ) ^ 1
    refine (le_mul_of_one_le_left (sq_nonneg _) this).trans_eq ?_
    --> ⊢ (1 + 1 / c.val) * … = …
    spull [sq, probe, sum_range_one]; scongr Φ Ψ; /-> Φ Ψ : Survey  ⊢ (1 + 1 / c.val) * (… * (el t (S Ψ) * ((hinge Ψ c.val - 1) / √c.val))) = el t (S Φ) * el t (S Ψ) * ((1 + 1 / c.val) * ((hinge Φ c.val - 1) / √c.val * ((hinge Ψ c.val - 1) / √c.val))) ^ 1 -/ ring
  --> hq : 2 < 3  ⊢ (sd δ fun Φ => el t (S Φ) * Qf Φ Φ) ^ 2 ≤ G_HS * mom 2 t δ
  obtain ⟨⟨c0, c1, mono⟩, -⟩ := facts_G_Maj h
  --> c0 : G_c2 0 = 1;  c1 : G_c2 64 = 250000;  mono : ∀ j < 65, ∀ i < j, G_c2 i < G_c2 j
  have le {i j} (hi : i ≤ j) (hj : j < 65) : G_c2 i ≤ G_c2 j := hi.eq_or_lt.elim (· ▸ le_rfl) (mono j hj i · |>.le)
  have cl {i} (hi : i < 65) := clip_val' (c0 ▸ le i.zero_le hi) (c1 ▸ le (Nat.le_of_lt_succ hi) (by omega))
  --> cl : ∀ {i : ℕ}, i < 65 → (clip (G_c2 i)).val = G_c2 i
  let g (m) (s : Act) := (tail (sure (clip (G_c2 (m + 1)))) s.val - tail (sure (clip (G_c2 m))) s.val) / √(G_c2 (m + 1) - G_c2 m)
  have e (m) (hm : m ∈ range 64) (Φ) : ∫ s ~ leb, tail Φ s.val * g m s = feat G_c2 m Φ := by
    isplit [g, ← mul_div_assoc, mul_sub, int_tail_tail, dot_sure, feat]; rw [cl, cl]; ring; /-> ⊢ m < 65 -/ all_goals grind
  grw [← le_mom (d := 1) g _ e fun m hm n hn ↦ ?_]
  --> ⊢ … ≤ G_HS * qq δ δ fun Φ Ψ => el t (S Φ) * el t (S Ψ) * (1 * ∑ m ∈ range 64, feat G_c2 m Φ * feat G_c2 m Ψ) ^ 2
  · have := sum_mul_sq_le_sq_mul_sq (range 64 ×ˢ range 64) (fun p ↦ G_M p.1 p.2) fun p ↦ ∮ Φ ~ δ, el t (S Φ) * (feat G_c2 p.1 Φ * feat G_c2 p.2 Φ)
    --> this : (∑ i ∈ range 64 ×ˢ range 64, G_M i.1 i.2 * sd δ fun Φ => el t (S Φ) * (feat G_c2 i.1 Φ * feat G_c2 i.2 Φ)) ^ 2 ≤ (∑ i ∈ range 64 ×ˢ range 64, G_M i.1 i.2 ^ 2) * ∑ i ∈ range 64 ×ˢ range 64, (sd δ fun Φ => el t (S Φ) * (feat G_c2 i.1 Φ * feat G_c2 i.2 Φ)) ^ 2
    simp only [sum_product] at this
    --> this : (∑ x ∈ range 64, ∑ x_1 ∈ range 64, G_M x x_1 * sd δ fun Φ => el t (S Φ) * (feat G_c2 x Φ * feat G_c2 x_1 Φ)) ^ 2 ≤ (∑ x ∈ range 64, ∑ x_1 ∈ range 64, G_M x x_1 ^ 2) * ∑ x ∈ range 64, ∑ x_1 ∈ range 64, (sd δ fun Φ => el t (S Φ) * (feat G_c2 x Φ * feat G_c2 x_1 Φ)) ^ 2
    ssplit [Qf, mul_sum _ _ (el ..), mul_left_comm _ (G_M ..)]
    --> ⊢ (∑ x ∈ range 64, ∑ x_1 ∈ range 64, G_M x x_1 * sd δ fun x_2 => el t (S x_2) * (feat G_c2 x x_2 * feat G_c2 x_1 x_2)) ^ 2 ≤ G_HS * sd δ fun x => sd δ fun y => el t (S x) * el t (S y) * (1 * ∑ m ∈ range 64, feat G_c2 m x * feat G_c2 m y) ^ 2
    refine this.trans_eq (congrArg _ ?_)
    --> ⊢ ∑ x ∈ range 64, ∑ x_1 ∈ range 64, (sd δ fun Φ => el t (S Φ) * (feat G_c2 x Φ * feat G_c2 x_1 Φ)) ^ 2 = …
    simp only [one_mul, sq, sum_mul_sum]; spull [mul_sum]; scongr Φ Ψ; congr! 2; /-> Φ Ψ : Survey;  a✝¹ : x✝¹ ∈ range 64;  a✝ : x✝ ∈ range 64  ⊢ el t (S Φ) * (feat G_c2 x✝¹ Φ * feat G_c2 x✝ Φ) * (el t (S Ψ) * (feat G_c2 x✝¹ Ψ * feat G_c2 x✝ Ψ)) = el t (S Φ) * el t (S Ψ) * (feat G_c2 x✝¹ Φ * feat G_c2 x✝¹ Ψ * (feat G_c2 x✝ Φ * feat G_c2 x✝ Ψ)) -/ ring
  --> m : ℕ;  hm : m ∈ range 64;  n : ℕ;  hn : n ∈ range 64
  --> ⊢ ∫ s ~ leb, g m s * g n s = if m = n then 2 - 1 else 0
  replace e := e n hn; have : BM (g n) := by cont
  --> e : ∀ (Φ : Survey), ∫ s ~ leb, tail Φ s.val * g n s = feat G_c2 n Φ
  generalize g n = u at *; isplit [g, div_mul_eq_mul_div, sub_mul, e, feat, hinge_sure]
  --> u : Act → ℝ;  e : ∀ (Φ : Survey), ∫ s ~ leb, tail Φ s.val * u s = feat G_c2 n Φ;  this : BM u
  --> ⊢ ((min (clip (G_c2 (m + 1))).val (G_c2 (n + 1)) - min (clip (G_c2 (m + 1))).val (G_c2 n)) / √(G_c2 (n + 1) - G_c2 n) - (min (clip (G_c2 m)).val (G_c2 (n + 1)) - min (clip (G_c2 m)).val (G_c2 n)) / √(G_c2 (n + 1) - G_c2 n)) / √(G_c2 (m + 1) - G_c2 m) = if m = n then 2 - 1 else 0
  rw [mem_range] at hm hn
  --> hm : m < 64;  hn : n < 64
  have := sub_pos.2 (mono (n + 1) (by omega) n (by omega))
  --> this : 0 < G_c2 (n + 1) - G_c2 n
  rw [cl (by omega), cl (by omega)]
  --> ⊢ ((min (G_c2 (m + 1)) (G_c2 (n + 1)) - min (G_c2 (m + 1)) (G_c2 n)) / √(G_c2 (n + 1) - G_c2 n) - (min (G_c2 m) (G_c2 (n + 1)) - min (G_c2 m) (G_c2 n)) / √(G_c2 (n + 1) - G_c2 n)) / √(G_c2 (m + 1) - G_c2 m) = if m = n then 2 - 1 else 0
  have l {i j} (hi : i ≤ j) (hj : j < 65) := And.intro (min_eq_left (le hi hj)) (min_eq_right (le hi hj))
  --> l : ∀ {i j : ℕ}, i ≤ j → j < 65 → min (G_c2 i) (G_c2 j) = G_c2 i ∧ min (G_c2 j) (G_c2 i) = G_c2 i
  obtain k | rfl | k := lt_trichotomy m n <;> simp (disch := omega) [l, if_neg]
  --> hn : m < 64;  e : ∀ (Φ : Survey), ∫ s ~ leb, tail Φ s.val * u s = feat G_c2 m Φ
  --> this : 0 < G_c2 (m + 1) - G_c2 m  ⊢ √(G_c2 (m + 1) - G_c2 m) / √(G_c2 (m + 1) - G_c2 m) = 2 - 1
  rw [div_self (by cont)]; /-> ⊢ 1 = 2 - 1 -/ norm_num

end AP.Gx
end
end

section -- H.Lax
/-! The edge step is a contraction. -/

open MeasureTheory Finset Numerics

noncomputable section
set_option maxHeartbeats 400000

namespace AP.Hx
open Ex Nx

variable {k o : ℕ} {x y s t : ℝ} {b : Rep} {ν : Law Survey} {ω : Law Act} {A : Pt} {ξ : SLaw St} {f : ℝ → ℝ}

theorem rt_rpow (h : 0 ≤ x) : H_rt k x = (1 / (1 + x)) ^ (k / 2 : ℝ) := by
  isimp [H_rt, Real.sqrt_eq_rpow, ← Real.rpow_mul_natCast, one_div, ← Real.inv_rpow, inv_mul_eq_div]
theorem rt_add (k) (h : 0 ≤ x) : H_rt (k + 2) x = H_rt k x / (1 + x) := by isimp [H_rt, pow_add, one_div_pow, Real.sq_sqrt, mul_one_div]

theorem I_deriv (k) (h : 0 ≤ x) : HasDerivAt (H_I k) (-((k / 2) * (k / 2 + 1) * x * H_rt (k + 4) x)) x := by
  have i := hasDerivAt_id' x
  --> i : HasDerivAt (fun x => x) 1 x
  refine (((i.const_mul _).const_add 1).fun_mul (((hasDerivAt_const x 1).fun_div ((i.const_add 1).sqrt (by cont)) (by cont)).fun_pow _)).congr_deriv ?_
  --> ⊢ (↑k / 2 + 1) * 1 * (1 / √(1 + x)) ^ (k + 2) + (1 + (↑k / 2 + 1) * x) * (↑(k + 2) * (1 / √(1 + x)) ^ (k + 2 - 1) * ((0 * √(1 + x) - 1 * (1 / (2 * √(1 + x)))) / √(1 + x) ^ 2)) = -…
  have p : 0 < √(1 + x) := by cont
  have e := sub_eq_of_eq_add' (Real.sq_sqrt (x := 1 + x) (by cont))
  --> e : √(1 + x) ^ 2 - 1 = x
  unfold H_rt; generalize √(1 + x) = u at *; subst e; simp; field_simp; /-> u : ℝ;  p : 0 < u;  h : 0 ≤ u ^ 2 - 1;  i : HasDerivAt (fun x => x) 1 (u ^ 2 - 1)  ⊢ (2 * u ^ 3 * u ^ (k + 1) + -(u ^ (k + 2) * (2 + (↑k + 2) * (u ^ 2 - 1)))) * u ^ (k + 4) = -(↑k * u ^ (k + 2) * u ^ 3 * (u ^ 2 - 1) * u ^ (k + 1)) -/ ring
@[gcongr] theorem I_anti (h : 0 ≤ x) (l : x ≤ s) : H_I k s ≤ H_I k x :=
  image_le_of_deriv_right_le_deriv_boundary (HasDerivAt.continuousOn fun _ a ↦ I_deriv k (h.trans a.1)) (fun _ a ↦ (I_deriv k (h.trans a.1)).hasDerivWithinAt)
    le_rfl continuousOn_const (fun _ _ ↦ hasDerivWithinAt_const ..) (fun _ a ↦ have := h.trans a.1; neg_nonpos.2 (by cont)) ⟨l, le_rfl⟩ (B := fun _ ↦ H_I k x)

theorem int_rt (hy : NearY y) (hk : 0 < k) (h : 0 ≤ x) :
    ∫ l ~ acts y, (x / l.val) ^ 2 * H_rt (k + 4) (x / l.val) ≤ H_I k (x / E_A 512) / (0.61751 * (k / 2) * (k / 2 + 1)) := by
  grw [le_div_iff₀ (by cont), show 0.61751 ≤ y by linarith [hy.1], ← show (y * 20).exp ≤ E_A 512 by grw [hy.2]; norm_num [E_A], ← int_mul_const, int_acts]
  --> ⊢ ∫ (w : ℝ) in 0..20, (x / (clip (Real.exp (y * w))).val) ^ 2 * H_rt (k + 4) (x / (clip (Real.exp (y * w))).val) * (y * (↑k / 2) * (↑k / 2 + 1)) ≤ H_I k (x / Real.exp (y * 20))
  rw [intervalIntegral.integral_eq_sub_of_hasDerivAt (f := H_I k ∘ fun w ↦ x / (y * w).exp) (fun w a ↦ ((I_deriv k (by cont : 0 ≤ x / (y * w).exp)).comp w
    ((hasDerivAt_const w x).fun_div (hasDerivAt_const_mul y).exp (by cont))).congr_deriv ?_) (by cont)]
  --> ⊢ (H_I k ∘ fun w => x / Real.exp (y * w)) 20 - (H_I k ∘ fun w => x / Real.exp (y * w)) 0 ≤ H_I k (x / Real.exp (y * 20))
  · exact sub_le_self _ (by dsimp; /-> ⊢ 0 ≤ H_I k (x / Real.exp (y * 0)) -/ cont)
  --> w : ℝ;  a : w ∈ Set.uIcc 0 20
  --> ⊢ -(↑k / 2 * (↑k / 2 + 1) * (x / Real.exp (y * w)) * H_rt (k + 4) (x / Real.exp (y * w))) * ((0 * Real.exp (y * w) - x * (Real.exp (y * w) * y)) / Real.exp (y * w) ^ 2) = …
  simp at a; rw [hy.clip a.1 a.2]; field_simp; /-> a : 0 ≤ w ∧ w ≤ 20  ⊢ -(x * (0 - x * y)) = x ^ 2 * y -/ ring

def Row (o k : ℕ) (b : Rep) (τ := H_tw) : Prop := ∀ x ≥ 0, ∫ w ~ av b, bw k w.1.val w.2 * H_I k (x * w.1.val) ≤ ∑ a ∈ range 64, τ o k a * H_I k (x * (E_A (H_tx o k a) / 1.0003))

def Vv (o k : ℕ) (s : ℝ) (A : Pt) : ℝ := ∑ p ∈ range 14, H_g o k p * (bw k (s + H_d k p) A / (s + H_d k p) ^ 2)

@[fun_prop] theorem up_sqrt : UP fun A : Pt ↦ ∏ a ∈ range k, √(A a).val := ⟨1, one_pos, fun A ↦ one_le_prod fun a _ ↦ Real.one_le_sqrt.2 (A a).2⟩
theorem bw_add (h : 0 < s := by cont) (_ : 0 ≤ x := by cont) : bw k (s + x) A / (s + x) ^ 2 = bw k s A * (H_rt (k + 4) (x / s) / s ^ 2) := by
  rw [rt_add _ (by cont), rt_add _ (by cont)]; isimp [H_rt, bw, one_add_div, Real.sqrt_div, one_div_div, div_pow]; /-> ⊢ (∏ a ∈ range k, √(A a).val) / √(s + x) ^ k / (s + x) ^ 2 = (∏ a ∈ range k, √(A a).val) / √s ^ k * (√s ^ k / √(s + x) ^ k / ((s + x) / s) / ((s + x) / s) / s ^ 2) -/ field_simp

theorem ph_le {d : ℝ} (hd : 0 ≤ d) (h : 0 < x) (l : s ∈ Set.Icc x y) : min (H_rt k (d / x) / x ^ 2) (H_rt k (d / y) / y ^ 2) ≤ H_rt k (d / s) / s ^ 2 := by
  let f := ∑ j ∈ range (k + 1), (d ^ j * k.choose j) • fun s : ℝ ↦ s ^ (4 - j : ℤ)
  have c : ConvexOn ℝ (Set.Ioi 0) f := sum_induction _ _ (fun _ _ ↦ .add) (convexOn_const _ (convex_Ioi _)) fun j _ ↦ (convexOn_zpow _).smul (by positivity)
  have e (s) (h : 0 < s) : f s = (H_rt k (d / s) / s ^ 2)⁻¹ ^ 2 := by
    rw [inv_pow, div_pow, H_rt, pow_right_comm, div_pow, Real.sq_sqrt (by cont), inv_div]
    --> ⊢ f s = (s ^ 2) ^ 2 / (1 ^ 2 / (1 + d / s)) ^ k
    simp [f, add_comm (1 : ℝ), add_pow, mul_sum, zpow_sub₀ h.ne', div_pow, zpow_ofNat]; congr! 1; /-> a✝ : x✝ ∈ range (k + 1)  ⊢ d ^ x✝ * ↑(k.choose x✝) * (s ^ 4 / s ^ x✝) = (s ^ 2) ^ 2 * (d ^ x✝ / s ^ x✝ * ↑(k.choose x✝)) -/ ring
  have a := h.trans_le l.1; have b := a.trans_le l.2
  --> a : 0 < s;  b : 0 < y
  have := c.le_max_of_mem_Icc h b l
  --> this : f s ≤ max (f x) (f y)
  isimp [e, le_max_iff, sq_le_sq₀, inv_le_inv₀] at this; /-> this : H_rt k (d / x) / x ^ 2 ≤ H_rt k (d / s) / s ^ 2 ∨ H_rt k (d / y) / y ^ 2 ≤ H_rt k (d / s) / s ^ 2 -/ exact min_le_iff.2 this

theorem Row.le (R : Row o k b H_tl) (h : Facts) (hy : NearY y) (k0 : 1 < k) (hk : k < 61) (ho : o < 3) (z) :
    ∫ w ~ av b, ∫ l ~ acts y, ∑ i ∈ range 12, H_m k i * (ef k (l, w, z) * Vv o k (1 / 32 + (E_sg i + er (l, w, z))) (nx (l, w, z))) ≤ H_lam o k / 2 * Vv o k (cl z.1) z.2 := by
  obtain ⟨n, hn, a, a'⟩ := exists_cell (x := cl z.1) (E_A · / 32) 816 (by simpa using le_cl _) (by linarith [A_ge (x := 32e7) 816 19, cl_le z.1])
  --> n : ℕ;  hn : n < 816;  a : E_A n / 32 ≤ cl z.1;  a' : cl z.1 < E_A (n + 1) / 32
  obtain ⟨F, tw, -⟩ := facts_H_Tab h
  --> F : ∀ k < 61, ∀ s < 3 * min (k - 1) 1, ∀ n < 816, (∑ a ∈ range 64, H_tl s k a * H_F s k (n + H_tx s k a)) / (0.61751 * (↑k / 2) * (↑k / 2 + 1)) ≤ H_lam s k / 2 * ∑ p ∈ range 14, H_g s k p * H_v k n p
  --> tw : ∀ k < 61, ∀ s < 3, ∀ a < 64, 0 ≤ H_tw s k a
  refine le_trans ?_ ((mul_le_mul_of_nonneg_left (F k hk o (by omega) n hn) (by cont : 0 ≤ bw k (cl z.1) z.2)).trans ?_) <;> clear F; swap
  --> ⊢ bw k (cl z.1) z.2 * (H_lam o k / 2 * ∑ p ∈ range 14, H_g o k p * H_v k n p) ≤ H_lam o k / 2 * Vv o k (cl z.1) z.2
  · isimp [Vv, bw_add, ← mul_left_comm (bw k (cl z.1) z.2), ← mul_sum]; gcongr; /-> p : ℕ;  a✝ : p ∈ range 14  ⊢ H_v k n p ≤ H_rt (k + 4) (H_d k p / cl z.1) / cl z.1 ^ 2 -/ exact ph_le (by cont) (by cont) ⟨a, a'.le⟩
  --> ⊢ … ≤ bw k (cl z.1) z.2 * ((∑ a ∈ range 64, H_tl o k a * H_F o k (n + H_tx o k a)) / (0.61751 * (↑k / 2) * (↑k / 2 + 1)))
  isplit [Vv, H_F, H_F0, Nat.mul_mod_left, if_true, H_FF, H_fc, one_ne_zero, if_false, mul_sum, sum_div, sum_comm (s := range 64), sum_comm (s := range 14) (t := range 12), mul_left_comm _ (H_g ..)]; gcongr 2 with i _ p
  --> i : ℕ;  a✝¹ : i ∈ range 12;  p : ℕ;  a✝ : p ∈ range 14  ⊢ (long)
  simp only [show ∀ r, 1 / 32 + (E_sg i + r) + H_d k p = r + (0.03125 + E_sg i + H_d k p) by intro; /-> ⊢ 1 / 32 + (E_sg i + r✝) + H_d k p = r✝ + (3125e-5 + E_sg i + H_d k p) -/ ring]
  generalize e : _ + H_d k p = d; have : 0 < d := e ▸ by cont
  --> d : ℝ;  e : 3125e-5 + E_sg i + H_d k p = d
  --> ⊢ H_g o k p * (H_m k i * ∫ x ~ av b, ∫ x_1 ~ acts y, ef k (x_1, x, z) * (bw k (er (x_1, x, z) + d) (nx (x_1, x, z)) / (er (x_1, x, z) + d) ^ 2)) ≤ ∑ i_1 ∈ range 64, bw k (cl z.1) z.2 * (H_g o k p * (H_tl o k i_1 * (H_m k i / d ^ 2 * H_I k (d * (E_A ((n + H_tx o k i_1) / H_sp k * H_sp k) / (32 * 1.0003 * E_A 512))))) / (0.61751 * (↑k / 2) * (↑k / 2 + 1)))
  trans H_m k i * H_g o k p / d ^ 2 * bw k (cl z.1) z.2 * ∫ w ~ av b, bw k w.1.val w.2 * (H_I k (d * cl z.1 * w.1.val / E_A 512) / (0.61751 * (k / 2) * (k / 2 + 1)))
  --> ⊢ … ≤ H_m k i * H_g o k p / d ^ 2 * bw k (cl z.1) z.2 * ∫ w ~ av b, bw k w.1.val w.2 * (H_I k (d * cl z.1 * w.1.val / E_A 512) / (0.61751 * (↑k / 2) * (↑k / 2 + 1)))
  · grw [← int_rt hy k0.le (by cont)]; simp only [← int_const_mul]; imono w l
    --> w : Act × Pt;  l : Act
    --> ⊢ H_g o k p * (H_m k i * (ef k (l, w, z) * (bw k (er (l, w, z) + d) (nx (l, w, z)) / (er (l, w, z) + d) ^ 2))) ≤ … * (bw k w.1.val w.2 * ((d * cl z.1 * w.1.val / l.val) ^ 2 * H_rt (k + 4) (d * cl z.1 * w.1.val / l.val)))
    grw [bw_add, ← mul_assoc (ef ..), ef_le, er, div_div_eq_mul_div, mul_comm w.1.val, ← mul_assoc d]; field_simp; rfl
  --> ⊢ H_m k i * H_g o k p / d ^ 2 * bw k (cl z.1) z.2 * ∫ w ~ av b, bw k w.1.val w.2 * (H_I k (d * cl z.1 * w.1.val / E_A 512) / (0.61751 * (↑k / 2) * (↑k / 2 + 1))) ≤ …
  isplit [mul_div_right_comm _ _ (E_A 512), ← mul_div_assoc (bw ..)]
  --> ⊢ … * ((∫ x ~ av b, bw k x.1.val x.2 * H_I k (d / E_A 512 * cl z.1 * x.1.val)) / (0.61751 * (↑k / 2) * (↑k / 2 + 1))) ≤ ∑ x ∈ range 64, bw k (cl z.1) z.2 * (H_g o k p * (H_tl o k x * (H_m k i / d ^ 2 * H_I k (d * (E_A ((n + H_tx o k x) / H_sp k * H_sp k) / (32 * 1.0003 * E_A 512)))))) / (0.61751 * (↑k / 2) * (↑k / 2 + 1))
  grw [R _ (by cont), sum_div, mul_sum]; gcongr 1 with j hj
  --> j : ℕ;  hj : j ∈ range 64
  --> ⊢ … * (H_tl o k j * H_I k (d / E_A 512 * cl z.1 * (E_A (H_tx o k j) / 1.0003)) / (0.61751 * (↑k / 2) * (↑k / 2 + 1))) ≤ bw k (cl z.1) z.2 * (H_g o k p * (H_tl o k j * (H_m k i / d ^ 2 * H_I k (d * (E_A ((n + H_tx o k j) / H_sp k * H_sp k) / (32 * 1.0003 * E_A 512)))))) / (0.61751 * (↑k / 2) * (↑k / 2 + 1))
  have := tw k hk o ho j (mem_range.1 hj); have : 0 ≤ H_tl o k j := by cont
  grw [Nat.div_mul_le_self, A_add, ← a]; apply le_of_eq; /-> ⊢ … * (H_tl o k j * H_I k (d / E_A 512 * (E_A n / 32) * (E_A (H_tx o k j) / 1.0003)) / (0.61751 * (↑k / 2) * (↑k / 2 + 1))) = bw k (cl z.1) z.2 * (H_g o k p * (H_tl o k j * (H_m k i / d ^ 2 * H_I k (d * (E_A n * E_A (H_tx o k j) / (32 * 1.0003 * E_A 512)))))) / (0.61751 * (↑k / 2) * (↑k / 2 + 1)) -/ ring_nf

def NK (k : ℕ) (w : ℝ → ℝ) (x y : St) : ℝ := Ker (k - 1) w (cl x.1) (cl y.1) * kap k x.2 y.2

theorem _root_.Numerics.E_len_pos (n) : 0 < E_len n := by by_cases n < 575 <;> cases n <;> simp [E_len, E_t, sub_eq_zero, Real.exp_pos, *]

theorem DL_le (h : Facts) (ht : 0 < t) : Real.exp (1 / 32 * t) * E_DL (tcell t) ≤ t.exp * H_w 0 (tcell t) / t := by
  obtain ⟨n0, n1, n2⟩ := tcell_spec t; rw [abs_of_pos ht] at n1 n2; generalize tcell t = n at *
  --> n : ℕ;  n0 : n ≤ 2300;  n1 : E_t n ≤ t;  n2 : n < 2300 → t < E_t (n + 1)
  --> ⊢ Real.exp (1 / 32 * t) * E_DL n ≤ Real.exp t * H_w 0 n / t
  have : t ≤ E_t (n + 1) * Real.exp (t - 1 / 32 * t - 31 / 32 * E_t n) := by
    grw [← Real.add_one_le_exp]; obtain l | l := lt_or_ge n 2300
    --> l : n < 2300  ⊢ t ≤ E_t (n + 1) * (t - 1 / 32 * t - 31 / 32 * E_t n + 1)
    · nlinarith [n2 l]
    --> l : 2300 ≤ n  ⊢ t ≤ E_t (n + 1) * (t - 1 / 32 * t - 31 / 32 * E_t n + 1)
    · nlinarith [(facts_H_Num h).2.1.2, t_mono l, t_mono n.le_succ]
  grw [le_div_iff₀' ht]; nth_grw 1 [this]; simp [H_w, Real.exp_sub, Real.exp_neg]; field_simp; /-> ⊢ E_t (n + 1) ≤ E_t (n + 1) -/ rfl

def KZ (y : ℝ) (ν : Law Survey) (f : ℝ → ℝ) (t : ℝ) : ℝ := ∫ t' ~ g0, kz (acts y) ν (t * t') * f t'

/-- The spectrum of `-2 KZ` is in `[-3.3, 1]`. -/
theorem zero_op (h : Facts) (hb : Good ν) (hy : NearY y) (hf : BM f) :
    ∫ t ~ g0, KZ y ν f t ^ 2 / E_DL (tcell t) ≤ 0.825 * (∫ t ~ g0, E_DL (tcell t) * (f t * f t)) + 1.15 * ∫ t ~ g0, KZ y ν f t * f t := by
  have := bm_tcell E_DL; have := bm_tcell (1 / E_DL ·)
  --> this✝ : BM fun t => E_DL (tcell t);  this : BM fun t => 1 / E_DL (tcell t)
  obtain ⟨g, _, e⟩ : ∃ g, BM g ∧ ∀ t, KZ y ν f t = E_DL (tcell t) * g t := ⟨fun t ↦ KZ y ν f t * (1 / E_DL (tcell t)), by cont, fun _ ↦ by field_simp⟩
  have a (c : ℝ) : ∫ t ~ g0, ∫ t' ~ g0, kz (acts y) ν (t * t') * ((c * f t + g t) * (c * f t' + g t')) = ∫ t ~ g0, KZ y ν g t * g t + KZ y ν f t * (c ^ 2 * f t + 2 * c * g t) := by
    have : ∫ t ~ g0, KZ y ν g t * f t = ∫ t ~ g0, KZ y ν f t * g t := by ipull [KZ]; rw [int_swap]; icongr s t; /-> s t : ℝ  ⊢ kz (acts y) ν (t * s) * g s * f t = kz (acts y) ν (s * t) * f t * g s -/ ring_nf
    rw [← add_left_inj (c * ∫ t ~ g0, KZ y ν g t * f t)]; nth_rw 1 [this]; ipull [KZ]; icongr s t; /-> s t : ℝ  ⊢ kz (acts y) ν (s * t) * (c * f s * (c * f t)) + kz (acts y) ν (s * t) * (g s * (c * f t)) + (kz (acts y) ν (s * t) * (c * f s * g t) + kz (acts y) ν (s * t) * (g s * g t)) + c * (kz (acts y) ν (s * t) * f t * g s) = kz (acts y) ν (s * t) * g t * g s + (kz (acts y) ν (s * t) * f t * (c ^ 2 * f s) + kz (acts y) ν (s * t) * f t * (2 * c * g s)) + c * (kz (acts y) ν (s * t) * g t * f s) -/ ring
  have p := add_le_add (zero h hb hy (f := fun t ↦ 0.5 * f t + g t) (by cont) one_lt_two) (zero h hb hy (f := fun t ↦ -1.65 * f t + g t) (by cont) two_pos)
  --> p : (-1) ^ 1 * (-2 * ∫ t ~ g0, ∫ t' ~ g0, kz (acts y) ν (t * t') * ((0.5 * f t + g t) * (0.5 * f t' + g t'))) + (-1) ^ 0 * (-2 * ∫ t ~ g0, ∫ t' ~ g0, kz (acts y) ν (t * t') * ((-1.65 * f t + g t) * (-1.65 * f t' + g t'))) ≤ ((1 + 2.3 * ↑1) * ∫ t ~ g0, E_DL (tcell t) * ((0.5 * f t + g t) * (0.5 * f t + g t))) + (1 + 2.3 * ↑0) * ∫ t ~ g0, E_DL (tcell t) * ((-1.65 * f t + g t) * (-1.65 * f t + g t))
  rw [← sub_nonneg, a, a] at p; rw [← sub_nonneg]; convert! div_nonneg p (by cont : (0 : ℝ) ≤ 4.3) using 1
  --> p : 0 ≤ (… + …) - ((-1) ^ 1 * (-2 * ∫ t ~ g0, KZ y ν g t * g t + KZ y ν f t * (0.5 ^ 2 * f t + 2 * 0.5 * g t)) + (-1) ^ 0 * (-2 * ∫ t ~ g0, KZ y ν g t * g t + KZ y ν f t * ((-1.65) ^ 2 * f t + 2 * -1.65 * g t)))
  --> ⊢ (long)
  simp only [e, div_eq_mul_one_div (_ ^ 2)]; ipull; icongr t; field_simp; push_cast; /-> t : ℝ  ⊢ E_DL (tcell t) * (f t * (0.825 * f t + 1.15 * g t) - g t ^ 2) * 4.3 = E_DL (tcell t) * ((f t * 0.5 + g t) ^ 2 * (1 + 2.3 * 1) + (f t * 1.65 * (f t * 1.65 + -g t) + g t * (-(f t * 1.65) + g t)) * (1 + 2.3 * 0)) - g t * 2 * (KZ y ν g t + E_DL (tcell t) * 0.5 * (f t * 0.5 + g t * 2) + (-KZ y ν g t + E_DL (tcell t) * 1.65 * (-(f t * 1.65) + g t * 2))) -/ ring

theorem kz_en (ht : 0 < t) (s) : ∫ t' ~ g0, kz ω ν (t * t') * en (t' * (cl s - 1 / 32)) = ∫ l ~ ω, ∫ Θ ~ ν, (1 - Real.exp (-(t * (l.val / (S Θ * cl s))))) / t := by
  simp only [kz, ← int_mul_const]; rw [← int_rot3]; icongr l Θ; rw [int_swap]
  --> l : Act;  Θ : Survey
  --> ⊢ ∫ y ~ unif, ∫ x ~ g0, l.val / S Θ * J0 (↑y * (l.val / S Θ) * (t * x)) * en (x * (cl s - 1 / 32)) = …
  have (r : ℝ) := @gam_J r (cl s - 1 / 32) (by linarith [le_cl s])
  --> this : ∀ (r : ℝ), ∫ t ~ g0, J0 (r * t) * en (t * (cl s - 1 / 32)) = en (r / (cl s - 1 / 32 + 1 / 32)) / (cl s - 1 / 32 + 1 / 32)
  simp only [← mul_assoc _ t, mul_assoc _ (J0 _), int_const_mul, this, sub_add_cancel]; isimp [en_eq, ← int_const_mul]
  --> ⊢ ∫ x ~ unif, l.val / S Θ * (Real.exp (-(↑x * (l.val / S Θ) * t / cl s)) / cl s) = …
  refine (int_unif_deriv (f' := fun θ ↦ l.val / S Θ * (Real.exp (-(θ * (l.val / S Θ) * t / cl s)) / cl s)) fun θ _ ↦
    ((((hasDerivAt_mul_const (l.val / S Θ)).mul_const t).div_const (cl s)).fun_neg.exp.div_const (-t)).congr_deriv (by field_simp)).trans ?_
  --> ⊢ Real.exp (-(1 * (l.val / S Θ) * t / cl s)) / -t - Real.exp (-(0 * (l.val / S Θ) * t / cl s)) / -t = …
  simp; /-> ⊢ Real.exp (-(l.val / S Θ * t / cl s)) / -t + t⁻¹ = (1 - Real.exp (-(t * (l.val / (S Θ * cl s))))) / t -/ ring_nf

theorem lax_zero (h : Facts) (hb : Good ν) (hy : NearY y) (h0 : ∮ _z ~ ξ, 1 = 0) : MM 0 (ed (acts y) (toRep 0 ν) ξ) ≤ 0.825 * qq ξ ξ (NK 0 fun t ↦ E_DL (tcell t)) +
    1.15 * qq ξ ξ fun x z ↦ ∫ t ~ g0, ∫ t' ~ g0, kz (acts y) ν (t * t') * (en (t * (cl x.1 - 1 / 32)) * en (t' * (cl z.1 - 1 / 32))) := by
  have := bm_tcell E_DL; have := bm_tcell (1 / E_DL ·)
  --> this✝ : BM fun t => E_DL (tcell t);  this : BM fun t => 1 / E_DL (tcell t)
  refine le_trans ?_ ((zero_op h hb hy (f := fun t ↦ ∮ z ~ ξ, en (t * (cl z.1 - 1 / 32))) (by cont)).trans_eq (by congr 2 <;> spull [NK, Ker, KZ, kap, prod_range_zero, mul_one, ← sd_int, mul_comm (KZ ..), ← int_const_mul, ← int_mul_const]; scongr x z; icongr s t; /-> x z : St;  s t : ℝ  ⊢ kz (acts y) ν (s * t) * en (t * (cl z.1 - 1 / 32)) * en (s * (cl x.1 - 1 / 32)) = kz (acts y) ν (s * t) * (en (s * (cl x.1 - 1 / 32)) * en (t * (cl z.1 - 1 / 32))) -/ ring))
  --> ⊢ MM 0 (ed (acts y) (toRep 0 ν) ξ) ≤ ∫ t ~ g0, KZ y ν (fun t => sd ξ fun z => en (t * (cl z.1 - 1 / 32))) t ^ 2 / E_DL (tcell t)
  simp only [MM, ← div_inv_eq_mul _ (H_m ..), mul_comm (H_m ..), div_eq_mul_one_div (_ ^ 2)]
  --> ⊢ ∑ x ∈ range 12, (qq (ed (acts y) (toRep 0 ν) ξ) (ed (acts y) (toRep 0 ν) ξ) fun e e' => R_I 0 (er e' + (H_be 0 + (E_sg x + er e))) * eK 0 e e') / (H_m 0 x)⁻¹ ≤ ∫ t ~ g0, … * (1 / E_DL (tcell t))
  refine (HasInt.sum fun p ↦ (Rx.hasInt_I 0 _ (fun e e' ↦ le_trans (b := 1) (by norm_num) (by simp [H_be]; cont)) (by cont) (by cont) fun _ ↦ ?_).div _).le
    (hasInt_gam 0 (by cont)) fun t ht ↦ ?_
  --> p : ℕ;  x✝ : 0 = 0  ⊢ qq (ed (acts y) (toRep 0 ν) ξ) (ed (acts y) (toRep 0 ν) ξ) (eK 0) = 0
  · simp [qq, eK, ef, kap]; ipush [ed, h0]; /-> ⊢ (∫ x ~ acts y, sd (toRep 0 ν) fun x => sd ξ fun y_1 => ∫ x ~ acts y, sd (toRep 0 ν) fun x => 0) = 0 -/ simp [sd]
  --> t : ℝ;  ht : t > 0
  --> ⊢ ∑ i ∈ range 12, (t ^ 0 / t * qq (ed (acts y) (toRep 0 ν) ξ) (ed (acts y) (toRep 0 ν) ξ) fun x y => Real.exp (-(t * (er y + (H_be 0 + (E_sg i + er x))))) * eK 0 x y) / (H_m 0 i)⁻¹ ≤ t ^ 0 * Real.exp (-(1 / 32 * t)) / ↑(Nat.factorial 0) * (… * (1 / E_DL (tcell t)))
  have e : ∫ t' ~ g0, kz (acts y) ν (t * t') * ∮ z ~ ξ, en (t' * (cl z.1 - 1 / 32)) = -(∮ e ~ ed (acts y) (toRep 0 ν) ξ, Real.exp (-(t * er e))) / t := by
    isimp [← sd_const_mul, ← sd_int, kz_en ht]; ipush [ed, toRep, sd_int, er, clip_S]; ssplit [h0, zero_sub, int_div, int_neg, int_const_prob]; /-> ⊢ (-∫ x ~ acts y, ∫ x_1 ~ ν, sd ξ fun x_2 => Real.exp (-(t * (x.val / (S x_1 * cl x_2.1))))) / t = (-∫ t_1 ~ ν, ∫ x ~ acts y, sd ξ fun y => Real.exp (-(t * (x.val / (S t_1 * cl y.1))))) / t -/ rw [int_swap]
  have F := (facts_H_Num h).2.1.1 _ (Nat.lt_succ_of_le (tcell_spec t).1)
  --> F : H_w 0 (tcell t) * ∑ p ∈ range 12, H_m 0 p * Real.exp (-(E_t (tcell t) * E_sg p)) ≤ 1
  have : 0 < H_w 0 (tcell t) := by simp [H_w, E_t.eq_1 (_ + 1)]; /-> ⊢ 0 < E_DL (tcell t) * (Real.exp ((↑(tcell t) + 1) / 100 - 18) * Real.exp (-(31 / 32 * E_t (tcell t)))) -/ cont
  grw [(tcell_spec t).2.1, abs_of_pos ht, ← le_div_iff₀' (by cont)] at F
  --> F : ∑ p ∈ range 12, H_m 0 p * Real.exp (-(t * E_sg p)) ≤ 1 / H_w 0 (tcell t)
  have D := DL_le h ht
  --> D : Real.exp (1 / 32 * t) * E_DL (tcell t) ≤ Real.exp t * H_w 0 (tcell t) / t
  rw [KZ, e]; generalize ed .. = ζ
  --> ζ : SLaw Ed
  --> ⊢ ∑ i ∈ range 12, (t ^ 0 / t * qq ζ ζ …) / (H_m 0 i)⁻¹ ≤ … * (((-sd ζ fun e => Real.exp (-(t * er e))) / t) ^ 2 * (1 / E_DL (tcell t)))
  trans (∑ p ∈ range 12, H_m 0 p * Real.exp (-(t * E_sg p))) * ((∮ e ~ ζ, Real.exp (-(t * er e))) ^ 2 / t / t.exp)
  --> ⊢ … ≤ (∑ p ∈ range 12, H_m 0 p * Real.exp (-(t * E_sg p))) * ((sd ζ fun e => Real.exp (-(t * er e))) ^ 2 / t / Real.exp t)
  · rw [sum_mul]; gcongr 1; simp [eK, ef, kap, H_be, mul_add, Real.exp_add, Real.exp_neg t]; ssplit []; /-> i : ℕ;  a✝ : i ∈ range 12  ⊢ t⁻¹ * ((sd ζ fun x => Real.exp (-(t * er x))) * Real.exp (-(t * E_sg i)) * (Real.exp t)⁻¹ * sd ζ fun x => Real.exp (-(t * er x))) * H_m 0 i ≤ H_m 0 i * Real.exp (-(t * E_sg i)) * … -/ linear_combination
  --> ⊢ (∑ p ∈ range 12, H_m 0 p * Real.exp (-(t * E_sg p))) * ((sd ζ fun e => Real.exp (-(t * er e))) ^ 2 / t / Real.exp t) ≤ …
  grw [F, Real.exp_neg]; generalize sd ζ _ = m; field_simp at D ⊢; /-> m : ℝ;  D : t * Real.exp (t / 32) * E_DL (tcell t) ≤ Real.exp t * H_w 0 (tcell t)  ⊢ t * Real.exp (t / 32) * E_DL (tcell t) * m ^ 2 * ↑(Nat.factorial 0) ≤ Real.exp t * H_w 0 (tcell t) * m ^ 2 -/ linear_combination m ^ 2 * D

end AP.Hx
end
end

section -- H.Ball
/-! Lax's lemma with Hilbert norms in the legs. -/

open MeasureTheory Finset Numerics

noncomputable section
set_option maxHeartbeats 400000

namespace AP.Hx
open Ex Nx

variable {X Y : Type*} [MeasurableSpace X] [MeasurableSpace Y] {k o : ℕ} {c ρ : ℝ} {K K' : X → X → ℝ} {F : Pt → ℝ} {l : Act} {b : Rep} {μ : Law Act} {ξ : SLaw St}

theorem pos_comp (h : Pos K) (f : Y → X) (_ : BM₂ K := by cont) (_ : Measurable f := by cont) : Pos fun x y ↦ K (f x) (f y) := fun n ↦
  (h (sbind n (pt <| f ·))).trans_eq (by ipush [qq, sd_sbind])
theorem pos_add {L} (a : Pos K) (b : Pos K') (e : ∀ x y, L x y = K x y + K' x y) (_ : BM₂ K := by cont) (_ : BM₂ K' := by cont) : Pos L := fun n ↦
  (add_nonneg (a n) (b n)).trans_eq (by ssplit [e])
theorem psd_min (a : X → ℝ) (p : ∀ x, 0 ≤ a x := by cont) (b : BM a := by cont) : PSD fun x y ↦ min (a x) (a y) := by
  obtain ⟨M, _, l⟩ := b.bdd'
  --> M : ℝ;  left✝ : M > 0;  l : ∀ (x : X), |a x| ≤ M
  have e (x) := clip_val' (x := 1 + a x / (M + 1)) (by cont) (by grw [div_le_one_of_le₀ (by grind) (by cont)]; /-> x : X  ⊢ 1 + 1 ≤ 250000 -/ norm_num)
  --> e : ∀ (x : X), (clip (1 + a x / (M + 1))).val = 1 + a x / (M + 1)
  refine ((psd_const (M + 1)).mul (psd_dot₁ fun x ↦ sure (clip (1 + a x / (M + 1))))).congr fun x y ↦ ?_
  --> x y : X
  --> ⊢ (M + 1) * (dot (sure (clip (1 + a x / (M + 1)))) (sure (clip (1 + a y / (M + 1)))) - 1) = min (a x) (a y)
  simp only [dot_sure, hinge, int_sure, e]; /-> ⊢ (M + 1) * (min (1 + a x / (M + 1)) (1 + a y / (M + 1)) - 1) = min (a x) (a y) -/ isimp [min_add_add_left, add_sub_cancel_left, min_div_div_right, mul_div_cancel₀, min_comm]
theorem psd_cut (a : X → ℝ) (c) (b : BM a := by cont) : PSD fun x y ↦ min (a x) (a y) - min (min c (a x)) (min c (a y)) :=
  (psd_min fun x ↦ max 0 (a x - c)).congr (by grind)

def m3 (l z A z' A' : Act) : ℝ := min (min l.val (z.val * A.val)) (min l.val (z'.val * A'.val))

/-- Multiplying by a sample of `φ` and cutting at `l` has norm at most `ρ`. -/
def Leg (l : Act) (φ : SLaw Act) (ρ : ℝ) : Prop := Pos fun A B : Act ↦ ρ ^ 2 * min A.val B.val - qq φ φ (m3 l · A · B)

theorem leg_pt (z : Act) : Leg l (pt z, 0) √z.val := PSD.pos <| (psd_cut (fun A : Act ↦ z.val * A.val) l.val).congr fun _ _ ↦ by
  --> ⊢ min (z.val * x✝¹.val) (z.val * x✝.val) - min (min l.val (z.val * x✝¹.val)) (min l.val (z.val * x✝.val)) = √z.val ^ 2 * min x✝¹.val x✝.val - qq (pt z, 0) (pt z, 0) fun x1 x2 => m3 l x1 x✝¹ x2 x✝
  ipush [qq, m3, Real.sq_sqrt, mul_min_of_nonneg]

theorem psd_m3 (l φ) (a : ℕ) : PSD fun A B : Pt ↦ qq φ φ (m3 l · (A a) · (B a)) := ⟨by cont, fun K _ p n ↦
  ((psd_min fun x : Pt × Act ↦ min l.val (x.2.val * (x.1 a).val)).2 _ (by cont) (pos_comp p Prod.fst) (sprod n φ)).trans_eq (by
    --> ⊢ (qq (sprod n φ) (sprod n φ) fun x y => min (min l.val (x.2.val * (x.1 a).val)) (min l.val (y.2.val * (y.1 a).val)) * K x.1 y.1) = qq n n fun x y => (qq φ φ fun x1 x2 => m3 l x1 (x a) x2 (y a)) * K x y
    spull [sd_sprod]; scongr A; rw [sd_swap]; /-> A : Pt  ⊢ (sd n fun t => sd φ fun x => sd φ fun y => min (min l.val (x.val * (A a).val)) (min l.val (y.val * (t a).val)) * K A t) = sd n fun y => sd φ fun x => sd φ fun x_1 => m3 l x (A a) x_1 (y a) * K A y -/ rfl)⟩

theorem legs {φ : ℕ → _} {ρ : ℕ → ℝ} (h : ∀ a, Leg l (φ a) (ρ a)) (k) :
    Pos fun A B ↦ (∏ a ∈ range k, ρ a) ^ 2 * kap k A B - ∏ a ∈ range k, qq (φ a) (φ a) (m3 l · (A a) · (B a)) := by
  induction k with
  --> ⊢ Pos fun A B => (∏ a ∈ range 0, ρ a) ^ 2 * kap 0 A B - ∏ a ∈ range 0, …
  | zero => exact ((psd_const 0).congr (by simp [kap])).pos
  | succ k e =>
    --> e : Pos fun A B => (∏ a ∈ range k, ρ a) ^ 2 * kap k A B - ∏ a ∈ range k, qq (φ a) (φ a) fun x1 x2 => m3 l x1 (A a) x2 (B a)
    --> ⊢ Pos fun A B => (∏ a ∈ range (k + 1), ρ a) ^ 2 * kap (k + 1) A B - ∏ a ∈ range (k + 1), …
    refine pos_add ((psd_m3 l (φ k) k).2 _ (by cont) e) (((psd_const ((∏ a ∈ range k, ρ a) ^ 2)).mul (psd_kap k id)).2 _ (by cont) (pos_comp (h k) (· k))) fun _ _ ↦ ?_
    --> x✝¹ x✝ : Pt  ⊢ (long)
    simp only [kap, prod_range_succ, id]; ring

/-- `F` has norm at most `c` in the space with reproducing kernel `kap k`. -/
def RK (k : ℕ) (F : Pt → ℝ) (c : ℝ) : Prop := ∀ ξ, qq ξ ξ (kap k) ≤ 1 → sd ξ F ≤ c

theorem RK.nonneg (h : RK k F c) : 0 ≤ c := by simpa [qq, sd] using h 0
theorem RK.mul (h : RK k F c) (ρ : ℝ) (p : 0 ≤ ρ := by cont) : RK k (ρ * F ·) (ρ * c) := fun ξ q ↦ by grw [sd_const_mul, ← h ξ q]
theorem RK.le (h : RK k F c) (ζ : SLaw X) (u : X → ℝ) (A : X → Pt) (p : 0 < ρ) (q : qq ζ ζ (fun x y ↦ u x * u y * kap k (A x) (A y)) ≤ ρ ^ 2)
    (b : BM F ∧ BM u ∧ Measurable A := by cont) : |∮ x ~ ζ, u x * F (A x)| ≤ ρ * c := by
  obtain ⟨_, _, _⟩ := b
  --> left✝¹ : BM F;  left✝ : BM u;  right✝ : Measurable A
  have (s : ℝ) (e : s ^ 2 = 1) : s * ∮ x ~ ζ, u x * F (A x) ≤ ρ * c := by
    grw [← h (sbind (swt (s / ρ * u ·) ζ) (pt <| A ·))] <;> ipush [qq, sd_sbind, sd_swt]
    --> ⊢ (s * sd ζ fun x => u x * F (A x)) ≤ ρ * sd ζ fun x => s / ρ * u x * F (A x)
    · simp only [mul_assoc, sd_const_mul]; field_simp; /-> ⊢ (s * sd ζ fun x => u x * F (A x)) ≤ s * sd ζ fun x => u x * F (A x) -/ rfl
    --> ⊢ (sd ζ fun x => s / ρ * u x * sd ζ fun x_1 => s / ρ * u x_1 * kap k (A x) (A x_1)) ≤ 1
    refine (div_le_one_of_le₀ q (by cont)).trans_eq' ?_; spull []; scongr x y; field_simp; /-> x y : X  ⊢ u x * u y = u x * u y * s ^ 2 -/ rw [e, mul_one]
  exact abs_le'.2 ⟨by simpa using this 1, by simpa using this (-1)⟩

def Tl (k : ℕ) (l : Act) (F : Pt → ℝ) (z A : Pt) : ℝ := (∏ a ∈ range k, min l.val ((z a).val * (A a).val)) * F fun a ↦ clip (l.val / ((z a).val * (A a).val))

theorem m3_eq (z A z' A' : Act) : min l.val (z.val * A.val) * min l.val (z'.val * A'.val) * min (clip (l.val / (z.val * A.val))).val (clip (l.val / (z'.val * A'.val))).val = l.val * m3 l z A z' A' := by
  have (z A : Act) : (clip (l.val / (z.val * A.val))).val = l.val / min l.val (z.val * A.val) := by
    ipush; /-> ⊢ max 1 (l.val / (z.val * A.val)) = l.val / min l.val (z.val * A.val) -/ obtain e | e := le_total l.val (z.val * A.val) <;> simp [e, l.val_pos.ne'] <;> field_simp <;> exact e
  rw [this, this, m3]; isimp [mul_min_of_nonneg (_ / _)]; rw [mul_min_of_nonneg (min ..) _ l.val_pos.le, min_comm]; /-> ⊢ min (… * (l.val / min l.val (z'.val * A'.val))) (min l.val (z.val * A.val) * min l.val (z'.val * A'.val) * (l.val / min l.val (z.val * A.val))) = min (l.val * min l.val (z.val * A.val)) (l.val * min l.val (z'.val * A'.val)) -/ congr 1 <;> field_simp

theorem RK.step {φ : ℕ → _} {ρ : ℕ → ℝ} {Φ ξ} (h : RK k F c) (L : ∀ a, Leg l (φ a) (ρ a)) (q : qq ξ ξ (kap k) ≤ 1)
    (e : ∀ g : ℕ → Act → ℝ, (∀ a, BM (g a)) → sd Φ (fun z : Pt ↦ ∏ a ∈ range k, g a (z a)) = ∏ a ∈ range k, sd (φ a) (g a)) (_ : ∀ a, 0 < ρ a := by cont) (_ : BM F := by cont) :
    |∮ z ~ Φ, ∮ A ~ ξ, Tl k l F z A| ≤ √l.val ^ k * (∏ a ∈ range k, ρ a) * c := by
  refine (h.le (sprod ξ Φ) (fun x ↦ ∏ a ∈ range k, min l.val ((x.2 a).val * (x.1 a).val)) (fun x a ↦ clip (l.val / ((x.2 a).val * (x.1 a).val))) (by cont) ?_).trans_eq' (by rw [sd_swap (n := Φ)]; /-> ⊢ |sd (sprod ξ Φ) fun x => (∏ a ∈ range k, min l.val ((x.2 a).val * (x.1 a).val)) * F fun a => clip (l.val / ((x.2 a).val * (x.1 a).val))| = |sd ξ fun t => sd Φ fun x => Tl k l F x t| -/ ipush [Tl])
  --> ⊢ (qq (sprod ξ Φ) (sprod ξ Φ) fun x y => ((∏ a ∈ range k, min l.val ((x.2 a).val * (x.1 a).val)) * ∏ a ∈ range k, min l.val ((y.2 a).val * (y.1 a).val)) * kap k (fun a => clip (l.val / ((x.2 a).val * (x.1 a).val))) fun a => clip (l.val / ((y.2 a).val * (y.1 a).val))) ≤ (√l.val ^ k * ∏ a ∈ range k, ρ a) ^ 2
  have p := legs L k ξ; rw [qq] at q; isimp [qq.eq_1 ξ, sd_sub, sd_const_mul, sub_nonneg] at p; grw [q, mul_one] at p
  --> q : (sd ξ fun x => sd ξ fun y => kap k x y) ≤ 1
  --> p : (sd ξ fun x => sd ξ fun x_1 => ∏ a ∈ range k, qq (φ a) (φ a) fun x1 x2 => m3 l x1 (x a) x2 (x_1 a)) ≤ (∏ a ∈ range k, ρ a) ^ 2
  grw [mul_pow, ← p, pow_right_comm, Real.sq_sqrt (by cont)]; apply le_of_eq
  --> ⊢ … = l.val ^ k * sd ξ fun x => sd ξ fun x_1 => ∏ a ∈ range k, qq (φ a) (φ a) fun x1 x2 => m3 l x1 (x a) x2 (x_1 a)
  rw [qq]; isimp [sd_sprod]; simp only [kap, ← prod_mul_distrib, m3_eq]; simp only [prod_mul_distrib, ← pow_eq_prod_const, sd_const_mul]
  --> ⊢ (l.val ^ k * sd ξ fun x => sd Φ fun x_1 => sd ξ fun x_2 => sd Φ fun x_3 => ∏ x_4 ∈ range k, m3 l (x_1 x_4) (x x_4) (x_3 x_4) (x_2 x_4)) = …
  congr 1; scongr A; rw [sd_swap]; scongr B
  --> A B : Pt
  --> ⊢ (sd Φ fun x => sd Φ fun x_1 => ∏ x_2 ∈ range k, m3 l (x x_2) (A x_2) (x_1 x_2) (B x_2)) = ∏ a ∈ range k, qq (φ a) (φ a) fun x1 x2 => m3 l x1 (A a) x2 (B a)
  exact (sd_congr fun z : Pt ↦ e (fun a s ↦ m3 l (z a) (A a) s (B a)) (by cont)).trans (e (fun a z ↦ ∮ s ~ φ a, m3 l z (A a) s (B a)) (by cont))

/-- Given `S`, the legs of `b` act with norm at most `μ(dS)`. -/
def Legs (k : ℕ) (b : Rep) (μ : Law Act) : Prop := ∀ l : Act, l.val ≤ (N_y * 20).exp → ∀ (F : Act → Pt → ℝ) (c : Act → ℝ), (∀ s, RK k (F s) (c s)) → BM₂ F → BM c →
  RK k (fun A ↦ ∮ w ~ b, Tl k l (F w.1) w.2 A) (√l.val ^ k * ∫ s ~ μ, c s)

def Lax (o k : ℕ) (b : Rep) : Prop := ∃ μ, Legs k b μ ∧ Row o k (μ.map (·, 1), 0) H_tl

theorem Row.lax (R : Row o k b) (e : ¬(o = 1 ∧ k / 4 = 1)) : Lax o k b := by
  refine ⟨(wt (fun w ↦ ∏ a ∈ range k, √(w.2 a).val) (av b)).map Prod.fst, fun l _ F c h _ _ ξ q ↦ ?_, fun x hx ↦ ?_⟩
  --> l : Act;  x✝² : l.val ≤ Real.exp (N_y * 20);  F : Act → Pt → ℝ;  c : Act → ℝ
  --> h : ∀ (s : Act), RK k (F s) (c s);  x✝¹ : BM fun p => F p.1 p.2;  x✝ : BM c;  ξ : SLaw Pt
  --> q : qq ξ ξ (kap k) ≤ 1
  --> ⊢ (sd ξ fun A => sd b fun w => Tl k l (F w.1) w.2 A) ≤ √l.val ^ k * ∫ s ~ FiniteMeasure.map (wt (fun w => ∏ a ∈ range k, √(w.2 a).val) (av b)) Prod.fst, c s
  · rw [sd_swap]; refine (le_of_abs_le (abs_sd b (g := fun w ↦ √l.val ^ k * (∏ a ∈ range k, √(w.2 a).val) * c w.1) fun w ↦ ?_)).trans_eq (by ipush [mul_assoc, int_const_mul])
    --> w : Act × Pt
    --> ⊢ |sd ξ fun x => Tl k l (F w.1) w.2 x| ≤ (√l.val ^ k * ∏ a ∈ range k, √(w.2 a).val) * c w.1
    exact ((h w.1).step (l := l) (Φ := (pt w.2, 0)) (leg_pt <| w.2 ·) q fun _ _ ↦ by ipush).trans_eq' (by ipush)
  --> x : ℝ;  hx : x ≥ 0
  --> ⊢ ∫ w ~ av ((FiniteMeasure.map (wt (fun w => ∏ a ∈ range k, √(w.2 a).val) (av b)) Prod.fst).map fun x => (x, 1), 0), bw k w.1.val w.2 * H_I k (x * w.1.val) ≤ ∑ a ∈ range 64, H_tl o k a * H_I k (x * (E_A (H_tx o k a) / 1.0003))
  simp only [H_tl, e, if_false]; grw [← R x hx]; ipush [bw]; imono w; simp; /-> w : Act × Pt  ⊢ (∏ a ∈ range k, √(w.2 a).val) * ((√w.1.val ^ k)⁻¹ * H_I k (x * w.1.val)) ≤ (∏ a ∈ range k, √(w.2 a).val) / √w.1.val ^ k * H_I k (x * w.1.val) -/ linear_combination

theorem lax_bd (hN : PSD K) (sy : ∀ x y, K x y = K y x) (L : SLaw X → SLaw X) (e : ∀ n m, qq (L n) m K = qq (L m) n K) (P : SLaw X → Prop) {n} (p : P n)
    (s : ∀ m, P m → P (L m)) (b : ∀ m, P m → qq n m K ≤ c) : qq (L n) (L n) K ≤ qq n n K := by
  let u (i : ℕ) : SLaw X := i.rec n fun _ ↦ L
  let x (i) := qq (u i) (u i) K
  show x 1 ≤ x 0
  have a (i) : 2 * x (i + 1) ≤ x (i + 1 + 1) + x i := (hN.dom sy ..).trans_eq' (congrArg _ (e ..))
  have a (i : ℕ) : x 1 - x 0 ≤ x (i + 1) - x i ∧ i * (x 1 - x 0) ≤ x i :=
    i.rec (by simpa using hN.pos _) fun i h ↦ by push_cast; constructor <;> linarith [a i]
  have b (i : ℕ) : P (u i) ∧ ∀ m, P m → qq (u i) m K ≤ c := i.rec ⟨p, b⟩ fun _ h ↦ ⟨s _ h.1, fun m p ↦ ((e ..).trans (qq_comm sy hN.1)).trans_le (h.2 _ (s m p))⟩
  by_contra! l
  --> l : x 0 < x 1  ⊢ False
  obtain ⟨i, z⟩ := exists_nat_gt (c / (x 1 - x 0))
  --> i : ℕ;  z : c / (x 1 - x 0) < ↑i
  exact z.not_ge ((le_div_iff₀ (by cont)).2 ((a i).2.trans ((b i).2 _ (b i).1)))

theorem lax_rk {w} (v : ℝ → ℝ) (L : SLaw St → SLaw St) (P : PSD (NK k w)) (e : ∀ n m, qq (L n) m (NK k w) = qq (L m) n (NK k w))
    (row : ∀ F : St → ℝ, BM F → (∀ s, RK k (fun A ↦ F (s, A)) (v s)) → ∃ G : St → ℝ, (∀ m, sd (L m) F = sd m G) ∧ BM G ∧ ∀ s, RK k (fun A ↦ G (s, A)) (v s))
    (up : UP v) (_ : BM v := by cont) (_ : BM w := by cont) : qq (L ξ) (L ξ) (NK k w) ≤ qq ξ ξ (NK k w) := by
  obtain ⟨c, _, up⟩ := up; obtain ⟨D, _, d⟩ := BM.bdd' (f := fun p : St × ℝ ↦ 1 + Ker (k - 1) w (cl p.1.1) (cl p.2) ^ 2 * kap k p.1.2 p.1.2) (by cont)
  --> c : ℝ;  left✝¹ : c > 0;  up : ∀ (x : ℝ), c ≤ v x;  D : ℝ;  left✝ : D > 0
  --> d : ∀ (x : St × ℝ), |1 + Ker (k - 1) w (cl x.1.1) (cl x.2) ^ 2 * kap k x.1.2 x.1.2| ≤ D
  refine lax_bd (c := tv ξ * ((D + 1) / c * ∫ z ~ av ξ, √(kap k z.2 z.2) * v z.1)) P (by simp [NK, Ker_comm, kap_comm]) L e
    (fun m ↦ ∀ F : St → ℝ, BM F → (∀ s, RK k (fun A ↦ F (s, A)) (v s)) → |sd m F| ≤ ∫ z ~ av ξ, √(kap k z.2 z.2) * v z.1)
    (fun F _ h ↦ abs_sd ξ fun z ↦ ?_) (fun m p F a b ↦ let ⟨G, e, a, b⟩ := row F a b; e m ▸ p G a b) fun m p ↦ le_of_abs_le (abs_sd_le fun y ↦ ?_)
  --> F : St → ℝ;  x✝ : BM F;  h : ∀ (s : ℝ), RK k (fun A => F (s, A)) (v s);  z : St
  --> ⊢ |F z| ≤ √(kap k z.2 z.2) * v z.1
  · exact ((h z.1).le (pt z.2, 0) (fun _ ↦ 1) id (by cont) (by ipush [qq, Real.sq_sqrt]; simp)).trans_eq' (by ipush; /-> ⊢ |1 * F (z.1, id z.2)| = |F z| -/ simp)
  --> m : SLaw St
  --> p : ∀ (F : St → ℝ), BM F → (∀ (s : ℝ), RK k (fun A => F (s, A)) (v s)) → |sd m F| ≤ ∫ z ~ av ξ, √(kap k z.2 z.2) * v z.1
  --> y : St  ⊢ |sd m fun y_1 => NK k w y y_1| ≤ (D + 1) / c * ∫ z ~ av ξ, √(kap k z.2 z.2) * v z.1
  grw [← p (c / (D + 1) * NK k w y ·) (by cont) fun s ζ q ↦ ?_]
  --> ⊢ |sd m fun y_1 => NK k w y y_1| ≤ (D + 1) / c * |sd m fun x => c / (D + 1) * NK k w y x|
  · rw [sd_const_mul, abs_mul, abs_of_pos (a := c / _) (by cont)]; field_simp; /-> ⊢ |sd m fun y_1 => NK k w y y_1| ≤ |sd m fun y_1 => NK k w y y_1| -/ rfl
  --> s : ℝ;  ζ : SLaw Pt;  q : qq ζ ζ (kap k) ≤ 1  ⊢ (sd ζ fun A => c / (D + 1) * NK k w y (s, A)) ≤ v s
  have := ((psd_kap k fun A ↦ A).dom fun _ _ ↦ kap_comm).scale (pt y.2, 0) ζ (Ker (k - 1) w (cl y.1) (cl s)) 1
  --> this : (2 * Ker (k - 1) w (cl y.1) (cl s) * 1 * qq (pt y.2, 0) ζ fun x y => kap k x y) ≤ (Ker (k - 1) w (cl y.1) (cl s) ^ 2 * qq (pt y.2, 0) (pt y.2, 0) fun x y => kap k x y) + 1 ^ 2 * qq ζ ζ fun x y => kap k x y
  grw [← up, sd_const_mul]; ipush [qq] at this q; simp only [NK, sd_const_mul]; field_simp; /-> q : (sd ζ fun x => sd ζ fun y => kap k x y) ≤ 1;  this : (… * sd ζ fun y_1 => kap k y.2 y_1) ≤ Ker (k - 1) w (cl y.1) (cl s) ^ 2 * kap k y.2 y.2 + 1 ^ 2 * sd ζ fun x => sd ζ fun y => kap k x y  ⊢ (Ker (k - 1) w (cl y.1) (cl s) * sd ζ fun x => kap k y.2 x) ≤ D + 1 -/ linarith [le_of_abs_le (d (y, s))]

theorem nearY₁ : NearY N_y := by norm_num [NearY, N_y]

theorem Lax.le (R : Lax o (k + 1) b) (h : Facts) (k0 : 1 < k + 1) (hk : k + 1 < 61) (ho : o < 3) :
    MM (k + 1) (ed (acts N_y) b ξ) ≤ (H_lam o (k + 1) / 2) ^ 2 * (k.factorial * qq ξ ξ (NK (k + 1) (mw (H_m (k + 1))))) := by
  obtain ⟨μ, O, R⟩ := R; replace R := R.le h nearY₁ k0 hk ho
  --> μ : Law Act;  O : Legs (k + 1) b μ
  --> R : ∀ (z : St), ∫ w ~ av (FiniteMeasure.map μ fun x => (x, 1), 0), ∫ l ~ acts N_y, ∑ i ∈ range 12, H_m (k + 1) i * (ef (k + 1) (l, w, z) * Vv o (k + 1) (1 / 32 + (E_sg i + er (l, w, z))) (nx (l, w, z))) ≤ H_lam o (k + 1) / 2 * Vv o (k + 1) (cl z.1) z.2
  have M {f g : Act → ℝ} (_ : BM f) (_ : BM g) (e : ∀ l : Act, l.val ≤ (N_y * 20).exp → f l ≤ g l) : ∫ l ~ acts N_y, f l ≤ ∫ l ~ acts N_y, g l := by
    rw [int_acts, int_acts]; refine intervalIntegral.integral_mono_on (by simp) ⟨BM.integrable' (by cont), BM.integrable' (by cont)⟩ ⟨BM.integrable' (by cont), BM.integrable' (by cont)⟩ fun w a ↦ e _ ?_
    --> w : ℝ;  a : w ∈ Set.Icc 0 20  ⊢ (clip (Real.exp (N_y * w))).val ≤ Real.exp (N_y * 20)
    grw [nearY₁.clip a.1 a.2, a.2]
  generalize e : H_lam o (k + 1) / 2 = ρ, acts N_y = ω at *; have : 0 < ρ := e ▸ by cont
  --> ρ : ℝ;  ω : Law Act;  e : H_lam o (k + 1) / 2 = ρ
  --> R : ∀ (z : St), ∫ w ~ …, ∫ l ~ ω, … ≤ ρ * Vv o (k + 1) (cl z.1) z.2
  --> M : ∀ {f g : Act → ℝ}, BM f → BM g → … → ∫ l ~ ω, f l ≤ ∫ l ~ ω, g l
  --> ⊢ MM (k + 1) (ed ω b ξ) ≤ ρ ^ 2 * (↑k.factorial * qq ξ ξ (NK (k + 1) (mw (H_m (k + 1)))))
  have P : PSD (NK (k + 1) (mw (H_m (k + 1)))) := (psd_Ker k (mw (H_m (k + 1))) fun z : St ↦ cl z.1).mul (psd_kap _ Prod.snd)
  have z (i) (hi : i ∈ range 12) (e) := cl_eq (s := 1 / 32 + (E_sg i + er e)) (by cont) (by linarith [sg_le hi, er_le e])
  --> z : ∀ i ∈ range 12, ∀ (e : Ed), cl (1 / 32 + (E_sg i + er e)) = 1 / 32 + (E_sg i + er e)
  obtain ⟨L, a⟩ : ∃ L : SLaw St → SLaw St, (∀ ξ f, BM f → sd (L ξ) f = (∮ e ~ ed ω b ξ, ∑ i ∈ range 12, H_m (k + 1) i * (ef (k + 1) e * f (1 / 32 + (E_sg i + er e), nx e))) / ρ) := by
    refine ⟨fun ξ ↦ sbind (ed ω b ξ) fun e ↦ ∑ i ∈ range 12, wt (fun _ ↦ H_m (k + 1) i * ef (k + 1) e / ρ) (pt (1 / 32 + (E_sg i + er e), nx e)), fun ξ f _ ↦ ?_⟩
    --> f : St → ℝ;  x✝ : BM f
    --> ⊢ sd ((fun ξ => sbind (ed ω b ξ) fun e => ∑ i ∈ range 12, wt (fun x => H_m (k + 1) i * ef (k + 1) e / ρ) (pt (1 / 32 + (E_sg i + er e), nx e))) ξ) f = …
    ipush [sd_sbind, div_mul_eq_mul_div, ← sum_div, sd_div, mul_assoc]
  have d (ξ ζ) : qq (L ξ) ζ (NK (k + 1) (mw (H_m (k + 1)))) = (∮ e ~ ed ω b ξ, ∮ y ~ ζ, (1 / (er e + cl y.1)) ^ (k + 1) * (ef (k + 1) e * kap (k + 1) (nx e) y.2)) / ρ := by
    spull [a]; scongr e y; rw [← Ker_mw k (c := H_m (k + 1)) (by cont) _ (by cont) (le_cl _), sum_mul]; congr! 2 with i hi; simp only [NK, z i hi, Nat.add_sub_cancel]; /-> e : Ed;  y : St;  i : ℕ;  hi : i ∈ range 12  ⊢ H_m (k + 1) i * (ef (k + 1) e * (Ker k (mw (H_m (k + 1))) (1 / 32 + (E_sg i + er e)) (cl y.1) * kap (k + 1) (nx e) y.2)) = H_m (k + 1) i * Ker k (mw (H_m (k + 1))) (1 / 32 + (E_sg i + er e)) (cl y.1) * … -/ ring
  grw [← lax_rk (fun s ↦ Vv o (k + 1) (cl s) 1) L P (fun ξ ζ ↦ ?_) (fun F _ B ↦ ?_) (by simp only [Vv, sum_range_succ' _ 13]; /-> ⊢ UP fun s => ∑ k_1 ∈ range 13, H_g o (k + 1) (k_1 + 1) * (bw (k + 1) (cl s + H_d (k + 1) (k_1 + 1)) 1 / (cl s + H_d (k + 1) (k_1 + 1)) ^ 2) + H_g o (k + 1) 0 * (bw (k + 1) (cl s + H_d (k + 1) 0) 1 / (cl s + H_d (k + 1) 0) ^ 2) -/ cont)]
  --> ⊢ MM (k + 1) (ed ω b ξ) ≤ ρ ^ 2 * (↑k.factorial * qq (L ξ) (L ξ) (NK (k + 1) (mw (H_m (k + 1)))))
  · rw [d, MM, ← (be_mem _).1]; apply le_of_eq; spull [a, mul_sum, sum_div]; scongr e e'; congr! 1 with i hi
    --> e e' : Ed;  i : ℕ;  hi : i ∈ range 12
    --> ⊢ H_m (k + 1) i * (R_I (k + 1) (er e' + (1 / 32 ^ min (k + 1) 1 + (E_sg i + er e))) * eK (k + 1) e e') = ρ ^ 2 * (↑k.factorial * (H_m (k + 1) i * (ef (k + 1) e' * ((1 / (er e + cl (1 / 32 + (E_sg i + er e')))) ^ (k + 1) * (ef (k + 1) e * kap (k + 1) (nx e) (nx e')))) / ρ / ρ))
    rw [z i hi, show er e + _ = er e' + (32⁻¹ + (E_sg i + er e)) by ring]; simp [R_I, eK]; /-> ⊢ H_m (k + 1) i * (↑k.factorial / (er e' + (32⁻¹ + (E_sg i + er e))) ^ (k + 1) * (ef (k + 1) e * ef (k + 1) e' * kap (k + 1) (nx e) (nx e'))) = ρ ^ 2 * (↑k.factorial * (H_m (k + 1) i * (ef (k + 1) e' * (((er e' + (32⁻¹ + (E_sg i + er e))) ^ (k + 1))⁻¹ * …)) / ρ / ρ)) -/ field_simp
  --> ζ : SLaw St
  --> ⊢ qq (L ξ) ζ (NK (k + 1) (mw (H_m (k + 1)))) = qq (L ζ) ξ (NK (k + 1) (mw (H_m (k + 1))))
  · rw [d, d]; congr 1; ipush [ed]; icongr l; scongr w; rw [sd_swap]; scongr x y
    --> l : Act;  w : Act × Pt;  x y : St
    --> ⊢ (1 / (er (l, w, y) + cl x.1)) ^ (k + 1) * (ef (k + 1) (l, w, y) * kap (k + 1) (nx (l, w, y)) x.2) = (1 / (er (l, w, x) + cl y.1)) ^ (k + 1) * (ef (k + 1) (l, w, x) * kap (k + 1) (nx (l, w, x)) y.2)
    isimp [ef_kap, er, mul_right_comm, div_add', div_pow]; field_simp
  --> F : St → ℝ;  x✝ : BM F;  B : ∀ (s : ℝ), RK (k + 1) (fun A => F (s, A)) (Vv o (k + 1) (cl s) 1)
  --> ⊢ ∃ G, (∀ (m : SLaw St), sd (L m) F = sd m G) ∧ BM G ∧ ∀ (s : ℝ), RK (k + 1) (fun A => G (s, A)) (Vv o (k + 1) (cl s) 1)
  clear d P; generalize k + 1 = k at a O R B ⊢
  --> k0 : 1 < k✝ + 1;  hk : k✝ + 1 < 61;  e : H_lam o (k✝ + 1) / 2 = ρ
  --> a : ∀ (ξ : SLaw St) (f : St → ℝ), BM f → sd (L ξ) f = (sd (ed ω b ξ) fun e => ∑ i ∈ range 12, H_m k i * (ef k e * f (1 / 32 + (E_sg i + er e), nx e))) / ρ
  --> O : Legs k b μ
  --> R : ∀ (z : St), ∫ w ~ …, ∫ l ~ ω, ∑ i ∈ range 12, H_m k i * (ef k (l, w, z) * Vv o k (1 / 32 + (E_sg i + er (l, w, z))) (nx (l, w, z))) ≤ ρ * Vv o k (cl z.1) z.2
  --> B : ∀ (s : ℝ), RK k (fun A => F (s, A)) (Vv o k (cl s) 1)
  --> ⊢ ∃ G, (∀ (m : SLaw St), sd (L m) F = sd m G) ∧ BM G ∧ ∀ (s : ℝ), RK k (fun A => G (s, A)) (Vv o k (cl s) 1)
  let G (s : ℝ) (l S : Act) (A) := 1 / (S.val * cl s) ^ k * ∑ i ∈ range 12, H_m k i * F (1 / 32 + (E_sg i + l.val / (S.val * cl s)), A)
  refine ⟨fun z ↦ (∫ l ~ ω, ∮ w ~ b, Tl k l (G z.1 l w.1) w.2 z.2) / ρ, fun m ↦ ?_, by cont, fun s ξ q ↦ ?_⟩
  --> m : SLaw St  ⊢ sd (L m) F = sd m fun z => (∫ l ~ ω, sd b fun w => Tl k l (G z.1 l w.1) w.2 z.2) / ρ
  · rw [a _ _ ‹_›, sd_div, sd_int]; congr 1; ipush [ed]; icongr l; rw [sd_swap]; scongr z w; simp only [Tl, G, mul_sum, ef, er]; unfold nx; congr! 1; /-> l : Act;  z : St;  w : Act × Pt;  a✝ : x✝ ∈ range 12  ⊢ (long) -/ ring
  --> s : ℝ;  ξ : SLaw Pt;  q : qq ξ ξ (kap k) ≤ 1
  --> ⊢ (sd ξ fun A => (fun z => (∫ l ~ ω, sd b fun w => Tl k l (G z.1 l w.1) w.2 z.2) / ρ) (s, A)) ≤ Vv o k (cl s) 1
  dsimp only; grw [sd_div, div_le_iff₀' this, sd_int, ← R (s, 1), int_swap]; refine M (by cont) (by cont) fun l hl ↦ ?_
  --> l : Act;  hl : l.val ≤ Real.exp (N_y * 20)
  --> ⊢ (sd ξ fun x => sd b fun w => Tl k l (G s l w.1) w.2 x) ≤ ∫ x ~ av (FiniteMeasure.map μ fun x => (x, 1), 0), ∑ i ∈ range 12, H_m k i * (ef k (l, x, s, 1) * Vv o k (1 / 32 + (E_sg i + er (l, x, s, 1))) (nx (l, x, s, 1)))
  refine (O l hl (G s l) (fun S ↦ 1 / (S.val * cl s) ^ k * ∑ i ∈ range 12, H_m k i * Vv o k (cl (1 / 32 + (E_sg i + er (l, (S, 1), s, 1)))) 1)
    (fun S ↦ RK.mul (fun ζ q ↦ ?_) _) (by cont) (by cont) ξ q).trans_eq ?_
  --> S : Act;  ζ : SLaw Pt;  q : qq ζ ζ (kap k) ≤ 1
  --> ⊢ (sd ζ fun A => ∑ i ∈ range 12, H_m k i * F (1 / 32 + (E_sg i + l.val / (S.val * cl s)), A)) ≤ ∑ i ∈ range 12, H_m k i * Vv o k (cl (1 / 32 + (E_sg i + er (l, (S, 1), s, 1)))) 1
  · rw [sd_sum]; /-> ⊢ (∑ i ∈ range 12, sd ζ fun x => H_m k i * F (…, x)) ≤ … -/ exact sum_le_sum fun i _ ↦ (B _).mul _ (by cont) ζ q
  --> ⊢ √l.val ^ k * ∫ s_1 ~ μ, 1 / (s_1.val * cl s) ^ k * ∑ i ∈ range 12, H_m k i * Vv o k (cl (1 / 32 + (E_sg i + er (l, (s_1, 1), s, 1)))) 1 = …
  simp +contextual only [z]; ipush [← int_const_mul]; icongr S; simp [Vv, bw, ef, nx, l.2, mul_sum]; congr! 2; ring


end AP.Hx
end
end

section -- H.Good
/-! Sectors of a law of surveys. -/

open MeasureTheory Finset Numerics

noncomputable section
set_option maxHeartbeats 400000

namespace AP.Hx
open Ex Nx

variable {j k o : ℕ} {x θ : ℝ} {l : Act} {Φ Ψ Θ : Survey} {b m ν : Law Survey} {ω : Law Act}

theorem log_taylor {u : ℝ} (k) (h0 : 0 ≤ x) (h1 : x ≤ u / 2) (hu : u ≤ 1) : |-(1 - x).log - ∑ i ∈ range k, x ^ (i + 1) / (i + 1)| ≤ u ^ (k + 1) / (2 ^ k * (k + 1)) := by
  refine (((hasSum_nat_add_iff' k).2 (Real.hasSum_pow_div_log_of_abs_lt_one (by grind))).norm_le_of_bounded
    ((hasSum_geometric_two.mul_right ((u / 2) ^ (k + 1))).div_const (k + 1)) fun n ↦ ?_).trans_eq (by rw [div_pow]; field_simp; /-> ⊢ 2 * u ^ (k + 1) * 2 ^ k = u ^ (k + 1) * 2 ^ (k + 1) -/ ring)
  --> n : ℕ  ⊢ ‖x ^ (n + k + 1) / (↑(n + k) + 1)‖ ≤ (1 / 2) ^ n * (u / 2) ^ (k + 1) / (↑k + 1)
  have := h0.trans h1; rw [Real.norm_of_nonneg (by cont), add_assoc, pow_add]; gcongr; linarith; /-> this : 0 ≤ u / 2  ⊢ k ≤ n + k -/ omega

/-- SPEC's `b`. -/
def bb (Θ : Survey) : ℝ := Y Θ / √(S Θ)
theorem bb_pos (Θ) : 0 < bb Θ := by cont
@[fun_prop] theorem continuous_bb : Continuous bb := by cont
theorem bb_le (Θ) : bb Θ ≤ 1 := div_le_one_of_le₀ (Y_le_sqrt Θ) (by cont)
theorem ratio_le (l Θ Φ Ψ) : BB l Θ Φ Ψ / (l.val + S Φ * S Ψ * S Θ) ≤ bb Θ * bb Φ * bb Ψ / 2 := by
  have a : BB l Θ Φ Ψ ≤ Y Θ * Y Φ * Y Ψ * √l.val := by
    ipull [BB, Y]; imono a b c; isimp [← Real.sqrt_mul]; refine Real.le_sqrt_of_sq_le ?_; rw [sq]; /-> a b c : Act  ⊢ min l.val (a.val * b.val * c.val) * min l.val (a.val * b.val * c.val) ≤ a.val * b.val * c.val * l.val -/ gcongr <;> simp
  have c := two_mul_le_add_sq √l.val (√(S Φ) * √(S Ψ) * √(S Θ)); isimp [mul_pow, Real.sq_sqrt] at c
  --> c : 2 * √l.val * (√(S Φ) * √(S Ψ) * √(S Θ)) ≤ l.val + S Φ * S Ψ * S Θ
  grw [a, ← c]; unfold bb; field_simp; rfl

theorem bmom_le (h : Facts) (hb : Good b) : ∫ Θ ~ b, bb Θ ^ 61 ≤ 0.02 := by
  refine le_trans ?_ ((int_mom (f := (1 / ·)) h hb ((cm_one.mul (z := 0) 1 zero_le_one).congr (by simp)) 7).trans (facts_E_MomNum h).2.2.1)
  --> ⊢ ∫ Θ ~ b, bb Θ ^ 61 ≤ ∫ Θ ~ b, 1 / S Θ * (Y Θ ^ 2 * (Y Θ / √(S Θ)) ^ 7)
  imono Θ
  --> Θ : Survey  ⊢ bb Θ ^ 61 ≤ 1 / S Θ * (Y Θ ^ 2 * (Y Θ / √(S Θ)) ^ 7)
  refine (pow_le_pow_of_le_one (by cont) (bb_le Θ) (by omega : 2 + 7 ≤ 61)).trans_eq ?_
  --> ⊢ bb Θ ^ (2 + 7) = 1 / S Θ * (Y Θ ^ 2 * (Y Θ / √(S Θ)) ^ 7)
  rw [pow_add]; isimp [bb, div_pow, Real.sq_sqrt]; /-> ⊢ Y Θ ^ 2 / S Θ * (Y Θ ^ 7 / √(S Θ) ^ 7) = 1 / S Θ * (Y Θ ^ 2 * (Y Θ ^ 7 / √(S Θ) ^ 7)) -/ ring

theorem int_toRep₂ (f : ℝ → ℝ) (g : ℕ → ℝ → ℝ) (hf : BM fun p : Act × Act ↦ f (p.1.val * p.2.val) := by cont) (hg : ∀ a, BM fun p : Act × Act ↦ g a (p.1.val * p.2.val) := by cont) :
    ∮ w ~ toRep k m, ∮ z ~ toRep k ν, f (w.1.val * z.1.val) * ∏ a ∈ range k, g a ((w.2 a).val * (z.2 a).val) =
      ∫ Φ ~ m, ∫ Ψ ~ ν, f (S Φ * S Ψ) * ∏ a ∈ range k, ∫ r ~ Φ.law, ∫ s ~ Ψ.law, g a (r.val * s.val) := by
  rw [sd_congr fun w : Act × Pt ↦ int_toRep (fun s ↦ f (w.1.val * s.val)) fun a s ↦ g a ((w.2 a).val * s.val), sd_int]
  --> ⊢ (∫ t ~ ν, sd (toRep k m) fun x => f (x.1.val * (clip (S t)).val) * ∏ a ∈ range k, ∫ s ~ t.law, g a ((x.2 a).val * s.val)) = …
  have (Ψ : Survey) := @int_toRep k m (fun r ↦ f (r.val * (clip (S Ψ)).val)) (fun a r ↦ ∫ s ~ Ψ.law, g a (r.val * s.val)) (by cont) (by cont)
  --> this : ∀ (Ψ : Survey), (sd (toRep k m) fun z => f (z.1.val * (clip (S Ψ)).val) * ∏ a ∈ range k, ∫ s ~ Ψ.law, g a ((z.2 a).val * s.val)) = ∫ Φ ~ m, f ((clip (S Φ)).val * (clip (S Ψ)).val) * ∏ a ∈ range k, ∫ s ~ Φ.law, ∫ s_1 ~ Ψ.law, g a (s.val * s_1.val)
  rw [int_congr this, int_swap]; /-> ⊢ ∫ y ~ m, ∫ x ~ ν, f ((clip (S y)).val * (clip (S x)).val) * ∏ a ∈ range k, ∫ s ~ y.law, ∫ s_1 ~ x.law, g a (s.val * s_1.val) = … -/ simp only [clip_S]

def gf (k : ℕ) (l P : ℝ) : ℝ := if k = 0 then Real.log (1 + l / P) else -1 / k / (l + P) ^ k

theorem Gr_toRep : Gr k ω (toRep k b) (toRep k m) (toRep k ν) = ∫ l ~ ω, ∫ Θ ~ b, ∫ Φ ~ m, ∫ Ψ ~ ν, gf k l.val (S Θ * S Φ * S Ψ) * BB l Θ Φ Ψ ^ k := by
  have e (l P A) : Gker k l P A = gf k l P * ∏ a ∈ range k, min l (A a) := by cases k <;> simp [Gker, gf, ← div_div]; /-> ⊢ (-∏ a ∈ range (n✝ + 1), min l (A a)) / (↑n✝ + 1) / (l + P) ^ (n✝ + 1) = -1 / (↑n✝ + 1) / (l + P) ^ (n✝ + 1) * ∏ a ∈ range (n✝ + 1), min l (A a) -/ ring
  simp only [Gr, e, mul_assoc, BB]; icongr l
  --> l : Act
  --> ⊢ (sd (toRep k b) fun u => sd (toRep k m) fun w => sd (toRep k ν) fun z => gf k l.val (u.1.val * (w.1.val * z.1.val)) * ∏ a ∈ range k, min l.val ((u.2 a).val * ((w.2 a).val * (z.2 a).val))) = ∫ Θ ~ b, ∫ Φ ~ m, ∫ Ψ ~ ν, gf k l.val (S Θ * (S Φ * S Ψ)) * (∫ a ~ Θ.law, ∫ b ~ Φ.law, ∫ c ~ Ψ.law, min l.val (a.val * (b.val * c.val))) ^ k
  rw [sd_congr fun u : Act × Pt ↦ int_toRep₂ (fun P ↦ gf k l.val (u.1.val * P)) fun a A ↦ min l.val ((u.2 a).val * A), ← int_rot3]
  --> ⊢ (sd (toRep k b) fun u => ∫ Φ ~ m, ∫ Ψ ~ ν, gf k l.val (u.1.val * (S Φ * S Ψ)) * ∏ a ∈ range k, ∫ r ~ Φ.law, ∫ s ~ Ψ.law, min l.val ((u.2 a).val * (r.val * s.val))) = ∫ x ~ m, ∫ y ~ ν, ∫ z ~ b, gf k l.val (S z * (S x * S y)) * (∫ a ~ z.law, ∫ b ~ x.law, ∫ c ~ y.law, min l.val (a.val * (b.val * c.val))) ^ k
  isimp [sd_int]; icongr Φ Ψ
  --> Φ Ψ : Survey
  --> ⊢ (sd (toRep k b) fun x => gf k l.val (x.1.val * (S Φ * S Ψ)) * ∏ a ∈ range k, ∫ r ~ Φ.law, ∫ s ~ Ψ.law, min l.val ((x.2 a).val * (r.val * s.val))) = ∫ z ~ b, gf k l.val (S z * (S Φ * S Ψ)) * (∫ a ~ z.law, ∫ b ~ Φ.law, ∫ c ~ Ψ.law, min l.val (a.val * (b.val * c.val))) ^ k
  rw [int_toRep (fun u ↦ gf k l.val (u.val * (S Φ * S Ψ))) fun _ u ↦ ∫ r ~ Φ.law, ∫ s ~ Ψ.law, min l.val (u.val * (r.val * s.val))]; /-> ⊢ ∫ Φ_1 ~ b, gf k l.val ((clip (S Φ_1)).val * (S Φ * S Ψ)) * ∏ a ∈ range k, ∫ s ~ Φ_1.law, ∫ r ~ Φ.law, ∫ s_1 ~ Ψ.law, min l.val (s.val * (r.val * s_1.val)) = … -/ simp [clip_S]

theorem Nr_toRep (i j) (h : j ≤ k) : NN ν i j = Nr (toRep k ν) i j := by
  ext x; simp only [NN, Nr, tens]; rw [show range j = {a ∈ range k | a < j} by grind]; simp only [prod_filter]
  --> x : Pt
  --> ⊢ (∫ Φ ~ ν, Real.exp (-(N_t i * S Φ)) * ∏ a ∈ range k, if a < j then tail Φ (x a).val else 1) = sd (toRep k ν) fun z => Real.exp (-(N_t i * z.1.val)) * ∏ a ∈ range k, if a < j then if (x a).val < (z.2 a).val then 1 else 0 else 1
  rw [int_toRep (fun s ↦ Real.exp (-(N_t i * s.val))) fun a s ↦ if a < j then if (x a).val < s.val then 1 else 0 else 1]
  --> ⊢ … = ∫ Φ ~ ν, Real.exp (-(N_t i * (clip (S Φ)).val)) * ∏ a ∈ range k, ∫ s ~ Φ.law, if a < j then if (x a).val < s.val then 1 else 0 else 1
  icongr Φ; rw [clip_S]; congr! 2; /-> Φ : Survey;  a✝ : x✝ ∈ range k  ⊢ (if x✝ < j then tail Φ (x x✝).val else 1) = ∫ s ~ Φ.law, if x✝ < j then if (x x✝).val < s.val then 1 else 0 else 1 -/ split_ifs <;> simp [tail]

theorem av_toRep (f : ℝ → ℝ) (h : BM fun s : Act ↦ f s.val := by cont) : ∫ w ~ av (toRep k ν), bw k w.1.val w.2 * f w.1.val = ∫ Φ ~ ν, bb Φ ^ k * f (S Φ) := by
  convert @int_toRep k ν (fun s ↦ f s.val / √s.val ^ k) (fun _ s ↦ √s.val) (by cont) (by cont) using 1
  --> ⊢ … = sd (toRep k ν) fun z => f z.1.val / √z.1.val ^ k * ∏ a ∈ range k, √(z.2 a).val
  · rw [toRep, av_law, sd_law]; icongr w; rw [bw]; /-> w : Act × Pt  ⊢ (∏ a ∈ range k, √(w.2 a).val) / √w.1.val ^ k * f w.1.val = f w.1.val / √w.1.val ^ k * ∏ a ∈ range k, √(w.2 a).val -/ ring
  --> ⊢ ∫ Φ ~ ν, bb Φ ^ k * f (S Φ) = ∫ Φ ~ ν, f (clip (S Φ)).val / √(clip (S Φ)).val ^ k * ∏ a ∈ range k, ∫ s ~ Φ.law, √s.val
  · icongr Φ; simp [clip_S, bb, Y]; /-> Φ : Survey  ⊢ ((∫ a ~ Φ.law, √a.val) / √(S Φ)) ^ k * f (S Φ) = f (S Φ) / √(S Φ) ^ k * (∫ a ~ Φ.law, √a.val) ^ k -/ ring

theorem rt_le (h : 0 ≤ x) : H_rt 1 (x / 2.25) ≤ H_I 1 x ∧ H_I 1 x ≤ 1.063 * H_rt 1 (x / 2.25) := by
  constructor <;> refine le_of_sq_le_sq ?_ (by cont) <;> isimp [H_I, H_rt, mul_pow, pow_right_comm _ _ 2, one_div_pow _ 2, Real.sq_sqrt] <;> norm_num <;> field_simp
  --> ⊢ 9 * 2 ^ 2 * (1 + x) ^ 3 ≤ (9 + x * 4) * (2 + x * 3) ^ 2
  · nlinarith
  --> ⊢ (2 + 3 * x) ^ 2 * 1000000 * (9 + x * 4) ≤ 2 ^ 2 * (1 + x) ^ 3 * 1129969 * 9
  · nlinarith [sq_nonneg (x - 1.34), mul_nonneg h (sq_nonneg (x - 1.34))]

theorem cm_sqrt (p : ℕ) : CM fun s ↦ 1 / √s ^ p :=
  p.rec (cm_one.congr (by simp)) fun p e ↦ (e.mul (z := 0) (1 / 2) zero_le_one).congr fun s _ ↦ by rw [← Real.sqrt_eq_rpow]; /-> ⊢ √(1 / (0 + 1 * s)) * (1 / √s ^ p) = 1 / √s ^ p.succ -/ simp [pow_succ]
theorem CM.cone {f} (h : CM f) : Gx.Cone 1 f := (h 0 le_rfl).congr (by simp)
theorem cm_I (p k) (hx : 0 ≤ x) : CM fun s ↦ H_I (k + 2) (x * s) / √s ^ (p + 2) := fun t ht ↦ (((cm_sqrt (p + 2)).mul (z := 1) ((k + 2 : ℕ) / 2) hx (by cont) (by cont) t ht).add
  (((cm_sqrt p).mul (z := 1) ((k + 2 : ℕ) / 2 + 1) hx (by cont) (by cont) t ht).const_mul (c := (k + 2 : ℕ) / 2 * x) (by cont))).congr fun s _ ↦ by
    --> ⊢ Real.exp (-(t * s)) * (fun s => (1 / (1 + x * s)) ^ (↑(k + 2) / 2) * (1 / √s ^ (p + 2))) s + ↑(k + 2) / 2 * x * (Real.exp (-(t * s)) * (fun s => (1 / (1 + x * s)) ^ (↑(k + 2) / 2 + 1) * (1 / √s ^ p)) s) = Real.exp (-(t * s)) * (fun s => H_I (k + 2) (x * s) / √s ^ (p + 2)) s
    dsimp only; rw [H_I, rt_add _ (by cont), rt_rpow (by cont)]; isimp [Real.rpow_add_one, pow_add, Real.sq_sqrt]; field_simp; /-> ⊢ (1 + s * x) * 2 + s * x * ↑(k + 2) = 2 + s * x * (↑(k + 2) + 2) -/ ring

theorem good_mom (h : Facts) (hb : Good ν) (q p) (hq : q < 7 := by omega) : ∫ Φ ~ ν, 1 / √(S Φ) ^ p * Gx.weight q Φ ≤ H_gm q p :=
  (hb.weight_le h (CM.cone (cm_sqrt p)) q (by omega)).trans (le_abs_self _)

theorem row_good (h : Facts) (hb : Good ν) (k0 : k ≠ 0) (hk : k < 61) (ho : o < 3) (l : k < 2 ∨ o = 0) : Row o k (toRep k ν) := fun x hx ↦ by
  --> ⊢ ∫ w ~ av (toRep k ν), bw k w.1.val w.2 * H_I k (x * w.1.val) ≤ ∑ a ∈ range 64, H_tw o k a * H_I k (x * (E_A (H_tx o k a) / 1.0003))
  rw [av_toRep fun s ↦ H_I k (x * s)]
  --> ⊢ ∫ Φ ~ ν, bb Φ ^ k * H_I k (x * S Φ) ≤ ∑ a ∈ range 64, H_tw o k a * H_I k (x * (E_A (H_tx o k a) / 1.0003))
  trans ∑ a ∈ range 33, H_tw o k a * H_I k (x * G_S a); swap
  --> ⊢ ∑ a ∈ range 33, H_tw o k a * H_I k (x * G_S a) ≤ …
  · have (a) (ha : a < 64) := (facts_H_Tab h).2.1 k hk o ho a ha
    --> this : ∀ a < 64, 0 ≤ H_tw o k a
    grw [← range_mono (by omega : 33 ≤ 64)]; swap; /-> ⊢ ∀ i ∈ range 64, i ∉ range 33 → 0 ≤ H_tw o k i * H_I k (x * (E_A (H_tx o k i) / 1.0003)) -/ exact fun a ha _ ↦ mul_nonneg (this a (mem_range.1 ha)) (by cont)
    --> ⊢ … ≤ ∑ a ∈ range 33, …
    gcongr with a ha; /-> a : ℕ;  ha : a ∈ range 33  ⊢ 0 ≤ H_tw o k a -/ exact this a (by grind)
    --> a : ℕ;  ha : a ∈ range 33  ⊢ E_A (H_tx o k a) / 1.0003 ≤ G_S a
    rw [H_tx, if_pos l]; /-> ⊢ E_A (if a < 33 then 16 * a else 0) / 1.0003 ≤ G_S a -/ simpa [ mem_range.1 ha] using le_GS ha
  --> ⊢ ∫ Φ ~ ν, bb Φ ^ k * H_I k (x * S Φ) ≤ ∑ a ∈ range 33, H_tw o k a * H_I k (x * G_S a)
  obtain _ | _ | k := k; /-> k0 : 0 ≠ 0;  hk : 0 < 61;  l : 0 < 2 ∨ o = 0  ⊢ ∫ Φ ~ ν, bb Φ ^ 0 * H_I 0 (x * S Φ) ≤ ∑ a ∈ range 33, H_tw o 0 a * H_I 0 (x * G_S a) -/ omega
  --> k0 : 0 + 1 ≠ 0;  hk : 0 + 1 < 61;  l : 0 + 1 < 2 ∨ o = 0
  --> ⊢ ∫ Φ ~ ν, bb Φ ^ (0 + 1) * H_I (0 + 1) (x * S Φ) ≤ ∑ a ∈ range 33, H_tw o (0 + 1) a * H_I (0 + 1) (x * G_S a)
  · have c : Gx.Cone 1 fun s ↦ 1.063 * (H_rt 1 (x * s / 2.25) / √s) := .const_mul (((cm_one.mul (z := 0) (1 / 2) zero_le_one).mul (z := 1) (x := x / 2.25) (1 / 2)
      (by cont) (by cont) (by cont) 0 le_rfl).congr fun s _ ↦ by rw [rt_rpow (by cont)]; isimp [Real.sqrt_eq_rpow, Real.div_rpow]; simp; ring_nf) (by cont)
    refine le_trans ?_ ((hb.weight_le h c 1).trans (sum_le_sum fun a ha ↦ ?_))
    --> ⊢ … ≤ ∫ Φ ~ ν, 1.063 * (H_rt 1 (x * S Φ / 2.25) / √(S Φ)) * Gx.weight 1 Φ
    · simp only [Gx.weight]; imono Φ; grw [(rt_le (by cont)).2, bb]; /-> Φ : Survey  ⊢ (Y Φ / √(S Φ)) ^ (0 + 1) * (1.063 * H_rt 1 (x * S Φ / 2.25)) ≤ … * Y Φ -/ linear_combination
    --> a : ℕ;  ha : a ∈ range 33
    --> ⊢ G_w 0 1 1 a * (fun s => 1.063 * (H_rt 1 (x * s / 2.25) / √s)) (G_S a) ≤ …
    rw [mem_range] at ha; have := (facts_G_Tab h).2.2.2.2.1 0 two_pos 1 (by omega) 1 (by omega) a ha
    --> ha : a < 33;  this : 0 ≤ G_w 0 1 1 a
    simp only [H_tw, l, ha, if_true, if_false]; grw [(rt_le (by cont)).1]; /-> ⊢ G_w 0 1 1 a * (1.063 * (H_I 1 (x * G_S a) / √(G_S a))) ≤ 1.063 * G_w 0 1 1 a / √(G_S a) * H_I (0 + 1) (x * G_S a) -/ linear_combination
  --> k0 : k + 1 + 1 ≠ 0;  hk : k + 1 + 1 < 61;  l : k + 1 + 1 < 2 ∨ o = 0
  --> ⊢ ∫ Φ ~ ν, bb Φ ^ (k + 1 + 1) * H_I (k + 1 + 1) (x * S Φ) ≤ ∑ a ∈ range 33, H_tw o (k + 1 + 1) a * H_I (k + 1 + 1) (x * G_S a)
  convert int_mom h hb (cm_I 0 k hx) k using 1
  --> ⊢ … = ∫ Θ ~ ν, H_I (k + 2) (x * S Θ) / √(S Θ) ^ (0 + 2) * (Y Θ ^ 2 * (Y Θ / √(S Θ)) ^ k)
  · icongr Φ; rw [pow_add _ k 2]; isimp [bb, Nat.zero_add, div_pow, Real.sq_sqrt]; /-> Φ : Survey  ⊢ Y Φ ^ k / √(S Φ) ^ k * (Y Φ ^ 2 / S Φ) * H_I (k + 1 + 1) (x * S Φ) = H_I (k + 2) (x * S Φ) / S Φ * (Y Φ ^ 2 * (Y Φ ^ k / √(S Φ) ^ k)) -/ ring
  --> ⊢ … = Gx.qd (E_mw (min k 7)) fun s => H_I (k + 2) (x * s) / √s ^ (0 + 2)
  · refine sum_congr rfl fun a ha ↦ ?_; rw [H_tw, if_pos l]; simp [mem_range.1 ha, show 0 ≤ G_S a by cont]; /-> a : ℕ;  ha : a ∈ range 33  ⊢ E_mw (min k 7) a / G_S a * H_I (k + 1 + 1) (x * G_S a) = E_mw (min k 7) a * (H_I (k + 2) (x * G_S a) / G_S a) -/ ring

theorem nearY (h : |θ| ≤ 2e-5) : NearY (N_y * (1 + θ)) := by rw [abs_le] at h; /-> h : -2e-5 ≤ θ ∧ θ ≤ 2e-5 -/ constructor <;> rw [N_y] <;> linarith

theorem acts_shift {f : ℝ → ℝ} (L) (h : ∀ u v, f u - f v ≤ L * |u - v|) (c : Continuous f := by cont) (_ : 0 ≤ L := by cont) :
    |(1 + θ) * (∫ w in 0..20, f (N_y * (1 + θ) * w)) - (∫ w in 0..20, f (N_y * w)) - θ * (20 * f (N_y * 20))| ≤ 400 * N_y * L * θ ^ 2 := by
  convert! intervalIntegral.norm_integral_le_of_norm_le_const (a := 20) (b := (1 + θ) * 20) (C := L * (|N_y| * |(1 + θ) * 20 - 20|))
    (f := fun w ↦ f (N_y * w) - f (N_y * 20)) fun w a ↦ ?_ using 1
  --> ⊢ … = ‖∫ (x : ℝ) in 20..(1 + θ) * 20, f (N_y * x) - f (N_y * 20)‖
  · simp only [mul_assoc]; rw [intervalIntegral.mul_integral_comp_mul_left (f := fun w ↦ f (N_y * w)), mul_zero]
    --> ⊢ |((∫ (x : ℝ) in 0..(1 + θ) * 20, f (N_y * x)) - ∫ (w : ℝ) in 0..20, f (N_y * w)) - θ * (20 * f (N_y * 20))| = …
    isimp [intervalIntegral.integral_interval_sub_left, intervalIntegral.integral_sub]; simp; /-> ⊢ |(∫ (x : ℝ) in 20..(1 + θ) * 20, f (N_y * x)) - θ * (20 * f (N_y * 20))| = |(∫ (x : ℝ) in 20..(1 + θ) * 20, f (N_y * x)) - ((1 + θ) * 20 - 20) * f (N_y * 20)| -/ ring_nf
  --> ⊢ 400 * N_y * L * θ ^ 2 = L * (|N_y| * |(1 + θ) * 20 - 20|) * |(1 + θ) * 20 - 20|
  · simp only [mul_assoc, abs_mul_abs_self, abs_of_pos (by cont : 0 < N_y)]; /-> ⊢ 400 * (N_y * (L * θ ^ 2)) = L * (N_y * (((1 + θ) * 20 - 20) * ((1 + θ) * 20 - 20))) -/ ring
  --> w : ℝ;  a : w ∈ Set.uIoc 20 ((1 + θ) * 20)
  --> ⊢ ‖f (N_y * w) - f (N_y * 20)‖ ≤ L * (|N_y| * |(1 + θ) * 20 - 20|)
  grw [← Set.abs_sub_left_of_mem_uIcc (Set.uIoc_subset_uIcc a), ← abs_mul, mul_sub]; /-> ⊢ ‖f (N_y * w) - f (N_y * 20)‖ ≤ L * |N_y * w - N_y * 20| -/ exact abs_sub_le_iff.2 ⟨h .., by grw [h, abs_sub_comm]⟩

theorem gf_lip (k0 : 0 < k) (l l' : Act) (h0 : 0 ≤ x) (a : l.val ≤ x.exp * l'.val) (b : l'.val ≤ x.exp * l.val) :
    gf k l.val (S Θ * S Φ * S Ψ) * BB l Θ Φ Ψ ^ k - gf k l'.val (S Θ * S Φ * S Ψ) * BB l' Θ Φ Ψ ^ k ≤ (bb Θ * bb Φ * bb Ψ / 2) ^ k * x := by
  have e := Real.one_le_exp h0
  --> e : 1 ≤ Real.exp x
  have : (-x).exp * (BB l' Θ Φ Ψ / (l'.val + S Φ * S Ψ * S Θ)) ≤ BB l Θ Φ Ψ / (l.val + S Φ * S Ψ * S Θ) := by
    rw [Real.exp_neg]; obtain c | c := le_total l.val l'.val
    --> c : l.val ≤ l'.val
    --> ⊢ (Real.exp x)⁻¹ * (BB l' Θ Φ Ψ / (l'.val + S Φ * S Ψ * S Θ)) ≤ BB l Θ Φ Ψ / (l.val + S Φ * S Ψ * S Θ)
    · rw [← mul_div_assoc]; gcongr; rw [inv_mul_le_iff₀ x.exp_pos]; ipull [BB, mul_min_of_nonneg]; imono u v w; refine min_le_min b ?_; /-> u v w : Act  ⊢ u.val * v.val * w.val ≤ Real.exp x * (u.val * v.val * w.val) -/ grw [← e, one_mul]
    --> c : l'.val ≤ l.val
    --> ⊢ (Real.exp x)⁻¹ * (BB l' Θ Φ Ψ / (l'.val + S Φ * S Ψ * S Θ)) ≤ BB l Θ Φ Ψ / (l.val + S Φ * S Ψ * S Θ)
    · rw [inv_mul_eq_div, div_div]; gcongr ?_ / ?_; unfold BB; gcongr; /-> ⊢ l.val + S Φ * S Ψ * S Θ ≤ (l'.val + S Φ * S Ψ * S Θ) * Real.exp x -/ linear_combination a + S Φ * S Ψ * S Θ * e
  have := pow_le_pow_left₀ (by cont) this k
  --> this : (Real.exp (-x) * …) ^ k ≤ (BB l Θ Φ Ψ / (l.val + S Φ * S Ψ * S Θ)) ^ k
  grw [mul_pow, ← Real.exp_nat_mul, ← Real.add_one_le_exp] at this
  --> this : (↑k * -x + 1) * (BB l' Θ Φ Ψ / (l'.val + S Φ * S Ψ * S Θ)) ^ k ≤ (BB l Θ Φ Ψ / (l.val + S Φ * S Ψ * S Θ)) ^ k
  grw [← ratio_le l', mul_rotate (S Θ)]; simp only [gf, if_neg k0.ne', div_pow] at this ⊢
  --> this : (↑k * -x + 1) * (BB l' Θ Φ Ψ ^ k / (l'.val + S Φ * S Ψ * S Θ) ^ k) ≤ BB l Θ Φ Ψ ^ k / (l.val + S Φ * S Ψ * S Θ) ^ k
  --> ⊢ -1 / ↑k / (l.val + S Φ * S Ψ * S Θ) ^ k * BB l Θ Φ Ψ ^ k - -1 / ↑k / (l'.val + S Φ * S Ψ * S Θ) ^ k * BB l' Θ Φ Ψ ^ k ≤ BB l' Θ Φ Ψ ^ k / (l'.val + S Φ * S Ψ * S Θ) ^ k * x
  linear_combination (norm := (apply le_of_eq; field_simp; ring1)) this / (k : ℝ)

theorem Gr_shift (k0 : 0 < k) (n) (e : n = toRep k ν) :
    |(1 + θ) * Gr k (ωθ θ) n n n - Gr k (acts N_y) n n n - θ * (20 * Gr k (pt (clip (N_y * 20).exp)) n n n)| ≤ 400 * N_y * (β k n ^ 3 / 2 ^ k) * θ ^ 2 := by
  have a := @av_toRep k ν (fun _ ↦ 1) (by cont); simp only [mul_one] at a
  --> a : ∫ w ~ av (toRep k ν), bw k w.1.val w.2 = ∫ Φ ~ ν, bb Φ ^ k
  have c (u v : ℝ) : (clip u.exp).val ≤ |u - v|.exp * (clip v.exp).val := by
    isimp [clip, mul_max_of_nonneg, mul_min_of_nonneg, ← Real.exp_add]; /-> ⊢ max 1 (min (Real.exp u) 250000) ≤ max (Real.exp |u - v| * 1) (min (Real.exp (|u - v| + v)) (Real.exp |u - v| * 250000)) -/ gcongr <;> first | grind | simp
  isimp [e, Gr_toRep, ωθ, int_acts, int_pt, β, a]
  refine acts_shift (f := fun u ↦ ∫ Θ ~ ν, ∫ Φ ~ ν, ∫ Ψ ~ ν, gf k (clip u.exp).val (S Θ * S Φ * S Ψ) * BB (clip u.exp) Θ Φ Ψ ^ k) _ fun u v ↦ ?_
  --> u v : ℝ
  --> ⊢ (∫ Θ ~ ν, ∫ Φ ~ ν, ∫ Ψ ~ ν, gf k (clip (Real.exp u)).val (S Θ * S Φ * S Ψ) * BB (clip (Real.exp u)) Θ Φ Ψ ^ k) - ∫ Θ ~ ν, ∫ Φ ~ ν, ∫ Ψ ~ ν, gf k (clip (Real.exp v)).val (S Θ * S Φ * S Ψ) * BB (clip (Real.exp v)) Θ Φ Ψ ^ k ≤ (∫ Φ ~ ν, bb Φ ^ k) ^ 3 / 2 ^ k * |u - v|
  isimp [← int_sub]; grw [gf_lip k0 _ _ (abs_nonneg _) (c u v) (abs_sub_comm u v ▸ c v u)]; isplit [div_pow, mul_pow]; /-> ⊢ (((∫ x ~ ν, bb x ^ k) * ∫ x ~ ν, bb x ^ k) * ∫ x ~ ν, bb x ^ k) / 2 ^ k * |u - v| ≤ … -/ linear_combination

theorem sum_sec {M} [AddCommMonoid M] (f : ℕ → M) : ∑ k ∈ range 60, ∑ m ∈ if k + 1 = 1 then {0, 1} else {k + 1}, f m = ∑ k ∈ range 60, f (k + 1) + f 0 := by
  simp [sum_range_succ' _ 59]; /-> ⊢ ∑ x ∈ range 59, f (x + 1 + 1) + (f 0 + f 1) = ∑ x ∈ range 59, f (x + 1 + 1) + f 1 + f 0 -/ abel

theorem G_sum (h : Facts) (hb : Good ν) : |G (ωθ θ) ν ν ν - ∑ k ∈ range 60, Gs (k + 1) θ ν| ≤ 1e-23 := by
  trans 20 * (∫ Θ ~ ν, bb Θ ^ 61) ^ 3 / (2 ^ 60 * 61); swap; grw [bmom_le h hb]; /-> ⊢ 20 * 2e-2 ^ 3 / (2 ^ 60 * 61) ≤ 1e-23 -/ norm_num
  --> ⊢ |G (ωθ θ) ν ν ν - ∑ k ∈ range 60, Gs (k + 1) θ ν| ≤ 20 * (∫ Θ ~ ν, bb Θ ^ 61) ^ 3 / (2 ^ 60 * 61)
  convert abs_int_le (μ := ωθ θ) fun l ↦ abs_int_le (μ := ν) fun Θ ↦ abs_int_le (μ := ν) fun Φ ↦ abs_int_le (μ := ν) fun Ψ ↦
    log_taylor 60 (by cont) (ratio_le l Θ Φ Ψ) (by grw [bb_le, bb_le, bb_le]; cont) using 1
  swap; isplit [mul_pow, ωθ, tot_acts]; /-> ⊢ … = ((∫ x ~ ν, bb x ^ (60 + 1)) * ∫ x ~ ν, bb x ^ (60 + 1)) * (20 * ∫ x ~ ν, bb x ^ (60 + 1)) / (2 ^ 60 * (↑60 + 1)) -/ ring
  --> ⊢ … = |∫ x ~ ωθ θ, ∫ x_1 ~ ν, ∫ x_2 ~ ν, ∫ x_3 ~ ν, -Real.log (1 - BB x x_1 x_2 x_3 / (x.val + S x_2 * S x_3 * S x_1)) - ∑ i ∈ range 60, (BB x x_1 x_2 x_3 / (x.val + S x_2 * S x_3 * S x_1)) ^ (i + 1) / (↑i + 1)|
  rw [abs_sub_comm]; congr 1; ipull [G_eq, Gs, sum_sec, Gr_toRep]; icongr l Θ Φ Ψ
  --> l : Act;  Θ Φ Ψ : Survey
  --> ⊢ ∑ k ∈ range 60, gf (k + 1) l.val (S Θ * S Φ * S Ψ) * BB l Θ Φ Ψ ^ (k + 1) + gf 0 l.val (S Θ * S Φ * S Ψ) * BB l Θ Φ Ψ ^ 0 - Real.log (zz l Θ Φ Ψ / (S Θ * S Φ * S Ψ)) = -Real.log (1 - BB l Θ Φ Ψ / (l.val + S Φ * S Ψ * S Θ)) - ∑ i ∈ range 60, (BB l Θ Φ Ψ / (l.val + S Φ * S Ψ * S Θ)) ^ (i + 1) / (↑i + 1)
  isimp [gf, Nat.add_one_ne_zero, if_false, if_true, one_sub_div, one_add_div, ← mul_rotate (S Θ), ← zz_eq, Real.log_div, mul_comm_div (-1 / _ : ℝ), ← div_pow]
  --> ⊢ ∑ x ∈ range 60, -1 / ↑(x + 1) * (BB l Θ Φ Ψ / (l.val + S Θ * S Φ * S Ψ)) ^ (x + 1) + (Real.log (S Θ * S Φ * S Ψ + l.val) - Real.log (S Θ * S Φ * S Ψ)) * BB l Θ Φ Ψ ^ 0 - (Real.log (zz l Θ Φ Ψ) - Real.log (S Θ * S Φ * S Ψ)) = -(Real.log (zz l Θ Φ Ψ) - Real.log (l.val + S Θ * S Φ * S Ψ)) - ∑ x ∈ range 60, (BB l Θ Φ Ψ / (l.val + S Θ * S Φ * S Ψ)) ^ (x + 1) / (↑x + 1)
  simp [neg_div, inv_mul_eq_div]; /-> ⊢ -… + (Real.log (S Θ * S Φ * S Ψ + l.val) - Real.log (S Θ * S Φ * S Ψ)) - (Real.log (zz l Θ Φ Ψ) - Real.log (S Θ * S Φ * S Ψ)) = Real.log (l.val + S Θ * S Φ * S Ψ) - Real.log (zz l Θ Φ Ψ) - ∑ x ∈ range 60, (BB l Θ Φ Ψ / (l.val + S Θ * S Φ * S Ψ)) ^ (x + 1) / (↑x + 1) -/ ring_nf

end AP.Hx
end
end

section -- H.Dual
/-! The dual bound for a sector. -/

open MeasureTheory Finset Numerics

noncomputable section
set_option maxHeartbeats 400000

namespace AP.Hx
open Ex Nx

open Rx

variable {X : Type*} [MeasurableSpace X] {j k o r s : ℕ} {t y : ℝ} {b m n : Rep} {ν : Law Survey} {ω : Law Act} {N N₀ N₁ : Fock}

theorem mw_le (c : ℕ → ℝ) (_ : ∀ i, 0 < c i := by cont) :
    mw c t ≤ 1 / ∑ i ∈ range (if tcell t < 2300 then 12 else 1), c i * Real.exp (-(E_t (tcell t + 1) * E_sg i)) := by
  rw [one_div]; split_ifs with h <;> refine inv_anti₀ (sum_pos (by cont) (by simp)) ?_
  --> h : tcell t < 2300
  --> ⊢ ∑ x ∈ range 12, c x * Real.exp (-(E_t (tcell t + 1) * E_sg x)) ≤ ∑ i ∈ range 12, c i * en (t * E_sg i)
  · isimp [en, abs_mul, abs_of_nonneg]; /-> ⊢ … ≤ ∑ x ∈ range 12, c x * Real.exp (-(|t| * E_sg x)) -/ grw [(tcell_spec t).2.2 h]
  --> h : ¬tcell t < 2300
  --> ⊢ ∑ x ∈ range 1, c x * Real.exp (-(E_t (tcell t + 1) * E_sg x)) ≤ ∑ i ∈ range 12, c i * en (t * E_sg i)
  · exact (le_mix (by cont) t).trans' (by simp [E_sg])

def wk (r : ℕ) (t : ℝ) : ℝ := if r = 0 then E_DL (tcell t) else if 60 < r then mw (E_c (62 - r)) t else mw (H_m r) t
@[fun_prop] theorem bm_wk : BM (wk r) := have := bm_tcell E_DL; by cont

theorem wk_le (h : Facts) (e : r = 0 ↔ k = 0) (ht : 0 < t) : t ^ (k - 1) * (Real.exp (1 / 32 * t) * wk r t) ≤ t ^ k / t * (Real.exp (H_be r * t) * H_w r (tcell t)) := by
  obtain _ | k := k
  --> e : r = 0 ↔ 0 = 0
  --> ⊢ t ^ (0 - 1) * (Real.exp (1 / 32 * t) * wk r t) ≤ t ^ 0 / t * (Real.exp (H_be r * t) * H_w r (tcell t))
  · grw [e.2 rfl, wk, if_pos rfl, DL_le h ht]; /-> ⊢ t ^ (0 - 1) * (Real.exp t * H_w 0 (tcell t) / t) ≤ t ^ 0 / t * (Real.exp (H_be 0 * t) * H_w 0 (tcell t)) -/ simp [H_be, inv_mul_eq_div]
  --> e : r = 0 ↔ k + 1 = 0  ⊢ t ^ (k + 1 - 1) * (Real.exp (1 / 32 * t) * wk r t) ≤ t ^ (k + 1) / t * …
  rw [pow_succ, mul_div_cancel_right₀ _ ht.ne']; simp only [H_be, H_w, wk, e, k.add_one_ne_zero, if_false, Nat.add_sub_cancel]
  --> ⊢ t ^ k * (Real.exp (1 / 32 * t) * if 60 < r then mw (E_c (62 - r)) t else mw (H_m r) t) ≤ t ^ k * (Real.exp (1 / 32 * t) * if 60 < r then E_w (62 - r) (tcell t) else 1 / ∑ i ∈ range (if tcell t < 2300 then 12 else 1), H_m r i * Real.exp (-(E_t (tcell t + 1) * E_sg i)))
  split <;> gcongr <;> exact mw_le (fun _ ↦ Real.exp _) fun _ ↦ Real.exp_pos _

theorem low_le (r n) {u} (hu : u < 2) : H_low0 r n u ≤ ∑ p ∈ range 48, min (H_a r p * R_ex u n p) (H_a r p * R_ex (2 * u) n p) := sum_le_sum fun p _ ↦ by
  --> ⊢ H_a r p * R_ex (if H_a r p < 0 then 2 * u else u) n p ≤ min (H_a r p * R_ex u n p) (H_a r p * R_ex (2 * u) n p)
  have : R_ex u n p ≤ R_ex (2 * u) n p := by
    interval_cases u; /-> hu : 0 < 2  ⊢ R_ex 0 n p ≤ R_ex (2 * 0) n p -/ rfl
    --> hu : 1 < 2  ⊢ R_ex 1 n p ≤ R_ex (2 * 1) n p
    simp only [R_ex, Nat.reduceMul, Nat.reduceEqDiff, ↓reduceIte]; gcongr; /-> ⊢ (if n < 2300 then 1 - (E_t (n + 1) - E_t n) * R_th p else ↑(if True ∧ p ≠ 0 then 0 else 1)) ≤ if n < 2300 then Real.exp (-((E_t (n + 1) - E_t n) * R_th p)) else ↑(if False ∧ p ≠ 0 then 0 else 1) -/ split_ifs <;> first | exact Real.one_sub_le_exp_neg _ | simp_all
  apply le_min <;> split_ifs <;> nlinarith

theorem mix_le (h : Facts) (hr : r < 63) (r1 : r ≠ 1) (ht : 0 < t) :
    Real.exp (H_be r * t) * H_w r (tcell t) ≤ ∑ m : Fin 2, t ^ m.1 * (Real.exp ((2 - H_q r) * t) * mixw (H_a (H_row r m)) t) := by
  have l (r) := Rx.Above.le (w := H_low r) (a := H_a r) (fun n _ u hu ↦ (low_le r n hu).trans' <| by interval_cases u; exacts [min_le_left .., min_le_right ..]) ht
  --> l : ∀ (r : ℕ), H_low r (tcell t) ≤ mixw (H_a r) t
  obtain ⟨n0, n1, -⟩ := tcell_spec t; rw [abs_of_pos ht] at n1
  --> n0 : tcell t ≤ 2300;  n1 : E_t (tcell t) ≤ t
  obtain ⟨a, b, c⟩ := ((facts_H_Num h).1 r hr _ (Nat.lt_succ_of_le n0)).resolve_left r1
  --> a : H_be r ≤ 2 - H_q r;  b : 0 ≤ H_low (H_row r 1) (tcell t)
  --> c : H_w r (tcell t) ≤ Real.exp ((2 - H_q r - H_be r) * E_t (tcell t)) * (H_low (H_row r 0) (tcell t) + E_t (tcell t) * H_low (H_row r 1) (tcell t))
  have : 0 ≤ H_w r (tcell t) := by cont
  rw [← sub_nonneg] at a; rw [← div_le_iff₀' (Real.exp_pos _)] at c; grw [n1] at c; grw [← l]
  --> a : 0 ≤ 2 - H_q r - H_be r
  --> c : H_w r (tcell t) / Real.exp ((2 - H_q r - H_be r) * t) ≤ H_low (H_row r 0) (tcell t) + t * H_low (H_row r 1) (tcell t)
  --> ⊢ … ≤ ∑ m, t ^ ↑m * (Real.exp ((2 - H_q r) * t) * H_low (H_row r ↑m) (tcell t))
  convert! mul_le_mul_of_nonneg_left c ((2 - H_q r) * t).exp_nonneg using 1
  --> ⊢ … = Real.exp ((2 - H_q r) * t) * (H_w r (tcell t) / Real.exp ((2 - H_q r - H_be r) * t))
  · rw [sub_mul _ (H_be r), Real.exp_sub]; /-> ⊢ … = Real.exp ((2 - H_q r) * t) * (H_w r (tcell t) / (Real.exp ((2 - H_q r) * t) / Real.exp (H_be r * t))) -/ field_simp
  --> ⊢ … = Real.exp ((2 - H_q r) * t) * (H_low (H_row r 0) (tcell t) + t * H_low (H_row r 1) (tcell t))
  · simp; /-> ⊢ Real.exp ((2 - H_q r) * t) * H_low (H_row r 0) (tcell t) + t * (Real.exp ((2 - H_q r) * t) * H_low (H_row r 1) (tcell t)) = … -/ ring

theorem disc (h : Facts) (r k) (δ : SLaw X) (σ g : X → ℝ) {K} (P : PSD K) (hσ : ∀ x, 1 ≤ σ x ∧ σ x ≤ 250000) (h0 : k = 0 → qq δ δ K = 0)
    (hg : ∀ x y, |K x y| ≤ g x * g y) (hr : r < 63 ∧ k < 66 ∧ (r = 0 ↔ k = 0) ∧ r ≠ 1 := by omega) (b : BM σ ∧ BM g ∧ ∀ x, 0 ≤ g x := by cont) :
    (k - 1).factorial * (qq δ δ fun x y ↦ Ker (k - 1) (wk r) (σ x) (σ y) * K x y) ≤
      ∑ i ∈ range 110, N_c i * N_t i ^ k * (H_mix r i * lapq δ σ K (N_t i)) + ∑ m ∈ range 2, H_EN r k m * (∫ x ~ av δ, g x / √(σ x) ^ (k + m)) ^ 2 := by
  obtain ⟨_, _, _⟩ := b; have := P.1; have up : UP σ := ⟨1, one_pos, (hσ · |>.1)⟩; have := up.pos
  --> left✝¹ : BM σ;  left✝ : BM g;  right✝ : ∀ (x : X), 0 ≤ g x;  this✝ : BM fun p => K p.1 p.2
  --> this : ∀ (x : X), 0 < σ x
  have p (t) : 0 ≤ lapq δ σ K t := ((psd_sq fun e ↦ Real.exp (-(t * σ e))).mul P).pos δ
  have q : 1 ≤ H_q r := le_add_of_nonneg_right (abs_nonneg _)
  have q2 : 0 ≤ 2 - H_q r := le_trans (by cont) (((facts_H_Num h).1 r hr.1 0 (by omega)).resolve_left hr.2.2.2).1
  choose v I e using fun m : Fin 2 ↦ cont_disc (k := k + m) (β := 2 - H_q r) (g := fun x ↦ g x / √(σ x) ^ (k + m) / √(H_q r ^ (k + m))) h (H_a (H_row r m)) (by omega)
      ⟨q2, by linarith⟩ hσ (fun _ ↦ h0 (by omega)) fun x y ↦ by
    --> m : Fin 2;  x y : X
    --> ⊢ |K x y| ≤ g x / √(σ x) ^ (k + ↑m) / √(H_q r ^ (k + ↑m)) * (g y / √(σ y) ^ (k + ↑m) / √(H_q r ^ (k + ↑m))) * (σ x + σ y - (2 - H_q r)) ^ (k + ↑m)
    have := two_mul_le_add_sq √(σ x) √(σ y); isimp [Real.sq_sqrt] at this
    --> this : 2 * √(σ x) * √(σ y) ≤ σ x + σ y
    have a : 1 ≤ √(σ x) * √(σ y) := by grw [← (hσ x).1, ← (hσ y).1]; /-> ⊢ 1 ≤ √1 * √1 -/ simp
    grw [hg, ← show √(σ x) * √(σ y) * H_q r ≤ σ x + σ y - (2 - H_q r) by linarith [mul_le_mul_of_nonneg_left a q2], mul_pow, mul_pow]
    --> ⊢ g x * g y ≤ … * (√(σ x) ^ (k + ↑m) * √(σ y) ^ (k + ↑m) * H_q r ^ (k + ↑m))
    field_simp; /-> ⊢ g x * g y * √(H_q r ^ (k + ↑m)) ^ 2 ≤ g x * g y * H_q r ^ (k + ↑m) -/ isimp [Real.sq_sqrt, le_rfl]
  --> v : Fin 2 → ℝ
  --> I : ∀ (m : Fin 2), HasInt (fun t => t ^ (k + ↑m) / t * (Real.exp ((2 - H_q r) * t) * mixw (H_a (H_row r ↑m)) t * lapq δ σ K t)) (v m)
  --> e : ∀ (m : Fin 2), |∑ i ∈ range 110, N_c i * N_t i ^ (k + ↑m) * (Real.exp ((2 - H_q r) * N_t i) * mixw (H_a (H_row r ↑m)) (N_t i) * lapq δ σ K (N_t i)) - v m| ≤ (∑ p ∈ range 48, |H_a (H_row r ↑m) p|) * (R_eps (k + ↑m) * (∫ x ~ δ.1 + δ.2, g x / √(σ x) ^ (k + ↑m) / √(H_q r ^ (k + ↑m))) ^ 2)
  replace e (m) := sub_le_iff_le_add'.1 (abs_sub_le_iff.1 (e m)).2
  --> e : ∀ (m : Fin 2), v m ≤ … + …
  refine le_trans (le_of_eq_of_le ?_ (((hasInt_gam (k - 1) (f := fun t ↦ wk r t * qq δ δ fun x y ↦ en (t * (σ x - 1 / 32)) * en (t * (σ y - 1 / 32)) * K x y)
    (by cont)).div (k - 1).factorial⁻¹).le (HasInt.sum (I := univ) I) fun t ht ↦ ?_)) ((sum_le_sum fun m _ ↦ e m).trans (sum_add_distrib.trans_le (add_le_add ?_ ?_)))
  --> ⊢ … = (∫ t ~ gam ↑(k - 1), wk r t * qq δ δ fun x y => en (t * (σ x - 1 / 32)) * en (t * (σ y - 1 / 32)) * K x y) / (↑(k - 1).factorial)⁻¹
  · rw [div_inv_eq_mul, mul_comm]; congr 1; /-> ⊢ (qq δ δ …) = ∫ t ~ gam ↑(k - 1), … -/ spull [Ker, ← sd_int, ← int_mul_const, mul_assoc]
  --> t : ℝ;  ht : t > 0
  --> ⊢ t ^ (k - 1) * Real.exp (-(1 / 32 * t)) / ↑(k - 1).factorial * (wk r t * qq δ δ fun x y => en (t * (σ x - 1 / 32)) * en (t * (σ y - 1 / 32)) * K x y) / (↑(k - 1).factorial)⁻¹ ≤ ∑ i, t ^ (k + ↑i) / t * (Real.exp ((2 - H_q r) * t) * mixw (H_a (H_row r ↑i)) t * lapq δ σ K t)
  · refine le_trans ?_ ((mul_le_mul_of_nonneg_right (mul_le_mul_of_nonneg_left (mix_le h hr.1 hr.2.2.2 ht) (by cont : 0 ≤ t ^ k / t)) (p t)).trans_eq (by simp only [Fin.sum_univ_two]; /-> ⊢ t ^ k / t * (t ^ ↑0 * (Real.exp ((2 - H_q r) * t) * mixw (H_a (H_row r ↑0)) t) + t ^ ↑1 * (Real.exp ((2 - H_q r) * t) * mixw (H_a (H_row r ↑1)) t)) * lapq δ σ K t = t ^ (k + ↑0) / t * (Real.exp ((2 - H_q r) * t) * mixw (H_a (H_row r ↑0)) t * lapq δ σ K t) + t ^ (k + ↑1) / t * (Real.exp ((2 - H_q r) * t) * mixw (H_a (H_row r ↑1)) t * lapq δ σ K t) -/ ring))
    --> ⊢ … ≤ t ^ k / t * (Real.exp (H_be r * t) * H_w r (tcell t)) * lapq δ σ K t
    grw [← wk_le h hr.2.2.1 ht]
    --> ⊢ … ≤ t ^ (k - 1) * (Real.exp (1 / 32 * t) * wk r t) * lapq δ σ K t
    have (x : X) : 0 ≤ σ x - 1 / 32 := by linarith [hσ x]
    apply le_of_eq; spull [lapq, en_eq]; scongr x y; simp only [mul_sub, Real.exp_neg, Real.exp_sub]; /-> x y : X  ⊢ t ^ (k - 1) * (Real.exp (1 / 32 * t))⁻¹ / ↑(k - 1).factorial * (wk r t * ((Real.exp (t * σ x) / Real.exp (t * (1 / 32)))⁻¹ * (Real.exp (t * σ y) / Real.exp (t * (1 / 32)))⁻¹ * K x y)) / (↑(k - 1).factorial)⁻¹ = … * ((Real.exp (t * σ x))⁻¹ * (Real.exp (t * σ y))⁻¹ * K x y) -/ field_simp
  --> ⊢ ∑ x, ∑ i ∈ range 110, N_c i * N_t i ^ (k + ↑x) * (Real.exp ((2 - H_q r) * N_t i) * mixw (H_a (H_row r ↑x)) (N_t i) * lapq δ σ K (N_t i)) ≤ …
  · rw [sum_comm]; gcongr with i; have := p (N_t i); grw [H_mix, ← le_abs_self, sum_range (n := 2)]; simp only [Fin.sum_univ_two, mixw]; /-> i : ℕ;  a✝ : i ∈ range 110;  this : 0 ≤ lapq δ σ K (N_t i)  ⊢ (long) -/ linear_combination
  --> ⊢ ∑ x, (∑ p ∈ range 48, |H_a (H_row r ↑x) p|) * (R_eps (k + ↑x) * (∫ x_1 ~ δ.1 + δ.2, g x_1 / √(σ x_1) ^ (k + ↑x) / √(H_q r ^ (k + ↑x))) ^ 2) ≤ …
  · rw [sum_range (n := 2)]; gcongr 1 with m; isplit [div_pow _ √(_ ^ _), Real.sq_sqrt, H_EN, av]; grw [← le_abs_self (R_eps _)]; /-> m : Fin 2;  a✝ : m ∈ univ  ⊢ (∑ p ∈ range 48, |H_a (H_row r ↑m) p|) * (R_eps (k + ↑m) * ((∫ x ~ δ.1 + δ.2, g x / √(σ x) ^ (k + ↑m)) ^ 2 / H_q r ^ (k + ↑m))) ≤ (∑ p ∈ range 48, |H_a (H_row r ↑m) p|) * R_eps (k + ↑m) / H_q r ^ (k + ↑m) * (∫ x ~ δ.1 + δ.2, g x / √(σ x) ^ (k + ↑m)) ^ 2 -/ linear_combination

def β' (k m : ℕ) (n : Rep) : ℝ := ∫ z ~ av n, (∏ a ∈ range k, √(z.2 a).val) / √z.1.val ^ (k + m)

theorem ip_rep {W} (u : ℕ → ℝ) (hk : k < 61) (s : Symm k n) (e : ∀ i, ∀ j ≤ k, N i j = Nr n i j) (w : ∀ i j, W i j = u i * pwr k i j) :
    k.factorial * ip W N N = ∑ i ∈ range 110, N_c i * N_t i ^ k * (u i * lapq n (·.1.val) (kap k ·.2 ·.2) (N_t i)) := by
  rw [ip_lv u hk (sy_rep s) (sy_rep s) fun i j x ↦ by by_cases l : j ≤ k <;> simp [w, pwr, e, l, Nr, lv, gt1], mul_div_cancel₀ _ (by cont)]; /-> ⊢ ∑ i ∈ range 110, N_c i * N_t i ^ k * (u i * sd n fun x => sd n fun y => Real.exp (-(N_t i * x.1.val)) * Real.exp (-(N_t i * y.1.val)) * kap k x.2 y.2) = … -/ rfl

theorem N_disc (h : Facts) (hk : k < 61) (s : Symm k n) (e : ∀ i, ∀ j ≤ k, N i j = Nr n i j) (h0 : k = 0 → ∮ _z ~ n, 1 = 0) (_ : k ≠ 1) :
    (k - 1).factorial * qq (emb n) (emb n) (NK k (wk k)) ≤ k.factorial * ip (H_V k) N N + ∑ m ∈ range 2, H_EN k k m * β' k m n ^ 2 := by
  rw [ip_rep (H_mix k) hk s e (by simp [H_V, pwr, mul_div_assoc])]
  --> ⊢ … ≤ ∑ i ∈ range 110, N_c i * N_t i ^ k * (H_mix k i * lapq n (fun x => x.1.val) (fun x1 x2 => kap k x1.2 x2.2) (N_t i)) + …
  ipush [qq, emb, sd_sbind, NK, cl_val]
  --> ⊢ (↑(k - 1).factorial * sd n fun x => sd n fun x_1 => Ker (k - 1) (wk k) x.1.val x_1.1.val * kap k x.2 x_1.2) ≤ …
  exact disc h k k n (·.1.val) (fun z ↦ ∏ a ∈ range k, √(z.2 a).val) (psd_kap k Prod.snd) (fun z ↦ ⟨z.1.2, z.1.3⟩) (fun e ↦ by simp [e, kap, qq, h0]; /-> e : k = 0  ⊢ (sd n fun x => 0) = 0 -/ simp [sd])
    fun x y ↦ by grw [abs_of_pos (by cont), kap, min_le_sqrt (by cont) (by cont), prod_mul_distrib]

/-- An admissible background of class `o`, with moments `N`. -/
structure Ok (k o : ℕ) (n : Rep) (N : Fock) : Prop where
  symm : Symm k n
  bf : BF N
  eq : ∀ i, ∀ j ≤ k, N i j = Nr n i j
  zero : k < 2 → ∃ ν, Good ν ∧ n = toRep k ν
  row : k ≠ 0 → Row o k n
  lax : o = 1 ∧ k / 4 = 1 → Lax o k n
theorem ok_good (h : Facts) (hb : Good ν) (k o) (l : k < 61 ∧ o < 3 ∧ (k < 2 ∨ o = 0) := by omega) : Ok k o (toRep k ν) (NN ν) :=
  ⟨symm_toRep, bm_NN, Nr_toRep, fun _ ↦ ⟨ν, hb, rfl⟩, (row_good h hb · l.1 l.2.1 l.2.2), by omega⟩

theorem ok_cert {M c} (h : Facts) (h2 : 1 < k) (hk : k < 61) (C : Cert k N M n (N_sg k) (N_tau k) c) (L : k / 4 = 1 → Lax 1 k n) : Ok k 1 n (Nr n) := by
  refine ⟨C.symm, bm_Nr, fun _ _ _ ↦ rfl, by omega, fun _ x hx ↦ ?_, (L ·.2)⟩
  --> x✝ : k ≠ 0;  x : ℝ;  hx : x ≥ 0
  --> ⊢ ∫ w ~ av n, bw k w.1.val w.2 * H_I k (x * w.1.val) ≤ ∑ a ∈ range 64, H_tw 1 k a * H_I k (x * (E_A (H_tx 1 k a) / 1.0003))
  refine le_trans (by unfold av bw; imono z; linear_combination) ((C.tv (fun s ↦ H_I k (x * s.val) / √s.val ^ k) (by cont) (by cont)).trans (sum_le_sum fun a ha ↦ ?_))
  --> a : ℕ;  ha : a ∈ range 64
  --> ⊢ N_tau k a * (H_I k (x * (clip (N_sg k a)).val) / √(clip (N_sg k a)).val ^ k) ≤ …
  obtain ⟨-, tw, F⟩ := facts_H_Tab h; rw [mem_range] at ha
  --> ha : a < 64;  tw : ∀ k < 61, ∀ s < 3, ∀ a < 64, 0 ≤ H_tw s k a
  --> F : (∀ k < 61, ∀ a < 64, k < 2 ∨ 1 ≤ N_sg k a ∧ N_sg k a ≤ 250000 ∧ E_A (H_ix k a) / 1.0003 ≤ N_sg k a) ∧ True
  have ⟨u, v, w⟩ := (F.1 k hk a ha).resolve_left (by omega); have := tw k hk 1 (by omega) a ha
  --> u : 1 ≤ N_sg k a;  v : N_sg k a ≤ 250000;  w : E_A (H_ix k a) / 1.0003 ≤ N_sg k a
  --> this : 0 ≤ H_tw 1 k a
  grw [clip_val' u v, H_tx, if_neg (by omega), if_pos rfl, w, H_tw, if_neg (by omega), if_pos rfl]; /-> ⊢ N_tau k a * (H_I k (x * N_sg k a) / √(N_sg k a) ^ k) ≤ N_tau k a * (1 / √(N_sg k a)) ^ k * H_I k (x * N_sg k a) -/ linear_combination

theorem Ok.mass (a : Ok k o n N) (e : k = 0) : ∮ _z ~ n, 1 = 1 := by obtain ⟨ν, ⟨_, _⟩, rfl⟩ := a.zero (by omega); /-> ν : Law Survey;  prob✝ : IsProb ν;  near✝ : ∀ (c : Act), ∀ q < 3, Gx.Near 0 q ν (Gx.probe c q) (Gx.pref c q);  a : Ok k o (toRep k ν) N  ⊢ (sd (toRep k ν) fun _z => 1) = 1 -/ ipush [toRep, int_const_prob]
theorem Ok.β_le (a : Ok k o n N) : β k n ≤ H_b o k := by
  obtain rfl | l := eq_or_ne k 0
  --> a : Ok 0 o n N  ⊢ β 0 n ≤ H_b o 0
  · obtain ⟨ν, ⟨_, _⟩, rfl⟩ := a.zero two_pos; ipush [toRep, β]; /-> ν : Law Survey;  prob✝ : IsProb ν;  near✝ : ∀ (c : Act), ∀ q < 3, Gx.Near 0 q ν (Gx.probe c q) (Gx.pref c q);  a : Ok 0 o (toRep 0 ν) N  ⊢ ∫ y ~ ν, ∫ y_1 ~ cube y.law 0, bw 0 (clip (S y)).val y_1 ≤ H_b o 0 -/ simp [bw, H_b]
  --> l : k ≠ 0
  · grw [H_b, if_neg l, ← le_abs_self]; /-> ⊢ β k n ≤ ∑ a ∈ range 64, H_tw o k a -/ simpa [H_I, H_rt, β] using a.row l 0 le_rfl
theorem Ok.β'_le (h : Facts) (a : Ok k o n N) (m) : β' k m n ≤ H_b2 o k m := by
  unfold H_b2 β'; split_ifs with l; swap
  --> l : ¬(0 < m ∧ k < 2)  ⊢ ∫ z ~ av n, (∏ a ∈ range k, √(z.2 a).val) / √z.1.val ^ (k + m) ≤ H_b o k
  · grw [← a.β_le]; unfold β bw; imono z; gcongr; /-> z : Act × Pt  ⊢ 1 ≤ √z.1.val -/ exacts [Real.one_le_sqrt.2 z.1.2, le_self_add]
  --> l : 0 < m ∧ k < 2  ⊢ ∫ z ~ av n, (∏ a ∈ range k, √(z.2 a).val) / √z.1.val ^ (k + m) ≤ H_gm k (k + m)
  obtain ⟨ν, g, rfl⟩ := a.zero l.2
  --> ν : Law Survey;  g : Good ν;  a : Ok k o (toRep k ν) N
  --> ⊢ ∫ z ~ av (toRep k ν), (∏ a ∈ range k, √(z.2 a).val) / √z.1.val ^ (k + m) ≤ H_gm k (k + m)
  convert (av_toRep (k := k) (1 / √· ^ m)).trans_le ((int_congr fun Φ ↦ ?_).trans_le (good_mom h g k (k + m))) using 1
  --> ⊢ … = ∫ w ~ av (toRep k ν), bw k w.1.val w.2 * (1 / √w.1.val ^ m)
  · icongr z; rw [bw]; /-> z : Act × Pt  ⊢ … = (∏ a ∈ range k, √(z.2 a).val) / √z.1.val ^ k * (1 / √z.1.val ^ m) -/ ring
  --> Φ : Survey  ⊢ bb Φ ^ k * (1 / √(S Φ) ^ m) = 1 / √(S Φ) ^ (k + m) * Gx.weight k Φ
  · have := l.2; /-> this : k < 2 -/ interval_cases k <;> simp only [bb, Gx.weight] <;> ring
theorem Ok.sub (a : Ok k o m N₀) (b : Ok k s n N₁) (i j) (l : j ≤ k) : (N₀ - N₁) i j = Nr (ssub m n) i j := by ext; /-> x✝ : Pt  ⊢ (N₀ - N₁) i j x✝ = Nr (ssub m n) i j x✝ -/ ipush [Pi.sub_apply, a.eq i j l, b.eq i j l, Nr]

variable (h : Facts) (hk : k < 61) (hs : s < 3) (a₀ : Ok k s m N₀) (a₁ : Ok k 1 n N₁)
include h hk hs a₀ a₁

theorem β_sub : β k (ssub m n) ≤ H_b s k + H_b 1 k := by grw [← a₀.β_le, ← a₁.β_le]; /-> ⊢ β k (ssub m n) ≤ β k m + β k n -/ ipush [β, le_rfl]
theorem mass_sub (e : k = 0) : ∮ _z ~ ssub m n, 1 = 0 := by ipush [a₀.mass e, a₁.mass e, sub_self]

theorem N_sub (e : k ≠ 1) : (k - 1).factorial * qq (emb (ssub m n)) (emb (ssub m n)) (NK k (wk k)) ≤ k.factorial * ip (H_V k) (N₀ - N₁) (N₀ - N₁) + H_ED s k := by
  grw [N_disc h hk (symm_ssub a₀.1 a₁.1) (a₀.sub a₁) (mass_sub h hk hs a₀ a₁) e, H_ED, ← a₀.β'_le h, ← a₁.β'_le h]; /-> ⊢ … + ∑ m_1 ∈ range 2, H_EN k k m_1 * β' k m_1 (ssub m n) ^ 2 ≤ ↑k.factorial * ip (H_V k) (N₀ - N₁) (N₀ - N₁) + ∑ m_1 ∈ range 2, H_EN k k m_1 * (β' k m_1 m + β' k m_1 n) ^ 2 -/ ipush [β', le_rfl]

theorem M_sub (a : Ok k o b N) : k.factorial * ip (N_W k)⁻¹ (Mr k (acts y) b (ssub m n)) (Mr k (acts y) b (ssub m n)) ≤
    MM k (ed (acts y) b (emb (ssub m n))) + H_u k * R_eps k / 2 ^ k * (20 * H_b o k * (H_b s k + H_b 1 k)) ^ 2 := by
  have := eps_nonneg h k
  --> this : 0 ≤ R_eps k
  grw [M_disc h hk a.1 (symm_ssub a₀.1 a₁.1) (mass_sub h hk hs a₀ a₁), β_sub h hk hs a₀ a₁, a.β_le, tot_acts]

omit hs a₀ a₁ in
theorem M_crude (h0 : k ≠ 0) (a : Ok k o m N₀) (b : Ok k s n N₁) (hs : s < 3) : nrm (N_W k)⁻¹ (Mr k (pt (clip (N_y * 20).exp)) m n) ≤ H_Mp o s k := by
  have := eps_nonneg h k; apply Real.sqrt_le_sqrt
  --> this : 0 ≤ R_eps k
  --> ⊢ ip (N_W k)⁻¹ … (Mr k (pt (clip (Real.exp (N_y * 20)))) m n) ≤ (∑ p ∈ range 12, H_m k p * (↑(k - 1).factorial / 2 ^ k * H_bb o s k (E_sg p / 2 / E_A 512) ^ 2) + H_u k * R_eps k / 2 ^ k * (H_b o k * H_b s k) ^ 2) / ↑k.factorial
  grw [le_div_iff₀' (by cont), M_disc h hk a.1 b.1 (absurd · h0), MM_le h0, a.β_le, b.β_le, tot_prob, one_mul]; gcongr with p
  --> p : ℕ;  a✝ : p ∈ range 12
  --> ⊢ ∫ e ~ av (ed (pt (clip (Real.exp (N_y * 20)))) m (emb n)), ef k e * bw k (er e + E_sg p / 2) (nx e) ≤ H_bb o s k (E_sg p / 2 / E_A 512)
  have z (e) : bw k (er e + E_sg p / 2) (nx e) ≤ bw k (er e) (nx e) * H_I k (E_sg p / 2 / er e) := by
    grw [(div_eq_iff (by cont)).1 bw_add, rt_add _ (by cont), H_I, ← k.cast_nonneg]; field_simp; /-> ⊢ 2 * (2 * er e + E_sg p) ≤ 2 ^ 2 * er e + E_sg p * (0 + 2) -/ linear_combination
  have l : (clip (N_y * 20).exp).val ≤ E_A 512 := by grw [nearY₁.clip (by simp) le_rfl, nearY₁.2]; norm_num [E_A]
  trans ∫ w ~ av m, bw k w.1.val w.2 * ∫ z ~ av n, bw k z.1.val z.2 * H_I k (E_sg p / 2 / E_A 512 * w.1.val * z.1.val)
  --> ⊢ … ≤ ∫ w ~ av m, bw k w.1.val w.2 * ∫ z ~ av n, bw k z.1.val z.2 * H_I k (E_sg p / 2 / E_A 512 * w.1.val * z.1.val)
  · generalize clip _ = c at l; grw [z, ← l]; simp only [← mul_assoc]; grw [ef_le]; ipush [ed, emb, ← int_const_mul]; imono w z; simp only [er, cl_val]; field_simp; /-> c : Act;  l : c.val ≤ E_A 512;  w z : Act × Pt  ⊢ 1 ≤ 1 -/ rfl
  --> ⊢ ∫ w ~ av m, bw k w.1.val w.2 * ∫ z ~ av n, bw k z.1.val z.2 * H_I k (E_sg p / 2 / E_A 512 * w.1.val * z.1.val) ≤ H_bb o s k (E_sg p / 2 / E_A 512)
  unfold H_bb; split
  --> h✝ : k = 2
  --> ⊢ … ≤ ∑ b ∈ range 64, H_tw s k b * ∑ a ∈ range 64, H_tw o k a * H_I k (E_sg p / 2 / E_A 512 * (E_A (H_tx s k b) / 1.0003) * (E_A (H_tx o k a) / 1.0003))
  · grw [b.row h0 _ (by cont)]; isplit [mul_sum, mul_left_comm (bw ..), mul_right_comm _ (Act.val _)]; gcongr with c u
    --> c : ℕ;  u : c ∈ range 64
    --> ⊢ H_tw s k c * ∫ x ~ av m, bw k x.1.val x.2 * H_I k (E_sg p / 2 / E_A 512 * (E_A (H_tx s k c) / 1.0003) * x.1.val) ≤ ∑ i ∈ range 64, H_tw s k c * (H_tw o k i * H_I k (E_sg p / 2 / E_A 512 * (E_A (H_tx s k c) / 1.0003) * (E_A (H_tx o k i) / 1.0003)))
    have := (facts_H_Tab h).2.1 k hk s hs c (mem_range.1 u); /-> this : 0 ≤ H_tw s k c -/ grw [a.row h0 _ (by cont), mul_sum]
  --> h✝ : ¬k = 2  ⊢ … ≤ H_b o k * H_b s k
  grw [← a.β_le, ← b.β_le, I_anti le_rfl (by cont)]; /-> ⊢ ∫ w ~ av m, bw k w.1.val w.2 * ∫ z ~ av n, bw k z.1.val z.2 * H_I k 0 ≤ β k m * β k n -/ isplit [show H_I k 0 = 1 by simp [H_I, H_rt], mul_one, β, le_rfl]

theorem dual (h2 : 1 < k) (a : Ok k o b N) (ho : o < 3 := by omega) :
    nrm (N_W k)⁻¹ (Mr k (acts N_y) b m - Mr k (acts N_y) b n) ≤ H_lam o k / 2 * √(ip (N_W k) (N₀ - N₁) (N₀ - N₁) + H_k s k 0 ^ 2) := by
  have L : MM k (ed (acts N_y) b (emb (ssub m n))) ≤ (H_lam o k / 2) ^ 2 * ((k - 1).factorial * qq (emb (ssub m n)) (emb (ssub m n)) (NK k (wk k))) := by
    unfold wk; obtain _ | k := k; /-> hk : 0 < 61;  a₀ : Ok 0 s m N₀;  a₁ : Ok 0 1 n N₁;  h2 : 1 < 0;  a : Ok 0 o b N  ⊢ MM 0 (ed (acts N_y) b (emb (ssub m n))) ≤ (H_lam o 0 / 2) ^ 2 * (↑(0 - 1).factorial * qq (emb (ssub m n)) (emb (ssub m n)) (NK 0 fun t => if 0 = 0 then E_DL (tcell t) else if 60 < 0 then mw (E_c (62 - 0)) t else mw (H_m 0) t)) -/ omega
    --> hk : k + 1 < 61;  a₀ : Ok (k + 1) s m N₀;  a₁ : Ok (k + 1) 1 n N₁;  h2 : 1 < k + 1
    --> a : Ok (k + 1) o b N
    --> ⊢ MM (k + 1) (ed (acts N_y) b (emb (ssub m n))) ≤ (H_lam o (k + 1) / 2) ^ 2 * (↑(k + 1 - 1).factorial * qq (emb (ssub m n)) (emb (ssub m n)) (NK (k + 1) fun t => if k + 1 = 0 then E_DL (tcell t) else if 60 < k + 1 then mw (E_c (62 - (k + 1))) t else mw (H_m (k + 1)) t))
    simpa [show ¬60 < k + 1 by omega] using ((em _).elim a.lax (a.row (by omega)).lax).le h h2 hk ho
  rw [← Mr_ssub, nrm, Real.sqrt_le_left (by cont), mul_pow, Real.sq_sqrt (by cont), ← mul_le_mul_iff_right₀ (by cont : (0 : ℝ) < k.factorial)]
  --> ⊢ ↑k.factorial * ip (N_W k)⁻¹ (Mr k (acts N_y) b (ssub m n)) (Mr k (acts N_y) b (ssub m n)) ≤ ↑k.factorial * ((H_lam o k / 2) ^ 2 * …)
  grw [M_sub h hk hs a₀ a₁ a, L, N_sub h hk hs a₀ a₁ h2.ne', ipW_mono (W' := N_W k)]
  --> ⊢ (H_lam o k / 2) ^ 2 * (↑k.factorial * ip (N_W k) (N₀ - N₁) (N₀ - N₁) + H_ED s k) + H_u k * R_eps k / 2 ^ k * (20 * H_b o k * (H_b s k + H_b 1 k)) ^ 2 ≤ …
  · linear_combination ((facts_H_Num h).2.2.2.2.1 k hk s hs).1 o ho
  --> ⊢ ∀ i < 110, ∀ j < 61, H_V k i j ≤ N_W k i j
  intro i hi j _; unfold H_V N_W; split_ifs; grw [((facts_H_Num h).2.2.1 k hk i hi).2.resolve_left (by omega)]; /-> i : ℕ;  hi : i < 110;  j : ℕ;  a✝ : j < 61;  h✝ : ¬j ≤ k  ⊢ 0 ≤ 0 -/ rfl
theorem cubic (e : tot ω ≤ t) : |Gr k ω m m m - Gr k ω n n n + ip 1 (Mr k ω m m + Mr k ω m n + Mr k ω n n) (N₀ - N₁)| ≤ t / 20 * H_k s k 1 := by
  have := eps_nonneg h k; have := a₀.bf; have := a₁.bf
  --> this✝¹ : 0 ≤ R_eps k;  this✝ : ∀ (i j : ℕ), BM (N₀ i j);  this : ∀ (i j : ℕ), BM (N₁ i j)
  have p (o o' o'' : Bool) : |Gr k ω (cond o m n) (cond o' m n) (cond o'' m n) + ip 1 (Mr k ω (cond o m n) (cond o' m n)) (cond o'' N₀ N₁)| ≤ t / 20 * H_k s k 1 / 6 := by
    have a (o) : Ok k (cond o s 1) (cond o m n) (cond o N₀ N₁) := o.rec a₁ a₀
    have B (o) : β k (cond o m n) ≤ max (H_b s k) (H_b 1 k) := (a o).β_le.trans (by cases o <;> simp)
    grw [pairing h hk (a o).1 (a o').1 (a o'').1 (a o'').eq, B, B, B, ← e, ← ((facts_H_Num h).2.2.2.2.1 k hk s hs).2.1]; /-> ⊢ 2 * R_eps k / ↑k.factorial / 2 ^ k * (tot ω * max (H_b s k) (H_b 1 k) * max (H_b s k) (H_b 1 k) * max (H_b s k) (H_b 1 k)) ≤ tot ω / 20 * (240 * R_eps k / ↑k.factorial / 2 ^ k * max (H_b s k) (H_b 1 k) ^ 3) / 6 -/ linear_combination
  simp only [Bool.forall_bool, cond, abs_le, @Mr_comm k ω n m, Gr_comm (m := n) (n := m)] at p
  isimp [ip_sub, add_ip, abs_le]; /-> ⊢ -(t / 20 * H_k s k 1) ≤ Gr k ω m m m - Gr k ω n n n + (ip 1 (Mr k ω m m) N₀ + ip 1 (Mr k ω m n) N₀ + ip 1 (Mr k ω n n) N₀ - (ip 1 (Mr k ω m m) N₁ + ip 1 (Mr k ω m n) N₁ + ip 1 (Mr k ω n n) N₁)) ∧ Gr k ω m m m - Gr k ω n n n + (ip 1 (Mr k ω m m) N₀ + ip 1 (Mr k ω m n) N₀ + ip 1 (Mr k ω n n) N₀ - (ip 1 (Mr k ω m m) N₁ + ip 1 (Mr k ω m n) N₁ + ip 1 (Mr k ω n n) N₁)) ≤ t / 20 * H_k s k 1 -/ constructor <;> linarith only [p]

end AP.Hx
end
end

section -- H.Near
/-! A law that is close to the one in `Cert` has nearly its moments. -/

open MeasureTheory Finset Numerics

noncomputable section
set_option maxHeartbeats 400000

namespace AP.Hx
open Ex Nx

variable {i k m : ℕ} {n : Rep} {ν : Law Survey} {N M F : Fock} {W : ℕ → ℕ → ℝ} {t : ℝ}

theorem psd_add {K K' : Act × Pt → _} (a : PSD K) (b : PSD K') : PSD fun x y ↦ K x y + K' x y :=
  ⟨a.1.add b.1, fun L c p n ↦ by have := a.1; have := b.1; ssplit [add_mul]; /-> this✝ : BM fun p => K p.1 p.2;  this : BM fun p => K' p.1 p.2  ⊢ 0 ≤ (sd n fun x => sd n fun x_1 => K x x_1 * L x x_1) + sd n fun x => sd n fun x_1 => K' x x_1 * L x x_1 -/ exact add_nonneg (a.2 L c p n) (b.2 L c p n)⟩

def roots (k : ℕ) (z : Act × Pt) : ℝ := ∏ a ∈ range k, √(z.2 a).val

theorem psd_root (k) : PSD fun w z ↦ 4.11 ^ k * kap k w.2 z.2 - roots k w * roots k z := by
  obtain ⟨g, _, a, q⟩ : ∃ g, BM g ∧ (∀ a, ∫ s ~ leb, gt1 s a * g s = √a.val - 1) ∧ 0 ≤ 3.11 - ∫ s ~ leb, g s ^ 2 := by
    refine ⟨fun s ↦ 1 / (2 * √s.val), by cont, fun a ↦ ?_, ?_⟩
    --> a : Act  ⊢ ∫ s ~ leb, gt1 s a * (fun s => 1 / (2 * √s.val)) s = √a.val - 1
    · simp only [gt1, boole_mul]; rw [int_leb fun s ↦ if s < a.val then 1 / (2 * √s) else 0, ← int_iv (by cont), int_ind _ _ a.2 (by grind [a.3]),
        intervalIntegral.integral_eq_sub_of_hasDerivAt (fun s k ↦ Real.hasDerivAt_sqrt (by have := (Set.uIcc_of_le a.2 ▸ k).1; /-> s : ℝ;  k : s ∈ Set.uIcc 1 a.val;  this : 1 ≤ s  ⊢ s ≠ 0 -/ cont))
          (ContinuousOn.intervalIntegrable_of_Icc a.2 (.div (by cont) (by cont) fun s ⟨_, _⟩ ↦ by cont)), Real.sqrt_one]
    --> ⊢ 0 ≤ 3.11 - ∫ s ~ leb, (fun s => 1 / (2 * √s.val)) s ^ 2
    isimp [div_pow, mul_pow, Real.sq_sqrt]; rw [int_leb fun s ↦ 1 ^ 2 / (2 ^ 2 * s)]
    --> ⊢ 0 ≤ 3.11 - ∫ (s : ℝ) in 1..250000, 1 ^ 2 / (2 ^ 2 * s)
    have c := Real.log_le_sub_one_of_pos (x := 250000 / 1 / 2 ^ 18) (by cont); rw [Real.log_div (by cont) (by cont), Real.log_pow] at c
    --> c : Real.log (250000 / 1) - ↑18 * Real.log 2 ≤ 250000 / 1 / 2 ^ 18 - 1
    simp only [← div_div, div_eq_mul_inv (1 ^ 2 / _ : ℝ)]; rw [intervalIntegral.integral_const_mul, integral_inv (by norm_num)]; /-> ⊢ 0 ≤ 3.11 - 1 ^ 2 / 2 ^ 2 * Real.log (250000 / 1) -/ linear_combination c / 4 + 4.5 * Real.log_two_lt_d9
  refine k.rec ((psd_const 0).congr (by simp [kap, roots])) fun k e ↦ (psd_add (e.mul ((psd_const 4.11).mul (psd_dot fun z ↦ sure (z.2 k)))) ((psd_sq (roots k)).mul
    ((psd_const (1 / 4.11)).mul (psd_add (psd_gram leb 1 fun s z ↦ 4.11 * gt1 s (z.2 k) - √(z.2 k).val * g s)
      (psd_add (psd_sq fun z ↦ 4.11 - √(z.2 k).val) ((psd_const _ q).mul (psd_sq fun z ↦ √(z.2 k).val))))))).congr fun w z ↦ ?_
  --> e : PSD fun w z => 4.11 ^ k * kap k w.2 z.2 - roots k w * roots k z;  w z : Act × Pt  ⊢ (long)
  have m : ∫ s ~ leb, gt1 s (w.2 k) * gt1 s (z.2 k) = min (w.2 k).val (z.2 k).val - 1 := by simp only [gt1, ← tail_sure, int_tail_tail]; /-> ⊢ dot (sure (w.2 k)) (sure (z.2 k)) - 1 = min (w.2 k).val (z.2 k).val - 1 -/ simp
  isplit [show ∀ a b c d g : ℝ, (4.11 * a - c * g) * (4.11 * b - d * g) = 4.11 * (4.11 * (a * b) - d * (a * g) - c * (b * g)) + c * d * g ^ 2 by intros; ring, Pi.one_apply, a, m]
  simp [kap, roots, prod_range_succ]; ring

def rate1 (m i i' j : ℕ) : ℝ := (if i' = i then 1 else 0) * pwr m i' j

theorem rate1_le (c) (e : ∀ j, pwr m i j = c ^ 2 * W i j) (p : 0 ≤ c ∧ ∀ i j, 0 ≤ W i j := by cont) : nrm (rate1 m i) F ≤ c * nrm W F := by
  have := p.2
  --> this : ∀ (i j : ℕ), 0 ≤ W i j
  grw [← Real.sqrt_sq p.1, nrm, nrm, ← Real.sqrt_mul (by cont), ← ipW_smul, ipW_mono]
  --> ⊢ ∀ i_1 < 110, ∀ j < 61, rate1 m i i_1 j ≤ (c ^ 2 • W) i_1 j
  intro i' _ j _; unfold rate1; split <;> simp [*]; /-> i' : ℕ;  a✝¹ : i' < 110;  j : ℕ;  a✝ : j < 61;  h✝ : ¬i' = i  ⊢ 0 ≤ c ^ 2 * W i' j -/ cont

theorem roots_le (hm : m < 61) (hi : i < 110) (s : Symm m n) (e : ∀ i, ∀ j ≤ m, F i j = Nr n i j) :
    ∮ z ~ n, Real.exp (-(N_t i * z.1.val)) * roots m z ≤ √(4.11 ^ m * m.factorial / (N_c i * N_t i ^ m)) * nrm (rate1 m i) F := by
  rw [nrm, ← Real.sqrt_mul (by cont), div_mul_eq_mul_div, mul_assoc, ip_rep _ hm s e (rate1.eq_1 m i)]; apply Real.le_sqrt_of_sq_le
  --> ⊢ … ^ 2 ≤ (4.11 ^ m * ∑ i_1 ∈ range 110, N_c i_1 * N_t i_1 ^ m * ((if i_1 = i then 1 else 0) * Rx.lapq n (fun x => x.1.val) (fun x1 x2 => kap m x1.2 x2.2) (N_t i_1))) / (N_c i * N_t i ^ m)
  trans 4.11 ^ m * Rx.lapq n (·.1.val) (kap m ·.2 ·.2) (N_t i); swap; simp [hi]; field_simp; /-> ⊢ Rx.lapq n (fun x => x.1.val) (fun x1 x2 => kap m x1.2 x2.2) (N_t i) ≤ Rx.lapq n (fun x => x.1.val) (fun x1 x2 => kap m x1.2 x2.2) (N_t i) -/ rfl
  --> ⊢ … ≤ 4.11 ^ m * Rx.lapq n (fun x => x.1.val) (fun x1 x2 => kap m x1.2 x2.2) (N_t i)
  rw [← sub_nonneg]; refine (((psd_sq fun z : Act × Pt ↦ Real.exp (-(N_t i * z.1.val))).mul (psd_root m)).pos n).trans_eq ?_
  --> ⊢ (qq n n fun x y => Real.exp (-(N_t i * x.1.val)) * Real.exp (-(N_t i * y.1.val)) * (4.11 ^ m * kap m x.2 y.2 - roots m x * roots m y)) = … - (sd n fun z => Real.exp (-(N_t i * z.1.val)) * roots m z) ^ 2
  spull [Rx.lapq, sq]; scongr w z; /-> w z : Act × Pt  ⊢ Real.exp (-(N_t i * w.1.val)) * Real.exp (-(N_t i * z.1.val)) * (4.11 ^ m * kap m w.2 z.2 - roots m w * roots m z) = 4.11 ^ m * (Real.exp (-(N_t i * w.1.val)) * Real.exp (-(N_t i * z.1.val)) * kap m w.2 z.2) - Real.exp (-(N_t i * w.1.val)) * roots m w * (Real.exp (-(N_t i * z.1.val)) * roots m z) -/ ring

structure Cert2 (k : ℕ) (N M : Fock) (n : Rep) : Prop extends Cert k N M n (N_sg k) (N_tau k) (N_cert k) where
  lax : k / 4 = 1 → Lax 1 k n
  x : 4 ≤ k → ∃ u, nrm (Wu u k) (Nr n - N) ≤ N_cert k 6 ∧ nrm (Wu u k)⁻¹ (Mr k (acts N_y) n n - M) ≤ N_cert k 9
  sgn : 4 ≤ k → ∀ f : Act → ℝ, BM f → ∮ z ~ n, f z.1 * roots k z = ∑ a ∈ range 64, H_ts k a * f (clip (N_sg k a))

theorem Cert2.le (C : Cert2 m N M n) (f : Act → ℝ) (b : BM f) (p : ∀ s, 0 < f s) : ∮ z ~ n, f z.1 * roots m z ≤ ∑ a ∈ range 64, H_ts m a * f (clip (N_sg m a)) := by
  obtain l | l := le_or_gt 4 m; /-> l : 4 ≤ m -/ rw [C.sgn l f b]
  --> l : m < 4
  simp only [roots, H_ts, if_pos l]; /-> ⊢ (sd n fun z => f z.1 * ∏ a ∈ range m, √(z.2 a).val) ≤ ∑ x ∈ range 64, N_tau m x * f (clip (N_sg m x)) -/ grw [le_of_abs_le (abs_sd n fun _ ↦ (abs_of_pos (by cont)).le), av, C.tv f b fun s ↦ (p s).le]

variable (h : Facts) (hν : Good ν) (h2 : 1 < m) (hm : m < 8) (C : Cert2 m N M n) (hN : BF N) (near : nrm (H_Wr m) (NN ν - N) ≤ 1)
include h hν h2 hm C hN near

theorem lap_node (hi : i < 110) : ∫ Φ ~ ν, Y Φ ^ m * Real.exp (-(N_t i * (S Φ - 1))) ≤ H_B m i := by
  have a := ok_good h hν m 0; have b := ok_cert h h2 (by omega) C.1 C.lax
  --> a : Ok m 0 (toRep m ν) (NN ν);  b : Ok m 1 n (Nr n)
  have z := ((facts_H_Out h).1 m hm i hi).resolve_left (by omega)
  --> z : 0 < H_z m i
  have c := roots_le (by omega) hi (symm_ssub a.1 b.1) (a.sub b)
  --> c : (sd (ssub (toRep m ν) n) fun z => Real.exp (-(N_t i * z.1.val)) * roots m z) ≤ √(4.11 ^ m * ↑m.factorial / (N_c i * N_t i ^ m)) * nrm (rate1 m i) (NN ν - Nr n)
  grw [nrm_tri N, rate1_le (W := H_Wr m) (F := NN ν - N) (H_z m i) fun j ↦ by rw [H_Wr, pwr]; field_simp, near, nrm_comm,
    rate1_le (W := N_W m) (√(N_w m i))⁻¹ fun j ↦ by isimp [N_W, pwr, inv_pow, Real.sq_sqrt, mul_ite, mul_zero]; field_simp, C.r, sd_ssub (by cont), H_z] at c
  --> c : ((sd (toRep m ν) …) - sd n fun z => Real.exp (-(N_t i * z.1.val)) * roots m z) ≤ … * ((Real.exp (H_lz m i) - N_cert m 6 / √(N_w m i)) * 1 + (√(N_w m i))⁻¹ * N_cert m 6)
  grw [C.le (fun s ↦ Real.exp (-(N_t i * s.val))) (by cont) (by cont)] at c
  --> c : … - ∑ a ∈ range 64, H_ts m a * Real.exp (-(N_t i * (clip (N_sg m a)).val)) ≤ …
  unfold roots at c; rw [int_toRep (fun s ↦ Real.exp (-(N_t i * s.val))) fun _ s ↦ √s.val] at c
  --> c : (∫ Φ ~ ν, Real.exp (-(N_t i * (clip (S Φ)).val)) * ∏ a ∈ range m, ∫ s ~ Φ.law, √s.val) - … ≤ …
  have s (a) (ha : a ∈ range 64) := have s := ((facts_H_Tab h).2.2.1 m (by omega) a (mem_range.1 ha)).resolve_left (by omega); clip_val' s.1 s.2.1
  --> s : ∀ a ∈ range 64, (clip (N_sg m a)).val = N_sg m a
  simp +contextual only [s, clip_S, prod_const, card_range, mul_comm (Real.exp _)] at c
  --> c : (∫ Φ ~ ν, (∫ s ~ Φ.law, √s.val) ^ m * Real.exp (-(N_t i * S Φ))) - ∑ x ∈ range 64, H_ts m x * Real.exp (-(N_t i * N_sg m x)) ≤ …
  isplit [H_B, mul_sub_one, neg_sub', sub_neg_eq_add, Real.exp_add, ← mul_assoc, Y]; /-> ⊢ (∫ x ~ ν, (∫ a ~ x.law, √a.val) ^ m * Real.exp (-(N_t i * S x))) * Real.exp (N_t i) ≤ Real.exp (N_t i) * (∑ a ∈ range 64, H_ts m a * Real.exp (-(N_t i * N_sg m a)) + √(4.11 ^ m * ↑m.factorial / (N_c i * N_t i ^ m)) * Real.exp (H_lz m i)) -/ linear_combination (N_t i).exp * c

theorem lap_near (ht : 0 < t) : ∫ Φ ~ ν, Y Φ ^ m * Real.exp (-(t * (S Φ - 1))) ≤ ∑ a ∈ range 64, H_om m a * Real.exp (-(t * (E_A (8 * a) - 1))) := by
  obtain ⟨n0, n1, n2⟩ := tcell_spec t; rw [abs_of_pos ht] at n1 n2; generalize tcell t = c at *
  --> c : ℕ;  n0 : c ≤ 2300;  n1 : E_t c ≤ t;  n2 : c < 2300 → t < E_t (c + 1)
  obtain ⟨hi, θ, F⟩ := ((facts_H_Lap h).1 m hm c (by omega)).resolve_left (by omega)
  --> hi : H_i m c < 109;  θ : H_th m c ≤ 1
  --> F : Real.exp (max (H_th m c * N_t (H_i m c) + (1 - H_th m c) * N_t (H_i m c + 1) - E_t c) 0 * 250000) * (H_th m c * H_B m (H_i m c) + (1 - H_th m c) * H_B m (H_i m c + 1)) ≤ ∑ a ∈ range 64, H_om m a * H_E c a
  refine le_trans ?_ (F.trans ?_) <;> clear F; swap
  --> ⊢ ∑ a ∈ range 64, H_om m a * H_E c a ≤ ∑ a ∈ range 64, H_om m a * Real.exp (-(t * (E_A (8 * a) - 1)))
  · gcongr with a; have := sub_nonneg.2 (one_le_E_A (8 * a)); unfold H_E; split_ifs with l; swap; /-> a : ℕ;  a✝ : a ∈ range 64;  this : 0 ≤ E_A (8 * a) - 1;  l : ¬(c < 2300 ∨ a = 0)  ⊢ 0 ≤ Real.exp (-(t * (E_A (8 * a) - 1))) -/ cont
    --> a : ℕ;  a✝ : a ∈ range 64;  this : 0 ≤ E_A (8 * a) - 1;  l : c < 2300 ∨ a = 0
    --> ⊢ Real.exp (-(E_t (c + 1) * (E_A (8 * a) - 1))) ≤ Real.exp (-(t * (E_A (8 * a) - 1)))
    obtain l | rfl := l; grw [n2 l]; /-> a✝ : 0 ∈ range 64;  this : 0 ≤ E_A (8 * 0) - 1  ⊢ Real.exp (-(E_t (c + 1) * (E_A (8 * 0) - 1))) ≤ Real.exp (-(t * (E_A (8 * 0) - 1))) -/ simp
  --> ⊢ … ≤ Real.exp (max (H_th m c * N_t (H_i m c) + (1 - H_th m c) * N_t (H_i m c + 1) - E_t c) 0 * 250000) * (H_th m c * H_B m (H_i m c) + (1 - H_th m c) * H_B m (H_i m c + 1))
  rw [← sub_nonneg] at θ; grw [← lap_node h hν h2 hm C hN near (by omega), ← lap_node h hν h2 hm C hN near (by omega)]; ipull; imono Φ
  --> θ : 0 ≤ 1 - H_th m c;  Φ : Survey
  --> ⊢ … ≤ … * (H_th m c * (Y Φ ^ m * Real.exp (-(N_t (H_i m c) * (S Φ - 1))))) + Real.exp (max (H_th m c * N_t (H_i m c) + (1 - H_th m c) * N_t (H_i m c + 1) - E_t c) 0 * 250000) * ((1 - H_th m c) * (Y Φ ^ m * Real.exp (-(N_t (H_i m c + 1) * (S Φ - 1)))))
  have v := convexOn_exp.2 (x := -(N_t (H_i m c) * (S Φ - 1))) (y := -(N_t (H_i m c + 1) * (S Φ - 1))) trivial trivial (by cont) θ (add_sub_cancel ..)
  --> v : Real.exp (H_th m c • -(N_t (H_i m c) * (S Φ - 1)) + (1 - H_th m c) • -(N_t (H_i m c + 1) * (S Φ - 1))) ≤ H_th m c • Real.exp (-(N_t (H_i m c) * (S Φ - 1))) + (1 - H_th m c) • Real.exp (-(N_t (H_i m c + 1) * (S Φ - 1)))
  simp only [smul_eq_mul, mul_left_comm _ (Y Φ ^ m), ← mul_add] at v ⊢
  --> v : Real.exp (H_th m c * -(N_t (H_i m c) * (S Φ - 1)) + (1 - H_th m c) * -(N_t (H_i m c + 1) * (S Φ - 1))) ≤ H_th m c * … + (1 - H_th m c) * …
  --> ⊢ … ≤ Y Φ ^ m * (… * (H_th m c * … + (1 - H_th m c) * …))
  grw [← v, ← Real.exp_add, ← show S Φ - 1 ≤ 250000 by linarith [S_le Φ]]; have := sub_nonneg.2 (one_le_S Φ)
  --> this : 0 ≤ S Φ - 1
  --> ⊢ … ≤ Y Φ ^ m * Real.exp (… * (S Φ - 1) + (H_th m c * -(N_t (H_i m c) * (S Φ - 1)) + (1 - H_th m c) * -(N_t (H_i m c + 1) * (S Φ - 1))))
  grw [← le_max_left, ← n1]; ring_nf; /-> ⊢ Y Φ ^ m * Real.exp (E_t c - E_t c * S Φ) ≤ Y Φ ^ m * Real.exp (E_t c - E_t c * S Φ) -/ rfl

theorem ok_near (e : H_mk k = m) (l : m ≤ k) : Ok k 2 (toRep k ν) (NN ν) := by
  refine ⟨symm_toRep, bm_NN, Nr_toRep, by omega, fun _ x hx ↦ ?_, by omega⟩
  --> x✝ : k ≠ 0;  x : ℝ;  hx : x ≥ 0
  --> ⊢ ∫ w ~ av (toRep k ν), bw k w.1.val w.2 * H_I k (x * w.1.val) ≤ ∑ a ∈ range 64, H_tw 2 k a * H_I k (x * (E_A (H_tx 2 k a) / 1.0003))
  have c := CM.cone (cm_I (m - 2) (k - 2) hx); rw [Nat.sub_add_cancel h2, Nat.sub_add_cancel (by omega)] at c; have := c.1.bm
  --> c : Gx.Cone 1 fun s => H_I k (x * s) / √s ^ m;  this : BM fun Φ => H_I k (x * S Φ) / √(S Φ) ^ m
  have s (a) (ha : a ∈ range 64) := clip_val' (one_le_E_A _) ((facts_H_Lap h).2.1 a (mem_range.1 ha))
  --> s : ∀ a ∈ range 64, (clip (E_A (8 * a))).val = E_A (8 * a)
  replace c := c.le (wt (Y · ^ m) ν) (∑ a ∈ range 64, wt (fun _ ↦ H_om m a) (pt (sure (clip (E_A (8 * a)))))) fun t ht ↦ by
    --> t : ℝ;  ht : t > 0
    --> ⊢ ∫ Φ ~ wt (fun x => Y x ^ m) ν, Gx.gen 1 t (S Φ) ≤ ∫ Φ ~ ∑ a ∈ range 64, wt (fun x => H_om m a) (pt (sure (clip (E_A (8 * a))))), Gx.gen 1 t (S Φ)
    have := lap_near h hν h2 hm C hN near ht
    --> this : ∫ Φ ~ ν, Y Φ ^ m * Real.exp (-(t * (S Φ - 1))) ≤ ∑ a ∈ range 64, H_om m a * Real.exp (-(t * (E_A (8 * a) - 1)))
    isplit [mul_sub_one, neg_sub', sub_neg_eq_add, Real.exp_add, ← mul_assoc, ← sum_mul, mul_le_mul_iff_left₀] at this
    --> this : ∫ x ~ ν, Y x ^ m * Real.exp (-(t * S x)) ≤ ∑ i ∈ range 64, H_om m i * Real.exp (-(t * E_A (8 * i)))
    ipush [Gx.gen, if_true]; /-> ⊢ ∫ x ~ ν, Y x ^ m * Real.exp (-(t * S x)) ≤ ∑ x ∈ range 64, H_om m x * Real.exp (-(t * S (sure (clip (E_A (8 * x)))))) -/ simpa +contextual only [S_sure, s]
  --> c : ∫ Φ ~ wt (fun x => Y x ^ m) ν, H_I k (x * S Φ) / √(S Φ) ^ m ≤ ∫ Φ ~ ∑ a ∈ range 64, wt (fun x => H_om m a) (pt (sure (clip (E_A (8 * a))))), H_I k (x * S Φ) / √(S Φ) ^ m
  ipush at c; simp +contextual only [S_sure, s] at c
  --> c : ∫ x_1 ~ ν, Y x_1 ^ m * (H_I k (x * S x_1) / √(S x_1) ^ m) ≤ ∑ x_1 ∈ range 64, H_om m x_1 * (H_I k (x * E_A (8 * x_1)) / √(E_A (8 * x_1)) ^ m)
  rw [av_toRep fun s ↦ H_I k (x * s)]; refine le_trans ?_ (c.trans (sum_le_sum fun a _ ↦ ?_))
  --> ⊢ ∫ Φ ~ ν, bb Φ ^ k * H_I k (x * S Φ) ≤ ∫ x_1 ~ ν, Y x_1 ^ m * (H_I k (x * S x_1) / √(S x_1) ^ m)
  · imono Φ; grw [pow_le_pow_of_le_one (by cont) (bb_le Φ) l, bb]; /-> Φ : Survey  ⊢ (Y Φ / √(S Φ)) ^ m * H_I k (x * S Φ) ≤ Y Φ ^ m * (H_I k (x * S Φ) / √(S Φ) ^ m) -/ linear_combination
  --> a : ℕ;  x✝ : a ∈ range 64  ⊢ H_om m a * (H_I k (x * E_A (8 * a)) / √(E_A (8 * a)) ^ m) ≤ …
  rw [H_tw, H_tx, if_neg (by omega), if_neg (by omega), if_neg (by omega), if_neg (by omega), e]; grw [div_le_self (b := 1.0003) (by cont) (by cont)]; /-> ⊢ … ≤ H_om m a / √(E_A (8 * a)) ^ m * H_I k (x * E_A (8 * a)) -/ linear_combination

end AP.Hx
end
end

section -- T.Lev
/-! Inequalities between inner products, proved pointwise. -/

open MeasureTheory Finset Numerics

noncomputable section

namespace AP.Tx
open Nx

variable {n k i : ℕ} {c f g w : ℕ → ℝ} {a t x m l R r : ℝ} {W b : ℕ → ℕ → ℝ} {F F' F'' : Fock} {A B : Vec}
@[fun_prop] theorem bv_add {X} [MeasurableSpace X] {u : X → Pt} (a : BM fun x ↦ A i (u x)) (b : BM fun x ↦ B i (u x)) : BM fun x ↦ (A + B) i (u x) := a.add b
@[fun_prop] theorem bv_sub {X} [MeasurableSpace X] {u : X → Pt} (a : BM fun x ↦ A i (u x)) (b : BM fun x ↦ B i (u x)) : BM fun x ↦ (A - B) i (u x) := a.sub b
@[fun_prop] theorem bv_smul {X} [MeasurableSpace X] {u : X → Pt} (a : BM fun x ↦ A i (u x)) : BM fun x ↦ (t • A) i (u x) := (BM.const t).mul a

def ws (n : ℕ) (c f : ℕ → ℝ) : ℝ := ∑ i ∈ range n, c i * f i
theorem ws_add : ws n c f + ws n c g = ws n c fun i ↦ f i + g i := by simp only [ws, mul_add, sum_add_distrib]
theorem ws_sub : ws n c f - ws n c g = ws n c fun i ↦ f i - g i := by simp only [ws, mul_sub, sum_sub_distrib]
theorem mul_ws : a * ws n c f = ws n c fun i ↦ a * f i := by simp only [ws, mul_sum, mul_left_comm]
theorem sum_ws {f : ℕ → ℕ → ℝ} : ∑ a ∈ range k, ws n c (f a) = ws n c fun i ↦ ∑ a ∈ range k, f a i := by simp only [ws, mul_sum]; /-> ⊢ ∑ a ∈ range k, ∑ i ∈ range n, c i * f a i = ∑ x ∈ range n, ∑ i ∈ range k, c x * f i x -/ exact sum_comm
theorem ws_mono (h : ∀ i < n, f i ≤ g i) (h0 : ∀ i, 0 ≤ c i := by cont) : ws n c f ≤ ws n c g :=
  sum_le_sum fun i a ↦ mul_le_mul_of_nonneg_left (h i (mem_range.1 a)) (h0 i)
theorem ws_congr (h : ∀ i < n, f i = g i) : ws n c f = ws n c g := sum_congr rfl fun i a ↦ by rw [h i (mem_range.1 a)]
theorem ip_ws : ip W F F' = ws 110 N_c fun i ↦ ipv (N_t i) (W i) (F i) (F' i) := by simp only [ip, ipv, ws, mul_sum, mul_assoc]
theorem ipv_ws : ipv t w A B = ws 61 (t ^ ·) fun j ↦ ∫ x ~ Γ j, w j * (A j x * B j x) := by simp only [ipv, ws, int_const_mul, mul_assoc]

scoped macro "pis" : tactic => `(tactic| try simp only [Pi.add_apply, Pi.sub_apply, Pi.smul_apply, Pi.one_apply, Pi.zero_apply, Finset.sum_apply, smul_eq_mul, one_mul])
set_option hygiene false in
scoped macro "levels" : tactic => `(tactic| (ipull [ipv_ws, ws_add, ws_sub, mul_ws, sum_ws]; (first | refine ws_mono fun j hj ↦ int_mono fun x ↦ ?_ | refine ws_congr fun j hj ↦ int_congr fun x ↦ ?_); pis))
set_option hygiene false in
scoped macro "rates" : tactic => `(tactic| (simp only [ip_ws, ws_add, ws_sub, mul_ws, sum_ws]; first | refine ws_mono fun i hi ↦ ?_ | refine ws_congr fun i hi ↦ ?_))
scoped macro "sums" l:(Lean.Parser.Tactic.location)? : tactic => `(tactic| simp only [sum_add_distrib, sum_sub_distrib, ← mul_sum, ← sum_mul] $(l)?)

theorem amgm (m a x : ℝ) (h : 0 < m := by cont) : 2 * (a * x) ≤ a ^ 2 / m + m * x ^ 2 := by field_simp; /-> ⊢ 2 * a * x * m ≤ a ^ 2 + x ^ 2 * m ^ 2 -/ linear_combination sq_nonneg (a - m * x)

theorem cs {a b c : ℝ} (h : ∀ y, 2 * y * b ≤ a + y ^ 2 * c) : b ^ 2 ≤ a * c := by
  have := @discrim_le_zero ℝ _ _ _ c (-2 * b) a fun y ↦ by linear_combination h y
  --> this : discrim c (-2 * b) a ≤ 0
  rw [discrim] at this; /-> this : (-2 * b) ^ 2 - 4 * c * a ≤ 0 -/ linear_combination this / 4

end AP.Tx
end
end

section -- H.Sector
/-! Sectors `k ≥ 2`. -/

open MeasureTheory Finset Numerics

noncomputable section
set_option maxHeartbeats 400000

namespace AP.Hx
open Ex Nx

variable {k : ℕ} {m n : Rep} {ω : Law Act} {N M : Fock} {θ G G' g d e L : ℝ}

theorem Mr_top (i j) (h : k < j) : Mr k ω m n i j = 0 := by ext; /-> x✝ : Pt  ⊢ Mr k ω m n i j x✝ = 0 x✝ -/ simp [Mr_eq, pwr, h.not_ge]

theorem ip_dual (k) {W} (h : nrm W⁻¹ M ≤ e) (N) (top : ∀ i j, k < j → M i j = 0 := by simp +contextual [Mr_top]) (u := N_lw k) (w : W = Wu u k := by rfl) (_ : BF M ∧ BF N := by cont) :
    |ip 1 M N| ≤ e * nrm W N := by
  grw [← h, w]; /-> ⊢ |ip 1 M N| ≤ nrm (Wu u k)⁻¹ M * nrm (Wu u k) N -/ exact ip_cs _ _ (fun i _ j _ ↦ (le_or_gt j k).imp (fun l ↦ by isimp [Pi.inv_apply, Wu, if_pos l, inv_mul_cancel₀]; simp) (top i j)) (by simp only [Pi.inv_apply]; /-> ⊢ (∀ (i j : ℕ), BM (M i j)) ∧ (∀ (i j : ℕ), BM (N i j)) ∧ (∀ (i j : ℕ), 0 ≤ (Wu u k i j)⁻¹) ∧ ∀ (i j : ℕ), 0 ≤ Wu u k i j -/ cont)

theorem Cert2.dual (C : Cert2 k N M n) (top : ∀ i j, k < j → M i j = 0) (F) (b : BF N ∧ BF M ∧ BF F := by cont) :
    |ip 1 (Mr k (acts N_y) n n - M) (F - Nr n)| ≤ N_cert k 7 * nrm (N_W k) (F - N) + H_X k * N_cert k 6 := by
  have ⟨_, _, _⟩ := b; have t (i j) (l : k < j) : (Mr k (acts N_y) n n - M) i j = 0 := by simp [Mr_top, top, l]
  --> left✝¹ : ∀ (i j : ℕ), BM (N i j);  left✝ : ∀ (i j : ℕ), BM (M i j);  right✝ : ∀ (i j : ℕ), BM (F i j)
  grw [← sub_sub_sub_cancel_right F _ N, ip_sub, abs_sub, ip_dual k C.R (F - N) t, H_X, min_mul_of_nonneg _ _ (C.r.trans' (by cont))]; gcongr
  --> ⊢ |ip 1 (Mr k (acts N_y) n n - M) (Nr n - N)| ≤ min (N_cert k 7 * N_cert k 6) (N_cert k (if 4 ≤ k then 9 else 7) * N_cert k 6)
  have a {u c} (r : nrm (Wu u k) (Nr n - N) ≤ N_cert k 6) (R : nrm (Wu u k)⁻¹ _ ≤ c) := (ip_dual k R (Nr n - N) t u).trans (mul_le_mul_of_nonneg_left r (R.trans' (by cont)))
  --> a : ∀ {u : ℕ → ℝ} {c : ℝ}, nrm (Wu u k) (Nr n - N) ≤ N_cert k 6 → nrm (Wu u k)⁻¹ (Mr k (acts N_y) n n - M) ≤ c → |ip 1 (Mr k (acts N_y) n n - M) (Nr n - N)| ≤ c * N_cert k 6
  refine le_min (a C.r C.R) ?_; split; obtain ⟨u, r, R⟩ := C.x ‹_›; /-> h✝ : 4 ≤ k;  u : ℕ → ℝ;  r : nrm (Wu u k) (Nr n - N) ≤ N_cert k 6;  R : nrm (Wu u k)⁻¹ (Mr k (acts N_y) n n - M) ≤ N_cert k 9  ⊢ |ip 1 (Mr k (acts N_y) n n - M) (Nr n - N)| ≤ N_cert k 9 * N_cert k 6 -/ exacts [a r R, a C.r C.R]

theorem shift_le (h : |θ| ≤ 1e-5) (a : |(1 + θ) * G' - G - θ * g| ≤ L * θ ^ 2) (b : |g - G - d| ≤ e) : G + θ * d - G' ≤ 1.001 * (L * θ ^ 2 + |θ| * e + θ ^ 2 * |d|) := by
  have : 1 ≤ 1.001 * |1 + θ| := by grind
  grw [← a, ← b, ← abs_sq θ, ← abs_mul, ← abs_mul, ← abs_add_le, ← abs_sub, show _ - θ ^ 2 * d = (1 + θ) * -(G + θ * d - G') by ring, abs_mul, ← mul_assoc, ← this]
  --> ⊢ G + θ * d - G' ≤ 1 * |(-(G + θ * d - G'))|
  grind

theorem three (c : ℝ) (A B : Fock) (_ : 0 < c := by cont) : √(ip (N_W k) A A + e ^ 2) * nrm (N_W k) B ≤ (c * (ip (N_W k) A A + e ^ 2) + ip (N_W k) B B / c) / 2 := by
  grw [le_div_iff₀' two_pos, mul_comm √_, Tx.amgm c, nrm_sq, Real.sq_sqrt (by cont), add_comm]

theorem classes {M : ℕ → Fock} (h : Facts) (h2 : 2 ≤ k) (hk : k < 61) (C : ∀ k, 2 ≤ k → k < 61 → ∃ n, Cert2 k N (M k) n) (hN : BF N) {ν} (hν : Good ν) :
    ∃ s < 3, Ok k s (toRep k ν) (NN ν) ∧ 2 * H_lam s k + H_lam 1 k ≤ 3 ∧ H_L s k ≤ 1 ∧ ∀ o < 2, ∀ x ≥ 0, ∀ y, x ^ 2 + H_s k * nrm (H_Wr (H_mk k)) (NN ν - N) ^ 2 ≤ y →      1.001 * ((x + H_r s k) ^ 2 * (H_lam s k / 2 + H_lam 1 k + (H_lam s k - H_lam 1 k) ^ 2 / 4) + H_k s k 1 + (H_ex s k 3 + 3 * H_ex s k 2 * (x + H_r s k))) ≤ 1.5 * y + 3 * H_k o k 4 * x + H_Ao o 2 k ∧
      (H_lam s k + H_lam 1 k) / 2 * (x + H_r s k) ≤ x + 3e-8 := by
  obtain ⟨L, m₁, m₂, m₃⟩ := ((facts_H_Lam h).1 k hk).resolve_left (by omega)
  --> L : ∀ s < 3, H_L s k < 1 ∧ 2 * H_lam s k + H_lam 1 k ≤ 3;  m₁ : 1 < H_mk k;  m₂ : H_mk k < 8
  --> m₃ : H_mk k ≤ k
  obtain ⟨s, hs, a, c⟩ : ∃ s < 3, Ok k s (toRep k ν) (NN ν) ∧ ∀ o < 2, H_Ao o s k - H_Ao o 2 k ≤ 1.5 * H_s k * nrm (H_Wr (H_mk k)) (NN ν - N) ^ 2 := by
    obtain c | c := le_total (nrm (H_Wr (H_mk k)) (NN ν - N)) 1
    --> c : nrm (H_Wr (H_mk k)) (NN ν - N) ≤ 1
    · obtain ⟨n, C⟩ := C _ m₁ (by omega); /-> n : Nx.Rep;  C : Cert2 (H_mk k) N (M (H_mk k)) n -/ exact ⟨2, by omega, ok_near h hν m₁ m₂ C hN c rfl m₃, by simp only [sub_self]; /-> ⊢ ∀ o < 2, 0 ≤ 1.5 * H_s k * nrm (H_Wr (H_mk k)) (NN ν - N) ^ 2 -/ cont⟩
    --> c : 1 ≤ nrm (H_Wr (H_mk k)) (NN ν - N)
    refine ⟨0, by omega, ok_good h hν k 0, fun o ho ↦ ?_⟩
    --> o : ℕ;  ho : o < 2  ⊢ H_Ao o 0 k - H_Ao o 2 k ≤ 1.5 * H_s k * nrm (H_Wr (H_mk k)) (NN ν - N) ^ 2
    grw [← c, ← show H_so o k ≤ H_s k by interval_cases o <;> simp [H_s], H_so, max_eq_left h2, ← le_abs_self]; /-> ⊢ H_Ao o 0 k - H_Ao o 2 k ≤ 1.5 * ((H_Ao o 0 k - H_Ao o 2 k) / 1.5) * 1 ^ 2 -/ linear_combination
  obtain ⟨L, l⟩ := L s hs
  --> L : H_L s k < 1;  l : 2 * H_lam s k + H_lam 1 k ≤ 3
  refine ⟨s, hs, a, l, L.le, fun o ho x x0 y e ↦ ?_⟩; have r := ((facts_H_Out h).2.1 k hk s hs).resolve_left (by omega)
  --> o : ℕ;  ho : o < 2;  x : ℝ;  x0 : x ≥ 0;  y : ℝ
  --> e : x ^ 2 + H_s k * nrm (H_Wr (H_mk k)) (NN ν - N) ^ 2 ≤ y
  --> r : (H_lam s k + H_lam 1 k) / 2 * H_r s k ≤ 3e-8
  have a := Tx.amgm _ (H_rho s k - H_k o k 4) x (sub_pos.2 L)
  --> a : 2 * ((H_rho s k - H_k o k 4) * x) ≤ (H_rho s k - H_k o k 4) ^ 2 / (1 - H_L s k) + (1 - H_L s k) * x ^ 2
  exact ⟨by linear_combination 1.5 * (e + a - (x + H_r s k) ^ 2 * H_L.eq_1 s k) + c o ho - H_Ao.eq_1 o s k - 3 * x * H_rho.eq_1 s k - H_A.eq_1 s k,
    by lin r + x * (l / 6 + (L.le - H_L.eq_1 s k) / 2.002 + sq_nonneg (H_lam s k - H_lam 1 k) / 12)⟩

theorem sector {M : ℕ → Fock} (h : Facts) (h2 : 2 ≤ k) (hk : k < 61) (C : ∀ k, 2 ≤ k → k < 61 → ∃ n, Cert2 k N (M k) n) (hN : BF N) (hM : BF (M k))
    (top : ∀ i j, k < j → M k i j = 0) : Sector k (H_e 1) (H_WT k) N (M k) (H_c k) := by
  refine (fun f : ∀ ν, Good ν → (∀ θ, |θ| ≤ (1e-5 : ℝ) → |θ| ≤ H_e 1 → _) ∧ _ ↦ ⟨fun θ a c ν b ↦ (f ν b).1 θ a c, fun ν b ↦ (f ν b).2⟩) fun ν hν ↦ ?_
  --> ν : Law Survey;  hν : Good ν  ⊢ (long)
  obtain ⟨y, hy⟩ : ∃ y, y = nrm (H_WT k) (NN ν - N) := ⟨_, rfl⟩
  have w (F) : nrm (H_WT k) F ^ 2 = nrm (N_W k) F ^ 2 + 2 * H_s k * nrm (H_Wr (H_mk k)) F ^ 2 := by rw [nrm_sq, nrm_sq, nrm_sq, ← ipW_smul, ← ipW_add]; /-> ⊢ ip (H_WT k) F F = ip (N_W k + (2 * H_s k) • H_Wr (H_mk k)) F F -/ rfl
  have w' (F) : nrm (N_W k) F ≤ nrm (H_WT k) F := le_of_sq_le_sq (w F ▸ le_add_of_nonneg_right (by cont)) (by cont)
  obtain ⟨x, hx⟩ : ∃ x, nrm (N_W k) (NN ν - N) = x := ⟨_, rfl⟩
  have xy : x ≤ y := hx ▸ hy ▸ w' _
  obtain ⟨s, hs, a₀, l, L, A'⟩ := classes h h2 hk C hN hν
  --> s : ℕ;  hs : s < 3;  a₀ : Ok k s (toRep k ν) (NN ν);  l : 2 * H_lam s k + H_lam 1 k ≤ 3
  --> L : H_L s k ≤ 1
  --> A' : ∀ o < 2, ∀ x ≥ 0, ∀ (y : ℝ), x ^ 2 + H_s k * nrm (H_Wr (H_mk k)) (NN ν - N) ^ 2 ≤ y → 1.001 * ((x + H_r s k) ^ 2 * (H_lam s k / 2 + H_lam 1 k + (H_lam s k - H_lam 1 k) ^ 2 / 4) + H_k s k 1 + (H_ex s k 3 + 3 * H_ex s k 2 * (x + H_r s k))) ≤ 1.5 * y + 3 * H_k o k 4 * x + H_Ao o 2 k ∧ (H_lam s k + H_lam 1 k) / 2 * (x + H_r s k) ≤ x + 3e-8
  --> ⊢ (long)
  replace C := C k h2 hk; generalize M k = M at C hM top ⊢; obtain ⟨n, C⟩ := C; have X (F) (_ : BF F) := C.dual top F; obtain ⟨C, a₁, -⟩ := C; replace a₁ := ok_cert h h2 hk C a₁
  --> M : Fock;  hM : ∀ (i j : ℕ), BM (M i j);  top : ∀ (i j : ℕ), k < j → M i j = 0;  n : Nx.Rep
  --> X : ∀ (F : Fock), (∀ (i j : ℕ), BM (F i j)) → |ip 1 (Mr k (acts N_y) n n - M) (F - Nr n)| ≤ N_cert k 7 * nrm (N_W k) (F - N) + H_X k * N_cert k 6
  --> C : Cert k N M n (N_sg k) (N_tau k) (N_cert k)
  --> sgn✝ : 4 ≤ k → ∀ (f : Act → ℝ), BM f → (sd n fun z => f z.1 * roots k z) = ∑ a ∈ range 64, H_ts k a * f (clip (N_sg k a))
  --> a₁ : Ok k 1 n (Nr n)  ⊢ (long)
  obtain ⟨-, -, F2, F3⟩ := (facts_H_Num h).2.2.2.2.1 k hk s hs
  --> F2 : 20 * (H_Mp s s k + H_Mp s 1 k + H_Mp 1 1 k) ≤ 3 * H_k s k 2
  --> F3 : 400 * N_y * H_b s k ^ 3 / 2 ^ k ≤ H_k s k 3  ⊢ (long)
  have x0 : 0 ≤ x := hx ▸ by cont
  have y0 := x0.trans xy; have ⟨A, B⟩ := A' 0 two_pos x x0 (y ^ 2) (by grw [hy, w, hx, ← (one_le_two : (1 : ℝ) ≤ 2), one_mul])
  --> y0 : 0 ≤ y
  --> A : 1.001 * ((x + H_r s k) ^ 2 * (H_lam s k / 2 + H_lam 1 k + (H_lam s k - H_lam 1 k) ^ 2 / 4) + H_k s k 1 + (H_ex s k 3 + 3 * H_ex s k 2 * (x + H_r s k))) ≤ 1.5 * y ^ 2 + 3 * H_k 0 k 4 * x + H_Ao 0 2 k
  --> B : (H_lam s k + H_lam 1 k) / 2 * (x + H_r s k) ≤ x + 3e-8  ⊢ (long)
  have r0 : 0 ≤ N_cert k 6 := C.r.trans' (by cont); have R0 : 0 ≤ N_cert k 7 := C.R.trans' (by cont); have : 0 ≤ N_cert k 8 := C.m.trans' (by cont)
  have z : nrm (N_W k) (NN ν - Nr n) ≤ x + N_cert k 6 := by grw [nrm_tri N, hx, nrm_comm, C.r]
  have r : N_cert k 6 ≤ H_r s k := Real.le_sqrt_of_sq_le (le_add_of_nonneg_right (by cont))
  have q {X x} (z : nrm (N_W k) X ≤ x + N_cert k 6) (_ : 0 ≤ x) : nrm (N_W k) X ^ 2 + H_k s k 0 ^ 2 ≤ (x + H_r s k) ^ 2 := by
    grw [z, add_sq x (H_r ..), show H_r s k ^ 2 = _ from Real.sq_sqrt (by cont)]; /-> ⊢ (x + N_cert k 6) ^ 2 + H_k s k 0 ^ 2 ≤ x ^ 2 + 2 * x * H_r s k + (N_cert k 6 ^ 2 + H_k s k 0 ^ 2) -/ linear_combination 2 * x * r
  have E₀ := dual h hk hs a₀ a₁ h2 a₀; have E₁ := dual h hk hs a₀ a₁ h2 a₁; rw [Mr_comm] at E₁
  --> E₀ : nrm (N_W k)⁻¹ (Mr k (acts N_y) (toRep k ν) (toRep k ν) - Mr k (acts N_y) (toRep k ν) n) ≤ H_lam s k / 2 * √(ip (N_W k) (NN ν - Nr n) (NN ν - Nr n) + H_k s k 0 ^ 2)
  --> E₁ : nrm (N_W k)⁻¹ (Mr k (acts N_y) (toRep k ν) n - Mr k (acts N_y) n n) ≤ H_lam 1 k / 2 * √(ip (N_W k) (NN ν - Nr n) (NN ν - Nr n) + H_k s k 0 ^ 2)
  --> ⊢ (long)
  have ⟨D₀, D₁⟩ := And.intro E₀ E₁; grw [← nrm_sq, q z x0, Real.sqrt_sq (by cont)] at D₀ D₁
  --> D₀ : nrm (N_W k)⁻¹ (Mr k (acts N_y) (toRep k ν) (toRep k ν) - Mr k (acts N_y) (toRep k ν) n) ≤ H_lam s k / 2 * (x + H_r s k)
  --> D₁ : nrm (N_W k)⁻¹ (Mr k (acts N_y) (toRep k ν) n - Mr k (acts N_y) n n) ≤ H_lam 1 k / 2 * (x + H_r s k)
  --> ⊢ (long)
  generalize hQ : (x + _) ^ 2 * _ = Q at A; grw [mul_le_mul_of_nonneg_left xy (by cont)] at A; have Q0 : 0 ≤ Q := hQ ▸ by cont
  --> Q : ℝ;  hQ : (x + H_r s k) ^ 2 * (H_lam s k / 2 + H_lam 1 k + (H_lam s k - H_lam 1 k) ^ 2 / 4) = Q
  --> A : 1.001 * (Q + H_k s k 1 + …) ≤ 1.5 * y ^ 2 + 3 * H_k 0 k 4 * y + H_Ao 0 2 k  ⊢ (long)
  have K : |ip 1 (Mr k (acts N_y) (toRep k ν) (toRep k ν) + Mr k (acts N_y) (toRep k ν) n + Mr k (acts N_y) n n) (NN ν - Nr n) - 3 * ip 1 M (NN ν - Nr n)| ≤
      Q + 3 * (N_cert k 7 * y + H_X k * N_cert k 6) := by
    have a := ip_dual k D₀ (NN ν - Nr n); have b := ip_dual k D₁ (NN ν - Nr n); have c := X (NN ν) (by cont)
    --> a : |ip 1 (Mr k (acts N_y) (toRep k ν) (toRep k ν) - Mr k (acts N_y) (toRep k ν) n) (NN ν - Nr n)| ≤ H_lam s k / 2 * (x + H_r s k) * nrm (N_W k) (NN ν - Nr n)
    --> b : |ip 1 (Mr k (acts N_y) (toRep k ν) n - Mr k (acts N_y) n n) (NN ν - Nr n)| ≤ H_lam 1 k / 2 * (x + H_r s k) * nrm (N_W k) (NN ν - Nr n)
    --> c : |ip 1 (Mr k (acts N_y) n n - M) (NN ν - Nr n)| ≤ N_cert k 7 * nrm (N_W k) (NN ν - N) + H_X k * N_cert k 6
    grw [z, r] at a b; grw [hx, xy] at c
    --> a : … ≤ H_lam s k / 2 * (x + H_r s k) * (x + H_r s k)
    --> b : … ≤ H_lam 1 k / 2 * (x + H_r s k) * (x + H_r s k)
    --> c : |ip 1 (Mr k (acts N_y) n n - M) (NN ν - Nr n)| ≤ N_cert k 7 * y + H_X k * N_cert k 6
    replace hQ := hQ.le; grw [← sq_nonneg (_ - _)] at hQ
    --> hQ : (x + H_r s k) ^ 2 * (H_lam s k / 2 + H_lam 1 k + 0 / 4) ≤ Q
    isimp [add_ip, sub_ip, abs_le] at a b c ⊢; exact ⟨by linear_combination a.1 + 2 * b.1 + 3 * c.1 + hQ, by linear_combination a.2 + 2 * b.2 + 3 * c.2 + hQ⟩
  have c := cubic h hk hs a₀ a₁ (@tot_acts N_y).le; have G := C.G; have p := C.pair
  --> c : |Gr k (acts N_y) (toRep k ν) (toRep k ν) (toRep k ν) - Gr k (acts N_y) n n n + ip 1 (Mr k (acts N_y) (toRep k ν) (toRep k ν) + Mr k (acts N_y) (toRep k ν) n + Mr k (acts N_y) n n) (NN ν - Nr n)| ≤ 20 / 20 * H_k s k 1
  --> G : |Gr k (acts N_y) n n n - N_cert k 0| ≤ N_cert k 1;  p : |ip 1 M (Nr n) - N_cert k 4| ≤ N_cert k 5
  --> ⊢ (long)
  have e : ωθ 0 = acts N_y := by simp [ωθ]
  simp only [Gs, Ms, forall_eq, ← hy, if_neg (by omega : k ≠ 1), sum_singleton, e, Alo, H_c, Nat.reduceEqDiff, Nat.reduceMod, Nat.reduceDiv, Nat.reduceSub, show 1 < k from h2, if_true, if_false]
  refine ⟨fun θ hθ th ↦ ?_, fun F _ ↦ ⟨?_, ?_⟩⟩
  --> θ : ℝ;  hθ : |θ| ≤ 1e-5;  th : |θ| ≤ H_e 1  ⊢ (long)
  · have a := Gr_shift (θ := θ) (by omega) (toRep k ν) rfl
    --> a : |(1 + θ) * Gr k (ωθ θ) (toRep k ν) (toRep k ν) (toRep k ν) - Gr k (acts N_y) (toRep k ν) (toRep k ν) (toRep k ν) - θ * (20 * Gr k (pt (clip (Real.exp (N_y * 20)))) (toRep k ν) (toRep k ν) (toRep k ν))| ≤ 400 * N_y * (β k (toRep k ν) ^ 3 / 2 ^ k) * θ ^ 2
    --> ⊢ (long)
    grw [a₀.β_le, ← mul_div_assoc, F3] at a; have g := C.g
    --> a : … ≤ H_k s k 3 * θ ^ 2
    --> g : |Gr k (pt (clip (Real.exp (N_y * 20)))) n n n - N_cert k 2| ≤ N_cert k 3  ⊢ (long)
    have P {o o' b b' N N'} (a : Ok k o b N) (a' : Ok k o' b' N') (l : o' < 3 := by omega) := ip_dual k (M_crude h hk (by omega) a a' l) (NN ν - Nr n)
    --> P : ∀ {o o' : ℕ} {b b' : Nx.Rep} {N N' : Fock}, Ok k o b N → Ok k o' b' N' → autoParam (o' < 3) sector._auto_1_13 → |ip 1 (Mr k (pt (clip (Real.exp (N_y * 20)))) b b') (NN ν - Nr n)| ≤ H_Mp o o' k * nrm (N_W k) (NN ν - Nr n)
    --> ⊢ (long)
    generalize clip _ = l at a g P
    --> l : Act;  a : |… - θ * (20 * Gr k (pt l) (toRep k ν) (toRep k ν) (toRep k ν))| ≤ H_k s k 3 * θ ^ 2
    --> g : |Gr k (pt l) n n n - N_cert k 2| ≤ N_cert k 3
    --> P : ∀ {o o' : ℕ} {b b' : Nx.Rep} {N N' : Fock}, Ok k o b N → Ok k o' b' N' → … → |ip 1 (Mr k (pt l) b b') (NN ν - Nr n)| ≤ …
    --> ⊢ (long)
    have b := shift_le (d := 20 * N_cert k 2 - N_cert k 0) (e := 20 * N_cert k 3 + N_cert k 1 + 2 * H_k s k 1 + (3 * H_k s k 2 + 3 * N_cert k 8) * nrm (N_W k) (NN ν - Nr n) +
        (Q + 3 * N_cert k 7 * (y + N_cert k 6))) hθ a <| by
      --> ⊢ |20 * Gr k (pt l) (toRep k ν) (toRep k ν) (toRep k ν) - Gr k (acts N_y) (toRep k ν) (toRep k ν) (toRep k ν) - (20 * N_cert k 2 - N_cert k 0)| ≤ 20 * N_cert k 3 + N_cert k 1 + 2 * H_k s k 1 + (3 * H_k s k 2 + 3 * N_cert k 8) * nrm (N_W k) (NN ν - Nr n) + (Q + 3 * N_cert k 7 * (y + N_cert k 6))
      have d := cubic h hk hs a₀ a₁ (tot_prob (pt l)).le; isimp [add_ip] at d; grw [H_X, min_le_left] at K
      --> K : … ≤ Q + 3 * (N_cert k 7 * y + N_cert k 7 * N_cert k 6)
      --> d : |Gr k (pt l) (toRep k ν) (toRep k ν) (toRep k ν) - Gr k (pt l) n n n + (ip 1 (Mr k (pt l) (toRep k ν) (toRep k ν)) (NN ν - Nr n) + ip 1 (Mr k (pt l) (toRep k ν) n) (NN ν - Nr n) + ip 1 (Mr k (pt l) n n) (NN ν - Nr n))| ≤ 1 / 20 * H_k s k 1
      grw [← F2, abs_le]; constructor <;> linarith only [abs_le.1 (P a₀ a₀), abs_le.1 (P a₀ a₁), abs_le.1 (P a₁ a₁), abs_le.1 K, abs_le.1 c, abs_le.1 d, abs_le.1 G, abs_le.1 g,
        abs_le.1 (ip_dual k C.m (NN ν - Nr n) top)]
    --> b : Gr k (acts N_y) (toRep k ν) (toRep k ν) (toRep k ν) + θ * (20 * N_cert k 2 - N_cert k 0) - Gr k (ωθ θ) (toRep k ν) (toRep k ν) (toRep k ν) ≤ 1.001 * (H_k s k 3 * θ ^ 2 + |θ| * (20 * N_cert k 3 + N_cert k 1 + 2 * H_k s k 1 + (3 * H_k s k 2 + 3 * N_cert k 8) * nrm (N_W k) (NN ν - Nr n) + (Q + 3 * N_cert k 7 * (y + N_cert k 6))) + θ ^ 2 * |20 * N_cert k 2 - N_cert k 0|)
    --> ⊢ (long)
    have ex (e : ℕ) : |θ| ^ (e - 1) * (H_k s k e - H_k 2 k e) ≤ H_ex s k e := by grw [H_ex, ← le_abs_self (H_e 1), ← th, ← le_abs_self (_ - _)]
    have z' := z; grw [r] at z'; grw [xy] at z; isimp [ip_sub, abs_le] at K c G p
    --> z : nrm (N_W k) (NN ν - Nr n) ≤ y + N_cert k 6;  z' : nrm (N_W k) (NN ν - Nr n) ≤ x + H_r s k
    --> G : -N_cert k 1 ≤ Gr k (acts N_y) n n n - N_cert k 0 ∧ Gr k (acts N_y) n n n - N_cert k 0 ≤ N_cert k 1
    --> p : -N_cert k 5 ≤ ip 1 M (Nr n) - N_cert k 4 ∧ ip 1 M (Nr n) - N_cert k 4 ≤ N_cert k 5  ⊢ (long)
    linear_combination 1.001 * (ex 3 - (H_k s k 3 - H_k 2 k 3) * sq_abs θ + 3 * (nrm (N_W k) (NN ν - Nr n) * ex 2 + H_ex s k 2 * z' + |θ| * (H_k 2 k 2 + N_cert k 8) * z)) + b + K.2 + c.1 + G.1 + 3 * p.1 + A + (Q + 2 * H_k s k 1) * (by linarith only [hθ] : 1.001 * |θ| ≤ 0.0005) + Q0 / 2000
  --> F : Fock;  x✝ : ∀ (i j : ℕ), BM (F i j)
  --> ⊢ Gr k (acts N_y) (toRep k ν) (toRep k ν) (toRep k ν) + 3 * ip 1 (Mr k (acts N_y) (toRep k ν) (toRep k ν)) (NN ν - F) + 3 * ip 1 M F ≤ N_cert k 0 + 3 * N_cert k 4 + (N_cert k 1 + 3 * N_cert k 5 + 3 * H_X k * N_cert k 6 + H_Ao 1 2 k) + 3 * (N_cert k 7 + H_k 1 k 4) * nrm (H_WT k) (F - N) + 1.5 * (ip ((fun x x_1 => 1.42) * H_WT k) (NN ν - F) (NN ν - F) + 1 * nrm (H_WT k) (F - N) ^ 2)
  · have a := ip_dual k E₀ (NN ν - F + (NN ν - F) - (F - Nr n)); have b := ip_dual k E₁ (Nr n - F + (Nr n - F) - (F - NN ν))
    --> a : |ip 1 (Mr k (acts N_y) (toRep k ν) (toRep k ν) - Mr k (acts N_y) (toRep k ν) n) (NN ν - F + (NN ν - F) - (F - Nr n))| ≤ H_lam s k / 2 * √(ip (N_W k) (NN ν - Nr n) (NN ν - Nr n) + H_k s k 0 ^ 2) * nrm (N_W k) (NN ν - F + (NN ν - F) - (F - Nr n))
    --> b : |ip 1 (Mr k (acts N_y) (toRep k ν) n - Mr k (acts N_y) n n) (Nr n - F + (Nr n - F) - (F - NN ν))| ≤ H_lam 1 k / 2 * √(ip (N_W k) (NN ν - Nr n) (NN ν - Nr n) + H_k s k 0 ^ 2) * nrm (N_W k) (Nr n - F + (Nr n - F) - (F - NN ν))
    have d := X F (by cont)
    --> d : |ip 1 (Mr k (acts N_y) n n - M) (F - Nr n)| ≤ N_cert k 7 * nrm (N_W k) (F - N) + H_X k * N_cert k 6
    have z : nrm (N_W k) (F - Nr n) ≤ nrm (N_W k) (F - N) + N_cert k 6 := by grw [nrm_tri N, @nrm_comm _ N, C.r]
    grw [mul_assoc, three 1 _ _] at a; grw [mul_assoc, three 2 _ _] at b
    --> a : … ≤ H_lam s k / 2 * ((1 * … + ip (N_W k) … (NN ν - F + (NN ν - F) - (F - Nr n)) / 1) / 2)
    --> b : … ≤ H_lam 1 k / 2 * ((2 * … + ip (N_W k) … (Nr n - F + (Nr n - F) - (F - NN ν)) / 2) / 2)
    have ⟨A, _⟩ := A' 1 one_lt_two (nrm (N_W k) (F - N)) (by cont) (nrm (H_WT k) (F - N) ^ 2 + nrm (H_WT k) (NN ν - F) ^ 2 - nrm (N_W k) (NN ν - F) ^ 2) <| by
      --> ⊢ nrm (N_W k) (F - N) ^ 2 + H_s k * nrm (H_Wr (H_mk k)) (NN ν - N) ^ 2 ≤ nrm (H_WT k) (F - N) ^ 2 + nrm (H_WT k) (NN ν - F) ^ 2 - nrm (N_W k) (NN ν - F) ^ 2
      grw [w, w, nrm_tri (F := NN ν) F, add_sq_le]; /-> ⊢ nrm (N_W k) (F - N) ^ 2 + H_s k * (2 * (nrm (H_Wr (H_mk k)) (NN ν - F) ^ 2 + nrm (H_Wr (H_mk k)) (F - N) ^ 2)) ≤ nrm (N_W k) (F - N) ^ 2 + 2 * H_s k * nrm (H_Wr (H_mk k)) (F - N) ^ 2 + (nrm (N_W k) (NN ν - F) ^ 2 + 2 * H_s k * nrm (H_Wr (H_mk k)) (NN ν - F) ^ 2) - nrm (N_W k) (NN ν - F) ^ 2 -/ linear_combination
    --> A : 1.001 * ((nrm (N_W k) (F - N) + H_r s k) ^ 2 * (H_lam s k / 2 + H_lam 1 k + (H_lam s k - H_lam 1 k) ^ 2 / 4) + H_k s k 1 + (H_ex s k 3 + 3 * H_ex s k 2 * (nrm (N_W k) (F - N) + H_r s k))) ≤ 1.5 * (nrm (H_WT k) (F - N) ^ 2 + nrm (H_WT k) (NN ν - F) ^ 2 - nrm (N_W k) (NN ν - F) ^ 2) + 3 * H_k 1 k 4 * nrm (N_W k) (F - N) + H_Ao 1 2 k
    --> right✝ : (H_lam s k + H_lam 1 k) / 2 * (nrm (N_W k) (F - N) + H_r s k) ≤ nrm (N_W k) (F - N) + 3e-8
    rw [show _ * H_WT k = (1.42 : ℝ) • H_WT k from rfl, ipW_smul, ← nrm_sq]
    --> ⊢ … ≤ … + 1.5 * (1.42 * nrm (H_WT k) (NN ν - F) ^ 2 + 1 * nrm (H_WT k) (F - N) ^ 2)
    have := (abs_nonneg _).trans G; have := (abs_nonneg _).trans p
    --> this✝ : 0 ≤ N_cert k 1;  this : 0 ≤ N_cert k 5
    have u := q z (by cont); have v : 0 ≤ ip (N_W k) (NN ν - F + (H_lam s k - H_lam 1 k) • (F - Nr n)) (NN ν - F + (H_lam s k - H_lam 1 k) • (F - Nr n)) := by cont
    --> u : nrm (N_W k) (F - Nr n) ^ 2 + H_k s k 0 ^ 2 ≤ (nrm (N_W k) (F - N) + H_r s k) ^ 2
    have t := @nrm_sq (N_W k) (NN ν - F) (by cont); rw [nrm_sq] at u
    --> u : ip (N_W k) (F - Nr n) (F - Nr n) + H_k s k 0 ^ 2 ≤ (nrm (N_W k) (F - N) + H_r s k) ^ 2
    --> t : nrm (N_W k) (NN ν - F) ^ 2 = ip (N_W k) (NN ν - F) (NN ν - F)
    isimp [ip_sub, ip_add, sub_ip, add_ip, ip_smul, smul_ip, abs_le] at a b c d G p u v t ⊢
    --> d : -(N_cert k 7 * nrm (N_W k) (F - N) + H_X k * N_cert k 6) ≤ ip 1 (Mr k (acts N_y) n n) F - ip 1 M F - (ip 1 (Mr k (acts N_y) n n) (Nr n) - ip 1 M (Nr n)) ∧ ip 1 (Mr k (acts N_y) n n) F - ip 1 M F - (ip 1 (Mr k (acts N_y) n n) (Nr n) - ip 1 M (Nr n)) ≤ …
    --> G : -N_cert k 1 ≤ Gr k (acts N_y) n n n - N_cert k 0 ∧ Gr k (acts N_y) n n n - N_cert k 0 ≤ N_cert k 1
    --> p : -N_cert k 5 ≤ ip 1 M (Nr n) - N_cert k 4 ∧ ip 1 M (Nr n) - N_cert k 4 ≤ N_cert k 5
    --> u : ip (N_W k) F F - ip (N_W k) (Nr n) F - (ip (N_W k) F (Nr n) - ip (N_W k) (Nr n) (Nr n)) + H_k s k 0 ^ 2 ≤ (nrm (N_W k) (F - N) + H_r s k) ^ 2
    --> t : nrm (N_W k) (NN ν - F) ^ 2 = ip (N_W k) (NN ν) (NN ν) - ip (N_W k) F (NN ν) - (ip (N_W k) (NN ν) F - ip (N_W k) F F)
    --> ⊢ … + 3 * (ip 1 … (NN ν) - ip 1 (Mr k (acts N_y) (toRep k ν) (toRep k ν)) F) + 3 * ip 1 M F ≤ …
    lin a.2 + b.2 + c.2 + 3 * d.1 + G.2 + 3 * p.2 + A + (H_lam s k / 2 + H_lam 1 k + (H_lam s k - H_lam 1 k) ^ 2 / 4) * (u + sq_nonneg (nrm (N_W k) (F - N) + H_r s k) / 1000) + (v + sq_nonneg ((H_lam s k - H_lam 1 k) * H_k s k 0)) / 4 +
      0.625 * nrm (N_W k) (NN ν - F) ^ 2 * l - (1.25 * H_lam s k + 0.625 * H_lam 1 k + 0.25) * t + 0.63 * pow_le_pow_left₀ (by cont) (w' (NN ν - F)) 2 + 3 * (N_cert k 7 + H_k 1 k 4) * w' (F - N)
  --> F : Fock;  x✝ : ∀ (i j : ℕ), BM (F i j)
  --> ⊢ ip 1 (Mr k (acts N_y) (toRep k ν) (toRep k ν) - M) F ≤ (N_cert k 7 + H_k 1 k 4 + 3e-8 + 1 ^ 2 * y) * nrm (H_WT k) F
  · have a := ip_dual k D₀ F; have b := ip_dual k D₁ F; have c := ip_dual k C.R F (by simp +contextual [Mr_top, top])
    --> a : |ip 1 (Mr k (acts N_y) (toRep k ν) (toRep k ν) - Mr k (acts N_y) (toRep k ν) n) F| ≤ H_lam s k / 2 * (x + H_r s k) * nrm (N_W k) F
    --> b : |ip 1 (Mr k (acts N_y) (toRep k ν) n - Mr k (acts N_y) n n) F| ≤ H_lam 1 k / 2 * (x + H_r s k) * nrm (N_W k) F
    --> c : |ip 1 (Mr k (acts N_y) n n - M) F| ≤ N_cert k 7 * nrm (N_W k) F
    grw [← w' F]; isimp [sub_ip, abs_le] at a b c ⊢
    --> a : -(H_lam s k / 2 * (x + H_r s k) * nrm (N_W k) F) ≤ ip 1 (Mr k (acts N_y) (toRep k ν) (toRep k ν)) F - ip 1 (Mr k (acts N_y) (toRep k ν) n) F ∧ ip 1 (Mr k (acts N_y) (toRep k ν) (toRep k ν)) F - ip 1 (Mr k (acts N_y) (toRep k ν) n) F ≤ …
    --> b : -(H_lam 1 k / 2 * (x + H_r s k) * nrm (N_W k) F) ≤ ip 1 (Mr k (acts N_y) (toRep k ν) n) F - ip 1 (Mr k (acts N_y) n n) F ∧ ip 1 (Mr k (acts N_y) (toRep k ν) n) F - ip 1 (Mr k (acts N_y) n n) F ≤ …
    --> c : -(N_cert k 7 * nrm (N_W k) F) ≤ ip 1 (Mr k (acts N_y) n n) F - ip 1 M F ∧ ip 1 (Mr k (acts N_y) n n) F - ip 1 M F ≤ N_cert k 7 * nrm (N_W k) F
    --> ⊢ ip 1 (Mr k (acts N_y) (toRep k ν) (toRep k ν)) F - ip 1 M F ≤ … * nrm (N_W k) F
    lin a.2 + b.2 + c.2 + nrm (N_W k) F * (B + xy)

end AP.Hx
end
end

section -- H.Block
/-! Sectors 0 and 1. -/

open MeasureTheory Finset Numerics

noncomputable section
set_option maxHeartbeats 400000

namespace AP.Hx
open Ex Nx Tx

variable {i j k r s : ℕ} {y θ : ℝ} {ν n b : Law Survey} {ω : Law Act}

abbrev dif (k : ℕ) (ν n : Law Survey) : Rep := ssub (toRep k ν) (toRep k n)

theorem int_NN : ∫ x ~ Γ j, (NN ν - NN n) i j x * (NN ν - NN n) i j x = mom j (N_t i) (ν, n) / j.factorial := by
  simp only [show ∀ x, (NN ν - NN n) i j x = ∮ Φ ~ (ν, n), Real.exp (-(N_t i * S Φ)) * tens (tail Φ ·.val) j x from fun _ ↦ rfl]
  --> ⊢ (∫ x ~ Γ j, (sd (ν, n) fun Φ => Real.exp (-(N_t i * S Φ)) * tens (fun x => tail Φ x.val) j x) * sd (ν, n) fun Φ => Real.exp (-(N_t i * S Φ)) * tens (fun x => tail Φ x.val) j x) = mom j (N_t i) (ν, n) / ↑j.factorial
  spull [mom, ← sd_int]; scongr Φ Ψ; rw [← int_tail_tail, mul_div_assoc, ← int_Γ_tens _]; ipull [tens, prod_mul_distrib]; icongr x; /-> Φ Ψ : Survey;  x : Pt  ⊢ (Real.exp (-(N_t i * S Φ)) * ∏ x_1 ∈ range j, tail Φ (x x_1).val) * (Real.exp (-(N_t i * S Ψ)) * ∏ x_1 ∈ range j, tail Ψ (x x_1).val) = Real.exp (-(N_t i * S Φ)) * Real.exp (-(N_t i * S Ψ)) * ((∏ x_1 ∈ range j, tail Φ (x x_1).val) * ∏ x_1 ∈ range j, tail Ψ (x x_1).val) -/ ring

theorem ip_amgm {m n} (F) (μ : ℝ) (_ : BF F ∧ 0 < μ := by cont) : 2 * ip 1 (Mr k ω m n) F ≤ ip (N_W k)⁻¹ (Mr k ω m n) (Mr k ω m n) / μ + μ * ip (N_W k) F F := by
  grw [le_of_abs_le (ip_dual k (M := Mr k ω m n) (W := N_W k) le_rfl F), amgm μ, nrm_sq (by simp only [Pi.inv_apply]; cont), nrm_sq]

theorem U_le (h : Facts) (hi : i < 110) (j) : H_U 0 i j ≤ H_W i j ∧
    (∀ a b x, H_W i j * ((a - b) * (a - b)) - 2 * (H_U 1 i j * ((a - b) * (x - b))) + 4.5 * (H_U 2 i j * ((x - b) * (x - b))) ≤
      H_uu i j * H_W i j * ((a - x) * (a - x)) + H_e 2 * (H_W i j * ((x - b) * (x - b)))) ∧
    ∀ a b, H_U 2 i j * (a - b) ^ 2 - H_U 1 i j * a * (a - b) ≤ H_W i j * (8 * a ^ 2 + 6 * b ^ 2) := by
  obtain l | l := le_or_gt 2 j
  --> l : 2 ≤ j
  · simp [H_U, H_W, H_V, N_W, show ¬j < 2 ∧ ¬j ≤ 1 ∧ j ≠ 0 by omega]
  --> l : j < 2
  obtain ⟨-, F⟩ := (facts_H_Num h).2.2.2.1; have ⟨A, B, C⟩ := F i hi j l; have : 0 < H_uu i j - 1 := by simp [H_uu]; /-> F : ∀ i < 110, ∀ j < 2, H_sc 0 i j ≤ 1 ∧ H_sc 2 i j ≤ 2 ∧ (1 - H_sc 1 i j) ^ 2 / (H_uu i j - 1) + 1 - 2 * H_sc 1 i j + 4.5 * H_sc 2 i j ≤ H_e 2;  A : H_sc 0 i j ≤ 1;  B : H_sc 2 i j ≤ 2;  C : (1 - H_sc 1 i j) ^ 2 / (H_uu i j - 1) + 1 - 2 * H_sc 1 i j + 4.5 * H_sc 2 i j ≤ H_e 2  ⊢ 0 < Real.exp (H_lW i (min j 1 + 2)) -/ cont
  --> F : ∀ i < 110, ∀ j < 2, H_sc 0 i j ≤ 1 ∧ H_sc 2 i j ≤ 2 ∧ (1 - H_sc 1 i j) ^ 2 / (H_uu i j - 1) + 1 - 2 * H_sc 1 i j + 4.5 * H_sc 2 i j ≤ H_e 2
  --> A : H_sc 0 i j ≤ 1;  B : H_sc 2 i j ≤ 2
  --> C : (1 - H_sc 1 i j) ^ 2 / (H_uu i j - 1) + 1 - 2 * H_sc 1 i j + 4.5 * H_sc 2 i j ≤ H_e 2
  have p : 0 < H_W i j := by rw [H_W, if_pos l]; /-> ⊢ 0 < Real.exp (H_lW i j) -/ cont
  have e (e) : H_U e i j = H_sc e i j * H_W i j := (div_mul_cancel₀ _ p.ne').symm
  refine ⟨(div_le_one p).1 A, fun a b x ↦ ?_, fun a b ↦ ?_⟩
  --> a b x : ℝ
  --> ⊢ H_W i j * ((a - b) * (a - b)) - 2 * (H_U 1 i j * ((a - b) * (x - b))) + 4.5 * (H_U 2 i j * ((x - b) * (x - b))) ≤ H_uu i j * H_W i j * ((a - x) * (a - x)) + H_e 2 * (H_W i j * ((x - b) * (x - b)))
  · rw [e, e]; /-> ⊢ H_W i j * ((a - b) * (a - b)) - 2 * (H_sc 1 i j * H_W i j * ((a - b) * (x - b))) + 4.5 * (H_sc 2 i j * H_W i j * ((x - b) * (x - b))) ≤ … -/ linear_combination H_W i j * ((x - b) ^ 2 * C + amgm (H_uu i j - 1) ((1 - H_sc 1 i j) * (x - b)) (a - x))
  --> a b : ℝ
  have c : H_U 1 i j ≤ 2 * H_U 2 i j := by simp [H_U]; /-> ⊢ N_W 0 i j + 2 * (N_W 1 i j / 0.61751) ≤ 2 * (1.075 * N_W 0 i j + N_W 1 i j / 0.61751) -/ lin le_refl a
  linear_combination (4 * a ^ 2 + 3 * b ^ 2) * (div_le_iff₀ p).1 B + b ^ 2 / 2 * c + (by cont : 0 ≤ H_U 2 i j * (2 * a ^ 2 + (a + b) ^ 2) + H_U 1 i j * (a ^ 2 + (a - b) ^ 2) / 2)
variable (h : Facts) (hν : Good ν) (hn : Good n)
include h hν hn

theorem mom_disc (r k j) (hr : r < 63 ∧ k ≤ 1 ∧ (r = 0 ↔ k = 0) ∧ j ≤ k ∧ r ≠ 1 := by omega) :
    (qq (ν, n) (ν, n) fun Φ Ψ ↦ Ker 0 (wk r) (S Φ) (S Ψ) * (dot Φ Ψ - 1) ^ j) ≤ ∑ i ∈ range 110, N_c i * N_t i ^ k * (H_mix r i * mom j (N_t i) (ν, n)) + H_EB r k j := by
  have := hν.1; have := hn.1
  --> this✝ : IsProb ν;  this : IsProb n
  refine le_trans (by simp [show k - 1 = 0 by omega]) ((disc h r k (ν, n) S (fun Φ ↦ √(dot Φ Φ - 1) ^ j) ((psd_dot₁ fun Φ ↦ Φ).pow j) (by simp [one_le_S, S_le])
    (fun _ ↦ by simp [show j = 0 by omega, qq, sd]) fun Φ Ψ ↦ ?_).trans (add_le_add le_rfl ?_))
  --> Φ Ψ : Survey  ⊢ |(dot Φ Ψ - 1) ^ j| ≤ √(dot Φ Φ - 1) ^ j * √(dot Ψ Ψ - 1) ^ j
  · rw [abs_pow, ← mul_pow, ← Real.sqrt_mul (by cont)]; gcongr; apply Real.abs_le_sqrt; simp only [← int_tail_tail, ← sq]; /-> ⊢ (∫ s ~ leb, tail Φ s.val * tail Ψ s.val) ^ 2 ≤ (∫ s ~ leb, tail Φ s.val ^ 2) * ∫ s ~ leb, tail Ψ s.val ^ 2 -/ exact int_mul_sq_le
  --> ⊢ ∑ m ∈ range 2, H_EN r k m * (∫ x ~ av (ν, n), √(dot x x - 1) ^ j / √(S x) ^ (k + m)) ^ 2 ≤ H_EB r k j
  unfold H_EB; gcongr with m; generalize k + m = p
  --> m : ℕ;  a✝ : m ∈ range 2;  p : ℕ
  --> ⊢ (∫ x ~ av (ν, n), √(dot x x - 1) ^ j / √(S x) ^ p) ^ 2 ≤ 4 * H_gm (2 * j) (2 * p)
  have a {b} (hb : Good b) : (∫ Φ ~ b, √(dot Φ Φ - 1) ^ j / √(S Φ) ^ p) ^ 2 ≤ H_gm (2 * j) (2 * p) := by
    have := hb.1; grw [sq_int_le, ← good_mom h hb _ _]
    --> this : IsProb b
    --> ⊢ ∫ x ~ b, (√(dot x x - 1) ^ j / √(S x) ^ p) ^ 2 ≤ ∫ Φ ~ b, 1 / √(S Φ) ^ (2 * p) * Gx.weight (2 * j) Φ
    refine (int_congr fun Φ ↦ ?_).le; obtain rfl | rfl : j = 0 ∨ j = 1 := by omega
    --> Φ : Survey  ⊢ (√(dot Φ Φ - 1) ^ 0 / √(S Φ) ^ p) ^ 2 = 1 / √(S Φ) ^ (2 * p) * Gx.weight (2 * 0) Φ
    all_goals simp [Gx.weight, div_pow, pow_mul, pow_right_comm _ p, (S_pos Φ).le, one_le_dot, inv_mul_eq_div]
  ipush [av]; grw [add_sq_le, a hν, a hn]; /-> ⊢ 2 * (H_gm (2 * j) (2 * p) + H_gm (2 * j) (2 * p)) ≤ 4 * H_gm (2 * j) (2 * p) -/ linear_combination

theorem lax_one (hb : Good b) (hy : NearY y) :
    MM 1 (ed (acts y) (toRep 1 b) (emb (dif 1 ν n))) ≤ (∑ j ∈ range 2, qq (ν, n) (ν, n) fun Φ Ψ ↦ Ker 0 (wk (61 + j)) (S Φ) (S Ψ) * (dot Φ Ψ - 1) ^ j) / y ^ 2 := by
  have := hy.pos
  --> this : 0 < y
  have d (s) (A : Pt) : ∮ Φ ~ (ν, n), ∫ l ~ acts y, ∫ Θ ~ b, BB l Θ Φ (sure (A 0)) / (l.val + S Φ * cl s * S Θ) =
      ∮ e ~ ed (acts y) (toRep 1 b) (emb (dif 1 ν n)), ef 1 e * kap 1 (nx e) A / (er e + cl s) := by
    isimp [sd_int]; ipush [ef_kap, ed, emb, sd_sbind, toRep, cube, er, cl_val, cl_S, clip_S, prod_range_one, cons_zero]; icongr l Θ; rw [int_sub, sd]
    --> l : Act;  Θ : Survey
    --> ⊢ (∫ x ~ (ν, n).1, BB l Θ x (sure (A 0)) / (l.val + S x * cl s * S Θ)) - ∫ x ~ (ν, n).2, BB l Θ x (sure (A 0)) / (l.val + S x * cl s * S Θ) = (∫ x ~ Θ.law, ∫ y ~ ν, ∫ x_1 ~ y.law, min l.val (x.val * x_1.val * (A 0).val) / (S Θ * S y) ^ 1 / (l.val / (S Θ * S y) + cl s)) - ∫ x ~ Θ.law, ∫ y ~ n, ∫ x_1 ~ y.law, min l.val (x.val * x_1.val * (A 0).val) / (S Θ * S y) ^ 1 / (l.val / (S Θ * S y) + cl s)
    congr 1 <;> rw [int_swap] <;> icongr Φ <;> ipush [BB] <;> ipull <;> icongr u v <;> field_simp
  generalize ed .. = ζ, (ν, n) = δ at *
  --> ζ : SLaw Ed;  δ : Law Survey × Law Survey;  d : ∀ (s : ℝ) (A : Pt), (sd δ …) = sd ζ …
  --> ⊢ MM 1 ζ ≤ (∑ j ∈ range 2, qq δ δ fun Φ Ψ => Ker 0 (wk (61 + j)) (S Φ) (S Ψ) * (dot Φ Ψ - 1) ^ j) / y ^ 2
  have z (i) (hi : i ∈ range 12) (e) := cl_eq (s := 1 / 32 + (E_sg i + er e)) (by cont) (by linarith [sg_le hi, er_le e])
  --> z : ∀ i ∈ range 12, ∀ (e : Ed), cl (1 / 32 + (E_sg i + er e)) = 1 / 32 + (E_sg i + er e)
  have a := (one h hy hb).scale (sbind δ fun Φ ↦ pt (false, S Φ, Φ))
    (sbind ζ fun e ↦ ∑ i ∈ range 12, wt (fun _ ↦ E_c 2 i * ef 1 e) (pt (true, 1 / 32 + (E_sg i + er e), sure (nx e 0)))) (1 / y) 1
  refine (show ∀ M R A B C : ℝ, 2 * (1 / y) * 1 * A ≤ (1 / y) ^ 2 * B + 1 ^ 2 * C → A = y * M → B = R → C = M → M ≤ R / y ^ 2 by
    rintro M R _ _ _ a rfl rfl rfl; field_simp at a ⊢; linear_combination a) _ _ _ _ _ a ?_ ?_ ?_ <;> clear a <;>
    ipush [qq, sd_sbind, KS, fl, Bool.true_eq_false, Bool.false_eq_true, if_true, if_false, mul_one, one_mul, zero_mul, add_zero, zero_add]
  --> ⊢ (sd δ fun x => sd ζ fun x_1 => ∑ x_2 ∈ range 12, E_c 2 x_2 * ef 1 x_1 * (y * ∫ l ~ acts y, ∫ Θ ~ b, BB l Θ x (sure (nx x_1 0)) / (l.val + cl (S x) * cl (1 / 32 + (E_sg x_2 + er x_1)) * S Θ))) = y * MM 1 ζ
  · rw [sd_swap]; ssplit [cl_S, d]; spull [MM, mul_sum]; scongr e e'; congr! 1 with i hi
    --> e e' : Ed;  i : ℕ;  hi : i ∈ range 12
    --> ⊢ E_c 2 i * ef 1 e * (y * (ef 1 e' * kap 1 (nx e') (nx e) / (er e' + cl (1 / 32 + (E_sg i + er e))))) = y * (H_m 1 i * (R_I 1 (er e' + (H_be 1 + (E_sg i + er e))) * eK 1 e e'))
    rw [z i hi]; simp [R_I, eK, H_be, H_m, E_c, @kap_comm _ (nx e)]; /-> ⊢ Real.exp (E_lc 2 i) * ef 1 e * (y * (ef 1 e' * kap 1 (nx e') (nx e) / (er e' + (32⁻¹ + (E_sg i + er e))))) = y * (Real.exp (E_lc 2 i) * ((er e' + (32⁻¹ + (E_sg i + er e)))⁻¹ * (ef 1 e * ef 1 e' * kap 1 (nx e') (nx e)))) -/ ring
  --> ⊢ (sd δ fun x => sd δ fun x_1 => Ker 0 (mw (E_c 1)) (cl (S x)) (cl (S x_1)) + Ker 0 (mw (E_c 0)) (cl (S x)) (cl (S x_1)) * (dot x x_1 - 1)) = ∑ j ∈ range 2, sd δ fun x => sd δ fun y => Ker 0 (wk (61 + j)) (S x) (S y) * (dot x y - 1) ^ j
  · spull []; scongr Φ Ψ; simp [sum_range_succ, cl_S]; /-> Φ Ψ : Survey  ⊢ Ker 0 (mw (E_c 1)) (S Φ) (S Ψ) + Ker 0 (mw (E_c 0)) (S Φ) (S Ψ) * (dot Φ Ψ - 1) = Ker 0 (wk 61) (S Φ) (S Ψ) + Ker 0 (wk 62) (S Φ) (S Ψ) * (dot Φ Ψ - 1) -/ rfl
  --> ⊢ (sd ζ fun x => ∑ x_1 ∈ range 12, E_c 2 x_1 * ef 1 x * sd ζ fun x_2 => ∑ x_3 ∈ range 12, E_c 2 x_3 * ef 1 x_2 * (Ker 0 (mw (E_c 2)) (cl (1 / 32 + (E_sg x_1 + er x))) (cl (1 / 32 + (E_sg x_3 + er x_2))) * dot (sure (nx x 0)) (sure (nx x_2 0)))) = MM 1 ζ
  · spull [MM]; scongr e e'; simp only [mul_sum]; rw [sum_comm]; congr! 1 with p hp
    --> e e' : Ed;  p : ℕ;  hp : p ∈ range 12
    --> ⊢ ∑ x ∈ range 12, E_c 2 x * ef 1 e * (E_c 2 p * ef 1 e' * (Ker 0 (mw (E_c 2)) (cl (1 / 32 + (E_sg x + er e))) (cl (1 / 32 + (E_sg p + er e'))) * dot (sure (nx e 0)) (sure (nx e' 0)))) = H_m 1 p * (R_I 1 (er e' + (H_be 1 + (E_sg p + er e))) * eK 1 e e')
    trans E_c 2 p * eK 1 e e' * (1 / (er e + (1 / 32 + (E_sg p + er e')))) ^ (0 + 1); swap; simp [R_I, H_be, H_m, E_c]; /-> ⊢ Real.exp (E_lc 2 p) * eK 1 e e' * (er e + (32⁻¹ + (E_sg p + er e')))⁻¹ = Real.exp (E_lc 2 p) * ((er e' + (32⁻¹ + (E_sg p + er e)))⁻¹ * eK 1 e e') -/ ring
    --> ⊢ … = E_c 2 p * eK 1 e e' * (1 / (er e + (1 / 32 + (E_sg p + er e')))) ^ (0 + 1)
    rw [← Ker_mw 0 (c := E_c 2) (by cont) _ (by cont) (by cont), mul_sum]; congr! 1 with i hi; rw [z i hi, z p hp]; simp [eK, kap]; /-> i : ℕ;  hi : i ∈ range 12  ⊢ E_c 2 i * ef 1 e * (E_c 2 p * ef 1 e' * (Ker 0 (mw (E_c 2)) (32⁻¹ + (E_sg i + er e)) (32⁻¹ + (E_sg p + er e')) * min (nx e 0).val (nx e' 0).val)) = E_c 2 p * (ef 1 e * ef 1 e' * min (nx e 0).val (nx e' 0).val) * (E_c 2 i * Ker 0 (mw (E_c 2)) (32⁻¹ + (E_sg i + er e)) (32⁻¹ + (E_sg p + er e'))) -/ ring

theorem dual_one (hb : Good b) (hy : NearY y) : ip (N_W 1)⁻¹ (Mr 1 (acts y) (toRep 1 b) (dif 1 ν n)) (Mr 1 (acts y) (toRep 1 b) (dif 1 ν n)) ≤
    (ip (fun i j ↦ if j < 2 then H_mix (61 + j) i * N_t i ^ (1 - j) else 0) (NN ν - NN n) (NN ν - NN n) + H_EB 61 1 0 + H_EB 62 1 1) / 0.61751 ^ 2 + H_K 1 := by
  refine le_trans (by simp) ((M_sub (y := y) h (by omega) three_pos (ok_good h hν 1 0) (ok_good h hn 1 1) (ok_good h hb 1 0)).trans (add_le_add ?_ le_rfl))
  --> ⊢ MM 1 (ed (acts y) (toRep 1 b) (emb (ssub (toRep 1 ν) (toRep 1 n)))) ≤ …
  grw [lax_one h hν hn hb hy, sum_range_succ, sum_range_one, mom_disc h hν hn _ 1 0, mom_disc h hν hn _ 1 1]
  --> ⊢ (∑ i ∈ range 110, N_c i * N_t i ^ 1 * (H_mix (61 + 0) i * mom 0 (N_t i) (ν, n)) + H_EB (61 + 0) 1 0 + (∑ i ∈ range 110, N_c i * N_t i ^ 1 * (H_mix (61 + 1) i * mom 1 (N_t i) (ν, n)) + H_EB (61 + 1) 1 1)) / y ^ 2 ≤ …
  refine div_le_div₀ (by cont) ?_ (by cont) (by grw [← hy.1]; /-> ⊢ 0.61751 ^ 2 ≤ 0.617514 ^ 2 -/ norm_num)
  --> ⊢ … + … ≤ … + H_EB 62 1 1
  rw [ip, sum_comm]; grw [← sum_le_sum_of_subset_of_nonneg (range_mono (by omega : 2 ≤ 61)) (by cont)]
  --> ⊢ … ≤ (∑ i ∈ range 2, ∑ x ∈ range 110, (N_c x * N_t x ^ i * if i < 2 then H_mix (61 + i) x * N_t x ^ (1 - i) else 0) * ∫ x_1 ~ Γ i, (NN ν - NN n) x i x_1 * (NN ν - NN n) x i x_1) + H_EB 61 1 0 + H_EB 62 1 1
  simp only [sum_range_succ _ 1, sum_range_one, int_NN]; simp [mul_comm (H_mix ..), mul_assoc, mul_left_comm (H_mix ..)]; /-> ⊢ ∑ x ∈ range 110, N_c x * (N_t x * (mom 0 (N_t x) (ν, n) * H_mix 61 x)) + H_EB 61 1 0 + (∑ x ∈ range 110, N_c x * (N_t x * (mom 1 (N_t x) (ν, n) * H_mix 62 x)) + H_EB 62 1 1) ≤ ∑ x ∈ range 110, N_c x * (N_t x * (mom 0 (N_t x) (ν, n) * H_mix 61 x)) + ∑ x ∈ range 110, N_c x * (N_t x * (mom 1 (N_t x) (ν, n) * H_mix 62 x)) + H_EB 61 1 0 + H_EB 62 1 1 -/ linear_combination

theorem dual_zero (hb : Good b) (hy : NearY y) : ip (N_W 0)⁻¹ (Mr 0 (acts y) (toRep 0 b) (dif 0 ν n)) (Mr 0 (acts y) (toRep 0 b) (dif 0 ν n)) ≤
    0.825 * (ip (H_V 0) (NN ν - NN n) (NN ν - NN n) + H_ED 0 0) + 1.15 * (2 / 3 * H_k 0 0 1 - ip 1 (Mr 0 (acts y) (toRep 0 b) (dif 0 ν n)) (NN ν - NN n)) + H_K 0 := by
  have a := ok_good h hν 0 0; have c := ok_good h hn 0 1; have k : 0 < 61 := by omega
  --> a : Ok 0 0 (toRep 0 ν) (NN ν);  c : Ok 0 1 (toRep 0 n) (NN n)
  have := Rx.eps_nonneg h 0
  --> this : 0 ≤ R_eps 0
  refine le_trans (by simp) ((M_sub (y := y) h k three_pos a c (ok_good h hb 0 0)).trans (add_le_add ?_ le_rfl))
  --> ⊢ MM 0 (ed (acts y) (toRep 0 b) (emb (ssub (toRep 0 ν) (toRep 0 n)))) ≤ …
  grw [lax_zero h hb hy (by ipush [emb, sd_sbind, a.mass rfl, c.mass rfl, sub_self])]; gcongr _ * ?_ + _ * ?_
  --> ⊢ qq … (emb (ssub (toRep 0 ν) (toRep 0 n))) (NK 0 fun t => E_DL (tcell t)) ≤ … + H_ED 0 0
  · simpa using! N_sub h k three_pos a c zero_ne_one
  --> ⊢ (qq … (emb (ssub (toRep 0 ν) (toRep 0 n))) fun x z => ∫ t ~ g0, ∫ t' ~ g0, kz (acts y) b (t * t') * (en (t * (cl x.1 - 1 / 32)) * en (t' * (cl z.1 - 1 / 32)))) ≤ 2 / 3 * H_k 0 0 1 - …
  have p := le_of_abs_le (pairing (ω := acts y) h k (@symm_toRep 0 b) (symm_ssub a.1 c.1) (symm_ssub a.1 c.1) (a.sub c))
  --> p : Gr 0 (acts y) (toRep 0 b) (ssub (toRep 0 ν) (toRep 0 n)) (ssub (toRep 0 ν) (toRep 0 n)) + ip 1 (Mr 0 (acts y) (toRep 0 b) (ssub (toRep 0 ν) (toRep 0 n))) (NN ν - NN n) ≤ 2 * R_eps 0 / ↑(Nat.factorial 0) / 2 ^ 0 * (tot (acts y) * β 0 (toRep 0 b) * β 0 (ssub (toRep 0 ν) (toRep 0 n)) * β 0 (ssub (toRep 0 ν) (toRep 0 n)))
  grw [β_sub h k three_pos a c, β_sub h k three_pos a c, (ok_good h hb 0 0).β_le, tot_acts, ← le_sub_iff_add_le] at p
  --> p : … ≤ … * (20 * H_b 0 0 * (H_b 0 0 + H_b 1 0) * (H_b 0 0 + H_b 1 0)) - ip 1 (Mr 0 (acts y) (toRep 0 b) (ssub (toRep 0 ν) (toRep 0 n))) (NN ν - NN n)
  grw [← ((facts_H_Num h).2.2.2.2.1 0 k 0 three_pos).2.1]; convert! p using 1; swap; simp [H_b]; /-> ⊢ 2 / 3 * (240 * R_eps 0) = 2 * R_eps 0 * (20 * (1 + 1) * (1 + 1)) -/ ring
  --> ⊢ … = Gr 0 (acts y) (toRep 0 b) (ssub (toRep 0 ν) (toRep 0 n)) (ssub (toRep 0 ν) (toRep 0 n))
  trans qq (ν, n) (ν, n) fun Φ Ψ ↦ ∫ l ~ acts y, ∫ Θ ~ b, Real.log (1 + l.val / (S Θ * S Φ * S Ψ))
  --> ⊢ … = qq (ν, n) (ν, n) fun Φ Ψ => ∫ l ~ acts y, ∫ Θ ~ b, Real.log (1 + l.val / (S Θ * S Φ * S Ψ))
  all_goals have e {f} (_ : BM f) : sd (dif 0 ν n) f = ∮ Φ ~ (ν, n), f (clip (S Φ), 1) := by ipush [toRep, cube]; rfl
  --> e : ∀ {f : Act × Pt → ℝ}, BM f → sd (dif 0 ν n) f = sd (ν, n) fun Φ => f (clip (S Φ), 1)
  all_goals isimp [qq, Gr, emb, sd_sbind, int_pt, e, Gker, if_true, clip_S, cl_S]
  --> ⊢ (sd (ν, n) fun Φ => sd (ν, n) fun Φ_1 => ∫ t ~ g0, ∫ t' ~ g0, kz (acts y) b (t * t') * (en (t * (S Φ - 1 / 32)) * en (t' * (S Φ_1 - 1 / 32)))) = sd (ν, n) fun x => sd (ν, n) fun y_1 => ∫ l ~ acts y, ∫ Θ ~ b, Real.log (1 + l.val / (S Θ * S x * S y_1))
  · scongr Φ Ψ; refine gz_eq.trans ?_; unfold gz; icongr l Θ; isimp [← Real.log_div]; congr 1; field_simp; /-> Φ Ψ : Survey;  l : Act;  Θ : Survey  ⊢ l.val + S Θ * S Φ * S Ψ = S Θ * S Φ * S Ψ + l.val -/ ring
  --> ⊢ (sd (ν, n) fun x => sd (ν, n) fun y_1 => ∫ l ~ acts y, ∫ Θ ~ b, Real.log (1 + l.val / (S Θ * S x * S y_1))) = ∫ l ~ acts y, sd (toRep 0 b) fun u => sd (ν, n) fun Φ => sd (ν, n) fun Φ_1 => Real.log (1 + l.val / (u.1.val * S Φ * S Φ_1))
  · ipush [sd_int, toRep, cube, clip_S]

def dM (θ : ℝ) (b ν n : Law Survey) : Fock := Mr 0 (ωθ θ) (toRep 0 b) (dif 0 ν n) + Mr 1 (ωθ θ) (toRep 1 b) (dif 1 ν n)

theorem dM_le (hb : Good b) (hθ : |θ| ≤ 1e-5) (d) (_ : BF d := by cont) : 2 * ip 1 (dM θ b ν n) (NN ν - NN n - d) ≤
    ip H_W (NN ν - NN n) (NN ν - NN n) - ip (H_U 1) (NN ν - NN n) d + ip (H_U 2) d d + H_e 3 / 1.5 := by
  have a := dual_zero h hν hn hb (@nearY θ (by linarith)); have c := dual_one h hν hn hb (@nearY θ (by linarith))
  --> a : ip (N_W 0)⁻¹ (Mr 0 (acts (N_y * (1 + θ))) (toRep 0 b) (dif 0 ν n)) (Mr 0 (acts (N_y * (1 + θ))) (toRep 0 b) (dif 0 ν n)) ≤ 0.825 * (ip (H_V 0) (NN ν - NN n) (NN ν - NN n) + H_ED 0 0) + 1.15 * (2 / 3 * H_k 0 0 1 - ip 1 (Mr 0 (acts (N_y * (1 + θ))) (toRep 0 b) (dif 0 ν n)) (NN ν - NN n)) + H_K 0
  --> c : ip (N_W 1)⁻¹ (Mr 1 (acts (N_y * (1 + θ))) (toRep 1 b) (dif 1 ν n)) (Mr 1 (acts (N_y * (1 + θ))) (toRep 1 b) (dif 1 ν n)) ≤ (ip (fun i j => if j < 2 then H_mix (61 + j) i * N_t i ^ (1 - j) else 0) (NN ν - NN n) (NN ν - NN n) + H_EB 61 1 0 + H_EB 62 1 1) / 0.61751 ^ 2 + H_K 1
  have : BF (NN ν - NN n) := by cont
  rw [← ωθ] at a c; generalize NN ν - NN n = δ at *
  --> δ : Fock
  --> a : ip (N_W 0)⁻¹ (Mr 0 (ωθ θ) (toRep 0 b) (dif 0 ν n)) (Mr 0 (ωθ θ) (toRep 0 b) (dif 0 ν n)) ≤ 0.825 * (ip (H_V 0) δ δ + H_ED 0 0) + 1.15 * (2 / 3 * H_k 0 0 1 - ip 1 (Mr 0 (ωθ θ) (toRep 0 b) (dif 0 ν n)) δ) + H_K 0
  --> c : ip (N_W 1)⁻¹ (Mr 1 (ωθ θ) (toRep 1 b) (dif 1 ν n)) (Mr 1 (ωθ θ) (toRep 1 b) (dif 1 ν n)) ≤ (ip … δ δ + H_EB 61 1 0 + H_EB 62 1 1) / 0.61751 ^ 2 + H_K 1
  --> this : ∀ (i j : ℕ), BM (δ i j)
  --> ⊢ 2 * ip 1 (dM θ b ν n) (δ - d) ≤ ip H_W δ δ - ip (H_U 1) δ d + ip (H_U 2) d d + H_e 3 / 1.5
  have p (k F) (μ : ℝ) (_ : BF F ∧ 0 < μ := by cont) := ip_amgm (k := k) (ω := ωθ θ) (m := toRep k b) (n := dif k ν n) F μ
  --> p : ∀ (k : ℕ) (F : Fock) (μ : ℝ), autoParam ((∀ (i j : ℕ), BM (F i j)) ∧ 0 < μ) dM_le._auto_1_1 → 2 * ip 1 (Mr k (ωθ θ) (toRep k b) (dif k ν n)) F ≤ ip (N_W k)⁻¹ (Mr k (ωθ θ) (toRep k b) (dif k ν n)) (Mr k (ωθ θ) (toRep k b) (dif k ν n)) / μ + μ * ip (N_W k) F F
  have a' := p 0 ((2 / 4.3 : ℝ) • δ - d) 1.075; have c' := p 1 (δ - d) (1 / 0.61751)
  --> a' : 2 * ip 1 (Mr 0 (ωθ θ) (toRep 0 b) (dif 0 ν n)) ((2 / 4.3) • δ - d) ≤ ip (N_W 0)⁻¹ (Mr 0 (ωθ θ) (toRep 0 b) (dif 0 ν n)) (Mr 0 (ωθ θ) (toRep 0 b) (dif 0 ν n)) / 1.075 + 1.075 * ip (N_W 0) ((2 / 4.3) • δ - d) ((2 / 4.3) • δ - d)
  --> c' : 2 * ip 1 (Mr 1 (ωθ θ) (toRep 1 b) (dif 1 ν n)) (δ - d) ≤ ip (N_W 1)⁻¹ (Mr 1 (ωθ θ) (toRep 1 b) (dif 1 ν n)) (Mr 1 (ωθ θ) (toRep 1 b) (dif 1 ν n)) / (1 / 0.61751) + 1 / 0.61751 * ip (N_W 1) (δ - d) (δ - d)
  grw [a] at a'; grw [c] at c'; grw [← (facts_H_Num h).2.2.2.2.2.1, ← ipW_mono (fun _ a j _ ↦ (U_le h a j).1) (W' := H_W)]
  --> a' : … ≤ (0.825 * (ip (H_V 0) δ δ + H_ED 0 0) + 1.15 * (2 / 3 * H_k 0 0 1 - ip 1 … δ) + H_K 0) / 1.075 + …
  --> c' : … ≤ ((ip (fun i j => if j < 2 then H_mix (61 + j) i * N_t i ^ (1 - j) else 0) δ δ + H_EB 61 1 0 + H_EB 62 1 1) / 0.61751 ^ 2 + H_K 1) / (1 / 0.61751) + …
  --> ⊢ 2 * ip 1 (dM θ b ν n) (δ - d) ≤ ip (H_U 0) δ δ - ip (H_U 1) δ d + ip (H_U 2) d d + (1.1 * H_k 0 0 1 + 1.5 * ((3.3 * H_ED 0 0 + 4 * H_K 0) / 4.3 + (H_EB 61 1 0 + H_EB 62 1 1) / 0.61751 + 0.61751 * H_K 1)) / 1.5
  rw [show H_U 0 = (3.3 / 4.3 : ℝ) • H_V 0 + (1 / 4.3 : ℝ) • N_W 0 + (1 / 0.61751 : ℝ) • (N_W 1 + fun i j ↦ if j < 2 then H_mix (61 + j) i * N_t i ^ (1 - j) else 0) from ?_,
    show H_U 1 = N_W 0 + (2 / 0.61751 : ℝ) • N_W 1 from ?_, show H_U 2 = (1.075 : ℝ) • N_W 0 + (1 / 0.61751 : ℝ) • N_W 1 from ?_]
  --> ⊢ 2 * ip 1 (dM θ b ν n) (δ - d) ≤ ip ((3.3 / 4.3) • H_V 0 + (1 / 4.3) • N_W 0 + (1 / 0.61751) • (N_W 1 + fun i j => if j < 2 then H_mix (61 + j) i * N_t i ^ (1 - j) else 0)) δ δ - ip (N_W 0 + (2 / 0.61751) • N_W 1) δ d + ip (1.075 • N_W 0 + (1 / 0.61751) • N_W 1) d d + …
  · isimp [dM, ipW_add, ipW_smul, add_ip, ip_sub, sub_ip, ip_smul, smul_ip, @ip_comm _ d δ] at a' c' ⊢; lin a' + c'
  --> ⊢ H_U 2 = 1.075 • N_W 0 + (1 / 0.61751) • N_W 1
  all_goals ext; simp [H_U, -mul_ite]; ring

theorem dM_cubic : |Gs 1 θ ν - Gs 1 θ n + 3 * ip 1 (Ms 1 θ n) (NN ν - NN n) + ip 1 (dM θ ν ν n) (NN ν - NN n) + 2 * ip 1 (dM θ n ν n) (NN ν - NN n)| ≤ H_e 0 - H_e 3 := by
  have a (k) (hk : k < 2) := abs_le.1 (cubic (ω := ωθ θ) h (by omega) three_pos (ok_good h hν k 0) (ok_good h hn k 1) tot_acts.le)
  have b := a 0 two_pos; replace a := a 1 one_lt_two
  isimp [Gs, Ms, dM, Mr_ssub, if_true, sum_pair zero_ne_one, add_ip, sub_ip, abs_le, Mr_comm (m := toRep _ n) (n := toRep _ ν)] at a b ⊢
  constructor <;> linarith only [a, b, (facts_H_Num h).2.2.2.2.2.2.1.1]

omit hν hn in
theorem goalH : GoalH H_W (H_e 0) H_uu (H_e 2) where
  below θ n hθ hn ν hν x e := by
    --> ⊢ Gs 1 θ n + 3 * ip 1 (Ms 1 θ n) (NN n) - H_e 0 - 3 * 0 * x - 1.5 * x ^ 2 ≤ Gs 1 θ ν + 3 * ip 1 (Ms 1 θ n) (NN ν)
    have a := dM_le h hν hn hν hθ ((0 : ℝ) • NN n); have b := dM_le h hν hn hn hθ ((0 : ℝ) • NN n); have c := neg_le_of_abs_le (dM_cubic (θ := θ) h hν hn)
    --> a : 2 * ip 1 (dM θ ν ν n) (NN ν - NN n - 0 • NN n) ≤ ip H_W (NN ν - NN n) (NN ν - NN n) - ip (H_U 1) (NN ν - NN n) (0 • NN n) + ip (H_U 2) (0 • NN n) (0 • NN n) + H_e 3 / 1.5
    --> b : 2 * ip 1 (dM θ n ν n) (NN ν - NN n - 0 • NN n) ≤ ip H_W (NN ν - NN n) (NN ν - NN n) - ip (H_U 1) (NN ν - NN n) (0 • NN n) + ip (H_U 2) (0 • NN n) (0 • NN n) + H_e 3 / 1.5
    --> c : -(H_e 0 - H_e 3) ≤ Gs 1 θ ν - Gs 1 θ n + 3 * ip 1 (Ms 1 θ n) (NN ν - NN n) + ip 1 (dM θ ν ν n) (NN ν - NN n) + 2 * ip 1 (dM θ n ν n) (NN ν - NN n)
    isimp [e, nrm_sq, @ip_sub 1, ip_smul] at a b c ⊢; linear_combination a / 2 + b + c
  above n hn ν hν X _ := by
    --> ⊢ Gs 1 0 ν + 3 * ip 1 (Ms 1 0 ν) (NN ν - X) + 3 * ip 1 (Ms 1 0 n) X ≤ Gs 1 0 n + 3 * ip 1 (Ms 1 0 n) (NN n) + H_e 0 + 3 * 0 * nrm H_W (X - NN n) + 1.5 * (ip (H_uu * H_W) (NN ν - X) (NN ν - X) + H_e 2 * nrm H_W (X - NN n) ^ 2) ∧ ip 1 (Ms 1 0 ν - Ms 1 0 n) X ≤ (0 + 3e-8 + H_e 2 ^ 2 * nrm H_W (NN ν - NN n)) * nrm H_W X
    have z : |(0 : ℝ)| ≤ 1e-5 := by norm_num
    obtain ⟨-, -, -, ⟨l, -⟩, -, -, ⟨-, e⟩, -⟩ := facts_H_Num h
    --> l : 4 ≤ H_e 2;  e : H_e 3 ≤ 2e-17
    rw [show Ms 1 0 ν = Ms 1 0 n + (dM 0 ν ν n + dM 0 n ν n) by simp [Ms, dM, Mr_ssub, Mr_comm (m := toRep _ n) (n := toRep _ ν)]; abel]
    --> ⊢ Gs 1 0 ν + 3 * ip 1 (Ms 1 0 n + (dM 0 ν ν n + dM 0 n ν n)) (NN ν - X) + 3 * ip 1 (Ms 1 0 n) X ≤ … ∧ ip 1 (Ms 1 0 n + (dM 0 ν ν n + dM 0 n ν n) - Ms 1 0 n) X ≤ …
    constructor
    --> ⊢ Gs 1 0 ν + 3 * ip 1 (Ms 1 0 n + (dM 0 ν ν n + dM 0 n ν n)) (NN ν - X) + 3 * ip 1 (Ms 1 0 n) X ≤ Gs 1 0 n + 3 * ip 1 (Ms 1 0 n) (NN n) + H_e 0 + 3 * 0 * nrm H_W (X - NN n) + 1.5 * (ip (H_uu * H_W) (NN ν - X) (NN ν - X) + H_e 2 * nrm H_W (X - NN n) ^ 2)
    · have a := dM_le h hν hn hν z ((1.5 : ℝ) • (X - NN n)); have b := dM_le h hν hn hn z ((3 : ℝ) • (X - NN n)); have c := le_of_abs_le (dM_cubic (θ := 0) h hν hn)
      --> a : 2 * ip 1 (dM 0 ν ν n) (NN ν - NN n - 1.5 • (X - NN n)) ≤ ip H_W (NN ν - NN n) (NN ν - NN n) - ip (H_U 1) (NN ν - NN n) (1.5 • (X - NN n)) + ip (H_U 2) (1.5 • (X - NN n)) (1.5 • (X - NN n)) + H_e 3 / 1.5
      --> b : 2 * ip 1 (dM 0 n ν n) (NN ν - NN n - 3 • (X - NN n)) ≤ ip H_W (NN ν - NN n) (NN ν - NN n) - ip (H_U 1) (NN ν - NN n) (3 • (X - NN n)) + ip (H_U 2) (3 • (X - NN n)) (3 • (X - NN n)) + H_e 3 / 1.5
      --> c : Gs 1 0 ν - Gs 1 0 n + 3 * ip 1 (Ms 1 0 n) (NN ν - NN n) + ip 1 (dM 0 ν ν n) (NN ν - NN n) + 2 * ip 1 (dM 0 n ν n) (NN ν - NN n) ≤ H_e 0 - H_e 3
      have q : ip H_W (NN ν - NN n) (NN ν - NN n) - 2 * ip (H_U 1) (NN ν - NN n) (X - NN n) + 4.5 * ip (H_U 2) (X - NN n) (X - NN n) ≤
          ip (H_uu * H_W) (NN ν - X) (NN ν - X) + H_e 2 * ip H_W (X - NN n) (X - NN n) := by rates; levels; /-> i : ℕ;  hi : i < 110;  j : ℕ;  hj : j < 61;  x : Pt  ⊢ H_W i j * ((NN ν i j x - NN n i j x) * (NN ν i j x - NN n i j x)) - 2 * (H_U 1 i j * ((NN ν i j x - NN n i j x) * (X i j x - NN n i j x))) + 4.5 * (H_U 2 i j * ((X i j x - NN n i j x) * (X i j x - NN n i j x))) ≤ (H_uu * H_W) i j * ((NN ν i j x - X i j x) * (NN ν i j x - X i j x)) + H_e 2 * (H_W i j * ((X i j x - NN n i j x) * (X i j x - NN n i j x))) -/ exact (U_le h hi j).2.1 ..
      isimp [nrm_sq, @ip_sub 1, ip_smul, smul_ip, add_ip] at a b c ⊢; linear_combination a + b / 2 + c + 1.5 * q
    --> ⊢ ip 1 (Ms 1 0 n + (dM 0 ν ν n + dM 0 n ν n) - Ms 1 0 n) X ≤ (0 + 3e-8 + H_e 2 ^ 2 * nrm H_W (NN ν - NN n)) * nrm H_W X
    grw [← l, add_sub_cancel_left]; refine le_of_sq_le_sq ((cs (a := (3e-8 + 16 * nrm H_W (NN ν - NN n)) ^ 2 / 12) (c := 12 * ip H_W X X) fun s ↦ ?_).trans ?_) (by cont)
    swap; rw [← nrm_sq]; /-> ⊢ (3e-8 + 16 * nrm H_W (NN ν - NN n)) ^ 2 / 12 * (12 * nrm H_W X ^ 2) ≤ ((0 + 3e-8 + 4 ^ 2 * nrm H_W (NN ν - NN n)) * nrm H_W X) ^ 2 -/ linear_combination
    --> s : ℝ
    --> ⊢ 2 * s * ip 1 (dM 0 ν ν n + dM 0 n ν n) X ≤ (3e-8 + 16 * nrm H_W (NN ν - NN n)) ^ 2 / 12 + s ^ 2 * (12 * ip H_W X X)
    have a {b} (hb : Good b) := dM_le h hν hn hb z (NN ν - NN n - s • X); replace a := add_le_add (a hν) (a hn)
    have : BF (NN ν - NN n) := by cont
    generalize NN ν - NN n = δ at *
    --> δ : Fock
    --> a : 2 * ip 1 (dM 0 ν ν n) (δ - (δ - s • X)) + 2 * ip 1 (dM 0 n ν n) (δ - (δ - s • X)) ≤ ip H_W δ δ - ip (H_U 1) δ (δ - s • X) + ip (H_U 2) (δ - s • X) (δ - s • X) + H_e 3 / 1.5 + (ip H_W δ δ - ip (H_U 1) δ (δ - s • X) + ip (H_U 2) (δ - s • X) (δ - s • X) + H_e 3 / 1.5)
    --> this : ∀ (i j : ℕ), BM (δ i j)
    --> ⊢ 2 * s * ip 1 (dM 0 ν ν n + dM 0 n ν n) X ≤ (3e-8 + 16 * nrm H_W δ) ^ 2 / 12 + s ^ 2 * (12 * ip H_W X X)
    have q : ip (H_U 2) (δ - s • X) (δ - s • X) - ip (H_U 1) δ (δ - s • X) ≤ 8 * ip H_W δ δ + 6 * s ^ 2 * ip H_W X X := by
      rates; levels; /-> i : ℕ;  hi : i < 110;  j : ℕ;  hj : j < 61;  x : Pt  ⊢ H_U 2 i j * ((δ i j x - s * X i j x) * (δ i j x - s * X i j x)) - H_U 1 i j * (δ i j x * (δ i j x - s * X i j x)) ≤ 8 * (H_W i j * (δ i j x * δ i j x)) + 6 * s ^ 2 * (H_W i j * (X i j x * X i j x)) -/ linear_combination (U_le h hi j).2.2 (δ i j x) (s * X i j x)
    isimp [sub_sub_cancel, ip_smul, add_ip, ← @nrm_sq H_W δ] at a q ⊢; lin a + 2 * (q + e / 1.5)

end AP.Hx
end
end

section -- H.Leg
/-! The legs of P's atoms. -/

open MeasureTheory Finset Numerics

noncomputable section
set_option maxHeartbeats 400000

namespace AP.Hx
open Ex Nx

open Px Qx

variable {j k p q : ℕ} {x ρ : ℝ} {l l' : Act} {φ : SLaw Act}

theorem Leg.mono (h : Leg l' φ ρ) (e : l.val ≤ l'.val) : Leg l φ ρ := pos_add (K' := fun A B ↦ qq φ φ fun x y ↦ m3 l' x A y B - m3 l x A y B) h (fun n ↦
  ((psd_cut (fun x : Act × Act ↦ min l'.val (x.2.val * x.1.val)) l.val).pos (sprod n φ)).trans_eq (by
    --> ⊢ (qq (sprod n φ) (sprod n φ) fun x y => min (min l'.val (x.2.val * x.1.val)) (min l'.val (y.2.val * y.1.val)) - min (min l.val (min l'.val (x.2.val * x.1.val))) (min l.val (min l'.val (y.2.val * y.1.val)))) = qq n n fun A B => qq φ φ fun x y => m3 l' x A y B - m3 l x A y B
    spull [sd_sprod]; scongr A; rw [sd_swap]; simp only [← min_assoc l.val l'.val, min_eq_left e, m3])) fun _ _ ↦ by ssplit []; /-> ⊢ (ρ ^ 2 * min x✝¹.val x✝.val - sd φ fun x => sd φ fun y => m3 l x x✝¹ y x✝) = (ρ ^ 2 * min x✝¹.val x✝.val - sd φ fun x => sd φ fun y => m3 l' x x✝¹ y x✝) + ((sd φ fun x => sd φ fun y => m3 l' x x✝¹ y x✝) - sd φ fun x => sd φ fun y => m3 l x x✝¹ y x✝) -/ ring

/-- `log A`, in cells. -/
def ps (a : Act) : ℝ := a.val.log * 32 / N_H
theorem ps_nonneg (a) : 0 ≤ ps a := have := Real.log_nonneg a.2; by cont
theorem ps_sx (l : q < 16) (e : x ∈ Iv) : ps (clip (sx q x)) = 32 * q + 16 + 16 * x := by rw [ps, clip_sx l e, sx_eq, Real.log_exp]; field_simp; /-> ⊢ (2 * ↑q + 1 + x) * 32 = 2 * (↑q * 32 + 16 + x * 16) -/ ring
theorem ps_eq (a : Act) : a.val = (N_H / 32 * ps a).exp := (Real.exp_log a.val_pos).symm.trans (by rw [ps]; /-> ⊢ Real.exp (Real.log a.val) = Real.exp (N_H / 32 * (Real.log a.val * 32 / N_H)) -/ field_simp)

theorem bm_psi (k p) : BM (H_psi k p) := ⟨.of_discrete, _, fun n ↦ by
  --> ⊢ |H_psi k p n| ≤ ?m.17
  grw [H_psi, Real.abs_exp, sub_le_self _ (by cont), single_le_sum (f := H_lh k p) (s := range 513) (by simp) (by simp)]⟩

theorem cell_le {c} {F : ℝ → ℝ} (e : ∀ x ∈ Set.Icc (H_cut j) (H_cut (j + 1)), F x ≤ √(sx q x) * ρ) (_ : 0 ≤ ρ := by cont) (_ : BM F := by cont) :
    ∫ x in H_cut j..H_cut (j + 1), |-vv c q x| * F x ≤ √(∑ d ∈ range P_D, c d * ∑ e ∈ range P_D, c e * H_cg j d e) * ρ := by
  trans (∫ x in H_cut j..H_cut (j + 1), |-vv c q x| * √(sx q x)) * ρ
  --> ⊢ … ≤ (∫ (x : ℝ) in H_cut j..H_cut (j + 1), |(-vv c q x)| * √(sx q x)) * ρ
  · rw [← intervalIntegral.integral_mul_const]
    --> ⊢ … ≤ ∫ (x : ℝ) in H_cut j..H_cut (j + 1), |(-vv c q x)| * √(sx q x) * ρ
    exact intervalIntegral.integral_mono_on (by unfold H_cut; gcongr; simp) (.continuousOn_mul ii_bm (by cont)) (by cont) fun x l ↦ by grw [e x l, mul_assoc]
  --> ⊢ (∫ (x : ℝ) in H_cut j..H_cut (j + 1), |(-vv c q x)| * √(sx q x)) * ρ ≤ …
  gcongr; apply Real.le_sqrt_of_sq_le
  --> ⊢ … ^ 2 ≤ ∑ d ∈ range P_D, …
  trans (∫ x in H_cut j..H_cut (j + 1), ev P_D c x ^ 2) * ∫ x in H_cut j..H_cut (j + 1), (-N_H / 2 * (1 + x)).exp
  --> ⊢ … ≤ (∫ (x : ℝ) in H_cut j..H_cut (j + 1), ev P_D c x ^ 2) * ∫ (x : ℝ) in H_cut j..H_cut (j + 1), Real.exp (-N_H / 2 * (1 + x))
  · simp only [Qx.int_seg]; rw [mul_pow, mul_mul_mul_comm, ← sq]; gcongr; refine int_cs fun θ ↦ le_of_eq ?_
    --> θ : ↑unitInterval
    --> ⊢ (|(-vv c q (↑θ * H_cut (j + 1) + (1 - ↑θ) * H_cut j))| * √(sx q (↑θ * H_cut (j + 1) + (1 - ↑θ) * H_cut j))) ^ 2 = ev P_D c (↑θ * H_cut (j + 1) + (1 - ↑θ) * H_cut j) ^ 2 * Real.exp (-N_H / 2 * (1 + (↑θ * H_cut (j + 1) + (1 - ↑θ) * H_cut j)))
    isimp [vv, mul_pow, sq_abs, neg_sq, Real.sq_sqrt, mul_assoc, sx, ← Real.exp_nat_mul, ← Real.exp_add]; congr 2; ring
  --> ⊢ (∫ (x : ℝ) in H_cut j..H_cut (j + 1), ev P_D c x ^ 2) * ∫ (x : ℝ) in H_cut j..H_cut (j + 1), Real.exp (-N_H / 2 * (1 + x)) ≤ …
  simp only [H_cg, ← mul_assoc (c _) _ (_ / (-N_H / 2)), ← sum_mul]; refine (congrArg₂ _ ?_ ?_).le
  --> ⊢ ∫ (x : ℝ) in H_cut j..H_cut (j + 1), ev P_D c x ^ 2 = ∑ i ∈ range P_D, c i * ∑ i_1 ∈ range P_D, c i_1 * ((H_cut (j + 1) ^ (i + i_1 + 1) - H_cut j ^ (i + i_1 + 1)) / ↑(i + i_1 + 1) / (↑i.factorial * ↑i_1.factorial))
  · isimp [sq, ev, sum_mul_sum, intervalIntegral.integral_finsetSum]
    --> ⊢ ∑ x ∈ range P_D, ∑ i ∈ range P_D, ∫ (x_1 : ℝ) in H_cut j..H_cut (j + 1), c x * P_dp x x_1 * (c i * P_dp i x_1) = …
    simp [mul_mul_mul_comm _ (P_dp ..)]; /-> ⊢ ∑ x ∈ range P_D, ∑ x_1 ∈ range P_D, c x * c x_1 * ∫ (x_2 : ℝ) in H_cut j..H_cut (j + 1), P_dp x x_2 * P_dp x_1 x_2 = ∑ x ∈ range P_D, c x * ∑ x_1 ∈ range P_D, c x_1 * ((H_cut (j + 1) ^ (x + x_1 + 1) - H_cut j ^ (x + x_1 + 1)) / (↑x + ↑x_1 + 1) / (↑x.factorial * ↑x_1.factorial)) -/ simp [P_dp, div_mul_div_comm, ← pow_add, mul_sum, mul_assoc]
  --> ⊢ … = (Real.exp (-N_H / 2 * (1 + H_cut (j + 1))) - Real.exp (-N_H / 2 * (1 + H_cut j))) / (-N_H / 2)
  · rw [intervalIntegral.integral_comp_add_left fun x ↦ Real.exp (_ * x), intervalIntegral.integral_comp_mul_left _ (by simp [N_H_pos.ne'])]; simp; /-> ⊢ 2 / -N_H * … = (Real.exp (-N_H / 2 * (1 + H_cut (j + 1))) - Real.exp (-N_H / 2 * (1 + H_cut j))) / (-N_H / 2) -/ field_simp

variable (h : Facts) (hk : k / 4 = 1)
include h hk

theorem leg_row (hp : p < P_N k) (ι : ℝ → ℕ) (m : Monotone ι) (e : ∀ n : ℕ, ι (x + n) = ι x + n) (l : ι x < 542) :
    ∫ z ~ av (lw k p), √z.val * H_psi k p (ι (x + ps z)) ≤ H_nr k p * H_psi k p (513 - ι x) := by
  have := ((facts_P_YNum h).1 0 (by simp) k (by omega)).1; have := m.measurable; have := bm_psi k p
  --> this✝¹ : P_N k < 512;  this✝ : Measurable ι;  this : BM (H_psi k p)
  refine le_trans ?_ (one_ne_zero.ite_eq_left_iff.1 ((((facts_H_Hank h).1 p (by omega) k (by omega)).resolve_left (by omega)).resolve_left (by omega)) _ l)
  have G {q y} (j) (l : q ∈ range 16) (u : j < 32) (v : y ∈ Set.Icc (H_cut j) (H_cut (j + 1))) :
      H_psi k p (ι (x + ps (clip (sx q y)))) ≤ max (H_psi k p (ι x + (32 * q + j))) (H_psi k p (ι x + (32 * q + j) + 1)) := by
    replace u : j + 1 ≤ 32 := u; rify [H_cut, Set.mem_Icc] at u v; rw [ps_sx (mem_range.1 l) ⟨by linarith, by linarith⟩]
    --> u : ↑j + 1 ≤ 32;  v : ↑j / 16 - 1 ≤ y ∧ y ≤ (↑j + 1) / 16 - 1
    --> ⊢ H_psi k p (ι (x + (32 * ↑q + 16 + 16 * y))) ≤ …
    have a := @m (x + (32 * q + j : ℕ)) (x + (32 * q + 16 + 16 * y)) (by push_cast; /-> ⊢ x + (32 * ↑q + ↑j) ≤ x + (32 * ↑q + 16 + 16 * y) -/ linarith)
    --> a : ι (x + ↑(32 * q + j)) ≤ ι (x + (32 * ↑q + 16 + 16 * y))
    have b := @m (x + (32 * q + 16 + 16 * y)) (x + (32 * q + j + 1 : ℕ)) (by push_cast; /-> ⊢ x + (32 * ↑q + 16 + 16 * y) ≤ x + (32 * ↑q + ↑j + 1) -/ linarith)
    --> b : ι (x + (32 * ↑q + 16 + 16 * y)) ≤ ι (x + ↑(32 * q + j + 1))
    rw [e] at a b; obtain a | a := a.eq_or_lt; simp [a]; /-> a✝ : ι x + (32 * q + j) ≤ ι (x + (32 * ↑q + 16 + 16 * y));  b : ι (x + (32 * ↑q + 16 + 16 * y)) ≤ ι x + (32 * q + j + 1);  a : ι x + (32 * q + j) < ι (x + (32 * ↑q + 16 + 16 * y)) -/ simp [b.antisymm a, ← add_assoc (ι x)]
  have J (q) (l : q < 17) : |(if q = 0 then P_X 0 k p 0 else vv (P_c k p (q - 1)) (q - 1) 1) - if q < 16 then vv (P_c k p q) q (-1) else 0| * √(clip (sx q (-1))).val = |P_jump k p q| := by
    clear * - l; rw [show (clip (sx q (-1))).val = sx q (-1) by cases q <;> grind [sx_succ, clip_sx], ← abs_of_nonneg (Real.sqrt_nonneg _), ← abs_mul]
    --> ⊢ |(… - …) * √(sx q (-1))| = |P_jump k p q|
    congr 1; cases q <;> simp [P_jump, P_end, ← ev.eq_1, vv, sx, ← Real.exp_half, sub_mul, mul_assoc, ← Real.exp_add] <;> ring_nf <;> simp
  ipush [lw, law, av_add, av_sum, av_sl]; rw [sum_congr rfl fun q l ↦ by rw [← mul_assoc, J q (mem_range.1 l)], sum_range_succ', add_comm _ (|_| * _), add_assoc, ← sum_add_distrib]
  refine add_le_add (by norm_num [ps_sx]) (sum_le_sum fun q l ↦ ?_)
  --> q : ℕ;  l : q ∈ range 16  ⊢ (long)
  simp only [add_mul, sum_add_distrib, sx_succ]; grw [G 31 l (by simp) (by norm_num [H_cut]), add_comm]; refine add_le_add ?_ (by simp)
  rw [show (-1 : ℝ) = H_cut 0 by simp [H_cut], show (1 : ℝ) = H_cut 32 by norm_num [H_cut], ← intervalIntegral.sum_integral_adjacent_intervals fun _ _ ↦ .continuousOn_mul (by exact ii_bm) (by cont)]
  exact sum_le_sum fun j u ↦ cell_le fun y v ↦ by 
    --> j : ℕ;  u : j ∈ range 32;  y : ℝ;  v : y ∈ Set.Icc (H_cut j) (H_cut (j + 1))
    --> ⊢ √(clip (sx q y)).val * H_psi k p (ι (x + ps (clip (sx q y)))) ≤ √(sx q y) * max (H_psi k p (ι x + (32 * q + j))) (H_psi k p (ι x + (32 * q + j) + 1))
    have : j + 1 ≤ 32 := mem_range.1 u; grw [G j l this v, clip_sx (mem_range.1 l)]; rify [H_cut, Set.mem_Icc] at this v; /-> this : ↑j + 1 ≤ 32;  v : ↑j / 16 - 1 ≤ y ∧ y ≤ (↑j + 1) / 16 - 1  ⊢ y ∈ Iv -/ exact ⟨by linarith, by linarith⟩

theorem leg_lw (hp : p < P_N k) (e : l.val ≤ (N_y * 20).exp) : Leg l (lw k p) (H_nr k p) := by
  obtain ⟨C, c⟩ : ∃ C : Act, C.val = (N_y * 20).exp := ⟨_, nearY₁.clip (by simp) le_rfl⟩
  refine .mono (l' := C) (fun n ↦ ?_) (c ▸ e); have := bm_psi k p
  --> n : SLaw Act;  this : BM (H_psi k p)
  --> ⊢ 0 ≤ qq n n fun A B => H_nr k p ^ 2 * min A.val B.val - qq (lw k p) (lw k p) fun x1 x2 => m3 C x1 A x2 B
  let L (ξ : SLaw Act) := sbind (sprod ξ (lw k p)) fun x ↦ wt (fun _ ↦ min C.val (x.2.val * x.1.val) / (√C.val * H_nr k p)) (pt (clip (C.val / (x.2.val * x.1.val))))
  have m : Measurable (Nat.ceil (α := ℝ)) ∧ Measurable (Nat.floor (α := ℝ)) := ⟨Nat.ceil_mono.measurable, Nat.floor_mono.measurable⟩
  have u (f : Act → ℕ) : UP fun A ↦ H_psi k p (513 - f A) := ⟨1, one_pos, fun _ ↦ by simp [H_psi, Nat.sub_right_comm]; /-> f : Act → ℕ  ⊢ 0 ≤ ↑(H_lh k p (min (513 - f x✝) 512)) / 8192 -/ cont⟩
  have := lax_op (psd_min Act.val) (fun _ _ ↦ min_comm ..) L (fun A ↦ √A.val * (H_psi k p (513 - ⌈ps A⌉₊) + H_psi k p (513 - (⌊ps A⌋₊ + 1)))) (fun n m ↦ ?_) (fun n ↦ ?_) (by cont) (by cont) n
  --> this : (qq (L n) (L n) fun x y => min x.val y.val) ≤ qq n n fun x y => min x.val y.val
  · refine (mul_nonneg (sq_nonneg (H_nr k p)) (sub_nonneg.2 this)).trans_eq ?_
    --> ⊢ H_nr k p ^ 2 * ((qq n n fun x y => min x.val y.val) - qq (L n) (L n) fun x y => min x.val y.val) = …
    ipush [qq, L, sd_sbind]; spull []; scongr A; rw [sd_swap (μ := n)]; spull []; scongr B; rw [mul_sub]; congr 1; spull []; scongr x y
    --> A B x y : Act
    --> ⊢ H_nr k p ^ 2 * (min C.val (x.val * A.val) / (√C.val * H_nr k p) * (min C.val (y.val * B.val) / (√C.val * H_nr k p) * min (max 1 (C.val / (x.val * A.val))) (max 1 (C.val / (y.val * B.val))))) = m3 C x A y B
    have := @m3_eq C x A y B; ipush at this; generalize min (max (1 : ℝ) _) _ = z at this ⊢; field_simp; rw [Real.sq_sqrt (by cont)]; /-> z : ℝ;  this : min C.val (x.val * A.val) * min C.val (y.val * B.val) * z = C.val * m3 C x A y B  ⊢ min C.val (x.val * A.val) * min C.val (y.val * B.val) * z = C.val * m3 C x A y B -/ linear_combination this
  --> m : SLaw Act  ⊢ (qq (L n) m fun x y => min x.val y.val) = qq (L m) n fun x y => min x.val y.val
  · have this (x A B : Act) := @ef_kap 1 (fun _ ↦ B) (C, (1, fun _ ↦ x), 1, fun _ ↦ A)
    --> this : ∀ (x A B : Act), (ef 1 (C, (1, fun x_1 => x), 1, fun x => A) * kap 1 (nx (C, (1, fun x_1 => x), 1, fun x => A)) fun x => B) = (∏ a ∈ range 1, min (C, (1, fun x_1 => x), 1, fun x => A).1.val (((C, (1, fun x_1 => x), 1, fun x => A).2.1.2 a).val * ((C, (1, fun x_1 => x), 1, fun x => A).2.2.2 a).val * B.val)) / ((C, (1, fun x_1 => x), 1, fun x => A).2.1.1.val * cl (C, (1, fun x_1 => x), 1, fun x => A).2.2.1) ^ 1
    isimp [ef, kap, nx, prod_range_one, div_mul_eq_mul_div, div_left_inj'] at this
    --> this : ∀ (x A B : Act), min C.val (x.val * A.val) * min (clip (C.val / (x.val * A.val))).val B.val = min C.val (x.val * A.val * B.val)
    isimp [qq, L, sd_sbind, sd_sprod, int_wt, int_pt, ← sd_const_mul, div_mul_eq_mul_div, this]
    --> ⊢ (sd n fun x => sd (lw k p) fun y => (sd m fun x_1 => min C.val (y.val * x.val * x_1.val)) / (√C.val * H_nr k p)) = sd m fun x => sd (lw k p) fun y => (sd n fun x_1 => min C.val (y.val * x.val * x_1.val)) / (√C.val * H_nr k p)
    rw [sd_swap (n := n), sd_swap (n := m) (μ := lw k p)]; scongr x; simp only [sd_div]; rw [sd_swap]; /-> x : Act  ⊢ (sd m fun t => sd n fun x_1 => min C.val (x.val * x_1.val * t.val)) / (√C.val * H_nr k p) = (sd m fun x_1 => sd n fun x_2 => min C.val (x.val * x_1.val * x_2.val)) / (√C.val * H_nr k p) -/ simp only [mul_right_comm]
  --> ⊢ ∫ z ~ (L n).1 + (L n).2, √z.val * (H_psi k p (513 - ⌈ps z⌉₊) + H_psi k p (513 - (⌊ps z⌋₊ + 1))) ≤ ∫ z ~ n.1 + n.2, √z.val * (H_psi k p (513 - ⌈ps z⌉₊) + H_psi k p (513 - (⌊ps z⌋₊ + 1)))
  ipush [← av.eq_1, L]; imono A; have a := ps_nonneg A
  --> A : Act;  a : 0 ≤ ps A
  --> ⊢ ∫ y ~ av (lw k p), min C.val (y.val * A.val) / (√C.val * H_nr k p) * (√(max 1 (C.val / (y.val * A.val))) * (H_psi k p (513 - ⌈ps (clip (C.val / (y.val * A.val)))⌉₊) + H_psi k p (513 - (⌊ps (clip (C.val / (y.val * A.val)))⌋₊ + 1)))) ≤ √A.val * (H_psi k p (513 - ⌈ps A⌉₊) + H_psi k p (513 - (⌊ps A⌋₊ + 1)))
  have : ⌈ps A⌉₊ ≤ 540 := by grw [Nat.ceil_le, ps, A.3, (facts_R_Num h).2.1.2]; /-> ⊢ 13 * 32 / N_H ≤ ↑540 -/ norm_num [N_H, N_y]
  have := Nat.floor_le_ceil (ps A)
  --> this : ⌊ps A⌋₊ ≤ ⌈ps A⌉₊
  grw [← mul_div_cancel_left₀ (H_psi .. + _) (by cont : H_nr k p ≠ 0), mul_add, ← leg_row h hk hp _ Nat.ceil_mono (Nat.ceil_add_natCast a) (by omega),
    ← leg_row (x := ps A) h hk hp _ (Nat.floor_mono.add_const 1) (by simp [Nat.floor_add_natCast a, add_right_comm]) (by omega)]
  --> ⊢ … ≤ √A.val * (((∫ z ~ av (lw k p), √z.val * H_psi k p ⌈ps A + ps z⌉₊) + ∫ z ~ av (lw k p), √z.val * H_psi k p (⌊ps A + ps z⌋₊ + 1)) / H_nr k p)
  ipull; imono z; have b := ps_nonneg z
  --> z : Act;  b : 0 ≤ ps z
  --> ⊢ min C.val (z.val * A.val) / (√C.val * H_nr k p) * (√(max 1 (C.val / (z.val * A.val))) * H_psi k p (513 - ⌈ps (clip (C.val / (z.val * A.val)))⌉₊)) + min C.val (z.val * A.val) / (√C.val * H_nr k p) * (√(max 1 (C.val / (z.val * A.val))) * H_psi k p (513 - (⌊ps (clip (C.val / (z.val * A.val)))⌋₊ + 1))) ≤ √A.val * ((√z.val * H_psi k p ⌈ps A + ps z⌉₊ + …) / H_nr k p)
  have e : C.val = (N_H / 32 * 512).exp ∧ z.val * A.val = (N_H / 32 * (ps A + ps z)).exp := by rw [c, ps_eq z, ps_eq A, ← Real.exp_add, N_H]; /-> ⊢ Real.exp (N_y * 20) = Real.exp (1.25 * N_y / 32 * 512) ∧ Real.exp (1.25 * N_y / 32 * ps z + 1.25 * N_y / 32 * ps A) = Real.exp (1.25 * N_y / 32 * (ps A + ps z)) -/ constructor <;> ring_nf
  have d : ps (clip (C.val / (z.val * A.val))) = 512 - min 512 (ps A + ps z) := by
    rw [ps]; ipush; rw [e.1, e.2, ← Real.exp_sub, ← Real.exp_zero, ← Real.exp_monotone.map_max, Real.log_exp, ← mul_sub, ← mul_zero (N_H / 32), ← mul_max_of_nonneg _ _ (by cont)]; field_simp; clear * -; /-> ⊢ max 0 (512 - (ps A + ps z)) = 512 - min 512 (ps A + ps z) -/ grind
  rw [← mul_add, ← mul_add, ← mul_add, ← mul_div_assoc, ← mul_assoc √A.val, ← Real.sqrt_mul (by cont), mul_comm A.val, d, e.1, e.2]
  --> ⊢ min (Real.exp (N_H / 32 * 512)) (Real.exp (N_H / 32 * (ps A + ps z))) / (√(Real.exp (N_H / 32 * 512)) * H_nr k p) * (√(max 1 (Real.exp (N_H / 32 * 512) / Real.exp (N_H / 32 * (ps A + ps z)))) * (H_psi k p (513 - ⌈512 - min 512 (ps A + ps z)⌉₊) + H_psi k p (513 - (⌊512 - min 512 (ps A + ps z)⌋₊ + 1)))) ≤ √(Real.exp (N_H / 32 * (ps A + ps z))) * (H_psi k p ⌈ps A + ps z⌉₊ + H_psi k p (⌊ps A + ps z⌋₊ + 1)) / H_nr k p
  replace a := add_nonneg a b; generalize ps A + ps z = w at a; clear * - a
  --> w : ℝ;  a : 0 ≤ w
  --> ⊢ min (Real.exp (N_H / 32 * 512)) (Real.exp (N_H / 32 * w)) / … * (√(max 1 (Real.exp (N_H / 32 * 512) / Real.exp (N_H / 32 * w))) * (H_psi k p (513 - ⌈512 - min 512 w⌉₊) + H_psi k p (513 - (⌊512 - min 512 w⌋₊ + 1)))) ≤ √(Real.exp (N_H / 32 * w)) * (H_psi k p ⌈w⌉₊ + H_psi k p (⌊w⌋₊ + 1)) / H_nr k p
  obtain l | l := le_or_gt w 512
  --> l : w ≤ 512
  · have : (N_H / 32 * w).exp ≤ (N_H / 32 * 512).exp := by gcongr
    have e : 513 - ⌈512 - w⌉₊ = ⌊w⌋₊ + 1 ∧ 513 - (⌊512 - w⌋₊ + 1) = ⌈w⌉₊ := by
      have := Int.floor_nonneg.2 a; have := Int.floor_le_ceil w; have : ⌈w⌉ ≤ 512 := Int.ceil_le.2 l
      simp only [← Int.ceil_toNat, ← Int.floor_toNat, sub_eq_neg_add, Int.ceil_add_ofNat, Int.floor_add_ofNat, Int.ceil_neg, Int.floor_neg]; /-> ⊢ 513 - (-⌊w⌋ + 512).toNat = ⌊w⌋.toNat + 1 ∧ 513 - ((-⌈w⌉ + 512).toNat + 1) = ⌈w⌉.toNat -/ omega
    rw [min_eq_right l, min_eq_right this, max_eq_right ((one_le_div (by cont)).2 this), e.1, e.2, Real.sqrt_div (by cont)]; field_simp; /-> ⊢ Real.exp (N_H * w / 32) * (H_psi k p (⌊w⌋₊ + 1) + H_psi k p ⌈w⌉₊) ≤ √(Real.exp (N_H * w / 32)) ^ 2 * … -/ rw [Real.sq_sqrt (by cont), add_comm]
  --> l : 512 < w
  have : (N_H / 32 * 512).exp ≤ (N_H / 32 * w).exp := by gcongr
  have e (n : ℕ) (u : w - 1 < n - 1 ∨ w ≤ n) (v : n ≤ w + 1) : H_psi k p 512 * (√(N_H / 32 * 512).exp / √(N_H / 32 * w).exp) ≤ H_psi k p n := by
    have : 512 < n := by rify; /-> ⊢ 512 < ↑n -/ grind
    simp [H_psi, ← Real.exp_half, ← Real.exp_sub, ← Real.exp_add, this.le, Nat.cast_sub this]; /-> ⊢ ↑(H_lh k p 512) / 8192 + (N_H / 32 * 512 / 2 - N_H / 32 * w / 2) ≤ ↑(H_lh k p 512) / 8192 - N_H / 64 * (↑n - 513) -/ linear_combination N_H / 64 * v
  grw [min_eq_left l.le, min_eq_left this, max_eq_left ((div_le_one (by cont)).2 this), ← e ⌈w⌉₊ (.inr (Nat.le_ceil w)) (Nat.ceil_lt_add_one a).le,
    ← e (⌊w⌋₊ + 1) (by simp [Nat.sub_one_lt_floor]) (by simp [Nat.floor_le a])]
  --> ⊢ Real.exp (N_H / 32 * 512) / … * (√1 * (H_psi k p (513 - ⌈512 - 512⌉₊) + H_psi k p (513 - (⌊512 - 512⌋₊ + 1)))) ≤ √(Real.exp (N_H / 32 * w)) * (H_psi k p 512 * (√(Real.exp (N_H / 32 * 512)) / √(Real.exp (N_H / 32 * w))) + H_psi k p 512 * (√(Real.exp (N_H / 32 * 512)) / √(Real.exp (N_H / 32 * w)))) / H_nr k p
  simp [show H_psi k p 513 = H_psi k p 512 from rfl]; field_simp; /-> ⊢ Real.exp (N_H * 512 / 32) ≤ √(Real.exp (N_H * 512 / 32)) ^ 2 -/ rw [Real.sq_sqrt (by cont)]

theorem lax_rep : Lax 1 k (Px.rep k) := by
  refine ⟨∑ a ∈ range 64, wt (fun _ ↦ H_tau k a) (pt (clip (N_sg k a))), fun l e F c B _ _ ξ q ↦ ?_, fun x hx ↦ ?_⟩
  --> l : Act;  e : l.val ≤ Real.exp (N_y * 20);  F : Act → Pt → ℝ;  c : Act → ℝ
  --> B : ∀ (s : Act), RK k (F s) (c s);  x✝¹ : BM fun p => F p.1 p.2;  x✝ : BM c;  ξ : SLaw Pt
  --> q : qq ξ ξ (kap k) ≤ 1
  --> ⊢ (sd ξ fun A => sd (Px.rep k) fun w => Tl k l (F w.1) w.2 A) ≤ √l.val ^ k * ∫ s ~ ∑ a ∈ range 64, wt (fun x => H_tau k a) (pt (clip (N_sg k a))), c s
  · rw [sd_swap, sd_rep h (by omega) (by cont), sum_comm]; ipush
    --> ⊢ (∑ x ∈ range (P_J 1 k), ∑ x_1 ∈ range (P_N k), P_f k x_1 x * sd (scube (lw k x_1) k) fun x_2 => sd ξ fun x_3 => Tl k l (F (clip (N_sg k x))) x_2 x_3) ≤ √l.val ^ k * ∑ x ∈ range 64, H_tau k x * c (clip (N_sg k x))
    simp only [H_tau, ite_mul, zero_mul, ← mem_range (n := P_J 1 k), sum_ite_mem, range_inter_range, sum_mul, mul_sum]
    --> ⊢ … ≤ ∑ x ∈ range (min 64 (P_J 1 k)), ∑ i ∈ range (P_N k), √l.val ^ k * (|P_f k i x| * H_nr k i ^ k * c (clip (N_sg k x)))
    rw [min_eq_right (by grind [P_J])]; gcongr 2 with a _ p hp
    --> a : ℕ;  a✝ : a ∈ range (P_J 1 k);  p : ℕ;  hp : p ∈ range (P_N k)
    --> ⊢ (P_f k p a * sd (scube (lw k p) k) fun x => sd ξ fun x_1 => Tl k l (F (clip (N_sg k a))) x x_1) ≤ √l.val ^ k * (|P_f k p a| * H_nr k p ^ k * c (clip (N_sg k a)))
    grw [le_abs_self (P_f .. * _), abs_mul, (B _).step (fun _ ↦ leg_lw h hk (mem_range.1 hp) e) q sd_scube, ← pow_eq_prod_const]; /-> ⊢ |P_f k p a| * (√l.val ^ k * H_nr k p ^ k * c (clip (N_sg k a))) ≤ … -/ linear_combination
  --> x : ℝ;  hx : x ≥ 0
  --> ⊢ ∫ w ~ av (FiniteMeasure.map (∑ a ∈ range 64, wt (fun x => H_tau k a) (pt (clip (N_sg k a)))) fun x => (x, 1), 0), bw k w.1.val w.2 * H_I k (x * w.1.val) ≤ ∑ a ∈ range 64, H_tl 1 k a * H_I k (x * (E_A (H_tx 1 k a) / 1.0003))
  ipush; gcongr 1 with a ha
  --> a : ℕ;  ha : a ∈ range 64
  --> ⊢ H_tau k a * (bw k (clip (N_sg k a)).val 1 * H_I k (x * (clip (N_sg k a)).val)) ≤ …
  have ⟨u, v, w⟩ := ((facts_H_Tab h).2.2.1 k (by omega) a (mem_range.1 ha)).resolve_left (by omega)
  --> u : 1 ≤ N_sg k a;  v : N_sg k a ≤ 250000;  w : E_A (H_ix k a) / 1.0003 ≤ N_sg k a
  grw [clip_val' u v, H_tx, if_neg (by omega), if_pos rfl, H_tl, if_pos ⟨rfl, hk⟩, w]; simp [bw]; /-> ⊢ H_tau k a * ((√(N_sg k a) ^ k)⁻¹ * H_I k (x * N_sg k a)) ≤ H_tau k a / √(N_sg k a) ^ k * H_I k (x * N_sg k a) -/ linear_combination

end AP.Hx
end
end

section -- H.Tail
/-! The sectors beyond 60 of `log a`. -/

open MeasureTheory Finset Numerics

noncomputable section
set_option maxHeartbeats 400000

namespace AP.Hx
open Ex Nx

variable {i j k : ℕ} {t z q K u : ℝ} {n : Law Survey} {ω : Law Act} {l : Act} {Φ Ψ : Survey}

theorem chernoff (j) (hz : 0 ≤ z) (q0 : 0 < q) (q1 : q ≤ 1) : |z.exp - ∑ m ∈ range (k - j), z ^ m / m.factorial| ≤ q ^ k / q ^ j * (z / q).exp := by
  refine ((hasSum_exp z).sub (hasSum_subtype_iff_indicator.1 ((range (k - j)).hasSum _))).norm_le_of_bounded ((hasSum_exp _).mul_left _) fun m ↦ ?_
  --> m : ℕ
  --> ⊢ ‖z ^ m / ↑m.factorial - (↑(range (k - j))).indicator (fun m => z ^ m / ↑m.factorial) m‖ ≤ q ^ k / q ^ j * ((z / q) ^ m / ↑m.factorial)
  rw [Set.indicator]; split_ifs with h; simp; /-> h : m ∈ ↑(range (k - j))  ⊢ 0 ≤ q ^ k / q ^ j * ((z / q) ^ m / ↑m.factorial) -/ cont
  --> h : m ∉ ↑(range (k - j))  ⊢ ‖z ^ m / ↑m.factorial - 0‖ ≤ q ^ k / q ^ j * ((z / q) ^ m / ↑m.factorial)
  grw [← pow_le_pow_of_le_one q0.le q1 (by grind : k ≤ j + m), sub_zero, Real.norm_of_nonneg (by cont), pow_add, div_pow]; field_simp; /-> ⊢ z ^ m ≤ z ^ m -/ rfl

theorem χ_sub (η) (c : ℕ → ℝ) (ht : 0 ≤ t) (top : ∀ j ≥ 61, c j = 0) (h : ∀ j, (Real.exp (-(t * (S η - 1))) - c j) ^ 2 ≤ K * u ^ j) :
    ∫ τ ~ poi t, (χ τ η - II t (fun j x ↦ c j * tens (tail η ·.val) j x) τ) ^ 2 ≤ K * Real.exp (u * (t * (dot η η - 1))) := by
  have g (j) : ∫ x ~ Γ j, tens (tail η ·.val) j x * tens (tail η ·.val) j x = (dot η η - 1) ^ j / j.factorial := by
    rw [← int_tail_tail, ← int_Γ_tens _]; /-> ⊢ … = ∫ x ~ Γ j, tens (fun s => tail η s.val * tail η s.val) j x -/ simp only [tens, prod_mul_distrib]
  have a := @Ev_II (fun j x ↦ c j * tens (tail η ·.val) j x) t (tail η ·.val) (by cont) (by cont)
  --> a : Ev t (fun x => tail η x.val) (II t fun j x => c j * tens (fun x => tail η x.val) j x) = ipv t 1 (tens fun x => tail η x.val) fun j x => c j * tens (fun x => tail η x.val) j x
  isplit [Ev, mul_assoc, int_tail, ← eq_inv_mul_iff_mul_eq₀ (Real.exp_ne_zero _), ← Real.exp_neg, ← cdf.eq_1, ← χ.eq_1] at a
  --> a : ∫ x ~ poi t, χ x η * II t (fun j x => …) x = Real.exp (-(t * (S η - 1))) * …
  have b : ∫ τ ~ poi t, χ τ η ^ 2 = Real.exp (-(t * (S η - 1))) ^ 2 * Real.exp (t * (dot η η - 1)) := by
    isplit [sq, χ, cprod_mul, int_poi, cdf, mul_sub, sub_mul, int_tail, int_tail_tail, ← Real.exp_add]; /-> ⊢ Real.exp (t * (tot leb * 1) - (t * (S η * 1) - t * 1) - (t * S η - t * 1 - (t * dot η η - t * 1)) - t * (tot leb * 1)) = Real.exp (-(t * S η - t * 1) + -(t * S η - t * 1) + (t * dot η η - t * 1)) -/ ring_nf
  refine le_of_eq_of_le ?_ (hasSum_le (fun j ↦ ?_) (((hasSum_exp (t * (dot η η - 1))).mul_left (Real.exp (-(t * (S η - 1))) ^ 2)).add (hasSum_sum_of_ne_finset_zero (s := range 61)
    (f := fun j ↦ c j * (c j - 2 * Real.exp (-(t * (S η - 1)))) * ((t * (dot η η - 1)) ^ j / j.factorial)) (by simp +contextual [top]))) ((hasSum_exp _).mul_left K))
  --> ⊢ … = Real.exp (-(t * (S η - 1))) ^ 2 * Real.exp (t * (dot η η - 1)) + ∑ b ∈ range 61, c b * (c b - 2 * Real.exp (-(t * (S η - 1)))) * ((t * (dot η η - 1)) ^ b / ↑b.factorial)
  · isplit [sub_sq', b, sq (II ..), int_II_mul, mul_assoc, a, ipv, mul_left_comm (tens ..) (c _), g, add_sub_assoc, mul_sum, ← sum_sub_distrib, mul_pow, Pi.one_apply]; congr! 2; /-> x✝ : ℕ;  a✝ : x✝ ∈ range 61  ⊢ t ^ x✝ * (c x✝ * (c x✝ * ((dot η η - 1) ^ x✝ / ↑x✝.factorial))) - 2 * (Real.exp (-(t * (S η - 1))) * (t ^ x✝ * (c x✝ * ((dot η η - 1) ^ x✝ / ↑x✝.factorial)))) = c x✝ * ((c x✝ - 2 * Real.exp (-(t * (S η - 1)))) * (t ^ x✝ * (dot η η - 1) ^ x✝ / ↑x✝.factorial)) -/ ring
  --> j : ℕ
  --> ⊢ Real.exp (-(t * (S η - 1))) ^ 2 * ((t * (dot η η - 1)) ^ j / ↑j.factorial) + c j * (c j - 2 * Real.exp (-(t * (S η - 1)))) * ((t * (dot η η - 1)) ^ j / ↑j.factorial) ≤ K * ((u * (t * (dot η η - 1))) ^ j / ↑j.factorial)
  · rw [mul_pow u]; have : 0 ≤ dot η η - 1 := sub_nonneg.2 (one_le_dot ..); /-> ⊢ … ≤ K * (u ^ j * (t * (dot η η - 1)) ^ j / ↑j.factorial) -/ linear_combination (t * (dot η η - 1)) ^ j / j.factorial * h j

def v0 (l : Act) (Φ Ψ : Survey) : ℝ := BB l Φ Ψ 1 / (S Φ * S Ψ)

theorem edge_le (l Φ Ψ) : v0 l Φ Ψ ^ 2 + (dot (edge l Φ Ψ) (edge l Φ Ψ) - 1) ≤ l.val / (S Φ * S Ψ) * (bb Φ * bb Ψ) ^ 2 := by
  have e (η) : dot η η - 1 = ∫ a ~ η.law, ∫ b ~ η.law, min a.val b.val - 1 := by isplit [dot_eq]
  have p (l a b : ℝ) (l0 : 0 < l) (a0 : 0 < a) (b0 : 0 < b) : min l a * min l b + a * (b * (min (max 1 (l / a)) (max 1 (l / b)) - 1)) ≤ l * (√a * √b) := by
    wlog h : a ≤ b generalizing a b; rw [min_comm (max ..)]; /-> this : ∀ (a b : ℝ), 0 < a → 0 < b → a ≤ b → min l a * min l b + a * (b * (min (max 1 (l / a)) (max 1 (l / b)) - 1)) ≤ l * (√a * √b);  h : ¬a ≤ b  ⊢ min l a * min l b + a * (b * (min (max 1 (l / b)) (max 1 (l / a)) - 1)) ≤ l * (√a * √b) -/ linear_combination this b a b0 a0 (le_of_not_ge h)
    --> h : a ≤ b
    grw [← min_le_sqrt a0.le b0.le, min_eq_left h, min_le_right l a, min_le_right (max ..), mul_sub, mul_max_of_nonneg _ _ b0.le, mul_div_cancel₀ _ b0.ne', mul_one, max_comm]
    --> ⊢ a * min l b + a * (max l b - b) ≤ l * a
    linear_combination a * min_add_max l b
  trans l.val * ((Y Φ * Y Ψ) * (Y Φ * Y Ψ)) / (S Φ * S Ψ) ^ 2; swap; isimp [bb, mul_pow, div_pow, Real.sq_sqrt]; /-> ⊢ l.val * (Y Φ * Y Ψ * (Y Φ * Y Ψ)) / (S Φ ^ 2 * S Ψ ^ 2) ≤ l.val / (S Φ * S Ψ) * (Y Φ ^ 2 / S Φ * (Y Ψ ^ 2 / S Ψ)) -/ linear_combination
  --> ⊢ v0 l Φ Ψ ^ 2 + (dot (edge l Φ Ψ) (edge l Φ Ψ) - 1) ≤ l.val * (Y Φ * Y Ψ * (Y Φ * Y Ψ)) / (S Φ * S Ψ) ^ 2
  rw [sq]; ipush [e, v0, BB, mul_one, Y]; ipull; imono a b c d
  --> a b c d : Act
  --> ⊢ min l.val (a.val * b.val) / (S Φ * S Ψ) * (min l.val (c.val * d.val) / (S Φ * S Ψ)) + a.val * b.val * (c.val * d.val * (min (max 1 (l.val / (a.val * b.val))) (max 1 (l.val / (c.val * d.val))) - 1) / (S Φ * S Ψ)) / (S Φ * S Ψ) ≤ l.val * (√a.val * √b.val * (√c.val * √d.val)) / (S Φ * S Ψ) ^ 2
  have := p l.val (a.val * b.val) (c.val * d.val) (by cont) (by cont) (by cont); isimp [Real.sqrt_mul] at this
  --> this : min l.val (a.val * b.val) * min l.val (c.val * d.val) + a.val * b.val * (c.val * d.val * (min (max 1 (l.val / (a.val * b.val))) (max 1 (l.val / (c.val * d.val))) - 1)) ≤ l.val * (√a.val * √b.val * (√c.val * √d.val))
  linear_combination this / (S Φ * S Ψ) ^ 2

def Fe (t : ℝ) (l : Act) (Φ Ψ : Survey) : Vec := fun j x ↦
  Real.exp (-(t * (l.val / (S Φ * S Ψ)))) * (∑ m ∈ range (61 - j), (t * v0 l Φ Ψ) ^ m / m.factorial) * tens (tail (edge l Φ Ψ) ·.val) j x

@[fun_prop] theorem bm_Fe : BM fun p : _ × _ × _ × _ ↦ Fe t p.1 p.2.1 p.2.2.1 j p.2.2.2 := by cont

theorem Fe_le (ht : 0 ≤ t) : ∫ τ ~ poi t, (χ τ (edge l Φ Ψ) - II t (Fe t l Φ Ψ) τ) ^ 2 ≤ ((bb Φ * bb Ψ) ^ 2 / 2) ^ 61 * t.exp := by
  obtain ⟨q, q0, q1, e⟩ : ∃ q > 0, q ≤ 1 ∧ q ^ 2 = (bb Φ * bb Ψ) ^ 2 / 2 := ⟨√_, by cont, by grw [bb_le, bb_le]; rw [Real.sqrt_le_one]; norm_num, Real.sq_sqrt (by cont)⟩
  refine (χ_sub (K := (q ^ 2) ^ 61 * (Real.exp (-(t * (l.val / (S Φ * S Ψ)))) * (t * v0 l Φ Ψ / q).exp) ^ 2) (u := (1 / q) ^ 2) _ _ ht (by simp +contextual) fun j ↦ ?_).trans ?_
  --> j : ℕ
  --> ⊢ (Real.exp (-(t * (S (edge l Φ Ψ) - 1))) - Real.exp (-(t * (l.val / (S Φ * S Ψ)))) * ∑ m ∈ range (61 - j), (t * v0 l Φ Ψ) ^ m / ↑m.factorial) ^ 2 ≤ (q ^ 2) ^ 61 * (Real.exp (-(t * (l.val / (S Φ * S Ψ)))) * Real.exp (t * v0 l Φ Ψ / q)) ^ 2 * ((1 / q) ^ 2) ^ j
  · rw [← mul_one (edge ..), S_edge_mul', ← v0, S_one, show -(t * (_ - 1)) = -(t * (l.val / (S Φ * S Ψ))) + t * v0 l Φ Ψ by ring, Real.exp_add, ← mul_sub, mul_pow, ← sq_abs (_ - _)]
    --> ⊢ … ^ 2 * |Real.exp (t * v0 l Φ Ψ) - …| ^ 2 ≤ …
    grw [chernoff j (by cont) q0 q1]; /-> ⊢ … * (q ^ 61 / q ^ j * Real.exp (t * v0 l Φ Ψ / q)) ^ 2 ≤ … -/ linear_combination
  --> ⊢ (q ^ 2) ^ 61 * (Real.exp (-(t * (l.val / (S Φ * S Ψ)))) * Real.exp (t * v0 l Φ Ψ / q)) ^ 2 * Real.exp ((1 / q) ^ 2 * (t * (dot (edge l Φ Ψ) (edge l Φ Ψ) - 1))) ≤ …
  rw [← e, mul_assoc, sq (_ * _)]; simp only [← Real.exp_add]; gcongr
  --> ⊢ -(t * (l.val / (S Φ * S Ψ))) + t * v0 l Φ Ψ / q + (-(t * (l.val / (S Φ * S Ψ))) + t * v0 l Φ Ψ / q) + (1 / q) ^ 2 * … ≤ t
  linear_combination (norm := (apply le_of_eq; field_simp; ring1)) t / q ^ 2 * (edge_le l Φ Ψ + sq_nonneg (v0 l Φ Ψ - q) - 2 * l.val / (S Φ * S Ψ) * e)

theorem Mr_toRep {x} : Mr k ω (toRep k n) (toRep k n) i j x = ∫ l ~ ω, ∫ Φ ~ n, ∫ Ψ ~ n,
    pwr k i j * v0 l Φ Ψ ^ (k - j) * (Real.exp (-(N_t i * (l.val / (S Φ * S Ψ)))) - 0 ^ k) * tens (tail (edge l Φ Ψ) ·.val) j x := by
  unfold Mr; icongr l
  --> l : Act
  --> ⊢ (sd (toRep k n) fun w => sd (toRep k n) fun z => Mker k l.val (w.1.val * z.1.val) (fun a => (w.2 a).val * (z.2 a).val) i j x) = …
  refine (int_toRep₂ (fun P ↦ pwr k i j * ((Real.exp (-(N_t i * (l.val / P))) - 0 ^ k) / P ^ k)) fun a A ↦ if a < j then if (x a).val * A < l.val then A else 0 else min l.val A).trans ?_
  --> ⊢ (∫ Φ ~ n, ∫ Ψ ~ n, pwr k i j * (… / (S Φ * S Ψ) ^ k) * ∏ a ∈ range k, ∫ r ~ Φ.law, ∫ s ~ Ψ.law, if a < j then if (x a).val * (r.val * s.val) < l.val then r.val * s.val else 0 else min l.val (r.val * s.val)) = ∫ Φ ~ n, ∫ Ψ ~ n, pwr k i j * v0 l Φ Ψ ^ (k - j) * (Real.exp (-(N_t i * (l.val / (S Φ * S Ψ)))) - 0 ^ k) * …
  icongr Φ Ψ; by_cases h : j ≤ k; swap; /-> Φ Ψ : Survey;  h : ¬j ≤ k  ⊢ (pwr k i j * ((Real.exp (-(N_t i * (l.val / (S Φ * S Ψ)))) - 0 ^ k) / (S Φ * S Ψ) ^ k) * ∏ a ∈ range k, ∫ r ~ Φ.law, ∫ s ~ Ψ.law, if a < j then if (x a).val * (r.val * s.val) < l.val then r.val * s.val else 0 else min l.val (r.val * s.val)) = pwr k i j * v0 l Φ Ψ ^ (k - j) * (Real.exp (-(N_t i * (l.val / (S Φ * S Ψ)))) - 0 ^ k) * tens (fun x => tail (edge l Φ Ψ) x.val) j x -/ simp [pwr, h]
  --> Φ Ψ : Survey;  h : j ≤ k
  --> ⊢ (pwr k i j * ((Real.exp (-(N_t i * (l.val / (S Φ * S Ψ)))) - 0 ^ k) / (S Φ * S Ψ) ^ k) * ∏ a ∈ range k, ∫ r ~ Φ.law, ∫ s ~ Ψ.law, if a < j then if (x a).val * (r.val * s.val) < l.val then r.val * s.val else 0 else min l.val (r.val * s.val)) = pwr k i j * v0 l Φ Ψ ^ (k - j) * (Real.exp (-(N_t i * (l.val / (S Φ * S Ψ)))) - 0 ^ k) * tens (fun x => tail (edge l Φ Ψ) x.val) j x
  obtain ⟨m, rfl⟩ := exists_add_of_le h
  --> m : ℕ;  h : j ≤ j + m
  --> ⊢ (pwr (j + m) i j * ((… - 0 ^ (j + m)) / (S Φ * S Ψ) ^ (j + m)) * ∏ a ∈ range (j + m), …) = pwr (j + m) i j * v0 l Φ Ψ ^ (j + m - j) * (… - 0 ^ (j + m)) * …
  ipush [tens, tail, v0, BB, lt_max_iff, fun a ↦ (x a).2.not_gt, false_or, lt_div_iff₀]
  --> ⊢ … = pwr (j + m) i j * ((∫ a ~ Φ.law, ∫ b ~ Ψ.law, min l.val (a.val * b.val * 1)) / (S Φ * S Ψ)) ^ (j + m - j) * … * ∏ a ∈ range j, (∫ a_1 ~ Φ.law, ∫ b ~ Ψ.law, a_1.val * b.val * if (x a).val * (a_1.val * b.val) < l.val then 1 else 0) / (S Φ * S Ψ)
  simp +contextual [prod_range_add, ← mem_range (n := j), -mem_range]; simp; /-> ⊢ … * ((∏ x_1 ∈ range j, ∫ r ~ Φ.law, ∫ s ~ Ψ.law, if (x x_1).val * (r.val * s.val) < l.val then r.val * s.val else 0) * (∫ r ~ Φ.law, ∫ s ~ Ψ.law, min l.val (r.val * s.val)) ^ m) = pwr (j + m) i j * ((∫ r ~ Φ.law, ∫ s ~ Ψ.law, min l.val (r.val * s.val)) / (S Φ * S Ψ)) ^ m * … * ((∏ x_1 ∈ range j, ∫ a ~ Φ.law, ∫ b ~ Ψ.law, if (x x_1).val * (a.val * b.val) < l.val then a.val * b.val else 0) / (S Φ * S Ψ) ^ j) -/ ring

theorem log_sub (hn : IsProb n) (τ) : Real.log (ch (V (E (ωθ 0) n n)) τ) - II (N_t i) ((∑ k ∈ range 60, Ms (k + 1) 0 n) i) τ =
    ∫ e ~ (ωθ 0).prod (n.prod n), χ τ (edge e.1 e.2.1 e.2.2) - II (N_t i) (Fe (N_t i) e.1 e.2.1 e.2.2) τ := by
  have : (∑ k ∈ range 60, Ms (k + 1) 0 n) i = fun j x ↦ ∫ e ~ (ωθ 0).prod (n.prod n), (Fe (N_t i) e.1 e.2.1 e.2.2 - fun j _ ↦ pwr 0 i j : Vec) j x := by
    ext j x; simp only [Ms, sum_sec]; rw [← sum_range_succ' fun k ↦ Mr k _ (toRep k n) (toRep k n)]; ipush [Finset.sum_apply, Mr_toRep, Pi.sub_apply]; ipull; icongr l Φ Ψ
    --> j : ℕ;  x : Pt;  l : Act;  Φ Ψ : Survey
    --> ⊢ ∑ i_1 ∈ range (60 + 1), pwr i_1 i j * v0 l Φ Ψ ^ (i_1 - j) * (Real.exp (-(N_t i * (l.val / (S Φ * S Ψ)))) - 0 ^ i_1) * tens (fun x => tail (edge l Φ Ψ) x.val) j x = Fe (N_t i) l Φ Ψ j x - pwr 0 i j
    simp only [mul_sub, sub_mul, sum_sub_distrib, Fe]; congr 1
    --> ⊢ ∑ x_1 ∈ range (60 + 1), pwr x_1 i j * v0 l Φ Ψ ^ (x_1 - j) * … * … = (Real.exp (-(N_t i * (l.val / (S Φ * S Ψ)))) * ∑ m ∈ range (61 - j), (N_t i * v0 l Φ Ψ) ^ m / ↑m.factorial) * tens (fun x => tail (edge l Φ Ψ) x.val) j x
    · simp only [← sum_mul, mul_comm (Real.exp _)]; simp only [pwr, ite_mul, zero_mul, ← sum_filter]
      --> ⊢ (∑ a ∈ range (60 + 1) with j ≤ a, N_t i ^ (a - j) / ↑(a - j).factorial * v0 l Φ Ψ ^ (a - j)) * … * … = (∑ m ∈ range (61 - j), …) * Real.exp (-(N_t i * (l.val / (S Φ * S Ψ)))) * …
      rw [show filter _ _ = Ico j 61 by grind, sum_Ico_eq_sum_range]; congr! 3; simp; /-> a✝ : x✝ ∈ range (61 - j)  ⊢ N_t i ^ x✝ / ↑x✝.factorial * v0 l Φ Ψ ^ x✝ = (N_t i * v0 l Φ Ψ) ^ x✝ / ↑x✝.factorial -/ ring
    --> ⊢ ∑ x_1 ∈ range (60 + 1), pwr x_1 i j * v0 l Φ Ψ ^ (x_1 - j) * 0 ^ x_1 * … = pwr 0 i j
    · cases j <;> simp [sum_range_succ' _ 60, pwr, tens]
  --> this : (∑ k ∈ range 60, Ms (k + 1) 0 n) i = fun j x => ∫ e ~ FiniteMeasure.prod (ωθ 0) (FiniteMeasure.prod n n), (Fe (N_t i) e.1 e.2.1 e.2.2 - fun j x => pwr 0 i j) j x
  rw [this, II, It_int (by simp only [Pi.sub_apply]; cont)]; isimp [← II.eq_1, II_sub]; rw [II_low (F := fun j _ ↦ pwr 0 i j) fun j h ↦ by ext; /-> j : ℕ;  h : 1 < j;  x✝ : Pt  ⊢ pwr 0 i j = 0 x✝ -/ simp [pwr, Nat.ne_zero_of_lt h]]
  --> ⊢ Real.log (ch (V (E (ωθ 0) n n)) τ) - ∫ z ~ …, II (N_t i) (Fe (N_t i) z.1 z.2.1 z.2.2) τ - ((pwr 0 i 0 + N_t i * ∫ s ~ leb, pwr 0 i 1) - ∫ s ~ cnt τ, pwr 0 i 1) = ∫ e ~ FiniteMeasure.prod (ωθ 0) (FiniteMeasure.prod n n), …
  rw [ch_V, Real.log_exp]; ipush [ch, int_sub]; simp only [int_const]; /-> ⊢ (∫ l ~ ωθ 0, ∫ Φ ~ n, ∫ Ψ ~ n, χ τ (edge l Φ Ψ)) - tot (ωθ 0) * (1 * 1) - ((∫ x ~ ωθ 0, ∫ x_1 ~ n, ∫ y ~ n, II (N_t i) (Fe (N_t i) x x_1 y) τ) - (tot (ωθ 0) * (tot n * (tot n * (pwr 0 i 0 + N_t i * (tot leb * pwr 0 i 1)))) - tot (ωθ 0) * (tot n * (tot n * (tot (cnt τ) * pwr 0 i 1))))) = (∫ l ~ ωθ 0, ∫ Φ ~ n, ∫ Ψ ~ n, χ τ (edge l Φ Ψ)) - ∫ x ~ ωθ 0, ∫ x_1 ~ n, ∫ y ~ n, II (N_t i) (Fe (N_t i) x x_1 y) τ -/ simp [pwr]

theorem goalTail (h : Facts) : GoalTail 1e-21 := fun n hn ↦ by
  --> ⊢ (avg fun i τ => (Real.log (ch (V (E (ωθ 0) n n)) τ) - II (N_t i) ((∑ k ∈ range 60, Ms (k + 1) 0 n) i) τ) ^ 2) ≤ 1e-21
  trans (∑ i ∈ range 110, N_c i) * ((20 * (∫ Φ ~ n, bb Φ ^ 61) ^ 2) ^ 2 / 2 ^ 61); swap; grw [bmom_le h hn, (facts_H_Num h).2.2.2.2.2.2.2.1]; /-> ⊢ 36 * ((20 * 2e-2 ^ 2) ^ 2 / 2 ^ 61) ≤ 1e-21 -/ norm_num
  --> ⊢ … ≤ (∑ i ∈ range 110, N_c i) * ((20 * (∫ Φ ~ n, bb Φ ^ 61) ^ 2) ^ 2 / 2 ^ 61)
  rw [avg, sum_mul]; gcongr with i
  --> i : ℕ;  a✝ : i ∈ range 110
  --> ⊢ Real.exp (-N_t i) * ∫ τ ~ poi (N_t i), … ≤ (20 * (∫ Φ ~ n, bb Φ ^ 61) ^ 2) ^ 2 / 2 ^ 61
  have this (τ) := @int_cs _ _ (fun e ↦ (bb e.2.1 * bb e.2.2) ^ 61) (fun e ↦ (χ τ (edge e.1 e.2.1 e.2.2) - II (N_t i) (Fe (N_t i) e.1 e.2.1 e.2.2) τ) ^ 2 / (bb e.2.1 * bb e.2.2) ^ 61) _
    ((ωθ 0).prod (n.prod n)).toMeasure (fun e ↦ (mul_div_cancel₀ _ (by cont)).ge) (by cont) (by cont) (by unfold II; /-> τ : Conf  ⊢ (long) -/ cont)
  --> this : ∀ (τ : Conf), (∫ x ~ FiniteMeasure.prod (ωθ 0) (FiniteMeasure.prod n n), χ τ (edge x.1 x.2.1 x.2.2) - II (N_t i) (Fe (N_t i) x.1 x.2.1 x.2.2) τ) ^ 2 ≤ (∫ x ~ FiniteMeasure.prod (ωθ 0) (FiniteMeasure.prod n n), (bb x.2.1 * bb x.2.2) ^ 61) * ∫ x ~ FiniteMeasure.prod (ωθ 0) (FiniteMeasure.prod n n), (χ τ (edge x.1 x.2.1 x.2.2) - II (N_t i) (Fe (N_t i) x.1 x.2.1 x.2.2) τ) ^ 2 / (bb x.2.1 * bb x.2.2) ^ 61
  simp only [log_sub hn.1]; grw [this, int_const_mul, poi_swap]; simp only [int_div]; grw [Fe_le (by cont)]; swap; /-> ⊢ Integrable (fun x => (∫ x_1 ~ poi (N_t i), (χ x_1 (edge x.1 x.2.1 x.2.2) - II (N_t i) (Fe (N_t i) x.1 x.2.1 x.2.2) x_1) ^ 2) / (bb x.2.1 * bb x.2.2) ^ 61) ↑(FiniteMeasure.prod (ωθ 0) (FiniteMeasure.prod n n)) -/ exact BM.integrable (.div (by cont) (by cont) (by cont))
  --> ⊢ Real.exp (-N_t i) * ((∫ x ~ FiniteMeasure.prod (ωθ 0) (FiniteMeasure.prod n n), (bb x.2.1 * bb x.2.2) ^ 61) * ∫ x ~ FiniteMeasure.prod (ωθ 0) (FiniteMeasure.prod n n), ((bb x.2.1 * bb x.2.2) ^ 2 / 2) ^ 61 * Real.exp (N_t i) / (bb x.2.1 * bb x.2.2) ^ 61) ≤ …
  isimp [div_pow, sq, mul_pow (_ * _), mul_div_right_comm _ (Real.exp _), div_right_comm _ (2 ^ 61 : ℝ), mul_self_div_self]
  --> ⊢ Real.exp (-N_t i) * (… * ∫ x ~ …, (bb x.2.1 * bb x.2.2) ^ 61 / 2 ^ 61 * Real.exp (N_t i)) ≤ 20 * ((∫ Φ ~ n, bb Φ ^ 61) * ∫ Φ ~ n, bb Φ ^ 61) * (20 * ((∫ Φ ~ n, bb Φ ^ 61) * ∫ Φ ~ n, bb Φ ^ 61)) / 2 ^ 61
  ipush; isplit [mul_pow, ωθ, tot_acts, Real.exp_neg]; field_simp; /-> ⊢ (∫ x ~ n, bb x ^ 61) ^ 4 ≤ (∫ x ~ n, bb x ^ 61) ^ 4 -/ rfl

end AP.Hx
end
end

section -- H.Main
/-! The results of H: `Hx.sector`, `Hx.goalH`, `Hx.goalTail`. -/
end

section -- H.Sgn
/-! The signed mass of P's laws. -/

open MeasureTheory Finset Numerics

noncomputable section
set_option maxHeartbeats 400000

namespace AP.Hx
open Ex Nx

open Px Qx

theorem int_Id (d) : ∫ x in -1..1, P_dp d x * (-N_H / 4 * (1 + x)).exp = H_Id d := by
  have e (d) := intervalIntegral.integral_eq_sub_of_hasDerivAt (a := -1) (b := 1)
    (fun x _ ↦ (dp_deriv d x).fun_mul (((hasDerivAt_id' x).const_add 1).const_mul (-N_H / 4)).exp) (by split_ifs <;> cont)
  --> e : ∀ (d : ℕ), ∫ (y : ℝ) in -1..1, (if d = 0 then 0 else P_dp (d - 1) y) * Real.exp (-N_H / 4 * (1 + y)) + P_dp d y * (Real.exp (-N_H / 4 * (1 + y)) * (-N_H / 4 * 1)) = P_dp d 1 * Real.exp (-N_H / 4 * (1 + 1)) - P_dp d (-1) * Real.exp (-N_H / 4 * (1 + -1))
  have i (d) (f : ℝ → ℝ) (h : Continuous f) := intervalIntegral.integral_add (μ := volume) (h.intervalIntegrable (-1) 1)
    (g := fun x ↦ P_dp d x * (-N_H / 4 * (1 + x)).exp * (-N_H / 4)) (Continuous.intervalIntegrable (by cont) ..)
  --> i : ∀ (d : ℕ) (f : ℝ → ℝ), Continuous f → ∫ (x : ℝ) in -1..1, f x + P_dp d x * Real.exp (-N_H / 4 * (1 + x)) * (-N_H / 4) = (∫ (x : ℝ) in -1..1, f x) + ∫ (x : ℝ) in -1..1, P_dp d x * Real.exp (-N_H / 4 * (1 + x)) * (-N_H / 4)
  simp only [← mul_assoc, add_neg_cancel, mul_one, mul_zero, Real.exp_zero, show -N_H / 4 * (1 + 1) = -N_H / 2 by ring] at e
  --> e : ∀ (d : ℕ), ∫ (y : ℝ) in -1..1, … + P_dp d y * Real.exp (-N_H / 4 * (1 + y)) * (-N_H / 4) = P_dp d 1 * Real.exp (-N_H / 2) - P_dp d (-1)
  induction d <;> rw [H_Id, eq_div_iff (by cont)]
  --> ⊢ (∫ (x : ℝ) in -1..1, P_dp 0 x * Real.exp (-N_H / 4 * (1 + x))) * N_H = (P_dp 0 (-1) - P_dp 0 1 * Real.exp (-N_H / 2) + if 0 = 0 then 0 else H_Id (0 - 1)) * 4
  · have := e 0; simp only [if_true, zero_mul, zero_add, intervalIntegral.integral_mul_const] at this ⊢; /-> this : (∫ (x : ℝ) in -1..1, P_dp 0 x * Real.exp (-N_H / 4 * (1 + x))) * (-N_H / 4) = P_dp 0 1 * Real.exp (-N_H / 2) - P_dp 0 (-1)  ⊢ (∫ (x : ℝ) in -1..1, P_dp 0 x * Real.exp (-N_H / 4 * (1 + x))) * N_H = (P_dp 0 (-1) - P_dp 0 1 * Real.exp (-N_H / 2) + 0) * 4 -/ linear_combination -4 * this
  --> a✝ : ∫ (x : ℝ) in -1..1, P_dp n✝ x * Real.exp (-N_H / 4 * (1 + x)) = H_Id n✝
  --> ⊢ (∫ (x : ℝ) in -1..1, P_dp (n✝ + 1) x * Real.exp (-N_H / 4 * (1 + x))) * N_H = (P_dp (n✝ + 1) (-1) - P_dp (n✝ + 1) 1 * Real.exp (-N_H / 2) + if n✝ + 1 = 0 then 0 else H_Id (n✝ + 1 - 1)) * 4
  rename_i d a; have := e (d + 1); simp only [d.add_one_ne_zero, if_false, Nat.add_sub_cancel] at this ⊢; rw [i _ _ (by cont), intervalIntegral.integral_mul_const, a] at this; /-> a : ∫ (x : ℝ) in -1..1, P_dp d x * Real.exp (-N_H / 4 * (1 + x)) = H_Id d;  this : H_Id d + (∫ (x : ℝ) in -1..1, P_dp (d + 1) x * Real.exp (-N_H / 4 * (1 + x))) * (-N_H / 4) = P_dp (d + 1) 1 * Real.exp (-N_H / 2) - P_dp (d + 1) (-1)  ⊢ (∫ (x : ℝ) in -1..1, P_dp (d + 1) x * Real.exp (-N_H / 4 * (1 + x))) * N_H = (P_dp (d + 1) (-1) - P_dp (d + 1) 1 * Real.exp (-N_H / 2) + H_Id d) * 4 -/ linear_combination -4 * this

theorem act_sqrt (c) {q} (l : q ∈ range 16) : act c q (fun x ↦ √(clip x).val) = N_H / 4 * ∑ d ∈ range P_D, c d * H_Id d := by
  have s (x) : √(sx q x) = (N_H / 4 * (2 * q + 1 + x)).exp := by rw [sx_eq, ← Real.exp_half]; /-> ⊢ Real.exp (N_H / 2 * (2 * ↑q + 1 + x) / 2) = Real.exp (N_H / 4 * (2 * ↑q + 1 + x)) -/ ring_nf
  rw [act, int_clip (vv (dc c) q · * √·) l, clip_sx (mem_range.1 l) (by simp), clip_sx (mem_range.1 l) (by simp)]; simp only [s, ← int_Id]
  --> ⊢ vv c q 1 * Real.exp (N_H / 4 * (2 * ↑q + 1 + 1)) - vv c q (-1) * Real.exp (N_H / 4 * (2 * ↑q + 1 + -1)) - ∫ (x : ℝ) in -1..1, vv (dc c) q x * Real.exp (N_H / 4 * (2 * ↑q + 1 + x)) = N_H / 4 * ∑ x ∈ range P_D, c x * ∫ (x_1 : ℝ) in -1..1, P_dp x x_1 * Real.exp (-N_H / 4 * (1 + x_1))
  rw [← intervalIntegral.integral_eq_sub_of_hasDerivAt (fun x _ ↦ (vv_deriv c q x).fun_mul (((hasDerivAt_id' x).const_add _).const_mul _).exp) (by cont)]
  --> ⊢ (∫ (y : ℝ) in -1..1, vv (dc c) q y * Real.exp (N_H / 4 * (2 * ↑q + 1 + y)) + vv c q y * (Real.exp (N_H / 4 * (2 * ↑q + 1 + y)) * (N_H / 4 * 1))) - … = …
  rw [← intervalIntegral.integral_sub (by cont) (by cont), ← intervalIntegral.integral_congr (f := fun x ↦ N_H / 4 * ∑ d ∈ range P_D, c d * (P_dp d x * (-N_H / 4 * (1 + x)).exp)) fun x _ ↦ ?_]
  --> ⊢ ∫ (x : ℝ) in -1..1, N_H / 4 * ∑ d ∈ range P_D, c d * (P_dp d x * Real.exp (-N_H / 4 * (1 + x))) = …
  · rw [intervalIntegral.integral_const_mul, intervalIntegral.integral_finsetSum (by cont)]; /-> ⊢ N_H / 4 * ∑ i ∈ range P_D, ∫ (x : ℝ) in -1..1, c i * (P_dp i x * Real.exp (-N_H / 4 * (1 + x))) = … -/ simp only [intervalIntegral.integral_const_mul]
  --> x : ℝ;  x✝ : x ∈ Set.uIcc (-1) 1
  --> ⊢ (fun x => N_H / 4 * ∑ d ∈ range P_D, c d * (P_dp d x * Real.exp (-N_H / 4 * (1 + x)))) x = … + vv c q x * (Real.exp (N_H / 4 * (2 * ↑q + 1 + x)) * (N_H / 4 * 1)) - vv (dc c) q x * Real.exp (N_H / 4 * (2 * ↑q + 1 + x))
  dsimp only; rw [add_sub_cancel_left, vv, mul_assoc, ← mul_assoc (Real.exp _), ← Real.exp_add]
  --> ⊢ … = ev P_D c x * (Real.exp (-N_H / 2 * (↑q + 1 + x) + N_H / 4 * (2 * ↑q + 1 + x)) * (N_H / 4 * 1))
  simp only [← mul_assoc, ← sum_mul, ev]; /-> ⊢ (N_H / 4 * ∑ i ∈ range P_D, c i * P_dp i x) * Real.exp (-N_H / 4 * (1 + x)) = (∑ d ∈ range P_D, c d * P_dp d x) * … * (N_H / 4) * 1 -/ ring_nf

theorem sgn_rep {k} (h : Facts) (hk : k < 61) (l : 4 ≤ k) (f : Act → ℝ) (_ : BM f) : ∮ z ~ Px.rep k, f z.1 * roots k z = ∑ a ∈ range 64, H_ts k a * f (clip (N_sg k a)) := by
  rw [sd_rep h hk (by cont), sum_comm]
  --> ⊢ (∑ y ∈ range (P_J 1 k), ∑ x ∈ range (P_N k), P_f k x y * sd (scube (lw k x) k) fun x => f (clip (N_sg k y), x).1 * roots k (clip (N_sg k y), x)) = …
  simp only [H_ts, if_neg l.not_gt, ite_mul, zero_mul, ← mem_range (n := P_J 1 k), sum_ite_mem, range_inter_range, sum_mul]
  --> ⊢ (∑ x ∈ range (P_J 1 k), ∑ x_1 ∈ range (P_N k), P_f k x_1 x * sd (scube (lw k x_1) k) fun x_2 => f (clip (N_sg k x)) * roots k (clip (N_sg k x), x_2)) = ∑ x ∈ range (min 64 (P_J 1 k)), ∑ i ∈ range (P_N k), P_f k i x * H_Y k i ^ k * f (clip (N_sg k x))
  rw [min_eq_right (by grind [P_J])]; congr! 2 with j _ p hp
  --> j : ℕ;  a✝ : j ∈ range (P_J 1 k);  p : ℕ;  hp : p ∈ range (P_N k)
  --> ⊢ (P_f k p j * sd (scube (lw k p) k) fun x => f (clip (N_sg k j)) * roots k (clip (N_sg k j), x)) = P_f k p j * H_Y k p ^ k * f (clip (N_sg k j))
  simp only [roots, sd_const_mul]; rw [sd_scube (fun _ s ↦ √s.val) (by cont), prod_const, card_range, H_Y, if_pos (mem_range.1 hp)]
  --> ⊢ P_f k p j * (f (clip (N_sg k j)) * (sd (lw k p) fun s => √s.val) ^ k) = P_f k p j * (P_X 0 k p 0 + N_H / 4 * ∑ d ∈ range P_D, (∑ q ∈ range 16, P_c k p q d) * H_Id d) ^ k * f (clip (N_sg k j))
  have := sd_law' (m := P_X 0 k p 0) (c := P_c k p) (fun x ↦ √(clip x).val)
  --> this : (sd (law (P_X 0 k p 0) (P_c k p)) fun a => √(clip a.val).val) = P_X 0 k p 0 * √(clip 1).val + ∑ q ∈ range 16, act (P_c k p q) q fun x => √(clip x).val
  simp +contextual only [act_sqrt, ← mul_sum, sum_comm (s := range 16), ← sum_mul, clip_val' (Act.one_le _) (Act.le_max _)] at this
  --> this : (sd (law (P_X 0 k p 0) (P_c k p)) fun a => √a.val) = P_X 0 k p 0 * √(clip 1).val + N_H / 4 * ∑ x ∈ range P_D, (∑ i ∈ range 16, P_c k p i x) * H_Id x
  rw [lw, this, clip_val' le_rfl (by cont), Real.sqrt_one]; /-> ⊢ P_f k p j * (f (clip (N_sg k j)) * (P_X 0 k p 0 * 1 + N_H / 4 * ∑ x ∈ range P_D, (∑ i ∈ range 16, P_c k p i x) * H_Id x) ^ k) = … -/ ring

end AP.Hx
end
end

section -- X.Inj
open MeasureTheory Filter Topology

noncomputable section
set_option maxHeartbeats 200000

namespace AP

namespace Xx

/-! A local minimum of `bethe` is a fixed point. -/

variable {X : Type*} [MeasurableSpace X] {Φ Ψ : Survey} {μ μ' : Law Survey} {ω : Law Act}

theorem law_ext_monoid [TopologicalSpace X] [Cpt X] {μ μ' : Law X} (M : Submonoid C(X, ℝ)) (sep : ∀ x y, (∀ f ∈ M, f x = f y) → x = y)
    (h : ∀ f ∈ M, ∫ x ~ μ, f x = ∫ x ~ μ', f x) : μ = μ' := law_ext fun f hf ↦ by
  --> ⊢ ∫ x ~ μ, f x = ∫ x ~ μ', f x
  refine closure_minimal (t := {f : C(X, ℝ) | ∫ x ~ μ, f x = ∫ x ~ μ', f x}) (fun f hf ↦ ?_)
    (isClosed_eq (.int (by cont) continuous_eval) (.int (by cont) continuous_eval))
    (ContinuousMap.continuousMap_mem_subalgebra_closure_of_separatesPoints (Algebra.adjoin ℝ M) (fun x y e ↦ ?_) ⟨f, hf⟩)
  --> hf✝ : Continuous[inst✝¹, _] f✝;  f : C(X, ℝ);  hf : f ∈ ↑(Algebra.adjoin ℝ ↑M).toSubsemiring
  --> ⊢ f ∈ {f | ∫ x ~ μ, f x = ∫ x ~ μ', f x}
  · change f ∈ (Algebra.adjoin ℝ (M : Set C(X, ℝ))).toSubmodule at hf
    rw [Algebra.adjoin_eq_span, M.closure_eq] at hf
    --> hf : f ∈ Submodule.span ℝ ↑M
    induction hf using Submodule.span_induction with
    --> hf : Continuous[inst✝¹, _] f✝¹;  k : f ∈ ↑M
    | mem f k => exact h f k
    --> hf : Continuous[inst✝¹, _] f✝  ⊢ 0 ∈ {f | ∫ x ~ μ, f x = ∫ x ~ μ', f x}
    | zero => simp
    --> hf : Continuous[inst✝¹, _] f✝¹;  g : C(X, ℝ);  hy✝ : g ∈ Submodule.span ℝ ↑M
    --> a : f ∈ {f | ∫ x ~ μ, f x = ∫ x ~ μ', f x};  b : g ∈ {f | ∫ x ~ μ, f x = ∫ x ~ μ', f x}
    --> ⊢ f + g ∈ {f | ∫ x ~ μ, f x = ∫ x ~ μ', f x}
    | add f g _ _ a b => isplit [Set.mem_ofPred, ContinuousMap.add_apply, a.out, b.out]
    --> hf : Continuous[inst✝¹, _] f✝¹;  c : ℝ;  a : f ∈ {f | ∫ x ~ μ, f x = ∫ x ~ μ', f x}
    --> ⊢ c • f ∈ {f | ∫ x ~ μ, f x = ∫ x ~ μ', f x}
    | smul c f _ a => isplit [Set.mem_ofPred, ContinuousMap.smul_apply, smul_eq_mul, a.out]
  --> x y : X;  e : x ≠ y  ⊢ ∃ f ∈ (fun f => ⇑f) '' ↑(Algebra.adjoin ℝ ↑M), f x ≠ f y
  · contrapose! e; /-> e : ∀ f ∈ (fun f => ⇑f) '' ↑(Algebra.adjoin ℝ ↑M), f x = f y  ⊢ x = y -/ exact sep x y fun f hf ↦ e f ⟨f, Algebra.subset_adjoin hf, rfl⟩

theorem moments_inj (h : ∀ n : ℕ, ∫ a ~ Φ.law, a.val ^ n = ∫ a ~ Ψ.law, a.val ^ n) : Φ = Ψ :=
  Survey.ext <| law_ext_monoid (.powers ⟨Act.val, by cont⟩) (fun _ _ k ↦ Act.ext (k _ (Submonoid.mem_powers _))) (by rintro _ ⟨n, rfl⟩; /-> n : ℕ  ⊢ ∫ x ~ Φ.law, ((fun x => { toFun := Act.val, continuous_toFun := ⋯ } ^ x) n) x = ∫ x ~ Ψ.law, ((fun x => { toFun := Act.val, continuous_toFun := ⋯ } ^ x) n) x -/ exact h n)

theorem measurable_survey {Φ : X → Survey} (h : BK fun x ↦ (Φ x).law) : Measurable Φ :=
  (Continuous.isClosedEmbedding (f := fun (Φ : Survey) (n : ℕ) ↦ ∫ a ~ Φ.law, a.val ^ n) (by cont)
    fun _ _ e ↦ moments_inj (congrFun e)).measurableEmbedding.measurable_comp_iff.1 (measurable_pi_lambda _ fun n ↦ (h.1 (·.val ^ n) (by cont)).1)

theorem dot_inj (h : ∀ Θ, dot Φ Θ = dot Ψ Θ) : Φ = Ψ := moments_inj fun n ↦ by
  --> ⊢ ∫ a ~ Φ.law, a.val ^ n = ∫ a ~ Ψ.law, a.val ^ n
  have : ‖vec Φ - vec Ψ‖ ^ 2 = 0 := by rw [norm_vec_sub_sq, h, dot_comm, h]; /-> ⊢ dot Ψ Ψ - 2 * dot Ψ Ψ + dot Ψ Ψ = 0 -/ ring
  obtain ⟨w, -, e⟩ := exists_test_deriv (fun s _ ↦ hasDerivAt_pow n s) (by cont)
  --> w : H;  e : ∀ (Φ : Survey), inner ℝ w (vec Φ) = (∫ a ~ Φ.law, a.val ^ n) - 1 ^ n
  rw [sq_eq_zero_iff, norm_sub_eq_zero_iff] at this
  --> this : vec Φ = vec Ψ
  rw [← sub_left_inj, ← e, this, e]

theorem ch_inj (h : ∀ᵐ τ ∂(dm : Measure Conf), ch μ τ = ch μ' τ) (ht : tot μ = tot μ') : μ = μ' := by
  have k : ∀ᵐ τ ∂(poi 1 : Measure Conf), ch μ τ = ch μ' τ := by
    have e := int_dm_χ (Φ := 1)
    --> e : ∫ τ ~ dm, χ τ 1 = Real.log 250000 - Real.log (S 1)
    have c (w) : conf w = 0 ∨ (conf w).toMeasure = .sum fun n ↦ ((w n).toNNReal • confN n).toMeasure :=
      (em' _).imp (dif_neg ·) fun h ↦ congrArg FiniteMeasure.toMeasure (dif_pos h)
    unfold dm poi at *
    --> h : ∀ᵐ (τ : Conf) ∂↑(conf fun n => 1 / (↑n * 250000 ^ n)), ch μ τ = ch μ' τ
    --> e : ∫ τ ~ conf fun n => 1 / (↑n * 250000 ^ n), χ τ 1 = Real.log 250000 - Real.log (S 1)
    --> ⊢ ∀ᵐ (τ : Conf) ∂↑(conf fun n => Real.exp (-(1 * 249999)) * 1 ^ n / ↑n.factorial), ch μ τ = ch μ' τ
    obtain a | a := c fun n ↦ 1 / (n * 250000 ^ n) <;> rw [a] at e h
    --> h : ∀ᵐ (τ : Conf) ∂↑0, ch μ τ = ch μ' τ;  e : ∫ τ ~ 0, χ τ 1 = Real.log 250000 - Real.log (S 1)
    --> a : (conf fun n => 1 / (↑n * 250000 ^ n)) = 0
    · symm at e; /-> e : Real.log 250000 - Real.log (S 1) = ∫ τ ~ 0, χ τ 1 -/ norm_num at e
    --> h : ∀ᵐ (τ : Conf) ∂Measure.sum fun n => ↑((1 / (↑n * 250000 ^ n)).toNNReal • confN n), ch μ τ = ch μ' τ
    --> e : (∫ (τ : Conf), χ τ 1 ∂Measure.sum fun n => ↑((1 / (↑n * 250000 ^ n)).toNNReal • confN n)) = Real.log 250000 - Real.log (S 1)
    --> a : ↑(conf fun n => 1 / (↑n * 250000 ^ n)) = Measure.sum fun n => ↑((1 / (↑n * 250000 ^ n)).toNNReal • confN n)
    obtain a | a := c _ <;> rw [a]
    --> a : (conf fun n => Real.exp (-(1 * 249999)) * 1 ^ n / ↑n.factorial) = 0
    --> ⊢ ∀ᵐ (τ : Conf) ∂↑0, ch μ τ = ch μ' τ
    · simp
    --> a : ↑(conf fun n => Real.exp (-(1 * 249999)) * 1 ^ n / ↑n.factorial) = Measure.sum fun n => ↑((Real.exp (-(1 * 249999)) * 1 ^ n / ↑n.factorial).toNNReal • confN n)
    --> ⊢ ∀ᵐ (τ : Conf) ∂Measure.sum fun n => ↑((Real.exp (-(1 * 249999)) * 1 ^ n / ↑n.factorial).toNNReal • confN n), ch μ τ = ch μ' τ
    refine Measure.ae_sum_iff.2 fun n ↦ Measure.ae_smul_measure ?_ (Real.toNNReal _)
    --> n : ℕ  ⊢ ∀ᵐ (x : Conf) ∂↑(confN n), ch μ x = ch μ' x
    obtain _ | n := n
    --> ⊢ ∀ᵐ (x : Conf) ∂↑(confN 0), ch μ x = ch μ' x
    · exact (ae_map_iff (by cont) (by cont)).2 (.of_forall fun _ ↦ ht)
    --> ⊢ ∀ᵐ (x : Conf) ∂↑(confN (n + 1)), ch μ x = ch μ' x
    · exact (Measure.ae_ennreal_smul_measure_iff (ENNReal.ofReal_pos.2 (by positivity)).ne').1 (Measure.ae_sum_iff.1 h (n + 1))
  refine law_ext_monoid ⟨⟨{f | ∃ h, BM h ∧ ∀ Φ, f Φ = Real.exp (∫ s ~ leb, cdf Φ s * h s)}, fun ⟨g, _, a⟩ ⟨h, _, b⟩ ↦
    ⟨fun s ↦ g s + h s, by cont, fun Φ ↦ by isplit [ContinuousMap.mul_apply, a, b, mul_add, Real.exp_add]⟩⟩, 0, .const 0, by simp⟩
    (fun Φ Ψ e ↦ dot_inj fun Θ ↦ ?_) fun f ⟨h, hh, e⟩ ↦ ?_
  --> Φ Ψ : Survey
  --> e : ∀ f ∈ { carrier := {f | ∃ h, BM h ∧ ∀ (Φ : Survey), f Φ = Real.exp (∫ s ~ leb, cdf Φ s * h s)}, mul_mem' := ⋯, one_mem' := ⋯ }, f Φ = f Ψ
  --> Θ : Survey  ⊢ dot Φ Θ = dot Ψ Θ
  · have this (Θ) := Real.exp_injective <| e ⟨fun Φ ↦ Real.exp (250000 - S (Φ * Θ)), by cont⟩ ⟨cdf Θ, by cont, by simp [← int_cdf, cdf_mul]⟩
    --> this : ∀ (Θ : Survey), 250000 - S (Φ * Θ) = 250000 - S (Ψ * Θ)
    simp only [S_mul] at this
    --> this : ∀ (Θ : Survey), 250000 - (S Φ + S Θ - dot Φ Θ) = 250000 - (S Ψ + S Θ - dot Ψ Θ)
    linear_combination this Θ - this 1 + @dot_one Φ - @dot_one Ψ
  --> f : C(Survey, ℝ)
  --> x✝ : f ∈ { carrier := {f | ∃ h, BM h ∧ ∀ (Φ : Survey), f Φ = Real.exp (∫ s ~ leb, cdf Φ s * h s)}, mul_mem' := ⋯, one_mem' := ⋯ }
  --> h : Act → ℝ;  hh : BM h;  e : ∀ (Φ : Survey), f Φ = Real.exp (∫ s ~ leb, cdf Φ s * h s)
  --> ⊢ ∫ x ~ μ, f x = ∫ x ~ μ', f x
  · have := (poi_cprod zero_le_one hh).1
    --> this : Integrable (cprod h) ↑(poi 1)
    have this (μ) : (∫ Φ ~ μ, f Φ) / Real.exp (tot leb) = ∫ τ ~ poi 1, ch μ τ * cprod h τ := by
      isplit [int_ch_mul, χ, cprod_mul, int_poi, e, Real.exp_sub, mul_one]
    rw [← div_left_inj' (Real.exp_ne_zero _), this, this]; /-> ⊢ ∫ τ ~ poi 1, ch μ τ * cprod h τ = ∫ τ ~ poi 1, ch μ' τ * cprod h τ -/ exact integral_congr_ae (k.mono fun _ e ↦ by simp only [e])

/-- Equal up to mass at `1`. -/
def Eqv (μ μ' : Law Survey) : Prop := ∀ f : Survey → ℝ, Continuous f → f 1 = 0 → ∫ x ~ μ, f x = ∫ x ~ μ', f x

theorem Eqv.V (h : Eqv μ μ') : V μ = V μ' := law_ext fun f hf ↦ by
  --> ⊢ ∫ x ~ AP.V μ, f x = ∫ x ~ AP.V μ', f x
  rw [← sub_eq_zero, duhamel μ' μ]
  --> ⊢ ∫ y ~ Vbar μ' μ, gen μ f y - gen μ' f y = 0
  exact integral_eq_zero_of_ae (.of_forall fun y ↦ sub_eq_zero.2 (h _ (by cont) (by simp)))
theorem Eqv.bethe (h : Eqv μ μ') : bethe ω μ = bethe ω μ' := by
  rw [AP.bethe, F, link, h.V, h _ (by cont) (by simp)]; /-> ⊢ (3 * ∫ Φ ~ AP.V μ', Real.log (S Φ)) + G ω (AP.V μ') (AP.V μ') (AP.V μ') - 3 * ∫ x ~ μ', ∫ Φ ~ AP.V μ', Real.log (S (x * Φ)) - Real.log (S Φ) = AP.bethe ω μ' -/ rfl

theorem eqv_of_min (h : ∀ᶠ t in 𝓝[>] 0, bethe ω μ ≤ bethe ω (seg t μ (E ω (V μ) (V μ)))) : Eqv μ (E ω (V μ) (V μ)) := by
  generalize e : E ω (V μ) (V μ) = μ' at h
  --> μ' : Law Survey;  e : E ω (V μ) (V μ) = μ'
  --> h : ∀ᶠ (t : ℝ) in 𝓝[>] 0, bethe ω μ ≤ bethe ω (seg t μ μ')  ⊢ Eqv μ μ'
  let lk (μ) := gen μ fun Φ ↦ Real.log (S Φ)
  have l (μ ν) : link μ ν = ∫ Φ ~ ν, lk μ Φ := int_swap
  let D (t) := dgen μ' μ (Vbar μ (seg t μ μ'))
  let ν (t) := V (seg t μ μ')
  let c (t) := 3 * D t (fun Φ ↦ Real.log (S Φ)) + D t (lk (E ω (ν t) (ν t))) + D t (lk (E ω (V μ) (ν t))) + D t (lk μ') -
    3 * (link μ' (ν t) - link μ (ν t) + D t (lk μ))
  have c0 : 0 ≤ c 0 := by
    refine ge_of_tendsto (x := 𝓝[>] 0) (Continuous.continuousWithinAt (by cont)) ?_
    --> ⊢ ∀ᶠ (c_1 : ℝ) in 𝓝[>] 0, 0 ≤ c c_1
    filter_upwards [h, Ioc_mem_nhdsGT one_pos] with t h ⟨t0, t1⟩
    --> t : ℝ;  h : bethe ω μ ≤ bethe ω (seg t μ μ');  t0 : 0 < t;  t1 : t ≤ 1  ⊢ 0 ≤ c t
    have a (f) (hf : BM f) : (∫ x ~ ν t, f x) - ∫ x ~ V μ, f x = t * D t f := by
      rw [duhamel _ _]; ipull [D, dgen]; icongr y; ipush [gen]; /-> y : Survey  ⊢ (((1 - t) * ∫ x ~ μ, f (x * y) - f y) + t * ∫ x ~ μ', f (x * y) - f y) - ∫ x ~ μ, f (x * y) - f y = t * ((∫ x ~ μ', f (x * y) - f y) - ∫ x ~ μ, f (x * y) - f y) -/ ring
    have b (m) : link m (ν t) - link m (V μ) = t * D t (lk m) := by rw [l, l, a _ (by cont)]
    have s : link (seg t μ μ') (ν t) = (1 - t) * link μ (ν t) + t * link μ' (ν t) := int_seg
    have g1 := (G_comm' ω (ν t) (ν t) (V μ)).trans (G_comm ..)
    --> g1 : G ω (ν t) (ν t) (V μ) = G ω (V μ) (ν t) (ν t)
    have g2 := G_comm' ω (V μ) (ν t) (V μ)
    --> g2 : G ω (V μ) (ν t) (V μ) = G ω (V μ) (V μ) (ν t)
    simp only [bethe, G, F, e] at h g1 g2
    --> g1 : link (E ω (ν t) (ν t)) (V μ) = link (E ω (V μ) (ν t)) (ν t)
    --> h : (3 * ∫ Φ ~ V μ, Real.log (S Φ)) + link μ' (V μ) - 3 * link μ (V μ) ≤ (3 * ∫ Φ ~ V (seg t μ μ'), Real.log (S Φ)) + link (E ω (V (seg t μ μ')) (V (seg t μ μ'))) (V (seg t μ μ')) - 3 * link (seg t μ μ') (V (seg t μ μ'))
    --> g2 : link (E ω (V μ) (ν t)) (V μ) = link μ' (ν t)
    refine nonneg_of_mul_nonneg_right ?_ t0
    --> ⊢ 0 ≤ t * c t
    linear_combination h + a (fun Φ ↦ Real.log (S Φ)) (by cont) * 3 + b (E ω (ν t) (ν t)) + b (E ω (V μ) (ν t)) + b μ' - 3 * b μ - 3 * s + g1 + g2
  have v : Vbar μ μ = V μ := law_ext fun f hf ↦ by
    --> f : Survey → ℝ;  hf : Continuous f  ⊢ ∫ x ~ Vbar μ μ, f x = ∫ x ~ V μ, f x
    have (t : unitInterval) : seg t μ μ = μ := law_ext fun f hf ↦ by ipush; /-> hf✝ : Continuous f✝;  t : ↑unitInterval  ⊢ ((1 - ↑t) * ∫ x ~ μ, f x) + ↑t * ∫ x ~ μ, f x = ∫ x ~ μ, f x -/ ring
    ipush [this, int_const_prob]
  let ψ (μ τ) := ch μ τ - tot μ
  have d (m) : dgen μ' μ (V μ) (lk m) = ∫ τ ~ dm, -ψ m τ * (ψ μ' τ - ψ μ τ) * ch (V μ) τ := by
    have : lk m = fun Φ ↦ ∫ τ ~ dm, ∫ x ~ m, χ τ Φ - χ τ (x * Φ) := funext fun Φ ↦ by rw [int_swap]; isplit [int_dm_χ, lk, gen]; /-> Φ : Survey  ⊢ (∫ x ~ m, Real.log (S (x * Φ))) - tot m * Real.log (S Φ) = tot m * Real.log 250000 - tot m * Real.log (S Φ) - (tot m * Real.log 250000 - ∫ x ~ m, Real.log (S (x * Φ))) -/ ring
    rw [this, ← int_dgen]; icongr τ; isplit [dgen, gen, χ_mul, ψ, ch]; ring
  have : ∫ τ ~ dm, (ψ μ' τ - ψ μ τ) ^ 2 * ch (V μ) τ = dgen μ' μ (V μ) (lk μ) - dgen μ' μ (V μ) (lk μ') := by ipull [d]; icongr τ; /-> τ : Conf  ⊢ (ψ μ' τ - ψ μ τ) ^ 2 * ch (V μ) τ = -ψ μ τ * (ψ μ' τ - ψ μ τ) * ch (V μ) τ - -ψ μ' τ * (ψ μ' τ - ψ μ τ) * ch (V μ) τ -/ ring
  simp only [c, D, ν, seg_zero, v, e, l] at c0
  --> c0 : 0 ≤ (3 * dgen μ' μ (V μ) fun Φ => Real.log (S Φ)) + dgen μ' μ (V μ) (lk μ') + dgen μ' μ (V μ) (lk μ') + dgen μ' μ (V μ) (lk μ') - 3 * (((∫ Φ ~ V μ, lk μ' Φ) - ∫ Φ ~ V μ, lk μ Φ) + dgen μ' μ (V μ) (lk μ))
  rw [dgen, int_sub] at c0
  --> c0 : 0 ≤ 3 * ((∫ x ~ V μ, gen μ' (fun Φ => Real.log (S Φ)) x) - ∫ x ~ V μ, gen μ (fun Φ => Real.log (S Φ)) x) + dgen μ' μ (V μ) (lk μ') + dgen μ' μ (V μ) (lk μ') + dgen μ' μ (V μ) (lk μ') - …
  have z := (integral_eq_zero_iff_of_nonneg (fun _ ↦ show (0 : ℝ) ≤ _ by cont) (by cont)).1 (le_antisymm (this.trans_le (by linear_combination c0 / 3)) (by cont))
  --> z : (fun x => (ψ μ' x - ψ μ x) ^ 2 * ch (V μ) x) =ᵐ[↑dm] 0
  have := ch_inj (μ := μ + μ'.mass • pt 1) (μ' := μ' + μ.mass • pt 1) (z.mono fun τ e ↦ by
    --> τ : Conf;  e : (fun x => (ψ μ' x - ψ μ x) ^ 2 * ch (V μ) x) τ = 0 τ
    --> ⊢ ch (μ + FiniteMeasure.mass μ' • pt 1) τ = ch (μ' + FiniteMeasure.mass μ • pt 1) τ
    ipush [ch, χ_one, ← tot_eq_mass]
    --> ⊢ (∫ Φ ~ μ, χ τ Φ) + tot μ' * 1 = (∫ Φ ~ μ', χ τ Φ) + tot μ * 1
    have := sq_eq_zero_iff.1 ((mul_eq_zero.1 e).resolve_right (up_ch_V.pos τ).ne')
    --> this : ψ μ' τ - ψ μ τ = 0
    simp only [ψ, ch] at this; linear_combination -this) (by ipush [← tot_eq_mass]; /-> ⊢ tot μ + tot μ' * 1 = tot μ' + tot μ * 1 -/ ring)
  --> this : μ + FiniteMeasure.mass μ' • pt 1 = μ' + FiniteMeasure.mass μ • pt 1
  intro f hf f1
  --> f : Survey → ℝ;  hf : Continuous f;  f1 : f 1 = 0  ⊢ ∫ x ~ μ, f x = ∫ x ~ μ', f x
  have := congrArg (∫ x ~ ·, f x) this
  --> this : ∫ x ~ μ + FiniteMeasure.mass μ' • pt 1, f x = ∫ x ~ μ' + FiniteMeasure.mass μ • pt 1, f x
  ipush [f1, mul_zero, add_zero] at this; /-> this : ∫ x ~ μ, f x = ∫ x ~ μ', f x -/ exact this

end Xx
end AP
end
end

section -- K.Grow
/-! A Lyapunov form gives the growth bound and endogeny. -/

open MeasureTheory Filter Topology
open scoped RealInnerProductSpace

noncomputable section

namespace AP.Kx

/-- `W p Ψ` measures the tangent vector `Ψ - p.2` at `p`. -/
structure Lyap (ω : Law Act) (ν : Law Survey) (ρ : Law Pair) (W : Pair → Survey → ℝ) : Prop where
  cont : Continuous fun x : Pair × Survey ↦ W x.1 x.2
  lower : ∃ C ≥ 0, ∀ p Ψ, ‖vec Ψ - vec p.2‖ ^ 2 ≤ C * W p Ψ
  row : ∀ p Ψ, 2 * (∫ l ~ ω, ∫ b ~ ν, ∫ R ~ ρ, (S Ψ / S p.2) ^ 2 * W (edge₂ l p (b, b) * R) (edge l Ψ b * R.2)) * Λ p ≤ W p Ψ

variable {ω : Law Act} {ν ν' : Law Survey} {π π' ρ : Law Pair} {W : Pair → Survey → ℝ} {f K : Pair → ℝ} {C : ℝ}

def Taylor (W : Pair → Survey → ℝ) (C : ℝ) (f : Pair → ℝ) : Prop :=
  Continuous f ∧ ∃ g : Pair → Act → ℝ, (Continuous fun x : Pair × Act ↦ g x.1 x.2) ∧
    ∀ p Ψ, ∀ c > 0, |f (p.1, Ψ) - ∫ a ~ Ψ.law, g p a| ≤ C * (c * W p Ψ + W (p.1, Ψ) p.2 / c ^ 2)

theorem Lyap.step (h : Lyap ω ν ρ W) (hC : 0 ≤ C) (k : Taylor W C f) : Taylor W C (kstep ω ν ρ f) := by
  obtain ⟨hf, g, hg, k⟩ := k
  --> hf : Continuous f;  g : Pair → Act → ℝ;  hg : Continuous fun x => g x.1 x.2
  --> k : ∀ (p : Pair) (Ψ : Survey), ∀ c > 0, |f (p.1, Ψ) - ∫ a ~ Ψ.law, g p a| ≤ C * (c * W p Ψ + W (p.1, Ψ) p.2 / c ^ 2)
  have hW := h.cont
  --> hW : Continuous fun x => W x.1 x.2
  refine ⟨by cont, fun p a ↦ ∫ l ~ ω, ∫ b ~ ν, ∫ R ~ ρ,
    2 * a.val / S p.1 * ∫ x ~ (edge l (sure a) b * R.2).law, g (edge₂ l p (b, b) * R) x, by cont, fun p Ψ c hc ↦ ?_⟩
  --> p : Pair;  Ψ : Survey;  c : ℝ;  hc : c > 0
  --> ⊢ |kstep ω ν ρ f (p.1, Ψ) - ∫ a ~ Ψ.law, (fun p a => ∫ l ~ ω, ∫ b ~ ν, ∫ R ~ ρ, 2 * a.val / S p.1 * ∫ x ~ (edge l (sure a) b * R.2).law, g (edge₂ l p (b, b) * R) x) p a| ≤ C * (c * W p Ψ + W (p.1, Ψ) p.2 / c ^ 2)
  grw [← h.row p, ← h.row (p.1, Ψ)]
  --> ⊢ … ≤ C * (c * ((2 * ∫ l ~ ω, ∫ b ~ ν, ∫ R ~ ρ, (S Ψ / S p.2) ^ 2 * W (edge₂ l p (b, b) * R) (edge l Ψ b * R.2)) * Λ p) + (2 * ∫ l ~ ω, ∫ b ~ ν, ∫ R ~ ρ, (S p.2 / S (p.1, Ψ).2) ^ 2 * W (edge₂ l (p.1, Ψ) (b, b) * R) (edge l p.2 b * R.2)) * Λ (p.1, Ψ) / c ^ 2)
  dsimp only
  --> ⊢ |kstep ω ν ρ f (p.1, Ψ) - ∫ a ~ Ψ.law, …| ≤ C * (… + (2 * ∫ l ~ ω, ∫ b ~ ν, ∫ R ~ ρ, (S p.2 / S Ψ) ^ 2 * …) * Λ (p.1, Ψ) / c ^ 2)
  rw [← int_rot4 (σ := Ψ.law)]
  --> ⊢ |kstep ω ν ρ f (p.1, Ψ) - ∫ x ~ ω, ∫ y ~ ν, ∫ z ~ ρ, ∫ w ~ Ψ.law, 2 * w.val / S p.1 * ∫ x_1 ~ (edge x (sure w) y * z.2).law, g (edge₂ x p (y, y) * z) x_1| ≤ …
  let D (x : Pair × Survey) := f (x.1.1, x.2) - ∫ a ~ x.2.law, g x.1 a
  have hD : Continuous D := by unfold D; /-> ⊢ Continuous fun x => f (x.1.1, x.2) - ∫ a ~ x.2.law, g x.1 a -/ cont
  have e (l b R q) : ∫ a ~ Ψ.law, 2 * a.val / S p.1 * ∫ x ~ (edge l (sure a) b * R).law, g q x =
      2 * (Λ (p.1, Ψ) * (f (q.1, edge l Ψ b * R) - D (q, edge l Ψ b * R))) := by
    ipush [S_sure, Λ, D, sub_sub_cancel]; ipull; icongr a x y; /-> a x y : Act  ⊢ 2 * a.val / S p.1 * (a.val * x.val * g q (clip (l.val / (a.val * x.val)) * y) / (a.val * S b)) = 2 * (S Ψ / S p.1 * (a.val * x.val * g q (clip (l.val / (a.val * x.val)) * y) / (S Ψ * S b))) -/ field_simp
  simp only [e]; ipull [kstep]
  refine abs_int_le fun l ↦ abs_int_le fun b ↦ abs_int_le fun R ↦ ?_
  --> l : Act;  b : Survey;  R : Pair
  --> ⊢ |2 * (Λ (p.1, Ψ) * f (edge₂ l (p.1, Ψ) (b, b) * R)) - 2 * (Λ (p.1, Ψ) * (f ((edge₂ l p (b, b) * R).1, edge l Ψ b * R.2) - D (edge₂ l p (b, b) * R, edge l Ψ b * R.2)))| ≤ C * (c * (2 * ((S Ψ / S p.2) ^ 2 * …) * Λ p)) + C * (2 * ((S p.2 / S Ψ) ^ 2 * …) * Λ (p.1, Ψ) / c ^ 2)
  erw [← mul_sub, ← mul_sub, sub_sub_cancel]
  --> ⊢ |2 * (Λ (p.1, Ψ) * …)| ≤ …
  grw [← mul_assoc, abs_mul, abs_of_pos (by cont), k _ _ (c * (S Ψ / S p.2)) (by cont)]
  --> ⊢ 2 * Λ (p.1, Ψ) * (C * (c * (S Ψ / S p.2) * W ….1 (edge₂ l p (b, b) * R, edge l Ψ b * R.2).2 + W ((edge₂ l p (b, b) * R, edge l Ψ b * R.2).1.1, (edge₂ l p (b, b) * R, edge l Ψ b * R.2).2) (edge₂ l p (b, b) * R, edge l Ψ b * R.2).1.2 / (c * (S Ψ / S p.2)) ^ 2)) ≤ …
  apply le_of_eq; simp only [Λ, edge₂, Prod.mul_def]; field_simp

theorem abs_zz_sub (l Ψ Φ b R) : |zz l Ψ b R - zz l Φ b R| ≤
    (‖ind 250000‖ * (S b * S R) + √l.val * Y b * ‖vec R‖) * ‖vec Ψ - vec Φ‖ := by
  have e (Φ) : ⟪vec Φ, ind 250000⟫ = S Φ := by rw [inner_vec_ind]; /-> ⊢ hinge Φ 250000 = S Φ -/ exact int_congr fun a ↦ min_eq_left a.3
  rw [show zz l Ψ b R - zz l Φ b R = ⟪vec Ψ - vec Φ, ind 250000⟫ * (S b * S R) - ⟪vec R, Bop l b (vec Ψ - vec Φ)⟫ by
    simp only [zz_eq, map_sub, inner_sub_left, inner_sub_right, e, inner_Bop]; /-> ⊢ l.val + S Ψ * S b * S R - BB l Ψ b R - (l.val + S Φ * S b * S R - BB l Φ b R) = (S Ψ - S Φ) * (S b * S R) - (BB l Ψ b R - BB l Φ b R) -/ ring]
  --> ⊢ |⟪vec Ψ - vec Φ, ind 250000⟫ * (S b * S R) - ⟪vec R, (Bop l b) (vec Ψ - vec Φ)⟫| ≤ …
  grw [abs_sub, abs_inner_Bop_le, abs_mul, abs_real_inner_le_norm, abs_of_pos (by cont)]; /-> ⊢ ‖vec Ψ - vec Φ‖ * ‖ind 250000‖ * (S b * S R) + √l.val * Y b * ‖vec Ψ - vec Φ‖ * ‖vec R‖ ≤ … -/ linarith

theorem Lyap.base (h : Lyap ω ν ρ W) (σ) : ∃ C ≥ 0, Taylor W C (kf0 ω ν σ) := by
  obtain ⟨C, hC, k⟩ := h.lower
  --> C : ℝ;  hC : C ≥ 0;  k : ∀ (p : Pair) (Ψ : Survey), ‖vec Ψ - vec p.2‖ ^ 2 ≤ C * W p Ψ
  refine ⟨(∫ l ~ ω, ∫ b ~ ν, ∫ q ~ σ, (‖ind 250000‖ * (S b * S q.2) + √l.val * Y b * ‖vec q.2‖) ^ 2) * C, by cont, by cont,
    fun p a ↦ ∫ l ~ ω, ∫ b ~ ν, ∫ q ~ σ, (zz l (sure a) b q.2 * (Real.log (zz l p.2 b q.2) + 1) - zz l p.2 b q.2) / zz l p.1 b q.1,
    by cont, fun p Ψ c hc ↦ ?_⟩
  --> p : Pair;  Ψ : Survey;  c : ℝ;  hc : c > 0
  --> ⊢ |kf0 ω ν σ (p.1, Ψ) - ∫ a ~ Ψ.law, (fun p a => ∫ l ~ ω, ∫ b ~ ν, ∫ q ~ σ, (zz l (sure a) b q.2 * (Real.log (zz l p.2 b q.2) + 1) - zz l p.2 b q.2) / zz l p.1 b q.1) p a| ≤ (∫ l ~ ω, ∫ b ~ ν, ∫ q ~ σ, (‖ind 250000‖ * (S b * S q.2) + √l.val * Y b * ‖vec q.2‖) ^ 2) * C * (c * W p Ψ + W (p.1, Ψ) p.2 / c ^ 2)
  have : ‖vec Ψ - vec p.2‖ ^ 2 ≤ C * (c * W p Ψ + W (p.1, Ψ) p.2 / c ^ 2) := by
    have : 1 ≤ c + 1 / c ^ 2 := by field_simp; /-> ⊢ c ^ 2 ≤ c ^ 3 + 1 -/ nlinarith [mul_nonneg hc.le (sq_nonneg (c - 1)), sq_nonneg (c - 1)]
    have b := k (p.1, Ψ) p.2
    --> b : ‖vec p.2 - vec (p.1, Ψ).2‖ ^ 2 ≤ C * W (p.1, Ψ) p.2
    rw [norm_sub_rev] at b
    --> b : ‖vec (p.1, Ψ).2 - vec p.2‖ ^ 2 ≤ C * W (p.1, Ψ) p.2
    linear_combination c * k p Ψ + b / c ^ 2 + this * ‖vec Ψ - vec p.2‖ ^ 2
  grw [mul_assoc, ← this]
  --> ⊢ … ≤ … * ‖vec Ψ - vec p.2‖ ^ 2
  dsimp only
  --> ⊢ |kf0 ω ν σ (p.1, Ψ) - ∫ a ~ Ψ.law, …| ≤ …
  rw [← int_rot4 (σ := Ψ.law)]
  --> ⊢ |kf0 ω ν σ (p.1, Ψ) - ∫ x ~ ω, ∫ y ~ ν, ∫ z ~ σ, ∫ w ~ Ψ.law, (zz x (sure w) y z.2 * (Real.log (zz x p.2 y z.2) + 1) - zz x p.2 y z.2) / zz x p.1 y z.1| ≤ …
  isimp [int_div, int_sub, int_mul_const, int_const_prob, int_zz_sure]
  --> ⊢ |kf0 ω ν σ (p.1, Ψ) - ∫ x ~ ω, ∫ y ~ ν, ∫ z ~ σ, (zz x Ψ y z.2 * (Real.log (zz x p.2 y z.2) + 1) - zz x p.2 y z.2) / zz x p.1 y z.1| ≤ …
  ipull [kf0]
  --> ⊢ |∫ x ~ ω, ∫ x_1 ~ ν, ∫ x_2 ~ σ, zz x Ψ x_1 x_2.2 * Real.log (zz x Ψ x_1 x_2.2) / zz x p.1 x_1 x_2.1 - (zz x Ψ x_1 x_2.2 * Real.log (zz x p.2 x_1 x_2.2) + zz x Ψ x_1 x_2.2 - zz x p.2 x_1 x_2.2) / zz x p.1 x_1 x_2.1| ≤ ∫ x ~ ω, ∫ x_1 ~ ν, ∫ x_2 ~ σ, (‖ind 250000‖ * (S x_1 * S x_2.2) + √x.val * Y x_1 * ‖vec x_2.2‖) ^ 2 * ‖vec Ψ - vec p.2‖ ^ 2
  refine abs_int_le fun l ↦ abs_int_le fun b ↦ abs_int_le fun q ↦ ?_
  --> l : Act;  b : Survey;  q : Pair
  --> ⊢ |zz l Ψ b q.2 * Real.log (zz l Ψ b q.2) / zz l p.1 b q.1 - (zz l Ψ b q.2 * Real.log (zz l p.2 b q.2) + zz l Ψ b q.2 - zz l p.2 b q.2) / zz l p.1 b q.1| ≤ (‖ind 250000‖ * (S b * S q.2) + √l.val * Y b * ‖vec q.2‖) ^ 2 * ‖vec Ψ - vec p.2‖ ^ 2
  grw [← mul_pow, ← abs_zz_sub, sq_abs, ← sub_div, abs_div, abs_of_pos (zz_pos ..), div_le_self (abs_nonneg _) (one_le_zz ..)]
  --> ⊢ |… - …| ≤ (zz l Ψ b q.2 - zz l p.2 b q.2) ^ 2
  have hx := one_le_zz l Ψ b q.2; have hy := one_le_zz l p.2 b q.2
  --> hx : 1 ≤ zz l Ψ b q.2;  hy : 1 ≤ zz l p.2 b q.2
  generalize zz l Ψ b q.2 = x at *; generalize zz l p.2 b q.2 = y at *
  --> x : ℝ;  hx : 1 ≤ x;  y : ℝ;  hy : 1 ≤ y  ⊢ |x * Real.log x - (x * Real.log y + x - y)| ≤ (x - y) ^ 2
  have e {x y : ℝ} (_ : 1 ≤ x) (_ : 1 ≤ y) : y * (Real.log x - Real.log y) ≤ x - y := by
    grw [← Real.log_div (by cont) (by cont), Real.log_le_sub_one_of_pos (by cont)]; field_simp; /-> ⊢ x - y ≤ x - y -/ rfl
  rw [abs_of_nonneg (by linarith [e hy hx])]
  --> ⊢ x * Real.log x - (x * Real.log y + x - y) ≤ (x - y) ^ 2
  nlinarith [e hx hy, e hy hx]

theorem Lyap.bounded (h : Lyap ω ν (krho ν π) W) (m : Mart ν π) : KBounded ω ν π := fun σ ↦ by
  --> ⊢ ∃ C, ∀ (n : ℕ), |(∫ p ~ π, (kstep ω ν (krho ν π))^[n] (kf0 ω ν σ) p) - ∫ p ~ triv ν, (kstep ω ν (krho ν π))^[n] (kf0 ω ν σ) p| ≤ C
  obtain ⟨C, hC, k⟩ := h.base σ
  --> C : ℝ;  hC : C ≥ 0;  k : Taylor W C (kf0 ω ν σ)
  have hW := h.cont
  --> hW : Continuous fun x => W x.1 x.2
  let B (π : Law Pair) := ∫ p ~ π, C * (1 * W (p.1, p.1) p.2 + W p p.1 / 1 ^ 2)
  refine ⟨B π + B (triv ν), fun n ↦ ?_⟩
  --> n : ℕ  ⊢ … ≤ B π + B (triv ν)
  obtain ⟨hf, g, hg, k⟩ := Function.Iterate.rec (Taylor W C) k (fun _ ↦ h.step hC) n
  --> hf : Continuous ((kstep ω ν (krho ν π))^[n] (kf0 ω ν σ));  g : Pair → Act → ℝ
  --> hg : Continuous fun x => g x.1 x.2
  --> k : ∀ (p : Pair) (Ψ : Survey), ∀ c > 0, |(kstep ω ν (krho ν π))^[n] (kf0 ω ν σ) (p.1, Ψ) - ∫ a ~ Ψ.law, g p a| ≤ C * (c * W p Ψ + W (p.1, Ψ) p.2 / c ^ 2)
  generalize (kstep ω ν _)^[n] _ = f at *
  --> f : Pair → ℝ;  hf : Continuous f
  --> k : ∀ (p : Pair) (Ψ : Survey), ∀ c > 0, |f (p.1, Ψ) - ∫ a ~ Ψ.law, g p a| ≤ …
  --> ⊢ |(∫ p ~ π, f p) - ∫ p ~ triv ν, f p| ≤ B π + B (triv ν)
  have {π} (m : Mart ν π) : |(∫ p ~ π, f p) - ∫ Φ ~ ν, ∫ a ~ Φ.law, g (Φ, Φ) a| ≤ B π := by
    rw [← m.eq_bm _, ← int_sub]; /-> ⊢ |∫ x ~ π, f x - ∫ a ~ x.2.law, g (x.1, x.1) a| ≤ B π -/ exact abs_int_le fun p ↦ k (p.1, p.1) p.2 1 one_pos
  grw [← this m, ← this mart_triv, ← abs_sub, sub_sub_sub_cancel_right]

/-! ### Endogeny -/

/-- A symmetric coupling of `ν` with itself. -/
def Symm (ν : Law Survey) (π : Law Pair) : Prop := π.map (fun p ↦ (p.2, p.1)) = π ∧ π.map (fun p ↦ p.1) = ν

namespace Symm
variable (h : Symm ν π)
include h
theorem swap (f : Pair → ℝ) (hf : BM f := by cont) : ∫ p ~ π, f p = ∫ p ~ π, f (p.2, p.1) := by nth_rw 1 [← h.1]; /-> ⊢ ∫ p ~ FiniteMeasure.map π fun p => (p.2, p.1), f p = ∫ p ~ π, f (p.2, p.1) -/ ipush
theorem fst (f : Survey → ℝ) (hf : BM f := by cont) : ∫ p ~ π, f p.1 = ∫ Φ ~ ν, f Φ := by rw [← h.2]; /-> ⊢ ∫ p ~ π, f p.1 = ∫ Φ ~ FiniteMeasure.map π fun p => p.1, f Φ -/ ipush
theorem snd (f : Survey → ℝ) (hf : BM f := by cont) : ∫ p ~ π, f p.2 = ∫ Φ ~ ν, f Φ := by rw [h.swap _]; /-> ⊢ ∫ p ~ π, f (p.2, p.1).2 = ∫ Φ ~ ν, f Φ -/ exact h.fst f
protected theorem V : Symm (V ν) (V π) := by constructor <;> rw [V_map rfl fun _ _ ↦ rfl] <;> simp only [h.1, h.2]
protected theorem seg (k : Symm ν π') (t : unitInterval) : Symm ν (seg t π π') := by
  constructor <;> refine law_ext fun f hf ↦ ?_ <;> ipush
  --> f : Survey × Survey → ℝ;  hf : Continuous f
  --> ⊢ ((1 - ↑t) * ∫ y ~ π, f (y.2, y.1)) + ↑t * ∫ y ~ π', f (y.2, y.1) = ((1 - ↑t) * ∫ x ~ π, f x) + ↑t * ∫ x ~ π', f x
  · rw [h.swap f, k.swap f]
  --> f : Survey → ℝ;  hf : Continuous f
  --> ⊢ ((1 - ↑t) * ∫ y ~ π, f y.1) + ↑t * ∫ y ~ π', f y.1 = ∫ x ~ ν, f x
  · rw [h.fst f, k.fst f]; /-> ⊢ ((1 - ↑t) * ∫ Φ ~ ν, f Φ) + ↑t * ∫ Φ ~ ν, f Φ = ∫ x ~ ν, f x -/ ring
protected theorem Eu : Symm (E ω ν ν) (Eu ω π π) := by
  constructor <;> refine law_ext fun f hf ↦ ?_ <;> ipush [edge₂] <;> icongr l
  --> f : Survey × Survey → ℝ;  hf : Continuous f;  l : Act
  --> ⊢ ∫ p ~ π, ∫ q ~ π, f (edge l p.2 q.2, edge l p.1 q.1) = ∫ p ~ π, ∫ q ~ π, f (edge l p.1 q.1, edge l p.2 q.2)
  · rw [h.swap _]; icongr p; /-> p : Pair  ⊢ ∫ q ~ π, f (edge l (p.2, p.1).2 q.2, edge l (p.2, p.1).1 q.1) = ∫ q ~ π, f (edge l p.1 q.1, edge l p.2 q.2) -/ exact h.swap _
  --> f : Survey → ℝ;  hf : Continuous f;  l : Act
  --> ⊢ ∫ p ~ π, ∫ q ~ π, f (edge l p.1 q.1) = ∫ Φ ~ ν, ∫ Ψ ~ ν, f (edge l Φ Ψ)
  · rw [← h.fst _]; icongr p; /-> p : Pair  ⊢ ∫ q ~ π, f (edge l p.1 q.1) = ∫ Ψ ~ ν, f (edge l p.1 Ψ) -/ rw [← h.fst _]
end Symm

theorem symm_triv : Symm ν (triv ν) := by constructor <;> refine law_ext fun f hf ↦ ?_ <;> ipush

/-- Like a squared Euclidean distance. -/
def Quad (K : Pair → ℝ) : Prop := Continuous K ∧ (∀ a, K (a, a) = 0) ∧
  ∀ a b c d, K (a, d) + K (b, c) ≤ K (a, c) + K (b, d) + K (a, b) + K (c, d)

theorem Quad.le (k : Quad K) (h : Symm ν π) (h' : Symm ν' π') (g : Survey → Survey → Survey)
    (hg : Continuous fun p : Pair ↦ g p.1 p.2 := by cont) : ∫ p ~ π, ∫ q ~ π', K (g p.1 q.1, g p.2 q.2) ≤
    (∫ p ~ π, ∫ b ~ ν', K (g p.1 b, g p.2 b)) + ∫ a ~ ν, ∫ q ~ π', K (g a q.1, g a q.2) := by
  have hK := k.1
  --> hK : Continuous K
  have a := int_mono (μ := π) fun p ↦ int_mono (μ := π') fun q ↦ k.2.2 (g p.1 q.1) (g p.1 q.2) (g p.2 q.1) (g p.2 q.2)
  --> a : ∫ x ~ π, ∫ x_1 ~ π', K (g x.1 x_1.1, g x.2 x_1.2) + K (g x.1 x_1.2, g x.2 x_1.1) ≤ ∫ x ~ π, ∫ x_1 ~ π', K (g x.1 x_1.1, g x.2 x_1.1) + K (g x.1 x_1.2, g x.2 x_1.2) + K (g x.1 x_1.1, g x.1 x_1.2) + K (g x.2 x_1.1, g x.2 x_1.2)
  isplit [fun a c ↦ h'.fst fun b ↦ K (g a b, g c b), fun a c ↦ h'.snd fun b ↦ K (g a b, g c b), fun a c ↦ h'.swap fun q ↦ K (g a q.2, g c q.1)] at a
  --> a : (∫ x ~ π, ∫ x_1 ~ π', K (g x.1 x_1.1, g x.2 x_1.2)) + ∫ x ~ π, ∫ x_1 ~ π', K (g x.1 x_1.1, g x.2 x_1.2) ≤ (((∫ x ~ π, ∫ Φ ~ ν', K (g x.1 Φ, g x.2 Φ)) + ∫ x ~ π, ∫ Φ ~ ν', K (g x.1 Φ, g x.2 Φ)) + ∫ x ~ π, ∫ x_1 ~ π', K (g x.1 x_1.1, g x.1 x_1.2)) + ∫ x ~ π, ∫ x_1 ~ π', K (g x.2 x_1.1, g x.2 x_1.2)
  linarith [h.fst fun a ↦ ∫ q ~ π', K (g a q.1, g a q.2), h.snd fun a ↦ ∫ q ~ π', K (g a q.1, g a q.2)]

theorem Quad.V (k : Quad K) (h : Symm ν π) : ∫ p ~ V π, K p ≤ ∫ R ~ V ν, ∫ p ~ π, K (p.1 * R, p.2 * R) := by
  have hK := k.1
  --> hK : Continuous K
  have := duhamel' (μ := triv ν) (μ' := π) (f := K) (by ipush [← h.2])
  --> this : (∫ x ~ AP.V π, K x) - ∫ x ~ AP.V (triv ν), K x = ∫ y ~ Vbar (triv ν) π, (∫ x ~ π, K (x * y)) - ∫ x ~ triv ν, K (x * y)
  ipush [V_triv, k.2.1, integral_zero, sub_zero, int_sub] at this
  --> this : ∫ x ~ AP.V π, K x = (∫ t ~ unif, ∫ x ~ AP.V (seg (↑t) (triv ν) π), ∫ x_1 ~ π, K (x_1 * x)) - ∫ t ~ unif, ∫ x ~ AP.V (seg (↑t) (triv ν) π), ∫ Φ ~ ν, K ((Φ, Φ) * x)
  rw [this, ← int_sub]
  --> ⊢ ∫ x ~ unif, (∫ x ~ AP.V (seg (↑x) (triv ν) π), ∫ x_1 ~ π, K (x_1 * x)) - ∫ x ~ AP.V (seg (↑x) (triv ν) π), ∫ Φ ~ ν, K ((Φ, Φ) * x) ≤ …
  exact int_le_const fun t ↦ sub_le_iff_le_add'.2 (k.le (symm_triv.seg h t).V h fun a b ↦ b * a)

theorem Quad.step (k : Quad K) (h : Symm ν π) (e : Fixed ω ν) :
    ∫ p ~ AP.V (Eu ω π π), K p ≤ 2 * ∫ p ~ π, ∫ l ~ ω, ∫ b ~ ν, ∫ R ~ ν, K (edge l p.1 b * R, edge l p.2 b * R) := by
  have hK := k.1
  --> hK : Continuous K
  grw [k.V h.Eu]
  --> ⊢ ∫ R ~ AP.V (E ω ν ν), ∫ p ~ Eu ω π π, K (p.1 * R, p.2 * R) ≤ …
  rw [e, int_rot4]; ipush [edge₂]; rw [← int_const_mul]; imono R
  --> R : Survey
  --> ⊢ ∫ l ~ ω, ∫ p ~ π, ∫ q ~ π, K (edge l p.1 q.1 * R, edge l p.2 q.2 * R) ≤ 2 * ∫ x ~ π, ∫ y ~ ω, ∫ z ~ ν, K (edge y x.1 z * R, edge y x.2 z * R)
  rw [int_swap (ν := ω), ← int_const_mul]; imono l
  --> l : Act  ⊢ … ≤ 2 * ∫ x ~ π, ∫ z ~ ν, K (edge l x.1 z * R, edge l x.2 z * R)
  grw [k.le h h fun a b ↦ edge l a b * R, two_mul]
  --> ⊢ (∫ p ~ π, ∫ b ~ ν, K (edge l p.1 b * R, edge l p.2 b * R)) + ∫ a ~ ν, ∫ q ~ π, K (edge l a q.1 * R, edge l a q.2 * R) ≤ (∫ x ~ π, …) + ∫ x ~ π, ∫ z ~ ν, K (edge l x.1 z * R, edge l x.2 z * R)
  rw [int_swap (μ := ν)]; gcongr 3 with p b; /-> p : Pair;  b : Survey  ⊢ K (edge l b p.1 * R, edge l b p.2 * R) ≤ K (edge l p.1 b * R, edge l p.2 b * R) -/ simp only [edge_comm l (Prod.fst _), edge_comm l (Prod.snd _), le_rfl]

theorem Lyap.decay (h : Lyap ω ν (krho ν (triv ν)) W) (e : Fixed ω ν) {π : ℕ → Law Pair} (s : ∀ n, Symm ν (π n))
    (r : ∀ n, π (n + 1) = V (Eu ω (π n) (π n))) (hC : 0 ≤ C) (k : Quad K)
    (b : ∀ p, ∀ c > 0, K p ≤ C * (c * W (p.1, p.1) p.2 + W (p.2, p.2) p.1 / c)) (n) :
    ∫ p ~ π n, K p ≤ (1 / 1.011) ^ n * ∫ p ~ π 0, C * (1 * W (p.1, p.1) p.2 + W (p.2, p.2) p.1 / 1) := by
  have hW := h.cont; have hK := k.1
  --> hW : Continuous fun x => W x.1 x.2;  hK : Continuous K
  induction n generalizing K with
  --> ⊢ ∫ p ~ π 0, K p ≤ (1 / 1.011) ^ 0 * ∫ p ~ π 0, C * (1 * W (p.1, p.1) p.2 + W (p.2, p.2) p.1 / 1)
  | zero => rw [pow_zero, one_mul]; imono p; /-> p : Pair  ⊢ K p ≤ C * (1 * W (p.1, p.1) p.2 + W (p.2, p.2) p.1 / 1) -/ exact b p 1 one_pos
  | succ n ih =>
    --> ih : ∀ {K : Pair → ℝ}, Quad K → (∀ (p : Pair), ∀ c > 0, K p ≤ C * (c * W (p.1, p.1) p.2 + W (p.2, p.2) p.1 / c)) → Continuous K → ∫ p ~ π n, K p ≤ (1 / 1.011) ^ n * ∫ p ~ π 0, C * (1 * W (p.1, p.1) p.2 + W (p.2, p.2) p.1 / 1)
    --> ⊢ ∫ p ~ π (n + 1), K p ≤ (1 / 1.011) ^ (n + 1) * ∫ p ~ π 0, C * (1 * W (p.1, p.1) p.2 + W (p.2, p.2) p.1 / 1)
    have := @ih (fun p ↦ ∫ l ~ ω, ∫ b ~ ν, ∫ R ~ ν, 2.022 * K (edge l p.1 b * R, edge l p.2 b * R))
      ⟨by cont, by simp [k.2.1], fun a b c d ↦ by ipull; imono l x R; simp only [← mul_add]; grw [k.2.2]⟩ (fun p c hc ↦ ?_) (by cont)
    --> this : ∫ p ~ π n, ∫ l ~ ω, ∫ b ~ ν, ∫ R ~ ν, 2.022 * K (edge l p.1 b * R, edge l p.2 b * R) ≤ (1 / 1.011) ^ n * ∫ p ~ π 0, C * (1 * W (p.1, p.1) p.2 + W (p.2, p.2) p.1 / 1)
    · simp only [int_const_mul] at this ⊢
      --> this : 2.022 * ∫ x ~ π n, ∫ x_1 ~ ω, ∫ x_2 ~ ν, ∫ x_3 ~ ν, K (edge x_1 x.1 x_2 * x_3, edge x_1 x.2 x_2 * x_3) ≤ (1 / 1.011) ^ n * (C * ∫ x ~ π 0, 1 * W (x.1, x.1) x.2 + W (x.2, x.2) x.1 / 1)
      --> ⊢ ∫ p ~ π (n + 1), K p ≤ (1 / 1.011) ^ (n + 1) * (C * ∫ x ~ π 0, 1 * W (x.1, x.1) x.2 + W (x.2, x.2) x.1 / 1)
      rw [r]; /-> ⊢ ∫ p ~ V (Eu ω (π n) (π n)), K p ≤ … -/ linear_combination k.step (s n) e + this / 1.011
    --> p : Pair;  c : ℝ;  hc : c > 0
    --> ⊢ ∫ l ~ ω, ∫ b ~ ν, ∫ R ~ ν, 2.022 * K (edge l p.1 b * R, edge l p.2 b * R) ≤ C * (c * W (p.1, p.1) p.2 + W (p.2, p.2) p.1 / c)
    grw [← h.row (p.1, p.1), ← h.row (p.2, p.2)]
    --> ⊢ … ≤ C * (c * ((2 * ∫ l ~ ω, ∫ b ~ ν, ∫ R ~ krho ν (triv ν), (S p.2 / S (p.1, p.1).2) ^ 2 * W (edge₂ l (p.1, p.1) (b, b) * R) (edge l p.2 b * R.2)) * Λ (p.1, p.1)) + (2 * ∫ l ~ ω, ∫ b ~ ν, ∫ R ~ krho ν (triv ν), (S p.1 / S (p.2, p.2).2) ^ 2 * W (edge₂ l (p.2, p.2) (b, b) * R) (edge l p.1 b * R.2)) * Λ (p.2, p.2) / c)
    ipush [krho, Λ_diag, edge₂, Prod.mk_mul_mk]; ipull; imono l x R
    --> l : Act;  x R : Survey  ⊢ (long)
    grw [b _ (c * (S p.2 / S p.1) ^ 2) (by cont)]
    apply le_of_eq; push_cast; field_simp; /-> ⊢ 2.022 * C * (c ^ 2 * S p.2 ^ 4 * W (edge l p.1 x * R, edge l p.1 x * R) (edge l p.2 x * R) + S p.1 ^ 4 * W (edge l p.2 x * R, edge l p.2 x * R) (edge l p.1 x * R)) = C * (c ^ 2 * S p.2 ^ 4 * W (edge l p.1 x * R, edge l p.1 x * R) (edge l p.2 x * R) + S p.1 ^ 4 * W (edge l p.2 x * R, edge l p.2 x * R) (edge l p.1 x * R)) * 2 * (0.911 + 0.1) -/ ring

theorem tendsto_triv [IsProb ν] {π : ℕ → Law Pair} (s : ∀ n, Symm ν (π n))
    (h : Tendsto (fun n ↦ ∫ p ~ π n, ‖vec p.2 - vec p.1‖ ^ 2) atTop (𝓝 0)) : Tendsto π atTop (𝓝 (triv ν)) := by
  refine (isCompact_setOfPred_finiteMeasure_eq_of_compactSpace Pair 1).tendsto_nhds_of_unique_mapClusterPt
    (.of_forall fun n ↦ NNReal.eq ?_) fun σ _ k ↦ law_ext fun f hf ↦ ?_
  --> n : ℕ  ⊢ ↑(FiniteMeasure.mass (π n)) = ↑1
  · rw [← tot_eq_mass]; /-> ⊢ tot (π n) = ↑1 -/ exact ((s n).fst fun _ ↦ 1).trans (tot_prob ν)
  --> σ : FiniteMeasure Pair;  x✝ : σ ∈ {μ | μ.mass = 1};  k : MapClusterPt σ atTop π;  f : Pair → ℝ
  --> hf : Continuous f  ⊢ ∫ x ~ σ, f x = ∫ x ~ triv ν, f x
  have l {f : Pair → ℝ} {c} (h : Tendsto (fun n ↦ ∫ p ~ π n, f p) atTop (𝓝 c)) (hf : Continuous f) : ∫ p ~ σ, f p = c :=
    eq_of_nhds_neBot ((k.continuousAt_comp (f := fun σ ↦ ∫ p ~ σ, f p) (by cont)).clusterPt.mono h)
  rw [int_triv, ← l (tendsto_const_nhds.congr fun n ↦ ((s n).fst fun Φ ↦ f (Φ, Φ)).symm) (by cont)]
  --> ⊢ ∫ x ~ σ, f x = ∫ p ~ σ, f (p.1, p.1)
  refine integral_congr_ae (((integral_eq_zero_iff_of_nonneg (fun _ ↦ sq_nonneg _) (by cont)).1 (l h (by cont))).mono fun p e ↦ ?_)
  --> p : Pair;  e : (fun x => ‖vec x.2 - vec x.1‖ ^ 2) p = 0 p  ⊢ f p = (fun p => f (p.1, p.1)) p
  refine congrArg f (Prod.ext rfl (Xx.dot_inj fun Θ ↦ ?_))
  --> Θ : Survey  ⊢ dot p.2 Θ = dot (p.1, p.1).2 Θ
  simp [sub_eq_zero] at e; /-> e : vec p.2 = vec p.1 -/ simp only [← inner_vec, e]

theorem Lyap.endo (h : Lyap ω ν (krho ν (triv ν)) W) (e : Fixed ω ν) : Endogenous ω ν := by
  have := e.isProb
  --> this : IsProb ν
  have s : Symm ν (ν.prod ν) := by
    constructor <;> refine law_ext fun f hf ↦ ?_ <;> ipush [int_const_prob]; /-> f : Survey × Survey → ℝ;  hf : Continuous f  ⊢ ∫ x ~ ν, ∫ y ~ ν, f (y, x) = ∫ x ~ ν, ∫ y ~ ν, f (x, y) -/ exact int_swap
  replace s := Function.Iterate.rec (f := fun π ↦ V (Eu ω π π)) (Symm ν) s fun _ s ↦ e ▸ s.Eu.V
  --> s : ∀ (n : ℕ), Symm ν ((fun π => V (Eu ω π π))^[n] (FiniteMeasure.prod ν ν))
  obtain ⟨C, hC, k⟩ := h.lower
  --> C : ℝ;  hC : C ≥ 0;  k : ∀ (p : Pair) (Ψ : Survey), ‖vec Ψ - vec p.2‖ ^ 2 ≤ C * W p Ψ
  refine tendsto_triv s (squeeze_zero (by cont) (h.decay e s (fun _ ↦ Function.iterate_succ_apply' ..) hC
    ⟨by cont, by simp, fun a b c d ↦ ?_⟩ fun p c hc ↦ ?_) ?_)
  --> a b c d : Survey
  --> ⊢ (fun p => ‖vec p.2 - vec p.1‖ ^ 2) (a, d) + (fun p => ‖vec p.2 - vec p.1‖ ^ 2) (b, c) ≤ (fun p => ‖vec p.2 - vec p.1‖ ^ 2) (a, c) + (fun p => ‖vec p.2 - vec p.1‖ ^ 2) (b, d) + (fun p => ‖vec p.2 - vec p.1‖ ^ 2) (a, b) + (fun p => ‖vec p.2 - vec p.1‖ ^ 2) (c, d)
  · have := sq_nonneg ‖vec d - vec c - (vec b - vec a)‖
    --> this : 0 ≤ ‖vec d - vec c - (vec b - vec a)‖ ^ 2
    simp only [norm_sub_sq_real, inner_sub_left, inner_sub_right] at this ⊢; linarith
  --> p : Pair;  c : ℝ;  hc : c > 0
  --> ⊢ ‖vec p.2 - vec p.1‖ ^ 2 ≤ C * (c * W (p.1, p.1) p.2 + W (p.2, p.2) p.1 / c)
  · have : 1 ≤ c + 1 / c := by field_simp; /-> ⊢ c ≤ c ^ 2 + 1 -/ nlinarith
    have b := k (p.2, p.2) p.1
    --> b : ‖vec p.1 - vec (p.2, p.2).2‖ ^ 2 ≤ C * W (p.2, p.2) p.1
    rw [norm_sub_rev] at b
    --> b : ‖vec (p.2, p.2).2 - vec p.1‖ ^ 2 ≤ C * W (p.2, p.2) p.1
    linear_combination c * k (p.1, p.1) p.2 + b / c + this * ‖vec p.2 - vec p.1‖ ^ 2
  --> ⊢ Tendsto (fun t => (1 / 1.011) ^ t * ∫ p ~ (fun π => V (Eu ω π π))^[0] (FiniteMeasure.prod ν ν), C * (1 * W (p.1, p.1) p.2 + W (p.2, p.2) p.1 / 1)) atTop (𝓝 0)
  · refine le_of_le_of_eq (Tendsto.mul_const _ (tendsto_pow_atTop_nhds_zero_of_lt_one ?_ ?_)) ?_ <;> norm_num

end AP.Kx
end
end

section -- K.Lap
/-! Integration over the activity and the sibling. -/

open MeasureTheory Numerics Finset Real

noncomputable section

namespace AP.Kx

variable {ω : Law Act} {ν : Law Survey} {y n : ℕ}

theorem cum_le (hM : 0 < K_M) (hω : NearActs ω) (a n : ℕ) :
    ∫ l ~ ω, exp (a / 2 * (log l.val + K_x n) - exp (log l.val + K_x n)) ≤ 20 / K_M * K_cum a (n + K_M) := by
  obtain ⟨l, hl, rfl, k⟩ := hω
  --> l : ℝ → Act;  hl : Measurable l;  k : ∀ w ∈ Set.Icc 0 20, |log (l w).val - y₀ * w| ≤ 3e-4
  --> ⊢ ∫ l ~ FiniteMeasure.map dw l, … ≤ 20 / ↑K_M * K_cum a (n + K_M)
  ipush [int_dw]
  --> ⊢ ∫ (y : ℝ) in 0..20, rexp (↑a / 2 * (log (l y).val + K_x n) - rexp (log (l y).val + K_x n)) ≤ 20 / ↑K_M * K_cum a (n + K_M)
  have H (i : ℕ) (hi : i ≤ K_M) : ∫ w in 0..20 / K_M * i, exp (a / 2 * (log (l w).val + K_x n) - exp (log (l w).val + K_x n)) ≤
      20 / K_M * K_cum a (n + i) := by
    set f := fun w ↦ exp (a / 2 * (log (l w).val + K_x n) - exp (log (l w).val + K_x n))
    --> ⊢ intervalIntegral f 0 (20 / ↑K_M * ↑i) volume ≤ 20 / ↑K_M * K_cum a (n + i)
    have hf : BM f := by unfold f; /-> ⊢ BM fun w => rexp (↑a / 2 * (log (l w).val + K_x n) - rexp (log (l w).val + K_x n)) -/ cont
    have I (x y) : IntervalIntegrable f volume x y := ⟨hf.integrable', hf.integrable'⟩
    induction i with
    | zero =>
      --> hi : 0 ≤ K_M  ⊢ intervalIntegral f 0 (20 / ↑K_M * ↑0) volume ≤ 20 / ↑K_M * K_cum a (n + 0)
      have (n) : 0 ≤ K_cum a n := by 
        clear * -
        induction n with rw [K_cum] | zero => simp | succ n h => exact add_nonneg h (exp_pos _).le
      --> ⊢ intervalIntegral f 0 (20 / ↑K_M * ↑0) volume ≤ 20 / ↑K_M * K_cum a (n✝ + 0)
      simp; /-> ⊢ 0 ≤ 20 / ↑K_M * K_cum a n✝ -/ cont
    | succ i ih =>
      --> ih : i ≤ K_M → intervalIntegral f 0 (20 / ↑K_M * ↑i) volume ≤ 20 / ↑K_M * K_cum a (n + i)
      --> hi : i + 1 ≤ K_M
      --> ⊢ intervalIntegral f 0 (20 / ↑K_M * ↑(i + 1)) volume ≤ 20 / ↑K_M * K_cum a (n + (i + 1))
      grw [← intervalIntegral.integral_add_adjacent_intervals (I _ (20 / K_M * i)) (I ..), ih (by omega), ← add_assoc, K_cum.eq_1 a (_ + 1),
        if_neg (by omega), K_ce, K_cx, mul_add, Nat.add_sub_cancel, intervalIntegral.integral_mono_on (by gcongr; simp) (I ..)
        (intervalIntegrable_const (c := exp (a / 2 * (K_x (n + i + 1) + 0.0003) - exp (K_x (n + i) - 0.0003))))]
      --> ⊢ 20 / ↑K_M * K_cum a (n + i) + ∫ (u : ℝ) in 20 / ↑K_M * ↑i..20 / ↑K_M * ↑(i + 1), rexp (↑a / 2 * (K_x (n + i + 1) + 3e-4) - rexp (K_x (n + i) - 3e-4)) ≤ 20 / ↑K_M * K_cum a (n + i) + 20 / ↑K_M * rexp (↑a / 2 * (K_x (n + i + 1) + 3e-4) - rexp (K_x (n + i) - 3e-4))
      · simp [mul_add]
      --> ⊢ ∀ x ∈ Set.Icc (20 / ↑K_M * ↑i) (20 / ↑K_M * ↑(i + 1)), f x ≤ rexp (↑a / 2 * (K_x (n + i + 1) + 3e-4) - rexp (K_x (n + i) - 3e-4))
      rintro w ⟨b, c⟩
      --> w : ℝ;  b : 20 / ↑K_M * ↑i ≤ w;  c : w ≤ 20 / ↑K_M * ↑(i + 1)
      --> ⊢ f w ≤ rexp (↑a / 2 * (K_x (n + i + 1) + 3e-4) - rexp (K_x (n + i) - 3e-4))
      have := abs_le.1 (k w ⟨le_trans (by cont) b, by grw [c, hi]; field_simp; rfl⟩)
      --> this : -3e-4 ≤ log (l w).val - y₀ * w ∧ log (l w).val - y₀ * w ≤ 3e-4
      unfold f; /-> ⊢ rexp (↑a / 2 * (log (l w).val + K_x n) - rexp (log (l w).val + K_x n)) ≤ … -/ gcongr exp (_ * ?_ - exp ?_) <;> push_cast [K_x, K_h, y₀, div_eq_mul_inv] at this b c ⊢ <;> linarith [this.1, this.2]
  simpa [hM.ne'] using H _ le_rfl

theorem maj (h : Facts) (hω : NearActs ω) (hy : y < K_nT) (hn : n < K_N ∧ 11 * K_M ≤ 10 * n) (b : Survey) :
    ∫ l ~ ω, exp (K_ty y 1 / 2 * log l.val - K_al y * log (S b) - exp (log l.val - log (S b) + K_x n)) ≤
      exp (-K_al y * K_x n) * ∑ k ∈ range K_nO, K_co y k * K_psi (K_z (n + K_off k)) (S b) := by
  obtain ⟨hM, c, -⟩ := facts_K_NLap h
  --> hM : 0 < K_M
  --> c : ∀ y < K_nT, K_ty y 0 < 3 ∧ (∀ k < K_nO, 0 ≤ K_co y k) ∧ ∀ n < K_N, rexp (↑(K_ty y 0) / 2 * K_x n + (K_al y + 2) * K_h) * (20 / ↑K_M * K_cum (K_ty y 1) (n + K_M)) ≤ ∑ k ∈ range K_nO, K_co y k * K_p0 (n + K_off k)
  obtain ⟨-, c0, c⟩ := c y hy
  --> c0 : ∀ k < K_nO, 0 ≤ K_co y k
  --> c : ∀ n < K_N, rexp (↑(K_ty y 0) / 2 * K_x n + (K_al y + 2) * K_h) * (20 / ↑K_M * K_cum (K_ty y 1) (n + K_M)) ≤ ∑ k ∈ range K_nO, K_co y k * K_p0 (n + K_off k)
  have h0 : 0 < K_h := by cont
  obtain ⟨e, e0, e1, s, hs⟩ : ∃ e ≥ 0, e ≤ K_h ∧ ∃ s ≤ n, log (S b) = s * K_h - e := by
    refine ⟨_, sub_nonneg.2 ((div_le_iff₀ h0).1 (Nat.le_ceil _)), ?_, _, Nat.ceil_le.2 ?_, (sub_sub_cancel ..).symm⟩
    --> ⊢ ↑⌈log (S b) / K_h⌉₊ * K_h - log (S b) ≤ K_h
    · grw [Nat.ceil_lt_add_one (div_nonneg (log_nonneg (one_le_S b)) h0.le)]; field_simp; /-> ⊢ log (S b) + K_h - log (S b) ≤ K_h -/ linarith
    --> ⊢ log (S b) / K_h ≤ ↑n
    have := hn.2; rify at this
    --> this : 11 * ↑K_M ≤ 10 * ↑n
    grw [(S_le b).trans (by norm_num : (250000 : ℝ) ≤ 2 ^ 18), log_pow, log_two_lt_d9, K_h]; field_simp; push_cast
    --> ⊢ 18 * 0.6931471808 * ↑K_M ≤ 12.35056 * ↑n
    linarith [K_M.cast_nonneg (α := ℝ)]
  obtain ⟨m, rfl⟩ := exists_add_of_le hs.1
  --> m : ℕ;  hn : s + m < K_N ∧ 11 * K_M ≤ 10 * (s + m);  hs : s ≤ s + m ∧ log (S b) = ↑s * K_h - e
  --> ⊢ ∫ l ~ ω, rexp (… - rexp (log l.val - log (S b) + K_x (s + m))) ≤ rexp (-K_al y * K_x (s + m)) * ∑ k ∈ range K_nO, K_co y k * K_psi (K_z (s + m + K_off k)) (S b)
  have p (k) : exp (-2 * e) * K_p0 (m + k) ≤ K_psi (K_z (s + m + k)) (S b) := by
    have : K_z (s + m + k) = S b * (exp e * K_z (m + k)) := by
      rw [← exp_log (S_pos b)]; push_cast [K_z, K_x, hs.2, ← exp_add]; /-> ⊢ rexp ((↑s + ↑m + ↑k) * K_h - 42 - 6) = rexp (↑s * K_h - e + (e + ((↑m + ↑k) * K_h - 42 - 6))) -/ ring_nf
    have k : S b + K_z (s + m + k) ≤ S b * exp e * (1 + K_z (m + k)) := by linear_combination this + S b * one_le_exp e0
    --> ⊢ rexp (-2 * e) * K_p0 (m + k✝) ≤ K_psi (K_z (s + m + k✝)) (S b)
    grw [K_psi, k, this, K_p0, K_psi, neg_mul, exp_neg, two_mul, exp_add]; field_simp; rfl
  grw [← sum_le_sum fun k hk ↦ mul_le_mul_of_nonneg_left (p (K_off k)) (c0 k (mem_range.1 hk))]
  --> ⊢ … ≤ rexp (-K_al y * K_x (s + m)) * ∑ i ∈ range K_nO, K_co y i * (rexp (-2 * e) * K_p0 (m + K_off i))
  simp only [mul_left_comm (K_co ..), ← mul_sum]
  --> ⊢ … ≤ rexp (-K_al y * K_x (s + m)) * (rexp (-2 * e) * ∑ i ∈ range K_nO, K_co y i * K_p0 (m + K_off i))
  grw [← c m (by omega), ← cum_le hM hω]
  --> ⊢ … ≤ rexp (-K_al y * K_x (s + m)) * (rexp (-2 * e) * (rexp (↑(K_ty y 0) / 2 * K_x m + (K_al y + 2) * K_h) * ∫ l ~ ω, rexp (↑(K_ty y 1) / 2 * (log l.val + K_x m) - rexp (log l.val + K_x m))))
  ipull [← exp_add]; imono l
  --> l : Act
  --> ⊢ … ≤ rexp (-K_al y * K_x (s + m) + (-2 * e + (↑(K_ty y 0) / 2 * K_x m + (K_al y * K_h + 2 * K_h) + (↑(K_ty y 1) / 2 * log l.val + ↑(K_ty y 1) / 2 * K_x m - rexp (log l.val + K_x m)))))
  have : exp (log l.val + K_x m) ≤ exp (log l.val - log (S b) + K_x (s + m)) := by push_cast [exp_le_exp, K_x]; /-> ⊢ log l.val + (↑m * K_h - 42) ≤ log l.val - log (S b) + ((↑s + ↑m) * K_h - 42) -/ linarith [hs.2]
  grw [exp_le_exp, ← this, hs.2]; push_cast [K_x, K_al]
  --> ⊢ ↑(K_ty y 1) / 2 * log l.val - (↑(K_ty y 0) + ↑(K_ty y 1)) / 2 * (↑s * K_h - e) - rexp (log l.val + (↑m * K_h - 42)) ≤ -((↑(K_ty y 0) + ↑(K_ty y 1)) / 2) * ((↑s + ↑m) * K_h - 42) + (-2 * e + (↑(K_ty y 0) / 2 * (↑m * K_h - 42) + ((↑(K_ty y 0) + ↑(K_ty y 1)) / 2 * K_h + 2 * K_h) + (↑(K_ty y 1) / 2 * log l.val + ↑(K_ty y 1) / 2 * (↑m * K_h - 42) - rexp (log l.val + (↑m * K_h - 42)))))
  linear_combination (((K_ty y 0 : ℝ) + K_ty y 1) / 2 + 2) * e1

def Jf (c a : ℕ) (u : ℝ) (l : Act) (b : Survey) : ℝ := (Y b / √(S b)) ^ c * √(l.val / S b) ^ a * exp (-(l.val / S b * u))

theorem J_le (h : Facts) (hω : NearActs ω) (hν : Good ν) (hy : y < K_nT) (hn : n < K_N ∧ 11 * K_M ≤ 10 * n) {u} (hu : exp (K_x n) ≤ u) :
    ∫ l ~ ω, ∫ b ~ ν, Jf (K_ty y 0) (K_ty y 1) u l b ≤ K_J y n := by
  obtain ⟨c, c0, -⟩ := (facts_K_NLap h).2.1 y hy
  --> c : K_ty y 0 < 3;  c0 : ∀ k < K_nO, 0 ≤ K_co y k
  have p (n) : ∫ b ~ ν, K_psi (K_z n) (S b) * Y b ^ K_ty y 0 ≤ K_p1 (K_ty y 0) n := by
    generalize K_ty y 0 = i at *
    --> i : ℕ;  c : i < 3  ⊢ ∫ b ~ ν, K_psi (K_z n) (S b) * Y b ^ i ≤ K_p1 i n
    have := hν.weight_le h ((Gx.Cone.ratl (k := 2) 2 (.replicate 5 (1, K_z n)) (by simp; cont) (by simp [Gx.up, Gx.down]) (by simp)).const_mul
      (c := K_z n ^ 3) (by cont)) (i + i / 2) (by omega)
    --> this : ∫ Φ ~ ν, K_z n ^ 3 * (S Φ ^ 2 / (List.map (fun q => q.1 * S Φ + q.2) (List.replicate 5 (1, K_z n))).prod) * Gx.weight (i + i / 2) Φ ≤ Gx.qd (G_w 0 2 (i + i / 2)) fun s => K_z n ^ 3 * (s ^ 2 / (List.map (fun q => q.1 * s + q.2) (List.replicate 5 (1, K_z n))).prod)
    simp only [List.map_replicate, List.prod_replicate, one_mul] at this
    --> this : ∫ Φ ~ ν, K_z n ^ 3 * (S Φ ^ 2 / (S Φ + K_z n) ^ 5) * Gx.weight (i + i / 2) Φ ≤ Gx.qd (G_w 0 2 (i + i / 2)) fun s => K_z n ^ 3 * (s ^ 2 / (s + K_z n) ^ 5)
    refine (this.trans_eq' ?_).trans_eq (by rw [K_p1, mul_sum]; unfold K_pw K_iv; /-> ⊢ (Gx.qd (G_w 0 2 (i + i / 2)) fun s => K_z n ^ 3 * (s ^ 2 / (s + K_z n) ^ 5)) = ∑ i_1 ∈ range 33, K_z n ^ 3 * (G_w 0 2 (i + i / 2) i_1 * G_S i_1 ^ 2 * (1 / (G_S i_1 + K_z n) ^ 5)) -/ exact sum_congr rfl fun _ _ ↦ by ring)
    --> ⊢ ∫ Φ ~ ν, K_z n ^ 3 * (S Φ ^ 2 / (S Φ + K_z n) ^ 5) * Gx.weight (i + i / 2) Φ = …
    icongr b; /-> b : Survey  ⊢ K_z n ^ 3 * (S b ^ 2 / (S b + K_z n) ^ 5) * Gx.weight (i + i / 2) b = K_psi (K_z n) (S b) * Y b ^ i -/ interval_cases i <;> simp [Gx.weight, K_psi]
  grw [K_J, ← sum_le_sum fun k hk ↦ mul_le_mul_of_nonneg_left (p (n + K_off k)) (c0 k (mem_range.1 hk))]
  --> ⊢ … ≤ rexp (-K_al y * K_x n) * ∑ i ∈ range K_nO, K_co y i * ∫ b ~ ν, K_psi (K_z (n + K_off i)) (S b) * Y b ^ K_ty y 0
  rw [int_swap]; ipull; imono b
  --> b : Survey
  --> ⊢ ∫ x ~ ω, Jf (K_ty y 0) (K_ty y 1) u x b ≤ rexp (-K_al y * K_x n) * ∑ i ∈ range K_nO, K_co y i * (K_psi (K_z (n + K_off i)) (S b) * Y b ^ K_ty y 0)
  simp only [← mul_assoc, ← sum_mul]
  --> ⊢ … ≤ (rexp (-K_al y * K_x n) * ∑ i ∈ range K_nO, K_co y i * K_psi (K_z (n + K_off i)) (S b)) * Y b ^ K_ty y 0
  grw [← maj h hω hy hn]; ipull; imono l
  --> l : Act
  --> ⊢ Jf (K_ty y 0) (K_ty y 1) u l b ≤ rexp (↑(K_ty y 1) / 2 * log l.val - K_al y * log (S b) - rexp (log l.val - log (S b) + K_x n)) * Y b ^ K_ty y 0
  grw [Jf, ← hu, ← log_le_log_iff (by cont) (by cont)]
  --> ⊢ log ((Y b / √(S b)) ^ K_ty y 0 * √(l.val / S b) ^ K_ty y 1 * rexp (-(l.val / S b * rexp (K_x n)))) ≤ log (… * Y b ^ K_ty y 0)
  isimp [log_mul, log_pow, log_div, log_sqrt, log_exp]; isimp [exp_add, exp_sub, exp_log, K_al]; /-> ⊢ ↑(K_ty y 0) * (log (Y b) - log (S b) / 2) + ↑(K_ty y 1) * ((log l.val - log (S b)) / 2) + -(l.val / S b * rexp (K_x n)) ≤ ↑(K_ty y 1) / 2 * log l.val - (↑(K_ty y 0) + ↑(K_ty y 1)) / 2 * log (S b) - l.val / S b * rexp (K_x n) + ↑(K_ty y 0) * log (Y b) -/ linarith

end AP.Kx
end
end

section -- M.Defs
open MeasureTheory Numerics Finset

noncomputable section

namespace AP.Mx

def lap (π : Law Pair) (t t' : ℝ) : ℝ := ∫ p ~ π, Real.exp (-(t * S p.1) - t' * S p.2)

def dl (ν : Law Survey) (π : Law Pair) (i j : ℕ) : ℝ := lap π (M_t i) (M_tp j) - lap (triv ν) (M_t i) (M_tp j)

/-- What M hands to K. -/
def Low (d : ℕ → ℕ → ℝ) : Prop := ∃ k < M_nK, ∑ i ∈ range M_n, ∑ j ∈ range M_np, M_q k i j * (d i j - M_z k i j) ^ 2 ≤ M_r k

end AP.Mx
end
end

section -- K.Tree
/-! Pointwise bounds for one step. -/

open Numerics Finset
open scoped RealInnerProductSpace

noncomputable section

namespace AP.Kx

def mono (z : ℕ → ℝ) (e : ℕ → ℕ) : ℝ := ∏ v ∈ range 18, z v ^ e v

def Rules (z : ℕ → ℝ) : Prop := (∀ v, 0 ≤ z v) ∧
  ∀ r < 19, mono z (K_dig (K_rule r 0)) ≤ K_rc r * (mono z (K_dig (K_rule r 1)) + mono z (K_dig (K_rule r 2)))

theorem Rules.tree {z k} (r : Rules z) (h : Facts) (hk : k < K_nC) :
    ∏ v ∈ range 6, z (12 + v) ^ K_CE k v ≤ ∑ n ∈ range K_nL, K_w k n * ∏ v ∈ range 12, z v ^ K_E k n v := by
  obtain ⟨a, b, c, -⟩ := facts_K_NTree h
  --> a : ∀ k < K_nC, ∀ n < K_nI, K_ru k n < 19 ∧ (∀ i < 2, K_ch k n i < K_nL + K_nI) ∧ ∀ i < 3, ∀ v < 18, K_E k (K_node k n i) v = K_cof k n v + K_dig (K_rule (K_ru k n) i) v
  --> b : ∀ k < K_nC, ∀ n < K_nL + K_nI, 0 ≤ K_w k n ∧ ((if K_nL = n then 1 else 0) + ∑ m ∈ range K_nI, ∑ i ∈ range 2, if K_ch k m i = n then K_w k (K_nL + m) * K_rc (K_ru k m) else 0) ≤ K_w k n
  --> c : ∀ k < K_nC, 0 < K_nI ∧ (∀ v < 12, K_E k K_nL v = 0) ∧ ∀ n < K_nL, ∀ v < 6, K_E k n (12 + v) = 0
  obtain ⟨c0, c1, c2⟩ := c k hk
  --> c0 : 0 < K_nI;  c1 : ∀ v < 12, K_E k K_nL v = 0;  c2 : ∀ n < K_nL, ∀ v < 6, K_E k n (12 + v) = 0
  have z0 := r.1
  --> z0 : ∀ (v : ℕ), 0 ≤ z v
  have e (x) : mono z x = _ := prod_range_add _ 12 6
  --> e : ∀ (x : ℕ → ℕ), mono z x = (∏ x_1 ∈ range 12, z x_1 ^ x x_1) * ∏ x_1 ∈ range 6, z (12 + x_1) ^ x (12 + x_1)
  have A := sum_le_sum fun n hn ↦ mul_le_mul_of_nonneg_right (b k hk n (mem_range.1 hn)).2 (show 0 ≤ mono z (K_E k n) by cont)
  --> A : ∑ i ∈ range (K_nL + K_nI), ((if K_nL = i then 1 else 0) + ∑ m ∈ range K_nI, ∑ i_1 ∈ range 2, if K_ch k m i_1 = i then K_w k (K_nL + m) * K_rc (K_ru k m) else 0) * mono z (K_E k i) ≤ ∑ i ∈ range (K_nL + K_nI), K_w k i * mono z (K_E k i)
  simp only [add_mul, sum_add_distrib, sum_mul, ite_mul, zero_mul, sum_comm (s := range (_ + _)), sum_ite_eq, mem_range] at A
  --> A : ((if K_nL < K_nL + K_nI then 1 * mono z (K_E k K_nL) else 0) + ∑ x ∈ range K_nI, ∑ x_1 ∈ range 2, if K_ch k x x_1 < K_nL + K_nI then K_w k (K_nL + x) * K_rc (K_ru k x) * mono z (K_E k (K_ch k x x_1)) else 0) ≤ …
  rw [sum_range_add, if_pos (by omega)] at A
  --> A : (1 * mono z (K_E k K_nL) + …) ≤ ∑ x ∈ range K_nL, K_w k x * mono z (K_E k x) + ∑ x ∈ range K_nI, K_w k (K_nL + x) * mono z (K_E k (K_nL + x))
  replace A := le_of_add_le_add_right (A.trans (add_le_add le_rfl (sum_le_sum fun n hn ↦ ?_)))
  --> A : 1 * mono z (K_E k K_nL) ≤ ∑ x ∈ range K_nL, K_w k x * mono z (K_E k x)
  · simp only [← mem_range] at c1 c2
    --> c1 : ∀ v ∈ range 12, K_E k K_nL v = 0;  c2 : ∀ n ∈ range K_nL, ∀ v ∈ range 6, K_E k n (12 + v) = 0
    simp +contextual only [e, c1, c2, pow_zero, prod_const_one, mul_one, one_mul] at A; /-> A : ∏ x ∈ range 6, z (12 + x) ^ K_E k K_nL (12 + x) ≤ ∑ x ∈ range K_nL, K_w k x * ∏ x_1 ∈ range 12, z x_1 ^ K_E k x x_1 -/ exact A
  --> n : ℕ;  hn : n ∈ range K_nI
  --> ⊢ K_w k (K_nL + n) * mono z (K_E k (K_nL + n)) ≤ ∑ x ∈ range 2, if K_ch k n x < K_nL + K_nI then K_w k (K_nL + n) * K_rc (K_ru k n) * mono z (K_E k (K_ch k n x)) else 0
  rw [mem_range] at hn
  --> hn : n < K_nI
  obtain ⟨a0, a1, a2⟩ := a k hk n hn
  --> a0 : K_ru k n < 19;  a1 : ∀ i < 2, K_ch k n i < K_nL + K_nI
  --> a2 : ∀ i < 3, ∀ v < 18, K_E k (K_node k n i) v = K_cof k n v + K_dig (K_rule (K_ru k n) i) v
  have m (i) (hi : i < 3) : mono z (K_E k (K_node k n i)) = mono z (K_cof k n) * mono z (K_dig (K_rule (K_ru k n) i)) := by
    exact (prod_congr rfl fun v hv ↦ by rw [a2 i hi v (mem_range.1 hv), pow_add]).trans prod_mul_distrib
  have := (b k hk (K_nL + n) (by omega)).1
  --> this : 0 ≤ K_w k (K_nL + n)
  simp only [Nat.forall_lt_succ_right] at m
  --> m : (((∀ m < 0, mono z (K_E k (K_node k n m)) = mono z (K_cof k n) * mono z (K_dig (K_rule (K_ru k n) m))) ∧ mono z (K_E k (K_node k n 0)) = mono z (K_cof k n) * mono z (K_dig (K_rule (K_ru k n) 0))) ∧ mono z (K_E k (K_node k n 1)) = mono z (K_cof k n) * mono z (K_dig (K_rule (K_ru k n) 1))) ∧ mono z (K_E k (K_node k n 2)) = mono z (K_cof k n) * mono z (K_dig (K_rule (K_ru k n) 2))
  simp [K_node] at m
  --> m : (mono z (K_E k (K_nL + n)) = … ∧ mono z (K_E k (K_ch k n 0)) = …) ∧ mono z (K_E k (K_ch k n 1)) = …
  simp [sum_range_succ, a1, m]
  --> ⊢ K_w k (K_nL + n) * (mono z (K_cof k n) * mono z (K_dig (K_rule (K_ru k n) 0))) ≤ K_w k (K_nL + n) * K_rc (K_ru k n) * (mono z (K_cof k n) * mono z (K_dig (K_rule (K_ru k n) 1))) + K_w k (K_nL + n) * K_rc (K_ru k n) * (mono z (K_cof k n) * mono z (K_dig (K_rule (K_ru k n) 2)))
  linear_combination K_w k (K_nL + n) * mono z (K_cof k n) * r.2 _ a0

structure Side (u s b X v r k w : ℝ) : Prop where
  a : w ≤ v + X * b * s ^ 2 * u
  c : k ≤ r ^ 2 + X * b * s ^ 2 * u * v * r ^ 2 * k
  d : k ≤ 2 * r ^ 2
  e : w * r ≤ 1
  f : u * s ≤ 1
  g : X * s * r ≤ 1
  h : v * r ≤ 1
  i : X * s * r * (v * r) ≤ 1 / 2

theorem Side.rules {d e u U s S b X v V r R k K D E w W : ℝ} (p : Side u s b X v r k w) (q : Side U S b X V R K W) (hb : b ≤ 1)
    (hD : D * K ≤ d * S ^ 2 * (X * S * R) ^ 2 + X * b * S ^ 2 * e * V * K) (hE : E ≤ X * b * S ^ 2 * (e + d * S ^ 2 * U))
    (h0 : ∀ x ∈ [d, e, u, U, s, S, b, X, v, V, r, R, k, K, D, E, w, W], 0 ≤ x) :
    Rules ([d, e, u, U, s, S, b, X, v, V, r, R, k, K, D, E, w, W].getD · 0) := by
  refine ⟨fun i ↦ by generalize (_ :: _) = l at *; by_cases h : i < l.length <;> simp [h, h0], ?_⟩
  --> ⊢ ∀ r_1 < 19, mono (fun x => …) (K_dig (K_rule r_1 0)) ≤ K_rc r_1 * (mono (fun x => [d, e, u, U, s, S, b, X, v, V, r, R, k, K, D, E, w, W].getD x 0) (K_dig (K_rule r_1 1)) + mono (fun x => [d, e, u, U, s, S, b, X, v, V, r, R, k, K, D, E, w, W].getD x 0) (K_dig (K_rule r_1 2)))
  simp only [mono, prod_range_succ, prod_range_zero, List.getD_cons_succ, List.getD_cons_zero]
  intro i hi
  --> i : ℕ;  hi : i < 19  ⊢ (long)
  generalize hx : K_rule i 0 = x, hy : K_rule i 1 = y, hz : K_rule i 2 = z
  --> x y z : ℕ;  hx : K_rule i 0 = x;  hy : K_rule i 1 = y;  hz : K_rule i 2 = z  ⊢ (long)
  cases p; cases q
  --> a✝¹ : w ≤ v + X * b * s ^ 2 * u;  c✝¹ : k ≤ r ^ 2 + X * b * s ^ 2 * u * v * r ^ 2 * k
  --> d✝¹ : k ≤ 2 * r ^ 2;  e✝¹ : w * r ≤ 1;  f✝¹ : u * s ≤ 1;  g✝¹ : X * s * r ≤ 1;  h✝¹ : v * r ≤ 1
  --> i✝¹ : X * s * r * (v * r) ≤ 1 / 2;  a✝ : W ≤ V + X * b * S ^ 2 * U
  --> c✝ : K ≤ R ^ 2 + X * b * S ^ 2 * U * V * R ^ 2 * K;  d✝ : K ≤ 2 * R ^ 2;  e✝ : W * R ≤ 1
  --> f✝ : U * S ≤ 1;  g✝ : X * S * R ≤ 1;  h✝ : V * R ≤ 1;  i✝ : X * S * R * (V * R) ≤ 1 / 2  ⊢ (long)
  interval_cases i <;> simp only [K_rule, Nat.reduceEqDiff, ↓reduceIte] at hx hy hz <;> subst x y z <;>
    simp only [K_dig, K_rc, Nat.reducePow, Nat.reduceDiv, Nat.reduceMod, Nat.reduceLT, ↓reduceIte, pow_zero, mul_one, one_mul] <;> linarith

def rs (x : ℝ) : ℝ := (√x)⁻¹
theorem rs_nonneg (x) : 0 ≤ rs x := by unfold rs; cont
theorem rs_sq {x} (h : 0 ≤ x := by cont) : rs x ^ 2 = x⁻¹ := by rw [rs, inv_pow, Real.sq_sqrt h]
theorem mul_rs_le {x y} (h : y ^ 2 ≤ x) : y * rs x ≤ 1 := div_le_one_of_le₀ (Real.le_sqrt_of_sq_le h) (by cont)

variable (l : Act) (b Φ Ψ R : Survey) {d : ℝ}

theorem Xbs : √(l.val / S b) * (Y b / √(S b)) * rs (S Φ) ^ 2 = √l.val * Y b / (S Φ * S b) := by
  rw [rs_sq, Real.sqrt_div (by cont), div_mul_div_comm, Real.mul_self_sqrt (by cont)]; /-> ⊢ √l.val * Y b / S b * (S Φ)⁻¹ = √l.val * Y b / (S Φ * S b) -/ ring

theorem side (hd : 0 ≤ d) : Side ‖vec Φ‖ (rs (S Φ)) (Y b / √(S b)) √(l.val / S b) ‖vec R‖ (rs (S R + l.val / (S Φ * S b) + d))
    (S (edge l Φ b * R) + d)⁻¹ ‖vec (edge l Φ b * R)‖ := by
  have n (Φ) : ‖vec Φ‖ ^ 2 ≤ S Φ := norm_vec_sq.trans_le (dot_le_left ..)
  have a := S_edge_mul_le l Φ b R
  --> a : S (edge l Φ b * R) ≤ S R + l.val / (S Φ * S b)
  have c : S R + l.val / (S Φ * S b) ≤ S (edge l Φ b * R) + √l.val * Y b * ‖vec Φ‖ * ‖vec R‖ / (S Φ * S b) := by
    grw [← abs_inner_Bop_le, ← le_abs_self, inner_Bop, S_edge_mul', sub_add_cancel]
  have e : l.val / (S Φ * S b) ≤ S (edge l Φ b * R) := by grw [S_edge_mul, ← le_zz_left]
  have f : (√(l.val / S b) * rs (S Φ)) ^ 2 = l.val / (S Φ * S b) := by isimp [mul_pow, rs_sq, Real.sq_sqrt]; /-> ⊢ l.val / S b * (S Φ)⁻¹ = l.val / (S Φ * S b) -/ ring
  have : 0 ≤ l.val / (S Φ * S b) := by cont
  generalize l.val / (S Φ * S b) = r at *
  --> r : ℝ;  a : S (edge l Φ b * R) ≤ S R + r
  --> c : S R + r ≤ S (edge l Φ b * R) + √l.val * Y b * ‖vec Φ‖ * ‖vec R‖ / (S Φ * S b)
  --> e : r ≤ S (edge l Φ b * R);  f : (√(l.val / S b) * rs (S Φ)) ^ 2 = r;  this : 0 ≤ r
  --> ⊢ Side ‖vec Φ‖ (rs (S Φ)) (Y b / √(S b)) √(l.val / S b) ‖vec R‖ (rs (S R + r + d)) (S (edge l Φ b * R) + d)⁻¹ ‖vec (edge l Φ b * R)‖
  have := S_le_mul_right (edge l Φ b) R; have := n R; have := S_pos R
  --> this✝¹ : S R ≤ S (edge l Φ b * R);  this✝ : ‖vec R‖ ^ 2 ≤ S R;  this : 0 < S R
  refine ⟨?_, ?_, ?_, mul_rs_le (by grw [n]; linarith), mul_rs_le (n _), mul_rs_le (by linarith), mul_rs_le (by linarith), ?_⟩
  --> ⊢ ‖vec (edge l Φ b * R)‖ ≤ ‖vec R‖ + √(l.val / S b) * (Y b / √(S b)) * rs (S Φ) ^ 2 * ‖vec Φ‖
  · grw [Xbs, vec_edge_mul, norm_add_le, norm_smul_of_nonneg (by cont), norm_Mop_le, norm_Bop_le]; apply le_of_eq; /-> ⊢ ‖vec R‖ + (S Φ * S b)⁻¹ * (√l.val * Y b * ‖vec Φ‖) = ‖vec R‖ + √l.val * Y b / (S Φ * S b) * ‖vec Φ‖ -/ ring
  --> ⊢ (S (edge l Φ b * R) + d)⁻¹ ≤ rs (S R + r + d) ^ 2 + √(l.val / S b) * (Y b / √(S b)) * rs (S Φ) ^ 2 * ‖vec Φ‖ * ‖vec R‖ * rs (S R + r + d) ^ 2 * (S (edge l Φ b * R) + d)⁻¹
  · rw [Xbs, rs_sq]; field_simp at c ⊢; /-> c : (S R + r) * S Φ * S b ≤ S (edge l Φ b * R) * S Φ * S b + √l.val * Y b * ‖vec Φ‖ * ‖vec R‖  ⊢ S Φ * S b * (S R + r + d) ≤ S Φ * S b * (S (edge l Φ b * R) + d) + √l.val * Y b * ‖vec Φ‖ * ‖vec R‖ -/ linarith
  --> ⊢ (S (edge l Φ b * R) + d)⁻¹ ≤ 2 * rs (S R + r + d) ^ 2
  · rw [rs_sq]; field_simp; /-> ⊢ S R + r + d ≤ (S (edge l Φ b * R) + d) * 2 -/ linarith
  --> ⊢ √(l.val / S b) * rs (S Φ) * rs (S R + r + d) * (‖vec R‖ * rs (S R + r + d)) ≤ 1 / 2
  · rw [mul_mul_mul_comm, ← sq, rs_sq]; field_simp; /-> ⊢ √(l.val / S b) * rs (S Φ) * ‖vec R‖ * 2 ≤ S R + r + d -/ linarith [sq_nonneg (√(l.val / S b) * rs (S Φ) - ‖vec R‖)]

theorem tangent_S (hd : 0 ≤ d) : S Ψ / S Φ * |S (edge l Ψ b * R) - S (edge l Φ b * R)| * (S (edge l Φ b * R) + d)⁻¹ ≤
    |S Ψ - S Φ| * rs (S Φ) ^ 2 * (√(l.val / S b) * rs (S Φ) * rs (S R + l.val / (S Φ * S b) + d)) ^ 2 +
    √l.val * Y b / (S Φ * S b) * ‖vec Ψ - vec Φ‖ * ‖vec R‖ * (S (edge l Φ b * R) + d)⁻¹ := by
  have := S_le_mul_right (edge l Φ b) R
  --> this : S R ≤ S (edge l Φ b * R)
  have e : S (edge l Ψ b * R) - S (edge l Φ b * R) =
      ((S Φ - S Ψ) * (S (edge l Φ b * R) - S R) - ⟪vec R, Bop l b (vec Ψ - vec Φ)⟫ / S b) / S Ψ := by
    simp only [map_sub, inner_sub_right, inner_Bop, S_edge_mul']; field_simp; /-> ⊢ (S R * S Ψ * S b + l.val - BB l Ψ b R) * S Φ - S Ψ * (S R * S b * S Φ + l.val - BB l Φ b R) = (S Φ - S Ψ) * (S R * S b * S Φ + l.val - BB l Φ b R - S R * S b * S Φ) - S Φ * (BB l Ψ b R - BB l Φ b R) -/ ring
  have f : 1 - (S R + d) / (S (edge l Φ b * R) + d) ≤ (√(l.val / S b) * rs (S Φ) * rs (S R + l.val / (S Φ * S b) + d)) ^ 2 := by
    grw [S_edge_mul_le]; isimp [mul_pow, rs_sq, Real.sq_sqrt]; field_simp; /-> ⊢ S R * S Φ * S b + l.val + d * S Φ * S b - (S R + d) * S Φ * S b ≤ l.val -/ linarith
  grw [← f, e, abs_div, abs_sub, abs_div, abs_inner_Bop_le, abs_mul, abs_sub_comm]
  --> ⊢ S Ψ / S Φ * ((|S Ψ - S Φ| * |S (edge l Φ b * R) - S R| + √l.val * Y b * ‖vec Ψ - vec Φ‖ * ‖vec R‖ / |S b|) / |S Ψ|) * (S (edge l Φ b * R) + d)⁻¹ ≤ |S Ψ - S Φ| * rs (S Φ) ^ 2 * (1 - (S R + d) / (S (edge l Φ b * R) + d)) + …
  isimp [abs_of_nonneg, rs_sq]; field_simp; /-> ⊢ |S Ψ - S Φ| * (S (edge l Φ b * R) - S R) * S b + … ≤ |S Ψ - S Φ| * S b * (S (edge l Φ b * R) + d - (S R + d)) + √l.val * Y b * ‖vec Ψ - vec Φ‖ * ‖vec R‖ -/ linarith

theorem tangent_vec : S Ψ / S Φ * ‖vec (edge l Ψ b * R) - vec (edge l Φ b * R)‖ ≤
    √l.val * Y b / (S Φ * S b) * (‖vec Ψ - vec Φ‖ + |S Ψ - S Φ| * rs (S Φ) ^ 2 * ‖vec Φ‖) := by
  have e : vec (edge l Ψ b * R) - vec (edge l Φ b * R) =
      (S Ψ * S b)⁻¹ • Mop R (Bop l b (vec Ψ - vec Φ - ((S Ψ - S Φ) / S Φ) • vec Φ)) := by
    simp only [vec_edge_mul, map_sub, map_smul]; /-> ⊢ vec R + (S Ψ * S b)⁻¹ • (Mop R) ((Bop l b) (vec Ψ)) - (vec R + (S Φ * S b)⁻¹ • (Mop R) ((Bop l b) (vec Φ))) = (S Ψ * S b)⁻¹ • ((Mop R) ((Bop l b) (vec Ψ)) - (Mop R) ((Bop l b) (vec Φ)) - ((S Ψ - S Φ) / S Φ) • (Mop R) ((Bop l b) (vec Φ))) -/ match_scalars <;> field_simp <;> ring
  grw [e, norm_smul_of_nonneg (by cont), norm_Mop_le, norm_Bop_le, norm_sub_le, norm_smul, Real.norm_eq_abs, abs_div, abs_of_pos (S_pos _), rs_sq]
  --> ⊢ S Ψ / S Φ * ((S Ψ * S b)⁻¹ * (√l.val * Y b * (‖vec Ψ - vec Φ‖ + |S Ψ - S Φ| / S Φ * ‖vec Φ‖))) ≤ √l.val * Y b / (S Φ * S b) * (‖vec Ψ - vec Φ‖ + |S Ψ - S Φ| * (S Φ)⁻¹ * ‖vec Φ‖)
  field_simp; /-> ⊢ S Φ * ‖vec Ψ - vec Φ‖ + |S Ψ - S Φ| * ‖vec Φ‖ ≤ S Φ * ‖vec Ψ - vec Φ‖ + |S Ψ - S Φ| * ‖vec Φ‖ -/ rfl

end AP.Kx
end
end

section -- K.Rest
/-! Integration over the rest of the vertex. -/

open MeasureTheory Numerics Finset
open Real hiding pi

noncomputable section

namespace AP.Kx

theorem rs_pow_le (h : Facts) {s m : ℕ} {T} (hs : s < 2) (hm : m < K_nM) (h1 : 1 ≤ T) (h2 : T ≤ 1200000) :
    rs T ^ m ≤ ∑ i ∈ range (K_n s), K_ex s m i * exp (-(K_t s i * T)) := by
  obtain ⟨a, b⟩ := (facts_K_NRest h).1 s hs m hm
  --> a : ∀ i < K_n s, 0 ≤ K_ex s m i ∧ 0 ≤ K_t s i
  --> b : ∀ n < 42001, rexp (-(↑m / 2 * (↑n / 3000))) ≤ ∑ i ∈ range (K_n s), K_ex s m i * K_et s n i
  have := log_nonneg h1
  --> this : 0 ≤ log T
  refine le_trans ?_ ((b ⌊3000 * log T⌋₊ (Nat.lt_succ_of_le (Nat.floor_le_of_le ?_))).trans (sum_le_sum fun i hi ↦ ?_))
  --> ⊢ rs T ^ m ≤ rexp (-(↑m / 2 * (↑⌊3000 * log T⌋₊ / 3000)))
  · grw [Nat.floor_le (by cont), ← log_le_iff_le_exp (by cont), log_pow, rs, log_inv, log_sqrt (by cont)]; /-> ⊢ ↑m * -(log T / 2) ≤ -(↑m / 2 * (3000 * log T / 3000)) -/ linarith
  --> ⊢ 3000 * log T ≤ ↑42000
  · have : 1200000 ≤ exp 1 ^ 14 := by grw [← exp_one_gt_d9]; /-> ⊢ 1200000 ≤ 2.7182818283 ^ 14 -/ norm_num
    grw [h2, this, log_pow]; /-> ⊢ 3000 * (↑14 * log (rexp 1)) ≤ ↑42000 -/ norm_num
  --> i : ℕ;  hi : i ∈ range (K_n s)
  --> ⊢ K_ex s m i * K_et s ⌊3000 * log T⌋₊ i ≤ K_ex s m i * rexp (-(K_t s i * T))
  · obtain ⟨_, _⟩ := a i (mem_range.1 hi)
    --> left✝ : 0 ≤ K_ex s m i;  right✝ : 0 ≤ K_t s i
    grw [K_et, if_pos (mem_range.1 hi), K_T, ← Nat.lt_floor_add_one, mul_div_cancel_left₀ _ (by cont), exp_log (by cont)]

def ee (i j : ℕ) (R : Pair) : ℝ := exp (-(M_t i * S R.1)) * exp (-(M_tp j * S R.2))

theorem exp_mul_dot_le {t} (ht : 0 < t) (Φ) : exp (-(t * S Φ)) * (dot Φ Φ - 1) ≤ exp (-t) * (hinge Φ (1 + exp (-1) / t) - 1) := by
  suffices ∫ a ~ Φ.law, exp (-(t * S Φ)) * (hinge Φ a.val - 1) ≤ ∫ a ~ Φ.law, exp (-t) * (min a.val (1 + exp (-1) / t) - 1) by
    --> this : ∫ a ~ Φ.law, rexp (-(t * S Φ)) * (hinge Φ a.val - 1) ≤ ∫ a ~ Φ.law, rexp (-t) * (min a.val (1 + rexp (-1) / t) - 1)
    isplit at this; /-> this : rexp (-(t * S Φ)) * ((∫ x ~ Φ.law, hinge Φ x.val) - 1) ≤ rexp (-t) * ((∫ x ~ Φ.law, min x.val (1 + rexp (-1) / t)) - 1) -/ exact this
  imono a
  --> a : Act  ⊢ rexp (-(t * S Φ)) * (hinge Φ a.val - 1) ≤ rexp (-t) * (min a.val (1 + rexp (-1) / t) - 1)
  obtain e | e := min_choice a.val (1 + exp (-1) / t) <;> rw [e]
  --> e : min a.val (1 + rexp (-1) / t) = a.val
  --> ⊢ rexp (-(t * S Φ)) * (hinge Φ a.val - 1) ≤ rexp (-t) * (a.val - 1)
  · have := sub_nonneg.2 a.2
    --> this : 0 ≤ a.val - 1
    grw [hinge_le, ← one_le_S, mul_one]
  --> e : min a.val (1 + rexp (-1) / t) = 1 + rexp (-1) / t
  --> ⊢ rexp (-(t * S Φ)) * (hinge Φ a.val - 1) ≤ rexp (-t) * (1 + rexp (-1) / t - 1)
  · grw [hinge_le_S, ← mul_exp_neg_le_exp_neg_one (t * S Φ - t), neg_sub, exp_sub, exp_neg, exp_neg]; field_simp; /-> ⊢ (S Φ - 1) * rexp t ≤ rexp (t * S Φ) + (S Φ - 1) * rexp t - rexp (t * S Φ) -/ linarith

variable {ν : Law Survey} {σ : Law Pair} {a b i j : ℕ}

theorem moment_le (h : Facts) (hν : Good ν) (m : Mart ν σ) (hi : i < M_n) (hj : j < M_np) (ab : a + b ≤ 2) :
    ∫ R ~ krho ν σ, ee i j R * (‖vec R.1‖ ^ a * ‖vec R.2‖ ^ b) ≤ K_mo a b i j (Mx.dl ν σ i j) := by
  have ht := (facts_M_Hand h).1 i hi; have ht' := (facts_M_Hand h).2.1 j hj
  --> ht : 0 < M_t i;  ht' : 0 < M_tp j
  have w (k) {t} (ht : 0 < t) (hk : k < 7) : _ ≤ K_lap k t := hν.weight_le h (.exp ht.le) k (by omega)
  --> w : ∀ (k : ℕ) {t : ℝ}, 0 < t → k < 7 → ∫ Φ ~ ν, rexp (-(t * S Φ)) * Gx.weight k Φ ≤ K_lap k t
  have e (Φ) : ee i j (Φ, Φ) = exp (-((M_t i + M_tp j) * S Φ)) := by rw [ee, ← exp_add]; /-> ⊢ rexp (-(M_t i * S (Φ, Φ).1) + -(M_tp j * S (Φ, Φ).2)) = rexp (-((M_t i + M_tp j) * S Φ)) -/ ring_nf
  have A : ∫ R ~ krho ν σ, ee i j R ≤ K_A 0 i j + Mx.dl ν σ i j / 10 := by
    have l (σ) : Mx.lap σ (M_t i) (M_tp j) = ∫ R ~ σ, ee i j R := int_congr fun _ ↦ exp_add ..
    grw [K_A, if_pos rfl, ← w 0 (by cont) (by omega)]; ipush [krho, Mx.dl, l, e, Gx.weight, mul_one]; push_cast; /-> ⊢ (0.911 * ∫ Φ ~ ν, rexp (-((M_t i + M_tp j) * S Φ))) + 0.1 * ∫ R ~ σ, ee i j R ≤ (1.011 * ∫ Φ ~ ν, rexp (-((M_t i + M_tp j) * S Φ))) + ((∫ R ~ σ, ee i j R) - ∫ Φ ~ ν, rexp (-((M_t i + M_tp j) * S Φ))) / 10 -/ linarith
  have B : ∫ R ~ krho ν σ, ee i j R * (dot R.1 R.1 - 1) ≤ K_A 1 i j := by
    ipush [krho, e, K_A]; push_cast; gcongr
    --> ⊢ ∫ Φ ~ ν, rexp (-((M_t i + M_tp j) * S Φ)) * (dot Φ Φ - 1) ≤ K_lap 2 (M_t i + M_tp j)
    · exact w 2 (by cont) (by omega)
    --> ⊢ ∫ R ~ σ, ee i j R * (dot R.1 R.1 - 1) ≤ rexp (-M_tp j) * K_lap 2 (M_t i)
    grw [← w 2 ht (by omega)]; simp only [Gx.weight]; rw [← m.fst _]; ipull; imono R
    --> R : Pair
    --> ⊢ ee i j R * (dot R.1 R.1 - 1) ≤ rexp (-M_tp j) * (rexp (-(M_t i * S R.1)) * (dot R.1 R.1 - 1))
    have := sub_nonneg.2 (one_le_dot R.1 R.1)
    --> this : 0 ≤ dot R.1 R.1 - 1
    grw [ee, ← one_le_S R.2, mul_one]; /-> ⊢ rexp (-(M_t i * S R.1)) * rexp (-M_tp j) * (dot R.1 R.1 - 1) ≤ … -/ linarith
  have C : ∫ R ~ krho ν σ, ee i j R * (dot R.2 R.2 - 1) ≤ K_A 2 i j := by
    ipush [krho, e, K_A]; push_cast; gcongr
    --> ⊢ ∫ Φ ~ ν, rexp (-((M_t i + M_tp j) * S Φ)) * (dot Φ Φ - 1) ≤ K_lap 2 (M_t i + M_tp j)
    · exact w 2 (by cont) (by omega)
    --> ⊢ ∫ R ~ σ, ee i j R * (dot R.2 R.2 - 1) ≤ rexp (-M_tp j) * K_hin (M_t i) (1 + rexp (-1) / M_tp j)
    grw [← show _ ≤ K_hin _ _ from sub_le_iff_le_add.1 (le_of_abs_le ((hν.cone h (.exp ht.le)).hinge (1 + exp (-1) / M_tp j) (by cont)))]
    --> ⊢ … ≤ rexp (-M_tp j) * ∫ Φ ~ ν, rexp (-(M_t i * S Φ)) * (hinge Φ (1 + rexp (-1) / M_tp j) - 1)
    have := m.eq_bm fun Φ a ↦ exp (-(M_t i * S Φ)) * (min a.val (1 + exp (-1) / M_tp j) - 1)
    --> this : ∫ p ~ σ, ∫ a ~ p.2.law, rexp (-(M_t i * S p.1)) * (min a.val (1 + rexp (-1) / M_tp j) - 1) = ∫ Φ ~ ν, ∫ a ~ Φ.law, rexp (-(M_t i * S Φ)) * (min a.val (1 + rexp (-1) / M_tp j) - 1)
    simp only [int_const_mul, fun Φ c ↦ show ∫ a ~ Φ.law, min a.val c - 1 = hinge Φ c - 1 by isplit; rfl] at this
    --> this : ∫ p ~ σ, rexp (-(M_t i * S p.1)) * (hinge p.2 (1 + rexp (-1) / M_tp j) - 1) = ∫ Φ ~ ν, rexp (-(M_t i * S Φ)) * (hinge Φ (1 + rexp (-1) / M_tp j) - 1)
    rw [← this]; ipull; imono R
    --> R : Pair
    --> ⊢ ee i j R * (dot R.2 R.2 - 1) ≤ rexp (-M_tp j) * (rexp (-(M_t i * S R.1)) * (hinge R.2 (1 + rexp (-1) / M_tp j) - 1))
    grw [ee, mul_assoc, exp_mul_dot_le ht']; /-> ⊢ rexp (-(M_t i * S R.1)) * (rexp (-M_tp j) * …) ≤ rexp (-M_tp j) * (rexp (-(M_t i * S R.1)) * (hinge R.2 (1 + rexp (-1) / M_tp j) - 1)) -/ linarith
  have := (facts_K_NRest h).2.1 a (by omega) b (by omega) i hi j hj
  --> this : 0 < K_th a b i j
  have : (0 : ℝ) ≤ 2 - a - b := by rify at ab; /-> ab : ↑a + ↑b ≤ 2 -/ linarith
  simp only [K_mo]; generalize K_th a b i j = t at *
  --> t : ℝ;  this : 0 < t
  --> ⊢ … ≤ t ^ (a + b) / (2 * t ^ 2) * ((↑a + ↑b + (2 - ↑a - ↑b) * t ^ 2) * (K_A 0 i j + Mx.dl ν σ i j / 10) + ↑a * K_A 1 i j + ↑b * K_A 2 i j)
  grw [← A, ← B, ← C]; ipull; imono R
  --> R : Pair
  --> ⊢ … ≤ t ^ (a + b) / (2 * t ^ 2) * (↑a * ee i j R) + t ^ (a + b) / (2 * t ^ 2) * (↑b * ee i j R) + t ^ (a + b) / (2 * t ^ 2) * ((2 - ↑a - ↑b) * t ^ 2 * ee i j R) + t ^ (a + b) / (2 * t ^ 2) * (↑a * (ee i j R * (dot R.1 R.1 - 1))) + t ^ (a + b) / (2 * t ^ 2) * (↑b * (ee i j R * (dot R.2 R.2 - 1)))
  have k (x y : ℝ) : x ^ a * y ^ b ≤ (2 - a - b + a * x ^ 2 + b * y ^ 2) / 2 := by
    have : a ≤ 2 := by omega
    have : b ≤ 2 - a := by omega
    interval_cases a <;> interval_cases b <;> push_cast <;> linarith only [sq_nonneg (x - y), sq_nonneg (x - 1), sq_nonneg (y - 1)]
  have := k (‖vec R.1‖ / t) (‖vec R.2‖ / t)
  --> this : (‖vec R.1‖ / t) ^ a * (‖vec R.2‖ / t) ^ b ≤ (2 - ↑a - ↑b + ↑a * (‖vec R.1‖ / t) ^ 2 + ↑b * (‖vec R.2‖ / t) ^ 2) / 2
  isimp [div_pow, div_mul_div_comm, ← pow_add, div_le_iff₀, norm_vec_sq] at this
  --> this : ‖vec R.1‖ ^ a * ‖vec R.2‖ ^ b ≤ (2 - ↑a - ↑b + ↑a * (dot R.1 R.1 / t ^ 2) + ↑b * (dot R.2 R.2 / t ^ 2)) / 2 * t ^ (a + b)
  grw [this]; apply le_of_eq; field_simp; /-> ⊢ (2 - ↑a - ↑b) * t ^ 2 + ↑a * dot R.1 R.1 + ↑b * dot R.2 R.2 = ↑a + ↑b + (2 - ↑a - ↑b) * t ^ 2 + ↑a * (dot R.1 R.1 - 1) + ↑b * (dot R.2 R.2 - 1) -/ ring

end AP.Kx
end
end

section -- K.Row
/-! The row inequality. -/

open MeasureTheory Numerics Finset
open Real hiding pi

noncomputable section

namespace AP.Kx

theorem le_sum (h : Facts) {c e g a b} (hc : c < 2) (he : e < M_nK) (hg : g < K_nG) (ha : a < K_nS 0 + 1) (hb : b < K_nS 1 + 1) :
    ∑ i ∈ range M_n, ∑ j ∈ range M_np, K_CC c e g i j * K_J (K_gy g) (K_ix a b i j) ^ (c + 1) ≤ K_sum c e g a b := by
  obtain ⟨-, -, -, ty, ix, ⟨C, J, X⟩, -⟩ := facts_K_NRow h
  --> ty : ∀ g < K_nG, K_gy g < K_nT ∧ K_GE g 6 = K_ty (K_gy g) 0 ∧ K_GE g 7 = K_ty (K_gy g) 1
  --> ix : ∀ a < K_nS 0 + 1, ∀ b < K_nS 1 + 1, ∀ i < M_n, ∀ j < M_np, K_z (K_ix a b i j) * K_e6 ≤ M_t i * K_sg 0 a + M_tp j * K_sg 1 b ∧ K_ix a b i j < K_N ∧ 11 * K_M ≤ 10 * K_ix a b i j
  --> C : ∀ e < M_nK, ∀ i < M_n, ∀ j < M_np, 0 < M_q e i j ∧ ∀ c < 2, ∀ g < K_nG, K_CC c e g i j ≤ K_rho (K_LC (704 * (2 * (g * M_nK + e) + c) + (32 * j + i)))
  --> J : ∀ y < K_nT, ∀ n < K_N, 0 ≤ K_J y n ∧ K_J y n ≤ K_rho (K_LJ (K_N * y + n))
  --> X : ∀ n < 150000, rexp (↑n / 4096) ≤ ↑(K_X n)
  have Y (n : ℕ) : exp (n / 4096) ≤ (if n < 150000 then K_X n else K_Y n : ℕ) := by
    unfold K_Y; split; /-> h✝ : n < 150000  ⊢ rexp (↑n / 4096) ≤ ↑(K_X n) -/ exact X n ‹_›
    --> h✝ : ¬n < 150000  ⊢ rexp (↑n / 4096) ≤ ↑(3 ^ (n / 4096 + 1))
    push_cast; grw [← exp_one_lt_three, ← exp_nat_mul, exp_le_exp, div_le_iff₀ (by simp), mul_comm]
    --> ⊢ ↑n ≤ 4096 * (↑(n / 4096 + 1) * 1)
    simpa only [mul_one, Nat.cast_mul, Nat.cast_add_one (n / _), Nat.cast_ofNat] using Nat.mono_cast (α := ℝ) (n.lt_mul_div_succ (b := 4096) (by simp)).le
  simp only [K_sum, sum_range_one, Nat.cast_sum, mul_sum]; gcongr 2 with i hi j hj; rw [mem_range] at *
  --> i : ℕ;  hi : i < M_n;  j : ℕ;  hj : j < M_np  ⊢ (long)
  obtain ⟨p, q⟩ := J _ (ty g hg).1 _ (ix a ha b hb i hi j hj).2.1
  --> p : 0 ≤ K_J (K_gy g) (K_ix a b i j)
  --> q : K_J (K_gy g) (K_ix a b i j) ≤ K_rho (K_LJ (K_N * K_gy g + K_ix a b i j))  ⊢ (long)
  have s (m n : ℕ) : (m - n : ℝ) ≤ (m - n : ℕ) := sub_le_iff_le_add.2 (mod_cast le_tsub_add)
  grw [(C e he i hi j hj).2 c hc g hg, K_rho, q, ← Y, ← s]; push_cast [K_rho, K_L, K_ix, ← exp_nat_mul, ← exp_add]; ring_nf; rfl

variable {ω : Law Act} {ν : Law Survey} {σ : Law Pair} (h : Facts) (p : Pair) (Ψ : Survey)

def inm (e : ℕ → ℕ) : ℝ := |S Ψ - S p.2| ^ e 0 * ‖vec Ψ - vec p.2‖ ^ e 1 * ‖vec p.1‖ ^ e 2 * ‖vec p.2‖ ^ e 3

def prof (k : ℕ) : ℝ :=
  ∑ d ∈ range K_nD, (S p.1 + K_d d)⁻¹ ^ K_CE k 0 * ∑ e ∈ range K_nD, K_c k d e * (S p.2 + K_d e)⁻¹ ^ K_CE k 1

def W : ℝ := ∑ k ∈ range K_nC, inm p Ψ (fun v ↦ K_CE k (v + 2)) * prof p k

def ing (e : ℕ → ℕ) : ℝ := inm p Ψ e * rs (S p.1) ^ e 4 * rs (S p.2) ^ e 5

def Jg (e : ℕ → ℕ) (i j : ℕ) := Jf (e 6) (e 7) (M_t i / S p.1 + M_tp j / S p.2)

theorem inm_nonneg (e) : 0 ≤ inm p Ψ e := by unfold inm; /-> ⊢ 0 ≤ |S Ψ - S p.2| ^ e 0 * ‖vec Ψ - vec p.2‖ ^ e 1 * ‖vec p.1‖ ^ e 2 * ‖vec p.2‖ ^ e 3 -/ positivity
theorem ing_nonneg (e) : 0 ≤ ing p Ψ e := by unfold ing; /-> ⊢ 0 ≤ inm p Ψ e * rs (S p.1) ^ e 4 * rs (S p.2) ^ e 5 -/ cont

include h

theorem W_cont : Continuous fun x : Pair × Survey ↦ W x.1 x.2 := by
  have D := (facts_K_NRow h).2.1; simp only [← mem_range] at D; /-> D : ∀ d ∈ range K_nD, 0 ≤ K_d d ∧ K_d d ≤ 700000 -/ cont

theorem basis_le (l b) (R : Pair) {k d e} (hk : k < K_nC) (hd : 0 ≤ d ∧ d ≤ 700000) (he : 0 ≤ e ∧ e ≤ 700000) :
    (S Ψ / S p.2) ^ 2 * inm (edge₂ l p (b, b) * R) (edge l Ψ b * R.2) (fun v ↦ K_CE k (v + 2)) *
      (S (edge l p.1 b * R.1) + d)⁻¹ ^ K_CE k 0 * (S (edge l p.2 b * R.2) + e)⁻¹ ^ K_CE k 1 ≤
    ∑ n ∈ range K_nL, ∑ i ∈ range M_n, ∑ j ∈ range M_np, ing p Ψ (K_GE (K_g k n)) * Jg p (K_GE (K_g k n)) i j l b *
      (K_w k n * K_ex 0 (K_E k n 10) i * K_ex 1 (K_E k n 11) j * exp (-(M_t i * d)) * exp (-(M_tp j * e)) *
      (ee i j R * (‖vec R.1‖ ^ K_E k n 8 * ‖vec R.2‖ ^ K_E k n 9))) := by
  obtain ⟨-, w, -, g, -, two, -⟩ := facts_K_NTree h
  --> w : ∀ k < K_nC, ∀ n < K_nL + K_nI, 0 ≤ K_w k n ∧ ((if K_nL = n then 1 else 0) + ∑ m ∈ range K_nI, ∑ i ∈ range 2, if K_ch k m i = n then K_w k (K_nL + m) * K_rc (K_ru k m) else 0) ≤ K_w k n
  --> g : ∀ k < K_nC, ∀ n < K_nL, K_g k n < K_nG ∧ ∀ v < 8, K_E k n v = K_GE (K_g k n) v
  --> two : ∀ k < K_nC, K_CE k 2 + K_CE k 3 = 2
  have a := tangent_S l b p.2 Ψ R.2 he.1; have c := tangent_vec l b p.2 Ψ R.2; rw [← Xbs] at a c
  --> a : S Ψ / S p.2 * |S (edge l Ψ b * R.2) - S (edge l p.2 b * R.2)| * (S (edge l p.2 b * R.2) + e)⁻¹ ≤ |S Ψ - S p.2| * rs (S p.2) ^ 2 * (√(l.val / S b) * rs (S p.2) * rs (S R.2 + l.val / (S p.2 * S b) + e)) ^ 2 + √(l.val / S b) * (Y b / √(S b)) * rs (S p.2) ^ 2 * ‖vec Ψ - vec p.2‖ * ‖vec R.2‖ * (S (edge l p.2 b * R.2) + e)⁻¹
  --> c : S Ψ / S p.2 * ‖vec (edge l Ψ b * R.2) - vec (edge l p.2 b * R.2)‖ ≤ √(l.val / S b) * (Y b / √(S b)) * rs (S p.2) ^ 2 * (‖vec Ψ - vec p.2‖ + |S Ψ - S p.2| * rs (S p.2) ^ 2 * ‖vec p.2‖)
  have := ((side l b p.1 R.1 hd.1).rules (side l b p.2 R.2 he.1) (div_le_one_of_le₀ (Y_le_sqrt b) (by cont)) a c
    (by simp only [List.forall_mem_singleton, List.forall_mem_cons (l := _ :: _)]; cont)).tree h hk
  simp only [prod_range_succ, prod_range_zero, List.getD_cons_succ, List.getD_cons_zero] at this
  refine (this.trans_eq' ?_).trans (sum_le_sum fun n hn ↦ ?_)
  · rw [← congrArg ((S Ψ / S p.2) ^ ·) (two k hk)]; simp only [inm, edge₂, Prod.mul_def]; generalize S Ψ / S p.2 = w; /-> w : ℝ  ⊢ (long) -/ ring
  --> n : ℕ;  hn : n ∈ range K_nL
  --> ⊢ K_w k n * (1 * |S Ψ - S p.2| ^ K_E k n 0 * ‖vec Ψ - vec p.2‖ ^ K_E k n 1 * ‖vec p.1‖ ^ K_E k n 2 * ‖vec p.2‖ ^ K_E k n 3 * rs (S p.1) ^ K_E k n 4 * rs (S p.2) ^ K_E k n 5 * (Y b / √(S b)) ^ K_E k n 6 * √(l.val / S b) ^ K_E k n 7 * ‖vec R.1‖ ^ K_E k n 8 * ‖vec R.2‖ ^ K_E k n 9 * rs (S R.1 + l.val / (S p.1 * S b) + d) ^ K_E k n 10 * rs (S R.2 + l.val / (S p.2 * S b) + e) ^ K_E k n 11) ≤ …
  rw [mem_range] at hn
  --> hn : n < K_nL
  obtain ⟨-, m, m', -⟩ := (facts_K_NRow h).2.2.1 k hk n hn
  --> m : K_E k n 10 < K_nM;  m' : K_E k n 11 < K_nM
  have T (R Φ) {d : ℝ} (h : d ≤ 700000) : S R + l.val / (S Φ * S b) + d ≤ 1200000 := by
    grw [S_le R, div_le_self (by cont) (by cont), l.3, h]; /-> ⊢ 250000 + 250000 + 700000 ≤ 1200000 -/ norm_num
  have := (w k hk n (by omega)).1
  --> this : 0 ≤ K_w k n
  grw [rs_pow_le h two_pos m (by cont) (T _ _ hd.2), mul_right_comm, rs_pow_le h one_lt_two m' (by cont) (T _ _ he.2)]
  swap; /-> ⊢ 0 ≤ ∑ i ∈ range (K_n 0), K_ex 0 (K_E k n 10) i * rexp (-(K_t 0 i * (S R.1 + l.val / (S p.1 * S b) + d))) -/ · have := ((facts_K_NRest h).1 0 two_pos _ m).1; simp only [← mem_range] at this; /-> this : ∀ i ∈ range (K_n 0), 0 ≤ K_ex 0 (K_E k n 10) i ∧ 0 ≤ K_t 0 i -/ cont
  --> ⊢ K_w k n * ((… * ∑ i ∈ range (K_n 1), K_ex 1 (K_E k n 11) i * rexp (-(K_t 1 i * (S R.2 + l.val / (S p.2 * S b) + e)))) * ∑ i ∈ range (K_n 0), K_ex 0 (K_E k n 10) i * rexp (-(K_t 0 i * (S R.1 + l.val / (S p.1 * S b) + d)))) ≤ …
  simp (disch := omega) only [g k hk n hn, mul_sum, sum_mul, K_n, K_t, ↓reduceIte, one_ne_zero, ing, inm, Jg, Jf, ee, mul_add, neg_add, exp_add]
  gcongr ∑ i ∈ _, ∑ j ∈ _, ?_; ring_nf; /-> i : ℕ;  a✝¹ : i ∈ range M_n;  j : ℕ;  a✝ : j ∈ range M_np  ⊢ (long) -/ rfl

theorem rest_le (hν : Good ν) (m : Mart ν σ) (l b) : ∫ R ~ krho ν σ, (S Ψ / S p.2) ^ 2 * W (edge₂ l p (b, b) * R) (edge l Ψ b * R.2) ≤
    ∑ g ∈ range K_nG, ing p Ψ (K_GE g) * ∑ i ∈ range M_n, ∑ j ∈ range M_np, Jg p (K_GE g) i j l b * K_C g i j (Mx.dl ν σ i j) := by
  trans ∫ R ~ krho ν σ, ∑ k ∈ range K_nC, ∑ n ∈ range K_nL, ∑ i ∈ range M_n, ∑ j ∈ range M_np, ing p Ψ (K_GE (K_g k n)) *
    (Jg p (K_GE (K_g k n)) i j l b * (K_lf k n i j * (ee i j R * (‖vec R.1‖ ^ K_E k n 8 * ‖vec R.2‖ ^ K_E k n 9))))
  --> ⊢ … ≤ ∫ R ~ krho ν σ, ∑ k ∈ range K_nC, ∑ n ∈ range K_nL, ∑ i ∈ range M_n, ∑ j ∈ range M_np, ing p Ψ (K_GE (K_g k n)) * (Jg p (K_GE (K_g k n)) i j l b * (K_lf k n i j * (ee i j R * (‖vec R.1‖ ^ K_E k n 8 * ‖vec R.2‖ ^ K_E k n 9))))
  · have := W_cont h
    --> this : Continuous fun x => W x.1 x.2
    imono R
    --> R : Pair
    --> ⊢ (S Ψ / S p.2) ^ 2 * W (edge₂ l p (b, b) * R) (edge l Ψ b * R.2) ≤ ∑ k ∈ range K_nC, ∑ n ∈ range K_nL, ∑ i ∈ range M_n, ∑ j ∈ range M_np, ing p Ψ (K_GE (K_g k n)) * (Jg p (K_GE (K_g k n)) i j l b * (K_lf k n i j * (ee i j R * (‖vec R.1‖ ^ K_E k n 8 * ‖vec R.2‖ ^ K_E k n 9))))
    simp only [W, prof, K_lf, K_Ch, K_Cd, mul_sum, sum_mul, sum_comm (s := range M_np), sum_comm (s := range M_n) (t := range K_nD),
      sum_comm (s := range K_nL) (t := range K_nD)]
    gcongr 3 with k hk d hd e he
    --> k : ℕ;  hk : k ∈ range K_nC;  d : ℕ;  hd : d ∈ range K_nD;  e : ℕ;  he : e ∈ range K_nD  ⊢ (long)
    rw [mem_range] at *
    --> hk : k < K_nC;  hd : d < K_nD;  he : e < K_nD  ⊢ (long)
    obtain ⟨c, D, -⟩ := facts_K_NRow h
    --> c : ∀ k < K_nC, ∀ d < K_nD, ∀ e < K_nD, 0 ≤ K_c k d e;  D : ∀ d < K_nD, 0 ≤ K_d d ∧ K_d d ≤ 700000
    --> ⊢ (long)
    refine ((mul_le_mul_of_nonneg_left (basis_le h p Ψ l b R hk (D d hd) (D e he)) (c k hk d hd e he)).trans_eq ?_).trans_eq' ?_
    · simp only [mul_sum]; congr! 3; /-> a✝² : x✝² ∈ range K_nL;  a✝¹ : x✝¹ ∈ range M_n;  a✝ : x✝ ∈ range M_np  ⊢ (long) -/ ring
    --> ⊢ K_c k d e * (((S Ψ / S p.2) ^ 2 * inm (edge₂ l p (b, b) * R) (edge l Ψ b * R.2) fun v => K_CE k (v + 2)) * (S (edge l p.1 b * R.1) + K_d d)⁻¹ ^ K_CE k 0 * (S (edge l p.2 b * R.2) + K_d e)⁻¹ ^ K_CE k 1) = (S Ψ / S p.2) ^ 2 * ((inm (edge₂ l p (b, b) * R) (edge l Ψ b * R.2) fun v => K_CE k (v + 2)) * ((S (edge₂ l p (b, b) * R).1 + K_d d)⁻¹ ^ K_CE k 0 * (K_c k d e * (S (edge₂ l p (b, b) * R).2 + K_d e)⁻¹ ^ K_CE k 1)))
    · simp only [edge₂, Prod.mul_def]; /-> ⊢ K_c k d e * (((S Ψ / S p.2) ^ 2 * inm (edge l p.1 b * R.1, edge l p.2 b * R.2) (edge l Ψ b * R.2) fun v => K_CE k (v + 2)) * … * …) = (S Ψ / S p.2) ^ 2 * ((inm (edge l p.1 b * R.1, edge l p.2 b * R.2) (edge l Ψ b * R.2) fun v => K_CE k (v + 2)) * ((S (edge l p.1 b * R.1) + K_d d)⁻¹ ^ K_CE k 0 * (K_c k d e * (S (edge l p.2 b * R.2) + K_d e)⁻¹ ^ K_CE k 1))) -/ ring
  --> ⊢ ∫ R ~ krho ν σ, ∑ k ∈ range K_nC, ∑ n ∈ range K_nL, ∑ i ∈ range M_n, ∑ j ∈ range M_np, ing p Ψ (K_GE (K_g k n)) * (Jg p (K_GE (K_g k n)) i j l b * (K_lf k n i j * (ee i j R * (‖vec R.1‖ ^ K_E k n 8 * ‖vec R.2‖ ^ K_E k n 9)))) ≤ …
  isplit
  --> ⊢ ∑ x ∈ range K_nC, ∑ x_1 ∈ range K_nL, ∑ x_2 ∈ range M_n, ∑ x_3 ∈ range M_np, ing p Ψ (K_GE (K_g x x_1)) * (Jg p (K_GE (K_g x x_1)) x_2 x_3 l b * (K_lf x x_1 x_2 x_3 * ∫ x_4 ~ krho ν σ, ee x_2 x_3 x_4 * (‖vec x_4.1‖ ^ K_E x x_1 8 * ‖vec x_4.2‖ ^ K_E x x_1 9))) ≤ …
  simp only [K_C, mul_sum, mul_ite, mul_zero, sum_comm (s := range K_nG), sum_ite_eq]
  --> ⊢ … ≤ ∑ x ∈ range M_n, ∑ x_1 ∈ range M_np, ∑ x_2 ∈ range K_nC, ∑ x_3 ∈ range K_nL, if K_g x_2 x_3 ∈ range K_nG then ing p Ψ (K_GE (K_g x_2 x_3)) * (Jg p (K_GE (K_g x_2 x_3)) x x_1 l b * (K_lf x_2 x_3 x x_1 * K_mo (K_E x_2 x_3 8) (K_E x_2 x_3 9) x x_1 (Mx.dl ν σ x x_1))) else 0
  simp only [sum_comm (t := range K_nL)]; simp only [sum_comm (t := range K_nC)]
  gcongr with k hk n hn i hi j hj
  --> k : ℕ;  hk : k ∈ range K_nC;  n : ℕ;  hn : n ∈ range K_nL;  i : ℕ;  hi : i ∈ range M_n;  j : ℕ
  --> hj : j ∈ range M_np
  --> ⊢ ing p Ψ (K_GE (K_g k n)) * (Jg p (K_GE (K_g k n)) i j l b * (K_lf k n i j * ∫ x ~ krho ν σ, ee i j x * (‖vec x.1‖ ^ K_E k n 8 * ‖vec x.2‖ ^ K_E k n 9))) ≤ if K_g k n ∈ range K_nG then ing p Ψ (K_GE (K_g k n)) * (Jg p (K_GE (K_g k n)) i j l b * (K_lf k n i j * K_mo (K_E k n 8) (K_E k n 9) i j (Mx.dl ν σ i j))) else 0
  simp only [mem_range] at *
  --> hk : k < K_nC;  hn : n < K_nL;  hi : i < M_n;  hj : j < M_np  ⊢ … ≤ if K_g k n < K_nG then … else 0
  obtain ⟨a, -, -, c⟩ := (facts_K_NRow h).2.2.1 k hk n hn
  --> a : K_E k n 8 + K_E k n 9 ≤ 2;  c : ∀ i < M_n, ∀ j < M_np, 0 ≤ K_lf k n i j
  have := c i hi j hj
  --> this : 0 ≤ K_lf k n i j
  grw [if_pos ((facts_K_NTree h).2.2.2.1 k hk n hn).1, moment_le h hν m hi hj a]

theorem C_ge (hν : Good ν) (m : Mart ν σ) (g) : ∀ i ∈ range M_n, ∀ j ∈ range M_np, 0 ≤ K_C g i j (Mx.dl ν σ i j) := by
  refine fun i hi j hj ↦ sum_nonneg fun k hk ↦ sum_nonneg fun n hn ↦ ite_nonneg ?_ le_rfl
  --> i : ℕ;  hi : i ∈ range M_n;  j : ℕ;  hj : j ∈ range M_np;  k : ℕ;  hk : k ∈ range K_nC;  n : ℕ
  --> hn : n ∈ range K_nL  ⊢ 0 ≤ K_lf k n i j * K_mo (K_E k n 8) (K_E k n 9) i j (Mx.dl ν σ i j)
  rw [mem_range] at *
  --> hi : i < M_n;  hj : j < M_np;  hk : k < K_nC;  hn : n < K_nL
  obtain ⟨a, -, -, c⟩ := (facts_K_NRow h).2.2.1 k hk n hn
  --> a : K_E k n 8 + K_E k n 9 ≤ 2;  c : ∀ i < M_n, ∀ j < M_np, 0 ≤ K_lf k n i j
  exact mul_nonneg (c i hi j hj) (le_trans (by cont) (moment_le h hν m hi hj a))

theorem F_le (hω : NearActs ω) (hν : Good ν) (m : Mart ν σ) {a b g e} (ha : a < K_nS 0 + 1) (hb : b < K_nS 1 + 1) (hg : g < K_nG) (he : e < M_nK)
    (L : ∑ i ∈ range M_n, ∑ j ∈ range M_np, M_q e i j * (Mx.dl ν σ i j - M_z e i j) ^ 2 ≤ M_r e) :
    ∫ l ~ ω, ∫ x ~ ν, ∑ i ∈ range M_n, ∑ j ∈ range M_np,
      Jf (K_GE g 6) (K_GE g 7) (M_t i * K_sg 0 a + M_tp j * K_sg 1 b) l x * K_C g i j (Mx.dl ν σ i j) ≤ K_F a b g e := by
  obtain ⟨-, -, lf, ty, ix, ⟨q, -⟩, sg, -⟩ := facts_K_NRow h
  --> lf : ∀ k < K_nC, ∀ n < K_nL, K_E k n 8 + K_E k n 9 ≤ 2 ∧ K_E k n 10 < K_nM ∧ K_E k n 11 < K_nM ∧ ∀ i < M_n, ∀ j < M_np, 0 ≤ K_lf k n i j
  --> ty : ∀ g < K_nG, K_gy g < K_nT ∧ K_GE g 6 = K_ty (K_gy g) 0 ∧ K_GE g 7 = K_ty (K_gy g) 1
  --> ix : ∀ a < K_nS 0 + 1, ∀ b < K_nS 1 + 1, ∀ i < M_n, ∀ j < M_np, K_z (K_ix a b i j) * K_e6 ≤ M_t i * K_sg 0 a + M_tp j * K_sg 1 b ∧ K_ix a b i j < K_N ∧ 11 * K_M ≤ 10 * K_ix a b i j
  --> q : ∀ e < M_nK, ∀ i < M_n, ∀ j < M_np, 0 < M_q e i j ∧ ∀ c < 2, ∀ g < K_nG, K_CC c e g i j ≤ K_rho (K_LC (704 * (2 * (g * M_nK + e) + c) + (32 * j + i)))
  --> sg : ∀ s < 2, K_sg s 0 < 1 / 250000 ∧ 1 ≤ K_sg s (K_nS s) ∧ ∀ a < K_nS s + 1, 0 < K_sg s a
  obtain ⟨hy, e1, e2⟩ := ty g hg
  --> hy : K_gy g < K_nT;  e1 : K_GE g 6 = K_ty (K_gy g) 0;  e2 : K_GE g 7 = K_ty (K_gy g) 1
  isplit [e1, e2]
  --> ⊢ ∑ x ∈ range M_n, ∑ x_1 ∈ range M_np, (∫ x_2 ~ ω, ∫ x_3 ~ ν, Jf (K_ty (K_gy g) 0) (K_ty (K_gy g) 1) (M_t x * K_sg 0 a + M_tp x_1 * K_sg 1 b) x_2 x_3) * K_C g x x_1 (Mx.dl ν σ x x_1) ≤ K_F a b g e
  trans ∑ i ∈ range M_n, ∑ j ∈ range M_np, K_J (K_gy g) (K_ix a b i j) * K_C g i j (Mx.dl ν σ i j)
  --> ⊢ … ≤ ∑ i ∈ range M_n, ∑ j ∈ range M_np, K_J (K_gy g) (K_ix a b i j) * K_C g i j (Mx.dl ν σ i j)
  · gcongr with i hi j hj
    --> i : ℕ;  hi : i ∈ range M_n;  j : ℕ;  hj : j ∈ range M_np  ⊢ 0 ≤ K_C g i j (Mx.dl ν σ i j)
    · exact C_ge h hν m g i hi j hj
    --> i : ℕ;  hi : i ∈ range M_n;  j : ℕ;  hj : j ∈ range M_np
    --> ⊢ ∫ x ~ ω, ∫ x_1 ~ ν, Jf (K_ty (K_gy g) 0) (K_ty (K_gy g) 1) (M_t i * K_sg 0 a + M_tp j * K_sg 1 b) x x_1 ≤ K_J (K_gy g) (K_ix a b i j)
    rw [mem_range] at *
    --> hi : i < M_n;  hj : j < M_np
    have := (facts_M_Hand h).1 i hi; have := (facts_M_Hand h).2.1 j hj; have := (facts_K_NLap h).1
    --> this✝¹ : 0 < M_t i;  this✝ : 0 < M_tp j;  this : 0 < K_M
    have := (sg 0 two_pos).2.2 a ha; have := (sg 1 one_lt_two).2.2 b hb; have k := ix a ha b hb i hi j hj
    --> this✝ : 0 < K_sg 0 a;  this : 0 < K_sg 1 b
    --> k : K_z (K_ix a b i j) * K_e6 ≤ M_t i * K_sg 0 a + M_tp j * K_sg 1 b ∧ K_ix a b i j < K_N ∧ 11 * K_M ≤ 10 * K_ix a b i j
    refine J_le h hω hν hy k.2 (k.1.trans_eq' ?_)
    --> ⊢ K_z (K_ix a b i j) * K_e6 = rexp (K_x (K_ix a b i j))
    rw [K_z, K_e6, ← exp_add, sub_add_cancel]
  --> ⊢ ∑ i ∈ range M_n, ∑ j ∈ range M_np, K_J (K_gy g) (K_ix a b i j) * K_C g i j (Mx.dl ν σ i j) ≤ K_F a b g e
  have A (i j d) : K_C g i j d = K_C0 e g i j + (K_C g i j 1 - K_C g i j 0) * (d - M_z e i j) := by
    simp only [K_C0, K_C, ← sum_sub_distrib, sum_mul, ← sum_add_distrib, K_mo]; congr! 2; /-> a✝¹ : x✝¹ ∈ range K_nC;  a✝ : x✝ ∈ range K_nL  ⊢ (long) -/ split_ifs <;> ring
  simp only [fun i j ↦ A i j (Mx.dl ν σ i j), mul_comm (K_J ..), add_mul, sum_add_distrib, K_F]
  --> ⊢ ∑ x ∈ range M_n, ∑ x_1 ∈ range M_np, K_C0 e g x x_1 * K_J (K_gy g) (K_ix a b x x_1) + ∑ x ∈ range M_n, ∑ x_1 ∈ range M_np, (K_C g x x_1 1 - K_C g x x_1 0) * (Mx.dl ν σ x x_1 - M_z e x x_1) * K_J (K_gy g) (K_ix a b x x_1) ≤ K_sum 0 e g a b + √(M_r e * K_sum 1 e g a b)
  simp only [← sum_product'] at L
  --> L : ∑ x ∈ range M_n ×ˢ range M_np, M_q e x.1 x.2 * (Mx.dl ν σ x.1 x.2 - M_z e x.1 x.2) ^ 2 ≤ M_r e
  replace q : ∀ x ∈ range M_n ×ˢ range M_np, 0 < M_q e x.1 x.2 := by simp +contextual [q e he]
  have r : 0 ≤ M_r e := L.trans' (by cont)
  grw [← le_sum h two_pos he hg ha hb, ← le_sum h one_lt_two he hg ha hb]; simp only [← sum_product', K_CC, K_C2, K_C1, if_true, one_ne_zero, if_false, zero_add, pow_one]
  grw [← L]; gcongr; swap; /-> ⊢ 0 ≤ ∑ x ∈ range M_n ×ˢ range M_np, (K_C g x.1 x.2 1 - K_C g x.1 x.2 0) ^ 2 / M_q e x.1 x.2 * K_J (K_gy g) (K_ix a b x.1 x.2) ^ (1 + 1) -/ cont
  --> ⊢ ∑ x ∈ range M_n ×ˢ range M_np, (K_C g x.1 x.2 1 - K_C g x.1 x.2 0) * (Mx.dl ν σ x.1 x.2 - M_z e x.1 x.2) * K_J (K_gy g) (K_ix a b x.1 x.2) ≤ √((∑ x ∈ range M_n ×ˢ range M_np, M_q e x.1 x.2 * (Mx.dl ν σ x.1 x.2 - M_z e x.1 x.2) ^ 2) * ∑ x ∈ range M_n ×ˢ range M_np, (K_C g x.1 x.2 1 - K_C g x.1 x.2 0) ^ 2 / M_q e x.1 x.2 * K_J (K_gy g) (K_ix a b x.1 x.2) ^ (1 + 1))
  refine le_sqrt_of_sq_le (sum_sq_le_sum_mul_sum_of_sq_le_mul _ (by cont) (by cont) fun x hx ↦ ?_)
  --> x : ℕ × ℕ;  hx : x ∈ range M_n ×ˢ range M_np
  --> ⊢ (… * K_J (K_gy g) (K_ix a b x.1 x.2)) ^ 2 ≤ … * (… * …)
  field_simp; /-> ⊢ … * (Mx.dl ν σ x.1 x.2 - M_z e x.1 x.2) ^ 2 * K_J (K_gy g) (K_ix a b x.1 x.2) ^ 2 ≤ (K_C g x.1 x.2 1 - K_C g x.1 x.2 0) ^ 2 * (Mx.dl ν σ x.1 x.2 - M_z e x.1 x.2) ^ 2 * … -/ rfl

theorem cell (Φ) {s} (hs : s < 2) : ∃ a < K_nS s, ∃ θ : ℕ → ℝ, (∀ i, 0 ≤ θ i) ∧
    (∀ x t, exp (-(x * (t / S Φ))) ≤ ∑ i ∈ range 2, θ i * exp (-(x * (t * K_sg s (a + i))))) ∧
    (∀ m, ∀ d ∈ range K_nD, (S Φ)⁻¹ ^ m * ∑ i ∈ range 2, θ i * K_lin s m a i d ≤ (S Φ + K_d d)⁻¹ ^ m) ∧
    ∀ n m, rs (S Φ) ^ n ≤ K_fac s a n (2 * m) * (S Φ)⁻¹ ^ m := by
  obtain ⟨-, D, -, -, -, -, sg, -⟩ := facts_K_NRow h
  --> D : ∀ d < K_nD, 0 ≤ K_d d ∧ K_d d ≤ 700000
  --> sg : ∀ s < 2, K_sg s 0 < 1 / 250000 ∧ 1 ≤ K_sg s (K_nS s) ∧ ∀ a < K_nS s + 1, 0 < K_sg s a
  obtain ⟨lo, hi, sg⟩ := sg s hs
  --> lo : K_sg s 0 < 1 / 250000;  hi : 1 ≤ K_sg s (K_nS s);  sg : ∀ a < K_nS s + 1, 0 < K_sg s a
  obtain ⟨a, ha, h1, h2⟩ : ∃ a < K_nS s, K_sg s a < (S Φ)⁻¹ ∧ (S Φ)⁻¹ ≤ K_sg s (a + 1) := by
    by_contra! k
    --> k : ∀ a < K_nS s, K_sg s a < (S Φ)⁻¹ → K_sg s (a + 1) < (S Φ)⁻¹  ⊢ False
    have (a : ℕ) : a ≤ K_nS s → K_sg s a < (S Φ)⁻¹ := a.rec (fun _ ↦ by grw [S_le]; simpa using lo) fun a i e ↦ k a e (i (by omega))
    linarith [this _ le_rfl, inv_le_one_of_one_le₀ (one_le_S Φ)]
  have := sg a (by omega); have := sg (a + 1) (by omega)
  --> this✝ : 0 < K_sg s a;  this : 0 < K_sg s (a + 1)
  obtain ⟨x, y, hx, hy, e, f⟩ := (Convex.mem_Icc (h1.le.trans h2)).1 ⟨h1.le, h2⟩
  --> x y : ℝ;  hx : 0 ≤ x;  hy : 0 ≤ y;  e : x + y = 1;  f : x * K_sg s a + y * K_sg s (a + 1) = (S Φ)⁻¹
  refine ⟨a, ha, fun i ↦ if i = 0 then x else y, fun _ ↦ ite_nonneg hx hy, fun u t ↦ ?_, fun m d hd ↦ ?_, fun n m ↦ ?_⟩
  --> u t : ℝ
  --> ⊢ rexp (-(u * (t / S Φ))) ≤ ∑ i ∈ range 2, (fun i => if i = 0 then x else y) i * rexp (-(u * (t * K_sg s (a + i))))
  · simp [sum_range_succ]
    --> ⊢ rexp (-(u * (t / S Φ))) ≤ x * rexp (-(u * (t * K_sg s a))) + y * rexp (-(u * (t * K_sg s (a + 1))))
    refine (convexOn_exp.2 trivial trivial hx hy e).trans_eq' ?_
    --> ⊢ rexp (x • -(u * (t * K_sg s a)) + y • -(u * (t * K_sg s (a + 1)))) = rexp (-(u * (t / S Φ)))
    simp; /-> ⊢ -(x * (u * (t * K_sg s a))) + -(y * (u * (t * K_sg s (a + 1)))) = -(u * (t / S Φ)) -/ linear_combination -(u * t * f)
  --> m d : ℕ;  hd : d ∈ range K_nD
  --> ⊢ (S Φ)⁻¹ ^ m * ∑ i ∈ range 2, (fun i => if i = 0 then x else y) i * K_lin s m a i d ≤ (S Φ + K_d d)⁻¹ ^ m
  · have := (D d (mem_range.1 hd)).1
    --> this : 0 ≤ K_d d
    simp only [sum_range_succ, sum_range_zero, K_lin, ↓reduceIte, one_ne_zero, add_zero]
    --> ⊢ (S Φ)⁻¹ ^ m * (0 + x * ((1 + ↑m * (1 - (1 + K_d d * K_sg s a) / (1 + K_d d * (K_sg s a + K_sg s (a + 1)) / 2))) / (1 + K_d d * (K_sg s a + K_sg s (a + 1)) / 2) ^ m) + y * ((1 + ↑m * (1 - (1 + K_d d * K_sg s (a + 1)) / (1 + K_d d * (K_sg s a + K_sg s (a + 1)) / 2))) / (1 + K_d d * (K_sg s a + K_sg s (a + 1)) / 2) ^ m)) ≤ (S Φ + K_d d)⁻¹ ^ m
    have : 0 < 1 + K_d d * (K_sg s a + K_sg s (a + 1)) / 2 := by cont
    generalize 1 + K_d d * (K_sg s a + K_sg s (a + 1)) / 2 = c at *
    --> c : ℝ;  this : 0 < c
    --> ⊢ (S Φ)⁻¹ ^ m * (0 + x * ((1 + ↑m * (1 - (1 + K_d d * K_sg s a) / c)) / c ^ m) + y * ((1 + ↑m * (1 - (1 + K_d d * K_sg s (a + 1)) / c)) / c ^ m)) ≤ (S Φ + K_d d)⁻¹ ^ m
    have B {z : ℝ} (hz : 0 < z) : 1 + m * (1 - z) ≤ z⁻¹ ^ m := by
      grw [← one_add_mul_sub_le_pow (le_trans (by simp) (inv_pos.2 hz).le)]; gcongr 2; field_simp; /-> ⊢ z * (1 - z) ≤ 1 - z -/ linarith [sq_nonneg (z - 1)]
    trans (S Φ)⁻¹ ^ m * ((1 + m * (1 - (1 + K_d d * (S Φ)⁻¹) / c)) / c ^ m)
    --> ⊢ … ≤ (S Φ)⁻¹ ^ m * ((1 + ↑m * (1 - (1 + K_d d * (S Φ)⁻¹) / c)) / c ^ m)
    · gcongr; rw [← f, eq_sub_of_add_eq e]; apply le_of_eq; /-> ⊢ 0 + (1 - y) * … + … = (1 + ↑m * (1 - (1 + K_d d * ((1 - y) * K_sg s a + y * K_sg s (a + 1))) / c)) / c ^ m -/ ring
    --> ⊢ (S Φ)⁻¹ ^ m * ((1 + ↑m * (1 - (1 + K_d d * (S Φ)⁻¹) / c)) / c ^ m) ≤ (S Φ + K_d d)⁻¹ ^ m
    grw [B (by cont), ← div_pow, ← mul_pow]; gcongr; field_simp; rfl
  --> n m : ℕ
  · grw [K_fac, ← h2, h1, sqrt_inv, ← rs, ← rs_sq, ← pow_mul]
    --> ⊢ rs (S Φ) ^ n ≤ rs (S Φ) ^ (n - 2 * m) / rs (S Φ) ^ (2 * m - n) * rs (S Φ) ^ (2 * m)
    obtain k | k := le_total n (2 * m) <;> rw [tsub_eq_zero_of_le k, pow_sub₀ _ (by cont) k] <;> field_simp <;> rfl

theorem row (hω : NearActs ω) (hν : Good ν) (m : Mart ν σ) (L : Mx.Low (Mx.dl ν σ)) :
    2 * (∫ l ~ ω, ∫ b ~ ν, ∫ R ~ krho ν σ, (S Ψ / S p.2) ^ 2 * W (edge₂ l p (b, b) * R) (edge l Ψ b * R.2)) * Λ p ≤ W p Ψ := by
  obtain ⟨e, he, L⟩ := L
  --> e : ℕ;  he : e < M_nK
  --> L : ∑ i ∈ range M_n, ∑ j ∈ range M_np, M_q e i j * (Mx.dl ν σ i j - M_z e i j) ^ 2 ≤ M_r e
  obtain ⟨a, ha, θ, a0, a1, a2, a3⟩ := cell h p.1 two_pos
  --> a : ℕ;  ha : a < K_nS 0;  θ : ℕ → ℝ;  a0 : ∀ (i : ℕ), 0 ≤ θ i
  --> a1 : ∀ (x t : ℝ), rexp (-(x * (t / S p.1))) ≤ ∑ i ∈ range 2, θ i * rexp (-(x * (t * K_sg 0 (a + i))))
  --> a2 : ∀ (m d : ℕ), d ∈ range K_nD → (S p.1)⁻¹ ^ m * ∑ i ∈ range 2, θ i * K_lin 0 m a i d ≤ (S p.1 + K_d d)⁻¹ ^ m
  --> a3 : ∀ (n m : ℕ), rs (S p.1) ^ n ≤ K_fac 0 a n (2 * m) * (S p.1)⁻¹ ^ m
  obtain ⟨b, hb, η, b0, b1, b2, b3⟩ := cell h p.2 one_lt_two
  --> b : ℕ;  hb : b < K_nS 1;  η : ℕ → ℝ;  b0 : ∀ (i : ℕ), 0 ≤ η i
  --> b1 : ∀ (x t : ℝ), rexp (-(x * (t / S p.2))) ≤ ∑ i ∈ range 2, η i * rexp (-(x * (t * K_sg 1 (b + i))))
  --> b2 : ∀ (m d : ℕ), d ∈ range K_nD → (S p.2)⁻¹ ^ m * ∑ i ∈ range 2, η i * K_lin 1 m b i d ≤ (S p.2 + K_d d)⁻¹ ^ m
  --> b3 : ∀ (n m : ℕ), rs (S p.2) ^ n ≤ K_fac 1 b n (2 * m) * (S p.2)⁻¹ ^ m
  let F (g) := ∑ i ∈ range 2, ∑ j ∈ range 2, θ i * η j * K_F (a + i) (b + j) g e
  let I (g) := ∫ l ~ ω, ∫ x ~ ν, ∑ i ∈ range M_n, ∑ j ∈ range M_np, Jg p (K_GE g) i j l x * K_C g i j (Mx.dl ν σ i j)
  have C0 := C_ge h hν m
  --> C0 : ∀ (g i : ℕ), i ∈ range M_n → ∀ j ∈ range M_np, 0 ≤ K_C g i j (Mx.dl ν σ i j)
  have A (g) (hg : g < K_nG) : I g ≤ F g := by
    refine le_trans ?_ (sum_le_sum fun i hi ↦ sum_le_sum fun j hj ↦ mul_le_mul_of_nonneg_left
      (F_le h hω hν m (by simp at hi; omega) (by simp at hj; omega) hg he L) (by cont))
    --> ⊢ I g ≤ ∑ i ∈ range 2, ∑ i_1 ∈ range 2, θ i * η i_1 * ∫ l ~ ω, ∫ x ~ ν, ∑ i_2 ∈ range M_n, ∑ j ∈ range M_np, Jf (K_GE g 6) (K_GE g 7) (M_t i_2 * K_sg 0 (a + i) + M_tp j * K_sg 1 (b + i_1)) l x * K_C g i_2 j (Mx.dl ν σ i_2 j)
    ipull [I]; imono l x
    --> l : Act;  x : Survey
    --> ⊢ ∑ i ∈ range M_n, ∑ j ∈ range M_np, Jg p (K_GE g) i j l x * K_C g i j (Mx.dl ν σ i j) ≤ ∑ i ∈ range 2, ∑ i_1 ∈ range 2, θ i * η i_1 * …
    simp only [mul_sum, sum_comm (s := range 2) (t := range M_n), sum_comm (s := range 2) (t := range M_np), Jg, Jf, mul_add, neg_add, exp_add]
    gcongr with i hi j hj
    --> i : ℕ;  hi : i ∈ range M_n;  j : ℕ;  hj : j ∈ range M_np
    --> ⊢ (Y x / √(S x)) ^ K_GE g 6 * √(l.val / S x) ^ K_GE g 7 * (rexp (-(l.val / S x * (M_t i / S p.1))) * rexp (-(l.val / S x * (M_tp j / S p.2)))) * K_C g i j (Mx.dl ν σ i j) ≤ ∑ x_1 ∈ range 2, ∑ x_2 ∈ range 2, θ x_1 * η x_2 * ((Y x / √(S x)) ^ K_GE g 6 * √(l.val / S x) ^ K_GE g 7 * (rexp (-(l.val / S x * (M_t i * K_sg 0 (a + x_1)))) * rexp (-(l.val / S x * (M_tp j * K_sg 1 (b + x_2))))) * K_C g i j (Mx.dl ν σ i j))
    grw [a1, b1]; simp only [sum_range_succ, sum_range_zero]; apply le_of_eq; ring
  have := W_cont h
  --> this : Continuous fun x => W x.1 x.2
  grw [rest_le h p Ψ hν m]
  --> ⊢ (2 * ∫ l ~ ω, ∫ b ~ ν, ∑ g ∈ range K_nG, ing p Ψ (K_GE g) * ∑ i ∈ range M_n, ∑ j ∈ range M_np, Jg p (K_GE g) i j l b * K_C g i j (Mx.dl ν σ i j)) * Λ p ≤ W p Ψ
  trans 2 * (∑ g ∈ range K_nG, ing p Ψ (K_GE g) * I g) * Λ p
  --> ⊢ … ≤ (2 * ∑ g ∈ range K_nG, ing p Ψ (K_GE g) * I g) * Λ p
  · gcongr; /-> ⊢ ∫ l ~ ω, ∫ b ~ ν, ∑ g ∈ range K_nG, ing p Ψ (K_GE g) * ∑ i ∈ range M_n, ∑ j ∈ range M_np, Jg p (K_GE g) i j l b * K_C g i j (Mx.dl ν σ i j) ≤ ∑ g ∈ range K_nG, ing p Ψ (K_GE g) * I g -/ ipull [I, le_rfl]
  --> ⊢ (2 * ∑ g ∈ range K_nG, ing p Ψ (K_GE g) * I g) * Λ p ≤ W p Ψ
  obtain ⟨c, -, -, -, -, -, -, l, -, r, -⟩ := facts_K_NRow h
  --> c : ∀ k < K_nC, ∀ d < K_nD, ∀ e < K_nD, 0 ≤ K_c k d e
  --> l : ∀ s < 2, ∀ k < K_nC, ∀ a < K_nS s, ∀ i < 2, ∀ d < K_nD, 0 ≤ K_lin s (K_CE k s) a i d
  --> r : ∀ a < K_nS 0, ∀ b < K_nS 1, ∀ e < M_nK, ∀ k < K_nC, ∀ i < 2, ∀ j < 2, (∑ g ∈ range K_nG, if K_comp g = k then 2 * K_fac 0 a (K_GE g 4 + 2) (2 * K_CE k 0) * K_fac 1 b (K_GE g 5) (2 * (K_CE k 1 + 1)) * K_F (a + i) (b + j) g e else 0) ≤ ∑ d ∈ range K_nD, K_L0 k a i d * K_L1 k b j d
  have G := (facts_K_NTree h).2.2.2.2.1
  --> G : ∀ g < K_nG, K_comp g < K_nC ∧ ∀ v < 4, K_GE g v = K_CE (K_comp g) (v + 2)
  rw [← sum_fiberwise_of_maps_to fun g hg ↦ mem_range.2 (G g (mem_range.1 hg)).1, mul_sum, sum_mul, W]
  --> ⊢ ∑ i ∈ range K_nC, (2 * ∑ i ∈ range K_nG with K_comp i = i, ing p Ψ (K_GE i) * I i) * Λ p ≤ ∑ k ∈ range K_nC, (inm p Ψ fun v => K_CE k (v + 2)) * prof p k
  gcongr ∑ k ∈ _, ?_ with k hk
  --> k : ℕ;  hk : k ∈ range K_nC
  --> ⊢ (2 * ∑ i ∈ range K_nG with K_comp i = k, ing p Ψ (K_GE i) * I i) * Λ p ≤ …
  rw [mem_range] at hk
  --> hk : k < K_nC
  have B : (S p.1)⁻¹ ^ K_CE k 0 * (S p.2)⁻¹ ^ K_CE k 1 * ∑ i ∈ range 2, ∑ j ∈ range 2,
      θ i * η j * ∑ d ∈ range K_nD, K_L0 k a i d * K_L1 k b j d ≤ prof p k := by
    have l0 := l 1 one_lt_two k hk b hb; have c := c k hk; have D := (facts_K_NRow h).2.1
    --> l0 : ∀ i < 2, ∀ d < K_nD, 0 ≤ K_lin 1 (K_CE k 1) b i d;  c : ∀ d < K_nD, ∀ e < K_nD, 0 ≤ K_c k d e
    --> D : ∀ d < K_nD, 0 ≤ K_d d ∧ K_d d ≤ 700000
    simp only [← mem_range] at l0 c D
    --> l0 : ∀ i ∈ range 2, ∀ d ∈ range K_nD, 0 ≤ K_lin 1 (K_CE k 1) b i d
    --> c : ∀ d ∈ range K_nD, ∀ e ∈ range K_nD, 0 ≤ K_c k d e
    --> D : ∀ d ∈ range K_nD, 0 ≤ K_d d ∧ K_d d ≤ 700000
    refine le_trans ?_ (sum_le_sum fun d hd ↦ mul_le_mul (a2 _ d hd)
      (sum_le_sum fun e he ↦ mul_le_mul_of_nonneg_left (b2 _ e he) (c d hd e he)) (by cont) (by cont))
    --> ⊢ … ≤ ∑ i ∈ range K_nD, ((S p.1)⁻¹ ^ K_CE k 0 * ∑ i_1 ∈ range 2, θ i_1 * K_lin 0 (K_CE k 0) a i_1 i) * ∑ i_1 ∈ range K_nD, K_c k i i_1 * ((S p.2)⁻¹ ^ K_CE k 1 * ∑ i ∈ range 2, η i * K_lin 1 (K_CE k 1) b i i_1)
    simp only [sum_range_succ, sum_range_zero, zero_add, K_L0, K_L1, mul_sum, ← sum_add_distrib]
    apply le_of_eq; congr! 2; /-> a✝¹ : x✝¹ ∈ range K_nD;  a✝ : x✝ ∈ range K_nD  ⊢ (long) -/ ring
  grw [← B, ← sum_le_sum fun i hi ↦ sum_le_sum fun j hj ↦ mul_le_mul_of_nonneg_left
    (r a ha b hb e he k hk i (mem_range.1 hi) j (mem_range.1 hj)) (mul_nonneg (a0 i) (b0 j))]
  --> ⊢ … ≤ (inm p Ψ fun v => K_CE k (v + 2)) * ((S p.1)⁻¹ ^ K_CE k 0 * (S p.2)⁻¹ ^ K_CE k 1 * ∑ i ∈ range 2, ∑ i_1 ∈ range 2, θ i * η i_1 * ∑ g ∈ range K_nG, if K_comp g = k then 2 * K_fac 0 a (K_GE g 4 + 2) (2 * K_CE k 0) * K_fac 1 b (K_GE g 5) (2 * (K_CE k 1 + 1)) * K_F (a + i) (b + i_1) g e else 0)
  simp only [← sum_filter, mul_sum, sum_comm (t := filter ..), sum_mul]
  --> ⊢ ∑ i ∈ range K_nG with K_comp i = k, 2 * (ing p Ψ (K_GE i) * I i) * Λ p ≤ ∑ x ∈ range K_nG with K_comp x = k, ∑ x_1 ∈ range 2, ∑ i ∈ range 2, (inm p Ψ fun v => K_CE k (v + 2)) * (… * (θ x_1 * η i * (2 * K_fac 0 a (K_GE x 4 + 2) (2 * K_CE k 0) * K_fac 1 b (K_GE x 5) (2 * (K_CE k 1 + 1)) * K_F (a + x_1) (b + i) x e)))
  refine sum_le_sum fun g hg ↦ ?_
  --> g : ℕ;  hg : g ∈ {i ∈ range K_nG | K_comp i = k}
  --> ⊢ 2 * (ing p Ψ (K_GE g) * I g) * Λ p ≤ ∑ x ∈ range 2, ∑ i ∈ range 2, (inm p Ψ fun v => K_CE k (v + 2)) * (… * (θ x * η i * (2 * K_fac 0 a (K_GE g 4 + 2) (2 * K_CE k 0) * K_fac 1 b (K_GE g 5) (2 * (K_CE k 1 + 1)) * K_F (a + x) (b + i) g e)))
  simp at hg; obtain ⟨hg, rfl⟩ := hg
  --> hg : g < K_nG;  hk : K_comp g < K_nC
  --> B : (S p.1)⁻¹ ^ K_CE (K_comp g) 0 * (S p.2)⁻¹ ^ K_CE (K_comp g) 1 * ∑ i ∈ range 2, ∑ j ∈ range 2, θ i * η j * ∑ d ∈ range K_nD, K_L0 (K_comp g) a i d * K_L1 (K_comp g) b j d ≤ prof p (K_comp g)
  --> ⊢ 2 * (ing p Ψ (K_GE g) * I g) * Λ p ≤ ∑ x ∈ range 2, ∑ i ∈ range 2, (inm p Ψ fun v => K_CE (K_comp g) (v + 2)) * ((S p.1)⁻¹ ^ K_CE (K_comp g) 0 * (S p.2)⁻¹ ^ K_CE (K_comp g) 1 * (θ x * η i * (2 * K_fac 0 a (K_GE g 4 + 2) (2 * K_CE (K_comp g) 0) * K_fac 1 b (K_GE g 5) (2 * (K_CE (K_comp g) 1 + 1)) * K_F (a + x) (b + i) g e)))
  trans 2 * inm p Ψ (K_GE g) * rs (S p.1) ^ (K_GE g 4 + 2) * rs (S p.2) ^ K_GE g 5 * S p.2 * I g
  --> ⊢ 2 * (ing p Ψ (K_GE g) * I g) * Λ p ≤ 2 * inm p Ψ (K_GE g) * rs (S p.1) ^ (K_GE g 4 + 2) * rs (S p.2) ^ K_GE g 5 * S p.2 * I g
  · rw [pow_add, rs_sq, ing, Λ]; apply le_of_eq; /-> ⊢ 2 * (inm p Ψ (K_GE g) * rs (S p.1) ^ K_GE g 4 * rs (S p.2) ^ K_GE g 5 * I g) * (S p.2 / S p.1) = 2 * inm p Ψ (K_GE g) * (rs (S p.1) ^ K_GE g 4 * (S p.1)⁻¹) * rs (S p.2) ^ K_GE g 5 * S p.2 * I g -/ ring
  --> ⊢ 2 * inm p Ψ (K_GE g) * rs (S p.1) ^ (K_GE g 4 + 2) * rs (S p.2) ^ K_GE g 5 * S p.2 * I g ≤ …
  have : 0 ≤ I g := by unfold I; /-> ⊢ 0 ≤ ∫ l ~ ω, ∫ x ~ ν, ∑ i ∈ range M_n, ∑ j ∈ range M_np, Jg p (K_GE g) i j l x * K_C g i j (Mx.dl ν σ i j) -/ cont
  grw [a3 _ (K_CE (K_comp g) 0), b3 _ (K_CE (K_comp g) 1 + 1), A g hg]
  --> ⊢ 2 * inm p Ψ (K_GE g) * (… * (S p.1)⁻¹ ^ K_CE (K_comp g) 0) * (… * (S p.2)⁻¹ ^ (K_CE (K_comp g) 1 + 1)) * S p.2 * F g ≤ ∑ x ∈ range 2, ∑ i ∈ range 2, (inm p Ψ fun v => K_CE (K_comp g) (v + 2)) * ((S p.1)⁻¹ ^ K_CE (K_comp g) 0 * (S p.2)⁻¹ ^ K_CE (K_comp g) 1 * (θ x * η i * (2 * K_fac 0 a (K_GE g 4 + 2) (2 * K_CE (K_comp g) 0) * K_fac 1 b (K_GE g 5) (2 * (K_CE (K_comp g) 1 + 1)) * K_F (a + x) (b + i) g e)))
  simp (disch := omega) only [F, inm, (G g hg).2, sum_range_succ, sum_range_zero, pow_succ]; apply le_of_eq; field_simp; ring

theorem W_ge : ∃ C ≥ 0, ∀ p Ψ, ‖vec Ψ - vec p.2‖ ^ 2 ≤ C * W p Ψ := by
  obtain ⟨c, D, -, -, -, -, -, -, ⟨a, b, c0, e⟩, -⟩ := facts_K_NRow h
  --> c : ∀ k < K_nC, ∀ d < K_nD, ∀ e < K_nD, 0 ≤ K_c k d e;  D : ∀ d < K_nD, 0 ≤ K_d d ∧ K_d d ≤ 700000
  --> a : 0 < K_nC;  b : 0 < K_nD;  c0 : 0 < K_c 0 0 0
  --> e : K_CE 0 2 = 0 ∧ K_CE 0 3 = 2 ∧ K_CE 0 4 = 0 ∧ K_CE 0 5 = 0
  simp only [← mem_range] at a b c D
  --> a : 0 ∈ range K_nC;  b : 0 ∈ range K_nD
  --> c : ∀ k ∈ range K_nC, ∀ d ∈ range K_nD, ∀ e ∈ range K_nD, 0 ≤ K_c k d e
  --> D : ∀ d ∈ range K_nD, 0 ≤ K_d d ∧ K_d d ≤ 700000
  refine ⟨((250000 + K_d 0)⁻¹ ^ K_CE 0 0 * (K_c 0 0 0 * (250000 + K_d 0)⁻¹ ^ K_CE 0 1))⁻¹, by cont, fun p Ψ ↦ ?_⟩
  --> p : Pair;  Ψ : Survey
  --> ⊢ ‖vec Ψ - vec p.2‖ ^ 2 ≤ ((250000 + K_d 0)⁻¹ ^ K_CE 0 0 * (K_c 0 0 0 * (250000 + K_d 0)⁻¹ ^ K_CE 0 1))⁻¹ * W p Ψ
  grw [W, ← single_le_sum ?_ a, prof, ← single_le_sum ?_ b, ← single_le_sum ?_ b, S_le p.1, S_le p.2] <;> try cont
  --> ⊢ ‖vec Ψ - vec p.2‖ ^ 2 ≤ … * ((inm p Ψ fun v => K_CE 0 (v + 2)) * ((250000 + K_d 0)⁻¹ ^ K_CE 0 0 * (K_c 0 0 0 * (250000 + K_d 0)⁻¹ ^ K_CE 0 1)))
  simp only [inm, e]; field_simp; /-> ⊢ ‖vec Ψ - vec p.2‖ ^ 2 ≤ ‖vec Ψ - vec p.2‖ ^ 2 -/ rfl

end AP.Kx
end
end

section -- K.Main
namespace AP.Kx

variable {ω : Law Act} {ν : Law Survey} {π : Law Pair} (h : Facts) (hω : NearActs ω) (hν : Good ν)
include h hω hν

theorem lyap (m : Mart ν π) (L : Mx.Low (Mx.dl ν π)) : Lyap ω ν (krho ν π) W :=
  ⟨W_cont h, W_ge h, fun p Ψ ↦ row h p Ψ hω hν m L⟩

protected theorem main (e : Fixed ω ν) (m : Mart ν π) (f : Fixed₂ ω π) (L : Mx.Low (Mx.dl ν π)) : U ω π ≤ 0 :=
  Bx.Fix.U_nonpos ⟨e, m, f, Gx.m₁_le h hω hν⟩ ((lyap h hω hν m L).bounded m)

theorem endo (e : Fixed ω ν) : Endogenous ω ν :=
  (lyap h hω hν mart_triv ⟨0, by simpa [Mx.dl] using (facts_K_NRest h).2.2.1⟩).endo e

end AP.Kx
end

section -- L.Vertex
/-! Interpolation: real vertices are replaced by private ends. -/

open MeasureTheory Finset Real

noncomputable section

namespace AP.Lx

section
variable {N Ω ι : Type} [CommMonoid N] [MeasurableSpace N] [MeasurableMul₂ N] [MeasurableSpace Ω]

theorem log_mix_le {P P' : Law N} (ht : tot P = tot P') (h : ∀ χ, Chr χ → ∫ x ~ P, χ x ≤ ∫ x ~ P', χ x) (γ : Law Ω) [IsProb γ]
    (σ : Ω → N → Survey) (hσ : Measurable fun p : Ω × N ↦ σ p.1 p.2) (h1 : ∀ ω, σ ω 1 = 1) (hm : ∀ ω x y, σ ω (x * y) = σ ω x * σ ω y) :
    ∫ x ~ P', log (∫ ω ~ γ, S (σ ω x)) ≤ ∫ x ~ P, log (∫ ω ~ γ, S (σ ω x)) := by
  let c (t : unitInterval) (a : Act) : ℝ := if a.val ≤ 1 + 249999 * t then 1 else 0
  have c1 a : ∫ t ~ unif, c t a = (250000 - a.val) / 249999 := by
    let u : unitInterval := ⟨(a.val - 1) / 249999, by linarith [a.2], by linarith [a.3]⟩
    convert! integral_indicator_one (μ := volume) (measurableSet_Ici (a := u)) using 3 with t
    --> ⊢ c x✝ a = (Set.Ici u).indicator 1 x✝
    · simp [Set.indicator, ← Subtype.coe_le_coe]; /-> ⊢ c x✝ a = if ↑u ≤ ↑x✝ then 1 else 0 -/ grind
    --> ⊢ (250000 - a.val) / 249999 = volume.real (Set.Ici u)
    · simp [Measure.real, u.2.2]; /-> ⊢ (250000 - a.val) / 249999 = 1 - ↑u -/ grind
  have c2 t a b : c t (a * b) = c t a * c t b := by simp only [c, Act.val_mul]; /-> ⊢ (if max a.val b.val ≤ 1 + 249999 * ↑t then 1 else 0) = (if a.val ≤ 1 + 249999 * ↑t then 1 else 0) * if b.val ≤ 1 + 249999 * ↑t then 1 else 0 -/ grind
  let q x := 0.999996 * ∫ ω ~ γ, ∫ t ~ unif, ∫ a ~ (σ ω x).law, c t a
  have q0 : ∀ x, 0 ≤ q x := by cont
  have q1 x : 1 - q x = (∫ ω ~ γ, S (σ ω x)) / 250000 := by
    have (Φ : Survey) := int_swap (μ := unif) (ν := Φ.law) (f := c)
    --> this : ∀ (Φ : Survey), ∫ x ~ unif, ∫ y ~ Φ.law, c x y = ∫ y ~ Φ.law, ∫ x ~ unif, c x y
    simp only [q, this, c1]; isplit [S]; /-> ⊢ 1 - 0.999996 * ((250000 - ∫ x_1 ~ γ, ∫ x ~ (σ x_1 x).law, x.val) / 249999) = (∫ x_1 ~ γ, ∫ x ~ (σ x_1 x).law, x.val) / 250000 -/ ring
  have q2 (k : ℕ) : ∀ χ, Chr χ → ∫ x ~ P, q x ^ k * χ x ≤ ∫ x ~ P', q x ^ k * χ x := by
    induction k with
    --> ⊢ ∀ (χ : N → ℝ), Chr χ → ∫ x ~ P, q x ^ 0 * χ x ≤ ∫ x ~ P', q x ^ 0 * χ x
    | zero => simpa using h
    | succ k ih =>
      --> ih : ∀ (χ : N → ℝ), Chr χ → ∫ x ~ P, q x ^ k * χ x ≤ ∫ x ~ P', q x ^ k * χ x
      --> ⊢ ∀ (χ : N → ℝ), Chr χ → ∫ x ~ P, q x ^ (k + 1) * χ x ≤ ∫ x ~ P', q x ^ (k + 1) * χ x
      intro χ ⟨a, b, _⟩
      --> χ : N → ℝ;  a : χ 1 = 1;  b : ∀ (a b : N), χ (a * b) = χ a * χ b;  bm✝ : BM χ
      have (P : Law N) : ∫ x ~ P, q x ^ (k + 1) * χ x =
          0.999996 * ∫ ω ~ γ, ∫ t ~ unif, ∫ x ~ P, q x ^ k * (χ x * ∫ a ~ (σ ω x).law, c t a) := by
        rw [int_rot3, ← int_const_mul]; icongr x; simp only [int_const_mul, q]; /-> x : N  ⊢ (0.999996 * ∫ ω ~ γ, ∫ t ~ unif, ∫ a ~ (σ ω x).law, c t a) ^ (k + 1) * χ x = 0.999996 * ((0.999996 * ∫ ω ~ γ, ∫ t ~ unif, ∫ a ~ (σ ω x).law, c t a) ^ k * (χ x * ∫ ω ~ γ, ∫ t ~ unif, ∫ a ~ (σ ω x).law, c t a)) -/ ring
      rw [this, this]
      --> ⊢ 0.999996 * ∫ ω ~ γ, ∫ t ~ unif, ∫ x ~ P, q x ^ k * (χ x * ∫ a ~ (σ ω x).law, c t a) ≤ 0.999996 * ∫ ω ~ γ, ∫ t ~ unif, ∫ x ~ P', q x ^ k * (χ x * ∫ a ~ (σ ω x).law, c t a)
      gcongr _ * ?_
      --> ⊢ ∫ ω ~ γ, ∫ t ~ unif, ∫ x ~ P, q x ^ k * (χ x * ∫ a ~ (σ ω x).law, c t a) ≤ ∫ ω ~ γ, ∫ t ~ unif, ∫ x ~ P', q x ^ k * (χ x * ∫ a ~ (σ ω x).law, c t a)
      imono ω t
      --> ω : Ω;  t : ↑unitInterval
      --> ⊢ ∫ x ~ P, q x ^ k * (χ x * ∫ a ~ (σ ω x).law, c t a) ≤ ∫ x ~ P', q x ^ k * (χ x * ∫ a ~ (σ ω x).law, c t a)
      refine ih _ ⟨by simp [a, h1, int_one, c, t.2.1], fun x y ↦ ?_, by cont⟩
      --> x y : N
      --> ⊢ χ (x * y) * ∫ a ~ (σ ω (x * y)).law, c t a = (χ x * ∫ a ~ (σ ω x).law, c t a) * (χ y * ∫ a ~ (σ ω y).law, c t a)
      ipush [b, hm, c2, int_const_mul, int_mul_const]; /-> ⊢ χ x * χ y * ((∫ a ~ (σ ω x).law, c t a) * ∫ a ~ (σ ω y).law, c t a) = … -/ ring
  have q3 x := hasSum_pow_div_log_of_abs_lt_one (x := q x) (by rw [abs_of_nonneg (q0 x), ← sub_pos, q1]; /-> x : N  ⊢ 0 < (∫ ω ~ γ, S (σ ω x)) / 250000 -/ cont)
  --> q3 : ∀ (x : N), HasSum (fun n => q x ^ (n + 1) / (↑n + 1)) (-log (1 - q x))
  simp only [q1] at q3
  --> q3 : ∀ (x : N), HasSum (fun n => q x ^ (n + 1) / (↑n + 1)) (-log ((∫ ω ~ γ, S (σ ω x)) / 250000))
  have s (P : Law N) := hasSum_integral_of_dominated_convergence (μ := P) _ (fun _ ↦ by cont)
    (fun k : ℕ ↦ .of_forall fun x ↦ (norm_of_nonneg (r := q x ^ (k + 1) / (k + 1)) (by cont)).le)
    (.of_forall fun x ↦ (q3 x).summable) (by simp only [(q3 _).tsum_eq]; cont) (.of_forall q3)
  --> s : ∀ (P : Law N), HasSum (fun n => ∫ a ~ P, q a ^ (n + 1) / (↑n + 1)) (∫ a ~ P, -log ((∫ ω ~ γ, S (σ ω a)) / 250000))
  have := hasSum_le (fun k ↦ by simp only [int_div]; gcongr ?_ / _; simpa using q2 _ 1 ⟨rfl, by simp, .const 1⟩) (s P) (s P')
  --> this : ∫ a ~ P, -log ((∫ ω ~ γ, S (σ ω a)) / 250000) ≤ ∫ a ~ P', -log ((∫ ω ~ γ, S (σ ω a)) / 250000)
  isplit [log_div, ht] at this
  --> this : -((∫ x ~ P, log (∫ ω ~ γ, S (σ ω x))) - tot P' * log 250000) ≤ -((∫ x ~ P', log (∫ ω ~ γ, S (σ ω x))) - tot P' * log 250000)
  linarith

theorem stage_le {φ : N → ℝ} (hφ : BM φ) (m : ι → Law N) {m' : Law N} {c L θ k : ℝ} (hθ : 0 < θ) (hk : 0 ≤ k)
    (h : ∀ i x, ∫ y ~ V (m i), φ (y * x) ≤ φ x + gen m' φ x + c) (hL : ∀ x, gen m' φ x ∈ Set.Icc 0 (L * θ)) (L0 : 0 ≤ L) (s : Finset ι) (σ : Law N) :
    ∀ t ∈ Set.Icc 0 1, exp (t * ((1 + θ) * k)) * ((∫ x ~ V (σ + ∑ i ∈ s, m i), φ x) - #s * c -
      ∫ x ~ V (seg t σ (σ + ((1 + θ) * k).toNNReal • m')), φ x) ≤ L * (1 + θ) ^ #s * exp (t * k) := by
  set T := (1 + θ) * k
  --> ⊢ ∀ t ∈ Set.Icc 0 1, rexp (t * T) * (… - ∫ x ~ V (seg t σ (σ + T.toNNReal • m')), φ x) ≤ L * (1 + θ) ^ #s * rexp (t * k)
  have g0 x := (hL x).1
  --> g0 : ∀ (x : N), 0 ≤ gen m' φ x
  have g σ y : gen (σ + T.toNNReal • m') φ y - gen σ φ y = T * gen m' φ y := by ipush [gen]; /-> ⊢ ((∫ x ~ σ, φ (x * y) - φ y) + T * ∫ x ~ m', φ (x * y) - φ y) - ∫ x ~ σ, φ (x * y) - φ y = T * ∫ x ~ m', φ (x * y) - φ y -/ ring
  have v i σ : ∫ x ~ V (σ + m i), φ x ≤ (∫ x ~ V σ, φ x) + (∫ x ~ V σ, gen m' φ x) + c := by
    rw [add_comm, V_add, int_cmul, int_swap]; grw [h]; /-> ⊢ ∫ y ~ V σ, φ y + gen m' φ y + c ≤ ((∫ x ~ V σ, φ x) + ∫ x ~ V σ, gen m' φ x) + c -/ isplit [le_rfl]
  induction s using Finset.cons_induction generalizing σ with
  | empty =>
    --> ⊢ ∀ t ∈ Set.Icc 0 1, rexp (t * T) * ((∫ x ~ V (σ + ∑ i ∈ ∅, m i), φ x) - ↑(#∅) * c - …) ≤ L * (1 + θ) ^ #∅ * rexp (t * k)
    refine fun t ⟨_, _⟩ ↦ (mul_nonpos_of_nonneg_of_nonpos (by cont) ?_).trans (by cont)
    --> t : ℝ;  x✝ : t ∈ Set.Icc 0 1;  left✝ : 0 ≤ t;  right✝ : t ≤ 1
    --> ⊢ (∫ x ~ V (σ + ∑ i ∈ ∅, m i), φ x) - ↑(#∅) * c - ∫ x ~ V (seg t σ (σ + T.toNNReal • m')), φ x ≤ 0
    have this y : gen (seg t σ (σ + T.toNNReal • m')) φ y - gen σ φ y = t * T * gen m' φ y := by ipush [gen]; /-> ⊢ ((1 - t) * ∫ x ~ σ, φ (x * y) - φ y) + t * ((∫ x ~ σ, φ (x * y) - φ y) + T * ∫ x ~ m', φ (x * y) - φ y) - ∫ x ~ σ, φ (x * y) - φ y = t * T * ∫ x ~ m', φ (x * y) - φ y -/ ring
    simp
    --> ⊢ ∫ x ~ V σ, φ x ≤ ∫ x ~ V (seg t σ (σ + T.toNNReal • m')), φ x
    rw [← sub_nonneg, duhamel _ _]; simp only [this]; /-> ⊢ 0 ≤ ∫ y ~ Vbar σ (seg t σ (σ + T.toNNReal • m')), t * T * gen m' φ y -/ cont
  | cons i s _ ih =>
    --> i : ι;  h✝ : i ∉ s
    --> ih : ∀ (σ : Law N), ∀ t ∈ Set.Icc 0 1, rexp (t * T) * ((∫ x ~ V (σ + ∑ i ∈ s, m i), φ x) - ↑(#s) * c - ∫ x ~ V (seg t σ (σ + T.toNNReal • m')), φ x) ≤ L * (1 + θ) ^ #s * rexp (t * k)
    --> ⊢ ∀ t ∈ Set.Icc 0 1, rexp (t * T) * ((∫ x ~ V (σ + ∑ i ∈ cons i s h✝, m i), φ x) - ↑(#(cons i s h✝)) * c - …) ≤ L * (1 + θ) ^ #(cons i s h✝) * rexp (t * k)
    have d A t (ht : t ∈ Set.Icc 0 1) := (hasDerivAt_mul_const T).exp.hasDerivWithinAt.fun_mul
      ((hasDerivWithinAt_V_seg (μ := σ) (μ' := σ + T.toNNReal • m') ht hφ).const_sub A)
    --> d : ∀ (A t : ℝ), t ∈ Set.Icc 0 1 → HasDerivWithinAt (fun i => rexp (i * T) * (A - ∫ x ~ V (seg i σ (σ + T.toNNReal • m')), φ x)) (rexp (t * T) * T * (A - ∫ x ~ V (seg t σ (σ + T.toNNReal • m')), φ x) + rexp (t * T) * -∫ y ~ V (seg t σ (σ + T.toNNReal • m')), gen (σ + T.toNNReal • m') φ y - gen σ φ y) (Set.Icc 0 1) t
    specialize ih (σ + m i)
    --> ih : ∀ t ∈ Set.Icc 0 1, rexp (t * T) * ((∫ x ~ V (σ + m i + ∑ i ∈ s, m i), φ x) - ↑(#s) * c - ∫ x ~ V (seg t (σ + m i) (σ + m i + T.toNNReal • m')), φ x) ≤ L * (1 + θ) ^ #s * rexp (t * k)
    rw [sum_cons, card_cons, ← add_assoc, Nat.cast_succ]
    --> ⊢ ∀ t ∈ Set.Icc 0 1, rexp (t * T) * ((∫ x ~ V (σ + m i + ∑ x ∈ s, m x), φ x) - (↑(#s) + 1) * c - …) ≤ L * (1 + θ) ^ (#s + 1) * rexp (t * k)
    refine image_le_of_deriv_right_le_deriv_boundary (fun t h ↦ (d _ t h).continuousWithinAt)
      (fun t h ↦ (d _ t ⟨h.1, h.2.le⟩).mono_of_mem_nhdsWithin (Icc_mem_nhdsGE_of_mem h)) ?_ (by cont)
      (fun t _ ↦ (hasDerivAt_mul_const k).exp.hasDerivWithinAt.const_mul _) fun t ⟨t0, t1⟩ ↦ ?_
    --> ⊢ rexp (0 * T) * (… - ∫ x ~ V (seg 0 σ (σ + T.toNNReal • m')), φ x) ≤ L * (1 + θ) ^ (#s + 1) * rexp (0 * k)
    · have a := ih 0 (by simp)
      --> a : rexp (0 * T) * ((∫ x ~ V (σ + m i + ∑ i ∈ s, m i), φ x) - ↑(#s) * c - ∫ x ~ V (seg 0 (σ + m i) (σ + m i + T.toNNReal • m')), φ x) ≤ L * (1 + θ) ^ #s * rexp (0 * k)
      have b : 1 ≤ (1 + θ) ^ #s := by cont
      simp at a ⊢
      --> a : ∫ x ~ V (σ + m i + ∑ i ∈ s, m i), φ x ≤ (L * (1 + θ) ^ #s + ∫ x ~ V (σ + m i), φ x) + ↑(#s) * c
      --> ⊢ ∫ x ~ V (σ + m i + ∑ x ∈ s, m x), φ x ≤ (L * (1 + θ) ^ (#s + 1) + ∫ x ~ V σ, φ x) + (↑(#s) + 1) * c
      linear_combination a + v i σ + int_le_const (μ := V σ) (fun x ↦ (hL x).2) + L * θ * b
    --> t : ℝ;  x✝ : t ∈ Set.Ico 0 1;  t0 : 0 ≤ t;  t1 : t < 1
    --> ⊢ rexp (t * T) * T * … + rexp (t * T) * -∫ y ~ V (seg t σ (σ + T.toNNReal • m')), gen (σ + T.toNNReal • m') φ y - gen σ φ y ≤ L * (1 + θ) ^ (#s + 1) * (rexp (t * k) * k)
    have a := ih t ⟨t0, t1.le⟩
    --> a : rexp (t * T) * ((∫ x ~ V (σ + m i + ∑ i ∈ s, m i), φ x) - ↑(#s) * c - ∫ x ~ V (seg t (σ + m i) (σ + m i + T.toNNReal • m')), φ x) ≤ L * (1 + θ) ^ #s * rexp (t * k)
    rw [show seg t _ _ = seg t σ (σ + T.toNNReal • m') + m i from law_ext_bm fun f hf ↦ by ipush; ring] at a
    --> a : rexp (t * T) * (… - ∫ x ~ V (seg t σ (σ + T.toNNReal • m') + m i), φ x) ≤ L * (1 + θ) ^ #s * rexp (t * k)
    grw [v] at a
    --> a : rexp (t * T) * (… - (((∫ x ~ V (seg t σ (σ + T.toNNReal • m')), φ x) + ∫ x ~ V (seg t σ (σ + T.toNNReal • m')), gen m' φ x) + c)) ≤ L * (1 + θ) ^ #s * rexp (t * k)
    simp only [g, int_const_mul]
    --> ⊢ … + rexp (t * T) * -(T * ∫ x ~ V (seg t σ (σ + T.toNNReal • m')), gen m' φ x) ≤ …
    linear_combination (1 + θ) * k * a
end

variable {n : ℕ} {ι : Type} [Fintype ι]

def dv (η Φ : Survey) : Survey := ⟨(η.law.prod (Q Φ)).map fun p ↦ clip (p.1.val / p.2.val), isProb_map⟩

@[fun_prop] theorem continuous_dv : Continuous fun p : Pair ↦ dv p.1 p.2 := by cont

def pool (m ν : Law Survey) : Law Survey := (m.prod ν).map fun p ↦ dv p.1 p.2

def row (u : ι → T n) (m : Law Survey) : Law (Pr n) := ∑ j, m.map (sgs (u j))

def Z (Γ : Pr n) : ℝ := ∫ X ~ Γ.law, exp (O X)

def φ (Γ : Pr n) : ℝ := log (Z Γ)

@[fun_prop] theorem Pr.continuous_mk {X : Type} [TopologicalSpace X] {μ : X → Law (Ten n)} {k : ∀ x, IsProb (μ x)} (h : Continuous μ) :
    Continuous fun x ↦ Pr.mk (μ x) (k x) := continuous_induced_rng.2 h

theorem mul_clip (l a : Act) : a.val * (clip (l.val / a.val)).val = max l.val a.val := by
  ipush [mul_max_of_nonneg, mul_div_cancel₀, mul_one, max_comm l.val]

theorem vertex {u p : ι → T n} (hu : ∀ i j, ¬Ok (u i) (u j)) (hp : ∀ j f, Ok (u j) f → Ok (p j) f) (m μ : Law Survey) (Γ : Pr n) :
    ∫ R ~ V (row u m), φ (R * Γ) ≤ φ Γ + gen (row p (pool m (V μ))) φ Γ + (F μ - link μ (V μ)) := by
  obtain ⟨K, hK, hu⟩ : ∃ K, Row K ∧ ∀ j, K (u j) := ⟨fun e ↦ ∃ j, u j = e, by grind [Row], by simp⟩
  let γ := wt (fun X ↦ exp (O X) / Z Γ) Γ.law
  have : IsProb γ := isProb_of_tot (by ipush [γ, int_div]; /-> ⊢ (∫ x ~ Γ.law, rexp (O x)) / Z Γ = 1 -/ exact div_self (by cont))
  let k X (R : Pr n) : Survey := ⟨R.law.map (κ K X), isProb_map⟩
  have : Continuous fun p : _ × _ ↦ k p.1 p.2 := by cont
  --> this : Continuous fun p => k p.1 p.2
  have k1 X : k X 1 = 1 := survey_ext fun f hf ↦ by ipush [k, κ_one hK]
  have k2 X R R' : k X (R * R') = k X R * k X R' := survey_ext fun f hf ↦ by ipush [k, κ_mul hK]
  let a := (row u m).map fun R ↦ (R, (1 : Survey))
  let b := μ.map fun Φ ↦ ((1 : Pr n), Φ)
  have Va : _ = V a := V_map rfl (by simp) (by cont)
  --> Va : (FiniteMeasure.map (V (row u m)) fun R => (R, 1)) = V a
  have Vb : _ = V b := V_map rfl (by simp) (by cont)
  --> Vb : (FiniteMeasure.map (V μ) fun Φ => (1, Φ)) = V b
  have H := log_mix_le (P := V b + cmul a (V b) + (tot b).toNNReal • V b) (P' := V a + cmul b (V b) + (tot a).toNNReal • V b)
    (by ipush; ring) (fun χ ⟨h1, h2, _⟩ ↦ by
      --> χ : Pr n × Survey → ℝ;  x✝ : Chr χ;  h1 : χ 1 = 1
      --> h2 : ∀ (a b : Pr n × Survey), χ (a * b) = χ a * χ b;  bm✝ : BM χ
      --> ⊢ ∫ x ~ V b + cmul a (V b) + (tot b).toNNReal • V b, χ x ≤ ∫ x ~ V a + cmul b (V b) + (tot a).toNNReal • V b, χ x
      ipush [h2, int_const_mul, int_mul_const, int_V_char h1 h2]
      --> ⊢ rexp ((∫ x ~ b, χ x) - tot b) + (∫ x ~ a, χ x) * rexp ((∫ x ~ b, χ x) - tot b) + tot b * rexp ((∫ x ~ b, χ x) - tot b) ≤ rexp ((∫ x ~ a, χ x) - tot a) + (∫ x ~ b, χ x) * rexp ((∫ x ~ b, χ x) - tot b) + tot a * rexp ((∫ x ~ b, χ x) - tot b)
      generalize ∫ x ~ a, χ x = x, ∫ x ~ b, χ x = y
      --> x y : ℝ
      --> ⊢ rexp (y - tot b) + x * rexp (y - tot b) + tot b * rexp (y - tot b) ≤ rexp (x - tot a) + y * rexp (y - tot b) + tot a * rexp (y - tot b)
      grw [← sub_add_cancel (x - _) (y - tot b), exp_add, ← add_one_le_exp (x - _ - _)]
      --> ⊢ … ≤ (x - tot a - (y - tot b) + 1) * rexp (y - tot b) + y * rexp (y - tot b) + tot a * rexp (y - tot b)
      exact le_of_eq (by ring)) γ (fun X x ↦ k X x.1 * x.2) (by cont) (by simp [k1]) (fun _ _ _ ↦ by simp [k2]; /-> x✝² : Ten n;  x✝¹ x✝ : Pr n × Survey  ⊢ k x✝² x✝¹.1 * k x✝² x✝.1 * (x✝¹.2 * x✝.2) = k x✝² x✝¹.1 * x✝¹.2 * (k x✝² x✝.1 * x✝.2) -/ ac_rfl)
  --> H : ∫ x ~ V a + cmul b (V b) + (tot a).toNNReal • V b, log (∫ ω ~ γ, S (k ω x.1 * x.2)) ≤ ∫ x ~ V b + cmul a (V b) + (tot b).toNNReal • V b, log (∫ ω ~ γ, S (k ω x.1 * x.2))
  simp only [← Va, ← Vb] at H
  --> H : ∫ x ~ (FiniteMeasure.map (V (row u m)) fun R => (R, 1)) + cmul b (FiniteMeasure.map (V μ) fun Φ => (1, Φ)) + (tot a).toNNReal • FiniteMeasure.map (V μ) fun Φ => (1, Φ), log (∫ ω ~ γ, S (k ω x.1 * x.2)) ≤ ∫ x ~ (FiniteMeasure.map (V μ) fun Φ => (1, Φ)) + cmul a (FiniteMeasure.map (V μ) fun Φ => (1, Φ)) + (tot b).toNNReal • FiniteMeasure.map (V μ) fun Φ => (1, Φ), log (∫ ω ~ γ, S (k ω x.1 * x.2))
  ipush [a, b, Prod.mk_mul_mk, k1, one_mul, mul_one, int_const_prob] at H
  --> H : ((∫ y ~ V (row u m), log (∫ ω ~ γ, S (k ω y))) + ∫ y ~ μ, ∫ y_1 ~ V μ, log (S (y * y_1))) + tot (row u m) * ∫ y ~ V μ, log (S y) ≤ ((∫ y ~ V μ, log (S y)) + ∫ y ~ row u m, ∫ y_1 ~ V μ, log (∫ ω ~ γ, S (k ω y * y_1))) + tot μ * ∫ y ~ V μ, log (S y)
  have A : ∫ R ~ V (row u m), φ (R * Γ) = ∫ R ~ V (row u m), φ Γ + log (∫ X ~ γ, S (k X R)) := by
    let c (R : Pr n) : Pr n := ⟨R.law.map (cut K), isProb_map⟩
    have this j η : c (sgs (u j) η) = sgs (u j) η := Pr.ext (law_ext fun f hf ↦ by ipush [c, cut_sg (hu j)])
    have : (row u m).map c = row u m := law_ext fun f hf ↦ by ipush [row, this]
    nth_rw 1 [← this]
    --> ⊢ ∫ R ~ V (FiniteMeasure.map (row u m) c), φ (R * Γ) = ∫ R ~ V (row u m), φ Γ + log (∫ X ~ γ, S (k X R))
    rw [← V_map (Pr.ext (law_ext fun f hf ↦ by ipush [c, cut_one])) fun _ _ ↦ Pr.ext (law_ext fun f hf ↦ by ipush [c, cut_mul]), int_map]
    --> ⊢ ∫ y ~ V (row u m), φ (c y * Γ) = ∫ R ~ V (row u m), φ Γ + log (∫ X ~ γ, S (k X R))
    icongr R
    --> R : Pr n  ⊢ φ (c R * Γ) = φ Γ + log (∫ X ~ γ, S (k X R))
    ipush [φ, ← log_mul, γ, div_mul_eq_mul_div, int_div, mul_div_cancel₀, mul_comm (c R)]
    --> ⊢ log (Z (Γ * c R)) = log (∫ x ~ Γ.law, rexp (O x) * S (k x R))
    ipush [Z, S, k, c, κ_val hK, exp_sub, int_div, mul_div_cancel₀]
  have B : ∫ R ~ row u m, ∫ Φ ~ V μ, log (∫ X ~ γ, S (k X R * Φ)) - log (S Φ) ≤ gen (row p (pool m (V μ))) φ Γ := by
    ipush [gen, row, pool]
    --> ⊢ ∑ x, ∫ y ~ m, ∫ Φ ~ V μ, log (∫ X ~ γ, S (k X (sgs (u x) y) * Φ)) - log (S Φ) ≤ ∑ x, ∫ x_1 ~ m, ∫ y ~ V μ, φ (sgs (p x) (dv x_1 y) * Γ) - φ Γ
    refine sum_le_sum fun j _ ↦ ?_
    --> j : ι;  x✝ : j ∈ univ
    --> ⊢ ∫ y ~ m, ∫ Φ ~ V μ, log (∫ X ~ γ, S (k X (sgs (u j) y) * Φ)) - log (S Φ) ≤ ∫ x ~ m, ∫ y ~ V μ, φ (sgs (p j) (dv x y) * Γ) - φ Γ
    imono η Φ
    --> η Φ : Survey
    --> ⊢ log (∫ X ~ γ, S (k X (sgs (u j) η) * Φ)) - log (S Φ) ≤ φ (sgs (p j) (dv η Φ) * Γ) - φ Γ
    isimp [φ, ← log_div]
    --> ⊢ log ((∫ X ~ γ, S (k X (sgs (u j) η) * Φ)) / S Φ) ≤ log (Z (sgs (p j) (dv η Φ) * Γ) / Z Γ)
    refine log_le_log (by cont) ?_
    --> ⊢ (∫ X ~ γ, S (k X (sgs (u j) η) * Φ)) / S Φ ≤ Z (sgs (p j) (dv η Φ) * Γ) / Z Γ
    ipush [γ, div_mul_eq_mul_div, int_div, mul_comm _ Γ]
    --> ⊢ (∫ x ~ Γ.law, rexp (O x) * S (k x (sgs (u j) η) * Φ)) / Z Γ / S Φ ≤ Z (Γ * sgs (p j) (dv η Φ)) / Z Γ
    rw [div_right_comm]
    --> ⊢ (∫ x ~ Γ.law, rexp (O x) * S (k x (sgs (u j) η) * Φ)) / S Φ / Z Γ ≤ Z (Γ * sgs (p j) (dv η Φ)) / Z Γ
    gcongr ?_ / _
    --> ⊢ (∫ x ~ Γ.law, rexp (O x) * S (k x (sgs (u j) η) * Φ)) / S Φ ≤ Z (Γ * sgs (p j) (dv η Φ))
    ipush [Z, dv, S_mul_eq, k, int_div]
    --> ⊢ (∫ x ~ Γ.law, rexp (O x) * ∫ y ~ η.law, ∫ b ~ Φ.law, max (κ K x (sg (u j) y)).val b.val) / S Φ ≤ (∫ x ~ Γ.law, ∫ x_1 ~ η.law, ∫ a ~ Φ.law, a.val * rexp (O (x * sg (p j) (clip (x_1.val / a.val))))) / S Φ
    simp only [← int_const_mul]
    --> ⊢ (∫ x ~ Γ.law, ∫ x_1 ~ η.law, ∫ x_2 ~ Φ.law, rexp (O x) * max (κ K x (sg (u j) x_1)).val x_2.val) / S Φ ≤ …
    gcongr ?_ / _
    --> ⊢ ∫ x ~ Γ.law, … ≤ ∫ x ~ Γ.law, …
    imono X l A
    --> X : Ten n;  l A : Act
    --> ⊢ rexp (O X) * max (κ K X (sg (u j) l)).val A.val ≤ A.val * rexp (O (X * sg (p j) (clip (l.val / A.val))))
    isimp [κ_val hK, cut_sg (hu j), mul_max_of_nonneg, exp_sub, mul_div_cancel₀]
    --> ⊢ max (rexp (O (X * sg (u j) l))) (rexp (O X) * A.val) ≤ A.val * rexp (O (X * sg (p j) (clip (l.val / A.val))))
    refine max_le ?_ (by grw [← O_le_mul, mul_comm])
    --> ⊢ rexp (O (X * sg (u j) l)) ≤ A.val * rexp (O (X * sg (p j) (clip (l.val / A.val))))
    grw [O_sg (b := clip (l.val / A.val)) (hp j) (log_act A), exp_add, exp_log A.val_pos, mul_comm]
    --> ⊢ log l.val ≤ log (clip (l.val / A.val)).val + log A.val
    rw [add_comm, ← log_mul (by cont) (by cont), mul_clip]
    --> ⊢ log l.val ≤ log (max l.val A.val)
    gcongr; /-> ⊢ l.val ≤ max l.val A.val -/ simp
  isplit [F, link] at A B ⊢
  --> A : ∫ R ~ V (row u m), φ (R * Γ) = φ Γ + ∫ x ~ V (row u m), log (∫ X ~ γ, S (k X x))
  --> B : (∫ x ~ row u m, ∫ x_1 ~ V μ, log (∫ X ~ γ, S (k X x * x_1))) - tot (row u m) * ∫ x ~ V μ, log (S x) ≤ gen (row p (pool m (V μ))) φ Γ
  --> ⊢ ∫ R ~ V (row u m), φ (R * Γ) ≤ … + ((∫ Φ ~ V μ, log (S Φ)) - ((∫ x ~ μ, ∫ x_1 ~ V μ, log (S (x * x_1))) - tot μ * ∫ Φ ~ V μ, log (S Φ)))
  linarith

theorem gen_pool (p : ι → T n) (m ν : Law Survey) (Γ : Pr n) : gen (row p (pool m ν)) φ Γ ∈ Set.Icc 0 (∑ _j : ι, link m ν) := by
  have a e Φ : Z Γ ≤ Z (Γ * sgs e Φ) := by ipush [Z]; grw [← O_le_mul]; /-> ⊢ ∫ X ~ Γ.law, rexp (O X) ≤ ∫ x ~ Γ.law, ∫ y ~ Φ.law, rexp (O x) -/ isplit [le_rfl]
  have b e η Φ : Z (Γ * sgs e (dv η Φ)) ≤ Z Γ * S (η * Φ) / S Φ := by
    ipush [Z, dv, S_mul_eq, int_div]
    --> ⊢ (∫ x ~ Γ.law, ∫ x_1 ~ η.law, ∫ a ~ Φ.law, a.val * rexp (O (x * sg e (clip (x_1.val / a.val))))) / S Φ ≤ ((∫ X ~ Γ.law, rexp (O X)) * ∫ a ~ η.law, ∫ b ~ Φ.law, max a.val b.val) / S Φ
    gcongr ?_ / _
    --> ⊢ ∫ x ~ Γ.law, … ≤ (∫ X ~ Γ.law, rexp (O X)) * …
    ipull
    --> ⊢ … ≤ ∫ x ~ Γ.law, ∫ x_1 ~ η.law, ∫ x_2 ~ Φ.law, rexp (O x) * max x_1.val x_2.val
    imono X l a
    --> X : Ten n;  l a : Act
    --> ⊢ a.val * rexp (O (X * sg e (clip (l.val / a.val)))) ≤ rexp (O X) * max l.val a.val
    grw [O_sg (e' := e) (b := 1) (fun _ ↦ id) (log_act _) (le_add_of_nonneg_left (log_act _)), sg_one, mul_one, exp_add,
      exp_log (by cont), mul_left_comm, mul_clip]
  ipush [gen, row, pool, mul_comm _ Γ, φ, link]
  --> ⊢ ∑ x, ∫ x_1 ~ m, ∫ y ~ ν, log (Z (Γ * sgs (p x) (dv x_1 y))) - log (Z Γ) ∈ Set.Icc 0 (∑ _j, ∫ η ~ m, ∫ Φ ~ ν, log (S (η * Φ)) - log (S Φ))
  refine ⟨sum_nonneg fun _ _ ↦ int_nonneg fun _ ↦ int_nonneg fun _ ↦ by grw [← a, sub_self], sum_le_sum fun _ _ ↦ ?_⟩
  --> x✝¹ : ι;  x✝ : x✝¹ ∈ univ  ⊢ ∫ x ~ m, ∫ y ~ ν, log (Z (Γ * sgs (p x✝¹) (dv x y))) - log (Z Γ) ≤ …
  imono η Φ
  --> η Φ : Survey  ⊢ log (Z (Γ * sgs (p x✝¹) (dv η Φ))) - log (Z Γ) ≤ log (S (η * Φ)) - log (S Φ)
  grw [b]
  --> ⊢ log (Z Γ * S (η * Φ) / S Φ) - log (Z Γ) ≤ log (S (η * Φ)) - log (S Φ)
  isimp [log_mul, log_div]
  --> ⊢ log (Z Γ) + log (S (η * Φ)) - log (S Φ) - log (Z Γ) ≤ log (S (η * Φ)) - log (S Φ)
  linarith

end AP.Lx
end
end

section -- L.Main
/-! The lower bound. -/

open MeasureTheory Finset Real Filter Topology

noncomputable section

namespace AP.Lx

variable {n : ℕ} {ι : Type} [Fintype ι] {θ y : ℝ}

theorem stage (u : Fin n → ι → T n) (p : ι → T n) (m μ : Law Survey) (a : ℝ) (ha : 0 ≤ a) (hθ : 0 < θ)
    (hu : ∀ v i j, ¬Ok (u v i) (u v j) := by grind [Ok]) (hp : ∀ v j f, Ok (u v j) f → Ok (p j) f := by grind [Ok]) :
    ∫ Γ ~ V (∑ v, row (u v) (a.toNNReal • m)), φ Γ ≤ (∫ Γ ~ V (row p (((1 + θ) * n * a).toNNReal • pool m (V μ))), φ Γ) +
      n * (F μ - link μ (V μ)) + Fintype.card ι * a * link m (V μ) / θ := by
  have : 0 ≤ link m (V μ) := int_nonneg fun _ ↦ int_nonneg fun _ ↦ by grw [← S_le_mul_right, sub_self]
  have := stage_le (L := Fintype.card ι * a * link m (V μ) / θ) (by cont) _ hθ n.cast_nonneg (fun v ↦ vertex (hu v) (hp v) (a.toNNReal • m) μ)
    (fun Γ ↦ by convert gen_pool p _ _ Γ; ipush [link]; simp; field) (by cont) univ 0 1 (by simp)
  --> this : rexp (1 * ((1 + θ) * ↑n)) * ((∫ x ~ V (0 + ∑ i, row (u i) (a.toNNReal • m)), φ x) - ↑(#univ) * (F μ - link μ (V μ)) - ∫ x ~ V (seg 1 0 (0 + ((1 + θ) * ↑n).toNNReal • row p (pool (a.toNNReal • m) (V μ)))), φ x) ≤ ↑(Fintype.card ι) * a * link m (V μ) / θ * (1 + θ) ^ #univ * rexp (1 * ↑n)
  grw [pow_le_pow_left₀ (by positivity) ((add_comm ..).trans_le (add_one_le_exp θ)) _] at this
  --> this : … ≤ … * rexp θ ^ #univ * rexp (1 * ↑n)
  rw [← le_div_iff₀' (exp_pos _), ← exp_nat_mul, mul_assoc _ (exp _), ← exp_add, mul_div_assoc _ (exp _), ← exp_sub] at this
  --> this : … - … ≤ … * rexp (↑(#univ) * θ + 1 * ↑n - 1 * ((1 + θ) * ↑n))
  rw [show row p _ = ((1 + θ) * n).toNNReal • row p (pool (a.toNNReal • m) (V μ)) from law_ext fun f hf ↦ by ipush [row, pool, ← mul_sum]; /-> f : Pr n → ℝ;  hf : Continuous f  ⊢ (1 + θ) * ↑n * a * ∑ i, ∫ x ~ m, ∫ y ~ V μ, f (sgs (p i) (dv x y)) = (1 + θ) * ↑n * (a * ∑ i, ∫ x ~ m, ∫ y ~ V μ, f (sgs (p i) (dv x y))) -/ ring]
  --> ⊢ … ≤ (∫ Γ ~ V (((1 + θ) * ↑n).toNNReal • row p (pool (a.toNNReal • m) (V μ))), φ Γ) + ↑n * (F μ - link μ (V μ)) + …
  simp [show n * θ + n = (1 + θ) * n by ring] at this
  --> this : ∫ x ~ V (∑ i, row (u i) (a.toNNReal • m)), φ x ≤ (… + ∫ x ~ V (((1 + θ) * ↑n).toNNReal • row p (pool (a.toNNReal • m) (V μ))), φ x) + ↑n * (F μ - link μ (V μ))
  linarith

theorem last (m μ : Law Survey) (s : Finset (Fin n)) :
    ∫ Γ ~ V (∑ v ∈ s, m.map (sgs (none, none, v))), φ Γ ≤ #s * (link m (V μ) + (F μ - link μ (V μ))) := by
  induction s using Finset.cons_induction with
  --> ⊢ ∫ Γ ~ V (∑ v ∈ ∅, …), φ Γ ≤ ↑(#∅) * …
  | empty => simp [V_zero, int_pt, φ, Z, Pr.law_one, O_one]
  | cons v s _ ih =>
    --> v : Fin n;  h✝ : v ∉ s
    --> ih : ∫ Γ ~ V (∑ v ∈ s, FiniteMeasure.map m (sgs (none, none, v))), φ Γ ≤ ↑(#s) * (link m (V μ) + (F μ - link μ (V μ)))
    --> ⊢ ∫ Γ ~ V (∑ v ∈ cons v s h✝, …), φ Γ ≤ ↑(#(cons v s h✝)) * …
    have := vertex (u := fun _ : Unit ↦ (none, none, v)) (by simp [Ok]) (fun _ _ ↦ id) m μ
    --> this : ∀ (Γ : Pr n), ∫ R ~ V (row (fun x => (none, none, v)) m), φ (R * Γ) ≤ φ Γ + gen (row (fun x => (none, none, v)) (pool m (V μ))) φ Γ + (F μ - link μ (V μ))
    rw [row, Fintype.sum_unique] at this
    --> this : ∀ (Γ : Pr n), ∫ R ~ V (FiniteMeasure.map m (sgs (none, none, v))), φ (R * Γ) ≤ …
    rw [sum_cons, V_add, int_cmul, int_swap]
    --> ⊢ ∫ y ~ V (∑ x ∈ s, FiniteMeasure.map m (sgs (none, none, x))), ∫ x ~ V (FiniteMeasure.map m (sgs (none, none, v))), φ (x * y) ≤ …
    grw [this, (gen_pool ..).2]
    --> ⊢ ∫ y ~ …, φ y + ∑ _j, link m (V μ) + (F μ - link μ (V μ)) ≤ …
    isplit
    --> ⊢ (∫ x ~ …, φ x) + ∑ x, link m (V μ) + (F μ - link μ (V μ)) ≤ …
    simp [card_cons, -cons_eq_insert]
    --> ⊢ … + link m (V μ) + (F μ - link μ (V μ)) ≤ (↑(#s) + 1) * …
    linarith

theorem pool_pool (ω : Law Act) (ν : Law Survey) : pool (pool (ω.map sure) ν) ν = E ω ν ν := by
  have (l a b : Act) : clip ((clip (l.val / a.val)).val / b.val) = clip (l.val / (a.val * b.val)) := by
    ext; /-> ⊢ (clip ((clip (l.val / a.val)).val / b.val)).val = (clip (l.val / (a.val * b.val))).val -/ rw [clip_div_val, clip_div_val, clip_div_val, ← max_div_div_right b.val_pos.le, div_div, ← max_assoc, max_eq_left (div_le_self zero_le_one b.2)]
  have this l Φ Ψ : dv (dv (sure l) Φ) Ψ = edge l Φ Ψ := survey_ext fun f hf ↦ by isimp [dv, edge, int_map, int_prod, int_sure, this]
  exact law_ext fun f hf ↦ by ipush [pool, this]

theorem real_le (h0 : 0 < y) (hθ : 0 < θ) (hn : 5 ≤ n) (h : 20 * (1 + θ) / θ ≤ n) :
    ∫ X ~ (iid n (entry n y)).law, O X ≤ ∫ Γ ~ V (row (n := n) emb (((1 + θ) / n ^ 2).toNNReal • (acts y).map sure)), φ Γ := by
  let d (X : Ten n) : Pr n := ⟨pt X, inferInstance⟩
  have this e a : sgs e (sure a) = d (sg e a) := Pr.ext (law_ext fun f hf ↦ by ipush [d])
  have (a : NNReal) : row emb (a • (acts y).map sure) = (pois n (a • acts y)).map d := law_ext fun f hf ↦ by ipush [row, pois, this]
  rw [this, ← V_map rfl fun _ _ ↦ Pr.ext (law_ext fun f hf ↦ by ipush [d]), V_pois]
  --> ⊢ ∫ X ~ (iid n (entry n y)).law, O X ≤ ∫ Γ ~ FiniteMeasure.map (iid n { law := V (((1 + θ) / ↑n ^ 2).toNNReal • acts y), prob := ⋯ }).law d, φ Γ
  ipush [φ, Z, d, log_exp]
  --> ⊢ ∫ X ~ (iid n (entry n y)).law, O X ≤ ∫ X ~ …, O X
  refine int_O_le (lo_prod (fun χ c ↦ ?_) _)
  --> χ : Act → ℝ;  c : Chr χ
  --> ⊢ ∫ a ~ { law := V (((1 + θ) / ↑n ^ 2).toNNReal • acts y), prob := ⋯ }.law, χ a ≤ ∫ a ~ (entry n y).law, χ a
  have := c.bm
  --> this : BM χ
  have a x : 0 ≤ χ x ∧ χ x ≤ 1 := by have := c.cases x; /-> this : χ x = 0 ∨ χ x = 1 -/ grind
  have b : 0 ≤ ∫ a ~ acts y, χ a := by cont
  have d : ∫ a ~ acts y, χ a ≤ 20 := (int_mono fun x ↦ (a x).2).trans_eq tot_acts
  ipush [int_entry h0 hn c, int_V_char c.one c.mul]
  --> ⊢ rexp (((1 + θ) / ↑n ^ 2 * ∫ a ~ acts y, χ a) - (1 + θ) / ↑n ^ 2 * 20) ≤ ((∫ a ~ acts y, χ a) - 20) / ↑n ^ 2 + 1
  generalize ∫ a ~ acts y, χ a = x at *
  --> x : ℝ;  b : 0 ≤ x;  d : x ≤ 20
  --> ⊢ rexp ((1 + θ) / ↑n ^ 2 * x - (1 + θ) / ↑n ^ 2 * 20) ≤ (x - 20) / ↑n ^ 2 + 1
  grw [show (n : ℝ) ≤ n ^ 2 from mod_cast Nat.le_self_pow (by simp) n, div_le_iff₀ hθ] at h
  --> h : 20 * (1 + θ) ≤ ↑n ^ 2 * θ
  rw [← mul_sub, ← neg_sub, mul_neg, exp_neg]
  --> ⊢ (rexp ((1 + θ) / ↑n ^ 2 * (20 - x)))⁻¹ ≤ -(20 - x) / ↑n ^ 2 + 1
  grw [inv_anti₀ (by cont) (add_one_le_exp _), inv_le_iff_one_le_mul₀ (by cont)]
  --> ⊢ 1 ≤ (-(20 - x) / ↑n ^ 2 + 1) * ((1 + θ) / ↑n ^ 2 * (20 - x) + 1)
  field_simp
  --> ⊢ ↑n ^ 4 ≤ (-(20 - x) + ↑n ^ 2) * ((20 - x) * (1 + θ) + ↑n ^ 2)
  have := sub_nonneg.2 d
  --> this : 0 ≤ 20 - x
  linear_combination (20 - x) * (h + (1 + θ) * b)

theorem goalL : GoalL := by
  intro y μ h0 h1
  --> y : ℝ;  μ : Law Survey;  h0 : 0.6 ≤ y;  h1 : y ≤ 0.62  ⊢ 20 - P y μ ≤ value
  replace h0 : 0 < y := by linarith
  let ν := V μ
  let f θ := 20 - ((1 + θ) ^ 3 * G (acts y) ν ν ν + 3 * (F μ - link μ ν)) / y
  rw [show 20 - P y μ = f 0 by simp only [f, P, bethe]; /-> ⊢ 20 - (3 * F μ + G (acts y) (V μ) (V μ) (V μ) - 3 * link μ (V μ)) / y = 20 - ((1 + 0) ^ 3 * G (acts y) ν ν ν + 3 * (F μ - link μ ν)) / y -/ ring]
  --> ⊢ f 0 ≤ value
  refine le_of_tendsto (x := 𝓝[>] 0) (Continuous.continuousWithinAt (by cont)) (eventually_nhdsWithin_of_forall fun θ (hθ : 0 < θ) ↦ ?_)
  --> θ : ℝ;  hθ : 0 < θ  ⊢ f θ ≤ value
  let m := (acts y).map sure
  have t := (tendsto_const_div_atTop_nhds_zero_nat (((1 + θ) * link m ν + (1 + θ) ^ 2 * link (pool m ν) ν) / θ / y)).const_sub (f θ)
  --> t : Tendsto (fun x => f θ - ((1 + θ) * link m ν + (1 + θ) ^ 2 * link (pool m ν) ν) / θ / y / ↑x) atTop (𝓝 (f θ - 0))
  rw [sub_zero] at t
  --> t : Tendsto (fun x => f θ - ((1 + θ) * link m ν + (1 + θ) ^ 2 * link (pool m ν) ν) / θ / y / ↑x) atTop (𝓝 (f θ))
  refine t.limsup_eq.ge.trans (limsup_le_limsup ?_ t.isCoboundedUnder_le (isBoundedUnder_of ⟨20, fun n ↦ ?_⟩))
  --> ⊢ (fun x => f θ - ((1 + θ) * link m ν + (1 + θ) ^ 2 * link (pool m ν) ν) / θ / y / ↑x) ≤ᶠ[atTop] fun n => Problem.meanLeast n / ↑n
  · filter_upwards [eventually_ge_atTop 5, tendsto_natCast_atTop_atTop.eventually_ge_atTop (20 * (1 + θ) / θ)] with n hn h
    --> n : ℕ;  hn : 5 ≤ n;  h : 20 * (1 + θ) / θ ≤ ↑n
    --> ⊢ f θ - ((1 + θ) * link m ν + (1 + θ) ^ 2 * link (pool m ν) ν) / θ / y / ↑n ≤ Problem.meanLeast n / ↑n
    have a := real_le h0 hθ hn h
    --> a : ∫ X ~ (iid n (entry n y)).law, O X ≤ ∫ Γ ~ V (row emb (((1 + θ) / ↑n ^ 2).toNNReal • FiniteMeasure.map (acts y) sure)), φ Γ
    have r {ι : Type} [Fintype ι] (u : Fin n × ι → T n) m : row u m = ∑ v, row (fun j ↦ u (v, j)) m := Fintype.sum_prod_type _
    unfold emb at a
    --> a : ∫ X ~ (iid n (entry n y)).law, O X ≤ ∫ Γ ~ V (row (fun t => (some t.1, some t.2.1, t.2.2)) …), φ Γ
    grw [int_real h0 h1, r, stage _ (fun j ↦ (none, some j.1, j.2)) _ μ _ (by cont) hθ, r,
      stage _ (fun j ↦ (none, none, j)) _ μ _ (by cont) hθ, row, last _ μ, pool_pool, link, int_smul_law, ← link, ← G,
      coe_toNNReal _ (by cont)] at a
    simp at a
    --> a : y * (20 * ↑n - Problem.meanLeast n) ≤ ↑n * ((1 + θ) * ↑n * ((1 + θ) * ↑n * ((1 + θ) / ↑n ^ 2)) * G (acts y) (V μ) (V μ) (V μ) + (F μ - link μ (V μ))) + ↑n * (F μ - link μ (V μ)) + ↑n * ((1 + θ) * ↑n * ((1 + θ) / ↑n ^ 2)) * link (pool (FiniteMeasure.map (acts y) sure) (V μ)) (V μ) / θ + ↑n * (F μ - link μ (V μ)) + ↑n * ↑n * ((1 + θ) / ↑n ^ 2) * link (FiniteMeasure.map (acts y) sure) (V μ) / θ
    linear_combination (norm := exact le_of_eq (by simp only [f, ν, m]; field)) a / y / (n : ℝ)
  --> n : ℕ  ⊢ Problem.meanLeast n / ↑n ≤ 20
  · have := (int_nonneg O_nonneg).trans_eq (int_real (n := n) h0 h1)
    --> this : 0 ≤ y * (20 * ↑n - Problem.meanLeast n)
    exact div_le_of_le_mul₀ (by cont) (by cont) (by nlinarith)

end AP.Lx
end
end

section -- M.Grid
/-! A holomorphic function that is small on a grid is small in between. -/

open Finset

namespace AP.Mx

/-- `f` is holomorphic and bounded by `M` within distance 1 of `x`. -/
def Hol (x : ℝ) (f : ℂ → ℂ) (M : ℝ) : Prop := ∀ z : ℂ, |z.re - x| ≤ 1 → |z.im| ≤ 1 → DifferentiableAt ℂ f z ∧ ‖f z‖ ≤ M

variable {f g : ℂ → ℂ} {a L M M' η x t σ : ℝ} {z v e : ℂ} {N : ℕ}

theorem Hol.taylor (h : Hol x f M) : ∃ a b c : ℂ, ∀ d : ℝ, |d| ≤ 0.2 → ‖f x + a * d + b * d ^ 2 + c * d ^ 3 - f (x + d : ℝ)‖ ≤ M * |d| ^ 4 / (1 - |d|) := by
  have k (z) (hz : z ∈ Metric.closedBall (x : ℂ) 1) := have hz := mem_closedBall_iff_norm.1 hz
    h z ((Complex.abs_re_le_norm _).trans hz) (by simpa using (Complex.abs_im_le_norm _).trans hz)
  --> k : ∀ z ∈ Metric.closedBall (↑x) 1, DifferentiableAt ℂ f z ∧ ‖f z‖ ≤ M
  have d := DifferentiableOn.diffContOnCl_ball (fun z hz ↦ (k z hz).1.differentiableWithinAt) subset_rfl
  --> d : DiffContOnCl ℂ f (Metric.ball (↑x) 1)
  refine ⟨iteratedDeriv 1 f x, iteratedDeriv 2 f x / 2, iteratedDeriv 3 f x / 6, fun y hy ↦ ?_⟩
  --> y : ℝ;  hy : |y| ≤ 0.2
  --> ⊢ ‖f ↑x + iteratedDeriv 1 f ↑x * ↑y + iteratedDeriv 2 f ↑x / 2 * ↑y ^ 2 + iteratedDeriv 3 f ↑x / 6 * ↑y ^ 3 - f ↑(x + y)‖ ≤ M * |y| ^ 4 / (1 - |y|)
  have h1 : |y| < 1 := by linarith
  refine le_of_eq_of_le (congrArg _ ?_) (norm_sub_le_of_geometric_bound_of_hasSum h1 (fun n ↦ ?_) (Complex.hasSum_taylorSeries_on_ball d.1 (z := x + y) (by simpa)) 4)
  --> ⊢ … = ∑ x_1 ∈ range 4, (↑x_1.factorial)⁻¹ • (↑x + ↑y - ↑x) ^ x_1 • iteratedDeriv x_1 f ↑x - f (↑x + ↑y)
  · simp [sum_range_succ, Nat.factorial]; /-> ⊢ f ↑x + deriv f ↑x * ↑y + iteratedDeriv 2 f ↑x / 2 * ↑y ^ 2 + iteratedDeriv 3 f ↑x / 6 * ↑y ^ 3 = f ↑x + ↑y * deriv f ↑x + 2⁻¹ * (↑y ^ 2 * iteratedDeriv 2 f ↑x) + 6⁻¹ * (↑y ^ 3 * iteratedDeriv 3 f ↑x) -/ ring
  --> n : ℕ  ⊢ ‖(↑n.factorial)⁻¹ • (↑x + ↑y - ↑x) ^ n • iteratedDeriv n f ↑x‖ ≤ M * |y| ^ n
  · grw [norm_smul, norm_smul, Complex.norm_iteratedDeriv_le_of_forall_mem_sphere_norm_le n one_pos d fun z hz ↦ (k z (le_of_eq hz)).2]
    --> ⊢ ‖(↑n.factorial)⁻¹‖ * (‖(↑x + ↑y - ↑x) ^ n‖ * (↑n.factorial * M / 1 ^ n)) ≤ M * |y| ^ n
    simp; field_simp; /-> ⊢ |y| ^ n * M ≤ |y| ^ n * M -/ rfl

theorem Hol.grid (h : Hol x f M) (hg : ∀ m < N + 4, ‖f (a + (m - 1) * (L / N) : ℝ)‖ + 20 * M * (L / N) ^ 4 ≤ 0.8 * η)
    (hx : a ≤ x ∧ x ≤ a + L ∧ 0 < L ∧ 10 * L ≤ N) : ‖f x‖ ≤ η := by
  obtain ⟨x0, x1, hL, hN⟩ := hx
  --> x0 : a ≤ x;  x1 : x ≤ a + L;  hL : 0 < L;  hN : 10 * L ≤ ↑N
  have N0 : (0 : ℝ) < N := by linarith
  have M0 := (norm_nonneg _).trans (h x (by simp) (by simp)).2
  --> M0 : 0 ≤ M
  have d0 := div_pos hL N0
  --> d0 : 0 < L / ↑N
  have d1 : L / N ≤ 0.1 := by rw [div_le_iff₀ N0]; /-> ⊢ L ≤ 0.1 * ↑N -/ linarith
  obtain ⟨m, s, hm, s0, s1, e⟩ : ∃ (m : ℕ) (s : ℝ), m ≤ N ∧ 0 ≤ s ∧ s ≤ 1 ∧ x = a + (m + s) * (L / N) := by
    refine ⟨⌊(x - a) / (L / N)⌋₊, _, Nat.floor_le_of_le ?_, sub_nonneg.2 (Nat.floor_le (R := ℝ) (div_nonneg (sub_nonneg.2 x0) d0.le)), (Nat.self_sub_floor_lt_one _).le, ?_⟩ <;> field_simp <;> linarith
  generalize L / N = d at *
  --> d : ℝ;  hg : ∀ m < N + 4, ‖f ↑(a + (↑m - 1) * d)‖ + 20 * M * d ^ 4 ≤ 0.8 * η;  d0 : 0 < d
  --> d1 : d ≤ 0.1;  e : x = a + (↑m + s) * d
  obtain ⟨a1, a2, a3, k⟩ := h.taylor
  --> a1 a2 a3 : ℂ
  --> k : ∀ (d : ℝ), |d| ≤ 0.2 → ‖f ↑x + a1 * ↑d + a2 * ↑d ^ 2 + a3 * ↑d ^ 3 - f ↑(x + d)‖ ≤ M * |d| ^ 4 / (1 - |d|)
  let P (y : ℝ) := f x + a1 * y + a2 * y ^ 2 + a3 * y ^ 3
  have b (i : ℕ) (hi : i ≤ 3) : ‖P ((i - 1 - s) * d)‖ ≤ 0.8 * η := by
    have : (i : ℝ) ≤ 3 := mod_cast hi
    have : |(i - 1 - s) * d| ≤ 2 * d := by rw [abs_mul, abs_of_pos d0]; gcongr; /-> ⊢ |↑i - 1 - s| ≤ 2 -/ exact abs_le.2 ⟨by linarith [i.cast_nonneg (α := ℝ)], by linarith⟩
    have k := (k _ (this.trans (by linarith))).trans (show _ ≤ M * (2 * d) ^ 4 / (4 / 5) by gcongr; /-> ⊢ 4 / 5 ≤ 1 - |(↑i - 1 - s) * d| -/ linarith)
    --> k : ‖f ↑x + a1 * ↑((↑i - 1 - s) * d) + a2 * ↑((↑i - 1 - s) * d) ^ 2 + a3 * ↑((↑i - 1 - s) * d) ^ 3 - f ↑(x + (↑i - 1 - s) * d)‖ ≤ M * (2 * d) ^ 4 / (4 / 5)
    rw [show x + (i - 1 - s) * d = a + (↑(m + i) - 1) * d by push_cast [e]; ring] at k
    --> k : ‖… - f ↑(a + (↑(m + i) - 1) * d)‖ ≤ M * (2 * d) ^ 4 / (4 / 5)
    linear_combination k + hg (m + i) (by omega) + norm_le_insert' (P ((i - 1 - s) * d)) (f (a + (↑(m + i) - 1) * d : ℝ))
  have s2 : 0 ≤ 2 - s := by linarith
  rw [← sub_nonneg] at s1
  --> s1 : 0 ≤ 1 - s
  rw [show f x = ((1 + s) * (1 - s) * (2 - s) / 2) • P (((1 : ℕ) - 1 - s) * d) + ((1 + s) * s * (2 - s) / 2) • P (((2 : ℕ) - 1 - s) * d) -
    (s * (1 - s) * (2 - s) / 6) • P (((0 : ℕ) - 1 - s) * d) - (s * (1 - s) * (1 + s) / 6) • P (((3 : ℕ) - 1 - s) * d) by push_cast [P, Complex.real_smul]; ring]
  --> ⊢ ‖((1 + s) * (1 - s) * (2 - s) / 2) • P ((↑1 - 1 - s) * d) + ((1 + s) * s * (2 - s) / 2) • P ((↑2 - 1 - s) * d) - (s * (1 - s) * (2 - s) / 6) • P ((↑0 - 1 - s) * d) - (s * (1 - s) * (1 + s) / 6) • P ((↑3 - 1 - s) * d)‖ ≤ η
  grw [norm_sub_le, norm_sub_le, norm_add_le]
  --> ⊢ ‖…‖ + ‖…‖ + ‖…‖ + ‖…‖ ≤ η
  simp (disch := positivity) only [norm_smul_of_nonneg]
  --> ⊢ (1 + s) * (1 - s) * (2 - s) / 2 * ‖P ((↑1 - 1 - s) * d)‖ + (1 + s) * s * (2 - s) / 2 * ‖P ((↑2 - 1 - s) * d)‖ + s * (1 - s) * (2 - s) / 6 * ‖P ((↑0 - 1 - s) * d)‖ + s * (1 - s) * (1 + s) / 6 * ‖P ((↑3 - 1 - s) * d)‖ ≤ η
  grw [b 0 (by omega), b 1 (by omega), b 2 (by omega), b 3 le_rfl]
  --> ⊢ (1 + s) * (1 - s) * (2 - s) / 2 * (0.8 * η) + (1 + s) * s * (2 - s) / 2 * (0.8 * η) + s * (1 - s) * (2 - s) / 6 * (0.8 * η) + s * (1 - s) * (1 + s) / 6 * (0.8 * η) ≤ η
  linear_combination (s - 1 / 2) ^ 2 * (norm_nonneg _).trans (b 3 le_rfl)

theorem Hol.add (h : Hol x f M) (k : Hol x g M') : Hol x (fun z ↦ f z + g z) (M + M') :=
  fun z a b ↦ ⟨(h z a b).1.add (k z a b).1, norm_add_le_of_le (h z a b).2 (k z a b).2⟩
theorem Hol.sub (h : Hol x f M) (k : Hol x g M') : Hol x (fun z ↦ f z - g z) (M + M') :=
  fun z a b ↦ ⟨(h z a b).1.sub (k z a b).1, norm_sub_le_of_le (h z a b).2 (k z a b).2⟩
theorem Hol.neg (h : Hol (-x) f M) : Hol x (fun z ↦ f (-z)) M := fun z a b ↦
  (h (-z) (by rwa [Complex.neg_re, neg_sub_neg, abs_sub_comm]) (by simpa)).imp_left (·.comp z (by fun_prop))

theorem sector (h : |z.im| ≤ 1) : ‖z.exp‖ / 2 ≤ z.exp.re := by
  rw [Complex.norm_exp, Complex.exp_re]
  --> ⊢ Real.exp z.re / 2 ≤ Real.exp z.re * Real.cos z.im
  linear_combination z.re.exp * (Real.one_sub_sq_div_two_le_cos (x := z.im) + (sq_le_one_iff_abs_le_one _).2 h / 2)

theorem norm_exp_mul (e : ℂ) (h : |z.im| ≤ 1) : ‖(z * e).exp‖ ≤ |e.im|.exp * (z.re * e.re).exp := by
  grw [Complex.norm_exp, ← Real.exp_add, Complex.mul_re, sub_eq_neg_add, neg_le_abs, abs_mul, h, one_mul]

theorem norm_exp_sub {c : ℕ} (hc : c < 2) (hv : ‖v‖ / 2 ≤ v.re) (v0 : 0 < ‖v‖) (h0 : σ ≤ c) (h1 : c ≤ σ + 1) : ‖(-v).exp - c‖ ≤ 2 * ‖v‖ ^ σ := by
  have e1 : ‖(-v).exp‖ ≤ 1 := by simp [Complex.norm_exp]; /-> ⊢ 0 ≤ v.re -/ linarith
  interval_cases c <;> push_cast [sub_zero] at * <;> obtain k | k := le_total ‖v‖ 1
  --> hc : True;  h0 : σ ≤ 0;  h1 : 0 ≤ σ + 1;  k : ‖v‖ ≤ 1  ⊢ ‖Complex.exp (-v)‖ ≤ 2 * ‖v‖ ^ σ
  · linarith [Real.one_le_rpow_of_pos_of_le_one_of_nonpos v0 k h0]
  --> hc : True;  h0 : σ ≤ 0;  h1 : 0 ≤ σ + 1;  k : 1 ≤ ‖v‖  ⊢ ‖Complex.exp (-v)‖ ≤ 2 * ‖v‖ ^ σ
  · grw [← Real.rpow_le_rpow_of_exponent_le k (show -1 ≤ σ by linarith), Complex.norm_exp, Complex.neg_re, Real.exp_neg,
      ← show ‖v‖ / 2 ≤ v.re.exp by linarith [Real.add_one_le_exp v.re], Real.rpow_neg_one, inv_div, div_eq_mul_inv]
  --> hc : True;  h0 : σ ≤ 1;  h1 : 1 ≤ σ + 1;  k : ‖v‖ ≤ 1  ⊢ ‖Complex.exp (-v) - 1‖ ≤ 2 * ‖v‖ ^ σ
  · grw [Complex.norm_exp_sub_one_le (by simpa), norm_neg, ← Real.self_le_rpow_of_le_one v0.le k h0]
  --> hc : True;  h0 : σ ≤ 1;  h1 : 1 ≤ σ + 1;  k : 1 ≤ ‖v‖  ⊢ ‖Complex.exp (-v) - 1‖ ≤ 2 * ‖v‖ ^ σ
  · grw [norm_sub_le, e1, ← Real.one_le_rpow k (by linarith)]; /-> ⊢ 1 + ‖1‖ ≤ 2 * 1 -/ norm_num

theorem hol_fit {c n : ℕ} {t : ℕ → ℝ} (B : ℕ → ℂ) (v e : ℂ) (hc : c < 2) (ht : ∀ i < n, 0 < t i) (h0 : e.re ≤ c) (h1 : c ≤ e.re + 1) (hx : 0 ≤ x) :
    Hol x (fun z ↦ (-z * e).exp * (c * v + ∑ i ∈ range n, ((-(t i * z.exp)).exp - c) * B i))
      (|e.im|.exp * (3 * ‖v‖ + ∑ i ∈ range n, 2 * ((t i).log * e.re).exp * ‖B i‖)) := fun z a b ↦ by
  --> ⊢ DifferentiableAt ℂ (fun z => Complex.exp (-z * e) * (↑c * v + ∑ i ∈ range n, (Complex.exp (-(↑(t i) * Complex.exp z)) - ↑c) * B i)) z ∧ ‖(fun z => Complex.exp (-z * e) * (↑c * v + ∑ i ∈ range n, (Complex.exp (-(↑(t i) * Complex.exp z)) - ↑c) * B i)) z‖ ≤ Real.exp |e.im| * (3 * ‖v‖ + ∑ i ∈ range n, 2 * Real.exp (Real.log (t i) * e.re) * ‖B i‖)
  refine ⟨by fun_prop, ?_⟩
  --> ⊢ ‖(fun z => Complex.exp (-z * e) * (↑c * v + ∑ i ∈ range n, (Complex.exp (-(↑(t i) * Complex.exp z)) - ↑c) * B i)) z‖ ≤ Real.exp |e.im| * (3 * ‖v‖ + ∑ i ∈ range n, 2 * Real.exp (Real.log (t i) * e.re) * ‖B i‖)
  grw [norm_mul, norm_exp_mul e (by simpa), mul_assoc, norm_add_le, norm_sum_le, mul_add, mul_sum]
  --> ⊢ Real.exp |e.im| * (Real.exp ((-z).re * e.re) * ‖↑c * v‖ + ∑ i ∈ range n, Real.exp ((-z).re * e.re) * ‖…‖) ≤ …
  simp only [norm_mul, ← mul_assoc]
  --> ⊢ Real.exp |e.im| * (Real.exp ((-z).re * e.re) * ‖↑c‖ * ‖v‖ + ∑ x ∈ range n, Real.exp ((-z).re * e.re) * ‖Complex.exp (-(↑(t x) * Complex.exp z)) - ↑c‖ * ‖B x‖) ≤ …
  gcongr _ * (?_ * _ + ∑ i ∈ _, ?_ * _) with i hi
  --> ⊢ Real.exp ((-z).re * e.re) * ‖↑c‖ ≤ 3
  · interval_cases c <;> simp at h0 h1 ⊢
    --> hc : 1 < 2;  h0 : e.re ≤ 1;  h1 : 0 ≤ e.re  ⊢ Real.exp (-(z.re * e.re)) ≤ 3
    grw [← Real.exp_one_lt_three]; gcongr; /-> ⊢ -(z.re * e.re) ≤ 1 -/ nlinarith [abs_le.1 a]
  --> i : ℕ;  hi : i ∈ range n
  --> ⊢ Real.exp ((-z).re * e.re) * ‖Complex.exp (-(↑(t i) * Complex.exp z)) - ↑c‖ ≤ …
  · have t0 := ht i (mem_range.1 hi)
    --> t0 : 0 < t i
    grw [norm_exp_sub hc (by simpa [abs_of_pos t0, mul_div_assoc, t0] using sector b) (by simp [t0.ne']) h0 h1, norm_mul, Complex.norm_of_nonneg t0.le,
      Complex.norm_exp, Real.mul_rpow t0.le (by cont), ← Real.exp_mul, Real.rpow_def_of_pos t0]
    --> ⊢ Real.exp ((-z).re * e.re) * (2 * (Real.exp (Real.log (t i) * e.re) * Real.exp (z.re * e.re))) ≤ …
    simp [Real.exp_neg]; field_simp; rfl

theorem hol_lin (u v : ℝ) (h0 : 0 ≤ x) (h1 : x ≤ 14) : Hol x (fun z ↦ u + v * z) (|u| + |v| * 16) := fun z a b ↦ by
  --> ⊢ DifferentiableAt ℂ (fun z => ↑u + ↑v * z) z ∧ ‖(fun z => ↑u + ↑v * z) z‖ ≤ |u| + |v| * 16
  refine ⟨by fun_prop, ?_⟩
  --> ⊢ ‖(fun z => ↑u + ↑v * z) z‖ ≤ |u| + |v| * 16
  grw [norm_add_le, norm_mul, show ‖z‖ ≤ 16 by grind [Complex.norm_le_abs_re_add_abs_im z]]; /-> ⊢ ‖↑u‖ + ‖↑v‖ * 16 ≤ |u| + |v| * 16 -/ simp

theorem hol_trig (n : ℕ) (u v w : ℕ → ℝ) :
    Hol x (fun z ↦ ∑ k ∈ range n, (u k * (w k * z).cos + v k * (w k * z).sin)) (∑ k ∈ range n, (|u k| + |v k|) * |w k|.exp) := fun z _ b ↦ by
  --> ⊢ DifferentiableAt ℂ (fun z => ∑ k ∈ range n, (↑(u k) * Complex.cos (↑(w k) * z) + ↑(v k) * Complex.sin (↑(w k) * z))) z ∧ ‖(fun z => ∑ k ∈ range n, (↑(u k) * Complex.cos (↑(w k) * z) + ↑(v k) * Complex.sin (↑(w k) * z))) z‖ ≤ ∑ k ∈ range n, (|u k| + |v k|) * Real.exp |w k|
  refine ⟨by fun_prop, norm_sum_le_of_le _ fun k _ ↦ ?_⟩
  --> k : ℕ;  x✝ : k ∈ range n
  --> ⊢ ‖↑(u k) * Complex.cos (↑(w k) * z) + ↑(v k) * Complex.sin (↑(w k) * z)‖ ≤ (|u k| + |v k|) * Real.exp |w k|
  have h (w : ℝ) : ‖(w * z * .I).exp‖ ≤ |w|.exp := by simpa [mul_assoc, mul_comm z] using norm_exp_mul (w * .I) b
  grw [norm_add_le]; simp only [Complex.cos, Complex.sin, norm_mul, norm_div, ← neg_mul, ← Complex.ofReal_neg]
  --> ⊢ ‖↑(u k)‖ * (‖Complex.exp (↑(w k) * z * Complex.I) + Complex.exp (↑(-w k) * z * Complex.I)‖ / ‖2‖) + ‖↑(v k)‖ * (‖Complex.exp (↑(-w k) * z * Complex.I) - Complex.exp (↑(w k) * z * Complex.I)‖ * ‖Complex.I‖ / ‖2‖) ≤ (|u k| + |v k|) * Real.exp |w k|
  grw [norm_add_le, norm_sub_le, h, h]; /-> ⊢ ‖↑(u k)‖ * ((Real.exp |w k| + Real.exp |(-w k)|) / ‖2‖) + ‖↑(v k)‖ * ((Real.exp |(-w k)| + Real.exp |w k|) * ‖Complex.I‖ / ‖2‖) ≤ (|u k| + |v k|) * Real.exp |w k| -/ simp [add_mul]

theorem le_norm_one_add (h : 0 ≤ v.re) : 1 ≤ ‖1 + v‖ ∧ ‖v‖ ≤ ‖1 + v‖ := by
  refine ⟨le_trans (by simpa) (Complex.re_le_norm _), ?_⟩
  --> ⊢ ‖v‖ ≤ ‖1 + v‖
  simp [Complex.norm_eq_sqrt_sq_add_sq]; gcongr; /-> ⊢ v.re ≤ 1 + v.re -/ simp

theorem hol_h0 : Hol x (fun z ↦ ((0.75 : ℝ) * z).exp / (1 + z.exp)) 50 := fun z _ b ↦ by
  --> ⊢ DifferentiableAt ℂ (fun z => Complex.exp (↑0.75 * z) / (1 + Complex.exp z)) z ∧ ‖(fun z => Complex.exp (↑0.75 * z) / (1 + Complex.exp z)) z‖ ≤ 50
  obtain ⟨h, k⟩ := le_norm_one_add (le_trans (by positivity) (sector b))
  --> h : 1 ≤ ‖1 + Complex.exp z‖;  k : ‖Complex.exp z‖ ≤ ‖1 + Complex.exp z‖
  have := norm_pos_iff.1 (one_pos.trans_le h)
  --> this : 1 + Complex.exp z ≠ 0
  refine ⟨by fun_prop (disch := assumption), le_trans (b := 1) ?_ (by norm_num)⟩
  --> ⊢ ‖(fun z => Complex.exp (↑0.75 * z) / (1 + Complex.exp z)) z‖ ≤ 1
  rw [norm_div, div_le_one (by linarith)]; simp only [Complex.norm_exp, Complex.re_ofReal_mul] at k ⊢
  --> k : Real.exp z.re ≤ ‖1 + Complex.exp z‖  ⊢ Real.exp (0.75 * z.re) ≤ ‖1 + Complex.exp z‖
  cases le_total z.re 0
  --> h✝ : z.re ≤ 0
  exacts [h.trans' (Real.exp_le_one_iff.2 (by linarith)), k.trans' (Real.exp_le_exp.2 (by linarith))]

theorem hol_log (σ : ℝ) (hσ : 0.4 ≤ σ ∧ σ ≤ 1) : Hol x (fun z ↦ (1 + z.exp).log / (σ * z).exp) 25 := fun z _ b ↦ by
  --> ⊢ DifferentiableAt ℂ (fun z => Complex.log (1 + Complex.exp z) / Complex.exp (↑σ * z)) z ∧ ‖(fun z => Complex.log (1 + Complex.exp z) / Complex.exp (↑σ * z)) z‖ ≤ 25
  have r : 0 ≤ z.exp.re := le_trans (by positivity) (sector b)
  refine ⟨.div (.clog (by fun_prop) (.inl (by simp; linarith))) (by fun_prop) (by simp), ?_⟩
  --> ⊢ ‖(fun z => Complex.log (1 + Complex.exp z) / Complex.exp (↑σ * z)) z‖ ≤ 25
  rw [norm_div, div_le_iff₀ (by simp), Complex.norm_exp, Complex.re_ofReal_mul]
  --> ⊢ ‖Complex.log (1 + Complex.exp z)‖ ≤ 25 * Real.exp (σ * z.re)
  have e := Complex.norm_exp z
  --> e : ‖Complex.exp z‖ = Real.exp z.re
  obtain k | k := le_total z.re (-0.7)
  --> k : z.re ≤ -0.7
  · grw [Complex.norm_log_one_add_half_le_self, e]
    --> ⊢ 3 / 2 * Real.exp z.re ≤ 25 * Real.exp (σ * z.re)
    · gcongr <;> nlinarith
    --> ⊢ ‖Complex.exp z‖ ≤ 1 / 2
    · rw [e, ← Real.le_log_iff_exp_le (by simp)]; simp; /-> ⊢ z.re ≤ -Real.log 2 -/ linarith [Real.log_two_lt_d9]
  --> k : -0.7 ≤ z.re
  · have h := (le_norm_one_add r).1
    --> h : 1 ≤ ‖1 + Complex.exp z‖
    have : ‖1 + z.exp‖.log ≤ 1 + (z.re + 0.7) := by
      grw [Real.log_le_iff_le_exp (by linarith), norm_add_le, norm_one, Real.exp_add, ← Real.add_one_le_exp 1]
      --> ⊢ 1 + ‖Complex.exp z‖ ≤ (1 + 1) * Real.exp (z.re + 0.7)
      linarith [Real.add_one_le_exp (z.re + 0.7), Real.exp_le_exp.2 (show z.re ≤ z.re + 0.7 by norm_num)]
    grw [Complex.norm_le_abs_re_add_abs_im, Complex.log_re, Complex.log_im, Complex.abs_arg_le_pi, abs_of_nonneg (Real.log_nonneg h), Real.pi_le_four, ← Real.add_one_le_exp]
    --> ⊢ Real.log ‖1 + Complex.exp z‖ + 4 ≤ 25 * (σ * z.re + 1)
    nlinarith

end AP.Mx
end

section -- M.Approx
/-! The pointwise approximations. -/

open Numerics Finset

noncomputable section

namespace AP.Mx

@[simps] def cx (a b : ℝ) : ℂ := ⟨a, b⟩
scoped macro "⟬" f:term "⟭" : term => `(cx (($f) 0) (($f) 1))

variable {a b u v x y s s' : ℝ} {c k l p : ℕ}

theorem cx_mul : ⟬M_mul a b u v⟭ = cx a b * cx u v := rfl
theorem cx_add : cx (a + u) (b + v) = cx a b + cx u v := rfl
theorem cx_sub : cx (a - u) (b - v) = cx a b - cx u v := rfl
theorem cx_smul : cx (x * a) (x * b) = x * cx a b := (Complex.ofReal_mul' x (cx a b)).symm
theorem cx_one : ⟬M_one⟭ = 1 := by simp [M_one, Complex.ext_iff]
theorem cx_exp : ⟬M_exp a b⟭ = (cx a b).exp := Complex.ext (cx a b).exp_re.symm (cx a b).exp_im.symm
theorem cx_ab : M_ab a b = ‖cx a b‖ := (cx a b).norm_eq_sqrt_sq_add_sq.symm
theorem cx_sum {f g : ℕ → ℝ} : cx (∑ i ∈ range k, f i) (∑ i ∈ range k, g i) = ∑ i ∈ range k, cx (f i) (g i) := by simp [Complex.ext_iff]
open Lean Parser Tactic in
scoped macro "cxs" " [" l:simpLemma,* "]" loc:(location)? : tactic =>
  `(tactic| simp only [cx_mul, cx_add, cx_sub, cx_smul, cx_one, cx_exp, cx_ab, cx_sum, $l,*] $(loc)?)

theorem nd_pos (h : Facts) : ∀ i < M_sz c, 0 < M_nd c i := by
  unfold M_sz M_nd; split_ifs; /-> h✝ : c = 0  ⊢ ∀ i < M_n, 0 < M_t i -/ exacts [(facts_M_Hand h).1, (facts_M_Hand h).2.1]

def fit (c k : ℕ) (s : ℝ) : ℂ := c * (⟬M_B0 c k⟭ - ∑ i ∈ range (M_sz c), ⟬M_B c k i⟭) + ∑ i ∈ range (M_sz c), (-(M_nd c i * s)).exp * ⟬M_B c k i⟭

theorem log_le_X (h : 1 ≤ s) (k : s ≤ 250000) : s.log ≤ 12.43 := by
  grw [k, show (250000 : ℝ) = 2 ^ 4 * 5 ^ 6 by norm_num, Real.log_mul (by simp) (by simp), Real.log_pow, Real.log_pow, Real.log_two_lt_d9, Real.log_five_lt_d9]; /-> ⊢ ↑4 * 0.6931471808 + ↑6 * 1.6094379126 ≤ 12.43 -/ norm_num

theorem fit_err (h : Facts) (hk : c < 2 ∧ k < M_K c + 1 + c) (h1 : 1 ≤ s) (h2 : s.log ≤ M_X c k) :
    ∃ ε : ℂ, ‖ε‖ ≤ M_be c k ∧ fit c k s = (s.log * ⟬M_e c k⟭).exp * (M_tg c k 0 + M_tg c k 1 * s.log + ε) := by
  have F (m l) := (facts_M_Fit h).2.1 m l c hk.1 k hk.2; obtain ⟨a, b, d, e, -⟩ := F 0 (by simp)
  --> F : ∀ m < 16004, 200 ≤ M_N c k ∧ M_e c k 0 ≤ ↑c ∧ ↑c ≤ M_e c k 0 + 1 ∧ M_N c k ≤ 16000 ∧ (M_N c k + 4 ≤ m ∨ M_res c k m (0 + (↑m - 1) * (M_X c k / ↑(M_N c k))) + 20 * M_sup c k * (M_X c k / ↑(M_N c k)) ^ 4 ≤ 0.8 * M_be c k)
  --> a : 200 ≤ M_N c k;  b : M_e c k 0 ≤ ↑c;  d : ↑c ≤ M_e c k 0 + 1;  e : M_N c k ≤ 16000
  replace e (m) (l : m < M_N c k + 4) := (F m (by omega)).2.2.2.2.resolve_left l.not_ge; clear F
  --> e : ∀ m < M_N c k + 4, M_res c k m (0 + (↑m - 1) * (M_X c k / ↑(M_N c k))) + 20 * M_sup c k * (M_X c k / ↑(M_N c k)) ^ 4 ≤ 0.8 * M_be c k
  have X : 0 < M_X c k ∧ M_X c k ≤ 14 := by unfold M_X; /-> ⊢ (0 < if k = M_K c then 13.13 else 12.43) ∧ (if k = M_K c then 13.13 else 12.43) ≤ 14 -/ split_ifs <;> norm_num
  have s0 := Real.log_nonneg h1
  --> s0 : 0 ≤ Real.log s
  refine ⟨_, ((hol_fit (fun i ↦ ⟬M_B c k i⟭) ⟬M_B0 c k⟭ ⟬M_e c k⟭ hk.1 (nd_pos (c := c) h) b d s0).sub (hol_lin (M_tg c k 0) (M_tg c k 1) s0 (h2.trans X.2))).grid
    (fun m hm ↦ le_of_eq_of_le ?_ (e m hm)) ⟨s0, by simpa, X.1, by grw [← a, X.2]; norm_num⟩, ?_⟩
  --> m : ℕ;  hm : m < M_N c k + 4  ⊢ (long)
  · have u (i) : (if (if M_N c k = M_N c 0 ∧ k ≠ M_K c ∧ 0 ≠ M_K c then 1 else 0) = 1 ∧ i < M_sz c then M_UT c m i else M_U0 c k m i) = M_U0 c k m i := by
      simp +contextual [M_UT, M_U0, M_X, Nat.mod_eq_of_lt]
    simp only [M_res, u]; cxs [M_U0, M_dif, M_sup, mul_one]; push_cast; rfl
  --> ⊢ fit c k s = … * (… + (Complex.exp (-↑(Real.log s) * cx (M_e c k 0) (M_e c k 1)) * (↑c * cx (M_B0 c k 0) (M_B0 c k 1) + ∑ i ∈ range (M_sz c), (Complex.exp (-(↑(M_nd c i) * Complex.exp ↑(Real.log s))) - ↑c) * cx (M_B c k i 0) (M_B c k i 1)) - (↑(M_tg c k 0) + ↑(M_tg c k 1) * ↑(Real.log s))))
  · rw [add_sub_cancel, ← Complex.ofReal_exp, Real.exp_log (by cont), neg_mul, Complex.exp_neg, mul_inv_cancel_left₀ (by simp)]
    --> ⊢ fit c k s = ↑c * cx (M_B0 c k 0) (M_B0 c k 1) + ∑ i ∈ range (M_sz c), (Complex.exp (-(↑(M_nd c i) * ↑s)) - ↑c) * cx (M_B c k i 0) (M_B c k i 1)
    push_cast [fit, sub_mul, sum_sub_distrib, ← mul_sum]; /-> ⊢ ↑c * (cx (M_B0 c k 0) (M_B0 c k 1) - ∑ i ∈ range (M_sz c), cx (M_B c k i 0) (M_B c k i 1)) + ∑ x ∈ range (M_sz c), Complex.exp (-(↑(M_nd c x) * ↑s)) * cx (M_B c k x 0) (M_B c k x 1) = ↑c * cx (M_B0 c k 0) (M_B0 c k 1) + (∑ x ∈ range (M_sz c), Complex.exp (-(↑(M_nd c x) * ↑s)) * cx (M_B c k x 0) (M_B c k x 1) - ↑c * ∑ i ∈ range (M_sz c), cx (M_B c k i 0) (M_B c k i 1)) -/ ring

def mode (k l : ℕ) (s s' : ℝ) : ℂ := (s.log * ⟬M_e 0 k⟭).exp * (s'.log * ⟬M_e 1 l⟭).exp
def wgt (s s' : ℝ) : ℝ := (s.log * -0.75).exp * (s'.log * 0.4).exp

theorem mode_err (h : Facts) (hk : k < M_K 0) (hl : l < M_K 1 + 1 + 1 ∧ l ≠ M_K 1) (h1 : 1 ≤ s) (h2 : s ≤ 250000) (h3 : 1 ≤ s') (h4 : s' ≤ 250000) :
    ‖mode k l s s' - fit 0 k s * fit 1 l s'‖ ≤ (M_be 0 k + M_be 1 l + M_be 0 k * M_be 1 l) * ‖mode k l s s'‖ := by
  obtain ⟨a, ha, e⟩ := fit_err h (c := 0) (k := k) (by omega) h1 (by simpa [M_X, hk.ne] using log_le_X h1 h2)
  --> a : ℂ;  ha : ‖a‖ ≤ M_be 0 k
  --> e : fit 0 k s = Complex.exp (↑(Real.log s) * cx (M_e 0 k 0) (M_e 0 k 1)) * (↑(M_tg 0 k 0) + ↑(M_tg 0 k 1) * ↑(Real.log s) + a)
  obtain ⟨b, hb, f⟩ := fit_err h ⟨one_lt_two, hl.1⟩ h3 (by simpa [M_X, hl.2] using log_le_X h3 h4)
  --> b : ℂ;  hb : ‖b‖ ≤ M_be 1 l
  --> f : fit 1 l s' = Complex.exp (↑(Real.log s') * cx (M_e 1 l 0) (M_e 1 l 1)) * (↑(M_tg 1 l 0) + ↑(M_tg 1 l 1) * ↑(Real.log s') + b)
  rw [show mode k l s s' - _ = -((a + b + a * b) * mode k l s s') by rw [e, f]; simp [M_tg, M_one, hl.2, mode]; ring, norm_neg, norm_mul]
  --> ⊢ ‖a + b + a * b‖ * ‖mode k l s s'‖ ≤ (M_be 0 k + M_be 1 l + M_be 0 k * M_be 1 l) * ‖mode k l s s'‖
  gcongr; /-> ⊢ ‖a + b + a * b‖ ≤ M_be 0 k + M_be 1 l + M_be 0 k * M_be 1 l -/ exact norm_add_le_of_le (norm_add_le_of_le ha hb) (norm_mul_le_of_le ha hb)

theorem W_nonneg (h : Facts) (hk : k ∈ range M_n) (hl : l ∈ range M_np) : 0 ≤ M_W k l :=
  mul_nonneg ((facts_M_Fit h).2.2.2.1 0 two_pos k (mem_range.1 hk)) ((facts_M_Fit h).2.2.2.1 1 one_lt_two l (mem_range.1 hl))

def ft (s s' : ℝ) : ℝ := ∑ i ∈ range M_n, ∑ j ∈ range M_np, M_W i j * (-(M_t i * s) - M_tp j * s').exp

theorem quad (h : Facts) : ∃ α β : ℝ → ℝ, Continuous α ∧ Continuous β ∧ ∀ s s' : ℝ, 1 ≤ s → s ≤ 500000 → 1 ≤ s' → s' ≤ 500000 →
    |s' / s * s'.log - α s - (β s + 6.57 / s) * s' - ft s s'| ≤ M_etaQ * (s' / s) := by
  let C := (⟬M_B0 1 (M_K 1)⟭ - ∑ i ∈ range M_np, ⟬M_B 1 (M_K 1) i⟭).re
  refine ⟨fun s ↦ (fit 0 (M_K 0) s).re * C, fun s ↦ -(fit 0 (M_K 0) s).re * (M_u + 6.57), by unfold fit; fun_prop, by unfold fit; fun_prop, fun s s' h1 h2 h3 h4 ↦ ?_⟩
  --> s s' : ℝ;  h1 : 1 ≤ s;  h2 : s ≤ 500000;  h3 : 1 ≤ s';  h4 : s' ≤ 500000
  --> ⊢ |s' / s * Real.log s' - (fun s => (fit 0 (M_K 0) s).re * C) s - ((fun s => -(fit 0 (M_K 0) s).re * (M_u + 6.57)) s + 6.57 / s) * s' - ft s s'| ≤ M_etaQ * (s' / s)
  have X {s : ℝ} (h : 1 ≤ s) (k : s ≤ 500000) : s.log ≤ 13.13 := by
    grw [show s ≤ 2 * 250000 by linarith, Real.log_mul (by simp) (by simp), Real.log_two_lt_d9, log_le_X] <;> norm_num
  obtain ⟨a, ha, e⟩ := fit_err h (c := 0) (k := M_K 0) (by omega) h1 (by simpa [M_X] using X h1 h2)
  --> a : ℂ;  ha : ‖a‖ ≤ M_be 0 (M_K 0)
  --> e : fit 0 (M_K 0) s = Complex.exp (↑(Real.log s) * cx (M_e 0 (M_K 0) 0) (M_e 0 (M_K 0) 1)) * (↑(M_tg 0 (M_K 0) 0) + ↑(M_tg 0 (M_K 0) 1) * ↑(Real.log s) + a)
  obtain ⟨b, hb, f⟩ := fit_err h (c := 1) (k := M_K 1) (by omega) h3 (by simpa [M_X] using X h3 h4)
  --> b : ℂ;  hb : ‖b‖ ≤ M_be 1 (M_K 1)
  --> f : fit 1 (M_K 1) s' = Complex.exp (↑(Real.log s') * cx (M_e 1 (M_K 1) 0) (M_e 1 (M_K 1) 1)) * (↑(M_tg 1 (M_K 1) 0) + ↑(M_tg 1 (M_K 1) 1) * ↑(Real.log s') + b)
  have g : ft s s' = (fit 0 (M_K 0) s).re * ((fit 1 (M_K 1) s').re - C) := by
    simp [fit, C, M_sz, M_nd, -Complex.ofReal_exp, sum_mul_sum, ft, M_W]; congr! 2; rw [sub_eq_add_neg, Real.exp_add]; /-> x✝¹ : ℕ;  a✝¹ : x✝¹ ∈ range M_n;  x✝ : ℕ;  a✝ : x✝ ∈ range M_np  ⊢ M_B 0 (M_K 0) x✝¹ 0 * M_B 1 (M_K 1) x✝ 0 * (Real.exp (-(M_t x✝¹ * s)) * Real.exp (-(M_tp x✝ * s'))) = Real.exp (-(M_t x✝¹ * s)) * M_B 0 (M_K 0) x✝¹ 0 * (Real.exp (-(M_tp x✝ * s')) * M_B 1 (M_K 1) x✝ 0) -/ ring
  cxs [M_e, lt_irrefl, if_false, if_true, mul_comm (M_one _)] at e f
  --> e : fit 0 (M_K 0) s = Complex.exp (↑(Real.log s) * (↑(↑(2 * 0) - 1) * 1)) * …
  --> f : fit 1 (M_K 1) s' = Complex.exp (↑(Real.log s') * (↑(↑(2 * 1) - 1) * 1)) * …
  norm_num [M_tg, M_one, Complex.exp_neg, ← Complex.ofReal_exp, Real.exp_log (one_pos.trans_le h1), Real.exp_log (one_pos.trans_le h3)] at e f
  --> e : fit 0 (M_K 0) s = (↑s)⁻¹ * (1 + a);  f : fit 1 (M_K 1) s' = ↑s' * (↑M_u + ↑(Real.log s') + b)
  have L : |s'.log - 6.57| ≤ 6.57 := abs_le.2 ⟨by linarith [Real.log_nonneg h3], by linarith [X h3 h4]⟩
  calc _ = |-(((s'.log - 6.57) * a.re + (1 + a.re) * b.re) * (s' / s))| := by congr 1; simp [g, e, f, ← Complex.ofReal_inv]; /-> ⊢ s' / s * Real.log s' - s⁻¹ * (1 + a.re) * C - (-(s⁻¹ * (1 + a.re) * (M_u + 6.57)) + 6.57 / s) * s' - s⁻¹ * (1 + a.re) * (s' * (M_u + Real.log s' + b.re) - C) = … -/ ring
    _ ≤ _ := by
      have := (norm_nonneg _).trans ha
      --> this : 0 ≤ M_be 0 (M_K 0)
      grw [abs_neg, abs_mul, abs_add_le, abs_mul, abs_mul, abs_add_le, L, Complex.abs_re_le_norm, Complex.abs_re_le_norm, ha, hb, abs_one, abs_of_pos (by cont), M_etaQ]

theorem trig_err {f : ℂ → ℂ} {g : ℝ → ℝ} (hf : Hol x f 50) (e : ∀ x : ℝ, f x = g x) (hg : ∀ m < 16004, |g (M_x m) - M_tr c p (M_x m)| ≤ M_tol c p)
    (hx : -12.43 ≤ x ∧ x ≤ 37.29) : |g x - M_tr c p x| ≤ M_eta c := by
  have k (x : ℝ) : ‖f x - ∑ k ∈ range (M_K c), (M_mul (M_f c k 0) (M_f c k 1) 1 0 p * Complex.cos (M_e c k 1 * x) + M_mul (M_f c k 0) (M_f c k 1) 0 1 p * Complex.sin (M_e c k 1 * x))‖ = |g x - M_tr c p x| := by
    rw [e, M_tr]; norm_cast; rw [Real.norm_eq_abs]; congr! 3; unfold M_mul; split_ifs <;> ring
  refine (k x).ge.trans ((hf.sub (hol_trig _ _ _ _)).grid (N := 16000) (L := 49.72) (fun m hm ↦ ?_) ⟨hx.1, by linarith [hx.2], by norm_num⟩)
  --> m : ℕ;  hm : m < 16000 + 4  ⊢ (long)
  rw [k]; /-> ⊢ |g (-12.43 + (↑m - 1) * (49.72 / ↑16000)) - M_tr c p (-12.43 + (↑m - 1) * (49.72 / ↑16000))| + 20 * (50 + ∑ k ∈ range (M_K c), (|M_mul (M_f c k 0) (M_f c k 1) 1 0 p| + |M_mul (M_f c k 0) (M_f c k 1) 0 1 p|) * Real.exp |M_e c k 1|) * (49.72 / ↑16000) ^ 4 ≤ 0.8 * M_eta c -/ exact add_le_of_le_sub_right (hg m hm)

def HH (a b : ℝ) : ℝ := (a + b) * (a + b).log - a * a.log - b * b.log

theorem ker_err (h : Facts) (a0 : 0 < a) (s0 : 0 < s) (s1 : 0 < s') (hx : -12.43 ≤ (s / a).log ∧ (s / a).log ≤ 37.29) (hy : -12.43 ≤ (s' / a).log ∧ (s' / a).log ≤ 37.29) :
    |HH a s' / (a + s) - ∑ k ∈ range (M_K 0), ∑ l ∈ range (M_K 1), (⟬M_f 0 k⟭ * ⟬M_f 1 l⟭ * mode k l (s / a) (s' / a)).re| ≤ M_etaF * wgt (s / a) (s' / a) := by
  have F := (facts_M_Fit h).2.2.1
  --> F : ∀ m < 16004, |M_h0 (M_x m) - M_tr 0 0 (M_x m)| ≤ M_tol 0 0 ∧ |M_h1 (M_x m) - M_tr 1 0 (M_x m)| ≤ M_tol 1 0 ∧ |M_tr 1 1 (M_x m)| ≤ M_tol 1 1
  have h0 := trig_err (g := M_h0) hol_h0 (by simp [M_h0]) (fun m hm ↦ (F m hm).1) hx
  --> h0 : |M_h0 (Real.log (s / a)) - M_tr 0 0 (Real.log (s / a))| ≤ M_eta 0
  have h1 := trig_err (g := M_h1) (by convert (hol_log 0.4 (by norm_num)).add (hol_log 0.6 (by norm_num)).neg; /-> ⊢ 50 = 25 + 25 -/ norm_num)
    (fun x ↦ by simp (disch := positivity) [M_h1, Complex.ofReal_log]) (fun m hm ↦ (F m hm).2.1) hy
  --> h1 : |M_h1 (Real.log (s' / a)) - M_tr 1 0 (Real.log (s' / a))| ≤ M_eta 1
  have h2 := trig_err (f := 0) (g := 0) (c := 1) (p := 1) (by simp [Hol]) (by simp) (fun m hm ↦ by simpa using (F m hm).2.2) hy
  --> h2 : |0 (Real.log (s' / a)) - M_tr 1 1 (Real.log (s' / a))| ≤ M_eta 1
  let T (c) (x : ℝ) := ∑ k ∈ range (M_K c), ⟬M_f c k⟭ * cx (M_e c k 1 * x).cos (M_e c k 1 * x).sin
  have e (c x) : ⟬(M_tr c · x)⟭ = T c x := cx_sum
  have b (c x) : ‖⟬(M_tr c · x)⟭‖ ≤ M_F c := e c x ▸ norm_sum_le_of_le _ fun k _ ↦ by simp [← cx_ab, M_ab]
  have m (c) (x : ℝ) : ∑ k ∈ range (M_K c), ⟬M_f c k⟭ * (x * ⟬M_e c k⟭).exp = (x * if c = 0 then -0.75 else 0.4).exp * ⟬(M_tr c · x)⟭ := by
    rw [e, mul_sum]; congr! 1 with k hk; rw [mul_left_comm, ← cx_smul, ← cx_exp, ← cx_smul, mul_comm x (M_e c k 1)]; /-> k : ℕ;  hk : k ∈ range (M_K c)  ⊢ cx (M_f c k 0) (M_f c k 1) * cx (M_exp (x * M_e c k 0) (M_e c k 1 * x) 0) (M_exp (x * M_e c k 0) (M_e c k 1 * x) 1) = cx (M_f c k 0) (M_f c k 1) * cx (Real.exp (x * if c = 0 then -0.75 else 0.4) * Real.cos (M_e c k 1 * x)) (Real.exp (x * if c = 0 then -0.75 else 0.4) * Real.sin (M_e c k 1 * x)) -/ simp [M_exp, M_e, mem_range.1 hk]
  have k : HH a s' / (a + s) = M_h0 (s / a).log * M_h1 (s' / a).log * wgt (s / a) (s' / a) := by
    isimp [M_h0, M_h1, wgt, show ∀ x : ℝ, 0.6 * -x = 0.4 * x - x from fun _ ↦ by ring]
    --> ⊢ HH a s' / (a + s) = Real.exp (0.75 * Real.log (s / a)) / (1 + Real.exp (Real.log (s / a))) * (Real.log (1 + Real.exp (Real.log (s' / a))) / Real.exp (0.4 * Real.log (s' / a)) + Real.log (1 + Real.exp (-Real.log (s' / a))) / Real.exp (0.4 * Real.log (s' / a) - Real.log (s' / a))) * (Real.exp (Real.log (s / a) * -0.75) * Real.exp (Real.log (s' / a) * 0.4))
    isimp [mul_neg, Real.exp_neg, Real.exp_sub, Real.exp_log, inv_div, one_add_div]
    --> ⊢ HH a s' / (a + s) = Real.exp (0.75 * Real.log (s / a)) / ((a + s) / a) * (Real.log ((a + s') / a) / Real.exp (0.4 * Real.log (s' / a)) + Real.log ((s' + a) / s') / (Real.exp (0.4 * Real.log (s' / a)) / (s' / a))) * ((Real.exp (Real.log (s / a) * 0.75))⁻¹ * Real.exp (Real.log (s' / a) * 0.4))
    isimp [Real.log_div, HH, add_comm s']; field_simp; /-> ⊢ (a + s') * Real.log (a + s') - a * Real.log a - s' * Real.log s' = a * (Real.log (a + s') - Real.log a) + s' * (Real.log (a + s') - Real.log s') -/ ring
  simp only [← Complex.re_sum, mode, mul_mul_mul_comm ⟬M_f 0 _⟭, ← sum_mul_sum, m, k, wgt]
  generalize (s / a).log = x, (s' / a).log = y at *
  --> x y : ℝ;  hx : -12.43 ≤ x ∧ x ≤ 37.29;  hy : -12.43 ≤ y ∧ y ≤ 37.29
  --> h0 : |M_h0 x - M_tr 0 0 x| ≤ M_eta 0;  h1 : |M_h1 y - M_tr 1 0 y| ≤ M_eta 1
  --> h2 : |0 y - M_tr 1 1 y| ≤ M_eta 1;  k : HH a s' / (a + s) = M_h0 x * M_h1 y * wgt (s / a) (s' / a)
  --> ⊢ |M_h0 x * M_h1 y * (Real.exp (x * -0.75) * Real.exp (y * 0.4)) - (↑(Real.exp (x * if True then -0.75 else 0.4)) * cx (M_tr 0 0 x) (M_tr 0 1 x) * (↑(Real.exp (y * if 1 = 0 then -0.75 else 0.4)) * cx (M_tr 1 0 y) (M_tr 1 1 y))).re| ≤ M_etaF * (Real.exp (x * -0.75) * Real.exp (y * 0.4))
  have b1 (c x) : |M_tr c 0 x| ≤ M_F c := (Complex.abs_re_le_norm _).trans (b c x)
  have b2 : |M_tr 0 1 x| ≤ M_F 0 := (Complex.abs_im_le_norm _).trans (b 0 x)
  simp only [← Real.norm_eq_abs] at *
  --> F : ∀ m < 16004, ‖M_h0 (M_x m) - M_tr 0 0 (M_x m)‖ ≤ M_tol 0 0 ∧ ‖M_h1 (M_x m) - M_tr 1 0 (M_x m)‖ ≤ M_tol 1 0 ∧ ‖M_tr 1 1 (M_x m)‖ ≤ M_tol 1 1
  --> e : ∀ (c : ℕ) (x : ℝ), cx (M_tr c 0 x) (M_tr c 1 x) = T c x
  --> b : ∀ (c : ℕ) (x : ℝ), ‖cx (M_tr c 0 x) (M_tr c 1 x)‖ ≤ M_F c
  --> m : ∀ (c : ℕ) (x : ℝ), … = … * cx (M_tr c 0 x) (M_tr c 1 x);  h0 : ‖M_h0 x - M_tr 0 0 x‖ ≤ M_eta 0
  --> h1 : ‖M_h1 y - M_tr 1 0 y‖ ≤ M_eta 1;  h2 : ‖0 y - M_tr 1 1 y‖ ≤ M_eta 1
  --> b1 : ∀ (c : ℕ) (x : ℝ), ‖M_tr c 0 x‖ ≤ M_F c;  b2 : ‖M_tr 0 1 x‖ ≤ M_F 0
  --> ⊢ ‖M_h0 x * M_h1 y * (Real.exp (x * -0.75) * Real.exp (y * 0.4)) - (↑(Real.exp (x * if True then -0.75 else 0.4)) * cx (M_tr 0 0 x) (M_tr 0 1 x) * (↑(Real.exp (y * if 1 = 0 then -0.75 else 0.4)) * cx (M_tr 1 0 y) (M_tr 1 1 y))).re‖ ≤ M_etaF * (Real.exp (x * -0.75) * Real.exp (y * 0.4))
  convert! norm_mul_le_of_le (norm_sub_le_of_le (norm_add_le_of_le (norm_mul_le_of_le h0 (norm_add_le_of_le (b1 1 y) h1)) (norm_mul_le_of_le h1 (b1 0 x)))
    (norm_mul_le_of_le h2 b2)) (Real.norm_of_nonneg (r := (x * -0.75).exp * (y * 0.4).exp) (by cont)).le using 2
  --> ⊢ … = ((M_h0 x - M_tr 0 0 x) * (M_tr 1 0 y + (M_h1 y - M_tr 1 0 y)) + (M_h1 y - M_tr 1 0 y) * M_tr 0 0 x - (0 y - M_tr 1 1 y) * M_tr 0 1 x) * …
  · simp [-Complex.ofReal_exp]; /-> ⊢ M_h0 x * M_h1 y * (Real.exp (-(x * 0.75)) * Real.exp (y * 0.4)) - (Real.exp (-(x * 0.75)) * M_tr 0 0 x * (Real.exp (y * 0.4) * M_tr 1 0 y) - Real.exp (-(x * 0.75)) * M_tr 0 1 x * (Real.exp (y * 0.4) * M_tr 1 1 y)) = ((M_h0 x - M_tr 0 0 x) * M_h1 y + (M_h1 y - M_tr 1 0 y) * M_tr 0 0 x + M_tr 1 1 y * M_tr 0 1 x) * (Real.exp (-(x * 0.75)) * Real.exp (y * 0.4)) -/ ring
  --> ⊢ M_etaF = M_eta 0 * (M_F 1 + M_eta 1) + M_eta 1 * M_F 0 + M_eta 1 * M_F 0
  · rw [M_etaF]; /-> ⊢ M_eta 0 * (M_F 1 + M_eta 1) + 2 * M_eta 1 * M_F 0 = … -/ ring

end AP.Mx
end
end

section -- M.Box
open MeasureTheory Numerics Finset
open Real (log exp)

namespace AP.Mx

variable {ω : Law Act} {ν : Law Survey} {π : Law Pair} {t t' : ℝ} {i j : ℕ}

theorem lap_triv : lap (triv ν) t t' = ∫ Φ ~ ν, exp (-((t + t') * S Φ)) := by ipush [lap, add_mul, neg_add']

theorem tot_near (hω : NearActs ω) : tot ω = 20 := by obtain ⟨l, a, rfl, -⟩ := hω; /-> l : ℝ → Act;  a : Measurable l  ⊢ tot (FiniteMeasure.map dw l) = 20 -/ ipush

variable (h : Facts) (hν : Good ν) (hω : NearActs ω) (hf : Fixed ω ν)
include h hν hω hf

theorem E_bounds (ht : 0 < t) : M_Elo t ≤ ∫ Φ ~ ν, exp (-(t * S Φ)) ∧ ∫ Φ ~ ν, exp (-(t * S Φ)) ≤ M_Ehi t := by
  obtain ⟨a, b⟩ := abs_sub_le_iff.1 (hν.lap h 150 ht).scalar
  --> a : ((∫ Φ ~ ν, exp (-(t * S Φ))) - Gx.qd G_nu fun s => exp (-(t * s))) ≤ G_lapErr 0 150 t 0
  --> b : (Gx.qd G_nu fun s => exp (-(t * s))) - ∫ Φ ~ ν, exp (-(t * S Φ)) ≤ G_lapErr 0 150 t 0
  refine ⟨max_le (sub_le_comm.1 b) ?_, sub_le_iff_le_add'.1 a⟩
  --> ⊢ exp (-20) * exp (-t) ≤ ∫ Φ ~ ν, exp (-(t * S Φ))
  have := hf.isProb
  --> this : IsProb ν
  have := le_hasSum (hasSum_V (E ω ν ν) (f := fun Φ ↦ exp (-(t * S Φ))) (by cont)) 0 (by cont)
  --> this : exp (-tot (E ω ν ν)) / ↑(Nat.factorial 0) * ∫ x ~ cpow (E ω ν ν) 0, exp (-(t * S x)) ≤ ∫ x ~ V (E ω ν ν), exp (-(t * S x))
  simpa [show V _ = _ from hf, tot_E, tot_near hω, cpow, int_pt] using this

theorem box (hπ : Mart ν π) (hi : i < M_n) (hj : j < M_np) : 0 ≤ dl ν π i j ∧ dl ν π i j ≤ M_dmax i j := by
  have a := (facts_M_Hand h).1 i hi
  --> a : 0 < M_t i
  have b := (facts_M_Hand h).2.1 j hj
  --> b : 0 < M_tp j
  unfold dl M_dmax M_alo M_le M_Et; rw [← M_Elo, if_pos rfl, if_neg one_ne_zero]
  --> ⊢ 0 ≤ lap π (M_t i) (M_tp j) - lap (triv ν) (M_t i) (M_tp j) ∧ lap π (M_t i) (M_tp j) - lap (triv ν) (M_t i) (M_tp j) ≤ min (M_Ehi (M_t i) * exp (-M_tp j) - M_Elo (M_t i + M_tp j)) ((M_Ehi (7 / 8 * M_t i) - M_Elo (9 / 8 * M_t i)) * (4 * M_tp j / M_t i))
  generalize M_t i = t, M_tp j = t' at *
  --> t t' : ℝ;  a : 0 < t;  b : 0 < t'
  --> ⊢ 0 ≤ lap π t t' - lap (triv ν) t t' ∧ lap π t t' - lap (triv ν) t t' ≤ min (M_Ehi t * exp (-t') - M_Elo (t + t')) ((M_Ehi (7 / 8 * t) - M_Elo (9 / 8 * t)) * (4 * t' / t))
  have e (t : ℝ) (ht : 0 < t) := E_bounds h hν hω hf ht
  --> e : ∀ (t : ℝ), 0 < t → M_Elo t ≤ ∫ Φ ~ ν, exp (-(t * S Φ)) ∧ ∫ Φ ~ ν, exp (-(t * S Φ)) ≤ M_Ehi t
  refine ⟨sub_nonneg.2 (hπ.triv_le _ (by cont) fun Φ Ψ Θ s c d ↦ ?_), le_min ?_ ?_⟩
  --> Φ Ψ Θ : Survey;  s : ℝ;  c : 0 ≤ s;  d : s ≤ 1
  --> ⊢ exp (-(t * S (Φ, mix s Ψ Θ).1) - t' * S (Φ, mix s Ψ Θ).2) ≤ (1 - s) * exp (-(t * S (Φ, Ψ).1) - t' * S (Φ, Ψ).2) + s * exp (-(t * S (Φ, Θ).1) - t' * S (Φ, Θ).2)
  · refine le_of_eq_of_le (congrArg exp ?_) (convexOn_exp.2 trivial trivial (sub_nonneg.2 d) c (by ring))
    --> ⊢ -(t * S (Φ, mix s Ψ Θ).1) - t' * S (Φ, mix s Ψ Θ).2 = (1 - s) • … + s • …
    simp [S_mix c d]; /-> ⊢ -(t * S Φ) - t' * ((1 - s) * S Ψ + s * S Θ) = (1 - s) * (-(t * S Φ) - t' * S Ψ) + s * (-(t * S Φ) - t' * S Θ) -/ ring
  --> ⊢ lap π t t' - lap (triv ν) t t' ≤ M_Ehi t * exp (-t') - M_Elo (t + t')
  · grw [lap_triv, (e _ (by cont)).1, ← (e t a).2, lap]; refine sub_le_sub_right ?_ _
    --> ⊢ ∫ p ~ π, exp (-(t * S p.1) - t' * S p.2) ≤ (∫ Φ ~ ν, exp (-(t * S Φ))) * exp (-t')
    rw [← int_mul_const, ← hπ.fst _]; imono p; grw [← Real.exp_add, ← one_le_S p.2]; /-> p : Pair  ⊢ exp (-(t * S p.1) - t' * 1) ≤ exp (-(t * S p.1) + -t') -/ simp
  --> ⊢ lap π t t' - lap (triv ν) t t' ≤ (M_Ehi (7 / 8 * t) - M_Elo (9 / 8 * t)) * (4 * t' / t)
  · grw [lap_triv, (e _ (by cont)).1, ← (e _ (by cont)).2]; ipull [lap]; rw [← hπ.fst _, ← hπ.fst _]; ipull; imono p
    --> p : Pair
    --> ⊢ exp (-(t * S p.1) - t' * S p.2) - exp (-(t * S p.1 + t' * S p.1)) ≤ (exp (-(7 / 8 * t * S p.1)) - exp (-(9 / 8 * t * S p.1))) * (4 * t' / t)
    have c : t * S p.1 / 8 ≤ _ := Real.self_le_sinh_iff.2 (by cont)
    --> c : t * S p.1 / 8 ≤ Real.sinh (t * S p.1 / 8)
    grw [sub_le_self _ (by cont : 0 ≤ t' * S p.2), neg_add, show -(7 / 8 * t * S p.1) = -(t * S p.1) + t * S p.1 / 8 by ring,
      show -(9 / 8 * t * S p.1) = -(t * S p.1) + -(t * S p.1 / 8) by ring]
    --> ⊢ exp (-(t * S p.1)) - exp (-(t * S p.1) + -(t' * S p.1)) ≤ (exp (-(t * S p.1) + t * S p.1 / 8) - exp (-(t * S p.1) + -(t * S p.1 / 8))) * (4 * t' / t)
    simp only [Real.exp_add, Real.sinh_eq] at c ⊢
    --> c : t * S p.1 / 8 ≤ (exp (t * S p.1 / 8) - exp (-(t * S p.1 / 8))) / 2
    --> ⊢ exp (-(t * S p.1)) - exp (-(t * S p.1)) * exp (-(t' * S p.1)) ≤ (exp (-(t * S p.1)) * exp (t * S p.1 / 8) - exp (-(t * S p.1)) * exp (-(t * S p.1 / 8))) * (4 * t' / t)
    linear_combination exp (-(t * S p.1)) * (8 * t' / t * c + Real.add_one_le_exp (-(t' * S p.1)) - t' * S p.1 * div_self a.ne')

end AP.Mx
end

section -- M.Err
/-! M1: the shape correction to `𝒢(triv, δ, δ)`. -/

open MeasureTheory
open Real (log exp)

noncomputable section

namespace AP.Mx

variable {ω : Law Act} {ν : Law Survey} {π : Law Pair} {F G K : Pair → Pair → ℝ} {κ a b c x y z : ℝ} {l : Act} {Θ : Survey}

local macro "C² " f:ident : term => `(Continuous fun x : _ × _ ↦ $f x.1 x.2)
local macro "C⁴ " f:ident : term => `(Continuous fun x : _ × _ × _ × _ ↦ $f x.1 x.2.1 x.2.2.1 x.2.2.2)

/-- `F ≤ G` on average, given the priors. -/
def Le (π : Law Pair) (F G : Pair → Pair → ℝ) : Prop := ∀ w : Survey → Survey → ℝ, C² w → (∀ Φ Ψ, 0 ≤ w Φ Ψ) →
  ∫ p ~ π, ∫ q ~ π, w p.1 q.1 * F p q ≤ ∫ p ~ π, ∫ q ~ π, w p.1 q.1 * G p q
theorem Le.trans (h : Le π F G) (k : Le π G K) : Le π F K := fun w a b ↦ (h w a b).trans (k w a b)

abbrev Aff (f : Survey → ℝ) := ∀ Ψ Θ t, 0 ≤ t → t ≤ 1 → f (mix t Ψ Θ) = (1 - t) * f Ψ + t * f Θ
theorem zz_mix' {Φ} : Aff (zz l Φ · Θ) := fun _ _ _ a b ↦ by simp only [zz_comm l Φ, zz_mix a b]
theorem BB_mix' {Φ} : Aff (BB l Φ · Θ) := fun _ _ _ a b ↦ by simp only [BB_comm l Φ, BB_mix a b]

def za (l : Act) (Φ Ψ Θ : Survey) : ℝ := ∫ a ~ Φ.law, ∫ b ~ Ψ.law, ∫ c ~ Θ.law, l.val * max l.val (a.val * b.val * c.val) / (l.val + a.val * b.val * c.val)
@[fun_prop] theorem continuous_za : Continuous fun p : Act × Survey × Survey × Survey ↦ za p.1 p.2.1 p.2.2.1 p.2.2.2 := by cont
theorem za_mix {Φ} : Aff (za l · Φ Θ) := fun _ _ _ a b ↦ int_mix
theorem za_mix' {Φ} : Aff (za l Φ · Θ) := fun _ _ _ a b ↦ by isplit [za, int_mix]

local macro "aff" : tactic => `(tactic| (
 refine fun _ _ _ ↦ ⟨?_, ?_, ?_, ?_⟩ <;> intro _ _ _ a b <;>
  simp +zetaDelta only [S_mix a b, zz_mix a b, BB_mix a b, zz_mix' _ _ _ a b, BB_mix' _ _ _ a b, za_mix _ _ _ a b, za_mix' _ _ _ a b] <;> ring))

theorem le_null (h : Mart ν π) (n m o : Survey → Survey → Survey → Survey → ℝ)
    (a : ∀ Φ Ψ Θ, Aff (n Φ Ψ · Θ) ∧ Aff (m Φ Ψ Θ) ∧ Aff (o Φ Ψ · Θ) ∧ Aff (o Φ Ψ Θ))
    (c : C² F ∧ C² G ∧ C⁴ n ∧ C⁴ m ∧ C⁴ o)
    (k : ∀ Φ Ψ Φ' Ψ', F (Φ, Φ') (Ψ, Ψ') ≤ G (Φ, Φ') (Ψ, Ψ') + (n Φ Ψ Φ' Ψ' - n Φ Ψ Φ Ψ') + (m Φ Ψ Φ' Ψ' - m Φ Ψ Φ' Ψ) + (o Φ Ψ Φ' Ψ' - o Φ Ψ Φ Ψ)) :
    Le π F G := fun w hw w0 ↦ by
  --> ⊢ ∫ p ~ π, ∫ q ~ π, w p.1 q.1 * F p q ≤ ∫ p ~ π, ∫ q ~ π, w p.1 q.1 * G p q
  obtain ⟨_, _, _, _, _⟩ := c
  --> left✝³ : Continuous fun x => F x.1 x.2;  left✝² : Continuous fun x => G x.1 x.2
  --> left✝¹ : Continuous fun x => n x.1 x.2.1 x.2.2.1 x.2.2.2
  --> left✝ : Continuous fun x => m x.1 x.2.1 x.2.2.1 x.2.2.2
  --> right✝ : Continuous fun x => o x.1 x.2.1 x.2.2.1 x.2.2.2
  have e (f : Survey → Survey → Pair → ℝ) (hf : Continuous fun x : _ × _ × _ ↦ f x.1 x.2.1 x.2.2) (a : ∀ Φ q, Aff (f Φ · q)) : ∫ q ~ π, ∫ p ~ π, f p.1 p.2 q - f p.1 p.1 q = 0 := by
    refine (int_congr fun q ↦ ?_).trans (integral_zero _ _)
    --> q : Pair
    rw [int_sub, h.affine (a · q), h.fst fun Φ ↦ f Φ Φ q, sub_self]
  have e1 := e (fun Φ Φ' q ↦ w Φ q.1 * (n Φ q.1 Φ' q.2 + o Φ q.1 Φ' q.2)) (by cont) fun Φ q _ _ _ x y ↦ by
    --> Φ : Survey;  q : Pair;  x✝² x✝¹ : Survey;  x✝ : ℝ;  x : 0 ≤ x✝;  y : x✝ ≤ 1
    --> ⊢ (fun x => w Φ q.1 * (n Φ q.1 x q.2 + o Φ q.1 x q.2)) (mix x✝ x✝² x✝¹) = (1 - x✝) * (fun x => w Φ q.1 * (n Φ q.1 x q.2 + o Φ q.1 x q.2)) x✝² + x✝ * (fun x => w Φ q.1 * (n Φ q.1 x q.2 + o Φ q.1 x q.2)) x✝¹
    simp only [(a ..).1 _ _ _ x y, (a ..).2.2.1 _ _ _ x y]; /-> ⊢ w Φ q.1 * ((1 - x✝) * n Φ q.1 x✝² q.2 + x✝ * n Φ q.1 x✝¹ q.2 + ((1 - x✝) * o Φ q.1 x✝² q.2 + x✝ * o Φ q.1 x✝¹ q.2)) = (1 - x✝) * (w Φ q.1 * (n Φ q.1 x✝² q.2 + o Φ q.1 x✝² q.2)) + x✝ * (w Φ q.1 * (n Φ q.1 x✝¹ q.2 + o Φ q.1 x✝¹ q.2)) -/ ring
  --> e1 : ∫ q ~ π, ∫ p ~ π, w p.1 q.1 * (n p.1 q.1 p.2 q.2 + o p.1 q.1 p.2 q.2) - w p.1 q.1 * (n p.1 q.1 p.1 q.2 + o p.1 q.1 p.1 q.2) = 0
  have e2 := e (fun Ψ Ψ' p ↦ w p.1 Ψ * (m p.1 Ψ p.2 Ψ' + o p.1 Ψ p.1 Ψ')) (by cont) fun Φ q _ _ _ x y ↦ by
    --> Φ : Survey;  q : Pair;  x✝² x✝¹ : Survey;  x✝ : ℝ;  x : 0 ≤ x✝;  y : x✝ ≤ 1
    --> ⊢ (fun x => w q.1 Φ * (m q.1 Φ q.2 x + o q.1 Φ q.1 x)) (mix x✝ x✝² x✝¹) = (1 - x✝) * (fun x => w q.1 Φ * (m q.1 Φ q.2 x + o q.1 Φ q.1 x)) x✝² + x✝ * (fun x => w q.1 Φ * (m q.1 Φ q.2 x + o q.1 Φ q.1 x)) x✝¹
    simp only [(a ..).2.1 _ _ _ x y, (a ..).2.2.2 _ _ _ x y]; /-> ⊢ w q.1 Φ * ((1 - x✝) * m q.1 Φ q.2 x✝² + x✝ * m q.1 Φ q.2 x✝¹ + ((1 - x✝) * o q.1 Φ q.1 x✝² + x✝ * o q.1 Φ q.1 x✝¹)) = (1 - x✝) * (w q.1 Φ * (m q.1 Φ q.2 x✝² + o q.1 Φ q.1 x✝²)) + x✝ * (w q.1 Φ * (m q.1 Φ q.2 x✝¹ + o q.1 Φ q.1 x✝¹)) -/ ring
  --> e2 : ∫ q ~ π, ∫ p ~ π, w q.1 p.1 * (m q.1 p.1 q.2 p.2 + o q.1 p.1 q.1 p.2) - w q.1 p.1 * (m q.1 p.1 q.2 p.1 + o q.1 p.1 q.1 p.1) = 0
  rw [int_swap] at e1
  --> e1 : ∫ y ~ π, ∫ x ~ π, w y.1 x.1 * (n y.1 x.1 y.2 x.2 + o y.1 x.1 y.2 x.2) - w y.1 x.1 * (n y.1 x.1 y.1 x.2 + o y.1 x.1 y.1 x.2) = 0
  have {a b c d : ℝ} (h : c = 0) (k : d = 0) (m : a ≤ b + c + d) : a ≤ b := by linarith
  refine this e1 e2 ?_
  --> ⊢ ∫ p ~ π, ∫ q ~ π, w p.1 q.1 * F p q ≤ ((∫ p ~ π, ∫ q ~ π, w p.1 q.1 * G p q) + ∫ y ~ π, ∫ x ~ π, w y.1 x.1 * (n y.1 x.1 y.2 x.2 + o y.1 x.1 y.2 x.2) - w y.1 x.1 * (n y.1 x.1 y.1 x.2 + o y.1 x.1 y.1 x.2)) + ∫ q ~ π, ∫ p ~ π, w q.1 p.1 * (m q.1 p.1 q.2 p.2 + o q.1 p.1 q.1 p.2) - w q.1 p.1 * (m q.1 p.1 q.2 p.1 + o q.1 p.1 q.1 p.1)
  ipull; imono p q
  --> p q : Pair
  --> ⊢ w p.1 q.1 * F p q ≤ w p.1 q.1 * G p q + (w p.1 q.1 * n p.1 q.1 p.2 q.2 + w p.1 q.1 * o p.1 q.1 p.2 q.2 - (w p.1 q.1 * n p.1 q.1 p.1 q.2 + w p.1 q.1 * o p.1 q.1 p.1 q.2)) + (w p.1 q.1 * m p.1 q.1 p.2 q.2 + w p.1 q.1 * o p.1 q.1 p.1 q.2 - (w p.1 q.1 * m p.1 q.1 p.2 q.1 + w p.1 q.1 * o p.1 q.1 p.1 q.1))
  linear_combination mul_le_mul_of_nonneg_left (k p.1 q.1 p.2 q.2) (w0 p.1 q.1)

theorem tang (a b : ℝ) (ha : 0 < a := by cont) (hb : 0 < b := by cont) : a * log b + a - b ≤ a * log a := by
  have := Real.log_le_sub_one_of_pos (div_pos hb ha)
  --> this : log (b / a) ≤ b / a - 1
  rw [Real.log_div hb.ne' ha.ne'] at this
  --> this : log b - log a ≤ b / a - 1
  linear_combination a * this + mul_div_cancel₀ b ha.ne'

def Δ (f : Survey → Survey → ℝ) (p q : Pair) : ℝ := f p.2 q.2 - f p.2 q.1 - f p.1 q.2 + f p.1 q.1

theorem le_var (h : Mart ν π) (a c : Survey → Survey → ℝ) (k : C² a ∧ C² c ∧ (∀ Φ Ψ, 0 < a Φ Ψ) ∧ ∀ Φ Ψ, 0 < c Φ Ψ) :
    Le π (Δ fun Φ Ψ ↦ zz l Φ Ψ Θ * log (zz l Φ Ψ Θ)) fun p q ↦ zz l p.2 q.2 Θ * (log (zz l p.2 q.2 Θ) - log (zz l p.1 q.1 Θ) -
      log ((a p.1 q.1 + c p.1 q.1 * Λ p) / (a p.1 q.1 + c p.1 q.1)) - log ((a p.1 q.1 + c p.1 q.1 * Λ q) / (a p.1 q.1 + c p.1 q.1))) := by
  obtain ⟨_, _, _, _⟩ := k
  --> left✝² : Continuous fun x => a x.1 x.2;  left✝¹ : Continuous fun x => c x.1 x.2
  --> left✝ : ∀ (Φ Ψ : Survey), 0 < a Φ Ψ;  right✝ : ∀ (Φ Ψ : Survey), 0 < c Φ Ψ
  let u (Φ Ψ) (x : ℝ) := (a Φ Ψ + c Φ Ψ * x) / (a Φ Ψ + c Φ Ψ)
  refine le_null h (fun Φ Ψ Φ' Ψ' ↦ zz l Φ' Ψ' Θ * log (u Φ Ψ (Λ (Ψ, Ψ')))) (fun Φ Ψ Φ' Ψ' ↦ zz l Φ' Ψ' Θ * log (u Φ Ψ (Λ (Φ, Φ'))))
    (fun Φ Ψ Φ' Ψ' ↦ zz l Φ' Ψ' Θ * log (zz l Φ Ψ Θ) - (zz l Φ' Ψ Θ + zz l Φ Ψ' Θ) * (log (zz l Φ Ψ Θ) + 1) + zz l Φ Ψ Θ * (u Φ Ψ (S Φ' / S Φ) + u Φ Ψ (S Ψ' / S Ψ)))
    (by aff) (by cont) fun Φ Ψ Φ' Ψ' ↦ ?_
  --> Φ Ψ Φ' Ψ' : Survey  ⊢ (long)
  have := add_le_add (tang (zz l Φ' Ψ Θ) (zz l Φ Ψ Θ * u Φ Ψ (S Φ' / S Φ))) (tang (zz l Φ Ψ' Θ) (zz l Φ Ψ Θ * u Φ Ψ (S Ψ' / S Ψ)))
  --> this : zz l Φ' Ψ Θ * log (zz l Φ Ψ Θ * u Φ Ψ (S Φ' / S Φ)) + zz l Φ' Ψ Θ - zz l Φ Ψ Θ * u Φ Ψ (S Φ' / S Φ) + (zz l Φ Ψ' Θ * log (zz l Φ Ψ Θ * u Φ Ψ (S Ψ' / S Ψ)) + zz l Φ Ψ' Θ - zz l Φ Ψ Θ * u Φ Ψ (S Ψ' / S Ψ)) ≤ zz l Φ' Ψ Θ * log (zz l Φ' Ψ Θ) + zz l Φ Ψ' Θ * log (zz l Φ Ψ' Θ)
  --> ⊢ (long)
  isimp [Real.log_mul, u, Δ, Λ, div_self, mul_one] at this ⊢
  --> this : zz l Φ' Ψ Θ * (log (zz l Φ Ψ Θ) + log ((a Φ Ψ + c Φ Ψ * (S Φ' / S Φ)) / (a Φ Ψ + c Φ Ψ))) + zz l Φ' Ψ Θ - zz l Φ Ψ Θ * ((a Φ Ψ + c Φ Ψ * (S Φ' / S Φ)) / (a Φ Ψ + c Φ Ψ)) + (zz l Φ Ψ' Θ * (log (zz l Φ Ψ Θ) + log ((a Φ Ψ + c Φ Ψ * (S Ψ' / S Ψ)) / (a Φ Ψ + c Φ Ψ))) + zz l Φ Ψ' Θ - zz l Φ Ψ Θ * ((a Φ Ψ + c Φ Ψ * (S Ψ' / S Ψ)) / (a Φ Ψ + c Φ Ψ))) ≤ …
  --> ⊢ (long)
  linear_combination this

def ψ (x : ℝ) : ℝ := (√x - 1) ^ 2 / (2 * √x)
def cκ (κ : ℝ) : ℝ := 2 * (log κ - 1 + 1 / κ)

theorem neg_i₀ (x y a b : ℝ) (hκ : 0 < κ) (h : 0 < x ∧ 0 < y ∧ 0 < a ∧ 0 < b := by cont) :
    log (x + y * a) + log (x + y * b) ≤ log (x + y) + log (x + y * a * b) + cκ κ + (ψ a + ψ b) / κ := by
  obtain ⟨_, _, ha, hb⟩ := h
  --> left✝¹ : 0 < x;  left✝ : 0 < y;  ha : 0 < a;  hb : 0 < b
  have s {a : ℝ} (h : 0 < a) : ∃ b > 0, b ^ 2 = a := ⟨√a, by cont, Real.sq_sqrt h.le⟩
  obtain ⟨a, ha, rfl⟩ := s ha; obtain ⟨b, hb, rfl⟩ := s hb
  --> ha✝ : a > 0;  ha : 0 < a ^ 2;  hb✝ : b > 0;  hb : 0 < b ^ 2
  --> ⊢ log (x + y * a ^ 2) + log (x + y * b ^ 2) ≤ log (x + y) + log (x + y * a ^ 2 * b ^ 2) + cκ κ + (ψ (a ^ 2) + ψ (b ^ 2)) / κ
  have : log ((x + y * a ^ 2) * (x + y * b ^ 2)) ≤ log ((x + y) * (x + y * a ^ 2 * b ^ 2) * (1 + ψ (a ^ 2)) * (1 + ψ (b ^ 2))) := by
    gcongr log ?_; isimp [ψ, Real.sqrt_sq]; field_simp
    --> ⊢ a * (x + y * a ^ 2) * b * (x + y * b ^ 2) * 2 ^ 2 ≤ (x + y) * (x + y * a ^ 2 * b ^ 2) * (a * 2 + (a - 1) ^ 2) * (b * 2 + (b - 1) ^ 2)
    linear_combination (by cont : 0 ≤ (x - y * a * b) ^ 2 * ((1 - a * b) ^ 2 + (a - b) ^ 2) + x * y * (1 - a * b) ^ 2 * ((a + b) ^ 2 + (1 + a * b) ^ 2))
  isimp [Real.log_mul] at this
  --> this : log (x + y * a ^ 2) + log (x + y * b ^ 2) ≤ log (x + y) + log (x + y * a ^ 2 * b ^ 2) + log (1 + ψ (a ^ 2)) + log (1 + ψ (b ^ 2))
  linear_combination (norm := (apply le_of_eq; rw [cκ]; field)) this + (tang κ (1 + ψ (a ^ 2)) + tang κ (1 + ψ (b ^ 2))) / κ

theorem le_rs (h : Mart ν π) (hκ : 0 < κ) : Le π (Δ fun Φ Ψ ↦ zz l Φ Ψ Θ * log (zz l Φ Ψ Θ)) fun p q ↦ Δ (fun Φ Ψ ↦ HH l.val (S Φ * S Ψ * S Θ)) p q +
    (1 / 3 + cκ κ) * BB l p.1 q.1 Θ + (ψ (Λ p) * BB l p.2 q.1 Θ + ψ (Λ q) * BB l p.1 q.2 Θ) / κ := by
  let P (Φ Ψ) := S Φ * S Ψ * S Θ
  let g (Φ Ψ) := log (l.val + P Φ Ψ) - log (P Φ Ψ)
  refine (le_var h (fun _ _ ↦ l.val) P (by cont)).trans <| le_null h (fun Φ Ψ Φ' Ψ' ↦ BB l Φ' Ψ' Θ * ψ (Λ (Ψ, Ψ')) / κ - P Φ' Ψ' * g Φ Ψ')
    (fun Φ Ψ Φ' Ψ' ↦ BB l Φ' Ψ' Θ * ψ (Λ (Φ, Φ')) / κ - P Φ' Ψ' * g Φ' Ψ)
    (fun Φ Ψ Φ' Ψ' ↦ (cκ κ - 2 / 3) * BB l Φ' Ψ' Θ + zz l Φ' Ψ' Θ / zz l Φ Ψ Θ * BB l Φ Ψ Θ + P Φ' Ψ' * g Φ Ψ) (by aff) (by cont) fun Φ Ψ Φ' Ψ' ↦ ?_
  --> Φ Ψ Φ' Ψ' : Survey  ⊢ (long)
  have e1 : P Φ Ψ * Λ (Φ, Φ') = P Φ' Ψ := by simp only [P, Λ]; /-> ⊢ S Φ * S Ψ * S Θ * (S Φ' / S Φ) = S Φ' * S Ψ * S Θ -/ field
  have e2 (Φ) : P Φ Ψ * Λ (Ψ, Ψ') = P Φ Ψ' := by simp only [P, Λ]; /-> ⊢ S Φ * S Ψ * S Θ * (S Ψ' / S Ψ) = S Φ * S Ψ' * S Θ -/ field
  have e3 (Φ Ψ) : 1 + BB l Φ Ψ Θ / zz l Φ Ψ Θ = (l.val + P Φ Ψ) / zz l Φ Ψ Θ := by field_simp; rw [zz_eq]; /-> ⊢ l.val + S Φ * S Ψ * S Θ - BB l Φ Ψ Θ + BB l Φ Ψ Θ = l.val + P Φ Ψ -/ ring
  have a := neg_i₀ l.val (P Φ Ψ) (Λ (Φ, Φ')) (Λ (Ψ, Ψ')) hκ
  --> a : log (l.val + P Φ Ψ * Λ (Φ, Φ')) + log (l.val + P Φ Ψ * Λ (Ψ, Ψ')) ≤ log (l.val + P Φ Ψ) + log (l.val + P Φ Ψ * Λ (Φ, Φ') * Λ (Ψ, Ψ')) + cκ κ + (ψ (Λ (Φ, Φ')) + ψ (Λ (Ψ, Ψ'))) / κ
  --> ⊢ (long)
  have b := Real.log_le_sub_one_of_pos (x := 1 + BB l Φ Ψ Θ / zz l Φ Ψ Θ) (by cont)
  --> b : log (1 + BB l Φ Ψ Θ / zz l Φ Ψ Θ) ≤ 1 + BB l Φ Ψ Θ / zz l Φ Ψ Θ - 1  ⊢ (long)
  have c : 2 * (BB l Φ' Ψ' Θ / zz l Φ' Ψ' Θ) / (1 + 2) ≤ log (1 + BB l Φ' Ψ' Θ / zz l Φ' Ψ' Θ) := by
    grw [← Real.le_log_one_add_of_nonneg (by cont)]; gcongr; /-> ⊢ BB l Φ' Ψ' Θ / zz l Φ' Ψ' Θ ≤ 1 -/ exact div_le_one_of_le₀ ((BB_le_left ..).trans (le_zz_left ..)) (by cont)
  rw [add_sub_cancel_left] at b
  --> b : log (1 + BB l Φ Ψ Θ / zz l Φ Ψ Θ) ≤ BB l Φ Ψ Θ / zz l Φ Ψ Θ  ⊢ (long)
  simp only [e1, e2, e3] at a b c ⊢
  --> a : log (l.val + P Φ' Ψ) + log (l.val + P Φ Ψ') ≤ log (l.val + P Φ Ψ) + log (l.val + P Φ' Ψ') + cκ κ + (ψ (Λ (Φ, Φ')) + ψ (Λ (Ψ, Ψ'))) / κ
  --> b : log ((l.val + P Φ Ψ) / zz l Φ Ψ Θ) ≤ BB l Φ Ψ Θ / zz l Φ Ψ Θ
  --> c : 2 * (BB l Φ' Ψ' Θ / zz l Φ' Ψ' Θ) / (1 + 2) ≤ log ((l.val + P Φ' Ψ') / zz l Φ' Ψ' Θ)  ⊢ (long)
  isimp [Real.log_div, Real.log_mul, Δ, HH, g, P, div_self] at a b c ⊢
  --> a : log (l.val + S Φ' * S Ψ * S Θ) + log (l.val + S Φ * S Ψ' * S Θ) ≤ log (l.val + S Φ * S Ψ * S Θ) + log (l.val + S Φ' * S Ψ' * S Θ) + cκ κ + (ψ (Λ (Φ, Φ')) + ψ (Λ (Ψ, Ψ'))) / κ
  --> b : log (l.val + S Φ * S Ψ * S Θ) - log (zz l Φ Ψ Θ) ≤ BB l Φ Ψ Θ / zz l Φ Ψ Θ
  --> c : 2 * (BB l Φ' Ψ' Θ / zz l Φ' Ψ' Θ) / (1 + 2) ≤ log (l.val + S Φ' * S Ψ' * S Θ) - log (zz l Φ' Ψ' Θ)
  --> ⊢ (long)
  linear_combination BB l Φ' Ψ' Θ * (a - 2 / 3 * div_self (zz_pos l Φ' Ψ' Θ).ne') + zz l Φ' Ψ' Θ * (b + c) + @zz_eq l Φ' Ψ' Θ *
    (log (l.val + P Φ Ψ) + log (l.val + P Φ' Ψ') - log (l.val + P Φ' Ψ) - log (l.val + P Φ Ψ'))

theorem za_bounds (l Φ Ψ Θ) : (l.val ≤ 2 * za l Φ Ψ Θ ∧ za l Φ Ψ Θ ≤ l.val) ∧
    S Φ * S Ψ * S Θ ≤ 2 * (zz l Φ Ψ Θ - za l Φ Ψ Θ) ∧ zz l Φ Ψ Θ - za l Φ Ψ Θ ≤ S Φ * S Ψ * S Θ := by
  rw [show l.val = ∫ a ~ Φ.law, ∫ b ~ Ψ.law, ∫ c ~ Θ.law, l.val by isplit]
  --> ⊢ (∫ a ~ Φ.law, ∫ b ~ Ψ.law, ∫ c ~ Θ.law, l.val ≤ 2 * za l Φ Ψ Θ ∧ za l Φ Ψ Θ ≤ ∫ a ~ Φ.law, ∫ b ~ Ψ.law, ∫ c ~ Θ.law, l.val) ∧ …
  ipull [za, zz, S]
  refine ⟨⟨?_, ?_⟩, ?_, ?_⟩ <;> imono a b c <;> have l0 := l.val_pos <;> have x0 : 0 < a.val * b.val * c.val := (by cont) <;>
    generalize a.val * b.val * c.val = x at x0 <;> obtain ⟨e, k⟩ | ⟨e, k⟩ := max_cases l.val x <;> rw [e] <;> field_simp <;> nlinarith

theorem half (T m L A A₀ z : ℝ) (h : m * L ≤ 2 * A ∧ A ≤ m * L) (k : 0 < T ∧ 0 < L ∧ 0 < A ∧ 0 < A₀ ∧ 0 < z := by cont) :
    A * log T ≤ T * A₀ ^ 2 * L / z + (log z - log A₀ - 2 + 3 / 2 * m / A₀) * (A - A₀) - m ^ 2 / A₀ / 2 * (L - 1) - 1.18 * A₀ + z / 2 := by
  obtain ⟨_, _, _, _, _⟩ := k
  --> left✝³ : 0 < T;  left✝² : 0 < L;  left✝¹ : 0 < A;  left✝ : 0 < A₀;  right✝ : 0 < z
  have a := add_le_add (tang A (T * A₀ * A₀ * L / z)) (tang A₀ (z / 2))
  --> a : A * log (T * A₀ * A₀ * L / z) + A - T * A₀ * A₀ * L / z + (A₀ * log (z / 2) + A₀ - z / 2) ≤ A * log A + A₀ * log A₀
  have b := tang (A₀ * L) A
  --> b : A₀ * L * log A + A₀ * L - A ≤ A₀ * L * log (A₀ * L)
  isimp [Real.log_div, Real.log_mul] at a b
  --> a : A * (log T + log A₀ + log A₀ + log L - log z) + A - T * A₀ * A₀ * L / z + (A₀ * (log z - log 2) + A₀ - z / 2) ≤ A * log A + A₀ * log A₀
  --> b : A₀ * L * log A + A₀ * L - A ≤ A₀ * L * (log A₀ + log L)
  linear_combination (norm := (apply le_of_eq; field)) a + A / (A₀ * L) * b + mul_nonneg (sub_nonneg.2 h.1) (sub_nonneg.2 h.2) / (2 * A₀ * L) +
    sq_nonneg (3 * A₀ - 2 * m) / (8 * A₀) + A₀ * Real.log_two_lt_d9.le.trans (show _ ≤ (0.695 : ℝ) by norm_num)

theorem le_abs_info (h : Mart ν π) : Le π (Δ fun Φ Ψ ↦ zz l Φ Ψ Θ * log (zz l Φ Ψ Θ)) fun p q ↦ 0.82 * zz l p.1 q.1 Θ := by
  have a0 (Φ Ψ) : 0 < za l Φ Ψ Θ := by linarith [za_bounds l Φ Ψ Θ, l.2]
  have c0 (Φ Ψ) : 0 < zz l Φ Ψ Θ - za l Φ Ψ Θ := by linarith [za_bounds l Φ Ψ Θ, show 0 < S Φ * S Ψ * S Θ by cont]
  let C (Φ Ψ) := zz l Φ Ψ Θ - za l Φ Ψ Θ
  let o (m L A A₀ z : ℝ) := (log z - log A₀ - 2 + 3 / 2 * m / A₀) * A - m ^ 2 / A₀ / 2 * L
  refine (le_var h (za l · · Θ) C (by cont)).trans <| le_null h (fun _ _ _ _ ↦ 0) (fun _ _ _ _ ↦ 0) (fun Φ Ψ Φ' Ψ' ↦ zz l Φ' Ψ' Θ +
    o l.val 1 (za l Φ' Ψ' Θ) (za l Φ Ψ Θ) (zz l Φ Ψ Θ) + o (S Φ * S Ψ * S Θ) (S Φ' / S Φ * (S Ψ' / S Ψ)) (C Φ' Ψ') (C Φ Ψ) (zz l Φ Ψ Θ)) (by aff) (by cont) fun Φ Ψ Φ' Ψ' ↦ ?_
  --> Φ Ψ Φ' Ψ' : Survey  ⊢ (long)
  let u (p) := (za l Φ Ψ Θ + C Φ Ψ * Λ p) / (za l Φ Ψ Θ + C Φ Ψ)
  let T := zz l Φ' Ψ' Θ / zz l Φ Ψ Θ / u (Φ, Φ') / u (Ψ, Ψ')
  have a := half T l.val 1 (za l Φ' Ψ' Θ) (za l Φ Ψ Θ) (zz l Φ Ψ Θ) (by simpa using (za_bounds ..).1)
  --> a : za l Φ' Ψ' Θ * log T ≤ T * za l Φ Ψ Θ ^ 2 * 1 / zz l Φ Ψ Θ + (log (zz l Φ Ψ Θ) - log (za l Φ Ψ Θ) - 2 + 3 / 2 * l.val / za l Φ Ψ Θ) * (za l Φ' Ψ' Θ - za l Φ Ψ Θ) - l.val ^ 2 / za l Φ Ψ Θ / 2 * (1 - 1) - 1.18 * za l Φ Ψ Θ + zz l Φ Ψ Θ / 2
  --> ⊢ (long)
  have b := half T (S Φ * S Ψ * S Θ) (S Φ' / S Φ * (S Ψ' / S Ψ)) (C Φ' Ψ') (C Φ Ψ) (zz l Φ Ψ Θ) (by convert (za_bounds l Φ' Ψ' Θ).2 using 2 <;> field)
  --> b : C Φ' Ψ' * log T ≤ T * C Φ Ψ ^ 2 * (S Φ' / S Φ * (S Ψ' / S Ψ)) / zz l Φ Ψ Θ + (log (zz l Φ Ψ Θ) - log (C Φ Ψ) - 2 + 3 / 2 * (S Φ * S Ψ * S Θ) / C Φ Ψ) * (C Φ' Ψ' - C Φ Ψ) - (S Φ * S Ψ * S Θ) ^ 2 / C Φ Ψ / 2 * (S Φ' / S Φ * (S Ψ' / S Ψ) - 1) - 1.18 * C Φ Ψ + zz l Φ Ψ Θ / 2
  --> ⊢ (long)
  have c : T * zz l Φ Ψ Θ * u (Φ, Φ') * u (Ψ, Ψ') = zz l Φ' Ψ' Θ := by isimp [T, div_div, mul_assoc, div_mul_cancel₀]
  have d : 0 ≤ T * za l Φ Ψ Θ * C Φ Ψ * (Λ (Φ, Φ') + Λ (Ψ, Ψ')) / zz l Φ Ψ Θ := by cont
  refine le_of_eq_of_le (b := zz l Φ' Ψ' Θ * log T) (by isimp [← Real.log_div]; rfl) ?_
  --> ⊢ zz l Φ' Ψ' Θ * log T ≤ 0.82 * zz l (Φ, Φ').1 (Ψ, Ψ').1 Θ + (0 - 0) + (0 - 0) + (zz l Φ' Ψ' Θ + o l.val 1 (za l Φ' Ψ' Θ) (za l Φ Ψ Θ) (zz l Φ Ψ Θ) + o (S Φ * S Ψ * S Θ) (S Φ' / S Φ * (S Ψ' / S Ψ)) (C Φ' Ψ') (C Φ Ψ) (zz l Φ Ψ Θ) - (zz l Φ Ψ Θ + o l.val 1 (za l Φ Ψ Θ) (za l Φ Ψ Θ) (zz l Φ Ψ Θ) + o (S Φ * S Ψ * S Θ) (S Φ / S Φ * (S Ψ / S Ψ)) (C Φ Ψ) (C Φ Ψ) (zz l Φ Ψ Θ)))
  have e (Φ Ψ) : zz l Φ Ψ Θ = za l Φ Ψ Θ + C Φ Ψ := by ring
  have : 0 < C Φ Ψ := c0 ..
  clear_value T C
  linear_combination (norm := (apply le_of_eq; simp only [u, e, o, Λ]; field)) a + b + c + d

def JJ (ω : Law Act) (ν : Law Survey) (Θ : Survey) (d : ℝ) : ℝ := ∫ l ~ ω, ∫ Φ ~ ν, ∫ Ψ ~ ν, BB l Φ Ψ Θ / (l.val + S Φ * S Ψ * d)
def KK (ω : Law Act) (π π' : Law Pair) (s s' : ℝ) : ℝ := ∫ l ~ ω, ∫ p ~ π, ∫ q ~ π', HH l.val (S p.2 * S q.2 * s') / (l.val + S p.1 * S q.1 * s)

theorem M1 (h : Mart ν π) (hκ : 0 < κ) : Bx.Gdd ω ν π ≤
    (∫ Θ ~ ν, KK ω π π (S Θ) (S Θ) - KK ω π (triv ν) (S Θ) (S Θ) - KK ω (triv ν) π (S Θ) (S Θ) + KK ω (triv ν) (triv ν) (S Θ) (S Θ)) +
    (0.82 + 1 / 3 + cκ κ) * (∫ Θ ~ ν, JJ ω ν Θ (S Θ)) + 2 * ((∫ p ~ π, ψ (Λ p) * JJ ω ν p.2 (S p.1)) / κ) := by
  have t : triv ν = π.map fun p ↦ (p.1, p.1) := law_ext fun f hf ↦ by ipush; exact (h.fst fun Φ ↦ f (Φ, Φ)).symm
  have e (f : Pair → ℝ) (g : Pair → Survey) (hf : Continuous f) (hg : Continuous g) : ∫ p ~ π, f p * JJ ω ν (g p) (S p.1) =
      ∫ l ~ ω, ∫ Θ ~ ν, ∫ p ~ π, ∫ q ~ π, f p * BB l (g p) q.1 Θ / (l.val + S p.1 * S q.1 * S Θ) := by
    ipull [JJ]; rw [← int_rot3]; icongr l Θ p; rw [← h.fst _]; icongr q; rw [BB_comm, BB_comm', BB_comm]; /-> l : Act;  Θ : Survey;  p q : Pair  ⊢ f p * (BB l (g p) q.1 Θ / (l.val + S Θ * S q.1 * S p.1)) = … -/ ring
  have e1 := e (fun _ ↦ 1) (·.1) (by cont) (by cont)
  --> e1 : ∫ p ~ π, 1 * JJ ω ν p.1 (S p.1) = ∫ l ~ ω, ∫ Θ ~ ν, ∫ p ~ π, ∫ q ~ π, 1 * BB l p.1 q.1 Θ / (l.val + S p.1 * S q.1 * S Θ)
  simp only [one_mul, h.fst fun Φ ↦ JJ ω ν Φ (S Φ)] at e1
  --> e1 : ∫ Φ ~ ν, JJ ω ν Φ (S Φ) = ∫ l ~ ω, ∫ Θ ~ ν, ∫ p ~ π, ∫ q ~ π, BB l p.1 q.1 Θ / (l.val + S p.1 * S q.1 * S Θ)
  rw [e1, e _ _ (by cont) (by cont), two_mul, Bx.Gdd_eq h]
  conv => enter [2, 2, 2, 1, 2, l, 2, Θ]; rw [int_swap]
  ipush [KK, t]; ipull; rw [int_swap (μ := ν)]; ipull; imono l Θ
  --> l : Act;  Θ : Survey  ⊢ (long)
  convert! add_le_add (le_rs (l := l) (Θ := Θ) h hκ (fun Φ Ψ ↦ 1 / (l.val + S Φ * S Ψ * S Θ)) (by cont) (by cont))
    (le_abs_info (l := l) (Θ := Θ) h (fun Φ Ψ ↦ BB l Φ Ψ Θ / zz l Φ Ψ Θ / (l.val + S Φ * S Ψ * S Θ)) (by cont) (by cont)) using 1 <;> ipull <;> icongr p q
  --> p q : Pair
  --> ⊢ (zz l p.2 q.2 Θ * log (zz l p.2 q.2 Θ) - zz l p.2 q.1 Θ * log (zz l p.2 q.1 Θ) - zz l p.1 q.2 Θ * log (zz l p.1 q.2 Θ) + zz l p.1 q.1 Θ * log (zz l p.1 q.1 Θ)) / zz l p.1 q.1 Θ = 1 / (l.val + S p.1 * S q.1 * S Θ) * Δ (fun Φ Ψ => zz l Φ Ψ Θ * log (zz l Φ Ψ Θ)) p q + BB l p.1 q.1 Θ / zz l p.1 q.1 Θ / (l.val + S p.1 * S q.1 * S Θ) * Δ (fun Φ Ψ => zz l Φ Ψ Θ * log (zz l Φ Ψ Θ)) p q
  · rw [Δ]; field_simp; congr 1; rw [zz_eq]; /-> ⊢ l.val + S p.1 * S q.1 * S Θ = l.val + S p.1 * S q.1 * S Θ - BB l p.1 q.1 Θ + BB l p.1 q.1 Θ -/ ring
  --> p q : Pair  ⊢ (long)
  · rw [BB_comm l q.2, mul_comm (S q.1)]; simp only [Δ]; field

end AP.Mx
end
end

section -- M.Shape
/-! Bounds from G: the box, the `B`-terms and the defect. -/

open MeasureTheory Numerics Finset
open Real (log exp)

noncomputable section

namespace AP.Mx

variable {ω : Law Act} {ν : Law Survey} {π : Law Pair} {c d x t t' : ℝ} {i j m n : ℕ}


theorem near_le (hω : NearActs ω) {f : Act → ℝ} {g : ℕ → ℝ} (hf : BM f)
    (k : ∀ w : ℕ, w < 256 → ∀ a : Act, 12.35056 / 256 * w - 0.0003 ≤ log a.val → log a.val ≤ 12.35056 / 256 * (w + 1) + 0.0003 → f a ≤ g w) :
    ∫ a ~ ω, f a ≤ (∑ w ∈ range 256, g w) * (20 / 256) := …  -- left out, as it's much like another proof

def f₀ (d c : ℝ) : ℝ := min 1 c / (1 + d)
def Jt (ω : Law Act) (ν : Law Survey) (d c : ℝ) : ℝ := ∫ l ~ ω, ∫ p ~ full ν, ∫ q ~ full ν, f₀ (d / l.val * S p.1 * S q.1) (c / l.val * S p.2 * S q.2)

theorem JJ_eq {Θ} (hd : 0 < d) : JJ ω ν Θ d = ∫ c ~ Θ.law, Jt ω ν d c.val := by
  ipush [JJ, Jt, BB, S_sure]; ipull; rw [← int_rot3 (ρ := Θ.law)]; icongr l Φ; rw [int_swap, int_swap (μ := Θ.law)]
  --> l : Act;  Φ : Survey
  --> ⊢ ∫ y ~ Φ.law, ∫ x ~ ν, ∫ x_1 ~ x.law, ∫ x_2 ~ Θ.law, min l.val (y.val * x_1.val * x_2.val) / (l.val + S Φ * S x * d) = ∫ y ~ Φ.law, ∫ x ~ Θ.law, ∫ Φ_1 ~ ν, ∫ a ~ Φ_1.law, f₀ (d / l.val * S Φ * S Φ_1) (x.val / l.val * y.val * a.val)
  icongr a; rw [int_swap (μ := Θ.law)]; icongr Ψ; rw [int_swap]; icongr c b
  --> a : Act;  Ψ : Survey;  c b : Act
  --> ⊢ min l.val (a.val * b.val * c.val) / (l.val + S Φ * S Ψ * d) = f₀ (d / l.val * S Φ * S Ψ) (c.val / l.val * a.val * b.val)
  rw [f₀, ← div_div_div_cancel_right₀ l.val_pos.ne', ← min_div_div_right (by cont)]; /-> ⊢ min (l.val / l.val) (a.val * b.val * c.val / l.val) / ((l.val + S Φ * S Ψ * d) / l.val) = min 1 (c.val / l.val * a.val * b.val) / (1 + d / l.val * S Φ * S Ψ) -/ congr 1 <;> field_simp

theorem push {a b : ℕ} (c) (f : ℕ → ℕ → ℕ → ℝ) (h : a + b = c + 1) :
    ∑ p ∈ range c, ∑ j ∈ range a, ∑ k ∈ range b, (if j + k = p then f j k p else 0) = ∑ j ∈ range a, ∑ k ∈ range b, f j k (j + k) := by
  rw [← sum_comm_cycle]; congr! 2; /-> a✝¹ : x✝¹ ∈ range a;  a✝ : x✝ ∈ range b  ⊢ (∑ z ∈ range c, if x✝¹ + x✝ = z then f x✝¹ x✝ z else 0) = f x✝¹ x✝ (x✝¹ + x✝) -/ exact sum_ite_eq_of_mem _ _ _ (by grind)

theorem cell (h : 1 ≤ x) (k : x ≤ 250000) : ∃ m : ℕ, m < 258 ∧ M_A m ≤ x ∧ log x ≤ 12.35056 / 256 * (m + 1) := by
  have := Real.log_nonneg h
  --> this : 0 ≤ log x
  refine ⟨⌊log x * (256 / 12.35056)⌋₊, (Nat.floor_lt (by cont)).2 ?_, (Real.le_log_iff_exp_le (by cont)).1 ?_, ?_⟩ <;>
    linarith [log_le_X h k, Nat.lt_floor_add_one (log x * (256 / 12.35056)), Nat.floor_le (a := log x * (256 / 12.35056)) (by cont), Nat.cast_ofNat (R := ℝ) (n := 258)]

theorem defect_le {r b : ℝ} (h : 0 < t ∧ 0 < t' ∧ 0 < b ∧ 0 < r) (k : b ≤ r) : exp (-(t + t') * r) * (exp (t' * b) - 1) ≤ t' * b / (1 + (t + t' / 2) * r) := by
  obtain ⟨_, _, _, r0⟩ := h
  --> left✝² : 0 < t;  left✝¹ : 0 < t';  left✝ : 0 < b;  r0 : 0 < r
  have a := convexOn_exp.2 (Set.mem_univ 0) (Set.mem_univ (t' * r)) (sub_nonneg.2 ((div_le_one r0).2 k)) (by cont) (sub_add_cancel ..)
  --> a : exp ((1 - b / r) • 0 + (b / r) • (t' * r)) ≤ (1 - b / r) • exp 0 + (b / r) • exp (t' * r)
  simp only [smul_eq_mul, mul_zero, zero_add, Real.exp_zero, mul_left_comm _ t', div_mul_cancel₀ _ r0.ne'] at a
  --> a : exp (t' * b) ≤ (1 - b / r) * 1 + b / r * exp (t' * r)
  have c := Real.le_log_one_add_of_nonneg (sub_nonneg.2 (Real.one_le_exp (x := t' * r) (by cont)))
  --> c : 2 * (exp (t' * r) - 1) / (exp (t' * r) - 1 + 2) ≤ log (1 + (exp (t' * r) - 1))
  rw [add_sub_cancel, Real.log_exp, div_le_iff₀ (by linarith [(t' * r).exp_pos])] at c
  --> c : 2 * (exp (t' * r) - 1) ≤ t' * r * (exp (t' * r) - 1 + 2)
  have : exp (t' * r) - 1 ≤ t' * r * exp (t' * r) / (1 + t' * r / 2) := by rw [le_div_iff₀ (by cont)]; /-> ⊢ (exp (t' * r) - 1) * (1 + t' * r / 2) ≤ t' * r * exp (t' * r) -/ linarith
  grw [show exp (t' * b) - 1 ≤ b / r * (exp (t' * r) - 1) by linarith, this, neg_mul, add_mul, Real.exp_neg, Real.exp_add, ← Real.add_one_le_exp (t * r)]
  --> ⊢ ((t * r + 1) * exp (t' * r))⁻¹ * (b / r * (t' * r * exp (t' * r) / (1 + t' * r / 2))) ≤ t' * b / (1 + (t + t' / 2) * r)
  field_simp; /-> ⊢ 2 + r * (t * 2 + t') ≤ (t * r + 1) * (2 + r * t') -/ linarith [show 0 ≤ t * t' * r * r by cont]

def gg (ω : Law Act) (π : Law Pair) (i j : ℕ) : ℝ :=
  ∫ l ~ ω, ∫ p ~ π, ∫ q ~ π, Λ p * Λ q * exp (-(M_t i * (l.val / (S p.1 * S q.1))) - M_tp j * (l.val / (S p.2 * S q.2)))

variable (h : Facts) (hν : Good ν) (hω : NearActs ω)
include h

theorem N_nonneg (hj : j ∈ range 33) (hi : i ∈ range 34) : 0 ≤ G_N 0 j i := by
  have := facts_G_Tab h; unfold Facts_G_Tab at this; casesm* _ ∧ _; rw [mem_range] at hi hj; /-> hj : j < 33;  hi : i < 34;  left✝⁶ : ∀ j < 33, ∀ m < 259, 0 ≤ G_P j m;  left✝⁵ : ∀ j < 33, 0 < G_nu j ∧ ∑ m ∈ range 259, G_P j m = G_nu j;  left✝⁴ : ∑ j ∈ range 33, G_nu j = 1;  left✝³ : ∀ r < 2, ∀ k < 4, ∀ q < 3, ∀ j < 33, 0 ≤ G_e r k q j;  left✝² : ∀ r < 2, ∀ k < 4, ∀ i < 7, ∀ j < 33, 0 ≤ G_w r k i j;  left✝¹ : ∀ r < 2, ∀ j < 33, ∀ i < 34, 0 ≤ G_N r j i;  left✝ : ∀ m < 259, 0 ≤ G_q m;  right✝ : True -/ with_reducible solve_by_elim only [*, Nat.two_pos]

include hν

theorem dom (d c : ℝ) (hd : 0 < d := by cont) (hc : 0 < c := by cont) :
    ∫ p ~ full ν, f₀ (d * S p.1) (c * S p.2) ≤ ∑ j ∈ range 33, ∑ i ∈ range 34, G_N 0 j i * f₀ (d * M_S j) (c * M_S i) := by
  have e (x y) : f₀ (d * x) (c * y) = c * ((d * x + 1)⁻¹ * min y c⁻¹) := by rw [mul_left_comm, mul_min_of_nonneg _ _ hc.le, f₀, min_comm, add_comm]; /-> ⊢ min (c * y) 1 / (d * x + 1) = (d * x + 1)⁻¹ * min (c * y) (c * c⁻¹) -/ field_simp
  have := hν.hinge_le h (Gx.Cone.ratl 0 [(d, 1)] (by simp [hd.le]) (by simp [Gx.down]) (by simp)) (inv_pos.2 hc).le
  --> this : ∫ Φ ~ ν, S Φ ^ 0 / (List.map (fun q => q.1 * S Φ + q.2) [(d, 1)]).prod * hinge Φ c⁻¹ ≤ Gx.qd (fun j => ∑ i ∈ range 34, G_N 0 j i * min (G_S i) c⁻¹) fun s => s ^ 0 / (List.map (fun q => q.1 * s + q.2) [(d, 1)]).prod
  ipush [e, S_sure, int_const_mul, mul_left_comm _ c, ← mul_sum]; gcongr c * ?_
  --> ⊢ ∫ Φ ~ ν, (d * S Φ + 1)⁻¹ * ∫ x ~ Φ.law, min x.val c⁻¹ ≤ ∑ i ∈ range 33, ∑ i_1 ∈ range 34, G_N 0 i i_1 * ((d * M_S i + 1)⁻¹ * min (M_S i_1) c⁻¹)
  simpa [Gx.qd, hinge, sum_mul, mul_assoc, mul_comm (min _ _), G_S, M_S] using this

theorem dom₂ : ∫ p ~ full ν, ∫ q ~ full ν, f₀ (M_D m * S p.1 * S q.1) (M_C n * S p.2 * S q.2) ≤ M_J2 m n := by
  grw [int_mono fun p : Pair ↦ dom h hν (M_D m * S p.1) (M_C n * S p.2)]
  --> ⊢ ∫ x ~ full ν, ∑ j ∈ range 33, ∑ i ∈ range 34, G_N 0 j i * f₀ (M_D m * S x.1 * M_S j) (M_C n * S x.2 * M_S i) ≤ M_J2 m n
  isplit [mul_right_comm _ (S _), M_J2, M_J1, M_mn, sum_mul, div_mul_eq_mul_div]
  --> ⊢ ∑ x ∈ range 33, ∑ x_1 ∈ range 34, G_N 0 x x_1 * ∫ x_2 ~ full ν, f₀ (M_D m * M_S x * S x_2.1) (M_C n * M_S x_1 * S x_2.2) ≤ ∑ q ∈ range 67, ∑ x ∈ range 65, M_N2 x q * min 1 (M_C n * M_S q) / (1 + M_D m * M_S x)
  simp only [mul_div_assoc, ← f₀.eq_1]
  --> ⊢ … ≤ ∑ x ∈ range 67, ∑ x_1 ∈ range 65, M_N2 x_1 x * f₀ (M_D m * M_S x_1) (M_C n * M_S x)
  simp only [M_N2, M_N1, mul_sum (range 34) _ (G_N ..), mul_ite, mul_zero]
  --> ⊢ … ≤ ∑ x ∈ range 67, ∑ x_1 ∈ range 65, (∑ x_2 ∈ range 33, ∑ x_3 ∈ range 33, if x_2 + x_3 = x_1 then ∑ i ∈ range 34, ∑ x_4 ∈ range 34, if i + x_4 = x then G_N 0 x_2 i * G_N 0 x_3 x_4 else 0 else 0) * …
  simp only [sum_mul, ite_mul, zero_mul, sum_comm (s := range 67) (t := range 65), sum_comm (s := range 67) (t := range 33), sum_ite_irrel, sum_const_zero, push]
  --> ⊢ … ≤ ∑ x ∈ range 33, ∑ x_1 ∈ range 33, ∑ j ∈ range 34, ∑ k ∈ range 34, G_N 0 x j * G_N 0 x_1 k * f₀ (M_D m * M_S (x + x_1)) (M_C n * M_S (j + k))
  gcongr 1 with j hj; rw [sum_comm]; gcongr 1 with i hi
  --> j : ℕ;  hj : j ∈ range 33;  i : ℕ;  hi : i ∈ range 34
  --> ⊢ G_N 0 j i * ∫ x ~ full ν, f₀ (M_D m * M_S j * S x.1) (M_C n * M_S i * S x.2) ≤ ∑ x ∈ range 33, ∑ k ∈ range 34, G_N 0 j i * G_N 0 x k * f₀ (M_D m * M_S (j + x)) (M_C n * M_S (i + k))
  have := N_nonneg h hj hi
  --> this : 0 ≤ G_N 0 j i
  grw [dom h hν (M_D m * M_S j) (M_C n * M_S i)]
  --> ⊢ G_N 0 j i * ∑ j_1 ∈ range 33, ∑ i_1 ∈ range 34, G_N 0 j_1 i_1 * f₀ (M_D m * M_S j * M_S j_1) (M_C n * M_S i * M_S i_1) ≤ …
  simp only [mul_sum, M_S, Nat.cast_add, mul_add, Real.exp_add, mul_assoc, le_rfl]

include hω

theorem Jt_le (hd : M_A (m - 80) ≤ d) (c0 : 0 < c) (hc : log c ≤ 12.35056 / 256 * n) : Jt ω ν d c ≤ M_J3 m n := by
  have d0 := (Real.exp_pos _).trans_le hd
  --> d0 : 0 < d
  rw [M_A, ← Real.le_log_iff_exp_le d0] at hd
  --> hd : 12.35056 / 256 * (↑m - 80) ≤ log d
  have e (k) : ∑ w ∈ range k, M_Js (m + w * 16) (n + w * 16) = ∑ w ∈ range (k * 16), M_J2 (m + w) (n + w) := by
    induction k with | zero => rfl | succ k r => rw [add_mul, sum_range_add _ (k * 16), ← r, sum_range_succ]; /-> r : ∑ w ∈ range k, M_Js (m + w * 16) (n + w * 16) = ∑ w ∈ range (k * 16), M_J2 (m + w) (n + w)  ⊢ ∑ x ∈ range k, M_Js (m + x * 16) (n + x * 16) + M_Js (m + k * 16) (n + k * 16) = … + ∑ x ∈ range (1 * 16), M_J2 (m + (k * 16 + x)) (n + (k * 16 + x)) -/ simp only [M_Js, add_assoc]
  rw [M_J3, e, ← sum_range_reflect]
  --> ⊢ Jt ω ν d c ≤ (∑ j ∈ range (16 * 16), M_J2 (m + (16 * 16 - 1 - j)) (n + (16 * 16 - 1 - j))) * (20 / 256)
  refine near_le hω (by cont) fun w hw l a b ↦ le_trans ?_ (dom₂ h hν)
  --> w : ℕ;  hw : w < 256;  l : Act;  a : 12.35056 / 256 * ↑w - 3e-4 ≤ log l.val
  --> b : log l.val ≤ 12.35056 / 256 * (↑w + 1) + 3e-4
  --> ⊢ ∫ p ~ full ν, ∫ q ~ full ν, f₀ (d / l.val * S p.1 * S q.1) (c / l.val * S p.2 * S q.2) ≤ ∫ p ~ full ν, ∫ q ~ full ν, f₀ (M_D (m + (16 * 16 - 1 - w)) * S p.1 * S q.1) (M_C (n + (16 * 16 - 1 - w)) * S p.2 * S q.2)
  imono p q; unfold f₀; /-> p q : Pair  ⊢ min 1 (c / l.val * S p.2 * S q.2) / (1 + d / l.val * S p.1 * S q.1) ≤ min 1 … / (1 + M_D (m + (16 * 16 - 1 - w)) * S p.1 * S q.1) -/ gcongr <;> [refine Real.le_exp_of_log_le ?_; refine (Real.le_log_iff_exp_le (by cont)).1 ?_] <;> rw [Real.log_div (by cont) (by cont)] <;> push_cast [Nat.le_of_lt_succ hw] <;> linarith

theorem JJ_le (Θ) (hm : m < 410) (hd : M_A (m - 80) ≤ d) : JJ ω ν Θ d ≤ M_jh m * Y Θ := by
  have d0 := (Real.exp_pos _).trans_le hd
  --> d0 : 0 < d
  obtain ⟨_, k⟩ := (facts_M_J h).1 m hm
  --> left✝ : 0 ≤ M_jh m;  k : ∀ c < 258, M_J3 m (c + 1) ≤ M_jh m * √(M_A ↑c)
  ipull [JJ_eq d0, Y]; imono c
  --> c : Act  ⊢ Jt ω ν d c.val ≤ M_jh m * √c.val
  obtain ⟨n, hn, a, b⟩ := cell c.2 c.3
  --> n : ℕ;  hn : n < 258;  a : M_A ↑n ≤ c.val;  b : log c.val ≤ 12.35056 / 256 * (↑n + 1)
  grw [Jt_le h hν hω (n := n + 1) hd c.val_pos (by simpa), k n hn, a]

theorem beta_le : ∫ Θ ~ ν, JJ ω ν Θ (S Θ) ≤ M_beta := calc
  _ = ∫ r ~ full ν, Jt ω ν (S r.1) (S r.2) := by ipush [JJ_eq, S_sure]
  _ ≤ ∑ j ∈ range 33, ∑ i ∈ range 34, G_N 0 j i * Jt ω ν (M_S j) (M_S i) := by
    ipull [Jt]; rw [← int_rot4]; imono l p q
    --> l : Act;  p q : Pair
    --> ⊢ ∫ w ~ full ν, f₀ (S w.1 / l.val * S p.1 * S q.1) (S w.2 / l.val * S p.2 * S q.2) ≤ ∑ i ∈ range 33, ∑ i_1 ∈ range 34, G_N 0 i i_1 * f₀ (M_S i / l.val * S p.1 * S q.1) (M_S i_1 / l.val * S p.2 * S q.2)
    convert! dom h hν (S p.1 * S q.1 / l.val) (S p.2 * S q.2 / l.val) using 4 <;> ring_nf
  _ ≤ _ := by
    unfold M_beta; gcongr with j hj i hi
    --> j : ℕ;  hj : j ∈ range 33;  i : ℕ;  hi : i ∈ range 34  ⊢ 0 ≤ G_N 0 j i
    exacts [N_nonneg h hj hi, Jt_le h hν hω (Real.exp_le_exp.2 (by push_cast; linarith)) (by cont) (by push_cast [M_S, Real.log_exp]; /-> ⊢ 12.35056 / 32 * ↑i ≤ 12.35056 / 256 * (8 * ↑i) -/ linarith)]

theorem psi_le (p : Pair) : ψ (Λ p) * JJ ω ν p.2 (S p.1) ≤ M_jc * (exp (log (S p.1) * -0.75) * ((S p.1 + S p.2) / 2 / √(S p.1) - √(S p.2))) := by
  obtain ⟨n, hn, a, b⟩ := cell (one_le_S p.1) (S_le _)
  --> n : ℕ;  hn : n < 258;  a : M_A ↑n ≤ S p.1;  b : log (S p.1) ≤ 12.35056 / 256 * (↑n + 1)
  obtain ⟨k, _⟩ := (facts_M_J h).2.1
  --> k : ∀ m < 258, M_jh (m + 80) ≤ M_jc * exp (12.35056 / 256 * (↑m + 1) * -0.75);  right✝ : 0 ≤ M_jc
  grw [JJ_le h hν hω (m := n + 80) _ (by omega) (by simpa), k n hn, Y_le_sqrt, mul_le_mul_of_nonpos_right b (by norm_num)]
  --> ⊢ ψ (Λ p) * (M_jc * exp (log (S p.1) * -0.75) * √(S p.2)) ≤ …
  rw [ψ, Λ, Real.sqrt_div (by cont)]; field_simp; isimp [sub_sq, Real.sq_sqrt]; /-> ⊢ (S p.2 - 2 * √(S p.2) * √(S p.1) + S p.1) * M_jc ≤ M_jc * (S p.1 + S p.2 - √(S p.2) * √(S p.1) * 2) -/ linarith

theorem defect (a : 0 < t) (b : 0 < t') (hm : m < 410) (hd : M_A (m - 80) ≤ 1 / (t + t' / 2)) :
    ∫ R ~ ν, ∫ l ~ ω, ∫ Φ ~ ν, ∫ Ψ ~ ν, exp (-(t + t') * (S R + l.val / (S Φ * S Ψ))) * (exp (t' * BB l Φ Ψ R / (S Φ * S Ψ)) - 1) ≤
      t' / (t + t' / 2) * M_jh m * Gx.qd (G_w 0 1 1) fun s ↦ exp (-((t + t') * s)) := by
  have := ((facts_M_J h).1 m hm).1
  --> this : 0 ≤ M_jh m
  grw [← hν.weight_le h (Gx.Cone.exp (by cont)) 1, ← int_const_mul]; simp only [Gx.weight]; imono R
  --> R : Survey  ⊢ … ≤ t' / (t + t' / 2) * M_jh m * (exp (-((t + t') * S R)) * Y R)
  grw [mul_mul_mul_comm, ← JJ_le h hν hω R hm hd]; ipull [JJ]; imono l Φ Ψ
  --> l : Act;  Φ Ψ : Survey
  --> ⊢ exp (-(t + t') * S R + -(t + t') * (l.val / (S Φ * S Ψ))) * … ≤ t' / (t + t' / 2) * exp (-(t * S R + t' * S R)) * (BB l Φ Ψ R / (l.val + S Φ * S Ψ * (1 / (t + t' / 2))))
  grw [Real.exp_add, mul_assoc, mul_div_assoc, defect_le (by cont) (by grw [BB_le_left]), neg_mul, add_mul]
  --> ⊢ exp (-(t * S R + t' * S R)) * (t' * (BB l Φ Ψ R / (S Φ * S Ψ)) / (1 + (t + t' / 2) * (l.val / (S Φ * S Ψ)))) ≤ …
  apply le_of_eq; /-> ⊢ exp (-(t * S R + t' * S R)) * (t' * (BB l Φ Ψ R / (S Φ * S Ψ)) / (1 + (t + t' / 2) * (l.val / (S Φ * S Ψ)))) = t' / (t + t' / 2) * exp (-(t * S R + t' * S R)) * (BB l Φ Ψ R / (l.val + S Φ * S Ψ * (1 / (t + t' / 2)))) -/ field

end AP.Mx
end
end

section -- M.Ker
/-! (C4) and (C2) in Fourier variables. -/

open MeasureTheory Numerics Finset
open Real (log exp)

noncomputable section

namespace AP.Mx

variable {ω : Law Act} {ν : Law Survey} {π π' ρ : Law Pair} {ε m κ : ℝ} {k l : ℕ}

section
variable {X : Type*} [TopologicalSpace X] [MeasurableSpace X] [Cpt X] {μ : Law X} {f : X → ℂ}
theorem cint (h : Continuous f := by cont) : Integrable f μ := h.integrable_of_hasCompactSupport (.of_compactSpace _)
theorem re_int (c : ℂ) (h : Continuous f) : ((∫ x, f x ∂μ) * c).re = ∫ x ~ μ, (c * f x).re := by
  rw [mul_comm, ← integral_const_mul]; /-> ⊢ (∫ a ~ μ, c * f a).re = ∫ x ~ μ, (c * f x).re -/ exact (integral_re cint).symm
@[fun_prop] theorem continuous_fit {c} : Continuous (fit c k) := by unfold fit; /-> ⊢ Continuous fun s => ↑c * (cx (M_B0 c k 0) (M_B0 c k 1) - ∑ i ∈ range (M_sz c), cx (M_B c k i 0) (M_B c k i 1)) + ∑ i ∈ range (M_sz c), ↑(exp (-(M_nd c i * s))) * cx (M_B c k i 0) (M_B c k i 1) -/ fun_prop
end

def hat (π : Law Pair) (k l : ℕ) : ℂ := ∫ p : Pair, mode k l (S p.1) (S p.2) ∂π
def mm (π : Law Pair) : ℝ := ∫ p ~ π, wgt (S p.1) (S p.2)
def Om (ω : Law Act) (k l : ℕ) : ℂ := ∫ a : Act, mode k l a.val⁻¹ a.val⁻¹ ∂ω
def FS (ω : Law Act) : (ℕ → ℕ → ℂ) →ₗ[ℝ] ℝ where
  toFun X := ∑ k ∈ range (M_K 0), ∑ l ∈ range (M_K 1), (Om ω k l * (X k l * (⟬M_f 0 k⟭ * ⟬M_f 1 l⟭))).re
  map_add' _ _ := by simp [-Complex.mul_re, add_mul, mul_add, sum_add_distrib]
  map_smul' _ _ := by simp [-Complex.mul_re, -Complex.real_smul, mul_sum, Complex.smul_re]

theorem KK_err (h : Facts) (ω π π' ρ) : |(∫ r ~ ρ, KK ω π π' (S r.1) (S r.2)) - FS ω (hat π * hat π' * hat ρ)| ≤
    M_etaF * (∫ a ~ ω, wgt a.val⁻¹ a.val⁻¹) * mm π * mm π' * mm ρ := by
  isimp [FS, LinearMap.coe_mk, AddHom.coe_mk, Pi.mul_apply, Om, hat, mul_assoc (G := ℂ), re_int, KK]
  --> ⊢ |(∫ r ~ ρ, ∫ l ~ ω, ∫ p ~ π, ∫ q ~ π', HH l.val (S p.2 * S q.2 * S r.2) / (l.val + S p.1 * S q.1 * S r.1)) - ∑ x ∈ range (M_K 0), ∑ x_1 ∈ range (M_K 1), ∫ x_2 ~ ω, ∫ x_3 ~ π, ∫ x_4 ~ π', ∫ x_5 ~ ρ, (cx (M_f 0 x 0) (M_f 0 x 1) * (cx (M_f 1 x_1 0) (M_f 1 x_1 1) * (mode x x_1 x_2.val⁻¹ x_2.val⁻¹ * (mode x x_1 (S x_3.1) (S x_3.2) * (mode x x_1 (S x_4.1) (S x_4.2) * mode x x_1 (S x_5.1) (S x_5.2)))))).re| ≤ …
  rw [← int_rot4]; ipull [mm]
  refine abs_int_le fun a ↦ abs_int_le fun p ↦ abs_int_le fun q ↦ abs_int_le fun r ↦ ?_
  --> a : Act;  p q r : Pair
  --> ⊢ |HH a.val (S p.2 * S q.2 * S r.2) / (a.val + S p.1 * S q.1 * S r.1) - ∑ i ∈ range (M_K 0), ∑ i_1 ∈ range (M_K 1), (cx (M_f 0 i 0) (M_f 0 i 1) * (cx (M_f 1 i_1 0) (M_f 1 i_1 1) * (mode i i_1 a.val⁻¹ a.val⁻¹ * (mode i i_1 (S p.1) (S p.2) * (mode i i_1 (S q.1) (S q.2) * mode i i_1 (S r.1) (S r.2)))))).re| ≤ M_etaF * wgt a.val⁻¹ a.val⁻¹ * wgt (S p.1) (S p.2) * wgt (S q.1) (S q.2) * wgt (S r.1) (S r.2)
  have b (Φ) := And.intro (Real.log_nonneg (one_le_S Φ)) (log_le_X (one_le_S Φ) (S_le Φ))
  --> b : ∀ (Φ : Survey), 0 ≤ log (S Φ) ∧ log (S Φ) ≤ 12.43
  have c (Φ Ψ Θ) : log (S Φ * S Ψ * S Θ / a.val) ∈ Set.Icc (-12.43) 37.29 := by
    isimp [Real.log_div, Real.log_mul, ← S_sure]; /-> ⊢ log (S Φ) + log (S Ψ) + log (S Θ) - log (S (sure a)) ∈ Set.Icc (-12.43) 37.29 -/ constructor <;> linarith [b Φ, b Ψ, b Θ, b (sure a)]
  refine le_of_eq_of_le ?_ ((ker_err h a.val_pos (by cont) (by cont) (c p.1 q.1 r.1) (c p.2 q.2 r.2)).trans_eq ?_)
  --> ⊢ … = |HH a.val (S p.2 * S q.2 * S r.2) / (a.val + S p.1 * S q.1 * S r.1) - ∑ k ∈ range (M_K 0), ∑ l ∈ range (M_K 1), (cx (M_f 0 k 0) (M_f 0 k 1) * cx (M_f 1 l 0) (M_f 1 l 1) * mode k l (S p.1 * S q.1 * S r.1 / a.val) (S p.2 * S q.2 * S r.2 / a.val)).re|
  congr! 5
  --> x✝¹ : ℕ;  a✝¹ : x✝¹ ∈ range (M_K 0);  x✝ : ℕ;  a✝ : x✝ ∈ range (M_K 1)
  --> ⊢ cx (M_f 0 x✝¹ 0) (M_f 0 x✝¹ 1) * (cx (M_f 1 x✝ 0) (M_f 1 x✝ 1) * (mode x✝¹ x✝ a.val⁻¹ a.val⁻¹ * (mode x✝¹ x✝ (S p.1) (S p.2) * (mode x✝¹ x✝ (S q.1) (S q.2) * mode x✝¹ x✝ (S r.1) (S r.2))))) = cx (M_f 0 x✝¹ 0) (M_f 0 x✝¹ 1) * cx (M_f 1 x✝ 0) (M_f 1 x✝ 1) * mode x✝¹ x✝ (S p.1 * S q.1 * S r.1 / a.val) (S p.2 * S q.2 * S r.2 / a.val)
  all_goals isimp [mode, wgt, div_eq_mul_inv, Real.log_mul, Complex.ofReal_add, add_mul, Real.exp_add, Complex.exp_add]; ring

def KE (ω : Law Act) (ν : Law Survey) (ε : ℝ) : Prop := ∀ {π π'}, Mart ν π → Mart ν π' → ∀ ρ,
  |(∫ r ~ ρ, KK ω π π' (S r.1) (S r.2)) - FS ω (hat π * hat π' * hat ρ)| ≤ ε * mm ρ

def lin (d : ℕ → ℕ → ℝ) (k l : ℕ) : ℂ := ∑ i ∈ range M_n, ∑ j ∈ range M_np, d i j * (⟬M_B 0 k i⟭ * ⟬M_B 1 l j⟭)

theorem hat_err (h : Facts) (hπ : Mart ν π) (hk : k < M_K 0) (hl : l < M_K 1 + 1 + 1 ∧ l ≠ M_K 1)
    (hm : ∀ {π}, Mart ν π → ∫ p ~ π, ‖mode k l (S p.1) (S p.2)‖ ≤ m) :
    ‖hat π k l - hat (triv ν) k l - lin (dl ν π) k l‖ ≤ (M_be 0 k + M_be 1 l + M_be 0 k * M_be 1 l) * (m + m) := by
  have a (p : Pair) := mode_err h hk hl (one_le_S p.1) (S_le _) (one_le_S p.2) (S_le _)
  --> a : ∀ (p : Pair), ‖mode k l (S p.1) (S p.2) - fit 0 k (S p.1) * fit 1 l (S p.2)‖ ≤ (M_be 0 k + M_be 1 l + M_be 0 k * M_be 1 l) * ‖mode k l (S p.1) (S p.2)‖
  generalize M_be 0 k + _ + _ = b at *
  --> b : ℝ
  --> a : ∀ (p : Pair), ‖mode k l (S p.1) (S p.2) - fit 0 k (S p.1) * fit 1 l (S p.2)‖ ≤ b * ‖mode k l (S p.1) (S p.2)‖
  --> ⊢ ‖hat π k l - hat (triv ν) k l - lin (dl ν π) k l‖ ≤ b * (m + m)
  have b0 := nonneg_of_mul_nonneg_left ((norm_nonneg _).trans (a 1)) (by simp [mode])
  --> b0 : 0 ≤ b
  let C := ⟬M_B0 1 l⟭ - ∑ j ∈ range M_np, ⟬M_B 1 l j⟭
  have c {π} (hπ : Mart ν π) : ‖hat π k l - (∑ i ∈ range M_n, (∫ Φ ~ ν, exp (-(M_t i * S Φ))) • (⟬M_B 0 k i⟭ * C) + lin (fun i j ↦ lap π (M_t i) (M_tp j)) k l)‖ ≤ b * m := by
    grw [← hm hπ, ← int_const_mul]
    --> ⊢ … ≤ ∫ x ~ π, b * ‖mode k l (S x.1) (S x.2)‖
    refine le_of_eq_of_le (congrArg _ ?_) (norm_integral_le_of_norm_le (by cont) (.of_forall a))
    --> ⊢ … = ∫ x ~ π, mode k l (S x.1) (S x.2) - fit 0 k (S x.1) * fit 1 l (S x.2)
    simp (disch := (intros; exact cint)) only [← fun t ↦ hπ.fst fun Φ ↦ exp (-(t * S Φ)), lin, hat, lap, ← Complex.real_smul, ← integral_smul_const, ← integral_finsetSum, ← integral_add, ← integral_sub]
    --> ⊢ ∫ a ~ π, mode k l (S a.1) (S a.2) - (∑ i ∈ range M_n, exp (-(M_t i * S a.1)) • … + ∑ i ∈ range M_n, ∑ i_1 ∈ range M_np, exp (-(M_t i * S a.1) - M_tp i_1 * S a.2) • (cx (M_B 0 k i 0) (M_B 0 k i 1) * cx (M_B 1 l i_1 0) (M_B 1 l i_1 1))) = …
    congr! 3; simp [-Complex.ofReal_exp, fit, M_sz, M_nd, sum_mul, ← sum_add_distrib]
    --> x✝ : Pair  ⊢ (long)
    congr! 1; simp only [C, sub_eq_add_neg, Real.exp_add, Complex.ofReal_mul, mul_mul_mul_comm _ _ ⟬M_B 0 k _⟭, ← mul_sum]; /-> a✝ : x✝ ∈ range M_n  ⊢ (long) -/ ring
  convert! norm_sub_le_of_le (c hπ) (c mart_triv) using 1
  --> ⊢ … = ‖hat π k l - (∑ i ∈ range M_n, (∫ Φ ~ ν, exp (-(M_t i * S Φ))) • (cx (M_B 0 k i 0) (M_B 0 k i 1) * C) + lin (fun i j => lap π (M_t i) (M_tp j)) k l) - (hat (triv ν) k l - (∑ i ∈ range M_n, (∫ Φ ~ ν, exp (-(M_t i * S Φ))) • (cx (M_B 0 k i 0) (M_B 0 k i 1) * C) + lin (fun i j => lap (triv ν) (M_t i) (M_tp j)) k l))‖
  · congr 1; push_cast [lin, dl, sub_mul, sum_sub_distrib]; ring
  --> ⊢ b * (m + m) = b * m + b * m
  · ring

variable (h : Facts) (hν : Good ν) (hω : NearActs ω) (f : Bx.Fix ω ν π) (he : KE ω ν ε)
include h hν hω f

theorem gg_le {i j} (hi : i < M_n) (hj : j < M_np) : gg ω π i j - gg ω (triv ν) i j ≤ log (1 + dl ν π i j / M_alo i j) + M_dd i j := by
  have a := (facts_M_Hand h).1 i hi
  --> a : 0 < M_t i
  have b := (facts_M_Hand h).2.1 j hj
  --> b : 0 < M_tp j
  obtain ⟨c, d⟩ := (facts_M_J h).2.2.1 i hi j hj
  --> c : M_md i j < 410;  d : M_A (↑(M_md i j) - 80) ≤ 1 / M_tau i j
  have := f.1.isProb; have := f.2.isProb
  --> this✝ : IsProb ν;  this : IsProb π
  have := (box h hν hω f.1 f.2 hi hj).1
  --> this : 0 ≤ dl ν π i j
  have e : M_alo i j ≤ _ := (E_bounds h hν hω f.1 (by cont)).1.trans lap_triv.ge
  --> e : M_alo i j ≤ lap (triv ν) (M_t i) (M_tp j)
  rw [← sub_le_iff_le_add']; refine le_min ?_ ?_
  --> ⊢ gg ω π i j - gg ω (triv ν) i j - log (1 + dl ν π i j / M_alo i j) ≤ 20
  · grw [← Real.log_nonneg (by cont), sub_zero, sub_le_self _ (by cont), show 20 = ∫ l ~ ω, ∫ p ~ π, ∫ q ~ π, Λ p * Λ q * exp (-0 - 0) by isplit [f.2.int_Λ, tot_near hω]; simp, gg]
    --> ⊢ ∫ l ~ ω, ∫ p ~ π, ∫ q ~ π, Λ p * Λ q * exp (-(M_t i * (l.val / (S p.1 * S q.1))) - M_tp j * (l.val / (S p.2 * S q.2))) ≤ ∫ l ~ ω, ∫ p ~ π, ∫ q ~ π, Λ p * Λ q * exp (-0 - 0)
    imono l p q; /-> l : Act;  p q : Pair  ⊢ … ≤ Λ p * Λ q * exp (-0 - 0) -/ gcongr <;> cont
  --> ⊢ gg ω π i j - gg ω (triv ν) i j - log (1 + dl ν π i j / M_alo i j) ≤ (M_tp j / M_tau i j * M_jh (M_md i j) * ∑ k ∈ range 33, G_w 0 1 1 k * exp (-((M_t i + M_tp j) * G_S k))) / M_alo i j
  · have k := defect h hν hω a b c d
    --> k : ∫ R ~ ν, ∫ l ~ ω, ∫ Φ ~ ν, ∫ Ψ ~ ν, exp (-(M_t i + M_tp j) * (S R + l.val / (S Φ * S Ψ))) * (exp (M_tp j * BB l Φ Ψ R / (S Φ * S Ψ)) - 1) ≤ M_tp j / (M_t i + M_tp j / 2) * M_jh (M_md i j) * Gx.qd (G_w 0 1 1) fun s => exp (-((M_t i + M_tp j) * s))
    have := k.trans' (int_nonneg fun _ ↦ int_nonneg fun _ ↦ int_nonneg fun _ ↦ int_nonneg fun _ ↦ mul_nonneg (by cont) (sub_nonneg.2 (Real.one_le_exp (by cont))))
    --> this : 0 ≤ M_tp j / (M_t i + M_tp j / 2) * M_jh (M_md i j) * Gx.qd (G_w 0 1 1) fun s => exp (-((M_t i + M_tp j) * s))
    refine le_trans ?_ (((le_div_iff₀' (by cont)).2 ((f.C2 a.le b.le).trans k)).trans (div_le_div_of_nonneg_left this (by cont) e))
    --> ⊢ … ≤ ((∫ l ~ ω, ∫ p ~ π, ∫ q ~ π, Λ p * Λ q * exp (-(M_t i * (l.val / (S p.1 * S q.1))) - M_tp j * (l.val / (S p.2 * S q.2)))) - ∫ l ~ ω, ∫ p ~ triv ν, ∫ q ~ triv ν, Λ p * Λ q * exp (-(M_t i * (l.val / (S p.1 * S q.1))) - M_tp j * (l.val / (S p.2 * S q.2)))) - log ((∫ p ~ π, exp (-(M_t i * S p.1) - M_tp j * S p.2)) / ∫ p ~ triv ν, exp (-(M_t i * S p.1) - M_tp j * S p.2))
    refine sub_le_sub_left (Real.log_le_log (by cont) ?_) _
    --> ⊢ … / … ≤ 1 + dl ν π i j / M_alo i j
    have : 0 < M_alo i j := by cont
    grw [e, one_add_div (by cont), dl, add_sub_cancel]; /-> ⊢ … ≤ lap π (M_t i) (M_tp j) / lap (triv ν) (M_t i) (M_tp j) -/ rfl

include he

theorem mid (hκ : 0 < κ) (hU : 0 < U ω π) :
    ∑ i ∈ range M_n, ∑ j ∈ range M_np, M_W i j * Bx.phi (lap (triv ν) (M_t i) (M_tp j)) (lap π (M_t i) (M_tp j)) ≤
    FS ω (hat (triv ν) * (hat π - hat (triv ν)) ^ 2) + 126 * M_etaQ + 4 * (ε * mm (triv ν)) + (1.16 + cκ κ) * M_beta +
      2 * M_jc / κ * ((hat (triv ν) 0 (M_K 1 + 1)).re - (hat π 0 (M_K 1 + 1)).re) := by
  obtain ⟨α, β, _, _, q⟩ := quad h
  --> α β : ℝ → ℝ;  left✝¹ : Continuous α;  left✝ : Continuous β
  --> q : ∀ (s s' : ℝ), 1 ≤ s → s ≤ 500000 → 1 ≤ s' → s' ≤ 500000 → |s' / s * log s' - α s - (β s + 6.57 / s) * s' - ft s s'| ≤ M_etaQ * (s' / s)
  have a := f.C4 (tot_near hω) (range M_n ×ˢ range M_np) (fun i ↦ M_W i.1 i.2) (M_t ·.1) (M_tp ·.2) (α <| S ·) (fun Φ ↦ β (S Φ) + 6.57 / S Φ)
    (fun p ↦ by rw [sum_product]; exact q _ _ (by cont) (by linarith [S_le p.1]) (by cont) (by linarith [S_le p.2])) fun i hi ↦
    have ⟨a, b⟩ := mem_product.1 hi
    ⟨W_nonneg h a b, ((facts_M_Hand h).1 _ (mem_range.1 a)).le, ((facts_M_Hand h).2.1 _ (mem_range.1 b)).le⟩
  --> a : U ω π + ∑ i ∈ range M_n ×ˢ range M_np, M_W i.1 i.2 * Bx.phi (∫ p ~ triv ν, exp (-(M_t i.1 * S p.1) - M_tp i.2 * S p.2)) (∫ p ~ π, exp (-(M_t i.1 * S p.1) - M_tp i.2 * S p.2)) ≤ 126 * M_etaQ + Bx.Gdd ω ν π
  have k : 0 ≤ cκ κ := by have := Real.one_sub_inv_le_log_of_pos hκ; rw [cκ, one_div]; /-> this : 1 - κ⁻¹ ≤ log κ  ⊢ 0 ≤ 2 * (log κ - 1 + κ⁻¹) -/ linarith
  have b := beta_le h hν hω
  --> b : ∫ Θ ~ ν, JJ ω ν Θ (S Θ) ≤ M_beta
  grw [sum_product, M1 f.2 hκ, b, int_mono (psi_le h hν hω)] at a
  have c {π π'} (a : Mart ν π) (b : Mart ν π') := abs_le.1 (he a b (triv ν))
  --> c : ∀ {π π' : Law Pair}, Mart ν π → Mart ν π' → -(ε * mm (triv ν)) ≤ (∫ r ~ triv ν, KK ω π π' (S r.1) (S r.2)) - (FS ω) (hat π * hat π' * hat (triv ν)) ∧ (∫ r ~ triv ν, KK ω π π' (S r.1) (S r.2)) - (FS ω) (hat π * hat π' * hat (triv ν)) ≤ ε * mm (triv ν)
  have d (π) : (hat π 0 (M_K 1 + 1) * 1).re = ∫ p ~ π, exp (log (S p.1) * -0.75) * √(S p.2) := by
    isimp [hat, re_int, Real.sqrt_eq_rpow, Real.rpow_def_of_pos]; icongr p
    --> p : Pair
    --> ⊢ (1 * mode 0 (M_K 1 + 1) (S p.1) (S p.2)).re = exp (log (S p.1) * -0.75) * exp (log (S p.2) * (1 / 2))
    norm_num [mode, Complex.exp_re, Complex.exp_im, M_e, M_one, (facts_M_Fit h).1.1]
  ipush at c; simp only [mul_one] at d
  --> c : ∀ {π π' : Law Pair}, Mart ν π → Mart ν π' → -(ε * mm (triv ν)) ≤ (∫ Φ ~ ν, KK ω π π' (S Φ) (S Φ)) - … ∧ (∫ Φ ~ ν, KK ω π π' (S Φ) (S Φ)) - … ≤ ε * mm (triv ν)
  --> d : ∀ (π : Law Pair), (hat π 0 (M_K 1 + 1)).re = ∫ p ~ π, exp (log (S p.1) * -0.75) * √(S p.2)
  rw [d, d, int_triv, show ∀ a b : ℕ → ℕ → ℂ, a * (b - a) ^ 2 = b * b * a - b * a * a - a * b * a + a * a * a by intros; /-> a✝ b✝ : ℕ → ℕ → ℂ  ⊢ a✝ * (b✝ - a✝) ^ 2 = b✝ * b✝ * a✝ - b✝ * a✝ * a✝ - a✝ * b✝ * a✝ + a✝ * a✝ * a✝ -/ ring]
  --> ⊢ … ≤ (FS ω) (hat π * hat π * hat (triv ν) - hat π * hat (triv ν) * hat (triv ν) - hat (triv ν) * hat π * hat (triv ν) + hat (triv ν) * hat (triv ν) * hat (triv ν)) + 126 * M_etaQ + 4 * (ε * mm (triv ν)) + (1.16 + cκ κ) * M_beta + 2 * M_jc / κ * ((∫ Φ ~ ν, exp (log (S (Φ, Φ).1) * -0.75) * √(S (Φ, Φ).2)) - ∫ p ~ π, exp (log (S p.1) * -0.75) * √(S p.2))
  isplit [mul_sub (exp _)] at a
  rw [f.2.affine (f := fun p ↦ exp (log (S p.1) * -0.75) * ((S p.1 + S p.2) / 2 / √(S p.1))) (by intros; isimp [S_mix]; ring)] at a
  simp only [map_add, map_sub, lap, add_self_div_two, Real.div_sqrt] at a ⊢
  linear_combination a + hU + (c f.2 f.2).2 + (c f.2 mart_triv).1 + (c mart_triv f.2).1 + (c mart_triv mart_triv).2 + le_trans (a := 0) (by cont) b / 150

omit h hν hω f he in
def MM (ω : Law Act) (π ρ : Law Pair) : ℝ :=
  ∑ i ∈ range M_n, ∑ j ∈ range M_np, lap ρ (M_t i) (M_tp j) * (M_W i j * gg ω π i j) - FS ω (hat π * hat π * hat ρ)

theorem up {ρ ρ' : Law Pair} (k : ∀ f : Survey → ℝ, Continuous f → ∫ p ~ ρ, f p.1 = ∫ p ~ ρ', f p.1) :
    |MM ω π ρ - MM ω (triv ν) ρ - (MM ω π ρ' - MM ω (triv ν) ρ')| ≤ 40 * M_etaQ * ((∫ p ~ ρ, 1 + Λ p) + ∫ p ~ ρ', 1 + Λ p) + 2 * ε * (mm ρ + mm ρ') := by
  obtain ⟨α, β, _, _, Q⟩ := quad h
  --> α β : ℝ → ℝ;  left✝¹ : Continuous α;  left✝ : Continuous β
  --> Q : ∀ (s s' : ℝ), 1 ≤ s → s ≤ 500000 → 1 ≤ s' → s' ≤ 500000 → |s' / s * log s' - α s - (β s + 6.57 / s) * s' - ft s s'| ≤ M_etaQ * (s' / s)
  have := f.1.isProb
  --> this : IsProb ν
  let r (l : Act) (Φ Ψ) := l.val / (S Φ * S Ψ)
  let u (s x) := x * log x / s - (β s + 6.57 / s) * x
  let A (π : Law Pair) (Θ) := ∫ l ~ ω, ∫ p ~ π, ∫ q ~ π, Λ p * Λ q * (u (S Θ + r l p.1 q.1) (r l p.2 q.2) - α (S Θ + r l p.1 q.1))
  have a {π} (m : Mart ν π) (ρ) : |MM ω π ρ + (FS ω (hat π * hat π * hat ρ)) - (∫ x ~ ρ, KK ω π π (S x.1) (S x.2)) - (∫ x ~ ρ, A π x.1) -
      ∫ x ~ ρ, ∫ l ~ ω, ∫ Φ ~ ν, ∫ Ψ ~ ν, u (S x.1 + r l Φ Ψ) (S x.2)| ≤ 20 * M_etaQ * ∫ p ~ ρ, 1 + Λ p := by
    have := m.isProb
    --> this : IsProb π
    refine le_of_le_of_eq (b := ∫ x ~ ρ, ∫ l ~ ω, ∫ p ~ π, ∫ q ~ π, M_etaQ * (1 + Λ p * Λ q * Λ x)) ?_ (by isplit [m.int_Λ, tot_near hω]; /-> ⊢ M_etaQ * (20 * (tot ρ * 1) + 20 * ∫ x ~ ρ, Λ x) = 20 * M_etaQ * (tot ρ * 1 + ∫ x ~ ρ, Λ x) -/ ring)
    --> ⊢ … ≤ ∫ x ~ ρ, ∫ l ~ ω, ∫ p ~ π, ∫ q ~ π, M_etaQ * (1 + Λ p * Λ q * Λ x)
    isimp [MM, sub_add_cancel, fun f h ↦ (m.Λ_mul f h).symm]; ipull [lap, gg, KK, A]
    refine abs_int_le fun x ↦ abs_int_le fun l ↦ abs_int_le fun p ↦ abs_int_le fun q ↦ ?_
    --> x : Pair;  l : Act;  p q : Pair  ⊢ (long)
    have b (Θ Φ Ψ) : S Θ + r l Φ Ψ ≤ 500000 := by linarith [S_le Θ, l.3, show r l Φ Ψ ≤ l.val from div_le_self (by cont) (by cont)]
    have c := Q _ _ (by cont) (b x.1 p.1 q.1) (by cont) (b x.2 p.2 q.2)
    --> c : |(S x.2 + r l p.2 q.2) / (S x.1 + r l p.1 q.1) * log (S x.2 + r l p.2 q.2) - α (S x.1 + r l p.1 q.1) - (β (S x.1 + r l p.1 q.1) + 6.57 / (S x.1 + r l p.1 q.1)) * (S x.2 + r l p.2 q.2) - ft (S x.1 + r l p.1 q.1) (S x.2 + r l p.2 q.2)| ≤ M_etaQ * ((S x.2 + r l p.2 q.2) / (S x.1 + r l p.1 q.1))
    --> ⊢ (long)
    have := nonneg_of_mul_nonneg_left ((abs_nonneg _).trans c) (by cont)
    --> this : 0 ≤ M_etaQ  ⊢ (long)
    refine le_of_eq_of_le (congrArg _ ?_) ((norm_mul_le_of_le c ((norm_neg _).trans (Real.norm_of_nonneg (r := Λ p * Λ q) (by cont))).le).trans ?_)
    · rw [show ∑ i ∈ range M_n, _ = ft (S x.1 + r l p.1 q.1) (S x.2 + r l p.2 q.2) * (Λ p * Λ q) by
        simp only [ft, sum_mul, mul_add, sub_eq_add_neg, neg_add, Real.exp_add]; congr! 2; /-> x✝¹ : ℕ;  a✝¹ : x✝¹ ∈ range M_n;  x✝ : ℕ;  a✝ : x✝ ∈ range M_np  ⊢ exp (-(M_t x✝¹ * S x.1)) * exp (-(M_tp x✝ * S x.2)) * (M_W x✝¹ x✝ * (Λ p * Λ q * (exp (-(M_t x✝¹ * (l.val / (S p.1 * S q.1)))) * exp (-(M_tp x✝ * (l.val / (S p.2 * S q.2))))))) = M_W x✝¹ x✝ * (exp (-(M_t x✝¹ * S x.1)) * exp (-(M_t x✝¹ * r l p.1 q.1)) * (exp (-(M_tp x✝ * S x.2)) * exp (-(M_tp x✝ * r l p.2 q.2)))) * (Λ p * Λ q) -/ ring]
      isimp [u, r, Λ, HH, add_div' l.val, Real.log_div, Real.log_mul, mul_comm (S x.2), add_comm _ l.val]; field
    --> ⊢ M_etaQ * ((S x.2 + r l p.2 q.2) / (S x.1 + r l p.1 q.1)) * (Λ p * Λ q) ≤ M_etaQ + M_etaQ * (Λ p * Λ q * Λ x)
    · refine (mul_assoc ..).trans_le (mul_le_mul_of_nonneg_left (c := 1 + Λ p * Λ q * Λ x) ?_ this) |>.trans_eq (by ring)
      --> ⊢ (S x.2 + r l p.2 q.2) / (S x.1 + r l p.1 q.1) * (Λ p * Λ q) ≤ 1 + Λ p * Λ q * Λ x
      simp only [r, Λ]; field_simp; rw [← sub_nonneg]; ring_nf; /-> ⊢ 0 ≤ S x.1 ^ 2 * S p.1 ^ 2 * S q.1 ^ 2 + l.val * S x.2 * S p.2 * S q.2 -/ cont
  have b {π} (m : Mart ν π) (ρ) := And.intro (abs_le.1 (a m ρ)) (abs_le.1 (he m m ρ))
  rw [abs_le]; /-> ⊢ -(… + 2 * ε * (mm ρ + mm ρ')) ≤ MM ω π ρ - MM ω (triv ν) ρ - (MM ω π ρ' - MM ω (triv ν) ρ') ∧ MM ω π ρ - MM ω (triv ν) ρ - (MM ω π ρ' - MM ω (triv ν) ρ') ≤ 40 * M_etaQ * ((∫ p ~ ρ, 1 + Λ p) + ∫ p ~ ρ', 1 + Λ p) + 2 * ε * (mm ρ + mm ρ') -/ constructor <;> linarith only [b f.2 ρ, b f.2 ρ', b mart_triv ρ, b mart_triv ρ', k (A π) (by cont), k (A (triv ν)) (by cont)]

end AP.Mx
end
end

section -- M.Cert
/-! The algebra of the slab certificates. -/

open Numerics Finset
open Real (log exp)

noncomputable section

namespace AP.Mx

variable {s k l i j v n : ℕ} {a a₀ b x y z : ℝ}

def poly (f : ℕ → ℝ) (x : ℝ) : ℝ := f 0 + x * f 1 + x * x * f 2
theorem poly_rt : poly (M_rt · a b) x = (x - a) * (x - b) := by simp [poly, M_rt]; /-> ⊢ a * b + x * (-a - b) + x * x = (x - a) * (x - b) -/ ring

theorem bregman {f f' f'' : ℝ → ℝ} (h : ∀ x ≥ 0, HasDerivAt f (f' x) x ∧ HasDerivAt f' (f'' x) x ∧ ∀ y ≥ x, f'' y ≤ f'' x) (z0 : 0 ≤ z) (x0 : 0 ≤ x) (k : x ≤ y) :
    (f y - f z - f' z * (y - z)) * (x - z) ^ 2 ≤ (f x - f z - f' z * (x - z)) * (y - z) ^ 2 := by
  have p {x u : ℝ} (x0 : 0 ≤ x) (hu : u ∈ Set.Icc 0 1) := h (z + u * (x - z)) (by nlinarith [hu.1, hu.2])
  --> p : ∀ {x u : ℝ}, 0 ≤ x → u ∈ Set.Icc 0 1 → HasDerivAt f (f' (z + u * (x - z))) (z + u * (x - z)) ∧ HasDerivAt f' (f'' (z + u * (x - z))) (z + u * (x - z)) ∧ ∀ y ≥ z + u * (x - z), f'' y ≤ f'' (z + u * (x - z))
  have d {x u : ℝ} (x0 : 0 ≤ x) (hu : u ∈ Set.Icc 0 1) := have i := (hasDerivAt_mul_const (x := u) (x - z)).const_add z
    ((p x0 hu).1.comp u i).add ((i.const_sub x).mul ((p x0 hu).2.1.comp u i))
  --> d : ∀ {x u : ℝ}, 0 ≤ x → u ∈ Set.Icc 0 1 → HasDerivAt ((f ∘ fun x_1 => z + x_1 * (x - z)) + (fun x_1 => x - (z + x_1 * (x - z))) * f' ∘ fun x_1 => z + x_1 * (x - z)) (f' (z + u * (x - z)) * (x - z) + (-(x - z) * (f' ∘ fun x_1 => z + x_1 * (x - z)) u + (x - (z + u * (x - z))) * (f'' (z + u * (x - z)) * (x - z)))) u
  have e (u) (hu : u ∈ Set.Icc (0 : ℝ) 1) := ((d x0 hu).mul_const ((y - z) ^ 2)).sub ((d (x0.trans k) hu).mul_const ((x - z) ^ 2))
  obtain ⟨u, hu, m⟩ := exists_hasDerivAt_eq_slope _ _ one_pos (HasDerivAt.continuousOn e) fun u hu ↦ e u ⟨hu.1.le, hu.2.le⟩
  --> u : ℝ;  hu : u ∈ Set.Ioo 0 1
  have := mul_le_mul_of_nonneg_left ((p x0 ⟨hu.1.le, hu.2.le⟩).2.2 (z + u * (y - z)) (by nlinarith [hu.1])) (sub_nonneg.2 hu.2.le)
  --> this : (1 - u) * f'' (z + u * (y - z)) ≤ (1 - u) * f'' (z + u * (x - z))
  simp at m; /-> m : (f' (z + u * (x - z)) * (x - z) + ((z - x) * f' (z + u * (x - z)) + (x - (z + u * (x - z))) * (f'' (z + u * (x - z)) * (x - z)))) * (y - z) ^ 2 - (f' (z + u * (y - z)) * (y - z) + ((z - y) * f' (z + u * (y - z)) + (y - (z + u * (y - z))) * (f'' (z + u * (y - z)) * (y - z)))) * (x - z) ^ 2 = f x * (y - z) ^ 2 - f y * (x - z) ^ 2 - ((f z + (x - z) * f' z) * (y - z) ^ 2 - (f z + (y - z) * f' z) * (x - z) ^ 2) -/ linear_combination m + (x - z) ^ 2 * (y - z) ^ 2 * this

theorem sp0_le (a0 : 0 < a₀) (ha : a₀ ≤ a) (z0 : 0 ≤ z) (z1 : z < y) (x0 : 0 ≤ x) (x1 : x ≤ y) : poly (M_sp0 · z a y) x ≤ Bx.phi a₀ (a₀ + x) := by
  have a1 := a0.trans_le ha
  --> a1 : 0 < a
  trans M_phi a (a + x)
  --> ⊢ poly (fun x => M_sp0 x z a y) x ≤ M_phi a (a + x)
  · have := bregman (f := fun x ↦ M_phi a (a + x)) (f' := fun x ↦ 2 * log ((a + x) / a) + a / (a + x) - 1) (f'' := fun x ↦ (a + 2 * x) / (a + x) ^ 2) (fun x hx ↦ ?_) z0 x0 x1
    --> this : (M_phi a (a + y) - M_phi a (a + z) - (2 * log ((a + z) / a) + a / (a + z) - 1) * (y - z)) * (x - z) ^ 2 ≤ (M_phi a (a + x) - M_phi a (a + z) - (2 * log ((a + z) / a) + a / (a + z) - 1) * (x - z)) * (y - z) ^ 2
    · rw [← div_le_iff₀ (pow_pos (sub_pos.2 z1) 2), mul_div_right_comm] at this
      --> this : … / (y - z) ^ 2 * (x - z) ^ 2 ≤ M_phi a (a + x) - M_phi a (a + z) - …
      simp [poly, M_sp0]; linear_combination this
    --> x0 : 0 ≤ x✝;  x1 : x✝ ≤ y;  hx : x ≥ 0
    --> ⊢ HasDerivAt (fun x => M_phi a (a + x)) (2 * log ((a + x) / a) + a / (a + x) - 1) x ∧ HasDerivAt (fun x => 2 * log ((a + x) / a) + a / (a + x) - 1) ((a + 2 * x) / (a + x) ^ 2) x ∧ ∀ y ≥ x, (a + 2 * y) / (a + y) ^ 2 ≤ (a + 2 * x) / (a + x) ^ 2
    have i := (hasDerivAt_id' x).const_add a
    --> i : HasDerivAt (fun x => a + x) 1 x
    have j := (i.div_const a).log (by cont)
    --> j : HasDerivAt (fun y => log ((a + y) / a)) (1 / a / ((a + x) / a)) x
    refine ⟨((((i.const_mul 2).const_add a).mul j).sub ((i.sub_const a).const_mul 3)).congr_deriv (by field),
      (((j.const_mul 2).add ((hasDerivAt_const x a).div i (by cont))).sub_const 1).congr_deriv (by field), fun y hy ↦ ?_⟩
    --> z1 : z < y✝;  x1 : x✝ ≤ y✝;  hy : y ≥ x
    obtain ⟨y, _, rfl⟩ := exists_nonneg_add_of_le hy
    --> left✝ : 0 ≤ y;  hy : x + y ≥ x  ⊢ (a + 2 * (x + y)) / (a + (x + y)) ^ 2 ≤ (a + 2 * x) / (a + x) ^ 2
    field_simp; rw [← sub_nonneg]; ring_nf; /-> ⊢ 0 ≤ a * x * y * 2 + a * y ^ 2 + x * y ^ 2 * 2 + x ^ 2 * y * 2 -/ cont
  --> ⊢ M_phi a (a + x) ≤ Bx.phi a₀ (a₀ + x)
  have k {a : ℝ} (h : 0 < a) : 0.912 ≤ (a + x) / a := by rw [le_div_iff₀ h]; /-> ⊢ 0.912 * a ≤ a + x -/ linarith
  have b := Bx.phi_tangent (x := 1) (by norm_num) (k a1)
  --> b : (1 - (a + x) / a) * (2 + 1 / ((a + x) / a)) ≤ (1 + 2 * 1) * (log 1 - log ((a + x) / a))
  rw [Real.log_one] at b; unfold M_phi Bx.phi
  --> b : (1 - (a + x) / a) * (2 + 1 / ((a + x) / a)) ≤ (1 + 2 * 1) * (0 - log ((a + x) / a))
  --> ⊢ (a + 2 * (a + x)) * log ((a + x) / a) - 3 * (a + x - a) ≤ (a₀ + 2 * (a₀ + x)) * log ((a₀ + x) / a₀) - 3 * (a₀ + x - a₀)
  linear_combination (norm := (apply le_of_eq; field)) a₀ * Bx.phi_tangent (k a0) (k a1) + mul_le_mul_of_nonneg_left b (sub_nonneg.2 ha)

theorem sp1_le {g : ℝ} (a0 : 0 < a) (z0 : 0 ≤ z) (x0 : 0 ≤ x) (x1 : x ≤ y) (h : g ≤ log (1 + x / a) + b) : poly (M_sp1 · z a y b) x ≤ (x - y) * g := by
  have := Real.log_le_sub_one_of_pos (x := (1 + x / a) / (1 + z / a)) (by cont)
  --> this : log ((1 + x / a) / (1 + z / a)) ≤ (1 + x / a) / (1 + z / a) - 1
  rw [Real.log_div (by cont) (by cont)] at this
  --> this : log (1 + x / a) - log (1 + z / a) ≤ (1 + x / a) / (1 + z / a) - 1
  simp [poly, M_sp1]; /-> ⊢ -(y * (log (1 + z / a) + b - z / (a + z))) + x * (log (1 + z / a) + b - z / (a + z) - y / (a + z)) + x * x * (a + z)⁻¹ ≤ (x - y) * g -/ linear_combination (norm := (apply le_of_eq; field)) mul_le_mul_of_nonneg_left (add_le_add this h) (sub_nonneg.2 x1)

def cj (v : ℕ) : ℂ →+* ℂ := if v = 1 then starRingEnd ℂ else .id ℂ
theorem cx_cj : cx (M_cj v 0 * a) (M_cj v 1 * b) = cj v (cx a b) := by by_cases h : v = 1 <;> simp [cj, M_cj, h, Complex.ext_iff]
theorem cj_real : cj v x = x := by unfold cj; /-> ⊢ (if v = 1 then starRingEnd ℂ else RingHom.id ℂ) ↑x = ↑x -/ split_ifs <;> simp

def mq (s k l : ℕ) (Y : ℂ) : ℝ := M_c0 s k l + (Y * ⟬M_c1 s k l⟭).re + ∑ v ∈ range 2, (Y * cj v Y * ⟬M_c2 s k l v⟭).re

theorem mul_disc {A A' B B' : ℂ} (h : ‖A - A'‖ ≤ a) (k : ‖B - B'‖ ≤ b) : ‖A * B - A' * B'‖ ≤ a * ‖B'‖ + (‖A'‖ + a) * b :=
  le_of_eq_of_le (by ring_nf) (norm_add_le_of_le (norm_mul_le_of_le h le_rfl) (norm_mul_le_of_le (norm_add_le_of_le le_rfl h) k))

theorem mq_le {g N P Y : ℂ} (hg : ‖g - ⟬M_g k l⟭‖ ≤ M_rg k l) (hN : ‖N - ⟬M_N0 k l⟭‖ ≤ M_rN k l) (hY : ‖P - N - Y‖ ≤ M_rD k l) (hP : ‖P‖ ≤ M_m0 - M_cut s + M_rD 0 30) :
    mq s k l Y ≤ (g * (M_c s * ((P * P - N * N) * (⟬M_U k l⟭ - (P - N))) + (M_c s - 1) * (N * (P - N) ^ 2))).re := by
  have a (n) {e : ℂ} {x} (he : ‖e‖ ≤ x) : ‖g * (⟬M_ca s k l n⟭ + ⟬M_cb s k l n⟭ * N - e) - ⟬M_ck s k l n⟭‖ ≤ M_cr s k l n x := by
    cxs [M_ck, M_cr]; refine mul_disc hg (le_of_eq_of_le ?_ (norm_sub_le_of_le (norm_mul_le_of_le le_rfl hN) he)); cxs [M_cc]; /-> ⊢ ‖… - e - (cx (M_ca s k l n 0) (M_ca s k l n 1) + cx (M_cb s k l n 0) (M_cb s k l n 1) * cx (M_N0 k l 0) (M_N0 k l 1))‖ = ‖cx (M_cb s k l n 0) (M_cb s k l n 1) * (N - cx (M_N0 k l 0) (M_N0 k l 1)) - e‖ -/ ring_nf
  rw [← sub_sub_sub_cancel_right _ _ ⟬M_D0 s k l⟭] at hY
  --> hY : ‖P - N - cx (M_D0 s k l 0) (M_D0 s k l 1) - (Y - cx (M_D0 s k l 0) (M_D0 s k l 1))‖ ≤ M_rD k l
  have a2 : _ ≤ M_r2 s k l := a 2 (norm_mul_le_of_le (Complex.norm_natCast (M_c s)).le hP)
  --> a2 : ‖g * (cx (M_ca s k l 2 0) (M_ca s k l 2 1) + cx (M_cb s k l 2 0) (M_cb s k l 2 1) * N - ↑(M_c s) * P) - cx (M_ck s k l 2 0) (M_ck s k l 2 1)‖ ≤ M_r2 s k l
  have b := norm_add_le_of_le (a 0 norm_zero.le) (mul_disc ((congrArg _ (add_sub_add_comm ..)).trans_le (norm_add_le_of_le (a 1 norm_zero.le) (mul_disc a2 hY))) hY)
  have := (norm_nonneg _).trans hY
  --> this : 0 ≤ M_rD k l
  rw [← add_sub_add_comm, norm_sub_rev] at b
  grw [norm_add_le ⟬M_ck s k l 1⟭, norm_mul] at b
  refine le_trans ?_ ((sub_le_comm.1 ((Complex.re_le_norm _).trans b)).trans_eq (congrArg _ ?_))
  · have u : 0 < M_uu k l := by cont
    have c (x y : ℝ) : 2 * x * y ≤ x ^ 2 / M_uu k l + M_uu k l * y ^ 2 := by field_simp; /-> ⊢ 2 * x * y * M_uu k l ≤ x ^ 2 + y ^ 2 * M_uu k l ^ 2 -/ linarith [sq_nonneg (x - M_uu k l * y)]
    have d := (Y - ⟬M_D0 s k l⟭).sq_norm
    --> d : ‖Y - cx (M_D0 s k l 0) (M_D0 s k l 1)‖ ^ 2 = Complex.normSq (Y - cx (M_D0 s k l 0) (M_D0 s k l 1))
    --> ⊢ (long)
    simp [mq, M_c0, M_c1, M_cD, M_c2, sum_range_succ, cj, M_cj, M_mul, M_one, cx_ab, Complex.normSq_apply] at d ⊢
    --> d : … = (Y.re - M_D0 s k l 0) * (Y.re - M_D0 s k l 0) + (Y.im - M_D0 s k l 1) * (Y.im - M_D0 s k l 1)
    --> ⊢ (long)
    linear_combination c (M_cr s k l 1 0 / 2 + (‖⟬M_ck s k l 2⟭‖ + M_r2 s k l) * M_rD k l) ‖Y - ⟬M_D0 s k l⟭‖ + (M_r2 s k l + M_uu k l) * d
  --> ⊢ g * (cx (M_ca s k l 0 0) (M_ca s k l 0 1) + cx (M_cb s k l 0 0) (M_cb s k l 0 1) * N - 0) + (g * (cx (M_ca s k l 1 0) (M_ca s k l 1 1) + cx (M_cb s k l 1 0) (M_cb s k l 1 1) * N - 0) + g * (cx (M_ca s k l 2 0) (M_ca s k l 2 1) + cx (M_cb s k l 2 0) (M_cb s k l 2 1) * N - ↑(M_c s) * P) * (P - N - cx (M_D0 s k l 0) (M_D0 s k l 1))) * (P - N - cx (M_D0 s k l 0) (M_D0 s k l 1)) = g * …
  · cxs [M_ca, M_cb, M_UD, Nat.reduceEqDiff, reduceIte]; push_cast; ring

theorem Q2_eq {a b} : M_Q2 s i j a b = ∑ k ∈ range (M_K 0), ∑ l ∈ range (M_K 1), ∑ v ∈ range 2,
    (⟬M_B 0 k i⟭ * ⟬M_B 1 l j⟭ * cj v (⟬M_B 0 k a⟭ * ⟬M_B 1 l b⟭) * ⟬M_c2 s k l v⟭).re := by
  have ⟨r, e⟩ : M_rep (M_rep s) = M_rep s ∧ M_c2 (M_rep s) = M_c2 s := by
    rw [M_rep.eq_1 s]; split; swap; /-> h✝ : ¬(M_c s = 0 ∧ M_c 0 = 0)  ⊢ M_rep s = s ∧ M_c2 s = M_c2 s -/ exact ⟨if_neg ‹_›, rfl⟩
    --> h✝ : M_c s = 0 ∧ M_c 0 = 0  ⊢ M_rep 0 = 0 ∧ M_c2 0 = M_c2 s
    rename_i h; use ite_self _; ext; /-> h : M_c s = 0 ∧ M_c 0 = 0  ⊢ M_c2 0 x✝³ x✝² x✝¹ x✝ = M_c2 s x✝³ x✝² x✝¹ x✝ -/ simp [M_c2, M_ck, M_r2, M_cr, M_cc, M_ca, M_cb, h]
  rw [← e, M_Q2]; clear e; generalize M_rep s = s at r
  --> r : M_rep s = s  ⊢ (if i < a then M_Q3 s a i b j else M_Q3 s i a j b) = …
  simp only [M_Q3, M_Q4, M_T2, r, ne_eq, not_true, false_or, true_and]; obtain h | rfl | h := lt_trichotomy j b <;> split <;>
    simp (disch := omega) only [if_pos, if_neg, M_mul.eq_1 (M_BB0 ..), if_true, add_zero, mul_sum, ← sub_eq_add_neg, ← sum_add_distrib, ← sum_sub_distrib] <;>
    congr! 2 <;> simp [sum_range_succ, M_c2, M_one, cj, M_cj, M_BB0, M_BB1, M_BB, M_mul] <;> ring

theorem sum_flat (f : ℕ → ℕ → ℝ) : ∑ a ∈ range (n * k), f (a / k) (a % k) = ∑ i ∈ range n, ∑ j ∈ range k, f i j := by
  simp only [sum_range, ← Fintype.sum_prod_type']; /-> ⊢ ∑ i, f (↑i / k) (↑i % k) = ∑ x, f ↑x.1 ↑x.2 -/ exact finProdFinEquiv.symm.sum_comp fun p ↦ f p.1 p.2

theorem of_psd (h : psd (M_n * M_np + 1) (M_H s)) (d : ℕ → ℕ → ℝ) : M_err s ≤ ∑ k ∈ range (M_K 0), ∑ l ∈ range (M_K 1), mq s k l (lin d k l) +
    ∑ i ∈ range M_n, ∑ j ∈ range M_np, poly (M_sq s i j) (d i j) + poly (M_sl s) (lin d 0 30).re + M_hel s * (lin d 0 (M_K 1 + 1)).re + M_rr s := by
  have sy (i j a b) : M_H2 s i j a b = M_H2 s a b i j := by
    simp only [M_H2, Q2_eq]; congr 1; swap; /-> ⊢ (if i = a then if j = b then M_sq s i j 2 else 0 else 0) = if a = i then if b = j then M_sq s a b 2 else 0 else 0 -/ grind
    rw [mul_right_comm]; congr! 3; simp [sum_range_succ, M_c2, M_one, cj]; /-> a✝¹ : x✝¹ ∈ range (M_K 0);  a✝ : x✝ ∈ range (M_K 1)  ⊢ (long) -/ ring
  have tri (f : ℕ → ℕ → ℝ) (x : ℕ → ℝ) (h : ∀ a b, f a b = f b a) (n) : ∑ a ∈ range n, ∑ b ∈ range n, x a * (if a < b then 0 else (if a = b then 1 else 2 : ℕ) * f a b) * x b =
      ∑ a ∈ range n, x a * ∑ b ∈ range n, x b * f a b := by
    refine mul_left_cancel₀ two_ne_zero ?_; simp only [mul_sum _ _ (x _), two_mul]
    --> ⊢ … + ∑ a ∈ range n, ∑ b ∈ range n, (x a * if a < b then 0 else ↑(if a = b then 1 else 2) * f a b) * x b = ∑ x_1 ∈ range n, ∑ i ∈ range n, x x_1 * (x i * f x_1 i) + ∑ x_1 ∈ range n, ∑ i ∈ range n, x x_1 * (x i * f x_1 i)
    conv => congr <;> (lhs; rw [sum_comm])
    --> ⊢ ∑ y ∈ range n, ∑ x_1 ∈ range n, (x x_1 * if x_1 < y then 0 else ↑(if x_1 = y then 1 else 2) * f x_1 y) * x y + … = ∑ y ∈ range n, ∑ x_1 ∈ range n, x x_1 * (x y * f x_1 y) + …
    simp only [← sum_add_distrib]; congr! 2 with a _ b; rw [h a b]; /-> a : ℕ;  a✝¹ : a ∈ range n;  b : ℕ;  a✝ : b ∈ range n  ⊢ (x b * if b < a then 0 else ↑(if b = a then 1 else 2) * f b a) * x a + (x a * if a < b then 0 else ↑(if a = b then 1 else 2) * f b a) * x b = x b * (x a * f b a) + x a * (x b * f b a) -/ split_ifs <;> first | omega | ring
  let L (f : ℕ → ℕ → ℝ) := ∑ i ∈ range M_n, ∑ j ∈ range M_np, d i j * f i j
  have a : 0 ≤ L (fun i j ↦ L (M_H2 s i j)) + (L (M_H1 s) + M_H0 s) := by
    refine (h fun a ↦ if a = M_n * M_np then 1 else d (a / M_np) (a % M_np)).trans_eq ?_
    --> ⊢ (∑ i ∈ range (M_n * M_np + 1), ∑ j ∈ range (M_n * M_np + 1), (if i = M_n * M_np then 1 else d (i / M_np) (i % M_np)) * M_H s i j * if j = M_n * M_np then 1 else d (j / M_np) (j % M_np)) = …
    simp only [L, ← sum_flat (n := M_n), ← tri (fun a b ↦ M_H2 s (a / M_np) (a % M_np) (b / M_np) (b % M_np)) _ fun _ _ ↦ sy .., sum_range_succ]
    have (a) (h : a ∈ range (M_n * M_np)) := And.intro (mem_range.1 h) (mem_range.1 h).ne
    --> this : ∀ a ∈ range (M_n * M_np), a < M_n * M_np ∧ a ≠ M_n * M_np  ⊢ (long)
    simp +contextual only [M_H, this, if_true, if_false, mul_zero, add_zero, mul_one, one_mul, mul_comm (M_H1 ..)]
  have b (k l c) (v) : (cj v (lin d k l) * c).re = L fun i j ↦ (cj v (⟬M_B 0 k i⟭ * ⟬M_B 1 l j⟭) * c).re := by
    simp only [lin, L, map_sum, sum_mul, Complex.re_sum, map_mul, cj_real, mul_assoc, Complex.re_ofReal_mul]
  have b0 (k l c) : (lin d k l * c).re = L fun i j ↦ (⟬M_B 0 k i⟭ * ⟬M_B 1 l j⟭ * c).re := by simpa only [cj, zero_ne_one, if_false, RingHom.id_apply] using b k l c 0
  have b1 (l) : (lin d 0 l).re = L (M_el l) := by simpa only [mul_one] using! b0 0 l 1
  have S (n) (f : ℕ → ℕ → ℕ → ℝ) : ∑ k ∈ range n, L (f k) = L fun i j ↦ ∑ k ∈ range n, f k i j := by simp only [L, mul_sum]; /-> ⊢ ∑ x ∈ range n, ∑ i ∈ range M_n, ∑ j ∈ range M_np, d i j * f x i j = ∑ x ∈ range M_n, ∑ x_1 ∈ range M_np, ∑ i ∈ range n, d x x_1 * f i x x_1 -/ exact sum_comm_cycle.symm
  have q1 (i j) : M_Q1 s i j = ∑ k ∈ range (M_K 0), ∑ l ∈ range (M_K 1), (⟬M_B 0 k i⟭ * ⟬M_B 1 l j⟭ * ⟬M_c1 s k l⟭).re := by
    unfold M_Q1; congr! 1; rw [← Complex.re_sum]; /-> a✝ : x✝ ∈ range (M_K 0)  ⊢ M_mul (M_B 0 x✝ i 0) (M_B 0 x✝ i 1) (M_T1 s j x✝ 0) (M_T1 s j x✝ 1) 0 = (∑ i_1 ∈ range (M_K 1), cx (M_B 0 x✝ i 0) (M_B 0 x✝ i 1) * cx (M_B 1 i_1 j 0) (M_B 1 i_1 j 1) * cx (M_c1 s x✝ i_1 0) (M_c1 s x✝ i_1 1)).re -/ exact congrArg Complex.re (cx_mul.trans (by cxs [M_T1, mul_sum, mul_assoc]))
  have b2 (k l v A c) : (A * cj v (lin d k l) * c).re = L fun i j ↦ (A * cj v (⟬M_B 0 k i⟭ * ⟬M_B 1 l j⟭) * c).re := by simp only [mul_comm A, mul_assoc]; /-> ⊢ ((cj v) (lin d k l) * (c * A)).re = L fun i j => (… * (c * A)).re -/ exact b ..
  simp only [mq, b0, b1, mul_assoc (lin ..)]
  simp only [← mul_assoc _ (cj _ _), b2, sum_add_distrib, S, ← q1, ← Q2_eq]
  --> ⊢ M_err s ≤ ((∑ x ∈ range (M_K 0), ∑ x_1 ∈ range (M_K 1), M_c0 s x x_1 + L fun i j => M_Q1 s i j) + L fun i j => L fun i_1 j_1 => M_Q2 s i j i_1 j_1) + … + poly (M_sl s) (L (M_el 30)) + M_hel s * L (M_el (M_K 1 + 1)) + M_rr s
  simp +contextual only [L, M_H2, M_H1, M_H0, poly, mul_add, sum_add_distrib, mul_ite, mul_zero, sum_ite_irrel, sum_const_zero, sum_ite_eq, if_true,
    mul_left_comm (d _ _) (_ * _), mul_left_comm (d _ _) (M_sl ..), mul_left_comm (d _ _) (M_hel _), mul_left_comm (d _ _) (M_el ..) (M_el ..), ← mul_sum] at a ⊢
  simp only [← mul_assoc, ← sum_mul, mul_right_comm (M_sl s 2) _ (d _ _)] at a
  simp only [mul_assoc (M_sl s 2), ← mul_sum] at a
  linear_combination a

end AP.Mx
end
end

section -- M.Disc
/-! Discs that contain the Mellin transforms of `ν` and `ω`. -/

open MeasureTheory Numerics Finset
open Real (log exp)

noncomputable section

namespace AP.Mx

variable {ω : Law Act} {ν : Law Survey} {π : Law Pair} {k l : ℕ} {e z : ℂ} {s a b : ℝ}

theorem cx_inv : ⟬M_inv a b⟭ = (cx a b)⁻¹ := Complex.ext (cx a b).inv_re.symm (cx a b).inv_im.symm

theorem Gamma_le (h : 0 < a) (k : a ≤ 1) : a.Gamma ≤ 1 / a := by
  rw [le_div_iff₀' h, ← Real.Gamma_add_one h.ne']
  --> ⊢ Real.Gamma (a + 1) ≤ 1
  simpa using Real.convexOn_Gamma.le_max_of_mem_Icc (x := 1) (y := 2) (z := a + 1) (by simp) (by simp) ⟨by linarith, by linarith⟩

theorem norm_Gamma_le (n : ℕ) (h : 0 < a) : ‖(cx a b).Gamma‖ ≤ a.Gamma * ∏ i ∈ range n, (a + i) / M_ab (a + i) b := by
  induction n generalizing a with
  | zero =>
    --> ⊢ ‖Complex.Gamma (cx a b)‖ ≤ Real.Gamma a * ∏ i ∈ range 0, (a + ↑i) / M_ab (a + ↑i) b
    rw [prod_range_zero, mul_one, Complex.Gamma_eq_integral h, Real.Gamma_eq_integral h]
    --> ⊢ ‖(cx a b).GammaIntegral‖ ≤ ∫ (x : ℝ) in Set.Ioi 0, exp (-x) * x ^ (a - 1)
    exact (norm_integral_le_integral_norm _).trans (setIntegral_congr_fun measurableSet_Ioi fun x hx ↦ by simp [Complex.norm_cpow_eq_rpow_re_of_pos hx, Complex.norm_exp]).le
  | succ n k =>
    --> k : ∀ {a : ℝ}, 0 < a → ‖Complex.Gamma (cx a b)‖ ≤ Real.Gamma a * ∏ i ∈ range n, (a + ↑i) / M_ab (a + ↑i) b
    --> ⊢ ‖Complex.Gamma (cx a b)‖ ≤ Real.Gamma a * ∏ i ∈ range (n + 1), (a + ↑i) / M_ab (a + ↑i) b
    have z : cx a b ≠ 0 := Complex.ne_zero_of_re_pos h
    have k := k (a := a + 1) (by cont)
    --> k : ‖Complex.Gamma (cx (a + 1) b)‖ ≤ Real.Gamma (a + 1) * ∏ i ∈ range n, (a + 1 + ↑i) / M_ab (a + 1 + ↑i) b
    rw [show cx (a + 1) b = cx a b + 1 by simp [Complex.ext_iff], Complex.Gamma_add_one _ z, Real.Gamma_add_one h.ne', norm_mul, ← le_div_iff₀' (by simpa)] at k
    --> k : ‖Complex.Gamma (cx a b)‖ ≤ (a * Real.Gamma a * ∏ i ∈ range n, (a + 1 + ↑i) / M_ab (a + 1 + ↑i) b) / ‖cx a b‖
    push_cast [prod_range_succ', add_zero, cx_ab, add_assoc, add_comm (1 : ℝ)] at k ⊢; /-> k : ‖Complex.Gamma (cx a b)‖ ≤ (a * Real.Gamma a * ∏ x ∈ range n, (a + (↑x + 1)) / ‖cx (a + (↑x + 1)) b‖) / ‖cx a b‖  ⊢ ‖Complex.Gamma (cx a b)‖ ≤ Real.Gamma a * ((∏ x ∈ range n, (a + (↑x + 1)) / ‖cx (a + (↑x + 1)) b‖) * (a / ‖cx a b‖)) -/ linear_combination k

def mel (e : ℂ) (s t : ℝ) : ℂ := t ^ (e - 1) * exp (-(t * s))
theorem int_mel (he : 0 < e.re) (h : 0 < s) : ∫ t in .Ioi 0, mel e s t = e.Gamma * (-log s * e).exp := by
  push_cast [mel, mul_comm _ s]
  --> ⊢ ∫ (t : ℝ) in Set.Ioi 0, ↑t ^ (e - 1) * Complex.exp (-(↑s * ↑t)) = …
  rw [Complex.integral_cpow_mul_exp_neg_mul_Ioi he h, one_div, Complex.inv_cpow_ofReal_nonneg h.le, Complex.cpow_def_of_ne_zero (by simp [h.ne']), ← Complex.ofReal_log h.le, neg_mul, Complex.exp_neg, mul_comm]

theorem mellin (h : Facts) (hν : Good ν) (he : e.re = 0.35) :
    ‖e.Gamma * (∫ Φ, (-log (S Φ) * e).exp ∂ν - ∑ j ∈ range 33, G_nu j * (-log (G_S j) * e).exp)‖ ≤ √M_w := by
  obtain ⟨κ, k0, k1, k⟩ := hν.l2
  --> κ : ℝ → ℝ;  k0 : IntegrableOn κ (Set.Ioi 0) volume;  k1 : ∫ (t : ℝ) in Set.Ioi 0, κ t ≤ 1
  --> k : ∀ t > 0, ((∫ Φ ~ ν, exp (-(t * S Φ))) - Gx.qd G_nu fun s => exp (-(t * s))) ^ 2 ≤ t * κ t * G_Wf 0 0 t
  obtain ⟨w0, w1, w2, -⟩ := (facts_M_Dsc h).1
  --> w0 : 0 < M_w;  w1 : 0 < G_W 0 0 0;  w2 : ∀ j < 33, 0 ≤ G_W 0 0 j
  have e0 : 0 < e.re := by linarith
  have a {s} (h : 0 < s) : IntegrableOn (mel e s) (.Ioi 0) := .of_integral_ne_zero (by simp [int_mel e0 h, Complex.Gamma_ne_zero_of_re_pos e0])
  have b : Integrable (fun p : Survey × ℝ ↦ mel e (S p.1) p.2) (.prod ν (volume.restrict (.Ioi 0))) :=
    (Integrable.comp_snd (a one_pos) _).mono (Measurable.aestronglyMeasurable (by unfold mel; fun_prop)) <| (Measure.quasiMeasurePreserving_snd.ae (ae_restrict_mem measurableSet_Ioi)).mono fun p (hp : 0 < p.2) ↦ by
      --> p : Survey × ℝ;  hp : 0 < p.2  ⊢ ‖mel e (S p.1) p.2‖ ≤ ‖mel e 1 p.2‖
      simp only [mel, norm_mul, Complex.norm_of_nonneg (Real.exp_nonneg _)]; gcongr; /-> ⊢ 1 ≤ S p.1 -/ cont
  have c (j) (_ : j ∈ range 33) := (a (s := G_S j) (by cont)).const_mul (G_nu j)
  --> c : ∀ j ∈ range 33, Integrable (fun x => ↑(G_nu j) * mel e (G_S j) x) (volume.restrict (Set.Ioi 0))
  have d (j) : ∫ t : ℝ in .Ioi 0, t ^ (0.7 - 1 : ℝ) * exp (-(G_S j * t)) = _ := Real.integral_rpow_mul_exp_neg_mul_Ioi (by norm_num) (by cont)
  --> d : ∀ (j : ℕ), ∫ (t : ℝ) in Set.Ioi 0, t ^ (0.7 - 1) * exp (-(G_S j * t)) = (1 / G_S j) ^ 0.7 * Real.Gamma 0.7
  have f (j) (_ : j ∈ range 33) := (Integrable.of_integral_ne_zero ((d j).trans_ne (by unfold G_S; positivity))).const_mul (G_W 0 0 j)
  --> f : ∀ j ∈ range 33, Integrable (fun x => G_W 0 0 j * (x ^ (0.7 - 1) * exp (-(G_S j * x)))) (volume.restrict (Set.Ioi 0))
  have g := integrable_finsetSum _ f
  --> g : Integrable (fun a => ∑ i ∈ range 33, G_W 0 0 i * (a ^ (0.7 - 1) * exp (-(G_S i * a)))) (volume.restrict (Set.Ioi 0))
  calc _ = ‖∫ t in .Ioi 0, ∫ Φ, mel e (S Φ) t ∂ν - ∑ j ∈ range 33, G_nu j * mel e (G_S j) t‖ := by
        rw [integral_sub b.integral_prod_right (integrable_finsetSum _ c), integral_finsetSum _ c, ← integral_integral_swap b]
        --> ⊢ … = ‖(∫ x ~ ν, ∫ (y : ℝ) in Set.Ioi 0, mel e (S (x, y).1) (x, y).2) - ∑ i ∈ range 33, ∫ (a : ℝ) in Set.Ioi 0, ↑(G_nu i) * mel e (G_S i) a‖
        isimp [integral_const_mul, int_mel e0, mul_sub, mul_sum, mul_left_comm]
    _ ≤ _ := norm_integral_le_of_norm_le (((k0.const_mul M_w).fun_add g).div_const (2 * √M_w)) <| ae_restrict_of_forall_mem measurableSet_Ioi fun t (ht : 0 < t) ↦ by
      --> t : ℝ;  ht : 0 < t
      --> ⊢ ‖(∫ Φ ~ ν, mel e (S Φ) t) - ∑ j ∈ range 33, ↑(G_nu j) * mel e (G_S j) t‖ ≤ (M_w * κ t + ∑ i ∈ range 33, G_W 0 0 i * (t ^ (0.7 - 1) * exp (-(G_S i * t)))) / (2 * √M_w)
      have W : 0 < G_Wf 0 0 t := sum_pos' (fun j hj ↦ mul_nonneg (w2 j (mem_range.1 hj)) (by cont)) ⟨0, by simp, by cont⟩
      have k := k t ht
      --> k : ((∫ Φ ~ ν, exp (-(t * S Φ))) - Gx.qd G_nu fun s => exp (-(t * s))) ^ 2 ≤ t * κ t * G_Wf 0 0 t
      have := nonneg_of_mul_nonneg_right (nonneg_of_mul_nonneg_left ((sq_nonneg _).trans k) W) ht
      --> this : 0 ≤ κ t
      simp only [mel, integral_const_mul, mul_left_comm _ (_ ^ _), ← mul_sum, ← mul_sub, norm_mul, Complex.norm_cpow_eq_rpow_re_of_pos ht, integral_complex_ofReal, mul_comm (G_S _),
        mul_left_comm (G_W ..), mul_left_comm (G_nu _ : ℂ)]
      --> ⊢ t ^ (e - 1).re * ‖↑(∫ x ~ ν, exp (-(t * S x))) - ∑ i ∈ range 33, ↑(G_nu i) * ↑(exp (-(t * G_S i)))‖ ≤ (M_w * κ t + t ^ (0.7 - 1) * ∑ i ∈ range 33, G_W 0 0 i * exp (-(t * G_S i))) / (2 * √M_w)
      norm_cast; rw [le_div_iff₀' (by cont), mul_assoc]
      --> ⊢ 2 * (√M_w * (t ^ (e - 1).re * ‖(∫ x ~ ν, exp (-(t * S x))) - ∑ i ∈ range 33, G_nu i * exp (-(t * G_S i))‖)) ≤ M_w * κ t + …
      refine two_mul_le_add_of_sq_le_mul (by cont) (mul_nonneg (by cont) W.le) ?_
      --> ⊢ … ^ 2 ≤ M_w * κ t * (t ^ (0.7 - 1) * …)
      rw [show t ^ (0.7 - 1 : ℝ) = (t ^ (e - 1).re) ^ 2 * t by rw [sq, ← Real.rpow_add ht, ← Real.rpow_add_one ht.ne']; /-> ⊢ t ^ (0.7 - 1) = t ^ ((e - 1).re + (e - 1).re + 1) -/ norm_num [he]]
      --> ⊢ … ≤ M_w * κ t * ((t ^ (e - 1).re) ^ 2 * t * …)
      simp only [mul_pow, Real.sq_sqrt w0.le, Real.norm_eq_abs, sq_abs, G_Wf, Gx.qd] at k ⊢
      --> k : ((∫ Φ ~ ν, exp (-(t * S Φ))) - ∑ x ∈ range 33, G_nu x * exp (-(t * G_S x))) ^ 2 ≤ t * κ t * ∑ j ∈ range 33, G_W 0 0 j * exp (-(t * G_S j))
      --> ⊢ M_w * ((t ^ (e - 1).re) ^ 2 * ((∫ x ~ ν, exp (-(t * S x))) - …) ^ 2) ≤ …
      linear_combination M_w * (t ^ (e - 1).re) ^ 2 * k
    _ ≤ (M_w * 1 + M_w) / (2 * √M_w) := by
      rw [integral_div, integral_add (k0.const_mul _) g, integral_const_mul, integral_finsetSum _ f]; gcongr
      --> ⊢ ∑ i ∈ range 33, ∫ (a : ℝ) in Set.Ioi 0, G_W 0 0 i * (a ^ (0.7 - 1) * exp (-(G_S i * a))) ≤ M_w
      unfold M_w; rw [sum_div]; gcongr with j hj
      --> j : ℕ;  hj : j ∈ range 33
      --> ⊢ ∫ (a : ℝ) in Set.Ioi 0, G_W 0 0 j * (a ^ (0.7 - 1) * exp (-(G_S j * a))) ≤ G_W 0 0 j * exp (-log (G_S j) * 0.7) / 0.7
      have := w2 j (mem_range.1 hj); have : 0 < G_S j := by cont
      grw [integral_const_mul, d, Gamma_le (by norm_num) (by norm_num), Real.rpow_def_of_pos (by cont)]; /-> ⊢ G_W 0 0 j * (exp (log (1 / G_S j) * 0.7) * (1 / 0.7)) ≤ G_W 0 0 j * exp (-log (G_S j) * 0.7) / 0.7 -/ simp [div_eq_mul_inv, mul_assoc]
    _ = _ := by field_simp; /-> ⊢ M_w * (1 + 1) = 2 * √M_w ^ 2 -/ norm_num [w0.le, mul_comm]

theorem mode_eq : mode k l s s = (-log s * ⟬M_ee k l⟭).exp := by cxs [mode, M_ee, ← Complex.exp_add]; push_cast; /-> ⊢ Complex.exp (↑(log s) * cx (M_e 0 k 0) (M_e 0 k 1) + ↑(log s) * cx (M_e 1 l 0) (M_e 1 l 1)) = Complex.exp (-↑(log s) * (-1 * (cx (M_e 0 k 0) (M_e 0 k 1) + cx (M_e 1 l 0) (M_e 1 l 1)))) -/ ring_nf
theorem ee_re (hk : k < M_K 0) (hl : l < M_K 1) : M_ee k l 0 = 0.35 := by norm_num [M_ee, M_e, hk, hl]
theorem norm_mode (hk : k < M_K 0) (hl : l < M_K 1) : ‖mode k l a b‖ = wgt a b := by simp [mode, wgt, Complex.norm_exp, M_e, hk, hl]

variable (h : Facts) (hν : Good ν) (hω : NearActs ω)
include h

theorem mode_zero : mode 0 30 a b = wgt a b := by
  simp only [mode, ← cx_smul, ← cx_exp]; /-> ⊢ cx (M_exp (log a * M_e 0 0 0) (log a * M_e 0 0 1) 0) (M_exp (log a * M_e 0 0 0) (log a * M_e 0 0 1) 1) * cx (M_exp (log b * M_e 1 30 0) (log b * M_e 1 30 1) 0) (M_exp (log b * M_e 1 30 0) (log b * M_e 1 30 1) 1) = ↑(wgt a b) -/ simp [wgt, M_exp, M_e, (facts_M_Fit h).1, Complex.ext_iff, -Complex.ofReal_exp]
theorem hat_zero : hat π 0 30 = mm π := by simp only [hat, mode_zero h, mm, integral_complex_ofReal]

include hω in
theorem Om_disc (hk : k < M_K 0) (hl : l < M_K 1) : ‖Om ω k l - ⟬M_Om k l⟭‖ ≤ M_rO k l := by
  obtain ⟨f, hf, rfl, a⟩ := hω
  --> f : ℝ → Act;  hf : Measurable f;  a : ∀ w ∈ Set.Icc 0 20, |log (f w).val - y₀ * w| ≤ 3e-4
  --> ⊢ ‖Om (FiniteMeasure.map dw f) k l - cx (M_Om k l 0) (M_Om k l 1)‖ ≤ M_rO k l
  have b := (facts_M_Dsc h).1.2.2.2 k hk l hl
  --> b : M_ab (M_ee k l 0) (M_ee k l 1) ≤ 10
  have c : ⟬M_ee k l⟭.re = 0.35 := ee_re hk hl
  cxs [M_Om, M_rO, cx_inv, Om, mode_eq, Real.log_inv, Complex.ofReal_neg, neg_neg] at b ⊢
  --> b : ‖cx (M_ee k l 0) (M_ee k l 1)‖ ≤ 10
  --> ⊢ ‖(∫ a ~ FiniteMeasure.map dw f, Complex.exp (↑(log a.val) * cx (M_ee k l 0) (M_ee k l 1))) - (Complex.exp (↑20 * (↑0.617528 * cx (M_ee k l 0) (M_ee k l 1))) - 1) * (↑0.617528 * cx (M_ee k l 0) (M_ee k l 1))⁻¹‖ ≤ M_O0 * (301e-6 * ‖cx (M_ee k l 0) (M_ee k l 1)‖)
  generalize ⟬M_ee k l⟭ = e at *
  --> e : ℂ;  c : e.re = 0.35;  b : ‖e‖ ≤ 10
  --> ⊢ ‖(∫ a ~ FiniteMeasure.map dw f, Complex.exp (↑(log a.val) * e)) - (Complex.exp (↑20 * (↑0.617528 * e)) - 1) * (↑0.617528 * e)⁻¹‖ ≤ M_O0 * (301e-6 * ‖e‖)
  have I (e : ℂ) (h : 0 < e.re) : ∫ w : ℝ, (e * w).exp ∂dw = (((20 : ℝ) * e).exp - 1) * e⁻¹ := by
    refine integral_Icc_eq_integral_Ioc.trans ?_
    --> ⊢ ∫ (t : ℝ) in Set.Ioc 0 20, Complex.exp (e * ↑t) ∂volume = (Complex.exp (↑20 * e) - 1) * e⁻¹
    rw [← intervalIntegral.integral_of_le (by simp), integral_exp_mul_complex (Complex.ne_zero_of_re_pos h)]; /-> ⊢ (Complex.exp (e * ↑20) - Complex.exp (e * ↑0)) / e = (Complex.exp (↑20 * e) - 1) * e⁻¹ -/ simp [mul_comm, div_eq_mul_inv]
  have J := I (y₀ * 0.35 : ℝ) (by norm_num [y₀])
  --> J : ∫ w ~ dw, Complex.exp (↑(y₀ * 0.35) * ↑w) = (Complex.exp (↑20 * ↑(y₀ * 0.35)) - 1) * (↑(y₀ * 0.35))⁻¹
  norm_cast at J
  --> J : ∫ x ~ dw, exp (y₀ * 0.35 * x) = (exp (20 * (y₀ * 0.35)) - 1) * (y₀ * 0.35)⁻¹
  rw [← I _ (by norm_num [c]), FiniteMeasure.toMeasure_map, integral_map hf.aemeasurable (Continuous.aestronglyMeasurable (by cont)), ← integral_sub (g := fun w : ℝ ↦ Complex.exp _)
    (f := fun w ↦ Complex.exp _) ((cint (μ := dw.map f) (f := fun a ↦ (log a.val * e).exp)).comp_measurable hf) (Continuous.integrableOn_Icc (by fun_prop)), show M_O0 = _ from J.symm, ← int_mul_const]
  --> ⊢ ‖∫ a ~ dw, Complex.exp (↑(log (f a).val) * e) - Complex.exp (↑0.617528 * e * ↑a)‖ ≤ ∫ x ~ dw, exp (y₀ * 0.35 * x) * (301e-6 * ‖e‖)
  refine norm_integral_le_of_norm_le (Continuous.integrableOn_Icc (by fun_prop)) (ae_restrict_of_forall_mem measurableSet_Icc fun w hw ↦ ?_)
  --> w : ℝ;  hw : w ∈ Set.Icc 0 20
  --> ⊢ ‖Complex.exp (↑(log (f w).val) * e) - Complex.exp (↑0.617528 * e * ↑w)‖ ≤ exp (y₀ * 0.35 * w) * (301e-6 * ‖e‖)
  have d : ‖(log (f w).val - y₀ * w : ℝ) * e‖ ≤ 0.0003 * ‖e‖ := by grw [norm_mul, Complex.norm_real, ← a w hw]; /-> ⊢ ‖log (f w).val - y₀ * w‖ * ‖e‖ ≤ |log (f w).val - y₀ * w| * ‖e‖ -/ rfl
  rw [show log (f w).val * e = y₀ * e * w + (log (f w).val - y₀ * w : ℝ) * e by push_cast; /-> ⊢ ↑(log (f w).val) * e = ↑y₀ * e * ↑w + (↑(log (f w).val) - ↑y₀ * ↑w) * e -/ ring]
  --> ⊢ ‖Complex.exp (↑y₀ * e * ↑w + ↑(log (f w).val - y₀ * w) * e) - Complex.exp (↑0.617528 * e * ↑w)‖ ≤ …
  generalize (log (f w).val - y₀ * w : ℝ) * e = z at d
  --> z : ℂ;  d : ‖z‖ ≤ 3e-4 * ‖e‖
  --> ⊢ ‖Complex.exp (↑y₀ * e * ↑w + z) - Complex.exp (↑0.617528 * e * ↑w)‖ ≤ exp (y₀ * 0.35 * w) * (301e-6 * ‖e‖)
  rw [Complex.exp_add, y₀, ← mul_sub_one, norm_mul, Complex.norm_exp]; gcongr
  --> ⊢ (↑0.617528 * e * ↑w).re ≤ 0.617528 * 0.35 * w
  · simp [c]
  --> ⊢ ‖Complex.exp z - 1‖ ≤ 301e-6 * ‖e‖
  · grw [norm_le_insert' _ z, Complex.norm_exp_sub_one_sub_id_le (by linarith), d]; /-> ⊢ 3e-4 * ‖e‖ + (3e-4 * ‖e‖) ^ 2 ≤ 301e-6 * ‖e‖ -/ nlinarith [norm_nonneg e]

include hν

theorem N_disc (hk : k < M_K 0) (hl : l < M_K 1) : ‖hat (triv ν) k l - ⟬M_N0 k l⟭‖ ≤ M_rN k l := by
  have c := ee_re hk hl
  --> c : M_ee k l 0 = 0.35
  have a := mellin h hν (e := ⟬M_ee k l⟭) c
  --> a : ‖Complex.Gamma (cx (M_ee k l 0) (M_ee k l 1)) * ((∫ Φ ~ ν, Complex.exp (-↑(log (S Φ)) * cx (M_ee k l 0) (M_ee k l 1))) - ∑ j ∈ range 33, ↑(G_nu j) * Complex.exp (-↑(log (G_S j)) * cx (M_ee k l 0) (M_ee k l 1)))‖ ≤ √M_w
  have b : ‖(1 - ⟬M_ee k l⟭).Gamma‖ ≤ _ := le_of_eq_of_le (by congr; norm_num [Complex.ext_iff, c]) (norm_Gamma_le (a := 0.65) (b := -M_ee k l 1) 100 (by norm_num))
  --> b : ‖Complex.Gamma (1 - cx (M_ee k l 0) (M_ee k l 1))‖ ≤ Real.Gamma 0.65 * ∏ i ∈ range 100, (0.65 + ↑i) / M_ab (0.65 + ↑i) (-M_ee k l 1)
  grw [Gamma_le (by norm_num) (by norm_num)] at b
  --> b : … ≤ 1 / 0.65 * …
  rw [hat, triv, FiniteMeasure.toMeasure_map, integral_map (by fun_prop) (Continuous.aestronglyMeasurable (by cont))]
  --> ⊢ ‖(∫ x ~ ν, mode k l (S (x, x).1) (S (x, x).2)) - cx (M_N0 k l 0) (M_N0 k l 1)‖ ≤ M_rN k l
  cxs [M_N0, mode_eq, Complex.ofReal_neg]; simp only [M_rN, M_ab, neg_sq] at b ⊢
  --> b : … ≤ 1 / 0.65 * ∏ x ∈ range 100, (0.65 + ↑x) / √((0.65 + ↑x) ^ 2 + M_ee k l 1 ^ 2)
  --> ⊢ ‖(∫ x ~ ν, Complex.exp (-↑(log (S x)) * cx (M_ee k l 0) (M_ee k l 1))) - ∑ x ∈ range 33, ↑(G_nu x) * Complex.exp (-↑(log (G_S x)) * cx (M_ee k l 0) (M_ee k l 1))‖ ≤ √M_w * ((exp (Real.pi * M_ee k l 1) + exp (-(Real.pi * M_ee k l 1))) / 2 * (1 / 0.65 * ∏ i ∈ range 100, (0.65 + ↑i) / √((0.65 + ↑i) ^ 2 + M_ee k l 1 ^ 2)) / Real.pi)
  set e := ⟬M_ee k l⟭
  --> ⊢ ‖(∫ x ~ ν, Complex.exp (-↑(log (S x)) * e)) - ∑ x ∈ range 33, ↑(G_nu x) * Complex.exp (-↑(log (G_S x)) * e)‖ ≤ …
  have d := e.Gamma_mul_Gamma_one_sub
  --> d : Complex.Gamma e * Complex.Gamma (1 - e) = ↑Real.pi / Complex.sin (↑Real.pi * e)
  have z := (div_ne_zero_iff.1 (d ▸ mul_ne_zero (Complex.Gamma_ne_zero_of_re_pos (by norm_num [e, c])) (Complex.Gamma_ne_zero_of_re_pos (by norm_num [e, c])))).2
  --> z : Complex.sin (↑Real.pi * e) ≠ 0
  refine le_of_eq_of_le (congrArg _ ?_) (norm_mul_le_of_le (a₂ := (Real.pi * e).sin * (1 - e).Gamma / Real.pi) a ?_)
  --> ⊢ … = Complex.Gamma e * ((∫ Φ ~ ν, Complex.exp (-↑(log (S Φ)) * e)) - ∑ j ∈ range 33, ↑(G_nu j) * Complex.exp (-↑(log (G_S j)) * e)) * (Complex.sin (↑Real.pi * e) * Complex.Gamma (1 - e) / ↑Real.pi)
  · rw [mul_right_comm, ← mul_div_assoc, mul_left_comm, d, mul_div_cancel₀ _ z]; /-> ⊢ … = ↑Real.pi / ↑Real.pi * … -/ simp
  --> ⊢ ‖Complex.sin (↑Real.pi * e) * Complex.Gamma (1 - e) / ↑Real.pi‖ ≤ … / Real.pi
  · rw [norm_div, norm_mul, Complex.norm_of_nonneg Real.pi_nonneg]; gcongr
    --> ⊢ ‖Complex.sin (↑Real.pi * e)‖ ≤ (exp (Real.pi * M_ee k l 1) + exp (-(Real.pi * M_ee k l 1))) / 2
    grw [Complex.sin, norm_div, norm_mul, norm_sub_le]; /-> ⊢ (‖Complex.exp (-(↑Real.pi * e) * Complex.I)‖ + ‖Complex.exp (↑Real.pi * e * Complex.I)‖) * ‖Complex.I‖ / ‖2‖ ≤ … -/ simp [Complex.norm_exp, e]

omit h hν in
theorem info_eq (hπ : Mart ν π) : info π = mm (triv ν) - mm π := by
  ipush [mm]; rw [← hπ.fst _, ← int_sub, info]; icongr p; isimp [wgt, Real.rpow_def_of_pos]; /-> p : Pair  ⊢ exp (log (S p.1) * (-3 / 4)) * (exp (log (S p.1) * (2 / 5)) - exp (log (S p.2) * (2 / 5))) = exp (log (S p.1) * -0.75) * exp (log (S p.1) * 0.4) - exp (log (S p.1) * -0.75) * exp (log (S p.2) * 0.4) -/ norm_num [mul_sub]

omit h hν in
theorem mm_le_triv (hπ : Mart ν π) : mm π ≤ mm (triv ν) := by
  have := hπ.triv_le _ (by cont) <| convexPost_S fun Φ ↦ ((Real.concaveOn_rpow (p := 0.4) (by norm_num) (by norm_num)).smul (log (S Φ) * -0.75).exp_nonneg).neg.subset Set.Ioi_subset_Ici_self (convex_Ioi 0)
  --> this : ∫ p ~ triv ν, (-fun x => exp (log (S p.1) * -0.75) • x ^ 0.4) (S p.2) ≤ ∫ p ~ π, (-fun x => exp (log (S p.1) * -0.75) • x ^ 0.4) (S p.2)
  isimp [Pi.neg_apply, int_neg, neg_le_neg_iff, Real.rpow_def_of_pos] at this; /-> this : ∫ x ~ π, exp (log (S x.1) * -0.75) • exp (log (S x.2) * 0.4) ≤ ∫ x ~ triv ν, exp (log (S x.1) * -0.75) • exp (log (S x.2) * 0.4) -/ exact this

theorem mm_le (hπ : Mart ν π) : mm π ≤ M_m0 := by
  have := (Complex.re_le_norm _).trans (N_disc h hν (facts_M_Fit h).1.1 (facts_M_Fit h).1.2)
  --> this : (hat (triv ν) 0 30 - cx (M_N0 0 30 0) (M_N0 0 30 1)).re ≤ M_rN 0 30
  rw [hat_zero h] at this
  --> this : (↑(mm (triv ν)) - cx (M_N0 0 30 0) (M_N0 0 30 1)).re ≤ M_rN 0 30
  exact (mm_le_triv hπ).trans (sub_le_iff_le_add'.1 this)

theorem D_disc (hπ : Mart ν π) (hk : k < M_K 0) (hl : l < M_K 1) : ‖hat π k l - hat (triv ν) k l - lin (dl ν π) k l‖ ≤ M_rD k l :=
  hat_err h hπ hk (by omega) fun m ↦ by simp only [norm_mode hk hl]; /-> ⊢ ∫ p ~ π✝, wgt (S p.1) (S p.2) ≤ M_m0 -/ exact mm_le h hν m

include hω

theorem ke : KE ω ν M_eps := fun a b ρ ↦ by
  --> ⊢ |(∫ r ~ ρ, KK ω π✝ π'✝ (S r.1) (S r.2)) - (FS ω) (hat π✝ * hat π'✝ * hat ρ)| ≤ M_eps * mm ρ
  have c := (Complex.re_le_norm _).trans (Om_disc h hω (facts_M_Fit h).1.1 (facts_M_Fit h).1.2)
  --> c : (Om ω 0 30 - cx (M_Om 0 30 0) (M_Om 0 30 1)).re ≤ M_rO 0 30
  simp only [Om, mode_zero h, integral_complex_ofReal, Complex.sub_re, Complex.ofReal_re, cx_re, sub_le_iff_le_add'] at c
  --> c : ∫ x ~ ω, wgt x.val⁻¹ x.val⁻¹ ≤ M_Om 0 30 0 + M_rO 0 30
  have := (facts_M_Dsc h).2.1.1
  --> this : 0 ≤ M_etaF
  have : 0 ≤ M_Om 0 30 0 + M_rO 0 30 := c.trans' (by cont)
  have : 0 ≤ M_m0 := (mm_le h hν a).trans' (by cont)
  grw [KK_err h]; unfold M_eps; /-> ⊢ (M_etaF * ∫ a ~ ω, wgt a.val⁻¹ a.val⁻¹) * mm π✝ * mm π'✝ * mm ρ ≤ M_etaF * (M_Om 0 30 0 + M_rO 0 30) * M_m0 * M_m0 * mm ρ -/ gcongr <;> exact mm_le h hν ‹_›

end AP.Mx
end
end

section -- M.Main
open MeasureTheory Numerics Finset
open Real (log exp)

noncomputable section

namespace AP.Mx

variable {ω : Law Act} {ν : Law Survey} {π : Law Pair} {s : ℕ} (h : Facts) (hν : Good ν) (hω : NearActs ω) (f : Bx.Fix ω ν π)
include h hν hω f

theorem up' : FS ω ((hat π * hat π - hat (triv ν) * hat (triv ν)) * ((fun k l ↦ ⟬M_U k l⟭) - (hat π - hat (triv ν)))) +
    ∑ i ∈ range M_n, ∑ j ∈ range M_np, M_W i j * ((dl ν π i j - M_dup i j) * (gg ω π i j - gg ω (triv ν) i j)) ≤ M_errU + 4 * M_eps * M_m0 := by
  have := f.1.isProb; have := f.2.isProb
  --> this✝ : IsProb ν;  this : IsProb π
  let x (a p) := sure (clip (M_pts a p))
  let T : (ℕ → ℕ → ℂ) × (ℕ → ℕ → ℝ) →ₗ[ℝ] ℝ := (FS ω ∘ₗ .mulLeft ℝ (hat π * hat π - hat (triv ν) * hat (triv ν))).coprod
    (-∑ i ∈ range M_n, ∑ j ∈ range M_np, (M_W i j * (gg ω π i j - gg ω (triv ν) i j)) • .proj j ∘ₗ .proj i)
  let v (ρ) := (hat ρ, fun i j ↦ lap ρ (M_t i) (M_tp j))
  have e (ρ) : MM ω π ρ - MM ω (triv ν) ρ = -T (v ρ) := by simp [T, v, MM, sub_mul, mul_sub, mul_comm (lap ..)]; ring
  have u (ρ ρ') := up h hν hω f (ke h hν hω) (ρ := ρ) (ρ' := ρ')
  --> u : ∀ (ρ ρ' : Law Pair), (∀ (f : Survey → ℝ), Continuous f → ∫ p ~ ρ, f p.1 = ∫ p ~ ρ', f p.1) → |MM ω π ρ - MM ω (triv ν) ρ - (MM ω π ρ' - MM ω (triv ν) ρ')| ≤ 40 * M_etaQ * ((∫ p ~ ρ, 1 + Λ p) + ∫ p ~ ρ', 1 + Λ p) + 2 * M_eps * (mm ρ + mm ρ')
  simp only [e, ← neg_sub', abs_neg, ← map_sub] at u
  --> u : ∀ (ρ ρ' : Law Pair), … → |T (v ρ - v ρ')| ≤ …
  have a := (abs_le.1 (u π (triv ν) fun g _ ↦ by ipush [f.2.fst g])).1
  --> a : -(40 * M_etaQ * ((∫ p ~ π, 1 + Λ p) + ∫ p ~ triv ν, 1 + Λ p) + 2 * M_eps * (mm π + mm (triv ν))) ≤ T (v π - v (triv ν))
  have b := sum_le_sum fun a (_ : a ∈ range M_nP) ↦ (Real.le_norm_self _).trans <|
    norm_mul_le_of_le (le_refl ‖M_sig a‖) (u (pt (x a 0, x a 1)) (pt (x a 0, 1)) fun _ _ ↦ by ipush)
  --> b : ∑ i ∈ range M_nP, M_sig i * T (v (pt (x i 0, x i 1)) - v (pt (x i 0, 1))) ≤ ∑ i ∈ range M_nP, ‖M_sig i‖ * (40 * M_etaQ * ((∫ p ~ pt (x i 0, x i 1), 1 + Λ p) + ∫ p ~ pt (x i 0, 1), 1 + Λ p) + 2 * M_eps * (mm (pt (x i 0, x i 1)) + mm (pt (x i 0, 1))))
  simp only [← smul_eq_mul (M_sig _), ← map_smul, ← map_sum] at b
  --> b : T (∑ x_1 ∈ range M_nP, M_sig x_1 • (v (pt (x x_1 0, x x_1 1)) - v (pt (x x_1 0, 1)))) ≤ …
  have := nonneg_of_mul_nonneg_left ((abs_nonneg _).trans (ke h hν hω f.2 f.2 π)) (by cont)
  --> this : 0 ≤ M_eps
  grw [mm_le h hν f.2, mm_le h hν mart_triv] at a; isplit [f.2.int_Λ, mart_triv.int_Λ] at a
  --> a : -(40 * M_etaQ * (1 + 1 + (1 + 1)) + 2 * M_eps * (M_m0 + M_m0)) ≤ T (v π - v (triv ν))
  convert! sub_le_sub b a using 1
  --> ⊢ … = T (∑ x_1 ∈ range M_nP, M_sig x_1 • (v (pt (x x_1 0, x x_1 1)) - v (pt (x x_1 0, 1)))) - T (v π - v (triv ν))
  · rw [← map_sub, show _ - (v π - _) = ((fun k l ↦ ⟬M_U k l⟭) - (hat π - hat (triv ν)), M_dup - dl ν π) from ?_]
    --> ⊢ … = T ((fun k l => cx (M_U k l 0) (M_U k l 1)) - (hat π - hat (triv ν)), M_dup - dl ν π)
    · simp [T, -map_sub, ← sum_neg_distrib]; congr! 2; /-> x✝¹ : ℕ;  a✝¹ : x✝¹ ∈ range M_n;  x✝ : ℕ;  a✝ : x✝ ∈ range M_np  ⊢ M_W x✝¹ x✝ * ((dl ν π x✝¹ x✝ - M_dup x✝¹ x✝) * (gg ω π x✝¹ x✝ - gg ω (triv ν) x✝¹ x✝)) = -(M_W x✝¹ x✝ * (gg ω π x✝¹ x✝ - gg ω (triv ν) x✝¹ x✝) * (M_dup x✝¹ x✝ - dl ν π x✝¹ x✝)) -/ ring
    --> ⊢ ∑ x_1 ∈ range M_nP, … - (v π - v (triv ν)) = ((fun k l => cx (M_U k l 0) (M_U k l 1)) - (hat π - hat (triv ν)), M_dup - dl ν π)
    have (p : Pair) (k l) : hat (pt p) k l = mode k l (S p.1) (S p.2) := integral_dirac _ _
    cxs [M_U, M_pw, mul_sub_one]; /-> ⊢ … = ((fun k l => ∑ x ∈ range M_nP, ↑(M_sig x) * (Complex.exp (↑(log (M_xy x 0)) * cx (M_e 0 k 0) (M_e 0 k 1)) * Complex.exp (↑(log (M_xy x 1)) * cx (M_e 1 l 0) (M_e 1 l 1)) - Complex.exp (↑(log (M_xy x 0)) * cx (M_e 0 k 0) (M_e 0 k 1)))) - (hat π - hat (triv ν)), M_dup - dl ν π) -/ ext <;> simp [v, Prod.fst_sum, Prod.snd_sum, this, x, dl, lap, int_pt, M_dup, clip, M_xy, mode]
  --> ⊢ M_errU + 4 * M_eps * M_m0 = ∑ i ∈ range M_nP, ‖M_sig i‖ * (40 * M_etaQ * ((∫ p ~ pt (x i 0, x i 1), 1 + Λ p) + ∫ p ~ pt (x i 0, 1), 1 + Λ p) + 2 * M_eps * (mm (pt (x i 0, x i 1)) + mm (pt (x i 0, 1)))) - -(40 * M_etaQ * (1 + 1 + (1 + 1)) + 2 * M_eps * (M_m0 + M_m0))
  · ipush [mm, Λ, x, S_sure, S_one]; unfold M_errU; simp only [M_wgt, wgt, M_xy, clip, Real.norm_eq_abs]; ring

theorem slab (hU : 0 < U ω π) (hs : s < M_nS) (lo : M_cut s ≤ -(lin (dl ν π) 0 30).re) (hi : -(lin (dl ν π) 0 30).re ≤ M_cut (s + 1)) :
    ∑ i ∈ range M_n, ∑ j ∈ range M_np, (if s < M_nK then M_q s i j * (dl ν π i j - M_z s i j) ^ 2 else 0) ≤ M_rr s := by
  obtain ⟨c2, κ0, z, p⟩ := (facts_M_Num h).2.1 s hs
  --> c2 : M_c s < 2;  κ0 : 0 < M_ka s;  z : ∀ i < M_n, ∀ j < M_np, 0 ≤ M_z1 s i j ∧ M_z1 s i j < M_dmax i j
  --> p : psd (M_n * M_np + 1) fun a b => M_H s a b
  obtain ⟨k0, k1⟩ := (facts_M_Fit h).1
  --> k0 : 0 < M_K 0;  k1 : 30 < M_K 1
  have m {k l} (hk : k < M_K 0) (hl : l < M_K 1) : ‖hat π k l‖ ≤ M_m0 - M_cut s + M_rD 0 30 := by
    have := (Complex.re_le_norm _).trans (D_disc h hν f.2 k0 k1)
    --> this : (hat π 0 30 - hat (triv ν) 0 30 - lin (dl ν π) 0 30).re ≤ M_rD 0 30
    grw [hat, norm_integral_le_integral_norm]; simp [norm_mode hk hl, hat_zero h, ← mm.eq_1] at this ⊢
    --> this : mm π ≤ M_rD 0 30 + (lin (dl ν π) 0 30).re + mm (triv ν)  ⊢ mm π ≤ M_m0 - M_cut s + M_rD 0 30
    linarith [mm_le h hν mart_triv]
  have S {n m} {f g : ℕ → ℕ → ℝ} (h : ∀ i < n, ∀ j < m, f i j ≤ g i j) := sum_le_sum fun i hi ↦ sum_le_sum fun j hj ↦ h i (mem_range.1 hi) j (mem_range.1 hj)
  --> S : ∀ {n m : ℕ} {f g : ℕ → ℕ → ℝ}, (∀ i < n, ∀ j < m, f i j ≤ g i j) → ∑ i ∈ range n, ∑ i_1 ∈ range m, f i i_1 ≤ ∑ i ∈ range n, ∑ i_1 ∈ range m, g i i_1
  have a := S fun k hk l hl ↦ mq_le (g := ⟬M_f 0 k⟭ * ⟬M_f 1 l⟭ * Om ω k l)
    (by cxs [M_g, M_rg, ← mul_sub]; exact norm_mul_le_of_le le_rfl (Om_disc h hω hk hl)) (N_disc h hν hk hl) (D_disc h hν f.2 hk hl) (m hk hl)
  have b : poly (M_sl s) (lin (dl ν π) 0 30).re ≤ 0 := by
    simp [poly, M_sl, M_rt]; /-> ⊢ |M_ga s| * (M_cut s * M_cut (s + 1)) + (lin (dl ν π) 0 30).re * (|M_ga s| * (M_cut s + M_cut (s + 1))) + (lin (dl ν π) 0 30).re * (lin (dl ν π) 0 30).re * |M_ga s| ≤ 0 -/ linear_combination |M_ga s| * mul_nonneg (sub_nonneg.2 lo) (sub_nonneg.2 hi)
  have B {i j} := box h hν hω f.1 f.2 (i := i) (j := j)
  --> B : ∀ {i j : ℕ}, i < M_n → j < M_np → 0 ≤ dl ν π i j ∧ dl ν π i j ≤ M_dmax i j
  have c {g : ℕ → ℕ → ℝ} (k : ∀ i < M_n, ∀ j < M_np, poly (M_sp s i j) (dl ν π i j) ≤ g i j) := S fun i hi j hj ↦
    show poly (M_sq s i j) (dl ν π i j) + (if s < M_nK then M_q s i j * (dl ν π i j - M_z s i j) ^ 2 else 0) ≤ M_W i j * g i j by
      have := W_nonneg h (mem_range.2 hi) (mem_range.2 hj)
      --> hi : i < M_n;  hj : j < M_np;  this : 0 ≤ M_W i j
      simp only [poly, M_sq, M_rt, Nat.reduceEqDiff, reduceIte] at k ⊢
      --> k : ∀ i < M_n, ∀ j < M_np, M_sp s i j 0 + dl ν π i j * M_sp s i j 1 + dl ν π i j * dl ν π i j * M_sp s i j 2 ≤ g i j
      --> ⊢ ((M_W i j * (M_sp s i j 0 + |M_mu s i j| * (0 * M_dmax i j)) - if s < M_nK then M_q s i j * (M_z s i j * M_z s i j) else 0) + dl ν π i j * (M_W i j * (M_sp s i j 1 + |M_mu s i j| * (-0 - M_dmax i j)) - if s < M_nK then M_q s i j * (-M_z s i j - M_z s i j) else 0) + dl ν π i j * dl ν π i j * (M_W i j * (M_sp s i j 2 + |M_mu s i j| * 1) - if s < M_nK then M_q s i j * 1 else 0) + …) ≤ M_W i j * g i j
      split_ifs <;> linear_combination M_W i j * (k i hi j hj + |M_mu s i j| * mul_nonneg (B hi hj).1 (sub_nonneg.2 (B hi hj).2))
  --> c : ∀ {g : ℕ → ℕ → ℝ}, (∀ i < M_n, ∀ j < M_np, poly (M_sp s i j) (dl ν π i j) ≤ g i j) → ∑ i ∈ range M_n, ∑ i_1 ∈ range M_np, (poly (M_sq s i i_1) (dl ν π i i_1) + if s < M_nK then M_q s i i_1 * (dl ν π i i_1 - M_z s i i_1) ^ 2 else 0) ≤ ∑ i ∈ range M_n, ∑ i_1 ∈ range M_np, M_W i i_1 * g i i_1
  have p := of_psd p (dl ν π)
  --> p : M_err s ≤ ∑ k ∈ range (M_K 0), ∑ l ∈ range (M_K 1), mq s k l (lin (dl ν π) k l) + ∑ i ∈ range M_n, ∑ j ∈ range M_np, poly (M_sq s i j) (dl ν π i j) + poly (M_sl s) (lin (dl ν π) 0 30).re + M_hel s * (lin (dl ν π) 0 (M_K 1 + 1)).re + M_rr s
  grw [a, b] at p; clear a
  --> p : M_err s ≤ ∑ i ∈ range (M_K 0), ∑ i_1 ∈ range (M_K 1), (cx (M_f 0 i 0) (M_f 0 i 1) * cx (M_f 1 i_1 0) (M_f 1 i_1 1) * Om ω i i_1 * (↑(M_c s) * ((hat π i i_1 * hat π i i_1 - hat (triv ν) i i_1 * hat (triv ν) i i_1) * (cx (M_U i i_1 0) (M_U i i_1 1) - (hat π i i_1 - hat (triv ν) i i_1))) + (↑(M_c s) - 1) * (hat (triv ν) i i_1 * (hat π i i_1 - hat (triv ν) i i_1) ^ 2))).re + … + 0 + … + M_rr s
  simp only [mul_comm _ (Om ..), mul_assoc (Om ..), mul_comm (⟬M_f 0 _⟭ * _), M_err, M_hel] at p
  unfold M_sp at c
  --> c : ∀ {g : ℕ → ℕ → ℝ}, (∀ i < M_n, ∀ j < M_np, poly (fun n => if M_c s = 0 then M_sp0 n (M_z1 s i j) (M_ahi i j) (M_dmax i j) else M_sp1 n (M_z1 s i j) (M_alo i j) (M_dup i j) (M_dd i j)) (dl ν π i j) ≤ g i j) → …
  interval_cases M_c s <;> push_cast [zero_mul, one_mul, sub_self, add_zero, zero_add, zero_sub, neg_mul, mul_neg, Complex.neg_re, sum_neg_distrib, sum_add_distrib, reduceIte] at p c
  --> c2 : 0 < 2
  --> p : 126 * M_etaQ + (1.16 + 2 * (log (M_ka s) - 1 + 1 / M_ka s)) * M_beta + 4 * M_jc / M_ka s * M_bb 0 (M_K 1 + 1) + 4 * M_eps * M_m0 ≤ -∑ x ∈ range (M_K 0), ∑ x_1 ∈ range (M_K 1), (Om ω x x_1 * (hat (triv ν) x x_1 * (hat π x x_1 - hat (triv ν) x x_1) ^ 2 * (cx (M_f 0 x 0) (M_f 0 x 1) * cx (M_f 1 x_1 0) (M_f 1 x_1 1)))).re + … + 2 * M_jc / M_ka s * (lin (dl ν π) 0 (M_K 1 + 1)).re + M_rr s
  --> c : ∀ {g : ℕ → ℕ → ℝ}, (∀ i < M_n, ∀ j < M_np, poly (fun n => …) (dl ν π i j) ≤ g i j) → (∑ x ∈ range M_n, ∑ x_1 ∈ range M_np, poly (M_sq s x x_1) (dl ν π x x_1) + ∑ x ∈ range M_n, ∑ x_1 ∈ range M_np, if s < M_nK then M_q s x x_1 * (dl ν π x x_1 - M_z s x x_1) ^ 2 else 0) ≤ …
  · have := f.1.isProb; have := (facts_M_J h).2.1.2
    --> this✝ : IsProb ν;  this : 0 ≤ M_jc
    have c := c fun i hi j hj ↦ sp0_le (by cont) (lap_triv.trans_le (E_bounds h hν hω f.1 (add_pos ((facts_M_Hand h).1 i hi) ((facts_M_Hand h).2.1 j hj))).2)
      (z i hi j hj).1 (z i hi j hj).2 (B hi hj).1 (B hi hj).2 |>.trans_eq (congrArg _ (add_sub_cancel ..))
    --> c : … ≤ ∑ i ∈ range M_n, ∑ i_1 ∈ range M_np, M_W i i_1 * Bx.phi (lap (triv ν) (M_t i) (M_tp i_1)) (lap π (M_t i) (M_tp i_1))
    have d := (abs_le.1 <| (Complex.abs_re_le_norm _).trans <| hat_err h f.2 k0 (l := M_K 1 + 1) (m := 1) (by omega) fun {π} m ↦ by
      --> f : Bx.Fix ω ν π✝;  hU : 0 < U ω π✝;  lo : M_cut s ≤ -(lin (dl ν π✝) 0 30).re
      --> hi : -(lin (dl ν π✝) 0 30).re ≤ M_cut (s + 1)
      --> m✝ : ∀ {k l : ℕ}, k < M_K 0 → l < M_K 1 → ‖hat π✝ k l‖ ≤ M_m0 - M_cut s + M_rD 0 30
      --> b : poly (M_sl s) (lin (dl ν π✝) 0 30).re ≤ 0
      --> B : ∀ {i j : ℕ}, i < M_n → j < M_np → 0 ≤ dl ν π✝ i j ∧ dl ν π✝ i j ≤ M_dmax i j
      --> p : … ≤ -∑ x ∈ range (M_K 0), ∑ x_1 ∈ range (M_K 1), (Om ω x x_1 * (hat (triv ν) x x_1 * (hat π✝ x x_1 - hat (triv ν) x x_1) ^ 2 * …)).re + ∑ i ∈ range M_n, ∑ j ∈ range M_np, poly (M_sq s i j) (dl ν π✝ i j) + 2 * M_jc / M_ka s * (lin (dl ν π✝) 0 (M_K 1 + 1)).re + M_rr s
      --> c✝ : ∀ {g : ℕ → ℕ → ℝ}, (∀ i < M_n, ∀ j < M_np, poly (fun n => M_sp0 n (M_z1 s i j) (M_ahi i j) (M_dmax i j)) (dl ν π✝ i j) ≤ g i j) → (∑ x ∈ range M_n, ∑ x_1 ∈ range M_np, poly (M_sq s x x_1) (dl ν π✝ x x_1) + ∑ x ∈ range M_n, ∑ x_1 ∈ range M_np, if s < M_nK then M_q s x x_1 * (dl ν π✝ x x_1 - M_z s x x_1) ^ 2 else 0) ≤ ∑ i ∈ range M_n, ∑ i_1 ∈ range M_np, M_W i i_1 * g i i_1
      --> c : (∑ x ∈ range M_n, ∑ x_1 ∈ range M_np, poly (M_sq s x x_1) (dl ν π✝ x x_1) + ∑ x ∈ range M_n, ∑ x_1 ∈ range M_np, if s < M_nK then M_q s x x_1 * (dl ν π✝ x x_1 - M_z s x x_1) ^ 2 else 0) ≤ ∑ i ∈ range M_n, ∑ i_1 ∈ range M_np, M_W i i_1 * Bx.phi (lap (triv ν) (M_t i) (M_tp i_1)) (lap π✝ (M_t i) (M_tp i_1))
      --> m : Mart ν π  ⊢ ∫ p ~ π, ‖mode 0 (M_K 1 + 1) (AP.S p.1) (AP.S p.2)‖ ≤ 1
      have := m.isProb
      --> this : IsProb π
      refine le_of_le_of_eq (b := ∫ p ~ π, (1 + Λ p) / 2) (int_mono fun p ↦ ?_) (by isplit [m.int_Λ]; /-> ⊢ (1 + 1) / 2 = 1 -/ simp)
      --> p : Pair  ⊢ ‖mode 0 (M_K 1 + 1) (AP.S p.1) (AP.S p.2)‖ ≤ (1 + Λ p) / 2
      trans √(Λ p)
      --> ⊢ ‖mode 0 (M_K 1 + 1) (AP.S p.1) (AP.S p.2)‖ ≤ √(Λ p)
      · isimp [Real.sqrt_eq_rpow, Real.rpow_def_of_pos, Λ, Real.log_div]; simp [mode, ← Complex.exp_add, Complex.norm_exp, M_e, k0, M_one]
        --> ⊢ log (AP.S p.2) * 0.5 ≤ log (AP.S p.1) * 0.75 + (log (AP.S p.2) - log (AP.S p.1)) * 2⁻¹
        linarith [Real.log_nonneg (one_le_S p.1)]
      --> ⊢ √(Λ p) ≤ (1 + Λ p) / 2
      · linarith [Real.sq_sqrt (Λ_pos p).le, sq_nonneg (√(Λ p) - 1)]).1
    --> d : -((M_be 0 0 + M_be 1 (M_K 1 + 1) + M_be 0 0 * M_be 1 (M_K 1 + 1)) * (1 + 1)) ≤ (hat π 0 (M_K 1 + 1) - hat (triv ν) 0 (M_K 1 + 1) - lin (dl ν π) 0 (M_K 1 + 1)).re
    have e := mid h hν hω f (ke h hν hω) κ0 hU
    --> e : ∑ i ∈ range M_n, ∑ j ∈ range M_np, M_W i j * Bx.phi (lap (triv ν) (M_t i) (M_tp j)) (lap π (M_t i) (M_tp j)) ≤ (FS ω) (hat (triv ν) * (hat π - hat (triv ν)) ^ 2) + 126 * M_etaQ + 4 * (M_eps * mm (triv ν)) + (1.16 + cκ (M_ka s)) * M_beta + 2 * M_jc / M_ka s * ((hat (triv ν) 0 (M_K 1 + 1)).re - (hat π 0 (M_K 1 + 1)).re)
    have := nonneg_of_mul_nonneg_left ((abs_nonneg _).trans (ke h hν hω f.2 f.2 (triv ν))) (by cont)
    --> this : 0 ≤ M_eps
    dsimp only [FS, LinearMap.coe_mk, AddHom.coe_mk, Pi.mul_apply, Pi.sub_apply, Pi.pow_apply, cκ, M_bb, Complex.sub_re] at e p d
    --> p : … + 4 * M_jc / M_ka s * (M_be 0 0 + M_be 1 (M_K 1 + 1) + M_be 0 0 * M_be 1 (M_K 1 + 1)) + 4 * M_eps * M_m0 ≤ …
    --> d : … ≤ (hat π 0 (M_K 1 + 1)).re - (hat (triv ν) 0 (M_K 1 + 1)).re - (lin (dl ν π) 0 (M_K 1 + 1)).re
    --> e : … ≤ ∑ k ∈ range (M_K 0), ∑ l ∈ range (M_K 1), (Om ω k l * (hat (triv ν) k l * (hat π k l - hat (triv ν) k l) ^ 2 * (cx (M_f 0 k 0) (M_f 0 k 1) * cx (M_f 1 l 0) (M_f 1 l 1)))).re + 126 * M_etaQ + 4 * (M_eps * mm (triv ν)) + (1.16 + 2 * (log (M_ka s) - 1 + 1 / M_ka s)) * M_beta + …
    linear_combination p + c + e + 2 * M_jc / M_ka s * d + 4 * M_eps * mm_le h hν mart_triv
  --> c2 : 1 < 2
  --> p : M_errU + 4 * M_eps * M_m0 ≤ ∑ x ∈ range (M_K 0), ∑ x_1 ∈ range (M_K 1), (Om ω x x_1 * ((hat π x x_1 * hat π x x_1 - hat (triv ν) x x_1 * hat (triv ν) x x_1) * (cx (M_U x x_1 0) (M_U x x_1 1) - (hat π x x_1 - hat (triv ν) x x_1)) * (cx (M_f 0 x 0) (M_f 0 x 1) * cx (M_f 1 x_1 0) (M_f 1 x_1 1)))).re + … + M_rr s
  --> c : ∀ {g : ℕ → ℕ → ℝ}, (∀ i < M_n, ∀ j < M_np, poly (fun n => …) (dl ν π i j) ≤ g i j) → (∑ x ∈ range M_n, ∑ x_1 ∈ range M_np, poly (M_sq s x x_1) (dl ν π x x_1) + ∑ x ∈ range M_n, ∑ x_1 ∈ range M_np, if s < M_nK then M_q s x x_1 * (dl ν π x x_1 - M_z s x x_1) ^ 2 else 0) ≤ …
  · have c := c fun i hi j hj ↦ sp1_le (by cont) (z i hi j hj).1 (B hi hj).1 ((B hi hj).2.trans ((facts_M_Num h).2.2.1 i hi j hj)) (gg_le h hν hω f hi hj)
    --> c : … ≤ ∑ i ∈ range M_n, ∑ i_1 ∈ range M_np, M_W i i_1 * ((dl ν π i i_1 - M_dup i i_1) * (gg ω π i i_1 - gg ω (triv ν) i i_1))
    have e := up' h hν hω f
    --> e : (FS ω) ((hat π * hat π - hat (triv ν) * hat (triv ν)) * ((fun k l => cx (M_U k l 0) (M_U k l 1)) - (hat π - hat (triv ν)))) + ∑ i ∈ range M_n, ∑ j ∈ range M_np, M_W i j * ((dl ν π i j - M_dup i j) * (gg ω π i j - gg ω (triv ν) i j)) ≤ M_errU + 4 * M_eps * M_m0
    dsimp only [FS, LinearMap.coe_mk, AddHom.coe_mk, Pi.mul_apply, Pi.sub_apply] at e
    --> e : ∑ k ∈ range (M_K 0), ∑ l ∈ range (M_K 1), (Om ω k l * ((hat π k l * hat π k l - hat (triv ν) k l * hat (triv ν) k l) * (cx (M_U k l 0) (M_U k l 1) - (hat π k l - hat (triv ν) k l)) * (cx (M_f 0 k 0) (M_f 0 k 1) * cx (M_f 1 l 0) (M_f 1 l 1)))).re + … ≤ M_errU + 4 * M_eps * M_m0
    linear_combination p + c + e

theorem main (hU : 0 < U ω π) (hi : info π ≤ 0.1415) : Low (dl ν π) := by
  obtain ⟨a, b⟩ := abs_le.1 ((Complex.abs_re_le_norm _).trans (D_disc h hν f.2 (facts_M_Fit h).1.1 (facts_M_Fit h).1.2))
  --> a : -M_rD 0 30 ≤ (hat π 0 30 - hat (triv ν) 0 30 - lin (dl ν π) 0 30).re
  --> b : (hat π 0 30 - hat (triv ν) 0 30 - lin (dl ν π) 0 30).re ≤ M_rD 0 30
  obtain ⟨c, d⟩ := (facts_M_Num h).1
  --> c : M_cut 0 + M_rD 0 30 < 0;  d : 0.1415 + M_rD 0 30 < M_cut M_nS
  simp [hat_zero h, info_eq f.2] at a b hi
  --> a : (lin (dl ν π) 0 30).re ≤ mm π - mm (triv ν) + M_rD 0 30
  --> b : mm π ≤ M_rD 0 30 + (lin (dl ν π) 0 30).re + mm (triv ν);  hi : mm (triv ν) ≤ 0.1415 + mm π
  by_contra k
  --> k : ¬Low (dl ν π)  ⊢ False
  suffices ∀ s ≤ M_nS, M_cut s ≤ -(lin (dl ν π) 0 30).re by linarith [this _ le_rfl]
  intro s hs
  --> s : ℕ;  hs : s ≤ M_nS
  induction s with
  --> hs : 0 ≤ M_nS  ⊢ M_cut 0 ≤ -(lin (dl ν π) 0 30).re
  | zero => linarith [mm_le_triv f.2]
  | succ s i =>
    --> i : s ≤ M_nS → M_cut s ≤ -(lin (dl ν π) 0 30).re;  hs : s + 1 ≤ M_nS
    --> ⊢ M_cut (s + 1) ≤ -(lin (dl ν π) 0 30).re
    refine le_of_not_ge fun j ↦ ?_
    --> j : -(lin (dl ν π) 0 30).re ≤ M_cut (s + 1)  ⊢ False
    have := slab h hν hω f hU hs (i (by omega)) j
    --> this : (∑ i ∈ range M_n, ∑ j ∈ range M_np, if s < M_nK then M_q s i j * (dl ν π i j - M_z s i j) ^ 2 else 0) ≤ M_rr s
    by_cases e : s < M_nK <;> norm_num [e, M_rr] at this
    --> e : s < M_nK
    --> this : ∑ x ∈ range M_n, ∑ x_1 ∈ range M_np, M_q s x x_1 * (dl ν π x x_1 - M_z s x x_1) ^ 2 ≤ M_r s
    exact k ⟨s, e, this⟩

end AP.Mx
end
end

section -- M.Goal
namespace AP.Mx

theorem goalB_of (h : Facts) (endo : ∀ {ω ν}, NearActs ω → Good ν → Fixed ω ν → Endogenous ω ν)
    (K : ∀ {ω ν π}, NearActs ω → Good ν → Fixed ω ν → Mart ν π → Fixed₂ ω π → Low (dl ν π) → U ω π ≤ 0) : GoalB Good :=
  fun _ _ a b c ↦ ⟨endo a b c, fun _ d e f ↦ Fx.main h a b c d e <| le_of_not_ge fun i ↦
    f.not_ge (K a b c d e (main h b a ⟨c, d, e, Gx.m₁_le h a b⟩ f i))⟩

theorem goalB (h : Facts) : GoalB Good := goalB_of h (Kx.endo h) (Kx.main h)

end AP.Mx
end

section -- N.Hub2
open MeasureTheory Finset Numerics

noncomputable section

namespace AP.Nx

/-- Sharper than what follows from `GoalD2.sq` and `GoalV.V3`, which T doesn't use. -/
structure GoalV2 (t : ℝ) (v : Act → ℝ) (Δ γ : Conf → ℝ) (N r R : Vec) (b : ℕ → ℝ) : Prop where
  V3 : |ipv t 1 R (N + r) - b 0| ≤ b 1
  low : ∀ F : Vec, (∀ j, BM (F j)) → (∀ j, 1 < j → F j = 0) → (Ev t v fun τ ↦ (γ τ - Δ τ ^ 2 / 2) * II t F τ) ^ 2 ≤ b 2 * Ev t v (II t F · ^ 2)

end AP.Nx
end
end

section -- P.Family
/-! The families of P/Fam.py. -/

open MeasureTheory Finset Numerics

noncomputable section
set_option maxHeartbeats 400000

namespace AP.Px
open Ex Nx Qx Hx Sx

variable {w k i j p q g R : ℕ} {ξ : ℝ}

def fam (w k i : ℕ) : Vec := ∑ p ∈ range (P_n w k), P_e w k p i • atom k (P_m w k p) (dg 1 (P_gam w k p))

theorem cached : P_m = P_m0 ∧ P_e = P_e0 ∧ P_co = P_co0 := by simp +contextual [funext_iff, P_m, P_e, P_co, P_m_, P_e_, P_co_]

theorem Rt_eq : R_t i = N_t i := by grind [R_t, N_t]
theorem maj_gam (l : 4 ≤ g) : Maj (g / 4) (P_gam w k p q) (P_maj w k p q g) := by
  have : 1 ≤ (g / 4 : ℝ) := by rify at l; /-> l : 4 ≤ ↑g -/ linarith
  unfold P_gam P_maj; /-> ⊢ Maj (↑g / 4) (fun x => (∑ d ∈ range (P_D + 1), P_co w k p q d * x ^ d) * Real.exp ((2 * ↑w - 1) * (N_H / 4) * x)) ((∑ d ∈ range (P_D + 1), |P_co w k p q d| * (↑g / 4) ^ d) * Real.exp (|(2 * ↑w - 1) * (N_H / 4)| * (↑g / 4))) -/ maj

def KK (k p q : ℕ) : Vec := kp k (sprod (lw k p) (lw k q)) Sx.CC
def mass2 (k p q : ℕ) : ℝ := Bi 0 k p q 0 P_eta
def co2 (k p q R d : ℕ) : ℝ := Bi 0 k p q R (P_wc d)
def gam2 (k p q R : ℕ) (ξ : ℝ) : ℝ := P_rt 0 1 * √(N_H / 2) * ev (P_D + P_D + 1) (co2 k p q R) (-ξ) * (N_H / 4 * ξ).exp

variable (h : Facts) (hk : k < 61)
include h hk

theorem Nr_rep (l : j ≤ k) : Nr (rep k) i j = fam 0 k i j := by
  ext x; ipush [Nr, sd_rep h hk, fam, Finset.sum_apply, cached]; refine sum_congr rfl fun p _ ↦ ?_
  --> x : Pt;  p : ℕ;  x✝ : p ∈ range (P_n 0 k)
  --> ⊢ (∑ x_1 ∈ range (P_J 1 k), P_f k p x_1 * sd (scube (lw k p) k) fun x_2 => Real.exp (-(N_t i * (clip (N_sg k x_1)).val)) * ∏ x_3 ∈ range j, if (x x_3).val < (x_2 x_3).val then 1 else 0) = (P_e0 0 k p i • atom k (P_m0 0 k p) (dg 1 (P_gam 0 k p))) j x
  have a := @atom_law (P_X 0 k p 0) (P_c k p)
  --> a : Atom (law (P_X 0 k p 0) (P_c k p)) Act.val (P_X 0 k p 0) fun q => vv (P_c k p q) q
  have e (s : Act) : ∮ a ~ lw k p, (if s.val < a.val then 1 else 0) = dg 1 (P_gam 0 k p) s := by
    rw [lw, law_gt, dg_eq]; congr; ext q ξ
    --> q : ℕ;  ξ : ℝ  ⊢ vv (P_c k p q) q ξ = P_gam 0 k p q ξ / √(1 * (N_H / 2 * sx q ξ))
    isimp [Real.sqrt_mul, sx, ← Real.exp_half]; simp [vv, ev, P_gam, cached, P_co0, sum_range_succ, sum_mul, sum_div]; congr! 1 with d l
    --> d : ℕ;  l : d ∈ range P_D
    --> ⊢ P_c k p q d * P_dp d ξ * Real.exp (-N_H / 2 * (↑q + 1 + ξ)) = (if d < P_D then P_c k p q d * Real.exp (-N_H / 4) * (√N_H / √2) else 0) / ↑d.factorial * ξ ^ d * Real.exp (-(N_H / 4 * ξ)) / (√N_H / √2 * Real.exp ((N_H * (↑q + 2⁻¹) + N_H / 2 * ξ) / 2))
    rw [if_pos (mem_range.1 l), P_dp]; field_simp; simp only [mul_assoc, ← Real.exp_add]; /-> ⊢ P_c k p q d * (ξ ^ d * Real.exp (-(N_H * (↑q + 1 + ξ) / 2) + N_H * (2 * ↑q + 1 + ξ) / 2 ^ 2)) = P_c k p q d * (ξ ^ d * Real.exp (-(N_H / 4) + -(N_H * ξ / 4))) -/ ring_nf
  obtain ⟨n, r⟩ := exists_add_of_le l
  --> n : ℕ;  r : k = j + n
  have := @sd_scube (lw k p) (j + n) (fun a s ↦ if a ∈ range j then if (x a).val < s.val then 1 else 0 else 1) (by cont)
  --> this : (sd (scube (lw k p) (j + n)) fun x_1 => ∏ a ∈ range (j + n), if a ∈ range j then if (x a).val < (x_1 a).val then 1 else 0 else 1) = ∏ a ∈ range (j + n), sd (lw k p) fun s => if a ∈ range j then if (x a).val < s.val then 1 else 0 else 1
  simp +contextual only [prod_range_add, if_true, e] at this; simp [← r] at this
  --> this : (sd (scube (lw k p) k) fun x_1 => ∏ x_2 ∈ range j, if (x x_2).val < (x_1 x_2).val then 1 else 0) = (∏ x_1 ∈ range j, dg 1 (P_gam 0 k p) (x x_1)) * (sd (lw k p) fun s => 1) ^ n
  simp +contextual only [sd_const_mul, this, clip_sg h hk]; simp [lw, a.1, P_e0, P_m0, atom, tens, sum_mul]; congr! 1 with b l
  --> b : ℕ;  l : b ∈ range (P_J 1 k)
  --> ⊢ P_f k p b * (Real.exp (-(N_t i * N_sg k b)) * ((∏ x_1 ∈ range j, dg 1 (P_gam 0 k p) (x x_1)) * P_X 0 k p 0 ^ n)) = P_f k p b * P_ex 0 k i b * (P_X 0 k p 0 ^ (k - j) * ∏ x_1 ∈ range j, dg 1 (P_gam 0 k p) (x x_1))
  simp [P_ex, mem_range.1 l, Rt_eq, show k - j = n by omega]; /-> ⊢ … = P_f k p b * Real.exp (-(N_t i * N_sg k b)) * (P_X 0 k p 0 ^ n * …) -/ ring

theorem KK_eq (hp : p < P_NA k) (hq : q < P_NA k) : KK k p q = atom k (P_rt 0 1 * mass2 k p q) (dg 1 (gam2 k p q)) := by
  have H {R ξ} (l : ξ ∈ Iv) (b a) := ((atom2 b a).hinge_ev (R := R) l).trans (c := ev (P_D + P_D + 1) (P_h2 b a (15 - R)) ξ) (by norm_num [ev, hco, hI, P_h2, P_I2, P_de])
  --> H : ∀ {R : ℕ} {ξ : ℝ}, ξ ∈ Iv → ∀ (b a : ℕ), (sd (sprod (bl b) (bl a)) fun x => min (sx (15 - R) ξ) (x.1.val * x.2.val)) = ev (P_D + P_D + 1) (P_h2 b a (15 - R)) ξ
  rw [KK, kp]; congr 1
  --> ⊢ (sd (sprod (lw k p) (lw k q)) fun z => min Sx.CC (z.1.val * z.2.val)) = P_rt 0 1 * mass2 k p q
  · have := expand2 (R := 0) h hk hp hq kr0 le_rfl (by simp)
    --> this : VV (Op (lw k p) (Op (lw k q) K0)) 0 1 = Bi 0 k p q 0 fun R a b => VV (Op (bl b) (Op (bl a) K0)) R 1
    rw [VV0 (by simp), div_eq_iff (by cont), mul_comm] at this; convert this using 2; rw [Sx.CC, sx]; /-> this : (sd (sprod (lw k p) (lw k q)) fun x => min (sx (15 - 0) 1) (x.1.val * x.2.val)) = P_rt 0 1 * …  ⊢ (fun z => min (Real.exp (N_H * 16)) (z.1.val * z.2.val)) = fun x => min (Real.exp (N_H * (↑(15 - 0) + 1 / 2) + N_H / 2 * 1)) (x.1.val * x.2.val) -/ ring_nf
    --> this : (sd (sprod (lw k p) (lw k q)) fun x => min (sx (15 - 0) 1) (x.1.val * x.2.val)) = P_rt 0 1 * …
    --> ⊢ mass2 k p q = Bi 0 k p q 0 fun R a b => VV (Op (bl b) (Op (bl a) K0)) R 1
    exact Bi_congr (by simp) fun R r a b ↦ by rw [VV0 r, H one_mem]; /-> R : ℕ;  r : R < 16;  a b : ℕ  ⊢ P_eta R a b = ev (P_D + P_D + 1) (P_h2 b a (15 - R)) 1 / P_rt R 1 -/ rfl
  --> ⊢ (fun s => sd (sprod (lw k p) (lw k q)) fun z => if s.val * (z.1.val * z.2.val) < Sx.CC then z.1.val * z.2.val else 0) = dg 1 (gam2 k p q)
  ext s; rw [dg, pw]; have e := sx_pan s; have l := xi_mem' s; generalize pan s = R, xi s = ξ at *
  --> s : Act;  R : ℕ;  ξ : ℝ;  e : sx R ξ = s.val;  l : ξ ∈ Set.Ico (-1) 1
  --> ⊢ (sd (sprod (lw k p) (lw k q)) …) = (if R < 16 then gam2 k p q R ξ else 0) / √(1 * (N_H / 2 * s.val))
  split_ifs with r; swap
  --> r : ¬R < 16  ⊢ … = 0 / √(1 * (N_H / 2 * s.val))
  · have : Sx.CC ≤ s.val := e ▸ Real.exp_le_exp.2 (by rify at r; /-> r : ¬↑R < 16  ⊢ N_H * 16 ≤ N_H * (↑R + 1 / 2) + N_H / 2 * ξ -/ nlinarith [N_H_pos, l.1])
    simp [sd, fun a b : Act ↦ (this.trans (le_mul_of_one_le_right (b := a.val * b.val) (by cont) (by cont))).not_gt]
  --> r : R < 16  ⊢ … = gam2 k p q R ξ / √(1 * (N_H / 2 * s.val))
  have c (x) : s.val * x < Sx.CC ↔ x < sx (15 - R) (-ξ) := by
    rw [← lt_div_iff₀' s.val_pos, ← e, sx, sx, Sx.CC, ← Real.exp_sub, Nat.cast_sub (by omega)]; push_cast; /-> ⊢ x < Real.exp (N_H * 16 - (N_H * (↑R + 1 / 2) + N_H / 2 * ξ)) ↔ x < Real.exp (N_H * (15 - ↑R + 1 / 2) + N_H / 2 * -ξ) -/ ring_nf
  replace l : -ξ ∈ Set.Ioc (-1) 1 := by simpa [and_comm, neg_le] using l
  have := expand2 h hk hp hq kr1 l.2 r
  --> this : VV (Op (lw k p) (Op (lw k q) K1)) R (-ξ) = Bi 0 k p q R fun R a b => VV (Op (bl b) (Op (bl a) K1)) R (-ξ)
  rw [VV1 r, div_eq_iff (by cont), Bi_congr (T' := fun R a b ↦ ev (P_D + P_D + 1) (P_wc · R a b) (-ξ) * (N_H / 4 * ξ).exp) r fun R r a b ↦ ?_] at this
  --> this : (sd (sprod (lw k p) (lw k q)) fun x => if x.1.val * x.2.val < sx (15 - R) (-ξ) then x.1.val * x.2.val else 0) = (Bi 0 k p q R fun R a b => ev (P_D + P_D + 1) (fun x => P_wc x R a b) (-ξ) * Real.exp (N_H / 4 * ξ)) * P_rt R (-ξ)
  · simp only [c, this]; isimp [gam2, co2, Bi, ev, Ln_mul, Ln_sum, ← e, Real.sqrt_mul, sx, ← Real.exp_half, P_rt, one_mul]
    field_simp; simp only [mul_assoc, ← Real.exp_add]; /-> ⊢ (∑ x ∈ range (P_D + P_D + 1), (Ln 0 k q R fun x1 x2 => Ln 0 k p x1 fun x1 x2_1 => P_wc x x1 x2_1 x2) * P_dp x (-ξ)) * Real.exp (N_H * (31 - 2 * ↑R + -ξ) / 4 + N_H * (2 * ↑R + 1 + ξ) / 2 ^ 2) = (∑ x ∈ range (P_D + P_D + 1), (Ln 0 k q R fun x1 x2 => Ln 0 k p x1 fun x1 x2_1 => P_wc x x1 x2_1 x2) * P_dp x (-ξ)) * Real.exp (N_H * (31 - 2 * ↑0 + 1) / 4) -/ ring_nf
  --> e : sx R✝ ξ = s.val;  r✝ : R✝ < 16;  c : ∀ (x : ℝ), s.val * x < Sx.CC ↔ x < sx (15 - R✝) (-ξ)
  --> this : (sd (sprod (lw k p) (lw k q)) fun x => if x.1.val * x.2.val < sx (15 - R✝) (-ξ) then x.1.val * x.2.val else 0) = (Bi 0 k p q R✝ …) * P_rt R✝ (-ξ)
  --> a b : ℕ
  --> ⊢ VV (Op (bl b) (Op (bl a) K1)) R (-ξ) = ev (P_D + P_D + 1) (fun x => P_wc x R a b) (-ξ) * Real.exp (N_H / 4 * ξ)
  rw [VV1 r, (atom2 b a).cut (by omega) l, H ⟨l.1.le, l.2⟩, ← ev_pad (N := P_D + P_D + 1) (n := P_D + P_D) _ le_self_add]
  --> ⊢ (ev (P_D + P_D + 1) (P_h2 b a (15 - R)) (-ξ) - sx (15 - R) (-ξ) * (ev (P_D + P_D + 1) (fun d => if d < P_D + P_D then P_c2 b a (15 - R) d else 0) (-ξ) / sx (15 - R) (-ξ) ^ 1)) / P_rt R (-ξ) = …
  simp only [ev, P_wc, div_mul_eq_mul_div, ← sum_div, sub_mul, sum_sub_distrib, P_rt, Real.exp_add, mul_neg, Real.exp_neg, mul_zero, Real.exp_zero]; field_simp

end AP.Px
end
end

section -- P.Form
/-! Finite quadratic forms. -/

open Finset Numerics

noncomputable section
set_option maxHeartbeats 400000

namespace AP.Px

variable {I J : Finset ℕ} {K L K' L' : ℕ → ℕ → ℝ} {F : ℕ → ℕ → ℕ → ℝ} {a f : ℕ → ℝ} {c : ℝ} {n m : ℕ}

def QF (I : Finset ℕ) (K : ℕ → ℕ → ℝ) (a : ℕ → ℝ) : ℝ := ∑ x ∈ I, ∑ y ∈ I, a x * K x y * a y

theorem QF_add : QF I (fun x y ↦ K x y + L x y) a = QF I K a + QF I L a := by simp only [QF, mul_add, add_mul, sum_add_distrib]
theorem QF_sub : QF I (fun x y ↦ K x y - L x y) a = QF I K a - QF I L a := by simp only [QF, mul_sub, sub_mul, sum_sub_distrib]
theorem QF_mul : QF I (c * K · ·) a = c * QF I K a := by simp only [QF, mul_sum, mul_assoc, mul_left_comm c]
theorem QF_sum : QF I (∑ j ∈ J, F j · ·) a = ∑ j ∈ J, QF I (F j) a := by simp only [QF, mul_sum, sum_mul, sum_comm (t := J)]
theorem QF_sq : QF I (f · * f ·) a = (∑ x ∈ I, a x * f x) ^ 2 := by rw [QF, sq, sum_mul_sum]; congr! 2; /-> x✝¹ : ℕ;  a✝¹ : x✝¹ ∈ I;  x✝ : ℕ;  a✝ : x✝ ∈ I  ⊢ a x✝¹ * (f x✝¹ * f x✝) * a x✝ = a x✝¹ * f x✝¹ * (a x✝ * f x✝) -/ ring
theorem QF_int {F : ℝ → ℕ → ℕ → ℝ} (h : ∀ x y, Continuous (F · x y)) : QF I (∫ ξ in -1..1, F ξ · ·) a = ∫ ξ in -1..1, QF I (F ξ) a := by
  simp (disch := cont) [QF, intervalIntegral.integral_finsetSum]

/-- Schur multipliers. -/
def Mu (I : Finset ℕ) (K : ℕ → ℕ → ℝ) : Prop := ∀ L L', QF I L ≤ QF I L' → ∀ a, QF I (fun x y ↦ K x y * L x y) a ≤ QF I (fun x y ↦ K x y * L' x y) a

theorem mu_sq (f : ℕ → ℝ) : Mu I (f · * f ·) := fun _ _ h a ↦ by have := h fun x ↦ a x * f x; unfold QF at *; convert this using 3 <;> ring
theorem Mu.add (h : Mu I K) (k : Mu I L) : Mu I fun x y ↦ K x y + L x y := fun _ _ e a ↦ by simpa only [add_mul, QF_add] using add_le_add (h _ _ e a) (k _ _ e a)
theorem Mu.mul (h : Mu I K) (k : Mu I L) : Mu I fun x y ↦ K x y * L x y := fun _ _ e ↦ by simpa only [mul_assoc] using h _ _ (k _ _ e)
theorem mu_sum (h : ∀ j, Mu I (F j)) : Mu I (∑ j ∈ J, F j · ·) := fun _ _ e a ↦ by simpa only [sum_mul, QF_sum] using sum_le_sum fun j _ ↦ h j _ _ e a
theorem mu_const (h : 0 ≤ c := by cont) : Mu I fun _ _ ↦ c := fun _ _ e a ↦ by grw [QF_mul, QF_mul, e a]
theorem mu_diag (h : ∀ x, 0 ≤ f x := by cont) : Mu I fun x y ↦ if x = y then f x else 0 := fun _ _ e a ↦ sum_le_sum fun x l ↦ by
  --> ⊢ ∑ y ∈ I, a x * (fun x y => (fun x y => if x = y then f x else 0) x y * x✝¹ x y) x y * a y ≤ ∑ y ∈ I, a x * (fun x y => (fun x y => if x = y then f x else 0) x y * x✝ x y) x y * a y
  have := e (if x = · then a x else 0); simp [QF, l] at this ⊢; /-> this : a x * x✝¹ x x * a x ≤ a x * x✝ x x * a x  ⊢ a x * (f x * x✝¹ x x) * a x ≤ a x * (f x * x✝ x x) * a x -/ linear_combination mul_le_mul_of_nonneg_left this (h x)
theorem mu_int (g : ℕ → ℝ → ℝ) (h : ∀ x, Continuous (g x) := by cont) : Mu I (∫ ξ in -1..1, g · ξ * g · ξ) := fun _ _ e a ↦ by
  --> ⊢ QF I (fun x y => (fun x1 x2 => ∫ (ξ : ℝ) in -1..1, g x1 ξ * g x2 ξ) x y * x✝¹ x y) a ≤ QF I (fun x y => (fun x1 x2 => ∫ (ξ : ℝ) in -1..1, g x1 ξ * g x2 ξ) x y * x✝ x y) a
  isimp [← intervalIntegral.integral_mul_const, QF_int]; /-> ⊢ ∫ (ξ : ℝ) in -1..1, QF I (fun x1 x2 => g x1 ξ * g x2 ξ * x✝¹ x1 x2) a ≤ ∫ (ξ : ℝ) in -1..1, QF I (fun x1 x2 => g x1 ξ * g x2 ξ * x✝ x1 x2) a -/ exact intervalIntegral.integral_mono (by simp) (by cont) (by cont) fun _ ↦ mu_sq _ _ _ e a

theorem schur (h : Mu I K ∧ Mu I K' ∧ QF I K ≤ QF I K') (m : Mu I L') (e : QF I L ≤ QF I L') (k : ℕ) :
    Mu I (fun x y ↦ L' x y * K' x y ^ k) ∧ QF I (fun x y ↦ L x y * K x y ^ k) ≤ QF I fun x y ↦ L' x y * K' x y ^ k := by
  induction k with
  --> ⊢ (Mu I fun x y => L' x y * K' x y ^ 0) ∧ (QF I fun x y => L x y * K x y ^ 0) ≤ QF I fun x y => L' x y * K' x y ^ 0
  | zero => simpa [m]
  | succ k i =>
    --> i : (Mu I fun x y => L' x y * K' x y ^ k) ∧ (QF I fun x y => L x y * K x y ^ k) ≤ QF I fun x y => L' x y * K' x y ^ k
    --> ⊢ (Mu I fun x y => L' x y * K' x y ^ (k + 1)) ∧ (QF I fun x y => L x y * K x y ^ (k + 1)) ≤ QF I fun x y => L' x y * K' x y ^ (k + 1)
    simp only [pow_succ, ← mul_assoc]
    --> ⊢ (Mu I fun x y => L' x y * K' x y ^ k * K' x y) ∧ (QF I fun x y => L x y * K x y ^ k * K x y) ≤ QF I fun x y => L' x y * K' x y ^ k * K' x y
    exact ⟨i.1.mul h.2.1, fun a ↦ (i.1 _ _ h.2.2 a).trans' (by simpa only [mul_comm (K ..)] using h.1 _ _ i.2 a)⟩

theorem minkowski : √(∑ j ∈ range n, (∑ x ∈ I, K x j) ^ 2) ≤ ∑ x ∈ I, √(∑ j ∈ range n, K x j ^ 2) := by
  simpa [EuclideanSpace.norm_eq, sum_range] using norm_sum_le I fun x ↦ WithLp.toLp 2 fun j : Fin n ↦ K x j

theorem perturb (w d : ℕ → ℝ) (e : ∀ x ∈ I, √(∑ j ∈ range n, (K x j - L x j) ^ 2) ≤ d x) (p : 0 < c ∧ (∀ x, 0 < w x) ∧ ∀ x, 0 ≤ d x) :
    ∑ j ∈ range n, (∑ x ∈ I, a x * K x j) ^ 2 ≤ QF I (fun x y ↦ (1 + c) * (∑ j ∈ range n, L x j * L y j + if x = y then (∑ x ∈ I, w x * d x) / c * d x / w x else 0)) a := by
  obtain ⟨_, _, _⟩ := p
  --> left✝¹ : 0 < c;  left✝ : ∀ (x : ℕ), 0 < w x;  right✝ : ∀ (x : ℕ), 0 ≤ d x
  have m := @minkowski I (fun x j ↦ a x * (K x j - L x j)) n
  --> m : √(∑ j ∈ range n, (∑ x ∈ I, a x * (K x j - L x j)) ^ 2) ≤ ∑ x ∈ I, √(∑ j ∈ range n, (a x * (K x j - L x j)) ^ 2)
  isimp [mul_pow, ← mul_sum, Real.sqrt_mul] at m; grw [e _ ‹_›, Real.sqrt_le_left (by cont),
    sum_sq_le_sum_mul_sum_of_sq_le_mul (f := fun x ↦ w x * d x) (g := fun x ↦ a x ^ 2 * d x / w x) (r := fun x ↦ √(a x ^ 2) * d x) I (by cont) (by cont)
      fun _ _ ↦ by field_simp; rw [Real.sq_sqrt (by cont)]] at m
  --> m : ∑ j ∈ range n, (∑ x ∈ I, a x * (K x j - L x j)) ^ 2 ≤ (∑ i ∈ I, w i * d i) * ∑ i ∈ I, a i ^ 2 * d i / w i
  have (u v : ℝ) : u ^ 2 ≤ (1 + c) * (v ^ 2 + (u - v) ^ 2 / c) := by field_simp; /-> ⊢ u ^ 2 * c ≤ (1 + c) * (c * v ^ 2 + (u - v) ^ 2) -/ linear_combination sq_nonneg (u - v - c * v)
  refine (sum_le_sum fun j _ ↦ this _ (∑ x ∈ I, a x * L x j)).trans ?_
  --> ⊢ ∑ i ∈ range n, (1 + c) * ((∑ x ∈ I, a x * L x i) ^ 2 + (∑ x ∈ I, a x * K x i - ∑ x ∈ I, a x * L x i) ^ 2 / c) ≤ …
  simp only [QF_mul, QF_add, QF_sum, QF_sq, ← mul_sum, sum_add_distrib, ← sum_div, ← sum_sub_distrib, ← mul_sub]
  --> ⊢ (1 + c) * (∑ x ∈ range n, (∑ x_1 ∈ I, a x_1 * L x_1 x) ^ 2 + (∑ i ∈ range n, (∑ x ∈ I, a x * (K x i - L x i)) ^ 2) / c) ≤ (1 + c) * (∑ x ∈ range n, (∑ x_1 ∈ I, a x_1 * L x_1 x) ^ 2 + QF I (fun x y => …) a)
  grw [m, mul_sum, sum_div, QF]; gcongr _ * (_ + ∑ x ∈ _, ?_) with x l; simp [l]; /-> x : ℕ;  l : x ∈ I  ⊢ (∑ i ∈ I, w i * d i) * (a x ^ 2 * d x / w x) / c ≤ a x * ((∑ i ∈ I, w i * d i) / c * d x / w x) * a x -/ linear_combination

theorem sum_lower (h : ∀ x < n, ∀ y < x, K y x = K x y) : ∑ x ∈ range n, ∑ y ∈ range n, K x y = ∑ x ∈ range n, K x x + 2 * ∑ x ∈ range n, ∑ y ∈ range x, K x y := by
  induction n with
  --> h : ∀ x < 0, ∀ y < x, K y x = K x y
  --> ⊢ ∑ x ∈ range 0, ∑ y ∈ range 0, K x y = ∑ x ∈ range 0, K x x + 2 * ∑ x ∈ range 0, ∑ y ∈ range x, K x y
  | zero => simp
  --> e : (∀ x < n, ∀ y < x, K y x = K x y) → ∑ x ∈ range n, ∑ y ∈ range n, K x y = ∑ x ∈ range n, K x x + 2 * ∑ x ∈ range n, ∑ y ∈ range x, K x y
  --> h : ∀ x < n + 1, ∀ y < x, K y x = K x y
  --> ⊢ ∑ x ∈ range (n + 1), ∑ y ∈ range (n + 1), K x y = ∑ x ∈ range (n + 1), K x x + 2 * ∑ x ∈ range (n + 1), ∑ y ∈ range x, K x y
  | succ n e => simp only [sum_range_succ, sum_add_distrib, e fun x l ↦ h x (by omega), sum_congr rfl fun y l ↦ h n n.lt_succ_self y (mem_range.1 l)]; /-> ⊢ ∑ x ∈ range n, K x x + 2 * ∑ x ∈ range n, ∑ y ∈ range x, K x y + ∑ y ∈ range n, K n y + ((range n).sum (K n) + K n n) = ∑ x ∈ range n, K x x + K n n + 2 * (∑ x ∈ range n, ∑ y ∈ range x, K x y + ∑ y ∈ range n, K n y) -/ ring

theorem sum_blocks (f : ℕ → ℕ) : ∑ j ∈ range (n / 64 + 1), ((∑ i ∈ range 64, if j * 64 + i < n then f (j * 64 + i) else 144115188075855872 : ℕ) - 9223372036854775808 : ℝ) =
    ∑ y ∈ range n, (f y - 144115188075855872 : ℝ) := by
  rw [show range n = {y ∈ range ((n / 64 + 1) * 64) | y < n} by grind, sum_filter, sum_grid]; congr! 1
  --> a✝ : x✝ ∈ range (n / 64 + 1)
  --> ⊢ ↑(∑ i ∈ range 64, if x✝ * 64 + i < n then f (x✝ * 64 + i) else 144115188075855872) - 9223372036854775808 = ∑ j ∈ range 64, if x✝ * 64 + j < n then ↑(f (x✝ * 64 + j)) - 144115188075855872 else 0
  rw [show (9223372036854775808 : ℝ) = ∑ _ ∈ range 64, 144115188075855872 by norm_num]; push_cast [← sum_sub_distrib, ite_sub, sub_self]; /-> ⊢ (∑ x ∈ range 64, if x✝ * 64 + x < n then ↑(f (x✝ * 64 + x)) - 144115188075855872 else 0) = … -/ rfl

def wmul (w : ℕ) : ℕ := w % 4294967296 * (w / 4294967296)

theorem winograd (z : ℕ → ℕ → ℕ) (o : ℕ → ℕ) (x y) (l : 2 * n ≤ m) (h : ∀ x j, if j / 2 < n then z x j ≤ 2147483647 else z x j = o (j / 2)) :
    let c (x) := ∑ u ∈ range n, (z x (2 * u) * z x (2 * u + 1) + o u * (z x (2 * u) + z x (2 * u + 1)))
    (∑ u ∈ range n, wmul (z x (2 * u + 1) + z x (2 * u + (1 - 1)) * 4294967296 + (z y (2 * u + 0) + z y (2 * u + (1 - 0)) * 4294967296)) + ∑ u ∈ range n, 2 * o u ^ 2 : ℕ) -
      (c x + c y : ℕ) = ∑ j ∈ range m, (z x j - o (j / 2) : ℝ) * (z y j - o (j / 2)) := by
  dsimp only; rw [sum_upto l fun j _ _ ↦ by grind [h x j], mul_comm 2 n, sum_grid]
  --> ⊢ … - ↑(∑ u ∈ range n, (z x (2 * u) * z x (2 * u + 1) + o u * (z x (2 * u) + z x (2 * u + 1))) + ∑ u ∈ range n, (z y (2 * u) * z y (2 * u + 1) + o u * (z y (2 * u) + z y (2 * u + 1)))) = ∑ q ∈ range n, ∑ j ∈ range 2, (↑(z x (q * 2 + j)) - ↑(o ((q * 2 + j) / 2))) * (↑(z y (q * 2 + j)) - ↑(o ((q * 2 + j) / 2)))
  simp only [← sum_add_distrib, Nat.cast_sum, ← sum_sub_distrib]; congr! 1 with u r
  --> u : ℕ;  r : u ∈ range n
  --> ⊢ ↑(… + 2 * o u ^ 2) - ↑(z x (2 * u) * z x (2 * u + 1) + … + …) = ∑ j ∈ range 2, (↑(z x (u * 2 + j)) - ↑(o ((u * 2 + j) / 2))) * (↑(z y (u * 2 + j)) - ↑(o ((u * 2 + j) / 2)))
  have {a b c d} (_ : a ≤ 2147483647) (_ : c ≤ 2147483647) : wmul (a + b * 4294967296 + (c + d * 4294967296)) = (a + c) * (b + d) := by rw [wmul]; /-> ⊢ … % 4294967296 * ((a + b * 4294967296 + (c + d * 4294967296)) / 4294967296) = (a + c) * (b + d) -/ exact congrArg₂ _ (by omega) (by omega)
  rw [this (by grind [h x (2 * u + 1)]) (by grind [h y (2 * u)])]; simp [sum_range_succ, mul_comm u, Nat.mul_add_div]; /-> ⊢ (↑(z x (2 * u + 1)) + ↑(z y (2 * u))) * (↑(z x (2 * u)) + ↑(z y (2 * u + 1))) + 2 * ↑(o u) ^ 2 - (↑(z x (2 * u)) * ↑(z x (2 * u + 1)) + ↑(o u) * (↑(z x (2 * u)) + ↑(z x (2 * u + 1))) + (↑(z y (2 * u)) * ↑(z y (2 * u + 1)) + ↑(o u) * (↑(z y (2 * u)) + ↑(z y (2 * u + 1))))) = (↑(z x (2 * u)) - ↑(o u)) * (↑(z y (2 * u)) - ↑(o u)) + (↑(z x (2 * u + 1)) - ↑(o u)) * (↑(z y (2 * u + 1)) - ↑(o u)) -/ ring

end AP.Px
end
end

section -- P.Gram
/-! The Gram sum in fixed point. -/

open Finset Numerics

noncomputable section
set_option maxHeartbeats 800000

namespace AP.Px
open Qx

variable {k x : ℕ}

def TZ (k t v R a b : ℕ) : ℝ := if t = 0 then P_t0 v R a b else P_t1 v k (P_ix k a b)
def RW (k t x R : ℕ) (T : ℕ → ℕ → ℕ → ℝ) : ℝ := P_z (if t = 0 then 2 else P_sg k x) * Bi (2 * t) k (P_pp k x) (P_qq k x) R T
def yy (k t x j : ℕ) : ℝ := RW k t x ((j - 1) % P_nb (2 * t)) (TZ k t (if j = 0 then 0 else (j - 1) / P_nb (2 * t) + 1))
def Under (k t : ℕ) (K : ℕ → ℕ → ℝ) : Prop := ∀ I, Mu I K ∧ ∀ a, QF I K a ≤ ∑ j ∈ range (P_nc (2 * t)), (∑ x ∈ I, a x * yy k t x j) ^ 2

theorem cast_ad (a b) : P_ad a b = |(a - b : ℝ)| := by obtain l | l := le_total a b <;> simp [P_ad, l, abs_of_nonneg, abs_of_nonpos]

variable (h : Facts) (hk : k < 61)
include h hk

theorem row_lt (l : x < P_NX k) : P_pp k x < P_NA k ∧ P_qq k x < P_NA k := by
  have := (((facts_P_ZNum h).2.2.1 k hk).2.2.2.2.2.2 x l).2.1; have := ((facts_P_ZNum h).2.2.2.2.1 k hk).1; /-> this✝ : P_qq k x < P_qn k (P_pp k x);  this : P_N k + P_n1 k < P_NA k -/ grind [P_pp, P_qn]

theorem gram_spec (k2 : 2 ≤ k) {K L} (u : Under k 0 K) (v : Under k 1 L) :
    P_out k * ∑ j ∈ range (P_nj k), √(QF (Ico (P_st k j) (P_st k (j + 1))) (fun x y ↦ L x y * K x y ^ k) (P_ww k ·)) ≤ 1 := by
  obtain ⟨t0, ⟨ml, -⟩, e, -, -, ok, -⟩ := facts_P_ZNum h
  --> t0 : (∀ v < P_ne 0 + 1, ∀ R < 16, ∀ a < P_E, ∀ b < P_E, |P_t0 v R a b| ≤ 1) ∧ ∀ k < 61, ∀ v < 133, ∀ c < P_NP k, |P_t1 v k c| ≤ 1
  --> ml : ∀ k < 61, ∀ t < 2, 0 < P_ml (2 * t) k ∧ 2 * P_nw (2 * t) k ≤ P_nc (2 * t)
  --> ok : ∀ a < 4, ∀ b < 4, ∀ c < 4, P_ok (16 * a + 4 * b + c) = 1
  specialize e k hk; obtain ⟨⟨NA, NX⟩, D, J, ix, -, st, -⟩ := e
  --> NA : P_NA k ≤ 16384;  NX : P_NX k < 4000000;  D : P_D < 12;  J : P_J 0 k ≤ P_E
  --> ix : ∀ a < P_J 2 k, ∀ b < P_J 2 k, P_ix k a b < P_NP k
  --> st : ∀ j < P_nj k, P_st k j ≤ P_st k (j + 1) ∧ P_st k (j + 1) ≤ P_NX k ∧ 0 < P_sh k j ∧ ∀ x < P_st k (j + 1) - P_st k j, P_ww k (P_st k j + x) * P_sh k j ≤ 144115188075855872
  specialize ok (k / 16) (by omega) (k / 4 % 4) (by omega) (k % 4) (by omega)
  --> ok : P_ok (16 * (k / 16) + 4 * (k / 4 % 4) + k % 4) = 1
  rw [show 16 * _ + _ + _ = k by omega, P_ok, one_ne_zero.ite_eq_left_iff] at ok
  replace ok := (ok.resolve_left (by omega)).resolve_left (by omega); revert ok
  unfold P_gram; extract_lets -underBinder na nb ma mb F1 T1 T2 T Ts X1 X2 X Xs Y z word V cx oo o0 o1 nz dl W low th job root
  --> na nb ma mb : ℕ;  F1 : ℕ → ℕ → ℕ;  T1 : ℕ → ℕ → ℕ → ℕ → ℕ;  T2 T : ℕ → ℕ;  Ts : ℕ → ℕ → ℕ → ℕ
  --> X1 : ℕ → ℕ → ℕ → ℕ → ℕ;  X2 X : ℕ → ℕ;  Xs Y z : ℕ → ℕ → ℕ → ℕ;  word : ℕ → ℕ → ℕ → ℕ → ℕ;  V : ℕ → ℕ
  --> cx : ℕ → ℕ → ℕ;  oo : ℕ → ℕ;  o0 o1 : ℕ;  nz : ℕ → ℕ → ℕ;  dl : ℕ → ℕ → ℝ;  W : ℕ → ℕ
  --> low : ℕ → ℕ → ℕ → ℝ;  th : ℝ;  job : ℕ → ℕ → ℕ → ℝ;  root : ℕ → ℝ  ⊢ (long)
  have eX : Xs = stp false (lay X1 64 384) 64 384 := by krfl
  have eT : Ts = stp false (lay T1 64 384) 64 384 := by krfl
  have el (x lo sh) (l : lo + x < 4000000) : low (lo + x) lo sh = ∑ y ∈ range x, ((P_fin k (W (lo + y) * sh) ma mb (∑ u ∈ range na, wmul (word 0 (lo + x) u 1 + V ((lo + y) * (na + nb) + u)) + oo 0) (cx (lo + x) 0 + cx (lo + y) 0)
      (∑ u ∈ range nb, wmul (word 2 (lo + x) u 1 + V ((lo + y) * (na + nb) + na + u)) + oo 1) (cx (lo + x) 1 + cx (lo + y) 1) + (144115188075855872 - W (lo + y) * sh) : ℕ) - 144115188075855872 : ℝ) := by
    clear * - l; hide word V cx oo W
    unfold low; extract_lets -underBinder A dot c0 c1 term
    --> A : ℕ → ℕ;  dot : ℕ → ℕ → ℕ → ℕ;  c0 c1 : ℕ;  term : ℕ → ℕ
    --> ⊢ ∑ j ∈ range ((lo + x - lo) / 64 + 1), (↑(∑ i ∈ range 64, if j * 64 + i < lo + x - lo then term (lo + (j * 64 + i)) else 144115188075855872) - 9223372036854775808) = …
    have e (a o s) (l : a < 4294967296 ∧ o < 4294967296) : dot a o (P_nw s k) = ∑ u ∈ range (P_nw s k), wmul (A (a + u) + V (o + u)) := by
      simp only [dot, sum_range_one, Nat.mod_eq_of_lt l.1, Nat.mod_eq_of_lt l.2, P_nw, Nat.mul_div_right _ four_pos]; clear term dot; hide A
      let f (j i) := wmul (A (a + 4 * (j % 64) + i) + V (o + 4 * (j % 64) + i))
      exact S7_four (V := fun j ↦ f j 0 + f j 1 + f j 2 + f j 3) (min_le_right ..) fun j e ↦ by simp only [f, e, add_assoc, add_zero]
    rw [sum_blocks (term <| lo + ·), Nat.add_sub_cancel_left]; refine sum_congr rfl fun y r ↦ ?_
    --> y : ℕ;  r : y ∈ range x  ⊢ ↑(term (lo + y)) - 144115188075855872 = … - 144115188075855872
    have : na + nb ≤ 400 := by unfold na nb P_nw; /-> ⊢ 4 * min (P_nw0 0 k) 49 + 4 * min (P_nw0 2 k) 49 ≤ 400 -/ omega
    have := Nat.mul_le_mul_left (lo + y) this; rw [mem_range] at r; dsimp only [term]; rw [e _ _ 0 (by omega), e _ _ 2 (by omega)]
    --> r : y < x;  this : (lo + y) * (na + nb) ≤ (lo + y) * 400  ⊢ (long)
    congr! 8 with u l <;> simp +contextual [A]; /-> u : ℕ;  l : u ∈ range na  ⊢ na ≤ u → word 2 (lo + x) (u - na) 1 = word 0 (lo + x) u 1 -/ exact fun e ↦ absurd (mem_range.1 l) e.not_gt
  rw [← sum_grid fun j ↦ ∑ c ∈ range 7, root (j * 7 + c), ← sum_grid root]; dsimp only [root, job]; clear root job; hide low Xs Ts; clear X X2 T T2
  split_ifs with n; swap; exact fun e ↦ absurd e.2 e.1.not_gt
  --> n : ∑ x ∈ range (P_NX k), ∑ t ∈ range 2, (nz x t * P_ml (2 * t) k - 9223372036854775808) = 0
  --> ⊢ (long)
  refine fun e ↦ e.1.trans' (mul_le_mul_of_nonneg_left (sum_le_sum fun j l ↦ Real.sqrt_le_sqrt ?_) (by cont))
  --> j : ℕ;  l : j ∈ range (P_nj k)  ⊢ (long)
  replace st := (st j (mem_range.1 l)).2; clear e l; generalize P_st k j = lo, P_st k (j + 1) = hi, P_sh k j = sh at st ⊢; obtain ⟨st, _, ww⟩ := st
  --> lo hi sh : ℕ;  st : hi ≤ P_NX k;  left✝ : 0 < sh
  --> ww : ∀ x < hi - lo, P_ww k (lo + x) * sh ≤ 144115188075855872  ⊢ (long)
  rw [sum_range_reflect fun x ↦ P_ww k (lo + x) * (low (lo + x) lo sh + x * (2.2 * (k + 1 : ℕ)))]
  let Z (t x j) : ℝ := (z (2 * t) x j - P_O (2 * t) k (j / 2)) / 2 ^ 30
  have d0 (x t) : 0 ≤ dl x t := div_nonneg (Real.sqrt_nonneg _) (Nat.ofNat_nonneg _)
  have hY {t x} (t2 : t < 2) (l : x < P_NX k) : √(∑ j ∈ range (P_nc (2 * t)), (yy k t x j - Z t x j) ^ 2) ≤ dl x t := by
    obtain ⟨p, q⟩ := row_lt h hk l; have ne : P_ne (2 * t) < 133 := by unfold P_ne; /-> p : P_pp k x < P_NA k;  q : P_qq k x < P_NA k  ⊢ (if 2 * t = 0 then P_D + P_D + 1 else 132) < 133 -/ split <;> omega
    --> p : P_pp k x < P_NA k;  q : P_qq k x < P_NA k
    have b : 0 < P_nb (2 * t) ∧ P_nb (2 * t) + 15 * t = 16 ∧ P_J (2 * t) k ≤ 64 := by unfold P_nb P_J; /-> ⊢ (0 < if 2 * t = 0 then 16 else 1) ∧ (if 2 * t = 0 then 16 else 1) + 15 * t = 16 ∧ (if 2 * t = 0 then 9 else min (P_J0 (2 * t) k) (if 2 * t = 1 then 23 else 63)) + 1 ≤ 64 -/ split_ifs <;> omega
    rw [Real.sqrt_le_left (d0 x t)]; unfold dl; rw [ div_pow, Real.sq_sqrt (Nat.cast_nonneg _), Nat.cast_sum, sum_div]
    --> ⊢ ∑ j ∈ range (P_nc (2 * t)), (yy k t x j - Z t x j) ^ 2 ≤ ∑ i ∈ range (P_nc (2 * t)), ↑((P_ad (Y x t i + 16384 * P_O (2 * t) k (i / 2)) (17592186044416 + 16384 * z (2 * t) x i) / 256 + 2) ^ 2) / 68719476736 ^ 2
    refine sum_le_sum fun j l ↦ ?_; rw [mem_range] at l
    --> l : j < P_nc (2 * t)
    --> ⊢ (yy k t x j - Z t x j) ^ 2 ≤ ↑((P_ad (Y x t j + 16384 * P_O (2 * t) k (j / 2)) (17592186044416 + 16384 * z (2 * t) x j) / 256 + 2) ^ 2) / 68719476736 ^ 2
    have : |Y x t j - 2 ^ 44 * (1 + yy k t x j)| ≤ 1 + 0.5 + 0.5 := by
      simp only [Y, yy, if_pos l]; generalize e : ite (j = 0) 0 _ = v
      --> v : ℕ;  e : (if j = 0 then 0 else (j - 1) / P_nb (2 * t) + 1) = v
      --> ⊢ |↑(P_tm (if t = 0 then 2 else P_sg k x) (P_rd (Xs (P_id (2 * t) k (P_qq k x)) ((j - 1) % P_nb (2 * t)) (P_pp k x * 133 + v)))) - 2 ^ 44 * (1 + RW k t x ((j - 1) % P_nb (2 * t)) (TZ k t v))| ≤ 1 + 0.5 + 0.5
      replace e : v ≤ P_ne (2 * t) := by rw [← e]; split; omega; /-> h✝ : ¬j = 0  ⊢ (j - 1) / P_nb (2 * t) + 1 ≤ P_ne (2 * t) -/ exact (Nat.div_lt_iff_lt_mul b.1).2 (by unfold P_nc at l; /-> l : j < P_ne (2 * t) * P_nb (2 * t) + 1  ⊢ j - 1 < P_ne (2 * t) * P_nb (2 * t) -/ omega)
      have {c v x δ} (e : c / 2 = 1) (h : Rp v x δ) : |P_tm c v - 2 ^ 44 * (1 + P_z c * x)| ≤ δ := by
        rw [P_tm, P_z, e]; split_ifs; /-> h✝ : c % 2 = 0  ⊢ |↑v - 2 ^ 44 * (1 + ↑1 * x)| ≤ δ -/ simpa using h.2
        --> h✝ : ¬c % 2 = 0  ⊢ |↑(35184372088832 - v) - 2 ^ 44 * (1 + -↑1 * x)| ≤ δ
        rw [Nat.cast_sub h.1.2.le, abs_sub_comm]; convert h.2 using 2; push_cast; /-> ⊢ 2 ^ 44 * (1 + -1 * x) - (35184372088832 - ↑v) = ↑v - 2 ^ 44 * (1 + x) -/ ring
      rw [eX]; refine this (by unfold P_sg; split <;> omega) (have := (j - 1).mod_lt b.1; rp_rd h (P_nb (2 * t)) t fun R r c hc ↦ ?_)
      --> this : (j - 1) % P_nb (2 * t) < P_nb (2 * t);  R : ℕ;  r : R < P_nb (2 * t);  c : ℕ
      --> hc : c < P_J (2 * t) k
      --> ⊢ Rp (X1 (P_pp k x * 133 + v) t R c) (Ln (2 * t) k (P_pp k x) R fun x1 x2 => TZ k t v x1 x2 c) (1 + 0.5)
      simp only [X1, eT, grid (e.trans_lt ne), hc, e, and_self, if_true]; refine rp_rd h (P_nb (2 * t)) t fun R r a ha ↦ ?_
      --> r✝ : R✝ < P_nb (2 * t);  a : ℕ;  ha : a < P_J (2 * t) k
      --> ⊢ Rp (T1 (c * 133 + v) t R a) (TZ k t v R a c) 1
      simp only [T1, F1, grid (e.trans_lt ne), TZ, P_T0, ha, e, hc, and_self, if_true]; clear * - t2 t0 ha hc r e b ne J ix hk; interval_cases t
      --> t2 : 0 < 2;  ne : P_ne (2 * 0) < 133
      --> b : 0 < P_nb (2 * 0) ∧ P_nb (2 * 0) + 15 * 0 = 16 ∧ P_J (2 * 0) k ≤ 64;  e : v ≤ P_ne (2 * 0)
      --> hc : c < P_J (2 * 0) k;  r : R < P_nb (2 * 0);  ha : a < P_J (2 * 0) k
      --> ⊢ Rp (if 0 = 0 then P_fix (P_t0 v R a c) else P_fix (P_t1 v k (P_ix k a c))) (if 0 = 0 then P_t0 v R a c else P_t1 v k (P_ix k a c)) 1
      exacts [rp_fix (t0.1 v (Nat.lt_succ_of_le e) R r a (ha.trans_le J) c (hc.trans_le J)), rp_fix (t0.2 k hk v (by omega) _ (ix a ha c hc))]
    rw [Nat.cast_pow, ← div_pow]; unfold Z; clear_value z Y; clear * - this
    --> ⊢ (yy k t x j - (↑(z (2 * t) x j) - ↑(P_O (2 * t) k (j / 2))) / 2 ^ 30) ^ 2 ≤ (↑… / 68719476736) ^ 2
    generalize e : P_ad .. = a; have l := Nat.lt_div_mul_add (a := a) (b := 256) (by simp); generalize a / 256 = b at l ⊢
    --> a : ℕ
    --> e : P_ad (Y x t j + 16384 * P_O (2 * t) k (j / 2)) (17592186044416 + 16384 * z (2 * t) x j) = a
    --> b : ℕ;  l : a < b * 256 + 256
    --> ⊢ (yy k t x j - (↑(z (2 * t) x j) - ↑(P_O (2 * t) k (j / 2))) / 2 ^ 30) ^ 2 ≤ (↑(b + 2) / 68719476736) ^ 2
    rify [cast_ad] at e l ⊢; replace e := abs_le.1 e.le; rw [abs_le] at this; apply sq_le_sq' <;> linarith
  let G (t x y) := ∑ j ∈ range (P_nc (2 * t)), Z t x j * Z t y j
  have hn (x t) : nz x t / 1152921504606846976 = G t x x := by
    unfold nz G Z; clear_value z; push_cast [cast_ad, sq_abs, sum_div]; /-> ⊢ ∑ i ∈ range (P_nc (2 * t)), (↑(z (2 * t) x i) - ↑(P_O (2 * t) k (i / 2))) ^ 2 / 1152921504606846976 = ∑ j ∈ range (P_nc (2 * t)), (↑(z (2 * t) x j) - ↑(P_O (2 * t) k (j / 2))) / 2 ^ 30 * ((↑(z (2 * t) x j) - ↑(P_O (2 * t) k (j / 2))) / 2 ^ 30) -/ exact sum_congr rfl fun _ _ ↦ by ring
  have hG {t x y} (t2 : t < 2) (a : x < P_NX k) (b : y < P_NX k) : |P_ml (2 * t) k / 8 * G t x y| ≤ 1 := by
    simp only [sum_eq_zero_iff, mem_range, tsub_eq_zero_iff_le] at n; replace n := add_le_add (n x a t t2) (n y b t t2)
    --> n : nz x t * P_ml (2 * t) k + nz y t * P_ml (2 * t) k ≤ 9223372036854775808 + 9223372036854775808
    have : |G t x y| ≤ (G t x x + G t y y) / 2 := by
      unfold G; clear_value Z; grw [abs_sum_le_sum_abs, ← sum_add_distrib, sum_div]; gcongr with j
      --> a✝ : j ∈ range (P_nc (2 * t))  ⊢ |Z t x j * Z t y j| ≤ (Z t x j * Z t x j + Z t y j * Z t y j) / 2
      rw [abs_le]; constructor; linear_combination sq_nonneg (Z t x j + Z t y j) / 2; /-> ⊢ Z t x j * Z t y j ≤ (Z t x j * Z t x j + Z t y j * Z t y j) / 2 -/ linear_combination sq_nonneg (Z t x j - Z t y j) / 2
    clear_value G nz; grw [abs_mul, this, ← hn, ← hn, abs_of_nonneg (by positivity)]; rify at n; /-> n : ↑(nz x t) * ↑(P_ml (2 * t) k) + ↑(nz y t) * ↑(P_ml (2 * t) k) ≤ 9223372036854775808 + 9223372036854775808  ⊢ ↑(P_ml (2 * t) k) / 8 * ((↑(nz x t) / 1152921504606846976 + ↑(nz y t) / 1152921504606846976) / 2) ≤ 1 -/ linear_combination n / 2 ^ 64
  have hL {x} (l : x < hi - lo) : (∑ y ∈ range x, P_ww k (lo + y) * (G 1 (lo + x) (lo + y) * G 0 (lo + x) (lo + y) ^ k)) * (sh * (mb / 8 * (ma / 8) ^ k)) ≤
      low (lo + x) lo sh + x * (2.2 * (k + 1 : ℕ)) := by
    rw [el _ _ _ (by omega), show (x : ℝ) = ∑ _ ∈ range x, 1 by simp, sum_mul, sum_mul, ← sum_add_distrib]; refine sum_le_sum fun y r ↦ ?_
    --> y : ℕ;  r : y ∈ range x
    --> ⊢ … * (↑sh * (↑mb / 8 * (↑ma / 8) ^ k)) ≤ ↑(P_fin k (W (lo + y) * sh) ma mb (∑ u ∈ range na, wmul (word 0 (lo + x) u 1 + V ((lo + y) * (na + nb) + u)) + oo 0) (cx (lo + x) 0 + cx (lo + y) 0) (∑ u ∈ range nb, wmul (word 2 (lo + x) u 1 + V ((lo + y) * (na + nb) + na + u)) + oo 1) (cx (lo + x) 1 + cx (lo + y) 1) + (144115188075855872 - W (lo + y) * sh)) - 144115188075855872 + 1 * (2.2 * ↑(k + 1))
    rw [mem_range] at r; replace ww : W _ * _ ≤ _ := ww y (r.trans l); replace r : lo + y < P_NX k := by omega
    --> ww : W (lo + y) * sh ≤ 144115188075855872
    replace l : lo + x < P_NX k := by omega
    generalize lo + y = y, lo + x = x at l r ww ⊢
    --> l : x < P_NX k;  r : y < P_NX k;  ww : W y * sh ≤ 144115188075855872
    --> ⊢ ↑(P_ww k y) * (G 1 x y * G 0 x y ^ k) * (↑sh * (↑mb / 8 * (↑ma / 8) ^ k)) ≤ ↑(P_fin k (W y * sh) ma mb (∑ u ∈ range na, wmul (word 0 x u 1 + V (y * (na + nb) + u)) + oo 0) (cx x 0 + cx y 0) (∑ u ∈ range nb, wmul (word 2 x u 1 + V (y * (na + nb) + na + u)) + oo 1) (cx x 1 + cx y 1) + (144115188075855872 - W y * sh)) - 144115188075855872 + 1 * (2.2 * ↑(k + 1))
    have d (t o) (t2 : t < 2) (e : ∀ u < P_nw (2 * t) k, V (o + u) = word (2 * t) y u 0) : |((∑ u ∈ range (P_nw (2 * t) k), wmul (word (2 * t) x u 1 + V (o + u)) + oo t : ℕ) -
        (cx x t + cx y t : ℕ)) * P_ml (2 * t) k / 2 ^ 63 - P_ml (2 * t) k / 8 * G t x y| ≤ 0 := by
      simp +contextual only [e _ (mem_range.1 _), word, oo, cx, G, Z]
      rw [winograd (z (2 * t)) (P_O (2 * t) k) x y (ml k hk t t2).2 fun x j ↦ by simp only [z]; /-> l : x✝ < P_NX k  ⊢ if j / 2 < P_nw (2 * t) k then (if j / 2 < P_nw (2 * t) k then min ((Y x (2 * t / 2) j + 8192) / 16384 + P_O (2 * t) k (j / 2) - 1073741824) 2147483647 else P_O (2 * t) k (j / 2)) ≤ 2147483647 else (if j / 2 < P_nw (2 * t) k then min ((Y x (2 * t / 2) j + 8192) / 16384 + P_O (2 * t) k (j / 2) - 1073741824) 2147483647 else P_O (2 * t) k (j / 2)) = P_O (2 * t) k (j / 2) -/ split <;> simp only [*, min_le_right, if_true, if_false]]
      --> ⊢ |(∑ j ∈ range (P_nc (2 * t)), (↑(z (2 * t) x j) - ↑(P_O (2 * t) k (j / 2))) * (↑(z (2 * t) y j) - ↑(P_O (2 * t) k (j / 2)))) * ↑(P_ml (2 * t) k) / 2 ^ 63 - ↑(P_ml (2 * t) k) / 8 * ∑ x_1 ∈ range (P_nc (2 * t)), (↑(z (2 * t) x x_1) - ↑(P_O (2 * t) k (x_1 / 2))) / 2 ^ 30 * ((↑(z (2 * t) y x_1) - ↑(P_O (2 * t) k (x_1 / 2))) / 2 ^ 30)| ≤ 0
      simp only [div_mul_div_comm, ← sum_div, abs_nonpos_iff]; /-> ⊢ … - (↑(P_ml (2 * t) k) * ∑ i ∈ range (P_nc (2 * t)), (↑(z (2 * t) x i) - ↑(P_O (2 * t) k (i / 2))) * (↑(z (2 * t) y i) - ↑(P_O (2 * t) k (i / 2)))) / (8 * (2 ^ 30 * 2 ^ 30)) = 0 -/ ring
    have := fin_spec k (W y * sh) (d 0 (y * (na + nb)) two_pos fun u (l : u < na) ↦ by simp only [V, grid (l.trans_le le_self_add), if_pos l])
      (d 1 (y * (na + nb) + na) one_lt_two fun u (l : u < nb) ↦ by simp only [V, add_assoc, grid (Nat.add_lt_add_left l _), if_neg le_self_add.not_gt, Nat.add_sub_cancel_left])
      (hG two_pos l r) (hG one_lt_two l r)
    replace this := (abs_le.1 this).1; rw [Nat.cast_add, Nat.cast_sub ww]; simp only [Nat.reduceMul, ma, mb, na, nb, ulp, mul_pow] at this ⊢
    --> ⊢ … * (↑sh * (↑(P_ml 2 k) / 8 * (↑(P_ml 0 k) / 8) ^ k)) ≤ ↑(P_fin k (W y * sh) (P_ml 0 k) (P_ml 2 k) (∑ x_1 ∈ range (P_nw 0 k), wmul (word 0 x x_1 1 + V (y * (P_nw 0 k + P_nw 2 k) + x_1)) + oo 0) (cx x 0 + cx y 0) (∑ x_1 ∈ range (P_nw 2 k), wmul (word 2 x x_1 1 + V (y * (P_nw 0 k + P_nw 2 k) + P_nw 0 k + x_1)) + oo 1) (cx x 1 + cx y 1)) + (↑144115188075855872 - ↑(W y * sh)) - 144115188075855872 + 1 * (2.2 * ↑(k + 1))
    rify at ww; rw [Nat.cast_mul] at this ⊢; unfold W at ww this ⊢; rw [Nat.cast_succ k, Nat.cast_ofNat]; /-> ww : ↑(P_ww k y) * ↑sh ≤ 144115188075855872  ⊢ … ≤ ↑(P_fin k (P_ww k y * sh) (P_ml 0 k) (P_ml 2 k) … (cx x 0 + cx y 0) … (cx x 1 + cx y 1)) + (144115188075855872 - ↑(P_ww k y) * ↑sh) - 144115188075855872 + 1 * (2.2 * (↑k + 1)) -/ linear_combination this + (k + 1) / 2 ^ 60 * ww + 0.075 * k.cast_add_one_pos (α := ℝ)
  have p : 0 < th ∧ ∀ x, 0 < (P_ww k x : ℝ) := ⟨Real.exp_pos _, fun _ ↦ by unfold P_ww P_w; /-> ⊢ 0 < ↑((if P_qq k x✝ < P_pp k x✝ then 2 else 1) * ((P_w0 (P_o k + P_pp k x✝) + 1) * (P_w0 (P_o k + P_qq k x✝) + 1))) -/ positivity⟩
  replace ml : 0 < ma ∧ 0 < mb := ⟨(ml k hk 0 two_pos).1, (ml k hk 1 one_lt_two).1⟩
  simp only [hn]; clear n el hG hn t0 ww ix; clear_value dl Z th ma mb; clear V word cx nz o0 o1 oo z Y eX eT X1 T1 F1 Xs Ts na nb; obtain ⟨_, _⟩ := p; obtain ⟨_, _⟩ := ml
  --> left✝¹ : 0 < th;  right✝¹ : ∀ (x : ℕ), 0 < ↑(P_ww k x);  left✝ : 0 < ma;  right✝ : 0 < mb  ⊢ (long)
  have e {t K} (t2) (u : Under k t K) (a) := ((u (Ico lo hi)).2 a).trans (perturb (c := th) (P_ww k ·) _ (fun x l ↦ hY t2 ((mem_Ico.1 l).2.trans_le st)) (by cont))
  --> e : ∀ {t : ℕ} {K : ℕ → ℕ → ℝ}, t < 2 → Under k t K → ∀ (a : ℕ → ℝ), QF (Ico lo hi) K a ≤ QF (Ico lo hi) (fun x y => (1 + th) * (∑ j ∈ range (P_nc (2 * t)), Z t x j * Z t y j + if x = y then (∑ x ∈ Ico lo hi, ↑(P_ww k x) * dl x t) / th * dl x t / ↑(P_ww k x) else 0)) a
  --> ⊢ (long)
  refine ((schur ⟨(u _).1, ?_, e two_pos u⟩ ?_ (e one_lt_two v) k).2 _).trans ?_
  --> ⊢ Mu (Ico lo hi) fun x y => (1 + th) * (∑ j ∈ range (P_nc (2 * 0)), Z 0 x j * Z 0 y j + if x = y then (∑ x ∈ Ico lo hi, ↑(P_ww k x) * dl x 0) / th * dl x 0 / ↑(P_ww k x) else 0)
  iterate 2 exact .mul mu_const (.add (mu_sum fun _ ↦ mu_sq _) mu_diag)
  simp only [mul_pow, mul_mul_mul_comm (1 + th), QF_mul, ← pow_succ']; gcongr 1; clear e hY
  simp only [QF, sum_Ico_eq_sum_range]; rw [sum_lower fun x _ y l ↦ by simp [l.ne, l.ne', mul_comm, mul_left_comm], sum_div _ _ (_ * _)]
  gcongr ∑ x ∈ _, ?_ + 2 * ∑ x ∈ _, ?_ with x _ x l; simp only [if_true, G]; /-> x : ℕ;  a✝ : x ∈ range (hi - lo)  ⊢ (long) -/ linear_combination
  --> x : ℕ;  l : x ∈ range (hi - lo)  ⊢ (long)
  grw [← hL (by rw [mem_range] at l; omega), ← mul_assoc (P_ww .. : ℝ) (∑ _ ∈ _, _), mul_div_cancel_right₀ _ (by positivity), mul_sum]; gcongr 1 with y l
  --> y : ℕ;  l : y ∈ range x  ⊢ (long)
  simp [(mem_range.1 l).ne', G]; /-> ⊢ ↑(P_ww k (lo + x)) * ((∑ x_1 ∈ range (P_nc 2), Z 1 (lo + x) x_1 * Z 1 (lo + y) x_1) * (∑ x_1 ∈ range (P_nc 0), Z 0 (lo + x) x_1 * Z 0 (lo + y) x_1) ^ k) * ↑(P_ww k (lo + y)) ≤ ↑(P_ww k (lo + x)) * (↑(P_ww k (lo + y)) * ((∑ x_1 ∈ range (P_nc 2), Z 1 (lo + x) x_1 * Z 1 (lo + y) x_1) * (∑ x_1 ∈ range (P_nc 0), Z 0 (lo + x) x_1 * Z 0 (lo + y) x_1) ^ k)) -/ linear_combination

end AP.Px
end
end

section -- P.Slid
/-! ζ is close to Z̃. -/

open MeasureTheory Finset Numerics

noncomputable section
set_option maxHeartbeats 400000

namespace AP.Px
open Ex Nx Qx Hx Sx

variable {k t i j p q x y n R : ℕ} {I : Finset ℕ} {a c : ℕ → ℝ} {ψ : SLaw (Act × Act)}

def WW (k t x R e : ℕ) : ℝ := RW k t x R fun R a b ↦ if t = 0 then P_wc e R a b else P_ph1 k e (P_ix k a b)
def gg (c : ℕ → ℝ) (ξ : ℝ) : ℝ := √(N_H / 2) * ev (P_ne 0) c (-ξ) * (N_H / 4 * ξ).exp
def KA (k x y : ℕ) : ℝ := yy k 0 x 0 * yy k 0 y 0 + ∑ R ∈ range 16, ∫ ξ in -1..1, gg (WW k 0 x R) ξ * gg (WW k 0 y R) ξ
def KS (k x y : ℕ) : ℝ := ∑ i ∈ range 132, WW k 1 x 0 i * WW k 1 y 0 i
def cf (k i p q : ℕ) : ℝ := P_sc 0 k ^ 2 * (P_w k p * P_w k q) * Bi 2 k p q 0 fun _ a b ↦ P_phi k i (P_Pv k (P_ix k a b))
def cr (k i x : ℕ) : ℝ := P_z (P_sg k x) * ((if P_qq k x < P_pp k x then 2 else 1) * cf k i (P_pp k x) (P_qq k x))
def rows (k i : ℕ) (I : Finset ℕ) : Vec := ∑ x ∈ I, cr k i x • KK k (P_pp k x) (P_qq k x)

@[fun_prop] theorem bm_KK : BM (KK k p q j) := by cont
@[fun_prop] theorem bm_rows : BM (rows k i I j) := by cont
theorem Ln2 {G} : Ln 2 k p 0 G = ∑ a ∈ range (P_J 2 k), P_X 2 k p a * G 0 a := sum_congr (one_mul (P_J 2 k) ▸ rfl) (by simp +contextual [Nat.mod_eq_of_lt, Nat.div_eq_of_lt])

theorem int_gg : ∫ ξ in -1..1, gg c ξ ^ 2 ≤ QF (range (P_ne 0)) P_M c := by
  have : P_M = fun e f ↦ ∫ ξ in -1..1, N_H / 2 * (1 - N_H / 2 * ξ + (N_H / 2) ^ 2 * ξ ^ 2) * (P_dp e ξ * P_dp f ξ) := by
    ext; simp only [P_dp, div_mul_div_comm, ← pow_add]; simp only [mul_div, intervalIntegral.integral_div]
    --> x✝¹ x✝ : ℕ
    --> ⊢ P_M x✝¹ x✝ = (∫ (x : ℝ) in -1..1, N_H / 2 * (1 - N_H / 2 * x + (N_H / 2) ^ 2 * x ^ 2) * x ^ (x✝¹ + x✝)) / (↑x✝¹.factorial * ↑x✝.factorial)
    simp (disch := cont) [mul_assoc, add_mul, sub_mul, ← pow_succ', ← pow_add, P_M, P_mo, intervalIntegral.integral_add, intervalIntegral.integral_sub]; left; /-> ⊢ (1 - (-1) ^ (x✝¹ + x✝ + 2 + 1)) / (↑x✝¹ + ↑x✝ + 2 + 1) = (1 - (-1) ^ (2 + (x✝¹ + x✝) + 1)) / (2 + (↑x✝¹ + ↑x✝) + 1) -/ ring
  rw [this, QF_int (by cont)]; refine le_of_le_of_eq ?_ (intervalIntegral.integral_comp_neg (a := -1) (b := 1) _ |>.trans (by rw [neg_neg]))
  --> ⊢ ∫ (ξ : ℝ) in -1..1, gg c ξ ^ 2 ≤ ∫ (x : ℝ) in -1..1, QF (range (P_ne 0)) (fun e f => N_H / 2 * (1 - N_H / 2 * -x + (N_H / 2) ^ 2 * (-x) ^ 2) * (P_dp e (-x) * P_dp f (-x))) c
  simp only [QF_mul, QF_sq]; refine intervalIntegral.integral_mono_on (by simp) (by cont) (by cont) fun ξ l ↦ ?_
  --> ξ : ℝ;  l : ξ ∈ Set.Icc (-1) 1
  --> ⊢ gg c ξ ^ 2 ≤ N_H / 2 * (1 - N_H / 2 * -ξ + (N_H / 2) ^ 2 * (-ξ) ^ 2) * (∑ x ∈ range (P_ne 0), c x * P_dp x (-ξ)) ^ 2
  have := le_of_abs_le (@Real.abs_exp_sub_one_sub_id_le (N_H / 4 * ξ + N_H / 4 * ξ) (by rw [abs_le, N_H, N_y]; /-> ⊢ -1 ≤ 1.25 * 0.6175277658 / 4 * ξ + 1.25 * 0.6175277658 / 4 * ξ ∧ 1.25 * 0.6175277658 / 4 * ξ + 1.25 * 0.6175277658 / 4 * ξ ≤ 1 -/ constructor <;> linarith [l.1, l.2]))
  --> this : Real.exp (N_H / 4 * ξ + N_H / 4 * ξ) - 1 - (N_H / 4 * ξ + N_H / 4 * ξ) ≤ (N_H / 4 * ξ + N_H / 4 * ξ) ^ 2
  rw [Real.exp_add] at this; isimp [gg, mul_pow, Real.sq_sqrt, ← ev.eq_1]; /-> this : Real.exp (N_H / 4 * ξ) * Real.exp (N_H / 4 * ξ) - 1 - (N_H / 4 * ξ + N_H / 4 * ξ) ≤ (N_H / 4 * ξ + N_H / 4 * ξ) ^ 2  ⊢ N_H / 2 * ev (P_ne 0) c (-ξ) ^ 2 * Real.exp (N_H / 4 * ξ) ^ 2 ≤ … * ev (P_ne 0) c (-ξ) ^ 2 -/ linear_combination N_H / 2 * ev (P_ne 0) c (-ξ) ^ 2 * this

theorem nm_kp (hk : k < 61) (l : Act) : nm k (kp k ψ l.val) ≤ (∫ z ~ av ψ, √l.val * (√z.1.val * √z.2.val)) ^ k / √k.factorial := by
  let e (z : Act × Act) : Ed := (l, (1, fun _ ↦ z.1), 1, fun _ ↦ z.2)
  have m (a b : Act) : min a.val b.val = 1 + ∫ s ~ leb, gt1 s a * gt1 s b := by simp only [gt1, ← tail_sure, int_tail_tail]; /-> ⊢ min a.val b.val = 1 + (AP.dot (sure a) (sure b) - 1) -/ simp
  have u (s a b : Act) : (if s.val * (a.val * b.val) < l.val then a.val * b.val else 0) = min l.val (a.val * b.val) * gt1 s (clip (l.val / (a.val * b.val))) := by
    ipush [gt1, lt_max_iff, s.2.not_gt, false_or, lt_div_iff₀]; split_ifs with h <;> simp; /-> h : s.val * (a.val * b.val) < l.val  ⊢ a.val * b.val ≤ l.val -/ grw [← h, ← s.2, one_mul]
  rw [nm, kp, dt_atom hk, Real.sqrt_le_left (by cont), div_pow, Real.sq_sqrt (by cont), pow_right_comm, sq]; grw [le_abs_self (_ ^ k), abs_pow]; gcongr
  --> ⊢ |((sd ψ fun z => min l.val (z.1.val * z.2.val)) * sd ψ fun z => min l.val (z.1.val * z.2.val)) + ∫ s ~ leb, (sd ψ fun z => if s.val * (z.1.val * z.2.val) < l.val then z.1.val * z.2.val else 0) * sd ψ fun z => if s.val * (z.1.val * z.2.val) < l.val then z.1.val * z.2.val else 0| ≤ … * ∫ z ~ av ψ, √l.val * (√z.1.val * √z.2.val)
  spull [u, ← sd_int, ← int_const_mul, ← int_mul_const]; refine abs_sd _ fun x ↦ abs_sd _ fun y ↦ ?_
  --> x y : Act × Act
  --> ⊢ |min l.val (x.1.val * x.2.val) * min l.val (y.1.val * y.2.val) + ∫ t ~ leb, min l.val (x.1.val * x.2.val) * gt1 t (clip (l.val / (x.1.val * x.2.val))) * (min l.val (y.1.val * y.2.val) * gt1 t (clip (l.val / (y.1.val * y.2.val))))| ≤ √l.val * (√y.1.val * √y.2.val) * (√l.val * (√x.1.val * √x.2.val))
  have this (z) := @ef_le 1 (e z); simp [ef, bw, er, nx, e, show cl 1 = 1 from cl_val 1, mul_div, -Prod.forall] at this; isimp [div_le_iff₀'] at this
  --> this : ∀ (z : Act × Act), min l.val (z.1.val * z.2.val) * √(clip (l.val / (z.1.val * z.2.val))).val ≤ √l.val * (√z.1.val * √z.2.val)
  grw [← this, ← this, mul_mul_mul_comm, ← min_le_sqrt (by cont) (by cont)]; refine le_of_eq (.trans (congrArg abs ?_) (abs_of_pos (by cont)))
  --> ⊢ … = min l.val (y.1.val * y.2.val) * min l.val (x.1.val * x.2.val) * min (clip (l.val / (y.1.val * y.2.val))).val (clip (l.val / (x.1.val * x.2.val))).val
  ipull [m, mul_add]; ring_nf; /-> ⊢ … + ∫ t ~ leb, min l.val (x.1.val * x.2.val) * min l.val (y.1.val * y.2.val) * gt1 t (clip (l.val * x.1.val⁻¹ * x.2.val⁻¹)) * gt1 t (clip (l.val * y.1.val⁻¹ * y.2.val⁻¹)) = min l.val (x.1.val * x.2.val) * min l.val (y.1.val * y.2.val) + ∫ x_1 ~ leb, min l.val (x.1.val * x.2.val) * min l.val (y.1.val * y.2.val) * gt1 x_1 (clip (l.val * y.1.val⁻¹ * y.2.val⁻¹)) * gt1 x_1 (clip (l.val * x.1.val⁻¹ * x.2.val⁻¹)) -/ simp only [mul_comm, mul_left_comm, mul_assoc]

variable (h : Facts) (hk : k < 61)
include h hk

theorem coords : ∑ R ∈ range 16, QF (range (P_ne 0)) P_M (∑ x ∈ I, a x * WW k 0 x R ·) + (∑ x ∈ I, a x * yy k 0 x 0) ^ 2 ≤
    ∑ j ∈ range (P_nc 0), (∑ x ∈ I, a x * yy k 0 x j) ^ 2 := by
  rw [P_nc, P_nb, if_pos rfl, sum_range_succ' _ (_ * _), sum_grid, sum_comm]; gcongr with R l; rw [mem_range] at l
  --> R : ℕ;  l : R < 16
  --> ⊢ (QF (range (P_ne 0)) P_M …) ≤ ∑ x ∈ range (P_ne 0), (∑ x_1 ∈ I, a x_1 * yy k 0 x_1 (x * 16 + R + 1)) ^ 2
  have this (c) : 0 ≤ QF _ _ c := (facts_P_ZNum h).2.1.2 c
  --> this : ∀ (c : ℕ → ℝ), 0 ≤ QF (range (P_ne 0)) (fun e f => ∑ v ∈ range (P_ne 0), P_R0 e v * P_R0 f v - P_M e f) c
  simp only [QF_sub, sub_nonneg, QF_sum, QF_sq] at this
  --> this : ∀ (c : ℕ → ℝ), QF (range (P_ne 0)) P_M c ≤ ∑ x ∈ range (P_ne 0), (∑ x_1 ∈ range (P_ne 0), c x_1 * P_R0 x_1 x) ^ 2
  grw [this]; refine sum_le_sum fun v _ ↦ le_of_eq ?_; simp only [sum_mul, sum_comm (t := I), mul_assoc, ← mul_sum, yy, WW, RW, Bi, Nat.add_sub_cancel, P_nb, if_true, grid l]
  --> v : ℕ;  x✝ : v ∈ range (P_ne 0)
  --> ⊢ (∑ x ∈ I, a x * (P_z 2 * ∑ i ∈ range (P_ne 0), (Ln (2 * 0) k (P_qq k x) R fun R b => Ln (2 * 0) k (P_pp k x) R fun x1 x2 => P_wc i x1 x2 b) * P_R0 i v)) ^ 2 = (∑ x ∈ I, a x * (P_z 2 * Ln (2 * 0) k (P_qq k x) R fun R_1 b => Ln (2 * 0) k (P_pp k x) R_1 fun x1 x2 => TZ k 0 (if v * 16 + R + 1 = 0 then 0 else v + 1) x1 x2 b)) ^ 2
  simp only [← Ln_mul, ← Ln_sum]; /-> ⊢ (∑ x ∈ I, a x * (P_z 2 * Ln (2 * 0) k (P_qq k x) R fun x1 x2 => Ln (2 * 0) k (P_pp k x) x1 fun x1 x2_1 => ∑ i ∈ range (P_ne 0), P_wc i x1 x2_1 x2 * P_R0 i v)) ^ 2 = … -/ rfl

theorem under0 : Under k 0 (KA k) := fun I ↦ ⟨(mu_sq _).add (mu_sum fun _ ↦ mu_int (gg <| WW k 0 · _)), fun a ↦ by
  --> ⊢ QF I (KA k) a ≤ ∑ j ∈ range (P_nc (2 * 0)), (∑ x ∈ I, a x * yy k 0 x j) ^ 2
  grw [← coords h hk]; unfold KA; isimp [QF_add, QF_sum, QF_int, QF_sq]; rw [add_comm]; gcongr 1
  --> ⊢ ∑ x ∈ range 16, ∫ (ξ : ℝ) in -1..1, (∑ x_1 ∈ I, a x_1 * gg (WW k 0 x_1 x) ξ) ^ 2 ≤ ∑ R ∈ range 16, QF (range (P_ne 0)) P_M fun x => ∑ x_1 ∈ I, a x_1 * WW k 0 x_1 R x
  refine sum_le_sum fun R _ ↦ (@int_gg (∑ x ∈ I, a x * WW k 0 x R ·)).trans_eq' ?_; simp only [gg, ev, mul_sum, sum_mul, sum_comm (t := I)]; congr! 5; /-> R : ℕ;  x✝³ : R ∈ range 16;  x✝² : ℝ;  a✝¹ : x✝¹ ∈ I;  a✝ : x✝ ∈ range (P_ne 0)  ⊢ √(N_H / 2) * (a x✝¹ * WW k 0 x✝¹ R x✝ * P_dp x✝ (-x✝²)) * Real.exp (N_H / 4 * x✝²) = a x✝¹ * (√(N_H / 2) * (WW k 0 x✝¹ R x✝ * P_dp x✝ (-x✝²)) * Real.exp (N_H / 4 * x✝²)) -/ ring⟩
theorem under1 : Under k 1 (KS k) := fun I ↦ ⟨mu_sum fun _ ↦ mu_sq _, fun a ↦ by
  --> ⊢ QF I (KS k) a ≤ ∑ j ∈ range (P_nc (2 * 1)), (∑ x ∈ I, a x * yy k 1 x j) ^ 2
  change _ ≤ ∑ j ∈ range (132 + 1), _; grw [sum_range_succ', ← sq_nonneg (∑ x ∈ I, _ * yy k 1 x 0)]; unfold KS; simp only [QF_sum, QF_sq]; unfold yy TZ; /-> ⊢ ∑ x ∈ range 132, (∑ x_1 ∈ I, a x_1 * WW k 1 x_1 0 x) ^ 2 ≤ ∑ k_1 ∈ range 132, (∑ x ∈ I, a x * RW k 1 x ((k_1 + 1 - 1) % P_nb (2 * 1)) fun R a b => if 1 = 0 then P_t0 (if k_1 + 1 = 0 then 0 else (k_1 + 1 - 1) / P_nb (2 * 1) + 1) R a b else P_t1 (if k_1 + 1 = 0 then 0 else (k_1 + 1 - 1) / P_nb (2 * 1) + 1) k (P_ix k a b)) ^ 2 + 0 -/ simp [P_nb, WW, P_t1, Nat.mod_one]⟩

theorem rows_sq (l : ∀ x ∈ I, x < P_NX k) : ∑ i ∈ range 132, (√(P_d k i) * nm k (rows k i I)) ^ 2 = P_out k ^ 2 * QF I (fun x y ↦ KS k x y * KA k x y ^ k) (P_ww k ·) := by
  have e {x} (r : x ∈ I) : KK k (P_pp k x) (P_qq k x) = atom k (P_rt 0 1 * yy k 0 x 0) (dg 1 fun R ξ ↦ P_rt 0 1 * gg (WW k 0 x R) ξ) := by
    rw [(row_lt h hk (l x r)).elim (KK_eq h hk)]; unfold yy WW TZ gam2; simp [RW, P_z, gg, mul_assoc]; /-> ⊢ atom k (P_rt 0 1 * mass2 k (P_pp k x) (P_qq k x)) (dg 1 fun R ξ => P_rt 0 1 * (√N_H / √2 * (ev (P_D + P_D + 1) (co2 k (P_pp k x) (P_qq k x) R) (-ξ) * Real.exp (N_H / 4 * ξ)))) = atom k (P_rt 0 1 * Bi 0 k (P_pp k x) (P_qq k x) 0 fun R a b => P_t0 0 R a b) (dg 1 fun R ξ => P_rt 0 1 * (√N_H / √2 * (ev (P_ne 0) (fun e => Bi 0 k (P_pp k x) (P_qq k x) R fun R a b => P_wc e R a b) (-ξ) * Real.exp (N_H / 4 * ξ)))) -/ rfl
  have w (x i) : WW k 1 x 0 i = cr k i x * √(P_d k i) * (P_lth k 1).exp / (P_sc 0 k ^ 2 * P_ww k x) := by
    have := ((facts_P_ZNum h).2.2.1 k hk).2.2.2.1; simp only [← mem_range (n := P_J ..)] at this
    --> this : ∀ a ∈ range (P_J 2 k), ∀ b ∈ range (P_J 2 k), P_ix k a b < P_NP k
    simp +contextual only [WW, RW, cr, cf, Bi, Ln2, mul_one, one_ne_zero, if_false, P_ph1, this, if_true, P_ph, mul_left_comm (P_X ..) (_ * _), ← mul_sum, P_ww, P_w]
    split <;> push_cast <;> field_simp
  isimp [mul_pow, nm_sq, rows, sum_dt, dt_sum, dt_smul, smul_dt]; simp only [QF, KS, mul_sum, sum_mul, sum_comm (s := range 132)]; congr! 3 with x a y b
  --> x : ℕ;  a : x ∈ I;  y : ℕ;  b : y ∈ I;  a✝ : x✝ ∈ range 132
  --> ⊢ √(P_d k x✝) ^ 2 * (cr k x✝ x * (cr k x✝ y * dt k (KK k (P_pp k y) (P_qq k y)) (KK k (P_pp k x) (P_qq k x)))) = P_out k ^ 2 * (↑(P_ww k x) * (WW k 1 x 0 x✝ * WW k 1 y 0 x✝ * KA k x y ^ k) * ↑(P_ww k y))
  rw [e a, e b, dt_atom hk, ← one_mul (integral ..), int_dg]; simp only [mul_mul_mul_comm (P_rt 0 1), intervalIntegral.integral_const_mul, ← mul_sum, ← mul_add]
  --> ⊢ √(P_d k x✝) ^ 2 * (cr k x✝ x * (cr k x✝ y * ((P_rt 0 1 * P_rt 0 1 * (yy k 0 y 0 * yy k 0 x 0 + ∑ i ∈ range 16, ∫ (x_1 : ℝ) in -1..1, gg (WW k 0 y i) x_1 * gg (WW k 0 x i) x_1)) ^ k / ↑k.factorial))) = …
  have this (x) : 0 < (P_ww k x : ℝ) := by unfold P_ww P_w; /-> ⊢ 0 < ↑((if P_qq k x < P_pp k x then 2 else 1) * ((P_w0 (P_o k + P_pp k x) + 1) * (P_w0 (P_o k + P_qq k x) + 1))) -/ positivity
  have a := this x; replace := this y; simp only [KA, P_out, mul_pow, w, mul_comm (yy k 0 y 0), mul_comm (gg (WW k 0 y _) _)]; field_simp; /-> a : 0 < ↑(P_ww k x);  this : 0 < ↑(P_ww k y)  ⊢ cr k x✝ x * cr k x✝ y * (yy k 0 x 0 * yy k 0 y 0 + ∑ x_1 ∈ range 16, ∫ (x_2 : ℝ) in -1..1, gg (WW k 0 x x_1) x_2 * gg (WW k 0 y x_1) x_2) ^ k * √↑k.factorial ^ 2 = cr k x✝ x * cr k x✝ y * (yy k 0 x 0 * yy k 0 y 0 + ∑ x_1 ∈ range 16, ∫ (x_2 : ℝ) in -1..1, gg (WW k 0 x x_1) x_2 * gg (WW k 0 y x_1) x_2) ^ k * ↑k.factorial -/ isimp [Real.sq_sqrt]

theorem fam_one : fam 1 k i = ∑ p ∈ range (P_n1 k), cf k i (P_N k) (P_N k + 1 + p) • KK k (P_N k) (P_N k + 1 + p) := by
  obtain ⟨n, J, -, -, e⟩ := (facts_P_ZNum h).2.2.2.2.1 k hk
  --> n : P_N k + P_n1 k < P_NA k;  J : P_J 1 k < P_J 2 k
  --> e : ∀ i < 160, P_X 0 k (P_N k) i = ↑(if i = 0 then 1 else 0) ∧ P_X 2 k (P_N k) i = ↑(if i = P_J 1 k then 1 else 0)
  have u {R G} (r : R < 16) : Ln 0 k (P_N k) R G = G R 0 := by
    rw [Ln, sum_congr rfl fun i l ↦ by rw [(e i ((mem_range.1 l).trans_le (len160 ..))).1]]; /-> ⊢ ∑ i ∈ range (P_len 0 k R), ↑(if i = 0 then 1 else 0) * G (R + i / P_J 0 k) (i % P_J 0 k) = G R 0 -/ simp [P_len, r, P_J_pos]
  replace u {R q T} (r : R < 16) : Bi 0 k (P_N k) q R T = Ln 0 k q R (T · 0) := Ln_congr r fun _ r _ ↦ u r
  refine sum_congr rfl fun p l ↦ ?_; rw [mem_range] at l; rw [KK_eq h hk (by omega) (by omega)]; simp only [cached]; congr 1
  --> p : ℕ;  l : p < P_n1 k  ⊢ P_e0 1 k p i = cf k i (P_N k) (P_N k + 1 + p)
  · simp only [cf, Bi, Ln2]; simp +contextual only [fun i (l : i ∈ range (P_J 2 k)) ↦ (e i (by grind [P_J])).2]; simp [P_e0, P_ex, J]; /-> ⊢ (∑ x ∈ range (P_J 2 k), if x < P_J 2 k then P_X 2 k (P_N k + 1 + p) x * P_phi k i (P_Pv k (P_ix k (P_J 1 k) x)) else 0) = ∑ x ∈ range (P_J 2 k), P_X 2 k (P_N k + 1 + p) x * P_phi k i (P_Pv k (P_ix k (P_J 1 k) x)) ∨ P_sc 0 k = 0 ∨ P_w k (P_N k) = 0 ∨ P_w k (P_N k + 1 + p) = 0 -/ simp +contextual [← mem_range]
  --> p : ℕ;  l : p < P_n1 k
  --> ⊢ atom k (P_m0 1 k p) (dg 1 (P_gam 1 k p)) = atom k (P_rt 0 1 * mass2 k (P_N k) (P_N k + 1 + p)) (dg 1 (gam2 k (P_N k) (P_N k + 1 + p)))
  rw [mass2, u (by simp)]; congr 1; ext s; unfold dg pw; congr! 2 with r
  --> s : Act;  r : pan s < 16
  --> ⊢ P_gam 1 k p (pan s) (xi s) = gam2 k (P_N k) (P_N k + 1 + p) (pan s) (xi s)
  have d (d R b) (l : P_D + 1 ≤ d) : P_wc d R 0 b = 0 := by
    simp [P_wc, P_h2, P_c2, P_v2, P_m1, P_c1.eq_1 0, P_B.eq_1 0, show d ≠ 0 ∧ ¬d < P_D ∧ ¬d - 1 < P_D by omega]
  simp only [gam2, ev, co2, u r]; rw [Px.sum_upto (n := P_D + 1) (by omega) fun _ _ l ↦ by simp [Ln, d _ _ _ l], P_gam, mul_sum]; congr! 2
  --> a✝ : x✝ ∈ range (P_D + 1)
  --> ⊢ P_co 1 k p (pan s) x✝ * xi s ^ x✝ = P_rt 0 1 * √(N_H / 2) * ((Ln 0 k (P_N k + 1 + p) (pan s) fun x => P_wc x✝ x 0) * P_dp x✝ (-xi s))
  · simp only [cached, P_co0, Ln, one_ne_zero, if_false, P_dp, neg_pow (xi s)]; /-> ⊢ ((-1) ^ x✝ * P_rt 0 1 * ∑ i ∈ range (P_len 0 k (pan s)), P_X 0 k (P_N k + 1 + p) i * P_wc x✝ (pan s + i / P_J 0 k) 0 (i % P_J 0 k)) * √(N_H / 2) / ↑x✝.factorial * xi s ^ x✝ = P_rt 0 1 * √(N_H / 2) * ((∑ i ∈ range (P_len 0 k (pan s)), P_X 0 k (P_N k + 1 + p) i * P_wc x✝ (pan s + i / P_J 0 k) 0 (i % P_J 0 k)) * ((-1) ^ x✝ * xi s ^ x✝ / ↑x✝.factorial)) -/ ring
  --> ⊢ (2 * ↑1 - 1) * (N_H / 4) * xi s = N_H / 4 * xi s
  · norm_num

theorem rows_all : rows k i (range (P_NX k)) = ∑ p ∈ range (P_N k), ∑ q ∈ range (p + 1), ((if q < p then 2 else 1) * cf k i p q) • KK k p q - fam 1 k i := by
  obtain ⟨n, -, -, -, -, -, r⟩ := (facts_P_ZNum h).2.2.1 k hk
  --> n : P_NA k ≤ 16384 ∧ P_NX k < 4000000
  --> r : ∀ x < P_NX k, P_row (P_r0 k + x) / 32768 ≤ P_N k ∧ P_qq k x < P_qn k (P_pp k x) ∧ P_at k (P_row (P_r0 k + x)) = x
  have m := ((facts_P_ZNum h).2.2.2.2.1 k hk).1; have b := ((facts_P_YNum h).1 0 (by simp) k hk).1
  --> m : P_N k + P_n1 k < P_NA k;  b : P_N k < 512
  have c (u) : P_cnt k u = ∑ x ∈ range (P_NX k), if P_row (P_r0 k + x) = u then 1 else 0 := by
    rw [sum_congr rfl (g := (if P_at k u = · then if P_row (P_r0 k + P_at k u) = u then 1 else 0 else 0)) fun x l ↦ by have := (r x (mem_range.1 l)).2.2; clear * - this; /-> x : ℕ;  this : P_at k (P_row (P_r0 k + x)) = x  ⊢ (if P_row (P_r0 k + x) = u then 1 else 0) = if P_at k u = x then if P_row (P_r0 k + P_at k u) = u then 1 else 0 else 0 -/ grind]
    --> ⊢ P_cnt k u = ∑ x ∈ range (P_NX k), if P_at k u = x then if P_row (P_r0 k + P_at k u) = u then 1 else 0 else 0
    simp only [sum_ite_eq, P_cnt, ite_and, mem_range]
  trans ∑ p ∈ range (P_N k + 1), ∑ q ∈ range (P_qn k p), ((if p < P_N k then 1 else 0) - if p < q ∧ q ≤ p + P_n1 k then 1 else 0 : ℝ) • ((if q < p then 2 else 1) * cf k i p q) • KK k p q
  --> ⊢ rows k i (range (P_NX k)) = ∑ p ∈ range (P_N k + 1), ∑ q ∈ range (P_qn k p), ((if p < P_N k then 1 else 0) - if p < q ∧ q ≤ p + P_n1 k then 1 else 0) • …
  · rw [rows, ← sum_fiberwise_of_maps_to (g := P_pp k) (t := range (P_N k + 1)) (by simp [P_pp])]; refine sum_congr rfl fun p u ↦ ?_
    --> p : ℕ;  u : p ∈ range (P_N k + 1)
    --> ⊢ ∑ i_1 ∈ range (P_NX k) with P_pp k i_1 = p, cr k i i_1 • KK k (P_pp k i_1) (P_qq k i_1) = …
    rw [← sum_fiberwise_of_maps_to (g := P_qq k) (t := range (P_qn k p)) (by grind)]; refine sum_congr rfl fun q v ↦ ?_; rw [mem_range] at u v
    --> u : p < P_N k + 1;  q : ℕ;  v : q < P_qn k p
    --> ⊢ ∑ i_1 ∈ {i ∈ range (P_NX k) | P_pp k i = p} with P_qq k i_1 = q, … = …
    have := ((facts_P_ZNum h).2.2.2.1 p (by omega) k hk).resolve_left (by omega) q v
    --> this : (P_cnt k (32768 * p + 2 * q) + if p < q ∧ q ≤ p + P_n1 k then 1 else 0) = P_cnt k (32768 * p + 2 * q + 1) + if p < P_N k then 1 else 0
    replace this := congr(($this : ℝ)); push_cast [c] at this; rw [← sub_eq_sub_iff_add_eq_add.2 (this.trans (add_comm ..)), ← sum_sub_distrib, sum_smul, filter_filter, sum_filter]; refine sum_congr rfl fun x l ↦ ?_
    --> this : ((∑ x ∈ range (P_NX k), if P_row (P_r0 k + x) = 32768 * p + 2 * q then 1 else 0) + …) = (∑ x ∈ range (P_NX k), if P_row (P_r0 k + x) = 32768 * p + 2 * q + 1 then 1 else 0) + if p < P_N k then 1 else 0
    --> x : ℕ;  l : x ∈ range (P_NX k)
    --> ⊢ (if P_pp k x = p ∧ P_qq k x = q then cr k i x • KK k (P_pp k x) (P_qq k x) else 0) = ((if P_row (P_r0 k + x) = 32768 * p + 2 * q then 1 else 0) - if P_row (P_r0 k + x) = 32768 * p + 2 * q + 1 then 1 else 0) • …
    replace r := (r x (mem_range.1 l)).1; replace v : q < 16384 := by grind [P_qn]
    --> r : P_row (P_r0 k + x) / 32768 ≤ P_N k
    have e (e) (_ : e < 2) : P_row (P_r0 k + x) = 32768 * p + 2 * q + e ↔ (P_pp k x = p ∧ P_qq k x = q) ∧ P_row (P_r0 k + x) % 2 = e := by unfold P_pp P_qq; /-> ⊢ … ↔ (min (P_row (P_r0 k + x) / 32768) (P_N k) = p ∧ P_row (P_r0 k + x) % 32768 / 2 = q) ∧ P_row (P_r0 k + x) % 2 = e -/ omega
    simp only [add_zero (32768 * p + _) ▸ e 0 two_pos, e 1 one_lt_two]; clear * -
    --> ⊢ … = ((if (P_pp k x = p ∧ P_qq k x = q) ∧ P_row (P_r0 k + x) % 2 = 0 then 1 else 0) - if (P_pp k x = p ∧ P_qq k x = q) ∧ P_row (P_r0 k + x) % 2 = 1 then 1 else 0) • …
    split <;> obtain e | e := (P_row (P_r0 k + x)).mod_two_eq_zero_or_one <;> simp [*, cr, P_sg, P_z, -ite_mul]
  --> ⊢ ∑ p ∈ range (P_N k + 1), ∑ q ∈ range (P_qn k p), ((if p < P_N k then 1 else 0) - if p < q ∧ q ≤ p + P_n1 k then 1 else 0) • … = ∑ p ∈ range (P_N k), ∑ q ∈ range (p + 1), ((if q < p then 2 else 1) * cf k i p q) • KK k p q - fam 1 k i
  rw [sum_range_succ, sub_eq_add_neg _ (fam 1 k i), fam_one h hk]; congr 1
  --> ⊢ ∑ x ∈ range (P_N k), ∑ q ∈ range (P_qn k x), ((if x < P_N k then 1 else 0) - if x < q ∧ q ≤ x + P_n1 k then 1 else 0) • ((if q < x then 2 else 1) * cf k i x q) • KK k x q = …
  · exact sum_congr rfl fun p l ↦ sum_congr (by grind [P_qn]) fun q _ ↦ by rw [if_pos (mem_range.1 l), if_neg (by grind), sub_zero, one_smul]
  --> ⊢ ∑ q ∈ range (P_qn k (P_N k)), ((if P_N k < P_N k then 1 else 0) - if P_N k < q ∧ q ≤ P_N k + P_n1 k then 1 else 0) • ((if q < P_N k then 2 else 1) * cf k i (P_N k) q) • KK k (P_N k) q = -∑ p ∈ range (P_n1 k), cf k i (P_N k) (P_N k + 1 + p) • KK k (P_N k) (P_N k + 1 + p)
  simp [-ite_mul]; rw [← sum_filter, show filter .. = Ico (P_N k + 1) (P_N k + 1 + P_n1 k) by grind [P_qn]]; simp [sum_Ico_eq_sum_range]; /-> ⊢ (∑ x ∈ range (P_n1 k), if P_N k + 1 + x < P_N k then (2 * cf k i (P_N k) (P_N k + 1 + x)) • KK k (P_N k) (P_N k + 1 + x) else cf k i (P_N k) (P_N k + 1 + x) • KK k (P_N k) (P_N k + 1 + x)) = … -/ simp [add_assoc]

theorem rows_le (k2 : 2 ≤ k) : ∑ i ∈ range 132, P_d k i * nm k (rows k i (range (P_NX k))) ^ 2 ≤ 1 := by
  obtain ⟨-, -, -, -, s, r, -⟩ := (facts_P_ZNum h).2.2.1 k hk
  --> s : P_st k 0 = 0
  --> r : ∀ j < P_nj k, P_st k j ≤ P_st k (j + 1) ∧ P_st k (j + 1) ≤ P_NX k ∧ 0 < P_sh k j ∧ ∀ x < P_st k (j + 1) - P_st k j, P_ww k (P_st k j + x) * P_sh k j ≤ 144115188075855872
  have e (i n) (l : n ≤ P_nj k) : rows k i (range (P_st k n)) = ∑ j ∈ range n, rows k i (Ico (P_st k j) (P_st k (j + 1))) := by
    induction n with
    --> l : 0 ≤ P_nj k
    --> ⊢ rows k i (range (P_st k 0)) = ∑ j ∈ range 0, rows k i (Ico (P_st k j) (P_st k (j + 1)))
    | zero => rw [s]; /-> ⊢ rows k i (range 0) = ∑ j ∈ range 0, rows k i (Ico (P_st k j) (P_st k (j + 1))) -/ rfl
    --> e : n ≤ P_nj k → rows k i (range (P_st k n)) = ∑ j ∈ range n, rows k i (Ico (P_st k j) (P_st k (j + 1)))
    --> l : n + 1 ≤ P_nj k
    --> ⊢ rows k i (range (P_st k (n + 1))) = ∑ j ∈ range (n + 1), rows k i (Ico (P_st k j) (P_st k (j + 1)))
    | succ n e => rw [sum_range_succ, ← e (by omega)]; /-> ⊢ rows k i (range (P_st k (n + 1))) = rows k i (range (P_st k n)) + rows k i (Ico (P_st k n) (P_st k (n + 1))) -/ exact (sum_range_add_sum_Ico _ (r n l).1).symm
  rw [← Real.sqrt_le_one]; refine le_trans ?_ ((minkowski (n := 132) (K := fun j i ↦ √(P_d k i) * nm k (rows k i (Ico (P_st k j) (P_st k (j + 1))))).trans
    (sum_le_sum fun j l ↦ ?_)).trans ((mul_sum ..).ge.trans (gram_spec h hk k2 (under0 h hk) (under1 h hk))))
  --> ⊢ √(∑ i ∈ range 132, …) ≤ √(∑ j ∈ range 132, (∑ x ∈ range (P_nj k), √(P_d k j) * nm k (rows k j (Ico (P_st k x) (P_st k (x + 1))))) ^ 2)
  · gcongr 2 with i; grw [← nm_sum (s := range (P_nj k)) (F := fun j ↦ rows k i (Ico (P_st k j) (P_st k (j + 1)))) |> (mul_le_mul_of_nonneg_left · (Real.sqrt_nonneg _)) |>.trans_eq (mul_sum ..),
      ← e i _ le_rfl, mul_pow, Real.sq_sqrt (by cont), P_NX]
  --> j : ℕ;  l : j ∈ range (P_nj k)
  --> ⊢ √(∑ j_1 ∈ range 132, (√(P_d k j_1) * nm k (rows k j_1 (Ico (P_st k j) (P_st k (j + 1))))) ^ 2) ≤ P_out k * √(QF (Ico (P_st k j) (P_st k (j + 1))) (fun x y => KS k x y * KA k x y ^ k) fun x => ↑(P_ww k x))
  rw [rows_sq h hk fun x u ↦ (mem_Ico.1 u).2.trans_le (r j (mem_range.1 l)).2.1, Real.sqrt_mul (sq_nonneg _), Real.sqrt_sq (by cont)]

theorem slid_rep (k2 : 2 ≤ k) : Slid k (rep k) (fam 1 k) (P_d k) (P_T k) := by
  let P (c : ℕ × ℕ × ℕ × ℕ) := (clip (N_sg k c.2.2.1)).val * (clip (N_sg k c.2.2.2)).val
  have s {a} (l : a ∈ range (P_J 1 k)) : N_sg k a = P_sq k a ^ 2 ∧ 0 < P_sq k a := by isimp [P_sq]; rw [← clip_sg h hk l, Real.sq_sqrt (by cont)]; /-> ⊢ (clip (N_sg k a)).val = (clip (N_sg k a)).val ∧ 0 < √(clip (N_sg k a)).val -/ exact ⟨rfl, by cont⟩
  refine ⟨_, range (P_N k) ×ˢ range (P_N k) ×ˢ range (P_J 1 k) ×ˢ range (P_J 1 k), fun c ↦ P_f k c.1 c.2.2.1 * P_f k c.2.1 c.2.2.2 / P c ^ k, P,
    fun c ↦ sprod (lw k c.1) (lw k c.2.1), fun _ ↦ by unfold P; cont, fun i j x ↦ ?_, ?_, ?_⟩
  --> i j : ℕ;  x : Pt
  --> ⊢ Mr k (acts N_y) (rep k) (rep k) i j x = pwr k i j * ∫ l ~ acts N_y, zeta k (range (P_N k) ×ˢ range (P_N k) ×ˢ range (P_J 1 k) ×ˢ range (P_J 1 k)) (fun c => P_f k c.1 c.2.2.1 * P_f k c.2.1 c.2.2.2 / P c ^ k) P (fun c => sprod (lw k c.1) (lw k c.2.1)) (N_t i) l.val j x
  · rw [← int_const_mul, Mr]; icongr l; by_cases r : j ≤ k; swap; /-> l : Act;  r : ¬j ≤ k  ⊢ (sd (rep k) fun w => sd (rep k) fun z => Mker k l.val (w.1.val * z.1.val) (fun a => (w.2 a).val * (z.2 a).val) i j x) = pwr k i j * … -/ simp [Mker, pwr, r, sd]
    --> l : Act;  r : j ≤ k
    --> ⊢ (sd (rep k) fun w => sd (rep k) fun z => Mker k l.val (w.1.val * z.1.val) (fun a => (w.2 a).val * (z.2 a).val) i j x) = pwr k i j * …
    have e (φ ψ) (g : ℕ → Act → Act → ℝ) (_ : ∀ a, BM₂ (g a)) : ∮ u ~ scube φ k, ∮ v ~ scube ψ k, ∏ a ∈ range k, g a (u a) (v a) = ∏ a ∈ range k, ∮ z ~ sprod φ ψ, g a z.1 z.2 := by
      isimp [sd_sprod]; /-> ⊢ … = ∏ x ∈ range k, sd φ fun x_1 => sd ψ fun y => g x x_1 y -/ isimp [← sd_scube]
    replace e (φ ψ) := e φ ψ (fun a u v ↦ if a < j then if (x a).val * (u.val * v.val) < l.val then u.val * v.val else 0 else min l.val (u.val * v.val)) (by cont)
    --> e : ∀ (φ ψ : SLaw Act), (sd (scube φ k) fun u => sd (scube ψ k) fun v => ∏ a ∈ range k, if a < j then if (x a).val * ((u a).val * (v a).val) < l.val then (u a).val * (v a).val else 0 else min l.val ((u a).val * (v a).val)) = ∏ a ∈ range k, sd (sprod φ ψ) fun z => if a < j then if (x a).val * (z.1.val * z.2.val) < l.val then z.1.val * z.2.val else 0 else min l.val (z.1.val * z.2.val)
    ssplit [Mker, sd_rep h hk, e]; simp only [zeta, sum_product, Finset.sum_apply, mul_sum, sum_comm (s := range (P_J 1 k)) (t := range (P_N k))]; congr! 4
    --> a✝³ : x✝³ ∈ range (P_N k);  a✝² : x✝² ∈ range (P_N k);  a✝¹ : x✝¹ ∈ range (P_J 1 k)
    --> a✝ : x✝ ∈ range (P_J 1 k)  ⊢ (long)
    rw [← prod_range_mul_prod_Ico _ r]; simp +contextual only [mem_range.1, fun a (l : a ∈ Ico j k) ↦ (mem_Ico.1 l).1.not_gt]
    simp [kp, atom, tens, pwr, r, P, show k ≠ 0 by omega]; ring
  --> ⊢ ∑ c ∈ range (P_N k) ×ˢ range (P_N k) ×ˢ range (P_J 1 k) ×ˢ range (P_J 1 k), |(fun c => P_f k c.1 c.2.2.1 * P_f k c.2.1 c.2.2.2 / P c ^ k) c| * nm k (kp k ((fun c => sprod (lw k c.1) (lw k c.2.1)) c) Sx.CC) / √(Sx.CC / P c) ^ k ≤ P_T k
  · grw [← (facts_P_YNum h).2.2.1 k hk, sq]; simp only [sum_product, sum_mul_sum, sum_div]; gcongr 4 with p u q v a w b z
    --> p : ℕ;  u : p ∈ range (P_N k);  q : ℕ;  v : q ∈ range (P_N k);  a : ℕ;  w : a ∈ range (P_J 1 k)
    --> b : ℕ;  z : b ∈ range (P_J 1 k)
    --> ⊢ |P_f k p a * P_f k q b / P (p, q, a, b) ^ k| * nm k (kp k (sprod (lw k p) (lw k q)) Sx.CC) / √(Sx.CC / P (p, q, a, b)) ^ k ≤ |P_f k p a| * (P_Y k p / P_sq k a) ^ k * (|P_f k q b| * (P_Y k q / P_sq k b) ^ k) / √↑k.factorial
    have := @nm_kp k (sprod (lw k p) (lw k q)) hk ⟨Sx.CC, by cont, exp_L_le⟩
    --> this : nm k (kp k (sprod (lw k p) (lw k q)) { val := Sx.CC, one_le := ⋯, le_max := exp_L_le }.val) ≤ (∫ z ~ av (sprod (lw k p) (lw k q)), √{ val := Sx.CC, one_le := ⋯, le_max := exp_L_le }.val * (√z.1.val * √z.2.val)) ^ k / √↑k.factorial
    ipush [int_const_mul, int_mul_const] at this; have y : 0 ≤ P_Y k p := (Y_le h hk u).trans' (by cont)
    --> this : nm k (kp k (sprod (lw k p) (lw k q)) Sx.CC) ≤ (√Sx.CC * ((∫ x ~ av (lw k p), √x.val) * ∫ x ~ av (lw k q), √x.val)) ^ k / √↑k.factorial
    grw [this, Y_le h hk u, Y_le h hk v]; obtain ⟨c, _⟩ := s w; obtain ⟨d, _⟩ := s z
    --> c : N_sg k a = P_sq k a ^ 2;  right✝¹ : 0 < P_sq k a;  d : N_sg k b = P_sq k b ^ 2
    --> right✝ : 0 < P_sq k b
    --> ⊢ … * ((√Sx.CC * (P_Y k p * P_Y k q)) ^ k / √↑k.factorial) / √(Sx.CC / P (p, q, a, b)) ^ k ≤ …
    isimp [P, ↓clip_sg h hk w, ↓clip_sg h hk z, c, d, Real.sqrt_div, Real.sqrt_mul, Real.sqrt_sq, abs_div, abs_mul, abs_of_pos, div_pow, mul_pow, pow_right_comm _ 2]; field_simp; /-> ⊢ |P_f k p a| * |P_f k q b| * P_Y k p ^ k * P_Y k q ^ k ≤ |P_f k p a| * |P_f k q b| * P_Y k p ^ k * P_Y k q ^ k -/ rfl
  --> ⊢ ∑ i ∈ range 132, P_d k i * nm k (zeta k (range (P_N k) ×ˢ range (P_N k) ×ˢ range (P_J 1 k) ×ˢ range (P_J 1 k)) (fun c => P_f k c.1 c.2.2.1 * P_f k c.2.1 c.2.2.2 / P c ^ k) P (fun c => sprod (lw k c.1) (lw k c.2.1)) (N_t i) Sx.CC - fam 1 k i) ^ 2 ≤ 1
  convert rows_le h hk k2 using 5 with i; rw [rows_all h hk]; congr 1
  --> i : ℕ;  a✝ : i ∈ range 132
  --> ⊢ … = ∑ p ∈ range (P_N k), ∑ q ∈ range (p + 1), ((if q < p then 2 else 1) * cf k i p q) • KK k p q
  obtain ⟨-, J, v, e, -⟩ := (facts_P_ZNum h).2.2.2.2.1 k hk
  --> J : P_J 1 k < P_J 2 k;  v : ∀ a < P_J 1 k, ∀ b < P_J 1 k, P_Pv k (P_ix k a b) = N_sg k a * N_sg k b
  --> e : ∀ p < P_N k, ∀ i < 64, P_X 1 k p (P_J 1 k + i) = 0
  replace e {p G} (l : p ∈ range (P_N k)) : Ln 2 k p 0 G = ∑ a ∈ range (P_J 1 k), P_X 1 k p a * G 0 a := Ln2.trans <| Px.sum_upto J.le fun a _ r ↦
    mul_eq_zero_of_left (Nat.add_sub_cancel' r ▸ e p (mem_range.1 l) _ (by clear e v s; grind [P_J])) _
  have sy (p q) : KK k p q = KK k q p := by ipush [KK, kp]; have a {f : Act → Act → ℝ} := @sd_swap _ _ _ _ (lw k p) (lw k q) f; isimp [a]; simp only [mul_comm]
  ext j x; simp only [zeta, sum_product, Finset.sum_apply, Pi.smul_apply, smul_eq_mul, ← KK.eq_1]
  --> j : ℕ;  x : Pt
  --> ⊢ ∑ x_1 ∈ range (P_N k), ∑ x_2 ∈ range (P_N k), ∑ x_3 ∈ range (P_J 1 k), ∑ x_4 ∈ range (P_J 1 k), P_f k x_1 x_3 * P_f k x_2 x_4 / P (x_1, x_2, x_3, x_4) ^ k * Real.exp (-(N_t i * (Sx.CC / P (x_1, x_2, x_3, x_4)))) * KK k x_1 x_2 j x = ∑ x_1 ∈ range (P_N k), ∑ x_2 ∈ range (x_1 + 1), (if x_2 < x_1 then 2 else 1) * cf k i x_1 x_2 * KK k x_1 x_2 j x
  rw [sum_lower fun p _ q _ ↦ by rw [sum_comm, sy]; simp only [P, mul_comm], mul_sum, ← sum_add_distrib]; congr! 1 with p l
  --> p : ℕ;  l : p ∈ range (P_N k)  ⊢ (long)
  have c {q} (r : q ∈ range (p + 1)) : cf k i p q = ∑ a ∈ range (P_J 1 k), ∑ b ∈ range (P_J 1 k), P_f k p a * P_f k q b / P (p, q, a, b) ^ k * Real.exp (-(N_t i * (Sx.CC / P (p, q, a, b)))) := by
    simp only [cf, Bi, e l, e (p := q) (range_mono (mem_range.1 l) r), mul_sum]; rw [sum_comm]; congr! 2 with a w b z; obtain ⟨c, _⟩ := s w; obtain ⟨d, _⟩ := s z
    --> a : ℕ;  w : a ∈ range (P_J 1 k);  b : ℕ;  z : b ∈ range (P_J 1 k);  c : N_sg k a = P_sq k a ^ 2
    --> right✝¹ : 0 < P_sq k a;  d : N_sg k b = P_sq k b ^ 2;  right✝ : 0 < P_sq k b
    --> ⊢ P_sc 0 k ^ 2 * (↑(P_w k p) * ↑(P_w k q)) * (P_X 1 k q b * (P_X 1 k p a * P_phi k i (P_Pv k (P_ix k a b)))) = …
    isimp [v a (mem_range.1 w) b (mem_range.1 z), P_phi, P_f, Rt_eq, Sx.CC, P, ↓clip_sg h hk w, ↓clip_sg h hk z, c, d, Real.sqrt_mul, Real.sqrt_sq, mul_pow, pow_right_comm _ 2]; /-> ⊢ … * (P_X 1 k q b * (P_X 1 k p a * (Real.exp (-(N_t i * (Real.exp (N_H * 16) / (P_sq k a ^ 2 * P_sq k b ^ 2)))) / (P_sq k a ^ k * P_sq k b ^ k)))) = P_sc 0 k * ↑(P_w k p) * P_X 1 k p a * P_sq k a ^ k * (P_sc 0 k * ↑(P_w k q) * P_X 1 k q b * P_sq k b ^ k) / ((P_sq k a ^ k) ^ 2 * (P_sq k b ^ k) ^ 2) * Real.exp (-(N_t i * (Real.exp (N_H * 16) / (P_sq k a ^ 2 * P_sq k b ^ 2)))) -/ field_simp
  simp +contextual only [c]; simp +contextual only [sum_range_succ, mem_range.1, lt_irrefl, if_true, if_false, one_mul, mul_assoc (2 : ℝ), ← mul_sum, ← sum_mul]; ring

end AP.Px
end
end

section -- P.Main
/-! `symm_rep`, `tv_rep` (Law); `G_rep`, `g_rep` (G); `maj_gam`, `Nr_rep` (Family); `slid_rep` (Slid). -/
end

section -- Q.Example
open AP Qx Nx Numerics

example (h : Facts) (k t z) (H : Q_test k t < 1e100)
    (V : Val ![tr (N_id 2 0 t), tr (N_id 1 k t)] (fun I p x ↦ if I = 1 then N_f 2 t p x else if I = 3 then -1 else 0)
      ![(N_in0 2 0 t ·), (N_in0 1 k t ·)] ![(N_out 2 0 t ·), (N_out 1 k t ·)] z) : z ≤ Q_test k t := by
  obtain ⟨val, err, e, S⟩ := ode% h H
  have := S.one 0 0 V (fun g ρ r u I p _ ↦ ?_) (by simp [Fin.forall_fin_two])
  · linarith [abs_le.1 this]
  have := maj_N_f g r u
  dsimp only; maj; split_ifs <;> simp
end

section -- Z.Wave
/-! `exp (-exp z)` as a trigonometric polynomial. -/

open Finset Numerics Real

noncomputable section

namespace AP.Zx
open Gt Qx

variable {i n : ℕ} {a b c d x z ρ M : ℝ} {f : ℝ → ℝ}

def cx (f : ℕ → ℝ) : ℂ := ⟨f 0, f 1⟩
def ei (x : ℝ) : ℂ := ⟨cos x, sin x⟩

theorem ei_add : ei (x + z) = ei x * ei z := by simp [Complex.ext_iff, ei, cos_add, sin_add, add_comm]

theorem _root_.AP.Qx.Maj.wave (h : Maj ρ f M) (w : ℂ) (c) : Maj ρ (fun x ↦ (w * ei (c + f x)).re) (‖w‖ * rexp M) := by
  have := h.2
  --> this : Continuous f
  have a := Maj.hasSum (fun n ↦ (((h.pow _).smul _).div _).mono (by simp)) (hasSum_cosh M) fun x ↦ hasSum_cos (f x)
  --> a : Maj ρ (fun x => cos (f x)) (cosh M)
  have b := Maj.hasSum (fun n ↦ (((h.pow _).smul _).div _).mono (by simp)) (hasSum_sinh M) fun x ↦ hasSum_sin (f x)
  --> b : Maj ρ (fun x => sin (f x)) (sinh M)
  have := a.nonneg; have := b.nonneg
  --> this✝ : 0 ≤ cosh M;  this : 0 ≤ sinh M
  simp only [ei_add, ← mul_assoc]; refine ((a.smul (w * ei c).re).sub (b.smul (w * ei c).im)).mono ?_
  --> ⊢ |(w * ei c).re| * cosh M + |(w * ei c).im| * sinh M ≤ ‖w‖ * rexp M
  grw [Complex.abs_re_le_norm, Complex.abs_im_le_norm, ← mul_add, cosh_add_sinh, norm_mul, Complex.norm_eq_sqrt_sq_add_sq (ei c)]; /-> ⊢ ‖w‖ * √((ei c).re ^ 2 + (ei c).im ^ 2) * rexp M ≤ ‖w‖ * rexp M -/ simp [ei]

def dif (k : ℕ) (z : ℝ) : ℝ := exp z ^ k / k.factorial * exp (-exp z) - ∑ n ∈ range 480, (Z_be k n 0 * cos (Z_om n * z) - Z_be k n 1 * sin (Z_om n * z))

theorem dif_deriv (k) : HasDerivAt (dif k) (k * dif k z - (k + 1) * dif (k + 1) z) z := by
  have e := hasDerivAt_exp z; have l (n) := hasDerivAt_const_mul (x := z) (Z_om n)
  --> e : HasDerivAt rexp (rexp z) z;  l : ∀ (n : ℕ), HasDerivAt (fun y => Z_om n * y) (Z_om n) z
  refine ((((e.fun_pow k).div_const _).fun_mul e.fun_neg.exp).fun_sub (.fun_sum fun n _ ↦ ((l n).cos.const_mul _).fun_sub ((l n).sin.const_mul _))).congr_deriv ?_
  --> ⊢ ↑k * rexp z ^ (k - 1) * rexp z / ↑k.factorial * rexp (-rexp z) + rexp z ^ k / ↑k.factorial * (rexp (-rexp z) * -rexp z) - ∑ i ∈ range 480, (Z_be k i 0 * (-sin (Z_om i * z) * Z_om i) - Z_be k i 1 * (cos (Z_om i * z) * Z_om i)) = ↑k * dif k z - (↑k + 1) * dif (k + 1) z
  rw [dif, dif, mul_sub, mul_sub, sub_sub_sub_comm, mul_sum, mul_sum, ← sum_sub_distrib]; congr 1
  --> ⊢ … = ↑k * (rexp z ^ k / ↑k.factorial * rexp (-rexp z)) - (↑k + 1) * (rexp z ^ (k + 1) / ↑(k + 1).factorial * rexp (-rexp z))
  · cases k <;> simp [Nat.factorial] <;> field_simp; /-> ⊢ rexp z * ((↑n✝ + 1) * rexp z ^ n✝ + -rexp z ^ (n✝ + 1)) = (↑n✝ + 1) * rexp z ^ (n✝ + 1) - rexp z ^ (n✝ + 1 + 1) -/ ring
  --> ⊢ … = ∑ x ∈ range 480, (↑k * (Z_be k x 0 * cos (Z_om x * z) - Z_be k x 1 * sin (Z_om x * z)) - (↑k + 1) * (Z_be (k + 1) x 0 * cos (Z_om x * z) - Z_be (k + 1) x 1 * sin (Z_om x * z)))
  · congr! 1; simp [Z_be.eq_1 (k + 1), Z_cm]; field_simp; /-> a✝ : x✝ ∈ range 480  ⊢ Z_om x✝ * (-(Z_be k x✝ 0 * sin (Z_om x✝ * z)) - Z_be k x✝ 1 * cos (Z_om x✝ * z)) = ↑k * (Z_be k x✝ 0 * cos (Z_om x✝ * z) - sin (Z_om x✝ * z) * Z_be k x✝ 1) - (cos (Z_om x✝ * z) * (Z_be k x✝ 0 * ↑k + Z_om x✝ * Z_be k x✝ 1) - sin (Z_om x✝ * z) * (-(Z_be k x✝ 0 * Z_om x✝) + Z_be k x✝ 1 * ↑k)) -/ ring

theorem dif_le (h : Facts) (l : -46 ≤ x) (u : x ≤ 16.5) : |dif 0 x| ≤ 1e-28 := by
  obtain ⟨w, hw, l, u⟩ := Gx.exists_cell (x := x) (n := 499) (· / 8 - 46) (by simpa) (u.trans (by norm_num))
  --> w : ℕ;  hw : w < 499 + 1;  l : ↑w / 8 - 46 ≤ x;  u : x ≤ ↑(w + 1) / 8 - 46
  grw [← (facts_Z_Trig h).1 (w + 1) (by omega)]; simp only [Z_ph, Z_cm, Z_cs, if_true, one_ne_zero, if_false, ← dif.eq_1]
  --> ⊢ |dif 0 x| ≤ ∑ x ∈ range 40, |dif x (↑(w + 1) / 8 - 46)| * 0.125 ^ x + 40 * (1 + ∑ n ∈ range 480, (|Z_be 40 n 0| + |Z_be 40 n 1|)) * 0.125 ^ 39 * 0.125
  replace l : (w + 1 : ℕ) / 8 - 46 - x ≤ 0.125 := by push_cast; /-> ⊢ (↑w + 1) / 8 - 46 - x ≤ 0.125 -/ linarith
  generalize ((w + 1 : ℕ) : ℝ) / 8 - 46 = z at *
  --> z : ℝ;  u : x ≤ z;  l : z - x ≤ 0.125  ⊢ |dif 0 x| ≤ ∑ x ∈ range 40, |dif x z| * 0.125 ^ x + …
  have D (K y) : HasDerivAt (fun y ↦ ∑ k ∈ range (K + 1), dif k y * (1 - exp (x - y)) ^ k) (-((K + 1) * dif (K + 1) y * (1 - exp (x - y)) ^ K)) y := by
    induction K with
    --> ⊢ HasDerivAt (fun y => ∑ k ∈ range (0 + 1), dif k y * (1 - rexp (x - y)) ^ k) (-((↑0 + 1) * dif (0 + 1) y * (1 - rexp (x - y)) ^ 0)) y
    | zero => simpa using dif_deriv 0
    | succ K k =>
      --> k : HasDerivAt (fun y => ∑ k ∈ range (K + 1), dif k y * (1 - rexp (x - y)) ^ k) (-((↑K + 1) * dif (K + 1) y * (1 - rexp (x - y)) ^ K)) y
      --> ⊢ HasDerivAt (fun y => ∑ k ∈ range (K + 1 + 1), dif k y * (1 - rexp (x - y)) ^ k) (-((↑(K + 1) + 1) * dif (K + 1 + 1) y * (1 - rexp (x - y)) ^ (K + 1))) y
      simp only [sum_range_succ _ (K + 1)]
      --> ⊢ HasDerivAt (fun y => ∑ k ∈ range (K + 1), dif k y * (1 - rexp (x - y)) ^ k + dif (K + 1) y * (1 - rexp (x - y)) ^ (K + 1)) … y
      exact (k.fun_add ((dif_deriv _).fun_mul ((((hasDerivAt_id' y).const_sub x).exp.const_sub 1).fun_pow _))).congr_deriv (by push_cast; /-> ⊢ -((↑K + 1) * dif (K + 1) y * (1 - rexp (x - y)) ^ K) + (((↑K + 1) * dif (K + 1) y - (↑K + 1 + 1) * dif (K + 1 + 1) y) * (1 - rexp (x - y)) ^ (K + 1) + dif (K + 1) y * ((↑K + 1) * (1 - rexp (x - y)) ^ K * -(rexp (x - y) * -1))) = -((↑K + 1 + 1) * dif (K + 1 + 1) y * (1 - rexp (x - y)) ^ (K + 1)) -/ ring)
  have E {y} (a : x ≤ y) (b : y ≤ z) : |1 - exp (x - y)| ≤ 0.125 := by rw [abs_of_nonneg (by simpa)]; /-> ⊢ 1 - rexp (x - y) ≤ 0.125 -/ linarith [add_one_le_exp (x - y)]
  have T (K y) : |dif K y| ≤ 1 + ∑ n ∈ range 480, (|Z_be K n 0| + |Z_be K n 1|) := by
    grw [dif, abs_sub, abs_of_nonneg (by cont), pow_div_factorial_le_exp _ (by cont), abs_sum_le_sum_abs]; gcongr; /-> ⊢ rexp (rexp y) * rexp (-rexp y) ≤ 1 -/ simp [← exp_add]
    --> i : ℕ;  a✝ : i ∈ range 480
    --> ⊢ |Z_be K i 0 * cos (Z_om i * y) - Z_be K i 1 * sin (Z_om i * y)| ≤ |Z_be K i 0| + |Z_be K i 1|
    grw [abs_sub, abs_mul, abs_mul, abs_cos_le_one, abs_sin_le_one, mul_one, mul_one]
  refine (le_of_eq ?_).trans ((norm_le_norm_add_norm_sub ..).trans (add_le_add ?_ ((norm_image_sub_le_of_norm_deriv_le_segment'
    (fun y _ ↦ (D 39 y).hasDerivWithinAt) (fun y k ↦ ?_) z ⟨u, le_rfl⟩).trans (mul_le_mul_of_nonneg_left l (by cont)))))
  --> ⊢ |dif 0 x| = ‖∑ k ∈ range (39 + 1), dif k x * (1 - rexp (x - x)) ^ k‖
  · simp [zero_pow_eq]
  --> ⊢ ‖∑ k ∈ range (39 + 1), dif k z * (1 - rexp (x - z)) ^ k‖ ≤ ∑ x ∈ range 40, |dif x z| * 0.125 ^ x
  · grw [norm_sum_le]; gcongr; /-> i : ℕ;  a✝ : i ∈ range (39 + 1)  ⊢ ‖dif i z * (1 - rexp (x - z)) ^ i‖ ≤ |dif i z| * 0.125 ^ i -/ grw [norm_eq_abs, abs_mul, abs_pow, E u le_rfl]
  --> y : ℝ;  k : y ∈ Set.Ico x z  ⊢ ‖-((↑39 + 1) * dif (39 + 1) y * (1 - rexp (x - y)) ^ 39)‖ ≤ …
  · grw [norm_neg, norm_eq_abs, abs_mul, abs_mul, abs_pow, E k.1 k.2.le, T]; /-> ⊢ |↑39 + 1| * (1 + ∑ n ∈ range 480, (|Z_be (39 + 1) n 0| + |Z_be (39 + 1) n 1|)) * 0.125 ^ 39 ≤ … -/ norm_num

theorem wave (h : Facts) (hi : i < 110) (l : -25 ≤ z) (u : z ≤ 12.4) : |exp (-(N_t i * exp z)) - ∑ n ∈ range 480, (cx (Z_bt i n) * ei (Z_om n * z)).re| ≤ 1e-28 := by
  have := (facts_Z_Trig h).2.1 i hi
  --> this : -21 ≤ log (N_t i) ∧ log (N_t i) ≤ 4.1
  convert dif_le h (x := log (N_t i) + z) (by linarith) (by linarith)
  --> ⊢ rexp (-(N_t i * rexp z)) - ∑ n ∈ range 480, (cx (Z_bt i n) * ei (Z_om n * z)).re = dif 0 (log (N_t i) + z)
  rw [dif, exp_add, exp_log (by cont)]; congr 1; /-> ⊢ rexp (-(N_t i * rexp z)) = (N_t i * rexp z) ^ 0 / ↑(Nat.factorial 0) * rexp (-(N_t i * rexp z)) -/ simp
  --> ⊢ … = ∑ n ∈ range 480, (Z_be 0 n 0 * cos (Z_om n * (log (N_t i) + z)) - Z_be 0 n 1 * sin (Z_om n * (log (N_t i) + z)))
  congr! 1; simp [cx, ei, Z_bt, Z_cm, Z_cs, mul_add, cos_add, sin_add]; /-> a✝ : x✝ ∈ range 480  ⊢ (long) -/ ring

end AP.Zx
end
end

section -- Z.Law
/-! The laws `n_θ`. -/

open MeasureTheory Finset Numerics Real

noncomputable section
set_option maxHeartbeats 400000

namespace AP.Zx
open Ex Nx Qx Px Hx
open scoped Gt

variable {a b d i j k l n p q : ℕ} {c : ℕ → ℝ} {x ξ θ : ℝ} {ν ν' : Law Survey}

theorem _root_.Numerics.Z_I_eq : Z_I d ξ = ∫ x in -1..ξ, P_dp d x * (N_H / 2 * exp (N_H / 2 * x)) := by
  refine (intervalIntegral.integral_eq_sub_of_hasDerivAt (fun x _ ↦ ?_) (by cont)).symm
  --> x : ℝ;  x✝ : x ∈ Set.uIcc (-1) ξ  ⊢ HasDerivAt (Z_pe d) (P_dp d x * (N_H / 2 * rexp (N_H / 2 * x))) x
  have e (d) := (hasDerivAt_const_mul (N_H / 2)).exp.fun_mul (dp_deriv d x)
  --> e : ∀ (d : ℕ), HasDerivAt (fun i => rexp (N_H / 2 * i) * P_dp d i) (rexp (N_H / 2 * x) * (N_H / 2) * P_dp d x + rexp (N_H / 2 * x) * if d = 0 then 0 else P_dp (d - 1) x) x
  induction d with rw [funext (Z_pe.eq_1 _)]
  --> ⊢ HasDerivAt (fun x => rexp (N_H / 2 * x) * P_dp 0 x - if 0 = 0 then 0 else Z_pe (0 - 1) x / (N_H / 2)) (P_dp 0 x * (N_H / 2 * rexp (N_H / 2 * x))) x
  | zero => exact ((e 0).sub_const 0).congr_deriv (by simp; /-> ⊢ rexp (N_H / 2 * x) * (N_H / 2) * P_dp 0 x = P_dp 0 x * (N_H / 2 * rexp (N_H / 2 * x)) -/ ring)
  --> k : HasDerivAt (Z_pe d) (P_dp d x * (N_H / 2 * rexp (N_H / 2 * x))) x
  --> ⊢ HasDerivAt (fun x => rexp (N_H / 2 * x) * P_dp (d + 1) x - if d + 1 = 0 then 0 else Z_pe (d + 1 - 1) x / (N_H / 2)) (P_dp (d + 1) x * (N_H / 2 * rexp (N_H / 2 * x))) x
  | succ d k => exact ((e _).fun_sub (k.div_const _)).congr_deriv (by simp; field_simp; /-> ⊢ N_H * P_dp (d + 1) x + 2 * P_dp d x - 2 * P_dp d x = N_H * P_dp (d + 1) x -/ ring)

theorem sx_split : sx q ξ = Z_sx q * exp (N_H / 2 * ξ) := exp_add ..
theorem int_dp' : ∫ η in -1..ξ, P_dp d η * (N_H / 2 * sx q η) = Z_sx q * Z_I d ξ := by
  simp only [Z_I_eq, sx_split, mul_left_comm _ (Z_sx q), intervalIntegral.integral_const_mul]
theorem int_ev : ∫ η in -1..ξ, ev n c η * (N_H / 2 * sx q η) = Z_sx q * ∑ d ∈ range n, c d * Z_I d ξ := by
  isimp [ev, sum_mul, mul_assoc, intervalIntegral.integral_finsetSum, intervalIntegral.integral_const_mul, int_dp', mul_sum, mul_left_comm (Z_sx q)]

theorem Bn_nonneg (h : ξ ∈ Iv) : 0 ≤ ev (n + 1) (Z_Bn n b) ξ := by
  induction n with
  --> ⊢ 0 ≤ ev (0 + 1) (Z_Bn 0 b) ξ
  | zero => simp [ev, Z_Bn, P_dp]
  | succ n k =>
    --> k : 0 ≤ ev (n + 1) (Z_Bn n b) ξ  ⊢ 0 ≤ ev (n + 1 + 1) (Z_Bn (n + 1) b) ξ
    refine (mul_nonneg (a := 1 + (if n + 1 ≤ b then 1 else -1) * ξ) (by split_ifs <;> linarith [h.1, h.2]) k).trans_eq ?_
    --> ⊢ (1 + (if n + 1 ≤ b then 1 else -1) * ξ) * ev (n + 1) (Z_Bn n b) ξ = ev (n + 1 + 1) (Z_Bn (n + 1) b) ξ
    nth_rw 1 [one_add_mul, ← ev_pad _ (Nat.le_add_right _ 1)]
    --> ⊢ ev (n + 1 + 1) (fun d => if d < n + 1 then Z_Bn n b d else 0) ξ + (if n + 1 ≤ b then 1 else -1) * ξ * ev (n + 1) (Z_Bn n b) ξ = ev (n + 1 + 1) (Z_Bn (n + 1) b) ξ
    simp only [ev, Z_Bn.eq_1 (n + 1), n.add_one_ne_zero, if_false, add_mul, sum_add_distrib, mul_sum]; congr 1
    --> ⊢ ∑ i ∈ range (n + 1), (if n + 1 ≤ b then 1 else -1) * ξ * (Z_Bn n b i * P_dp i ξ) = ∑ x ∈ range (n + 1 + 1), (if n + 1 ≤ b then 1 else -1) * (↑x * Z_Bn (n + 1 - 1) b (x - 1)) * P_dp x ξ
    rw [sum_range_succ' _ (n + 1)]; simp [-ite_mul, P_dp, Nat.factorial]; congr! 1; field_simp; /-> a✝ : x✝ ∈ range (n + 1)  ⊢ ξ * Z_Bn n b x✝ * ξ ^ x✝ = Z_Bn n b x✝ * ξ ^ (x✝ + 1) -/ ring

def atom (a k : ℕ) : Survey := @Classical.epsilon _ ⟨1⟩ fun Φ ↦ ∀ s : Act, tail Φ s.val = pw (ev 11 <| Z_c a k ·) s

@[irreducible] def nθ (θ : ℝ) : Law Survey := ∑ a ∈ range Z_A, ∑ k ∈ range (Z_cnt a), (Z_w 0 a k + θ * Z_w 1 a k).toNNReal • pt (atom a k)

/-- One rate and one level of `ip`. -/
def lip (F F' : Fock) (i j : ℕ) : ℝ := N_t i ^ j * ∫ x ~ Γ j, F i j x * F' i j x

theorem ip_lip {W F F'} : ip W F F' = ∑ i ∈ range 110, ∑ j ∈ range 61, N_c i * W i j * lip F F' i j := by unfold ip lip; congr! 2; /-> x✝¹ : ℕ;  a✝¹ : x✝¹ ∈ range 110;  x✝ : ℕ;  a✝ : x✝ ∈ range 61  ⊢ N_c x✝¹ * N_t x✝¹ ^ x✝ * W x✝¹ x✝ * ∫ x ~ Γ x✝, F x✝¹ x✝ x * F' x✝¹ x✝ x = N_c x✝¹ * W x✝¹ x✝ * (N_t x✝¹ ^ x✝ * ∫ x ~ Γ x✝, F x✝¹ x✝ x * F' x✝¹ x✝ x) -/ ring

theorem lip_mom {F} (δ) (e : ∀ x, F i j x = ∮ Φ ~ δ, exp (-(N_t i * S Φ)) * tens (tail Φ ·.val) j x) : lip F F i j = N_t i ^ j * (mom j (N_t i) δ / j.factorial) := by
  rw [lip]; congr 1; spull [e, ← sd_int, mom]; scongr Φ Ψ
  --> Φ Ψ : Survey
  --> ⊢ ∫ t ~ Γ j, rexp (-(N_t i * S Ψ)) * tens (fun x => tail Ψ x.val) j t * (rexp (-(N_t i * S Φ)) * tens (fun x => tail Φ x.val) j t) = rexp (-(N_t i * S Φ)) * rexp (-(N_t i * S Ψ)) * (dot Φ Ψ - 1) ^ j / ↑j.factorial
  rw [mul_div_assoc, ← int_tail_tail, ← int_Γ_tens _, ← int_const_mul]; icongr x; simp only [tens, prod_mul_distrib]; /-> x : Pt  ⊢ (rexp (-(N_t i * S Ψ)) * ∏ x_1 ∈ range j, tail Ψ (x x_1).val) * (rexp (-(N_t i * S Φ)) * ∏ x_1 ∈ range j, tail Φ (x x_1).val) = … * ((∏ x_1 ∈ range j, tail Φ (x x_1).val) * ∏ x_1 ∈ range j, tail Ψ (x x_1).val) -/ ring

variable (h : Facts)
include h

section
variable (ha : a ∈ range Z_A) (hk : k ∈ range (Z_cnt a))
include ha hk

theorem tail_atom : ∀ s : Act, tail (atom a k) s.val = pw (ev 11 <| Z_c a k ·) s := by
  obtain ⟨m, T, -⟩ := (facts_Z_Plus h).1.2 a (by grind) k (by grind)
  --> m : 0 < Z_m a k;  T : Z_T a k 16 ≤ Z_m a k
  let g (q ξ) := ev 10 (Z_de a k q) ξ / Z_m a k
  have D (q ξ) : HasDerivAt (ev 11 (Z_c a k q)) (-g q ξ) ξ := (ev_deriv ..).congr_deriv (by simp [g, ev, Z_c, Z_c0, div_mul_eq_mul_div, sum_div, neg_div])
  have P (q θ) : 0 ≤ g q _ := div_nonneg (by
    --> q : ℕ;  θ : ?m.98 q  ⊢ 0 ≤ ev 10 (Z_de a k q) (?m.99 q θ)
    simp only [ev, Z_de, sum_mul, mul_assoc]; rw [sum_comm]
    --> ⊢ 0 ≤ ∑ y ∈ range 10, ∑ x ∈ range 10, Z_inc a k q y * (Z_Bn 9 y x * P_dp x (?m.99 q θ))
    exact sum_nonneg fun b _ ↦ (mul_nonneg (abs_nonneg _) (Bn_nonneg (seg_mem neg_one_mem one_mem θ))).trans_eq (mul_sum ..)) m.le
  --> P : ∀ (q : ℕ) (θ : ↑unitInterval), 0 ≤ g q (↑θ * 1 + (1 - ↑θ) * -1)
  have e (q ξ) : ev 11 (Z_c a k q) ξ = (Z_T a k 16 - Z_T a k q + Z_pr a k q (-1) - Z_pr a k q ξ) / Z_m a k := by
    rw [ev, sum_range_succ', Z_pr.eq_1 _ _ _ ξ, P_dp.eq_1 0]; simp [Z_c, Z_c0, div_mul_eq_mul_div, ← sum_div]; /-> ⊢ (-∑ x ∈ range 10, Z_de a k q x * P_dp (x + 1) ξ) / Z_m a k + (Z_T a k 16 - Z_T a k q + Z_pr a k q (-1)) / Z_m a k = (… - ∑ d ∈ range 10, Z_de a k q d * P_dp (d + 1) ξ) / Z_m a k -/ ring
  have r (q) : ev 11 (Z_c a k q) 1 = ev 11 (Z_c a k (q + 1)) (-1) ∧ sx q 1 = sx (q + 1) (-1) := by
    rw [e, e, Z_T.eq_1 _ _ (q + 1), sum_range_succ, ← Z_T, sx, sx]; push_cast; /-> ⊢ (Z_T a k 16 - Z_T a k q + Z_pr a k q (-1) - Z_pr a k q 1) / Z_m a k = (Z_T a k 16 - (Z_T a k q + (Z_pr a k q 1 - Z_pr a k q (-1))) + Z_pr a k (q + 1) (-1) - Z_pr a k (q + 1) (-1)) / Z_m a k ∧ rexp (N_H * (↑q + 1 / 2) + N_H / 2 * 1) = rexp (N_H * (↑q + 1 + 1 / 2) + N_H / 2 * -1) -/ constructor <;> ring_nf
  obtain ⟨μ, I⟩ : ∃ μ : Law Act, ∀ f, BM f → ∫ s ~ μ, f s = (1 - Z_T a k 16 / Z_m a k) * f 1 - ∑ q ∈ range 16, ∫ η in -1..1, -g q η * f (clip (sx q η)) :=
    ⟨(1 - Z_T a k 16 / Z_m a k).toNNReal • pt 1 + ∑ q ∈ range 16, (2 : NNReal) • (wt (fun θ ↦ g q (θ.1 * 1 + (1 - θ.1) * -1)) unif).map
      fun θ ↦ clip (sx q (θ.1 * 1 + (1 - θ.1) * -1)), fun f _ ↦ by ipush [Qx.int_seg]; /-> f : Act → ℝ;  x✝ : BM f  ⊢ ↑(1 - Z_T a k 16 / Z_m a k).toNNReal * f 1 + ∑ x ∈ range 16, ↑2 * ∫ x_1 ~ unif, g x (↑x_1 * 1 + (1 - ↑x_1) * -1) * f (clip (sx x (↑x_1 * 1 + (1 - ↑x_1) * -1))) = (1 - Z_T a k 16 / Z_m a k) * f 1 - ∑ x ∈ range 16, (1 - -1) * ∫ θ ~ unif, -g x (↑θ * 1 + (1 - ↑θ) * -1) * f (clip (sx x (↑θ * 1 + (1 - ↑θ) * -1))) -/ norm_num [int_neg, div_le_one m, T]⟩
  apply Classical.epsilon_spec (p := fun Φ ↦ ∀ s : Act, tail Φ s.val = pw _ s)
  --> ⊢ ∃ y, ∀ (s : Act), tail y s.val = pw (fun x => ev 11 (Z_c a k x)) s
  refine ⟨⟨μ, isProb_of_tot ((I _ (by cont)).trans ?_)⟩, fun s ↦ (I _ (by cont)).trans ?_⟩
  --> ⊢ (1 - Z_T a k 16 / Z_m a k) * 1 - ∑ q ∈ range 16, ∫ (η : ℝ) in -1..1, -g q η * 1 = 1
  · isimp [mul_one, intervalIntegral.integral_eq_sub_of_hasDerivAt fun _ _ ↦ D .., r, sum_range_sub fun q ↦ ev 11 (Z_c a k q) (-1)]
    --> ⊢ 1 - Z_T a k 16 / Z_m a k - (ev 11 (Z_c a k 16) (-1) - ev 11 (Z_c a k 0) (-1)) = 1
    simp [e, Z_T.eq_1 _ _ 0]
  --> s : Act
  --> ⊢ (((1 - Z_T a k 16 / Z_m a k) * if s.val < Act.val 1 then 1 else 0) - ∑ q ∈ range 16, ∫ (η : ℝ) in -1..1, -g q η * if s.val < (clip (sx q η)).val then 1 else 0) = pw (fun x => ev 11 (Z_c a k x)) s
  rw [pw_eq, ← sum_congr rfl fun q _ ↦ Px.cell (D q) q s, sum_sub_distrib]; congr! 2 with q hq
  --> ⊢ … = ∑ x ∈ range 16, ((if s.val < sx x 1 then ev 11 (Z_c a k x) 1 else 0) - if s.val < sx x (-1) then ev 11 (Z_c a k x) (-1) else 0)
  · simp only [r, sum_range_sub fun q ↦ if s.val < sx q (-1) then ev 11 (Z_c a k q) (-1) else 0]; /-> ⊢ … = (if s.val < sx 16 (-1) then ev 11 (Z_c a k 16) (-1) else 0) - if s.val < sx 0 (-1) then ev 11 (Z_c a k 0) (-1) else 0 -/ simp [e, sx_eq, s.2.not_gt]
  --> q : ℕ;  hq : q ∈ range 16
  --> ⊢ (∫ (η : ℝ) in -1..1, …) = ∫ (η : ℝ) in -1..1, if s.val < sx q η then -g q η else 0
  · exact intervalIntegral.integral_congr fun x u ↦ by simp [-neg_mul, clip_sx (ξ := x) (mem_range.1 hq) (by simpa using u)]

theorem atom_atom : Atom ((atom a k).law, 0) Act.val 1 (ev 11 <| Z_c a k ·) := .of_pw (by simp [sd_law]) fun s ↦ sd_law.trans (tail_atom h ha hk s)

theorem S_cum : S (atom a k) = 1 + Z_cum a k 16 := by
  isimp [← sub_eq_iff_eq_add', ← int_tail, tail_atom h ha hk, int_pw, mul_comm _ (ev ..), int_ev, Z_cum, Z_I1]

theorem S_atom : S (atom a k) = Z_S a := by
  have m := ((facts_Z_Plus h).1.2 a (by grind) k (by grind)).1.ne'
  --> m : Z_m a k ≠ 0
  simp only [S_cum h ha hk, Z_cum, Z_c, div_mul_eq_mul_div, ← sum_div, mul_div_assoc']
  --> ⊢ 1 + (∑ i ∈ range 16, Z_sx i * ∑ i_1 ∈ range 11, Z_c0 a k i i_1 * Z_I1 i_1) / Z_m a k = Z_S a
  rw [Z_m, div_div_cancel₀ (left_ne_zero_of_mul m)]; /-> ⊢ 1 + (Z_S a - 1) = Z_S a -/ ring

theorem dot_atom (hb : b ∈ range Z_A) (hl : l ∈ range (Z_cnt b)) : dot (atom a k) (atom b l) - 1 = Z_dot a k b l := by
  have e (d e u v x) : u * P_dp d x * (v * P_dp e x) = u * v * (d + e).choose d * P_dp (d + e) x := by simp only [P_dp, Nat.cast_add_choose]; field_simp; /-> ⊢ u * x ^ d * v * x ^ e = u * v * x ^ (d + e) -/ ring
  isimp [← int_tail_tail, tail_atom h ha hk, tail_atom h hb hl, pw_mul, int_pw, mul_comm (N_H / 2 * _), ev, sum_mul_sum, e]
  --> ⊢ ∑ x ∈ range 16, ∫ (ξ : ℝ) in -1..1, (∑ x_1 ∈ range 11, ∑ x_2 ∈ range 11, Z_c a k x x_1 * Z_c b l x x_2 * ↑((x_1 + x_2).choose x_1) * P_dp (x_1 + x_2) ξ) * (N_H / 2 * sx x ξ) = Z_dot a k b l
  isimp [sum_mul, mul_assoc, intervalIntegral.integral_finsetSum, intervalIntegral.integral_const_mul, int_dp']
  --> ⊢ ∑ x ∈ range 16, ∑ x_1 ∈ range 11, ∑ x_2 ∈ range 11, Z_c a k x x_1 * (Z_c b l x x_2 * (↑((x_1 + x_2).choose x_1) * (Z_sx x * Z_I (x_1 + x_2) 1))) = Z_dot a k b l
  rw [Z_dot, if_pos (by grind)]; simp only [Z_du, Z_I1, mul_sum]; congr! 3; /-> a✝² : x✝² ∈ range 16;  a✝¹ : x✝¹ ∈ range 11;  a✝ : x✝ ∈ range 11  ⊢ Z_c a k x✝² x✝¹ * (Z_c b l x✝² x✝ * (↑((x✝¹ + x✝).choose x✝¹) * (Z_sx x✝² * Z_I (x✝¹ + x✝) 1))) = Z_c a k x✝² x✝¹ * (Z_sx x✝² * (Z_c b l x✝² x✝ * (↑((x✝¹ + x✝).choose x✝¹) * Z_I (x✝¹ + x✝) 1))) -/ ring

theorem hinge_atom (u : 1 ≤ x) : hinge (atom a k) x =
    1 + (Z_cum a k (Z_pn 15 (Z_pos x)) + Z_sx (Z_pn 15 (Z_pos x)) * ∑ d ∈ range 11, Z_c a k (Z_pn 15 (Z_pos x)) d * Z_I d (Z_xi x)) := by
  have H {p ξ} := (atom_atom h ha hk).hinge (p := p) (ξ := ξ)
  --> H : ∀ {p : ℕ} {ξ : ℝ}, p < 16 → ξ ∈ Iv → (sd ((atom a k).law, 0) fun x => min (sx p ξ) x.val) = 1 + ((∑ q ∈ range p, ∫ (η : ℝ) in -1..1, ev 11 (Z_c a k q) η * (N_H / 2 * sx q η)) + ∫ (η : ℝ) in -1..ξ, ev 11 (Z_c a k p) η * (N_H / 2 * sx p η))
  simp only [sd_law, min_comm (sx ..), ← hinge.eq_1, int_ev] at H
  --> H : ∀ {p : ℕ} {ξ : ℝ}, p < 16 → ξ ∈ Iv → hinge (atom a k) (sx p ξ) = 1 + (∑ x ∈ range p, Z_sx x * ∑ d ∈ range 11, Z_c a k x d * Z_I d 1 + Z_sx p * ∑ d ∈ range 11, Z_c a k p d * Z_I d ξ)
  have (q : ℕ) (x : ℝ) : 0 ≤ x → x ≤ q + 1 → Z_pn q x ≤ q ∧ Z_pn q x ≤ x ∧ x ≤ Z_pn q x + 1 := by clear * -; induction q <;> rw [Z_pn] <;> simp <;> grind
  have := this 15 (Z_pos x) (by cont) ((min_le_right ..).trans (by norm_num))
  --> this : Z_pn 15 (Z_pos x) ≤ 15 ∧ ↑(Z_pn 15 (Z_pos x)) ≤ Z_pos x ∧ Z_pos x ≤ ↑(Z_pn 15 (Z_pos x)) + 1
  refine .trans ?_ (H (by omega) (by constructor <;> rw [Z_xi] <;> linarith))
  --> ⊢ hinge (atom a k) x = hinge (atom a k) (sx (Z_pn 15 (Z_pos x)) (Z_xi x))
  rw [show sx .. = exp (N_H * Z_pos x) by rw [sx, Z_xi]; ring_nf]; isimp [Z_pos, mul_min_of_nonneg, exp_monotone.map_min, mul_div_cancel₀, exp_log]
  --> ⊢ hinge (atom a k) x = hinge (atom a k) (min x (rexp (N_H * 16)))
  have : hinge (atom a k) (exp (N_H * 16)) = S (atom a k) := by
    rw [show exp _ = sx 15 1 by rw [sx]; ring_nf, H (by omega) one_mem, S_cum h ha hk, Z_cum, sum_range_succ _ 15]; /-> ⊢ 1 + (∑ x ∈ range 15, Z_sx x * ∑ d ∈ range 11, Z_c a k x d * Z_I d 1 + Z_sx 15 * ∑ d ∈ range 11, Z_c a k 15 d * Z_I d 1) = 1 + (∑ x ∈ range 15, Z_sx x * ∑ d ∈ range 11, Z_c a k x d * Z_I1 d + Z_sx 15 * ∑ d ∈ range 11, Z_c a k 15 d * Z_I1 d) -/ rfl
  rw [Monotone.map_min (f := hinge _) fun _ _ ↦ hinge_mono, this, min_eq_left (hinge_le_S ..)]
end

variable (hθ : |θ| ≤ 1e-5)
include hθ

theorem int_nθ (f : Survey → ℝ) (b : BM f := by cont) : ∫ Φ ~ nθ θ, f Φ = ∑ a ∈ range Z_A, ∑ k ∈ range (Z_cnt a), (Z_w 0 a k + θ * Z_w 1 a k) * f (atom a k) := by
  have e (w : ℕ → ℕ → NNReal) : ∫ Φ ~ ∑ a ∈ range Z_A, ∑ k ∈ range (Z_cnt a), w a k • pt (atom a k), f Φ = ∑ a ∈ range Z_A, ∑ k ∈ range (Z_cnt a), w a k * f (atom a k) := by ipush
  rw [nθ, e]; congr! 3 with a _ k
  --> a : ℕ;  a✝¹ : a ∈ range Z_A;  k : ℕ;  a✝ : k ∈ range (Z_cnt a)
  --> ⊢ ↑(Z_w 0 a k + θ * Z_w 1 a k).toNNReal = Z_w 0 a k + θ * Z_w 1 a k
  have := ((facts_Z_Plus h).1.2 a (by grind) k (by grind)).2.2
  --> this : 1e-5 * |Z_w 1 a k| ≤ Z_w 0 a k
  grw [← hθ, ← abs_mul] at this; /-> this : |θ * Z_w 1 a k| ≤ Z_w 0 a k -/ exact coe_toNNReal _ (by grind)

theorem prob_nθ : IsProb (nθ θ) := isProb_of_tot <| by
  --> ⊢ tot (nθ θ) = 1
  have := (facts_Z_Plus h).1.1; have a := Z_tot.eq_1 0; have b := Z_tot.eq_1 1
  --> this : 0 < Z_tot 0;  a : Z_tot 0 = ∑ a ∈ range Z_A, ∑ k ∈ range (Z_cnt a), Z_m a k * Z_ps a k ^ 0
  --> b : Z_tot 1 = ∑ a ∈ range Z_A, ∑ k ∈ range (Z_cnt a), Z_m a k * Z_ps a k ^ 1
  simp [tot, int_nθ h hθ fun _ ↦ 1, -integral_const, Z_w, sum_add_distrib, ← mul_sum, ← sum_div, mul_sub, ← sum_mul] at a b ⊢
  --> a : Z_tot 0 = ∑ x ∈ range Z_A, ∑ x_1 ∈ range (Z_cnt x), Z_m x x_1
  --> b : Z_tot 1 = ∑ x ∈ range Z_A, ∑ x_1 ∈ range (Z_cnt x), Z_m x x_1 * Z_ps x x_1
  --> ⊢ (∑ i ∈ range Z_A, ∑ i_1 ∈ range (Z_cnt i), Z_m i i_1) / Z_tot 0 + θ * ((∑ x ∈ range Z_A, ∑ x_1 ∈ range (Z_cnt x), Z_m x x_1 * Z_ps x x_1 - (∑ i ∈ range Z_A, ∑ i_1 ∈ range (Z_cnt i), Z_m i i_1) * (Z_tot 1 / Z_tot 0)) / Z_tot 0) = 1
  rw [← a, ← b]; field_simp; /-> ⊢ Z_tot 0 + θ * Z_tot 1 * (1 - 1) = Z_tot 0 -/ ring

theorem lip_nθ : lip (NN (nθ 0)) (NN (nθ 0)) i j = Z_nn 0 i j ∧ (j < 3 → lip (NN (nθ θ) - NN (nθ 0)) (NN (nθ θ) - NN (nθ 0)) i j = θ ^ 2 * Z_nn 1 i j) := by
  have K (δ e θ) (u : e * j < 3) (v : ∀ f, BM f → sd δ f = ∑ a ∈ range Z_A, ∑ k ∈ range (Z_cnt a), θ * Z_w e a k * f (atom a k)) :
      N_t i ^ j * (mom j (N_t i) δ / j.factorial) = θ ^ 2 * Z_nn e i j := by
    isimp [mom, qq, v, Z_nn, Z_gg, u, if_true, mul_sum, sum_div]; congr! 1 with a ha; rw [sum_comm]; congr! 3 with b hb k hk l hl
    --> a : ℕ;  ha : a ∈ range Z_A;  b : ℕ;  hb : b ∈ range Z_A;  k : ℕ;  hk : k ∈ range (Z_cnt a);  l : ℕ
    --> hl : l ∈ range (Z_cnt b)
    --> ⊢ N_t i ^ j * (θ * Z_w e a k * (θ * Z_w e b l * (rexp (-(N_t i * S (atom a k))) * rexp (-(N_t i * S (atom b l))) * (dot (atom a k) (atom b l) - 1) ^ j)) / ↑j.factorial) = θ ^ 2 * (N_t i ^ j * (Z_ex i a * (Z_ex i b * (Z_w e a k * Z_w e b l * Z_dot a k b l ^ j)) / ↑j.factorial))
    rw [dot_atom h ha hk hb hl, S_atom h ha hk, S_atom h hb hl, Z_ex, Z_ex]; /-> ⊢ N_t i ^ j * (θ * Z_w e a k * (θ * Z_w e b l * (rexp (-(N_t i * Z_S a)) * rexp (-(N_t i * Z_S b)) * Z_dot a k b l ^ j)) / ↑j.factorial) = θ ^ 2 * (N_t i ^ j * (rexp (-(N_t i * Z_S a)) * (rexp (-(N_t i * Z_S b)) * …) / ↑j.factorial)) -/ ring
  have z := @int_nθ 0 h (by norm_num)
  --> z : ∀ (f : Survey → ℝ), autoParam (BM f) int_nθ._auto_1 → ∫ Φ ~ nθ 0, f Φ = ∑ a ∈ range Z_A, ∑ k ∈ range (Z_cnt a), (Z_w 0 a k + 0 * Z_w 1 a k) * f (atom a k)
  refine ⟨?_, fun u ↦ (lip_mom (_, _) fun _ ↦ rfl).trans (K _ _ _ (by omega) fun f _ ↦ ?_)⟩
  --> ⊢ lip (NN (nθ 0)) (NN (nθ 0)) i j = Z_nn 0 i j
  · rw [lip_mom _ fun _ ↦ sd_law.symm, K _ 0 1 (by omega) fun f _ ↦ by simp [sd_law, z f ‹_›]]; /-> ⊢ 1 ^ 2 * Z_nn 0 i j = Z_nn 0 i j -/ simp
  --> u : j < 3;  f : Survey → ℝ;  x✝ : BM f
  --> ⊢ sd (nθ θ, nθ 0) f = ∑ a ∈ range Z_A, ∑ k ∈ range (Z_cnt a), θ * Z_w 1 a k * f (atom a k)
  · simp [sd, z f ‹_›, int_nθ h hθ f, add_mul, sum_add_distrib]

end AP.Zx
end
end

section -- R.Main
/-! The ball around `n₊` is Good. -/

open MeasureTheory Finset Numerics Real

noncomputable section
set_option maxHeartbeats 400000

namespace AP.Rx
open Gx Nx Zx
open scoped Gt Ex
open Ex (mom sd qq)

variable {i q r : ℕ} {t θ : ℝ} {ν : Law Survey}

theorem ip_mom {W ν'} : ip W (NN ν - NN ν') (NN ν - NN ν') = ∑ i ∈ range 110, ∑ j ∈ range 61, N_c i * W i j * (N_t i ^ j * (mom j (N_t i) (ν, ν') / j.factorial)) := by
  simp only [ip_lip, lip_mom (F := NN ν - NN ν') (ν, ν') fun _ ↦ rfl]

variable (h : Facts)
include h

theorem mix_A (c : Act) : ∃ m < 258, ∃ x ∈ Set.Icc 0 16, c.val ∈ Set.Icc (G_A m) (G_A (m + 1)) ∧ c.val = G_A m + x * ((G_A (m + 1) - G_A m) / 16) ∧
    ∀ j, G_H c.val j = R_H m j + x * ((R_H (m + 1) j - R_H m j) / 16) := by
  obtain ⟨m, hm, a, b, _, _, e, k, l⟩ := exists_mix (n := 257) G_A (fun _ _ _ k ↦ A_le k.le) (A_zero ▸ c.2) (c.3.trans (facts_G_Chk h).2.2.2.2.2.2.1.1)
  --> m : ℕ;  hm : m < 257 + 1;  a b : ℝ;  left✝¹ : 0 ≤ a;  left✝ : 0 ≤ b;  e : a + b = 1
  --> k : a * G_A m + b * G_A (m + 1) = c.val
  --> l : ∀ m_1 < 257 + 2, min c.val (G_A m_1) = a * min (G_A m) (G_A m_1) + b * min (G_A (m + 1)) (G_A m_1)
  have := A_le (m.le_add_right 1); cases eq_sub_of_add_eq e
  --> this : G_A m ≤ G_A (m + 1);  left✝ : 0 ≤ 1 - b;  e : 1 - b + b = 1
  --> k : (1 - b) * G_A m + b * G_A (m + 1) = c.val
  --> l : ∀ m_1 < 257 + 2, min c.val (G_A m_1) = (1 - b) * min (G_A m) (G_A m_1) + b * min (G_A (m + 1)) (G_A m_1)
  refine ⟨m, hm, 16 * b, ⟨by linarith, by linarith⟩, ⟨by nlinarith, by nlinarith⟩, by linarith, fun j ↦ ?_⟩
  --> j : ℕ  ⊢ G_H c.val j = R_H m j + 16 * b * ((R_H (m + 1) j - R_H m j) / 16)
  simp only [R_H, G_H, ← sum_sub_distrib, sum_div, mul_sum, ← sum_add_distrib]; congr! 1 with _ u; rw [min_comm, l _ (mem_range.1 u)]; simp only [min_comm]; /-> u : x✝ ∈ range 259  ⊢ G_P j x✝ * ((1 - b) * min (G_A m) (G_A x✝) + b * min (G_A x✝) (G_A (m + 1)) - 1) = G_P j x✝ * (min (G_A m) (G_A x✝) - 1) + 16 * b * ((G_P j x✝ * (min (G_A x✝) (G_A (m + 1)) - 1) - G_P j x✝ * (min (G_A m) (G_A x✝) - 1)) / 16) -/ ring

theorem is_probe (hq : q < 3) (c) : Probe q (probe c q) (pref c q) := by
  obtain ⟨m, hm, -, -, ⟨_, _⟩, -⟩ := mix_A h c
  --> m : ℕ;  hm : m < 258;  left✝ : G_A m ≤ c.val;  right✝ : c.val ≤ G_A (m + 1)
  have (Φ : _) : 0 ≤ Qf Φ Φ := by simpa using dot_le_Qf h Φ 0
  refine ⟨h, hq, ?_, ?_, ?_, ?_⟩; /-> ⊢ Continuous (probe c q) -/ iterate 2 interval_cases q <;> simp +unfoldPartialApp only [probe] <;> cont
  --> ⊢ ∀ j < 33, 0 ≤ pref c q j
  all_goals intro j hj; have (m) (hm : m ∈ range 259) := (facts_G_Tab h).1 j hj m (mem_range.1 hm); unfold pref; split_ifs with e
  --> j : ℕ;  hj : j < 33;  this : ∀ m ∈ range 259, 0 ≤ G_P j m;  e : q = 1  ⊢ 0 ≤ G_H c.val j / √c.val
  · cont
  --> j : ℕ;  hj : j < 33;  this : ∀ m ∈ range 259, 0 ≤ G_P j m;  e : ¬q = 1  ⊢ 0 ≤ G_R q j
  · exact ((facts_G_Chk h).2.2.1 0 two_pos q hq j hj).2.1
  --> j : ℕ;  hj : j < 33;  this : ∀ m ∈ range 259, 0 ≤ G_P j m;  e : q = 1
  --> ⊢ G_H c.val j / √c.val ≤ G_R q j
  · have := @one_le_A (m + 1); grw [e, ← (facts_R_Ball h).2.1.1 m hm j hj, R_H, G_H, G_H]; /-> this : 1 ≤ G_A (m + 1)  ⊢ (∑ m ∈ range 259, G_P j m * (min (G_A m) c.val - 1)) / √c.val ≤ (∑ m_1 ∈ range 259, G_P j m_1 * (min (G_A m_1) (G_A (m + 1)) - 1)) / √(G_A m) -/ gcongr
  --> j : ℕ;  hj : j < 33;  this : ∀ m ∈ range 259, 0 ≤ G_P j m;  e : ¬q = 1  ⊢ G_R q j ≤ G_R q j
  · rfl

theorem le_mixw (hr : r < 2) (hq : q < 3) (ht : 0 < t) : 0 < mixw (R_a q) t ∧ 1 ≤ mixw (R_a q) t * (exp (1 * t) * G_Wf r q t) := by
  have F (n hn) := (facts_R_Ball h).2.2.1 n hn r hr q hq
  --> F : ∀ n < 2301, 0 < R_Wl r q n ∧ ∀ u < 2, 1 / R_Wl r q n ≤ ∑ p ∈ range 48, min (R_a q p * R_ex u n p) (R_a q p * R_ex (2 * u) n p)
  have a := Above.le (fun n hn ↦ (F n hn).2) ht; obtain ⟨n0, -, n2⟩ := Ex.tcell_spec t; generalize Ex.tcell t = n at a n0 n2
  --> n : ℕ;  a : 1 / R_Wl r q n ≤ mixw (R_a q) t;  n0 : n ≤ 2300;  n2 : n < 2300 → |t| < E_t (n + 1)
  replace F := (F n (by omega)).1; have p := (one_div_pos.2 F).trans_le a
  --> F : 0 < R_Wl r q n;  p : 0 < mixw (R_a q) t
  refine ⟨p, ((div_le_iff₀ F).1 a).trans ?_⟩; gcongr; simp only [R_Wl, G_Wf, mul_sum, mul_left_comm (exp _), ← exp_add]; gcongr with j hj
  --> j : ℕ;  hj : j ∈ range 33  ⊢ 0 ≤ G_W r q j
  · exact ((facts_G_Chk h).2.2.1 r hr q hq j (mem_range.1 hj)).1
  --> j : ℕ;  hj : j ∈ range 33
  --> ⊢ (if n < 2300 ∨ j = 0 then rexp (E_t (n + 1) * (1 - G_S j)) else 0) ≤ rexp (1 * t + -(t * G_S j))
  split_ifs with e; swap; /-> e : ¬(n < 2300 ∨ j = 0)  ⊢ 0 ≤ rexp (1 * t + -(t * G_S j)) -/ cont
  --> e : n < 2300 ∨ j = 0  ⊢ rexp (E_t (n + 1) * (1 - G_S j)) ≤ rexp (1 * t + -(t * G_S j))
  obtain e | rfl := e; swap; /-> hj : 0 ∈ range 33  ⊢ rexp (E_t (n + 1) * (1 - G_S 0)) ≤ rexp (1 * t + -(t * G_S 0)) -/ simp [G_S]
  --> e : n < 2300
  gcongr; /-> ⊢ E_t (n + 1) * (1 - G_S j) ≤ 1 * t + -(t * G_S j) -/ nlinarith only [lt_of_abs_lt (n2 e), @one_le_node j]

theorem dev_plus (hq : q < 3) (c) : ∃ m < 258, ∃ k < 16, ∀ i, |dev (nθ 0) (probe c q) (pref c q) (el (N_t i))| ≤ R_bd q m k i := by
  obtain ⟨m, hm, x, X, C, e, H⟩ := mix_A h c
  --> m : ℕ;  hm : m < 258;  x : ℝ;  X : x ∈ Set.Icc 0 16;  C : c.val ∈ Set.Icc (G_A m) (G_A (m + 1))
  --> e : c.val = G_A m + x * ((G_A (m + 1) - G_A m) / 16)
  --> H : ∀ (j : ℕ), G_H c.val j = R_H m j + x * ((R_H (m + 1) j - R_H m j) / 16)
  obtain ⟨k, hk, x0, x1⟩ := exists_cell (x := x) (n := 15) Nat.cast (mod_cast X.1) X.2
  --> k : ℕ;  hk : k < 15 + 1;  x0 : ↑k ≤ x;  x1 : x ≤ ↑(k + 1)
  refine ⟨m, hm, k, hk, fun i ↦ ?_⟩
  --> i : ℕ
  have D (k u w) (_ : BM u) (b : ∀ j, w j = R_rf m k j) (e : ∀ a l, (∀ m < 258, ∀ k < 19, R_hg m k a l = hinge (atom a l) (R_cc m k)) →
      u (atom a l) = if k < 18 then R_hg m k a l - 1 else if k = 18 then 1 else R_Qf a l) : R_D m k i = dev (nθ 0) u w (el (N_t i)) := by
    rw [dev, int_nθ h (by norm_num) _, funext b]; refine congrArg (· - _) ?_
    --> ⊢ ∑ a ∈ range Z_A, Z_ex i a * R_ob m k a = ∑ a ∈ range Z_A, ∑ k ∈ range (Z_cnt a), (Z_w 0 a k + 0 * Z_w 1 a k) * (el (N_t i) (S (atom a k)) * u (atom a k))
    simp only [R_ob, mul_sum]; congr! 2 with a ha l hl
    --> a : ℕ;  ha : a ∈ range Z_A;  l : ℕ;  hl : l ∈ range (Z_cnt a)
    --> ⊢ Z_ex i a * (Z_w 0 a l * if k < 18 then R_hg m k a l - 1 else if k = 18 then 1 else R_Qf a l) = (Z_w 0 a l + 0 * Z_w 1 a l) * (el (N_t i) (S (atom a l)) * u (atom a l))
    rw [S_atom h ha hl, e _ _ fun m a k b ↦ (hinge_atom h ha hl ((facts_R_Ball h).2.1.2 m a k b)).symm, el, Z_ex]; /-> ⊢ rexp (-(N_t i * Z_S a)) * … = (Z_w 0 a l + 0 * Z_w 1 a l) * (rexp (-(N_t i * Z_S a)) * if k < 18 then R_hg m k a l - 1 else if k = 18 then 1 else R_Qf a l) -/ ring
  interval_cases q
  --> hq : 0 < 3  ⊢ |dev (nθ 0) (probe c 0) (pref c 0) (el (N_t i))| ≤ R_bd 0 m k i
  · exact congr(|$(D 18 (fun _ ↦ 1) _ (by cont) (fun _ ↦ rfl) (by simp))|).ge
  swap
  --> hq : 2 < 3  ⊢ |dev (nθ 0) (probe c 2) (pref c 2) (el (N_t i))| ≤ R_bd 2 m k i
  · exact congr(|$(D 20 (fun Φ ↦ Qf Φ Φ) _ (by cont) (fun _ ↦ rfl) fun a l e ↦ by
      change _ = R_Qf a l; unfold Qf R_Qf; congr! 2 with m hm n hn
      rw [mem_range] at hm hn; simp (disch := omega) only [feat, R_ft, e, R_cc, if_true, min_eq_left])|).ge
  --> hq : 1 < 3  ⊢ |dev (nθ 0) (probe c 1) (pref c 1) (el (N_t i))| ≤ R_bd 1 m k i
  let f (x) := dev (nθ 0) (hinge · (G_A m + x * ((G_A (m + 1) - G_A m) / 16)) - 1) (fun j ↦ R_H m j + x * ((R_H (m + 1) j - R_H m j) / 16)) (el (N_t i))
  replace D (k) (l : k < 18) : R_D m k i = f k := D _ _ _ (by cont) (by simp [R_rf, l]) fun _ _ e ↦ by rw [e _ hm _ (by omega), R_cc, if_pos l, if_neg l.ne]
  have T (x y z) (a : 0 ≤ y - x) (b : 0 ≤ z - y) : (z - y) * f x + (y - x) * f z ≤ (z - x) * f y := by
    unfold f; generalize (G_A (m + 1) - _) / 16 = d
    --> d : ℝ
    --> ⊢ (z - y) * dev (nθ 0) (fun x_1 => hinge x_1 (G_A m + x * d) - 1) (fun j => R_H m j + x * ((R_H (m + 1) j - R_H m j) / 16)) (el (N_t i)) + (y - x) * dev (nθ 0) (fun x => hinge x (G_A m + z * d) - 1) (fun j => R_H m j + z * ((R_H (m + 1) j - R_H m j) / 16)) (el (N_t i)) ≤ (z - x) * dev (nθ 0) (fun x => hinge x (G_A m + y * d) - 1) (fun j => R_H m j + y * ((R_H (m + 1) j - R_H m j) / 16)) (el (N_t i))
    have : 0 ≤ ∫ Φ ~ nθ 0, el (N_t i) (S Φ) * ((z - x) * hinge Φ (G_A m + y * d) - ((z - y) * hinge Φ (G_A m + x * d) + (y - x) * hinge Φ (G_A m + z * d))) :=
      int_nonneg fun Φ ↦ mul_nonneg (by cont) (sub_nonneg.2 (by
        --> Φ : Survey
        --> ⊢ (z - y) * hinge Φ (G_A m + x * d) + (y - x) * hinge Φ (G_A m + z * d) ≤ (z - x) * hinge Φ (G_A m + y * d)
        ipull [hinge]; imono s; obtain e | e := min_choice s.val (G_A m + y * d)
        --> s : Act;  e : min s.val (G_A m + y * d) = s.val
        --> ⊢ (z - y) * min s.val (G_A m + x * d) + (y - x) * min s.val (G_A m + z * d) ≤ (z - x) * min s.val (G_A m + y * d)
        · grw [e, min_le_left, min_le_left]; /-> ⊢ (z - y) * s.val + (y - x) * s.val ≤ (z - x) * s.val -/ linarith only
        --> s : Act;  e : min s.val (G_A m + y * d) = G_A m + y * d
        --> ⊢ (z - y) * min s.val (G_A m + x * d) + (y - x) * min s.val (G_A m + z * d) ≤ (z - x) * min s.val (G_A m + y * d)
        · grw [e, min_le_right, min_le_right]; /-> ⊢ (z - y) * (G_A m + x * d) + (y - x) * (G_A m + z * d) ≤ (z - x) * (G_A m + y * d) -/ linarith only))
    isplit [dev, mul_sub (el ..), mul_add (el ..), mul_left_comm (el ..)] at this ⊢
    --> this : 0 ≤ ((z - x) * ∫ x ~ nθ 0, el (N_t i) (S x) * hinge x (G_A m + y * d)) - (((z - y) * ∫ x_1 ~ nθ 0, el (N_t i) (S x_1) * hinge x_1 (G_A m + x * d)) + (y - x) * ∫ x ~ nθ 0, el (N_t i) (S x) * hinge x (G_A m + z * d))
    --> ⊢ (z - y) * ((∫ x_1 ~ nθ 0, el (N_t i) (S x_1) * hinge x_1 (G_A m + x * d)) - (∫ x ~ nθ 0, el (N_t i) (S x)) * 1 - qd … (el (N_t i))) + (y - x) * ((∫ x ~ nθ 0, el (N_t i) (S x) * hinge x (G_A m + z * d)) - (∫ x ~ nθ 0, el (N_t i) (S x)) * 1 - qd … (el (N_t i))) ≤ (z - x) * ((∫ x ~ nθ 0, el (N_t i) (S x) * hinge x (G_A m + y * d)) - (∫ x ~ nθ 0, el (N_t i) (S x)) * 1 - qd … (el (N_t i)))
    simp only [qd, add_mul, sum_add_distrib, mul_assoc, ← mul_sum]; linarith only [this]
  rw [dev_one, R_bd, if_pos rfl, D, D, D, abs_div, abs_of_nonneg (sqrt_nonneg _)] <;> try omega
  --> ⊢ |dev (nθ 0) (fun x => hinge x c.val - 1) (G_H c.val) (el (N_t i))| / √c.val ≤ max |f ↑k| (|f ↑(k + 1)| + |f ↑(k + 1) - f ↑(k + 2)|) / √(G_A m)
  gcongr; swap; /-> ⊢ G_A m ≤ c.val -/ exact C.1
  --> ⊢ |dev (nθ 0) (fun x => hinge x c.val - 1) (G_H c.val) (el (N_t i))| ≤ max |f ↑k| (|f ↑(k + 1)| + |f ↑(k + 1) - f ↑(k + 2)|)
  rw [funext H, e]; change |f x| ≤ _; push_cast at x1 ⊢
  --> x1 : x ≤ ↑k + 1  ⊢ |f x| ≤ max |f ↑k| (|f (↑k + 1)| + |f (↑k + 1) - f (↑k + 2)|)
  have a := T k x (k + 1) (by linarith) (by linarith); have b := T x (k + 1) (k + 2) (by linarith) (by linarith)
  --> a : (↑k + 1 - x) * f ↑k + (x - ↑k) * f (↑k + 1) ≤ (↑k + 1 - ↑k) * f x
  --> b : (↑k + 2 - (↑k + 1)) * f x + (↑k + 1 - x) * f (↑k + 2) ≤ (↑k + 2 - x) * f (↑k + 1)
  clear_value f; clear * - a b x0 x1; generalize e : max |f k| _ = M; obtain ⟨u, v⟩ := max_le_iff.1 e.le
  --> M : ℝ;  e : max |f ↑k| (|f (↑k + 1)| + |f (↑k + 1) - f (↑k + 2)|) = M;  u : |f ↑k| ≤ M
  --> v : |f (↑k + 1)| + |f (↑k + 1) - f (↑k + 2)| ≤ M  ⊢ |f x| ≤ M
  have := abs_nonneg (f (k + 1) - f (k + 2))
  --> this : 0 ≤ |f (↑k + 1) - f (↑k + 2)|
  exact abs_le.2 ⟨by linear_combination a + (k + 1 - x) * (u + neg_abs_le (f k)) + (x - k) * (v + neg_abs_le (f (k + 1)) + this),
    by nlinarith [le_abs_self (f (k + 1)), le_abs_self (f (k + 1) - f (k + 2))]⟩

theorem ball [IsProb ν] (hr : r < 1) (k : nrm R_W (NN ν - NN (nθ 0)) ≤ 4e-5) : Ball r ν := ⟨‹_›, fun c q hq ↦ ⟨is_probe h hq c, by omega, hr, by
  --> ⊢ ∃ κ v, HI κ v ∧ v ≤ 1 ∧ ∀ t > 0, 0 ≤ κ t ∧ t ^ q * dev ν (probe c q) (pref c q) (el t) ^ 2 ≤ t * κ t * G_Wf r q t
  replace hr : r < 2 := by omega
  obtain ⟨-, -, _, _, w0, wR⟩ := is_probe h hq c; obtain ⟨m, hm, n, hn, D⟩ := dev_plus h hq c
  --> cont✝ : Continuous (probe c q);  u0✝ : ∀ (Φ : Survey), 0 ≤ probe c q Φ;  w0 : ∀ j < 33, 0 ≤ pref c q j
  --> wR : ∀ j < 33, pref c q j ≤ G_R q j;  m : ℕ;  hm : m < 258;  n : ℕ;  hn : n < 16
  --> D : ∀ (i : ℕ), |dev (nθ 0) (probe c q) (pref c q) (el (N_t i))| ≤ R_bd q m n i
  obtain ⟨F, _, _⟩ := (facts_R_Ball h).1 m hm n hn q hq
  --> F : R_row q m n ≤ R_eta q;  left✝ : 0 < R_eta q;  right✝ : 0 < 1 - R_eta q
  have M (t δ) : _ ≤ R_hs q * mom q t δ := sq_le_mom h c hq
  --> M : ∀ (t : ℝ) (δ : Ex.SLaw Survey), (sd δ fun Φ => el t (S Φ) * probe c q Φ) ^ 2 ≤ R_hs q * mom q t δ
  have z (e : q = 0) : dev ν (probe c q) (pref c q) (fun _ ↦ 1) = 0 := by simp [e, dev_zero h, qd, (facts_G_Tab h).2.2.1]
  --> z : q = 0 → (dev ν (probe c q) (pref c q) fun x => 1) = 0
  generalize probe c q = u, pref c q = w at *
  --> u : Survey → ℝ;  w : ℕ → ℝ;  cont✝ : Continuous u;  u0✝ : ∀ (Φ : Survey), 0 ≤ u Φ
  --> w0 : ∀ j < 33, 0 ≤ w j;  wR : ∀ j < 33, w j ≤ G_R q j
  --> D : ∀ (i : ℕ), |dev (nθ 0) u w (el (N_t i))| ≤ R_bd q m n i
  --> M : ∀ (t : ℝ) (δ : Ex.SLaw Survey), (sd δ fun Φ => el t (S Φ) * u Φ) ^ 2 ≤ R_hs q * mom q t δ
  --> z : q = 0 → (dev ν u w fun x => 1) = 0
  --> ⊢ ∃ κ v, HI κ v ∧ v ≤ 1 ∧ ∀ t > 0, 0 ≤ κ t ∧ t ^ q * dev ν u w (el t) ^ 2 ≤ t * κ t * G_Wf r q t
  obtain ⟨δ, e⟩ : ∃ δ : Ex.SLaw Survey, ∀ f : ℝ → ℝ, BM (f <| S ·) → (∫ Φ ~ δ.1, f (S Φ) = ∫ Φ ~ ν, f (S Φ) * u Φ) ∧ ∫ Φ ~ δ.2, f (S Φ) = qd w f :=
    ⟨(wt u ν, ∑ j ∈ range 33, (w j).toNNReal • pt (sure (clip (G_S j)))), fun f _ ↦ by
      --> f : ℝ → ℝ;  x✝ : BM fun x => f (S x)
      --> ⊢ ∫ Φ ~ (wt u ν, ∑ j ∈ range 33, (w j).toNNReal • pt (sure (clip (G_S j)))).1, f (S Φ) = ∫ Φ ~ ν, f (S Φ) * u Φ ∧ ∫ Φ ~ (wt u ν, ∑ j ∈ range 33, (w j).toNNReal • pt (sure (clip (G_S j)))).2, f (S Φ) = qd w f
      ipush [mul_comm (u _), true_and]; /-> ⊢ ∑ x ∈ range 33, ↑(w x).toNNReal * f (S (sure (clip (G_S x)))) = qd w f -/ exact sum_congr rfl fun j l ↦ by rw [S_node h l, coe_toNNReal _ (w0 j (mem_range.1 l))]⟩
  have d (f : ℝ → ℝ) (b : BM (f <| S ·)) : ∮ Φ ~ δ, f (S Φ) = dev ν u w f := by simp only [sd, e f b, dev]
  obtain ⟨v, I, V⟩ := cont_disc (k := q) (β := 1) (δ := δ) (K := fun _ _ ↦ 1) (g := fun Φ ↦ 1 / √(S Φ) ^ q) h (R_a q) (by omega) (by simp) (fun Φ ↦ ⟨one_le_S Φ, S_le Φ⟩)
    (fun l ↦ by rw [qq, d (fun _ ↦ 1) (by cont), z l]; simp [sd]) fun Φ Ψ ↦ by
      --> Φ Ψ : Survey  ⊢ |1| ≤ 1 / √(S Φ) ^ q * (1 / √(S Ψ) ^ q) * (S Φ + S Ψ - 1) ^ q
      rw [abs_one]; field_simp; rw [← mul_pow]; gcongr; /-> ⊢ √(S Φ) * √(S Ψ) ≤ S Φ + S Ψ - 1 -/ nlinarith only [sq_nonneg (√(S Φ) - √(S Ψ)), sq_sqrt (S_pos Φ).le, sq_sqrt (S_pos Ψ).le, one_le_S Φ, one_le_S Ψ]
  --> v : ℝ
  --> I : Ex.HasInt (fun t => t ^ q / t * (rexp (1 * t) * mixw (R_a q) t * lapq δ S (fun x x_1 => 1) t)) v
  --> V : |∑ i ∈ range 110, N_c i * N_t i ^ q * (rexp (1 * N_t i) * mixw (R_a q) (N_t i) * lapq δ S (fun x x_1 => 1) (N_t i)) - v| ≤ (∑ p ∈ range 48, |R_a q p|) * (R_eps q * (∫ x ~ δ.1 + δ.2, 1 / √(S x) ^ q) ^ 2)
  have L (t) : lapq δ S (fun _ _ ↦ 1) t = dev ν u w (el t) ^ 2 := by rw [← d _ (by cont)]; ssplit [lapq, el]; /-> ⊢ ((sd δ fun x => rexp (-(t * S x))) * sd δ fun x => rexp (-(t * S x))) * 1 = (sd δ fun x => rexp (-(t * S x))) ^ 2 -/ ring
  --> L : ∀ (t : ℝ), lapq δ S (fun x x_1 => 1) t = dev ν u w (el t) ^ 2
  simp only [L] at I V
  --> I : Ex.HasInt (fun t => t ^ q / t * (rexp (1 * t) * mixw (R_a q) t * dev ν u w (el t) ^ 2)) v
  --> V : |∑ x ∈ range 110, N_c x * N_t x ^ q * (rexp (1 * N_t x) * mixw (R_a q) (N_t x) * dev ν u w (el (N_t x)) ^ 2) - v| ≤ …
  refine ⟨_, v, ⟨I.1, I.2⟩, ?_, fun t ht ↦ have ⟨_, l⟩ := le_mixw h hr hq ht; ⟨by cont, (le_mul_of_one_le_right (by cont) l).trans_eq (by field_simp)⟩⟩
  --> ⊢ v ≤ 1
  have T : ∫ Φ ~ δ.1 + δ.2, 1 / √(S Φ) ^ q ≤ √(R_hs q) + ∑ j ∈ range 33, G_R q j / √(G_S j) ^ q := by
    isimp [int_add_law, e (1 / √· ^ q), qd, mul_one_div]; gcongr with j l; swap; /-> j : ℕ;  l : j ∈ range 33  ⊢ w j ≤ G_R q j -/ exact wR j (mem_range.1 l)
    --> ⊢ ∫ Φ ~ ν, 1 / √(S Φ) ^ q * u Φ ≤ √(R_hs q)
    refine int_le_const fun Φ ↦ le_sqrt_of_sq_le ?_
    --> Φ : Survey  ⊢ (1 / √(S Φ) ^ q * u Φ) ^ 2 ≤ R_hs q
    have := M 0 (pt Φ, 0); simp [mom, qq, sd, int_pt, el] at this
    --> this : u Φ ^ 2 ≤ R_hs q * (dot Φ Φ - 1) ^ q
    grw [mul_pow, this, show dot Φ Φ - 1 ≤ √(S Φ) ^ 2 by grw [sq_sqrt (by cont), dot_le_left]; simp, pow_right_comm _ 2]; field_simp; /-> ⊢ R_hs q ≤ R_hs q -/ rfl
  have A (i) : exp (1 * N_t i) * mixw (R_a q) (N_t i) * dev ν u w (el (N_t i)) ^ 2 ≤ R_mix q i * (R_bd q m n i ^ 2 / R_eta q + R_hs q * mom q (N_t i) (ν, nθ 0) / (1 - R_eta q)) := by
    gcongr; /-> ⊢ rexp (1 * N_t i) * mixw (R_a q) (N_t i) ≤ R_mix q i -/ exact le_abs_self _
    --> ⊢ dev ν u w (el (N_t i)) ^ 2 ≤ R_bd q m n i ^ 2 / R_eta q + R_hs q * mom q (N_t i) (ν, nθ 0) / (1 - R_eta q)
    grw [← M, ← D, sq_abs, show sd _ _ = dev ν u w (el (N_t i)) - dev (nθ 0) u w (el (N_t i)) by simp [sd, dev]]
    --> ⊢ dev ν u w (el (N_t i)) ^ 2 ≤ dev (nθ 0) u w (el (N_t i)) ^ 2 / R_eta q + (dev ν u w (el (N_t i)) - dev (nθ 0) u w (el (N_t i))) ^ 2 / (1 - R_eta q)
    generalize dev ν .. = x, dev (nθ 0) .. = y; field_simp; /-> x y : ℝ  ⊢ x ^ 2 * R_eta q * (1 - R_eta q) ≤ y ^ 2 * (1 - R_eta q) + R_eta q * (x - y) ^ 2 -/ linarith only [sq_nonneg (y - R_eta q * x)]
  have B : ∑ i ∈ range 110, N_c i * N_t i ^ q * (R_mix q i * (R_hs q * mom q (N_t i) (ν, nθ 0) / (1 - R_eta q))) ≤ (1 - R_eta q) / 16e-10 * 4e-5 ^ 2 := by
    grw [← (sqrt_le_iff.1 k).2, ip_mom, mul_sum]; refine sum_le_sum fun i _ ↦ ?_
    --> i : ℕ;  x✝ : i ∈ range 110
    --> ⊢ … ≤ (1 - R_eta q) / 16e-10 * ∑ j ∈ range 61, N_c i * R_W i j * (N_t i ^ j * (mom j (N_t i) (ν, nθ 0) / ↑j.factorial))
    grw [← single_le_sum (a := q) (by cont) (mem_range.2 (by omega)), R_W, if_pos hq]; apply le_of_eq; field_simp; /-> ⊢ R_mix q i * R_hs q * mom q (N_t i) (ν, nθ 0) * 16e-10 = R_mix q i * R_hs q * mom q (N_t i) (ν, nθ 0) * 4e-5 ^ 2 -/ ring
  have := eps_nonneg h q; replace V := sub_le_of_abs_sub_le_left V
  --> this : 0 ≤ R_eps q
  --> V : v - … ≤ ∑ x ∈ range 110, N_c x * N_t x ^ q * (rexp (1 * N_t x) * mixw (R_a q) (N_t x) * dev ν u w (el (N_t x)) ^ 2)
  grw [T, sum_le_sum fun i _ ↦ mul_le_mul_of_nonneg_left (A i) (by cont)] at V
  --> V : v - (∑ p ∈ range 48, |R_a q p|) * (R_eps q * (√(R_hs q) + ∑ j ∈ range 33, G_R q j / √(G_S j) ^ q) ^ 2) ≤ ∑ i ∈ range 110, N_c i * N_t i ^ q * (R_mix q i * (R_bd q m n i ^ 2 / R_eta q + R_hs q * mom q (N_t i) (ν, nθ 0) / (1 - R_eta q)))
  simp only [mul_add, sum_add_distrib] at V; rw [R_row] at F; rw [div_mul_eq_mul_div, mul_div_assoc] at B; norm_num1 at B; /-> F : ∑ i ∈ range 110, N_c i * N_t i ^ q * (R_mix q i * (R_bd q m n i ^ 2 / R_eta q)) + (∑ p ∈ range 48, |R_a q p|) * (R_eps q * (√(R_hs q) + ∑ j ∈ range 33, G_R q j / √(G_S j) ^ q) ^ 2) ≤ R_eta q;  V : … ≤ ∑ x ∈ range 110, N_c x * N_t x ^ q * (R_mix q x * (R_bd q m n x ^ 2 / R_eta q)) + ∑ x ∈ range 110, N_c x * N_t x ^ q * (R_mix q x * (R_hs q * mom q (N_t x) (ν, nθ 0) / (1 - R_eta q)));  B : … ≤ (1 - R_eta q) * 1 -/ linarith only [V, F, B]⟩⟩

theorem goalR : GoalR R_W (nθ 0) 4e-5 (26 * R_eps 1) := ⟨rule_bethe h, fun _ ↦ ball h one_pos, by simp only [nrm, ip_mom, mom, qq, sd]; cont⟩

end AP.Rx
end
end

section -- S.Jet
/-! A train without jumps, doubled by its derivative, solves `Gen`. -/

open MeasureTheory Finset Numerics Matrix

noncomputable section
set_option maxHeartbeats 400000

namespace AP.Sx
open Ex Nx Qx Topology

/-- `T j` has the matrices that lead to states with `j` legs to come. -/
def Lg (T : ℕ → Tr) (j q p : ℕ) (z : ℝ) : Mat := if p < 16 then Ks (T (j + 1)) q (p + 1) * (T j).R p (2 * (z - p) - 1) else 0
def Pm (T : ℕ → Tr) (q : ℕ) : ℕ → (ℕ → ℝ) → Mat
  | 0, _ => Ks (T 0) q 16
  | j + 1, u => Lg T j q ⌊u 0⌋₊ (u 0) * Pm T (⌊u 0⌋₊ + 1) j fun i ↦ u (i + 1)
def Rt (T : ℕ → Tr) (o : St → ℝ) (q : ℕ) : ℕ → Pt → St → ℝ
  | 0, _ => Ks (T 0) q 16 *ᵥ o
  | j + 1, x => fun a ↦ dg 1 (fun p ξ ↦ (Ks (T (j + 1)) q (p + 1) *ᵥ (T j).R p ξ *ᵥ Rt T o (p + 1) j fun i ↦ x (i + 1)) a) (x 0)
def tn (T : ℕ → Tr) (v : ℕ → St → ℝ) (o : St → ℝ) : Vec := fun j x ↦ v j ⬝ᵥ Rt T o 0 j x

structure Jet (T : ℕ → Tr) (N E : Mat) : Prop where
  cts : ∀ j p a b, Continuous ((T j).R p · a b)
  K : ∀ j p, Commute N ((T j).K p) ∧ Commute E ((T j).K p)
  R : ∀ j p ξ, Commute N ((T j).R p ξ) ∧ ∃ D : Mat, (∀ a b, HasDerivAt ((T j).R p · a b) (D a b) ξ) ∧ E * (T j).R p ξ = D * N + (T j).R p ξ * E
  J : ∀ j < 63, ∀ p < 15, (T j).R p 1 * (T j).K (p + 1) * N = (T (j + 1)).K (p + 1) * (T j).R (p + 1) (-1) * N
  fst : ∀ j, (T j).K 0 = 1
  lst : (T 0).R 15 1 * N = 0

variable {ι : Type*} {T : ℕ → Tr} {N E : Mat} {j k p q : ℕ} {u z : ℕ → ℝ} {t τ c : ℝ} {x : Pt} {v : ℕ → St → ℝ} {o : St → ℝ} {a : St}

theorem right_eq {T} (l : 0 ≤ t) : right t T o q a j x = Rt (fun _ ↦ T) o q j x a / √t ^ j := by
  induction j generalizing q a x with
  --> ⊢ right t T o q a 0 x = Rt (fun x => T) o q 0 x a / √t ^ 0
  | zero => simp [right, Rt]
  --> e : ∀ {q : ℕ} {x : Pt} {a : St}, right t T o q a j x = Rt (fun x => T) o q j x a / √t ^ j
  --> ⊢ right t T o q a (j + 1) x = Rt (fun x => T) o q (j + 1) x a / √t ^ (j + 1)
  | succ j e => simp only [right, Rt, e, leg, dg, pw, mulVec_mulVec, Real.sqrt_mul l, one_mul]; split; simp only [mulVec, dotProduct, sum_div]; congr! 1; ring; /-> h✝ : ¬pan (x 0) < 16  ⊢ ∑ x_1, 0 / (√t * √(N_H / 2 * (x 0).val)) * (Rt (fun x => T) o (pan (x 0) + 1) j (fun i => x (i + 1)) x_1 / √t ^ j) = 0 / √(N_H / 2 * (x 0).val) / √t ^ (j + 1) -/ simp
theorem train_tn {T v} : train 1 T v o = tn (fun _ ↦ T) (fun _ ↦ v) o := by ext; /-> x✝¹ : ℕ;  x✝ : Pt  ⊢ train 1 T v o x✝¹ x✝ = tn (fun x => T) (fun x => v) o x✝¹ x✝ -/ simp [train, right_eq, tn, dotProduct]
theorem Rt_eq (h : ∀ i < j, 1 ≤ z i ∧ x i = clip (z i)) : Rt T o q j x = (∏ i ∈ range j, √(1 * (N_H / 2 * z i)))⁻¹ • Pm T q j (fun i ↦ (z i).log / N_H) *ᵥ o := by
  induction j generalizing q x z with
  --> h : ∀ i < 0, 1 ≤ z i ∧ x i = clip (z i)
  --> ⊢ Rt T o q 0 x = (∏ i ∈ range 0, √(1 * (N_H / 2 * z i)))⁻¹ • (Pm T q 0 fun i => Real.log (z i) / N_H) *ᵥ o
  | zero => simp [Rt, Pm]
  | succ j e =>
    --> e : ∀ {q : ℕ} {z : ℕ → ℝ} {x : Pt}, (∀ i < j, 1 ≤ z i ∧ x i = clip (z i)) → Rt T o q j x = (∏ i ∈ range j, √(1 * (N_H / 2 * z i)))⁻¹ • (Pm T q j fun i => Real.log (z i) / N_H) *ᵥ o
    --> h : ∀ i < j + 1, 1 ≤ z i ∧ x i = clip (z i)
    --> ⊢ Rt T o q (j + 1) x = (∏ i ∈ range (j + 1), √(1 * (N_H / 2 * z i)))⁻¹ • (Pm T q (j + 1) fun i => Real.log (z i) / N_H) *ᵥ o
    ext; simp only [Rt, Pm, e fun i l ↦ h (i + 1) (by omega), dg, pw, Lg]; obtain ⟨l, r⟩ := h 0 j.succ_pos
    --> x✝ : St;  l : 1 ≤ z 0;  r : x 0 = clip (z 0)  ⊢ (long)
    obtain w | w := le_total (z 0) CC
    --> w : z 0 ≤ CC  ⊢ (long)
    · rw [← clip_val' l (w.trans Cc.3), prod_range_succ', ← r, ← pan, ← xi, r, clip_val' l (w.trans Cc.3)]; split_ifs <;> simp [mulVec_smul, mul_assoc]; /-> h✝ : pan (clip (z 0)) < 16  ⊢ (long) -/ ring
    --> w : CC ≤ z 0  ⊢ (long)
    have this {s : ℝ} (l : CC ≤ s) : ¬⌊s.log / N_H⌋₊ < 16 := (Nat.le_floor (by grw [← Real.log_le_log (by cont) l]; simp [CC, N_H_pos.ne'])).not_gt
    simp [pan, this w, this (r ▸ clip_self (a := Cc) ▸ clip_mono w : Cc.val ≤ (x 0).val)]
theorem train_eq (h : ∀ i < j, 1 ≤ z i ∧ x i = clip (z i)) :
    tn T v o j x = (∏ i ∈ range j, √(1 * (N_H / 2 * z i)))⁻¹ * v j ⬝ᵥ Pm T 0 j (fun i ↦ (z i).log / N_H) *ᵥ o := by simp [tn, Rt_eq h]
theorem bm_Rt (h : ∀ j p a b, Continuous ((T j).R p · a b)) (o j q a) : BM (Rt T o q j · a) := by
  induction j generalizing q a <;> simp only [Rt, dg_eq, pw_eq, mulVec, dotProduct] <;> cont
theorem bm_tn (h : ∀ j p a b, Continuous ((T j).R p · a b)) (v o) : BV (tn T v o) := by have := bm_Rt h; unfold tn dotProduct; /-> this : ∀ (o : St → ℝ) (j q : ℕ) (a : St), BM fun x => Rt T o q j x a  ⊢ ∀ (j : ℕ), BM fun x => ∑ i, v j i * Rt T o 0 j x i -/ cont
theorem self_clip (j) (x : Pt) : ∀ i < j, 1 ≤ (x i).val ∧ x i = clip (x i).val := fun i _ ↦ ⟨(x i).2, clip_self.symm⟩
theorem train_sum {s : Finset ι} {c : ι → ℝ} {o : ι → St → ℝ} : tn T v (∑ e ∈ s, c e • o e) = ∑ e ∈ s, c e • tn T v (o e) := by
  ext j x; /-> j : ℕ;  x : Pt  ⊢ tn T v (∑ e ∈ s, c e • o e) j x = (∑ e ∈ s, c e • tn T v (o e)) j x -/ simp [train_eq (self_clip j x), mulVec_sum, dotProduct_sum, mulVec_smul, mul_sum, mul_left_comm]
theorem train_div : tn T v (o · / c) j x = tn T v o j x / c := by simp [train_eq (self_clip j x), mulVec, dotProduct, ← mul_div_assoc, ← sum_div]
theorem bm_outs [MeasurableSpace ι] {o : ι → St → ℝ} (h : ∀ j p a b, Continuous ((T j).R p · a b)) (k : ∀ a, BM (o · a)) (j) : BM₂ fun z ↦ tn T v (o z) j := by
  conv in o _ => rw [pi_eq_sum_univ (o _)]
  --> ⊢ BM fun p => (fun z => tn T v (∑ i, o z i • fun j => if i = j then 1 else 0) j) p.1 p.2
  simp only [train_sum, Finset.sum_apply, Pi.smul_apply, smul_eq_mul]; have := bm_tn h; /-> this : ∀ (v : ℕ → St → ℝ) (o : St → ℝ) (j : ℕ), BM (tn T v o j)  ⊢ BM fun p => ∑ x, o p.1 x * tn T v (fun j => if x = j then 1 else 0) j p.2 -/ cont
theorem sup_train (j) : Sup j (tn T v o j) := fun x i l e ↦ by
  --> ⊢ tn T v o j x = 0
  suffices ∀ q, Pm T q j (fun i ↦ (x i).val.log / N_H) = 0 by simp [train_eq (self_clip j x), this]
  induction j generalizing x i with
  --> l : i < 0  ⊢ ∀ (q : ℕ), (Pm T q 0 fun i => Real.log (x i).val / N_H) = 0
  | zero => omega
  | succ j k =>
    --> k : ∀ (x : Pt), ∀ i < j, CC ≤ (x i).val → ∀ (q : ℕ), (Pm T q j fun i => Real.log (x i).val / N_H) = 0
    --> l : i < j + 1  ⊢ ∀ (q : ℕ), (Pm T q (j + 1) fun i => Real.log (x i).val / N_H) = 0
    intro q; obtain _ | i := i
    --> q : ℕ;  l : 0 < j + 1;  e : CC ≤ (x 0).val
    · rw [Pm, Lg, if_neg (Nat.le_floor (by grw [← Real.log_le_log (by cont) e]; simp [CC, N_H_pos.ne'])).not_gt, zero_mul]
    --> q : ℕ;  l : i + 1 < j + 1;  e : CC ≤ (x (i + 1)).val
    · rw [Pm, k _ i (by omega) e, mul_zero]

theorem comm_Ks {T : Tr} (h : ∀ p, Commute N (T.K p)) : Commute N (Ks T q p) := by
  induction p with (rw [Ks]; split; simp)
  --> h✝ : ¬q = 0  ⊢ Commute N 0
  | zero => simp
  --> e : Commute N (Ks T q p);  h✝ : ¬q = p + 1  ⊢ Commute N (Ks T q p * T.K p)
  | succ p e => exact e.mul_right (h p)
theorem Pm_left (l : q < 16) (h : 0 < j → q ≤ ⌊u 0⌋₊) : Pm T q j u = (T j).K q * Pm T (q + 1) j u := by
  cases j; exact Ks_left l; /-> h : 0 < n✝ + 1 → q ≤ ⌊u 0⌋₊  ⊢ Pm T q (n✝ + 1) u = (T (n✝ + 1)).K q * Pm T (q + 1) (n✝ + 1) u -/ simp [Pm, Lg, Ks_left (Nat.lt_succ_of_le (h (by omega))), mul_assoc]

variable (J : Jet T N E)
include J

theorem Jet.comm : Pm T q j u *ᵥ N *ᵥ o = N *ᵥ Pm T q j u *ᵥ o := by
  suffices Commute N (Pm T q j u) by simp [this.eq]
  have K {j q p} := @comm_Ks N p q _ (J.K j · |>.1)
  --> K : ∀ {j q p : ℕ}, Commute N (Ks (T j) q p)
  induction j generalizing q u with
  --> ⊢ Commute N (Pm T q 0 u)
  | zero => exact K
  --> e : ∀ {q : ℕ} {u : ℕ → ℝ}, Commute N (Pm T q j u)  ⊢ Commute N (Pm T q (j + 1) u)
  | succ j e => refine .mul_right ?_ e; rw [Lg]; split_ifs; exact K.mul_right (J.R ..).1; /-> h✝ : ¬⌊u 0⌋₊ < 16  ⊢ Commute N 0 -/ simp
theorem Jet.closed (h : j < 63) (l : q ≤ p + 1) (a : p ≤ ⌊u 0⌋₊ ∧ u 0 ≤ p + 1) (s : 0 < j → u 0 ≤ u 1) :
    Pm T q (j + 1) u *ᵥ N *ᵥ o = Lg T j q p (u 0) *ᵥ Pm T (p + 1) j (fun i ↦ u (i + 1)) *ᵥ N *ᵥ o := by
  rw [Pm, ← mulVec_mulVec]; obtain e | e := a.2.lt_or_eq
  --> e : u 0 < ↑p + 1  ⊢ Lg T j q ⌊u 0⌋₊ (u 0) *ᵥ (Pm T (⌊u 0⌋₊ + 1) j fun i => u (i + 1)) *ᵥ N *ᵥ o = …
  · rw [← a.1.antisymm (Nat.le_of_lt_succ ((Nat.floor_lt' (by omega)).2 (mod_cast e)))]
  --> e : u 0 = ↑p + 1  ⊢ Lg T j q ⌊u 0⌋₊ (u 0) *ᵥ (Pm T (⌊u 0⌋₊ + 1) j fun i => u (i + 1)) *ᵥ N *ᵥ o = …
  replace s (l) := Nat.floor_mono (s l); have f : ⌊u 0⌋₊ = p + 1 := by rw [e]; /-> s : 0 < j → ⌊u 0⌋₊ ≤ ⌊u 1⌋₊  ⊢ ⌊↑p + 1⌋₊ = p + 1 -/ exact mod_cast Nat.floor_natCast _
  --> s : 0 < j → ⌊u 0⌋₊ ≤ ⌊u 1⌋₊
  rw [f] at s ⊢; unfold Lg; split_ifs with b c c; swap; /-> s : 0 < j → p + 1 ≤ ⌊u 1⌋₊;  b : p + 1 < 16;  c : ¬p < 16  ⊢ (Ks (T (j + 1)) q (p + 1 + 1) * (T j).R (p + 1) (2 * (u 0 - ↑(p + 1)) - 1)) *ᵥ (Pm T (p + 1 + 1) j fun i => u (i + 1)) *ᵥ N *ᵥ o = 0 *ᵥ … -/ omega
  --> s : 0 < j → p + 1 ≤ ⌊u 1⌋₊;  b : p + 1 < 16;  c : p < 16
  --> ⊢ (Ks (T (j + 1)) q (p + 1 + 1) * (T j).R (p + 1) (2 * (u 0 - ↑(p + 1)) - 1)) *ᵥ (Pm T (p + 1 + 1) j fun i => u (i + 1)) *ᵥ N *ᵥ o = (Ks (T (j + 1)) q (p + 1) * (T j).R p (2 * (u 0 - ↑p) - 1)) *ᵥ …
  · rw [Pm_left b s, ← mulVec_mulVec _ ((T j).K _), J.comm, Ks, if_neg (by omega)]; generalize Pm T _ _ _ *ᵥ o = w
    --> w : St → ℝ
    --> ⊢ (Ks (T (j + 1)) q (p + 1) * (T (j + 1)).K (p + 1) * …) *ᵥ N *ᵥ w = … *ᵥ (T j).K (p + 1) *ᵥ N *ᵥ w
    have := J.J j h p (by omega); norm_num [e, mul_assoc] at this ⊢; /-> this : (T j).R p 1 * ((T j).K (p + 1) * N) = (T (j + 1)).K (p + 1) * ((T j).R (p + 1) (-1) * N)  ⊢ (Ks (T (j + 1)) q (p + 1) * ((T (j + 1)).K (p + 1) * ((T j).R (p + 1) (-1) * N))) *ᵥ w = (Ks (T (j + 1)) q (p + 1) * ((T j).R p 1 * ((T j).K (p + 1) * N))) *ᵥ w -/ rw [this]
  --> s : 0 < j → p + 1 ≤ ⌊u 1⌋₊;  b : ¬p + 1 < 16;  c : p < 16
  --> ⊢ 0 *ᵥ (Pm T (p + 1 + 1) j fun i => u (i + 1)) *ᵥ N *ᵥ o = (Ks (T (j + 1)) q (p + 1) * (T j).R p (2 * (u 0 - ↑p) - 1)) *ᵥ …
  · obtain rfl : p = 15 := by omega
    --> ⊢ 0 *ᵥ (Pm T (15 + 1 + 1) j fun i => u (i + 1)) *ᵥ N *ᵥ o = (Ks (T (j + 1)) q (15 + 1) * (T j).R 15 (2 * (u 0 - ↑15) - 1)) *ᵥ (Pm T (15 + 1) j fun i => u (i + 1)) *ᵥ N *ᵥ o
    obtain _ | j := j
    --> h : 0 < 63;  s : 0 < 0 → 15 + 1 ≤ ⌊u 1⌋₊
    --> ⊢ 0 *ᵥ (Pm T (15 + 1 + 1) 0 fun i => u (i + 1)) *ᵥ N *ᵥ o = (Ks (T (0 + 1)) q (15 + 1) * (T 0).R 15 (2 * (u 0 - ↑15) - 1)) *ᵥ (Pm T (15 + 1) 0 fun i => u (i + 1)) *ᵥ N *ᵥ o
    · rw [Pm, Pm, Ks_self, one_mulVec, ← mulVec_mulVec, show 2 * (u 0 - (15 : ℕ)) - 1 = 1 by linarith, mulVec_mulVec o _ N, mulVec_mulVec o _ N, J.lst]; /-> ⊢ 0 *ᵥ (Ks (T 0) (15 + 1 + 1) 16 * N) *ᵥ o = Ks (T (0 + 1)) q (15 + 1) *ᵥ 0 *ᵥ o -/ simp
    --> h : j + 1 < 63;  s : 0 < j + 1 → 15 + 1 ≤ ⌊u 1⌋₊
    --> ⊢ 0 *ᵥ (Pm T (15 + 1 + 1) (j + 1) fun i => u (i + 1)) *ᵥ N *ᵥ o = (Ks (T (j + 1 + 1)) q (15 + 1) * (T (j + 1)).R 15 (2 * (u 0 - ↑15) - 1)) *ᵥ (Pm T (15 + 1) (j + 1) fun i => u (i + 1)) *ᵥ N *ᵥ o
    · simp [Pm, Lg, (s j.succ_pos).not_gt]
  --> s : 0 < j → p + 1 ≤ ⌊u 1⌋₊;  b : ¬p + 1 < 16;  c : ¬p < 16
  --> ⊢ 0 *ᵥ (Pm T (p + 1 + 1) j fun i => u (i + 1)) *ᵥ N *ᵥ o = 0 *ᵥ (Pm T (p + 1) j fun i => u (i + 1)) *ᵥ N *ᵥ o
  simp

theorem Jet.side {o : ℝ → St → ℝ} (h : j ≤ 63) (d : ∀ a, HasDerivAt (fun τ ↦ (N *ᵥ o τ) a) (2 * ((E + c • N) *ᵥ o τ) a) τ) (r : Bool)
    (s : ∀ i, i + 1 < j → u i ≤ u (i + 1)) (l : ∀ᶠ σ in 𝓝[cond r (.Ici τ) (.Iic τ)] τ, 0 < j → q ≤ ⌊u 0 + σ⌋₊ + 1) :
    ∃ d : St → ℝ, (∀ a, HasDerivWithinAt (fun σ ↦ (Pm T q j (u · + σ) *ᵥ N *ᵥ o σ) a) (2 * d a) (cond r (.Ici τ) (.Iic τ)) τ) ∧
      (r → d = (E + c • N) *ᵥ Pm T q j (u · + τ) *ᵥ o τ) := by
  have K {j q p} := @comm_Ks _ p q _ fun p ↦ (J.K j p).2.add_left ((J.K j p).1.smul_left c)
  --> K : ∀ {j q p : ℕ}, Commute (E + c • N) (Ks (T j) q p)
  induction j generalizing q u with
  | zero =>
    --> h : 0 ≤ 63;  s : ∀ (i : ℕ), i + 1 < 0 → u i ≤ u (i + 1)
    --> l : ∀ᶠ (σ : ℝ) in 𝓝[bif r then Set.Ici τ else Set.Iic τ] τ, 0 < 0 → q ≤ ⌊u 0 + σ⌋₊ + 1
    --> ⊢ ∃ d, (∀ (a : St), HasDerivWithinAt (fun σ => ((Pm T q 0 fun x => u x + σ) *ᵥ N *ᵥ o σ) a) (2 * d a) … τ) ∧ (r = true → d = (E + c • N) *ᵥ (Pm T q 0 fun x => u x + τ) *ᵥ o τ)
    refine ⟨Ks (T 0) q 16 *ᵥ (E + c • N) *ᵥ o τ, fun a ↦ (HasDerivAt.fun_sum (u := univ) fun b _ ↦ (d b).const_mul (Ks _ q 16 a b)).hasDerivWithinAt.congr_deriv ?_, by simp [Pm, K.eq]⟩
    --> a : St
    --> ⊢ ∑ i, Ks (T 0) q 16 a i * (2 * ((E + c • N) *ᵥ o τ) i) = 2 * (Ks (T 0) q 16 *ᵥ (E + c • N) *ᵥ o τ) a
    simp only [mul_left_comm _ (2 : ℝ), ← mul_sum]; /-> ⊢ 2 * ∑ i, Ks (T 0) q 16 a i * ((E + c • N) *ᵥ o τ) i = 2 * (Ks (T 0) q 16 *ᵥ (E + c • N) *ᵥ o τ) a -/ rfl
  | succ j i =>
    --> i : ∀ {q : ℕ} {u : ℕ → ℝ}, j ≤ 63 → (∀ (i : ℕ), i + 1 < j → u i ≤ u (i + 1)) → (∀ᶠ (σ : ℝ) in 𝓝[bif r then Set.Ici τ else Set.Iic τ] τ, 0 < j → q ≤ ⌊u 0 + σ⌋₊ + 1) → ∃ d, (∀ (a : St), HasDerivWithinAt (fun σ => ((Pm T q j fun x => u x + σ) *ᵥ N *ᵥ o σ) a) (2 * d a) (bif r then Set.Ici τ else Set.Iic τ) τ) ∧ (r = true → d = (E + c • N) *ᵥ (Pm T q j fun x => u x + τ) *ᵥ o τ)
    --> h : j + 1 ≤ 63;  s : ∀ (i : ℕ), i + 1 < j + 1 → u i ≤ u (i + 1)
    --> l : ∀ᶠ (σ : ℝ) in 𝓝[bif r then Set.Ici τ else Set.Iic τ] τ, 0 < j + 1 → q ≤ ⌊u 0 + σ⌋₊ + 1
    --> ⊢ ∃ d, (∀ (a : St), HasDerivWithinAt (fun σ => ((Pm T q (j + 1) fun x => u x + σ) *ᵥ N *ᵥ o σ) a) (2 * d a) … τ) ∧ (r = true → d = (E + c • N) *ᵥ (Pm T q (j + 1) fun x => u x + τ) *ᵥ o τ)
    obtain ⟨p, a, b, e⟩ : ∃ p : ℕ, q ≤ p + 1 ∧ (r → ⌊u 0 + τ⌋₊ = p) ∧ ∀ᶠ σ in 𝓝[cond r (.Ici τ) (.Iic τ)] τ, p ≤ ⌊u 0 + σ⌋₊ ∧ u 0 + σ ≤ p + 1 := by
      have f := (continuous_const_add (u 0)).tendsto τ; cases r
      --> f : Filter.Tendsto (fun x => u 0 + x) (𝓝 τ) (𝓝 (u 0 + τ))
      --> i : ∀ {q : ℕ} {u : ℕ → ℝ}, j ≤ 63 → … → (∀ᶠ (σ : ℝ) in 𝓝[bif false then Set.Ici τ else Set.Iic τ] τ, 0 < j → q ≤ ⌊u 0 + σ⌋₊ + 1) → ∃ d, (∀ (a : St), HasDerivWithinAt … (2 * d a) (bif false then Set.Ici τ else Set.Iic τ) τ) ∧ (false = true → …)
      --> l : ∀ᶠ (σ : ℝ) in 𝓝[bif false then Set.Ici τ else Set.Iic τ] τ, 0 < j + 1 → q ≤ ⌊u 0 + σ⌋₊ + 1
      --> ⊢ ∃ p, q ≤ p + 1 ∧ (false = true → ⌊u 0 + τ⌋₊ = p) ∧ ∀ᶠ (σ : ℝ) in 𝓝[bif false then Set.Ici τ else Set.Iic τ] τ, p ≤ ⌊u 0 + σ⌋₊ ∧ u 0 + σ ≤ ↑p + 1
      · refine ⟨max (q - 1) (⌈u 0 + τ⌉₊ - 1), by omega, by simp, ?_⟩
        --> ⊢ ∀ᶠ (σ : ℝ) in …, max (q - 1) (⌈u 0 + τ⌉₊ - 1) ≤ ⌊u 0 + σ⌋₊ ∧ u 0 + σ ≤ ↑(max (q - 1) (⌈u 0 + τ⌉₊ - 1)) + 1
        have : ∀ᶠ σ in 𝓝 τ, ⌈u 0 + τ⌉₊ - 1 ≤ ⌊u 0 + σ⌋₊ := by
          obtain e | e := ⌈u 0 + τ⌉₊.eq_zero_or_pos; /-> e : ⌈u 0 + τ⌉₊ = 0 -/ simp [e]
          --> e : ⌈u 0 + τ⌉₊ > 0
          exact (f.eventually_const_le (Nat.lt_ceil.1 (Nat.sub_one_lt e.ne'))).mono fun _ ↦ Nat.le_floor
        filter_upwards [l, nhdsWithin_le_nhds this, self_mem_nhdsWithin] with σ a b (e : σ ≤ τ)
        --> σ : ℝ;  a : 0 < j + 1 → q ≤ ⌊u 0 + σ⌋₊ + 1;  b : ⌈u 0 + τ⌉₊ - 1 ≤ ⌊u 0 + σ⌋₊;  e : σ ≤ τ
        exact ⟨max_le (by omega) b, by grw [e]; /-> ⊢ u 0 + τ ≤ ↑(max (q - 1) (⌈u 0 + τ⌉₊ - 1)) + 1 -/ exact mod_cast Nat.ceil_le.1 (by omega)⟩
      --> f : Filter.Tendsto (fun x => u 0 + x) (𝓝 τ) (𝓝 (u 0 + τ))
      --> i : ∀ {q : ℕ} {u : ℕ → ℝ}, j ≤ 63 → … → (∀ᶠ (σ : ℝ) in 𝓝[bif true then Set.Ici τ else Set.Iic τ] τ, 0 < j → q ≤ ⌊u 0 + σ⌋₊ + 1) → ∃ d, (∀ (a : St), HasDerivWithinAt … (2 * d a) (bif true then Set.Ici τ else Set.Iic τ) τ) ∧ (true = true → …)
      --> l : ∀ᶠ (σ : ℝ) in 𝓝[bif true then Set.Ici τ else Set.Iic τ] τ, 0 < j + 1 → q ≤ ⌊u 0 + σ⌋₊ + 1
      --> ⊢ ∃ p, q ≤ p + 1 ∧ (true = true → ⌊u 0 + τ⌋₊ = p) ∧ ∀ᶠ (σ : ℝ) in 𝓝[bif true then Set.Ici τ else Set.Iic τ] τ, p ≤ ⌊u 0 + σ⌋₊ ∧ u 0 + σ ≤ ↑p + 1
      refine ⟨_, l.self_of_nhdsWithin (le_refl τ) j.succ_pos, fun _ ↦ rfl, ?_⟩
      --> ⊢ ∀ᶠ (σ : ℝ) in 𝓝[bif true then Set.Ici τ else Set.Iic τ] τ, ⌊u 0 + τ⌋₊ ≤ ⌊u 0 + σ⌋₊ ∧ u 0 + σ ≤ ↑⌊u 0 + τ⌋₊ + 1
      filter_upwards [nhdsWithin_le_nhds (f.eventually_le_const (Nat.lt_floor_add_one _)), self_mem_nhdsWithin] with σ b (e : τ ≤ σ) using ⟨by gcongr, b⟩
    obtain ⟨w, i, v⟩ := @i (p + 1) (u <| · + 1) (by omega) (fun _ _ ↦ s _ (by omega)) (e.mono fun _ e _ ↦ by grw [e.1, s 0 (by omega)])
    --> w : St → ℝ
    --> i : ∀ (a : St), HasDerivWithinAt (fun σ => ((Pm T (p + 1) j fun x => u (x + 1) + σ) *ᵥ N *ᵥ o σ) a) (2 * w a) … τ
    --> v : r = true → w = (E + c • N) *ᵥ (Pm T (p + 1) j fun x => u (x + 1) + τ) *ᵥ o τ
    obtain ⟨D, f, g⟩ : ∃ D : Mat, (∀ a b, HasDerivAt (fun σ ↦ Lg T j q p (u 0 + σ) a b) (D a b * 2) τ) ∧ (E + c • N) * Lg T j q p (u 0 + τ) = D * N + Lg T j q p (u 0 + τ) * (E + c • N) := by
      unfold Lg; split_ifs; swap; /-> h✝ : ¬p < 16  ⊢ ∃ D, (∀ (a b : St), HasDerivAt (fun σ => 0 a b) (D a b * 2) τ) ∧ (E + c • N) * 0 = D * N + 0 * (E + c • N) -/ exact ⟨0, by simp [hasDerivAt_const]⟩
      --> h✝ : p < 16
      --> ⊢ ∃ D, (∀ (a b : St), HasDerivAt (fun σ => (Ks (T (j + 1)) q (p + 1) * (T j).R p (2 * (u 0 + σ - ↑p) - 1)) a b) (D a b * 2) τ) ∧ (E + c • N) * (Ks (T (j + 1)) q (p + 1) * (T j).R p (2 * (u 0 + τ - ↑p) - 1)) = D * N + Ks (T (j + 1)) q (p + 1) * (T j).R p (2 * (u 0 + τ - ↑p) - 1) * (E + c • N)
      obtain ⟨n, D, f, g⟩ := J.R j p (2 * (u 0 + τ - p) - 1); refine ⟨Ks (T (j + 1)) q (p + 1) * D, fun a b ↦ ?_, ?_⟩
      --> n : Commute N ((T j).R p (2 * (u 0 + τ - ↑p) - 1));  D : Mat
      --> f : ∀ (a b : St), HasDerivAt (fun x => (T j).R p x a b) (D a b) (2 * (u 0 + τ - ↑p) - 1)
      --> g : E * (T j).R p (2 * (u 0 + τ - ↑p) - 1) = D * N + (T j).R p (2 * (u 0 + τ - ↑p) - 1) * E;  a b : St
      --> ⊢ HasDerivAt … ((Ks (T (j + 1)) q (p + 1) * D) a b * 2) τ
      · refine (HasDerivAt.fun_sum (u := univ) fun z _ ↦ ((f z b).comp τ (((((hasDerivAt_id τ).const_add _).sub_const _).const_mul _).sub_const _)).const_mul (Ks (T (j + 1)) q (p + 1) a z)).congr_deriv ?_
        --> ⊢ ∑ i, Ks (T (j + 1)) q (p + 1) a i * (D i b * (2 * 1)) = (Ks (T (j + 1)) q (p + 1) * D) a b * 2
        simp [mul_apply, sum_mul, mul_assoc]
      --> n : Commute N ((T j).R p (2 * (u 0 + τ - ↑p) - 1));  D : Mat
      --> f : ∀ (a b : St), HasDerivAt (fun x => (T j).R p x a b) (D a b) (2 * (u 0 + τ - ↑p) - 1)
      --> g : E * (T j).R p (2 * (u 0 + τ - ↑p) - 1) = D * N + (T j).R p (2 * (u 0 + τ - ↑p) - 1) * E
      --> ⊢ … = Ks (T (j + 1)) q (p + 1) * D * N + …
      rw [K.left_comm]; /-> ⊢ Ks (T (j + 1)) q (p + 1) * ((E + c • N) * (T j).R p (2 * (u 0 + τ - ↑p) - 1)) = … -/ simp [add_mul, mul_add, mul_assoc, g, n.eq, add_assoc]
    refine ⟨D *ᵥ Pm T (p + 1) j (fun i ↦ u (i + 1) + τ) *ᵥ N *ᵥ o τ + Lg T j q p (u 0 + τ) *ᵥ w, fun z ↦ ?_, fun l ↦ ?_⟩
    --> z : St
    --> ⊢ HasDerivWithinAt (fun σ => … z) (2 * (D *ᵥ (Pm T (p + 1) j fun i => u (i + 1) + τ) *ᵥ N *ᵥ o τ + Lg T j q p (u 0 + τ) *ᵥ w) z) … τ
    · refine ((HasDerivWithinAt.fun_sum (u := univ) fun b _ ↦ (f z b).hasDerivWithinAt.mul (i b)).congr_deriv ?_).congr_of_eventuallyEq_of_mem
        (e.mono fun σ e ↦ congrFun (J.closed (u := (u · + σ)) h a e fun _ ↦ by grw [s 0 (by omega)]) z) (by cases r <;> simp)
      --> ⊢ ∑ i, (D z i * 2 * ((Pm T (p + 1) j fun x => u (x + 1) + τ) *ᵥ N *ᵥ o τ) i + Lg T j q p (u 0 + τ) z i * (2 * w i)) = 2 * …
      rw [Pi.add_apply, mulVec.eq_1 D, mulVec.eq_1 _ w, dotProduct, dotProduct, ← sum_add_distrib, mul_sum]; congr! 1; /-> a✝ : x✝ ∈ univ  ⊢ D z x✝ * 2 * … x✝ + Lg T j q p (u 0 + τ) z x✝ * (2 * w x✝) = 2 * (D z x✝ * (… *ᵥ N *ᵥ o τ) x✝ + Lg T j q p (u 0 + τ) z x✝ * w x✝) -/ ring
    --> l : r = true
    --> ⊢ D *ᵥ (Pm T (p + 1) j fun i => u (i + 1) + τ) *ᵥ N *ᵥ o τ + Lg T j q p (u 0 + τ) *ᵥ w = …
    rw [J.comm, v l, Pm, b l]; /-> ⊢ D *ᵥ N *ᵥ … *ᵥ o τ + Lg T j q p (u 0 + τ) *ᵥ (E + c • N) *ᵥ (Pm T (p + 1) j fun x => u (x + 1) + τ) *ᵥ o τ = (E + c • N) *ᵥ (Lg T j q p (u 0 + τ) * Pm T (p + 1) j fun i => u (i + 1) + τ) *ᵥ o τ -/ simp only [mulVec_mulVec, ← add_mulVec, ← mul_assoc, g, ← add_mul]

theorem Jet.gen {o : ℝ → St → ℝ} (h : k < 61) (b : ∀ a, Continuous (o · a))
    (d : ∀ τ a, HasDerivAt (fun τ ↦ (N *ᵥ o (t / (N_H * τ).exp)) a) (2 * ((E + (N_H / 4 * k) • N) *ᵥ o (t / (N_H * τ).exp)) a) τ)
    (i : ∀ j m, j + m = k → v j = v j ᵥ* E + (m : ℝ) • (√(N_H / 2) • v (j + 1) ᵥ* ((T j).R 0 (-1) * N) - (N_H / 4) • v j ᵥ* N)) :
    Gen k (fun b ↦ tn T v ((N *ᵥ o (t / b.val)) · / -1.6)) fun b ↦ tn T v (o (t / b.val)) := fun m j x a c e s l ↦ by
  --> ⊢ (fun b => tn T v fun x => (N *ᵥ o (t / b.val)) x / -1.6) c j (dil (c.val / a.val) j x) / c.val ^ m - (fun b => tn T v fun x => (N *ᵥ o (t / b.val)) x / -1.6) a j x / a.val ^ m = ∫ r ~ Io a c, -((fun b => tn T v (o (t / b.val))) r j (dil (r.val / a.val) j x) / N_y + ↑m * (fun b => tn T v fun x => (N *ᵥ o (t / b.val)) x / -1.6) r (j + 1) (Nx.cons 1 (dil (r.val / a.val) j x))) / r.val ^ (m + 1)
  have := @bm_outs Act T v _ (fun b ↦ o (t / b.val)) J.1 (by cont)
  --> this : ∀ (j : ℕ), BM fun p => (fun z => tn T v (o (t / z.val)) j) p.1 p.2
  have := @bm_outs Act T v _ (fun b a ↦ (N *ᵥ o (t / b.val)) a / -1.6) J.1 (by simp only [mulVec, dotProduct]; /-> ⊢ ∀ (a : St), BM fun x => (∑ x_1, N a x_1 * o (t / x.val) x_1) / -1.6 -/ cont)
  --> this : ∀ (j : ℕ), BM fun p => (fun z => tn T v (fun a => (N *ᵥ o (t / z.val)) a / -1.6) j) p.1 p.2
  let u (i) := ((x i).val / a.val).log / N_H; let X := ∏ i ∈ range j, √(N_H / 2 * ((x i).val / a.val))
  let F (τ) := v j ⬝ᵥ Pm T 0 j (u · + τ) *ᵥ N *ᵥ o (t / (N_H * τ).exp)
  have D (τ r) := J.side (q := 0) (j := j) (u := u) (by omega) (d τ) r (fun i l ↦ by unfold u; grw [s i l]) (by simp)
  --> D : ∀ (τ : ℝ) (r : Bool), ∃ d, (∀ (a : St), HasDerivWithinAt (fun σ => ((Pm T 0 j fun x => u x + σ) *ᵥ N *ᵥ o (t / Real.exp (N_H * σ))) a) (2 * d a) (bif r then Set.Ici τ else Set.Iic τ) τ) ∧ (r = true → d = (E + (N_H / 4 * ↑k) • N) *ᵥ (Pm T 0 j fun x => u x + τ) *ᵥ o (t / Real.exp (N_H * τ)))
  have C : Continuous F := continuous_finsetSum _ fun a _ ↦ continuous_const.mul <| continuous_iff_continuousAt.2 fun τ ↦
    continuousAt_iff_continuous_left_right.2 ⟨((D τ false).choose_spec.1 a).continuousWithinAt, ((D τ true).choose_spec.1 a).continuousWithinAt⟩
  have Z {r} (l : a.val ≤ r) : (∀ i < j, 1 ≤ r / a.val * (x i).val ∧ dil (r / a.val) j x i = clip (r / a.val * (x i).val)) ∧ (N_H * (r.log / N_H)).exp = r ∧
      (∀ i, (r / a.val * (x i).val).log / N_H = u i + r.log / N_H) ∧ ∏ i ∈ range j, √(1 * (N_H / 2 * (r / a.val * (x i).val))) = √r ^ j * X := by
    have := a.val_pos.trans_le l; have := (one_le_div a.val_pos).2 l
    --> this✝ : 0 < r;  this : 1 ≤ r / a.val
    refine ⟨fun _ l ↦ ⟨one_le_mul_of_one_le_of_one_le this (by cont), if_pos l⟩, by isimp [mul_div_cancel₀, Real.exp_log], fun i ↦ ?_, ?_⟩
    --> i : ℕ  ⊢ Real.log (r / a.val * (x i).val) / N_H = u i + Real.log r / N_H
    · rw [mul_comm_div, Real.log_mul (by cont) (by cont)]; /-> ⊢ (Real.log r + Real.log ((x i).val / a.val)) / N_H = u i + Real.log r / N_H -/ ring
    --> ⊢ ∏ i ∈ range j, √(1 * (N_H / 2 * (r / a.val * (x i).val))) = √r ^ j * X
    · isimp [X, pow_eq_prod_const, ← prod_mul_distrib, ← Real.sqrt_mul]; congr! 2; /-> a✝ : x✝ ∈ range j  ⊢ 1 * (N_H / 2 * (r / a.val * (x x✝).val)) = r * (N_H / 2 * ((x x✝).val / a.val)) -/ ring
  rw [int_Io l, intervalIntegral.integral_eq_sub_of_hasDeriv_right_of_le (f := fun r ↦ F (r.log / N_H) * (r ^ (-m - j / 2 : ℝ) / X / -1.6)) l
    (fun r l ↦ by have := (a.val_pos.trans_le l.1).ne'; /-> r : ℝ;  l : r ∈ Set.Icc a.val c.val;  this : r ≠ 0  ⊢ ContinuousWithinAt (fun r => F (Real.log r / N_H) * (r ^ (-↑m - ↑j / 2) / X / -1.6)) (Set.Icc a.val c.val) r -/ exact ContinuousAt.continuousWithinAt (by fun_prop (disch := simp [this])))
    (fun r ⟨l, w⟩ ↦ ?_) ⟨BM.integrable' (by cont), BM.integrable' (by cont)⟩]
  --> ⊢ … = F (Real.log c.val / N_H) * (c.val ^ (-↑m - ↑j / 2) / X / -1.6) - F (Real.log a.val / N_H) * (a.val ^ (-↑m - ↑j / 2) / X / -1.6)
  · have z := Z le_rfl; simp only [div_self a.val_pos.ne', one_mul (x _).val] at z
    --> z : (∀ i < j, 1 ≤ (x i).val ∧ dil 1 j x i = clip (x i).val) ∧ Real.exp (N_H * (Real.log a.val / N_H)) = a.val ∧ (∀ (i : ℕ), Real.log (x i).val / N_H = u i + Real.log a.val / N_H) ∧ ∏ x_1 ∈ range j, √(1 * (N_H / 2 * (x x_1).val)) = √a.val ^ j * X
    simp only [train_div]; isimp [train_eq (Z l).1, train_eq (self_clip j x), (Z l).2, z.2, F, Real.rpow_sub, Real.rpow_neg, Real.rpow_div_two_eq_sqrt, Real.rpow_natCast]; ring
  --> r : ℝ;  x✝ : r ∈ Set.Ioo a.val c.val;  l : a.val < r;  w : r < c.val
  --> ⊢ HasDerivWithinAt (fun r => F (Real.log r / N_H) * (r ^ (-↑m - ↑j / 2) / X / -1.6)) (-((fun b => tn T v (o (t / b.val))) (clip r) j (dil ((clip r).val / a.val) j x) / N_y + ↑m * … (clip r) (j + 1) (Nx.cons 1 (dil ((clip r).val / a.val) j x))) / (clip r).val ^ (m + 1)) (Set.Ioi r) r
  have r0 := a.val_pos.trans l; obtain ⟨z, y⟩ := Z l.le; obtain ⟨_, f, g⟩ := D (r.log / N_H) true; cases g rfl
  --> r0 : 0 < r
  --> z : ∀ i < j, 1 ≤ r / a.val * (x i).val ∧ dil (r / a.val) j x i = clip (r / a.val * (x i).val)
  --> y : Real.exp (N_H * (Real.log r / N_H)) = r ∧ (∀ (i : ℕ), Real.log (r / a.val * (x i).val) / N_H = u i + Real.log r / N_H) ∧ ∏ i ∈ range j, √(1 * (N_H / 2 * (r / a.val * (x i).val))) = √r ^ j * X
  --> f : ∀ (a : St), HasDerivWithinAt (fun σ => ((Pm T 0 j fun x => u x + σ) *ᵥ N *ᵥ o (t / Real.exp (N_H * σ))) a) (2 * ((E + (N_H / 4 * ↑k) • N) *ᵥ (Pm T 0 j fun x => u x + Real.log r / N_H) *ᵥ o (t / Real.exp (N_H * (Real.log r / N_H)))) a) (bif true then Set.Ici (Real.log r / N_H) else Set.Iic (Real.log r / N_H)) (Real.log r / N_H)
  --> g : true = true → (E + (N_H / 4 * ↑k) • N) *ᵥ (Pm T 0 j fun x => u x + Real.log r / N_H) *ᵥ o (t / Real.exp (N_H * (Real.log r / N_H))) = (E + (N_H / 4 * ↑k) • N) *ᵥ (Pm T 0 j fun x => u x + Real.log r / N_H) *ᵥ o (t / Real.exp (N_H * (Real.log r / N_H)))
  refine (((HasDerivWithinAt.fun_sum fun a _ ↦ (f a).const_mul (v j a)).comp r ((Real.hasDerivAt_log r0.ne').div_const N_H).hasDerivWithinAt fun y (_ : r < _) ↦ ?_).mul
    (((Real.hasDerivAt_rpow_const (.inl r0.ne')).div_const _).div_const _).hasDerivWithinAt).congr_deriv ?_
  --> y : ℝ;  x✝ : r < y
  --> ⊢ Real.log y / N_H ∈ bif true then Set.Ici (Real.log r / N_H) else Set.Iic (Real.log r / N_H)
  · change _ ≤ y.log / N_H; /-> ⊢ Real.log r / N_H ≤ Real.log y / N_H -/ gcongr
  --> ⊢ (∑ i, v j i * (2 * ((E + (N_H / 4 * ↑k) • N) *ᵥ (Pm T 0 j fun x => u x + Real.log r / N_H) *ᵥ o (t / Real.exp (N_H * (Real.log r / N_H)))) i)) * (r⁻¹ / N_H) * (r ^ (-↑m - ↑j / 2) / X / -1.6) + ((fun y => ∑ i, v j i * ((Pm T 0 j fun x => u x + y) *ᵥ N *ᵥ o (t / Real.exp (N_H * y))) i) ∘ fun x => Real.log x / N_H) r * ((-↑m - ↑j / 2) * r ^ (-↑m - ↑j / 2 - 1) / X / -1.6) = … / (clip r).val ^ (m + 1)
  have : 0 < X := prod_pos (by cont)
  replace i := congr($(i j m e) ⬝ᵥ Pm T 0 j (u · + r.log / N_H) *ᵥ o (t / r))
  --> i : v j ⬝ᵥ (Pm T 0 j fun x => u x + Real.log r / N_H) *ᵥ o (t / r) = (v j ᵥ* E + …) ⬝ᵥ (Pm T 0 j fun x => u x + Real.log r / N_H) *ᵥ o (t / r)
  simp only [add_dotProduct, sub_dotProduct, smul_dotProduct, ← dotProduct_mulVec, ← mulVec_mulVec] at i
  --> i : … = v j ⬝ᵥ E *ᵥ … + ↑m • (√(N_H / 2) • (v (j + 1) ⬝ᵥ (T j).R 0 (-1) *ᵥ N *ᵥ (Pm T 0 j fun x => u x + Real.log r / N_H) *ᵥ o (t / r)) - (N_H / 4) • (v j ⬝ᵥ N *ᵥ (Pm T 0 j fun x => u x + Real.log r / N_H) *ᵥ o (t / r)))
  have n : tn T v (N *ᵥ o (t / r)) (j + 1) (cons 1 (dil (r / a.val) j x)) = (√(N_H / 2))⁻¹ * (√r ^ j * X)⁻¹ * v (j + 1) ⬝ᵥ (T j).R 0 (-1) *ᵥ Pm T 0 j (u · + r.log / N_H) *ᵥ N *ᵥ o (t / r) := by
    rw [Pm_left (by simp) (by simp), ← mulVec_mulVec, train_eq (z := fun i ↦ if i = 0 then 1 else r / a.val * (x (i - 1)).val) (by rintro (_ | i) <;> simp +contextual [z, show clip 1 = 1 from @clip_self 1])]
    --> ⊢ (∏ i ∈ range (j + 1), √(1 * (N_H / 2 * if i = 0 then 1 else r / a.val * (x (i - 1)).val)))⁻¹ * v (j + 1) ⬝ᵥ (Pm T 0 (j + 1) fun i => Real.log (if i = 0 then 1 else r / a.val * (x (i - 1)).val) / N_H) *ᵥ N *ᵥ o (t / r) = (√(N_H / 2))⁻¹ * (√r ^ j * X)⁻¹ * v (j + 1) ⬝ᵥ (T j).R 0 (-1) *ᵥ (T j).K 0 *ᵥ (Pm T (0 + 1) j fun x => u x + Real.log r / N_H) *ᵥ N *ᵥ o (t / r)
    simp only [prod_range_succ', Pm, Nat.succ_ne_zero, if_false, Nat.add_sub_cancel, y, ← mulVec_mulVec, J.comm]
    simp [Lg, Ks, J.fst]
  simp only [train_div, clip_val' (a.2.trans l.le) (w.le.trans c.3), n]
  --> ⊢ … = -(tn T v (o (t / r)) j (dil (r / a.val) j x) / N_y + ↑m * ((√(N_H / 2))⁻¹ * (√r ^ j * X)⁻¹ * v (j + 1) ⬝ᵥ (T j).R 0 (-1) *ᵥ (Pm T 0 j fun x => u x + Real.log r / N_H) *ᵥ N *ᵥ o (t / r) / -1.6)) / r ^ (m + 1)
  simp only [train_eq z, Function.comp, y, mul_left_comm _ (2 : ℝ), ← mul_sum, ← dotProduct.eq_1, J.comm, add_mulVec, smul_mulVec, mulVec_smul, dotProduct_add, dotProduct_smul, smul_eq_mul] at i ⊢
  --> i : … = … + ↑m * (√(N_H / 2) * v (j + 1) ⬝ᵥ … - N_H / 4 * v j ⬝ᵥ …)  ⊢ (long)
  isimp [i, Real.rpow_sub, Real.rpow_neg, Real.rpow_div_two_eq_sqrt, Real.rpow_natCast, Real.rpow_one]
  have : 0 < √(N_H / 2) := by cont
  have H : N_H = 2 * √(N_H / 2) ^ 2 := by rw [Real.sq_sqrt (by cont)]; /-> ⊢ N_H = 2 * (N_H / 2) -/ ring
  rw [show N_y = N_H / 1.25 by simp [N_H]; ring]; generalize √(N_H / 2) = p, Pm T 0 j _ *ᵥ o _ = w at this H ⊢; rw [H, ← e, Nat.cast_add]; field_simp; /-> p : ℝ;  w : St → ℝ;  this : 0 < p;  H : N_H = 2 * p ^ 2  ⊢ (-(2 * (v j ⬝ᵥ E *ᵥ w * 4 + 2 * p ^ 2 * (↑j + ↑m) * v j ⬝ᵥ N *ᵥ w)) + -(p ^ 2 * 4 * v j ⬝ᵥ N *ᵥ w * (-(2 * ↑m) - ↑j))) * r ^ (m + 1) = -(r * r ^ m * (1.6 * (v j ⬝ᵥ E *ᵥ w * 4 + p * ↑m * (4 * v (j + 1) ⬝ᵥ (T j).R 0 (-1) *ᵥ N *ᵥ w - 2 * p * v j ⬝ᵥ N *ᵥ w)) * 1.25 + -(2 * p * 4 * ↑m * v (j + 1) ⬝ᵥ (T j).R 0 (-1) *ᵥ N *ᵥ w))) -/ ring

end AP.Sx
end
end

section -- S.Cube
/-! Inner products of trains over whole cubes, and Legendre polynomials. -/

open MeasureTheory Finset Numerics Matrix

noncomputable section
set_option maxHeartbeats 400000

namespace AP.Sx
open Ex Nx Qx

def cu (k : ℕ) (f g : Vec) : ℝ := ∑ j ∈ range (k + 1), (∫ x ~ cube leb j, f j x * g j x) / (k - j).factorial
def dP : ℕ → ℝ → ℝ
  | d + 2, x => dP d x + (2 * d + 3) * S_P (d + 1) x
  | d, _ => d

variable {k n : ℕ} {ξ ρ : ℝ} {F G : Vec} {T T' : ℕ → Tr} {v v' : ℕ → St → ℝ} {o o' : St → ℝ}

theorem cu_sum {c : ℕ → ℝ} {F : ℕ → Vec} (l : k < 61) (h : BF F) : nm k (∑ w ∈ range n, c w • F w) ^ 2 ≤ ∑ w ∈ range n, ∑ v ∈ range n, c w * c v * cu k (F w) (F v) := by
  simp only [nm_sq, dt_eq l, cu, mul_sum, sum_comm (s := range n) (t := range (k + 1))]; gcongr 1; ipush [Γ, Finset.sum_apply, Pi.smul_apply, smul_eq_mul]; ipull; imono x
  --> j : ℕ;  a✝ : j ∈ range (k + 1);  x : Pt
  --> ⊢ (∏ a ∈ range (j - 1), if (x a).val < (x (a + 1)).val then 1 else 0) * ((∑ x_1 ∈ range n, c x_1 * F x_1 j x) * ∑ x_1 ∈ range n, c x_1 * F x_1 j x) / ↑(k - j).factorial ≤ ∑ i ∈ range n, ∑ i_1 ∈ range n, c i * c i_1 * (F i j x * F i_1 j x / ↑(k - j).factorial)
  grw [prod_le_one (by cont) (by grind)]; simp only [sum_mul_sum, one_mul, sum_div]; gcongr 2; linear_combination; /-> ⊢ 0 ≤ (∑ x_1 ∈ range n, c x_1 * F x_1 j x) * ∑ x_1 ∈ range n, c x_1 * F x_1 j x -/ cont

theorem gram (c : ∀ j p a b, Continuous ((T j).R p · a b)) (c' : ∀ j p a b, Continuous ((T' j).R p · a b)) (G : ℕ → ℕ → Mat) (z : ∀ q, G q (k + 1) = 0)
    (i : ∀ j < k + 1, ∀ a b, G 0 j a b = v j a * v' j b / (k - j).factorial) (e : ∀ p < 16, ∀ j < k + 1, ∀ w w', w ⬝ᵥ G (p + 1) j *ᵥ w' =
      (T j).K p *ᵥ w ⬝ᵥ G p j *ᵥ (T' j).K p *ᵥ w' + ∫ ξ in -1..1, (T j).R p ξ *ᵥ w ⬝ᵥ G (p + 1) (j + 1) *ᵥ (T' j).R p ξ *ᵥ w') :
    cu k (tn T v o) (tn T' v' o') = o ⬝ᵥ G 16 0 *ᵥ o' := by
  have := bm_Rt c o; have := bm_Rt c' o'
  --> this✝ : ∀ (j q : ℕ) (a : St), BM fun x => Rt T o q j x a
  --> this : ∀ (j q : ℕ) (a : St), BM fun x => Rt T' o' q j x a
  let b (q j x) := Rt T o q j x ⬝ᵥ G q j *ᵥ Rt T' o' q j x
  let κ (q j x) := (T j).K q *ᵥ Rt T o (q + 1) j x ⬝ᵥ G q j *ᵥ (T' j).K q *ᵥ Rt T' o' (q + 1) j x
  have ⟨_, _⟩ : BF b ∧ BF κ := by simp only [b, κ, mulVec, dotProduct]; /-> ⊢ (∀ (i j : ℕ), BM fun x => ∑ x_1, Rt T o i j x x_1 * ∑ x_2, G i j x_1 x_2 * Rt T' o' i j x x_2) ∧ ∀ (i j : ℕ), BM fun x => ∑ x_1, (∑ x_2, (T j).K i x_1 x_2 * Rt T o (i + 1) j x x_2) * ∑ x_2, G i j x_1 x_2 * ∑ x_3, (T' j).K i x_2 x_3 * Rt T' o' (i + 1) j x x_3 -/ cont
  have A (q) (l : q ≤ 16) (x) : b q 0 x - κ q 0 x = if q = 16 then o ⬝ᵥ G 16 0 *ᵥ o' else 0 := by
    obtain l | rfl := l.lt_or_eq; simp [b, κ, Rt, Ks_left l, l.ne, mul_assoc]; /-> l : 16 ≤ 16  ⊢ b 16 0 x - κ 16 0 x = if 16 = 16 then o ⬝ᵥ G 16 0 *ᵥ o' else 0 -/ simp [b, κ, Rt, Ks_lt]
  have B (q j) : ∫ x ~ cube leb (j + 1), b q (j + 1) x - κ q (j + 1) x = ∫ x ~ cube leb j, ∑ p ∈ range 16, ∫ ξ in -1..1,
      (if q = p + 1 then 1 else 0) * (T j).R p ξ *ᵥ Rt T o q j x ⬝ᵥ G q (j + 1) *ᵥ (T' j).R p ξ *ᵥ Rt T' o' q j x := by
    ipush [cube]; rw [int_swap]; refine int_congr fun x ↦ ?_; rw [← int_dg (t := 1) ?_, one_mul]; swap; simp only [mulVec, dotProduct]; /-> x : Pt  ⊢ 0 < 1 ∧ (∀ (p : ℕ), Continuous fun ξ => if q = p + 1 then 1 else 0) ∧ ∀ (p : ℕ), Continuous fun ξ => ∑ x_1, (∑ x_2, (T j).R p ξ x_1 x_2 * Rt T o q j x x_2) * ∑ x_2, G q (j + 1) x_1 x_2 * ∑ x_3, (T' j).R p ξ x_2 x_3 * Rt T' o' q j x x_3 -/ cont
    --> x : Pt
    --> ⊢ ∫ x_1 ~ leb, b q (j + 1) (Nx.cons x_1 x) - κ q (j + 1) (Nx.cons x_1 x) = ∫ s ~ leb, dg 1 (fun p ξ => if q = p + 1 then 1 else 0) s * dg 1 (fun p ξ => …) s
    icongr s; simp only [b, κ, Rt, dg, pw, cons_zero, cons_succ]; by_cases l : pan s < 16; swap; /-> s : Act;  l : ¬pan s < 16  ⊢ (long) -/ simp [l, ← Pi.zero_def]
    --> s : Act;  l : pan s < 16  ⊢ (long)
    simp only [l, if_true, div_eq_inv_mul, ← smul_eq_mul _⁻¹, ← Pi.smul_def, mulVec_smul]
    obtain l | rfl | l := lt_trichotomy q (pan s + 1); simp [Ks_left l, l.ne, mul_assoc]; simp [Ks_lt]; /-> l : pan s + 1 < q  ⊢ (long) -/ simp [Ks_lt l, Ks_lt (Nat.lt_succ_of_lt l), l.ne']
  have C (q) : ∑ j ∈ range (k + 1), ∫ x ~ cube leb j, b q j x - κ q j x = _ := .trans (by rw [sum_range_succ _ (k + 1)]; simp [b, κ, z]) (sum_range_succ' (fun j ↦ ∫ x ~ cube leb j, b q j x - κ q j x) (k + 1))
  --> C : ∀ (q : ℕ), ∑ j ∈ range (k + 1), ∫ x ~ cube leb j, b q j x - κ q j x = (∑ k ∈ range (k + 1), ∫ x ~ cube leb (k + 1), b q (k + 1) x - κ q (k + 1) x) + ∫ x ~ cube leb 0, b q 0 x - κ q 0 x
  suffices ∀ q ≤ 16, cu k (tn T v o) (tn T' v' o') = (∑ j ∈ range (k + 1), ∫ x ~ cube leb j, κ q j x) + if q = 16 then o ⬝ᵥ G 16 0 *ᵥ o' else 0 by
    --> this : ∀ q ≤ 16, cu k (tn T v o) (tn T' v' o') = (∑ j ∈ range (k + 1), ∫ x ~ cube leb j, κ q j x) + if q = 16 then o ⬝ᵥ G 16 0 *ᵥ o' else 0
    rw [this 16 le_rfl, sum_eq_zero]; /-> ⊢ (0 + if 16 = 16 then o ⬝ᵥ G 16 0 *ᵥ o' else 0) = o ⬝ᵥ G 16 0 *ᵥ o' -/ simp
    --> ⊢ ∀ x ∈ range (k + 1), ∫ x_1 ~ cube leb x, κ 16 x x_1 = 0
    rintro (_ | j) -; simp [κ, Rt, Ks_lt]; /-> j : ℕ  ⊢ ∫ x ~ cube leb (j + 1), κ 16 (j + 1) x = 0 -/ simp +contextual (disch := omega) [κ, Rt, dg, pw, Ks_lt, ← Pi.zero_def]
  intro q l; induction q using Nat.strong_induction_on with | _ q r
  --> q : ℕ
  --> r : ∀ m < q, m ≤ 16 → cu k (tn T v o) (tn T' v' o') = (∑ j ∈ range (k + 1), ∫ x ~ cube leb j, κ m j x) + if m = 16 then o ⬝ᵥ G 16 0 *ᵥ o' else 0
  --> l : q ≤ 16
  replace C := C q; simp only [A q l, B, intervalIntegral.integral_const_mul, cube.eq_1, int_const_prob] at C; isimp [int_sub, sum_sub_distrib] at C
  --> C : (∑ x ∈ range (k + 1), ∫ x_1 ~ cube leb x, b q x x_1) - ∑ x ∈ range (k + 1), ∫ x_1 ~ cube leb x, κ q x x_1 = (∑ x ∈ range (k + 1), ∫ x_1 ~ cube leb x, ∑ x_2 ∈ range 16, (if q = x_2 + 1 then 1 else 0) * ∫ (x_3 : ℝ) in -1..1, (T x).R x_2 x_3 *ᵥ Rt T o q x x_1 ⬝ᵥ G q (x + 1) *ᵥ (T' x).R x_2 x_3 *ᵥ Rt T' o' q x x_1) + if q = 16 then o ⬝ᵥ G 16 0 *ᵥ o' else 0
  obtain _ | q := q
  --> r : ∀ m < 0, m ≤ 16 → cu k (tn T v o) (tn T' v' o') = (∑ j ∈ range (k + 1), ∫ x ~ cube leb j, κ m j x) + if m = 16 then o ⬝ᵥ G 16 0 *ᵥ o' else 0
  --> l : 0 ≤ 16
  --> C : (∑ x ∈ range (k + 1), ∫ x_1 ~ cube leb x, b 0 x x_1) - ∑ x ∈ range (k + 1), ∫ x_1 ~ cube leb x, κ 0 x x_1 = (∑ x ∈ range (k + 1), ∫ x_1 ~ cube leb x, ∑ x_2 ∈ range 16, (if 0 = x_2 + 1 then 1 else 0) * ∫ (x_3 : ℝ) in -1..1, (T x).R x_2 x_3 *ᵥ Rt T o 0 x x_1 ⬝ᵥ G 0 (x + 1) *ᵥ (T' x).R x_2 x_3 *ᵥ Rt T' o' 0 x x_1) + if 0 = 16 then o ⬝ᵥ G 16 0 *ᵥ o' else 0
  --> ⊢ cu k (tn T v o) (tn T' v' o') = (∑ j ∈ range (k + 1), ∫ x ~ cube leb j, κ 0 j x) + if 0 = 16 then o ⬝ᵥ G 16 0 *ᵥ o' else 0
  · simp [sub_eq_zero] at C ⊢; rw [← C, cu]; congr! 1 with j l; rw [← int_div]; icongr x
    --> C : ∑ x ∈ range (k + 1), ∫ x_1 ~ cube leb x, b 0 x x_1 = ∑ x ∈ range (k + 1), ∫ x_1 ~ cube leb x, κ 0 x x_1
    --> j : ℕ;  l : j ∈ range (k + 1);  x : Pt
    --> ⊢ tn T v o j x * tn T' v' o' j x / ↑(k - j).factorial = b 0 j x
    simp only [b, tn, mulVec, dotProduct, i j (mem_range.1 l), sum_mul]; simp only [mul_sum, sum_div]; congr! 2; /-> x✝¹ : St;  a✝¹ : x✝¹ ∈ univ;  x✝ : St;  a✝ : x✝ ∈ univ  ⊢ v j x✝¹ * Rt T o 0 j x x✝¹ * (v' j x✝ * Rt T' o' 0 j x x✝) / ↑(k - j).factorial = Rt T o 0 j x x✝¹ * (v j x✝¹ * v' j x✝ / ↑(k - j).factorial * Rt T' o' 0 j x x✝) -/ ring
  --> r : ∀ m < q + 1, …;  l : q + 1 ≤ 16
  --> C : (∑ x ∈ range (k + 1), ∫ x_1 ~ cube leb x, b (q + 1) x x_1) - ∑ x ∈ range (k + 1), ∫ x_1 ~ cube leb x, κ (q + 1) x x_1 = (∑ x ∈ range (k + 1), ∫ x_1 ~ cube leb x, ∑ x_2 ∈ range 16, (if q + 1 = x_2 + 1 then 1 else 0) * ∫ (x_3 : ℝ) in -1..1, (T x).R x_2 x_3 *ᵥ Rt T o (q + 1) x x_1 ⬝ᵥ G (q + 1) (x + 1) *ᵥ (T' x).R x_2 x_3 *ᵥ Rt T' o' (q + 1) x x_1) + if q + 1 = 16 then o ⬝ᵥ G 16 0 *ᵥ o' else 0
  --> ⊢ cu k (tn T v o) (tn T' v' o') = (∑ j ∈ range (k + 1), ∫ x ~ cube leb j, κ (q + 1) j x) + if q + 1 = 16 then o ⬝ᵥ G 16 0 *ᵥ o' else 0
  have this (j) (u : j ∈ range (k + 1)) (x) : b (q + 1) j x - κ q j x = _ := sub_eq_of_eq_add' (e q l j (mem_range.1 u) ..)
  --> this : ∀ j ∈ range (k + 1), ∀ (x : Pt), b (q + 1) j x - κ q j x = ∫ (ξ : ℝ) in -1..1, (T j).R q ξ *ᵥ Rt T o (q + 1) j x ⬝ᵥ G (q + 1) (j + 1) *ᵥ (T' j).R q ξ *ᵥ Rt T' o' (q + 1) j x
  simp +contextual only [add_left_inj, boole_mul, sum_ite_eq, if_pos (mem_range.2 l), ← this] at C; isimp [int_sub, sum_sub_distrib] at C
  --> C : … = ((∑ x ∈ range (k + 1), ∫ x_1 ~ cube leb x, b (q + 1) x x_1) - ∑ x ∈ range (k + 1), ∫ x_1 ~ cube leb x, κ q x x_1) + …
  rw [r q (by simp) (by omega), if_neg (by omega)]; /-> ⊢ (∑ j ∈ range (k + 1), ∫ x ~ cube leb j, κ q j x) + 0 = … -/ linarith

@[simp] theorem P_zero : S_P 0 ξ = 1 := by simp [S_P]
theorem P_succ (d : ℕ) : S_P (d + 1) ξ = ((2 * d + 1) * ξ * S_P d ξ - d * S_P (d - 1) ξ) / (d + 1) := by rw [S_P]; simp; /-> ⊢ ((2 * (↑d + 1) - 1) * ξ * S_P d ξ - ↑d * S_P (d - 1) ξ) / (↑d + 1) = … -/ ring
theorem P_mul (d : ℕ) : ξ * S_P d ξ = ((d + 1) * S_P (d + 1) ξ + d * S_P (d - 1) ξ) / (2 * d + 1) := by rw [P_succ]; field_simp; /-> ⊢ ξ * S_P d ξ * (↑d * 2 + 1) = ξ * S_P d ξ * (↑d * 2 + 1) - ↑d * S_P (d - 1) ξ + ↑d * S_P (d - 1) ξ -/ ring
theorem dP_succ (d : ℕ) : dP (d + 1) ξ = dP (d - 1) ξ + (2 * d + 1) * S_P d ξ := by cases d <;> simp [dP]; left; /-> ⊢ 2 * ↑n✝ + 3 = 2 * (↑n✝ + 1) + 1 -/ ring
theorem deriv_P (d) (ξ) : HasDerivAt (S_P d) (dP d ξ) ξ := by
  have e (d) : ξ * dP d ξ = dP (d - 1) ξ + d * S_P d ξ := by
    induction d using Nat.twoStepInduction with simp [dP]
    --> e : ξ * dP d ξ = dP (d - 1) ξ + ↑d * S_P d ξ
    --> a✝ : ξ * dP (d + 1) ξ = dP (d + 1 - 1) ξ + ↑(d + 1) * S_P (d + 1) ξ
    --> ⊢ ξ * (dP d ξ + (2 * ↑d + 3) * S_P (d + 1) ξ) = dP (d + 1) ξ + (↑d + 2) * S_P (d + 2) ξ
    | more d e => rw [P_succ (d + 1), dP_succ]; push_cast; field_simp; /-> ⊢ … * (↑d + 1 + 1) = (dP (d - 1) ξ + (2 * ↑d + 1) * S_P d ξ) * (↑d + 1 + 1) + (↑d + 2) * (ξ * S_P (d + 1) ξ * (2 * (↑d + 1) + 1) - S_P d ξ * (↑d + 1)) -/ linear_combination (d + 2) * e
    --> ⊢ ξ = S_P 1 ξ
    | one => simp [P_succ 0]
  induction d using Nat.case_strong_induction_on with eta_expand
  --> ⊢ HasDerivAt (fun x => S_P 0 x) (dP 0 ξ) ξ
  | hz => simp [hasDerivAt_const, dP]
  | hi d i =>
    --> i : ∀ m ≤ d, HasDerivAt (S_P m) (dP m ξ) ξ  ⊢ HasDerivAt (fun x => S_P (d + 1) x) (dP (d + 1) ξ) ξ
    simp only [P_succ, dP_succ]; refine ((((hasDerivAt_const_mul _).mul (i d le_rfl)).sub ((i _ (d.sub_le 1)).const_mul _)).div_const _).congr_deriv ?_
    --> ⊢ ((2 * ↑d + 1) * S_P d ξ + (2 * ↑d + 1) * ξ * dP d ξ - ↑d * dP (d - 1) ξ) / (↑d + 1) = dP (d - 1) ξ + (2 * ↑d + 1) * S_P d ξ
    rw [mul_assoc, e]; field_simp; /-> ⊢ (2 * ↑d + 1) * (S_P d ξ + (dP (d - 1) ξ + ↑d * S_P d ξ)) - ↑d * dP (d - 1) ξ = (↑d + 1) * (dP (d - 1) ξ + (2 * ↑d + 1) * S_P d ξ) -/ ring
@[fun_prop] theorem cts_P (d) : Continuous fun ξ ↦ S_P d ξ := continuous_iff_continuousAt.2 (deriv_P d · |>.continuousAt)
theorem P_end (h : ξ ^ 2 = 1) (d) : S_P d ξ = ξ ^ d := by
  induction d using Nat.twoStepInduction with
  --> a : S_P d ξ = ξ ^ d;  b : S_P (d + 1) ξ = ξ ^ (d + 1)  ⊢ S_P (d + 2) ξ = ξ ^ (d + 2)
  | more d a b => rw [P_succ, b, Nat.add_sub_cancel, a]; push_cast; field_simp; /-> ⊢ (2 * (↑d + 1) + 1) * ξ * ξ ^ (d + 1) - (↑d + 1) * ξ ^ d = (↑d + 1 + 1) * ξ ^ (d + 2) -/ linear_combination (d + 1) * ξ ^ d * h
  | _ => simp [P_succ 0]
theorem P_orth (d e) : ∫ ξ in -1..1, S_P d ξ * S_P e ξ = if d = e then 2 / (2 * d + 1 : ℝ) else 0 := by
  induction d using Nat.case_strong_induction_on generalizing e with
  | hz =>
    --> ⊢ ∫ (ξ : ℝ) in -1..1, S_P 0 ξ * S_P e ξ = if 0 = e then 2 / (2 * ↑0 + 1) else 0
    obtain _ | e := e; /-> ⊢ ∫ (ξ : ℝ) in -1..1, S_P 0 ξ * S_P 0 ξ = if 0 = 0 then 2 / (2 * ↑0 + 1) else 0 -/ norm_num
    --> ⊢ ∫ (ξ : ℝ) in -1..1, S_P 0 ξ * S_P (e + 1) ξ = if 0 = e + 1 then 2 / (2 * ↑0 + 1) else 0
    have := intervalIntegral.integral_eq_sub_of_hasDerivAt (a := -1) (b := 1) fun x _ ↦ (deriv_P (e + 2) x).sub (deriv_P e x)
    --> this : IntervalIntegrable (fun x => dP (e + 2) x - dP e x) volume (-1) 1 → ∫ (y : ℝ) in -1..1, dP (e + 2) y - dP e y = (S_P (e + 2) - S_P e) 1 - (S_P (e + 2) - S_P e) (-1)
    simp only [dP, add_sub_cancel_left] at this; /-> this : IntervalIntegrable (fun x => (2 * ↑e + 3) * S_P (e + 1) x) volume (-1) 1 → ∫ (x : ℝ) in -1..1, (2 * ↑e + 3) * S_P (e + 1) x = … -/ simpa [P_end, pow_succ, show (2 * e + 3 : ℝ) ≠ 0 by cont] using this (by cont)
  | hi d i =>
    --> i : ∀ m ≤ d, ∀ (e : ℕ), ∫ (ξ : ℝ) in -1..1, S_P m ξ * S_P e ξ = if m = e then 2 / (2 * ↑m + 1) else 0
    --> ⊢ ∫ (ξ : ℝ) in -1..1, S_P (d + 1) ξ * S_P e ξ = if d + 1 = e then 2 / (2 * ↑(d + 1) + 1) else 0
    have this (ξ) : S_P (d + 1) ξ * S_P e ξ = ((2 * d + 1) * (S_P d ξ * (ξ * S_P e ξ)) - d * (S_P (d - 1) ξ * S_P e ξ)) / (d + 1) := by rw [P_succ]; /-> ⊢ ((2 * ↑d + 1) * ξ * S_P d ξ - ↑d * S_P (d - 1) ξ) / (↑d + 1) * S_P e ξ = … -/ ring
    open intervalIntegral in isimp [this, P_mul, ← mul_div_assoc, mul_add, mul_left_comm (S_P d _), intervalIntegral.integral_div, intervalIntegral.integral_sub, intervalIntegral.integral_const_mul, intervalIntegral.integral_add]
    --> ⊢ (((2 * ↑d + 1) * ((↑e + 1) * ∫ (x : ℝ) in -1..1, S_P d x * S_P (e + 1) x) + (2 * ↑d + 1) * (↑e * ∫ (x : ℝ) in -1..1, S_P d x * S_P (e - 1) x)) / (2 * ↑e + 1) - ↑d * ∫ (x : ℝ) in -1..1, S_P (d - 1) x * S_P e x) / (↑d + 1) = …
    simp only [i d le_rfl, i _ (d.sub_le 1)]; clear this i; /-> ⊢ (((2 * ↑d + 1) * ((↑e + 1) * if d = e + 1 then 2 / (2 * ↑d + 1) else 0) + (2 * ↑d + 1) * (↑e * if d = e - 1 then 2 / (2 * ↑d + 1) else 0)) / (2 * ↑e + 1) - ↑d * if d - 1 = e then 2 / (2 * ↑(d - 1) + 1) else 0) / (↑d + 1) = … -/ cases d <;> cases e <;> simp only [add_left_inj, Nat.add_sub_cancel] <;> split_ifs <;> first | omega | contradiction | subst_vars; push_cast; field_simp; try ring
theorem maj_P (r : 1 ≤ ρ) (d) : Maj ρ (fun ξ ↦ S_P d ξ) ((2 * ρ + 1) ^ d) := by
  induction d using Nat.case_strong_induction_on with
  --> ⊢ Maj ρ (fun ξ => S_P 0 ξ) ((2 * ρ + 1) ^ 0)
  | hz => simpa using Maj.const r 1
  | hi d i =>
    --> i : ∀ m ≤ d, Maj ρ (fun ξ => S_P m ξ) ((2 * ρ + 1) ^ m)
    --> ⊢ Maj ρ (fun ξ => S_P (d + 1) ξ) ((2 * ρ + 1) ^ (d + 1))
    have := i d le_rfl; have := i _ (d.sub_le 1); clear i; simp only [P_succ]; maj
    --> this✝ : Maj ρ (fun ξ => S_P d ξ) ((2 * ρ + 1) ^ d)
    --> this : Maj ρ (fun ξ => S_P (d - 1) ξ) ((2 * ρ + 1) ^ (d - 1))
    --> ⊢ (|2 * ↑d + 1| * ρ * (2 * ρ + 1) ^ d + |↑d| * (2 * ρ + 1) ^ (d - 1)) / |↑d + 1| ≤ (2 * ρ + 1) ^ (d + 1)
    isimp [abs_of_nonneg]; grw [d.sub_le 1, pow_succ]; field_simp; /-> ⊢ (2 * ↑d + 1) * ρ + ↑d ≤ (2 * ρ + 1) * (↑d + 1) -/ all_goals linarith
theorem cl_zero {d} (l : n < d) : S_cl n d = 0 := by rw [S_cl, if_pos l]
theorem sum_cl {N} (l : n < N + 1) : ∑ d ∈ range (N + 1), S_P d ξ * S_cl n d = S_La * Q_T n ξ := by
  induction n using Nat.case_strong_induction_on with
  --> l : 0 < N + 1  ⊢ ∑ d ∈ range (N + 1), S_P d ξ * S_cl 0 d = S_La * Q_T 0 ξ
  | hz => simp [sum_range_succ', S_cl]
  | hi n i =>
    --> i : ∀ m ≤ n, m < N + 1 → ∑ d ∈ range (N + 1), S_P d ξ * S_cl m d = S_La * Q_T m ξ;  l : n + 1 < N + 1
    --> ⊢ ∑ d ∈ range (N + 1), S_P d ξ * S_cl (n + 1) d = S_La * Q_T (n + 1) ξ
    have this (N) : ∑ d ∈ range (N + 1), S_P d ξ * S_cl (n + 1) d = (min (n + 1) 2 : ℕ) * (ξ * ∑ d ∈ range (N + 1), S_P d ξ * S_cl n d +
        (N + 1) * (S_cl n (N + 1) * S_P N ξ / (2 * N + 3) - S_cl n N * S_P (N + 1) ξ / (2 * N + 1))) - ∑ d ∈ range (N + 1), S_P d ξ * if n = 0 then 0 else S_cl (n - 1) d := by
      have e (d) := (S_cl.eq_1 (n + 1) d).trans (ite_eq_right_iff.2 fun _ ↦ by simp (disch := omega) [cl_zero])
      --> e : ∀ (d : ℕ), S_cl (n + 1) d = if n + 1 = 0 then S_La else ↑(min (n + 1) 2) * (↑d * S_cl (n + 1 - 1) (d - 1) / (2 * ↑d - 1) + (↑d + 1) * S_cl (n + 1 - 1) (d + 1) / (2 * ↑d + 3)) - if n + 1 = 1 then 0 else S_cl (n + 1 - 2) d
      induction N with
      --> i : ∀ m ≤ n, m < N + 1 → ∑ d ∈ range (N + 1), S_P d ξ * S_cl m d = S_La * Q_T m ξ;  l : n + 1 < N + 1
      --> ⊢ ∑ d ∈ range (0 + 1), S_P d ξ * S_cl (n + 1) d = ↑(min (n + 1) 2) * (ξ * ∑ d ∈ range (0 + 1), S_P d ξ * S_cl n d + (↑0 + 1) * (S_cl n (0 + 1) * S_P 0 ξ / (2 * ↑0 + 3) - S_cl n 0 * S_P (0 + 1) ξ / (2 * ↑0 + 1))) - ∑ d ∈ range (0 + 1), …
      | zero => simp [e, P_succ 0]; left; /-> ⊢ S_cl n 1 / 3 = ξ * S_cl n 0 + (S_cl n 1 / 3 - S_cl n 0 * ξ) -/ ring
      --> i : ∑ d ∈ range (N + 1), S_P d ξ * S_cl (n + 1) d = ↑(min (n + 1) 2) * (ξ * ∑ d ∈ range (N + 1), S_P d ξ * S_cl n d + (↑N + 1) * (S_cl n (N + 1) * S_P N ξ / (2 * ↑N + 3) - S_cl n N * S_P (N + 1) ξ / (2 * ↑N + 1))) - ∑ d ∈ range (N + 1), S_P d ξ * if n = 0 then 0 else S_cl (n - 1) d
      --> ⊢ ∑ d ∈ range (N + 1 + 1), S_P d ξ * S_cl (n + 1) d = ↑(min (n + 1) 2) * (ξ * ∑ d ∈ range (N + 1 + 1), S_P d ξ * S_cl n d + (↑(N + 1) + 1) * (S_cl n (N + 1 + 1) * S_P (N + 1) ξ / (2 * ↑(N + 1) + 3) - S_cl n (N + 1) * S_P (N + 1 + 1) ξ / (2 * ↑(N + 1) + 1))) - ∑ d ∈ range (N + 1 + 1), …
      | succ N i => simp only [sum_range_succ _ (N + 1), i, mul_add ξ, ← mul_assoc ξ, P_mul]; simp [e, -mul_ite, show 2 * (N + 1 : ℝ) - 1 = 2 * N + 1 by ring]; field_simp; ring
    rw [this, i n le_rfl (by omega), cl_zero (by omega), cl_zero (by omega)]; obtain _ | n := n; simp [mul_comm]
    --> i : ∀ m ≤ n + 1, m < N + 1 → ∑ d ∈ range (N + 1), S_P d ξ * S_cl m d = S_La * Q_T m ξ
    --> l : n + 1 + 1 < N + 1
    --> this : ∀ (N : ℕ), ∑ d ∈ range (N + 1), S_P d ξ * S_cl (n + 1 + 1) d = ↑(min (n + 1 + 1) 2) * (ξ * … + (↑N + 1) * (S_cl (n + 1) (N + 1) * S_P N ξ / (2 * ↑N + 3) - S_cl (n + 1) N * S_P (N + 1) ξ / (2 * ↑N + 1))) - ∑ d ∈ range (N + 1), S_P d ξ * if n + 1 = 0 then 0 else S_cl (n + 1 - 1) d
    --> ⊢ (↑(min (n + 1 + 1) 2) * (ξ * (S_La * Q_T (n + 1) ξ) + (↑N + 1) * (0 * S_P N ξ / (2 * ↑N + 3) - 0 * S_P (N + 1) ξ / (2 * ↑N + 1))) - ∑ d ∈ range (N + 1), S_P d ξ * if n + 1 = 0 then 0 else S_cl (n + 1 - 1) d) = S_La * Q_T (n + 1 + 1) ξ
    simp [i n n.le_succ (by omega), T_two]; /-> ⊢ 2 * (ξ * (S_La * Q_T (n + 1) ξ)) - S_La * Q_T n ξ = S_La * (2 * ξ * Q_T (n + 1) ξ - Q_T n ξ) -/ ring

end AP.Sx
end
end

section -- Z.Theta
/-! The effect of `θ` on `ω`, for sectors 0 and 1. -/

open MeasureTheory Finset Numerics Real

noncomputable section
set_option maxHeartbeats 400000

namespace AP.Zx
open Ex Nx Hx
open scoped Gt

variable {j k : ℕ} {a b l l' s x θ P : ℝ} {A : ℕ → ℝ} {ν : Law Survey} {W : ℕ → ℕ → ℝ}

theorem nrm_int {X : Type*} [MeasurableSpace X] (μ : Law X) (F : X → Fock) {f : X → ℝ} {M : Fock} (h : ∀ z, nrm W (F z) ≤ f z)
    (e : ∀ i j x, M i j x = ∫ z ~ μ, F z i j x) (_ : ∀ i j, BM₂ (F · i j ·) := by cont) (_ : BM f := by cont) (_ : ∀ i j, 0 ≤ W i j := by cont) : nrm W M ≤ ∫ z ~ μ, f z := by
  have : BF M := fun i j ↦ by rw [funext (e i j)]; /-> i j : ℕ  ⊢ BM fun x => ∫ z ~ μ, F z i j x -/ cont
  have : nrm W M ^ 2 = ∫ z ~ μ, ip W M (F z) := by rw [nrm_sq]; isplit [ip]; congr! 3; rw [int_swap]; /-> x✝¹ : ℕ;  a✝¹ : x✝¹ ∈ range 110;  x✝ : ℕ;  a✝ : x✝ ∈ range 61  ⊢ ∫ x ~ Γ x✝, M x✝¹ x✝ x * M x✝¹ x✝ x = ∫ y ~ Γ x✝, ∫ x ~ μ, M x✝¹ x✝ y * F x x✝¹ x✝ y -/ simp only [int_const_mul, ← e]
  have := this.trans_le (int_mono fun z ↦ (le_of_abs_le abs_ip_le).trans (mul_le_mul_of_nonneg_left (h z) (by cont)))
  --> this : nrm W M ^ 2 ≤ ∫ x ~ μ, nrm W M * f x
  rw [int_const_mul] at this; /-> this : nrm W M ^ 2 ≤ nrm W M * ∫ x ~ μ, f x -/ nlinarith only [this, show 0 ≤ ∫ z ~ μ, f z from int_nonneg fun z ↦ (h z).trans' (by cont)]

theorem telescope (h : Facts) (hj : j < 2) (h0 : 0 ≤ x) (h1 : x ≤ 5e5) : ∑ i ∈ range 110, N_c i * H_W⁻¹ i j * (N_t i * x * exp (-(N_t i * x))) ≤ 3.06 * 1.01 := by
  trans 3.06 * ∑ i ∈ range 110, (exp (-(Z_t i * x)) - exp (-(Z_t (i + 1) * x)))
  --> ⊢ … ≤ 3.06 * ∑ i ∈ range 110, (rexp (-(Z_t i * x)) - rexp (-(Z_t (i + 1) * x)))
  · rw [mul_sum]; refine sum_le_sum fun i hi ↦ ?_
    --> i : ℕ;  hi : i ∈ range 110  ⊢ … ≤ 3.06 * …
    grw [show Z_t (i + 1) = N_t i from rfl, show -(Z_t i * x) = (N_t i - Z_t i) * x + -(N_t i * x) by ring, exp_add, ← add_one_le_exp (_ * x), Pi.inv_apply, Pi.inv_apply]
    --> ⊢ N_c i * (H_W i j)⁻¹ * (N_t i * x * rexp (-(N_t i * x))) ≤ 3.06 * (((N_t i - Z_t i) * x + 1) * rexp (-(N_t i * x)) - rexp (-(N_t i * x)))
    linear_combination x * exp (-(N_t i * x)) * ((facts_Z_Base h).2.2.1 i (mem_range.1 hi) j hj).2
  --> ⊢ 3.06 * ∑ i ∈ range 110, (rexp (-(Z_t i * x)) - rexp (-(Z_t (i + 1) * x))) ≤ 3.06 * 1.01
  grw [sum_range_sub' fun i ↦ exp (-(Z_t i * x)), sub_le_self _ (by cont), show -(Z_t 0 * x) ≤ 0.005 by simp [Z_t]; linarith, exp_bound_div_one_sub_of_interval] <;> norm_num

theorem leb_lt (k : 0 < x) : ∫ s ~ leb, (if s.val * x < b then 1 else 0) = max 1 (min (b / x) 250000) - 1 := by
  simp only [← lt_div_iff₀ k]; generalize b / x = b
  --> ⊢ (∫ s ~ leb, if s.val < b then 1 else 0) = max 1 (min b 250000) - 1
  rw [int_leb fun s ↦ if s < b then 1 else 0, Px.int_ite 1 (max 1 (min b 250000)) (by grind)]; /-> ⊢ ∫ (z : ℝ) in 1..max 1 (min b 250000), 1 = max 1 (min b 250000) - 1 -/ simp

theorem inv_W (i j) : 0 ≤ H_W⁻¹ i j := by dsimp; /-> ⊢ 0 ≤ (H_W i j)⁻¹ -/ cont

theorem Mker_le (h : Facts) (hk : k < 2) (l l' : Act) (u : l'.val ≤ 1.0000032 * l.val ∧ l.val ≤ 1.0000032 * l'.val) (hP : 1 ≤ P := by cont) (hA : 0 < A 0 := by cont) :
    nrm H_W⁻¹ (Mker k l.val P A - Mker k l'.val P A) ≤ 5.67e-6 * (400 * (√(A 0) / √P)) ^ k := by
  wlog v : l.val ≤ l'.val generalizing l l'; /-> this : ∀ (l l' : Act), l'.val ≤ 1.0000032 * l.val ∧ l.val ≤ 1.0000032 * l'.val → l.val ≤ l'.val → nrm H_W⁻¹ (Mker k l.val P A - Mker k l'.val P A) ≤ 567e-8 * (400 * (√(A 0) / √P)) ^ k;  v : ¬l.val ≤ l'.val -/ exact nrm_comm.trans_le (this _ _ u.symm (le_of_not_ge v))
  --> v : l.val ≤ l'.val
  have := (div_le_self l.val_pos.le hP).trans l.3; have l0 := l.val_pos; replace u := u.1; generalize l.val = l, l'.val = l' at *
  --> l l' : ℝ;  v : l ≤ l';  this : l / P ≤ 250000;  l0 : 0 < l;  u : l' ≤ 1.0000032 * l
  --> ⊢ nrm H_W⁻¹ (Mker k l P A - Mker k l' P A) ≤ 567e-8 * (400 * (√(A 0) / √P)) ^ k
  have T {j} hj := telescope (j := j) (x := l / P) h hj (by cont) (by linarith)
  --> T : ∀ {j : ℕ}, j < 2 → ∑ i ∈ range 110, N_c i * H_W⁻¹ i j * (N_t i * (l / P) * rexp (-(N_t i * (l / P)))) ≤ 3.06 * 1.01
  have T' := telescope (x := 2 * (l / P)) h one_lt_two (by cont) (by linarith)
  --> T' : ∑ i ∈ range 110, N_c i * H_W⁻¹ i 1 * (N_t i * (2 * (l / P)) * rexp (-(N_t i * (2 * (l / P))))) ≤ 3.06 * 1.01
  have := inv_W; generalize eF : Mker k l P A - Mker k l' P A = F
  --> this : ∀ (i j : ℕ), 0 ≤ H_W⁻¹ i j;  F : Fock;  eF : Mker k l P A - Mker k l' P A = F
  --> ⊢ nrm H_W⁻¹ F ≤ 567e-8 * (400 * (√(A 0) / √P)) ^ k
  suffices ∀ i ∈ range 110, ∀ j < 2, lip F F i j ≤ (A 0 / P) ^ k * (3.2e-6 ^ 2 * (if j = 0 then 110 ^ k else 2 * k : ℝ) * (N_t i * (l / P) * exp (-(N_t i * (l / P)))) +
      1.6e-6 * (j * k) * (N_t i * (2 * (l / P)) * exp (-(N_t i * (2 * (l / P)))))) by
    --> this : ∀ i ∈ range 110, ∀ j < 2, lip F F i j ≤ (A 0 / P) ^ k * ((32e-7 ^ 2 * if j = 0 then 110 ^ k else 2 * ↑k) * (N_t i * (l / P) * rexp (-(N_t i * (l / P)))) + 16e-7 * (↑j * ↑k) * (N_t i * (2 * (l / P)) * rexp (-(N_t i * (2 * (l / P))))))
    rw [nrm, sqrt_le_left (by cont), ip_lip, sum_comm, ← sum_subset (range_mono (show 2 ≤ 61 by omega)) (by simp +contextual only [H_W, mem_range, Pi.inv_apply, if_false]; /-> ⊢ ∀ x < 61, ¬x < 2 → ∑ x_1 ∈ range 110, N_c x_1 * 0⁻¹ * lip F F x_1 x = 0 -/ simp)]
    --> ⊢ ∑ x ∈ range 2, ∑ x_1 ∈ range 110, N_c x_1 * H_W⁻¹ x_1 x * lip F F x_1 x ≤ (567e-8 * (400 * (√(A 0) / √P)) ^ k) ^ 2
    grw [sum_le_sum fun j a ↦ sum_le_sum fun i b ↦ mul_le_mul_of_nonneg_left (this i b j (mem_range.1 a)) (by cont)]
    --> ⊢ ∑ i ∈ range 2, ∑ i_1 ∈ range 110, N_c i_1 * H_W⁻¹ i_1 i * ((A 0 / P) ^ k * ((32e-7 ^ 2 * if i = 0 then 110 ^ k else 2 * ↑k) * (N_t i_1 * (l / P) * rexp (-(N_t i_1 * (l / P)))) + 16e-7 * (↑i * ↑k) * (N_t i_1 * (2 * (l / P)) * rexp (-(N_t i_1 * (2 * (l / P))))))) ≤ …
    simp only [mul_add (N_c _ * _), mul_left_comm (N_c _ * _) (_ ^ k), mul_left_comm (N_c _ * _) (_ * ite ..), mul_left_comm (N_c _ * _) (1.6e-6 * _), sum_add_distrib, ← mul_sum]
    --> ⊢ (A 0 / P) ^ k * (∑ x ∈ range 2, (32e-7 ^ 2 * if x = 0 then 110 ^ k else 2 * ↑k) * ∑ i ∈ range 110, N_c i * H_W⁻¹ i x * (N_t i * (l / P) * rexp (-(N_t i * (l / P)))) + ∑ x ∈ range 2, 16e-7 * (↑x * ↑k) * ∑ i ∈ range 110, N_c i * H_W⁻¹ i x * (N_t i * (2 * (l / P)) * rexp (-(N_t i * (2 * (l / P)))))) ≤ …
    isimp [sum_range_succ _ 1, sum_range_one, Nat.cast_zero, zero_mul, mul_zero, mul_pow, pow_right_comm _ k, div_pow _ _ 2, sq_sqrt]
    --> ⊢ (A 0 / P) ^ k * ((32e-7 ^ 2 * if True then 110 ^ k else 2 * ↑k) * ∑ i ∈ range 110, N_c i * H_W⁻¹ i 0 * … + (32e-7 ^ 2 * if 1 = 0 then 110 ^ k else 2 * ↑k) * ∑ i ∈ range 110, N_c i * H_W⁻¹ i 1 * (N_t i * (l / P) * rexp (-(N_t i * (l / P)))) + (0 + 16e-7 * (↑1 * ↑k) * ∑ i ∈ range 110, N_c i * H_W⁻¹ i 1 * …)) ≤ 567e-8 ^ 2 * ((400 ^ 2) ^ k * (A 0 / P) ^ k)
    grw [T, T, T'] <;> try omega
    --> ⊢ (A 0 / P) ^ k * (… * (3.06 * 1.01) + … * (3.06 * 1.01) + (0 + 16e-7 * (↑1 * ↑k) * (3.06 * 1.01))) ≤ …
    interval_cases k <;> norm_num; /-> hk : 1 < 2;  eF : Mker 1 l P A - Mker 1 l' P A = F;  this : ∀ i ∈ range 110, ∀ j < 2, lip F F i j ≤ (A 0 / P) ^ 1 * ((32e-7 ^ 2 * if j = 0 then 110 ^ 1 else 2 * ↑1) * … + 16e-7 * (↑j * ↑1) * …)  ⊢ A 0 / P * (1208130993 / 244140625000000) ≤ 321489 / 10000000000000000 * (160000 * (A 0 / P)) -/ linarith only [show 0 < A 0 / P by cont]
  intro i hi j hj; have t := ((facts_Z_Base h).2.2.1 i (mem_range.1 hi) j hj).1; subst eF; clear T T'
  --> i : ℕ;  hi : i ∈ range 110;  j : ℕ;  hj : j < 2;  t : N_t i ≤ 55
  --> ⊢ lip (Mker k l P A - Mker k l' P A) (Mker k l P A - Mker k l' P A) i j ≤ …
  have e1 : exp (-(N_t i * (l' / P))) ≤ exp (-(N_t i * (l / P))) := by gcongr
  have e2 : (-(3.2e-6 * (N_t i * (l / P))) + 1) * exp (-(N_t i * (l / P))) ≤ exp (-(N_t i * (l' / P))) := by grw [add_one_le_exp, ← exp_add, u]; ring_nf; /-> ⊢ rexp (N_t i * l * P⁻¹ * (-312501 / 312500)) ≤ rexp (N_t i * l * P⁻¹ * (-312501 / 312500)) -/ rfl
  have e3 : (1 + N_t i * (l / P)) ^ 2 * exp (-(N_t i * (l / P))) ≤ 2 := by
    grw [exp_neg, ← quadratic_le_exp_of_nonneg (by cont), mul_inv_le_iff₀ (by cont)]; /-> ⊢ (1 + N_t i * (l / P)) ^ 2 ≤ 2 * (1 + N_t i * (l / P) + (N_t i * (l / P)) ^ 2 / 2) -/ linarith
  simp only [lip, Pi.sub_apply, Mker, two_mul (l / P), mul_add (N_t i), neg_add, exp_add]
  have ⟨u0, _, _⟩ : 0 < N_t i * (l / P) ∧ 0 < exp (-(N_t i * (l / P))) ∧ 0 < exp (-(N_t i * (l' / P))) := by cont
  generalize exp (-(_ * (l / P))) = e, exp (-(_ * (l' / P))) = e' at *; generalize eu : N_t i * (l / P) = x at *
  --> e e' : ℝ;  e1 : e' ≤ e;  left✝ : 0 < e;  right✝ : 0 < e';  x : ℝ;  eu : N_t i * (l / P) = x
  --> u0 : 0 < x;  e2 : (-(32e-7 * x) + 1) * e ≤ e';  e3 : (1 + x) ^ 2 * e ≤ 2  ⊢ (long)
  have d : (e - e') ^ 2 ≤ (3.2e-6 * (x * e)) ^ 2 := by gcongr; /-> ⊢ e - e' ≤ 32e-7 * (x * e) -/ linarith
  interval_cases k <;> interval_cases j <;> ipush [Γ, cube] <;> simp [← sq]
  --> hk hj : 0 < 2  ⊢ (e - e') ^ 2 ≤ 32e-7 ^ 2 * (x * e)
  · grw [d]; /-> ⊢ (32e-7 * (x * e)) ^ 2 ≤ 32e-7 ^ 2 * (x * e) -/ nlinarith only [show x * e * (x * e) ≤ x * e * 1 by gcongr; /-> ⊢ x * e ≤ 1 -/ nlinarith only [e3, u0, ‹0 < e›, show 0 < x ^ 2 * e by cont]]
  --> hk : 1 < 2;  hj : 0 < 2
  --> ⊢ (N_t i * (e / P) * min l (A 0) - N_t i * (e' / P) * min l' (A 0)) ^ 2 ≤ A 0 / P * (32e-7 ^ 2 * 110 * (x * e))
  · have m1 : min l (A 0) ≤ min l' (A 0) := by gcongr
    have m2 : min l' (A 0) ≤ 1.0000032 * min l (A 0) := by clear * - u hA; grind
    have m3 := min_le_sqrt l0.le hA.le; have m0 := lt_min l0 hA; generalize min l _ = m, min l' _ = m' at *
    --> m m' : ℝ;  m1 : m ≤ m';  m2 : m' ≤ 1.0000032 * m;  m3 : m ≤ √l * √(A 0);  m0 : 0 < m
    --> ⊢ (N_t i * (e / P) * m - N_t i * (e' / P) * m') ^ 2 ≤ A 0 / P * (32e-7 ^ 2 * 110 * (x * e))
    have : |e * m - e' * m'| ≤ 3.2e-6 * m * ((1 + x) * e) := abs_sub_le_iff.2 ⟨by grw [← m1, ← e2]; linear_combination 3.2e-6 * e * m0, by grw [e1, m2]; /-> ⊢ e * (1.0000032 * m) - e * m ≤ 32e-7 * m * ((1 + x) * e) -/ linear_combination 3.2e-6 * e * x * m0⟩
    grw [show _ - _ = N_t i / P * (e * m - e' * m') by ring, mul_pow, ← sq_abs (_ - _), this, m3]; isimp [mul_pow, sq_sqrt]
    --> ⊢ (N_t i / P) ^ 2 * (32e-7 ^ 2 * (l * A 0) * ((1 + x) ^ 2 * e ^ 2)) ≤ A 0 / P * (32e-7 ^ 2 * 110 * (x * e))
    linear_combination (norm := (rw [← eu]; ring_nf; rfl)) 3.2e-6 ^ 2 * A 0 / P * x * e * (N_t i * e3 + 2 * t)
  --> hk hj : 1 < 2
  --> ⊢ N_t i * ∫ x ~ leb, ((e / P * if x.val * A 0 < l then A 0 else 0) - e' / P * if x.val * A 0 < l' then A 0 else 0) ^ 2 ≤ A 0 / P * (32e-7 ^ 2 * 2 * (x * e) + 16e-7 * ((x + x) * e ^ 2))
  trans N_t i * ((A 0 / P) ^ 2 * ((e - e') ^ 2 * (l / A 0) + e' ^ 2 * (3.2e-6 * (l / A 0))))
  --> ⊢ … ≤ N_t i * ((A 0 / P) ^ 2 * ((e - e') ^ 2 * (l / A 0) + e' ^ 2 * (32e-7 * (l / A 0))))
  · rw [int_congr (g := fun s ↦ (A 0 / P) ^ 2 * ((e - e') ^ 2 * (if s.val * A 0 < l then 1 else 0) +
      e' ^ 2 * ((if s.val * A 0 < l' then 1 else 0) - if s.val * A 0 < l then 1 else 0))) (by clear * - v; /-> ⊢ ∀ (x : Act), … = (A 0 / P) ^ 2 * (((e - e') ^ 2 * if x.val * A 0 < l then 1 else 0) + e' ^ 2 * ((if x.val * A 0 < l' then 1 else 0) - if x.val * A 0 < l then 1 else 0)) -/ grind)]
    --> ⊢ N_t i * ∫ x ~ leb, (A 0 / P) ^ 2 * (((e - e') ^ 2 * if x.val * A 0 < l then 1 else 0) + e' ^ 2 * ((if x.val * A 0 < l' then 1 else 0) - if x.val * A 0 < l then 1 else 0)) ≤ …
    have : 0 ≤ l / A 0 ∧ l / A 0 ≤ l' / A 0 ∧ l' / A 0 ≤ 1.0000032 * (l / A 0) := ⟨by cont, by gcongr, by grw [u, mul_div_assoc]⟩
    isplit [leb_lt hA]; /-> ⊢ N_t i * ((A 0 / P) ^ 2 * ((e - e') ^ 2 * (max 1 (min (l / A 0) 250000) - 1) + e' ^ 2 * (max 1 (min (l' / A 0) 250000) - 1 - (max 1 (min (l / A 0) 250000) - 1)))) ≤ … -/ gcongr _ * (_ * (_ * ?_ + _ * ?_)) <;> clear * - this <;> grind
  --> ⊢ N_t i * ((A 0 / P) ^ 2 * ((e - e') ^ 2 * (l / A 0) + e' ^ 2 * (32e-7 * (l / A 0)))) ≤ …
  grw [d, e1]; grw [← show x ≤ 1 + x by simp] at e3
  --> e3 : x ^ 2 * e ≤ 2
  --> ⊢ N_t i * ((A 0 / P) ^ 2 * ((32e-7 * (x * e)) ^ 2 * (l / A 0) + e ^ 2 * (32e-7 * (l / A 0)))) ≤ …
  linear_combination (norm := (rw [← eu]; field_simp; ring_nf; rfl)) 3.2e-6 ^ 2 * A 0 / P * x * e * e3

theorem Gker_le (h : Facts) (hk : k < 2) (hs : |s| ≤ 0.000124) (hP : 0 < P := by cont) (hA : 0 < A 0 := by cont) :
    s ^ 2 * (Z_a k 0 * Gker k (exp (Z_l k 0)) P A - Z_a k 1 * Gker k (exp (Z_l k 1)) P A) ≤ s * (Gker k (exp (N_y * 20 + s)) P A - Gker k (exp (Z_l k 0)) P A) := by
  obtain rfl | s0 := eq_or_ne s 0; /-> hs : |0| ≤ 124e-6  ⊢ 0 ^ 2 * … ≤ 0 * (Gker k (rexp (N_y * 20 + 0)) P A - Gker k (rexp (Z_l k 0)) P A) -/ simp
  --> s0 : s ≠ 0
  interval_cases k <;> simp [Z_a, Z_l, Gker] <;> generalize N_y * 20 = L
  --> hk : 0 < 2;  L : ℝ
  --> ⊢ s ^ 2 * (124e-6⁻¹ * log (1 + rexp L / P) - 124e-6⁻¹ * log (1 + rexp (L - 124e-6) / P)) ≤ s * (log (1 + rexp (L + s) / P) - log (1 + rexp L / P))
  · have d (l) := (((hasDerivAt_exp l).div_const P).const_add 1).log (by cont)
    --> d : ∀ (l : ℝ), HasDerivAt (fun y => log (1 + rexp y / P)) (rexp l / P / (1 + rexp l / P)) l
    have := (Monotone.convexOn_univ_of_deriv (fun l ↦ (d l).differentiableAt) fun a b l ↦ by
      --> a b : ℝ;  l : a ≤ b
      --> ⊢ deriv (fun y => log (1 + rexp y / P)) a ≤ deriv (fun y => log (1 + rexp y / P)) b
      rw [(d _).deriv, (d _).deriv]; field_simp; linear_combination P * exp_le_exp.2 l).secant_mono (a := L) (x := L - 0.000124) (y := L + s)
      trivial trivial trivial (by norm_num) (by simpa) (by grind)
    --> this : (log (1 + rexp (L - 124e-6) / P) - log (1 + rexp L / P)) / (L - 124e-6 - L) ≤ (log (1 + rexp (L + s) / P) - log (1 + rexp L / P)) / (L + s - L)
    linear_combination (norm := (simp only [sub_sub_cancel_left, add_sub_cancel_left]; field_simp; ring_nf; rfl)) s ^ 2 * this
  --> hk : 1 < 2;  L : ℝ
  --> ⊢ s ^ 2 * (1.55 * (-min (rexp L) (A 0) / (rexp L + P)) - 1.177 * (-min (rexp (L - N_H)) (A 0) / (rexp (L - N_H) + P))) ≤ s * (-min (rexp (L + s)) (A 0) / (rexp (L + s) + P) - -min (rexp L) (A 0) / (rexp L + P))
  obtain ⟨k0, k1, -⟩ := (facts_Z_Base h).2.1
  --> k0 : 0.4621 ≤ rexp (-N_H);  k1 : rexp (-N_H) ≤ 0.4622
  have r := abs_exp_sub_one_sub_id_le (hs.trans (by norm_num))
  --> r : |rexp s - 1 - s| ≤ s ^ 2
  rw [sub_eq_add_neg L, exp_add, exp_add]; have := exp_pos L; generalize exp L = C at this
  --> C : ℝ;  this : 0 < C
  --> ⊢ s ^ 2 * (1.55 * (-min C (A 0) / (C + P)) - 1.177 * (-min (C * rexp (-N_H)) (A 0) / (C * rexp (-N_H) + P))) ≤ s * (-min (C * rexp s) (A 0) / (C * rexp s + P) - -min C (A 0) / (C + P))
  simp only [neg_div, mul_neg, neg_sub_neg]; grw [show min (C * exp (-N_H)) (A 0) / (C * exp (-N_H) + P) ≤ min (C * 0.4622) (A 0) / (C * 0.4621 + P) by gcongr]
  --> ⊢ s ^ 2 * (1.177 * (min (C * 0.4622) (A 0) / (C * 0.4621 + P)) - 1.55 * (min C (A 0) / (C + P))) ≤ s * (min C (A 0) / (C + P) - min (C * rexp s) (A 0) / (C * rexp s + P))
  have c : s * min (C * exp s) (A 0) ≤ s * min C (A 0) + s * (exp s - 1) * ((min C (A 0) - min (C * 0.4622) (A 0)) / 0.5378) := by
    have cv := (Gx.cv_min (a := C) (b := A 0) (c := 0)).neg; simp only [min_comm (A 0)] at cv
    --> cv : ConvexOn ℝ (Set.Ici 0) (-fun x => min (C * x) (A 0))
    obtain l | l := le_total 0 s
    --> l : 0 ≤ s
    · have := Gx.cx_three cv (x := 0.4622) (by cont) (by norm_num) (one_le_exp l); simp only [Pi.neg_apply, mul_one] at this; /-> this : (rexp s - 0.4622) * -min C (A 0) ≤ (rexp s - 1) * -min (C * 0.4622) (A 0) + (1 - 0.4622) * -min (C * rexp s) (A 0) -/ linear_combination s / 0.5378 * this
    --> l : s ≤ 0
    · have := Gx.cx_three cv (x := 0.4622) (by cont) (by grind [add_one_le_exp s]) (exp_le_one_iff.2 l); simp only [Pi.neg_apply, mul_one] at this
      --> this : (1 - 0.4622) * -min (C * rexp s) (A 0) ≤ (1 - rexp s) * -min (C * 0.4622) (A 0) + (rexp s - 0.4622) * -min C (A 0)
      linear_combination mul_le_mul_of_nonpos_left this l / 0.5378
  obtain ⟨x, y, _, _, a, b⟩ : ∃ x y, 0 ≤ x ∧ 0 ≤ y ∧ min C (A 0) = x + y ∧ min (C * 0.4622) (A 0) = 0.4622 * x + y :=
    ⟨(min C (A 0) - min (C * 0.4622) (A 0)) / 0.5378, (min (C * 0.4622) (A 0) - 0.4622 * min C (A 0)) / 0.5378, by clear * - this hA; /-> ⊢ 0 ≤ (min C (A 0) - min (C * 0.4622) (A 0)) / 0.5378 ∧ 0 ≤ (min (C * 0.4622) (A 0) - 0.4622 * min C (A 0)) / 0.5378 ∧ min C (A 0) = (min C (A 0) - min (C * 0.4622) (A 0)) / 0.5378 + (min (C * 0.4622) (A 0) - 0.4622 * min C (A 0)) / 0.5378 ∧ min (C * 0.4622) (A 0) = 0.4622 * ((min C (A 0) - min (C * 0.4622) (A 0)) / 0.5378) + (min (C * 0.4622) (A 0) - 0.4622 * min C (A 0)) / 0.5378 -/ grind⟩
  have z : |s * (exp s - 1) / (C * exp s + P) - s ^ 2 / (C + P)| ≤ 4e-4 * (s ^ 2 / (C + P)) := by
    have e := abs_exp_sub_one_le (hs.trans (by norm_num)); grw [hs] at e
    --> e : |rexp s - 1| ≤ 2 * 124e-6
    rw [show _ - _ = (s * (exp s - 1 - s) * (C + P) - s ^ 2 * C * (exp s - 1)) / (C * exp s + P) / (C + P) by field_simp; /-> ⊢ (rexp s - 1) * (C + P) - s * (rexp s * C + P) = (C + P) * (rexp s - 1 - s) - s * (rexp s - 1) * C -/ ring]
    --> ⊢ |(s * (rexp s - 1 - s) * (C + P) - s ^ 2 * C * (rexp s - 1)) / (C * rexp s + P) / (C + P)| ≤ 4e-4 * (s ^ 2 / (C + P))
    grw [abs_div, abs_div, abs_sub, abs_mul, abs_mul, abs_mul, r, e, hs]; isimp [abs_of_nonneg]
    --> ⊢ (124e-6 * s ^ 2 * (C + P) + s ^ 2 * C * (2 * 124e-6)) / (C * rexp s + P) / (C + P) ≤ 4e-4 * (s ^ 2 / (C + P))
    grw [← show 0.99 ≤ exp s by clear * - e; grind]; field_simp; rw [← sub_nonneg]; ring_nf; /-> ⊢ 0 ≤ s ^ 2 * C * (3 / 125000) + s ^ 2 * P * (69 / 250000) -/ positivity
  rw [abs_le] at z; grw [mul_sub s, ← mul_div_assoc, ← mul_div_assoc s (min (_ * _) _), c, a, b]
  --> z : -(4e-4 * (s ^ 2 / (C + P))) ≤ … ∧ s * (rexp s - 1) / (C * rexp s + P) - s ^ 2 / (C + P) ≤ 4e-4 * (s ^ 2 / (C + P))
  --> ⊢ s ^ 2 * (1.177 * (0.4622 * x + y) / (C * 0.4621 + P) - 1.55 * ((x + y) / (C + P))) ≤ s * ((x + y) / (C + P)) - (s * (x + y) + s * (rexp s - 1) * ((x + y - (0.4622 * x + y)) / 0.5378)) / (C * rexp s + P)
  linear_combination (norm := skip) x * z.2 + C * (x + y) / (C + P) * z.1
  --> ⊢ … + (x * (4e-4 * (s ^ 2 / (C + P))) + C * (x + y) / (C + P) * (s * (rexp s - 1) / (C * rexp s + P) - s ^ 2 / (C + P))) - (… + (x * (s * (rexp s - 1) / (C * rexp s + P) - s ^ 2 / (C + P)) + C * (x + y) / (C + P) * -(4e-4 * (s ^ 2 / (C + P))))) ≤ 0
  rw [← neg_nonneg]; field_simp; ring_nf; positivity

@[fun_prop] theorem bm_Gker {X : Type*} [MeasurableSpace X] {l P : X → ℝ} {A : X → ℕ → ℝ} (_ : BM l) (_ : BM P) (_ : ∀ a, BM (A · a)) (_ : ∀ x, 0 < l x) (p : UP P) :
    BM fun x ↦ Gker k (l x) (P x) (A x) := by have := p.pos; simp only [Gker, ← div_div]; /-> this : ∀ (x : X), 0 < P x  ⊢ BM fun x => if k = 0 then log (1 + l x / P x) else (-∏ a ∈ range k, min (l x) (A x a)) / ↑k / (l x + P x) ^ k -/ cont

def om (k o : ℕ) : Law Act := if o = 0 then acts N_y else pt (clip (exp (Z_l k (o - 1))))
def MS (k : ℕ) (ω : Law Act) (ν : Law Survey) : Fock := Mr k ω (toRep k ν) (toRep k ν)
def GS (k : ℕ) (ω : Law Act) (ν : Law Survey) : ℝ := Gr k ω (toRep k ν) (toRep k ν) (toRep k ν)

theorem int_ωθ {f : Act → ℝ} (h : BM f := by cont) :
    (1 + θ) * ∫ l ~ ωθ θ, f l = (∫ l ~ acts N_y, f l) + 20 * θ * ∫ σ ~ unif, f (clip (exp (N_y * 20 + N_y * 20 * θ * σ))) := by
  rw [ωθ, int_acts, int_acts]; simp only [mul_assoc N_y]
  --> ⊢ (1 + θ) * ∫ (w : ℝ) in 0..20, f (clip (rexp (N_y * ((1 + θ) * w)))) = (∫ (w : ℝ) in 0..20, f (clip (rexp (N_y * w)))) + 20 * θ * ∫ σ ~ unif, f (clip (rexp (N_y * 20 + N_y * (20 * θ * ↑σ))))
  rw [intervalIntegral.mul_integral_comp_mul_left (f := fun w ↦ f (clip (exp (N_y * w)))), ← intervalIntegral.integral_add_adjacent_intervals (b := 20) Px.ii_bm Px.ii_bm, Qx.int_seg _ 20]
  --> ⊢ (∫ (x : ℝ) in (1 + θ) * 0..20, f (clip (rexp (N_y * x)))) + ((1 + θ) * 20 - 20) * ∫ θ_1 ~ unif, f (clip (rexp (N_y * (↑θ_1 * ((1 + θ) * 20) + (1 - ↑θ_1) * 20)))) = …
  ring_nf

theorem clip_L (h : Facts) (k : s ∈ Set.Icc (-1) 0.001) : (clip (exp (N_y * 20 + s))).val = exp (N_y * 20 + s) :=
  clip_val' (one_le_exp (by rw [N_y]; grind)) (by grw [k.2, (facts_Z_Base h).2.1.2.2.1])
theorem clip_l (h : Facts) (k o) (l : o < 2 := by omega) : (clip (exp (Z_l k o))).val = exp (Z_l k o) := clip_L h (by interval_cases o <;> split_ifs <;> norm_num [N_H, N_y])
theorem shift_mem (h : |θ| ≤ x) (σ : unitInterval) : |N_y * 20 * θ * σ| ≤ 12.4 * x := by have := (abs_nonneg _).trans h; grw [abs_mul, abs_mul, h, abs_of_nonneg σ.2.1, σ.2.2]; norm_num [N_y]; /-> this : 0 ≤ x  ⊢ 3087638829 / 250000000 * x ≤ 62 / 5 * x -/ linarith

theorem M_shift (h : Facts) (hk : k < 2) (hθ : |θ| ≤ 2.5e-7) (hν : Good ν) :
    nrm H_W⁻¹ ((1 + θ) • MS k (ωθ θ) ν - (MS k (om k 0) ν + (20 * θ) • MS k (om k 1) ν)) ≤ |20 * θ| * (5.67e-6 * 19.4 ^ k) := by
  have := hν.1; let μ := (toRep k ν).1; have e (f) : sd (toRep k ν) f = ∫ z ~ μ, f z := sd_law
  --> this : IsProb ν
  have b : ∫ z ~ μ, bw k z.1.val z.2 ≤ 0.22 ^ k := by
    refine (by simpa [av, toRep, μ] using av_toRep (k := k) (ν := ν) fun _ ↦ 1 : _ = ∫ Φ ~ ν, bb Φ ^ k).trans_le ?_
    --> ⊢ ∫ Φ ~ ν, bb Φ ^ k ≤ 0.22 ^ k
    interval_cases k <;> simp
    --> hk : 1 < 2;  e : ∀ (f : Act × Pt → ℝ), sd (toRep 1 ν) f = ∫ z ~ μ, f z  ⊢ ∫ Φ ~ ν, bb Φ ≤ 0.22
    simpa [Gx.weight, bb, inv_mul_eq_div] using (hν.weight_le (f := (1 / √·)) h 
      ((Gx.Cone.pw (a := -(1 / 2)) (by norm_num)).congr fun _ _ ↦ by isimp [Gx.pw_eq, rpow_neg, sqrt_eq_rpow, one_div]) 1).trans (facts_Z_Base h).2.1.2.2.2
  clear_value μ; have := inv_W
  --> this : ∀ (i j : ℕ), 0 ≤ H_W⁻¹ i j
  refine (nrm_int (unif.prod (μ.prod μ)) (fun p ↦ (20 * θ) • (Mker k (clip (exp (N_y * 20 + N_y * 20 * θ * p.1))).val - Mker k (clip (exp (Z_l k 0))).val)
    (p.2.1.1.val * p.2.2.1.val) fun a ↦ (p.2.1.2 a).val * (p.2.2.2 a).val) (f := fun p ↦ |20 * θ| * (5.67e-6 * (400 ^ k * (bw k p.2.1.1.val p.2.1.2 * bw k p.2.2.1.val p.2.2.2))))
    (fun p ↦ ?_) (fun i j x ↦ ?_) (by dsimp; cont)).trans ?_
  --> p : ↑unitInterval × (Act × Pt) × Act × Pt
  --> ⊢ nrm H_W⁻¹ ((20 * θ) • (Mker k (clip (rexp (N_y * 20 + N_y * 20 * θ * ↑p.1))).val - Mker k (clip (rexp (Z_l k 0))).val) (p.2.1.1.val * p.2.2.1.val) fun a => (p.2.1.2 a).val * (p.2.2.2 a).val) ≤ |20 * θ| * (567e-8 * (400 ^ k * (bw k p.2.1.1.val p.2.1.2 * bw k p.2.2.1.val p.2.2.2)))
  · have s := shift_mem hθ p.1; generalize N_y * 20 * θ * p.1 = s at s
    --> s : |s✝| ≤ 12.4 * 25e-8
    --> ⊢ nrm H_W⁻¹ ((20 * θ) • (Mker k (clip (rexp (N_y * 20 + s✝))).val - Mker k (clip (rexp (Z_l k 0))).val) (p.2.1.1.val * p.2.2.1.val) …) ≤ …
    rw [nrm_smul]; gcongr; refine (Mker_le h hk _ _ ?_).trans_eq (by interval_cases k <;> simp [bw, Act.val_pos, le_of_lt, mul_div_mul_comm])
    --> ⊢ (clip (rexp (Z_l k 0))).val ≤ 1.0000032 * (clip (rexp (N_y * 20 + s✝))).val ∧ (clip (rexp (N_y * 20 + s✝))).val ≤ 1.0000032 * (clip (rexp (Z_l k 0))).val
    grw [clip_l h k 0, clip_L h (by grind), ← show exp 3.1e-6 ≤ 1.0000032 by grw [exp_bound_div_one_sub_of_interval] <;> norm_num]
    --> ⊢ rexp (Z_l k 0) ≤ rexp 31e-7 * rexp (N_y * 20 + s✝) ∧ rexp (N_y * 20 + s✝) ≤ rexp 31e-7 * rexp (Z_l k 0)
    simp [← exp_add, Z_l]; /-> ⊢ N_y * 20 ≤ 31e-7 + (N_y * 20 + s✝) ∧ N_y * 20 + s✝ ≤ 31e-7 + N_y * 20 -/ grind
  --> i j : ℕ;  x : Pt
  --> ⊢ … i j x = ∫ z ~ FiniteMeasure.prod unif (FiniteMeasure.prod μ μ), ((20 * θ) • (Mker k (clip (rexp (N_y * 20 + N_y * 20 * θ * ↑z.1))).val - Mker k (clip (rexp (Z_l k 0))).val) (z.2.1.1.val * z.2.2.1.val) fun a => (z.2.1.2 a).val * (z.2.2.2 a).val) i j x
  · dsimp [MS, om, Mr, -FiniteMeasure.toMeasure_prod]; rw [int_ωθ]; ipush [e]; isplit; ring
  --> ⊢ ∫ z ~ FiniteMeasure.prod unif (FiniteMeasure.prod μ μ), |20 * θ| * (567e-8 * (400 ^ k * (bw k z.2.1.1.val z.2.1.2 * bw k z.2.2.1.val z.2.2.2))) ≤ |20 * θ| * (567e-8 * 19.4 ^ k)
  ipush; isplit; grw [b, b, ← mul_pow, ← mul_pow]; gcongr; /-> ⊢ 400 * (0.22 * 0.22) ≤ 19.4 -/ norm_num

theorem G_shift (h : Facts) (hk : k < 2) (hθ : |θ| ≤ 1e-5) (ν) : GS k (om k 0) ν + 20 * θ * GS k (om k 1) ν +
    200 * N_y * θ ^ 2 * (Z_a k 0 * GS k (om k 1) ν - Z_a k 1 * GS k (om k 2) ν) ≤ (1 + θ) * GS k (ωθ θ) ν := by
  obtain ⟨g, _, e, l⟩ : ∃ g : Act → ℝ, BM g ∧ (∀ ω, GS k ω ν = ∫ l ~ ω, g l) ∧ ∀ s, |s| ≤ 0.000124 →
      s ^ 2 * (Z_a k 0 * g (clip (exp (Z_l k 0))) - Z_a k 1 * g (clip (exp (Z_l k 1)))) ≤ s * (g (clip (exp (N_y * 20 + s))) - g (clip (exp (Z_l k 0)))) := by
    refine ⟨_, ?_, fun _ ↦ Gr.eq_1 .., fun s l ↦ ?_⟩; /-> ⊢ BM fun l => sd (toRep k ν) fun u => sd (toRep k ν) fun w => sd (toRep k ν) fun z => Gker k l.val (u.1.val * w.1.val * z.1.val) fun a => (u.2 a).val * (w.2 a).val * (z.2 a).val -/ cont
    --> s : ℝ;  l : |s| ≤ 124e-6  ⊢ (long)
    simp only [toRep, sd_law]; ipull; imono u w z
    --> u w z : Act × Pt  ⊢ (long)
    rw [clip_l h k 0, clip_l h k 1, clip_L h (by grind)]; exact Gker_le h hk l
  simp only [e]; rw [int_ωθ, add_assoc]; simp [om, int_pt]; generalize Z_a k 0 * _ - _ = D at l
  --> D : ℝ
  --> l : ∀ (s : ℝ), |s| ≤ 124e-6 → s ^ 2 * D ≤ s * (g (clip (rexp (N_y * 20 + s))) - g (clip (rexp (Z_l k 0))))
  --> ⊢ 20 * θ * g (clip (rexp (Z_l k 0))) + 200 * N_y * θ ^ 2 * D ≤ 20 * θ * ∫ σ ~ unif, g (clip (rexp (N_y * 20 + N_y * 20 * θ * ↑σ)))
  suffices ∫ σ ~ unif, 400 * N_y * θ ^ 2 * D * σ ≤ ∫ σ ~ unif, 20 * θ * (g (clip (exp (N_y * 20 + N_y * 20 * θ * σ))) - g (clip (exp (Z_l k 0)))) by
    --> this : ∫ σ ~ unif, 400 * N_y * θ ^ 2 * D * ↑σ ≤ ∫ σ ~ unif, 20 * θ * (g (clip (rexp (N_y * 20 + N_y * 20 * θ * ↑σ))) - g (clip (rexp (Z_l k 0))))
    isplit [int_unif fun x ↦ x, integral_id] at this; /-> this : 400 * N_y * θ ^ 2 * D * ((1 ^ 2 - 0 ^ 2) / 2) ≤ 20 * θ * ((∫ x ~ unif, g (clip (rexp (N_y * 20 + N_y * 20 * θ * ↑x)))) - g (clip (rexp (Z_l k 0)))) -/ linarith
  imono σ; obtain z | z := σ.2.1.eq_or_lt; /-> σ : ↑unitInterval;  z : 0 = ↑σ  ⊢ 400 * N_y * θ ^ 2 * D * ↑σ ≤ … -/ simp [← z, Z_l]
  --> σ : ↑unitInterval;  z : 0 < ↑σ  ⊢ 400 * N_y * θ ^ 2 * D * ↑σ ≤ …
  exact le_of_mul_le_mul_left (by linear_combination l _ ((shift_mem hθ σ).trans (by norm_num))) (mul_pos N_y_pos z)

end AP.Zx
end
end

section -- S.Rule
/-! The distance from `M_k(ñ, ñ)` to a solution of `Gen`. -/

open MeasureTheory Finset Numerics Matrix

noncomputable section
set_option maxHeartbeats 400000

namespace AP.Sx
open Ex Nx Hx

def lift (k : ℕ) (f : Fock) : Fock := fun i j x ↦ pwr k i j * f i j x
def Mix (k : ℕ) (D : ℝ → Vec) (T : ℝ → ℝ) : Prop := ∃ (ι : Type) (s : Finset ι) (d : ι → ℕ) (θ : ι → ℝ) (r : ι → Vec), (∀ c ∈ s, d c < 2 ∧ θ c ≤ 5000000) ∧ (∀ c, 0 < θ c) ∧ (∀ c, BV (r c)) ∧
  (∀ c j, Sup j (r c j)) ∧ (∀ t, D t = ∑ c ∈ s, ((t * θ c) ^ d c * (-(t * θ c)).exp) • r c) ∧ ∀ a > 0, ∑ x ∈ s, S_ker k (d x) a (θ x) * nm k (r x) ≤ T a

variable {k y : ℕ} {F F' f g : Fock} {D : ℝ → Vec} {T : ℝ → ℝ} {a : ℝ} {W : ℕ → ℕ → ℝ}

theorem inv_W (i j) : 0 ≤ (Wu (S_lw y k) k)⁻¹ i j := inv_nonneg.2 (by cont)
theorem Γ_congr {j} {f g : Pt → ℝ} (e : ∀ x, Srt j x → f x = g x) : ∫ x ~ Γ j, f x = ∫ x ~ Γ j, g x := by
  simp only [int_Γ]; icongr x; by_cases s : Srt j x; /-> x : Pt;  s : Srt j x  ⊢ ord 0 j x * f x = ord 0 j x * g x -/ rw [e x s]
  --> x : Pt;  s : ¬Srt j x  ⊢ ord 0 j x * f x = ord 0 j x * g x
  simp [Srt] at s; obtain ⟨a, l, s⟩ := s; obtain _ | j := j; /-> a : ℕ;  s : (x (a + 1)).val < (x a).val;  e : ∀ (x : Pt), Srt 0 x → f x = g x;  l : a + 1 < 0  ⊢ ord 0 0 x * f x = ord 0 0 x * g x -/ omega
  --> a : ℕ;  s : (x (a + 1)).val < (x a).val;  e : ∀ (x : Pt), Srt (j + 1) x → f x = g x
  --> l : a + 1 < j + 1  ⊢ ord 0 (j + 1) x * f x = ord 0 (j + 1) x * g x
  rw [ord, prod_eq_zero (i := a) (by grind) (if_neg s.not_gt)]; /-> ⊢ gt 0 (x 0) * 0 * f x = gt 0 (x 0) * 0 * g x -/ simp
theorem ip_dt (hk : k < 61) (u : ℕ → ℝ) (e : ∀ i j x, Srt j x → W i j * (F i j x * F' i j x) = u i * pwr k i j * (f i j x * g i j x)) :
    ip W F F' = ∑ i ∈ range 110, R_ct k i * u i * dt k (f i) (g i) := by
  simp only [ip, dt_eq hk, ← sum_upto _ hk, mul_sum, R_ct, Rx.R_tc]; congr! 2 with i _ j
  --> i : ℕ;  a✝¹ : i ∈ range 110;  j : ℕ;  a✝ : j ∈ range 61
  --> ⊢ N_c i * N_t i ^ j * W i j * ∫ x ~ Γ j, F i j x * F' i j x = N_c i * N_t i ^ k * u i * if j ≤ k then (∫ x ~ Γ j, f i j x * g i j x) / ↑(k - j).factorial else 0
  trans N_c i * N_t i ^ j * (u i * pwr k i j * ∫ x ~ Γ j, f i j x * g i j x)
  --> ⊢ … = N_c i * N_t i ^ j * (u i * pwr k i j * ∫ x ~ Γ j, f i j x * g i j x)
  · simp only [← int_const_mul]; refine Γ_congr fun x s ↦ ?_; rw [← e i j x s]; /-> x : Pt;  s : Srt j x  ⊢ N_c i * N_t i ^ j * W i j * (F i j x * F' i j x) = N_c i * N_t i ^ j * (W i j * (F i j x * F' i j x)) -/ ring
  --> ⊢ N_c i * N_t i ^ j * (u i * pwr k i j * ∫ x ~ Γ j, f i j x * g i j x) = …
  rw [pwr]; split_ifs with l; rw [← pow_sub_mul_pow _ l]; ring; /-> l : ¬j ≤ k  ⊢ N_c i * N_t i ^ j * (u i * 0 * ∫ x ~ Γ j, f i j x * g i j x) = N_c i * N_t i ^ k * u i * 0 -/ ring
theorem ip_lift (hk : k < 61) (f : Fock) (e : ∀ i j x, j ≤ k → Srt j x → F i j x = pwr k i j * f i j x) :
    ip (Wu (S_lw y k) k)⁻¹ F F = ∑ i ∈ range 110, R_ct k i / (S_lw y k i).exp * nm k (f i) ^ 2 := by
  simp only [nm_sq]; refine ip_dt hk _ fun i j x s ↦ ?_; by_cases l : j ≤ k <;> simp [Wu, pwr, l, e, s]; /-> i j : ℕ;  x : Pt;  s : Srt j x;  l : j ≤ k  ⊢ ↑(k - j).factorial / (Real.exp (S_lw y k i) * N_t i ^ (k - j)) * (N_t i ^ (k - j) / ↑(k - j).factorial * f i j x * (N_t i ^ (k - j) / ↑(k - j).factorial * f i j x)) = (Real.exp (S_lw y k i))⁻¹ * (N_t i ^ (k - j) / ↑(k - j).factorial) * (f i j x * f i j x) -/ field_simp
theorem ip_lift' (hk : k < 61) : ip (Wu (S_lw y k) k)⁻¹ (lift k f) (lift k f) = ∑ i ∈ range 110, R_ct k i / (S_lw y k i).exp * nm k (f i) ^ 2 := ip_lift hk f fun _ _ _ _ _ ↦ rfl

theorem int_steps {f : ℝ → ℝ} (g : ℕ → ℕ → ℝ) (c : Continuous f) (h : ∀ s < (20 : ℕ), ∀ u : ℕ, ∀ w : ℝ, s + u / 128 ≤ w → w ≤ s + (u + 1) / 128 → w ≤ s + 1 → f w ≤ g s u) :
    ∫ w in 0..20, f w ≤ ∑ s ∈ range 20, ∑ u ∈ range 128, g s u / 128 := by
  have := intervalIntegral.sum_integral_adjacent_intervals (μ := volume) (a := fun n ↦ n / 128) (n := 20 * 128) fun _ _ ↦ c.intervalIntegrable ..
  --> this : ∑ k ∈ range (20 * 128), ∫ (x : ℝ) in ↑k / 128..↑(k + 1) / 128, f x = ∫ (x : ℝ) in ↑0 / 128..↑(20 * 128) / 128, f x
  refine (this.trans (by norm_num)).ge.trans ?_; rw [Px.sum_grid]; gcongr with s a u b; rw [mem_range] at a b
  --> s : ℕ;  a : s < 20;  u : ℕ;  b : u < 128
  --> ⊢ ∫ (x : ℝ) in ↑(s * 128 + u) / 128..↑(s * 128 + u + 1) / 128, f x ≤ g s u / 128
  refine (intervalIntegral.integral_mono_on (g := fun _ ↦ g s u) (by push_cast; linarith) (c.intervalIntegrable ..) (by simp) fun w ⟨x, y⟩ ↦ ?_).trans_eq (by simp; /-> ⊢ ((↑s * 128 + ↑u + 1) / 128 - (↑s * 128 + ↑u) / 128) * g s u = g s u / 128 -/ ring)
  --> w : ℝ;  x✝ : w ∈ Set.Icc (↑(s * 128 + u) / 128) (↑(s * 128 + u + 1) / 128)
  --> x : ↑(s * 128 + u) / 128 ≤ w;  y : w ≤ ↑(s * 128 + u + 1) / 128  ⊢ f w ≤ g s u
  push_cast at x y; have : (u + 1 : ℝ) ≤ 128 := mod_cast b
  --> x : (↑s * 128 + ↑u) / 128 ≤ w;  y : w ≤ (↑s * 128 + ↑u + 1) / 128
  apply h s a <;> linarith

theorem ker_le {d e x y} (l : d < 2 ∧ e < 2) (o : 0 < a) (p : 0 < x) (q : 0 < y) :
    R_eps (k + (d + e)) * (x ^ d * y ^ e / (a + x + y) ^ (k + (d + e))) ≤ S_rerr k * S_ker k d a x * S_ker k e a y := by
  have (n) (l : n < 3) : R_eps (k + n) / 36 ^ n ≤ S_rerr k := by grw [S_rerr, ← le_abs_self]; /-> ⊢ R_eps (k + n) / 36 ^ n ≤ max (R_eps k) (max (R_eps (k + 1) / 36) (R_eps (k + 2) / 1296)) -/ interval_cases n <;> norm_num
  grw [(div_le_iff₀ (by cont)).1 (this _ (by omega)), pow_add, pow_add, pow_add]
  --> ⊢ S_rerr k * (36 ^ d * 36 ^ e) * (x ^ d * y ^ e / ((a + x + y) ^ k * ((a + x + y) ^ d * (a + x + y) ^ e))) ≤ …
  have m : √(a + 2 * x) * √(a + 2 * y) ≤ a + x + y := by rw [← Real.sqrt_mul (by cont), Real.sqrt_le_left (by cont)]; /-> ⊢ (a + 2 * x) * (a + 2 * y) ≤ (a + x + y) ^ 2 -/ linear_combination sq_nonneg (x - y)
  nth_grw 1 [← m, ← (by linarith : (a + 2 * x) / 2 ≤ a + x + y), ← (by linarith : (a + 2 * y) / 2 ≤ a + x + y)]
  --> ⊢ S_rerr k * (36 ^ d * 36 ^ e) * (x ^ d * y ^ e / ((√(a + 2 * x) * √(a + 2 * y)) ^ k * (((a + 2 * x) / 2) ^ d * ((a + 2 * y) / 2) ^ e))) ≤ …
  simp only [S_ker, show (72 : ℝ) = 36 * 2 by norm_num, mul_pow, div_pow]; field_simp; /-> ⊢ S_rerr k ≤ S_rerr k -/ rfl

variable (h : Facts) (hk : k < 61) (k4 : 4 ≤ k)
include h hk k4

theorem Mix.rule (M : Mix k D T) {A b} (A0 : 0 < A) (o : A ≤ a * b) (l : 1 / 32 ≤ a) (m : 1 ≤ b) (w : a * b ≤ 10000000) : |∑ i ∈ range 132, R_ct k i * (-(N_t i * a)).exp * (nm k (D (N_t i / b)) ^ 2 / b ^ k) -
    ∑ i ∈ range 132, R_ct k i * (-(N_t i * (a * b))).exp * nm k (D (N_t i)) ^ 2| ≤ 2 * (S_rerr k * T A ^ 2) := by
  obtain ⟨ι, s, d, θ, r, u, p, _, -, e, t⟩ := M
  --> ι : Type;  s : Finset ι;  d : ι → ℕ;  θ : ι → ℝ;  r : ι → Vec;  u : ∀ c ∈ s, d c < 2 ∧ θ c ≤ 5000000
  --> p : ∀ (c : ι), 0 < θ c;  left✝ : ∀ (c : ι) (j : ℕ), BM (r c j)
  --> e : ∀ (t : ℝ), D t = ∑ c ∈ s, ((t * θ c) ^ d c * Real.exp (-(t * θ c))) • r c
  --> t : ∀ a > 0, ∑ x ∈ s, S_ker k (d x) a (θ x) * nm k (r x) ≤ T a
  suffices ∀ a b : ℝ, A ≤ a * b → 1 / 32 ≤ a → 1 ≤ b → a * b ≤ 10000000 → |∑ i ∈ range 132, R_ct k i * (-(N_t i * a)).exp * (nm k (D (N_t i / b)) ^ 2 / b ^ k) -
      ∑ x ∈ s, ∑ y ∈ s, R_I (k + (d x + d y)) (a * b + θ x + θ y) * θ x ^ d x * θ y ^ d y * dt k (r y) (r x)| ≤ S_rerr k * T A ^ 2 by
    --> this : ∀ (a b : ℝ), A ≤ a * b → 1 / 32 ≤ a → 1 ≤ b → a * b ≤ 10000000 → |∑ i ∈ range 132, R_ct k i * Real.exp (-(N_t i * a)) * (nm k (D (N_t i / b)) ^ 2 / b ^ k) - ∑ x ∈ s, ∑ y ∈ s, R_I (k + (d x + d y)) (a * b + θ x + θ y) * θ x ^ d x * θ y ^ d y * dt k (r y) (r x)| ≤ S_rerr k * T A ^ 2
    have y := this (a * b) 1 (by linarith) (by grw [← l, ← m, mul_one]) le_rfl (by linarith); simp only [mul_one, div_one, one_pow] at y
    --> y : |∑ x ∈ range 132, R_ct k x * Real.exp (-(N_t x * (a * b))) * nm k (D (N_t x)) ^ 2 - ∑ x ∈ s, ∑ x_1 ∈ s, R_I (k + (d x + d x_1)) (a * b + θ x + θ x_1) * θ x ^ d x * θ x_1 ^ d x_1 * dt k (r x_1) (r x)| ≤ S_rerr k * T A ^ 2
    grw [abs_sub_le, this a b o l m w, abs_sub_comm, y, two_mul]
  clear o l m w; intro a b o l m w; have a0 : 0 < a := by linarith
  have b0 := one_pos.trans_le m
  --> b0 : 0 < b
  nth_grw 1 [← t A A0, sq (∑ _ ∈ _, _), sum_mul_sum]; isimp [nm_sq, e, dt_sum, sum_dt, dt_smul, smul_dt]; simp only [mul_sum (s := s), sum_div s, sum_comm (t := s) (s := range _), ← sum_sub_distrib]
  refine (abs_sum_le_sum_abs ..).trans (sum_le_sum fun x v ↦ (abs_sum_le_sum_abs ..).trans (sum_le_sum fun y z ↦ ?_))
  --> x : ι;  v : x ∈ s;  y : ι;  z : y ∈ s
  --> ⊢ |∑ x_1 ∈ range 132, R_ct k x_1 * Real.exp (-(N_t x_1 * a)) * ((N_t x_1 / b * θ x) ^ d x * Real.exp (-(N_t x_1 / b * θ x)) * ((N_t x_1 / b * θ y) ^ d y * Real.exp (-(N_t x_1 / b * θ y)) * dt k (r y) (r x)) / b ^ k) - …| ≤ S_rerr k * (S_ker k (d x) A (θ x) * nm k (r x) * (S_ker k (d y) A (θ y) * nm k (r y)))
  replace v := u x v; replace z := u y z
  --> v : d x < 2 ∧ θ x ≤ 5000000;  z : d y < 2 ∧ θ y ≤ 5000000
  have := Rx.rule' h (x := (a * b + θ x + θ y) / b) (k + (d x + d y)) one_lt_two (by grw [← p, ← p]; simpa [b0.ne'] using l) (by grw [div_le_self (by cont) m]; /-> ⊢ a * b + θ x + θ y ≤ 20000000 -/ linarith)
  --> this : |∑ i ∈ range (110 + 22 * 1), N_c i * N_t i ^ (k + (d x + d y)) * Real.exp (-(N_t i * ((a * b + θ x + θ y) / b))) - R_I (k + (d x + d y)) ((a * b + θ x + θ y) / b)| ≤ R_eps (k + (d x + d y)) / ((a * b + θ x + θ y) / b) ^ (k + (d x + d y))
  refine le_trans (le_of_eq ?_) ((mul_le_mul this (@abs_dt k (r y) (r x) (by cont)) (by cont) (this.trans' (by cont))
    |> (mul_le_mul_of_nonneg_right · (abs_nonneg (θ x ^ d x * θ y ^ d y / b ^ (k + (d x + d y)))))).trans ?_)
  --> ⊢ … = |∑ i ∈ range (110 + 22 * 1), N_c i * N_t i ^ (k + (d x + d y)) * Real.exp (-(N_t i * ((a * b + θ x + θ y) / b))) - R_I (k + (d x + d y)) ((a * b + θ x + θ y) / b)| * |dt k (r y) (r x)| * |θ x ^ d x * θ y ^ d y / b ^ (k + (d x + d y))|
  · simp only [← abs_mul, sub_mul, sum_mul, R_ct, Rx.R_tc, R_I, show k + (d x + d y) ≠ 0 by omega, if_false, div_pow, mul_pow]; congr 2
    --> ⊢ ∑ x_1 ∈ range 132, N_c x_1 * N_t x_1 ^ k * Real.exp (-(N_t x_1 * a)) * (N_t x_1 ^ d x / b ^ d x * θ x ^ d x * Real.exp (-(N_t x_1 / b * θ x)) * (N_t x_1 ^ d y / b ^ d y * θ y ^ d y * Real.exp (-(N_t x_1 / b * θ y)) * dt k (r y) (r x)) / b ^ k) = ∑ i ∈ range (110 + 22 * 1), … * dt k (r y) (r x) * (θ x ^ d x * θ y ^ d y / b ^ (k + (d x + d y)))
    · congr! 1 with i; rw [show -(N_t i * ((a * b + θ x + θ y) / b)) = -(N_t i * a) + -(N_t i / b * θ x) + -(N_t i / b * θ y) by field_simp; ring]; simp only [Real.exp_add]; /-> i : ℕ;  a✝ : i ∈ range (110 + 22 * 1)  ⊢ N_c i * N_t i ^ k * Real.exp (-(N_t i * a)) * (N_t i ^ d x / b ^ d x * θ x ^ d x * Real.exp (-(N_t i / b * θ x)) * (N_t i ^ d y / b ^ d y * θ y ^ d y * Real.exp (-(N_t i / b * θ y)) * dt k (r y) (r x)) / b ^ k) = N_c i * N_t i ^ (k + (d x + d y)) * (Real.exp (-(N_t i * a)) * Real.exp (-(N_t i / b * θ x)) * Real.exp (-(N_t i / b * θ y))) * dt k (r y) (r x) * … -/ ring
    --> ⊢ ↑(k + (d x + d y) - 1).factorial / (a * b + θ x + θ y) ^ (k + (d x + d y)) * θ x ^ d x * θ y ^ d y * dt k (r y) (r x) = ↑(k + (d x + d y) - 1).factorial / ((a * b + θ x + θ y) ^ (k + (d x + d y)) / b ^ (k + (d x + d y))) * dt k (r y) (r x) * (θ x ^ d x * θ y ^ d y / b ^ (k + (d x + d y)))
    · field_simp
  --> ⊢ R_eps (k + (d x + d y)) / ((a * b + θ x + θ y) / b) ^ (k + (d x + d y)) * (nm k (r y) * nm k (r x)) * |θ x ^ d x * θ y ^ d y / b ^ (k + (d x + d y))| ≤ …
  grw [abs_of_pos (by cont), div_pow]; have := (facts_R_Num h).2.2.1 (k + (d x + d y)) (by omega)
  --> this : 0 ≤ R_eps (k + (d x + d y))
  --> ⊢ R_eps (k + (d x + d y)) / ((a * b + θ x + θ y) ^ (k + (d x + d y)) / b ^ (k + (d x + d y))) * (nm k (r y) * nm k (r x)) * (θ x ^ d x * θ y ^ d y / b ^ (k + (d x + d y))) ≤ …
  grw [← o]; /-> ⊢ R_eps (k + (d x + d y)) / ((A + θ x + θ y) ^ (k + (d x + d y)) / b ^ (k + (d x + d y))) * (nm k (r y) * nm k (r x)) * … ≤ … -/ refine le_trans (le_of_eq ?_) ((mul_le_mul_of_nonneg_right (ker_le (k := k) ⟨v.1, z.1⟩ A0 (p x) (p y)) (a := nm k (r x) * nm k (r y)) (by cont)).trans_eq ?_) <;> field_simp

variable (hy : y < 2)
include hy

theorem Mix.int (M : Mix k D (S_T k)) : nrm (Wu (S_lw y k) k)⁻¹ (lift k fun i j x ↦ ∫ b ~ acts N_y, UU k (D (N_t i / b.val)) b j x) ≤ √(S_ep y k + ∑ i ∈ range 132, S_W y k i * nm k (D (N_t i)) ^ 2) := by
  have ⟨ι, s, d, θ, r, _, _, _, u, e, _⟩ := M
  --> ι : Type;  s : Finset ι;  d : ι → ℕ;  θ : ι → ℝ;  r : ι → Vec
  --> left✝² : ∀ c ∈ s, d c < 2 ∧ θ c ≤ 5000000;  left✝¹ : ∀ (c : ι), 0 < θ c
  --> left✝ : ∀ (c : ι) (j : ℕ), BM (r c j);  u : ∀ (c : ι) (j : ℕ), Sup j (r c j)
  --> e : ∀ (t : ℝ), D t = ∑ c ∈ s, ((t * θ c) ^ d c * Real.exp (-(t * θ c))) • r c
  --> right✝ : ∀ a > 0, ∑ x ∈ s, S_ker k (d x) a (θ x) * nm k (r x) ≤ S_T k a
  have this (t j) : BM₂ fun b : Act ↦ D (t / b.val) j := by simp only [e, Finset.sum_apply, Pi.smul_apply, smul_eq_mul]; /-> ⊢ BM fun p => ∑ x ∈ s, (t / p.1.val * θ x) ^ d x * Real.exp (-(t / p.1.val * θ x)) * r x j p.2 -/ cont
  have v (t) : BV (D t) := by rw [e]; /-> ⊢ ∀ (j : ℕ), BM ((∑ c ∈ s, ((t * θ c) ^ d c * Real.exp (-(t * θ c))) • r c) j) -/ cont
  let f (i b) := √(nm k (D (N_t i / (clip b).val)) ^ 2 / (clip b).val ^ k)
  have C (i) : Continuous (f i) := by isimp [f, nm_sq, e, dt_sum, sum_dt, dt_smul, smul_dt]; /-> ⊢ Continuous fun b => √((∑ x ∈ s, (N_t i / (clip b).val * θ x) ^ d x * Real.exp (-(N_t i / (clip b).val * θ x)) * ∑ x_1 ∈ s, (N_t i / (clip b).val * θ x_1) ^ d x_1 * Real.exp (-(N_t i / (clip b).val * θ x_1)) * dt k (r x_1) (r x)) / (clip b).val ^ k) -/ cont
  have I (i) : nm k (fun j x ↦ ∫ b ~ acts N_y, UU k (D (N_t i / b.val)) b j x) ≤ ∫ b ~ acts N_y, f i b.val := Zx.nrm_int (W := W0 k) (acts N_y) (fun b _ ↦ UU k (D (N_t i / b.val)) b)
    (fun b ↦ Real.le_sqrt_of_sq_le (by rw [clip_self]; exact nm_UU hk fun j x a l w ↦ by simp [e, u _ j x a l w])) (fun _ _ _ ↦ rfl) (by cont) (by clear_value f; /-> i : ℕ  ⊢ BM fun b => f i b.val -/ cont)
  have F (i l) := ((((facts_S_Fin h).1 k hk _ hy).resolve_left k4.not_gt).1 i l).2
  --> F : ∀ i < 132, (∀ s < 20, 0 < S_cs y k s i) ∧ (109 < i ∨ ∑ s ∈ range 20, 1 / S_cs y k s i ≤ Real.exp (S_lw y k i))
  refine Real.sqrt_le_sqrt ?_; rw [ip_lift' hk]; clear * - I C F M h hk k4
  --> ⊢ ∑ i ∈ range 110, R_ct k i / Real.exp (S_lw y k i) * (nm k fun j x => …) ^ 2 ≤ S_ep y k + …
  suffices ∀ m : ℕ → ℝ, 0 ≤ m → (∀ i, m i ≤ ∫ w in 0..20, f i (N_y * w).exp) → ∑ i ∈ range 110, R_ct k i / (S_lw y k i).exp * m i ^ 2 ≤ _ from
    this _ (fun _ ↦ Real.sqrt_nonneg _) fun i ↦ (I i).trans_eq (by rw [int_acts (by clear_value f; cont)]; /-> this : ∀ (m : ℕ → ℝ), 0 ≤ m → (∀ (i : ℕ), m i ≤ ∫ (w : ℝ) in 0..20, f i (Real.exp (N_y * w))) → ∑ i ∈ range 110, R_ct k i / Real.exp (S_lw y k i) * m i ^ 2 ≤ S_ep y k + ∑ i ∈ range 132, S_W y k i * nm k (D (N_t i)) ^ 2;  i : ℕ  ⊢ ∫ (w : ℝ) in 0..20, f i (clip (Real.exp (N_y * w))).val = ∫ (w : ℝ) in 0..20, f i (Real.exp (N_y * w)) -/ simp only [f, clip_self])
  --> ⊢ ∀ (m : ℕ → ℝ), 0 ≤ m → (∀ (i : ℕ), m i ≤ ∫ (w : ℝ) in 0..20, f i (Real.exp (N_y * w))) → ∑ i ∈ range 110, R_ct k i / Real.exp (S_lw y k i) * m i ^ 2 ≤ …
  clear I; intro m m0 I
  --> m : ℕ → ℝ;  m0 : 0 ≤ m;  I : ∀ (i : ℕ), m i ≤ ∫ (w : ℝ) in 0..20, f i (Real.exp (N_y * w))
  have J := int_steps (f := fun w ↦ ∑ i ∈ range 110, R_ct k i * (2 * (m i / (S_lw y k i).exp) * f i (N_y * w).exp)) (fun s u ↦ ∑ i ∈ range 110, R_ct k i * ((m i / (S_lw y k i).exp) ^ 2 * (1 / S_cs y k s i)) +
    ∑ q ∈ range (31 - s), (|S_lm y k s q| * S_re k (q + s) + S_lm y k s q * ∑ i ∈ range 132, R_ct k i * S_ea1 i ((q + s : ℕ) + (u + if 0 ≤ S_lm y k s q then 0 else 1 : ℕ) / 128) * nm k (D (N_t i)) ^ 2))
    (by clear_value f; cont) fun s l u w a b c ↦ ?_
  · clear_value f; rw [intervalIntegral.integral_finsetSum (by cont)] at J; simp only [intervalIntegral.integral_const_mul] at J; grw [← I] at J; swap; have := m0 ‹_›; /-> x : ℕ;  a✝ : x ∈ range 110;  this : 0 x ≤ m x  ⊢ 0 ≤ 2 * (m x / Real.exp (S_lw y k x)) -/ cont
    --> J : ∑ x ∈ range 110, R_ct k x * (2 * (m x / Real.exp (S_lw y k x)) * m x) ≤ ∑ s ∈ range 20, ∑ u ∈ range 128, (∑ i ∈ range 110, R_ct k i * ((m i / Real.exp (S_lw y k i)) ^ 2 * (1 / S_cs y k s i)) + ∑ q ∈ range (31 - s), (|S_lm y k s q| * S_re k (q + s) + S_lm y k s q * ∑ i ∈ range 132, R_ct k i * S_ea1 i (↑(q + s) + ↑(u + if 0 ≤ S_lm y k s q then 0 else 1) / 128) * nm k (D (N_t i)) ^ 2)) / 128
    simp only [add_div, sum_add_distrib, sum_const, card_range, nsmul_eq_mul, Nat.cast_ofNat, mul_div_cancel₀ _ (by simp : (128 : ℝ) ≠ 0)] at J
    --> J : … ≤ ∑ x ∈ range 20, ∑ i ∈ range 110, R_ct k i * ((m i / Real.exp (S_lw y k i)) ^ 2 * (1 / S_cs y k x i)) + (∑ x ∈ range 20, ∑ x_1 ∈ range (31 - x), |S_lm y k x x_1| * S_re k (x_1 + x) + ∑ x ∈ range 20, ∑ x_1 ∈ range 128, (∑ x_2 ∈ range (31 - x), S_lm y k x x_2 * ∑ i ∈ range 132, R_ct k i * S_ea1 i (↑(x_2 + x) + ↑(x_1 + if 0 ≤ S_lm y k x x_2 then 0 else 1) / 128) * nm k (D (N_t i)) ^ 2) / 128)
    grw [sum_comm, sum_le_sum (f := fun i ↦ ∑ _ ∈ range 20, _) fun i l ↦ by grw [← mul_sum, ← mul_sum, (F i (by simp at l; omega)).2.resolve_left (by simp at l; omega)]] at J
    --> J : … ≤ ∑ i ∈ range 110, R_ct k i * ((m i / Real.exp (S_lw y k i)) ^ 2 * Real.exp (S_lw y k i)) + …
    refine (le_of_eq_of_le ?_ (sub_le_iff_le_add'.2 J)).trans_eq (congrArg (S_ep y k + ·) ?_); rw [← sum_sub_distrib]; congr! 1; field_simp; /-> a✝ : x✝ ∈ range 110  ⊢ m x✝ ^ 2 = m x✝ ^ 2 * (2 - 1) -/ ring
    --> ⊢ ∑ x ∈ range 20, ∑ x_1 ∈ range 128, (∑ x_2 ∈ range (31 - x), S_lm y k x x_2 * ∑ i ∈ range 132, R_ct k i * S_ea1 i (↑(x_2 + x) + ↑(x_1 + if 0 ≤ S_lm y k x x_2 then 0 else 1) / 128) * nm k (D (N_t i)) ^ 2) / 128 = …
    simp only [S_W, S_ew, mul_sum, sum_mul, sum_div, sum_comm (t := range 132) (s := range 128), sum_comm (t := range 132) (s := range (31 - _)), sum_comm (s := range 128) (t := range (31 - _))]; rw [sum_comm]; congr! 4; /-> a✝³ : x✝³ ∈ range 132;  a✝² : x✝² ∈ range 20;  a✝¹ : x✝¹ ∈ range (31 - x✝²);  a✝ : x✝ ∈ range 128  ⊢ S_lm y k x✝² x✝¹ * (R_ct k x✝³ * S_ea1 x✝³ (↑(x✝¹ + x✝²) + ↑(x✝ + if 0 ≤ S_lm y k x✝² x✝¹ then 0 else 1) / 128) * nm k (D (N_t x✝³)) ^ 2) / 128 = S_lm y k x✝² x✝¹ * S_ea1 x✝³ (↑(x✝¹ + x✝²) + ↑(x✝ + if 0 ≤ S_lm y k x✝² x✝¹ then 0 else 1) / 128) * R_ct k x✝³ / 128 * nm k (D (N_t x✝³)) ^ 2 -/ ring
  --> s : ℕ;  l : s < 20;  u : ℕ;  w : ℝ;  a : ↑s + ↑u / 128 ≤ w;  b : w ≤ ↑s + (↑u + 1) / 128
  --> c : w ≤ ↑s + 1
  --> ⊢ ∑ i ∈ range 110, R_ct k i * (2 * (m i / Real.exp (S_lw y k i)) * f i (Real.exp (N_y * w))) ≤ ∑ i ∈ range 110, R_ct k i * ((m i / Real.exp (S_lw y k i)) ^ 2 * (1 / S_cs y k s i)) + ∑ q ∈ range (31 - s), (|S_lm y k s q| * S_re k (q + s) + S_lm y k s q * ∑ i ∈ range 132, R_ct k i * S_ea1 i (↑(q + s) + ↑(u + if 0 ≤ S_lm y k s q then 0 else 1) / 128) * nm k (D (N_t i)) ^ 2)
  have w0 : s ≤ w := a.trans' (le_add_of_nonneg_right (by cont))
  have e : (clip (N_y * w).exp).val = _ := clip_y (Set.Icc_subset_uIcc ⟨w0.trans' (by simp), c.trans (mod_cast l)⟩)
  --> e : (clip (Real.exp (N_y * w))).val = Real.exp (N_y * w)
  trans ∑ i ∈ range 110, R_ct k i * ((m i / (S_lw y k i).exp) ^ 2 * (1 / S_cs y k s i) + S_cs y k s i * f i (N_y * w).exp ^ 2)
  --> ⊢ … ≤ ∑ i ∈ range 110, R_ct k i * ((m i / Real.exp (S_lw y k i)) ^ 2 * (1 / S_cs y k s i) + S_cs y k s i * f i (Real.exp (N_y * w)) ^ 2)
  · gcongr ∑ i ∈ _, _ * ?_ with i u; have := (F i (by simp at u; omega)).1 s l; generalize m i / _ = x, f i _ = z; field_simp; /-> a : ↑s + ↑u✝ / 128 ≤ w;  b : w ≤ ↑s + (↑u✝ + 1) / 128;  i : ℕ;  u : i ∈ range 110;  this : 0 < S_cs y k s i;  x z : ℝ  ⊢ 2 * x * z * S_cs y k s i ≤ x ^ 2 + z ^ 2 * S_cs y k s i ^ 2 -/ linear_combination sq_nonneg (x - S_cs y k s i * z)
  --> ⊢ ∑ i ∈ range 110, R_ct k i * ((m i / Real.exp (S_lw y k i)) ^ 2 * (1 / S_cs y k s i) + S_cs y k s i * f i (Real.exp (N_y * w)) ^ 2) ≤ …
  simp only [mul_add]; rw [sum_add_distrib]; gcongr _ + ?_
  --> ⊢ ∑ x ∈ range 110, R_ct k x * (S_cs y k s x * f x (Real.exp (N_y * w)) ^ 2) ≤ …
  grw [sum_le_sum_of_subset_of_nonneg (range_mono (by simp : 110 ≤ 132)) fun i u _ ↦ by have := (F i (mem_range.1 u)).1 s l; cont]; clear F I C
  --> ⊢ ∑ i ∈ range 132, R_ct k i * (S_cs y k s i * f i (Real.exp (N_y * w)) ^ 2) ≤ …
  isimp [f, e, Real.sq_sqrt]; simp only [S_cs, sum_mul, mul_sum (range (31 - s))]; rw [sum_comm]; gcongr with q v
  --> q : ℕ;  v : q ∈ range (31 - s)
  --> ⊢ ∑ x ∈ range 132, R_ct k x * (S_lm y k s q * S_eq1 x q * (nm k (D (N_t x / Real.exp (N_y * w))) ^ 2 / Real.exp (N_y * w) ^ k)) ≤ |S_lm y k s q| * S_re k (q + s) + …
  have r : S_rate q * (N_y * w).exp = S_rate (q + w) := by simp only [S_rate, mul_add, Real.exp_add]; /-> ⊢ Real.exp (N_y * ↑q) / 32 * Real.exp (N_y * w) = Real.exp (N_y * ↑q) * Real.exp (N_y * w) / 32 -/ ring
  have R := M.rule h hk k4 (a := S_rate q) (b := (N_y * w).exp) (A := S_rate (q + s : ℕ)) (by cont) (by grw [r, S_rate, S_rate, ← w0, Nat.cast_add])
    (by grw [S_rate, ← q.cast_nonneg]; simp) (by grw [← w0, ← s.cast_nonneg]; /-> ⊢ 1 ≤ Real.exp (N_y * 0) -/ simp)
    (by grw [r, ← (facts_S_Fin h).2.2.1, S_rate, S_rate, c]; gcongr; norm_cast; simp at v; /-> v : q < 31 - s  ⊢ q + (s + 1) ≤ 31 -/ omega)
  --> R : |∑ i ∈ range 132, R_ct k i * Real.exp (-(N_t i * S_rate ↑q)) * (nm k (D (N_t i / Real.exp (N_y * w))) ^ 2 / Real.exp (N_y * w) ^ k) - ∑ i ∈ range 132, R_ct k i * Real.exp (-(N_t i * (S_rate ↑q * Real.exp (N_y * w)))) * nm k (D (N_t i)) ^ 2| ≤ 2 * (S_rerr k * S_T k (S_rate ↑(q + s)) ^ 2)
  grw [S_re, ← R, ← abs_mul, ← le_abs_self, mul_sub, r, sub_add_eq_add_sub, le_sub_iff_add_le]; refine add_le_add (by rw [mul_sum]; gcongr 1; simp only [S_eq1, S_ea1, Rx.R_tc]; linear_combination) ?_
  --> ⊢ S_lm y k s q * ∑ i ∈ range 132, R_ct k i * Real.exp (-(N_t i * S_rate (↑q + w))) * nm k (D (N_t i)) ^ 2 ≤ …
  simp only [S_ea1, S_rate, Rx.R_tc]; split_ifs with p <;> [skip; refine mul_le_mul_of_nonpos_left ?_ (not_le.1 p).le] <;> push_cast <;> rw [add_assoc] <;> gcongr; /-> p : 0 ≤ S_lm y k s q;  i : ℕ;  a✝ : i ∈ range 132  ⊢ ↑s + (↑u + 0) / 128 ≤ w -/ linarith

theorem slide {n Z} {M Y : ℝ → Vec} {r : ℕ → Vec} (S : Slid k n Z (P_d k) (P_T k)) (G : ∀ t, Gen k (M <| t / ·.val) (Y <| t / ·.val)) (m : ∀ t j, BM₂ fun b : Act ↦ M (t / b.val) j)
    (e : ∀ t, Y t = ∑ i ∈ range 132, ((t * S_th (i / 2)) ^ (i % 2) * (-(t * S_th (i / 2))).exp) • r i) (u : ∀ i j, Sup j (r i j))
    (l : ∀ i < 132, nm k (r i) ≤ S_hn k i ∧ nm k (Z i - Y (N_t i)) ^ 2 ≤ S_d2 k i) (_ : BF r := by cont) (_ : BF Z := by cont) :
    nrm (Wu (S_lw y k) k)⁻¹ (Mr k (acts N_y) n n - lift k fun i ↦ M (N_t i) - UU k (M (N_t i / CC)) Cc) ≤ S_R1 y k := by
  obtain ⟨ι, s, f, P, ψ, p, R, T, d⟩ := S
  --> ι : Type;  s : Finset ι;  f P : ι → ℝ;  ψ : ι → SLaw (Act × Act);  p : ∀ (c : ι), 1 ≤ P c
  --> R : ∀ (i j : ℕ) (x : Pt), Mr k (acts N_y) n n i j x = pwr k i j * ∫ l ~ acts N_y, zeta k s f P ψ (N_t i) l.val j x
  --> T : ∑ c ∈ s, |f c| * nm k (kp k (ψ c) CC) / √(CC / P c) ^ k ≤ P_T k
  --> d : ∑ i ∈ range 132, P_d k i * nm k (zeta k s f P ψ (N_t i) CC - Z i) ^ 2 ≤ 1
  have p0 (c) := one_pos.trans_le (p c)
  --> p0 : ∀ (c : ι), 0 < P c
  have Y0 (t j) : BM₂ fun b : Act ↦ Y (t / b.val) j := by simp only [e, Finset.sum_apply, Pi.smul_apply, smul_eq_mul]; /-> ⊢ BM fun p => ∑ x ∈ range 132, (t / p.1.val * S_th (x / 2)) ^ (x % 2) * Real.exp (-(t / p.1.val * S_th (x / 2))) * r x j p.2 -/ cont
  have v (t) : BV (Y t) := by rw [e]; /-> ⊢ ∀ (j : ℕ), BM ((∑ i ∈ range 132, ((t * S_th (i / 2)) ^ (i % 2) * Real.exp (-(t * S_th (i / 2)))) • r i) j) -/ cont
  have K (c) (l) : BV (kp k (ψ c) l) := by cont
  have X : Mix k (fun t ↦ zeta k s f P ψ t CC - Y t) (S_T k) := by
    refine ⟨_, s.disjSum (range 132), Sum.elim 0 (· % 2), Sum.elim (CC / P ·) (S_th <| · / 2), Sum.elim (fun c ↦ f c • kp k (ψ c) CC) ((-1 : ℝ) • r ·), ?_,
      by rintro (_ | _) <;> dsimp only [Sum.elim] <;> cont, by rintro (_ | _) <;> dsimp only [Sum.elim] <;> cont, ?_, by simp [zeta, e, smul_smul, mul_comm, sub_eq_add_neg], ?_⟩
    --> ⊢ ∀ c ∈ s.disjSum (range 132), (0 ⊕ᵥ fun x => x % 2) c < 2 ∧ ((fun x => CC / P x) ⊕ᵥ fun x => S_th (x / 2)) c ≤ 5000000
    · rintro (c | i) l; /-> c : ι;  l : Sum.inl c ∈ s.disjSum (range 132)  ⊢ (0 ⊕ᵥ fun x => x % 2) (Sum.inl c) < 2 ∧ ((fun x => CC / P x) ⊕ᵥ fun x => S_th (x / 2)) (Sum.inl c) ≤ 5000000 -/ exact ⟨two_pos, (div_le_self Cc.val_pos.le (p c)).trans (Cc.3.trans (by norm_num))⟩
      --> i : ℕ;  l : Sum.inr i ∈ s.disjSum (range 132)
      --> ⊢ (0 ⊕ᵥ fun x => x % 2) (Sum.inr i) < 2 ∧ ((fun x => CC / P x) ⊕ᵥ fun x => S_th (x / 2)) (Sum.inr i) ≤ 5000000
      exact ⟨i.mod_lt two_pos, (facts_S_Fin h).2.1 _ (by simp at l; /-> l : i < 132  ⊢ i / 2 < 66 -/ omega)⟩
    --> ⊢ ∀ (c : ι ⊕ ℕ) (j : ℕ), Sup j (((fun c => f c • kp k (ψ c) CC) ⊕ᵥ fun x => -1 • r x) c j)
    · rintro (c | i) j x a l w; swap; /-> i j : ℕ;  x : Pt;  a : ℕ;  l : a < j;  w : CC ≤ (x a).val  ⊢ ((fun c => f c • kp k (ψ c) CC) ⊕ᵥ fun x => -1 • r x) (Sum.inr i) j x = 0 -/ simp [u i j x a l w]
      --> c : ι;  j : ℕ;  x : Pt;  a : ℕ;  l : a < j;  w : CC ≤ (x a).val
      --> ⊢ ((fun c => f c • kp k (ψ c) CC) ⊕ᵥ fun x => -1 • r x) (Sum.inl c) j x = 0
      refine mul_eq_zero_of_right _ (mul_eq_zero_of_right _ (prod_eq_zero (mem_range.2 l) ?_))
      --> ⊢ (fun s => sd (ψ c) fun z => if s.val * (z.1.val * z.2.val) < CC then z.1.val * z.2.val else 0) (x a) = 0
      simp [sd, fun a b : Act ↦ (w.trans (le_mul_of_one_le_right (b := a.val * b.val) (by cont) (by cont))).not_gt]
    --> ⊢ ∀ a > 0, ∑ x ∈ s.disjSum (range 132), S_ker k ((0 ⊕ᵥ fun x => x % 2) x) a (((fun x => CC / P x) ⊕ᵥ fun x => S_th (x / 2)) x) * nm k (((fun c => f c • kp k (ψ c) CC) ⊕ᵥ fun x => -1 • r x) x) ≤ S_T k a
    intro a o; simp only [sum_disjSum, Sum.elim, nm_smul, abs_neg, abs_one, one_mul]; grw [S_T, ← T, sum_div]; gcongr ∑ c ∈ _, ?_ + ∑ i ∈ _, _ * ?_ with c _ i w
    --> a : ℝ;  o : a > 0;  c : ι;  a✝ : c ∈ s
    --> ⊢ S_ker k (0 c) a (CC / P c) * (|f c| * nm k (kp k (ψ c) CC)) ≤ |f c| * nm k (kp k (ψ c) CC) / √(CC / P c) ^ k / √2 ^ k
    grw [S_ker, Pi.zero_apply, pow_zero, ← le_add_of_nonneg_left o.le, Real.sqrt_mul zero_le_two, mul_pow]; field_simp; /-> ⊢ |f c| * nm k (kp k (ψ c) CC) ≤ |f c| * nm k (kp k (ψ c) CC) -/ rfl
    --> a : ℝ;  o : a > 0;  i : ℕ;  w : i ∈ range 132  ⊢ nm k (r i) ≤ S_hn k i
    exact (l i (mem_range.1 w)).1
  refine le_trans (Real.sqrt_le_sqrt (le_of_eq ?_)) ((X.int h hk k4 hy).trans (Real.sqrt_le_sqrt (add_le_add le_rfl ?_)))
  --> ⊢ ip (Wu (S_lw y k) k)⁻¹ … (Mr k (acts N_y) n n - lift k fun i => M (N_t i) - UU k (M (N_t i / CC)) Cc) = ip (Wu (S_lw y k) k)⁻¹ (lift k fun i j x => ∫ b ~ acts N_y, UU k (zeta k s f P ψ (N_t i / b.val) CC - Y (N_t i / b.val)) b j x) (lift k fun i j x => ∫ b ~ acts N_y, UU k (zeta k s f P ψ (N_t i / b.val) CC - Y (N_t i / b.val)) b j x)
  · rw [ip_lift' hk, ip_lift hk]; intro i j x l w
    --> i j : ℕ;  x : Pt;  l : j ≤ k;  w : Srt j x  ⊢ … i j x = pwr k i j * …
    have := (G (N_t i)).duhamel (a := 1) (Nat.add_sub_cancel' l) w Cc.2 (m _) (Y0 _); simp only [VV, Act.val_one, div_one, one_pow, clip_self, ← UU.eq_1] at this
    --> this : UU k (M (N_t i / Cc.val)) Cc j x = M (N_t i) j x - (∫ r ~ Io 1 Cc, UU k (Y (N_t i / r.val)) r j x / r.val) / N_y
    rw [show Cc.val = CC from rfl] at this; simp only [Pi.sub_apply, lift, R, this, sub_sub_cancel, ← mul_sub]
    --> this : UU k (M (N_t i / CC)) Cc j x = M (N_t i) j x - (∫ r ~ Io 1 Cc, UU k (Y (N_t i / r.val)) r j x / r.val) / N_y
    --> ⊢ pwr k i j * ((∫ l ~ acts N_y, zeta k s f P ψ (N_t i) l.val j x) - (∫ r ~ Io 1 Cc, UU k (Y (N_t i / r.val)) r j x / r.val) / N_y) = …
    rw [acts_Io, acts_flip (zeta k s f P ψ (N_t i) · j x) ?_, ← int_sub ?_]; rotate_left
    --> ⊢ Integrable (fun b => zeta k s f P ψ (N_t i) (CC / b.val) j x) ↑(acts N_y)
    iterate 2 simp only [zeta, Finset.sum_apply, Pi.smul_apply, smul_eq_mul]; cont
    --> ⊢ pwr k i j * ∫ x_1 ~ acts N_y, zeta k s f P ψ (N_t i) (CC / x_1.val) j x - UU k (Y (N_t i / x_1.val)) x_1 j x = …
    congr 1; icongr b
    --> b : Act  ⊢ zeta k s f P ψ (N_t i) (CC / b.val) j x - UU k (Y (N_t i / b.val)) b j x = …
    rw [UU, UU, sub_eq_neg_add _ (Y _), ← neg_one_smul ℝ, sh_add, zeta, zeta, sh_sum]
    --> ⊢ (∑ c ∈ s, (f c * Real.exp (-(N_t i * (CC / b.val / P c)))) • kp k (ψ c) (CC / b.val)) j x - sh (Y (N_t i / b.val)) (k - j) b j (dil b.val j x) / b.val ^ (k - j) = (-1 * sh (Y (N_t i / b.val)) (k - j) b j (dil b.val j x) + ∑ i_1 ∈ s, f i_1 * Real.exp (-(N_t i / b.val * (CC / P i_1))) * sh (kp k (ψ i_1) CC) (k - j) b j (dil b.val j x)) / b.val ^ (k - j)
    simp [add_div, sum_div, mul_div_assoc, neg_div, ← UU.eq_1, UU_kp l]; /-> ⊢ ∑ x_1 ∈ s, f x_1 * Real.exp (-(N_t i * (CC / b.val / P x_1))) * kp k (ψ x_1) (CC / b.val) j x - UU k (Y (N_t i / b.val)) b j x = -UU k (Y (N_t i / b.val)) b j x + ∑ x_1 ∈ s, f x_1 * Real.exp (-(N_t i / b.val * (CC / P x_1))) * kp k (ψ x_1) (CC / b.val) j x -/ ring_nf
  --> ⊢ ∑ i ∈ range 132, S_W y k i * nm k (zeta k s f P ψ (N_t i) CC - Y (N_t i)) ^ 2 ≤ S_mu y k + ∑ i ∈ range 132, S_W y k i * S_d2 k i / (1 - S_W y k i / (S_mu y k * P_d k i))
  grw [← mul_le_of_le_one_right (a := S_mu y k) (by cont) d |> (add_le_add_left · _), mul_sum, ← sum_add_distrib]; gcongr with i w; rw [mem_range] at w
  --> i : ℕ;  w : i < 132  ⊢ … ≤ S_mu y k * (P_d k i * nm k (zeta k s f P ψ (N_t i) CC - Z i) ^ 2) + …
  have ⟨this, w0⟩ := ((((facts_S_Fin h).1 k hk _ hy).resolve_left k4.not_gt).1 i w).1; rw [← sub_pos] at this
  --> this : 0 < S_mu y k * P_d k i - S_W y k i;  w0 : 0 ≤ S_W y k i
  grw [one_sub_div (by cont), ← (l i w).2, nm_tri (Z i)]; field_simp
  --> ⊢ S_W y k i * (… + nm k (Z i - Y (N_t i))) ^ 2 * (S_mu y k * P_d k i - S_W y k i) ≤ S_mu y k * P_d k i * (nm k (zeta k s f P ψ (N_t i) CC - Z i) ^ 2 * (S_mu y k * P_d k i - S_W y k i) + S_W y k i * nm k (Z i - Y (N_t i)) ^ 2)
  linear_combination sq_nonneg ((S_mu y k * P_d k i - S_W y k i) * nm k (zeta k s f P ψ (N_t i) CC - Z i) - S_W y k i * nm k (Z i - Y (N_t i)))

end AP.Sx
end
end

section -- T.Pt
/-! The entropy against `1 + x + x²/2`, pointwise. -/

open MeasureTheory Finset Numerics

noncomputable section
set_option maxHeartbeats 400000

namespace AP.Tx
open Ex Nx

variable {i n o : ℕ} {a b c x z η : ℝ}

macro_rules | `(tactic| lin $e) => `(tactic| linear_combination (norm := (rw [← neg_nonneg]; ring_nf; positivity)) $e:term)

def T5 (x : ℝ) : ℝ := 1 + x + x ^ 2 / 2 + x ^ 3 / 6 + x ^ 4 / 24 + x ^ 5 / 120
def T2 (x : ℝ) : ℝ := 1 + x + x ^ 2 / 2
theorem le_T2 (x) : 1 / 2 ≤ T2 x := by rw [T2]; /-> ⊢ 1 / 2 ≤ 1 + x + x ^ 2 / 2 -/ linear_combination sq_nonneg (x + 1) / 2
theorem T2_pos (x) : 0 < T2 x := one_half_pos.trans_le (le_T2 x)
theorem _root_.Numerics.T_h_pos (i j) : 0 < T_h i j := Real.exp_pos _

theorem le_be (n x c) (p : 0 ≤ x ∧ 0 < c := by cont) : x - c ≤ T_be n c * x ^ (n + 1) := by
  have ⟨_, _⟩ := p; obtain rfl | e := n.eq_zero_or_pos; simp [T_be]; /-> left✝ : 0 ≤ x;  right✝ : 0 < c  ⊢ 0 ≤ c -/ cont
  --> left✝ : 0 ≤ x;  right✝ : 0 < c;  e : n > 0
  have := one_add_mul_sub_le_pow (a := n / ((n + 1) * c) * x) (le_trans (b := 0) (by simp) (by cont)) (n + 1)
  --> this : 1 + ↑(n + 1) * (↑n / ((↑n + 1) * c) * x - 1) ≤ (↑n / ((↑n + 1) * c) * x) ^ (n + 1)
  rw [mul_pow, pow_succ] at this; rw [T_be]; generalize (_ / _ : ℝ) ^ n = u at *; push_cast at this; field_simp at this ⊢
  --> u : ℝ;  this : (↑n + 1) * (c + (↑n * x - (↑n + 1) * c)) ≤ ↑n * u * x ^ (n + 1)
  --> ⊢ (↑n + 1) * (x - c) ≤ u * x ^ (n + 1)
  exact le_of_mul_le_mul_left (by lin this) (by cont : (0 : ℝ) < n)

theorem exp_T5 (h : x ≤ 1.5) : x.exp ≤ T5 x + x ^ 6 / 500 := by
  obtain p | p := le_total 0 x
  --> p : 0 ≤ x
  · have := @Complex.exp_bound' x 7 (by simp [abs_of_nonneg p]; linarith); norm_cast at this
    --> this : ‖Real.exp x - ∑ i ∈ range 7, x ^ i / ↑i.factorial‖ ≤ ‖x‖ ^ 7 / ↑(Nat.factorial 7) * 2
    replace := le_of_abs_le this; simp [sum_range_succ, Nat.factorial, abs_of_nonneg p] at this; rw [T5]; /-> this : Real.exp x ≤ x ^ 7 / 5040 * 2 + (1 + x + x ^ 2 / 2 + x ^ 3 / 6 + x ^ 4 / 24 + x ^ 5 / 120 + x ^ 6 / 720)  ⊢ Real.exp x ≤ 1 + x + x ^ 2 / 2 + x ^ 3 / 6 + x ^ 4 / 24 + x ^ 5 / 120 + x ^ 6 / 500 -/ lin this + x ^ 6 / 2520 * h
  --> p : x ≤ 0
  obtain ⟨x, rfl⟩ := neg_surjective x; rw [neg_nonpos] at p
  --> h : -x ≤ 1.5;  p : 0 ≤ x  ⊢ Real.exp (-x) ≤ T5 (-x) + (-x) ^ 6 / 500
  grw [Real.exp_neg, inv_anti₀ (by rw [sum_range_succ']; simp only [pow_zero]; cont) (Real.sum_le_exp_of_nonneg p 7), inv_le_iff_one_le_mul₀ (by rw [sum_range_succ']; simp only [pow_zero]; /-> ⊢ 0 < ∑ k ∈ range 6, x ^ (k + 1) / ↑(k + 1).factorial + 1 / ↑(Nat.factorial 0) -/ cont)]
  --> ⊢ 1 ≤ (T5 (-x) + (-x) ^ 6 / 500) * ∑ i ∈ range 7, x ^ i / ↑i.factorial
  simp [sum_range_succ, Nat.factorial, T5]; /-> ⊢ 1 ≤ (1 + -x + x ^ 2 / 2 + (-x) ^ 3 / 6 + (-x) ^ 4 / 24 + (-x) ^ 5 / 120 + (-x) ^ 6 / 500) * (1 + x + x ^ 2 / 2 + x ^ 3 / 6 + x ^ 4 / 24 + x ^ 5 / 120 + x ^ 6 / 720) -/ lin le_refl x

theorem min_zero {f g : ℝ → ℝ} (d : ∀ x, HasDerivAt f (x * g x) x) (p : ∀ x, 0 ≤ g x) (x) : f 0 ≤ f x :=
  have e {s} : DifferentiableOn ℝ f s := fun x _ ↦ (d x).differentiableAt.differentiableWithinAt
  isMinOn_univ_of_deriv (d 0).continuousAt e e (fun x h ↦ (d x).deriv ▸ mul_nonpos_of_nonpos_of_nonneg h.le (p x)) (fun x h ↦ (d x).deriv ▸ mul_nonneg h.le (p x)) trivial

theorem T3_le (x) : T2 x + x ^ 3 / 6 ≤ x.exp := by
  have := min_zero (g := fun x ↦ x ^ 2 / 6 / x.exp) (fun x ↦ have i := hasDerivAt_id' x; ((((i.const_add 1).fun_add ((i.fun_pow 2).div_const 2)).fun_add
    ((i.fun_pow 3).div_const 6)).fun_div i.exp (by cont)).fun_neg.congr_deriv (by field_simp; ring)) (by cont) x
  --> this : -((1 + 0 + 0 ^ 2 / 2 + 0 ^ 3 / 6) / Real.exp 0) ≤ -((1 + x + x ^ 2 / 2 + x ^ 3 / 6) / Real.exp x)
  isimp [neg_le_neg_iff, div_le_iff₀] at this; /-> this : 1 + x + x ^ 2 / 2 + x ^ 3 / 6 ≤ (1 + 0 + 0 ^ 2 / 2 + 0 ^ 3 / 6) / Real.exp 0 * Real.exp x -/ simpa [T2] using this

theorem T5_le (x) : T5 x - x ^ 6 / 72 - x ^ 8 / 80 ≤ T2 x * (1 + x - (T2 x).log) := by
  have := min_zero (g := fun x ↦ x ^ 4 / 720 / T2 x ^ 2 * (6 * (1 + 41 / 12 * x + x ^ 2) ^ 2 + x ^ 2 * (21 * (x + 11 / 21) ^ 2 + 235 / 56))) (fun x ↦
    have i := hasDerivAt_id' x; have m (n c) := (i.fun_pow n).div_const c; have y : HasDerivAt T2 _ x := (i.const_add 1).fun_add (m 2 2)
    ((i.fun_sub (y.log (by cont))).fun_sub ((((((m 3 6).fun_add (m 4 24)).fun_add (m 5 120)).fun_sub (m 6 72)).fun_sub (m 8 80)).fun_div y (by cont))).congr_deriv
      (by field_simp; rw [T2]; ring)) (fun _ ↦ by positivity) x
  --> this : 0 - Real.log (T2 0) - (0 ^ 3 / 6 + 0 ^ 4 / 24 + 0 ^ 5 / 120 - 0 ^ 6 / 72 - 0 ^ 8 / 80) / T2 0 ≤ x - Real.log (T2 x) - (x ^ 3 / 6 + x ^ 4 / 24 + x ^ 5 / 120 - x ^ 6 / 72 - x ^ 8 / 80) / T2 x
  norm_num [T2.eq_1 0] at this; grw [add_sub_assoc, ← this, T5]; field_simp; rw [T2]; linear_combination

theorem X_mono : Monotone fun x ↦ x.exp - T2 x := monotone_of_hasDerivAt_nonneg (fun x ↦ have i := hasDerivAt_id' x; i.exp.fun_sub ((i.const_add 1).fun_add ((i.fun_pow 2).div_const 2)))
  fun x ↦ by push_cast [Pi.zero_apply]; /-> ⊢ 0 ≤ Real.exp x * 1 - (1 + 2 * x ^ 1 * 1 / 2) -/ linarith [x.add_one_le_exp]

def XX (x : ℝ) : ℝ := (min x 1).exp - T2 x

theorem XX_le (l : x ≤ c) (u : c ≤ 1 := by norm_num) (_ : 0 ≤ c := by cont) : |XX x| ≤ (1 / 6 + 0.052 * c) * |x| ^ 3 := by
  rw [XX, min_eq_left (l.trans u)]; obtain p | p := le_total 0 x <;> have := X_mono p <;> norm_num [T2.eq_1 0] at this
  --> p : 0 ≤ x;  this : T2 x ≤ Real.exp x  ⊢ |Real.exp x - T2 x| ≤ (1 / 6 + 52e-3 * c) * |x| ^ 3
  · grw [abs_of_nonneg p, abs_of_nonneg (by simpa), exp_T5 (by linarith), ← l, T5, T2]; /-> ⊢ 1 + x + x ^ 2 / 2 + x ^ 3 / 6 + x ^ 4 / 24 + x ^ 5 / 120 + x ^ 6 / 500 - (1 + x + x ^ 2 / 2) ≤ (1 / 6 + 52e-3 * x) * x ^ 3 -/ lin x ^ 4 * (31 / 3000 + x / 500) * (l + u)
  --> p : x ≤ 0;  this : Real.exp x ≤ T2 x  ⊢ |Real.exp x - T2 x| ≤ (1 / 6 + 52e-3 * c) * |x| ^ 3
  rw [abs_of_nonpos p, abs_of_nonpos (by simpa)]; /-> ⊢ -(Real.exp x - T2 x) ≤ (1 / 6 + 52e-3 * c) * (-x) ^ 3 -/ linear_combination T3_le x + 0.052 * c * x ^ 2 * p

theorem XX_big (l : 1 ≤ x) (p : 0 ≤ c) (u : c ≤ 0.2) : |XX x - Real.exp 1 * c| ≤ 0.4 + (T2 x - 2.5) := by
  rw [XX, min_eq_right l, T2, abs_le]; /-> ⊢ -(0.4 + (1 + x + x ^ 2 / 2 - 2.5)) ≤ Real.exp 1 - (1 + x + x ^ 2 / 2) - Real.exp 1 * c ∧ Real.exp 1 - (1 + x + x ^ 2 / 2) - Real.exp 1 * c ≤ 0.4 + (1 + x + x ^ 2 / 2 - 2.5) -/ constructor <;> nlinarith [Real.exp_one_lt_d9, Real.exp_one_gt_d9]

theorem Y_le (x : ℝ) : (min x 1).exp ≤ T5 x + x ^ 6 / 500 ∧ (min x 1).exp ≤ 1 + 1.725 * |x| := by
  obtain l | l := le_total x 0
  --> l : x ≤ 0
  · grw [min_le_left]; /-> ⊢ Real.exp x ≤ T5 x + x ^ 6 / 500 ∧ Real.exp x ≤ 1 + 1.725 * |x| -/ exact ⟨exp_T5 (by linarith), le_add_of_le_of_nonneg (by simpa) (by cont)⟩
  --> l : 0 ≤ x
  have := le_min l zero_le_one; grw [exp_T5 (by norm_num), ← le_abs_self, T5, T5]; refine ⟨by gcongr <;> simp, ?_⟩
  --> this : 0 ≤ min x 1
  --> ⊢ 1 + min x 1 + min x 1 ^ 2 / 2 + min x 1 ^ 3 / 6 + min x 1 ^ 4 / 24 + min x 1 ^ 5 / 120 + min x 1 ^ 6 / 500 ≤ 1 + 1.725 * x
  linear_combination 1.725 * min_le_left x 1 + min x 1 * (0.725 + min x 1 * (0.225 + min x 1 * (7 / 120 + min x 1 * (1 / 60 + min x 1 / 120)))) * min_le_right x 1 + 19 / 3000 * pow_nonneg this 6

theorem kl_test (a b f : ℝ) (p : 0 < a ∧ 0 < b := by cont) : 2 * ((a - b) * f) ≤ 2 * (b - a + (a.log - b.log) * a) + (2 * b + a) / 3 * f ^ 2 := by
  grw [← kl_scalar p.1 p.2, ← amgm _]

structure Par (i : ℕ) : Prop where
  h : Facts
  i : i < 110

theorem parabola (h : Facts) (hn : n < 20) (f : ℝ) : 2 * (f - f ^ 2 / 6).exp ≤ 2 + T_pa n 2 + 2 * (1 - T_pa n 1) * f + (2 / 3 - T_pa n 0) * f ^ 2 := by
  obtain ⟨p, -, v, rfl | F⟩ := (facts_T_Par h).1 n hn
  --> hn : 0 < 20;  p : 0 < 2 / 3 - T_pa 0 0;  v : |T_pv 0| ≤ 3
  --> ⊢ 2 * Real.exp (f - f ^ 2 / 6) ≤ 2 + T_pa 0 2 + 2 * (1 - T_pa 0 1) * f + (2 / 3 - T_pa 0 0) * f ^ 2
  · have := kl_test (f - f ^ 2 / 6).exp 1 f; simp [T_pa] at this ⊢; /-> this : 2 * ((Real.exp (f - f ^ 2 / 6) - 1) * f) ≤ 2 * (1 - Real.exp (f - f ^ 2 / 6) + (f - f ^ 2 / 6) * Real.exp (f - f ^ 2 / 6)) + (2 + Real.exp (f - f ^ 2 / 6)) / 3 * f ^ 2  ⊢ 2 * Real.exp (f - f ^ 2 / 6) ≤ 2 + 2 * f + 2 / 3 * f ^ 2 -/ linear_combination this
  --> p : 0 < 2 / 3 - T_pa n 0;  v : |T_pv n| ≤ 3
  --> F : ∀ k < 24577, T_ph k ≤ 2 + T_pa n 2 + (2 / 3 - T_pa n 0) * (T_ds k (T_pv n) - T_pv n ^ 2)
  obtain ⟨k, hk, a, b⟩ := Gx.exists_cell (x := max (-3) (min f 3)) (n := 24576) (· / 4096 - 3) (by simp) (by norm_num); push_cast at b
  --> k : ℕ;  hk : k < 24576 + 1;  a : ↑k / 4096 - 3 ≤ max (-3) (min f 3)
  --> b : max (-3) (min f 3) ≤ (↑k + 1) / 4096 - 3
  have e (u) (v : |u| ≤ 3) : T_ds k u ≤ (f - u) ^ 2 := by rw [T_ds, ← sq_abs (f - u)]; gcongr; clear * - a b v; /-> ⊢ max (|↑k / 4096 - (3 - 1 / 8192) - u| - 1 / 8192) 0 ≤ |f - u| -/ grind
  grw [show f - _ = 1.5 - (f - 3) ^ 2 / 6 by ring, ← e 3 (by simp), ← T_ph, F k hk, e _ v, T_pv]; generalize 2 / 3 - T_pa n 0 = g at p; field_simp; /-> g : ℝ;  p : 0 < g  ⊢ (2 + T_pa n 2) * g + ((g * f - (T_pa n 1 - 1)) ^ 2 - (T_pa n 1 - 1) ^ 2) ≤ g * (2 + T_pa n 2 + 2 * f * (1 - T_pa n 1) + g * f ^ 2) -/ linear_combination

theorem Par.cap (P : Par i) (x : ℝ) : ∃ n < 20, T_pa n 1 / x * x = T_pa n 1 ∧ 0 < T_pi i n (min x 1).exp ∧
    T_cost i n x (min x 1).exp |XX x - (min x 1).exp * T_pa n 1| ≤ T_h i 11 * x ^ 6 + T_h i 12 * x ^ 10 := by
  obtain ⟨A, B, C, -⟩ := facts_T_Par P.h; obtain ⟨-, p, s, t⟩ := C i P.i
  --> A : ∀ n < 20, 0 < 2 / 3 - T_pa n 0 ∧ T_pa n 1 ≤ 0.2 ∧ |T_pv n| ≤ 3 ∧ (n = 0 ∨ ∀ k < 24577, T_ph k ≤ 2 + T_pa n 2 + (2 / 3 - T_pa n 0) * (T_ds k (T_pv n) - T_pv n ^ 2))
  --> B : ∀ i < 110, ∀ k < 501, T_pn i k < 20 ∧ 0 < T_pi i (T_pn i k) (T_ey (k + 1)) ∧ T_cell i (T_pn i k) k ≤ T_h i 11 * T_y k ^ 6 + T_h i 12 * T_y k ^ 10
  --> C : ∀ i < 110, T_h i 6 ≤ 0.5 ∧ 0 < T_pi i 0 (T_ey 0) ∧ 0.17 ^ 2 / T_pi i 0 (T_ey 0) ≤ T_h i 11 ∧ T_cost i (T_pn i 500) 1 (T_ey 501) 0.4 ≤ T_h i 12
  --> p : 0 < T_pi i 0 (T_ey 0);  s : 0.17 ^ 2 / T_pi i 0 (T_ey 0) ≤ T_h i 11
  --> t : T_cost i (T_pn i 500) 1 (T_ey 501) 0.4 ≤ T_h i 12
  have m {n k} (hn : n < 20) (l : min x 1 ≤ T_y k) : T_pi i n (T_ey k) ≤ T_pi i n (min x 1).exp := by have := (A n hn).1; unfold T_pi T_ey; /-> this : 0 < 2 / 3 - T_pa n 0  ⊢ T_h i 7 - max (Real.exp (T_y k) * (2 / 3 - T_pa n 0) - 2 / 3) 0 ≤ T_h i 7 - max (Real.exp (min x 1) * (2 / 3 - T_pa n 0) - 2 / 3) 0 -/ gcongr
  obtain l | l := le_total x 0.05
  --> l : x ≤ 5e-2
  · replace m := @m 0 0 (by simp) (by simp [T_y, l]); refine ⟨0, by simp, by simp [T_pa], p.trans_le m, ?_⟩
    --> m : T_pi i 0 (T_ey 0) ≤ T_pi i 0 (Real.exp (min x 1))
    --> ⊢ T_cost i 0 x (Real.exp (min x 1)) |XX x - Real.exp (min x 1) * T_pa 0 1| ≤ …
    simp [T_cost, T_pa, -sq_abs]; grw [← m, XX_le l, ← s, ← Even.pow_abs (n := 6) (by decide)]; /-> ⊢ ((1 / 6 + 52e-3 * 5e-2) * |x| ^ 3) ^ 2 / T_pi i 0 (T_ey 0) ≤ 0.17 ^ 2 / T_pi i 0 (T_ey 0) * |x| ^ 6 + T_h i 12 * x ^ 10 -/ lin le_refl x
  --> l : 5e-2 ≤ x
  have x0 : 0 < x := by linarith only [l]
  obtain u | u := le_total 1 x
  --> u : 1 ≤ x
  · obtain ⟨hn, p, -⟩ := B i P.i 500 (by simp); replace m := @m _ 501 hn (by norm_num [T_y]); refine ⟨_, hn, by field_simp, p.trans_le m, ?_⟩
    --> hn : T_pn i 500 < 20;  p : 0 < T_pi i (T_pn i 500) (T_ey (500 + 1))
    --> m : T_pi i (T_pn i 500) (T_ey 501) ≤ T_pi i (T_pn i 500) (Real.exp (min x 1))
    --> ⊢ T_cost i (T_pn i 500) x (Real.exp (min x 1)) |XX x - Real.exp (min x 1) * T_pa (T_pn i 500) 1| ≤ …
    grw [← t, T_cost, T_cost, ← m, min_eq_right u, XX_big u (by cont) (A _ hn).2.1, show Real.exp 1 ≤ T_ey 501 by norm_num [T_ey, T_y], div_le_self (by cont) u,
      show _ + (T2 x - _) ≤ 0.4 * x ^ 5 by obtain ⟨y, _, rfl⟩ := exists_nonneg_add_of_le u; rw [T2]; /-> y : ℝ;  left✝ : 0 ≤ y;  l : 5e-2 ≤ 1 + y;  x0 : 0 < 1 + y;  u : 1 ≤ 1 + y;  m : T_pi i (T_pn i 500) (T_ey 501) ≤ T_pi i (T_pn i 500) (Real.exp (min (1 + y) 1))  ⊢ 0.4 + (1 + (1 + y) + (1 + y) ^ 2 / 2 - 2.5) ≤ 0.4 * (1 + y) ^ 5 -/ lin le_refl y]
    --> ⊢ T_ey 501 * T_pa (T_pn i 500) 2 + (0.4 * x ^ 5) ^ 2 / T_pi i (T_pn i 500) (T_ey 501) + (T_ey 501 * T_pa (T_pn i 500) 1) ^ 2 / 16 ≤ T_h i 11 * x ^ 6 + (T_ey 501 * T_pa (T_pn i 500) 2 + 0.4 ^ 2 / T_pi i (T_pn i 500) (T_ey 501) + (T_ey 501 * T_pa (T_pn i 500) 1 / 1) ^ 2 / 16) * x ^ 10
    · generalize T_pn i _ = n; /-> n : ℕ  ⊢ T_ey 501 * T_pa n 2 + (0.4 * x ^ 5) ^ 2 / T_pi i n (T_ey 501) + (T_ey 501 * T_pa n 1) ^ 2 / 16 ≤ T_h i 11 * x ^ 6 + (T_ey 501 * T_pa n 2 + 0.4 ^ 2 / T_pi i n (T_ey 501) + (T_ey 501 * T_pa n 1 / 1) ^ 2 / 16) * x ^ 10 -/ linear_combination T_h i 11 * pow_nonneg x0.le 6 + (T_ey 501 * T_pa n 2 + (T_ey 501 * T_pa n 1) ^ 2 / 16) * one_le_pow₀ (n := 10) u
    --> ⊢ 0 ≤ 0.4 + (T2 x - 2.5)
    rw [T2]; /-> ⊢ 0 ≤ 0.4 + (1 + x + x ^ 2 / 2 - 2.5) -/ nlinarith only [u]
  --> u : x ≤ 1
  obtain ⟨k, hk, a, b⟩ := Gx.exists_cell (x := x) (n := 500) T_y (by simpa [T_y]) (by grw [u]; /-> ⊢ 1 ≤ T_y (500 + 1) -/ norm_num [T_y])
  --> k : ℕ;  hk : k < 500 + 1;  a : T_y k ≤ x;  b : x ≤ T_y (k + 1)
  obtain ⟨hn, p, t⟩ := B i P.i k hk; replace m := m hn (min_le_of_left_le b); refine ⟨_, hn, by field_simp, p.trans_le m, le_trans ?_ (t.trans (by gcongr))⟩
  --> hn : T_pn i k < 20;  p : 0 < T_pi i (T_pn i k) (T_ey (k + 1))
  --> t : T_cell i (T_pn i k) k ≤ T_h i 11 * T_y k ^ 6 + T_h i 12 * T_y k ^ 10
  --> m : T_pi i (T_pn i k) (T_ey (k + 1)) ≤ T_pi i (T_pn i k) (Real.exp (min x 1))
  --> ⊢ T_cost i (T_pn i k) x (Real.exp (min x 1)) |XX x - Real.exp (min x 1) * T_pa (T_pn i k) 1| ≤ T_cell i (T_pn i k) k
  grw [T_cell, T_cost, T_cost, ← m, XX, min_eq_left u, T_ey]; gcongr; rw [abs, T_ey]; /-> ⊢ max (Real.exp x - T2 x - Real.exp x * T_pa (T_pn i k) 1) (-(Real.exp x - T2 x - Real.exp x * T_pa (T_pn i k) 1)) ≤ max (T_Xy (k + 1) - Real.exp (T_y k) * T_pa (T_pn i k) 1) (-(T_Xy k - Real.exp (T_y (k + 1)) * T_pa (T_pn i k) 1)) -/ gcongr max (?_ - Real.exp ?_ * _) (-(?_ - Real.exp ?_ * _)) <;> exact X_mono ‹_›

theorem XX_near (x) : |XX x| ≤ 0.17 * |x| ^ 3 + 1.5 * |x| ^ 4 ∧ |XX x - (T5 x - T2 x)| ≤ x ^ 4 + 200 * x ^ 6 := by
  refine ⟨?_, abs_le.2 ⟨?_, by rw [XX]; /-> ⊢ Real.exp (min x 1) - T2 x - (T5 x - T2 x) ≤ x ^ 4 + 200 * x ^ 6 -/ lin (Y_le x).1⟩⟩
  --> ⊢ |XX x| ≤ 0.17 * |x| ^ 3 + 1.5 * |x| ^ 4
  · obtain u | u := le_total x 1
    --> u : x ≤ 1
    · grw [XX_le (le_min (le_abs_self x) u), min_le_left]; /-> ⊢ (1 / 6 + 52e-3 * |x|) * |x| ^ 3 ≤ 0.17 * |x| ^ 3 + 1.5 * |x| ^ 4 -/ lin le_refl x
    --> u : 1 ≤ x
    have := XX_big u le_rfl (by cont); rw [mul_zero, sub_zero, T2] at this; obtain ⟨y, _, rfl⟩ := exists_nonneg_add_of_le u; grw [this, ← le_abs_self]; /-> y : ℝ;  left✝ : 0 ≤ y;  u : 1 ≤ 1 + y;  this : |XX (1 + y)| ≤ 0.4 + (1 + (1 + y) + (1 + y) ^ 2 / 2 - 2.5)  ⊢ 0.4 + (1 + (1 + y) + (1 + y) ^ 2 / 2 - 2.5) ≤ 0.17 * (1 + y) ^ 3 + 1.5 * (1 + y) ^ 4 -/ lin le_refl y
  --> ⊢ -(x ^ 4 + 200 * x ^ 6) ≤ XX x - (T5 x - T2 x)
  rw [T5, XX]; obtain c | c := le_total x 0.5
  --> c : x ≤ 0.5
  --> ⊢ -(x ^ 4 + 200 * x ^ 6) ≤ Real.exp (min x 1) - T2 x - (1 + x + x ^ 2 / 2 + x ^ 3 / 6 + x ^ 4 / 24 + x ^ 5 / 120 - T2 x)
  · grw [min_eq_left (by linarith), ← T3_le, T2]; /-> ⊢ -(x ^ 4 + 200 * x ^ 6) ≤ 1 + x + x ^ 2 / 2 + x ^ 3 / 6 - (1 + x + x ^ 2 / 2) - (… - (1 + x + x ^ 2 / 2)) -/ lin x ^ 4 * sq_nonneg (x - 1) / 240
  --> c : 0.5 ≤ x
  --> ⊢ -(x ^ 4 + 200 * x ^ 6) ≤ Real.exp (min x 1) - T2 x - (1 + x + x ^ 2 / 2 + x ^ 3 / 6 + x ^ 4 / 24 + x ^ 5 / 120 - T2 x)
  obtain ⟨y, _, rfl⟩ := exists_nonneg_add_of_le c; grw [← Real.exp_nonneg]; /-> y : ℝ;  left✝ : 0 ≤ y;  c : 0.5 ≤ 0.5 + y  ⊢ -((0.5 + y) ^ 4 + 200 * (0.5 + y) ^ 6) ≤ 0 - T2 (0.5 + y) - (1 + (0.5 + y) + (0.5 + y) ^ 2 / 2 + (0.5 + y) ^ 3 / 6 + (0.5 + y) ^ 4 / 24 + (0.5 + y) ^ 5 / 120 - T2 (0.5 + y)) -/ lin le_refl y

def slack (o i : ℕ) (x l f : ℝ) : ℝ :=
  T_h i (4 + o) * l ^ 2 + T_K o i * (x * l) ^ 2 + T_P o i * (f - l) ^ 2
def rest (o i n : ℕ) (x : ℝ) : ℝ := T_ka o i n 1 * x ^ 6 + T_ka o i n 2 * (x ^ n) ^ 2

theorem le_slack (o i l f) (h : c ≤ T_G o * |x|) (_ : 0 ≤ c := by cont) :
    c * f ^ 2 + 16 * (x * l) ^ 2 ≤ T_h i (4 + o) * l ^ 2 + T_K o i * (x * l) ^ 2 + (c + T_h i 6) * (f - l) ^ 2 := by
  rw [T_K, mul_pow, ← sq_abs x]
  --> ⊢ c * f ^ 2 + 16 * (|x| ^ 2 * l ^ 2) ≤ T_h i (4 + o) * l ^ 2 + (T_G o ^ 2 * (1 / (4 * T_h i (4 + o)) + 1 / T_h i 6) + 16) * (|x| ^ 2 * l ^ 2) + (c + T_h i 6) * (f - l) ^ 2
  linear_combination amgm (T_h i (4 + o)) (c * l / 2) l + amgm (T_h i 6) (c * l) (f - l) + (1 / (4 * T_h i (4 + o)) + 1 / T_h i 6) * l ^ 2 * pow_le_pow_left₀ ‹_› h 2

theorem Par.lo (P : Par i) (a0 : 0 < a) (a1 : a ≤ 1) (b0 : 0 < b) (x l f) : 2 * (a * (f + b.log + x) - b * (T2 x * f + XX x * l)) ≤ 2 * (a * a.log - a) + 1 / 3 * (a * f ^ 2) +
    b * (2 / 3 * f ^ 2 + slack 0 i x l f + (2 * T5 x + rest 0 i 5 x)) + 2 * T_be 9 1 * x ^ 10 := by
  obtain ⟨n, hn, e, p, w⟩ := P.cap x; have ⟨v, u⟩ := Y_le x
  --> n : ℕ;  hn : n < 20;  e : T_pa n 1 / x * x = T_pa n 1;  p : 0 < T_pi i n (Real.exp (min x 1))
  --> w : T_cost i n x (Real.exp (min x 1)) |XX x - Real.exp (min x 1) * T_pa n 1| ≤ T_h i 11 * x ^ 6 + T_h i 12 * x ^ 10
  --> v : Real.exp (min x 1) ≤ T5 x + x ^ 6 / 500;  u : Real.exp (min x 1) ≤ 1 + 1.725 * |x|
  have k := kl_test a (b * (min x 1).exp * (f - f ^ 2 / 6).exp) 0; isimp [Real.log_mul, Real.log_exp] at k
  --> k : 2 * ((a - b * Real.exp (min x 1) * Real.exp (f - f ^ 2 / 6)) * 0) ≤ 2 * (b * Real.exp (min x 1) * Real.exp (f - f ^ 2 / 6) - a + (Real.log a - (Real.log b + min x 1 + (f - f ^ 2 / 6))) * a) + (2 * (b * Real.exp (min x 1) * Real.exp (f - f ^ 2 / 6)) + a) / 3 * 0 ^ 2
  have t : a * (x - min x 1) ≤ T_be 9 1 * x ^ 10 := by
    refine (mul_le_of_le_one_left (by simp) a1).trans ?_; obtain ⟨c, _⟩ | ⟨c, l⟩ := min_cases x 1 <;> rw [c]; simp [T_be]; positivity; /-> c : min x 1 = 1;  l : 1 < x  ⊢ x - 1 ≤ T_be 9 1 * x ^ 10 -/ exact le_be 9 x 1
  simp only [XX, T_cost, sq_abs, slack, rest, T_P, T_ka, ↓reduceIte, Nat.reduceEqDiff] at w ⊢; have := (min x 1).exp_pos; generalize (min x 1).exp = Y at *
  --> Y : ℝ;  p : 0 < T_pi i n Y;  v : Y ≤ T5 x + x ^ 6 / 500;  u : Y ≤ 1 + 1.725 * |x|
  --> k : 2 * ((a - b * Y * Real.exp (f - f ^ 2 / 6)) * 0) ≤ 2 * (b * Y * Real.exp (f - f ^ 2 / 6) - a + …) + (2 * (b * Y * Real.exp (f - f ^ 2 / 6)) + a) / 3 * 0 ^ 2
  --> w : Y * T_pa n 2 + (Y - T2 x - Y * T_pa n 1) ^ 2 / T_pi i n Y + (Y * T_pa n 1 / x) ^ 2 / 16 ≤ …
  --> this : 0 < Y
  --> ⊢ 2 * (a * (f + Real.log b + x) - b * (T2 x * f + (Y - T2 x) * l)) ≤ … + b * (2 / 3 * f ^ 2 + (T_h i (4 + 0) * l ^ 2 + T_K 0 i * (x * l) ^ 2 + (T_h i 7 + T_h i 6) * (f - l) ^ 2) + (2 * T5 x + ((T_h i 11 + 4e-3) * x ^ 6 + T_h i 12 * (x ^ 5) ^ 2))) + 2 * T_be 9 1 * x ^ 10
  have s := @le_slack (max (Y * (2 / 3 - T_pa n 0) - 2 / 3) 0) x 0 i l f (max_le (by simp [T_G]; lin u / 1.5) (by cont)) (by cont)
  --> s : max (Y * (2 / 3 - T_pa n 0) - 2 / 3) 0 * f ^ 2 + 16 * (x * l) ^ 2 ≤ T_h i (4 + 0) * l ^ 2 + T_K 0 i * (x * l) ^ 2 + (max (Y * (2 / 3 - T_pa n 0) - 2 / 3) 0 + T_h i 6) * (f - l) ^ 2
  linear_combination k + 2 * t + b * (Y * parabola P.h hn f + s + 2 * v + w + amgm (T_pi i n Y) (Y - T2 x - Y * T_pa n 1) (f - l) + (f - l) ^ 2 * T_pi.eq_1 i n Y +
    amgm 16 (Y * T_pa n 1 / x) (-x * l) + 2 * Y * l * e + f ^ 2 * le_max_left (Y * (2 / 3 - T_pa n 0) - 2 / 3) 0)

theorem Par.up (P : Par i) (a0 : 0 < a) (a1 : a ≤ 1) (b0 : 0 < b) (η0 : 0 < η) (x l f z) (n := 5) (hn : 4 ≤ n := by simp) : 2 * (a * (f + z) - b * (T2 x * (f + z - a.log + b.log + x))) ≤
    2 * a + (1 + η) * (2 / 3 * (a * f ^ 2) + b * (1 / 3 * f ^ 2 + slack 1 i x l f)) + b * (rest 1 i n x - 2 * T5 x) + 5 * (1 + 1 / η) * z ^ 2 + 200 * (b / 2) ^ 200 := by
  have h6 := ((facts_T_Par P.h).2.2.1 i P.i).1; obtain ⟨n, rfl⟩ := Nat.exists_eq_add_of_le' hn
  --> h6 : T_h i 6 ≤ 0.5;  hn : 4 ≤ n + 4
  --> ⊢ … ≤ … + b * (rest 1 i (n + 4) x - 2 * T5 x) + 5 * (1 + 1 / η) * z ^ 2 + 200 * (b / 2) ^ 200
  obtain ⟨w, e⟩ : ∃ w, w = ((|x| / 2) ^ 2) ^ (n + 4) := ⟨_, rfl⟩
  have w0 : 0 ≤ w := e ▸ by cont
  have big (c : 2 ≤ |x|) (m) (_ : m ≤ n + 4 := by omega) : T2 x ^ m ≤ 5 ^ m * w := by
    grw [show T2 x ≤ 5 * (|x| / 2) ^ 2 by rw [T2]; nlinarith only [c, le_abs_self x, sq_abs x], mul_pow, e]; gcongr; grw [← c]; /-> ⊢ 1 ≤ (2 / 2) ^ 2 -/ simp
  have k (f) : 2 * ((a - b * T2 x) * f) ≤ 2 * (a + (b.log + (T2 x).log - a.log - 1) * b * T2 x) + (2 * a + b * (1 + 2 * min |x| 2)) / 3 * f ^ 2 + 30 * b * w := by
    obtain ⟨e, c⟩ | ⟨e, c⟩ := min_cases |x| 2 <;> rw [e]
    --> e : min |x| 2 = |x|;  c : |x| ≤ 2
    --> ⊢ 2 * ((a - b * T2 x) * f) ≤ … + (2 * a + b * (1 + 2 * |x|)) / 3 * f ^ 2 + 30 * b * w
    · have : T2 x ≤ 1 + 2 * |x| := by rw [T2]; /-> ⊢ 1 + x + x ^ 2 / 2 ≤ 1 + 2 * |x| -/ linear_combination (|x| * c - sq_abs x) / 2 + le_abs_self x
      linear_combination kl_test (b * T2 x) a (-f) + b * (f ^ 2 / 3 * this + 30 * w0 + 2 * T2 x * Real.log_mul b0.ne' (T2_pos x).ne')
    --> e : min |x| 2 = 2;  c : 2 < |x|
    --> ⊢ 2 * ((a - b * T2 x) * f) ≤ … + (2 * a + b * (1 + 2 * 2)) / 3 * f ^ 2 + 30 * b * w
    have k := kl_test (2 * 2 * b * T2 x) a 0; isimp [Real.log_mul] at k
    --> k : 2 * ((2 * 2 * b * T2 x - a) * 0) ≤ 2 * (a - 2 * 2 * b * T2 x + (Real.log 2 + Real.log 2 + Real.log b + Real.log (T2 x) - Real.log a) * (2 * 2 * b * T2 x)) + (2 * a + 2 * 2 * b * T2 x) / 3 * 0 ^ 2
    lin k / 4 + 2 / 3 * a * sq_nonneg (f - 1.5) + b * (5 / 3 * sq_nonneg (f + 0.6 * T2 x) + 4 * T2 x * Real.log_two_lt_d9.le + 2.8 * big c.le 1 + 0.6 * big c.le 2)
  have s (f) := @le_slack (min |x| 2 / 1.5) x 1 i l f (by grw [min_le_left]; simp [T_G]; linear_combination) (by cont); nth_grw 2 [min_le_right] at s; replace s (f) := le_of_add_le_of_nonneg_left (s f) (by cont)
  --> s : ∀ (f : ℝ), min |x| 2 / 1.5 * f ^ 2 ≤ T_h i (4 + 1) * l ^ 2 + T_K 1 i * (x * l) ^ 2 + (2 / 1.5 + T_h i 6) * (f - l) ^ 2
  have r : 2 * T5 x - 2 * T2 x * (1 + x - (T2 x).log) + 37 * w ≤ rest 1 i (n + 4) x := by
    simp [rest, T_ka, e, div_pow, pow_right_comm _ 2]; /-> ⊢ … + 37 * ((x ^ (n + 4)) ^ 2 / (2 ^ (n + 4)) ^ 2) ≤ (36⁻¹ + T_h i 13 / 40) * x ^ 6 + (T_be n (T_h i 13) / 40 + 37 / (2 ^ (n + 4)) ^ 2) * (x ^ (n + 4)) ^ 2 -/ linear_combination 2 * T5_le x + x ^ 6 / 40 * le_be n (x ^ 2) (T_h i 13)
  simp only [slack, T_P, one_ne_zero, if_false]; obtain c | c := le_total (b / 2) 1
  --> c : b / 2 ≤ 1
  --> ⊢ … ≤ 2 * a + (1 + η) * (2 / 3 * (a * f ^ 2) + b * (1 / 3 * f ^ 2 + (T_h i (4 + 1) * l ^ 2 + T_K 1 i * (x * l) ^ 2 + (4 / 3 + T_h i 6) * (f - l) ^ 2))) + b * (rest 1 i (n + 4) x - 2 * T5 x) + 5 * (1 + 1 / η) * z ^ 2 + 200 * (b / 2) ^ 200
  · linear_combination k (f + z) + b * (s (f + z) + r + 7 * w0 + (4 / 3 + T_h i 6) * amgm η z (f - l)) + (2 * a + b) / 3 * amgm η z f +
      (1 + 1 / η) * z ^ 2 * (2 / 3 * a1 + b * h6 + 13 / 3 * c) + (by cont : 0 ≤ 200 * (b / 2) ^ 200 + b * η * (T_K 1 i * x ^ 2 + T_h i (4 + 1)) * l ^ 2)
  --> c : 1 ≤ b / 2
  --> ⊢ … ≤ 2 * a + (1 + η) * (2 / 3 * (a * f ^ 2) + b * (1 / 3 * f ^ 2 + (T_h i (4 + 1) * l ^ 2 + T_K 1 i * (x * l) ^ 2 + (4 / 3 + T_h i 6) * (f - l) ^ 2))) + b * (rest 1 i (n + 4) x - 2 * T5 x) + 5 * (1 + 1 / η) * z ^ 2 + 200 * (b / 2) ^ 200
  have t : (a - b * T2 x) ^ 2 ≤ 200 * (b / 2) ^ 3 + 7 * b * w := by
    trans (b * T2 x) ^ 2; /-> ⊢ (a - b * T2 x) ^ 2 ≤ (b * T2 x) ^ 2 -/ lin a * (a1 + 2 * b * le_T2 x + 2 * c)
    --> ⊢ (b * T2 x) ^ 2 ≤ 200 * (b / 2) ^ 3 + 7 * b * w
    obtain d | d := le_total 2 |x|
    --> d : 2 ≤ |x|
    · lin b * (big d 4 / 100 + sq_nonneg (5 * b - T2 x ^ 2 / 10))
    --> d : |x| ≤ 2
    grw [show T2 x ≤ 5 by rw [T2]; nlinarith only [abs_le.1 d]]; /-> ⊢ (b * 5) ^ 2 ≤ 200 * (b / 2) ^ 3 + 7 * b * w -/ lin 50 * b ^ 2 * c
  grw [← pow_le_pow_right₀ c (by omega : 3 ≤ 200)]; /-> ⊢ … ≤ … + 200 * (b / 2) ^ 3 -/ lin k f + b * (s f + r + η * (4 / 3 + T_h i 6) * sq_nonneg (f - l)) + t + amgm 1 (a - b * T2 x) z

end AP.Tx
end
end

section -- T.Ip
/-! Inequalities between inner products, proved pointwise. -/

open MeasureTheory Finset Numerics

noncomputable section

namespace AP.Tx
open Nx

variable {n k i : ℕ} {c f g w : ℕ → ℝ} {a t x m l R r : ℝ} {W b : ℕ → ℕ → ℝ} {F F' F'' : Fock} {A B : Vec}

theorem _root_.Numerics.T_W_nonneg (k i j) : 0 ≤ T_W k i j := by cont
theorem _root_.Numerics.T_A_pos (g i j) : 0 < T_A g i j := by cont
theorem _root_.Numerics.T_m_pos (k i j) : 0 < T_m k i j := Real.exp_pos _
theorem _root_.Numerics.T_p_pos (s k i j) : 0 < T_p s k i j := Real.exp_pos _

theorem harm (x y : ℝ) (p : 0 < 1 + a * m) (h : 0 < m := by cont) : T_hm a m * (x + y) ^ 2 ≤ a * x ^ 2 + y ^ 2 / m := by
  rw [T_hm, div_mul_eq_mul_div, div_le_iff₀ p]; field_simp; /-> ⊢ a * (x + y) ^ 2 * m ≤ (a * x ^ 2 * m + y ^ 2) * (1 + a * m) -/ linear_combination sq_nonneg (a * m * x - y)

theorem parab (x) (h : 0 < m := by cont) : a * x - m * x ^ 2 ≤ a ^ 2 / (4 * m) := by linear_combination amgm m (a / 2) x

theorem weights {V : ℕ → ℕ → ℕ → ℝ} (h : ∀ i < 110, ∀ j < 61, ∑ k ∈ range 60, c k * V k i j ≤ W i j) : ∑ k ∈ range 60, c k * ip (V k) F F ≤ ip W F F := by
  simp only [← ipW_smul, ← ipW_sum]; /-> ⊢ ip (∑ k ∈ range 60, c k • V k) F F ≤ ip W F F -/ exact ipW_mono (by simpa using h)

theorem quad (F m l R) (h : nrm W (F' - F'') ≤ r) (p : 0 < m ∧ 0 ≤ l ∧ 0 ≤ R ∧ BF F ∧ BF F' ∧ BF F'' ∧ ∀ i j, 0 ≤ W i j := by cont) :
    2 * R * nrm W (F - F') + l * nrm W (F - F') ^ 2 ≤ (l + m) * ip W (F - F'') (F - F'') + T_q m l R r R r := by
  obtain ⟨_, _, _, _, _, _⟩ := p
  --> left✝⁴ : 0 < m;  left✝³ : 0 ≤ l;  left✝² : 0 ≤ R;  left✝¹ : ∀ (i j : ℕ), BM (F i j)
  --> left✝ : ∀ (i j : ℕ), BM (F' i j);  right✝ : (∀ (i j : ℕ), BM (F'' i j)) ∧ ∀ (i j : ℕ), 0 ≤ W i j
  grw [nrm_tri F'', @nrm_comm W F'', h, ← nrm_sq, T_q]; /-> ⊢ 2 * R * (nrm W (F - F'') + r) + l * (nrm W (F - F'') + r) ^ 2 ≤ (l + m) * nrm W (F - F'') ^ 2 + ((l * r + R) * (l * r + R) / m + l * r * r + R * r + R * r) -/ linear_combination amgm m (l * r + R) (nrm W (F - F''))

theorem lev_le (W) (h : Lev F b) (p : ∀ i j, 0 ≤ W i j := by cont) : nrm W F ≤ √(∑ i ∈ range 110, ∑ j ∈ range 61, N_c i * W i j * b i j) := by
  refine Real.sqrt_le_sqrt (sum_le_sum fun i a ↦ sum_le_sum fun j b ↦ ?_)
  --> h : Lev F b✝;  i : ℕ;  a : i ∈ range 110;  j : ℕ;  b : j ∈ range 61
  --> ⊢ N_c i * N_t i ^ j * W i j * ∫ x ~ Γ j, F i j x * F i j x ≤ N_c i * W i j * b✝ i j
  linear_combination N_c i * W i j * h i (mem_range.1 a) j (mem_range.1 b)

theorem int_Γ1 {f : Pt → ℝ} (h : BM f := by cont) : ∫ x ~ Γ 1, f x = ∫ s ~ leb, f (Nx.cons s 1) := by ipush [Γ, cube, Nat.sub_self, prod_range_zero, one_mul]

theorem ipv_lev1 {d : ℕ → Act → ℝ} (h : ∀ i, BM (d i) := by cont) : ipv t w (lev1 d i) (lev1 d i) = w 1 * (t * ∫ s ~ leb, d i s * d i s) := by
  rw [ipv, sum_eq_single_of_mem 1 (by simp) fun j _ h ↦ by simp [lev1, h]]
  --> ⊢ t ^ 1 * w 1 * ∫ x ~ Γ 1, lev1 d i 1 x * lev1 d i 1 x = w 1 * (t * ∫ s ~ leb, d i s * d i s)
  isimp [int_Γ1, lev1, if_true, cons_zero]; /-> ⊢ t ^ 1 * w 1 * ∫ s ~ leb, d i s * d i s = w 1 * (t * ∫ s ~ leb, d i s * d i s) -/ ring

theorem int_Γ0 {f : Pt → ℝ} (h : BM f := by cont) : ∫ x ~ Γ 0, f x = f 1 := by ipush [Γ, cube, Nat.zero_sub, prod_range_zero, one_mul]

theorem entry_le (hi : i < 110) (p : ∀ i < 110, ∀ j < 61, 0 < W i j) (h : ip W F F ≤ a) (k : BF F := by cont) : F i 0 1 ≤ √(a / (N_c i * W i 0)) := by
  have := p i hi 0 (by simp)
  --> this : 0 < W i 0
  refine Real.le_sqrt_of_sq_le ((le_div_iff₀ (by cont)).2 (h.trans' ?_))
  --> ⊢ F i 0 1 ^ 2 * (N_c i * W i 0) ≤ ip W F F
  rw [ip, ← sum_product']
  --> ⊢ F i 0 1 ^ 2 * (N_c i * W i 0) ≤ ∑ x ∈ range 110 ×ˢ range 61, N_c x.1 * N_t x.1 ^ x.2 * W x.1 x.2 * ∫ x_1 ~ Γ x.2, F x.1 x.2 x_1 * F x.1 x.2 x_1
  refine (single_le_sum (a := (i, 0)) (fun q a ↦ ?_) (by simpa)).trans' (by rw [int_Γ0]; /-> ⊢ F i 0 1 ^ 2 * (N_c i * W i 0) ≤ N_c (i, 0).1 * N_t (i, 0).1 ^ (i, 0).2 * W (i, 0).1 (i, 0).2 * (F (i, 0).1 (i, 0).2 1 * F (i, 0).1 (i, 0).2 1) -/ linear_combination)
  --> h : ip W F F ≤ a✝;  q : ℕ × ℕ;  a : q ∈ range 110 ×ˢ range 61
  --> ⊢ 0 ≤ N_c q.1 * N_t q.1 ^ q.2 * W q.1 q.2 * ∫ x ~ Γ q.2, F q.1 q.2 x * F q.1 q.2 x
  simp at a; have := p _ a.1 _ a.2; /-> a : q.1 < 110 ∧ q.2 < 61;  this : 0 < W q.1 q.2 -/ cont

theorem exp_near {θ φ : ℝ} (a : |θ| ≤ 1e-5) (b : |φ| ≤ 50) (F : ℝ) : |θ * φ| ≤ 5e-4 ∧ (θ * φ).exp ≤ 1.001 ∧ ((θ * φ).exp - 1) ^ 2 ≤ 1.003 * (θ * φ) ^ 2 ∧
    θ * (2 * φ * F) + θ ^ 2 * (φ ^ 2 * (F - 1e-5 * |φ| * |F|)) ≤ 2 * ((θ * φ).exp - 1) * F := by
  have c : |θ * φ| ≤ 5e-4 := by grw [abs_mul, a, b]; /-> ⊢ 1e-5 * 50 ≤ 5e-4 -/ norm_num
  have d := Real.exp_bound (n := 3) (c.trans (by norm_num)) (by simp)
  --> d : |Real.exp (θ * φ) - ∑ m ∈ range 3, (θ * φ) ^ m / ↑m.factorial| ≤ |θ * φ| ^ 3 * (↑(Nat.succ 3) / (↑(Nat.factorial 3) * ↑3))
  have e := Real.abs_exp_sub_one_sub_id_le (c.trans (by norm_num))
  --> e : |Real.exp (θ * φ) - 1 - θ * φ| ≤ (θ * φ) ^ 2
  replace e : |(θ * φ).exp - 1| ≤ 1.001 * |θ * φ| := by
    linear_combination e + abs_sub_abs_le_abs_sub ((θ * φ).exp - 1) (θ * φ) + |θ * φ| * c - sq_abs (θ * φ) + 5e-4 * abs_nonneg (θ * φ)
  refine ⟨c, by linarith [le_of_abs_le e], by grw [← sq_abs, e, mul_pow, sq_abs]; gcongr; norm_num, ?_⟩
  --> ⊢ θ * (2 * φ * F) + θ ^ 2 * (φ ^ 2 * (F - 1e-5 * |φ| * |F|)) ≤ 2 * (Real.exp (θ * φ) - 1) * F
  grw [pow_succ, sq_abs, abs_mul, a] at d
  --> d : … ≤ (θ * φ) ^ 2 * (1e-5 * |φ|) * …
  replace d := (abs_le.1 ((abs_mul _ F).trans_le (mul_le_mul_of_nonneg_right d (by cont)))).1
  --> d : -(… * |F|) ≤ (Real.exp (θ * φ) - ∑ m ∈ range 3, (θ * φ) ^ m / ↑m.factorial) * F
  norm_num [sum_range_succ, Nat.factorial] at d
  --> d : -((θ * φ) ^ 2 * (1 / 100000 * |φ|) * (2 / 9) * |F|) ≤ (Real.exp (θ * φ) - (1 + θ * φ + (θ * φ) ^ 2 / 2)) * F
  linear_combination 2 * d + 5e-5 / 9 * (by cont : 0 ≤ (θ * φ) ^ 2 * |φ| * |F|)

end AP.Tx
end
end

section -- T.Bud
/-! Budgets: bounds on `E a (𝕀F)²`. -/

open MeasureTheory Finset Numerics

noncomputable section
set_option maxHeartbeats 400000

namespace AP.Tx
open Nx

variable {s i : ℕ} {t c α : ℝ} {F : Vec} {f g : Conf → ℝ} {ν : Law Survey}

def av (i : ℕ) (f : Conf → ℝ) : ℝ := (-N_t i).exp * ∫ τ ~ poi (N_t i), f τ
theorem av_add (h : Tame f ∧ Tame g) : (av i fun τ ↦ f τ + g τ) = av i f + av i g := by have ⟨_, _⟩ := h; /-> left✝ : Tame f;  right✝ : Tame g -/ isplit [av, mul_add]
theorem av_sub (h : Tame f ∧ Tame g) : (av i fun τ ↦ f τ - g τ) = av i f - av i g := by have ⟨_, _⟩ := h; isplit [av, mul_sub]
theorem av_mul : (av i fun τ ↦ c * f τ) = c * av i f := by isplit [av, mul_left_comm]
theorem av_const : (av i fun _ ↦ c) = (-N_t i).exp * c := by have := isProb_poi (N_t_pos i).le; /-> this : IsProb (poi (N_t i)) -/ isplit [av]
theorem av_mono (h : ∀ τ, f τ ≤ g τ) (k : Tame f ∧ Tame g := by cont) : av i f ≤ av i g := by have ⟨_, _⟩ := k; unfold av; gcongr; /-> left✝ : Tame f;  right✝ : Tame g;  τ : Conf  ⊢ f τ ≤ g τ -/ apply h

theorem av_ch (h : Tame f := by cont) : (av i fun τ ↦ ch ν τ * f τ) = ∫ Φ ~ ν, (-(N_t i * S Φ)).exp * Ev (N_t i) (tail Φ ·.val) f := by
  rw [av, int_ch_mul]; ipull [Ev.eq_1]; icongr Φ τ; rw [int_const_mul, int_tail]; simp only [← mul_assoc, ← Real.exp_add]; congr 3; /-> Φ : Survey;  τ : Conf  ⊢ -N_t i = -(N_t i * S Φ) + N_t i * (S Φ - 1) -/ ring

theorem av_II (h : BV F) : (av i fun τ ↦ ch ν τ * II (N_t i) F τ) = ipv (N_t i) 1 (NN ν i) F := by
  rw [av_ch]; isimp [Ev_II, ipv, mul_sum, int_sum, NN]; congr! 1 with j; ipull; rw [int_swap]; icongr x Φ; /-> j : ℕ;  a✝ : j ∈ range 61;  x : Pt;  Φ : Survey  ⊢ Real.exp (-(N_t i * S Φ)) * (N_t i ^ j * 1 j * (tens (fun x => tail Φ x.val) j x * F j x)) = N_t i ^ j * 1 j * (Real.exp (-(N_t i * S Φ)) * tens (fun x => tail Φ x.val) j x * F j x) -/ ring

def ent (ν : Law Survey) (τ : Conf) : ℝ := 1 - ch ν τ + ch ν τ * Real.log (ch ν τ)

def Bud (i : ℕ) (ν : Law Survey) (B : ℕ → ℝ) : Prop := ∀ F : Vec, BV F → (av i fun τ ↦ ch ν τ * II (N_t i) F τ ^ 2) ≤ (-N_t i).exp * ipv (N_t i) B F F

theorem bud_sig (a0 : 0 < α) (a1 : α < 1) (h : ∫ Φ ~ ν, (-(N_t i * Ex.sig α Φ)).exp ≤ c) : Bud i ν (c / α ^ ·) := fun F _ ↦ by
  --> ⊢ (av i fun τ => ch ν τ * II (N_t i) F τ ^ 2) ≤ Real.exp (-N_t i) * ipv (N_t i) (fun x => c / α ^ x) F F
  have e : ipv (N_t i) (c / α ^ ·) F F = c * ipv (N_t i) (α⁻¹ ^ ·) F F := by levels; /-> j : ℕ;  hj : j < 61;  x : Pt  ⊢ c / α ^ j * (F j x * F j x) = c * (α⁻¹ ^ j * (F j x * F j x)) -/ ring
  have : BM fun Φ ↦ Ev (N_t i) (tail Φ ·.val) (II (N_t i) F · ^ 2) := Tm.bm_poi (by cont) (by cont)
  grw [e, ← h, av_ch]; ipull; imono Φ
  --> Φ : Survey
  --> ⊢ (Real.exp (-(N_t i * S Φ)) * Ev (N_t i) (fun x => tail Φ x.val) fun τ => II (N_t i) F τ ^ 2) ≤ Real.exp (-N_t i) * (Real.exp (-(N_t i * Ex.sig α Φ)) * ipv (N_t i) (fun x => α⁻¹ ^ x) F F)
  grw [Ev_sq_le a0 (by cont) (by cont)]; simp only [← mul_assoc, ← Real.exp_add]; gcongr Real.exp ?_ * _
  --> ⊢ -(N_t i * S Φ) + N_t i * ∫ s ~ leb, α * tail Φ s.val ^ 2 / (1 - α + α * tail Φ s.val) ≤ -N_t i + -(N_t i * Ex.sig α Φ)
  have : (∫ s ~ leb, α * tail Φ s.val ^ 2 / (1 - α + α * tail Φ s.val)) + Ex.sig α Φ = S Φ - 1 := by
    ipull [Ex.sig, ← int_tail]; icongr s; have := sub_pos.2 a1; field_simp; /-> s : Act;  this : 0 < 1 - α  ⊢ tail Φ s.val * (α * tail Φ s.val + (1 - α)) = tail Φ s.val * (1 - α + α * tail Φ s.val) -/ ring
  linear_combination N_t i * this

theorem ch_le [IsProb ν] (τ) : ch ν τ ≤ 1 := int_le_const fun _ ↦ χ_le_one

theorem bud_one [IsProb ν] : Bud i ν 1 := fun F _ ↦ by rw [← int_II_mul]; /-> ⊢ (av i fun τ => ch ν τ * II (N_t i) F τ ^ 2) ≤ Real.exp (-N_t i) * ∫ τ ~ poi (N_t i), II (N_t i) F τ * II (N_t i) F τ -/ exact av_mono fun τ ↦ by grw [ch_le]; /-> τ : Conf  ⊢ 1 * II (N_t i) F τ ^ 2 ≤ II (N_t i) F τ * II (N_t i) F τ -/ linear_combination

def low (n : ℕ) (F : Vec) : Vec := fun j x ↦ if j < n then F j x else 0

def Buds (s : ℕ) (ν : Law Survey) : Prop := s < 6 ∧ ∀ i < 110, Bud i ν (T_Ba s i)

theorem buds_triv [IsProb ν] : Buds 3 ν := ⟨by simp, fun _ _ ↦ bud_one⟩

theorem buds_good (h : Facts) (hs : s < 6 ∧ s % 5 < 3) (g : Good ν) : Buds s ν := ⟨by omega, fun i hi ↦ by
  --> ⊢ Bud i ν (T_Ba s i)
  have ⟨a, b, _⟩ := ((facts_T_Chk h).1 i hi).2.2.2; have ⟨_, _, a0, a1⟩ := (facts_E_BudgetNum h).1 _ b
  --> a : E_t (T_n i) ≤ N_t i;  b : E_cl (T_n i) < 8
  --> right✝ : 0 < E_Ab (T_n i) ∧ 0 < E_al (E_cl (T_n i)) ∧ T_ib i < 110 ∧ (T_ib i = 0 ∨ N_t (T_ib i) ≤ 0.37 * N_t i)
  --> left✝¹ : ∀ n < 4250, ∀ a < 10, E_sl ((1 - E_v (E_cl (T_n i)) (10 * a)) * E_zz (n + 1)) * E_v (E_cl (T_n i)) (10 * a + 10) ≤ E_phiz (E_cl (T_n i)) n ∨ ∀ m < 100, m / 10 ≠ a ∨ E_sl ((1 - E_v (E_cl (T_n i)) m) * E_zz (n + 1)) * E_v (E_cl (T_n i)) (m + 1) ≤ E_phiz (E_cl (T_n i)) n
  --> left✝ : ∀ p < 4, 0 ≤ E_th (E_cl (T_n i)) p ∧ E_th (E_cl (T_n i)) p ≤ 1;  a0 : 0 < E_al (E_cl (T_n i))
  --> a1 : E_al (E_cl (T_n i)) < 1
  have := g.prob; unfold T_Ba; by_cases l : 43 < i <;> simp only [hs.2, l, show s ≠ 4 by omega, ne_eq, not_false_eq_true, true_and, true_or, ↓reduceIte]; /-> this : IsProb ν;  l : 43 < i  ⊢ Bud i ν fun j => E_Ab (T_n i) / E_al (E_cl (T_n i)) ^ j -/ exacts [bud_sig a0 a1 (Ex.le_Ab h g a b rfl), bud_one]⟩

theorem buds_boot [IsProb ν] (h : Facts) (g : ∀ i < 110, (N_t i).exp * NN ν i 0 1 ≤ T_h i 3) : Buds 4 ν := ⟨by simp, fun i hi ↦ by
  --> ⊢ Bud i ν (T_Ba 4 i)
  unfold T_Ba; by_cases o : T_ib i = 0 <;> simp only [o, Nat.reduceMod, Nat.reduceLT, ne_self_iff_false, false_and, false_or, ↓reduceIte]; /-> o : T_ib i = 0  ⊢ Bud i ν fun j => 1 -/ exact bud_one
  --> o : ¬T_ib i = 0  ⊢ Bud i ν fun j => if j < 9 then 1.1 * (T_h (T_ib i) 3 / 0.63 ^ j) else 11 * 1
  have ⟨_, e⟩ := ((facts_T_Chk h).1 i hi).2.2.2.2.2.2.2; replace e := e.resolve_left o
  --> left✝ : T_ib i < 110;  e : N_t (T_ib i) ≤ 0.37 * N_t i
  have b : Bud i ν (T_h (T_ib i) 3 / 0.63 ^ ·) := bud_sig (by cont) (by cont) <| by
    --> ⊢ ∫ Φ ~ ν, Real.exp (-(N_t i * Ex.sig 0.63 Φ)) ≤ T_h (T_ib i) 3
    grw [← g _ (by omega)]; ipull [NN, tens, prod_range_zero, mul_one, ← Real.exp_add]; gcongr with Φ; have : 0 ≤ S Φ - 1 := by cont
    --> Φ : Survey  ⊢ -(N_t i * Ex.sig 0.63 Φ) ≤ N_t (T_ib i) + -(N_t (T_ib i) * S Φ)
    linear_combination (S Φ - 1) * e + N_t i * Ex.le_sig (by cont : (0 : ℝ) < 0.63) (by cont) Φ
  intro F _
  --> F : Vec;  a✝ : ∀ (j : ℕ), BM (F j)
  --> ⊢ (av i fun τ => ch ν τ * II (N_t i) F τ ^ 2) ≤ Real.exp (-N_t i) * ipv (N_t i) (fun j => …) F F
  refine (av_mono (g := fun τ ↦ 1.1 * (ch ν τ * II (N_t i) (low 9 F) τ ^ 2) + 11 * (ch ν τ * II (N_t i) (F - low 9 F) τ ^ 2)) fun τ ↦ ?_).trans ?_
  --> τ : Conf
  --> ⊢ ch ν τ * II (N_t i) F τ ^ 2 ≤ 1.1 * (ch ν τ * II (N_t i) (low 9 F) τ ^ 2) + 11 * (ch ν τ * II (N_t i) (F - low 9 F) τ ^ 2)
  · rw [II_sub]; /-> ⊢ ch ν τ * II (N_t i) F τ ^ 2 ≤ … + 11 * (ch ν τ * (fun τ => II (N_t i) F τ - II (N_t i) (low 9 F) τ) τ ^ 2) -/ linear_combination 10 * ch ν τ * sq_nonneg (II (N_t i) F τ - 1.1 * II (N_t i) (low 9 F) τ)
  --> ⊢ (av i fun τ => 1.1 * (ch ν τ * II (N_t i) (low 9 F) τ ^ 2) + 11 * (ch ν τ * II (N_t i) (F - low 9 F) τ ^ 2)) ≤ …
  isimp [av_add, av_mul]; grw [b _ (by cont), bud_one _ (by cont)]; levels; unfold low; /-> j : ℕ;  hj : j < 61;  x : Pt  ⊢ 1.1 * (Real.exp (-N_t i) * (T_h (T_ib i) 3 / 0.63 ^ j * ((if j < 9 then F j x else 0) * if j < 9 then F j x else 0))) + 11 * (Real.exp (-N_t i) * ((F j x - if j < 9 then F j x else 0) * (F j x - if j < 9 then F j x else 0))) ≤ Real.exp (-N_t i) * ((if j < 9 then 1.1 * (T_h (T_ib i) 3 / 0.63 ^ j) else 11) * (F j x * F j x)) -/ split_ifs <;> linear_combination⟩

theorem abs_ev {v} (g) (h : ∀ τ, |f τ| ≤ g τ) (k : ∀ s, v s ≤ 1) (p : BM v ∧ Tame f ∧ Tame g := by cont) : |Ev (N_t i) v f| ≤ Ev (N_t i) v g := by
  have ⟨_, _, _⟩ := p; refine abs_le.2 ⟨?_, Ev_mono fun τ ↦ le_of_abs_le (h τ)⟩
  --> left✝¹ : BM v;  left✝ : Tame f;  right✝ : Tame g  ⊢ -Ev (N_t i) v g ≤ Ev (N_t i) v f
  rw [← neg_one_mul, ← Ev_mul]; /-> ⊢ (Ev (N_t i) v fun τ => -1 * g τ) ≤ Ev (N_t i) v f -/ exact Ev_mono fun τ ↦ by linear_combination neg_le_of_abs_le (h τ)

theorem ev_cs {v} (k : ∀ s, v s ≤ 1) (p : BM v ∧ Tame f ∧ Tame g := by cont) : (Ev (N_t i) v fun τ ↦ |f τ * g τ|) ≤ √(Ev (N_t i) v (f · ^ 2) * Ev (N_t i) v (g · ^ 2)) := by
  have ⟨_, _, _⟩ := p; refine Real.le_sqrt_of_sq_le (cs fun y ↦ ?_); isimp [← Ev_mul, ← Ev_add]
  --> left✝¹ : BM v;  left✝ : Tame f;  right✝ : Tame g;  y : ℝ
  --> ⊢ (Ev (N_t i) v fun τ => 2 * y * |f τ * g τ|) ≤ Ev (N_t i) v fun τ => f τ ^ 2 + y ^ 2 * g τ ^ 2
  exact Ev_mono fun τ ↦ by grw [abs_mul, ← sq_abs (f τ), ← sq_abs (g τ), ← mul_pow, ← two_mul_le_add_sq]; /-> τ : Conf  ⊢ 2 * y * (|f τ| * |g τ|) ≤ 2 * |f τ| * (y * |g τ|) -/ linear_combination

theorem par (h : Facts) (hi : i < 110) : (∀ g < 3, T_h i g ≤ 0.998) ∧ Par i := ⟨(facts_T_Chk h).2.2.2.2.2.2.2.2.2.2.1 i hi, h, hi⟩

theorem tilt_pow {v : Act → ℝ} (h : ∀ s, -0.001 ≤ v s ∧ v s < 1) (b : BM v) (hs : (s : ℝ) ≤ 1000) :
    ∫ τ ~ poi (N_t i), ((N_t i * ∫ s ~ leb, v s).exp * cprod (1 - v ·) τ) ^ s ≤ (s ^ 2 * (N_t i * ∫ s ~ leb, v s ^ 2)).exp := by
  have e (τ) : cprod (1 - v ·) τ ^ s = cprod (fun x ↦ (1 - v x) ^ s) τ := (prod_pow ..).symm
  isplit [mul_pow, e]; rw [int_poi, ← Real.exp_nat_mul, ← Real.exp_add, Real.exp_le_exp]; ipull; imono x
  --> x : Act  ⊢ ↑s * (N_t i * v x) + N_t i * ((1 - v x) ^ s - 1) ≤ ↑s ^ 2 * (N_t i * v x ^ 2)
  have ⟨a, b⟩ := h x
  --> a : -1e-3 ≤ v x;  b : v x < 1
  have : (s * -v x).exp ≤ 1 + s * -v x + (s * -v x) ^ 2 := by
    have u : s * -v x ≤ 1 := by linear_combination (s : ℝ) * a + hs / 1000
    generalize s * -v x = y at u
    --> y : ℝ;  u : y ≤ 1  ⊢ Real.exp y ≤ 1 + y + y ^ 2
    obtain c | c := le_total (-1) y
    --> c : -1 ≤ y
    · linear_combination le_of_abs_le (Real.abs_exp_sub_one_sub_id_le (abs_le.2 ⟨c, u⟩))
    --> c : y ≤ -1
    nlinarith only [c, Real.exp_le_one_iff.2 (c.trans (by simp))]
  grw [pow_le_pow_left₀ (by cont) (Real.one_sub_le_exp_neg _), ← Real.exp_nat_mul, this]; /-> ⊢ ↑s * (N_t i * v x) + N_t i * (1 + ↑s * -v x + (↑s * -v x) ^ 2 - 1) ≤ ↑s ^ 2 * (N_t i * v x ^ 2) -/ linear_combination

theorem II_const {τ} (h : ∀ j, j ≠ 0 → F j = 0) (k : BV F := by cont) : II t F τ = F 0 1 := by rw [II_low fun j _ ↦ h j (by omega)]; /-> ⊢ (F 0 1 + t * ∫ s ~ leb, F 1 (Nx.cons s 1)) - ∫ s ~ cnt τ, F 1 (Nx.cons s 1) = F 0 1 -/ simp [h]

end AP.Tx
end
end

section -- T.Rate
/-! The vertex step against `â`. -/

open MeasureTheory Finset Numerics

noncomputable section
set_option maxHeartbeats 400000

namespace AP.Tx
open Nx

def hat (i : ℕ) (v : Act → ℝ) (k : ℝ) (τ : Conf) : ℝ :=
  k * (N_t i).exp * T_Z i * ((N_t i * ∫ s ~ leb, v s).exp * cprod (1 - v ·) τ)
def Qr (o i : ℕ) (v : Act → ℝ) (Δ γ : Conf → ℝ) (F : Vec) : ℝ :=
  0 ^ o * (Ev (N_t i) v fun τ ↦ XX (Δ τ) * II (N_t i) (low 2 F) τ) - Ev (N_t i) v fun τ ↦ (γ τ - Δ τ ^ 2 / 2) * II (N_t i) F τ

variable {s i o g : ℕ} {k θ : ℝ} {μ : Law Survey}

section
variable {v : Act → ℝ} {Δ γ f : Conf → ℝ} {N M M' r R F : Vec}

theorem av_hat : (av i fun τ ↦ hat i v k τ * f τ) = k * (T_Z i * Ev (N_t i) v f) := by
  ipull [av, Ev, hat, Real.exp_neg]; icongr τ; /-> τ : Conf  ⊢ (Real.exp (N_t i))⁻¹ * (k * Real.exp (N_t i) * T_Z i * (Real.exp (∫ x ~ leb, N_t i * v x) * cprod (fun x => 1 - v x) τ) * f τ) = k * (T_Z i * (Real.exp (∫ x ~ leb, N_t i * v x) * cprod (fun x => 1 - v x) τ * f τ)) -/ field_simp

variable (h : Facts) (hi : i < 110) (V' : GoalV (N_t i) (T_Z i) v Δ γ N M r R (T_br i) (T_bR i) (T_b i)) (D : GoalD2 (N_t i) v Δ γ (T_d i) ∧ GoalV2 (N_t i) v Δ γ N r R (T_v i))
include h hi V'

set_option hygiene false in
local macro "start" : tactic => `(tactic| (have ⟨Z0, _, _, _, _, _, _, _⟩ := (facts_T_Chk h).1 i hi; have ⟨bv, _, _, _, _⟩ := V'.bm; have v1 := fun s ↦ (V'.mem s).2.le))

theorem tilt_sq (g F) (hg : g < 3 := by omega) (b : BV F := by cont) : Ev (N_t i) v (II (N_t i) F · ^ 2) ≤ ipv (N_t i) (T_A g i) F F := by
  start; have α1 := (par h hi).1 g hg; have p : 0 < 0.999 - T_h i g := by linarith only [α1]
  --> Z0 : 0 < T_Z i;  left✝⁸ : 0 ≤ T_d i 7;  left✝⁷ : |T_phi i| ≤ 50;  left✝⁶ : E_t (T_n i) ≤ N_t i
  --> left✝⁵ : E_cl (T_n i) < 8;  left✝⁴ : 0 < E_Ab (T_n i);  left✝³ : 0 < E_al (E_cl (T_n i))
  --> right✝¹ : T_ib i < 110 ∧ (T_ib i = 0 ∨ N_t (T_ib i) ≤ 0.37 * N_t i);  bv : BM v;  left✝² : Tame Δ
  --> left✝¹ : Tame γ;  left✝ : ∀ (j : ℕ), BM (r j);  right✝ : ∀ (j : ℕ), BM (R j)
  --> v1 : ∀ (s : Act), v s ≤ 1;  α1 : T_h i g ≤ 0.998
  have q (s) : 0.999 - T_h i g ≤ 1 - T_h i g + T_h i g * v s := by linear_combination T_h i g * (V'.mem s).1 + α1 / 1000
  trans T_A g i 0 * ipv (N_t i) ((T_h i g)⁻¹ ^ ·) F F; swap; levels; unfold T_A; /-> j : ℕ;  hj : j < 61;  x : Pt  ⊢ Real.exp |T_h i g / (0.999 - T_h i g) * T_b i 2| / T_h i g ^ 0 * ((T_h i g)⁻¹ ^ j * (F j x * F j x)) ≤ Real.exp |T_h i g / (0.999 - T_h i g) * T_b i 2| / T_h i g ^ j * (F j x * F j x) -/ linear_combination
  --> ⊢ (Ev (N_t i) v fun x => II (N_t i) F x ^ 2) ≤ T_A g i 0 * ipv (N_t i) (fun x => (T_h i g)⁻¹ ^ x) F F
  have u := (UP.const p).mono q
  --> u : UP fun x => 1 - T_h i g + T_h i g * v x
  grw [Ev_sq_le (by cont) v1 u, T_A, pow_zero, div_one, ← le_abs_self, ← V'.sq]; gcongr Real.exp ?_ * _; ipull; imono s; grw [← q]; /-> s : Act  ⊢ N_t i * (T_h i g * v s ^ 2 / (0.999 - T_h i g)) ≤ T_h i g / (0.999 - T_h i g) * (N_t i * v s ^ 2) -/ linear_combination

include D

theorem hat_sq (o) (ho : (o : ℕ) ≤ (2 : ℝ)) (b : BV F := by cont) :
    (2 - o) / 3 * Ev (N_t i) v (II (N_t i) F · ^ 2) + (Ev (N_t i) v fun τ ↦ slack o i (Δ τ) (II (N_t i) (low 2 F) τ) (II (N_t i) F τ)) ≤ ipv (N_t i) (T_Y o i) F F := by
  start; have := sub_nonneg.2 ho; have u := tilt_sq h hi V' 2 (F - low 2 F); rw [II_sub] at u
  --> Z0 : 0 < T_Z i;  left✝⁸ : 0 ≤ T_d i 7;  left✝⁷ : |T_phi i| ≤ 50;  left✝⁶ : E_t (T_n i) ≤ N_t i
  --> left✝⁵ : E_cl (T_n i) < 8;  left✝⁴ : 0 < E_Ab (T_n i);  left✝³ : 0 < E_al (E_cl (T_n i))
  --> right✝¹ : T_ib i < 110 ∧ (T_ib i = 0 ∨ N_t (T_ib i) ≤ 0.37 * N_t i);  bv : BM v;  left✝² : Tame Δ
  --> left✝¹ : Tame γ;  left✝ : ∀ (j : ℕ), BM (r j);  right✝ : ∀ (j : ℕ), BM (R j)
  --> v1 : ∀ (s : Act), v s ≤ 1;  this : 0 ≤ 2 - ↑o
  --> u : (Ev (N_t i) v fun x => (fun τ => II (N_t i) F τ - II (N_t i) (low 2 F) τ) x ^ 2) ≤ ipv (N_t i) (T_A 2 i) (F - low 2 F) (F - low 2 F)
  isimp [slack, Ev_add, Ev_mul]; grw [u, D.1.pin (low 2 F) (by cont) fun j a ↦ funext fun _ ↦ if_neg (by omega), tilt_sq h hi V' 1 F, tilt_sq h hi V' 1 _]
  --> ⊢ (2 - ↑o) / 3 * ipv (N_t i) (T_A 1 i) F F + (T_h i (4 + o) * ipv (N_t i) (T_A 1 i) (low 2 F) (low 2 F) + T_K o i * (T_d i 7 * ipv (N_t i) (T_A 1 i) (low 2 F) (low 2 F)) + T_P o i * ipv (N_t i) (T_A 2 i) (F - low 2 F) (F - low 2 F)) ≤ ipv (N_t i) (T_Y o i) F F
  levels; unfold low T_Y; /-> j : ℕ;  hj : j < 61;  x : Pt  ⊢ (long) -/ split_ifs <;> linear_combination

theorem res_grp (hg : g < 3) (F : Vec) (z : ∀ j, min j 2 ≠ g → F j = 0) (b : BV F := by cont) : |Qr o i v Δ γ F| ≤ T_ro o i g * √(Ev (N_t i) v (II (N_t i) F · ^ 2)) := by
  start; have ⟨D, E⟩ := D; have X τ := XX_near (Δ τ); have l (_ : g < 2) : low 2 F = F := by ext j; simp +contextual [low]; intro; simp [z j (by omega)]
  --> Z0 : 0 < T_Z i;  left✝⁸ : 0 ≤ T_d i 7;  left✝⁷ : |T_phi i| ≤ 50;  left✝⁶ : E_t (T_n i) ≤ N_t i
  --> left✝⁵ : E_cl (T_n i) < 8;  left✝⁴ : 0 < E_Ab (T_n i);  left✝³ : 0 < E_al (E_cl (T_n i))
  --> right✝¹ : T_ib i < 110 ∧ (T_ib i = 0 ∨ N_t (T_ib i) ≤ 0.37 * N_t i);  bv : BM v;  left✝² : Tame Δ
  --> left✝¹ : Tame γ;  left✝ : ∀ (j : ℕ), BM (r j);  right✝ : ∀ (j : ℕ), BM (R j)
  --> v1 : ∀ (s : Act), v s ≤ 1;  D : GoalD2 (N_t i) v Δ γ (T_d i);  E : GoalV2 (N_t i) v Δ γ N r R (T_v i)
  --> X : ∀ (τ : Conf), |XX (Δ τ)| ≤ 0.17 * |Δ τ| ^ 3 + 1.5 * |Δ τ| ^ 4 ∧ |XX (Δ τ) - (T5 (Δ τ) - T2 (Δ τ))| ≤ Δ τ ^ 4 + 200 * Δ τ ^ 6
  have e (x) := Real.sqrt_mul' x (y := Ev (N_t i) v (II (N_t i) F · ^ 2)) (by cont)
  --> e : ∀ (x : ℝ), √(x * Ev (N_t i) v fun x => II (N_t i) F x ^ 2) = √x * √(Ev (N_t i) v fun x => II (N_t i) F x ^ 2)
  suffices |Ev (N_t i) v fun τ ↦ (γ τ - Δ τ ^ 2 / 2) * II (N_t i) F τ| ≤ T_ro 1 i g * √(Ev (N_t i) v (II (N_t i) F · ^ 2)) ∧
      |Ev (N_t i) v fun τ ↦ XX (Δ τ) * II (N_t i) (low 2 F) τ| ≤ T_rx i g * √(Ev (N_t i) v (II (N_t i) F · ^ 2)) by
    --> this : |Ev (N_t i) v fun τ => (γ τ - Δ τ ^ 2 / 2) * II (N_t i) F τ| ≤ T_ro 1 i g * √(Ev (N_t i) v fun x => II (N_t i) F x ^ 2) ∧ |Ev (N_t i) v fun τ => XX (Δ τ) * II (N_t i) (low 2 F) τ| ≤ T_rx i g * √(Ev (N_t i) v fun x => II (N_t i) F x ^ 2)
    grw [Qr, abs_sub, abs_mul, this.1, this.2]; /-> ⊢ |0 ^ o| * (T_rx i g * …) + T_ro 1 i g * √(Ev (N_t i) v fun x => II (N_t i) F x ^ 2) ≤ T_ro o i g * √(Ev (N_t i) v fun x => II (N_t i) F x ^ 2) -/ cases o <;> simp [T_ro, add_mul, add_comm]
  interval_cases g <;> simp only [T_ro, T_rx, Nat.reduceEqDiff, ↓reduceIte, add_zero]
  --> hg : 0 < 3;  z : ∀ (j : ℕ), min j 2 ≠ 0 → F j = 0;  l : 0 < 2 → low 2 F = F
  --> ⊢ … ≤ T_d i 0 * … ∧ … ≤ (|T_d i 4 - T_d i 8| + T_d i 5 + T_d i 9 + T_d i 2 + 200 * T_d i 3) * …
  · simp only [l two_pos, II_const (F := F) fun j _ ↦ z j (by omega), mul_comm _ (F 0 1), Ev_mul, abs_mul, mul_comm |F 0 1|]
    --> ⊢ |Ev (N_t i) v fun τ => γ τ - Δ τ ^ 2 / 2| * |F 0 1| ≤ T_d i 0 * √(Ev (N_t i) v fun x => F 0 1 ^ 2) ∧ |Ev (N_t i) v fun τ => XX (Δ τ)| * |F 0 1| ≤ … * √(Ev (N_t i) v fun x => F 0 1 ^ 2)
    rw [Ev_const, Real.sqrt_sq_eq_abs]; refine ⟨by grw [D.mean], ?_⟩; gcongr; have a := abs_ev (i := i) _ (fun τ ↦ (X τ).2) v1
    --> a : |Ev (N_t i) v fun τ => XX (Δ τ) - (T5 (Δ τ) - T2 (Δ τ))| ≤ Ev (N_t i) v fun τ => Δ τ ^ 4 + 200 * Δ τ ^ 6
    --> ⊢ |Ev (N_t i) v fun τ => XX (Δ τ)| ≤ |T_d i 4 - T_d i 8| + T_d i 5 + T_d i 9 + T_d i 2 + 200 * T_d i 3
    isimp [Ev_sub, Ev_add, Ev_mul] at a; grw [D.four, D.six] at a; have b := D.val; have c := D.two
    --> a : |(Ev (N_t i) v fun τ => XX (Δ τ)) - ((Ev (N_t i) v fun τ => T5 (Δ τ)) - Ev (N_t i) v fun τ => T2 (Δ τ))| ≤ T_d i 2 + 200 * T_d i 3
    --> b : |(Ev (N_t i) v fun τ => 1 + Δ τ + Δ τ ^ 2 / 2 + Δ τ ^ 3 / 6 + Δ τ ^ 4 / 24 + Δ τ ^ 5 / 120) - (1 + T_d i 4)| ≤ T_d i 5
    --> c : |(Ev (N_t i) v fun τ => 1 + Δ τ + Δ τ ^ 2 / 2) - (1 + T_d i 8)| ≤ T_d i 9
    simp only [abs_le, T5, T2] at a b c ⊢; exact ⟨by linear_combination a.1 + b.1 + c.2 + neg_abs_le (T_d i 4 - T_d i 8), by linear_combination a.2 + b.2 + c.1 + le_abs_self (T_d i 4 - T_d i 8)⟩
  --> hg : 1 < 3;  z : ∀ (j : ℕ), min j 2 ≠ 1 → F j = 0;  l : 1 < 2 → low 2 F = F
  --> ⊢ … ≤ √(T_v i 2) * … ∧ … ≤ (0.17 * √(min (T_d i 2 * T_d i 7) (T_d i 3)) + 1.5 * √(T_d i 3 * T_d i 7)) * …
  · replace z j (_ : 1 < j) := z j (by omega)
    --> z : ∀ (j : ℕ), 1 < j → F j = 0
    refine ⟨e _ ▸ Real.abs_le_sqrt (E.low F b z), (abs_ev (fun τ ↦ 0.17 * |Δ τ ^ 2 * (Δ τ * II (N_t i) F τ)| + 1.5 * |Δ τ ^ 3 * (Δ τ * II (N_t i) F τ)|) (fun τ ↦ ?_) v1).trans ?_⟩
    --> τ : Conf
    --> ⊢ |XX (Δ τ) * II (N_t i) (low 2 F) τ| ≤ 0.17 * |Δ τ ^ 2 * (Δ τ * II (N_t i) F τ)| + 1.5 * |Δ τ ^ 3 * (Δ τ * II (N_t i) F τ)|
    · simp only [l one_lt_two, abs_mul, abs_pow]; grw [(X τ).1]; /-> ⊢ (0.17 * |Δ τ| ^ 3 + 1.5 * |Δ τ| ^ 4) * |II (N_t i) F τ| ≤ 0.17 * (|Δ τ| ^ 2 * (|Δ τ| * |II (N_t i) F τ|)) + 1.5 * (|Δ τ| ^ 3 * (|Δ τ| * |II (N_t i) F τ|)) -/ linear_combination
    --> ⊢ (Ev (N_t i) v fun τ => 0.17 * |Δ τ ^ 2 * (Δ τ * II (N_t i) F τ)| + 1.5 * |Δ τ ^ 3 * (Δ τ * II (N_t i) F τ)|) ≤ …
    isimp [Ev_add, Ev_mul, add_mul, mul_assoc, ← e, min_mul_of_nonneg, Real.sqrt_monotone.map_min]; gcongr _ * ?_ + _ * ?_; apply le_min
    on_goal 2 => simp only [← mul_assoc, ← pow_succ]
    --> ⊢ (Ev (N_t i) v fun τ => |Δ τ ^ 2 * (Δ τ * II (N_t i) F τ)|) ≤ √(T_d i 2 * (T_d i 7 * Ev (N_t i) v fun x => II (N_t i) F x ^ 2))
    all_goals grw [ev_cs v1]; simp only [← pow_mul]; first | grw [D.four] | grw [D.six]
    --> ⊢ √(T_d i 2 * Ev (N_t i) v fun x => (Δ x * II (N_t i) F x) ^ 2) ≤ …
    all_goals grw [D.pin F b z]; first | grw [← D.four] | grw [← D.six]
    --> ⊢ 0 ≤ Ev (N_t i) v fun x => Δ x ^ 4
    all_goals exact Ev_nonneg v1 fun _ ↦ by positivity
  --> hg : 2 < 3;  z : ∀ (j : ℕ), min j 2 ≠ 2 → F j = 0;  l : 2 < 2 → low 2 F = F
  --> ⊢ … ≤ √(T_d i 1) * … ∧ … ≤ 0 * …
  simp only [II_const (F := low 2 F) fun j _ ↦ by ext; simp [low]; intro; /-> j : ℕ;  x✝¹ : j ≠ 0;  x✝ : Pt;  a✝ : j ≤ 1  ⊢ F j x✝ = 0 -/ simp [z j (by omega)]]
  --> ⊢ … ∧ |Ev (N_t i) v fun τ => XX (Δ τ) * low 2 F 0 1| ≤ …
  exact ⟨by grw [abs_ev _ (fun _ ↦ le_rfl) v1, ev_cs v1, D.sq, e], by simp [low, z, Ev]⟩

theorem res (s m o F) (hk : |k| ≤ 1.001) (b : BV F := by cont) : 2 * (k * T_Z i * Qr o i v Δ γ F) ≤ T_es s m o i + ipv (N_t i) (T_sg s m i) F F := by
  start; obtain ⟨G, hG⟩ : ∃ G : ℕ → Vec, G = fun g j x ↦ if min j 2 = g then F j x else 0 := ⟨_, rfl⟩
  --> Z0 : 0 < T_Z i;  left✝⁸ : 0 ≤ T_d i 7;  left✝⁷ : |T_phi i| ≤ 50;  left✝⁶ : E_t (T_n i) ≤ N_t i
  --> left✝⁵ : E_cl (T_n i) < 8;  left✝⁴ : 0 < E_Ab (T_n i);  left✝³ : 0 < E_al (E_cl (T_n i))
  --> right✝¹ : T_ib i < 110 ∧ (T_ib i = 0 ∨ N_t (T_ib i) ≤ 0.37 * N_t i);  bv : BM v;  left✝² : Tame Δ
  --> left✝¹ : Tame γ;  left✝ : ∀ (j : ℕ), BM (r j);  right✝ : ∀ (j : ℕ), BM (R j)
  --> v1 : ∀ (s : Act), v s ≤ 1
  have : ∀ g, BV (G g) := by rw [hG]; /-> ⊢ ∀ (g j : ℕ), BM ((fun g j x => if min j 2 = g then F j x else 0) g j) -/ cont
  have e : Qr o i v Δ γ F = ∑ g ∈ range 3, Qr o i v Δ γ (G g) := by
    rw [Qr, show low 2 F = ∑ g ∈ range 3, low 2 (G g) by ext; simp [hG, low], show F = ∑ g ∈ range 3, G g by ext; simp [hG], II_sum, II_sum]; /-> ⊢ ((0 ^ o * Ev (N_t i) v fun τ => XX (Δ τ) * (fun τ => ∑ i_1 ∈ range 3, II (N_t i) (low 2 (G i_1)) τ) τ) - Ev (N_t i) v fun τ => (γ τ - Δ τ ^ 2 / 2) * (fun τ => ∑ i_1 ∈ range 3, II (N_t i) (G i_1) τ) τ) = ∑ g ∈ range 3, Qr o i v Δ γ (G g) -/ isimp [mul_sum, Ev_sum, Qr, sum_sub_distrib]
  rw [e, show ipv (N_t i) (T_sg s m i) F F = ∑ g ∈ range 3, T_p s m i g * ipv (N_t i) (T_A g i) (G g) (G g) by levels; simp [hG, T_sg, T_w]; /-> j : ℕ;  hj : j < 61;  x : Pt  ⊢ T_p s m i (min j 2) * T_A (min j 2) i j * (F j x * F j x) = T_p s m i (min j 2) * (T_A (min j 2) i j * (F j x * F j x)) -/ ring]
  --> ⊢ 2 * (k * T_Z i * ∑ g ∈ range 3, Qr o i v Δ γ (G g)) ≤ T_es s m o i + ∑ g ∈ range 3, T_p s m i g * ipv (N_t i) (T_A g i) (G g) (G g)
  simp only [mul_sum, T_es, ← sum_add_distrib]; gcongr with g hg; rw [mem_range] at hg
  --> g : ℕ;  hg : g < 3
  --> ⊢ 2 * (k * T_Z i * Qr o i v Δ γ (G g)) ≤ (1.001 * T_Z i * T_ro o i g) ^ 2 / T_p s m i g + …
  grw [le_abs_self (_ * Qr ..), abs_mul, abs_mul, abs_of_pos Z0, hk, res_grp h hi V' D hg (G g) fun j o ↦ by ext; simp [hG, o], ← mul_assoc _ (T_ro ..), amgm (T_p s m i g), Real.sq_sqrt (by cont), tilt_sq h hi V' g _]

omit D in
theorem hat_log (τ) : 0 < hat i v k.exp τ ∧ (hat i v k.exp τ).log + Δ τ = k + II (N_t i) (M + R) τ := by
  start; have : 0 < cprod (1 - v ·) τ := prod_pos fun _ _ ↦ sub_pos.2 (V'.mem _).2
  --> Z0 : 0 < T_Z i;  left✝⁸ : 0 ≤ T_d i 7;  left✝⁷ : |T_phi i| ≤ 50;  left✝⁶ : E_t (T_n i) ≤ N_t i
  --> left✝⁵ : E_cl (T_n i) < 8;  left✝⁴ : 0 < E_Ab (T_n i);  left✝³ : 0 < E_al (E_cl (T_n i))
  --> right✝¹ : T_ib i < 110 ∧ (T_ib i = 0 ∨ N_t (T_ib i) ≤ 0.37 * N_t i);  bv : BM v;  left✝² : Tame Δ
  --> left✝¹ : Tame γ;  left✝ : ∀ (j : ℕ), BM (r j);  right✝ : ∀ (j : ℕ), BM (R j)
  --> v1 : ∀ (s : Act), v s ≤ 1
  refine ⟨by cont, ?_⟩; isimp [hat, Real.log_mul, Real.log_exp, ← V'.log]; /-> ⊢ k + N_t i + Real.log (T_Z i) + ((N_t i * ∫ s ~ leb, v s) + Real.log (cprod (fun x => 1 - v x) τ)) + Δ τ = k + ((N_t i + Real.log (T_Z i) + N_t i * ∫ s ~ leb, v s) + Real.log (cprod (fun x => 1 - v x) τ) + Δ τ) -/ ring

theorem hat_rest (o) (hk : k ≤ 1.001) : k * T_Z i * (Ev (N_t i) v fun τ ↦ rest o i 5 (Δ τ)) ≤ T_rs o i := by
  start; have _ (m) : 0 ≤ T_ka o i 5 m := by cont
  --> Z0 : 0 < T_Z i;  left✝⁸ : 0 ≤ T_d i 7;  left✝⁷ : |T_phi i| ≤ 50;  left✝⁶ : E_t (T_n i) ≤ N_t i
  --> left✝⁵ : E_cl (T_n i) < 8;  left✝⁴ : 0 < E_Ab (T_n i);  left✝³ : 0 < E_al (E_cl (T_n i))
  --> right✝¹ : T_ib i < 110 ∧ (T_ib i = 0 ∨ N_t (T_ib i) ≤ 0.37 * N_t i);  bv : BM v;  left✝² : Tame Δ
  --> left✝¹ : Tame γ;  left✝ : ∀ (j : ℕ), BM (r j);  right✝ : ∀ (j : ℕ), BM (R j)
  --> v1 : ∀ (s : Act), v s ≤ 1
  grw [T_rs, hk, ← D.1.six, ← D.1.ten.1]; isimp [rest, Ev_add, Ev_mul, ← pow_mul, le_rfl]; /-> ⊢ 0 ≤ Ev (N_t i) v fun τ => rest o i 5 (Δ τ) -/ exact Ev_nonneg v1 fun _ ↦ by unfold rest; /-> x✝ : Conf  ⊢ 0 ≤ T_ka o i 5 1 * Δ x✝ ^ 6 + T_ka o i 5 2 * (Δ x✝ ^ 5) ^ 2 -/ positivity

set_option hygiene false in
local macro "𝕒" : term => `(ch (V μ) τ)
set_option hygiene false in
local macro:max "𝕀" F:term:max : term => `(II (N_t i) $F τ)

omit h hi D V' in
theorem R_le {b : ℕ → ℝ} (h : ∀ g < 3, ipv (N_t i) (grp g) R R ≤ b g) (w : ℕ → ℝ) (_ : BV R := by cont) (p : ∀ g, 0 ≤ w g := by cont) : ipv (N_t i) (fun j ↦ w (min j 2)) R R ≤ ∑ g ∈ range 3, b g * w g := by
  trans ∑ g ∈ range 3, w g * ipv (N_t i) (grp g) R R
  --> ⊢ ipv (N_t i) (fun j => w (min j 2)) R R ≤ ∑ g ∈ range 3, w g * ipv (N_t i) (grp g) R R
  · levels; /-> j : ℕ;  hj : j < 61;  x : Pt  ⊢ w (min j 2) * (R j x * R j x) ≤ ∑ i ∈ range 3, w i * (grp i j * (R j x * R j x)) -/ simp [grp]
  --> ⊢ ∑ g ∈ range 3, w g * ipv (N_t i) (grp g) R R ≤ ∑ g ∈ range 3, b g * w g
  exact sum_le_sum fun g a ↦ by grw [h g (mem_range.1 a), mul_comm]

theorem rate_lo (hs : s < 6) (B : Bud i (V μ) (T_Ba s i)) (hθ : |θ| ≤ 1e-5) (b : BV N ∧ BV M := by cont) :
    T_lo s i + 2 * ((θ * T_phi i).exp - 1) * T_F i (-1) + 2 * ipv (N_t i) 1 (M + θ • lev0 T_phi i) (NN (V μ) i) +
      ipv (N_t i) (T_V s i) (NN (V μ) i - (θ * T_phi i).exp • N) (NN (V μ) i - (θ * T_phi i).exp • N) ≤ 2 * av i (ent (V μ)) := by
  start; have hk := (exp_near hθ ‹|T_phi i| ≤ _› 0).2.1; have l := hat_log (k := θ * T_phi i) h hi V'
  --> Z0 : 0 < T_Z i;  left✝⁸ : 0 ≤ T_d i 7;  left✝⁷ : |T_phi i| ≤ 50;  left✝⁶ : E_t (T_n i) ≤ N_t i
  --> left✝⁵ : E_cl (T_n i) < 8;  left✝⁴ : 0 < E_Ab (T_n i);  left✝³ : 0 < E_al (E_cl (T_n i))
  --> right✝¹ : T_ib i < 110 ∧ (T_ib i = 0 ∨ N_t (T_ib i) ≤ 0.37 * N_t i);  bv : BM v;  left✝² : Tame Δ
  --> left✝¹ : Tame γ;  left✝ : ∀ (j : ℕ), BM (r j);  right✝ : ∀ (j : ℕ), BM (R j)
  --> v1 : ∀ (s : Act), v s ≤ 1;  hk : Real.exp (θ * T_phi i) ≤ 1.001
  --> l : ∀ (τ : Conf), 0 < hat i v (Real.exp (θ * T_phi i)) τ ∧ Real.log (hat i v (Real.exp (θ * T_phi i)) τ) + Δ τ = θ * T_phi i + II (N_t i) (M + R) τ
  have k0 := (θ * T_phi i).exp_pos; generalize (θ * T_phi i).exp = k at *
  --> k : ℝ;  hk : k ≤ 1.001
  --> l : ∀ (τ : Conf), 0 < hat i v k τ ∧ Real.log (hat i v k τ) + Δ τ = θ * T_phi i + II (N_t i) (M + R) τ
  --> k0 : 0 < k
  --> ⊢ T_lo s i + 2 * (k - 1) * T_F i (-1) + … + ipv (N_t i) (T_V s i) (NN (V μ) i - k • N) (NN (V μ) i - k • N) ≤ 2 * av i (ent (V μ))
  obtain ⟨F, hF⟩ : ∃ F : Vec, F = fun j x ↦ (NN (V μ) i j x - k * (N j x + r j x)) / (T_B s 0 i j + T_sg s 0 i j) := ⟨_, rfl⟩
  have bF : BV F := by rw [hF]; /-> ⊢ ∀ (j : ℕ), BM ((fun j x => (NN (V μ) i j x - k * (N j x + r j x)) / (T_B s 0 i j + T_sg s 0 i j)) j) -/ cont
  have c := av_mono (i := i) fun τ ↦ show 2 * (𝕒 * 𝕀 (F + (M + R) + θ • lev0 T_phi i)) + 2 ≤ 2 * ent (V μ) τ + 1 / 3 * (𝕒 * 𝕀 F ^ 2) + 2 * T_be 9 1 * Δ τ ^ 10 + hat i v k τ *
      (2 * ((1 + Δ τ + γ τ) * 𝕀 F + XX (Δ τ) * 𝕀 (low 2 F) - (γ τ - Δ τ ^ 2 / 2) * 𝕀 F + T5 (Δ τ)) + 2 / 3 * 𝕀 F ^ 2 + slack 0 i (Δ τ) (𝕀 (low 2 F)) (𝕀 F) + rest 0 i 5 (Δ τ)) by
    rw [II_add, II_add, II_smul]; simp only [II_const (F := lev0 T_phi i) fun j o ↦ funext fun _ ↦ if_neg o, lev0, if_true, ent]
    --> ⊢ 2 * (ch (V μ) τ * (II (N_t i) F τ + II (N_t i) (M + R) τ + θ * T_phi i)) + 2 ≤ 2 * (1 - ch (V μ) τ + ch (V μ) τ * Real.log (ch (V μ) τ)) + … + 2 * T_be 9 1 * Δ τ ^ 10 + …
    linear_combination (par h hi).2.lo ((@up_ch_V μ).pos τ) (ch_le τ) (l τ).1 (Δ τ) (𝕀 (low 2 F)) (𝕀 F) - 2 * 𝕒 * (l τ).2 + 2 * hat i v k τ * 𝕀 F * T2.eq_1 (Δ τ)
  isimp [av_add, av_mul, av_const, av_II, av_hat, Ev_add, Ev_sub, Ev_mul] at c; grw [B F bF, av.eq_1 i (Δ · ^ 10), D.1.ten.2] at c
  have e : 2 * ipv (N_t i) 1 (M + θ • lev0 T_phi i) (NN (V μ) i) + 2 * k * (ipv (N_t i) 1 R (N + r) + ipv (N_t i) 1 (N + r) F) + ipv (N_t i) (T_V s i) (NN (V μ) i - k • N) (NN (V μ) i - k • N) +
      (-N_t i).exp / 3 * ipv (N_t i) (T_Ba s i) F F + 1.001 * T_Z i * ipv (N_t i) (T_Y 0 i) F F + ipv (N_t i) (T_sg s 0 i) F F ≤ 2 * ipv (N_t i) 1 (NN (V μ) i) (F + (M + R) + θ • lev0 T_phi i) + 1.001 ^ 2 * T_er s 2 i + T_er s 4 i := by
    simp only [T_er, Nat.reduceEqDiff, ↓reduceIte, div_eq_mul_inv]; grw [← R_le V'.V1 _, ← R_le V'.V2 _]; levels
    --> j : ℕ;  hj : j < 61;  x : Pt  ⊢ (long)
    have a := harm (NN (V μ) i j x - k * (N j x + r j x)) (k * r j x) ((facts_T_Chk h).2.2.2.2.1 s hs i hi j hj).1
    --> a : T_hm (T_U s i j) (T_w s 2 i j) * (NN (V μ) i j x - k * (N j x + r j x) + k * r j x) ^ 2 ≤ T_U s i j * (NN (V μ) i j x - k * (N j x + r j x)) ^ 2 + (k * r j x) ^ 2 / T_w s 2 i j
    --> ⊢ (long)
    have e (a b : ℝ) (_ : 0 < b) : b * (a / b) ^ 2 = a ^ 2 / b := by field_simp
    specialize e (NN (V μ) i j x - k * (N j x + r j x)) (T_B s 0 i j + T_sg s 0 i j) (by cont); nth_rw 1 [T_B] at e
    --> e : ((1 + ↑0) / 3 * Real.exp (-N_t i) * T_Ba s i j + 1.001 * T_Z i * T_Y 0 i j + T_sg s 0 i j) * ((NN (V μ) i j x - k * (N j x + r j x)) / (T_B s 0 i j + T_sg s 0 i j)) ^ 2 = (NN (V μ) i j x - k * (N j x + r j x)) ^ 2 / (T_B s 0 i j + T_sg s 0 i j)
    --> ⊢ (long)
    have w (y) : 2 * (R j x * y) ≤ R j x ^ 2 / T_w s 4 i j + (if 10 < j then 0 else T_w s 4 i j) * y ^ 2 := by split_ifs with o; simp [V'.top j o]; apply amgm; /-> o : ¬10 < j  ⊢ autoParam (0 < T_w s 4 i j) amgm._auto_1 -/ cont
    simp only [hF, T_V, T_U, T_w, Nat.cast_zero] at a w e ⊢
    --> a : T_hm (1 / (T_B s 0 i j + T_sg s 0 i j) - if 10 < j then 0 else T_p s 4 i (min j 2)) (T_p s 2 i (min j 2)) * … ≤ (1 / (T_B s 0 i j + T_sg s 0 i j) - if 10 < j then 0 else T_p s 4 i (min j 2)) * … + (k * r j x) ^ 2 / T_p s 2 i (min j 2)
    --> w : ∀ (y : ℝ), 2 * (R j x * y) ≤ R j x ^ 2 / T_p s 4 i (min j 2) + (if 10 < j then 0 else T_p s 4 i (min j 2)) * y ^ 2
    --> e : ((1 + 0) / 3 * Real.exp (-N_t i) * T_Ba s i j + 1.001 * T_Z i * T_Y 0 i j + T_sg s 0 i j) * … = …
    --> ⊢ (long)
    linear_combination a + e + w (k * (N j x + r j x) - NN (V μ) i j x) + r j x ^ 2 / T_p s 2 i (min j 2) * (k + 1.001) * hk
  have u := res h hi V' D s 0 0 F ((abs_of_pos k0).trans_le hk); have y := hat_sq (F := F) h hi V' D 0 (by simp); have z := le_of_abs_le D.1.val
  --> u : 2 * (k * T_Z i * Qr 0 i v Δ γ F) ≤ T_es s 0 0 i + ipv (N_t i) (T_sg s 0 i) F F
  --> y : (((2 - ↑0) / 3 * Ev (N_t i) v fun x => II (N_t i) F x ^ 2) + Ev (N_t i) v fun τ => slack 0 i (Δ τ) (II (N_t i) (low 2 F) τ) (II (N_t i) F τ)) ≤ ipv (N_t i) (T_Y 0 i) F F
  --> z : (Ev (N_t i) v fun τ => 1 + Δ τ + Δ τ ^ 2 / 2 + Δ τ ^ 3 / 6 + Δ τ ^ 4 / 24 + Δ τ ^ 5 / 120) - (1 + T_d i 4) ≤ T_d i 5
  simp only [Qr, T_lo, T_F, Nat.cast_zero, ← T5.eq_1] at u y z ⊢
  --> u : 2 * (k * T_Z i * ((0 ^ 0 * Ev (N_t i) v fun τ => XX (Δ τ) * II (N_t i) (low 2 F) τ) - Ev (N_t i) v fun τ => (γ τ - Δ τ ^ 2 / 2) * II (N_t i) F τ)) ≤ …
  --> y : (((2 - 0) / 3 * …) + …) ≤ ipv (N_t i) (T_Y 0 i) F F
  --> z : (Ev (N_t i) v fun τ => T5 (Δ τ)) - (1 + T_d i 4) ≤ T_d i 5
  --> ⊢ 2 * (T_v i 0 + -1 * T_v i 1 - T_Z i * (1 + T_d i 4 - -1 * T_d i 5)) + 2 * Real.exp (-N_t i) * (1 - T_be 9 1 * T_d i 6) - T_rs 0 i - T_es s 0 0 i - 1.001 ^ 2 * T_er s 2 i - T_er s 4 i + 2 * (k - 1) * (T_v i 0 + -1 * T_v i 1 - T_Z i * (1 + T_d i 4 - -1 * T_d i 5)) + … + … ≤ 2 * av i (ent (V μ))
  linear_combination c + e + u + k * T_Z i * (y + 2 * z) + T_Z i * ipv (N_t i) (T_Y 0 i) F F * hk + 2 * k * (neg_le_of_abs_le D.2.V3 + V'.dual F bF) + hat_rest h hi V' D 0 hk

theorem rate_up (B : Bud i (V μ) (T_Ba s i)) (M' F : Vec) (b : BV N ∧ BV M := by cont) (b' : BV M' ∧ BV F := by cont) :
    2 * av i (ent (V μ)) ≤ T_up s i + 5 * (1 + 1 / T_m s 3 1) * (av i fun τ ↦ ((ch (V μ) τ).log - II (N_t i) M' τ) ^ 2) + 2 * ipv (N_t i) 1 M N + 2 * ipv (N_t i) 1 (M' - F) (NN (V μ) i - N) +
      ipv (N_t i) (T_D s i) F F + ipv (N_t i) (T_pu s i) (F - M' + M) (F - M' + M) := by
  start; have l := hat_log (k := 0) h hi V'; rw [Real.exp_zero] at l
  --> Z0 : 0 < T_Z i;  left✝⁸ : 0 ≤ T_d i 7;  left✝⁷ : |T_phi i| ≤ 50;  left✝⁶ : E_t (T_n i) ≤ N_t i
  --> left✝⁵ : E_cl (T_n i) < 8;  left✝⁴ : 0 < E_Ab (T_n i);  left✝³ : 0 < E_al (E_cl (T_n i))
  --> right✝¹ : T_ib i < 110 ∧ (T_ib i = 0 ∨ N_t (T_ib i) ≤ 0.37 * N_t i);  bv : BM v;  left✝² : Tame Δ
  --> left✝¹ : Tame γ;  left✝ : ∀ (j : ℕ), BM (r j);  right✝ : ∀ (j : ℕ), BM (R j)
  --> v1 : ∀ (s : Act), v s ≤ 1
  --> l : ∀ (τ : Conf), 0 < hat i v 1 τ ∧ Real.log (hat i v 1 τ) + Δ τ = 0 + II (N_t i) (M + R) τ
  have w (n : ℕ) (hn : n ≤ 1000) : av i (fun τ ↦ (hat i v 1 τ / 2) ^ n) ≤ (-N_t i).exp * T_tiny i n := by
    grw [T_tiny, ← V'.sq, ← tilt_pow V'.mem bv (mod_cast hn)]; ipull [av, ↓(by rfl : (N_t i * ∫ s ~ leb, v s).exp = _)]; imono τ
    --> τ : Conf
    --> ⊢ Real.exp (-N_t i) * (hat i v 1 τ / 2) ^ n ≤ Real.exp (-N_t i) * ((0.5005 * Real.exp (N_t i) * T_Z i) ^ n * (Real.exp (∫ x ~ leb, N_t i * v x) * cprod (fun x => 1 - v x) τ) ^ n)
    rw [← mul_pow, hat, mul_div_right_comm, int_const_mul]; gcongr; /-> ⊢ 1 * Real.exp (N_t i) * T_Z i / 2 ≤ 0.5005 * Real.exp (N_t i) * T_Z i -/ lin le_refl (T_Z i)
  have c := av_mono (i := i) fun τ ↦ show 2 * (ent (V μ) τ + 𝕒 * 𝕀 (F - M')) ≤ 2 + (1 + T_m s 3 1) * (2 / 3) * (𝕒 * 𝕀 F ^ 2) + 5 * (1 + 1 / T_m s 3 1) * (Real.log 𝕒 - 𝕀 M') ^ 2 + 200 * (hat i v 1 τ / 2) ^ 200 + hat i v 1 τ *
      (2 * ((1 + Δ τ + γ τ) * 𝕀 (F - M' + M + R) - (γ τ - Δ τ ^ 2 / 2) * 𝕀 (F - M' + M) - (γ τ - Δ τ ^ 2 / 2) * 𝕀 R - T5 (Δ τ)) + (1 + T_m s 3 1) * (1 / 3 * 𝕀 F ^ 2 + slack 1 i (Δ τ) (𝕀 (low 2 F)) (𝕀 F)) + rest 1 i 5 (Δ τ)) by
    have ⟨p, l⟩ := l τ; isimp [II_add, II_sub, ent] at l ⊢
    --> p : 0 < hat i v 1 τ;  l : Real.log (hat i v 1 τ) + Δ τ = 0 + (II (N_t i) M τ + II (N_t i) R τ)
    --> ⊢ 2 * (1 - ch (V μ) τ + ch (V μ) τ * Real.log (ch (V μ) τ) + ch (V μ) τ * (II (N_t i) F τ - II (N_t i) M' τ)) ≤ … + hat i v 1 τ * (2 * ((1 + Δ τ + γ τ) * (II (N_t i) F τ - II (N_t i) M' τ + II (N_t i) M τ + II (N_t i) R τ) - (γ τ - Δ τ ^ 2 / 2) * (II (N_t i) F τ - II (N_t i) M' τ + II (N_t i) M τ) - … - T5 (Δ τ)) + … + rest 1 i 5 (Δ τ))
    linear_combination (par h hi).2.up ((@up_ch_V μ).pos τ) (ch_le τ) p (T_m_pos s 3 1) (Δ τ) (𝕀 (low 2 F)) (𝕀 F) (Real.log 𝕒 - 𝕀 M') + 2 * hat i v 1 τ * (T2 (Δ τ) * l + (𝕀 F - 𝕀 M' + 𝕀 M + 𝕀 R) * T2.eq_1 (Δ τ))
  isimp [av_add, av_mul, av_const, av_II, av_hat, Ev_add, Ev_sub, Ev_mul] at c; grw [B F b'.2, w 200 (by simp)] at c
  have e : 2 * ipv (N_t i) 1 (N + r) (F - M' + M + R) + (1 + T_m s 3 1) * (2 / 3 * (-N_t i).exp * ipv (N_t i) (T_Ba s i) F F + 1.001 * T_Z i * ipv (N_t i) (T_Y 1 i) F F) + ipv (N_t i) (T_sg s 1 i) (F - M' + M) (F - M' + M) ≤
      2 * (ipv (N_t i) 1 (NN (V μ) i) (F - M') + ipv (N_t i) 1 R (N + r) + ipv (N_t i) 1 M N + ipv (N_t i) 1 (M' - F) (NN (V μ) i - N)) + ipv (N_t i) (T_D s i) F F + ipv (N_t i) (T_pu s i) (F - M' + M) (F - M' + M) + T_er s 3 i := by
    simp only [T_er, Nat.reduceEqDiff, ↓reduceIte, div_eq_mul_inv]; grw [← R_le V'.V2 _]; levels; push_cast [T_D, T_B, T_pu, T_w]
    --> j : ℕ;  hj : j < 61;  x : Pt  ⊢ (long)
    linear_combination amgm (T_p s 3 i (min j 2)) (r j x) (F j x - M' j x + M j x)
  have k : |1| ≤ (1.001 : ℝ) := by norm_num
  have u := add_le_add (res h hi V' D s 1 1 (F - M' + M) k) (res h hi V' D s 6 1 R k); have y := hat_sq (F := F) h hi V' D 1 (by simp); have z := neg_le_of_abs_le D.1.val
  --> u : 2 * (1 * T_Z i * Qr 1 i v Δ γ (F - M' + M)) + 2 * (1 * T_Z i * Qr 1 i v Δ γ R) ≤ T_es s 1 1 i + ipv (N_t i) (T_sg s 1 i) (F - M' + M) (F - M' + M) + (T_es s 6 1 i + ipv (N_t i) (T_sg s 6 i) R R)
  --> y : (((2 - ↑1) / 3 * Ev (N_t i) v fun x => II (N_t i) F x ^ 2) + Ev (N_t i) v fun τ => slack 1 i (Δ τ) (II (N_t i) (low 2 F) τ) (II (N_t i) F τ)) ≤ ipv (N_t i) (T_Y 1 i) F F
  --> z : -T_d i 5 ≤ (Ev (N_t i) v fun τ => 1 + Δ τ + Δ τ ^ 2 / 2 + Δ τ ^ 3 / 6 + Δ τ ^ 4 / 24 + Δ τ ^ 5 / 120) - (1 + T_d i 4)
  have x : ipv (N_t i) (T_sg s 6 i) R R ≤ _ := (R_le V'.V1 fun g ↦ T_sg s 6 i (if g < 2 then g else 10)).trans' <| by
    --> ⊢ ipv (N_t i) (T_sg s 6 i) R R ≤ ipv (N_t i) (fun j => T_sg s 6 i (if min j 2 < 2 then min j 2 else 10)) R R
    levels; obtain o | o := lt_or_ge 10 j; /-> j : ℕ;  hj : j < 61;  x : Pt;  o : 10 < j  ⊢ T_sg s 6 i j * (R j x * R j x) ≤ T_sg s 6 i (if min j 2 < 2 then min j 2 else 10) * (R j x * R j x) -/ simp [V'.top j o]
    --> j : ℕ;  hj : j < 61;  x : Pt;  o : j ≤ 10
    --> ⊢ T_sg s 6 i j * (R j x * R j x) ≤ T_sg s 6 i (if min j 2 < 2 then min j 2 else 10) * (R j x * R j x)
    obtain p | p := lt_or_ge j 2; /-> p : j < 2 -/ simp only [min_eq_left p.le, if_pos p, le_rfl]
    --> p : 2 ≤ j
    simp [p, T_sg, T_w, T_A]; grw [pow_le_pow_of_le_one (by cont) (((par h hi).1 2 (by simp)).trans (by cont)) o]; /-> ⊢ 0 ≤ R j x * R j x -/ cont
  --> x : ipv (N_t i) (T_sg s 6 i) R R ≤ ∑ g ∈ range 3, T_bR i g * T_sg s 6 i (if g < 2 then g else 10)
  simp only [Qr, T_up, T_F, Nat.cast_one, ← T5.eq_1] at u y z ⊢
  --> u : 2 * (1 * T_Z i * ((0 ^ 1 * Ev (N_t i) v fun τ => XX (Δ τ) * II (N_t i) (low 2 (F - M' + M)) τ) - Ev (N_t i) v fun τ => (γ τ - Δ τ ^ 2 / 2) * II (N_t i) (F - M' + M) τ)) + 2 * (1 * T_Z i * ((0 ^ 1 * Ev (N_t i) v fun τ => XX (Δ τ) * II (N_t i) (low 2 R) τ) - Ev (N_t i) v fun τ => (γ τ - Δ τ ^ 2 / 2) * II (N_t i) R τ)) ≤ …
  --> y : (((2 - 1) / 3 * …) + …) ≤ ipv (N_t i) (T_Y 1 i) F F
  --> z : -T_d i 5 ≤ (Ev (N_t i) v fun τ => T5 (Δ τ)) - (1 + T_d i 4)
  --> ⊢ 2 * av i (ent (V μ)) ≤ (2 * (T_v i 0 + 1 * T_v i 1 - T_Z i * (1 + T_d i 4 - 1 * T_d i 5)) + Real.exp (-N_t i) * (2 + 200 * T_tiny i 200) + T_rs 1 i + T_es s 1 1 i + T_er s 3 i + T_es s 6 1 i + ∑ g ∈ range 3, T_bR i g * T_sg s 6 i (if g < 2 then g else 10) + …) + 2 * ipv (N_t i) 1 M N + … + ipv (N_t i) (T_D s i) F F + …
  linear_combination c + e + u + x + T_Z i * ((1 + T_m s 3 1) * (y + (by cont : 0 ≤ ipv (N_t i) (T_Y 1 i) F F) / 1000) + 2 * z) + 2 * (le_of_abs_le D.2.V3 + V'.dual (F - M' + M + R) (by cont)) + hat_rest (k := 1) h hi V' D 1 (by cont)
end

def Hub (N M : Fock) : Prop := ∀ i < 110, ∃ v Δ γ r R, GoalV (N_t i) (T_Z i) v Δ γ (N i) (M i) r R (T_br i) (T_bR i) (T_b i) ∧ GoalD2 (N_t i) v Δ γ (T_d i) ∧ GoalV2 (N_t i) v Δ γ (N i) r R (T_v i)
def Ent (ν : Law Survey) : ℝ := avg fun _ τ ↦ 1 - ch ν τ + ch ν τ * Real.log (ch ν τ)
def Nφ (N : Fock) (θ : ℝ) : Fock := fun i ↦ (θ * T_phi i).exp • N i

variable {N M M' : Fock} (h : Facts) (H : Hub N M) (b : Buds s (V μ))
include h H b

theorem Hub.lo (hθ : |θ| ≤ 1e-5) (p : BF N ∧ BF M := by cont) :
    T_Lo s + θ * T_F1 + θ ^ 2 * T_F2 + 2 * ip 1 (M + θ • lev0 T_phi) (NN (V μ)) + ip (T_V s) (NN (V μ) - Nφ N θ) (NN (V μ) - Nφ N θ) ≤ 2 * Ent (V μ) := by
  simp only [T_Lo, T_F1, T_F2, Ent, avg, ← ws.eq_1]; rates; have ⟨_, _, _, _, _, V', D⟩ := H i hi
  --> i : ℕ;  hi : i < 110;  w✝⁴ : Act → ℝ;  w✝³ w✝² : Conf → ℝ;  w✝¹ w✝ : Vec
  --> V' : GoalV (N_t i) (T_Z i) w✝⁴ w✝³ w✝² (N i) (M i) w✝¹ w✝ (T_br i) (T_bR i) (T_b i)
  --> D : GoalD2 (N_t i) w✝⁴ w✝³ w✝² (T_d i) ∧ GoalV2 (N_t i) w✝⁴ w✝³ w✝² (N i) w✝¹ w✝ (T_v i)
  --> ⊢ T_lo s i + θ * (2 * T_phi i * T_F i (-1)) + θ ^ 2 * (T_phi i ^ 2 * (T_F i (-1) - 1e-5 * |T_phi i| * |T_F i (-1)|)) + 2 * ipv (N_t i) (1 i) ((M + θ • lev0 T_phi) i) (NN (V μ) i) + ipv (N_t i) (T_V s i) ((NN (V μ) - Nφ N θ) i) ((NN (V μ) - Nφ N θ) i) ≤ 2 * (Real.exp (-N_t i) * ∫ τ ~ poi (N_t i), 1 - ch (V μ) τ + ch (V μ) τ * Real.log (ch (V μ) τ))
  grw [add_assoc (T_lo s i), (exp_near hθ ((facts_T_Chk h).1 i hi).2.2.1 _).2.2.2]; /-> ⊢ T_lo s i + 2 * (Real.exp (θ * T_phi i) - 1) * T_F i (-1) + … + … ≤ … -/ exact rate_lo h hi V' D b.1 (b.2 i hi) hθ

theorem Hub.up (z : avg (fun i τ ↦ ((ch (V μ) τ).log - II (N_t i) (M' i) τ) ^ 2) ≤ T_eT) (p : BF N ∧ BF M := by cont) (q : BF M' := by cont) :
    ∃ X : Fock, BF X ∧ 2 * Ent (V μ) ≤ T_Up s + 2 * ip 1 M X + 2 * ip 1 M' (NN (V μ) - X) - ip (1 / T_D s · ·) (NN (V μ) - X) (NN (V μ) - X) - ip (1 / T_pu s · ·) (X - N) (X - N) := by
  obtain ⟨F, hF⟩ : ∃ F : Fock, F = fun i j x ↦ (NN (V μ) i j x - N i j x + T_pu s i j * (M' i j x - M i j x)) * (T_D s i j + T_pu s i j)⁻¹ := ⟨_, rfl⟩
  have _ (i j) : BM fun x ↦ NN (V μ) i j x - T_D s i j * F i j x := by rw [hF]; /-> ⊢ BM fun x => NN (V μ) i j x - T_D s i j * (fun i j x => (NN (V μ) i j x - N i j x + T_pu s i j * (M' i j x - M i j x)) * (T_D s i j + T_pu s i j)⁻¹) i j x -/ cont
  have : BF F := by rw [hF]; /-> ⊢ ∀ (i j : ℕ), BM ((fun i j x => (NN (V μ) i j x - N i j x + T_pu s i j * (M' i j x - M i j x)) * (T_D s i j + T_pu s i j)⁻¹) i j) -/ cont
  refine ⟨fun i j x ↦ NN (V μ) i j x - T_D s i j * F i j x, ‹_›, ?_⟩
  grw [T_Up, ← z]; simp only [Ent, avg, ← ws.eq_1]; rates; have ⟨_, _, _, _, _, V', D⟩ := H i hi; have ⟨_, _, _, _, _, _, _, _⟩ := (facts_T_Chk h).1 i hi
  --> i : ℕ;  hi : i < 110;  w✝⁴ : Act → ℝ;  w✝³ w✝² : Conf → ℝ;  w✝¹ w✝ : Vec
  --> V' : GoalV (N_t i) (T_Z i) w✝⁴ w✝³ w✝² (N i) (M i) w✝¹ w✝ (T_br i) (T_bR i) (T_b i)
  --> D : GoalD2 (N_t i) w✝⁴ w✝³ w✝² (T_d i) ∧ GoalV2 (N_t i) w✝⁴ w✝³ w✝² (N i) w✝¹ w✝ (T_v i)
  --> left✝⁶ : 0 < T_Z i;  left✝⁵ : 0 ≤ T_d i 7;  left✝⁴ : |T_phi i| ≤ 50;  left✝³ : E_t (T_n i) ≤ N_t i
  --> left✝² : E_cl (T_n i) < 8;  left✝¹ : 0 < E_Ab (T_n i);  left✝ : 0 < E_al (E_cl (T_n i))
  --> right✝ : T_ib i < 110 ∧ (T_ib i = 0 ∨ N_t (T_ib i) ≤ 0.37 * N_t i)  ⊢ (long)
  refine (rate_up h hi V' D (b.2 i hi) (M' i) (F i)).trans_eq ?_; simp only [av, add_assoc, add_sub_assoc, add_right_inj]; levels
  --> j : ℕ;  hj : j < 61;  x : Pt  ⊢ (long)
  have : 0 < T_D s i j ∧ 0 < T_pu s i j := by cont
  cases this; simp only [hF]; field_simp; /-> this : ∀ (i j : ℕ), BM (F i j);  left✝ : 0 < T_D s i j;  right✝ : 0 < T_pu s i j  ⊢ (long) -/ ring

end AP.Tx
end
end

section -- T.Sec
/-! The block and the other sectors in one format. -/

open MeasureTheory Finset Numerics

noncomputable section
set_option maxHeartbeats 400000

namespace AP.Tx
open Nx

structure Links (N : Fock) (M : ℕ → Fock) (n : ℝ → Law Survey) (d : ℕ → Act → ℝ) : Prop where
  bm : BF N ∧ ∀ k, BF (M k)
  hub : Hub N (∑ k ∈ range 60, M (k + 1))
  H : GoalH (T_W 1) T_eH (T_uu 1) (T_l 2 1)
  tail : GoalTail T_eT
  Z : GoalZ (T_W 1) N (M 1) n T_phi T_u d (T_c 1) T_near T_size T_dd
  R : GoalR (T_W 0) (n 0) T_rho T_eR
  sec : ∀ k, 2 ≤ k → k < 61 → Sector k T_tH (T_W k) N (M k) (T_c k)
  sum : ∀ θ ν, |θ| ≤ 1e-5 → Good ν → |G (ωθ θ) ν ν ν - ∑ k ∈ range 60, Gs (k + 1) θ ν| ≤ 1e-23

variable {s k : ℕ} {θ : ℝ} {N F : Fock} {M : ℕ → Fock} {n : ℝ → Law Survey} {d : ℕ → Act → ℝ} {μ ν : Law Survey} {f g a : ℕ → ℝ}

def cen (N : Fock) (ν : Law Survey) (k : ℕ) : Fock := if k = 1 then NN ν else N
@[fun_prop] theorem bm_cen (i j) (h : BF N) : BM (cen N ν k i j) := by unfold cen; /-> ⊢ BM ((if k = 1 then NN ν else N) i j) -/ split_ifs <;> cont
def Ud (d : ℕ → Act → ℝ) : Fock := lev1 fun i s ↦ T_u i * d i s
theorem Nθ_zero {φ} : Nθ N φ d 0 = N := by ext; /-> x✝² x✝¹ : ℕ;  x✝ : Pt  ⊢ Nθ N φ d 0 x✝² x✝¹ x✝ = N x✝² x✝¹ x✝ -/ simp [Nθ]
theorem θ0 : |(0 : ℝ)| ≤ 1e-5 := by norm_num

abbrev Sec (k : ℕ) : Prop := 1 ≤ k ∧ k < 61
theorem sec_le (e : ℝ) (h : ∀ k, Sec k → f k ≤ g k + if k = 1 then e else 0) : ∑ k ∈ range 60, f (k + 1) ≤ ∑ k ∈ range 60, g (k + 1) + e := by
  simpa [sum_add_distrib] using sum_le_sum (s := range 60) fun k a ↦ h (k + 1) (by grind)

variable (h : Facts) (L : Links N M n d)
include h

theorem signs (hk : Sec k) : (0 ≤ T_R 0 k ∧ 0 ≤ T_R 1 k) ∧ 0 ≤ T_R 2 k ∧ 0 ≤ T_l 2 k := by
  have := (facts_T_Chk h).2.2.1 (k - 1) (by omega); rw [Nat.sub_add_cancel hk.1] at this
  --> this : ∀ a < 3, 0 ≤ T_R a k ∧ 0 ≤ T_l 2 k
  exact ⟨⟨(this 0 (by simp)).1, (this 1 (by simp)).1⟩, this 2 (by simp)⟩

theorem block_cs {X : Fock} (e : ∀ i j, 1 < j → ∀ x, X i j x = 0) (b : BF X ∧ BF F := by cont) : |ip 1 X F| ≤ nrm (T_W 1)⁻¹ X * nrm (T_W 1) F :=
  ip_cs (fun i j ↦ (T_W 1 i j)⁻¹) _ fun i hi j _ ↦ (lt_or_ge j 2).imp (fun e ↦ by simp [((facts_T_Chk h).2.1 i hi j e).ne']) (funext <| e i j ·)

include L

theorem Links.near (hθ : |θ| ≤ 1e-5) (k) : nrm (T_W k) (cen N (n θ) k - Nθ N T_phi d θ) ≤ T_r 0 k + |θ| * T_r 1 k := by
  have := L.bm; have := L.Z.bm.1
  --> this✝ : (∀ (i j : ℕ), BM (N i j)) ∧ ∀ (k i j : ℕ), BM (M k i j);  this : ∀ (i : ℕ), BM (d i)
  obtain rfl | e := eq_or_ne k 1
  --> ⊢ nrm (T_W 1) (cen N (n θ) 1 - Nθ N T_phi d θ) ≤ T_r 0 1 + |θ| * T_r 1 1
  · exact L.Z.r θ hθ
  --> e : k ≠ 1
  simp only [cen, T_r, e, ↓reduceIte, one_ne_zero, zero_add]
  --> ⊢ nrm (T_W k) (N - Nθ N T_phi d θ) ≤ |θ| * √(∑ i ∈ range 110, ∑ j ∈ range 61, N_c i * T_W k i j * ((1.003 * if j = 1 then 2 else 1) * T_phi i ^ 2 * T_size i j + if j = 1 then 2 * (T_dd i 0 + T_dd i 1) else 0))
  rw [← Real.sqrt_sq_eq_abs, ← Real.sqrt_mul (by cont)]; simp only [mul_sum, mul_left_comm (θ ^ 2)]
  --> ⊢ nrm (T_W k) (N - Nθ N T_phi d θ) ≤ √(∑ x ∈ range 110, ∑ x_1 ∈ range 61, N_c x * T_W k x x_1 * (θ ^ 2 * ((1.003 * if x_1 = 1 then 2 else 1) * T_phi x ^ 2 * T_size x x_1 + if x_1 = 1 then 2 * (T_dd x 0 + T_dd x 1) else 0)))
  refine lev_le _ fun i hi j hj ↦ ?_
  --> i : ℕ;  hi : i < 110;  j : ℕ;  hj : j < 61
  --> ⊢ N_t i ^ j * ∫ x ~ Γ j, (N - Nθ N T_phi d θ) i j x * (N - Nθ N T_phi d θ) i j x ≤ θ ^ 2 * ((1.003 * if j = 1 then 2 else 1) * T_phi i ^ 2 * T_size i j + if j = 1 then 2 * (T_dd i 0 + T_dd i 1) else 0)
  have e := (exp_near hθ ((facts_T_Chk h).1 i hi).2.2.1 0).2.2.1
  --> e : (Real.exp (θ * T_phi i) - 1) ^ 2 ≤ 1.003 * (θ * T_phi i) ^ 2
  have u := le_of_abs_le (L.Z.dsq i hi)
  --> u : (N_t i * ∫ s ~ leb, d i s * d i s) - T_dd i 0 ≤ T_dd i 1
  have v : N_t i ^ j * ∫ x ~ Γ j, lev1 d i j x * lev1 d i j x ≤ (if j = 1 then 2 * (T_dd i 0 + T_dd i 1) else 0) / 2 := by
    obtain rfl | e := eq_or_ne j 1 <;> [skip; simp [lev1, e]]
    --> hj : 1 < 61
    --> ⊢ N_t i ^ 1 * ∫ x ~ Γ 1, lev1 d i 1 x * lev1 d i 1 x ≤ (if 1 = 1 then 2 * (T_dd i 0 + T_dd i 1) else 0) / 2
    isimp [int_Γ1, lev1, if_true, cons_zero]; /-> ⊢ N_t i ^ 1 * ∫ s ~ leb, d i s * d i s ≤ 2 * (T_dd i 0 + T_dd i 1) / 2 -/ linear_combination u
  grw [← L.Z.size i hi j hj, ← (le_div_iff₀ two_pos).1 v]; ipull; imono x; pis; simp only [Nθ]
  --> x : Pt
  --> ⊢ N_t i ^ j * ((N i j x - (Real.exp (θ * T_phi i) * N i j x + θ * lev1 d i j x)) * (N i j x - (Real.exp (θ * T_phi i) * N i j x + θ * lev1 d i j x))) ≤ θ ^ 2 * (… * (N_t i ^ j * (N i j x * N i j x))) + θ ^ 2 * (N_t i ^ j * (lev1 d i j x * lev1 d i j x) * 2)
  split_ifs with o
  --> o : j = 1  ⊢ … ≤ θ ^ 2 * (1.003 * 2 * T_phi i ^ 2 * (N_t i ^ j * (N i j x * N i j x))) + …
  · linear_combination N_t i ^ j * (2 * N i j x ^ 2 * e + sq_nonneg (((θ * T_phi i).exp - 1) * N i j x - θ * lev1 d i j x))
  --> o : ¬j = 1  ⊢ … ≤ θ ^ 2 * (1.003 * 1 * T_phi i ^ 2 * (N_t i ^ j * (N i j x * N i j x))) + …
  · rw [lev1, if_neg o]; /-> ⊢ N_t i ^ j * ((N i j x - (Real.exp (θ * T_phi i) * N i j x + θ * 0)) * (N i j x - (Real.exp (θ * T_phi i) * N i j x + θ * 0))) ≤ … + θ ^ 2 * (N_t i ^ j * (0 * 0) * 2) -/ linear_combination N_t i ^ j * N i j x ^ 2 * e

theorem Links.pair_d (b : BF F := by cont) : |ip 1 (Ud d) F| ≤ T_Dn * nrm (T_W 1) F := by
  have := L.Z.bm.1
  --> this : ∀ (i : ℕ), BM (d i)
  refine (block_cs (X := Ud d) h fun i j e x ↦ if_neg e.ne').trans (mul_le_mul_of_nonneg_right (Real.sqrt_le_sqrt (ip_ws.trans_le (ws_mono fun i hi ↦ ?_))) (by cont))
  --> i : ℕ;  hi : i < 110
  --> ⊢ ipv (N_t i) ((T_W 1)⁻¹ i) (Ud d i) (Ud d i) ≤ T_u i ^ 2 / T_W 1 i 1 * (T_dd i 0 + T_dd i 1)
  rw [Ud, ipv_lev1]; isplit [mul_mul_mul_comm (T_u i) (d ..), Pi.inv_apply]; /-> ⊢ (T_W 1 i 1)⁻¹ * (N_t i * (T_u i * T_u i * ∫ x ~ leb, d i x * d i x)) ≤ … -/ linear_combination T_u i ^ 2 / T_W 1 i 1 * le_of_abs_le (L.Z.dsq i hi)

theorem Links.pair_R (hθ : |θ| ≤ 1e-5) (F) (b : BF F := by cont) (t : |θ| ≤ 2.5e-7 := by norm_num) :
    |ip 1 (Ms 1 θ (n θ)) F - (ip 1 (M 1) F + θ * ip 1 (lev0 T_phi) F + θ * ip 1 (Ud d) F)| ≤ (T_c 1 7 + |θ| * T_c 1 8) * nrm (T_W 1) F := by
  have := L.Z.bm
  --> this : (∀ (i : ℕ), BM (d i)) ∧ ∀ (i j : ℕ), BM (M 1 i j)
  isimp [← smul_ip, ← add_ip, ← sub_ip]; grw [← L.Z.R θ hθ t]
  --> ⊢ |ip 1 (Ms 1 θ (n θ) - (M 1 + θ • lev0 T_phi + θ • Ud d)) F| ≤ nrm (T_W 1)⁻¹ (Ms 1 θ (n θ) - (M 1 + θ • lev0 T_phi + θ • lev1 fun i s => T_u i * d i s)) * nrm (T_W 1) F
  refine block_cs h fun i j e x ↦ ?_
  --> i j : ℕ;  e : 1 < j;  x : Pt  ⊢ (Ms 1 θ (n θ) - (M 1 + θ • lev0 T_phi + θ • Ud d)) i j x = 0
  simp [L.Z.low i j e, Ud, lev0, lev1, Ms, Mr, Mker, Ex.sd, show j ≠ 0 ∧ j ≠ 1 ∧ ¬j ≤ 1 by omega]

theorem Links.below (hθ : |θ| ≤ 1e-5) (th : |θ| ≤ T_tH) (g : Good ν) (k) (hk : Sec k) :
    Alo (T_c k) θ - 1.5 * (T_q (T_m s 0 k) 1 (T_R 0 k) (T_r 0 k) (T_R 0 k) (T_r 0 k) + 2 * |θ| * T_q (T_m s 0 k) 1 (T_R 0 k) (T_r 0 k) (T_R 1 k) (T_r 1 k) +
      |θ| ^ 2 * T_q (T_m s 0 k) 1 (T_R 1 k) (T_r 1 k) (T_R 1 k) (T_r 1 k) + (1 + T_m s 0 k) * ip (T_W k) (NN ν - Nθ N T_phi d θ) (NN ν - Nθ N T_phi d θ)) ≤
    Gs k θ ν + 3 * ip 1 (M k) (NN ν) +
      if k = 1 then T_eH + 3 * θ * (ip 1 (lev0 T_phi) (NN ν) + ip 1 (Ud d) (NN ν - Nθ N T_phi d θ)) + 3 * |θ| * T_Dn * (T_r 0 1 + |θ| * T_r 1 1) else 0 := by
  have := L.bm; have := L.Z.bm.1; have ⟨_, _⟩ := signs h hk
  --> this✝ : (∀ (i j : ℕ), BM (N i j)) ∧ ∀ (k i j : ℕ), BM (M k i j);  this : ∀ (i : ℕ), BM (d i)
  --> left✝ : 0 ≤ T_R 0 k ∧ 0 ≤ T_R 1 k;  right✝ : 0 ≤ T_R 2 k ∧ 0 ≤ T_l 2 k
  have r := L.near h hθ k; have q := quad (NN ν) (T_m s 0 k) 1 (T_R 0 k + |θ| * T_R 1 k) r
  --> r : nrm (T_W k) (cen N (n θ) k - Nθ N T_phi d θ) ≤ T_r 0 k + |θ| * T_r 1 k
  --> q : 2 * (T_R 0 k + |θ| * T_R 1 k) * nrm (T_W k) (NN ν - cen N (n θ) k) + 1 * nrm (T_W k) (NN ν - cen N (n θ) k) ^ 2 ≤ (1 + T_m s 0 k) * ip (T_W k) (NN ν - Nθ N T_phi d θ) (NN ν - Nθ N T_phi d θ) + T_q (T_m s 0 k) 1 (T_R 0 k + |θ| * T_R 1 k) (T_r 0 k + |θ| * T_r 1 k) (T_R 0 k + |θ| * T_R 1 k) (T_r 0 k + |θ| * T_r 1 k)
  obtain rfl | e := eq_or_ne k 1 <;> simp only [T_q, T_R, cen, ↓reduceIte, Nat.reduceEqDiff, false_and, Nat.reduceAdd] at q r ⊢
  --> hk : Sec 1;  left✝ : 0 ≤ T_R 0 1 ∧ 0 ≤ T_R 1 1;  right✝ : 0 ≤ T_R 2 1 ∧ 0 ≤ T_l 2 1
  --> r : nrm (T_W 1) (NN (n θ) - Nθ N T_phi d θ) ≤ T_r 0 1 + |θ| * T_r 1 1  ⊢ (long)
  · have b := L.H.below θ _ hθ (L.Z.good θ hθ) ν g _ rfl; have l := L.Z.lo θ hθ; have p := le_of_abs_le (L.pair_R h hθ (t := th.trans (facts_T_In h).1) (NN ν - NN (n θ)))
    --> b : Gs 1 θ (n θ) + 3 * ip 1 (Ms 1 θ (n θ)) (NN (n θ)) - T_eH - 3 * 0 * nrm (T_W 1) (NN ν - NN (n θ)) - 1.5 * nrm (T_W 1) (NN ν - NN (n θ)) ^ 2 ≤ Gs 1 θ ν + 3 * ip 1 (Ms 1 θ (n θ)) (NN ν)
    --> l : Alo (T_c 1) θ ≤ Gs 1 θ (n θ) + 3 * ip 1 (M 1 + θ • lev0 T_phi) (NN (n θ))
    --> p : ip 1 (Ms 1 θ (n θ)) (NN ν - NN (n θ)) - (ip 1 (M 1) (NN ν - NN (n θ)) + θ * ip 1 (lev0 T_phi) (NN ν - NN (n θ)) + θ * ip 1 (Ud d) (NN ν - NN (n θ))) ≤ (T_c 1 7 + |θ| * T_c 1 8) * nrm (T_W 1) (NN ν - NN (n θ))
    --> ⊢ (long)
    have u := neg_abs_le (θ * ip 1 (Ud d) (NN (n θ) - Nθ N T_phi d θ)); grw [abs_mul, L.pair_d h, r] at u
    --> u : -(|θ| * (T_Dn * (T_r 0 1 + |θ| * T_r 1 1))) ≤ θ * ip 1 (Ud d) (NN (n θ) - Nθ N T_phi d θ)
    --> ⊢ (long)
    isimp [@ip_sub 1, add_ip, smul_ip] at l p u ⊢; linear_combination 1.5 * q + b + l + 3 * p + 3 * u
  --> r : nrm (T_W k) ((if k = 1 then NN (n θ) else N) - Nθ N T_phi d θ) ≤ T_r 0 k + |θ| * T_r 1 k
  --> e : k ≠ 1  ⊢ (long)
  have ⟨b, _⟩ := L.sec k (by omega) hk.2
  --> b : ∀ (θ : ℝ), |θ| ≤ 1e-5 → |θ| ≤ T_tH → Below k θ (T_W k) N (M k) (Alo (T_c k) θ) (T_c k 7 + |θ| * T_c k 8)
  --> right✝ : Above k (fun x x_1 => 1.42) 1 (T_W k) N (M k) (T_c k 0 + T_c k 5) (T_c k 6)  ⊢ (long)
  simp only [e, ↓reduceIte] at q ⊢; /-> q : 2 * (T_c k 7 + |θ| * T_c k 8) * nrm (T_W k) (NN ν - N) + 1 * nrm (T_W k) (NN ν - N) ^ 2 ≤ … + ((1 * (T_r 0 k + |θ| * T_r 1 k) + (T_c k 7 + |θ| * T_c k 8)) * (1 * (T_r 0 k + |θ| * T_r 1 k) + (T_c k 7 + |θ| * T_c k 8)) / T_m s 0 k + 1 * (T_r 0 k + |θ| * T_r 1 k) * (T_r 0 k + |θ| * T_r 1 k) + (T_c k 7 + |θ| * T_c k 8) * (T_r 0 k + |θ| * T_r 1 k) + (T_c k 7 + |θ| * T_c k 8) * (T_r 0 k + |θ| * T_r 1 k))  ⊢ (long) -/ linear_combination 1.5 * q + b θ hθ th ν g _ rfl

theorem Links.above (hk : Sec k) :
    Above k (T_uu k) (T_l 2 k) (T_W k) (cen N (n 0) k) (M k) (T_c k 0 + T_l 0 k * T_c k (if k = 1 then 1 else 5) + if k = 1 then T_eH else 0) (T_R 2 k) := by
  obtain e | rfl := ne_or_eq k 1
  --> e : k ≠ 1
  · have ⟨_, a⟩ := L.sec k (by omega) hk.2; unfold T_uu; /-> left✝ : ∀ (θ : ℝ), |θ| ≤ 1e-5 → |θ| ≤ T_tH → Below k θ (T_W k) N (M k) (Alo (T_c k) θ) (T_c k 7 + |θ| * T_c k 8);  a : Above k (fun x x_1 => 1.42) 1 (T_W k) N (M k) (T_c k 0 + T_c k 5) (T_c k 6)  ⊢ Above k (fun i j => if k = 1 then H_uu i j else 1.42) (T_l 2 k) (T_W k) (cen N (n 0) k) (M k) … (T_R 2 k) -/ simpa [T_l, T_R, cen, e] using a
  --> hk : Sec 1
  --> ⊢ Above 1 (T_uu 1) (T_l 2 1) (T_W 1) (cen N (n 0) 1) (M 1) (T_c 1 0 + T_l 0 1 * T_c 1 (if 1 = 1 then 1 else 5) + if 1 = 1 then T_eH else 0) (T_R 2 1)
  simp [T_l.eq_1 0, T_R, cen]; intro ν g X _
  --> ν : Law Survey;  g : Good ν;  X : Fock;  a✝ : ∀ (i j : ℕ), BM (X i j)
  --> ⊢ Gs 1 0 ν + 3 * ip 1 (Ms 1 0 ν) (NN ν - X) + 3 * ip 1 (M 1) X ≤ T_c 1 0 + T_c 1 1 + T_eH + 3 * T_c 1 7 * nrm (T_W 1) (X - NN (n 0)) + 1.5 * (ip (T_uu 1 * T_W 1) (NN ν - X) (NN ν - X) + T_l 2 1 * nrm (T_W 1) (X - NN (n 0)) ^ 2) ∧ ip 1 (Ms 1 0 ν - M 1) X ≤ (T_c 1 7 + 3e-8 + T_l 2 1 ^ 2 * nrm (T_W 1) (NN ν - NN (n 0))) * nrm (T_W 1) X
  have := L.bm; have ⟨a, b⟩ := L.H.above _ (L.Z.good 0 θ0) ν g X ‹_›
  --> this : (∀ (i j : ℕ), BM (N i j)) ∧ ∀ (k i j : ℕ), BM (M k i j)
  --> a : Gs 1 0 ν + 3 * ip 1 (Ms 1 0 ν) (NN ν - X) + 3 * ip 1 (Ms 1 0 (n 0)) X ≤ Gs 1 0 (n 0) + 3 * ip 1 (Ms 1 0 (n 0)) (NN (n 0)) + T_eH + 3 * 0 * nrm (T_W 1) (X - NN (n 0)) + 1.5 * (ip (T_uu 1 * T_W 1) (NN ν - X) (NN ν - X) + T_l 2 1 * nrm (T_W 1) (X - NN (n 0)) ^ 2)
  --> b : ip 1 (Ms 1 0 ν - Ms 1 0 (n 0)) X ≤ (0 + 3e-8 + T_l 2 1 ^ 2 * nrm (T_W 1) (NN ν - NN (n 0))) * nrm (T_W 1) X
  have p := L.pair_R h θ0 X; have q := L.pair_R h θ0 (X - NN (n 0)); isimp [abs_zero, zero_mul, add_zero, abs_le, @ip_sub 1, @sub_ip 1] at p q a b ⊢
  --> p : -(T_c 1 7 * nrm (T_W 1) X) ≤ ip 1 (Ms 1 0 (n 0)) X - ip 1 (M 1) X ∧ ip 1 (Ms 1 0 (n 0)) X - ip 1 (M 1) X ≤ T_c 1 7 * nrm (T_W 1) X
  --> q : -(T_c 1 7 * nrm (T_W 1) (X - NN (n 0))) ≤ ip 1 (Ms 1 0 (n 0)) X - ip 1 (Ms 1 0 (n 0)) (NN (n 0)) - (ip 1 (M 1) X - ip 1 (M 1) (NN (n 0))) ∧ ip 1 (Ms 1 0 (n 0)) X - ip 1 (Ms 1 0 (n 0)) (NN (n 0)) - (ip 1 (M 1) X - ip 1 (M 1) (NN (n 0))) ≤ T_c 1 7 * nrm (T_W 1) (X - NN (n 0))
  --> a : Gs 1 0 ν + 3 * (ip 1 (Ms 1 0 ν) (NN ν) - ip 1 (Ms 1 0 ν) X) + 3 * ip 1 (Ms 1 0 (n 0)) X ≤ …
  --> b : ip 1 (Ms 1 0 ν) X - ip 1 (Ms 1 0 (n 0)) X ≤ …
  --> ⊢ Gs 1 0 ν + 3 * (ip 1 (Ms 1 0 ν) (NN ν) - ip 1 (Ms 1 0 ν) X) + 3 * ip 1 (M 1) X ≤ … ∧ ip 1 (Ms 1 0 ν) X - ip 1 (M 1) X ≤ …
  exact ⟨by linear_combination a + L.Z.up + 3 * q.1, by linear_combination b + p.2⟩

theorem Links.near0 (k) : nrm (T_W k) (cen N (n 0) k - N) ≤ T_r 0 k := by simpa [Nθ_zero] using L.near h θ0 k

theorem Links.three (s m) (g : Good ν) (X) (f : BF X := by cont) :
    ∑ k ∈ range 60, (Gs (k + 1) 0 ν + 3 * ip 1 (Ms (k + 1) 0 ν) (NN ν - X) + 3 * ip 1 (M (k + 1)) X) ≤ T_Au s m - T_e + T_eH +
      1.5 * ∑ k ∈ range 60, (ip (T_uu (k + 1) * T_W (k + 1)) (NN ν - X) (NN ν - X) + (T_l 2 (k + 1) + T_m s m (k + 1)) * ip (T_W (k + 1)) (X - N) (X - N)) := by
  have := L.bm; rw [T_Au, add_sub_cancel_right, show T_eH = ∑ k ∈ range 60, if k + 1 = 1 then T_eH else 0 by simp]; simp only [mul_sum, ← sum_add_distrib]
  --> this : (∀ (i j : ℕ), BM (N i j)) ∧ ∀ (k i j : ℕ), BM (M k i j)
  --> ⊢ … ≤ ∑ x ∈ range 60, ((T_c (x + 1) 0 + T_l 0 (x + 1) * T_c (x + 1) (if x + 1 = 1 then 1 else 5) + 1.5 * T_q (T_m s m (x + 1)) (T_l 2 (x + 1)) (T_R 2 (x + 1)) (T_r 0 (x + 1)) (T_R 2 (x + 1)) (T_r 0 (x + 1)) + if x + 1 = 1 then T_eH else 0) + 1.5 * (ip (T_uu (x + 1) * T_W (x + 1)) (NN ν - X) (NN ν - X) + (T_l 2 (x + 1) + T_m s m (x + 1)) * ip (T_W (x + 1)) (X - N) (X - N)))
  refine sum_le_sum fun k a ↦ ?_; have hk : Sec (k + 1) := by have := mem_range.1 a; unfold Sec; /-> k : ℕ;  a : k ∈ range 60;  this : k < 60  ⊢ 1 ≤ k + 1 ∧ k + 1 < 61 -/ omega
  --> k : ℕ;  a : k ∈ range 60
  --> ⊢ … + 3 * ip 1 (M (k + 1)) X ≤ (T_c (k + 1) 0 + T_l 0 (k + 1) * T_c (k + 1) (if k + 1 = 1 then 1 else 5) + 1.5 * T_q (T_m s m (k + 1)) (T_l 2 (k + 1)) (T_R 2 (k + 1)) (T_r 0 (k + 1)) (T_R 2 (k + 1)) (T_r 0 (k + 1)) + if k + 1 = 1 then T_eH else 0) + 1.5 * (ip (T_uu (k + 1) * T_W (k + 1)) (NN ν - X) (NN ν - X) + (T_l 2 (k + 1) + T_m s m (k + 1)) * ip (T_W (k + 1)) (X - N) (X - N))
  have ⟨_, _, _⟩ := signs h hk; have a := (L.above h hk ν g X f).1
  --> left✝¹ : 0 ≤ T_R 0 (k + 1) ∧ 0 ≤ T_R 1 (k + 1);  left✝ : 0 ≤ T_R 2 (k + 1)
  --> right✝ : 0 ≤ T_l 2 (k + 1)
  --> a : Gs (k + 1) 0 ν + 3 * ip 1 (Ms (k + 1) 0 ν) (NN ν - X) + 3 * ip 1 (M (k + 1)) X ≤ (T_c (k + 1) 0 + T_l 0 (k + 1) * T_c (k + 1) (if k + 1 = 1 then 1 else 5) + if k + 1 = 1 then T_eH else 0) + 3 * T_R 2 (k + 1) * nrm (T_W (k + 1)) (X - cen N (n 0) (k + 1)) + 1.5 * (ip (T_uu (k + 1) * T_W (k + 1)) (NN ν - X) (NN ν - X) + T_l 2 (k + 1) * nrm (T_W (k + 1)) (X - cen N (n 0) (k + 1)) ^ 2)
  linear_combination a + 1.5 * quad X (T_m s m (k + 1)) (T_l 2 (k + 1)) (T_R 2 (k + 1)) (L.near0 h (k + 1))

theorem Links.dual (s F k) (hk : Sec k) (f : BF F) : 2 * ip 1 (Ms k 0 (n 0) - M k) F ≤ T_X k ^ 2 / T_m s 2 k + T_m s 2 k * ip (T_W k) F F := by
  grw [← nrm_sq, ← amgm _, (L.above h hk _ (L.Z.good 0 θ0) F f).2, T_X, cen]; gcongr; split_ifs
  --> h✝ : k = 1  ⊢ nrm (T_W k) (NN (n 0) - NN (n 0)) ≤ 0
  exacts [by simp [nrm, ip], lev_le _ L.Z.near]

end AP.Tx
end
end

section -- T.Main
/-! The lower bound, the upper bound at fixed points, and the existence of one. -/

open MeasureTheory Finset Numerics

noncomputable section
set_option maxHeartbeats 400000

namespace AP.Tx
open Nx

variable {s : ℕ} {θ : ℝ} {N : Fock} {M : ℕ → Fock} {n : ℝ → Law Survey} {d : ℕ → Act → ℝ} {μ ν : Law Survey} {a : ℕ → ℝ} (h : Facts) (L : Links N M n d)
include L

theorem Links.split (hθ : |θ| ≤ 1e-5) (g : Good (V μ)) : |bethe (ωθ θ) μ - (3 * Ent (V μ) + ∑ k ∈ range 60, Gs (k + 1) θ (V μ))| ≤ T_e - T_eH := by
  have a := abs_le.1 (L.R.rule μ); have b := abs_le.1 (L.sum θ _ hθ g)
  --> a : (-T_eR ≤ F μ - link μ (V μ) - avg fun x τ => 1 - ch (V μ) τ + ch (V μ) τ * Real.log (ch (V μ) τ)) ∧ (F μ - link μ (V μ) - avg fun x τ => 1 - ch (V μ) τ + ch (V μ) τ * Real.log (ch (V μ) τ)) ≤ T_eR
  --> b : -1e-23 ≤ G (ωθ θ) (V μ) (V μ) (V μ) - ∑ k ∈ range 60, Gs (k + 1) θ (V μ) ∧ G (ωθ θ) (V μ) (V μ) (V μ) - ∑ k ∈ range 60, Gs (k + 1) θ (V μ) ≤ 1e-23
  rw [bethe, T_e, Ent, abs_le]; /-> ⊢ -(3 * T_eR + T_eH + 1e-23 - T_eH) ≤ 3 * F μ + G (ωθ θ) (V μ) (V μ) (V μ) - 3 * link μ (V μ) - ((3 * avg fun x τ => 1 - ch (V μ) τ + ch (V μ) τ * Real.log (ch (V μ) τ)) + ∑ k ∈ range 60, Gs (k + 1) θ (V μ)) ∧ 3 * F μ + G (ωθ θ) (V μ) (V μ) (V μ) - 3 * link μ (V μ) - ((3 * avg fun x τ => 1 - ch (V μ) τ + ch (V μ) τ * Real.log (ch (V μ) τ)) + ∑ k ∈ range 60, Gs (k + 1) θ (V μ)) ≤ 3 * T_eR + T_eH + 1e-23 - T_eH -/ exact ⟨by linear_combination 3 * a.1 + b.1, by linear_combination 3 * a.2 + b.2⟩

include h

theorem Links.lower (s) (hs : s < 6 ∧ s % 5 < 2) (hθ : |θ| ≤ 1e-5) (th : |θ| ≤ T_tH) (g : Good (V μ)) :
    T_L0 s + θ * T_L1 - |θ| * T_L2 s + θ ^ 2 * T_L3 s + 1.5 * T_m s 0 0 * nrm (T_W 0) (NN (V μ) - Nθ N T_phi d θ) ^ 2 ≤ bethe (ωθ θ) μ := by
  have := L.bm; have := L.Z.bm.1
  --> this✝ : (∀ (i j : ℕ), BM (N i j)) ∧ ∀ (k i j : ℕ), BM (M k i j);  this : ∀ (i : ℕ), BM (d i)
  have a := L.hub.lo h (buds_good h (hs.imp_right Nat.lt_succ_of_lt) g) hθ; have b := sec_le _ (L.below (s := s) h hθ th g)
  --> a : T_Lo s + θ * T_F1 + θ ^ 2 * T_F2 + 2 * ip 1 (∑ k ∈ range 60, M (k + 1) + θ • lev0 T_phi) (NN (V μ)) + ip (T_V s) (NN (V μ) - Nφ N θ) (NN (V μ) - Nφ N θ) ≤ 2 * Ent (V μ)
  rw [show NN (V μ) - Nφ N θ = NN (V μ) - Nθ N T_phi d θ + θ • lev1 d by ext; simp [Nθ, Nφ]; ring, add_ip, sum_ip, smul_ip] at a
  --> a : T_Lo s + θ * T_F1 + θ ^ 2 * T_F2 + 2 * (∑ k ∈ range 60, ip 1 (M (k + 1)) (NN (V μ)) + θ * ip 1 (lev0 T_phi) (NN (V μ))) + ip (T_V s) (NN (V μ) - Nθ N T_phi d θ + θ • lev1 d) (NN (V μ) - Nθ N T_phi d θ + θ • lev1 d) ≤ 2 * Ent (V μ)
  have : BF (NN (V μ) - Nθ N T_phi d θ) := by cont
  generalize NN (V μ) - _ = e at *
  --> e : Fock;  a : … + ip (T_V s) (e + θ • lev1 d) (e + θ • lev1 d) ≤ 2 * Ent (V μ)
  --> this : ∀ (i j : ℕ), BM (e i j)
  --> ⊢ T_L0 s + θ * T_L1 - |θ| * T_L2 s + θ ^ 2 * T_L3 s + 1.5 * T_m s 0 0 * nrm (T_W 0) e ^ 2 ≤ bethe (ωθ θ) μ
  have c : T_Dq s ≤ ip (fun i _ ↦ T_dc s i) (lev1 d) (lev1 d) := ip_ws ▸ ws_mono fun i hi ↦ by
    --> i : ℕ;  hi : i < 110
    --> ⊢ T_dc s i * T_dd i 0 - |T_dc s i| * T_dd i 1 ≤ ipv (N_t i) (fun x => T_dc s i) (lev1 d i) (lev1 d i)
    grw [ipv_lev1, ← L.Z.dsq i hi, ← abs_mul, ← neg_le_abs]; /-> ⊢ T_dc s i * T_dd i 0 - -(T_dc s i * ((N_t i * ∫ s ~ leb, d i s * d i s) - T_dd i 0)) ≤ T_dc s i * (N_t i * ∫ s ~ leb, d i s * d i s) -/ linear_combination
  --> c : T_Dq s ≤ ip (fun i x => T_dc s i) (lev1 d) (lev1 d)
  have q : θ ^ 2 * ip (fun i _ ↦ T_dc s i) (lev1 d) (lev1 d) + 2 * θ * ip 1 (Ud d) e + T_m s 0 0 * ip (T_W 0) e e +
      ∑ k ∈ range 60, (1 + T_m s 0 (k + 1)) * ip (T_W (k + 1)) e e ≤ ip (T_V s) (e + θ • lev1 d) (e + θ • lev1 d) := by
    rates; levels; simp only [← mul_assoc, Ud, lev1, T_dc]; sums
    --> i : ℕ;  hi : i < 110;  j : ℕ;  hj : j < 61;  x : Pt  ⊢ (long)
    have := ((facts_T_Chk h).2.2.2.1 s hs.1 i hi j hj).resolve_left hs.2.not_ge; simp only [add_mul, one_mul, sum_add_distrib] at this; split_ifs at this ⊢ with o
    --> o : j = 1
    --> this : T_m s 0 0 * T_W 0 i j + (∑ x ∈ range 60, T_W (x + 1) i j + ∑ x ∈ range 60, T_m s 0 (x + 1) * T_W (x + 1) i j) ≤ T_V s i j - T_p s 5 i 0
    --> ⊢ θ ^ 2 * (T_V s i 1 - (T_V s i 1 - T_u i) ^ 2 / T_p s 5 i 0) * d i (x 0) * d i (x 0) + 2 * θ * (T_u i * d i (x 0)) * e i j x + T_m s 0 0 * T_W 0 i j * e i j x * e i j x + ((∑ i_1 ∈ range 60, T_W (i_1 + 1) i j) * e i j x * e i j x + (∑ i_1 ∈ range 60, T_m s 0 (i_1 + 1) * T_W (i_1 + 1) i j) * e i j x * e i j x) ≤ T_V s i j * (e i j x + θ * d i (x 0)) * (e i j x + θ * d i (x 0))
    · subst o; linear_combination e i 1 x ^ 2 * this + amgm (T_p s 5 i 0) (θ * (T_u i - T_V s i 1) * d i (x 0)) (e i 1 x)
    --> o : ¬j = 1
    --> this : T_m s 0 0 * T_W 0 i j + (∑ x ∈ range 60, T_W (x + 1) i j + ∑ x ∈ range 60, T_m s 0 (x + 1) * T_W (x + 1) i j) ≤ T_V s i j - 0
    --> ⊢ θ ^ 2 * (T_V s i 1 - (T_V s i 1 - T_u i) ^ 2 / T_p s 5 i 0) * 0 * 0 + 2 * θ * 0 * e i j x + T_m s 0 0 * T_W 0 i j * e i j x * e i j x + ((∑ i_1 ∈ range 60, T_W (i_1 + 1) i j) * e i j x * e i j x + (∑ i_1 ∈ range 60, T_m s 0 (i_1 + 1) * T_W (i_1 + 1) i j) * e i j x * e i j x) ≤ T_V s i j * (e i j x + θ * 0) * (e i j x + θ * 0)
    · linear_combination e i j x ^ 2 * this
  --> q : θ ^ 2 * ip (fun i x => T_dc s i) (lev1 d) (lev1 d) + 2 * θ * ip 1 (Ud d) e + T_m s 0 0 * ip (T_W 0) e e + ∑ k ∈ range 60, (1 + T_m s 0 (k + 1)) * ip (T_W (k + 1)) e e ≤ ip (T_V s) (e + θ • lev1 d) (e + θ • lev1 d)
  simp only [Alo, sq_abs] at b; sums at b; isimp [nrm_sq, T_L0, T_L1, T_L2, T_L3, T_Q, T_C]
  linear_combination 1.5 * (a + q + θ ^ 2 * c) + b + neg_le_of_abs_le (L.split hθ g) + 3 * T_Dn * T_r 1 1 * sq_abs θ

theorem Links.drift (hθ : |θ| ≤ 1e-5) (e : T_rho ≤ nrm (T_W 0) (NN ν - NN (n 0))) : T_x0 - |θ| * T_r 1 0 ≤ nrm (T_W 0) (NN ν - Nθ N T_phi d θ) := by
  have := L.bm; have := L.Z.bm.1; have r : nrm _ (N - _) ≤ 0 + _ := L.near h hθ 0
  --> this✝ : (∀ (i j : ℕ), BM (N i j)) ∧ ∀ (k i j : ℕ), BM (M k i j);  this : ∀ (i : ℕ), BM (d i)
  --> r : nrm (T_W 0) (N - Nθ N T_phi d θ) ≤ 0 + |θ| * T_r 1 0
  grw [T_x0, e, nrm_comm, nrm_tri N, lev_le _ L.Z.near, nrm_tri (Nθ N T_phi d θ), r, nrm_comm, T_nr]; /-> ⊢ √(∑ i ∈ range 110, ∑ j ∈ range 61, N_c i * T_W 0 i j * T_near i j) + (0 + |θ| * T_r 1 0 + nrm (T_W 0) (NN ν - Nθ N T_phi d θ)) - √(∑ i ∈ range 110, ∑ j ∈ range 61, N_c i * T_W 0 i j * T_near i j) - |θ| * T_r 1 0 ≤ nrm (T_W 0) (NN ν - Nθ N T_phi d θ) -/ linear_combination

theorem Links.fixed (g : Good (V μ)) (e : V μ = V (E (ωθ 0) (V μ) (V μ))) : bethe (ωθ 0) μ ≤ T_fix := by
  have := L.bm; have ⟨X, _, u⟩ := L.hub.up h (buds_good (s := 0) h (by simp) g) (M' := ∑ k ∈ range 60, Ms (k + 1) 0 (V μ)) (by convert L.tail _ g)
  --> this : (∀ (i j : ℕ), BM (N i j)) ∧ ∀ (k i j : ℕ), BM (M k i j);  X : Fock
  --> left✝ : ∀ (i j : ℕ), BM (X i j)
  --> u : 2 * Ent (V μ) ≤ T_Up 0 + 2 * ip 1 (∑ k ∈ range 60, M (k + 1)) X + 2 * ip 1 (∑ k ∈ range 60, Ms (k + 1) 0 (V μ)) (NN (V μ) - X) - ip (fun x1 x2 => 1 / T_D 0 x1 x2) (NN (V μ) - X) (NN (V μ) - X) - ip (fun x1 x2 => 1 / T_pu 0 x1 x2) (X - N) (X - N)
  have b := L.three h 0 1 g X; sums at b; rw [sum_ip, sum_ip] at u; have c := (facts_T_Chk h).2.2.2.2.2.1
  --> u : 2 * Ent (V μ) ≤ T_Up 0 + 2 * ∑ k ∈ range 60, ip 1 (M (k + 1)) X + 2 * ∑ k ∈ range 60, ip 1 (Ms (k + 1) 0 (V μ)) (NN (V μ) - X) - … - …
  --> b : ∑ x ∈ range 60, Gs (x + 1) 0 (V μ) + 3 * ∑ i ∈ range 60, ip 1 (Ms (i + 1) 0 (V μ)) (NN (V μ) - X) + 3 * ∑ i ∈ range 60, ip 1 (M (i + 1)) X ≤ T_Au 0 1 - T_e + T_eH + 1.5 * (∑ x ∈ range 60, ip (T_uu (x + 1) * T_W (x + 1)) (NN (V μ) - X) (NN (V μ) - X) + ∑ x ∈ range 60, (T_l 2 (x + 1) + T_m 0 1 (x + 1)) * ip (T_W (x + 1)) (X - N) (X - N))
  --> c : ∀ i < 110, ∀ j < 61, ∑ k ∈ range 60, T_uu (k + 1) i j * T_W (k + 1) i j ≤ 1 / T_D 0 i j ∧ ∑ k ∈ range 60, (T_l 2 (k + 1) + T_m 0 1 (k + 1)) * T_W (k + 1) i j ≤ 1 / T_pu 0 i j ∧ ∑ k ∈ range 60, (T_l 2 (k + 1) + T_m 2 0 (k + 1)) * T_W (k + 1) i j ≤ (1 + T_m 2 3 2) * T_Ub 2 i j - T_V 2 i j ∧ 0 < T_Ub 3 i j ∧ T_m 4 3 2 * T_W 0 i j ≤ T_Ub 4 i j
  have w := ipW_mono (F := NN (V μ) - X) (W := ∑ k ∈ range 60, T_uu (k + 1) * T_W (k + 1)) (W' := (1 / T_D 0 · ·)) fun i hi j hj ↦ by simpa using (c i hi j hj).1
  --> w : ip (∑ k ∈ range 60, T_uu (k + 1) * T_W (k + 1)) (NN (V μ) - X) (NN (V μ) - X) ≤ ip (fun x1 x2 => 1 / T_D 0 x1 x2) (NN (V μ) - X) (NN (V μ) - X)
  rw [ipW_sum] at w; rw [T_fix]; /-> w : ∑ k ∈ range 60, ip (T_uu (k + 1) * T_W (k + 1)) (NN (V μ) - X) (NN (V μ) - X) ≤ …  ⊢ bethe (ωθ 0) μ ≤ 1.5 * T_Up 0 + T_Au 0 1 -/ linear_combination 1.5 * (u + w + weights (F := X - N) (c · · · · |>.2.1)) + b + le_of_abs_le (L.split θ0 g)

variable (e : μ = E (ωθ 0) (n 0) (n 0))
include e

theorem Links.step (b : Buds s (V μ)) : ip (T_Ub s) (NN (V μ) - N) (NN (V μ) - N) ≤ T_gap s ∧
    2 * Ent (V μ) + ip (T_Ub s) (NN (V μ) - N) (NN (V μ) - N) ≤ T_Ux s + 2 * ∑ k ∈ range 60, ip 1 (M (k + 1)) (NN (V μ)) + ip (T_V s) (NN (V μ) - N) (NN (V μ) - N) := by
  have := L.bm; have ⟨X, _, u⟩ := L.hub.up h b (e ▸ L.tail _ (L.Z.good 0 θ0)); have l := L.hub.lo h b θ0
  --> this : (∀ (i j : ℕ), BM (N i j)) ∧ ∀ (k i j : ℕ), BM (M k i j);  X : Fock
  --> left✝ : ∀ (i j : ℕ), BM (X i j)
  --> u : 2 * Ent (V μ) ≤ T_Up s + 2 * ip 1 (∑ k ∈ range 60, M (k + 1)) X + 2 * ip 1 (∑ k ∈ range 60, Ms (k + 1) 0 (n 0)) (NN (V μ) - X) - ip (fun x1 x2 => 1 / T_D s x1 x2) (NN (V μ) - X) (NN (V μ) - X) - ip (fun x1 x2 => 1 / T_pu s x1 x2) (X - N) (X - N)
  --> l : T_Lo s + 0 * T_F1 + 0 ^ 2 * T_F2 + 2 * ip 1 (∑ k ∈ range 60, M (k + 1) + 0 • lev0 T_phi) (NN (V μ)) + ip (T_V s) (NN (V μ) - Nφ N 0) (NN (V μ) - Nφ N 0) ≤ 2 * Ent (V μ)
  have v := sum_le_sum (s := range 60) fun k a ↦ L.dual h s (NN (V μ) - X) (k + 1) (by have := mem_range.1 a; unfold Sec; omega) (by cont)
  --> v : ∑ i ∈ range 60, 2 * ip 1 (Ms (i + 1) 0 (n 0) - M (i + 1)) (NN (V μ) - X) ≤ ∑ i ∈ range 60, (T_X (i + 1) ^ 2 / T_m s 2 (i + 1) + T_m s 2 (i + 1) * ip (T_W (i + 1)) (NN (V μ) - X) (NN (V μ) - X))
  generalize V μ = ν at *
  --> ν : Law Survey;  b : Buds s ν
  --> u : 2 * Ent ν ≤ … + 2 * ip 1 … (NN ν - X) - ip (fun x1 x2 => 1 / T_D s x1 x2) (NN ν - X) (NN ν - X) - …
  --> l : T_Lo s + 0 * T_F1 + 0 ^ 2 * T_F2 + 2 * ip 1 … (NN ν) + ip (T_V s) (NN ν - Nφ N 0) (NN ν - Nφ N 0) ≤ 2 * Ent ν
  --> v : ∑ i ∈ range 60, 2 * ip 1 (Ms (i + 1) 0 (n 0) - M (i + 1)) (NN ν - X) ≤ ∑ i ∈ range 60, (T_X (i + 1) ^ 2 / T_m s 2 (i + 1) + T_m s 2 (i + 1) * ip (T_W (i + 1)) (NN ν - X) (NN ν - X))
  --> ⊢ ip (T_Ub s) (NN ν - N) (NN ν - N) ≤ T_gap s ∧ 2 * Ent ν + ip (T_Ub s) (NN ν - N) (NN ν - N) ≤ T_Ux s + 2 * ∑ k ∈ range 60, ip 1 (M (k + 1)) (NN ν) + ip (T_V s) (NN ν - N) (NN ν - N)
  have w : ip (T_Ub s) (NN ν - N) (NN ν - N) + ∑ k ∈ range 60, T_m s 2 (k + 1) * ip (T_W (k + 1)) (NN ν - X) (NN ν - X) ≤
      ip (T_V s) (NN ν - N) (NN ν - N) + ip (1 / T_D s · ·) (NN ν - X) (NN ν - X) + ip (1 / T_pu s · ·) (X - N) (X - N) := by
    rates; levels; have := harm (NN ν i j x - X i j x) (X i j x - N i j x) ((facts_T_Chk h).2.2.2.2.1 s b.1 i hi j hj).2
    --> i : ℕ;  hi : i < 110;  j : ℕ;  hj : j < 61;  x : Pt
    --> this : T_hm (T_S s i j) (T_pu s i j) * (NN ν i j x - X i j x + (X i j x - N i j x)) ^ 2 ≤ T_S s i j * (NN ν i j x - X i j x) ^ 2 + (X i j x - N i j x) ^ 2 / T_pu s i j
    --> ⊢ T_Ub s i j * ((NN ν i j x - N i j x) * (NN ν i j x - N i j x)) + ∑ x_1 ∈ range 60, T_m s 2 (x_1 + 1) * (T_W (x_1 + 1) i j * ((NN ν i j x - X i j x) * (NN ν i j x - X i j x))) ≤ T_V s i j * ((NN ν i j x - N i j x) * (NN ν i j x - N i j x)) + 1 / T_D s i j * ((NN ν i j x - X i j x) * (NN ν i j x - X i j x)) + 1 / T_pu s i j * ((X i j x - N i j x) * (X i j x - N i j x))
    simp only [T_Ub, T_S, ← mul_assoc] at this ⊢; sums; /-> this : T_hm (1 / T_D s i j - ∑ k ∈ range 60, T_m s 2 (k + 1) * T_W (k + 1) i j) (T_pu s i j) * … ≤ (1 / T_D s i j - ∑ k ∈ range 60, T_m s 2 (k + 1) * T_W (k + 1) i j) * (NN ν i j x - X i j x) ^ 2 + …  ⊢ (long) -/ linear_combination this
  rw [zero_smul, add_zero, sum_ip, show Nφ N 0 = N by ext; simp [Nφ]] at l
  --> l : T_Lo s + 0 * T_F1 + 0 ^ 2 * T_F2 + 2 * ∑ k ∈ range 60, ip 1 (M (k + 1)) (NN ν) + ip (T_V s) (NN ν - N) (NN ν - N) ≤ 2 * Ent ν
  isimp [@sub_ip 1, sum_ip, @ip_sub 1 (M _), sum_sub_distrib] at v; rw [sum_ip, sum_ip] at u; sums at v
  --> u : 2 * Ent ν ≤ T_Up s + 2 * ∑ k ∈ range 60, ip 1 (M (k + 1)) X + 2 * ∑ k ∈ range 60, ip 1 (Ms (k + 1) 0 (n 0)) (NN ν - X) - … - …
  --> v : 2 * (∑ x ∈ range 60, ip 1 (Ms (x + 1) 0 (n 0)) (NN ν - X) - (∑ x ∈ range 60, ip 1 (M (x + 1)) (NN ν) - ∑ x ∈ range 60, ip 1 (M (x + 1)) X)) ≤ ∑ x ∈ range 60, T_X (x + 1) ^ 2 / T_m s 2 (x + 1) + ∑ x ∈ range 60, T_m s 2 (x + 1) * ip (T_W (x + 1)) (NN ν - X) (NN ν - X)
  rw [T_gap, T_Ux]; /-> ⊢ ip (T_Ub s) (NN ν - N) (NN ν - N) ≤ T_Up s + ∑ k ∈ range 60, T_X (k + 1) ^ 2 / T_m s 2 (k + 1) - T_Lo s ∧ … ≤ T_Up s + ∑ k ∈ range 60, T_X (k + 1) ^ 2 / T_m s 2 (k + 1) + … + ip (T_V s) (NN ν - N) (NN ν - N) -/ exact ⟨by linear_combination u + v + w + l, by linear_combination u + v + w⟩

theorem Links.inside : nrm (T_W 0) (NN (V μ) - NN (n 0)) ≤ T_rho := by
  have := L.bm; have ⟨a, b, c, _⟩ := (facts_T_Chk h).2.2.2.2.2
  --> this : (∀ (i j : ℕ), BM (N i j)) ∧ ∀ (k i j : ℕ), BM (M k i j)
  --> a : ∀ i < 110, ∀ j < 61, ∑ k ∈ range 60, T_uu (k + 1) i j * T_W (k + 1) i j ≤ 1 / T_D 0 i j ∧ ∑ k ∈ range 60, (T_l 2 (k + 1) + T_m 0 1 (k + 1)) * T_W (k + 1) i j ≤ 1 / T_pu 0 i j ∧ ∑ k ∈ range 60, (T_l 2 (k + 1) + T_m 2 0 (k + 1)) * T_W (k + 1) i j ≤ (1 + T_m 2 3 2) * T_Ub 2 i j - T_V 2 i j ∧ 0 < T_Ub 3 i j ∧ T_m 4 3 2 * T_W 0 i j ≤ T_Ub 4 i j
  --> b : ∀ i < 110, Real.exp (N_t i) * (√(T_size i 0) + √(T_gap 3 / (N_c i * T_Ub 3 i 0))) ≤ T_h i 3
  --> c : √(T_gap 4 / T_m 4 3 2) + T_nr 0 ≤ T_rho
  --> right✝ : T_ex < T_bar 5 ∧ (0 < T_x0 ∧ 0 < T_r 1 0) ∧ (∀ i < 110, ∀ g < 3, T_h i g ≤ 0.998) ∧ True
  have u := L.step h e <| buds_boot h fun i hi ↦ by
    --> i : ℕ;  hi : i < 110  ⊢ Real.exp (N_t i) * NN (V μ) i 0 1 ≤ T_h i 3
    have u := L.Z.size i (by omega) 0 (by simp); rw [int_Γ0, pow_zero, one_mul, ← sq] at u
    --> u : N i 0 1 ^ 2 ≤ T_size i 0
    grw [← b i hi, ← Real.le_sqrt_of_sq_le u, ← entry_le (by omega) (fun i hi j hj ↦ (a i hi j hj).2.2.2.1) (L.step h e buds_triv).1]; /-> ⊢ Real.exp (N_t i) * NN (V μ) i 0 1 ≤ Real.exp (N_t i) * (N i 0 1 + (NN (V μ) - N) i 0 1) -/ simp
  --> u : ip (T_Ub 4) (NN (V μ) - N) (NN (V μ) - N) ≤ T_gap 4 ∧ 2 * Ent (V μ) + ip (T_Ub 4) (NN (V μ) - N) (NN (V μ) - N) ≤ T_Ux 4 + 2 * ∑ k ∈ range 60, ip 1 (M (k + 1)) (NN (V μ)) + ip (T_V 4) (NN (V μ) - N) (NN (V μ) - N)
  grw [nrm_tri N, @nrm_comm _ N, lev_le _ L.Z.near, ← c, ← u.1, ← ipW_mono (W := T_m 4 3 2 • T_W 0) fun i hi j hj ↦ (a i hi j hj).2.2.2.2, ipW_smul, mul_div_cancel_left₀ _ (by cont)]
  --> ⊢ nrm (T_W 0) (NN (V μ) - N) + √(∑ i ∈ range 110, ∑ j ∈ range 61, N_c i * T_W 0 i j * T_near i j) ≤ √(ip (T_W 0) (NN (V μ) - N) (NN (V μ) - N)) + T_nr 0
  rfl

theorem Links.start : bethe (ωθ 0) μ ≤ T_ex := by
  have := L.bm; have g := L.R.ball _ (L.inside h e); have u := L.step h e (buds_good (s := 2) h (by simp) g); have v := le_of_abs_le (L.split θ0 g)
  --> this : (∀ (i j : ℕ), BM (N i j)) ∧ ∀ (k i j : ℕ), BM (M k i j);  g : Good (V μ)
  --> u : ip (T_Ub 2) (NN (V μ) - N) (NN (V μ) - N) ≤ T_gap 2 ∧ 2 * Ent (V μ) + ip (T_Ub 2) (NN (V μ) - N) (NN (V μ) - N) ≤ T_Ux 2 + 2 * ∑ k ∈ range 60, ip 1 (M (k + 1)) (NN (V μ)) + ip (T_V 2) (NN (V μ) - N) (NN (V μ) - N)
  --> v : bethe (ωθ 0) μ - (3 * Ent (V μ) + ∑ k ∈ range 60, Gs (k + 1) 0 (V μ)) ≤ T_e - T_eH
  generalize V μ = ν at *
  --> ν : Law Survey;  g : Good ν
  --> u : ip (T_Ub 2) (NN ν - N) (NN ν - N) ≤ T_gap 2 ∧ 2 * Ent ν + ip (T_Ub 2) (NN ν - N) (NN ν - N) ≤ T_Ux 2 + 2 * ∑ k ∈ range 60, ip 1 (M (k + 1)) (NN ν) + ip (T_V 2) (NN ν - N) (NN ν - N)
  --> v : bethe (ωθ 0) μ - (3 * Ent ν + ∑ k ∈ range 60, Gs (k + 1) 0 ν) ≤ T_e - T_eH
  have b := L.three h 2 0 g (NN ν); simp only [sub_self, show ∀ W F, ip W F 0 = 0 by simp [ip], mul_zero, add_zero, zero_add] at b
  --> b : ∑ x ∈ range 60, (Gs (x + 1) 0 ν + 3 * ip 1 (M (x + 1)) (NN ν)) ≤ T_Au 2 0 - T_e + T_eH + 1.5 * ∑ x ∈ range 60, (T_l 2 (x + 1) + T_m 2 0 (x + 1)) * ip (T_W (x + 1)) (NN ν - N) (NN ν - N)
  have q := weights (F := NN ν - N) (W := (1 + T_m 2 3 2) • T_Ub 2 + (-1 : ℝ) • T_V 2) fun i hi j hj ↦ ((facts_T_Chk h).2.2.2.2.2.1 i hi j hj).2.2.1.trans (by pis; /-> i : ℕ;  hi : i < 110;  j : ℕ;  hj : j < 61  ⊢ (1 + T_m 2 3 2) * T_Ub 2 i j - T_V 2 i j ≤ (1 + T_m 2 3 2) * T_Ub 2 i j + -1 * T_V 2 i j -/ linear_combination)
  --> q : ∑ k ∈ range 60, (T_l 2 (k + 1) + T_m 2 0 (k + 1)) * ip (T_W (k + 1)) (NN ν - N) (NN ν - N) ≤ ip ((1 + T_m 2 3 2) • T_Ub 2 + -1 • T_V 2) (NN ν - N) (NN ν - N)
  sums at b; simp only [T_ex, ipW_add, ipW_smul] at q ⊢; /-> b : ∑ x ∈ range 60, Gs (x + 1) 0 ν + 3 * ∑ i ∈ range 60, ip 1 (M (i + 1)) (NN ν) ≤ …;  q : … ≤ (1 + T_m 2 3 2) * ip (T_Ub 2) (NN ν - N) (NN ν - N) + -1 * ip (T_V 2) (NN ν - N) (NN ν - N)  ⊢ bethe (ωθ 0) μ ≤ 1.5 * (T_Ux 2 + T_m 2 3 2 * T_gap 2) + T_Au 2 0 -/ linear_combination 1.5 * (u.2 + T_m 2 3 2 * u.1 + q) + b + v

omit e in
theorem Links.witness (th : 0 < T_tH) : ∃ μ, nrm (T_W 0) (NN (V μ) - NN (n 0)) < T_rho ∧ bethe (ωθ 0) μ ≤ T_fix := by
  have c := L.R.cts.comp (by cont : Continuous (V : Law Survey → _))
  --> c : Continuous ((fun ν => nrm (T_W 0) (NN ν - NN (n 0))) ∘ V)
  have cp : IsCompact {μ : Law Survey | tot μ ≤ 20} := by simpa only [tot_eq_mass] using! isCompact_setOfPred_finiteMeasure_le_of_compactSpace Survey 20
  have := (L.Z.good 0 θ0).prob
  --> this : IsProb (n 0)
  have w : tot (ωθ 0) = 20 := by ipush [ωθ, acts]
  have m : E (ωθ 0) (n 0) (n 0) ∈ {μ | tot μ ≤ 20} ∩ {μ | nrm (T_W 0) (NN (V μ) - NN (n 0)) ≤ T_rho} := ⟨by ipush [Set.mem_ofPred, w]; simp, L.inside h rfl⟩
  have ⟨μ, ⟨(a : tot μ ≤ 20), b⟩, mi⟩ := (cp.inter_right (isClosed_Iic.preimage c)).exists_isMinOn (f := bethe (ωθ 0)) ⟨_, m⟩ (by cont)
  --> μ : Law Survey;  a : tot μ ≤ 20
  --> b : μ ∈ (fun ν => nrm (T_W 0) (NN ν - NN (n 0))) ∘ V ⁻¹' Set.Iic T_rho
  --> mi : IsMinOn (bethe (ωθ 0)) ({μ | tot μ ≤ 20} ∩ (fun ν => nrm (T_W 0) (NN ν - NN (n 0))) ∘ V ⁻¹' Set.Iic T_rho) μ
  have g := L.R.ball μ b
  --> g : Good (V μ)
  replace b : _ < T_rho := not_le.1 fun e ↦ (facts_T_Chk h).2.2.2.2.2.2.2.2.1.not_ge <| by
    --> e : T_rho ≤ ?m.262  ⊢ T_bar 5 ≤ T_ex
    grw [← L.start h rfl, ← isMinOn_iff.1 mi _ m, ← L.lower h 5 (by simp) θ0 (by simpa using th.le) g, ← L.drift h θ0 e] <;> simp [T_bar, (facts_T_Chk h).2.2.2.2.2.2.2.2.2.1.1.le]
  --> b : nrm (T_W 0) (NN (V μ) - NN (n 0)) < T_rho
  refine ⟨μ, b, L.fixed h g (Xx.eqv_of_min ?_).V⟩
  --> ⊢ ∀ᶠ (t : ℝ) in nhdsWithin 0 (Set.Ioi 0), bethe (ωθ 0) μ ≤ bethe (ωθ 0) (seg t μ (E (ωθ 0) (V μ) (V μ)))
  filter_upwards [Ioc_mem_nhdsGT one_pos, nhdsWithin_le_nhds (Continuous.tendsto' (f := (seg · μ (E (ωθ 0) (V μ) (V μ))))
    (by cont) 0 μ (by rw [seg_zero]) ((isOpen_Iio.preimage c).mem_nhds b))] with t ⟨t0, t1⟩ (k : _ < T_rho)
  --> t : ℝ;  t0 : 0 < t;  t1 : t ≤ 1
  --> k : ((fun ν => nrm (T_W 0) (NN ν - NN (n 0))) ∘ V) ((fun x => seg x μ (E (ωθ 0) (V μ) (V μ))) t) < T_rho
  refine mi ⟨?_, k.le⟩; ipush [Set.mem_ofPred, w]; /-> ⊢ (1 - t) * tot μ + t * (20 * (1 * 1)) ≤ 20 -/ nlinarith only [a, t1]

end AP.Tx
end
end

section -- T.Basin
open MeasureTheory Finset Numerics

noncomputable section

namespace AP.Tx
open Nx

theorem Links.basin {N M n d} (h : Facts) (L : Links N M n d) : Basin Good T_p0 ∧ ∃ μ, P N_y μ < T_p1 := by
  have ⟨⟨_, a⟩, ⟨_, b⟩, c, e, ⟨t0, t1⟩, _⟩ := facts_T_Fin h; have ⟨_, r⟩ := (facts_T_Chk h).2.2.2.2.2.2.2.2.2.1; have ⟨μ, m, p⟩ := L.witness h t0
  --> left✝² : 0 < T_L3 0;  a : N_y * T_p0 ≤ T_L0 0 - T_sl 0 T_p0 ^ 2 / (4 * T_L3 0);  left✝¹ : 0 < T_L3 1
  --> b : N_y * T_p1 ≤ T_bar 1 - (T_sl 1 T_p1 + 3 * T_m 1 0 0 * T_x0 * T_r 1 0) ^ 2 / (4 * (T_L3 1 + 1.5 * T_m 1 0 0 * T_r 1 0 ^ 2))
  --> c : N_y * T_p1 ≤ T_L0 0 - T_th * T_sl 0 T_p1 + T_th ^ 2 * T_L3 0;  e : T_fix < N_y * T_p1
  --> t0 : 0 < T_tH;  t1 : T_tH ≤ 1e-5;  right✝ : True;  left✝ : 0 < T_x0;  r : 0 < T_r 1 0;  μ : Law Survey
  --> m : nrm (T_W 0) (NN (V μ) - NN (n 0)) < T_rho;  p : bethe (ωθ 0) μ ≤ T_fix
  replace p : P N_y μ < T_p1 := (div_lt_iff₀' (by cont)).2 (by simpa [ωθ] using p.trans_lt e)
  have lo {y p μ} (s) (hs : s < 2) (t : |y / N_y - 1| ≤ T_th) (m : nrm (T_W 0) (NN (V μ) - NN (n 0)) ≤ T_rho) (k : N_y * p ≤ T_L0 s - |y / N_y - 1| * T_sl s p + |y / N_y - 1| ^ 2 * T_L3 s +
      1.5 * T_m s 0 0 * nrm (T_W 0) (NN (V μ) - Nθ N T_phi d (y / N_y - 1)) ^ 2) : p ≤ P y μ := by
    replace t := t.trans (min_le_left ..)
    --> t : |y / N_y - 1| ≤ T_tH
    have l := L.lower h s (by omega) (t.trans t1) t (L.R.ball μ m)
    --> l : T_L0 s + (y / N_y - 1) * T_L1 - |y / N_y - 1| * T_L2 s + (y / N_y - 1) ^ 2 * T_L3 s + 1.5 * T_m s 0 0 * nrm (T_W 0) (NN (V μ) - Nθ N T_phi d (y / N_y - 1)) ^ 2 ≤ bethe (ωθ (y / N_y - 1)) μ
    rw [P, show y = N_y * (1 + (y / N_y - 1)) by field_simp; ring]; generalize y / N_y - 1 = θ at *
    --> θ : ℝ
    --> k : N_y * p ≤ T_L0 s - |θ| * T_sl s p + |θ| ^ 2 * T_L3 s + 1.5 * T_m s 0 0 * nrm (T_W 0) (NN (V μ) - Nθ N T_phi d θ) ^ 2
    --> t : |θ| ≤ T_tH
    --> l : T_L0 s + θ * T_L1 - |θ| * T_L2 s + θ ^ 2 * T_L3 s + 1.5 * T_m s 0 0 * nrm (T_W 0) (NN (V μ) - Nθ N T_phi d θ) ^ 2 ≤ bethe (ωθ θ) μ
    --> ⊢ p ≤ bethe (acts (N_y * (1 + θ))) μ / (N_y * (1 + θ))
    rw [le_div_iff₀ (mul_pos (by cont) (by linarith only [neg_le_of_abs_le t, t1])), ← ωθ]; rw [sq_abs, T_sl] at k
    --> k : N_y * p ≤ T_L0 s - |θ| * (|T_L1 - N_y * p| + T_L2 s) + θ ^ 2 * T_L3 s + …
    --> ⊢ p * (N_y * (1 + θ)) ≤ bethe (ωθ θ) μ
    linear_combination l + k + neg_abs_le (θ * (T_L1 - N_y * p)) + abs_mul θ (T_L1 - N_y * p)
  have k : Continuous fun x : ℝ × Law Survey ↦ (|x.1 / N_y - 1|, nrm (T_W 0) (NN (V x.2) - NN (n 0))) := .prodMk (by cont) (L.R.cts.comp (by cont))
  refine ⟨⟨_, T_p1, ((isOpen_gt' T_th).prod (isOpen_gt' T_rho)).preimage k, ⟨(N_y, μ), ⟨by norm_num [N_y]; cont, m⟩, p⟩, fun x o l ↦ ?_, fun x ⟨(t : |x.1 / N_y - 1| < T_th), m⟩ ↦
    ⟨?_, L.R.ball _ m.le, lo 0 two_pos t.le m.le (le_add_of_le_of_nonneg ?_ (by cont))⟩⟩, μ, p⟩
  --> x : ℝ × Law Survey
  --> o : x ∈ closure ((fun x => (|x.1 / N_y - 1|, nrm (T_W 0) (NN (V x.2) - NN (n 0)))) ⁻¹' {b | b < T_th} ×ˢ {b | b < T_rho})
  --> l : P x.1 x.2 < T_p1
  --> ⊢ x ∈ (fun x => (|x.1 / N_y - 1|, nrm (T_W 0) (NN (V x.2) - NN (n 0)))) ⁻¹' {b | b < T_th} ×ˢ {b | b < T_rho}
  · have ⟨(t : |x.1 / N_y - 1| ≤ T_th), m⟩ := closure_minimal (Set.preimage_mono (Set.prod_mono Set.Iio_subset_Iic_self Set.Iio_subset_Iic_self)) (((isClosed_Iic (a := T_th)).prod (isClosed_Iic (a := T_rho))).preimage k) o
    --> t : |x.1 / N_y - 1| ≤ T_th
    --> m : ((fun x => (|x.1 / N_y - 1|, nrm (T_W 0) (NN (V x.2) - NN (n 0)))) x).2 ∈ Set.Iic T_rho
    refine ⟨t.lt_of_ne fun e ↦ l.not_ge (lo 0 two_pos t m (le_add_of_le_of_nonneg (e ▸ c) (by cont))), (not_le (a := T_rho)).1 fun e ↦ l.not_ge (lo 1 one_lt_two t m ?_)⟩
    --> e : T_rho ≤ ((fun x => (|x.1 / N_y - 1|, nrm (T_W 0) (NN (V x.2) - NN (n 0)))) x).2
    --> ⊢ N_y * T_p1 ≤ T_L0 1 - |x.1 / N_y - 1| * T_sl 1 T_p1 + |x.1 / N_y - 1| ^ 2 * T_L3 1 + 1.5 * T_m 1 0 0 * nrm (T_W 0) (NN (V x.2) - Nθ N T_phi d (x.1 / N_y - 1)) ^ 2
    rw [T_th, le_min_iff, le_div_iff₀ r] at t
    --> t : |x.1 / N_y - 1| ≤ T_tH ∧ |x.1 / N_y - 1| * T_r 1 0 ≤ T_x0
    grw [b, ← L.drift h (t.1.trans t1) e, ← parab |x.1 / N_y - 1|, T_bar]; linear_combination; /-> ⊢ 0 ≤ T_x0 - |x.1 / N_y - 1| * T_r 1 0 -/ exact sub_nonneg.2 t.2
  --> x : ℝ × Law Survey
  --> x✝ : x ∈ (fun x => (|x.1 / N_y - 1|, nrm (T_W 0) (NN (V x.2) - NN (n 0)))) ⁻¹' {b | b < T_th} ×ˢ {b | b < T_rho}
  --> t : |x.1 / N_y - 1| < T_th
  --> m : ((fun x => (|x.1 / N_y - 1|, nrm (T_W 0) (NN (V x.2) - NN (n 0)))) x).2 ∈ {b | b < T_rho}
  --> ⊢ |x.1 - y₀| ≤ 14e-6
  · have := abs_lt.1 (show _ < (1e-5 : ℝ) from (lt_min_iff.1 t).1.trans_le t1); norm_num [N_y, y₀, abs_le] at this ⊢; /-> this : 1 < 1 / 100000 + x.1 / (3087638829 / 5000000000) ∧ x.1 / (3087638829 / 5000000000) - 1 < 1 / 100000  ⊢ 77191 / 125000 ≤ x.1 + 7 / 500000 ∧ x.1 ≤ 308771 / 500000 -/ constructor <;> linarith only [this]
  --> x : ℝ × Law Survey
  --> x✝ : x ∈ (fun x => (|x.1 / N_y - 1|, nrm (T_W 0) (NN (V x.2) - NN (n 0)))) ⁻¹' {b | b < T_th} ×ˢ {b | b < T_rho}
  --> t : |x.1 / N_y - 1| < T_th
  --> m : ((fun x => (|x.1 / N_y - 1|, nrm (T_W 0) (NN (V x.2) - NN (n 0)))) x).2 ∈ {b | b < T_rho}
  --> ⊢ N_y * T_p0 ≤ T_L0 0 - |x.1 / N_y - 1| * T_sl 0 T_p0 + |x.1 / N_y - 1| ^ 2 * T_L3 0
  · grw [a, ← parab |x.1 / N_y - 1|]; /-> ⊢ T_L0 0 - (T_sl 0 T_p0 * |x.1 / N_y - 1| - T_L3 0 * |x.1 / N_y - 1| ^ 2) ≤ … -/ linear_combination

end AP.Tx
end
end

section -- T.Crude
/-! GoalV2. -/

open MeasureTheory Finset Numerics

noncomputable section
set_option maxHeartbeats 400000

namespace AP.Tx
open Ex Nx

theorem crude {i Z v Δ γ N M r R} (V : GoalV (N_t i) Z v Δ γ N M r R (V_br i) (V_bR i) (V_b i)) (D : GoalD2 (N_t i) v Δ γ (D_e i)) (_ : BV N := by cont) : GoalV2 (N_t i) v Δ γ N r R (T_v i) := by
  have ⟨_, _, _, _, _⟩ := V.bm; have v1 s := (V.mem s).2.le
  --> left✝³ : BM v;  left✝² : Tame Δ;  left✝¹ : Tame γ;  left✝ : ∀ (j : ℕ), BM (r j)
  --> right✝ : ∀ (j : ℕ), BM (R j);  v1 : ∀ (s : Act), v s ≤ 1
  refine ⟨?_, D.low⟩
  --> ⊢ |ipv (N_t i) 1 R (N + r) - T_v i 0| ≤ T_v i 1
  simp only [T_v, Nat.reduceEqDiff, ↓reduceIte]
  --> ⊢ |ipv (N_t i) 1 R (N + r) - V_b i 0| ≤ V_b i 1 + ∑ g ∈ range 3, √(V_bR i g) * √(V_br i g)
  grw [show ipv _ 1 R (N + r) = ipv (N_t i) 1 R N + ∑ g ∈ range 3, ipv (N_t i) (grp g) R r by levels; simp [grp, mul_add], add_sub_right_comm, abs_add_le, V.V3, abs_sum_le_sum_abs]
  --> ⊢ V_b i 1 + ∑ i_1 ∈ range 3, |ipv (N_t i) (grp i_1) R r| ≤ V_b i 1 + ∑ g ∈ range 3, √(V_bR i g) * √(V_br i g)
  gcongr with g a; rw [mem_range] at a; grw [← V.V1 g a, ← V.V2 g a, ← Real.sqrt_mul (by cont)]
  --> g : ℕ;  a : g < 3  ⊢ |ipv (N_t i) (grp g) R r| ≤ √(ipv (N_t i) (grp g) R R * ipv (N_t i) (grp g) r r)
  exact Real.abs_le_sqrt (cs fun y ↦ by levels; /-> y : ℝ;  j : ℕ;  hj : j < 61;  x : Pt  ⊢ 2 * y * (grp g j * (R j x * r j x)) ≤ grp g j * (R j x * R j x) + y ^ 2 * (grp g j * (r j x * r j x)) -/ linear_combination grp g j * sq_nonneg (R j x - y * r j x))

end AP.Tx
end
end

section -- Test.T
theorem tt (h : Facts) : Numerics.Test_w 1 < 2.5 := (facts_Test_Num2 h).1
end

section -- V.Encl
open MeasureTheory Finset Numerics

noncomputable section
set_option maxHeartbeats 400000

namespace AP.Vx
open Ex Nx Qx

/-! The meaning of the table `V_O`. -/

variable {i u p n c N : ℕ} {x z : ℝ} {f g : ℝ → ℝ} {A B : ℕ → ℕ → ℝ} {X X' : ℕ → ℝ}

def Enc (N : ℕ) (f : ℝ → ℝ) (A : ℕ → ℕ → ℝ) : Prop := Maj 2.5 f (A 2 0) ∧ ∀ v < N, |f (Q_x N v) - A 0 v| ≤ A 1 v
def En (N : ℕ) (f : ℝ → ℝ) (X : ℕ → ℝ) : Prop := Maj 2.5 f (X (N + 1)) ∧ ∀ v < N, |f (Q_x N v) - X v| ≤ X N
def Ext (N : ℕ) (f : ℝ → ℝ) (X : ℕ → ℝ) : Prop := (∀ v < N, X v = f (Q_x N v)) ∧ ∀ v ρ, ¬v < N → 1 ≤ ρ → 4 * ρ = (V_rho N v : ℝ) → Maj ρ f (X v)
/-- Level 1 of `-R`. -/
def R1 (i : ℕ) (s : Act) : ℝ := dg (N_t i) (fn 6 i) s - Gv i 1 (cons s 1)

theorem near_sum {ι} {I : Finset ι} {f g u : ι → ℝ} (h : ∀ k ∈ I, |f k - g k| ≤ u k) : |∑ k ∈ I, f k - ∑ k ∈ I, g k| ≤ ∑ k ∈ I, u k := by
  grw [← sum_sub_distrib, abs_sum_le_sum_abs, h _ ‹_›]
theorem near_St {f : St → ℝ} {K : ℕ → ℝ} (hn : n ≤ 512) (h : ∀ a : St, a < n → |f a - X a| ≤ X' a) (k : ∀ a : St, ¬a < n → K a.1 = 0) :
    |∑ a, f a * K a.1 - ∑ a ∈ range n, X a * K a| ≤ ∑ a ∈ range n, X' a * |K a| := by
  simp only [← sum_St hn fun _ ↦ rfl]; refine near_sum fun a _ ↦ ?_; split; grw [← sub_mul, abs_mul, h a ‹_›]; /-> a : St;  x✝ : a ∈ univ;  h✝ : ¬↑a < n  ⊢ |f a * K ↑a - 0| ≤ 0 -/ simp [k a ‹_›]
theorem Enc.sum {f : St → ℝ → ℝ} {A : ℕ → ℕ → ℕ → ℝ} (hn : n ≤ 512) (h : ∀ a : St, a < n → Enc N (f a) (A a)) (k : ∀ a : St, ¬a < n → ∀ ξ, f a ξ = 0) :
    Enc N (∑ a, f a ·) (∑ a ∈ range n, A a · ·) := by
  simp only [← sum_St hn fun _ ↦ rfl]; refine ⟨.sum (by norm_num) fun a _ ↦ ?_, fun v l ↦ near_sum fun a _ ↦ ?_⟩ <;> split_ifs with e
  --> a : St;  x✝ : a ∈ univ;  e : ↑a < n  ⊢ Maj 2.5 (f a) (A (↑a) 2 0)
  exacts [(h a e).1, ((Maj.const (by norm_num) 0).congr (k a e)).mono (by simp), (h a e).2 v l, by simp [k a e]]
theorem Enc.add (h : Enc N f A) (k : Enc N g B) : Enc N (f + g) (A + B) := ⟨h.1.add k.1, fun v l ↦ by dsimp; /-> ⊢ |f (Q_x N v) + g (Q_x N v) - (A 0 v + B 0 v)| ≤ A 1 v + B 1 v -/ grw [add_sub_add_comm, abs_add_le, h.2 v l, k.2 v l]⟩
theorem Enc.mul (h : Enc N f A) (k : Enc N g B) : Enc N (f * g) fun e v ↦ V_mul e (A 0 v) (B 0 v) (A e v) (B e v) := ⟨h.1.mul k.1, fun v l ↦ by
  --> ⊢ |(f * g) (Q_x N v) - (fun e v => V_mul e (A 0 v) (B 0 v) (A e v) (B e v)) 0 v| ≤ (fun e v => V_mul e (A 0 v) (B 0 v) (A e v) (B e v)) 1 v
  have := (abs_nonneg _).trans (k.2 v l); dsimp [V_mul]; grw [← h.2 v l, ← k.2 v l, ← abs_add_le, ← abs_mul, ← abs_mul, ← abs_add_le]; ring_nf; /-> this : 0 ≤ B 1 v  ⊢ |f (Q_x N v) * g (Q_x N v) - A 0 v * B 0 v| ≤ |f (Q_x N v) * g (Q_x N v) - A 0 v * B 0 v| -/ rfl⟩
theorem En.enc (h : En N f X) : Enc N f fun e v ↦ X (V_sl N e v) := h
theorem En.sum {f : St → ℝ → ℝ} (hn : n ≤ 512) (h : ∀ a : St, a < n → En N (f a) (A a)) (k : ∀ a : St, ¬a < n → ∀ ξ, f a ξ = 0) :
    En N (∑ a, f a ·) (∑ a ∈ range n, A a ·) := Enc.sum (A := fun a e v ↦ A a (V_sl N e v)) hn h k
theorem En.congr (h : En N f X) (e : ∀ v < (N + 2), X' v = X v) : En N f X' := by simpa +contextual (disch := omega) only [En, e] using h
theorem En.mul (h : En N f X) (k : Ext N g X') : En N (f * g) (X * X') := ⟨h.1.mul (k.2 _ _ (by omega) h.1.1 (by norm_num [V_rho])), fun v l ↦ by
  --> ⊢ |(f * g) (Q_x N v) - (X * X') v| ≤ (X * X') N
  have := k.2 N 1 (by omega) le_rfl (by simp [V_rho]); have _ := this.nonneg; dsimp; /-> this : Maj 1 g (X' N);  x✝ : 0 ≤ X' N  ⊢ |f (Q_x N v) * g (Q_x N v) - X v * X' v| ≤ X N * X' N -/ grw [k.1 v l, ← sub_mul, abs_mul, this.le (node_mem ..), h.2 v l]⟩
theorem En.quad {I c e ε} (h : En N f X) (k : |x - c| ≤ e) (l : |∑ v ∈ range N, X' v * f (Q_x N v) - I| ≤ ε) (m : ∑ v ∈ range N, |X' v| ≤ 3) (z : 0 < N := by unfold V_nn; omega) :
    |x + I - (c + ∑ v ∈ range N, X' v * X v)| ≤ e + (ε + 3 * X N) := by
  have := (abs_nonneg _).trans (h.2 0 z)
  --> this : 0 ≤ X N
  grw [add_sub_add_comm, abs_add_le, k, abs_sub_le, abs_sub_comm, l, ← m, sum_mul]; gcongr; /-> ⊢ |∑ v ∈ range N, X' v * f (Q_x N v) - ∑ v ∈ range N, X' v * X v| ≤ ∑ i ∈ range N, |X' i| * X N -/ exact near_sum fun v l ↦ by grw [← mul_sub, abs_mul, h.2 v (mem_range.1 l)]
theorem Enc.int {f g : ℕ → ℝ → ℝ} {A : ℕ → ℕ → ℕ → ℝ} (k : ∀ p < 16, Continuous (f p) ∧ Continuous (g p) ∧ Enc N (f p * g p) (A p)) :
    |N_t i * (∫ s ~ leb, dg (N_t i) f s * dg (N_t i) g s) - ∑ p ∈ range 16, ∑ v ∈ range N, Q_w N v * A p 0 v| ≤
    ∑ p ∈ range 16, (V_eps N * A p 2 0 + ∑ v ∈ range N, |Q_w N v| * A p 1 v) := by
  have e (f) : dg (N_t i) f = dg (N_t i) (f <| · % 16) := by ext; /-> x✝ : Act  ⊢ dg (N_t i) f x✝ = dg (N_t i) (fun x => f (x % 16)) x✝ -/ simp +contextual [dg, pw, Nat.mod_eq_of_lt]
  rw [e f, e g, int_dg ⟨N_t_pos i, fun _ ↦ (k _ (by omega)).1, fun _ ↦ (k _ (by omega)).2.1⟩]; refine near_sum fun p l ↦ ?_
  --> p : ℕ;  l : p ∈ range 16
  --> ⊢ |(∫ (ξ : ℝ) in -1..1, f (p % 16) ξ * g (p % 16) ξ) - ∑ v ∈ range N, Q_w N v * A p 0 v| ≤ V_eps N * A p 2 0 + ∑ v ∈ range N, |Q_w N v| * A p 1 v
  have ⟨a, b⟩ := (k p (mem_range.1 l)).2.2
  --> a : Maj 2.5 (f p * g p) (A p 2 0);  b : ∀ v < N, |(f p * g p) (Q_x N v) - A p 0 v| ≤ A p 1 v
  grw [Nat.mod_eq_of_lt (mem_range.1 l), abs_sub_le, abs_sub_comm]; /-> ⊢ |?b - ∫ (ξ : ℝ) in -1..1, f p ξ * g p ξ| + |?b - ∑ v ∈ range N, Q_w N v * A p 0 v| ≤ … -/ exact add_le_add (a.gauss N) (near_sum fun v l ↦ by grw [← mul_sub, abs_mul, b v (mem_range.1 l)])
theorem pos_eq {b r} (h : p < 16 ∧ b < 128 ∧ r < 3) : V_flip u (V_pos u p b r / 3) / 128 = p ∧ V_flip u (V_pos u p b r / 3) % 128 = b ∧ V_pos u p b r % 3 = r ∧
    (V_pos u p b r < 384 ↔ p = if u = 0 then 0 else 15) := by unfold V_pos V_flip; split <;> omega

variable (h : Facts) (hi : i < 110)
include h hi

theorem T_spec {Y R ga} {T : ℕ → ℕ → ℕ → ℕ → ℝ} (S : Sol i u Y) (hu : u < 3) (hR : ∀ p < 16, ∀ a b : St, Ext (V_nn i) (mat (256 + i) 1 p · a b) (R p a.1 b.1)) (hg : ∀ p, Ext (V_nn i) (gv i u p) (ga u p))
    (hT : ∀ p b r, V_X.T i (256 + i) (V_nn i) (V_K (256 + i)) R ga u (V_pos u p b r) = T p b r) (p) (hp : p < 16) (b : St) (hb : b < Q_dim (256 + i) (p + 1)) :
    En (V_nn i) (YR i u Y p b) (T p b 0) ∧ En (V_nn i) (Y p b) (T p b 2) ∧ |Y p b (en u) - T p b 2 ((V_nn i) + 2)| ≤ T p b 2 ((V_nn i) + 3) := by
  obtain ⟨C, D, -⟩ := facts_V_One h; have ⟨W, C⟩ := C (V_nd i % 5) (by omega); rw [← V_nn] at W C; specialize D i hi; have d := D (p + 1) (by omega)
  --> C✝ : ∀ j < 5, ∑ k ∈ range (16 + 3 * j), |Q_w (16 + 3 * j) k| ≤ 3 ∧ ∀ v < 16 + 3 * j, Q_eps1 (16 + 3 * j) v 2.5 + V_eps (16 + 3 * j) ≤ V_e1 (16 + 3 * j) ∧ ∀ u < 3, ∑ k ∈ range (16 + 3 * j), |V_C (16 + 3 * j) u v k| ≤ 3
  --> D : ∀ q < 17, Q_dim (256 + i) q ≤ 128;  W : ∑ k ∈ range (V_nn i), |Q_w (V_nn i) k| ≤ 3
  --> C : ∀ v < V_nn i, Q_eps1 (V_nn i) v 2.5 + V_eps (V_nn i) ≤ V_e1 (V_nn i) ∧ ∀ u < 3, ∑ k ∈ range (V_nn i), |V_C (V_nn i) u v k| ≤ 3
  --> d : Q_dim (256 + i) (p + 1) ≤ 128
  induction e : V_pos u p b 0 using Nat.strong_induction_on generalizing p b with | _ z I
  --> z : ℕ
  --> I : ∀ m < z, ∀ p < 16, ∀ (b : St), ↑b < Q_dim (256 + i) (p + 1) → Q_dim (256 + i) (p + 1) ≤ 128 → V_pos u p (↑b) 0 = m → En (V_nn i) (YR i u Y p b) (T p (↑b) 0) ∧ En (V_nn i) (Y p b) (T p (↑b) 2) ∧ |Y p b (en u) - T p (↑b) 2 (V_nn i + 2)| ≤ T p (↑b) 2 (V_nn i + 3)
  --> e : V_pos u p (↑b) 0 = z
  subst e; replace I (q) (a : St) (l : q < 16 ∧ a < Q_dim (256 + i) (q + 1)) (k : V_pos u q a 0 + 2 < V_pos u p b 0 + 1) := I _ (by omega) q l.1 a l.2 (D _ (by omega)) rfl
  --> I : ∀ (q : ℕ) (a : St), q < 16 ∧ ↑a < Q_dim (256 + i) (q + 1) → V_pos u q (↑a) 0 + 2 < V_pos u p (↑b) 0 + 1 → En (V_nn i) (YR i u Y q a) (T q (↑a) 0) ∧ En (V_nn i) (Y q a) (T q (↑a) 2) ∧ |Y q a (en u) - T q (↑a) 2 (V_nn i + 2)| ≤ T q (↑a) 2 (V_nn i + 3)
  have P (r : Fin 3) := @pos_eq u p b r (by omega); have E (r : Fin 3) (v) := (congrFun (hT p b r) v).symm.trans (V_X.T.eq_1 ..)
  --> P : ∀ (r : Fin 3), V_flip u (V_pos u p ↑b ↑r / 3) / 128 = p ∧ V_flip u (V_pos u p ↑b ↑r / 3) % 128 = ↑b ∧ V_pos u p ↑b ↑r % 3 = ↑r ∧ (V_pos u p ↑b ↑r < 384 ↔ p = if u = 0 then 0 else 15)
  simp only [P, hT, if_neg hb.not_ge, show ∀ r r', V_pos u p b r' < V_pos u p b r ↔ r' < r from fun _ _ ↦ Nat.add_lt_add_iff_left] at E; clear P
  replace E (r v l) := E ⟨r, l⟩ v; dsimp only at E
  have A : En (V_nn i) (YR i u Y p b) (T p b 0) := by
    refine .congr ?_ fun v l ↦ (E 0 v three_pos).trans ((if_pos rfl).trans (if_pos l))
    --> ⊢ En (V_nn i) (YR i u Y p b) fun v => ∑ x ∈ range (Q_dim (256 + i) (p + 1)), if u = 0 then if V_nz (256 + i) 1 p x ↑b = 1 then (if V_pos u p x 2 < V_pos u p (↑b) 0 then T p x 2 v else 0) * R p x (↑b) v else 0 else if V_nz (256 + i) 1 p (↑b) x = 1 then (if V_pos u p x 2 < V_pos u p (↑b) 0 then T p x 2 v else 0) * R p (↑b) x v else 0
    refine .sum (dim_le h) (fun a l ↦ ?_) fun a l ξ ↦ by simp (disch := omega) [mat_eq' h, l]
    --> a : St;  l : ↑a < Q_dim (256 + i) (p + 1)
    --> ⊢ En (V_nn i) (fun x => Y p a x * if u = 0 then mat (256 + i) 1 p x a b else mat (256 + i) 1 p x b a) fun v => if u = 0 then if V_nz (256 + i) 1 p ↑a ↑b = 1 then (if V_pos u p (↑a) 2 < V_pos u p (↑b) 0 then T p (↑a) 2 v else 0) * R p (↑a) (↑b) v else 0 else if V_nz (256 + i) 1 p ↑b ↑a = 1 then (if V_pos u p (↑a) 2 < V_pos u p (↑b) 0 then T p (↑a) 2 v else 0) * R p (↑b) (↑a) v else 0
    have tri (a b) (e : V_nz (256 + i) 1 p a b = 1) : a < b :=
      have ⟨u, v⟩ := one_ne_zero.ite_eq_left_iff.1 e; v.2.trans_le ((((facts_Q_Check h).1 _ (by omega)).2.2.2 p hp).2 1 one_lt_two b u).2.2
    split_ifs with u e k e k <;> first | exact (I p a ⟨hp, l⟩ (Nat.lt_succ_of_lt k)).2.1.mul (hR p hp ..) | (have := tri _ _ e; simp [V_pos, V_flip, u] at k; omega) |
      simpa [mat_nz e, En] using Maj.const (ρ := 2.5) (by norm_num) 0
  have B : En (V_nn i) _ (T p b 1) := (A.mul (hg p)).congr fun v l ↦ by rw [E 1] <;> simp [l]
  --> B : En (V_nn i) (YR i u Y p b * gv i u p) (T p (↑b) 1)
  have K : |YK i u Y p b - T p b 1 ((V_nn i) + 2)| ≤ T p b 1 ((V_nn i) + 3) := by
    rw [E 1 ((V_nn i) + 2), E 1 ((V_nn i) + 3)] <;> try omega
    simp (disch := omega) only [if_pos, if_neg, YK, if_true, if_false]; by_cases l : p = if u = 0 then 0 else 15; /-> l : p = if u = 0 then 0 else 15  ⊢ (long) -/ simp [if_pos l, ← K_eq]
    --> l : ¬p = if u = 0 then 0 else 15  ⊢ (long)
    have q : V_prev u p < 16 ∧ ∀ a < 128, V_pos u (V_prev u p) a 2 < V_pos u p b 1 := by clear * - l hp hb d; grind [V_prev, V_pos, V_flip]
    simp only [if_neg l, ← K_eq]
    refine near_St (K := fun a ↦ if u = 0 then V_K (256 + i) p a b else V_K (256 + i) (p + 1) b a) (dim_le h) (fun a k ↦ ?_) fun a k ↦ ?_
    --> a : St;  k : ↑a < Q_dim (256 + i) (V_prev u p + 1)
    --> ⊢ |Y (V_prev u p) a (en u) - if V_pos u (V_prev u p) (↑a) 2 < V_pos u p (↑b) 1 then T (V_prev u p) (↑a) 2 (V_nn i + 2) else 0| ≤ if V_pos u (V_prev u p) (↑a) 2 < V_pos u p (↑b) 1 then T (V_prev u p) (↑a) 2 (V_nn i + 3) else 0
    · have := q.2 a (k.trans_le (D _ (by omega))); /-> this : V_pos u (V_prev u p) (↑a) 2 < V_pos u p (↑b) 1 -/ simpa only [if_pos this] using (I _ a ⟨q.1, k⟩ this).2.2
    --> a : St;  k : ¬↑a < Q_dim (256 + i) (V_prev u p + 1)
    --> ⊢ (if u = 0 then V_K (256 + i) p ↑a ↑b else V_K (256 + i) (p + 1) ↑b ↑a) = 0
    · clear * - h l hp hi k; rw [V_prev] at k; /-> k : ¬↑a < Q_dim (256 + i) ((if u = 0 then p - 1 else p + 1) + 1) -/ split_ifs at * <;> rw [K_eq, mat_eq' h (by omega), if_neg (by grind)]
  rw [show Y p b = _ from funext (S p hp b)]; unfold nxt; simp only [clamp_val (by unfold en; grind : en u ∈ Iv), ← Pi.mul_def]; generalize YR i u Y p b * gv i u p = f at B ⊢
  --> f : ℝ → ℝ;  B : En (V_nn i) f (T p (↑b) 1)
  --> ⊢ … ∧ En (V_nn i) (fun ξ => YK i u Y p b + Iu u f ↑(clamp ξ)) (T p (↑b) 2) ∧ |YK i u Y p b + Iu u f (en u) - T p (↑b) 2 (V_nn i + 2)| ≤ T p (↑b) 2 (V_nn i + 3)
  have G := B.1.gauss (V_nn i); have M := B.1; have := M.2; replace E (v) := E 2 v (by omega); clear I hT
  --> G : |∑ b ∈ range (V_nn i), Q_w (V_nn i) b * f (Q_x (V_nn i) b) - ∫ (y : ℝ) in -1..1, f y| ≤ Q_eps (V_nn i) 2.5 * T p (↑b) 1 (V_nn i + 1)
  --> M : Maj 2.5 f (T p (↑b) 1 (V_nn i + 1));  this : Continuous f
  refine ⟨A, ⟨?_, fun v l ↦ ?_⟩, ?_⟩ <;> (repeat rw [E]) <;> simp (disch := omega) only [or_true, if_pos, if_neg, if_true, if_false]
  --> ⊢ Maj 2.5 … (|T p (↑b) 1 (V_nn i + 2)| + T p (↑b) 1 (V_nn i + 3) + 3.5 * T p (↑b) 1 (V_nn i + 1))
  · unfold Iu; refine .congr_on (f := (YK i u Y p b + Iu u f ·)) ?_ fun _ l ↦ by rw [clamp_val l, Iu]
    --> ⊢ Maj 2.5 (fun x => YK i u Y p b + Iu u f x) …
    unfold Iu; maj; grw [← K, ← abs_add_le]; /-> ⊢ (|YK i u Y p b| + if u = 0 then (2.5 + 1) * T p (↑b) 1 (V_nn i + 1) else (2.5 + 1) * T p (↑b) 1 (V_nn i + 1)) ≤ |T p (↑b) 1 (V_nn i + 2) + (YK i u Y p b - T p (↑b) 1 (V_nn i + 2))| + 3.5 * T p (↑b) 1 (V_nn i + 1) -/ norm_num
  --> v : ℕ;  l : v < V_nn i
  --> ⊢ |YK i u Y p b + Iu u f ↑(clamp (Q_x (V_nn i) v)) - (T p (↑b) 1 (V_nn i + 2) + ∑ x ∈ range (V_nn i), V_C (V_nn i) u v x * T p (↑b) 1 x)| ≤ T p (↑b) 1 (V_nn i + 3) + (V_e1 (V_nn i) * T p (↑b) 1 (V_nn i + 1) + 3 * T p (↑b) 1 (V_nn i))
  · simp only [l, true_or, if_true, clamp_val (node_mem ..)]; refine B.quad K ?_ ((C v l).2 u hu)
    --> ⊢ |∑ v_1 ∈ range (V_nn i), V_C (V_nn i) u v v_1 * f (Q_x (V_nn i) v_1) - Iu u f (Q_x (V_nn i) v)| ≤ …
    have := M.nonneg; grw [← (C v l).1, add_mul, ← M.cum (V_nn i) v, V_eps, ← G]; unfold V_C Iu; split; /-> this : 0 ≤ T p (↑b) 1 (V_nn i + 1);  h✝ : u = 0  ⊢ |∑ x ∈ range (V_nn i), Q_cum (V_nn i) v x * f (Q_x (V_nn i) x) - ∫ (η : ℝ) in -1..Q_x (V_nn i) v, f η| ≤ |∑ x ∈ range (V_nn i), Q_cum (V_nn i) v x * f (Q_x (V_nn i) x) - ∫ (η : ℝ) in -1..Q_x (V_nn i) v, f η| + |∑ b ∈ range (V_nn i), Q_w (V_nn i) b * f (Q_x (V_nn i) b) - ∫ (η : ℝ) in -1..1, f η| -/ simp
    --> this : 0 ≤ T p (↑b) 1 (V_nn i + 1);  h✝ : ¬u = 0
    --> ⊢ |∑ x ∈ range (V_nn i), (Q_w (V_nn i) x - Q_cum (V_nn i) v x) * f (Q_x (V_nn i) x) - ∫ (η : ℝ) in Q_x (V_nn i) v..1, f η| ≤ |∑ b ∈ range (V_nn i), Q_cum (V_nn i) v b * f (Q_x (V_nn i) b) - ∫ (η : ℝ) in -1..Q_x (V_nn i) v, f η| + |∑ b ∈ range (V_nn i), Q_w (V_nn i) b * f (Q_x (V_nn i) b) - ∫ (η : ℝ) in -1..1, f η|
    grw [add_comm, ← abs_sub, ← intervalIntegral.integral_interval_sub_left (M.2.intervalIntegrable (-1) _) (M.2.intervalIntegrable ..)]
    --> ⊢ |… - ((∫ (x : ℝ) in -1..1, f x) - ∫ (x : ℝ) in -1..Q_x (V_nn i) v, f x)| ≤ |(… - ∫ (η : ℝ) in -1..1, f η) - (∑ b ∈ range (V_nn i), Q_cum (V_nn i) v b * f (Q_x (V_nn i) b) - ∫ (η : ℝ) in -1..Q_x (V_nn i) v, f η)|
    simp only [sub_mul, sum_sub_distrib]; /-> ⊢ |∑ x ∈ range (V_nn i), Q_w (V_nn i) x * f (Q_x (V_nn i) x) - ∑ x ∈ range (V_nn i), Q_cum (V_nn i) v x * f (Q_x (V_nn i) x) - …| ≤ |(… - ∫ (x : ℝ) in -1..1, f x) - (… - ∫ (x : ℝ) in -1..Q_x (V_nn i) v, f x)| -/ rw [sub_sub_sub_comm]
  --> ⊢ |YK i u Y p b + Iu u f (en u) - (T p (↑b) 1 (V_nn i + 2) + ∑ x ∈ range (V_nn i), Q_w (V_nn i) x * T p (↑b) 1 x)| ≤ T p (↑b) 1 (V_nn i + 3) + (V_eps (V_nn i) * T p (↑b) 1 (V_nn i + 1) + 3 * T p (↑b) 1 (V_nn i))
  · refine B.quad K ?_ W; unfold Iu en; /-> ⊢ |∑ v ∈ range (V_nn i), Q_w (V_nn i) v * f (Q_x (V_nn i) v) - if u = 0 then ∫ (η : ℝ) in -1..if u = 0 then 1 else -1, f η else ∫ (η : ℝ) in if u = 0 then 1 else -1..1, f η| ≤ … -/ split <;> exact G

theorem O_spec (c) (hc : c < 5 := by omega) : |(if c < 2 then Ib (bv i (c + 1)) 0 (fam 2 i) 0 else
    N_t i * ∫ s ~ leb, R1 i s * if c = 4 then R1 i s else dg (N_t i) (fn (c + 2) i) s) - V_O c i 0| ≤ V_O c i 1 := by
  generalize hz : ite (c < 2) (_ : ℝ) _ = z; have := ((facts_V_Low h).1 i hi).1; have w (c) : 0 < V_ow c i := by unfold V_ow; /-> z : ℝ;  this : 0 < N_z 2 i  ⊢ 0 < if c = 2 then N_z 2 i else if c = 4 then 1e-3 else 1 -/ split_ifs <;> positivity
  --> z : ℝ
  --> hz : (if c < 2 then It (mixl 1 (bv i (c + 1)) 0) (fam 2 i) 0 else N_t i * ∫ s ~ leb, R1 i s * if c = 4 then R1 i s else dg (N_t i) (fn (c + 2) i) s) = z
  --> this : 0 < N_z 2 i  ⊢ |z - V_O c i 0| ≤ V_O c i 1
  refine (div_le_iff₀ (w c)).1 ?_; unfold V_X; extract_lets n N K y0 cf co ev gs R ga Y F D U P val
  --> n N : ℕ;  K : ℕ → ℕ → ℕ → ℝ;  y0 : ℕ;  cf co : ℕ → ℝ;  ev : ℕ → ℕ → ℝ;  gs : ℕ → ℕ → ℕ → ℝ
  --> R : ℕ → ℕ → ℕ → ℕ → ℝ;  ga : ℕ → ℕ → ℕ → ℝ;  Y : ℕ → ℕ → ℕ → ℕ → ℕ → ℝ;  F : ℕ → ℕ → ℕ → ℕ → ℝ
  --> D : ℕ → ℕ → ℕ → ℝ;  U P : ℕ → ℕ → ℕ → ℕ → ℝ;  val : ℕ → ℕ → ℝ
  --> ⊢ |z - V_O c i 0| / V_ow c i ≤ ∑ c ∈ range 5, |(val c 1 + |val c 0 - V_o i c|) / V_ow c i|
  suffices |z - val c 0| ≤ val c 1 by
    --> this : |z - val c 0| ≤ val c 1
    grw [← single_le_sum (fun _ _ ↦ abs_nonneg _) (mem_range.2 hc), ← le_abs_self, ← this, ← abs_sub_le]; /-> ⊢ |z - V_O c i 0| / V_ow c i ≤ |z - V_o i c| / V_ow c i -/ rfl
  have hR (p) (_ : p < 16) (a b : St) : Ext (V_nn i) (mat n 1 p · a b) (R p a b) := by
    by_cases e : V_nz n 1 p a b = 1; swap; /-> e : ¬V_nz n 1 p ↑a ↑b = 1 -/ simpa [Ext, R, e, mat_nz e] using fun _ _ _ r _ ↦ (Maj.const r 0).mono abs_zero.le
    --> e : V_nz n 1 p ↑a ↑b = 1
    have k := one_ne_zero.ite_eq_left_iff.1 e; simp only [R, gs, if_pos e, ev]; refine ⟨fun v l ↦ ?_, fun v ρ l r g ↦ ?_⟩
    --> k : ↑b < Q_dim n (p + 1) ∧ Q_lo (Q_col n 1 p ↑b) ≤ ↑a ∧ ↑a < Q_lo (Q_col n 1 p ↑b) + Q_len (Q_col n 1 p ↑b)
    --> v : ℕ;  l : v < V_nn i
    --> ⊢ (fun v => (if v < N then (∑ d ∈ range (Q_deg (Q_ent (Q_col n 1 p ↑b) + (↑a - Q_lo (Q_col n 1 p ↑b)))), co (Q_ptr (Q_ent (Q_col n 1 p ↑b) + (↑a - Q_lo (Q_col n 1 p ↑b))) + d) * V_T N v d) * ↑(Q_unit (Q_ent (Q_col n 1 p ↑b) + (↑a - Q_lo (Q_col n 1 p ↑b))) * 1073741824) else Q_mj (V_rho N v) (Q_ent (Q_col n 1 p ↑b) + (↑a - Q_lo (Q_col n 1 p ↑b)))) * Q_gauge n 1 p ↑a ↑b) v = (fun x => mat n 1 p x a b) (Q_x (V_nn i) v)
    · simp +contextual [N, l, mat, rawM, k, poly, Q_cf, co, cf, V_T, sum_mul, mul_right_comm _ (Q_T ..)]
    --> k : ↑b < Q_dim n (p + 1) ∧ Q_lo (Q_col n 1 p ↑b) ≤ ↑a ∧ ↑a < Q_lo (Q_col n 1 p ↑b) + Q_len (Q_col n 1 p ↑b)
    --> v : ℕ;  ρ : ℝ;  l : ¬v < V_nn i;  r : 1 ≤ ρ;  g : 4 * ρ = ↑(V_rho (V_nn i) v)
    --> ⊢ Maj ρ (fun x => mat n 1 p x a b) ((fun v => (if v < N then (∑ d ∈ range (Q_deg (Q_ent (Q_col n 1 p ↑b) + (↑a - Q_lo (Q_col n 1 p ↑b)))), co (Q_ptr (Q_ent (Q_col n 1 p ↑b) + (↑a - Q_lo (Q_col n 1 p ↑b))) + d) * V_T N v d) * ↑(Q_unit (Q_ent (Q_col n 1 p ↑b) + (↑a - Q_lo (Q_col n 1 p ↑b))) * 1073741824) else Q_mj (V_rho N v) (Q_ent (Q_col n 1 p ↑b) + (↑a - Q_lo (Q_col n 1 p ↑b)))) * Q_gauge n 1 p ↑a ↑b) v)
    obtain rfl : ρ = V_rho (V_nn i) v / 4 := by linarith only [g]
    --> ⊢ Maj (↑(V_rho (V_nn i) v) / 4) (fun x => mat n 1 p x a b) …
    refine ((maj_rawM r a b).mul (.const r _)).mono ?_; rw [abs_of_nonneg (by cont)]; /-> ⊢ mjM n p (V_rho (V_nn i) v) a b * Q_gauge n 1 p ↑a ↑b ≤ … v -/ simp [N, mjM, k, l]
  have S {u Y} (S : Sol i u Y) (l) := T_spec h hi (ga := ga) S l hR
    (fun p ↦ ⟨fun _ l ↦ if_pos l, fun _ _ l r e ↦ (maj_gv _ r e).mono (if_neg l).ge⟩) fun _ _ _ ↦ rfl
  subst hz; simp only [val, if_true, one_ne_zero, if_false]; split
  --> h✝ : c < 2
  --> ⊢ |It (mixl 1 (bv i (c + 1)) 0) (fam 2 i) 0 - ∑ x ∈ range (Q_dim n 1), Y (c + 1) 0 x 0 (N + 2 + 0) * K 0 0 x| ≤ ∑ x ∈ range (Q_dim n 1), Y (c + 1) 0 x 0 (N + 2 + 1) * |K 0 0 x|
  · rw [Ib_fam h hi]; simp only [← K_eq]; refine near_St (dim_le h) (fun a l ↦ ?_) fun a l ↦ by rw [K_eq, mat_eq h, if_neg l]
    --> a : St;  l : ↑a < Q_dim n 1
    --> ⊢ |bw i (c + 1) 0 a (-1) - Y (c + 1) 0 (↑a) 0 (N + 2 + 0)| ≤ Y (c + 1) 0 (↑a) 0 (N + 2 + 1)
    simpa [Y, V_sl, en] using (S (sol_bw h hi c.succ_ne_zero) (by omega) 0 (by omega) a l).2.2
  --> h✝ : ¬c < 2
  --> ⊢ |(N_t i * ∫ s ~ leb, R1 i s * if c = 4 then R1 i s else dg (N_t i) (fn (c + 2) i) s) - ∑ x ∈ range 16, ∑ v ∈ range N, Q_w N v * P c x 0 v| ≤ ∑ x ∈ range 16, (V_eps N * P c x 2 0 + ∑ v ∈ range N, |Q_w N v| * P c x 1 v)
  have Z (p) (l : p < 16) (b : St) (k : ¬b < Q_dim (256 + i) (p + 1)) (ξ) : YR i 0 (fw i) p b ξ = 0 := by simp (disch := omega) [YR, mat_eq' h, k]
  have A (p l b k) := (S (sol_fw h hi) (by omega) p l b k).1
  --> A : ∀ p < 16, ∀ (b : St), ↑b < Q_dim (256 + i) (p + 1) → En (V_nn i) (YR i 0 (fw i) p b) (V_X.T i (256 + i) (V_nn i) (V_K (256 + i)) R ga 0 (V_pos 0 p (↑b) 0))
  have hF (o p) : Enc (V_nn i) (fn o i p) (F o p) := ⟨maj_fn .., fun v l ↦ (abs_eq_zero.2 (sub_self _)).le⟩
  let d (p) := (fun ξ ↦ ∑ b, YR i 0 (fw i) p b ξ * bw i 1 p b ξ) + fn 6 i p
  have hD (p) (l : p < 16) : Enc (V_nn i) (d p) (D p) :=
    .add (.sum (dim_le h) (fun b k ↦ (A p l b k).enc.mul (S (sol_bw h hi one_ne_zero) (by omega) p l b k).2.1.enc) fun b k ξ ↦ by rw [Z p l b k, zero_mul]) (hF 6 p)
  have e (s) : R1 i s = dg (N_t i) d s := by
    rw [R1, Gv_one h hi fun p l b ↦ by_cases (fun k ↦ (A p l b k).1.2) fun k ↦ funext (Z p l b k) ▸ continuous_const]
    --> ⊢ dg (N_t i) (fn 6 i) s - -dg (N_t i) (fun p ξ => ∑ b, YR i 0 (fw i) p b ξ * bw i 1 p b ξ) s = dg (N_t i) d s
    simp only [dg_rt, d, Pi.add_apply]; /-> ⊢ ((if pan s < 16 then fn 6 i (pan s) (xi s) / V_rt i (pan s) (xi s) else 0) - -if pan s < 16 then (∑ b, YR i 0 (fw i) (pan s) b (xi s) * bw i 1 (pan s) b (xi s)) / V_rt i (pan s) (xi s) else 0) = if pan s < 16 then (∑ b, YR i 0 (fw i) (pan s) b (xi s) * bw i 1 (pan s) b (xi s) + fn 6 i (pan s) (xi s)) / V_rt i (pan s) (xi s) else 0 -/ split <;> ring
  have hU (p) (l : p < 16) : Enc (V_nn i) ((if c = 4 then d else fn (c + 2) i) p) (U c p) := by unfold U; split; /-> h✝ : c = 4  ⊢ Enc (V_nn i) (d p) fun e v => D p e v -/ exacts [hD p l, hF ..]
  simp only [e, ← fun s ↦ apply_ite (dg (N_t i) · s)]; /-> ⊢ |(N_t i * ∫ s ~ leb, dg (N_t i) d s * dg (N_t i) (if c = 4 then d else fn (c + 2) i) s) - …| ≤ … -/ exact Enc.int fun p l ↦ ⟨(hD p l).1.2, (hU p l).1.2, (hD p l).mul (hU p l)⟩

end AP.Vx
end
end

section -- V.Main
open MeasureTheory Finset Numerics

noncomputable section
set_option maxHeartbeats 400000

namespace AP.Vx
open Ex Nx Qx

variable {i w : ℕ} {t z : ℝ} {F F' F'' : Vec} {φ : Act → ℝ} {s : Act} {τ : Conf}

def Rv (i : ℕ) : Vec := Gv i - (lo (N_z 1 i - N_t i - (N_z 2 i).log + N_t i * ∫ s ~ leb, dg (N_t i) (N_f 2 i) s - vn 1 i s) (dg (N_t i) (fn 5 i)) + fam 1 i)
def uv (i : ℕ) : Vec := N_z 2 i • (lo 1 (fun _ ↦ 0) + fam 2 i + fam 3 i)

@[fun_prop] theorem bm_uv (j) : BM (uv i j) := by cont
@[fun_prop] theorem bm_Rv (j) : BM (Rv i j) := by cont
theorem ipv_add (h : BV F ∧ BV F' ∧ BV F'') : ipv t 1 F (F' + F'') = ipv t 1 F F' + ipv t 1 F F'' := by have ⟨_, _, _⟩ := h; /-> left✝¹ : ∀ (j : ℕ), BM (F j);  left✝ : ∀ (j : ℕ), BM (F' j);  right✝ : ∀ (j : ℕ), BM (F'' j) -/ isplit [ipv, Pi.add_apply, mul_add, sum_add_distrib]
theorem ipv_sub (h : BV F ∧ BV F' ∧ BV F'') : ipv t 1 F (F' - F'') = ipv t 1 F F' - ipv t 1 F F'' := by have ⟨_, _, _⟩ := h; isplit [ipv, Pi.sub_apply, mul_sub, sum_sub_distrib]
theorem add_ipv (h : BV F ∧ BV F' ∧ BV F'') : ipv t 1 (F' + F'') F = ipv t 1 F' F + ipv t 1 F'' F := by simp only [ipv_comm (F' := F), ipv_add h]
theorem sub_ipv (h : BV F ∧ BV F' ∧ BV F'') : ipv t 1 (F' - F'') F = ipv t 1 F' F - ipv t 1 F'' F := by simp only [ipv_comm (F' := F), ipv_sub h]
theorem lo_ipv (h : BV F ∧ BM φ) : ipv t 1 (lo z φ) F = z * F 0 1 + t * ∫ s ~ leb, φ s * F 1 (cons s 1) := by
  rw [ipv, sum_range_succ', sum_range_succ']; simp [lo]; ipush [Γ, cube]; /-> ⊢ (t * ∫ x ~ leb, (∏ x_1 ∈ range (1 - 1), if (Nx.cons x 1 x_1).val < (Nx.cons x 1 (x_1 + 1)).val then 1 else 0) * (φ (Nx.cons x 1 0) * F 1 (Nx.cons x 1))) + (∏ a ∈ range (0 - 1), if (1 a).val < (1 (a + 1)).val then 1 else 0) * (z * F 0 1) = … -/ simp [add_comm]
theorem ipv_lo (h : BV F ∧ BM φ) : ipv t 1 F (lo z φ) = z * F 0 1 + t * ∫ s ~ leb, φ s * F 1 (cons s 1) := ipv_comm.trans (lo_ipv h)
theorem lo_eq : lo z φ 0 1 = z ∧ lo z φ 1 (cons s 1) = φ s := ⟨rfl, rfl⟩
theorem rv_eq : rv w i = if w / 2 = 1 then Jv (N_t i) (vn 1 i) else II (N_t i) := by unfold rv dr V_sg; /-> ⊢ (fun F τ => It (mixl (if w / 2 = 1 then 1 else -1) (fun s => if w / 2 = 1 then N_t i * (vn 1 i s - 1) else N_t i) (cnt τ)) F 0) = … -/ split <;> rfl
theorem No_fam : No i = lo (N_z 0 i) (dg (N_t i) (fn 4 i)) + fam 0 i := rfl
theorem Mo_fam : (∑ k ∈ range 60, Mo (k + 1)) i = lo (N_z 1 i) (dg (N_t i) (N_f 1 i)) + fam 1 i := by
  ext j x; simp only [Finset.sum_apply]; rw [sum_range_succ', add_comm]; simp [Mo, ← sum_filter, show {k ∈ range 59 | k < 9} = range 9 from rfl]; /-> j : ℕ;  x : Pt  ⊢ lowF 1 i j x + ∑ a ∈ range 59 with a + 1 < 10, trn 1 (a + 1 + 1) i j x = lo (N_z 1 i) (dg (N_t i) (N_f 1 i)) j x + fam 1 i j x -/ rfl
theorem dg_fn : dg (N_t i) (fn 2 i) s = vn 1 i s ∧ dg (N_t i) (fn 0 i) s * dg (N_t i) (fn 1 i) s = dg (N_t i) (N_f 2 i) s - vn 1 i s ∧
    dg (N_t i) (N_f 1 i) s = dg (N_t i) (fn 5 i) s + dg (N_t i) (N_f 2 i) s := by
  have := V_rt_pos i (pan s) (xi s); by_cases l : pan s < 16 <;> simp [fn, V_cc, V_fn, V_w, m_eq, vn, dg_rt, l]; /-> this : 0 < V_rt i (pan s) (xi s);  l : pan s < 16  ⊢ (long) -/ grind
theorem sq_le : N_t i * ∫ s ~ leb, vn 1 i s ^ 2 ≤ V_Ih 2 2 i := sub_le_iff_le_add'.1 (le_of_abs_le (I_spec _ _ _ _ (by simp [dg_fn, sq])))

variable (h : Facts) (hi : i < 110)
include h hi

theorem II_Gv : II (N_t i) (Gv i) τ = Jv (N_t i) (vn 1 i) (fam 2 i) τ := (It_tilt (by cont) (fam_top h hi) (by omega) le_rfl).trans (by simp [Jv, bv, vn, mul_sub])
theorem fam_low {j x} (k : j < 2) : fam 0 i j x = 0 := by
  simp only [fam, Finset.sum_apply]; /-> ⊢ ∑ c ∈ range (V_n 0), trn 0 (V_k 0 c) i j x = 0 -/ exact sum_eq_zero fun _ _ ↦ by rw [trn_lev h (by grind [V_n, V_k])]
theorem P_G (c) (F : Vec) (e : F = if V_kw c 1 = 2 then Gv i else fam (V_kw c 1) i := by rfl)
    (k : (5 ≤ c ∧ c < 13) ∧ V_kn c = 0 ∧ V_kw c 0 = 2 ∧ V_kw c 1 ≠ 3 := by decide) (b : BV F := by cont) : |ipv (N_t i) 1 (Gv i) F - V_P c i 0| ≤ V_P c i 1 := by
  rw [← int_II_mul, ← Ev_zero]; convert P_two h c hi k.1 using 4
  --> ⊢ 0 = vn (V_kn c) i
  · ext; /-> x✝ : Act  ⊢ 0 x✝ = vn (V_kn c) i x✝ -/ simp [k, vn]
  --> ⊢ (fun τ => II (N_t i) (Gv i) τ * II (N_t i) F τ) = fun τ => rv (V_kw c 0) i (fam (V_kw c 0) i) τ * rv (V_kw c 1) i (fam (V_kw c 1) i) τ
  · ext; simp only [k, rv_eq, e]; split_ifs <;> simp_all [II_Gv h hi]; /-> x✝ : Conf;  e : F = fam (V_kw c 1) i;  k : (5 ≤ c ∧ c < 13) ∧ V_kn c = 0 ∧ V_kw c 0 = 2 ∧ ¬V_kw c 1 = 3;  b : ∀ (j : ℕ), BM (fam (V_kw c 1) i j);  h✝¹ : ¬V_kw c 1 = 2;  h✝ : V_kw c 1 / 2 = 1  ⊢ II (N_t i) (fam (V_kw c 1) i) x✝ = Jv (N_t i) (vn 1 i) (fam (V_kw c 1) i) x✝ ∨ Jv (N_t i) (vn 1 i) (fam 2 i) x✝ = 0 -/ omega

theorem V13 : (∀ g, ipv (N_t i) (grp g) (Rv i) (Rv i) ≤ V_V1 i g) ∧ |ipv (N_t i) 1 (Rv i) (No i) - V_V3 i 0| ≤ V_V3 i 1 := by
  have M (s) : dg _ _ s = dg _ _ s + _ := fam_M (x := cons s 1) h hi
  --> M : ∀ (s : Act), dg (N_t i) (fn 6 i) s = dg (N_t i) (fn 5 i) s + fam 1 i 1 (Nx.cons s 1)
  have a : |Gv i 0 1 - V_O 0 i 0| ≤ V_O 0 i 1 := by rw [Gv, (tilt_one (s := 1) bm_bv bm_fam (fam_top h hi)).1]; /-> ⊢ |It (mixl 1 (bv i 1) 0) (fam 2 i) 0 - V_O 0 i 0| ≤ V_O 0 i 1 -/ exact O_spec h hi 0
  have z := @fam_zero 1 i 1 h (by omega) hi
  --> z : fam 1 i 0 1 = V_z 1 i
  have b : |Rv i 0 1 - V_R0 i| ≤ V_e0 i := by
    grw [V_e0, ← a, ← I_spec 0 1 i _ fun _ ↦ dg_fn.2.1.symm, ← abs_sub]; apply le_of_eq; congr 1; simp [Rv, V_R0, V_d, lo, z]; /-> ⊢ Gv i 0 1 - ((N_z 1 i - N_t i - Real.log (N_z 2 i) + N_t i * ∫ s ~ leb, dg (N_t i) (N_f 2 i) s - vn 1 i s) + V_z 1 i) - (V_O 0 i 0 - V_z 1 i - (N_z 1 i - N_t i - Real.log (N_z 2 i) + V_I 0 1 i 0)) = Gv i 0 1 - V_O 0 i 0 - ((N_t i * ∫ s ~ leb, dg (N_t i) (N_f 2 i) s - vn 1 i s) - V_I 0 1 i 0) -/ ring
  have c : Rv i 0 1 ^ 2 ≤ (|V_R0 i| + V_e0 i) ^ 2 := by grw [← b, ← abs_add_le, add_sub_cancel, sq_abs]
  replace a := mul_le_mul_of_nonneg_left a (abs_nonneg (V_d i)); replace b := mul_le_mul_of_nonneg_left b (abs_nonneg (N_z 0 i))
  --> a : |V_d i| * |Gv i 0 1 - V_O 0 i 0| ≤ |V_d i| * V_O 0 i 1
  --> b : |N_z 0 i| * |Rv i 0 1 - V_R0 i| ≤ |N_z 0 i| * V_e0 i
  have H := And.intro (And.intro (P_G h hi 7 (Gv i)) (P_G h hi 6 (fam 1 i))) <| And.intro (And.intro (P_gram h 2 hi) (O_spec h hi 3)) (I_spec 5 5 i _ fun _ ↦ rfl)
  have K := And.intro (And.intro (P_G h hi 5 (fam 0 i)) (P_gram h 1 hi)) (O_spec h hi 2)
  --> K : (|ipv (N_t i) 1 (Gv i) (fam 0 i) - V_P 5 i 0| ≤ V_P 5 i 1 ∧ |ipv (N_t i) 1 (fam (1 / 2) i) (fam ((1 + 1) / 2) i) - V_P 1 i 0| ≤ V_P 1 i 1) ∧ |(if 2 < 2 then It (mixl 1 (bv i (2 + 1)) 0) (fam 2 i) 0 else N_t i * ∫ s ~ leb, R1 i s * if 2 = 4 then R1 i s else dg (N_t i) (fn (2 + 2) i) s) - V_O 2 i 0| ≤ V_O 2 i 1
  simp +decide only [mul_comm (R1 ..), if_false] at H K; isplit [R1, M, mul_add, mul_sub] at H K; rw [← abs_mul] at a b
  --> a : |V_d i * (Gv i 0 1 - V_O 0 i 0)| ≤ |V_d i| * V_O 0 i 1
  --> b : |N_z 0 i * (Rv i 0 1 - V_R0 i)| ≤ |N_z 0 i| * V_e0 i
  --> K : … ∧ |(((N_t i * ∫ x ~ leb, dg (N_t i) (fn (2 + 2) i) x * dg (N_t i) (fn 5 i) x) + N_t i * ∫ x ~ leb, dg (N_t i) (fn (2 + 2) i) x * fam 1 i 1 (Nx.cons x 1)) - N_t i * ∫ x ~ leb, dg (N_t i) (fn (2 + 2) i) x * Gv i 1 (Nx.cons x 1)) - V_O 2 i 0| ≤ V_O 2 i 1
  refine ⟨fun g ↦ ?_, ?_⟩; rw [V_V1]; split_ifs with u u
  --> g : ℕ;  u : g = 1  ⊢ ipv (N_t i) (grp g) (Rv i) (Rv i) ≤ V_O 4 i 0 + V_O 4 i 1
  · rw [u, ipv_grp1]; refine le_trans (le_of_eq (congrArg _ ?_)) (sub_le_iff_le_add'.1 (le_of_abs_le (O_spec h hi 4))); icongr s; simp [R1, M, Rv, lo]; /-> s : Act  ⊢ (Gv i 1 (Nx.cons s 1) - (dg (N_t i) (fn 5 i) s + fam 1 i 1 (Nx.cons s 1))) ^ 2 = (dg (N_t i) (fn 5 i) s + fam 1 i 1 (Nx.cons s 1) - Gv i 1 (Nx.cons s 1)) * (dg (N_t i) (fn 5 i) s + fam 1 i 1 (Nx.cons s 1) - Gv i 1 (Nx.cons s 1)) -/ ring
  --> g : ℕ;  u✝ : ¬g = 1;  u : g = 0  ⊢ ipv (N_t i) (grp g) (Rv i) (Rv i) ≤ (|V_R0 i| + V_e0 i) ^ 2 + 0
  · rwa [u, ipv_grp0, add_zero]
  --> g : ℕ;  u✝ : ¬g = 1;  u : ¬g = 0
  --> ⊢ ipv (N_t i) (grp g) (Rv i) (Rv i) ≤ (|V_R0 i| + V_e0 i) ^ 2 + (V_hi 7 i - 2 * V_lo 6 i + V_hi 2 i + 2 * (V_O 3 i 0 + V_O 3 i 1) - V_Il 5 5 i - (V_d i ^ 2 - 2 * (|V_d i| * V_O 0 i 1)))
  grw [ipv_grp (by cont)]
  --> ⊢ ipv (N_t i) 1 (Rv i) (Rv i) ≤ …
  all_goals
    isimp [Rv, No_fam, ipv_add, ipv_sub, add_ipv, sub_ipv] at b c ⊢
    isimp [ipv_lo, lo_ipv, lo_eq.2, (lo_eq (s := 1)).1, ipv_comm (F := fam 1 i) (F' := Gv i), ipv_comm (F := fam 1 i) (F' := fam 0 i), V_d, z, fam_low h hi zero_lt_two, fam_low h hi one_lt_two, Pi.add_apply, Pi.sub_apply, abs_le,
      V_V3, V_hi, V_lo, V_Il, if_true, Nat.reduceEqDiff, if_false, Nat.reduceAdd, Nat.reduceDiv, mul_zero, integral_zero] at a b c H K ⊢
  --> a : -(|V_O 0 i 0 - V_z 1 i| * V_O 0 i 1) ≤ (V_O 0 i 0 - V_z 1 i) * (Gv i 0 1 - V_O 0 i 0) ∧ (V_O 0 i 0 - V_z 1 i) * (Gv i 0 1 - V_O 0 i 0) ≤ |V_O 0 i 0 - V_z 1 i| * V_O 0 i 1
  --> b : -(|N_z 0 i| * V_e0 i) ≤ N_z 0 i * (Gv i 0 1 - ((N_z 1 i - N_t i - Real.log (N_z 2 i) + N_t i * ∫ s ~ leb, dg (N_t i) (N_f 2 i) s - vn 1 i s) + V_z 1 i) - V_R0 i) ∧ N_z 0 i * (Gv i 0 1 - ((N_z 1 i - N_t i - Real.log (N_z 2 i) + N_t i * ∫ s ~ leb, dg (N_t i) (N_f 2 i) s - vn 1 i s) + V_z 1 i) - V_R0 i) ≤ |N_z 0 i| * V_e0 i
  --> c : (Gv i 0 1 - ((N_z 1 i - N_t i - Real.log (N_z 2 i) + N_t i * ∫ s ~ leb, dg (N_t i) (N_f 2 i) s - vn 1 i s) + V_z 1 i)) ^ 2 ≤ (|V_R0 i| + V_e0 i) ^ 2
  --> ⊢ (long)
  · clear K; linarith [sq_nonneg (Gv i 0 1 - V_O 0 i 0)]
  --> a : -(|V_O 0 i 0 - V_z 1 i| * V_O 0 i 1) ≤ (V_O 0 i 0 - V_z 1 i) * (Gv i 0 1 - V_O 0 i 0) ∧ (V_O 0 i 0 - V_z 1 i) * (Gv i 0 1 - V_O 0 i 0) ≤ |V_O 0 i 0 - V_z 1 i| * V_O 0 i 1
  --> b : -(|N_z 0 i| * V_e0 i) ≤ N_z 0 i * (Gv i 0 1 - ((N_z 1 i - N_t i - Real.log (N_z 2 i) + N_t i * ∫ s ~ leb, dg (N_t i) (N_f 2 i) s - vn 1 i s) + V_z 1 i) - V_R0 i) ∧ N_z 0 i * (Gv i 0 1 - ((N_z 1 i - N_t i - Real.log (N_z 2 i) + N_t i * ∫ s ~ leb, dg (N_t i) (N_f 2 i) s - vn 1 i s) + V_z 1 i) - V_R0 i) ≤ |N_z 0 i| * V_e0 i
  --> c : (Gv i 0 1 - ((N_z 1 i - N_t i - Real.log (N_z 2 i) + N_t i * ∫ s ~ leb, dg (N_t i) (N_f 2 i) s - vn 1 i s) + V_z 1 i)) ^ 2 ≤ (|V_R0 i| + V_e0 i) ^ 2
  --> ⊢ (long)
  · clear H; constructor <;> linarith

theorem Jv_uv : Jv (N_t i) (vn 1 i) (uv i) τ = N_z 2 i * (1 + Jv (N_t i) (vn 1 i) (fam 2 i) τ + Jv (N_t i) (vn 1 i) (fam 3 i) τ) := by
  isimp [Jv, uv, It_smul, It_add, It_low lo_top]; simp [lo, sd]
theorem dual_zero : dual (vn 1 i) (uv i) 0 1 = N_z 2 i * V_u0 i := by simp [dual, uv, lo, fam_zero h, hi, V_u0]
theorem dual_one : dual (vn 1 i) (uv i) 1 (cons s 1) = dg (N_t i) (fn 3 i) s + dg (N_t i) (fn 4 i) s := by
  by_cases l : pan s < 16 <;> simp [dual, der, uv, lo, fam_zero h, fam_one h, hi, V_u0, V_cc, fn, V_fn, V_w, m_eq, vn, dg_rt, l, add_mul, sum_add_distrib]; field_simp; /-> l : pan s < 16  ⊢ (long) -/ ring
theorem V2 : ipv (N_t i) 1 (dual (vn 1 i) (uv i) - No i) (dual (vn 1 i) (uv i) - No i) ≤ V_V2 i 2 := by
  have I (b) := (abs_le.1 (I_spec 4 b i _ fun _ ↦ rfl)).1
  --> I : ∀ (b : ℕ), -V_I 4 b i 1 ≤ (N_t i * ∫ s ~ leb, dg (N_t i) (fn 4 i) s * dg (N_t i) (fn b i) s) - V_I 4 b i 0
  have B (c e) := abs_le.1 (P_two h c hi e)
  --> B : ∀ (c : ℕ), 5 ≤ c ∧ c < 13 → -V_P c i 1 ≤ (Ev (N_t i) (vn (V_kn c) i) fun τ => rv (V_kw c 0) i (fam (V_kw c 0) i) τ * rv (V_kw c 1) i (fam (V_kw c 1) i) τ) - V_P c i 0 ∧ (Ev (N_t i) (vn (V_kn c) i) fun τ => rv (V_kw c 0) i (fam (V_kw c 0) i) τ * rv (V_kw c 1) i (fam (V_kw c 1) i) τ) - V_P c i 0 ≤ V_P c i 1
  have A : Ev (N_t i) (vn 2 i) (Jv (N_t i) (vn 1 i) (fam 2 i)) - V_O 1 i 0 ≤ V_O 1 i 1 := by
    unfold Jv; rw [Ev_It]; simp only [← mul_add, sub_add_sub_cancel']; /-> ⊢ It (mixl 1 (fun s => N_t i * (vn 1 i s - vn 2 i s)) 0) (fam 2 i) 0 - V_O 1 i 0 ≤ V_O 1 i 1 -/ exact le_of_abs_le (O_spec h hi 1)
  have a : (Ev (N_t i) (vn 2 i) fun τ ↦ Jv (N_t i) (vn 1 i) (uv i) τ * Jv (N_t i) (vn 1 i) (uv i) τ) ≤ N_z 2 i ^ 2 * V_sq i := by
    isimp [Jv_uv h hi, show ∀ z x y : ℝ, z * (1 + x + y) * (z * (1 + x + y)) = z ^ 2 * (1 + 2 * (x + y + x * y) + x * x + y * y) by intros; ring, Ev_mul, Ev_add, Ev_const, V_sq, V_hi]
    refine mul_le_mul_of_nonneg_left ?_ (sq_nonneg _)
    linear_combination (norm := (simp [V_kn, V_kw, rv_eq]; linarith)) 2 * (A + le_of_abs_le (P_one h 4 hi) + (B 9 (by omega)).2) + (B 8 (by omega)).2 + (B 10 (by omega)).2
  grw [dual_le (by cont) (by cont), show (fun s ↦ 1 - (1 - vn 1 i s) ^ 2) = vn 2 i by ext; /-> x✝ : Act  ⊢ 1 - (1 - vn 1 i x✝) ^ 2 = vn 2 i x✝ -/ simp [vn, ← Real.exp_nat_mul],
    mul_le_mul (Real.exp_le_exp.2 sq_le) a (Ev_nonneg (by simp [vn, Real.exp_nonneg]) (by cont)) (by cont), int_II_mul, Ev_dual]
  --> ⊢ Real.exp (V_Ih 2 2 i) * (N_z 2 i ^ 2 * V_sq i) - 2 * ipv (N_t i) 1 (dual (vn 1 i) (uv i)) (No i) + ipv (N_t i) 1 (No i) (No i) ≤ V_V2 i 2
  isimp [No_fam, ipv_add, add_ipv]; rw [← Ev_dual (F := fam 0 i)]
  isimp [ipv_lo, lo_ipv, lo_eq.2, (lo_eq (s := 1)).1, fam_low h hi zero_lt_two, fam_low h hi one_lt_two, dual_zero h hi, dual_one h hi, Jv_uv h hi, mul_assoc, Ev_mul]
  isplit [mul_comm _ (II ..), mul_add, Ev_add]
  have := ((facts_V_Low h).1 i hi).1
  --> this : 0 < N_z 2 i  ⊢ (long)
  linear_combination (norm := (simp [V_kn, V_kw, rv_eq, V_V2, V_lo, V_hi, V_Il]; linarith))
    2 * N_z 2 i * ((abs_le.1 (P_hom h hi)).1 + (B 11 (by omega)).1 + (B 12 (by omega)).1) + le_of_abs_le (P_gram h 0 hi) + 2 * I 3 + I 4

theorem goalV : ∃ r R, GoalV (N_t i) (N_z 2 i) (vn 1 i) (Jv (N_t i) (vn 1 i) (trn 2 0 i)) (Jv (N_t i) (vn 1 i) (trn 3 0 i))
    (No i) ((∑ k ∈ range 60, Mo (k + 1)) i) r R (V_br i) (V_bR i) (V_b i) := by
  have ⟨a, b, c⟩ := (facts_V_Fin h).1 i hi; have ⟨d, e⟩ := V13 h hi
  --> a : ∀ g < 3, V_V1 i g ≤ V_bR i g ∧ V_V2 i g ≤ V_br i g;  b : V_V3 i 1 + |V_V3 i 0 - V_b i 0| ≤ V_b i 1
  --> c : V_V3 i 2 ≤ V_b i 2;  d : ∀ (g : ℕ), ipv (N_t i) (grp g) (Rv i) (Rv i) ≤ V_V1 i g
  --> e : |ipv (N_t i) 1 (Rv i) (No i) - V_V3 i 0| ≤ V_V3 i 1
  rw [← fam_eq, ← fam_eq]
  --> ⊢ ∃ r R, GoalV (N_t i) (N_z 2 i) (vn 1 i) (Jv (N_t i) (vn 1 i) (fam 2 i)) (Jv (N_t i) (vn 1 i) (fam 3 i)) (No i) ((∑ k ∈ range 60, Mo (k + 1)) i) r R (V_br i) (V_bR i) (V_b i)
  refine ⟨dual (vn 1 i) (uv i) - No i, Rv i, by cont, fun _ ↦ ⟨vn_ge h hi, sub_lt_self _ (by cont)⟩, sq_le.trans c, fun τ ↦ ?_, fun F _ ↦ ?_, fun j k ↦ ?_,
    fun g k ↦ (d g).trans (a g k).1, fun g k ↦ le_trans ?_ (a g k).2, by grw [abs_sub_le, e, b]⟩
  --> τ : Conf
  --> ⊢ (N_t i + Real.log (N_z 2 i) + N_t i * ∫ s ~ leb, vn 1 i s) + Real.log (cprod (fun x => 1 - vn 1 i x) τ) + Jv (N_t i) (vn 1 i) (fam 2 i) τ = II (N_t i) ((∑ k ∈ range 60, Mo (k + 1)) i + Rv i) τ
  · isimp [Mo_fam, Rv, II_add, II_sub]; rw [II_low lo_top, II_low lo_top]; isplit [II_Gv h hi, lo_eq.2, (lo_eq (s := 1)).1, dg_fn.2.2]
    rw [show cprod _ τ = (-∫ s ~ cnt τ, dg (N_t i) (N_f 2 i) s).exp by simp [cprod, vn, int_cnt, ← Real.exp_sum], Real.log_exp]; ring
  --> F : Vec;  x✝ : ∀ (j : ℕ), BM (F j)
  --> ⊢ (N_z 2 i * Ev (N_t i) (vn 1 i) fun τ => (1 + Jv (N_t i) (vn 1 i) (fam 2 i) τ + Jv (N_t i) (vn 1 i) (fam 3 i) τ) * II (N_t i) F τ) = ipv (N_t i) 1 (No i + (dual (vn 1 i) (uv i) - No i)) F
  · rw [add_sub_cancel, ← Ev_dual, ← Ev_mul]; /-> ⊢ (Ev (N_t i) (vn 1 i) fun τ => N_z 2 i * (… * II (N_t i) F τ)) = Ev (N_t i) (vn 1 i) fun τ => Jv (N_t i) (vn 1 i) (uv i) τ * II (N_t i) F τ -/ simp only [Jv_uv h hi, mul_assoc]
  --> j : ℕ;  k : 10 < j  ⊢ Rv i j = 0
  · ext x; suffices fam 1 i j x = 0 by simp [Rv, Gv, tilt_top k, lo_top j (by omega), this]
    --> x : Pt
    simp only [fam, Finset.sum_apply]; /-> ⊢ ∑ c ∈ range (V_n 1), trn 1 (V_k 1 c) i j x = 0 -/ exact sum_eq_zero fun _ _ ↦ by rw [trn_lev h (by grind [V_n, V_k])]
  --> g : ℕ;  k : g < 3
  --> ⊢ ipv (N_t i) (grp g) (dual (vn 1 i) (uv i) - No i) (dual (vn 1 i) (uv i) - No i) ≤ V_V2 i g
  interval_cases g
  --> k : 0 < 3
  --> ⊢ ipv (N_t i) (grp 0) (dual (vn 1 i) (uv i) - No i) (dual (vn 1 i) (uv i) - No i) ≤ V_V2 i 0
  · rw [ipv_grp0]; /-> ⊢ (dual (vn 1 i) (uv i) - No i) 0 1 ^ 2 ≤ V_V2 i 0 -/ simp [V_V2, dual_zero h hi, No_eq h, lowF]
  --> k : 1 < 3
  --> ⊢ ipv (N_t i) (grp 1) (dual (vn 1 i) (uv i) - No i) (dual (vn 1 i) (uv i) - No i) ≤ V_V2 i 1
  · rw [ipv_grp1]; /-> ⊢ N_t i * ∫ s ~ leb, (dual (vn 1 i) (uv i) - No i) 1 (Nx.cons s 1) ^ 2 ≤ V_V2 i 1 -/ exact sub_le_iff_le_add'.1 (le_of_abs_le (I_spec 3 3 i _ (by simp [dual_one h hi, No_fam, lo, fam_low h hi, sq])))
  --> k : 2 < 3
  --> ⊢ ipv (N_t i) (grp 2) (dual (vn 1 i) (uv i) - No i) (dual (vn 1 i) (uv i) - No i) ≤ V_V2 i 2
  · exact (ipv_grp (by cont)).trans (V2 h hi)

end AP.Vx
end
end

section -- Z.Edge
/-! The edge step for `n_θ`: the meaning of the table `Z_sl`. -/

open MeasureTheory Finset Numerics Real

noncomputable section
set_option maxHeartbeats 400000

namespace AP.Zx
open Ex Nx Qx Px Hx
open scoped Gt

variable {a c i j n o p q : ℕ} {l x ξ μ B δ : ℝ} {f g : ℝ → ℝ} {s : Act} {Φ Ψ : Survey}

def kk (j : ℕ) (μ A : ℝ) : ℝ := if j = 0 then A else if j = 1 then min μ A else if A < μ then A else 0
def ker (j : ℕ) (μ : ℝ) (Φ Ψ : Survey) : ℝ := ∫ a ~ Φ.law, ∫ b ~ Ψ.law, kk j μ (a.val * b.val)
def KK (ν : Law Survey) (i j : ℕ) (l μ : ℝ) : ℝ := ∫ Φ ~ ν, ∫ Ψ ~ ν, exp (-(N_t i * (l / (S Φ * S Ψ)))) / (S Φ * S Ψ) * ker j μ Φ Ψ
@[irreducible] def TT (c i j q : ℕ) (l ξ : ℝ) : ℝ := ∑ n ∈ range 480, ∑ d ∈ range 23, (cx (Z_bt i n) * cx (Z_co c n j q d) * ei (Z_om n * l)).re * Z_bas j d ξ
def seg (c i j q : ℕ) (x ζ : ℝ) : ℝ :=
  0.625 * ((1 - ζ) / 2) * ∑ b ∈ range 28, Q_w 28 b * TT c i j q (x + Z_lg q ((1 + Q_x 28 b) / 2 * (1 - ζ) - 1)) ((1 + Q_x 28 b) / 2 * (1 - ζ) - 1)
def SL (o c i j p : ℕ) (ξ : ℝ) : ℝ := if o = 0 then ∑ q ∈ range (16 - p), seg c i j q (Z_lg p ξ) (if p + q = 15 then ξ else -1) else
  if p + o < 17 then TT c i j (16 - (p + o)) (Z_l j (o - 1)) (-ξ) else 0

theorem cx_sum (N) (f : ℕ → ℕ → ℝ) : cx (∑ k ∈ range N, f k ·) = ∑ k ∈ range N, cx (f k) := by simp [Complex.ext_iff, cx]

theorem fs_eq : ∑ n ∈ range 49, Z_cm 0 (Z_tw j n 0) (Z_tw j n 1) (Z_fs o c p a i n 0) (Z_fs o c p a i n 1) = ∑ n ∈ range 97, (cx (Z_tw j n) * cx (Z_fo o c p a i n)).re := by
  rw [sum_range_succ', sum_range_succ' _ 96, sum_range_add _ 48 48, ← sum_range_reflect fun n ↦ (cx (Z_tw j (48 + n + 1)) * _).re, ← sum_add_distrib]; congr! 2 with n l; swap; /-> ⊢ Z_cm 0 (Z_tw j 0 0) (Z_tw j 0 1) (Z_fs o c p a i 0 0) (Z_fs o c p a i 0 1) = (cx (Z_tw j 0) * cx (Z_fo o c p a i 0)).re -/ simp [Z_fs, Z_cm, cx]
  --> n : ℕ;  l : n ∈ range 48
  --> ⊢ Z_cm 0 (Z_tw j (n + 1) 0) (Z_tw j (n + 1) 1) (Z_fs o c p a i (n + 1) 0) (Z_fs o c p a i (n + 1) 1) = (cx (Z_tw j (n + 1)) * cx (Z_fo o c p a i (n + 1))).re + (cx (Z_tw j (48 + (48 - 1 - n) + 1)) * cx (Z_fo o c p a i (48 + (48 - 1 - n) + 1))).re
  rw [mem_range] at l; have e : Z_om (96 - n) * (0.72 * j) = j * (2 * π) - Z_om (n + 1) * (0.72 * j) := by push_cast [Z_om, Nat.cast_sub (by omega : n ≤ 96)]; /-> l : n < 48  ⊢ π / 34.92 * (96 - ↑n) * (0.72 * ↑j) = ↑j * (2 * π) - π / 34.92 * (↑n + 1) * (0.72 * ↑j) -/ ring
  --> l : n < 48
  rw [show 48 + _ + 1 = 96 - n by omega]; simp [Z_fs, Z_cm, cx, Z_tw, Z_cs, e, cos_nat_mul_two_pi_sub, sin_nat_mul_two_pi_sub]; ring

theorem sl_eq : Z_sl o c p a i = ∑ n ∈ range 480, (cx (Z_bt i n) * cx (Z_U o c p a n)).re := by
  unfold Z_sl; split; /-> h✝ : i < 16  ⊢ ∑ n ∈ range 480, (Z_bt i n 0 * Z_U o c p a n 0 - Z_bt i n 1 * Z_U o c p a n 1) = … -/ congr! 1
  --> h✝ : ¬i < 16
  --> ⊢ ∑ n ∈ range 49, Z_cm 0 (Z_tw (i / 4 - 4) n 0) (Z_tw (i / 4 - 4) n 1) (Z_fs o c p a (i % 4) n 0) (Z_fs o c p a (i % 4) n 1) = …
  have s (f : ℕ → ℝ) (m) : ∑ n ∈ range (97 * m), f n = ∑ n ∈ range 97, ∑ k ∈ range m, f (97 * k + n) := by
    rw [sum_comm]; /-> ⊢ ∑ n ∈ range (97 * m), f n = ∑ y ∈ range m, ∑ x ∈ range 97, f (97 * y + x) -/ induction m with | zero => rfl | succ m k => rw [mul_add, sum_range_add, k, sum_range_succ _ m]
  rw [show range 480 = {n ∈ range (97 * 5) | n < 480} by grind, sum_filter, s, fs_eq]; congr! 1 with n
  --> n : ℕ;  a✝ : n ∈ range 97
  --> ⊢ (cx (Z_tw (i / 4 - 4) n) * cx (Z_fo o c p a (i % 4) n)).re = ∑ k ∈ range 5, if 97 * k + n < 480 then (cx (Z_bt i (97 * k + n)) * cx (Z_U o c p a (97 * k + n))).re else 0
  have u : i = 16 + i % 4 + 4 * (i / 4 - 4) := by omega
  generalize i / 4 - 4 = m, i % 4 = r at u
  --> m r : ℕ;  u : i = 16 + r + 4 * m  ⊢ (cx (Z_tw m n) * cx (Z_fo o c p a r n)).re = …
  change (ei (Z_om n * (0.72 * m)) * cx (Z_fo o c p a r n)).re = _; unfold Z_fo; rw [cx_sum, mul_sum, Complex.re_sum]; congr! 1 with k
  --> k : ℕ;  a✝ : k ∈ range 5
  --> ⊢ (ei (Z_om n * (0.72 * ↑m)) * cx fun e => if 97 * k + n < 480 then Z_cm e (Z_bt (16 + r) (97 * k + n) 0) (Z_bt (16 + r) (97 * k + n) 1) (Z_U o c p a (97 * k + n) 0) (Z_U o c p a (97 * k + n) 1) else 0).re = …
  split; swap; /-> h✝ : ¬97 * k + n < 480  ⊢ (ei (Z_om n * (0.72 * ↑m)) * cx fun e => 0).re = 0 -/ simp [cx]
  --> h✝ : 97 * k + n < 480  ⊢ (ei (Z_om n * (0.72 * ↑m)) * cx fun e => …).re = …
  have t : ei (Z_om (97 * k + n) * log (N_t i)) = ei (Z_om n * (0.72 * m)) * ei (Z_om (97 * k + n) * log (N_t (16 + r))) := by
    rw [← ei_add, ei, ← cos_sub_nat_mul_two_pi _ (k * m), ← sin_sub_nat_mul_two_pi _ (k * m), N_t, N_t, if_neg ‹_›, if_neg (by omega)]
    --> ⊢ { re := cos (Z_om (97 * k + n) * log (rexp (4 + 0.18 * (↑i - 109))) - ↑(k * m) * (2 * π)), im := sin (Z_om (97 * k + n) * log (rexp (4 + 0.18 * (↑i - 109))) - ↑(k * m) * (2 * π)) } = ei (Z_om n * (0.72 * ↑m) + Z_om (97 * k + n) * log (rexp (4 + 0.18 * (↑(16 + r) - 109))))
    apply congrArg ei; push_cast [log_exp, Z_om, u]; /-> ⊢ π / 34.92 * (97 * ↑k + ↑n) * (4 + 0.18 * (16 + ↑r + 4 * ↑m - 109)) - ↑k * ↑m * (2 * π) = π / 34.92 * ↑n * (0.72 * ↑m) + π / 34.92 * (97 * ↑k + ↑n) * (4 + 0.18 * (16 + ↑r - 109)) -/ ring
  have b (i n) : cx (Z_bt i n) = cx (Z_be 0 n) * ei (Z_om n * log (N_t i)) := rfl
  rw [b, t, mul_left_comm (cx _), ← b, mul_assoc]; /-> ⊢ … = (ei (Z_om n * (0.72 * ↑m)) * (cx (Z_bt (16 + r) (97 * k + n)) * cx (Z_U o c p a (97 * k + n)))).re -/ rfl

theorem cr_comm (i j d) : P_cr i j d x = P_cr j i d x := by
  have k (i j) : P_cr i j d x - P_cr j i d x = P_cr (i + j) 0 d x - P_cr 0 (i + j) d x := by
    induction j generalizing i with | zero => rfl | succ j k => rw [add_comm j, ← add_assoc, ← k, P_cr.eq_1 i, P_cr.eq_1 j]; simp [add_comm 1]; /-> k : ∀ (i : ℕ), P_cr i j d x - P_cr j i d x = P_cr (i + j) 0 d x - P_cr 0 (i + j) d x  ⊢ ((if d = i + 1 then P_dp (j + 1) x else 0) - if d = j + 1 then P_dp (i + 1) x else 0) + P_cr (i + 1) j d x - P_cr (j + 1) i d x = P_cr (i + 1) j d x - (((if d = j + 1 then P_dp (i + 1) x else 0) - if d = i + 1 then P_dp (j + 1) x else 0) + P_cr (j + 1) i d x) -/ ring
  have := k j i; rw [add_comm] at this; /-> this : P_cr j i d x - P_cr i j d x = P_cr (i + j) 0 d x - P_cr 0 (i + j) d x -/ linarith [k i j]

theorem cr_zero {d} (l : j ≤ d ∧ (d < i ∨ i + j < d)) : P_cr i j (d + 1) x = 0 := by
  induction j generalizing i with rw [P_cr, if_neg (by omega), if_neg (by omega)] | zero => simp | succ j r => simpa using r (by omega)

theorem c3_eq {d e} : Z_c3 c n q d e = Z_sx q * if e = 0 then Z_c2 c n q d 0 0 - Z_c2 c n q d 1 1 else 2 * Z_c2 c n q d 0 1 := by
  have t (f : ℕ → ℕ → ℝ) (h : ∀ i j, f i j = f j i) (N) : ∑ i ∈ range N, ∑ j ∈ range (i + 1), f i j * (if j < i then 2 else 1) = ∑ i ∈ range N, ∑ j ∈ range N, f i j := by
    induction N with | zero => rfl | succ N k => rw [sum_range_succ, k]; simp +contextual only [sum_range_succ, ← mem_range, if_true]; simp [← sum_mul, sum_add_distrib, h N]; /-> k : (∑ i ∈ range N, ∑ j ∈ range (i + 1), f i j * if j < i then 2 else 1) = ∑ i ∈ range N, ∑ j ∈ range N, f i j  ⊢ ∑ i ∈ range N, ∑ j ∈ range N, f i j + ((∑ i ∈ range N, f i N) * 2 + f N N) = ∑ i ∈ range N, ∑ j ∈ range N, f i j + ∑ i ∈ range N, f i N + (∑ i ∈ range N, f i N + f N N) -/ ring
  let S (q e f i j) := ∑ r ∈ range (q + 1), Z_c1 c n e r i * Z_c1 c n f (q - r) j
  have s (q e f i j) : S q e f i j = S q f e j i := (sum_flip _).symm.trans (sum_congr rfl fun r hr ↦ by rw [mul_comm, Nat.sub_sub_self (by grind)])
  let T (o q e f) := ∑ i ∈ range 11, ∑ j ∈ range 11, S q e f i j * P_cm o i j (d + 1)
  have u (o q) : T o q 1 0 = T o q 0 1 := sum_comm.trans (by simp only [T, P_cm]; congr! 3; apply s; /-> o : ℕ;  a✝¹ : x✝¹ ∈ range 11;  a✝ : x✝ ∈ range 11  ⊢ P_cr x✝ x✝¹ (d + 1) (if o = 0 then -1 else 1) = P_cr x✝¹ x✝ (d + 1) (if o = 0 then -1 else 1) -/ apply cr_comm)
  have v (o q) : Z_cv o c n q d e = if e = 0 then T o q 0 0 - T o q 1 1 else T o q 0 1 + T o q 1 0 := by
    convert t (fun i j ↦ (if e = 0 then S q 0 0 i j - S q 1 1 i j else S q 0 1 i j + S q 1 0 i j) * P_cm o i j (d + 1)) (fun i j ↦ ?_) 11 using 1
    --> ⊢ Z_cv o c n q d e = ∑ i ∈ range 11, ∑ j ∈ range (i + 1), (if e = 0 then S q 0 0 i j - S q 1 1 i j else S q 0 1 i j + S q 1 0 i j) * P_cm o i j (d + 1) * if j < i then 2 else 1
    · unfold Z_cv; congr! 2 with i _ j hj
      --> i : ℕ;  a✝ : i ∈ range 11;  j : ℕ;  hj : j ∈ range (i + 1)
      --> ⊢ (if j ≤ d ∧ (d < i ∨ i + j < d) then 0 else Z_sq c n q e i j * Z_Ks o d i j) = …
      rw [ite_eq_right_iff.2 (fun l ↦ by simp [Z_Ks, P_cm, cr_zero l]), Z_sq, if_pos (mem_range_succ_iff.1 hj), Z_Ks, mul_assoc]; push_cast [Z_cm, S, sum_ite_irrel, sum_sub_distrib, sum_add_distrib]; rfl
    --> ⊢ (if e = 0 then T o q 0 0 - T o q 1 1 else T o q 0 1 + T o q 1 0) = ∑ i ∈ range 11, ∑ j ∈ range 11, (if e = 0 then S q 0 0 i j - S q 1 1 i j else S q 0 1 i j + S q 1 0 i j) * P_cm o i j (d + 1)
    · split <;> simp only [T, sub_mul, add_mul, sum_sub_distrib, sum_add_distrib]
    --> i j : ℕ
    --> ⊢ (if e = 0 then S q 0 0 i j - S q 1 1 i j else S q 0 1 i j + S q 1 0 i j) * P_cm o i j (d + 1) = (if e = 0 then S q 0 0 j i - S q 1 1 j i else S q 0 1 j i + S q 1 0 j i) * P_cm o j i (d + 1)
    · simp only [s q _ _ i j, P_cm, cr_comm i, add_comm]
  have w (e f) : ∑ r ∈ range (q + 1), ∑ i ∈ range 11, Z_c1 c n e r i * Z_mat c n f (q - r) i (d + 1) = T 0 q e f - if q = 0 then 0 else T 1 (q - 1) e f := by
    simp only [T, S, sum_mul, sum_comm (s := range 11) (t := range (q + 1)), sum_comm (s := range 11) (t := range (q - 1 + 1)), Z_mat, mul_sub, sum_sub_distrib, mul_assoc, ← mul_sum]
    congr 1; cases q; /-> ⊢ (∑ x ∈ range (0 + 1), ∑ x_1 ∈ range 11, Z_c1 c n e x x_1 * if 0 - x = 0 then 0 else ∑ j ∈ range 11, Z_c1 c n f (0 - x - 1) j * P_cm 1 x_1 j (d + 1)) = if 0 = 0 then 0 else ∑ y ∈ range (0 - 1 + 1), ∑ x ∈ range 11, Z_c1 c n e y x * ∑ i ∈ range 11, Z_c1 c n f (0 - 1 - y) i * P_cm 1 x i (d + 1) -/ simp
    --> ⊢ (∑ x ∈ range (n✝ + 1 + 1), ∑ x_1 ∈ range 11, Z_c1 c n e x x_1 * if n✝ + 1 - x = 0 then 0 else ∑ j ∈ range 11, Z_c1 c n f (n✝ + 1 - x - 1) j * P_cm 1 x_1 j (d + 1)) = if n✝ + 1 = 0 then 0 else ∑ y ∈ range (n✝ + 1 - 1 + 1), ∑ x ∈ range 11, Z_c1 c n e y x * ∑ i ∈ range 11, Z_c1 c n f (n✝ + 1 - 1 - y) i * P_cm 1 x i (d + 1)
    rw [sum_range_succ, sum_congr rfl fun r hr ↦ sum_congr rfl fun _ _ ↦ by rw [if_neg (by grind)]]; /-> ⊢ (∑ r ∈ range (n✝ + 1), ∑ x ∈ range 11, Z_c1 c n e r x * ∑ j ∈ range 11, Z_c1 c n f (n✝ + 1 - r - 1) j * P_cm 1 x j (d + 1) + ∑ x ∈ range 11, Z_c1 c n e (n✝ + 1) x * if n✝ + 1 - (n✝ + 1) = 0 then 0 else ∑ j ∈ range 11, Z_c1 c n f (n✝ + 1 - (n✝ + 1) - 1) j * P_cm 1 x j (d + 1)) = … -/ simp [Nat.sub_right_comm _ _ 1]
  simp only [Z_c3, Z_c2, v, w, u, Z_cm]; split_ifs <;> ring

theorem SL_node : SL o c i (Z_j a) p (Z_nd a) = Z_sl o c p a i := by
  have s := cx_sum
  --> s : ∀ (N : ℕ) (f : ℕ → ℕ → ℝ), (cx fun x => ∑ k ∈ range N, f k x) = ∑ k ∈ range N, cx (f k)
  have m (f g : ℕ → ℝ) : cx (Z_cm · (f 0) (f 1) (g 0) (g 1)) = cx f * cx g := rfl
  have r (x) (f : ℕ → ℝ) : cx (x * f ·) = x * cx f := by simp [Complex.ext_iff, cx]
  have e (x) : cx (Z_cs · x) = ei x := rfl
  have t (m) : Z_j (Z_to m a) = Z_j a ∧ Z_nd (Z_to m a) = if m = 15 then Z_nd a else -1 := by unfold Z_to; /-> ⊢ Z_j (if m = 15 then a else 28 + Z_j a) = Z_j a ∧ Z_nd (if m = 15 then a else 28 + Z_j a) = if m = 15 then Z_nd a else -1 -/ split <;> simp [Z_j, Z_nd]
  rw [sl_eq]
  --> ⊢ SL o c i (Z_j a) p (Z_nd a) = ∑ n ∈ range 480, (cx (Z_bt i n) * cx (Z_U o c p a n)).re
  unfold SL Z_U; split_ifs <;> try simp only [s, m]
  --> h✝ : o = 0
  --> ⊢ ∑ q ∈ range (16 - p), seg c i (Z_j a) q (Z_lg p (Z_nd a)) (if p + q = 15 then Z_nd a else -1) = ∑ x ∈ range 480, (cx (Z_bt i x) * ∑ x_1 ∈ range (16 - p), cx (Z_e1 x a (p + x_1)) * cx (Z_pa c x x_1 (Z_to (p + x_1) a))).re
  · unfold Z_pa Z_e1; simp only [s, m]; unfold Z_in Z_e0
    --> ⊢ … = ∑ x ∈ range 480, (cx (Z_bt i x) * ∑ x_1 ∈ range (16 - p), (cx fun e => Z_cs e (Z_om x * (N_H * ↑(p + x_1 + 1) + N_H / 2 * (Z_nd a - Z_nd (Z_to (p + x_1) a))))) * ∑ x_2 ∈ range 23, cx (Z_co c x (Z_j (Z_to (p + x_1) a)) x_1 x_2) * cx fun e => ∑ b ∈ range 28, Z_bw (Z_to (p + x_1) a) x_2 b * Z_cs e (Z_om x * (N_H / 2 * (Z_nd (Z_to (p + x_1) a) + Z_eta (Z_to (p + x_1) a) b)))).re
    simp only [s, r, e, seg, TT, mul_sum, Complex.re_sum, sum_comm (t := range 480), sum_comm (s := range 28), ← Complex.re_mul_ofReal, ← Complex.re_ofReal_mul, Z_bw, Z_eta, t]
    congr! 5 with n _ q _ d _ b; generalize ite (p + q = 15) (Z_nd a) _ = ζ; generalize _ * (1 - ζ) - 1 = η
    --> n : ℕ;  a✝³ : n ∈ range 480;  q : ℕ;  a✝² : q ∈ range (16 - p);  d : ℕ;  a✝¹ : d ∈ range 23;  b : ℕ
    --> a✝ : b ∈ range 28;  ζ η : ℝ
    --> ⊢ ↑(0.625 * ((1 - ζ) / 2)) * (↑(Q_w 28 b) * (cx (Z_bt i n) * cx (Z_co c n (Z_j a) q d) * ei (Z_om n * (Z_lg p (Z_nd a) + Z_lg q η)) * ↑(Z_bas (Z_j a) d η))) = cx (Z_bt i n) * (ei (Z_om n * (N_H * ↑(p + q + 1) + N_H / 2 * (Z_nd a - ζ))) * (cx (Z_co c n (Z_j a) q d) * (↑(0.625 * ((1 - ζ) / 2) * Q_w 28 b * Z_bas (Z_j a) d η) * ei (Z_om n * (N_H / 2 * (ζ + η))))))
    rw [show Z_lg p _ + _ = N_H * ((p + q + 1 : ℕ) : ℝ) + N_H / 2 * (Z_nd a - ζ) + N_H / 2 * (ζ + η) by push_cast [Z_lg]; ring, mul_add (Z_om n), ei_add]; push_cast; /-> ⊢ 0.625 * ((1 - ↑ζ) / 2) * (↑(Q_w 28 b) * (… * (ei (Z_om n * (N_H * (↑p + ↑q + 1) + N_H / 2 * (Z_nd a - ζ))) * ei (Z_om n * (N_H / 2 * (ζ + η)))) * ↑(Z_bas (Z_j a) d η))) = cx (Z_bt i n) * (ei (Z_om n * (N_H * (↑p + ↑q + 1) + N_H / 2 * (Z_nd a - ζ))) * (cx (Z_co c n (Z_j a) q d) * (0.625 * ((1 - ↑ζ) / 2) * ↑(Q_w 28 b) * ↑(Z_bas (Z_j a) d η) * ei (Z_om n * (N_H / 2 * (ζ + η)))))) -/ ring
  --> h✝¹ : ¬o = 0;  h✝ : p + o < 17
  --> ⊢ TT c i (Z_j a) (16 - (p + o)) (Z_l (Z_j a) (o - 1)) (-Z_nd a) = ∑ x ∈ range 480, (cx (Z_bt i x) * (cx (Z_e2 x (Z_j a) (o - 1)) * cx (Z_pv c x (16 - (p + o)) a))).re
  · unfold Z_pv Z_e2; simp only [s, r, e, TT, mul_sum, Complex.re_sum, ← Complex.re_mul_ofReal, Z_b1]; congr! 3; /-> a✝¹ : x✝¹ ∈ range 480;  a✝ : x✝ ∈ range 23  ⊢ cx (Z_bt i x✝¹) * cx (Z_co c x✝¹ (Z_j a) (16 - (p + o)) x✝) * ei (Z_om x✝¹ * Z_l (Z_j a) (o - 1)) * ↑(Z_bas (Z_j a) x✝ (-Z_nd a)) = cx (Z_bt i x✝¹) * (ei (Z_om x✝¹ * Z_l (Z_j a) (o - 1)) * (↑(Z_bas (Z_j a) x✝ (-Z_nd a)) * cx (Z_co c x✝¹ (Z_j a) (16 - (p + o)) x✝))) -/ ring
  --> h✝¹ : ¬o = 0;  h✝ : ¬p + o < 17  ⊢ 0 = ∑ x ∈ range 480, (cx (Z_bt i x) * cx fun e => 0).re
  · simp [cx]

theorem th_le (h : c < 3) : |Z_th c| ≤ 1e-5 := by interval_cases c <;> norm_num [Z_th]
theorem ker_zero : ker 0 μ Φ Ψ = S Φ * S Ψ := by isplit [ker, kk, if_true, S]

theorem maj_bas (j d) : Maj 2 (Z_bas j d ·) (Z_bm d) := by
  have a : Maj 2 (fun x ↦ exp (N_H / 2 * x)) (exp N_H) := by maj; isimp [abs_of_nonneg]; /-> ⊢ rexp (N_H / 2 * 2) ≤ rexp N_H -/ simp
  have b : Maj 2 (P_dp (d - 1) ·) (P_dp (d - 1) 2) := by unfold P_dp; maj; /-> ⊢ 2 ^ (d - 1) / |↑(d - 1).factorial| ≤ 2 ^ (d - 1) / ↑(d - 1).factorial -/ simp
  have : 0 ≤ exp N_H * P_dp (d - 1) 2 := by cont
  simp only [Z_bas, Z_I_eq, Z_bm]; maj; have p : 0 ≤ N_H := (by cont); /-> ⊢ (if d = 0 then |1| else if j = 0 then |0| else (2 + 1) * (P_dp (d - 1) 2 * (|N_H / 2| * rexp N_H)) + if j = 1 then |0| else rexp N_H * P_dp (d - 1) 2) ≤ if d = 0 then 1 else (1.5 * N_H + 1) * rexp N_H * P_dp (d - 1) 2 -/ split_ifs <;> simp [abs_div, abs_of_nonneg p] <;> linarith only [this, mul_nonneg p this]

variable (h : Facts)
include h

theorem gauss_near (m : Maj 2 f B) (e : ∀ x ∈ Set.Ioc (-1) 1, |g x - f x| ≤ δ) (_ : BM g := by cont) :
    |(∫ x in -1..1, g x) - ∑ b ∈ range 28, Q_w 28 b * f (Q_x 28 b)| ≤ 2 * δ + 1e-31 * B := by
  have := m.2; have := m.nonneg
  --> this✝ : Continuous f;  this : 0 ≤ B
  grw [abs_sub_le _ (∫ x in -1..1, f x), abs_sub_comm _ (Finset.sum ..), m.gauss, (facts_Z_Base h).1.1, ← intervalIntegral.integral_sub ii_bm (by cont), ← norm_eq_abs,
    intervalIntegral.norm_integral_le_of_norm_le_const (C := δ) (by simpa using e)]; /-> ⊢ δ * |1 - -1| + 1e-31 * B ≤ 2 * δ + 1e-31 * B -/ norm_num [mul_comm]

variable (hc : c < 3)
include hc

theorem mean_eq (f : ℝ → ℝ) (_ : BM (f <| S ·) := by cont) : ∫ Φ ~ nθ (Z_th c), f (S Φ) = ∑ a ∈ range Z_A, f (Z_S a) * Z_mass c a ∧
    ∀ s : Act, ∫ Φ ~ nθ (Z_th c), f (S Φ) * tail Φ s.val = pw (fun q ↦ ev 11 fun d ↦ ∑ a ∈ range Z_A, f (Z_S a) * Z_mean c q d a) s := by
  isimp [@int_nθ _ h (th_le hc)]; simp +contextual only [S_atom h, tail_atom h, Z_mass, Z_mean, pw, ev]
  refine ⟨by simp only [mul_sum, mul_comm], fun s ↦ ?_⟩; split; swap; /-> s : Act;  h✝ : ¬pan s < 16  ⊢ ∑ x ∈ range Z_A, ∑ x_1 ∈ range (Z_cnt x), (Z_w 0 x x_1 + Z_th c * Z_w 1 x x_1) * (f (Z_S x) * 0) = 0 -/ simp
  --> s : Act;  h✝ : pan s < 16
  --> ⊢ ∑ x ∈ range Z_A, ∑ x_1 ∈ range (Z_cnt x), (Z_w 0 x x_1 + Z_th c * Z_w 1 x x_1) * (f (Z_S x) * ∑ d ∈ range 11, Z_c x x_1 (pan s) d * P_dp d (xi s)) = ∑ d ∈ range 11, (∑ a ∈ range Z_A, f (Z_S a) * ∑ k ∈ range (Z_cnt a), (Z_w 0 a k + Z_th c * Z_w 1 a k) * Z_c a k (pan s) d) * P_dp d (xi s)
  simp only [mul_sum, sum_mul, sum_comm (s := range 11)]; congr! 3; /-> a✝² : x✝² ∈ range Z_A;  a✝¹ : x✝¹ ∈ range (Z_cnt x✝²);  a✝ : x✝ ∈ range 11  ⊢ (Z_w 0 x✝² x✝¹ + Z_th c * Z_w 1 x✝² x✝¹) * (f (Z_S x✝²) * (Z_c x✝² x✝¹ (pan s) x✝ * P_dp x✝ (xi s))) = f (Z_S x✝²) * ((Z_w 0 x✝² x✝¹ + Z_th c * Z_w 1 x✝² x✝¹) * Z_c x✝² x✝¹ (pan s) x✝) * P_dp x✝ (xi s) -/ ring

theorem ker_eq (hq : q < 16) (k : ξ ∈ Set.Ioc (-1) 1) (z : ℂ) : ∑ d ∈ range 23, (z * cx (Z_co c n j q d)).re * Z_bas j d ξ =
    ∫ Φ ~ nθ (Z_th c), ∫ Ψ ~ nθ (Z_th c), (z.re * cos (-(Z_om n * log (S Φ * S Ψ))) - z.im * sin (-(Z_om n * log (S Φ * S Ψ)))) / (S Φ * S Ψ) * ker j (sx q ξ) Φ Ψ := by
  let g (e s) := Z_cs e (-(Z_om n * log s)) / s
  have (e : ℕ) : BM (g e <| S ·) := by unfold g Z_cs; /-> ⊢ BM fun x => (if e = 0 then cos (-(Z_om n * log (S x))) else sin (-(Z_om n * log (S x)))) / S x -/ split <;> cont
  let K (e f) := ∫ Φ ~ nθ (Z_th c), ∫ Ψ ~ nθ (Z_th c), g e (S Φ) * (g f (S Ψ) * ker j (sx q ξ) Φ Ψ)
  have s : K 1 0 = K 0 1 := by unfold K ker; rw [int_swap]; icongr Φ Ψ; rw [int_swap, mul_left_comm]; /-> Φ Ψ : Survey  ⊢ g 0 (S Φ) * (g 1 (S Ψ) * ∫ y ~ Φ.law, ∫ x ~ Ψ.law, kk j (sx q ξ) (x.val * y.val)) = g 0 (S Φ) * (g 1 (S Ψ) * ∫ a ~ Φ.law, ∫ b ~ Ψ.law, kk j (sx q ξ) (a.val * b.val)) -/ simp only [mul_comm]
  trans z.re * (K 0 0 - K 1 1) - z.im * (K 0 1 + K 1 0); swap
  --> ⊢ z.re * (K 0 0 - K 1 1) - z.im * (K 0 1 + K 1 0) = …
  · ipull [K]; icongr Φ Ψ; isimp [log_mul, mul_add, neg_add, cos_add, sin_add, g, Z_cs, if_true, one_ne_zero, if_false]; /-> Φ Ψ : Survey  ⊢ (long) -/ ring
  --> ⊢ ∑ d ∈ range 23, (z * cx (Z_co c n j q d)).re * Z_bas j d ξ = z.re * (K 0 0 - K 1 1) - z.im * (K 0 1 + K 1 0)
  rw [s, sum_range_succ']; obtain rfl | j0 := eq_or_ne j 0
  --> ⊢ ∑ k ∈ range 22, (z * cx (Z_co c n 0 q (k + 1))).re * Z_bas 0 (k + 1) ξ + (z * cx (Z_co c n 0 q 0)).re * Z_bas 0 0 ξ = z.re * (K 0 0 - K 1 1) - z.im * (K 0 1 + K 0 1)
  · have (e f : ℕ) : K e f = Z_m0 c n e * Z_m0 c n f := by
      refine .trans ?_ congr($((mean_eq h hc fun s ↦ g e s * s).1) * $((mean_eq h hc fun s ↦ g f s * s).1))
      --> ⊢ K e f = (∫ Φ ~ nθ (Z_th c), g e (S Φ) * S Φ) * ∫ Φ ~ nθ (Z_th c), g f (S Φ) * S Φ
      rw [int_mul_int]; simp only [K, ker_zero]; icongr Φ Ψ; /-> Φ Ψ : Survey  ⊢ g e (S Φ) * (g f (S Ψ) * (S Φ * S Ψ)) = g e (S Φ) * S Φ * (g f (S Ψ) * S Ψ) -/ ring
    simp [this, Z_bas, Z_co, Z_c5, Z_cm, cx, mul_comm]
  --> j0 : j ≠ 0
  --> ⊢ ∑ k ∈ range 22, (z * cx (Z_co c n j q (k + 1))).re * Z_bas j (k + 1) ξ + (z * cx (Z_co c n j q 0)).re * Z_bas j 0 ξ = z.re * (K 0 0 - K 1 1) - z.im * (K 0 1 + K 0 1)
  have A (e) : Atom (sbind (swt (g e <| S ·) (nθ (Z_th c), 0)) (·.law)) Act.val (Z_m1 c n e) (ev 11 <| Z_c1 c n e ·) := by
    refine .of_pw (.trans ?_ (mean_eq h hc (g e)).1) fun s ↦ .trans ?_ ((mean_eq h hc (g e)).2 s) <;> isimp [sd_sbind, sd_swt, sd_law, int_const_prob, mul_one, tail]
  have (e f : ℕ) : K e f = Z_m1 c n e * Z_m1 c n f + ∑ r ∈ range q, ∑ d ∈ range 22, Z_sx r * (Z_c2 c n r d e f * Z_I1 d) + ∑ d ∈ range 22, Z_sx q * (Z_c2 c n q d e f * Z_bas j (d + 1) ξ) := by
    have A := (A e).mul₀ (A f); rw [show mulc _ _ _ _ _ _ _ = (Z_c2 c n · · e f) by ext; simp only [mulc, Nat.cast_zero, zero_mul, add_zero]; rfl] at A
    --> A : Atom (sprod … (sbind (swt (fun x => g f (S x)) (nθ (Z_th c), 0)) fun x => x.law)) (fun x => x.1.val * x.2.val) (Z_m1 c n e * Z_m1 c n f) fun p => ev (11 + 11) ((fun x1 x2 => Z_c2 c n x1 x2 e f) p)
    have a := A.hinge hq ⟨k.1.le, k.2⟩; have b := A.cut hq k; rw [a] at b
    isimp [sd_sprod, sd_sbind, sd_swt, sd_law, @int_swap Act Survey, int_const_mul, int_ev] at a b
    --> a : ∫ x ~ nθ (Z_th c), g e (S x) * ∫ y ~ nθ (Z_th c), g f (S y) * ∫ x ~ x.law, ∫ y ~ y.law, min (sx q ξ) (x.val * y.val) = Z_m1 c n e * Z_m1 c n f + (∑ x ∈ range q, Z_sx x * ∑ d ∈ range (11 + 11), Z_c2 c n x d e f * Z_I d 1 + Z_sx q * ∑ d ∈ range (11 + 11), Z_c2 c n q d e f * Z_I d ξ)
    --> b : (∫ x ~ nθ (Z_th c), g e (S x) * ∫ y ~ nθ (Z_th c), g f (S y) * ∫ x ~ x.law, ∫ y ~ y.law, if x.val * y.val < sx q ξ then x.val * y.val else 0) = Z_m1 c n e * Z_m1 c n f + (∑ x ∈ range q, Z_sx x * ∑ d ∈ range (11 + 11), Z_c2 c n x d e f * Z_I d 1 + Z_sx q * ∑ d ∈ range (11 + 11), Z_c2 c n q d e f * Z_I d ξ) - sx q ξ * ev (11 + 11) (fun x2 => Z_c2 c n q x2 e f) ξ
    obtain rfl | j1 := eq_or_ne j 1 <;> simp only [K, ker, kk, j0, if_false, if_true, int_const_mul, Z_bas, Z_I1, Nat.add_one_ne_zero, Nat.add_sub_cancel, ← mul_sum]
    --> j0 : 1 ≠ 0
    --> ⊢ ∫ Φ ~ nθ (Z_th c), g e (S Φ) * ∫ x ~ nθ (Z_th c), g f (S x) * ∫ a ~ Φ.law, ∫ b ~ x.law, min (sx q ξ) (a.val * b.val) = Z_m1 c n e * Z_m1 c n f + ∑ r ∈ range q, Z_sx r * ∑ i ∈ range 22, Z_c2 c n r i e f * Z_I i 1 + Z_sx q * ∑ i ∈ range 22, Z_c2 c n q i e f * (Z_I i ξ - 0)
    · simp only [a, add_assoc, sub_zero]
    --> j1 : j ≠ 1
    --> ⊢ (∫ Φ ~ nθ (Z_th c), g e (S Φ) * ∫ x ~ nθ (Z_th c), g f (S x) * ∫ a ~ Φ.law, ∫ b ~ x.law, if j = 1 then min (sx q ξ) (a.val * b.val) else if a.val * b.val < sx q ξ then a.val * b.val else 0) = Z_m1 c n e * Z_m1 c n f + ∑ r ∈ range q, Z_sx r * ∑ i ∈ range 22, Z_c2 c n r i e f * Z_I i 1 + Z_sx q * ∑ i ∈ range 22, Z_c2 c n q i e f * (Z_I i ξ - if j = 1 then 0 else rexp (N_H / 2 * ξ) * P_dp i ξ)
    simp only [j1, if_false, b]; simp only [mul_sub, sum_sub_distrib, mul_left_comm _ (exp _), ← mul_sum, ev, sx_split]; /-> ⊢ Z_m1 c n e * Z_m1 c n f + (∑ x ∈ range q, Z_sx x * ∑ d ∈ range (11 + 11), Z_c2 c n x d e f * Z_I d 1 + Z_sx q * ∑ d ∈ range (11 + 11), Z_c2 c n q d e f * Z_I d ξ) - Z_sx q * rexp (N_H / 2 * ξ) * ∑ x ∈ range (11 + 11), Z_c2 c n q x e f * P_dp x ξ = … + (Z_sx q * ∑ x ∈ range 22, Z_c2 c n q x e f * Z_I x ξ - rexp (N_H / 2 * ξ) * (Z_sx q * ∑ i ∈ range 22, Z_c2 c n q i e f * P_dp i ξ)) -/ ring
  simp only [this, Complex.mul_re, cx, Z_co, Z_c5, Z_c4, c3_eq, Z_cm, Z_bas.eq_1 j 0, j0, if_true, if_false, one_ne_zero, Nat.add_one_ne_zero, Nat.add_sub_cancel,
    mul_sub, sub_mul, mul_assoc, sum_sub_distrib, mul_left_comm _ (2 : ℝ), ← mul_sum]; ring

theorem TT_near (hi : i < 110) (hq : q < 16) (k : ξ ∈ Set.Ioc (-1) 1) (u : 0 ≤ l ∧ l ≤ N_H * 16) (e : j = 0 ∨ l = log s.val + Z_lg q ξ) :
    |KK (nθ (Z_th c)) i j (clip (exp l)).val ((clip (exp l)).val / s.val) - TT c i j q l ξ| ≤ 1e-28 := by
  have := prob_nθ h (th_le hc)
  --> this : IsProb (nθ (Z_th c))
  rw [clip_val' (one_le_exp u.1) (by grw [u.2, exp_L_le]), KK, show ker j (exp l / s.val) = ker j (sx q ξ) by
    obtain rfl | rfl := e; rfl; rw [exp_add, exp_log s.val_pos, mul_div_cancel_left₀ _ (by cont)]; /-> u : 0 ≤ log s.val + Z_lg q ξ ∧ log s.val + Z_lg q ξ ≤ N_H * 16  ⊢ ker j (rexp (Z_lg q ξ)) = ker j (sx q ξ) -/ rfl]
  --> ⊢ |(∫ Φ ~ nθ (Z_th c), ∫ Ψ ~ nθ (Z_th c), rexp (-(N_t i * (rexp l / (S Φ * S Ψ)))) / (S Φ * S Ψ) * ker j (sx q ξ) Φ Ψ) - TT c i j q l ξ| ≤ 1e-28
  simp only [TT, mul_right_comm _ _ (ei _), ker_eq h hc hq k]; generalize nθ _ = ν at this; ipull
  --> ν : Law Survey;  this : IsProb ν
  --> ⊢ |∫ x ~ ν, ∫ x_1 ~ ν, rexp (-(N_t i * (rexp l / (S x * S x_1)))) / (S x * S x_1) * ker j (sx q ξ) x x_1 - ∑ i_1 ∈ range 480, ((cx (Z_bt i i_1) * ei (Z_om i_1 * l)).re * cos (-(Z_om i_1 * log (S x * S x_1))) - (cx (Z_bt i i_1) * ei (Z_om i_1 * l)).im * sin (-(Z_om i_1 * log (S x * S x_1)))) / (S x * S x_1) * ker j (sx q ξ) x x_1| ≤ 1e-28
  refine (abs_int_le_const fun Φ ↦ abs_int_le_const (C := 1e-28) fun Ψ ↦ ?_).trans (by simp)
  --> Φ Ψ : Survey
  --> ⊢ |rexp (-(N_t i * (rexp l / (S Φ * S Ψ)))) / (S Φ * S Ψ) * ker j (sx q ξ) Φ Ψ - ∑ i_1 ∈ range 480, (… * cos (-(Z_om i_1 * log (S Φ * S Ψ))) - … * sin (-(Z_om i_1 * log (S Φ * S Ψ)))) / (S Φ * S Ψ) * ker j (sx q ξ) Φ Ψ| ≤ 1e-28
  have : log (S Φ * S Ψ) ≤ 25 := (log_le_iff_le_exp (by cont)).2 (by grw [S_le, S_le, ← exp_one_rpow, ← exp_one_gt_d9]; /-> ⊢ 250000 * 250000 ≤ 2.7182818283 ^ 25 -/ norm_num)
  have w := wave (z := l - log (S Φ * S Ψ)) h hi (by linarith) (by grw [sub_le_self _ (by cont), u.2]; /-> ⊢ N_H * 16 ≤ 12.4 -/ norm_num [N_H, N_y])
  --> w : |rexp (-(N_t i * rexp (l - log (S Φ * S Ψ)))) - ∑ n ∈ range 480, (cx (Z_bt i n) * ei (Z_om n * (l - log (S Φ * S Ψ)))).re| ≤ 1e-28
  isimp [exp_sub, exp_log, mul_sub, sub_eq_add_neg (Z_om _ * l), ei_add, ← mul_assoc, Complex.mul_re (_ * _), ei.eq_1 (-_)] at w
  --> w : |rexp (-(N_t i * (rexp l / (S Φ * S Ψ)))) - ∑ x ∈ range 480, ((cx (Z_bt i x) * ei (Z_om x * l)).re * cos (-(Z_om x * log (S Φ * S Ψ))) - (cx (Z_bt i x) * ei (Z_om x * l)).im * sin (-(Z_om x * log (S Φ * S Ψ))))| ≤ 1e-28
  have b : |ker j (sx q ξ) Φ Ψ| ≤ ker 0 0 Φ Ψ := abs_int_le fun a ↦ abs_int_le fun b ↦ by have := sx_pos q ξ; have k := mul_pos a.val_pos b.val_pos; clear * - this k; /-> a b : Act;  this : 0 < sx q ξ;  k : 0 < a.val * b.val  ⊢ |kk j (sx q ξ) (a.val * b.val)| ≤ kk 0 0 (a.val * b.val) -/ grind [kk]
  grw [← sum_mul, ← sum_div, ← sub_mul, ← sub_div, abs_mul, abs_div, w, b, ker_zero, abs_of_pos (by cont), div_mul_cancel₀ _ (by cont)]

theorem seg_near (hi : i < 110) (hq : q < 16) {ζ} (k : ζ ∈ Set.Ico (-1) 1) (u : log s.val + Z_lg q (-ζ) ≤ N_H * 16)
    (m : Maj 2 (fun x ↦ TT c i j q (log s.val + Z_lg q ((1 + x) / 2 * (1 - ζ) - 1)) ((1 + x) / 2 * (1 - ζ) - 1)) 5) :
    |(∫ l in log s.val + Z_lg q (-1)..log s.val + Z_lg q (-ζ), KK (nθ (Z_th c)) i j (clip (exp l)).val ((clip (exp l)).val / s.val)) / N_y - seg c i j q (log s.val) ζ| ≤ 1.3e-28 := by
  have e (g : ℝ → ℝ) (x) : (∫ l in x + Z_lg q (-1)..x + Z_lg q (-ζ), g l) / N_y = 0.625 * ((1 - ζ) / 2) * ∫ η in -1..1, g (x + Z_lg q ((1 + η) / 2 * (1 - ζ) - 1)) := by
    rw [div_eq_iff (by cont)]; simp only [Qx.int_seg, Z_lg, N_H]; ring_nf
  grw [e, seg, ← mul_sub, abs_mul, gauss_near h m (δ := 1e-28) fun x ⟨a, b⟩ ↦ ?_]; clear * - k; /-> ⊢ |0.625 * ((1 - ζ) / 2)| * (2 * 1e-28 + 1e-31 * 5) ≤ 13e-29 -/ grind
  --> x : ℝ;  x✝ : x ∈ Set.Ioc (-1) 1;  a : -1 < x;  b : x ≤ 1
  --> ⊢ |KK (nθ (Z_th c)) i j (clip (rexp (log s.val + Z_lg q ((1 + x) / 2 * (1 - ζ) - 1)))).val ((clip (rexp (log s.val + Z_lg q ((1 + x) / 2 * (1 - ζ) - 1)))).val / s.val) - TT c i j q (log s.val + Z_lg q ((1 + x) / 2 * (1 - ζ) - 1)) ((1 + x) / 2 * (1 - ζ) - 1)| ≤ 1e-28
  have : -1 < (1 + x) / 2 * (1 - ζ) - 1 ∧ (1 + x) / 2 * (1 - ζ) - 1 ≤ -ζ := by constructor <;> nlinarith only [a, b, k.2]
  generalize _ * (1 - ζ) - 1 = η at this; obtain ⟨a, b⟩ := this
  --> η : ℝ;  a : -1 < η;  b : η ≤ -ζ
  --> ⊢ |KK (nθ (Z_th c)) i j (clip (rexp (log s.val + Z_lg q η))).val ((clip (rexp (log s.val + Z_lg q η))).val / s.val) - TT c i j q (log s.val + Z_lg q η) η| ≤ 1e-28
  exact TT_near h hc hi hq ⟨a, by linarith [k.1]⟩ ⟨add_nonneg (by cont) (by grw [Z_lg, ← a]; ring_nf; cont), by grw [← u, Z_lg, b, Z_lg]⟩ (.inr rfl)

variable (hj : j < 3)
include hj

theorem maj_TT (hq : q < 16) (e : ∀ x, f x = f 0 + (f 1 - f 0) * x ∧ g x = g 0 + (g 1 - g 0) * x := by intro; constructor <;> (try unfold Z_lg) <;> ring)
    (k : |f 1 - f 0| * 2 ≤ N_H ∧ |g 0| + |g 1 - g 0| ≤ 1 := by simp only [Z_lg, N_H, N_y]; grind) : Maj 2 (fun x ↦ TT c i j q (f x) (g x)) 5 := by
  generalize f 1 - f 0 = a, g 1 - g 0 = b at e k; generalize f 0 = u, g 0 = v at e k; simp only [e, TT, mul_add]
  --> a b u v : ℝ;  e : ∀ (x : ℝ), f x = u + a * x ∧ g x = v + b * x;  k : |a| * 2 ≤ N_H ∧ |v| + |b| ≤ 1
  --> ⊢ Maj 2 (fun x => ∑ x_1 ∈ range 480, ∑ x_2 ∈ range 23, (cx (Z_bt i x_1) * cx (Z_co c x_1 j q x_2) * ei (Z_om x_1 * u + Z_om x_1 * (a * x))).re * Z_bas j x_2 (v + b * x)) 5
  refine (Maj.sum one_le_two fun n _ ↦ .sum one_le_two fun d _ ↦ .mul ((Maj.wave (M := Z_om n * N_H) ?_ ..).mono ?_) ((maj_bas j d).comp ?_ fun x l ↦ abs_le.1 ?_)).mono
    ((facts_Z_Slide h).1 q hq c hc j hj)
  --> n : ℕ;  x✝¹ : n ∈ range 480;  d : ℕ;  x✝ : d ∈ range 23
  --> ⊢ Maj 2 (fun x => Z_om n * (a * x)) (Z_om n * N_H)
  · maj; /-> ⊢ |Z_om n| * (|a| * 2) ≤ Z_om n * N_H -/ grw [k.1, abs_of_nonneg (by cont)]
  --> n : ℕ;  x✝¹ : n ∈ range 480;  d : ℕ;  x✝ : d ∈ range 23
  --> ⊢ ‖cx (Z_bt i n) * cx (Z_co c n j q d)‖ * rexp (Z_om n * N_H) ≤ Z_wm n * (|Z_co c n j q d 0| + |Z_co c n j q d 1|)
  · rw [Z_wm, mul_right_comm, norm_mul, show cx (Z_bt i n) = cx (Z_be 0 n) * ei _ from rfl, norm_mul, Complex.norm_eq_sqrt_sq_add_sq (ei _)]; simp [ei]
    --> ⊢ ‖cx (Z_be 0 n)‖ * ‖cx (Z_co c n j q d)‖ * rexp (Z_om n * N_H) ≤ (|Z_be 0 n 0| + |Z_be 0 n 1|) * … * rexp (Z_om n * N_H)
    gcongr <;> exact Complex.norm_le_abs_re_add_abs_im _
  --> n : ℕ;  x✝¹ : n ∈ range 480;  d : ℕ;  x✝ : d ∈ range 23  ⊢ Maj 2 (fun x => v + b * x) 2
  · maj; /-> ⊢ |v| + |b| * 2 ≤ 2 -/ linarith [abs_nonneg v]
  --> n : ℕ;  x✝¹ : n ∈ range 480;  d : ℕ;  x✝ : d ∈ range 23;  x : ℝ;  l : x ∈ Iv  ⊢ |v + b * x| ≤ 1
  · grw [abs_add_le, abs_mul, abs_le.2 l, mul_one, k.2]

theorem maj_SL : Maj 2 (SL o c i j p ·) 180 := by
  unfold SL; split_ifs
  --> h✝ : o = 0
  --> ⊢ Maj 2 (fun x => ∑ q ∈ range (16 - p), seg c i j q (Z_lg p x) (if p + q = 15 then x else -1)) 180
  · refine (Maj.sum (B := fun _ ↦ 1 * (2.1 * 5)) one_le_two fun q hq ↦ .mul (by maj; split <;> norm_num) ?_).mono (by grw [sum_const, card_range, Nat.sub_le]; /-> ⊢ 16 • (1 * (2.1 * 5)) ≤ 180 -/ norm_num)
    --> q : ℕ;  hq : q ∈ range (16 - p)
    --> ⊢ Maj 2 (fun x => ∑ b ∈ range 28, Q_w 28 b * TT c i j q (Z_lg p x + Z_lg q ((1 + Q_x 28 b) / 2 * (1 - if p + q = 15 then x else -1) - 1)) ((1 + Q_x 28 b) / 2 * (1 - if p + q = 15 then x else -1) - 1)) (2.1 * 5)
    refine (Maj.sum one_le_two fun b _ ↦ .smul (M := 5) ?_ _).mono (by grw [← sum_mul, (facts_Z_Base h).1.2.2])
    --> b : ℕ;  x✝ : b ∈ range 28  ⊢ Maj 2 (fun x => …) 5
    obtain ⟨_, _⟩ := node_mem 28 b; /-> left✝ : -1 ≤ Q_x 28 b;  right✝ : Q_x 28 b ≤ 1 -/ split <;> exact maj_TT h hc hj (by grind)
  --> h✝¹ : ¬o = 0;  h✝ : p + o < 17  ⊢ Maj 2 (fun x => TT c i j (16 - (p + o)) (Z_l j (o - 1)) (-x)) 180
  · exact (maj_TT h hc hj (by omega)).mono (by norm_num)
  --> h✝¹ : ¬o = 0;  h✝ : ¬p + o < 17  ⊢ Maj 2 (fun x => 0) 180
  · maj; /-> ⊢ |0| ≤ 180 -/ simp

theorem SL_near (hi : i < 110) (ho : o < 3) (e : j = 2 ∨ s = 1) : |(∫ l ~ if o = 0 then acts N_y else pt (clip (exp (Z_l j (o - 1)))),
    KK (nθ (Z_th c)) i j l.val (l.val / s.val)) - pw (SL o c i j) s| ≤ 2.1e-27 := by
  have X : log s.val = Z_lg (pan s) (xi s) := by rw [← sx_pan]; /-> ⊢ log (sx (pan s) (xi s)) = Z_lg (pan s) (xi s) -/ exact log_exp _
  have ⟨x0, x1⟩ := xi_mem' s; have p0 : j = 2 ∨ pan s = 0 := e.imp_right (by simp +contextual [pan])
  --> x0 : -1 ≤ xi s;  x1 : xi s < 1
  have z {l} (e : j = 2) (u : l ≤ log s.val) : KK (nθ (Z_th c)) i j (clip (exp l)).val ((clip (exp l)).val / s.val) = 0 := by
    rw [le_log_iff_exp_le s.val_pos] at u
    --> u : rexp l ≤ s.val
    have (a b : Act) : ¬a.val * b.val < (clip (exp l)).val / s.val := by grw [not_lt, clip_val (u.trans s.3), max_le s.2 u, div_self_le_one]; /-> ⊢ 1 ≤ a.val * b.val -/ cont
    simp [KK, ker, kk, e, this]
  have L : Z_lg = (fun (p : ℕ) (ξ : ℝ) ↦ 0.77190970725 * (p + (1 + ξ) / 2)) ∧ N_H = 0.77190970725 := by simp only [funext_iff, Z_lg, N_H, N_y]; /-> ⊢ (∀ (x : ℕ) (x_1 : ℝ), 1.25 * 0.6175277658 * (↑x + 1 / 2) + 1.25 * 0.6175277658 / 2 * x_1 = 0.77190970725 * (↑x + (1 + x_1) / 2)) ∧ 1.25 * 0.6175277658 = 0.77190970725 -/ grind
  unfold SL pw; split
  --> h✝ : o = 0
  --> ⊢ |(∫ l ~ acts N_y, …) - if pan s < 16 then (fun p ξ => ∑ q ∈ range (16 - p), seg c i j q (Z_lg p ξ) (if p + q = 15 then ξ else -1)) (pan s) (xi s) else 0| ≤ 21e-28
  · rw [int_acts, intervalIntegral.integral_comp_mul_left (fun l ↦ KK _ i j (clip (exp l)).val ((clip (exp l)).val / s.val)) N_y_pos.ne', smul_eq_mul, inv_mul_eq_div, mul_zero]
    --> ⊢ |(∫ (x : ℝ) in 0..N_y * 20, KK (nθ (Z_th c)) i j (clip (rexp x)).val ((clip (rexp x)).val / s.val)) / N_y - …| ≤ 21e-28
    let F (x) := (∫ l in 0..x, KK (nθ (Z_th c)) i j (clip (exp l)).val ((clip (exp l)).val / s.val)) / N_y
    have F0 {x} (a : 0 ≤ x) (b : x ≤ log s.val) : F x = 0 := div_eq_zero_iff.2 <| .inl <| by
      --> x : ℝ;  a : 0 ≤ x;  b : x ≤ log s.val
      --> ⊢ ∫ (l : ℝ) in 0..x, KK (nθ (Z_th c)) i j (clip (rexp l)).val ((clip (rexp l)).val / s.val) = 0
      obtain e | rfl := e
      --> e : j = 2
      · exact (intervalIntegral.integral_congr fun l u ↦ z e (u.2.trans (by simpa [a]))).trans intervalIntegral.integral_zero
      --> X : log (Act.val 1) = Z_lg (pan 1) (xi 1);  x0 : -1 ≤ xi 1;  x1 : xi 1 < 1;  p0 : j = 2 ∨ pan 1 = 0
      --> z : ∀ {l : ℝ}, j = 2 → l ≤ log (Act.val 1) → KK (nθ (Z_th c)) i j (clip (rexp l)).val ((clip (rexp l)).val / Act.val 1) = 0
      --> b : x ≤ log (Act.val 1)
      --> ⊢ ∫ (l : ℝ) in 0..x, KK (nθ (Z_th c)) i j (clip (rexp l)).val ((clip (rexp l)).val / Act.val 1) = 0
      · simp [a.antisymm' (by simpa using b)]
    change |F _ - _| ≤ _; split <;> rename_i p; swap
    --> p : ¬pan s < 16  ⊢ |F (N_y * 20) - 0| ≤ 21e-28
    · rify at p; rw [F0 (by cont) (by simp only [X, L, N_y]; linarith)]; /-> p : ¬↑(pan s) < 16  ⊢ |0 - 0| ≤ 21e-28 -/ norm_num
    --> p : pan s < 16  ⊢ |F (N_y * 20) - …| ≤ 21e-28
    have := sum_range_sub (fun q ↦ F (if pan s + q < 16 then log s.val + Z_lg q (-1) else N_y * 20)) (16 - pan s)
    --> this : ∑ i ∈ range (16 - pan s), (F (if pan s + (i + 1) < 16 then log s.val + Z_lg (i + 1) (-1) else N_y * 20) - F (if pan s + i < 16 then log s.val + Z_lg i (-1) else N_y * 20)) = F (if pan s + (16 - pan s) < 16 then log s.val + Z_lg (16 - pan s) (-1) else N_y * 20) - F (if pan s + 0 < 16 then log s.val + Z_lg 0 (-1) else N_y * 20)
    rw [if_neg (by omega), if_pos (by omega), show Z_lg 0 (-1) = 0 by simp [L], add_zero, F0 (by cont) le_rfl, sub_zero] at this
    --> this : … = F (N_y * 20)
    grw [← this, ← sum_sub_distrib, abs_sum_le_sum_abs, sum_le_card_nsmul _ _ 1.3e-28 fun q hq ↦ ?_, card_range, Nat.sub_le]; /-> ⊢ 16 • 13e-29 ≤ 21e-28 -/ norm_num
    --> q : ℕ;  hq : q ∈ range (16 - pan s)
    --> ⊢ |F (if pan s + (q + 1) < 16 then log s.val + Z_lg (q + 1) (-1) else N_y * 20) - F (if pan s + q < 16 then log s.val + Z_lg q (-1) else N_y * 20) - seg c i j q (Z_lg (pan s) (xi s)) (if pan s + q = 15 then xi s else -1)| ≤ 13e-29
    replace hq : pan s + q < 16 := by rw [mem_range] at hq; /-> hq : q < 16 - pan s -/ omega
    obtain ⟨a, b, d⟩ : (if pan s + q = 15 then xi s else -1) ∈ Set.Ico (-1) 1 ∧ log s.val + Z_lg q (-if pan s + q = 15 then xi s else -1) ≤ N_H * 16 ∧
        (if pan s + (q + 1) < 16 then log s.val + Z_lg (q + 1) (-1) else N_y * 20) = log s.val + Z_lg q (-if pan s + q = 15 then xi s else -1) := by
      have : pan s + q = 15 ∨ pan s + q ≤ 14 := by omega
      rify [X, L, N_y] at this ⊢; clear * - this x0 x1; /-> this : ↑(pan s) + ↑q = 15 ∨ ↑(pan s) + ↑q ≤ 14  ⊢ (long) -/ grind
    rw [d, if_pos hq, ← X, ← sub_div, intervalIntegral.integral_interval_sub_left ii_bm ii_bm]; clear * - h hc hj hi hq a b; generalize ite (pan s + q = 15) (xi s) _ = ζ at *
    --> ζ : ℝ;  a : ζ ∈ Set.Ico (-1) 1;  b : log s.val + Z_lg q (-ζ) ≤ N_H * 16
    --> ⊢ |(∫ (x : ℝ) in log s.val + Z_lg q (-1)..log s.val + Z_lg q (-ζ), KK (nθ (Z_th c)) i j (clip (rexp x)).val ((clip (rexp x)).val / s.val)) / N_y - seg c i j q (log s.val) ζ| ≤ 13e-29
    exact seg_near h hc hi (by omega) a b (maj_TT h hc hj (by omega))
  --> h✝ : ¬o = 0
  --> ⊢ |(∫ l ~ pt (clip (rexp (Z_l j (o - 1)))), …) - if pan s < 16 then (fun p ξ => if p + o < 17 then TT c i j (16 - (p + o)) (Z_l j (o - 1)) (-ξ) else 0) (pan s) (xi s) else 0| ≤ 21e-28
  rw [int_pt, ← ite_and]; obtain rfl | rfl : o = 1 ∨ o = 2 := by omega
  --> ⊢ |KK (nθ (Z_th c)) i j (clip (rexp (Z_l j (1 - 1)))).val ((clip (rexp (Z_l j (1 - 1)))).val / s.val) - if pan s < 16 ∧ pan s + 1 < 17 then TT c i j (16 - (pan s + 1)) (Z_l j (1 - 1)) (-xi s) else 0| ≤ 21e-28
  all_goals
    split <;> rename_i p
    · refine (TT_near h hc hi (by omega) ⟨by linarith, by linarith⟩ (by rw [Z_l]; split <;> norm_num [L, N_y]) (or_iff_not_imp_left.2 fun e ↦ ?_)).trans (by norm_num)
      simp (disch := omega) only [X, L, Nat.cast_sub, Z_l, if_neg, N_y]; push_cast; ring
    rw [z (by omega)]; norm_num
    have : 16 ≤ pan s ∨ 17 ≤ pan s + _ := (not_and_or.1 p).imp not_lt.1 not_lt.1
    rify at this; simp (disch := omega) only [X, L, Z_l, if_neg, N_y]; push_cast; cases this <;> linarith

end AP.Zx
end
end

section -- Z.Gram
/-! Inner products at levels 0 and 1, as polynomials in `θ`. -/

open MeasureTheory Finset Numerics Real

noncomputable section
set_option maxHeartbeats 400000

namespace AP.Zx
open Ex Nx Qx Px Hx
open scoped Gt

variable {a b c i j k n o x y : ℕ} {z z' u u' B B' θ : ℝ} {F F' : Vec} {v v' : ℕ → ℕ → ℝ} {ω : Law Act} {ν : Law Survey}

def Sc (z u B : ℝ) : Prop := |u| ≤ B ∧ |z - u| ≤ B * 1e-29

def Ok (u : ℝ) (F : Vec) (v : ℕ → ℕ → ℝ) (B : ℝ) : Prop := Sc (F 0 1) (v 0 28) (B * u) ∧ ∃ f : ℕ → ℝ → ℝ, (∀ p, Continuous (f p)) ∧ (∀ p < 16, Maj 2 (f p) B) ∧
  (∀ p, ∀ a < 28, f p (Q_x 28 a) = v p a) ∧ ∀ s, |F 1 (cons s 1) - pw f s| ≤ B * 1e-29

theorem sum_near {f g e : ℕ → ℝ} (h : ∀ k < n, |f k - g k| ≤ e k) : |∑ k ∈ range n, f k - ∑ k ∈ range n, g k| ≤ ∑ k ∈ range n, e k := by
  grw [← sum_sub_distrib, abs_sum_le_sum_abs, h _ (mem_range.1 ‹_›)]
theorem mul_near (h : |z - z'| ≤ B) (k : 0 ≤ u := by cont) : |u * z - u * z'| ≤ u * B := by grw [← mul_sub, abs_mul, h, abs_of_nonneg k]

theorem Sc.mul (h : Sc z u B) (k : Sc z' u' B') : |z * z' - u * u'| ≤ 2.1e-29 * (B * B') := by
  have a := (abs_nonneg _).trans h.1; have b := (abs_nonneg _).trans k.1
  --> a : 0 ≤ B;  b : 0 ≤ B'
  grw [show _ - _ = (z - u) * (u' + (z' - u')) + u * (z' - u') by ring, abs_add_le, abs_mul, abs_mul, abs_add_le, h.1, h.2, k.1, k.2]; /-> ⊢ B * 1e-29 * (B' + B' * 1e-29) + B * (B' * 1e-29) ≤ 21e-30 * (B * B') -/ linarith [mul_nonneg a b]

theorem Sc.sq (h : Sc z u B) : |z * z - u * u| ≤ 1e-14 * (u * u) + 1e-43 * (B * B) := by
  have := sq_le_sq' (abs_le.1 h.2).1 (abs_le.1 h.2).2
  --> this : (z - u) ^ 2 ≤ (B * 1e-29) ^ 2
  rw [abs_le]; /-> ⊢ -(1e-14 * (u * u) + 1e-43 * (B * B)) ≤ z * z - u * u ∧ z * z - u * u ≤ 1e-14 * (u * u) + 1e-43 * (B * B) -/ constructor <;> linarith [sq_nonneg (u - 10 ^ 14 * (z - u)), sq_nonneg (u + 10 ^ 14 * (z - u)), sq_nonneg B]

theorem Ok.sum {F : ℕ → Vec} {v : ℕ → _} {B : ℕ → ℝ} (w : ℕ → ℝ) (h : ∀ b ∈ range n, Ok u (F b) (v b) (B b)) :
    Ok u (fun j x ↦ ∑ b ∈ range n, w b * F b j x) (fun p a ↦ ∑ b ∈ range n, w b * v b p a) (∑ b ∈ range n, |w b| * B b) := by
  choose! s f c m e l using h
  --> s : ∀ b ∈ range n, Sc (F b 0 1) (v b 0 28) (B b * u);  f : ℕ → ℕ → ℝ → ℝ
  --> c : ∀ b ∈ range n, ∀ (p : ℕ), Continuous (f b p);  m : ∀ b ∈ range n, ∀ p < 16, Maj 2 (f b p) (B b)
  --> e : ∀ b ∈ range n, ∀ (p a : ℕ), a < 28 → f b p (Q_x 28 a) = v b p a
  --> l : ∀ b ∈ range n, ∀ (s : Act), |F b 1 (Nx.cons s 1) - pw (f b) s| ≤ B b * 1e-29
  have N {x y : ℕ → ℝ} {e} (h : ∀ b ∈ range n, |x b - y b| ≤ B b * e) : |∑ b ∈ range n, w b * x b - ∑ b ∈ range n, w b * y b| ≤ (∑ b ∈ range n, |w b| * B b) * e := by
    rw [sum_mul]; /-> ⊢ |∑ b ∈ range n, w b * x b - ∑ b ∈ range n, w b * y b| ≤ ∑ i ∈ range n, |w i| * B i * e -/ exact sum_near fun b k ↦ by grw [← mul_sub, abs_mul, h b (mem_range.2 k), mul_assoc]
  refine ⟨⟨?_, mul_assoc _ u _ ▸ N fun b k ↦ (s b k).2.trans_eq (mul_assoc ..)⟩, fun p x ↦ ∑ b ∈ range n, w b * f b p x, by cont, fun p k ↦ .sum one_le_two fun b l ↦ (m b l p k).smul _, by simp +contextual only [e, implies_true], fun s ↦ ?_⟩
  --> ⊢ |(fun p a => ∑ b ∈ range n, w b * v b p a) 0 28| ≤ (∑ b ∈ range n, |w b| * B b) * u
  · grw [abs_sum_le_sum_abs, sum_mul]; gcongr with b k; /-> b : ℕ;  k : b ∈ range n  ⊢ |w b * v b 0 28| ≤ |w b| * B b * u -/ grw [abs_mul, (s b k).1, mul_assoc]
  --> s : Act
  --> ⊢ |… 1 (Nx.cons s 1) - pw (fun p x => ∑ b ∈ range n, w b * f b p x) s| ≤ (∑ b ∈ range n, |w b| * B b) * 1e-29
  · convert N (l · · s); unfold pw; /-> ⊢ (if pan s < 16 then … (pan s) (xi s) else 0) = ∑ b ∈ range n, w b * if pan s < 16 then f b (pan s) (xi s) else 0 -/ split <;> simp

theorem quad_pw (h : Facts) {f f' : ℕ → ℝ → ℝ} (c : ∀ p, Continuous (f p)) (c' : ∀ p, Continuous (f' p)) (m : ∀ p < 16, Maj 2 (f p) B) (m' : ∀ p < 16, Maj 2 (f' p) B')
    (e : ∀ p, ∀ a < 28, f p (Q_x 28 a) = v p a) (e' : ∀ p, ∀ a < 28, f' p (Q_x 28 a) = v' p a) :
    |(∫ s ~ leb, pw f s * pw f' s) - ∑ p ∈ range 16, ∑ a ∈ range 28, Z_ww p a * (v p a * v' p a)| ≤ 250000 * (1e-31 * (B * B')) := by
  have ab := mul_nonneg (m 0 (by omega)).nonneg (m' 0 (by omega)).nonneg; have ⟨E, T, _⟩ := (facts_Z_Base h).1; isimp [pw_mul, int_pw]
  --> ab : 0 ≤ B * B';  E : Q_eps 28 2 ≤ 1e-31
  --> T : ∑ p ∈ range 16, |N_H / 2| * rexp (N_H * (↑p + 1 / 2) + |N_H / 2| * 2) ≤ 250000
  --> right✝ : ∑ b ∈ range 28, |Q_w 28 b| ≤ 2.1
  --> ⊢ |(∑ p ∈ range 16, ∫ (ξ : ℝ) in -1..1, N_H / 2 * sx p ξ * (f p ξ * f' p ξ)) - …| ≤ 250000 * (1e-31 * (B * B'))
  grw [sum_near (e := fun p ↦ |N_H / 2| * exp (N_H * (p + 1 / 2) + |N_H / 2| * 2) * (1e-31 * (B * B'))) fun p k ↦ ?_, ← sum_mul, T]
  --> p : ℕ;  k : p < 16
  --> ⊢ |(∫ (ξ : ℝ) in -1..1, N_H / 2 * sx p ξ * (f p ξ * f' p ξ)) - …| ≤ |N_H / 2| * rexp (N_H * (↑p + 1 / 2) + |N_H / 2| * 2) * (1e-31 * (B * B'))
  grw [abs_sub_comm, mul_left_comm, ← E, ← (((((Maj.var one_le_two).smul _).exp_add _).smul _).mul ((m p k).mul (m' p k))).gauss]
  --> ⊢ |… - ∫ (ξ : ℝ) in -1..1, N_H / 2 * sx p ξ * (f p ξ * f' p ξ)| ≤ |∑ b ∈ range 28, Q_w 28 b * (N_H / 2 * rexp (N_H * (↑p + 1 / 2) + N_H / 2 * Q_x 28 b) * (f p (Q_x 28 b) * f' p (Q_x 28 b))) - ∫ (y : ℝ) in -1..1, N_H / 2 * rexp (N_H * (↑p + 1 / 2) + N_H / 2 * y) * (f p y * f' p y)|
  apply le_of_eq; congr! 3 with a k; rw [mem_range] at k; rw [e p a k, e' p a k, ← mul_assoc (Q_w ..)]; /-> a : ℕ;  k : a < 28  ⊢ Z_ww p a * (v p a * v' p a) = Q_w 28 a * (N_H / 2 * rexp (N_H * (↑p + 1 / 2) + N_H / 2 * Q_x 28 a)) * (v p a * v' p a) -/ rfl

theorem abs_pw_maj {f} (m : ∀ p < 16, Maj 2 (f p) B) (s) : |pw f s| ≤ B := by unfold pw; split; exact (m _ ‹_›).le (xi_mem s); /-> h✝ : ¬pan s < 16  ⊢ |0| ≤ B -/ simpa using (m 0 (by omega)).nonneg

theorem Ok.sq (h : Facts) (a : Ok u F v B) (hj : j < 2) (_ : BM (F 1) := by cont) :
    letI g := if j = 0 then v 0 28 * v 0 28 else ∑ p ∈ range 16, ∑ a ∈ range 28, Z_ww p a * (v p a * v p a)
    |(∫ x ~ Γ j, F j x * F j x) - g| ≤ 1e-14 * |g| + (if j = 0 then u ^ 2 else 250000) * 1.01e-31 * (B * B) := by
  obtain ⟨s, f, c, m, e, l⟩ := a
  --> s : Sc (F 0 1) (v 0 28) (B * u);  f : ℕ → ℝ → ℝ;  c : ∀ (p : ℕ), Continuous (f p)
  --> m : ∀ p < 16, Maj 2 (f p) B;  e : ∀ (p a : ℕ), a < 28 → f p (Q_x 28 a) = v p a
  --> l : ∀ (s : Act), |F 1 (Nx.cons s 1) - pw f s| ≤ B * 1e-29
  interval_cases j <;> ipush [Γ, cube] <;> simp
  --> hj : 0 < 2
  --> ⊢ |F 0 1 * F 0 1 - v 0 28 * v 0 28| ≤ 1e-14 * (v 0 28 * v 0 28) + u ^ 2 * 101e-33 * (B * B)
  · linarith only [s.sq, sq_nonneg (B * u)]
  --> hj : 1 < 2
  --> ⊢ |(∫ x ~ leb, F 1 (Nx.cons x 1) * F 1 (Nx.cons x 1)) - …| ≤ 1e-14 * |…| + 250000 * 101e-33 * (B * B)
  have q := quad_pw h c c m m e e; generalize ∑ p ∈ range 16, (_ : ℝ) = g at q ⊢
  --> g : ℝ;  q : |(∫ s ~ leb, pw f s * pw f s) - g| ≤ 250000 * (1e-31 * (B * B))
  --> ⊢ |(∫ x ~ leb, F 1 (Nx.cons x 1) * F 1 (Nx.cons x 1)) - g| ≤ 1e-14 * |g| + 250000 * 101e-33 * (B * B)
  grw [abs_sub_le _ (∫ s ~ leb, pw f s * pw f s), q, ← int_sub, abs_int_le fun s ↦ Sc.sq ⟨abs_pw_maj m s, l s⟩]; rw [int_add, int_const, int_const_mul, tot_leb]
  --> ⊢ (1e-14 * ∫ x ~ leb, pw f x * pw f x) + 249999 * (1e-43 * (B * B)) + 250000 * (1e-31 * (B * B)) ≤ …
  linarith only [le_of_abs_le q, le_abs_self g, sq_nonneg B]

theorem Ok.gram (h : Facts) (a : Ok u F v B) (b : Ok u F' v' B') (hj : j < 2) (_ : BM (F 1) ∧ BM (F' 1) := by cont) : |(∫ x ~ Γ j, F j x * F' j x) -
    if j = 0 then v 0 28 * v' 0 28 else ∑ p ∈ range 16, ∑ a ∈ range 28, Z_ww p a * (v p a * v' p a)| ≤ (if j = 0 then u ^ 2 else 250000) * 2.2e-29 * (B * B') := by
  obtain ⟨s, f, c, m, e, l⟩ := a; obtain ⟨s', f', c', m', e', l'⟩ := b
  --> s : Sc (F 0 1) (v 0 28) (B * u);  f : ℕ → ℝ → ℝ;  c : ∀ (p : ℕ), Continuous (f p)
  --> m : ∀ p < 16, Maj 2 (f p) B;  e : ∀ (p a : ℕ), a < 28 → f p (Q_x 28 a) = v p a
  --> l : ∀ (s : Act), |F 1 (Nx.cons s 1) - pw f s| ≤ B * 1e-29;  s' : Sc (F' 0 1) (v' 0 28) (B' * u)
  --> f' : ℕ → ℝ → ℝ;  c' : ∀ (p : ℕ), Continuous (f' p);  m' : ∀ p < 16, Maj 2 (f' p) B'
  --> e' : ∀ (p a : ℕ), a < 28 → f' p (Q_x 28 a) = v' p a
  --> l' : ∀ (s : Act), |F' 1 (Nx.cons s 1) - pw f' s| ≤ B' * 1e-29
  have ab := mul_nonneg (m 0 (by omega)).nonneg (m' 0 (by omega)).nonneg
  --> ab : 0 ≤ B * B'
  interval_cases j <;> ipush [Γ, cube] <;> simp
  --> hj : 0 < 2  ⊢ |F 0 1 * F' 0 1 - v 0 28 * v' 0 28| ≤ u ^ 2 * 22e-30 * (B * B')
  · linarith only [s.mul s', mul_nonneg ab (sq_nonneg u)]
  --> hj : 1 < 2  ⊢ |(∫ x ~ leb, F 1 (Nx.cons x 1) * F' 1 (Nx.cons x 1)) - …| ≤ 250000 * 22e-30 * (B * B')
  grw [abs_sub_le _ (∫ s ~ leb, pw f s * pw f' s), quad_pw h c c' m m' e e', ← int_sub, abs_int_le_const fun s ↦ Sc.mul ⟨abs_pw_maj m s, l s⟩ ⟨abs_pw_maj m' s, l' s⟩, tot_leb]
  --> ⊢ 249999 * (21e-30 * (B * B')) + 250000 * (1e-31 * (B * B')) ≤ 250000 * 22e-30 * (B * B')
  linarith only [ab]

def dθ (i : ℕ) : Act → ℝ := pw (ev 11 <| Z_d i ·)

def fam (θ : ℝ) (b : ℕ) : Fock := fun i j x ↦ if b < 6 then MS (b % 2) (om (b % 2) (b / 2)) (nθ θ) i j x else
  if b = 6 then No i j x else if b = 7 then Mo 1 i j x else if b = 8 then NN (nθ θ) i j x else if b = 9 then lev0 Z_phi i j x else lev1 dθ i j x
def XX (θ : ℝ) (x : ℕ) : Fock := fun i j p ↦ ∑ m ∈ range 3, ∑ b ∈ range 11, θ ^ m * Z_al x m i b * fam θ b i j p
def YY (x y : ℕ) : Fock := fun i j p ↦ ∑ b ∈ range 11, Z_al x (y / 3) i b * ∑ c ∈ range 3, Z_la (y % 3) c * fam (Z_th c) b i j p

@[fun_prop] theorem bm_dθ : BM (dθ i) := bm_pw (by cont)
@[fun_prop] theorem bm_fam (i j) : BM (fam θ b i j) := by cont
@[fun_prop] theorem bm_XX (i j) : BM (XX θ x i j) := by cont
@[fun_prop] theorem bm_YY (i j) : BM (YY x y i j) := by cont

theorem MS_eq {s} : MS 0 ω ν i 1 = 0 ∧ MS 0 ω ν i 0 1 = (∫ l ~ ω, KK ν i 0 l.val (l.val / (1 : Act).val) - tot ν * tot ν) ∧
    MS 1 ω ν i 0 1 = N_t i * (∫ l ~ ω, KK ν i 1 l.val (l.val / (1 : Act).val)) ∧ MS 1 ω ν i 1 (cons s 1) = ∫ l ~ ω, KK ν i 2 l.val (l.val / s.val) := by
  have e (k j x) : MS k ω ν i j x = _ := int_congr fun l ↦
    int_toRep₂ (fun P ↦ pwr k i j * ((exp (-(N_t i * (l.val / P))) - 0 ^ k) / P ^ k)) fun a A ↦ if a < j then if (x a).val * A < l.val then A else 0 else min l.val A
  --> e : ∀ (k j : ℕ) (x : Pt), MS k ω ν i j x = ∫ x_1 ~ ω, ∫ Φ ~ ν, ∫ Ψ ~ ν, pwr k i j * ((rexp (-(N_t i * (x_1.val / (S Φ * S Ψ)))) - 0 ^ k) / (S Φ * S Ψ) ^ k) * ∏ a ∈ range k, ∫ r ~ Φ.law, ∫ s ~ Ψ.law, if a < j then if (x a).val * (r.val * s.val) < x_1.val then r.val * s.val else 0 else min x_1.val (r.val * s.val)
  refine ⟨by ext; simp [e, pwr], ?_, ?_, ?_⟩ <;> simp only [e, KK, ker_zero, ← int_const_mul]
  --> ⊢ (∫ x ~ ω, ∫ Φ ~ ν, ∫ Ψ ~ ν, pwr 0 i 0 * ((rexp (-(N_t i * (x.val / (S Φ * S Ψ)))) - 0 ^ 0) / (S Φ * S Ψ) ^ 0) * ∏ a ∈ range 0, ∫ r ~ Φ.law, ∫ s ~ Ψ.law, if a < 0 then if (1 a).val * (r.val * s.val) < x.val then r.val * s.val else 0 else min x.val (r.val * s.val)) = ∫ l ~ ω, (∫ Φ ~ ν, ∫ Ψ ~ ν, rexp (-(N_t i * (l.val / (S Φ * S Ψ)))) / (S Φ * S Ψ) * (S Φ * S Ψ)) - tot ν * tot ν
  · isimp [div_mul_cancel₀, pow_zero, prod_range_zero, div_one]; isplit; /-> ⊢ pwr 0 i 0 * ((∫ x ~ ω, ∫ x_1 ~ ν, ∫ x_2 ~ ν, rexp (-(N_t i * (x.val / (S x_1 * S x_2))))) - tot ν * (tot ν * (tot ω * 1))) * 1 = (∫ x ~ ω, ∫ x_1 ~ ν, ∫ x_2 ~ ν, rexp (-(N_t i * (x.val / (S x_1 * S x_2))))) - tot ν * (tot ω * tot ν) -/ simp [pwr, mul_comm]
  --> ⊢ (∫ x ~ ω, ∫ Φ ~ ν, ∫ Ψ ~ ν, pwr 1 i 0 * ((rexp (-(N_t i * (x.val / (S Φ * S Ψ)))) - 0 ^ 1) / (S Φ * S Ψ) ^ 1) * ∏ a ∈ range 1, ∫ r ~ Φ.law, ∫ s ~ Ψ.law, if a < 0 then if (1 a).val * (r.val * s.val) < x.val then r.val * s.val else 0 else min x.val (r.val * s.val)) = ∫ x ~ ω, ∫ x_1 ~ ν, ∫ x_2 ~ ν, N_t i * (rexp (-(N_t i * (x.val / (S x_1 * S x_2)))) / (S x_1 * S x_2) * ker 1 (x.val / Act.val 1) x_1 x_2)
  · icongr l Φ Ψ; /-> l : Act;  Φ Ψ : Survey  ⊢ (pwr 1 i 0 * ((rexp (-(N_t i * (l.val / (S Φ * S Ψ)))) - 0 ^ 1) / (S Φ * S Ψ) ^ 1) * ∏ a ∈ range 1, ∫ r ~ Φ.law, ∫ s ~ Ψ.law, if a < 0 then if (1 a).val * (r.val * s.val) < l.val then r.val * s.val else 0 else min l.val (r.val * s.val)) = N_t i * (rexp (-(N_t i * (l.val / (S Φ * S Ψ)))) / (S Φ * S Ψ) * ker 1 (l.val / Act.val 1) Φ Ψ) -/ simp [pwr, ker, kk, mul_assoc]
  --> ⊢ (∫ x ~ ω, ∫ Φ ~ ν, ∫ Ψ ~ ν, pwr 1 i 1 * ((rexp (-(N_t i * (x.val / (S Φ * S Ψ)))) - 0 ^ 1) / (S Φ * S Ψ) ^ 1) * ∏ a ∈ range 1, ∫ r ~ Φ.law, ∫ s_1 ~ Ψ.law, if a < 1 then if (Nx.cons s 1 a).val * (r.val * s_1.val) < x.val then r.val * s_1.val else 0 else min x.val (r.val * s_1.val)) = ∫ l ~ ω, ∫ Φ ~ ν, ∫ Ψ ~ ν, rexp (-(N_t i * (l.val / (S Φ * S Ψ)))) / (S Φ * S Ψ) * ker 2 (l.val / s.val) Φ Ψ
  · icongr l Φ Ψ; simp [pwr, ker, kk, lt_div_iff₀' s.val_pos, -ite_mul, -mul_ite]; left; /-> l : Act;  Φ Ψ : Survey  ⊢ (∫ r ~ Φ.law, ∫ s_1 ~ Ψ.law, if s.val * (r.val * s_1.val) < l.val then r.val * s_1.val else 0) = ∫ a ~ Φ.law, ∫ b ~ Ψ.law, if s.val * (a.val * b.val) < l.val then a.val * b.val else 0 -/ congr!

variable (h : Facts)
include h

theorem ok_fam (hi : i < 110) (hb : b < 11) (hc : c < 3) : Ok (1 + N_t i) (fam (Z_th c) b i) (Z_V b c i) (Z_B b c i) := by
  have e (b p a) := (ite_eq_right_iff (p := b < 2) (x := Z_fV b i p a) (y := Z_f b c i p (Z_nd a))).2 fun l ↦ (if_pos l).trans (if_pos l).symm
  --> e : ∀ (b p a : ℕ), (if b < 2 then Z_fV b i p a else Z_f b c i p (Z_nd a)) = Z_f b c i p (Z_nd a)
  unfold fam Z_V Z_B; simp only [e]; clear e; by_cases l : b < 6 <;> simp only [l, if_true, if_false, Ok, lt_irrefl]
  --> l : b < 6  ⊢ (long)
  · have := prob_nθ h (th_le hc); have t := N_t_pos i
    --> this : IsProb (nθ (Z_th c));  t : 0 < N_t i  ⊢ (long)
    have N (j s) (e : j = 2 ∨ s = 1) (hj : j < 3) := SL_near h hc hj hi (show b / 2 < 3 by omega) e
    --> N : ∀ (j : ℕ) (s : Act), j = 2 ∨ s = 1 → j < 3 → |(∫ l ~ if b / 2 = 0 then acts N_y else pt (clip (rexp (Z_l j (b / 2 - 1)))), KK (nθ (Z_th c)) i j l.val (l.val / s.val)) - pw (SL (b / 2) c i j) s| ≤ 21e-28
    --> ⊢ (long)
    have M (j p) (hj : j < 3) := maj_SL (o := b / 2) (i := i) (p := p) h hc hj
    --> M : ∀ (j p : ℕ), j < 3 → Maj 2 (fun x => SL (b / 2) c i j p x) 180  ⊢ (long)
    refine ⟨?_, fun p x ↦ SL (b / 2) c i 2 p x * (b % 2 : ℕ), fun p ↦ (M 2 p (by omega)).2.mul_const _,
      fun p _ ↦ ((M 2 p (by omega)).mul (.const one_le_two _)).mono ?_, fun p a k ↦ by simp [← SL_node, Z_j, Z_nd, k], fun s ↦ ?_⟩
    --> ⊢ Sc (MS (b % 2) (om (b % 2) (b / 2)) (nθ (Z_th c)) i 0 1) (if b % 2 = 0 then Z_sl (b / 2) c 0 28 i - ↑(if b = 0 then 20 else 1) else N_t i * Z_sl (b / 2) c 0 29 i) (210 * (1 + N_t i))
    · replace N := N (b % 2) 1 (.inr rfl) (by omega); replace M := (M (b % 2) 0 (by omega)).le neg_one_mem
      --> N : |(∫ l ~ if b / 2 = 0 then acts N_y else pt (clip (rexp (Z_l (b % 2) (b / 2 - 1)))), KK (nθ (Z_th c)) i (b % 2) l.val (l.val / Act.val 1)) - pw (SL (b / 2) c i (b % 2)) 1| ≤ 21e-28
      --> M : |SL (b / 2) c i (b % 2) 0 (-1)| ≤ 180
      rw [show pw _ 1 = SL (b / 2) c i (b % 2) 0 (-1) by simp [pw, xi, pan], ← om] at N
      --> N : |(∫ l ~ om (b % 2) (b / 2), …) - SL (b / 2) c i (b % 2) 0 (-1)| ≤ 21e-28
      obtain e | e := b.mod_two_eq_zero_or_one <;> isimp [e, @MS_eq _ _ _ 1, ← SL_node, Z_j, Z_nd, Nat.reduceLT, Nat.reduceSub, if_true, if_false, one_ne_zero, int_sub, int_const] at N M ⊢
      --> e : b % 2 = 0
      --> N : |(∫ l ~ om 0 (b / 2), KK (nθ (Z_th c)) i 0 l.val (l.val / Act.val 1)) - SL (b / 2) c i 0 0 (-1)| ≤ 21e-28
      --> M : |SL (b / 2) c i 0 0 (-1)| ≤ 180
      --> ⊢ Sc ((∫ x ~ om 0 (b / 2), KK (nθ (Z_th c)) i 0 x.val (x.val / Act.val 1)) - tot (om 0 (b / 2)) * (tot (nθ (Z_th c)) * tot (nθ (Z_th c)))) (SL (b / 2) c i 0 0 (-1) - ↑(if b = 0 then 20 else 1)) (210 * (1 + N_t i))
      · rw [show tot (om ..) = (if b = 0 then 20 else 1 : ℕ) by rw [om]; split_ifs <;> first | omega | simp [tot_acts], tot_prob, Sc]; push_cast; clear * - N M t; /-> ⊢ |SL (b / 2) c i 0 0 (-1) - if b = 0 then 20 else 1| ≤ 210 * (1 + N_t i) ∧ |… - (if b = 0 then 20 else 1) * (1 * 1) - (SL (b / 2) c i 0 0 (-1) - if b = 0 then 20 else 1)| ≤ 210 * (1 + N_t i) * 1e-29 -/ grind
      --> e : b % 2 = 1
      --> N : |(∫ l ~ om 1 (b / 2), KK (nθ (Z_th c)) i 1 l.val (l.val / Act.val 1)) - SL (b / 2) c i 1 0 (-1)| ≤ 21e-28
      --> M : |SL (b / 2) c i 1 0 (-1)| ≤ 180
      --> ⊢ Sc (N_t i * ∫ l ~ om 1 (b / 2), KK (nθ (Z_th c)) i 1 l.val (l.val / Act.val 1)) (N_t i * SL (b / 2) c i 1 0 (-1)) (210 * (1 + N_t i))
      · exact ⟨by grw [abs_mul, M, abs_of_pos t]; linarith only [t], (mul_near N).trans (by linarith only [t])⟩
    --> p : ℕ;  x✝ : p < 16  ⊢ 180 * |↑(b % 2)| ≤ 210
    · grw [Nat.abs_cast, show b % 2 ≤ 1 by omega]; push_cast; /-> ⊢ 180 * 1 ≤ 210 -/ linarith only [t]
    --> s : Act
    --> ⊢ |MS (b % 2) (om (b % 2) (b / 2)) (nθ (Z_th c)) i 1 (Nx.cons s 1) - pw (fun p x => SL (b / 2) c i 2 p x * ↑(b % 2)) s| ≤ 210 * 1e-29
    obtain e | e := b.mod_two_eq_zero_or_one <;> simp only [e, @MS_eq _ _ _ s, Nat.cast_one, mul_one]
    --> e : b % 2 = 0  ⊢ |0 (Nx.cons s 1) - pw (fun p x => SL (b / 2) c i 2 p x * ↑0) s| ≤ 210 * 1e-29
    · simp [pw]; /-> ⊢ 0 ≤ 1e-29 -/ cont
    --> e : b % 2 = 1
    --> ⊢ |(∫ l ~ om 1 (b / 2), KK (nθ (Z_th c)) i 2 l.val (l.val / s.val)) - pw (fun p x => SL (b / 2) c i 2 p x) s| ≤ 210 * 1e-29
    · exact (N 2 s (.inl rfl) (by omega)).trans (by linarith only [t])
  --> l : ¬b < 6  ⊢ (long)
  obtain ⟨b, rfl⟩ := Nat.exists_eq_add_of_le' (not_lt.1 l); rw [Nat.add_sub_cancel]
  --> hb : b + 6 < 11;  l : ¬b + 6 < 6  ⊢ (long)
  have M (p) : Maj 2 (Z_f b c i p ·) (Z_fm b c i p) := by
    have := maj_N_f 8 one_le_two (by norm_num); have (d : ℕ) : Maj 2 (P_dp d ·) (P_dp d 2) := by unfold P_dp; maj; /-> this : ∀ (w i p : ℕ), Maj 2 (fun ξ => N_f w i p ξ) (N_fmaj w i p 8)  ⊢ 2 ^ d / |↑d.factorial| ≤ 2 ^ d / ↑d.factorial -/ simp
    unfold Z_f; maj; /-> ⊢ (if b < 2 then N_fmaj b i p 8 * rexp (|N_H / 2| * 2 / |2|) / |√(N_t i * (N_H / 2 * Z_sx p))| else ∑ i_1 ∈ range 11, |Z_ct b c i p i_1| * P_dp i_1 2) ≤ Z_fm b c i p -/ rfl
  have M0 (p) := (M p).nonneg; have B := sum_nonneg (s := range 16) fun p _ ↦ M0 p; have e := mean_eq h hc fun s ↦ exp (-(N_t i * s))
  --> M0 : ∀ (p : ℕ), 0 ≤ Z_fm b c i p;  B : 0 ≤ ∑ i_1 ∈ range 16, Z_fm b c i i_1
  --> e : ∫ Φ ~ nθ (Z_th c), rexp (-(N_t i * S Φ)) = ∑ a ∈ range Z_A, rexp (-(N_t i * Z_S a)) * Z_mass c a ∧ ∀ (s : Act), ∫ Φ ~ nθ (Z_th c), rexp (-(N_t i * S Φ)) * tail Φ s.val = pw (fun q => ev 11 fun d => ∑ a ∈ range Z_A, rexp (-(N_t i * Z_S a)) * Z_mean c q d a) s
  --> ⊢ (long)
  refine ⟨⟨by grw [← N_t_pos i]; simpa, le_of_eq_of_le (abs_eq_zero.2 (sub_eq_zero.2 ?_)) (by cont)⟩, _, (M · |>.2), fun p k ↦ (M p).mono (le_add_of_nonneg_of_le (by cont)
    (single_le_sum (fun p _ ↦ M0 p) (mem_range.2 k))), by simp +contextual [Z_nd], fun s ↦ le_of_eq_of_le (abs_eq_zero.2 (sub_eq_zero.2 ?_)) (by cont)⟩
  --> ⊢ (if b + 6 = 6 then No i 0 1 else if b + 6 = 7 then Mo 1 i 0 1 else if b + 6 = 8 then NN (nθ (Z_th c)) i 0 1 else if b + 6 = 9 then lev0 Z_phi i 0 1 else lev1 dθ i 0 1) = Z_z b c i
  all_goals replace hb : b < 5 := (by omega); interval_cases b <;> simp [Z_z, Z_f, No_eq h, Mo, lowF, NN, tens, e, Z_ex, lev0, lev1, Z_ct, Z_cf, dθ, funext (ev.eq_1 _ _)]
  --> s : Act;  l : ¬0 + 6 < 6;  M : ∀ (p : ℕ), Maj 2 (fun x => Z_f 0 c i p x) (Z_fm 0 c i p)
  --> M0 : ∀ (p : ℕ), 0 ≤ Z_fm 0 c i p;  B : 0 ≤ ∑ i_1 ∈ range 16, Z_fm 0 c i i_1;  hb : 0 < 5
  --> ⊢ dg (N_t i) (N_f 0 i) s = pw (fun x x_1 => N_f 0 i x x_1 * rexp (-(N_H / 2 * x_1 / 2)) / √(N_t i * (N_H / 2 * Z_sx x))) s
  iterate 2 isimp [dg_eq, sx_split, ← mul_assoc, sqrt_mul' _ (exp_nonneg _), ← exp_half, exp_neg]; congr! 3; ring
  --> s : Act;  l : ¬3 + 6 < 6;  M : ∀ (p : ℕ), Maj 2 (fun x => Z_f 3 c i p x) (Z_fm 3 c i p)
  --> M0 : ∀ (p : ℕ), 0 ≤ Z_fm 3 c i p;  B : 0 ≤ ∑ i_1 ∈ range 16, Z_fm 3 c i i_1;  hb : 3 < 5
  --> ⊢ 0 = pw (fun x x_1 => 0) s
  simp [pw]

theorem lip_YY (x y z) (hi : i < 110) (hj : j < 2) : |lip (YY x y) (YY (Z_op x) z) i j - Z_G 0 x y z i j| ≤ Z_G 1 x y z i j :=
  have (x y : ℕ) : Ok (1 + N_t i) (YY x y i) (Z_Y x y i) (Z_YB x y i) := .sum _ fun _ b ↦ .sum _ fun _ c ↦ ok_fam h hi (mem_range.1 b) (mem_range.1 c)
  mul_near <| show |_ - Z_G0 ..| ≤ ite (Z_op x = x ∧ y + z = 0) _ _ by
    split_ifs with e
    --> e : Z_op x = x ∧ y + z = 0
    --> ⊢ |(∫ x_1 ~ Γ j, YY x y i j x_1 * YY (Z_op x) z i j x_1) - Z_G0 x y z i j| ≤ 1e-14 * |Z_G0 x y z i j| + Z_G1 x y z i j 101e-33
    · obtain ⟨rfl, rfl⟩ := add_eq_zero.1 e.2; unfold Z_G0 Z_G1; rw [e.1]; exact (this ..).sq h hj
    --> e : ¬(Z_op x = x ∧ y + z = 0)
    --> ⊢ |(∫ x_1 ~ Γ j, YY x y i j x_1 * YY (Z_op x) z i j x_1) - Z_G0 x y z i j| ≤ Z_G1 x y z i j 22e-30
    · exact (this ..).gram h (this ..) hj

variable (hθ : |θ| ≤ 1e-5)
include hθ

theorem fam_eq {p} : fam θ b i j p = ∑ k ∈ range 3, θ ^ k * ∑ c ∈ range 3, Z_la k c * fam (Z_th c) b i j p := by
  have A (f) (_ : BM f) (θ) (l : |θ| ≤ 1e-5) : ∫ Φ ~ nθ θ, f Φ = (∫ Φ ~ nθ 0, f Φ) + θ / 1e-5 * ((∫ Φ ~ nθ 1e-5, f Φ) - ∫ Φ ~ nθ 0, f Φ) := by
    rw [int_nθ h l f, int_nθ h (by norm_num) f, int_nθ h (by norm_num) f]; simp only [add_mul, sum_add_distrib, mul_assoc, ← mul_sum]; ring
  generalize nθ 0 = μ, nθ 1e-5 = ν at A
  --> μ ν : Law Survey
  --> A : ∀ (f : Survey → ℝ), BM f → ∀ (θ : ℝ), |θ| ≤ 1e-5 → ∫ Φ ~ nθ θ, f Φ = (∫ Φ ~ μ, f Φ) + θ / 1e-5 * ((∫ Φ ~ ν, f Φ) - ∫ Φ ~ μ, f Φ)
  suffices ∃ a b' c d : ℝ, ∀ θ, |θ| ≤ 1e-5 → fam θ b i j p = a + θ / 1e-5 * b' + θ / 1e-5 * (c + θ / 1e-5 * d - (a + θ / 1e-5 * b')) by
    --> this : ∃ a b' c d, ∀ (θ : ℝ), |θ| ≤ 1e-5 → fam θ b i j p = a + θ / 1e-5 * b' + θ / 1e-5 * (c + θ / 1e-5 * d - (a + θ / 1e-5 * b'))
    obtain ⟨a, b, c, d, e⟩ := this; simp [sum_range_succ, e _ hθ, e _ (th_le _), Z_la, Z_p3]; simp [Z_th]; /-> a b c d : ℝ;  e : ∀ (θ : ℝ), |θ| ≤ 1e-5 → fam θ b✝ i j p = a + θ / 1e-5 * b + θ / 1e-5 * (c + θ / 1e-5 * d - (a + θ / 1e-5 * b))  ⊢ (long) -/ ring
  unfold fam; by_cases l : b < 6 <;> simp only [l, if_true, if_false]
  --> l : b < 6  ⊢ ∃ a b' c d, ∀ (θ : ℝ), |θ| ≤ 1e-5 → MS (b % 2) (om (b % 2) (b / 2)) (nθ θ) i j p = …
  · obtain ⟨K, _, e⟩ : ∃ K : Survey → Survey → ℝ, BM₂ K ∧ ∀ ν, MS (b % 2) (om (b % 2) (b / 2)) ν i j p = ∫ Φ ~ ν, ∫ Ψ ~ ν, K Φ Ψ :=
      ⟨fun Φ Ψ ↦ ∫ l ~ om (b % 2) (b / 2), ∫ w ~ cube Φ.law (b % 2), ∫ z ~ cube Ψ.law (b % 2), Mker (b % 2) l.val (S Φ * S Ψ) (fun a ↦ (w a).val * (z a).val) i j p, by cont, fun ν ↦ by
        --> A : ∀ (f : Survey → ℝ), BM f → ∀ (θ : ℝ), |θ| ≤ 1e-5 → ∫ Φ ~ nθ θ, f Φ = (∫ Φ ~ μ, f Φ) + θ / 1e-5 * ((∫ Φ ~ ν✝, f Φ) - ∫ Φ ~ μ, f Φ)
        --> ⊢ MS (b % 2) (om (b % 2) (b / 2)) ν i j p = ∫ Φ ~ ν, ∫ Ψ ~ ν, (fun Φ Ψ => ∫ l ~ om (b % 2) (b / 2), ∫ w ~ cube Φ.law (b % 2), ∫ z ~ cube Ψ.law (b % 2), Mker (b % 2) l.val (S Φ * S Ψ) (fun a => (w a).val * (z a).val) i j p) Φ Ψ
        ipush [MS, Mr, toRep, clip_S]; /-> ⊢ ∫ l ~ om (b % 2) (b / 2), ∫ y ~ ν, ∫ y_1 ~ cube y.law (b % 2), ∫ y_2 ~ ν, ∫ y_3 ~ cube y_2.law (b % 2), Mker (b % 2) l.val (S y * S y_2) (fun a => (y_1 a).val * (y_3 a).val) i j p = ∫ Φ ~ ν, ∫ Ψ ~ ν, … -/ isimp [@int_swap Pt Survey, @int_swap Act Survey]⟩
    iterate 4 constructor
    --> ⊢ ∀ (θ : ℝ), |θ| ≤ 1e-5 → … = ?pos.w✝ + θ / 1e-5 * ?pos.h.w✝ + θ / 1e-5 * (?pos.h.h.w✝ + θ / 1e-5 * ?pos.h.h.h.w✝ - (?pos.w✝ + θ / 1e-5 * ?pos.h.w✝))
    intro θ l; isimp [e, A (K _) _ θ l]; rw [A _ (by cont) θ l]; isimp [int_add, int_const_mul]; /-> hθ : |θ✝| ≤ 1e-5;  l : |θ| ≤ 1e-5  ⊢ ((∫ x ~ μ, ∫ Ψ ~ μ, K x Ψ) + θ / 1e-5 * ∫ x ~ μ, (∫ Ψ ~ ν, K x Ψ) - ∫ Ψ ~ μ, K x Ψ) + θ / 1e-5 * (((∫ x ~ ν, ∫ Ψ ~ μ, K x Ψ) + θ / 1e-5 * ∫ x ~ ν, (∫ Ψ ~ ν, K x Ψ) - ∫ Ψ ~ μ, K x Ψ) - ((∫ x ~ μ, ∫ Ψ ~ μ, K x Ψ) + θ / 1e-5 * ∫ x ~ μ, (∫ Ψ ~ ν, K x Ψ) - ∫ Ψ ~ μ, K x Ψ)) = … -/ rfl
  --> l : ¬b < 6
  --> ⊢ ∃ a b' c d, ∀ (θ : ℝ), |θ| ≤ 1e-5 → (if b = 6 then No i j p else if b = 7 then Mo 1 i j p else if b = 8 then NN (nθ θ) i j p else if b = 9 then lev0 Z_phi i j p else lev1 dθ i j p) = …
  by_cases l : b = 8 <;> simp only [l, if_true, if_false, Nat.reduceEqDiff]
  --> l : b = 8  ⊢ ∃ a b' c d, ∀ (θ : ℝ), |θ| ≤ 1e-5 → NN (nθ θ) i j p = …
  · exact ⟨NN μ i j p, 0, NN ν i j p, 0, fun θ l ↦ (A _ (by cont) θ l).trans (by simp [NN])⟩
  --> l : ¬b = 8
  --> ⊢ ∃ a b' c d, ∀ (θ : ℝ), |θ| ≤ 1e-5 → (if b = 6 then No i j p else if b = 7 then Mo 1 i j p else …) = …
  · generalize ite (b = 6) (No ..) _ = x; /-> x : ℝ  ⊢ ∃ a b' c d, ∀ (θ : ℝ), |θ| ≤ 1e-5 → x = … -/ exact ⟨x, 0, x, 0, by simp⟩

theorem XX_eq : XX θ x = ∑ y ∈ range 9, θ ^ (y / 3 + y % 3) • YY x y := by
  ext i j p; simp only [XX, YY, Finset.sum_apply, Pi.smul_apply, smul_eq_mul, mul_sum (range 11), sum_comm (t := range 11), fam_eq h hθ]
  --> i j : ℕ;  p : Pt
  --> ⊢ ∑ y ∈ range 11, ∑ x_1 ∈ range 3, θ ^ x_1 * Z_al x x_1 i y * ∑ k ∈ range 3, θ ^ k * ∑ c ∈ range 3, Z_la k c * fam (Z_th c) y i j p = ∑ y ∈ range 11, ∑ x_1 ∈ range 9, θ ^ (x_1 / 3 + x_1 % 3) * (Z_al x (x_1 / 3) i y * ∑ c ∈ range 3, Z_la (x_1 % 3) c * fam (Z_th c) y i j p)
  congr! 1; simp [sum_range_succ]; /-> a✝ : x✝ ∈ range 11  ⊢ (long) -/ ring

theorem model (x) (e : x = 1 → ∀ i j p, ¬j < 2 → XX θ 1 i j p = 0) :
    |ip (Z_wt x) (XX θ x) (XX θ (Z_op x)) - (Z_P x 0 + θ * Z_P x 1 + θ ^ 2 * Z_P x 2)| ≤ θ ^ 2 * Z_P x 3 + Z_P x 4 := by
  suffices |ip (Z_wt x) (XX θ x) (XX θ (Z_op x)) - (Z_P0 x 0 + θ * Z_P0 x 1 + θ ^ 2 * Z_P0 x 2 + θ ^ 3 * Z_P0 x 3)| ≤ θ ^ 2 * Z_P0 x 4 + Z_P0 x 5 by
    --> this : |ip (Z_wt x) (XX θ x) (XX θ (Z_op x)) - (Z_P0 x 0 + θ * Z_P0 x 1 + θ ^ 2 * Z_P0 x 2 + θ ^ 3 * Z_P0 x 3)| ≤ θ ^ 2 * Z_P0 x 4 + Z_P0 x 5
    have k : |θ * Z_P0 x 3| ≤ 1e-5 * |Z_P0 x 3| := by grw [abs_mul, hθ]
    simp only [Z_P, Nat.reduceLT, Nat.reduceEqDiff, if_true, if_false]; rw [abs_le] at this k ⊢
    --> this : -(θ ^ 2 * Z_P0 x 4 + Z_P0 x 5) ≤ … ∧ ip (Z_wt x) (XX θ x) (XX θ (Z_op x)) - (Z_P0 x 0 + θ * Z_P0 x 1 + θ ^ 2 * Z_P0 x 2 + θ ^ 3 * Z_P0 x 3) ≤ θ ^ 2 * Z_P0 x 4 + Z_P0 x 5
    --> k : -(1e-5 * |Z_P0 x 3|) ≤ θ * Z_P0 x 3 ∧ θ * Z_P0 x 3 ≤ 1e-5 * |Z_P0 x 3|
    --> ⊢ -(θ ^ 2 * (1e-5 * |Z_P0 x 3| + Z_P0 x 4) + Z_P0 x 5) ≤ … - (Z_P0 x 0 + θ * Z_P0 x 1 + θ ^ 2 * Z_P0 x 2) ∧ ip (Z_wt x) (XX θ x) (XX θ (Z_op x)) - (Z_P0 x 0 + θ * Z_P0 x 1 + θ ^ 2 * Z_P0 x 2) ≤ θ ^ 2 * (1e-5 * |Z_P0 x 3| + Z_P0 x 4) + Z_P0 x 5
    exact ⟨by linear_combination this.1 + θ ^ 2 * k.1, by linear_combination this.2 + θ ^ 2 * k.2⟩
  rw [ip_lip, sum_comm, ← sum_subset (range_mono (show 2 ≤ 61 by omega)) fun j _ l ↦ by
    --> j : ℕ;  x✝ : j ∈ range 61;  l : j ∉ range 2
    --> ⊢ ∑ x_1 ∈ range 110, N_c x_1 * Z_wt x x_1 j * lip (XX θ x) (XX θ (Z_op x)) x_1 j = 0
    rw [mem_range] at l; obtain rfl | k := eq_or_ne x 1; simp [lip, e rfl _ _ _ l]; simp [Z_wt, H_W, k, if_neg l, -Order.lt_two_iff], sum_comm]
  --> ⊢ |∑ y ∈ range 110, ∑ x_1 ∈ range 2, N_c y * Z_wt x y x_1 * lip (XX θ x) (XX θ (Z_op x)) y x_1 - …| ≤ θ ^ 2 * Z_P0 x 4 + Z_P0 x 5
  have (i j : ℕ) : lip (XX θ x) (XX θ (Z_op x)) i j = ∑ y ∈ range 9, ∑ z ∈ range 9, θ ^ (y / 3 + y % 3 + (z / 3 + z % 3)) * lip (YY x y) (YY (Z_op x) z) i j := by
    ipull [XX_eq h hθ, lip, Finset.sum_apply, Pi.smul_apply, smul_eq_mul, sum_mul_sum]; icongr p; simp only [mul_sum]; congr! 2; /-> p : Pt;  a✝¹ : x✝¹ ∈ range 9;  a✝ : x✝ ∈ range 9  ⊢ N_t i ^ j * (θ ^ (x✝¹ / 3 + x✝¹ % 3) * YY x x✝¹ i j p * (θ ^ (x✝ / 3 + x✝ % 3) * YY (Z_op x) x✝ i j p)) = θ ^ (x✝¹ / 3 + x✝¹ % 3 + (x✝ / 3 + x✝ % 3)) * (N_t i ^ j * (YY x x✝¹ i j p * YY (Z_op x) x✝ i j p)) -/ ring
  simp only [this, Z_P0, mul_sum, sum_comm (s := range 2), sum_comm (s := range 110) (t := range 9), ← sum_add_distrib]
  refine sum_near fun y _ ↦ sum_near fun z _ ↦ ?_
  --> y : ℕ;  x✝¹ : y < 9;  z : ℕ;  x✝ : z < 9  ⊢ (long)
  have : |_ - Z_ip 0 x y z| ≤ Z_ip 1 x y z := sum_near fun i hi ↦ sum_near fun j hj ↦ mul_near (lip_YY h x y z hi hj)
  --> this : |∑ k ∈ range 110, ∑ k_1 ∈ range 2, N_c k * Z_wt x k k_1 * lip (YY x y) (YY (Z_op x) z) k k_1 - Z_ip 0 x y z| ≤ Z_ip 1 x y z
  --> ⊢ (long)
  generalize y / 3 + _ + _ = n; simp only [mul_left_comm _ (θ ^ n), ← mul_sum]
  --> n : ℕ
  --> ⊢ |θ ^ n * ∑ i ∈ range 110, ∑ i_1 ∈ range 2, N_c i * Z_wt x i i_1 * lip (YY x y) (YY (Z_op x) z) i i_1 - (Z_tm 0 n (Z_ip 0 x y z) (Z_ip 1 x y z) + θ * Z_tm 1 n (Z_ip 0 x y z) (Z_ip 1 x y z) + θ ^ 2 * Z_tm 2 n (Z_ip 0 x y z) (Z_ip 1 x y z) + θ ^ 3 * Z_tm 3 n (Z_ip 0 x y z) (Z_ip 1 x y z))| ≤ θ ^ 2 * Z_tm 4 n (Z_ip 0 x y z) (Z_ip 1 x y z) + Z_tm 5 n (Z_ip 0 x y z) (Z_ip 1 x y z)
  generalize Finset.sum (M := ℝ) (range 110) _ = a, Z_ip 0 .. = b, Z_ip 1 .. = e at this ⊢
  --> a b e : ℝ;  this : |a - b| ≤ e
  --> ⊢ |θ ^ n * a - (Z_tm 0 n b e + θ * Z_tm 1 n b e + θ ^ 2 * Z_tm 2 n b e + θ ^ 3 * Z_tm 3 n b e)| ≤ θ ^ 2 * Z_tm 4 n b e + Z_tm 5 n b e
  have p := (abs_nonneg _).trans this
  --> p : 0 ≤ e
  grw [abs_sub_le _ (θ ^ n * b), ← mul_sub, abs_mul, abs_pow, this]; clear * - hθ p
  --> ⊢ |θ| ^ n * e + |θ ^ n * b - …| ≤ θ ^ 2 * Z_tm 4 n b e + Z_tm 5 n b e
  obtain _ | _ | _ | _ | n := n <;> simp [Z_tm, add_assoc] <;> rw [← sq_abs θ]
  --> ⊢ |θ| * e ≤ |θ| ^ 2 * (25000000 * e) + 1e-8 * e
  · linear_combination 2.5e7 * e * sq_nonneg (|θ| - 2e-8)
  --> ⊢ |θ| ^ 3 * e ≤ |θ| ^ 2 * (1e-5 * e)
  all_goals grw [← hθ]; ring_nf; rfl

end AP.Zx
end
end

section -- Z.Lev
/-! `N(n₊)` against `N°` at levels 2 and up. -/

open MeasureTheory Finset Numerics Real

noncomputable section
set_option maxHeartbeats 400000

namespace AP.Zx
open Ex Nx Qx Px

variable {i j : ℕ}

theorem maj_gam {ρ : ℝ} (r : 1 ≤ ρ) (a l p) : Maj ρ (Z_gam a l p ·) (Z_maj a l p ρ) := by
  have (d : ℕ) : Maj ρ (P_dp d ·) (P_dp d ρ) := by unfold P_dp; maj; /-> ⊢ ρ ^ d / |↑d.factorial| ≤ ρ ^ d / ↑d.factorial -/ simp
  unfold Z_gam; maj; /-> ⊢ (∑ i ∈ range 11, |Z_c a l p i| * P_dp i ρ) * rexp (|N_H / 2| * ρ / |2|) * |√(N_H / 2 * Z_sx p) / Z_sc a| ≤ Z_maj a l p ρ -/ rfl

theorem lev_high (h : Facts) (hi : i < 110) (j2 : 2 ≤ j) (hj : j < 61) : lip (NN (nθ 0) - No) (NN (nθ 0) - No) i j ≤ Z_lev 0 i j ∧ lip No No i j ≤ Z_lev 1 i j := by
  obtain ⟨R, O, T, -⟩ := facts_Z_High h; have t := N_t_pos i; have z : |(0 : ℝ)| ≤ 1e-5 := by norm_num
  have R (m) (k : m = 1 ∧ j < 4 ∨ m = 2 ∧ j < 11) : Z_run m j < _ := ((R (9 * m + j - 11) (by omega)).resolve_left (by omega)).trans_eq' (by congr 1 <;> omega)
  have tri (l : 4 ≤ j) (B : lip No No i j ≤ Z_lev 1 i j) : lip (NN (nθ 0) - No) (NN (nθ 0) - No) i j ≤ Z_lev 0 i j := by
    grw [← le_sub_iff_add_le.1 (Nat.sub_add_cancel l ▸ T (j - 4) (by omega) i hi :), ← B, ← (lip_nθ h z).1]
    ipull [lip]; imono x; dsimp; linear_combination N_t i ^ j * sq_nonneg (NN (nθ 0) i j x + No i j x)
  obtain l | l := le_or_gt 11 j
  · exact (and_iff_right_of_imp (tri (by omega))).2 (by simp (disch := omega) [lip, No_eq h, lowF, if_neg, Z_lev, exp_nonneg])
  have R2 := R 2 (by omega)
  have C {b} [Decidable b] {c : ℝ} (h : (if b then 0 else c) < c) : b := by by_contra k; simp [k] at h
  have N := nil_tr (i := N_id 0 j 0) h 59 (by simp [N_id]; omega)
  have E (F) : ipv (N_t i) 1 F (trn 0 j i) = N_t i ^ j * ∫ x ~ Γ j, F j x * No i j x := by
    rw [ipv, sum_eq_single_of_mem j (mem_range.2 hj) fun _ _ _ ↦ by simp (disch := omega) [trn_lev h]]; simp (disch := omega) [No_eq h, if_pos]
  have I (a) : N_in0 0 j i a = if a = 0 then 1 else 0 := by simp +contextual [N_in0]
  have B : lip No No i j ≤ Z_lev 1 i j := by
    obtain ⟨val, err, e, S⟩ := ode% h R2
    have := S.one i 0 (z := ipv _ 1 (trn 0 j i) (trn 0 j i)) (val_gram t N N) (fun _ _ r _ I _ _ ↦ by by_cases k : I = 3 <;> simp [k] <;> exact (Maj.const r _).mono (by simp)) (by simp [I, N_id])
    have k := C (e.symm.trans_lt R2) i hi; clear S e; simp (disch := omega) [E, lip, No_eq h, if_pos] at this k ⊢; linarith only [k, (abs_le.1 this).1]
  obtain l4 | l4 := le_or_gt 4 j; exact ⟨tri l4 B, B⟩
  rw [show lip (_ - _) _ i j = lip (NN (nθ 0)) (NN (nθ 0)) i j - 2 * lip (NN (nθ 0)) No i j + lip No No i j by ipull [lip]; icongr x; dsimp; ring, (lip_nθ h z).1]
  have R1 := R 1 (by omega)
  obtain ⟨val, err, e, S⟩ := ode% h R1
  have k := C (e.symm.trans_lt R1) i hi; clear e; simp [-tsub_le_iff_right] at k; refine ⟨?_, B⟩; grw [B, ← le_sub_iff_add_le, ← k]; gcongr _ - 2 * ?_
  isimp [lip, NN, @int_nθ _ h z, sum_mul, int_sum, mul_sum]; gcongr ∑ _ ∈ _, ∑ _ ∈ _, ?_ with a ha b hb
  obtain ⟨o1, o2⟩ := O a (mem_range.1 ha) b (mem_range.1 hb); have s := S_atom h ha hb; have : 0 < Z_sc a := by rw [Z_sc, ← s]; cont
  have : 0 ≤ Z_w 0 a b := ((facts_Z_Plus h).1.2 a (mem_range.1 ha) b (mem_range.1 hb)).2.2.trans' (by cont)
  have := S.one i (Z_off a + b) (z := ipv _ 1 _ (trn 0 j i)) (γ := fun _ ↦ Z_gam a b) (val_tens (v := fun s ↦ tail (atom a b) s.val / (√(N_t i) * Z_sc a)) t N fun s l ↦ ?_)
    (fun _ _ r e _ _ _ ↦ by simpa [← e] using maj_gam r ..) (by simp [I, o1, o2, N_id])
  · grw [sub_le_of_abs_sub_le_right this, E, s, Z_ex]; apply le_of_eq; ipull [tens, prod_div_distrib, prod_const, card_range]; icongr x; field_simp
  · isimp [tail_atom h ha hb, pw, l, if_true, Z_gam, ev, rt, sx_split, sqrt_mul, ← exp_half]; field_simp

end AP.Zx
end
end

section -- Z.Main
/-! The block of sectors 0 and 1. -/

open MeasureTheory Finset Numerics Real

noncomputable section
set_option maxHeartbeats 400000

namespace AP.Zx
open Ex Nx Hx
open scoped Gt

variable {θ : ℝ} {i j : ℕ}

def MA (θ : ℝ) (k : ℕ) : Fock := MS k (om k 0) (nθ θ) + (20 * θ) • MS k (om k 1) (nθ θ)
def MB (θ : ℝ) (k : ℕ) : Fock := MA θ k + (200 * N_y * θ ^ 2) • (Z_a k 0 • MS k (om k 1) (nθ θ) - Z_a k 1 • MS k (om k 2) (nθ θ))

theorem XX_val : XX θ 0 = MA θ 0 + MA θ 1 - (1 + θ) • (Mo 1 + θ • lev0 Z_phi + θ • lev1 fun i s ↦ Z_u i * dθ i s) ∧
    XX θ 1 = MB θ 0 + MB θ 1 - (3 * (1 + θ)) • (Mo 1 + θ • lev0 Z_phi) ∧ XX θ 5 = NN (nθ θ) ∧
    ∀ i j x, XX θ 2 i j x = NN (nθ θ) i j x - (1 + θ * Z_phi i) * No i j x - θ * lev1 dθ i j x ∧ XX θ 4 i j x = Z_phi i ^ 2 * No i j x := by
  simp only [funext_iff, XX, ↓sum_range_succ, ↓sum_range_zero]
  simp only [Z_al, ↓Z_p3, ↓reduceIte, Nat.reduceLT, Nat.reduceEqDiff, Nat.reduceDiv, Nat.reduceMod, true_and, false_and, mul_zero, zero_mul, add_zero, zero_add]
  simp [fam, MA, MB, lev1, -ite_mul, -mul_ite]; and_intros <;> intros <;> (try split) <;> ring

theorem YY_val : YY 2 0 = NN (nθ 0) - No ∧ YY 3 0 = No ∧ YY 3 3 = -lev1 dθ := by
  simp [funext_iff, YY, sum_range_succ, Z_al, Z_la, Z_p3, Z_th]; /-> ⊢ (∀ (x x_1 : ℕ) (x_2 : Pt), -fam 0 6 x x_1 x_2 + fam 0 8 x x_1 x_2 = NN (nθ 0) x x_1 x_2 - No x x_1 x_2) ∧ (∀ (x x_1 : ℕ) (x_2 : Pt), fam 0 6 x x_1 x_2 = No x x_1 x_2) ∧ ∀ (x x_1 : ℕ) (x_2 : Pt), fam 0 10 x x_1 x_2 = lev1 dθ x x_1 x_2 -/ simp [fam, neg_add_eq_sub]

variable (h : Facts)
include h

theorem lev_all (hi : i < 110) (hj : j < 61) : lip (NN (nθ 0) - No) (NN (nθ 0) - No) i j ≤ Z_lev 0 i j ∧ lip No No i j ≤ Z_lev 1 i j := by
  obtain l | l := le_or_gt 2 j; /-> l : 2 ≤ j -/ exact lev_high h hi l hj
  --> l : j < 2
  have (e : ℕ) k := (sub_le_iff_le_add.1 (sub_le_of_abs_sub_le_right (lip_YY h _ _ _ hi l))).trans ((facts_Z_Fin h).1 e k j l i hi)
  --> this : ∀ e < 2, lip (YY (2 + e) 0) (YY (Z_op (2 + e)) 0) i j ≤ Z_lev e i j
  rw [← YY_val.1, ← YY_val.2.1]; /-> ⊢ lip (YY 2 0) (YY 2 0) i j ≤ Z_lev 0 i j ∧ lip (YY 3 0) (YY 3 0) i j ≤ Z_lev 1 i j -/ exact ⟨this 0 two_pos, this 1 one_lt_two⟩

theorem GS_near (k) (hk : k < 2) (o ν) [IsProb ν] : |GS k (om k o) ν + ip 1 (MS k (om k o) ν) (NN ν)| ≤ Z_e := by
  have b : β k (toRep k ν) ≤ 1 := by simpa [β] using (av_toRep (k := k) (ν := ν) fun _ ↦ 1).trans_le (int_le_const (c := 1) fun _ ↦ by grw [bb_le]; /-> x✝ : Survey  ⊢ 1 ^ k * 1 ≤ 1 -/ simp)
  have t : tot (om k o) ≤ 20 := by unfold om; /-> ⊢ tot (if o = 0 then acts N_y else pt (clip (rexp (Z_l k (o - 1))))) ≤ 20 -/ split <;> simp [tot_acts]
  have := Rx.eps_nonneg h k
  --> this : 0 ≤ R_eps k
  grw [GS, MS, pairing h (by omega) symm_toRep symm_toRep symm_toRep Nr_toRep, ← (facts_Z_Fin h).2.2.1.2 k hk, t]; repeat grw [b]
  --> ⊢ 2 * R_eps k / ↑k.factorial / 2 ^ k * (20 * 1 * 1 * 1) ≤ 2 * R_eps k / ↑k.factorial / 2 ^ k * 20
  simp

theorem nrm_XX (hθ : |θ| ≤ 1e-5) (x) (hx : x < 3 := by omega) : nrm (Z_wt (2 * x)) (XX θ (2 * x)) ≤ Z_R (2 * x) 0 + |θ| * Z_R (2 * x) 1 := by
  have m := le_of_abs_le (model h hθ (2 * x) (by omega)); rw [Z_op, if_neg (by omega)] at m
  --> m : ip (Z_wt (2 * x)) (XX θ (2 * x)) (XX θ (2 * x)) - (Z_P (2 * x) 0 + θ * Z_P (2 * x) 1 + θ ^ 2 * Z_P (2 * x) 2) ≤ θ ^ 2 * Z_P (2 * x) 3 + Z_P (2 * x) 4
  have r (e) : _ ≤ Z_R (2 * x) e ^ 2 := (le_abs_self _).trans (sq_sqrt (abs_nonneg _)).ge
  --> r : ∀ (e : ℕ), Z_P (2 * x) (2 * e) + Z_P (2 * x) (4 - e) + 1e-24 ≤ Z_R (2 * x) e ^ 2
  rw [nrm, sqrt_le_left (by cont)]; rw [← sq_abs] at m
  --> m : … - (Z_P (2 * x) 0 + θ * Z_P (2 * x) 1 + |θ| ^ 2 * Z_P (2 * x) 2) ≤ |θ| ^ 2 * Z_P (2 * x) 3 + Z_P (2 * x) 4
  --> ⊢ ip (Z_wt (2 * x)) (XX θ (2 * x)) (XX θ (2 * x)) ≤ (Z_R (2 * x) 0 + |θ| * Z_R (2 * x) 1) ^ 2
  linear_combination m + r 0 + 1e-24 * sq_nonneg |θ| + |θ| ^ 2 * r 1 + |θ| * (facts_Z_Fin h).2.2.1.1 x hx + le_of_abs_le (abs_mul θ (Z_P (2 * x) 1)).le

theorem A_model (hθ : |θ| ≤ 1e-5) : ∃ z, |z - (Z_P 1 0 + θ * Z_P 1 1 + θ ^ 2 * Z_P 1 2)| ≤ θ ^ 2 * Z_P 1 3 + Z_P 1 4 ∧
    z = ip 1 (MB θ 0) (NN (nθ θ)) + ip 1 (MB θ 1) (NN (nθ θ)) - 3 * (1 + θ) * ip 1 (Mo 1 + θ • lev0 Z_phi) (NN (nθ θ)) := by
  refine ⟨ip 1 (XX θ 1) (XX θ 5), ?_, by isimp [XX_val, sub_ip, add_ip, smul_ip]⟩
  --> ⊢ |ip 1 (XX θ 1) (XX θ 5) - (Z_P 1 0 + θ * Z_P 1 1 + θ ^ 2 * Z_P 1 2)| ≤ θ ^ 2 * Z_P 1 3 + Z_P 1 4
  convert model h hθ 1 fun _ i j p l ↦ by simp (disch := omega) [XX_val, MA, MB, MS, Mr, Mker, sd, Mo, lowF, lev0, if_neg]
  --> ⊢ 1 = Z_wt 1
  exacts [rfl, rfl]

theorem good_nθ (hθ : |θ| ≤ 1e-5) : Good (nθ θ) := by
  have := prob_nθ h hθ; refine Rx.ball h one_pos ((sqrt_le_left (by cont)).2 ?_)
  --> this : IsProb (nθ θ)  ⊢ ip R_W (NN (nθ θ) - NN (nθ 0)) (NN (nθ θ) - NN (nθ 0)) ≤ 4e-5 ^ 2
  have a := (facts_R_Ball h).2.2.2.1; generalize e : Finset.sum (M := ℝ) _ _ = z at a; trans θ ^ 2 * z
  --> z : ℝ;  e : ∑ i ∈ range 110, ∑ j ∈ range 61, N_c i * R_W i j * Z_nn 1 i j = z
  --> a : 1e-5 ^ 2 * z ≤ 4e-5 ^ 2  ⊢ ip R_W (NN (nθ θ) - NN (nθ 0)) (NN (nθ θ) - NN (nθ 0)) ≤ θ ^ 2 * z
  · apply le_of_eq; simp only [← e, ip_lip, mul_sum]; congr! 2 with i _ j; rw [R_W]; split; rw [(lip_nθ h hθ).2 ‹_›]; ring; /-> i : ℕ;  a✝¹ : i ∈ range 110;  j : ℕ;  a✝ : j ∈ range 61;  h✝ : ¬j < 3  ⊢ N_c i * 0 * lip (NN (nθ θ) - NN (nθ 0)) (NN (nθ θ) - NN (nθ 0)) i j = θ ^ 2 * (N_c i * 0 * Z_nn 1 i j) -/ simp
  --> z : ℝ;  e : ∑ i ∈ range 110, ∑ j ∈ range 61, N_c i * R_W i j * Z_nn 1 i j = z
  --> a : 1e-5 ^ 2 * z ≤ 4e-5 ^ 2  ⊢ θ ^ 2 * z ≤ 4e-5 ^ 2
  obtain l | l := le_total z 0; grw [l]; norm_num; /-> l : 0 ≤ z -/ grw [← a, ← hθ, sq_abs]

theorem goalZ : GoalZ H_W No (Mo 1) nθ Z_phi Z_u dθ Z_C (Z_lev 0) (Z_lev 1) Z_dd where
  bm := by cont
  low _ _ := Mo_top h le_rfl
  near _ a _ b := (lev_all h a b).1
  size _ a _ b := (lev_all h a b).2
  dsq i hi := by
    --> ⊢ |(N_t i * ∫ s ~ leb, dθ i s * dθ i s) - Z_dd i 0| ≤ Z_dd i 1
    have := (lip_YY h 3 3 3 hi one_lt_two).trans ((facts_Z_Fin h).2.1 i hi); ipush [lip, Γ, cube] at this
    --> this : |(N_t i ^ 1 * ∫ x ~ leb, (∏ x_1 ∈ range (1 - 1), if (Nx.cons x 1 x_1).val < (Nx.cons x 1 (x_1 + 1)).val then 1 else 0) * (YY 3 3 i 1 (Nx.cons x 1) * YY (Z_op 3) 3 i 1 (Nx.cons x 1))) - Z_G 0 3 3 3 i 1| ≤ Z_dd i 1 - |Z_G 0 3 3 3 i 1 - Z_dd i 0|
    grw [abs_sub_le _ (Z_G 0 3 3 3 i 1), ← le_sub_iff_add_le]; /-> ⊢ |(N_t i * ∫ s ~ leb, dθ i s * dθ i s) - Z_G 0 3 3 3 i 1| ≤ Z_dd i 1 - |Z_G 0 3 3 3 i 1 - Z_dd i 0| -/ simpa [Z_op, YY_val, lev1] using this
  good _ := good_nθ h
  r θ hθ := by
    --> ⊢ nrm H_W (NN (nθ θ) - Nθ No Z_phi dθ θ) ≤ Z_C 5 + |θ| * Z_C 6
    have a : nrm H_W (XX θ 2) ≤ _ := nrm_XX h hθ 1; have b : nrm H_W (XX θ 4) ≤ _ := nrm_XX h hθ 2
    --> a : nrm H_W (XX θ 2) ≤ Z_R (2 * 1) 0 + |θ| * Z_R (2 * 1) 1
    --> b : nrm H_W (XX θ 4) ≤ Z_R (2 * 2) 0 + |θ| * Z_R (2 * 2) 1
    have : nrm H_W (NN (nθ θ) - Nθ No Z_phi dθ θ - XX θ 2) ≤ nrm H_W ((θ * θ) • XX θ 4) := by
      unfold nrm ip; gcongr √(∑ i ∈ _, ∑ j ∈ _, _ * ?_) with i hi j; imono x
      --> i : ℕ;  hi : i ∈ range 110;  j : ℕ;  a✝ : j ∈ range 61;  x : Pt
      --> ⊢ … i j x * (NN (nθ θ) - Nθ No Z_phi dθ θ - XX θ 2) i j x ≤ ((θ * θ) • XX θ 4) i j x * ((θ * θ) • XX θ 4) i j x
      have := abs_exp_sub_one_sub_id_le (x := θ * Z_phi i) (by grw [abs_mul, hθ, (facts_Z_Tan h).1 i (mem_range.1 hi)]; /-> ⊢ 1e-5 * 10 ≤ 1 -/ norm_num)
      --> this : |rexp (θ * Z_phi i) - 1 - θ * Z_phi i| ≤ (θ * Z_phi i) ^ 2
      rw [← abs_le_iff_mul_self_le]; dsimp; simp only [XX_val]
      --> ⊢ |NN (nθ θ) i j x - Nθ No Z_phi dθ θ i j x - (NN (nθ θ) i j x - (1 + θ * Z_phi i) * No i j x - θ * lev1 dθ i j x)| ≤ |θ * θ * (Z_phi i ^ 2 * No i j x)|
      grw [show _ - _ = (exp (θ * Z_phi i) - 1 - θ * Z_phi i) * -No i j x by rw [Nθ]; ring, abs_mul, this]; simp; /-> ⊢ (θ * Z_phi i) ^ 2 * |No i j x| ≤ θ * θ * (Z_phi i ^ 2 * |No i j x|) -/ linarith only
    obtain ⟨c, d, -⟩ := (facts_Z_Fin h).2.2.2.2.2.1
    --> c : Z_R 2 0 ≤ Z_C 5;  d : Z_R 2 1 + 1e-5 * (Z_R 4 0 + 1e-5 * Z_R 4 1) ≤ Z_C 6
    grw [← sub_add_cancel (_ - _) (XX θ 2), nrm_add, this, a, nrm_smul, abs_mul, b, ← c, ← d, mul_assoc]; nth_grw 2 [hθ]; nth_grw 2 [hθ]; /-> ⊢ |θ| * (1e-5 * (Z_R (2 * 2) 0 + 1e-5 * Z_R (2 * 2) 1)) + (Z_R (2 * 1) 0 + |θ| * Z_R (2 * 1) 1) ≤ Z_R 2 0 + |θ| * (Z_R 2 1 + 1e-5 * (Z_R 4 0 + 1e-5 * Z_R 4 1)) -/ linarith only
  R θ hθ h2 := by
    --> ⊢ nrm H_W⁻¹ (Ms 1 θ (nθ θ) - (Mo 1 + θ • lev0 Z_phi + θ • lev1 fun i s => Z_u i * dθ i s)) ≤ Z_C 7 + |θ| * Z_C 8
    have a := nrm_XX h hθ 0; rw [show Z_wt _ = H_W⁻¹ by ext; simp [Z_wt]] at a
    --> a : nrm H_W⁻¹ (XX θ (2 * 0)) ≤ Z_R (2 * 0) 0 + |θ| * Z_R (2 * 0) 1
    have t : 0.99999 ≤ |1 + θ| := by clear * - hθ; grind
    obtain ⟨-, -, c, d⟩ := (facts_Z_Fin h).2.2.2.2.2.1; have := inv_W; have S {k} hk := M_shift (k := k) h hk h2 (good_nθ h hθ)
    --> c : Z_R 0 0 / 0.99999 ≤ Z_C 7;  d : (Z_R 0 1 + 232e-5) / 0.99999 ≤ Z_C 8
    --> this : ∀ (i j : ℕ), 0 ≤ H_W⁻¹ i j
    --> S : ∀ {k : ℕ}, k < 2 → nrm H_W⁻¹ ((1 + θ) • MS k (ωθ θ) (nθ θ) - (MS k (om k 0) (nθ θ) + (20 * θ) • MS k (om k 1) (nθ θ))) ≤ |20 * θ| * (567e-8 * 19.4 ^ k)
    refine le_of_mul_le_mul_left ((mul_le_mul_of_nonneg_right t (by cont)).trans ?_) (by cont)
    --> ⊢ |1 + θ| * … ≤ 0.99999 * (Z_C 7 + |θ| * Z_C 8)
    grw [← nrm_smul, show _ • _ = XX θ 0 + ((1 + θ) • MS 0 (ωθ θ) (nθ θ) - MA θ 0) + ((1 + θ) • MS 1 (ωθ θ) (nθ θ) - MA θ 1) by simp [XX_val, Ms, MS]; /-> ⊢ (1 + θ) • (Mr 0 (ωθ θ) (toRep 0 (nθ θ)) (toRep 0 (nθ θ)) + Mr 1 (ωθ θ) (toRep 1 (nθ θ)) (toRep 1 (nθ θ)) - …) = MA θ 0 + MA θ 1 - ((1 + θ) • Mo 1 + (1 + θ) • θ • lev0 Z_phi + (1 + θ) • θ • lev1 fun i s => Z_u i * dθ i s) + ((1 + θ) • Mr 0 (ωθ θ) (toRep 0 (nθ θ)) (toRep 0 (nθ θ)) - MA θ 0) + ((1 + θ) • Mr 1 (ωθ θ) (toRep 1 (nθ θ)) (toRep 1 (nθ θ)) - MA θ 1) -/ module,
      nrm_add, nrm_add, a, MA, MA, S two_pos, S one_lt_two, ← c, ← d, abs_mul]; norm_num; /-> ⊢ Z_R 0 0 + |θ| * Z_R 0 1 + 20 * |θ| * (567 / 100000000) + 20 * |θ| * (54999 / 500000000) ≤ 99999 / 100000 * (Z_R 0 0 / (99999 / 100000) + |θ| * ((Z_R 0 1 + 29 / 12500) / (99999 / 100000))) -/ linarith only [abs_nonneg θ]
  lo θ hθ := by
    --> ⊢ Alo Z_C θ ≤ Gs 1 θ (nθ θ) + 3 * ip 1 (Mo 1 + θ • lev0 Z_phi) (NN (nθ θ))
    have := prob_nθ h hθ; obtain ⟨z, m, e⟩ := A_model h hθ; obtain ⟨-, -, -, ⟨-, a⟩, ⟨b, c⟩, -⟩ := facts_Z_Fin h
    --> this : IsProb (nθ θ);  z : ℝ
    --> m : |z - (Z_P 1 0 + θ * Z_P 1 1 + θ ^ 2 * Z_P 1 2)| ≤ θ ^ 2 * Z_P 1 3 + Z_P 1 4
    --> e : z = ip 1 (MB θ 0) (NN (nθ θ)) + ip 1 (MB θ 1) (NN (nθ θ)) - 3 * (1 + θ) * ip 1 (Mo 1 + θ • lev0 Z_phi) (NN (nθ θ))
    --> a : Z_C 0 - Z_C 1 ≤ -Z_P 1 0 - (Z_P 1 4 + 3 * Z_e)
    --> b : |Z_C 0 - Z_C 1 + Z_C 2 + Z_P 1 1| ≤ 0.99 * Z_C 3
    --> c : Z_C 2 + Z_C 4 + 1e-5 * |Z_C 4| ≤ -Z_P 1 2 - Z_P 1 3
    have M {x y u v : ℝ} (a : |x| ≤ u) (b : |y| ≤ v) : |x * y| ≤ u * v := by have := (abs_nonneg _).trans a; /-> this : 0 ≤ u -/ grw [abs_mul, a, b]
    have G (k) (hk : k < 2) : -1.5 * Z_e - ip 1 (MB θ k) (NN (nθ θ)) ≤ (1 + θ) * GS k (ωθ θ) (nθ θ) := by
      have N (o) := GS_near h k hk o (nθ θ); have A (o) : |N_y * Z_a k o| ≤ 1e4 := by unfold Z_a N_y; /-> N : ∀ (o : ℕ), |GS k (om k o) (nθ θ) + ip 1 (MS k (om k o) (nθ θ)) (NN (nθ θ))| ≤ Z_e  ⊢ |0.6175277658 * if k = 0 then 1 / 124e-6 else if o = 0 then 1.55 else 1.177| ≤ 1e4 -/ split_ifs <;> norm_num
      --> N : ∀ (o : ℕ), |GS k (om k o) (nθ θ) + ip 1 (MS k (om k o) (nθ θ)) (NN (nθ θ))| ≤ Z_e
      isimp [MB, MA, add_ip, sub_ip, smul_ip]
      --> ⊢ -1.5 * Z_e - (ip 1 (MS k (om k 0) (nθ θ)) (NN (nθ θ)) + 20 * θ * ip 1 (MS k (om k 1) (nθ θ)) (NN (nθ θ)) + 200 * N_y * θ ^ 2 * (Z_a k 0 * ip 1 (MS k (om k 1) (nθ θ)) (NN (nθ θ)) - Z_a k 1 * ip 1 (MS k (om k 2) (nθ θ)) (NN (nθ θ)))) ≤ (1 + θ) * GS k (ωθ θ) (nθ θ)
      linarith only [G_shift h hk hθ (nθ θ), abs_le.1 (N 0), abs_le.1 (M hθ (N 1)), abs_le.1 (M (M hθ hθ) (M (A 0) (N 1))), abs_le.1 (M (M hθ hθ) (M (A 1) (N 2)))]
    rw [show Gs 1 θ _ = GS 0 (ωθ θ) (nθ θ) + GS 1 (ωθ θ) (nθ θ) by simp [Gs, GS], Alo]; have t := (abs_le.1 hθ).1
    --> t : -1e-5 ≤ θ
    --> ⊢ Z_C 0 - Z_C 1 + θ * Z_C 2 - |θ| * Z_C 3 + θ ^ 2 * Z_C 4 ≤ GS 0 (ωθ θ) (nθ θ) + GS 1 (ωθ θ) (nθ θ) + …
    have p : 0 ≤ Z_C 3 := by linarith only [(abs_nonneg _).trans b]
    refine le_of_mul_le_mul_left (a := 1 + θ) ?_ (by linarith only [t])
    --> ⊢ (1 + θ) * (… + θ ^ 2 * Z_C 4) ≤ (1 + θ) * (… + …)
    linear_combination G 0 two_pos + G 1 one_lt_two + le_of_abs_le m - e + a + le_of_abs_le (M (x := θ) le_rfl b) + θ ^ 2 * (c + le_of_abs_le (M hθ (le_refl |Z_C 4|))) + |θ| * (Z_C 3 * t + 0.00999 * p)
  up := by
    --> ⊢ Gs 1 0 (nθ 0) + 3 * ip 1 (Mo 1) (NN (nθ 0)) ≤ Z_C 0 + Z_C 1
    have := prob_nθ (θ := 0) h (by norm_num); obtain ⟨z, m, e⟩ := A_model (θ := 0) h (by norm_num)
    --> this : IsProb (nθ 0);  z : ℝ
    --> m : |z - (Z_P 1 0 + 0 * Z_P 1 1 + 0 ^ 2 * Z_P 1 2)| ≤ 0 ^ 2 * Z_P 1 3 + Z_P 1 4
    --> e : z = ip 1 (MB 0 0) (NN (nθ 0)) + ip 1 (MB 0 1) (NN (nθ 0)) - 3 * (1 + 0) * ip 1 (Mo 1 + 0 • lev0 Z_phi) (NN (nθ 0))
    have N (k hk) := abs_le.1 (GS_near h k hk 0 (nθ 0)); simp only [GS, om, if_true] at N; simp [MB, MA, om, Gs, ωθ] at e ⊢
    --> N : ∀ k < 2, -Z_e ≤ Gr k (acts N_y) (toRep k (nθ 0)) (toRep k (nθ 0)) (toRep k (nθ 0)) + ip 1 (MS k (acts N_y) (nθ 0)) (NN (nθ 0)) ∧ Gr k (acts N_y) (toRep k (nθ 0)) (toRep k (nθ 0)) (toRep k (nθ 0)) + ip 1 (MS k (acts N_y) (nθ 0)) (NN (nθ 0)) ≤ Z_e
    --> e : z = ip 1 (MS 0 (acts N_y) (nθ 0)) (NN (nθ 0)) + ip 1 (MS 1 (acts N_y) (nθ 0)) (NN (nθ 0)) - 3 * ip 1 (Mo 1) (NN (nθ 0))
    --> ⊢ Gr 0 (acts N_y) (toRep 0 (nθ 0)) (toRep 0 (nθ 0)) (toRep 0 (nθ 0)) + Gr 1 (acts N_y) (toRep 1 (nθ 0)) (toRep 1 (nθ 0)) (toRep 1 (nθ 0)) + 3 * ip 1 (Mo 1) (NN (nθ 0)) ≤ Z_C 0 + Z_C 1
    linarith only [N 0 two_pos, N 1 one_lt_two, e, abs_le.1 m, (facts_Z_Fin h).2.2.2.1.1]

end AP.Zx
end
end

section -- X.Pow
open MeasureTheory Filter Topology

noncomputable section
set_option maxHeartbeats 200000

namespace AP

namespace Xx

/-! The derivative of `bethe` along `A ↦ A ^ s`. -/

variable {X : Type*} [MeasurableSpace X] [TopologicalSpace X] [Cpt X] {Φ Ψ Θ : Survey} {μ ν : Law Survey} {ω : Law Act}

theorem hasDerivAt_int {μ : Law X} {f f' : ℝ → X → ℝ} {s : ℝ} (h : ∀ x s, HasDerivAt (f · x) (f' s x) s)
    (hf : ∀ s, Continuous (f s) := by cont) (hf' : Continuous fun p : ℝ × X ↦ f' p.1 p.2 := by cont) :
    HasDerivAt (fun s ↦ ∫ x ~ μ, f s x) (∫ x ~ μ, f' s x) s := by
  obtain ⟨C, hC⟩ := ((isCompact_closedBall s 1).prod isCompact_univ).exists_bound_of_continuousOn hf'.continuousOn
  --> C : ℝ;  hC : ∀ x ∈ Metric.closedBall s 1 ×ˢ Set.univ, ‖f' x.1 x.2‖ ≤ C
  exact (hasDerivAt_integral_of_dominated_loc_of_deriv_le (bound := fun _ ↦ C) (Metric.closedBall_mem_nhds s one_pos) (.of_forall (by cont))
    (by cont) (by cont) (.of_forall fun x t h ↦ hC (t, x) ⟨h, trivial⟩) (by cont) (.of_forall fun x t _ ↦ h x t)).2

def Sp (s : ℝ) (Φ : Survey) : ℝ := Real.log (∫ a ~ Φ.law, a.val ^ s)
def Sp' (s : ℝ) (Φ : Survey) : ℝ := (∫ a ~ Φ.law, a.val ^ s * Real.log a.val) / ∫ a ~ Φ.law, a.val ^ s
def zf (f : ℝ → ℝ → ℝ → ℝ → ℝ) (l : Act) (Φ Ψ Θ : Survey) : ℝ :=
  ∫ a ~ Φ.law, ∫ b ~ Ψ.law, ∫ c ~ Θ.law, f (max l.val (a.val * b.val * c.val)) a.val b.val c.val
@[fun_prop] theorem continuous_Sp : Continuous fun p : ℝ × Survey ↦ Sp p.1 p.2 := by cont
@[fun_prop] theorem continuous_Sp' : Continuous fun p : ℝ × Survey ↦ Sp' p.1 p.2 := by cont

def bp (ω : Law Act) (μ ν : Law Survey) (s : ℝ) : ℝ := (3 - 3 * tot ω + 3 * tot μ) * (∫ Φ ~ ν, Sp s Φ) +
  (∫ l ~ ω, ∫ Φ ~ ν, ∫ Ψ ~ ν, ∫ Θ ~ ν, Real.log (zf (fun m _ _ _ ↦ m ^ s) l Φ Ψ Θ)) - 3 * ∫ Φ ~ cmul μ ν, Sp s Φ

theorem hasDerivAt_bp (h : Fixed ω ν) : HasDerivAt (bp ω (E ω ν ν) ν) (bethe ω (E ω ν ν) + U ω (full ν)) 1 := by
  have p {a s : ℝ} (h : 0 < a) := (Real.hasStrictDerivAt_const_rpow h s).hasDerivAt
  --> p : ∀ {a s : ℝ}, 0 < a → HasDerivAt (fun x => a ^ x) (a ^ s * Real.log a) s
  have a (ν : Law Survey) : HasDerivAt (fun s ↦ ∫ Φ ~ ν, Sp s Φ) (∫ Φ ~ ν, Sp' 1 Φ) 1 :=
    hasDerivAt_int fun Φ s ↦ .log (hasDerivAt_int fun a s ↦ p a.val_pos) (by cont)
  let Z (f) := ∫ l ~ ω, ∫ Φ ~ ν, ∫ Ψ ~ ν, ∫ Θ ~ ν, zf f l Φ Ψ Θ / zz l Φ Ψ Θ
  have b (l Φ Ψ Θ s) : HasDerivAt (fun s : ℝ ↦ Real.log (zf (fun m _ _ _ ↦ m ^ s) l Φ Ψ Θ))
      (zf (fun m _ _ _ ↦ m ^ s * Real.log m) l Φ Ψ Θ / zf (fun m _ _ _ ↦ m ^ s) l Φ Ψ Θ) s :=
    .log (hasDerivAt_int fun _ _ ↦ hasDerivAt_int fun _ _ ↦ hasDerivAt_int fun _ _ ↦ p (by cont)) (by cont)
  --> b : ∀ (l : Act) (Φ Ψ Θ : Survey) (s : ℝ), HasDerivAt (fun s => Real.log (zf (fun m x x_1 x_2 => m ^ s) l Φ Ψ Θ)) (zf (fun m x x_1 x_2 => m ^ s * Real.log m) l Φ Ψ Θ / zf (fun m x x_1 x_2 => m ^ s) l Φ Ψ Θ) s
  have c := hasDerivAt_int (μ := ω) (s := 1) fun l s ↦ hasDerivAt_int (μ := ν) (s := s) fun Φ s ↦ hasDerivAt_int (μ := ν) (s := s) fun Ψ s ↦
    (hasDerivAt_int (μ := ν) (s := s) (b l Φ Ψ) :)
  --> c : HasDerivAt (fun s => ∫ x ~ ω, ∫ x_1 ~ ν, ∫ x_2 ~ ν, ∫ x_3 ~ ν, Real.log (zf (fun m x x_4 x_5 => m ^ s) x x_1 x_2 x_3)) (∫ x ~ ω, ∫ x_1 ~ ν, ∫ x_2 ~ ν, ∫ x_3 ~ ν, zf (fun m x x_4 x_5 => m ^ 1 * Real.log m) x x_1 x_2 x_3 / zf (fun m x x_4 x_5 => m ^ 1) x x_1 x_2 x_3) 1
  refine ((((a ν).const_mul _).fun_add c).fun_sub ((a _).const_mul 3)).congr_deriv ?_
  --> ⊢ (((3 - 3 * tot ω + 3 * tot (E ω ν ν)) * ∫ Φ ~ ν, Sp' 1 Φ) + ∫ x ~ ω, ∫ x_1 ~ ν, ∫ x_2 ~ ν, ∫ x_3 ~ ν, zf (fun m x x_4 x_5 => m ^ 1 * Real.log m) x x_1 x_2 x_3 / zf (fun m x x_4 x_5 => m ^ 1) x x_1 x_2 x_3) - 3 * ∫ Φ ~ cmul (E ω ν ν) ν, Sp' 1 Φ = bethe ω (E ω ν ν) + U ω (full ν)
  clear a b c p
  have := h.isProb
  --> this : IsProb ν
  have e1 : ∫ Φ ~ cmul (E ω ν ν) ν, Sp' 1 Φ = Z (fun m _ _ _ ↦ m * m.log) - Z (fun m a _ _ ↦ m * a.log) - Z fun m _ b _ ↦ m * b.log := by
    ipush [Sp', Real.rpow_one, ↓← S.eq_1, S_edge_mul]; ipull [Z, zf]; icongr l Φ Ψ Θ a b c
    --> l : Act;  Φ Ψ Θ : Survey;  a b c : Act
    --> ⊢ a.val * b.val * (max (max 1 (l.val / (a.val * b.val))) c.val * Real.log (max (max 1 (l.val / (a.val * b.val))) c.val)) / (S Φ * S Ψ) / (zz l Φ Ψ Θ / (S Φ * S Ψ)) = max l.val (a.val * b.val * c.val) * Real.log (max l.val (a.val * b.val * c.val)) / zz l Φ Ψ Θ - max l.val (a.val * b.val * c.val) * Real.log a.val / zz l Φ Ψ Θ - max l.val (a.val * b.val * c.val) * Real.log b.val / zz l Φ Ψ Θ
    rw [max_comm 1, max_assoc, max_eq_right c.2, show max _ c.val = max l.val (a.val * b.val * c.val) / (a.val * b.val) by
      isimp [← max_div_div_right, mul_div_cancel_left₀]]
    --> ⊢ a.val * b.val * (max l.val (a.val * b.val * c.val) / (a.val * b.val) * Real.log (max l.val (a.val * b.val * c.val) / (a.val * b.val))) / (S Φ * S Ψ) / (zz l Φ Ψ Θ / (S Φ * S Ψ)) = …
    isimp [Real.log_div, Real.log_mul]; field_simp; /-> ⊢ … - (Real.log a.val + Real.log b.val) = Real.log (max l.val (a.val * b.val * c.val)) - Real.log a.val - Real.log b.val -/ ring
  --> e1 : ∫ Φ ~ cmul (E ω ν ν) ν, Sp' 1 Φ = ((Z fun m x x_1 x_2 => m * Real.log m) - Z fun m a x x_1 => m * Real.log a) - Z fun m x b x_1 => m * Real.log b
  have e2 : Z (fun m a _ _ ↦ m * a.log) = Z fun m _ b _ ↦ m * b.log := by
    unfold Z; icongr l; rw [int_swap]; icongr Φ Ψ Θ; rw [zz_comm, zf, zf, int_swap]; congr 1; icongr a b; /-> l : Act;  Φ Ψ Θ : Survey;  a b : Act  ⊢ ∫ c ~ Θ.law, max l.val (b.val * a.val * c.val) * Real.log b.val = ∫ c ~ Θ.law, max l.val (a.val * b.val * c.val) * Real.log b.val -/ rw [mul_comm]
  --> e2 : (Z fun m a x x_1 => m * Real.log a) = Z fun m x b x_1 => m * Real.log b
  have e3 : Z (fun m _ _ c ↦ m * c.log) = Z fun m _ b _ ↦ m * b.log := by
    unfold Z zf; icongr l Φ; rw [int_swap]; icongr Ψ Θ; rw [zz_comm']; congr 1; icongr a; rw [int_swap]; icongr b c; /-> l : Act;  Φ Ψ Θ : Survey;  a b c : Act  ⊢ (fun m x x_1 c => m * Real.log c) (max l.val (a.val * c.val * b.val)) a.val c.val b.val = (fun m x b x_1 => m * Real.log b) (max l.val (a.val * b.val * c.val)) a.val b.val c.val -/ rw [mul_right_comm]
  --> e3 : (Z fun m x x_1 c => m * Real.log c) = Z fun m x b x_1 => m * Real.log b
  have e4 : G₂ ω (full ν) (full ν) (full ν) + G ω ν ν ν =
      Z (fun m _ _ _ ↦ m * m.log) - Z (fun m a _ _ ↦ m * a.log) - Z (fun m _ b _ ↦ m * b.log) - Z fun m _ _ c ↦ m * c.log := by
    have : G ω ν ν ν = ∫ l ~ ω, ∫ Φ ~ ν, ∫ Ψ ~ ν, ∫ Θ ~ ν, zf (fun m _ _ _ ↦ m) l Φ Ψ Θ * Real.log (zz l Φ Ψ Θ / (S Φ * S Ψ * S Θ)) / zz l Φ Ψ Θ := by
      rw [G_eq]; icongr l Φ Ψ Θ; /-> l : Act;  Φ Ψ Θ : Survey  ⊢ … = zf (fun m x x_1 x_2 => m) l Φ Ψ Θ * Real.log (zz l Φ Ψ Θ / (S Φ * S Ψ * S Θ)) / zz l Φ Ψ Θ -/ exact (mul_div_cancel_left₀ _ (zz_pos ..).ne').symm
    --> this : G ω ν ν ν = ∫ l ~ ω, ∫ Φ ~ ν, ∫ Ψ ~ ν, ∫ Θ ~ ν, zf (fun m x x_1 x_2 => m) l Φ Ψ Θ * Real.log (zz l Φ Ψ Θ / (S Φ * S Ψ * S Θ)) / zz l Φ Ψ Θ
    rw [← eq_sub_iff_add_eq, this]; ipush [G₂_eq]; ipull [Z, zf]; icongr l Φ
    --> l : Act;  Φ : Survey  ⊢ (long)
    rw [int_swap]; icongr Ψ; rw [int_rot3]; icongr Θ a b c
    --> Ψ Θ : Survey;  a b c : Act  ⊢ (long)
    ipush [zz.eq_1 l (sure a), Λ, S_sure, Real.log_div, Real.log_mul]; ring
  --> e4 : G₂ ω (full ν) (full ν) (full ν) + G ω ν ν ν = (((Z fun m x x_1 x_2 => m * Real.log m) - Z fun m a x x_1 => m * Real.log a) - Z fun m x b x_1 => m * Real.log b) - Z fun m x x_1 c => m * Real.log c
  have e5 : ∫ p ~ full ν, Λ p * Real.log (Λ p) = (∫ Φ ~ ν, Sp' 1 Φ) - ∫ Φ ~ ν, Real.log (S Φ) := by
    ipush; ipull; icongr Φ; isplit [Sp', Λ, S_sure, Real.log_div, Real.rpow_one, div_mul_eq_mul_div, mul_sub, ← S.eq_1]; /-> Φ : Survey  ⊢ (∫ x ~ Φ.law, x.val * Real.log x.val) / S Φ - S Φ * Real.log (S Φ) / S Φ = (∫ a ~ Φ.law, a.val * Real.log a.val) / S Φ - Real.log (S Φ) -/ field_simp
  simp only [bethe, F, U, show V _ = _ from h, ← G.eq_1, tot_E, tot_prob, Real.rpow_one, show zf (fun m _ _ _ ↦ m) = zz from rfl]
  --> ⊢ (((3 - 3 * tot ω + 3 * (tot ω * (1 * 1))) * ∫ Φ ~ ν, Sp' 1 Φ) + ∫ x ~ ω, ∫ x_1 ~ ν, ∫ x_2 ~ ν, ∫ x_3 ~ ν, zf (fun m x x_4 x_5 => m * Real.log m) x x_1 x_2 x_3 / zz x x_1 x_2 x_3) - 3 * ∫ Φ ~ cmul (E ω ν ν) ν, Sp' 1 Φ = (3 * ∫ Φ ~ ν, Real.log (S Φ)) + G ω ν ν ν - 3 * G ω ν ν ν + ((3 * ∫ p ~ full ν, Λ p * Real.log (Λ p)) - 2 * G₂ ω (full ν) (full ν) (full ν))
  linear_combination -3 * e1 + e2 - 2 * e3 + 2 * e4 - 3 * e5

end Xx
end AP
end
end

section -- X.Lat
open MeasureTheory Filter Topology

noncomputable section
set_option maxHeartbeats 200000

namespace AP

namespace Xx

/-! Laws carried by the lattice, and rounding. -/

variable {X Y : Type*} [MeasurableSpace X] [MeasurableSpace Y]

class MP (p : X → Prop) : Prop where out : MeasurableSet {x | p x}
def AE (p : X → Prop) (μ : Law X) : Prop := ∀ᵐ x ∂(μ : Measure X), p x
def On (p : Act → Prop) (Φ : Survey) : Prop := AE p Φ.law
def Lat (N M : ℕ) (y : ℝ) (a : Act) : Prop := ∃ k < N, a = latPt M y k

namespace AE
variable {p : X → Prop} {q : Y → Prop} {μ μ' : Law X} {ν : Law Y} (h : AE p μ)
include h
theorem map [MP q] {u : X → Y} (k : ∀ x, p x → q (u x)) (hu : Measurable u := by cont) : AE q (μ.map u) :=
  (ae_map_iff hu.aemeasurable MP.out).2 (Eventually.mono h k)
theorem prod (k : AE q ν) : AE (fun z ↦ p z.1 ∧ q z.2) (μ.prod ν) :=
  (Measure.quasiMeasurePreserving_fst.ae h).and (Measure.quasiMeasurePreserving_snd.ae k)
theorem seg (k : AE p μ') (t : ℝ) : AE p (seg t μ μ') :=
  ae_add_measure_iff.2 ⟨Measure.ae_smul_measure h (1 - t).toNNReal, Measure.ae_smul_measure k t.toNNReal⟩
theorem wt (f : X → ℝ) : AE p (wt f μ) := by
  by_cases k : Integrable f μ
  --> k : Integrable f ↑μ
  · rw [show AP.wt f μ = _ from dif_pos k]; /-> ⊢ AE p ⟨(↑μ).withDensity fun x => ENNReal.ofReal (f x), ⋯⟩ -/ exact (withDensity_absolutelyContinuous ..).ae_le h
  --> k : ¬Integrable f ↑μ
  · simp [show AP.wt f μ = _ from dif_neg k, AE]
theorem congr {f g : X → ℝ} (k : ∀ x, p x → f x = g x) : ∫ x ~ μ, f x = ∫ x ~ μ, g x := integral_congr_ae (Eventually.mono h k)
end AE

variable {p : Act → Prop} {Φ Ψ : Survey} {μ μ' ν : Law Survey} {ω : Law Act} {N M k i j : ℕ} {y s x : ℝ} {u : Act → Act}

instance : MP (Lat N M y) := ⟨(Set.countable_range (latPt M y)).mono (by exact fun _ ⟨k, _, e⟩ ↦ ⟨k, e.symm⟩) |>.measurableSet⟩
instance [h : MP p] : MP (On p) := ⟨(Measure.measurable_coe h.1.compl).comp Survey.continuous_law.meas_law (measurableSet_singleton 0)⟩

theorem On.mul [MP p] (h : On p Φ) (k : On p Ψ) : On p (Φ * Ψ) := (AE.prod h k).map fun z ⟨a, b⟩ ↦
  (max_choice z.1.val z.2.val).elim (fun e ↦ (Act.ext (x := z.1 * z.2) e).symm ▸ a) fun e ↦ (Act.ext (x := z.1 * z.2) e).symm ▸ b
theorem on_one (h : 0 < N) : On (Lat N M y) 1 := (ae_dirac_iff MP.out).2 ⟨0, h, by simpa [latPt] using (clip_self (a := 1)).symm⟩
theorem AE.V (h : AE (On (Lat N M y)) μ) (k : 0 < N) : AE (On (Lat N M y)) (V μ) := ae_V MP.out (on_one k) (fun _ _ ↦ On.mul) h

def off (N M : ℕ) (y : ℝ) (Φ : Survey) : ℝ := ∫ a ~ Φ.law, ∏ k ∈ .range N, |a.val - (latPt M y k).val|
theorem int_eq_zero {μ : Law X} {f : X → ℝ} (h : ∀ x, 0 ≤ f x := by cont) (k : BM f := by cont) : ∫ x ~ μ, f x = 0 ↔ AE (f · = 0) μ :=
  integral_eq_zero_iff_of_nonneg h k.integrable
theorem off_eq : off N M y Φ = 0 ↔ On (Lat N M y) Φ := by
  rw [off, int_eq_zero]; simp only [Finset.prod_eq_zero_iff, abs_eq_zero, sub_eq_zero, ← Act.ext_iff, Finset.mem_range]; /-> ⊢ AE (fun x => ∃ a < N, x = latPt M y a) Φ.law ↔ On (Lat N M y) Φ -/ rfl
theorem int_off : ∫ Φ ~ μ, off N M y Φ = 0 ↔ AE (On (Lat N M y)) μ := by rw [int_eq_zero]; /-> ⊢ AE (fun x => off N M y x = 0) μ ↔ AE (On (Lat N M y)) μ -/ simp only [off_eq]
theorem Eqv.lat (h : Eqv μ μ') (k : AE (On (Lat N M y)) μ') (n : 0 < N) : AE (On (Lat N M y)) μ :=
  int_off.1 ((h _ (by cont) (off_eq.2 (on_one n))).trans (int_off.2 k))

theorem clip_exp (hy : y ∈ Set.Ioo 0.5 0.621) (hx : x ∈ Set.Icc 0 20) : (clip (Real.exp (y * x))).val = Real.exp (y * x) := by
  obtain ⟨_, _⟩ := hy; obtain ⟨_, _⟩ := hx
  --> left✝¹ : 0.5 < y;  right✝¹ : y < 0.621;  left✝ : 0 ≤ x;  right✝ : x ≤ 20
  refine clip_val' (by cont) ((Real.le_log_iff_exp_le (by cont)).1 ?_)
  --> ⊢ y * x ≤ Real.log 250000
  have c := Real.log_le_sub_one_of_pos (x := 2 ^ 18 / 250000) (by cont)
  --> c : Real.log (2 ^ 18 / 250000) ≤ 2 ^ 18 / 250000 - 1
  rw [Real.log_div (by cont) (by cont), Real.log_pow] at c
  --> c : ↑18 * Real.log 2 - Real.log 250000 ≤ 2 ^ 18 / 250000 - 1
  have : y * x ≤ 0.621 * 20 := by gcongr
  push_cast at c; /-> c : 18 * Real.log 2 - Real.log 250000 ≤ 2 ^ 18 / 250000 - 1 -/ linarith [Real.log_two_gt_d9]

variable (hy : y ∈ Set.Ioo 0.5 0.621)
section
include hy
theorem latPt_val (h : k < M) : (latPt M y k).val = Real.exp (y * (20 * k / M)) :=
  clip_exp hy ⟨by cont, div_le_of_le_mul₀ (by cont) (by cont) (by gcongr)⟩

theorem lat_edge (h : k < M) : clip ((latPt M y k).val / ((latPt M y i).val * (latPt M y j).val)) = latPt M y (k - (i + j)) := by
  have a {i j} (h : i + j < M) : (latPt M y i).val * (latPt M y j).val = (latPt M y (i + j)).val := by
    simp (disch := omega) only [latPt_val hy]; rw [← Real.exp_add]; push_cast; /-> ⊢ Real.exp (y * (20 * ↑i / ↑M) + y * (20 * ↑j / ↑M)) = Real.exp (y * (20 * (↑i + ↑j) / ↑M)) -/ ring_nf
  obtain c | c := le_total (i + j) k
  --> c : i + j ≤ k
  · rw [a (by omega), div_eq_of_eq_mul (by cont) (by rw [a (i := k - (i + j)) (by omega), Nat.sub_add_cancel c]), clip_self]
  --> c : k ≤ i + j
  have m {i j} (h : i ≤ j) : (latPt M y i).val ≤ (latPt M y j).val := by have := hy.1; simp only [latPt, clip]; /-> this : 0.5 < y  ⊢ max 1 (min (Real.exp (y * (20 * ↑i / ↑M))) 250000) ≤ max 1 (min (Real.exp (y * (20 * ↑j / ↑M))) 250000) -/ gcongr
  ext; rw [clip_div_val, max_eq_left, latPt_val hy (by omega)]; /-> ⊢ 1 = Real.exp (y * (20 * ↑(k - (i + j)) / ↑M)) -/ · simp [c]
  --> ⊢ (latPt M y k).val / ((latPt M y i).val * (latPt M y j).val) ≤ 1
  grw [div_le_one (by cont), ← m (min_le_left i k), ← m (show k - i ≤ j by omega), a (by omega)]
  --> ⊢ (latPt M y k).val ≤ (latPt M y (min i k + (k - i))).val
  exact m (by omega)

theorem AE.E (h : AE (Lat M M y) ω) (k : AE (On (Lat N M y)) ν) : AE (On (Lat M M y)) (E ω ν ν) :=
  (h.prod (k.prod k)).map fun z ⟨⟨k, h, e⟩, a, b⟩ ↦ ((AE.wt a _).prod (AE.wt b _)).map fun z ⟨⟨i, _, a⟩, j, _, b⟩ ↦
    ⟨k - (i + j), by omega, by rw [e, a, b, lat_edge hy h]⟩
end

open Classical in
def smap (u : Act → Act) (Φ : Survey) : Survey := if h : Measurable u then ⟨Φ.law.map u, isProb_map⟩ else 1
@[ipush] theorem smap_law (h : Measurable u := by cont) : (smap u Φ).law = Φ.law.map u := by rw [smap, dif_pos h]
@[fun_prop] theorem measurable_smap (h : Measurable u) : Measurable (smap u) := measurable_survey (by ipush; /-> ⊢ BK fun x => FiniteMeasure.map x.law u -/ cont)

def pw (s : ℝ) (a : Act) : Act := clip (a.val ^ s)
@[fun_prop] theorem continuous_smap : Continuous fun p : ℝ × Survey ↦ smap (pw p.1) p.2 := continuous_survey (by ipush; /-> ⊢ Continuous fun x => FiniteMeasure.map x.2.law (pw x.1) -/ cont)

theorem bethe_pw (s0 : 0 ≤ s) (hp : ∀ a, Lat M M y a → (pw s a).val = a.val ^ s) (n : 0 < M) (h : AE (Lat M M y) ω) (k : AE (On (Lat M M y)) μ) :
    bethe (ω.map (pw s)) (μ.map (smap (pw s))) = bp ω μ (V μ) s := by
  have m (a b) : pw s (a * b) = pw s a * pw s b := Act.ext (by ipush [pw, Real.rpow_max, clip]; /-> a b : Act  ⊢ max 1 (min (max (a.val ^ s) (b.val ^ s)) 250000) = max (max 1 (min (a.val ^ s) 250000)) (max 1 (min (b.val ^ s) 250000)) -/ grind)
  replace m (Φ Ψ) : smap (pw s) (Φ * Ψ) = smap (pw s) Φ * smap (pw s) Ψ := survey_ext fun f hf ↦ by ipush [m]
  have o : smap (pw s) 1 = 1 := survey_ext fun f hf ↦ by ipush [pw, Real.one_rpow]; /-> f : Act → ℝ;  hf : Continuous f  ⊢ f (clip 1) = f 1 -/ exact congrArg f (clip_self (a := 1))
  have a {ν} (h : AE (On (Lat M M y)) ν) : ∫ Φ ~ ν, Real.log (S (smap (pw s) Φ)) = ∫ Φ ~ ν, Sp s Φ :=
    h.congr fun Φ h ↦ by ipush [S, Sp, AE.congr h hp]
  have v := k.V n
  --> v : AE (On (Lat M M y)) (V μ)
  have b := a (ν := cmul μ (V μ)) ((k.prod v).map fun _ h ↦ h.1.mul h.2)
  --> b : ∫ Φ ~ cmul μ (V μ), Real.log (S (smap (pw s) Φ)) = ∫ Φ ~ cmul μ (V μ), Sp s Φ
  have c : ∫ l ~ ω, ∫ Φ ~ V μ, ∫ Ψ ~ V μ, ∫ Θ ~ V μ, Real.log (zf (fun m _ _ _ ↦ m ^ s) l Φ Ψ Θ) =
      ∫ l ~ ω, ∫ Φ ~ V μ, ∫ Ψ ~ V μ, ∫ Θ ~ V μ, Real.log (zz (pw s l) (smap (pw s) Φ) (smap (pw s) Ψ) (smap (pw s) Θ)) :=
    h.congr fun l h ↦ v.congr fun Φ a ↦ v.congr fun Ψ b ↦ v.congr fun Θ c ↦ congrArg _ <| by
      --> l : Act;  h : Lat M M y l;  Φ : Survey;  a : On (Lat M M y) Φ;  Ψ : Survey;  b : On (Lat M M y) Ψ
      --> Θ : Survey;  c : On (Lat M M y) Θ
      --> ⊢ zf (fun m x x_1 x_2 => m ^ s) l Φ Ψ Θ = zz (pw s l) (smap (pw s) Φ) (smap (pw s) Ψ) (smap (pw s) Θ)
      ipush [zf, zz]
      --> ⊢ ∫ a ~ Φ.law, ∫ b ~ Ψ.law, ∫ c ~ Θ.law, max l.val (a.val * b.val * c.val) ^ s = ∫ y ~ Φ.law, ∫ y_1 ~ Ψ.law, ∫ y_2 ~ Θ.law, max (pw s l).val ((pw s y).val * (pw s y_1).val * (pw s y_2).val)
      exact AE.congr a fun _ a ↦ AE.congr b fun _ b ↦ AE.congr c fun _ c ↦ by isimp [hp, Real.rpow_max, Real.mul_rpow]
  --> c : ∫ l ~ ω, ∫ Φ ~ V μ, ∫ Ψ ~ V μ, ∫ Θ ~ V μ, Real.log (zf (fun m x x_1 x_2 => m ^ s) l Φ Ψ Θ) = ∫ l ~ ω, ∫ Φ ~ V μ, ∫ Ψ ~ V μ, ∫ Θ ~ V μ, Real.log (zz (pw s l) (smap (pw s) Φ) (smap (pw s) Ψ) (smap (pw s) Θ))
  rw [bp, ← b, c, bethe, F, ← V_map o m]; ipush [G_eq, link, ← m, Real.log_div, Real.log_mul]; isplit [a v]; ring

theorem Eqv.bp (h : Eqv μ μ') : bp ω μ ν = bp ω μ' ν := funext fun s ↦ by
  --> ⊢ Xx.bp ω μ ν s = Xx.bp ω μ' ν s
  have := h (fun η ↦ ∫ Φ ~ ν, Sp s (η * Φ) - Sp s Φ) (by cont) (by simp)
  --> this : ∫ x ~ μ, ∫ Φ ~ ν, Sp s (x * Φ) - Sp s Φ = ∫ x ~ μ', ∫ Φ ~ ν, Sp s (x * Φ) - Sp s Φ
  isplit [Xx.bp, int_cmul] at this ⊢; linear_combination -3 * this

def rd (M : ℕ) (y : ℝ) (a : Act) : Act := latPt M y (⌈Real.log a.val / y * M / 20⌉₊ - 1)
@[fun_prop] theorem measurable_rd : Measurable (rd M y) := (Measurable.of_discrete (f := fun k ↦ latPt M y (k - 1))).comp (.nat_ceil (by cont))

include hy
variable (n : 0 < M)
include n

theorem rd_spec (a : Act) : Lat (30000 * M) M y (rd M y a) ∧ |Real.log (rd M y a).val - Real.log a.val| ≤ 13 / M := by
  obtain ⟨y0, y1⟩ := hy
  --> y0 : 0.5 < y;  y1 : y < 0.621
  have l := Real.log_nonneg a.2
  --> l : 0 ≤ Real.log a.val
  obtain ⟨k, e, k1, k2⟩ : ∃ k : ℕ, rd M y a = latPt M y k ∧ k ≤ Real.log a.val / y * M / 20 ∧ Real.log a.val / y * M / 20 ≤ (k + 1 : ℕ) :=
    ⟨_, rfl, (Nat.le_floor_iff (by cont)).1 (Nat.sub_le_of_le_add (Nat.ceil_le_floor_add_one _)), Nat.ceil_le.1 (by omega)⟩
  have m : (0 : ℝ) < M := by cont
  have b : y * (20 * k / M) ≤ Real.log a.val := by grw [k1]; apply le_of_eq; /-> ⊢ y * (20 * (Real.log a.val / y * ↑M / 20) / ↑M) = Real.log a.val -/ field_simp
  refine ⟨⟨k, ?_, e⟩, ?_⟩
  --> ⊢ k < 30000 * M
  · grw [Real.log_le_self a.val_pos.le, a.3, ← y0] at k1; rify; /-> k1 : ↑k < 250000 / 0.5 * ↑M / 20  ⊢ ↑k < 30000 * ↑M -/ linarith
  --> ⊢ |Real.log (rd M y a).val - Real.log a.val| ≤ 13 / ↑M
  · rw [e, latPt, clip_val' (by cont) (((Real.le_log_iff_exp_le a.val_pos).1 b).trans a.3), Real.log_exp, abs_of_nonpos (by linarith)]
    --> ⊢ -(y * (20 * ↑k / ↑M) - Real.log a.val) ≤ 13 / ↑M
    push_cast at k2; field_simp at k2 ⊢; /-> k2 : Real.log a.val * ↑M ≤ y * 20 * (↑k + 1)  ⊢ -(y * 20 * ↑k - Real.log a.val * ↑M) ≤ 13 -/ linarith

theorem latActs_eq : latActs M y = (acts y).map (rd M y) := law_ext fun f hf ↦ by
  --> ⊢ ∫ x ~ latActs M y, f x = ∫ x ~ FiniteMeasure.map (acts y) (rd M y), f x
  have a (k) (h : k < M) : Set.EqOn (fun w ↦ f (rd M y (clip (Real.exp (y * w))))) (fun _ ↦ f (latPt M y k)) (.uIoc (20 * k / M) (20 * (k + 1 : ℕ) / M)) := by
    rw [Set.uIoc_of_le (by gcongr; omega)]
    --> ⊢ Set.EqOn … (fun x => f (latPt M y k)) (Set.Ioc (20 * ↑k / ↑M) (20 * ↑(k + 1) / ↑M))
    intro w ⟨a, b⟩
    --> w : ℝ;  a : 20 * ↑k / ↑M < w;  b : w ≤ 20 * ↑(k + 1) / ↑M
    --> ⊢ (fun w => f (rd M y (clip (Real.exp (y * w))))) w = (fun x => f (latPt M y k)) w
    isimp [rd, clip_exp hy ⟨by cont, b.trans (div_le_of_le_mul₀ (by cont) (by cont) (by gcongr; omega))⟩, Real.log_exp, mul_div_cancel_left₀ _ (by linarith [hy.1] : y ≠ 0)]
    --> ⊢ f (latPt M y (⌈w * ↑M / 20⌉₊ - 1)) = f (latPt M y k)
    rw [(Nat.ceil_eq_iff k.succ_ne_zero).2]; /-> ⊢ f (latPt M y (k.succ - 1)) = f (latPt M y k) -/ · rfl
    --> ⊢ ↑(k.succ - 1) < w * ↑M / 20 ∧ w * ↑M / 20 ≤ ↑k.succ
    push_cast at *; field_simp at a b; /-> a : 20 * ↑k < ↑M * w;  b : ↑M * w ≤ 20 * (↑k + 1)  ⊢ ↑k < w * ↑M / 20 ∧ w * ↑M / 20 ≤ ↑k + 1 -/ constructor <;> linarith
  --> a : ∀ k < M, Set.EqOn (fun w => f (rd M y (clip (Real.exp (y * w))))) (fun x => f (latPt M y k)) (Set.uIoc (20 * ↑k / ↑M) (20 * ↑(k + 1) / ↑M))
  have := intervalIntegral.sum_integral_adjacent_intervals (μ := volume) (a := fun k ↦ 20 * k / M) fun k h ↦ intervalIntegrable_const.congr (a k h).symm
  --> this : ∑ k ∈ Finset.range M, ∫ (x : ℝ) in 20 * ↑k / ↑M..20 * ↑(k + 1) / ↑M, f (rd M y (clip (Real.exp (y * x)))) = ∫ (x : ℝ) in 20 * ↑0 / ↑M..20 * ↑M / ↑M, f (rd M y (clip (Real.exp (y * x))))
  rw [Finset.sum_congr rfl fun k h ↦ intervalIntegral.integral_congr_ae (.of_forall (a k (Finset.mem_range.1 h)))] at this
  --> this : ∑ k ∈ Finset.range M, ∫ (x : ℝ) in 20 * ↑k / ↑M..20 * ↑(k + 1) / ↑M, f (latPt M y k) = …
  rw [int_map, int_acts]; ipush [latActs]
  --> ⊢ ∑ x ∈ Finset.range M, ↑(20 / ↑M) * f (latPt M y x) = ∫ (w : ℝ) in 0..20, f (rd M y (clip (Real.exp (y * w))))
  simpa [n.ne', mul_add, add_div] using this

theorem acts_lat : AE (Lat M M y) (latActs M y) := by
  rw [AE, latActs, FiniteMeasure.toMeasure_sum, ae_finsetSum_measure_iff]
  --> ⊢ ∀ i ∈ Finset.range M, ∀ᵐ (x : Act) ∂↑((20 / ↑M) • pt (latPt M y i)), Lat M M y x
  exact fun k h ↦ Measure.ae_smul_measure ((ae_dirac_iff MP.out).2 ⟨k, Finset.mem_range.1 h, rfl⟩) (20 / M : NNReal)

theorem nearActs (h : |y - y₀| ≤ 0.000014) (m : 13 / (M : ℝ) ≤ 0.00002) : NearActs (latActs M y) := by
  refine ⟨fun w ↦ rd M y (clip (Real.exp (y * w))), by cont, law_ext fun f hf ↦ by ipush [latActs_eq hy n, acts], fun w hw ↦ ?_⟩
  --> w : ℝ;  hw : w ∈ Set.Icc 0 20
  --> ⊢ |Real.log ((fun w => rd M y (clip (Real.exp (y * w)))) w).val - y₀ * w| ≤ 3e-4
  grw [abs_sub_le, (rd_spec hy n _).2, clip_exp hy hw, Real.log_exp, ← sub_mul, abs_mul, h, abs_of_nonneg hw.1, hw.2, m]; /-> ⊢ 2e-5 + 14e-6 * 20 ≤ 3e-4 -/ norm_num

theorem bethe_lat (μ) : |bethe (latActs M y) μ / y - P y μ| ≤ 40 * (13 / M) := by
  have a {l l' : Act} {c} (h : Real.log l.val - Real.log l'.val ≤ c) (c0 : 0 ≤ c) {Φ Ψ Θ} : Real.log (zz l Φ Ψ Θ) - Real.log (zz l' Φ Ψ Θ) ≤ c := by
    isimp [← Real.log_div, Real.log_le_iff_le_exp, div_le_iff₀] at h ⊢
    --> h : l.val ≤ Real.exp c * l'.val  ⊢ zz l Φ Ψ Θ ≤ Real.exp c * zz l' Φ Ψ Θ
    ipull [zz, mul_max_of_nonneg]; imono a b c; /-> c0 : 0 ≤ c✝;  h : l.val ≤ Real.exp c✝ * l'.val;  a b c : Act  ⊢ max l.val (a.val * b.val * c.val) ≤ max (Real.exp c✝ * l'.val) (Real.exp c✝ * (a.val * b.val * c.val)) -/ exact max_le_max h (le_mul_of_one_le_left (by cont) (by cont))
  have : |G (latActs M y) (V μ) (V μ) (V μ) - G (acts y) (V μ) (V μ) (V μ)| ≤ tot (acts y) * (tot (V μ) * (tot (V μ) * (tot (V μ) * (13 / M)))) := by
    rw [G_eq, G_eq, latActs_eq hy n, int_map]; ipull [Real.log_div, sub_sub_sub_cancel_right]
    --> ⊢ |∫ x ~ acts y, ∫ x_1 ~ V μ, ∫ x_2 ~ V μ, ∫ x_3 ~ V μ, Real.log (zz (rd M y x) x_1 x_2 x_3) - Real.log (zz x x_1 x_2 x_3)| ≤ …
    refine abs_int_le_const fun l ↦ abs_int_le_const fun _ ↦ abs_int_le_const fun _ ↦ abs_int_le_const fun _ ↦ ?_
    --> l : Act;  x✝² x✝¹ x✝ : Survey
    --> ⊢ |Real.log (zz (rd M y l) x✝² x✝¹ x✝) - Real.log (zz l x✝² x✝¹ x✝)| ≤ 13 / ↑M
    have := abs_sub_le_iff.1 (rd_spec hy n l).2
    --> this : Real.log (rd M y l).val - Real.log l.val ≤ 13 / ↑M ∧ Real.log l.val - Real.log (rd M y l).val ≤ 13 / ↑M
    exact abs_sub_le_iff.2 ⟨a this.1 (by cont), a this.2 (by cont)⟩
  have y0 := hy.1
  --> y0 : 0.5 < y
  grw [P, ← sub_div, abs_div, bethe, bethe, sub_sub_sub_cancel_right, add_sub_add_left_eq_sub, this, abs_of_pos (by cont)]
  --> ⊢ tot (acts y) * (tot (V μ) * (tot (V μ) * (tot (V μ) * (13 / ↑M)))) / y ≤ 40 * (13 / ↑M)
  ipush; grw [← y0, div_le_iff₀ (by cont)]; /-> ⊢ 20 * (1 * (1 * (1 * (13 / ↑M)))) ≤ 40 * (13 / ↑M) * 0.5 -/ linarith

omit n in
theorem tendsto_rd (μ : Law Survey) : Tendsto (fun M ↦ μ.map (smap (rd M y))) atTop (𝓝 μ) := by
  have d {X : Type} [TopologicalSpace X] [MeasurableSpace X] [Cpt X] {μ : Law X} {u : ℕ → X → X} (m : ∀ n, Measurable (u n))
      (h : ∀ x, Tendsto (u · x) atTop (𝓝 x)) : Tendsto (fun n ↦ μ.map (u n)) atTop (𝓝 μ) := law_tendsto.2 fun f hf ↦ by
    --> X : Type;  μ : Law X;  u : ℕ → X → X;  m : ∀ (n : ℕ), Measurable (u n)
    --> h : ∀ (x : X), Tendsto (fun x_1 => u x_1 x) atTop (𝓝 x);  f : X → ℝ;  hf : Continuous[inst✝², _] f
    --> ⊢ Tendsto (fun i => ∫ x ~ FiniteMeasure.map μ (u i), f x) atTop (𝓝 (∫ x ~ μ, f x))
    obtain ⟨C, k⟩ := hf.bm.2
    --> C : ℝ;  k : ∀ (x : X), |f x| ≤ C
    ipush; exact tendsto_integral_of_dominated_convergence (fun _ ↦ C) (by cont) (by cont) (fun _ ↦ .of_forall fun _ ↦ k _)
      (.of_forall fun x ↦ (hf.tendsto x).comp (h x))
  refine d (by cont) fun Φ ↦ (IsInducing.induced Survey.law).tendsto_nhds_iff.2 ?_
  --> Φ : Survey  ⊢ Tendsto (Survey.law ∘ fun x => smap (rd x y) Φ) atTop (𝓝 Φ.law)
  ipush [Function.comp_def]
  --> ⊢ Tendsto (fun x => FiniteMeasure.map Φ.law (rd x y)) atTop (𝓝 Φ.law)
  refine d (by cont) fun a ↦ (Continuous.isClosedEmbedding (f := fun a : Act ↦ Real.log a.val) (by cont)
    fun a b h ↦ Act.ext (Real.log_injOn_pos a.val_pos b.val_pos h)).tendsto_nhds_iff.2 (tendsto_iff_dist_tendsto_zero.2 ?_)
  --> a : Act
  --> ⊢ Tendsto (fun b => dist (((fun a => Real.log a.val) ∘ fun x => rd x y a) b) (Real.log a.val)) atTop (𝓝 0)
  exact squeeze_zero' (.of_forall fun _ ↦ dist_nonneg) ((eventually_gt_atTop 0).mono fun M n ↦ (rd_spec hy n a).2) (tendsto_const_div_atTop_nhds_zero_nat _)

end Xx
end AP
end
end

section -- X.Main
open MeasureTheory Filter Topology

noncomputable section
set_option maxHeartbeats 200000

namespace AP

namespace Xx

theorem U_of_min {M : ℕ} {y η : ℝ} {μ : Law Survey} (hy : y ∈ Set.Ioo 0.5 0.621) (n : 0 < M) (e : Eqv μ (E (latActs M y) (V μ) (V μ)))
    (k : AE (On (Lat M M y)) μ) (h : ∀ᶠ x in 𝓝 (y, μ), tot x.2 = tot μ → AE (On (Lat M M x.1)) x.2 →
      bethe (latActs M y) μ / y - η * y ≤ bethe (latActs M x.1) x.2 / x.1 - η * x.1) : U (latActs M y) (full (V μ)) = η * y ^ 2 := by
  have y0 := hy.1
  --> y0 : 0.5 < y
  have d := hasDerivAt_bp e.V.symm
  --> d : HasDerivAt (bp (latActs M y) (E (latActs M y) (V μ) (V μ)) (V μ)) (bethe (latActs M y) (E (latActs M y) (V μ) (V μ)) + U (latActs M y) (full (V μ))) 1
  rw [← e.bp, ← e.bethe] at d
  --> d : HasDerivAt (bp (latActs M y) μ (V μ)) (bethe (latActs M y) μ + U (latActs M y) (full (V μ))) 1
  have z := IsLocalMin.hasDerivAt_eq_zero ?_ ((d.fun_div (hasDerivAt_mul_const y) (by cont)).fun_sub ((hasDerivAt_mul_const y).const_mul η))
  --> z : ((bethe (latActs M y) μ + U (latActs M y) (full (V μ))) * (1 * y) - bp (latActs M y) μ (V μ) 1 * y) / (1 * y) ^ 2 - η * y = 0
  all_goals
    have p {s k} (hs : s * y ∈ Set.Ioo 0.5 0.621) (h : k < M) : (latPt M y k).val ^ s = (latPt M (s * y) k).val := by
      rw [latPt_val hy h, latPt_val hs h, ← Real.exp_mul]; ring_nf
    have b {s} (hs : s * y ∈ Set.Ioo 0.5 0.621) : bp (latActs M y) μ (V μ) s = bethe (latActs M (s * y)) (μ.map (smap (pw s))) := by
      rw [← bethe_pw (by nlinarith [hs.1]) (fun a ⟨k, h, e⟩ ↦ by rw [e, pw, p hs h, clip_self]) n (acts_lat hy n) k]
      refine congrArg (bethe · _) (law_ext fun f hf ↦ ?_)
      ipush [latActs]; congr! 3 with k h; rw [pw, p hs (Finset.mem_range.1 h), clip_self]
    have o (Φ) : smap (pw 1) Φ = Φ := survey_ext fun f hf ↦ by ipush [pw, Real.rpow_one, clip_self]
    replace o : μ.map (smap (pw 1)) = μ := law_ext fun f hf ↦ by ipush [o]
    have b1 : bp (latActs M y) μ (V μ) 1 = bethe (latActs M y) μ := by rw [b (by rwa [one_mul]), o, one_mul]
  --> p : ∀ {s : ℝ} {k : ℕ}, s * y ∈ Set.Ioo 0.5 0.621 → k < M → (latPt M y k).val ^ s = (latPt M (s * y) k).val
  --> b : ∀ {s : ℝ}, s * y ∈ Set.Ioo 0.5 0.621 → bp (latActs M y) μ (V μ) s = bethe (latActs M (s * y)) (FiniteMeasure.map μ (smap (pw s)))
  --> o : FiniteMeasure.map μ (smap (pw 1)) = μ;  b1 : bp (latActs M y) μ (V μ) 1 = bethe (latActs M y) μ
  · rw [b1] at z; field_simp at z; /-> z : bethe (latActs M y) μ + U (latActs M y) (full (V μ)) - bethe (latActs M y) μ - y ^ 2 * η = y * 0 -/ linear_combination z
  --> p : ∀ {s : ℝ} {k : ℕ}, s * y ∈ Set.Ioo 0.5 0.621 → k < M → (latPt M y k).val ^ s = (latPt M (s * y) k).val
  --> b : ∀ {s : ℝ}, s * y ∈ Set.Ioo 0.5 0.621 → bp (latActs M y) μ (V μ) s = bethe (latActs M (s * y)) (FiniteMeasure.map μ (smap (pw s)))
  --> o : FiniteMeasure.map μ (smap (pw 1)) = μ;  b1 : bp (latActs M y) μ (V μ) 1 = bethe (latActs M y) μ
  --> ⊢ IsLocalMin (fun i => bp (latActs M y) μ (V μ) i / (i * y) - η * (i * y)) 1
  have t : Tendsto (fun s ↦ (s * y, μ.map (smap (pw s)))) (𝓝 1) (𝓝 (y, μ)) :=
    (Continuous.prodMk (by cont) (continuous_map continuous_const continuous_smap)).tendsto' _ _ (by rw [one_mul, o])
  filter_upwards [t.eventually h, t.fst_nhds (isOpen_Ioo.mem_nhds hy)] with s h hs
  --> s : ℝ
  --> h : tot (FiniteMeasure.map μ (smap (pw s))) = tot μ → AE (On (Lat M M (s * y))) (FiniteMeasure.map μ (smap (pw s))) → bethe (latActs M y) μ / y - η * y ≤ bethe (latActs M (s * y)) (FiniteMeasure.map μ (smap (pw s))) / (s * y) - η * (s * y)
  --> hs : s ∈ (fun a => a * y) ⁻¹' Set.Ioo 0.5 0.621
  --> ⊢ bp (latActs M y) μ (V μ) 1 / (1 * y) - η * (1 * y) ≤ bp (latActs M y) μ (V μ) s / (s * y) - η * (s * y)
  rw [b1, b hs, one_mul]
  --> ⊢ bethe (latActs M y) μ / y - η * y ≤ bethe (latActs M (s * y)) (FiniteMeasure.map μ (smap (pw s))) / (s * y) - η * (s * y)
  refine h tot_map (k.map fun Φ k ↦ ?_)
  --> Φ : Survey;  k : On (Lat M M y) Φ  ⊢ On (Lat M M (s * y)) (smap (pw s) Φ)
  rw [On, smap_law]; /-> ⊢ AE (Lat M M (s * y)) (FiniteMeasure.map Φ.law (pw s)) -/ exact AE.map k fun a ⟨k, h, e⟩ ↦ ⟨k, h, by rw [e, pw, p hs h, clip_self]⟩

theorem _root_.AP.goalX : GoalX := by
  intro Good p ⟨O, p₁, hO, ⟨⟨y₁, μ₁⟩, o₁, (l₁ : P y₁ μ₁ < p₁)⟩, cl, hG⟩ ε hε
  --> Good : Law Survey → Prop;  p : ℝ;  O : Set (ℝ × Law Survey);  p₁ : ℝ;  hO : IsOpen O;  y₁ : ℝ
  --> μ₁ : Law Survey;  o₁ : (y₁, μ₁) ∈ O;  l₁ : P y₁ μ₁ < p₁;  cl : ∀ x ∈ closure O, P x.1 x.2 < p₁ → x ∈ O
  --> hG : ∀ x ∈ O, |x.1 - y₀| ≤ 14e-6 ∧ Good (V x.2) ∧ p ≤ P x.1 x.2;  ε : ℝ;  hε : ε > 0
  --> ⊢ ∀ᶠ (M : ℕ) in atTop, ∃ y ν, 0.6 ≤ y ∧ y ≤ 0.62 ∧ NearActs (latActs M y) ∧ Good ν ∧ Fixed (latActs M y) ν ∧ (∀ᵐ (Φ : Survey) ∂↑ν, OnLattice M y Φ) ∧ 0 < U (latActs M y) (full ν) ∧ U (latActs M y) (full ν) ≤ ε ∧ p - ε ≤ bethe (latActs M y) (E (latActs M y) ν ν) / y
  have Y {x} (h : x ∈ closure O) : x.1 ∈ Set.Icc 0.6 0.62 := closure_minimal (fun x h ↦ by
    --> x✝ : ℝ × Law Survey;  h✝ : x✝ ∈ closure O;  x : ℝ × Law Survey;  h : x ∈ O
    --> ⊢ x ∈ Prod.fst ⁻¹' Set.Icc 0.6 0.62
    have := abs_le.1 (hG x h).1; unfold y₀ at this; constructor <;> linarith [this.1, this.2]) (isClosed_Icc.preimage continuous_fst) h
  have Y' {x} (h : x ∈ closure O) : x.1 ∈ Set.Ioo 0.5 0.621 := Set.Icc_subset_Ioo (by cont) (by cont) (Y h)
  obtain ⟨η, η0, η1, η2⟩ : ∃ η > 0, η ≤ ε ∧ η ≤ (p₁ - P y₁ μ₁) / 4 := ⟨_, by cont, min_le_left .., min_le_right ..⟩
  have hy₁ := Y' (subset_closure o₁)
  --> hy₁ : (y₁, μ₁).1 ∈ Set.Ioo 0.5 0.621
  have cp : IsCompact {μ : Law Survey | tot μ ≤ tot μ₁ + 20} := by
    simpa only [tot_eq_mass] using! isCompact_setOfPred_finiteMeasure_le_of_compactSpace Survey (μ₁.mass + 20)
  have t := tendsto_rd hy₁ μ₁
  --> t : Tendsto (fun M => FiniteMeasure.map μ₁ (smap (rd M (y₁, μ₁).1))) atTop (𝓝 μ₁)
  have m {c : ℝ} := (tendsto_const_div_atTop_nhds_zero_nat (13 : ℝ)).eventually_le_const (u := c)
  --> m : ∀ {c : ℝ}, 0 < c → ∀ᶠ (a : ℕ) in atTop, 13 / ↑a ≤ c
  filter_upwards [eventually_gt_atTop 0, @m 0.00002 (by cont), @m (η / 40) (by cont), (tendsto_const_nhds.prodMk_nhds t).eventually (hO.eventually_mem o₁),
    ((Continuous.tendsto (f := P y₁) (by cont) _).comp t).eventually_le_const (lt_add_of_pos_right _ η0)] with M n m1 m2 o₂ l₂
  --> M : ℕ;  n : 0 < M;  m1 : 13 / ↑M ≤ 2e-5;  m2 : 13 / ↑M ≤ η / 40
  --> o₂ : (y₁, FiniteMeasure.map μ₁ (smap (rd M y₁))) ∈ O
  --> l₂ : (P y₁ ∘ fun M => FiniteMeasure.map μ₁ (smap (rd M y₁))) M ≤ P y₁ μ₁ + η
  have t₂ : tot (μ₁.map (smap (rd M y₁))) ≤ tot μ₁ + 20 := by ipush; /-> ⊢ tot μ₁ ≤ tot μ₁ + 20 -/ cont
  have k₂ : AE (On (Lat (30000 * M) M y₁)) (μ₁.map (smap (rd M y₁))) :=
    AE.map (.of_forall fun _ ↦ trivial) fun Φ _ ↦ by rw [On, smap_law]; /-> Φ : Survey;  x✝ : True  ⊢ AE (Lat (30000 * M) M y₁) (FiniteMeasure.map Φ.law (rd M y₁)) -/ exact AE.map (.of_forall (rd_spec hy₁ n)) fun _ h ↦ h.1
  obtain ⟨⟨y, μ⟩, ⟨⟨_, (ma : tot μ ≤ tot μ₁ + 20)⟩, c, k⟩, mi⟩ :=
    ((isCompact_Icc.prod cp).inter_right
      (isClosed_closure.inter (isClosed_eq (f := fun x : ℝ × Law Survey ↦ ∫ Φ ~ x.2, off (30000 * M) M x.1 Φ) (g := fun _ ↦ 0) (by cont) (by cont)))).exists_isMinOn
    (f := fun x ↦ bethe (latActs M x.1) x.2 / x.1 - η * x.1) ⟨_, ⟨⟨Y (subset_closure o₂), t₂⟩, subset_closure o₂, int_off.2 k₂⟩⟩
    (.sub (.div (by cont) (by cont) fun x ⟨⟨⟨_, _⟩, _⟩, _⟩ ↦ by cont) (by cont))
  --> y : ℝ;  μ : Law Survey
  --> mi : IsMinOn (fun x => bethe (latActs M x.1) x.2 / x.1 - η * x.1) (Set.Icc 0.6 0.62 ×ˢ {μ | tot μ ≤ tot μ₁ + 20} ∩ (closure O ∩ {y | ∫ Φ ~ y.2, off (30000 * M) M y.1 Φ = 0})) (y, μ)
  --> left✝ : (y, μ).1 ∈ Set.Icc 0.6 0.62;  ma : tot μ ≤ tot μ₁ + 20;  c : (y, μ) ∈ closure O
  --> k : (y, μ) ∈ {y | ∫ Φ ~ y.2, off (30000 * M) M y.1 Φ = 0}
  replace mi {y' μ'} (h : (y', μ') ∈ O) (a : tot μ' ≤ tot μ₁ + 20) (b) : bethe (latActs M y) μ / y - η * y ≤ bethe (latActs M y') μ' / y' - η * y' :=
    mi (a := (y', μ')) ⟨⟨Y (subset_closure h), a⟩, subset_closure h, int_off.2 b⟩
  obtain ⟨y0, y1⟩ := Y c
  --> y0 : 0.6 ≤ (y, μ).1;  y1 : (y, μ).1 ≤ 0.62
  have hy := Y' c
  --> hy : (y, μ).1 ∈ Set.Ioo 0.5 0.621
  have b := abs_le.1 (bethe_lat hy n μ)
  --> b : -(40 * (13 / ↑M)) ≤ bethe (latActs M (y, μ).1) μ / (y, μ).1 - P (y, μ).1 μ ∧ bethe (latActs M (y, μ).1) μ / (y, μ).1 - P (y, μ).1 μ ≤ 40 * (13 / ↑M)
  dsimp only [Function.comp] at y0 y1 hy b l₂ hy₁ k
  --> hy₁ : y₁ ∈ Set.Ioo 0.5 0.621;  l₂ : P y₁ (FiniteMeasure.map μ₁ (smap (rd M y₁))) ≤ P y₁ μ₁ + η
  --> y0 : 0.6 ≤ y;  y1 : y ≤ 0.62;  hy : y ∈ Set.Ioo 0.5 0.621
  --> b : -(40 * (13 / ↑M)) ≤ bethe (latActs M y) μ / y - P y μ ∧ bethe (latActs M y) μ / y - P y μ ≤ 40 * (13 / ↑M)
  have o : (y, μ) ∈ O := cl _ c (by
    --> ⊢ P (y, μ).1 (y, μ).2 < p₁
    linear_combination b.1 + mi o₂ t₂ k₂ + (abs_le.1 (bethe_lat hy₁ n (μ₁.map (smap (rd M y₁))))).2 + l₂ + 80 * m2 + η * (y1 + hy₁.1) + 4 * η2 + 0.88 * η0)
  replace k : AE (On (Lat (30000 * M) M y)) μ := int_off.1 k
  have w {y μ} (h : AE (On (Lat M M y)) μ) : AE (On (Lat (30000 * M) M y)) μ :=
    Eventually.mono h fun _ h ↦ Eventually.mono h fun _ ⟨k, _, e⟩ ↦ ⟨k, by omega, e⟩
  have k' := (acts_lat hy n).E hy (k.V (by omega))
  --> k' : AE (On (Lat M M y)) (E (latActs M y) (V μ) (V μ))
  have e : Eqv μ (E (latActs M y) (V μ) (V μ)) := eqv_of_min <| by
    --> ⊢ ∀ᶠ (t : ℝ) in 𝓝[>] 0, bethe (latActs M y) μ ≤ bethe (latActs M y) (seg t μ (E (latActs M y) (V μ) (V μ)))
    filter_upwards [Ioc_mem_nhdsGT one_pos, nhdsWithin_le_nhds (Continuous.tendsto' (f := fun t ↦ (y, seg t μ (E (latActs M y) (V μ) (V μ))))
      (by cont) 0 _ (by rw [seg_zero]) (hO.mem_nhds o))] with t ⟨t0, t1⟩ h
    --> t : ℝ;  t0 : 0 < t;  t1 : t ≤ 1;  h : t ∈ (fun t => (y, seg t μ (E (latActs M y) (V μ) (V μ)))) ⁻¹' O
    refine (div_le_div_iff_of_pos_right (by cont)).1 ((sub_le_sub_iff_right _).1 (mi h ?_ (k.seg (w k') t)))
    --> ⊢ tot (seg t μ (E (latActs M y) (V μ) (V μ))) ≤ tot μ₁ + 20
    ipush [latActs_eq hy n]; /-> ⊢ (1 - t) * tot μ + t * (20 * (1 * 1)) ≤ tot μ₁ + 20 -/ nlinarith only [ma, t0, t1, tot_nonneg μ₁]
  replace k := e.lat k' n
  --> k : AE (On (Lat M M y)) μ
  have u := U_of_min hy n e k ((hO.eventually_mem o).mono fun x h a b ↦ mi h (a ▸ ma) (w b))
  --> u : U (latActs M y) (full (V μ)) = η * y ^ 2
  obtain ⟨g1, g2, g3⟩ := hG _ o
  --> g1 : |(y, μ).1 - y₀| ≤ 14e-6;  g2 : Good (V (y, μ).2);  g3 : p ≤ P (y, μ).1 (y, μ).2
  refine ⟨y, V μ, y0, y1, nearActs hy n g1 m1, g2, e.V.symm, k.V n, u ▸ by cont, by grw [u, y1]; linarith, ?_⟩
  --> ⊢ p - ε ≤ bethe (latActs M y) (E (latActs M y) (V μ) (V μ)) / y
  rw [← e.bethe]; /-> ⊢ p - ε ≤ bethe (latActs M y) μ / y -/ linear_combination g3 + b.1 + 40 * m2 + η1

end Xx
end AP
end
end
```
